# Spontaneous magnetisation of the XY model in three dimensions: bounds proved in Lean

## Problem

Each site of the cubic lattice carries an angle θ, and a configuration has weight exp(3 Σ cos(θ(x) − θ(y))), summed over the bonds. Let m(n) be the mean of cos θ at the origin when all angles outside the cube [−n, n]³ are 0. The number is the spontaneous magnetisation: the limit of m(n), which is also its infimum.

## Result

The exact value is between 0.956271112870586 and 0.956271112906922. The gap is 3.8e-11 of its size. This result is probabilistic: some of the numerical facts use random numbers, and the proof shows that the chance of a false bound passing is at most 10⁻⁹.

## The claim in Lean 4

```lean
import Mathlib

namespace Problem

noncomputable section

abbrev Site := Fin 3 → ℤ

def box (n : ℕ) : Finset Site := Fintype.piFinset fun _ => Finset.Icc (-(n : ℤ)) n

def angle {n : ℕ} (θ : box n → ℝ) (x : Site) : ℝ := if h : x ∈ box n then θ ⟨x, h⟩ else 0

/-- The sum includes every bond that touches `box n`. -/
def weight (n : ℕ) (θ : box n → ℝ) : ℝ :=
  Real.exp (3 * ∑ x ∈ box (n + 1), ∑ i : Fin 3, Real.cos (angle θ x - angle θ (x + Pi.single i 1)))

def angles (n : ℕ) : Set (box n → ℝ) := Set.univ.pi fun _ => Set.Icc (-Real.pi) Real.pi

def magnetisation (n : ℕ) : ℝ :=
  (∫ θ in angles n, Real.cos (angle θ 0) * weight n θ) / ∫ θ in angles n, weight n θ

end

end Problem

noncomputable def value : ℝ :=
  ⨅ n : ℕ, Problem.magnetisation n

def Lower (b : ℝ) : Prop := b ≤ value

def Upper (b : ℝ) : Prop := value ≤ b
```

## Numerical facts

The proof assumes some finite numerical facts, as the proposition `Facts`, with their definitions in the namespace `Numerics`. They were checked in ball arithmetic by a generated program, which isn't shown.

Some assertions are random. `Passes d` says that those hold for a draw `d` of independent uniform numbers, whose law is `Chance.law`. Of them, `Facts` says only that they hold with probability above 10⁻⁹.

## Proof

These are the proof's source modules, each compiled separately. Generated modules, and some other modules and declarations, are left out, often including the final theorem. Some of these lemmas weren't needed in the end, and some belong to baselines or tests with numerical facts of their own. Only the facts behind the result above were checked. Comments that start with `-->` or `/->` are Lean's own output: what is new in the first goal and its hypotheses before the next tactic, apart from very long entries. In them, … is a subterm that hasn't changed since that goal or hypothesis was last shown.

```lean
section -- Core.BM
/-! Bounded measurable functions. `fun_prop` proves `BM`; `bm` also proves `Integrable` and `Measurable` through `BM`;
`lin_int` pushes `∫` through sums and constant factors. -/
namespace Mag
open MeasureTheory
variable {α β ι : Type*} [MeasurableSpace α] [MeasurableSpace β] {f g : α → ℝ}

@[fun_prop] structure BM (f : α → ℝ) : Prop where
  meas : Measurable f
  bdd : ∃ C, ∀ a, |f a| ≤ C

namespace BM
@[fun_prop] theorem measurable (h : BM f) : Measurable f := h.1
theorem integrable {μ : Measure α} [IsFiniteMeasure μ] (h : BM f) : Integrable f μ :=
  let ⟨C, hC⟩ := h.2; .of_bound h.1.aestronglyMeasurable C (.of_forall hC)
theorem memLp {μ : Measure α} [IsFiniteMeasure μ] (h : BM f) (p) : MemLp f p μ :=
  let ⟨C, hC⟩ := h.2; .of_bound h.1.aestronglyMeasurable C (.of_forall hC)
theorem of_continuous [TopologicalSpace α] [CompactSpace α] [OpensMeasurableSpace α] (h : Continuous f) : BM f :=
  let ⟨C, hC⟩ := isCompact_univ.exists_bound_of_continuousOn h.continuousOn
  ⟨h.measurable, C, fun a => hC a trivial⟩
theorem of_finite [Finite α] [MeasurableSingletonClass α] (f : α → ℝ) : BM f :=
  ⟨measurable_of_finite f, Finite.exists_le _⟩
@[fun_prop] theorem const (c : ℝ) : BM fun _ : α => c := ⟨measurable_const, _, fun _ => le_rfl⟩
@[fun_prop] theorem comp {k : β → α} (h : BM f) (hk : Measurable k) : BM fun b => f (k b) :=
  ⟨h.1.comp hk, h.2.imp fun _ h _ => h _⟩
theorem contOn {k : ℝ → ℝ} {s : Set ℝ} (h : BM f) (hm : Measurable k) (hk : ContinuousOn k s) (hs : IsClosed s)
    (hf : ∀ a, f a ∈ s) : BM fun a => k (f a) :=
  let ⟨C, hC⟩ := h.2
  let ⟨D, hD⟩ := ((isCompact_Icc (a := -C) (b := C)).inter_right hs).exists_bound_of_continuousOn (hk.mono Set.inter_subset_right)
  ⟨hm.comp h.1, D, fun a => hD _ ⟨abs_le.1 (hC a), hf a⟩⟩
theorem cont {k : ℝ → ℝ} (h : BM f) (hk : Continuous k) : BM fun a => k (f a) :=
  h.contOn hk.measurable hk.continuousOn isClosed_univ fun _ => trivial
theorem inv {c : ℝ} (h : BM f) (hc : 0 < c) (hf : ∀ a, c ≤ f a) : BM fun a => (f a)⁻¹ :=
  h.contOn measurable_inv (continuousOn_inv₀.mono fun _ h => (hc.trans_le h).ne') isClosed_Ici hf
@[fun_prop] theorem add (h : BM f) (k : BM g) : BM fun a => f a + g a :=
  let ⟨_, hC⟩ := h.2; let ⟨_, hD⟩ := k.2
  ⟨h.1.add k.1, _, fun a => (abs_add_le _ _).trans (add_le_add (hC a) (hD a))⟩
@[fun_prop] theorem mul (h : BM f) (k : BM g) : BM fun a => f a * g a :=
  let ⟨_, hC⟩ := h.2; let ⟨_, hD⟩ := k.2
  ⟨h.1.mul k.1, _, fun a => norm_mul_le_of_le (a₁ := f a) (hC a) (hD a)⟩
@[fun_prop] theorem neg (h : BM f) : BM fun a => -f a := h.cont continuous_neg
@[fun_prop] theorem sub (h : BM f) (k : BM g) : BM fun a => f a - g a := h.add k.neg
@[fun_prop] theorem div_const (h : BM f) (c : ℝ) : BM fun a => f a / c := h.mul (const _)
@[fun_prop] theorem abs (h : BM f) : BM fun a => |f a| := h.cont continuous_abs
@[fun_prop] theorem pow (h : BM f) (n : ℕ) : BM fun a => f a ^ n := h.cont (continuous_pow n)
@[fun_prop] theorem rpow {p : ℝ} (h : BM f) (hp : 0 ≤ p) : BM fun a => f a ^ p := h.cont (Real.continuous_rpow_const hp)
@[fun_prop] theorem exp (h : BM f) : BM fun a => Real.exp (f a) := h.cont Real.continuous_exp
@[fun_prop] theorem sqrt (h : BM f) : BM fun a => √(f a) := h.cont Real.continuous_sqrt
@[fun_prop] theorem cos (h : Measurable f) : BM fun a => Real.cos (f a) := ⟨h.cos, 1, fun _ => Real.abs_cos_le_one _⟩
@[fun_prop] theorem sin (h : Measurable f) : BM fun a => Real.sin (f a) := ⟨h.sin, 1, fun _ => Real.abs_sin_le_one _⟩
theorem ite {p : α → Prop} [DecidablePred p] (hp : MeasurableSet {a | p a}) (h : BM f) (k : BM g) :
    BM fun a => if p a then f a else g a :=
  let ⟨C, hC⟩ := h.2; let ⟨D, hD⟩ := k.2
  ⟨.ite hp h.1 k.1, max C D, fun a => by split <;> simp [hC, hD]⟩
@[fun_prop] theorem ite' {p : α → Prop} [DecidablePred p] (hp : Measurable p) (h : BM f) (k : BM g) :
    BM fun a => if p a then f a else g a := ite hp.setOf h k
@[fun_prop] theorem max (h : BM f) (k : BM g) : BM fun a => max (f a) (g a) := by
  simpa only [max_def] using ite (measurableSet_le h.1 k.1) k h
@[fun_prop] theorem min (h : BM f) (k : BM g) : BM fun a => min (f a) (g a) := by
  simpa only [min_def] using ite (measurableSet_le h.1 k.1) h k
@[fun_prop] theorem sum {f : ι → α → ℝ} (s : Finset ι) (h : ∀ i ∈ s, BM (f i)) : BM fun a => ∑ i ∈ s, f i a := by
  simpa only [Finset.sum_fn] using Finset.sum_induction f BM (fun _ _ => add) (const 0) h
@[fun_prop] theorem prod {f : ι → α → ℝ} (s : Finset ι) (h : ∀ i ∈ s, BM (f i)) : BM fun a => ∏ i ∈ s, f i a := by
  simpa only [Finset.prod_fn] using Finset.prod_induction f BM (fun _ _ => mul) (const 1) h
end BM

macro "bm" : tactic => `(tactic| (
  (with_reducible intros)
  first
    | ((with_reducible apply BM.integrable); fun_prop (disch := first | assumption | positivity))
    | fun_prop (disch := first | assumption | positivity)
    | ((with_reducible apply BM.measurable); fun_prop (disch := first | assumption | positivity))))

macro "lin_int" loc:(Lean.Parser.Tactic.location)? : tactic => `(tactic|
  simp (disch := bm) only [integral_add, integral_sub, integral_neg, integral_finset_sum, integral_const_mul, integral_mul_const,
    integral_div, integral_const, probReal_univ, one_smul] $[$loc]?)
end Mag
end

section -- Core.Defs
/-! The shared definitions. Their API is in Core.Lattice, Core.Flow, Core.Net and Core.Label. -/
noncomputable section
namespace Mag
open Numerics RealInnerProductSpace
export Problem (Site)

/-! ## The lattice -/
abbrev Bond := Site × Fin 3
def unit (i : Fin 3) : Site := Pi.single i 1
def tip (e : Bond) : Site := e.1 + unit e.2
def grad (f : Site → ℝ) (e : Bond) : ℝ := f (tip e) - f e.1
/-- The adjoint of `grad`. -/
def dvg (v : Bond → ℝ) (s : Site) : ℝ := ∑ i, (v (s - unit i, i) - v (s, i))
/-- The positive Laplacian. -/
def lap (f : Site → ℝ) : Site → ℝ := dvg (grad f)

/-- A permutation of the axes followed by a translation. These act transitively on bonds, without signs. -/
structure Aut where
  dir : Equiv.Perm (Fin 3)
  t : Site
def Aut.site (g : Aut) : Site ≃ Site := (Equiv.arrowCongr g.dir (.refl ℤ)).trans (.addRight g.t)
def Aut.bond (g : Aut) : Bond ≃ Bond := g.site.prodCongr g.dir
def shift (t : Site) : Aut := ⟨1, t⟩

/-! ## Square-summable bond fields -/
def L2 : Type := lp (fun _ : Bond => ℝ) 2
-- The norm and inner product are sealed, or else a failing unification takes many seconds.
@[irreducible] def L2.nrm (v : L2) : ℝ := norm (E := lp (fun _ : Bond => ℝ) 2) v
@[irreducible] def L2.inn (v w : L2) : ℝ := inner ℝ (E := lp (fun _ : Bond => ℝ) 2) v w
unseal L2.nrm in
instance L2.group : NormedAddCommGroup L2 where
  norm := L2.nrm
  toAddCommGroup := inferInstanceAs (AddCommGroup (lp (fun _ : Bond => ℝ) 2))
  toMetricSpace := inferInstanceAs (MetricSpace (lp (fun _ : Bond => ℝ) 2))
  dist_eq := NormedAddCommGroup.dist_eq (E := lp (fun _ : Bond => ℝ) 2)
unseal L2.nrm L2.inn in
instance L2.space : InnerProductSpace ℝ L2 where
  inner := L2.inn
  toModule := inferInstanceAs (Module ℝ (lp (fun _ : Bond => ℝ) 2))
  norm_smul_le := NormedSpace.norm_smul_le (E := lp (fun _ : Bond => ℝ) 2)
  norm_sq_eq_re_inner := InnerProductSpace.norm_sq_eq_re_inner (E := lp (fun _ : Bond => ℝ) 2)
  conj_inner_symm := inner_conj_symm (E := lp (fun _ : Bond => ℝ) 2)
  add_left := inner_add_left (E := lp (fun _ : Bond => ℝ) 2)
  smul_left := inner_smul_left (E := lp (fun _ : Bond => ℝ) 2)
instance L2.complete : CompleteSpace L2 := inferInstanceAs (CompleteSpace (lp (fun _ : Bond => ℝ) 2))
def L2.fn (v : L2) (e : Bond) : ℝ := v.1 e
instance L2.coe : CoeFun L2 fun _ => Bond → ℝ := ⟨L2.fn⟩
open Classical in
/-- `f` if it is square-summable, else 0. -/
@[irreducible] def L2.of (f : Bond → ℝ) : L2 := if h : Memℓp f 2 then ⟨f, h⟩ else 0

def del (e : Bond) : L2 := .of fun f => if f = e then 1 else 0
/-- The gradient of the indicator of a site. -/
def dsite (s : Site) : L2 := ∑ i, (del (s - unit i, i) - del (s, i))
def Grads : Submodule ℝ L2 := (Submodule.span ℝ (Set.range dsite)).topologicalClosure
instance Grads.complete : CompleteSpace Grads := Submodule.topologicalClosure.completeSpace _
/-- P. -/
@[irreducible] def proj : L2 →L[ℝ] L2 := Grads.starProjection
/-- ρ = 3P - 1. -/
@[irreducible] def rhoOp : L2 →L[ℝ] L2 := (3 : ℝ) • proj - 1
/-- `rho a b` is the entry ρ_ab. -/
def rho (a : Bond) : L2 := rhoOp (del a)
/-- u_s = ∇G(· - s). -/
@[irreducible] def flow (s : Site) : L2 := proj (Classical.epsilon fun u : L2 => ∀ y, dvg u y = if y = s then 1 else 0)
/-- The lattice Green function G. -/
def green (s : Site) : ℝ := ⟪flow s, flow 0⟫
/-- K = ∇ lap⁻² dvg. -/
def kerK (a b : Bond) : ℝ := ∑' s, flow s a * flow s b
/-- Kc = (lap + μ)⁻¹ P for μ > 0, which is K cut off at distance R = μ^(-1/2). -/
@[irreducible] def kerC (μ : ℝ) (a : Bond) : L2 :=
  Classical.epsilon fun v : L2 => ∀ b : Bond, lap (fun s => v (s, b.2)) b.1 + μ * v b = proj (del a) b
/-- W = ∇ w dvg, for a convolution kernel `w` on sites. -/
def kerW (w : Site → ℝ) (a b : Bond) : ℝ := grad (fun s => grad (fun t => w (s - t)) b) a

/-- Multiplication by a bounded function. -/
@[irreducible] def mulOp (a : Bond → ℝ) : L2 →L[ℝ] L2 := Classical.epsilon fun M => ∀ v e, M v e = a e * v e

/-! ## Resistor networks. An environment gives each bond its x = (κ̄ - κ) / (2κ̄ + κ). -/
abbrev Val := Set.Icc (-0.49 : ℝ) 0.49
instance Val.zero : Zero Val := ⟨⟨0, by norm_num, by norm_num⟩⟩
abbrev Env := Bond → Val
/-- The conductance κ as a function of x. -/
def kap (t : ℝ) : ℝ := mKb * (1 - 2 * t) / (1 + t)
/-- (1 - ρx)⁻¹. -/
@[irreducible] def fld (x : Env) : L2 →L[ℝ] L2 := Ring.inverse (1 - rhoOp * mulOp fun e => x e)
/-- T = x (1 - ρx)⁻¹. -/
@[irreducible] def tmat (x : Env) : L2 →L[ℝ] L2 := mulOp (fun e => x e) * fld x
/-- Γ = ∇ (dvg κ ∇)⁻¹ dvg. -/
@[irreducible] def gam (x : Env) : L2 →L[ℝ] L2 := mKb⁻¹ • ((fld x + tmat x) * proj)
def Z (x : Env) (v w : L2) : ℝ := ⟪v, tmat x w⟫
def Zb (x : Env) (a b : Bond) : ℝ := Z x (rho a) (rho b)
/-- 𝒢 = ρ + Z. -/
def Gb (x : Env) (a b : Bond) : ℝ := fld x (rho a) b
/-- The cavity value g. -/
def cav (x : Env) (e : Bond) : ℝ := Zb (Function.update x e 0) e e
/-- The Green function of the network. -/
def Gk (x : Env) (s t : Site) : ℝ := ⟪flow s, gam x (flow t)⟫

/-! ## Labels -/
theorem mX_mem (j : ℕ) : mX j ∈ Val := by
  induction j with
  --> ⊢ mX 0 ∈ Val
  | zero => rw [mX]; /-> ⊢ min (if 0 = 0 then 0.49 else mX (0 - 1)) (max (-0.49) (mRawX 0)) ∈ Val -/ constructor <;> norm_num
  --> h : mX j ∈ Val  ⊢ mX (j + 1) ∈ Val
  | succ j h => rw [mX]; /-> ⊢ min (if j + 1 = 0 then 0.49 else mX (j + 1 - 1)) (max (-0.49) (mRawX (j + 1))) ∈ Val -/ exact ⟨le_min h.1 (le_max_left _ _), min_le_of_left_le h.2⟩
abbrev Label := Fin mN
def xval (j : Label) : Val := ⟨mX j, mX_mem j⟩
abbrev Ω := Bond → Label
def env (ω : Ω) : Env := fun e => xval (ω e)
/-- The conditional law π_j(g) of a label in the exactly Gaussian mixture, given its cavity value. -/
def cpi (g : ℝ) (j : Label) : ℝ := mNu j / √(1 - mX j * g) / ∑ i : Label, mNu i / √(1 - mX i * g)
end Mag
end
end

section -- Core.Norm
/-! `LpLe μ f w b`: the L^(1/w) norm of f is at most b. `LqLe f θ b`: its ℓ^(1/θ) norm is. Exponent 0 is the sup norm. -/
noncomputable section
namespace Mag
open MeasureTheory
variable {α β ι : Type*} {f g : α → ℝ} {w v b c p x y : ℝ}

theorem rpow_mul_rpow_le (hx : 0 ≤ x) (hy : 0 ≤ y) (hw : 0 ≤ w) (hv : 0 ≤ v) :
    x ^ w * y ^ v ≤ (w / (w + v) * x + v / (w + v) * y) ^ (w + v) := by
  obtain h | h := (add_nonneg hw hv).eq_or_lt
  --> h : 0 = w + v
  · simp [show w = 0 by linarith, show v = 0 by linarith]
  --> h : 0 < w + v
  refine le_trans ?_ (Real.rpow_le_rpow (by positivity)
    (Real.geom_mean_le_arith_mean2_weighted (by positivity) (by positivity) hx hy (by field_simp)) h.le)
  --> ⊢ x ^ w * y ^ v ≤ (x ^ (w / (w + v)) * y ^ (v / (w + v))) ^ (w + v)
  rw [Real.mul_rpow (by positivity) (by positivity), ← Real.rpow_mul hx, ← Real.rpow_mul hy, div_mul_cancel₀ _ h.ne', div_mul_cancel₀ _ h.ne']

theorem rpow_add_rpow_le (hx : 0 ≤ x) (hy : 0 ≤ y) (hb : 0 ≤ b) (hc : 0 ≤ c) (hw : 0 ≤ w) (h1 : w ≤ 1) :
    b * x ^ w + c * y ^ w ≤ (b + c) * (b / (b + c) * x + c / (b + c) * y) ^ w := by
  obtain h | h := (add_nonneg hb hc).eq_or_lt
  --> h : 0 = b + c
  · simp [show b = 0 by linarith, show c = 0 by linarith]
  --> h : 0 < b + c
  refine le_trans (le_of_eq ?_) (mul_le_mul_of_nonneg_left
    ((Real.concaveOn_rpow hw h1).2 hx hy (div_nonneg hb h.le) (div_nonneg hc h.le) (by field_simp)) h.le)
  --> ⊢ b * x ^ w + c * y ^ w = (b + c) * ((b / (b + c)) • (fun x => x ^ w) x + (c / (b + c)) • (fun x => x ^ w) y)
  simp only [smul_eq_mul]; /-> ⊢ b * x ^ w + c * y ^ w = (b + c) * (b / (b + c) * x ^ w + c / (b + c) * y ^ w) -/ field_simp

/-- A convex set of densities. -/
structure Dens (α : Type*) where
  Mem : (α → ℝ) → Prop
  nonneg : ∀ {N}, Mem N → ∀ a, 0 ≤ N a
  zero : Mem fun _ => 0
  convex : ∀ {N M s t}, Mem N → Mem M → 0 ≤ s → 0 ≤ t → s + t ≤ 1 → Mem fun a => s * N a + t * M a

theorem Dens.mix (D : Dens α) (hf : D.Mem f) (hg : D.Mem g) (hb : 0 ≤ b) (hc : 0 ≤ c) :
    D.Mem fun a => b / (b + c) * f a + c / (b + c) * g a :=
  D.convex hf hg (by positivity) (by positivity) (by rw [← add_div]; /-> ⊢ (b + c) / (b + c) ≤ 1 -/ exact div_self_le_one _)

def Dens.of [MeasurableSpace α] (μ : Measure α) [IsFiniteMeasure μ] : Dens α where
  Mem N := (∀ a, 0 ≤ N a) ∧ BM N ∧ ∫ a, N a ∂μ ≤ 1
  nonneg h := h.1
  zero := ⟨by simp, by bm, by simp⟩
  convex := by
    --> ⊢ ∀ {N M : α → ℝ} {s t : ℝ}, (∀ (a : α), 0 ≤ N a) ∧ BM N ∧ ∫ (a : α), N a ∂μ ≤ 1 → (∀ (a : α), 0 ≤ M a) ∧ BM M ∧ ∫ (a : α), M a ∂μ ≤ 1 → 0 ≤ s → 0 ≤ t → s + t ≤ 1 → (∀ (a : α), 0 ≤ (fun a => s * N a + t * M a) a) ∧ (BM fun a => s * N a + t * M a) ∧ ∫ (a : α), (fun a => s * N a + t * M a) a ∂μ ≤ 1
    rintro N M s t ⟨h1, h2, h3⟩ ⟨k1, k2, k3⟩ hs ht h
    --> N M : α → ℝ;  s t : ℝ;  h1 : ∀ (a : α), 0 ≤ N a;  h2 : BM N;  h3 : ∫ (a : α), N a ∂μ ≤ 1
    --> k1 : ∀ (a : α), 0 ≤ M a;  k2 : BM M;  k3 : ∫ (a : α), M a ∂μ ≤ 1;  hs : 0 ≤ s;  ht : 0 ≤ t
    --> h : s + t ≤ 1
    refine ⟨fun a => by positivity [h1 a, k1 a], by bm, ?_⟩
    --> ⊢ ∫ (a : α), (fun a => s * N a + t * M a) a ∂μ ≤ 1
    lin_int; /-> ⊢ s * ∫ (a : α), N a ∂μ + t * ∫ (a : α), M a ∂μ ≤ 1 -/ nlinarith

def Dens.count (α : Type*) : Dens α where
  Mem N := (∀ a, 0 ≤ N a) ∧ ∀ S : Finset α, ∑ a ∈ S, N a ≤ 1
  nonneg h := h.1
  zero := by simp
  convex := by
    --> ⊢ ∀ {N M : α → ℝ} {s t : ℝ}, ((∀ (a : α), 0 ≤ N a) ∧ ∀ (S : Finset α), ∑ a ∈ S, N a ≤ 1) → ((∀ (a : α), 0 ≤ M a) ∧ ∀ (S : Finset α), ∑ a ∈ S, M a ≤ 1) → 0 ≤ s → 0 ≤ t → s + t ≤ 1 → (∀ (a : α), 0 ≤ (fun a => s * N a + t * M a) a) ∧ ∀ (S : Finset α), ∑ a ∈ S, (fun a => s * N a + t * M a) a ≤ 1
    rintro N M s t ⟨h1, h2⟩ ⟨k1, k2⟩ hs ht h
    --> N M : α → ℝ;  s t : ℝ;  h1 : ∀ (a : α), 0 ≤ N a;  h2 : ∀ (S : Finset α), ∑ a ∈ S, N a ≤ 1
    --> k1 : ∀ (a : α), 0 ≤ M a;  k2 : ∀ (S : Finset α), ∑ a ∈ S, M a ≤ 1;  hs : 0 ≤ s;  ht : 0 ≤ t
    --> h : s + t ≤ 1
    refine ⟨fun a => by positivity [h1 a, k1 a], fun S => ?_⟩
    --> S : Finset α
    simp only [Finset.sum_add_distrib, ← Finset.mul_sum]; /-> ⊢ s * ∑ i ∈ S, N i + t * ∑ i ∈ S, M i ≤ 1 -/ nlinarith [h2 S, k2 S]

structure NormLe (D : Dens α) (f : α → ℝ) (w b : ℝ) : Prop where
  w_nonneg : 0 ≤ w
  nonneg : 0 ≤ b
  ex : ∃ N, D.Mem N ∧ ∀ a, |f a| ≤ b * N a ^ w

abbrev LpLe [MeasurableSpace α] (μ : Measure α) [IsFiniteMeasure μ] (f : α → ℝ) (w b : ℝ) := NormLe (.of μ) f w b
abbrev LqLe (f : α → ℝ) (θ b : ℝ) := NormLe (.count α) f θ b

namespace NormLe
variable {D : Dens α}
theorem of_abs_le (hb : 0 ≤ b) (h : ∀ a, |f a| ≤ b) : NormLe D f 0 b := ⟨le_rfl, hb, _, D.zero, by simpa⟩
theorem abs_le (h : NormLe D f 0 b) (a : α) : |f a| ≤ b := by simpa using h.3.choose_spec.2 a
theorem zero (hw : 0 ≤ w) : NormLe D (fun _ => 0) w 0 := ⟨hw, le_rfl, _, D.zero, by simp⟩
theorem mono (h : NormLe D f w b) (hg : ∀ a, |g a| ≤ |f a|) : NormLe D g w b :=
  ⟨h.1, h.2, h.3.imp fun _ h => ⟨h.1, fun a => (hg a).trans (h.2 a)⟩⟩
theorem mono' (h : NormLe D f w b) (hg : ∀ a, |g a| ≤ f a) : NormLe D g w b := h.mono fun a => (hg a).trans (le_abs_self _)
theorem congr (h : NormLe D f w b) (hg : ∀ a, g a = f a) : NormLe D g w b := funext hg ▸ h
theorem le (h : NormLe D f w b) (hc : b ≤ c) : NormLe D f w c :=
  ⟨h.1, h.2.trans hc, h.3.imp fun _ h => ⟨h.1, fun a => (h.2 a).trans (by have := D.nonneg h.1 a; /-> this : 0 ≤ x✝ a  ⊢ b * x✝ a ^ w ≤ c * x✝ a ^ w -/ gcongr)⟩⟩
theorem cast (h : NormLe D f w b) (hw : w = v) : NormLe D f v b := hw ▸ h
theorem abs (h : NormLe D f w b) : NormLe D (fun a => |f a|) w b := h.mono (by simp)
theorem neg (h : NormLe D f w b) : NormLe D (fun a => -f a) w b := h.mono (by simp)
/-- Hölder. -/
theorem mul (h : NormLe D f w b) (k : NormLe D g v c) : NormLe D (fun a => f a * g a) (w + v) (b * c) := by
  obtain ⟨hw, hb, N, hN, h⟩ := h
  --> hw : 0 ≤ w;  hb : 0 ≤ b;  N : α → ℝ;  hN : D.Mem N;  h : ∀ (a : α), |f a| ≤ b * N a ^ w
  obtain ⟨hv, hc, M, hM, k⟩ := k
  --> hv : 0 ≤ v;  hc : 0 ≤ c;  M : α → ℝ;  hM : D.Mem M;  k : ∀ (a : α), |g a| ≤ c * M a ^ v
  refine ⟨by positivity, by positivity, _, D.mix hN hM hw hv, fun a => (norm_mul_le_of_le (a₁ := f a) (h a) (k a)).trans ?_⟩
  --> a : α  ⊢ b * N a ^ w * (c * M a ^ v) ≤ b * c * (w / (w + v) * N a + v / (w + v) * M a) ^ (w + v)
  grw [mul_mul_mul_comm, rpow_mul_rpow_le (D.nonneg hN a) (D.nonneg hM a) hw hv]
theorem const_mul (h : NormLe D f w b) (c : ℝ) : NormLe D (fun a => c * f a) w (|c| * b) :=
  ((of_abs_le (abs_nonneg c) fun _ => le_rfl).mul h).cast (zero_add _)
theorem const_mul' (h : NormLe D f w b) (hc : 0 ≤ c) : NormLe D (fun a => c * f a) w (c * b) := by
  simpa only [abs_of_nonneg hc] using h.const_mul c
/-- Minkowski. -/
theorem add (h : NormLe D f w b) (k : NormLe D g w c) (h1 : w ≤ 1) : NormLe D (fun a => f a + g a) w (b + c) := by
  obtain ⟨hw, hb, N, hN, h⟩ := h
  --> hw : 0 ≤ w;  hb : 0 ≤ b;  N : α → ℝ;  hN : D.Mem N;  h : ∀ (a : α), |f a| ≤ b * N a ^ w
  obtain ⟨hv, hc, M, hM, k⟩ := k
  --> hv : 0 ≤ w;  hc : 0 ≤ c;  M : α → ℝ;  hM : D.Mem M;  k : ∀ (a : α), |g a| ≤ c * M a ^ w
  refine ⟨hw, by positivity, _, D.mix hN hM hb hc, fun a => ?_⟩
  --> a : α  ⊢ |f a + g a| ≤ (b + c) * (b / (b + c) * N a + c / (b + c) * M a) ^ w
  grw [abs_add_le, h, k, rpow_add_rpow_le (D.nonneg hN a) (D.nonneg hM a) hb hc hw h1]
theorem sub (h : NormLe D f w b) (k : NormLe D g w c) (h1 : w ≤ 1) : NormLe D (fun a => f a - g a) w (b + c) := h.add k.neg h1
theorem sum {f : ι → α → ℝ} {b : ι → ℝ} {s : Finset ι} (h : ∀ i ∈ s, NormLe D (f i) w (b i)) (h0 : 0 ≤ w) (h1 : w ≤ 1) :
    NormLe D (fun a => ∑ i ∈ s, f i a) w (∑ i ∈ s, b i) := by
  induction s using Finset.cons_induction with
  --> h : ∀ i ∈ ∅, NormLe D (f i) w (b i)  ⊢ NormLe D (fun a => ∑ i ∈ ∅, f i a) w (∑ i ∈ ∅, b i)
  | empty => exact zero h0
  --> i : ι;  hi : i ∉ s
  --> ih : (∀ i ∈ s, NormLe D (f i) w (b i)) → NormLe D (fun a => ∑ i ∈ s, f i a) w (∑ i ∈ s, b i)
  --> h : ∀ i_1 ∈ Finset.cons i s hi, NormLe D (f i_1) w (b i_1)
  --> ⊢ NormLe D (fun a => ∑ i ∈ Finset.cons i s hi, f i a) w (∑ i ∈ Finset.cons i s hi, b i)
  | cons i s hi ih => rw [Finset.forall_mem_cons] at h; /-> h : NormLe D (f i) w (b i) ∧ ∀ x ∈ s, NormLe D (f x) w (b x) -/ simpa only [Finset.sum_cons] using h.1.add (ih h.2) h1
theorem prod {f : ι → α → ℝ} {w b : ι → ℝ} {s : Finset ι} (h : ∀ i ∈ s, NormLe D (f i) (w i) (b i)) :
    NormLe D (fun a => ∏ i ∈ s, f i a) (∑ i ∈ s, w i) (∏ i ∈ s, b i) := by
  induction s using Finset.cons_induction with
  --> h : ∀ i ∈ ∅, NormLe D (f i) (w i) (b i)
  --> ⊢ NormLe D (fun a => ∏ i ∈ ∅, f i a) (∑ i ∈ ∅, w i) (∏ i ∈ ∅, b i)
  | empty => exact of_abs_le zero_le_one (by simp)
  --> i : ι;  hi : i ∉ s
  --> ih : (∀ i ∈ s, NormLe D (f i) (w i) (b i)) → NormLe D (fun a => ∏ i ∈ s, f i a) (∑ i ∈ s, w i) (∏ i ∈ s, b i)
  --> h : ∀ i_1 ∈ Finset.cons i s hi, NormLe D (f i_1) (w i_1) (b i_1)
  --> ⊢ NormLe D (fun a => ∏ i ∈ Finset.cons i s hi, f i a) (∑ i ∈ Finset.cons i s hi, w i) (∏ i ∈ Finset.cons i s hi, b i)
  | cons i s hi ih => rw [Finset.forall_mem_cons] at h; /-> h : NormLe D (f i) (w i) (b i) ∧ ∀ x ∈ s, NormLe D (f x) (w x) (b x) -/ simpa only [Finset.sum_cons, Finset.prod_cons] using h.1.mul (ih h.2)
theorem pow (h : NormLe D f w b) (n : ℕ) : NormLe D (fun a => f a ^ n) (n * w) (b ^ n) := by
  simpa using prod (s := Finset.range n) fun _ _ => h
theorem rpow (h : NormLe D f w b) (hp : 0 ≤ p) : NormLe D (fun a => |f a| ^ p) (w * p) (b ^ p) := by
  obtain ⟨hw, hb, N, hN, h⟩ := h
  --> hw : 0 ≤ w;  hb : 0 ≤ b;  N : α → ℝ;  hN : D.Mem N;  h : ∀ (a : α), |f a| ≤ b * N a ^ w
  refine ⟨by positivity, by positivity, N, hN, fun a => ?_⟩
  --> a : α  ⊢ ||f a| ^ p| ≤ b ^ p * N a ^ (w * p)
  have := D.nonneg hN a
  --> this : 0 ≤ N a
  grw [abs_of_nonneg (by positivity), h, Real.mul_rpow hb (by positivity), Real.rpow_mul this]
theorem of_rpow (h : NormLe D (fun a => |f a| ^ p) w b) (hp : 0 < p) : NormLe D f (w / p) (b ^ p⁻¹) :=
  (h.rpow (inv_nonneg.2 hp.le)).mono' fun a => by rw [abs_of_nonneg (a := _ ^ p) (by positivity), Real.rpow_rpow_inv (abs_nonneg _) hp.ne']
theorem of_sq (h : NormLe D (fun a => f a ^ 2) w b) : NormLe D f (w / 2) √b :=
  (of_rpow (h.congr (by simp)) two_pos).le (by simp [Real.sqrt_eq_rpow])
theorem interp (h : NormLe D f w b) (k : NormLe D f v c) (h0 : 0 ≤ p) (h1 : p ≤ 1) :
    NormLe D f (w * p + v * (1 - p)) (b ^ p * c ^ (1 - p)) :=
  ((h.rpow h0).mul (k.rpow (sub_nonneg.2 h1))).mono' fun a => by rw [← Real.rpow_add'] <;> simp
end NormLe

/-- For numerics, which has no real powers. -/
theorem rpow_le_exp (x p : ℝ) : x ^ p ≤ Real.exp (Real.log x * p) := (le_abs_self _).trans (Real.abs_rpow_le_exp_log_mul _ _)

theorem eq_mul_rpow (hx : 0 ≤ x) (hb : 0 < b) (hw : 0 < w) : x = b * (x ^ w⁻¹ / b ^ w⁻¹) ^ w := by
  rw [← Real.div_rpow hx hb.le, Real.rpow_inv_rpow (by positivity) hw.ne']; /-> ⊢ x = b * (x / b) -/ field_simp

namespace LpLe
variable [MeasurableSpace α] [MeasurableSpace β] {μ : Measure α} [IsProbabilityMeasure μ]
theorem const (c : ℝ) (hw : 0 ≤ w) : LpLe μ (fun _ => c) w |c| := ⟨hw, abs_nonneg _, fun _ => 1, ⟨by simp, by bm, by simp⟩, by simp⟩
theorem of_moment (hf : BM f) (hw : 0 < w) (hb : 0 < b) (h : ∫ a, |f a| ^ w⁻¹ ∂μ ≤ b ^ w⁻¹) : LpLe μ f w b :=
  ⟨hw.le, hb.le, fun a => |f a| ^ w⁻¹ / b ^ w⁻¹, ⟨fun a => by positivity, by bm, by rwa [integral_div, div_le_one (by positivity)]⟩,
    fun a => (eq_mul_rpow (abs_nonneg _) hb hw).le⟩
theorem of_pow {n : ℕ} (hf : BM f) (hn : 0 < n) (hb : 0 < b) (h : ∫ a, |f a| ^ n ∂μ ≤ b ^ n) : LpLe μ f (n : ℝ)⁻¹ b :=
  of_moment hf (by positivity) hb (by simpa)
end LpLe

namespace NormLe
variable [MeasurableSpace α] [MeasurableSpace β] {μ : Measure α} [IsProbabilityMeasure μ]
/-- The L^p norm increases with p. -/
theorem mono_w (h : LpLe μ f w b) (hv : w ≤ v) : LpLe μ f v b := by simpa using h.mul (LpLe.const 1 (sub_nonneg.2 hv))
theorem integral_abs_le (h : LpLe μ f w b) (h1 : w ≤ 1) : ∫ a, |f a| ∂μ ≤ b := by
  obtain ⟨-, hb, N, ⟨-, h2, h3⟩, h⟩ := h.mono_w h1
  --> hb : 0 ≤ b;  N : α → ℝ;  h : ∀ (a : α), |f a| ≤ b * N a ^ 1;  h2 : BM N;  h3 : ∫ (a : α), N a ∂μ ≤ 1
  refine (integral_mono_of_nonneg (g := fun a => b * N a) (.of_forall fun _ => abs_nonneg _) (by bm) (.of_forall (by simpa using h))).trans ?_
  --> ⊢ ∫ (a : α), b * N a ∂μ ≤ b
  grw [integral_const_mul, h3, mul_one]
theorem abs_integral_le (h : LpLe μ f w b) (h1 : w ≤ 1) : |∫ a, f a ∂μ| ≤ b := abs_integral_le_integral_abs.trans (h.integral_abs_le h1)
theorem integral_le (h : LpLe μ f w b) (h1 : w ≤ 1) : ∫ a, f a ∂μ ≤ b := le_of_abs_le (h.abs_integral_le h1)
theorem comp_mp {ν : Measure β} [IsProbabilityMeasure ν] {T : β → α} (h : LpLe μ f w b) (hT : MeasurePreserving T ν μ) :
    LpLe ν (fun a => f (T a)) w b := by
  obtain ⟨hw, hb, N, ⟨h1, h2, h3⟩, h⟩ := h
  --> hw : 0 ≤ w;  hb : 0 ≤ b;  N : α → ℝ;  h : ∀ (a : α), |f a| ≤ b * N a ^ w;  h1 : ∀ (a : α), 0 ≤ N a
  --> h2 : BM N;  h3 : ∫ (a : α), N a ∂μ ≤ 1
  refine ⟨hw, hb, fun a => N (T a), ⟨fun _ => h1 _, h2.comp hT.1, ?_⟩, fun _ => h _⟩
  --> ⊢ ∫ (a : β), (fun a => N (T a)) a ∂ν ≤ 1
  rwa [← integral_map hT.aemeasurable h2.1.aestronglyMeasurable, hT.2]
end NormLe

theorem NormLe.abs_le_of_lq (h : LqLe f w b) (a : α) : |f a| ≤ b := by
  obtain ⟨hw, hb, N, ⟨h1, h2⟩, h⟩ := h
  --> hw : 0 ≤ w;  hb : 0 ≤ b;  N : α → ℝ;  h : ∀ (a : α), |f a| ≤ b * N a ^ w;  h1 : ∀ (a : α), 0 ≤ N a
  --> h2 : ∀ (S : Finset α), ∑ a ∈ S, N a ≤ 1
  grw [h, Real.rpow_le_one (h1 a) (by simpa using h2 {a}) hw, mul_one]
/-- The ℓ^q norm decreases with q. -/
theorem NormLe.anti_w (h : LqLe f w b) (h0 : 0 ≤ v) (hv : v ≤ w) : LqLe f v b := by
  obtain ⟨hw, hb, N, ⟨h1, h2⟩, h⟩ := h
  --> hw : 0 ≤ w;  hb : 0 ≤ b;  N : α → ℝ;  h : ∀ (a : α), |f a| ≤ b * N a ^ w;  h1 : ∀ (a : α), 0 ≤ N a
  --> h2 : ∀ (S : Finset α), ∑ a ∈ S, N a ≤ 1
  refine ⟨h0, hb, N, ⟨h1, h2⟩, fun a => ?_⟩
  --> a : α  ⊢ |f a| ≤ b * N a ^ v
  grw [h, Real.rpow_le_rpow_of_exponent_ge' (h1 a) (by simpa using h2 {a}) h0 hv]
theorem NormLe.sum_abs_le (h : LqLe f w b) (h1 : 1 ≤ w) (S : Finset α) : ∑ a ∈ S, |f a| ≤ b := by
  obtain ⟨hw, hb, N, ⟨h1, h2⟩, h⟩ := h.anti_w zero_le_one h1
  --> hw : 0 ≤ 1;  hb : 0 ≤ b;  N : α → ℝ;  h : ∀ (a : α), |f a| ≤ b * N a ^ 1;  h1 : ∀ (a : α), 0 ≤ N a
  --> h2 : ∀ (S : Finset α), ∑ a ∈ S, N a ≤ 1
  simp only [Real.rpow_one] at h
  --> h : ∀ (a : α), |f a| ≤ b * N a
  grw [Finset.sum_le_sum fun a _ => h a, ← Finset.mul_sum, h2, mul_one]
theorem NormLe.summable (h : LqLe f w b) (h1 : 1 ≤ w) : Summable f := (summable_of_sum_le (fun _ => abs_nonneg _) (h.sum_abs_le h1)).of_abs
theorem NormLe.tsum_abs_le (h : LqLe f w b) (h1 : 1 ≤ w) : ∑' a, |f a| ≤ b := tsum_le_of_sum_le' h.2 (h.sum_abs_le h1)
theorem NormLe.abs_tsum_le (h : LqLe f w b) (h1 : 1 ≤ w) : |∑' a, f a| ≤ b :=
  (norm_tsum_le_tsum_norm (h.summable h1).norm).trans (h.tsum_abs_le h1)
theorem NormLe.sum_rpow_le (h : LqLe f w b) (hw : 0 < w) (S : Finset α) : ∑ a ∈ S, |f a| ^ w⁻¹ ≤ b ^ w⁻¹ :=
  (Finset.sum_le_sum fun _ _ => le_abs_self _).trans ((h.rpow (inv_nonneg.2 h.1)).sum_abs_le (mul_inv_cancel₀ hw.ne').ge S)
theorem NormLe.comp_inj {T : β → α} (h : LqLe f w b) (hT : T.Injective) : LqLe (fun a => f (T a)) w b := by
  obtain ⟨hw, hb, N, ⟨h1, h2⟩, h⟩ := h
  --> hw : 0 ≤ w;  hb : 0 ≤ b;  N : α → ℝ;  h : ∀ (a : α), |f a| ≤ b * N a ^ w;  h1 : ∀ (a : α), 0 ≤ N a
  --> h2 : ∀ (S : Finset α), ∑ a ∈ S, N a ≤ 1
  exact ⟨hw, hb, fun a => N (T a), ⟨fun _ => h1 _, fun S => by simpa using h2 (S.map ⟨T, hT⟩)⟩, fun _ => h _⟩
theorem LqLe.of_sum (hw : 0 < w) (hb : 0 ≤ b) (h : ∀ S : Finset α, ∑ a ∈ S, |f a| ^ w⁻¹ ≤ b ^ w⁻¹) : LqLe f w b := by
  obtain rfl | hb := hb.eq_or_lt
  --> hb : 0 ≤ 0;  h : ∀ (S : Finset α), ∑ a ∈ S, |f a| ^ w⁻¹ ≤ 0 ^ w⁻¹  ⊢ LqLe f w 0
  · exact (NormLe.zero hw.le).mono' fun a => (Real.rpow_le_rpow_iff (abs_nonneg _) le_rfl (inv_pos.2 hw)).1 (by simpa using h {a})
  --> hb : 0 < b
  exact ⟨hw.le, hb.le, fun a => |f a| ^ w⁻¹ / b ^ w⁻¹, ⟨fun a => by positivity, fun S => by grw [← Finset.sum_div, h, div_self_le_one]⟩,
    fun a => (eq_mul_rpow (abs_nonneg _) hb hw).le⟩
theorem LqLe.of_sum_abs (h : ∀ S : Finset α, ∑ a ∈ S, |f a| ≤ b) : LqLe f 1 b := of_sum one_pos (h ∅) (by simpa)
theorem LqLe.of_sum_sq (hb : 0 ≤ b) (h : ∀ S : Finset α, ∑ a ∈ S, f a ^ 2 ≤ b ^ 2) : LqLe f (1 / 2) b := of_sum one_half_pos hb (by simpa)
/-- Fatou. -/
theorem LqLe.of_tendsto {F : ι → α → ℝ} {l : Filter ι} [l.NeBot] (h : ∀ i, LqLe (F i) w b)
    (hl : ∀ a, l.Tendsto (F · a) (nhds (f a))) : LqLe f w b := by
  obtain ⟨hw, hb, -⟩ := h l.nonempty_of_neBot.some
  --> hw : 0 ≤ w;  hb : 0 ≤ b
  obtain rfl | hw := hw.eq_or_lt
  --> h : ∀ (i : ι), LqLe (F i) 0 b;  hw : 0 ≤ 0  ⊢ LqLe f 0 b
  · exact .of_abs_le hb fun a => le_of_tendsto' (hl a).abs fun i => (h i).abs_le a
  --> hw : 0 < w
  exact of_sum hw hb fun S => le_of_tendsto' (tendsto_finset_sum _ fun a _ => (hl a).abs.rpow_const (.inr (by positivity)))
    fun i => (h i).sum_rpow_le hw S
/-- Minkowski for series, hence Young's inequality. -/
theorem LqLe.of_hasSum {F : ι → α → ℝ} {c : ι → ℝ} (h : ∀ i, LqLe (F i) w (c i)) (hc : ∀ S : Finset ι, ∑ i ∈ S, c i ≤ b)
    (hl : ∀ a, HasSum (F · a) (f a)) (h0 : 0 ≤ w) (h1 : w ≤ 1) : LqLe f w b :=
  of_tendsto (l := .atTop) (fun S => (NormLe.sum (fun i _ => h i) h0 h1).le (hc S)) hl
end Mag
end
end

section -- Core.Lattice
/-! Symmetries, L2, and the projection. -/
noncomputable section
namespace Mag
open RealInnerProductSpace Filter Topology
variable {ι : Type*} (g : Aut) (s t : Site) (i : Fin 3) (a b e : Bond) (v w : L2) (c : ℝ)

theorem Aut.site_apply : g.site s i = s (g.dir.symm i) + g.t i := rfl
@[simp] theorem Aut.site_zero : g.site 0 = g.t := by ext; /-> x✝ : Fin 3  ⊢ g.site 0 x✝ = g.t x✝ -/ simp [site_apply]
theorem Aut.site_sub_site : g.site s - g.site t = (s - t) ∘ g.dir.symm := by ext; /-> x✝ : Fin 3  ⊢ (g.site s - g.site t) x✝ = ((s - t) ∘ ⇑(Equiv.symm g.dir)) x✝ -/ simp [site_apply]
theorem Aut.site_add_unit : g.site (s + unit i) = g.site s + unit (g.dir i) := by
  ext j; simp only [site_apply, unit, Pi.add_apply, Pi.single_apply, Equiv.symm_apply_eq]; /-> j : Fin 3  ⊢ (s ((Equiv.symm g.dir) j) + if j = g.dir i then 1 else 0) + g.t j = s ((Equiv.symm g.dir) j) + g.t j + if j = g.dir i then 1 else 0 -/ ring
theorem Aut.site_sub_unit : g.site (s - unit i) = g.site s - unit (g.dir i) := by
  rw [eq_sub_iff_add_eq, ← site_add_unit, sub_add_cancel]
theorem Aut.bond_apply : g.bond e = (g.site e.1, g.dir e.2) := rfl
theorem Aut.tip_bond : tip (g.bond e) = g.site (tip e) := (g.site_add_unit _ _).symm
theorem Aut.grad_comp (f : Site → ℝ) : grad (f ∘ g.site) = grad f ∘ g.bond := by
  ext e; simp only [grad, Function.comp, tip_bond]; /-> e : Bond  ⊢ f (g.site (tip e)) - f (g.site e.1) = f (g.site (tip e)) - f (g.bond e).1 -/ rfl
theorem Aut.dvg_comp (v : Bond → ℝ) : dvg (v ∘ g.bond) = dvg v ∘ g.site := by
  ext s; simp only [dvg, Function.comp]; /-> s : Site  ⊢ ∑ x, (v (g.bond (s - unit x, x)) - v (g.bond (s, x))) = ∑ i, (v (g.site s - unit i, i) - v (g.site s, i)) -/ exact Fintype.sum_equiv g.dir _ _ fun i => by simp [bond_apply, site_sub_unit]
theorem Aut.lap_comp (f : Site → ℝ) : lap (f ∘ g.site) = lap f ∘ g.site := by simp only [lap, grad_comp, dvg_comp]
@[simp] theorem shift_t : (shift t).t = t := rfl
@[simp] theorem shift_site : (shift t).site s = s + t := rfl
@[simp] theorem shift_bond : (shift t).bond e = (e.1 + t, e.2) := rfl
theorem Aut.transitive : ∃ g : Aut, g.bond a = b :=
  ⟨⟨.swap a.2 b.2, b.1 - a.1 ∘ Equiv.swap a.2 b.2⟩, by ext <;> simp [bond_apply, site_apply]⟩

theorem summable_site {p : ℝ} (hp : 3 < p) : Summable fun s : Site => ((‖s‖ + 1) ^ p)⁻¹ := by
  have h0 : Summable fun n : ℕ => (((n : ℝ) + 1) ^ (p / 3))⁻¹ := by
    exact_mod_cast (summable_nat_add_iff 1).2 (Real.summable_nat_rpow_inv.2 (by linarith : 1 < p / 3))
  have h1 : Summable fun n : ℤ => ((‖n‖ + 1) ^ (p / 3))⁻¹ := .of_nat_of_neg (by simpa) (by simpa)
  refine summable_of_sum_le (c := ∏ _ : Fin 3, ∑' n : ℤ, ((‖n‖ + 1) ^ (p / 3))⁻¹) (fun _ => by dsimp; positivity) fun S => ?_
  --> S : Finset Site  ⊢ ∑ x ∈ S, ((‖x‖ + 1) ^ p)⁻¹ ≤ ∏ x, ∑' (n : ℤ), ((‖n‖ + 1) ^ (p / 3))⁻¹
  refine le_trans ?_ (Finset.prod_le_prod (fun _ _ => by positivity) fun i _ => h1.sum_le_tsum (S.image (· i)) fun _ _ => by positivity)
  --> ⊢ ∑ x ∈ S, ((‖x‖ + 1) ^ p)⁻¹ ≤ ∏ i, ∑ i ∈ Finset.image (fun x => x i) S, ((‖i‖ + 1) ^ (p / 3))⁻¹
  rw [Finset.prod_univ_sum]
  --> ⊢ ∑ x ∈ S, ((‖x‖ + 1) ^ p)⁻¹ ≤ ∑ x ∈ Fintype.piFinset fun i => Finset.image (fun x => x i) S, ∏ i, ((‖x i‖ + 1) ^ (p / 3))⁻¹
  refine le_trans (Finset.sum_le_sum fun s _ => ?_) (Finset.sum_le_sum_of_subset_of_nonneg
    (fun s hs => Fintype.mem_piFinset.2 fun i => Finset.mem_image_of_mem (· i) hs) fun _ _ _ => by positivity)
  --> s : Site;  x✝ : s ∈ S  ⊢ ((‖s‖ + 1) ^ p)⁻¹ ≤ ∏ i, ((‖s i‖ + 1) ^ (p / 3))⁻¹
  calc _ = ∏ _ : Fin 3, ((‖s‖ + 1) ^ (p / 3))⁻¹ := by rw [Finset.prod_const, inv_pow, ← Real.rpow_mul_natCast (by positivity)]; /-> ⊢ ((‖s‖ + 1) ^ p)⁻¹ = ((‖s‖ + 1) ^ (p / 3 * ↑Finset.univ.card))⁻¹ -/ simp
    _ ≤ _ := by gcongr with i; /-> i : Fin 3;  a✝ : i ∈ Finset.univ  ⊢ ‖s i‖ ≤ ‖s‖ -/ exact norm_le_pi_norm s i

namespace L2
@[ext] theorem ext {v w : L2} (h : ∀ e, v e = w e) : v = w := lp.ext (funext h)
@[simp] theorem zero_apply : (0 : L2) e = 0 := rfl
@[simp] theorem add_apply : (v + w) e = v e + w e := rfl
@[simp] theorem sub_apply : (v - w) e = v e - w e := rfl
@[simp] theorem neg_apply : (-v) e = -v e := rfl
@[simp] theorem smul_apply : (c • v) e = c * v e := rfl
unseal nrm in
theorem abs_apply_le : |v e| ≤ ‖v‖ := lp.norm_apply_le_norm two_ne_zero v e
def ev : L2 →L[ℝ] ℝ := LinearMap.mkContinuous ⟨⟨fun v : L2 => v e, fun _ _ => rfl⟩, fun _ _ => rfl⟩ 1 fun v => (abs_apply_le e v).trans (one_mul _).ge
@[simp] theorem ev_apply : ev e v = v e := rfl
@[simp] theorem sum_apply (S : Finset ι) (f : ι → L2) : (∑ i ∈ S, f i) e = ∑ i ∈ S, f i e := map_sum (ev e) f S
@[fun_prop] theorem continuous_apply : Continuous fun v : L2 => v e := (ev e).continuous
unseal inn in
theorem hasSum_inner : HasSum (fun e => v e * w e) ⟪v, w⟫ := real_inner_comm v w ▸ lp.hasSum_inner (𝕜 := ℝ) (G := fun _ => ℝ) w v
theorem inner_eq : ⟪v, w⟫ = ∑' e, v e * w e := (hasSum_inner v w).tsum_eq.symm
theorem hasSum_sq : HasSum (fun e => v e ^ 2) (‖v‖ ^ 2) := by simpa [sq] using hasSum_inner v v
theorem lqLe : LqLe v (1 / 2) ‖v‖ := LqLe.of_sum_sq (norm_nonneg _) fun S => sum_le_hasSum S (fun _ _ => sq_nonneg _) v.hasSum_sq
theorem norm_le_of_lqLe {v : L2} {c} (h : LqLe v (1 / 2) c) : ‖v‖ ≤ c :=
  le_of_sq_le_sq (hasSum_le_of_sum_le v.hasSum_sq (by simpa using h.sum_rpow_le one_half_pos)) h.2
theorem norm_le_mul {v w : L2} {c} (hc : 0 ≤ c) (h : ∀ e, |v e| ≤ c * |w e|) : ‖v‖ ≤ c * ‖w‖ :=
  norm_le_of_lqLe ((w.lqLe.abs.const_mul' hc).mono' h)
theorem of_apply {f : Bond → ℝ} (h : Summable fun e => f e ^ 2) : ⇑(of f) = f := by
  rw [of]; /-> ⊢ (if h : Memℓp f 2 then ⟨f, h⟩ else 0).fn = f -/ exact congrArg fn (dif_pos (memℓp_gen (by simpa)))
theorem of_apply_lq {f : Bond → ℝ} {c} (h : LqLe f (1 / 2) c) : ⇑(of f) = f := of_apply ((h.pow 2).summable (by norm_num))
/-- Dominated convergence. -/
theorem tendsto_of_dominated {F : ι → L2} {v : L2} {l : Filter ι} (w : L2) (h : ∀ i e, |F i e - v e| ≤ |w e|)
    (hl : ∀ e, Tendsto (F · e) l (𝓝 (v e))) : Tendsto F l (𝓝 v) := by
  have := (tendsto_tsum_of_dominated_convergence (f := fun i e => (F i - v) e ^ 2) w.hasSum_sq.summable
    (fun e => ((hl e).sub_const (v e)).pow 2) (.of_forall fun i e => by simpa [sq_le_sq] using h i e)).sqrt
  --> this : Tendsto (fun x => √(∑' (k : Bond), (F x - v).fn k ^ 2)) l (𝓝 √(∑' (k : Bond), (v.fn k - v.fn k) ^ 2))
  simp only [(hasSum_sq _).tsum_eq] at this
  --> this : Tendsto (fun x => √(‖F x - v‖ ^ 2)) l (𝓝 √(∑' (k : Bond), (v.fn k - v.fn k) ^ 2))
  exact tendsto_iff_norm_sub_tendsto_zero.2 (by simpa using this)
theorem exists_op {m : Bond → ℝ} (hm : BM m) (T : Bond ≃ Bond) : ∃ M : L2 →L[ℝ] L2, ∀ v e, M v e = m e * v (T e) := by
  obtain ⟨C, hC⟩ := hm.2
  --> C : ℝ;  hC : ∀ (a : Bond), |m a| ≤ C
  have h (v : L2) := ((NormLe.of_abs_le ((abs_nonneg _).trans (hC 0)) hC).mul (v.lqLe.comp_inj T.injective)).cast (zero_add _)
  --> h : ∀ (v : L2), NormLe (Dens.count Bond) (fun a => m a * v.fn (T a)) (1 / 2) (C * ‖v‖)
  have k v := of_apply_lq (h v)
  --> k : ∀ (v : L2), (of fun a => m a * v.fn (T a)).fn = fun a => m a * v.fn (T a)
  refine ⟨LinearMap.mkContinuous ⟨⟨fun v : L2 => of fun e => m e * v (T e), fun v w => ?_⟩, fun c v => ?_⟩ C
    fun v => norm_le_of_lqLe ((h v).congr (congrFun (k v))), fun v => congrFun (k v)⟩
  --> v w : L2
  --> ⊢ (of fun e => m e * (v + w).fn (T e)) = (of fun e => m e * v.fn (T e)) + of fun e => m e * w.fn (T e)
  · ext; rw [add_apply, k, k, k, ← mul_add]; /-> e✝ : Bond  ⊢ (fun a => m a * (v + w).fn (T a)) e✝ = m e✝ * (v.fn (T e✝) + w.fn (T e✝)) -/ rfl
  --> c : ℝ;  v : L2
  --> ⊢ { toFun := fun v => of fun e => m e * v.fn (T e), map_add' := ⋯ }.toFun (c • v) = (RingHom.id ℝ) c • { toFun := fun v => of fun e => m e * v.fn (T e), map_add' := ⋯ }.toFun v
  · ext; dsimp only; rw [smul_apply, k, k, mul_left_comm]; /-> e✝ : Bond  ⊢ (fun a => m a * (c • v).fn (T a)) e✝ = m e✝ * ((RingHom.id ℝ) c * v.fn (T e✝)) -/ rfl
end L2

theorem mulOp_apply {m : Bond → ℝ} (hm : BM m) (v : L2) (e : Bond) : mulOp m v e = m e * v e := by
  rw [mulOp]; /-> ⊢ ((Classical.epsilon fun M => ∀ (v : L2) (e : Bond), (M v).fn e = m e * v.fn e) v).fn e = m e * v.fn e -/ exact Classical.epsilon_spec (L2.exists_op hm (.refl _)) v e
theorem inner_mulOp {m : Bond → ℝ} (hm : BM m) (v w : L2) : ⟪mulOp m v, w⟫ = ⟪v, mulOp m w⟫ := by
  simp only [L2.inner_eq, mulOp_apply hm]; congr! 2; /-> x✝ : Bond  ⊢ m x✝ * v.fn x✝ * w.fn x✝ = v.fn x✝ * (m x✝ * w.fn x✝) -/ ring
theorem norm_mulOp_le {m : Bond → ℝ} {c} (hm : ∀ e, |m e| ≤ c) (v : L2) : ‖mulOp m v‖ ≤ c * ‖v‖ :=
  L2.norm_le_mul ((abs_nonneg _).trans (hm 0)) fun e => by grw [mulOp_apply ⟨.of_discrete, c, hm⟩, abs_mul, hm]

/-- Composition with a permutation of the bonds. -/
@[irreducible] def pull (T : Bond ≃ Bond) : L2 →L[ℝ] L2 := (L2.exists_op (.const 1) T).choose
@[simp] theorem pull_apply (T : Bond ≃ Bond) : ⇑(pull T v) = v ∘ T := by
  ext e; rw [pull, (L2.exists_op (.const 1) T).choose_spec, one_mul]; /-> e : Bond  ⊢ v.fn (T e) = (v.fn ∘ ⇑T) e -/ rfl
@[simp] theorem inner_pull (T : Bond ≃ Bond) : ⟪pull T v, pull T w⟫ = ⟪v, w⟫ := by
  simp only [L2.inner_eq, pull_apply]; /-> ⊢ ∑' (e : Bond), (v.fn ∘ ⇑T) e * (w.fn ∘ ⇑T) e = ∑' (e : Bond), v.fn e * w.fn e -/ exact T.tsum_eq fun e => v e * w e
@[simp] theorem norm_pull (T : Bond ≃ Bond) : ‖pull T v‖ = ‖v‖ := by simp only [norm_eq_sqrt_real_inner, inner_pull]

@[simp] theorem del_apply : del a b = if b = a then 1 else 0 := by
  rw [del, L2.of_apply (by simpa using (hasSum_ite_eq a (1 : ℝ)).summable)]
@[simp] theorem inner_del_left : ⟪del e, v⟫ = v e := by simp [L2.inner_eq]
@[simp] theorem inner_del_right : ⟪v, del e⟫ = v e := by simp [L2.inner_eq]
@[simp] theorem norm_del : ‖del e‖ = 1 := by rw [norm_eq_sqrt_real_inner, inner_del_left]; /-> ⊢ √((del e).fn e) = 1 -/ simp
theorem pull_del (T : Bond ≃ Bond) : pull T (del (T e)) = del e := by ext; /-> ⊢ ((pull T) (del (T e))).fn e✝ = (del e).fn e✝ -/ simp
theorem hasSum_del : HasSum (fun e => v e • del e) v :=
  L2.tendsto_of_dominated v (fun S e => by by_cases h : e ∈ S <;> simp [h]) fun e =>
    tendsto_atTop_of_eventually_const (i₀ := {e}) (by simp +contextual)
theorem hasSum_op (A : L2 →L[ℝ] L2) (v w : L2) : HasSum (fun e => v e * ⟪w, A (del e)⟫) ⟪w, A v⟫ := by
  simpa using ((hasSum_del v).mapL A).mapL (innerSL ℝ w)

theorem inner_dsite : ⟪dsite s, v⟫ = dvg v s := by simp only [dsite, dvg, sum_inner, inner_sub_left, inner_del_left]
theorem dsite_apply : dsite s e = grad (fun t => if t = s then 1 else 0) e := by
  rw [dsite, L2.sum_apply, Fintype.sum_eq_single e.2 fun i h => by simp [Prod.ext_iff, h.symm]]
  --> ⊢ (del (s - unit e.2, e.2) - del (s, e.2)).fn e = grad (fun t => if t = s then 1 else 0) e
  simp [Prod.ext_iff, grad, tip, eq_sub_iff_add_eq (a := e.1)]; /-> ⊢ (if e.1 + unit e.2 = s then 1 else 0) = if e.1 + unit e.2 = s then 1 else 0 -/ congr
theorem sum_dsite_apply (S : Finset Site) (f : Site → ℝ) : (∑ s ∈ S, f s • dsite s) e = grad (fun s => if s ∈ S then f s else 0) e := by
  simp [dsite_apply, grad, mul_sub]
theorem pull_dsite : pull g.bond (dsite (g.site s)) = dsite s := by
  ext; simp [dsite_apply, grad, g.tip_bond]; /-> e✝ : Bond  ⊢ (if (g.bond e✝).1 = g.site s then 1 else 0) = if e✝.1 = s then 1 else 0 -/ simp [g.bond_apply]
theorem dsite_mem : dsite s ∈ Grads := Submodule.le_topologicalClosure _ (Submodule.subset_span ⟨s, rfl⟩)
theorem Grads.closed : IsClosed (Grads : Set L2) := Submodule.isClosed_topologicalClosure _
theorem Grads.le {K : Submodule ℝ L2} (hK : IsClosed (K : Set L2)) (h : ∀ s, dsite s ∈ K) : Grads ≤ K :=
  Submodule.topologicalClosure_minimal _ (Submodule.span_le.2 (Set.range_subset_iff.2 h)) hK
theorem Grads.map_mem {v : L2} (hv : v ∈ Grads) (A : L2 →L[ℝ] L2) (h : ∀ s, A (dsite s) ∈ Grads) : A v ∈ Grads :=
  Grads.le (K := Grads.comap A.1) (Grads.closed.preimage A.2) h hv
theorem Grads.inner_eq_zero {v w : L2} (hv : v ∈ Grads) (h : ∀ s, dvg w s = 0) : ⟪w, v⟫ = 0 :=
  Grads.le (innerSL ℝ w).isClosed_ker (fun s => by simp [real_inner_comm _ w, inner_dsite, h]) hv
theorem Grads.ext {v w : L2} (hv : v ∈ Grads) (hw : w ∈ Grads) (h : ∀ s, dvg v s = dvg w s) : v = w :=
  sub_eq_zero.1 <| inner_self_eq_zero.1 <| Grads.inner_eq_zero (sub_mem hv hw) fun s => by
    --> ⊢ dvg (v - w).fn s = 0
    rw [← inner_dsite, inner_sub_right, inner_dsite, inner_dsite, h, sub_self]
theorem pull_mem {v : L2} (hv : v ∈ Grads) : pull g.bond v ∈ Grads :=
  Grads.map_mem hv _ (g.site.surjective.forall.2 fun s => by rw [pull_dsite]; /-> ⊢ dsite s ∈ Grads -/ exact dsite_mem s)
/-- A square-summable gradient of a function that tends to 0 is a limit of gradients of finitely supported functions. -/
theorem mem_Grads {v : L2} {f : Site → ℝ} (hf : Tendsto f cofinite (𝓝 0)) (h : ∀ e, v e = grad f e) : v ∈ Grads := by
  have fin (n : ℕ) := eventually_cofinite.1 (Metric.tendsto_nhds.1 hf (1 / (n + 1)) (by positivity))
  --> fin : ∀ (n : ℕ), {x | ¬dist (f x) 0 < 1 / (↑n + 1)}.Finite
  let c (n : ℕ) s := max (min (f s) (1 / (n + 1))) (-(1 / (n + 1)))
  have k n e : (∑ s ∈ (fin n).toFinset, (f s - c n s) • dsite s) e = v e - grad (c n) e := by
    have this s : (if s ∈ (fin n).toFinset then f s - c n s else 0) = f s - c n s := by simp [c]; /-> ⊢ |f s| < (↑n + 1)⁻¹ → 0 = f s - max (min (f s) (↑n + 1)⁻¹) (-(↑n + 1)⁻¹) -/ grind
    simp only [sum_dsite_apply, this, h, grad]; /-> ⊢ f (tip e) - c n (tip e) - (f e.1 - c n e.1) = f (tip e) - f e.1 - (c n (tip e) - c n e.1) -/ ring
  refine Grads.closed.mem_of_tendsto (b := atTop) (f := fun n => ∑ s ∈ (fin n).toFinset, (f s - c n s) • dsite s)
    (L2.tendsto_of_dominated v (fun n e => ?_) fun e => ?_) (.of_forall fun n => sum_mem fun s _ => Grads.smul_mem _ (dsite_mem s))
  --> n : ℕ;  e : Bond  ⊢ |(∑ s ∈ ⋯.toFinset, (f s - c n s) • dsite s).fn e - v.fn e| ≤ |v.fn e|
  · rw [k, sub_sub_cancel_left, abs_neg, h]
    --> ⊢ |grad (c n) e| ≤ |grad f e|
    exact (abs_max_sub_max_le_abs ..).trans ((abs_min_sub_min_le_max ..).trans (by simp [grad]))
  --> e : Bond  ⊢ Tendsto (fun x => (∑ s ∈ ⋯.toFinset, (f s - c x s) • dsite s).fn e) atTop (𝓝 (v.fn e))
  · have h0 := tendsto_one_div_add_atTop_nhds_zero_nat (𝕜 := ℝ)
    --> h0 : Tendsto (fun n => 1 / (↑n + 1)) atTop (𝓝 0)
    have this s : Tendsto (c · s) atTop (𝓝 0) := by simpa [c] using ((tendsto_const_nhds (x := f s)).min h0).max h0.neg
    simpa only [k, grad, sub_zero] using ((this (tip e)).sub (this e.1)).const_sub (v e)

theorem proj_mem : proj v ∈ Grads := by rw [proj]; /-> ⊢ Grads.starProjection v ∈ Grads -/ exact Grads.starProjection_apply_mem v
theorem proj_eq_self {v : L2} : proj v = v ↔ v ∈ Grads := by rw [proj]; /-> ⊢ Grads.starProjection v = v ↔ v ∈ Grads -/ exact Grads.starProjection_eq_self_iff
@[simp] theorem proj_proj : proj (proj v) = proj v := proj_eq_self.2 (proj_mem v)
@[simp] theorem proj_dsite : proj (dsite s) = dsite s := proj_eq_self.2 (dsite_mem s)
theorem inner_proj : ⟪proj v, w⟫ = ⟪v, proj w⟫ := by rw [proj]; /-> ⊢ ⟪Grads.starProjection v, w⟫ = ⟪v, Grads.starProjection w⟫ -/ exact Grads.inner_starProjection_left_eq_right v w
theorem inner_proj_self : ⟪v, proj v⟫ = ‖proj v‖ ^ 2 := by rw [← real_inner_self_eq_norm_sq, inner_proj, proj_proj]
theorem norm_proj_le : ‖proj v‖ ≤ ‖v‖ := by rw [proj]; /-> ⊢ ‖Grads.starProjection v‖ ≤ ‖v‖ -/ exact Grads.norm_starProjection_apply_le v
@[simp] theorem dvg_proj : dvg (proj v) = dvg v := by ext; /-> x✝ : Site  ⊢ dvg (proj v).fn x✝ = dvg v.fn x✝ -/ rw [← inner_dsite, ← inner_proj, proj_dsite, inner_dsite]
theorem pull_proj : pull g.bond (proj v) = proj (pull g.bond v) :=
  Grads.ext (pull_mem g (proj_mem v)) (proj_mem _) (by simp [g.dvg_comp])

theorem rhoOp_apply : rhoOp v = (3 : ℝ) • proj v - v := by rw [rhoOp]; /-> ⊢ (3 • proj - 1) v = 3 • proj v - v -/ rfl
theorem inner_rhoOp : ⟪rhoOp v, w⟫ = ⟪v, rhoOp w⟫ := by
  simp only [rhoOp_apply, inner_sub_left, inner_sub_right, real_inner_smul_left, inner_smul_right, inner_proj]
theorem rhoOp_of_mem {v : L2} (h : v ∈ Grads) : rhoOp v = (2 : ℝ) • v := by rw [rhoOp_apply, proj_eq_self.2 h]; /-> ⊢ 3 • v - v = 2 • v -/ module
theorem proj_rhoOp : proj (rhoOp v) = (2 : ℝ) • proj v := by simp only [rhoOp_apply, map_sub, map_smul, proj_proj]; /-> ⊢ 3 • proj v - proj v = 2 • proj v -/ module
theorem rhoOp_rhoOp : rhoOp (rhoOp v) = rhoOp v + (2 : ℝ) • v := by rw [rhoOp_apply, proj_rhoOp, rhoOp_apply]; /-> ⊢ 3 • 2 • proj v - (3 • proj v - v) = 3 • proj v - v + 2 • v -/ module
theorem norm_rhoOp_sq : ‖rhoOp v‖ ^ 2 = ‖v‖ ^ 2 + 3 * ‖proj v‖ ^ 2 := by
  rw [← real_inner_self_eq_norm_sq, inner_rhoOp, rhoOp_rhoOp]
  --> ⊢ ⟪v, rhoOp v + 2 • v⟫ = ‖v‖ ^ 2 + 3 * ‖proj v‖ ^ 2
  simp only [rhoOp_apply, inner_add_right, inner_sub_right, inner_smul_right, inner_proj_self, real_inner_self_eq_norm_sq]; /-> ⊢ 3 * ‖proj v‖ ^ 2 - ‖v‖ ^ 2 + 2 * ‖v‖ ^ 2 = ‖v‖ ^ 2 + 3 * ‖proj v‖ ^ 2 -/ ring
theorem norm_rhoOp_le : ‖rhoOp v‖ ≤ 2 * ‖v‖ := le_of_sq_le_sq (by grw [norm_rhoOp_sq, norm_proj_le]; linarith) (by positivity)
theorem pull_rhoOp : pull g.bond (rhoOp v) = rhoOp (pull g.bond v) := by simp only [rhoOp_apply, map_sub, map_smul, pull_proj]
theorem inner_rho : ⟪rho a, v⟫ = rhoOp v a := by rw [rho, inner_rhoOp, inner_del_left]
theorem rho_symm : rho a b = rho b a := by rw [← inner_del_right, inner_rho]; /-> ⊢ (rhoOp (del b)).fn a = (rho b).fn a -/ rfl
theorem rho_apply : rho a b = 3 * proj (del a) b - del a b := by rw [rho, rhoOp_apply]; /-> ⊢ (3 • proj (del a) - del a).fn b = 3 * (proj (del a)).fn b - (del a).fn b -/ rfl
theorem pull_rho : pull g.bond (rho (g.bond a)) = rho a := by simp only [rho, pull_rhoOp, pull_del]
theorem rho_aut : rho (g.bond a) (g.bond b) = rho a b := by simp [← pull_rho g a]
end Mag
end
end

section -- Core.Flow
/-! The flow u, the Green function, K and Kc. -/
noncomputable section
namespace Mag
open RealInnerProductSpace Filter Topology
variable (g : Aut) (s t : Site) (i : Fin 3) (a b e : Bond) (v w : L2) {μ : ℝ}

/-- Pólya's urn gives a flow of finite energy. -/
theorem exists_flow : ∃ u : L2, ∀ y, dvg u y = if y = s then 1 else 0 := by
  classical
  suffices ∃ u : L2, ∀ y, dvg u y = if y = 0 then 1 else 0 from
    let ⟨u, h⟩ := this; ⟨pull (shift (-s)).bond u, by simp [Aut.dvg_comp, h, add_neg_eq_zero]⟩
  let n (s : Site) : ℝ := ∑ i, (s i : ℝ)
  let f (e : Bond) : ℝ := if 0 ≤ e.1 then (e.1 e.2 + 1) * (-2 / ((n e.1 + 1) * (n e.1 + 2) * (n e.1 + 3))) else 0
  have hn {s : Site} (h : 0 ≤ s) : ‖s‖ ≤ n s := by
    have h (i) : (0 : ℝ) ≤ s i := mod_cast h i
    exact (pi_norm_le_iff_of_nonempty s).2 fun i => (abs_of_nonneg (h i)).trans_le (Finset.single_le_sum (fun i _ => h i) (Finset.mem_univ i))
  refine ⟨.of f, fun y => ?_⟩
  --> y : Site  ⊢ dvg (L2.of f).fn y = if y = 0 then 1 else 0
  rw [L2.of_apply]
  --> ⊢ dvg f y = if y = 0 then 1 else 0
  · have h0 (i) : 0 ≤ unit i := by simp [unit]
    by_cases h : 0 ≤ y
    swap
    --> h : ¬0 ≤ y
    · simp [dvg, f, h, ne_of_not_ge h, fun i => mt (h0 i).trans h]
    --> h : 0 ≤ y
    have this i : f (y - unit i, i) = y i * (-2 / (n y * (n y + 1) * (n y + 2))) := by
      simp only [f]; split_ifs with k
      --> k : 0 ≤ y - unit i
      --> ⊢ (↑((y - unit i) i) + 1) * (-2 / ((n (y - unit i) + 1) * (n (y - unit i) + 2) * (n (y - unit i) + 3))) = …
      · rw [show n (y - unit i) = n y - 1 by simp [n, unit, Pi.single_apply]]; simp only [unit, Pi.sub_apply, Pi.single_eq_same]; push_cast; /-> ⊢ (↑(y i) - 1 + 1) * (-2 / ((n y - 1 + 1) * (n y - 1 + 2) * (n y - 1 + 3))) = … -/ ring
      --> k : ¬0 ≤ y - unit i  ⊢ 0 = ↑(y i) * (-2 / (n y * (n y + 1) * (n y + 2)))
      · suffices y i = 0 by simp [this]
        contrapose k; intro j; have : 0 ≤ y j := h j; simp [unit, Pi.single_apply]; /-> k : ¬y i = 0;  j : Fin 3  ⊢ (if j = i then 1 else 0) ≤ y j -/ grind
    simp only [dvg, this]
    --> ⊢ ∑ x, (↑(y x) * (-2 / (n y * (n y + 1) * (n y + 2))) - f (y, x)) = if y = 0 then 1 else 0
    simp only [f, h, if_true, Finset.sum_sub_distrib, ← Finset.sum_mul, Finset.sum_add_distrib, show ∑ i, (y i : ℝ) = n y from rfl]
    --> ⊢ n y * … - (n y + ∑ x, 1) * (-2 / ((n y + 1) * (n y + 2) * (n y + 3))) = if y = 0 then 1 else 0
    split_ifs with k
    --> k : y = 0
    --> ⊢ n y * (-2 / (n y * (n y + 1) * (n y + 2))) - (n y + ∑ x, 1) * (-2 / ((n y + 1) * (n y + 2) * (n y + 3))) = 1
    · norm_num [k, n]
    --> k : ¬y = 0
    --> ⊢ n y * (-2 / (n y * (n y + 1) * (n y + 2))) - (n y + ∑ x, 1) * (-2 / ((n y + 1) * (n y + 2) * (n y + 3))) = 0
    · have := (norm_pos_iff.2 k).trans_le (hn h); simp; field_simp; /-> this : 0 < n y  ⊢ 2 * (-1 - -1) = (n y + 1) * (n y + 2) * 0 -/ ring
  --> ⊢ Summable fun e => f e ^ 2
  · refine .of_nonneg_of_le (fun _ => sq_nonneg _) (fun e => ?_) ((summable_site (p := 4) (by norm_num)).mul_of_nonneg
      (g := fun _ : Fin 3 => 4) .of_finite (fun _ => by dsimp; positivity) fun _ => by simp)
    --> e : Bond  ⊢ f e ^ 2 ≤ ((‖e.1‖ + 1) ^ 4)⁻¹ * 4
    simp only [f]; split_ifs with h
    swap
    --> h : ¬0 ≤ e.1  ⊢ 0 ^ 2 ≤ ((‖e.1‖ + 1) ^ 4)⁻¹ * 4
    · simp; /-> ⊢ 0 ≤ (‖e.1‖ + 1) ^ 4 -/ positivity
    --> h : 0 ≤ e.1
    --> ⊢ ((↑(e.1 e.2) + 1) * (-2 / ((n e.1 + 1) * (n e.1 + 2) * (n e.1 + 3)))) ^ 2 ≤ ((‖e.1‖ + 1) ^ 4)⁻¹ * 4
    have h1 : (0 : ℝ) ≤ e.1 e.2 := mod_cast h e.2
    have h2 : e.1 e.2 ≤ ‖e.1‖ := (le_abs_self _).trans (norm_le_pi_norm e.1 e.2)
    have := (norm_nonneg _).trans (hn h)
    --> this : 0 ≤ n e.1
    rw [mul_pow, div_pow]
    --> ⊢ (↑(e.1 e.2) + 1) ^ 2 * ((-2) ^ 2 / ((n e.1 + 1) * (n e.1 + 2) * (n e.1 + 3)) ^ 2) ≤ ((‖e.1‖ + 1) ^ 4)⁻¹ * 4
    calc _ ≤ (‖e.1‖ + 1) ^ 2 * ((-2) ^ 2 / ((‖e.1‖ + 1) * (‖e.1‖ + 1) * (‖e.1‖ + 1)) ^ 2) := by gcongr <;> simp [hn h]
      _ = _ := by rw [Real.rpow_ofNat]; field_simp; /-> ⊢ 2 ^ 2 = 4 -/ norm_num

theorem flow_mem : flow s ∈ Grads := by rw [flow]; /-> ⊢ proj (Classical.epsilon fun u => ∀ (y : Site), dvg u.fn y = if y = s then 1 else 0) ∈ Grads -/ exact proj_mem _
@[simp] theorem proj_flow : proj (flow s) = flow s := proj_eq_self.2 (flow_mem s)
@[simp] theorem dvg_flow : dvg (flow s) t = if t = s then 1 else 0 := by rw [flow, dvg_proj]; /-> ⊢ dvg (Classical.epsilon fun u => ∀ (y : Site), dvg u.fn y = if y = s then 1 else 0).fn t = if t = s then 1 else 0 -/ exact Classical.epsilon_spec (exists_flow s) t
theorem inner_flow_dsite : ⟪flow s, dsite t⟫ = if t = s then 1 else 0 := by rw [real_inner_comm, inner_dsite, dvg_flow]
theorem pull_flow : pull g.bond (flow (g.site s)) = flow s := Grads.ext (pull_mem g (flow_mem _)) (flow_mem _) (by simp [g.dvg_comp])
theorem flow_aut : flow (g.site s) (g.bond e) = flow s e := by simp [← pull_flow g s]
theorem flow_eq_zero : flow s e = flow 0 (e.1 - s, e.2) := by simp [← flow_aut (shift s) 0]
theorem proj_del : proj (del e) = flow (tip e) - flow e.1 := Grads.ext (proj_mem _) (sub_mem (flow_mem _) (flow_mem _)) fun s => by
  --> ⊢ dvg (proj (del e)).fn s = dvg (flow (tip e) - flow e.1).fn s
  rw [dvg_proj, ← inner_dsite, ← inner_dsite, inner_del_right, inner_sub_right]; /-> ⊢ (dsite s).fn e = ⟪dsite s, flow (tip e)⟫ - ⟪dsite s, flow e.1⟫ -/ simp [inner_dsite, dsite_apply, grad, eq_comm]
/-- `⟪flow s, v⟫` is the potential of v at s. -/
theorem grad_pot : grad (fun s => ⟪flow s, v⟫) = proj v := by ext e; /-> e : Bond  ⊢ grad (fun s => ⟪flow s, v⟫) e = (proj v).fn e -/ rw [grad, ← inner_sub_left, ← proj_del, inner_proj, inner_del_left]
theorem inner_flow_aut : ⟪flow (g.site s), flow (g.site t)⟫ = ⟪flow s, flow t⟫ := by rw [← inner_pull _ _ g.bond, pull_flow, pull_flow]
theorem inner_flow : ⟪flow s, flow t⟫ = green (s - t) := by simp [green, ← inner_flow_aut (shift t) _ 0]
theorem norm_flow_sq : ‖flow s‖ ^ 2 = green 0 := by simpa using inner_flow s s
theorem norm_flow : ‖flow s‖ = √(green 0) := by simp [← norm_flow_sq s]
theorem green_neg : green (-s) = green s := by rw [← zero_sub, ← inner_flow, real_inner_comm]; /-> ⊢ ⟪flow s, flow 0⟫ = green s -/ rfl
theorem green_perm (σ : Equiv.Perm (Fin 3)) : green (s ∘ σ) = green s := by
  simpa only [inner_flow, Aut.site_sub_site, sub_zero, Equiv.symm_symm] using inner_flow_aut ⟨σ.symm, 0⟩ s 0
theorem flow_eq_grad : ⇑(flow s) = grad fun t => green (t - s) := by simp [← inner_flow, grad_pot]
theorem grad_green : grad green = flow 0 := by simp [flow_eq_grad]
theorem lap_green : lap green s = if s = 0 then 1 else 0 := by rw [lap, grad_green, dvg_flow]
theorem tendsto_pot : Tendsto (fun s => ⟪flow s, v⟫) cofinite (𝓝 0) := by
  let K : Submodule ℝ L2 := ⟨⟨⟨{v | Tendsto (fun s => ⟪flow s, v⟫) cofinite (𝓝 0)}, fun h k => by simpa [inner_add_right] using h.add k⟩,
    by simp⟩, fun c _ h => by simpa [inner_smul_right] using Tendsto.const_mul c h⟩
  have h := (LipschitzWith.uniformEquicontinuous (fun s v => ⟪flow s, v⟫) ‖flow 0‖₊ fun s =>
    (innerSL ℝ (flow s)).lipschitz.weaken (by simp [← NNReal.coe_le_coe, norm_flow])).equicontinuous
  --> h : Equicontinuous fun s v => ⟪flow s, v⟫
  simpa [K, ← inner_proj] using Grads.le (K := K) (h.isClosed_setOf_tendsto continuous_const)
    (fun t => tendsto_nhds_of_eventually_eq (by simp [inner_flow_dsite])) (proj_mem v)
theorem tendsto_green : Tendsto green cofinite (𝓝 0) := tendsto_pot _

theorem lap_apply (f : Site → ℝ) : lap f s = ∑ i, (2 * f s - f (s + unit i) - f (s - unit i)) := by
  simp only [lap, dvg, grad, tip, sub_add_cancel]; congr! 1; /-> x✝ : Fin 3;  a✝ : x✝ ∈ Finset.univ  ⊢ f s - f (s - unit x✝) - (f (s + unit x✝) - f s) = 2 * f s - f (s + unit x✝) - f (s - unit x✝) -/ ring
/-- The maximum principle. -/
theorem le_of_lap_le {f k : Site → ℝ} (hμ : 0 ≤ μ) (hf : Tendsto f cofinite (𝓝 0)) (hk : Tendsto k cofinite (𝓝 0))
    (h : ∀ s, lap f s + μ * f s ≤ lap k s + μ * k s) (s : Site) : f s ≤ k s := by
  by_contra! hs
  --> hs : k s < f s  ⊢ False
  obtain ⟨t, ht, m⟩ := Set.exists_max_image _ (fun t => toLex (f t - k t, t 0))
    (eventually_cofinite.1 ((hf.sub hk).eventually_lt_const (u := f s - k s) (by linarith))) ⟨s, by simp⟩
  --> t : Site;  ht : t ∈ {x | ¬f x - k x < f s - k s}
  --> m : ∀ b ∈ {x | ¬f x - k x < f s - k s}, toLex (f b - k b, b 0) ≤ toLex (f t - k t, t 0)
  simp only [not_lt, Set.mem_setOf_eq, Prod.Lex.toLex_le_toLex] at ht m
  --> ht : f s - k s ≤ f t - k t
  --> m : ∀ (b : Site), f s - k s ≤ f b - k b → f b - k b < f t - k t ∨ f b - k b = f t - k t ∧ b 0 ≤ t 0
  have h1 (y) : f y - k y ≤ f t - k t := by grind
  have h2 : f (t + unit 0) - k (t + unit 0) < f t - k t := by have : (t + unit 0) 0 = t 0 + 1 := rfl; grind
  have := h t
  --> this : lap f t + μ * f t ≤ lap k t + μ * k t
  simp only [lap_apply, Fin.sum_univ_three] at this
  --> this : 2 * f t - f (t + unit 0) - f (t - unit 0) + (2 * f t - f (t + unit 1) - f (t - unit 1)) + (2 * f t - f (t + unit 2) - f (t - unit 2)) + μ * f t ≤ 2 * k t - k (t + unit 0) - k (t - unit 0) + (2 * k t - k (t + unit 1) - k (t - unit 1)) + (2 * k t - k (t + unit 2) - k (t - unit 2)) + μ * k t
  linarith [h1 (t - unit 0), h1 (t + unit 1), h1 (t - unit 1), h1 (t + unit 2), h1 (t - unit 2), mul_nonneg hμ (by linarith : 0 ≤ f t - k t)]
theorem eq_of_lap_eq {f k : Site → ℝ} (hμ : 0 ≤ μ) (hf : Tendsto f cofinite (𝓝 0)) (hk : Tendsto k cofinite (𝓝 0))
    (h : ∀ s, lap f s + μ * f s = lap k s + μ * k s) (s : Site) : f s = k s :=
  (le_of_lap_le hμ hf hk (fun s => (h s).le) s).antisymm (le_of_lap_le hμ hk hf (fun s => (h s).ge) s)
theorem lap_sign {c : Site} (hc : ∀ i, c i = 1 ∨ c i = -1) (f : Site → ℝ) : lap (fun s => f (c * s)) s = lap f (c * s) := by
  simp only [lap_apply, mul_add, mul_sub, unit, ← Pi.single_mul_right, mul_one]
  --> ⊢ ∑ x, (2 * f (c * s) - f (c * s + Pi.single x (c x)) - f (c * s - Pi.single x (c x))) = ∑ i, (2 * f (c * s) - f (c * s + Pi.single i 1) - f (c * s - Pi.single i 1))
  congr! 1 with i; obtain h | h := hc i <;> simp only [h, Pi.single_neg]; /-> i : Fin 3;  a✝ : i ∈ Finset.univ;  h : c i = -1  ⊢ 2 * f (c * s) - f (c * s + -Pi.single i 1) - f (c * s - -Pi.single i 1) = … - f (c * s - Pi.single i 1) -/ abel_nf
theorem green_sign {c : Site} (hc : ∀ i, c i = 1 ∨ c i = -1) : green (c * s) = green s := by
  have h : (c * ·).Injective := fun s t h => funext fun i => mul_left_cancel₀ (by have := hc i; omega) (congrFun h i)
  exact eq_of_lap_eq (f := fun s => green (c * s)) le_rfl (tendsto_green.comp h.tendsto_cofinite) tendsto_green
    (fun s => by simp [lap_sign s hc, lap_green, h.eq_iff' (mul_zero c)]) s
theorem green_abs : green (fun i => |s i|) = green s := by
  rw [← green_sign s (c := fun i => if 0 ≤ s i then 1 else -1) (by grind)]; congr; ext; dsimp; /-> x✝ : Fin 3  ⊢ |s x✝| = (if 0 ≤ s x✝ then 1 else -1) * s x✝ -/ grind

/-- An invariant function of a bond is its average over the unit cell. -/
theorem cell_const {f : Bond → ℝ} (h : ∀ (g : Aut) e, f (g.bond e) = f e) (e : Bond) : ∑ i, f (0, i) = 3 * f e := by
  have this i : f (0, i) = f e := let ⟨g, hg⟩ := Aut.transitive e (0, i); hg ▸ h g e
  simp [this]
theorem proj_aut : proj (del (g.bond a)) (g.bond b) = proj (del a) b := by simp [← pull_del a g.bond, ← pull_proj]
@[simp] theorem proj_self : proj (del e) e = 1 / 3 := by
  have h := cell_const (f := fun e => proj (del e) e) (fun g e => proj_aut g e e) e
  --> h : ∑ i, (proj (del (0, i))).fn (0, i) = 3 * (proj (del e)).fn e
  have k : ∑ i, proj (del (0, i)) (0, i) = dvg (flow 0) 0 := by simp [proj_del, dvg, tip, flow_eq_zero (unit _)]
  simp at k; /-> k : ∑ i, (proj (del (0, i))).fn (0, i) = 1 -/ linarith
@[simp] theorem rho_self : rho e e = 0 := by simp [rho_apply]
theorem norm_proj_del_sq : ‖proj (del e)‖ ^ 2 = 1 / 3 := by simp [← inner_proj_self]
theorem rhoOp_rho : rhoOp (rho a) = rho a + (2 : ℝ) • del a := rhoOp_rhoOp _
theorem inner_rho_rho : ⟪rho a, rho b⟫ = rho a b + 2 * del b a := by rw [inner_rho, rhoOp_rho, rho_symm]; /-> ⊢ (rho b + 2 • del b).fn a = (rho b).fn a + 2 * (del b).fn a -/ rfl
theorem norm_rho_sq : ‖rho a‖ ^ 2 = 2 := by simpa using inner_rho_rho a a
theorem norm_rho : ‖rho a‖ = √2 := by simp [← norm_rho_sq a]
theorem proj_rho : proj (rho a) = (2 : ℝ) • proj (del a) := proj_rhoOp _
theorem norm_proj_rho_sq : ‖proj (rho a)‖ ^ 2 = 4 / 3 := by norm_num [proj_rho, norm_smul, mul_pow, norm_proj_del_sq]

theorem NormLe.flow_col {θ c} (h : LqLe (flow 0) θ c) (e : Bond) : LqLe (flow · e) θ c :=
  (h.comp_inj (T := fun s => (e.1 - s, e.2)) fun _ _ => by simp).congr fun s => flow_eq_zero s e
theorem hasSum_kerK : HasSum (fun s => flow s a * flow s b) (kerK a b) :=
  ((((flow 0).lqLe.flow_col a).mul ((flow 0).lqLe.flow_col b)).summable (by norm_num)).hasSum
theorem kerK_symm : kerK a b = kerK b a := by simp only [kerK, mul_comm]
theorem kerK_aut : kerK (g.bond a) (g.bond b) = kerK a b := by rw [kerK, ← g.site.tsum_eq]; /-> ⊢ ∑' (c : Site), (flow (g.site c)).fn (g.bond a) * (flow (g.site c)).fn (g.bond b) = kerK a b -/ simp only [flow_aut, kerK]
theorem kerK_self : kerK e e = green 0 / 3 := by
  have h := cell_const (f := fun e => kerK e e) (fun g e => kerK_aut g e e) e
  --> h : ∑ i, kerK (0, i) (0, i) = 3 * kerK e e
  have k := (hasSum_fintype _).unique <| (((Equiv.prodComm _ _).trans ((Equiv.neg Site).prodCongr (.refl _))).hasSum_iff.2
    ((flow 0).hasSum_inner (flow 0))).prod_fiberwise fun i => (hasSum_kerK (0, i) (0, i)).congr_fun fun s => by simp [flow_eq_zero s]
  --> k : ∑ b, kerK (0, b) (0, b) = ⟪flow 0, flow 0⟫
  rw [green]; /-> ⊢ kerK e e = ⟪flow 0, flow 0⟫ / 3 -/ linarith

/-- The difference in direction i of each component. -/
@[irreducible] def diffOp : L2 →L[ℝ] L2 := pull (shift (unit i)).bond - 1
@[simp] theorem diffOp_apply : diffOp i v e = v (e.1 + unit i, e.2) - v e := by simp [diffOp]
/-- The Laplacian of each component. -/
@[irreducible] def lapOp : L2 →L[ℝ] L2 := ∑ i, (pull (shift (-unit i)).bond - 1) * diffOp i
theorem lapOp_apply : lapOp v e = lap (fun s => v (s, e.2)) e.1 := by simp [lapOp, lap, dvg, grad, tip, ← sub_eq_add_neg]
theorem inner_lapOp : ⟪lapOp v, w⟫ = ∑ i, ⟪diffOp i v, diffOp i w⟫ := by
  rw [lapOp, ContinuousLinearMap.sum_apply, sum_inner]; congr! 1 with i
  --> i : Fin 3;  a✝ : i ∈ Finset.univ
  --> ⊢ ⟪((pull (shift (-unit i)).bond - 1) * diffOp i) v, w⟫ = ⟪(diffOp i) v, (diffOp i) w⟫
  rw [ContinuousLinearMap.mul_apply]; generalize diffOp i v = y
  --> y : L2  ⊢ ⟪(pull (shift (-unit i)).bond - 1) y, w⟫ = ⟪y, (diffOp i) w⟫
  simp [diffOp, inner_sub_left, inner_sub_right]
  --> ⊢ ⟪(pull (shift (-unit i)).bond) y, w⟫ = ⟪y, (pull (shift (unit i)).bond) w⟫
  rw [← inner_pull _ _ (shift (unit i)).bond]; congr; ext; /-> e✝ : Bond  ⊢ ((pull (shift (unit i)).bond) ((pull (shift (-unit i)).bond) y)).fn e✝ = y.fn e✝ -/ simp
theorem lapOp_symm : ⟪lapOp v, w⟫ = ⟪v, lapOp w⟫ := by rw [real_inner_comm _ v, inner_lapOp, inner_lapOp]; /-> ⊢ ∑ i, ⟪(diffOp i) v, (diffOp i) w⟫ = ∑ i, ⟪(diffOp i) w, (diffOp i) v⟫ -/ simp only [real_inner_comm]
theorem pull_lapOp : pull g.bond (lapOp v) = lapOp (pull g.bond v) := by
  ext e; simp only [pull_apply, Function.comp, lapOp_apply]; /-> e : Bond  ⊢ lap (fun s => v.fn (s, (g.bond e).2)) (g.bond e).1 = lap (fun s => v.fn (g.bond (s, e.2))) e.1 -/ exact (congrFun (g.lap_comp fun s => v (s, g.dir e.2)) e.1).symm
theorem lapOp_grad {v : L2} {f : Site → ℝ} (h : ⇑v = grad f) : ⇑(lapOp v) = grad (lap f) := by
  ext e; simp only [lapOp_apply, h, grad, lap_apply, tip, ← Finset.sum_sub_distrib]; congr! 1; /-> e : Bond;  x✝ : Fin 3;  a✝ : x✝ ∈ Finset.univ  ⊢ 2 * (f (e.1 + unit e.2) - f e.1) - (f (e.1 + unit x✝ + unit e.2) - f (e.1 + unit x✝)) - (f (e.1 - unit x✝ + unit e.2) - f (e.1 - unit x✝)) = 2 * f (e.1 + unit e.2) - f (e.1 + unit e.2 + unit x✝) - f (e.1 + unit e.2 - unit x✝) - (2 * f e.1 - f (e.1 + unit x✝) - f (e.1 - unit x✝)) -/ ring_nf
theorem lapOp_flow : lapOp (flow s) = dsite s := by
  ext; /-> e✝ : Bond  ⊢ (lapOp (flow s)).fn e✝ = (dsite s).fn e✝ -/ rw [lapOp_grad (flow_eq_grad s), dsite_apply, lap, ← flow_eq_grad, funext (dvg_flow s)]
theorem lapOp_dsite_mem : lapOp (dsite s) ∈ Grads := by
  simp only [lapOp, ContinuousLinearMap.sum_apply, diffOp]
  --> ⊢ ∑ i, ((pull (shift (-unit i)).bond - 1) * (pull (shift (unit i)).bond - 1)) (dsite s) ∈ Grads
  have (g : Aut) {v} (h : v ∈ Grads) := sub_mem (pull_mem g h) h
  --> this : ∀ (g : Aut) {v : L2}, v ∈ Grads → (pull g.bond) v - v ∈ Grads
  exact sum_mem fun i _ => this _ (this _ (dsite_mem s))
theorem proj_lapOp : proj (lapOp v) = lapOp (proj v) := Grads.ext (proj_mem _) (Grads.map_mem (proj_mem v) _ lapOp_dsite_mem) fun s => by
  --> ⊢ dvg (proj (lapOp v)).fn s = dvg (lapOp (proj v)).fn s
  simp only [← inner_dsite, ← inner_proj, ← lapOp_symm, proj_dsite, proj_eq_self.2 (lapOp_dsite_mem s)]

/-- (lap + μ)⁻¹. -/
@[irreducible] def resOp (μ : ℝ) : L2 →L[ℝ] L2 := Ring.inverse (lapOp + μ • 1)
theorem isUnit_lapOp (hμ : 0 < μ) : IsUnit (lapOp + μ • 1) :=
  ContinuousLinearMap.isUnit_of_forall_le_norm_inner_map _ (Real.toNNReal_pos.2 hμ) fun v => le_trans
    (by simp [inner_add_left, inner_lapOp, inner_smul_left, hμ.le, mul_comm]; positivity) (le_abs_self _)
theorem lapOp_resOp (hμ : 0 < μ) : lapOp (resOp μ v) + μ • resOp μ v = v := by
  rw [resOp]; /-> ⊢ lapOp ((Ring.inverse (lapOp + μ • 1)) v) + μ • (Ring.inverse (lapOp + μ • 1)) v = v -/ exact congr($(Ring.mul_inverse_cancel _ (isUnit_lapOp hμ)) v)
theorem resOp_unique {v w : L2} (hμ : 0 < μ) (h : lapOp w + μ • w = v) : resOp μ v = w := by
  rw [resOp, ← h]; /-> ⊢ (Ring.inverse (lapOp + μ • 1)) (lapOp w + μ • w) = w -/ exact congr($(Ring.inverse_mul_cancel _ (isUnit_lapOp hμ)) w)
theorem resOp_comm {A : L2 →L[ℝ] L2} (hμ : 0 < μ) (h : ∀ v, A (lapOp v) = lapOp (A v)) : resOp μ (A v) = A (resOp μ v) :=
  resOp_unique hμ (by rw [← h, ← map_smul, ← map_add, lapOp_resOp v hμ])
theorem resOp_symm (hμ : 0 < μ) : ⟪resOp μ v, w⟫ = ⟪v, resOp μ w⟫ := by
  nth_rw 1 [← lapOp_resOp w hμ]; nth_rw 2 [← lapOp_resOp v hμ]
  --> ⊢ ⟪(resOp μ) v, lapOp ((resOp μ) w) + μ • (resOp μ) w⟫ = ⟪lapOp ((resOp μ) v) + μ • (resOp μ) v, (resOp μ) w⟫
  simp only [inner_add_left, inner_add_right, real_inner_smul_left, inner_smul_right, lapOp_symm]
theorem kerC_eq (hμ : 0 < μ) : kerC μ a = resOp μ (proj (del a)) := by
  rw [kerC, ← Classical.epsilon_singleton (resOp μ _)]; congr! 2 with v
  --> v : L2
  --> ⊢ (∀ (b : Bond), lap (fun s => v.fn (s, b.2)) b.1 + μ * v.fn b = (proj (del a)).fn b) ↔ v = (resOp μ) (proj (del a))
  simp only [← lapOp_apply]
  --> ⊢ (∀ (b : Bond), (lapOp v).fn b + μ * v.fn b = (proj (del a)).fn b) ↔ v = (resOp μ) (proj (del a))
  exact ⟨fun h => (resOp_unique hμ (L2.ext h)).symm, fun h b => h ▸ congrArg (L2.fn · b) (lapOp_resOp _ hμ)⟩
theorem lap_kerC (hμ : 0 < μ) : lap (fun s => kerC μ a (s, b.2)) b.1 + μ * kerC μ a b = proj (del a) b := by
  rw [← lapOp_apply, kerC_eq a hμ]; /-> ⊢ (lapOp ((resOp μ) (proj (del a)))).fn b + μ * ((resOp μ) (proj (del a))).fn b = (proj (del a)).fn b -/ exact congrArg (L2.fn · b) (lapOp_resOp _ hμ)
theorem kerC_unique (hμ : 0 < μ) (h : ∀ b : Bond, lap (fun s => v (s, b.2)) b.1 + μ * v b = proj (del a) b) : kerC μ a = v :=
  (kerC_eq a hμ).trans (resOp_unique hμ (L2.ext fun b => by simpa [lapOp_apply] using h b))
theorem kerC_mem (hμ : 0 < μ) : kerC μ a ∈ Grads := by rw [kerC_eq a hμ, resOp_comm _ hμ proj_lapOp]; /-> ⊢ proj ((resOp μ) (del a)) ∈ Grads -/ exact proj_mem _
theorem kerC_symm (hμ : 0 < μ) : kerC μ a b = kerC μ b a := by
  rw [← inner_del_right, kerC_eq a hμ, kerC_eq b hμ, resOp_symm _ _ hμ, inner_proj, inner_del_left, resOp_comm _ hμ proj_lapOp]
theorem pull_kerC (hμ : 0 < μ) : pull g.bond (kerC μ (g.bond a)) = kerC μ a := by
  simp only [kerC_eq _ hμ, ← resOp_comm _ hμ (pull_lapOp g), pull_proj, pull_del]
theorem kerC_aut (hμ : 0 < μ) : kerC μ (g.bond a) (g.bond b) = kerC μ a b := by simp [← pull_kerC g a hμ]
theorem kerW_aut {w : Site → ℝ} (h : ∀ (σ : Equiv.Perm (Fin 3)) s, w (s ∘ σ) = w s) : kerW w (g.bond a) (g.bond b) = kerW w a b := by
  simp only [kerW, grad, g.tip_bond]; /-> ⊢ w (g.site (tip a) - g.site (tip b)) - w (g.site (tip a) - (g.bond b).1) - (w ((g.bond a).1 - g.site (tip b)) - w ((g.bond a).1 - (g.bond b).1)) = w (tip a - tip b) - w (tip a - b.1) - (w (a.1 - tip b) - w (a.1 - b.1)) -/ simp only [g.bond_apply, g.site_sub_site, h]
theorem kerW_symm {w : Site → ℝ} (h : ∀ s, w (-s) = w s) : kerW w a b = kerW w b a := by
  simp only [kerW, grad, ← h (tip a - _), ← h (a.1 - _), neg_sub]; /-> ⊢ w (tip b - tip a) - w (b.1 - tip a) - (w (tip b - a.1) - w (b.1 - a.1)) = w (tip b - tip a) - w (tip b - a.1) - (w (b.1 - tip a) - w (b.1 - a.1)) -/ ring
end Mag
end
end

section -- Core.Net
/-! Deterministic facts about resistor networks. -/
noncomputable section
namespace Mag
open RealInnerProductSpace Filter Topology Numerics Function
variable (x x' : Env) (g : Aut) (s t : Site) (a b e : Bond) (v w : L2) (y : Val)

theorem mKb_pos : 0 < mKb := lt_max_of_lt_left one_pos
@[simp] theorem Val.coe_zero : ((0 : Val) : ℝ) = 0 := rfl
theorem Val.abs_le : |(y : ℝ)| ≤ 0.49 := _root_.abs_le.2 y.2
theorem Val.add_pos : 0 < 1 + (y : ℝ) := by linarith [y.2.1]
theorem Val.sub_pos : 0 < 1 - 2 * (y : ℝ) := by linarith [y.2.2]
theorem kap_pos : 0 < kap y := div_pos (mul_pos mKb_pos (Val.sub_pos y)) (Val.add_pos y)
theorem kap_anti {y z : Val} (h : (y : ℝ) ≤ z) : kap z ≤ kap y := by
  have := mKb_pos; have := Val.sub_pos y; have := Val.add_pos y; unfold kap; /-> this✝¹ : 0 < mKb;  this✝ : 0 < 1 - 2 * ↑y;  this : 0 < 1 + ↑y  ⊢ mKb * (1 - 2 * ↑z) / (1 + ↑z) ≤ mKb * (1 - 2 * ↑y) / (1 + ↑y) -/ gcongr
@[fun_prop] theorem continuous_kap : Continuous fun y : Val => kap y := .div (by fun_prop) (by fun_prop) fun y => (Val.add_pos y).ne'
@[fun_prop] theorem BM.val {α} [MeasurableSpace α] {f : α → Val} (h : Measurable f) : BM fun a => f a :=
  (BM.of_continuous continuous_subtype_val).comp h
@[fun_prop] theorem BM.kap {α} [MeasurableSpace α] {f : α → Val} (h : Measurable f) : BM fun a => kap (f a) :=
  (BM.of_continuous continuous_kap).comp h

def xOp : L2 →L[ℝ] L2 := mulOp fun e => x e
def kOp : L2 →L[ℝ] L2 := mulOp fun e => kap (x e)
@[simp] theorem xOp_apply : xOp x v e = x e * v e := mulOp_apply (.val .of_discrete) v e
@[simp] theorem kOp_apply : kOp x v e = kap (x e) * v e := mulOp_apply (.kap .of_discrete) v e
theorem inner_xOp : ⟪xOp x v, w⟫ = ⟪v, xOp x w⟫ := inner_mulOp (.val .of_discrete) v w
theorem inner_kOp : ⟪kOp x v, w⟫ = ⟪v, kOp x w⟫ := inner_mulOp (.kap .of_discrete) v w
theorem norm_xOp_le : ‖xOp x v‖ ≤ 0.49 * ‖v‖ := norm_mulOp_le (fun _ => Val.abs_le _) v
theorem norm_rhoOp_xOp : ‖rhoOp (xOp x v)‖ ≤ 0.98 * ‖v‖ := by linarith [norm_rhoOp_le (xOp x v), norm_xOp_le x v]
theorem isUnit_fld : IsUnit (1 - rhoOp * xOp x) := isUnit_one_sub_of_norm_lt_one <|
  ((rhoOp * xOp x).opNorm_le_bound (by norm_num) (norm_rhoOp_xOp x)).trans_lt (by norm_num)

/-- `row x v e = Z x v (rho e)`: a row of Z for v = rho a, and δU for v = flow s. -/
def row : L2 := rhoOp (tmat x v)
theorem tmat_eq : tmat x v = xOp x (fld x v) := by rw [tmat]; /-> ⊢ ((mulOp fun e => ↑(x e)) * fld x) v = (xOp x) ((fld x) v) -/ rfl
theorem tmat_apply : tmat x v e = x e * fld x v e := by simp [tmat_eq]
theorem fld_eq : fld x v = v + row x v := by
  rw [row, tmat_eq, fld]; /-> ⊢ (Ring.inverse (1 - rhoOp * mulOp fun e => ↑(x e))) v = v + rhoOp ((xOp x) ((Ring.inverse (1 - rhoOp * mulOp fun e => ↑(x e))) v)) -/ exact eq_add_of_sub_eq congr($(Ring.mul_inverse_cancel _ (isUnit_fld x)) v)
theorem fld_unique {x v w} (h : w = v + rhoOp (xOp x w)) : fld x v = w := by
  rw [fld, ← sub_eq_of_eq_add h]; /-> ⊢ (Ring.inverse (1 - rhoOp * mulOp fun e => ↑(x e))) (w - rhoOp ((xOp x) w)) = w -/ exact congr($(Ring.inverse_mul_cancel _ (isUnit_fld x)) w)
theorem norm_fld_le : ‖fld x v‖ ≤ 50 * ‖v‖ := by
  have := norm_add_le v (row x v)
  --> this : ‖v + row x v‖ ≤ ‖v‖ + ‖row x v‖
  grw [← fld_eq, row, tmat_eq, norm_rhoOp_xOp] at this; /-> this : ‖(fld x) v‖ ≤ ‖v‖ + 0.98 * ‖(fld x) v‖ -/ linarith
theorem fld_resolvent : fld x v = fld x' v + fld x (rhoOp (xOp x (fld x' v) - tmat x' v)) := by
  rw [← sub_eq_iff_eq_add, ← map_sub]; apply fld_unique; nth_rw 1 [fld_eq]; rw [row, map_sub]; /-> ⊢ v + rhoOp ((tmat x') v) = v - (rhoOp ((xOp x) ((fld x') v)) - rhoOp ((tmat x') v)) + rhoOp ((xOp x) ((fld x') v)) -/ abel
theorem Z_sub_Z' : Z x v w - Z x' w v = ⟪fld x' v, tmat x w⟫ - ⟪fld x w, tmat x' v⟫ := by
  simp only [Z, fld_eq, row, inner_add_left]; rw [inner_rhoOp, real_inner_comm (rhoOp _)]; /-> ⊢ ⟪v, (tmat x) w⟫ - ⟪w, (tmat x') v⟫ = ⟪v, (tmat x) w⟫ + ⟪rhoOp ((tmat x) w), (tmat x') v⟫ - (⟪w, (tmat x') v⟫ + ⟪rhoOp ((tmat x) w), (tmat x') v⟫) -/ ring
theorem Z_symm : Z x v w = Z x w v := by rw [← sub_eq_zero, Z_sub_Z', tmat_eq, tmat_eq, ← inner_xOp, real_inner_comm, sub_self]
theorem inner_tmat : ⟪tmat x v, w⟫ = Z x v w := by rw [Z_symm, real_inner_comm]; /-> ⊢ ⟪w, (tmat x) v⟫ = Z x w v -/ rfl
theorem hasSum_Z : HasSum (fun e => v e * (x e * fld x w e)) (Z x v w) := by simpa only [tmat_apply, Z] using v.hasSum_inner (tmat x w)
theorem hasSum_Z_sub : HasSum (fun e => (x e - x' e) * fld x' v e * fld x w e) (Z x v w - Z x' v w) := by
  rw [Z_symm x', Z_sub_Z']
  --> ⊢ HasSum … (⟪(fld x') v, (tmat x) w⟫ - ⟪(fld x) w, (tmat x') v⟫)
  exact ((L2.hasSum_inner ..).sub (L2.hasSum_inner ..)).congr_fun fun e => by simp only [tmat_apply]; /-> e : Bond  ⊢ … = ((fld x') v).fn e * (↑(x e) * ((fld x) w).fn e) - ((fld x) w).fn e * (↑(x' e) * ((fld x') v).fn e) -/ ring
theorem row_apply : row x v e = Z x v (rho e) := by rw [Z_symm, Z, inner_rho, row]
theorem row_rho : row x (rho a) b = Zb x a b := row_apply ..
theorem inner_row : ⟪w, row x v⟫ = Z x (rhoOp w) v := (inner_rhoOp ..).symm
theorem fld_apply : fld x v e = v e + Z x v (rho e) := by rw [fld_eq, ← row_apply]; /-> ⊢ (v + row x v).fn e = v.fn e + (row x v).fn e -/ rfl
theorem Gb_eq : Gb x a b = rho a b + Zb x a b := fld_apply ..
theorem Gb_self : Gb x a a = Zb x a a := by simp [Gb_eq]
theorem Zb_symm : Zb x a b = Zb x b a := Z_symm ..
theorem Gb_symm : Gb x a b = Gb x b a := by rw [Gb_eq, Gb_eq, rho_symm, Zb_symm]
/-- The operator 𝒢 = fld ∘ ρ is symmetric. -/
theorem inner_fld_rhoOp : ⟪v, fld x (rhoOp w)⟫ = ⟪w, fld x (rhoOp v)⟫ := by
  simp only [fld_eq, inner_add_right, inner_row]; /-> ⊢ ⟪v, rhoOp w⟫ + Z x (rhoOp v) (rhoOp w) = ⟪w, rhoOp v⟫ + Z x (rhoOp w) (rhoOp v) -/ rw [Z_symm, ← inner_rhoOp, real_inner_comm]
theorem Z_del : Z x (del e) v = x e * fld x v e := by simp [Z, tmat_apply]
theorem fld_del : fld x (del e) = del e + (x e : ℝ) • fld x (rho e) := by
  have : xOp x (del e) = (x e : ℝ) • del e := by ext; /-> ⊢ ((xOp x) (del e)).fn e✝ = (↑(x e) • del e).fn e✝ -/ simp +contextual
  rw [← sub_eq_iff_eq_add, ← map_smul, ← map_sub]; /-> ⊢ (fld x) (del e - ↑(x e) • rho e) = del e -/ exact fld_unique (by simp [this, rho])
theorem fld_const : fld (fun _ => y) v = (1 - 2 * y : ℝ)⁻¹ • proj v + (1 + y : ℝ)⁻¹ • (v - proj v) := by
  have h w : xOp (fun _ => y) w = (y : ℝ) • w := by ext; /-> e✝ : Bond  ⊢ ((xOp fun x => y) w).fn e✝ = (↑y • w).fn e✝ -/ simp
  --> h : ∀ (w : L2), (xOp fun x => y) w = ↑y • w
  apply fld_unique; have := Val.add_pos y; have := Val.sub_pos y
  --> this✝ : 0 < 1 + ↑y;  this : 0 < 1 - 2 * ↑y
  --> ⊢ … = v + rhoOp ((xOp fun x => y) ((1 - 2 * ↑y)⁻¹ • proj v + (1 + ↑y)⁻¹ • (v - proj v)))
  simp only [h, rhoOp_apply, map_add, map_smul, map_sub, proj_proj]; /-> ⊢ … = v + ↑y • ((1 - 2 * ↑y)⁻¹ • (3 • proj v - proj v) + (1 + ↑y)⁻¹ • (3 • proj v - v - (3 • proj v - proj v))) -/ match_scalars <;> grind
@[simp] theorem fld_zero : fld 0 v = v := (fld_const v 0).trans (by simp)
@[simp] theorem Z_zero : Z 0 v w = 0 := by simp [← (hasSum_Z ..).tsum_eq]
theorem Z_const : Z (fun _ => y) v v = y / (1 - 2 * y) * ‖proj v‖ ^ 2 + y / (1 + y) * (‖v‖ ^ 2 - ‖proj v‖ ^ 2) := by
  have h w : xOp (fun _ => y) w = (y : ℝ) • w := by ext; simp
  --> h : ∀ (w : L2), (xOp fun x => y) w = ↑y • w
  simp only [Z, tmat_eq, h, fld_const, inner_add_right, inner_smul_right, inner_sub_right, inner_proj_self, real_inner_self_eq_norm_sq]; /-> ⊢ ↑y * ((1 - 2 * ↑y)⁻¹ * ‖proj v‖ ^ 2 + (1 + ↑y)⁻¹ * (‖v‖ ^ 2 - ‖proj v‖ ^ 2)) = … -/ ring

/-! ## Ward identities -/
theorem inner_rho_row : ⟪rho a, row x v⟫ = Z x (rho a) v + 2 * (x a * fld x v a) := by
  simp [inner_row, rhoOp_rho, Z, inner_add_left, inner_smul_left, tmat_apply]
theorem norm_row_sq : ‖row x v‖ ^ 2 = ⟪tmat x v, row x v⟫ + 2 * ‖tmat x v‖ ^ 2 := by
  rw [← real_inner_self_eq_norm_sq, row, inner_rhoOp, rhoOp_rhoOp]; /-> ⊢ ⟪(tmat x) v, rhoOp ((tmat x) v) + 2 • (tmat x) v⟫ = ⟪(tmat x) v, rhoOp ((tmat x) v)⟫ + 2 * ‖(tmat x) v‖ ^ 2 -/ simp [inner_add_right, inner_smul_right]
theorem hasSum_row_sq : HasSum (fun e => x e * fld x v e * Z x v (rho e) + 2 * (x e * fld x v e) ^ 2) (‖row x v‖ ^ 2) := by
  simpa only [norm_row_sq, tmat_apply, row_apply] using ((tmat x v).hasSum_inner (row x v)).add ((tmat x v).hasSum_sq.mul_left 2)
theorem hasSum_orth : HasSum (fun e => (rhoOp v e + v e) * (rhoOp w e - 2 * w e)) 0 := by
  convert! (rhoOp v + v).hasSum_inner (rhoOp w - (2 : ℝ) • w)
  --> ⊢ 0 = ⟪rhoOp v + v, rhoOp w - 2 • w⟫
  simp only [inner_add_left, inner_sub_right, inner_smul_right, inner_rhoOp, rhoOp_rhoOp, inner_add_right]; /-> ⊢ 0 = ⟪v, rhoOp w⟫ + 2 * ⟪v, w⟫ + ⟪v, rhoOp w⟫ - 2 * (⟪v, rhoOp w⟫ + ⟪v, w⟫) -/ ring
theorem ward : HasSum (fun e => (1 - 2 * x e) * (1 + x e) * fld x v e ^ 2) (‖v‖ ^ 2 + 2 * Z x (rhoOp v) v - Z x v v) := by
  rw [← inner_row, ← zero_add (_ ^ 2)]
  --> ⊢ HasSum … (0 + ‖v‖ ^ 2 + 2 * ⟪v, row x v⟫ - Z x v v)
  refine ((((hasSum_orth (tmat x v) (tmat x v)).add v.hasSum_sq).add ((v.hasSum_inner _).mul_left 2)).sub (hasSum_Z x v v)).congr_fun fun e => ?_
  --> e : Bond
  --> ⊢ … = ((rhoOp ((tmat x) v)).fn e + ((tmat x) v).fn e) * ((rhoOp ((tmat x) v)).fn e - 2 * ((tmat x) v).fn e) + v.fn e ^ 2 + 2 * (v.fn e * (row x v).fn e) - v.fn e * (↑(x e) * ((fld x) v).fn e)
  simp only [← row.eq_1, tmat_apply, fld_apply, row_apply]; /-> ⊢ (1 - 2 * ↑(x e)) * (1 + ↑(x e)) * (v.fn e + Z x v (rho e)) ^ 2 = (Z x v (rho e) + ↑(x e) * (v.fn e + Z x v (rho e))) * (Z x v (rho e) - 2 * (↑(x e) * (v.fn e + Z x v (rho e)))) + v.fn e ^ 2 + 2 * (v.fn e * Z x v (rho e)) - v.fn e * (↑(x e) * (v.fn e + Z x v (rho e))) -/ ring

/-! ## Changing one bond -/
abbrev cut : Env := update x e 0
theorem Z_update : Z x v w = Z (update x e y) v w + (x e - y) * fld (update x e y) v e * fld x w e := by
  rw [← sub_eq_iff_eq_add', ← (hasSum_Z_sub ..).tsum_eq, tsum_eq_single e (by simp +contextual), update_self]
theorem fld_update : fld x v = fld (update x e y) v + ((x e - y) * fld x v e) • fld (update x e y) (rho e) := by
  ext b; rw [L2.add_apply, L2.smul_apply, fld_apply x b, fld_apply _ b v, ← Gb, Gb_symm, Z_symm, Z_update x e _ _ y, Z_symm, Gb]; /-> b : Bond  ⊢ v.fn b + (Z (update x e y) v (rho b) + (↑(x e) - ↑y) * ((fld (update x e y)) (rho b)).fn e * ((fld x) v).fn e) = v.fn b + Z (update x e y) v (rho b) + (↑(x e) - ↑y) * ((fld x) v).fn e * ((fld (update x e y)) (rho b)).fn e -/ ring
theorem fld_cut_self : fld (cut x e) v e = (1 - x e * cav x e) * fld x v e := by
  have := congrArg (L2.fn · e) (fld_update x e v 0)
  --> this : ((fld x) v).fn e = ((fld (update x e 0)) v + ((↑(x e) - ↑0) * ((fld x) v).fn e) • (fld (update x e 0)) (rho e)).fn e
  simp only [L2.add_apply, L2.smul_apply, Val.coe_zero] at this
  --> this : ((fld x) v).fn e = ((fld (update x e 0)) v).fn e + (↑(x e) - 0) * ((fld x) v).fn e * ((fld (update x e 0)) (rho e)).fn e
  rw [cav, ← Gb_self, Gb]; /-> ⊢ ((fld (cut x e)) v).fn e = (1 - ↑(x e) * ((fld (update x e 0)) (rho e)).fn e) * ((fld x) v).fn e -/ linarith
@[simp] theorem cav_update : cav (update x e y) e = cav x e := by simp [cav]
theorem cav_eq : cav x e = (1 - x e * cav x e) * Zb x e e := by rw [← Gb_self, Gb, ← fld_cut_self]; /-> ⊢ cav x e = ((fld (cut x e)) (rho e)).fn e -/ exact (Gb_self ..).symm
theorem cav_pos : 0 < 1 - y * cav x e := by
  by_contra! h
  --> h : 1 - ↑y * cav x e ≤ 0  ⊢ False
  have : PreconnectedSpace Val := isPreconnected_iff_preconnectedSpace.1 isPreconnected_Icc
  obtain ⟨z, hz⟩ := intermediate_value_univ y 0 (f := fun z : Val => 1 - z * cav x e) (by fun_prop) ⟨h, by simp⟩
  --> z : ↑Val;  hz : (fun z => 1 - ↑z * cav x e) z = 0
  have := cav_eq (update x e z) e
  --> this : cav (update x e z) e = (1 - ↑(update x e z e) * cav (update x e z) e) * Zb (update x e z) e e
  simp only [cav_update, update_self, hz, zero_mul] at this
  --> this : cav x e = 0
  simp [this] at hz
theorem fld_self : fld x v e = fld (cut x e) v e / (1 - x e * cav x e) := by rw [fld_cut_self, mul_div_cancel_left₀ _ (cav_pos ..).ne']
theorem Zb_self : Zb x e e = cav x e / (1 - x e * cav x e) := by rw [eq_div_iff (cav_pos ..).ne', mul_comm, ← cav_eq]
theorem fld_cut : fld x v = fld (cut x e) v + (x e / (1 - x e * cav x e) * fld (cut x e) v e) • fld (cut x e) (rho e) := by
  rw [fld_update x e v 0, fld_self x, Val.coe_zero]; congr 2; /-> ⊢ (↑(x e) - 0) * (((fld (cut x e)) v).fn e / (1 - ↑(x e) * cav x e)) = ↑(x e) / (1 - ↑(x e) * cav x e) * ((fld (cut x e)) v).fn e -/ ring
theorem Z_cut : Z x v w = Z (cut x e) v w + x e / (1 - x e * cav x e) * fld (cut x e) v e * fld (cut x e) w e := by
  rw [Z_update x e v w 0, fld_self x, Val.coe_zero]; /-> ⊢ Z (update x e 0) v w + (↑(x e) - 0) * ((fld (update x e 0)) v).fn e * (((fld (cut x e)) w).fn e / (1 - ↑(x e) * cav x e)) = … -/ ring
theorem row_cut : row x v = row (cut x e) v + (x e / (1 - x e * cav x e) * fld (cut x e) v e) • fld (cut x e) (rho e) := by
  rw [← add_right_inj v, ← add_assoc, ← fld_eq, ← fld_eq, ← fld_cut]

/-! ## Inequalities. `m` is any summable majorant or minorant. -/
section
variable {x x' v} {m : Bond → ℝ} {S : ℝ}
theorem hasSum_orth' (x v) : HasSum (fun e => ((1 + x e) * fld x (rhoOp v) e + v e) * ((1 - 2 * x e) * fld x (rhoOp v) e - 2 * v e)) 0 :=
  (hasSum_orth (v + tmat x (rhoOp v)) (v + tmat x (rhoOp v))).congr_fun fun e => by rw [map_add, ← row, ← fld_eq, L2.add_apply, tmat_apply]; /-> ⊢ ((1 + ↑(x e)) * ((fld x) (rhoOp v)).fn e + v.fn e) * ((1 - 2 * ↑(x e)) * ((fld x) (rhoOp v)).fn e - 2 * v.fn e) = (((fld x) (rhoOp v)).fn e + (v.fn e + ↑(x e) * ((fld x) (rhoOp v)).fn e)) * (((fld x) (rhoOp v)).fn e - 2 * (v.fn e + ↑(x e) * ((fld x) (rhoOp v)).fn e)) -/ ring
theorem G_le (h : HasSum m S) (hm : ∀ e, 2 * v e ^ 2 / (1 - 2 * x e) ≤ m e) : ⟪v, fld x (rhoOp v)⟫ ≤ S := by
  refine (hasSum_le (fun e => ?_) (v.hasSum_inner _) (h.add ((hasSum_orth' x v).div_const 3))).trans (by simp)
  --> e : Bond
  --> ⊢ v.fn e * ((fld x) (rhoOp v)).fn e ≤ m e + ((1 + ↑(x e)) * ((fld x) (rhoOp v)).fn e + v.fn e) * ((1 - 2 * ↑(x e)) * ((fld x) (rhoOp v)).fn e - 2 * v.fn e) / 3
  have := Val.add_pos (x e); have := Val.sub_pos (x e)
  --> this✝ : 0 < 1 + ↑(x e);  this : 0 < 1 - 2 * ↑(x e)
  grw [← hm, ← sub_nonneg]
  --> ⊢ 0 ≤ 2 * v.fn e ^ 2 / (1 - 2 * ↑(x e)) + … - v.fn e * ((fld x) (rhoOp v)).fn e
  calc 0 ≤ ((1 - 2 * x e) * fld x (rhoOp v) e - 2 * v e) ^ 2 * (1 + x e) / (1 - 2 * x e) / 3 := by positivity
    _ = _ := by grind
theorem le_G (h : HasSum m S) (hm : ∀ e, m e ≤ -v e ^ 2 / (1 + x e)) : S ≤ ⟪v, fld x (rhoOp v)⟫ := by
  refine le_trans (by simp) (hasSum_le (fun e => ?_) (h.sub ((hasSum_orth' x v).div_const 3)) (v.hasSum_inner _))
  --> e : Bond
  --> ⊢ m e - ((1 + ↑(x e)) * ((fld x) (rhoOp v)).fn e + v.fn e) * ((1 - 2 * ↑(x e)) * ((fld x) (rhoOp v)).fn e - 2 * v.fn e) / 3 ≤ v.fn e * ((fld x) (rhoOp v)).fn e
  have := Val.add_pos (x e); have := Val.sub_pos (x e)
  --> this✝ : 0 < 1 + ↑(x e);  this : 0 < 1 - 2 * ↑(x e)
  grw [hm, ← sub_nonneg]
  --> ⊢ 0 ≤ v.fn e * ((fld x) (rhoOp v)).fn e - (-v.fn e ^ 2 / (1 + ↑(x e)) - …)
  calc 0 ≤ ((1 + x e) * fld x (rhoOp v) e + v e) ^ 2 * (1 - 2 * x e) / (1 + x e) / 3 := by positivity
    _ = _ := by grind
/-- Z in terms of any trial polarisation w, with trial field v + ρw and residual r. -/
theorem Z_trial {r : L2} (h : r = xOp x (v + rhoOp w) - w) : Z x v v = ⟪v, w⟫ + ⟪v + rhoOp w, r⟫ + ⟪r, fld x (rhoOp r)⟫ := by
  have h1 : fld x (v - rhoOp r) = v + rhoOp w := fld_unique (by rw [h, map_sub]; /-> ⊢ v + rhoOp w = v - (rhoOp ((xOp x) (v + rhoOp w)) - rhoOp w) + rhoOp ((xOp x) (v + rhoOp w)) -/ abel)
  have h2 : tmat x (v - rhoOp r) = r + w := by rw [tmat_eq, h1, h]; /-> ⊢ (xOp x) (v + rhoOp w) = (xOp x) (v + rhoOp w) - w + w -/ abel
  rw [← h1, eq_sub_of_add_eq' h2.symm]
  --> ⊢ Z x v v = ⟪v, (tmat x) (v - rhoOp r) - r⟫ + ⟪(fld x) (v - rhoOp r), r⟫ + ⟪r, (fld x) (rhoOp r)⟫
  simp only [map_sub, inner_sub_right, real_inner_comm r, fld_eq x v, inner_add_right, inner_row, ← Z.eq_1, Z_symm x v]; /-> ⊢ Z x v v = Z x v v - Z x (rhoOp r) v - ⟪r, v⟫ + (⟪r, v⟫ + Z x (rhoOp r) v - ⟪r, (fld x) (rhoOp r)⟫) + ⟪r, (fld x) (rhoOp r)⟫ -/ ring
theorem hasSum_hs (x x' v) : HasSum (fun e => fld x' v e ^ 2 * (x e - x' e))
    (Z x v v - Z x' v v - ⟪xOp x (fld x' v) - tmat x' v, fld x (rhoOp (xOp x (fld x' v) - tmat x' v))⟫) := by
  rw [Z_trial (tmat x' v) rfl, ← row, ← fld_eq, Z]
  --> ⊢ HasSum … (⟪v, (tmat x') v⟫ + ⟪(fld x') v, (xOp x) ((fld x') v) - (tmat x') v⟫ + … - ⟪v, (tmat x') v⟫ - ⟪(xOp x) ((fld x') v) - (tmat x') v, (fld x) (rhoOp ((xOp x) ((fld x') v) - (tmat x') v))⟫)
  convert! (fld x' v).hasSum_inner (xOp x (fld x' v) - tmat x' v) using 1
  --> ⊢ … = fun e => ((fld x') v).fn e * ….fn e
  · ext; simp [tmat_apply]; /-> x✝ : Bond  ⊢ ((fld x') v).fn x✝ ^ 2 * (↑(x x✝) - ↑(x' x✝)) = ((fld x') v).fn x✝ * (↑(x x✝) * ((fld x') v).fn x✝ - ↑(x' x✝) * ((fld x') v).fn x✝) -/ ring
  --> ⊢ … - … = ⟪(fld x') v, (xOp x) ((fld x') v) - (tmat x') v⟫
  · ring
/-- Hashin-Shtrikman. -/
theorem hs_upper (h : HasSum m S) (hm : ∀ e, fld x' v e ^ 2 * ((x e - x' e) * (1 - 2 * x' e) / (1 - 2 * x e)) ≤ m e) :
    Z x v v ≤ Z x' v v + S := by
  have := G_le (x := x) (v := xOp x (fld x' v) - tmat x' v) (h.sub (hasSum_hs x x' v)) fun e => by
    --> e : Bond
    --> ⊢ 2 * ((xOp x) ((fld x') v) - (tmat x') v).fn e ^ 2 / (1 - 2 * ↑(x e)) ≤ m e - ((fld x') v).fn e ^ 2 * (↑(x e) - ↑(x' e))
    have := Val.sub_pos (x e); grw [← hm]; apply le_of_eq; simp [tmat_apply]; clear hm; /-> this : 0 < 1 - 2 * ↑(x e)  ⊢ 2 * (↑(x e) * ((fld x') v).fn e - ↑(x' e) * ((fld x') v).fn e) ^ 2 / (1 - 2 * ↑(x e)) = ((fld x') v).fn e ^ 2 * ((↑(x e) - ↑(x' e)) * (1 - 2 * ↑(x' e)) / (1 - 2 * ↑(x e))) - … -/ grind
  --> this : ⟪(xOp x) ((fld x') v) - (tmat x') v, (fld x) (rhoOp ((xOp x) ((fld x') v) - (tmat x') v))⟫ ≤ S - (Z x v v - Z x' v v - ⟪(xOp x) ((fld x') v) - (tmat x') v, (fld x) (rhoOp ((xOp x) ((fld x') v) - (tmat x') v))⟫)
  linarith
theorem hs_lower (h : HasSum m S) (hm : ∀ e, m e ≤ fld x' v e ^ 2 * ((x e - x' e) * (1 + x' e) / (1 + x e))) :
    Z x' v v + S ≤ Z x v v := by
  have := le_G (x := x) (v := xOp x (fld x' v) - tmat x' v) (h.sub (hasSum_hs x x' v)) fun e => by
    --> e : Bond
    --> ⊢ m e - ((fld x') v).fn e ^ 2 * (↑(x e) - ↑(x' e)) ≤ -((xOp x) ((fld x') v) - (tmat x') v).fn e ^ 2 / (1 + ↑(x e))
    have := Val.add_pos (x e); grw [hm]; apply le_of_eq; simp [tmat_apply]; clear hm; /-> this : 0 < 1 + ↑(x e)  ⊢ ((fld x') v).fn e ^ 2 * ((↑(x e) - ↑(x' e)) * (1 + ↑(x' e)) / (1 + ↑(x e))) - … = -(↑(x e) * ((fld x') v).fn e - ↑(x' e) * ((fld x') v).fn e) ^ 2 / (1 + ↑(x e)) -/ grind
  --> this : S - (Z x v v - Z x' v v - ⟪(xOp x) ((fld x') v) - (tmat x') v, (fld x) (rhoOp ((xOp x) ((fld x') v) - (tmat x') v))⟫) ≤ ⟪(xOp x) ((fld x') v) - (tmat x') v, (fld x) (rhoOp ((xOp x) ((fld x') v) - (tmat x') v))⟫
  linarith
theorem Z_mono (h : x' ≤ x) : Z x' v v ≤ Z x v v := by
  simpa using hs_lower (x := x) (x' := x') (v := v) hasSum_zero fun e => by
    --> e : Bond  ⊢ 0 ≤ ((fld x') v).fn e ^ 2 * ((↑(x e) - ↑(x' e)) * (1 + ↑(x' e)) / (1 + ↑(x e)))
    have := Val.add_pos (x e); have := Val.add_pos (x' e); have : (0 : ℝ) ≤ x e - x' e := sub_nonneg.2 (h e); positivity
end

/-! ## Γ -/
theorem gam_eq : gam x v = mKb⁻¹ • (proj v + (3 : ℝ) • proj (tmat x (proj v))) := by
  rw [gam]; simp [fld_eq, row, rhoOp_apply]; /-> ⊢ mKb⁻¹ • proj v + mKb⁻¹ • (3 • proj ((tmat x) (proj v)) - (tmat x) (proj v)) + mKb⁻¹ • (tmat x) (proj v) = mKb⁻¹ • proj v + mKb⁻¹ • 3 • proj ((tmat x) (proj v)) -/ module
theorem gam_apply : gam x v e = (1 + x e) * fld x (proj v) e / mKb := by rw [gam]; simp [tmat_apply]; /-> ⊢ mKb⁻¹ * ((fld x) (proj v)).fn e + mKb⁻¹ * (↑(x e) * ((fld x) (proj v)).fn e) = … -/ ring
@[simp] theorem gam_proj : gam x (proj v) = gam x v := by simp [gam_eq]
@[simp] theorem proj_gam : proj (gam x v) = gam x v := by simp [gam_eq]
theorem gam_mem : gam x v ∈ Grads := proj_eq_self.1 (proj_gam x v)
theorem inner_gam : ⟪v, gam x w⟫ = (⟪proj v, proj w⟫ + 3 * Z x (proj v) (proj w)) / mKb := by
  simp only [gam_eq, inner_smul_right, inner_add_right, Z, inner_proj, proj_proj]; /-> ⊢ mKb⁻¹ * (⟪v, proj w⟫ + 3 * ⟪v, proj ((tmat x) (proj w))⟫) = (⟪v, proj w⟫ + 3 * ⟪v, proj ((tmat x) (proj w))⟫) / mKb -/ ring
theorem gam_symm : ⟪gam x v, w⟫ = ⟪v, gam x w⟫ := by rw [real_inner_comm, inner_gam, inner_gam, real_inner_comm, Z_symm]
theorem Gk_eq : Gk x s t = (green (s - t) + 3 * Z x (flow s) (flow t)) / mKb := by simp only [Gk, inner_gam, proj_flow, inner_flow]
theorem Gk_symm : Gk x s t = Gk x t s := by rw [Gk, real_inner_comm, gam_symm, Gk]
theorem gam_del : gam x (del a) b = (1 + x b) * (del a b + (1 + x a) * Gb x a b) / (3 * mKb) := by
  rw [gam_apply, show proj (del a) = (3 : ℝ)⁻¹ • (rho a + del a) by rw [rho, rhoOp_apply]; /-> ⊢ proj (del a) = 3⁻¹ • (3 • proj (del a) - del a + del a) -/ module]
  --> ⊢ (1 + ↑(x b)) * ((fld x) (3⁻¹ • (rho a + del a))).fn b / mKb = …
  simp only [map_smul, map_add, fld_del, L2.smul_apply, L2.add_apply, Gb]; /-> ⊢ (1 + ↑(x b)) * (3⁻¹ * (((fld x) (rho a)).fn b + ((del a).fn b + ↑(x a) * ((fld x) (rho a)).fn b))) / mKb = (1 + ↑(x b)) * ((del a).fn b + (1 + ↑(x a)) * ((fld x) (rho a)).fn b) / (3 * mKb) -/ ring
theorem proj_kOp_gam : proj (kOp x (gam x v)) = proj v := by
  have : kOp x (gam x v) = fld x (proj v) - (2 : ℝ) • tmat x (proj v) := by
    ext e; have := Val.add_pos (x e); have := mKb_pos; simp [gam_apply, tmat_apply, kap]; /-> e : Bond;  this✝ : 0 < 1 + ↑(x e);  this : 0 < mKb  ⊢ mKb * (1 - 2 * ↑(x e)) / (1 + ↑(x e)) * ((1 + ↑(x e)) * ((fld x) (proj v)).fn e / mKb) = ((fld x) (proj v)).fn e - 2 * (↑(x e) * ((fld x) (proj v)).fn e) -/ field_simp
  simp [this, fld_eq, row, proj_rhoOp]
theorem dvg_kOp_gam : dvg (kOp x (gam x v)) = dvg v := by rw [← dvg_proj, proj_kOp_gam, dvg_proj]
theorem gam_kOp {v} (h : v ∈ Grads) : gam x (kOp x v) = v := ext_inner_left ℝ fun w => by
  --> ⊢ ⟪w, (gam x) ((kOp x) v)⟫ = ⟪w, v⟫
  rw [← gam_symm, ← inner_kOp, ← proj_eq_self.2 h, ← inner_proj, proj_kOp_gam, inner_proj]
theorem hasSum_kap_gam {w} (h : w ∈ Grads) : HasSum (fun e => kap (x e) * gam x v e * w e) ⟪v, w⟫ := by
  have := (kOp x (gam x v)).hasSum_inner (proj w)
  --> this : HasSum (fun e => ((kOp x) ((gam x) v)).fn e * (proj w).fn e) ⟪(kOp x) ((gam x) v), proj w⟫
  rw [← inner_proj, proj_kOp_gam, inner_proj, proj_eq_self.2 h] at this; /-> this : HasSum (fun e => ((kOp x) ((gam x) v)).fn e * w.fn e) ⟪v, w⟫ -/ simpa using this
theorem hasSum_kap_gam_sq : HasSum (fun e => kap (x e) * gam x v e ^ 2) ⟪v, gam x v⟫ := by
  simpa only [sq, mul_assoc] using hasSum_kap_gam x v (gam_mem x v)
theorem gam_nonneg : 0 ≤ ⟪v, gam x v⟫ := (hasSum_kap_gam_sq x v).nonneg fun e => by positivity [kap_pos (x e)]
theorem gam_le {x : Env} {v : L2} {m S} (h : HasSum m S) (hm : ∀ e, v e ^ 2 / kap (x e) ≤ m e) : ⟪v, gam x v⟫ ≤ S := by
  have := hasSum_le (fun e => by
    --> e : Bond  ⊢ 2 * (v.fn e * ((gam x) v).fn e) ≤ m e + kap ↑(x e) * ((gam x) v).fn e ^ 2
    grw [← hm, ← sub_le_iff_le_add, le_div_iff₀ (kap_pos _)]; /-> ⊢ (2 * (v.fn e * ((gam x) v).fn e) - kap ↑(x e) * ((gam x) v).fn e ^ 2) * kap ↑(x e) ≤ v.fn e ^ 2 -/ linarith [sq_nonneg (v e - kap (x e) * gam x v e)])
    ((v.hasSum_inner (gam x v)).mul_left 2) (h.add (hasSum_kap_gam_sq x v))
  --> this : 2 * ⟪v, (gam x) v⟫ ≤ S + ⟪v, (gam x) v⟫
  linarith
theorem norm_gam_sq_le {x : Env} {k} (h : ∀ e, k ≤ kap (x e)) (v) : k * ‖gam x v‖ ^ 2 ≤ ⟪v, gam x v⟫ :=
  hasSum_le (fun e => by grw [h e]) ((gam x v).hasSum_sq.mul_left k) (hasSum_kap_gam_sq x v)

/-! ## Covariance -/
theorem fld_pull : fld (x ∘ g.bond) (pull g.bond v) = pull g.bond (fld x v) := fld_unique <| by
  --> ⊢ (pull g.bond) ((fld x) v) = (pull g.bond) v + rhoOp ((xOp (x ∘ ⇑g.bond)) ((pull g.bond) ((fld x) v)))
  nth_rw 1 [fld_eq]; rw [map_add, row, pull_rhoOp]; congr 2; ext; /-> e✝ : Bond  ⊢ ((pull g.bond) ((tmat x) v)).fn e✝ = ((xOp (x ∘ ⇑g.bond)) ((pull g.bond) ((fld x) v))).fn e✝ -/ simp [tmat_apply]
theorem tmat_pull : tmat (x ∘ g.bond) (pull g.bond v) = pull g.bond (tmat x v) := by ext; /-> e✝ : Bond  ⊢ ((tmat (x ∘ ⇑g.bond)) ((pull g.bond) v)).fn e✝ = ((pull g.bond) ((tmat x) v)).fn e✝ -/ simp [tmat_apply, fld_pull]
theorem row_pull : row (x ∘ g.bond) (pull g.bond v) = pull g.bond (row x v) := by simp only [row, tmat_pull, pull_rhoOp]
theorem gam_pull : gam (x ∘ g.bond) (pull g.bond v) = pull g.bond (gam x v) := by simp [gam_eq, ← pull_proj, tmat_pull]
theorem Z_pull : Z (x ∘ g.bond) (pull g.bond v) (pull g.bond w) = Z x v w := by simp [Z, tmat_pull]
theorem Zb_aut : Zb (x ∘ g.bond) a b = Zb x (g.bond a) (g.bond b) := by simp only [Zb, ← Z_pull x g, pull_rho]
theorem Gb_aut : Gb (x ∘ g.bond) a b = Gb x (g.bond a) (g.bond b) := by simp only [Gb_eq, Zb_aut, rho_aut]
theorem cav_aut : cav (x ∘ g.bond) e = cav x (g.bond e) := by simp [cav, ← Zb_aut, update_comp_equiv]
theorem Gk_aut : Gk (x ∘ g.bond) s t = Gk x (g.site s) (g.site t) := by rw [Gk, ← pull_flow g s, ← pull_flow g t, gam_pull, inner_pull, Gk]

/-! ## Continuity for the product topology -/
section
variable {α : Type*} [TopologicalSpace α] {X : α → Env} {V W : α → L2}
theorem continuous_op {A : α → L2 →L[ℝ] L2} {C : ℝ} (hb : ∀ a v, ‖A a v‖ ≤ C * ‖v‖) (h : ∀ v, Continuous (A · v)) (hV : Continuous V) :
    Continuous fun a => A a (V a) :=
  (continuous_prod_of_continuous_lipschitzWith (fun p : L2 × α => A p.2 p.1) _ h
    fun a => AddMonoidHomClass.lipschitz_of_bound (A a) C (hb a)).comp (hV.prodMk continuous_id)
@[fun_prop] theorem continuous_xOp (hX : Continuous X) (hV : Continuous V) : Continuous fun a => xOp (X a) (V a) :=
  continuous_op (fun _ => norm_xOp_le _) (fun v => continuous_iff_continuousAt.2 fun a => L2.tendsto_of_dominated v
    (fun b e => by grw [xOp_apply, xOp_apply, ← sub_mul, abs_mul, abs_sub, Val.abs_le, Val.abs_le]; /-> ⊢ (0.49 + 0.49) * |v.fn e| ≤ |v.fn e| -/ linarith [abs_nonneg (v e)])
    fun e => Continuous.continuousAt (by simp only [xOp_apply]; fun_prop)) hV
@[fun_prop] theorem continuous_fld (hX : Continuous X) (hV : Continuous V) : Continuous fun a => fld (X a) (V a) := by
  refine continuous_op (fun _ => norm_fld_le _) (fun v => continuous_iff_continuousAt.2 fun a => tendsto_iff_norm_sub_tendsto_zero.2 ?_) hV
  --> v : L2;  a : α  ⊢ Tendsto (fun e => ‖(fld (X e)) v - (fun x => (fld (X x)) v) a‖) (𝓝 a) (𝓝 0)
  refine squeeze_zero (fun _ => norm_nonneg _) (fun b => (congrArg _ (sub_eq_of_eq_add' (fld_resolvent ..))).trans_le (norm_fld_le ..)) ?_
  --> ⊢ Tendsto (fun b => 50 * ‖rhoOp ((xOp (X b)) ((fld (X a)) v) - (tmat (X a)) v)‖) (𝓝 a) (𝓝 0)
  exact Continuous.tendsto' (by fun_prop) _ _ (by simp [tmat_eq])
@[fun_prop] theorem continuous_tmat (hX : Continuous X) (hV : Continuous V) : Continuous fun a => tmat (X a) (V a) := by simp only [tmat_eq]; /-> ⊢ Continuous[inst✝, _] fun a => (xOp (X a)) ((fld (X a)) (V a)) -/ fun_prop
@[fun_prop] theorem continuous_row (hX : Continuous X) (hV : Continuous V) : Continuous fun a => row (X a) (V a) := by unfold row; /-> ⊢ Continuous[inst✝, _] fun a => rhoOp ((tmat (X a)) (V a)) -/ fun_prop
@[fun_prop] theorem continuous_gam (hX : Continuous X) (hV : Continuous V) : Continuous fun a => gam (X a) (V a) := by simp only [gam_eq]; /-> ⊢ Continuous[inst✝, _] fun a => mKb⁻¹ • (proj (V a) + 3 • proj ((tmat (X a)) (proj (V a)))) -/ fun_prop
@[fun_prop] theorem continuous_Z (hX : Continuous X) (hV : Continuous V) (hW : Continuous W) : Continuous fun a => Z (X a) (V a) (W a) := by
  unfold Z; /-> ⊢ Continuous[inst✝, _] fun a => ⟪V a, (tmat (X a)) (W a)⟫ -/ fun_prop
@[fun_prop] theorem continuous_Zb : Continuous (Zb · a b) := by unfold Zb; /-> ⊢ Continuous fun x => Z x (rho a) (rho b) -/ fun_prop
@[fun_prop] theorem continuous_Gb : Continuous (Gb · a b) := by unfold Gb; /-> ⊢ Continuous fun x => ((fld x) (rho a)).fn b -/ fun_prop
@[fun_prop] theorem continuous_cav : Continuous (cav · e) := by unfold cav; /-> ⊢ Continuous fun x => Zb (update x e 0) e e -/ fun_prop
@[fun_prop] theorem continuous_Gk : Continuous (Gk · s t) := by unfold Gk; /-> ⊢ Continuous fun x => ⟪flow s, (gam x) (flow t)⟫ -/ fun_prop
end

namespace BM
variable {α : Type*} [MeasurableSpace α] {X : α → Env} (h : Measurable X)
include h
theorem of_env (f : Env → ℝ) (hf : Continuous f := by fun_prop) : BM fun a => f (X a) := (of_continuous hf).comp h
@[fun_prop] theorem Z : BM fun ω => Z (X ω) v w := of_env h (Mag.Z · v w)
@[fun_prop] theorem Zb : BM fun ω => Zb (X ω) a b := Z _ _ h
@[fun_prop] theorem fld : BM fun ω => fld (X ω) v e := of_env h (Mag.fld · v e)
@[fun_prop] theorem Gb : BM fun ω => Gb (X ω) a b := fld _ _ h
@[fun_prop] theorem tmat : BM fun ω => tmat (X ω) v e := of_env h (Mag.tmat · v e)
@[fun_prop] theorem norm_fld : BM fun ω => ‖Mag.fld (X ω) v‖ := of_env h (‖Mag.fld · v‖)
@[fun_prop] theorem norm_tmat : BM fun ω => ‖Mag.tmat (X ω) v‖ := of_env h (‖Mag.tmat · v‖)
@[fun_prop] theorem norm_row : BM fun ω => ‖row (X ω) v‖ := of_env h (‖row · v‖)
@[fun_prop] theorem norm_gam : BM fun ω => ‖gam (X ω) v‖ := of_env h (‖gam · v‖)
@[fun_prop] theorem inner_gam : BM fun ω => ⟪v, gam (X ω) w⟫ := of_env h (⟪v, gam · w⟫)
@[fun_prop] theorem row : BM fun ω => row (X ω) v e := of_env h (Mag.row · v e)
@[fun_prop] theorem gam : BM fun ω => gam (X ω) v e := of_env h (Mag.gam · v e)
@[fun_prop] theorem cav : BM fun ω => cav (X ω) e := of_env h (Mag.cav · e)
@[fun_prop] theorem Gk : BM fun ω => Gk (X ω) s t := inner_gam _ _ h
end BM
end Mag
end
end

section -- Core.Trace
/-! Mass transport, and the trace of a product of positive kernels. -/
noncomputable section
namespace Mag
open RealInnerProductSpace Filter Topology MeasureTheory Finset
variable {α ι : Type*}

/-- An invariant kernel. -/
def AutInv (k : Bond → Bond → α) : Prop := ∀ (g : Aut) a b, k (g.bond a) (g.bond b) = k a b

theorem exists_transport (a : Bond) : ∃ T : Bond ≃ Bond, ∀ f, ∃ g : Aut, g.bond f = a ∧ g.bond a = T f := by
  let g (f : Bond) : Aut := ⟨.swap f.2 a.2, a.1 - f.1 ∘ Equiv.swap f.2 a.2⟩
  refine ⟨Function.Involutive.toPerm (fun f => (g f).bond a) fun f => ?_, fun f => ⟨g f, ?_, rfl⟩⟩ <;>
    ext <;> simp [g, Aut.bond_apply, Aut.site_apply]

namespace AutInv
/-- Mass transport: a column is a rearrangement of the row. -/
theorem col {k : Bond → Bond → α} (h : AutInv k) (a : Bond) : ∃ T : Bond ≃ Bond, (k · a) = k a ∘ T :=
  (exists_transport a).imp fun T hT => funext fun f => by obtain ⟨g, h1, h2⟩ := hT f; rw [← h g, h1, h2]; /-> g : Aut;  h1 : g.bond f = a;  h2 : g.bond a = T f  ⊢ k a (T f) = (k a ∘ ⇑T) f -/ rfl
theorem row {k : Bond → Bond → α} (h : AutInv k) (a b : Bond) : ∃ T : Bond ≃ Bond, k b = k a ∘ T :=
  let ⟨g, hg⟩ := Aut.transitive b a; ⟨g.bond, funext fun f => hg ▸ (h g b f).symm⟩
variable [AddCommMonoid α] [TopologicalSpace α] {k : Bond → Bond → α} {a : Bond} {S : α}
theorem hasSum_col (h : AutInv k) : HasSum (k · a) S ↔ HasSum (k a) S := let ⟨T, hT⟩ := h.col a; hT ▸ T.hasSum_iff
theorem tsum_col (h : AutInv k) (a) : ∑' f, k f a = ∑' f, k a f := let ⟨T, hT⟩ := h.col a; hT ▸ T.tsum_eq _
theorem hasSum_row (h : AutInv k) (hs : HasSum (k a) S) (b) : HasSum (k b) S := let ⟨T, hT⟩ := h.row a b; hT ▸ T.hasSum_iff.2 hs
theorem tsum_row (h : AutInv k) (a b) : ∑' f, k b f = ∑' f, k a f := let ⟨T, hT⟩ := h.row a b; hT ▸ T.tsum_eq _
theorem lqLe_row {k : Bond → Bond → ℝ} {θ c} (h : AutInv k) (hs : LqLe (k a) θ c) (b) : LqLe (k b) θ c :=
  let ⟨T, hT⟩ := h.row a b; hT ▸ hs.comp_inj T.injective
theorem lqLe_col {k : Bond → Bond → ℝ} {θ c} (h : AutInv k) (hs : LqLe (k a) θ c) (b) : LqLe (k · b) θ c :=
  let ⟨T, hT⟩ := h.col b; hT ▸ (h.lqLe_row hs b).comp_inj T.injective
end AutInv

/-- Exchanging a sum and an integral, given a uniform ℓ¹ bound. -/
theorem hasSum_integral_of_lqLe [MeasurableSpace α] [Countable ι] {μ : Measure α} [IsFiniteMeasure μ] {f : ι → α → ℝ} {F B : α → ℝ}
    (h : ∀ a, HasSum (f · a) (F a)) (hb : ∀ a, LqLe (f · a) 1 (B a)) (hf : ∀ i, Measurable (f i) := by bm) (hB : Integrable B μ := by bm) :
    HasSum (fun i => ∫ a, f i a ∂μ) (∫ a, F a ∂μ) :=
  hasSum_integral_of_dominated_convergence (fun i a => |f i a|) (fun i => (hf i).aestronglyMeasurable) (fun _ => .of_forall fun _ => le_rfl)
    (.of_forall fun a => (h a).summable.abs) (hB.mono' (Measurable.tsum fun i => (hf i).abs).aestronglyMeasurable
      (.of_forall fun a => (hb a).abs.abs_tsum_le le_rfl)) (.of_forall h)
/-- The same, for terms dominated by a product of two square-summable fields. -/
theorem hasSum_integral_of_le [MeasurableSpace α] {μ : Measure α} [IsFiniteMeasure μ] {f : Bond → α → ℝ} {F : α → ℝ}
    (h : ∀ a, HasSum (f · a) (F a)) (C : α → ℝ) (V W : α → L2) (hb : ∀ a e, |f e a| ≤ |C a * (V a e * W a e)|)
    (hf : ∀ i, Measurable (f i) := by bm) (hB : Integrable (fun a => |C a| * (‖V a‖ * ‖W a‖)) μ := by bm) :
    HasSum (fun i => ∫ a, f i a ∂μ) (∫ a, F a ∂μ) :=
  hasSum_integral_of_lqLe h (fun a => ((((V a).lqLe.mul (W a).lqLe).const_mul (C a)).mono (hb a)).cast (by norm_num)) hf hB

def PosKer (k : ι → ι → ℝ) : Prop := ∀ (S : Finset ι) (c : ι → ℝ), 0 ≤ ∑ a ∈ S, ∑ b ∈ S, c a * k a b * c b

namespace PosKer
variable {A B : ι → ι → ℝ}
theorem of_bilin {V} [AddCommGroup V] [Module ℝ V] (F : V →ₗ[ℝ] V →ₗ[ℝ] ℝ) (h : ∀ v, 0 ≤ F v v) (v : ι → V) : PosKer fun a b => F (v a) (v b) :=
  fun S c => (h (∑ a ∈ S, c a • v a)).trans_eq (by rw [sum_comm]; /-> ⊢ (F (∑ a ∈ S, c a • v a)) (∑ a ∈ S, c a • v a) = ∑ y ∈ S, ∑ x ∈ S, c x * (fun a b => (F (v a)) (v b)) x y * c y -/ simp [mul_sum, mul_comm])
theorem add (h : PosKer A) (k : PosKer B) : PosKer fun a b => A a b + B a b := fun S c => by
  --> ⊢ 0 ≤ ∑ a ∈ S, ∑ b ∈ S, c a * (fun a b => A a b + B a b) a b * c b
  simpa only [mul_add, add_mul, sum_add_distrib] using add_nonneg (h S c) (k S c)
theorem swap (h : PosKer A) : PosKer fun a b => A b a := fun S c => (h S c).trans_eq (by rw [sum_comm]; congr! 2; /-> x✝¹ : ι;  a✝¹ : x✝¹ ∈ S;  x✝ : ι;  a✝ : x✝ ∈ S  ⊢ c x✝ * A x✝ x✝¹ * c x✝¹ = c x✝¹ * (fun a b => A b a) x✝¹ x✝ * c x✝ -/ ring)
theorem posSemidef (h : PosKer A) (hs : ∀ a b, A a b = A b a) : (Matrix.of A).PosSemidef := ⟨by ext; exact hs .., fun _ => h ..⟩
/-- Schur. -/
theorem mul (h : PosKer A) (hs : ∀ a b, A a b = A b a) (k : PosKer B) : PosKer fun a b => A a b * B a b := fun S c => by
  --> ⊢ 0 ≤ ∑ a ∈ S, ∑ b ∈ S, c a * (fun a b => A a b * B a b) a b * c b
  have := (((h.posSemidef hs).hadamard ((k.add k.swap).posSemidef fun _ _ => add_comm ..)).submatrix
    ((↑) : S → ι)).dotProduct_mulVec_nonneg (c ·)
  --> this : 0 ≤ (star fun x => c ↑x) ⬝ᵥ (((Matrix.of A).hadamard (Matrix.of fun a b => B a b + B b a)).submatrix Subtype.val Subtype.val).mulVec fun x => c ↑x
  rw [← nonneg_add_self_iff]; nth_rw 2 [sum_comm]
  --> ⊢ 0 ≤ … + ∑ y ∈ S, ∑ x ∈ S, c x * (fun a b => A a b * B a b) x y * c y
  refine this.trans_eq ?_
  --> ⊢ ((star fun x => c ↑x) ⬝ᵥ (((Matrix.of A).hadamard (Matrix.of fun a b => B a b + B b a)).submatrix Subtype.val Subtype.val).mulVec fun x => c ↑x) = …
  simp only [← sum_add_distrib, ← sum_coe_sort S, dotProduct, Matrix.mulVec, mul_sum]
  --> ⊢ ∑ x, ∑ i, star (fun x => c ↑x) x * (… Subtype.val Subtype.val x i * c ↑i) = ∑ x, ∑ x_1, (c ↑x * (A ↑x ↑x_1 * B ↑x ↑x_1) * c ↑x_1 + c ↑x_1 * (A ↑x_1 ↑x * B ↑x_1 ↑x) * c ↑x)
  congr! 2 with a _ b; simp [hs a b]; /-> a : ↥S;  a✝¹ : a ∈ univ;  b : ↥S;  a✝ : b ∈ univ  ⊢ c ↑a * (A ↑b ↑a * (B ↑a ↑b + B ↑b ↑a) * c ↑b) = c ↑a * (A ↑b ↑a * B ↑a ↑b) * c ↑b + c ↑b * (A ↑b ↑a * B ↑b ↑a) * c ↑a -/ ring

theorem tsum_nonneg {c : Site → ℝ} (hc : Summable c) (h : ∀ S : Finset Site, 0 ≤ ∑ s ∈ S, ∑ t ∈ S, c (t - s)) : 0 ≤ ∑' d, c d := by
  let r (n : ℕ) (d : Site) : ℝ := ∏ i, max (1 - |(d i : ℝ)| / n) 0
  have hr n d : ‖r n d * c d‖ ≤ ‖c d‖ := by
    rw [norm_mul, Real.norm_of_nonneg (by positivity)]
    --> ⊢ r n d * ‖c d‖ ≤ ‖c d‖
    exact mul_le_of_le_one_left (norm_nonneg _) (prod_le_one (by simp) fun i _ => by simp; /-> i : Fin 3;  x✝ : i ∈ univ  ⊢ 0 ≤ |↑(d i)| / ↑n -/ positivity)
  refine ge_of_tendsto (tendsto_tsum_of_dominated_convergence (𝓕 := atTop) hc.norm (fun d => ?_) (.of_forall hr))
    ((eventually_gt_atTop 0).mono fun n hn => ?_)
  --> d : Site  ⊢ Tendsto (fun x => r x d * c d) atTop (𝓝 (c d))
  · simpa using (tendsto_finset_prod univ fun i _ =>
      ((tendsto_const_div_atTop_nhds_zero_nat |(d i : ℝ)|).const_sub 1).max (tendsto_const_nhds (x := 0))).mul_const (c d)
  --> n : ℕ;  hn : 0 < n  ⊢ 0 ≤ ∑' (k : Site), r n k * c k
  let S : Finset Site := Fintype.piFinset fun _ => Ico 0 n
  have h1 s : HasSum (fun d => if s + d ∈ S then c d else 0) (∑ t ∈ S, c (t - s)) := (Equiv.subRight s).hasSum_iff.1 <| by
    --> s : Site
    --> ⊢ HasSum ((fun d => if s + d ∈ S then c d else 0) ∘ ⇑(Equiv.subRight s)) (∑ t ∈ S, c (t - s))
    simpa [Function.comp_def] using hasSum_sum_of_ne_finset_zero (s := S) (L := .unconditional _)
      (f := fun t => if t ∈ S then c (t - s) else 0) (by simp +contextual)
  have h2 d : #{s ∈ S | s + d ∈ S} = (∏ _ : Fin 3, n : ℝ) * r n d := by
    rw [show {s ∈ S | s + d ∈ S} = Fintype.piFinset fun i => Ico (max 0 (-d i)) (min n (n - d i)) by ext; simp [S]; /-> ⊢ ((∀ (a : Fin 3), 0 ≤ a✝ a ∧ a✝ a < ↑n) ∧ ∀ (a : Fin 3), 0 ≤ a✝ a + d a ∧ a✝ a + d a < ↑n) ↔ ∀ (a : Fin 3), (0 ≤ a✝ a ∧ -d a ≤ a✝ a) ∧ a✝ a < ↑n ∧ a✝ a < ↑n - d a -/ grind,
      Fintype.card_piFinset, Nat.cast_prod, ← prod_mul_distrib]
    --> ⊢ ∏ i, ↑(#(Ico (max 0 (-d i)) (min (↑n) (↑n - d i)))) = ∏ x, ↑n * max (1 - |↑(d x)| / ↑n) 0
    congr! 1 with i
    --> i : Fin 3;  a✝ : i ∈ univ
    --> ⊢ ↑(#(Ico (max 0 (-d i)) (min (↑n) (↑n - d i)))) = ↑n * max (1 - |↑(d i)| / ↑n) 0
    rw [mul_max_of_nonneg _ _ n.cast_nonneg, mul_sub, mul_div_cancel₀ _ (by positivity), Int.card_Ico]; norm_cast; /-> ⊢ ↑(min (↑n) (↑n - d i) - max 0 (-d i)).toNat = max (↑(n * 1) - |d i|) ↑(n * 0) -/ grind
  --> h2 : ∀ (d : Site), ↑(#({s ∈ S | s + d ∈ S})) = (∏ x, ↑n) * r n d
  have := (h S).trans_eq (hasSum_sum fun s _ => h1 s).tsum_eq.symm
  --> this : 0 ≤ ∑' (b : Site), ∑ i ∈ S, if i + b ∈ S then c b else 0
  simp only [← sum_filter, sum_const, nsmul_eq_mul, h2, mul_assoc, tsum_mul_left] at this
  --> this : 0 ≤ (∏ x, ↑n) * ∑' (x : Site), r n x * c x
  exact nonneg_of_mul_nonneg_right this (by positivity)

/-- With `PosKer.mul`, this is tr(AB) ≥ 0. -/
theorem hasSum_nonneg {k : Bond → Bond → ℝ} {a T} (h : PosKer k) (hi : AutInv k) (hs : HasSum (k a) T) : 0 ≤ T := by
  have h1 := (hasSum_sum (s := univ) fun i _ => hi.hasSum_row hs (0, i)).prod_fiberwise fun _ => hasSum_fintype _
  --> h1 : HasSum (fun x => ∑ b, ∑ i, k (0, i) (x, b)) (∑ i, T)
  have := tsum_nonneg h1.summable fun S => (h (S ×ˢ univ) 1).trans_eq <| by
    --> S : Finset Site
    --> ⊢ ∑ a ∈ S ×ˢ univ, ∑ b ∈ S ×ˢ univ, 1 a * k a b * 1 b = ∑ s ∈ S, ∑ t ∈ S, ∑ b, ∑ i, k (0, i) (t - s, b)
    simp only [sum_product]; congr! 1 with s; rw [sum_comm]; congr! 1; rw [sum_comm]; /-> s : Site;  a✝¹ : s ∈ S;  x✝ : Site;  a✝ : x✝ ∈ S  ⊢ ∑ y, ∑ x, 1 (s, x) * k (s, x) (x✝, y) * 1 (x✝, y) = ∑ b, ∑ i, k (0, i) (x✝ - s, b) -/ simp [← hi (shift s) (0, _)]
  --> this : 0 ≤ ∑' (d : Site), ∑ b, ∑ i, k (0, i) (d, b)
  simpa [h1.tsum_eq] using this
end PosKer
end Mag
end
end

section -- Core.Label
/-! Labels, deterministic sup bounds, and the class `Law`. -/
noncomputable section
namespace Mag
open RealInnerProductSpace MeasureTheory Numerics Function

theorem mN_pos : 0 < mN := Nat.succ_pos _
instance mN_neZero : NeZero mN := ⟨mN_pos.ne'⟩
theorem mX_anti : Antitone mX := antitone_nat_of_succ_le fun j => by rw [mX]; /-> ⊢ min (if j + 1 = 0 then 0.49 else mX (j + 1 - 1)) (max (-0.49) (mRawX (j + 1))) ≤ mX j -/ exact min_le_left ..
theorem mX_le (j : ℕ) : mX j ≤ mHi := le_max_of_le_right (mX_anti j.zero_le)
theorem le_mX {j : ℕ} (h : j < mN) : mLo ≤ mX j := min_le_of_right_le (mX_anti (Nat.le_of_lt_succ h))
theorem mHi_nonneg : 0 ≤ mHi := le_max_left ..
theorem mLo_nonpos : mLo ≤ 0 := min_le_left ..
theorem mHi_le : mHi ≤ 0.49 := max_le (by norm_num) (mX_mem _).2
theorem le_mLo : -0.49 ≤ mLo := le_min (by norm_num) (mX_mem _).1
def hiVal : Val := ⟨mHi, by linarith [mHi_nonneg], mHi_le⟩
def loVal : Val := ⟨mLo, le_mLo, by linarith [mLo_nonpos]⟩
theorem sum_exp_mLogNu : 0 < ∑ i ∈ .range mN, Real.exp (mLogNu i) := Finset.sum_pos (fun _ _ => Real.exp_pos _) (by simp [mN])
theorem mNu_pos (j : ℕ) : 0 < mNu j := div_pos (Real.exp_pos _) sum_exp_mLogNu
theorem sum_range_mNu : ∑ j ∈ .range mN, mNu j = 1 := by simp only [mNu, ← Finset.sum_div, div_self sum_exp_mLogNu.ne']
theorem sum_mNu : ∑ j : Label, mNu j = 1 := by rw [← sum_range_mNu, Finset.sum_range]
theorem kap_mX (j : ℕ) : kap (mX j) = mK j := rfl
theorem mK_pos (j : ℕ) : 0 < mK j := kap_pos ⟨_, mX_mem j⟩
theorem mK_mono : Monotone mK := fun i j h => kap_anti (y := ⟨_, mX_mem j⟩) (z := ⟨_, mX_mem i⟩) (mX_anti h)

section
variable (ω : Ω) (e : Bond) (j : Label) (x : Env)
@[simp] theorem coe_xval : (xval j : ℝ) = mX j := rfl
theorem coe_env : (env ω e : ℝ) = mX (ω e) := rfl
theorem env_update : env (update ω e j) = update (env ω) e (xval j) := comp_update xval ω e j
theorem env_comp (T : Bond → Bond) : env (ω ∘ T) = env ω ∘ T := rfl
@[simp] theorem cut_env_update : cut (env (update ω e j)) e = cut (env ω) e := by simp [env_update, cut]
@[simp] theorem cav_env_update : cav (env (update ω e j)) e = cav (env ω) e := by simp [env_update]
@[fun_prop] theorem continuous_env : Continuous env := by unfold env; /-> ⊢ Continuous fun ω e => xval (ω e) -/ fun_prop
@[fun_prop] theorem measurable_env : Measurable env := continuous_env.measurable
@[fun_prop] theorem BM.label {α} [MeasurableSpace α] {X : α → Label} (f : Label → ℝ) (h : Measurable X) : BM fun a => f (X a) :=
  (BM.of_finite f).comp h
@[fun_prop] theorem BM.mX {α} [MeasurableSpace α] {X : α → Label} (h : Measurable X) : BM fun a => mX (X a) := .label (Numerics.mX ·) h
theorem cav_pos' (j : ℕ) : 0 < 1 - mX j * cav x e := cav_pos x e ⟨_, mX_mem j⟩
theorem cpi_term_pos (j : ℕ) : 0 < mNu j / √(1 - mX j * cav x e) := div_pos (mNu_pos j) (Real.sqrt_pos.2 (cav_pos' e x j))
theorem cpi_denom_pos : 0 < ∑ j : Label, mNu j / √(1 - mX j * cav x e) := Finset.sum_pos (fun _ _ => cpi_term_pos ..) Finset.univ_nonempty
theorem cpi_pos : 0 < cpi (cav x e) j := div_pos (cpi_term_pos ..) (cpi_denom_pos ..)
theorem sum_cpi : ∑ j, cpi (cav x e) j = 1 := by simp only [cpi, ← Finset.sum_div, div_self (cpi_denom_pos e x).ne']
@[fun_prop] theorem continuous_cpi : Continuous fun x => cpi (cav x e) j :=
  have h (j) : Continuous fun x => mNu j / √(1 - mX j * cav x e) := .div (by fun_prop) (by fun_prop) fun x => (Real.sqrt_pos.2 (cav_pos' e x j)).ne'
  (h j).div (continuous_finset_sum _ fun _ _ => h _) fun x => (cpi_denom_pos e x).ne'
@[fun_prop] theorem BM.cpi {α} [MeasurableSpace α] {X : α → Env} (h : Measurable X) : BM fun a => cpi (Mag.cav (X a) e) j :=
  .of_env h _ (continuous_cpi e j)
end

/-- All values lie in [mLo, mHi], which contains 0 and the labels. -/
def InRange (x : Env) : Prop := ∀ e, mLo ≤ x e ∧ x e ≤ mHi
theorem inRange_env (ω : Ω) : InRange (env ω) := fun e => ⟨le_mX (ω e).2, mX_le _⟩
theorem Zb_const (y : Val) (e) : Zb (fun _ => y) e e = 2 * y / ((1 - 2 * y) * (1 + y)) := by
  have := Val.add_pos y; have := Val.sub_pos y; rw [Zb, Z_const, norm_proj_rho_sq, norm_rho_sq]; /-> this✝ : 0 < 1 + ↑y;  this : 0 < 1 - 2 * ↑y  ⊢ ↑y / (1 - 2 * ↑y) * (4 / 3) + ↑y / (1 + ↑y) * (2 - 4 / 3) = 2 * ↑y / ((1 - 2 * ↑y) * (1 + ↑y)) -/ grind
theorem cav_const (y : Val) (e) : cav (fun _ => y) e = 2 * y / (1 - y) := by
  have := mul_pos (Val.sub_pos y) (Val.add_pos y); have := Val.sub_pos y; have := cav_eq (fun _ => y) e; rw [Zb_const] at this; /-> this✝¹ : 0 < (1 - 2 * ↑y) * (1 + ↑y);  this✝ : 0 < 1 - 2 * ↑y;  this : cav (fun x => y) e = (1 - ↑y * cav (fun x => y) e) * (2 * ↑y / ((1 - 2 * ↑y) * (1 + ↑y))) -/ grind only
theorem cav_mono {x x' : Env} (h : x ≤ x') (e) : cav x e ≤ cav x' e := Z_mono (update_le_update_iff.2 ⟨le_rfl, fun e _ => h e⟩)
namespace InRange
variable {x : Env} (h : InRange x) (v : L2) (e : Bond)
include h
theorem cut : InRange (cut x e) := fun f => by by_cases k : f = e <;> simp [k, h f, mHi_nonneg, mLo_nonpos]
theorem le_hi : x ≤ fun _ => hiVal := fun e => (h e).2
theorem lo_le : (fun _ => loVal) ≤ x := fun e => (h e).1
theorem Z_le : Z x v v ≤ mHi / (1 - 2 * mHi) * ‖proj v‖ ^ 2 + mHi / (1 + mHi) * (‖v‖ ^ 2 - ‖proj v‖ ^ 2) := (Z_mono h.le_hi).trans_eq (Z_const ..)
theorem le_Z : mLo / (1 - 2 * mLo) * ‖proj v‖ ^ 2 + mLo / (1 + mLo) * (‖v‖ ^ 2 - ‖proj v‖ ^ 2) ≤ Z x v v := (Z_const v loVal).ge.trans (Z_mono h.lo_le)
theorem Zb_le : Zb x e e ≤ 2 * mHi / ((1 - 2 * mHi) * (1 + mHi)) := (Z_mono h.le_hi).trans_eq (Zb_const ..)
theorem le_Zb : 2 * mLo / ((1 - 2 * mLo) * (1 + mLo)) ≤ Zb x e e := (Zb_const loVal e).ge.trans (Z_mono h.lo_le)
theorem cav_le : cav x e ≤ 2 * mHi / (1 - mHi) := (cav_mono h.le_hi e).trans_eq (cav_const ..)
theorem le_cav : 2 * mLo / (1 - mLo) ≤ cav x e := (cav_const loVal e).ge.trans (cav_mono h.lo_le e)
end InRange

/-- An invariant law of the labels, with its conditional laws. -/
class Law where
  Pr : Measure Ω
  prob : IsProbabilityMeasure Pr
  inv (g : Aut) : MeasurePreserving (· ∘ g.bond) Pr Pr
  cp : Bond → Ω → Label → ℝ
  cp_meas : ∀ e j, Measurable (cp e · j)
  cp_nonneg : ∀ e ω j, 0 ≤ cp e ω j
  sum_cp : ∀ e ω, ∑ j, cp e ω j = 1
  cp_update : ∀ e ω j, cp e (update ω e j) = cp e ω
  cp_aut : ∀ (g : Aut) e ω, cp e (ω ∘ g.bond) = cp (g.bond e) ω
  dlr : ∀ e {F : Ω → ℝ}, BM F → ∫ ω, F ω ∂Pr = ∫ ω, ∑ j, cp e ω j * F (update ω e j) ∂Pr
export Law (Pr cp cp_nonneg sum_cp cp_update cp_aut dlr)
attribute [instance] Law.prob
attribute [simp] Law.cp_update Law.sum_cp

variable [Law] (g : Aut) (e : Bond) (ω : Ω) (j : Label)
def dlrErr : ℝ := ∑ j, |cp e ω j - cpi (cav (env ω) e) j|

theorem cp_le_one : cp e ω j ≤ 1 := sum_cp e ω ▸ Finset.single_le_sum (fun j _ => cp_nonneg e ω j) (Finset.mem_univ j)
@[fun_prop] theorem BM.cp : BM (cp e · j) := ⟨Law.cp_meas e j, 1, fun ω => (abs_of_nonneg (cp_nonneg ..)).trans_le (cp_le_one ..)⟩
@[fun_prop] theorem BM.dlrErr : BM (dlrErr e) := by unfold Mag.dlrErr; /-> ⊢ BM fun ω => ∑ j, |Mag.cp e ω j - Mag.cpi (Mag.cav (env ω) e) j| -/ bm
theorem dlrErr_nonneg : 0 ≤ dlrErr e ω := by unfold dlrErr; /-> ⊢ 0 ≤ ∑ j, |cp e ω j - cpi (cav (env ω) e) j| -/ positivity
theorem dlrErr_le : dlrErr e ω ≤ 2 := (Finset.sum_le_sum fun j _ => abs_sub ..).trans <| by
  --> ⊢ ∑ i, (|cp e ω i| + |cpi (cav (env ω) e) i|) ≤ 2
  norm_num [abs_of_nonneg (cp_nonneg ..), abs_of_pos (cpi_pos ..), Finset.sum_add_distrib, sum_cpi]
@[simp] theorem dlrErr_update : dlrErr e (update ω e j) = dlrErr e ω := by simp [dlrErr]
theorem dlrErr_aut : dlrErr e (ω ∘ g.bond) = dlrErr (g.bond e) ω := by simp only [dlrErr, cp_aut, env_comp, cav_aut]
theorem integral_aut (F : Ω → ℝ) : ∫ ω, F (ω ∘ g.bond) ∂Pr = ∫ ω, F ω ∂Pr :=
  MeasurePreserving.integral_comp' (f := .arrowCongr' g.bond.symm (.refl _)) (Law.inv g) F
/-- So `AutInv.hasSum_col` is mass transport for expectations. -/
theorem autInv_integral {F : Ω → Bond → Bond → ℝ} (h : ∀ (g : Aut) ω a b, F (ω ∘ g.bond) a b = F ω (g.bond a) (g.bond b)) :
    AutInv fun a b => ∫ ω, F ω a b ∂Pr := fun g a b => by simp only [← h, integral_aut g (F · a b)]
theorem integral_bond {F : Ω → Bond → ℝ} (h : ∀ (g : Aut) ω a, F (ω ∘ g.bond) a = F ω (g.bond a)) (a b) :
    ∫ ω, F ω a ∂Pr = ∫ ω, F ω b ∂Pr := by obtain ⟨g, rfl⟩ := Aut.transitive a b; /-> g : Aut  ⊢ ∫ (ω : Ω), F ω a ∂Pr = ∫ (ω : Ω), F ω (g.bond a) ∂Pr -/ simp only [← h, integral_aut g (F · a)]
theorem NormLe.bond {F : Ω → Bond → ℝ} {a w c} (k : LpLe Pr (F · a) w c) (h : ∀ (g : Aut) ω a, F (ω ∘ g.bond) a = F ω (g.bond a)) (b) :
    LpLe Pr (F · b) w c := by obtain ⟨g, rfl⟩ := Aut.transitive a b; /-> g : Aut  ⊢ LpLe Pr (fun x => F x (g.bond a)) w c -/ simpa only [h] using k.comp_mp (Law.inv g)
end Mag
end
end

section -- Core.Iso
/-! All symmetries of the lattice, which act on bond fields with signs, and the exact Gibbs law. -/
noncomputable section
namespace Mag
open RealInnerProductSpace MeasureTheory Function

/-- A permutation of the axes, then reflections, then a translation. -/
structure Iso where
  dir : Equiv.Perm (Fin 3)
  neg : Fin 3 → ℤˣ
  t : Site
/-- Twice the midpoint. -/
def mid2 (e : Bond) : Site := e.1 + tip e
theorem mid2_apply (e i) : mid2 e i = 2 * e.1 i + if i = e.2 then 1 else 0 := by simp [mid2, tip, unit, Pi.single_apply]; /-> ⊢ e.1 i + (e.1 i + if i = e.2 then 1 else 0) = 2 * e.1 i + if i = e.2 then 1 else 0 -/ ring
theorem mid2_inj : Injective mid2 := fun a b h => by
  --> ⊢ a = b
  simp only [funext_iff, mid2_apply] at h
  --> h : ∀ (x : Fin 3), (2 * a.1 x + if x = a.2 then 1 else 0) = 2 * b.1 x + if x = b.2 then 1 else 0
  exact Prod.ext (funext fun i => by have := h i; omega) (by have := h a.2; /-> this : (2 * a.1 a.2 + if a.2 = a.2 then 1 else 0) = 2 * b.1 a.2 + if a.2 = b.2 then 1 else 0  ⊢ a.2 = b.2 -/ grind)

namespace Iso
variable (g h : Iso) (s t : Site) (i : Fin 3) (a b e : Bond) (v w : L2) (x : Env)
def site : Site ≃ Site := (Equiv.arrowCongr g.dir (.refl ℤ)).trans ((Equiv.piCongrRight fun i => (g.neg i).mulLeft).trans (.addRight g.t))
def bond : Bond ≃ Bond := (g.site.prodCongr g.dir).trans (.prodCongrLeft fun i => .subRight (if g.neg i = 1 then 0 else unit i))
def sgn : ℝ := g.neg (g.dir e.2)
theorem site_apply : g.site s i = g.neg i * s (g.dir.symm i) + g.t i := rfl
theorem bond_apply : g.bond e = (g.site e.1 - if g.neg (g.dir e.2) = 1 then 0 else unit (g.dir e.2), g.dir e.2) := rfl
@[simp] theorem site_zero : g.site 0 = g.t := by ext; simp [site_apply]
theorem ends : g.sgn e = 1 ∧ (g.bond e).1 = g.site e.1 ∧ tip (g.bond e) = g.site (tip e) ∨
    g.sgn e = -1 ∧ (g.bond e).1 = g.site (tip e) ∧ tip (g.bond e) = g.site e.1 := by
  refine (Int.units_eq_one_or (g.neg (g.dir e.2))).imp ?_ ?_ <;> intro h <;>
    simp [sgn, bond_apply, h, tip] <;> ext i <;> by_cases k : i = g.dir e.2 <;> simp [site_apply, unit, Equiv.symm_apply_eq, h, k] <;> ring
@[simp] theorem sgn_mul_self : g.sgn e * g.sgn e = 1 := by obtain h | h := g.ends e <;> simp [h]
@[simp] theorem sgn_sq : g.sgn e ^ 2 = 1 := by simp [sq]
@[simp] theorem abs_sgn : |g.sgn e| = 1 := by obtain h | h := g.ends e <;> simp [h]
theorem mid2_bond : mid2 (g.bond e) = g.site (mid2 e) + g.t := by obtain h | h := g.ends e <;> ext <;> simp [h, mid2, site_apply] <;> ring
theorem grad_bond (f) : grad f (g.bond e) = g.sgn e * grad (f ∘ g.site) e := by obtain h | h := g.ends e <;> simp [h, grad]

def comp : Iso := ⟨h.dir.trans g.dir, g.neg * h.neg ∘ g.dir.symm, g.site h.t⟩
def symm : Iso := ⟨g.dir.symm, g.neg ∘ g.dir, fun i => -g.neg (g.dir i) * g.t (g.dir i)⟩
def ofAut (g : Aut) : Iso := ⟨g.dir, 1, g.t⟩
@[simp] theorem comp_site : (g.comp h).site s = g.site (h.site s) := by ext; simp [site_apply, comp]; /-> x✝ : Fin 3  ⊢ ↑(g.neg x✝) * ↑(h.neg ((Equiv.symm g.dir) x✝)) * s ((Equiv.symm h.dir) ((Equiv.symm g.dir) x✝)) + (↑(g.neg x✝) * h.t ((Equiv.symm g.dir) x✝) + g.t x✝) = ↑(g.neg x✝) * (↑(h.neg ((Equiv.symm g.dir) x✝)) * s ((Equiv.symm h.dir) ((Equiv.symm g.dir) x✝)) + h.t ((Equiv.symm g.dir) x✝)) + g.t x✝ -/ ring
@[simp] theorem comp_bond : (g.comp h).bond e = g.bond (h.bond e) := mid2_inj (by ext; simp [mid2_bond, site_apply, comp]; /-> x✝ : Fin 3  ⊢ ↑(g.neg x✝) * ↑(h.neg ((Equiv.symm g.dir) x✝)) * mid2 e ((Equiv.symm h.dir) ((Equiv.symm g.dir) x✝)) + (↑(g.neg x✝) * h.t ((Equiv.symm g.dir) x✝) + g.t x✝) + (↑(g.neg x✝) * h.t ((Equiv.symm g.dir) x✝) + g.t x✝) = ↑(g.neg x✝) * (↑(h.neg ((Equiv.symm g.dir) x✝)) * mid2 e ((Equiv.symm h.dir) ((Equiv.symm g.dir) x✝)) + h.t ((Equiv.symm g.dir) x✝) + h.t ((Equiv.symm g.dir) x✝)) + g.t x✝ + g.t x✝ -/ ring)
@[simp] theorem symm_site : g.symm.site = g.site.symm := Equiv.ext fun _ => g.site.eq_symm_apply.2 (by ext; /-> x✝ : Fin 3  ⊢ g.site (g.symm.site x✝¹) x✝ = x✝¹ x✝ -/ simp [site_apply, symm, mul_add, ← mul_assoc])
@[simp] theorem symm_bond : g.symm.bond = g.bond.symm :=
  Equiv.ext fun _ => g.bond.eq_symm_apply.2 (mid2_inj (by ext; /-> x✝ : Fin 3  ⊢ mid2 (g.bond (g.symm.bond x✝¹)) x✝ = mid2 x✝¹ x✝ -/ simp [mid2_bond, site_apply, symm, mul_add, ← mul_assoc]))
@[simp] theorem ofAut_site (g) : (ofAut g).site = g.site := by ext; /-> x✝¹ : Site;  x✝ : Fin 3  ⊢ (ofAut g).site x✝¹ x✝ = g.site x✝¹ x✝ -/ simp [site_apply, ofAut, g.site_apply]
@[simp] theorem ofAut_bond (g) : (ofAut g).bond = g.bond := by ext1; rw [bond_apply, ofAut_site]; /-> x✝ : Bond  ⊢ (g.site x✝.1 - if (ofAut g).neg ((ofAut g).dir x✝.2) = 1 then 0 else unit ((ofAut g).dir x✝.2), (ofAut g).dir x✝.2) = g.bond x✝ -/ simp [ofAut, g.bond_apply]

@[irreducible] def pull : L2 →L[ℝ] L2 := (L2.exists_op (m := g.sgn) ⟨.of_discrete, 1, by simp⟩ g.bond).choose
@[simp] theorem pull_apply : g.pull v e = g.sgn e * v (g.bond e) := by rw [pull]; generalize_proofs h; /-> h : ∃ M, ∀ (v : L2) (e : Bond), (M v).fn e = g.sgn e * v.fn (g.bond e)  ⊢ (h.choose v).fn e = g.sgn e * v.fn (g.bond e) -/ exact h.choose_spec ..
@[simp] theorem inner_pull : ⟪g.pull v, g.pull w⟫ = ⟪v, w⟫ := by
  simpa [L2.inner_eq, mul_mul_mul_comm (g.sgn _) (v _)] using g.bond.tsum_eq fun e => v e * w e
@[simp] theorem norm_pull : ‖g.pull v‖ = ‖v‖ := by simp only [norm_eq_sqrt_real_inner, inner_pull]
theorem apply_bond : v (g.bond e) = g.sgn e * g.pull v e := by simp [← mul_assoc]
theorem pull_del : g.pull (del (g.bond e)) = g.sgn e • del e := by ext; /-> ⊢ (g.pull (del (g.bond e))).fn e✝ = (g.sgn e • del e).fn e✝ -/ simp +contextual
theorem pull_dsite : g.pull (dsite (g.site s)) = dsite s := by ext; /-> e✝ : Bond  ⊢ (g.pull (dsite (g.site s))).fn e✝ = (dsite s).fn e✝ -/ simp [dsite_apply, grad_bond, ← mul_assoc, comp_def]
theorem dvg_pull : dvg (g.pull v) s = dvg v (g.site s) := by rw [← inner_dsite, ← g.pull_dsite, inner_pull, inner_dsite]
theorem pull_mem {v : L2} (hv : v ∈ Grads) : g.pull v ∈ Grads :=
  Grads.map_mem hv _ (g.site.surjective.forall.2 fun s => by rw [pull_dsite]; exact dsite_mem s)
theorem pull_proj : g.pull (proj v) = proj (g.pull v) := Grads.ext (pull_mem g (proj_mem v)) (proj_mem _) (by simp [dvg_pull])
theorem pull_flow : g.pull (flow (g.site s)) = flow s := Grads.ext (pull_mem g (flow_mem _)) (flow_mem _) (by simp [dvg_pull])
theorem pull_rhoOp : g.pull (rhoOp v) = rhoOp (g.pull v) := by simp only [rhoOp_apply, map_sub, map_smul, pull_proj]
theorem pull_rho : g.pull (rho (g.bond a)) = g.sgn a • rho a := by simp only [rho, pull_rhoOp, pull_del, map_smul]
theorem pull_fld : g.pull (fld x v) = fld (x ∘ g.bond) (g.pull v) := .symm <| fld_unique <| by
  --> ⊢ g.pull ((fld x) v) = g.pull v + rhoOp ((xOp (x ∘ ⇑g.bond)) (g.pull ((fld x) v)))
  nth_rw 1 [fld_eq]; rw [map_add, row, pull_rhoOp]; congr 2; ext; /-> e✝ : Bond  ⊢ (g.pull ((tmat x) v)).fn e✝ = ((xOp (x ∘ ⇑g.bond)) (g.pull ((fld x) v))).fn e✝ -/ simp [tmat_apply, mul_left_comm]
theorem pull_tmat : g.pull (tmat x v) = tmat (x ∘ g.bond) (g.pull v) := by ext; /-> e✝ : Bond  ⊢ (g.pull ((tmat x) v)).fn e✝ = ((tmat (x ∘ ⇑g.bond)) (g.pull v)).fn e✝ -/ simp [tmat_apply, ← pull_fld, mul_left_comm]
theorem pull_row : g.pull (row x v) = row (x ∘ g.bond) (g.pull v) := by simp only [row, pull_tmat, pull_rhoOp]
theorem pull_gam : g.pull (gam x v) = gam (x ∘ g.bond) (g.pull v) := by simp [gam_eq, pull_proj, pull_tmat]
theorem Z_pull : Z (x ∘ g.bond) (g.pull v) (g.pull w) = Z x v w := by simp [Z, ← pull_tmat]

theorem flow_eq : flow (g.site s) (g.bond e) = g.sgn e * flow s e := by rw [apply_bond, pull_flow]
theorem rho_eq : rho (g.bond a) (g.bond b) = g.sgn a * g.sgn b * rho a b := by rw [apply_bond, pull_rho, L2.smul_apply]; /-> ⊢ g.sgn b * (g.sgn a * (rho a).fn b) = g.sgn a * g.sgn b * (rho a).fn b -/ ring
theorem Gb_eq : Gb x (g.bond a) (g.bond b) = g.sgn a * g.sgn b * Gb (x ∘ g.bond) a b := by
  rw [Gb, apply_bond, pull_fld, pull_rho, map_smul, L2.smul_apply, Gb]; /-> ⊢ g.sgn b * (g.sgn a * ((fld (x ∘ ⇑g.bond)) (rho a)).fn b) = g.sgn a * g.sgn b * ((fld (x ∘ ⇑g.bond)) (rho a)).fn b -/ ring
theorem Zb_eq : Zb x (g.bond a) (g.bond b) = g.sgn a * g.sgn b * Zb (x ∘ g.bond) a b := by
  simpa [Mag.Gb_eq, rho_eq, mul_add] using g.Gb_eq a b x
theorem cav_eq : cav x (g.bond e) = cav (x ∘ g.bond) e := by simp [cav, Zb_eq, update_comp_equiv]
theorem kerK_eq : kerK (g.bond a) (g.bond b) = g.sgn a * g.sgn b * kerK a b := by
  rw [kerK, ← g.site.tsum_eq, kerK, ← tsum_mul_left]; simp only [flow_eq]; congr! 2; /-> x✝ : Site  ⊢ g.sgn a * (flow x✝).fn a * (g.sgn b * (flow x✝).fn b) = g.sgn a * g.sgn b * ((flow x✝).fn a * (flow x✝).fn b) -/ ring
theorem kerW_eq {w : Site → ℝ} (h : ∀ (σ : Equiv.Perm (Fin 3)) s, w (s ∘ σ) = w s) (k : ∀ s, w (fun i => |s i|) = w s) :
    kerW w (g.bond a) (g.bond b) = g.sgn a * g.sgn b * kerW w a b := by
  have e s t : w (g.site s - g.site t) = w (s - t) := by
    rw [← k, ← k (s - t), ← h g.dir]; /-> ⊢ w ((fun i => |(g.site s - g.site t) i|) ∘ ⇑g.dir) = w fun i => |(s - t) i| -/ simp [comp_def, site_apply, ← mul_sub, Int.isUnit_iff_abs_eq.1]
  simp only [kerW, grad_bond]; simp only [grad, Function.comp, e]; /-> ⊢ g.sgn a * (g.sgn b * (w (tip a - tip b) - w (tip a - b.1)) - g.sgn b * (w (a.1 - tip b) - w (a.1 - b.1))) = g.sgn a * g.sgn b * (w (tip a - tip b) - w (tip a - b.1) - (w (a.1 - tip b) - w (a.1 - b.1))) -/ ring
end Iso

class Exact [Law] : Prop where
  cp_eq (e ω) : cp e ω = cpi (cav (env ω) e)
  inv (g : Iso) : MeasurePreserving (· ∘ g.bond) Pr Pr

variable [Law] [Exact]
theorem Exact.dlr (e) {F : Ω → ℝ} (h : BM F) : ∫ ω, F ω ∂Pr = ∫ ω, ∑ j, cpi (cav (env ω) e) j * F (update ω e j) ∂Pr := by
  simp only [Mag.dlr e h, cp_eq]
theorem integral_iso (g : Iso) (F : Ω → ℝ) : ∫ ω, F (ω ∘ g.bond) ∂Pr = ∫ ω, F ω ∂Pr :=
  (Exact.inv g).integral_comp' (f := .arrowCongr' g.bond.symm (.refl _)) F
end Mag
end
end

section -- Apr.Defs
/-! Keys, and estimators. -/
noncomputable section
namespace Mag.Apr
open MeasureTheory Numerics Chance

def site (k : ℕ) : Site := fun c => zCo k c
def bond (k : ℕ) : Bond := (site k, .ofNat 3 (k % 4))
def vec (k : ℕ) : L2 := if k % 4 = 3 then flow (site k) else rho (bond k)
/-- The key of a bond. -/
def Key (k : ℕ) : Prop := k < 2 ^ 62 ∧ k % 4 < 3
theorem key_co {k} (h : k < 2 ^ 62) : k = zKey (zCo k 0) (zCo k 1) (zCo k 2) (k % 4) := by simp [zKey, zCo]; /-> ⊢ k = k % 4 + 4 * (k / 4 % 1048576) + 4194304 * (k / 4194304 % 1048576) + 4398046511104 * (k / 4398046511104 % 1048576) -/ omega
theorem Key.inj {k l} (hk : Key k) (hl : Key l) (h : bond k = bond l) : k = l := by
  simp [bond, site, funext_iff, Fin.forall_fin_succ, Fin.ext_iff] at h
  --> h : (zCo k 0 = zCo l 0 ∧ zCo k 1 = zCo l 1 ∧ zCo k 2 = zCo l 2) ∧ k % 4 % 3 = l % 4 % 3
  have := hk.2; have := hl.2; rw [key_co hk.1, key_co hl.1]; /-> this✝ : k % 4 < 3;  this : l % 4 < 3  ⊢ zKey (zCo k 0) (zCo k 1) (zCo k 2) (k % 4) = zKey (zCo l 0) (zCo l 1) (zCo l 2) (l % 4) -/ congr 1 <;> omega

/-- L / 2³² lies in [0, 1], and its mean is at least x. -/
structure Maj (L : Draw → ℕ) (x : ℝ) : Prop where
  meas : Measurable L
  cap : ∀ d, L d ≤ 2 ^ 32
  le : 2 ^ 32 * x ≤ ∫ d, (L d : ℝ) ∂law

theorem up_spec (x : ℝ) (n k : ℕ) : min x n ≤ (zUp x n k : ℝ) ∧ zUp x n k ≤ n := by
  fun_induction zUp; /-> ⊢ min x ↑n✝ ≤ ↑n✝ ∧ n✝ ≤ n✝ -/ simp
  --> h✝ : ¬k✝ = 0
  --> ih1✝ : min x ↑(if h : x ≤ ↑(n✝ - k✝) then n✝ - k✝ else n✝) ≤ ↑(zUp x (if h : x ≤ ↑(n✝ - k✝) then n✝ - k✝ else n✝) (k✝ / 2)) ∧ zUp x (if h : x ≤ ↑(n✝ - k✝) then n✝ - k✝ else n✝) (k✝ / 2) ≤ if h : x ≤ ↑(n✝ - k✝) then n✝ - k✝ else n✝
  --> ⊢ min x ↑n✝ ≤ ↑(zUp x (if x ≤ ↑(n✝ - k✝) then n✝ - k✝ else n✝) (k✝ / 2)) ∧ zUp x (if x ≤ ↑(n✝ - k✝) then n✝ - k✝ else n✝) (k✝ / 2) ≤ n✝
  split_ifs at * with h <;> simp_all; /-> h : x ≤ ↑(n✝ - k✝);  ih1✝ : x ≤ ↑(zUp x (n✝ - k✝) (k✝ / 2)) ∧ zUp x (n✝ - k✝) (k✝ / 2) ≤ n✝ - k✝  ⊢ zUp x (n✝ - k✝) (k✝ / 2) ≤ n✝ -/ omega
theorem le_ceil (x : ℝ) (n : ℕ) : min x n ≤ (zCeil x n : ℝ) := (up_spec ..).1
theorem ceil_le (x n) : zCeil x n ≤ n := (up_spec ..).2
end Apr
end Mag
end
end

section -- Apr.Mark
/-! Domination of the labels by independent tilted marks. Run heat-bath updates from ω ~ Pr at the times n = 2⁶³-1, ..., 0,
of `bond (n % 2⁶²)` if that is a `Key`. The quantile lies in part r n % 256 (of 256) of the atom t n. -/
noncomputable section
namespace Mag.Apr
open MeasureTheory Numerics Chance Finset Function

def Fits (t j : ℕ) : Prop := t ≤ 2 * j + 1 ∧ 2 * j ≤ t + 1
def In (w j : ℕ) : Prop := w % 8 ≤ j ∧ j + w / 8 % 8 ≤ mLast
/-- ω is the final state, and ω' the one just after time k. -/
def Good (t r : ℕ → ℕ) (ω : Ω) : Prop := ∀ k, Key k → Fits (t k) (ω (bond k)) ∧
  ∃ ω' : Ω, (∀ l, Key l → Fits (t (if k ≤ l then l else l + 2 ^ 62)) (ω' (bond l))) ∧
    ∀ s < 2, ∀ u, t k % 2 = 1 → (-1) ^ s * Zb (env ω') (bond k) (bond k) ≤ u → zNot (t k) (r k) s u = 1 → ω (bond k) ≠ t k / 2 + s
def marks (d : Draw) (n : ℕ) : ℕ := randint d (n % 2 ^ 63) (2 ^ 58)

theorem marks_fin : ∃ (m n : ℕ) (f : Draw → Fin m → Fin n) (g : _ → ℕ → ℕ), Measurable f ∧ marks = g ∘ f := by
  unfold marks; have p := Nat.two_pow_pos 63; have q := Nat.two_pow_pos 58; generalize 2 ^ 63 = m, 2 ^ 58 = n at *
  --> m n : ℕ;  p : 0 < m;  q : 0 < n
  --> ⊢ ∃ m_1 n_1 f g, Measurable f ∧ (fun d n_2 => randint d (n_2 % m) n) = g ∘ f
  refine ⟨m, n, fun d i => ⟨randint d i n % n, Nat.mod_lt _ q⟩, fun f k => f ⟨k % m, k.mod_lt p⟩, measurable_pi_lambda _ fun i => ?_, by ext; /-> x✝¹ : Draw  ⊢ randint x✝¹ (x✝ % m) n = ((fun f k => ↑(f ⟨k % m, ⋯⟩)) ∘ fun d i => ⟨randint d (↑i) n % n, ⋯⟩) x✝¹ x✝ -/ simp [randint]⟩
  --> i : Fin m  ⊢ Measurable fun c => ⟨randint c (↑i) n % n, ⋯⟩
  exact (measurable_from_nat (f := fun k => Fin.mk _ (k.mod_lt q))).comp (measurable_randint ..)
theorem meas_marks {α} [MeasurableSpace α] (L : (ℕ → ℕ) → α) : Measurable fun d => L (marks d) := by
  obtain ⟨m, n, f, g, h, e⟩ := marks_fin; /-> m n : ℕ;  f : Draw → Fin m → Fin n;  g : (Fin m → Fin n) → ℕ → ℕ;  h : Measurable f;  e : marks = g ∘ f -/ exact e ▸ (measurable_of_finite (L ∘ g)).comp h
theorem bm_marks (L : (ℕ → ℕ) → ℝ) : BM fun d => L (marks d) := by
  obtain ⟨m, n, f, g, h, e⟩ := marks_fin; exact e ▸ (BM.of_finite (L ∘ g)).comp h

open ProbabilityTheory in
theorem integral_randint {n j} (hn : 0 < n) (G : ℕ → Draw → ℝ) (hG : ∀ v < n, Measurable (G v) ∧ Integrable (G v) law)
    (h : ∀ v d, G v (update d ([], j) 0) = G v d) : ∫ d, G (randint d j n) d ∂law = (∑ v ∈ range n, ∫ d, G v d ∂law) / n := by
  have I : IndepFun (randint · j n) (update · ([], j) 0) law := by
    have h := indep_iSup_of_disjoint (fun k => (measurable_pi_apply k).comap_le)
      (iIndepFun_infinitePi (P := fun _ : List ℕ × ℕ => (volume : Measure unitInterval)) (X := fun _ u => u) (by fun_prop)).iIndep
      (disjoint_compl_right (a := {([], j)}))
    have k (S : Set (List ℕ × ℕ)) (k) (hk : k ∈ S) : Measurable[⨆ k ∈ S, .comap (fun d : Draw => d k) inferInstance] fun d : Draw => d k :=
      .of_comap_le (le_iSup₂_of_le k hk le_rfl)
    refine indep_of_indep_of_le_right (indep_of_indep_of_le_left h (Measurable.comap_le ?_)) (Measurable.comap_le ?_)
    --> ⊢ Measurable fun x => randint x j n
    · exact ((measurable_randint j n).comp (measurable_pi_lambda (fun u _ => u) fun _ => measurable_id)).comp (k {([], j)} _ rfl)
    --> ⊢ Measurable fun x => update x ([], j) 0
    refine @measurable_pi_lambda _ _ _ (_) _ _ fun i => ?_
    --> i : List ℕ × ℕ  ⊢ Measurable fun c => update c ([], j) 0 i
    simp only [update_apply]; split_ifs with e; /-> e : i = ([], j)  ⊢ Measurable fun c => 0 -/ exacts [measurable_const, k _ i e]
  have e (d) : G (randint d j n) d = ∑ v ∈ range n, {d | randint d j n = v}.indicator (G v) d := by simp [Set.indicator_apply, randint_lt d j hn]
  have s (v) : MeasurableSet {d | randint d j n = v} := measurable_randint j n (.singleton v)
  rw [funext e, integral_finset_sum _ fun v h => (hG v (mem_range.1 h)).2.indicator (s v), sum_div]; refine sum_congr rfl fun v hv => ?_
  --> v : ℕ;  hv : v ∈ range n
  --> ⊢ ∫ (a : Draw), {d | randint d j n = v}.indicator (G v) a ∂law = (∫ (d : Draw), G v d ∂law) / ↑n
  rw [mem_range] at hv
  --> hv : v < n
  rw [← one_div_mul_eq_div, ← law_randint j hv, ← integral_indicator_one (s v),
    ← IndepFun.integral_fun_mul_eq_mul_integral _ (measurable_one.indicator (s v)).aestronglyMeasurable (hG v hv).2.1]
  --> ⊢ … = ∫ (ω : Draw), {d | randint d j n = v}.indicator 1 ω * G v ω ∂law
  · simp [Set.indicator_apply]
  --> ⊢ {d | randint d j n = v}.indicator 1 ⟂ᵢ[law] G v
  convert I.comp (measurable_from_nat (f := fun a => if a = v then (1 : ℝ) else 0)) (hG v hv).1 <;> ext <;> simp [Set.indicator_apply, h]
theorem integral_part {f : Draw → ℝ} (h : Measurable f) (i) : ∫ d, f (part d i) ∂law = ∫ d, f d ∂law := by
  … (left out)
theorem Maj.bm {L x} (h : Maj L x) : BM fun d => L d := ⟨measurable_from_nat.comp h.1, (2 ^ 32 : ℕ), fun d => by grw [Nat.abs_cast, h.2]⟩

theorem g_pos {g} (h : g ∈ Set.Icc gLo gHi) (j) : 0 < 1 - mX j * g := by
  have k (y) := cav_const y 0 ▸ cav_pos' 0 (fun _ => y) j
  --> k : ∀ (y : ↑Val), 0 < 1 - mX j * (2 * ↑y / (1 - ↑y))
  have : 0 < 1 - _ * gLo ∧ 0 < 1 - _ * gHi := ⟨k loVal, k hiVal⟩
  --> this : 0 < 1 - mX j * gLo ∧ 0 < 1 - mX j * gHi
  cases le_total (mX j) 0 <;> nlinarith [h.1, h.2]
theorem cav_mem (ω e) : cav (env ω) e ∈ Set.Icc gLo gHi := ⟨(inRange_env ω).le_cav e, (inRange_env ω).cav_le e⟩
theorem cdf_mono {j} (hj : j ≤ mN) : MonotoneOn (zCdf j) (.Icc gLo gHi) := fun g p g' q h => by
  --> ⊢ zCdf j g ≤ zCdf j g'
  have P {g} (h) := sum_pos (s := range mN) (fun i _ => div_pos (mNu_pos i) (Real.sqrt_pos.2 (@g_pos g h i))) (by simp [mN])
  --> P : ∀ {g : ℝ}, g ∈ Set.Icc gLo gHi → 0 < ∑ i ∈ range mN, mNu i / √(1 - mX i * g)
  rw [zCdf, zCdf, div_le_div_iff₀ (P p) (P q)]; simp only [← sum_range_add_sum_Ico _ hj, mul_add]
  --> ⊢ (∑ i ∈ range j, mNu i / √(1 - mX i * g)) * ∑ i ∈ range j, mNu i / √(1 - mX i * g') + (∑ i ∈ range j, mNu i / √(1 - mX i * g)) * ∑ i ∈ Ico j mN, mNu i / √(1 - mX i * g') ≤ (∑ i ∈ range j, mNu i / √(1 - mX i * g')) * ∑ i ∈ range j, mNu i / √(1 - mX i * g) + (∑ i ∈ range j, mNu i / √(1 - mX i * g')) * ∑ i ∈ Ico j mN, mNu i / √(1 - mX i * g)
  refine add_le_add (mul_comm ..).le ?_; simp only [sum_mul_sum, div_mul_div_comm, ← Real.sqrt_mul (g_pos p _).le, ← Real.sqrt_mul (g_pos q _).le]
  --> ⊢ ∑ x ∈ range j, ∑ x_1 ∈ Ico j mN, mNu x * mNu x_1 / √((1 - mX x * g) * (1 - mX x_1 * g')) ≤ ∑ x ∈ range j, ∑ x_1 ∈ Ico j mN, mNu x * mNu x_1 / √((1 - mX x * g') * (1 - mX x_1 * g))
  gcongr 4 with i a l b; positivity [mNu_pos i, mNu_pos l]; /-> i : ℕ;  a : i ∈ range j;  l : ℕ;  b : l ∈ Ico j mN  ⊢ 0 < √((1 - mX i * g') * (1 - mX l * g)) -/ exact Real.sqrt_pos.2 (mul_pos (g_pos q i) (g_pos p l))
  --> i : ℕ;  a : i ∈ range j;  l : ℕ;  b : l ∈ Ico j mN
  --> ⊢ (1 - mX i * g') * (1 - mX l * g) ≤ (1 - mX i * g) * (1 - mX l * g')
  nlinarith [mX_anti (show i ≤ l by simp at a b; /-> a : i < j;  b : j ≤ l ∧ l < mN -/ omega)]

def Seen (t r : ℕ) (ω : Ω) (e : Bond) : Prop :=
  Fits t (ω e) ∧ ∀ s < 2, ∀ u, t % 2 = 1 → (-1) ^ s * Zb (env ω) e e ≤ u → zNot t r s u = 1 → ω e ≠ t / 2 + s
def quant (t i : ℕ) : ℝ := 256 * zE t + i * (zE (t + 1) - zE t : ℕ)
section
variable (A : Apr.Atom.Facts) (ω : Ω) (e : Bond)
include A
theorem e_mono : Monotone zE := monotone_nat_of_le_succ fun t => if h : zT < t then by simp [zE, h, h.le] else A.1.2.2 t (by omega)
theorem seen {t r} {j : Label} (ht : t ≤ zT) (p : quant t (r % 256) < 2 ^ 28 * zCdf (j + 1) (cav (env ω) e))
    (q : 2 ^ 28 * zCdf j (cav (env ω) e) < quant t (r % 256 + 1)) : Seen t r (update ω e j) e := by
  have G := cav_mem ω e; have H := G.1.trans G.2
  --> G : cav (env ω) e ∈ Set.Icc gLo gHi;  H : gLo ≤ gHi
  simp only [Seen, update_self, Zb_self, cav_env_update, coe_env]; generalize cav _ e = g at *
  --> g : ℝ;  p : quant t (r % 256) < 2 ^ 28 * zCdf (↑j + 1) g
  --> q : 2 ^ 28 * zCdf (↑j) g < quant t (r % 256 + 1);  G : g ∈ Set.Icc gLo gHi
  --> ⊢ Fits t ↑j ∧ ∀ s < 2, ∀ (u : ℝ), t % 2 = 1 → (-1) ^ s * (g / (1 - mX ↑j * g)) ≤ u → zNot t r s u = 1 → ↑j ≠ t / 2 + s
  obtain ⟨j, hj⟩ := j; have N : mN = mLast + 1 ∧ zT = 2 * mLast := ⟨rfl, rfl⟩; dsimp only [quant] at p q ⊢
  --> j : ℕ;  hj : j < mN;  p : 256 * ↑(zE t) + ↑(r % 256) * ↑(zE (t + 1) - zE t) < 2 ^ 28 * zCdf (j + 1) g
  --> q : 2 ^ 28 * zCdf j g < 256 * ↑(zE t) + ↑(r % 256 + 1) * ↑(zE (t + 1) - zE t)
  --> ⊢ Fits t j ∧ ∀ s < 2, ∀ (u : ℝ), t % 2 = 1 → (-1) ^ s * (g / (1 - mX j * g)) ≤ u → zNot t r s u = 1 → j ≠ t / 2 + s
  refine ⟨⟨not_lt.1 fun h => p.not_ge ?_, not_lt.1 fun h => q.not_ge ?_⟩, ?_⟩
  --> h : 2 * j + 1 < t  ⊢ 2 ^ 28 * zCdf (j + 1) g ≤ 256 * ↑(zE t) + ↑(r % 256) * ↑(zE (t + 1) - zE t)
  · grw [cdf_mono hj G ⟨H, le_rfl⟩ G.2]; refine le_add_of_le_of_nonneg ?_ (by positivity)
    --> ⊢ 2 ^ 28 * zCdf j.succ gHi ≤ 256 * ↑(zE t)
    grw [← e_mono A (show 2 * j + 2 ≤ t from h)]; /-> ⊢ 2 ^ 28 * zCdf j.succ gHi ≤ 256 * ↑(zE (2 * j + 2)) -/ linarith [A.2.1 j (by omega)]
  --> h : t + 1 < 2 * j  ⊢ 256 * ↑(zE t) + ↑(r % 256 + 1) * ↑(zE (t + 1) - zE t) ≤ 2 ^ 28 * zCdf j g
  · obtain _ | j := j; /-> hj : 0 < mN;  p : 256 * ↑(zE t) + ↑(r % 256) * ↑(zE (t + 1) - zE t) < 2 ^ 28 * zCdf (0 + 1) g;  q : 2 ^ 28 * zCdf 0 g < 256 * ↑(zE t) + ↑(r % 256 + 1) * ↑(zE (t + 1) - zE t);  h : t + 1 < 2 * 0  ⊢ 256 * ↑(zE t) + ↑(r % 256 + 1) * ↑(zE (t + 1) - zE t) ≤ 2 ^ 28 * zCdf 0 g -/ omega
    --> hj : j + 1 < mN;  p : 256 * ↑(zE t) + ↑(r % 256) * ↑(zE (t + 1) - zE t) < 2 ^ 28 * zCdf (j + 1 + 1) g
    --> q : 2 ^ 28 * zCdf (j + 1) g < 256 * ↑(zE t) + ↑(r % 256 + 1) * ↑(zE (t + 1) - zE t)
    --> h : t + 1 < 2 * (j + 1)
    --> ⊢ 256 * ↑(zE t) + ↑(r % 256 + 1) * ↑(zE (t + 1) - zE t) ≤ 2 ^ 28 * zCdf (j + 1) g
    grw [← cdf_mono hj.le ⟨le_rfl, H⟩ G G.1, show r % 256 + 1 ≤ 256 by omega, Nat.cast_sub (e_mono A t.le_succ)]
    --> ⊢ 256 * ↑(zE t) + ↑256 * (↑(zE t.succ) - ↑(zE t)) ≤ 2 ^ 28 * zCdf (j + 1) gLo
    have := e_mono A (show t + 1 ≤ 2 * j + 1 by omega); rify at this; push_cast; /-> this : ↑(zE (t + 1)) ≤ ↑(zE (2 * j + 1))  ⊢ 256 * ↑(zE t) + 256 * (↑(zE t.succ) - ↑(zE t)) ≤ 2 ^ 28 * zCdf (j + 1) gLo -/ linarith [A.2.1 j (by omega)]
  --> ⊢ ∀ s < 2, ∀ (u : ℝ), t % 2 = 1 → (-1) ^ s * (g / (1 - mX j * g)) ≤ u → zNot t r s u = 1 → j ≠ t / 2 + s
  rintro s hs u - h k rfl
  --> s : ℕ;  hs : s < 2;  u : ℝ;  k : zNot t r s u = 1;  hj : t / 2 + s < mN
  --> p : 256 * ↑(zE t) + ↑(r % 256) * ↑(zE (t + 1) - zE t) < 2 ^ 28 * zCdf (t / 2 + s + 1) g
  --> q : 2 ^ 28 * zCdf (t / 2 + s) g < 256 * ↑(zE t) + ↑(r % 256 + 1) * ↑(zE (t + 1) - zE t)
  --> h : (-1) ^ s * (g / (1 - mX (t / 2 + s) * g)) ≤ u  ⊢ False
  unfold zNot at k; extract_lets x z at k
  --> x z : ℝ
  --> k : (if (-1) ^ s * (268435456 * zCdf (t / 2 + 1) (z / (1 + x * z)) - ↑(256 * zE t + (r % 256 + s) * (zE (t + 1) - zE t))) ≤ 0 then 1 else 0) = 1
  have M : StrictMonoOn (fun g => g / (1 - x * g)) (.Icc gLo gHi) := fun a p b q h => (div_lt_div_iff₀ (g_pos p _) (g_pos q _)).2 (by linarith)
  have a := M.monotoneOn ⟨le_rfl, H⟩ G G.1; have b := M.monotoneOn G ⟨H, le_rfl⟩ G.2
  --> a : gLo / (1 - x * gLo) ≤ g / (1 - x * g);  b : g / (1 - x * g) ≤ gHi / (1 - x * gHi)
  obtain ⟨y, Y, c⟩ := intermediate_value_Icc H (f := fun g => g / (1 - x * g)) (.div (by fun_prop) (by fun_prop) fun _ h => (g_pos h _).ne')
    (show z ∈ _ from ⟨le_max_left .., max_le (a.trans b) (min_le_left ..)⟩)
  --> y : ℝ;  Y : y ∈ Set.Icc gLo gHi;  c : (fun g => g / (1 - x * g)) y = z
  rw [show z / (1 + x * z) = y by have : 0 < 1 - x * y := g_pos Y _; clear * - c this; clear_value z x; grind only] at k
  --> k : (if (-1) ^ s * (268435456 * zCdf (t / 2 + 1) y - …) ≤ 0 then 1 else 0) = 1
  have k := (ite_ne_right_iff.1 (k.trans_ne one_ne_zero)).1; push_cast at k q
  --> k : (-1) ^ s * (268435456 * zCdf (t / 2 + 1) y - (256 * ↑(zE t) + (↑(r % 256) + ↑s) * ↑(zE (t + 1) - zE t))) ≤ 0
  --> q : 2 ^ 28 * zCdf (t / 2 + s) g < 256 * ↑(zE t) + (↑(r % 256) + 1) * ↑(zE (t + 1) - zE t)
  rcases (by omega : s = 0 ∨ s = 1) with hs | hs <;> simp only [hs, pow_zero, pow_one, one_mul, neg_mul, add_zero, Nat.cast_zero] at h k p q hj
  --> hs : s = 0;  h : g / (1 - mX (t / 2) * g) ≤ u
  --> k : 268435456 * zCdf (t / 2 + 1) y - (256 * ↑(zE t) + ↑(r % 256) * ↑(zE (t + 1) - zE t)) ≤ 0
  --> p : 256 * ↑(zE t) + ↑(r % 256) * ↑(zE (t + 1) - zE t) < 2 ^ 28 * zCdf (t / 2 + 1) g
  --> q : 2 ^ 28 * zCdf (t / 2) g < 256 * ↑(zE t) + (↑(r % 256) + 1) * ↑(zE (t + 1) - zE t)
  --> hj : t / 2 < mN
  · linarith [cdf_mono (j := t / 2 + 1) hj G Y ((M.le_iff_le G Y).1 (c.ge.trans' (le_max_of_le_right (le_min b (by simpa [hs, x])))))]
  --> hs : s = 1;  h : -(g / (1 - mX (t / 2 + 1) * g)) ≤ u
  --> k : -(268435456 * zCdf (t / 2 + 1) y - (256 * ↑(zE t) + (↑(r % 256) + ↑1) * ↑(zE (t + 1) - zE t))) ≤ 0
  --> p : 256 * ↑(zE t) + ↑(r % 256) * ↑(zE (t + 1) - zE t) < 2 ^ 28 * zCdf (t / 2 + 1 + 1) g
  --> q : 2 ^ 28 * zCdf (t / 2 + 1) g < 256 * ↑(zE t) + (↑(r % 256) + 1) * ↑(zE (t + 1) - zE t)
  --> hj : t / 2 + 1 < mN
  · have := cdf_mono hj.le Y G ((M.le_iff_le Y G).1 (c.le.trans (max_le a (min_le_of_right_le (by simpa [hs, x] using neg_le.1 h))))); push_cast at k; /-> this : zCdf (t / 2 + 1) y ≤ zCdf (t / 2 + 1) g;  k : -(268435456 * zCdf (t / 2 + 1) y - (256 * ↑(zE t) + (↑(r % 256) + 1) * ↑(zE (t + 1) - zE t))) ≤ 0 -/ linarith

theorem tot_le (w) : zTot w (zShift w) ≤ 2 ^ 50 := by
  rw [show zShift w = zSlow w by simp +contextual [zShift, zMemo]]; unfold zSlow; extract_lets; split; /-> h✝ : zTot w s✝ ≤ 1125899906842624  ⊢ zTot w s✝ ≤ 2 ^ 50 -/ assumption
  --> h✝ : ¬zTot w s✝ ≤ 1125899906842624  ⊢ zTot w 0 ≤ 2 ^ 50
  trans (∑ t ∈ range (zT + 1), (zE (t + 1) - zE t)) * 1073741824
  --> ⊢ zTot w 0 ≤ (∑ t ∈ range (zT + 1), (zE (t + 1) - zE t)) * 1073741824
  · rw [sum_mul]; refine sum_le_sum fun t _ => ?_; unfold zWt; split; /-> t : ℕ;  x✝ : t ∈ range (zT + 1);  h✝ : 1 < lDist t (zFit w t)  ⊢ 0 ≤ (zE (t + 1) - zE t) * 1073741824 -/ simp
    --> t : ℕ;  x✝ : t ∈ range (zT + 1);  h✝ : ¬1 < lDist t (zFit w t)
    --> ⊢ (zE (t + 1) - zE t) * zExp (min (zY (w / 64) (zFit w t) + 262144 - 0) 1048576) ≤ (zE (t + 1) - zE t) * 1073741824
    gcongr; /-> ⊢ zExp (min (zY (w / 64) (zFit w t) + 262144 - 0) 1048576) ≤ 1073741824 -/ exact (A.2.2.1 _ (by omega)).2.resolve_left (by omega)
  --> ⊢ (∑ t ∈ range (zT + 1), (zE (t + 1) - zE t)) * 1073741824 ≤ 2 ^ 50
  rw [sum_range_tsub (e_mono A), A.1.1]; /-> ⊢ (zE (zT + 1) - 0) * 1073741824 ≤ 2 ^ 50 -/ simp [zE]
theorem le_wt {w t j} (ht : t ≤ zT) (p : In w j) (q : Fits t j) :
    2 ^ 30 * (zE (t + 1) - zE t : ℕ) * Real.exp (zShift w / 2 ^ 15) ≤ zWt w (zShift w) t * Real.exp (zY (w / 64) (zFit w t) / 2 ^ 15) := by
  have h := (single_le_sum (by simp) (mem_range_succ_iff.2 ht)).trans (tot_le A w)
  --> h : zWt w (zShift w) t ≤ 2 ^ 50
  rw [zWt, if_neg (by clear h; simp only [In, Fits, zFit, lDist, zT] at *; omega)] at h ⊢
  --> h : (zE (t + 1) - zE t) * zExp (min (zY (w / 64) (zFit w t) + 262144 - zShift w) 1048576) ≤ 2 ^ 50
  --> ⊢ … ≤ ↑((zE (t + 1) - zE t) * zExp (min (zY (w / 64) (zFit w t) + 262144 - zShift w) 1048576)) * …
  generalize zE _ - _ = n, zY _ _ = y, zShift w = s at *; generalize hi : min _ 1048576 = i at *
  --> n y s i : ℕ;  hi : min (y + 262144 - s) 1048576 = i;  h : n * zExp i ≤ 2 ^ 50
  --> ⊢ 2 ^ 30 * ↑n * Real.exp (↑s / 2 ^ 15) ≤ ↑(n * zExp i) * Real.exp (↑y / 2 ^ 15)
  rcases n.eq_zero_or_pos with rfl | k; /-> h : 0 * zExp i ≤ 2 ^ 50  ⊢ 2 ^ 30 * ↑0 * Real.exp (↑s / 2 ^ 15) ≤ ↑(0 * zExp i) * Real.exp (↑y / 2 ^ 15) -/ simp
  --> k : n > 0
  have : i ≠ 0 := by rintro rfl; rw [zExp, if_pos rfl] at h; /-> hi : min (y + 262144 - s) 1048576 = 0;  h : n * 1125899906842625 ≤ 2 ^ 50  ⊢ False -/ omega
  have : i + s ≤ 262144 + y := by omega
  push_cast; grw [← (A.2.2.1 i (by omega)).1, mul_left_comm, ← mul_assoc, mul_assoc _ (Real.exp _), ← Real.exp_add]
  --> ⊢ 2 ^ 30 * ↑n * Real.exp (↑s / 2 ^ 15) ≤ 1073741824 * ↑n * Real.exp (8 - ↑i / 32768 + ↑y / 2 ^ 15)
  rify at this; /-> this : ↑i + ↑s ≤ 262144 + ↑y -/ gcongr ?_ * _ * Real.exp ?_ <;> linarith

seal Finset.range Finset.sum
theorem one_step (w) (G : Label → ℝ) (B : ℕ → ℝ) (hB : ∀ v, 0 ≤ B v) (hI : ∀ j, 0 < G j → In w j)
    (h : ∀ v j, Seen (zAtom w v) v (update ω e j) e → G j * Real.exp (zY (w / 64) (zFit w (zAtom w v)) / 2 ^ 15) ≤ B v) {n} (hn : 2 ^ 50 ≤ n) :
    2 ^ 58 * (∑ j, cpi (cav (env ω) e) j * G j) * Real.exp (zShift w / 2 ^ 15) ≤ ∑ v ∈ range (256 * n), B v := by
  let C j := 2 ^ 28 * zCdf j (cav (env ω) e)
  have D := cpi_denom_pos e (env ω)
  --> D : 0 < ∑ j, mNu ↑j / √(1 - mX ↑j * cav (env ω) e)
  have C1 (j : Label) : C (j + 1) - C j = 2 ^ 28 * cpi (cav (env ω) e) j := by simp only [C, zCdf, sum_range_succ, sum_range (n := mN), cpi]; /-> ⊢ 2 ^ 28 * ((∑ i ∈ range ↑j, mNu i / √(1 - mX i * cav (env ω) e) + mNu ↑j / √(1 - mX ↑j * cav (env ω) e)) / ∑ i, mNu ↑i / √(1 - mX ↑i * cav (env ω) e)) - 2 ^ 28 * ((∑ i ∈ range ↑j, mNu i / √(1 - mX i * cav (env ω) e)) / ∑ i, mNu ↑i / √(1 - mX ↑i * cav (env ω) e)) = 2 ^ 28 * (mNu ↑j / √(1 - mX ↑j * cav (env ω) e) / ∑ i, mNu ↑i / √(1 - mX ↑i * cav (env ω) e)) -/ ring
  have C0 : C 0 = 0 ∧ C mN = 2 ^ 28 := by simp [C, zCdf, sum_range, D.ne']
  have M : Monotone C := fun i j h => by simp only [C, zCdf, sum_range (n := mN)]; gcongr; /-> i j : ℕ;  h : i ≤ j  ⊢ ∀ i_1 ∈ range j, i_1 ∉ range i → 0 ≤ mNu i_1 / √(1 - mX i_1 * cav (env ω) e) -/ exact fun _ _ _ => (cpi_term_pos ..).le
  have Q (t i) : quant t (i + 1) = quant t i + (zE (t + 1) - zE t : ℕ) := by simp [quant]; /-> ⊢ 256 * ↑(zE t) + (↑i + 1) * ↑(zE (t + 1) - zE t) = 256 * ↑(zE t) + ↑i * ↑(zE (t + 1) - zE t) + ↑(zE (t + 1) - zE t) -/ ring
  let g t i (j : Label) := if t ≤ zT ∧ quant t i < C (j + 1) ∧ C j < quant t (i + 1) ∧ 0 < G j then G j else 0
  choose J hJ using fun t i => Finite.exists_max (g t i)
  --> J : ℕ → ℕ → Label;  hJ : ∀ (t i : ℕ) (x : Label), g t i x ≤ g t i (J t i)
  have g0 (t i j) : 0 ≤ g t i j := by clear * - g; grind only
  let Φ x j := min x (C (j + 1)) - min x (C j)
  have S {t} (ht : t ≤ zT) (i) : ∑ j : Label, (Φ (quant t (i + 1)) j - Φ (quant t i) j) * G j ≤ (zE (t + 1) - zE t : ℕ) * g t i (J t i) := by
    have p := Q t i; have q := Nat.cast_nonneg (α := ℝ) (zE (t + 1) - zE t); have u := hJ t i; have v := g0 t i (J t i)
    --> p : quant t (i + 1) = quant t i + ↑(zE (t + 1) - zE t);  q : 0 ≤ ↑(zE (t + 1) - zE t)
    --> u : ∀ (x : Label), g t i x ≤ g t i (J t i);  v : 0 ≤ g t i (J t i)
    generalize g t i (J t i) = b, ((zE (t + 1) - zE t : ℕ) : ℝ) = y at *; trans (∑ j ∈ range mN, (Φ (quant t (i + 1)) j - Φ (quant t i) j)) * b
    --> b y : ℝ;  p : quant t (i + 1) = quant t i + y;  q : 0 ≤ y;  u : ∀ (x : Label), g t i x ≤ b;  v : 0 ≤ b
    --> ⊢ … ≤ (∑ j ∈ range mN, (Φ (quant t (i + 1)) j - Φ (quant t i) j)) * b
    · rw [sum_range, sum_mul]; refine sum_le_sum fun j _ => ?_
      --> j : Label;  x✝ : j ∈ univ
      --> ⊢ (Φ (quant t (i + 1)) ↑j - Φ (quant t i) ↑j) * G j ≤ (Φ (quant t (i + 1)) ↑j - Φ (quant t i) ↑j) * b
      have m := M (Nat.le_add_right j 1); have u := u j
      --> m : C ↑j ≤ C (↑j + 1);  u : g t i j ≤ b
      obtain k | k : Φ (quant t (i + 1)) j = Φ (quant t i) j ∨ G j ≤ b ∧ 0 ≤ Φ (quant t (i + 1)) j - Φ (quant t i) j := by
        simp only [g, Φ] at u ⊢; clear * - p q u v m ht; clear_value C; /-> u : (if t ≤ zT ∧ quant t i < C (↑j + 1) ∧ C ↑j < quant t (i + 1) ∧ 0 < G j then G j else 0) ≤ b  ⊢ min (quant t (i + 1)) (C (↑j + 1)) - min (quant t (i + 1)) (C ↑j) = min (quant t i) (C (↑j + 1)) - min (quant t i) (C ↑j) ∨ G j ≤ b ∧ 0 ≤ min (quant t (i + 1)) (C (↑j + 1)) - min (quant t (i + 1)) (C ↑j) - (min (quant t i) (C (↑j + 1)) - min (quant t i) (C ↑j)) -/ grind
      exacts [by simp [k], mul_le_mul_of_nonneg_left k.1 k.2]
    --> b y : ℝ;  p : quant t (i + 1) = quant t i + y;  q : 0 ≤ y;  u : ∀ (x : Label), g t i x ≤ b;  v : 0 ≤ b
    --> ⊢ (∑ j ∈ range mN, (Φ (quant t (i + 1)) j - Φ (quant t i) j)) * b ≤ y * b
    gcongr; rw [sum_sub_distrib, sum_range_sub (min _ <| C ·), sum_range_sub (min _ <| C ·)]; clear * - p q; clear_value C; /-> ⊢ min (quant t (i + 1)) (C mN) - min (quant t (i + 1)) (C 0) - (min (quant t i) (C mN) - min (quant t i) (C 0)) ≤ y -/ grind
  let γ t := (∑ i ∈ range 256, g t i (J t i)) * Real.exp (zY (w / 64) (zFit w t) / 2 ^ 15)
  have F (s t) : ∀ n, ∑ i ∈ range (t + 1), zWt w s i ≤ n → ∑ i ∈ range (t + 1), zWt w s i * γ i ≤ ∑ r ∈ range n, γ (zFind w s t r) := by
    have : 0 ≤ γ 0 := mul_nonneg (sum_nonneg fun _ _ => g0 ..) (by positivity)
    clear * - this; clear_value γ
    induction t with | zero => simp [zFind]; intros; gcongr | succ t h =>
    --> h : ∀ (n : ℕ), ∑ i ∈ range (t + 1), zWt w s i ≤ n → ∑ i ∈ range (t + 1), ↑(zWt w s i) * γ i ≤ ∑ r ∈ range n, γ (zFind w s t r)
    --> ⊢ ∀ (n : ℕ), ∑ i ∈ range (t + 1 + 1), zWt w s i ≤ n → ∑ i ∈ range (t + 1 + 1), ↑(zWt w s i) * γ i ≤ ∑ r ∈ range n, γ (zFind w s (t + 1) r)
    intro n k; rw [sum_range_succ] at k ⊢; obtain ⟨n, rfl⟩ := exists_add_of_le (le_of_add_le_right k)
    --> k : ∑ x ∈ range (t + 1), zWt w s x + zWt w s (t + 1) ≤ zWt w s (t + 1) + n
    --> ⊢ ∑ x ∈ range (t + 1), ↑(zWt w s x) * γ x + ↑(zWt w s (t + 1)) * γ (t + 1) ≤ ∑ r ∈ range (zWt w s (t + 1) + n), γ (zFind w s (t + 1) r)
    unfold zFind; simp +contextual only [sum_range_add _ (zWt ..), ← mem_range, if_true]; grw [h n (by omega)]; /-> ⊢ ∑ r ∈ range n, γ (zFind w s t r) + ↑(zWt w s (t + 1)) * γ (t + 1) ≤ ∑ x ∈ range (zWt w s (t + 1)), γ (if t + 1 = 0 then 0 else t + 1) + ∑ x ∈ range n, γ (if t + 1 = 0 then 0 else if zWt w s (t + 1) + x ∈ range (zWt w s (t + 1)) then t + 1 else zFind w s (t + 1 - 1) (zWt w s (t + 1) + x - zWt w s (t + 1))) -/ simp [add_comm]
  refine le_trans ?_ ((F _ _ n ((tot_le A w).trans hn)).trans ?_)
  --> ⊢ … ≤ ∑ i ∈ range (zT + 1), ↑(zWt w (zShift w) i) * γ i
  · have T (j : Label) : cpi (cav (env ω) e) j = (∑ t ∈ range (zT + 1), ∑ i ∈ range 256, (Φ (quant t (i + 1)) j - Φ (quant t i) j)) / 2 ^ 28 := by
      have this (t) : quant t 256 = quant (t + 1) 0 := by simp [quant, e_mono A t.le_succ]; /-> ⊢ 256 * ↑(zE t) + 256 * (↑(zE (t + 1)) - ↑(zE t)) = 256 * ↑(zE (t + 1)) -/ ring
      simp only [fun t => sum_range_sub fun i => Φ (quant t i) j, this, sum_range_sub fun t => Φ (quant t 0) j]
      --> ⊢ cpi (cav (env ω) e) j = (Φ (quant (zT + 1) 0) ↑j - Φ (quant 0 0) ↑j) / 2 ^ 28
      rw [show quant (zT + 1) 0 = C mN by norm_num [quant, C0, zE], show quant 0 0 = C 0 by simp [quant, C0, A.1.1]]
      --> ⊢ cpi (cav (env ω) e) j = (Φ (C mN) ↑j - Φ (C 0) ↑j) / 2 ^ 28
      simp [Φ, M (Nat.zero_le _), M j.2.le, M j.2, C1]
    simp only [T, div_mul_eq_mul_div, ← sum_div, sum_mul, ← sum_comm (t := univ)]
    --> ⊢ 2 ^ 58 * ((∑ x ∈ range (zT + 1), ∑ x_1 ∈ range 256, ∑ y, (Φ (quant x (x_1 + 1)) ↑y - Φ (quant x x_1) ↑y) * G y) / 2 ^ 28) * Real.exp (↑(zShift w) / 2 ^ 15) ≤ …
    rw [sum_div, mul_sum, sum_mul]; refine sum_le_sum fun t ht => ?_
    --> t : ℕ;  ht : t ∈ range (zT + 1)
    --> ⊢ 2 ^ 58 * ((∑ x ∈ range 256, ∑ y, (Φ (quant t (x + 1)) ↑y - Φ (quant t x) ↑y) * G y) / 2 ^ 28) * Real.exp (↑(zShift w) / 2 ^ 15) ≤ ↑(zWt w (zShift w) t) * γ t
    simp only [γ, sum_div, mul_sum (range _), sum_mul (range _)]; refine sum_le_sum fun i _ => ?_
    --> i : ℕ;  x✝ : i ∈ range 256
    --> ⊢ (2 ^ 58 * ∑ i_1, (Φ (quant t (i + 1)) ↑i_1 - Φ (quant t i) ↑i_1) * G i_1 / 2 ^ 28) * Real.exp (↑(zShift w) / 2 ^ 15) ≤ ↑(zWt w (zShift w) t) * (g t i (J t i) * Real.exp (↑(zY (w / 64) (zFit w t)) / 2 ^ 15))
    rw [mem_range_succ_iff] at ht; grw [← sum_div, S ht]; simp only [g]; split_ifs with k; swap; /-> ht : t ≤ zT;  k : ¬(t ≤ zT ∧ quant t i < C (↑(J t i) + 1) ∧ C ↑(J t i) < quant t (i + 1) ∧ 0 < G (J t i))  ⊢ 2 ^ 58 * (↑(zE (t + 1) - zE t) * 0 / 2 ^ 28) * Real.exp (↑(zShift w) / 2 ^ 15) ≤ ↑(zWt w (zShift w) t) * (0 * …) -/ simp
    --> ht : t ≤ zT;  k : t ≤ zT ∧ quant t i < C (↑(J t i) + 1) ∧ C ↑(J t i) < quant t (i + 1) ∧ 0 < G (J t i)
    --> ⊢ 2 ^ 58 * (↑(zE (t + 1) - zE t) * G (J t i) / 2 ^ 28) * Real.exp (↑(zShift w) / 2 ^ 15) ≤ ↑(zWt w (zShift w) t) * (G (J t i) * …)
    linarith [mul_le_mul_of_nonneg_right (le_wt A ht (hI _ k.2.2.2) (by
      --> ⊢ Fits t ↑(J t i)
      simpa using (seen A ω e (r := i) (j := J t i) ht (by rw [Nat.mod_eq_of_lt (mem_range.1 ‹_›)]; exact k.2.1) (by rw [Nat.mod_eq_of_lt (mem_range.1 ‹_›)]; exact k.2.2.1)).1)) k.2.2.2.le]
  --> ⊢ ∑ r ∈ range n, γ (zFind w (zShift w) zT r) ≤ ∑ v ∈ range (256 * n), B v
  clear hn; induction n with | zero => simp | succ n k =>
  --> k : ∑ r ∈ range n, γ (zFind w (zShift w) zT r) ≤ ∑ v ∈ range (256 * n), B v
  --> ⊢ ∑ r ∈ range (n + 1), γ (zFind w (zShift w) zT r) ≤ ∑ v ∈ range (256 * (n + 1)), B v
  grw [sum_range_succ, k, mul_add_one, sum_range_add]; simp only [γ, sum_mul]; gcongr with i hi
  --> i : ℕ;  hi : i ∈ range 256
  --> ⊢ g (zFind w (zShift w) zT n) i (J (zFind w (zShift w) zT n) i) * Real.exp (↑(zY (w / 64) (zFit w (zFind w (zShift w) zT n))) / 2 ^ 15) ≤ B (256 * n + i)
  obtain ⟨p, q⟩ : (256 * n + i) / 256 = n ∧ (256 * n + i) % 256 = i := by simp at hi; /-> hi : i < 256 -/ omega
  generalize 256 * n + i = v at *; subst p q; rw [← zAtom]; simp only [g]; split_ifs with k
  --> v : ℕ;  k✝ : ∑ r ∈ range (v / 256), γ (zFind w (zShift w) zT r) ≤ ∑ v ∈ range (256 * (v / 256)), B v
  --> hi : v % 256 ∈ range 256
  --> k : zAtom w v ≤ zT ∧ quant (zAtom w v) (v % 256) < C (↑(J (zAtom w v) (v % 256)) + 1) ∧ C ↑(J (zAtom w v) (v % 256)) < quant (zAtom w v) (v % 256 + 1) ∧ 0 < G (J (zAtom w v) (v % 256))
  --> ⊢ G (J (zAtom w v) (v % 256)) * Real.exp (↑(zY (w / 64) (zFit w (zAtom w v))) / 2 ^ 15) ≤ B v
  exacts [h _ _ (seen A ω e k.1 k.2.1 k.2.2.1), by simp [hB]]
end

theorem dom [Law] [Exact] (facts : Apr.Atom.Facts) (z : zShift 0 = 0) (w : ℕ → ℕ) (S : Finset ℕ) (hS : ∀ n ∈ S, Key n) (hw : ∀ n ∉ S, w n = 0)
    {F : Ω → ℝ} (hF : BM F) (L : (ℕ → ℕ) → ℝ) (hL : ∀ r, 0 ≤ L r)
    (hI : ∀ ω, 0 < F ω → ∀ n ∈ S, In (w n) (ω (bond n)))
    (h : ∀ ω, 0 < F ω → ∀ r, Good (fun n => zAtom (w n) (r n)) r ω →
      F ω * Real.exp ((∑ n ∈ S, zY (w n / 64) (zFit (w n) (zAtom (w n) (r n))) : ℕ) / 2 ^ 15) ≤ L r) :
    (∫ ω, F ω ∂Pr) * Real.exp ((∑ n ∈ S, zShift (w n) : ℕ) / 2 ^ 15) ≤ ∫ d, L (marks d) ∂law := by
  obtain ⟨M, hM⟩ : ∃ M, 2 ^ 63 = M := ⟨_, rfl⟩
  let Y k v := zY (w k / 64) (zFit (w k) (zAtom (w k) v))
  let Step k v (ω ω' : Ω) := ∀ l, Key l → if l = k % 2 ^ 62 then Seen (zAtom (w k) v) v ω' (bond l) else ω' (bond l) = ω (bond l)
  let J n (r x : ℕ → ℕ) := L fun k => if k % M < n then x k else r (k % M)
  suffices ∀ n, ∃ G : Ω → ℝ, BM G ∧ ∫ ω, F ω ∂Pr = ∫ ω, G ω ∂Pr ∧ (∀ ω, 0 < G ω → ∀ k ∈ S, n ≤ k → In (w k) (ω (bond k))) ∧
      ∀ (r : ℕ → ℕ) (σ : ℕ → Ω), (∀ k ≥ n, k < M → Step k (r k) (σ (k + 1)) (σ k)) →
        G (σ n) * Real.exp ((∑ k ∈ S, if k < n then zShift (w k) else Y k (r k) : ℕ) / 2 ^ 15) ≤ ∫ d, J n r (marks d) ∂law by
    --> this : ∀ (n : ℕ), ∃ G, BM G ∧ ∫ (ω : Ω), F ω ∂Pr = ∫ (ω : Ω), G ω ∂Pr ∧ (∀ (ω : Ω), 0 < G ω → ∀ k ∈ S, n ≤ k → In (w k) ↑(ω (bond k))) ∧ ∀ (r : ℕ → ℕ) (σ : ℕ → Ω), (∀ k ≥ n, k < M → Step k (r k) (σ (k + 1)) (σ k)) → G (σ n) * Real.exp (↑(∑ k ∈ S, if k < n then zShift (w k) else Y k (r k)) / 2 ^ 15) ≤ ∫ (d : Draw), J n r (marks d) ∂law
    obtain ⟨G, b, e, -, k⟩ := this M
    --> G : Ω → ℝ;  b : BM G;  e : ∫ (ω : Ω), F ω ∂Pr = ∫ (ω : Ω), G ω ∂Pr
    --> k : ∀ (r : ℕ → ℕ) (σ : ℕ → Ω), (∀ k ≥ M, k < M → Step k (r k) (σ (k + 1)) (σ k)) → G (σ M) * Real.exp (↑(∑ k ∈ S, if k < M then zShift (w k) else Y k (r k)) / 2 ^ 15) ≤ ∫ (d : Draw), J M r (marks d) ∂law
    rw [e, ← integral_mul_const]; refine (integral_mono (by bm) (integrable_const (∫ d, L (marks d) ∂law)) fun ω => ?_).trans (by simp)
    --> ω : Ω  ⊢ G ω * Real.exp (↑(∑ n ∈ S, zShift (w n)) / 2 ^ 15) ≤ ∫ (d : Draw), L (marks d) ∂law
    have := k 0 (fun _ => ω) (by omega)
    --> this : G ω * Real.exp (↑(∑ k ∈ S, if k < M then zShift (w k) else Y k (0 k)) / 2 ^ 15) ≤ ∫ (d : Draw), J M 0 (marks d) ∂law
    rw [sum_ite_of_true fun k h => by have := (hS k h).1; omega] at this; /-> this : G ω * Real.exp (↑(∑ x ∈ S, zShift (w x)) / 2 ^ 15) ≤ ∫ (d : Draw), J M 0 (marks d) ∂law -/ simpa only [J, Nat.mod_lt _ (show 0 < M by omega), if_true]
  intro n; induction n with
  | zero =>
    --> ⊢ ∃ G, BM G ∧ … ∧ (∀ (ω : Ω), 0 < G ω → ∀ k ∈ S, 0 ≤ k → In (w k) ↑(ω (bond k))) ∧ ∀ (r : ℕ → ℕ) (σ : ℕ → Ω), (∀ k ≥ 0, …) → G (σ 0) * Real.exp (↑(∑ k ∈ S, if k < 0 then zShift (w k) else Y k (r k)) / 2 ^ 15) ≤ ∫ (d : Draw), J 0 r (marks d) ∂law
    refine ⟨F, hF, rfl, fun ω p k q _ => hI ω p k q, fun r σ s => ?_⟩
    --> r : ℕ → ℕ;  σ : ℕ → Ω;  s : ∀ k ≥ 0, k < M → Step k (r k) (σ (k + 1)) (σ k)
    --> ⊢ F (σ 0) * … ≤ ∫ (d : Draw), J 0 r (marks d) ∂law
    simp only [J, Nat.not_lt_zero, if_false, integral_const, probReal_univ, one_smul]
    --> ⊢ F (σ 0) * Real.exp (↑(∑ x ∈ S, Y x (r x)) / 2 ^ 15) ≤ L fun k => r (k % M)
    rcases le_or_gt (F (σ 0)) 0 with p | p; /-> p : F (σ 0) ≤ 0 -/ grw [p, zero_mul, ← hL]
    --> p : 0 < F (σ 0)
    have K {l m} (hl : Key l) (e : l = m % 2 ^ 62) (hm : m < M) {k} (a : k ≤ m) : m - k < 2 ^ 62 → σ k (bond l) = σ m (bond l) := by
      induction a using Nat.decreasingInduction with | self => simp | of_succ k a b =>
      --> a : k < m;  b : m - (k + 1) < 2 ^ 62 → σ (k + 1) (bond l) = σ m (bond l)
      intro c; have := s k (by omega) (by omega) l hl; /-> c : m - k < 2 ^ 62;  this : if l = k % 2 ^ 62 then Seen (zAtom (w k) (r k)) (r k) (σ k) (bond l) else σ k (bond l) = σ (k + 1) (bond l) -/ rwa [if_neg (by omega), b (by omega)] at this
    have V {l m} (hl : Key l) (e : l = m % 2 ^ 62) (hm : m < M) : Seen (zAtom (w m) (r (m % M))) (r (m % M)) (σ m) (bond l) := by
      simpa only [if_pos e, Nat.mod_eq_of_lt hm] using s m (by omega) hm l hl
    refine le_trans ?_ (h _ p _ fun k hk => ?_)
    --> ⊢ … ≤ F (σ 0) * Real.exp (↑(∑ n ∈ S, zY (w n / 64) (zFit (w n) (zAtom (w n) (r (n % M))))) / 2 ^ 15)
    · gcongr 4; /-> ⊢ ∑ x ∈ S, Y x (r x) ≤ ∑ n ∈ S, zY (w n / 64) (zFit (w n) (zAtom (w n) (r (n % M)))) -/ exact (sum_congr rfl fun k h => by rw [Nat.mod_eq_of_lt (by have := (hS k h).1; omega)]).le
    --> k : ℕ;  hk : Key k  ⊢ (long)
    have a := hk.1; have v := V (m := k) hk (by omega) (by omega)
    --> a : k < 2 ^ 62;  v : Seen (zAtom (w k) (r (k % M))) (r (k % M)) (σ k) (bond k)  ⊢ (long)
    rw [K (m := k) hk (by omega) (by omega) (by omega) (by omega)]; refine ⟨v.1, σ k, fun l hl => ?_, v.2⟩
    --> l : ℕ;  hl : Key l
    --> ⊢ Fits ((fun n => zAtom (w n) (r (n % M))) (if k ≤ l then l else l + 2 ^ 62)) ↑(σ k (bond l))
    have b := hl.1; generalize e : (if k ≤ l then l else _) = m
    --> b : l < 2 ^ 62;  m : ℕ;  e : (if k ≤ l then l else l + 2 ^ 62) = m
    --> ⊢ Fits ((fun n => zAtom (w n) (r (n % M))) m) ↑(σ k (bond l))
    obtain ⟨a, b, c, d⟩ : l = m % 2 ^ 62 ∧ m < M ∧ k ≤ m ∧ m - k < 2 ^ 62 := by clear * - a b e hM; split_ifs at e <;> omega
    rw [K hl a b c d]; /-> ⊢ Fits ((fun n => zAtom (w n) (r (n % M))) m) ↑(σ m (bond l)) -/ exact (V hl a b).1
  | succ n p =>
  --> n : ℕ
  --> p : ∃ G, BM G ∧ ∫ (ω : Ω), F ω ∂Pr = ∫ (ω : Ω), G ω ∂Pr ∧ (∀ (ω : Ω), 0 < G ω → ∀ k ∈ S, n ≤ k → In (w k) ↑(ω (bond k))) ∧ ∀ (r : ℕ → ℕ) (σ : ℕ → Ω), (∀ k ≥ n, k < M → Step k (r k) (σ (k + 1)) (σ k)) → G (σ n) * Real.exp (↑(∑ k ∈ S, if k < n then zShift (w k) else Y k (r k)) / 2 ^ 15) ≤ ∫ (d : Draw), J n r (marks d) ∂law
  --> ⊢ ∃ G, BM G ∧ … ∧ (∀ (ω : Ω), 0 < G ω → ∀ k ∈ S, n + 1 ≤ k → In (w k) ↑(ω (bond k))) ∧ ∀ (r : ℕ → ℕ) (σ : ℕ → Ω), (∀ k ≥ n + 1, …) → G (σ (n + 1)) * Real.exp (↑(∑ k ∈ S, if k < n + 1 then zShift (w k) else Y k (r k)) / 2 ^ 15) ≤ ∫ (d : Draw), J (n + 1) r (marks d) ∂law
  obtain ⟨G, b, e, I, p⟩ := p; clear h hI
  --> G : Ω → ℝ;  b : BM G;  e : ∫ (ω : Ω), F ω ∂Pr = ∫ (ω : Ω), G ω ∂Pr
  --> I : ∀ (ω : Ω), 0 < G ω → ∀ k ∈ S, n ≤ k → In (w k) ↑(ω (bond k))
  --> p : ∀ (r : ℕ → ℕ) (σ : ℕ → Ω), (∀ k ≥ n, k < M → Step k (r k) (σ (k + 1)) (σ k)) → G (σ n) * Real.exp (↑(∑ k ∈ S, if k < n then zShift (w k) else Y k (r k)) / 2 ^ 15) ≤ ∫ (d : Draw), J n r (marks d) ∂law
  obtain ⟨N, hN⟩ : ∃ N, 2 ^ 50 = N := ⟨_, rfl⟩
  have E (r) : ∫ d, J (n + 1) r (marks d) ∂law = (∑ v ∈ range (256 * N), ∫ d, J n (update r n v) (marks d) ∂law) / (256 * N : ℕ) := by
    have m (d k) : marks d k = randint d (k % M) (256 * N) := by rw [marks, hM, ← hN]; /-> ⊢ randint d (k % M) (2 ^ 58) = randint d (k % M) (256 * 2 ^ 50) -/ rfl
    rw [← integral_randint (j := n) (by omega) _ (fun v _ => ⟨meas_marks _, (bm_marks _).integrable⟩)]
    --> ⊢ … = ∫ (d : Draw), J n (update r n (randint d n (256 * N))) (marks d) ∂law
    · congr; ext d; refine congrArg L (funext fun k => ?_); clear * - m; /-> d : Draw;  k : ℕ  ⊢ (if k % M < n + 1 then marks d k else r (k % M)) = if k % M < n then marks d k else update r n (randint d n (256 * N)) (k % M) -/ grind
    refine fun v d => congrArg L (funext fun k => ite_congr rfl (fun h => by simp [m, randint, uniform, h.ne]) fun _ => rfl)
  have P (r : ℕ → ℕ) (σ : ℕ → Ω) (s : ∀ k ≥ n + 1, k < M → Step k (r k) (σ (k + 1)) (σ k)) (v ω) (t : Step n v (σ (n + 1)) ω) :=
    p (update r n v) (update σ n ω) fun k a b => by clear * - a b s t; clear_value Step; /-> r : ℕ → ℕ;  σ : ℕ → Ω;  s : ∀ k ≥ n + 1, k < M → Step k (r k) (σ (k + 1)) (σ k);  v : ℕ;  ω : Ω;  t : Step n v (σ (n + 1)) ω;  k : ℕ;  a : k ≥ n;  b : k < M  ⊢ Step k (update r n v k) (update σ n ω (k + 1)) (update σ n ω k) -/ grind
  --> P : ∀ (r : ℕ → ℕ) (σ : ℕ → Ω), (∀ k ≥ n + 1, k < M → Step k (r k) (σ (k + 1)) (σ k)) → ∀ (v : ℕ) (ω : Ω), Step n v (σ (n + 1)) ω → G (update σ n ω n) * Real.exp (↑(∑ k ∈ S, if k < n then zShift (w k) else Y k (update r n v k)) / 2 ^ 15) ≤ ∫ (d : Draw), J n (update r n v) (marks d) ∂law
  have U (f : ℕ → ℕ) (h : w n = 0 → f n = 0) : ∑ k ∈ S, f k = ∑ k ∈ S.erase n, f k + f n := by
    by_cases k : n ∈ S; /-> k : n ∈ S -/ exacts [(sum_erase_add _ _ k).symm, by simp [k, h (hw n k)]]
  simp only [update_self] at P; simp only [E]
  --> P : ∀ (r : ℕ → ℕ) (σ : ℕ → Ω), … → ∀ (v : ℕ) (ω : Ω), Step n v (σ (n + 1)) ω → G ω * … ≤ …
  --> ⊢ ∃ G, BM G ∧ … ∧ … ∧ ∀ (r : ℕ → ℕ) (σ : ℕ → Ω), … → … ≤ (∑ v ∈ range (256 * N), ∫ (d : Draw), J n (update r n v) (marks d) ∂law) / ↑(256 * N)
  by_cases K : Key (n % 2 ^ 62); swap
  --> K : ¬Key (n % 2 ^ 62)
  · refine ⟨G, b, e, fun ω p k q _ => I ω p k q (by omega), fun r σ s => ?_⟩
    --> r : ℕ → ℕ;  σ : ℕ → Ω;  s : ∀ k ≥ n + 1, k < M → Step k (r k) (σ (k + 1)) (σ k)
    rw [le_div_iff₀' (by norm_cast; omega), ← nsmul_eq_mul]; nth_rw 1 [← card_range (256 * N)]
    --> ⊢ #(range (256 * N)) • (G (σ (n + 1)) * …) ≤ ∑ v ∈ range (256 * N), …
    refine card_nsmul_le_sum _ _ _ fun v _ => le_trans (le_of_eq ?_) (P r σ s v (σ (n + 1)) fun l h => by simp only [if_neg (ne_of_mem_of_not_mem (s := setOf Key) h K)])
    --> v : ℕ;  x✝ : v ∈ range (256 * N)
    --> ⊢ G (σ (n + 1)) * … = G (σ (n + 1)) * Real.exp (↑(∑ k ∈ S, if k < n then zShift (w k) else Y k (update r n v k)) / 2 ^ 15)
    congr! 5 with k h; have : k ≠ n := by have := hS k h; unfold Key at K this; /-> K : ¬(n % 2 ^ 62 < 2 ^ 62 ∧ n % 2 ^ 62 % 4 < 3);  k : ℕ;  h : k ∈ S;  this : k < 2 ^ 62 ∧ k % 4 < 3 -/ omega
    --> k : ℕ;  h : k ∈ S
    --> ⊢ (if k < n + 1 then zShift (w k) else Y k (r k)) = if k < n then zShift (w k) else Y k (update r n v k)
    simp [this, this.le_iff_lt]
  --> K : Key (n % 2 ^ 62)
  generalize hl : n % 2 ^ 62 = l at K
  --> l : ℕ;  hl : n % 2 ^ 62 = l;  K : Key l
  refine ⟨_, by bm, e.trans (Exact.dlr (bond l) b), fun ω p k q a => ?_, fun r σ s => ?_⟩
  --> ω : Ω;  p : 0 < ∑ j, cpi (cav (env ω) (bond l)) j * G (update ω (bond l) j);  k : ℕ;  q : k ∈ S
  --> a : n + 1 ≤ k  ⊢ In (w k) ↑(ω (bond k))
  · obtain ⟨j, -, p⟩ := exists_lt_of_sum_lt (sum_const_zero.trans_lt p)
    --> j : Label;  p : 0 < cpi (cav (env ω) (bond l)) j * G (update ω (bond l) j)
    simpa [mt ((hS k q).inj K) (by omega)] using I _ (pos_of_mul_pos_right p (cpi_pos ..).le) k q (by omega)
  --> r : ℕ → ℕ;  σ : ℕ → Ω;  s : ∀ k ≥ n + 1, k < M → Step k (r k) (σ (k + 1)) (σ k)
  --> ⊢ (∑ j, cpi (cav (env (σ (n + 1))) (bond l)) j * G (update (σ (n + 1)) (bond l) j)) * … ≤ …
  let c := ∑ k ∈ S.erase n, if k < n then zShift (w k) else Y k (r k)
  rw [le_div_iff₀' (by norm_cast; /-> ⊢ 0 < 256 * N -/ omega)]
  --> ⊢ ↑(256 * N) * (… * …) ≤ ∑ v ∈ range (256 * N), …
  refine le_trans ?_ (one_step facts (σ (n + 1)) (bond l) (w n) (fun j => G (update (σ (n + 1)) (bond l) j) * Real.exp (c / 2 ^ 15)) _
    (fun v => integral_nonneg fun _ => hL _) (fun j p => ?_) (fun v j p => le_trans (le_of_eq ?_) (P r σ s v (update (σ (n + 1)) (bond l) j) fun k h => ?_)) hN.le)
  --> ⊢ … ≤ (2 ^ 58 * ∑ j, cpi (cav (env (σ (n + 1))) (bond l)) j * (G (update (σ (n + 1)) (bond l) j) * Real.exp (↑c / 2 ^ 15))) * Real.exp (↑(zShift (w n)) / 2 ^ 15)
  · rw [U _ (by simp +contextual [z]), if_pos n.lt_add_one, show ∑ k ∈ S.erase n, _ = c from sum_congr rfl fun k h => by simp [(ne_of_mem_erase h).le_iff_lt]]
    --> ⊢ ↑(256 * N) * (… * Real.exp (↑(c + zShift (w n)) / 2 ^ 15)) ≤ …
    simp only [← mul_assoc, ← sum_mul, ← hN, Nat.cast_add, add_div, Real.exp_add]; push_cast; /-> ⊢ (288230376151711744 * ∑ j, …) * Real.exp (↑c / 2 ^ 15) * Real.exp (↑(zShift (w n)) / 2 ^ 15) ≤ (2 ^ 58 * ∑ i, cpi (cav (env (σ (n + 1))) (bond l)) i * G (update (σ (n + 1)) (bond l) i)) * Real.exp (↑c / 2 ^ 15) * Real.exp (↑(zShift (w n)) / 2 ^ 15) -/ linarith
  --> j : Label;  p : 0 < G (update (σ (n + 1)) (bond l) j) * Real.exp (↑c / 2 ^ 15)  ⊢ In (w n) ↑j
  · by_cases k : n ∈ S; swap; /-> k : n ∉ S -/ exact hw n k ▸ ⟨by omega, Nat.le_of_lt_succ j.2⟩
    --> k : n ∈ S
    obtain rfl : n = l := by have := (hS n k).1; /-> this : n < 2 ^ 62 -/ omega
    simpa using I _ (pos_of_mul_pos_left p (by positivity)) n k le_rfl
  --> v : ℕ;  j : Label;  p : Seen (zAtom (w n) v) v (update (σ (n + 1)) (bond l) j) (bond l)
  --> ⊢ G (update (σ (n + 1)) (bond l) j) * Real.exp (↑c / 2 ^ 15) * Real.exp (↑(zY (w n / 64) (zFit (w n) (zAtom (w n) v))) / 2 ^ 15) = G (update (σ (n + 1)) (bond l) j) * Real.exp (↑(∑ k ∈ S, if k < n then zShift (w k) else Y k (update r n v k)) / 2 ^ 15)
  · rw [mul_assoc, ← Real.exp_add, ← add_div, ← Nat.cast_add, U _ (by simp +contextual [Y, zY, zY1])]; congr 5
    --> ⊢ c = ∑ k ∈ S.erase n, if k < n then zShift (w k) else Y k (update r n v k)
    exacts [sum_congr rfl (by simp +contextual), by simp [Y]]
  --> v : ℕ;  j : Label;  p : Seen (zAtom (w n) v) v (update (σ (n + 1)) (bond l) j) (bond l);  k : ℕ
  --> h : Key k
  --> ⊢ if k = n % 2 ^ 62 then Seen (zAtom (w n) v) v (update (σ (n + 1)) (bond l) j) (bond k) else update (σ (n + 1)) (bond l) j (bond k) = σ (n + 1) (bond k)
  rw [hl]; split_ifs with e; /-> e : k = l  ⊢ Seen (zAtom (w n) v) v (update (σ (n + 1)) (bond l) j) (bond k) -/ exacts [e ▸ p, update_of_ne (mt (h.inj K) e) ..]

/-- Choose i with probability w i / n. -/
theorem Maj.bind {L : ℕ → Draw → ℕ} {n k : ℕ} (w : ℕ → ℕ) (x : ℕ → ℝ) (hn : 0 < n) (hw : ∑ i ∈ range k, w i ≤ n)
    (h : ∀ i < k, ∀ r, ∑ j ∈ range i, w j ≤ r → r < ∑ j ∈ range (i + 1), w j → Maj (L r) (x i))
    (h0 : ∀ r < n, ∑ i ∈ range k, w i ≤ r → ∀ d, L r d = 0) :
    Maj (fun d => L (randint d 0 n) (part d 0)) (∑ i ∈ range k, w i / n * x i) := by
  have K (i) (hi : i ≤ k) : (∀ r < ∑ j ∈ range i, w j, ∃ x, Maj (L r) x) ∧
      2 ^ 32 * ∑ j ∈ range i, w j * x j ≤ ∑ r ∈ range (∑ j ∈ range i, w j), ∫ d, (L r d : ℝ) ∂law := by
    induction i with | zero => simp | succ i p =>
    --> p : i ≤ k → (∀ r < ∑ j ∈ range i, w j, ∃ x, Maj (L r) x) ∧ 2 ^ 32 * ∑ j ∈ range i, ↑(w j) * x j ≤ ∑ r ∈ range (∑ j ∈ range i, w j), ∫ (d : Draw), ↑(L r d) ∂law
    --> hi : i + 1 ≤ k
    --> ⊢ (∀ r < ∑ j ∈ range (i + 1), w j, ∃ x, Maj (L r) x) ∧ 2 ^ 32 * ∑ j ∈ range (i + 1), ↑(w j) * x j ≤ ∑ r ∈ range (∑ j ∈ range (i + 1), w j), ∫ (d : Draw), ↑(L r d) ∂law
    have p := p (by omega)
    --> p : (∀ r < ∑ j ∈ range i, w j, ∃ x, Maj (L r) x) ∧ 2 ^ 32 * ∑ j ∈ range i, ↑(w j) * x j ≤ ∑ r ∈ range (∑ j ∈ range i, w j), ∫ (d : Draw), ↑(L r d) ∂law
    refine ⟨fun r q => (lt_or_ge ..).elim (p.1 r) (⟨_, h i hi r · q⟩), ?_⟩
    --> ⊢ 2 ^ 32 * ∑ j ∈ range (i + 1), ↑(w j) * x j ≤ ∑ r ∈ range (∑ j ∈ range (i + 1), w j), ∫ (d : Draw), ↑(L r d) ∂law
    grw [sum_range_succ, sum_range_succ, sum_range_add, mul_add, p.2,
      ← sum_le_sum (s := range (w i)) fun r q => (h i hi (_ + r) le_self_add (by simpa [sum_range_succ] using q)).3]
    --> ⊢ ∑ r ∈ range (∑ j ∈ range i, w j), ∫ (d : Draw), ↑(L r d) ∂law + 2 ^ 32 * (↑(w i) * x i) ≤ ∑ x ∈ range (∑ x ∈ range i, w x), ∫ (d : Draw), ↑(L x d) ∂law + ∑ i_1 ∈ range (w i), 2 ^ 32 * x i
    simp [mul_left_comm]
  have M (r) (p : r < n) : ∃ x, Maj (L r) x := (lt_or_ge ..).elim ((K k le_rfl).1 r) fun q => ⟨0, by rw [funext (h0 r p q)]; /-> r : ℕ;  p : r < n;  q : ∑ j ∈ range k, w j ≤ r  ⊢ Maj (fun x => 0) 0 -/ constructor <;> simp⟩
  choose! y M using M
  --> y : ℕ → ℝ;  M : ∀ r < n, Maj (L r) (y r)
  refine ⟨?_, fun d => (M _ (randint_lt d 0 hn)).2 _, ?_⟩
  --> ⊢ Measurable fun d => L (randint d 0 n) (part d 0)
  · simpa [comp_def, randint] using (measurable_from_prod_countable_right (f := fun x => L (x.1 % n) x.2) fun r => (M _ (r.mod_lt hn)).1).comp
      ((measurable_randint 0 n).prodMk (measurable_part 0))
  --> ⊢ 2 ^ 32 * ∑ i ∈ range k, ↑(w i) / ↑n * x i ≤ ∫ (d : Draw), ↑(L (randint d 0 n) (part d 0)) ∂law
  rw [integral_randint hn (fun r d => L r (part d 0)) (fun r p => have b := (M r p).bm.comp (measurable_part 0); ⟨b.1, b.integrable⟩) (by unfold part; simp),
    sum_congr rfl fun r p => integral_part (M r (mem_range.1 p)).bm.1 0]
  --> ⊢ 2 ^ 32 * ∑ i ∈ range k, ↑(w i) / ↑n * x i ≤ (∑ r ∈ range n, ∫ (d : Draw), ↑(L r d) ∂law) / ↑n
  simp only [div_mul_eq_mul_div, ← sum_div, mul_div]; grw [(K k le_rfl).2]; /-> ⊢ (∑ r ∈ range (∑ j ∈ range k, w j), ∫ (d : Draw), ↑(L r d) ∂law) / ↑n ≤ … -/ gcongr
end Apr
end Mag
end
end

section -- Lat.Spec
/-! Values of the Green function. For ρ, u, K and W see Lat.Kernel. -/
namespace Mag.Lat
open Numerics

class Spec : Prop where
  green_zero : |green 0 - lGreen 0 0 0| ≤ lErr0
  green (s : Site) : (∀ i, (s i).natAbs < lNear) → |green s - lGreen (s 0).natAbs (s 1).natAbs (s 2).natAbs| ≤ lErr
  green_slope (s : Site) : (∀ i, (s i).natAbs < lNear) →
    |Mag.green s - lGreen (s 0).natAbs (s 1).natAbs (s 2).natAbs| ≤ lErr0 + ((s 0).natAbs + (s 1).natAbs + (s 2).natAbs : ℕ) * lSlope
end Lat
end Mag
end

section -- RP.Spec
/-! The infrared certificate. Use `variable [RP.Spec]`. -/
noncomputable section
namespace Mag.RP
open Numerics Filter Topology

def PosDef (g : Site → ℝ) : Prop := ∀ (A : Finset Site) (c : Site → ℝ), 0 ≤ ∑ x ∈ A, ∑ y ∈ A, c x * c y * g (x - y)

/-- A reflection positive two-point function. -/
structure Good (g : Site → ℝ) : Prop where
  sign (x y z : ℤ) : g ![-x, y, z] = g ![x, y, z]
  swap (x y z : ℤ) : g ![y, x, z] = g ![x, y, z]
  swap' (x y z : ℤ) : g ![x, z, y] = g ![x, y, z]
  tendsto : Tendsto g cofinite (𝓝 0)
  pos : PosDef g
  site (A : Finset Site) (c : Site → ℝ) : (∀ x ∈ A, 0 ≤ x 0) →
    0 ≤ ∑ x ∈ A, ∑ y ∈ A, c x * c y * g ![x 0 + y 0, x 1 - y 1, x 2 - y 2]
  bond (A : Finset Site) (c : Site → ℝ) : (∀ x ∈ A, 0 ≤ x 0) →
    0 ≤ ∑ x ∈ A, ∑ y ∈ A, c x * c y * g ![x 0 + y 0 + 1, x 1 - y 1, x 2 - y 2]
  diag (A : Finset Site) (c : Site → ℝ) : (∀ x ∈ A, 0 ≤ x 0 + x 1) →
    0 ≤ ∑ x ∈ A, ∑ y ∈ A, c x * c y * g ![x 0 + y 1, x 1 + y 0, x 2 - y 2]

def w (s : Site) : ℝ := rW (s 0).natAbs (s 1).natAbs (s 2).natAbs

theorem rW_swap (x y z : ℕ) : rW y x z = rW x y z := by unfold rW; /-> ⊢ rSorted (max y (max x z)) (max (min y x) (min (max y x) z)) (min y (min x z)) = rSorted (max x (max y z)) (max (min x y) (min (max x y) z)) (min x (min y z)) -/ congr 1 <;> omega
theorem rW_swap' (x y z : ℕ) : rW x z y = rW x y z := by unfold rW; /-> ⊢ rSorted (max x (max z y)) (max (min x z) (min (max x z) y)) (min x (min z y)) = rSorted (max x (max y z)) (max (min x y) (min (max x y) z)) (min x (min y z)) -/ congr 1 <;> omega
theorem rW_eq_zero {x y z : ℕ} (h : rSize ≤ x ∨ rSize ≤ y ∨ rSize ≤ z) : rW x y z = 0 := if_neg (by omega)
theorem w_neg (s : Site) : w (-s) = w s := by simp [w]
theorem w_perm (σ : Equiv.Perm (Fin 3)) (s : Site) : w (s ∘ σ) = w s := by
  have h (i j k : Fin 3) (f : Fin 3 → ℕ) : i ≠ j → i ≠ k → j ≠ k → rW (f i) (f j) (f k) = rW (f 0) (f 1) (f 2) := by
    revert i j k; simp [Fin.forall_fin_succ]; /-> ⊢ rW (f 0) (f 2) (f 1) = rW (f 0) (f 1) (f 2) ∧ (rW (f 1) (f 0) (f 2) = rW (f 0) (f 1) (f 2) ∧ rW (f 1) (f 2) (f 0) = rW (f 0) (f 1) (f 2)) ∧ rW (f 2) (f 0) (f 1) = rW (f 0) (f 1) (f 2) ∧ rW (f 2) (f 1) (f 0) = rW (f 0) (f 1) (f 2) -/ grind [rW_swap, rW_swap']
  exact h (σ 0) (σ 1) (σ 2) (fun i => (s i).natAbs) (by simp) (by simp) (by simp)
theorem w_eq_zero {s : Site} (i : Fin 3) (h : rSize ≤ (s i).natAbs) : w s = 0 :=
  rW_eq_zero (by fin_cases i <;> simp_all)
theorem w_box {s : Site} (h : s ∉ Problem.box rSize) : w s = 0 := by
  simp only [Problem.box, Fintype.mem_piFinset, Finset.mem_Icc, not_forall] at h
  --> h : ∃ x, ¬(-↑rSize ≤ s x ∧ s x ≤ ↑rSize)
  exact h.elim fun i h => w_eq_zero i (by omega)
theorem w_finite : (Function.support w).Finite := (Problem.box rSize).finite_toSet.subset fun _ => not_imp_comm.1 w_box

def scal (s : Site) : ℝ := rK (s 0).natAbs (s 1).natAbs (s 2).natAbs
theorem rK_swap (x y z : ℕ) : rK y x z = rK x y z := by simp only [rK, rW_swap]; /-> ⊢ 6 * rW x y z - rW x (y + 1) z - rW x (y - 1 + (1 - y)) z - rW y (x + 1) z - rW y (x - 1 + (1 - x)) z - rW x y (z + 1) - rW x y (z - 1 + (1 - z)) = 6 * rW x y z - rW y (x + 1) z - rW y (x - 1 + (1 - x)) z - rW x (y + 1) z - rW x (y - 1 + (1 - y)) z - rW x y (z + 1) - rW x y (z - 1 + (1 - z)) -/ ring
theorem rK_swap' (x y z : ℕ) : rK x z y = rK x y z := by simp only [rK, rW_swap']; /-> ⊢ 6 * rW x y z - rW (x + 1) y z - rW (x - 1 + (1 - x)) y z - rW x y (z + 1) - rW x y (z - 1 + (1 - z)) - rW x z (y + 1) - rW x z (y - 1 + (1 - y)) = 6 * rW x y z - rW (x + 1) y z - rW (x - 1 + (1 - x)) y z - rW x z (y + 1) - rW x z (y - 1 + (1 - y)) - rW x y (z + 1) - rW x y (z - 1 + (1 - z)) -/ ring
theorem rK_eq_zero {x y z : ℕ} (h : rSize < x ∨ rSize < y ∨ rSize < z) : rK x y z = 0 := by simp (disch := omega) [rK, rW_eq_zero]

class Spec : Prop where
  main {g : Site → ℝ} : Good g → g 0 ≤ ∑' s, w s * lap (lap g) s
  nonneg : 0 ≤ rA
  /-- tr(W Cov ∇Y) ≤ A tr(Cov ∇Y), if g is the two-point function of Y. -/
  trace_le {g : Site → ℝ} : (∀ s, g (-s) = g s) → PosDef g → ∑' s, w s * lap (lap g) s ≤ rA * lap g 0
  /-- W ≤ A. -/
  form_le (A : Finset Bond) (c : Bond → ℝ) : ∑ a ∈ A, ∑ b ∈ A, c a * c b * kerW w a b ≤ rA * ∑ a ∈ A, c a ^ 2
  form_nonneg (A : Finset Bond) (c : Bond → ℝ) : 0 ≤ ∑ a ∈ A, ∑ b ∈ A, c a * c b * kerW w a b
  form_le_scal (A : Finset Bond) (c : Bond → ℝ) :
    ∑ a ∈ A, ∑ b ∈ A, c a * c b * kerW w a b ≤ ∑ a ∈ A, ∑ b ∈ A, c a * c b * if a.2 = b.2 then scal (a.1 - b.1) else 0
end RP
end Mag
end
end

section -- Lat.Kernel
/-! Enclosures and envelopes of the bare kernels. Use `variable [Lat.Kernel]`. -/
noncomputable section
namespace Mag.Lat
open Numerics Finset
variable {r n m t : ℕ} {x y : Site}

/-- The sup norm. -/
def len (x : Site) : ℕ := lLen (x 0).natAbs (x 1).natAbs (x 2).natAbs
def ker : ℕ → Bond → Bond → ℝ
  | 0, a, b => rho a b
  | 1, a, b => flow a.1 b
  | 2, a, b => kerK a b
  | _, a, b => kerW RP.w a b

class Kernel : Prop extends Spec where
  approx : ∀ t < 4, ∀ (a b : Bond) (p q r x y z : ℕ), b.1 - a.1 = ![(x : ℤ) - p, y - q, z - r] →
    |ker t a b - lKer t p q r a.2 x y z b.2| ≤ lKerErr t (len (b.1 - a.1))
  le_env : ∀ t < 4, ∀ a b, |ker t a b| ≤ lEnv t (len (b.1 - a.1))
  amp_anti : ∀ t < 4, Antitone (lAmp t)

theorem len_le : len x ≤ n ↔ ∀ i, (x i).natAbs ≤ n := by simp [len, lLen, Fin.forall_fin_succ]
theorem len_lt : len x < n ↔ ∀ i, (x i).natAbs < n := by simp [len, lLen, Fin.forall_fin_succ]
theorem le_len (x i) : (x i).natAbs ≤ len x := len_le.1 le_rfl i
theorem len_neg (x) : len (-x) = len x := by simp [len]
theorem len_add (x y) : len (x + y) ≤ len x + len y := len_le.2 fun i => by grw [← le_len x i, ← le_len y i]; /-> ⊢ ((x + y) i).natAbs ≤ (x i).natAbs + (y i).natAbs -/ apply Int.natAbs_add_le
theorem len_eq_zero : len x = 0 ↔ x = 0 := by rw [← Nat.le_zero, len_le]; /-> ⊢ (∀ (i : Fin 3), (x i).natAbs ≤ 0) ↔ x = 0 -/ simp [funext_iff]
theorem mem_box : x ∈ Problem.box n ↔ len x ≤ n := by simp only [Problem.box, Fintype.mem_piFinset, len_le, mem_Icc]; /-> ⊢ (∀ (a : Fin 3), -↑n ≤ x a ∧ x a ≤ ↑n) ↔ ∀ (i : Fin 3), (x i).natAbs ≤ n -/ exact forall_congr' (by omega)
theorem lDist_eq (x y : ℕ) : lDist x y = (x - y : ℤ).natAbs := by unfold lDist; /-> ⊢ max x y - min x y = (↑x - ↑y).natAbs -/ omega

theorem fall_nonneg (r n) : 0 ≤ lFall r n := by unfold lFall; /-> ⊢ 0 ≤ if n ≤ r then 1 else ↑r / ↑n -/ positivity
theorem fall_eq (h : 0 < r) (n) : lFall r n = r / max (n : ℝ) r := by
  rw [lFall, max_def]; simp only [Nat.cast_le]; /-> ⊢ (if n ≤ r then 1 else ↑r / ↑n) = ↑r / if n ≤ r then ↑r else ↑n -/ split <;> simp [h.ne']
theorem fall_anti (h : 0 < r) : Antitone (lFall r) := fun _ _ _ => by simp only [fall_eq h]; /-> ⊢ ↑r / max ↑x✝¹ ↑r ≤ ↑r / max ↑x✝² ↑r -/ gcongr
theorem fall_le_one (h : 0 < r) (n) : lFall r n ≤ 1 := fall_anti h n.zero_le

/-- A lattice sum by shells. -/
theorem sum_len {φ : ℕ → ℝ} {C} (h0 : ∀ n, 0 ≤ φ n) (h : ∀ N ≥ m, ∑ n ∈ range (N + 1), (24 * n * n + 2 : ℕ) * φ n ≤ C) (S : Finset Site) :
    ∑ x ∈ S, φ (len x) ≤ C := by
  grw [← h _ (le_max_right (S.sup len) m), ← sum_fiberwise_of_maps_to' fun x h => mem_range_succ_iff.2 ((le_sup h).trans (le_max_left _ m))]
  --> ⊢ ∑ j ∈ range (max (S.sup len) m).succ, ∑ i ∈ S with len i = j, φ j ≤ ∑ n ∈ range (max (S.sup len) m + 1), ↑(24 * n * n + 2) * φ n
  simp only [sum_const, nsmul_eq_mul]; gcongr with n; /-> n : ℕ;  a✝ : n ∈ range (max (S.sup len) m).succ  ⊢ 0 ≤ φ n -/ apply h0
  --> n : ℕ;  a✝ : n ∈ range (max (S.sup len) m).succ  ⊢ #({i ∈ S | len i = n}) ≤ 24 * n * n + 2
  have c n : #(Problem.box n) = (2 * n + 1) ^ 3 := by simp [Problem.box]; /-> ⊢ (↑n + 1 + ↑n).toNat = 2 * n + 1 -/ omega
  have s {n m} (h : n ≤ m) : Problem.box n ⊆ Problem.box m := fun _ => by simp only [mem_box]; /-> h✝ : ∀ N ≥ m✝, ∑ n ∈ range (N + 1), ↑(24 * n * n + 2) * φ n ≤ C;  a✝ : n✝ ∈ range (max (S.sup len) m✝).succ;  h : n ≤ m;  x✝ : Site  ⊢ len x✝ ≤ n → len x✝ ≤ m -/ omega
  rcases n with _ | n
  --> a✝ : 0 ∈ range (max (S.sup len) m).succ  ⊢ #({i ∈ S | len i = 0}) ≤ 24 * 0 * 0 + 2
  · grw [card_le_card (t := Problem.box 0) fun _ => by simp [mem_box], c]; /-> ⊢ (2 * 0 + 1) ^ 3 ≤ 24 * 0 * 0 + 2 -/ simp
  --> a✝ : n + 1 ∈ range (max (S.sup len) m).succ
  --> ⊢ #({i ∈ S | len i = n + 1}) ≤ 24 * (n + 1) * (n + 1) + 2
  · grw [card_le_card (t := Problem.box (n + 1) \ Problem.box n) fun _ => by simp +contextual [mem_box], card_sdiff_of_subset (s n.le_succ), c, c,
      tsub_le_iff_right]; /-> ⊢ (2 * n.succ + 1) ^ 3 ≤ 24 * (n + 1) * (n + 1) + 2 + (2 * n + 1) ^ 3 -/ linarith
end Lat
end Mag
end
end

section -- Apr.Geo
/-! The block of a line, and the table of kernels. -/
noncomputable section
namespace Mag.Apr
open Numerics RealInnerProductSpace Mag.Lat
variable {a b c e i k l m r : ℕ}

def Ok (k : ℕ) : Prop := k < 2 ^ 62 ∧ ∀ c, 8 ≤ zCo k c ∧ zCo k c < 1000000
theorem ok_of (h : zOk k = 1) : Ok k := by
  simp [zOk, zCo] at h; refine ⟨h.1, fun c => ?_⟩; unfold zCo; /-> h : k < 4611686018427387904 ∧ 8 ≤ k / 4 % 1048576 ∧ k / 4 % 1048576 < 1000000 ∧ 8 ≤ k / 4194304 % 1048576 ∧ k / 4194304 % 1048576 < 1000000 ∧ 8 ≤ k / 4398046511104 % 1048576 ∧ k / 4398046511104 % 1048576 < 1000000;  c : ℕ  ⊢ 8 ≤ (if c = 0 then k / 4 else if c = 1 then k / 4194304 else k / 4398046511104) % 1048576 ∧ (if c = 0 then k / 4 else if c = 1 then k / 4194304 else k / 4398046511104) % 1048576 < 1000000 -/ split_ifs <;> omega
theorem co_key {f : ℕ → ℕ} {t} (h : ∀ c, f c < 2 ^ 20) (ht : t < 4) (e : k = zKey (f 0) (f 1) (f 2) t) :
    k < 2 ^ 62 ∧ k % 4 = t ∧ ∀ c, zCo k c = f (min c 2) := by
  have := h 0; have := h 1; have := h 2; unfold zKey at e
  --> e : k = t + 4 * f 0 + 4194304 * f 1 + 4398046511104 * f 2;  this✝¹ : f 0 < 2 ^ 20
  --> this✝ : f 1 < 2 ^ 20;  this : f 2 < 2 ^ 20
  refine ⟨by omega, by omega, ?_⟩; /-> ⊢ ∀ (c : ℕ), zCo k c = f (min c 2) -/ rintro (_ | _ | c) <;> simp [zCo] <;> omega
@[simp] theorem co_min : zCo k (min c 2) = zCo k c := by rcases c with _ | _ | c <;> simp [zCo]
theorem len_le (h : zLen a b ≤ r) (c) : zCo a c ≤ zCo b c + r ∧ zCo b c ≤ zCo a c + r := by
  simp only [zLen, lLen, max_le_iff, lDist_eq] at h; rw [← co_min, ← co_min (k := b)]
  --> h : (↑(zCo b 0) - ↑(zCo a 0)).natAbs ≤ r ∧ (↑(zCo b 1) - ↑(zCo a 1)).natAbs ≤ r ∧ (↑(zCo b 2) - ↑(zCo a 2)).natAbs ≤ r
  --> ⊢ zCo a (min c 2) ≤ zCo b (min c 2) + r ∧ zCo b (min c 2) ≤ zCo a (min c 2) + r
  rcases c with _ | _ | c <;> simp [-co_min] <;> omega
theorem Ok.side (ha : Ok a) (hb : Ok b) (m) : Ok (zSide a b m) := by unfold zSide; /-> ⊢ Ok (if m % 2 = 0 then a else b) -/ split <;> assumption

theorem rank_eq : zRank e k = let i := zHash (e % 4) ((k + zMid - e / 4 * 4) % 262140 % 16384) % 4096; if zPos e i = k then i else 4096 := by
  simp [zRank, zEntry, zPos, Nat.mul_add_div]; /-> ⊢ (if e / 4 * 4 + zPt (e % 4) (… % 4096) - zMid = k then zHash (e % 4) ((k + zMid - e / 4 * 4) % 262140 % 16384) % 4096 else 4096) = if e / 4 * 4 + zPt (e % 4) (zHash (e % 4) ((k + zMid - e / 4 * 4) % 262140 % 16384) % 4096) - zMid = k then zHash (e % 4) ((k + zMid - e / 4 * 4) % 262140 % 16384) % 4096 else 4096 -/ rfl
theorem pos_rank (h : zRank e k < 4096) : zPos e (zRank e k) = k := by rw [rank_eq] at *; /-> h : (have i := zHash (e % 4) ((k + zMid - e / 4 * 4) % 262140 % 16384) % 4096; if zPos e i = k then i else 4096) < 4096  ⊢ zPos e (have i := zHash (e % 4) ((k + zMid - e / 4 * 4) % 262140 % 16384) % 4096; if zPos e i = k then i else 4096) = k -/ grind
theorem at_idx (h : zIdx a b k < 8192) : zAt a b (zIdx a b k) = k := by
  unfold zAt zSide zIdx at *; /-> h : min (2 * zRank a k) (2 * zRank b k + 1) < 8192  ⊢ zPos (if min (2 * zRank a k) (2 * zRank b k + 1) % 2 = 0 then a else b) (min (2 * zRank a k) (2 * zRank b k + 1) / 2) = k -/ split <;> refine .trans (congrArg _ ?_) (pos_rank ?_) <;> omega

def obj (k : ℕ) : L2 := if k % 4 = 3 then (2⁻¹ : ℝ) • flow (site k) else del (bond k)
def sh (v : ℕ) : L2 →L[ℝ] L2 := rhoOp - zCv v • 1
theorem sh_apply (v w) : sh v w = rhoOp w - zCv v • w := rfl
theorem rho_obj : rhoOp (obj k) = vec k := by unfold obj vec; /-> ⊢ rhoOp (if k % 4 = 3 then 2⁻¹ • flow (site k) else del (bond k)) = if k % 4 = 3 then flow (site k) else rho (bond k) -/ split <;> simp [rhoOp_of_mem (flow_mem _), rho]
theorem inner_vec : ⟪vec k, obj l⟫ = if l % 4 < 3 then ker (k % 4 / 3) (bond k) (bond l) else if k % 4 < 3 then ker 1 (bond l) (bond k)
    else green (site l - site k) / 2 := by
  have h (k : ℕ) : (k % 4 < 3 ↔ ¬k % 4 = 3) ∧ k % 4 / 3 = if k % 4 = 3 then 1 else 0 := by split <;> omega
  by_cases p : k % 4 = 3 <;> by_cases q : l % 4 = 3 <;>
    simp [vec, obj, h, p, q, ker, inner_smul_right, inner_rho, rhoOp_of_mem (flow_mem _), bond, inner_flow]
  --> p : k % 4 = 3;  q : l % 4 = 3  ⊢ 2⁻¹ * green (site k - site l) = green (site l - site k) / 2
  rw [← green_neg, neg_sub, inv_mul_eq_div]
theorem inner_sh (hk : k < 2 ^ 62) (hl : l < 2 ^ 62) (v) : ⟪sh v (obj k), obj l⟫ =
    ⟪vec k, obj l⟫ - zCv v * if max (k % 4) (l % 4) = 3 then ⟪vec k, obj l⟫ / 2 else if k = l then 1 else 0 := by
  rw [sh_apply, inner_sub_left, real_inner_smul_left, rho_obj]; congr 2
  --> ⊢ ⟪obj k, obj l⟫ = if max (k % 4) (l % 4) = 3 then ⟪vec k, obj l⟫ / 2 else if k = l then 1 else 0
  have h {k} (p : k % 4 = 3) : vec k = (2 : ℝ) • obj k := by simp [vec, obj, p]
  by_cases p : k % 4 = 3; rw [if_pos (by omega), h p]; /-> p : k % 4 = 3  ⊢ ⟪obj k, obj l⟫ = ⟪2 • obj k, obj l⟫ / 2 -/ simp [real_inner_smul_left]
  --> p : ¬k % 4 = 3
  by_cases q : l % 4 = 3; rw [if_pos (by omega), ← rho_obj, inner_rhoOp, rho_obj, h q]; /-> q : l % 4 = 3  ⊢ ⟪obj k, obj l⟫ = ⟪obj k, 2 • obj l⟫ / 2 -/ simp [inner_smul_right]
  --> q : ¬l % 4 = 3
  rw [if_neg (by omega)]; simp only [obj, p, q, if_false, inner_del_left, del_apply]
  --> ⊢ (if bond k = bond l then 1 else 0) = if k = l then 1 else 0
  exact if_congr ⟨Key.inj ⟨hk, by omega⟩ ⟨hl, by omega⟩, congrArg _⟩ rfl rfl
theorem cv_mem (v) : zCv v = 2 ∨ zCv v = -1 ∨ zCv v = 0 ∨ zCv v = -2 := by unfold zCv; /-> ⊢ (if v = 0 then 2 else if v = 1 then -1 else if v = 2 then 0 else -2) = 2 ∨ (if v = 0 then 2 else if v = 1 then -1 else if v = 2 then 0 else -2) = -1 ∨ (if v = 0 then 2 else if v = 1 then -1 else if v = 2 then 0 else -2) = 0 ∨ (if v = 0 then 2 else if v = 1 then -1 else if v = 2 then 0 else -2) = -2 -/ grind

variable [F : Fact Apr.Box.Facts]
theorem mid_eq : zMid = 35184405643296 := F.1.2.2.2.2.1
theorem Ok.mid (h : Ok e) : zMid ≤ e / 4 * 4 := by
  have p := key_co h.1; have := h.2 0; have := h.2 1; have := h.2 2; have := mid_eq; unfold zKey at p; /-> p : e = e % 4 + 4 * zCo e 0 + 4194304 * zCo e 1 + 4398046511104 * zCo e 2;  this✝² : 8 ≤ zCo e 0 ∧ zCo e 0 < 1000000;  this✝¹ : 8 ≤ zCo e 1 ∧ zCo e 1 < 1000000;  this✝ : 8 ≤ zCo e 2 ∧ zCo e 2 < 1000000;  this : zMid = 35184405643296 -/ omega
theorem pt_mem (e) (hi : i < 4096) (c) : let x := zCo (zPt (e % 4) i) c; 2 ≤ x ∧ x ≤ 14 ∧ (i < 128 → 6 ≤ x ∧ x ≤ 10) := by
  have := len_le ((F.1.1 (e % 4) (by omega)).2 i hi).2.2.1 c
  --> this : (zCo zMid c ≤ zCo (zPt (e % 4) i) c + if i < 128 then 2 else 6) ∧ zCo (zPt (e % 4) i) c ≤ zCo zMid c + if i < 128 then 2 else 6
  have : zCo zMid c = 8 := by rw [mid_eq, zCo]; /-> ⊢ (if c = 0 then 35184405643296 / 4 else if c = 1 then 35184405643296 / 4194304 else 35184405643296 / 4398046511104) % 1048576 = 8 -/ split_ifs <;> rfl
  grind
theorem pos_zero : zPos e 0 = e := by rw [zPos, (F.1.1 _ (by omega)).1]; /-> ⊢ e / 4 * 4 + (zMid + e % 4) - zMid = e -/ omega
theorem Ok.pos (h : Ok e) (hi : i < 4096) :
    zPos e i < 2 ^ 62 ∧ zPos e i % 4 = zPt (e % 4) i % 4 ∧ ∀ c, zCo (zPos e i) c = zCo e c + zCo (zPt (e % 4) i) c - 8 := by
  have p := key_co h.1; have q := key_co (((F.1.1 (e % 4) (by omega)).2 i hi).1.trans (by decide))
  --> p : e = zKey (zCo e 0) (zCo e 1) (zCo e 2) (e % 4)
  --> q : zPt (e % 4) i = zKey (zCo (zPt (e % 4) i) 0) (zCo (zPt (e % 4) i) 1) (zCo (zPt (e % 4) i) 2) (zPt (e % 4) i % 4)
  simpa using co_key (k := zPos e i) (f := fun c => zCo e c + zCo (zPt (e % 4) i) c - 8) (t := zPt (e % 4) i % 4)
    (fun c => by have := h.2 c; have := (pt_mem e hi c).2.1; omega) (by omega) (by
      --> ⊢ zPos e i = zKey (zCo e 0 + zCo (zPt (e % 4) i) 0 - 8) (zCo e 1 + zCo (zPt (e % 4) i) 1 - 8) (zCo e 2 + zCo (zPt (e % 4) i) 2 - 8) (zPt (e % 4) i % 4)
      have := h.2 0; have := h.2 1; have := h.2 2; have := mid_eq; simp only [zKey, zPos] at *; lia)
theorem Ok.rank (h : Ok e) (hi : i < 4096) : zRank e (zPos e i) = i := by
  have : zPos e i + zMid - e / 4 * 4 = zPt (e % 4) i := by have := h.mid; unfold zPos; /-> this : zMid ≤ e / 4 * 4  ⊢ e / 4 * 4 + zPt (e % 4) i - zMid + zMid - e / 4 * 4 = zPt (e % 4) i -/ omega
  simp [rank_eq, this, ((F.1.1 (e % 4) (by omega)).2 i hi).2.1, Nat.mod_eq_of_lt hi]
theorem Ok.live (ha : Ok a) (hb : Ok b) (hm : m < 8192) (h : zLive a b m (zAt a b m) = 1) : Key (zAt a b m) ∧ zIdx a b (zAt a b m) = m := by
  have hi : m / 2 < 4096 := by omega
  simp [zLive] at h; refine ⟨⟨((ha.side hb m).pos hi).1, h.1⟩, ?_⟩
  --> h : zAt a b m % 4 < 3 ∧ m ≤ 2 * zRank (zSide b a m) (zAt a b m)  ⊢ zIdx a b (zAt a b m) = m
  have := (ha.side hb m).rank hi; rw [← zAt] at this; unfold zIdx zSide at *; /-> h : zAt a b m % 4 < 3 ∧ m ≤ 2 * zRank (if m % 2 = 0 then b else a) (zAt a b m);  this : zRank (if m % 2 = 0 then a else b) (zAt a b m) = m / 2  ⊢ min (2 * zRank a (zAt a b m)) (2 * zRank b (zAt a b m) + 1) = m -/ split_ifs at * <;> omega

variable [K : Lat.Kernel]
theorem ker_near (hk : k < 2 ^ 62) (hl : l < 2 ^ 62) (x : ℕ → ℕ) (h : ∀ c, x c < 65 ∧ zCo k c + x c = zCo l c + 32) {v s} (hv : v < 4) (hs : s < 2) :
    |zKer (8788000 * v + (1098500 * (k % 4) + zLoc (x 0) (x 1) (x 2) + l % 4) + 4394000 * s) - 2 ^ 28 - (-1) ^ s * 2 ^ 26 * ⟪sh v (obj k), obj l⟫| ≤ 8 := by
  obtain ⟨-, A, ⟨B, C, -, D⟩, -⟩ := F.1
  --> A : ∀ z < 65, ∀ y < 65, ∀ x < 65, ∀ i < 4, ∀ j < 4, zMiss (1098500 * i + zLoc x y z + j) (67108864 * zRho i x y z j) (max i j) (if x = 32 ∧ y = 32 ∧ z = 32 ∧ i = j then 1 else 0) ≤ 4
  --> B : 32 < lNear;  C : lErr ≤ 1e-8;  D : ∀ t < 2, ∀ n < 33, lKerErr t n ≤ 1e-8
  have h0 := h 0; have h1 := h 1; have h2 := h 2
  --> h0 : x 0 < 65 ∧ zCo k 0 + x 0 = zCo l 0 + 32;  h1 : x 1 < 65 ∧ zCo k 1 + x 1 = zCo l 1 + 32
  --> h2 : x 2 < 65 ∧ zCo k 2 + x 2 = zCo l 2 + 32
  have d (i) : (site l - site k) i = x i - 32 := by have := h i; simp [site]; /-> this : x ↑i < 65 ∧ zCo k ↑i + x ↑i = zCo l ↑i + 32  ⊢ ↑(zCo l ↑i) - ↑(zCo k ↑i) = ↑(x ↑i) - 32 -/ omega
  have n : len (site l - site k) < 33 := len_lt.2 fun i => by have := h i; rw [d]; /-> i : Fin 3;  this : x ↑i < 65 ∧ zCo k ↑i + x ↑i = zCo l ↑i + 32  ⊢ (↑(x ↑i) - 32).natAbs < 33 -/ omega
  have R : |⟪vec k, obj l⟫ - zRho (k % 4) (x 0) (x 1) (x 2) (l % 4)| ≤ 0.00000001 := by
    rw [inner_vec, zRho]; split_ifs with p q
    --> p : l % 4 < 3
    --> ⊢ |ker (k % 4 / 3) (bond k) (bond l) - lKer (k % 4 / 3) 32 32 32 (k % 4 % 3) (x 0) (x 1) (x 2) (l % 4)| ≤ 1e-8
    · simpa [bond, Nat.mod_eq_of_lt p] using (K.approx (k % 4 / 3) (by omega) (bond k) (bond l) 32 32 32 (x 0) (x 1) (x 2)
        (funext fun i => (d i).trans (by fin_cases i <;> rfl))).trans (D _ (by omega) _ n)
    --> p : ¬l % 4 < 3;  q : k % 4 < 3
    --> ⊢ |ker 1 (bond l) (bond k) - lKer 1 (x 0) (x 1) (x 2) 0 32 32 32 (k % 4)| ≤ 1e-8
    · simpa [bond, Nat.mod_eq_of_lt q, show l % 4 = 3 by omega] using (K.approx 1 (by omega) (bond l) (bond k) (x 0) (x 1) (x 2) 32 32 32
        (by ext i; fin_cases i <;> simp [bond, site] <;> omega)).trans (D _ (by omega) _ (by rwa [← len_neg, neg_sub]))
    --> p : ¬l % 4 < 3;  q : ¬k % 4 < 3
    --> ⊢ |green (site l - site k) / 2 - lGreen (lDist (x 0) 32) (lDist (x 1) 32) (lDist (x 2) 32) / 2| ≤ 1e-8
    · have := K.green (site l - site k) fun i => by have := len_lt.1 n i; /-> i : Fin 3;  this : ((site l - site k) i).natAbs < 33  ⊢ ((site l - site k) i).natAbs < lNear -/ omega
      --> this : |green (site l - site k) - lGreen ((site l - site k) 0).natAbs ((site l - site k) 1).natAbs ((site l - site k) 2).natAbs| ≤ lErr
      simp only [d] at this; simp [lDist_eq, abs_le] at this ⊢; constructor <;> linarith
  have e : x 0 = 32 ∧ x 1 = 32 ∧ x 2 = 32 ∧ k % 4 = l % 4 ↔ k = l :=
    ⟨fun _ => by rw [key_co hk, key_co hl]; congr 1 <;> omega, by rintro rfl; omega⟩
  have := (Finset.single_le_sum (fun _ _ => by dsimp only; positivity) (Finset.mem_range.2 hv)).trans (A _ h2.1 _ h1.1 _ h0.1 (k % 4) (by omega) (l % 4) (by omega))
  --> this : (fun q t => if zKer q + zKer (q + 4394000) = 536870912 then |↑(zKer q) - t| else 99) (8788000 * v + (1098500 * (k % 4) + zLoc (x 0) (x 1) (x 2) + l % 4)) (67108864 * zRho (k % 4) (x 0) (x 1) (x 2) (l % 4) + 268435456 - zCv v * if max (k % 4) (l % 4) = 3 then 67108864 * zRho (k % 4) (x 0) (x 1) (x 2) (l % 4) / 2 else ↑(67108864 * if x 0 = 32 ∧ x 1 = 32 ∧ x 2 = 32 ∧ k % 4 = l % 4 then 1 else 0)) ≤ 4
  simp only [e] at this; rw [inner_sh hk hl]; clear * - this R hs
  --> this : (if zKer … + zKer (8788000 * v + (1098500 * (k % 4) + zLoc (x 0) (x 1) (x 2) + l % 4) + 4394000) = 536870912 then |↑(zKer (8788000 * v + (1098500 * (k % 4) + zLoc (x 0) (x 1) (x 2) + l % 4))) - (… - zCv v * if max (k % 4) (l % 4) = 3 then … else ↑(67108864 * if k = l then 1 else 0))| else 99) ≤ 4
  --> ⊢ |… - (-1) ^ s * 2 ^ 26 * (⟪vec k, obj l⟫ - zCv v * if max (k % 4) (l % 4) = 3 then ⟪vec k, obj l⟫ / 2 else if k = l then 1 else 0)| ≤ 8
  split at this; swap; /-> h✝ : ¬zKer (8788000 * v + (1098500 * (k % 4) + zLoc (x 0) (x 1) (x 2) + l % 4)) + zKer (8788000 * v + (1098500 * (k % 4) + zLoc (x 0) (x 1) (x 2) + l % 4) + 4394000) = 536870912;  this : 99 ≤ 4 -/ linarith
  --> h✝ : zKer (8788000 * v + (1098500 * (k % 4) + zLoc (x 0) (x 1) (x 2) + l % 4)) + zKer (8788000 * v + (1098500 * (k % 4) + zLoc (x 0) (x 1) (x 2) + l % 4) + 4394000) = 536870912
  --> this : |↑(zKer (8788000 * v + (1098500 * (k % 4) + zLoc (x 0) (x 1) (x 2) + l % 4))) - (67108864 * zRho (k % 4) (x 0) (x 1) (x 2) (l % 4) + 268435456 - zCv v * if max (k % 4) (l % 4) = 3 then 67108864 * zRho (k % 4) (x 0) (x 1) (x 2) (l % 4) / 2 else ↑(67108864 * if k = l then 1 else 0))| ≤ 4
  rename_i p; rify at p
  --> p : ↑(zKer (8788000 * v + (1098500 * (k % 4) + zLoc (x 0) (x 1) (x 2) + l % 4))) + ↑(zKer (8788000 * v + (1098500 * (k % 4) + zLoc (x 0) (x 1) (x 2) + l % 4) + 4394000)) = 536870912
  interval_cases s <;> rcases cv_mem v with q | q | q | q <;> rw [q, abs_le] at this ⊢ <;> rw [abs_le] at R <;> split_ifs at * <;> grind only

theorem ker_far (hk : k < 2 ^ 62) (hl : l < 2 ^ 62) {n} (h : n ≤ lDist (zCo k c) (zCo l c)) (v) :
    2 ^ 26 * |⟪sh v (obj k), obj l⟫| ≤ zEnv (k % 4 / 3 + l % 4 / 3) n := by
  have E {t} (ht : t < 4) {k l} (h : n ≤ lDist (zCo k c) (zCo l c)) : |ker t (bond k) (bond l)| ≤ lEnv t n := by
    have p : n ≤ len (site l - site k) := le_trans (by simp [site, lDist] at *; omega) (le_len _ ⟨min c 2, by omega⟩)
    have q := K.le_env t ht (bond k) (bond l); have a := K.amp_anti t ht p
    --> q : |ker t (bond k) (bond l)| ≤ lEnv t (len ((bond l).1 - (bond k).1))
    --> a : lAmp t (len (site l - site k)) ≤ lAmp t n
    refine q.trans (mul_le_mul a (pow_le_pow_left₀ (fall_nonneg ..) (fall_anti one_pos p) _) (pow_nonneg (fall_nonneg ..) _) (.trans ?_ a))
    --> ⊢ 0 ≤ lAmp t (len (site l - site k))
    exact nonneg_of_mul_nonneg_left ((abs_nonneg _).trans q) (by rw [fall_eq one_pos]; /-> ⊢ 0 < (↑1 / max ↑(len ((bond l).1 - (bond k).1)) ↑1) ^ lDec t -/ positivity)
  have A := E (t := k % 4 / 3) (by omega) h; have B := E (t := 1) (k := l) (l := k) (by omega) (by unfold lDist at *; /-> h : n ≤ max (zCo k c) (zCo l c) - min (zCo k c) (zCo l c);  E : ∀ {t : ℕ}, t < 4 → ∀ {k l : ℕ}, n ≤ max (zCo k c) (zCo l c) - min (zCo k c) (zCo l c) → …;  A : |ker (k % 4 / 3) (bond k) (bond l)| ≤ lEnv (k % 4 / 3) n  ⊢ n ≤ max (zCo l c) (zCo k c) - min (zCo l c) (zCo k c) -/ omega)
  --> A : |ker (k % 4 / 3) (bond k) (bond l)| ≤ lEnv (k % 4 / 3) n
  --> B : |ker 1 (bond l) (bond k)| ≤ lEnv 1 n
  have C : |green (site l - site k)| ≤ 1 := by
    grw [← inner_flow, abs_real_inner_le_norm, norm_flow, ← norm_flow (site k), ← sq, norm_flow_sq]
    --> ⊢ green 0 ≤ 1
    linarith [(abs_le.1 K.green_zero).2, F.1.2.2.1.2.2.1]
  have D : (if k = l then 1 else 0 : ℝ) ∈ Set.Icc 0 (lIs n 0 : ℝ) := by split <;> simp; /-> h✝ : k = l  ⊢ 1 ≤ lIs n 0 -/ simp_all [lIs, lDist]
  have G (k : ℕ) : k % 4 = 3 ∨ k % 4 < 3 ∧ k % 4 / 3 = 0 ∧ k % 4 ≤ 3 ∧ k % 4 ≠ 3 := by omega
  rw [inner_sh hk hl, inner_vec, zEnv]; clear E h hk hl; generalize (if k = l then 1 else 0 : ℝ) = y at *; cases D
  --> y : ℝ;  left✝ : 0 ≤ y;  right✝ : y ≤ ↑(lIs n 0)  ⊢ (long)
  rcases G k with p | p <;> rcases G l with q | q <;> simp [p, q, max_eq_iff] at A ⊢ <;> rcases cv_mem v with q | q | q | q <;> rw [q] <;> grind
end Apr
end Mag
end
end

section -- Apr.Form
/-! The Hashin-Shtrikman bound for a line, from an arbitrary trial. The numerics see the ends a, r, and the true ends are a, b. -/
noncomputable section
namespace Mag.Apr
open Numerics RealInnerProductSpace Finset

theorem top_nonneg (i) : 0 ≤ zTop i := le_max_left ..
theorem le_top {i} (hi : i < 2) (j : Label) : zF i (mX j) ≤ zTop i := by
  have p (j) := Val.add_pos ⟨_, mX_mem j⟩; have q (j) := Val.sub_pos ⟨_, mX_mem j⟩
  --> p : ∀ (j : ℕ), 0 < 1 + ↑⟨mX j, ⋯⟩;  q : ∀ (j : ℕ), 0 < 1 - 2 * ↑⟨mX j, ⋯⟩
  refine le_max_of_le_right (le_add_of_le_of_nonneg ?_ (by norm_num))
  --> ⊢ zF i (mX ↑j) ≤ zF i (mX (i * mLast))
  interval_cases i <;> simp [zF, div_le_div_iff₀ (p _) (p _), div_le_div_iff₀ (q _) (q _)] <;> linarith [mX_anti j.1.zero_le, mX_anti (Nat.le_of_lt_succ j.2)]

theorem hs {i} (hi : i < 2) (ω : Ω) (m w : L2) (S : Finset Bond) :
    (-1) ^ i * Z (env ω) (rhoOp m) (rhoOp m) + ∑ e ∈ S, (rhoOp m + sh i w) e ^ 2 * (zTop i - zF i (mX (ω e))) ≤
    zTop i * (⟪sh 3 m, m⟫ + (2 + 2 * i) * (-(-1) ^ i * ⟪sh i w, m⟫)) + (3 * zTop i + 1) * (-(-1) ^ i * ⟪sh i w, w⟫) := by
  set F := rhoOp m + sh i w with hF
  --> ⊢ … + ∑ e ∈ S, F.fn e ^ 2 * (zTop i - zF i (mX ↑(ω e))) ≤ …
  obtain ⟨r, hr⟩ : ∃ r, r = xOp (env ω) (rhoOp m + rhoOp w) - w := ⟨_, rfl⟩
  let g e := F e ^ 2 * (zTop i - zF i (mX (ω e)))
  have a : HasSum (Set.indicator S g) (∑ e ∈ S, g e) := hasSum_subtype_iff_indicator.1 (S.hasSum g)
  have b (e) : Set.indicator S g e ≤ g e := Set.indicator_le_self' (fun e _ => mul_nonneg (sq_nonneg _) (sub_nonneg.2 (le_top hi _))) e
  have H := ((F.hasSum_sq.mul_left (zTop i)).sub a).sub (((w.hasSum_inner F).add ((rhoOp m + rhoOp w).hasSum_inner r)).mul_left ((-1) ^ i))
  --> H : HasSum (fun b => zTop i * F.fn b ^ 2 - (↑S).indicator g b - (-1) ^ i * (w.fn b * F.fn b + (rhoOp m + rhoOp w).fn b * r.fn b)) (zTop i * ‖F‖ ^ 2 - ∑ e ∈ S, g e - (-1) ^ i * (⟪w, F⟫ + ⟪rhoOp m + rhoOp w, r⟫))
  have G {f s} (H : HasSum f s) (h : ∀ e, (-1) ^ i * zCv i * r e ^ 2 / (1 - zCv i * env ω e) ≤ f e) : (-1) ^ i * ⟪r, fld (env ω) (rhoOp r)⟫ ≤ s := by
    rename' H => J; interval_cases i <;> simp [zCv, -Prod.forall] at h ⊢
    --> J : HasSum f s;  hi : 0 < 2;  hF : F = rhoOp m + (sh 0) w
    --> H : HasSum (fun b => zTop 0 * F.fn b ^ 2 - (↑S).indicator g b - (-1) ^ 0 * (w.fn b * F.fn b + (rhoOp m + rhoOp w).fn b * r.fn b)) (zTop 0 * ‖F‖ ^ 2 - ∑ e ∈ S, g e - (-1) ^ 0 * (⟪w, F⟫ + ⟪rhoOp m + rhoOp w, r⟫))
    --> h : ∀ (e : Bond), 2 * r.fn e ^ 2 / (1 - 2 * ↑(env ω e)) ≤ f e  ⊢ ⟪r, (fld (env ω)) (rhoOp r)⟫ ≤ s
    exacts [G_le J h, neg_le.1 (le_G J.neg fun e => by simpa [neg_div] using h e)]
  have G := G H fun e => by
    --> e : Bond
    --> ⊢ (-1) ^ i * zCv i * r.fn e ^ 2 / (1 - zCv i * ↑(env ω e)) ≤ zTop i * F.fn e ^ 2 - (↑S).indicator g e - (-1) ^ i * (w.fn e * F.fn e + (rhoOp m + rhoOp w).fn e * r.fn e)
    grw [b]; refine le_of_eq ?_
    --> ⊢ … = zTop i * F.fn e ^ 2 - g e - …
    have := (Val.add_pos (env ω e)).ne'; have := (Val.sub_pos (env ω e)).ne'
    --> this✝ : 1 + ↑(env ω e) ≠ 0;  this : 1 - 2 * ↑(env ω e) ≠ 0
    clear * - this hr hi; have := (Val.add_pos (env ω e)).ne'
    --> this : 1 + ↑(env ω e) ≠ 0
    simp only [g, F, ← coe_env]; /-> ⊢ … = zTop i * (rhoOp m + (sh i) w).fn e ^ 2 - (rhoOp m + (sh i) w).fn e ^ 2 * (zTop i - zF i ↑(env ω e)) - (-1) ^ i * (w.fn e * (rhoOp m + (sh i) w).fn e + (rhoOp m + rhoOp w).fn e * r.fn e) -/ interval_cases i <;> simp [hr, sh_apply, zCv, zF] <;> field
  --> G : … ≤ zTop i * ‖F‖ ^ 2 - ∑ e ∈ S, g e - (-1) ^ i * (⟪w, F⟫ + ⟪rhoOp m + rhoOp w, r⟫)
  have e : ⟪rhoOp m, w⟫ = ⟪rhoOp w, m⟫ := by rw [inner_rhoOp, real_inner_comm]
  have N : ‖F‖ ^ 2 = ⟪sh 3 m, m⟫ - (-1) ^ i * ((2 + 2 * i) * ⟪sh i w, m⟫ + 3 * ⟪sh i w, w⟫) := by
    simp only [← real_inner_self_eq_norm_sq, hF, sh_apply, inner_add_left, inner_add_right, inner_sub_left, inner_sub_right]
    --> ⊢ ⟪rhoOp m, rhoOp m⟫ + (⟪rhoOp w, rhoOp m⟫ - ⟪zCv i • w, rhoOp m⟫) + (⟪rhoOp m, rhoOp w⟫ + (⟪rhoOp w, rhoOp w⟫ - ⟪zCv i • w, rhoOp w⟫) - (⟪rhoOp m, zCv i • w⟫ + (⟪rhoOp w, zCv i • w⟫ - ⟪zCv i • w, zCv i • w⟫))) = ⟪rhoOp m, m⟫ - ⟪zCv 3 • m, m⟫ - (-1) ^ i * ((2 + 2 * ↑i) * (⟪rhoOp w, m⟫ - ⟪zCv i • w, m⟫) + 3 * (⟪rhoOp w, w⟫ - ⟪zCv i • w, w⟫))
    simp only [inner_smul_right, real_inner_smul_left, ← inner_rhoOp, rhoOp_rhoOp, inner_add_left, e, real_inner_comm m w]
    --> ⊢ ⟪rhoOp m, m⟫ + 2 * ⟪m, m⟫ + (⟪rhoOp w, m⟫ + 2 * ⟪m, w⟫ - zCv i * ⟪rhoOp w, m⟫) + (⟪rhoOp w, m⟫ + 2 * ⟪m, w⟫ + (⟪rhoOp w, w⟫ + 2 * ⟪w, w⟫ - zCv i * ⟪rhoOp w, w⟫) - (zCv i * ⟪rhoOp w, m⟫ + (zCv i * ⟪rhoOp w, w⟫ - zCv i * (zCv i * ⟪w, w⟫)))) = ⟪rhoOp m, m⟫ - zCv 3 * ⟪m, m⟫ - (-1) ^ i * ((2 + 2 * ↑i) * (⟪rhoOp w, m⟫ - zCv i * ⟪m, w⟫) + 3 * (⟪rhoOp w, w⟫ - zCv i * ⟪w, w⟫))
    clear * - hi; interval_cases i <;> simp [zCv] <;> ring
  rw [N, inner_add_right, real_inner_comm _ w, real_inner_comm _ w] at G; rw [Z_trial _ hr]; /-> G : … ≤ zTop i * (⟪(sh 3) m, m⟫ - (-1) ^ i * ((2 + 2 * ↑i) * ⟪(sh i) w, m⟫ + 3 * ⟪(sh i) w, w⟫)) - ∑ e ∈ S, g e - (-1) ^ i * (⟪rhoOp m, w⟫ + ⟪(sh i) w, w⟫ + ⟪rhoOp m + rhoOp w, r⟫)  ⊢ (-1) ^ i * (⟪rhoOp m, w⟫ + ⟪rhoOp m + rhoOp w, r⟫ + ⟪r, (fld (env ω)) (rhoOp r)⟫) + … ≤ … -/ linarith

section
variable (a r c : ℕ) (wd : ℕ → ℕ) (lo num : ℕ)
def entry (m w : ℕ) := let t := zTo (4096 * (zSide a r m % 4) + m / 2)
  zKer (min (w / 1073741824 + zSide (t + zSide 377608 (zDis a r c) m) (t + zSide (zDis r a c) 377608 m) w) 35152000)
def conv (m : ℕ) := ∑ j ∈ range num, zMag (wd (lo + j)) * entry a r c m (wd (lo + j))
def tot := ∑ j ∈ range num, zMag (wd (lo + j))
def err (m : ℕ) := if c = 3 then tot wd lo num * 8 else ∑ j ∈ range num, zMag (wd (lo + j)) * zErr a r c (zSpot a r c (wd (lo + j) % 256)) (zSpot a r c m)
def pair (s lo' num' : ℕ) := ∑ j ∈ range num', let w := wd (lo' + j)
  zDot w s (conv a r c wd lo num (w % 256)) (268435456 * tot wd lo num) (err a r c wd lo num (w % 256))
def sqr (m : ℕ) := zSq (conv a r c wd 2 (2 + num) m) (tot wd 2 (2 + num)) (err a r c wd 2 (2 + num) m)
def slot (x : ℕ) : L2 := (zMag x * (-1) ^ (x / 256 % 2) : ℝ) • obj (zAt a r (x % 256))
def trial := ∑ j ∈ range num, slot a r (wd (lo + j))
variable (p q s k : ℕ) (raw : ℕ → ℕ → ℕ)
def words (i j : ℕ) := if j < 4 then zWord (3 - j / 2) a r (zSrc p q (s + i) j) else zWord i a r (raw i j)
def count (i : ℕ) := if a = r ∧ i ≠ s then 0 else k
theorem ker_lt (p) : zKer p < 536870912 := by unfold zKer; exact Nat.mod_lt _ (by decide)
def term (x : ℕ) := zMag x * zKer (min (x / 1073741824 + zSide p q x) 35152000)
theorem term_eq {w x y} (h : zDiff 0 w x = 0) (k : zDiff 1 w y = 0) : zTerm w p q = term p q x / 262144 + 4294967296 * (term p q y / 262144) := by
  simp +contextual only [zTerm, zTwo, Nat.mul_add_div, Nat.mul_add_mod, Nat.div_eq_of_lt, Nat.mod_eq_of_lt, Nat.ofNat_pos, add_zero, ite_self]
  --> ⊢ w / 67108864 % 524288 * (zDuo (w / 8388608 % 8) (w / 2 % 4194304 + zSide p q w) % 4294967296) / 262144 + 4294967296 * (w / 35184372088832 * (zDuo (w / 8388608 % 8) (w / 2 % 4194304 + zSide p q w) / 4294967296) / 262144) = …
  have L (p) : zKer p < 4294967296 := (ker_lt p).trans (by decide)
  simp only [zDuo, Nat.add_mul_mod_self_left, Nat.add_mul_div_left, Nat.ofNat_pos, Nat.div_eq_of_lt (L _), Nat.mod_eq_of_lt (L _)]
  --> ⊢ w / 67108864 % 524288 * zKer (min (zPlane 0 (w / 8388608 % 8) + (w / 2 % 4194304 + zSide p q w)) 35152000) / 262144 + 4294967296 * (w / 35184372088832 * (0 + zKer (min (zPlane 1 (w / 8388608 % 8) + (w / 2 % 4194304 + zSide p q w)) 35152000)) / 262144) = …
  simp only [zDiff, ite_eq_left_iff, one_ne_zero, imp_false, not_not, if_true, if_false] at h k
  --> h : w / 67108864 % 524288 = zMag x ∧ (zMag x = 0 ∨ x % 2 = w % 2 ∧ x / 1073741824 = zPlane 0 (w / 8388608 % 8) + w / 2 % 4194304)
  --> k : w / 35184372088832 = zMag y ∧ (zMag y = 0 ∨ y % 2 = w % 2 ∧ y / 1073741824 = zPlane 1 (w / 8388608 % 8) + w / 2 % 4194304)
  rcases h with ⟨a, b | b⟩ <;> rcases k with ⟨c, d | d⟩ <;> simp only [term, zSide, a, b, c, d, add_assoc, zero_mul, zero_add]
theorem sq_le (f : ℕ → ℕ) (n m e) : zSq (262144 * ∑ j ∈ range n, f j / 262144) m (262144 * n + e) ≤ zSq (∑ j ∈ range n, f j) m e := by
  have : ∑ j ∈ range n, f j ∈ Set.Icc (262144 * ∑ j ∈ range n, f j / 262144) (262144 * (∑ j ∈ range n, f j / 262144 + n)) := by
    induction n <;> simp only [sum_range_succ, sum_range_zero, Set.mem_Icc] at * <;> omega
  dsimp only [zSq]; /-> ⊢ (lDist … (268435456 * m) - (262144 * n + e)) / 4194304 * ((lDist (262144 * ∑ j ∈ range n, f j / 262144) (268435456 * m) - (262144 * n + e)) / 4194304) / 65536 ≤ (lDist (∑ j ∈ range n, f j) (268435456 * m) - e) / 4194304 * ((lDist (∑ j ∈ range n, f j) (268435456 * m) - e) / 4194304) / 65536 -/ gcongr ?_ / _ * (?_ / _) / _ <;> cases this <;> unfold lDist <;> omega
def ab (m : ℕ) := let W := words a r p q s raw; let n i := 2 + count a r s k i; let u i j := if j < n i then W i (2 + j) else 0; let v j := zJoin (u 0 j) (u 1 j)
  let T i := tot (W i) 2 (n i); let E i := if c = 3 then T i * 8 else err a r c (W i) 2 (n i) m; let t := zTo (4096 * (zSide a r m % 4) + m / 2)
  let x := t + zSide 377608 (zDis a r c) m; let y := t + zSide (zDis r a c) 377608 m
  if ∑ i ∈ range 2, ∑ j ∈ range (2 + k), zDiff i (v j) (u i j) + (T 0 + T 1) / 2097152 = 0 then zBoth (∑ j ∈ range (2 + k), zTerm (v j) x y) (2 + k) (T 0) (E 0) (T 1) (E 1) else 0
seal zKer zSq zPack zTo in
theorem ab_le (m) : ∃ x ≤ sqr a r c (words a r p q s raw 0) (count a r s k 0) m, ∃ y ≤ sqr a r c (words a r p q s raw 1) (count a r s k 1) m, ab a r c p q s k raw m = zPack x y := by
  unfold ab; extract_lets W n u v T E t x y; split; swap; /-> W : ℕ → ℕ → ℕ;  n : ℕ → ℕ;  u : ℕ → ℕ → ℕ;  v T E : ℕ → ℕ;  t x y : ℕ;  h✝ : ¬∑ i ∈ range 2, ∑ j ∈ range (2 + k), zDiff i (v j) (u i j) + (T 0 + T 1) / 2097152 = 0  ⊢ ∃ x ≤ …, ∃ y ≤ …, 0 = zPack x y -/ exact ⟨0, bot_le, 0, bot_le, by simp [zPack]⟩
  --> W : ℕ → ℕ → ℕ;  n : ℕ → ℕ;  u : ℕ → ℕ → ℕ;  v T E : ℕ → ℕ;  t x y : ℕ
  --> h✝ : ∑ i ∈ range 2, ∑ j ∈ range (2 + k), zDiff i (v j) (u i j) + (T 0 + T 1) / 2097152 = 0
  --> ⊢ ∃ x_1 ≤ …, ∃ y_1 ≤ …, zBoth (∑ j ∈ range (2 + k), zTerm (v j) x y) (2 + k) (T 0) (E 0) (T 1) (E 1) = zPack x_1 y_1
  rename_i h; simp only [Nat.add_eq_zero_iff, sum_eq_zero_iff] at h
  --> h : (∀ i ∈ range 2, ∀ i_1 ∈ range (2 + k), zDiff i (v i_1) (u i i_1) = 0) ∧ (T 0 + T 1) / 2097152 = 0
  have e (i) : E i = err a r c (W i) 2 (n i) m := ite_eq_right_iff.2 fun h => (if_pos h).symm
  have S (f : ℕ → ℕ) (h : f 0 = 0) (i) : ∑ j ∈ range (2 + k), f (u i j) = ∑ j ∈ range (n i), f (W i (2 + j)) := by
    simp only [u, apply_ite f, h, ← sum_filter]; congr 1; have : n i ≤ 2 + k := (by simp only [n, count]; split <;> simp); clear * - this; ext; simp; /-> ⊢ a✝ < n i → a✝ < 2 + k -/ omega
  have L : ∑ j ∈ range (2 + k), term x y (u 0 j) / 262144 < 4294967296 := by
    have this (w) : term x y w / 262144 ≤ 2048 * zMag w := by unfold term; grw [ker_lt]; /-> ⊢ zMag w * 536870912 / 262144 ≤ 2048 * zMag w -/ omega
    grw [this, ← mul_sum, S _ rfl]; have := h.2; simp only [T, tot] at this; /-> this : (∑ j ∈ range (n 0), zMag (W 0 (2 + j)) + ∑ j ∈ range (n 1), zMag (W 1 (2 + j))) / 2097152 = 0  ⊢ 2048 * ∑ j ∈ range (n 0), zMag (W 0 (2 + j)) < 4294967296 -/ omega
  have Q (i) := sq_le (fun j => term x y (u i j)) (2 + k) (T i) (E i)
  --> Q : ∀ (i : ℕ), zSq (262144 * ∑ j ∈ range (2 + k), term x y (u i j) / 262144) (T i) (262144 * (2 + k) + E i) ≤ zSq (∑ j ∈ range (2 + k), term x y (u i j)) (T i) (E i)
  refine ⟨_, (Q 0).trans ?_, _, (Q 1).trans ?_, ?_⟩; /-> ⊢ zSq (∑ j ∈ range (2 + k), term x y (u 0 j)) (T 0) (E 0) ≤ … -/ iterate 2 rewrite [S (term x y) (by simp [term, zMag]), e]; rfl
  --> ⊢ … = zPack (zSq (262144 * ∑ j ∈ range (2 + k), term x y (u 0 j) / 262144) (T 0) (262144 * (2 + k) + E 0)) (zSq (262144 * ∑ j ∈ range (2 + k), term x y (u 1 j) / 262144) (T 1) (262144 * (2 + k) + E 1))
  rw [sum_congr rfl fun j k => term_eq x y (h.1 0 (by simp) j k) (h.1 1 (by simp) j k), sum_add_distrib, ← mul_sum, zBoth,
    Nat.add_mul_mod_self_left, Nat.add_mul_div_left _ _ (by decide), Nat.div_eq_of_lt L, Nat.mod_eq_of_lt L, zero_add]
def con (i : ℕ) := let P := pair a r c (words a r p q s raw i); let n := count a r s k i; zConst i (zTop i) (P 0 2 1 0 2) (P 4 n i 0 2) (P 4 n i 4 n)
end

structure Geo (a r c b : ℕ) : Prop where
  (fst : Ok a) (snd : Ok b) (near : c = 3 → r = b ∧ zLen a b < 23)
  far : r = b ∨ r % 4 = b % 4 ∧ zCo a c + 8 ≤ zCo r c ∧ zCo r c ≤ zCo b c
variable {a r c b v m lo num : ℕ} {wd : ℕ → ℕ}

theorem word_eq (v a r x) : let w := zWord v a r x; zMag w = zMag x ∧ w % 256 = x % 256 ∧ w / 256 % 2 = x / 256 % 2 ∧ w % 2 = x % 2 ∧
    w / 1073741824 = 8788000 * v + 4394000 * (x / 256 % 2) + zFrom (zSide a r x % 4) (x % 256 / 2) := by simp only [zWord, zMag]; omega

variable [F : Fact Apr.Box.Facts] [Lat.Kernel] (G : Geo a r c b)
include G
theorem Geo.entry_le (hv : v < 4) (hm : m < 8192) (x) : |(entry a r c m (zWord v a r x) : ℝ) - 2 ^ 28 -
    (-1) ^ (x / 256 % 2) * 2 ^ 26 * ⟪sh v (obj (zAt a b (x % 256))), obj (zAt a b m)⟫| ≤ (zErr a r c (zSpot a r c (x % 256)) (zSpot a r c m) : ℝ) := by
  have t (m) : zSide a r m % 4 = zSide a b m % 4 := by have := G.far; unfold zSide; /-> this : r = b ∨ r % 4 = b % 4 ∧ zCo a c + 8 ≤ zCo r c ∧ zCo r c ≤ zCo b c  ⊢ (if m % 2 = 0 then a else r) % 4 = (if m % 2 = 0 then a else b) % 4 -/ split <;> omega
  have u (r) : zSide a r (x % 256) = zSide a r x := by simp [zSide]
  have i : x % 256 / 2 < 4096 := by omega
  have j : m / 2 < 4096 := by omega
  obtain ⟨k1, k2, k3⟩ := (G.1.side G.2 x).pos i; obtain ⟨l1, l2, l3⟩ := (G.1.side G.2 m).pos j
  --> k1 : zPos (zSide a b x) (x % 256 / 2) < 2 ^ 62
  --> k2 : zPos (zSide a b x) (x % 256 / 2) % 4 = zPt (zSide a b x % 4) (x % 256 / 2) % 4
  --> k3 : ∀ (c : ℕ), zCo (zPos (zSide a b x) (x % 256 / 2)) c = zCo (zSide a b x) c + zCo (zPt (zSide a b x % 4) (x % 256 / 2)) c - 8
  --> l1 : zPos (zSide a b m) (m / 2) < 2 ^ 62
  --> l2 : zPos (zSide a b m) (m / 2) % 4 = zPt (zSide a b m % 4) (m / 2) % 4
  --> l3 : ∀ (c : ℕ), zCo (zPos (zSide a b m) (m / 2)) c = zCo (zSide a b m) c + zCo (zPt (zSide a b m % 4) (m / 2)) c - 8
  have P (c) := And.intro (And.intro (k3 c) (l3 c)) <| And.intro (And.intro ((pt_mem (zSide a b x) i c).2.2 (by omega)) (pt_mem (zSide a b m) j c))
    (And.intro ((G.1.side G.2 x).2 c).1 ((G.1.side G.2 m).2 c).1)
  have T := And.intro ((F.1.1 (zSide a b x % 4) (by omega)).2 _ i).2.2.2 ((F.1.1 (zSide a b m % 4) (by omega)).2 _ j).2.2.2
  --> T : zPt (zSide a b x % 4) (x % 256 / 2) % 4 / 3 ≤ zSide a b x % 4 / 3 ∧ zPt (zSide a b m % 4) (m / 2) % 4 / 3 ≤ zSide a b m % 4 / 3
  simp only [entry, word_eq, t, zAt, zSpot, u, zTo, zFrom, ← zPt.eq_1]; clear k3 l3
  generalize zPos (zSide a b x) (x % 256 / 2) = k, zPos (zSide a b m) (m / 2) = l, zPt (zSide a b x % 4) (x % 256 / 2) = p, zPt (zSide a b m % 4) (m / 2) = q at *
  --> k l p q : ℕ;  k1 : k < 2 ^ 62;  k2 : k % 4 = p % 4;  l1 : l < 2 ^ 62;  l2 : l % 4 = q % 4
  --> P : ∀ (c : ℕ), (zCo k c = zCo (zSide a b x) c + zCo p c - 8 ∧ zCo l c = zCo (zSide a b m) c + zCo q c - 8) ∧ ((6 ≤ zCo p c ∧ zCo p c ≤ 10) ∧ have x := zCo q c; 2 ≤ x ∧ x ≤ 14 ∧ (m / 2 < 128 → 6 ≤ x ∧ x ≤ 10)) ∧ 8 ≤ zCo (zSide a b x) c ∧ 8 ≤ zCo (zSide a b m) c
  --> T : p % 4 / 3 ≤ zSide a b x % 4 / 3 ∧ q % 4 / 3 ≤ zSide a b m % 4 / 3  ⊢ (long)
  have S (t) : zSide (t + zSide 377608 (zDis a r c) m) (t + zSide (zDis r a c) 377608 m) (zWord v a r x) =
      (if x % 2 = m % 2 ∨ c = 3 then zDis (zSide a b x) (zSide a b m) 3 else 35152000) + t := by
    have := G.near; simp only [zSide, word_eq, add_comm t]; clear * - this
    --> this : c = 3 → r = b ∧ zLen a b < 23
    --> ⊢ (if x % 2 = 0 then (if m % 2 = 0 then 377608 else zDis a r c) + t else (if m % 2 = 0 then zDis r a c else 377608) + t) = (if x % 2 = m % 2 ∨ c = 3 then zDis (if x % 2 = 0 then a else b) (if m % 2 = 0 then a else b) 3 else 35152000) + t
    rcases x.mod_two_eq_zero_or_one with p | p <;> rcases m.mod_two_eq_zero_or_one with q | q <;> by_cases c = 3 <;> simp_all [zDis, zLoc]
  rw [S]; by_cases h : x % 2 = m % 2 ∨ c = 3
  --> h : x % 2 = m % 2 ∨ c = 3  ⊢ (long)
  · have D := len_le (a := zSide a b x) (b := zSide a b m) (r := 22) (by have := G.near; clear * - this h; /-> this : c = 3 → r = b ∧ zLen a b < 23  ⊢ zLen (zSide a b x) (zSide a b m) ≤ 22 -/ grind [zSide, zLen, lLen, lDist])
    --> D : ∀ (c : ℕ), zCo (zSide a b x) c ≤ zCo (zSide a b m) c + 22 ∧ zCo (zSide a b m) c ≤ zCo (zSide a b x) c + 22
    --> ⊢ (long)
    refine le_trans (le_of_eq ?_) ((ker_near k1 l1 (fun c => zCo q c + (10 - zCo p c) + (22 + zCo (zSide a b m) c - zCo (zSide a b x) c))
      (fun c => by have := P c; have := D c; omega) hv (Nat.mod_lt (x / 256) two_pos)).trans_eq ?_)
    · congr 5; have := P 0; have := P 1; have := P 2; have := D 0; have := D 1; have := D 2
      --> this✝⁴ : (zCo k 0 = zCo (zSide a b x) 0 + zCo p 0 - 8 ∧ zCo l 0 = zCo (zSide a b m) 0 + zCo q 0 - 8) ∧ ((6 ≤ zCo p 0 ∧ zCo p 0 ≤ 10) ∧ have x := zCo q 0; 2 ≤ x ∧ x ≤ 14 ∧ (m / 2 < 128 → 6 ≤ x ∧ x ≤ 10)) ∧ 8 ≤ zCo (zSide a b x) 0 ∧ 8 ≤ zCo (zSide a b m) 0
      --> this✝³ : (zCo k 1 = zCo (zSide a b x) 1 + zCo p 1 - 8 ∧ zCo l 1 = zCo (zSide a b m) 1 + zCo q 1 - 8) ∧ ((6 ≤ zCo p 1 ∧ zCo p 1 ≤ 10) ∧ have x := zCo q 1; 2 ≤ x ∧ x ≤ 14 ∧ (m / 2 < 128 → 6 ≤ x ∧ x ≤ 10)) ∧ 8 ≤ zCo (zSide a b x) 1 ∧ 8 ≤ zCo (zSide a b m) 1
      --> this✝² : (zCo k 2 = zCo (zSide a b x) 2 + zCo p 2 - 8 ∧ zCo l 2 = zCo (zSide a b m) 2 + zCo q 2 - 8) ∧ ((6 ≤ zCo p 2 ∧ zCo p 2 ≤ 10) ∧ have x := zCo q 2; 2 ≤ x ∧ x ≤ 14 ∧ (m / 2 < 128 → 6 ≤ x ∧ x ≤ 10)) ∧ 8 ≤ zCo (zSide a b x) 2 ∧ 8 ≤ zCo (zSide a b m) 2
      --> this✝¹ : zCo (zSide a b x) 0 ≤ zCo (zSide a b m) 0 + 22 ∧ zCo (zSide a b m) 0 ≤ zCo (zSide a b x) 0 + 22
      --> this✝ : zCo (zSide a b x) 1 ≤ zCo (zSide a b m) 1 + 22 ∧ zCo (zSide a b m) 1 ≤ zCo (zSide a b x) 1 + 22
      --> this : zCo (zSide a b x) 2 ≤ zCo (zSide a b m) 2 + 22 ∧ zCo (zSide a b m) 2 ≤ zCo (zSide a b x) 2 + 22
      --> ⊢ (long)
      simp only [h, zDis, zLoc, if_true, k2, l2]; clear h T k1 l1 k2 l2 i j; rw [min_eq_left]; ring; /-> ⊢ 8788000 * v + 4394000 * (x / 256 % 2) + (1098500 * (p % 4) + (4 * (10 - zCo p 0) + 260 * (10 - zCo p 1) + 16900 * (10 - zCo p 2))) + (4 * (22 + zCo (zSide a b m) 0 - zCo (zSide a b x) 0) + 260 * (22 + zCo (zSide a b m) 1 - zCo (zSide a b x) 1) + 16900 * (22 + zCo (zSide a b m) 2 - zCo (zSide a b x) 2) + (4 * zCo q 0 + 260 * zCo q 1 + 16900 * zCo q 2 + q % 4)) ≤ 35152000 -/ lia
    --> ⊢ 8 = ↑(zErr a r c (if c = 3 then 0 else 2 * zCo p c + x % 256 % 2) (if c = 3 then 0 else 2 * zCo q c + m % 2))
    · rw [zErr, if_pos]; rfl; clear * - h; /-> ⊢ (if c = 3 then 0 else 2 * zCo p c + x % 256 % 2) % 2 = (if c = 3 then 0 else 2 * zCo q c + m % 2) % 2 -/ split <;> omega
  --> h : ¬(x % 2 = m % 2 ∨ c = 3)  ⊢ (long)
  push Not at h
  --> h : x % 2 ≠ m % 2 ∧ c ≠ 3  ⊢ (long)
  rw [if_neg (by omega), min_eq_right (by lia), show zKer 35152000 = 268435456 by simp [zKer]]
  --> ⊢ |↑268435456 - 2 ^ 28 - (-1) ^ (x / 256 % 2) * 2 ^ 26 * ⟪(sh v) (obj k), obj l⟫| ≤ ↑(zErr a r c (if c = 3 then 0 else 2 * zCo p c + x % 256 % 2) (if c = 3 then 0 else 2 * zCo q c + m % 2))
  simp [zErr, h, abs_mul, show (268435456 : ℝ) = 2 ^ 28 by norm_num]
  --> ⊢ 2 ^ 26 * |⟪(sh v) (obj k), obj l⟫| ≤ ↑(zEps (a % 4 / 3 + r % 4 / 3) (min 255 (lDist (zCo (zSide a r (2 * zCo p c + x % 2)) c + (2 * zCo p c + x % 2) / 2) (zCo (zSide a r (2 * zCo q c + m % 2)) c + (2 * zCo q c + m % 2) / 2))))
  refine (ker_far (c := c) k1 l1 ?_ v).trans (F.1.2.2.2.1 _ (by omega) _ (by omega) _ ?_)
  --> ⊢ min 255 … ≤ lDist (zCo k c) (zCo l c)
  all_goals have := P c; have f := G.far; clear * - this f h T k2 l2; unfold zSide at *; grind [lDist]

theorem Geo.conv_le (hv : v < 4) (h : ∀ j < num, ∃ x, wd (lo + j) = zWord v a r x) (hm : m < 8192) :
    |(conv a r c wd lo num m : ℝ) - 2 ^ 28 * tot wd lo num - 2 ^ 26 * ⟪sh v (trial a b wd lo num), obj (zAt a b m)⟫| ≤ (err a r c wd lo num m : ℝ) := by
  rw [err, ite_eq_right_iff.2 fun h => by simp [h, zErr, zSpot, tot, sum_mul]]
  --> ⊢ … ≤ ↑(∑ j ∈ range num, zMag (wd (lo + j)) * zErr a r c (zSpot a r c (wd (lo + j) % 256)) (zSpot a r c m))
  simp only [conv, tot, trial, map_sum, sum_inner, Nat.cast_sum, mul_sum, ← sum_sub_distrib]
  --> ⊢ |∑ x ∈ range num, (↑(zMag (wd (lo + x)) * entry a r c m (wd (lo + x))) - 2 ^ 28 * ↑(zMag (wd (lo + x))) - 2 ^ 26 * ⟪(sh v) (slot a b (wd (lo + x))), obj (zAt a b m)⟫)| ≤ ∑ x ∈ range num, ↑(zMag (wd (lo + x)) * zErr a r c (zSpot a r c (wd (lo + x) % 256)) (zSpot a r c m))
  refine (abs_sum_le_sum_abs ..).trans (sum_le_sum fun j hj => ?_)
  --> j : ℕ;  hj : j ∈ range num
  --> ⊢ |↑(zMag (wd (lo + j)) * entry a r c m (wd (lo + j))) - 2 ^ 28 * ↑(zMag (wd (lo + j))) - 2 ^ 26 * ⟪(sh v) (slot a b (wd (lo + j))), obj (zAt a b m)⟫| ≤ ↑(zMag (wd (lo + j)) * zErr a r c (zSpot a r c (wd (lo + j) % 256)) (zSpot a r c m))
  obtain ⟨x, e⟩ := h j (mem_range.1 hj)
  --> x : ℕ;  e : wd (lo + j) = zWord v a r x
  simp only [e, slot, word_eq, map_smul, real_inner_smul_left, Nat.cast_mul]
  --> ⊢ |↑(zMag x) * ↑(entry a r c m (zWord v a r x)) - 2 ^ 28 * ↑(zMag x) - 2 ^ 26 * (↑(zMag x) * (-1) ^ (x / 256 % 2) * ⟪(sh v) (obj (zAt a b (x % 256))), obj (zAt a b m)⟫)| ≤ ↑(zMag x) * ↑(zErr a r c (zSpot a r c (x % 256)) (zSpot a r c m))
  grw [← G.entry_le hv hm]; conv_rhs => rw [← Nat.abs_cast (zMag x), ← abs_mul]
  --> ⊢ … ≤ |↑(zMag x) * (↑(entry a r c m (zWord v a r x)) - 2 ^ 28 - (-1) ^ (x / 256 % 2) * 2 ^ 26 * ⟪(sh v) (obj (zAt a b (x % 256))), obj (zAt a b m)⟫)|
  exact le_of_eq (congrArg _ (by ring))

theorem Geo.le_pair (hv : v < 4) (h : ∀ j < num, ∃ x, wd (lo + j) = zWord v a r x) (s lo' num') :
    2 ^ 26 * (-(-1) ^ s * ⟪sh v (trial a b wd lo num), trial a b wd lo' num'⟫) ≤ pair a r c wd lo num s lo' num' := by
  rw [trial.eq_1 _ _ _ lo', inner_sum, mul_sum, mul_sum]; refine sum_le_sum fun j _ => ?_
  --> j : ℕ;  x✝ : j ∈ range num'
  --> ⊢ 2 ^ 26 * (-(-1) ^ s * ⟪(sh v) (trial a b wd lo num), slot a b (wd (lo' + j))⟫) ≤ have w := wd (lo' + j); zDot w s (conv a r c wd lo num (w % 256)) (268435456 * tot wd lo num) (err a r c wd lo num (w % 256))
  generalize wd (lo' + j) = w
  --> w : ℕ  ⊢ 2 ^ 26 * (-(-1) ^ s * ⟪(sh v) (trial a b wd lo num), slot a b w⟫) ≤ have w := w; …
  have := abs_le.1 (G.conv_le (m := w % 256) hv h (by omega))
  --> this : -↑(err a r c wd lo num (w % 256)) ≤ ↑(conv a r c wd lo num (w % 256)) - 2 ^ 28 * ↑(tot wd lo num) - 2 ^ 26 * ⟪(sh v) (trial a b wd lo num), obj (zAt a b (w % 256))⟫ ∧ ↑(conv a r c wd lo num (w % 256)) - 2 ^ 28 * ↑(tot wd lo num) - 2 ^ 26 * ⟪(sh v) (trial a b wd lo num), obj (zAt a b (w % 256))⟫ ≤ ↑(err a r c wd lo num (w % 256))
  have p : 0 ≤ (zMag w : ℝ) := by positivity
  simp only [zDot, slot, inner_smul_right]; rw [Nat.add_mod, neg_one_pow_eq_pow_mod_two]
  --> ⊢ 2 ^ 26 * (-(-1) ^ (s % 2) * (↑(zMag w) * (-1) ^ (w / 256 % 2) * ⟪(sh v) (trial a b wd lo num), obj (zAt a b (w % 256))⟫)) ≤ ↑(zMag w) * if (w / 256 % 2 + s % 2) % 2 = 1 then ↑(conv a r c wd lo num (w % 256) + err a r c wd lo num (w % 256)) - ↑(268435456 * tot wd lo num) else ↑(268435456 * tot wd lo num + err a r c wd lo num (w % 256)) - ↑(conv a r c wd lo num (w % 256))
  rcases s.mod_two_eq_zero_or_one with p | p <;> rcases (w / 256).mod_two_eq_zero_or_one with q | q <;> norm_num [p, q] <;> nlinarith

variable {p q s k i : ℕ} {raw : ℕ → ℕ → ℕ} {S : Finset ℕ} (hp : p < 2 ^ 21) (hq : q < 2 ^ 21)
  (hS : ∀ m ∈ S, m < 8192 ∧ zLive a b m (zAt a b m) = 1) (ω : Ω)
include hp hq hS
theorem Geo.form (hi : i < 2) : let v := (p : ℝ) • vec a + (q * (-1) ^ (s + i) : ℝ) • vec b
    (-1) ^ i * Z (env ω) v v + ∑ m ∈ S, sqr a r c (words a r p q s raw i) (count a r s k i) m * 256 * (zTop i - zF i (mX (ω (bond (zAt a b m))))) ≤
      2 ^ 24 * con a r c p q s k raw i := by
  intro v; unfold con; set wd := words a r p q s raw i; generalize count a r s k i = n
  --> v : L2;  n : ℕ
  --> ⊢ (-1) ^ i * Z (env ω) v v + ∑ m ∈ S, ↑(sqr a r c wd n m) * 256 * … ≤ 2 ^ 24 * have P := pair a r c wd; have n := n; zConst i (zTop i) (P 0 2 1 0 2) (P 4 n i 0 2) (P 4 n i 4 n)
  have w0 : ∀ j < 2, ∃ x, wd (0 + j) = zWord 3 a r x := fun j h => by interval_cases j <;> exact ⟨_, if_pos (by omega)⟩
  have w2 : ∀ j < 2, ∃ x, wd (2 + j) = zWord 2 a r x := fun j h => by interval_cases j <;> exact ⟨_, if_pos (by omega)⟩
  have w4 : ∀ j < n, ∃ x, wd (4 + j) = zWord i a r x := fun j h => ⟨_, if_neg (by omega)⟩
  have e : trial a b wd 2 2 = trial a b wd 0 2 := by simp [trial, sum_range_succ, wd, words, slot, word_eq, zSrc]
  have hv : v = rhoOp (trial a b wd 0 2) := by
    have : zMag (512 * p) = p ∧ 512 * p / 256 % 2 = 0 ∧ 512 * p % 256 = 0 ∧
      let x := 512 * q + 256 * ((s + i) % 2) + 1; zMag x = q ∧ x / 256 % 2 = (s + i) % 2 ∧ x % 256 = 1 ∧ x % 2 = 1 ∧ 512 * p % 2 = 0 := by simp only [zMag]; /-> ⊢ 512 * p / 512 % 2097152 = p ∧ 512 * p / 256 % 2 = 0 ∧ 512 * p % 256 = 0 ∧ (512 * q + 256 * ((s + i) % 2) + 1) / 512 % 2097152 = q ∧ (512 * q + 256 * ((s + i) % 2) + 1) / 256 % 2 = (s + i) % 2 ∧ (512 * q + 256 * ((s + i) % 2) + 1) % 256 = 1 ∧ (512 * q + 256 * ((s + i) % 2) + 1) % 2 = 1 ∧ 512 * p % 2 = 0 -/ omega
    simp [trial, sum_range_succ, wd, words, slot, word_eq, zSrc, this, zAt, pos_zero, zSide, rho_obj, v, ← neg_one_pow_eq_pow_mod_two (s + i)]
  have H := hs hi ω (trial a b wd 0 2) (trial a b wd 4 n) (S.image fun m => bond (zAt a b m))
  have L (m) (h : m ∈ S) := G.1.live G.2 (hS m h).1 (hS m h).2
  --> L : ∀ m ∈ S, Key (zAt a b m) ∧ zIdx a b (zAt a b m) = m
  rw [sum_image fun m h l k e => by rw [← (L m h).2, (L m h).1.inj (L l k).1 e, (L l k).2], ← hv] at H
  --> H : (-1) ^ i * Z (env ω) v v + ∑ x ∈ S, (v + (sh i) (trial a b wd 4 n)).fn (bond (zAt a b x)) ^ 2 * (zTop i - zF i (mX ↑(ω (bond (zAt a b x))))) ≤ zTop i * (⟪(sh 3) (trial a b wd 0 2), trial a b wd 0 2⟫ + (2 + 2 * ↑i) * (-(-1) ^ i * ⟪(sh i) (trial a b wd 4 n), trial a b wd 0 2⟫)) + (3 * zTop i + 1) * (-(-1) ^ i * ⟪(sh i) (trial a b wd 4 n), trial a b wd 4 n⟫)
  have t := top_nonneg i; have h4 : i < 4 := by omega
  --> t : 0 ≤ zTop i
  refine le_trans ?_ (H.trans ?_)
  --> ⊢ … ≤ (-1) ^ i * Z (env ω) v v + ∑ x ∈ S, (v + (sh i) (trial a b wd 4 n)).fn (bond (zAt a b x)) ^ 2 * (zTop i - zF i (mX ↑(ω (bond (zAt a b x)))))
  · gcongr 3 with m h; /-> m : ℕ;  h : m ∈ S  ⊢ 0 ≤ zTop i - zF i (mX ↑(ω (bond (zAt a b m)))) -/ exact sub_nonneg.2 (le_top hi _)
    --> m : ℕ;  h : m ∈ S
    --> ⊢ ↑(sqr a r c wd n m) * 256 ≤ (v + (sh i) (trial a b wd 4 n)).fn (bond (zAt a b m)) ^ 2
    have A := abs_le.1 (G.conv_le (by omega) w2 (hS m h).1); have B := abs_le.1 (G.conv_le h4 w4 (hS m h).1)
    --> A : -↑(err a r c wd 2 2 m) ≤ ↑(conv a r c wd 2 2 m) - 2 ^ 28 * ↑(tot wd 2 2) - 2 ^ 26 * ⟪(sh 2) (trial a b wd 2 2), obj (zAt a b m)⟫ ∧ ↑(conv a r c wd 2 2 m) - 2 ^ 28 * ↑(tot wd 2 2) - 2 ^ 26 * ⟪(sh 2) (trial a b wd 2 2), obj (zAt a b m)⟫ ≤ ↑(err a r c wd 2 2 m)
    --> B : -↑(err a r c wd 4 n m) ≤ ↑(conv a r c wd 4 n m) - 2 ^ 28 * ↑(tot wd 4 n) - 2 ^ 26 * ⟪(sh i) (trial a b wd 4 n), obj (zAt a b m)⟫ ∧ ↑(conv a r c wd 4 n m) - 2 ^ 28 * ↑(tot wd 4 n) - 2 ^ 26 * ⟪(sh i) (trial a b wd 4 n), obj (zAt a b m)⟫ ≤ ↑(err a r c wd 4 n m)
    rw [obj, if_neg (L m h).1.2.ne, inner_del_right] at A B; rw [e, show sh 2 _ = v by simp [hv, sh, zCv]] at A
    --> A : -↑(err a r c wd 2 2 m) ≤ … - 2 ^ 26 * v.fn (bond (zAt a b m)) ∧ … - 2 ^ 26 * v.fn (bond (zAt a b m)) ≤ ↑(err a r c wd 2 2 m)
    --> B : -↑(err a r c wd 4 n m) ≤ … - 2 ^ 26 * ((sh i) (trial a b wd 4 n)).fn (bond (zAt a b m)) ∧ … - 2 ^ 26 * ((sh i) (trial a b wd 4 n)).fn (bond (zAt a b m)) ≤ ↑(err a r c wd 4 n m)
    have C : (lDist (conv a r c wd 2 (2 + n) m) (268435456 * tot wd 2 (2 + n)) - err a r c wd 2 (2 + n) m : ℕ) ≤ 2 ^ 26 * |(v + sh i (trial a b wd 4 n)) (bond (zAt a b m))| := by
      have : conv a r c wd 2 (2 + n) m = conv a r c wd 2 2 m + conv a r c wd 4 n m ∧ tot wd 2 (2 + n) = tot wd 2 2 + tot wd 4 n ∧
        err a r c wd 2 (2 + n) m = err a r c wd 2 2 m + err a r c wd 4 n m := by simp [conv, tot, err, sum_range_add _ 2 n, ← add_assoc, ite_add_ite, add_mul]
      have s (x y : ℕ) : ((x - y : ℕ) : ℝ) = max 0 (x - y : ℝ) := by rcases le_total x y with h | h <;> simp [h]
      simp only [this, lDist, s, L2.add_apply]; push_cast; clear * - A B; /-> s : ℕ  ⊢ max 0 (max 0 (max (↑(conv a r c wd 2 2 m) + ↑(conv a r c wd 4 n m)) (268435456 * (↑(tot wd 2 2) + ↑(tot wd 4 n))) - min (↑(conv a r c wd 2 2 m) + ↑(conv a r c wd 4 n m)) (268435456 * (↑(tot wd 2 2) + ↑(tot wd 4 n)))) - (↑(err a r c wd 2 2 m) + ↑(err a r c wd 4 n m))) ≤ 2 ^ 26 * |v.fn (bond (zAt a b m)) + ((sh i) (trial a b wd 4 n)).fn (bond (zAt a b m))| -/ grind
    simp only [sqr, zSq]; grw [Nat.cast_div_le, ← sq, Nat.cast_pow, Nat.cast_div_le, C, div_pow, mul_pow, sq_abs]; push_cast; /-> ⊢ (2 ^ 26) ^ 2 * … / 4194304 ^ 2 / 65536 * 256 ≤ (v + (sh i) (trial a b wd 4 n)).fn (bond (zAt a b m)) ^ 2 -/ linarith
  --> ⊢ zTop i * (⟪(sh 3) (trial a b wd 0 2), trial a b wd 0 2⟫ + (2 + 2 * ↑i) * (-(-1) ^ i * ⟪(sh i) (trial a b wd 4 n), trial a b wd 0 2⟫)) + (3 * zTop i + 1) * (-(-1) ^ i * ⟪(sh i) (trial a b wd 4 n), trial a b wd 4 n⟫) ≤ …
  · simp only [zConst]; grw [← G.le_pair h4 w4, ← G.le_pair h4 w4, ← G.le_pair (by omega) w0]; push_cast; /-> ⊢ … ≤ 2 ^ 24 * ((zTop i * (2 ^ 26 * (-(-1) ^ 1 * ⟪(sh 3) (trial a b wd 0 2), trial a b wd 0 2⟫) + (2 + 2 * ↑i) * (2 ^ 26 * (-(-1) ^ i * ⟪(sh i) (trial a b wd 4 n), trial a b wd 0 2⟫))) + (3 * zTop i + 1) * (2 ^ 26 * (-(-1) ^ i * ⟪(sh i) (trial a b wd 4 n), trial a b wd 4 n⟫))) / 1125899906842624) -/ linarith

theorem Geo.both (t : ℕ → ℕ) (ht : ∀ m ∈ S, Fits (t m) (ω (bond (zAt a b m)))) :
    (-1) ^ s * Z (env ω) (vec a) (vec b) * zLam p q ≤ ∑ i ∈ range 2, con a r c p q s k raw i - (∑ m ∈ S, zY (ab a r c p q s k raw m) (t m) : ℕ) / 32768 := by
  have H {i} := G.form (i := i) (s := s) (k := k) (raw := raw) hp hq hS ω
  --> H : ∀ {i : ℕ}, i < 2 → have v := ↑p • vec a + (↑q * (-1) ^ (s + i)) • vec b; (-1) ^ i * Z (env ω) v v + ∑ m ∈ S, ↑(sqr a r c (words a r p q s raw i) (count a r s k i) m) * 256 * (zTop i - zF i (mX ↑(ω (bond (zAt a b m))))) ≤ 2 ^ 24 * con a r c p q s k raw i
  have Y {x y u w v t : ℕ} {j : Label} (h : Fits t j) (hx : x ≤ u) (hy : y ≤ w) (E : v = zPack x y) : zY v t ≤ (u * 256 * (zTop 0 - zF 0 (mX j)) + w * 256 * (zTop 1 - zF 1 (mX j))) / 512 := by
    have := sub_nonneg.2 (le_top two_pos j); have := sub_nonneg.2 (le_top one_lt_two j); grw [E, ← hx, ← hy]
    --> this✝ : 0 ≤ zTop 0 - zF 0 (mX ↑j);  this : 0 ≤ zTop 1 - zF 1 (mX ↑j)
    --> ⊢ ↑(zY (zPack x y) t) ≤ (↑x * 256 * (zTop 0 - zF 0 (mX ↑j)) + ↑y * 256 * (zTop 1 - zF 1 (mX ↑j))) / 512
    have e (v) : zY v t ≤ zY1 v (zAB j) := by rcases show j.1 = t / 2 ∨ j.1 = (t + 1) / 2 by cases h; omega with h | h <;> simp [zY, h]
    have f : zPack x y / 67108864 = x ∧ zPack x y % 67108864 ≤ y / 8 := by unfold zPack; /-> ⊢ (67108864 * x + min (y / 8) 67108863) / 67108864 = x ∧ (67108864 * x + min (y / 8) 67108863) % 67108864 ≤ y / 8 -/ lia
    have A := F.1.2.2.2.2.2.1 j j.2
    --> A : ↑(zAB ↑j / 4294967296) ≤ 65536 * (zTop 0 - zF 0 (mX ↑j)) ∧ ↑(zAB ↑j % 4294967296) ≤ 524288 * (zTop 1 - zF 1 (mX ↑j))
    grw [e, zY1, Nat.cast_div_le, f.1, f.2]; push_cast; grw [A.1, A.2, Nat.cast_div_le]; push_cast; /-> ⊢ (↑x * (65536 * (zTop 0 - zF 0 (mX ↑j))) + ↑y / 8 * (524288 * (zTop 1 - zF 1 (mX ↑j)))) / 131072 ≤ … -/ linarith
  have := add_le_add (H two_pos) (H one_lt_two)
  choose x hx y hy E using ab_le a r c p q s k raw
  --> x : ℕ → ℕ;  hx : ∀ (m : ℕ), x m ≤ sqr a r c (words a r p q s raw 0) (count a r s k 0) m;  y : ℕ → ℕ
  --> hy : ∀ (m : ℕ), y m ≤ sqr a r c (words a r p q s raw 1) (count a r s k 1) m
  --> E : ∀ (m : ℕ), ab a r c p q s k raw m = zPack (x m) (y m)
  grw [Nat.cast_sum, sum_le_sum (s := S) fun m h => Y (ht m h) (hx m) (hy m) (E m), ← sum_div, sum_add_distrib]
  --> ⊢ … ≤ … - (∑ x ∈ S, ↑(sqr a r c (words a r p q s raw 0) (count a r s k 0) x) * 256 * (zTop 0 - zF 0 (mX ↑(ω (bond (zAt a b x))))) + ∑ x ∈ S, ↑(sqr a r c (words a r p q s raw 1) (count a r s k 1) x) * 256 * (zTop 1 - zF 1 (mX ↑(ω (bond (zAt a b x)))))) / 512 / 32768
  have e := Z_symm (env ω) (vec b) (vec a)
  --> e : Z (env ω) (vec b) (vec a) = Z (env ω) (vec a) (vec b)
  simp [Z, inner_add_left, inner_add_right, inner_smul_right, real_inner_smul_left, sum_range_succ, zLam, pow_succ _ s] at this e ⊢
  --> e : ⟪vec b, (tmat (env ω)) (vec a)⟫ = ⟪vec a, (tmat (env ω)) (vec b)⟫
  --> ⊢ (-1) ^ s * ⟪vec a, (tmat (env ω)) (vec b)⟫ * (↑p * ↑q / 4194304) ≤ con a r c p q s k raw 0 + con a r c p q s k raw 1 - …
  rw [e] at this; linarith

omit G hp hq hS in
theorem eval (ha : Ok a) (hb : Ok b) (t : ℕ → ℕ) (h : ∀ m, Key (zAt a b m) → zIdx a b (zAt a b m) = m → Fits (t m) (ω (bond (zAt a b m)))) (n k raw s) :
    let p := 46000 - a % 4 / 3 * 24000; let q := 46000 - b % 4 / 3 * 24000; let T m := if zLive a b m (zAt a b m) = 1 then t m + 1 else 0
    (-1) ^ s * Z (env ω) (vec a) (vec b) ≤ (∑ i ∈ range 2, con a b (zAx a b) p q s k raw i -
      (∑ m ∈ range (n % 8192), if T m = 0 then 0 else zY (ab a b (zAx a b) p q s k raw m) (T m - 1) : ℕ) / 32768) / zLam p q := by
  have G : Geo a b (zAx a b) b := ⟨ha, hb, by grind [zAx], .inl rfl⟩
  intro p q T; have : 0 < p ∧ 0 < q ∧ p < 2 ^ 21 ∧ q < 2 ^ 21 := by lia
  --> p q : ℕ;  T : ℕ → ℕ
  --> ⊢ (-1) ^ s * Z (env ω) (vec a) (vec b) ≤ (∑ i ∈ range 2, con a b (zAx a b) p q s k raw i - ↑(∑ m ∈ range (n % 8192), if T m = 0 then 0 else zY (ab a b (zAx a b) p q s k raw m) (T m - 1)) / 32768) / zLam p q
  rw [le_div_iff₀ (by clear_value T p q; unfold zLam; /-> ⊢ 0 < ↑(p * q) / 4194304 -/ positivity [this.1, this.2.1])]
  --> ⊢ … * zLam p q ≤ … - …
  refine (G.both (k := k) (raw := raw) (S := {m ∈ range (n % 8192) | zLive a b m (zAt a b m) = 1}) this.2.2.1 this.2.2.2 (by simp +contextual; omega) ω t ?_).trans_eq ?_
  --> ⊢ ∀ m ∈ {m ∈ range (n % 8192) | zLive a b m (zAt a b m) = 1}, Fits (t m) ↑(ω (bond (zAt a b m)))
  · simpa using fun m (i : m < n % 8192) j => (ha.live hb (by omega) j).elim (h m)
  --> ⊢ … - ↑(∑ m ∈ range (n % 8192) with zLive a b m (zAt a b m) = 1, zY (ab a b (zAx a b) p q s k raw m) (t m)) / 32768 = ∑ i ∈ range 2, con a b (zAx a b) p q s k raw i - …
  · rw [sum_filter]; congr 4; ext m; /-> m : ℕ  ⊢ (if zLive a b m (zAt a b m) = 1 then … else 0) = … -/ split <;> simp [T, *]
end Apr
end Mag
end
end

section -- Apr.Move
/-! Moving a line to its class, the partition of unity, and the chain of stages. -/
noncomputable section
namespace Mag.Apr
open Numerics Finset
variable {a b l : ℕ}

def Small (a : ℕ) : Prop := ∀ c, zCo a c < 2 ^ 18
theorem move (g) (ha : Small a) : ∃ I : Iso, ∀ e, Small e → Ok (zMove g a e) ∧ ∃ s : ℝ, |s| = 1 ∧ I.pull (vec (zMove g a e)) = s • vec e := by
  obtain ⟨P, hP⟩ : ∃ P : Equiv.Perm (Fin 3), ∀ i : Fin 3, zAxis g i = P i := by
    have : ∀ x < (3 : ℕ), ∀ y < (2 : ℕ), ∃ P : Equiv.Perm (Fin 3), ∀ i : Fin 3, (x + (1 + y) * i) % 3 = P i := by decide
    simpa [zAxis] using this (g / 8 % 3) (by omega) (g / 24 % 2) (by omega)
  let I : Iso := ⟨P.symm, fun i => if zBit g i = 0 then 1 else -1, fun i => if zBit g i = 0 then 2 ^ 19 - zCo a (P i) else 2 ^ 19 + zCo a (P i) + lIs (a % 4) (P i)⟩
  refine ⟨I, fun e he => ?_⟩
  --> e : ℕ;  he : Small e
  have B (s c) : 8 ≤ zNew s c a e ∧ zNew s c a e < 1000000 := by have := ha c; have := he c; unfold zNew lIs; /-> this✝ : zCo a c < 2 ^ 18;  this : zCo e c < 2 ^ 18  ⊢ (8 ≤ if s = 0 then 524288 + zCo e c - zCo a c else (524288 + zCo a c + if a % 4 = c then 1 else 0) - (zCo e c + if e % 4 = c then 1 else 0)) ∧ (if s = 0 then 524288 + zCo e c - zCo a c else (524288 + zCo a c + if a % 4 = c then 1 else 0) - (zCo e c + if e % 4 = c then 1 else 0)) < 1000000 -/ split_ifs <;> omega
  obtain ⟨A, T, C⟩ := co_key (k := zMove g a e) (f := fun i => zNew (zBit g i) (zAxis g i) a e) (fun _ => (B ..).2.trans (by decide)) (by split_ifs <;> decide) (zMove.eq_1 ..)
  --> A : zMove g a e < 2 ^ 62
  --> T : zMove g a e % 4 = if e % 4 = zAxis g 0 then 0 else if e % 4 = zAxis g 1 then 1 else if e % 4 = zAxis g 2 then 2 else 3
  --> C : ∀ (c : ℕ), zCo (zMove g a e) c = zNew (zBit g (min c 2)) (zAxis g (min c 2)) a e
  refine ⟨⟨A, fun c => C c ▸ B ..⟩, ?_⟩
  --> ⊢ ∃ s, |s| = 1 ∧ I.pull (vec (zMove g a e)) = s • vec e
  have S (i) : site (zMove g a e) i = I.site (site e) i - if zBit g i = 0 then 0 else lIs (e % 4) (P i) := by
    have := ha (P i); have := he (P i)
    --> this✝ : zCo a ↑(P i) < 2 ^ 18;  this : zCo e ↑(P i) < 2 ^ 18
    rw [site, C, min_eq_left i.is_le, Iso.site_apply]; simp only [zNew, hP, I, site, lIs]; split_ifs <;> simp <;> omega
  have D : e % 4 = 3 ∧ zMove g a e % 4 = 3 ∨ ∃ i, e % 4 = P i ∧ zMove g a e % 4 = i := by
    obtain ⟨i, hi⟩ := P.surjective (.ofNat 3 (e % 4))
    --> i : Fin 3;  hi : P i = Fin.ofNat 3 (e % 4)
    simp [Fin.exists_fin_succ, Fin.ext_iff, ← hP] at hi ⊢; clear * - T hi; /-> hi : zAxis g ↑i = e % 4 % 3  ⊢ e % 4 = 3 ∧ zMove g a e % 4 = 3 ∨ e % 4 = zAxis g 0 ∧ zMove g a e % 4 = 0 ∨ e % 4 = zAxis g 1 ∧ zMove g a e % 4 = 1 ∨ e % 4 = zAxis g 2 ∧ zMove g a e % 4 = 2 -/ fin_cases i <;> grind
  rcases D with ⟨p, q⟩ | ⟨i, p, q⟩
  --> p : e % 4 = 3;  q : zMove g a e % 4 = 3
  · rw [vec, vec, if_pos p, if_pos q, show site _ = I.site (site e) from funext fun i => by simp [S, p, lIs, (P i).2.ne'], I.pull_flow]; /-> ⊢ ∃ s, |s| = 1 ∧ flow (site e) = s • flow (site e) -/ exact ⟨1, by simp⟩
  --> i : Fin 3;  p : e % 4 = ↑(P i);  q : zMove g a e % 4 = ↑i
  · rw [vec, vec, if_neg (by omega), if_neg (by omega), show bond _ = I.bond (bond e) from ?_, I.pull_rho]; /-> ⊢ ∃ s, |s| = 1 ∧ I.sgn (bond e) • rho (bond e) = s • rho (bond e) -/ exact ⟨_, by simp, rfl⟩
    --> ⊢ bond (zMove g a e) = I.bond (bond e)
    ext j <;> simp [Iso.bond_apply, bond, S, p, q, I, lIs, Fin.val_inj, unit, ite_apply, Pi.single_apply]; /-> j : Fin 3  ⊢ (if zBit g ↑j = 0 then 0 else if i = j then 1 else 0) = if zBit g ↑i = 0 then 0 else if j = i then 1 else 0 -/ grind

theorem kind_like (h : zKind a b ≠ 0) : let c := zKind a b; let M := zMove (zHint (zEnd a b 0) (zEnd a b 1)) (zEnd a b 0)
    zRep c 0 = M (zEnd a b (2 * l)) ∧ zLike (zRep c 0) (zRep c 1) (zRep c 2) (M (zEnd a b (2 * l + 1))) = 1 := by
  rw [show zKind a b = zClass (zEnd a b 0) (zEnd a b 1) by simp [zKind, zEnd, zSide]; split <;> rfl] at *
  --> h : zClass (zEnd a b 0) (zEnd a b 1) ≠ 0  ⊢ let c := zClass (zEnd a b 0) (zEnd a b 1); …
  rw [show zEnd a b (2 * l) = zEnd a b 0 by simp [zEnd, zSide], show zEnd a b (2 * l + 1) = zEnd a b 1 by simp [zEnd, zSide]]
  --> ⊢ let c := zClass (zEnd a b 0) (zEnd a b 1); let M := …; zRep c 0 = M (zEnd a b 0) ∧ zLike (zRep c 0) (zRep c 1) (zRep c 2) (M (zEnd a b 1)) = 1
  simp_all [zClass]

def share (θ u : ℕ → ℝ) (l : ℕ) : ℝ := u l * (∏ j ∈ range 16, u j ^ θ j) / ∑ j ∈ range 16, θ j * u j
section
variable {θ u hi lo : ℕ → ℝ} (hθ : ∀ j, 0 ≤ θ j) (hu : ∀ j, 0 ≤ u j)
include hθ hu
theorem share_sum (h : ∑ j ∈ range 16, θ j = 1) : (∀ l, 0 ≤ share θ u l ∧ share θ u l ≤ u l) ∧ ∏ j ∈ range 16, u j ^ θ j = ∑ l ∈ range 16, θ l * share θ u l := by
  have A := Real.geom_mean_le_arith_mean_weighted _ θ u (fun j _ => hθ j) h fun j _ => hu j
  --> A : ∏ i ∈ range 16, u i ^ θ i ≤ ∑ i ∈ range 16, θ i * u i
  have B := prod_nonneg (s := range 16) fun j _ => Real.rpow_nonneg (hu j) (θ j)
  --> B : 0 ≤ ∏ i ∈ range 16, u i ^ θ i
  simp only [share, mul_div_assoc, ← mul_assoc, ← sum_mul]
  --> ⊢ (∀ (l : ℕ), 0 ≤ u l * ((∏ j ∈ range 16, u j ^ θ j) / ∑ j ∈ range 16, θ j * u j) ∧ u l * ((∏ j ∈ range 16, u j ^ θ j) / ∑ j ∈ range 16, θ j * u j) ≤ u l) ∧ ∏ j ∈ range 16, u j ^ θ j = (∑ i ∈ range 16, θ i * u i) * ((∏ j ∈ range 16, u j ^ θ j) / ∑ j ∈ range 16, θ j * u j)
  exact ⟨fun l => ⟨mul_nonneg (hu l) (div_nonneg B (B.trans A)), mul_le_of_le_one_right (hu l) (div_le_one_of_le₀ A (B.trans A))⟩, by grind⟩
theorem share_le {h} (hl : l ∈ range 16) (p : 0 < θ l) (q : 0 < h) (A : u l ≤ h) (B : ∀ j ∈ range 16, u j ^ θ j ≤ hi j)
    (C : ∀ j, 0 ≤ lo j) (D : ∀ j ∈ range 16, j ≠ l → θ j * lo j ≤ θ j * u j) :
    share θ u l ≤ h * (∏ j ∈ range 16, hi j) / ∑ j ∈ range 16, θ j * if j = l then h else lo j := by
  have N (j) (_ : j ∈ range 16) := Real.rpow_nonneg (hu j) (θ j)
  --> N : ∀ j ∈ range 16, 0 ≤ u j ^ θ j
  have P : 0 < ∑ j ∈ range 16, θ j * if j = l then h else lo j := sum_pos' (fun j _ => by positivity [hθ j, C j]) ⟨l, hl, by simp [p, q]⟩
  grw [← prod_le_prod N B, share, mul_div_right_comm, mul_div_right_comm]
  --> ⊢ (u l / ∑ j ∈ range 16, θ j * u j) * ∏ j ∈ range 16, u j ^ θ j ≤ (h / …) * ∏ i ∈ range 16, u i ^ θ i
  refine mul_le_mul_of_nonneg_right (div_le_of_le_mul₀ (sum_nonneg fun j _ => mul_nonneg (hθ j) (hu j)) (by positivity) ?_) (prod_nonneg N)
  --> ⊢ u l ≤ (h / ∑ j ∈ range 16, θ j * if j = l then h else lo j) * ∑ j ∈ range 16, θ j * u j
  rw [div_mul_eq_mul_div, le_div_iff₀ P, mul_sum, mul_sum]; refine sum_le_sum fun j hj => ?_
  --> j : ℕ;  hj : j ∈ range 16  ⊢ u l * (θ j * if j = l then h else lo j) ≤ h * (θ j * u j)
  split; subst j; linarith; /-> h✝ : ¬j = l  ⊢ u l * (θ j * lo j) ≤ h * (θ j * u j) -/ exact mul_le_mul A (D j hj ‹_›) (mul_nonneg (hθ j) (C j)) q.le
end

theorem ceil_spec {x y : ℝ} (h : y ≤ 1) (k : 4294967296 * y ≤ x) : 4294967296 * y ≤ zCeil x 4294967296 := (le_min k (by simpa)).trans (le_ceil ..)
def step (f : ℕ → ℝ) (φ : ℝ) (u lv t : ℕ) := if u < t then min t (zCeil ((zSet lv 23 + 1 : ℕ) * (4294967296 * f lv / φ)) 4294967296) else 0
def chain (f : ℕ → ℝ) (φ : ℝ) (b u : ℕ) := let S := step f φ u; let t := S (b + 4) (S (b + 3) (S (b + 2) (S (b + 1) 4294967296)))
  if u < t then zCeil (4294967296 * (4294967296 * f (b + 5) / φ) / t) 4294967296 else 0
theorem le_chain {f : ℕ → ℝ} {φ y : ℝ} {n} (hn : n = 4294967296) (hφ : 0 < φ) (p : 0 < y) (q : y ≤ 1) (h : ∀ lv, y * φ ≤ f lv) (b) :
    2 ^ 64 * y ≤ ∑ u ∈ range n, (chain f φ b u : ℝ) := by
  have H (lv) : 4294967296 * y ≤ 4294967296 * f lv / φ := by rw [le_div_iff₀ hφ]; /-> ⊢ 4294967296 * y * φ ≤ 4294967296 * f lv -/ linarith [h lv]
  let P (T : ℕ → ℕ) := ∃ t ≤ n, 4294967296 * y ≤ t ∧ ∀ u < t, T u = t
  have S {T} (lv) : P T → P fun u => step f φ u lv (T u) := fun ⟨t, A, B, C⟩ =>
    ⟨min t _, min_le_of_left_le A, by rw [Nat.cast_min]; /-> T : ℕ → ℕ;  lv : ℕ;  x✝ : P T;  t : ℕ;  A : t ≤ n;  B : 4294967296 * y ≤ ↑t;  C : ∀ u < t, T u = t  ⊢ 4294967296 * y ≤ min ↑t ↑(zCeil (↑(zSet lv 23 + 1) * (4294967296 * f lv / φ)) 4294967296) -/ exact le_min B (ceil_spec q (by grw [← H]; /-> ⊢ 4294967296 * y ≤ ↑(zSet lv 23 + 1) * (4294967296 * y) -/ exact le_mul_of_one_le_left (by positivity) (by simp))),
      fun u h => (congrArg _ (C u (lt_min_iff.1 h).1)).trans (if_pos (lt_min_iff.1 h).1)⟩
  obtain ⟨t, A, B, C⟩ := S (b + 4) (S (b + 3) (S (b + 2) (S (b + 1) ⟨_, hn.ge, by simpa, fun _ _ => rfl⟩)))
  --> t : ℕ;  A : t ≤ n;  B : 4294967296 * y ≤ ↑t
  --> C : ∀ u < t, (fun u => step f φ u (b + 4) (step f φ u (b + 3) (step f φ u (b + 2) (step f φ u (b + 1) 4294967296)))) u = t
  have p : 0 < (t : ℝ) := by linarith
  grw [← sum_le_sum_of_subset_of_nonneg (range_mono A) (by simp), ← card_nsmul_le_sum _ _ (4294967296 * (4294967296 * y / t))]
  --> ⊢ 2 ^ 64 * y ≤ #(range t) • (4294967296 * (4294967296 * y / ↑t))
  · simp; field_simp; /-> ⊢ 2 ^ 64 ≤ 4294967296 ^ 2 -/ norm_num
  --> ⊢ ∀ x ∈ range t, 4294967296 * (4294967296 * y / ↑t) ≤ ↑(chain f φ b x)
  · intro u h; rw [mem_range] at h; simp only [chain, C u h, if_pos h]; /-> u : ℕ;  h : u < t  ⊢ 4294967296 * (4294967296 * y / ↑t) ≤ ↑(zCeil (4294967296 * (4294967296 * f (b + 5) / φ) / ↑t) 4294967296) -/ exact ceil_spec ((div_le_one p).2 B) (by grw [H, ← mul_div_assoc])
end Apr
end Mag
end
end

section -- Apr.Cell
/-! The cells cover everything, and each pays for its part. -/
noncomputable section
namespace Mag.Apr
open Numerics Finset MeasureTheory Chance
variable {a b c f k l m n o r t w : ℕ}

theorem In.fit (h : In w l) (k : Fits t l) : Fits (zFit w t) l ∧ zOut w t = 0 := by simp only [In, Fits, zFit, zOut, lDist, zT] at *; /-> h : w % 8 ≤ l ∧ l + w / 8 % 8 ≤ mLast;  k : t ≤ 2 * l + 1 ∧ 2 * l ≤ t + 1  ⊢ (min (max t (2 * (w % 8))) (2 * mLast - 2 * (w / 8 % 8)) ≤ 2 * l + 1 ∧ 2 * l ≤ min (max t (2 * (w % 8))) (2 * mLast - 2 * (w / 8 % 8)) + 1) ∧ max t (min (max t (2 * (w % 8))) (2 * mLast - 2 * (w / 8 % 8))) - min t (min (max t (2 * (w % 8))) (2 * mLast - 2 * (w / 8 % 8))) - 1 = 0 -/ omega
theorem in_zero (j : Label) : In 0 j := ⟨by omega, Nat.le_of_lt_succ j.2⟩
theorem chernoff {x l : ℝ} (hx : 0 ≤ x) (hl : 0 < l) : x ^ n ≤ (n / l) ^ n * Real.exp (x * l - n) := by
  rcases n.eq_zero_or_pos with rfl | h; simp; /-> ⊢ 0 ≤ x * l -/ positivity
  --> h : n > 0
  rw [show x * l - n = n * (x * l / n - 1) by field, Real.exp_nat_mul, ← mul_pow]; gcongr; grw [← Real.add_one_le_exp]; apply le_of_eq; /-> ⊢ x = ↑n / l * (x * l / ↑n - 1 + 1) -/ field
theorem draw_eq : zDraw = zAtom := by
  have M (w s t) : ∀ r q, r ≤ q → zFind w s t q ≤ zFind w s t r ∧ zFind w s t r ≤ t := by
    induction t with | zero => simp [zFind] | succ t h => intro r q e; have := h _ _ (Nat.sub_le_sub_right e (zWt w s (t + 1))); unfold zFind; grind only
  ext w r; unfold zDraw; extract_lets p q t; split; /-> w r p q t : ℕ;  h✝ : t = 0  ⊢ zAtom w r = zAtom w r -/ rfl
  --> w r p q t : ℕ;  h✝ : ¬t = 0  ⊢ t - 1 = zAtom w r
  rename_i h; have e := (ite_ne_right_iff.1 h).1
  --> h : ¬t = 0;  e : 4294967296 * p + 64 * q = w ∧ r < 288230376151711744
  obtain ⟨i, hi⟩ : ∃ i, r / 4503599627370496 = i := ⟨_, rfl⟩
  have : (2048 * p + 64 * q + i) / 2048 = p ∧ (2048 * p + 64 * q + i) / 64 % 32 = q ∧ (2048 * p + 64 * q + i) % 64 = i := by omega
  simp only [t, if_pos e, hi] at h ⊢; simp only [zQuick, this, e.1] at h ⊢
  --> h : ¬(if zAtom w (4503599627370496 * (i + 1)) = zAtom w (4503599627370496 * i) then zAtom w (4503599627370496 * i) + 1 else 0) = 0
  --> ⊢ (if zAtom w (4503599627370496 * (i + 1)) = zAtom w (4503599627370496 * i) then zAtom w (4503599627370496 * i) + 1 else 0) - 1 = zAtom w r
  have a : zAtom w r ≤ zAtom w (4503599627370496 * i) := (M _ _ _ _ _ (by omega)).1
  have b : zAtom w (4503599627370496 * (i + 1)) ≤ zAtom w r := (M _ _ _ _ _ (by omega)).1
  clear * - a b h; split_ifs at h ⊢ <;> omega
theorem start_succ : zStart (k + 1) = zStart k + zSize (zTree k) := by rw [zStart]; /-> ⊢ (if k + 1 = 0 then 0 else zStart (k + 1 - 1) + zSize (zTree (k + 1 - 1))) = zStart k + zSize (zTree k) -/ rfl
theorem cum_add : zCum (f + n) = zCum f + ∑ i ∈ range n, zW (f + i) := by
  induction n; rfl; rw [zCum]; /-> a✝ : zCum (f + n✝) = zCum f + ∑ i ∈ range n✝, zW (f + i)  ⊢ (if f + (n✝ + 1) = 0 then 0 else zCum (f + (n✝ + 1) - 1) + zW (f + (n✝ + 1) - 1)) = zCum f + ∑ i ∈ range (n✝ + 1), zW (f + i) -/ simp [*, sum_range_succ, add_assoc]
theorem seek_eq (h : zCum k ≤ r ∧ r < zCum (k + 1)) : f ≤ k ∧ k < f + n → zSeek r f n = k := by
  have M {f k} (h : f ≤ k) : zCum f ≤ zCum k := by obtain ⟨n, rfl⟩ := exists_add_of_le h; /-> h : f ≤ f + n  ⊢ zCum f ≤ zCum (f + n) -/ simp [cum_add]
  have e (f) : zCum f ≤ r ↔ f ≤ k := by have := @M f k; have := @M (k + 1) f; /-> this✝ : f ≤ k → zCum f ≤ zCum k;  this : k + 1 ≤ f → zCum (k + 1) ≤ zCum f -/ omega
  clear M; fun_induction zSeek <;> grind only

theorem cell_mem [T : Fact Apr.Tree.Facts] (hk : k < zC * zO) (h : l < zStart (2 * k + 2) - zStart (2 * k)) : zTab (zStart (2 * k) + l) / 2 = k := by
  have A := T.1.2.1 (2 * k) (by unfold zTabs; omega) l; have B := T.1.2.1 (2 * k + 1) (by unfold zTabs; omega) (l - zSize (zTree (2 * k)))
  --> A : l < zSize (zTree (2 * k)) → zTab (zStart (2 * k) + l) = 2 * k
  --> B : l - zSize (zTree (2 * k)) < zSize (zTree (2 * k + 1)) → zTab (zStart (2 * k + 1) + (l - zSize (zTree (2 * k)))) = 2 * k + 1
  simp only [start_succ] at h B; /-> h : l < zStart (2 * k) + zSize (zTree (2 * k)) + zSize (zTree (2 * k + 1)) - zStart (2 * k);  B : … → zTab (zStart (2 * k) + zSize (zTree (2 * k)) + (l - zSize (zTree (2 * k)))) = 2 * k + 1 -/ grind only
theorem cover [T : Fact Apr.Tree.Facts] (hk : k < zC * zO) {s} (hs : s < 2) (x : ℕ → Label) : ∃ l < zStart (2 * k + 2) - zStart (2 * k),
    let f := zStart (2 * k) + l; zTab f % 2 = s ∧ zDk (zNode f) = 0 ∧ ∀ m < 128, In (zRange (zNode f) m) (x m) := by
  have K : 2 * k + s < zTabs := by unfold zTabs; /-> ⊢ 2 * k + s < zC * zO * 2 -/ omega
  obtain ⟨t, z⟩ := T.1.2.2.2.2.1 _ K
  --> t : zTree (2 * k + s) < zTrees;  z : 0 < zSize (zTree (2 * k + s))
  obtain ⟨A, B⟩ := T.1.1 _ t
  --> A : ∀ m < 128, zRange (zRoot (zTree (2 * k + s))) m = 0
  --> B : ∀ i < zSize (zTree (2 * k + s)), zFault (zRoot (zTree (2 * k + s)) + i) (zRoot (zTree (2 * k + s)) + zSize (zTree (2 * k + s))) = 0
  suffices ∃ i < zSize (zTree (2 * k + s)), let n := zRoot (zTree (2 * k + s)) + i; zDk n = 0 ∧ ∀ m < 128, In (zRange n m) (x m) by
    --> this : ∃ i < zSize (zTree (2 * k + s)), let n := zRoot (zTree (2 * k + s)) + i; zDk n = 0 ∧ ∀ m < 128, In (zRange n m) ↑(x m)
    obtain ⟨i, hi, h⟩ := this
    --> i : ℕ;  hi : i < zSize (zTree (2 * k + s))
    --> h : let n := zRoot (zTree (2 * k + s)) + i; zDk n = 0 ∧ ∀ m < 128, In (zRange n m) ↑(x m)
    obtain ⟨l, p, q⟩ : ∃ l < zStart (2 * k + 2) - zStart (2 * k), zStart (2 * k) + l = zStart (2 * k + s) + i :=
      ⟨s * zSize (zTree (2 * k)) + i, by clear * - hs hi; /-> ⊢ s * zSize (zTree (2 * k)) + i < zStart (2 * k + 2) - zStart (2 * k) ∧ zStart (2 * k) + (s * zSize (zTree (2 * k)) + i) = zStart (2 * k + s) + i -/ interval_cases s <;> simp [start_succ] at * <;> omega⟩
    exact ⟨l, p, by simpa [q, zNode, T.1.2.1 _ K i hi, Nat.mod_eq_of_lt hs] using h⟩
  generalize zSize (zTree _) = n, zRoot (zTree _) = r at *
  --> n r : ℕ;  z : 0 < n;  A : ∀ m < 128, zRange r m = 0;  B : ∀ i < n, zFault (r + i) (r + n) = 0
  --> ⊢ ∃ i < n, let n := r + i; zDk n = 0 ∧ ∀ m < 128, In (zRange n m) ↑(x m)
  classical
  obtain ⟨i, h, M⟩ := exists_max_image {i ∈ range n | ∀ m < 128, In (zRange (r + i) m) (x m)} id ⟨0, by simp +contextual [z, A, in_zero]⟩
  --> i : ℕ;  h : i ∈ {i ∈ range n | ∀ m < 128, In (zRange (r + i) m) ↑(x m)}
  --> M : ∀ x' ∈ {i ∈ range n | ∀ m < 128, In (zRange (r + i) m) ↑(x m)}, id x' ≤ id i
  simp at h M; refine ⟨i, h.1, by_contra fun e => ?_, h.2⟩
  --> h : i < n ∧ ∀ m < 128, In (zRange (r + i) m) ↑(x m)
  --> M : ∀ x' < n, (∀ m < 128, In (zRange (r + x') m) ↑(x m)) → x' ≤ i;  e : ¬zDk (r + i) = 0  ⊢ False
  have B := B i h.1; simp [zFault, e] at B
  --> B : (r + i + 1 - zKid (r + i) = 0 ∧ zKid (r + i) + 2 - (r + n) = 0) ∧ ∀ i_1 < 128, zSub (zRange (zKid (r + i)) i_1) (zRange (r + i) i_1) 0 (if i_1 = zData (r + i) / 8 then mLast - zData (r + i) % 8 else 0) = 0 ∧ zSub (zRange (zKid (r + i) + 1) i_1) (zRange (r + i) i_1) (if i_1 = zData (r + i) / 8 then zData (r + i) % 8 + 1 else 0) 0 = 0
  have := M (zKid (r + i) - r + if x (zData (r + i) / 8) ≤ zData (r + i) % 8 then 0 else 1) (by split <;> omega) fun m hm => by
    --> m : ℕ;  hm : m < 128
    --> ⊢ In (zRange (r + (zKid (r + i) - r + if ↑(x (zData (r + i) / 8)) ≤ zData (r + i) % 8 then 0 else 1)) m) ↑(x m)
    have p := B.2 m hm; have q := h.2 m hm
    --> p : zSub (zRange (zKid (r + i)) m) (zRange (r + i) m) 0 (if m = zData (r + i) / 8 then mLast - zData (r + i) % 8 else 0) = 0 ∧ zSub (zRange (zKid (r + i) + 1) m) (zRange (r + i) m) (if m = zData (r + i) / 8 then zData (r + i) % 8 + 1 else 0) 0 = 0
    --> q : In (zRange (r + i) m) ↑(x m)
    rw [← add_assoc, Nat.add_sub_cancel' (by omega)]; clear * - p q; unfold In zSub at *; split_ifs at * <;> subst_vars <;> lia
  --> this : (zKid (r + i) - r + if ↑(x (zData (r + i) / 8)) ≤ zData (r + i) % 8 then 0 else 1) ≤ i
  omega

def Pays (L : Draw → ℕ) (c y : ℝ) : Prop := ∃ x ≥ 0, Maj L x ∧ y ≤ c * x
theorem Maj.mono {L x y} (h : Maj L x) (k : y ≤ x) : Maj L y := ⟨h.1, h.2, by linarith [h.3]⟩
def Inside (f b : ℕ) (ω : Ω) : Prop := zDk (zNode f) = 0 ∧ 0 ≤ (-1) ^ (zTab f % 2) * Z (env ω) (vec (zRep (zCl f) 0)) (vec b) ∧
  ∀ m < 128, In (zRange (zNode f) m) (ω (bond (zAt (zRep (zCl f) 0) b m)))
@[fun_prop] theorem meas_inside : Measurable (Inside f b) :=
  .and (by bm) (.and (.le' (by bm) (by bm)) (.forall fun m => .imp (by bm) ((measurable_of_finite fun j : Label => In _ j).comp (by bm))))
instance : DecidablePred (Inside f b) := Classical.decPred _

variable [Law] [T : Fact Apr.Tree.Facts] {H : Ω → ℝ} (hH : BM H)
include hH
theorem pick [N : Fact Apr.Num.Facts] (h0 : ∀ ω, 0 ≤ H ω) (hm : zMass c o ≠ 0) (L : ℕ → Draw → ℕ)
    (h : ∀ f, zTab f < zTabs → zCl f = c → zOp f = o → Pays (L f) (zCell f) (∫ ω, if Inside f b ω then H ω else 0 ∂Pr)) :
    let f := zStart (2 * (c * zO + o)); let g := zStart (2 * (c * zO + o) + 2)
    Maj (fun d => let r := zCum f + randint d 0 4294967296; if r < zCum g then L (zSeek r f (g - f)) (part d 0) else 0) (∫ ω, H ω ∂Pr) := by
  intro f g
  --> f g : ℕ
  --> ⊢ Maj (fun d => let r := zCum f + randint d 0 4294967296; if r < zCum g then L (zSeek r f (g - f)) (part d 0) else 0) (∫ (ω : Ω), H ω ∂Pr)
  obtain ⟨-, hc, ho⟩ := (ite_ne_right_iff.1 hm).1
  --> hc : c < zC;  ho : o < zO
  have K : c * zO + o < zC * zO := by nlinarith
  have A {l} (hl : l < g - f) : zTab (f + l) < zTabs ∧ zCl (f + l) = c ∧ zOp (f + l) = o := by
    have e : zTab (f + l) / 2 = _ := cell_mem K hl
    --> e : zTab (f + l) / 2 = c * zO + o
    rw [zCl, zOp, e, Nat.div_mod_unique (by omega), zTabs]; /-> ⊢ zTab (f + l) < zC * zO * 2 ∧ o + zO * c = c * zO + o ∧ o < zO -/ lia
  choose! x x0 M P using fun l (hl : l < g - f) => h _ (A hl).1 (A hl).2.1 (A hl).2.2
  --> x : ℕ → ℝ;  x0 : ∀ l < g - f, x l ≥ 0;  M : ∀ l < g - f, Maj (L (f + l)) (x l)
  --> P : ∀ l < g - f, ∫ (ω : Ω), if Inside (f + l) b ω then H ω else 0 ∂Pr ≤ zCell (f + l) * x l
  have E : zCum g = zCum f + ∑ i ∈ range (g - f), zW (f + i) := by rw [← cum_add]; congr 1; simp only [f, g, start_succ]; /-> ⊢ zStart (2 * (c * zO + o)) + zSize (zTree (2 * (c * zO + o))) + zSize (zTree (2 * (c * zO + o) + 1)) = zStart (2 * (c * zO + o)) + (zStart (2 * (c * zO + o)) + zSize (zTree (2 * (c * zO + o))) + zSize (zTree (2 * (c * zO + o) + 1)) - zStart (2 * (c * zO + o))) -/ omega
  have W : ∑ i ∈ range (g - f), zW (f + i) ≤ 4294967296 := le_of_add_le_add_left (E.ge.trans (N.1.1 _ K))
  refine (Maj.bind (L := fun r d => if zCum f + r < zCum g then L (zSeek (zCum f + r) f (g - f)) d else 0) _ x (by decide) W
    (fun i hi r p q => ?_) fun r _ h d => if_neg (by omega)).mono ?_
  --> i : ℕ;  hi : i < g - f;  r : ℕ;  p : ∑ j ∈ range i, zW (f + j) ≤ r
  --> q : r < ∑ j ∈ range (i + 1), zW (f + j)
  --> ⊢ Maj (fun d => if zCum f + r < zCum g then L (zSeek (zCum f + r) f (g - f)) d else 0) (x i)
  · have := sum_le_sum_of_subset (f := fun i => zW (f + i)) (range_mono (show i + 1 ≤ _ from hi))
    --> this : ∑ x ∈ range (i + 1), zW (f + x) ≤ ∑ x ∈ range (g - f), zW (f + x)
    rw [seek_eq (k := f + i) (by rw [add_assoc, cum_add, cum_add]; omega) (by omega)]; /-> ⊢ Maj (fun d => if zCum f + r < zCum g then L (f + i) d else 0) (x i) -/ simpa only [if_pos (show zCum f + r < zCum g by omega)] using M i hi
  --> ⊢ ∫ (ω : Ω), H ω ∂Pr ≤ ∑ i ∈ range (g - f), ↑(zW (f + i)) / ↑4294967296 * x i
  trans ∫ ω, ∑ i ∈ range (g - f), if Inside (f + i) b ω then H ω else 0 ∂Pr
  --> ⊢ ∫ (ω : Ω), H ω ∂Pr ≤ ∫ (ω : Ω), ∑ i ∈ range (g - f), if Inside (f + i) b ω then H ω else 0 ∂Pr
  · refine integral_mono (by bm) (by bm) fun ω => ?_
    --> ω : Ω  ⊢ H ω ≤ ∑ i ∈ range (g - f), if Inside (f + i) b ω then H ω else 0
    obtain ⟨s, p, q⟩ : ∃ s < 2, 0 ≤ (-1) ^ s * Z (env ω) (vec (zRep c 0)) (vec b) := by simp [Nat.exists_lt_succ_right, -Order.lt_two_iff, le_total]
    obtain ⟨l, hl, rfl, u, v⟩ := cover K p fun m => ω (bond (zAt (zRep c 0) b m))
    --> l : ℕ;  hl : l < zStart (2 * (c * zO + o) + 2) - zStart (2 * (c * zO + o))
    --> p : zTab (zStart (2 * (c * zO + o)) + l) % 2 < 2
    --> q : 0 ≤ (-1) ^ (zTab (zStart (2 * (c * zO + o)) + l) % 2) * Z (env ω) (vec (zRep c 0)) (vec b)
    --> u : zDk (zNode (zStart (2 * (c * zO + o)) + l)) = 0
    --> v : ∀ m < 128, In (zRange (zNode (zStart (2 * (c * zO + o)) + l)) m) ↑(ω (bond (zAt (zRep c 0) b m)))
    refine le_trans (if_pos ⟨u, ?_⟩).ge (single_le_sum (f := fun i => if Inside (f + i) b ω then H ω else 0) (fun _ _ => by positivity [h0 ω]) (mem_range.2 hl))
    --> ⊢ 0 ≤ (-1) ^ (zTab (f + l) % 2) * Z (env ω) (vec (zRep (zCl (f + l)) 0)) (vec b) ∧ ∀ m < 128, In (zRange (zNode (f + l)) m) ↑(ω (bond (zAt (zRep (zCl (f + l)) 0) b m)))
    rw [(A hl).2.1]; /-> ⊢ 0 ≤ (-1) ^ (zTab (f + l) % 2) * Z (env ω) (vec (zRep c 0)) (vec b) ∧ ∀ m < 128, In (zRange (zNode (f + l)) m) ↑(ω (bond (zAt (zRep c 0) b m))) -/ exact ⟨q, v⟩
  --> ⊢ ∫ (ω : Ω), ∑ i ∈ range (g - f), if Inside (f + i) b ω then H ω else 0 ∂Pr ≤ …
  lin_int; refine sum_le_sum fun i hi => ?_
  --> i : ℕ;  hi : i ∈ range (g - f)
  --> ⊢ ∫ (a : Ω), if Inside (f + i) b a then H a else 0 ∂Pr ≤ ↑(zW (f + i)) / ↑4294967296 * x i
  have W := (single_le_sum (f := fun i => zW (f + i)) (by simp) hi).trans W
  --> W : zW (f + i) ≤ 4294967296
  rw [mem_range] at hi; have := x0 i hi
  --> hi : i < g - f;  this : x i ≥ 0
  by_cases e : zDk (zNode (f + i)) = 0; swap; simp [Inside, e]; /-> e : ¬zDk (zNode (f + i)) = 0  ⊢ 0 ≤ ↑(zW (f + i)) / 4294967296 * x i -/ positivity
  --> e : zDk (zNode (f + i)) = 0
  grw [P i hi]; gcongr; have := le_ceil (4294967296 * zCell (f + i)) 8589934592
  --> this : min (4294967296 * zCell (f + i)) ↑8589934592 ≤ ↑(zCeil (4294967296 * zCell (f + i)) 8589934592)
  --> ⊢ zCell (f + i) ≤ ↑(zW (f + i)) / ↑4294967296
  simp [zW, e, A hi, hm] at W ⊢; rify at W this; /-> this : min (4294967296 * zCell (f + i)) 8589934592 ≤ ↑(zCeil (4294967296 * zCell (f + i)) 8589934592);  W : ↑(zCeil (4294967296 * zCell (f + i)) 8589934592) ≤ 4294967296  ⊢ zCell (f + i) ≤ ↑(zCeil (4294967296 * zCell (f + i)) 8589934592) / 4294967296 -/ rcases min_le_iff.1 this with h | h <;> linarith

variable [Exact] [A : Fact Apr.Atom.Facts] [F : Fact Apr.Box.Facts] [Lat.Kernel]
omit hH in
theorem like (hf : zTab f < zTabs) (ha : Ok a) (hb : Ok b) (ea : zRep (zCl f) 0 = a) (er : zRep (zCl f) 1 = r) (ec : zRep (zCl f) 2 = c) (h : zLike a r c b = 1) :
    Geo a r c b ∧ ∀ m < zBlock (zTree (zTab f)) % 8192, zLive a r m (zAt a r m) = 1 → zLive a b m (zAt a b m) = 1 := by
  have B := T.1.2.2.1 (zCl f) (Nat.div_lt_of_lt_mul (by unfold zTabs at hf; lia)); have C := T.1.2.2.2.1 _ hf
  --> B : zOk (zRep (zCl f) 1) = 1 ∧ (zRep (zCl f) 2 ≠ 3 ∨ zLen (zRep (zCl f) 0) (zRep (zCl f) 1) < 23)
  --> C : zRep (zTab f / 2 / zO) 2 = 3 ∨ ∀ m < zBlock (zTree (zTab f)) % 8192, ∀ t < 4, zApart (zTab f / 2 / zO) (m / 2) t = 1
  by_cases e : c = 3 <;> simp [zLike, zApart, ← zCl.eq_1, ea, er, ec, e] at h B C
  --> e : c = 3;  h : r = b;  B : zOk r = 1 ∧ zLen a r < 23;  C : True
  · subst h; /-> hb : Ok r  ⊢ Geo a r c r ∧ ∀ m < zBlock (zTree (zTab f)) % 8192, zLive a r m (zAt a r m) = 1 → zLive a r m (zAt a r m) = 1 -/ exact ⟨⟨ha, hb, fun _ => ⟨rfl, B.2⟩, .inl rfl⟩, fun _ _ => id⟩
  --> e : ¬c = 3;  h : r % 4 = b % 4 ∧ zCo a c + 8 ≤ zCo r c ∧ zCo r c ≤ zCo b c;  B : zOk r = 1
  --> C : ∀ m < zBlock (zTree (zTab f)) % 8192, ∀ t < 4, zCo a c + 2 * lDist (zCo (zPt t (m / 2)) c) 8 < zCo r c
  refine ⟨⟨ha, hb, (e · |>.elim), .inr h⟩, fun m hm k => ?_⟩
  --> m : ℕ;  hm : m < zBlock (zTree (zTab f)) % 8192;  k : zLive a r m (zAt a r m) = 1
  have i : m / 2 < 4096 := by omega
  obtain ⟨-, p, q⟩ := (ha.side hb m).pos i
  --> p : zPos (zSide a b m) (m / 2) % 4 = zPt (zSide a b m % 4) (m / 2) % 4
  --> q : ∀ (c : ℕ), zCo (zPos (zSide a b m) (m / 2)) c = zCo (zSide a b m) c + zCo (zPt (zSide a b m % 4) (m / 2)) c - 8
  simp [zLive, zAt, p, ((ha.side (ok_of B) m).pos i).2.1, show zSide a r m % 4 = zSide a b m % 4 by unfold zSide; split <;> omega] at k ⊢
  --> k : zPt (zSide a b m % 4) (m / 2) % 4 < 3 ∧ m ≤ 2 * zRank (zSide r a m) (zPos (zSide a r m) (m / 2))
  --> ⊢ zPt (zSide a b m % 4) (m / 2) % 4 < 3 ∧ m ≤ 2 * zRank (zSide b a m) (zPos (zSide a b m) (m / 2))
  refine ⟨k.1, not_lt.1 fun n => ?_⟩
  --> n : 2 * zRank (zSide b a m) (zPos (zSide a b m) (m / 2)) < m  ⊢ False
  have j : zRank (zSide b a m) (zPos (zSide a b m) (m / 2)) < 4096 := by omega
  have u := ((hb.side ha m).pos j).2.2 c; rw [pos_rank j, q] at u
  --> u : zCo (zSide a b m) c + zCo (zPt (zSide a b m % 4) (m / 2)) c - 8 = zCo (zSide b a m) c + zCo (zPt (zSide b a m % 4) (zRank (zSide b a m) (zPos (zSide a b m) (m / 2)))) c - 8
  have v := C m hm (zSide a b m % 4) (by omega); have w := C _ (n.trans hm) (zSide b a m % 4) (by omega); simp at w
  --> v : zCo a c + 2 * lDist (zCo (zPt (zSide a b m % 4) (m / 2)) c) 8 < zCo r c
  --> w : zCo a c + 2 * lDist (zCo (zPt (zSide b a m % 4) (zRank (zSide b a m) (zPos (zSide a b m) (m / 2)))) c) 8 < zCo r c
  have := ha.2 c; clear * - u v w h this; unfold zSide lDist at *; split_ifs at * <;> omega

theorem cell (hf : zTab f < zTabs) (ha : Ok a) (hb : Ok b) (ea : zRep (zCl f) 0 = a) (er : zRep (zCl f) 1 = r) (ec : zRep (zCl f) 2 = c) (hl : zLike a r c b = 1)
    (hn : zBlock (zTree (zTab f)) % 8192 = n) (k raw) {w : ℕ → ℕ} {φ} (R : ℕ → Draw → ℕ)
    (hw : ∀ m, w m = if zLive a r m (zAt a r m) = 1 then 64 * ab a r c (zAmp f 0) (zAmp f 1) (zTab f % 2) k raw m + zRange (zNode f) m else 0)
    (hφ : φ = zPhi f (∑ i ∈ range 2, con a r c (zAmp f 0) (zAmp f 1) (zTab f % 2) k raw i)) (hz : zCell f = φ (∑ m ∈ range n, zShift (w m)))
    (hu : ∀ ω, H ω ≤ zU (zCl f) (zOp f) |Z (env ω) (vec a) (vec b)|) (cap : ∀ u d, R u d ≤ 2 ^ 32) (hR : ∀ u, (R u).FactorsThrough marks)
    (h : ∀ d ω, let W k := if zIdx a b k < n then w (zIdx a b k) else 0
      0 ≤ (-1) ^ (zTab f % 2) * Z (env ω) (vec a) (vec b) → Good (fun k => zAtom (W k) (marks d k)) (marks d) ω → (∀ k, In (W k) (ω (bond k)) ∧ (W k ≠ 0 → Key k)) →
      ∃ g base, (∀ u, R u d = chain g (φ (∑ m ∈ range n, zY (w m / 64) (zFit (w m) (if w m = 0 then 0 else zDraw (w m) (marks d (zAt a b m)))))) base u) ∧ ∀ lv, H ω ≤ g lv) :
    Pays (fun d => R (randint d 0 4294967296) (part d 0)) (zCell f) (∫ ω, if Inside f b ω then H ω else 0 ∂Pr) := by
  extract_lets W at h
  --> W : ℕ → ℕ;  h : ∀ (d : Draw) (ω : Ω), …
  obtain ⟨G, L⟩ := like hf ha hb ea er ec hl
  --> G : Geo a r c b
  --> L : ∀ m < zBlock (zTree (zTab f)) % 8192, zLive a r m (zAt a r m) = 1 → zLive a b m (zAt a b m) = 1
  let S := {m ∈ range n | zLive a r m (zAt a r m) = 1}
  have hS (m) (h : m ∈ S) : m < 8192 ∧ zLive a b m (zAt a b m) = 1 := by simp [S] at h; /-> h : m < n ∧ zLive a r m (zAt a r m) = 1 -/ exact ⟨by omega, L m (by omega) h.2⟩
  have K (m) (h : m ∈ S) := ha.live hb (hS m h).1 (hS m h).2
  --> K : ∀ m ∈ S, Key (zAt a b m) ∧ zIdx a b (zAt a b m) = m
  have KS := forall_mem_image.2 fun m h => (K m h).1
  --> KS : ∀ y ∈ image (zAt a b) S, Key y
  have Z0 (k) (h : W k ≠ 0) : k ∈ S.image (zAt a b) := by
    simp only [W, hw, ite_ne_right_iff] at h; /-> h : zIdx a b k < n ∧ zLive a r (zIdx a b k) (zAt a r (zIdx a b k)) = 1 ∧ 64 * ab a r c (zAmp f 0) (zAmp f 1) (zTab f % 2) k✝ raw (zIdx a b k) + zRange (zNode f) (zIdx a b k) ≠ 0 -/ exact mem_image.2 ⟨zIdx a b k, by simp [S, h], at_idx (by omega)⟩
  have Sum (g : ℕ → ℕ → ℕ) (h : ∀ k, g 0 k = 0) : ∑ m ∈ range n, g (w m) (zAt a b m) = ∑ k ∈ S.image (zAt a b), g (W k) k := by
    rw [sum_image fun m h l k e => by rw [← (K m h).2, e, (K l k).2], sum_filter]
    --> ⊢ ∑ m ∈ range n, g (w m) (zAt a b m) = ∑ a_1 ∈ range n, if zLive a r a_1 (zAt a r a_1) = 1 then g (W (zAt a b a_1)) (zAt a b a_1) else 0
    refine sum_congr rfl fun m hm => ?_; split <;> rename_i e
    --> m : ℕ;  hm : m ∈ range n;  e : zLive a r m (zAt a r m) = 1
    --> ⊢ g (w m) (zAt a b m) = g (W (zAt a b m)) (zAt a b m)
    exacts [by simp [W, (K m (mem_filter.2 ⟨hm, e⟩)).2, mem_range.1 hm], by simp [hw, e, h]]
  have I {ω} (h : Inside f b ω) (k) : In (W k) (ω (bond k)) := by
    simp only [W, hw]; split_ifs with p <;> try apply in_zero
    --> p : zIdx a b k < n;  h✝ : zLive a r (zIdx a b k) (zAt a r (zIdx a b k)) = 1
    --> ⊢ In (64 * ab a r c (zAmp f 0) (zAmp f 1) (zTab f % 2) k✝ raw (zIdx a b k) + zRange (zNode f) (zIdx a b k)) ↑(ω (bond k))
    have h := h.2.2 (zIdx a b k); rw [ea, at_idx (by omega)] at h; have := in_zero (ω (bond k)); clear * - h this; unfold In zRange at *; split_ifs at * <;> omega
  have amp (i) : 0 < zAmp f i ∧ zAmp f i < 2 ^ 21 := by unfold zAmp; /-> ⊢ 0 < zAmps (zData (zNode f) / zPow i % 64) % 1048576 + 1 ∧ zAmps (zData (zNode f) / zPow i % 64) % 1048576 + 1 < 2 ^ 21 -/ omega
  have lam : 0 < zLam (zAmp f 0) (zAmp f 1) := by unfold zLam; /-> ⊢ 0 < ↑(zAmp f 0 * zAmp f 1) / 4194304 -/ positivity [(amp 0).1, (amp 1).1]
  have P (y) : 0 < φ y := by
    simp only [hφ, zPhi, zU, zLg]; /-> ⊢ 0 < (↑(zP (zOp f)) / zLam (zAmp f 0) (zAmp f 1)) ^ zP (zOp f) / Real.exp (Real.log 2 * ((↑(zMass (zCl f) (zOp f)) - 4096) / 16)) * Real.exp (∑ i ∈ range 2, con a r c (zAmp f 0) (zAmp f 1) (zTab f % 2) k raw i - ↑y / 32768 - ↑(zP (zOp f))) -/ rcases zP (zOp f) with _ | p <;> positivity
  have E (y : ℕ) : Real.exp (y / 2 ^ 15) = φ 0 / φ y := by rw [eq_div_iff (P y).ne', hφ]; simp only [zPhi]; rw [mul_left_comm, ← Real.exp_add]; /-> ⊢ zU (zCl f) (zOp f) (↑(zP (zOp f)) / zLam (zAmp f 0) (zAmp f 1)) * Real.exp (↑y / 2 ^ 15 + (∑ i ∈ range 2, con a r c (zAmp f 0) (zAmp f 1) (zTab f % 2) k raw i - ↑y / 32768 - ↑(zP (zOp f)))) = zU (zCl f) (zOp f) (↑(zP (zOp f)) / zLam (zAmp f 0) (zAmp f 1)) * Real.exp (∑ i ∈ range 2, con a r c (zAmp f 0) (zAmp f 1) (zTab f % 2) k raw i - ↑0 / 32768 - ↑(zP (zOp f))) -/ ring_nf
  choose R' hR' using fun u => Function.factorsThrough_iff _ |>.1 (hR u)
  --> R' : ℕ → (ℕ → ℕ) → ℕ;  hR' : ∀ (u : ℕ), R u = R' u ∘ marks
  have M (u) : Measurable (R u) := hR' u ▸ meas_marks _
  have B (u) : BM fun d => R u d := ⟨by fun_prop, (2 ^ 32 : ℕ), fun d => by grw [Nat.abs_cast, cap]⟩
  generalize hN : 4294967296 = N
  --> N : ℕ;  hN : 4294967296 = N
  --> ⊢ Pays (fun d => R (randint d 0 N) (part d 0)) (zCell f) (∫ (ω : Ω), if Inside f b ω then H ω else 0 ∂Pr)
  refine ⟨_, ?_, Maj.bind (k := N) (fun _ => 1) (fun u => (∫ d, (R u d : ℝ) ∂law) / 2 ^ 32) (by omega) (by simp) (fun i _ u p q => ?_) (by simp; omega), ?_⟩
  --> ⊢ ∑ i ∈ range N, ↑1 / ↑N * ((∫ (d : Draw), ↑(R i d) ∂law) / 2 ^ 32) ≥ 0
  · positivity
  --> i : ℕ;  x✝ : i < N;  u : ℕ;  p : ∑ j ∈ range i, 1 ≤ u;  q : u < ∑ j ∈ range (i + 1), 1
  --> ⊢ Maj (R u) ((∫ (d : Draw), ↑(R i d) ∂law) / 2 ^ 32)
  · obtain rfl : i = u := by simp at p q; /-> p : i ≤ u;  q : u ≤ i -/ omega
    --> ⊢ Maj (R i) ((∫ (d : Draw), ↑(R i d) ∂law) / 2 ^ 32)
    exact ⟨M i, cap i, by linarith⟩
  --> ⊢ ∫ (ω : Ω), if Inside f b ω then H ω else 0 ∂Pr ≤ zCell f * ∑ i ∈ range N, ↑1 / ↑N * ((∫ (d : Draw), ↑(R i d) ∂law) / 2 ^ 32)
  classical
  have D := dom A.1 T.1.2.2.2.2.2.1 W _ KS (fun k => not_imp_comm.1 (Z0 k)) (F := fun ω => if Inside f b ω then H ω else 0) (by bm)
    (fun r => φ 0 * if ∃ d, marks d = r then (∑ u ∈ range N, (R' u r : ℝ)) / 2 ^ 64 else 1) (fun r => by positivity [P 0])
    (fun ω h k _ => I (ite_ne_right_iff.1 h.ne').1 k) fun ω p x g => by
      --> ω : Ω;  p : 0 < if Inside f b ω then H ω else 0;  x : ℕ → ℕ
      --> g : Good (fun n => zAtom (W n) (x n)) x ω
      --> ⊢ (if Inside f b ω then H ω else 0) * Real.exp (↑(∑ n ∈ image (zAt a b) S, zY (W n / 64) (zFit (W n) (zAtom (W n) (x n)))) / 2 ^ 15) ≤ φ 0 * if ∃ d, marks d = x then (∑ u ∈ range N, ↑(R' u x)) / 2 ^ 64 else 1
      have i := (ite_ne_right_iff.1 p.ne').1; simp only [if_pos i, E] at p ⊢
      --> i : Inside f b ω;  p : 0 < H ω  ⊢ H ω * (φ 0 / φ …) ≤ …
      generalize hy : ∑ k ∈ _, zY _ _ = y
      --> y : ℕ;  hy : ∑ k ∈ image (zAt a b) S, zY (W k / 64) (zFit (W k) (zAtom (W k) (x k))) = y
      --> ⊢ H ω * (φ 0 / φ y) ≤ φ 0 * if ∃ d, marks d = x then (∑ u ∈ range N, ↑(R' u x)) / 2 ^ 64 else 1
      have Q : H ω ≤ φ y := by
        have := G.both (s := zTab f % 2) (k := k) (raw := raw) (amp 0).2 (amp 1).2 hS ω _ fun m h => ((I i _).fit (g _ (K m h).1).1).1
        --> this : (-1) ^ (zTab f % 2) * Z (env ω) (vec a) (vec b) * zLam (zAmp f 0) (zAmp f 1) ≤ ∑ i ∈ range 2, con a r c (zAmp f 0) (zAmp f 1) (zTab f % 2) k raw i - ↑(∑ m ∈ S, zY (ab a r c (zAmp f 0) (zAmp f 1) (zTab f % 2) k raw m) (zFit (W (zAt a b m)) ((fun n => zAtom (W n) (x n)) (zAt a b m)))) / 32768
        rw [show ∑ m ∈ S, zY _ _ = y from ?_] at this
        --> this : … ≤ … - ↑y / 32768
        · have X := i.2.1; rw [ea] at X
          --> X : 0 ≤ (-1) ^ (zTab f % 2) * Z (env ω) (vec a) (vec b)
          simp only [hφ, zPhi]; grw [hu]; simp only [zU, zLg]; grw [← this, div_mul_eq_mul_div, ← chernoff X lam, ← abs_of_nonneg X]; /-> ⊢ |Z (env ω) (vec a) (vec b)| ^ zP (zOp f) / Real.exp (Real.log 2 * ((↑(zMass (zCl f) (zOp f)) - 4096) / 16)) ≤ |(-1) ^ (zTab f % 2) * Z (env ω) (vec a) (vec b)| ^ zP (zOp f) / Real.exp (Real.log 2 * ((↑(zMass (zCl f) (zOp f)) - 4096) / 16)) -/ simp
        --> ⊢ ∑ m ∈ S, zY (ab a r c (zAmp f 0) (zAmp f 1) (zTab f % 2) k raw m) (zFit (W (zAt a b m)) ((fun n => zAtom (W n) (x n)) (zAt a b m))) = y
        rw [← hy, sum_image fun m h l k e => by rw [← (K m h).2, e, (K l k).2]]; refine sum_congr rfl fun m h => congrArg (zY · _) ?_
        --> m : ℕ;  h : m ∈ S  ⊢ ab a r c (zAmp f 0) (zAmp f 1) (zTab f % 2) k raw m = W (zAt a b m) / 64
        have := (K m h).2; simp [S] at h; /-> this : zIdx a b (zAt a b m) = m;  h : m < n ∧ zLive a r m (zAt a r m) = 1 -/ simp [W, this, h, hw, zRange, Nat.mul_add_div]
      rw [← div_le_one (P y)] at Q; rw [mul_div_left_comm]; gcongr; /-> Q : H ω / φ y ≤ 1  ⊢ 0 ≤ φ 0 -/ exact (P 0).le
      --> Q : H ω / φ y ≤ 1  ⊢ H ω / φ y ≤ if ∃ d, marks d = x then (∑ u ∈ range N, ↑(R' u x)) / 2 ^ 64 else 1
      split_ifs with e; swap; /-> e : ¬∃ d, marks d = x  ⊢ H ω / φ y ≤ 1 -/ exact Q
      --> e : ∃ d, marks d = x  ⊢ H ω / φ y ≤ (∑ u ∈ range N, ↑(R' u x)) / 2 ^ 64
      obtain ⟨d, rfl⟩ := e
      --> d : Draw;  g : Good (fun n => zAtom (W n) (marks d n)) (marks d) ω
      --> hy : ∑ k ∈ image (zAt a b) S, zY (W k / 64) (zFit (W k) (zAtom (W k) (marks d k))) = y
      --> ⊢ H ω / φ y ≤ (∑ u ∈ range N, ↑(R' u (marks d))) / 2 ^ 64
      obtain ⟨g, base, e, h⟩ := h d ω (ea ▸ i.2.1) g fun k => ⟨I i k, fun h => KS _ (Z0 k h)⟩
      --> g : ℕ → ℝ;  base : ℕ
      --> e : ∀ (u : ℕ), R u d = chain g (φ (∑ m ∈ range n, zY (w m / 64) (zFit (w m) (if w m = 0 then 0 else zDraw (w m) (marks d (zAt a b m)))))) base u
      --> h : ∀ (lv : ℕ), H ω ≤ g lv
      rw [show ∑ m ∈ range n, zY _ _ = y from ?_] at e
      --> e : ∀ (u : ℕ), R u d = chain g (φ y) base u
      · have := le_chain hN.symm (P y) (div_pos p (P y)) Q (f := g) (by simpa [(P y).ne']) base
        --> this : 2 ^ 64 * (H ω / φ y) ≤ ∑ u ∈ range N, ↑(chain g (φ y) base u)
        simp only [← e, hR', Function.comp] at this; /-> this : 2 ^ 64 * (H ω / φ y) ≤ ∑ x ∈ range N, ↑(R' x (marks d)) -/ linarith
      --> ⊢ ∑ m ∈ range n, zY (w m / 64) (zFit (w m) (if w m = 0 then 0 else zDraw (w m) (marks d (zAt a b m)))) = y
      rw [← hy, ← Sum (fun w k => zY (w / 64) (zFit w (zAtom w (marks d k)))) (by simp [zY, zY1])]
      --> ⊢ … = ∑ m ∈ range n, zY (w m / 64) (zFit (w m) (zAtom (w m) (marks d (zAt a b m))))
      congr; ext m; /-> m : ℕ  ⊢ zY (w m / 64) (zFit (w m) (if w m = 0 then 0 else zDraw (w m) (marks d (zAt a b m)))) = zY (w m / 64) (zFit (w m) (zAtom (w m) (marks d (zAt a b m)))) -/ split <;> rename_i e <;> simp [e, draw_eq, zY, zY1]
  --> D : (∫ (ω : Ω), if Inside f b ω then H ω else 0 ∂Pr) * Real.exp (↑(∑ n ∈ image (zAt a b) S, zShift (W n)) / 2 ^ 15) ≤ ∫ (d : Draw), φ 0 * if ∃ d_1, marks d_1 = marks d then (∑ u ∈ range N, ↑(R' u (marks d))) / 2 ^ 64 else 1 ∂law
  rw [← Sum (fun w _ => zShift w) fun _ => T.1.2.2.2.2.2.1, E, ← hz, mul_div_left_comm] at D
  --> D : φ 0 * (… / zCell f) ≤ …
  simp only [exists_apply_eq_apply, if_true, show ∀ u d, R' u (marks d) = R u d by simp [hR']] at D; lin_int at D
  --> D : … ≤ φ 0 * ((∑ i ∈ range N, ∫ (a : Draw), ↑(R i a) ∂law) / 2 ^ 64)
  rw [mul_le_mul_iff_right₀ (P 0), div_le_iff₀ (hz ▸ P _)] at D
  --> D : ∫ (ω : Ω), if Inside f b ω then H ω else 0 ∂Pr ≤ … / 2 ^ 64 * zCell f
  rw [← mul_sum, ← sum_div, show (N : ℝ) = 4294967296 from mod_cast hN.symm]; push_cast; /-> ⊢ … ≤ zCell f * (1 / 4294967296 * ((∑ i ∈ range N, ∫ (d : Draw), ↑(R i d) ∂law) / 2 ^ 32)) -/ linarith
end Apr
end Mag
end
end

section -- Apr.Spec
/-! Moments of lines, and an estimator for their weighted geometric mean. -/
noncomputable section
namespace Mag.Apr
open MeasureTheory Numerics Finset

def Has (a b o : ℕ) : Prop := (∀ c < 3, zCo a c < 2 ^ 18 ∧ zCo b c < 2 ^ 18) ∧ zMass (zKind a b) o ≠ 0
def size (a b o : ℕ) (ω : Ω) : ℝ := zU (zKind a b) o |Z (env ω) (vec a) (vec b)|
def acc (f : ℕ → ℕ) (d : Chance.Draw) : ℕ := zAcc d (f 0) (f 1) (f 2) (f 3) (f 4) (f 5) (f 6) (f 7) (f 8) (f 9) (f 10) (f 11) (f 12) (f 13) (f 14) (f 15)
  (f 16) (f 17) (f 18) (f 19) (f 20) (f 21) (f 22) (f 23) (f 24) (f 25) (f 26) (f 27) (f 28) (f 29) (f 30) (f 31)
  (f 32) (f 33) (f 34) (f 35) (f 36) (f 37) (f 38) (f 39) (f 40) (f 41) (f 42) (f 43) (f 44) (f 45) (f 46) (f 47)

class Spec [Law] : Prop where
  mass {a b o} : Has a b o → ∫ ω, size a b o ω ∂Pr ≤ 1
  /-- Line j has the ends f (3j) and f (3j+1), and f (3j+2) = o + 16 W. Unused lines are 0, 0, 0. -/
  acc (f : ℕ → ℕ) (W : ℕ) : W = ∑ j ∈ range 16, f (3 * j + 2) / 16 → 0 < W →
    (∀ j < 16, f (3 * j + 2) / 16 ≠ 0 → Has (f (3 * j)) (f (3 * j + 1)) (f (3 * j + 2) % 16)) →
    Maj (acc f) (∫ ω, ∏ j ∈ range 16, size (f (3 * j)) (f (3 * j + 1)) (f (3 * j + 2) % 16) ω ^ ((f (3 * j + 2) / 16 : ℕ) / W : ℝ) ∂Pr)
end Apr
end Mag
end
end

section -- Walk.Defs
/-! Estimators and weights. -/
noncomputable section
namespace Mag.Walk
open MeasureTheory Numerics Chance

def tgt (lin c : ℕ) (x : ℝ) : ℝ := if lin = 0 then Real.exp (-(x / wLg c)) else 1 - x / wLg c
/-- F is an upper estimate of x. Mode 0 is closed under independent sums, and the other, stronger, under mixtures. -/
structure Good (lin c : ℕ) (F : Draw → ℝ) (x : ℝ) : Prop where
  meas : Measurable F
  nonneg : 0 ≤ tgt lin c x
  le : ∫⁻ d, .ofReal (tgt 0 c (F d)) ∂law ≤ .ofReal (tgt lin c x)
def res (v : ℕ) : ℝ := v - 2 ^ 58
abbrev Exp (c : ℕ) (V : Draw → ℕ) (x : ℝ) := Good 0 c (fun d => res (V d)) x
/-- What has been accounted for elsewhere, below the path l. -/
class Dues where
  due : ℕ → ℝ
  nonneg (l) : 0 ≤ due l
  one : due 1 = 0
  kid (l j : ℕ) : ∑ i ∈ .range (2 ^ j), due (wKid l (2 ^ j) i) ≤ due l
export Dues (due)
def Est [Dues] (l c : ℕ) (V : Draw → ℕ) (x : ℝ) := if l = 1 then Good 1 c (fun d => res (V d)) (min x (wLg (c - 8))) else Exp c V (x - due l)

def Wt (n : ℕ) (x : ℝ) : Prop := ∃ t, x = wVal (n / 4194304) * t ∧ |t| ≤ 1 ∧ (n % 4194304 < 4194303 → 1 - t ≤ (n % 4194304 : ℕ) / 2 ^ 32)
end Walk
end Mag
end
end

section -- Walk.Log
/-! Arithmetic with logarithms. -/
noncomputable section
namespace Mag.Walk
open Numerics
variable {n m c u v : ℕ} {x y a e : ℝ}

theorem lg_eq (n) : wLg n = 2 ^ ((n - 32768) / 64 : ℝ) := (Real.rpow_def_of_pos two_pos _).symm
theorem lg_pos (n) : 0 < wLg n := Real.exp_pos _
theorem lg_nonneg : 0 ≤ wLg n := (lg_pos n).le
@[gcongr] theorem lg_mono (h : n ≤ m) : wLg n ≤ wLg m := by unfold wLg; /-> ⊢ Real.exp (Real.log 2 * ((↑n - 32768) / 64)) ≤ Real.exp (Real.log 2 * ((↑m - 32768) / 64)) -/ gcongr
theorem lg_shift (n m) : wLg (n + m) = wLg n * wLg (32768 + m) := by simp only [wLg, ← Real.exp_add]; push_cast; /-> ⊢ Real.exp (Real.log 2 * ((↑n + ↑m - 32768) / 64)) = Real.exp (Real.log 2 * ((↑n - 32768) / 64) + Real.log 2 * ((32768 + ↑m - 32768) / 64)) -/ ring_nf
theorem lg_two (k : ℕ) : wLg (32768 + 64 * k) = 2 ^ k := by simp [lg_eq]
@[simp] theorem lg_one : wLg 32768 = 1 := by simpa using lg_two 0
theorem lg_mul_le (h : n + m ≤ u + v) : wLg n * wLg m ≤ wLg u * wLg v := by
  simp only [wLg, ← Real.exp_add, ← mul_add]; gcongr 2; rify at h; /-> h : ↑n + ↑m ≤ ↑u + ↑v  ⊢ (↑n - 32768) / 64 + (↑m - 32768) / 64 ≤ (↑u - 32768) / 64 + (↑v - 32768) / 64 -/ linarith
theorem lg_le (h : n + m ≤ u + 32768) : wLg n * wLg m ≤ wLg u := by simpa using lg_mul_le h
theorem le_lg (h : u + 32768 ≤ n + m) : wLg u ≤ wLg n * wLg m := by simpa using lg_mul_le h
theorem lg_mul (n m) : wLg n * wLg m ≤ wLg (wMul n m) := lg_le (by unfold wMul; /-> ⊢ n + m ≤ n + m - 32768 + 32768 -/ omega)
theorem le_mul (h : x ≤ wLg n) (k : y ≤ wLg m) (hy : 0 ≤ y) : x * y ≤ wLg (wMul n m) := (mul_le_mul h k hy lg_nonneg).trans (lg_mul ..)
theorem le_mul' (h : x ≤ wLg n) (k : y ≤ wLg m) (hx : 0 ≤ x) : x * y ≤ wLg (wMul n m) := by grw [k]; /-> ⊢ x * wLg m ≤ wLg (wMul n m) -/ exact le_mul h le_rfl lg_nonneg
theorem lg_pow (n k) : wLg n ^ k ≤ wLg (32768 + k * n - 32768 * k) := by
  have := Nat.mono_cast (α := ℝ) (le_tsub_add (b := 32768 + k * n) (a := 32768 * k))
  --> this : ↑(32768 + k * n) ≤ ↑(32768 + k * n - 32768 * k + 32768 * k)
  rw [wLg, wLg, ← Real.exp_nat_mul, mul_left_comm]; gcongr 2; push_cast at this; /-> this : 32768 + ↑k * ↑n ≤ ↑(32768 + k * n - 32768 * k) + 32768 * ↑k  ⊢ ↑k * ((↑n - 32768) / 64) ≤ (↑(32768 + k * n - 32768 * k) - 32768) / 64 -/ linarith

theorem val_abs (n) : |wVal n| = 2 ^ (n / 4294967296 - 512 : ℝ) := by simp [wVal, Real.rpow_def_of_pos]
theorem val_eq (n) : wVal n = (-1) ^ (n % 2) * |wVal n| := by simp [wVal]
theorem Wt.one : Wt 9223372036854775808 1 := ⟨1, by norm_num [wVal]⟩
theorem Wt.abs (h : Wt n x) : |x| ≤ |wVal (n / 4194304)| := by obtain ⟨t, rfl, h, -⟩ := h; /-> t : ℝ;  h : |t| ≤ 1  ⊢ |wVal (n / 4194304) * t| ≤ |wVal (n / 4194304)| -/ grw [abs_mul, h, mul_one]
theorem Wt.log (h : Wt n x) : |x| ≤ wLg (wLog n) := by
  grw [h.abs, val_abs, lg_eq]; gcongr ?_ ^ ?_; /-> ⊢ 1 ≤ 2 -/ norm_num
  --> ⊢ ↑(n / 4194304) / 4294967296 - 512 ≤ (↑(wLog n) - 32768) / 64
  have : n / 4194304 ≤ 67108864 * wLog n := by unfold wLog; /-> ⊢ n / 4194304 ≤ 67108864 * (n / 281474976710656 + 1) -/ omega
  grw [this]; push_cast; /-> ⊢ 67108864 * ↑(wLog n) / 4294967296 - 512 ≤ (↑(wLog n) - 32768) / 64 -/ linarith
theorem Wt.mk (hm : m ≤ 4194303) (h : |x| ≤ |wVal n|) (k : m < 4194303 → 1 - x / wVal n ≤ m / 2 ^ 32) : Wt (4194304 * n + m) x := by
  have p : 0 < |wVal n| := by rw [val_abs]; /-> ⊢ 0 < 2 ^ (↑n / 4294967296 - 512) -/ positivity
  rw [Wt, show (4194304 * n + m) / 4194304 = n by omega, show (4194304 * n + m) % 4194304 = m by omega]
  --> ⊢ ∃ t, x = wVal n * t ∧ |t| ≤ 1 ∧ (m < 4194303 → 1 - t ≤ ↑m / 2 ^ 32)
  exact ⟨_, (mul_div_cancel₀ _ (abs_pos.1 p)).symm, by rwa [abs_div, div_le_one p], k⟩
theorem Wt.rough (h : |x| ≤ wLg u) : Wt (wRough u) x := by
  rw [wRough, show 281474976710656 * u = 4194304 * (67108864 * u) by omega]
  --> ⊢ Wt (4194304 * (67108864 * u) + 4194303) x
  exact .mk le_rfl (h.trans_eq (by rw [val_abs, lg_eq]; push_cast; ring_nf)) (by simp)
theorem Wt.mul (h : Wt n x) (k : Wt m y) : Wt (wTimes n m) (x * y) := by
  simp only [wTimes]; split <;> rename_i l
  --> l : n / 4194304 + m / 4194304 < 2199023255552  ⊢ Wt 4194303 (x * y)
  · refine .mk (n := 0) le_rfl ?_ (by simp)
    --> ⊢ |x * y| ≤ |wVal 0|
    grw [abs_mul, h.abs, k.abs]; simp only [val_abs, ← Real.rpow_add two_pos]; gcongr ?_ ^ ?_; norm_num
    --> ⊢ ↑(n / 4194304) / 4294967296 - 512 + (↑(m / 4194304) / 4294967296 - 512) ≤ ↑0 / 4294967296 - 512
    rw [← Nat.cast_lt (α := ℝ)] at l; push_cast at *; /-> l : ↑(n / 4194304) + ↑(m / 4194304) < 2199023255552  ⊢ ↑(n / 4194304) / 4294967296 - 512 + (↑(m / 4194304) / 4294967296 - 512) ≤ 0 / 4294967296 - 512 -/ linarith
  --> l : ¬n / 4194304 + m / 4194304 < 2199023255552
  --> ⊢ Wt (4194304 * (n / 4194304 + m / 4194304 - 2199023255552) + min (n % 4194304 + m % 4194304) 4194303) (x * y)
  obtain ⟨s, rfl, s1, s2⟩ := h; obtain ⟨t, rfl, t1, t2⟩ := k
  --> s : ℝ;  s1 : |s| ≤ 1;  s2 : n % 4194304 < 4194303 → 1 - s ≤ ↑(n % 4194304) / 2 ^ 32;  t : ℝ
  --> t1 : |t| ≤ 1;  t2 : m % 4194304 < 4194303 → 1 - t ≤ ↑(m % 4194304) / 2 ^ 32
  --> ⊢ Wt … (wVal (n / 4194304) * s * (wVal (m / 4194304) * t))
  generalize n / 4194304 = i, m / 4194304 = j, n % 4194304 = a, m % 4194304 = b at *
  --> i j a b : ℕ;  l : ¬i + j < 2199023255552;  s2 : a < 4194303 → 1 - s ≤ ↑a / 2 ^ 32
  --> t2 : b < 4194303 → 1 - t ≤ ↑b / 2 ^ 32
  --> ⊢ Wt (4194304 * (i + j - 2199023255552) + min (a + b) 4194303) (wVal i * s * (wVal j * t))
  have e : wVal (i + j - 2199023255552) = wVal i * wVal j := by
    rw [wVal, show (i + j - 2199023255552) % 2 = (i + j) % 2 by omega, wVal, wVal, mul_mul_mul_comm, ← Real.exp_add]
    --> ⊢ (-1) ^ ((i + j) % 2) * Real.exp (Real.log 2 * (↑(i + j - 2199023255552) / 4294967296 - 512)) = (-1) ^ (i % 2) * (-1) ^ (j % 2) * Real.exp (Real.log 2 * (↑i / 4294967296 - 512) + Real.log 2 * (↑j / 4294967296 - 512))
    simp only [← neg_one_pow_eq_pow_mod_two]; push_cast [not_lt.1 l]; /-> ⊢ (-1) ^ (i + j) * Real.exp (Real.log 2 * ((↑i + ↑j - 2199023255552) / 4294967296 - 512)) = (-1) ^ i * (-1) ^ j * … -/ ring_nf
  rw [mul_mul_mul_comm, ← e]
  --> ⊢ Wt (4194304 * (i + j - 2199023255552) + min (a + b) 4194303) (wVal (i + j - 2199023255552) * (s * t))
  refine .mk (min_le_right ..) (by grw [abs_mul, abs_mul, s1, t1]; simp) fun h => ?_
  --> h : min (a + b) 4194303 < 4194303
  --> ⊢ 1 - wVal (i + j - 2199023255552) * (s * t) / wVal (i + j - 2199023255552) ≤ ↑(min (a + b) 4194303) / 2 ^ 32
  rw [mul_div_cancel_left₀ _ (abs_pos.1 (by rw [val_abs]; positivity)), min_eq_left (by omega)]; push_cast
  --> ⊢ 1 - s * t ≤ (↑a + ↑b) / 2 ^ 32
  linarith [s2 (by omega), t2 (by omega), mul_nonneg (sub_nonneg.2 (le_of_abs_le s1)) (sub_nonneg.2 (le_of_abs_le t1))]
theorem Wt.code (h : |x - a| ≤ e) (hx : |x| ≤ 2 ^ 250) (he : e ≤ 2 ^ 250) : Wt (wCode a e) x := by
  unfold wCode; extract_lets n v
  --> n : ℕ;  v : ℝ
  --> ⊢ Wt (4194304 * n + min (zCeil (4294967296 * (1 - a / v + e / |v|) + 1e-3) 4194304) 4194303) x
  have e0 := (abs_nonneg _).trans h
  --> e0 : 0 ≤ e
  have a1 := abs_le.1 ((abs_abs_sub_abs_le x a).trans h)
  --> a1 : -e ≤ |x| - |a| ∧ |x| - |a| ≤ e
  refine .mk (min_le_right ..) ?_ fun k => ?_
  --> ⊢ |x| ≤ |wVal n|
  · rw [val_abs]; unfold n; grw [← Nat.le_add_right (2 * _)]; push_cast; grw [← Apr.le_ceil, min_def]; split
    --> h✝ : 2147483648 * (Real.log (|a| + e + 1e-30 * |a| + 1e-60) / Real.log 2 + 512) ≤ ↑2199023255552
    --> ⊢ |x| ≤ 2 ^ (2 * (2147483648 * (Real.log (|a| + e + 1e-30 * |a| + 1e-60) / Real.log 2 + 512)) / 4294967296 - 512)
    · rw [show ∀ z : ℝ, 2 * (2147483648 * (z + 512)) / 4294967296 - 512 = z by intro; ring, ← Real.logb,
        Real.rpow_logb two_pos (by simp) (by positivity)]
      --> ⊢ |x| ≤ |a| + e + 1e-30 * |a| + 1e-60
      linarith [abs_nonneg a]
    --> h✝ : ¬2147483648 * (Real.log (|a| + e + 1e-30 * |a| + 1e-60) / Real.log 2 + 512) ≤ ↑2199023255552
    --> ⊢ |x| ≤ 2 ^ (2 * ↑2199023255552 / 4294967296 - 512)
    · grw [hx, ← Real.rpow_natCast]; /-> ⊢ 2 ^ ↑250 ≤ 2 ^ (2 * ↑2199023255552 / 4294967296 - 512) -/ gcongr <;> norm_num
    --> ⊢ 1 ≤ 2
    all_goals norm_num
  --> k : min (zCeil (4294967296 * (1 - a / v + e / |v|) + 1e-3) 4194304) 4194303 < 4194303
  --> ⊢ 1 - x / wVal n ≤ ↑(min (zCeil (4294967296 * (1 - a / v + e / |v|) + 1e-3) 4194304) 4194303) / 2 ^ 32
  · have := Apr.le_ceil (4294967296 * (1 - a / v + e / |v|) + 0.001) 4194304
    --> this : min (4294967296 * (1 - a / v + e / |v|) + 1e-3) ↑4194304 ≤ ↑(zCeil (4294967296 * (1 - a / v + e / |v|) + 1e-3) 4194304)
    replace k := (min_lt_iff.1 k).resolve_right (lt_irrefl _); rw [min_eq_left k.le]
    --> k : zCeil (4294967296 * (1 - a / v + e / |v|) + 1e-3) 4194304 < 4194303
    --> ⊢ 1 - x / wVal n ≤ ↑(zCeil (4294967296 * (1 - a / v + e / |v|) + 1e-3) 4194304) / 2 ^ 32
    have l : |(x - a) / v| ≤ e / |v| := by grw [abs_div, h]
    rw [sub_div, abs_le] at l; rify at k; push_cast at this
    --> this : min … 4194304 ≤ …;  l : -(e / |v|) ≤ x / v - a / v ∧ x / v - a / v ≤ e / |v|
    --> k : ↑(zCeil (4294967296 * (1 - a / v + e / |v|) + 1e-3) 4194304) < 4194303
    rcases min_le_iff.1 this with h | h <;> linarith
theorem Wt.exact (hx : |x| ≤ 2 ^ 250) : Wt (wCode x 0) x := .code (by simp) hx (by positivity)
theorem Wt.int (h : n ≤ 16384) : Wt (wInt 0 n) n := .exact (x := n) (by grw [Nat.abs_cast, h]; /-> ⊢ ↑16384 ≤ 2 ^ 250 -/ norm_num)
theorem lg_div (n m) : wLg n / wLg m ≤ wLg (32768 + n - m) := (div_le_iff₀ (lg_pos _)).2 (le_lg (by omega))
theorem Wt.inv (h : 1 ≤ n) : Wt (wInt 1 n) (1 / n) := by
  simp only [wInt, one_ne_zero, if_false, max_eq_left h]; /-> ⊢ Wt (wCode (1 / ↑n) 0) (1 / ↑n) -/ exact .exact (by grw [abs_div, Nat.abs_cast, ← h]; /-> ⊢ |1| / ↑1 ≤ 2 ^ 250 -/ norm_num)

theorem Wt.ratio (h : Wt n x) (p : 0 < m) (k : u ≤ 2048 ∨ m = u) : Wt (wRatio n u m) (u / m * x) := by
  rw [wRatio]; split; simpa [← ‹m = u›, p.ne']; /-> h✝ : ¬m = u  ⊢ Wt (wTimes (wTimes (wInt 0 u) (wInt 1 m)) n) (↑u / ↑m * x) -/ exact div_eq_mul_one_div (u : ℝ) m ▸ ((int (by omega)).mul (inv p)).mul h

variable [F : Fact Walk.Base.Facts]
theorem le_lin (n) : wLg n ≤ wLin n := by
  by_cases h : n < 36700; /-> h : n < 36700 -/ exact (F.1.1 n h).1
  --> h : ¬n < 36700
  rw [wLin, if_neg h, lg_eq]; push_cast; rw [← Real.rpow_natCast]; /-> ⊢ 2 ^ ((↑n - 32768) / 64) ≤ 2 ^ ↑n -/ gcongr <;> linarith [n.cast_nonneg (α := ℝ)]
theorem lin_le (h : n < 36700) : (wLin n - 2 : ℕ) ≤ wLg n := by
  rcases le_total (wLin n) 2 with k | k <;> simp [k, lg_nonneg, F.1.1 n h]
theorem lg_add (n m) : wLg n + wLg m ≤ wLg (wAdd n m) := by
  wlog h : m ≤ n; /-> this : ∀ [F : Fact Walk.Base.Facts] (n m : ℕ), m ≤ n → wLg n + wLg m ≤ wLg (wAdd n m);  h : ¬m ≤ n -/ simpa only [wAdd, lDist, add_comm, max_comm, min_comm] using this m n (by omega)
  --> h : m ≤ n
  grw [wAdd, lg_shift, ← F.1.2.2.1 _ (by omega), max_eq_left h, mul_one_add, ← lg_mul_le (n := m) (m := 32768)]
  --> ⊢ wLg n + wLg m ≤ wLg n + wLg m * wLg 32768
  exacts [by simp, by unfold lDist; omega, lg_nonneg]
theorem le_add (h : x ≤ wLg n) (k : y ≤ wLg m) : x + y ≤ wLg (wAdd n m) := by grw [h, k, lg_add]
theorem less_le (c u) : wLess c u ≤ 256 := by unfold wLess; split; omega; /-> h✝ : ¬u = 0  ⊢ wDrop (min (c - 8 - u) 480) ≤ 256 -/ exact (F.1.2.1 _ (by omega)).1
theorem lg_less (h0 : u ≠ 0) (hc : 300 ≤ c) (hx : x ≤ wLg (min u (c - 8)) / wLg c) (g : y = wLg (c - wLess c u) / wLg c) (E : e = Real.exp (-wLg (wClip (wLess c u)))) (l : 1 - y - e ≤ x) :
    e + Real.exp (((1 - y) ^ 2 / 4 - x) / y) ≤ 1 - x := by
  rw [wLess, if_neg h0] at g E; generalize J : min _ 480 = j at g E; have ⟨a, b⟩ := F.1.2.1 j (by omega); have p := lg_pos c
  --> j : ℕ;  J : min (c - 8 - u) 480 = j;  g : y = wLg (c - wDrop j) / wLg c
  --> E : e = Real.exp (-wLg (wClip (wDrop j)));  a : wDrop j ≤ 256;  b : wSafe j (wDrop j) ≠ 0
  --> p : 0 < wLg c
  replace g : wLg (32768 - wDrop j) = y := g ▸ eq_div_of_mul_eq p.ne' ((lg_le (by omega)).antisymm (le_lg (by omega)))
  replace hx : x ≤ wLg (32760 - j) := hx.trans ((div_le_iff₀ p).2 (le_lg (by omega)))
  simp [wSafe, g, ← E] at b
  --> b : 0 ≤ wRoom e y (1 - y - e) ∧ 0 ≤ wRoom e y (max (1 - y - e) (wLg (32760 - j)))
  have k (z) (h : 0 ≤ wRoom e y z) : (x - z) * (Real.exp (((1 - y) ^ 2 / 4 - x) / y) / y - 1) ≤ wRoom e y x := by
    grw [wRoom, show (_ - z) / y = ((1 - y) ^ 2 / 4 - x) / y + (x - z) / y by ring, Real.exp_add, ← Real.add_one_le_exp ((x - z) / y)] at h; rw [wRoom]; /-> h : 0 ≤ 1 - z - e - Real.exp (((1 - y) ^ 2 / 4 - x) / y) * ((x - z) / y + 1)  ⊢ (x - z) * (Real.exp (((1 - y) ^ 2 / 4 - x) / y) / y - 1) ≤ 1 - x - e - Real.exp (((1 - y) ^ 2 / 4 - x) / y) -/ linear_combination h
  suffices 0 ≤ wRoom e y x by rw [wRoom] at this; /-> this : 0 ≤ 1 - x - e - Real.exp (((1 - y) ^ 2 / 4 - x) / y) -/ linarith only [this]
  obtain h | h := le_total 0 (Real.exp (((1 - y) ^ 2 / 4 - x) / y) / y - 1)
  --> h : 0 ≤ Real.exp (((1 - y) ^ 2 / 4 - x) / y) / y - 1
  exacts [(mul_nonneg (sub_nonneg.2 l) h).trans (k _ b.1), (mul_nonneg_of_nonpos_of_nonpos (sub_nonpos.2 (le_max_of_le_right hx)) h).trans (k _ b.2)]
theorem lin_pos (n) : 0 < wLin n := Nat.cast_pos.1 ((lg_pos n).trans_le (le_lin n))
theorem Wt.share (h : n < 3969) : Wt (wShare 0 n) (wLin (32704 + n)) :=
  .exact (x := wLin _) (by grw [Nat.abs_cast, (F.1.1 (32704 + n) (by omega)).2, lg_mono (m := 32768 + 64 * 99) (by omega), lg_two]; /-> ⊢ 2 ^ 99 + 2 ≤ 2 ^ 250 -/ norm_num)
theorem Wt.unshare : Wt (wShare 1 n) (1 / wLin (32704 + n)) :=
  .exact (x := 1 / _) (by grw [abs_div, Nat.abs_cast, ← Nat.one_le_cast.2 (lin_pos _)]; /-> ⊢ |1| / 1 ≤ 2 ^ 250 -/ norm_num)

theorem mag_spec (h : 2199023255552 ≤ n) : |wVal n| ≤ wMag n + 1 ∧ wMag n ≤ |wVal n| * (1 + 5 / 2 ^ 32) := by
  have k (h) (hh : h < 2) (i) : 2 ^ (31 + (65536 ^ h * (i % 65536) : ℕ) / 4294967296 : ℝ) ≤ (wExp h (i % 65536) : ℝ) ∧
      wExp h (i % 65536) ≤ 2 ^ (31 + (65536 ^ h * (i % 65536) : ℕ) / 4294967296 : ℝ) * (1 + 1.01 / 2 ^ 31 : ℝ) := by
    have := F.1.2.2.2.1 h hh (i % 65536) (by omega)
    --> this : wClose (2147483648 * Real.exp (Real.log 2 * (↑(65536 ^ h * (i % 65536)) / 4294967296))) (wExp h (i % 65536)) = 1
    simp only [wClose, ite_eq_left_iff, zero_ne_one, imp_false, not_not, ← Real.rpow_def_of_pos two_pos] at this
    --> this : 2147483648 * 2 ^ … ≤ ↑(wExp h (i % 65536)) ∧ ↑(wExp h (i % 65536)) ≤ 2147483648 * 2 ^ (↑(65536 ^ h * (i % 65536)) / 4294967296) + 1.01
    have l := Real.one_le_rpow one_le_two (z := (65536 ^ h * (i % 65536) : ℕ) / 4294967296) (by positivity)
    --> l : 1 ≤ 2 ^ (↑(65536 ^ h * (i % 65536)) / 4294967296)
    rw [Real.rpow_add two_pos, Real.rpow_ofNat]; /-> ⊢ 2 ^ 31 * 2 ^ (↑(65536 ^ h * (i % 65536)) / 4294967296) ≤ ↑(wExp h (i % 65536)) ∧ ↑(wExp h (i % 65536)) ≤ 2 ^ 31 * 2 ^ (↑(65536 ^ h * (i % 65536)) / 4294967296) * (1 + 1.01 / 2 ^ 31) -/ constructor <;> linarith
  have e : |wVal n| = 2 ^ (31 + (65536 ^ 1 * (n / 65536 % 65536) : ℕ) / 4294967296 : ℝ) * 2 ^ (31 + (65536 ^ 0 * (n % 65536) : ℕ) / 4294967296 : ℝ) *
      wPow (n / 4294967296 - 574) / wPow (574 - n / 4294967296) := by
    have : n + 4294967296 * (574 - n / 4294967296) = 65536 * (n / 65536 % 65536) + n % 65536 + 4294967296 * (n / 4294967296 - 574 + 574) := by omega
    apply congrArg (Nat.cast (R := ℝ)) at this
    --> this : ↑(n + 4294967296 * (574 - n / 4294967296)) = ↑(… + …)
    push_cast [wPow, val_abs] at this ⊢
    --> this : ↑n + 4294967296 * ↑(574 - n / 4294967296) = 65536 * ↑(n / 65536 % 65536) + ↑(n % 65536) + 4294967296 * (↑(n / 4294967296 - 574) + 574)
    --> ⊢ 2 ^ (↑n / 4294967296 - 512) = 2 ^ (31 + 65536 * ↑(n / 65536 % 65536) / 4294967296) * 2 ^ (31 + 1 * ↑(n % 65536) / 4294967296) * 2 ^ (n / 4294967296 - 574) / 2 ^ (574 - n / 4294967296)
    simp only [← Real.rpow_natCast, ← Real.rpow_add two_pos, ← Real.rpow_sub two_pos]; congr 1; /-> ⊢ ↑n / 4294967296 - 512 = 31 + … + … + ↑(n / 4294967296 - 574) - ↑(574 - n / 4294967296) -/ linarith
  rw [e, wMag]; constructor
  --> ⊢ 2 ^ (31 + ↑(65536 ^ 1 * (n / 65536 % 65536)) / 4294967296) * 2 ^ (31 + ↑(65536 ^ 0 * (n % 65536)) / 4294967296) * ↑(wPow (n / 4294967296 - 574)) / ↑(wPow (574 - n / 4294967296)) ≤ ↑(wExp 1 (n / 65536 % 65536) * wExp 0 (n % 65536) * wPow (n / 4294967296 - 574) / wPow (574 - n / 4294967296)) + 1
  · grw [(k 1 one_lt_two _).1, (k 0 two_pos _).1, ← Nat.floor_div_eq_div (K := ℝ) _ (wPow _), ← Nat.lt_floor_add_one]; /-> ⊢ ↑(wExp 1 (n / 65536 % 65536)) * ↑(wExp 0 (n % 65536)) * ↑(wPow (n / 4294967296 - 574)) / ↑(wPow (574 - n / 4294967296)) ≤ ↑(… * wPow (n / 4294967296 - 574)) / ↑(wPow (574 - n / 4294967296)) -/ simp
  --> ⊢ ↑(wExp 1 (n / 65536 % 65536) * wExp 0 (n % 65536) * wPow (n / 4294967296 - 574) / wPow (574 - n / 4294967296)) ≤ 2 ^ (31 + ↑(65536 ^ 1 * (n / 65536 % 65536)) / 4294967296) * 2 ^ (31 + ↑(65536 ^ 0 * (n % 65536)) / 4294967296) * ↑(wPow (n / 4294967296 - 574)) / ↑(wPow (574 - n / 4294967296)) * (1 + 5 / 2 ^ 32)
  · grw [Nat.cast_div_le, Nat.cast_mul, Nat.cast_mul, (k 1 one_lt_two _).2, (k 0 two_pos _).2,
      ← show (1 + 1.01 / 2 ^ 31 : ℝ) ^ 2 ≤ 1 + 5 / 2 ^ 32 by norm_num]
    --> ⊢ … * (1 + 1.01 / 2 ^ 31) * (… * (1 + 1.01 / 2 ^ 31)) * ↑(wPow (n / 4294967296 - 574)) / ↑(wPow (574 - n / 4294967296)) ≤ 2 ^ (31 + ↑(65536 ^ 1 * (n / 65536 % 65536)) / 4294967296) * 2 ^ (31 + ↑(65536 ^ 0 * (n % 65536)) / 4294967296) * ↑(wPow (n / 4294967296 - 574)) / ↑(wPow (574 - n / 4294967296)) * (1 + 1.01 / 2 ^ 31) ^ 2
    apply le_of_eq; ring
theorem Wt.up (h : Wt n x) : x ≤ res (wUp n) := by
  unfold wUp; extract_lets v
  --> v : ℕ
  --> ⊢ x ≤ res (if n / 4194304 % 2 = 0 ∨ n % 4194304 = 4194303 then 288230376151711745 + v else 288230376151711745 + (v / 65536 + 1) * (n % 4194304 + 5) / 65536 - v)
  have k : |wVal (n / 4194304)| ≤ v + 1 ∧ v ≤ |wVal (n / 4194304)| * (1 + 5 / 2 ^ 32) := by
    unfold v; split; swap; /-> h✝ : ¬n < 9223372036854775808  ⊢ |wVal (n / 4194304)| ≤ ↑(wMag (n / 4194304)) + 1 ∧ ↑(wMag (n / 4194304)) ≤ … -/ exact mag_spec (by omega)
    --> h✝ : n < 9223372036854775808
    --> ⊢ |wVal (n / 4194304)| ≤ ↑0 + 1 ∧ ↑0 ≤ |wVal (n / 4194304)| * (1 + 5 / 2 ^ 32)
    exact ⟨by grw [val_abs, show n / 4194304 ≤ 2199023255552 by omega] <;> norm_num, by push_cast; /-> ⊢ 0 ≤ |wVal (n / 4194304)| * (1 + 5 / 2 ^ 32) -/ positivity⟩
  have := (le_abs_self x).trans h.abs
  --> this : x ≤ |wVal (n / 4194304)|
  unfold res; split; push_cast; /-> h✝ : n / 4194304 % 2 = 0 ∨ n % 4194304 = 4194303  ⊢ x ≤ 288230376151711745 + ↑v - 2 ^ 58 -/ linarith
  --> h✝ : ¬(n / 4194304 % 2 = 0 ∨ n % 4194304 = 4194303)
  --> ⊢ x ≤ ↑(288230376151711745 + (v / 65536 + 1) * (n % 4194304 + 5) / 65536 - v) - 2 ^ 58
  obtain ⟨t, rfl, t1, t2⟩ := h
  --> t : ℝ;  this : wVal (n / 4194304) * t ≤ |wVal (n / 4194304)|;  t1 : |t| ≤ 1
  --> t2 : n % 4194304 < 4194303 → 1 - t ≤ ↑(n % 4194304) / 2 ^ 32
  --> ⊢ wVal (n / 4194304) * t ≤ ↑(288230376151711745 + (v / 65536 + 1) * (n % 4194304 + 5) / 65536 - v) - 2 ^ 58
  rw [val_eq, show n / 4194304 % 2 = 1 by omega]
  --> ⊢ (-1) ^ 1 * |wVal (n / 4194304)| * t ≤ …
  have l : n % 4194304 < 4194303 := by omega
  have w0 := abs_nonneg (wVal (n / 4194304))
  --> w0 : 0 ≤ |wVal (n / 4194304)|
  generalize n % 4194304 = e, |wVal _| = w at *; clear_value v
  --> e : ℕ;  w : ℝ;  k : w ≤ ↑v + 1 ∧ ↑v ≤ w * (1 + 5 / 2 ^ 32);  h✝ : ¬(n / 4194304 % 2 = 0 ∨ e = 4194303)
  --> this : wVal (n / 4194304) * t ≤ w;  t2 : e < 4194303 → 1 - t ≤ ↑e / 2 ^ 32;  l : e < 4194303
  --> w0 : 0 ≤ w
  --> ⊢ (-1) ^ 1 * w * t ≤ ↑(288230376151711745 + (v / 65536 + 1) * (e + 5) / 65536 - v) - 2 ^ 58
  have a := Nat.mul_le_mul_right (e + 5) (show v ≤ 65536 * (v / 65536 + 1) by omega)
  --> a : v * (e + 5) ≤ 65536 * (v / 65536 + 1) * (e + 5)
  have b : 2 ^ 90 + v * (e + 5) ≤ 2 ^ 32 * (288230376151711745 + (v / 65536 + 1) * (e + 5) / 65536 - v + v) := by rw [mul_assoc] at a; /-> a : v * (e + 5) ≤ 65536 * ((v / 65536 + 1) * (e + 5)) -/ omega
  have c := mul_le_mul_of_nonneg_left (t2 l) w0
  --> c : w * (1 - t) ≤ w * (↑e / 2 ^ 32)
  rw [← Nat.cast_le (α := ℝ)] at b; push_cast at b; rify at l
  --> b : 1237940039285380274899124224 + ↑v * (↑e + 5) ≤ 4294967296 * (↑(… - v) + ↑v);  l : ↑e < 4194303
  nlinarith only [b, c, k.2, l, w0, mul_nonneg w0 e.cast_nonneg]
scoped macro "pos" : tactic => `(tactic| (unfold wLg; positivity))
end Walk
end Mag
end
end

section -- Walk.Est
/-! The calculus of estimators. -/
noncomputable section
namespace Mag.Walk
open MeasureTheory ProbabilityTheory Chance Finset Numerics ENNReal
variable {F G : Draw → ℝ} {V : Draw → ℕ} {x y z α β : ℝ} {l l' c c' u n : ℕ} {Y : ℕ → ℝ}

theorem indep {f g : Draw → ℝ≥0∞} {S} (hf : Measurable f) (hg : Measurable g) (a : DependsOn f S) (b : DependsOn g Sᶜ) :
    ∫⁻ d, f d * g d ∂law = (∫⁻ d, f d ∂law) * ∫⁻ d, g d ∂law := by
  classical
  have le (k) := (measurable_pi_apply (X := fun _ : List ℕ × ℕ => unitInterval) k).comap_le
  --> le : ∀ (k : List ℕ × ℕ), MeasurableSpace.comap (fun f => f k) Subtype.instMeasurableSpace ≤ MeasurableSpace.pi
  have k {f : Draw → ℝ≥0∞} {S} (hf : Measurable f) (a : DependsOn f S) : Measurable[⨆ k ∈ S, .comap (fun d : Draw => d k) inferInstance] f := by
    rw [show f = fun d => f fun k => if k ∈ S then d k else 0 from funext fun d => a (by simp +contextual)]
    --> ⊢ Measurable fun d => f fun k => if k ∈ S then d k else 0
    refine hf.comp (@measurable_pi_lambda _ _ _ (_) _ _ fun k => ?_)
    --> k : List ℕ × ℕ  ⊢ Measurable fun c => if k ∈ S then c k else 0
    by_cases h : k ∈ S <;> simp only [h, if_true, if_false]; /-> h : k ∈ S  ⊢ Measurable fun c => c k -/ exacts [.of_comap_le (le_iSup₂_of_le k h le_rfl), measurable_const]
  exact lintegral_mul_eq_lintegral_mul_lintegral_of_independent_measurableSpace (iSup₂_le fun k _ => le k) (iSup₂_le fun k _ => le k)
    (indep_iSup_of_disjoint le (iIndepFun_infinitePi (P := fun _ : List ℕ × ℕ => (volume : Measure unitInterval)) (X := fun _ u => u) (by fun_prop)).iIndep
      disjoint_compl_right) (k hf a) (k hg b)

@[simp] theorem tgt_zero : tgt 0 c x = Real.exp (-(x / wLg c)) := rfl
@[simp] theorem tgt_one : tgt 1 c x = 1 - x / wLg c := rfl
theorem tgt_anti (h : x ≤ y) : tgt l c y ≤ tgt l c x := by have := lg_pos c; unfold tgt; /-> this : 0 < wLg c  ⊢ (if l = 0 then Real.exp (-(y / wLg c)) else 1 - y / wLg c) ≤ if l = 0 then Real.exp (-(x / wLg c)) else 1 - x / wLg c -/ split <;> gcongr
@[fun_prop] theorem tgt_meas : Measurable (tgt l c) := Antitone.measurable fun _ _ => tgt_anti
@[simp] theorem res_zero : res 288230376151711744 = 0 := by norm_num [res]
@[simp] theorem res_add (n) : res (288230376151711744 + n) = n := by rw [res, Nat.cast_add]; /-> ⊢ ↑288230376151711744 + ↑n - 2 ^ 58 = ↑n -/ norm_num
theorem res_plus (m n) : res (m + n) = res m + n := by simp only [res, Nat.cast_add]; /-> ⊢ ↑m + ↑n - 2 ^ 58 = ↑m - 2 ^ 58 + ↑n -/ ring
theorem le_cast_sub (m n : ℕ) : (m - n : ℝ) ≤ (m - n : ℕ) := sub_le_iff_le_add.2 (mod_cast le_tsub_add)
theorem le_total' (n z) (v : ℕ → ℕ) : ∑ s ∈ range n, res (v s) ≤ res (288230376151711744 + ∑ s ∈ range n, (v s + z - 288230376151711744) - n * z) := by
  grw [res, ← le_cast_sub]; push_cast; grw [← le_cast_sub]; simp [res, sum_add_distrib]; /-> ⊢ ∑ x ∈ range n, ↑(v x) ≤ 288230376151711744 + (∑ x ∈ range n, ↑(v x) + ↑n * ↑z - ↑n * 288230376151711744) - ↑n * ↑z - 2 ^ 58 + ↑n * 2 ^ 58 -/ linarith

namespace Good
theorem mono (h : Good l c F x) (k : y ≤ x) : Good l c F y := ⟨h.1, h.2.trans (tgt_anti k), h.3.trans (ofReal_le_ofReal (tgt_anti k))⟩
theorem up (h : Good l c F x) (m : Measurable G) (k : ∀ d, F d ≤ G d) : Good l c G x :=
  ⟨m, h.2, (lintegral_mono fun d => ofReal_le_ofReal (tgt_anti (k d))).trans h.3⟩
theorem const (h : x ≤ y) (k : l ≠ 0 → y = 0) : Good l c (fun _ => y) x := by
  have : tgt l c y = tgt 0 c y := by unfold tgt; /-> ⊢ (if l = 0 then Real.exp (-(y / wLg c)) else 1 - y / wLg c) = if 0 = 0 then Real.exp (-(y / wLg c)) else 1 - y / wLg c -/ split <;> simp [*]
  exact mono ⟨measurable_const, this ▸ Real.exp_nonneg _, by simp [this]⟩ h
theorem weak (h : Good 1 c F x) : Good l c F x := by
  have : tgt 1 c x ≤ tgt l c x := by rw [tgt_one, tgt]; split; /-> h✝ : l = 0  ⊢ 1 - x / wLg c ≤ Real.exp (-(x / wLg c)) -/ exacts [Real.one_sub_le_exp_neg _, le_rfl]
  exact ⟨h.1, h.2.trans this, by grw [h.3, this]⟩
theorem ite {p : Prop} [Decidable p] {W : Draw → ℕ} (h : p → Exp c V x) (k : ¬p → Exp c W x) : Exp c (fun d => if p then V d else W d) x := by
  split_ifs with e; /-> e : p  ⊢ Exp c (fun d => V d) x -/ exacts [h e, k e]
theorem zero (h : x ≤ 0) : Good l c (fun _ => res 288230376151711744) x := const (by simpa) fun _ => res_zero
theorem nat (h : Good l c (fun d => res (V d)) x) : Measurable V := by convert Measurable.nat_floor (R := ℝ) (h.1.add_const (2 ^ 58)) using 2; /-> x✝ : Draw  ⊢ V x✝ = ⌊res (V x✝) + 2 ^ 58⌋₊ -/ rw [res, sub_add_cancel, Nat.floor_natCast]
theorem part (h : Good l c F x) (i : ℕ) : Good l c (fun d => F (part d i)) x :=
  have := h.1; ⟨by fun_prop, h.2, ((law_part i).lintegral_comp (f := fun d => .ofReal (tgt 0 c (F d))) (by fun_prop)).trans_le h.3⟩
theorem add {S} (h : Good 0 c F x) (k : Good 0 c G y) (a : DependsOn F S) (b : DependsOn G Sᶜ) : Good 0 c (fun d => F d + G d) (x + y) := by
  have e (x y) : ENNReal.ofReal (tgt 0 c (x + y)) = .ofReal (tgt 0 c x) * .ofReal (tgt 0 c y) := by
    simp only [tgt_zero, add_div, neg_add, Real.exp_add, ofReal_mul (Real.exp_nonneg _)]
  have := h.1; have := k.1
  --> this✝ : Measurable F;  this : Measurable G
  refine ⟨by fun_prop, Real.exp_nonneg _, ?_⟩
  --> ⊢ ∫⁻ (d : Draw), ENNReal.ofReal (tgt 0 c (F d + G d)) ∂law ≤ ENNReal.ofReal (tgt 0 c (x + y))
  simp only [e]; /-> ⊢ ∫⁻ (d : Draw), ENNReal.ofReal (tgt 0 c (F d)) * ENNReal.ofReal (tgt 0 c (G d)) ∂law ≤ ENNReal.ofReal (tgt 0 c x) * ENNReal.ofReal (tgt 0 c y) -/ grw [indep (S := S) (by fun_prop) (by fun_prop) (fun _ _ h => by simp only [a h]) (fun _ _ h => by simp only [b h]), h.3, k.3]
theorem plus (h : Exp c V x) (n : ℕ) : Exp c (V · + n) (x + n) := by
  simp only [Exp, res_plus]; /-> ⊢ Good 0 c (fun d => res (V d) + ↑n) (x + ↑n) -/ exact h.add (const le_rfl nofun) (dependsOn_univ _) fun _ _ _ => rfl
/-- Term s may use the parts and numbers with key s. -/
theorem sum' {F : ℕ → Draw → ℝ} (key : ℕ → ℕ) (h : ∀ s < n, Good 0 c (F s) (Y s))
    (k : ∀ s d d', (∀ i, key i = s → Chance.part d i = Chance.part d' i ∧ randint d i = randint d' i) → F s d = F s d') :
    Good 0 c (fun d => ∑ s ∈ range n, F s d) (∑ s ∈ range n, Y s) := by
  have k (s) : DependsOn (F s) {i | key (i.1.headD i.2) = s} := fun d d' h => k s _ _ fun i e => ⟨funext fun _ => h _ e, by unfold randint uniform; rw [h _ e]⟩
  induction n with
  --> h : ∀ s < 0, Good 0 c (F s) (Y s)  ⊢ Good 0 c (fun d => ∑ s ∈ range 0, F s d) (∑ s ∈ range 0, Y s)
  | zero => exact const le_rfl (by simp)
  | succ n ih =>
    --> ih : (∀ s < n, Good 0 c (F s) (Y s)) → Good 0 c (fun d => ∑ s ∈ range n, F s d) (∑ s ∈ range n, Y s)
    --> h : ∀ s < n + 1, Good 0 c (F s) (Y s)
    --> ⊢ Good 0 c (fun d => ∑ s ∈ range (n + 1), F s d) (∑ s ∈ range (n + 1), Y s)
    simp only [sum_range_succ]
    --> ⊢ Good 0 c (fun d => ∑ s ∈ range n, F s d + F n d) (∑ s ∈ range n, Y s + Y n)
    exact (ih (by grind)).add (S := {i | key (i.1.headD i.2) < n}) (h n n.lt_succ_self) (fun _ _ h => sum_congr rfl fun s hs => k s (by grind)) ((k n).mono (by grind))
theorem sum {F : ℕ → Draw → ℝ} (h : ∀ s < n, Good 0 c (F s) (Y s)) : Good 0 c (fun d => ∑ s ∈ range n, F s (Chance.part d s)) (∑ s ∈ range n, Y s) :=
  sum' id (fun s hs => (h s hs).part s) (by simp +contextual)
theorem total {V : ℕ → Draw → ℕ} (z : ℕ) (key : ℕ → ℕ) (h : ∀ s < n, Exp c (V s) (Y s))
    (k : ∀ s d d', (∀ i, key i = s → Chance.part d i = Chance.part d' i ∧ randint d i = randint d' i) → s < n → V s d = V s d') :
    Exp c (fun d => 288230376151711744 + ∑ s ∈ range n, (V s d + z - 288230376151711744) - n * z) (∑ s ∈ range n, Y s) := by
  have : Measurable fun d => ∑ s ∈ range n, (V s d + z - 288230376151711744) := Finset.measurable_fun_sum _ fun s k => by have := (h s (mem_range.1 k)).nat; /-> s : ℕ;  k : s ∈ range n;  this : Measurable (V s)  ⊢ Measurable fun d => V s d + z - 288230376151711744 -/ fun_prop
  refine (sum' (F := fun s d => if s < n then res (V s d) else 0) key (fun s k => by simp only [if_pos k]; exact h s k) fun s _ _ h => by split; rw [k s _ _ h ‹_›]; rfl).up (by fun_prop) fun d => ?_
  --> d : Draw  ⊢ (∑ s ∈ range n, if s < n then res (V s d) else 0) ≤ res (… d)
  rw [sum_ite_of_true (by simp)]; /-> ⊢ ∑ x ∈ range n, res (V x d) ≤ … -/ apply le_total'
/-- The number j is drawn, and not used again. -/
theorem bind' {F : ℕ → Draw → ℝ} (j) (hn : 0 < n) (h : ∀ k < n, Good 1 c (F k) (Y k))
    (dep : ∀ k d d', Chance.part d = Chance.part d' → (∀ i ≠ j, randint d i = randint d' i) → F k d = F k d') :
    Good 1 c (fun d => F (randint d j n) d) ((∑ k ∈ range n, Y k) / n) := by
  have e {R : Type} [Semiring R] (f : ℕ → R) (d) : f (randint d j n) = ∑ k ∈ range n, {d | randint d j n = k}.indicator 1 d * f k := by
    simp [randint_lt d j hn, Set.indicator_apply]
  simp only [← mem_range] at h
  --> h : ∀ k ∈ range n, Good 1 c (F k) (Y k)
  have s (k) : MeasurableSet {d | randint d j n = k} := measurable_randint j n (measurableSet_singleton k)
  have t : tgt 1 c ((∑ k ∈ range n, Y k) / n) = ∑ k ∈ range n, 1 / n * tgt 1 c (Y k) := by simp [← mul_sum, ← sum_div]; /-> ⊢ 1 - (∑ k ∈ range n, Y k) / ↑n / wLg c = (↑n)⁻¹ * (↑n - (∑ k ∈ range n, Y k) / wLg c) -/ field_simp
  have p (k) (hk : k ∈ range n) : 0 ≤ 1 / n * tgt 1 c (Y k) := by positivity [(h k hk).2]
  have m (k) (hk : k ∈ range n) : Measurable fun d => ENNReal.ofReal (tgt 0 c (F k d)) := by have := (h k hk).1; /-> this : Measurable (F k) -/ fun_prop
  refine ⟨?_, t ▸ sum_nonneg p, ?_⟩
  --> ⊢ Measurable fun d => F (randint d j n) d
  · rw [funext fun d => e (F · d) d]; /-> ⊢ Measurable fun d => ∑ k ∈ range n, {d | randint d j n = k}.indicator 1 d * F k d -/ exact Finset.measurable_fun_sum _ fun k hk => (measurable_one.indicator (s k)).mul (h k hk).1
  --> ⊢ ∫⁻ (d : Draw), ENNReal.ofReal (tgt 0 c (F (randint d j n) d)) ∂law ≤ ENNReal.ofReal (tgt 1 c ((∑ k ∈ range n, Y k) / ↑n))
  rw [t, ofReal_sum_of_nonneg p, lintegral_congr fun d => e (fun k => ENNReal.ofReal (tgt 0 c (F k d))) d,
    lintegral_finset_sum _ fun k hk => by exact (measurable_one.indicator (s k)).mul (m k hk)]
  --> ⊢ ∑ b ∈ range n, ∫⁻ (a : Draw), {d | randint d j n = b}.indicator 1 a * ENNReal.ofReal (tgt 0 c (F b a)) ∂law ≤ ∑ i ∈ range n, ENNReal.ofReal (1 / ↑n * tgt 1 c (Y i))
  refine sum_le_sum fun k hk => ?_
  --> k : ℕ;  hk : k ∈ range n
  --> ⊢ ∫⁻ (a : Draw), {d | randint d j n = k}.indicator 1 a * ENNReal.ofReal (tgt 0 c (F k a)) ∂law ≤ ENNReal.ofReal (1 / ↑n * tgt 1 c (Y k))
  grw [indep (S := {([], j)}) (measurable_one.indicator (s k)) (m k hk), (h k hk).3, ofReal_mul' (h k hk).2, ← law_randint j (mem_range.1 hk),
    ofReal_measureReal, lintegral_indicator_one (s k)]
  --> ⊢ DependsOn ({d | randint d j n = k}.indicator 1) {([], j)}
  · intro d d' h
    --> d d' : (i : List ℕ × ℕ) → (fun i => ↑unitInterval) i;  h : ∀ i ∈ {([], j)}, d i = d' i
    --> ⊢ {d | randint d j n = k}.indicator 1 d = {d | randint d j n = k}.indicator 1 d'
    have : randint d j n = randint d' j n := by unfold randint uniform; rw [h _ rfl]
    simp [Set.indicator_apply, this]
  --> ⊢ DependsOn (fun d => ENNReal.ofReal (tgt 0 c (F k d))) {([], j)}ᶜ
  · intro d d' h; dsimp only
    --> d d' : (i : List ℕ × ℕ) → (fun i => ↑unitInterval) i;  h : ∀ i ∈ {([], j)}ᶜ, d i = d' i
    --> ⊢ ENNReal.ofReal (tgt 0 c (F k d)) = ENNReal.ofReal (tgt 0 c (F k d'))
    rw [dep k d d' (funext₂ fun _ _ => h _ (by simp)) fun i hi => by unfold randint uniform; rw [h _ (by simpa)]]
theorem bind {F : ℕ → Draw → ℝ} (j i) (hn : 0 < n) (h : ∀ k < n, Good 1 c (F k) (Y k)) :
    Good 1 c (fun d => F (randint d j n) (Chance.part d i)) ((∑ k ∈ range n, Y k) / n) :=
  bind' (F := fun k d => F k (Chance.part d i)) j hn (fun k hk => (h k hk).part i) (by simp +contextual)
theorem affine (h : Good l c F x) (m : Measurable G) (a : 0 ≤ α) (b : 0 ≤ β) (k : ∀ d, tgt 0 c' (G d) ≤ α + β * tgt 0 c (F d))
    (e : α + β * tgt l c x ≤ tgt l' c' y) : Good l' c' G y := by
  have := h.2
  --> this : 0 ≤ tgt l c x
  refine ⟨m, le_trans (by positivity) e, (lintegral_mono fun d => (ofReal_le_ofReal (k d)).trans ofReal_add_le).trans ?_⟩
  --> ⊢ ∫⁻ (a : Draw), ENNReal.ofReal α + ENNReal.ofReal (β * tgt 0 c (F a)) ∂law ≤ ENNReal.ofReal (tgt l' c' y)
  grw [← e, ofReal_add a (by positivity), ofReal_mul b, ← h.3]
  --> ⊢ … ≤ ENNReal.ofReal α + ENNReal.ofReal β * ∫⁻ (d : Draw), ENNReal.ofReal (tgt 0 c (F d)) ∂law
  simp [ofReal_mul b, lintegral_add_left, lintegral_const_mul']
theorem markov (h : Good 0 c F x) {P : Draw → Prop} (k : 1 / 10 ^ 9 < law.real {d | P d}) (hP : ∀ d, P d → F d + 20.8 * wLg c ≤ y) : x ≤ y := by
  by_contra! l
  --> l : y < x  ⊢ False
  have p := lg_pos c; have m := h.1
  --> p : 0 < wLg c;  m : Measurable F
  have := (mul_meas_ge_le_lintegral (by fun_prop) (.ofReal (2 ^ 30 * tgt 0 c x))).trans h.3
  --> this : ENNReal.ofReal (2 ^ 30 * tgt 0 c x) * law {x_1 | ENNReal.ofReal (2 ^ 30 * tgt 0 c x) ≤ ENNReal.ofReal (tgt 0 c (F x_1))} ≤ ENNReal.ofReal (tgt 0 c x)
  have := toReal_le_of_le_ofReal h.2 this
  --> this : (ENNReal.ofReal (2 ^ 30 * tgt 0 c x) * …).toReal ≤ tgt 0 c x
  have t : 0 < tgt 0 c x := Real.exp_pos _
  grw [toReal_mul, toReal_ofReal (by positivity), ← measureReal_def, ← measureReal_mono (s₁ := {d | P d}), ← k] at this; /-> this : 2 ^ 30 * tgt 0 c x * (1 / 10 ^ 9) < tgt 0 c x -/ linarith
  --> this : 2 ^ 30 * tgt 0 c x * law.real … ≤ tgt 0 c x
  --> ⊢ {d | P d} ⊆ {x_1 | ENNReal.ofReal (2 ^ 30 * tgt 0 c x) ≤ ENNReal.ofReal (tgt 0 c (F x_1))}
  refine fun d hd => ofReal_le_ofReal ?_
  --> d : Draw;  hd : d ∈ {d | P d}  ⊢ 2 ^ 30 * tgt 0 c x ≤ tgt 0 c (F d)
  grw [← tgt_anti (show F d ≤ x - 20.8 * wLg c by linarith [hP d hd]), ← Real.exp_log two_pos, ← Real.exp_nat_mul, tgt_zero, tgt_zero, ← Real.exp_add,
    Real.exp_le_exp, _root_.sub_div, mul_div_cancel_right₀ _ p.ne', Real.log_two_lt_d9]
  --> ⊢ ↑30 * 0.6931471808 + -(x / wLg c) ≤ -(x / wLg c - 20.8)
  push_cast; /-> ⊢ 30 * 0.6931471808 + -(x / wLg c) ≤ -(x / wLg c - 20.8) -/ linarith

theorem box {F : ℕ → ℕ → ℕ → Draw → ℝ} {Y : ℕ → ℕ → ℕ → ℝ} {p q r : ℕ} (hp : 0 < p) (hq : 0 < q) (hr : 0 < r)
    (h : ∀ i < p, ∀ j < q, ∀ k < r, Good 1 c (F i j k) (p * q * r * Y i j k))
    (dep : ∀ i j k d d', Chance.part d = Chance.part d' → randint d 3 = randint d' 3 → F i j k d = F i j k d') :
    Good 1 c (fun d => F (wRand d 0 p) (wRand d 1 q) (wRand d 2 r) d) (∑ i ∈ range p, ∑ j ∈ range q, ∑ k ∈ range r, Y i j k) := by
  have this (d j n) : wRand d j n = randint d j n := by unfold wRand; /-> ⊢ (if n = 1 then 0 else randint d j n) = randint d j n -/ split <;> simp [*, randint, Nat.mod_one]
  simp only [this]
  --> ⊢ Good 1 c (fun d => F (randint d 0 p) (randint d 1 q) (randint d 2 r) d) …
  refine (bind' 0 hp (fun i hi => bind' 1 hq (fun j hj => bind' 2 hr (h i hi j hj) ?_) ?_) ?_).mono ?_
  --> i : ℕ;  hi : i < p;  j : ℕ;  hj : j < q
  --> ⊢ ∀ (k : ℕ) (d d' : Draw), Chance.part d = Chance.part d' → (∀ (i : ℕ), i ≠ 2 → randint d i = randint d' i) → F i j k d = F i j k d'
  · exact fun _ _ _ e f => dep _ _ _ _ _ e (f 3 nofun)
  --> i : ℕ;  hi : i < p
  --> ⊢ ∀ (k : ℕ) (d d' : Draw), Chance.part d = Chance.part d' → (∀ (i : ℕ), i ≠ 1 → randint d i = randint d' i) → F i k (randint d 2 r) d = F i k (randint d' 2 r) d'
  · intro _ _ _ e f; rw [f 2 nofun]; /-> d✝ d'✝ : Draw;  e : Chance.part d✝ = Chance.part d'✝;  f : ∀ (i : ℕ), i ≠ 1 → randint d✝ i = randint d'✝ i  ⊢ F i k✝ (randint d'✝ 2 r) d✝ = F i k✝ (randint d'✝ 2 r) d'✝ -/ exact dep _ _ _ _ _ e (f 3 nofun)
  --> ⊢ ∀ (k : ℕ) (d d' : Draw), Chance.part d = Chance.part d' → (∀ (i : ℕ), i ≠ 0 → randint d i = randint d' i) → F k (randint d 1 q) (randint d 2 r) d = F k (randint d' 1 q) (randint d' 2 r) d'
  · intro _ _ _ e f; rw [f 2 nofun, f 1 nofun]; /-> d✝ d'✝ : Draw;  e : Chance.part d✝ = Chance.part d'✝;  f : ∀ (i : ℕ), i ≠ 0 → randint d✝ i = randint d'✝ i  ⊢ F k✝ (randint d'✝ 1 q) (randint d'✝ 2 r) d✝ = F k✝ (randint d'✝ 1 q) (randint d'✝ 2 r) d'✝ -/ exact dep _ _ _ _ _ e (f 3 nofun)
  --> ⊢ ∑ i ∈ range p, … ≤ (∑ k ∈ range p, (∑ k_1 ∈ range q, (∑ k_2 ∈ range r, ↑p * ↑q * ↑r * Y k k_1 k_2) / ↑r) / ↑q) / ↑p
  · simp only [← mul_sum, ← sum_div]; apply le_of_eq; /-> ⊢ … = (↑p * ↑q * ↑r * ∑ i ∈ range p, ∑ i_1 ∈ range q, ∑ i_2 ∈ range r, Y i i_1 i_2) / ↑r / ↑q / ↑p -/ field_simp
theorem one {W : Draw → ℕ} {j p q} (h : Good 1 c (fun d => res (V d)) x) (k : Good 1 c (fun d => res (W d)) y) (hn : 0 < n ∧ p + q ≤ n) :
    Good 1 c (fun d => res (if randint d j n < p then V (Chance.part d 0) else if randint d j n < p + q then W (Chance.part d 1) else 288230376151711744)) ((p * x + q * y) / n) := by
  refine (bind' (F := fun i d => res (if i < p then V (Chance.part d 0) else if i < p + q then W (Chance.part d 1) else _)) (Y := fun i => if i < p then x else if i < p + q then y else 0) j hn.1 (fun i _ => ?_) fun _ _ _ h _ => by rw [h]).mono ?_
  --> i : ℕ;  x✝ : i < n
  --> ⊢ Good 1 c (fun d => res (if i < p then V (Chance.part d 0) else if i < p + q then W (Chance.part d 1) else 288230376151711744)) (if i < p then x else if i < p + q then y else 0)
  · split_ifs; /-> h✝ : i < p  ⊢ Good 1 c (fun d => res (V (Chance.part d 0))) x -/ exacts [h.part 0, k.part 1, zero le_rfl]
  --> ⊢ (↑p * x + ↑q * y) / ↑n ≤ (∑ k ∈ range n, if k < p then x else if k < p + q then y else 0) / ↑n
  obtain ⟨m, rfl⟩ := Nat.exists_eq_add_of_le hn.2
  --> m : ℕ;  hn : 0 < p + q + m ∧ p + q ≤ p + q + m
  --> ⊢ (↑p * x + ↑q * y) / ↑(p + q + m) ≤ (∑ k ∈ range (p + q + m), …) / ↑(p + q + m)
  rw [sum_range_add, sum_range_add, sum_ite_of_true (by simp)]; /-> ⊢ (↑p * x + ↑q * y) / ↑(p + q + m) ≤ ((∑ x_1 ∈ range p, x + ∑ x_1 ∈ range q, if p + x_1 < p then x else if p + x_1 < p + q then y else 0) + ∑ x_1 ∈ range m, if p + q + x_1 < p then x else if p + q + x_1 < p + q then y else 0) / ↑(p + q + m) -/ simp [add_assoc, sum_ite_of_true fun _ => mem_range.1]
end Good

theorem exp_le_sub (h : y < 1) : Real.exp (-(y + y ^ 2 / (2 * (1 - max y 0)))) ≤ 1 - y := by
  have p := sub_pos.2 h
  --> p : 0 < 1 - y
  rw [← Real.le_log_iff_exp_le p]
  --> ⊢ -(y + y ^ 2 / (2 * (1 - max y 0))) ≤ Real.log (1 - y)
  rcases le_total y 0 with k | k
  --> k : y ≤ 0
  · grw [max_eq_right k, sub_eq_add_neg 1 y, ← Real.le_log_one_add_of_nonneg (neg_nonneg.2 k), le_div_iff₀ (by linarith)]; /-> ⊢ -(y + y ^ 2 / (2 * (1 - 0))) * (-y + 2) ≤ 2 * -y -/ nlinarith [sq_nonneg y]
  --> k : 0 ≤ y
  · grw [max_eq_left k, ← Real.sinh_le_self_iff.2 (Real.log_nonpos p.le (by linarith)), Real.sinh_log p]; apply le_of_eq; /-> ⊢ -(y + y ^ 2 / (2 * (1 - y))) = (1 - y - (1 - y)⁻¹) / 2 -/ field
variable [Fact Walk.Base.Facts]
theorem pay_spec (v) {s} (l : s ≤ c) : ∀ g, g = res (if v = 288230376151711744 then v else wPay c s v) →
    tgt 0 c g ≤ 1 - res v / wLg c ∧ 4 * res v + wLg (c - s) ≤ wLg c ∨ (0 ≤ res v ∧ res v / wLg (c - s) ≤ g / wLg c ∨ wLg (wClip s) ≤ g / wLg c) := by
  have p := lg_pos c; have q := lg_pos (c - s); have o := lg_mono (c.sub_le s)
  --> p : 0 < wLg c;  q : 0 < wLg (c - s);  o : wLg (c - s) ≤ wLg c
  rintro _ rfl; unfold wPay; extract_lets b cap; clear_value (e : cap = _)
  --> b cap : ℕ;  e : cap = wLin (min c 36600) - 2 - (v - 288230376151711744)  ⊢ (long)
  have hw : max (res v) 0 ≤ (v - 288230376151711744 : ℕ) := max_le (by grw [← le_cast_sub, res]; norm_num) (Nat.cast_nonneg _)
  have hb : |res v| ≤ 256 * b := by
    have : 2 ^ 58 ≤ v + 256 * b ∧ v ≤ 2 ^ 58 + 256 * b := by unfold b lDist; /-> ⊢ 2 ^ 58 ≤ v + 256 * ((max v 288230376151711744 - min v 288230376151711744) / 256 + 1) ∧ v ≤ 2 ^ 58 + 256 * ((max v 288230376151711744 - min v 288230376151711744) / 256 + 1) -/ omega
    clear_value b; rify at this; rw [res, abs_le]; /-> this : 2 ^ 58 ≤ ↑v + 256 * ↑b ∧ ↑v ≤ 2 ^ 58 + 256 * ↑b  ⊢ -(256 * ↑b) ≤ ↑v - 2 ^ 58 ∧ ↑v - 2 ^ 58 ≤ 256 * ↑b -/ constructor <;> linarith
  clear_value b; generalize v - 288230376151711744 = w at *
  --> w : ℕ;  e : cap = wLin (min c 36600) - 2 - w;  hw : max (res v) 0 ≤ ↑w  ⊢ (long)
  split_ifs with h0 h1; /-> h0 : v = 288230376151711744  ⊢ tgt 0 c (res v) ≤ 1 - res v / wLg c ∧ 4 * res v + wLg (c - s) ≤ wLg c ∨ 0 ≤ res v ∧ res v / wLg (c - s) ≤ res v / wLg c ∨ wLg (wClip s) ≤ res v / wLg c -/ simp [h0, o]
  --> h0 : ¬v = 288230376151711744;  h1 : 32768 + 3 * w + wLin (c - s) ≤ cap
  --> ⊢ tgt 0 c (res (v + (b * b / (cap / 32768) + 1))) ≤ 1 - res v / wLg c ∧ 4 * res v + wLg (c - s) ≤ wLg c ∨ 0 ≤ res v ∧ res v / wLg (c - s) ≤ res (v + (b * b / (cap / 32768) + 1)) / wLg c ∨ wLg (wClip s) ≤ res (v + (b * b / (cap / 32768) + 1)) / wLg c
  · have l : w + cap ≤ wLg c := by grw [← Nat.cast_add, show w + cap = wLin (min c 36600) - 2 by omega, lin_le (by omega), min_le_left]
    have k : 256 * b * (256 * b) ≤ (b * b / (cap / 32768) + 1) * (2 * cap) := by
      have := Nat.lt_mul_div_succ (b * b) (show 0 < cap / 32768 by omega)
      --> this : b * b < cap / 32768 * (b * b / (cap / 32768) + 1)
      grw [← show 65536 * (cap / 32768) ≤ 2 * cap by omega]; /-> ⊢ 256 * b * (256 * b) ≤ (b * b / (cap / 32768) + 1) * (65536 * (cap / 32768)) -/ linarith
    generalize _ / (cap / 32768) + 1 = t at *; rify at k h1
    --> t : ℕ;  k : 256 * ↑b * (256 * ↑b) ≤ ↑t * (2 * ↑cap);  h1 : 32768 + 3 * ↑w + ↑(wLin (c - s)) ≤ ↑cap
    --> ⊢ tgt 0 c (res (v + t)) ≤ 1 - res v / wLg c ∧ 4 * res v + wLg (c - s) ≤ wLg c ∨ 0 ≤ res v ∧ res v / wLg (c - s) ≤ res (v + t) / wLg c ∨ wLg (wClip s) ≤ res (v + t) / wLg c
    grw [← hb, ← hb, abs_mul_abs_self, le_sub_iff_add_le'.2 l, ← hw, ← div_le_iff₀ (by linarith)] at k; refine .inl ⟨?_, by linarith [le_max_left (res v) 0, le_lin (c - s)]⟩
    --> k : res v * res v / (2 * (wLg c - max (res v) 0)) ≤ ↑t  ⊢ tgt 0 c (res (v + t)) ≤ 1 - res v / wLg c
    grw [← exp_le_sub ((div_lt_one p).2 (by linarith [le_max_left (res v) 0])), tgt_zero,
      res_plus, ← k, show max (res v / wLg c) 0 = max (res v) 0 / wLg c by simp [← max_div_div_right p.le]]
    --> ⊢ Real.exp (-((res v + res v * res v / (2 * (wLg c - max (res v) 0))) / wLg c)) ≤ Real.exp (-(res v / wLg c + (res v / wLg c) ^ 2 / (2 * (1 - max (res v) 0 / wLg c))))
    apply le_of_eq; congr 2; /-> ⊢ … / wLg c = res v / wLg c + … -/ field_simp
  --> h0 : ¬v = 288230376151711744;  h1 : ¬32768 + 3 * w + wLin (c - s) ≤ cap
  --> ⊢ tgt 0 c (res (288230376151711744 + min (w * wLin (33408 + s) / 1024 + 1) (wLin (wMul (wClip s) c)))) ≤ 1 - res v / wLg c ∧ 4 * res v + wLg (c - s) ≤ wLg c ∨ 0 ≤ res v ∧ res v / wLg (c - s) ≤ res (288230376151711744 + min (w * wLin (33408 + s) / 1024 + 1) (wLin (wMul (wClip s) c))) / wLg c ∨ wLg (wClip s) ≤ res (288230376151711744 + min (w * wLin (33408 + s) / 1024 + 1) (wLin (wMul (wClip s) c))) / wLg c
  rw [res_add, min_def]; split; swap; /-> h✝ : ¬w * wLin (33408 + s) / 1024 + 1 ≤ wLin (wMul (wClip s) c)  ⊢ tgt 0 c ↑(wLin (wMul (wClip s) c)) ≤ 1 - res v / wLg c ∧ 4 * res v + wLg (c - s) ≤ wLg c ∨ 0 ≤ res v ∧ res v / wLg (c - s) ≤ ↑(wLin (wMul (wClip s) c)) / wLg c ∨ wLg (wClip s) ≤ ↑(wLin (wMul (wClip s) c)) / wLg c -/ exact .inr (.inr ((le_div_iff₀ p).2 ((lg_mul ..).trans (le_lin _))))
  --> h✝ : w * wLin (33408 + s) / 1024 + 1 ≤ wLin (wMul (wClip s) c)
  --> ⊢ tgt 0 c ↑(w * wLin (33408 + s) / 1024 + 1) ≤ 1 - res v / wLg c ∧ 4 * res v + wLg (c - s) ≤ wLg c ∨ 0 ≤ res v ∧ res v / wLg (c - s) ≤ ↑(w * wLin (33408 + s) / 1024 + 1) / wLg c ∨ wLg (wClip s) ≤ ↑(w * wLin (33408 + s) / 1024 + 1) / wLg c
  refine (le_total (res v) 0).imp (fun k => ⟨?_, by linarith⟩) fun k => .inl ⟨k, ?_⟩
  --> k : res v ≤ 0  ⊢ tgt 0 c ↑(w * wLin (33408 + s) / 1024 + 1) ≤ 1 - res v / wLg c
  · grw [k, tgt_anti (Nat.cast_nonneg _)]; /-> ⊢ tgt 0 c 0 ≤ 1 - 0 / wLg c -/ simp
  --> k : 0 ≤ res v  ⊢ res v / wLg (c - s) ≤ ↑(w * wLin (33408 + s) / 1024 + 1) / wLg c
  have := lg_mul_le (n := c) (m := 32768 + 64 * 10) (u := 33408 + s) (v := c - s) (by omega); have _ := lg_pos (33408 + s)
  --> this : wLg c * wLg (32768 + 64 * 10) ≤ wLg (33408 + s) * wLg (c - s);  x✝ : 0 < wLg (33408 + s)
  grw [Nat.cast_succ, ← Nat.floor_div_eq_div (K := ℝ), ← Nat.lt_floor_add_one, Nat.cast_mul, ← le_lin, ← hw, ← le_max_left]
  --> ⊢ res v / wLg (c - s) ≤ res v * wLg (33408 + s) / ↑1024 / wLg c
  rw [lg_two] at this; field_simp; push_cast; /-> this : wLg c * 2 ^ 10 ≤ wLg (33408 + s) * wLg (c - s)  ⊢ res v * 1024 * wLg c ≤ res v * wLg (c - s) * wLg (33408 + s) -/ nlinarith only [this, k]

theorem le_mass {p t : ℕ} (h : x ≤ wLg u) (e : p = wMass c u n) (k : p ≤ t ∧ t ≤ 1024) : t / p * x ≤ wLg (c - 8) := by
  have a : min (wLg (32768 + 64 * 12)) (wLg (33416 + u - c)) ≤ p := by grw [e, wMass, ← le_lin, ← Monotone.map_min @lg_mono]; /-> ⊢ wLg (min (32768 + 64 * 12) (33416 + u - c)) ≤ wLg (min 33536 (max (33416 + u - c) n)) -/ exact lg_mono (by omega)
  replace a := (min_le_iff.1 a).resolve_left (by rw [lg_two]; norm_cast; /-> ⊢ ¬2 ^ 12 ≤ p -/ omega)
  --> a : wLg (33416 + u - c) ≤ ↑p
  have := lg_pos (33416 + u - c); have := lg_pos u
  --> this✝ : 0 < wLg (33416 + u - c);  this : 0 < wLg u
  grw [h, ← a, k.2, show ((1024 : ℕ) : ℝ) = wLg (32768 + 64 * 10) by rw [lg_two]; norm_num]; field_simp; /-> ⊢ wLg (32768 + 64 * 10) * wLg u ≤ wLg (33416 + u - c) * wLg (c - 8) -/ exact lg_mul_le (by omega)
theorem Good.fin (h : Exp (c - wLess c u) V x) (hu : u ≠ 0) (hc : 300 ≤ c) (hx : x ≤ wLg (min u (c - 8))) : Good 1 c (fun d => res (wFin c u (V d))) x := by
  have L := lg_less hu hc (div_le_div_of_nonneg_right hx lg_nonneg) rfl rfl; have l := less_le c u; simp only [wFin, hu, false_or]; generalize wLess c u = s at *
  --> s : ℕ;  h : Exp (c - s) V x
  --> L : 1 - wLg (c - s) / wLg c - Real.exp (-wLg (wClip s)) ≤ x / wLg c → Real.exp (-wLg (wClip s)) + Real.exp (((1 - wLg (c - s) / wLg c) ^ 2 / 4 - x / wLg c) / (wLg (c - s) / wLg c)) ≤ 1 - x / wLg c
  --> l : s ≤ 256  ⊢ Good 1 c (fun d => res (if V d = 288230376151711744 then V d else wPay c s (V d))) x
  have p := lg_pos c; have q := lg_pos (c - s); have o := lg_mono (c.sub_le s); have P (d) := pay_spec (c := c) (s := s) (V d) (by omega) _ rfl
  --> p : 0 < wLg c;  q : 0 < wLg (c - s);  o : wLg (c - s) ≤ wLg c
  --> P : ∀ (d : Draw), tgt 0 c (res (if V d = 288230376151711744 then V d else wPay c s (V d))) ≤ 1 - res (V d) / wLg c ∧ 4 * res (V d) + wLg (c - s) ≤ wLg c ∨ 0 ≤ res (V d) ∧ res (V d) / wLg (c - s) ≤ res (if V d = 288230376151711744 then V d else wPay c s (V d)) / wLg c ∨ wLg (wClip s) ≤ res (if V d = 288230376151711744 then V d else wPay c s (V d)) / wLg c
  have m : Measurable[_, Real.measurableSpace] _ := (measurable_from_nat (f := fun v => res (if v = 288230376151711744 then v else wPay c s v))).comp h.nat
  --> m : Measurable ((fun v => res (if v = 288230376151711744 then v else wPay c s v)) ∘ V)
  have e := Real.exp_nonneg (-wLg (wClip s)); obtain b | b := le_total (Real.exp (-wLg (wClip s))) ((wLg c - x - wLg (c - s)) / wLg c)
  --> e : 0 ≤ Real.exp (-wLg (wClip s));  b : Real.exp (-wLg (wClip s)) ≤ (wLg c - x - wLg (c - s)) / wLg c
  · have a := zero_mul (wLg c) ▸ (le_div_iff₀ p).1 (e.trans b)
    --> a : 0 ≤ wLg c - x - wLg (c - s)
    refine h.affine (α := (wLg c - x - wLg (c - s)) / wLg c) (β := wLg (c - s) / wLg c * Real.exp (x / wLg (c - s))) m (by positivity) (by positivity) (fun d => ?_)
      (by simp only [tgt_zero, tgt_one, Real.exp_neg]; apply le_of_eq; /-> ⊢ (wLg c - x - wLg (c - s)) / wLg c + wLg (c - s) / wLg c * Real.exp (x / wLg (c - s)) * (Real.exp (x / wLg (c - s)))⁻¹ = 1 - x / wLg c -/ field)
    --> d : Draw
    --> ⊢ tgt 0 c (res …) ≤ (wLg c - x - wLg (c - s)) / wLg c + wLg (c - s) / wLg c * Real.exp (x / wLg (c - s)) * tgt 0 (c - s) (res (V d))
    obtain ⟨k, -⟩ | ⟨v0, k⟩ | k := P d
    --> k : tgt 0 c (res (if V d = 288230376151711744 then V d else wPay c s (V d))) ≤ 1 - res (V d) / wLg c
    · grw [k, tgt_zero, mul_assoc, ← Real.exp_add, ← Real.add_one_le_exp]; apply le_of_eq; /-> ⊢ 1 - res (V d) / wLg c = (wLg c - x - wLg (c - s)) / wLg c + wLg (c - s) / wLg c * (x / wLg (c - s) + -(res (V d) / wLg (c - s)) + 1) -/ field
    --> v0 : 0 ≤ res (V d)
    --> k : res (V d) / wLg (c - s) ≤ res (if V d = 288230376151711744 then V d else wPay c s (V d)) / wLg c
    · grw [← mul_le_of_le_one_right a (Real.exp_le_one_iff.2 (neg_nonpos.2 (div_nonneg v0 q.le))), tgt_zero, tgt_zero, ← k, ← Real.add_one_le_exp (x / _)]; apply le_of_eq; /-> ⊢ Real.exp (-(res (V d) / wLg (c - s))) = (wLg c - x - wLg (c - s)) * Real.exp (-(res (V d) / wLg (c - s))) / wLg c + wLg (c - s) / wLg c * (x / wLg (c - s) + 1) * Real.exp (-(res (V d) / wLg (c - s))) -/ field
    --> k : wLg (wClip s) ≤ res (if V d = 288230376151711744 then V d else wPay c s (V d)) / wLg c
    · grw [← b, tgt_zero, tgt_zero, ← k, le_add_iff_nonneg_right]; /-> ⊢ 0 ≤ wLg (c - s) / wLg c * Real.exp (x / wLg (c - s)) * Real.exp (-(res (V d) / wLg (c - s))) -/ positivity
  --> e : 0 ≤ Real.exp (-wLg (wClip s));  b : (wLg c - x - wLg (c - s)) / wLg c ≤ Real.exp (-wLg (wClip s))
  refine h.affine (β := Real.exp ((wLg c - wLg (c - s)) ^ 2 / 4 / wLg c / wLg (c - s))) m e (by positivity) (fun d => ?_) ((L (by grw [← b]; apply le_of_eq; field)).trans_eq' ?_)
    <;> rw [tgt_zero (c := c - s), ← Real.exp_add]
  --> d : Draw
  --> ⊢ tgt 0 c (res …) ≤ Real.exp (-wLg (wClip s)) + Real.exp ((wLg c - wLg (c - s)) ^ 2 / 4 / wLg c / wLg (c - s) + -(res (V d) / wLg (c - s)))
  · obtain ⟨k, e⟩ | ⟨-, k⟩ | k := P d
    --> k : tgt 0 c (res (if V d = 288230376151711744 then V d else wPay c s (V d))) ≤ 1 - res (V d) / wLg c
    --> e : 4 * res (V d) + wLg (c - s) ≤ wLg c
    · grw [← Real.exp_nonneg (-_), zero_add, k, Real.one_sub_le_exp_neg, Real.exp_le_exp]; field_simp; /-> ⊢ -(res (V d) * wLg (c - s) * 4) ≤ (wLg c - wLg (c - s)) ^ 2 + -(res (V d) * wLg c * 4) -/ nlinarith only [e, o]
    --> k : res (V d) / wLg (c - s) ≤ res (if V d = 288230376151711744 then V d else wPay c s (V d)) / wLg c
    · grw [← e, zero_add, k, tgt_zero, Real.exp_le_exp, le_add_iff_nonneg_left]; /-> ⊢ 0 ≤ (wLg c - wLg (c - s)) ^ 2 / 4 / wLg c / wLg (c - s) -/ positivity
    --> k : wLg (wClip s) ≤ res (if V d = 288230376151711744 then V d else wPay c s (V d)) / wLg c
    · grw [tgt_zero, ← k, le_add_iff_nonneg_right]; /-> ⊢ 0 ≤ Real.exp ((wLg c - wLg (c - s)) ^ 2 / 4 / wLg c / wLg (c - s) + -(res (V d) / wLg (c - s))) -/ positivity
  --> ⊢ Real.exp (-wLg (wClip s)) + Real.exp (((1 - wLg (c - s) / wLg c) ^ 2 / 4 - x / wLg c) / (wLg (c - s) / wLg c)) = Real.exp (-wLg (wClip s)) + Real.exp ((wLg c - wLg (c - s)) ^ 2 / 4 / wLg c / wLg (c - s) + -(x / wLg (c - s)))
  congr 2; /-> ⊢ … / (wLg (c - s) / wLg c) = … + -(x / wLg (c - s)) -/ field
theorem kid_ne {m i} : wKid l m i ≠ 1 := by unfold wKid; /-> ⊢ (if 1 < l ∧ l < 9223372036854775808 / m then m * l + i else 0) ≠ 1 -/ cases m <;> grind
variable [D : Dues]
theorem Good.exp (h : Exp c V (x - due l)) (k : l ≠ 1) : Est l c V x := (if_neg k).mpr h
theorem Good.est (h : Good 1 c (fun d => res (V d)) x) : Est l c V x := by unfold Est; /-> ⊢ if l = 1 then Good 1 c (fun d => res (V d)) (min x (wLg (c - 8))) else Exp c V (x - due l) -/ split <;> exact h.weak.mono (by simp [D.nonneg])
namespace Est
variable {W : Draw → ℕ} {j p q t m : ℕ}
theorem mono (h : Est l c V x) (k : y ≤ x) : Est l c V y := by unfold Est at *; /-> h : if l = 1 then Good 1 c (fun d => res (V d)) (min x (wLg (c - 8))) else Exp c V (x - due l)  ⊢ if l = 1 then Good 1 c (fun d => res (V d)) (min y (wLg (c - 8))) else Exp c V (y - due l) -/ split_ifs at * <;> exact h.mono (by gcongr)
theorem ite {p : Prop} [Decidable p] (h : p → Est l c V x) (k : ¬p → Est l c W x) : Est l c (fun d => if p then V d else W d) x := by
  split_ifs with e; /-> e : p  ⊢ Est l c (fun d => V d) x -/ exacts [h e, k e]
theorem zero (h : x ≤ 0) : Est l c (fun _ => 288230376151711744) x := (Good.zero h).est
theorem const (h : x ≤ res n) : Exp c (fun _ => n) (x - due l) := .const (by linarith [D.nonneg l]) nofun
theorem exp (h : Est (wKid l m j) c V x) : Exp c V (x - due (wKid l m j)) := (if_neg kid_ne).mp h
theorem good (h : Est 1 c V x) (k : x ≤ wLg (c - 8)) : Good 1 c (fun d => res (V d)) x := Good.mono h (le_min le_rfl k)
theorem fin (h : Exp (c - wLess c (wBound l u)) V (x - due l)) (k : x ≤ wLg u) (hc : 300 ≤ c := by omega) : Est l c (fun d => wFin c (wBound l u) (V d)) x := by
  unfold wBound Est at *; split_ifs at * with e; swap; /-> e : ¬l = 1;  h : Exp (c - wLess c 0) V (x - due l)  ⊢ Exp c (fun d => wFin c 0 (V d)) (x - due l) -/ simpa [wLess, wFin] using h
  --> e : l = 1;  h : Exp (c - wLess c (u + 1)) V (x - due l)
  --> ⊢ Good 1 c (fun d => res ((fun d => wFin c (u + 1) (V d)) d)) (min x (wLg (c - 8)))
  refine Good.fin (Good.mono h (by simp [e, D.one])) nofun hc ?_
  --> ⊢ min x (wLg (c - 8)) ≤ wLg (min (u + 1) (c - 8))
  grw [k, Monotone.map_min @lg_mono, ← u.le_add_right]
theorem both (h : Est (wKid l 2 0) c V x) (k : Est (wKid l 2 1) c W y) : Exp c (fun d => V (part d 0) + W (part d 1) - 288230376151711744) (x + y - due l) := by
  have := Good.total (c := c) (n := 2) (V := fun i d => (if i = 0 then V else W) (part d i)) (Y := (if · = 0 then x - due (wKid l 2 0) else y - due (wKid l 2 1))) 288230376151711744 id
    (fun i _ => by split; exacts [h.exp.part i, k.exp.part i]) (by simp +contextual)
  --> this : Exp c (fun d => 288230376151711744 + ∑ s ∈ range 2, ((if s = 0 then V else W) (part d s) + 288230376151711744 - 288230376151711744) - 2 * 288230376151711744) (∑ s ∈ range 2, if s = 0 then x - due (wKid l 2 0) else y - due (wKid l 2 1))
  have e := D.kid l 1; unfold Exp; convert this.mono _ using 3 <;> simp [sum_range_succ] at e ⊢; omega; /-> e : due (wKid l 2 0) + due (wKid l 2 1) ≤ due l  ⊢ x + y ≤ x - due (wKid l 2 0) + (y - due (wKid l 2 1)) + due l -/ linarith
theorem one (h : Est 1 c V (t / p * x)) (k : Est 1 c W (t / q * y)) (a : x ≤ wLg u) (b : y ≤ wLg c') (e : p = wMass c u n) (f : q = wMass c c' m) (T : p + q ≤ t ∧ t ≤ 1024) :
    Est l c (fun d => if randint d j t < p then V (part d 0) else if randint d j t < p + q then W (part d 1) else 288230376151711744) (x + y) := by
  have : 0 < p := e ▸ lin_pos _; have : 0 < q := f ▸ lin_pos _; have : 0 < t := by omega
  exact ((h.good (le_mass a e (by omega))).one (k.good (le_mass b f (by omega))) (by omega)).est.mono (le_of_eq (by field_simp))
theorem gate (h : 0 < m → Est (wMode l m) c V ((1024 : ℕ) / m * x)) (a : x ≤ wLg u) (e : m = wOdds c u n) :
    Est l c (fun d => if wCoin d m < m then V (part d 0) else 288230376151711744) x := by
  have : 0 < wMass c u n := lin_pos _
  unfold wOdds at e; have p : 0 < m := by omega
  --> e : m = min 1024 (wMass c u n)
  specialize h p; by_cases k : m = 1024 <;> simp only [wCoin, wMode, k, if_true, if_false] at h ⊢
  --> k : m = 1024;  h : Est l c V (↑1024 / ↑1024 * x)
  --> ⊢ Est l c (fun d => if 0 < 1024 then V (part d 0) else 288230376151711744) x
  · norm_num [Est] at h ⊢; /-> h : if l = 1 then Good 1 c (fun d => res (V d)) (min x (wLg (c - 8))) else Exp c V (x - due l)  ⊢ if l = 1 then Good 1 c (fun d => res (V (part d 0))) (min x (wLg (c - 8))) else Exp c (fun d => V (part d 0)) (x - due l) -/ split_ifs at h ⊢ <;> exact h.part 0
  --> k : ¬m = 1024;  h : Est 1 c V (↑1024 / ↑m * x)
  --> ⊢ Est l c (fun d => if randint d 3 1024 < m then V (part d 0) else 288230376151711744) x
  simpa [← mul_assoc, mul_div_cancel₀, p.ne'] using ((h.good (le_mass (n := n) a (by omega) (by omega))).one (j := 3) (p := m) (q := 0) (n := 1024) (.zero le_rfl) (by omega)).est
end Est
end Walk
end Mag
end
end

section -- Dec.Spec
/-! Decay of the L⁴ norms of Z and δU. -/
noncomputable section
namespace Mag.Dec
open Numerics

/-- Direction 3 is a site. -/
def vec (s : Site) (i : ℕ) : L2 := if i = 3 then flow s else rho (s, .ofNat 3 i)

class Spec [Law] : Prop where
  pair (s : Site) (i : ℕ) (b : Bond) (p q r x y z : ℕ) : i < 4 → b.1 - s = ![(x : ℤ) - p, y - q, z - r] →
    LpLe Pr (fun ω => Z (env ω) (vec s i) (rho b)) (1 / 4) (cZ p q r i x y z b.2)
  fall (s : Site) (i : ℕ) (b : Bond) (n : ℕ) : i < 4 → n ≤ Lat.len (b.1 - s) →
    LpLe Pr (fun ω => Z (env ω) (vec s i) (rho b)) (1 / 4) (cFall (i / 3) n)
  ball (s : Site) (i : ℕ) (b : Bond) (q : ℕ) : i < 4 → q ≤ 64 * ∑ c : Fin 3, (2 * (b.1 - s) c + lIs c b.2 - lIs c i : ℤ).natAbs ^ 2 →
    |vec s i b| ≤ cEnv 0 (i / 3) (cBin q) ∧ LpLe Pr (fun ω => Z (env ω) (vec s i) (rho b)) (1 / 4) (cEnv 3 (i / 3) (cBin q))
end Dec
end Mag
end
end

section -- Walk.Norms
/-! The a priori bounds that Walk uses. -/
noncomputable section
namespace Mag.Walk
open MeasureTheory Numerics Finset Lat

/-- A site and a direction mod 4, which is 3 for the site itself. -/
abbrev Pt := Site × ℕ
def vec (a : Pt) : L2 := Dec.vec a.1 (a.2 % 4)
def bond (a : Pt) : Bond := (a.1, .ofNat 3 (a.2 % 4))
def pt (x y z : ℕ) : Pt := (![(x / 4 : ℕ), y, z], x)
def ZZ (a b : Pt) (ω : Ω) : ℝ := Z (env ω) (vec a) (vec b)
def mono (P : ℕ → Pt) (a b : ℕ) (ω : Ω) : ℝ := if a = 0 then 1 else ZZ (P (a % 16)) (P (b % 16)) ω * mono P (a / 16) (b / 16) ω

structure V where (x y z : ℕ)
def V.pt (a : V) := Walk.pt a.x a.y a.z
def V.len (a b : V) := wLen a.x a.y a.z b.x b.y b.z
def V.pair (a b : V) := wPair a.x a.y a.z b.x b.y b.z
def chord (k c : ℕ) : ℝ := if k < 14 then (wQ (k + 1) c - wQ k c) / (4 * (wLam (k + 1) - wLam k)) else 0

variable [Law]
def Prof (c : ℕ) (f : Ω → ℝ) := ∀ k < 15, 2 ≤ k → LpLe Pr f (chord k c) (wLg (wQ k c) / wLg (32768 + 4 * wLam k) ^ chord k c)

class Norms : Prop where
  bare (p q r x y z) : x % 4 < 3 → Wt (wBare p q r x y z) (vec (pt p q r) (bond (pt x y z)))
  pair_lt (a b : V) : a.pair b < 512
  far_lt : ∀ t < 3, ∀ j ≤ wB, wFar t j < 512
  self (e : V) : e.x % 4 < 3 → e.pair e = 0
  fld (a e : V) : e.x % 4 < 3 → ∀ k < 15, |vec a.pt (bond e.pt)| + wLg (wQ k (a.pair e)) ≤ wLg (wG k (a.pair e))
  far (a e : V) : e.x % 4 < 3 → ∀ j ≤ wB, wRad j ≤ a.len e → ∀ k < 15, k ≠ 1 → wG k (a.pair e) ≤ wG k (wFar (a.x % 4 / 3) j)
  sup (a b e : V) : e.x % 4 < 3 → ∀ k < 15, k ≠ 1 → wG k (a.pair e) + wG k (b.pair e) ≤ 32768 + wS k (a.pair b)
  prof (a b : V) : Prof (a.pair b) (ZZ a.pt b.pt)
  prof_far (a e : V) : e.x % 4 < 3 → ∀ j ≤ wB, wRad j ≤ a.len e → Prof (wFar (a.x % 4 / 3) j) (ZZ a.pt e.pt)
  holder (L : List (ℕ × (Ω → ℝ))) (S : ℕ → ℕ) (k m) : (∀ x ∈ L, Prof x.1 x.2) → (∀ j, S j = (L.map (wQ j ·.1)).sum) → 2 ≤ k → k < 15 →
    (k = 2 ∨ S (k - 1) + m * wLam k ≤ S k + m * wLam (k - 1)) → (k = 14 ∨ S (k + 1) + m * wLam k ≤ S k + m * wLam (k + 1)) →
    LpLe Pr (fun ω => (L.map (·.2 ω)).prod) (m / 4) ((L.map fun x => wLg (wQ k x.1)).prod / wLg (32768 + m * wLam k))
  gam (a : Pt) : ∀ n < 24, LpLe Pr (ZZ a a) (3 / 4 / (n : ℕ)) (wLg (wGam n))
  tail (a b : Pt) : ∃ N : Bond → ℝ, (∀ e, LpLe Pr (fun ω => Z (env ω) (vec b) (rho e)) (1 / 4) (N e)) ∧ ∀ S : Finset Bond,
    (∀ e ∈ S, wTop ≤ 3 * len (e.1 - a.1) ∧ wTop ≤ 3 * len (e.1 - b.1)) → ∑ e ∈ S, |vec a e| * (|vec b e| + N e) ≤ wLg (wTail (a.2 % 4 / 3) (b.2 % 4 / 3))
end Walk
end Mag
end
end

section -- Apr.Stat
/-! Repeated trials, and pairs with the same law. -/
noncomputable section
namespace Mag.Apr
open Numerics Finset MeasureTheory Chance
open _root_.Mag.Walk hiding vec bond Good
variable {a b c o p q r x y z : ℕ}

theorem Maj.good [Fact Walk.Base.Facts] {L} {x : ℝ} {s : ℕ} (h : Maj L x) (s1 : s ≤ 63) : Walk.Good 1 c (fun d => zPay c s (L d)) (s / 64 * x * wLg c) := by
  have b := h.bm; have := lg_pos c
  --> b : BM fun d => ↑(L d);  this : 0 < wLg c
  have T (d) : tgt 0 c (zPay c s (L d)) ≤ 1 - s / 64 * L d / 2 ^ 32 := by
    have v1 := h.2 d; generalize L d = v at *; rw [zPay]; split_ifs with e; /-> v : ℕ;  v1 : v ≤ 2 ^ 32;  e : v = 0  ⊢ tgt 0 c ↑0 ≤ 1 - ↑s / 64 * ↑v / 2 ^ 32 -/ simp [e]
    --> v : ℕ;  v1 : v ≤ 2 ^ 32;  e : ¬v = 0
    --> ⊢ tgt 0 c ↑(zCeil (-Real.log (1 - ↑(s * v) / 274877906944) * wLg c) (64 * wLin c)) ≤ 1 - ↑s / 64 * ↑v / 2 ^ 32
    have P : (1 / 64 : ℝ) ≤ 1 - (s * v : ℕ) / 274877906944 := by grw [s1, v1]; /-> ⊢ 1 / 64 ≤ 1 - ↑(63 * 2 ^ 32) / 274877906944 -/ norm_num
    have Q := P.trans_lt' (c := 0) (by norm_num)
    --> Q : 0 < 1 - ↑(s * v) / 274877906944
    grw [tgt_anti (le_ceil ..), min_eq_left]
    --> ⊢ tgt 0 c (-Real.log (1 - ↑(s * v) / 274877906944) * wLg c) ≤ 1 - ↑s / 64 * ↑v / 2 ^ 32
    · simp only [tgt_zero, mul_div_cancel_right₀ _ this.ne', neg_neg, Real.exp_log Q]; push_cast; /-> ⊢ 1 - ↑s * ↑v / 274877906944 ≤ 1 - ↑s / 64 * ↑v / 2 ^ 32 -/ linarith
    --> ⊢ -Real.log (1 - ↑(s * v) / 274877906944) * wLg c ≤ ↑(64 * wLin c)
    grw [← Real.one_sub_inv_le_log_of_pos Q, ← P]; push_cast; /-> ⊢ -(1 - (1 / 64)⁻¹) * wLg c ≤ 64 * ↑(wLin c) -/ linarith [le_lin c]
  have A (d) := (Real.exp_nonneg _).trans (T d)
  --> A : ∀ (d : Draw), 0 ≤ 1 - ↑s / 64 * ↑(L d) / 2 ^ 32
  have B : ∫ d, 1 - (s / 64 : ℝ) * L d / 2 ^ 32 ∂law ≤ 1 - s / 64 * x := by lin_int; grw [← h.3]; /-> ⊢ 1 - ↑s / 64 * (2 ^ 32 * x) / 2 ^ 32 ≤ 1 - ↑s / 64 * x -/ linarith
  refine ⟨(measurable_from_nat (f := fun v => (zPay c s v : ℝ))).comp h.1, ?_, ?_⟩ <;> simp only [tgt_one, mul_div_cancel_right₀ _ this.ne']; /-> ⊢ 0 ≤ 1 - ↑s / 64 * x -/ exact (integral_nonneg A).trans B
  --> ⊢ ∫⁻ (d : Draw), ENNReal.ofReal (tgt 0 c ↑(zPay c s (L d))) ∂law ≤ ENNReal.ofReal (1 - ↑s / 64 * x)
  grw [← B, ofReal_integral_eq_lintegral_ofReal (by bm) (.of_forall A)]; gcongr; /-> d : Draw  ⊢ tgt 0 c ↑(zPay c s (L d)) ≤ 1 - ↑s / 64 * ↑(L d) / 2 ^ 32 -/ apply T
seal zAcc zPay randint
def play (f : ℕ → ℕ) (c t m d) := zPlay d c t m (f 0) (f 1) (f 2) (f 3) (f 4) (f 5) (f 6) (f 7) (f 8) (f 9) (f 10) (f 11) (f 12) (f 13) (f 14) (f 15) (f 16) (f 17) (f 18) (f 19) (f 20) (f 21) (f 22) (f 23) (f 24) (f 25) (f 26) (f 27) (f 28) (f 29) (f 30) (f 31) (f 32) (f 33) (f 34) (f 35) (f 36) (f 37) (f 38) (f 39) (f 40) (f 41) (f 42) (f 43) (f 44) (f 45) (f 46) (f 47)
theorem play_good [Fact Walk.Base.Facts] {f} {x : ℝ} (h : Maj (acc f) x) (c t m) : Walk.Good 0 c (play f c t m ·) (m / 2 ^ 32 * x * wLg c) := by
  unfold play zPlay; extract_lets s n one
  --> s n : ℕ;  one : Draw → ℕ
  --> ⊢ Walk.Good 0 c (fun x => ↑(∑ i ∈ range n, one (part x i))) (↑m / 2 ^ 32 * x * wLg c)
  obtain ⟨s0, s1, n0⟩ : 0 < s ∧ s ≤ 63 ∧ 0 < n := ⟨by omega, by omega, Nat.succ_pos _⟩
  have M : m < 67108864 * s * n := Nat.lt_mul_div_succ _ (by omega)
  clear_value n s; push_cast
  --> ⊢ Walk.Good 0 c (fun x => ∑ x_1 ∈ range n, ↑(one (part x x_1))) (↑m / 2 ^ 32 * x * wLg c)
  refine (Good.sum (n := n) (c := c) (F := fun _ d => one d) (Y := fun _ => ((m : ℝ) / 2 ^ 32 * x * wLg c) / n) fun _ _ => ?_).mono (y := m / 2 ^ 32 * x * wLg c) (by simp [mul_div_cancel₀, n0.ne'])
  --> x✝ : x✝¹ < n  ⊢ Walk.Good 0 c (fun d => ↑(one d)) (↑m / 2 ^ 32 * x * wLg c / ↑n)
  refine (Good.bind (c := c) (F := fun k d => (if k < m then zPay c s (acc f d) else 0 : ℕ)) (Y := fun k => if k < m then s / 64 * x * wLg c else 0)
    0 0 M.pos fun k _ => by split; exacts [h.good s1, .const (by simp) (by simp)]).weak.mono ?_
  --> ⊢ ↑m / 2 ^ 32 * x * wLg c / ↑n ≤ (∑ k ∈ range (67108864 * s * n), if k < m then ↑s / 64 * x * wLg c else 0) / ↑(67108864 * s * n)
  rw [← sum_filter, show filter _ _ = range m by ext; simp; omega]; apply le_of_eq; simp; /-> ⊢ ↑m / 2 ^ 32 * x * wLg c / ↑n = ↑m * (↑s / 64 * x * wLg c) / (67108864 * ↑s * ↑n) -/ field

def shift (t : Site) : Iso := ⟨1, 1, t⟩
theorem pull_shift (a : Pt) (t) : (shift t).pull (Walk.vec (a.1 + t, a.2)) = Walk.vec a := by
  have e : a.1 + t = (shift t).site a.1 := by ext; simp [Iso.site_apply, shift]; /-> x✝ : Fin 3  ⊢ a.1 x✝ = a.1 ((Equiv.symm 1) x✝) -/ rfl
  simp only [Walk.vec, Dec.vec, e]; split; /-> h✝ : a.2 % 4 = 3  ⊢ (shift t).pull (flow ((shift t).site a.1)) = flow a.1 -/ apply Iso.pull_flow
  --> h✝ : ¬a.2 % 4 = 3
  --> ⊢ (shift t).pull (rho ((shift t).site a.1, Fin.ofNat 3 (a.2 % 4))) = rho (a.1, Fin.ofNat 3 (a.2 % 4))
  simpa [Iso.bond_apply, shift, Iso.sgn] using (shift t).pull_rho (a.1, .ofNat 3 (a.2 % 4))
theorem rel_co : zRel p q r x y z % 4 = x % 4 ∧ ∀ c, zCo (zRel p q r x y z) c = [131072 + x / 4 - p / 4, 131072 + y - q, 131072 + z - r].getD (min c 2) 0 % 262144 :=
  (co_key (f := fun c => [131072 + x / 4 - p / 4, 131072 + y - q, 131072 + z - r].getD c 0 % 262144) (by omega) (by omega) (by simp [zRel])).2
theorem small_rel : Small (zRel p q r x y z) := fun c => by rw [rel_co.2]; /-> ⊢ [131072 + x / 4 - p / 4, 131072 + y - q, 131072 + z - r].getD (min c 2) 0 % 262144 < 2 ^ 18 -/ omega
theorem len_pt : Lat.len ((pt x y z).1 - (pt p q r).1) = wLen p q r x y z := by simp [wLen, Lat.len, pt, Lat.lDist_eq]
theorem pull_rel (h : wLen p q r x y z < 131072) : (shift (131072 - (pt p q r).1)).pull (vec (zRel p q r x y z)) = Walk.vec (pt x y z) := by
  have : site (zRel p q r x y z) = (pt x y z).1 + (131072 - (pt p q r).1) := by
    simp only [wLen, lLen, Lat.lDist_eq, max_lt_iff] at h; ext i; /-> h : (↑(x / 4) - ↑(p / 4)).natAbs < 131072 ∧ (↑y - ↑q).natAbs < 131072 ∧ (↑z - ↑r).natAbs < 131072;  i : Fin 3  ⊢ site (zRel p q r x y z) i = ((pt x y z).1 + (131072 - (pt p q r).1)) i -/ fin_cases i <;> simp [site, rel_co.2] <;> simp [pt] <;> omega
  simp only [vec, bond, rel_co.1, this]; /-> ⊢ … (if x % 4 = 3 then flow ((pt x y z).1 + (131072 - (pt p q r).1)) else rho ((pt x y z).1 + (131072 - (pt p q r).1), Fin.ofNat 3 (x % 4))) = Walk.vec (pt x y z) -/ exact pull_shift (pt x y z) _

variable [Law] [Exact]
theorem lp_iso {v w v' w' : L2} (I : Iso) : (∃ s : ℝ, |s| = 1 ∧ I.pull v' = s • v) → (∃ s : ℝ, |s| = 1 ∧ I.pull w' = s • w) →
    LpLe Pr (fun ω => Z (env ω) v w) = LpLe Pr fun ω => Z (env ω) v' w' := by
  rintro ⟨s, a, b⟩ ⟨t, c, d⟩
  --> s : ℝ;  a : |s| = 1;  b : I.pull v' = s • v;  t : ℝ;  c : |t| = 1;  d : I.pull w' = t • w
  have e (ω : Ω) : |Z (env ω) v' w'| = |Z (env (ω ∘ I.bond)) v w| := by rw [← I.Z_pull]; /-> ⊢ |Z (env ω ∘ ⇑I.bond) (I.pull v') (I.pull w')| = |Z (env (ω ∘ ⇑I.bond)) v w| -/ simp [*, Z, env_comp, inner_smul_left, inner_smul_right]
  ext; /-> ⊢ LpLe Pr (fun ω => Z (env ω) v w) x✝¹ x✝ ↔ LpLe Pr (fun ω => Z (env ω) v' w') x✝¹ x✝ -/ exact ⟨fun h => (h.comp_mp (Exact.inv I)).mono fun ω => (e ω).le, fun h => (h.comp_mp (Exact.inv I.symm)).mono (by simp [e, Function.comp_assoc])⟩
def Lp (a b : ℕ) := LpLe Pr fun ω => Z (env ω) (vec a) (vec b)
theorem lp_rep (ha : Small a) (hb : Small b) (e : zKind a b = c) (h : c ≠ 0) (k : zRep c 2 = 3) : Lp a b = Lp (zRep c 0) (zRep c 1) := by
  subst e; obtain ⟨p, q⟩ := kind_like (l := 0) h; simp [zLike, k] at q
  --> h : zKind a b ≠ 0;  k : zRep (zKind a b) 2 = 3
  --> p : zRep (zKind a b) 0 = zMove (zHint (zEnd a b 0) (zEnd a b 1)) (zEnd a b 0) (zEnd a b (2 * 0))
  --> q : zRep (zKind a b) 1 = zMove (zHint (zEnd a b 0) (zEnd a b 1)) (zEnd a b 0) (zEnd a b 1)
  --> ⊢ Lp a b = Lp (zRep (zKind a b) 0) (zRep (zKind a b) 1)
  have S (i) : Small (zEnd a b i) := by unfold zEnd zSide; /-> ⊢ Small (if zClass a b = 0 then if i % 2 = 0 then b else a else if i % 2 = 0 then a else b) -/ split_ifs <;> assumption
  obtain ⟨I, h⟩ := move (zHint (zEnd a b 0) (zEnd a b 1)) (S 0)
  --> I : Iso
  --> h : ∀ (e : ℕ), Small e → Ok (zMove (zHint (zEnd a b 0) (zEnd a b 1)) (zEnd a b 0) e) ∧ ∃ s, |s| = 1 ∧ I.pull (vec (zMove (zHint (zEnd a b 0) (zEnd a b 1)) (zEnd a b 0) e)) = s • vec e
  rw [p, q]; refine .trans ?_ (lp_iso I (h _ (S _)).2 (h _ (S _)).2)
  --> ⊢ Lp a b = LpLe Pr fun ω => Z (env ω) (vec (zEnd a b (2 * 0))) (vec (zEnd a b 1))
  unfold zEnd; split; /-> h✝ : zClass a b = 0  ⊢ Lp a b = LpLe Pr fun ω => Z (env ω) (vec (zSide b a (2 * 0))) (vec (zSide b a 1)) -/ exacts [congrArg _ (funext fun _ => Z_symm ..), rfl]
theorem lp_size {n} (p : zP o ≠ 0) (h : ∫ ω, size a b o ω ∂Pr ≤ wLg n ^ zP o / zLg (zMass (zKind a b) o)) : Lp a b (zP o : ℝ)⁻¹ (wLg n) := by
  simp only [size, zU, integral_div] at h; /-> h : (∫ (a_1 : Ω), |Z (env a_1) (vec a) (vec b)| ^ zP o ∂Pr) / zLg (zMass (zKind a b) o) ≤ … -/ exact .of_pow (by bm) (by omega) (lg_pos n) ((div_le_div_iff_of_pos_right (Real.exp_pos _)).1 h)
theorem zLg_eq (n) : zLg n = wLg (16384 + 4 * n) := by unfold zLg wLg; push_cast; /-> ⊢ Real.exp (Real.log 2 * ((↑n - 4096) / 16)) = Real.exp (Real.log 2 * ((16384 + 4 * ↑n - 32768) / 64)) -/ ring_nf
theorem stat_good [Fact Walk.Base.Facts] [S : Spec] (h : Has a b o) (ho : o < 16) (t) :
    Walk.Good 0 34048 (zStat · a b o t) ((t / 63 : ℕ) * (∫ ω, size a b o ω ∂Pr) * wLg 34048) := by
  refine (play_good (S.acc ([a, b, o + 16].getD · 0) 1 (by simp [sum_range_succ, ho]) one_pos (by rintro (_ | j) <;> simp [Nat.mod_eq_of_lt ho, h, mul_add])) _ t
    (4294967296 * (t / 63))).mono ?_
  --> ⊢ … * wLg 34048 ≤ (↑(4294967296 * (t / 63)) / 2 ^ 32 * ∫ (ω : Ω), ∏ j ∈ range 16, size ([a, b, o + 16].getD (3 * j) 0) ([a, b, o + 16].getD (3 * j + 1) 0) ([a, b, o + 16].getD (3 * j + 2) 0 % 16) ω ^ (↑([a, b, o + 16].getD (3 * j + 2) 0 / 16) / ↑1) ∂Pr) * wLg 34048
  norm_num [prod_range_succ, Nat.div_eq_of_lt ho, Nat.mod_eq_of_lt ho]
end Apr
end Mag
end
end

section -- Walk.Fixed
/-! The rounding errors of wKer. -/
noncomputable section
namespace Mag.Walk
open Numerics
variable {n m s f t i j u p q r : ℕ} {x y e e' : ℝ}

def Lo (n : ℕ) (x e : ℝ) := n ≤ x ∧ x ≤ n + e
namespace Lo
theorem rfl : Lo n n 0 := by simp [Lo]
theorem cast (h : Lo n x e) (y e') (a : x = y := by push_cast; ring) (b : e ≤ e' := by norm_num) : Lo n y e' := a ▸ ⟨h.1, by grw [h.2, b]⟩
theorem add (h : Lo n x e) (k : Lo m y e') : Lo (n + m) (x + y) (e + e') := by constructor <;> push_cast <;> linarith [h.1, h.2, k.1, k.2]
theorem mul {a b} (h : Lo n x e) (k : Lo m y e') (A : x ≤ a) (B : y ≤ b) : Lo (n * m) (x * y) (e * b + e' * a) := by
  have := n.cast_nonneg.trans h.1; have := m.cast_nonneg.trans k.1; have := sub_le_iff_le_add'.2 h.2; have l := sub_le_iff_le_add'.2 k.2
  --> this✝¹ : 0 ≤ x;  this✝ : 0 ≤ y;  this : x - ↑n ≤ e;  l : y - ↑m ≤ e'
  have _ := (sub_nonneg.2 h.1).trans this; have _ := (sub_nonneg.2 k.1).trans l
  --> x✝¹ : 0 ≤ e;  x✝ : 0 ≤ e'
  rw [Lo, Nat.cast_mul]; /-> ⊢ ↑n * ↑m ≤ x * y ∧ x * y ≤ ↑n * ↑m + (e * b + e' * a) -/ exact ⟨by grw [h.1, k.1], by grw [← h.1.trans A, ← B, ← this, ← l]; /-> ⊢ x * y ≤ ↑n * ↑m + ((x - ↑n) * y + (y - ↑m) * ↑n) -/ linarith⟩
theorem smul (h : Lo n x e) (m : ℕ) : Lo (m * n) (m * x) (e * m) := by simpa using rfl.mul h le_rfl le_rfl
theorem div (h : Lo n x e) (s) (k := s) (l : 0 < k ∧ k ≤ s := by omega) : Lo (n / s) (x / s) (e / k + 1) := by
  have : 0 ≤ e := by linarith [h.1, h.2]
  obtain ⟨_, l⟩ := l; refine ⟨by grw [Nat.cast_div_le, h.1], ?_⟩
  --> left✝ : 0 < k;  l : k ≤ s  ⊢ x / ↑s ≤ ↑(n / s) + (e / ↑k + 1)
  grw [h.2, add_div, Nat.lt_floor_add_one (n / s : ℝ), Nat.floor_div_eq_div, add_right_comm, add_assoc]; /-> ⊢ ↑(n / s) + (e / ↑s + 1) ≤ ↑(n / s) + (e / ↑k + 1) -/ gcongr
end Lo

theorem sqrt_spec (h : n < (m + 1) ^ 2) : wSqrt n m * wSqrt n m ≤ n ∧ n < (wSqrt n m + 1) ^ 2 := by
  fun_induction wSqrt with
  --> l : (m + n / m) / 2 < m
  --> ih : n < ((m + n / m) / 2 + 1) ^ 2 → wSqrt n ((m + n / m) / 2) * wSqrt n ((m + n / m) / 2) ≤ n ∧ n < (wSqrt n ((m + n / m) / 2) + 1) ^ 2
  --> ⊢ wSqrt n ((m + n / m) / 2) * wSqrt n ((m + n / m) / 2) ≤ n ∧ n < (wSqrt n ((m + n / m) / 2) + 1) ^ 2
  | case1 m l ih => exact ih (by linarith only [Nat.lt_mul_div_succ n l.pos, four_mul_le_sq_add m (n / m + 1), Nat.mul_self_le_mul_self (Nat.lt_mul_div_succ (m + n / m) two_pos).nat_succ_le])
  --> l : ¬(m + n / m) / 2 < m  ⊢ m * m ≤ n ∧ n < (m + 1) ^ 2
  | case2 m l => exact ⟨(Nat.mul_le_mul_left _ (by omega)).trans (Nat.mul_div_le n m), h⟩
theorem radial {ρ : ℝ} (S : s = ρ ^ 2) (l : n ≤ ρ) (h : 128 ≤ n ∧ 16384 ≤ s) (A : Lo i (2 ^ 30 * x) 13) (B : Lo j (2 ^ 30 * y) 13) (a : x ≤ 1) (b : y ≤ 1) :
    |wRadial s n i j - 2 ^ 45 * (ρ + (x - y) / ρ)| ≤ 130 + (524288 / n : ℝ) := by
  unfold wRadial; extract_lets g w t
  --> g w t : ℕ
  --> ⊢ |↑(w + t * i / 33554432 - t * j / 33554432) - 2 ^ 45 * (ρ + (x - y) / ρ)| ≤ 130 + 524288 / ↑n
  have G : g * g ≤ _ ∧ _ < (g + 1) ^ 2 := sqrt_spec (by
    --> ⊢ 1073741824 * s < (21600 * n + 12428 * s / n + 1) ^ 2
    linarith only [Nat.lt_mul_div_succ (12428 * s) (show 0 < n by omega), four_mul_le_sq_add (21600 * n) (12428 * s / n + 1)])
  --> G : g * g ≤ 1073741824 * s ∧ 1073741824 * s < (g + 1) ^ 2
  have k : 128 ≤ ρ := le_trans (mod_cast h.1) l
  have W : Lo w (2 ^ 45 * ρ) 65 := by
    obtain ⟨(c : (w : ℝ) ≤ _), (d : _ ≤ (w : ℝ) + _)⟩ : Lo w _ _ := .add .rfl (.div .rfl (2 * g + 1)); clear_value t w g; clear * - c d G S k
    --> c : ↑w ≤ ↑(1073741824 * g) + ↑(1073741824 * (1073741824 * s - g * g)) / ↑(2 * g + 1)
    --> d : ↑(1073741824 * g) + ↑(1073741824 * (1073741824 * s - g * g)) / ↑(2 * g + 1) ≤ ↑w + (0 + (0 / ↑(2 * g + 1) + 1))
    push_cast [G.1, S] at c d; rify [S] at G; have := g.cast_nonneg (α := ℝ)
    --> c : ↑w ≤ 1073741824 * ↑g + 1073741824 * (1073741824 * ρ ^ 2 - ↑g * ↑g) / (2 * ↑g + 1)
    --> d : 1073741824 * ↑g + 1073741824 * (1073741824 * ρ ^ 2 - ↑g * ↑g) / (2 * ↑g + 1) ≤ ↑w + (0 + (0 / (2 * ↑g + 1) + 1))
    --> G : ↑g * ↑g ≤ 1073741824 * ρ ^ 2 ∧ 1073741824 * ρ ^ 2 < (↑g + 1) ^ 2;  this : 0 ≤ ↑g
    have p : g ≤ 2 ^ 15 * ρ := le_of_sq_le_sq (by linarith) (by positivity); have q : 2 ^ 15 * ρ ≤ g + 1 := le_of_sq_le_sq (by linarith) (by positivity)
    constructor
    --> ⊢ ↑w ≤ 2 ^ 45 * ρ
    · grw [c, ← le_sub_iff_add_le', div_le_iff₀ (by positivity)]; /-> ⊢ 1073741824 * (1073741824 * ρ ^ 2 - ↑g * ↑g) ≤ (2 ^ 45 * ρ - 1073741824 * ↑g) * (2 * ↑g + 1) -/ linarith [mul_nonneg (sub_nonneg.2 p) (sub_nonneg.2 q)]
    --> ⊢ 2 ^ 45 * ρ ≤ ↑w + 65
    · rw [← le_sub_iff_add_le', div_le_iff₀ (by positivity), zero_div] at d
      --> d : 1073741824 * (1073741824 * ρ ^ 2 - ↑g * ↑g) ≤ (↑w + (0 + (0 + 1)) - 1073741824 * ↑g) * (2 * ↑g + 1)
      exact le_of_mul_le_mul_right (a := 2 * (g : ℝ) + 1) (by linarith [sq_nonneg (2 ^ 15 * ρ - g - 1 / 2)]) (by positivity)
  have T : Lo t _ _ := (W.div (32 * s) 65).cast (2 ^ 40 / ρ) 2 (by push_cast [S]; /-> ⊢ 2 ^ 45 * ρ / (32 * ρ ^ 2) = 2 ^ 40 / ρ -/ field)
  --> T : Lo t (2 ^ 40 / ρ) 2
  have C {i x} (A : Lo i (2 ^ 30 * x) 13) (a : x ≤ 1) := ((T.mul A (a := 2 ^ 40 / n) (b := 2 ^ 30) (by gcongr; norm_cast; omega) (by linarith only [a])).div 33554432).cast
    (2 ^ 45 * (x / ρ)) (65 + 13 / 16 * (524288 / n)) (b := le_of_eq (by push_cast; /-> A✝ : Lo i✝ (2 ^ 30 * x✝) 13;  a✝ : x✝ ≤ 1  ⊢ (2 * 2 ^ 30 + 13 * (2 ^ 40 / ↑n)) / 33554432 + 1 = 65 + 13 / 16 * (524288 / ↑n) -/ ring))
  --> C : ∀ {i : ℕ} {x : ℝ}, Lo i (2 ^ 30 * x) 13 → x ≤ 1 → Lo (t * i / 33554432) (2 ^ 45 * (x / ρ)) (65 + 13 / 16 * (524288 / ↑n))
  have ⟨a1, a2⟩ := C A a; have ⟨b1, b2⟩ := C B b; have : y / ρ ≤ 1 := by grw [b, ← k]; /-> a1 : ↑(t * i / 33554432) ≤ 2 ^ 45 * (x / ρ);  a2 : 2 ^ 45 * (x / ρ) ≤ ↑(t * i / 33554432) + (65 + 13 / 16 * (524288 / ↑n));  b1 : ↑(t * j / 33554432) ≤ 2 ^ 45 * (y / ρ);  b2 : 2 ^ 45 * (y / ρ) ≤ ↑(t * j / 33554432) + (65 + 13 / 16 * (524288 / ↑n))  ⊢ 1 / 128 ≤ 1 -/ norm_num
  --> a1 : ↑(t * i / 33554432) ≤ 2 ^ 45 * (x / ρ)
  --> a2 : 2 ^ 45 * (x / ρ) ≤ ↑(t * i / 33554432) + (65 + 13 / 16 * (524288 / ↑n))
  --> b1 : ↑(t * j / 33554432) ≤ 2 ^ 45 * (y / ρ)
  --> b2 : 2 ^ 45 * (y / ρ) ≤ ↑(t * j / 33554432) + (65 + 13 / 16 * (524288 / ↑n))
  generalize t * i / _ = u, t * j / _ = v at *; clear_value t w; clear * - a1 a2 b1 b2 W k this
  --> u v : ℕ;  a1 : ↑u ≤ 2 ^ 45 * (x / ρ);  a2 : 2 ^ 45 * (x / ρ) ≤ ↑u + (65 + 13 / 16 * (524288 / ↑n))
  --> b1 : ↑v ≤ 2 ^ 45 * (y / ρ);  b2 : 2 ^ 45 * (y / ρ) ≤ ↑v + (65 + 13 / 16 * (524288 / ↑n))
  --> ⊢ |↑(w + u - v) - 2 ^ 45 * (ρ + (x - y) / ρ)| ≤ 130 + 524288 / ↑n
  rw [Nat.cast_sub (by rify; linarith [W.2, u.cast_nonneg (α := ℝ)]), sub_div, abs_le]; push_cast
  --> ⊢ -(130 + 524288 / ↑n) ≤ ↑w + ↑u - ↑v - 2 ^ 45 * (ρ + (x / ρ - y / ρ)) ∧ ↑w + ↑u - ↑v - 2 ^ 45 * (ρ + (x / ρ - y / ρ)) ≤ 130 + 524288 / ↑n
  constructor <;> linarith [W.1, W.2, show (0 : ℝ) ≤ 524288 / n by positivity]
theorem asym (h : 128 ≤ n) (l : n * n ≤ p + q + r) : |wAsym f p q r n - wScale f * lFar f p q r| ≤ wSlack f n := by
  unfold wAsym; extract_lets s x1 y1 z1 a aa b v
  --> s x1 y1 z1 a aa b v : ℕ
  --> ⊢ |↑(if f = 0 then v / s * 1048576 + v % s * 1048576 / s else v) - wScale f * lFar f ↑p ↑q ↑r| ≤ wSlack f n
  have s0 : 16384 ≤ s := (Nat.mul_le_mul h h).trans l; have S : (p + q + r : ℝ) = s := by simp [s]
  have X (p : ℕ) (h : p ≤ s := by omega) : Lo (1073741824 * p / s) (2 ^ 30 * (p / s)) 1 ∧ (2 ^ 30 * (p / s) : ℝ) ≤ 2 ^ 30 :=
    ⟨(Lo.rfl.div s).cast .., by grw [h, div_self_le_one, mul_one]⟩
  obtain ⟨⟨⟨X, x⟩, Y, y⟩, Z, z⟩ := And.intro (And.intro (X p) (X q)) (X r)
  --> X : Lo (1073741824 * p / s) (2 ^ 30 * (↑p / ↑s)) 1;  x : 2 ^ 30 * (↑p / ↑s) ≤ 2 ^ 30
  --> Y : Lo (1073741824 * q / s) (2 ^ 30 * (↑q / ↑s)) 1;  y : 2 ^ 30 * (↑q / ↑s) ≤ 2 ^ 30
  --> Z : Lo (1073741824 * r / s) (2 ^ 30 * (↑r / ↑s)) 1;  z : 2 ^ 30 * (↑r / ↑s) ≤ 2 ^ 30
  obtain ⟨α, ha⟩ : ∃ α : ℝ, (p * q + (p + q) * r) * (1 / s) * (1 / s) = α := ⟨_, rfl⟩
  have α1 : α ≤ 1 / 2 := by rw [← ha]; field_simp; rw [← S]; /-> ⊢ (↑p * ↑q + (↑p + ↑q) * ↑r) * 2 ≤ (↑p + ↑q + ↑r) ^ 2 -/ linarith only [show (0 : ℝ) ≤ p ^ 2 + q ^ 2 + r ^ 2 by positivity]
  have A : Lo a _ _ := ((((X.mul Y x y).add (X.mul Z x z)).add (Y.mul Z y z)).div 1073741824).cast (2 ^ 30 * α) 7 (by push_cast [← ha]; /-> ⊢ (2 ^ 30 * (↑p / ↑s) * (2 ^ 30 * (↑q / ↑s)) + 2 ^ 30 * (↑p / ↑s) * (2 ^ 30 * (↑r / ↑s)) + 2 ^ 30 * (↑q / ↑s) * (2 ^ 30 * (↑r / ↑s))) / 1073741824 = 2 ^ 30 * ((↑p * ↑q + (↑p + ↑q) * ↑r) * (1 / ↑s) * (1 / ↑s)) -/ ring)
  --> A : Lo a (2 ^ 30 * α) 7
  have k : 2 ^ 30 * α ≤ 2 ^ 30 := by linarith only [α1]
  have C : Lo aa _ _ := (A.mul A k k).div 1073741824
  --> C : Lo aa (2 ^ 30 * α * (2 ^ 30 * α) / ↑1073741824) ((7 * 2 ^ 30 + 7 * 2 ^ 30) / ↑1073741824 + 1)
  have B : Lo b _ _ := (((X.mul Y x y).div 1073741824).mul Z (a := 2 ^ 30) (by grw [x, y]; norm_num) z).div 1073741824
  --> B : Lo b (2 ^ 30 * (↑p / ↑s) * (2 ^ 30 * (↑q / ↑s)) / ↑1073741824 * (2 ^ 30 * (↑r / ↑s)) / ↑1073741824) ((((1 * 2 ^ 30 + 1 * 2 ^ 30) / ↑1073741824 + 1) * 2 ^ 30 + 1 * 2 ^ 30) / ↑1073741824 + 1)
  have M {i j x y e e'} (h : Lo i x e) (k : Lo j y e') (l : (e + (e' / (16384 : ℕ) + 1)) / (384 : ℕ) + 1 ≤ 13 := by norm_num) :=
    ((h.add (k.div s 16384)).div 384).cast (2 ^ 30 * ((x + y / s) / 412316860416)) 13 (b := l)
  --> M : ∀ {i j : ℕ} {x y e e' : ℝ}, Lo i x e → Lo j y e' → autoParam ((e + (e' / ↑16384 + 1)) / ↑384 + 1 ≤ 13) asym._auto_1_8 → Lo ((i + j / s) / 384) (2 ^ 30 * ((x + y / ↑s) / 412316860416)) 13
  have ρ := (Real.sq_sqrt s.cast_nonneg).symm; have α0 : 0 ≤ α := ha ▸ by positivity
  --> ρ : ↑s = √↑s ^ 2
  have R {i j x y} := @radial n s i j x y _ ρ (Real.le_sqrt_of_sq_le (by rw [sq]; exact_mod_cast l)) ⟨h, s0⟩
  --> R : ∀ {i j : ℕ} {x y : ℝ}, Lo i (2 ^ 30 * x) 13 → Lo j (2 ^ 30 * y) 13 → x ≤ 1 → y ≤ 1 → |↑(wRadial s n i j) - 2 ^ 45 * (√↑s + (x - y) / √↑s)| ≤ 130 + 524288 / ↑n
  have V : |v - wScale f * lFar f p q r * if f = 0 then (s / 1048576 : ℝ) else 1| ≤ 130 + 524288 / n := by
    simp only [v, wScale, lFar, S, ha, lUnit]; clear v; clear_value b aa a z1 y1 x1; split_ifs
    --> h✝ : f = 0
    --> ⊢ |↑(wRadial s n ((103079215104 + (296352743424 + 13860 * aa) / s) / 384) ((480 * a + (4032 * a + 13608 * b) / s) / 384)) - 288230376151711744 / 3 / (1 / (1536 * Real.pi)) * (1 / (1536 * Real.pi) * √↑s * (1 / ↑s * (384 + 1 / ↑s * (96 - 480 * α + 1 / ↑s * (276 + α * (13860 * α - 4032) - 13608 * (↑p * ↑q * ↑r * (1 / ↑s) * (1 / ↑s) * (1 / ↑s))))))) * (↑s / 1048576)| ≤ 130 + 524288 / ↑n
    apply (R (M .rfl (.add .rfl (C.smul 13860))) (M (A.smul 480) ((A.smul 4032).add (B.smul 13608))) ?_ ?_).trans_eq'; rotate_right
    --> h✝ : ¬f = 0
    --> ⊢ |↑(wRadial s n ((96 * a + (528 * a + 1512 * b) / s) / 384) ((103079215104 + (64424509440 + 1260 * aa) / s) / 384)) - -549755813888 / 3 / (1 / (1536 * Real.pi)) * (1 / (1536 * Real.pi) * √↑s * (1 / ↑s * (48 - 48 * α + 1 / ↑s * (30 + α * (630 * α - 264) - 756 * (↑p * ↑q * ↑r * (1 / ↑s) * (1 / ↑s) * (1 / ↑s)))) - 192)) * 1| ≤ 130 + 524288 / ↑n
    apply (R (M (A.smul 96) ((A.smul 528).add (B.smul 1512))) (M .rfl (.add .rfl (C.smul 1260))) ?_ ?_).trans_eq'
    all_goals first | (congrm |_ - ?_|; rw [show ∀ x, x / √s = x * √s / s by simp [mul_div_assoc, Real.sqrt_div_self', -one_div, mul_one_div]]; push_cast; field) | (grw [α1]; try grw [x, y, z])
    --> ⊢ (↑96 * (2 ^ 30 * (1 / 2)) + (↑528 * (2 ^ 30 * (1 / 2)) + ↑1512 * (2 ^ 30 * 2 ^ 30 / ↑1073741824 * 2 ^ 30 / ↑1073741824)) / ↑s) / 412316860416 ≤ 1
    all_goals grw [← s0]; norm_num <;> linarith only [α1]
  have D : Lo (v / s * 1048576 + v % s * 1048576 / s) (v / (s / 1048576)) 1 :=
    (Lo.rfl.add (Lo.rfl.div s)).cast _ _ (by conv_rhs => {rw [← Nat.div_add_mod v s]}; push_cast; /-> ⊢ ↑(v / s) * 1048576 + ↑(v % s) * 1048576 / ↑s = (↑s * ↑(v / s) + ↑(v % s)) / (↑s / 1048576) -/ field)
  have n0 : 0 < n := by omega
  rw [wSlack, if_neg (c := n < 64) (by omega)]; grw [← le_add_of_nonneg_right (b := (281474976710656 / n ^ 5 : ℝ)) (by positivity), ← V]
  --> ⊢ … ≤ (|↑v - wScale f * lFar f ↑p ↑q ↑r * if f = 0 then ↑s / 1048576 else 1| * if f = 0 then 1048576 / ↑(n * n) else 1) + 1
  generalize wScale f * _ = w; split; swap; /-> w : ℝ;  h✝ : ¬f = 0  ⊢ |↑v - w| ≤ |↑v - w * 1| * 1 + 1 -/ simp
  --> w : ℝ;  h✝ : f = 0
  --> ⊢ |↑(v / s * 1048576 + v % s * 1048576 / s) - w| ≤ |↑v - w * (↑s / 1048576)| * (1048576 / ↑(n * n)) + 1
  grw [show n * n ≤ s from l, abs_sub_le _ (v / (s / 1048576) : ℝ), abs_of_nonpos (sub_nonpos.2 D.1), neg_sub, sub_le_iff_le_add'.2 D.2,
    ← abs_of_pos (a := (1048576 / s : ℝ)) (by positivity), ← abs_mul, add_comm]
  --> ⊢ |↑v / (↑s / 1048576) - w| + 1 ≤ |(↑v - w * (↑s / 1048576)) * (1048576 / ↑s)| + 1
  apply le_of_eq; congrm |?_| + 1; /-> ⊢ ↑v / (↑s / 1048576) - w = (↑v - w * (↑s / 1048576)) * (1048576 / ↑s) -/ field

variable [F : Fact Walk.Ker.Facts]
theorem pot_spec (hf : f < 2) (h : 7 ≤ lLen p q r) : |wPot f p q r - wScale f * lAny f p q r| ≤ wSlack f (lLen p q r) := by
  rw [wPot, lAny, if_pos hf, lPot]; have ⟨n, k⟩ := F.1.1; split
  --> n : 128 < lNear
  --> k : ∀ f < 2, ∀ z < lNear - 1, ∀ y < z + 1, ∀ x < y + 1, z < 7 ∨ |↑(wSorted f z y x) - wScale f * lIn f z y x| ≤ wSlack f z
  --> h✝ : lLen p q r + 1 < lNear
  --> ⊢ |↑(wSorted f (lLen p q r) (max (min p q) (min (max p q) r)) (min p (min q r))) - wScale f * lIn f (lLen p q r) (max (min p q) (min (max p q) r)) (min p (min q r))| ≤ wSlack f (lLen p q r)
  · exact (k f hf _ (by omega) _ (by unfold lLen; omega) _ (by omega)).resolve_left (by omega)
  --> n : 128 < lNear
  --> k : ∀ f < 2, ∀ z < lNear - 1, ∀ y < z + 1, ∀ x < y + 1, z < 7 ∨ |↑(wSorted f z y x) - wScale f * lIn f z y x| ≤ wSlack f z
  --> h✝ : ¬lLen p q r + 1 < lNear
  --> ⊢ |↑(wSorted f (lLen p q r) (max (min p q) (min (max p q) r)) (min p (min q r))) - wScale f * lFar f (↑p ^ 2) (↑q ^ 2) (↑r ^ 2)| ≤ wSlack f (lLen p q r)
  rw [wSorted, if_neg (by omega)]; convert asym (n := lLen p q r) (by omega) le_add_self using 3
  --> ⊢ … = wScale f * lFar f ↑(min p (min q r) * min p (min q r)) ↑(max (min p q) (min (max p q) r) * max (min p q) (min (max p q) r)) ↑(lLen p q r * lLen p q r)
  have a (x y z) : lFar f x y z = lFar f y x z := by simp only [lFar, add_comm x, mul_comm x]
  have b (x y z) : lFar f x y z = lFar f x z y := by simp only [lFar, add_right_comm x y, mul_right_comm x y, show x * y + (x + y) * z = x * z + (x + z) * y by ring]
  simp only [lLen, sq, Nat.cast_mul]; clear * - a b
  --> ⊢ wScale f * lFar f (↑p * ↑p) (↑q * ↑q) (↑r * ↑r) = wScale f * lFar f (↑(min p (min q r)) * ↑(min p (min q r))) (↑(max (min p q) (min (max p q) r)) * ↑(max (min p q) (min (max p q) r))) (↑(max p (max q r)) * ↑(max p (max q r)))
  wlog h : p ≤ q; /-> this : ∀ {f p q r : ℕ} [F : Fact Walk.Ker.Facts], (∀ (x y z : ℝ), lFar f x y z = lFar f y x z) → (∀ (x y z : ℝ), lFar f x y z = lFar f x z y) → p ≤ q → wScale f * lFar f (↑p * ↑p) (↑q * ↑q) (↑r * ↑r) = wScale f * lFar f (↑(min p (min q r)) * ↑(min p (min q r))) (↑(max (min p q) (min (max p q) r)) * ↑(max (min p q) (min (max p q) r))) (↑(max p (max q r)) * ↑(max p (max q r)));  h : ¬p ≤ q -/ rw [a (p * p), this a b (le_of_not_ge h), min_left_comm, max_left_comm p, min_comm p q, max_comm p q]
  --> h : p ≤ q
  rcases le_total q r with k | k; /-> k : q ≤ r -/ simp [h, k, h.trans k]
  --> k : r ≤ q
  rcases le_total p r with l | l <;> simp [h, k, l, a, b (p * p) (q * q)]

omit F in
theorem Wt.almost (h : s < 2 ∧ j ≤ 62 ∧ i ≤ 2 ^ 32) (a : 1 - u / 2 ^ 32 ≤ y) (b : |y| ≤ 1 - 90853 * i / 2 ^ 48) : Wt (wAlmost s j i u) ((-1) ^ s * 2 ^ 48 / 2 ^ j * y) := by
  unfold wAlmost; generalize hn : _ + s = n; set x := Real.log 2 * (2 * i - s) / 2 ^ 32 with hx
  --> n : ℕ;  hn : 4294967296 * (560 - j) - 2 * i + s = n
  --> ⊢ Wt (4194304 * n + min (u + 1 - 90852 * i / 65536 + (u / 65536 + 1) * (u / 65536 + 1)) 4194303) ((-1) ^ s * 2 ^ 48 / 2 ^ j * y)
  have v : wVal n = (-1) ^ s * 2 ^ 48 / 2 ^ j * Real.exp (-x) := by
    have : n + 2 * i + 2 ^ 32 * j = 560 * 2 ^ 32 + s := by omega
    rw [wVal, show n % 2 = s by omega]; field_simp; rify at this
    --> this : ↑n + 2 * ↑i + 2 ^ 32 * ↑j = 560 * 2 ^ 32 + ↑s
    --> ⊢ Real.exp (Real.log 2 * (↑n - 4294967296 * 512) / 4294967296) * 2 ^ j = 2 ^ 48 * Real.exp (-x)
    rw [← Real.exp_log (x := 2 ^ j) (by simp), ← Real.exp_log (x := 2 ^ 48) (by simp)]; simp only [← Real.exp_add, Real.log_pow, hx]
    --> ⊢ Real.exp (… / 4294967296 + ↑j * Real.log 2) = Real.exp (↑48 * Real.log 2 + -(Real.log 2 * (2 * ↑i - ↑s) / 2 ^ 32))
    congr 1; /-> ⊢ … + ↑j * Real.log 2 = ↑48 * Real.log 2 + … -/ linear_combination Real.log 2 / 2 ^ 32 * this
  have i0 := i.cast_nonneg (α := ℝ); have x1 : x ≤ 0.69315 * (2 * i) / 2 ^ 32 := by grw [hx, sub_le_self _ s.cast_nonneg, Real.log_two_lt_d9]; /-> i0 : 0 ≤ ↑i  ⊢ 0.6931471808 * (2 * ↑i) / 2 ^ 32 ≤ 0.69315 * (2 * ↑i) / 2 ^ 32 -/ linarith only [i0]
  --> i0 : 0 ≤ ↑i
  have x2 : (0.693147 * (2 * i) - 1) / 2 ^ 32 ≤ x := by
    grw [hx, Nat.le_of_lt_succ h.1]; /-> ⊢ (0.693147 * (2 * ↑i) - 1) / 2 ^ 32 ≤ Real.log 2 * (2 * ↑i - ↑1) / 2 ^ 32 -/ linarith only [mul_le_mul_of_nonneg_left Real.log_two_gt_d9.le i0, i0, Real.log_two_lt_d9]
  clear_value x; refine .mk (min_le_right ..) ?_ fun k => ?_ <;> rw [v]
  --> ⊢ |(-1) ^ s * 2 ^ 48 / 2 ^ j * y| ≤ |(-1) ^ s * 2 ^ 48 / 2 ^ j * Real.exp (-x)|
  · grw [abs_mul, abs_mul, Real.abs_exp, ← Real.one_sub_le_exp_neg]; gcongr; /-> ⊢ |y| ≤ 1 - x -/ linarith only [b, x1, hx, i0]
  --> k : min (u + 1 - 90852 * i / 65536 + (u / 65536 + 1) * (u / 65536 + 1)) 4194303 < 4194303
  --> ⊢ 1 - (-1) ^ s * 2 ^ 48 / 2 ^ j * y / ((-1) ^ s * 2 ^ 48 / 2 ^ j * Real.exp (-x)) ≤ ↑(min … 4194303) / 2 ^ 32
  replace k := (min_lt_iff.1 k).resolve_right (lt_irrefl _); rw [min_eq_left k.le, mul_div_mul_left _ _ (by simp), Real.exp_neg, div_inv_eq_mul]
  --> k : u + 1 - 90852 * i / 65536 + (u / 65536 + 1) * (u / 65536 + 1) < 4194303
  --> ⊢ 1 - y * Real.exp x ≤ ↑(u + 1 - 90852 * i / 65536 + (u / 65536 + 1) * (u / 65536 + 1)) / 2 ^ 32
  have c := Nat.mul_self_le_mul_self (Nat.lt_mul_div_succ u (show 0 < 65536 by decide)).le; rw [mul_mul_mul_comm] at c
  --> c : u * u ≤ 65536 * 65536 * ((u / 65536 + 1) * (u / 65536 + 1))
  generalize (u / 65536 + 1) * _ = q at *; have l : 65536 * (u + 1) ≤ 65536 * (u + 1 - 90852 * i / 65536) + 90852 * i := by omega
  --> q : ℕ;  k : u + 1 - 90852 * i / 65536 + q < 4194303;  c : u * u ≤ 65536 * 65536 * q
  --> ⊢ 1 - y * Real.exp x ≤ ↑(u + 1 - 90852 * i / 65536 + q) / 2 ^ 32
  generalize u + 1 - _ = m at *; rify at c l k; clear v hn h
  --> m : ℕ;  c : ↑u * ↑u ≤ 65536 * 65536 * ↑q;  l : 65536 * (↑u + 1) ≤ 65536 * ↑m + 90852 * ↑i
  --> k : ↑m + ↑q < 4194303  ⊢ 1 - y * Real.exp x ≤ ↑(m + q) / 2 ^ 32
  have p : 0 ≤ (1 - u / 2 ^ 32 : ℝ) := by linarith only [c, k, m.cast_nonneg (α := ℝ), sq_nonneg (u - 2 ^ 32 : ℝ)]
  grw [← a, ← Real.add_one_le_exp]; push_cast
  --> ⊢ 1 - (1 - ↑u / 2 ^ 32) * (x + 1) ≤ (↑m + ↑q) / 2 ^ 32
  linarith [mul_le_mul_of_nonneg_left (show x ≤ u / 2 ^ 32 by linarith [le_abs_self y]) u.cast_nonneg]
omit F in
theorem Wt.range (hs : s < 2) (h : |y - n| ≤ u) : Wt (wRange s n u) ((-1) ^ s * y) := by
  unfold wRange; extract_lets j p m d
  --> j p m d : ℕ
  --> ⊢ Wt (if m ≤ 16384 then wTimes (wInt 0 m) (wAlmost s j (d / (90853 * m)) ((d + 2 * u * p) / (65536 * m) + 1)) else wRough (32768 + 64 * (n + u))) ((-1) ^ s * y)
  have y1 : |y| ≤ (n + u : ℕ) := by rw [abs_le] at h ⊢; push_cast; /-> h : -↑u ≤ y - ↑n ∧ y - ↑n ≤ ↑u  ⊢ -(↑n + ↑u) ≤ y ∧ y ≤ ↑n + ↑u -/ constructor <;> linarith [n.cast_nonneg (α := ℝ)]
  split; swap; /-> h✝ : ¬m ≤ 16384  ⊢ Wt (wRough (32768 + 64 * (n + u))) ((-1) ^ s * y) -/ exact .rough (by grw [lg_two, abs_mul, y1, ← Nat.cast_ofNat (n := 2), ← Nat.cast_pow, ← Nat.lt_two_pow_self]; /-> ⊢ |(-1) ^ s| * ↑(n + u) ≤ ↑(n + u) -/ simp)
  --> h✝ : m ≤ 16384
  --> ⊢ Wt (wTimes (wInt 0 m) (wAlmost s j (d / (90853 * m)) ((d + 2 * u * p) / (65536 * m) + 1))) ((-1) ^ s * y)
  have m0 : 0 < m := Nat.succ_pos _; have p0 : 0 < p := Nat.two_pow_pos _; have D : d + (n + u) * p = 2 ^ 48 * m := by omega
  have I := Nat.mul_div_le d (90853 * m); have U := Nat.lt_mul_div_succ (d + 2 * u * p) (show 0 < 65536 * m by omega)
  --> I : 90853 * m * (d / (90853 * m)) ≤ d
  --> U : d + 2 * u * p < 65536 * m * ((d + 2 * u * p) / (65536 * m) + 1)
  have L : d / (90853 * m) ≤ 2 ^ 32 := Nat.div_le_of_le_mul (by omega)
  generalize d / _ = i, _ / (65536 * m) + 1 = k at *; clear_value d m; rify at D I U y1
  --> i k : ℕ;  L : i ≤ 2 ^ 32;  D : ↑d + (↑n + ↑u) * ↑p = 2 ^ 48 * ↑m;  I : 90853 * ↑m * ↑i ≤ ↑d
  --> U : ↑d + 2 * ↑u * ↑p < 65536 * ↑m * ↑k;  y1 : |y| ≤ ↑n + ↑u
  --> ⊢ Wt (wTimes (wInt 0 m) (wAlmost s j i k)) ((-1) ^ s * y)
  convert (int ‹_›).mul (almost (j := j) (u := k) (y := y * p / (2 ^ 48 * m)) ⟨hs, Nat.sub_le .., L⟩ ?_ ?_) using 1; simp [p, wPow]; /-> ⊢ (-1) ^ s * y = ↑m * ((-1) ^ s * 2 ^ 48 / 2 ^ j * (y * 2 ^ j / (2 ^ 48 * ↑m))) -/ field_simp
  --> ⊢ 1 - ↑k / 2 ^ 32 ≤ y * ↑p / (2 ^ 48 * ↑m)
  · grw [le_div_iff₀ (by positivity), ← sub_le_of_abs_sub_le_left h]; /-> ⊢ (1 - ↑k / 2 ^ 32) * (2 ^ 48 * ↑m) ≤ (↑n - ↑u) * ↑p -/ linarith only [D, U]
  --> ⊢ |y * ↑p / (2 ^ 48 * ↑m)| ≤ 1 - 90853 * ↑i / 2 ^ 48
  · grw [abs_div, abs_mul, y1, Nat.abs_cast, abs_of_pos (by positivity), div_le_iff₀ (by positivity)]; /-> ⊢ (↑n + ↑u) * ↑p ≤ (1 - 90853 * ↑i / 2 ^ 48) * (2 ^ 48 * ↑m) -/ linarith only [D, I]

variable [K : Lat.Kernel] {a b : Bond}
omit F in
theorem ker_le (ht : t < 4) (l : n ≤ Lat.len (b.1 - a.1)) : |Lat.ker t a b| ≤ lEnv t n := by
  have k := K.le_env _ ht a b; have m := K.amp_anti _ ht l
  --> k : |Lat.ker t a b| ≤ lEnv t (Lat.len (b.1 - a.1));  m : lAmp t (Lat.len (b.1 - a.1)) ≤ lAmp t n
  have f (n) : 0 < lFall 1 n := by rw [Lat.fall_eq one_pos]; /-> ⊢ 0 < ↑1 / max ↑n ↑1 -/ positivity
  exact k.trans (mul_le_mul m (pow_le_pow_left₀ (f _).le (Lat.fall_anti one_pos l) _) (pow_pos (f _) _).le ((nonneg_of_mul_nonneg_left ((abs_nonneg _).trans k) (pow_pos (f _) _)).trans m))
theorem Wt.ker {x y z : ℕ} (ht : t < 4) (h : b.1 - a.1 = ![(x : ℤ) - p, y - q, z - r]) : Wt (wKer t p q r a.2 x y z b.2) (Lat.ker t a b) := by
  have k := K.approx t ht a b _ _ _ _ _ _ h; unfold wKer; extract_lets n pot diff
  --> k : |Lat.ker t a b - lKer t p q r (↑a.2) x y z ↑b.2| ≤ lKerErr t (Lat.len (b.1 - a.1));  n : ℕ
  --> pot diff : ℕ → ℕ → ℕ
  --> ⊢ Wt (if n < 8 ∨ 32768 ≤ n ∨ t = 3 then if n < 134217728 then wCode (lKer t p q r (↑a.2) x y z ↑b.2) (lKerErr t n + if n < rSize + 2 then 1e-30 else 0) else wCode 0 (min (lEnv t n) 9) else if t = 1 then diff (pot 3 ↑b.2) (pot 3 3) else diff (pot ↑a.2 ↑b.2 + pot 3 3) (pot (↑a.2) 3 + pot 3 ↑b.2)) (Lat.ker t a b)
  have L : Lat.len (b.1 - a.1) = n := by simp only [h, n, Lat.lDist_eq]; /-> ⊢ Lat.len ![↑x - ↑p, ↑y - ↑q, ↑z - ↑r] = lLen (↑x - ↑p).natAbs (↑y - ↑q).natAbs (↑z - ↑r).natAbs -/ rfl
  rw [L] at k
  --> k : |Lat.ker t a b - lKer t p q r (↑a.2) x y z ↑b.2| ≤ lKerErr t n
  by_cases l : n < 8 ∨ 32768 ≤ n ∨ t = 3
  --> l : n < 8 ∨ 32768 ≤ n ∨ t = 3
  · have ⟨c, d⟩ := F.1.2.1.2 t ht; rw [if_pos l]; replace d := (ker_le (a := a) (b := b) ht zero_le).trans d
    --> c : |lDif t| ≤ 1;  d : |Lat.ker t a b| ≤ 9
    --> ⊢ Wt (if n < 134217728 then … else wCode 0 (min (lEnv t n) 9)) (Lat.ker t a b)
    by_cases l : n < 134217728 <;> simp only [l, if_true, if_false] <;> refine .code ?_ (d.trans (by norm_num)) ?_
    --> l : n < 134217728
    --> ⊢ |Lat.ker t a b - lKer t p q r (↑a.2) x y z ↑b.2| ≤ lKerErr t n + if n < rSize + 2 then 1e-30 else 0
    exact le_add_of_le_of_nonneg k (by positivity); rotate_left; simp [d, ker_le ht L.ge]; /-> l : ¬n < 134217728  ⊢ min (lEnv t n) 9 ≤ 2 ^ 250 -/ norm_num
    --> l : n < 134217728  ⊢ (lKerErr t n + if n < rSize + 2 then 1e-30 else 0) ≤ 2 ^ 250
    have := Lat.fall_nonneg (2 * lNear) n; grw [lKerErr, le_of_abs_le c, Lat.fall_le_one (by have := F.1.1.1; omega)]; /-> this : 0 ≤ lFall (2 * lNear) n  ⊢ (1 * 1 ^ lDec t + if n < rSize + 2 then 1e-30 else 0) ≤ 2 ^ 250 -/ split <;> norm_num
  --> l : ¬(n < 8 ∨ 32768 ≤ n ∨ t = 3)
  have ⟨s, c, E⟩ := F.1.2.1.1 t (by omega); specialize E n (by omega); rw [wNeed] at E; generalize he : max (wSlack ..) _ = e at E
  --> s : wScale (t - 1) ≠ 0;  c : |wFactor t| ≤ 1;  e : ℝ
  --> he : max (wSlack (t - 1) (n - 1)) (max (wSlack (t - 1) n) (wSlack (t - 1) (n + 1))) = e
  --> E : 4 * e + lKerErr t n / |wFactor t| ≤ ↑(wErr t n)
  obtain ⟨G, P, A⟩ : ∃ G : ℕ → ℕ → ℝ, (∀ u v, |pot u v - G u v| ≤ e) ∧
      lKer t p q r a.2 x y z b.2 = wFactor t * if t = 1 then G 3 b.2 - G 3 3 else G a.2 b.2 + G 3 3 - (G a.2 3 + G 3 b.2) := by
    refine ⟨fun u v => wScale (t - 1) * lAny (t - 1) (lDist (x + lIs 0 v) (p + lIs 0 u)) (lDist (y + lIs 1 v) (q + lIs 1 u)) (lDist (z + lIs 2 v) (r + lIs 2 u)), fun u v => ?_, ?_⟩
    --> u v : ℕ
    --> ⊢ |↑(pot u v) - (fun u v => wScale (t - 1) * lAny (t - 1) (lDist (x + lIs 0 v) (p + lIs 0 u)) (lDist (y + lIs 1 v) (q + lIs 1 u)) (lDist (z + lIs 2 v) (r + lIs 2 u))) u v| ≤ e
    · have d (h x p) : lDist (x + lIs h v) (p + lIs h u) ≤ lDist x p + 1 ∧ lDist x p ≤ lDist (x + lIs h v) (p + lIs h u) + 1 := by clear * -; simp only [Lat.lDist_eq, lIs]; /-> ⊢ (↑(x + if h = v then 1 else 0) - ↑(p + if h = u then 1 else 0)).natAbs ≤ (↑x - ↑p).natAbs + 1 ∧ (↑x - ↑p).natAbs ≤ (↑(x + if h = v then 1 else 0) - ↑(p + if h = u then 1 else 0)).natAbs + 1 -/ split_ifs <;> omega
      have M {x y z p q r} (a : x ≤ p + 1) (b : y ≤ q + 1) (c : z ≤ r + 1) : lLen x y z ≤ lLen p q r + 1 := by grw [lLen, a, b, c]; /-> ⊢ max (p + 1) (max (q + 1) (r + 1)) ≤ lLen p q r + 1 -/ simp [lLen]
      have A : _ ≤ n + 1 := M (d 0 ..).1 (d 1 ..).1 (d 2 ..).1; have B : n ≤ _ := M (d 0 ..).2 (d 1 ..).2 (d 2 ..).2
      --> A : lLen (lDist (x + lIs 0 v) (p + lIs 0 u)) (lDist (y + lIs 1 v) (q + lIs 1 u)) (lDist (z + lIs 2 v) (r + lIs 2 u)) ≤ n + 1
      --> B : n ≤ lLen (lDist (x + lIs 0 v) (p + lIs 0 u)) (lDist (y + lIs 1 v) (q + lIs 1 u)) (lDist (z + lIs 2 v) (r + lIs 2 u)) + 1
      refine (pot_spec (by omega) (by omega)).trans ?_; generalize lLen _ _ _ = m at A B
      --> m : ℕ;  A : m ≤ n + 1;  B : n ≤ m + 1  ⊢ wSlack (t - 1) m ≤ e
      obtain h | h | h : m = n - 1 ∨ m = n ∨ m = n + 1 := by omega
      all_goals simp [← he, h]
    rw [lKer, if_neg fun h => l (by simp [n, h, lDist, lLen])]
    simp only [lApp, lGrad, wFactor, show lIs 0 3 = 0 ∧ lIs 1 3 = 0 ∧ lIs 2 3 = 0 by decide, add_zero]; split; simp only [if_neg (by omega : t ≠ 0), Nat.cast_one]; /-> h✝ : t = 1  ⊢ lAny (t - 1) (lDist (x + lIs 0 ↑b.2) p) (lDist (y + lIs 1 ↑b.2) q) (lDist (z + lIs 2 ↑b.2) r) - lAny (t - 1) (lDist x p) (lDist y q) (lDist z r) = 1 / wScale (t - 1) * (wScale (t - 1) * lAny (t - 1) (lDist (x + lIs 0 ↑b.2) p) (lDist (y + lIs 1 ↑b.2) q) (lDist (z + lIs 2 ↑b.2) r) - wScale (t - 1) * lAny (t - 1) (lDist x p) (lDist y q) (lDist z r)) -/ all_goals field
  have f : wFactor t ≠ 0 := div_ne_zero (by positivity) s
  have D (u v : ℕ) {g} (A : lKer t p q r a.2 x y z b.2 = wFactor t * g) (h : |g - (u - v)| ≤ 4 * e) : Wt (diff u v) (Lat.ker t a b) := by
    have : |Lat.ker t a b / wFactor t - (u - v)| ≤ wErr t n := by grw [abs_sub_le _ g, h, div_sub' f, ← A, abs_div, k, add_comm, E]
    have V (s y) (h : s < 2) k : Wt (wTimes (wFactorWt t) _) _ := (exact (c.trans (by norm_num))).mul (range (n := lDist u v) (y := y) h (this.trans_eq' k))
    --> V : ∀ (s : ℕ) (y : ℝ), s < 2 → |Lat.ker t a b / wFactor t - (↑u - ↑v)| = |y - ↑(lDist u v)| → Wt (wTimes (wFactorWt t) (wRange s (lDist u v) (wErr t n))) (wFactor t * ((-1) ^ s * y))
    unfold diff; split_ifs with l
    --> l : u < v  ⊢ Wt (wTimes (wFactorWt t) (wRange 1 (lDist u v) (wErr t n))) (Lat.ker t a b)
    · simpa [mul_div_cancel₀, f] using V 1 (-(Lat.ker t a b / wFactor t)) one_lt_two (by rw [← abs_neg]; congr 1; simp [lDist, l.le]; /-> ⊢ ↑u - ↑v - Lat.ker t a b / wFactor t = -(Lat.ker t a b / wFactor t) - (↑v - ↑u) -/ ring)
    --> l : ¬u < v  ⊢ Wt (wTimes (wFactorWt t) (wRange 0 (lDist u v) (wErr t n))) (Lat.ker t a b)
    · simpa [mul_div_cancel₀, f] using V 0 (Lat.ker t a b / wFactor t) two_pos (by simp [lDist, not_lt.1 l])
  rw [if_neg l]; clear_value diff pot; simp only [abs_le] at P D; clear * - P D A
  --> P : ∀ (u v : ℕ), -e ≤ ↑(pot u v) - G u v ∧ ↑(pot u v) - G u v ≤ e
  --> D : ∀ (u v : ℕ) {g : ℝ}, … → -(4 * e) ≤ g - (↑u - ↑v) ∧ g - (↑u - ↑v) ≤ 4 * e → Wt (diff u v) (Lat.ker t a b)
  --> ⊢ Wt (if t = 1 then diff (pot 3 ↑b.2) (pot 3 3) else …) (Lat.ker t a b)
  split_ifs at A ⊢ <;> refine D _ _ A ⟨?_, ?_⟩ <;> push_cast <;> linarith [P 3 3, P 3 b.2, P a.2 3, P a.2 b.2]
end Walk
end Mag
end
end

section -- Apr.Norms
/-! Tables of norms. -/
noncomputable section
namespace Mag.Apr
open Numerics Finset MeasureTheory Chance
open _root_.Mag.Walk hiding vec bond Good
open _root_.Mag.Lat hiding Spec len_le
variable {c o n p q r x y z : ℕ} {a b : Pt} {f : Ω → ℝ}

def sites (a b : Pt) := a.2 % 4 / 3 + b.2 % 4 / 3
theorem sites_lt (a b) : sites a b < 3 := by unfold sites; /-> ⊢ a.2 % 4 / 3 + b.2 % 4 / 3 < 3 -/ omega
structure Same (a b : Pt) (p q r x y z : ℕ) : Prop where
  fst : a.2 % 4 = p % 4
  snd : b.2 % 4 = x % 4
  sub : b.1 - a.1 = ![((x / 4 : ℕ) - (p / 4 : ℕ) : ℤ), y - q, z - r]
theorem Same.pt : Same (pt p q r) (pt x y z) p q r x y z := ⟨rfl, rfl, by simp [Walk.pt]⟩
theorem Same.symm (h : Same a b p q r x y z) : Same b a x y z p q r := ⟨h.2, h.1, by rw [← neg_sub, h.3]; /-> ⊢ -![↑(x / 4) - ↑(p / 4), ↑y - ↑q, ↑z - ↑r] = ![↑(p / 4) - ↑(x / 4), ↑q - ↑y, ↑r - ↑z] -/ simp⟩
theorem Same.len (h : Same a b p q r x y z) : wLen p q r x y z = len (b.1 - a.1) := by rw [← len_pt, h.3, Same.pt.3]
theorem Same.sites (h : Same a b p q r x y z) : zSites p x = sites a b := by rw [zSites, ← h.1, ← h.2]; /-> ⊢ a.2 % 4 / 3 + b.2 % 4 / 3 = Apr.sites a b -/ rfl
theorem Same.base (h : Same a b p q r x y z) (l : Lat.len (b.1 - a.1) ≤ n) : Same a b (4 * n + p % 4) n n (x + 4 * n + p % 4 - p) (y + n - q) (z + n - r) ∧
    x + 4 * n + p % 4 - p < 8 * n + 4 ∧ y + n - q < 2 * n + 1 ∧ z + n - r < 2 * n + 1 := by
  obtain ⟨A, B, C⟩ := id h; simp only [← h.len, wLen, lLen, lDist_eq, max_le_iff] at l
  --> A : a.2 % 4 = p % 4;  B : b.2 % 4 = x % 4;  C : b.1 - a.1 = ![↑(x / 4) - ↑(p / 4), ↑y - ↑q, ↑z - ↑r]
  --> l : (↑(x / 4) - ↑(p / 4)).natAbs ≤ n ∧ (↑y - ↑q).natAbs ≤ n ∧ (↑z - ↑r).natAbs ≤ n
  exact ⟨⟨by omega, by omega, by simp only [C, Matrix.vecCons_inj, and_true]; omega⟩, by omega⟩
theorem Same.trans {e u v w} (h : Same a b p q r x y z) (k : Same b e x y z u v w) : Same a e p q r u v w := ⟨h.1, k.2, by rw [← sub_add_sub_cancel _ b.1, h.3, k.3]; /-> ⊢ ![↑(u / 4) - ↑(x / 4), ↑v - ↑y, ↑w - ↑z] + ![↑(x / 4) - ↑(p / 4), ↑y - ↑q, ↑z - ↑r] = ![↑(u / 4) - ↑(p / 4), ↑v - ↑q, ↑w - ↑r] -/ simp⟩
theorem exists_same (a b) : ∃ p q x y z, Same a b p q q x y z := by
  obtain ⟨q, hq⟩ : ∃ q, len (b.1 - a.1) ≤ q := ⟨_, le_rfl⟩
  obtain ⟨x, X⟩ : ∃ x : Fin 3 → ℕ, ∀ i, (b.1 - a.1) i = x i - q := ⟨fun i => (q + (b.1 - a.1) i).toNat, fun i => by have := le_len (b.1 - a.1) i; dsimp only; /-> i : Fin 3;  this : ((b.1 - a.1) i).natAbs ≤ len (b.1 - a.1)  ⊢ (b.1 - a.1) i = ↑(↑q + (b.1 - a.1) i).toNat - ↑q -/ omega⟩
  exact ⟨4 * q + a.2 % 4, q, 4 * x 0 + b.2 % 4, x 1, x 2, by omega, by omega, funext fun i => by rw [X]; fin_cases i <;> simp; /-> ⊢ ↑(x 0) - ↑q = (4 * ↑(x 0) + ↑b.2 % 4) / 4 - (4 * ↑q + ↑a.2 % 4) / 4 -/ omega⟩
def gap (a b : Pt) (c : Fin 3) : ℤ := 2 * (b.1 - a.1) c + lIs c (b.2 % 4) - lIs c (a.2 % 4)
def gap2 (a b : Pt) := ∑ c, (gap a b c).natAbs ^ 2
theorem Same.square (h : Same a b p q r x y z) : wSquare p q r x y z = gap2 a b := by
  simp only [wSquare, gap2, Fin.sum_univ_three, ← sq, wOffset, lDist_eq, gap, h.1, h.2, h.3]; congrm ?_ ^ 2 + ?_ ^ 2 + ?_ ^ 2 <;> simp <;> omega
theorem Same.pair {p' q' r' x' y' z'} (h : Same a b p q r x y z) (k : Same a b p' q' r' x' y' z') : wPair p q r x y z = wPair p' q' r' x' y' z' := by
  have A := h.1.symm.trans k.1; have B := h.2.symm.trans k.2; have C := h.3.symm.trans k.3
  --> A : p % 4 = p' % 4;  B : x % 4 = x' % 4
  --> C : ![↑(x / 4) - ↑(p / 4), ↑y - ↑q, ↑z - ↑r] = ![↑(x' / 4) - ↑(p' / 4), ↑y' - ↑q', ↑z' - ↑r']
  simp only [wPair, h.len, k.len, h.square, k.square, A, B, Matrix.vecCons_inj, and_true] at C ⊢; /-> C : ↑(x / 4) - ↑(p / 4) = ↑(x' / 4) - ↑(p' / 4) ∧ ↑y - ↑q = ↑y' - ↑q' ∧ ↑z - ↑r = ↑z' - ↑r'  ⊢ (long) -/ congr 2 <;> omega
theorem gap_len (a b) : (2 * len (b.1 - a.1) - 1) ^ 2 ≤ gap2 a b ∧ gap2 a b ≤ 3 * (2 * len (b.1 - a.1) + 1) ^ 2 := by
  have i (x y) : lIs x y ≤ 1 := by unfold lIs; /-> ⊢ (if x = y then 1 else 0) ≤ 1 -/ split <;> omega
  obtain ⟨c, h⟩ := not_forall.1 (len_lt.not.1 (lt_irrefl (len (b.1 - a.1))))
  --> c : Fin 3;  h : ¬((b.1 - a.1) c).natAbs < len (b.1 - a.1)
  refine ⟨le_trans ?_ (single_le_sum (by simp) (mem_univ c)), sum_le_card_nsmul _ _ _ fun c _ => ?_⟩ <;> gcongr ?_ ^ 2 <;>
    have := i c (a.2 % 4) <;> have := i c (b.2 % 4) <;> have := le_len (b.1 - a.1) c <;> unfold gap <;> omega
theorem gap_tri (a b e) : √(gap2 a b) ≤ √(gap2 a e) + √(gap2 b e) := by
  have h (c) : gap a b c = gap a e c - gap b e c := by simp only [gap, Pi.sub_apply]; /-> ⊢ 2 * (b.1 c - a.1 c) + ↑(lIs (↑c) (b.2 % 4)) - ↑(lIs (↑c) (a.2 % 4)) = 2 * (e.1 c - a.1 c) + ↑(lIs (↑c) (e.2 % 4)) - ↑(lIs (↑c) (a.2 % 4)) - (2 * (e.1 c - b.1 c) + ↑(lIs (↑c) (e.2 % 4)) - ↑(lIs (↑c) (b.2 % 4))) -/ ring
  simpa [gap2, h, EuclideanSpace.norm_eq, Nat.cast_natAbs] using norm_sub_le (WithLp.toLp 2 fun c => (gap a e c : ℝ)) (.toLp 2 (gap b e ·))
theorem vec_ker (a : Pt) (e) : Walk.vec a e = ker (a.2 % 4 / 3) (Walk.bond a) e := by
  unfold Walk.vec Dec.vec; split; rw [show _ / 3 = 1 by omega]; rfl; rw [show _ / 3 = 0 by omega]; /-> h✝ : ¬a.2 % 4 = 3  ⊢ (rho (a.1, Fin.ofNat 3 (a.2 % 4))).fn e = ker 0 (Walk.bond a) e -/ rfl

theorem move_self (g a) : zMove g a a = zMove g (a % 4) (a % 4) := by simp [zMove, zNew, add_assoc]
theorem move_dir (g a b) : zMove g a b % 4 = zMove g (b % 4) (b % 4) % 4 := by simp only [zMove, zKey, Nat.mod_mod]; omega
theorem kind_far [N : Fact Apr.Norm.Facts] {a b} (ha : Small a) (hb : Small b) (h : 24 ≤ zLen a b) (l : b % 4 < 3) : zKind a b < zC ∧ zCovers (a % 4 / 3) (zKind a b) ≠ 0 := by
  have X : zAx a b < 3 ∧ zLen a b = lDist (zCo b (zAx a b)) (zCo a (zAx a b)) := by have := zLen.eq_1 a b; simp only [zAx, lLen] at this ⊢; /-> this : zLen a b = max (lDist (zCo b 0) (zCo a 0)) (max (lDist (zCo b 1) (zCo a 1)) (lDist (zCo b 2) (zCo a 2)))  ⊢ (long) -/ split_ifs <;> omega
  have := (N.1.2.2.1 (a % 4) (by omega) _ l _ X.1 (min 1 (zCo a (zAx a b) - zCo b (zAx a b))) (by omega) (min 63 (zLen a b)) (by omega)).resolve_left (by omega)
  --> this : zSure (zFarHint (a % 4) (b % 4) (zAx a b) (min 1 (zCo a (zAx a b) - zCo b (zAx a b))) (min 63 (zLen a b))) (a % 4) (b % 4) (zAx a b) (min 1 (zCo a (zAx a b) - zCo b (zAx a b))) (min 63 (zLen a b)) ≠ 0
  rw [← show zHint a b = _ from if_neg X.1.ne] at this
  --> this : zSure (zHint a b) (a % 4) (b % 4) (zAx a b) … (min 63 (zLen a b)) ≠ 0
  obtain ⟨A, B, C, D, E, F, G, H, I, J⟩ := (ite_ne_right_iff.1 this).1
  --> A : zHint a b / 48 ≠ 0;  B : zHint a b / 48 < zC;  C : zCovers (a % 4 / 3) (zHint a b / 48) ≠ 0
  --> D : zRep (zHint a b / 48) 2 < 3;  E : zAxis (zHint a b) (zRep (zHint a b / 48) 2) = zAx a b
  --> F : zBit (zHint a b) (zRep (zHint a b / 48) 2) = min 1 (zCo a (zAx a b) - zCo b (zAx a b))
  --> G : zRep (zHint a b / 48) 0 = zMove (zHint a b) (a % 4) (a % 4)
  --> H : zRep (zHint a b / 48) 1 % 4 = zMove (zHint a b) (b % 4) (b % 4) % 4
  --> I : zCo (zRep (zHint a b / 48) 0) (zRep (zHint a b / 48) 2) + 8 ≤ zCo (zRep (zHint a b / 48) 1) (zRep (zHint a b / 48) 2)
  --> J : zCo (zRep (zHint a b / 48) 1) (zRep (zHint a b / 48) 2) + min 1 (zCo a (zAx a b) - zCo b (zAx a b)) ≤ 524288 + min 63 (zLen a b)
  suffices zClass a b = zHint a b / 48 by simp only [zKind, this, if_neg A]; /-> this : zClass a b = zHint a b / 48  ⊢ zHint a b / 48 < zC ∧ zCovers (a % 4 / 3) (zHint a b / 48) ≠ 0 -/ exact ⟨B, C⟩
  rw [← move_self] at G; refine if_pos ⟨G, if_pos ?_⟩; rw [if_neg D.ne, ← G, move_dir]; refine ⟨H, I, ?_⟩
  --> G : zRep (zHint a b / 48) 0 = zMove (zHint a b) a a
  --> ⊢ zCo (zRep (zHint a b / 48) 1) (zRep (zHint a b / 48) 2) ≤ zCo (zMove (zHint a b) a b) (zRep (zHint a b / 48) 2)
  rw [(co_key (k := zMove _ a b) (f := fun i => zNew (zBit (zHint a b) i) (zAxis (zHint a b) i) a b) (fun i => ?_) (by split_ifs <;> decide) (zMove.eq_1 ..)).2.2,
    min_eq_left (by omega), E, F]
  --> ⊢ … ≤ zNew (min 1 (zCo a (zAx a b) - zCo b (zAx a b))) (zAx a b) a b
  · clear * - J X; unfold zNew lDist lIs at *; /-> X : zAx a b < 3 ∧ zLen a b = max (zCo b (zAx a b)) (zCo a (zAx a b)) - min (zCo b (zAx a b)) (zCo a (zAx a b))  ⊢ … ≤ if min 1 (zCo a (zAx a b) - zCo b (zAx a b)) = 0 then 524288 + zCo b (zAx a b) - zCo a (zAx a b) else (524288 + zCo a (zAx a b) + if a % 4 = zAx a b then 1 else 0) - (zCo b (zAx a b) + if b % 4 = zAx a b then 1 else 0) -/ split_ifs <;> omega
  --> i : ℕ  ⊢ zNew (zBit (zHint a b) i) (zAxis (zHint a b) i) a b < 2 ^ 20
  generalize zAxis _ i = c; have p := ha c; have q := hb c; clear * - p q; unfold zNew lIs; /-> c : ℕ;  p : zCo a c < 2 ^ 18;  q : zCo b c < 2 ^ 18  ⊢ (if zBit (zHint a b) i = 0 then 524288 + zCo b c - zCo a c else (524288 + zCo a c + if a % 4 = c then 1 else 0) - (zCo b c + if b % 4 = c then 1 else 0)) < 2 ^ 20 -/ split_ifs <;> omega

variable [K : Lat.Kernel]
theorem abs_le_sup (a b ω) : |ZZ a b ω| ≤ zSup (sites a b) := by
  let S (v : L2) := zOnP * ‖proj v‖ ^ 2 + zOffP * (‖v‖ ^ 2 - ‖proj v‖ ^ 2)
  have A (v) : -S v ≤ Z (env ω) v v ∧ Z (env ω) v v ≤ S v := by
    have : 0 ≤ ‖v‖ ^ 2 - ‖proj v‖ ^ 2 := by grw [norm_proj_le, sub_self]
    simp only [S, zOnP, zOffP]; constructor
    --> ⊢ -(max |mHi / (1 - 2 * mHi)| |mLo / (1 - 2 * mLo)| * ‖proj v‖ ^ 2 + max |mHi / (1 + mHi)| |mLo / (1 + mLo)| * (‖v‖ ^ 2 - ‖proj v‖ ^ 2)) ≤ Z (env ω) v v
    · grw [← (inRange_env ω).le_Z, ← le_max_right, ← le_max_right, ← neg_le_abs, ← neg_le_abs]; /-> ⊢ -(-(mLo / (1 - 2 * mLo)) * ‖proj v‖ ^ 2 + -(mLo / (1 + mLo)) * (‖v‖ ^ 2 - ‖proj v‖ ^ 2)) ≤ mLo / (1 - 2 * mLo) * ‖proj v‖ ^ 2 + mLo / (1 + mLo) * (‖v‖ ^ 2 - ‖proj v‖ ^ 2) -/ linarith
    --> ⊢ Z (env ω) v v ≤ max |mHi / (1 - 2 * mHi)| |mLo / (1 - 2 * mLo)| * ‖proj v‖ ^ 2 + max |mHi / (1 + mHi)| |mLo / (1 + mLo)| * (‖v‖ ^ 2 - ‖proj v‖ ^ 2)
    · grw [(inRange_env ω).Z_le, ← le_max_left, ← le_max_left, ← le_abs_self, ← le_abs_self]
  have B (a : Pt) : S (Walk.vec a) ≤ zSup (2 * (a.2 % 4 / 3)) := by
    unfold Walk.vec Dec.vec zSup S; split
    --> h✝ : a.2 % 4 = 3
    --> ⊢ zOnP * ‖proj (flow a.1)‖ ^ 2 + zOffP * (‖flow a.1‖ ^ 2 - ‖proj (flow a.1)‖ ^ 2) ≤ ↑(2 - 2 * (a.2 % 4 / 3)) * (2 * zOnP + zOffP) / 3 + ↑(2 * (a.2 % 4 / 3)) * zOnP * (lGreen 0 0 0 + lErr0) / 2
    · rw [show a.2 % 4 / 3 = 1 by omega, proj_flow, norm_flow_sq]; push_cast; /-> ⊢ zOnP * green 0 + zOffP * (green 0 - green 0) ≤ 0 * (2 * zOnP + zOffP) / 3 + 2 * zOnP * (lGreen 0 0 0 + lErr0) / 2 -/ nlinarith [(abs_le.1 K.green_zero).2, show 0 ≤ zOnP by simp [zOnP]]
    --> h✝ : ¬a.2 % 4 = 3
    --> ⊢ zOnP * ‖proj (rho (a.1, Fin.ofNat 3 (a.2 % 4)))‖ ^ 2 + zOffP * (‖rho (a.1, Fin.ofNat 3 (a.2 % 4))‖ ^ 2 - ‖proj (rho (a.1, Fin.ofNat 3 (a.2 % 4)))‖ ^ 2) ≤ ↑(2 - 2 * (a.2 % 4 / 3)) * (2 * zOnP + zOffP) / 3 + ↑(2 * (a.2 % 4 / 3)) * zOnP * (lGreen 0 0 0 + lErr0) / 2
    · rw [show a.2 % 4 / 3 = 0 by omega, norm_proj_rho_sq, norm_rho_sq]; push_cast; /-> ⊢ zOnP * (4 / 3) + zOffP * (2 - 4 / 3) ≤ 2 * (2 * zOnP + zOffP) / 3 + 0 * zOnP * (lGreen 0 0 0 + lErr0) / 2 -/ linarith
  have p := B a; have q := B b; unfold ZZ; generalize Walk.vec a = v, Walk.vec b = w at *
  --> v w : L2;  p : S v ≤ zSup (2 * (a.2 % 4 / 3));  q : S w ≤ zSup (2 * (b.2 % 4 / 3))
  --> ⊢ |Z (env ω) v w| ≤ zSup (sites a b)
  have r := A (v + w); have s := A (v - w); have t := Z_symm (x := env ω) (v := v) (w := w)
  --> r : -S (v + w) ≤ Z (env ω) (v + w) (v + w) ∧ Z (env ω) (v + w) (v + w) ≤ S (v + w)
  --> s : -S (v - w) ≤ Z (env ω) (v - w) (v - w) ∧ Z (env ω) (v - w) (v - w) ≤ S (v - w)
  --> t : Z (env ω) v w = Z (env ω) w v
  simp only [S, Z, zSup, sites, map_add, map_sub, inner_add_left, inner_add_right, inner_sub_left, inner_sub_right, norm_add_sq_real, norm_sub_sq_real] at p q r s t ⊢
  --> p : zOnP * ‖proj v‖ ^ 2 + zOffP * (‖v‖ ^ 2 - ‖proj v‖ ^ 2) ≤ ↑(2 - 2 * (a.2 % 4 / 3)) * (2 * zOnP + zOffP) / 3 + ↑(2 * (a.2 % 4 / 3)) * zOnP * (lGreen 0 0 0 + lErr0) / 2
  --> q : zOnP * ‖proj w‖ ^ 2 + zOffP * (‖w‖ ^ 2 - ‖proj w‖ ^ 2) ≤ ↑(2 - 2 * (b.2 % 4 / 3)) * (2 * zOnP + zOffP) / 3 + ↑(2 * (b.2 % 4 / 3)) * zOnP * (lGreen 0 0 0 + lErr0) / 2
  --> t : inner ℝ v ((tmat (env ω)) w) = inner ℝ w ((tmat (env ω)) v)
  --> ⊢ |inner ℝ v ((tmat (env ω)) w)| ≤ ↑(2 - (a.2 % 4 / 3 + b.2 % 4 / 3)) * (2 * zOnP + zOffP) / 3 + ↑(a.2 % 4 / 3 + b.2 % 4 / 3) * zOnP * (lGreen 0 0 0 + lErr0) / 2
  rw [Nat.cast_sub (by omega)] at p q ⊢; push_cast at p q ⊢; /-> p : … ≤ (2 - 2 * ↑(a.2 % 4 / 3)) * (2 * zOnP + zOffP) / 3 + 2 * ↑(a.2 % 4 / 3) * zOnP * (lGreen 0 0 0 + lErr0) / 2;  q : … ≤ (2 - 2 * ↑(b.2 % 4 / 3)) * (2 * zOnP + zOffP) / 3 + 2 * ↑(b.2 % 4 / 3) * zOnP * (lGreen 0 0 0 + lErr0) / 2  ⊢ |inner ℝ v ((tmat (env ω)) w)| ≤ (2 - (↑(a.2 % 4 / 3) + ↑(b.2 % 4 / 3))) * (2 * zOnP + zOffP) / 3 + (↑(a.2 % 4 / 3) + ↑(b.2 % 4 / 3)) * zOnP * (lGreen 0 0 0 + lErr0) / 2 -/ exact abs_le.2 ⟨by linarith, by linarith⟩

variable [Law]
/-- The moments that are left to Apr/Boot are as claimed, up to a factor exp δ. -/
def Claims (δ : ℝ) := ∀ c < zC, ∀ o < 18, zSelf c o ≠ 0 → Lp (zRep c 0) (zRep c 1) (zP o : ℝ)⁻¹ (.exp (δ * (zP o : ℝ)⁻¹) * wLg (zOwn c o))
class Slack where (δ : ℝ) (nonneg : 0 ≤ δ) (claims : Claims δ)
variable [Λ : Slack]
structure Lx (f : Ω → ℝ) (w b : ℝ) : Prop where lp : LpLe Pr f w (.exp (Λ.δ * w) * b)
namespace Lx
variable {g : Ω → ℝ} {w v s t θ : ℝ}
omit K
theorem of (h : LpLe Pr f w s) : Lx f w s := ⟨h.le (le_mul_of_one_le_left h.2 (Real.one_le_exp (mul_nonneg Λ.2 h.1)))⟩
theorem nonneg (h : Lx f w s) : 0 ≤ s := nonneg_of_mul_nonneg_right h.1.2 (Real.exp_pos _)
theorem le (h : Lx f w s) (k : s ≤ t) : Lx f w t := ⟨h.1.le (by gcongr)⟩
theorem cast (h : Lx f w s) (k : w = v) : Lx f v s := k ▸ h
theorem mul (h : Lx f w s) (k : Lx g v t) : Lx (fun ω => f ω * g ω) (w + v) (s * t) := ⟨(h.1.mul k.1).le (by rw [mul_add, Real.exp_add]; /-> ⊢ Real.exp (Slack.δ * w) * s * (Real.exp (Slack.δ * v) * t) ≤ Real.exp (Slack.δ * w) * Real.exp (Slack.δ * v) * (s * t) -/ linarith)⟩
theorem mono_w (h : Lx f w s) (k : w ≤ v) : Lx f v s := by simpa using h.mul (of (LpLe.const 1 (sub_nonneg.2 k)))
theorem interp (h : Lx f w s) (k : Lx f v t) (a : 0 ≤ θ) (b : θ ≤ 1) : Lx f (w * θ + v * (1 - θ)) (s ^ θ * t ^ (1 - θ)) := ⟨(h.1.interp k.1 a b).le <| by
  --> ⊢ (Real.exp (Slack.δ * w) * s) ^ θ * (Real.exp (Slack.δ * v) * t) ^ (1 - θ) ≤ Real.exp (Slack.δ * (w * θ + v * (1 - θ))) * (s ^ θ * t ^ (1 - θ))
  simp only [Real.mul_rpow, Real.exp_nonneg, h.nonneg, k.nonneg, ← Real.exp_mul, mul_add, Real.exp_add, mul_assoc]; /-> ⊢ Real.exp (Slack.δ * (w * θ)) * (s ^ θ * (Real.exp (Slack.δ * (v * (1 - θ))) * t ^ (1 - θ))) ≤ Real.exp (Slack.δ * (w * θ)) * (Real.exp (Slack.δ * (v * (1 - θ))) * (s ^ θ * t ^ (1 - θ))) -/ linarith⟩
end Lx

variable [Exact] [S : Spec] [D : Dec.Spec] [Fact Walk.Base.Facts] [P : Fact Walk.Pair.Facts] [M : Fact Apr.Num.Facts] [N : Fact Apr.Norm.Facts]
omit Λ in
theorem lp_sup {w} (h : zSup (sites a b) ≤ wLg n) (k : 0 ≤ w := by positivity) : LpLe Pr (ZZ a b) w (wLg n) :=
  .mono_w (.of_abs_le lg_nonneg fun _ => (abs_le_sup ..).trans h) k
def Owns (c : ℕ) (f : Ω → ℝ) := ∀ o < 18, Lx f (zP o : ℝ)⁻¹ (wLg (zOwn c o))
theorem owns (hc : c < zC + 3) (A : LpLe Pr f 0 (wLg (zOwn c 0))) (B : LpLe Pr f (1 / 4) (wLg (zOwn c 16)))
    (C : c < zC → ∃ a b, Small a ∧ Small b ∧ zKind a b = c ∧ LpLe Pr f = Lp a b) : Owns c f := fun o ho => by
  --> ⊢ Lx f (↑(zP o))⁻¹ (wLg (zOwn c o))
  by_cases s : zSelf c o = 0; swap
  --> s : ¬zSelf c o = 0
  · obtain ⟨-, c0, c1, r⟩ := (ite_ne_right_iff.1 s).1; obtain ⟨a, b, sa, sb, k, e⟩ := C c1
    --> c0 : c ≠ 0;  c1 : c < zC;  r : zRep c 2 = 3;  a b : ℕ;  sa : Small a;  sb : Small b
    --> k : zKind a b = c;  e : LpLe Pr f = Lp a b
    exact ⟨e ▸ lp_rep sa sb k c0 r ▸ Λ.3 c c1 o ho s⟩
  --> s : zSelf c o = 0
  apply Lx.of; obtain ⟨⟨-, p, -⟩, -, -, -, -, -, -, -, T, -⟩ := N.1
  --> p : zP 16 = 4;  T : 1 / 10 ^ 9 < law.real {d | Apr.Norm.Passes d}
  --> ⊢ LpLe Pr f (↑(zP o))⁻¹ (wLg (zOwn c o))
  by_cases e : o = 16; /-> e : o = 16 -/ simpa [e, p] using B
  --> e : ¬o = 16
  by_cases l : zOwn c 0 ≤ zOwn c o; /-> l : zOwn c 0 ≤ zOwn c o -/ exact (A.le (lg_mono l)).mono_w (by positivity)
  --> l : ¬zOwn c 0 ≤ zOwn c o
  have t (d) (h : Apr.Norm.Passes d) := (ite_ne_right_iff.1 (h.1 (o + 18 * c) (by omega))).1
  simp only [show (o + 18 * c) / 18 = c ∧ (o + 18 * c) % 18 = o by omega, e, l, s, ne_self_iff_false, false_or] at t
  --> t : ∀ (d : Draw), Apr.Norm.Passes d → zMass c o ≠ 0 ∧ zP o ≠ 0 ∧ (4 * zMass c o + 32768 * zP o ≤ 16384 + zP o * zOwn c o ∨ zRep c 2 = 3 ∧ zKind (zHome (zRep (c % zC) 0)) (zHome (zRep (c % zC) 1)) = c ∧ ↑(zStat (part d (o + 18 * c)) (zHome (zRep (c % zC) 0)) (zHome (zRep (c % zC) 1)) o (zTrials c o)) / 1048576 + 20.8 ≤ ↑(zTrials c o / 63) * (wLg (zOwn c o) ^ zP o / zLg (zMass c o)))
  obtain ⟨d, h⟩ := nonempty_of_measureReal_ne_zero (T.trans' (by positivity)).ne'
  --> d : Draw;  h : d ∈ {d | Apr.Norm.Passes d}
  obtain ⟨m, p, h⟩ := t d h
  --> m : zMass c o ≠ 0;  p : zP o ≠ 0
  --> h : 4 * zMass c o + 32768 * zP o ≤ 16384 + zP o * zOwn c o ∨ zRep c 2 = 3 ∧ zKind (zHome (zRep (c % zC) 0)) (zHome (zRep (c % zC) 1)) = c ∧ ↑(zStat (part d (o + 18 * c)) (zHome (zRep (c % zC) 0)) (zHome (zRep (c % zC) 1)) o (zTrials c o)) / 1048576 + 20.8 ≤ ↑(zTrials c o / 63) * (wLg (zOwn c o) ^ zP o / zLg (zMass c o))
  obtain ⟨c0, c1, o1⟩ := (ite_ne_right_iff.1 m).1
  --> c0 : 0 < c;  c1 : c < zC;  o1 : o < zO
  obtain ⟨a, b, sa, sb, k, e⟩ := C c1; rw [e]
  --> a b : ℕ;  sa : Small a;  sb : Small b;  k : zKind a b = c;  e : LpLe Pr f = Lp a b
  --> ⊢ Lp a b (↑(zP o))⁻¹ (wLg (zOwn c o))
  rcases or_iff_not_imp_left.1 h |> Classical.or_iff_not_imp_left.2 ∘ fun h n => And.intro n (h n) with h | ⟨n, r, g, -⟩
  --> h : 4 * zMass c o + 32768 * zP o ≤ 16384 + zP o * zOwn c o
  · refine lp_size p ((S.mass ⟨fun c _ => ⟨sa c, sb c⟩, k ▸ m⟩).trans ?_)
    --> ⊢ 1 ≤ wLg (zOwn c o) ^ zP o / zLg (zMass (zKind a b) o)
    rw [k, zLg, one_le_div (by positivity), wLg, ← Real.exp_nat_mul, mul_left_comm]; gcongr; rify at h; /-> h : 4 * ↑(zMass c o) + 32768 * ↑(zP o) ≤ 16384 + ↑(zP o) * ↑(zOwn c o)  ⊢ (↑(zMass c o) - 4096) / 16 ≤ ↑(zP o) * ((↑(zOwn c o) - 32768) / 64) -/ linarith
  --> n : ¬4 * zMass c o + 32768 * zP o ≤ 16384 + zP o * zOwn c o;  r : zRep c 2 = 3
  --> g : zKind (zHome (zRep (c % zC) 0)) (zHome (zRep (c % zC) 1)) = c
  rw [lp_rep sa sb k c0.ne' r, ← lp_rep small_rel small_rel g c0.ne' r]; refine lp_size p ?_
  have t (d h) := ((t d h).2.2.resolve_left n).2.2
  --> t : ∀ (d : Draw), Apr.Norm.Passes d → …  ⊢ (long)
  simp only [← zHome.eq_1, g]; generalize wLg _ ^ _ / _ = x at *
  --> x : ℝ
  --> t✝ : ∀ (d : Draw), Apr.Norm.Passes d → zMass c o ≠ 0 ∧ zP o ≠ 0 ∧ (4 * zMass c o + 32768 * zP o ≤ 16384 + zP o * zOwn c o ∨ zRep c 2 = 3 ∧ zKind (zHome (zRep (c % zC) 0)) (zHome (zRep (c % zC) 1)) = c ∧ ↑(zStat (part d (o + 18 * c)) (zHome (zRep (c % zC) 0)) (zHome (zRep (c % zC) 1)) o (zTrials c o)) / 1048576 + 20.8 ≤ ↑(zTrials c o / 63) * x)
  --> h : … ∨ zRep c 2 = 3 ∧ … ∧ … ≤ ↑(zTrials c o / 63) * x
  --> t : ∀ (d : Draw), Apr.Norm.Passes d → … ≤ ↑(zTrials c o / 63) * x
  --> ⊢ ∫ (ω : Ω), size (zHome (zRep (c % zC) 0)) (zHome (zRep (c % zC) 1)) o ω ∂Pr ≤ x
  have := ((stat_good (a := zHome _) (b := zHome _) ⟨fun c _ => ⟨small_rel c, small_rel c⟩, g.symm ▸ m⟩ (o1.trans_le M.1.2.1) (zTrials c o)).part (o + 18 * c)).markov T
    (y := (zTrials c o / 63 : ℕ) * x * wLg 34048) fun d h => by rw [show wLg 34048 = _ from lg_two 20]; linarith [t d h]
  --> this : (↑(zTrials c o / 63) * ∫ (ω : Ω), size (zHome (zRep (c % zC) 0)) (zHome (zRep (c % zC) 1)) o ω ∂Pr) * wLg 34048 ≤ ↑(zTrials c o / 63) * x * wLg 34048
  refine le_of_mul_le_mul_left (le_of_mul_le_mul_right this (lg_pos _)) ((Nat.cast_nonneg _).lt_of_ne' fun e => (t d ‹_›).not_gt ?_)
  --> e : ↑(zTrials c o / 63) = 0
  --> ⊢ ↑(zTrials c o / 63) * x < ↑(zStat (part d (o + 18 * c)) (zHome (zRep (c % zC) 0)) (zHome (zRep (c % zC) 1)) o (zTrials c o)) / 1048576 + 20.8
  rw [e, zero_mul]; /-> ⊢ 0 < ↑(zStat (part d (o + 18 * c)) (zHome (zRep (c % zC) 0)) (zHome (zRep (c % zC) 1)) o (zTrials c o)) / 1048576 + 20.8 -/ positivity
theorem wgt_eq (h : o < 18) : (zP o : ℝ)⁻¹ = zWgt o / 5040 := by
  rcases N.1.1.2.2.2.2 o h with e | e; simp [zWgt, e]; rify at e; /-> e : ↑(zWgt o) * ↑(zP o) = 5040 -/ exact inv_eq_of_mul_eq_one_left (by linarith)
theorem Owns.least (h : Owns c f) (w k : ℕ) : Lx f (w / 5040) (wLg (zLeast c w k)) := by
  obtain ⟨p, -, -, -, q⟩ := N.1.1
  --> p : zP 0 = 0;  q : ∀ o < 18, zP o = 0 ∨ zWgt o * zP o = 5040
  have A : Lx f (w / 5040) (wLg (zOwn c 0)) := (h 0 (by omega)).mono_w (by simp [p]; /-> ⊢ 0 ≤ ↑w / 5040 -/ positivity)
  have B (o) : Lx f (zWgt (o % 17) / 5040) (wLg (zOwn c (o % 17))) := (h _ (by omega)).cast (wgt_eq (by omega))
  induction k with | zero => simpa [zLeast] | succ k h =>
  --> h : Lx f (↑w / 5040) (wLg (zLeast c w k))  ⊢ Lx f (↑w / 5040) (wLg (zLeast c w (k + 1)))
  rw [zLeast, if_neg (by omega), min_def]; split; swap; /-> h✝ : ¬zMix c w ((k + 1) % 17) ((k + 1) / 17 % 17) ≤ zLeast c w (k + 1 - 1)  ⊢ Lx f (↑w / 5040) (wLg (zLeast c w (k + 1 - 1))) -/ exact h
  --> h✝ : zMix c w ((k + 1) % 17) ((k + 1) / 17 % 17) ≤ zLeast c w (k + 1 - 1)
  --> ⊢ Lx f (↑w / 5040) (wLg (zMix c w ((k + 1) % 17) ((k + 1) / 17 % 17)))
  have a := B (k + 1); have b := B ((k + 1) / 17); unfold zMix
  --> a : Lx f (↑(zWgt ((k + 1) % 17)) / 5040) (wLg (zOwn c ((k + 1) % 17)))
  --> b : Lx f (↑(zWgt ((k + 1) / 17 % 17)) / 5040) (wLg (zOwn c ((k + 1) / 17 % 17)))
  --> ⊢ Lx f (↑w / 5040) (wLg (if w < zWgt ((k + 1) % 17) then zOwn c 0 else if zWgt ((k + 1) / 17 % 17) ≤ w then zOwn c ((k + 1) % 17) else (zOwn c ((k + 1) % 17) * (zWgt ((k + 1) / 17 % 17) - w) + zOwn c ((k + 1) / 17 % 17) * (w - zWgt ((k + 1) % 17))) / (zWgt ((k + 1) / 17 % 17) - zWgt ((k + 1) % 17)) + 1))
  generalize (k + 1) % 17 = i, (k + 1) / 17 % 17 = j at *
  --> i j : ℕ;  h✝ : zMix c w i j ≤ zLeast c w (k + 1 - 1);  a : Lx f (↑(zWgt i) / 5040) (wLg (zOwn c i))
  --> b : Lx f (↑(zWgt j) / 5040) (wLg (zOwn c j))
  --> ⊢ Lx f (↑w / 5040) (wLg (if w < zWgt i then zOwn c 0 else if zWgt j ≤ w then zOwn c i else (zOwn c i * (zWgt j - w) + zOwn c j * (w - zWgt i)) / (zWgt j - zWgt i) + 1))
  split_ifs with u v; exact A; /-> u : ¬w < zWgt i;  v : zWgt j ≤ w  ⊢ Lx f (↑w / 5040) (wLg (zOwn c i)) -/ exact a.mono_w (by gcongr; /-> ⊢ zWgt i ≤ w -/ omega)
  --> u : ¬w < zWgt i;  v : ¬zWgt j ≤ w
  --> ⊢ Lx f (↑w / 5040) (wLg ((zOwn c i * (zWgt j - w) + zOwn c j * (w - zWgt i)) / (zWgt j - zWgt i) + 1))
  obtain ⟨x, rfl⟩ := exists_add_of_le (not_lt.1 u); obtain ⟨y, y0, e⟩ := exists_pos_add_of_lt' (not_le.1 v)
  --> x : ℕ;  A : Lx f (↑(zWgt i + x) / 5040) (wLg (zOwn c 0))
  --> h : Lx f (↑(zWgt i + x) / 5040) (wLg (zLeast c (zWgt i + x) k))
  --> h✝ : zMix c (zWgt i + x) i j ≤ zLeast c (zWgt i + x) (k + 1 - 1);  u : ¬zWgt i + x < zWgt i
  --> v : ¬zWgt j ≤ zWgt i + x;  y : ℕ;  y0 : 0 < y;  e : zWgt i + x + y = zWgt j
  --> ⊢ Lx f (↑(zWgt i + x) / 5040) (wLg ((zOwn c i * (zWgt j - (zWgt i + x)) + zOwn c j * (zWgt i + x - zWgt i)) / (zWgt j - zWgt i) + 1))
  refine ((a.interp b (θ := y / (x + y)) (by positivity) (div_le_one_of_le₀ (by simp) (by positivity))).cast (by rw [← e]; push_cast; field)).le ?_
  --> ⊢ wLg (zOwn c i) ^ (↑y / (↑x + ↑y)) * wLg (zOwn c j) ^ (1 - ↑y / (↑x + ↑y)) ≤ wLg …
  simp only [wLg, ← Real.exp_mul, ← Real.exp_add, mul_assoc, ← mul_add]; gcongr 2
  --> ⊢ (↑(zOwn c i) - 32768) / 64 * (↑y / (↑x + ↑y)) + (↑(zOwn c j) - 32768) / 64 * (1 - ↑y / (↑x + ↑y)) ≤ (↑… - 32768) / 64
  grw [Nat.cast_add_one, ← Nat.floor_div_eq_div (K := ℝ), ← Nat.lt_floor_add_one]; apply le_of_eq; simp [← e]; simp [add_assoc]; /-> ⊢ … = ((↑(zOwn c i) * ↑y + ↑(zOwn c j) * ↑x) / (↑x + ↑y) - 32768) / 64 -/ field

theorem Same.dec (h : Same a b p q r x y z) (k : (if zHalfDec p q r x y z n ≠ 0 then 1 else zHalfDec x y z p q r n) ≠ 0) : LpLe Pr (ZZ a b) (1 / 4) (wLg n) := by
  wlog e : zHalfDec p q r x y z n ≠ 0 generalizing a b p q r x y z; /-> this : ∀ {p q r x y z : ℕ} {a b : Pt}, Same a b p q r x y z → (if zHalfDec p q r x y z n ≠ 0 then 1 else zHalfDec x y z p q r n) ≠ 0 → zHalfDec p q r x y z n ≠ 0 → LpLe Pr (ZZ a b) (1 / 4) (wLg n);  e : ¬zHalfDec p q r x y z n ≠ 0 -/ exact (this h.symm (by simp_all) (by simp_all)).congr fun _ => Z_symm ..
  --> e : zHalfDec p q r x y z n ≠ 0
  obtain e | ⟨l, e⟩ := (ite_ne_right_iff.1 e).1; /-> e : zSup (zSites p x) ≤ wLg n -/ exact lp_sup (h.sites ▸ e)
  --> l : x % 4 < 3;  e : cZ (p / 4) q r (p % 4) (x / 4) y z (x % 4) ≤ wLg n
  exact ((D.pair a.1 (p % 4) (b.1, ⟨_, l⟩) _ _ _ _ _ _ (by omega) h.3).le e).congr fun _ => by
    --> x✝ : Ω  ⊢ ZZ a b x✝ = Z (env x✝) (Dec.vec a.1 (p % 4)) (rho (b.1, ⟨x % 4, l⟩))
    simp only [ZZ, Walk.vec, h.1, h.2, Dec.vec, if_neg l.ne, Fin.ofNat, Nat.mod_eq_of_lt l]
omit Λ in
theorem Same.lp (h : Same a b p q r x y z) (l : Lat.len (b.1 - a.1) < 131072) : LpLe Pr (ZZ a b) = Lp (zRel p q r p q r) (zRel p q r x y z) := by
  refine .trans ?_ (lp_iso _ ⟨1, by simp, (pull_rel (by simp [wLen, lLen, lDist])).trans (one_smul ..).symm⟩ ⟨1, by simp, (pull_rel (h.len ▸ l)).trans (one_smul ..).symm⟩)
  --> ⊢ LpLe Pr (ZZ a b) = LpLe Pr fun ω => Z (env ω) (Walk.vec (Walk.pt p q r)) (Walk.vec (Walk.pt x y z))
  refine lp_iso (shift ((Walk.pt p q r).1 - a.1)) ⟨1, by simp, ?_⟩ ⟨1, by simp, ?_⟩ <;> rw [one_smul] <;> refine .trans (congrArg _ ?_) (pull_shift ..)
  --> ⊢ Walk.vec (Walk.pt p q r) = Walk.vec (a.1 + ((Walk.pt p q r).1 - a.1), a.2)
  exacts [congrArg₂ Dec.vec (by simp) h.1.symm, congrArg₂ Dec.vec (by linear_combination Same.pt.3.trans h.3.symm) h.2.symm]
theorem Owns.hull (h : Owns c f) (k : o < 18) (l : zHull c o ≤ n) : Lx f (zP o : ℝ)⁻¹ (wLg n) := ((h.least ..).le (lg_mono l)).cast (wgt_eq k).symm
theorem Owns.over (h : Owns c f) (k : zOver c n = 0) (l : Lx f (1 / 4) (wLg (zOwn n 16))) : Owns n f := fun o ho => by
  --> ⊢ Lx f (↑(zP o))⁻¹ (wLg (zOwn n o))
  have := sum_eq_zero_iff.1 k o (mem_range.2 ho); split_ifs at this with e; simpa [e, N.1.1.2.1] using l; /-> e : ¬o = 16;  this : zHull c o - zOwn n o = 0 -/ exact h.hull ho (by omega)
theorem fall {m} (h : m ≤ len (b.1 - a.1)) (k : zFall (sites a b) m ≤ wLg n) : LpLe Pr (ZZ a b) (1 / 4) (wLg n) := by
  unfold zFall at k; split at k; swap; /-> h✝ : ¬sites a b < 2;  k : zSup (sites a b) ≤ wLg n -/ exact lp_sup k
  --> h✝ : sites a b < 2;  k : cFall (sites a b) m ≤ wLg n
  unfold sites at *
  --> h✝ : a.2 % 4 / 3 + b.2 % 4 / 3 < 2;  k : cFall (a.2 % 4 / 3 + b.2 % 4 / 3) m ≤ wLg n
  wlog e : b.2 % 4 ≠ 3 generalizing a b; /-> this : ∀ {a b : Pt}, m ≤ len (b.1 - a.1) → a.2 % 4 / 3 + b.2 % 4 / 3 < 2 → cFall (a.2 % 4 / 3 + b.2 % 4 / 3) m ≤ wLg n → b.2 % 4 ≠ 3 → LpLe Pr (ZZ a b) (1 / 4) (wLg n);  e : ¬b.2 % 4 ≠ 3 -/ exact (@this b a (by rwa [← len_neg, neg_sub]) (by omega) (by rwa [add_comm]) (by omega)).congr fun _ => Z_symm ..
  --> e : b.2 % 4 ≠ 3
  rw [show b.2 % 4 / 3 = 0 by omega] at k
  --> k : cFall (a.2 % 4 / 3 + 0) m ≤ wLg n
  exact ((D.fall a.1 (a.2 % 4) (Walk.bond b) m (by omega) h).le k).congr fun _ => congrArg _ (if_neg e)
theorem owns_far (h : 24 ≤ len (b.1 - a.1)) : Owns (zC + 3 + sites a b) (ZZ a b) := by
  wlog e : b.2 % 4 ≤ a.2 % 4 generalizing a b
  --> this : ∀ {a b : Pt}, 24 ≤ len (b.1 - a.1) → b.2 % 4 ≤ a.2 % 4 → Owns (zC + 3 + sites a b) (ZZ a b)
  --> e : ¬b.2 % 4 ≤ a.2 % 4
  · rw [sites, add_comm (a.2 % 4 / 3)]; /-> ⊢ Owns (zC + 3 + (b.2 % 4 / 3 + a.2 % 4 / 3)) (ZZ a b) -/ exact fun o k => ⟨(@this b a (by rwa [← len_neg, neg_sub]) (by omega) o k).1.congr fun _ => Z_symm ..⟩
  --> e : b.2 % 4 ≤ a.2 % 4
  have t := sites_lt a b
  --> t : sites a b < 3
  suffices ∃ c, zCovers (sites a b) c ≠ 0 ∧ Owns c (ZZ a b) by
    --> this : ∃ c, zCovers (sites a b) c ≠ 0 ∧ Owns c (ZZ a b)
    obtain ⟨c, p, q⟩ := this; intro o k
    --> c : ℕ;  p : zCovers (sites a b) c ≠ 0;  q : Owns c (ZZ a b);  o : ℕ;  k : o < 18
    --> ⊢ Lx (ZZ a b) (↑(zP o))⁻¹ (wLg (zOwn (zC + 3 + sites a b) o))
    exact q.hull k (Nat.le_of_sub_eq_zero (sum_eq_zero_iff.1 (ite_ne_right_iff.1 p).1.2.2 o (mem_range.2 k)))
  by_cases l : sites a b < 2 ∧ len (b.1 - a.1) < 131072; swap
  --> l : ¬(sites a b < 2 ∧ len (b.1 - a.1) < 131072)
  · have k := (N.1.2.2.2.1 _ t).1; obtain ⟨p, q, -⟩ := (ite_ne_right_iff.1 k).1; rw [if_neg (by omega)] at q
    --> k : zCovers (sites a b) (zC + sites a b) ≠ 0;  p : zSup (sites a b) ≤ wLg (zOwn (zC + sites a b) 0)
    --> q : zFall (sites a b) 131072 ≤ wLg (zOwn (zC + sites a b) 16)
    refine ⟨_, k, owns (by omega) (lp_sup p) ?_ (by omega)⟩
    --> ⊢ LpLe Pr (ZZ a b) (1 / 4) (wLg (zOwn (zC + sites a b) 16))
    exact if e : sites a b < 2 then fall (by omega) q else lp_sup ((if_neg e).ge.trans q)
  --> l : sites a b < 2 ∧ len (b.1 - a.1) < 131072
  obtain ⟨p, q, x, y, z, s⟩ := exists_same a b
  --> p q x y z : ℕ;  s : Same a b p q q x y z
  have E : zLen (zRel p q q p q q) (zRel p q q x y z) = len (b.1 - a.1) := by
    have := l.2; simp only [← s.len, wLen, lLen, lDist_eq, max_lt_iff] at this
    --> this : (↑(x / 4) - ↑(p / 4)).natAbs < 131072 ∧ (↑y - ↑q).natAbs < 131072 ∧ (↑z - ↑q).natAbs < 131072
    rw [← s.len, zLen, wLen]; clear * - this; /-> ⊢ lLen (lDist (zCo (zRel p q q x y z) 0) (zCo (zRel p q q p q q) 0)) (lDist (zCo (zRel p q q x y z) 1) (zCo (zRel p q q p q q) 1)) (lDist (zCo (zRel p q q x y z) 2) (zCo (zRel p q q p q q) 2)) = lLen (lDist (x / 4) (p / 4)) (lDist y q) (lDist z q) -/ congr 1 <;> simp only [rel_co.2] <;> simp [lDist_eq] <;> omega
  obtain ⟨c, k⟩ := kind_far small_rel small_rel (E ▸ h) (by rw [rel_co.1, ← s.2]; unfold sites at l; /-> l : a.2 % 4 / 3 + b.2 % 4 / 3 < 2 ∧ len (b.1 - a.1) < 131072  ⊢ b.2 % 4 < 3 -/ omega)
  --> c : zKind (zRel p q q p q q) (zRel p q q x y z) < zC
  --> k : zCovers (zRel p q q p q q % 4 / 3) (zKind (zRel p q q p q q) (zRel p q q x y z)) ≠ 0
  rw [rel_co.1, ← s.1, show a.2 % 4 / 3 = sites a b by unfold sites at l ⊢; omega] at k
  --> k : zCovers (sites a b) (zKind (zRel p q q p q q) (zRel p q q x y z)) ≠ 0
  obtain ⟨p, q, -⟩ := (ite_ne_right_iff.1 k).1; rw [if_pos c] at q
  --> s : Same a b p✝ q✝ q✝ x y z
  --> E : zLen (zRel p✝ q✝ q✝ p✝ q✝ q✝) (zRel p✝ q✝ q✝ x y z) = len (b.1 - a.1)
  --> c : zKind (zRel p✝ q✝ q✝ p✝ q✝ q✝) (zRel p✝ q✝ q✝ x y z) < zC
  --> k : zCovers (sites a b) (zKind (zRel p✝ q✝ q✝ p✝ q✝ q✝) (zRel p✝ q✝ q✝ x y z)) ≠ 0
  --> p : zSup (sites a b) ≤ wLg (zOwn (zKind (zRel p✝ q✝ q✝ p✝ q✝ q✝) (zRel p✝ q✝ q✝ x y z)) 0)
  --> q : zFall (sites a b) 24 ≤ wLg (zOwn (zKind (zRel p✝ q✝ q✝ p✝ q✝ q✝) (zRel p✝ q✝ q✝ x y z)) 16)
  exact ⟨_, k, owns (by omega) (lp_sup p) (fall h q) fun _ => ⟨_, _, small_rel, small_rel, rfl, s.lp l.2⟩⟩

theorem le_env (a : Pt) (e : Bond) (h : n ≤ len (e.1 - a.1)) : 0 ≤ lAmp (a.2 % 4 / 3) n ∧ |Walk.vec a e| ≤ lAmp (a.2 % 4 / 3) n * lFall 1 (len (e.1 - a.1)) ^ lDec (a.2 % 4 / 3) := by
  have := (vec_ker a e ▸ K.le_env (a.2 % 4 / 3) (by omega) (Walk.bond a) e).trans (mul_le_mul_of_nonneg_right (K.amp_anti _ (by omega) h) (pow_nonneg (fall_nonneg ..) _))
  --> this : |(Walk.vec a).fn e| ≤ lAmp (a.2 % 4 / 3) n * lFall 1 (len (e.1 - (Walk.bond a).1)) ^ lDec (a.2 % 4 / 3)
  exact ⟨nonneg_of_mul_nonneg_left ((abs_nonneg _).trans this) (by rw [fall_eq one_pos]; positivity), this⟩
theorem abs_le_env (a : Pt) (e : Bond) (h : n ≤ len (e.1 - a.1)) : |Walk.vec a e| ≤ lEnv (a.2 % 4 / 3) n := by
  obtain ⟨p, q⟩ := le_env a e h; grw [q, lEnv]; gcongr; /-> p : 0 ≤ lAmp (a.2 % 4 / 3) n;  q : |(Walk.vec a).fn e| ≤ lAmp (a.2 % 4 / 3) n * lFall 1 (len (e.1 - a.1)) ^ lDec (a.2 % 4 / 3)  ⊢ 0 ≤ lFall 1 (len (e.1 - a.1)) -/ exacts [fall_nonneg .., fall_anti one_pos h]
theorem Same.bare [Fact Walk.Ker.Facts] (h : Same a b p q r x y z) (l : x % 4 < 3) : Wt (wSlow p q r x y z) (Walk.vec a (Walk.bond b)) := by
  simpa [wSlow, vec_ker, Walk.bond, h.1, h.2, Nat.mod_eq_of_lt l] using Wt.ker (t := p % 4 / 3) (a := Walk.bond a) (b := Walk.bond b) (by omega) h.3
theorem band_le (n) : wBand n < wB + 1 ∧ wRad (wBand n) ≤ n ∧ min n wTop < wRad (wBand n + 1) := by
  have h (a k) : wRad a ≤ n → 0 < k → min n wTop < wRad (a + k) → wBandFind n a k < a + k ∧ wRad (wBandFind n a k) ≤ n ∧ min n wTop < wRad (wBandFind n a k + 1) := by
    clear * -; fun_induction wBandFind <;> grind only [min_def]
  simpa [wBand, wBandTab, P.1.1.1, wTop, P.1.1.2.2 (wB + 1)] using h 0 (wB + 1)

theorem sum_tail (hn : 0 < n) (s : Site) (T : Finset Bond) (h : ∀ e ∈ T, n ≤ len (e.1 - s)) : ∑ e ∈ T, (1 / len (e.1 - s) ^ 2 : ℝ) ^ 2 ≤ 156 / n := by
  let φ (m : ℕ) : ℝ := if n ≤ m then (1 / m ^ 2) ^ 2 else 0
  have p (m) : 0 ≤ φ m := by positivity
  have := sum_len (m := n) (C := 52 / n) p (fun m h => by
    --> m : ℕ;  h : m ≥ n  ⊢ ∑ n ∈ range (m + 1), ↑(24 * n * n + 2) * φ n ≤ 52 / ↑n
    have : ∀ m ≥ n, ∑ k ∈ range m, (24 * k * k + 2 : ℕ) * φ k ≤ 52 / n - 52 / m := Nat.le_induction (by simp +contextual [φ, ← not_lt, ← mem_range]) fun m h k => by
      --> h✝ : m✝ ≥ n;  h : n ≤ m;  k : ∑ k ∈ range m, ↑(24 * k * k + 2) * φ k ≤ 52 / ↑n - 52 / ↑m
      --> ⊢ ∑ k ∈ range (m + 1), ↑(24 * k * k + 2) * φ k ≤ 52 / ↑n - 52 / ↑(m + 1)
      have : (1 : ℝ) ≤ m := mod_cast hn.trans_le h
      grw [sum_range_succ, k, show _ * φ m ≤ 52 / m - 52 / (m + 1) by simp [φ, h]; field_simp; nlinarith]; /-> ⊢ 52 / ↑n - 52 / ↑m + (52 / ↑m - 52 / (↑m + 1)) ≤ 52 / ↑n - 52 / ↑(m + 1) -/ simp
    grw [this _ (by omega)]; simp; positivity) (T.image (·.1 - s))
  --> this : ∑ x ∈ image (fun x => x.1 - s) T, φ (len x) ≤ 52 / ↑n
  rw [sum_congr rfl fun e k => show _ = φ _ from (if_pos (h e k)).symm]
  --> ⊢ ∑ e ∈ T, φ (len (e.1 - s)) ≤ 156 / ↑n
  grw [sum_le_sum_of_subset_of_nonneg (t := T.image (·.1) ×ˢ univ) (fun e h => mem_product.2 ⟨mem_image_of_mem _ h, mem_univ _⟩) fun _ _ _ => p _, sum_product]
  --> ⊢ ∑ x ∈ image (fun x => x.1) T, ∑ y, φ (len ((x, y).1 - s)) ≤ 156 / ↑n
  erw [← image_image (g := (· - s)), sum_image (by simp)] at this
  --> this : ∑ x ∈ image Prod.fst T, φ (len (x - s)) ≤ 52 / ↑n
  simp [← mul_sum]; /-> ⊢ 3 * ∑ i ∈ image (fun x => x.1) T, φ (len (i - s)) ≤ 156 / ↑n -/ linear_combination 3 * this
theorem fall_sq {t m} {A : ℝ} (ht : t < 2) (hn : 0 < n) (h : n ≤ m) : A / m ^ (3 - t) ≤ |A| / n ^ (1 - t) * (1 / m ^ 2) := by
  grw [show 3 - t = 1 - t + 2 by omega, pow_add, mul_one_div, div_div]; have := hn.trans_le h; gcongr; /-> this : 0 < m  ⊢ A ≤ |A| -/ apply le_abs_self
end Apr
end Mag
end
end

section -- Apr.Level
/-! Classes and lanes. -/
noncomputable section
namespace Mag.Apr
open Numerics Finset MeasureTheory Chance
open _root_.Mag.Walk hiding vec bond Good
open _root_.Mag.Lat hiding Spec len_le
variable {c k n p q r x y z : ℕ} {a b : Pt} {f : Ω → ℝ} [Law] [Slack]

def dst (a b : Pt) := min (8 * √(gap2 a b)) (16 * wTop)
structure Member (c : ℕ) (a b : Pt) : Prop where
  span : c < zUsed ∧ zInfo c 0 = sites a b ∧ zInfo c 1 ≤ dst a b ∧ dst a b ≤ zInfo c 2 ∧ min (len (b.1 - a.1)) wTop ≤ zInfo c 4
  owns : Owns (zRow c) (ZZ a b)
  abs : b.2 % 4 < 3 → |Walk.vec a (Walk.bond b)| ≤ zAbs c
theorem le_dst (h : n ≤ len (b.1 - a.1)) (k : n ≤ wTop) : (16 * n - 8 : ℕ) ≤ dst a b := by
  grw [dst, ← (gap_len a b).1, Nat.cast_pow, Real.sqrt_sq (by simp)]; norm_cast; /-> ⊢ 16 * n - 8 ≤ min (8 * (2 * len (b.1 - a.1) - 1)) (16 * wTop) -/ omega
theorem gap_le (a b) : 8 * √(gap2 a b) ≤ 28 * (len (b.1 - a.1) + 1) := by
  refine le_of_sq_le_sq ?_ (by positivity); grw [mul_pow, Real.sq_sqrt (by simp), (gap_len a b).2]; rw [← sub_nonneg]; push_cast; ring_nf; /-> ⊢ 0 ≤ 592 + ↑(len (b.1 - a.1)) * 800 + ↑(len (b.1 - a.1)) ^ 2 * 16 -/ positivity

def Lanes (c : ℕ) (f : Ω → ℝ) := ∀ k < 15, 2 ≤ k → Lx f (chord k c) (wLg (wQ k c) / wLg (32768 + 4 * wLam k) ^ chord k c)

variable [K : Lat.Kernel] [Exact] [S : Spec] [D : Dec.Spec] [Fact Walk.Base.Facts] [Fact Walk.Ker.Facts] [P : Fact Walk.Pair.Facts] [M : Fact Apr.Num.Facts] [N : Fact Apr.Norm.Facts]
seal Finset.range zSort cBin
theorem span (h : zSpan c n x y ≠ 0) (l : len (b.1 - a.1) ≤ 1048576) (k : x ≤ gap2 a b ∧ gap2 a b ≤ y) : c < zUsed ∧ zInfo c 0 = n ∧ zInfo c 1 ≤ dst a b ∧ dst a b ≤ zInfo c 2 ∧ min (len (b.1 - a.1)) wTop ≤ zInfo c 4 := by
  obtain ⟨A, B, C⟩ := (ite_ne_right_iff.1 h).1; have : _ ≤ wTop / 3 := N.1.2.2.2.2.2.1.1
  --> A : c < zUsed;  B : zInfo c 0 = n
  --> C : zInfo c 1 ^ 2 ≤ 64 * x ∧ 64 * y ≤ zInfo c 2 ^ 2 ∧ (zInfo c 2 + 8) / 16 ≤ zInfo c 4
  --> this : 1000000000000 ≤ wTop / 3
  suffices h : zInfo c 1 ≤ dst a b ∧ dst a b ≤ zInfo c 2 from ⟨A, B, h.1, h.2, by have := Nat.cast_le.1 ((le_dst le_rfl (by omega)).trans h.2); /-> h : ↑(zInfo c 1) ≤ dst a b ∧ dst a b ≤ ↑(zInfo c 2);  this : 16 * len (b.1 - a.1) - 8 ≤ zInfo c 2  ⊢ min (len (b.1 - a.1)) wTop ≤ zInfo c 4 -/ omega⟩
  rw [dst, min_eq_left ((gap_le ..).trans (by norm_cast; /-> ⊢ 28 * (len (b.1 - a.1) + 1) ≤ 16 * wTop -/ omega))]
  --> ⊢ ↑(zInfo c 1) ≤ 8 * √↑(gap2 a b) ∧ 8 * √↑(gap2 a b) ≤ ↑(zInfo c 2)
  constructor <;> refine le_of_sq_le_sq ?_ (by positivity) <;> rw [mul_pow, Real.sq_sqrt (by simp)] <;> norm_cast <;> omega
theorem Member.wide {u v} (h : zWide c (sites a b) u v ≠ 0) (l : 24 ≤ len (b.1 - a.1)) (s : c < zUsed ∧ zInfo c 0 = sites a b ∧ zInfo c 1 ≤ dst a b ∧ dst a b ≤ zInfo c 2 ∧ min (len (b.1 - a.1)) wTop ≤ zInfo c 4)
    (k : ∀ p q, q.2 % 4 < 3 → sites a b = p.2 % 4 / 3 → len (q.1 - p.1) = len (b.1 - a.1) → gap2 p q = gap2 a b →
      |Walk.vec p (Walk.bond q)| ≤ v ∧ LpLe Pr (fun ω => Z (env ω) (Walk.vec p) (rho (Walk.bond q))) (1 / 4) u) : Member c a b := by
  obtain ⟨A, B, C⟩ := (ite_ne_right_iff.1 h).1; have t := sites.eq_1 a b
  --> A : zOver (zC + 3 + sites a b) (zRow c) = 0
  --> B : (if sites a b < 2 then u else zSup (sites a b)) ≤ wLg (zOwn (zRow c) 16);  C : v ≤ zAbs c
  --> t : sites a b = a.2 % 4 / 3 + b.2 % 4 / 3
  refine ⟨s, (owns_far l).over A (.of ?_), fun e => (k a b e (by omega) rfl rfl).1.trans C⟩
  --> ⊢ LpLe Pr (ZZ a b) (1 / 4) (wLg (zOwn (zRow c) 16))
  split at B; swap; /-> h✝ : ¬sites a b < 2;  B : zSup (sites a b) ≤ wLg (zOwn (zRow c) 16) -/ exact lp_sup B
  --> h✝ : sites a b < 2;  B : u ≤ wLg (zOwn (zRow c) 16)
  by_cases e : b.2 % 4 < 3; /-> e : b.2 % 4 < 3 -/ exact ((k a b e (by omega) rfl rfl).2.le B).congr fun _ => congrArg _ (if_neg e.ne)
  --> e : ¬b.2 % 4 < 3
  exact ((k b a (by omega) (by omega) (by rw [← len_neg, neg_sub]) (sum_congr rfl fun _ _ => by congr 1; simp only [gap, Pi.sub_apply]; omega)).2.le B).congr
    fun _ => (Z_symm ..).trans (congrArg _ (if_neg (by omega)))
theorem rad_top (h : k ≤ wB) : wRad k ≤ wTop := by obtain rfl | h := h.eq_or_lt; rfl; /-> h : k < wB -/ exact (P.1.1.2.2 _ (by omega) k h).le
theorem Same.member (h : Same a b p q r x y z) : Member (wPair p q r x y z) a b := by
  have t := sites_lt a b; have two (x) : x % 4 / 3 % 2 = x % 4 / 3 := by omega
  --> t : Apr.sites a b < 3
  simp only [wPair, h.len, h.square, ← zSites.eq_1, h.sites]; split_ifs with l m
  --> l : Lat.len (b.1 - a.1) < 24
  --> ⊢ Member (wNear (p % 4) (z + 23 - r) (y + 23 - q) (x + 92 + p % 4 - p)) a b
  · obtain ⟨h, X, Y, Z⟩ := h.base (Nat.le_of_lt_succ l)
    --> h : Same a b (4 * 23 + p % 4) 23 23 (x + 4 * 23 + p % 4 - p) (y + 23 - q) (z + 23 - r)
    --> X : x + 4 * 23 + p % 4 - p < 8 * 23 + 4;  Y : y + 23 - q < 2 * 23 + 1;  Z : z + 23 - r < 2 * 23 + 1
    obtain ⟨A, W⟩ := N.1.2.1 _ Z (p % 4) (by omega) _ Y _ X; obtain ⟨A, B, C, E, F, G⟩ := (ite_ne_right_iff.1 A).1
    --> A✝ : zCheck (wNear (p % 4) (z + 23 - r) (y + 23 - q) (x + 4 * 23 + p % 4 - p)) (zSort (92 + p % 4) 23 23 (x + 4 * 23 + p % 4 - p) (y + 23 - q) (z + 23 - r)) (92 + p % 4) 23 23 (x + 4 * 23 + p % 4 - p) (y + 23 - q) (z + 23 - r) ≠ 0
    --> W : wFast (p % 4) (z + 23 - r) (y + 23 - q) (x + 4 * 23 + p % 4 - p) / 4194304 ≤ zInfo (wNear (p % 4) (z + 23 - r) (y + 23 - q) (x + 4 * 23 + p % 4 - p)) 3
    --> A : zSort (92 + p % 4) 23 23 (x + 4 * 23 + p % 4 - p) (y + 23 - q) (z + 23 - r) < zC + 3
    --> B : zSup (zSites (92 + p % 4) (x + 4 * 23 + p % 4 - p)) ≤ wLg (zOwn (zSort (92 + p % 4) 23 23 (x + 4 * 23 + p % 4 - p) (y + 23 - q) (z + 23 - r)) 0)
    --> C : (fun n => if zHalfDec (92 + p % 4) 23 23 (x + 4 * 23 + p % 4 - p) (y + 23 - q) (z + 23 - r) n ≠ 0 then 1 else zHalfDec (x + 4 * 23 + p % 4 - p) (y + 23 - q) (z + 23 - r) (92 + p % 4) 23 23 n) (zOwn (zSort (92 + p % 4) 23 23 (x + 4 * 23 + p % 4 - p) (y + 23 - q) (z + 23 - r)) 16) ≠ 0
    --> E : zOver (zSort (92 + p % 4) 23 23 (x + 4 * 23 + p % 4 - p) (y + 23 - q) (z + 23 - r)) (zRow (wNear (p % 4) (z + 23 - r) (y + 23 - q) (x + 4 * 23 + p % 4 - p))) = 0
    --> G : zSpan (wNear (p % 4) (z + 23 - r) (y + 23 - q) (x + 4 * 23 + p % 4 - p)) (zSites (92 + p % 4) (x + 4 * 23 + p % 4 - p)) (wSquare (92 + p % 4) 23 23 (x + 4 * 23 + p % 4 - p) (y + 23 - q) (z + 23 - r)) (wSquare (92 + p % 4) 23 23 (x + 4 * 23 + p % 4 - p) (y + 23 - q) (z + 23 - r)) ≠ 0
    rw [h.sites] at B G; rw [h.square] at G
    --> B : zSup (Apr.sites a b) ≤ …;  G : zSpan … (Apr.sites a b) (gap2 a b) (gap2 a b) ≠ 0
    have o := owns A (lp_sup B) (h.dec C) fun k => by
      --> k : zSort (92 + p % 4) 23 23 (x + 4 * 23 + p % 4 - p) (y + 23 - q) (z + 23 - r) < zC
      --> ⊢ ∃ a_1 b_1, Small a_1 ∧ Small b_1 ∧ zKind a_1 b_1 = zSort (92 + p % 4) 23 23 (x + 4 * 23 + p % 4 - p) (y + 23 - q) (z + 23 - r) ∧ LpLe Pr (ZZ a b) = Lp a_1 b_1
      simp only [zSort] at k ⊢; split_ifs at k ⊢; omega; exact ⟨_, _, small_rel, small_rel, rfl, h.lp (by omega)⟩
    --> o : Owns (zSort (92 + p % 4) 23 23 (x + 4 * 23 + p % 4 - p) (y + 23 - q) (z + 23 - r)) (ZZ a b)
    refine ⟨span G (by omega) (by simp), o.over E (F.elim (fun k => by simpa [N.1.1.2.1] using o.hull (by decide) k) (.of ∘ h.dec)), fun e => ?_⟩
    --> e : b.2 % 4 < 3
    --> ⊢ |(Walk.vec a).fn (Walk.bond b)| ≤ zAbs (wNear (p % 4) (z + 23 - r) (y + 23 - q) (x + 92 + p % 4 - p))
    rw [h.2] at e; rw [wFast, if_pos e] at W; grw [(h.bare e).abs, zAbs, val_abs, val_abs]; gcongr; /-> W : wSlow (92 + p % 4) 23 23 (x + 4 * 23 + p % 4 - p) (y + 23 - q) (z + 23 - r) / 4194304 ≤ …;  e : (x + 4 * 23 + p % 4 - p) % 4 < 3  ⊢ 1 ≤ 2 -/ simp
  --> l : ¬Lat.len (b.1 - a.1) < 24;  m : Lat.len (b.1 - a.1) < 1048576
  --> ⊢ Member (wRing (Apr.sites a b) (wRingKey (gap2 a b))) a b
  · have : 47 ^ 2 ≤ gap2 a b ∧ gap2 a b ≤ 3 * 2097152 ^ 2 := ⟨le_trans (by gcongr; omega) (gap_len ..).1, (gap_len ..).2.trans (by gcongr; /-> ⊢ 2 * Lat.len (b.1 - a.1) + 1 ≤ 2097152 -/ omega)⟩
    have e := wRingKey.eq_1 (gap2 a b); generalize wRingKey _ = u at e
    --> u : ℕ;  e : u = min (gap2 a b / 128) (min (32768 + gap2 a b / 131072) (65536 + gap2 a b / 268435456))
    --> ⊢ Member (wRing (Apr.sites a b) u) a b
    have k : zRingLo u ≤ gap2 a b ∧ gap2 a b ≤ zRingLo (u + 1) := by unfold zRingLo; /-> ⊢ max (128 * u) (max (131072 * (u - 32768)) (268435456 * (u - 65536))) ≤ gap2 a b ∧ gap2 a b ≤ max (128 * (u + 1)) (max (131072 * (u + 1 - 32768)) (268435456 * (u + 1 - 65536))) -/ omega
    obtain ⟨A, B⟩ := mul_ne_zero_iff.1 ((N.1.2.2.2.2.1.1 u (by omega) _ t).resolve_left (by omega))
    --> A : zSpan (wRing (Apr.sites a b) u) (Apr.sites a b) (zRingLo u) (zRingLo (u + 1)) ≠ 0
    --> B : zWide (wRing (Apr.sites a b) u) (Apr.sites a b) (cEnv 3 (Apr.sites a b % 2) (cBin (64 * zRingLo u))) (cEnv 0 (Apr.sites a b % 2) (cBin (64 * zRingLo u))) ≠ 0
    refine .wide B (by omega) (span A m.le k) fun p q e s _ g => ?_
    --> h : Same a b p✝ q✝ r x y z;  p q : Pt;  e : q.2 % 4 < 3;  s : Apr.sites a b = p.2 % 4 / 3
    --> x✝ : Lat.len (q.1 - p.1) = Lat.len (b.1 - a.1);  g : gap2 p q = gap2 a b
    --> ⊢ |(Walk.vec p).fn (Walk.bond q)| ≤ cEnv 0 (Apr.sites a b % 2) (cBin (64 * zRingLo u)) ∧ LpLe Pr (fun ω => Z (env ω) (Walk.vec p) (rho (Walk.bond q))) (1 / 4) (cEnv 3 (Apr.sites a b % 2) (cBin (64 * zRingLo u)))
    rw [s, two]; refine D.ball _ _ _ _ (by omega) ?_; grw [k.1, ← g]; /-> ⊢ 64 * gap2 p q ≤ 64 * ∑ c, (2 * ((Walk.bond q).1 - p.1) c + ↑(lIs ↑c ↑(Walk.bond q).2) - ↑(lIs (↑c) (p.2 % 4))).natAbs ^ 2 -/ simp [gap2, gap, Walk.bond, Nat.mod_eq_of_lt e]
  --> l : ¬Lat.len (b.1 - a.1) < 24;  m : ¬Lat.len (b.1 - a.1) < 1048576
  --> ⊢ Member (wFar (Apr.sites a b) (wBand (Lat.len (b.1 - a.1)))) a b
  obtain ⟨A, B, C⟩ := band_le (Lat.len (b.1 - a.1)); have : _ ≤ wTop / 3 := N.1.2.2.2.2.2.1.1
  --> A : wBand (Lat.len (b.1 - a.1)) < wB + 1
  --> B : wRad (wBand (Lat.len (b.1 - a.1))) ≤ Lat.len (b.1 - a.1)
  --> C : min (Lat.len (b.1 - a.1)) wTop < wRad (wBand (Lat.len (b.1 - a.1)) + 1)
  --> this : 1000000000000 ≤ wTop / 3
  obtain ⟨⟨u, v, lo, hi⟩, W⟩ := ite_ne_right_iff.1 ((N.1.2.2.2.2.1.2 _ A _ t).resolve_left (by omega))
  --> W : zWide (wFar (Apr.sites a b) (wBand (Lat.len (b.1 - a.1)))) (Apr.sites a b) (cFall (Apr.sites a b % 2) (wRad (wBand (Lat.len (b.1 - a.1))))) (lEnv (Apr.sites a b) (wRad (wBand (Lat.len (b.1 - a.1))))) ≠ 0
  --> u : wFar (Apr.sites a b) (wBand (Lat.len (b.1 - a.1))) < zUsed
  --> v : zInfo (wFar (Apr.sites a b) (wBand (Lat.len (b.1 - a.1)))) 0 = Apr.sites a b
  --> lo : zInfo (wFar (Apr.sites a b) (wBand (Lat.len (b.1 - a.1)))) 1 ≤ 16 * wRad (wBand (Lat.len (b.1 - a.1))) - 8
  --> hi : 28 * wRad (wBand (Lat.len (b.1 - a.1)) + 1) ≤ zInfo (wFar (Apr.sites a b) (wBand (Lat.len (b.1 - a.1)))) 2 ∧ wRad (wBand (Lat.len (b.1 - a.1)) + 1) - 1 ≤ zInfo (wFar (Apr.sites a b) (wBand (Lat.len (b.1 - a.1)))) 4
  refine .wide W (by omega) ⟨u, v, by grw [lo, le_dst B (rad_top (by omega))], by grw [dst, gap_le]; norm_cast; omega, by omega⟩ fun p q _ s l _ => ?_
  --> h : Same a b p✝ q✝ r x y z;  p q : Pt;  x✝¹ : q.2 % 4 < 3;  s : Apr.sites a b = p.2 % 4 / 3
  --> l : Lat.len (q.1 - p.1) = Lat.len (b.1 - a.1);  x✝ : gap2 p q = gap2 a b
  --> ⊢ |(Walk.vec p).fn (Walk.bond q)| ≤ lEnv (Apr.sites a b) (wRad (wBand (Lat.len (b.1 - a.1)))) ∧ LpLe Pr (fun ω => Z (env ω) (Walk.vec p) (rho (Walk.bond q))) (1 / 4) (cFall (Apr.sites a b % 2) (wRad (wBand (Lat.len (b.1 - a.1)))))
  rw [s, two]; /-> ⊢ |(Walk.vec p).fn (Walk.bond q)| ≤ lEnv (p.2 % 4 / 3) … ∧ LpLe Pr … (1 / 4) (cFall (p.2 % 4 / 3) …) -/ exact ⟨abs_le_env _ _ (B.trans l.ge), D.fall _ _ _ _ (by omega) (B.trans l.ge)⟩

theorem Owns.prof (h : Owns (zRow c) f) (l : c < 512) : Lanes c f := fun k u v => by
  --> ⊢ Lx f (chord k c) (wLg (wQ k c) / wLg (32768 + 4 * wLam k) ^ chord k c)
  obtain ⟨-, -, L, -, A⟩ := N.1.2.2.2.2.2.2.1; obtain ⟨A, B⟩ := A c l
  --> L : ∀ k < 14, k < 2 ∨ wLam k < wLam (k + 1)
  --> A✝ : ∀ c < 512, zOwn (zRow c) 0 ≤ wQ 14 c ∧ ∀ k < 14, k < 2 ∨ zChord (zRow c) (wLam k) (wLam (k + 1)) (wQ k c) (wQ (k + 1) c) ≠ 0
  --> A : zOwn (zRow c) 0 ≤ wQ 14 c
  --> B : ∀ k < 14, k < 2 ∨ zChord (zRow c) (wLam k) (wLam (k + 1)) (wQ k c) (wQ (k + 1) c) ≠ 0
  unfold chord; split <;> rename_i e; swap; /-> e : ¬k < 14  ⊢ Lx f 0 (wLg (wQ k c) / wLg (32768 + 4 * wLam k) ^ 0) -/ simpa [N.1.1.1, show k = 14 by omega] using (h 0 (by omega)).le (lg_mono A)
  --> e : k < 14
  --> ⊢ Lx f ((↑(wQ (k + 1) c) - ↑(wQ k c)) / (4 * (↑(wLam (k + 1)) - ↑(wLam k)))) (wLg (wQ k c) / wLg (32768 + 4 * wLam k) ^ ((↑(wQ (k + 1) c) - ↑(wQ k c)) / (4 * (↑(wLam (k + 1)) - ↑(wLam k)))))
  obtain ⟨A, B⟩ := (ite_ne_right_iff.1 ((B k e).resolve_left v.not_gt)).1
  --> A : wQ k c ≤ wQ (k + 1) c
  --> B : wLam (k + 1) * zLeast (zRow c) (1260 * (wQ (k + 1) c - wQ k c) / (wLam (k + 1) - wLam k)) 288 + wLam k * wQ (k + 1) c ≤ wLam k * zLeast (zRow c) (1260 * (wQ (k + 1) c - wQ k c) / (wLam (k + 1) - wLam k)) 288 + wLam (k + 1) * wQ k c
  obtain ⟨x, X⟩ := exists_add_of_le A; obtain ⟨y, p, Y⟩ := exists_pos_add_of_lt' ((L k e).resolve_left v.not_gt)
  --> x : ℕ;  X : wQ (k + 1) c = wQ k c + x;  y : ℕ;  p : 0 < y;  Y : wLam k + y = wLam (k + 1)
  simp only [X, ← Y, Nat.cast_add, add_sub_cancel_left, add_tsub_cancel_left] at B ⊢
  --> B : (wLam k + y) * zLeast (zRow c) (1260 * x / y) 288 + wLam k * (wQ k c + x) ≤ wLam k * zLeast (zRow c) (1260 * x / y) 288 + (wLam k + y) * wQ k c
  --> ⊢ Lx f (↑x / (4 * ↑y)) (wLg (wQ k c) / wLg (32768 + 4 * wLam k) ^ (↑x / (4 * ↑y)))
  refine ((h.least (1260 * x / y) 288).mono_w (by grw [Nat.cast_div_le]; push_cast; apply le_of_eq; ring)).le ?_
  --> ⊢ wLg (zLeast (zRow c) (1260 * x / y) 288) ≤ wLg (wQ k c) / wLg (32768 + 4 * wLam k) ^ (↑x / (4 * ↑y))
  simp only [wLg, ← Real.exp_mul, ← Real.exp_sub, mul_assoc, ← mul_sub]; gcongr 2; rify at B; push_cast; field_simp; /-> B : (↑(wLam k) + ↑y) * ↑(zLeast (zRow c) (1260 * x / y) 288) + ↑(wLam k) * (↑(wQ k c) + ↑x) ≤ ↑(wLam k) * ↑(zLeast (zRow c) (1260 * x / y) 288) + (↑(wLam k) + ↑y) * ↑(wQ k c)  ⊢ (↑… - 32768) * 4 * ↑y ≤ (↑(wQ k c) - 32768) * 4 * ↑y - (32768 + 4 * ↑(wLam k) - 32768) * ↑x -/ linarith
theorem Member.lt (h : Member c a b) : c < 512 := h.1.1.trans_le N.1.2.2.2.2.2.2.1.1
theorem far_lt (t) (h : t < 3) (j) (k : j ≤ wB) : wFar t j < 512 := (N.1.2.2.2.1 t h).2.2.2.2 j (by omega)
theorem member (a b : V) : Member (a.pair b) a.pt b.pt := Same.pt.member
theorem Member.far (m : Member c a b) (h : b.2 % 4 < 3) (j : n ≤ wB) (l : wRad n ≤ len (b.1 - a.1)) :
    Owns (zRow (wFar (a.2 % 4 / 3) n)) (ZZ a b) ∧ ∀ k < 15, k ≠ 1 → wG k c ≤ wG k (wFar (a.2 % 4 / 3) n) := by
  obtain ⟨A, B, -, -, C⟩ := m.1; have := rad_top j
  --> A : c < zUsed;  B : zInfo c 0 = sites a b;  C : min (len (b.1 - a.1)) wTop ≤ zInfo c 4
  --> this : wRad n ≤ wTop
  have := ((N.1.2.2.2.2.2.2.2.1.1 _ A).2 n (by omega)).resolve_left (by omega)
  --> this : zAbove c (wFar (zInfo c 0) n) = 0
  simp [B, sites, Nat.div_eq_of_lt h, zAbove, Nat.sub_eq_zero_iff_le] at this
  --> this : (∀ i < 15, ¬i = 1 → wG i c ≤ wG i (wFar (a.2 % 4 / 3) n)) ∧ ∀ i < 18, zOwn (zRow c) i ≤ zOwn (zRow (wFar (a.2 % 4 / 3) n)) i
  exact ⟨fun o l => (m.owns o l).le (lg_mono (this.2 o l)), this.1⟩
theorem pair_self (h : x % 4 < 3) : wPair x y z x y z = 0 := by
  simpa [wPair, wLen, lDist, lLen, add_assoc, h.ne] using (N.1.2.2.2.2.2.2.1.2.2.2.1 (x % 4) (by omega)).1
theorem member_self (h : a.2 % 4 < 3) : Member 0 a a := pair_self (y := 0) (z := 0) h ▸ Same.member ⟨rfl, rfl, by simp [eq_comm]⟩
theorem three (a b e : V) (h : e.x % 4 < 3) : zThree (a.pair e) (b.pair e) (a.pair b) = 0 := by
  obtain ⟨-, A, B⟩ := N.1.2.2.2.2.2.2.2.1; have m (a b) := (member a b).1
  --> A : ∀ a < zUsed, ∀ b < zUsed, 1 < max (zInfo a 0) (zInfo b 0) ∨ (∑ c ∈ range zUsed, if zInfo c 0 = zInfo a 0 + zInfo b 0 ∧ zInfo c 1 ≤ zInfo a 2 + zInfo b 2 ∧ zLong a + zLong b + zLong c ≠ 0 then zThree a b c else 0) = 0
  --> B : zReach < wTop ∧ ∀ x < 8 * zReach + 4, ∀ y < 2 * zReach + 1, ∀ z < 2 * zReach + 1, ∀ t < 4, zCorner (4 * zReach + t) zReach zReach x y z = 0
  --> m : ∀ (a b : V), a.pair b < zUsed ∧ zInfo (a.pair b) 0 = sites a.pt b.pt ∧ ↑(zInfo (a.pair b) 1) ≤ dst a.pt b.pt ∧ dst a.pt b.pt ≤ ↑(zInfo (a.pair b) 2) ∧ min (len (b.pt.1 - a.pt.1)) wTop ≤ zInfo (a.pair b) 4
  have t (a b : V) : zInfo (a.pair b) 0 = a.x % 4 / 3 + b.x % 4 / 3 := (m a b).2.1
  by_cases l : zLong (a.pair e) + zLong (b.pair e) + zLong (a.pair b) = 0; swap
  --> l : ¬zLong (a.pair e) + zLong (b.pair e) + zLong (a.pair b) = 0
  · refine ite_eq_right_iff.1 (sum_eq_zero_iff.1 ((A _ (m a e).1 _ (m b e).1).resolve_left (by rw [t, t]; omega)) _ (mem_range.2 (m a b).1)) ⟨by simp only [t]; omega, ?_, l⟩
    --> ⊢ zInfo (a.pair b) 1 ≤ zInfo (a.pair e) 2 + zInfo (b.pair e) 2
    rify; grw [(m a b).2.2.1, ← (m a e).2.2.2.1, ← (m b e).2.2.2.1, dst, gap_tri _ _ e.pt]; /-> ⊢ min (8 * (√↑(gap2 a.pt e.pt) + √↑(gap2 b.pt e.pt))) (16 * ↑wTop) ≤ dst a.pt e.pt + dst b.pt e.pt -/ simp [dst, min_add, add_min, mul_add]
  --> l : zLong (a.pair e) + zLong (b.pair e) + zLong (a.pair b) = 0
  have s (b) (k : zLong (a.pair b) = 0) := Same.pt.base (a := a.pt) (b := b.pt) (n := zReach) <| by
    --> l : zLong (a.pair e) + zLong (b✝.pair e) + zLong (a.pair b✝) = 0;  k : zLong (a.pair b) = 0
    --> ⊢ len (b.pt.1 - a.pt.1) ≤ zReach
    have := (m a b).2.2.2.2; have := B.1; unfold zLong at k; /-> k : zInfo (a.pair b) 4 - zReach = 0;  this✝ : min (len (b.pt.1 - a.pt.1)) wTop ≤ zInfo (a.pair b) 4;  this : zReach < wTop -/ omega
  --> s : ∀ (b : V), zLong (a.pair b) = 0 → Same a.pt b.pt (4 * zReach + a.x % 4) zReach zReach (b.x + 4 * zReach + a.x % 4 - a.x) (b.y + zReach - a.y) (b.z + zReach - a.z) ∧ b.x + 4 * zReach + a.x % 4 - a.x < 8 * zReach + 4 ∧ b.y + zReach - a.y < 2 * zReach + 1 ∧ b.z + zReach - a.z < 2 * zReach + 1
  simp only [add_eq_zero] at l; obtain ⟨u, x, y, z⟩ := s b l.2; obtain ⟨v, x', y', z'⟩ := s e l.1.1
  --> l : (zLong (a.pair e) = 0 ∧ zLong (b.pair e) = 0) ∧ zLong (a.pair b) = 0
  --> u : Same a.pt b.pt (4 * zReach + a.x % 4) zReach zReach (b.x + 4 * zReach + a.x % 4 - a.x) (b.y + zReach - a.y) (b.z + zReach - a.z)
  --> x : b.x + 4 * zReach + a.x % 4 - a.x < 8 * zReach + 4;  y : b.y + zReach - a.y < 2 * zReach + 1
  --> z : b.z + zReach - a.z < 2 * zReach + 1
  --> v : Same a.pt e.pt (4 * zReach + a.x % 4) zReach zReach (e.x + 4 * zReach + a.x % 4 - a.x) (e.y + zReach - a.y) (e.z + zReach - a.z)
  --> x' : e.x + 4 * zReach + a.x % 4 - a.x < 8 * zReach + 4;  y' : e.y + zReach - a.y < 2 * zReach + 1
  --> z' : e.z + zReach - a.z < 2 * zReach + 1
  have := B.2 _ x _ y _ z (a.x % 4) (by omega)
  --> this : zCorner (4 * zReach + a.x % 4) zReach zReach (b.x + 4 * zReach + a.x % 4 - a.x) (b.y + zReach - a.y) (b.z + zReach - a.z) = 0
  simp only [zCorner, u.pair .pt, ← V.pair.eq_1, l, ne_eq, not_true, if_false, sum_eq_zero_iff, mem_range, ite_eq_right_iff] at this
  --> this : ∀ i < 2 * zReach + 1, ∀ i_1 < 2 * zReach + 1, ∀ i_2 < 8 * zReach + 4, i_2 % 4 < 3 ∧ zLong (wPair (4 * zReach + a.x % 4) zReach zReach i_2 i_1 i) = 0 → zThree (wPair (4 * zReach + a.x % 4) zReach zReach i_2 i_1 i) (wPair (b.x + 4 * zReach + a.x % 4 - a.x) (b.y + zReach - a.y) (b.z + zReach - a.z) i_2 i_1 i) (a.pair b) = 0
  specialize this _ z' _ y' _ x'; rw [v.pair .pt, (u.symm.trans v).pair .pt] at this; /-> this : (e.x + 4 * zReach + a.x % 4 - a.x) % 4 < 3 ∧ zLong (wPair a.x a.y a.z e.x e.y e.z) = 0 → zThree (wPair a.x a.y a.z e.x e.y e.z) (wPair b.x b.y b.z e.x e.y e.z) (a.pair b) = 0 -/ exact this ⟨v.2 ▸ h, l.1.1⟩

omit K S D P M N in
theorem prof_prod (L : List (ℕ × (Ω → ℝ))) (h : ∀ x ∈ L, Lanes x.1 x.2) (u : k < 15) (v : 2 ≤ k) : ∃ w : ℝ,
    w = (if k < 14 then (((L.map (wQ (k + 1) ·.1)).sum : ℕ) - ((L.map (wQ k ·.1)).sum : ℕ)) / (4 * (wLam (k + 1) - wLam k)) else 0 : ℝ) ∧
    Lx (fun ω => (L.map (·.2 ω)).prod) w (2 ^ ((((L.map (wQ k ·.1)).sum : ℕ) - 32768 * L.length - 4 * wLam k * w) / 64 : ℝ)) := by
  induction L with | nil => simpa using Lx.of (LpLe.const 1 le_rfl) | cons x L I =>
  --> x : ℕ × (Ω → ℝ)
  --> I : (∀ x ∈ L, Lanes x.1 x.2) → ∃ w, (w = if k < 14 then (↑(List.map (fun x => wQ (k + 1) x.1) L).sum - ↑(List.map (fun x => wQ k x.1) L).sum) / (4 * (↑(wLam (k + 1)) - ↑(wLam k))) else 0) ∧ Lx (fun ω => (List.map (fun x => x.2 ω) L).prod) w (2 ^ ((↑(List.map (fun x => wQ k x.1) L).sum - 32768 * ↑L.length - 4 * ↑(wLam k) * w) / 64))
  --> h : ∀ x_1 ∈ x :: L, Lanes x_1.1 x_1.2
  --> ⊢ ∃ w, (w = if k < 14 then (↑(List.map (fun x => wQ (k + 1) x.1) (x :: L)).sum - ↑(List.map (fun x => wQ k x.1) (x :: L)).sum) / (4 * (↑(wLam (k + 1)) - ↑(wLam k))) else 0) ∧ Lx (fun ω => (List.map (fun x => x.2 ω) (x :: L)).prod) w (2 ^ ((↑(List.map (fun x => wQ k x.1) (x :: L)).sum - 32768 * ↑(x :: L).length - 4 * ↑(wLam k) * w) / 64))
  obtain ⟨w, e, I⟩ := I (h · <| .tail _ ·)
  --> w : ℝ
  --> e : w = if k < 14 then (↑(List.map (fun x => wQ (k + 1) x.1) L).sum - ↑(List.map (fun x => wQ k x.1) L).sum) / (4 * (↑(wLam (k + 1)) - ↑(wLam k))) else 0
  --> I : Lx (fun ω => (List.map (fun x => x.2 ω) L).prod) w (2 ^ ((↑(List.map (fun x => wQ k x.1) L).sum - 32768 * ↑L.length - 4 * ↑(wLam k) * w) / 64))
  refine ⟨_, ?_, ((h x (.head _) k u v).mul I).le (le_of_eq ?_)⟩
  --> ⊢ chord k x.1 + w = …
  · simp only [e, chord, List.map_cons, List.sum_cons, Nat.cast_add]; split <;> ring
  --> ⊢ wLg (wQ k x.1) / wLg (32768 + 4 * wLam k) ^ chord k x.1 * 2 ^ ((↑(List.map (fun x => wQ k x.1) L).sum - 32768 * ↑L.length - 4 * ↑(wLam k) * w) / 64) = 2 ^ ((… - 4 * ↑(wLam k) * (chord k x.1 + w)) / 64)
  simp only [lg_eq, ← Real.rpow_mul two_pos.le, ← Real.rpow_sub two_pos, ← Real.rpow_add two_pos]; congr 1; simp; /-> ⊢ (↑(wQ k x.1) - 32768) / 64 - 4 * ↑(wLam k) / 64 * chord k x.1 + ((List.map (Nat.cast ∘ fun x => wQ k x.1) L).sum - 32768 * ↑L.length - 4 * ↑(wLam k) * w) / 64 = (↑(wQ k x.1) + (List.map (Nat.cast ∘ fun x => wQ k x.1) L).sum - 32768 * (↑L.length + 1) - 4 * ↑(wLam k) * (chord k x.1 + w)) / 64 -/ ring
theorem holder (L : List (ℕ × (Ω → ℝ))) (T : ℕ → ℕ) (k m : ℕ) (h : ∀ x ∈ L, Lanes x.1 x.2) (e : ∀ j, T j = (L.map (wQ j ·.1)).sum) (v : 2 ≤ k) (u : k < 15)
    (A : k = 2 ∨ T (k - 1) + m * wLam k ≤ T k + m * wLam (k - 1)) (B : k = 14 ∨ T (k + 1) + m * wLam k ≤ T k + m * wLam (k + 1)) :
    Lx (fun ω => (L.map (·.2 ω)).prod) (m / 4) ((L.map fun x => wLg (wQ k x.1)).prod / wLg (32768 + m * wLam k)) := by
  obtain ⟨-, Z, I, -⟩ := N.1.2.2.2.2.2.2.1
  --> Z : wLam 2 = 0;  I : ∀ k < 14, k < 2 ∨ wLam k < wLam (k + 1)
  have I (k) (h : 2 ≤ k ∧ k < 14) : (0 : ℝ) < 4 * (wLam (k + 1) - wLam k) := by simpa [h.1.not_gt] using I k h.2
  refine .le (s := 2 ^ ((T k - 32768 * L.length - m * wLam k) / 64 : ℝ)) ?_ (le_of_eq ?_); swap
  --> ⊢ 2 ^ ((↑(T k) - 32768 * ↑L.length - ↑m * ↑(wLam k)) / 64) = … / wLg (32768 + m * wLam k)
  · rw [eq_div_iff (lg_pos _).ne', e]; clear * -; simp only [lg_eq, ← Real.rpow_add two_pos]
    --> ⊢ 2 ^ ((↑(List.map (fun x => wQ k x.1) L).sum - 32768 * ↑L.length - ↑m * ↑(wLam k)) / 64 + (↑(32768 + m * wLam k) - 32768) / 64) = (List.map (fun x => 2 ^ ((↑(wQ k x.1) - 32768) / 64)) L).prod
    induction L with | nil => simp [neg_div] | cons x L I => rw [List.map_cons, List.map_cons, List.prod_cons, ← I, ← Real.rpow_add two_pos]; congr 1; simp; ring
  --> ⊢ Lx … (↑m / 4) (2 ^ ((↑(T k) - 32768 * ↑L.length - ↑m * ↑(wLam k)) / 64))
  obtain ⟨w, W, p⟩ := prof_prod L h u v; simp only [← e] at W p
  --> w : ℝ;  W : w = if k < 14 then (↑(T (k + 1)) - ↑(T k)) / (4 * (↑(wLam (k + 1)) - ↑(wLam k))) else 0
  --> p : Lx (fun ω => (List.map (fun x => x.2 ω) L).prod) w (2 ^ ((↑(T k) - 32768 * ↑L.length - 4 * ↑(wLam k) * w) / 64))
  replace W : w ≤ m / 4 := by
    rw [W]; split; swap; /-> h✝ : ¬k < 14  ⊢ 0 ≤ ↑m / 4 -/ positivity
    --> h✝ : k < 14  ⊢ (↑(T (k + 1)) - ↑(T k)) / (4 * (↑(wLam (k + 1)) - ↑(wLam k))) ≤ ↑m / 4
    have := B.resolve_left (by omega); rify at this; rw [div_le_iff₀ (I k ⟨v, ‹_›⟩)]; /-> this : ↑(T (k + 1)) + ↑m * ↑(wLam k) ≤ ↑(T k) + ↑m * ↑(wLam (k + 1))  ⊢ ↑(T (k + 1)) - ↑(T k) ≤ ↑m / 4 * (4 * (↑(wLam (k + 1)) - ↑(wLam k))) -/ linarith
  obtain rfl | v := v.eq_or_lt; /-> v : 2 ≤ 2;  u : 2 < 15;  A : 2 = 2 ∨ T (2 - 1) + m * wLam 2 ≤ T 2 + m * wLam (2 - 1);  B : 2 = 14 ∨ T (2 + 1) + m * wLam 2 ≤ T 2 + m * wLam (2 + 1);  p : Lx … w (2 ^ ((↑(T 2) - 32768 * ↑L.length - 4 * ↑(wLam 2) * w) / 64))  ⊢ Lx … (↑m / 4) (2 ^ ((↑(T 2) - 32768 * ↑L.length - ↑m * ↑(wLam 2)) / 64)) -/ simpa [Z] using p.mono_w W
  --> v : 2 < k
  obtain _ | k := k; /-> v✝ : 2 ≤ 0;  u : 0 < 15;  A : 0 = 2 ∨ T (0 - 1) + m * wLam 0 ≤ T 0 + m * wLam (0 - 1);  B : 0 = 14 ∨ T (0 + 1) + m * wLam 0 ≤ T 0 + m * wLam (0 + 1);  p : Lx … w (2 ^ ((↑(T 0) - 32768 * ↑L.length - 4 * ↑(wLam 0) * w) / 64));  v : 2 < 0  ⊢ Lx … (↑m / 4) (2 ^ ((↑(T 0) - 32768 * ↑L.length - ↑m * ↑(wLam 0)) / 64)) -/ omega
  --> v✝ : 2 ≤ k + 1;  u : k + 1 < 15
  --> A : k + 1 = 2 ∨ T (k + 1 - 1) + m * wLam (k + 1) ≤ T (k + 1) + m * wLam (k + 1 - 1)
  --> B : k + 1 = 14 ∨ T (k + 1 + 1) + m * wLam (k + 1) ≤ T (k + 1) + m * wLam (k + 1 + 1)
  --> p : Lx … w (2 ^ ((↑(T (k + 1)) - 32768 * ↑L.length - 4 * ↑(wLam (k + 1)) * w) / 64));  v : 2 < k + 1
  --> ⊢ Lx … (↑m / 4) (2 ^ ((↑(T (k + 1)) - 32768 * ↑L.length - ↑m * ↑(wLam (k + 1))) / 64))
  obtain ⟨x, X, q⟩ := prof_prod (k := k) L h (by omega) (by omega); simp only [← e] at X q
  --> x : ℝ;  X : x = if k < 14 then (↑(T (k + 1)) - ↑(T k)) / (4 * (↑(wLam (k + 1)) - ↑(wLam k))) else 0
  --> q : Lx (fun ω => (List.map (fun x => x.2 ω) L).prod) x (2 ^ ((↑(T k) - 32768 * ↑L.length - 4 * ↑(wLam k) * x) / 64))
  replace A := A.resolve_left v.ne'; specialize I k (by omega); rw [if_pos (by omega), eq_div_iff I.ne'] at X; simp only [add_tsub_cancel_right] at A; rify at A
  --> I : 0 < 4 * (↑(wLam (k + 1)) - ↑(wLam k))
  --> X : x * (4 * (↑(wLam (k + 1)) - ↑(wLam k))) = ↑(T (k + 1)) - ↑(T k)
  --> A : ↑(T k) + ↑m * ↑(wLam (k + 1)) ≤ ↑(T (k + 1)) + ↑m * ↑(wLam k)
  obtain ⟨s, t, s0, t0, a, b : s * w + t * x = _⟩ := Icc_subset_segment (𝕜 := ℝ) (x := w) (y := x) (a := m / 4) ⟨W, le_of_mul_le_mul_right (by linarith) I⟩
  --> s t : ℝ;  s0 : 0 ≤ s;  t0 : 0 ≤ t;  a : s + t = 1;  b : s * w + t * x = ↑m / 4
  obtain rfl := eq_sub_of_add_eq' a
  --> t0 : 0 ≤ 1 - s;  a : s + (1 - s) = 1;  b : s * w + (1 - s) * x = ↑m / 4
  refine ((p.interp q s0 (by linarith)).cast (by linarith)).le (le_of_eq ?_)
  --> ⊢ (2 ^ ((↑(T (k + 1)) - 32768 * ↑L.length - 4 * ↑(wLam (k + 1)) * w) / 64)) ^ s * (2 ^ ((↑(T k) - 32768 * ↑L.length - 4 * ↑(wLam k) * x) / 64)) ^ (1 - s) = 2 ^ …
  simp only [← Real.rpow_mul two_pos.le, ← Real.rpow_add two_pos]; congr 1; /-> ⊢ … / 64 * s + … / 64 * (1 - s) = … / 64 -/ linear_combination (1 - s) / 64 * X - wLam (k + 1) / 16 * b

theorem tail (a b : Pt) : ∃ N : Bond → ℝ, (∀ e, LpLe Pr (fun ω => Z (env ω) (Walk.vec b) (rho e)) (1 / 4) (N e)) ∧ ∀ S : Finset Bond,
    (∀ e ∈ S, wTop ≤ 3 * len (e.1 - a.1) ∧ wTop ≤ 3 * len (e.1 - b.1)) → ∑ e ∈ S, |Walk.vec a e| * (|Walk.vec b e| + N e) ≤ wLg (wTail (a.2 % 4 / 3) (b.2 % 4 / 3)) := by
  obtain ⟨E, T⟩ := N.1.2.2.2.2.2.1
  --> E : 1000000000000 ≤ zEdge;  T : ∀ t < 2, ∀ s < 2, zTail t s ≤ wLg (wTail t s)
  refine ⟨_, fun e => D.fall b.1 (b.2 % 4) e _ (by omega) le_rfl, fun S h => le_trans ?_ (T _ (by omega) _ (by omega))⟩
  --> S : Finset Bond;  h : ∀ e ∈ S, wTop ≤ 3 * len (e.1 - a.1) ∧ wTop ≤ 3 * len (e.1 - b.1)
  --> ⊢ ∑ e ∈ S, |(Walk.vec a).fn e| * (|(Walk.vec b).fn e| + cFall (b.2 % 4 / 3) (len (e.1 - b.1))) ≤ zTail (a.2 % 4 / 3) (b.2 % 4 / 3)
  have h (e) (k : e ∈ S) : zEdge ≤ len (e.1 - a.1) ∧ zEdge ≤ len (e.1 - b.1) := by have := h e k; unfold zEdge; /-> this : wTop ≤ 3 * len (e.1 - a.1) ∧ wTop ≤ 3 * len (e.1 - b.1)  ⊢ wTop / 3 ≤ len (e.1 - a.1) ∧ wTop / 3 ≤ len (e.1 - b.1) -/ omega
  have e0 : 0 < zEdge := by omega
  have V (a : Pt) (e) (h) := (le_env a e h).2.trans (le_trans (le_of_eq (by
    --> h✝¹ : ∀ e ∈ S, wTop ≤ 3 * len (e.1 - a✝.1) ∧ wTop ≤ 3 * len (e.1 - b.1)
    --> h✝ : ∀ e ∈ S, zEdge ≤ len (e.1 - a✝.1) ∧ zEdge ≤ len (e.1 - b.1);  e : Bond
    --> h : zEdge ≤ len (e.1 - a.1)
    --> ⊢ lAmp (a.2 % 4 / 3) zEdge * lFall 1 (len (e.1 - a.1)) ^ lDec (a.2 % 4 / 3) = lAmp (a.2 % 4 / 3) zEdge / ↑(len (e.1 - a.1)) ^ (3 - a.2 % 4 / 3)
    rw [fall_eq one_pos, max_eq_left (by norm_cast; omega), show lDec _ = 3 - a.2 % 4 / 3 by unfold lDec; omega]; push_cast; /-> ⊢ lAmp (a.2 % 4 / 3) zEdge * (1 / ↑(len (e.1 - a.1))) ^ (3 - a.2 % 4 / 3) = … -/ ring))
    (fall_sq (t := a.2 % 4 / 3) (A := lAmp (a.2 % 4 / 3) zEdge) (by omega) e0 h))
  --> V : ∀ (a : Pt) (e : Bond), zEdge ≤ len (e.1 - a.1) → |(Walk.vec a).fn e| ≤ |lAmp (a.2 % 4 / 3) zEdge| / ↑zEdge ^ (1 - a.2 % 4 / 3) * (1 / ↑(len (e.1 - a.1)) ^ 2)
  have k (x y : ℝ) : x * y ≤ (x ^ 2 + y ^ 2) / 2 := by linarith [sq_nonneg (x - y)]
  have : ∑ e ∈ S, (1 / len (e.1 - a.1) ^ 2 * (1 / len (e.1 - b.1) ^ 2) : ℝ) ≤ 156 / zEdge := by
    grw [sum_le_sum fun _ _ => k .., ← sum_div, sum_add_distrib,
      sum_tail e0 a.1 S (h · · |>.1), sum_tail e0 b.1 S (h · · |>.2), add_self_div_two]
  unfold zTail; grw [ ← this, mul_sum]; refine sum_le_sum fun e k => ?_
  --> e : Bond;  k : e ∈ S
  --> ⊢ … ≤ |lAmp (a.2 % 4 / 3) zEdge| / ↑zEdge ^ (1 - a.2 % 4 / 3) * ((|lAmp (b.2 % 4 / 3) zEdge| + |cAmp (b.2 % 4 / 3)|) / ↑zEdge ^ (1 - b.2 % 4 / 3)) * (1 / ↑(len (e.1 - a.1)) ^ 2 * (1 / ↑(len (e.1 - b.1)) ^ 2))
  obtain ⟨p, q⟩ := h e k
  --> p : zEdge ≤ len (e.1 - a.1);  q : zEdge ≤ len (e.1 - b.1)
  grw [cFall, if_neg (by omega), fall_sq (by omega) e0 q, V b e q, V a e p]; apply le_of_eq; /-> ⊢ … * (1 / ↑(len (e.1 - a.1)) ^ 2) * (|lAmp (b.2 % 4 / 3) zEdge| / ↑zEdge ^ (1 - b.2 % 4 / 3) * (1 / ↑(len (e.1 - b.1)) ^ 2) + |cAmp (b.2 % 4 / 3)| / ↑zEdge ^ (1 - b.2 % 4 / 3) * (1 / ↑(len (e.1 - b.1)) ^ 2)) = |lAmp (a.2 % 4 / 3) zEdge| / ↑zEdge ^ (1 - a.2 % 4 / 3) * … * … -/ ring
end Apr
end Mag
end
end

section -- Apr.Main
/-! The estimator. -/
noncomputable section
namespace Mag.Apr
open Numerics Finset MeasureTheory Chance

theorem u_nonneg {c o x} (h : 0 ≤ x) : 0 ≤ zU c o x := by unfold zU zLg; /-> ⊢ 0 ≤ x ^ zP o / Real.exp (Real.log 2 * ((↑(zMass c o) - 4096) / 16)) -/ positivity
theorem u_pos {c o x} : 0 < zU c o (max x 0.000001) := by unfold zU zLg; /-> ⊢ 0 < max x 1e-6 ^ zP o / Real.exp (Real.log 2 * ((↑(zMass c o) - 4096) / 16)) -/ positivity
theorem u_mono {c o x y} (h : 0 ≤ x) (k : x ≤ y) : zU c o x ≤ zU c o y := by unfold zU zLg; /-> ⊢ x ^ zP o / Real.exp (Real.log 2 * ((↑(zMass c o) - 4096) / 16)) ≤ y ^ zP o / Real.exp (Real.log 2 * ((↑(zMass c o) - 4096) / 16)) -/ gcongr
theorem marks_eq (d) : marks d = fun k => randint d (k % 9223372036854775808) 288230376151711744 := rfl
@[fun_prop] theorem bm_size (a b o) : BM (size a b o) := by unfold size zU; /-> ⊢ BM fun ω => |Z (env ω) (vec a) (vec b)| ^ zP o / zLg (zMass (zKind a b) o) -/ bm
local elab "name_lets" : tactic => Lean.Elab.Tactic.liftMetaTactic1 fun g => do
  some <$> (← Lean.getLCtx).foldlM (init := g) fun g d => if d.isLet then g.rename d.fvarId d.userName.eraseMacroScopes else pure g
local macro "enter_lets" x:ident : tactic => `(tactic| (unfold $x; extract_lets; name_lets))

variable [Law] [Exact] [Fact Apr.Atom.Facts] [Fact Apr.Box.Facts] [Fact Apr.Tree.Facts] [Fact Apr.Num.Facts] [Lat.Kernel]
seal Finset.range Finset.sum Finset.prod randint zCeil zWord zSq zPack zMove zHint zKind zRank zIdx zAt zLive zDraw zKer zPhi zNot
set_option maxHeartbeats 1000000 in
theorem maj (f : ℕ → ℕ) (W : ℕ) (e : W = ∑ j ∈ range 16, f (3 * j + 2) / 16) (pos : 0 < W)
    (has : ∀ j < 16, f (3 * j + 2) / 16 ≠ 0 → Has (f (3 * j)) (f (3 * j + 1)) (f (3 * j + 2) % 16)) :
    Maj (acc f) (∫ ω, ∏ j ∈ range 16, size (f (3 * j)) (f (3 * j + 1)) (f (3 * j + 2) % 16) ω ^ ((f (3 * j + 2) / 16 : ℕ) / W : ℝ) ∂Pr) := by
  unfold acc; enter_lets zAcc
  --> arg wt op : ℕ → ℕ;  tip : ℕ → ℕ → ℕ;  kind cum : ℕ → ℕ;  size : ℕ → ℝ → ℝ;  run : Draw → ℕ → ℕ → ℕ → ℕ
  --> pick : Draw → ℕ → ℕ → ℕ
  --> ⊢ Maj (fun d => pick (part (part d 0) 0) (∑ j ∈ range 15, if cum (j + 1) ≤ randint d 0 (cum 16) then 1 else 0) (randint (part d 0) 0 4294967296)) (∫ (ω : Ω), ∏ j ∈ range 16, Apr.size (f (3 * j)) (f (3 * j + 1)) (f (3 * j + 2) % 16) ω ^ (↑(f (3 * j + 2) / 16) / ↑W) ∂Pr)
  have E : ∀ j < 16, f (3 * j) = arg (3 * j) ∧ f (3 * j + 1) = arg (3 * j + 1) ∧ f (3 * j + 2) = arg (3 * j + 2) := by
    clear * - arg; intro j h; /-> j : ℕ;  h : j < 16 -/ interval_cases j <;> exact ⟨rfl, rfl, rfl⟩
  simp +contextual only [E, ← mem_range] at e has ⊢; clear E
  --> e : W = ∑ x ∈ range 16, arg (3 * x + 2) / 16
  --> has : ∀ j ∈ range 16, arg (3 * j + 2) / 16 ≠ 0 → Has (arg (3 * j)) (arg (3 * j + 1)) (arg (3 * j + 2) % 16)
  --> ⊢ Maj … (∫ (ω : Ω), ∏ x ∈ range 16, Apr.size (arg (3 * x)) (arg (3 * x + 1)) (arg (3 * x + 2) % 16) ω ^ (↑(arg (3 * x + 2) / 16) / ↑W) ∂Pr)
  clear_value arg
  change W = cum 16 at e
  subst e
  --> pos : 0 < cum 16  ⊢ Maj … (∫ (ω : Ω), ∏ x ∈ range 16, … ^ (↑(arg (3 * x + 2) / 16) / ↑(cum 16)) ∂Pr)
  let θ j : ℝ := wt j / cum 16
  let U ω j := Apr.size (arg (3 * j)) (arg (3 * j + 1)) (op j) ω
  have θ0 (j) : 0 ≤ θ j := by positivity
  have U0 (ω j) : 0 ≤ U ω j := u_nonneg (abs_nonneg _)
  have S (ω) := share_sum θ0 (U0 ω) (by rw [← sum_div, ← Nat.cast_sum]; /-> ω : Ω  ⊢ ↑(∑ x ∈ range 16, wt x) / ↑(cum 16) = 1 -/ exact div_self (mod_cast pos.ne'))
  --> S : ∀ (ω : Ω), (∀ (l : ℕ), 0 ≤ share θ (U ω) l ∧ share θ (U ω) l ≤ U ω l) ∧ ∏ j ∈ range 16, U ω j ^ θ j = ∑ l ∈ range 16, θ l * share θ (U ω) l
  have B (l) : BM fun ω => share θ (U ω) l := ⟨by simp only [share, U]; /-> l : ℕ  ⊢ Measurable fun ω => (Apr.size (arg (3 * l)) (arg (3 * l + 1)) (op l) ω * ∏ x ∈ range 16, Apr.size (arg (3 * x)) (arg (3 * x + 1)) (op x) ω ^ θ x) / ∑ x ∈ range 16, θ x * Apr.size (arg (3 * x)) (arg (3 * x + 1)) (op x) ω -/ fun_prop,
    (bm_size ..).2.imp fun _ h ω => (abs_le_abs_of_nonneg ((S ω).1 l).1 ((S ω).1 l).2).trans (h ω)⟩
  refine (Maj.bind (L := fun r d => pick (part d 0) (∑ j ∈ range 15, if cum (j + 1) ≤ r then 1 else 0) (randint d 0 4294967296)) wt
    (fun l => ∫ ω, share θ (U ω) l ∂Pr) pos le_rfl (fun l hl r p q => ?_) fun r h k => absurd h k.not_gt).mono
    ((integral_congr_ae (.of_forall fun ω => (S ω).2)).trans (by lin_int; rfl)).le
  --> l : ℕ;  hl : l < 16;  r : ℕ;  p : ∑ j ∈ range l, wt j ≤ r;  q : r < ∑ j ∈ range (l + 1), wt j
  --> ⊢ Maj (fun d => pick (part d 0) (∑ j ∈ range 15, if cum (j + 1) ≤ r then 1 else 0) (randint d 0 4294967296)) (∫ (ω : Ω), share θ (U ω) l ∂Pr)
  have wl : wt l ≠ 0 := by rw [sum_range_succ] at q; /-> q : r < ∑ x ∈ range l, wt x + wt l -/ omega
  rw [sum_boole, show filter _ _ = range l from ?_, card_range, Nat.cast_id]; swap
  --> ⊢ {x ∈ range 15 | cum (x + 1) ≤ r} = range l
  · have M {i j} (h : i ≤ j) := sum_le_sum_of_subset (f := wt) (range_mono h)
    --> M : ∀ {i j : ℕ}, i ≤ j → ∑ x ∈ range i, wt x ≤ ∑ x ∈ range j, wt x
    ext j; have := @M (j + 1) l; have := @M (l + 1) (j + 1); simp only [mem_filter, mem_range, cum]; /-> j : ℕ;  this✝ : j + 1 ≤ l → ∑ x ∈ range (j + 1), wt x ≤ ∑ x ∈ range l, wt x;  this : l + 1 ≤ j + 1 → ∑ x ∈ range (l + 1), wt x ≤ ∑ x ∈ range (j + 1), wt x  ⊢ j < 15 ∧ ∑ i ∈ range (j + 1), wt i ≤ r ↔ j < l -/ omega
  --> ⊢ Maj (fun d => pick (part d 0) l (randint d 0 4294967296)) (∫ (ω : Ω), share θ (U ω) l ∂Pr)
  clear p q r; rw [← mem_range] at hl
  --> hl : l ∈ range 16
  have small {j} (h : j ∈ range 16) (k : wt j ≠ 0) (i) : Small (tip j i) := fun c => by
    --> j : ℕ;  h : j ∈ range 16;  k : wt j ≠ 0;  i c : ℕ  ⊢ zCo (tip j i) c < 2 ^ 18
    have := (has j h k).1 (min c 2) (by omega); simp only [co_min, tip, zEnd, zSide] at this ⊢; /-> this : zCo (arg (3 * j)) c < 2 ^ 18 ∧ zCo (arg (3 * j + 1)) c < 2 ^ 18  ⊢ zCo (if zClass (arg (3 * j)) (arg (3 * j + 1)) = 0 then if i % 2 = 0 then arg (3 * j + 1) else arg (3 * j) else if i % 2 = 0 then arg (3 * j) else arg (3 * j + 1)) c < 2 ^ 18 -/ split_ifs <;> omega
  obtain ⟨I, hI⟩ := move (zHint (tip l 0) (tip l 1)) (small hl wl 0)
  --> I : Iso
  --> hI : ∀ (e : ℕ), Small e → Ok (zMove (zHint (tip l 0) (tip l 1)) (tip l 0) e) ∧ ∃ s, |s| = 1 ∧ I.pull (vec (zMove (zHint (tip l 0) (tip l 1)) (tip l 0) e)) = s • vec e
  have B := (B l).comp (Exact.inv I).1; rw [← integral_iso I]
  --> B : BM fun b => share θ (U (b ∘ ⇑I.bond)) l
  --> ⊢ Maj (fun d => pick (part d 0) l (randint d 0 4294967296)) (∫ (ω : Ω), share θ (U (ω ∘ ⇑I.bond)) l ∂Pr)
  have P := Apr.pick (c := kind l) (o := op l) (b := zMove (zHint (tip l 0) (tip l 1)) (tip l 0) (tip ((2 * l + 1) / 2) (2 * l + 1))) B
    (fun _ => ((S _).1 l).1) (has l hl wl).2 fun f d => run (part d 0) l f (randint d 0 4294967296)
  suffices h : _ by have := P h; clear P h; clear_value run; /-> this : have f := zStart (2 * (kind l * zO + op l)); have g := zStart (2 * (kind l * zO + op l) + 2); Maj (fun d => have r := zCum f + randint d 0 4294967296; if r < zCum g then run (part (part d 0) 0) l (zSeek r f (g - f)) (randint (part d 0) 0 4294967296) else 0) (∫ (ω : Ω), share θ (U (ω ∘ ⇑I.bond)) l ∂Pr) -/ exact this
  --> ⊢ ∀ (f : ℕ), zTab f < zTabs → zCl f = kind l → zOp f = op l → Pays (fun d => run (part d 0) l f (randint d 0 4294967296)) (zCell f) (∫ (ω : Ω), if Inside f (zMove (zHint (tip l 0) (tip l 1)) (tip l 0) (tip ((2 * l + 1) / 2) (2 * l + 1))) ω then share θ (U (ω ∘ ⇑I.bond)) l else 0 ∂Pr)
  clear P; intro f hf hc ho
  --> f : ℕ;  hf : zTab f < zTabs;  hc : zCl f = kind l;  ho : zOp f = op l
  obtain ⟨R, E⟩ : ∃ R, R = fun u d => run d l f u := exists_eq
  unfold run at E; extract_lets at E; name_lets; clear E R
  --> g : ℕ;  moved : ℕ → ℕ;  a b ca cb cc cn cs cp cq ci : ℕ;  csx : ℕ → ℕ;  ck cnit cz0 cz1 : ℕ
  --> clen csrc : ℕ → ℕ;  cwd : ℕ → ℕ → ℕ;  cconv : ℕ → ℕ → ℕ → ℕ → ℕ;  ctot : ℕ → ℕ → ℕ → ℕ
  --> cerr : ℕ → ℕ → ℕ → ℕ → ℕ → ℕ;  cpair : ℕ → ℕ → ℕ → ℕ → ℕ → ℕ → ℝ;  cn0 cn1 cm0 cm1 : ℕ
  --> cu : ℕ → ℕ → ℕ;  cv : ℕ → ℕ;  cbad : ℕ;  ce0 ce1 cab : ℕ → ℕ;  ccon : ℕ → ℝ;  cw : ℕ → ℕ;  base : ℕ
  --> tilt key tl : ℕ → ℕ
  have half (j) : 2 * j / 2 = j ∧ (2 * j + 1) / 2 = j := by omega
  have V {j} (h : j ∈ range 16) (k : wt j ≠ 0) : Ok (moved (2 * j)) ∧ Ok (moved (2 * j + 1)) ∧
      ∀ ω, U (ω ∘ I.bond) j = zU (kind j) (op j) |Z (env ω) (vec (moved (2 * j))) (vec (moved (2 * j + 1)))| := by
    obtain ⟨A, s, p, q⟩ := hI _ (small h k (2 * j)); obtain ⟨B, t, u, v⟩ := hI _ (small h k (2 * j + 1))
    --> A : Ok (zMove (zHint (tip l 0) (tip l 1)) (tip l 0) (tip j (2 * j)));  s : ℝ;  p : |s| = 1
    --> q : I.pull (vec (zMove (zHint (tip l 0) (tip l 1)) (tip l 0) (tip j (2 * j)))) = s • vec (tip j (2 * j))
    --> B : Ok (zMove (zHint (tip l 0) (tip l 1)) (tip l 0) (tip j (2 * j + 1)));  t : ℝ;  u : |t| = 1
    --> v : I.pull (vec (zMove (zHint (tip l 0) (tip l 1)) (tip l 0) (tip j (2 * j + 1)))) = t • vec (tip j (2 * j + 1))
    simp only [moved, half]; refine ⟨A, B, fun ω => congrArg (zU _ _) ?_⟩
    --> ω : Bond → Label
    --> ⊢ |Z (env (ω ∘ ⇑I.bond)) (vec (arg (3 * j))) (vec (arg (3 * j + 1)))| = |Z (env ω) (vec (zMove g (tip l 0) (tip j (2 * j)))) (vec (zMove g (tip l 0) (tip j (2 * j + 1))))|
    rw [← I.Z_pull _ _ (env ω), q, v, Z.eq_1 _ (s • _), map_smul, inner_smul_right, real_inner_smul_left, ← Z]
    --> ⊢ … = |t * (s * Z (env ω ∘ ⇑I.bond) (vec (tip j (2 * j))) (vec (tip j (2 * j + 1))))|
    simp [tip, zEnd, zSide, abs_mul, p, u, env_comp]; split; rw [Z_symm]; /-> h✝ : ¬zClass (arg (3 * j)) (arg (3 * j + 1)) = 0  ⊢ |Z (env ω ∘ ⇑I.bond) (vec (arg (3 * j))) (vec (arg (3 * j + 1)))| = |Z (env ω ∘ ⇑I.bond) (vec (arg (3 * j))) (vec (arg (3 * j + 1)))| -/ rfl
  obtain ⟨ha, hb, Vl⟩ := V hl wl
  --> ha : Ok (moved (2 * l));  hb : Ok (moved (2 * l + 1))
  --> Vl : ∀ (ω : Bond → Label), U (ω ∘ ⇑I.bond) l = zU (kind l) (op l) |Z (env ω) (vec (moved (2 * l))) (vec (moved (2 * l + 1)))|
  have K : ca = a ∧ zLike ca cb cc b = 1 := by
    simpa only [ca, cb, cc, hc, a, b, moved, half] using kind_like (l := l) (ite_ne_right_iff.1 (has l hl wl).2).1.1.ne'
  have hz : zCell f = zPhi f (∑ i ∈ range 2, ccon i) (∑ m ∈ range cn, zShift (cw m)) := by
    unfold zCell; rewrite [show zCell.cit = zAcc.cit by with_unfolding_all rfl]; rfl
  obtain ⟨raw, e1, e2⟩ : ∃ raw, cab = ab ca cb cc cp cq cs ck raw ∧ ccon = con ca cb cc cp cq cs ck raw := by
    obtain ⟨raw, e⟩ : ∃ raw, cwd = words ca cb cp cq cs raw := ⟨_, rfl⟩
    clear_value cwd; subst e; exact ⟨raw, rfl, rfl⟩
  refine cell (a := ca) (r := cb) (c := cc) (b := b) (n := cn) (w := cw) B hf (K.1 ▸ ha) hb rfl rfl rfl K.2 rfl ck raw (fun u d => run d l f u) (fun _ => by rw [← e1]) (by rw [← e2]) hz
    (fun ω => ((S _).1 l).2.trans_eq <| by rw [Vl, K.1, hc, ho]) (fun u d => ?_) (fun u d e h => ?_) fun d ω => ?_
  --> u : ℕ;  d : Draw  ⊢ run d l f u ≤ 2 ^ 32
  · exact iteInduction (motive := (· ≤ _)) (fun _ => iteInduction (motive := (· ≤ _)) (fun _ => ceil_le ..) fun _ => bot_le) fun _ => bot_le
  --> u : ℕ;  d e : Draw;  h : marks d = marks e  ⊢ (fun d => run d l f u) d = (fun d => run d l f u) e
  · rw [marks_eq, marks_eq] at h; unfold run; beta_reduce; rewrite [h]; /-> h : (fun k => randint d (k % 9223372036854775808) 288230376151711744) = fun k => randint e (k % 9223372036854775808) 288230376151711744  ⊢ (long) -/ rfl
  --> d : Draw;  ω : Ω  ⊢ (long)
  rewrite [K.1, ← draw_eq, marks_eq]; intro W sign good ins; enter_lets run
  --> W : ℕ → ℕ;  sign : 0 ≤ (-1) ^ (zTab f % 2) * Z (env ω) (vec a) (vec b)
  --> good : Good (fun k => zDraw (W k) ((fun k => randint d (k % 9223372036854775808) 288230376151711744) k)) (fun k => randint d (k % 9223372036854775808) 288230376151711744) ω
  --> ins : ∀ (k : ℕ), In (W k) ↑(ω (bond k)) ∧ (W k ≠ 0 → Key k);  rnd atom : ℕ → ℕ
  --> past : ℕ → ℕ → ℕ → ℕ → ℝ;  res out : ℕ → ℕ → ℕ;  ta : ℕ → ℕ;  phi : ℝ;  stage : ℕ → ℝ  ⊢ (long)
  change Good atom rnd ω at good
  have hres (lv) {k} (hk : Key k) : Fits (res lv k) (ω (bond k)) := by
    obtain ⟨A, ω', B, C⟩ := good k hk
    --> A : Fits (atom k) ↑(ω (bond k));  ω' : Ω
    --> B : ∀ (l : ℕ), Key l → Fits (atom (if k ≤ l then l else l + 2 ^ 62)) ↑(ω' (bond l))
    --> C : ∀ s < 2, ∀ (u : ℝ), atom k % 2 = 1 → (-1) ^ s * Zb (env ω') (bond k) (bond k) ≤ u → zNot (atom k) (rnd k) s u = 1 → ↑(ω (bond k)) ≠ atom k / 2 + s
    enter_lets res; refine iteInduction (motive := (Fits · _)) (fun h => ?_) fun _ => A
    --> t : ℕ;  no : ℕ → ℕ;  h : t % 2 = 1 ∧ zOk k = 1
    --> ⊢ Fits (if no 0 = 1 then t + 1 else if no 1 = 1 then t - 1 else t) ↑(ω (bond k))
    have (s) (hs : s < 2) (e : no s = 1) := C s hs (past lv k k s) h.1 (by
      --> s : ℕ;  hs : s < 2;  e : no s = 1  ⊢ (-1) ^ s * Zb (env ω') (bond k) (bond k) ≤ past lv k k s
      rewrite [Zb, ← show vec k = rho _ from if_neg hk.2.ne]; enter_lets past
      --> hget : ℕ → ℕ → ℕ;  hn hc : ℕ;  hat : ℕ → ℕ;  htop hk hnit hp hz0 : ℕ;  hlen hsrc : ℕ → ℕ
      --> hwd : ℕ → ℕ → ℕ;  hconv : ℕ → ℕ → ℕ → ℕ → ℕ;  htot : ℕ → ℕ → ℕ → ℕ;  herr : ℕ → ℕ → ℕ → ℕ → ℕ → ℕ
      --> hpair : ℕ → ℕ → ℕ → ℕ → ℕ → ℕ → ℝ;  hn0 hn1 hm0 hm1 : ℕ;  hu : ℕ → ℕ → ℕ;  hv : ℕ → ℕ;  hbad : ℕ
      --> he0 he1 hab : ℕ → ℕ;  hcon : ℕ → ℝ
      --> ⊢ (-1) ^ s * Z (env ω') (vec k) (vec k) ≤ (∑ i ∈ range 2, hcon i - ↑(∑ m ∈ range hn, if hat m = 0 then 0 else zY (hab m) (hat m - 1)) / 32768) / zLam hp hp
      obtain ⟨raw, e⟩ : ∃ raw, hwd = words k k hp hp s raw := ⟨_, rfl⟩
      clear_value hwd; subst e
      --> e : no s = 1
      exact eval ω' (ok_of h.2) (ok_of h.2) (fun m => hget (zAt k k m) 0) (fun m h _ => by have := B _ h; rwa [add_comm] at this) _ hk raw s)
      (by rwa [← if_neg (ite_ne_left_iff.1 (e.trans_ne one_ne_zero)).1 (e := zNot _ _ _ _)])
    --> this : ∀ s < 2, no s = 1 → ↑(ω (bond k)) ≠ atom k / 2 + s
    have p := this 0 two_pos; have q := this 1 one_lt_two; have := h.1; clear * - A p q this; unfold Fits at *; /-> A : atom k ≤ 2 * ↑(ω (bond k)) + 1 ∧ 2 * ↑(ω (bond k)) ≤ atom k + 1;  p : no 0 = 1 → ↑(ω (bond k)) ≠ atom k / 2 + 0;  q : no 1 = 1 → ↑(ω (bond k)) ≠ atom k / 2 + 1;  this : t % 2 = 1  ⊢ … ≤ 2 * ↑(ω (bond k)) + 1 ∧ 2 * ↑(ω (bond k)) ≤ (if no 0 = 1 then t + 1 else if no 1 = 1 then t - 1 else t) + 1 -/ split_ifs <;> omega
  have hout (lv k) : out lv k = 0 := ite_eq_left_iff.2 fun h => ((ins k).1.fit (hres lv ((ins k).2 (not_or.1 h).1))).2
  clear_value out res
  have early (n) : zAcc.early a b csx base out n = 0 := by induction n <;> rw [zAcc.early] <;> simp [*]
  refine ⟨stage, base, fun _ => by clear_value stage; exact if_pos (early _), fun lv => ?_⟩
  --> lv : ℕ  ⊢ share θ (U (ω ∘ ⇑I.bond)) l ≤ stage lv
  enter_lets stage
  --> deep : ℕ;  own : ℕ → ℕ;  memo recall eget : ℕ → ℕ → ℕ;  now : ℕ → ℕ → ℕ → ℝ;  up : ℕ → ℕ → ℝ
  --> rest : ℝ → ℝ
  --> ⊢ share θ (U (ω ∘ ⇑I.bond)) l ≤ if zSet lv 24 = 0 then size l (now a b cs) else if deep = 0 ∨ ∑ m ∈ range 128, out (zSet lv 25) (zAt a b m) = 0 then rest (size l (now a b cs)) else 0
  have hget {k} (hk : Key k) : Fits (eget k (zIdx a b k)) (ω (bond k)) := by
    enter_lets eget
    --> w t : ℕ
    --> ⊢ Fits (zFit w (if deep = 0 ∨ t % 2 = 0 ∨ ∑ i ∈ range 32, (deep - zRank (key i) k) = 0 then t else «recall» k (own k))) ↑(ω (bond k))
    refine ((ins k).1.fit (iteInduction (motive := (Fits · _)) (fun _ => ?_) fun _ => iteInduction (motive := (Fits · _)) (fun h => ?_) fun _ => (good k hk).1)).1
    --> x✝ : deep = 0 ∨ t % 2 = 0 ∨ ∑ i ∈ range 32, (deep - zRank (key i) k) = 0  ⊢ Fits t ↑(ω (bond k))
    · refine (show atom k = t from ?_) ▸ (good k hk).1
      --> ⊢ atom k = t
      refine iteInduction (motive := (_ = ·)) (congrArg (zDraw · _)) fun h => ?_
      --> h : ¬w = 0  ⊢ atom k = ta (zIdx a b k)
      obtain ⟨p, q⟩ := ite_ne_right_iff.1 h
      --> p : zIdx a b k < cn;  q : tl (zIdx a b k) ≠ 0
      simp only [ta, atom, tilt, if_pos p, if_neg q, at_idx (p.trans (Nat.mod_lt _ (by decide)))]; /-> ⊢ zDraw (cw (zIdx a b k)) (rnd k) = zDraw (tl (zIdx a b k)) (rnd k) -/ rfl
    --> x✝ : ¬(deep = 0 ∨ t % 2 = 0 ∨ ∑ i ∈ range 32, (deep - zRank (key i) k) = 0)
    --> h : zRank (key (own k)) k < deep  ⊢ Fits (memo (own k) (zRank (key (own k)) k)) ↑(ω (bond k))
    · simp only [memo, pos_rank (h.trans (Nat.mod_lt _ (by decide)))]; split; /-> h✝ : atom k % 2 = 1 ∧ True  ⊢ Fits (res (zSet lv 25) k) ↑(ω (bond k)) -/ exacts [hres _ hk, (good k hk).1]
  have hnow {x y} (hx : Ok x) (hy : Ok y) (s) : (-1) ^ s * Z (env ω) (vec x) (vec y) ≤ now x y s := by
    enter_lets now
    --> en ec : ℕ;  eat : ℕ → ℕ;  etop ek enit ep eq ez0 ez1 : ℕ;  elen esrc : ℕ → ℕ;  ewd : ℕ → ℕ → ℕ
    --> econv : ℕ → ℕ → ℕ → ℕ → ℕ;  etot : ℕ → ℕ → ℕ → ℕ;  eerr : ℕ → ℕ → ℕ → ℕ → ℕ → ℕ
    --> epair : ℕ → ℕ → ℕ → ℕ → ℕ → ℕ → ℝ;  en0 en1 em0 em1 : ℕ;  eu : ℕ → ℕ → ℕ;  ev : ℕ → ℕ;  ebad : ℕ
    --> ee0 ee1 eab : ℕ → ℕ;  econ : ℕ → ℝ
    --> ⊢ … ≤ (∑ i ∈ range 2, econ i - ↑(∑ m ∈ range en, if eat m = 0 then 0 else zY (eab m) (eat m - 1)) / 32768) / zLam ep eq
    obtain ⟨raw, e⟩ : ∃ raw, ewd = words x y ep eq s raw := ⟨_, rfl⟩
    clear_value ewd; subst e
    refine eval ω hx hy (fun m => eget (zAt x y m) (if x = a ∧ y = b then m else zIdx a b (zAt x y m))) (fun m h k => ?_) _ ek raw s
    --> m : ℕ;  h : Key (zAt x y m);  k : zIdx x y (zAt x y m) = m
    --> ⊢ Fits (eget (zAt x y m) (if x = a ∧ y = b then m else zIdx a b (zAt x y m))) ↑(ω (bond (zAt x y m)))
    rw [ite_eq_right_iff.2 fun e => by rw [← e.1, ← e.2, k]]; /-> ⊢ Fits (eget (zAt x y m) (zIdx a b (zAt x y m))) ↑(ω (bond (zAt x y m))) -/ exact hget h
  clear_value now
  have top : U (ω ∘ I.bond) l ≤ size l (now a b cs) := by
    rw [Vl]; refine u_mono (abs_nonneg _) (le_max_of_le_left (le_trans ?_ (hnow ha hb cs))); rw [← abs_of_nonneg sign]; /-> ⊢ |Z (env ω) (vec (moved (2 * l))) (vec (moved (2 * l + 1)))| ≤ |(-1) ^ (zTab f % 2) * Z (env ω) (vec a) (vec b)| -/ simp [a, b]
  split; /-> h✝ : zSet lv 24 = 0  ⊢ share θ (U (ω ∘ ⇑I.bond)) l ≤ size l (now a b cs) -/ exact ((S _).1 l).2.trans top
  --> h✝ : ¬zSet lv 24 = 0  ⊢ share θ (U (ω ∘ ⇑I.bond)) l ≤ …
  rw [if_pos (by simp [hout])]
  --> ⊢ share θ (U (ω ∘ ⇑I.bond)) l ≤ rest (size l (now a b cs))
  have X {j} (h : j ∈ range 16) (k : wt j ≠ 0) (n : j ≠ l) : ∃ z, U (ω ∘ I.bond) j = zU (kind j) (op j) |z| ∧ z ≤ up j 0 ∧ -z ≤ up j 1 := by
    have := hnow (V h k).1 (V h k).2.1
    --> this : ∀ (s : ℕ), (-1) ^ s * Z (env ω) (vec (moved (2 * j))) (vec (moved (2 * j + 1))) ≤ now (moved (2 * j)) (moved (2 * j + 1)) s
    exact ⟨_, (V h k).2.2 ω, by simpa [up, key, half, k, n] using And.intro (this 0) (this 1)⟩
  refine share_le θ0 (U0 _) hl (by positivity) u_pos top (fun j h => ?_) (fun _ => u_nonneg (le_max_left ..)) fun j h n => ?_ <;> by_cases k : wt j = 0
  --> j : ℕ;  h : j ∈ range 16;  k : wt j = 0
  --> ⊢ U (ω ∘ ⇑I.bond) j ^ θ j ≤ if wt j = 0 then 1 else Real.exp (Real.log (if j = l then size l (now a b cs) else size j (max (up j 0) (up j 1))) * (↑(wt j) / ↑(cum 16)))
  · simp [θ, k]
  --> j : ℕ;  h : j ∈ range 16;  k : ¬wt j = 0
  --> ⊢ U (ω ∘ ⇑I.bond) j ^ θ j ≤ if wt j = 0 then 1 else Real.exp (Real.log (if j = l then size l (now a b cs) else size j (max (up j 0) (up j 1))) * (↑(wt j) / ↑(cum 16)))
  · rw [if_neg k]; refine le_trans (Real.rpow_le_rpow (U0 ..) ?_ (θ0 j)) (rpow_le_exp ..)
    --> ⊢ U (ω ∘ ⇑I.bond) j ≤ if j = l then size l (now a b cs) else size j (max (up j 0) (up j 1))
    split_ifs with n; /-> n : j = l  ⊢ U (ω ∘ ⇑I.bond) j ≤ size l (now a b cs) -/ exact n ▸ top
    --> n : ¬j = l  ⊢ U (ω ∘ ⇑I.bond) j ≤ size j (max (up j 0) (up j 1))
    obtain ⟨z, e, p, q⟩ := X h k n; /-> z : ℝ;  e : U (ω ∘ ⇑I.bond) j = zU (kind j) (op j) |z|;  p : z ≤ up j 0;  q : -z ≤ up j 1 -/ exact e.trans_le (u_mono (abs_nonneg z) (le_max_of_le_left (max_le_max p q)))
  --> j : ℕ;  h : j ∈ range 16;  n : j ≠ l;  k : wt j = 0
  --> ⊢ θ j * zU (kind j) (op j) (max 0 (-min (up j 0) (up j 1))) ≤ θ j * U (ω ∘ ⇑I.bond) j
  · simp [θ, k]
  --> j : ℕ;  h : j ∈ range 16;  n : j ≠ l;  k : ¬wt j = 0
  --> ⊢ θ j * zU (kind j) (op j) (max 0 (-min (up j 0) (up j 1))) ≤ θ j * U (ω ∘ ⇑I.bond) j
  · obtain ⟨z, e, p, q⟩ := X h k n; rw [e]
    --> z : ℝ;  e : U (ω ∘ ⇑I.bond) j = zU (kind j) (op j) |z|;  p : z ≤ up j 0;  q : -z ≤ up j 1
    --> ⊢ θ j * zU (kind j) (op j) (max 0 (-min (up j 0) (up j 1))) ≤ θ j * zU (kind j) (op j) |z|
    exact mul_le_mul_of_nonneg_left (u_mono (le_max_left ..) (max_le (abs_nonneg z) (neg_le.1 (le_min ((neg_abs_le z).trans p) ((neg_le_neg (le_abs_self z)).trans q))))) (θ0 j)

theorem spec : Spec := by
  refine ⟨fun {a b o} h => ?_, maj⟩
  --> a b o : ℕ;  h : Has a b o  ⊢ ∫ (ω : Ω), size a b o ω ∂Pr ≤ 1
  have ho : o < 16 := (ite_ne_right_iff.1 h.2).1.2.2.trans_le ‹Fact Apr.Num.Facts›.1.2.1
  have M := maj ([a, b, o + 16].getD · 0) 1 (by simp [sum_range_succ, ho]) one_pos (by rintro (_ | j) <;> simp [Nat.mod_eq_of_lt ho, h, mul_add])
  --> M : Maj (acc fun x => [a, b, o + 16].getD x 0) (∫ (ω : Ω), ∏ j ∈ range 16, size ([a, b, o + 16].getD (3 * j) 0) ([a, b, o + 16].getD (3 * j + 1) 0) ([a, b, o + 16].getD (3 * j + 2) 0 % 16) ω ^ (↑([a, b, o + 16].getD (3 * j + 2) 0 / 16) / ↑1) ∂Pr)
  have := M.3.trans (integral_mono_of_nonneg (.of_forall fun _ => by simp) (integrable_const (2 ^ 32 : ℝ)) (.of_forall fun d => by beta_reduce; /-> d : Draw  ⊢ ↑(acc (fun x => [a, b, o + 16].getD x 0) d) ≤ 2 ^ 32 -/ exact_mod_cast M.2 d))
  --> this : 2 ^ 32 * ∫ (ω : Ω), ∏ j ∈ range 16, size ([a, b, o + 16].getD (3 * j) 0) ([a, b, o + 16].getD (3 * j + 1) 0) ([a, b, o + 16].getD (3 * j + 2) 0 % 16) ω ^ (↑([a, b, o + 16].getD (3 * j + 2) 0 / 16) / ↑1) ∂Pr ≤ ∫ (a : Draw), 2 ^ 32 ∂law
  simpa [prod_range_succ, Nat.div_eq_of_lt ho, Nat.mod_eq_of_lt ho] using this
end Apr
end Mag
end
end

section -- Walk.Slots
/-! Slots. -/
noncomputable section
namespace Mag.Walk
open MeasureTheory Numerics

structure Slots where (x y z : ℕ → ℕ)
abbrev SlotFn := ℕ → ℕ → ℕ → ℕ → ℕ → ℕ → ℕ → ℕ → ℕ → ℕ → ℕ → ℕ → ℕ → ℕ → ℕ → ℕ → ℕ → ℕ → ℕ → ℕ → ℕ → ℕ → ℕ → ℕ → ℕ
def Slots.app (X : Slots) (f : SlotFn) : ℕ := f (X.x 1) (X.x 2) (X.x 3) (X.x 4) (X.x 5) (X.x 6) (X.x 7) (X.x 8)
  (X.y 1) (X.y 2) (X.y 3) (X.y 4) (X.y 5) (X.y 6) (X.y 7) (X.y 8) (X.z 1) (X.z 2) (X.z 3) (X.z 4) (X.z 5) (X.z 6) (X.z 7) (X.z 8)
def get (x : ℕ → ℕ) (i : ℕ) : ℕ := wGet i (x 1) (x 2) (x 3) (x 4) (x 5) (x 6) (x 7) (x 8)
def Slots.pos (X : Slots) (i : ℕ) : Pt := pt (get X.x i) (get X.y i) (get X.z i)

/-- The specification of `wStop`. -/
def Stops [Law] (f : Chance.Draw → ℕ → ℕ → ℕ → ℕ → SlotFn) : Prop :=
  ∀ (X : Slots) c u a b, Good 0 c (fun d => res (X.app (f d c u a b))) (wLg u * ∫ ω, |mono X.pos a b ω| ∂Pr)
/-- The specification of `wMove`. -/
def Moves [Law] [Dues] (f : ℕ → ℕ → ℕ → ℕ → SlotFn) : Prop :=
  ∀ (X : Slots) l n a b w, Wt n w → 1 < l → X.app (f l n a b) ≠ 0 → w * ∫ ω, mono X.pos a b ω ∂Pr - due l ≤ res (X.app (f l n a b))
end Walk
end Mag
end
end

section -- Rule.Spec
/-! The Schwinger-Dyson rule. -/
noncomputable section
namespace Mag.Rule
open MeasureTheory Numerics Finset
variable [Law]

class Spec where
  vert (r j : ℕ) : Bond → Ω → ℝ
  vert_bm : ∀ r j e, BM (vert r j e)
  vert_iso : ∀ r j (g : Iso) e ω, vert r j e (ω ∘ g.bond) = vert r j (g.bond e) ω
  sd (r) (e : Bond) (v : L2) {ι : Type} [DecidableEq ι] (s : Finset ι) (k : ι → ℝ) (c d : ι → L2) :
    ∫ ω, env ω e * fld (env ω) v e * ∏ i ∈ s, (k i + Z (env ω) (c i) (d i)) ∂Pr = ∑ S ∈ s.powerset,
      ∫ ω, vert r #S e ω * fld (env ω) v e * (∏ i ∈ S, fld (env ω) (c i) e * fld (env ω) (d i) e) * ∏ i ∈ s \ S, (k i + Z (env ω) (c i) (d i)) ∂Pr
  nonneg : ∀ r < vR, ∀ j < vJ, ∀ n < vM, ∀ i < mN, 0 ≤ vA r j n i ∧ 0 ≤ vB r j n i
  rem (e ω) : ∀ r < vR, ∀ j < vJ, ∀ n < vM, |Zb (env ω) e e| ≤ vD n →
    |vert r j e ω - ∑ i ∈ range (vK r - j), vPhi j i * Zb (env ω) e e ^ i| ≤ vA r j n (ω e) + vB r j n (ω e) * |Zb (env ω) e e| ^ vP r j n

export Spec (vert)
attribute [fun_prop] Spec.vert_bm
theorem Spec.vert_aut [Spec] (r j) (g : Aut) (e ω) : vert r j e (ω ∘ g.bond) = vert r j (g.bond e) ω := by simpa using vert_iso r j (.ofAut g) e ω
end Rule
end Mag
end
end

section -- Walk.Mono
/-! Monomials and their expansion. -/
noncomputable section
namespace Mag.Walk
open MeasureTheory Numerics Finset
variable {P Q : ℕ → Pt} {p a b i j v : ℕ} {G : Ω → ℝ}

/-- (a, b) has p lines. -/
inductive Two : ℕ → ℕ → ℕ → Prop
  | nil (b : ℕ) : Two 0 0 b
  | cons {p a b : ℕ} : a % 16 ≠ 0 → b % 16 ≠ 0 → Two p (a / 16) (b / 16) → Two (p + 1) a b
theorem Two.count (h : Two p a b) : wCount a = p := by induction h <;> rw [wCount] <;> split <;> omega
theorem mono_cons (h : a % 16 ≠ 0) (ω) : mono P a b ω = ZZ (P (a % 16)) (P (b % 16)) ω * mono P (a / 16) (b / 16) ω := by rw [mono, if_neg (by omega)]
@[simp] theorem mono_nil (ω) : mono P 0 b ω = 1 := by rw [mono, if_pos rfl]
@[fun_prop] theorem ZZ_bm (a b) : BM (ZZ a b) := by unfold ZZ; /-> ⊢ BM fun ω => Z (env ω) (vec a) (vec b) -/ bm
@[fun_prop] theorem mono_bm : BM (mono P a b) := by
  change BM fun ω => mono P a b ω
  induction a, b using mono.induct <;> unfold mono <;> simp only [*, if_true, if_false] <;> bm

structure Rep (P : ℕ → Pt) (a b : ℕ) (G : Ω → ℝ) : Prop where
  two : ∃ p, Two p a b
  eq (ω) : mono P a b ω = G ω
theorem Rep.nil : Rep P 0 b fun _ => 1 := ⟨⟨0, .nil b⟩, mono_nil⟩
theorem Rep.congr {H : Ω → ℝ} (h : Rep P a b G) (e : ∀ ω, G ω = H ω := by intro; ring) : Rep P a b H := funext e ▸ h
theorem Two.push (h : Two p a b) (hi : 0 < i ∧ i < 16 ∧ 0 < j ∧ j < 16) :
    Two (p + 1) (16 * a + i) (16 * b + j) ∧ ∀ P ω, mono P (16 * a + i) (16 * b + j) ω = ZZ (P i) (P j) ω * mono P a b ω :=
  ⟨.cons (by omega) (by omega) (by convert h <;> omega), fun P ω => by rw [mono_cons (by omega)]; /-> ⊢ ZZ (P ((16 * a + i) % 16)) (P ((16 * b + j) % 16)) ω * mono P ((16 * a + i) / 16) ((16 * b + j) / 16) ω = ZZ (P i) (P j) ω * mono P a b ω -/ congr <;> omega⟩
theorem Rep.push (h : Rep P a b G) (n i j) (hi : 0 < i ∧ i < 16 ∧ 0 < j ∧ j < 16 := by omega) :
    Rep P (wPush n i a) (wPush n j b) fun ω => ZZ (P i) (P j) ω ^ n * G ω := by
  induction n with | zero => simpa [wPush] | succ n ih =>
  --> ih : Rep P (wPush n i a) (wPush n j b) fun ω => ZZ (P i) (P j) ω ^ n * G ω
  --> ⊢ Rep P (wPush (n + 1) i a) (wPush (n + 1) j b) fun ω => ZZ (P i) (P j) ω ^ (n + 1) * G ω
  have ⟨⟨p, t⟩, e⟩ := ih; unfold wPush
  --> p : ℕ;  t : Two p (wPush n i a) (wPush n j b)
  --> e : ∀ (ω : Ω), mono P (wPush n i a) (wPush n j b) ω = ZZ (P i) (P j) ω ^ n * G ω
  --> ⊢ Rep P (if n + 1 = 0 then a else 16 * wPush (n + 1 - 1) i a + i) (if n + 1 = 0 then b else 16 * wPush (n + 1 - 1) j b + j) …
  exact ⟨⟨_, (t.push hi).1⟩, fun ω => ((t.push hi).2 P ω).trans (by rw [e]; /-> ω : Ω  ⊢ ZZ (P i) (P j) ω * (ZZ (P i) (P j) ω ^ n * G ω) = ZZ (P i) (P j) ω ^ (n + 1) * G ω -/ ring)⟩
theorem push_one : wPush 1 i a = 16 * a + i := by simp [wPush]
theorem Two.del (h : Two p a b) (hi : i < p) : Two (p - 1) (wDel a i) (wDel b i) ∧ (0 < wNib a i ∧ wNib a i < 16 ∧ 0 < wNib b i ∧ wNib b i < 16) ∧
    ∀ P ω, ZZ (P (wNib a i)) (P (wNib b i)) ω * mono P (wDel a i) (wDel b i) ω = mono P a b ω := by
  induction h generalizing i with | nil => omega | cons x y h ih =>
  --> x : a✝ % 16 ≠ 0;  y : b✝ % 16 ≠ 0;  h : Two p✝ (a✝ / 16) (b✝ / 16)
  --> ih : ∀ {i : ℕ}, i < p✝ → Two (p✝ - 1) (wDel (a✝ / 16) i) (wDel (b✝ / 16) i) ∧ (0 < wNib (a✝ / 16) i ∧ wNib (a✝ / 16) i < 16 ∧ 0 < wNib (b✝ / 16) i ∧ wNib (b✝ / 16) i < 16) ∧ ∀ (P : ℕ → Pt) (ω : Ω), ZZ (P (wNib (a✝ / 16) i)) (P (wNib (b✝ / 16) i)) ω * mono P (wDel (a✝ / 16) i) (wDel (b✝ / 16) i) ω = mono P (a✝ / 16) (b✝ / 16) ω
  --> hi : i < p✝ + 1
  --> ⊢ Two (p✝ + 1 - 1) (wDel a✝ i) (wDel b✝ i) ∧ (0 < wNib a✝ i ∧ wNib a✝ i < 16 ∧ 0 < wNib b✝ i ∧ wNib b✝ i < 16) ∧ ∀ (P : ℕ → Pt) (ω : Ω), ZZ (P (wNib a✝ i)) (P (wNib b✝ i)) ω * mono P (wDel a✝ i) (wDel b✝ i) ω = mono P a✝ b✝ ω
  unfold wDel wNib; simp only [mono_cons x]; split; /-> h✝ : i = 0  ⊢ Two (p✝ + 1 - 1) (a✝ / 16) (b✝ / 16) ∧ (0 < a✝ % 16 ∧ a✝ % 16 < 16 ∧ 0 < b✝ % 16 ∧ b✝ % 16 < 16) ∧ ∀ (P : ℕ → Pt) (ω : Ω), ZZ (P (a✝ % 16)) (P (b✝ % 16)) ω * mono P (a✝ / 16) (b✝ / 16) ω = ZZ (P (a✝ % 16)) (P (b✝ % 16)) ω * mono P (a✝ / 16) (b✝ / 16) ω -/ exact ⟨h, by omega, by simp⟩
  --> h✝ : ¬i = 0  ⊢ (long)
  have ⟨t, n, e⟩ := @ih (i - 1) (by omega)
  --> t : Two (p✝ - 1) (wDel (a✝ / 16) (i - 1)) (wDel (b✝ / 16) (i - 1))
  --> n : 0 < wNib (a✝ / 16) (i - 1) ∧ wNib (a✝ / 16) (i - 1) < 16 ∧ 0 < wNib (b✝ / 16) (i - 1) ∧ wNib (b✝ / 16) (i - 1) < 16
  --> e : ∀ (P : ℕ → Pt) (ω : Ω), ZZ (P (wNib (a✝ / 16) (i - 1))) (P (wNib (b✝ / 16) (i - 1))) ω * mono P (wDel (a✝ / 16) (i - 1)) (wDel (b✝ / 16) (i - 1)) ω = mono P (a✝ / 16) (b✝ / 16) ω
  --> ⊢ (long)
  exact ⟨by convert (t.push _).1 <;> omega, n, fun P ω => by rw [(t.push (by omega)).2, ← e]; /-> P : ℕ → Pt;  ω : Ω  ⊢ ZZ (P (wNib (a✝ / 16) (i - 1))) (P (wNib (b✝ / 16) (i - 1))) ω * (ZZ (P (a✝ % 16)) (P (b✝ % 16)) ω * mono P (wDel (a✝ / 16) (i - 1)) (wDel (b✝ / 16) (i - 1)) ω) = ZZ (P (a✝ % 16)) (P (b✝ % 16)) ω * (ZZ (P (wNib (a✝ / 16) (i - 1))) (P (wNib (b✝ / 16) (i - 1))) ω * mono P (wDel (a✝ / 16) (i - 1)) (wDel (b✝ / 16) (i - 1)) ω) -/ ring⟩
theorem Rep.front (h : Rep P a b G) (o) : Rep P (wFront a b (wCount a) o) (wFront b a (wCount a) o) G := by
  have ⟨p, t⟩ := h.1; simp only [t.count, wFront]; split; /-> p : ℕ;  t : Two p a b;  h✝ : p ≤ o % 8  ⊢ Rep P a b G -/ exact h
  --> p : ℕ;  t : Two p a b;  h✝ : ¬p ≤ o % 8
  --> ⊢ Rep P (16 * wDel a (o % 8) + wNib (if o % 16 < 8 then a else b) (o % 8)) (16 * wDel b (o % 8) + wNib (if o % 16 < 8 then b else a) (o % 8)) G
  have ⟨t, n, e⟩ := t.del (i := o % 8) (by omega)
  --> t : Two (p - 1) (wDel a (o % 8)) (wDel b (o % 8))
  --> n : 0 < wNib a (o % 8) ∧ wNib a (o % 8) < 16 ∧ 0 < wNib b (o % 8) ∧ wNib b (o % 8) < 16
  --> e : ∀ (P : ℕ → Pt) (ω : Ω), ZZ (P (wNib a (o % 8))) (P (wNib b (o % 8))) ω * mono P (wDel a (o % 8)) (wDel b (o % 8)) ω = mono P a b ω
  simp only [← push_one]; split <;> refine (Rep.push ⟨⟨_, t⟩, fun _ => rfl⟩ 1 _ _).congr fun ω => ?_ <;> rw [← h.2, ← e, pow_one]
  --> h✝ : ¬o % 16 < 8;  ω : Ω
  --> ⊢ ZZ (P (wNib b (o % 8))) (P (wNib a (o % 8))) ω * mono P (wDel a (o % 8)) (wDel b (o % 8)) ω = ZZ (P (wNib a (o % 8))) (P (wNib b (o % 8))) ω * mono P (wDel a (o % 8)) (wDel b (o % 8)) ω
  rw [ZZ, Z_symm]; /-> ⊢ Z (env ω) (vec (P (wNib a (o % 8)))) (vec (P (wNib b (o % 8)))) * … = … -/ rfl
theorem free_spec (a b v) : wFree a b v ≤ v ∧ (wFree a b v ≠ 0 → wHas a b (wFree a b v) = 0) := by fun_induction wFree <;> omega

def half (c e : Pt) (live : ℕ) (ω : Ω) : ℝ := if live = 0 then vec c (bond e) else ZZ c e ω
def field (c e : Pt) (ω : Ω) := half c e 0 ω + half c e 1 ω
@[fun_prop] theorem half_bm (c e l) : BM (half c e l) := by unfold half; /-> ⊢ BM fun ω => if l = 0 then (vec c).fn (bond e) else ZZ c e ω -/ bm
@[fun_prop] theorem field_bm (c e) : BM (field c e) := by unfold field; /-> ⊢ BM fun ω => half c e 0 ω + half c e 1 ω -/ bm
theorem vec_bond {e : Pt} (h : e.2 % 4 < 3) : vec e = rho (bond e) := if_neg h.ne
theorem fld_eq {e : Pt} (h : e.2 % 4 < 3) (c ω) : fld (env ω) (vec c) (bond e) = field c e ω := by rw [fld_apply, ← vec_bond h]; /-> ⊢ (vec c).fn (bond e) + Z (env ω) (vec c) (vec e) = field c e ω -/ rfl

variable [Law] [R : Rule.Spec]
def rest (P : ℕ → Pt) (e : Pt) : (p j a b : ℕ) → Ω → ℝ
  | 0, j, _, _ => Rule.vert wRule j (bond e)
  | p + 1, j, a, b => fun ω => ZZ (P (a % 16)) (P (b % 16)) ω * rest P e p j (a / 16) (b / 16) ω +
    field (P (a % 16)) e ω * (field (P (b % 16)) e ω * rest P e p (j + 1) (a / 16) (b / 16) ω)
@[fun_prop] theorem rest_bm (e) : BM (rest P e p j a b) := by induction p generalizing j a b <;> unfold rest <;> bm
/-- The part of the line AB, times G, whose first vertex is e. -/
def piece (A B : Pt) (G : Ω → ℝ) (e : Bond) := vec A e * ∫ ω, env ω e * fld (env ω) (vec B) e * G ω ∂Pr

theorem Two.mono_eq (h : Two p a b) (k : wHas a b v = 0) (e : ∀ i ≠ v, P i = Q i) (ω) : mono P a b ω = mono Q a b ω := by
  induction h with | nil => simp | cons x y h ih =>
  --> x : a✝ % 16 ≠ 0;  y : b✝ % 16 ≠ 0;  h : Two p✝ (a✝ / 16) (b✝ / 16)
  --> ih : wHas (a✝ / 16) (b✝ / 16) v = 0 → mono P (a✝ / 16) (b✝ / 16) ω = mono Q (a✝ / 16) (b✝ / 16) ω
  --> k : wHas a✝ b✝ v = 0  ⊢ mono P a✝ b✝ ω = mono Q a✝ b✝ ω
  rw [wHas] at k; split_ifs at k <;> try omega
  --> h✝¹ : ¬a✝ = 0;  h✝ : ¬(a✝ % 16 = v ∨ b✝ % 16 = v);  k : wHas (a✝ / 16) (b✝ / 16) v = 0
  rw [mono_cons x, mono_cons x, ih k, e, e] <;> omega
theorem Two.expand (h : Two p a b) {e : Pt} (he : e.2 % 4 < 3) (A B) :
    piece A B (mono P a b) (bond e) = vec A (bond e) * ∫ ω, field B e ω * rest P e p 0 a b ω ∂Pr := by
  obtain ⟨s, -, x, y⟩ : ∃ s : Finset (ℕ × Pt × Pt), (∀ x ∈ s, x.1 < p) ∧ (∀ ω, mono P a b ω = ∏ i ∈ s, ZZ i.2.1 i.2.2 ω) ∧ ∀ j ω, rest P e p j a b ω =
      ∑ S ∈ s.powerset, Rule.vert wRule (j + #S) (bond e) ω * (∏ i ∈ S, field i.2.1 e ω * field i.2.2 e ω) * ∏ i ∈ s \ S, ZZ i.2.1 i.2.2 ω := by
    induction h with | nil => exact ⟨∅, by simp [rest]⟩ | @cons p a b ha _ _ ih =>
    --> ha : a % 16 ≠ 0;  a✝¹ : b % 16 ≠ 0;  a✝ : Two p (a / 16) (b / 16)
    --> ih : ∃ s, (∀ x ∈ s, x.1 < p) ∧ (∀ (ω : Ω), mono P (a / 16) (b / 16) ω = ∏ i ∈ s, ZZ i.2.1 i.2.2 ω) ∧ ∀ (j : ℕ) (ω : Ω), rest P e p j (a / 16) (b / 16) ω = ∑ S ∈ s.powerset, (Rule.vert wRule (j + #S) (bond e) ω * ∏ i ∈ S, field i.2.1 e ω * field i.2.2 e ω) * ∏ i ∈ s \ S, ZZ i.2.1 i.2.2 ω
    --> ⊢ ∃ s, (∀ x ∈ s, x.1 < p + 1) ∧ … ∧ ∀ (j : ℕ) (ω : Ω), rest P e (p + 1) j a b ω = …
    obtain ⟨s, l, x, y⟩ := ih
    --> s : Finset (ℕ × Pt × Pt);  l : ∀ x ∈ s, x.1 < p
    --> x : ∀ (ω : Ω), mono P (a / 16) (b / 16) ω = ∏ i ∈ s, ZZ i.2.1 i.2.2 ω
    --> y : ∀ (j : ℕ) (ω : Ω), rest P e p j (a / 16) (b / 16) ω = ∑ S ∈ s.powerset, (Rule.vert wRule (j + #S) (bond e) ω * ∏ i ∈ S, field i.2.1 e ω * field i.2.2 e ω) * ∏ i ∈ s \ S, ZZ i.2.1 i.2.2 ω
    have n : (p, P (a % 16), P (b % 16)) ∉ s := fun h => (l _ h).false
    refine ⟨insert (p, P (a % 16), P (b % 16)) s, forall_mem_insert .. |>.2 ⟨by simp, fun x h => (l x h).step⟩, fun ω => by rw [mono_cons ha, x, prod_insert n], fun j ω => ?_⟩
    --> j : ℕ;  ω : Ω
    --> ⊢ rest P e (p + 1) j a b ω = ∑ S ∈ (insert (p, P (a % 16), P (b % 16)) s).powerset, … * ∏ i ∈ insert (p, P (a % 16), P (b % 16)) s \ S, ZZ i.2.1 i.2.2 ω
    simp only [rest, y, sum_powerset_insert n, mul_sum]
    congr! 2 with S h S h <;> have m := mt (mem_powerset.1 h ·) n
    --> S : Finset (ℕ × Pt × Pt);  h : S ∈ s.powerset;  m : (p, P (a % 16), P (b % 16)) ∉ S
    --> ⊢ ZZ (P (a % 16)) (P (b % 16)) ω * (… * ∏ i ∈ s \ S, ZZ i.2.1 i.2.2 ω) = (Rule.vert wRule (j + #S) (bond e) ω * ∏ i ∈ S, field i.2.1 e ω * field i.2.2 e ω) * …
    · rw [insert_sdiff_of_notMem _ m, prod_insert (by simp [n])]; /-> ⊢ … = … * (ZZ (p, P (a % 16), P (b % 16)).2.1 (p, P (a % 16), P (b % 16)).2.2 ω * ∏ x ∈ s \ S, ZZ x.2.1 x.2.2 ω) -/ ring
    --> S : Finset (ℕ × Pt × Pt);  h : S ∈ s.powerset;  m : (p, P (a % 16), P (b % 16)) ∉ S
    --> ⊢ field (P (a % 16)) e ω * (field (P (b % 16)) e ω * ((Rule.vert wRule (j + 1 + #S) (bond e) ω * …) * ∏ i ∈ s \ S, ZZ i.2.1 i.2.2 ω)) = (Rule.vert wRule (j + #(insert (p, P (a % 16), P (b % 16)) S)) (bond e) ω * ∏ i ∈ insert (p, P (a % 16), P (b % 16)) S, field i.2.1 e ω * field i.2.2 e ω) * ∏ i ∈ … \ insert (p, P (a % 16), P (b % 16)) S, ZZ i.2.1 i.2.2 ω
    · rw [prod_insert m, card_insert_of_notMem m, insert_sdiff_insert, sdiff_insert_of_notMem n]; /-> ⊢ … = Rule.vert wRule (j + (#S + 1)) (bond e) ω * (field (p, P (a % 16), P (b % 16)).2.1 e ω * field (p, P (a % 16), P (b % 16)).2.2 e ω * ∏ x ∈ S, field x.2.1 e ω * field x.2.2 e ω) * ∏ i ∈ s \ S, ZZ i.2.1 i.2.2 ω -/ ring_nf
  have := R.sd wRule (bond e) (vec B) s (fun _ => 0) (vec ·.2.1) (vec ·.2.2)
  --> this : ∫ (ω : Ω), ↑(env ω (bond e)) * ((fld (env ω)) (vec B)).fn (bond e) * ∏ i ∈ s, (0 + Z (env ω) (vec i.2.1) (vec i.2.2)) ∂Pr = ∑ S ∈ s.powerset, ∫ (ω : Ω), (Rule.vert wRule (#S) (bond e) ω * ((fld (env ω)) (vec B)).fn (bond e) * ∏ i ∈ S, ((fld (env ω)) (vec i.2.1)).fn (bond e) * ((fld (env ω)) (vec i.2.2)).fn (bond e)) * ∏ i ∈ s \ S, (0 + Z (env ω) (vec i.2.1) (vec i.2.2)) ∂Pr
  simp only [zero_add, fld_eq he] at this
  --> this : ∫ (ω : Ω), ↑(env ω (bond e)) * field B e ω * ∏ x ∈ s, Z (env ω) (vec x.2.1) (vec x.2.2) ∂Pr = ∑ x ∈ s.powerset, ∫ (ω : Ω), (Rule.vert wRule (#x) (bond e) ω * field B e ω * ∏ x ∈ x, field x.2.1 e ω * field x.2.2 e ω) * ∏ x ∈ s \ x, Z (env ω) (vec x.2.1) (vec x.2.2) ∂Pr
  simp only [piece, x, y, fld_eq he, ZZ, this, zero_add]; congr 1; simp only [mul_sum]
  --> ⊢ ∑ x ∈ s.powerset, ∫ (ω : Ω), (Rule.vert wRule (#x) (bond e) ω * field B e ω * ∏ x ∈ x, field x.2.1 e ω * field x.2.2 e ω) * ∏ x ∈ s \ x, Z (env ω) (vec x.2.1) (vec x.2.2) ∂Pr = ∫ (ω : Ω), ∑ i ∈ s.powerset, field B e ω * ((Rule.vert wRule (#i) (bond e) ω * ∏ i ∈ i, field i.2.1 e ω * field i.2.2 e ω) * ∏ i ∈ s \ i, Z (env ω) (vec i.2.1) (vec i.2.2)) ∂Pr
  rw [integral_finset_sum _ (by bm)]; congr! 3; /-> a✝ : x✝¹ ∈ s.powerset;  x✝ : Ω  ⊢ (Rule.vert wRule (#x✝¹) (bond e) x✝ * field B e x✝ * ∏ x ∈ x✝¹, field x.2.1 e x✝ * field x.2.2 e x✝) * ∏ x ∈ s \ x✝¹, Z (env x✝) (vec x.2.1) (vec x.2.2) = field B e x✝ * ((Rule.vert wRule (#x✝¹) (bond e) x✝ * ∏ i ∈ x✝¹, field i.2.1 e x✝ * field i.2.2 e x✝) * ∏ i ∈ s \ x✝¹, Z (env x✝) (vec i.2.1) (vec i.2.2)) -/ ring

omit R in
theorem hasSum_piece (h : BM G) (A B) : HasSum (piece A B G) (∫ ω, ZZ A B ω * G ω ∂Pr) := by
  have ⟨C, k⟩ := h.2
  --> C : ℝ;  k : ∀ (a : Ω), |G a| ≤ C
  have S (ω) := ((L2.hasSum_sq (vec A)).add (L2.hasSum_sq (fld (env ω) (vec B)))).mul_right C
  --> S : ∀ (ω : Ω), HasSum (fun i => ((vec A).fn i ^ 2 + ((fld (env ω)) (vec B)).fn i ^ 2) * C) ((‖vec A‖ ^ 2 + ‖(fld (env ω)) (vec B)‖ ^ 2) * C)
  unfold piece; simp only [← integral_const_mul, ← mul_assoc _ _ (G _)]
  --> ⊢ HasSum (fun e => ∫ (a : Ω), (vec A).fn e * (↑(env a e) * ((fld (env a)) (vec B)).fn e) * G a ∂Pr) (∫ (ω : Ω), ZZ A B ω * G ω ∂Pr)
  refine hasSum_integral_of_dominated_convergence _ (fun e => Measurable.aestronglyMeasurable (by bm)) (fun e => ae_of_all _ fun ω => ?_)
    (ae_of_all _ fun ω => (S ω).summable) (by simp only [(S _).tsum_eq]; bm) (ae_of_all _ fun ω => (hasSum_Z ..).mul_right _)
  --> e : Bond;  ω : Ω
  --> ⊢ ‖(vec A).fn e * (↑(env ω e) * ((fld (env ω)) (vec B)).fn e) * G ω‖ ≤ ((vec A).fn e ^ 2 + ((fld (env ω)) (vec B)).fn e ^ 2) * C
  have x : |(env ω e).1| ≤ 1 := abs_le.2 ⟨by linarith [(env ω e).2.1], by linarith [(env ω e).2.2]⟩
  simp only [Real.norm_eq_abs, abs_mul]; grw [x]; gcongr; swap; /-> ⊢ |G ω| ≤ C -/ exact k ω
  --> ⊢ |(vec A).fn e| * (1 * |((fld (env ω)) (vec B)).fn e|) ≤ (vec A).fn e ^ 2 + ((fld (env ω)) (vec B)).fn e ^ 2
  rw [← sq_abs, ← sq_abs (fld _ _ e)]; /-> ⊢ … ≤ |(vec A).fn e| ^ 2 + |((fld (env ω)) (vec B)).fn e| ^ 2 -/ nlinarith [sq_nonneg (|vec A e| - |fld (env ω) (vec B) e|)]
end Walk
end Mag
end
end

section -- Apr.Self
/-! If the claimed moments hold up to a factor, one Schwinger-Dyson step gives them up to a smaller one. Hence Walk.Norms. -/
noncomputable section
namespace Mag.Self
open Numerics Finset MeasureTheory
open _root_.Mag.Walk _root_.Mag.Lat
open _root_.Mag.Apr hiding vec bond Spec len_le
variable {c d j k n p q x y z : ℕ} {a b e : Pt} {F A B X : Ω → ℝ}

theorem card_shell (s : Site) (S : Finset Bond) (l : j ≤ k) (h : ∀ e ∈ S, j ≤ len (e.1 - s) ∧ len (e.1 - s) < k) :
    (#S : ℝ) ≤ 3 * ((2 * k - 1 : ℕ) ^ 3 - (2 * j - 1 : ℕ) ^ 3) := by
  let C (n : ℕ) : Finset Bond := (Fintype.piFinset fun i => Ioo (s i - n) (s i + n)) ×ˢ univ
  have m (n e) : e ∈ C n ↔ len (e.1 - s) < n := by simp [C, len_lt]; /-> ⊢ (∀ (a : Fin 3), s a - ↑n < e.1 a ∧ e.1 a < s a + ↑n) ↔ ∀ (i : Fin 3), (e.1 i - s i).natAbs < n -/ exact forall_congr' (by omega)
  have c (n) : #(C n) = (2 * n - 1) ^ 3 * 3 := by simp [C, show ((n : ℤ) + n).toNat = 2 * n by omega]
  have u : C j ⊆ C k := fun e => by simp only [m]; /-> e : Bond  ⊢ len (e.1 - s) < j → len (e.1 - s) < k -/ omega
  grw [card_le_card (t := C k \ C j) fun e p => by simp [m, h e p], cast_card_sdiff u, c, c]; push_cast; /-> ⊢ ↑(2 * k - 1) ^ 3 * 3 - ↑(2 * j - 1) ^ 3 * 3 ≤ 3 * (↑(2 * k - 1) ^ 3 - ↑(2 * j - 1) ^ 3) -/ linarith
theorem sum_cube (f : Bond → ℝ) (S : Finset Bond) (h : ∀ e ∈ S, len (e.1 - ![(q : ℤ), q, q]) ≤ q) :
    ∑ e ∈ S, |f e| ≤ ∑ w ∈ range (2 * q + 1), ∑ v ∈ range (2 * q + 1), ∑ u ∈ range (2 * q + 1), ∑ t ∈ range 3, |f (bond (pt (4 * u + t) v w))| := by
  simp only [← sum_product']
  --> ⊢ ∑ e ∈ S, |f e| ≤ ∑ x ∈ range (2 * q + 1) ×ˢ range (2 * q + 1) ×ˢ range (2 * q + 1) ×ˢ range 3, |f (bond (pt (4 * x.2.2.1 + x.2.2.2) x.2.1 x.1))|
  refine le_trans (sum_le_sum_of_subset_of_nonneg (fun e m => ?_) (by simp)) (sum_image_le_of_nonneg (f := (|f ·|)) fun _ _ => abs_nonneg _)
  --> e : Bond;  m : e ∈ S
  --> ⊢ e ∈ image (fun x => bond …) (range (2 * q + 1) ×ˢ range (2 * q + 1) ×ˢ range (2 * q + 1) ×ˢ range 3)
  have := len_le.1 (h e m); simp [Fin.forall_fin_succ] at this
  --> this : (e.1 0 - ↑q).natAbs ≤ q ∧ (e.1 1 - ↑q).natAbs ≤ q ∧ (e.1 2 - ↑q).natAbs ≤ q
  refine mem_image.2 ⟨((e.1 2).toNat, (e.1 1).toNat, (e.1 0).toNat, e.2), by simp; omega, ?_⟩
  --> ⊢ bond (pt (4 * ((e.1 2).toNat, (e.1 1).toNat, (e.1 0).toNat, ↑e.2).2.2.1 + ((e.1 2).toNat, (e.1 1).toNat, (e.1 0).toNat, ↑e.2).2.2.2) ((e.1 2).toNat, (e.1 1).toNat, (e.1 0).toNat, ↑e.2).2.1 ((e.1 2).toNat, (e.1 1).toNat, (e.1 0).toNat, ↑e.2).1) = e
  ext i; fin_cases i; /-> ⊢ (bond …).1 ((fun i => i) ⟨0, ⋯⟩) = e.1 ((fun i => i) ⟨0, ⋯⟩) -/ all_goals simp [bond, pt]; omega

variable [Law] [Lat.Kernel] [Exact] [Apr.Spec] [Dec.Spec] [R : Rule.Spec] [Fact Walk.Base.Facts] [Fact Walk.Ker.Facts] [P : Fact Walk.Pair.Facts] [Fact Apr.Num.Facts]
  [N : Fact Apr.Norm.Facts] [T : Fact Apr.Boot.Facts]
section
variable [Λ : Slack]
theorem lx_sum {f : ℕ → Ω → ℝ} {k s : ℕ → ℝ} (p : ∀ i, 0 ≤ k i) (h : ∀ i < n, Lx (f i) 1 (s i)) (l : ∀ ω, |F ω| ≤ ∑ i ∈ range n, k i * |f i ω|) :
    Lx F 1 (∑ i ∈ range n, k i * s i) :=
  ⟨((NormLe.sum (fun i m => (h i (mem_range.1 m)).1.abs.const_mul' (p i)) zero_le_one le_rfl).mono' l).le (by simp only [mul_sum, mul_left_comm, le_refl])⟩
theorem poly {k s : ℕ → ℝ} (G : Ω → ℝ → ℝ) (l : (∀ i, 0 ≤ k i) ∧ ∀ ω, |F ω| ≤ ∑ i ∈ range n, k i * |X ω| ^ i) (h : ∀ i, Lx (fun ω => G ω (X ω ^ i)) 1 (s i))
    (g : ∀ ω x, G ω x = G ω 1 * x := by intros; ring) : Lx (fun ω => G ω (F ω)) 1 (∑ i ∈ range n, k i * s i) :=
  lx_sum l.1 (fun i _ => h i) fun ω => by rw [funext (g ω)]; grw [abs_mul, l.2]; /-> ⊢ |G ω 1| * ∑ i ∈ range n, k i * |X ω| ^ i ≤ ∑ i ∈ range n, k i * |G ω 1 * X ω ^ i| -/ simp [mul_sum, mul_left_comm]
def Logs (F : Ω → ℝ) (w x n : ℕ) := Lx F (w / 5040) (2 ^ ((x - 32768 * n) / 64 : ℝ))
theorem Logs.mul (a : Logs A j x n) (b : Logs B k y p) : Logs (fun ω => A ω * B ω) (j + k) (x + y) (n + p) :=
  ((Lx.mul a b).cast (by simp [add_div])).le (by rw [← Real.rpow_add two_pos]; simp; /-> ⊢ (↑x - 32768 * ↑n) / 64 + (↑y - 32768 * ↑p) / 64 ≤ (↑x + ↑y - 32768 * (↑n + ↑p)) / 64 -/ linarith)
theorem deal (h : Owns (zRow c) F) (n k) : Logs (F · ^ n) (n * zDeal 0 k c) (n * zDeal 1 k c) n := by
  induction n with | zero => simpa [Logs] using Lx.of (LpLe.const 1 le_rfl) | succ n I =>
  --> I : Logs (fun x => F x ^ n) (n * zDeal 0 k c) (n * zDeal 1 k c) n
  --> ⊢ Logs (fun x => F x ^ (n + 1)) ((n + 1) * zDeal 0 k c) ((n + 1) * zDeal 1 k c) (n + 1)
  simp only [pow_succ, add_one_mul, zDeal, if_true, one_ne_zero, if_false] at I ⊢; generalize e : (if k = 0 then 0 else _) = o at I ⊢; have l : o < 18 := by split at e <;> omega
  --> o : ℕ;  e : (if k = 0 then 0 else zTrade k c 16 % 32 % 18) = o
  --> I : Logs (fun x => F x ^ n) (n * zWgt o) (n * zOwn (zRow c) o) n
  --> ⊢ Logs (fun x => F x ^ n * F x) (n * zWgt o + zWgt o) (n * zOwn (zRow c) o + zOwn (zRow c) o) (n + 1)
  apply I.mul (B := F); /-> ⊢ Logs F (zWgt o) (zOwn (zRow c) o) 1 -/ simpa [Logs, wgt_eq l, lg_eq] using h o l
theorem Logs.between (a : Logs F j x n) (b : Logs F k y n) (h : j ≤ 5040) : Lx F 1 (wLg (32768 + zBetween j x k y - 32768 * n)) := by
  have L (x : ℕ) : 2 ^ ((x - 32768 * n) / 64 : ℝ) ≤ wLg (32768 + x - 32768 * n) := by
    have := le_tsub_add (b := 32768 + x) (a := 32768 * n); rify at this; simp [lg_eq]; /-> this : 32768 + ↑x ≤ ↑(32768 + x - 32768 * n) + 32768 * ↑n  ⊢ (↑x - 32768 * ↑n) / 64 ≤ (↑(32768 + x - 32768 * n) - 32768) / 64 -/ linarith
  refine .le ?_ (L _); rw [zBetween]; split; /-> h✝ : k ≤ 5040  ⊢ Lx F 1 (2 ^ ((↑x - 32768 * ↑n) / 64)) -/ exact a.mono_w (by grw [h]; /-> ⊢ ↑5040 / 5040 ≤ 1 -/ simp)
  --> h✝ : ¬k ≤ 5040
  --> ⊢ Lx F 1 (2 ^ ((↑((x * (k - 5040) + y * (5040 - j)) / (k - j) + 1) - 32768 * ↑n) / 64))
  obtain ⟨d, p, rfl⟩ := exists_pos_add_of_lt' (not_le.1 ‹_›); have : (0 : ℝ) < 5040 + d - j := by grw [h]; /-> d : ℕ;  p : 0 < d;  b : Logs F (5040 + d) y n;  h✝ : ¬5040 + d ≤ 5040  ⊢ 0 < 5040 + ↑d - ↑5040 -/ simpa
  --> d : ℕ;  p : 0 < d;  b : Logs F (5040 + d) y n;  h✝ : ¬5040 + d ≤ 5040
  --> ⊢ Lx F 1 (2 ^ ((↑((x * (5040 + d - 5040) + y * (5040 - j)) / (5040 + d - j) + 1) - 32768 * ↑n) / 64))
  refine ((a.interp b (θ := d / (5040 + d - j)) (by positivity) (div_le_one_of_le₀ (by grw [h]; simp) this.le)).cast (by push_cast; field)).le ?_
  --> ⊢ (2 ^ ((↑x - 32768 * ↑n) / 64)) ^ (↑d / (5040 + ↑d - ↑j)) * (2 ^ ((↑y - 32768 * ↑n) / 64)) ^ (1 - ↑d / (5040 + ↑d - ↑j)) ≤ 2 ^ …
  simp only [← Real.rpow_mul two_pos.le, ← Real.rpow_add two_pos]; gcongr; simp
  --> ⊢ (↑x - 32768 * ↑n) / 64 * (↑d / (5040 + ↑d - ↑j)) + (↑y - 32768 * ↑n) / 64 * (1 - ↑d / (5040 + ↑d - ↑j)) ≤ … / 64
  grw [Nat.cast_add_one, ← Nat.floor_div_eq_div (K := ℝ), ← Nat.lt_floor_add_one]; apply le_of_eq; simp [h, le_add_right h]; /-> ⊢ … = ((↑x * ↑d + ↑y * (5040 - ↑j)) / (5040 + ↑d - ↑j) - 32768 * ↑n) / 64 -/ field
theorem peak (f : Owns (zRow c) F) (a : Owns (zRow j) A) (b : Owns (zRow d) B) (x : Owns (zRow 0) X) (u v i) :
    Lx (fun ω => F ω ^ n * (A ω ^ u * (B ω ^ v * X ω ^ i))) 1 (wLg (zPeak q 0 n c u j v d i)) := by
  have H (k) := (deal f n k).mul ((deal a u k).mul ((deal b v k).mul (deal x i k)))
  --> H : ∀ (k : ℕ), Logs (fun ω => F ω ^ n * (A ω ^ u * (B ω ^ v * X ω ^ i))) (n * zDeal 0 k c + (u * zDeal 0 k j + (v * zDeal 0 k d + i * zDeal 0 k 0))) (n * zDeal 1 k c + (u * zDeal 1 k j + (v * zDeal 1 k d + i * zDeal 1 k 0))) (n + (u + (v + i)))
  suffices ∀ k, zLane 0 k n c u j v d i ≤ 5040 → Lx (fun ω => F ω ^ n * (A ω ^ u * (B ω ^ v * X ω ^ i))) 1 (wLg (zPeak q k n c u j v d i)) from
    this 0 (by simp [zLane, zDeal, zWgt, N.1.1.1])
  induction q using Nat.strong_induction_on with | _ q I =>
  --> I : ∀ m < q, ∀ (k : ℕ), zLane 0 k n c u j v d i ≤ 5040 → Lx (fun ω => F ω ^ n * (A ω ^ u * (B ω ^ v * X ω ^ i))) 1 (wLg (zPeak m k n c u j v d i))
  intro k h; rw [zPeak]; split; /-> k : ℕ;  h : zLane 0 k n c u j v d i ≤ 5040;  h✝ : q = 0  ⊢ Lx … 1 (wLg (32768 + zBetween (zLane 0 (k + 0) n c u j v d i) (zLane 1 (k + 0) n c u j v d i) (zLane 0 (k + 1) n c u j v d i) (zLane 1 (k + 1) n c u j v d i) - 32768 * (n + (u + (v + i))))) -/ exacts [(H k).between (H _) h, I _ (by omega) _ (by split <;> assumption)]

def Half (a e : Pt) (c : ℕ) := Owns (zRow c) (ZZ a e) ∧ |vec a (bond e)| ≤ wLg (wG 0 c)
theorem Half.of (m : Member c a e) (he : e.2 % 4 < 3) : Half a e c :=
  ⟨m.owns, by grw [m.abs he, ← (N.1.2.2.2.2.2.2.2.1.1 _ m.1.1).1 0 (by simp)]; /-> ⊢ zAbs c ≤ zAbs c + wLg (wQ 0 c) -/ simp [lg_nonneg]⟩
theorem Half.far (he : e.2 % 4 < 3) (u : k < wB + 1) (v : wRad k ≤ len (e.1 - a.1)) : Half a e (wFar (a.2 % 4 / 3) k) := by
  obtain ⟨_, _, _, _, _, s⟩ := exists_same a e; have ⟨o, g⟩ := s.member.far he (by omega) v
  --> s : Same a e w✝⁴ w✝³ w✝³ w✝² w✝¹ w✝;  o : Owns (zRow (wFar (a.2 % 4 / 3) k)) (ZZ a e)
  --> g : ∀ k_1 < 15, k_1 ≠ 1 → wG k_1 (wPair w✝⁴ w✝³ w✝³ w✝² w✝¹ w✝) ≤ wG k_1 (wFar (a.2 % 4 / 3) k)
  exact ⟨o, (of s.member he).2.trans (lg_mono (g 0 (by simp) nofun))⟩
theorem Half.pow (h : Half a e c) (j) : (∀ u, 0 ≤ zBinom j u c) ∧ ∀ ω, |field a e ω ^ j| ≤ ∑ u ∈ range (j + 1), zBinom j u c * |ZZ a e ω| ^ u := by
  refine ⟨fun _ => by unfold zBinom wLg; positivity, fun ω => ?_⟩
  --> ω : Ω
  grw [show field a e ω = ZZ a e ω + vec a (bond e) from add_comm .., abs_pow, abs_add_le, h.2, add_pow]; gcongr 1; rw [zBinom]; /-> m : ℕ;  a✝ : m ∈ range (j + 1)  ⊢ |ZZ a e ω| ^ m * wLg (wG 0 c) ^ (j - m) * ↑(j.choose m) ≤ wLg (wG 0 c) ^ (j - m) * ↑(j.choose m) * |ZZ a e ω| ^ m -/ linarith
theorem vert_pow (he : e.2 % 4 < 3) (hj : j < 6) : (∀ i, 0 ≤ zVert j i) ∧ ∀ ω, |Rule.vert 0 j (bond e) ω| ≤ ∑ i ∈ range (vK 0 - j + 1), zVert j i * |ZZ e e ω| ^ i := by
  refine ⟨fun _ => by unfold zVert; positivity, fun ω => ?_⟩
  --> ω : Ω
  obtain ⟨a, b, c, d, h⟩ := T.1.1; obtain ⟨p, -, A, B⟩ := h j hj _ (ω (bond e)).2
  --> a : 0 < vR;  b : 6 ≤ vJ;  c : 0 < vM;  d : zSup 0 ≤ vD 0
  --> h : ∀ j < 6, ∀ i < mN, vP 0 j 0 = vK 0 - j ∧ vK 0 < 9 ∧ vA 0 j 0 i ≤ vA 0 j 0 0 ∧ vB 0 j 0 i ≤ vB 0 j 0 0
  --> p : vP 0 j 0 = vK 0 - j;  A : vA 0 j 0 ↑(ω (bond e)) ≤ vA 0 j 0 0
  --> B : vB 0 j 0 ↑(ω (bond e)) ≤ vB 0 j 0 0
  have r := R.rem (bond e) ω 0 a j (by omega) 0 c; rw [p, Zb, ← vec_bond he, ← ZZ] at r
  --> r : |ZZ e e ω| ≤ vD 0 → |Rule.vert 0 j (bond e) ω - ∑ i ∈ range (vK 0 - j), vPhi j i * ZZ e e ω ^ i| ≤ vA 0 j 0 ↑(ω (bond e)) + vB 0 j 0 ↑(ω (bond e)) * |ZZ e e ω| ^ (vK 0 - j)
  replace r := sub_le_iff_le_add.1 ((abs_sub_abs_le_abs_sub ..).trans (r (by grw [abs_le_sup, ← d, sites, Nat.div_eq_of_lt he])))
  --> r : |Rule.vert 0 j (bond e) ω| ≤ … + |∑ i ∈ range (vK 0 - j), vPhi j i * ZZ e e ω ^ i|
  grw [r, A, B, abs_sum_le_sum_abs, le_abs_self (vA ..), le_abs_self (vB ..)]; simp only [zVert, add_mul, sum_add_distrib]
  --> ⊢ |vA 0 j 0 0| + |vB 0 j 0 0| * |ZZ e e ω| ^ (vK 0 - j) + ∑ i ∈ range (vK 0 - j), |vPhi j i * ZZ e e ω ^ i| ≤ ∑ x ∈ range (vK 0 - j + 1), |if x < vK 0 - j then vPhi j x else vB 0 j 0 0| * |ZZ e e ω| ^ x + ∑ x ∈ range (vK 0 - j + 1), (if x = 0 then |vA 0 j 0 0| else 0) * |ZZ e e ω| ^ x
  rw [sum_range_succ]; simp +contextual [← mem_range]; simp; /-> ⊢ … + ∑ x ∈ range (vK 0 - j), |vPhi j x| * |ZZ e e ω| ^ x ≤ ∑ x ∈ range (vK 0 - j), |vPhi j x| * |ZZ e e ω| ^ x + |vB 0 j 0 0| * |ZZ e e ω| ^ (vK 0 - j) + |vA 0 j 0 0| -/ linarith
theorem split (he : e.2 % 4 < 3) (hj : j < 6) (f : Owns (zRow c) F) (h : Half a e k ∧ Half b e d) (n) :
    Lx (fun ω => F ω ^ n * (field a e ω ^ j * (field b e ω ^ (j + 1) * Rule.vert 0 j (bond e) ω))) 1 (zSplit n c j k d) :=
  poly (fun ω x => F ω ^ n * (x * (field b e ω ^ (j + 1) * Rule.vert 0 j (bond e) ω))) (h.1.pow j) fun u =>
  poly (fun ω x => F ω ^ n * (ZZ a e ω ^ u * (x * Rule.vert 0 j (bond e) ω))) (h.2.pow _) fun v =>
  poly (fun ω x => F ω ^ n * (ZZ a e ω ^ u * (ZZ b e ω ^ v * x))) (vert_pow he hj) (peak f h.1.1 h.2.1 (Half.of (member_self he) he).1 u v)
theorem piece_le (he : e.2 % 4 < 3) (hn : n < 6) (f : Owns (zRow c) (ZZ a b)) (g : Half a e j) (h : Half a e k ∧ Half b e d) (l : Half a e x ∧ Half b e y) :
    |piece a b (ZZ a b · ^ n) (bond e)| ≤ .exp Λ.δ * (wLg (wG 0 j) * (zRest n c k d + zSplit 0 0 n x y)) := by
  have := R.sd 0 (bond e) (vec b) (range n) (fun _ => 0) (fun _ => vec a) fun _ => vec b
  --> this : ∫ (ω : Ω), ↑(env ω (bond e)) * ((fld (env ω)) (vec b)).fn (bond e) * ∏ i ∈ range n, (0 + Z (env ω) (vec a) (vec b)) ∂Pr = ∑ S ∈ (range n).powerset, ∫ (ω : Ω), (Rule.vert 0 (#S) (bond e) ω * ((fld (env ω)) (vec b)).fn (bond e) * ∏ i ∈ S, ((fld (env ω)) (vec a)).fn (bond e) * ((fld (env ω)) (vec b)).fn (bond e)) * ∏ i ∈ range n \ S, (0 + Z (env ω) (vec a) (vec b)) ∂Pr
  simp only [zero_add, prod_const, card_range, ← ZZ.eq_1] at this
  --> this : ∫ (ω : Ω), … * ZZ a b ω ^ n ∂Pr = ∑ x ∈ (range n).powerset, ∫ (ω : Ω), Rule.vert 0 (#x) (bond e) ω * ((fld (env ω)) (vec b)).fn (bond e) * (((fld (env ω)) (vec a)).fn (bond e) * ((fld (env ω)) (vec b)).fn (bond e)) ^ #x * ZZ a b ω ^ #(range n \ x) ∂Pr
  grw [piece, this, abs_mul, g.2, mul_left_comm, ← integral_finset_sum _ (by bm)]; gcongr; /-> ⊢ 0 ≤ wLg (wG 0 j) -/ exact lg_nonneg
  --> ⊢ |∫ (a_1 : Ω), ∑ i ∈ (range n).powerset, Rule.vert 0 (#i) (bond e) a_1 * ((fld (env a_1)) (vec b)).fn (bond e) * (((fld (env a_1)) (vec a)).fn (bond e) * ((fld (env a_1)) (vec b)).fn (bond e)) ^ #i * ZZ a b a_1 ^ #(range n \ i) ∂Pr| ≤ Real.exp Slack.δ * (zRest n c k d + zSplit 0 0 n x y)
  refine (((lx_sum (fun j => (n.choose j).cast_nonneg) (fun j (_ : j < n) => split he (j := j) (by omega) f h (n - j)) fun _ => (abs_of_nonneg (by positivity)).le).1.add
    (split he hn (Half.of (member_self he) he).1 l 0).1.abs le_rfl).mono' fun ω => ?_).abs_integral_le le_rfl |>.trans (by simp [zRest, mul_add])
  --> ω : Ω  ⊢ (long)
  rw [sum_congr rfl fun S h => by rw [card_sdiff_of_subset (mem_powerset.1 h)], Walk.fld_eq he, Walk.fld_eq he, card_range,
    sum_powerset_apply_card fun j => Rule.vert 0 j (bond e) ω * field b e ω * (field a e ω * field b e ω) ^ j * ZZ a b ω ^ (n - j)]
  --> ⊢ |∑ m ∈ range (#(range n) + 1), (#(range n)).choose m • (Rule.vert 0 m (bond e) ω * field b e ω * (field a e ω * field b e ω) ^ m * ZZ a b ω ^ (n - m))| ≤ ∑ i ∈ range n, ↑(n.choose i) * |ZZ a b ω ^ (n - i) * (field a e ω ^ i * (field b e ω ^ (i + 1) * Rule.vert 0 i (bond e) ω))| + |ZZ e e ω ^ 0 * (field a e ω ^ n * (field b e ω ^ (n + 1) * Rule.vert 0 n (bond e) ω))|
  grw [abs_sum_le_sum_abs, card_range, sum_range_succ]; /-> ⊢ ∑ x ∈ range n, |n.choose x • (Rule.vert 0 x (bond e) ω * field b e ω * (field a e ω * field b e ω) ^ x * ZZ a b ω ^ (n - x))| + |n.choose n • (Rule.vert 0 n (bond e) ω * field b e ω * (field a e ω * field b e ω) ^ n * ZZ a b ω ^ (n - n))| ≤ … -/ gcongr ∑ _ ∈ _, ?_ + ?_ <;> apply le_of_eq <;> simp [-mul_eq_mul_left_iff] <;> ring
theorem piece_tail (S : Finset Bond) (h : ∀ e ∈ S, wTop ≤ 3 * len (e.1 - a.1) ∧ wTop ≤ 3 * len (e.1 - b.1)) :
    ∑ e ∈ S, |piece a b (ZZ a b · ^ n) e| ≤ .exp Λ.δ * (wLg (wTail (a.2 % 4 / 3) (b.2 % 4 / 3)) * wLg 33200 ^ n) := by
  have ⟨Z, z, t⟩ := tail a b; have := lg_pos 33200
  --> Z : Bond → ℝ;  z : ∀ (e : Bond), LpLe Pr (fun ω => Mag.Z (env ω) (vec b) (rho e)) (1 / 4) (Z e)
  --> t : ∀ (S : Finset Bond), (∀ e ∈ S, wTop ≤ 3 * len (e.1 - a.1) ∧ wTop ≤ 3 * len (e.1 - b.1)) → ∑ e ∈ S, |(vec a).fn e| * (|(vec b).fn e| + Z e) ≤ wLg (wTail (a.2 % 4 / 3) (b.2 % 4 / 3))
  --> this : 0 < wLg 33200
  grw [← le_mul_of_one_le_left (mul_nonneg lg_nonneg (by positivity)) (Real.one_le_exp Λ.2), ← t S h, sum_mul]; gcongr 1 with e
  --> e : Bond;  a✝ : e ∈ S
  --> ⊢ |piece a b (fun x => ZZ a b x ^ n) e| ≤ |(vec a).fn e| * (|(vec b).fn e| + Z e) * wLg 33200 ^ n
  rw [piece, abs_mul, mul_assoc]; gcongr
  --> ⊢ |∫ (ω : Ω), ↑(env ω e) * ((fld (env ω)) (vec b)).fn e * ZZ a b ω ^ n ∂Pr| ≤ (|(vec b).fn e| + Z e) * wLg 33200 ^ n
  refine NormLe.abs_integral_le ((((LpLe.const (vec b e) (by simp)).add (z e) (by norm_num)).mul ((lp_sup (N.1.2.2.2.1 _ (sites_lt a b)).2.1 le_rfl).pow n)).mono fun ω => ?_) (by norm_num)
  --> ω : Ω  ⊢ |…| ≤ |((vec b).fn e + Mag.Z (env ω) (vec b) (rho e)) * ZZ a b ω ^ n|
  have x : |(env ω e).1| ≤ 1 := abs_le.2 ⟨by linarith [(env ω e).2.1], by linarith [(env ω e).2.2]⟩
  grw [mul_assoc, abs_mul, x, one_mul, fld_apply]

theorem moment (ha : a = pt p q q) (hb : b = pt x y z) (hp : p / 4 = q) (hn : n < 6) (l : wLen p q q x y z < 99) :
    ∫ ω, ZZ a b ω * ZZ a b ω ^ n ∂Pr ≤ .exp Λ.δ * zMoment n p q q x y z := by
  have s : Same a b p q q x y z := ha ▸ hb ▸ .pt
  have f := s.member.owns
  --> f : Owns (zRow (wPair p q q x y z)) (ZZ a b)
  have t (e : Bond) : len (e.1 - a.1) ≤ len (e.1 - b.1) + wLen p q q x y z := by simpa [s.len] using len_add (e.1 - b.1) (b.1 - a.1)
  refine hasSum_le_of_sum_le (hasSum_piece (by bm) ..) fun S => (sum_le_sum fun _ _ => le_abs_self _).trans ?_
  --> S : Finset Bond
  --> ⊢ ∑ i ∈ S, |piece a b (fun ω => ZZ a b ω ^ n) i| ≤ Real.exp Slack.δ * zMoment n p q q x y z
  unfold zMoment; extract_lets c cube far mid near
  --> c : ℕ;  cube : ℕ → ℝ;  far mid near : ℕ → ℕ → ℕ → ℝ
  --> ⊢ … ≤ Real.exp Slack.δ * ((∑ w ∈ range (2 * q + 1), ∑ v ∈ range (2 * q + 1), ∑ u ∈ range (2 * q + 1), ∑ t ∈ range 3, near (4 * u + t) v w + ∑ j ∈ range wB, if wRad (j + 1) ≤ q + 1 then 0 else 3 * (cube (j + 1) - cube j) * (wLg (wG 0 (wFar (p % 4 / 3) j)) * ∑ h ∈ range 2, far h j (wBand (wRad j - wLen p q q x y z)))) + wLg (wTail (p % 4 / 3) (x % 4 / 3)) * wLg 33200 ^ n)
  rw [← sum_filter_add_sum_filter_not S fun e => len (e.1 - a.1) ≤ q]; nth_rw 2 [← sum_fiberwise_of_maps_to fun (e : Bond) _ => mem_range.2 (band_le (len (e.1 - a.1))).1]
  --> ⊢ ∑ x ∈ S with len (x.1 - a.1) ≤ q, |piece a b (fun ω => ZZ a b ω ^ n) x| + ∑ j ∈ range (wB + 1), ∑ i ∈ {x ∈ S | ¬len (x.1 - a.1) ≤ q} with wBand (len (i.1 - a.1)) = j, … ≤ …
  rw [sum_range_succ, add_assoc, mul_add, mul_add]; gcongr ?_ + (?_ + ?_)
  --> ⊢ … ≤ Real.exp Slack.δ * …
  · grw [sum_cube (q := q) _ _ fun e h => by simpa only [ha, pt, hp] using (mem_filter.1 h).2]; simp only [mul_sum]; gcongr with w _ v _ u _ t h
    --> w : ℕ;  a✝² : w ∈ range (2 * q + 1);  v : ℕ;  a✝¹ : v ∈ range (2 * q + 1);  u : ℕ
    --> a✝ : u ∈ range (2 * q + 1);  t : ℕ;  h : t ∈ range 3
    --> ⊢ |piece a b (fun ω => ZZ a b ω ^ n) (bond (pt (4 * u + t) v w))| ≤ Real.exp Slack.δ * near (4 * u + t) v w
    have he : (4 * u + t) % 4 < 3 := by rw [mem_range] at h; /-> h : t < 3 -/ omega
    generalize 4 * u + t = u at *; subst ha hb
    --> a✝ : u✝ ∈ range (2 * q + 1);  h : t✝ ∈ range 3;  he : u % 4 < 3
    --> s : Same (pt p q q) (pt x y z) p q q x y z
    --> f : Owns (zRow (wPair p q q x y z)) (ZZ (pt p q q) (pt x y z))
    --> t : ∀ (e : Bond), len (e.1 - (pt p q q).1) ≤ len (e.1 - (pt x y z).1) + wLen p q q x y z
    --> ⊢ |piece (pt p q q) (pt x y z) (fun ω => ZZ (pt p q q) (pt x y z) ω ^ n) (bond (pt u v w))| ≤ Real.exp Slack.δ * near u v w
    have A {p q r} := Half.of (@Same.pt p q r u v w).member he
    --> A : ∀ {p q r : ℕ}, Half (pt p q r) (pt u v w) (wPair p q r u v w)
    have B {p q r} := Half.far (a := pt p q r) (e := pt u v w) he (band_le _).1 ((band_le _).2.1.trans Same.pt.len.le)
    --> B : ∀ {p q r : ℕ}, Half (pt p q r) (pt u v w) (wFar ((pt p q r).2 % 4 / 3) (wBand (wLen p q r u v w)))
    simp only [near, mid, far, if_true, one_ne_zero, if_false]; split_ifs with _ h h <;> (try rw [zEvery, if_pos h.2.2.2, ← h.1]) <;>
      apply piece_le (e := pt u v w) he hn f A <;> first | exact ⟨A, A⟩ | exact ⟨B, B⟩
  --> ⊢ ∑ x ∈ range wB, ∑ i ∈ {x ∈ S | ¬len (x.1 - a.1) ≤ q} with wBand (len (i.1 - a.1)) = x, … ≤ Real.exp Slack.δ * …
  · rw [mul_sum]; gcongr 1 with j h; rw [mem_range] at h
    --> j : ℕ;  h : j < wB
    --> ⊢ ∑ i ∈ {x ∈ S | ¬len (x.1 - a.1) ≤ q} with wBand (len (i.1 - a.1)) = j, … ≤ Real.exp Slack.δ * …
    generalize E : @filter _ _ (_) _ = U
    --> U : Finset Bond;  E : {i ∈ {x ∈ S | ¬len (x.1 - a.1) ≤ q} | wBand (len (i.1 - a.1)) = j} = U
    --> ⊢ ∑ i ∈ U, … ≤ …
    have H (e) (h : e ∈ U) : q < len (e.1 - a.1) ∧ wRad j ≤ len (e.1 - a.1) ∧ len (e.1 - a.1) < wRad (j + 1) := by
      simp only [← E, mem_filter] at h; have := h.2 ▸ band_le _; have := rad_top (k := j + 1) ‹_›; /-> h : (e ∈ S ∧ ¬len (e.1 - a.1) ≤ q) ∧ wBand (len (e.1 - a.1)) = j;  this✝ : j < wB + 1 ∧ wRad j ≤ len (e.1 - a.1) ∧ min (len (e.1 - a.1)) wTop < wRad (j + 1);  this : wRad (j + 1) ≤ wTop -/ omega
    split; /-> h✝ : wRad (j + 1) ≤ q + 1  ⊢ ∑ i ∈ U, |piece a b (fun ω => ZZ a b ω ^ n) i| ≤ Real.exp Slack.δ * 0 -/ rw [sum_eq_zero fun e h => by have := H e h; omega, mul_zero]
    --> h✝ : ¬wRad (j + 1) ≤ q + 1  ⊢ … ≤ Real.exp Slack.δ * (3 * (cube (j + 1) - cube j) * …)
    have : 0 ≤ wLg (wG 0 (wFar (p % 4 / 3) j)) * ∑ h ∈ range 2, far h j (wBand (wRad j - wLen p q q x y z)) := by simp only [far, zRest, zSplit, zBinom, zVert, wLg]; positivity
    rw [mul_left_comm]; unfold cube; grw [← card_shell a.1 U (P.1.1.2.2 _ (by omega) _ (by simp)).le (H · · |>.2), ← nsmul_eq_mul]; refine sum_le_card_nsmul _ _ _ fun e h => ?_
    --> e : Bond;  h : e ∈ U  ⊢ |piece a b (fun ω => ZZ a b ω ^ n) e| ≤ Real.exp Slack.δ * …
    have he : e.2.1 % 4 < 3 := by omega
    have k := band_le (wRad j - wLen p q q x y z); specialize H e h; specialize t e
    --> t : len (e.1 - a.1) ≤ len (e.1 - b.1) + wLen p q q x y z
    --> H : q < len (e.1 - a.1) ∧ wRad j ≤ len (e.1 - a.1) ∧ len (e.1 - a.1) < wRad (j + 1)
    --> k : wBand (wRad j - wLen p q q x y z) < wB + 1 ∧ wRad (wBand (wRad j - wLen p q q x y z)) ≤ wRad j - wLen p q q x y z ∧ min (wRad j - wLen p q q x y z) wTop < wRad (wBand (wRad j - wLen p q q x y z) + 1)
    have A := And.intro (Half.far (e := (e.1, e.2)) he (by omega) H.2.1) (Half.far (a := b) (e := (e.1, e.2)) he k.1 (by dsimp only; /-> ⊢ wRad (wBand (wRad j - wLen p q q x y z)) ≤ len (e.1 - b.1) -/ omega))
    --> A : Half a (e.1, ↑e.2) (wFar (a.2 % 4 / 3) j) ∧ Half b (e.1, ↑e.2) (wFar (b.2 % 4 / 3) (wBand (wRad j - wLen p q q x y z)))
    simpa [far, sum_range_succ, s.1, s.2, bond, Nat.mod_eq_of_lt e.2.2.step] using piece_le he hn f A.1 A A
  --> ⊢ ∑ i ∈ {x ∈ S | ¬len (x.1 - a.1) ≤ q} with wBand (len (i.1 - a.1)) = wB, … ≤ Real.exp Slack.δ * (wLg (wTail (p % 4 / 3) (x % 4 / 3)) * wLg 33200 ^ n)
  rw [← s.1, ← s.2]; refine piece_tail _ fun e h => ?_
  --> e : Bond;  h : e ∈ {i ∈ {x ∈ S | ¬len (x.1 - a.1) ≤ q} | wBand (len (i.1 - a.1)) = wB}
  --> ⊢ wTop ≤ 3 * len (e.1 - a.1) ∧ wTop ≤ 3 * len (e.1 - b.1)
  have := (mem_filter.1 h).2 ▸ band_le _; have : _ ≤ wRad wB / 3 := N.1.2.2.2.2.2.1.1; have := t e; unfold wTop; /-> this✝¹ : wB < wB + 1 ∧ wRad wB ≤ len (e.1 - a.1) ∧ min (len (e.1 - a.1)) wTop < wRad (wB + 1);  this✝ : 1000000000000 ≤ wRad wB / 3;  this : len (e.1 - a.1) ≤ len (e.1 - b.1) + wLen p q q x y z  ⊢ wRad wB ≤ 3 * len (e.1 - a.1) ∧ wRad wB ≤ 3 * len (e.1 - b.1) -/ omega
end

theorem proved (hc : c < zC) (ho : k < 18) (h : zSelf c k ≠ 0) : ∃ a b n, Lp (zRep c 0) (zRep c 1) = LpLe Pr (ZZ a b) ∧ zP k = 2 * (n + 1) ∧ n < 3 ∧
    ∀ Λ : Slack, ∫ ω, ZZ a b ω ^ zP k ∂Pr ≤ .exp (Λ.δ - 0.001) * wLg (zOwn c k) ^ zP k := by
  obtain ⟨-, c0, -, r⟩ := (ite_ne_right_iff.1 h).1; have t := T.1.2.1 c hc k ho
  --> c0 : c ≠ 0;  r : zRep c 2 = 3;  t : zProved c k ≤ wLg (zOwn c k) ^ zP k
  simp only [zProved, if_neg h] at t; split at t; swap; /-> t : wLg (zOwn c k) ^ zP k + 1 ≤ wLg (zOwn c k) ^ zP k -/ linarith
  --> t : Real.exp 1e-3 * zMoment (zP k - 1) (4 * zSelf c k + zRep c 0 % 4) (zSelf c k) (zSelf c k) (zRep c 1 % 4194304 + 4 * zSelf c k - 2097152) (zCo (zRep c 1) 1 + zSelf c k - 524288) (zCo (zRep c 1) 2 + zSelf c k - 524288) ≤ wLg (zOwn c k) ^ zP k
  obtain ⟨s, l, p⟩ := ‹_ ∧ _›; simp only [zSort] at s; split at s; omega
  --> l : wLen (4 * zSelf c k + zRep c 0 % 4) (zSelf c k) (zSelf c k) (zRep c 1 % 4194304 + 4 * zSelf c k - 2097152) (zCo (zRep c 1) 1 + zSelf c k - 524288) (zCo (zRep c 1) 2 + zSelf c k - 524288) < 99
  --> p : (zP k - 1) % 2 = 1 ∧ zP k - 1 < 6
  --> h✝ : ¬zKind (zRel (4 * zSelf c k + zRep c 0 % 4) (zSelf c k) (zSelf c k) (4 * zSelf c k + zRep c 0 % 4) (zSelf c k) (zSelf c k)) (zRel (4 * zSelf c k + zRep c 0 % 4) (zSelf c k) (zSelf c k) (zRep c 1 % 4194304 + 4 * zSelf c k - 2097152) (zCo (zRep c 1) 1 + zSelf c k - 524288) (zCo (zRep c 1) 2 + zSelf c k - 524288)) = 0
  --> s : zKind (zRel (4 * zSelf c k + zRep c 0 % 4) (zSelf c k) (zSelf c k) (4 * zSelf c k + zRep c 0 % 4) (zSelf c k) (zSelf c k)) (zRel (4 * zSelf c k + zRep c 0 % 4) (zSelf c k) (zSelf c k) (zRep c 1 % 4194304 + 4 * zSelf c k - 2097152) (zCo (zRep c 1) 1 + zSelf c k - 524288) (zCo (zRep c 1) 2 + zSelf c k - 524288)) = c
  refine ⟨_, _, (zP k - 1) / 2, ((Same.pt.lp (Apr.len_pt.trans_lt (l.trans (by simp)))).trans (lp_rep small_rel small_rel s c0 r)).symm, by omega, by omega, fun Λ => ?_⟩
  --> Λ : Slack
  --> ⊢ ∫ (ω : Ω), ZZ (pt (4 * zSelf c k + zRep c 0 % 4) (zSelf c k) (zSelf c k)) (pt (zRep c 1 % 4194304 + 4 * zSelf c k - 2097152) (zCo (zRep c 1) 1 + zSelf c k - 524288) (zCo (zRep c 1) 2 + zSelf c k - 524288)) ω ^ zP k ∂Pr ≤ …
  have := moment rfl rfl (by omega) p.2 l; simp only [← pow_succ', show zP k - 1 + 1 = zP k by omega] at this
  grw [this, ← t, Real.exp_sub]; apply le_of_eq; /-> ⊢ Real.exp Slack.δ * zMoment (zP k - 1) (4 * zSelf c k + zRep c 0 % 4) (zSelf c k) (zSelf c k) … … … = Real.exp Slack.δ / Real.exp 1e-3 * (Real.exp 1e-3 * zMoment (zP k - 1) (4 * zSelf c k + zRep c 0 % 4) (zSelf c k) (zSelf c k) (zRep c 1 % 4194304 + 4 * zSelf c k - 2097152) (zCo (zRep c 1) 1 + zSelf c k - 524288) (zCo (zRep c 1) 2 + zSelf c k - 524288)) -/ field
theorem claims (n : ℕ) : Claims (n / 1000) := fun c hc o ho h => by
  --> ⊢ Apr.Lp (zRep c 0) (zRep c 1) (↑(zP o))⁻¹ (Real.exp (↑n / 1000 * (↑(zP o))⁻¹) * wLg (zOwn c o))
  obtain ⟨a, b, k, e, p, l, m⟩ := proved hc ho h; rw [e]; have : 0 < zP o := by omega
  --> a b : Pt;  k : ℕ;  e : Apr.Lp (zRep c 0) (zRep c 1) = LpLe Pr (ZZ a b);  p : zP o = 2 * (k + 1)
  --> l : k < 3
  --> m : ∀ (Λ : Slack), ∫ (ω : Ω), ZZ a b ω ^ zP o ∂Pr ≤ Real.exp (Slack.δ - 1e-3) * wLg (zOwn c o) ^ zP o
  --> ⊢ LpLe Pr (ZZ a b) (↑(zP o))⁻¹ (Real.exp (↑n / 1000 * (↑(zP o))⁻¹) * wLg (zOwn c o))
  by_cases h : n < 6000000
  --> h : n < 6000000
  · refine .of_pow (by bm) this (by unfold wLg; positivity) ?_
    --> ⊢ ∫ (a_1 : Ω), |ZZ a b a_1| ^ zP o ∂Pr ≤ (Real.exp (↑n / 1000 * (↑(zP o))⁻¹) * wLg (zOwn c o)) ^ zP o
    simp only [(p ▸ even_two_mul _).pow_abs]; grw [m ⟨_, by positivity, claims (n + 1)⟩, mul_pow, ← Real.exp_nat_mul]; apply le_of_eq; congr 2; simp [Slack.δ]; /-> ⊢ (↑n + 1) / 1000 - 1e-3 = ↑(zP o) * (↑n / 1000 * (↑(zP o))⁻¹) -/ field
  --> h : ¬n < 6000000
  refine (lp_sup (N.1.2.2.2.1 _ (sites_lt a b)).2.1).le ?_
  --> ⊢ wLg 33200 ≤ Real.exp (↑n / 1000 * (↑(zP o))⁻¹) * wLg (zOwn c o)
  rw [wLg, wLg, ← Real.exp_add]; grw [← not_lt.1 h, show zP o ≤ 6 by omega, ← (zOwn c o).zero_le]; gcongr; push_cast; /-> ⊢ Real.log 2 * ((33200 - 32768) / 64) ≤ 6000000 / 1000 * 6⁻¹ + Real.log 2 * ((0 - 32768) / 64) -/ linarith [Real.log_two_lt_d9]
termination_by 6000000 - n
instance slack : Slack := ⟨0, le_rfl, by simpa using claims 0⟩
theorem _root_.Mag.Apr.lx_iff {w s} : Lx F w s ↔ LpLe Pr F w s := ⟨fun h => by simpa [Slack.δ] using h.1, .of⟩

instance norms : Norms where
  bare p q r x y z l := by
    --> ⊢ Wt (wBare p q r x y z) ((vec (pt p q r)).fn (bond (pt x y z)))
    unfold wBare; split <;> rename_i h; swap; /-> h : ¬wLen p q r x y z < 24  ⊢ Wt (wSlow p q r x y z) ((vec (pt p q r)).fn (bond (pt x y z))) -/ exact Same.pt.bare l
    --> h : wLen p q r x y z < 24
    --> ⊢ Wt (wFast (p % 4) (z + 23 - r) (y + 23 - q) (x + 92 + p % 4 - p)) ((vec (pt p q r)).fn (bond (pt x y z)))
    have s := (Same.pt.base (Nat.le_of_lt_succ (len_pt ▸ h))).1; rw [wFast, if_pos (s.2 ▸ l)]; /-> s : Same (pt p q r) (pt x y z) (4 * 23 + p % 4) 23 23 (x + 4 * 23 + p % 4 - p) (y + 23 - q) (z + 23 - r)  ⊢ Wt (wSlow (92 + p % 4) 23 23 (x + 92 + p % 4 - p) (y + 23 - q) (z + 23 - r)) … -/ exact s.bare (s.2 ▸ l)
  pair_lt a b := (member a b).lt
  far_lt := far_lt
  self e := pair_self
  fld a e h k l := by grw [(member a e).abs h]; /-> ⊢ zAbs (a.pair e) + wLg (wQ k (a.pair e)) ≤ wLg (wG k (a.pair e)) -/ exact (N.1.2.2.2.2.2.2.2.1.1 _ (member a e).1.1).1 k l
  far a e h j u v := ((member a e).far h u (v.trans Same.pt.len.le)).2
  sup a b e h k l n := by simpa [n, Nat.sub_eq_zero_iff_le] using sum_eq_zero_iff.1 (three a b e h) k (mem_range.2 l)
  prof a b k u v := lx_iff.1 ((member a b).owns.prof (member a b).lt k u v)
  prof_far a e h j u v k x y := lx_iff.1 (((member a e).far h u (v.trans Same.pt.len.le)).1.prof (far_lt _ (by omega) j u) k x y)
  holder L S k m := by simpa only [Lanes, lx_iff, Prof] using holder L S k m
  gam a n l := by
    --> ⊢ LpLe Pr (ZZ a a) (3 / 4 / ↑n) (wLg (wGam n))
    have s : Same a a (a.2 % 4) 0 0 (a.2 % 4) 0 0 := ⟨by simp, by simp, by simp [eq_comm]⟩
    refine lx_iff.1 <| ((s.member.owns.least (3780 / n) 288).mono_w (by grw [Nat.cast_div_le]; apply le_of_eq; push_cast; ring)).le (lg_mono ?_)
    --> ⊢ zLeast (zRow (wPair (a.2 % 4) 0 0 (a.2 % 4) 0 0)) (3780 / n) 288 ≤ wGam n
    convert (N.1.2.2.2.2.2.2.1.2.2.2.1 (a.2 % 4) (by omega)).2 n l using 2; simp [wPair, wLen, lDist, lLen, add_assoc]; /-> ⊢ 3780 / n = if n = 0 then 0 else 3780 / n -/ split <;> simp [*]
  tail := tail
end Self
end Mag
end
end

section -- Apr.Stops
/-! Stopped monomials. -/
noncomputable section
namespace Mag.Apr
open Numerics Finset MeasureTheory Chance
open _root_.Mag.Walk hiding vec bond Good

theorem mono_prod (P a b ω) : mono P a b ω = ∏ j ∈ range (wCount a), ZZ (P (wNib a j)) (P (wNib b j)) ω := by
  fun_induction mono <;> rw [wCount]; /-> ⊢ 1 = ∏ j ∈ range (if 0 = 0 then 0 else wCount (0 / 16) + 1), ZZ (P (wNib 0 j)) (P (wNib b✝ j)) ω -/ simp
  --> h✝ : ¬a✝ = 0
  --> ih1✝ : mono P (a✝ / 16) (b✝ / 16) ω = ∏ j ∈ range (wCount (a✝ / 16)), ZZ (P (wNib (a✝ / 16) j)) (P (wNib (b✝ / 16) j)) ω
  --> ⊢ ZZ (P (a✝ % 16)) (P (b✝ % 16)) ω * mono P (a✝ / 16) (b✝ / 16) ω = ∏ j ∈ range (if a✝ = 0 then 0 else wCount (a✝ / 16) + 1), ZZ (P (wNib a✝ j)) (P (wNib b✝ j)) ω
  simp [*, prod_range_succ', mul_comm, wNib.eq_1 _ 0, wNib.eq_1 _ (_ + 1)]
theorem le_part [Fact Walk.Base.Facts] (u) (w : ℕ) : wLg u * w / 1290240 ≤ zPart u w := by
  have : 256 * zPart u w ≥ wLin u * ((5039 + w) / 5040) ∧ w ≤ 5040 * ((5039 + w) / 5040) := by unfold zPart; /-> ⊢ 256 * (wLin u * ((5039 + w) / 5040) / 256 + 1) ≥ wLin u * ((5039 + w) / 5040) ∧ w ≤ 5040 * ((5039 + w) / 5040) -/ omega
  generalize (5039 + w) / 5040 = k at this; rify at this; grw [le_lin, this.2]; /-> k : ℕ;  this : ↑(wLin u) * ↑k ≤ 256 * ↑(zPart u w) ∧ ↑w ≤ 5040 * ↑k  ⊢ ↑(wLin u) * (5040 * ↑k) / 1290240 ≤ ↑(zPart u w) -/ linarith

variable [Law]
theorem hoelder {U : ℕ → Ω → ℝ} {W S : ℕ → ℕ} {s : Finset ℕ} {D m : ℕ} {t : ℝ} (h : ∀ j, (Dens.of Pr).Mem (U j)) (k : ∀ j, S j ≤ W j)
    (hD : 0 < D) (hW : ∑ j ∈ s, W j ≤ D) (hm : m = ∑ j ∈ s, S j) (ht : 0 < t) :
    ∫ ω, ∏ j ∈ s, U j ω ^ (W j / D : ℝ) ∂Pr ≤ ((D - m : ℕ) + m * t * ∫ ω, ∏ j ∈ s, U j ω ^ (S j / m : ℝ) ∂Pr) / D / t ^ (m / D : ℝ) := by
  choose U0 B U1 using h
  --> U0 : ∀ (j : ℕ) (a : Ω), 0 ≤ U j a;  B : ∀ (j : ℕ), BM (U j);  U1 : ∀ (j : ℕ), ∫ (a : Ω), U j a ∂Pr ≤ 1
  have G0 (ω) := prod_nonneg (s := s) fun j _ => Real.rpow_nonneg (U0 j ω) (S j / m)
  --> G0 : ∀ (ω : Ω), 0 ≤ ∏ i ∈ s, U i ω ^ (↑(S i) / ↑m)
  have A (ω) := Real.geom_mean_le_arith_mean_weighted s.insertNone.insertNone (fun i => (i.elim (D - ∑ j ∈ s, W j) (·.elim m (W - S)) : ℕ) / D)
    (·.elim 1 (·.elim (t * ∏ j ∈ s, U j ω ^ (S j / m : ℝ)) (U · ω))) (by intros; positivity) (by simp [← sum_div, hW, k, hm, hD.ne'])
    (by rintro (_ | _ | j) <;> simp [U0, G0, ht])
  --> A : ∀ (ω : Ω), ∏ i ∈ insertNone (insertNone s), (i.elim 1 fun x => x.elim (t * ∏ j ∈ s, U j ω ^ (↑(S j) / ↑m)) fun x => U x ω) ^ (↑(i.elim (D - ∑ j ∈ s, W j) fun x => x.elim m (W - S)) / ↑D) ≤ ∑ i ∈ insertNone (insertNone s), ↑(i.elim (D - ∑ j ∈ s, W j) fun x => x.elim m (W - S)) / ↑D * i.elim 1 fun x => x.elim (t * ∏ j ∈ s, U j ω ^ (↑(S j) / ↑m)) fun x => U x ω
  simp only [prod_insertNone, sum_insertNone, Option.elim, Real.one_rpow, one_mul] at A
  --> A : ∀ (ω : Ω), … ^ (↑m / ↑D) * ∏ x ∈ s, U x ω ^ (↑((W - S) x) / ↑D) ≤ ↑(D - ∑ j ∈ s, W j) / ↑D * 1 + (↑m / ↑D * … + ∑ x ∈ s, ↑((W - S) x) / ↑D * U x ω)
  rw [le_div_iff₀ (by positivity), ← integral_mul_const]; refine (integral_mono (by bm) (by bm) fun ω => le_of_eq_of_le ?_ (A ω)).trans ?_
  --> ω : Ω
  --> ⊢ (∏ j ∈ s, U j ω ^ (↑(W j) / ↑D)) * t ^ (↑m / ↑D) = (t * ∏ j ∈ s, U j ω ^ (↑(S j) / ↑m)) ^ (↑m / ↑D) * ∏ x ∈ s, U x ω ^ (↑((W - S) x) / ↑D)
  · rw [Real.mul_rpow ht.le (G0 ω), ← Real.finset_prod_rpow _ _ fun j _ => by positivity [U0 j ω], mul_assoc, ← prod_mul_distrib, mul_comm]; congr! 2 with j h
    --> j : ℕ;  h : j ∈ s
    --> ⊢ U j ω ^ (↑(W j) / ↑D) = (U j ω ^ (↑(S j) / ↑m)) ^ (↑m / ↑D) * U j ω ^ (↑((W - S) j) / ↑D)
    rw [← Real.rpow_mul (U0 ..), ← Real.rpow_add_of_nonneg (U0 ..) (by positivity) (by positivity), mul_div,
      div_mul_cancel_of_imp fun e => by rw [Nat.cast_eq_zero] at e ⊢; exact sum_eq_zero_iff.1 (hm ▸ e) j h]; /-> ⊢ U j ω ^ (↑(W j) / ↑D) = U j ω ^ (↑(S j) / ↑D + ↑((W - S) j) / ↑D) -/ simp [k, ← add_div]
  --> ⊢ ∫ (x : Ω), ↑(D - ∑ j ∈ s, W j) / ↑D * 1 + (↑m / ↑D * (t * ∏ j ∈ s, U j x ^ (↑(S j) / ↑m)) + ∑ x_1 ∈ s, ↑((W - S) x_1) / ↑D * U x_1 x) ∂Pr ≤ …
  lin_int; grw [U1]; simp [← sum_div, hW, k, hm, (sum_le_sum fun j _ => k j).trans hW]; apply le_of_eq; /-> ⊢ (↑D - ∑ x ∈ s, ↑(W x)) / ↑D + ((∑ x ∈ s, ↑(S x)) / ↑D * (t * ∫ (a : Ω), ∏ x ∈ s, U x a ^ (↑(S x) / ∑ x ∈ s, ↑(S x)) ∂Pr) + (∑ x ∈ s, ↑(W x) - ∑ x ∈ s, ↑(S x)) / ↑D) = (↑D - ∑ x ∈ s, ↑(S x) + (∑ x ∈ s, ↑(S x)) * t * ∫ (a : Ω), ∏ x ∈ s, U x a ^ (↑(S x) / ∑ x ∈ s, ↑(S x)) ∂Pr) / ↑D -/ ring

variable [Lat.Kernel] [Exact] [S : Spec] [Dec.Spec] [Rule.Spec] [Fact Apr.Boot.Facts] [Fact Walk.Base.Facts] [Fact Walk.Ker.Facts] [Fact Walk.Pair.Facts] [M : Fact Apr.Num.Facts] [N : Fact Apr.Norm.Facts]
theorem line_spec {p q r a b c x y z w o} (e : w = zLine p q r a b c x y z) (ho : o < 18) :
    let U ω := |ZZ (pt a b c) (pt x y z) ω| ^ zP o / wLg (zLoad w o)
    (Dens.of Pr).Mem U ∧ (zMass (w / 4294967296) o ≠ 0 → o < 16 ∧ Has (zRel p q r a b c) (zRel p q r x y z) o ∧
      ∀ ω, size (zRel p q r a b c) (zRel p q r x y z) o ω = U (ω ∘ (shift (131072 - (pt p q r).1)).bond)) := by
  intro U; have P : Member (wPair a b c x y z) .. := Same.pt.member
  --> U : Ω → ℝ
  --> ⊢ (Dens.of Pr).Mem U ∧ (zMass (w / 4294967296) o ≠ 0 → o < 16 ∧ Has (zRel p q r a b c) (zRel p q r x y z) o ∧ ∀ (ω : Ω), size (zRel p q r a b c) (zRel p q r x y z) o ω = U (ω ∘ ⇑(shift (131072 - (pt p q r).1)).bond))
  unfold zLine at e; extract_lets k t at e
  --> k t : ℕ;  e : w = 65536 * (65536 * k + t) + zOwn t 16 % 65536
  obtain ⟨e1, e2⟩ : w / 4294967296 = k ∧ w / 65536 % 65536 = t := by
    have := P.lt; have := N.1.1.2.2.2.1; have : t = _ := zRow.eq_1 _; /-> this✝¹ : wPair a b c x y z < 512;  this✝ : zC < 60000;  this : t = zC + 6 + wPair a b c x y z -/ omega
  refine (and_iff_right_of_imp ?_).2 ?_ <;> intro h
  --> h : zMass (w / 4294967296) o ≠ 0 → o < 16 ∧ Has (zRel p q r a b c) (zRel p q r x y z) o ∧ ∀ (ω : Ω), size (zRel p q r a b c) (zRel p q r x y z) o ω = U (ω ∘ ⇑(shift (131072 - (pt p q r).1)).bond)
  --> ⊢ (Dens.of Pr).Mem U
  · refine ⟨fun _ => div_nonneg (by positivity) lg_nonneg, by unfold U ZZ; bm, ?_⟩; by_cases m : zMass (w / 4294967296) o ≠ 0; /-> m : zMass (w / 4294967296) o ≠ 0  ⊢ ∫ (a : Ω), U a ∂Pr ≤ 1 -/ simpa only [(h m).2.2, integral_iso] using S.mass (h m).2.1
    --> m : ¬zMass (w / 4294967296) o ≠ 0  ⊢ ∫ (a : Ω), U a ∂Pr ≤ 1
    simp only [U, zLoad, if_neg m, e2]; grw [integral_div, div_le_one (lg_pos _), ← lg_pow]
    --> ⊢ ∫ (a_1 : Ω), |ZZ (pt a b c) (pt x y z) a_1| ^ zP o ∂Pr ≤ wLg (zOwn t o) ^ zP o
    refine (NormLe.pow (.abs ?_) _).integral_le mul_inv_le_one
    --> ⊢ NormLe (Dens.of Pr) (ZZ (pt a b c) (pt x y z)) (↑(zP o))⁻¹ (wLg (zOwn t o))
    exact lx_iff.1 (P.owns o ho)
  --> h : zMass (w / 4294967296) o ≠ 0
  --> ⊢ o < 16 ∧ Has (zRel p q r a b c) (zRel p q r x y z) o ∧ ∀ (ω : Ω), size (zRel p q r a b c) (zRel p q r x y z) o ω = U (ω ∘ ⇑(shift (131072 - (pt p q r).1)).bond)
  have m := h; obtain ⟨k0, -, o1⟩ := (ite_ne_right_iff.1 m).1
  --> m : zMass (w / 4294967296) o ≠ 0;  k0 : 0 < w / 4294967296;  o1 : o < zO
  have l := (ite_ne_right_iff.1 (e1 ▸ k0).ne').1; have e := e1.trans (if_pos l)
  --> l : wLen p q r a b c < 131072 ∧ wLen p q r x y z < 131072
  --> e : w / 4294967296 = zKind (zRel p q r a b c) (zRel p q r x y z)
  refine ⟨o1.trans_le M.1.2.1, ⟨fun c _ => ⟨small_rel c, small_rel c⟩, e ▸ m⟩, fun ω => ?_⟩
  --> ω : Ω
  simp only [U, zLoad, if_pos m]; rw [ZZ, ← pull_rel l.1, ← pull_rel l.2, env_comp, Iso.Z_pull, e, ← zLg_eq]; /-> ⊢ … = |Z (env ω) (vec (zRel p q r a b c)) (vec (zRel p q r x y z))| ^ zP o / zLg (zMass (zKind (zRel p q r a b c) (zRel p q r x y z)) o) -/ rfl

seal Finset.range Finset.sum Finset.prod zLine zRel zOpt zLoad zPlay zPart wLin
theorem stops : Stops wStop := fun X c u a b => by
  --> ⊢ Walk.Good 0 c (fun d => res (X.app (wStop d c u a b))) (wLg u * ∫ (ω : Ω), |mono X.pos a b ω| ∂Pr)
  unfold Slots.app wStop; extract_lets n gp ends far spread mid p q r word line mode opt used more best l free o cut fac idx share tot sam down R key arg
  --> n : ℕ;  gp : ℕ → ℕ → ℕ;  ends : ℕ;  far spread : ℕ → ℕ;  mid p q r : ℕ;  word : ℕ → ℕ → ℕ
  --> line : ℕ → ℕ;  mode : ℕ;  opt : ℕ → ℕ → ℕ;  used : ℕ → ℕ;  more : ℕ → ℕ → ℕ;  best l free o cut : ℕ
  --> fac idx share : ℕ → ℕ;  tot sam down R : ℕ;  key arg : ℕ → ℕ  ⊢ (long)
  clear_value fac down mode mid; clear cut o free l best more used opt spread far ends gp
  simp only [res_add, mono_prod, abs_prod]; split; swap
  --> h✝ : ¬(0 < n ∧ tot ≤ 1290240 ∧ ∑ i ∈ range n, lDist (∑ j ∈ range 16, if idx j = i then fac j / 288 * zP (fac j % 18) else 0) 1290240 = 0)
  --> ⊢ Walk.Good 0 c (fun d => ↑(wLin (u + 432 * n))) (wLg u * ∫ (ω : Ω), ∏ x ∈ range (wCount a), |ZZ (X.pos (wNib a x)) (X.pos (wNib b x)) ω| ∂Pr)
  · refine .const ?_ (by simp)
    --> ⊢ wLg u * … ≤ ↑(wLin (u + 432 * n))
    grw [← le_lin, lg_shift, integral_mono_of_nonneg (.of_forall fun _ => by positivity) (integrable_const _) <| .of_forall fun ω => prod_le_prod (by simp) fun j _ =>
      (abs_le_sup (X.pos (wNib a j)) (X.pos (wNib b j)) ω).trans (N.1.2.2.2.1 _ (sites_lt ..)).2.1]
    --> ⊢ wLg u * ∫ (a_1 : Ω), ∏ i ∈ range (wCount a), wLg 33200 ∂Pr ≤ wLg u * wLg (32768 + 432 * n)
    exacts [mul_le_mul_of_nonneg_left (by simpa using (lg_pow 33200 n).trans (lg_mono (by omega))) lg_nonneg, lg_nonneg]
  --> h✝ : 0 < n ∧ tot ≤ 1290240 ∧ ∑ i ∈ range n, lDist (∑ j ∈ range 16, if idx j = i then fac j / 288 * zP (fac j % 18) else 0) 1290240 = 0
  --> ⊢ (long)
  rename_i h; obtain ⟨n0, T, E⟩ := h
  --> n0 : 0 < n;  T : tot ≤ 1290240
  --> E : ∑ i ∈ range n, lDist (∑ j ∈ range 16, if idx j = i then fac j / 288 * zP (fac j % 18) else 0) 1290240 = 0
  --> ⊢ (long)
  have I (j) : idx j < n := by simp only [idx]; /-> ⊢ min (fac j / 18 % 16) (n - 1) < n -/ omega
  have L (j) := line_spec (o := fac j % 18) (w := line (idx j)) (if_pos (I j)) (by omega)
  let U j ω := |ZZ (X.pos (wNib a (idx j))) (X.pos (wNib b (idx j))) ω| ^ zP (fac j % 18) / wLg (zLoad (line (idx j)) (fac j % 18))
  have H := hoelder (U := U) (S := share) (m := sam) (fun j => (L j).1) (fun j => by simp only [share, zShare]; split <;> omega) (by decide) T rfl (lg_pos (32768 + down))
  --> H : ∫ (ω : Ω), ∏ j ∈ range 16, U j ω ^ (↑(fac j / 288) / ↑1290240) ∂Pr ≤ (↑(1290240 - sam) + ↑sam * wLg (32768 + down) * ∫ (ω : Ω), ∏ j ∈ range 16, U j ω ^ (↑(share j) / ↑sam) ∂Pr) / ↑1290240 / wLg (32768 + down) ^ (↑sam / ↑1290240)
  --> ⊢ (long)
  have J (h : sam ≠ 0) : Maj (acc arg) (∫ ω, ∏ j ∈ range 16, U j ω ^ (share j / sam : ℝ) ∂Pr) := by
    have A (j) : arg (3 * j) = key (wNib a (idx j)) ∧ arg (3 * j + 1) = key (wNib b (idx j)) ∧ arg (3 * j + 2) / 16 = share j ∧ arg (3 * j + 2) % 16 = fac j % 18 % 16 := by
      simp [arg, Nat.mul_add_div]
    have L (j) (h : share j ≠ 0) := (L j).2 (ite_ne_left_iff.1 h).1
    have := S.acc arg sam (by simp only [A]; rfl) (by omega) fun j _ h => by
      --> j : ℕ;  x✝ : j < 16;  h : arg (3 * j + 2) / 16 ≠ 0
      --> ⊢ Has (arg (3 * j)) (arg (3 * j + 1)) (arg (3 * j + 2) % 16)
      simp only [A] at h ⊢; rw [Nat.mod_eq_of_lt (L j h).1]; /-> h : share j ≠ 0  ⊢ Has (key (wNib a (idx j))) (key (wNib b (idx j))) (fac j % 18) -/ exact (L j h).2.1
    --> this : Maj (acc arg) (∫ (ω : Ω), ∏ j ∈ range 16, size (arg (3 * j)) (arg (3 * j + 1)) (arg (3 * j + 2) % 16) ω ^ (↑(arg (3 * j + 2) / 16) / ↑sam) ∂Pr)
    rw [← integral_iso (shift (131072 - (pt p q r).1))]; simp only [A] at this; convert this using 4 with ω j
    --> this : Maj (acc arg) (∫ (ω : Ω), ∏ x ∈ range 16, size (key (wNib a (idx x))) (key (wNib b (idx x))) (fac x % 18 % 16) ω ^ (↑(share x) / ↑sam) ∂Pr)
    --> ω : Ω;  j : ℕ;  a✝ : j ∈ range 16
    --> ⊢ U j (ω ∘ ⇑(shift (131072 - (pt p q r).1)).bond) ^ (↑(share j) / ↑sam) = size (key (wNib a (idx j))) (key (wNib b (idx j))) (fac j % 18 % 16) ω ^ (↑(share j) / ↑sam)
    by_cases h : share j = 0; /-> h : share j = 0 -/ simp [h]
    --> h : ¬share j = 0
    rw [Nat.mod_eq_of_lt (L j h).1]; /-> ⊢ … = size (key (wNib a (idx j))) (key (wNib b (idx j))) (fac j % 18) ω ^ (↑(share j) / ↑sam) -/ exact congrArg (· ^ _) ((L j h).2.2 ω).symm
  have B (ω) : wLg u * ∏ j ∈ range n, |ZZ (X.pos (wNib a j)) (X.pos (wNib b j)) ω| ≤
      wLg R * wLg (32768 + down) ^ (sam / 1290240 : ℝ) * ∏ j ∈ range 16, U j ω ^ ((fac j / 288 : ℕ) / 1290240 : ℝ) := by
    simp only [U, Real.div_rpow (pow_nonneg (abs_nonneg _) _) lg_nonneg, prod_div_distrib, ← Real.rpow_natCast_mul (abs_nonneg _)]
    --> ⊢ … ≤ … * ((∏ x ∈ range 16, |ZZ (X.pos (wNib a (idx x))) (X.pos (wNib b (idx x))) ω| ^ (↑(zP (fac x % 18)) * (↑(fac x / 288) / 1290240))) / ∏ x ∈ range 16, wLg (zLoad (line (idx x)) (fac x % 18)) ^ (↑(fac x / 288) / 1290240))
    rw [mul_div, mul_div_right_comm]; refine mul_le_mul_of_nonneg ?_ (le_of_eq ?_) lg_nonneg (by positivity)
    --> ⊢ wLg u ≤ … / …
    · simp only [wLg, ← Real.exp_mul, ← Real.exp_sum, ← Real.exp_add, ← Real.exp_sub, mul_assoc, ← mul_sum, ← mul_add, ← mul_sub]; gcongr 2
      --> ⊢ (↑u - 32768) / 64 ≤ (↑R - 32768) / 64 + (↑(32768 + down) - 32768) / 64 * (↑sam / 1290240) - ∑ i ∈ range 16, (↑(zLoad (line (idx i)) (fac i % 18)) - 32768) / 64 * (↑(fac i / 288) / 1290240)
      have : 1290240 * u + ∑ j ∈ range 16, fac j / 288 * zLoad (line (idx j)) (fac j % 18) ≤ 1290240 * R + sam * down + 32768 * ∑ j ∈ range 16, fac j / 288 := by omega
      rw [← Nat.cast_le (α := ℝ)] at this; push_cast at this ⊢
      --> this : 1290240 * ↑u + ∑ x ∈ range 16, ↑(fac x / 288) * ↑(zLoad (line (idx x)) (fac x % 18)) ≤ 1290240 * ↑R + ↑sam * ↑down + 32768 * ∑ x ∈ range 16, ↑(fac x / 288)
      --> ⊢ (↑u - 32768) / 64 ≤ (↑R - 32768) / 64 + (32768 + ↑down - 32768) / 64 * (↑sam / 1290240) - …
      simp only [div_mul_div_comm, ← sum_div, mul_comm (_ - (32768 : ℝ)), mul_sub, sum_sub_distrib, ← sum_mul]; /-> ⊢ (↑u - 32768) / 64 ≤ (↑R - 32768) / 64 + (↑sam * (32768 + ↑down) - ↑sam * 32768) / (64 * 1290240) - (∑ x ∈ range 16, ↑(fac x / 288) * ↑(zLoad (line (idx x)) (fac x % 18)) - (∑ i ∈ range 16, ↑(fac i / 288)) * 32768) / (64 * 1290240) -/ linarith only [this]
    --> ⊢ … = ∏ x ∈ range 16, …
    rw [← prod_fiberwise_of_maps_to (s := range 16) fun j _ => mem_range.2 (I j)]; refine prod_congr rfl fun i h => ?_
    --> i : ℕ;  h : i ∈ range n
    --> ⊢ |ZZ (X.pos (wNib a i)) (X.pos (wNib b i)) ω| = ∏ i ∈ range 16 with idx i = i, |ZZ (X.pos (wNib a (idx i))) (X.pos (wNib b (idx i))) ω| ^ (↑(zP (fac i % 18)) * (↑(fac i / 288) / 1290240))
    have : ∑ j ∈ range 16 with idx j = i, fac j / 288 * zP (fac j % 18) = 1290240 := by have := sum_eq_zero_iff.1 E i h; rw [sum_filter]; unfold lDist at this; /-> this : max (∑ j ∈ range 16, if idx j = i then fac j / 288 * zP (fac j % 18) else 0) 1290240 - min (∑ j ∈ range 16, if idx j = i then fac j / 288 * zP (fac j % 18) else 0) 1290240 = 0  ⊢ (∑ a ∈ range 16, if idx a = i then fac a / 288 * zP (fac a % 18) else 0) = 1290240 -/ omega
    rw [prod_congr rfl fun j h => by rw [(mem_filter.1 h).2], ← Real.rpow_sum_of_nonneg (abs_nonneg _) (by intros; /-> a✝ : x✝ ∈ {i_1 ∈ range 16 | idx i_1 = i}  ⊢ 0 ≤ ↑(zP (fac x✝ % 18)) * (↑(fac x✝ / 288) / 1290240) -/ positivity)]
    --> ⊢ … = |ZZ (X.pos (wNib a i)) (X.pos (wNib b i)) ω| ^ ∑ x ∈ range 16 with idx x = i, ↑(zP (fac x % 18)) * (↑(fac x / 288) / 1290240)
    simp only [mul_div, ← sum_div, ← Nat.cast_mul, ← Nat.cast_sum, mul_comm (zP _), this]; /-> ⊢ … = … ^ (↑1290240 / 1290240) -/ simp
  generalize ∫ ω, ∏ j ∈ range 16, U j ω ^ (share j / sam : ℝ) ∂Pr = x, hx : (1290240 - sam) = y at H J ⊢
  --> x : ℝ;  y : ℕ;  hx : 1290240 - sam = y;  H : … ≤ (↑y + ↑sam * wLg (32768 + down) * x) / ↑1290240 / …
  --> J : sam ≠ 0 → Maj (acc arg) x  ⊢ (long)
  have P := lg_pos R; have Q := lg_pos (32768 + down)
  --> P : 0 < wLg R;  Q : 0 < wLg (32768 + down)  ⊢ (long)
  refine .mono (x := zPart R y + wLg R * wLg (32768 + down) * sam / 1290240 * max x 0) ?_ ?_; swap
  --> ⊢ wLg u * ∫ (ω : Ω), ∏ x ∈ range (wCount a), |ZZ (X.pos (wNib a x)) (X.pos (wNib b x)) ω| ∂Pr ≤ ↑(zPart R y) + wLg R * wLg (32768 + down) * ↑sam / 1290240 * max x 0
  · grw [← integral_const_mul, integral_mono (by unfold ZZ; bm) (by unfold U ZZ; bm) B, integral_const_mul]; push_cast at H
    --> H : ∫ (ω : Ω), ∏ x ∈ range 16, U x ω ^ (↑(fac x / 288) / 1290240) ∂Pr ≤ … / 1290240 / wLg (32768 + down) ^ (↑sam / 1290240)
    --> ⊢ wLg R * wLg (32768 + down) ^ (↑sam / 1290240) * ∫ (a : Ω), ∏ j ∈ range 16, U j a ^ (↑(fac j / 288) / 1290240) ∂Pr ≤ …
    grw [H, ← le_part, ← le_max_left]; apply le_of_eq; /-> ⊢ … * ((↑y + ↑sam * wLg (32768 + down) * x) / 1290240 / wLg (32768 + down) ^ (↑sam / 1290240)) = wLg R * ↑y / 1290240 + … * x -/ field
  push_cast; refine .add (S := ∅) (.const le_rfl (by simp)) ?_ (fun _ _ _ => rfl) (by simpa using dependsOn_univ _)
  split_ifs with h; /-> h : sam = 0  ⊢ Walk.Good 0 c (fun d => 0) (wLg R * wLg (32768 + down) * ↑sam / 1290240 * max x 0) -/ exact .const (by simp [h]) (by simp)
  --> h : ¬sam = 0  ⊢ (long)
  refine (play_good (f := arg) (x := max x 0) (max_rec' _ (J h) ⟨(J h).1, (J h).2, by rw [mul_zero]; positivity⟩) ..).mono ?_
  --> ⊢ wLg R * wLg (32768 + down) * ↑sam / 1290240 * max x 0 ≤ ↑(zPart (34816 + R + down - c) sam) / 2 ^ 32 * max x 0 * wLg c
  have := lg_pos c
  --> this : 0 < wLg c
  grw [← le_part, show wLg R * wLg (32768 + down) ≤ wLg (34816 + R + down - c) * wLg c / 2 ^ 32 by
    rw [le_div_iff₀ (by simp), mul_assoc, ← lg_two, ← lg_shift]; /-> ⊢ wLg R * wLg (32768 + down + 64 * 32) ≤ wLg (34816 + R + down - c) * wLg c -/ exact lg_mul_le (by omega)]
  --> ⊢ wLg (34816 + R + down - c) * wLg c / 2 ^ 32 * ↑sam / 1290240 * max x 0 ≤ wLg (34816 + R + down - c) * ↑sam / 1290240 / 2 ^ 32 * max x 0 * wLg c
  linarith only
end Apr
end Mag
end
end

section -- Cap.Op
/-! The operator W. -/
noncomputable section
namespace Mag.Cap
open Finset Numerics RealInnerProductSpace Mag.RP
variable (u v : L2) (a b : Bond)

@[irreducible] def W : L2 →L[ℝ] L2 := ∑ s ∈ Problem.box rSize, w s • (pull (shift s).bond * lapOp * proj)
theorem tsum_w (f : Site → ℝ) : ∑' s, w s * f s = ∑ s ∈ Problem.box rSize, w s * f s := tsum_eq_sum fun _ h => by simp [w_box h]
theorem W_apply : ⇑(W v) = grad fun x => ∑' s, w s * dvg v (x + s) := by
  have := lapOp_grad (grad_pot v).symm
  --> this : (lapOp (proj v)).fn = grad (lap fun s => ⟪flow s, v⟫)
  rw [lap, grad_pot, dvg_proj] at this
  --> this : (lapOp (proj v)).fn = grad (dvg v.fn)
  ext; /-> x✝ : Bond  ⊢ (W v).fn x✝ = grad (fun x => ∑' (s : Site), w s * dvg v.fn (x + s)) x✝ -/ simp [W, this, grad, tsum_w, mul_sub, tip, add_right_comm]
theorem W_mem : W v ∈ Grads := by simp [← proj_eq_self, W, ← pull_proj, proj_lapOp]
@[simp] theorem W_proj : W (proj v) = W v := by simp [W]
theorem W_del : W (del a) b = kerW w a b := by
  have h x : ∑' s, w s * dvg (del a) (x + s) = w (tip a - x) - w (a.1 - x) := HasSum.tsum_eq <|
    ((hasSum_ite_eq (tip a - x) _).sub (hasSum_ite_eq (a.1 - x) _)).congr_fun fun s => by
      --> x s : Site
      --> ⊢ w s * dvg (del a).fn (x + s) = (if s = tip a - x then w (tip a - x) else 0) - if s = a.1 - x then w (a.1 - x) else 0
      simp +contextual [← inner_dsite, dsite_apply, grad, mul_sub, eq_comm (a := s), sub_eq_iff_eq_add']
  simp only [W_apply, h, kerW, grad]; /-> ⊢ w (tip a - tip b) - w (a.1 - tip b) - (w (tip a - b.1) - w (a.1 - b.1)) = w (tip a - tip b) - w (tip a - b.1) - (w (a.1 - tip b) - w (a.1 - b.1)) -/ ring
theorem W_symm : ⟪W u, v⟫ = ⟪u, W v⟫ := by
  have h u v : ⟪u, W v⟫ = _ := (hasSum_op W v u).tsum_eq.symm
  --> h : ∀ (u v : L2), ⟪u, W v⟫ = ∑' (b : Bond), v.fn b * ⟪u, W (del b)⟫
  rw [h, L2.inner_eq]; congr! 2 with e
  --> e : Bond  ⊢ (W u).fn e * v.fn e = v.fn e * ⟪u, W (del e)⟫
  rw [← inner_del_left, h, L2.inner_eq, mul_comm]; /-> ⊢ v.fn e * ∑' (b : Bond), u.fn b * ⟪del e, W (del b)⟫ = v.fn e * ∑' (e_1 : Bond), u.fn e_1 * (W (del e)).fn e_1 -/ simp only [inner_del_left, W_del, kerW_symm e _ w_neg]
theorem W_iso (g : Iso) (v) : g.pull (W v) = W (g.pull v) :=
  (((hasSum_del v).mapL W).mapL _).unique <| (((hasSum_del v).mapL _).mapL W).congr_fun <|
    g.bond.surjective.forall.2 fun a => by
      --> ⊢ g.pull (W (v.fn (g.bond a) • del (g.bond a))) = W (g.pull (v.fn (g.bond a) • del (g.bond a)))
      ext b; /-> b : Bond  ⊢ (g.pull (W (v.fn (g.bond a) • del (g.bond a)))).fn b = (W (g.pull (v.fn (g.bond a) • del (g.bond a)))).fn b -/ simp [g.pull_del, W_del, g.kerW_eq _ _ w_perm fun _ => by simp [w, Int.natAbs_abs], mul_comm (g.sgn a) (g.sgn b), ← mul_assoc (g.sgn b)]
theorem ofAut_pull (g : Aut) : (Iso.ofAut g).pull = pull g.bond := by ext; simp [Iso.sgn]; /-> x✝ : L2;  e✝ : Bond  ⊢ ↑↑((Iso.ofAut g).neg ((Iso.ofAut g).dir e✝.2)) * x✝.fn (g.bond e✝) = x✝.fn (g.bond e✝) -/ simp [Iso.ofAut]
theorem W_pull (g : Aut) (v) : pull g.bond (W v) = W (pull g.bond v) := by rw [← ofAut_pull, W_iso]
theorem inner_proj_W : ⟪proj u, W (proj v)⟫ = ⟪u, W v⟫ := by rw [← W_symm, W_proj, W_symm, W_proj]

def form : ℝ := ⟪v, W v⟫
@[fun_prop] theorem continuous_form : Continuous form := by unfold form; /-> ⊢ Continuous fun v => ⟪v, W v⟫ -/ fun_prop
theorem form_iso (g : Iso) (v) : form (g.pull v) = form v := by simp [form, ← W_iso]
theorem form_smul (c : ℝ) (v) : form (c • v) = c ^ 2 * form v := by simp [form, inner_smul_left, inner_smul_right]; /-> ⊢ c * (c * ⟪v, W v⟫) = c ^ 2 * ⟪v, W v⟫ -/ ring
theorem form_sum {ι} (A : Finset ι) (c : ι → ℝ) (e : ι → Bond) : form (∑ a ∈ A, c a • del (e a)) = ∑ a ∈ A, ∑ b ∈ A, c a * c b * kerW w (e a) (e b) := by
  rw [form, ← W_symm, sum_comm]; /-> ⊢ ⟪W (∑ a ∈ A, c a • del (e a)), ∑ a ∈ A, c a • del (e a)⟫ = ∑ y ∈ A, ∑ x ∈ A, c x * c y * kerW w (e x) (e y) -/ simp [inner_sum, inner_smul_right, mul_sum, W_del, mul_assoc, mul_left_comm]
theorem tendsto_form : Filter.Tendsto (fun A => ∑ a ∈ A, ∑ b ∈ A, v a * v b * kerW w a b) .atTop (nhds (form v)) :=
  ((continuous_form.tendsto _).comp (hasSum_del v)).congr fun _ => form_sum ..

/-- All that Cap needs to know about the kernel. -/
class Ker : Prop where
  nonneg (A : Finset Bond) (c : Bond → ℝ) : 0 ≤ ∑ a ∈ A, ∑ b ∈ A, c a * c b * kerW w a b
theorem form_nonneg [Ker] : 0 ≤ form v := ge_of_tendsto' (tendsto_form v) (Ker.nonneg · v)
end Cap
end Mag
end
end

section -- Cap.Spec
/-! Caps on (ΓWΓ)_ee. -/
noncomputable section
namespace Mag.Cap
open MeasureTheory Numerics

def save (a : ℕ → ℝ) (V : ℕ) := ∑ k ∈ .range (mN / 2), ∑ v ∈ .range V, kGain v k * min (a k) (kLim (v + 1) k * a (mN / 2))
theorem save_nonneg {a : ℕ → ℝ} (h : ∀ k, 0 ≤ a k) (V) : 0 ≤ save a V := Finset.sum_nonneg fun k _ => by unfold kGain kLim; /-> ⊢ 0 ≤ ∑ v ∈ Finset.range V, |kRate (v + 1) k - kRate v k| * min (a k) ((∑ u ∈ Finset.range (v + 1), |kStage 0 u k|) * a (mN / 2)) -/ positivity [h k, h (mN / 2)]
theorem kSide_nonneg (k j) : 0 ≤ kSide k j := Nat.cast_nonneg _
theorem kProb_nonneg (k) : 0 ≤ kProb k := by unfold kProb; /-> ⊢ 0 ≤ if k = mN / 2 then 1 else |kRawProb k| -/ positivity
def vee (a : ℕ → ℝ) (j : Label) := ∑ k ∈ .range mN, kSide k j * a k
theorem vee_nonneg {a : ℕ → ℝ} (h : ∀ k, 0 ≤ a k) (j) : 0 ≤ vee a j := Finset.sum_nonneg fun k _ => mul_nonneg (kSide_nonneg ..) (h k)
@[fun_prop] theorem bm_vee {α} [MeasurableSpace α] {j : α → Label} (h : Measurable j) (a) : BM fun x => vee a (j x) := .label _ h
/-- The product bound, for the sets {≤ k} if k < mN/2, and {≥ k} if k > mN/2. -/
structure Rare (P : Measure Ω) : Prop extends IsProbabilityMeasure P where
  le (S : Finset Bond) {a : Bond → ℕ → ℝ} : (∀ e k, 0 ≤ a e k) → ∫ ω, ∏ e ∈ S, vee (a e) (ω e) ∂P ≤ ∏ e ∈ S, (∑ k ∈ .range mN, kProb k * a e k - save (a e) kStages)

def diag (ω : Ω) (e : Bond) : ℝ := form (gam (env ω) (del e))
def excess (ω : Ω) (e : Bond) : ℝ :=
  let γ := gam (env ω) (del e) e
  let c := γ⁻¹ - mK (ω e)
  max 0 (mK (ω e) ^ 2 * (diag ω e - γ ^ 2 * (kCoef 0 + kCoef 1 * c + kCoef 2 * c ^ 2)))

class Spec : Prop extends Ker where
  bm (e) : BM (excess · e)
  norm : ‖W (dsite 0)‖ ≤ 1
  main {P} : Rare P → (∀ g : Aut, MeasurePreserving (· ∘ g.bond) P P) → ∀ e,
    (∀ p : ℕ → ℝ, (∀ j, 0 ≤ p j) → ∫ ω, p (ω e) * max 0 (diag ω e - kCap (ω e)) ∂P ≤ ∑ j ∈ .range mN, p j * kTail j) ∧ ∫ ω, excess ω e ∂P ≤ kTail mN
end Cap
end Mag
end
end

section -- Gibbs.Mean
/-! Finitely additive means, and invariant measures from them. -/
noncomputable section
namespace Mag.Gibbs
open MeasureTheory Filter Topology Finset
variable {X Y : Type} [MeasurableSpace X] [MeasurableSpace Y] {f g : X → ℝ} {c : ℝ}

structure Mean (m : (X → ℝ) → ℝ) : Prop where
  add : ∀ {f g}, BM f → BM g → m (fun x => f x + g x) = m f + m g
  mul : ∀ {f} c, BM f → m (fun x => c * f x) = c * m f
  le : ∀ {f c}, BM f → (∀ x, f x ≤ c) → m f ≤ c

namespace Mean
variable {m : (X → ℝ) → ℝ}
theorem neg (h : Mean m) (hf : BM f) : m (fun x => -f x) = -m f := by simpa using h.mul (-1) hf
theorem sub (h : Mean m) (hf : BM f) (hg : BM g) : m (fun x => f x - g x) = m f - m g := by simp only [sub_eq_add_neg, h.add hf hg.neg, h.neg hg]
theorem ge (h : Mean m) (hf : BM f) (k : ∀ x, c ≤ f x) : c ≤ m f := by simpa [h.neg hf] using h.le hf.neg fun x => neg_le_neg (k x)
theorem const (h : Mean m) (c) : m (fun _ => c) = c := (h.le (by bm) (by simp)).antisymm (h.ge (by bm) (by simp))
theorem mono (h : Mean m) (hf : BM f) (hg : BM g) (k : ∀ x, f x ≤ g x) : m f ≤ m g := sub_nonpos.1 (h.sub hf hg ▸ h.le (by bm) (by simpa))
theorem isBM {K : Y → (X → ℝ) → ℝ} (h : ∀ y, Mean (K y)) (hf : BM f) (k : Measurable (K · f) := by exact .of_discrete) : BM (K · f) :=
  ⟨k, hf.2.imp fun _ e y => abs_le.2 ⟨(h y).ge hf fun x => neg_le_of_abs_le (e x), (h y).le hf fun x => le_of_abs_le (e x)⟩⟩
theorem bind {K : X → (Y → ℝ) → ℝ} (h : Mean m) (k : ∀ x, Mean (K x)) (e : ∀ f, BM f → Measurable (K · f) := by exact fun _ _ => .of_discrete) :
    Mean fun f => m (K · f) :=
  have e {f} h := isBM k h (e f h)
  ⟨fun a b => by simp only [(k _).add a b, h.add (e a) (e b)], fun c a => by simp only [(k _).mul c a, h.mul c (e a)], fun a b => h.le (e a) fun x => (k x).le a b⟩
theorem map {T : X → Y} (h : Mean m) (k : Measurable T) : Mean fun f => m fun x => f (T x) :=
  h.bind (fun x => ⟨fun _ _ => rfl, fun _ _ => rfl, fun _ h => h (T x)⟩) fun _ h => h.1.comp k
theorem int (μ : Measure X) [IsProbabilityMeasure μ] : Mean fun f => ∫ x, f x ∂μ :=
  ⟨fun _ _ => by lin_int, fun _ _ => by lin_int, fun a b => (integral_mono a.integrable (integrable_const _) b).trans (by simp)⟩
theorem fin {s : Finset X} (h : ∀ x, 0 ≤ g x) (k : ∑ x ∈ s, g x = 1) : Mean fun f => ∑ x ∈ s, g x * f x :=
  ⟨by simp [mul_add, sum_add_distrib], by simp [mul_sum, mul_left_comm], fun _ e =>
    (sum_le_sum fun x _ => mul_le_mul_of_nonneg_left (e x) (h x)).trans (by rw [← sum_mul, k, one_mul])⟩
theorem lim (l : Filter X) [l.NeBot] : ∃ m, Mean m ∧ ∀ {f c}, Tendsto f l (𝓝 c) → m f = c := by
  obtain ⟨U, hU⟩ := l.exists_ultrafilter_le
  --> U : Ultrafilter X;  hU : ↑U ≤ l
  have h {f : X → ℝ} (h : BM f) : Tendsto f U _ := tendsto_nhds_limUnder <| h.2.elim fun C h =>
    (isCompact_Icc.ultrafilter_le_nhds' (U.map f) (mem_map.2 (univ_mem' fun x => abs_le.1 (h x)))).imp fun _ => And.right
  --> h : ∀ {f : X → ℝ} (h : BM f), Tendsto f (↑U) (𝓝 ((↑U).limUnder f))
  exact ⟨limUnder U, ⟨fun a b => ((h a).add (h b)).limUnder_eq, fun c a => ((h a).const_mul c).limUnder_eq, fun a => le_of_tendsto' (h a)⟩,
    fun k => (k.mono_left hU).limUnder_eq⟩

theorem nat : ∃ m, Mean m ∧ ∀ {f : ℕ → ℝ}, BM f → m (fun n => f (n + 1)) = m f := by
  obtain ⟨m, h, k⟩ := lim (atTop (α := ℕ))
  --> m : (ℕ → ℝ) → ℝ;  h : Mean m;  k : ∀ {f : ℕ → ℝ} {c : ℝ}, Tendsto f atTop (𝓝 c) → m f = c
  have h := h.bind fun n => fin (s := range (n + 1)) (g := fun _ => 1 / (n + 1)) (fun _ => by positivity) (by simp [field])
  --> h : Mean fun f => m fun x => ∑ x_1 ∈ range (x + 1), 1 / (↑x + 1) * f x_1
  refine ⟨_, h, fun {f} hf => sub_eq_zero.1 ((h.sub (by bm) hf).symm.trans (k ?_))⟩
  --> f : ℕ → ℝ;  hf : BM f
  --> ⊢ Tendsto (fun x => ∑ x_1 ∈ range (x + 1), 1 / (↑x + 1) * (fun x => f (x + 1) - f x) x_1) atTop (𝓝 0)
  simp only [← mul_sum, sum_range_sub]
  --> ⊢ Tendsto (fun x => 1 / (↑x + 1) * (f (x + 1) - f 0)) atTop (𝓝 0)
  exact tendsto_one_div_add_atTop_nhds_zero_nat.zero_mul_isBoundedUnder_le (isBoundedUnder_of (BM.bdd (by bm)))

theorem site : ∃ m, Mean m ∧ ∀ {f : Site → ℝ} s, BM f → m (fun t => f (s + t)) = m f := by
  obtain ⟨m, h, k⟩ := nat
  --> m : (ℕ → ℝ) → ℝ;  h : Mean m;  k : ∀ {f : ℕ → ℝ}, BM f → (m fun n => f (n + 1)) = m f
  have e {f : ℤ → ℝ} (hf : BM f) s : m (fun n => f (s + n)) = m (f ·) := by
    simpa using Function.Periodic.int_mul_eq (f := fun s => m fun n => f (s + n)) (c := 1) (fun s => .trans (by push_cast; ring_nf) (k (by bm))) s
  have h1 (a b : ℤ) := h.map (T := fun c : ℕ => ![a, b, c]) .of_discrete
  --> h1 : ∀ (a b : ℤ), Mean fun f => m fun x => f ![a, b, ↑x]
  have h2 a := h.bind (h1 a ·)
  --> h2 : ∀ (a : ℤ), Mean fun f => m fun x => m fun x_1 => f ![a, ↑x, ↑x_1]
  refine ⟨_, h.bind (h2 ·), fun {f} s hf => .trans ?_ (e (isBM h2 hf) (s 0))⟩
  --> f : Site → ℝ;  s : Site;  hf : BM f
  --> ⊢ (m fun x => m fun x_1 => m fun x_2 => (fun t => f (s + t)) ![↑x, ↑x_1, ↑x_2]) = m fun n => m fun x => m fun x_1 => f ![s 0 + ↑n, ↑x, ↑x_1]
  congr! 2; refine .trans ?_ (e (isBM (h1 _) hf) (s 1))
  --> x✝ : ℕ
  --> ⊢ (m fun x => m fun x_1 => (fun t => f (s + t)) ![↑x✝, ↑x, ↑x_1]) = m fun n => m fun x => f ![s 0 + ↑x✝, s 1 + ↑n, ↑x]
  congr! 2; refine .trans ?_ (e (hf.comp (k := (![_, _, ·])) .of_discrete) (s 2))
  --> ⊢ (m fun x => (fun t => f (s + t)) ![↑x✝¹, ↑x✝, ↑x]) = m fun n => f ![s 0 + ↑x✝¹, s 1 + ↑x✝, s 2 + ↑n]
  congr! 2; refine congrArg f ?_; ext i; /-> i : Fin 3  ⊢ (s + ![↑x✝², ↑x✝¹, ↑x✝]) i = ![s 0 + ↑x✝², s 1 + ↑x✝¹, s 2 + ↑x✝] i -/ fin_cases i <;> rfl

variable [TopologicalSpace X] [CompactSpace X] [TopologicalSpace.MetrizableSpace X] [BorelSpace X]
theorem mp {P : Measure Y} {Q : Measure X} [IsFiniteMeasure P] [IsFiniteMeasure Q] {T} (hT : Measurable T)
    (h : ∀ f : X → ℝ, Continuous f → ∫ y, f (T y) ∂P ≤ ∫ x, f x ∂Q) : MeasurePreserving T P Q :=
  ⟨hT, ext_of_forall_integral_eq_of_IsFiniteMeasure fun f => (integral_map hT.aemeasurable f.continuous.aestronglyMeasurable).trans <|
    (h f f.continuous).antisymm (by simpa [integral_neg] using h _ f.continuous.neg)⟩

theorem riesz (h : Mean m) : ∃ P : Measure X, IsProbabilityMeasure P ∧ ∀ f, Continuous f → ∫ x, f x ∂P = m f := by
  have b (f : CompactlySupportedContinuousMap X ℝ) : BM f := .of_continuous f.continuous
  have e f hf := RealRMK.integral_rieszMeasure (⟨⟨⟨(m ·), fun f g => h.add (b f) (b g)⟩, fun c f => h.mul c (b f)⟩, fun f g => h.mono (b f) (b g)⟩)
    ⟨⟨f, hf⟩, .of_compactSpace _⟩
  --> e : ∀ (f : X → ℝ) (hf : Continuous[inst✝³, _] f), ∫ (x : X), { toFun := f, continuous_toFun := hf, hasCompactSupport' := ⋯ } x ∂ RealRMK.rieszMeasure { toFun := fun x => m ⇑x, map_add' := ⋯, map_smul' := ⋯, monotone' := ⋯ } = { toFun := fun x => m ⇑x, map_add' := ⋯, map_smul' := ⋯, monotone' := ⋯ } { toFun := f, continuous_toFun := hf, hasCompactSupport' := ⋯ }
  exact ⟨_, isProbabilityMeasure_iff_real.2 (.trans (by simp; exact (mul_one _).symm) ((e _ continuous_const).trans (h.const 1))), e⟩

theorem inv {R : Type} [Fintype R] [Nonempty R] (h : Mean m) (A : R → Site → X → X) (hA : ∀ r t, Measurable (A r t)) :
    ∃ P : Measure X, IsProbabilityMeasure P ∧
      (∀ T (E : R ≃ R) (s : R → Site), Continuous T → (∀ r t x, T (A r t x) = A (E r) (s r + t) x) → MeasurePreserving T P P) ∧
      ∀ f c, Continuous f → (∀ r t, m (fun x => f (A r t x)) ≤ c) → ∫ x, f x ∂P ≤ c := by
  let _ : MeasurableSpace R := ⊤
  obtain ⟨M, h1, h2⟩ := site
  --> M : (Site → ℝ) → ℝ;  h1 : Mean M
  --> h2 : ∀ {f : Site → ℝ} (s : Site), BM f → (M fun t => f (s + t)) = M f
  have h0 r t := h.map (hA r t)
  --> h0 : ∀ (r : R) (t : Site), Mean fun f => m fun x => f (A r t x)
  have h3 := fin (s := univ) (g := fun _ : R => 1 / Fintype.card R) (by simp) (by simp)
  --> h3 : Mean fun f => ∑ x, 1 / ↑(Fintype.card R) * f x
  obtain ⟨P, hP, k⟩ := (h3.bind fun r => h1.bind (h0 r)).riesz
  --> P : Measure X;  hP : IsProbabilityMeasure P
  --> k : ∀ (f : X → ℝ), Continuous[inst✝⁵, _] f → ∫ (x : X), f x ∂P = ∑ x, 1 / ↑(Fintype.card R) * (fun x => M fun x_1 => m fun x_2 => f (A x x_1 x_2)) x
  have b {f} r hf := isBM (f := f) (h0 r) (.of_continuous hf)
  --> b : ∀ {f : X → ℝ} (r : R), Continuous[inst✝⁵, _] f → BM fun x => m fun x_1 => f (A r x x_1)
  refine ⟨P, hP, fun T E s hT e => mp hT.measurable fun f hf => ?_, fun f c hf e => (k f hf).trans_le (h3.le (.of_finite _) fun r => h1.le (b r hf) (e r))⟩
  --> T : X → X;  E : R ≃ R;  s : R → Site;  hT : Continuous[inst✝⁵, inst✝⁵] T
  --> e : ∀ (r : R) (t : Site) (x : X), T (A r t x) = A (E r) (s r + t) x;  f : X → ℝ
  --> hf : Continuous[inst✝⁵, _] f  ⊢ ∫ (y : X), f (T y) ∂P ≤ ∫ (x : X), f x ∂P
  rw [k f hf, ← E.sum_comp, k _ (by fun_prop)]; /-> ⊢ ∑ x, 1 / ↑(Fintype.card R) * (fun x => M fun x_1 => m fun x_2 => f (T (A x x_1 x_2))) x ≤ ∑ i, 1 / ↑(Fintype.card R) * (fun x => M fun x_1 => m fun x_2 => f (A x x_1 x_2)) (E i) -/ simp only [e, h2 _ (b _ hf), le_rfl]
end Mean
end Gibbs
end Mag
end
end

section -- Gibbs.Couple
/-! A coupling of two laws that is stationary under coupled Glauber dynamics. -/
noncomputable section
namespace Mag.Gibbs
open MeasureTheory Function Finset
variable {p q : Label → ℝ} {F : Ω × Ω → ℝ} (L M : Law)

def cross (p q : Label → ℝ) (i j : Label) := p i * q j - p j * q i
def pi (e : Bond) (ω : Ω) := cpi (cav (env ω) e)
@[fun_prop] theorem cont_pi (e j) : Continuous (pi e · j) := (continuous_cpi e j).comp continuous_env
@[fun_prop] theorem bm_pi (e j) : BM (pi e · j) := .of_continuous (by fun_prop)
theorem pi_gt (e ω j) : 0 < pi e ω j := cpi_pos ..
/-- A Markov kernel that takes q to p. -/
def move (p q : Label → ℝ) (m : Label) (f : Label → ℝ) := f m + (∑ a, (f a - f m) * max 0 (cross p q a m)) / q m
theorem mean_move (e ω τ m) : Mean (move (L.cp e ω) (pi e τ) m) := by
  refine ⟨fun _ _ => ?_, fun _ _ => ?_, fun {f c} _ h => ?_⟩
  --> f✝ g✝ : Label → ℝ;  x✝¹ : BM f✝;  x✝ : BM g✝
  --> ⊢ (move (cp e ω) (pi e τ) m fun x => f✝ x + g✝ x) = move (cp e ω) (pi e τ) m f✝ + move (cp e ω) (pi e τ) m g✝
  · simp only [move, add_sub_add_comm, add_mul, sum_add_distrib]; /-> ⊢ f✝ m + g✝ m + (∑ x, (f✝ x - f✝ m) * max 0 (cross (cp e ω) (pi e τ) x m) + ∑ x, (g✝ x - g✝ m) * max 0 (cross (cp e ω) (pi e τ) x m)) / pi e τ m = f✝ m + (∑ a, (f✝ a - f✝ m) * max 0 (cross (cp e ω) (pi e τ) a m)) / pi e τ m + (g✝ m + (∑ a, (g✝ a - g✝ m) * max 0 (cross (cp e ω) (pi e τ) a m)) / pi e τ m) -/ ring
  --> f✝ : Label → ℝ;  x✝¹ : ℝ;  x✝ : BM f✝
  --> ⊢ (move (cp e ω) (pi e τ) m fun x => x✝¹ * f✝ x) = x✝¹ * move (cp e ω) (pi e τ) m f✝
  · simp only [move, ← mul_sub, mul_assoc, ← mul_sum]; /-> ⊢ x✝¹ * f✝ m + (x✝¹ * ∑ i, (f✝ i - f✝ m) * max 0 (cross (cp e ω) (pi e τ) i m)) / pi e τ m = x✝¹ * (f✝ m + (∑ a, (f✝ a - f✝ m) * max 0 (cross (cp e ω) (pi e τ) a m)) / pi e τ m) -/ ring
  --> f : Label → ℝ;  c : ℝ;  x✝ : BM f;  h : ∀ (x : Label), f x ≤ c  ⊢ move (cp e ω) (pi e τ) m f ≤ c
  have := pi_gt e τ m; have := sub_nonneg.2 (h m)
  --> this✝ : 0 < pi e τ m;  this : 0 ≤ c - f m
  grw [move, sum_le_sum (g := fun a => (c - f m) * (L.cp e ω a * pi e τ m)) fun a _ => ?_]
  --> ⊢ f m + (∑ i, (c - f m) * (cp e ω i * pi e τ m)) / pi e τ m ≤ c
  · simp [← mul_sum, ← sum_mul, mul_div_assoc, (pi_gt ..).ne']
  --> a : Label;  x✝ : a ∈ univ
  --> ⊢ (f a - f m) * max 0 (cross (cp e ω) (pi e τ) a m) ≤ (c - f m) * (cp e ω a * pi e τ m)
  gcongr; exact h a; /-> ⊢ max 0 (cross (cp e ω) (pi e τ) a m) ≤ cp e ω a * pi e τ m -/ simp [cross, pi_gt, cp_nonneg]
@[simp] theorem move_const (m c) : move p q m (fun _ => c) = c := by simp [move]
theorem sum_move (e ω τ f) : ∑ m, pi e τ m * move (L.cp e ω) (pi e τ) m f = ∑ i, L.cp e ω i * f i := by
  have this p q i j : max 0 (cross p q i j) - max 0 (cross p q j i) = p i * q j - p j * q i := by grind [cross]
  simp only [move, mul_add, mul_div_cancel₀ _ (pi_gt ..).ne', sub_mul, sum_add_distrib, sum_sub_distrib]; rw [sum_comm]
  --> ⊢ ∑ x, pi e τ x * f x + (∑ y, ∑ x, f y * max 0 (cross (cp e ω) (pi e τ) y x) - ∑ x, ∑ x_1, f x * max 0 (cross (cp e ω) (pi e τ) x_1 x)) = ∑ i, cp e ω i * f i
  simp only [← sum_sub_distrib, ← mul_sub, this, ← mul_sum, ← sum_add_distrib]; simp [← mul_sum, ← sum_mul, Gibbs.pi, sum_cpi]; /-> ⊢ ∑ x, (cpi (cav (env τ) e) x * f x + f x * (cp e ω x - cpi (cav (env τ) e) x)) = ∑ i, cp e ω i * f i -/ simp [mul_sub, mul_comm]

def glue (z : Ω × Ω) (e : Bond) (φ : Label → Label → ℝ) := ∑ m, pi e z.1 m * move (L.cp e z.1) (pi e z.1) m fun a => move (M.cp e z.2) (pi e z.1) m (φ a)
def mass (φ : Label → Label → ℝ) (p q : Label → ℝ) := ∑ i, ∑ j, φ i j * max 0 (cross p q i j)
def Tri (φ ψ : Label → Label → ℝ) := (∀ a, φ a a = 0) ∧ ∀ a m b, φ a b ≤ φ a m + ψ m b
theorem glue_le {φ ψ} (h : Tri φ ψ) (z e) : glue L M z e φ ≤ mass φ (L.cp e z.1) (pi e z.1) + mass ψ (pi e z.1) (M.cp e z.2) := by
  rw [mass, sum_comm, mass, ← sum_add_distrib]; refine sum_le_sum fun m _ => ?_
  --> m : Label;  x✝ : m ∈ univ
  --> ⊢ (pi e z.1 m * move (cp e z.1) (pi e z.1) m fun a => move (cp e z.2) (pi e z.1) m (φ a)) ≤ ∑ x, φ x m * max 0 (cross (cp e z.1) (pi e z.1) x m) + ∑ j, ψ m j * max 0 (cross (pi e z.1) (cp e z.2) m j)
  have := pi_gt e z.1 m
  --> this : 0 < pi e z.1 m
  grw [(mean_move L ..).mono (g := (φ · m + (∑ b, ψ m b * max 0 (cross (pi e z.1) (M.cp e z.2) m b)) / pi e z.1 m)) (.of_finite _) (.of_finite _) fun a => ?_]
  --> ⊢ (pi e z.1 m * move (cp e z.1) (pi e z.1) m fun x => φ x m + (∑ b, ψ m b * max 0 (cross (pi e z.1) (cp e z.2) m b)) / pi e z.1 m) ≤ …
  · simp [move, h.1, mul_add, mul_div_cancel₀ _ this.ne', add_comm]
  --> a : Label
  --> ⊢ move (cp e z.2) (pi e z.1) m (φ a) ≤ φ a m + (∑ b, ψ m b * max 0 (cross (pi e z.1) (cp e z.2) m b)) / pi e z.1 m
  simp only [move, cross, mul_comm (pi _ _ _)]; gcongr with b; /-> b : Label;  a✝ : b ∈ univ  ⊢ φ a b - φ a m ≤ ψ m b -/ linarith [h.2 a m b]
def heat (F : Ω × Ω → ℝ) (z : Ω × Ω) (e : Bond) := glue L M z e fun a b => F (update z.1 e a, update z.2 e b)
theorem mean_heat (z e) : Mean (heat L M · z e) :=
  (Mean.fin (fun _ => (pi_gt ..).le) (sum_cpi ..)).bind fun _ => (mean_move L ..).bind fun _ => (mean_move M ..).map .of_discrete
theorem bm_heat (h : BM F) : BM (uncurry (heat L M F)) :=
  Mean.isBM (fun p : _ × _ => mean_heat L M p.1 p.2) h <| measurable_from_prod_countable_left fun e => by
    --> ⊢ Measurable fun x => heat L M F (x, e).1 (x, e).2
    have := L.cp_meas; have := M.cp_meas; have := h.1; have _ j := (bm_pi e j).1; simp only [heat, glue, move, cross]; /-> this✝¹ this✝ : ∀ (e : Bond) (j : Label), Measurable fun x => cp e x j;  this : Measurable F;  x✝ : ∀ (j : Label), Measurable fun x => pi e x j  ⊢ (long) -/ fun_prop
def scan : Measure Bond := Measure.count.toFinite
instance scan_prob : IsProbabilityMeasure scan := by unfold scan; /-> ⊢ IsProbabilityMeasure Measure.count.toFinite -/ infer_instance
def step (F : Ω × Ω → ℝ) (z : Ω × Ω) := ∫ e, heat L M F z e ∂scan
@[fun_prop] theorem bm_step (h : BM F) : BM (step L M F) :=
  Mean.isBM (fun z => (Mean.int scan).bind (mean_heat L M z)) h (bm_heat L M h).1.stronglyMeasurable.integral_prod_right.measurable

theorem exists_stationary : ∃ m, Mean m ∧ (∀ {F}, BM F → m (step L M F) = m F) ∧ ∀ {f}, BM f → m (f ·.1) = ∫ ω, f ω ∂L.Pr ∧ m (f ·.2) = ∫ ω, f ω ∂M.Pr := by
  obtain ⟨m, h, k⟩ := Mean.nat
  --> m : (ℕ → ℝ) → ℝ;  h : Mean m;  k : ∀ {f : ℕ → ℝ}, BM f → (m fun n => f (n + 1)) = m f
  let K n F := ∫ z, (step L M)^[n] F z ∂L.Pr.prod M.Pr
  have hK n : Mean (K n) := n.rec (.int _) fun _ h => h.bind (fun z => (Mean.int scan).bind (mean_heat L M z)) fun _ h => (bm_step L M h).1
  have e (N : Law) (X : Ω × Ω → Ω) (a : ∀ f : Ω → ℝ, K 0 (f <| X ·) = ∫ ω, f ω ∂Pr)
      (b : ∀ (f : Ω → ℝ) z e, heat L M (f <| X ·) z e = ∑ j, cp e (X z) j * f (update (X z) e j)) (n) {f} (hf : BM f) : K n (f <| X ·) = ∫ ω, f ω ∂Pr := by
    induction n generalizing f with
    --> ⊢ (K 0 fun x => f (X x)) = ∫ (ω : Ω), f ω ∂Pr
    | zero => apply a
    | succ n ih =>
    --> ih : ∀ {f : Ω → ℝ}, BM f → (K n fun x => f (X x)) = ∫ (ω : Ω), f ω ∂Pr
    --> ⊢ (K (n + 1) fun x => f (X x)) = ∫ (ω : Ω), f ω ∂Pr
    have c := Mean.isBM (fun p : Ω × Bond => (Mean.fin (cp_nonneg p.2 p.1) (sum_cp ..)).map (T := update p.1 p.2) .of_discrete) hf
      (measurable_from_prod_countable_left (by dsimp only; /-> ⊢ ∀ (y : Bond), Measurable fun x => ∑ x_1, cp y x x_1 * f (update x y x_1) -/ bm))
    --> c : BM fun x => ∑ x_1, cp x.2 x.1 x_1 * (fun x_2 => f (update x.1 x.2 x_2)) x_1
    refine .trans (congrArg (K n) ?_) ((ih (Mean.isBM (fun ω => (Mean.int scan).map measurable_prodMk_left) c c.1.stronglyMeasurable.integral_prod_right'.measurable)).trans ?_)
    --> ⊢ (step L M fun x => f (X x)) = fun x => ∫ (x_1 : Bond), (fun x_2 => (fun x => ∑ x_3, cp x.2 x.1 x_3 * (fun x_4 => f (update x.1 x.2 x_4)) x_3) (X x, x_2)) x_1 ∂scan
    · ext; /-> x✝ : Ω × Ω  ⊢ step L M (fun x => f (X x)) x✝ = ∫ (x : Bond), (fun x => (fun x => ∑ x_1, cp x.2 x.1 x_1 * (fun x_2 => f (update x.1 x.2 x_2)) x_1) (X x✝, x)) x ∂scan -/ simp only [step, b]
    --> ⊢ ∫ (ω : Ω), ∫ (x : Bond), (fun x => (fun x => ∑ x_1, cp x.2 x.1 x_1 * (fun x_2 => f (update x.1 x.2 x_2)) x_1) (ω, x)) x ∂scan ∂Pr = ∫ (ω : Ω), f ω ∂Pr
    rw [integral_integral_swap c.integrable]; /-> ⊢ ∫ (y : Bond), ∫ (x : Ω), … (x, y) ∂Pr ∂scan = ∫ (ω : Ω), f ω ∂Pr -/ simp [← dlr _ hf]
  refine ⟨_, h.bind hK, fun h => k (Mean.isBM hK h), fun hf => ?_⟩
  --> f✝ : Ω → ℝ;  hf : BM f✝
  --> ⊢ (m fun x => K x fun x => f✝ x.1) = ∫ (ω : Ω), f✝ ω ∂Pr ∧ (m fun x => K x fun x => f✝ x.2) = ∫ (ω : Ω), f✝ ω ∂Pr
  simp only [e L (·.1) (by simp [K, integral_fun_fst]) (by simp [heat, glue, sum_move]) _ hf,
    e M (·.2) (by simp [K, integral_fun_snd]) (by simp [heat, glue, sum_move]) _ hf, h.const, and_self]

theorem cont_pair (f : Label → Label → ℝ) (e) : Continuous fun z : Ω × Ω => f (z.1 e) (z.2 e) :=
  Continuous.comp₂ (g := uncurry f) continuous_of_discreteTopology (by fun_prop) (by fun_prop)
theorem step_pair (φ : Label → Label → ℝ) (e) : step L M (fun z => φ (z.1 e) (z.2 e)) = fun z => φ (z.1 e) (z.2 e) + scan.real {e} * (glue L M z e φ - φ (z.1 e) (z.2 e)) := by
  ext z
  --> z : Ω × Ω  ⊢ step L M (fun z => φ (z.1 e) (z.2 e)) z = …
  have := setIntegral_eq_integral_of_forall_compl_eq_zero (μ := scan) (s := {e}) (f := (heat L M (fun z => φ (z.1 e) (z.2 e)) z · - φ (z.1 e) (z.2 e))) fun f hf => by
    --> f : Bond;  hf : f ∉ {e}  ⊢ heat L M (fun z => φ (z.1 e) (z.2 e)) z f - φ (z.1 e) (z.2 e) = 0
    simp only [heat, update_of_ne (Ne.symm hf)]; /-> ⊢ (glue L M z f fun a b => φ (z.1 e) (z.2 e)) - φ (z.1 e) (z.2 e) = 0 -/ exact sub_eq_zero.2 ((mean_heat L M z f).const _)
  --> this : ∫ (x : Bond) in {e}, heat L M (fun z => φ (z.1 e) (z.2 e)) z x - φ (z.1 e) (z.2 e) ∂scan = ∫ (x : Bond), heat L M (fun z => φ (z.1 e) (z.2 e)) z x - φ (z.1 e) (z.2 e) ∂scan
  rw [integral_singleton, integral_sub (Mean.isBM (mean_heat L M z) (.of_continuous (cont_pair ..))).integrable (by simp), heat] at this
  --> this : scan.real {e} • ((glue L M z e fun a b => φ ((update z.1 e a, update z.2 e b).1 e) ((update z.1 e a, update z.2 e b).2 e)) - φ (z.1 e) (z.2 e)) = ∫ (a : Bond), heat L M (fun z => φ (z.1 e) (z.2 e)) z a ∂scan - ∫ (a : Bond), φ (z.1 e) (z.2 e) ∂scan
  simp at this; /-> this : scan.real {e} * ((glue L M z e fun a b => φ a b) - φ (z.1 e) (z.2 e)) = … - φ (z.1 e) (z.2 e) -/ simp [this, step]

structure Inv (Q : Measure (Ω × Ω)) : Prop where
  prob : IsProbabilityMeasure Q
  aut (g : Aut) (F : Ω × Ω → ℝ) : ∫ z, F (z.1 ∘ g.bond, z.2 ∘ g.bond) ∂Q = ∫ z, F z ∂Q
structure Coup (Q : Measure (Ω × Ω)) : Prop extends Inv Q where
  fst : MeasurePreserving (·.1) Q L.Pr
  snd : MeasurePreserving (·.2) Q M.Pr

theorem exists_coup [@Exact M] : ∃ Q, Coup L M Q ∧ ∀ {φ ψ}, Tri φ ψ →
    ∫ z, φ (z.1 0) (z.2 0) - mass ψ (pi 0 z.1) (pi 0 z.2) ∂Q ≤ ∫ ω, mass φ (L.cp 0 ω) (pi 0 ω) ∂L.Pr := by
  obtain ⟨m, h, k, u⟩ := exists_stationary L M
  --> m : (Ω × Ω → ℝ) → ℝ;  h : Mean m;  k : ∀ {F : Ω × Ω → ℝ}, BM F → m (step L M F) = m F
  --> u : ∀ {f : Ω → ℝ}, BM f → (m fun x => f x.1) = ∫ (ω : Ω), f ω ∂Pr ∧ (m fun x => f x.2) = ∫ (ω : Ω), f ω ∂Pr
  obtain ⟨Q, hQ, a, b⟩ := h.inv (fun r t z => (z.1 ∘ (Aut.mk r t).bond, z.2 ∘ (Aut.mk r t).bond)) (by fun_prop)
  --> Q : Measure (Ω × Ω);  hQ : IsProbabilityMeasure Q
  --> a : ∀ (T : Ω × Ω → Ω × Ω) (E : Equiv.Perm (Fin 3) ≃ Equiv.Perm (Fin 3)) (s : Equiv.Perm (Fin 3) → Site), Continuous T → (∀ (r : Equiv.Perm (Fin 3)) (t : Site) (x : Ω × Ω), T (x.1 ∘ ⇑{ dir := r, t := t }.bond, x.2 ∘ ⇑{ dir := r, t := t }.bond) = (x.1 ∘ ⇑{ dir := E r, t := s r + t }.bond, x.2 ∘ ⇑{ dir := E r, t := s r + t }.bond)) → MeasurePreserving T Q Q
  --> b : ∀ (f : Ω × Ω → ℝ) (c : ℝ), Continuous f → (∀ (r : Equiv.Perm (Fin 3)) (t : Site), (m fun x => f (x.1 ∘ ⇑{ dir := r, t := t }.bond, x.2 ∘ ⇑{ dir := r, t := t }.bond)) ≤ c) → ∫ (x : Ω × Ω), f x ∂Q ≤ c
  have c {f : Ω → ℝ} (h : Continuous f) (g : Aut) := u (f := fun ω => f (ω ∘ g.bond)) (.of_continuous (by fun_prop))
  --> c : ∀ {f : Ω → ℝ}, Continuous f → ∀ (g : Aut), (m fun x => f (x.1 ∘ ⇑g.bond)) = ∫ (ω : Ω), f (ω ∘ ⇑g.bond) ∂Pr ∧ (m fun x => f (x.2 ∘ ⇑g.bond)) = ∫ (ω : Ω), f (ω ∘ ⇑g.bond) ∂Pr
  refine ⟨Q, ⟨⟨hQ, fun g => ?_⟩, Mean.mp (by fun_prop) fun f hf => b _ _ (by fun_prop) fun _ _ => ((c hf _).1.trans (@integral_aut L ..)).le,
    Mean.mp (by fun_prop) fun f hf => b _ _ (by fun_prop) fun _ _ => ((c hf _).2.trans (integral_aut ..)).le⟩,
    fun {φ ψ} n => b _ _ ((cont_pair ..).sub (by unfold mass cross; fun_prop)) fun r t => ?_⟩
  --> g : Aut
  --> ⊢ ∀ (F : Ω × Ω → ℝ), ∫ (z : Ω × Ω), F (z.1 ∘ ⇑g.bond, z.2 ∘ ⇑g.bond) ∂Q = ∫ (z : Ω × Ω), F z ∂Q
  · refine (a _ (.mulRight g.dir) (g.t ∘ ·.symm) (by fun_prop) fun r t z => ?_).integral_comp
      (Topology.IsClosedEmbedding.measurableEmbedding <| Continuous.isClosedEmbedding (by fun_prop) (g.bond.surjective.injective_comp_right.prodMap g.bond.surjective.injective_comp_right))
    --> r : Equiv.Perm (Fin 3);  t : Site;  z : Ω × Ω
    --> ⊢ ((z.1 ∘ ⇑{ dir := r, t := t }.bond, z.2 ∘ ⇑{ dir := r, t := t }.bond).1 ∘ ⇑g.bond, (z.1 ∘ ⇑{ dir := r, t := t }.bond, z.2 ∘ ⇑{ dir := r, t := t }.bond).2 ∘ ⇑g.bond) = (z.1 ∘ ⇑{ dir := (Equiv.mulRight g.dir) r, t := g.t ∘ ⇑(Equiv.symm r) + t }.bond, z.2 ∘ ⇑{ dir := (Equiv.mulRight g.dir) r, t := g.t ∘ ⇑(Equiv.symm r) + t }.bond)
    simp only [comp_assoc]; /-> ⊢ (z.1 ∘ ⇑{ dir := r, t := t }.bond ∘ ⇑g.bond, z.2 ∘ ⇑{ dir := r, t := t }.bond ∘ ⇑g.bond) = … -/ congr 2 <;> ext <;> simp [Aut.bond_apply, Aut.site_apply, add_assoc, Equiv.Perm.mul_def]
  --> φ ψ : Label → Label → ℝ;  n : Tri φ ψ;  r : Equiv.Perm (Fin 3);  t : Site
  --> ⊢ (m fun x => φ ((x.1 ∘ ⇑{ dir := r, t := t }.bond, x.2 ∘ ⇑{ dir := r, t := t }.bond).1 0) ((x.1 ∘ ⇑{ dir := r, t := t }.bond, x.2 ∘ ⇑{ dir := r, t := t }.bond).2 0) - mass ψ (pi 0 (x.1 ∘ ⇑{ dir := r, t := t }.bond, x.2 ∘ ⇑{ dir := r, t := t }.bond).1) (pi 0 (x.1 ∘ ⇑{ dir := r, t := t }.bond, x.2 ∘ ⇑{ dir := r, t := t }.bond).2)) ≤ …
  generalize Aut.mk r t = g
  --> g : Aut
  --> ⊢ (m fun x => φ ((x.1 ∘ ⇑g.bond, x.2 ∘ ⇑g.bond).1 0) ((x.1 ∘ ⇑g.bond, x.2 ∘ ⇑g.bond).2 0) - mass ψ (pi 0 (x.1 ∘ ⇑g.bond, x.2 ∘ ⇑g.bond).1) (pi 0 (x.1 ∘ ⇑g.bond, x.2 ∘ ⇑g.bond).2)) ≤ …
  have v ω : pi 0 (ω ∘ g.bond) = pi (g.bond 0) ω := by simp only [pi, env_comp, cav_aut]
  rw [← @integral_aut L g]; simp only [v, cp_aut, comp_apply]; generalize g.bond 0 = f
  --> f : Bond
  --> ⊢ (m fun x => φ (x.1 f) (x.2 f) - mass ψ (pi f x.1) (pi f x.2)) ≤ ∫ (ω : Ω), mass φ (cp f ω) (pi f ω) ∂Pr
  have r := BM.of_continuous (cont_pair φ f)
  --> r : BM fun z => φ (z.1 f) (z.2 f)
  have s : BM (glue L M · f φ) := by simpa [heat] using (bm_heat L M r).comp (measurable_prodMk_right (y := f))
  have t : BM fun ω => mass φ (L.cp f ω) (pi f ω) := by unfold mass cross; /-> ⊢ BM fun ω => ∑ i, ∑ j, φ i j * max 0 (cp f ω i * pi f ω j - cp f ω j * pi f ω i) -/ bm
  have w : BM fun z : Ω × Ω => mass ψ (pi f z.1) (pi f z.2) := by unfold mass cross; /-> ⊢ BM fun z => ∑ i, ∑ j, ψ i j * max 0 (pi f z.1 i * pi f z.2 j - pi f z.1 j * pi f z.2 i) -/ bm
  have k := k r
  --> k : m (step L M fun z => φ (z.1 f) (z.2 f)) = m fun z => φ (z.1 f) (z.2 f)
  have := h.mono s ((t.comp measurable_fst).add w) fun z => (glue_le L M n z f).trans (by rw [@Exact.cp_eq M]; /-> z : Ω × Ω  ⊢ mass φ (cp f z.1) (pi f z.1) + mass ψ (pi f z.1) (cpi (cav (env z.2) f)) ≤ mass φ (cp f z.1) (pi f z.1) + mass ψ (pi f z.1) (pi f z.2) -/ rfl)
  --> this : (m fun x => glue L M x f φ) ≤ m fun a => mass φ (cp f a.1) (pi f a.1) + mass ψ (pi f a.1) (pi f a.2)
  have p : scan.real {f} ≠ 0 := by simp [measureReal_eq_zero_iff, scan]
  rw [step_pair, h.add r (.mul (.const _) (s.sub r)), h.mul _ (s.sub r), h.sub s r] at k
  --> k : (m fun z => φ (z.1 f) (z.2 f)) + scan.real {f} * ((m fun x => glue L M x f φ) - m fun z => φ (z.1 f) (z.2 f)) = m fun z => φ (z.1 f) (z.2 f)
  rw [h.add (t.comp measurable_fst) w, (u t).1] at this; rw [h.sub r w]
  --> this : (m fun x => glue L M x f φ) ≤ ∫ (ω : Ω), mass φ (cp f ω) (pi f ω) ∂Pr + m fun z => mass ψ (pi f z.1) (pi f z.2)
  --> ⊢ ((m fun z => φ (z.1 f) (z.2 f)) - m fun z => mass ψ (pi f z.1) (pi f z.2)) ≤ …
  simp [p] at k; /-> k : ((m fun x => glue L M x f φ) - m fun z => φ (z.1 f) (z.2 f)) = 0 -/ linarith
end Gibbs
end Mag
end
end

section -- Gibbs.Flip
/-! The total effect of changing one label, and large boxes. -/
noncomputable section
namespace Mag.Gibbs
open Function Finset Numerics Filter Topology RealInnerProductSpace
variable (x : Env) (ω : Ω) {f : Bond} {S : Finset Bond} {ε : ℝ}

theorem add_pos' (j) : 0 < 1 + mX j := Val.add_pos ⟨_, mX_mem j⟩
theorem sub_pos' (j) : 0 < 1 - 2 * mX j := Val.sub_pos ⟨_, mX_mem j⟩
theorem gA_pos (j) : 0 < gA (mX j) := mul_pos (sub_pos' j) (add_pos' j)
theorem gFlip_pos (i j) : 0 < gFlip (mX i) (mX j) := by unfold gFlip; /-> ⊢ 0 < 9 / ((1 - 2 * mX i) * (1 + mX j) + (1 - 2 * mX j) * (1 + mX i) + 2 * √((1 - 2 * mX i) * (1 - 2 * mX j)) * √((1 + mX i) * (1 + mX j))) -/ positivity [sub_pos' i, sub_pos' j, add_pos' i, add_pos' j]
theorem cav_ne' (x e j) : 1 - cav x e * mX j ≠ 0 := mul_comm (mX j) _ ▸ (cav_pos' e x j).ne'
theorem ward_cut (h : f ∉ S) {a b : ℝ} (ha : 0 ≤ a) (hb : 0 ≤ b) : ∑ e ∈ S, Gb (cut (env ω) f) f e ^ 2 * ((1 + mX (ω e)) * (a * (1 - 2 * mX (ω e)) + b * (mHi - mX (ω e)))) ≤
    (1 + cav (env ω) f) * (a * (2 - cav (env ω) f) + b * (2 * mHi - (1 - mHi) * cav (env ω) f)) := by
  have r := (inRange_env ω).cut f
  --> r : InRange (cut (env ω) f)
  have z : cut (env ω) f f = 0 := by simp
  have y e (k : e ∈ S) : mX (ω e) = cut (env ω) f e := by simp [ne_of_mem_of_not_mem k h, coe_env]
  simp +contextual only [y, cav, ← cut.eq_1]; generalize cut (env ω) f = x at *
  --> x : Env;  r : InRange x;  z : x f = 0;  y : ∀ e ∈ S, mX ↑(ω e) = ↑(x e)
  --> ⊢ ∑ x_1 ∈ S, Gb x f x_1 ^ 2 * ((1 + ↑(x x_1)) * (a * (1 - 2 * ↑(x x_1)) + b * (mHi - ↑(x x_1)))) ≤ (1 + Zb x f f) * (a * (2 - Zb x f f) + b * (2 * mHi - (1 - mHi) * Zb x f f))
  have w := ward x (rho f)
  --> w : HasSum (fun e => (1 - 2 * ↑(x e)) * (1 + ↑(x e)) * ((fld x) (rho f)).fn e ^ 2) (‖rho f‖ ^ 2 + 2 * Z x (rhoOp (rho f)) (rho f) - Z x (rho f) (rho f))
  rw [show Z x (rhoOp (rho f)) (rho f) = Zb x f f by simp [rhoOp_rho, Zb, Z, inner_add_left, inner_smul_left, tmat_apply, z], norm_rho_sq, ← Zb] at w
  --> w : HasSum (fun e => (1 - 2 * ↑(x e)) * (1 + ↑(x e)) * ((fld x) (rho f)).fn e ^ 2) (2 + 2 * Zb x f f - Zb x f f)
  obtain ⟨v, p, e⟩ : ∃ v, proj v = v ∧ ∀ e, v e = (1 + x e) * (del f e + Gb x f e) := ⟨(3 * mKb) • gam x (del f), by simp, fun e => by simp [gam_del, z]; /-> e : Bond  ⊢ 3 * mKb * ((1 + ↑(x e)) * ((if e = f then 1 else 0) + Gb x f e) / (3 * mKb)) = (1 + ↑(x e)) * ((if e = f then 1 else 0) + Gb x f e) -/ field [mKb_pos.ne']⟩
  have c := real_inner_mul_inner_self_le (proj (del f)) v
  --> c : ⟪proj (del f), v⟫ * ⟪proj (del f), v⟫ ≤ ⟪proj (del f), proj (del f)⟫ * ⟪v, v⟫
  rw [inner_proj, p] at c; simp [norm_proj_del_sq] at c
  --> c : v.fn f * v.fn f ≤ 3⁻¹ * ‖v‖ ^ 2
  have k := sum_le_hasSum S ?_ (hasSum_ite_sub_hasSum ((w.mul_left (a + b * (1 + mHi) / 3)).sub (v.hasSum_sq.mul_left (b * (1 - 2 * mHi) / 3))) f)
  --> k : (∑ i ∈ S, if i = f then 0 else (a + b * (1 + mHi) / 3) * ((1 - 2 * ↑(x i)) * (1 + ↑(x i)) * ((fld x) (rho f)).fn i ^ 2) - b * (1 - 2 * mHi) / 3 * v.fn i ^ 2) ≤ (a + b * (1 + mHi) / 3) * (2 + 2 * Zb x f f - Zb x f f) - b * (1 - 2 * mHi) / 3 * ‖v‖ ^ 2 - ((a + b * (1 + mHi) / 3) * ((1 - 2 * ↑(x f)) * (1 + ↑(x f)) * ((fld x) (rho f)).fn f ^ 2) - b * (1 - 2 * mHi) / 3 * v.fn f ^ 2)
  · refine (sum_le_sum fun g k => ?_).trans (k.trans ?_)
    --> g : Bond;  k : g ∈ S
    --> ⊢ Gb x f g ^ 2 * ((1 + ↑(x g)) * (a * (1 - 2 * ↑(x g)) + b * (mHi - ↑(x g)))) ≤ if g = f then 0 else (a + b * (1 + mHi) / 3) * ((1 - 2 * ↑(x g)) * (1 + ↑(x g)) * ((fld x) (rho f)).fn g ^ 2) - b * (1 - 2 * mHi) / 3 * v.fn g ^ 2
    · simp [ne_of_mem_of_not_mem k h, e, Gb]; /-> ⊢ ((fld x) (rho f)).fn g ^ 2 * … ≤ … - b * (1 - 2 * mHi) / 3 * ((1 + ↑(x g)) * ((fld x) (rho f)).fn g) ^ 2 -/ linarith
    --> ⊢ (a + b * (1 + mHi) / 3) * (2 + 2 * Zb x f f - Zb x f f) - b * (1 - 2 * mHi) / 3 * ‖v‖ ^ 2 - ((a + b * (1 + mHi) / 3) * ((1 - 2 * ↑(x f)) * (1 + ↑(x f)) * ((fld x) (rho f)).fn f ^ 2) - b * (1 - 2 * mHi) / 3 * v.fn f ^ 2) ≤ …
    · have : 0 < 1 - 2 * mHi := Val.sub_pos hiVal
      simp only [e, z, ← Gb.eq_1, Gb_self, del_apply, if_true, Val.coe_zero] at c ⊢; /-> c : (1 + 0) * (1 + Zb x f f) * ((1 + 0) * (1 + Zb x f f)) ≤ 3⁻¹ * ‖v‖ ^ 2  ⊢ … - ((a + b * (1 + mHi) / 3) * ((1 - 2 * 0) * (1 + 0) * Zb x f f ^ 2) - b * (1 - 2 * mHi) / 3 * ((1 + 0) * (1 + Zb x f f)) ^ 2) ≤ … -/ linear_combination b * (1 - 2 * mHi) * c
  --> ⊢ ∀ i ∉ S, 0 ≤ if i = f then 0 else (a + b * (1 + mHi) / 3) * ((1 - 2 * ↑(x i)) * (1 + ↑(x i)) * ((fld x) (rho f)).fn i ^ 2) - b * (1 - 2 * mHi) / 3 * v.fn i ^ 2
  intro g _; split; /-> g : Bond;  a✝ : g ∉ S;  h✝ : g = f  ⊢ 0 ≤ 0 -/ rfl
  --> g : Bond;  a✝ : g ∉ S;  h✝ : ¬g = f
  --> ⊢ 0 ≤ (a + b * (1 + mHi) / 3) * ((1 - 2 * ↑(x g)) * (1 + ↑(x g)) * ((fld x) (rho f)).fn g ^ 2) - b * (1 - 2 * mHi) / 3 * v.fn g ^ 2
  refine le_of_le_of_eq (b := Gb x f g ^ 2 * (1 + x g) * (a * (1 - 2 * x g) + b * (mHi - x g))) (by positivity [Val.add_pos (x g), Val.sub_pos (x g), sub_nonneg.2 (r g).2]) ?_
  --> ⊢ Gb x f g ^ 2 * (1 + ↑(x g)) * (a * (1 - 2 * ↑(x g)) + b * (mHi - ↑(x g))) = …
  rw [e, del_apply, if_neg ‹_›, Gb]; /-> ⊢ ((fld x) (rho f)).fn g ^ 2 * (1 + ↑(x g)) * … = … - b * (1 - 2 * mHi) / 3 * ((1 + ↑(x g)) * (0 + ((fld x) (rho f)).fn g)) ^ 2 -/ ring
theorem ward_cut' (h : f ∉ S) : ∑ e ∈ S, gA (mX (ω e)) * Gb (cut (env ω) f) f e ^ 2 ≤ (1 + cav (env ω) f) * (2 - cav (env ω) f) := by
  simpa [gA, mul_comm] using ward_cut ω h zero_le_one le_rfl

theorem flip (f j) : ∃ w : Bond → ℝ, (∀ e, 0 ≤ w e) ∧ (∀ e, Zb (env (update ω f j)) e e - Zb (env ω) e e = (mX j - mX (ω f)) * w e) ∧
    ∀ S : Finset _, ∑ e ∈ S.erase f, gA (mX (ω e)) * w e ≤ gFlip (mX j) (mX (ω f)) := by
  have p := cav_pos' f (env ω); have := p j; have := p (ω f)
  --> p : ∀ (j : ℕ), 0 < 1 - mX j * cav (env ω) f;  this✝ : 0 < 1 - mX ↑j * cav (env ω) f
  --> this : 0 < 1 - mX ↑(ω f) * cav (env ω) f
  refine ⟨fun e => Gb (cut (env ω) f) f e ^ 2 / ((1 - mX j * cav (env ω) f) * (1 - mX (ω f) * cav (env ω) f)), fun e => by positivity, fun e => ?_, fun S => ?_⟩
  --> e : Bond
  --> ⊢ … = (mX ↑j - mX ↑(ω f)) * (fun e => Gb (cut (env ω) f) f e ^ 2 / ((1 - mX ↑j * cav (env ω) f) * (1 - mX ↑(ω f) * cav (env ω) f))) e
  · simp [Zb, Z_cut (env _) f, coe_env, Gb_symm _ f]; rw [Gb]; clear p; /-> ⊢ mX ↑j / (1 - mX ↑j * cav (env ω) f) * ((fld (cut (env ω) f)) (rho e)).fn f * ((fld (cut (env ω) f)) (rho e)).fn f - mX ↑(ω f) / (1 - mX ↑(ω f) * cav (env ω) f) * ((fld (cut (env ω) f)) (rho e)).fn f * ((fld (cut (env ω) f)) (rho e)).fn f = (mX ↑j - mX ↑(ω f)) * (((fld (cut (env ω) f)) (rho e)).fn f ^ 2 / …) -/ grind
  --> S : Finset Bond
  --> ⊢ ∑ e ∈ S.erase f, gA (mX ↑(ω e)) * (fun e => Gb (cut (env ω) f) f e ^ 2 / ((1 - mX ↑j * cav (env ω) f) * (1 - mX ↑(ω f) * cav (env ω) f))) e ≤ gFlip (mX ↑j) (mX ↑(ω f))
  simp only [mul_div, ← sum_div]; grw [ward_cut' _ (notMem_erase f S)]
  --> ⊢ (1 + cav (env ω) f) * (2 - cav (env ω) f) / … ≤ gFlip (mX ↑j) (mX ↑(ω f))
  generalize ω f = i, cav .. = g at *
  --> i : Label;  g : ℝ;  p : ∀ (j : ℕ), 0 < 1 - mX j * g;  this✝ : 0 < 1 - mX ↑j * g
  --> this : 0 < 1 - mX ↑i * g
  --> ⊢ (1 + g) * (2 - g) / ((1 - mX ↑j * g) * (1 - mX ↑i * g)) ≤ gFlip (mX ↑j) (mX ↑i)
  have := sub_pos' i; have := sub_pos' j; have := add_pos' i; have := add_pos' j
  --> this✝² : 0 < 1 - 2 * mX ↑i;  this✝¹ : 0 < 1 - 2 * mX ↑j;  this✝ : 0 < 1 + mX ↑i;  this : 0 < 1 + mX ↑j
  have h := two_mul_le_add_sq (√((1 - 2 * mX j) * (1 - 2 * mX i)) * (1 + g)) (√((1 + mX j) * (1 + mX i)) * (2 - g))
  --> h : 2 * (√((1 - 2 * mX ↑j) * (1 - 2 * mX ↑i)) * (1 + g)) * (√((1 + mX ↑j) * (1 + mX ↑i)) * (2 - g)) ≤ (√((1 - 2 * mX ↑j) * (1 - 2 * mX ↑i)) * (1 + g)) ^ 2 + (√((1 + mX ↑j) * (1 + mX ↑i)) * (2 - g)) ^ 2
  simp (disch := positivity) only [gFlip, div_le_div_iff₀, mul_pow, Real.sq_sqrt] at h ⊢; /-> h : … ≤ (1 - 2 * mX ↑j) * (1 - 2 * mX ↑i) * (1 + g) ^ 2 + (1 + mX ↑j) * (1 + mX ↑i) * (2 - g) ^ 2  ⊢ (1 + g) * (2 - g) * ((1 - 2 * mX ↑j) * (1 + mX ↑i) + (1 - 2 * mX ↑i) * (1 + mX ↑j) + 2 * √((1 - 2 * mX ↑j) * (1 - 2 * mX ↑i)) * √((1 + mX ↑j) * (1 + mX ↑i))) ≤ 9 * ((1 - mX ↑j * g) * (1 - mX ↑i * g)) -/ linarith

theorem tele (φ : Ω → ℝ) (c : Label → Label → ℝ) (h : ∀ f ∈ S, ∀ ω j, φ (update ω f j) ≤ φ ω + c j (ω f)) (τ ω) :
    φ (S.piecewise τ ω) ≤ φ ω + ∑ f ∈ S, c (τ f) (ω f) := by
  induction S using Finset.induction with | empty => simp | insert f S n k
  --> f : Bond;  n : f ∉ S
  --> k : (∀ f ∈ S, ∀ (ω : Bond → Label) (j : Label), φ (update ω f j) ≤ φ ω + c j (ω f)) → φ (S.piecewise τ ω) ≤ φ ω + ∑ f ∈ S, c (τ f) (ω f)
  --> h : ∀ f_1 ∈ insert f S, ∀ (ω : Bond → Label) (j : Label), φ (update ω f_1 j) ≤ φ ω + c j (ω f_1)
  --> ⊢ φ ((insert f S).piecewise τ ω) ≤ φ ω + ∑ f ∈ insert f S, c (τ f) (ω f)
  rw [forall_mem_insert] at h; grw [piecewise_insert, h.1, k h.2]; simp [n]; /-> h : (∀ (ω : Bond → Label) (j : Label), φ (update ω f j) ≤ φ ω + c j (ω f)) ∧ ∀ x ∈ S, ∀ (ω : Bond → Label) (j : Label), φ (update ω x j) ≤ φ ω + c j (ω x)  ⊢ φ ω + ∑ f ∈ S, c (τ f) (ω f) + c (τ f) (ω f) ≤ φ ω + (c (τ f) (ω f) + ∑ f ∈ S, c (τ f) (ω f)) -/ linarith

def cube (n : ℕ) : Finset Bond := Problem.box n ×ˢ univ
theorem mem_cube {n} : f ∈ cube n ↔ ∀ i, (f.1 i).natAbs ≤ n := by simp [cube, Problem.box]; /-> ⊢ (∀ (a : Fin 3), -↑n ≤ f.1 a ∧ f.1 a ≤ ↑n) ↔ ∀ (i : Fin 3), (f.1 i).natAbs ≤ n -/ grind
theorem card_box (n) : #(Problem.box n) = (2 * n + 1) ^ 3 := by simp [Problem.box]; omega
theorem card_cube (n) : #(cube n) = (2 * n + 1) ^ 3 * 3 := by simp [cube, card_box]
theorem shift_mem {n r t} (h : f ∈ cube r) (k : t ∈ Problem.box n) : (shift t).bond f ∈ cube (n + r) := by simp [mem_cube, Problem.box] at *; /-> h : ∀ (i : Fin 3), (f.1 i).natAbs ≤ r;  k : ∀ (a : Fin 3), -↑n ≤ t a ∧ t a ≤ ↑n  ⊢ ∀ (i : Fin 3), (f.1 i + t i).natAbs ≤ n + r -/ grind
theorem unif {F : Ω → ℝ} (h : Continuous F) (p : 0 < ε) : ∃ r, ∀ ω τ, (∀ e ∈ cube r, ω e = τ e) → |F ω - F τ| < ε := by
  refine (isCompact_univ.elim_directed_cover (fun r => {z : Ω × Ω | (∀ e ∈ cube r, z.1 e = z.2 e) → |F z.1 - F z.2| < ε}) (fun r => ?_) (fun z _ => ?_)
    (Monotone.directed_le fun a b l z h k => h fun e he => k e (by grind [mem_cube]))).imp fun r h ω τ => @h (ω, τ) trivial
  --> r : ℕ  ⊢ IsOpen {z | (∀ e ∈ cube r, z.1 e = z.2 e) → |F z.1 - F z.2| < ε}
  · simp only [← isClosed_compl_iff, Set.compl_setOf, Classical.not_imp, not_lt, Set.setOf_and, Set.setOf_forall]
    --> ⊢ IsClosed ((⋂ i ∈ cube r, {x | x.1 i = x.2 i}) ∩ {a | ε ≤ |F a.1 - F a.2|})
    exact .inter (isClosed_biInter fun _ _ => isClosed_eq (by fun_prop) (by fun_prop)) (isClosed_le (by fun_prop) (by fun_prop))
  --> z : Ω × Ω;  x✝ : z ∈ Set.univ  ⊢ z ∈ ⋃ i, {z | (∀ e ∈ cube i, z.1 e = z.2 e) → |F z.1 - F z.2| < ε}
  by_cases k : z.1 = z.2; /-> k : z.1 = z.2 -/ simp [k, p]
  --> k : ¬z.1 = z.2
  obtain ⟨e, k⟩ := ne_iff.1 k
  --> e : Bond;  k : z.1 e ≠ z.2 e
  exact Set.mem_iUnion.2 ((Finite.exists_le _).imp fun r h l => (k (l e (mem_cube.2 h))).elim)
theorem folner (F : Ω → Bond → ℝ) (h : Continuous (F · 0)) (k : ∀ (g : Aut) ω e, F (ω ∘ g.bond) e = F ω (g.bond e)) (p : 0 < ε) :
    ∀ᶠ n in atTop, ∀ ω τ, (∀ e ∈ cube n, ω e = τ e) → ∑ e ∈ cube n, |F ω e - F τ e| ≤ ε * #(cube n) := by
  obtain ⟨r, u⟩ := unif h (half_pos p)
  --> r : ℕ;  u : ∀ (ω τ : Ω), (∀ e ∈ cube r, ω e = τ e) → |F ω 0 - F τ 0| < ε / 2
  obtain ⟨C, b⟩ := (BM.of_continuous h).2
  --> C : ℝ;  b : ∀ (a : Ω), |F a 0| ≤ C
  have c := (abs_nonneg _).trans (b 0)
  --> c : 0 ≤ C
  have t := ((tendsto_add_mul_div_add_mul_atTop_nhds (𝕜 := ℝ) 1 (2 * r + 1) 2 two_ne_zero).pow 3 |>.const_sub 1 |>.mul_const (4 * C)).eventually_le_const (u := ε) (by simpa)
  --> t : ∀ᶠ (a : ℕ) in atTop, (1 - ((1 + 2 * ↑a) / (2 * ↑r + 1 + 2 * ↑a)) ^ 3) * (4 * C) ≤ ε
  rw [← map_add_atTop_eq_nat r]; rw [eventually_map]; filter_upwards [t] with n t ω τ w
  --> n : ℕ;  t : (1 - ((1 + 2 * ↑n) / (2 * ↑r + 1 + 2 * ↑n)) ^ 3) * (4 * C) ≤ ε;  ω τ : Ω
  --> w : ∀ e ∈ cube (n + r), ω e = τ e  ⊢ ∑ e ∈ cube (n + r), |F ω e - F τ e| ≤ ε * ↑(#(cube (n + r)))
  have a (e : Bond) ω : F ω e = F (ω ∘ (Aut.mk (.swap 0 e.2) e.1).bond) 0 := by simp [k, Aut.bond_apply]
  have s : cube n ⊆ cube (n + r) := by intro; /-> x✝ : Bond  ⊢ x✝ ∈ cube n → x✝ ∈ cube (n + r) -/ grind [mem_cube]
  grw [← sum_sdiff s, sum_le_card_nsmul _ _ (C + C) fun e _ => by grw [a, a e, abs_sub, b, b], sum_le_card_nsmul _ _ (ε / 2) fun e he => ?_]
  --> ⊢ #(cube (n + r) \ cube n) • (C + C) + #(cube n) • (ε / 2) ≤ ε * ↑(#(cube (n + r)))
  · simp only [nsmul_eq_mul, cast_card_sdiff s, card_cube]; push_cast; field_simp at t; /-> t : ((2 * ↑r + 1 + 2 * ↑n) ^ 3 - (1 + 2 * ↑n) ^ 3) * 4 * C ≤ (2 * ↑r + 1 + 2 * ↑n) ^ 3 * ε  ⊢ ((2 * (↑n + ↑r) + 1) ^ 3 * 3 - (2 * ↑n + 1) ^ 3 * 3) * (C + C) + (2 * ↑n + 1) ^ 3 * 3 * (ε / 2) ≤ ε * ((2 * (↑n + ↑r) + 1) ^ 3 * 3) -/ linarith [show (2 * n + 1) ^ 3 * ε ≤ (2 * (n + r) + 1) ^ 3 * ε by gcongr; /-> ⊢ ↑n ≤ ↑n + ↑r -/ simp]
  --> e : Bond;  he : e ∈ cube n  ⊢ |F ω e - F τ e| ≤ ε / 2
  rw [a, a e]; refine (u _ _ fun f hf => w _ (mem_cube.2 fun i => ?_)).le
  --> f : Bond;  hf : f ∈ cube r;  i : Fin 3
  --> ⊢ (({ dir := Equiv.swap 0 e.2, t := e.1 }.bond f).1 i).natAbs ≤ n + r
  simp only [Aut.bond_apply, Aut.site_apply]; /-> ⊢ (f.1 ((Equiv.symm (Equiv.swap 0 e.2)) i) + e.1 i).natAbs ≤ n + r -/ grw [Int.natAbs_add_le, mem_cube.1 hf, mem_cube.1 he, add_comm]
end Gibbs
end Mag
end
end

section -- Gibbs.Contract
/-! Dobrushin's contraction. -/
noncomputable section
namespace Mag.Gibbs
open MeasureTheory Function Finset Numerics
variable {Q : Measure (Ω × Ω)} (ω ω' : Ω) (e f : Bond) (i j : Label)

theorem gGap_eq (i j) : gGap i j = max 0 (fSign * (mX i - mX j)) := by simp +contextual [gGap]
theorem gCost_nonneg (i j) : 0 ≤ gCost i j := by rw [gCost, gGap_eq]; /-> ⊢ 0 ≤ max 0 (fSign * (mX i - mX j)) * gFlip (mX i) (mX j) -/ positivity [gFlip_pos i j]
theorem fSign_eq : fSign = 1 ∨ fSign = -1 := by unfold fSign; /-> ⊢ (if fSide = 2 then 1 else -1) = 1 ∨ (if fSide = 2 then 1 else -1) = -1 -/ split <;> simp
theorem ratio_le (l i) : (1 - mX l * cav (env ω) e) / (1 - mX i * cav (env ω) e) ∈ Set.Ioc 0 (gRatio l i) := by
  have p y := cav_const y e ▸ cav_pos' e (fun _ => y) i
  --> p : ∀ (y : ↑Val), 0 < 1 - mX i * (2 * ↑y / (1 - ↑y))
  have a := (div_le_iff₀ (p loVal)).1 (show _ ≤ gRatio l i from le_max_left ..)
  --> a : 1 - mX l * gLo ≤ gRatio l i * (1 - mX i * (2 * ↑loVal / (1 - ↑loVal)))
  have b := (div_le_iff₀ (p hiVal)).1 (show _ ≤ gRatio l i from le_max_right ..)
  --> b : 1 - mX l * gHi ≤ gRatio l i * (1 - mX i * (2 * ↑hiVal / (1 - ↑hiVal)))
  refine ⟨div_pos (cav_pos' ..) (cav_pos' ..), (div_le_iff₀ (cav_pos' ..)).2 ?_⟩
  --> ⊢ 1 - mX l * cav (env ω) e ≤ gRatio l i * (1 - mX i * cav (env ω) e)
  simp only [loVal, hiVal, gLo, gHi] at a b
  --> a : 1 - mX l * (2 * mLo / (1 - mLo)) ≤ gRatio l i * (1 - mX i * (2 * mLo / (1 - mLo)))
  --> b : 1 - mX l * (2 * mHi / (1 - mHi)) ≤ gRatio l i * (1 - mX i * (2 * mHi / (1 - mHi)))
  cases le_total (mX l) (gRatio l i * mX i) <;> nlinarith [(inRange_env ω).cav_le e, (inRange_env ω).le_cav e]
theorem gRatio_pos (l i) : 0 < gRatio l i := (ratio_le 0 0 l i).elim lt_of_lt_of_le
theorem pi_le : pi e ω i ≤ gP i := by
  rw [pi, cpi, div_div, gP, sum_range, mul_sum]
  --> ⊢ mNu ↑i / ∑ i_1, √(1 - mX ↑i * cav (env ω) e) * (mNu ↑i_1 / √(1 - mX ↑i_1 * cav (env ω) e)) ≤ mNu ↑i / ∑ i_1, mNu ↑i_1 / √(gRatio ↑i_1 ↑i)
  refine div_le_div_of_nonneg_left (mNu_pos _).le (sum_pos (fun l _ => by positivity [mNu_pos l, gRatio_pos l i]) univ_nonempty) (sum_le_sum fun l _ => ?_)
  --> l : Fin mN;  x✝ : l ∈ univ
  --> ⊢ mNu ↑l / √(gRatio ↑l ↑i) ≤ √(1 - mX ↑i * cav (env ω) e) * (mNu ↑l / √(1 - mX ↑l * cav (env ω) e))
  obtain ⟨a, b⟩ := ratio_le ω e l i
  --> a : 0 < (1 - mX ↑l * cav (env ω) e) / (1 - mX ↑i * cav (env ω) e)
  --> b : (1 - mX ↑l * cav (env ω) e) / (1 - mX ↑i * cav (env ω) e) ≤ gRatio ↑l ↑i
  have := mNu_pos l
  --> this : 0 < mNu ↑l
  grw [← b, Real.sqrt_div (cav_pos' ..).le, div_div_eq_mul_div]; apply le_of_eq; /-> ⊢ mNu ↑l * √(1 - mX ↑i * cav (env ω) e) / √(1 - mX ↑l * cav (env ω) e) = … -/ ring
theorem gP_pos : 0 < gP i := (cpi_pos ..).trans_le (pi_le 0 0 i)
theorem le_gSup : gRatio i 1 * gRatio i 1 ≤ gSup mN * gA (mX i) := (div_le_iff₀ (gA_pos _)).1 <|
  .trans (by rw [gSup]; simp) (monotone_nat_of_le_succ (f := gSup) (fun n => by rw [gSup.eq_1 (n + 1)]; simp) (Nat.succ_le_of_lt i.2))
theorem gSup_nonneg : 0 ≤ gSup mN := nonneg_of_mul_nonneg_left ((mul_self_nonneg _).trans (le_gSup 0)) (gA_pos _)
theorem gLip_nonneg (h : 0 < fSign * (mX i - mX j)) : 0 ≤ gLip i j := by unfold gLip; /-> ⊢ 0 ≤ gP ↑i * gP ↑j * (fSign * (mX ↑i - mX ↑j)) * gRatio 1 ↑i * gRatio 1 ↑j / 2 * gSup mN -/ positivity [gP_pos i, gP_pos j, gSup_nonneg, gRatio_pos 1 i, gRatio_pos 1 j]

theorem cross_le : let g := cav (env ω) e; let h := cav (env ω') e
    cross (pi e ω) (pi e ω') i j ≤ pi e ω i * pi e ω' j * (mX i - mX j) * ((g - h) / ((1 - mX i * g) * (1 - mX j * h))) / 2 := by
  intro g h
  --> g h : ℝ
  --> ⊢ cross (pi e ω) (pi e ω') i j ≤ pi e ω i * pi e ω' j * (mX ↑i - mX ↑j) * ((g - h) / ((1 - mX ↑i * g) * (1 - mX ↑j * h))) / 2
  have k {s t} (a : 0 < s) (b : 0 < t) : 1 - √s / √t ≤ (t / s - 1) / 2 := by
    have c := div_pos b a
    --> c : 0 < t / s
    have := Real.one_sub_inv_le_log_of_pos (Real.sqrt_pos.2 c)
    --> this : 1 - (√(t / s))⁻¹ ≤ Real.log √(t / s)
    rw [Real.log_sqrt c.le, Real.sqrt_div b.le, inv_div] at this; /-> this : 1 - √s / √t ≤ Real.log (t / s) / 2 -/ linarith [Real.log_le_sub_one_of_pos c]
  have p ω := cav_pos' e (env ω)
  --> p : ∀ (ω : Ω) (j : ℕ), 0 < 1 - mX j * cav (env ω) e
  convert! mul_le_mul_of_nonneg_left (k (mul_pos (p ω i) (p ω' j)) (mul_pos (p ω j) (p ω' i))) (mul_pos (cpi_pos e i (env ω)) (cpi_pos e j (env ω'))).le using 1
  --> ⊢ cross (pi e ω) (pi e ω') i j = cpi (cav (env ω) e) i * cpi (cav (env ω') e) j * (1 - √((1 - mX ↑i * cav (env ω) e) * (1 - mX ↑j * cav (env ω') e)) / √((1 - mX ↑j * cav (env ω) e) * (1 - mX ↑i * cav (env ω') e)))
  · simp only [cross, pi, cpi, Real.sqrt_mul (p _ _).le]; field [(Real.sqrt_pos.2 (p ω i)).ne', (Real.sqrt_pos.2 (p ω' j)).ne']
  --> ⊢ … = cpi (cav (env ω) e) i * cpi (cav (env ω') e) j * (((1 - mX ↑j * cav (env ω) e) * (1 - mX ↑i * cav (env ω') e) / ((1 - mX ↑i * cav (env ω) e) * (1 - mX ↑j * cav (env ω') e)) - 1) / 2)
  · rw [div_sub_one (mul_pos (p _ _) (p _ _)).ne']; simp only [pi, g, h]; /-> ⊢ … * (mX ↑i - mX ↑j) * ((cav (env ω) e - cav (env ω') e) / …) / 2 = cpi (cav (env ω) e) i * cpi (cav (env ω') e) j * (((1 - mX ↑j * cav (env ω) e) * (1 - mX ↑i * cav (env ω') e) - (1 - mX ↑i * cav (env ω) e) * (1 - mX ↑j * cav (env ω') e)) / ((1 - mX ↑i * cav (env ω) e) * (1 - mX ↑j * cav (env ω') e)) / 2) -/ ring

def pot := cav (env ω) e / (1 - mX 1 * cav (env ω) e)
@[fun_prop] theorem cont_pot : Continuous (pot · e) := .div (by fun_prop) (by fun_prop) fun _ => (cav_pos' ..).ne'
@[fun_prop] theorem bm_pot : BM (pot · e) := .of_continuous (by fun_prop)
theorem pot_aut (g : Aut) (ω e) : pot (ω ∘ g.bond) e = pot ω (g.bond e) := by simp [pot, env_comp, cav_aut]
theorem sum_pot (S : Finset Bond) : ∑ e ∈ S, max 0 (fSign * (pot (S.piecewise ω ω') e - pot ω' e)) ≤ ∑ f ∈ S, gSup mN * gCost (ω f) (ω' f) := by
  refine (tele (fun ω => ∑ e ∈ S, max 0 (fSign * (pot ω e - pot ω' e))) (gSup mN * gCost · ·) (fun f _ ω j => ?_) ω ω').trans (by simp)
  --> f : Bond;  x✝ : f ∈ S;  ω : Bond → Label;  j : Label
  --> ⊢ ∑ e ∈ S, max 0 (fSign * (pot (update ω f j) e - pot ω' e)) ≤ ∑ e ∈ S, max 0 (fSign * (pot ω e - pot ω' e)) + gSup mN * gCost ↑j ↑(ω f)
  obtain ⟨w, a, b, c⟩ := flip ω f j
  --> w : Bond → ℝ;  a : ∀ (e : Bond), 0 ≤ w e
  --> b : ∀ (e : Bond), Zb (env (update ω f j)) e e - Zb (env ω) e e = (mX ↑j - mX ↑(ω f)) * w e
  --> c : ∀ (S : Finset Bond), ∑ e ∈ S.erase f, gA (mX ↑(ω e)) * w e ≤ gFlip (mX ↑j) (mX ↑(ω f))
  have := gSup_nonneg
  --> this : 0 ≤ gSup mN
  grw [gCost, gGap_eq, ← c S, ← sub_le_iff_le_add', ← sum_sub_distrib, ← sum_erase S (a := f) (by simp [pot]), mul_sum, mul_sum]; gcongr 1 with e he
  --> e : Bond;  he : e ∈ S.erase f
  --> ⊢ … - … ≤ gSup mN * (max 0 (fSign * (mX ↑j - mX ↑(ω f))) * (gA (mX ↑(ω e)) * w e))
  have := a e; have := gA_pos (ω e); have := gRatio_pos (ω e) 1; have p ω := cav_pos' e (env ω)
  --> this✝¹ : 0 ≤ w e;  this✝ : 0 < gA (mX ↑(ω e));  this : 0 < gRatio (↑(ω e)) 1
  --> p : ∀ (ω : Ω) (j : ℕ), 0 < 1 - mX j * cav (env ω) e
  obtain ⟨⟨_, r⟩, _, s⟩ := ratio_le ω e (ω e) 1, ratio_le (update ω f j) e (ω e) 1
  --> left✝¹ : 0 < (1 - mX ↑(ω e) * cav (env ω) e) / (1 - mX 1 * cav (env ω) e)
  --> r : (1 - mX ↑(ω e) * cav (env ω) e) / (1 - mX 1 * cav (env ω) e) ≤ gRatio (↑(ω e)) 1
  --> left✝ : 0 < (1 - mX ↑(ω e) * cav (env (update ω f j)) e) / (1 - mX 1 * cav (env (update ω f j)) e)
  --> s : (1 - mX ↑(ω e) * cav (env (update ω f j)) e) / (1 - mX 1 * cav (env (update ω f j)) e) ≤ gRatio (↑(ω e)) 1
  refine (max_sub_max_le_max ..).trans (max_le (by rw [sub_self]; positivity) ?_)
  --> ⊢ fSign * (pot (update ω f j) e - pot ω' e) - fSign * (pot ω e - pot ω' e) ≤ …
  grw [mul_left_comm _ (gA _), ← mul_assoc, ← le_gSup]; nth_grw 1 [← r]; grw [← s, ← le_max_right, mul_assoc fSign, ← b]
  --> ⊢ … ≤ (1 - mX ↑(ω e) * cav (env ω) e) / (1 - mX 1 * cav (env ω) e) * ((1 - mX ↑(ω e) * cav (env (update ω f j)) e) / (1 - mX 1 * cav (env (update ω f j)) e)) * (fSign * (Zb (env (update ω f j)) e e - Zb (env ω) e e))
  simp only [Zb_self, coe_env, update_of_ne (ne_of_mem_erase he), sub_sub_sub_cancel_right]
  --> ⊢ … ≤ … * (fSign * (cav (env (update ω f j)) e / (1 - mX ↑(ω e) * cav (env (update ω f j)) e) - cav (env ω) e / (1 - mX ↑(ω e) * cav (env ω) e)))
  simp only [pot, div_sub_div _ _ (p _ _).ne' (p _ _).ne']; apply le_of_eq; field [(p _ _).ne', cav_ne']

theorem bm_pair (f : Label → Label → ℝ) (e) : BM fun z : Ω × Ω => f (z.1 e) (z.2 e) := .of_continuous (cont_pair ..)
@[fun_prop] theorem bm_gCost (e) : BM fun z : Ω × Ω => gCost (z.1 e) (z.2 e) := bm_pair (gCost · ·) e

namespace Inv
variable (hQ : Inv Q)
include hQ
/-- Mass transport. -/
theorem transport (w : Ω × Ω → Bond → Bond → ℝ) (V W : Ω × Ω → Bond → L2) (hw : ∀ f, Measurable (w · 0 f)) (hb : ∃ C, ∀ z f, |w z 0 f| ≤ C)
    (hV : Continuous (V · 0)) (hW : Continuous (W · 0)) : let k z a b := w z a b * (V z a b * W z a b)
    (∀ (g : Aut) z a b, k (z.1 ∘ g.bond, z.2 ∘ g.bond) a b = k z (g.bond a) (g.bond b)) →
    ∃ T, BM T ∧ (∀ z, HasSum (k z 0) (T z)) ∧ HasSum (fun a => ∫ z, k z a 0 ∂Q) (∫ z, T z ∂Q) := by
  intro k h
  --> k : Ω × Ω → Bond → Bond → ℝ
  --> h : ∀ (g : Aut) (z : Ω × Ω) (a b : Bond), k (z.1 ∘ ⇑g.bond, z.2 ∘ ⇑g.bond) a b = k z (g.bond a) (g.bond b)
  have := hQ.1
  --> this : IsProbabilityMeasure Q
  obtain ⟨C, hC⟩ := hb
  --> C : ℝ;  hC : ∀ (z : Ω × Ω) (f : Bond), |w z 0 f| ≤ C
  have a z : LqLe (k z 0) 1 _ := ((NormLe.of_abs_le ((abs_nonneg _).trans (hC z 0)) (hC z)).mul ((L2.lqLe _).mul (L2.lqLe _))).cast (by norm_num)
  --> a : ∀ (z : Ω × Ω), LqLe (k z 0) 1 (C * (‖V z 0‖ * ‖W z 0‖))
  have b z := ((a z).summable le_rfl).hasSum
  --> b : ∀ (z : Ω × Ω), HasSum (k z 0) (∑' (b : Bond), k z 0 b)
  have c f : Measurable (k · 0 f) := (hw f).mul (Continuous.measurable (by fun_prop))
  have d : BM fun z : Ω × Ω => C * (‖V z 0‖ * ‖W z 0‖) := .of_continuous (by fun_prop)
  exact ⟨_, ⟨.tsum c, d.2.imp fun _ h z => ((a z).abs_tsum_le le_rfl).trans (le_of_abs_le (h z))⟩, b,
    (AutInv.hasSum_col (k := fun a b => ∫ z, k z a b ∂Q) fun g a b => by simp only [← h, hQ.aut g (k · a b)]).2 (hasSum_integral_of_lqLe b a c d.integrable)⟩

theorem diag : ∫ z, max 0 (fSign * (pot z.1 0 - pot z.2 0)) ∂Q ≤ gSup mN * ∫ z, gCost (z.1 0) (z.2 0) ∂Q := le_of_forall_pos_le_add fun ε p => by
  --> ⊢ ∫ (z : Ω × Ω), max 0 (fSign * (pot z.1 0 - pot z.2 0)) ∂Q ≤ gSup mN * ∫ (z : Ω × Ω), gCost ↑(z.1 0) ↑(z.2 0) ∂Q + ε
  have := hQ.1
  --> this : IsProbabilityMeasure Q
  obtain ⟨n, h⟩ := (folner (fSign * pot · ·) (by fun_prop) (by simp [pot_aut]) p).exists
  --> n : ℕ
  --> h : ∀ (ω τ : Ω), (∀ e ∈ cube n, ω e = τ e) → ∑ e ∈ cube n, |fSign * pot ω e - fSign * pot τ e| ≤ ε * ↑(#(cube n))
  let F (z : Ω × Ω) e := max 0 (fSign * (pot z.1 e - pot z.2 e)) - gSup mN * gCost (z.1 e) (z.2 e)
  have a e : ∫ z, F z e ∂Q = ∫ z, F z 0 ∂Q := by obtain ⟨g, rfl⟩ := Aut.transitive 0 e; rw [← hQ.aut g (F · 0)]; /-> g : Aut  ⊢ ∫ (z : Ω × Ω), F z (g.bond 0) ∂Q = ∫ (z : Ω × Ω), F (z.1 ∘ ⇑g.bond, z.2 ∘ ⇑g.bond) 0 ∂Q -/ simp [F, pot_aut]
  have b : ∫ z, ∑ e ∈ cube n, F z e ∂Q ≤ ∫ _, ε * #(cube n) ∂Q := integral_mono (by bm) (by bm) fun z => by
    --> z : Ω × Ω  ⊢ ∑ e ∈ cube n, F z e ≤ ε * ↑(#(cube n))
    simp only [F, sum_sub_distrib]; grw [← sum_pot, ← h z.1 ((cube n).piecewise z.1 z.2) (by simp +contextual), ← sum_sub_distrib]; gcongr 1; clear * -; /-> x : Bond  ⊢ max 0 (fSign * (pot z.1 x - pot z.2 x)) - max 0 (fSign * (pot ((cube n).piecewise z.1 z.2) x - pot z.2 x)) ≤ |fSign * pot z.1 x - fSign * pot ((cube n).piecewise z.1 z.2) x| -/ grind
  --> b : ∫ (z : Ω × Ω), ∑ e ∈ cube n, F z e ∂Q ≤ ∫ (x : Ω × Ω), ε * ↑(#(cube n)) ∂Q
  rw [integral_finset_sum _ (by bm)] at b; simp only [a, mul_comm ε] at b; simp (disch := positivity) [card_cube, mul_le_mul_iff_right₀, F] at b
  --> b : ∫ (z : Ω × Ω), max 0 (fSign * (pot z.1 0 - pot z.2 0)) - gSup mN * gCost ↑(z.1 0) ↑(z.2 0) ∂Q ≤ ε
  lin_int at b; /-> b : ∫ (a : Ω × Ω), max 0 (fSign * (pot a.1 0 - pot a.2 0)) ∂Q - gSup mN * ∫ (a : Ω × Ω), gCost ↑(a.1 0) ↑(a.2 0) ∂Q ≤ ε -/ linarith

theorem int_cross {i j : Label} (n : 0 < fSign * (mX i - mX j)) : ∫ z, max 0 (cross (pi 0 z.1) (pi 0 z.2) i j) ∂Q ≤ gLip i j * ∫ z, gCost (z.1 0) (z.2 0) ∂Q := by
  have := hQ.1
  --> this : IsProbabilityMeasure Q
  have := gP_pos i; have := gP_pos j; have := gRatio_pos 1 i; have := gRatio_pos 1 j
  --> this✝² : 0 < gP ↑i;  this✝¹ : 0 < gP ↑j;  this✝ : 0 < gRatio 1 ↑i;  this : 0 < gRatio 1 ↑j
  grw [gLip, mul_assoc _ (gSup _), ← hQ.diag, ← integral_const_mul]
  --> ⊢ … ≤ ∫ (a : Ω × Ω), gP ↑i * gP ↑j * (fSign * (mX ↑i - mX ↑j)) * gRatio 1 ↑i * gRatio 1 ↑j / 2 * max 0 (fSign * (pot a.1 0 - pot a.2 0)) ∂Q
  refine integral_mono (by unfold cross; bm) (by bm) fun z => max_le (by positivity) ((cross_le ..).trans ?_)
  --> z : Ω × Ω
  --> ⊢ pi 0 z.1 i * pi 0 z.2 j * (mX ↑i - mX ↑j) * ((cav (env z.1) 0 - cav (env z.2) 0) / ((1 - mX ↑i * cav (env z.1) 0) * (1 - mX ↑j * cav (env z.2) 0))) / 2 ≤ … * max 0 (fSign * (pot z.1 0 - pot z.2 0))
  have p ω := cav_pos' 0 (env ω)
  --> p : ∀ (ω : Ω) (j : ℕ), 0 < 1 - mX j * cav (env ω) 0
  obtain ⟨⟨_, r⟩, _, s⟩ := ratio_le z.1 0 1 i, ratio_le z.2 0 1 j
  --> left✝¹ : 0 < (1 - mX 1 * cav (env z.1) 0) / (1 - mX ↑i * cav (env z.1) 0)
  --> r : (1 - mX 1 * cav (env z.1) 0) / (1 - mX ↑i * cav (env z.1) 0) ≤ gRatio 1 ↑i
  --> left✝ : 0 < (1 - mX 1 * cav (env z.2) 0) / (1 - mX ↑j * cav (env z.2) 0)
  --> s : (1 - mX 1 * cav (env z.2) 0) / (1 - mX ↑j * cav (env z.2) 0) ≤ gRatio 1 ↑j
  have := pi_gt 0 z.1 i; have := pi_gt 0 z.2 j
  --> this✝ : 0 < pi 0 z.1 i;  this : 0 < pi 0 z.2 j
  grw [← pi_le z.1 0 i, ← pi_le z.2 0 j, ← r, ← s, ← le_max_right, pot, pot, div_sub_div _ _ (p _ _).ne' (p _ _).ne']
  --> ⊢ … ≤ pi 0 z.1 i * pi 0 z.2 j * (fSign * (mX ↑i - mX ↑j)) * ((1 - mX 1 * cav (env z.1) 0) / (1 - mX ↑i * cav (env z.1) 0)) * ((1 - mX 1 * cav (env z.2) 0) / (1 - mX ↑j * cav (env z.2) 0)) / 2 * (fSign * ((cav (env z.1) 0 * (1 - mX 1 * cav (env z.2) 0) - (1 - mX 1 * cav (env z.1) 0) * cav (env z.2) 0) / ((1 - mX 1 * cav (env z.1) 0) * (1 - mX 1 * cav (env z.2) 0))))
  obtain h | h := fSign_eq <;> rw [h] <;> apply le_of_eq <;> field [(p _ _).ne', cav_ne']
end Inv

theorem exists_near (L M : Law) [@Exact M] (F : Gibbs.Pair.Facts) {err : ℕ → ℕ → ℝ} (e : ∀ i j, 0 ≤ err i j)
    (h : ∀ i j : Label, i < j → ∫ ω, max 0 (fSign * cross (L.cp 0 ω) (pi 0 ω) i j) ∂L.Pr ≤ err i j) :
    ∃ Q, Coup L M Q ∧ ∫ z, gPhi 0 (z.1 0) (z.2 0) ∂Q ≤ ∑ i : Label, ∑ j : Label, gFull i j * (err i j + err j i) := by
  obtain ⟨Q, c, k⟩ := exists_coup L M
  --> Q : Measure (Ω × Ω);  c : Coup L M Q
  --> k : ∀ {φ ψ : Label → Label → ℝ}, Tri φ ψ → ∫ (z : Ω × Ω), φ (z.1 0) (z.2 0) - mass ψ (pi 0 z.1) (pi 0 z.2) ∂Q ≤ ∫ (ω : Ω), mass φ (cp 0 ω) (pi 0 ω) ∂Pr
  have := c.prob
  --> this : IsProbabilityMeasure Q
  have m (i j : Label) {u a b} (p : 0 ≤ u) (h : 0 < fSign * (mX i - mX j) → a ≤ b) : gGap i j * u * a ≤ gGap i j * u * b := by
    rw [gGap_eq, max_def']; split; simp; have l := not_le.1 ‹_›; /-> h✝ : ¬fSign * (mX ↑i - mX ↑j) ≤ 0;  l : 0 < fSign * (mX ↑i - mX ↑j)  ⊢ fSign * (mX ↑i - mX ↑j) * u * a ≤ fSign * (mX ↑i - mX ↑j) * u * b -/ grw [h l]
  replace k (u v : Label → Label → ℝ) (p : ∀ i j, 0 ≤ u i j ∧ 0 ≤ v i j) (t : ∀ i m j : Label, m.1 = j ∨ gGap i j * u i j ≤ gGap i m * u i m + gGap m j * v m j)
      T (l : ∫ z, gCost (z.1 0) (z.2 0) ∂Q ≤ T) : ∫ z, gGap (z.1 0) (z.2 0) * u (z.1 0) (z.2 0) ∂Q ≤
        ∑ i : Label, ∑ j : Label, (gGap i j * u i j * (err i j + err j i) + gGap i j * v i j * gLip i j * T) := by
    specialize @k (fun i j => gGap i j * u i j) (fun i j => gGap i j * v i j) ⟨by simp [gGap], fun i m j => (t i m j).elim (by simp +contextual [Fin.val_inj, gGap]) id⟩
    --> k : ∫ (z : Ω × Ω), gGap ↑(z.1 0) ↑(z.2 0) * u (z.1 0) (z.2 0) - mass (fun i j => gGap ↑i ↑j * v i j) (pi 0 z.1) (pi 0 z.2) ∂Q ≤ ∫ (ω : Ω), mass (fun i j => gGap ↑i ↑j * u i j) (cp 0 ω) (pi 0 ω) ∂Pr
    rw [integral_sub (bm_pair (fun i j => gGap i j * u i j) 0).integrable (by unfold mass cross; bm), sub_le_iff_le_add] at k
    --> k : ∫ (a : Ω × Ω), gGap ↑(a.1 0) ↑(a.2 0) * u (a.1 0) (a.2 0) ∂Q ≤ … + ∫ (a : Ω × Ω), mass (fun i j => gGap ↑i ↑j * v i j) (pi 0 a.1) (pi 0 a.2) ∂Q
    grw [k]; unfold mass cross; lin_int; simp only [← sum_add_distrib, mul_assoc _ _ T]; gcongr 3 with i _ j
    --> i : Label;  a✝¹ : i ∈ univ;  j : Label;  a✝ : j ∈ univ
    --> ⊢ gGap ↑i ↑j * u i j * ∫ (a : Ω), max 0 (cp 0 a i * pi 0 a j - cp 0 a j * pi 0 a i) ∂Pr ≤ …
    · refine m i j (p i j).1 fun n => ?_
      --> n : 0 < fSign * (mX ↑i - mX ↑j)
      --> ⊢ ∫ (a : Ω), max 0 (cp 0 a i * pi 0 a j - cp 0 a j * pi 0 a i) ∂Pr ≤ err ↑i ↑j + err ↑j ↑i
      have o {i j : Label} (h : mX j < mX i) : i < j := mX_anti.reflect_lt h
      obtain s | s := fSign_eq <;> simp [s, cross] at n h
      --> s : fSign = 1;  n : mX ↑j < mX ↑i
      --> h : ∀ (i j : Label), i < j → ∫ (ω : Ω), max 0 (cp 0 ω i * pi 0 ω j - cp 0 ω j * pi 0 ω i) ∂Pr ≤ err ↑i ↑j
      · grw [h _ _ (o n), ← e j, add_zero]
      --> s : fSign = -1;  n : mX ↑i < mX ↑j
      --> h : ∀ (i j : Label), i < j → ∫ (ω : Ω), max 0 (cp 0 ω j * pi 0 ω i - cp 0 ω i * pi 0 ω j) ∂Pr ≤ err ↑i ↑j
      grw [h _ _ (o n), ← e i, zero_add]
    --> i : Label;  a✝¹ : i ∈ univ;  j : Label;  a✝ : j ∈ univ
    --> ⊢ gGap ↑i ↑j * v i j * ∫ (a : Ω × Ω), max 0 (pi 0 a.1 i * pi 0 a.2 j - pi 0 a.1 j * pi 0 a.2 i) ∂Q ≤ gGap ↑i ↑j * v i j * (gLip ↑i ↑j * T)
    exact m i j (p i j).2 fun n => (c.int_cross n).trans (mul_le_mul_of_nonneg_left l (gLip_nonneg i j n))
  have t (i m j : Label) := F.1.2 i i.2 m m.2 j j.2
  --> t : ∀ (i m j : Label), ↑m = ↑j ∨ (↑i = ↑m ∨ gCost ↑i ↑j ≤ gCost ↑i ↑m + gCost ↑m ↑j) ∧ gPhi 0 ↑i ↑j ≤ gPhi 0 ↑i ↑m + gPhi 1 ↑m ↑j
  refine ⟨Q, c, (k (|gRawPhi 0 · ·|) (|gRawPhi 1 · ·|) (by simp) (fun i m j => (t i m j).imp_right (·.2)) ((∑ i : Label, ∑ j : Label, gCost i j * (err i j + err j i)) / (1 - gRate)) ?_).trans (by
    --> ⊢ ∑ i, ∑ j, (gGap ↑i ↑j * |gRawPhi 0 ↑i ↑j| * (err ↑i ↑j + err ↑j ↑i) + gGap ↑i ↑j * |gRawPhi 1 ↑i ↑j| * gLip ↑i ↑j * ((∑ i, ∑ j, gCost ↑i ↑j * (err ↑i ↑j + err ↑j ↑i)) / (1 - gRate))) ≤ …
    unfold gFull; conv_lhs => simp only [← gPhi.eq_1]
    --> ⊢ ∑ x, ∑ x_1, (gPhi 0 ↑x ↑x_1 * (err ↑x ↑x_1 + err ↑x_1 ↑x) + gPhi 1 ↑x ↑x_1 * gLip ↑x ↑x_1 * …) ≤ ∑ i, ∑ j, |gPhi 0 ↑i ↑j + gLoop * gCost ↑i ↑j| * (err ↑i ↑j + err ↑j ↑i)
    grw [← le_abs_self (_ + _)]; swap; /-> i : Label;  a✝¹ : i ∈ univ;  j : Label;  a✝ : j ∈ univ  ⊢ 0 ≤ err ↑i ↑j + err ↑j ↑i -/ exact add_nonneg (e ..) (e ..)
    --> ⊢ … ≤ ∑ i, ∑ j, (gPhi 0 ↑i ↑j + gLoop * gCost ↑i ↑j) * (err ↑i ↑j + err ↑j ↑i)
    simp only [add_mul, sum_add_distrib, mul_assoc gLoop, ← mul_sum, ← sum_mul]; simp only [gLoop, sum_range]; apply le_of_eq; /-> ⊢ ∑ x, ∑ x_1, … + (∑ i, ∑ i_1, gPhi 1 ↑i ↑i_1 * gLip ↑i ↑i_1) * … = ∑ x, ∑ x_1, gPhi 0 ↑x ↑x_1 * (err ↑x ↑x_1 + err ↑x_1 ↑x) + (∑ i, ∑ i_1, gPhi 1 ↑i ↑i_1 * gLip ↑i ↑i_1) / (1 - gRate) * ∑ i, ∑ i_1, gCost ↑i ↑i_1 * (err ↑i ↑i_1 + err ↑i_1 ↑i) -/ ring)⟩
  --> ⊢ ∫ (z : Ω × Ω), gCost ↑(z.1 0) ↑(z.2 0) ∂Q ≤ (∑ i, ∑ j, gCost ↑i ↑j * (err ↑i ↑j + err ↑j ↑i)) / (1 - gRate)
  have : ∫ z, gCost (z.1 0) (z.2 0) ∂Q ≤ _ := k (fun i j => gFlip (mX i) (mX j)) (fun i j => gFlip (mX i) (mX j)) (by simp [(gFlip_pos ..).le])
    (fun i m j => (t i m j).imp_right (·.1.elim (by simp +contextual [gGap]) id)) _ le_rfl
  --> this : ∫ (z : Ω × Ω), gCost ↑(z.1 0) ↑(z.2 0) ∂Q ≤ ∑ i, ∑ j, (gGap ↑i ↑j * gFlip (mX ↑i) (mX ↑j) * (err ↑i ↑j + err ↑j ↑i) + gGap ↑i ↑j * gFlip (mX ↑i) (mX ↑j) * gLip ↑i ↑j * ∫ (z : Ω × Ω), gCost ↑(z.1 0) ↑(z.2 0) ∂Q)
  rw [le_div_iff₀' (sub_pos.2 F.1.1), one_sub_mul]
  --> ⊢ … - gRate * ∫ (z : Ω × Ω), gCost ↑(z.1 0) ↑(z.2 0) ∂Q ≤ ∑ i, …
  simpa [gRate, sum_range, sum_add_distrib, sum_mul, gCost] using this
end Gibbs
end Mag
end
end

section -- Cap.Exact
namespace Mag.Cap
open Numerics Finset MeasureTheory

theorem rare_exact [Law] [Exact] (F : Cap.Mu.Facts) : Rare Pr := by
  refine ⟨inferInstance, fun S a p => S.induction (by simp) fun e S h ih => ?_⟩
  --> S✝ : Finset Bond;  a : Bond → ℕ → ℝ;  p : ∀ (e : Bond) (k : ℕ), 0 ≤ a e k;  e : Bond;  S : Finset Bond
  --> h : e ∉ S
  --> ih : ∫ (ω : Ω), ∏ e ∈ S, vee (a e) (ω e) ∂Pr ≤ ∏ e ∈ S, (∑ k ∈ range mN, kProb k * a e k - save (a e) kStages)
  --> ⊢ ∫ (ω : Ω), ∏ e ∈ insert e S, vee (a e) (ω e) ∂Pr ≤ ∏ e ∈ insert e S, (∑ k ∈ range mN, kProb k * a e k - save (a e) kStages)
  have : 0 ≤ ∑ k ∈ range mN, kProb k * a e k := sum_nonneg fun k _ => mul_nonneg (kProb_nonneg k) (p ..)
  have u (ω : Ω) j : ∏ f ∈ S, vee (a f) (Function.update ω e j f) = ∏ f ∈ S, vee (a f) (ω f) := prod_congr rfl (by grind)
  simp only [prod_insert h]; grw [show save _ kStages = 0 by simp [save, F.1.1], sub_zero, ← ih, Exact.dlr e (by bm), ← integral_const_mul]; simp only [u, Function.update_self, ← mul_assoc, ← sum_mul]
  --> ⊢ ∫ (ω : Ω), (∑ i, cpi (cav (env ω) e) i * vee (a e) i) * ∏ f ∈ S, vee (a f) (ω f) ∂Pr ≤ ∫ (a_1 : Ω), (∑ k ∈ range mN, kProb k * a e k) * ∏ e ∈ S, vee (a e) (a_1 e) ∂Pr
  refine integral_mono (by bm) (by bm) fun ω => mul_le_mul_of_nonneg_right ?_ (prod_nonneg fun _ _ => vee_nonneg (p _) _)
  --> ω : Ω  ⊢ ∑ i, cpi (cav (env ω) e) i * vee (a e) i ≤ ∑ k ∈ range mN, kProb k * a e k
  simp only [vee, mul_sum, ← mul_assoc]; rw [sum_comm]; gcongr 1 with k m
  --> k : ℕ;  m : k ∈ range mN  ⊢ ∑ x, cpi (cav (env ω) e) x * kSide k ↑x * a e k ≤ kProb k * a e k
  rw [← sum_mul]; refine mul_le_mul_of_nonneg_right ((le_min ?_ ?_).trans (F.1.2 k (mem_range.1 m))) (p ..)
  --> ⊢ ∑ i, cpi (cav (env ω) e) i * kSide k ↑i ≤ 1
  · exact (sum_le_sum fun j _ => mul_le_of_le_one_right (cpi_pos ..).le (by rw [kSide]; split <;> simp)).trans_eq (sum_cpi ..)
  --> ⊢ ∑ i, cpi (cav (env ω) e) i * kSide k ↑i ≤ ∑ j ∈ range mN, gP j * kSide k j
  rw [sum_range]; gcongr; /-> i : Label;  a✝ : i ∈ univ  ⊢ 0 ≤ kSide k ↑i -/ exacts [kSide_nonneg .., Gibbs.pi_le ..]
end Cap
end Mag
end

section -- Cap.Four
/-! Bochner's theorem for kernels on bonds. -/
noncomputable section
namespace Mag.Cap
open Numerics Finset RealInnerProductSpace Real Mag.RP
variable (a b : Bond) (d : Fin 3) (c : ℕ) {x y z : ℕ}

theorem kDist_eq (x y : ℕ) : kDist x y = (x - y : ℤ).natAbs := by unfold kDist; /-> ⊢ x - y + (y - x) = (↑x - ↑y).natAbs -/ omega
def off := mid2 a d - mid2 b d
def sep := (off a b d).natAbs / 2
def sg (n : ℤ) : ℝ := if n < 0 then -1 else 1
def ker (F : ℕ → ℕ → ℕ → ℕ → ℕ → ℝ) (a b : Bond) := sg (off a b a.2) * sg (off a b b.2) * F a.2 b.2 (sep a b 0) (sep a b 1) (sep a b 2)
theorem off_eq : off a b d = 2 * (a.1 d - b.1 d) + kIs a.2 d - kIs b.2 d := by simp only [off, mid2_apply, kIs]; /-> ⊢ (2 * a.1 d + if d = a.2 then 1 else 0) - (2 * b.1 d + if d = b.2 then 1 else 0) = 2 * (a.1 d - b.1 d) + ↑(if ↑a.2 = ↑d then 1 else 0) - ↑(if ↑b.2 = ↑d then 1 else 0) -/ grind
theorem ker_hess : ker kHess = kerW w := by
  ext a b; let e (f : Bond) (s : ℕ) := if off a b f.2 < 0 ↔ s = 0 then tip f else f.1
  --> a b : Bond  ⊢ ker kHess a b = kerW w a b
  have h (d : Fin 3) s t (_ : s < 2) (_ : t < 2) : kSep (sep a b d) (kIs a.2 d) (kIs b.2 d) s t = ((e a s - e b t) d).natAbs := by
    have := off_eq a b d; simp only [kSep, kDist, sep, e, Pi.sub_apply, ite_apply, tip, Pi.add_apply, unit, Pi.single_apply, kIs, Fin.val_inj] at this ⊢; /-> this : off a b d = 2 * (a.1 d - b.1 d) + ↑(if a.2 = d then 1 else 0) - ↑(if b.2 = d then 1 else 0)  ⊢ (long) -/ grind
  have i := h 0; have j := h 1; have k := h 2; dsimp at i j k
  --> i : ∀ (s t : ℕ), s < 2 → t < 2 → kSep (sep a b 0) (kIs (↑a.2) 0) (kIs (↑b.2) 0) s t = (e a s 0 - e b t 0).natAbs
  --> j : ∀ (s t : ℕ), s < 2 → t < 2 → kSep (sep a b 1) (kIs (↑a.2) 1) (kIs (↑b.2) 1) s t = (e a s 1 - e b t 1).natAbs
  --> k : ∀ (s t : ℕ), s < 2 → t < 2 → kSep (sep a b 2) (kIs (↑a.2) 2) (kIs (↑b.2) 2) s t = (e a s 2 - e b t 2).natAbs
  simp [ker, kHess, sum_range_succ, i, j, k, e, sg, kerW, w, grad, -not_lt]; split_ifs <;> first | omega | ring
def cubic (F : ℕ → ℕ → ℕ → ℝ) (s : Site) := F (s 0).natAbs (s 1).natAbs (s 2).natAbs
def same (f : Site → ℝ) (a b : Bond) := if a.2 = b.2 then f (a.1 - b.1) else 0
theorem ker_scal (F : ℕ → ℕ → ℕ → ℝ) : ker (fun i j x y z => kIs i j * F x y z) a b = same (cubic F) a b := by
  by_cases h : a.2 = b.2 <;> simp +contextual [ker, same, cubic, kIs, sep, off_eq, h, Fin.val_inj, sg, Int.natAbs_mul]
theorem lap_cubic (F) : lap (cubic F) = cubic fun x y z => 6 * F x y z - F (x + 1) y z - F (x - 1 + (1 - x)) y z - F x (y + 1) z - F x (y - 1 + (1 - y)) z - F x y (z + 1) - F x y (z - 1 + (1 - z)) := by
  have h (g : ℕ → ℝ) (x : ℤ) : g (x + 1).natAbs + g (x - 1).natAbs = g (x.natAbs + 1) + g (x.natAbs - 1 + (1 - x.natAbs)) := by
    by_cases x < 0; rw [add_comm]; /-> h✝ : x < 0  ⊢ g (x - 1).natAbs + g (x + 1).natAbs = g (x.natAbs + 1) + g (x.natAbs - 1 + (1 - x.natAbs)) -/ all_goals congr 2 <;> omega
  ext s; simp [lap_apply, Fin.sum_univ_three, cubic, unit]
  --> s : Site  ⊢ (long)
  linarith [h (F · (s 1).natAbs (s 2).natAbs) (s 0), h (F (s 0).natAbs · (s 2).natAbs) (s 1), h (F (s 0).natAbs (s 1).natAbs) (s 2)]
theorem lap_w : lap w = scal := lap_cubic rW

def wide := |ker kMaj a b|
theorem wide_eq : wide a b = |kMaj a.2 b.2 (sep a b 0) (sep a b 1) (sep a b 2)| := by simp [wide, ker, sg, apply_ite abs]
theorem wide_symm : wide a b = wide b a := by simp only [wide_eq, sep, off, ← neg_sub (mid2 a _), Int.natAbs_neg, kMaj, kIs, add_comm a.2.1, eq_comm (a := a.2.1)]
theorem wide_iso (g : Iso) : wide (g.bond a) (g.bond b) = wide a b := by
  have s p x y z : kTri p x y z = kTri p x z y := by rw [kTri, kTri, max_comm, min_comm]
  have h (i j : Fin 3) (f : Fin 3 → ℕ) : kMaj i j (f 0) (f 1) (f 2) = kTri (kIs i j) (f (-i - j)) (f (-i - j + 1)) (f (-i - j + 2)) := by fin_cases i, j <;> rfl
  have k : ∀ (σ : Equiv.Perm (Fin 3)) i j, σ.symm (-σ i - σ j) = -i - j ∧ (σ.symm (-σ i - σ j + 1) = -i - j + 1 ∧ σ.symm (-σ i - σ j + 2) = -i - j + 2 ∨
    σ.symm (-σ i - σ j + 1) = -i - j + 2 ∧ σ.symm (-σ i - σ j + 2) = -i - j + 1) := by decide
  have e d : sep (g.bond a) (g.bond b) d = sep a b (g.dir.symm d) := by simp [sep, off, g.mid2_bond, g.site_apply, ← mul_sub, Int.natAbs_mul]
  rw [wide_eq, wide_eq, h, h]; simp only [e]; /-> ⊢ |kTri (kIs ↑(g.bond a).2 ↑(g.bond b).2) (sep a b ((Equiv.symm g.dir) (-(g.bond a).2 - (g.bond b).2))) (sep a b ((Equiv.symm g.dir) (-(g.bond a).2 - (g.bond b).2 + 1))) (sep a b ((Equiv.symm g.dir) (-(g.bond a).2 - (g.bond b).2 + 2)))| = |kTri (kIs ↑a.2 ↑b.2) (sep a b (-a.2 - b.2)) (sep a b (-a.2 - b.2 + 1)) (sep a b (-a.2 - b.2 + 2))| -/ obtain ⟨u, v | v⟩ := k g.dir a.2 b.2 <;> simp [g.bond_apply, u, v, kIs, Fin.val_inj, s]
theorem kMaj_zero (i j) (h : kR < x ∨ kR < y ∨ kR < z) : kMaj i j x y z = 0 := by simp (disch := omega) only [kMaj, kTri, if_pos, ite_self]

theorem pos_sum {ι} {A : Finset ι} {K : ι → Bond → Bond → ℝ} (h : ∀ i ∈ A, PosKer (K i)) : PosKer (∑ i ∈ A, K i · ·) := fun S c => by
  --> ⊢ 0 ≤ ∑ a ∈ S, ∑ b ∈ S, c a * (fun x1 x2 => ∑ i ∈ A, K i x1 x2) a b * c b
  simpa only [mul_sum, sum_mul, sum_comm (t := A)] using sum_nonneg (h · · S c)
theorem pos_gram {V} [NormedAddCommGroup V] [InnerProductSpace ℝ V] (v : Bond → V) {K} (h : PosKer K) : PosKer fun a b => ⟪v a, v b⟫ * K a b :=
  .mul (.of_bilin (innerₗ V) (fun _ => real_inner_self_nonneg) v) (fun _ _ => real_inner_comm ..) h
def wave (u v q : ℕ) (n : ℤ) := kChi n.natAbs * cos ((q + 1 / 2) * π / kGrid * (n / 2) + (u - v) * (π / 2))
theorem pos_wave (q) {K} (h : PosKer K) : PosKer fun a b : Bond => wave (kIs a.2 d) (kIs b.2 d) q (off a b d) * K a b := by
  convert! pos_gram (fun a => ∑ i ∈ range kWin, sin (π * (i + 1) / (kWin + 1)) • del (fun _ => i - mid2 a d, 0))
    (pos_gram (fun a => Complex.exp (((q + 1 / 2) * π / kGrid * (mid2 a d / 2) + kIs a.2 d * (π / 2) : ℝ) * .I)) h) using 3 with a b
  --> a b : Bond
  --> ⊢ … = ⟪∑ i ∈ range kWin, sin (π * (↑i + 1) / (↑kWin + 1)) • del (fun x => ↑i - mid2 a d, 0), ∑ i ∈ range kWin, sin (π * (↑i + 1) / (↑kWin + 1)) • del (fun x => ↑i - mid2 b d, 0)⟫ * (⟪Complex.exp (↑((↑q + 1 / 2) * π / ↑kGrid * (↑(mid2 a d) / 2) + ↑(kIs ↑a.2 ↑d) * (π / 2)) * Complex.I), Complex.exp (↑((↑q + 1 / 2) * π / ↑kGrid * (↑(mid2 b d) / 2) + ↑(kIs ↑b.2 ↑d) * (π / 2)) * Complex.I)⟫ * K a b)
  rw [← mul_assoc, wave, off]; congr 2
  --> ⊢ kChi (mid2 a d - mid2 b d).natAbs = …
  · generalize mid2 a d = m, mid2 b d = n; by_cases m < n; rw [real_inner_comm]
    --> m n : ℤ;  h✝ : m < n
    --> ⊢ kChi (m - n).natAbs = ⟪∑ i ∈ range kWin, sin (π * (↑i + 1) / (↑kWin + 1)) • del (fun x => ↑i - n, 0), ∑ i ∈ range kWin, sin (π * (↑i + 1) / (↑kWin + 1)) • del (fun x => ↑i - m, 0)⟫
    all_goals simp only [sum_inner, real_inner_smul_left]; simp [kChi, mul_sum, funext_iff]; congr! 3; omega
  --> ⊢ cos ((↑q + 1 / 2) * π / ↑kGrid * (↑(mid2 a d - mid2 b d) / 2) + (↑(kIs ↑a.2 ↑d) - ↑(kIs ↑b.2 ↑d)) * (π / 2)) = …
  simp only [Complex.inner, Complex.mul_re, Complex.conj_re, Complex.conj_im, Complex.exp_ofReal_mul_I_re, Complex.exp_ofReal_mul_I_im, mul_neg, sub_neg_eq_add, ← cos_sub]
  --> ⊢ … = cos (… + ↑(kIs ↑b.2 ↑d) * (π / 2) - ((↑q + 1 / 2) * π / ↑kGrid * (↑(mid2 a d) / 2) + ↑(kIs ↑a.2 ↑d) * (π / 2)))
  rw [← cos_neg]; push_cast; /-> ⊢ cos (-((↑q + 1 / 2) * π / ↑kGrid * ((↑(mid2 a d) - ↑(mid2 b d)) / 2) + …)) = … -/ ring_nf
theorem sum_cos {n : ℤ} (h : n.natAbs < 2 * c) : ∑ j ∈ range c, cos ((j + 1 / 2) * π / c * n) = if n = 0 then (c : ℝ) else 0 := by
  split_ifs with z; /-> z : n = 0  ⊢ ∑ j ∈ range c, cos ((↑j + 1 / 2) * π / ↑c * ↑n) = ↑c -/ simp [z]
  --> z : ¬n = 0  ⊢ ∑ j ∈ range c, cos ((↑j + 1 / 2) * π / ↑c * ↑n) = 0
  have : c ≠ 0 := by omega
  refine mul_left_cancel₀ (mul_ne_zero two_ne_zero (sin_ne_zero_iff (x := π / c * n / 2) |>.2 fun k e => z ?_)) ?_
  --> k : ℤ;  e : ↑k * π = π / ↑c * ↑n / 2  ⊢ n = 0
  · exact Int.eq_zero_of_dvd_of_natAbs_lt_natAbs (d := 2 * c) ⟨k, by field_simp at e; rify; linarith⟩ (by omega)
  --> ⊢ 2 * sin (π / ↑c * ↑n / 2) * ∑ j ∈ range c, cos ((↑j + 1 / 2) * π / ↑c * ↑n) = 2 * sin (π / ↑c * ↑n / 2) * 0
  rw [mul_sum]; convert! sum_range_sub (fun j => sin (n * (j / c * π))) c using 1
  --> ⊢ ∑ i ∈ range c, 2 * sin (π / ↑c * ↑n / 2) * cos ((↑i + 1 / 2) * π / ↑c * ↑n) = ∑ i ∈ range c, (sin (↑n * (↑(i + 1) / ↑c * π)) - sin (↑n * (↑i / ↑c * π)))
  · congr! 1; rw [sin_sub_sin]; push_cast; /-> a✝ : x✝ ∈ range c  ⊢ 2 * sin (π / ↑c * ↑n / 2) * cos ((↑x✝ + 1 / 2) * π / ↑c * ↑n) = 2 * sin ((↑n * ((↑x✝ + 1) / ↑c * π) - ↑n * (↑x✝ / ↑c * π)) / 2) * cos ((↑n * ((↑x✝ + 1) / ↑c * π) + ↑n * (↑x✝ / ↑c * π)) / 2) -/ ring_nf
  --> ⊢ 2 * sin (π / ↑c * ↑n / 2) * 0 = sin (↑n * (↑c / ↑c * π)) - sin (↑n * (↑0 / ↑c * π))
  · simp [this]

def turn (s i : ℕ) := (4 - s - i) % 3
theorem kSym3_swap {i j} (hi : i < 3) (hj : j < 3) (p q r) : kSym3 c (turn 0 i) (turn 0 j) q p r = kSym3 c i j p q r ∧ kSym3 c (turn 1 i) (turn 1 j) p r q = kSym3 c i j p q r := by
  have e x y z : kSym c (turn 0 i) (turn 0 j) y x z = kSym c i j x y z ∧ kSym c (turn 1 i) (turn 1 j) x z y = kSym c i j x y z := by
    have s p x y z : kTri p x y z = kTri p x z y := by rw [kTri, kTri, max_comm, min_comm]
    have f : kFun c y x z = kFun c x y z := by simp only [kFun, rW_swap, rK_swap]; /-> ⊢ (if c = 1 then rW x y z else ↑(kIs (y + x + z) 0) - (6 * rK x y z - rK x (y + 1) z - rK x (y - 1 + (1 - y)) z - rK y (x + 1) z - rK y (x - 1 + (1 - x)) z - rK x y (z + 1) - rK x y (z - 1 + (1 - z)))) = if c = 1 then rW x y z else ↑(kIs (x + y + z) 0) - (6 * rK x y z - rK y (x + 1) z - rK y (x - 1 + (1 - x)) z - rK x (y + 1) z - rK x (y - 1 + (1 - y)) z - rK x y (z + 1) - rK x y (z - 1 + (1 - z))) -/ ring_nf
    have g : kFun c x z y = kFun c x y z := by simp only [kFun, rW_swap', rK_swap']; /-> ⊢ (if c = 1 then rW x y z else ↑(kIs (x + z + y) 0) - (6 * rK x y z - rK (x + 1) y z - rK (x - 1 + (1 - x)) y z - rK x y (z + 1) - rK x y (z - 1 + (1 - z)) - rK x z (y + 1) - rK x z (y - 1 + (1 - y)))) = if c = 1 then rW x y z else ↑(kIs (x + y + z) 0) - (6 * rK x y z - rK (x + 1) y z - rK (x - 1 + (1 - x)) y z - rK x z (y + 1) - rK x z (y - 1 + (1 - y)) - rK x y (z + 1) - rK x y (z - 1 + (1 - z))) -/ ring_nf
    unfold kSym; rw [f, g]; interval_cases i <;> interval_cases j <;> simp [turn, kMaj, kHess, kIs, s, rW_swap, rW_swap']
  have k : ∀ i < 3, ∀ s < 2, ∀ d < 3, kIs (turn s i) d = kIs i ((4 - s - d) % 3) := by decide
  simp (disch := omega) only [kSym3, kSym2, kSym1, mul_sum, e, k]; constructor; congr! 1
  --> a✝ : x✝ ∈ range (kR + 1)  ⊢ (long)
  all_goals rw [sum_comm]; congr! 2; dsimp; ring_nf
theorem kHat_eq {i j} (hi : i < 3) (hj : j < 3) (p q r) : kHat c i j p q r = kSym3 c i j p q r := by
  have h o p q r : kHat3 c o p q r = kSym3 c o (2 * o) p q r := by
    obtain z | z := (c * o).eq_zero_or_pos; simp only [kHat3, kHat2, kHat1, z, Nat.sub_zero, one_mul]; /-> z : c * o = 0  ⊢ ∑ x ∈ range (kR + 1), kCos (kIs o 2) (kIs (2 * o) 2) r x * ∑ x_1 ∈ range (kR + 1), kCos (kIs o 1) (kIs (2 * o) 1) q x_1 * ∑ x_2 ∈ range (kR + 1), kCos (kIs o 0) (kIs (2 * o) 0) p x_2 * kHat0 c o x x_1 x_2 = kSym3 c o (2 * o) p q r -/ rfl
    --> z : c * o > 0
    rw [kHat3, Nat.sub_eq_zero_of_le z]; simp at z; /-> z : 0 < c ∧ 0 < o  ⊢ ∑ z ∈ range (0 * (kR + 1)), kCos (kIs o 2) (kIs (2 * o) 2) r z * kHat2 c o p q z = kSym3 c o (2 * o) p q r -/ simp [kSym3, kSym2, kSym1, kSym, z.1.ne', show kIs o (2 * o) = 0 from if_neg (by omega)]
  have s (i j) (a : i < 3 := by decide) (b : j < 3 := by decide) := kSym3_swap c a b
  --> s : ∀ (i j : ℕ), autoParam (i < 3) kHat_eq._auto_1_9 → autoParam (j < 3) kHat_eq._auto_1_11 → ∀ (p q r : ℕ), kSym3 c (turn 0 i) (turn 0 j) q p r = kSym3 c i j p q r ∧ kSym3 c (turn 1 i) (turn 1 j) p r q = kSym3 c i j p q r
  have := s 0 0; have := s 1 1; have := s 1 2; have := s 2 0; have := s 0 1; simp only [kHat, h]; clear h s
  --> this✝³ : ∀ (p q r : ℕ), kSym3 c (turn 0 0) (turn 0 0) q p r = kSym3 c 0 0 p q r ∧ kSym3 c (turn 1 0) (turn 1 0) p r q = kSym3 c 0 0 p q r
  --> this✝² : ∀ (p q r : ℕ), kSym3 c (turn 0 1) (turn 0 1) q p r = kSym3 c 1 1 p q r ∧ kSym3 c (turn 1 1) (turn 1 1) p r q = kSym3 c 1 1 p q r
  --> this✝¹ : ∀ (p q r : ℕ), kSym3 c (turn 0 1) (turn 0 2) q p r = kSym3 c 1 2 p q r ∧ kSym3 c (turn 1 1) (turn 1 2) p r q = kSym3 c 1 2 p q r
  --> this✝ : ∀ (p q r : ℕ), kSym3 c (turn 0 2) (turn 0 0) q p r = kSym3 c 2 0 p q r ∧ kSym3 c (turn 1 2) (turn 1 0) p r q = kSym3 c 2 0 p q r
  --> this : ∀ (p q r : ℕ), kSym3 c (turn 0 0) (turn 0 1) q p r = kSym3 c 0 1 p q r ∧ kSym3 c (turn 1 0) (turn 1 1) p r q = kSym3 c 0 1 p q r
  --> ⊢ kSym3 c (1 - kIs i j) (2 * (1 - kIs i j)) (kPick (6 - i - j) p q r) (kPick (i + kIs i j) p q r) (kPick (j + 2 * kIs i j) p q r) = kSym3 c i j p q r
  dsimp [turn] at *; interval_cases i <;> interval_cases j <;> dsimp [kIs, kPick] <;> grind only
variable [F : Fact Cap.Wave.Facts] {c}
theorem invert (f : ℕ → ℝ) : ∑ q ∈ range kGrid, wave (kIs a.2 d) (kIs b.2 d) q (off a b d) * ∑ x ∈ range (kR + 1), kCos (kIs a.2 d) (kIs b.2 d) q x * f x
    = f (sep a b d) * if kR < sep a b d then 0 else sg (off a b d) ^ (kIs a.2 d + kIs b.2 d) := by
  have ⟨e, hu, hv⟩ : _ ∧ kIs a.2 d < 2 ∧ kIs b.2 d < 2 := ⟨off_eq a b d, by unfold kIs; /-> ⊢ (if ↑a.2 = ↑d then 1 else 0) < 2 ∧ (if ↑b.2 = ↑d then 1 else 0) < 2 -/ grind⟩
  --> e : off a b d = 2 * (a.1 d - b.1 d) + ↑(kIs ↑a.2 ↑d) - ↑(kIs ↑b.2 ↑d);  hu : kIs ↑a.2 ↑d < 2
  --> hv : kIs ↑b.2 ↑d < 2
  rw [sep]; generalize off a b d = n, kIs a.2 d = u, kIs b.2 d = v at *
  --> n : ℤ;  u v : ℕ;  e : n = 2 * (a.1 d - b.1 d) + ↑u - ↑v;  hu : u < 2;  hv : v < 2
  --> ⊢ ∑ q ∈ range kGrid, wave u v q n * ∑ x ∈ range (kR + 1), kCos u v q x * f x = f (n.natAbs / 2) * if kR < n.natAbs / 2 then 0 else sg n ^ (u + v)
  refine .trans ?_ ((sum_ite_eq (range (kR + 1)) (n.natAbs / 2) (f · * sg n ^ (u + v))).trans (by grind))
  --> ⊢ … = ∑ x ∈ range (kR + 1), if n.natAbs / 2 = x then f x * sg n ^ (u + v) else 0
  simp only [mul_sum, wave, kCos]; rw [sum_comm]; congr! 1 with x hx; rw [mem_range] at hx
  --> x : ℕ;  hx : x < kR + 1
  --> ⊢ ∑ x_1 ∈ range kGrid, kChi n.natAbs * cos ((↑x_1 + 1 / 2) * π / ↑kGrid * (↑n / 2) + (↑u - ↑v) * (π / 2)) * (cos ((↑x_1 + 1 / 2) * π / ↑kGrid * (↑(2 * x + (u + v) % 2) / 2) + (↑u - ↑v) * (π / 2)) / kAmp (2 * x + (u + v) % 2) * f x) = …
  generalize hm : 2 * x + (u + v) % 2 = m; have p := (F.1.1.2 m (by omega)).ne'
  --> m : ℕ;  hm : 2 * x + (u + v) % 2 = m;  p : kAmp m ≠ 0
  --> ⊢ ∑ x_1 ∈ range kGrid, … * (cos ((↑x_1 + 1 / 2) * π / ↑kGrid * (↑m / 2) + (↑u - ↑v) * (π / 2)) / kAmp m * f x) = …
  by_cases h : kWin ≤ n.natAbs
  --> h : kWin ≤ n.natAbs
  · have : kChi n.natAbs = 0 := sum_eq_zero fun _ _ => sum_eq_zero (by grind)
    rw [if_neg fun _ => p (by simp [kAmp, show m = n.natAbs by omega, this])]; /-> ⊢ ∑ x_1 ∈ range kGrid, kChi n.natAbs * cos ((↑x_1 + 1 / 2) * π / ↑kGrid * (↑n / 2) + (↑u - ↑v) * (π / 2)) * (cos ((↑x_1 + 1 / 2) * π / ↑kGrid * (↑m / 2) + (↑u - ↑v) * (π / 2)) / kAmp m * f x) = 0 -/ simp [this]
  --> h : ¬kWin ≤ n.natAbs
  obtain ⟨k, hk⟩ : ∃ k, n = 2 * k + m := ⟨(n - m) / 2, by omega⟩
  have t (α β : ℝ) : cos (α + (u - v) * (π / 2)) * cos (β + (u - v) * (π / 2)) = (cos (α - β) + (-1) ^ (u + v) * cos (α + β)) / 2 := by
    interval_cases u <;> interval_cases v <;> simp [cos_add, cos_sub] <;> ring
  rw [kWin] at h
  --> h : ¬4 * kGrid - 2 * kR - 2 ≤ n.natAbs
  convert! congr(($(@sum_cos kGrid k (by omega)) + (-1) ^ (u + v) * $(@sum_cos kGrid (k + m) (by omega))) / 2 * (kChi n.natAbs / kAmp m * f x)) using 1
  --> ⊢ … = (∑ j ∈ range kGrid, cos ((↑j + 1 / 2) * π / ↑kGrid * ↑k) + (-1) ^ (u + v) * ∑ j ∈ range kGrid, cos ((↑j + 1 / 2) * π / ↑kGrid * ↑(k + ↑m))) / 2 * (kChi n.natAbs / kAmp m * f x)
  · rw [mul_sum, ← sum_add_distrib, sum_div, sum_mul]; congr! 1 with q; generalize (q + 1 / 2) * π / kGrid = θ
    --> q : ℕ;  a✝ : q ∈ range kGrid;  θ : ℝ
    --> ⊢ kChi n.natAbs * cos (θ * (↑n / 2) + (↑u - ↑v) * (π / 2)) * (cos (θ * (↑m / 2) + (↑u - ↑v) * (π / 2)) / kAmp m * f x) = (cos (θ * ↑k) + (-1) ^ (u + v) * cos (θ * ↑(k + ↑m))) / 2 * (kChi n.natAbs / kAmp m * f x)
    linear_combination (norm := (push_cast [hk]; ring_nf)) t (θ * (n / 2)) (θ * (m / 2)) * (kChi n.natAbs / kAmp m * f x)
  --> ⊢ (if n.natAbs / 2 = x then f x * sg n ^ (u + v) else 0) = ((if k = 0 then ↑kGrid else 0) + (-1) ^ (u + v) * if k + ↑m = 0 then ↑kGrid else 0) / 2 * (kChi n.natAbs / kAmp m * f x)
  by_cases k : n.natAbs = m; swap; /-> hk : n = 2 * k✝ + ↑m;  k : ¬n.natAbs = m  ⊢ … = ((if k✝ = 0 then ↑kGrid else 0) + (-1) ^ (u + v) * if k✝ + ↑m = 0 then ↑kGrid else 0) / 2 * (kChi n.natAbs / kAmp m * f x) -/ simp (disch := omega) [if_neg]
  --> hk : n = 2 * k✝ + ↑m;  k : n.natAbs = m
  --> ⊢ … = ((if k✝ = 0 then ↑kGrid else 0) + (-1) ^ (u + v) * if k✝ + ↑m = 0 then ↑kGrid else 0) / 2 * (kChi n.natAbs / kAmp m * f x)
  rw [k]; field_simp; rw [kAmp, kIs, sg, neg_one_pow_eq_ite]; /-> ⊢ (if m / 2 = x then f x * (if n < 0 then -1 else 1) ^ (u + v) else 0) * 2 * (↑kGrid * kChi m * ↑(1 + if m = 0 then 1 else 0) / 2) = f x * ((if k✝ = 0 then ↑kGrid else 0) + (if Even (u + v) then 1 else -1) * if k✝ + ↑m = 0 then ↑kGrid else 0) * kChi m -/ split_ifs <;> first | omega | simp only [one_pow, neg_one_pow_eq_ite]; grind
theorem kSym3_psd p (i : p < kGrid) q (j : q < kGrid) r (k : r < kGrid) c (hc : c < kChecks) : psd 3 (kSym3 c · · p q r) := by
  let P p q r := psd 3 (kSym3 c · · p q r)
  have t {A B} s (_ : s < 2) (e : ∀ i < 3, ∀ j < 3, B i j = A (turn s i) (turn s j)) (h : psd 3 A) : psd 3 B := fun v => (h (v <| turn s ·)).trans_eq <| by
    --> A B : ℕ → ℕ → ℝ;  s : ℕ;  x✝ : s < 2;  e : ∀ i < 3, ∀ j < 3, B i j = A (turn s i) (turn s j)
    --> h : psd 3 A;  v : ℕ → ℝ
    --> ⊢ ∑ i ∈ range 3, ∑ j ∈ range 3, v (turn s i) * A i j * v (turn s j) = ∑ i ∈ range 3, ∑ j ∈ range 3, v i * B i j * v j
    interval_cases s <;> simp [sum_range_succ, e, turn] <;> ring
  have a {p q r} : P q p r → P p q r := t 0 (by decide) fun _ i _ j => (kSym3_swap c i j ..).1.symm
  have b {p q r} : P p r q → P p q r := t 1 (by decide) fun _ i _ j => (kSym3_swap c i j ..).2.symm
  have h {p q r} (h : p < kGrid ∧ q ≤ p ∧ r ≤ q) : P p q r := fun v => (F.1.2.1 p h.1 q (by omega) r (by omega) c hc v).trans_eq <| by
    --> i : p✝ < kGrid;  j : q✝ < kGrid;  k : r✝ < kGrid;  h : p < kGrid ∧ q ≤ p ∧ r ≤ q;  v : ℕ → ℝ
    --> ⊢ ∑ i ∈ range 3, ∑ j ∈ range 3, v i * (fun i j => kHat c i j p q r) i j * v j = ∑ i ∈ range 3, ∑ j ∈ range 3, v i * (fun x1 x2 => kSym3 c x1 x2 p q r) i j * v j
    congr! 4 with i a j b; /-> i : ℕ;  a : i ∈ range 3;  j : ℕ;  b : j ∈ range 3  ⊢ (fun i j => kHat c i j p q r) i j = (fun x1 x2 => kSym3 c x1 x2 p q r) i j -/ exact kHat_eq c (mem_range.1 a) (mem_range.1 b) ..
  by_cases p ≤ q <;> by_cases q ≤ r <;> by_cases p ≤ r <;> [apply a ∘ b ∘ a; skip; apply a ∘ b; apply a; apply b ∘ a; apply b; skip; skip] <;> exact h (by omega)
theorem bochner (hc : c < kChecks) : PosKer (ker (kSym c)) := by
  have h := kSym3_psd; simp only [← mem_range (n := kGrid)] at h
  --> h : ∀ p ∈ range kGrid, ∀ q ∈ range kGrid, ∀ r ∈ range kGrid, ∀ c < kChecks, psd 3 fun x1 x2 => kSym3 c x1 x2 p q r
  convert! pos_sum fun p i => pos_wave 0 p <| pos_sum fun q j => pos_wave 1 q <| pos_sum fun r k => pos_wave 2 r (K := (kSym3 c ·.2 ·.2 p q r)) fun S v =>
    (h p i q j r k c hc fun i => ∑ a ∈ S, if a.2.1 = i then v a else 0).trans_eq ?_ with a b
  swap; simp only [sum_mul]; /-> p : ℕ;  i : p ∈ range kGrid;  q : ℕ;  j : q ∈ range kGrid;  r : ℕ;  k : r ∈ range kGrid;  S : Finset Bond;  v : Bond → ℝ  ⊢ (∑ x ∈ range 3, ∑ x_1 ∈ range 3, ∑ i ∈ S, (if ↑i.2 = x then v i else 0) * kSym3 c x x_1 p q r * ∑ a ∈ S, if ↑a.2 = x_1 then v a else 0) = ∑ x ∈ S, ∑ x_1 ∈ S, v x * kSym3 c (↑x.2) (↑x_1.2) p q r * v x_1 -/ simp [mul_sum, sum_comm (s := range 3) (t := S)]
  --> a b : Bond
  --> ⊢ ker (kSym c) a b = ∑ i ∈ range kGrid, wave (kIs ↑a.2 ↑0) (kIs ↑b.2 ↑0) i (off a b 0) * ∑ i_1 ∈ range kGrid, wave (kIs ↑a.2 ↑1) (kIs ↑b.2 ↑1) i_1 (off a b 1) * ∑ i_2 ∈ range kGrid, wave (kIs ↑a.2 ↑2) (kIs ↑b.2 ↑2) i_2 (off a b 2) * kSym3 c (↑a.2) (↑b.2) i i_1 i_2
  have i := invert a b 0; have j := invert a b 1; have k := invert a b 2; dsimp at i j k ⊢
  --> i : ∀ (f : ℕ → ℝ), ∑ q ∈ range kGrid, wave (kIs (↑a.2) 0) (kIs (↑b.2) 0) q (off a b 0) * ∑ x ∈ range (kR + 1), kCos (kIs (↑a.2) 0) (kIs (↑b.2) 0) q x * f x = f (sep a b 0) * if kR < sep a b 0 then 0 else sg (off a b 0) ^ (kIs (↑a.2) 0 + kIs (↑b.2) 0)
  --> j : ∀ (f : ℕ → ℝ), ∑ q ∈ range kGrid, wave (kIs (↑a.2) 1) (kIs (↑b.2) 1) q (off a b 1) * ∑ x ∈ range (kR + 1), kCos (kIs (↑a.2) 1) (kIs (↑b.2) 1) q x * f x = f (sep a b 1) * if kR < sep a b 1 then 0 else sg (off a b 1) ^ (kIs (↑a.2) 1 + kIs (↑b.2) 1)
  --> k : ∀ (f : ℕ → ℝ), ∑ q ∈ range kGrid, wave (kIs (↑a.2) 2) (kIs (↑b.2) 2) q (off a b 2) * ∑ x ∈ range (kR + 1), kCos (kIs (↑a.2) 2) (kIs (↑b.2) 2) q x * f x = f (sep a b 2) * if kR < sep a b 2 then 0 else sg (off a b 2) ^ (kIs (↑a.2) 2 + kIs (↑b.2) 2)
  --> ⊢ ker (kSym c) a b = ∑ i ∈ range kGrid, wave (kIs (↑a.2) 0) (kIs (↑b.2) 0) i (off a b 0) * ∑ i_1 ∈ range kGrid, wave (kIs (↑a.2) 1) (kIs (↑b.2) 1) i_1 (off a b 1) * ∑ i_2 ∈ range kGrid, wave (kIs (↑a.2) 2) (kIs (↑b.2) 2) i_2 (off a b 2) * kSym3 c (↑a.2) (↑b.2) i i_1 i_2
  simp only [kSym3, k, ← mul_assoc (wave ..), ← sum_mul, kSym2, j, kSym1, i, ker]
  --> ⊢ sg (off a b a.2) * sg (off a b b.2) * kSym c (↑a.2) (↑b.2) (sep a b 0) (sep a b 1) (sep a b 2) = ((kSym c (↑a.2) (↑b.2) (sep a b 0) (sep a b 1) (sep a b 2) * if kR < sep a b 0 then 0 else sg (off a b 0) ^ (kIs (↑a.2) 0 + kIs (↑b.2) 0)) * if kR < sep a b 1 then 0 else sg (off a b 1) ^ (kIs (↑a.2) 1 + kIs (↑b.2) 1)) * if kR < sep a b 2 then 0 else sg (off a b 2) ^ (kIs (↑a.2) 2 + kIs (↑b.2) 2)
  by_cases k : kR < sep a b 0 ∨ kR < sep a b 1 ∨ kR < sep a b 2
  --> k : kR < sep a b 0 ∨ kR < sep a b 1 ∨ kR < sep a b 2
  · suffices kSym c a.2 b.2 (sep a b 0) (sep a b 1) (sep a b 2) = 0 by simp only [this, zero_mul, mul_zero]
    rw [kSym, kMaj_zero _ _ k, kHess, sum_eq_zero fun s _ => sum_eq_zero fun t m => ?_]; all_goals unfold kR at k
    --> k : rSize + 1 < sep a b 0 ∨ rSize + 1 < sep a b 1 ∨ rSize + 1 < sep a b 2
    --> ⊢ (if c = 0 then 0 - 0 else ↑(kIs ↑a.2 ↑b.2) * kFun c (sep a b 0) (sep a b 1) (sep a b 2)) = 0
    · rw [kFun, kIs.eq_1 _ 0, if_neg (c := _ + _ = 0) (by omega)]; simp (disch := omega) [rK, rW_eq_zero]
    --> k : rSize + 1 < sep a b 0 ∨ rSize + 1 < sep a b 1 ∨ rSize + 1 < sep a b 2;  s : ℕ;  x✝ : s ∈ range 2
    --> t : ℕ;  m : t ∈ range 2
    --> ⊢ (if s = t then 1 else -1) * rW (kSep (sep a b 0) (kIs (↑a.2) 0) (kIs (↑b.2) 0) s t) (kSep (sep a b 1) (kIs (↑a.2) 1) (kIs (↑b.2) 1) s t) (kSep (sep a b 2) (kIs (↑a.2) 2) (kIs (↑b.2) 2) s t) = 0
    have u x d : x ≤ 1 ∨ x ≤ kSep x (kIs a.2 d) (kIs b.2 d) s t + 1 := by unfold kSep kDist kIs; /-> ⊢ x ≤ 1 ∨ x ≤ ((x + ((if ↑b.2 = d then 1 else 0) - if ↑a.2 = d then 1 else 0) + s * if ↑a.2 = d then 1 else 0) - t * if ↑b.2 = d then 1 else 0) + ((t * if ↑b.2 = d then 1 else 0) - (x + ((if ↑b.2 = d then 1 else 0) - if ↑a.2 = d then 1 else 0) + s * if ↑a.2 = d then 1 else 0)) + 1 -/ grind
    have := u (sep a b 0) 0; have := u (sep a b 1) 1; have := u (sep a b 2) 2; /-> this✝¹ : sep a b 0 ≤ 1 ∨ sep a b 0 ≤ kSep (sep a b 0) (kIs (↑a.2) 0) (kIs (↑b.2) 0) s t + 1;  this✝ : sep a b 1 ≤ 1 ∨ sep a b 1 ≤ kSep (sep a b 1) (kIs (↑a.2) 1) (kIs (↑b.2) 1) s t + 1;  this : sep a b 2 ≤ 1 ∨ sep a b 2 ≤ kSep (sep a b 2) (kIs (↑a.2) 2) (kIs (↑b.2) 2) s t + 1 -/ simp (disch := omega) [rW_eq_zero]
  --> k : ¬(kR < sep a b 0 ∨ kR < sep a b 1 ∨ kR < sep a b 2)
  have u (i : Fin 3) : sg (off a b i) = ∏ d : Fin 3, sg (off a b d) ^ kIs i d := by simp [kIs, Fin.val_inj]
  simp only [not_or] at k; rw [u a.2, u b.2]; simp [k, Fin.prod_univ_three]; /-> k : ¬kR < sep a b 0 ∧ ¬kR < sep a b 1 ∧ ¬kR < sep a b 2  ⊢ sg (off a b 0) ^ kIs (↑a.2) 0 * sg (off a b 1) ^ kIs (↑a.2) 1 * sg (off a b 2) ^ kIs (↑a.2) 2 * (sg (off a b 0) ^ kIs (↑b.2) 0 * sg (off a b 1) ^ kIs (↑b.2) 1 * sg (off a b 2) ^ kIs (↑b.2) 2) * … = … * … * … * … -/ ring

theorem pos_maj : PosKer (ker kMaj - kerW w) := by convert! bochner F.1.1.1; rw [← ker_hess]; ext; /-> x✝¹ x✝ : Bond  ⊢ (ker kMaj - ker kHess) x✝¹ x✝ = ker (kSym 0) x✝¹ x✝ -/ simp [ker, kSym, mul_sub]
theorem pos_scal (h : c + 1 < kChecks) : PosKer (same (cubic (kFun (c + 1)))) := by convert! bochner h; ext; /-> x✝¹ x✝ : Bond  ⊢ same (cubic (kFun (c + 1))) x✝¹ x✝ = ker (kSym (c + 1)) x✝¹ x✝ -/ exact (ker_scal ..).symm
end Cap
end Mag
end
end

section -- Cap.Geo
/-! The list of bonds, its bases and symmetries, and the far field. -/
noncomputable section
namespace Mag.Cap
open Numerics Finset RealInnerProductSpace
variable {i s t n : ℕ} {f : Bond} (c z : ℕ → ℝ)

def cube (n : ℕ) := range (2 * n + 1) ×ˢ range (2 * n + 1) ×ˢ range (2 * n + 1)
def pt (n : ℕ) (p : ℕ × ℕ × ℕ) : Site := ![p.1 - n, p.2.1 - n, p.2.2 - n]
theorem pt_inj : (pt n).Injective := fun _ _ => by simp [pt, Prod.ext_iff]
theorem pt_onto (n : ℕ) (x : Site) : (∃ p ∈ cube n, pt n p = x) ∨ n < (x 0).natAbs ∨ n < (x 1).natAbs ∨ n < (x 2).natAbs :=
  or_iff_not_imp_right.2 fun _ => ⟨((x 0 + n).toNat, (x 1 + n).toNat, (x 2 + n).toNat), by simp [cube, pt, funext_iff, Fin.forall_fin_succ]; /-> ⊢ (x 0 + ↑n ≤ 2 * ↑n ∧ x 1 + ↑n ≤ 2 * ↑n ∧ x 2 + ↑n ≤ 2 * ↑n) ∧ max (x 0 + ↑n) 0 - ↑n = x 0 ∧ max (x 1 + ↑n) 0 - ↑n = x 1 ∧ max (x 2 + ↑n) 0 - ↑n = x 2 -/ omega⟩

def far (f : Bond) := if f.1 = 0 ∨ tip f = 0 then 0 else grad (lap RP.w) f
theorem W_dsite (x) : W (dsite x) f = grad (lap RP.w) (f.1 - x, f.2) := by
  simp only [dsite, map_sum, map_sub, L2.sum_apply, L2.sub_apply, W_del, kerW_symm _ f RP.w_neg]
  --> ⊢ ∑ i, (kerW RP.w f (x - unit i, i) - kerW RP.w f (x, i)) = grad (lap RP.w) (f.1 - x, f.2)
  simp only [kerW, grad, lap_apply, tip, ← sum_sub_distrib]; congr! 1; /-> x✝ : Fin 3;  a✝ : x✝ ∈ univ  ⊢ (long) -/ ring_nf
theorem far_eq {x} (h : dsite x f = 0) : W (dsite x) f = far (f.1 - x, f.2) := by
  have : tip f ≠ f.1 := by simp [tip, unit]
  rw [W_dsite, far, if_neg (by simp only [dsite_apply, grad, tip, sub_add_eq_add_sub, sub_eq_zero] at *; /-> this : f.1 + unit f.2 ≠ f.1;  h : (if f.1 + unit f.2 = x then 1 else 0) = if f.1 = x then 1 else 0  ⊢ ¬(f.1 = x ∨ f.1 + unit f.2 = x) -/ grind)]
theorem far_sq (p) (d : Fin 3) : far (pt kR p, d) ^ 2 = kFar p.1 p.2.1 p.2.2 d := by
  have a x y z : kLap x y z = lap RP.w (pt kR (x, y, z)) := by
    simp [kLap, lap_apply, sum_range_succ, Fin.sum_univ_three, kW, kIs, kDist_eq, RP.w, pt, unit, -Matrix.cons_add, -Matrix.cons_sub]; ring_nf
  have b : tip (pt kR p, d) = pt kR (p.1 + kIs 0 d, p.2.1 + kIs 1 d, p.2.2 + kIs 2 d) := by
    fin_cases d <;> simp [tip, pt, kIs, unit, funext_iff, Fin.forall_fin_succ, -Matrix.cons_add] <;> ring
  simp only [far, kFar, a, b, grad]; simp [pt, sub_eq_zero]; norm_cast
def near : Finset Bond := (cube kR ×ˢ univ).image fun p => (pt kR p.1, p.2)
theorem far_mem (h : far f ≠ 0) : f ∈ near := by
  obtain ⟨x, d⟩ := f; obtain ⟨p, m, rfl⟩ | k := pt_onto kR x; /-> d : Fin 3;  p : ℕ × ℕ × ℕ;  m : p ∈ cube kR;  h : far (pt kR p, d) ≠ 0  ⊢ (pt kR p, d) ∈ near -/ exact mem_image.2 ⟨(p, d), by simp [m]⟩
  --> x : Site;  d : Fin 3;  h : far (x, d) ≠ 0
  --> k : kR < (x 0).natAbs ∨ kR < (x 1).natAbs ∨ kR < (x 2).natAbs  ⊢ (x, d) ∈ near
  have u d i : 0 ≤ unit d i ∧ unit d i ≤ 1 := by rw [unit, Pi.single_apply]; /-> ⊢ (0 ≤ if i = d then 1 else 0) ∧ (if i = d then 1 else 0) ≤ 1 -/ omega
  refine (h ?_).elim; unfold kR at k; have := u d 0; have := u d 1; have := u d 2
  --> k : rSize + 1 < (x 0).natAbs ∨ rSize + 1 < (x 1).natAbs ∨ rSize + 1 < (x 2).natAbs
  --> this✝¹ : 0 ≤ unit d 0 ∧ unit d 0 ≤ 1;  this✝ : 0 ≤ unit d 1 ∧ unit d 1 ≤ 1
  --> this : 0 ≤ unit d 2 ∧ unit d 2 ≤ 1  ⊢ far (x, d) = 0
  simp only [far, grad, lap_apply, ← sum_sub_distrib]; rw [sum_eq_zero fun e _ => ?_, ite_self]
  --> e : Fin 3;  x✝ : e ∈ univ
  --> ⊢ 2 * RP.w (tip (x, d)) - RP.w (tip (x, d) + unit e) - RP.w (tip (x, d) - unit e) - (2 * RP.w x - RP.w (x + unit e) - RP.w (x - unit e)) = 0
  have := u e 0; have := u e 1; have := u e 2; /-> this✝¹ : 0 ≤ unit e 0 ∧ unit e 0 ≤ 1;  this✝ : 0 ≤ unit e 1 ∧ unit e 1 ≤ 1;  this : 0 ≤ unit e 2 ∧ unit e 2 ≤ 1 -/ simp (disch := omega) [RP.w, tip, RP.rW_eq_zero]

def spot (s : ℕ) : Site := fun d => kEnd s d
def bond (i : ℕ) : Bond := (spot (2 * i), .ofNat 3 (kDir i))
theorem base_bond : (bond i).1 = spot (2 * i) := by rw [bond]
theorem tip_bond : tip (bond i) = spot (2 * i + 1) := by
  ext; /-> x✝ : Fin 3  ⊢ tip (bond i) x✝ = spot (2 * i + 1) x✝ -/ simp [tip, bond, spot, kEnd, kIs, unit, Pi.single_apply, Fin.ext_iff, Nat.add_div]
theorem kSame_eq : kSame s t = if spot s = spot t then 1 else 0 := by simp [kSame, spot, funext_iff, Fin.forall_fin_succ]
theorem kInc_eq : kInc s i = dsite (spot s) (bond i) := by simp [kInc, dsite_apply, grad, kSame_eq, tip_bond, base_bond]
theorem kKer_eq (i j) : kKer i j = kerW RP.w (bond i) (bond j) := by simp only [kKer, kPair, kDist_eq, kerW, grad, tip_bond]; rfl
def fin : L2 := ∑ i ∈ range kN, c i • del (bond i)
theorem fin_far (h : ∀ i < kN, f ≠ bond i) : fin c f = 0 := by simp +contextual [fin, h, sum_eq_zero]
theorem hasSum_fin : HasSum (fin c) (∑ i ∈ range kN, c i) := (hasSum_sum fun i _ => hasSum_ite_eq (bond i) _).congr_fun (by simp [fin])
def mix (M : ℕ → ℕ → ℝ) (i) := ∑ b ∈ range kDim, M i b * z b
theorem W_fin : W (fin (mix z kGrad)) (bond i) = mix z kAdj i := by
  simp [fin, W_del, mix, kAdj, kKer_eq, sum_mul]; rw [sum_comm]; congr! 2; /-> a✝¹ : x✝¹ ∈ range kDim;  a✝ : x✝ ∈ range kN  ⊢ kGrad x✝ x✝¹ * z x✝¹ * kerW RP.w (bond x✝) (bond i) = kerW RP.w (bond x✝) (bond i) * kGrad x✝ x✝¹ * z x✝¹ -/ ring

def sym (g : ℕ) : Iso := ⟨if kBit g 3 = 0 then 1 else .swap 1 2, fun d => if kBit g d = 0 then 1 else -1, fun d => if kBit g d = 0 then 0 else kMid 0 d⟩

variable [F : Fact Cap.Num.Facts]
theorem sym_bond {g} (h : g < 16) (k : i ≤ kInner) : (sym g).bond (bond i) = bond (kPerm g i) := mid2_inj <| funext fun d => by
  --> ⊢ mid2 ((sym g).bond (bond i)) d = mid2 (bond (kPerm g i)) d
  have a i d : mid2 (bond i) d = kMid i d := by rw [mid2, tip_bond]; /-> ⊢ ((bond i).1 + spot (2 * i + 1)) d = ↑(kMid i ↑d) -/ rfl
  have b : (sym g).dir.symm d = kAxis g d := by simp only [sym, kAxis]; split; rfl; revert d; /-> h✝ : ¬kBit g 3 = 0  ⊢ ∀ (d : Fin 3), ↑((Equiv.symm (Equiv.swap 1 2)) d) = 2 * ↑d % 3 -/ decide
  simp only [Iso.mid2_bond, Pi.add_apply, Iso.site_apply, a, b]; rify; rw [(F.1.2.2.2.1 g h).2 i (by omega) d d.2]
  --> ⊢ ↑↑((sym g).neg d) * ↑(kMid i (kAxis g ↑d)) + ↑((sym g).t d) + ↑((sym g).t d) = if kBit g ↑d = 0 then ↑(kMid i (kAxis g ↑d)) else ↑(2 * kMid 0 ↑d) - ↑(kMid i (kAxis g ↑d))
  simp only [sym]; /-> ⊢ ↑↑(if kBit g ↑d = 0 then 1 else -1) * ↑(kMid i (kAxis g ↑d)) + ↑(if kBit g ↑d = 0 then 0 else ↑(kMid 0 ↑d)) + ↑(if kBit g ↑d = 0 then 0 else ↑(kMid 0 ↑d)) = … -/ split <;> push_cast <;> ring
theorem bond_inj : Set.InjOn bond (range kN) := fun i a j b h => by
  --> ⊢ i = j
  simpa [kSame_eq, ← tip_bond, ← base_bond, h] using F.1.2.1.2.1 i (mem_range.1 a) j (mem_range.1 b)
theorem fin_near (h : i < kN) : fin c (bond i) = c i := by rw [fin, L2.sum_apply, sum_eq_single i] <;> simp +contextual [bond_inj.eq_iff, h, eq_comm (a := i)]
theorem fin_is : fin (kIs · 0) = del (bond 0) := by simp [fin, kIs, F.1.2.1.1]
theorem fin_inc (h : s < kSites) : fin (kInc (kSite s)) = dsite (spot (kSite s)) := by
  ext f; by_cases! k : ∃ i < kN, f = bond i
  --> f : Bond;  k : ∃ i < kN, f = bond i  ⊢ (fin (kInc (kSite s))).fn f = (dsite (spot (kSite s))).fn f
  · obtain ⟨i, m, rfl⟩ := k; /-> i : ℕ;  m : i < kN  ⊢ (fin (kInc (kSite s))).fn (bond i) = (dsite (spot (kSite s))).fn (bond i) -/ rw [fin_near _ m, kInc_eq]
  --> f : Bond;  k : ∀ i < kN, f ≠ bond i  ⊢ (fin (kInc (kSite s))).fn f = (dsite (spot (kSite s))).fn f
  have a t (m : t < 2) := F.1.2.2.1.1 s h f.2 f.2.2 t m
  --> a : ∀ t < 2, kStar s (↑f.2) t < kN ∧ kDir (kStar s (↑f.2) t) = ↑f.2 ∧ kSame (2 * kStar s (↑f.2) t + t) (kSite s) = 1
  have b t (m : t < 2) : (bond (kStar s f.2 t)).2 = f.2 := by simp [bond, (a t m).2.1]
  have ⟨p, _, u⟩ := a 0 two_pos; have ⟨q, _, v⟩ := a 1 one_lt_two
  --> p : kStar s (↑f.2) 0 < kN;  left✝¹ : kDir (kStar s (↑f.2) 0) = ↑f.2
  --> u : kSame (2 * kStar s (↑f.2) 0 + 0) (kSite s) = 1;  q : kStar s (↑f.2) 1 < kN
  --> left✝ : kDir (kStar s (↑f.2) 1) = ↑f.2;  v : kSame (2 * kStar s (↑f.2) 1 + 1) (kSite s) = 1
  simp [kSame_eq, ← tip_bond, ← base_bond] at u v
  --> u : (bond (kStar s (↑f.2) 0)).1 = spot (kSite s);  v : tip (bond (kStar s (↑f.2) 1)) = spot (kSite s)
  rw [fin_far _ k, dsite_apply, grad, if_neg, if_neg, sub_self]
  --> ⊢ ¬f.1 = spot (kSite s)
  exacts [fun h => k _ p (Prod.ext (h.trans u.symm) (b 0 two_pos).symm), by simpa [Prod.ext_iff, b, ← v, tip] using k _ q]
theorem fin_grad : fin (mix z kGrad) = ∑ s ∈ range kSites, mix z kPot s • dsite (spot (kSite s)) := by
  rw [sum_congr rfl fun s h => by rw [← fin_inc (mem_range.1 h)]]
  --> ⊢ fin (mix z kGrad) = ∑ s ∈ range kSites, mix z kPot s • fin (kInc (kSite s))
  simp only [fin, mix, kGrad, sum_mul, smul_sum, smul_smul, sum_smul]; rw [sum_comm_cycle]; congr! 4; /-> x✝² : ℕ;  a✝² : x✝² ∈ range kSites;  x✝¹ : ℕ;  a✝¹ : x✝¹ ∈ range kN;  x✝ : ℕ;  a✝ : x✝ ∈ range kDim  ⊢ kInc (kSite x✝²) x✝¹ * kPot x✝² x✝ * z x✝ = kPot x✝² x✝ * z x✝ * kInc (kSite x✝²) x✝¹ -/ ring
theorem fin_mem : fin (mix z kGrad) ∈ Grads := fin_grad z ▸ sum_mem fun _ _ => Grads.smul_mem _ (dsite_mem _)
theorem proj_cur : proj (fin fun i => kIs i 0 + mix z kCur i) = proj (del (bond 0)) := Grads.ext (proj_mem _) (proj_mem _) fun x => by
  --> ⊢ dvg (proj (fin fun i => ↑(kIs i 0) + mix z kCur i)).fn x = dvg (proj (del (bond 0))).fn x
  simp only [dvg_proj]; simp [← inner_dsite, ← fin_is, fin, inner_sum, inner_smul_right, add_mul, sum_add_distrib, mix]
  --> ⊢ ∑ x_1 ∈ range kN, (∑ b ∈ range kDim, kCur x_1 b * z b) * (dsite x).fn (bond x_1) = 0
  by_cases! k : ∃ s < 2 * kN, spot s = x
  --> k : ∃ s < 2 * kN, spot s = x
  · obtain ⟨s, m, rfl⟩ := k; simp only [mul_comm _ (dsite _ _), mul_sum]; rw [sum_comm]
    --> s : ℕ;  m : s < 2 * kN
    --> ⊢ ∑ y ∈ range kDim, ∑ x ∈ range kN, (dsite (spot s)).fn (bond x) * (kCur x y * z y) = 0
    simp +contextual [← kInc_eq, ← mul_assoc, ← sum_mul, F.1.2.2.1.2.1 s m, sum_eq_zero]
  --> k : ∀ s < 2 * kN, spot s ≠ x
  exact sum_eq_zero fun i h => by rw [mem_range] at h; /-> i : ℕ;  h : i < kN  ⊢ (∑ b ∈ range kDim, kCur i b * z b) * (dsite x).fn (bond i) = 0 -/ simp (disch := omega) [dsite_apply, grad, tip_bond, base_bond, k]

theorem far_le : LqLe far 0 √kSup ∧ LqLe far (1 / 2) √(kSup * kCount) ∧ 0 ≤ kSup * kCount := by
  have h S : ∑ f ∈ S, far f ^ 2 ≤ kSup * kCount := by
    grw [← F.1.1.2.2.1, sum_le_hasSum S (fun _ _ => sq_nonneg _) (hasSum_sum_of_ne_finset_zero (s := near) (L := .unconditional _) fun f h => by simpa using mt far_mem h),
      near, sum_image_le_of_nonneg fun _ _ => sq_nonneg _]
    --> ⊢ ∑ u ∈ cube kR ×ˢ univ, far (pt kR u.1, u.2) ^ 2 ≤ ∑ x ∈ range (2 * kR + 1), ∑ y ∈ range (2 * kR + 1), ∑ z ∈ range (2 * kR + 1), ∑ d ∈ range 3, kFar x y z d
    simp only [far_sq, sum_product, cube, sum_range (n := 3), le_rfl]
  refine ⟨.of_abs_le (by simp) fun f => ?_, .of_sum_sq (by simp) (by rwa [Real.sq_sqrt (h ∅)]), h ∅⟩
  --> f : Bond  ⊢ |far f| ≤ √kSup
  by_cases k : far f = 0; /-> k : far f = 0 -/ simp [k]
  --> k : ¬far f = 0
  obtain ⟨p, m, rfl⟩ := mem_image.1 (far_mem k); simp only [cube, mem_product, mem_range] at m
  --> p : (ℕ × ℕ × ℕ) × Fin 3;  k : ¬far (pt kR p.1, p.2) = 0
  --> m : (p.1.1 < 2 * kR + 1 ∧ p.1.2.1 < 2 * kR + 1 ∧ p.1.2.2 < 2 * kR + 1) ∧ p.2 ∈ univ
  --> ⊢ |far (pt kR p.1, p.2)| ≤ √kSup
  exact Real.abs_le_sqrt (far_sq .. ▸ F.1.1.2.1 _ m.1.1 _ m.1.2.1 _ m.1.2.2 _ p.2.2)

theorem norm_dsite : ‖W (dsite 0)‖ ≤ 1 := by
  have s : ‖dsite 0‖ ^ 2 = 6 := by rw [← real_inner_self_eq_norm_sq, inner_dsite]; /-> ⊢ dvg (dsite 0).fn 0 = 6 -/ norm_num [dvg, dsite_apply, grad, tip, unit]
  have u : ∀ i, RP.scal (unit i) = rK 1 0 0 ∧ RP.scal (-unit i) = rK 1 0 0 := by simp [Fin.forall_fin_succ, RP.scal, unit, RP.rK_swap 1, RP.rK_swap' 0 1]
  refine L2.norm_le_of_lqLe (.of_sum_sq zero_le_one fun S => ?_)
  --> S : Finset Bond  ⊢ ∑ a ∈ S, (W (dsite 0)).fn a ^ 2 ≤ 1 ^ 2
  grw [one_pow, ← F.1.1.2.2.2, ← s, ← sum_le_hasSum S (fun _ _ => sq_nonneg _) (L2.hasSum_sq _),
    ← show ∑ f ∈ S, far f ^ 2 ≤ kSup * kCount by simpa [far_le.2.2] using far_le.2.1.sum_rpow_le (by simp) S, sum_mul, ← sum_add_distrib]
  --> ⊢ ∑ a ∈ S, (W (dsite 0)).fn a ^ 2 ≤ ∑ x ∈ S, (far x ^ 2 + (dsite 0).fn x ^ 2 * (rK 1 0 0 - rK 0 0 0) ^ 2)
  refine sum_le_sum fun f _ => ?_
  --> f : Bond;  x✝ : f ∈ S
  --> ⊢ (W (dsite 0)).fn f ^ 2 ≤ far f ^ 2 + (dsite 0).fn f ^ 2 * (rK 1 0 0 - rK 0 0 0) ^ 2
  have : tip f ≠ f.1 ∧ RP.scal 0 = rK 0 0 0 ∧ (f.1 = 0 → tip f = unit f.2) ∧ (tip f = 0 → f.1 = -unit f.2) := by simp [tip, unit, RP.scal, eq_neg_iff_add_eq_zero]
  simp only [W_dsite, sub_zero, far, lap_w, dsite_apply, grad]; apply Eq.le; /-> ⊢ (RP.scal (tip (f.1, f.2)) - RP.scal f.1) ^ 2 = (if f.1 = 0 ∨ tip f = 0 then 0 else RP.scal (tip f) - RP.scal f.1) ^ 2 + ((if tip f = 0 then 1 else 0) - if f.1 = 0 then 1 else 0) ^ 2 * (rK 1 0 0 - rK 0 0 0) ^ 2 -/ grind

theorem far_field {r} (h : r = (0.0001 + ∑ s ∈ range kSites, |mix z kPot s|) ^ 2 * kSup) : ∃ (T : Finset Bond) (v : Bond → ℝ), (∀ i ∈ range kN, bond i ∉ T) ∧
    (∀ f, v f ∈ Set.Icc 0 1) ∧ ∑ f ∈ T, v f ≤ kCount ∧ ∀ f, (∀ i < kN, f ≠ bond i) → W (fin (mix z kGrad)) f ^ 2 = if f ∈ T then r * v f else 0 := by
  let g s := (shift (-spot (kSite s))).bond; let V f := ∑ s ∈ range kSites, mix z kPot s * far (g s f)
  have p := F.1.1.1; have q : 0 < r := by rw [h]; /-> p : 0 < kSup  ⊢ 0 < (1e-4 + ∑ s ∈ range kSites, |mix z kPot s|) ^ 2 * kSup -/ positivity
  --> p : 0 < kSup
  have a {θ c} (k : LqLe far θ c) : LqLe V θ ((0.0001 + ∑ s ∈ range kSites, |mix z kPot s|) * c) ∨ 1 < θ := (le_or_gt θ 1).imp_left fun l =>
    (NormLe.sum (fun s _ => (k.comp_inj (g s).injective).const_mul _) k.1 l).le (by rw [← sum_mul]; /-> θ c : ℝ;  k : LqLe far θ c;  l : θ ≤ 1  ⊢ (∑ i ∈ range kSites, |mix z kPot i|) * c ≤ (1e-4 + ∑ s ∈ range kSites, |mix z kPot s|) * c -/ linarith [k.2])
  have b : (Function.support V).Finite := Function.HasFiniteSupport.sum (fun s => (near.finite_toSet.preimage
    (g s).injective.injOn).subset fun f h => far_mem (right_ne_zero_of_mul h)) _
  refine ⟨b.toFinset \ (range kN).image bond, (V · ^ 2 / r), by grind, fun f => ⟨by positivity, ?_⟩, ?_, fun f k => ?_⟩
  --> f : Bond  ⊢ (fun x => V x ^ 2 / r) f ≤ 1
  · grw [div_le_one q, ← sq_abs, ((a far_le.1).resolve_right (by simp)).abs_le, mul_pow, Real.sq_sqrt p.le, h]
  --> ⊢ ∑ f ∈ b.toFinset \ image bond (range kN), (fun x => V x ^ 2 / r) f ≤ kCount
  · have := ((a far_le.2.1).resolve_right (by norm_num)).sum_rpow_le (by simp); simp [mul_pow, far_le.2.2] at this
    --> this : ∀ (S : Finset Bond), ∑ x ∈ S, V x ^ 2 ≤ (1e-4 + ∑ s ∈ range kSites, |mix z kPot s|) ^ 2 * (kSup * kCount)
    grw [← sum_div, div_le_iff₀ q, this, h]; /-> ⊢ (1e-4 + ∑ s ∈ range kSites, |mix z kPot s|) ^ 2 * (kSup * kCount) ≤ kCount * ((1e-4 + ∑ s ∈ range kSites, |mix z kPot s|) ^ 2 * kSup) -/ linarith
  --> f : Bond;  k : ∀ i < kN, f ≠ bond i
  --> ⊢ (W (fin (mix z kGrad))).fn f ^ 2 = if f ∈ b.toFinset \ image bond (range kN) then r * (fun x => V x ^ 2 / r) f else 0
  have : W (fin (mix z kGrad)) f = V f := by
    simp [fin_grad]; /-> ⊢ ∑ i ∈ range kSites, mix z kPot i * (W (dsite (spot (kSite i)))).fn f = V f -/ exact sum_congr rfl fun s m => by rw [far_eq (fin_inc (mem_range.1 m) ▸ fin_far _ k)]; /-> s : ℕ;  m : s ∈ range kSites  ⊢ mix z kPot s * far (f.1 - spot (kSite s), f.2) = mix z kPot s * far ((g s) f) -/ simp [g, sub_eq_add_neg]
  rw [this, mul_div_cancel₀ _ q.ne']; simp; /-> ⊢ (¬V f = 0 → ∃ a < kN, bond a = f) → V f = 0 -/ grind
end Cap
end Mag
end
end

section -- Cap.Rare
/-! Means of products, under the product bound. -/
noncomputable section
namespace Mag.Cap
open MeasureTheory Numerics Finset Real
variable {P : Measure Ω} {f : ℕ → ℝ} {ι : Type} [Nonempty ι] {A : Finset ι} {β : ι → Bond} {φ : ι → ℕ → ℝ}

def coef (f : ℕ → ℝ) (k : ℕ) : ℝ := if k = mN / 2 then f k else max 0 (f k - f (if k < mN / 2 then k + 1 else k - 1))
def mean (f : ℕ → ℝ) : ℝ := ∑ k ∈ range mN, kProb k * coef f k
def fine (f : ℕ → ℝ) : ℝ := mean f - save (coef f) kStages
theorem mid_lt : mN / 2 < mN := Nat.div_lt_self mN_pos one_lt_two
theorem coef_nonneg (h : ∀ j < mN, 0 ≤ f j) (k) : 0 ≤ coef f k := by unfold coef; /-> ⊢ 0 ≤ if k = mN / 2 then f k else max 0 (f k - f (if k < mN / 2 then k + 1 else k - 1)) -/ split <;> simp [*, mid_lt]
theorem mean_nonneg (h : ∀ j < mN, 0 ≤ f j) : 0 ≤ mean f := sum_nonneg fun k _ => by unfold kProb; /-> ⊢ 0 ≤ (if k = mN / 2 then 1 else |kRawProb k|) * coef f k -/ positivity [coef_nonneg h k]
theorem mean_affine {v} (h : 0 ≤ v) : mean (fun j => v * f j + 1) = v * mean f + 1 := by
  have this k : kProb k * coef (fun j => v * f j + 1) k = v * (kProb k * coef f k) + if k = mN / 2 then 1 else 0 := by
    unfold coef; split; simp [*, kProb]; rw [mul_left_comm, mul_max_of_nonneg _ _ h]; /-> h✝ : ¬k = mN / 2  ⊢ kProb k * max 0 ((fun j => v * f j + 1) k - (fun j => v * f j + 1) (if k < mN / 2 then k + 1 else k - 1)) = kProb k * max (v * 0) (v * (f k - f (if k < mN / 2 then k + 1 else k - 1))) + 0 -/ ring_nf
  simp [mean, this, sum_add_distrib, mul_sum, mid_lt]
theorem fine_affine {v} (h : 0 ≤ v) (k : v ≤ 1) : fine (fun j => v * f j + 1) ≤ v * (fine (f · + 1) - 1) + 1 := by
  have m := mean_affine (f := f) zero_le_one; simp only [one_mul] at m
  --> m : (mean fun j => f j + 1) = mean f + 1
  suffices v * save (coef (f · + 1)) kStages ≤ save (coef fun j => v * f j + 1) kStages by rw [fine, fine, mean_affine h, m]; /-> this : v * save (coef fun x => f x + 1) kStages ≤ save (coef fun j => v * f j + 1) kStages  ⊢ v * mean f + 1 - save (coef fun j => v * f j + 1) kStages ≤ v * (mean f + 1 - save (coef fun x => f x + 1) kStages - 1) + 1 -/ linarith
  simp only [save, mul_sum, mul_left_comm v, mul_min_of_nonneg _ _ h]; unfold kGain kLim; gcongr ∑ i ∈ _, ∑ s ∈ _, _ * min ?_ (_ * ?_) with i z
  --> i : ℕ;  z : i ∈ range (mN / 2);  s : ℕ;  a✝ : s ∈ range kStages
  --> ⊢ v * coef (fun x => f x + 1) i ≤ coef (fun j => v * f j + 1) i
  · simp only [coef, if_neg (mem_range.1 z).ne, mul_max_of_nonneg _ _ h]; ring_nf; /-> ⊢ max 0 (v * f i - v * f (if i < mN / 2 then 1 + i else i - 1)) ≤ max 0 (v * f i - v * f (if i < mN / 2 then 1 + i else i - 1)) -/ rfl
  --> i : ℕ;  z : i ∈ range (mN / 2);  s : ℕ;  a✝ : s ∈ range kStages
  --> ⊢ v * coef (fun x => f x + 1) (mN / 2) ≤ coef (fun j => v * f j + 1) (mN / 2)
  simpa [coef, mul_add]
theorem le_coef (f j) (h : j < mN) : f j ≤ ∑ k ∈ range mN, kSide k j * coef f k := by
  let i := if j < mN / 2 then j + 1 else j - 1
  have this k : kSide k j = (if k = j then 1 else 0) + if j = mN / 2 then 0 else kSide k i := by unfold kSide; norm_cast; /-> ⊢ (if (mN / 2 ≤ k ∨ j ≤ k) ∧ (k ≤ mN / 2 ∨ k ≤ j) then 1 else 0) = (if k = j then 1 else 0) + if j = mN / 2 then 0 else if (mN / 2 ≤ k ∨ i ≤ k) ∧ (k ≤ mN / 2 ∨ k ≤ i) then 1 else 0 -/ grind
  simp only [this, add_mul, sum_add_distrib, ite_mul, zero_mul, sum_ite_eq', mem_range, h, if_true, one_mul]; rw [coef]; split; /-> h✝ : j = mN / 2  ⊢ f j ≤ f j + ∑ x ∈ range mN, 0 -/ simp
  --> h✝ : ¬j = mN / 2
  --> ⊢ f j ≤ max 0 (f j - f (if j < mN / 2 then j + 1 else j - 1)) + ∑ x ∈ range mN, kSide x i * coef f x
  grw [← le_coef f i (by grind), ← le_max_right, sub_add_cancel]
termination_by j - mN / 2 + (mN / 2 - j)
decreasing_by split <;> omega
theorem max_le_exp {t} (h : 0 < t) (x) : max 0 x ≤ exp (t * x) * (exp (-1) / t) :=
  max_le (by positivity) (by grw [mul_div, ← exp_add, ← add_one_le_exp]; /-> ⊢ x ≤ (t * x + -1 + 1) / t -/ simp [h.ne'])

namespace Rare
variable (h : Rare P)
include h
theorem le_on (i : Set.InjOn β A) (p : ∀ a k, 0 ≤ φ a k) : ∫ ω, ∏ a ∈ A, vee (φ a) (ω (β a)) ∂P ≤ ∏ a ∈ A, (∑ k ∈ range mN, kProb k * φ a k - save (φ a) kStages) := by
  have e : ∀ a ∈ A, Function.invFunOn β A (β a) = a := i.leftInvOn_invFunOn
  simpa +contextual [prod_image i, e] using h.le (A.image β) (p <| Function.invFunOn β A ·)
theorem map (T : Bond ≃ Bond) : Rare (P.map (· ∘ T)) := by
  have := h.1; have m : Measurable fun ω : Ω => ω ∘ T := by unfold Function.comp; /-> this : IsProbabilityMeasure P  ⊢ Measurable fun ω x => ω (T x) -/ fun_prop
  --> this : IsProbabilityMeasure P
  exact ⟨Measure.isProbabilityMeasure_map m.aemeasurable, fun S _ k => (integral_map m.aemeasurable (Measurable.aestronglyMeasurable (by fun_prop))).trans_le (h.le_on T.injective.injOn k)⟩
theorem prod (i : Set.InjOn β A) (p : ∀ a, ∀ j < mN, 0 ≤ φ a j) : ∫ ω, ∏ a ∈ A, φ a (ω (β a)) ∂P ≤ ∏ a ∈ A, fine (φ a) := have := h.1
  (h.le_on i (coef_nonneg <| p ·)).trans' <| integral_mono_of_nonneg (.of_forall fun ω => prod_nonneg fun a _ => p a _ (ω _).2) (BM.prod _ (by bm)).integrable <|
    .of_forall fun ω => prod_le_prod (fun a _ => p a _ (ω _).2) fun _ _ => le_coef _ _ (ω _).2
theorem fine_nonneg (p : ∀ j < mN, 0 ≤ f j) : 0 ≤ fine f :=
  (integral_nonneg fun ω : Ω => p _ (ω 0).2).trans (by simpa using h.prod (A := {0}) (Set.injOn_id _) fun _ => p)

/-- The bonds of T have small weights. -/
theorem prod_exp (i : Set.InjOn β A) (p : ∀ a j, 0 ≤ φ a j) {T : Finset Bond} (d : ∀ a ∈ A, β a ∉ T) {v : Bond → ℝ} {C} (v0 : ∀ e, 0 ≤ v e)
    (v1 : ∀ e ∈ T, v e ≤ 1) (s : ∑ e ∈ T, v e ≤ C) (q : ∀ j < mN, 0 ≤ f j) :
    ∫ ω, (∏ a ∈ A, φ a (ω (β a))) * exp (∑ e ∈ T, v e * f (ω e)) ∂P ≤ (∏ a ∈ A, fine (φ a)) * exp (C * ((fine fun j => exp (f j)) - 1)) := by
  have := h.1; replace q j (m : j < mN) : 0 ≤ exp (f j) - 1 := by simp [q j m]
  --> this : IsProbabilityMeasure P
  have r e j (m : j < mN) : 0 ≤ v e * (exp (f j) - 1) + 1 := by positivity [v0 e, q j m]
  have k := h.prod (A := A.disjSum T) (β := Sum.elim β id) (φ := Sum.elim φ fun e j => v e * (exp (f j) - 1) + 1)
    (by simp [Set.InjOn] at i ⊢; grind) (by simp +contextual [p, r])
  --> k : ∫ (ω : Ω), ∏ a ∈ A.disjSum T, Sum.elim φ (fun e j => v e * (rexp (f j) - 1) + 1) a ↑(ω (Sum.elim β id a)) ∂P ≤ ∏ a ∈ A.disjSum T, fine (Sum.elim φ (fun e j => v e * (rexp (f j) - 1) + 1) a)
  simp only [prod_disjSum, Sum.elim_inl, Sum.elim_inr, id] at k
  --> k : ∫ (ω : Ω), (∏ x ∈ A, φ x ↑(ω (β x))) * ∏ x ∈ T, (v x * (rexp (f ↑(ω x)) - 1) + 1) ∂P ≤ (∏ x ∈ A, fine (φ x)) * ∏ x ∈ T, fine fun j => v x * (rexp (f j) - 1) + 1
  refine (integral_mono ?_ ?_ fun ω => ?_).trans (k.trans ?_)
  --> ⊢ Integrable (fun ω => (∏ a ∈ A, φ a ↑(ω (β a))) * rexp (∑ e ∈ T, v e * f ↑(ω e))) P
  iterate 2 exact (BM.of_continuous (by fun_prop)).integrable
  --> ω : Ω  ⊢ … ≤ (∏ x ∈ A, φ x ↑(ω (β x))) * ∏ x ∈ T, (v x * (rexp (f ↑(ω x)) - 1) + 1)
  · simp only [exp_sum]; gcongr with e m; /-> ⊢ 0 ≤ ∏ a ∈ A, φ a ↑(ω (β a)) -/ exact prod_nonneg fun _ _ => p ..
    --> e : Bond;  m : e ∈ T  ⊢ rexp (v e * f ↑(ω e)) ≤ v e * (rexp (f ↑(ω e)) - 1) + 1
    have := convexOn_exp.2 (Set.mem_univ (f (ω e))) (Set.mem_univ 0) (v0 e) (sub_nonneg.2 (v1 e m)) (by simp); simp at this; /-> this : rexp (v e * f ↑(ω e)) ≤ v e * rexp (f ↑(ω e)) + (1 - v e) -/ linarith
  --> ⊢ ((∏ x ∈ A, fine (φ x)) * ∏ x ∈ T, fine fun j => v x * (rexp (f j) - 1) + 1) ≤ …
  gcongr _ * ?_; /-> ⊢ 0 ≤ ∏ x ∈ A, fine (φ x) -/ exact prod_nonneg fun _ _ => h.fine_nonneg fun _ _ => p ..
  --> ⊢ (∏ x ∈ T, fine fun j => v x * (rexp (f j) - 1) + 1) ≤ rexp (C * ((fine fun j => rexp (f j)) - 1))
  have : 0 ≤ (fine fun j => exp (f j)) - 1 := by
    simpa using (integral_mono (integrable_const 1) (BM.of_continuous (by fun_prop)).integrable fun ω : Ω => by simpa using q _ (ω 0).2).trans (h.prod (A := {0}) (Set.injOn_id _) fun _ j _ => exp_nonneg (f j))
  grw [← s, sum_mul, exp_sum]
  --> ⊢ (∏ x ∈ T, fine fun j => v x * (rexp (f j) - 1) + 1) ≤ ∏ x ∈ T, rexp (v x * ((fine fun j => rexp (f j)) - 1))
  exact prod_le_prod (fun e _ => h.fine_nonneg (r e)) fun e m => (fine_affine (v0 e) (v1 e m)).trans <| by simpa using (add_one_le_exp _)
end Rare
end Cap
end Mag
end
end

section -- Cap.Schur
/-! Schur's test, and the mean of its failure. -/
noncomputable section
namespace Mag.Cap
open Numerics Finset RealInnerProductSpace MeasureTheory
variable (ω : Ω) (a b : Bond) (g : Iso) (u v : L2) {P : Measure Ω} {m : Bond → ℝ} {S w : ℝ}

theorem wt_pos (j) : 0 < kWt j := Real.exp_pos _
theorem kH_pos (j) : 0 < kH j := by unfold kH kWt; /-> ⊢ 0 < Real.exp (kLog j) / (1 + |kMaj 0 0 0 0 0| * Real.exp (kLog j)) -/ positivity
def ring : Finset Bond := (cube (kR + 1) ×ˢ univ).map ⟨_, (@pt_inj (kR + 1)).prodMap Function.injective_id⟩
def link := kOff b.2 (sep 0 b 0) (sep 0 b 1) (sep 0 b 2)
def load := ∑ b ∈ ring, link b * kWt (ω ((Aut.transitive 0 a).choose.bond b))
def exc := max 0 (load ω a - 1)
theorem exc_nonneg : 0 ≤ exc ω a := le_max_left ..
@[fun_prop] theorem continuous_exc : Continuous (exc · a) := by unfold exc load; /-> ⊢ Continuous fun x => max 0 (∑ b ∈ ring, link b * kWt ↑(x (⋯.choose.bond b)) - 1) -/ fun_prop
theorem hasSum_load : HasSum (fun b => wide a b * kWt (ω b)) (load ω a + |kMaj 0 0 0 0 0| * kWt (ω a)) := by
  have e := (Aut.transitive 0 a).choose_spec; rw [load]; generalize (Aut.transitive 0 a).choose = g at e; subst e
  --> g : Aut
  --> ⊢ HasSum (fun b => wide (g.bond 0) b * kWt ↑(ω b)) (∑ b ∈ ring, link b * kWt ↑(ω (g.bond b)) + |kMaj 0 0 0 0 0| * kWt ↑(ω (g.bond 0)))
  refine g.bond.hasSum_iff.1 (((hasSum_sum fun b _ => hasSum_ite_eq b _).add (hasSum_ite_eq 0 _)).congr_fun fun b => ?_)
  --> b : Bond
  --> ⊢ (… ∘ ⇑g.bond) b = (∑ i ∈ ring, if b = i then link i * kWt ↑(ω (g.bond i)) else 0) + if b = 0 then … else 0
  rw [Function.comp, ← Iso.ofAut_bond, wide_iso, wide_eq, sum_ite_eq]
  --> ⊢ |kMaj (↑0.2) (↑b.2) (sep 0 b 0) (sep 0 b 1) (sep 0 b 2)| * kWt ↑(ω ((Iso.ofAut g).bond b)) = (if b ∈ ring then link b * kWt ↑(ω ((Iso.ofAut g).bond b)) else 0) + if b = 0 then |kMaj 0 0 0 0 0| * kWt ↑(ω ((Iso.ofAut g).bond 0)) else 0
  obtain rfl | z := eq_or_ne b 0; /-> ⊢ |kMaj (↑0.2) (↑0.2) (sep 0 0 0) (sep 0 0 1) (sep 0 0 2)| * kWt ↑(ω ((Iso.ofAut g).bond 0)) = (if 0 ∈ ring then link 0 * kWt ↑(ω ((Iso.ofAut g).bond 0)) else 0) + if 0 = 0 then … else 0 -/ simp [link, sep, off, kOff]
  --> z : b ≠ 0
  rw [if_neg z, link, kOff, if_neg (c := _ = 0)]; swap
  --> ⊢ ¬↑b.2 + sep 0 b 0 + sep 0 b 1 + sep 0 b 2 = 0
  · contrapose z; have : b.2 = 0 := (by omega); simp [sep, off_eq, this] at z; simp [Prod.ext_iff, funext_iff, Fin.forall_fin_succ]; /-> z : ((2 * b.1 0).natAbs ≤ 1 ∧ (2 * b.1 1).natAbs ≤ 1) ∧ (2 * b.1 2).natAbs ≤ 1  ⊢ (b.1 0 = 0 ∧ b.1 1 = 0 ∧ b.1 2 = 0) ∧ b.2 = 0 -/ omega
  --> ⊢ … = (if b ∈ ring then |kMaj 0 (↑b.2) (sep 0 b 0) (sep 0 b 1) (sep 0 b 2)| * kWt ↑(ω ((Iso.ofAut g).bond b)) else 0) + 0
  obtain ⟨p, h⟩ | h := pt_onto (kR + 1) b.1
  --> p : ℕ × ℕ × ℕ;  h : p ∈ cube (kR + 1) ∧ pt (kR + 1) p = b.1
  · rw [if_pos (c := b ∈ ring) (mem_map.2 ⟨(p, b.2), by simp [h]⟩)]; /-> ⊢ |kMaj (↑0.2) (↑b.2) (sep 0 b 0) (sep 0 b 1) (sep 0 b 2)| * kWt ↑(ω ((Iso.ofAut g).bond b)) = |kMaj 0 (↑b.2) (sep 0 b 0) (sep 0 b 1) (sep 0 b 2)| * kWt ↑(ω ((Iso.ofAut g).bond b)) + 0 -/ simp
  --> h : kR + 1 < (b.1 0).natAbs ∨ kR + 1 < (b.1 1).natAbs ∨ kR + 1 < (b.1 2).natAbs
  have u d (_ : kR + 1 < (b.1 d).natAbs) : kR < sep 0 b d := by rw [sep, off_eq, kIs, kIs]; dsimp; /-> ⊢ kR < (2 * (0 - b.1 d) + ↑(if 0 = ↑d then 1 else 0) - ↑(if ↑b.2 = ↑d then 1 else 0)).natAbs / 2 -/ split_ifs <;> omega
  simp [kMaj_zero _ _ (h.imp (u 0) (.imp (u 1) (u 2)))]
theorem exc_iso : exc (ω ∘ g.bond) a = exc ω (g.bond a) := by
  have := (hasSum_load (ω ∘ g.bond) a).unique ((g.bond.hasSum_iff.2 (hasSum_load ω (g.bond a))).congr_fun (by simp [wide_iso]))
  --> this : load (ω ∘ ⇑g.bond) a + |kMaj 0 0 0 0 0| * kWt ↑((ω ∘ ⇑g.bond) a) = load ω (g.bond a) + |kMaj 0 0 0 0 0| * kWt ↑(ω (g.bond a))
  rw [exc, add_right_cancel this, exc]
theorem Rare.int_exc (h : Rare P) : ∫ ω, exc ω a ∂P ≤ kDelta := by
  have := h.1; have t := wt_pos mN
  --> this : IsProbabilityMeasure P;  t : 0 < kWt mN
  have k := mul_le_mul_of_nonneg_right (h.prod (A := ring) (Aut.transitive 0 a).choose.bond.injective.injOn fun b j _ =>
    Real.exp_nonneg (kWt mN * (link b * kWt j))) (div_pos (Real.exp_pos (-kWt mN - 1)) t).le
  --> k : (∫ (ω : Ω), ∏ a_1 ∈ ring, Real.exp (kWt mN * (link a_1 * kWt ↑(ω (⋯.choose.bond a_1)))) ∂P) * (Real.exp (-kWt mN - 1) / kWt mN) ≤ (∏ a ∈ ring, fine fun j => Real.exp (kWt mN * (link a * kWt j))) * (Real.exp (-kWt mN - 1) / kWt mN)
  rw [← integral_mul_const] at k
  --> k : ∫ (a_1 : Ω), (∏ a_2 ∈ ring, Real.exp (kWt mN * (link a_2 * kWt ↑(a_1 (⋯.choose.bond a_2))))) * (Real.exp (-kWt mN - 1) / kWt mN) ∂P ≤ …
  refine (integral_mono ?_ ?_ fun ω => le_trans (a := exc ω a) (max_le_exp t _) ?_).trans (k.trans (Eq.le ?_))
  --> ⊢ Integrable (fun ω => exc ω a) P
  iterate 2 exact (BM.of_continuous (by fun_prop)).integrable
  --> ω : Ω
  --> ⊢ Real.exp (kWt mN * (load ω a - 1)) * (Real.exp (-1) / kWt mN) ≤ (∏ a_1 ∈ ring, Real.exp (kWt mN * (link a_1 * kWt ↑(ω (⋯.choose.bond a_1))))) * (Real.exp (-kWt mN - 1) / kWt mN)
  simp only [← Real.exp_sum, ← mul_sum, mul_div, ← Real.exp_add, ← load.eq_1]; ring_nf; /-> ⊢ Real.exp (-1 - kWt mN + kWt mN * load ω a) * (kWt mN)⁻¹ ≤ Real.exp (-1 - kWt mN + kWt mN * load ω a) * (kWt mN)⁻¹ -/ rfl
  --> ⊢ (∏ a ∈ ring, fine fun j => Real.exp (kWt mN * (link a * kWt j))) * (Real.exp (-kWt mN - 1) / kWt mN) = kDelta
  simp only [ring, prod_map, cube, prod_product, kDelta, prod_range (n := 3)]; congr! 5
  --> x✝³ : ℕ;  a✝³ : x✝³ ∈ range (2 * (kR + 1) + 1);  x✝² : ℕ;  a✝² : x✝² ∈ range (2 * (kR + 1) + 1)
  --> x✝¹ : ℕ;  a✝¹ : x✝¹ ∈ range (2 * (kR + 1) + 1);  x✝ : Fin 3;  a✝ : x✝ ∈ univ
  --> ⊢ (fine fun j => Real.exp (kWt mN * (link ({ toFun := Prod.map (pt (kR + 1)) id, inj' := ring._proof_1 } ((x✝³, x✝², x✝¹), x✝)) * kWt j))) = kMgf (↑x✝) (kDist (2 * (kR + 1) + kIs 0 0) (2 * x✝³ + kIs (↑x✝) 0) / 2) (kDist (2 * (kR + 1) + kIs 0 1) (2 * x✝² + kIs (↑x✝) 1) / 2) (kDist (2 * (kR + 1) + kIs 0 2) (2 * x✝¹ + kIs (↑x✝) 2) / 2)
  change kMgf .. = _; /-> ⊢ kMgf (↑….2) (sep 0 ({ toFun := Prod.map (pt (kR + 1)) id, inj' := ring._proof_1 } ((x✝³, x✝², x✝¹), x✝)) 0) (sep 0 ({ toFun := Prod.map (pt (kR + 1)) id, inj' := ring._proof_1 } ((x✝³, x✝², x✝¹), x✝)) 1) (sep 0 ({ toFun := Prod.map (pt (kR + 1)) id, inj' := ring._proof_1 } ((x✝³, x✝², x✝¹), x✝)) 2) = … -/ congr 2 <;> simp [sep, off_eq, pt, kDist] <;> omega

def spill := ∑' f, exc ω f * mK (ω f) * v f ^ 2
theorem spill_iso : spill (ω ∘ g.bond) (g.pull v) = spill ω v := by rw [spill, spill, eq_comm, ← g.bond.tsum_eq]; /-> ⊢ ∑' (c : Bond), exc ω (g.bond c) * mK ↑(ω (g.bond c)) * v.fn (g.bond c) ^ 2 = ∑' (f : Bond), exc (ω ∘ ⇑g.bond) f * mK ↑((ω ∘ ⇑g.bond) f) * (g.pull v).fn f ^ 2 -/ simp [exc_iso, mul_pow]
theorem spill_smul (c : ℝ) : spill ω (c • v) = c ^ 2 * spill ω v := by simp [spill, ← tsum_mul_left, mul_pow, mul_left_comm]
theorem spill_nonneg : 0 ≤ spill ω v := tsum_nonneg fun f => by positivity [exc_nonneg ω f, mK_pos (ω f)]
theorem exc_aut (g : Aut) : exc (ω ∘ g.bond) a = exc ω (g.bond a) := by simpa using exc_iso ω a (.ofAut g)
theorem spill_lq : ∃ C, ∀ (ω : Ω) (v : L2), LqLe (fun f => exc ω f * mK (ω f) * v f ^ 2) 1 (C * ‖v‖ ^ 2) := by
  refine (BM.of_continuous (f := fun ω => exc ω 0 * mK (ω 0)) (by fun_prop)).2.imp fun C h ω v =>
    ((NormLe.of_abs_le ((abs_nonneg _).trans (h ω)) fun f => ?_).mul (v.lqLe.pow 2)).cast (by simp)
  --> C : ℝ;  h : ∀ (a : Ω), |exc a 0 * mK ↑(a 0)| ≤ C;  ω : Ω;  v : L2;  f : Bond
  --> ⊢ |exc ω f * mK ↑(ω f)| ≤ C
  obtain ⟨g, rfl⟩ := Aut.transitive 0 f; /-> g : Aut  ⊢ |exc ω (g.bond 0) * mK ↑(ω (g.bond 0))| ≤ C -/ exact exc_aut .. ▸ h (ω ∘ g.bond)
theorem hasSum_spill : HasSum (fun f => exc ω f * mK (ω f) * v f ^ 2) (spill ω v) := ((spill_lq.choose_spec ω v).summable le_rfl).hasSum

def col : L2 := gam (env ω) (del a)
@[fun_prop] theorem continuous_col : Continuous (col · a) := by unfold col; /-> ⊢ Continuous fun x => (gam (env x)) (del a) -/ fun_prop
theorem col_iso : g.pull (col ω (g.bond a)) = g.sgn a • col (ω ∘ g.bond) a := by simp [col, g.pull_gam, g.pull_del, env_comp]
theorem col_aut (g : Aut) : col (ω ∘ g.bond) a = pull g.bond (col ω (g.bond a)) := by rw [col, col, ← gam_pull, pull_del, env_comp]
theorem kap_env : kap (env ω a) = mK (ω a) := kap_mX _
theorem le_last (j : Label) : mK j ≤ mK mLast := mK_mono (Nat.le_of_lt_succ j.2)
theorem col_le : col ω a a ≤ 1 / mK (ω a) :=
  (inner_del_left ..).ge.trans (gam_le (hasSum_ite_eq a _) fun f => by split <;> simp [*, kap_env])
theorem le_col : 1 / (3 * mK mLast) ≤ col ω a a := by
  have p := mK_pos mLast
  --> p : 0 < mK mLast
  have := hasSum_le (fun f => ?_) ((hasSum_kap_gam (env ω) (del a) (proj_mem (del a))).mul_left (2 * mK mLast))
    (((hasSum_kap_gam_sq (env ω) (del a)).mul_left (mK mLast ^ 2)).add ((proj (del a)).hasSum_sq.mul_left (mK mLast)))
  --> this : 2 * mK mLast * ⟪del a, proj (del a)⟫ ≤ mK mLast ^ 2 * ⟪del a, (gam (env ω)) (del a)⟫ + mK mLast * ‖proj (del a)‖ ^ 2
  · simp [norm_proj_del_sq] at this; rw [col, div_le_iff₀ (by positivity)]; /-> this : 2 * mK mLast * 3⁻¹ ≤ mK mLast ^ 2 * ((gam (env ω)) (del a)).fn a + mK mLast * 3⁻¹  ⊢ 1 ≤ ((gam (env ω)) (del a)).fn a * (3 * mK mLast) -/ nlinarith
  --> f : Bond
  --> ⊢ 2 * mK mLast * (kap ↑(env ω f) * ((gam (env ω)) (del a)).fn f * (proj (del a)).fn f) ≤ mK mLast ^ 2 * (kap ↑(env ω f) * ((gam (env ω)) (del a)).fn f ^ 2) + mK mLast * (proj (del a)).fn f ^ 2
  rw [kap_env]; /-> ⊢ 2 * mK mLast * (mK ↑(ω f) * ((gam (env ω)) (del a)).fn f * (proj (del a)).fn f) ≤ mK mLast ^ 2 * (mK ↑(ω f) * ((gam (env ω)) (del a)).fn f ^ 2) + mK mLast * (proj (del a)).fn f ^ 2 -/ linear_combination (norm := (ring_nf; rfl)) proj (del a) f ^ 2 * le_last (ω f) + mul_nonneg (mK_pos (ω f)).le (sq_nonneg (mK mLast * gam (env ω) (del a) f - proj (del a) f))
theorem col_pos : 0 < col ω a a := (le_col ω a).trans_lt' (by simp [mK_pos])
@[fun_prop] theorem bm_spill : BM fun ω => spill ω (col ω a) := spill_lq.elim fun C h =>
  ⟨.tsum fun _ => Continuous.measurable (by fun_prop), (BM.of_continuous (f := (C * ‖col · a‖ ^ 2)) (by fun_prop)).2.imp fun _ k ω =>
    ((h ..).abs_tsum_le le_rfl).trans (le_of_abs_le (k ω))⟩
theorem int_aut (i : ∀ g : Aut, MeasurePreserving (· ∘ g.bond) P P) (g : Aut) (F : Ω → ℝ) : ∫ ω, F (ω ∘ g.bond) ∂P = ∫ ω, F ω ∂P :=
  (i g).integral_comp' (f := .arrowCongr' g.bond.symm (.refl _)) F
theorem Rare.int_spill (h : Rare P) (i : ∀ g : Aut, MeasurePreserving (· ∘ g.bond) P P) : ∫ ω, spill ω (col ω a) ∂P ≤ kDelta / mK 0 := by
  have := h.1; have ⟨C, k⟩ := spill_lq
  --> this : IsProbabilityMeasure P;  C : ℝ
  --> k : ∀ (ω : Ω) (v : L2), LqLe (fun f => exc ω f * mK ↑(ω f) * v.fn f ^ 2) 1 (C * ‖v‖ ^ 2)
  have s ω b : col ω b a = col ω a b := by simpa [col] using gam_symm (env ω) (del b) (del a)
  have t : AutInv fun a b => ∫ ω, exc ω b * mK (ω b) * col ω a b ^ 2 ∂P := fun g a b => .trans (by simp [exc_aut, col_aut]) (int_aut i g _)
  grw [← h.int_exc a, ← integral_div, (t.hasSum_col.2 (hasSum_integral_of_lqLe (fun ω => hasSum_spill ω (col ω a)) (k · _) ?_ ?_)).unique
    (hasSum_integral_of_le (fun ω => (((col ω a).hasSum_sq).mul_left (exc ω a * mK (ω a))).congr_fun fun _ => by rw [s])
      (fun ω => exc ω a * mK (ω a)) (col · a) (col · a) (fun _ _ => by rw [s, sq]) ?_ ?_)]
  --> ⊢ ∫ (a_1 : Ω), exc a_1 a * mK ↑(a_1 a) * ‖col a_1 a‖ ^ 2 ∂P ≤ ∫ (a_1 : Ω), exc a_1 a / mK 0 ∂P
  refine integral_mono ?_ ?_ fun ω => (le_div_iff₀ (mK_pos 0)).2 ?_
  --> ⊢ Integrable (fun a_1 => exc a_1 a * mK ↑(a_1 a) * ‖col a_1 a‖ ^ 2) P
  any_goals first | exact (BM.of_continuous (by fun_prop)).integrable | exact fun _ => Continuous.measurable (by fun_prop)
  --> ω : Ω  ⊢ exc ω a * mK ↑(ω a) * ‖col ω a‖ ^ 2 * mK 0 ≤ exc ω a
  have := (norm_gam_sq_le (fun f => (mK_mono (zero_le)).trans (kap_env ω f).ge) (del a)).trans ((inner_del_left ..).trans_le (col_le ω a))
  --> this : mK 0 * ‖(gam (env ω)) (del a)‖ ^ 2 ≤ 1 / mK ↑(ω a)
  rw [le_div_iff₀ (mK_pos _), ← col] at this; nlinarith [exc_nonneg ω a]; /-> ⊢ 0 ≤ mK 0 -/ exact (mK_pos 0).le

variable [Ker] [Fact Cap.Wave.Facts]
theorem form_le_scal (h : HasSum m S) (k : ∀ f, (1 + exc ω f) * v f ^ 2 / kH (ω f) ≤ m f) : form v ≤ S := by
  refine le_of_tendsto_of_tendsto' (tendsto_form v) h fun A => le_trans (b := ∑ a ∈ A, ∑ b ∈ A, v a * v b * ker kMaj a b)
    (by simpa [mul_right_comm _ _ (v _), mul_sub, sub_mul] using pos_maj A v) ?_
  --> A : Finset Bond  ⊢ ∑ a ∈ A, ∑ b ∈ A, v.fn a * v.fn b * ker kMaj a b ≤ ∑ b ∈ A, m b
  let G a b := v a ^ 2 / kWt (ω a) * (wide a b * kWt (ω b))
  trans ∑ a ∈ A, ∑ b ∈ A, (G a b + G b a) / 2
  --> ⊢ ∑ a ∈ A, ∑ b ∈ A, v.fn a * v.fn b * ker kMaj a b ≤ ∑ a ∈ A, ∑ b ∈ A, (G a b + G b a) / 2
  · gcongr with a _ b; have := wt_pos (ω a); have := wt_pos (ω b); have p : 0 ≤ wide a b := abs_nonneg _
    --> a : Bond;  a✝¹ : a ∈ A;  b : Bond;  a✝ : b ∈ A;  this✝ : 0 < kWt ↑(ω a);  this : 0 < kWt ↑(ω b)
    --> ⊢ v.fn a * v.fn b * ker kMaj a b ≤ (G a b + G b a) / 2
    refine (le_abs_self _).trans ?_; simp only [abs_mul, ← wide.eq_1, G, wide_symm b a, ← sq_abs (v _)]; field_simp
    --> ⊢ |v.fn a| * |v.fn b| * wide a b * kWt ↑(ω a) * kWt ↑(ω b) * 2 ≤ wide a b * (|v.fn a| ^ 2 * kWt ↑(ω b) ^ 2 + |v.fn b| ^ 2 * kWt ↑(ω a) ^ 2)
    linear_combination wide a b * sq_nonneg (|v a| * kWt (ω b) - |v b| * kWt (ω a))
  --> ⊢ ∑ a ∈ A, ∑ b ∈ A, (G a b + G b a) / 2 ≤ ∑ b ∈ A, m b
  simp only [← sum_div, sum_add_distrib]; rw [← sum_comm (f := G), add_self_div_two]; gcongr with a; have := wt_pos (ω a); have := exc_nonneg ω a
  --> a : Bond;  a✝ : a ∈ A;  this✝ : 0 < kWt ↑(ω a);  this : 0 ≤ exc ω a  ⊢ ∑ x ∈ A, G a x ≤ m a
  grw [← k, ← mul_sum, sum_le_hasSum A (fun _ _ => mul_nonneg (a := wide ..) (abs_nonneg _) (wt_pos _).le) (hasSum_load ω a), kH, show load ω a ≤ 1 + exc ω a by grind [exc]]
  --> ⊢ v.fn a ^ 2 / kWt ↑(ω a) * (1 + exc ω a + |kMaj 0 0 0 0 0| * kWt ↑(ω a)) ≤ (1 + exc ω a) * v.fn a ^ 2 / (kWt ↑(ω a) / (1 + |kMaj 0 0 0 0 0| * kWt ↑(ω a)))
  field_simp; /-> ⊢ v.fn a ^ 2 * (1 + exc ω a + kWt ↑(ω a) * |kMaj 0 0 0 0 0|) ≤ v.fn a ^ 2 * (1 + exc ω a) * (1 + kWt ↑(ω a) * |kMaj 0 0 0 0 0|) -/ linarith [show 0 ≤ v a ^ 2 * exc ω a * |kMaj 0 0 0 0 0| * kWt (ω a) by positivity]
theorem form_le [F : Fact Cap.Num.Facts] (p : 0 < w) (q : 0 < 1 - w) (h : HasSum m S)
    (k : ∀ f, (1 + exc ω f) * v f ^ 2 / (kH (ω f) + w * (fin kLoc f - kH (ω f))) ≤ m f) : form v ≤ S := by
  have l f : 0 ≤ fin kLoc f := by simp [fin]; unfold kLoc; /-> ⊢ 0 ≤ ∑ i ∈ range kN, if f = bond i then if i < kN then Real.exp (kLogLoc i) else 0 else 0 -/ positivity
  have n f : 0 < kH (ω f) + w * (fin kLoc f - kH (ω f)) := by linear_combination w * l f + (1 - w) * kH_pos (ω f)
  choose y e using fun f => (n f).ne'.isUnit.dvd (a := v f)
  --> y : Bond → ℝ;  e : ∀ (f : Bond), v.fn f = (kH ↑(ω f) + w * ((fin kLoc).fn f - kH ↑(ω f))) * y f
  have c (y : Bond → ℝ) f : fin (fun i => kLoc i * y (bond i)) f = fin kLoc f * y f := by simp +contextual [fin, sum_mul]
  let a := fin fun i => kLoc i * y (bond i)
  obtain ⟨u, rfl⟩ : ∃ u, v = w • a + (1 - w) • u := ⟨(1 - w)⁻¹ • (v - w • a), by simp [q.ne']⟩
  --> ⊢ form (w • a + (1 - w) • u) ≤ S
  have s := form_le_scal ω u ((h.sub ((hasSum_fin fun i => kLoc i * y (bond i) ^ 2).mul_left w)).div_const (1 - w)) fun f => by
    --> f : Bond
    --> ⊢ (1 + exc ω f) * u.fn f ^ 2 / kH ↑(ω f) ≤ (m f - w * (fin fun i => kLoc i * y (bond i) ^ 2).fn f) / (1 - w)
    have d : u f = kH (ω f) * y f := mul_left_cancel₀ q.ne' (by have := e f; simp [a, c] at this; /-> this : w * ((fin kLoc).fn f * y f) + (1 - w) * u.fn f = (kH ↑(ω f) + w * ((fin kLoc).fn f - kH ↑(ω f))) * y f  ⊢ (1 - w) * u.fn f = (1 - w) * (kH ↑(ω f) * y f) -/ linarith)
    have := n f; have := kH_pos (ω f); grw [← k, e, c (y · ^ 2), d]; field_simp
    --> this✝ : 0 < kH ↑(ω f) + w * ((fin kLoc).fn f - kH ↑(ω f));  this : 0 < kH ↑(ω f)
    --> ⊢ (1 + exc ω f) * kH ↑(ω f) * y f ^ 2 * (1 - w) ≤ y f ^ 2 * ((1 + exc ω f) * (kH ↑(ω f) + w * ((fin kLoc).fn f - kH ↑(ω f))) - w * (fin kLoc).fn f)
    linarith [show 0 ≤ w * exc ω f * fin kLoc f * y f ^ 2 by positivity [l f, exc_nonneg ω f]]
  --> s : form u ≤ (S - w * ∑ i ∈ range kN, kLoc i * y (bond i) ^ 2) / (1 - w)
  have t : form a ≤ ∑ i ∈ range kN, kLoc i * y (bond i) ^ 2 := sub_nonneg.1 <| (F.1.2.1.2.2 (y <| bond ·)).trans_eq <| by
    --> ⊢ ∑ i ∈ range kN, ∑ j ∈ range kN, y (bond i) * (fun i j => (if i = j then kLoc i else 0) - kLoc i * kLoc j * kKer i j) i j * y (bond j) = ∑ i ∈ range kN, kLoc i * y (bond i) ^ 2 - form a
    simp only [a, fin, form_sum, ← sum_sub_distrib]; congr! 1 with i h
    --> i : ℕ;  h : i ∈ range kN
    --> ⊢ ∑ x ∈ range kN, y (bond i) * ((if i = x then kLoc i else 0) - kLoc i * kLoc x * kKer i x) * y (bond x) = kLoc i * y (bond i) ^ 2 - ∑ b ∈ range kN, kLoc i * y (bond i) * (kLoc b * y (bond b)) * kerW RP.w (bond i) (bond b)
    simp [mul_sub, sub_mul, kKer_eq, h]; congr 1; ring; congr! 1; /-> a✝ : x✝ ∈ range kN  ⊢ y (bond i) * (kLoc i * kLoc x✝ * kerW RP.w (bond i) (bond x✝)) * y (bond x✝) = kLoc i * y (bond i) * (kLoc x✝ * y (bond x✝)) * kerW RP.w (bond i) (bond x✝) -/ ring
  have := mul_nonneg (mul_pos p q).le (form_nonneg (a - u)); rw [le_div_iff₀ q] at s
  --> s : form u * (1 - w) ≤ S - w * ∑ i ∈ range kN, kLoc i * y (bond i) ^ 2
  --> this : 0 ≤ w * (1 - w) * form (a - u)
  simp only [form, map_add, map_sub, map_smul, inner_add_left, inner_add_right, inner_sub_left, inner_sub_right, real_inner_smul_left, inner_smul_right] at *
  --> s : ⟪u, W u⟫ * (1 - w) ≤ S - w * ∑ i ∈ range kN, kLoc i * y (bond i) ^ 2
  --> t : ⟪a, W a⟫ ≤ ∑ i ∈ range kN, kLoc i * y (bond i) ^ 2
  --> this : 0 ≤ w * (1 - w) * (⟪a, W a⟫ - ⟪u, W a⟫ - (⟪a, W u⟫ - ⟪u, W u⟫))
  --> ⊢ w * (w * ⟪a, W a⟫ + (1 - w) * ⟪u, W a⟫) + (1 - w) * (w * ⟪a, W u⟫ + (1 - w) * ⟪u, W u⟫) ≤ S
  linear_combination this + s + w * t
end Cap
end Mag
end
end

section -- Cap.Leaf
/-! Leaves and forks. -/
noncomputable section
namespace Mag.Cap
open Numerics Finset RealInnerProductSpace MeasureTheory Function Real
variable (ω : Ω) (l : ℕ) {n i j : ℕ}

def src := col (update ω (bond 0) (.ofNat mN l)) (bond 0)
def poly (x : ℝ) := kPoly l 0 + kPoly l 1 * x + kPoly l 2 * x ^ 2
def gap := kCut l (ω (bond 0)) * (form (src ω l) - poly l (src ω l (bond 0)) - kBig * spill ω (src ω l))
def Good (n) := ∃ G : Ω → ℝ, BM G ∧ (∀ ω, 0 ≤ G ω) ∧ (∀ P, Rare P → ∫ ω, G ω ∂P ≤ kBound n) ∧
  ∀ ω : Ω, (∀ i, kOut n i (ω (bond i)) = 0) → gap ω (kLevel n) ≤ G ω

theorem kCut_mem (j : Label) : 0 < kCut l j ∧ kCut l j ≤ 1 := by
  have := mK_pos j; have p := mK_pos mLast; rw [kCut]; split; /-> this : 0 < mK ↑j;  p : 0 < mK mLast;  h✝ : l < mN  ⊢ 0 < 1 ∧ 1 ≤ 1 -/ simp
  --> this : 0 < mK ↑j;  p : 0 < mK mLast;  h✝ : ¬l < mN
  --> ⊢ 0 < (max (mK ↑j) (mK (l % mN)) / mK mLast) ^ 2 ∧ (max (mK ↑j) (mK (l % mN)) / mK mLast) ^ 2 ≤ 1
  exact ⟨by positivity, pow_le_one₀ (by positivity) ((div_le_one p).2 (max_le (le_last j) (le_last (.ofNat mN l))))⟩
theorem gap_iso {g : Iso} (h : g.bond (bond 0) = bond 0) : gap (ω ∘ g.bond) l = gap ω l := by
  have := congr(g.sgn (bond 0) • $(col_iso (update ω (g.bond (bond 0)) (.ofNat mN l)) (bond 0) g))
  --> this : g.sgn (bond 0) • g.pull (col (update ω (g.bond (bond 0)) (Fin.ofNat mN l)) (g.bond (bond 0))) = g.sgn (bond 0) • g.sgn (bond 0) • col (update ω (g.bond (bond 0)) (Fin.ofNat mN l) ∘ ⇑g.bond) (bond 0)
  rw [update_comp_eq_of_injective _ g.bond.injective, h, smul_smul, g.sgn_mul_self, one_smul] at this
  --> this : g.sgn (bond 0) • g.pull (col (update ω (bond 0) (Fin.ofNat mN l)) (bond 0)) = col (update (ω ∘ ⇑g.bond) (bond 0) (Fin.ofNat mN l)) (bond 0)
  simp only [gap, src, ← this]; simp [form_smul, form_iso, spill_smul, spill_iso, h, ← mul_assoc]
theorem term_le {m h M x : ℝ} (p : 0 < h ∧ 0 < kDen l m h i j ∧ 2 * kXi (kAt l i j) ^ 2 / h ≤ M) (q : 0 ≤ x) (a v e c E : ℝ) :
    let J := mK (kAt l i j) * E - c; let d := E - a - kRef * J
    (1 + x) * d ^ 2 / h + v * (2 * d + a) ≤ m * ((E - e) * J) + kIs i 0 * poly l E + x * (M * E ^ 2 + 2 * (a - kRef * c) ^ 2 / h) +
      (kConst l m i a v e c + kTerm l m h i j (a - kRef * c) v (m / 2 * e) (m / 2 * c)) := by
  obtain ⟨p, r, s⟩ := p
  --> p : 0 < h;  r : 0 < kDen l m h i j;  s : 2 * kXi (kAt l i j) ^ 2 / h ≤ M
  have k b : 2 * b * E - kDen l m h i j * E ^ 2 ≤ b ^ 2 / kDen l m h i j := by field_simp; /-> ⊢ E * kDen l m h i j * (2 * b - E * kDen l m h i j) ≤ b ^ 2 -/ linarith [sq_nonneg (b - kDen l m h i j * E)]
  have : 0 ≤ x * (kXi (kAt l i j) * E + (a - kRef * c)) ^ 2 / h := by positivity
  simp only [kTerm]; grw [← k, ← s]; simp only [kDen, kConst, kIs, poly, kXi] at this ⊢
  --> this : 0 ≤ x * ((1 - kRef * mK (kAt l i j)) * E + (a - kRef * c)) ^ 2 / h  ⊢ (long)
  split <;> push_cast <;> linear_combination this
theorem form_split (E A J : L2) (c : ℝ) (h : proj J = 0) : form E = form (E - A - c • J) + ⟪W A, (2 : ℝ) • (E - A - c • J) + A⟫ := by
  have k : W J = 0 := by rw [← W_proj, h, map_zero]
  simp [form, inner_sub_left, inner_sub_right, inner_add_right, inner_smul_left, inner_smul_right, ← W_symm J, W_symm A, k, real_inner_comm (W A) E]; /-> ⊢ ⟪E, W E⟫ = ⟪E, W E⟫ - ⟪A, W E⟫ - (⟪A, W E⟫ - ⟪A, W A⟫) + (2 * (⟪A, W E⟫ - ⟪A, W A⟫) + ⟪A, W A⟫) -/ ring
theorem kDot_eq (t s) : kDot t i (∑ b ∈ range kDim, kInt t i b * kRawZ n s b) (∑ b ∈ range kDim, kRawZ n s b) = ∑ b ∈ range kDim, kReal (kInt t i b) * kZ n s b := by
  rw [kDot, kRow]; push_cast; simp only [mul_sum, sum_div, ← sum_sub_distrib, kReal, kZ]; congr! 1; /-> a✝ : x✝ ∈ range kDim  ⊢ (↑(kInt t i x✝) * ↑(kRawZ n s x✝) - 1048576 * ↑(kRawZ n s x✝)) / 4194304 - 32768 * ((↑(kInt t i x✝) - 1048576) / 4194304) = (↑(kInt t i x✝) - 1048576) / 4194304 * (↑(kRawZ n s x✝) - 32768) -/ ring

variable [Ker] [Fact Cap.Wave.Facts] [F : Fact Cap.Num.Facts]
theorem leaf (h : n < kLeaves) : Good n := by
  have ⟨hb, hd⟩ := F.1.2.2.2.2.1.2 n h; have N := F.1.2.1.1.ne'
  --> hb : kLeaf n ≤ kBound n
  --> hd : ∀ i < 2, ∀ j < mN, 0 < kDen (kLevel n) (kPar 2 n) (kInv (kMix n) (i * kN) j) (i * kN) j ∧ 2 * kXi (kAt (kLevel n) (i * kN) j) ^ 2 / kInv (kMix n) (i * kN) j ≤ kBig * mK j
  --> N : kN ≠ 0
  have k i b h k := F.1.2.2.1.2.2 i (mem_range.1 h) b (mem_range.1 k)
  --> k : ∀ (i b : ℕ), i ∈ range kN → b ∈ range kDim → kReal (kInt 2 i b) = kGrad i b
  simp only [kLeaf, kDot_eq] at hb
  conv_lhs at hb => enter [1, 1, 1]; simp +contextual only [k]
  conv_lhs at hb => arg 2; simp +contextual only [k]
  clear k
  let l := kLevel n; let t := kPar 0 n; let w := kMix n; let m := kPar 2 n
  have t0 : 0 < t := exp_pos _
  have w0 : 0 < w := by unfold w kMix kPar; /-> ⊢ 0 < 1 / (1 + rexp (kArg 1 n)) -/ positivity
  have w1 : 0 < 1 - w := sub_pos.2 ((div_lt_one (one_div_pos.1 w0)).2 (lt_add_of_pos_right _ (exp_pos _)))
  have lo i j : w * kLoc i < kInv w i j := by rw [kInv]; /-> ⊢ w * kLoc i < kH j + w * (kLoc i - kH j) -/ linear_combination (1 - w) * kH_pos j
  have l0 i : 0 ≤ kLoc i := by rw [kLoc]; /-> ⊢ 0 ≤ if i < kN then rexp (kLogLoc i) else 0 -/ split <;> positivity
  have l1 : kLoc kN = 0 := if_neg (lt_irrefl _)
  have ip i j : 0 < kInv w i j := (lo i j).trans_le' (mul_nonneg w0.le (l0 i))
  have ok i j (k : j < mN) : 0 < kDen l m (kInv w i j) i j ∧ 2 * kXi (kAt l i j) ^ 2 / kInv w i j ≤ kBig * mK j := by
    obtain rfl | z := eq_or_ne i 0; /-> ⊢ 0 < kDen l m (kInv w 0 j) 0 j ∧ 2 * kXi (kAt l 0 j) ^ 2 / kInv w 0 j ≤ kBig * mK j -/ simpa using hd 0 two_pos j k
    --> z : i ≠ 0
    have := ip kN j; grw [kDen, if_neg z, ← show kInv w kN j ≤ kInv w i j by grw [kInv, kInv, l1, l0 i]]
    --> this : 0 < kInv w kN j
    --> ⊢ 0 < m * mK (kAt l i j) - kXi (kAt l i j) ^ 2 / kInv w kN j ∧ 2 * kXi (kAt l i j) ^ 2 / kInv w kN j ≤ kBig * mK j
    simpa [kDen, kAt, z, N] using hd 1 one_lt_two j k
  let a := mix (kZ n 0) kGrad; let v := mix (kZ n 0) kAdj; let e := mix (kZ n 1) kGrad; let c i := kIs i 0 + mix (kZ n 2) kCur i
  let r := (0.0001 + ∑ s ∈ range kSites, |mix (kZ n 0) kPot s|) ^ 2 * kSup
  let L i j := kConst l m i (a i) (v i) (e i) (c i) + kTerm l m (kInv w i j) i j (a i - kRef * c i) (v i) (m / 2 * e i) (m / 2 * c i)
  let φ i j := if kOut n i j = 0 then kOwn l i j * exp (t * L i j) else 0
  let b j := kXi j ^ 2 / kDen l m (kInv w kN j) kN j
  let B i := 2 * (a i - kRef * c i) ^ 2 / (w * kLoc i)
  have ⟨T, ν, d, ν0, ν1, hν⟩ := far_field (kZ n 0) (r := r) rfl
  --> T : Finset Bond;  ν : Bond → ℝ;  d : ∀ i ∈ range kN, bond i ∉ T;  ν0 : ∀ (f : Bond), ν f ∈ Set.Icc 0 1
  --> ν1 : ∑ f ∈ T, ν f ≤ kCount
  --> hν : ∀ (f : Bond), (∀ i < kN, f ≠ bond i) → (W (fin (mix (kZ n 0) kGrad))).fn f ^ 2 = if f ∈ T then r * ν f else 0
  have m1 : BM fun ω : Ω => (∏ i ∈ range kN, φ i (ω (bond i))) * exp (∑ f ∈ T, ν f * (t * r * b (ω f))) * (exp (-1) / t) := by
    clear_value φ b; exact .of_continuous (((continuous_finset_prod _ fun _ _ => by fun_prop).mul (by fun_prop)).mul_const _)
  have m2 f := BM.of_continuous (continuous_exc f)
  --> m2 : ∀ (f : Bond), BM fun x => exc x f
  have m3 : BM fun ω => ∑ i ∈ range kN, B i * exc ω (bond i) := by bm
  refine ⟨_, m1.add m3, fun ω => by unfold φ kOwn kCut B kLoc exc; positivity, fun P k => le_trans ?_ hb, fun ω k => ?_⟩
  --> P : Measure Ω;  k : Rare P  ⊢ (long)
  · have := k.1; rw [integral_add m1.integrable m3.integrable, integral_mul_const]
    --> this : IsProbabilityMeasure P  ⊢ (long)
    refine add_le_add (mul_le_mul_of_nonneg_right (k.prod_exp (φ := φ) (f := (t * r * b ·)) bond_inj (fun _ _ => by unfold φ kOwn kCut; positivity) d (ν0 · |>.1) (fun f _ => (ν0 f).2) ν1
      fun j k => by positivity [F.1.1.1, (ok kN j k).1]) (by positivity)) ?_
    --> ⊢ ∫ (a : Ω), ∑ i ∈ range kN, B i * exc a (bond i) ∂P ≤ ∑ x ∈ range kN, 2 * (∑ x_1 ∈ range kDim, kGrad x x_1 * kZ n 0 x_1 - kRef * (↑(kIs x 0) + ∑ b ∈ range kDim, kReal (kInt 1 x b) * kZ n 2 b)) ^ 2 / (kMix n * kLoc x) * kDelta
    lin_int; /-> ⊢ ∑ x ∈ range kN, B x * ∫ (a : Ω), exc a (bond x) ∂P ≤ … -/ exact sum_le_sum fun i _ => mul_le_mul_of_nonneg_left (k.int_exc _) (by positivity [l0 i])
  --> ω : Ω;  k : ∀ (i : ℕ), kOut n i ↑(ω (bond i)) = 0
  --> ⊢ gap ω (kLevel n) ≤ (∏ i ∈ range kN, φ i ↑(ω (bond i))) * rexp (∑ f ∈ T, ν f * (t * r * b ↑(ω f))) * (rexp (-1) / t) + ∑ i ∈ range kN, B i * exc ω (bond i)
  simp only [φ, k, if_true, prod_mul_distrib, kOwn, prod_ite_eq', mem_range, F.1.2.1.1, mul_assoc (kCut ..), ← exp_sum, ← exp_add, mul_assoc t, mul_left_comm _ t, ← mul_sum, ← mul_add]
  --> ⊢ gap ω (kLevel n) ≤ kCut l ↑(ω (bond 0)) * (rexp (t * (∑ i ∈ range kN, L i ↑(ω (bond i)) + ∑ i ∈ T, ν i * (r * b ↑(ω i)))) * (rexp (-1) / t)) + …
  have ⟨c0, c1⟩ := kCut_mem l (ω (bond 0))
  --> c0 : 0 < kCut l ↑(ω (bond 0));  c1 : kCut l ↑(ω (bond 0)) ≤ 1
  grw [← max_le_exp t0, ← le_max_right, ← mul_le_of_le_one_left (b := ∑ i ∈ range kN, B i * _) (by unfold B kLoc exc; positivity) c1, ← mul_add, gap]
  --> ⊢ kCut (kLevel n) ↑(ω (bond 0)) * (form (src ω (kLevel n)) - poly (kLevel n) ((src ω (kLevel n)).fn (bond 0)) - kBig * spill ω (src ω (kLevel n))) ≤ kCut l ↑(ω (bond 0)) * (∑ i ∈ range kN, L i ↑(ω (bond i)) + ∑ i ∈ T, ν i * (r * b ↑(ω i)) + …)
  refine mul_le_mul_of_nonneg_left ?_ c0.le
  --> ⊢ … - kBig * spill ω (src ω (kLevel n)) ≤ … + …
  let x := update ω (bond 0) (.ofNat mN l); let E := src ω l; let J := kOp (env x) E - fin c; let D := E - fin a - kRef • J
  have p : proj J = 0 := by simp only [J, E, src, col, x, c, map_sub, proj_kOp_gam, proj_cur, sub_self]
  have q : ⟪E - fin e, J⟫ = 0 := by rw [← (proj_eq_self (v := E - _)).2 (sub_mem (gam_mem _ _) (fin_mem _)), inner_proj, p, inner_zero_right]
  have s := form_le ω D w0 w1 (((((hasSum_fin fun i => L i (ω (bond i)) + B i * exc ω (bond i) + kIs i 0 * poly l (E (bond i))).add
    (hasSum_sum (s := T) fun f _ => hasSum_ite_eq f (ν f * (r * b (ω f))))).add ((hasSum_spill ω E).mul_left kBig)).add
    (((E - fin e).hasSum_inner J).mul_left m)).sub ((W (fin a)).hasSum_inner ((2 : ℝ) • D + fin a))) fun f => by
    --> f : Bond
    --> ⊢ (1 + exc ω f) * D.fn f ^ 2 / (kH ↑(ω f) + w * ((fin kLoc).fn f - kH ↑(ω f))) ≤ ((fin fun i => L i ↑(ω (bond i)) + B i * exc ω (bond i) + ↑(kIs i 0) * poly l (E.fn (bond i))).fn f + ∑ i ∈ T, if f = i then ν i * (r * b ↑(ω i)) else 0) + kBig * (exc ω f * mK ↑(ω f) * E.fn f ^ 2) + m * ((E - fin e).fn f * J.fn f) - (W (fin a)).fn f * (2 • D + fin a).fn f
    simp only [D, J, L2.sub_apply, L2.add_apply, L2.smul_apply, kOp_apply, kap_env]
    --> ⊢ (1 + exc ω f) * (E.fn f - (fin a).fn f - kRef * (mK ↑(x f) * E.fn f - (fin c).fn f)) ^ 2 / … ≤ … + m * ((E.fn f - (fin e).fn f) * (mK ↑(x f) * E.fn f - (fin c).fn f)) - (W (fin a)).fn f * (2 * (E.fn f - (fin a).fn f - kRef * (mK ↑(x f) * E.fn f - (fin c).fn f)) + (fin a).fn f)
    have u i := term_le l ⟨ip i _, ok i _ (ω f).2⟩ (exc_nonneg ω f) (fin a f) (W (fin a) f) (fin e f) (fin c f) (E f)
    by_cases! z : ∃ i < kN, f = bond i
    --> z : ∃ i < kN, f = bond i
    · obtain ⟨i, z, rfl⟩ := z; specialize u i
      --> i : ℕ;  z : i < kN  ⊢ (long)
      have y : (x (bond i)).1 = kAt l i (ω (bond i)) := by simp [x, update_apply, kAt, bond_inj.eq_iff, z, F.1.2.1.1, apply_ite Fin.val]
      have : 0 < kLoc i := by simp [kLoc, z, exp_pos]
      have o : 2 * (a i - kRef * c i) ^ 2 / kInv w i (ω (bond i)) ≤ B i := by grw [← lo]
      have := exc_nonneg ω (bond i)
      --> this : 0 ≤ exc ω (bond i)  ⊢ (long)
      simp only [fin_near _ z, y, show W (fin a) _ = v i from W_fin _, sum_ite_eq, d i (mem_range.2 z), if_false, L] at u ⊢
      grw [o] at u; rw [← kInv]; linarith only [u]
    --> z : ∀ i < kN, f ≠ bond i
    specialize u kN; have o := congr($(hν f z) * b (ω f))
    --> o : (W (fin (mix (kZ n 0) kGrad))).fn f ^ 2 * b ↑(ω f) = (if f ∈ T then r * ν f else 0) * b ↑(ω f)
    simp only [fin_far _ z, x, update_of_ne (z 0 F.1.2.1.1), kConst, kTerm, kIs, kAt, N, if_false, sum_ite_eq, b, kInv, l1, Nat.cast_zero] at u o ⊢
    --> o : … * (kXi ↑(ω f) ^ 2 / kDen l m (kH ↑(ω f) + w * (0 - kH ↑(ω f))) kN ↑(ω f)) = (if f ∈ T then r * ν f else 0) * (kXi ↑(ω f) ^ 2 / kDen l m (kH ↑(ω f) + w * (0 - kH ↑(ω f))) kN ↑(ω f))
    --> ⊢ (1 + exc ω f) * (E.fn f - 0 - kRef * (mK ↑(ω f) * E.fn f - 0)) ^ 2 / (kH ↑(ω f) + w * (0 - kH ↑(ω f))) ≤ (0 + if f ∈ T then ν f * (r * (kXi ↑(ω f) ^ 2 / kDen l m (kH ↑(ω f) + w * (0 - kH ↑(ω f))) kN ↑(ω f))) else 0) + … + m * ((E.fn f - 0) * (mK ↑(ω f) * E.fn f - 0)) - (W (fin a)).fn f * (2 * (E.fn f - 0 - kRef * (mK ↑(ω f) * E.fn f - 0)) + 0)
    split_ifs at o ⊢ <;> linear_combination u + o
  --> s : form D ≤ ∑ i ∈ range kN, (L i ↑(ω (bond i)) + B i * exc ω (bond i) + ↑(kIs i 0) * poly l (E.fn (bond i))) + ∑ i ∈ T, ν i * (r * b ↑(ω i)) + kBig * spill ω E + m * ⟪E - fin e, J⟫ - ⟪W (fin a), 2 • D + fin a⟫
  simp [q, sum_add_distrib, kIs, F.1.2.1.1] at s
  --> s : form D ≤ ∑ x ∈ range kN, L x ↑(ω (bond x)) + ∑ x ∈ range kN, B x * exc ω (bond x) + poly l (E.fn (bond 0)) + ∑ i ∈ T, ν i * (r * b ↑(ω i)) + kBig * spill ω E - ⟪W (fin a), 2 • D + fin a⟫
  rw [form_split _ (fin a) J kRef p]; /-> ⊢ form (src ω (kLevel n) - fin a - kRef • J) + ⟪W (fin a), 2 • (src ω (kLevel n) - fin a - kRef • J) + fin a⟫ - … - kBig * spill ω (src ω (kLevel n)) ≤ … -/ linarith!

theorem good (h : n < kLeaves + kForks) : Good n := by
  induction n using Nat.strong_induction_on with | _ n ih
  --> ih : ∀ m < n, m < kLeaves + kForks → Good m
  obtain k | k := lt_or_ge n kLeaves; /-> k : n < kLeaves -/ exact leaf k
  --> k : kLeaves ≤ n
  obtain ⟨n, rfl⟩ := Nat.exists_eq_add_of_le k
  --> ih : ∀ m < kLeaves + n, m < kLeaves + kForks → Good m;  h : kLeaves + n < kLeaves + kForks
  --> k : kLeaves ≤ kLeaves + n  ⊢ Good (kLeaves + n)
  have ⟨a, b⟩ := F.1.2.2.2.2.2.1 n (by omega)
  --> a : kBound (kKid 0 n) + kBound (kKid 1 n) ≤ kBound (kLeaves + n)
  --> b : ∀ s < 2, kKid s n < kLeaves + n ∧ kLevel (kKid s n) = kLevel (kLeaves + n) ∧ kFork s n < 16 ∧ ∀ i < kInner, ∀ j < mN, kOut (kKid s n) i j ≤ kOut (kLeaves + n) (kPerm (kFork s n) i) j ∨ kPerm (kFork s n) i = kFork 2 n ∧ kBit (kFork 3 n) j ≠ s
  have c s (m : s < 2) : ∃ G : Ω → ℝ, BM G ∧ (∀ ω, 0 ≤ G ω) ∧ (∀ P, Rare P → ∫ ω, G ω ∂P ≤ kBound (kKid s n)) ∧
      ∀ ω : Ω, (∀ i, kOut (kLeaves + n) i (ω (bond i)) = 0) → kBit (kFork 3 n) (ω (bond (kFork 2 n))) = s → gap ω (kLevel (kLeaves + n)) ≤ G ω := by
    have ⟨p, q, r, t⟩ := b s m; have ⟨G, m, z, i, o⟩ := ih _ p (by omega)
    --> p : kKid s n < kLeaves + n;  q : kLevel (kKid s n) = kLevel (kLeaves + n);  r : kFork s n < 16
    --> t : ∀ i < kInner, ∀ j < mN, kOut (kKid s n) i j ≤ kOut (kLeaves + n) (kPerm (kFork s n) i) j ∨ kPerm (kFork s n) i = kFork 2 n ∧ kBit (kFork 3 n) j ≠ s
    --> G : Ω → ℝ;  m : BM G;  z : ∀ (ω : Ω), 0 ≤ G ω
    --> i : ∀ (P : Measure Ω), Rare P → ∫ (ω : Ω), G ω ∂P ≤ kBound (kKid s n)
    --> o : ∀ (ω : Ω), (∀ (i : ℕ), kOut (kKid s n) i ↑(ω (bond i)) = 0) → gap ω (kLevel (kKid s n)) ≤ G ω
    have e : Measurable fun ω : Ω => ω ∘ (sym (kFork s n)).bond := by unfold comp; /-> ⊢ Measurable fun ω x => ω ((sym (kFork s n)).bond x) -/ fun_prop
    refine ⟨_, m.comp e, fun _ => z _, fun P k => (integral_map e.aemeasurable m.1.aestronglyMeasurable).ge.trans (i _ (k.map _)), fun ω u v => ?_⟩
    --> ω : Ω;  u : ∀ (i : ℕ), kOut (kLeaves + n) i ↑(ω (bond i)) = 0
    --> v : kBit (kFork 3 n) ↑(ω (bond (kFork 2 n))) = s
    --> ⊢ gap ω (kLevel (kLeaves + n)) ≤ G (ω ∘ ⇑(sym (kFork s n)).bond)
    grw [← o _ fun i => ?_, q, gap_iso]; /-> ⊢ (sym (kFork s n)).bond (bond 0) = bond 0 -/ rw [sym_bond r zero_le, (F.1.2.2.2.1 _ r).1]
    --> i : ℕ  ⊢ kOut (kKid s n) i ↑((ω ∘ ⇑(sym (kFork s n)).bond) (bond i)) = 0
    by_cases k : i < kInner; swap; /-> k : ¬i < kInner -/ exact if_neg k
    --> k : i < kInner
    rw [comp, sym_bond r k.le]; obtain t | t := t i k _ (ω (bond (kPerm (kFork s n) i))).2
    --> t : kOut (kKid s n) i ↑(ω (bond (kPerm (kFork s n) i))) ≤ kOut (kLeaves + n) (kPerm (kFork s n) i) ↑(ω (bond (kPerm (kFork s n) i)))
    --> ⊢ kOut (kKid s n) i ↑(ω (bond (kPerm (kFork s n) i))) = 0
    exacts [by simpa [u] using t, (t.2 (t.1 ▸ v)).elim]
  have ⟨G, m, z, i, o⟩ := c 0 two_pos; have ⟨H, m', z', i', o'⟩ := c 1 one_lt_two
  --> G : Ω → ℝ;  m : BM G;  z : ∀ (ω : Ω), 0 ≤ G ω
  --> i : ∀ (P : Measure Ω), Rare P → ∫ (ω : Ω), G ω ∂P ≤ kBound (kKid 0 n)
  --> o : ∀ (ω : Ω), (∀ (i : ℕ), kOut (kLeaves + n) i ↑(ω (bond i)) = 0) → kBit (kFork 3 n) ↑(ω (bond (kFork 2 n))) = 0 → gap ω (kLevel (kLeaves + n)) ≤ G ω
  --> H : Ω → ℝ;  m' : BM H;  z' : ∀ (ω : Ω), 0 ≤ H ω
  --> i' : ∀ (P : Measure Ω), Rare P → ∫ (ω : Ω), H ω ∂P ≤ kBound (kKid 1 n)
  --> o' : ∀ (ω : Ω), (∀ (i : ℕ), kOut (kLeaves + n) i ↑(ω (bond i)) = 0) → kBit (kFork 3 n) ↑(ω (bond (kFork 2 n))) = 1 → gap ω (kLevel (kLeaves + n)) ≤ H ω
  refine ⟨_, m.add m', fun _ => add_nonneg (z _) (z' _), fun P k => by have := k.1; lin_int; grw [i P k, i' P k, a], fun ω k => ?_⟩
  --> ω : Ω;  k : ∀ (i : ℕ), kOut (kLeaves + n) i ↑(ω (bond i)) = 0
  --> ⊢ gap ω (kLevel (kLeaves + n)) ≤ G ω + H ω
  obtain u | u := (Nat.mod_two_eq_zero_or_one _).imp (o ω k) (o' ω k) <;> linarith [z ω, z' ω]
end Cap
end Mag
end
end

section -- Cap.Main
noncomputable section
namespace Mag.Cap
open Numerics Finset MeasureTheory Function
variable (ω : Ω) (a : Bond) (j : Label) {P : Measure Ω}

instance ker_rp [h : RP.Spec] : Ker := ⟨h.form_nonneg⟩
theorem col_update : col ω a = (1 + (mK j - mK (ω a)) * col ω a a) • col (update ω a j) a := by
  have : kOp (env (update ω a j)) (col ω a) = kOp (env ω) (col ω a) + ((mK j - mK (ω a)) * col ω a a) • del a := by
    ext f; /-> f : Bond  ⊢ ((kOp (env (update ω a j))) (col ω a)).fn f = ((kOp (env ω)) (col ω a) + …).fn f -/ by_cases h : f = a <;> simp [h, kap_env, sub_mul]
  refine (gam_kOp (env (update ω a j)) (gam_mem _ _)).symm.trans ?_
  --> ⊢ (gam (env (update ω a j))) ((kOp (env (update ω a j))) ((gam (env ω)) (del a))) = …
  rw [← col, this, map_add, ← gam_proj, col, proj_kOp_gam]; /-> ⊢ (gam (env (update ω a j))) (proj (del a)) + (gam (env (update ω a j))) (((mK ↑j - mK ↑(ω a)) * ((gam (env ω)) (del a)).fn a) • del a) = (1 + (mK ↑j - mK ↑(ω a)) * ((gam (env ω)) (del a)).fn a) • col (update ω a j) a -/ simp [add_smul, col]
theorem ratio_le {K} (h : mK j ≤ K) (k : mK (ω a) ≤ K) : (1 + (mK j - mK (ω a)) * col ω a a) ^ 2 ≤ (K / mK (ω a)) ^ 2 := by
  have p := col_pos ω a; have q := (le_div_iff₀ (mK_pos _)).1 (col_le ω a); have := mK_pos (ω a); have := sub_nonneg.2 k
  --> p : 0 < (col ω a).fn a;  q : (col ω a).fn a * mK ↑(ω a) ≤ 1;  this✝ : 0 < mK ↑(ω a)
  --> this : 0 ≤ K - mK ↑(ω a)
  gcongr; /-> ⊢ 0 ≤ 1 + (mK ↑j - mK ↑(ω a)) * (col ω a).fn a -/ nlinarith [mK_pos j]
  --> ⊢ 1 + (mK ↑j - mK ↑(ω a)) * (col ω a).fn a ≤ K / mK ↑(ω a)
  grw [h, col_le]; field_simp; /-> ⊢ mK ↑(ω a) + (K - mK ↑(ω a)) ≤ K -/ simp
@[fun_prop] theorem continuous_diag : Continuous (diag · a) := by unfold diag; /-> ⊢ Continuous fun x => form ((gam (env x)) (del a)) -/ fun_prop
@[fun_prop] theorem continuous_excess : Continuous (excess · a) := by
  have h ω := (col_pos ω a).ne'; simp only [excess, ← col.eq_1]; /-> h : ∀ (ω : Ω), (col ω a).fn a ≠ 0  ⊢ Continuous fun x => max 0 (mK ↑(x a) ^ 2 * (diag x a - (col x a).fn a ^ 2 * (kCoef 0 + kCoef 1 * (((col x a).fn a)⁻¹ - mK ↑(x a)) + kCoef 2 * (((col x a).fn a)⁻¹ - mK ↑(x a)) ^ 2))) -/ fun_prop (disch := simp [h])
theorem diag_aut (g : Aut) : diag (ω ∘ g.bond) a = diag ω (g.bond a) := by simp only [diag, ← col.eq_1, col_aut, ← ofAut_pull, form_iso]

variable [Ker] [Fact Cap.Wave.Facts] [F : Fact Cap.Num.Facts]
theorem root (h : Rare P) (i : ∀ g : Aut, MeasurePreserving (· ∘ g.bond) P P) {j} (m : j < mN + 1) : ∃ G : Ω → ℝ, BM G ∧ ∫ ω, G ω ∂P ≤ kTotal (kRoot j) ∧
    ∀ ω, 0 ≤ G ω ∧ ((j < mN → ω (bond 0) = j) → form (src ω (kLevel (kRoot j))) ≤ poly (kLevel (kRoot j)) (src ω (kLevel (kRoot j)) (bond 0)) + G ω / kCut (kLevel (kRoot j)) (ω (bond 0))) := by
  have ⟨a, b⟩ := F.1.2.2.2.2.2.2.1.1 j m; have ⟨G, m, z, s, o⟩ := good a; have := h.1; have := F.1.2.2.2.2.1.1
  --> a : kRoot j < kLeaves + kForks
  --> b : ∀ i < kInner, ∀ l < mN, i = 0 ∧ j < mN ∧ l ≠ j ∨ kOut (kRoot j) i l = 0;  G : Ω → ℝ;  m : BM G
  --> z : ∀ (ω : Ω), 0 ≤ G ω;  s : ∀ (P : Measure Ω), Rare P → ∫ (ω : Ω), G ω ∂P ≤ kBound (kRoot j)
  --> o : ∀ (ω : Ω), (∀ (i : ℕ), kOut (kRoot j) i ↑(ω (bond i)) = 0) → gap ω (kLevel (kRoot j)) ≤ G ω
  --> this✝ : IsProbabilityMeasure P;  this : 0 ≤ kBig
  refine ⟨fun ω => G ω + kBig * (mK mLast / mK (kLevel (kRoot j) % mN)) ^ 2 * spill ω (col ω (bond 0)), by bm, by lin_int; grw [s P h, h.int_spill _ i, kTotal], fun ω => ?_⟩
  --> ω : Ω
  --> ⊢ 0 ≤ (fun ω => G ω + kBig * (mK mLast / mK (kLevel (kRoot j) % mN)) ^ 2 * spill ω (col ω (bond 0))) ω ∧ ((j < mN → ↑(ω (bond 0)) = j) → form (src ω (kLevel (kRoot j))) ≤ … + (fun ω => G ω + kBig * (mK mLast / mK (kLevel (kRoot j) % mN)) ^ 2 * spill ω (col ω (bond 0))) ω / …)
  have := spill_nonneg ω (col ω (bond 0)); refine ⟨by positivity [z ω], fun k => ?_⟩
  --> this : 0 ≤ spill ω (col ω (bond 0));  k : j < mN → ↑(ω (bond 0)) = j
  --> ⊢ form (src ω (kLevel (kRoot j))) ≤ poly (kLevel (kRoot j)) ((src ω (kLevel (kRoot j))).fn (bond 0)) + (fun ω => G ω + kBig * (mK mLast / mK (kLevel (kRoot j) % mN)) ^ 2 * spill ω (col ω (bond 0))) ω / kCut (kLevel (kRoot j)) ↑(ω (bond 0))
  let x := update ω (bond 0) (.ofNat mN (kLevel (kRoot j)))
  have e := congr(spill ω $(col_update x (bond 0) (ω (bond 0)))); have r := ratio_le x (bond 0) (ω (bond 0)) (le_last _) (le_last _)
  --> e : spill ω (col x (bond 0)) = spill ω ((1 + (mK ↑(ω (bond 0)) - mK ↑(x (bond 0))) * (col x (bond 0)).fn (bond 0)) • col (update x (bond 0) (ω (bond 0))) (bond 0))
  --> r : (1 + (mK ↑(ω (bond 0)) - mK ↑(x (bond 0))) * (col x (bond 0)).fn (bond 0)) ^ 2 ≤ (mK mLast / mK ↑(x (bond 0))) ^ 2
  simp only [spill_smul, x, update_idem, update_eq_self, update_self, Fin.val_ofNat] at e r
  --> e : spill ω (col (update ω (bond 0) (Fin.ofNat mN (kLevel (kRoot j)))) (bond 0)) = (1 + (mK ↑(ω (bond 0)) - mK (kLevel (kRoot j) % mN)) * (col (update ω (bond 0) (Fin.ofNat mN (kLevel (kRoot j)))) (bond 0)).fn (bond 0)) ^ 2 * spill ω (col ω (bond 0))
  --> r : (1 + (mK ↑(ω (bond 0)) - mK (kLevel (kRoot j) % mN)) * (col (update ω (bond 0) (Fin.ofNat mN (kLevel (kRoot j)))) (bond 0)).fn (bond 0)) ^ 2 ≤ (mK mLast / mK (kLevel (kRoot j) % mN)) ^ 2
  have ⟨c0, c1⟩ := kCut_mem (kLevel (kRoot j)) (ω (bond 0))
  --> c0 : 0 < kCut (kLevel (kRoot j)) ↑(ω (bond 0));  c1 : kCut (kLevel (kRoot j)) ↑(ω (bond 0)) ≤ 1
  beta_reduce; grw [add_div, ← le_div_self (a := _ * _) (by positivity) c0 c1, ← o ω fun i => if h : i < kInner then (b i h _ (ω _).2).resolve_left fun ⟨a, b, c⟩ => c (a ▸ k b) else if_neg h, ← r, gap, mul_div_cancel_left₀ _ c0.ne', src, e]; linarith

instance spec : Spec where
  bm e := .of_continuous (by fun_prop)
  norm := norm_dsite
  main {P} h i e := by
    --> ⊢ (∀ (p : ℕ → ℝ), (∀ (j : ℕ), 0 ≤ p j) → ∫ (ω : Ω), p ↑(ω e) * max 0 (diag ω e - kCap ↑(ω e)) ∂P ≤ ∑ j ∈ range mN, p j * kTail j) ∧ ∫ (ω : Ω), excess ω e ∂P ≤ kTail mN
    obtain ⟨g, rfl⟩ := Aut.transitive (bond 0) e; have := h.1; have ⟨_, a, b, c, d⟩ := F.1.2.2.2.2.2.2.1
    --> g : Aut;  this : IsProbabilityMeasure P
    --> left✝ : ∀ j < mN + 1, kRoot j < kLeaves + kForks ∧ ∀ i < kInner, ∀ l < mN, i = 0 ∧ j < mN ∧ l ≠ j ∨ kOut (kRoot j) i l = 0
    --> a : ∀ j < mN, kLevel (kRoot j) ≤ j ∧ kCap (kLevel (kRoot j)) ≤ kCap j;  b : mN ≤ kLevel (kRoot mN)
    --> c : ∀ j < mN, kTotal (kRoot j) ≤ kTail j;  d : mK mLast ^ 2 * kTotal (kRoot mN) ≤ kTail mN
    --> ⊢ (∀ (p : ℕ → ℝ), (∀ (j : ℕ), 0 ≤ p j) → ∫ (ω : Ω), p ↑(ω (g.bond (bond 0))) * max 0 (diag ω (g.bond (bond 0)) - kCap ↑(ω (g.bond (bond 0)))) ∂P ≤ ∑ j ∈ range mN, p j * kTail j) ∧ ∫ (ω : Ω), excess ω (g.bond (bond 0)) ∂P ≤ kTail mN
    have s ω l := congr(form $(col_update ω (bond 0) (.ofNat mN l))); simp only [form_smul, ← src.eq_1] at s
    --> s : ∀ (ω : Ω) (l : ℕ), form (col ω (bond 0)) = (1 + (mK ↑(Fin.ofNat mN l) - mK ↑(ω (bond 0))) * (col ω (bond 0)).fn (bond 0)) ^ 2 * form (src ω l)
    constructor
    --> ⊢ ∀ (p : ℕ → ℝ), …
    · refine fun w w0 => le_trans (by simp [diag_aut]) ((int_aut i g fun ω => w (ω (bond 0)) * max 0 (diag ω (bond 0) - kCap (ω (bond 0)))).trans_le ?_)
      --> w : ℕ → ℝ;  w0 : ∀ (j : ℕ), 0 ≤ w j
      --> ⊢ ∫ (ω : Ω), w ↑(ω (bond 0)) * max 0 (diag ω (bond 0) - kCap ↑(ω (bond 0))) ∂P ≤ ∑ j ∈ range mN, w j * kTail j
      choose G m t z o using fun j : Label => root h i (Nat.lt_succ_of_lt j.2)
      --> G : Label → Ω → ℝ;  m : ∀ (j : Label), BM (G j)
      --> t : ∀ (j : Label), ∫ (ω : Ω), G j ω ∂P ≤ kTotal (kRoot ↑j);  z : ∀ (j : Label) (ω : Ω), 0 ≤ G j ω
      --> o : ∀ (j : Label) (ω : Ω), (↑j < mN → ↑(ω (bond 0)) = ↑j) → form (src ω (kLevel (kRoot ↑j))) ≤ poly (kLevel (kRoot ↑j)) ((src ω (kLevel (kRoot ↑j))).fn (bond 0)) + G j ω / kCut (kLevel (kRoot ↑j)) ↑(ω (bond 0))
      grw [sum_range, ← sum_le_sum fun (j : Label) _ => (integral_const_mul ..).trans_le (mul_le_mul_of_nonneg_left ((t j).trans (c j j.2)) (w0 j)), ← integral_finset_sum _ (by bm)]
      --> ⊢ ∫ (ω : Ω), w ↑(ω (bond 0)) * max 0 (diag ω (bond 0) - kCap ↑(ω (bond 0))) ∂P ≤ ∫ (a : Ω), ∑ i, w ↑i * G i a ∂P
      refine integral_mono (BM.of_continuous (by fun_prop)).integrable (by bm) fun ω => (mul_le_mul_of_nonneg_left (max_le (z ..) ?_) (w0 _)).trans
        (single_le_sum (fun (j : Label) _ => mul_nonneg (w0 j) (z j ω)) (mem_univ (ω (bond 0))))
      --> ⊢ diag ω (bond 0) - kCap ↑(ω (bond 0)) ≤ G (ω (bond 0)) ω
      have ⟨p, q⟩ := a _ (ω (bond 0)).2; have l := p.trans_lt (ω _).2; have := form_nonneg (src ω (kLevel (kRoot (ω (bond 0)))))
      --> p : kLevel (kRoot ↑(ω (bond 0))) ≤ ↑(ω (bond 0))
      --> q : kCap (kLevel (kRoot ↑(ω (bond 0)))) ≤ kCap ↑(ω (bond 0));  l : kLevel (kRoot ↑(ω (bond 0))) < mN
      --> this : 0 ≤ form (src ω (kLevel (kRoot ↑(ω (bond 0)))))
      grw [diag, ← col, s ω (kLevel (kRoot (ω (bond 0)))), ratio_le _ _ _ (mK_mono ((Nat.mod_le ..).trans p)) le_rfl, o _ _ fun _ => rfl, ← q]
      --> ⊢ (mK ↑(ω (bond 0)) / mK ↑(ω (bond 0))) ^ 2 * (poly (kLevel (kRoot ↑(ω (bond 0)))) ((src ω (kLevel (kRoot ↑(ω (bond 0))))).fn (bond 0)) + G (ω (bond 0)) ω / kCut (kLevel (kRoot ↑(ω (bond 0)))) ↑(ω (bond 0))) - kCap (kLevel (kRoot ↑(ω (bond 0)))) ≤ G (ω (bond 0)) ω
      simp [(mK_pos _).ne', poly, kPoly, l, kIs, kCut]
    --> ⊢ ∫ (ω : Ω), excess ω (g.bond (bond 0)) ∂P ≤ kTail mN
    refine le_trans (by simp [excess, diag_aut, ← col.eq_1, col_aut]) ((int_aut i g (excess · (bond 0))).trans_le ?_)
    --> ⊢ ∫ (ω : Ω), excess ω (bond 0) ∂P ≤ kTail mN
    have ⟨G, m, t, o⟩ := root h i mN.lt_succ_self
    --> G : Ω → ℝ;  m : BM G;  t : ∫ (ω : Ω), G ω ∂P ≤ kTotal (kRoot mN)
    --> o : ∀ (ω : Ω), 0 ≤ G ω ∧ ((mN < mN → ↑(ω (bond 0)) = mN) → form (src ω (kLevel (kRoot mN))) ≤ poly (kLevel (kRoot mN)) ((src ω (kLevel (kRoot mN))).fn (bond 0)) + G ω / kCut (kLevel (kRoot mN)) ↑(ω (bond 0)))
    grw [← d, ← t, ← integral_const_mul]
    --> ⊢ ∫ (ω : Ω), excess ω (bond 0) ∂P ≤ ∫ (a : Ω), mK mLast ^ 2 * G a ∂P
    refine integral_mono (BM.of_continuous (by fun_prop)).integrable (by bm) fun ω => ?_
    --> ⊢ excess ω (bond 0) ≤ mK mLast ^ 2 * G ω
    have ⟨z, o⟩ := o ω; have p := col_pos ω (bond 0); have q := mK_pos (ω (bond 0))
    --> z : 0 ≤ G ω;  o : (mN < mN → ↑(ω (bond 0)) = mN) → …;  p : 0 < (col ω (bond 0)).fn (bond 0)
    --> q : 0 < mK ↑(ω (bond 0))
    let j := Fin.ofNat mN (kLevel (kRoot mN)); have e := congr($(col_update ω (bond 0) j) (bond 0)); rw [L2.smul_apply, ← src, mul_comm] at e
    --> e : (col ω (bond 0)).fn (bond 0) = (src ω (kLevel (kRoot mN))).fn (bond 0) * (1 + (mK ↑j - mK ↑(ω (bond 0))) * (col ω (bond 0)).fn (bond 0))
    have r := pos_of_mul_pos_right (p.trans_eq e) (col_pos ..).le
    --> r : 0 < 1 + (mK ↑j - mK ↑(ω (bond 0))) * (col ω (bond 0)).fn (bond 0)
    have u : mK (ω (bond 0)) * (1 + (mK j - mK (ω (bond 0))) * col ω (bond 0) (bond 0)) ≤ max (mK (ω (bond 0))) (mK j) := by
      have := sub_nonneg.2 ((le_div_iff₀ q).1 (col_le ..))
      --> this : 0 ≤ 1 - (col ω (bond 0)).fn (bond 0) * mK ↑(ω (bond 0))
      linear_combination (1 - col ω (bond 0) (bond 0) * mK (ω (bond 0))) * le_max_left (mK (ω (bond 0))) (mK j) + col ω (bond 0) (bond 0) * mK (ω (bond 0)) * le_max_right (mK (ω (bond 0))) (mK j)
    have c0 := (kCut_mem (kLevel (kRoot mN)) (ω (bond 0))).1
    --> c0 : 0 < kCut (kLevel (kRoot mN)) ↑(ω (bond 0))
    have v : mK mLast ^ 2 * G ω = max (mK (ω (bond 0))) (mK j) ^ 2 * (G ω / kCut (kLevel (kRoot mN)) (ω (bond 0))) := by
      have := mK_pos mLast; simp only [kCut, if_neg b.not_gt, j, Fin.val_ofNat]; /-> this : 0 < mK mLast  ⊢ mK mLast ^ 2 * G ω = max (mK ↑(ω (bond 0))) (mK (kLevel (kRoot mN) % mN)) ^ 2 * (G ω / (max (mK ↑(ω (bond 0))) (mK (kLevel (kRoot mN) % mN)) / mK mLast) ^ 2) -/ field_simp
    specialize o (by simp); refine max_le (by positivity) ?_; beta_reduce; grw [v, ← u, diag, ← col, s ω (kLevel (kRoot mN)), o, eq_div_of_mul_eq r.ne' e.symm]
    --> o : form (src ω (kLevel (kRoot mN))) ≤ poly (kLevel (kRoot mN)) ((src ω (kLevel (kRoot mN))).fn (bond 0)) + G ω / kCut (kLevel (kRoot mN)) ↑(ω (bond 0))
    --> ⊢ (long)
    simp only [poly, kPoly, b.not_gt, reduceIte, OfNat.ofNat_ne_zero, OfNat.ofNat_ne_one, one_ne_zero, j, Fin.val_ofNat] at r ⊢
    --> r : 0 < 1 + (mK (kLevel (kRoot mN) % mN) - mK ↑(ω (bond 0))) * (col ω (bond 0)).fn (bond 0)  ⊢ (long)
    generalize col ω (bond 0) (bond 0) = γ at p r; generalize y : 1 + (mK (kLevel (kRoot mN) % mN) - mK (ω (bond 0))) * γ = R at r
    --> γ : ℝ;  p : 0 < γ;  R : ℝ;  y : 1 + (mK (kLevel (kRoot mN) % mN) - mK ↑(ω (bond 0))) * γ = R
    --> r : 0 < R  ⊢ (long)
    field_simp; subst y; /-> r : 0 < 1 + (mK (kLevel (kRoot mN) % mN) - mK ↑(ω (bond 0))) * γ  ⊢ (long) -/ linarith
end Cap
end Mag
end
end

section -- Dec.Dist
/-! Distances and bins. -/
noncomputable section
namespace Mag.Dec
open Numerics Finset Filter Topology Mag.Lat
variable (s t u : Site) (a b : Bond) (c : Fin 3) {n k q : ℕ}

abbrev E3 := EuclideanSpace ℝ (Fin 3)
def pt : Site →+ E3 := .mk' (fun s => .toLp 2 (s ·)) fun _ _ => by ext; /-> ⊢ (WithLp.toLp 2 fun x => ↑((x✝¹ + x✝) x)).ofLp i✝ = ((WithLp.toLp 2 fun x => ↑(x✝¹ x)) + WithLp.toLp 2 fun x => ↑(x✝ x)).ofLp i✝ -/ simp
@[simp] theorem pt_apply : pt s c = s c := rfl
@[simp] theorem pt_unit : pt (unit c) = EuclideanSpace.single c 1 := by ext; /-> ⊢ (pt (unit c)).ofLp i✝ = (EuclideanSpace.single c 1).ofLp i✝ -/ simp [unit, Pi.single_apply]
theorem norm_sq (x : E3) : ‖x‖ ^ 2 = x 0 ^ 2 + x 1 ^ 2 + x 2 ^ 2 := by simp [EuclideanSpace.norm_sq_eq, Fin.sum_univ_three]
theorem norm_cube {x : E3} {r} (h : ∀ c, |x c| ≤ r) : ‖x‖ ≤ 1.75 * r :=
  le_of_sq_le_sq (by grw [norm_sq, ← sq_abs (x 0), ← sq_abs (x 1), ← sq_abs (x 2), h, h, h]; linarith [sq_nonneg r]) (by linarith [h 0, abs_nonneg (x 0)])
/-- Positions are doubled. -/
scoped instance : Coe Bond Site := ⟨mid2⟩
def dst := 8 * ‖pt (t - s)‖
theorem dst_nonneg : 0 ≤ dst s t := by unfold dst; /-> ⊢ 0 ≤ 8 * ‖pt (t - s)‖ -/ positivity
theorem dst_symm : dst s t = dst t s := by simp [dst, norm_sub_rev]
theorem dst_le : dst s t ≤ dst s u + dst t u := by simp only [dst, map_sub, ← dist_eq_norm', ← mul_add]; /-> ⊢ 8 * dist (pt s) (pt t) ≤ 8 * (dist (pt s) (pt u) + dist (pt t) (pt u)) -/ grw [dist_triangle_right]
theorem len_dst : 16 * len (b.1 - a.1) - 8 ≤ dst a b ∧ dst a b ≤ 28 * len (b.1 - a.1) + 14 := by
  unfold dst; constructor
  --> ⊢ 16 * ↑(len (b.1 - a.1)) - 8 ≤ 8 * ‖pt (mid2 b - mid2 a)‖
  · obtain ⟨c, h⟩ := not_forall.1 (mt len_lt.2 (lt_irrefl (len (b.1 - a.1))))
    --> c : Fin 3;  h : ¬((b.1 - a.1) c).natAbs < len (b.1 - a.1)
    grw [← PiLp.norm_apply_le _ c, pt_apply, Real.norm_eq_abs, sub_le_iff_le_add]; norm_cast; simp [mid2_apply] at *; /-> h : len (b.1 - a.1) ≤ (b.1 c - a.1 c).natAbs  ⊢ 16 * ↑(len (b.1 - a.1)) ≤ 8 * |(2 * b.1 c + if c = b.2 then 1 else 0) - (2 * a.1 c + if c = a.2 then 1 else 0)| + 8 -/ grind
  --> ⊢ 8 * ‖pt (mid2 b - mid2 a)‖ ≤ 28 * ↑(len (b.1 - a.1)) + 14
  · grw [norm_cube (r := 2 * len (b.1 - a.1) + 1) fun c => ?_]; /-> ⊢ 8 * (1.75 * (2 * ↑(len (b.1 - a.1)) + 1)) ≤ 28 * ↑(len (b.1 - a.1)) + 14 -/ linarith
    --> c : Fin 3  ⊢ |(pt (mid2 b - mid2 a)).ofLp c| ≤ 2 * ↑(len (b.1 - a.1)) + 1
    have := le_len (b.1 - a.1) c; /-> this : ((b.1 - a.1) c).natAbs ≤ len (b.1 - a.1) -/ simpa using (Int.cast_le (R := ℝ)).2 (show |(mid2 b - mid2 a) c| ≤ 2 * len (b.1 - a.1) + 1 by simp [mid2_apply] at *; /-> this : (b.1 c - a.1 c).natAbs ≤ len (b.1 - a.1)  ⊢ |(2 * b.1 c + if c = b.2 then 1 else 0) - (2 * a.1 c + if c = a.2 then 1 else 0)| ≤ 2 * ↑(len (b.1 - a.1)) + 1 -/ grind)

theorem edge_zero : cEdge 0 = 0 := by simp [cEdge]
theorem edge_succ (k) : cEdge (k + 1) = cEdge k + (cWidth k + 1) := by rw [cEdge]; /-> ⊢ (if k + 1 = 0 then 0 else cEdge (k + 1 - 1) + cWidth (k + 1 - 1) + 1) = cEdge k + (cWidth k + 1) -/ rfl
theorem edge_mono : Monotone cEdge := monotone_nat_of_le_succ (by simp [edge_succ])
theorem bin_spec (h : cK < 1024) (q) : cBin q ≤ cK ∧ cEdge (cBin q) ^ 2 ≤ q ∧ ∀ l ≤ cK, cEdge l ^ 2 ≤ q → l ≤ cBin q := by
  let P k n := k ≤ cK ∧ cEdge k ^ 2 ≤ q ∧ ∀ l ≤ cK, cEdge l ^ 2 ≤ q → l < k + n
  suffices ∀ m k, P k (2 ^ m) → P (cFind q k (2 ^ m / 2)) 1 by simpa [P, cBin] using this 10 0 (by simp [P, edge_zero]; /-> this : ∀ (m k : ℕ), P k (2 ^ m) → P (cFind q k (2 ^ m / 2)) 1  ⊢ ∀ l ≤ cK, cEdge l ^ 2 ≤ q → l < 1024 -/ omega)
  intro m; induction m with
  --> ⊢ ∀ (k : ℕ), P k (2 ^ 0) → P (cFind q k (2 ^ 0 / 2)) 1
  | zero => simp [cFind]
  | succ m ih =>
    --> m : ℕ;  ih : ∀ (k : ℕ), P k (2 ^ m) → P (cFind q k (2 ^ m / 2)) 1
    --> ⊢ ∀ (k : ℕ), P k (2 ^ (m + 1)) → P (cFind q k (2 ^ (m + 1) / 2)) 1
    intro k h; rw [cFind]; simp [pow_succ 2]; apply ih; have z l (h : k + 2 ^ m ≤ l) := Nat.pow_le_pow_left (edge_mono h) 2
    --> k : ℕ;  h : P k (2 ^ (m + 1));  z : ∀ (l : ℕ), k + 2 ^ m ≤ l → cEdge (k + 2 ^ m) ^ 2 ≤ cEdge l ^ 2
    --> ⊢ P (if k + 2 ^ m ≤ cK ∧ cEdge (k + 2 ^ m) ^ 2 ≤ q then k + 2 ^ m else k) (2 ^ m)
    split <;> refine ⟨by omega, by omega, fun l a b => ?_⟩ <;> have := h.2.2 l a b <;> have := z l <;> omega

theorem ray_le {F : Site → ℝ} (h : Tendsto F cofinite (𝓝 0)) (g : ℕ → ℝ) (p : ∀ n, 0 ≤ g n)
    (k : ∀ m ≥ n, ∀ a : Bond, m ≤ len (t - a.1) → |F (tip a) - F a.1| ≤ g m - g (m + 1)) (l : n ≤ len (t - s)) : F s ≤ g n := by
  obtain ⟨c, l⟩ := not_forall.1 (mt len_lt.2 l.not_gt)
  --> c : Fin 3;  l : ¬((t - s) c).natAbs < n
  have e m (h : n ≤ m) : ∃ r, m ≤ ((t - r) c).natAbs ∧ F s - g n ≤ F r - g m := by
    induction m, h using Nat.le_induction with
    --> h : Tendsto F cofinite (𝓝 0)  ⊢ ∃ r, n ≤ ((t - r) c).natAbs ∧ F s - g n ≤ F r - g n
    | base => exact ⟨s, by omega, le_rfl⟩
    | succ m h ih =>
      --> ih : ∃ r, m ≤ ((t - r) c).natAbs ∧ F s - g n ≤ F r - g m
      --> ⊢ ∃ r, m + 1 ≤ ((t - r) c).natAbs ∧ F s - g n ≤ F r - g (m + 1)
      obtain ⟨r, l, e⟩ := ih; have k r l := abs_le.1 (k m h (r, c) ((le_len _ c).trans' l)); by_cases o : t c ≤ r c
      --> r : Site;  l : m ≤ ((t - r) c).natAbs;  e : F s - g n ≤ F r - g m
      --> k : ∀ (r : Site), m ≤ ((t - (r, c).1) c).natAbs → -(g m - g (m + 1)) ≤ F (tip (r, c)) - F (r, c).1 ∧ F (tip (r, c)) - F (r, c).1 ≤ g m - g (m + 1)
      --> o : t c ≤ r c
      · exact ⟨tip (r, c), by simp [tip, unit] at l ⊢; omega, by linarith [k r l]⟩
      --> r : Site;  l : m ≤ ((t - r) c).natAbs;  e : F s - g n ≤ F r - g m
      --> k : ∀ (r : Site), m ≤ ((t - (r, c).1) c).natAbs → -(g m - g (m + 1)) ≤ F (tip (r, c)) - F (r, c).1 ∧ F (tip (r, c)) - F (r, c).1 ≤ g m - g (m + 1)
      --> o : ¬t c ≤ r c
      · have := k (r - unit c) (by simp [unit] at l ⊢; omega); simp [tip] at this; /-> this : g (m + 1) ≤ F r - F (r - unit c) + g m ∧ F r ≤ g m - g (m + 1) + F (r - unit c) -/ exact ⟨r - unit c, by simp [unit] at l ⊢; omega, by linarith⟩
  by_contra! o; obtain ⟨M, m⟩ := ((eventually_cofinite.1 (h.eventually_lt_const (sub_pos.2 o))).image (len <| t - ·)).bddAbove
  --> o : g n < F s;  M : ℕ;  m : M ∈ upperBounds ((fun x => len (t - x)) '' {x | ¬F x < F s - g n})
  --> ⊢ False
  obtain ⟨r, l, e⟩ := e (n + M + 1) (by omega); have := (le_len _ c).trans (m ⟨r, not_lt.2 (by linarith [p (n + M + 1)]), rfl⟩); /-> r : Site;  l : n + M + 1 ≤ ((t - r) c).natAbs;  e : F s - g n ≤ F r - g (n + M + 1);  this : ((t - r) c).natAbs ≤ M -/ omega
end Dec
end Mag
end
end

section -- Lat.Far
/-! Finite differences of the asymptotic formula. -/
noncomputable section
namespace Mag.Lat
open Numerics Real Finset
variable {f n : ℕ} {x y z r s t σ τ : ℝ}

def pw (n : ℕ) (s : ℝ) : ℝ := √s * s⁻¹ ^ n
/-- k derivatives of x^a r^(1-2n), where r² = s. -/
def der (x s : ℝ) : ℕ → ℕ → ℕ → ℝ
  | 0, a, n => x ^ a * pw n s
  | k + 1, a, n => a * der x s k (a - 1) n + (1 - 2 * n) * der x s k (a + 1) (n + 1)
def der' (x q : ℝ) : ℕ → ℕ → ℕ → ℝ
  | 0, a, n => x ^ a * q ^ n
  | k + 1, a, n => a * der' x q k (a - 1) n + (1 - 2 * n) * der' x q k (a + 1) (n + 1)
def jet' (f o k : ℕ) (x y z s : ℝ) : ℝ :=
  lUnit * ∑ a ∈ range (2 * o + 1), lCo f o a * (der x s k (2 * a) (1 - f + o + a) + (y ^ (2 * a) + z ^ (2 * a)) * der x s k 0 (1 - f + o + a))
def sq3 (x y z : ℝ) : ℝ := x ^ 2 + y ^ 2 + z ^ 2
def jet (f o k : ℕ) (x y z : ℝ) : ℝ := jet' f o k x y z (sq3 x y z)
def far (f : ℕ) (x y z : ℝ) : ℝ := lFar f (x ^ 2) (y ^ 2) (z ^ 2)

theorem unit_pos : 0 < lUnit := by unfold lUnit; /-> ⊢ 0 < 1 / (1536 * π) -/ positivity
theorem far_eq (hf : f < 2) (x y z) : far f x y z = ∑ o ∈ range 3, jet f o 0 x y z := by
  simp only [far, lFar, jet, jet', der, pow_mul, sum_range_succ, ← sq3.eq_1]
  rw [show z ^ 2 = sq3 x y z - x ^ 2 - y ^ 2 by unfold sq3; /-> ⊢ z ^ 2 = x ^ 2 + y ^ 2 + z ^ 2 - x ^ 2 - y ^ 2 -/ ring]
  by_cases h : sq3 x y z = 0; /-> h : sq3 x y z = 0  ⊢ (long) -/ simp [h, pw]
  --> h : ¬sq3 x y z = 0  ⊢ (long)
  interval_cases f <;> simp [lCo, pw] <;> field
theorem lFar_swap (x y z) : lFar f y x z = lFar f x y z := by simp only [lFar, add_comm y, mul_comm y]
theorem lFar_swap' (x y z) : lFar f x z y = lFar f x y z := by
  simp only [lFar, add_right_comm x z, mul_right_comm x z, show x * z + (x + z) * y = x * y + (x + y) * z by ring]

def tay (f o N : ℕ) (σ x y z s : ℝ) : ℝ := ∑ k ∈ range N, jet' f o k x y z s * σ ^ k / k.factorial
def sec (f : ℕ) (x y z s : ℝ) : ℝ := ∑ o ∈ range 3, (tay f o (10 - 2 * o) 1 x y z s + tay f o (10 - 2 * o) (-1) x y z s)
def secP (f : ℕ) (x y z q : ℝ) : ℝ :=
  if f = 0 then q ^ 1 * ((1152*x - 384)) +
    q ^ 2 * ((15120*x - 1680) * (y ^ 2 + z ^ 2) + (x*(x*(15120*x - 11760) - 2160) + 720)) +
    q ^ 3 * ((1351350*x - 90090) * (y ^ 4 + z ^ 4) + (151536 - 1969968*x) * (y ^ 3 + z ^ 3) + (x*(180180*x + 790020) - 75600) * (y ^ 2 + z ^ 2) + (x*(x*(x*(x*(1351350*x - 3321318) + 2937396) - 999180) + 35490) + 8190)) +
    q ^ 4 * ((x*(72747675*x/2 - 11486475) + 675675/2) * (y ^ 4 + z ^ 4) + (x*(14774760 - 41861820*x) - 492492) * (y ^ 3 + z ^ 3) + (x*(x*(1531530*x + 12837825) - 5405400) + 211365) * (y ^ 2 + z ^ 2) + (x*(x*(x*(x*(x*(72747675*x/2 - 113077965) + 267149025/2) - 72618546) + 33948915/2) - 1183455) + 3885/2))
  else q ^ 1 * ((192*x - 192)) +
    q ^ 2 * ((840*x - 120) * (y ^ 2 + z ^ 2) + (x*(x*(840*x - 840) + 72) + 24)) +
    q ^ 3 * ((45045*x - 3465) * (y ^ 4 + z ^ 4) + (6048 - 66528*x) * (y ^ 3 + z ^ 3) + (x*(6930*x + 28350) - 3360) * (y ^ 2 + z ^ 2) + (x*(x*(x*(x*(45045*x - 118503) + 115038) - 44310) + 2775) + 411)) +
    q ^ 4 * ((x*(3828825*x/4 - 675675/2) + 45045/4) * (y ^ 4 + z ^ 4) + (x*(432432 - 1081080*x) - 16632) * (y ^ 3 + z ^ 3) + (x*(x*(45045*x + 675675/2) - 166320) + 15435/2) * (y ^ 2 + z ^ 2) + (x*(x*(x*(x*(x*(3828825*x/4 - 6351345/2) + 16248375/4) - 2441439) + 2626785/4) - 116655/2) + 1755/4))
def lead (f : ℕ) (s a b : ℝ) : ℝ :=
  if f = 0 then 145495350 * a ^ 3 - s * (257297040 * a * b + s * (57104190 * a ^ 2 - s * (61467120 * b + s * (5954850 * a - 162090 * s ^ 2))))
  else 3828825 * a ^ 3 - s * (7567560 * a * b + s * (1651221 * a ^ 2 - s * (2010096 * b + s * (195219 * a - 6567 * s ^ 2))))
theorem sec_eq (hf : f < 2) (x y z s) :
    sec f x y z s = 2 * ∑ o ∈ range 3, jet' f o 0 x y z s + lUnit * pw (1 - f) s * secP f (x ^ 2 * s⁻¹) (y ^ 2 * s⁻¹) (z ^ 2 * s⁻¹) s⁻¹ := by
  trans 2 * ∑ o ∈ range 3, jet' f o 0 x y z s + ∑ o ∈ range 3, ∑ k ∈ range (4 - o), jet' f o (2 * k + 2) x y z s * (2 / (2 * k + 2).factorial)
  --> ⊢ sec f x y z s = … + ∑ o ∈ range 3, ∑ k ∈ range (4 - o), jet' f o (2 * k + 2) x y z s * (2 / ↑(2 * k + 2).factorial)
  · simp [sec, tay, sum_range_succ]; ring
  --> ⊢ … + ∑ o ∈ range 3, ∑ k ∈ range (4 - o), jet' f o (2 * k + 2) x y z s * (2 / ↑(2 * k + 2).factorial) = 2 * ∑ o ∈ range 3, jet' f o 0 x y z s + …
  have e k a n : der x s k a n = pw 0 s * der' x s⁻¹ k a n := by
    induction k generalizing a n <;> simp only [der, der', pw, *] <;> ring
  rw [show pw _ s = pw 0 s * s⁻¹ ^ (1 - f) by simp [pw]]; congr 1
  --> ⊢ … = lUnit * (pw 0 s * s⁻¹ ^ (1 - f)) * …
  simp only [jet', e, mul_left_comm _ (pw 0 s), ← mul_add, mul_assoc, ← mul_sum]; clear e; congr 2; generalize s⁻¹ = q
  --> q : ℝ
  --> ⊢ ∑ i ∈ range 3, ∑ i_1 ∈ range (4 - i), (∑ i_2 ∈ range (2 * i + 1), lCo f i i_2 * (der' x q (2 * i_1 + 2) (2 * i_2) (1 - f + i + i_2) + (y ^ (2 * i_2) + z ^ (2 * i_2)) * der' x q (2 * i_1 + 2) 0 (1 - f + i + i_2))) * (2 / ↑(2 * i_1 + 2).factorial) = q ^ (1 - f) * secP f (x ^ 2 * q) (y ^ 2 * q) (z ^ 2 * q) q
  interval_cases f <;> simp only [sum_range_succ, sum_range_zero, Nat.reduceMul, Nat.reduceAdd, Nat.reduceSub, Nat.factorial, Nat.succ_eq_add_one, lCo, secP, der',
    Nat.reduceEqDiff, ↓reduceIte, zero_mul, Nat.cast_zero, zero_add] <;> ring1
theorem sec_le (hf : f < 2) (e : s = sq3 x y z) (h : 0 < s) :
    |6 * far f x y z - sec f x y z s - sec f y x z s - sec f z x y s - f * far 0 x y z| ≤ lLead f * pw (5 - f) s := by
  have k x y z (e : s = sq3 x y z) := e ▸ (sec_eq hf x y z _).trans (congrArg (2 * · + _) (far_eq hf x y z).symm)
  --> k : ∀ (x y z : ℝ), s = sq3 x y z → sec f x y z s = 2 * far f x y z + lUnit * pw (1 - f) s * secP f (x ^ 2 * s⁻¹) (y ^ 2 * s⁻¹) (z ^ 2 * s⁻¹) s⁻¹
  rw [k _ _ _ e, k, k]; rotate_left; /-> ⊢ s = sq3 z x y -/ iterate 2 rw [e, sq3, sq3]; ring
  --> ⊢ |6 * far f x y z - (2 * far f x y z + lUnit * pw (1 - f) s * secP f (x ^ 2 * s⁻¹) (y ^ 2 * s⁻¹) (z ^ 2 * s⁻¹) s⁻¹) - (2 * far f y x z + lUnit * pw (1 - f) s * secP f (y ^ 2 * s⁻¹) (x ^ 2 * s⁻¹) (z ^ 2 * s⁻¹) s⁻¹) - (2 * far f z x y + lUnit * pw (1 - f) s * secP f (z ^ 2 * s⁻¹) (x ^ 2 * s⁻¹) (y ^ 2 * s⁻¹) s⁻¹) - ↑f * far 0 x y z| ≤ lLead f * pw (5 - f) s
  simp only [far, lFar_swap (x ^ 2), lFar_swap' (x ^ 2) (y ^ 2)]; generalize lFar f _ _ _ = v; clear k
  --> v : ℝ
  --> ⊢ |6 * v - (2 * v + …) - (2 * v + …) - (2 * v + …) - ↑f * lFar 0 (x ^ 2) (y ^ 2) (z ^ 2)| ≤ lLead f * pw (5 - f) s
  have k (x : ℝ) : ∃ X ≥ 0, x ^ 2 = X * s := ⟨x ^ 2 / s, by positivity, by field⟩
  rw [sq3] at e; obtain ⟨⟨X, X0, a⟩, ⟨Y, Y0, b⟩, Z, Z0, c⟩ := And.intro (k x) (And.intro (k y) (k z))
  --> e : s = x ^ 2 + y ^ 2 + z ^ 2;  X : ℝ;  X0 : X ≥ 0;  a : x ^ 2 = X * s;  Y : ℝ;  Y0 : Y ≥ 0
  --> b : y ^ 2 = Y * s;  Z : ℝ;  Z0 : Z ≥ 0;  c : z ^ 2 = Z * s
  simp only [a, b, c] at e ⊢; simp only [lFar, ← e, mul_inv_cancel_right₀ h.ne', if_true]
  --> e : s = X * s + Y * s + Z * s  ⊢ (long)
  replace e : X + Y + Z = 1 := by nlinarith
  rw [show (X * s * (Y * s) + _) * _ * _ = X * Y + (X + Y) * Z by field, show X * s * (Y * s) * _ * _ * _ * _ = X * Y * Z by field]
  --> ⊢ |6 * v - (2 * v + lUnit * pw (1 - f) s * secP f X Y Z s⁻¹) - (2 * v + lUnit * pw (1 - f) s * secP f Y X Z s⁻¹) - (2 * v + lUnit * pw (1 - f) s * secP f Z X Y s⁻¹) - ↑f * (lUnit * √s * (1 / s * (384 + 1 / s * (96 - 480 * (X * Y + (X + Y) * Z) + 1 / s * (276 + (X * Y + (X + Y) * Z) * (13860 * (X * Y + (X + Y) * Z) - 4032) - 13608 * (X * Y * Z))))))| ≤ lLead f * pw (5 - f) s
  have l : |lead f (X + Y + Z) (X * Y + (X + Y) * Z) (X * Y * Z)| ≤ (if f = 0 then 3200000 else 80000 : ℕ) * (X + Y + Z) ^ 6 := by
    rw [lead, abs_le']; split <;> constructor <;> rw [← sub_nonneg] <;> ring_nf <;> positivity
  have p : 0 < lUnit * pw (5 - f) s := by unfold pw; /-> ⊢ 0 < lUnit * (√s * s⁻¹ ^ (5 - f)) -/ positivity [unit_pos]
  rw [e, one_pow, mul_one] at l; grw [lLead, mul_assoc _ lUnit, ← l, ← abs_of_pos p, ← abs_mul]
  --> l : |lead f 1 (X * Y + (X + Y) * Z) (X * Y * Z)| ≤ ↑(if f = 0 then 3200000 else 80000)
  --> ⊢ … ≤ |lead f 1 (X * Y + (X + Y) * Z) (X * Y * Z) * (lUnit * pw (5 - f) s)|
  obtain rfl := eq_sub_of_add_eq' e
  --> Z0 : 1 - (X + Y) ≥ 0;  c : z ^ 2 = (1 - (X + Y)) * s;  e : X + Y + (1 - (X + Y)) = 1
  --> l : |lead f 1 (X * Y + (X + Y) * (1 - (X + Y))) (X * Y * (1 - (X + Y)))| ≤ ↑(if f = 0 then 3200000 else 80000)
  --> ⊢ (long)
  refine (congrArg _ ?_).le; interval_cases f <;> simp only [secP, lead, pw, one_ne_zero, ↓reduceIte, Nat.reduceSub] <;> ring1

theorem pw_deriv {X Y : ℝ → ℝ} (h : HasDerivAt X x t) (k : HasDerivAt Y y t) (p : 0 < sq3 (X t) (Y t) z) (n) :
    HasDerivAt (fun t => pw n (sq3 (X t) (Y t) z)) ((1 - 2 * n) * (X t * x + Y t * y) * pw (n + 1) (sq3 (X t) (Y t) z)) t := by
  have d := ((h.fun_pow 2).fun_add (k.fun_pow 2)).add_const (z ^ 2)
  --> d : HasDerivAt (fun x => X x ^ 2 + Y x ^ 2 + z ^ 2) (↑2 * X t ^ (2 - 1) * x + ↑2 * Y t ^ (2 - 1) * y) t
  refine ((d.sqrt p.ne').fun_mul ((d.fun_inv p.ne').fun_pow n)).congr_deriv ?_
  --> ⊢ (↑2 * X t ^ (2 - 1) * x + ↑2 * Y t ^ (2 - 1) * y) / (2 * √(X t ^ 2 + Y t ^ 2 + z ^ 2)) * (X t ^ 2 + Y t ^ 2 + z ^ 2)⁻¹ ^ n + √(X t ^ 2 + Y t ^ 2 + z ^ 2) * (↑n * (X t ^ 2 + Y t ^ 2 + z ^ 2)⁻¹ ^ (n - 1) * (-(↑2 * X t ^ (2 - 1) * x + ↑2 * Y t ^ (2 - 1) * y) / (X t ^ 2 + Y t ^ 2 + z ^ 2) ^ 2)) = (1 - 2 * ↑n) * (X t * x + Y t * y) * pw (n + 1) (sq3 (X t) (Y t) z)
  rw [← sq3, pw, div_mul_eq_div_div, div_eq_mul_inv _ √_, ← sqrt_div_self]; /-> ⊢ … / 2 * (√(sq3 (X t) (Y t) z) / sq3 (X t) (Y t) z) * (sq3 (X t) (Y t) z)⁻¹ ^ n + √(sq3 (X t) (Y t) z) * (↑n * (sq3 (X t) (Y t) z)⁻¹ ^ (n - 1) * (… / sq3 (X t) (Y t) z ^ 2)) = (1 - 2 * ↑n) * (X t * x + Y t * y) * (√(sq3 (X t) (Y t) z) * (sq3 (X t) (Y t) z)⁻¹ ^ (n + 1)) -/ cases n <;> simp <;> ring

theorem der_deriv (h : 0 < sq3 x y z) (k a n) : HasDerivAt (fun x => der x (sq3 x y z) k a n) (der x (sq3 x y z) (k + 1) a n) x := by
  induction k generalizing a n with
  --> ⊢ HasDerivAt (fun x => der x (sq3 x y z) 0 a n) (der x (sq3 x y z) (0 + 1) a n) x
  | zero => exact ((hasDerivAt_pow a x).fun_mul (pw_deriv (hasDerivAt_id' x) (hasDerivAt_const x y) h n)).congr_deriv (by simp only [der]; /-> ⊢ ↑a * x ^ (a - 1) * pw n (sq3 x y z) + x ^ a * ((1 - 2 * ↑n) * (x * 1 + y * 0) * pw (n + 1) (sq3 x y z)) = ↑a * (x ^ (a - 1) * pw n (sq3 x y z)) + (1 - 2 * ↑n) * (x ^ (a + 1) * pw (n + 1) (sq3 x y z)) -/ ring)
  --> ih : ∀ (a n : ℕ), HasDerivAt (fun x => der x (sq3 x y z) k a n) (der x (sq3 x y z) (k + 1) a n) x
  --> ⊢ HasDerivAt (fun x => der x (sq3 x y z) (k + 1) a n) (der x (sq3 x y z) (k + 1 + 1) a n) x
  | succ k ih => exact ((ih ..).const_mul _).fun_add ((ih ..).const_mul _)
theorem jet_deriv (h : 0 < sq3 x y z) (f o k) : HasDerivAt (jet f o k · y z) (jet f o (k + 1) x y z) x :=
  .const_mul _ <| .fun_sum fun _ _ => ((der_deriv h ..).fun_add ((der_deriv h ..).const_mul _)).const_mul _

theorem mono_nonneg (k a n) : 0 ≤ lMono k a n := by fun_induction lMono k a n <;> positivity
theorem der_le (h : |x| ≤ r) (p : 0 < r) (k a n) : |der x (r ^ 2) k a n| ≤ lMono k a n * r ^ (a + 1) / r ^ (2 * n + k) := by
  induction k generalizing a n with (rw [der, lMono])
  --> ⊢ |x ^ a * pw n (r ^ 2)| ≤ (if 0 = 0 then 1 else ↑a * lMono (0 - 1) (a - 1) n + |1 - 2 * ↑n| * lMono (0 - 1) (a + 1) (n + 1)) * r ^ (a + 1) / r ^ (2 * n + 0)
  | zero => grw [pw, sqrt_sq p.le, abs_mul, abs_pow, h, abs_of_pos (by positivity)]; simp; ring_nf; /-> ⊢ r * r ^ a * r⁻¹ ^ (n * 2) ≤ r * r ^ a * r⁻¹ ^ (n * 2) -/ rfl
  --> ih : ∀ (a n : ℕ), |der x (r ^ 2) k a n| ≤ lMono k a n * r ^ (a + 1) / r ^ (2 * n + k)
  --> ⊢ |↑a * der x (r ^ 2) k (a - 1) n + (1 - 2 * ↑n) * der x (r ^ 2) k (a + 1) (n + 1)| ≤ (if k + 1 = 0 then 1 else ↑a * lMono (k + 1 - 1) (a - 1) n + |1 - 2 * ↑n| * lMono (k + 1 - 1) (a + 1) (n + 1)) * r ^ (a + 1) / r ^ (2 * n + (k + 1))
  | succ k ih => grw [abs_add_le, abs_mul, abs_mul, ih, ih, Nat.abs_cast]; apply le_of_eq; /-> ⊢ ↑a * (lMono k (a - 1) n * r ^ (a - 1 + 1) / r ^ (2 * n + k)) + |1 - 2 * ↑n| * (lMono k (a + 1) (n + 1) * r ^ (a + 1 + 1) / r ^ (2 * (n + 1) + k)) = … -/ cases a <;> simp <;> field

/-- The square of a distance of at least n - 1. -/
def Out (n : ℕ) (s : ℝ) : Prop := ∃ r > 0, s = r ^ 2 ∧ r⁻¹ ≤ lInv * lFall lNear n
theorem Out.pos (h : Out n s) : 0 < s := by obtain ⟨r, p, rfl, -⟩ := h; /-> r : ℝ;  p : r > 0  ⊢ 0 < r ^ 2 -/ positivity
theorem sq3_le (p : 0 < r) (e : sq3 x y z = r ^ 2) : |x| ≤ r ∧ |y| ≤ r ∧ |z| ≤ r := by
  rw [sq3] at e; /-> e : x ^ 2 + y ^ 2 + z ^ 2 = r ^ 2 -/ and_intros <;> refine abs_le_of_sq_le_sq ?_ p.le <;> nlinarith

theorem mvt {g g' : ℝ → ℝ} {M : ℝ} (n : ℕ) (h : ∀ t ∈ Set.Icc 0 1, HasDerivAt g (g' t) t)
    (k : ∀ t ∈ Set.Icc 0 1, |g' t| ≤ M * t ^ n) : ∀ t ∈ Set.Icc 0 1, |g t - g 0| ≤ M / (n + 1) * t ^ (n + 1) :=
  have h t m := (h t m).sub_const (g 0)
  image_norm_le_of_norm_deriv_right_le_deriv_boundary (HasDerivAt.continuousOn h) (fun t m => (h t (Set.mem_Icc_of_Ico m)).hasDerivWithinAt)
    (by simp) (fun t => ((hasDerivAt_pow _ t).const_mul _).congr_deriv (by simp; field)) fun t m => k t (Set.mem_Icc_of_Ico m)
theorem mvt' {g g' : ℝ → ℝ} {M : ℝ} (h : ∀ t ∈ Set.Icc 0 1, HasDerivAt g (g' t) t) (k : ∀ t ∈ Set.Icc 0 1, |g' t| ≤ M) : |g 1 - g 0| ≤ M := by
  simpa using mvt (M := M) 0 h (by simpa using k) 1 (by simp)

variable [F : Fact Lat.Num.Facts]
theorem near_pos : 0 < lNear := F.1.1.1.pos
theorem lInv_pos : 0 < lInv := by simp [lInv, F.1.1.1]
theorem inv_pow_le {d e} (p : 0 < r) (l : r⁻¹ ≤ lInv * lFall lNear n) (h : d ≤ e) : r⁻¹ ^ e ≤ lInv ^ e * lFall lNear n ^ d := by
  have := lInv_pos; /-> this : 0 < lInv -/ grw [l, mul_pow, pow_le_pow_of_le_one (fall_nonneg ..) (fall_le_one near_pos n) h]

theorem jet_le {o k d} (h : Out n (sq3 x y z)) (hd : d < 2 * (1 - f + o) + k) : |jet f o k x y z| ≤ lBnd f o k * lFall lNear n ^ d := by
  obtain ⟨r, p, e, l⟩ := h; have ⟨a, b, c⟩ := sq3_le p e; have u := unit_pos
  --> r : ℝ;  p : r > 0;  e : sq3 x y z = r ^ 2;  l : r⁻¹ ≤ lInv * lFall lNear n;  a : |x| ≤ r;  b : |y| ≤ r
  --> c : |z| ≤ r;  u : 0 < lUnit
  have m a n : 0 ≤ lMono k a n + 2 * lMono k 0 n := by positivity [mono_nonneg k a n, mono_nonneg k 0 n]
  grw [jet, jet', lBnd, e, mul_assoc, ← inv_pow_le p l (by omega), mul_assoc, sum_mul, abs_mul, abs_of_pos u, abs_sum_le_sum_abs]
  swap; /-> ⊢ 0 ≤ lUnit * ∑ a ∈ range (2 * o + 1), |lCo f o a| * (lMono k (2 * a) (1 - f + o + a) + 2 * lMono k 0 (1 - f + o + a)) -/ exact mul_nonneg u.le (sum_nonneg fun _ _ => mul_nonneg (abs_nonneg _) (m ..))
  --> ⊢ lUnit * ∑ i ∈ range (2 * o + 1), |lCo f o i * (der x (r ^ 2) k (2 * i) (1 - f + o + i) + (y ^ (2 * i) + z ^ (2 * i)) * der x (r ^ 2) k 0 (1 - f + o + i))| ≤ lUnit * ∑ i ∈ range (2 * o + 1), |lCo f o i| * (lMono k (2 * i) (1 - f + o + i) + 2 * lMono k 0 (1 - f + o + i)) * r⁻¹ ^ (2 * (1 - f + o) + k - 1)
  gcongr; grw [abs_mul, abs_add_le, abs_mul, abs_add_le, abs_pow, abs_pow, b, c, der_le a p, der_le a p, pow_sub₀ _ (by positivity) (by omega), inv_pow]
  --> i : ℕ;  a✝ : i ∈ range (2 * o + 1)
  --> ⊢ |lCo f o i| * (lMono k (2 * i) (1 - f + o + i) * r ^ (2 * i + 1) / r ^ (2 * (1 - f + o + i) + k) + (r ^ (2 * i) + r ^ (2 * i)) * (lMono k 0 (1 - f + o + i) * r ^ (0 + 1) / r ^ (2 * (1 - f + o + i) + k))) ≤ … * ((r ^ (2 * (1 - f + o) + k))⁻¹ * (r⁻¹ ^ 1)⁻¹)
  exact le_of_eq (by field)

theorem taylor (h : ∀ t, |t| ≤ 1 → Out n (sq3 (x + t) y z)) (f o N d σ) (hσ : |σ| = 1 := by simp) (hd : d < 2 * (1 - f + o) + N := by omega) :
    |jet f o 0 (x + σ) y z - tay f o N σ x y z (sq3 x y z)| ≤ lBnd f o N / N.factorial * lFall lNear n ^ d := by
  suffices ∀ K j, j + K = N → ∀ t ∈ Set.Icc 0 1, |jet f o j (x + σ * t) y z - ∑ k ∈ range K, jet f o (j + k) x y z * σ ^ k / k.factorial * t ^ k| ≤
    lBnd f o N / K.factorial * lFall lNear n ^ d * t ^ K by simpa [tay, jet] using this N 0 (by simp) 1 (by simp)
  have h t (m : t ∈ Set.Icc 0 1) := h (σ * t) (by grind)
  --> h : ∀ t ∈ Set.Icc 0 1, Out n (sq3 (x + σ * t) y z)
  intro K; induction K with
  --> ⊢ ∀ (j : ℕ), j + 0 = N → ∀ t ∈ Set.Icc 0 1, |jet f o j (x + σ * t) y z - ∑ k ∈ range 0, …| ≤ lBnd f o N / ↑(Nat.factorial 0) * lFall lNear n ^ d * t ^ 0
  | zero => rintro j rfl t m; /-> j : ℕ;  hd : d < 2 * (1 - f + o) + (j + 0);  t : ℝ;  m : t ∈ Set.Icc 0 1  ⊢ … ≤ lBnd f o (j + 0) / ↑(Nat.factorial 0) * lFall lNear n ^ d * t ^ 0 -/ simpa using jet_le (h t m) hd
  | succ K ih =>
    --> K : ℕ
    --> ih : ∀ (j : ℕ), j + K = N → ∀ t ∈ Set.Icc 0 1, |jet f o j (x + σ * t) y z - ∑ k ∈ range K, jet f o (j + k) x y z * σ ^ k / ↑k.factorial * t ^ k| ≤ lBnd f o N / ↑K.factorial * lFall lNear n ^ d * t ^ K
    --> ⊢ ∀ (j : ℕ), j + (K + 1) = N → ∀ t ∈ Set.Icc 0 1, |jet f o j (x + σ * t) y z - ∑ k ∈ range (K + 1), …| ≤ lBnd f o N / ↑(K + 1).factorial * lFall lNear n ^ d * t ^ (K + 1)
    intro j e t m
    --> j : ℕ;  e : j + (K + 1) = N;  t : ℝ;  m : t ∈ Set.Icc 0 1
    have := mvt K (fun t m => ((jet_deriv (h t m).pos f o j).comp t ((hasDerivAt_const_mul σ).const_add x)).fun_sub
      (.fun_sum (u := range (K + 1)) fun k _ => (hasDerivAt_pow k t).const_mul (jet f o (j + k) x y z * σ ^ k / k.factorial)))
      (fun t m => le_of_eq_of_le ?_ (ih (j + 1) (by omega) t m)) t m
    --> this : |((fun x => jet f o j x y z) ∘ fun x_1 => x + σ * x_1) t - ∑ i ∈ range (K + 1), jet f o (j + i) x y z * σ ^ i / ↑i.factorial * t ^ i - (((fun x => jet f o j x y z) ∘ fun x_1 => x + σ * x_1) 0 - ∑ i ∈ range (K + 1), jet f o (j + i) x y z * σ ^ i / ↑i.factorial * 0 ^ i)| ≤ lBnd f o N / ↑K.factorial * lFall lNear n ^ d / (↑K + 1) * t ^ (K + 1)
    · convert this using 1 <;> simp [zero_pow_eq, Nat.factorial]; left; /-> ⊢ lBnd f o N / ((↑K + 1) * ↑K.factorial) * lFall lNear n ^ d = lBnd f o N / ↑K.factorial * lFall lNear n ^ d / (↑K + 1) -/ field
    --> m✝ : t✝ ∈ Set.Icc 0 1
    --> ⊢ |jet f o (j + 1) (x + σ * t) y z * σ - ∑ i ∈ range (K + 1), jet f o (j + i) x y z * σ ^ i / ↑i.factorial * (↑i * t ^ (i - 1))| = |jet f o (j + 1) (x + σ * t) y z - ∑ k ∈ range K, jet f o (j + 1 + k) x y z * σ ^ k / ↑k.factorial * t ^ k|
    · symm; rw [← mul_one |_|, ← hσ, ← abs_mul, sum_range_succ', sub_mul, sum_mul]; simp; congr! 3; simp [Nat.factorial]; field_simp; /-> a✝ : x✝ ∈ range K  ⊢ jet f o (j + 1 + x✝) x y z * σ ^ x✝ * t ^ x✝ * σ = t ^ x✝ * jet f o (j + (x✝ + 1)) x y z * σ ^ (x✝ + 1) -/ ring_nf

def Far (n : ℕ) (x y z : ℝ) : Prop := lNear ≤ n ∧ (n ≤ |x| ∨ n ≤ |y| ∨ n ≤ |z|)
namespace Far
variable (h : Far n x y z)
include h
theorem swap : Far n y x z := ⟨h.1, or_left_comm.1 h.2⟩
theorem out (hτ : |τ| ≤ 1) (t) (ht : |t| ≤ 1) : Out n (sq3 (x + t) (y + τ) z) := by
  obtain ⟨a, b⟩ := h; have c := F.1.1.1; rify at a c
  --> b : ↑n ≤ |x| ∨ ↑n ≤ |y| ∨ ↑n ≤ |z|;  a : ↑lNear ≤ ↑n;  c : 1 < ↑lNear
  have l : n - 1 ≤ √(sq3 (x + t) (y + τ) z) := by
    rcases b with b | b | b <;> [trans |x + t|; trans |y + τ|; trans |z|] <;> first | (apply abs_le_sqrt; unfold sq3; nlinarith only) | grind
  refine ⟨_, l.trans_lt' (by linarith), (sq_sqrt (by unfold sq3; positivity)).symm, ?_⟩
  --> ⊢ (√(sq3 (x + t) (y + τ) z))⁻¹ ≤ lInv * lFall lNear n
  have := sub_pos.2 c; have := sub_pos.2 (c.trans_le a); have : (0 : ℝ) < n := by linarith
  grw [← l, lInv, fall_eq near_pos, max_eq_left a]; field_simp; /-> ⊢ ↑n * (↑lNear - 1) ≤ (↑n - 1) * ↑lNear -/ linarith
theorem line : ∀ t, |t| ≤ 1 → Out n (sq3 (x + t) y z) := by simpa using h.out (τ := 0) (by simp)

theorem grad : |far 0 (x + 1) y z - far 0 x y z| ≤ lRim 1 * lFall lNear n ^ 2 := by
  have k o := taylor h.line 0 o 1 2 1; simp [tay, ← jet.eq_1] at k
  --> k : ∀ (o : ℕ), |jet 0 o 0 (x + 1) y z - jet 0 o 0 x y z| ≤ lBnd 0 o 1 * lFall lNear n ^ 2
  grw [far_eq two_pos, far_eq two_pos, ← sum_sub_distrib, abs_sum_le_sum_abs, sum_le_sum fun o _ => k o, ← sum_mul]; /-> ⊢ (∑ i ∈ range 3, lBnd 0 i 1) * lFall lNear n ^ 2 ≤ lRim 1 * lFall lNear n ^ 2 -/ simp [lRim, sum_range_succ]

theorem res (hf : f < 2) : |6 * far f x y z - far f (x + 1) y z - far f (x - 1) y z - far f x (y + 1) z - far f x (y - 1) z
    - far f x y (z + 1) - far f x y (z - 1) - f * far 0 x y z| ≤ lRes f * lFall lNear n ^ 7 := by
  have k {x y z} (h : Far n x y z) : |far f (x + 1) y z + far f (x - 1) y z - sec f x y z (sq3 x y z)| ≤
      (∑ o ∈ range 3, lBnd f o (10 - 2 * o) / (10 - 2 * o).factorial) * (2 * lFall lNear n ^ 7) := by
    grw [far_eq hf, far_eq hf, sec, ← sum_add_distrib, ← sum_sub_distrib, abs_sum_le_sum_abs, sum_mul]; gcongr with o
    --> o : ℕ;  a✝ : o ∈ range 3
    --> ⊢ |jet f o 0 (x + 1) y z + jet f o 0 (x - 1) y z - (tay f o (10 - 2 * o) 1 x y z (sq3 x y z) + tay f o (10 - 2 * o) (-1) x y z (sq3 x y z))| ≤ … * (2 * lFall lNear n ^ 7)
    grw [add_sub_add_comm, abs_add_le, sub_eq_add_neg x, taylor h.line f o (10 - 2 * o) 7 1, taylor h.line f o (10 - 2 * o) 7 (-1)]; /-> ⊢ … * lFall lNear n ^ 7 + lBnd f o (10 - 2 * o) / ↑(10 - 2 * o).factorial * lFall lNear n ^ 7 ≤ lBnd f o (10 - 2 * o) / ↑(10 - 2 * o).factorial * (2 * lFall lNear n ^ 7) -/ linarith
  have a := k h; have b := k h.swap; have c := k (show Far n z x y from ⟨h.1, or_rotate.2 h.2⟩)
  --> a : |far f (x + 1) y z + far f (x - 1) y z - sec f x y z (sq3 x y z)| ≤ (∑ o ∈ range 3, lBnd f o (10 - 2 * o) / ↑(10 - 2 * o).factorial) * (2 * lFall lNear n ^ 7)
  --> b : |far f (y + 1) x z + far f (y - 1) x z - sec f y x z (sq3 y x z)| ≤ (∑ o ∈ range 3, lBnd f o (10 - 2 * o) / ↑(10 - 2 * o).factorial) * (2 * lFall lNear n ^ 7)
  --> c : |far f (z + 1) x y + far f (z - 1) x y - sec f z x y (sq3 z x y)| ≤ (∑ o ∈ range 3, lBnd f o (10 - 2 * o) / ↑(10 - 2 * o).factorial) * (2 * lFall lNear n ^ 7)
  have o := h.line 0 (by simp); rw [add_zero] at o
  --> o : Out n (sq3 x y z)
  have d := (sec_le hf rfl o.pos).trans (c := lLead f * (lInv ^ (9 - 2 * f) * lFall lNear n ^ 7)) <| by
    --> ⊢ lLead f * pw (5 - f) (sq3 x y z) ≤ lLead f * (lInv ^ (9 - 2 * f) * lFall lNear n ^ 7)
    obtain ⟨r, p, e, l⟩ := o; have : 0 ≤ lLead f := by unfold lLead; /-> r : ℝ;  p : r > 0;  e : sq3 x y z = r ^ 2;  l : r⁻¹ ≤ lInv * lFall lNear n  ⊢ 0 ≤ ↑(if f = 0 then 3200000 else 80000) * lUnit -/ positivity [unit_pos]
    --> r : ℝ;  p : r > 0;  e : sq3 x y z = r ^ 2;  l : r⁻¹ ≤ lInv * lFall lNear n
    grw [← inv_pow_le p l (by omega), e, pw, sqrt_sq p.le]; apply le_of_eq; /-> ⊢ lLead f * (r * (r ^ 2)⁻¹ ^ (5 - f)) = lLead f * r⁻¹ ^ (9 - 2 * f) -/ interval_cases f <;> simp only [Nat.reduceSub, Nat.reduceMul] <;> field
  --> d : |6 * far f x y z - sec f x y z (sq3 x y z) - sec f y x z (sq3 x y z) - sec f z x y (sq3 x y z) - ↑f * far 0 x y z| ≤ lLead f * (lInv ^ (9 - 2 * f) * lFall lNear n ^ 7)
  rw [show sq3 _ _ _ = sq3 x y z by unfold sq3; ring] at b c
  --> b : |… - sec f y x z (sq3 x y z)| ≤ …;  c : |… - sec f z x y (sq3 x y z)| ≤ …
  simp only [far, lFar_swap (x ^ 2), lFar_swap' (x ^ 2) (y ^ 2), abs_le] at b c; simp only [far, lRes, abs_le] at a d ⊢
  --> b : -(… * (2 * lFall lNear n ^ 7)) ≤ lFar f (x ^ 2) ((y + 1) ^ 2) (z ^ 2) + lFar f (x ^ 2) ((y - 1) ^ 2) (z ^ 2) - sec f y x z (sq3 x y z) ∧ lFar f (x ^ 2) ((y + 1) ^ 2) (z ^ 2) + lFar f (x ^ 2) ((y - 1) ^ 2) (z ^ 2) - sec f y x z (sq3 x y z) ≤ (∑ o ∈ range 3, lBnd f o (10 - 2 * o) / ↑(10 - 2 * o).factorial) * (2 * lFall lNear n ^ 7)
  --> c : -(… * (2 * lFall lNear n ^ 7)) ≤ lFar f (x ^ 2) (y ^ 2) ((z + 1) ^ 2) + lFar f (x ^ 2) (y ^ 2) ((z - 1) ^ 2) - sec f z x y (sq3 x y z) ∧ lFar f (x ^ 2) (y ^ 2) ((z + 1) ^ 2) + lFar f (x ^ 2) (y ^ 2) ((z - 1) ^ 2) - sec f z x y (sq3 x y z) ≤ (∑ o ∈ range 3, lBnd f o (10 - 2 * o) / ↑(10 - 2 * o).factorial) * (2 * lFall lNear n ^ 7)
  --> a : -(… * (2 * lFall lNear n ^ 7)) ≤ lFar f ((x + 1) ^ 2) (y ^ 2) (z ^ 2) + lFar f ((x - 1) ^ 2) (y ^ 2) (z ^ 2) - sec f x y z (sq3 x y z) ∧ lFar f ((x + 1) ^ 2) (y ^ 2) (z ^ 2) + lFar f ((x - 1) ^ 2) (y ^ 2) (z ^ 2) - sec f x y z (sq3 x y z) ≤ (∑ o ∈ range 3, lBnd f o (10 - 2 * o) / ↑(10 - 2 * o).factorial) * (2 * lFall lNear n ^ 7)
  --> d : -(lLead f * …) ≤ 6 * lFar f (x ^ 2) (y ^ 2) (z ^ 2) - sec f x y z (sq3 x y z) - sec f y x z (sq3 x y z) - sec f z x y (sq3 x y z) - ↑f * lFar 0 (x ^ 2) (y ^ 2) (z ^ 2) ∧ 6 * lFar f (x ^ 2) (y ^ 2) (z ^ 2) - sec f x y z (sq3 x y z) - sec f y x z (sq3 x y z) - sec f z x y (sq3 x y z) - ↑f * lFar 0 (x ^ 2) (y ^ 2) (z ^ 2) ≤ lLead f * (lInv ^ (9 - 2 * f) * lFall lNear n ^ 7)
  --> ⊢ (long)
  constructor <;> linarith

theorem hess {δ ε : ℝ} (hf : f < 2) (e : δ = 1 ∧ ε = 0 ∨ δ = 0 ∧ ε = 1) :
    |far f (x - 1 + δ) (y + ε) z - far f (x - 1) y z - (far f (x + δ) (y + ε) z - far f x y z)| ≤ lHess f * lFall lNear n ^ (3 - 2 * f) := by
  have k o (ho : 0 < o) : |jet f o 0 (x - 1 + δ) (y + ε) z - jet f o 0 (x - 1) y z - (jet f o 0 (x + δ) (y + ε) z - jet f o 0 x y z)| ≤
      2 * lBnd f o 1 * lFall lNear n ^ (3 - 2 * f) := by
    have k σ τ hσ hτ := taylor (h.out (τ := τ) hτ) f o 1 (3 - 2 * f) σ hσ
    --> k : ∀ (σ τ : ℝ), |σ| = 1 → |τ| ≤ 1 → |jet f o 0 (x + σ) (y + τ) z - tay f o 1 σ x (y + τ) z (sq3 x (y + τ) z)| ≤ lBnd f o 1 / ↑(Nat.factorial 1) * lFall lNear n ^ (3 - 2 * f)
    have a := k (-1) 0; have b := k (2 * δ - 1) ε
    --> a : |(-1)| = 1 → |0| ≤ 1 → |jet f o 0 (x + -1) (y + 0) z - tay f o 1 (-1) x (y + 0) z (sq3 x (y + 0) z)| ≤ lBnd f o 1 / ↑(Nat.factorial 1) * lFall lNear n ^ (3 - 2 * f)
    --> b : |2 * δ - 1| = 1 → |ε| ≤ 1 → |jet f o 0 (x + (2 * δ - 1)) (y + ε) z - tay f o 1 (2 * δ - 1) x (y + ε) z (sq3 x (y + ε) z)| ≤ lBnd f o 1 / ↑(Nat.factorial 1) * lFall lNear n ^ (3 - 2 * f)
    rcases e with ⟨rfl, rfl⟩ | ⟨rfl, rfl⟩ <;> norm_num [tay, ← jet.eq_1, abs_le, sub_eq_add_neg x] at a b ⊢ <;> constructor <;> linarith
  simp only [far_eq hf, ← sum_sub_distrib]
  --> ⊢ |∑ x_1 ∈ range 3, (jet f x_1 0 (x - 1 + δ) (y + ε) z - jet f x_1 0 (x - 1) y z - (jet f x_1 0 (x + δ) (y + ε) z - jet f x_1 0 x y z))| ≤ …
  grw [abs_sum_le_sum_abs, sum_range_succ, sum_range_succ, sum_range_one, k 1 one_pos, k 2 two_pos]; clear k
  --> ⊢ |jet f 0 0 (x - 1 + δ) (y + ε) z - jet f 0 0 (x - 1) y z - (jet f 0 0 (x + δ) (y + ε) z - jet f 0 0 x y z)| + 2 * lBnd f 1 1 * lFall lNear n ^ (3 - 2 * f) + 2 * lBnd f 2 1 * lFall lNear n ^ (3 - 2 * f) ≤ …
  have o σ (hσ : σ ∈ Set.Icc 0 1) τ (hτ : τ ∈ Set.Icc 0 1) : Out n (sq3 (x - σ + δ * τ) (y + ε * τ) z) := by
    rw [sub_add_eq_add_sub, add_sub_assoc]; /-> ⊢ Out n (sq3 (x + (δ * τ - σ)) (y + ε * τ) z) -/ apply h.out <;> rcases e with ⟨rfl, rfl⟩ | ⟨rfl, rfl⟩ <;> grind
  have d σ hσ τ hτ := pw_deriv (((hasDerivAt_id' σ).const_sub x).add_const _) (hasDerivAt_const ..) (o σ hσ τ hτ).pos (1 - f)
  --> d : ∀ σ ∈ Set.Icc 0 1, ∀ τ ∈ Set.Icc 0 1, HasDerivAt (fun t => pw (1 - f) (sq3 (x - t + δ * τ) (y + ε * τ) z)) ((1 - 2 * ↑(1 - f)) * ((x - σ + δ * τ) * -1 + (y + ε * τ) * 0) * pw (1 - f + 1) (sq3 (x - σ + δ * τ) (y + ε * τ) z)) σ
  have := mvt' (M := (2 - f : ℕ) * (lInv ^ (3 - 2 * f) * lFall lNear n ^ (3 - 2 * f))) (fun σ m => (d σ m 1 (by simp)).fun_sub (d σ m 0 (by simp))) fun σ m => ?_
  --> this : |pw (1 - f) (sq3 (x - 1 + δ * 1) (y + ε * 1) z) - pw (1 - f) (sq3 (x - 1 + δ * 0) (y + ε * 0) z) - (pw (1 - f) (sq3 (x - 0 + δ * 1) (y + ε * 1) z) - pw (1 - f) (sq3 (x - 0 + δ * 0) (y + ε * 0) z))| ≤ ↑(2 - f) * (lInv ^ (3 - 2 * f) * lFall lNear n ^ (3 - 2 * f))
  · have := mul_le_mul_of_nonneg_left this (abs_nonneg (lUnit * lCo f 0 0 * 3)); rw [← abs_mul] at this
    --> this : |lUnit * lCo f 0 0 * 3 * (… - …)| ≤ |lUnit * lCo f 0 0 * 3| * (↑(2 - f) * …)
    grw [le_of_eq_of_le (congrArg _ ?_) this, abs_mul, abs_mul, abs_of_pos unit_pos]
    --> ⊢ lUnit * |lCo f 0 0| * |3| * (↑(2 - f) * (lInv ^ (3 - 2 * f) * lFall lNear n ^ (3 - 2 * f))) + … + … ≤ …
    · interval_cases f <;> simp [lCo, lHess] <;> linarith
    --> ⊢ … = lUnit * lCo f 0 0 * 3 * (pw (1 - f) (sq3 (x - 1 + δ * 1) (y + ε * 1) z) - pw (1 - f) (sq3 (x - 1 + δ * 0) (y + ε * 0) z) - (pw (1 - f) (sq3 (x - 0 + δ * 1) (y + ε * 1) z) - pw (1 - f) (sq3 (x - 0 + δ * 0) (y + ε * 0) z)))
    · simp [jet, jet', der]; ring
  --> σ : ℝ;  m : σ ∈ Set.Icc 0 1
  --> ⊢ |(1 - 2 * ↑(1 - f)) * ((x - σ + δ * 1) * -1 + (y + ε * 1) * 0) * pw (1 - f + 1) (sq3 (x - σ + δ * 1) (y + ε * 1) z) - (1 - 2 * ↑(1 - f)) * ((x - σ + δ * 0) * -1 + (y + ε * 0) * 0) * pw (1 - f + 1) (sq3 (x - σ + δ * 0) (y + ε * 0) z)| ≤ ↑(2 - f) * (lInv ^ (3 - 2 * f) * lFall lNear n ^ (3 - 2 * f))
  have l c x τ := (hasDerivAt_const_mul (x := τ) (c : ℝ)).const_add x
  --> l : ∀ (c x τ : ℝ), HasDerivAt (fun x_1 => x + c * x_1) c τ
  refine mvt' (fun τ k => ((((l δ (x - σ) τ).mul_const _).fun_add ((l ε y τ).mul_const _)).const_mul _).fun_mul (pw_deriv (l ..) (l ..) (o σ m τ k).pos _)) fun τ k => ?_
  --> τ : ℝ;  k : τ ∈ Set.Icc 0 1
  --> ⊢ |(1 - 2 * ↑(1 - f)) * (δ * -1 + ε * 0) * pw (1 - f + 1) (sq3 (x - σ + δ * τ) (y + ε * τ) z) + (1 - 2 * ↑(1 - f)) * ((x - σ + δ * τ) * -1 + (y + ε * τ) * 0) * ((1 - 2 * ↑(1 - f + 1)) * ((x - σ + δ * τ) * δ + (y + ε * τ) * ε) * pw (1 - f + 1 + 1) (sq3 (x - σ + δ * τ) (y + ε * τ) z))| ≤ …
  obtain ⟨r, p, q, l⟩ := o σ m τ k
  --> r : ℝ;  p : r > 0;  q : sq3 (x - σ + δ * τ) (y + ε * τ) z = r ^ 2;  l : r⁻¹ ≤ lInv * lFall lNear n
  grw [← inv_pow_le p l le_rfl, q, pw, pw, sqrt_sq p.le, abs_le]
  --> ⊢ -(↑(2 - f) * r⁻¹ ^ (3 - 2 * f)) ≤ … * (r * (r ^ 2)⁻¹ ^ (1 - f + 1)) + … * (… * (r * (r ^ 2)⁻¹ ^ (1 - f + 1 + 1))) ∧ (1 - 2 * ↑(1 - f)) * (δ * -1 + ε * 0) * (r * (r ^ 2)⁻¹ ^ (1 - f + 1)) + (1 - 2 * ↑(1 - f)) * ((x - σ + δ * τ) * -1 + (y + ε * τ) * 0) * ((1 - 2 * ↑(1 - f + 1)) * ((x - σ + δ * τ) * δ + (y + ε * τ) * ε) * (r * (r ^ 2)⁻¹ ^ (1 - f + 1 + 1))) ≤ ↑(2 - f) * r⁻¹ ^ (3 - 2 * f)
  generalize x - σ + δ * τ = X, y + ε * τ = Y at q ⊢; rw [sq3] at q; clear * - p q e hf
  --> X Y : ℝ;  q : X ^ 2 + Y ^ 2 + z ^ 2 = r ^ 2
  --> ⊢ -(↑(2 - f) * r⁻¹ ^ (3 - 2 * f)) ≤ … + (1 - 2 * ↑(1 - f)) * (X * -1 + Y * 0) * ((1 - 2 * ↑(1 - f + 1)) * (X * δ + Y * ε) * (r * (r ^ 2)⁻¹ ^ (1 - f + 1 + 1))) ∧ … + (1 - 2 * ↑(1 - f)) * (X * -1 + Y * 0) * ((1 - 2 * ↑(1 - f + 1)) * (X * δ + Y * ε) * (r * (r ^ 2)⁻¹ ^ (1 - f + 1 + 1))) ≤ ↑(2 - f) * r⁻¹ ^ (3 - 2 * f)
  rcases e with ⟨rfl, rfl⟩ | ⟨rfl, rfl⟩ <;> interval_cases f <;> norm_num <;> field_simp <;> constructor <;>
    linarith [sq_nonneg X, sq_nonneg Y, sq_nonneg z, sq_nonneg (X + Y), sq_nonneg (X - Y)]
end Far
end Lat
end Mag
end
end

section -- Lat.Conv
/-! K solves lap K = P, and G(0) in terms of differences. -/
noncomputable section
namespace Mag.Lat
open Real Filter Topology
variable {r F H T : Site → ℝ} {i : Fin 3}

abbrev Null (F : Site → ℝ) := Tendsto F cofinite (𝓝 0)
def IsConv (r T F : Site → ℝ) : Prop := ∀ x, HasSum (fun y => r y * T (x - y)) (F x)
def dirac (s : Site) : ℝ := if s = 0 then 1 else 0
def dif (j : Fin 3) (F : Site → ℝ) (x : Site) : ℝ := F (x + unit j) - F x
def hess (i j : Fin 3) (F : Site → ℝ) (x : Site) : ℝ := dif j F (x - unit i) - dif j F x

theorem Null.shift (h : Null F) (t) : Null fun x => F (x + t) := h.comp (add_left_injective t).tendsto_cofinite
theorem Null.plus (h : Null F) (k : Null H) : Null fun x => F x + H x := by simpa using h.add k
theorem Null.minus (h : Null F) (k : Null H) : Null fun x => F x - H x := by simpa using h.sub k
theorem Null.times (h : Null F) (c) : Null fun x => c * F x := by simpa using h.const_mul c
theorem Null.dif (h : Null F) (j) : Null (dif j F) := (h.shift _).minus h
theorem Null.hess (h : Null F) (i j) : Null (hess i j F) := ((h.dif j).shift _).minus (h.dif j)
theorem Null.bdd (h : Null F) : ∃ C, ∀ x, |F x| ≤ C := by simpa [bddAbove_def] using h.abs.bddAbove_range_of_cofinite
theorem Null.ext (h : Null F) (k : Null H) (e : ∀ x, lap F x = lap H x) : ∀ x, F x = H x := eq_of_lap_eq le_rfl h k (by simpa)
theorem Null.conv (h : Null T) (k : Summable r) : ∃ F, IsConv r T F ∧ Null F := by
  have ⟨C, b⟩ := h.bdd; have b x y : |r y * T (x - y)| ≤ |r y| * C := by grw [abs_mul, b]
  --> C : ℝ
  exact ⟨_, fun x => ((k.abs.mul_right C).of_norm_bounded (b x)).hasSum, by
    --> ⊢ Null fun x => ∑' (b : Site), r b * T (x - b)
    simpa [← sub_eq_add_neg] using tendsto_tsum_of_dominated_convergence (k.abs.mul_right C) (fun y => (h.shift (-y)).times (r y)) (.of_forall b)⟩

theorem IsConv.dif (h : IsConv r T F) (j) : IsConv r (dif j T) (dif j F) := fun x => ((h _).sub (h x)).congr_fun fun _ => by rw [Lat.dif]; /-> ⊢ r x✝ * (T (x - x✝ + unit j) - T (x - x✝)) = r x✝ * T (x + unit j - x✝) - r x✝ * T (x - x✝) -/ ring_nf
theorem IsConv.hess (h : IsConv r T F) (i j) : IsConv r (hess i j T) (hess i j F) := fun x =>
  ((h.dif j _).sub (h.dif j x)).congr_fun fun _ => by rw [Lat.hess]; /-> ⊢ r x✝ * (Lat.dif j T (x - x✝ - unit i) - Lat.dif j T (x - x✝)) = r x✝ * Lat.dif j T (x - unit i - x✝) - r x✝ * Lat.dif j T (x - x✝) -/ ring_nf
theorem IsConv.lap (h : IsConv r T F) : IsConv r (lap T) (lap F) := fun x => by
  --> ⊢ HasSum (fun y => r y * Mag.lap T (x - y)) (Mag.lap F x)
  simp only [lap_apply, Finset.mul_sum]; /-> ⊢ HasSum (fun y => ∑ i, r y * (2 * T (x - y) - T (x - y + unit i) - T (x - y - unit i))) (∑ i, (2 * F x - F (x + unit i) - F (x - unit i))) -/ exact hasSum_sum fun i _ => ((((h _).mul_left 2).sub (h _)).sub (h _)).congr_fun fun _ => by ring_nf
theorem conv_dirac (r) : IsConv r dirac r := fun x => (hasSum_ite_eq x _).congr_fun fun y => by simp only [dirac, sub_eq_zero]; /-> ⊢ (r y * if x = y then 1 else 0) = if y = x then r x else 0 -/ grind
theorem lap_dif (j F) : lap (dif j F) = dif j (lap F) := by ext; simp only [dif, lap_apply, Fin.sum_univ_three]; /-> x✝ : Site  ⊢ (long) -/ ring_nf
theorem lap_hess (i j F) : lap (hess i j F) = hess i j (lap F) := by ext; simp only [hess, ← lap_dif, lap_apply, Fin.sum_univ_three]; ring_nf
theorem lap_plus (x) : lap (fun x => F x + H x) x = lap F x + lap H x := by simp only [lap_apply, Fin.sum_univ_three]; ring_nf
theorem lap_green' : lap green = dirac := funext lap_green
theorem flow_row (j x) : flow 0 (x, j) = dif j green x := by rw [← grad_green]; /-> ⊢ grad green (x, j) = dif j green x -/ rfl
theorem proj_row (i j x) : proj (del (0, i)) (x, j) = hess i j green x := by simp [proj_del, hess, tip, flow_eq_zero (unit i), flow_row]

theorem conv_kerK (i j) : IsConv (flow · (0, i)) (dif j green) fun x => kerK (0, i) (x, j) := fun x =>
  (hasSum_kerK ..).congr_fun fun s => by rw [flow_eq_zero s (x, j), flow_row]
theorem lap_kerK (i j) : lap (fun x => kerK (0, i) (x, j)) = hess i j green := by
  ext x; rw [← ((conv_kerK i j).lap x).tsum_eq, lap_dif, lap_green', ((conv_dirac _).dif j x).tsum_eq, ← proj_row, ← inner_del_right, inner_proj,
    inner_del_left, proj_del]; /-> x : Site  ⊢ dif j (fun b => (flow b).fn (0, i)) x = (flow (tip (x, j)) - flow (x, j).1).fn (0, i) -/ rfl
theorem null_kerK (i j) : Null fun x => kerK (0, i) (x, j) := by
  have s e : ∑' s, flow s e ^ 2 = green 0 / 3 := by simp only [sq]; /-> ⊢ ∑' (s : Site), (flow s).fn e * (flow s).fn e = green 0 / 3 -/ exact kerK_self e
  have t e : Summable (flow · e ^ 2) := by simp only [sq]; /-> ⊢ Summable fun x => (flow x).fn e * (flow x).fn e -/ exact (hasSum_kerK ..).summable
  rw [Null, NormedAddGroup.tendsto_nhds_zero]; intro ε e
  --> ε : ℝ;  e : ε > 0  ⊢ ∀ᶠ (x : Site) in cofinite, ‖kerK (0, i) (x, j)‖ < ε
  obtain ⟨c, c0, hc⟩ := exists_pos_mul_lt e (green 0 / 3)
  --> c : ℝ;  c0 : 0 < c;  hc : green 0 / 3 * c < ε
  have b x y : ‖min |flow y (0, i) * flow y (x, j)| (flow y (0, i) ^ 2 / c)‖ ≤ flow y (0, i) ^ 2 / c := by rw [norm_of_nonneg (by positivity)]; /-> ⊢ min |(flow y).fn (0, i) * (flow y).fn (x, j)| ((flow y).fn (0, i) ^ 2 / c) ≤ (flow y).fn (0, i) ^ 2 / c -/ simp
  have := tendsto_tsum_of_dominated_convergence (𝓕 := cofinite) (g := 0) ((t _).div_const c) (fun y => ?_) (.of_forall b)
  --> this : Tendsto (fun x => ∑' (k : Site), min |(flow k).fn (0, i) * (flow k).fn (x, j)| ((flow k).fn (0, i) ^ 2 / c)) cofinite (𝓝 (∑' (k : Site), 0 k))
  · filter_upwards [(this.add_const (c * (green 0 / 3))).eventually_lt_const (u := ε) (by simpa [mul_comm c])] with x h
    --> x : Site
    --> h : ∑' (k : Site), min |(flow k).fn (0, i) * (flow k).fn (x, j)| ((flow k).fn (0, i) ^ 2 / c) + c * (green 0 / 3) < ε
    refine ((hasSum_kerK ..).norm_le_of_bounded ((((t _).div_const c).of_norm_bounded (b x)).hasSum.add ((s (x, j) ▸ (t _).hasSum).mul_left c))
      fun y => ?_).trans_lt h
    --> y : Site
    --> ⊢ ‖(flow y).fn (0, i) * (flow y).fn (x, j)‖ ≤ min |(flow y).fn (0, i) * (flow y).fn (x, j)| ((flow y).fn (0, i) ^ 2 / c) + c * (flow y).fn (x, j) ^ 2
    rw [← min_add_add_right]; refine le_min (le_add_of_nonneg_right (by positivity)) ?_
    --> ⊢ ‖(flow y).fn (0, i) * (flow y).fn (x, j)‖ ≤ (flow y).fn (0, i) ^ 2 / c + c * (flow y).fn (x, j) ^ 2
    rw [← sq_abs, ← sq_abs (flow y (x, j)), norm_eq_abs, abs_mul]; field_simp; /-> ⊢ |(flow y).fn (0, i)| * |(flow y).fn (x, j)| * c ≤ |(flow y).fn (0, i)| ^ 2 + |(flow y).fn (x, j)| ^ 2 * c ^ 2 -/ nlinarith [sq_nonneg (|flow y (0, i)| - c * |flow y (x, j)|)]
  --> y : Site
  --> ⊢ Tendsto (fun x => min |(flow y).fn (0, i) * (flow y).fn (x, j)| ((flow y).fn (0, i) ^ 2 / c)) cofinite (𝓝 (0 y))
  · refine squeeze_zero (fun _ => by positivity) (fun _ => min_le_left ..) ?_
    --> ⊢ Tendsto (fun x => |(flow y).fn (0, i) * (flow y).fn (x, j)|) cofinite (𝓝 0)
    simpa [flow_eq_zero y (_, j), flow_row, sub_eq_add_neg] using (((Null.dif tendsto_green j).shift (-y)).times (flow y (0, i))).abs

theorem liouville (hF : ∀ x, lap F x = 0) (hH : Tendsto H cofinite (𝓝 0)) (hr : Tendsto r cofinite (𝓝 0)) (h : ∀ x, F x = H x + x i * r x)
    (s : Site) (hs : s i = 0) : F s ≤ 0 := by
  by_contra! p
  --> p : 0 < F s  ⊢ False
  have h0 x (k : x i = 0) : F x = H x := by simp [h, k]
  obtain ⟨t, ⟨ht, t0⟩, m⟩ := Set.exists_max_image _ (fun t => toLex (H t, t (i + 1)))
    ((eventually_cofinite.1 (hH.eventually_lt_const p)).inter_of_left {x | x i = 0}) ⟨s, by simp [hs, h0]⟩
  --> t : Site;  m : ∀ b ∈ {x | ¬H x < F s} ∩ {x | x i = 0}, toLex (H b, b (i + 1)) ≤ toLex (H t, t (i + 1))
  --> ht : t ∈ {x | ¬H x < F s};  t0 : t ∈ {x | x i = 0}
  simp only [not_lt, Set.mem_setOf_eq, Prod.Lex.toLex_le_toLex, Set.mem_inter_iff] at ht m t0
  --> ht : F s ≤ H t;  m : ∀ (b : Site), F s ≤ H b ∧ b i = 0 → H b < H t ∨ H b = H t ∧ b (i + 1) ≤ t (i + 1)
  --> t0 : t i = 0
  have h1 x (k : x i = 0) : F x ≤ H t := by clear h; grind
  have h2 : F (t + unit (i + 1)) < H t := by
    have a : (t + unit (i + 1)) i = 0 := by simpa [unit]
    have b : (t + unit (i + 1)) (i + 1) = t (i + 1) + 1 := by simp [unit]
    clear h; grind
  have k ε (hε : 0 < ε) x : max (F x - H t - ε * |(x i : ℝ)|) 0 ≤ 0 := by
    refine le_of_lap_le (f := fun x => max (F x - H t - ε * |(x i : ℝ)|) 0) le_rfl (tendsto_nhds_of_eventually_eq ?_) tendsto_const_nhds (fun x => ?_) x
    --> ⊢ ∀ᶠ (x' : Site) in cofinite, max (F x' - H t - ε * |↑(x' i)|) 0 = 0
    · filter_upwards [hH.eventually_lt_const p, hr.abs.eventually_lt_const (u := ε) (by simpa)] with x a b
      --> a : H x < F s;  b : |r x| < ε  ⊢ max (F x - H t - ε * |↑(x i)|) 0 = 0
      exact max_eq_right (by grw [h, le_abs_self (x i * r x), abs_mul, b]; /-> ⊢ H x + |↑(x i)| * ε - H t - ε * |↑(x i)| ≤ 0 -/ linarith)
    --> ⊢ lap (fun x => max (F x - H t - ε * |↑(x i)|) 0) x + 0 * max (F x - H t - ε * |↑(x i)|) 0 ≤ lap (fun x => 0) x + 0 * 0
    have a x := le_max_left (F x - H t - ε * |(x i : ℝ)|) 0
    --> a : ∀ (x : Site), F x - H t - ε * |↑(x i)| ≤ max (F x - H t - ε * |↑(x i)|) 0
    have b x := le_max_right (F x - H t - ε * |(x i : ℝ)|) 0
    --> b : ∀ (x : Site), 0 ≤ max (F x - H t - ε * |↑(x i)|) 0
    simp only [lap_apply, zero_mul, add_zero] at hF ⊢
    --> hF : ∀ (x : Site), ∑ i, (2 * F x - F (x + unit i) - F (x - unit i)) = 0
    --> ⊢ ∑ i_1, (2 * max (F x - H t - ε * |↑(x i)|) 0 - max (F (x + unit i_1) - H t - ε * |↑((x + unit i_1) i)|) 0 - max (F (x - unit i_1) - H t - ε * |↑((x - unit i_1) i)|) 0) ≤ ∑ i, (2 * 0 - 0 - 0)
    obtain k | k := le_or_gt (F x - H t - ε * |(x i : ℝ)|) 0
    --> k : F x - H t - ε * |↑(x i)| ≤ 0
    · exact Finset.sum_le_sum fun j _ => by linarith [max_eq_right k, b (x + unit j), b (x - unit j)]
    --> k : 0 < F x - H t - ε * |↑(x i)|
    have n : x i ≠ 0 := fun n => (h1 x n).not_gt (by simpa [n] using k)
    refine (Finset.sum_le_sum fun j _ => ?_).trans ((hF x).trans_le (by simp))
    --> j : Fin 3;  x✝ : j ∈ Finset.univ
    --> ⊢ … - max (F (x + unit j) - H t - ε * |↑((x + unit j) i)|) 0 - max (F (x - unit j) - H t - ε * |↑((x - unit j) i)|) 0 ≤ 2 * F x - F (x + unit j) - F (x - unit j)
    have : |((x + unit j) i : ℝ)| + |((x - unit j) i : ℝ)| = 2 * |(x i : ℝ)| := by
      norm_cast; simp only [Pi.add_apply, Pi.sub_apply, unit, Pi.single_apply]; clear * - n; /-> ⊢ |x i + if i = j then 1 else 0| + |x i - if i = j then 1 else 0| = 2 * |x i| -/ grind
    linear_combination 2 * max_eq_left k.le + a (x + unit j) + a (x - unit j) + ε * this
  have k x : F x - H t ≤ 0 := ge_of_tendsto (x := 𝓝[>] 0) (((continuous_mul_const |(x i : ℝ)|).tendsto' 0 0 (by simp)).mono_left nhdsWithin_le_nhds)
    (eventually_nhdsWithin_of_forall fun ε hε => sub_nonpos.1 (le_of_max_le_left (k ε hε x)))
  refine (hF t).not_gt ?_
  --> ⊢ 0 < lap F t
  rw [lap_apply, h0 t t0]
  --> ⊢ 0 < ∑ i, (2 * H t - F (t + unit i) - F (t - unit i))
  exact Finset.sum_pos' (fun j _ => by linarith [k (t + unit j), k (t - unit j)]) ⟨i + 1, by simp, by linarith [k (t - unit (i + 1))]⟩

theorem kerK_pair (i) (s : Site) (hs : s i = 0) : kerK (0, i) (s, i) + kerK (0, i) (s + unit i, i) = green (s + unit i) := by
  have hH := ((null_kerK i i).plus ((null_kerK i i).shift (unit i))).minus (.shift tendsto_green (unit i))
  --> hH : Null fun x => kerK (0, i) (x, i) + kerK (0, i) (x + unit i, i) - green (x + unit i)
  have hr := Null.minus tendsto_green (.shift tendsto_green (unit i))
  --> hr : Null fun x => green x - green (x + unit i)
  have l := congrFun (lap_kerK i i)
  --> l : ∀ (a : Site), lap (fun x => kerK (0, i) (x, i)) a = hess i i green a
  have g x : x i * lap green x = 0 := by simp +contextual [lap_green]
  suffices ∀ σ : ℝ, σ * (kerK (0, i) (s, i) + kerK (0, i) (s + unit i, i) - green (s + unit i)) + s i * (σ * (green s - green (s + unit i))) ≤ 0 by
    --> this : ∀ (σ : ℝ), σ * (kerK (0, i) (s, i) + kerK (0, i) (s + unit i, i) - green (s + unit i)) + ↑(s i) * (σ * (green s - green (s + unit i))) ≤ 0
    simp [hs] at this; /-> this : ∀ (σ : ℝ), σ * (kerK (0, i) (s, i) + kerK (0, i) (s + unit i, i) - green (s + unit i)) ≤ 0 -/ linarith [this 1, this (-1)]
  intro σ; revert s
  --> σ : ℝ  ⊢ ∀ (s : Site), s i = 0 → …
  refine liouville (fun x => ?_) (by simpa using hH.const_mul σ) (by simpa using hr.const_mul σ) fun _ => rfl
  --> x : Site  ⊢ lap (fun s => …) x = 0
  linear_combination (norm := skip) σ * (l x + l (x + unit i) + g x - g (x + unit i))
  --> ⊢ … + σ * (hess i i green x + hess i i green (x + unit i) + 0 + ↑((x + unit i) i) * lap green (x + unit i)) - (0 + σ * (lap (fun x => kerK (0, i) (x, i)) x + lap (fun x => kerK (0, i) (x, i)) (x + unit i) + ↑(x i) * lap green x + 0)) = 0
  have u j k : unit j k = if k = j then 1 else 0 := Pi.single_apply ..
  simp only [lap_apply, hess, dif, Fin.sum_univ_three]
  fin_cases i <;> simp [u] <;> ring_nf

theorem kerK_trace : ∀ s, ∑ i, kerK (0, i) (s, i) = green s := by
  refine Null.ext (by simpa using tendsto_finset_sum .univ fun i _ => null_kerK i i) tendsto_green fun x => ?_
  --> x : Site  ⊢ lap (fun s => ∑ i, kerK (0, i) (s, i)) x = lap green x
  simp only [Fin.sum_univ_three, lap_plus, lap_kerK]; simp [lap_apply, hess, dif, Fin.sum_univ_three]; /-> ⊢ green x - green (x - unit 0) - (green (x + unit 0) - green x) + (green x - green (x - unit 1) - (green (x + unit 1) - green x)) + (green x - green (x - unit 2) - (green (x + unit 2) - green x)) = 3 * (2 * green x) - (green (x + unit 0) + green (x + unit 1) + green (x + unit 2)) - (green (x - unit 0) + green (x - unit 1) + green (x - unit 2)) -/ ring

theorem unit_vec (i) : unit i = ![if 0 = i then 1 else 0, if 1 = i then 1 else 0, if 2 = i then 1 else 0] := by revert i; /-> ⊢ ∀ (i : Fin 3), unit i = ![if 0 = i then 1 else 0, if 1 = i then 1 else 0, if 2 = i then 1 else 0] -/ decide

theorem green_zero_eq : green 0 = (5 + 5 * rho (0, 0) (![0, 1, 0], 0) + 2 * rho (0, 0) (![0, 1, 1], 0)) / 24 := by
  have h (a b : ℤ) := congr($(kerK_pair 0 ![0, a, b] rfl) + $(kerK_pair 1 ![a, 0, b] rfl) + $(kerK_pair 2 ![a, b, 0] rfl)
    - $(kerK_trace ![0, a, b]) - $(kerK_trace ![1, a, b]))
  --> h : ∀ (a b : ℤ), kerK (0, 0) (![0, a, b], 0) + kerK (0, 0) (![0, a, b] + unit 0, 0) + (kerK (0, 1) (![a, 0, b], 1) + kerK (0, 1) (![a, 0, b] + unit 1, 1)) + (kerK (0, 2) (![a, b, 0], 2) + kerK (0, 2) (![a, b, 0] + unit 2, 2)) - ∑ i, kerK (0, i) (![0, a, b], i) - ∑ i, kerK (0, i) (![1, a, b], i) = green (![0, a, b] + unit 0) + green (![a, 0, b] + unit 1) + green (![a, b, 0] + unit 2) - green ![0, a, b] - green ![1, a, b]
  have s (a b : ℤ) : green ![-1, a, b] = green ![1, a, b] := by
    rw [← green_abs, ← green_abs ![1, a, b]]; congr; ext i; /-> i : Fin 3  ⊢ |![-1, a, b] i| = |![1, a, b] i| -/ fin_cases i <;> rfl
  have p (i j : Fin 3) (x y : Site) (h : x ∘ Equiv.swap i j = y) : green y = green x := h ▸ green_perm _ _
  have k := proj_self (0, 0)
  --> k : (proj (del (0, 0))).fn (0, 0) = 1 / 3
  simp only [rho_apply, proj_row] at k ⊢
  --> k : hess 0 0 green 0 = 1 / 3
  --> ⊢ green 0 = (5 + 5 * (3 * hess 0 0 green ![0, 1, 0] - (del (0, 0)).fn (![0, 1, 0], 0)) + 2 * (3 * hess 0 0 green ![0, 1, 1] - (del (0, 0)).fn (![0, 1, 1], 0))) / 24
  simp only [show (0 : Site) = ![0, 0, 0] by decide] at h k ⊢
  --> h : ∀ (a b : ℤ), kerK (![0, 0, 0], 0) (![0, a, b], 0) + kerK (![0, 0, 0], 0) (![0, a, b] + unit 0, 0) + (kerK (![0, 0, 0], 1) (![a, 0, b], 1) + kerK (![0, 0, 0], 1) (![a, 0, b] + unit 1, 1)) + (kerK (![0, 0, 0], 2) (![a, b, 0], 2) + kerK (![0, 0, 0], 2) (![a, b, 0] + unit 2, 2)) - ∑ x, kerK (![0, 0, 0], x) (![0, a, b], x) - ∑ x, kerK (![0, 0, 0], x) (![1, a, b], x) = …
  --> k : hess 0 0 green ![0, 0, 0] = 1 / 3
  --> ⊢ green ![0, 0, 0] = (5 + 5 * (3 * hess 0 0 green ![0, 1, 0] - (del (![0, 0, 0], 0)).fn (![0, 1, 0], 0)) + 2 * (3 * hess 0 0 green ![0, 1, 1] - (del (![0, 0, 0], 0)).fn (![0, 1, 1], 0))) / 24
  simp [hess, dif, unit_vec, Fin.sum_univ_three, s] at h k ⊢
  --> k : green ![0, 0, 0] - green (Matrix.vecCons (-1) 0) - (green ![1, 0, 0] - green ![0, 0, 0]) = 3⁻¹
  --> ⊢ green ![0, 0, 0] = (5 + 5 * (3 * (green ![0, 1, 0] - green (Matrix.vecCons (-1) (Matrix.vecCons 1 0)) - (green ![1, 1, 0] - green ![0, 1, 0]))) + 2 * (3 * (green ![0, 1, 1] - green ![1, 1, 1] - (green ![1, 1, 1] - green ![0, 1, 1])))) / 24
  simp only [← Matrix.cons_zero_zero, Matrix.zero_empty, s] at k ⊢
  --> k : green ![0, 0, 0] - green ![1, 0, 0] - (green ![1, 0, 0] - green ![0, 0, 0]) = 3⁻¹
  --> ⊢ green ![0, 0, 0] = (5 + 5 * (3 * (green ![0, 1, 0] - green ![1, 1, 0] - …)) + …) / 24
  linarith [h 0 0, h 0 1, h 1 0, h 1 1, p 0 1 ![1, 0, 0] ![0, 1, 0] (by decide), p 0 1 ![1, 0, 1] ![0, 1, 1] (by decide),
    p 0 2 ![1, 1, 0] ![0, 1, 1] (by decide)]
end Lat
end Mag
end
end

section -- Lat.Main
/-! The error of an approximate kernel is the convolution of the true one with the residual. -/
noncomputable section
namespace Mag.Lat
open Numerics Real Finset Filter Topology
variable {f t d : ℕ} {i j : Fin 3} {x : Site} {r T U : Site → ℝ}

def pot (f : ℕ) (s : Site) : ℝ := lAny f (s 0).natAbs (s 1).natAbs (s 2).natAbs
def op (t : ℕ) (i j : Fin 3) (F : Site → ℝ) (x : Site) : ℝ := if t = 1 then dif j F x else (if t = 0 then 3 else 1) * hess i j F x
def res (f : ℕ) (s : Site) : ℝ := lap (pot f) s - if f = 0 then dirac s else pot 0 s
theorem vec_eta (s : Site) : ∃ x y z, s = ![x, y, z] := ⟨_, _, _, (FinVec.etaExpand_eq s).symm⟩

theorem lAny_swap (x y z) : lAny f y x z = lAny f x y z := by
  simp only [lAny, lPot, lLen, min_comm y x, max_comm y x, min_left_comm y, max_left_comm y, RP.rW_swap x, lFar_swap (x ^ 2)]; /-> ⊢ (if f < 2 then if max x (max y z) + 1 < lNear then lIn f (max x (max y z)) (max (min x y) (min (max x y) z)) (min x (min y z)) else lFar f (↑x ^ 2) (↑y ^ 2) (↑z ^ 2) else rW x y z) = if f < 2 then if max x (max y z) + 1 < lNear then lIn f (max x (max y z)) (max (min x y) (min (max x y) z)) (min x (min y z)) else lFar f (↑x ^ 2) (↑y ^ 2) (↑z ^ 2) else rW x y z -/ rfl
theorem lAny_swap' (x y z) : lAny f x z y = lAny f x y z := by
  rw [lAny, lPot, lLen, min_comm z, max_comm z, RP.rW_swap', lFar_swap', show max (min x z) _ = max (min x y) (min (max x y) z) by omega]; /-> ⊢ (if f < 2 then if max x (max y z) + 1 < lNear then lIn f (max x (max y z)) (max (min x y) (min (max x y) z)) (min x (min y z)) else lFar f (↑x ^ 2) (↑y ^ 2) (↑z ^ 2) else rW x y z) = lAny f x y z -/ rfl
theorem pot_perm (σ : Equiv.Perm (Fin 3)) (s) : pot f (s ∘ σ) = pot f s := by
  have h (g : Fin 3 → ℕ) : ∀ i j k : Fin 3, i ≠ j → i ≠ k → j ≠ k → lAny f (g i) (g j) (g k) = lAny f (g 0) (g 1) (g 2) := by
    simp [Fin.forall_fin_succ]; /-> ⊢ lAny f (g 0) (g 2) (g 1) = lAny f (g 0) (g 1) (g 2) ∧ (lAny f (g 1) (g 0) (g 2) = lAny f (g 0) (g 1) (g 2) ∧ lAny f (g 1) (g 2) (g 0) = lAny f (g 0) (g 1) (g 2)) ∧ lAny f (g 2) (g 0) (g 1) = lAny f (g 0) (g 1) (g 2) ∧ lAny f (g 2) (g 1) (g 0) = lAny f (g 0) (g 1) (g 2) -/ grind [lAny_swap, lAny_swap']
  exact h (fun i => (s i).natAbs) (σ 0) (σ 1) (σ 2) (by simp) (by simp) (by simp)
theorem len_perm (σ : Equiv.Perm (Fin 3)) (s) : len (s ∘ σ) = len s := eq_of_forall_ge_iff fun _ => by simp only [len_le]; /-> ⊢ (∀ (i : Fin 3), ((s ∘ ⇑σ) i).natAbs ≤ x✝) ↔ ∀ (i : Fin 3), (s i).natAbs ≤ x✝ -/ exact σ.forall_congr (by simp)
theorem op_perm (σ : Equiv.Perm (Fin 3)) : op t i j (pot f) (x ∘ σ) = op t (σ i) (σ j) (pot f) x := by
  have u i : unit (σ i) ∘ σ = unit i := by ext; /-> ⊢ (unit (σ i) ∘ ⇑σ) x✝ = unit i x✝ -/ simp [unit, Pi.single_apply]
  simp only [op, hess, dif]
  --> ⊢ (if t = 1 then pot f (x ∘ ⇑σ + unit j) - pot f (x ∘ ⇑σ) else (if t = 0 then 3 else 1) * (pot f (x ∘ ⇑σ - unit i + unit j) - pot f (x ∘ ⇑σ - unit i) - (pot f (x ∘ ⇑σ + unit j) - pot f (x ∘ ⇑σ)))) = if t = 1 then pot f (x + unit (σ j)) - pot f x else (if t = 0 then 3 else 1) * (pot f (x - unit (σ i) + unit (σ j)) - pot f (x - unit (σ i)) - (pot f (x + unit (σ j)) - pot f x))
  conv_rhs => simp +singlePass only [← pot_perm σ]
  --> ⊢ … = if t = 1 then pot f ((x + unit (σ j)) ∘ ⇑σ) - pot f (x ∘ ⇑σ) else (if t = 0 then 3 else 1) * (pot f ((x - unit (σ i) + unit (σ j)) ∘ ⇑σ) - pot f ((x - unit (σ i)) ∘ ⇑σ) - (pot f ((x + unit (σ j)) ∘ ⇑σ) - pot f (x ∘ ⇑σ)))
  simp only [Pi.add_comp, Pi.sub_comp, u]
theorem lApp_eq (i j : Fin 3) (p q r x y z : ℕ) : lApp t p q r i x y z j = op t i j (pot (t - 1)) ![x - p, y - q, z - r] := by
  have u : ∀ i : Fin 3, unit i = ![(lIs 0 i : ℤ), lIs 1 i, lIs 2 i] := by decide
  simp [lApp, op, lGrad, hess, dif, pot, lDist_eq, u]; ring_nf
theorem res_eq : res f x = lResid f (x 0).natAbs (x 1).natAbs (x 2).natAbs := by
  have h (g : ℕ → ℝ) (a : ℤ) : g (a + 1).natAbs + g (a - 1).natAbs = g (a.natAbs + 1) + g (lDist a.natAbs 1) := by
    rw [lDist]; /-> ⊢ g (a + 1).natAbs + g (a - 1).natAbs = g (a.natAbs + 1) + g (max a.natAbs 1 - min a.natAbs 1) -/ cases le_total 0 a <;> [skip; rw [add_comm]] <;> congr 2 <;> omega
  have d : dirac x = lIs ((x 0).natAbs + (x 1).natAbs + (x 2).natAbs) 0 := by simp [dirac, lIs, funext_iff, Fin.forall_fin_succ, and_assoc]
  simp [res, lResid, lap_apply, Fin.sum_univ_three, pot, unit, d]
  linarith [h (lAny f · (x 1).natAbs (x 2).natAbs) (x 0), h (lAny f (x 0).natAbs · (x 2).natAbs) (x 1), h (lAny f (x 0).natAbs (x 1).natAbs) (x 2)]

theorem exists_rep (t i j x) : ∃ a b c, ∃ k : Fin 3, k.1 < 2 ∧ len x ≤ lLen a b c ∧ lLen a b c ≤ len x + 1 ∧ |op t i j (pot f) x| = |op t 0 k (pot f) ![a, -b, c]| := by
  obtain ⟨σ, k, hk, e⟩ : ∃ (σ : Equiv.Perm (Fin 3)) (k : Fin 3), (k = 0 ∧ t ≠ 1 ∨ k = 1) ∧ op t i j (pot f) x = op t 0 k (pot f) (x ∘ σ) := by
    simp only [op_perm]; by_cases h : t = 1; /-> h : t = 1  ⊢ ∃ σ k, (k = 0 ∧ t ≠ 1 ∨ k = 1) ∧ op t i j (pot f) x = op t (σ 0) (σ k) (pot f) x -/ exact ⟨.swap 1 j, 1, by simp [h, op]⟩
    --> h : ¬t = 1  ⊢ ∃ σ k, (k = 0 ∧ t ≠ 1 ∨ k = 1) ∧ op t i j (pot f) x = op t (σ 0) (σ k) (pot f) x
    obtain ⟨σ, k, m, rfl, rfl⟩ : ∃ (σ : Equiv.Perm (Fin 3)) (k : Fin 3), (k = 0 ∨ k = 1) ∧ σ 0 = i ∧ σ k = j := by revert i j; /-> ⊢ ∀ (i j : Fin 3), ∃ σ k, (k = 0 ∨ k = 1) ∧ σ 0 = i ∧ σ k = j -/ decide
    --> ⊢ ∃ σ_1 k_1, (k_1 = 0 ∧ t ≠ 1 ∨ k_1 = 1) ∧ op t (σ 0) (σ k) (pot f) x = op t (σ_1 0) (σ_1 k_1) (pot f) x
    exact ⟨σ, k, by tauto, rfl⟩
  rw [e, ← len_perm σ x]; obtain ⟨a, b, c, e⟩ := vec_eta (x ∘ σ); rw [e]; clear * - hk
  --> a b c : ℤ
  --> ⊢ ∃ a_1 b_1 c_1 k_1, ↑k_1 < 2 ∧ len ![a, b, c] ≤ lLen a_1 b_1 c_1 ∧ lLen a_1 b_1 c_1 ≤ len ![a, b, c] + 1 ∧ |op t 0 k (pot f) ![a, b, c]| = |op t 0 k_1 (pot f) ![↑a_1, -↑b_1, ↑c_1]|
  obtain ⟨rfl, h⟩ | rfl := hk
  --> h : t ≠ 1
  --> ⊢ ∃ a_1 b_1 c_1 k, ↑k < 2 ∧ len ![a, b, c] ≤ lLen a_1 b_1 c_1 ∧ … ∧ |op t 0 0 (pot f) ![a, b, c]| = |op t 0 k (pot f) ![↑a_1, -↑b_1, ↑c_1]|
  · refine ⟨_, _, _, 0, two_pos, le_rfl, Nat.le_succ _, ?_⟩
    --> ⊢ |op t 0 0 (pot f) ![a, b, c]| = |op t 0 0 (pot f) ![↑(![a, b, c] 0).natAbs, -↑(![a, b, c] 1).natAbs, ↑(![a, b, c] 2).natAbs]|
    simp [op, h, hess, dif, pot, unit_vec, Int.natAbs_abs]; obtain e | e := abs_choice a <;> rw [e]
    --> e : |a| = -a  ⊢ (long)
    rw [← Int.natAbs_neg (-a - 1), ← Int.natAbs_neg (-a + 1)]; ring_nf
  --> ⊢ ∃ a_1 b_1 c_1 k, ↑k < 2 ∧ len ![a, b, c] ≤ lLen a_1 b_1 c_1 ∧ … ∧ |op t 0 1 (pot f) ![a, b, c]| = |op t 0 k (pot f) ![↑a_1, -↑b_1, ↑c_1]|
  have ⟨p, hp⟩ : ∃ p : ℕ, a = p ∨ (t = 1 ∧ a = -p ∨ t ≠ 1 ∧ a = 1 - p) ∧ 0 < p := by
    by_cases t = 1; /-> h✝ : t = 1 -/ exacts [⟨a.natAbs, by omega⟩, ⟨(max a (1 - a)).toNat, by omega⟩]
  have ⟨q, hq⟩ : ∃ q : ℕ, b = -q ∨ b = q - 1 ∧ 0 < q := ⟨(max (-b) (b + 1)).toNat, by omega⟩
  have : a.natAbs ≤ p ∧ b.natAbs ≤ q ∧ p ≤ a.natAbs + 1 ∧ q ≤ b.natAbs + 1 := by omega
  refine ⟨p, q, c.natAbs, 1, one_lt_two, ?_, ?_, ?_⟩
  --> ⊢ len ![a, b, c] ≤ lLen p q c.natAbs
  iterate 2 simp only [len, lLen, Matrix.cons_val, max_add]; clear hp hq; gcongr ?_ ⊔ (?_ ⊔ ?_) <;> omega
  --> ⊢ |op t 0 1 (pot f) ![a, b, c]| = |op t 0 1 (pot f) ![↑p, -↑q, ↑c.natAbs]|
  have e (n : ℤ) : (1 - n).natAbs = (n - 1).natAbs := by omega
  rcases hp with h | ⟨h | h, -⟩ <;> rcases hq with rfl | ⟨rfl, -⟩ <;> simp [op, hess, dif, pot, unit_vec, Int.natAbs_abs, h, neg_add_eq_sub, e, abs_eq_abs, -abs_mul] <;>
    clear * - <;> grind only

theorem pot_far (hf : f < 2) (h : lNear ≤ len x) (s : Site) (n : ∀ i, (x i).natAbs ≤ (s i).natAbs + 1) : pot f s = far f (s 0) (s 1) (s 2) := by
  have : len x ≤ len s + 1 := len_le.2 fun i => by grw [n, le_len]
  rw [pot, lAny, if_pos hf, lPot, ← len, if_neg (by omega)]; /-> ⊢ lFar f (↑(s 0).natAbs ^ 2) (↑(s 1).natAbs ^ 2) (↑(s 2).natAbs ^ 2) = far f ↑(s 0) ↑(s 1) ↑(s 2) -/ simp [far]
theorem far_of_len (h : lNear ≤ len x) : Far (len x) (x 0) (x 1) (x 2) := ⟨h, by norm_cast; simp only [← Int.natCast_natAbs, len, lLen]; norm_cast; /-> ⊢ max (x 0).natAbs (max (x 1).natAbs (x 2).natAbs) ≤ (x 0).natAbs ∨ max (x 0).natAbs (max (x 1).natAbs (x 2).natAbs) ≤ (x 1).natAbs ∨ max (x 0).natAbs (max (x 1).natAbs (x 2).natAbs) ≤ (x 2).natAbs -/ omega⟩
theorem null_of_le {R C} (h : ∀ x, |T x| ≤ C * lFall R (len x) ^ d) (hd : 0 < d) (hR : 0 < R) : Null T := by
  have : Tendsto len cofinite atTop := tendsto_atTop.2 fun n => (Problem.box n).eventually_cofinite_notMem.mono fun _ => by rw [mem_box]; /-> n : ℕ;  x✝ : Site  ⊢ ¬len x✝ ≤ n → n ≤ len x✝ -/ omega
  refine squeeze_zero_norm h ?_
  --> ⊢ Tendsto (fun n => C * lFall R (len n) ^ d) cofinite (𝓝 0)
  simpa [fall_eq hR, hd.ne'] using (((tendsto_atTop_mono (fun _ => le_max_left _ (R : ℝ)) (tendsto_natCast_atTop_iff.2 this)).const_div_atTop R).pow d).const_mul C

theorem fall_mul {R a b c} (hR : 0 < R) (hd : d ≤ 3) (h : c ≤ a + b) :
    lFall R a ^ 7 * lFall 1 b ^ d ≤ (lFall R a ^ 4 * lFall 1 a ^ d + lFall R b ^ 4 * lFall 1 b ^ d) * lFall (2 * R) c ^ d := by
  have k n (h : c ≤ 2 * n) : lFall R n ≤ lFall (2 * R) c := le_of_eq_of_le (by simp [lFall, mul_div_mul_left]) (fall_anti (by omega) h)
  have p := fall_nonneg; have := p R a; have := p R b; have := p 1 a; have := p 1 b; have := p (2 * R) c
  --> p : ∀ (r n : ℕ), 0 ≤ lFall r n;  this✝³ : 0 ≤ lFall R a;  this✝² : 0 ≤ lFall R b
  --> this✝¹ : 0 ≤ lFall 1 a;  this✝ : 0 ≤ lFall 1 b;  this : 0 ≤ lFall (2 * R) c
  grw [pow_le_pow_of_le_one (p ..) (fall_le_one hR a) (show 4 + d ≤ 7 by omega), pow_add, add_mul]
  --> ⊢ lFall R a ^ 4 * lFall R a ^ d * lFall 1 b ^ d ≤ lFall R a ^ 4 * lFall 1 a ^ d * lFall (2 * R) c ^ d + lFall R b ^ 4 * lFall 1 b ^ d * lFall (2 * R) c ^ d
  obtain l | l := le_total a b
  --> l : a ≤ b
  · refine le_add_of_le_of_nonneg ?_ (by positivity)
    --> ⊢ lFall R a ^ 4 * lFall R a ^ d * lFall 1 b ^ d ≤ lFall R a ^ 4 * lFall 1 a ^ d * lFall (2 * R) c ^ d
    grw [← k b (by omega), mul_assoc, mul_assoc, ← mul_pow, ← mul_pow]; gcongr _ * ?_ ^ d
    --> ⊢ lFall R a * lFall 1 b ≤ lFall 1 a * lFall R b
    simp only [fall_eq hR, fall_eq one_pos]; field_simp; norm_cast; clear * - l hR; simp only [max_def]; /-> ⊢ ((if a ≤ 1 then 1 else a) * if b ≤ R then R else b) ≤ (if a ≤ R then R else a) * if b ≤ 1 then 1 else b -/ split_ifs <;> nlinarith
  --> l : b ≤ a
  · refine le_add_of_nonneg_of_le (by positivity) ?_
    --> ⊢ lFall R a ^ 4 * lFall R a ^ d * lFall 1 b ^ d ≤ lFall R b ^ 4 * lFall 1 b ^ d * lFall (2 * R) c ^ d
    grw [← k a (by omega), ← fall_anti hR l, mul_right_comm]

variable [F : Fact Lat.Num.Facts]
theorem sum_fall (d) (S : Finset Site) : ∑ x ∈ S, lFall lNear (len x) ^ 4 * lFall 1 (len x) ^ d ≤ lVol d := by
  have R := near_pos; have p := fall_nonneg; have := p 1 lNear
  --> R : 0 < lNear;  p : ∀ (r n : ℕ), 0 ≤ lFall r n;  this : 0 ≤ lFall 1 lNear
  refine sum_len (m := lNear) (φ := fun n => lFall lNear n ^ 4 * lFall 1 n ^ d) (fun n => by positivity [p 1 n]) (fun N h => ?_) S
  --> N : ℕ;  h : N ≥ lNear
  --> ⊢ ∑ n ∈ range (N + 1), ↑(24 * n * n + 2) * (lFall lNear n ^ 4 * lFall 1 n ^ d) ≤ lVol d
  refine le_trans ?_ (sub_le_self _ (show 0 ≤ 26 * lNear ^ 4 / N * lFall 1 lNear ^ d by positivity))
  --> ⊢ … ≤ lVol d - 26 * ↑lNear ^ 4 / ↑N * lFall 1 lNear ^ d
  induction N, h using Nat.le_induction with
  --> ⊢ ∑ n ∈ range (lNear + 1), … ≤ lVol d - 26 * ↑lNear ^ 4 / ↑lNear * lFall 1 lNear ^ d
  | base => rw [lVol, sum_congr rfl fun n m => by rw [lFall, if_pos (mem_range_succ_iff.1 m), one_pow, one_mul]]; /-> ⊢ ∑ n ∈ range (lNear + 1), ↑(24 * n * n + 2) * lFall 1 n ^ d ≤ ∑ n ∈ range (lNear + 1), ↑(24 * n * n + 2) * lFall 1 n ^ d + ↑(26 * lNear ^ 3) * lFall 1 lNear ^ d - … -/ exact le_of_eq (by push_cast; /-> ⊢ ∑ x ∈ range (lNear + 1), (24 * ↑x * ↑x + 2) * lFall 1 x ^ d = ∑ x ∈ range (lNear + 1), (24 * ↑x * ↑x + 2) * lFall 1 x ^ d + 26 * ↑lNear ^ 3 * lFall 1 lNear ^ d - … -/ field)
  | succ N h ih =>
    --> h : lNear ≤ N
    --> ih : ∑ n ∈ range (N + 1), ↑(24 * n * n + 2) * (lFall lNear n ^ 4 * lFall 1 n ^ d) ≤ lVol d - 26 * ↑lNear ^ 4 / ↑N * lFall 1 lNear ^ d
    --> ⊢ ∑ n ∈ range (N + 1 + 1), … ≤ lVol d - 26 * ↑lNear ^ 4 / ↑(N + 1) * lFall 1 lNear ^ d
    have := R.trans_le h; have := p 1 (N + 1)
    --> this✝ : 0 < N;  this : 0 ≤ lFall 1 (N + 1)
    grw [sum_range_succ, ih, fall_anti one_pos (h.trans N.le_succ), lFall.eq_1 lNear, if_neg (by omega), sub_add, ← mul_assoc, ← sub_mul]
    --> ⊢ lVol d - (26 * ↑lNear ^ 4 / ↑N - ↑(24 * (N + 1) * (N + 1) + 2) * (↑lNear / ↑(N + 1)) ^ 4) * lFall 1 lNear ^ d ≤ …
    gcongr _ - ?_ * _; push_cast; field_simp; /-> ⊢ 26 * ↑N * (↑N + 1) ^ 3 ≤ 26 * (↑N + 1) ^ 4 - ↑N * ((↑N + 1) ^ 2 * 24 + 2) -/ nlinarith only [N.cast_nonneg (α := ℝ)]

theorem res_nonneg (hf : f < 2) : 0 ≤ lRes f := (abs_nonneg _).trans (F.1.2.1 f hf 0 near_pos 0 one_pos 0 one_pos)
theorem res_le (hf : f < 2) (x) : |res f x| ≤ lRes f * lFall lNear (len x) ^ 7 := by
  obtain l | l := lt_or_ge (len x) lNear
  --> l : len x < lNear
  · rw [lFall, if_pos l.le, one_pow, mul_one, res_eq]
    --> ⊢ |lResid f (x 0).natAbs (x 1).natAbs (x 2).natAbs| ≤ lRes f
    obtain ⟨P, e⟩ : ∃ P : ℕ → ℕ → ℕ → Prop, ∀ x y z, P x y z ↔ |lResid f x y z| ≤ lRes f := ⟨_, fun _ _ _ => .rfl⟩
    have s x y z : P x y z = P y x z := by simp only [e, lResid, lAny_swap x, lAny_swap (x + 1), lAny_swap (lDist x 1)]; ring_nf
    have s' x y z : P x y z = P x z y := by simp only [e, lResid, lAny_swap' _ y, lAny_swap' _ (y + 1), lAny_swap' _ (lDist y 1)]; ring_nf
    have o x y z (a : x ≤ y) (b : y ≤ z) h : P x y z := (e ..).2 (F.1.2.1 f hf z h y (by omega) x (by omega))
    simp only [len, lLen, max_lt_iff] at l; rw [← e]; generalize (x 0).natAbs = a, (x 1).natAbs = b, (x 2).natAbs = d at l ⊢
    --> a b d : ℕ;  l : a < lNear ∧ b < lNear ∧ d < lNear  ⊢ P a b d
    clear * - s s' o l; grind
  --> l : lNear ≤ len x
  · have n : x ≠ 0 := len_eq_zero.not.1 (near_pos.trans_le l).ne'
    refine le_of_eq_of_le (congrArg _ ?_) ((far_of_len l).res hf)
    --> ⊢ res f x = 6 * far f ↑(x 0) ↑(x 1) ↑(x 2) - far f (↑(x 0) + 1) ↑(x 1) ↑(x 2) - far f (↑(x 0) - 1) ↑(x 1) ↑(x 2) - far f (↑(x 0)) (↑(x 1) + 1) ↑(x 2) - far f (↑(x 0)) (↑(x 1) - 1) ↑(x 2) - far f (↑(x 0)) (↑(x 1)) (↑(x 2) + 1) - far f (↑(x 0)) (↑(x 1)) (↑(x 2) - 1) - ↑f * far 0 ↑(x 0) ↑(x 1) ↑(x 2)
    simp (disch := intro; (try simp only [unit, Pi.add_apply, Pi.sub_apply, Pi.single_apply]); omega) only [res, lap_apply, pot_far hf l, pot_far two_pos l]
    --> ⊢ (∑ x_1, (2 * far f ↑(x 0) ↑(x 1) ↑(x 2) - far f ↑((x + unit x_1) 0) ↑((x + unit x_1) 1) ↑((x + unit x_1) 2) - far f ↑((x - unit x_1) 0) ↑((x - unit x_1) 1) ↑((x - unit x_1) 2)) - if f = 0 then dirac x else far 0 ↑(x 0) ↑(x 1) ↑(x 2)) = …
    interval_cases f <;> simp [Fin.sum_univ_three, unit, dirac, n] <;> ring

theorem op_far (ht : t < 4) (hj : j.1 < 2) (l : lNear ≤ len x) : |op t 0 j (pot (t - 1)) x| ≤ lRim t * lFall lNear (len x) ^ lDec t := by
  have h := far_of_len l
  --> h : Far (len x) ↑(x 0) ↑(x 1) ↑(x 2)
  have w s (n : ∀ i, (x i).natAbs ≤ (s i).natAbs + 1) : pot 2 s = 0 := by
    have ⟨i, k⟩ := not_forall.1 (len_lt.not.1 l.not_gt); /-> i : Fin 3;  k : ¬(x i).natAbs < lNear -/ exact RP.w_eq_zero i (by have := n i; have := F.1.1.2.1; /-> this✝ : (x i).natAbs ≤ (s i).natAbs + 1;  this : rSize < lNear  ⊢ rSize ≤ (s i).natAbs -/ omega)
  have e : j = 0 ∨ j = 1 := by omega
  have k f hf := h.hess (f := f) (δ := unit j 0) (ε := unit j 1) hf (e.imp (by simp +contextual [unit]) (by simp +contextual [unit]))
  --> k : ∀ f < 2, |far f (↑(x 0) - 1 + ↑(unit j 0)) (↑(x 1) + ↑(unit j 1)) ↑(x 2) - far f (↑(x 0) - 1) ↑(x 1) ↑(x 2) - (far f (↑(x 0) + ↑(unit j 0)) (↑(x 1) + ↑(unit j 1)) ↑(x 2) - far f ↑(x 0) ↑(x 1) ↑(x 2))| ≤ lHess f * lFall lNear (len x) ^ (3 - 2 * f)
  have a := h.grad; have b := h.swap.grad; rw [far, far, lFar_swap, lFar_swap _ (x 1 ^ 2)] at b
  --> a : |far 0 (↑(x 0) + 1) ↑(x 1) ↑(x 2) - far 0 ↑(x 0) ↑(x 1) ↑(x 2)| ≤ lRim 1 * lFall lNear (len x) ^ 2
  --> b : |lFar 0 (↑(x 0) ^ 2) ((↑(x 1) + 1) ^ 2) (↑(x 2) ^ 2) - lFar 0 (↑(x 0) ^ 2) (↑(x 1) ^ 2) (↑(x 2) ^ 2)| ≤ lRim 1 * lFall lNear (len x) ^ 2
  interval_cases t <;>
    simp (disch := intro; (try simp only [unit, Pi.add_apply, Pi.sub_apply, Pi.single_apply]); clear * -; omega) only
      [op, hess, dif, pot_far one_lt_two l, pot_far two_pos l, w, Nat.reduceSub, Nat.reduceEqDiff, ↓reduceIte]
  --> ht : 0 < 4
  --> ⊢ |3 * (far 0 ↑((x - unit 0 + unit j) 0) ↑((x - unit 0 + unit j) 1) ↑((x - unit 0 + unit j) 2) - far 0 ↑((x - unit 0) 0) ↑((x - unit 0) 1) ↑((x - unit 0) 2) - (far 0 ↑((x + unit j) 0) ↑((x + unit j) 1) ↑((x + unit j) 2) - far 0 ↑(x 0) ↑(x 1) ↑(x 2)))| ≤ lRim 0 * lFall lNear (len x) ^ lDec 0
  · rcases e with rfl | rfl <;> simpa [unit, lRim, lDec, mul_assoc] using k 0
  --> ht : 1 < 4
  --> ⊢ |far 0 ↑((x + unit j) 0) ↑((x + unit j) 1) ↑((x + unit j) 2) - far 0 ↑(x 0) ↑(x 1) ↑(x 2)| ≤ lRim 1 * lFall lNear (len x) ^ lDec 1
  · rcases e with rfl | rfl <;> simpa [unit]
  --> ht : 2 < 4
  --> ⊢ |1 * (far 1 ↑((x - unit 0 + unit j) 0) ↑((x - unit 0 + unit j) 1) ↑((x - unit 0 + unit j) 2) - far 1 ↑((x - unit 0) 0) ↑((x - unit 0) 1) ↑((x - unit 0) 2) - (far 1 ↑((x + unit j) 0) ↑((x + unit j) 1) ↑((x + unit j) 2) - far 1 ↑(x 0) ↑(x 1) ↑(x 2)))| ≤ lRim 2 * lFall lNear (len x) ^ lDec 2
  · rcases e with rfl | rfl <;> simpa [unit, lRim, lDec] using k 1
  --> ht : 3 < 4  ⊢ |1 * (0 - 0 - (0 - 0))| ≤ lRim 3 * lFall lNear (len x) ^ lDec 3
  · simp [lRim]

theorem amp_anti (ht : t < 4) : Antitone (lAmp t) := antitone_nat_of_succ_le fun n =>
  (lt_or_ge n lNear).elim ((F.1.2.2.2.1 t ht).2.2.2.2 n) fun h => by simp [lAmp, h, h.trans n.le_succ]
theorem amp_last (ht : t < 4) (n) : lAmp t lNear ≤ lAmp t n := by simpa [lAmp] using amp_anti ht (min_le_right n lNear)
theorem amp_nonneg (ht : t < 4) (n) : 0 ≤ lAmp t n := (F.1.2.2.2.1 t ht).2.1.trans (amp_last ht n)
theorem env_le (ht : t < 4) (n) : lEnv t n ≤ lAmp t 0 * lFall 1 n ^ lDec t := by have := fall_nonneg 1 n; /-> this : 0 ≤ lFall 1 n -/ grw [lEnv, amp_anti ht n.zero_le]

theorem op_le (ht : t < 4) (i j x) : |op t i j (pot (t - 1)) x| + lKerErr t (len x) ≤ lEnv t (len x) := by
  have ⟨d0, _, _, h, _⟩ := F.1.2.2.2.1 t ht; have R := near_pos; have := fall_nonneg 1 (len x)
  --> d0 : 0 ≤ lDif t;  left✝¹ : 0 ≤ lAmp t lNear;  left✝ : lNeed t ≤ lDif t;  h : lLast t ≤ lAmp t lNear
  --> right✝ : ∀ n < lNear, lAmp t (n + 1) ≤ lAmp t n;  R : 0 < lNear;  this : 0 ≤ lFall 1 (len x)
  obtain l | l := lt_or_ge (len x) lNear
  --> l : len x < lNear
  · obtain ⟨a, b, c, k, hk, h1, h2, e⟩ := exists_rep (f := t - 1) t i j x
    --> a b c : ℕ;  k : Fin 3;  hk : ↑k < 2;  h1 : len x ≤ lLen a b c;  h2 : lLen a b c ≤ len x + 1
    --> e : |op t i j (pot (t - 1)) x| = |op t 0 k (pot (t - 1)) ![↑a, -↑b, ↑c]|
    have := lLen.eq_1 a b c; have := F.1.2.2.1 t ht k hk a (by omega) b (by omega) c (by omega)
    --> this✝ : lLen a b c = max a (max b c);  this : |lApp t 0 b 0 0 a 0 c ↑k| ≤ lRoom t (lLen a b c)
    erw [lApp_eq 0] at this; simp only [Nat.cast_zero, sub_zero, zero_sub] at this
    --> this : |op t 0 k (pot (t - 1)) ![↑a, -↑b, ↑c]| ≤ lRoom t (lLen a b c)
    have p := amp_nonneg ht (len x); have q := fall_nonneg 1 (lLen a b c)
    --> p : 0 ≤ lAmp t (len x);  q : 0 ≤ lFall 1 (lLen a b c)
    grw [e, this, lRoom, lKerErr, lKerErr, lFall, lFall, if_pos (by omega), if_pos (by omega), sub_add_cancel, lEnv, lEnv, amp_anti ht h1, fall_anti one_pos h1]
  --> l : lNear ≤ len x
  obtain ⟨σ, k, m, rfl, rfl⟩ : ∃ (σ : Equiv.Perm (Fin 3)) (k : Fin 3), k.1 < 2 ∧ σ 0 = i ∧ σ k = j := by revert i j; /-> ⊢ ∀ (i j : Fin 3), ∃ σ k, ↑k < 2 ∧ σ 0 = i ∧ σ k = j -/ decide
  --> ⊢ |op t (σ 0) (σ k) (pot (t - 1)) x| + lKerErr t (len x) ≤ lEnv t (len x)
  have := R.trans_le l; have := fall_nonneg (2 * lNear) (len x)
  --> this✝ : 0 < len x;  this : 0 ≤ lFall (2 * lNear) (len x)
  grw [← op_perm, op_far ht m (by rwa [len_perm]), len_perm, lEnv, ← amp_last ht, ← h, lLast, lKerErr, Nat.cast_pow, Nat.cast_pow, mul_assoc, ← mul_pow, add_mul, mul_assoc, ← mul_pow]
  --> ⊢ lRim t * lFall lNear (len x) ^ lDec t + lDif t * lFall (2 * lNear) (len x) ^ lDec t ≤ lRim t * (↑lNear * lFall 1 (len x)) ^ lDec t + lDif t * (↑2 * (↑lNear * lFall 1 (len x))) ^ lDec t
  simp only [fall_eq, R, one_pos, mul_pos two_pos R, ← Nat.cast_max, max_eq_left l, max_eq_left (Nat.one_le_of_lt ‹0 < len x›), Nat.cast_one, mul_one_div]
  --> ⊢ lRim t * (↑lNear / ↑(len x)) ^ lDec t + lDif t * (↑(2 * lNear) / ↑(max (len x) (2 * lNear))) ^ lDec t ≤ lRim t * (↑lNear / max (↑(len x)) 1) ^ lDec t + lDif t * (↑2 * (↑lNear / max (↑(len x)) 1)) ^ lDec t
  grw [← le_max_left]; /-> ⊢ … + lDif t * (↑(2 * lNear) / ↑(len x)) ^ lDec t ≤ … -/ simp [mul_div, Nat.one_le_of_lt ‹0 < len x›]

theorem conv_le {c} (hf : f < 2) (ht : t < 4) (hc : 0 ≤ c) (hT : ∀ x, |T x| ≤ lEnv t (len x) + c) (h : IsConv (res f) T U) (x) :
    |U x| ≤ lConv f t * lFall (2 * lNear) (len x) ^ lDec t + lRes f * lVol 0 * c := by
  have p := fall_nonneg; have a := res_nonneg hf; have b := amp_nonneg ht 0; have q := p (2 * lNear) (len x)
  --> p : ∀ (r n : ℕ), 0 ≤ lFall r n;  a : 0 ≤ lRes f;  b : 0 ≤ lAmp t 0;  q : 0 ≤ lFall (2 * lNear) (len x)
  have s d : LqLe (fun x => lFall lNear (len x) ^ 4 * lFall 1 (len x) ^ d) 1 (lVol d) := LqLe.of_sum_abs (by simp [abs_of_nonneg, p, sum_fall])
  refine ((((((s (lDec t)).add ((s (lDec t)).comp_inj (sub_right_injective (b := x))) le_rfl).const_mul' (mul_nonneg (mul_nonneg a b) (pow_nonneg q (lDec t)))).add
    ((s 0).const_mul' (mul_nonneg a hc)) le_rfl).mono' fun y => ?_).abs_tsum_le le_rfl).trans_eq' (congrArg _ (h x).tsum_eq) |>.trans (by unfold lConv; /-> ⊢ lRes f * lAmp t 0 * lFall (2 * lNear) (len x) ^ lDec t * (lVol (lDec t) + lVol (lDec t)) + lRes f * c * lVol 0 ≤ lRes f * lAmp t 0 * (2 * lVol (lDec t)) * lFall (2 * lNear) (len x) ^ lDec t + lRes f * lVol 0 * c -/ linarith)
  --> y : Site
  --> ⊢ |res f y * T (x - y)| ≤ lRes f * lAmp t 0 * lFall (2 * lNear) (len x) ^ lDec t * (lFall lNear (len y) ^ 4 * lFall 1 (len y) ^ lDec t + lFall lNear (len (x - y)) ^ 4 * lFall 1 (len (x - y)) ^ lDec t) + lRes f * c * (lFall lNear (len y) ^ 4 * lFall 1 (len y) ^ 0)
  have := p lNear (len y)
  --> this : 0 ≤ lFall lNear (len y)
  grw [abs_mul, res_le hf, hT, env_le ht]
  --> ⊢ lRes f * lFall lNear (len y) ^ 7 * (lAmp t 0 * lFall 1 (len (x - y)) ^ lDec t + c) ≤ …
  linear_combination lRes f * lAmp t 0 * fall_mul (d := lDec t) near_pos (by unfold lDec; omega) (show len x ≤ len y + len (x - y) by simpa using len_add y (x - y)) +
    lRes f * c * pow_le_pow_of_le_one this (fall_le_one near_pos _) (show 4 ≤ 7 by simp)

theorem bootstrap (ht : t < 4) (n : Null T) (h : IsConv (res 0) T U)
    (k : ∀ x, |op t i j (pot (t - 1)) x - T x - U x| ≤ (lNeed t - lConv 0 t) * lFall (2 * lNear) (len x) ^ lDec t) (x) :
    |T x - op t i j (pot (t - 1)) x| ≤ lKerErr t (len x) := by
  have s c (hc : 0 ≤ c) (hT : ∀ x, |T x| ≤ lEnv t (len x) + c) x : |T x - op t i j (pot (t - 1)) x| ≤ lKerErr t (len x) + 1 / 2 * c := by
    have := fall_nonneg (2 * lNear) (len x)
    --> this : 0 ≤ lFall (2 * lNear) (len x)
    grw [abs_sub_comm, ← sub_add_cancel (_ - _) (U x), abs_add_le, k, conv_le (c := c) two_pos ht hc hT h, F.1.1.2.2, (F.1.2.2.2.1 t ht).2.2.1, lKerErr]; /-> ⊢ (lDif t - lConv 0 t) * lFall (2 * lNear) (len x) ^ lDec t + (lConv 0 t * lFall (2 * lNear) (len x) ^ lDec t + 1 / 2 * c) ≤ lDif t * lFall (2 * lNear) (len x) ^ lDec t + 1 / 2 * c -/ linarith
  have ⟨C, b⟩ := n.bdd; have := (abs_nonneg _).trans (b 0)
  --> C : ℝ;  b : ∀ (x : Site), |T x| ≤ C;  this : 0 ≤ C
  have m (n : ℕ) x : |T x| ≤ lEnv t (len x) + (1 / 2) ^ n * C := by
    induction n generalizing x with
    --> n : Null T  ⊢ |T x| ≤ lEnv t (len x) + (1 / 2) ^ 0 * C
    | zero => grw [b]; simp [lEnv]; /-> ⊢ 0 ≤ lAmp t (len x) * lFall 1 (len x) ^ lDec t -/ positivity [amp_nonneg ht (len x), fall_nonneg 1 (len x)]
    --> ih : ∀ (x : Site), |T x| ≤ lEnv t (len x) + (1 / 2) ^ n * C
    --> ⊢ |T x| ≤ lEnv t (len x) + (1 / 2) ^ (n + 1) * C
    | succ n ih => linear_combination s _ (by positivity) ih x + op_le ht i j x + abs_sub_abs_le_abs_sub (T x) (op t i j (pot (t - 1)) x)
  simpa using ge_of_tendsto' ((((tendsto_pow_atTop_nhds_zero_of_lt_one one_half_pos.le one_half_lt_one).mul_const C).const_mul _).const_add _) fun n => s _ (by positivity) (m n) x

theorem conv_res (hf : f < 2) (h : Null T) : ∃ U, IsConv (res f) T U ∧ Null U := h.conv <|
  ((summable_of_sum_le (fun _ => by dsimp; positivity) (sum_fall 0)).mul_left (lRes f)).of_norm_bounded fun x => (res_le hf x).trans <| by
    --> ⊢ lRes f * lFall lNear (len x) ^ 7 ≤ lRes f * (lFall lNear (len x) ^ 4 * lFall 1 (len x) ^ 0)
    have := res_nonneg hf; grw [pow_le_pow_of_le_one (fall_nonneg ..) (fall_le_one near_pos _) (show 4 ≤ 7 by simp)]; /-> this : 0 ≤ lRes f  ⊢ lRes f * lFall lNear (len x) ^ 4 ≤ lRes f * (lFall lNear (len x) ^ 4 * lFall 1 (len x) ^ 0) -/ simp
theorem null_op (ht : t < 4) (i j) : Null (op t i j (pot (t - 1))) := null_of_le (fun x => le_of_add_le_of_nonneg_left ((op_le ht i j x).trans (env_le ht _))
  (mul_nonneg (F.1.2.2.2.1 t ht).1 (pow_nonneg (fall_nonneg ..) _))) (Nat.succ_pos _) one_pos
theorem conv_dif (j) : IsConv (res 0) (dif j green) fun x => dif j (pot 0) x - dif j green x := fun x => by
  --> ⊢ HasSum (fun y => res 0 y * dif j green (x - y)) ((fun x => dif j (pot 0) x - dif j green x) x)
  have g := Null.dif tendsto_green j; have ⟨U, h, n⟩ := conv_res two_pos g
  --> g : Null (dif j green);  U : Site → ℝ;  h : IsConv (res 0) (dif j green) U;  n : Null U
  beta_reduce; rw [← eq_sub_of_add_eq' ((g.plus n).ext (H := dif j (pot 0)) (null_op (t := 1) (by simp) 0 j) (fun x => ?_) x) ]; /-> ⊢ HasSum (fun y => res 0 y * dif j green (x - y)) (U x) -/ exact h x
  --> ⊢ lap (fun x => dif j green x + U x) x = lap (dif j (pot 0)) x
  simp only [lap_plus, ← (h.lap x).tsum_eq, lap_dif, lap_green', ((conv_dirac _).dif j x).tsum_eq]; simp [dif, res]; /-> ⊢ dirac (x + unit j) - dirac x + (lap (pot 0) (x + unit j) - dirac (x + unit j) - (lap (pot 0) x - dirac x)) = lap (pot 0) (x + unit j) - lap (pot 0) x -/ ring
theorem conv_hess (i j) : IsConv (res 0) (hess i j green) fun x => hess i j (pot 0) x - hess i j green x := fun x => by
  --> ⊢ HasSum (fun y => res 0 y * hess i j green (x - y)) ((fun x => hess i j (pot 0) x - hess i j green x) x)
  convert! (conv_dif j (x - unit i)).sub (conv_dif j x) using 1 <;> simp only [hess, sub_right_comm x (unit i), mul_sub] <;> ring_nf

theorem rho_err (i j) : ∀ x, |3 * hess i j green x - op 0 i j (pot 0) x| ≤ lKerErr 0 (len x) :=
  bootstrap (by simp) (.times (.hess tendsto_green ..) 3) (fun x => ((conv_hess i j x).mul_left 3).congr_fun fun _ => by ring) (by simp [lNeed, lIs, op, mul_sub])
theorem le_env (ht : t < 4) {v} (h : |v - op t i j (pot (t - 1)) x| ≤ lKerErr t (len x)) : |v| ≤ lEnv t (len x) := by
  grw [← op_le ht i j, ← h, ← abs_add_le, add_sub_cancel]
theorem kerK_err (i j) : ∀ x, |kerK (0, i) (x, j) - op 2 i j (pot 1) x| ≤ lKerErr 2 (len x) := by
  have g := null_kerK i j; have ⟨U, h, n⟩ := conv_res two_pos g; have ⟨V, k, m⟩ := conv_res one_lt_two (.hess tendsto_green i j)
  --> g : Null fun x => kerK (0, i) (x, j);  U : Site → ℝ
  --> h : IsConv (res 0) (fun x => kerK (0, i) (x, j)) U;  n : Null U;  V : Site → ℝ
  --> k : IsConv (res 1) (hess i j green) V;  m : Null V
  have e : op 2 i j (pot 1) = hess i j (pot 1) := funext fun _ => one_mul _
  refine bootstrap (by simp) g h fun x => ?_
  --> x : Site
  --> ⊢ |op 2 i j (pot (2 - 1)) x - kerK (0, i) (x, j) - U x| ≤ (lNeed 2 - lConv 0 2) * lFall (2 * lNear) (len x) ^ lDec 2
  rw [← ((g.plus n).plus m).ext (null_op (by simp) ..) fun x => ?_]
  --> ⊢ |kerK (0, i) (x, j) + U x + V x - kerK (0, i) (x, j) - U x| ≤ …
  · have := conv_le one_lt_two four_pos le_rfl (fun x => (le_env four_pos (rho_err i j x)).trans (by simp)) (fun x => ((k x).mul_left 3).congr_fun fun _ => by ring) x
    --> this : |3 * V x| ≤ lConv 1 0 * lFall (2 * lNear) (len x) ^ lDec 0 + lRes 1 * lVol 0 * 0
    have : 0 ≤ lConv 1 0 := by have : 0 ≤ lVol (lDec 0) := sum_fall _ ∅; unfold lConv; /-> ⊢ 0 ≤ lRes 1 * lAmp 0 0 * (2 * lVol (lDec 0)) -/ positivity [res_nonneg one_lt_two, amp_nonneg four_pos 0]
    have := mul_le_mul_of_nonneg_left (pow_le_pow_of_le_one (fall_nonneg (2 * lNear) (len x)) (fall_le_one (by simp [near_pos]) _) (show lDec 2 ≤ lDec 0 by decide)) this
    --> this : lConv 1 0 * lFall (2 * lNear) (len x) ^ lDec 0 ≤ lConv 1 0 * lFall (2 * lNear) (len x) ^ lDec 2
    simp only [abs_mul, Nat.abs_ofNat] at *; simp [lNeed, lIs, sub_sub]; /-> this : 3 * |V x| ≤ lConv 1 0 * lFall (2 * lNear) (len x) ^ lDec 0 + lRes 1 * lVol 0 * 0  ⊢ |V x| ≤ 3⁻¹ * lConv 1 0 * lFall (2 * lNear) (len x) ^ lDec 2 -/ linarith
  --> ⊢ lap (fun x => kerK (0, i) (x, j) + U x + V x) x = lap (op 2 i j (pot (2 - 1))) x
  simp only [lap_plus, ← (h.lap x).tsum_eq, ← (k.lap x).tsum_eq, lap_kerK, Nat.reduceSub, e, lap_hess, lap_green', ((conv_dirac _).hess i j x).tsum_eq, (conv_hess i j x).tsum_eq]
  --> ⊢ hess i j green x + (hess i j (pot 0) x - hess i j green x) + hess i j (res 1) x = hess i j (lap (pot 1)) x
  simp [hess, dif, res]; /-> ⊢ pot 0 (x - unit i + unit j) - pot 0 (x - unit i) - (pot 0 (x + unit j) - pot 0 x) + (lap (pot 1) (x - unit i + unit j) - pot 0 (x - unit i + unit j) - (lap (pot 1) (x - unit i) - pot 0 (x - unit i)) - (lap (pot 1) (x + unit j) - pot 0 (x + unit j) - (lap (pot 1) x - pot 0 x))) = lap (pot 1) (x - unit i + unit j) - lap (pot 1) (x - unit i) - (lap (pot 1) (x + unit j) - lap (pot 1) x) -/ ring

theorem ker_err (ht : t < 4) (a b : Bond) : |ker t a b + (if t = 0 ∧ b = a then 1 else 0) - op t a.2 b.2 (pot (t - 1)) (b.1 - a.1)| ≤ lKerErr t (len (b.1 - a.1)) := by
  interval_cases t <;> simp only [ker]
  --> ht : 0 < 4
  --> ⊢ |((rho a).fn b + if True ∧ b = a then 1 else 0) - op 0 a.2 b.2 (pot (0 - 1)) (b.1 - a.1)| ≤ lKerErr 0 (len (b.1 - a.1))
  · rw [← rho_aut (shift (-a.1))]; /-> ⊢ |((rho ((shift (-a.1)).bond a)).fn ((shift (-a.1)).bond b) + if True ∧ b = a then 1 else 0) - …| ≤ lKerErr 0 (len (b.1 - a.1)) -/ simpa [rho_apply, proj_row, ← sub_eq_add_neg, sub_eq_zero, Prod.ext_iff] using rho_err a.2 b.2 (b.1 - a.1)
  --> ht : 1 < 4
  --> ⊢ |((flow a.1).fn b + if 1 = 0 ∧ b = a then 1 else 0) - op 1 a.2 b.2 (pot (1 - 1)) (b.1 - a.1)| ≤ lKerErr 1 (len (b.1 - a.1))
  · simpa [flow_eq_zero a.1, flow_row] using bootstrap (i := a.2) (j := b.2) ht (.dif tendsto_green _) (conv_dif b.2) (by simp [lNeed, lIs, op]) (b.1 - a.1)
  --> ht : 2 < 4
  --> ⊢ |(kerK a b + if 2 = 0 ∧ b = a then 1 else 0) - op 2 a.2 b.2 (pot (2 - 1)) (b.1 - a.1)| ≤ lKerErr 2 (len (b.1 - a.1))
  · rw [← kerK_aut (shift (-a.1))]; /-> ⊢ |(kerK ((shift (-a.1)).bond a) ((shift (-a.1)).bond b) + if 2 = 0 ∧ b = a then 1 else 0) - …| ≤ lKerErr 2 (len (b.1 - a.1)) -/ simpa [← sub_eq_add_neg] using kerK_err a.2 b.2 (b.1 - a.1)
  --> ht : 3 < 4
  --> ⊢ |(kerW RP.w a b + if 3 = 0 ∧ b = a then 1 else 0) - op 3 a.2 b.2 (pot (3 - 1)) (b.1 - a.1)| ≤ lKerErr 3 (len (b.1 - a.1))
  · refine le_of_eq_of_le ?_ (mul_nonneg (F.1.2.2.2.1 _ ht).1 (pow_nonneg (fall_nonneg ..) _))
    --> ⊢ |(kerW RP.w a b + if 3 = 0 ∧ b = a then 1 else 0) - op 3 a.2 b.2 (pot (3 - 1)) (b.1 - a.1)| = 0
    rw [kerW_symm _ _ RP.w_neg]; simp [op, show pot 2 = RP.w from rfl, hess, dif, kerW, grad, tip]; /-> ⊢ RP.w (b.1 + unit b.2 - (a.1 + unit a.2)) - RP.w (b.1 + unit b.2 - a.1) - (RP.w (b.1 - (a.1 + unit a.2)) - RP.w (b.1 - a.1)) - (RP.w (b.1 - a.1 - unit a.2 + unit b.2) - RP.w (b.1 - a.1 - unit a.2) - (RP.w (b.1 - a.1 + unit b.2) - RP.w (b.1 - a.1))) = 0 -/ ring_nf

instance spec : Spec := by
  obtain ⟨h1, h2, h3⟩ := F.1.2.2.2.2.1; have d0 := (F.1.2.2.2.1 1 (by simp)).1; have := d0.trans h2
  --> h1 : lZero ≤ lErr0;  h2 : lDif 1 ≤ lSlope;  h3 : lErr0 + ↑(3 * lNear) * lSlope ≤ lErr
  --> d0 : 0 ≤ lDif 1;  this : 0 ≤ lSlope
  have k t (ht : t < 4) b := (ker_err ht (0, 0) b).trans (mul_le_of_le_one_right (F.1.2.2.2.1 t ht).1 (pow_le_one₀ (fall_nonneg ..) (fall_le_one (by simp [near_pos]) _)))
  --> k : ∀ t < 4, ∀ (b : Bond), |(ker t (0, 0) b + if t = 0 ∧ b = (0, 0) then 1 else 0) - op t (0, 0).2 b.2 (pot (t - 1)) (b.1 - (0, 0).1)| ≤ lDif t
  have g : |green 0 - lGreen 0 0 0| ≤ lErr0 := by
    grw [← h1, lZero, ← sub_le_iff_le_add', abs_sub_abs_le_abs_sub, green_zero_eq, abs_le]; erw [lApp_eq 0 0, lApp_eq 0 0]
    have a y := abs_le.1 (k 0 (by simp) (![0, 1, y], 0)); simp [ker] at a ⊢; constructor <;> linarith [a 0, a 1]
  have s s : |green s - pot 0 s| ≤ lErr0 + ((s 0).natAbs + (s 1).natAbs + (s 2).natAbs : ℕ) * lSlope := by
    have e s i : |(|green (s + unit i) - pot 0 (s + unit i)|) - (|green s - pot 0 s|)| ≤ lSlope := by
      grw [abs_abs_sub_abs_le, ← h2, ← k 1 (by simp) (s, i)]; simp [ker, op, flow_row, dif]; ring_nf; /-> ⊢ |… - green s + pot 0 s| ≤ |green (s + unit i) - pot 0 (s + unit i) - green s + pot 0 s| -/ rfl
    have p s i (n : ℤ) : |green (s + n • unit i) - pot 0 (s + n • unit i)| ≤ |green s - pot 0 s| + n.natAbs * lSlope := by
      induction n with
      --> ⊢ |green (s + 0 • unit i) - pot 0 (s + 0 • unit i)| ≤ |green s - pot 0 s| + ↑(Int.natAbs 0) * lSlope
      | zero => simp
      --> n : ℕ
      --> ih : |green (s + ↑n • unit i) - pot 0 (s + ↑n • unit i)| ≤ |green s - pot 0 s| + ↑(↑n).natAbs * lSlope
      --> ⊢ |green (s + (↑n + 1) • unit i) - pot 0 (s + (↑n + 1) • unit i)| ≤ |green s - pot 0 s| + ↑(↑n + 1).natAbs * lSlope
      | succ n ih => rw [add_smul, one_smul, ← add_assoc, show (n + 1 : ℤ).natAbs = (n : ℤ).natAbs + 1 by omega, Nat.cast_succ]; /-> ⊢ |green (s + ↑n • unit i + unit i) - pot 0 (s + ↑n • unit i + unit i)| ≤ |green s - pot 0 s| + (↑(↑n).natAbs + 1) * lSlope -/ linarith [abs_le.1 (e (s + (n : ℤ) • unit i) i)]
      | pred n ih =>
        --> n : ℕ
        --> ih : |green (s + -↑n • unit i) - pot 0 (s + -↑n • unit i)| ≤ |green s - pot 0 s| + ↑(-↑n).natAbs * lSlope
        --> ⊢ |green (s + (-↑n - 1) • unit i) - pot 0 (s + (-↑n - 1) • unit i)| ≤ |green s - pot 0 s| + ↑(-↑n - 1).natAbs * lSlope
        have := abs_le.1 (e (s + (-n - 1 : ℤ) • unit i) i); rw [add_assoc, ← add_one_zsmul, sub_add_cancel] at this
        --> this : -lSlope ≤ |green (s + -↑n • unit i) - pot 0 (s + -↑n • unit i)| - |green (s + (-↑n - 1) • unit i) - pot 0 (s + (-↑n - 1) • unit i)| ∧ |green (s + -↑n • unit i) - pot 0 (s + -↑n • unit i)| - |green (s + (-↑n - 1) • unit i) - pot 0 (s + (-↑n - 1) • unit i)| ≤ lSlope
        rw [show (-n - 1 : ℤ).natAbs = (-n : ℤ).natAbs + 1 by omega, Nat.cast_succ]; /-> ⊢ … ≤ |green s - pot 0 s| + (↑(-↑n).natAbs + 1) * lSlope -/ linarith
    conv_lhs => rw [show s = 0 + s 0 • unit 0 + s 1 • unit 1 + s 2 • unit 2 by ext i; /-> ⊢ s i = (0 + s 0 • unit 0 + s 1 • unit 1 + s 2 • unit 2) i -/ fin_cases i <;> simp [unit]]
    --> ⊢ |green (0 + s 0 • unit 0 + s 1 • unit 1 + s 2 • unit 2) - pot 0 (0 + s 0 • unit 0 + s 1 • unit 1 + s 2 • unit 2)| ≤ …
    grw [p, p, p, show |green 0 - pot 0 0| ≤ _ from g]; push_cast; /-> ⊢ lErr0 + ↑(s 0).natAbs * lSlope + ↑(s 1).natAbs * lSlope + ↑(s 2).natAbs * lSlope ≤ lErr0 + (↑(s 0).natAbs + ↑(s 1).natAbs + ↑(s 2).natAbs) * lSlope -/ linarith
  refine ⟨g, fun x h => (s x).trans ?_, fun x _ => s x⟩
  --> h : ∀ (i : Fin 3), (x i).natAbs < lNear
  --> ⊢ lErr0 + ↑((x 0).natAbs + (x 1).natAbs + (x 2).natAbs) * lSlope ≤ lErr
  grw [h 0, h 1, h 2]; push_cast at h3 ⊢; /-> h3 : lErr0 + 3 * ↑lNear * lSlope ≤ lErr  ⊢ lErr0 + (↑lNear + ↑lNear + ↑lNear) * lSlope ≤ lErr -/ linarith

instance kernel : Kernel where
  approx t ht a b p q r x y z e := by
    --> ⊢ |ker t a b - lKer t p q r (↑a.2) x y z ↑b.2| ≤ lKerErr t (len (b.1 - a.1))
    have h := ker_err ht a b
    --> h : |(ker t a b + if t = 0 ∧ b = a then 1 else 0) - op t a.2 b.2 (pot (t - 1)) (b.1 - a.1)| ≤ lKerErr t (len (b.1 - a.1))
    have k : x = p ∧ y = q ∧ z = r ∧ b.2.1 = a.2 ↔ b = a := by rw [Prod.ext_iff, ← sub_eq_zero (a := b.1), e]; simp; /-> ⊢ x = p ∧ y = q ∧ z = r ∧ ↑b.2 = ↑a.2 ↔ (↑x - ↑p = 0 ∧ ↑y - ↑q = 0 ∧ ↑z - ↑r = 0) ∧ b.2 = a.2 -/ omega
    simp only [lKer, k]; split_ifs at h ⊢ with n
    --> n : t = 0 ∧ b = a
    --> h : |ker t a b + 1 - op t a.2 b.2 (pot (t - 1)) (b.1 - a.1)| ≤ lKerErr t (len (b.1 - a.1))
    --> ⊢ |ker t a b - 0| ≤ lKerErr t (len (b.1 - a.1))
    · exact le_trans (by simp [n, ker]) h
    --> n : ¬(t = 0 ∧ b = a)
    --> h : |ker t a b + 0 - op t a.2 b.2 (pot (t - 1)) (b.1 - a.1)| ≤ lKerErr t (len (b.1 - a.1))
    --> ⊢ |ker t a b - lApp t p q r (↑a.2) x y z ↑b.2| ≤ lKerErr t (len (b.1 - a.1))
    · rwa [lApp_eq, ← e, ← add_zero (ker ..)]
  le_env t ht a b := le_trans (by split <;> simp [ker, *]) (le_env ht (ker_err ht a b))
  amp_anti _ := amp_anti
end Lat
end Mag
end
end

section -- Dec.Rho
/-! The dipole formula for ρ. -/
noncomputable section
namespace Mag.Dec
open Numerics Finset RealInnerProductSpace Mag.Lat
variable {x y u v : E3} {r d : ℝ} (i j : Fin 3) {a f : Bond}

def nn (x : E3) (i j) := x i * x j / ‖x‖ ^ 2
def ang (x : E3) (i j) := (if i = j then 1 else 0) - 3 * nn x i j
def oct (x : E3) := (240 * ∑ i, nn x i i ^ 2 - 144) / ‖x‖ ^ 3
theorem nn_nonneg (x i) : 0 ≤ nn x i i := div_nonneg (mul_self_nonneg _) (sq_nonneg _)
theorem nn_sum (p : 0 < ‖x‖) : nn x 0 0 + nn x 1 1 + nn x 2 2 = 1 := by unfold nn; field_simp; /-> ⊢ x.ofLp 0 ^ 2 + x.ofLp 1 ^ 2 + x.ofLp 2 ^ 2 = ‖x‖ ^ 2 -/ rw [norm_sq]
theorem nn_lip (p : 0 < r) (h : r ≤ ‖x‖) (k : r ≤ ‖y‖) : |nn x i j - nn y i j| ≤ ‖x - y‖ / r := by
  have := p.trans_le h; have := p.trans_le k; refine abs_le_of_sq_le_sq ?_ (by positivity)
  --> this✝ : 0 < ‖x‖;  this : 0 < ‖y‖  ⊢ (nn x i j - nn y i j) ^ 2 ≤ (‖x - y‖ / r) ^ 2
  have a (s d : E3) (h : ⟪s, d⟫ = 0) := discrim_le_zero (a := ‖s‖ ^ 2) (b := 2 * (s i * d j + s j * d i)) (c := ‖d‖ ^ 2) fun t => by
    --> s d : E3;  h : ⟪s, d⟫ = 0;  t : ℝ
    --> ⊢ 0 ≤ ‖s‖ ^ 2 * (t * t) + 2 * (s.ofLp i * d.ofLp j + s.ofLp j * d.ofLp i) * t + ‖d‖ ^ 2
    have q i j := sq_nonneg (t * s i + d j); have r i := sq_nonneg (t * s i - d i); have e := congr(t * $h); simp [PiLp.inner_apply, Fin.sum_univ_three, -mul_eq_zero] at e
    --> p : 0 < r✝;  h✝ : r✝ ≤ ‖x‖;  k : r✝ ≤ ‖y‖;  q : ∀ (i j : Fin 3), 0 ≤ (t * s.ofLp i + d.ofLp j) ^ 2
    --> r : ∀ (i : Fin 3), 0 ≤ (t * s.ofLp i - d.ofLp i) ^ 2
    --> e : t * (d.ofLp 0 * s.ofLp 0 + d.ofLp 1 * s.ofLp 1 + d.ofLp 2 * s.ofLp 2) = 0
    fin_cases i <;> fin_cases j <;> simp [norm_sq] <;> linarith only [e, q 0 0, q 0 1, q 0 2, q 1 0, q 1 1, q 1 2, q 2 0, q 2 1, q 2 2, r 0, r 1, r 2]
  --> a : ∀ (s d : E3), ⟪s, d⟫ = 0 → discrim (‖s‖ ^ 2) (2 * (s.ofLp i * d.ofLp j + s.ofLp j * d.ofLp i)) (‖d‖ ^ 2) ≤ 0
  have b (u v : E3) (h : ‖u‖ = 1) (k : ‖v‖ = 1) : (u i * u j - v i * v j) ^ 2 ≤ ‖u - v‖ ^ 2 := by
    have := a _ _ ((real_inner_add_sub_eq_zero_iff u v).2 (by rw [h, k])); grw [discrim, norm_add_le, h, k] at this; simp at this; /-> this : (2 * ((u.ofLp i + v.ofLp i) * (u.ofLp j - v.ofLp j) + (u.ofLp j + v.ofLp j) * (u.ofLp i - v.ofLp i))) ^ 2 ≤ 4 * (1 + 1) ^ 2 * ‖u - v‖ ^ 2 -/ linarith only [this]
  refine le_trans (by simp [nn]; exact le_of_eq (by ring)) ((b (‖x‖⁻¹ • x) (‖y‖⁻¹ • y) (norm_smul_inv_norm (norm_pos_iff.1 ‹_›)) (norm_smul_inv_norm (norm_pos_iff.1 ‹_›))).trans ?_)
  --> ⊢ ‖‖x‖⁻¹ • x - ‖y‖⁻¹ • y‖ ^ 2 ≤ (‖x - y‖ / r) ^ 2
  grw [div_pow, sq r, mul_le_mul h k p.le (by simp)]; simp [norm_sub_sq_real, norm_smul, inner_smul_left, inner_smul_right]; field_simp; /-> ⊢ ‖x‖ * ‖y‖ - 2 * ⟪x, y⟫ + ‖x‖ * ‖y‖ ≤ ‖x‖ ^ 2 - 2 * ⟪x, y⟫ + ‖y‖ ^ 2 -/ linarith [sq_nonneg (‖x‖ - ‖y‖)]
theorem inv_lip (p : 0 < r) (h : r ≤ ‖x‖) (k : r ≤ ‖y‖) (l : ‖x - y‖ = 1) : |‖x‖⁻¹ - ‖y‖⁻¹| ≤ 1 / r ^ 2 := by
  grw [sq, inv_sub_inv (p.trans_le h).ne' (p.trans_le k).ne', abs_div, abs_sub_comm, abs_norm_sub_norm_le, l, abs_of_nonneg (by positivity)]; /-> ⊢ 1 / (‖x‖ * ‖y‖) ≤ 1 / (r * r) -/ gcongr
theorem oct_lip (p : 0 < r) (h : r ≤ ‖x‖) (k : r ≤ ‖y‖) (l : ‖x - y‖ = 1) : |oct x - oct y| ≤ 768 / r ^ 4 := by
  have px := p.trans_le h; have py := p.trans_le k; have s := nn_sum py; have n := nn_nonneg y
  --> px : 0 < ‖x‖;  py : 0 < ‖y‖;  s : nn y 0 0 + nn y 1 1 + nn y 2 2 = 1;  n : ∀ (i : Fin 3), 0 ≤ nn y i i
  have a i : |nn x i i ^ 2 - nn y i i ^ 2| ≤ (nn x i i + nn y i i) * (1 / r) := by
    have := add_nonneg (nn_nonneg x i) (n i); /-> this : 0 ≤ nn x i i + nn y i i -/ grw [sq_sub_sq, abs_mul, nn_lip i i p h k, l, abs_of_nonneg this]
  have b : |240 * ∑ i, nn y i i ^ 2 - 144| ≤ 96 := by
    rw [Fin.sum_univ_three, abs_le]; have q i j := sq_nonneg (nn y i i - nn y j j); /-> q : ∀ (i j : Fin 3), 0 ≤ (nn y i i - nn y j j) ^ 2  ⊢ -96 ≤ 240 * (nn y 0 0 ^ 2 + nn y 1 1 ^ 2 + nn y 2 2 ^ 2) - 144 ∧ 240 * (nn y 0 0 ^ 2 + nn y 1 1 ^ 2 + nn y 2 2 ^ 2) - 144 ≤ 96 -/ constructor <;> nlinarith only [s, n 0, n 1, n 2, q 0 1, q 0 2, q 1 2]
  rw [show oct x - oct y = 240 * (∑ i, (nn x i i ^ 2 - nn y i i ^ 2)) / ‖x‖ ^ 3 + (240 * ∑ i, nn y i i ^ 2 - 144) * (‖x‖⁻¹ ^ 3 - ‖y‖⁻¹ ^ 3) by simp [oct]; /-> ⊢ (240 * ∑ x_1, nn x x_1 x_1 ^ 2 - 144) / ‖x‖ ^ 3 - (240 * ∑ x, nn y x x ^ 2 - 144) / ‖y‖ ^ 3 = 240 * (∑ x_1, nn x x_1 x_1 ^ 2 - ∑ x, nn y x x ^ 2) / ‖x‖ ^ 3 + (240 * ∑ x, nn y x x ^ 2 - 144) * ((‖x‖ ^ 3)⁻¹ - (‖y‖ ^ 3)⁻¹) -/ ring]
  --> ⊢ |(240 * ∑ i, (nn x i i ^ 2 - nn y i i ^ 2)) / ‖x‖ ^ 3 + (240 * ∑ i, nn y i i ^ 2 - 144) * (‖x‖⁻¹ ^ 3 - ‖y‖⁻¹ ^ 3)| ≤ 768 / r ^ 4
  grw [abs_add_le, abs_div, abs_mul, abs_mul, b, abs_sum_le_sum_abs, Fin.sum_univ_three, a, a, a, abs_pow_sub_pow_le, inv_lip p h k l]; simp; have := nn_nonneg x; grw [← h, ← k, max_self]
  --> this : ∀ (i : Fin 3), 0 ≤ nn x i i
  --> ⊢ 240 * ((nn x 0 0 + nn y 0 0) * r⁻¹ + (nn x 1 1 + nn y 1 1) * r⁻¹ + (nn x 2 2 + nn y 2 2) * r⁻¹) / r ^ 3 + 96 * ((r ^ 2)⁻¹ * 3 * r⁻¹ ^ 2) ≤ 768 / r ^ 4
  field_simp; linarith [nn_sum px]; /-> this : ∀ (i : Fin 3), 0 ≤ nn x i i  ⊢ 0 ≤ 240 * ((nn x 0 0 + nn y 0 0) * r⁻¹ + (nn x 1 1 + nn y 1 1) * r⁻¹ + (nn x 2 2 + nn y 2 2) * r⁻¹) -/ positivity [n 0, n 1, n 2, this 0, this 1, this 2]
theorem inv_deriv {t : ℝ} (p : 0 < ‖x + t • u‖) : HasDerivAt (fun t : ℝ => ‖x + t • u‖⁻¹) (-(⟪x + t • u, u⟫ * ‖x + t • u‖⁻¹ ^ 3)) t := by
  convert! ((((hasDerivAt_id' t).smul_const u).const_add x).norm_sq.sqrt (by positivity)).fun_inv (by positivity) using 1 <;> simp; /-> ⊢ -(⟪x + t • u, u⟫ * (‖x + t • u‖ ^ 3)⁻¹) = -(2 * ⟪x + t • u, u⟫ / (2 * ‖x + t • u‖)) / ‖x + t • u‖ ^ 2 -/ field
theorem inv_hess {M} (h : ∀ σ ∈ Set.Icc (0 : ℝ) 1, ∀ τ ∈ Set.Icc (0 : ℝ) 1, ∀ y, y = x + σ • u + τ • v → 0 < ‖y‖ ∧ |(3 * ⟪y, u⟫ * ⟪y, v⟫ / ‖y‖ ^ 2 - ⟪u, v⟫) / ‖y‖ ^ 3| ≤ M) :
    |‖x + u + v‖⁻¹ - ‖x + v‖⁻¹ - (‖x + u‖⁻¹ - ‖x‖⁻¹)| ≤ M := by
  refine le_trans (by simp) <| mvt' (fun τ m => (inv_deriv (h 1 (by simp) τ m _ rfl).1).fun_sub (inv_deriv (h 0 (by simp) τ m _ rfl).1)) fun τ m => ?_
  --> τ : ℝ;  m : τ ∈ Set.Icc 0 1
  --> ⊢ |-(⟪x + 1 • u + τ • v, v⟫ * ‖x + 1 • u + τ • v‖⁻¹ ^ 3) - -(⟪x + 0 • u + τ • v, v⟫ * ‖x + 0 • u + τ • v‖⁻¹ ^ 3)| ≤ M
  replace h σ k := h σ k τ m _ (add_right_comm ..); simp only [add_right_comm _ (_ • u)]
  --> h : ∀ σ ∈ Set.Icc 0 1, 0 < ‖x + τ • v + σ • u‖ ∧ |(3 * ⟪x + τ • v + σ • u, u⟫ * ⟪x + τ • v + σ • u, v⟫ / ‖x + τ • v + σ • u‖ ^ 2 - ⟪u, v⟫) / ‖x + τ • v + σ • u‖ ^ 3| ≤ M
  --> ⊢ |-(⟪x + τ • v + 1 • u, v⟫ * ‖x + τ • v + 1 • u‖⁻¹ ^ 3) - -(⟪x + τ • v + 0 • u, v⟫ * ‖x + τ • v + 0 • u‖⁻¹ ^ 3)| ≤ M
  refine mvt' (fun σ k => (((((hasDerivAt_id' σ).smul_const u).const_add _).inner ℝ (hasDerivAt_const _ v)).fun_mul ((inv_deriv (h σ k).1).fun_pow 3)).fun_neg) fun σ k => ?_
  --> σ : ℝ;  k : σ ∈ Set.Icc 0 1
  --> ⊢ |(-((⟪x + τ • v + σ • u, 0⟫ + ⟪1 • u, v⟫) * ‖x + τ • v + σ • u‖⁻¹ ^ 3 + ⟪x + τ • v + σ • u, v⟫ * (↑3 * ‖x + τ • v + σ • u‖⁻¹ ^ (3 - 1) * -(⟪x + τ • v + σ • u, u⟫ * ‖x + τ • v + σ • u‖⁻¹ ^ 3))))| ≤ M
  convert! (h σ k).2 using 2; simp; /-> ⊢ ⟪x + τ • v + σ • u, v⟫ * (3 * (‖x + τ • v + σ • u‖ ^ 2)⁻¹ * (⟪x + τ • v + σ • u, u⟫ * (‖x + τ • v + σ • u‖ ^ 3)⁻¹)) + -(⟪u, v⟫ * (‖x + τ • v + σ • u‖ ^ 3)⁻¹) = (3 * ⟪x + τ • v + σ • u, u⟫ * ⟪x + τ • v + σ • u, v⟫ / ‖x + τ • v + σ • u‖ ^ 2 - ⟪u, v⟫) / ‖x + τ • v + σ • u‖ ^ 3 -/ ring

variable [F : Fact Lat.Num.Facts] [T : Fact Dec.Tail.Facts]
theorem norm_pt (s) : ‖pt s‖ ≤ 1.75 * len s := norm_cube fun c => by simpa using (Nat.cast_le (α := ℝ)).2 (le_len s c)
theorem pot_near {s} (p : 23 ≤ r) (h : r ≤ ‖pt s‖) : |pot 0 s - lUnit * (384 * ‖pt s‖⁻¹ + oct (pt s))| ≤ lUnit * (31 / r ^ 4) := by
  have u := unit_pos; have : 0 < r := by linarith
  --> u : 0 < lUnit
  have q := this.trans_le h; have l : 14 ≤ len s := by show 13 < _; rify; /-> q : 0 < ‖pt s‖  ⊢ 13 < ↑(len s) -/ linarith [norm_pt s]
  --> q : 0 < ‖pt s‖
  have a x y z (l : 14 ≤ lLen x y z) : |lAny 0 x y z - far 0 x y z| * lLen x y z ^ 5 ≤ 12 * lUnit := by
    clear * - u l T; wlog h : x ≤ y ∧ y ≤ z generalizing x y z
    --> this : ∀ (x y z : ℕ), 14 ≤ lLen x y z → x ≤ y ∧ y ≤ z → |lAny 0 x y z - far 0 ↑x ↑y ↑z| * ↑(lLen x y z) ^ 5 ≤ 12 * lUnit
    --> h : ¬(x ≤ y ∧ y ≤ z)
    · have a := this x z y; have b := this y x z; have c := this y z x; have d := this z x y; have e := this z y x
      --> a : 14 ≤ lLen x z y → x ≤ z ∧ z ≤ y → |lAny 0 x z y - far 0 ↑x ↑z ↑y| * ↑(lLen x z y) ^ 5 ≤ 12 * lUnit
      --> b : 14 ≤ lLen y x z → y ≤ x ∧ x ≤ z → |lAny 0 y x z - far 0 ↑y ↑x ↑z| * ↑(lLen y x z) ^ 5 ≤ 12 * lUnit
      --> c : 14 ≤ lLen y z x → y ≤ z ∧ z ≤ x → |lAny 0 y z x - far 0 ↑y ↑z ↑x| * ↑(lLen y z x) ^ 5 ≤ 12 * lUnit
      --> d : 14 ≤ lLen z x y → z ≤ x ∧ x ≤ y → |lAny 0 z x y - far 0 ↑z ↑x ↑y| * ↑(lLen z x y) ^ 5 ≤ 12 * lUnit
      --> e : 14 ≤ lLen z y x → z ≤ y ∧ y ≤ x → |lAny 0 z y x - far 0 ↑z ↑y ↑x| * ↑(lLen z y x) ^ 5 ≤ 12 * lUnit
      simp only [far, lAny_swap, lAny_swap', lFar_swap, lFar_swap', lLen, max_comm, max_left_comm] at *; grind only
    --> h : x ≤ y ∧ y ≤ z
    simp [lAny, lPot, far, lLen, lIn, h, h.1.trans h.2] at l ⊢; split
    --> l : 14 ≤ z;  h✝ : z + 1 < lNear
    --> ⊢ |(lRem 0 0 (z * (z + 1) * (z + 2) / 6 + y * (y + 1) / 2 + x) + lRem 0 1 (z * (z + 1) * (z + 2) / 6 + y * (y + 1) / 2 + x) + if z = 0 then 0 else lFar 0 (↑x * ↑x) (↑y * ↑y) (↑z * ↑z)) - lFar 0 (↑x ^ 2) (↑y ^ 2) (↑z ^ 2)| * ↑z ^ 5 ≤ 12 * lUnit
    · simpa [cRem, l.not_gt, sq, show z ≠ 0 by omega] using T.1.1.2.2 z (by omega) y (by omega) x (by omega)
    --> l : 14 ≤ z;  h✝ : ¬z + 1 < lNear
    --> ⊢ |lFar 0 (↑x ^ 2) (↑y ^ 2) (↑z ^ 2) - lFar 0 (↑x ^ 2) (↑y ^ 2) (↑z ^ 2)| * ↑z ^ 5 ≤ 12 * lUnit
    · simp [u.le]
  replace a := a _ _ _ l; rw [← pot, ← len, ← le_div_iff₀ (by positivity)] at a
  --> a : |pot 0 s - far 0 ↑(s 0).natAbs ↑(s 1).natAbs ↑(s 2).natAbs| ≤ 12 * lUnit / ↑(len s) ^ 5
  grw [abs_sub_le, a, ← (div_le_iff₀' (by norm_num)).2 (norm_pt s)]; simp only [far, Nat.cast_natAbs, Int.cast_abs, sq_abs, ← pt_apply]; generalize pt s = x at *
  --> x : E3;  h : r ≤ ‖x‖;  q : 0 < ‖x‖
  --> ⊢ 12 * lUnit / (‖x‖ / 1.75) ^ 5 + |lFar 0 (x.ofLp 0 ^ 2) (x.ofLp 1 ^ 2) (x.ofLp 2 ^ 2) - lUnit * (384 * ‖x‖⁻¹ + oct x)| ≤ lUnit * (31 / r ^ 4)
  have b (x y z : ℝ) (a : 0 ≤ x) (b : 0 ≤ y) (c : 0 ≤ z) (e : x + y + z = 1) : |276 + (x * y + (x + y) * z) * (13860 * (x * y + (x + y) * z) - 4032) - 13608 * (x * y * z)| ≤ 500 := by
    have p : 0 ≤ x * y * z := by positivity
    have q : 0 ≤ x * (y - z) ^ 2 + y * (x - z) ^ 2 + z * (x - y) ^ 2 := by positivity
    have : 9 * (x * y * z) ≤ x * y + (x + y) * z ∧ x * y + (x + y) * z ≤ 1 / 3 := by
      obtain rfl := eq_sub_of_add_eq' e; /-> c : 0 ≤ 1 - (x + y);  e : x + y + (1 - (x + y)) = 1;  p : 0 ≤ x * y * (1 - (x + y));  q : 0 ≤ x * (y - (1 - (x + y))) ^ 2 + y * (x - (1 - (x + y))) ^ 2 + (1 - (x + y)) * (x - y) ^ 2  ⊢ 9 * (x * y * (1 - (x + y))) ≤ x * y + (x + y) * (1 - (x + y)) ∧ x * y + (x + y) * (1 - (x + y)) ≤ 1 / 3 -/ constructor <;> linarith only [q, sq_nonneg (x - y), sq_nonneg (x + y - 2 / 3)]
    generalize x * y * z = b, x * y + (x + y) * z = a at *; rw [abs_le]; /-> b a : ℝ;  p : 0 ≤ b;  this : 9 * b ≤ a ∧ a ≤ 1 / 3  ⊢ -500 ≤ 276 + a * (13860 * a - 4032) - 13608 * b ∧ 276 + a * (13860 * a - 4032) - 13608 * b ≤ 500 -/ constructor <;> nlinarith only [p, this, sq_nonneg (a - 1 / 5)]
  replace b := mul_le_mul_of_nonneg_left (b _ _ _ (nn_nonneg ..) (nn_nonneg ..) (nn_nonneg ..) (nn_sum q)) (abs_nonneg (lUnit / ‖x‖ ^ 5)); rw [← abs_mul] at b
  --> b : |lUnit / ‖x‖ ^ 5 * (276 + (nn x 0 0 * nn x 1 1 + (nn x 0 0 + nn x 1 1) * nn x 2 2) * (13860 * (nn x 0 0 * nn x 1 1 + (nn x 0 0 + nn x 1 1) * nn x 2 2) - 4032) - 13608 * (nn x 0 0 * nn x 1 1 * nn x 2 2))| ≤ |lUnit / ‖x‖ ^ 5| * 500
  grw [le_of_eq_of_le (congrArg _ ?_) b, abs_of_pos (by positivity), ← h]; field_simp; /-> ⊢ 12 * 1.75 ^ 5 + 500 ≤ r * 31 -/ linarith
  --> ⊢ … = lUnit / ‖x‖ ^ 5 * (276 + (nn x 0 0 * nn x 1 1 + (nn x 0 0 + nn x 1 1) * nn x 2 2) * (13860 * (nn x 0 0 * nn x 1 1 + (nn x 0 0 + nn x 1 1) * nn x 2 2) - 4032) - 13608 * (nn x 0 0 * nn x 1 1 * nn x 2 2))
  simp [lFar, ← norm_sq, oct, nn, Fin.sum_univ_three, ← sq]; rw [show x 2 ^ 2 = ‖x‖ ^ 2 - x 0 ^ 2 - x 1 ^ 2 by linarith [norm_sq x]]; field
theorem err_le {t n : ℕ} (i : t < 2) (p : 0 < r) (h : r ≤ 1.75 * n) : lKerErr t n ≤ lUnit / r ^ (3 - t) := by
  have := (F.1.2.2.2.1 t (by omega)).1; grw [lKerErr, fall_eq (by simp [near_pos]), ← le_max_of_le_left (show r / 2 ≤ n by linarith)]
  --> this : 0 ≤ lDif t  ⊢ lDif t * (↑(2 * lNear) / (r / 2)) ^ lDec t ≤ lUnit / r ^ (3 - t)
  interval_cases t <;> [grw [← T.1.1.1]; grw [← T.1.1.2.1]] <;> simp [lDec] <;> exact le_of_eq (by field)
theorem pole (p : 400 ≤ d) (l : d ≤ dst (a.1 + a.1) f) : |flow a.1 f| ≤ cPole d := by
  have k := ker_err (t := 1) (by simp) a f; have u := unit_pos; unfold cPole; set s := f.1 - a.1; generalize w : d / 16 - 0.5 = r
  --> u : 0 < lUnit;  r : ℝ;  w : d / 16 - 0.5 = r  ⊢ |(flow a.1).fn f| ≤ 384 * lUnit * 1.01 / r ^ 2
  rw [dst, show pt _ = pt s + pt (s + unit f.2) by simp [s, mid2, tip]; module] at l; have n : ‖pt s - pt (s + unit f.2)‖ = 1 := by simp
  --> l : d ≤ 8 * ‖pt s + pt (s + unit f.2)‖
  grw [norm_add_le] at l; have := abs_le.1 ((abs_norm_sub_norm_le _ _).trans n.le)
  --> l : d ≤ 8 * (‖pt s‖ + ‖pt (s + unit f.2)‖)
  --> this : -1 ≤ ‖pt s‖ - ‖pt (s + unit f.2)‖ ∧ ‖pt s‖ - ‖pt (s + unit f.2)‖ ≤ 1
  obtain ⟨o, q, x, y⟩ : 0 < r ∧ 23 ≤ r ∧ r ≤ ‖pt s‖ ∧ r ≤ ‖pt (s + unit f.2)‖ := by and_intros <;> linarith
  have U {x y : ℝ} (h : |x| ≤ y) := (abs_le.1 h).imp (mul_le_mul_of_nonneg_left · u.le) (mul_le_mul_of_nonneg_left · u.le)
  --> U : ∀ {x y : ℝ}, |x| ≤ y → lUnit * -y ≤ lUnit * x ∧ lUnit * x ≤ lUnit * y
  have w : lUnit / r ^ 4 * 23 ^ 2 ≤ lUnit / r ^ 2 := by field_simp; /-> ⊢ 23 ^ 2 ≤ r ^ 2 -/ gcongr
  have z : _ ∧ _ ∧ _ ∧ _ ∧ _ ∧ _ ∧ 0 < lUnit / r ^ 4 := ⟨err_le one_lt_two o (x.trans (norm_pt s)), pot_near q x, pot_near q y, U (oct_lip o x y n), U (inv_lip o x y n), w, by positivity⟩
  simp [ker, op, dif, abs_le] at k; simp only [div_eq_mul_inv, ← inv_pow, abs_le] at z ⊢; /-> k : pot 0 (s + unit f.2) ≤ (flow a.1).fn f + lKerErr 1 (len s) + pot 0 s ∧ (flow a.1).fn f ≤ lKerErr 1 (len s) + (pot 0 (s + unit f.2) - pot 0 s)  ⊢ -(384 * lUnit * 1.01 * r⁻¹ ^ 2) ≤ (flow a.1).fn f ∧ (flow a.1).fn f ≤ 384 * lUnit * 1.01 * r⁻¹ ^ 2 -/ constructor <;> linarith only [k, z]
theorem dipole (p : 400 ≤ d) (l : d ≤ ‖x‖) (h : ‖x - (8 : ℝ) • pt (mid2 f - mid2 a)‖ ≤ 14) : |rho a f| ≤ cDip d |ang x a.2 f.2| := by
  have k := ker_err (t := 0) (by simp) a f; have u := unit_pos; unfold cDip; set r := d / 16 - 1.9; have q : 23 ≤ r := by simp only [r]; /-> k : |(ker 0 a f + if 0 = 0 ∧ f = a then 1 else 0) - op 0 a.2 f.2 (pot (0 - 1)) (f.1 - a.1)| ≤ lKerErr 0 (len (f.1 - a.1));  u : 0 < lUnit  ⊢ 23 ≤ d / 16 - 1.9 -/ linarith
  --> k : |(ker 0 a f + if 0 = 0 ∧ f = a then 1 else 0) - op 0 a.2 f.2 (pot (0 - 1)) (f.1 - a.1)| ≤ lKerErr 0 (len (f.1 - a.1))
  --> u : 0 < lUnit  ⊢ |(rho a).fn f| ≤ 1152 * lUnit * (|ang x a.2 f.2| + 10 / r + 1e-3) / r ^ 3
  obtain ⟨y, rfl⟩ : ∃ y, (16 : ℝ) • y = x := ⟨_, smul_inv_smul₀ (by simp) x⟩
  --> ⊢ |(rho a).fn f| ≤ 1152 * lUnit * (|ang (16 • y) a.2 f.2| + 10 / r + 1e-3) / r ^ 3
  rw [show ang ((16 : ℝ) • y) a.2 f.2 = ang y a.2 f.2 by simp [ang, nn, norm_smul]; ring]; norm_num [norm_smul] at l; set s := f.1 - a.1
  --> l : d ≤ 16 * ‖y‖  ⊢ |(rho a).fn f| ≤ 1152 * lUnit * (|ang y a.2 f.2| + 10 / r + 1e-3) / r ^ 3
  have o : 0 < r := by linarith
  have m σ (hσ : σ ∈ Set.Icc (0 : ℝ) 1) τ (hτ : τ ∈ Set.Icc (0 : ℝ) 1) z (e : z = pt s + σ • -pt (unit a.2) + τ • pt (unit f.2)) : ‖z - y‖ ≤ 1.875 ∧ r ≤ ‖z‖ := by
    suffices _ from ⟨this, by simp only [r]; /-> this : ‖z - y‖ ≤ 1.875  ⊢ d / 16 - 1.9 ≤ ‖z‖ -/ linarith [norm_le_insert z y]⟩
    --> ⊢ ‖z - y‖ ≤ 1.875
    grw [show z - y = (1 / 2 - σ) • pt (unit a.2) + (τ - 1 / 2) • pt (unit f.2) - (1 / 16 : ℝ) • ((16 : ℝ) • y - (8 : ℝ) • pt (mid2 f - mid2 a)) by simp [e, s, mid2, tip]; /-> ⊢ pt f.1 - pt a.1 + -(σ • EuclideanSpace.single a.2 1) + τ • EuclideanSpace.single f.2 1 - y = (2⁻¹ - σ) • EuclideanSpace.single a.2 1 + (τ - 2⁻¹) • EuclideanSpace.single f.2 1 - 16⁻¹ • (16 • y - 8 • (pt f.1 + (pt f.1 + EuclideanSpace.single f.2 1) - (pt a.1 + (pt a.1 + EuclideanSpace.single a.2 1)))) -/ module,
      norm_sub_le, norm_add_le, norm_smul, norm_smul, norm_smul, h]; simp; clear * - hσ hτ; /-> ⊢ |2⁻¹ - σ| + |τ - 2⁻¹| + 16⁻¹ * 14 ≤ 1.875 -/ grind
  have n σ τ t (e : t = s - σ • unit a.2 + τ • unit f.2 := by simp) (i : σ ≤ 1 := by decide) (j : τ ≤ 1 := by decide) :=
    (m (σ : ℕ) (by simpa) (τ : ℕ) (by simpa) (pt t) (by simp [e, sub_eq_add_neg, Nat.cast_smul_eq_nsmul, -nsmul_eq_mul])).2
  --> n : ∀ (σ τ : ℕ) (t : Site), autoParam (t = s - σ • unit a.2 + τ • unit f.2) dipole._auto_1_9 → autoParam (σ ≤ 1) dipole._auto_1_11 → autoParam (τ ≤ 1) dipole._auto_1_13 → r ≤ ‖pt t‖
  have z := (n 0 0 s).trans (norm_pt s); rw [if_neg (by rintro ⟨-, rfl⟩; simp [s, len, lLen] at z; linarith)] at k
  --> k : |ker 0 a f + 0 - op 0 a.2 f.2 (pot (0 - 1)) s| ≤ lKerErr 0 (len s);  z : r ≤ 1.75 * ↑(len s)
  have e := err_le two_pos o z
  --> e : lKerErr 0 (len s) ≤ lUnit / r ^ (3 - 0)
  have H := inv_hess (M := (|ang y a.2 f.2| + 3 * (1.875 / r)) / r ^ 3) fun σ i τ j z e => by
    --> σ : ℝ;  i : σ ∈ Set.Icc 0 1;  τ : ℝ;  j : τ ∈ Set.Icc 0 1;  z : E3
    --> e : z = ?m.678 + σ • ?m.679 + τ • ?m.680
    --> ⊢ 0 < ‖z‖ ∧ |(3 * ⟪z, ?m.679⟫ * ⟪z, ?m.680⟫ / ‖z‖ ^ 2 - ⟪?m.679, ?m.680⟫) / ‖z‖ ^ 3| ≤ (|ang y a.2 f.2| + 3 * (1.875 / r)) / r ^ 3
    obtain ⟨i, j⟩ := m σ i τ j z e; use o.trans_le j; grw [abs_div, abs_pow, abs_norm]; gcongr
    --> e : z = pt s + σ • -pt (unit a.2) + τ • pt (unit f.2);  i : ‖z - y‖ ≤ 1.875;  j : r ≤ ‖z‖
    --> ⊢ |3 * ⟪z, -pt (unit a.2)⟫ * ⟪z, pt (unit f.2)⟫ / ‖z‖ ^ 2 - ⟪-pt (unit a.2), pt (unit f.2)⟫| ≤ |ang y a.2 f.2| + 3 * (1.875 / r)
    grw [← i, ← nn_lip a.2 f.2 o j (by simp only [r]; linarith), show _ - _ = ang z a.2 f.2 by simp [ang, nn, EuclideanSpace.inner_single_right, eq_comm]; /-> ⊢ (-(3 * z.ofLp a.2 * z.ofLp f.2) / ‖z‖ ^ 2 + if a.2 = f.2 then 1 else 0) = (if a.2 = f.2 then 1 else 0) - 3 * (z.ofLp a.2 * z.ofLp f.2 / ‖z‖ ^ 2) -/ ring]
    --> ⊢ |ang z a.2 f.2| ≤ |ang y a.2 f.2| + 3 * |nn z a.2 f.2 - nn y a.2 f.2|
    unfold ang; clear * -; /-> ⊢ |(if a.2 = f.2 then 1 else 0) - 3 * nn z a.2 f.2| ≤ |(if a.2 = f.2 then 1 else 0) - 3 * nn y a.2 f.2| + 3 * |nn z a.2 f.2 - nn y a.2 f.2| -/ grind
  --> H : |‖pt s + -pt (unit a.2) + pt (unit f.2)‖⁻¹ - ‖pt s + pt (unit f.2)‖⁻¹ - (‖pt s + -pt (unit a.2)‖⁻¹ - ‖pt s‖⁻¹)| ≤ (|ang y a.2 f.2| + 3 * (1.875 / r)) / r ^ 3
  have O := oct_lip o (n 1 1 (s - unit a.2 + unit f.2)) (n 1 0 (s - unit a.2)) (by simp); have O' := oct_lip o (n 0 1 (s + unit f.2)) (n 0 0 s) (by simp)
  --> O : |oct (pt (s - unit a.2 + unit f.2)) - oct (pt (s - unit a.2))| ≤ 768 / r ^ 4
  --> O' : |oct (pt (s + unit f.2)) - oct (pt s)| ≤ 768 / r ^ 4
  have P σ i τ j := abs_le.1 (pot_near q (n σ τ _ rfl i j)); simp [Nat.le_one_iff_eq_zero_or_eq_one, -pt_unit] at P
  have U {x y : ℝ} (h : |x| ≤ y) := (abs_le.1 h).imp (mul_le_mul_of_nonneg_left · u.le) (mul_le_mul_of_nonneg_left · u.le)
  --> U : ∀ {x y : ℝ}, |x| ≤ y → lUnit * -y ≤ lUnit * x ∧ lUnit * x ≤ lUnit * y
  simp only [map_add, map_sub, ← sub_eq_add_neg] at O O' H; simp [ker, op, hess, dif, abs_le] at k; have w n : 0 < lUnit / r ^ n := by positivity
  --> O : |oct (pt s - pt (unit a.2) + pt (unit f.2)) - oct (pt s - pt (unit a.2))| ≤ 768 / r ^ 4
  --> O' : |oct (pt s + pt (unit f.2)) - oct (pt s)| ≤ 768 / r ^ 4
  --> H : |‖pt s - pt (unit a.2) + pt (unit f.2)‖⁻¹ - ‖pt s + pt (unit f.2)‖⁻¹ - (‖pt s - pt (unit a.2)‖⁻¹ - ‖pt s‖⁻¹)| ≤ …
  --> k : 3 * (pot 0 (s - unit a.2 + unit f.2) - pot 0 (s - unit a.2) - (pot 0 (s + unit f.2) - pot 0 s)) ≤ (rho a).fn f + lKerErr 0 (len s) ∧ (rho a).fn f ≤ lKerErr 0 (len s) + 3 * (pot 0 (s - unit a.2 + unit f.2) - pot 0 (s - unit a.2) - (pot 0 (s + unit f.2) - pot 0 s))
  have z : _ ∧ _ ∧ _ ∧ _ ∧ _ ∧ _ ∧ _ := ⟨e, P, U O, U O', U H, w 3, w 4⟩
  simp only [div_eq_mul_inv _ (r ^ _), div_eq_mul_inv _ r, ← inv_pow, abs_le] at z ⊢; /-> ⊢ -(1152 * lUnit * (|ang y a.2 f.2| + 10 * r⁻¹ + 1e-3) * r⁻¹ ^ 3) ≤ (rho a).fn f ∧ (rho a).fn f ≤ 1152 * lUnit * (|ang y a.2 f.2| + 10 * r⁻¹ + 1e-3) * r⁻¹ ^ 3 -/ constructor <;> linarith only [k, z]
end Dec
end Mag
end
end

section -- Dec.Geo
/-! The tables as functions of a position and a bond. -/
noncomputable section
namespace Mag.Dec
open Numerics Finset Mag.Lat
variable (p q r o : Site) (a b f : Bond) (c : Fin 3) (σ : Equiv.Perm (Fin 3)) (g : Iso) {t n k l e i : ℕ} {ξ : E3}

def gap := ((q - p) c).natAbs
def ap {α β} (F : β → β → β → α) (X : Fin 3 → β) := F (X 0) (X 1) (X 2)
def dd := ap cSq (gap p q)
def val (t p) (f : Bond) := ap (cVal t f.2) (gap p f)
def pos := (8 : ℝ) • pt (q - p)
def src (i : ℕ) : Site := fun c => 2 * o c + lIs c i
/-- A bond has type 0, and a site type 1. -/
def Ty (e : ℕ) := p 0 % 2 + p 1 % 2 + p 2 % 2 + e = 1
theorem norm_pos : ‖pos p q‖ = dst p q := by simp [pos, dst, norm_smul]
theorem dd_eq : dd p q = dst p q ^ 2 := by simp [dd, ap, gap, dst, cSq, mul_pow, norm_sq]; /-> ⊢ 64 * ((↑(q 0) - ↑(p 0)) * (↑(q 0) - ↑(p 0)) + (↑(q 1) - ↑(p 1)) * (↑(q 1) - ↑(p 1)) + (↑(q 2) - ↑(p 2)) * (↑(q 2) - ↑(p 2))) = 8 ^ 2 * ((↑(q 0) - ↑(p 0)) ^ 2 + (↑(q 1) - ↑(p 1)) ^ 2 + (↑(q 2) - ↑(p 2)) ^ 2) -/ ring
theorem le_dd : n ^ 2 ≤ dd p q ↔ n ≤ dst p q := by rify; /-> ⊢ ↑n ^ 2 ≤ ↑(dd p q) ↔ ↑n ≤ dst p q -/ simp [dd_eq, sq_le_sq₀, dst_nonneg]
theorem pos_sub : pos q r = pos p r - pos p q := by simp [pos, smul_sub]
theorem gap_symm : gap p q = gap q p := by ext; simp only [gap, Pi.sub_apply]; /-> x✝ : Fin 3  ⊢ (q x✝ - p x✝).natAbs = (p x✝ - q x✝).natAbs -/ omega
theorem dd_symm : dd p q = dd q p := by rw [dd, gap_symm, dd]
theorem mid2_eq : mid2 a c = 2 * a.1 c + lIs c a.2 := by simp [mid2_apply, lIs, Fin.ext_iff]
theorem src_eq (h : i < 4) : i = 3 ∧ src o i = o + o ∧ vec o i = flow o ∨ ∃ j : Fin 3, i = j ∧ src o i = mid2 (o, j) ∧ vec o i = rho (o, j) := by
  obtain h | rfl := Nat.lt_succ_iff_lt_or_eq.1 h
  --> h : i < 3
  exacts [.inr ⟨⟨i, h⟩, by simp [funext_iff, src, mid2_eq, vec, h.ne, Fin.ofNat, Nat.mod_eq_of_lt h]⟩, .inl (by simp [funext_iff, src, vec, lIs, (Fin.is_lt _).ne, two_mul])]
theorem ty_src (h : i < 4) : Ty (src o i) (i / 3) := by interval_cases i <;> simp [Ty, src, lIs]
theorem ty_bond : Ty a 0 := by obtain ⟨s, j⟩ := a; /-> s : Site;  j : Fin 3  ⊢ Ty (mid2 (s, j)) 0 -/ fin_cases j <;> simp [Ty, mid2_apply]
theorem Ty.lt {p} (h : Ty p e) : e < 2 := by unfold Ty at h; /-> h : p 0 % 2 + p 1 % 2 + p 2 % 2 + ↑e = 1 -/ omega
theorem gap_par : gap p f c % 2 = ((p c % 2).toNat + lIs c f.2) % 2 := by simp only [gap, Pi.sub_apply, mid2_eq]; /-> ⊢ (2 * f.1 c + ↑(lIs ↑c ↑f.2) - p c).natAbs % 2 = ((p c % 2).toNat + lIs ↑c ↑f.2) % 2 -/ omega
theorem gap_bond : gap a b c % 2 = (lIs c a.2 + lIs c b.2) % 2 := by rw [gap_par, mid2_eq]; /-> ⊢ (((2 * a.1 c + ↑(lIs ↑c ↑a.2)) % 2).toNat + lIs ↑c ↑b.2) % 2 = (lIs ↑c ↑a.2 + lIs ↑c ↑b.2) % 2 -/ omega
theorem val_symm : val t a b = val t b a := by
  simp only [val, ap, cVal, cCode, cAxis, gap_symm b a, gap_bond]; generalize a.2 = i, b.2 = j; /-> i j : Fin 3  ⊢ (long) -/ congr 5 <;> fin_cases i <;> fin_cases j <;> rfl
theorem gap_lt {X} (h : ap cSq X < n ^ 2) (c) : 8 * X c < n := lt_of_pow_lt_pow_left' 2 (h.trans_le' (by fin_cases c <;> simp [ap, cSq] <;> ring_nf <;> omega))
theorem ap_perm {α} (F : Fin 3 → _ → _ → α) (h : ∀ x y z, F x y z = F y x z ∧ F x y z = F x z y) : ap F σ = ap F id := by
  have := σ.injective; simp only [Function.Injective, Fin.forall_fin_succ] at this; dsimp [ap] at this ⊢; generalize σ 0 = x, σ 1 = y, σ 2 = z at *
  --> x y z : Fin 3  ⊢ F x y z = F 0 1 2
  fin_cases x <;> fin_cases y <;> fin_cases z <;> simp at this <;> grind
theorem sq_perm (X : Fin 3 → ℕ) : ap cSq (X ∘ σ) = ap cSq X := ap_perm σ (fun x y z => cSq (X x) (X y) (X z)) (by grind [cSq])
theorem val_perm (X : Fin 3 → ℕ) : ap (cVal t c) (X ∘ σ) = ap (cVal t (σ c)) X := by
  have s := Equiv.sum_comp σ (X · % 2); have q := sq_perm σ X; simp only [Fin.sum_univ_three, ap, Function.comp_apply] at s q ⊢; simp only [cVal, cCode, s, q]
  --> q : cSq (X (σ 0)) (X (σ 1)) (X (σ 2)) = cSq (X 0) (X 1) (X 2)
  --> s : X (σ 0) % 2 + X (σ 1) % 2 + X (σ 2) % 2 = X 0 % 2 + X 1 % 2 + X 2 % 2  ⊢ (long)
  generalize X 0 % 2 + _ + _ = n; let A (x : Fin 3) := cAxis n (lIs x (σ c)) (X x); congr 3
  --> n : ℕ
  --> ⊢ cTab t (cAxis n (lIs 0 ↑c) (X (σ 0))) (cAxis n (lIs 1 ↑c) (X (σ 1))) (cAxis n (lIs 2 ↑c) (X (σ 2))) (X (σ 0)) (X (σ 1)) (X (σ 2)) = cTab t (cAxis n (lIs 0 ↑(σ c)) (X 0)) (cAxis n (lIs 1 ↑(σ c)) (X 1)) (cAxis n (lIs 2 ↑(σ c)) (X 2)) (X 0) (X 1) (X 2)
  have e x : lIs (σ x) (σ c) = lIs x c := by simp [lIs, Fin.val_inj]
  simpa [ap, A, e] using ap_perm σ (fun x y z => cTab t (A x) (A y) (A z) (X x) (X y) (X z)) fun _ _ _ => by simp only [cTab]; constructor <;> ac_rfl
def mv := g.site p + g.t
theorem gap_mv : gap (mv p g) (mv q g) = gap p q ∘ g.dir.symm := by ext; /-> x✝ : Fin 3  ⊢ gap (mv p g) (mv q g) x✝ = (gap p q ∘ ⇑(Equiv.symm g.dir)) x✝ -/ simp [gap, mv, Iso.site_apply, ← mul_sub, Int.natAbs_mul]
theorem gap_iso : gap (mv p g) (g.bond f) = gap p f ∘ g.dir.symm := g.mid2_bond f ▸ gap_mv ..
theorem dd_iso : dd (mv p g) (g.bond f) = dd p f := by rw [dd, gap_iso, sq_perm, dd]
theorem val_iso : val t (mv p g) (g.bond f) = val t p f := by rw [val, gap_iso, val_perm]; /-> ⊢ ap (cVal t ↑((Equiv.symm g.dir) (g.bond f).2)) (gap p (mid2 f)) = val t p f -/ simp [Iso.bond_apply, val]
theorem canon : ∃ g : Iso, g.dir = σ.symm ∧ ∀ c, mv p g c = p (σ c) % 2 ∧ mv q g c = p (σ c) % 2 + (gap p q ∘ σ) c := by
  let s c : ℤˣ := if p (σ c) ≤ q (σ c) then 1 else -1; refine ⟨⟨σ.symm, s, fun c => -(s c * p (σ c) / 2)⟩, rfl, fun c => ?_⟩
  --> c : Fin 3
  --> ⊢ mv p { dir := Equiv.symm σ, neg := s, t := fun c => -(↑(s c) * p (σ c) / 2) } c = p (σ c) % 2 ∧ mv q { dir := Equiv.symm σ, neg := s, t := fun c => -(↑(s c) * p (σ c) / 2) } c = p (σ c) % 2 + ↑((gap p q ∘ ⇑σ) c)
  dsimp [mv, Iso.site_apply, s, gap]; /-> ⊢ ↑(if p (σ c) ≤ q (σ c) then 1 else -1) * p (σ c) + -(↑(if p (σ c) ≤ q (σ c) then 1 else -1) * p (σ c) / 2) + -(↑(if p (σ c) ≤ q (σ c) then 1 else -1) * p (σ c) / 2) = p (σ c) % 2 ∧ ↑(if p (σ c) ≤ q (σ c) then 1 else -1) * q (σ c) + -(↑(if p (σ c) ≤ q (σ c) then 1 else -1) * p (σ c) / 2) + -(↑(if p (σ c) ≤ q (σ c) then 1 else -1) * p (σ c) / 2) = p (σ c) % 2 + ↑(q (σ c) - p (σ c)).natAbs -/ split <;> simp only [Units.val_one, Units.val_neg] <;> omega
theorem Ty.perm {p} (h : Ty p e) : Ty (p ∘ σ) e := by have := Equiv.sum_comp σ (p · % 2); /-> this : ∑ i, p (σ i) % 2 = ∑ i, p i % 2 -/ simp_all [Ty, Fin.sum_univ_three]
theorem Ty.par {p} (h : Ty p e) : (∑ c, gap p f c % 2) % 2 = e := by simp only [Fin.sum_univ_three, gap_par, Ty] at *; generalize f.2 = j; /-> h : p 0 % 2 + p 1 % 2 + p 2 % 2 + ↑e = 1;  j : Fin 3  ⊢ (((p 0 % 2).toNat + lIs ↑0 ↑j) % 2 + ((p 1 % 2).toNat + lIs ↑1 ↑j) % 2 + ((p 2 % 2).toNat + lIs ↑2 ↑j) % 2) % 2 = e -/ fin_cases j <;> dsimp [lIs] <;> omega
theorem Ty.canon {p} (h : Ty p e) (l : dd p f < cEdge (cKT t e) ^ 2) : ∃ (σ : Equiv.Perm _) (X : _), σ 0 = f.2 ∧ gap p f ∘ σ = X ∧ (X 0 + X 1 + X 2) % 2 = e ∧
    ap (cClass t) X = 0 ∧ (∀ c, X c < cEdge (cKT t e) / 8 + 1) ∧ dd p f = ap cSq X ∧ ∀ t, val t p f = ap (cVal t 0) X := by
  obtain ⟨σ, i, j⟩ : ∃ σ : Equiv.Perm (Fin 3), σ 0 = f.2 ∧ gap p f (σ 2) ≤ gap p f (σ 1) := by
    obtain k | k := le_total (gap p f (f.2 + 2)) (gap p f (f.2 + 1)); /-> k : gap p (mid2 f) (f.2 + 2) ≤ gap p (mid2 f) (f.2 + 1) -/ exacts [⟨.addLeft f.2, add_zero _, k⟩, ⟨.trans (.neg _) (.addLeft f.2), add_zero _, k⟩]
  have s := h.par f; rw [← Equiv.sum_comp σ, Fin.sum_univ_three] at s; rw [dd, ← sq_perm σ] at l; replace s : (gap p f (σ 0) + gap p f (σ 1) + gap p f (σ 2)) % 2 = e := by omega
  --> l : ap cSq (gap p (mid2 f) ∘ ⇑σ) < cEdge (cKT t e) ^ 2
  refine ⟨σ, _, i, rfl, s, if_pos ⟨?_, j, s ▸ l⟩, fun c => by have := gap_lt l c; omega, (sq_perm ..).symm, fun t => by rw [val, ← i, ← val_perm, Fin.val_zero]⟩
  --> ⊢ (gap p (mid2 f) ∘ ⇑σ) 1 % 2 + (gap p (mid2 f) ∘ ⇑σ) 2 % 2 ≤ (gap p (mid2 f) ∘ ⇑σ) 0 % 2
  have := h.perm σ; simp only [Ty, Function.comp_apply, gap_par, lIs, Fin.val_inj, ← i, σ.apply_eq_iff_eq] at this ⊢; dsimp; /-> this : p (σ 0) % 2 + p (σ 1) % 2 + p (σ 2) % 2 + ↑e = 1  ⊢ (p (σ 1) % 2).toNat % 2 + (p (σ 2) % 2).toNat % 2 ≤ ((p (σ 0) % 2).toNat + 1) % 2 -/ omega
def Cube (ξ : E3) (p) (f : Bond) := ∀ c, |ξ c - pos p f c| < 8
theorem Cube.le {p f} (h : Cube ξ p f) : ‖ξ - pos p f‖ ≤ 14 := (norm_cube fun c => (h c).le).trans (by norm_num)
theorem Cube.dst {p f} (h : Cube ξ p f) : -14 ≤ ‖ξ‖ - dst p f ∧ ‖ξ‖ - dst p f ≤ 14 := by grw [← abs_le, ← norm_pos, abs_norm_sub_norm_le, h.le]
theorem Cube.move {p f} (h : Cube ξ p f) : Cube (ξ - pos p q) q f := by simpa [Cube, pos_sub p q f] using h
theorem sum_dir {S : Finset Bond} (h : ∀ f ∈ S, Cube ξ a f) {F : Bond → ℝ} {G : Fin 3 → ℝ} (p : ∀ j, 0 ≤ G j) (k : ∀ f, Cube ξ a f → F f ≤ G f.2) : ∑ f ∈ S, F f ≤ ∑ j, G j := by
  grw [sum_le_sum fun f m => k f (h f m), ← sum_image (g := Prod.snd) fun e i f j k => ?_, sum_le_univ_sum_of_nonneg p]
  --> e : Site × Fin 3;  i : e ∈ ↑S;  f : Site × Fin 3;  j : f ∈ ↑S;  k : e.2 = f.2  ⊢ e = f
  refine Prod.ext (funext fun c => ?_) k; have a := abs_lt.1 (h e i c); have b := abs_lt.1 (h f j c); simp [pos, mid2_eq, k] at a b
  --> h : ∀ f ∈ S, Cube ξ (mid2 a✝) f;  k✝ : ∀ (f : Bond), Cube ξ (mid2 a✝) f → F f ≤ G f.2;  c : Fin 3
  --> a : 8 * (2 * ↑(e.1 c) + ↑(lIs ↑c ↑f.2) - (2 * ↑(a✝.1 c) + ↑(lIs ↑c ↑a✝.2))) < 8 + ξ.ofLp c ∧ ξ.ofLp c - 8 * (2 * ↑(e.1 c) + ↑(lIs ↑c ↑f.2) - (2 * ↑(a✝.1 c) + ↑(lIs ↑c ↑a✝.2))) < 8
  --> b : 8 * (2 * ↑(f.1 c) + ↑(lIs ↑c ↑f.2) - (2 * ↑(a✝.1 c) + ↑(lIs ↑c ↑a✝.2))) < 8 + ξ.ofLp c ∧ ξ.ofLp c - 8 * (2 * ↑(f.1 c) + ↑(lIs ↑c ↑f.2) - (2 * ↑(a✝.1 c) + ↑(lIs ↑c ↑a✝.2))) < 8
  --> ⊢ e.1 c = f.1 c
  apply le_antisymm <;> apply Int.le_of_lt_add_one <;> rify <;> linarith
theorem sum_ang (p : 0 < ‖ξ‖) : ∑ j, |ang ξ c j| ≤ 3.102 ∧ ∑ j, |ang ξ c j| ^ 2 ≤ 4 := by
  have e : ‖ξ‖ ^ 2 = ξ c ^ 2 + ξ (c + 1) ^ 2 + ξ (c + 2) ^ 2 := by fin_cases c <;> simp [norm_sq] <;> ring
  rw [← Equiv.sum_comp (.addLeft c), ← Equiv.sum_comp (.addLeft c) (|ang ξ c ·| ^ 2)]; simp [Fin.sum_univ_three, ang, nn, abs_div, ← sq]
  --> ⊢ |1 - 3 * (ξ.ofLp c ^ 2 / ‖ξ‖ ^ 2)| + 3 * (|ξ.ofLp c| * |ξ.ofLp (c + 1)| / ‖ξ‖ ^ 2) + 3 * (|ξ.ofLp c| * |ξ.ofLp (c + 2)| / ‖ξ‖ ^ 2) ≤ 3.102 ∧ (1 - 3 * (ξ.ofLp c ^ 2 / ‖ξ‖ ^ 2)) ^ 2 + (3 * (ξ.ofLp c * ξ.ofLp (c + 1) / ‖ξ‖ ^ 2)) ^ 2 + (3 * (ξ.ofLp c * ξ.ofLp (c + 2) / ‖ξ‖ ^ 2)) ^ 2 ≤ 4
  replace p := pow_pos p 2; generalize ‖ξ‖ ^ 2 = s, ξ c = x, ξ (c + 1) = y, ξ (c + 2) = z at *; constructor
  --> s x y z : ℝ;  e : s = x ^ 2 + y ^ 2 + z ^ 2;  p : 0 < s
  --> ⊢ |1 - 3 * (x ^ 2 / s)| + 3 * (|x| * |y| / s) + 3 * (|x| * |z| / s) ≤ 3.102
  · have q (y : ℝ) := sq_nonneg (1500 * |x| - 4102 * |y|); rw [abs, max_def]
    --> q : ∀ (y : ℝ), 0 ≤ (1500 * |x| - 4102 * |y|) ^ 2
    --> ⊢ (if 1 - 3 * (x ^ 2 / s) ≤ -(1 - 3 * (x ^ 2 / s)) then -(1 - 3 * (x ^ 2 / s)) else 1 - 3 * (x ^ 2 / s)) + 3 * (|x| * |y| / s) + 3 * (|x| * |z| / s) ≤ 3.102
    split <;> field_simp <;> linarith only [e, q y, q z, sq_abs x, sq_abs y, sq_abs z, sq_nonneg x, sq_nonneg y, sq_nonneg z, sq_nonneg (|x| - |y|), sq_nonneg (|x| - |z|)]
  --> s x y z : ℝ;  e : s = x ^ 2 + y ^ 2 + z ^ 2;  p : 0 < s
  --> ⊢ (1 - 3 * (x ^ 2 / s)) ^ 2 + (3 * (x * y / s)) ^ 2 + (3 * (x * z / s)) ^ 2 ≤ 4
  · field_simp; rw [e, ← sub_nonneg]; ring_nf; /-> ⊢ 0 ≤ x ^ 2 * y ^ 2 * 3 + x ^ 2 * z ^ 2 * 3 + y ^ 2 * z ^ 2 * 6 + y ^ 4 * 3 + z ^ 4 * 3 -/ positivity
theorem lg_pos (n) : 0 < cLg n := by unfold cLg; /-> ⊢ 0 < 1.002 ^ n / 1.002 ^ cZero -/ positivity
theorem lg_mono (h : k ≤ l) : cLg k ≤ cLg l := by unfold cLg; gcongr; /-> ⊢ 1 ≤ 1.002 -/ norm_num
theorem env_pos (t e k) : 0 < cEnv t e k := lg_pos _
theorem val_pos (t p f) : 0 < val t p f := lg_pos _
theorem Ty.eq {p} (h : Ty p e) (l : cEdge (cKT t e) ^ 2 ≤ dd p f) : val t p f = cEnv t e (cBin (dd p f)) := by
  have := h.par f; simp only [Fin.sum_univ_three, dd, ap] at this l ⊢; /-> l : cEdge (cKT t e) ^ 2 ≤ cSq (gap p (mid2 f) 0) (gap p (mid2 f) 1) (gap p (mid2 f) 2);  this : (gap p (mid2 f) 0 % 2 + gap p (mid2 f) 1 % 2 + gap p (mid2 f) 2 % 2) % 2 = e  ⊢ val t p f = cEnv t e (cBin (cSq (gap p (mid2 f) 0) (gap p (mid2 f) 1) (gap p (mid2 f) 2))) -/ simp [val, ap, cVal, cCode, ↓this, l.not_gt, cEnv]

variable [U : Fact Dec.Sum.Facts]
theorem bin (q) : cBin q ≤ cK ∧ cEdge (cBin q) ^ 2 ≤ q ∧ ∀ l ≤ cK, cEdge l ^ 2 ≤ q → l ≤ cBin q := bin_spec U.1.1.1 q
theorem env_anti (j : e < 3) (h : l ≤ k) (m : k ≤ cK) (i : t < 7 := by omega) : cEnv t e k ≤ cEnv t e l := lg_mono (U.1.2.2.1 _ (by omega) _ (by omega) t i e j)
theorem Ty.le {p} (h : Ty p e) (l : n ≤ dd p f) (i : t < 7 := by omega) : val t p f ≤ cEnv t e (cBin n) :=
  le_trans (lg_mono (by rw [← h.par f, Fin.sum_univ_three]; apply Nat.sub_le)) (env_anti h.lt.step ((bin _).2.2 _ (bin n).1 ((bin n).2.1.trans l)) (bin _).1)

variable [Fact Lat.Num.Facts] [Fact Dec.Tail.Facts]
theorem bare_le (m : i < 4) : |vec o i f| ≤ val 0 (src o i) f := by
  have t := ty_src o m; obtain h | h := le_or_gt (cS ^ 2) (dd (src o i) f)
  --> t : Ty (src o i) (i / 3);  h : cS ^ 2 ≤ dd (src o i) (mid2 f)
  · obtain ⟨⟨-, k, s⟩, -, -, u, -⟩ := U.1; obtain ⟨n, j, l⟩ := bin (dd (src o i) f); replace l := l _ k h
    --> k : cKS ≤ cK;  s : 414 ≤ cS
    --> u : ∀ p < 3, ∀ k < cK + 1, 3 * cDip (↑(max (cEdge k) (cS - 14))) (0.913 + 0.121 * ↑p) ^ p ≤ cEnv 6 p k ∧ (k < cKS ∨ (if p = 0 then cDip (↑(cEdge k)) 2 else cPole ↑(cEdge k)) ≤ cEnv 0 p k)
    --> n : cBin (dd (src o i) (mid2 f)) ≤ cK
    --> j : cEdge (cBin (dd (src o i) (mid2 f))) ^ 2 ≤ dd (src o i) (mid2 f)
    --> l : cKS ≤ cBin (dd (src o i) (mid2 f))
    grw [t.eq f (t := 0) h, ← (u _ t.lt.step _ (Nat.lt_succ_of_le n)).2.resolve_left l.not_gt]; replace s := (s.trans (edge_mono l)).trans' (c := 400) (by simp); rify at s; rw [le_dd] at j
    --> j : ↑(cEdge (cBin (dd (src o i) (mid2 f)))) ≤ dst (src o i) (mid2 f)
    --> s : 400 ≤ ↑(cEdge (cBin (dd (src o i) (mid2 f))))
    --> ⊢ |(vec o i).fn f| ≤ if i / 3 = 0 then cDip (↑(cEdge (cBin (dd (src o i) (mid2 f))))) 2 else cPole ↑(cEdge (cBin (dd (src o i) (mid2 f))))
    obtain ⟨rfl, x, y⟩ | ⟨i, rfl, x, y⟩ := src_eq o m <;> rw [x] at j s <;> rw [x, y]; exact pole (a := (o, 0)) s j
    --> i : Fin 3;  m : ↑i < 4;  t : Ty (src o ↑i) (↑i / 3);  h : cS ^ 2 ≤ dd (src o ↑i) (mid2 f)
    --> n : cBin (dd (src o ↑i) (mid2 f)) ≤ cK
    --> j : ↑(cEdge (cBin (dd (mid2 (o, i)) (mid2 f)))) ≤ dst (mid2 (o, i)) (mid2 f)
    --> l : cKS ≤ cBin (dd (src o ↑i) (mid2 f));  s : 400 ≤ ↑(cEdge (cBin (dd (mid2 (o, i)) (mid2 f))))
    --> x : src o ↑i = mid2 (o, i);  y : vec o ↑i = rho (o, i)
    --> ⊢ |(rho (o, i)).fn f| ≤ if ↑i / 3 = 0 then cDip (↑(cEdge (cBin (dd (mid2 (o, i)) (mid2 f))))) 2 else cPole ↑(cEdge (cBin (dd (mid2 (o, i)) (mid2 f))))
    rw [← norm_pos] at j; have := unit_pos
    --> j : ↑(cEdge (cBin (dd (mid2 (o, i)) (mid2 f)))) ≤ ‖pos (mid2 (o, i)) (mid2 f)‖;  this : 0 < lUnit
    have e := abs_le_of_sq_le_sq ((single_le_sum (fun _ _ => sq_nonneg _) (mem_univ f.2)).trans ((sum_ang i (j.trans_lt' (by linarith))).2.trans (by norm_num))) zero_le_two
    --> e : |(|ang (pos (mid2 (o, i)) (mid2 f)) i f.2|)| ≤ 2
    grw [dipole s j (a := (o, i)) (f := f) (by simp [pos]), if_pos (by omega)]; unfold cDip; gcongr; exact pow_nonneg (by linarith) _; /-> ⊢ |ang (pos (mid2 (o, i)) (mid2 f)) (o, i).2 f.2| ≤ 2 -/ simpa using e
  --> t : Ty (src o i) (i / 3);  h : dd (src o i) (mid2 f) < cS ^ 2
  obtain ⟨σ, X, z, x, -, c, l, -, v⟩ := t.canon f (t := 0) h; obtain ⟨g, d, e⟩ := canon (src o i) f σ
  --> σ : Equiv.Perm (Fin 3);  X : Fin 3 → ℕ;  z : σ 0 = f.2;  x : gap (src o i) (mid2 f) ∘ ⇑σ = X
  --> c : ap (cClass 0) X = 0;  l : ∀ (c : Fin 3), X c < cEdge (cKT 0 (i / 3)) / 8 + 1
  --> v : ∀ (t : ℕ), val t (src o i) f = ap (cVal t 0) X;  g : Iso;  d : g.dir = Equiv.symm σ
  --> e : ∀ (c : Fin 3), mv (src o i) g c = src o i (σ c) % 2 ∧ mv (mid2 f) g c = src o i (σ c) % 2 + ↑((gap (src o i) (mid2 f) ∘ ⇑σ) c)
  obtain ⟨s, j, k, p, q⟩ : ∃ s, ∃ j < 4, mv (src o i) g = src s j ∧ |vec o i f| = |ker (j / 3) (s, .ofNat 3 j) (g.bond f)| := by
    obtain ⟨-, x, y⟩ | ⟨i, -, x, y⟩ := src_eq o m <;> rw [x, y]
    --> x : src o i = o + o;  y : vec o i = flow o
    --> ⊢ ∃ s, ∃ j < 4, mv (o + o) g = src s j ∧ |(flow o).fn f| = |ker (j / 3) (s, Fin.ofNat 3 j) (g.bond f)|
    · exact ⟨g.site o, 3, by simp, by ext c; simp [mv, src, Iso.site_apply, lIs, c.2.ne]; ring, by simp [ker, Iso.flow_eq]⟩
    --> m : i✝ < 4;  t : Ty (src o i✝) (i✝ / 3);  h : dd (src o i✝) (mid2 f) < cS ^ 2
    --> x✝ : gap (src o i✝) (mid2 f) ∘ ⇑σ = X;  l : ∀ (c : Fin 3), X c < cEdge (cKT 0 (i✝ / 3)) / 8 + 1
    --> v : ∀ (t : ℕ), val t (src o i✝) f = ap (cVal t 0) X
    --> e : ∀ (c : Fin 3), mv (src o i✝) g c = src o i✝ (σ c) % 2 ∧ mv (mid2 f) g c = src o i✝ (σ c) % 2 + ↑((gap (src o i✝) (mid2 f) ∘ ⇑σ) c)
    --> i : Fin 3;  x : src o i✝ = mid2 (o, i);  y : vec o i✝ = rho (o, i)
    --> ⊢ ∃ s, ∃ j < 4, mv (mid2 (o, i)) g = src s j ∧ |(rho (o, i)).fn f| = |ker (j / 3) (s, Fin.ofNat 3 j) (g.bond f)|
    · exact ⟨_, _, (g.bond (o, i)).2.2.step, (g.mid2_bond _).symm.trans (funext (mid2_eq _)), by simp [ker, Nat.div_eq_of_lt, Iso.rho_eq]⟩
  grw [v, ap, ← (U.1.2.1 _ (l 0) _ (l 1) _ (l 2)).neg_resolve_left c, q, ← sub_le_iff_le_add', abs_sub_abs_le_abs_sub]
  --> ⊢ |ker (j / 3) (s, Fin.ofNat 3 j) (g.bond f) - lKer ((X 0 + X 1 + X 2) % 2) 0 0 0 (X 1 % 2 + 2 * (X 2 % 2)) (X 0 / 2) ((X 1 + 1) / 2) ((X 2 + 1) / 2) 0| ≤ lKerErr ((X 0 + X 1 + X 2) % 2) (lLen (X 0 / 2) ((X 1 + 1) / 2) ((X 2 + 1) / 2))
  replace z : (g.bond f).2 = 0 := by simp [Iso.bond_apply, d, ← z]
  rw [x, p, mv, ← g.mid2_bond] at e; generalize g.bond f = B, src o i = P at e z ⊢; clear * - e z k U; have a := kernel.approx (j / 3) (by omega) (s, .ofNat 3 j) B 0 0 0 (X 0 / 2) ((X 1 + 1) / 2) ((X 2 + 1) / 2)
  --> B : Bond;  P : Site;  e : ∀ (c : Fin 3), src s j c = P (σ c) % 2 ∧ mid2 B c = P (σ c) % 2 + ↑(X c)
  --> z : B.2 = 0
  --> a : B.1 - (s, Fin.ofNat 3 j).1 = ![↑(X 0 / 2) - ↑0, ↑((X 1 + 1) / 2) - ↑0, ↑((X 2 + 1) / 2) - ↑0] → |ker (j / 3) (s, Fin.ofNat 3 j) B - lKer (j / 3) 0 0 0 (↑(s, Fin.ofNat 3 j).2) (X 0 / 2) ((X 1 + 1) / 2) ((X 2 + 1) / 2) ↑B.2| ≤ lKerErr (j / 3) (len (B.1 - (s, Fin.ofNat 3 j).1))
  --> ⊢ |ker (j / 3) (s, Fin.ofNat 3 j) B - …| ≤ …
  obtain ⟨x, y, e⟩ : (X 0 + X 1 + X 2) % 2 = j / 3 ∧ X 1 % 2 + 2 * (X 2 % 2) = j % 3 ∧ B.1 - s = ![((X 0 / 2 : ℕ) : ℤ), ((X 1 + 1) / 2 : ℕ), ((X 2 + 1) / 2 : ℕ)] := by
    clear a; interval_cases j <;> simp [mid2_eq, src, z, lIs, funext_iff, Fin.forall_fin_succ] at e ⊢ <;> omega
  simp only [e, z] at a; rw [x, y]; /-> a : ![↑(X 0 / 2), ↑((X 1 + 1) / 2), ↑((X 2 + 1) / 2)] = … → |ker (j / 3) (s, Fin.ofNat 3 j) B - lKer (j / 3) 0 0 0 (↑(Fin.ofNat 3 j)) (X 0 / 2) ((X 1 + 1) / 2) ((X 2 + 1) / 2) ↑0| ≤ lKerErr (j / 3) (len ![↑(X 0 / 2), ↑((X 1 + 1) / 2), ↑((X 2 + 1) / 2)])  ⊢ |ker (j / 3) (s, Fin.ofNat 3 j) B - lKer (j / 3) 0 0 0 (j % 3) (X 0 / 2) ((X 1 + 1) / 2) ((X 2 + 1) / 2) 0| ≤ lKerErr (j / 3) … -/ exact a (by simp)
theorem src_bond : src a.1 a.2 = a ∧ vec a.1 a.2 = rho a := by simp [funext_iff, src, mid2_eq, vec, a.2.2.ne]
theorem rho_le : |rho a f| ≤ val 0 a f := by simpa [src_bond] using bare_le a.1 f a.2.2.step
theorem summed {p} {S : Finset Bond} (h : ∀ f ∈ S, Cube ξ a f) (i : p < 3) (k : l ≤ cK) (e : cEdge l ≤ ‖ξ‖) : ∑ f ∈ S, |rho a f| ^ p ≤ cEnv 6 p l := by
  obtain ⟨⟨-, -, s⟩, -, -, f, n, -⟩ := U.1; obtain o | o := le_or_gt ((cS - 14 : ℕ) : ℝ) ‖ξ‖
  --> s : 414 ≤ cS
  --> f : ∀ p < 3, ∀ k < cK + 1, 3 * cDip (↑(max (cEdge k) (cS - 14))) (0.913 + 0.121 * ↑p) ^ p ≤ cEnv 6 p k ∧ (k < cKS ∨ (if p = 0 then cDip (↑(cEdge k)) 2 else cPole ↑(cEdge k)) ≤ cEnv 0 p k)
  --> n : ∀ x < cS / 8, ∀ y < cS / 8, ∀ z < cS / 8, (cS - 14) ^ 2 ≤ cSq x y z ∨ ∀ p < 3, ∀ i < 3, ∑ j ∈ range 3, cVal 0 j (x + (x + lIs 0 i + lIs 0 j) % 2) (y + (y + lIs 1 i + lIs 1 j) % 2) (z + (z + lIs 2 i + lIs 2 j) % 2) ^ p ≤ cEnv 6 p (cBin (cSq (x + 1) (y + 1) (z + 1)))
  --> o : ↑(cS - 14) ≤ ‖ξ‖
  · grw [← (f p i l (by omega)).1]; generalize z : ((max (cEdge l) (cS - 14) : ℕ) : ℝ) = d
    --> d : ℝ;  z : ↑(max (cEdge l) (cS - 14)) = d
    --> ⊢ ∑ f ∈ S, |(rho a).fn f| ^ p ≤ 3 * cDip d (0.913 + 0.121 * ↑p) ^ p
    have q : 400 ≤ d := by rw [← z]; norm_cast; /-> ⊢ 400 ≤ max (cEdge l) (cS - 14) -/ omega
    have m : d ≤ ‖ξ‖ := by simp [← z, e, o]
    have r : 0 < d / 16 - 1.9 := by linarith
    have := unit_pos; grw [sum_dir a h (G := fun j => cDip d |ang ξ a.2 j| ^ p) (fun _ => by unfold cDip; positivity) fun f c => by grw [dipole q m c.le]]
    --> this : 0 < lUnit  ⊢ ∑ j, cDip d |ang ξ a.2 j| ^ p ≤ 3 * cDip d (0.913 + 0.121 * ↑p) ^ p
    have ⟨x, y⟩ := sum_ang a.2 (m.trans_lt' (by linarith)); simp only [Fin.sum_univ_three, cDip, add_assoc _ (10 / _ : ℝ)] at x y ⊢; generalize d / 16 - 1.9 = d at r ⊢
    --> z : ↑(max (cEdge l) (cS - 14)) = d✝;  q : 400 ≤ d✝;  m : d✝ ≤ ‖ξ‖
    --> x : |ang ξ a.2 0| + |ang ξ a.2 1| + |ang ξ a.2 2| ≤ 3.102
    --> y : |ang ξ a.2 0| ^ 2 + |ang ξ a.2 1| ^ 2 + |ang ξ a.2 2| ^ 2 ≤ 4;  r : 0 < d
    --> ⊢ (1152 * lUnit * (|ang ξ a.2 0| + (10 / d + 1e-3)) / d ^ 3) ^ p + (1152 * lUnit * (|ang ξ a.2 1| + (10 / d + 1e-3)) / d ^ 3) ^ p + (1152 * lUnit * (|ang ξ a.2 2| + (10 / d + 1e-3)) / d ^ 3) ^ p ≤ 3 * (1152 * lUnit * (0.913 + 0.121 * ↑p + (10 / d + 1e-3)) / d ^ 3) ^ p
    have z : 0 < 10 / d + 1e-3 := by positivity
    generalize 10 / d + 1e-3 = e at z ⊢; /-> e : ℝ;  z : 0 < e  ⊢ (1152 * lUnit * (|ang ξ a.2 0| + e) / d ^ 3) ^ p + (1152 * lUnit * (|ang ξ a.2 1| + e) / d ^ 3) ^ p + (1152 * lUnit * (|ang ξ a.2 2| + e) / d ^ 3) ^ p ≤ 3 * (1152 * lUnit * (0.913 + 0.121 * ↑p + e) / d ^ 3) ^ p -/ interval_cases p <;> push_cast <;> field_simp <;> nlinarith only [x, y, z]
  --> s : 414 ≤ cS
  --> f : ∀ p < 3, ∀ k < cK + 1, 3 * cDip (↑(max (cEdge k) (cS - 14))) (0.913 + 0.121 * ↑p) ^ p ≤ cEnv 6 p k ∧ (k < cKS ∨ (if p = 0 then cDip (↑(cEdge k)) 2 else cPole ↑(cEdge k)) ≤ cEnv 0 p k)
  --> n : ∀ x < cS / 8, ∀ y < cS / 8, ∀ z < cS / 8, (cS - 14) ^ 2 ≤ cSq x y z ∨ ∀ p < 3, ∀ i < 3, ∑ j ∈ range 3, cVal 0 j (x + (x + lIs 0 i + lIs 0 j) % 2) (y + (y + lIs 1 i + lIs 1 j) % 2) (z + (z + lIs 2 i + lIs 2 j) % 2) ^ p ≤ cEnv 6 p (cBin (cSq (x + 1) (y + 1) (z + 1)))
  --> o : ‖ξ‖ < ↑(cS - 14)
  let X c := ⌊|ξ c| / 8⌋₊; have x c : (X c : ℝ) ≤ |ξ c| / 8 := Nat.floor_le (by positivity); have y c : |ξ c| / 8 < X c + 1 := Nat.lt_floor_add_one _
  have q : ap cSq X < (cS - 14) ^ 2 := by rify [ap, cSq, ← sq]; grw [x, x, x, ← o, norm_sq]; /-> ⊢ 64 * ((|ξ.ofLp 0| / 8) ^ 2 + (|ξ.ofLp 1| / 8) ^ 2 + (|ξ.ofLp 2| / 8) ^ 2) ≤ ξ.ofLp 0 ^ 2 + ξ.ofLp 1 ^ 2 + ξ.ofLp 2 ^ 2 -/ linarith [sq_abs (ξ 0), sq_abs (ξ 1), sq_abs (ξ 2)]
  have r c : X c < cS / 8 := by have := gap_lt q c; /-> this : 8 * X c < cS - 14 -/ omega
  refine le_trans ?_ (((n _ (r 0) _ (r 1) _ (r 2)).resolve_left q.not_ge p i _ a.2.2).trans (env_anti i ((bin _).2.2 _ k ?_) (bin _).1))
  swap; /-> ⊢ cEdge l ^ 2 ≤ cSq (X 0 + 1) (X 1 + 1) (X 2 + 1) -/ · rify [cSq, ← sq]; grw [← y, ← y, ← y, e, norm_sq]; /-> ⊢ ξ.ofLp 0 ^ 2 + ξ.ofLp 1 ^ 2 + ξ.ofLp 2 ^ 2 ≤ 64 * ((|ξ.ofLp 0| / 8) ^ 2 + (|ξ.ofLp 1| / 8) ^ 2 + (|ξ.ofLp 2| / 8) ^ 2) -/ linarith [sq_abs (ξ 0), sq_abs (ξ 1), sq_abs (ξ 2)]
  --> ⊢ ∑ f ∈ S, |(rho a).fn f| ^ p ≤ ∑ j ∈ range 3, cVal 0 j (X 0 + (X 0 + lIs 0 ↑a.2 + lIs 0 j) % 2) (X 1 + (X 1 + lIs 1 ↑a.2 + lIs 1 j) % 2) (X 2 + (X 2 + lIs 2 ↑a.2 + lIs 2 j) % 2) ^ p
  rw [sum_range]; refine sum_dir a h (fun _ => pow_nonneg (lg_pos _).le _) fun f m => ?_
  --> f : Bond;  m : Cube ξ (mid2 a) f
  --> ⊢ |(rho a).fn f| ^ p ≤ cVal 0 (↑f.2) (X 0 + (X 0 + lIs 0 ↑a.2 + lIs 0 ↑f.2) % 2) (X 1 + (X 1 + lIs 1 ↑a.2 + lIs 1 ↑f.2) % 2) (X 2 + (X 2 + lIs 2 ↑a.2 + lIs 2 ↑f.2) % 2) ^ p
  have z c : gap a f c = X c + (X c + lIs c a.2 + lIs c f.2) % 2 := by
    have := gap_bond a f c; suffices X c < gap a f c + 1 ∧ gap a f c < X c + 2 by omega
    --> this : gap (mid2 a) (mid2 f) c % 2 = (lIs ↑c ↑a.2 + lIs ↑c ↑f.2) % 2
    have := abs_lt.1 ((abs_abs_sub_abs_le _ _).trans_lt (m c)); rify; simp [gap, pos] at this ⊢; /-> this : 8 * |↑(mid2 f c) - ↑(mid2 a c)| < 8 + |ξ.ofLp c| ∧ |ξ.ofLp c| - 8 * |↑(mid2 f c) - ↑(mid2 a c)| < 8  ⊢ ↑(X c) < |↑(mid2 f c) - ↑(mid2 a c)| + 1 ∧ |↑(mid2 f c) - ↑(mid2 a c)| < ↑(X c) + 2 -/ constructor <;> linarith [x c, y c]
  grw [rho_le, val, ap, z, z, z]; /-> ⊢ cVal 0 (↑f.2) (X 0 + (X 0 + lIs ↑0 ↑a.2 + lIs ↑0 ↑f.2) % 2) (X 1 + (X 1 + lIs ↑1 ↑a.2 + lIs ↑1 ↑f.2) % 2) (X 2 + (X 2 + lIs ↑2 ↑a.2 + lIs ↑2 ↑f.2) % 2) ^ p ≤ … -/ rfl
end Dec
end Mag
end
end

section -- Dec.Smear
/-! Sums over bonds as integrals over slices of shells. -/
noncomputable section
namespace Mag.Dec
open Numerics Finset Mag.Lat MeasureTheory RealInnerProductSpace
variable (a b : Site) (f : Bond) {B : Bond} {m k l τ s : ℕ} {u : E3} {S : Finset Bond} {r n r' n' : ℝ}

open Set in
theorem vol_slice (h : ‖u‖ = 1) (l x y) : volume {ξ : E3 | ⟪u, ξ⟫ ∈ Set.Ico x y ∧ ‖ξ‖ ∈ Set.Ico (cEdge l : ℝ) (cEdge (l + 1))} ≤ .ofReal (4096 * cVol l) * .ofReal (y - x) := by
  obtain ⟨R, e⟩ : ∃ R : E3 ≃ₗᵢ[ℝ] E3, R u = .single 0 1 := ⟨_, Submodule.reflection_sub (by simp [h])⟩
  have m := (((MeasurePreserving.id volume).prod Complex.volume_preserving_equiv_pi.symm).comp (volume_preserving_piFinSuccAbove (fun _ => ℝ) 0)).comp
    ((PiLp.volume_preserving_ofLp _).comp R.measurePreserving)
  --> m : MeasurePreserving ((Prod.map id ⇑Complex.measurableEquivPi.symm ∘ ⇑(MeasurableEquiv.piFinSuccAbove (fun x => ℝ) 0)) ∘ WithLp.ofLp ∘ ⇑R) volume (volume.prod volume)
  have p : (cEdge l : ℝ) ^ 2 ≤ cEdge (l + 1) ^ 2 := by grw [edge_mono l.le_succ]
  refine le_trans (measure_mono fun ξ ⟨a, b, c⟩ => ?_) (le_trans (m.measure_preimage_le {p | p.1 ∈ Set.Ico x y ∧ cEdge l ^ 2 - p.1 ^ 2 ≤ ‖p.2‖ ^ 2 ∧ ‖p.2‖ ^ 2 < cEdge (l + 1) ^ 2 - p.1 ^ 2}) ?_)
  --> ξ : E3;  x✝ : ξ ∈ {ξ | ⟪u, ξ⟫ ∈ Set.Ico x y ∧ ‖ξ‖ ∈ Set.Ico ↑(cEdge l) ↑(cEdge (l + 1))}
  --> a : ⟪u, ξ⟫ ∈ Set.Ico x y;  b : ↑(cEdge l) ≤ ‖ξ‖;  c : ‖ξ‖ < ↑(cEdge (l + 1))
  --> ⊢ ξ ∈ (Prod.map id ⇑Complex.measurableEquivPi.symm ∘ ⇑(MeasurableEquiv.piFinSuccAbove (fun x => ℝ) 0)) ∘ WithLp.ofLp ∘ ⇑R ⁻¹' {p | p.1 ∈ Set.Ico x y ∧ ↑(cEdge l) ^ 2 - p.1 ^ 2 ≤ ‖p.2‖ ^ 2 ∧ ‖p.2‖ ^ 2 < ↑(cEdge (l + 1)) ^ 2 - p.1 ^ 2}
  · rw [← R.inner_map_map, e] at a; refine ⟨by simpa [EuclideanSpace.inner_single_left] using a, ?_, ?_⟩ <;> [grw [b]; grw [← c]] <;>
      rw [← R.norm_map, norm_sq, Complex.sq_norm] <;> simp [Complex.normSq_apply, Fin.tail] <;> linarith only
  --> ⊢ (volume.prod volume) {p | p.1 ∈ Set.Ico x y ∧ ↑(cEdge l) ^ 2 - p.1 ^ 2 ≤ ‖p.2‖ ^ 2 ∧ ‖p.2‖ ^ 2 < ↑(cEdge (l + 1)) ^ 2 - p.1 ^ 2} ≤ …
  rw [Measure.prod_apply (by simp; fun_prop), ← Real.volume_Ico, ← lintegral_indicator_const measurableSet_Ico]
  --> ⊢ ∫⁻ (x_1 : ℝ), volume (Prod.mk x_1 ⁻¹' …) ≤ ∫⁻ (a : ℝ), (Set.Ico x y).indicator (fun x => ENNReal.ofReal (4096 * cVol l)) a
  refine lintegral_mono fun t => le_indicator_apply (fun _ => ?_) fun h => by simp [h, -Set.mem_Ico]
  --> t : ℝ;  x✝ : t ∈ Set.Ico x y  ⊢ volume (Prod.mk t ⁻¹' …) ≤ ENNReal.ofReal (4096 * cVol l)
  grw [measure_mono (t := Metric.ball 0 √(cEdge (l + 1) ^ 2 - t ^ 2) \ Metric.ball (0 : ℂ) √(cEdge l ^ 2 - t ^ 2)) (s := _ ⁻¹' _), measure_diff (by gcongr) measurableSet_ball.nullMeasurableSet measure_ball_ne_top]
  --> ⊢ volume (Metric.ball 0 √(↑(cEdge (l + 1)) ^ 2 - t ^ 2)) - volume (Metric.ball 0 √(↑(cEdge l) ^ 2 - t ^ 2)) ≤ ENNReal.ofReal (4096 * cVol l)
  · simp only [Complex.volume_ball, tsub_le_iff_right, ENNReal.ofReal]; norm_cast; simp [← NNReal.coe_le_coe, Real.sq_sqrt']
    --> ⊢ max (↑(cEdge (l + 1)) ^ 2 - t ^ 2) 0 * Real.pi ≤ max (4096 * cVol l) 0 + max (↑(cEdge l) ^ 2 - t ^ 2) 0 * Real.pi
    grw [← le_max_left (_ * _), cVol]; field_simp; clear * - p; /-> ⊢ max (↑(cEdge (l + 1)) ^ 2 - t ^ 2) 0 ≤ ↑(cEdge (l + 1)) ^ 2 - ↑(cEdge l) ^ 2 + max (↑(cEdge l) ^ 2 - t ^ 2) 0 -/ grind
  --> ⊢ Prod.mk t ⁻¹' … ⊆ Metric.ball 0 √(↑(cEdge (l + 1)) ^ 2 - t ^ 2) \ Metric.ball 0 √(↑(cEdge l) ^ 2 - t ^ 2)
  · intro z h; /-> z : ℂ;  h : z ∈ Prod.mk t ⁻¹' {p | p.1 ∈ Set.Ico x y ∧ ↑(cEdge l) ^ 2 - p.1 ^ 2 ≤ ‖p.2‖ ^ 2 ∧ ‖p.2‖ ^ 2 < ↑(cEdge (l + 1)) ^ 2 - p.1 ^ 2}  ⊢ z ∈ Metric.ball 0 √(↑(cEdge (l + 1)) ^ 2 - t ^ 2) \ Metric.ball 0 √(↑(cEdge l) ^ 2 - t ^ 2) -/ simpa [Real.sqrt_le_iff, -not_lt, ← not_le] using h.2.symm.imp not_le.2 id
theorem vol_nonneg (l) : 0 ≤ cVol l := by grw [cVol, ← edge_mono (l.le_add_right 1)]; /-> ⊢ 0 ≤ Real.pi * (↑(cEdge l) ^ 2 - ↑(cEdge l) ^ 2) / 4096 -/ simp
theorem locate {s : ℕ → ℕ} (z : s 0 = 0) (p : 0 ≤ r) (h : r < s k) : ∃ l < k, s l ≤ r ∧ r < s (l + 1) := by
  have ⟨l, h, k⟩ := Set.mem_iUnion₂.1 (Ico_subset_biUnion_Ico k (s · : ℕ → ℝ) ⟨by simpa [z], h⟩); /-> h✝ : r < ↑(s k✝);  l : ℕ;  h : l ∈ range k✝;  k : r ∈ Set.Ico ↑(s l) ↑(s (l + 1))  ⊢ ∃ l < k✝, ↑(s l) ≤ r ∧ r < ↑(s (l + 1)) -/ exact ⟨l, mem_range.1 h, k⟩
theorem smear (e : ‖u‖ = 1) (L N) (s : ℕ → ℕ → ℕ) (w : ℕ → ℕ → ℝ) (z : ∀ l, s l 0 = 0) (p : ∀ l < L, ∀ n, 0 ≤ w l n) {F : Bond → ℝ} (q : ∀ f, 0 ≤ F f)
    (h : ∀ f ∈ S, dst a f + 14 < cEdge L ∧ ∀ ξ l, Cube ξ a f → ⟪u, ξ⟫ < cEdge (l + 1) → ⟪u, ξ⟫ + cEdge (l + 1) < s l N)
    (k : ∀ ξ, ∀ T ⊆ S, (∀ f ∈ T, Cube ξ a f) → ∀ f ∈ T, ∀ l < L, ∀ n, cEdge l ≤ ‖ξ‖ ∧ ‖ξ‖ < cEdge (l + 1) → ⟪u, ξ⟫ + cEdge (l + 1) < s l (n + 1) → ∑ f ∈ T, F f ≤ w l n) :
    ∑ f ∈ S, F f ≤ ∑ l ∈ range L, ∑ n ∈ range N, w l n * cVol l * (s l (n + 1) - s l n : ℕ) := by classical
  have m f : MeasurableSet {ξ | Cube ξ a f} := by simp [Cube]; /-> ⊢ Measurable fun ξ => ∀ (c : Fin 3), |ξ.ofLp c - (pos a (mid2 f)).ofLp c| < 8 -/ fun_prop
  have v f : volume {ξ | Cube ξ a f} = .ofReal 4096 := by
    convert (PiLp.volume_preserving_ofLp _).measure_preimage (s := Metric.ball (pos a f).1 8) measurableSet_ball.nullMeasurableSet
    --> ⊢ {ξ | Cube ξ a f} = WithLp.ofLp ⁻¹' Metric.ball (pos a (mid2 f)).ofLp 8
    exacts [by ext; simp [Cube, dist_pi_lt_iff, Real.dist_eq], by norm_num [Real.volume_pi_ball]]
  let C (i : ℕ × ℕ) := {ξ : E3 | ⟪u, ξ⟫ ∈ Set.Ico (s i.1 i.2 - cEdge (i.1 + 1) : ℝ) (s i.1 (i.2 + 1) - cEdge (i.1 + 1)) ∧ ‖ξ‖ ∈ Set.Ico (cEdge i.1 : ℝ) (cEdge (i.1 + 1))}
  have : ∫⁻ ξ, ∑ f ∈ S, {ξ | Cube ξ a f}.indicator (fun _ => .ofReal (F f)) ξ ≤ ∫⁻ ξ, ∑ i ∈ range L ×ˢ range N, (C i).indicator (fun _ => .ofReal (w i.1 i.2)) ξ := lintegral_mono fun ξ => by
    --> ξ : E3
    --> ⊢ ∑ f ∈ S, {ξ | Cube ξ a f}.indicator (fun x => ENNReal.ofReal (F f)) ξ ≤ ∑ i ∈ range L ×ˢ range N, (C i).indicator (fun x => ENNReal.ofReal (w i.1 i.2)) ξ
    conv_lhs => simp only [Set.indicator_apply, ← sum_filter, Set.mem_setOf]
    --> ⊢ ∑ a ∈ S with Cube ξ a a, ENNReal.ofReal (F a) ≤ …
    obtain o | ⟨f, o⟩ := eq_empty_or_nonempty {f ∈ S | Cube ξ a f}; /-> o : {f ∈ S | Cube ξ a f} = ∅ -/ simp [o]
    --> f : Bond;  o : f ∈ {f ∈ S | Cube ξ a f}
    have ⟨i, c⟩ := mem_filter.1 o; have := abs_real_inner_le_norm u ξ; rw [e, one_mul, abs_le] at this
    --> i : f ∈ S;  c : Cube ξ a f;  this : -‖ξ‖ ≤ ⟪u, ξ⟫ ∧ ⟪u, ξ⟫ ≤ ‖ξ‖
    have ⟨l, x, y, y'⟩ := locate (k := L) edge_zero (norm_nonneg ξ) (by linarith [c.dst, (h f i).1])
    --> l : ℕ;  x : l < L;  y : ↑(cEdge l) ≤ ‖ξ‖;  y' : ‖ξ‖ < ↑(cEdge (l + 1))
    have ⟨n, x', z, z'⟩ := locate (z l) (by linarith) ((h f i).2 ξ l c (by linarith))
    --> n : ℕ;  x' : n < N;  z : ↑(s l n) ≤ ⟪u, ξ⟫ + ↑(cEdge (l + 1))
    --> z' : ⟪u, ξ⟫ + ↑(cEdge (l + 1)) < ↑(s l (n + 1))
    refine le_trans ?_ (single_le_sum (a := (l, n)) (by simp) (by simp [x, x']))
    --> ⊢ … ≤ (C (l, n)).indicator (fun x => ENNReal.ofReal (w (l, n).1 (l, n).2)) ξ
    grw [Set.indicator_of_mem (by exact ⟨⟨by linarith, by linarith⟩, y, y'⟩), ← ENNReal.ofReal_sum_of_nonneg (by simp [q]), k ξ _ (by simp) (by simp) f o l x n ⟨y, y'⟩ z']
  --> this : ∫⁻ (ξ : E3), ∑ f ∈ S, {ξ | Cube ξ a f}.indicator (fun x => ENNReal.ofReal (F f)) ξ ≤ ∫⁻ (ξ : E3), ∑ i ∈ range L ×ˢ range N, (C i).indicator (fun x => ENNReal.ofReal (w i.1 i.2)) ξ
  rw [lintegral_finset_sum _ fun f _ => measurable_const.indicator (m f), lintegral_finset_sum _ fun f _ => measurable_const.indicator (by simp [C]; fun_prop)] at this
  --> this : ∑ b ∈ S, ∫⁻ (a_1 : E3), {ξ | Cube ξ a b}.indicator (fun x => ENNReal.ofReal (F b)) a_1 ∂volume ≤ ∑ b ∈ range L ×ˢ range N, ∫⁻ (a : E3), (C b).indicator (fun x => ENNReal.ofReal (w b.1 b.2)) a
  simp only [lintegral_indicator_const (m _), v, ← sum_mul] at this; replace p i (h : i ∈ range L ×ˢ range N) := p i.1 (by simp at h; exact h.1) i.2
  --> this : (∑ i ∈ S, ENNReal.ofReal (F i)) * ENNReal.ofReal 4096 ≤ …
  --> p : ∀ i ∈ range L ×ˢ range N, 0 ≤ w i.1 i.2
  have z i h := mul_nonneg (mul_nonneg (p i h) (vol_nonneg i.1)) (s i.1 (i.2 + 1) - s i.1 i.2).cast_nonneg
  --> z : ∀ i ∈ range L ×ˢ range N, 0 ≤ w i.1 i.2 * cVol i.1 * ↑(s i.1 (i.2 + 1) - s i.1 i.2)
  rw [← sum_product', ← ENNReal.ofReal_le_ofReal_iff (sum_nonneg z), ENNReal.ofReal_sum_of_nonneg z, ENNReal.ofReal_sum_of_nonneg (by simp [q])]
  --> ⊢ ∑ i ∈ S, ENNReal.ofReal (F i) ≤ ∑ i ∈ range L ×ˢ range N, ENNReal.ofReal (w i.1 i.2 * cVol i.1 * ↑(s i.1 (i.2 + 1) - s i.1 i.2))
  refine (ENNReal.mul_le_mul_iff_left (by simp) (by simp)).1 (this.trans ?_); rw [sum_mul]; gcongr with i h
  --> i : ℕ × ℕ;  h : i ∈ range L ×ˢ range N
  --> ⊢ ∫⁻ (a : E3), (C i).indicator (fun x => ENNReal.ofReal (w i.1 i.2)) a ≤ … * ENNReal.ofReal 4096
  grw [lintegral_indicator_const_le, vol_slice e]; simp only [ENNReal.ofReal, ← ENNReal.coe_mul, ENNReal.coe_le_coe, ← NNReal.coe_le_coe]
  --> ⊢ ↑((w i.1 i.2).toNNReal * ((4096 * cVol i.1).toNNReal * (↑(s i.1 (i.2 + 1)) - ↑(cEdge (i.1 + 1)) - (↑(s i.1 i.2) - ↑(cEdge (i.1 + 1)))).toNNReal)) ≤ ↑(….toNNReal * Real.toNNReal 4096)
  obtain o | o := le_total (s i.1 i.2) (s i.1 (i.2 + 1)) <;> simp [p i h, vol_nonneg, o]; grw [← le_max_left]; /-> o : s i.1 i.2 ≤ s i.1 (i.2 + 1)  ⊢ w i.1 i.2 * (4096 * cVol i.1 * (↑(s i.1 (i.2 + 1)) - ↑(s i.1 i.2))) ≤ w i.1 i.2 * cVol i.1 * (↑(s i.1 (i.2 + 1)) - ↑(s i.1 i.2)) * 4096 -/ linarith only
theorem sub_le {m k : ℕ} (h : m ≤ r + k) (p : 0 ≤ r) : (m - k : ℕ) ≤ r := by obtain o | o := le_total m k <;> simp [*]
theorem exists_unit (x : E3) : ∃ u : E3, ‖u‖ = 1 ∧ x = ‖x‖ • u := by
  by_cases h : x = 0; /-> h : x = 0 -/ exacts [⟨.single 0 1, by simp [h]⟩, ⟨‖x‖⁻¹ • x, by simp [h, norm_smul]⟩]
def fac (o s m a f) := ∏ t ∈ range 6, val t a f ^ cAll o s m t
theorem fac_nonneg (o s) : 0 ≤ fac o s m a f := prod_nonneg fun _ _ => pow_nonneg (lg_pos _).le _
theorem lg_prod {n} {c w : ℕ → ℕ} : ∏ t ∈ range n, cLg (c t) ^ w t ≤ cLg (cZero + (∑ t ∈ range n, if w t = 0 then 0 else w t * c t) - (∑ t ∈ range n, w t) * cZero) := by
  simp only [cLg, div_pow, prod_div_distrib, ← pow_mul', prod_pow_eq_pow_sum, ← sum_mul]; rw [div_le_div_iff₀ (by positivity) (by positivity), ← pow_add, ← pow_add]
  --> ⊢ 1.002 ^ (∑ i ∈ range n, w i * c i + cZero) ≤ 1.002 ^ (… - (∑ i ∈ range n, w i) * cZero + (∑ i ∈ range n, w i) * cZero)
  exact pow_le_pow_right₀ (by norm_num) (by grw [← le_tsub_add, add_comm]; gcongr; /-> i : ℕ;  a✝ : i ∈ range n  ⊢ w i * c i ≤ if w i = 0 then 0 else w i * c i -/ split <;> simp [*])
/-- One end is the bond B, and the other has type τ. -/
def At (m τ B a) := Ty a (min τ (m % 2)) ∧ (m % 2 = 0 → a = mid2 B)
def half (s m B a f) := (if (m + s) % 2 = 0 then |rho B f| ^ cP m else 1) * fac 0 s m a f
theorem half_nonneg : 0 ≤ half s m B a f := mul_nonneg (by positivity) (fac_nonneg ..)
def term (m B a b f) := half 0 m B a f * half 1 m B b f
def Own (m a b) (f : Bond) := dd a f + m % 2 ≤ dd b f ∧ dst a f + 14 < cEdge cK
theorem dd_le : dd a f ≤ dd b f ↔ dst a f ≤ dst b f := by rify; /-> ⊢ ↑(dd a (mid2 f)) ≤ ↑(dd b (mid2 f)) ↔ dst a (mid2 f) ≤ dst b (mid2 f) -/ simp [dd_eq, sq_le_sq₀, dst_nonneg]
theorem Own.le {a b f} (h : Own m a b f) : dst a f ≤ dst b f := (dd_le ..).1 (le_of_add_le_left h.1)
theorem dst_sq : dst b f ^ 2 = dst a f ^ 2 - 2 * ⟪pos a f, pos a b⟫ + dst a b ^ 2 := by simp only [← norm_pos, pos_sub a b f, norm_sub_sq_real]

variable [U : Fact Dec.Sum.Facts] [Fact Lat.Num.Facts] [Fact Dec.Tail.Facts]
theorem At.le {a q} (A : At (m + s) τ B a) (f : Bond) (o) (h : q ≤ dd a f) : fac o s m a f ≤ cLg (cOut o s τ m (cBin q)) :=
  le_trans (prod_le_prod (fun _ _ => pow_nonneg (lg_pos _).le _) fun _ i => pow_le_pow_left₀ (lg_pos _).le (A.1.le f h (mem_range.1 i).step) _) lg_prod
theorem lt_edge (h : cBin (dd a b) < cK) : dst a b < cEdge (cBin (dd a b) + 1) := not_le.1 fun k => by simpa using (bin _).2.2 _ h ((le_dd ..).2 k)
theorem far_le (A : At m τ B a) (A' : At (m + 1) τ B b) (h : ∀ f ∈ S, Own m a b f ∧ cEdge (cFrom τ (cBin (dd a b))) ≤ dst a f) : ∑ f ∈ S, term m B a b f ≤ cFar (cBin (dd a b)) τ m := by
  have ⟨i, j, _⟩ := bin (dd a b); have o := lt_edge a b; rw [le_dd] at j; replace h f m := (h f m).imp_left fun h => And.intro h.le h.2
  --> i : cBin (dd a b) ≤ cK;  j : ↑(cEdge (cBin (dd a b))) ≤ dst a b
  --> right✝ : ∀ l ≤ cK, cEdge l ^ 2 ≤ dd a b → l ≤ cBin (dd a b)
  --> o : cBin (dd a b) < cK → dst a b < ↑(cEdge (cBin (dd a b) + 1))
  --> h : ∀ f ∈ S, (dst a (mid2 f) ≤ dst b (mid2 f) ∧ dst a (mid2 f) + 14 < ↑(cEdge cK)) ∧ …
  generalize cBin (dd a b) = k at *; have P : cP m < 3 := by clear * -; grind [cP]
  --> k : ℕ;  i : k ≤ cK;  j : ↑(cEdge k) ≤ dst a b;  right✝ : ∀ l ≤ cK, cEdge l ^ 2 ≤ dd a b → l ≤ k
  --> o : k < cK → dst a b < ↑(cEdge (k + 1));  h : ∀ f ∈ S, … ∧ ↑(cEdge (cFrom τ k)) ≤ dst a (mid2 f)
  --> ⊢ ∑ f ∈ S, term m B a b f ≤ cFar k τ m
  have ⟨u, e, z⟩ := exists_unit (pos a b); rw [norm_pos] at z
  --> u : E3;  e : ‖u‖ = 1;  z : pos a b = dst a b • u
  have v {s a ξ l} {T : Finset _} (A : At (m + s) τ B a) (c : ∀ f ∈ T, Cube ξ a f) (i : l ≤ cK) (h : cEdge l ≤ ‖ξ‖) :
      if (m + s) % 2 = 0 then ∑ f ∈ T, half s m B a f ≤ cBlur s τ m l else ∀ f ∈ T, half s m B a f ≤ cBlur s τ m l := by
    have v f g := A.le f 0 ((le_dd (n := cEdge l - 14) ..).2 (sub_le (by push_cast; linarith [(c f g).dst]) (dst_nonneg ..)))
    --> v : ∀ f ∈ T, fac 0 s m a f ≤ cLg (cOut 0 s τ m (cBin ((cEdge l - 14) ^ 2)))
    unfold half cBlur; split; swap; /-> h✝ : ¬(m + s) % 2 = 0  ⊢ ∀ f ∈ T, 1 * fac 0 s m a f ≤ 1 * cLg (cOut 0 s τ m (cBin ((cEdge l - 14) ^ 2))) -/ simpa using v
    --> h✝ : (m + s) % 2 = 0
    --> ⊢ ∑ x ∈ T, |(rho B).fn x| ^ cP m * fac 0 s m a x ≤ cEnv 6 (cP m) l * cLg (cOut 0 s τ m (cBin ((cEdge l - 14) ^ 2)))
    cases A.2 ‹_›; grw [← summed B c P i h, sum_mul]; gcongr 2 with f g; /-> j : ↑(cEdge k) ≤ dst a b;  o : k < cK → dst a b < ↑(cEdge (k + 1));  z : pos a b = dst a b • u;  A : At (m + s) τ B (mid2 B);  c : ∀ f ∈ T, Cube ξ (mid2 B) f;  v : ∀ f ∈ T, fac 0 s m (mid2 B) f ≤ cLg (cOut 0 s τ m (cBin ((cEdge l - 14) ^ 2)));  f : Bond;  g : f ∈ T  ⊢ fac 0 s m (mid2 B) f ≤ cLg (cOut 0 s τ m (cBin ((cEdge l - 14) ^ 2))) -/ exacts [v f g, (lg_pos _).le]
  have N l : 0 < cCuts k l ∧ ¬12 < cCuts k l := by clear * -; grind [cCuts]
  have w s l : 0 ≤ cBlur s τ m l := mul_nonneg (ite_nonneg (lg_pos _).le zero_le_one) (lg_pos _).le
  refine (smear a e cK 12 (cSlice k) (fun l n => (if cEdge (cFrom τ k) < cEdge (l + 1) + 14 then cBlur 0 τ m l else 0) * cBlur 1 τ m (cBin (cAway (cEdge k) l (cSlice k l (n + 1)))))
    (by simp [cSlice, N]) (fun l _ n => mul_nonneg (ite_nonneg (w ..) le_rfl) (w ..))
    (fun f => mul_nonneg (half_nonneg ..) (half_nonneg ..)) (fun f m => ⟨(h f m).1.2, fun ξ l c x => ?_⟩) fun ξ T s c f g l i n x y => ?_).trans_eq ?_
  --> A : At m✝ τ B a;  A' : At (m✝ + 1) τ B b;  P : cP m✝ < 3
  --> v : ∀ {s : ℕ} {a : Site} {ξ : E3} {l : ℕ} {T : Finset Bond}, At (m✝ + s) τ B a → (∀ f ∈ T, Cube ξ a f) → l ≤ cK → ↑(cEdge l) ≤ ‖ξ‖ → if (m✝ + s) % 2 = 0 then ∑ f ∈ T, half s m✝ B a f ≤ cBlur s τ m✝ l else ∀ f ∈ T, half s m✝ B a f ≤ cBlur s τ m✝ l
  --> w : ∀ (s l : ℕ), 0 ≤ cBlur s τ m✝ l;  f : Bond;  m : f ∈ S;  ξ : E3;  l : ℕ;  c : Cube ξ a f
  --> x : ⟪u, ξ⟫ < ↑(cEdge (l + 1))  ⊢ ⟪u, ξ⟫ + ↑(cEdge (l + 1)) < ↑(cSlice k l 12)
  · simp [cSlice, N]; split; swap; /-> h✝ : ¬(0 < cEdge k ∧ k < cK)  ⊢ ⟪u, ξ⟫ + ↑(cEdge (l + 1)) < ↑(cEdge (l + 1)) + ↑(cEdge (l + 1)) -/ linarith
    --> h✝ : 0 < cEdge k ∧ k < cK
    --> ⊢ ⟪u, ξ⟫ + ↑(cEdge (l + 1)) < ↑(cEdge (l + 1)) + min (↑(cEdge (l + 1))) (↑(cEdge (k + 1) / 2) + 15)
    rename_i p; rw [add_comm, add_lt_add_iff_left]; refine lt_min x ?_; have := real_inner_le_norm u (ξ - pos a f); grw [c.le, e, inner_sub_right] at this
    --> p : 0 < cEdge k ∧ k < cK;  this : ⟪u, ξ⟫ - ⟪u, pos a (mid2 f)⟫ ≤ 1 * 14
    --> ⊢ ⟪u, ξ⟫ < ↑(cEdge (k + 1) / 2) + 15
    have q := pow_le_pow_left₀ (dst_nonneg ..) (h f m).1.1 2; rw [dst_sq a b f, z, inner_smul_right, real_inner_comm] at q
    --> q : dst a (mid2 f) ^ 2 ≤ dst a (mid2 f) ^ 2 - 2 * (dst a b * ⟪u, pos a (mid2 f)⟫) + dst a b ^ 2
    have r := j.trans_lt' (Nat.cast_pos.2 p.1); have s : cEdge (k + 1) ≤ 2 * (cEdge (k + 1) / 2) + 2 := by omega
    --> r : 0 < dst a b
    generalize cEdge (k + 1) / 2 = n at s ⊢; rify at s; /-> n : ℕ;  s : ↑(cEdge (k + 1)) ≤ 2 * ↑n + 2  ⊢ ⟪u, ξ⟫ < ↑n + 15 -/ linarith [o p.2, show 2 * ⟪u, pos a f⟫ ≤ dst a b by nlinarith only [q, r]]
  --> ξ : E3;  T : Finset Bond;  s : T ⊆ S;  c : ∀ f ∈ T, Cube ξ a f;  f : Bond;  g : f ∈ T;  l : ℕ
  --> i : l < cK;  n : ℕ;  x : ↑(cEdge l) ≤ ‖ξ‖ ∧ ‖ξ‖ < ↑(cEdge (l + 1))
  --> y : ⟪u, ξ⟫ + ↑(cEdge (l + 1)) < ↑(cSlice k l (n + 1))
  --> ⊢ ∑ f ∈ T, half 0 m B a f * half 1 m B b f ≤ (if cEdge (cFrom τ k) < cEdge (l + 1) + 14 then cBlur 0 τ m l else 0) * cBlur 1 τ m (cBin (cAway (cEdge k) l (cSlice k l (n + 1))))
  · generalize cSlice k l (n + 1) = n at y ⊢; have ⟨p, q, _⟩ := bin (cAway (cEdge k) l n); generalize cBin _ = l' at p q ⊢
    --> y : ⟪u, ξ⟫ + ↑(cEdge (l + 1)) < ↑n
    --> right✝ : ∀ l_1 ≤ cK, cEdge l_1 ^ 2 ≤ cAway (cEdge k) l n → l_1 ≤ cBin (cAway (cEdge k) l n);  l' : ℕ
    --> p : l' ≤ cK;  q : cEdge l' ^ 2 ≤ cAway (cEdge k) l n  ⊢ … ≤ … * cBlur 1 τ m l'
    have d f m := (c f m).move b; have H : _ ∧ _ ∧ _ := ⟨h f (s g), (c f g).dst, (d f g).dst⟩
    --> d : ∀ f ∈ T, Cube (ξ - pos a b) b f
    --> H : ((dst a (mid2 f) ≤ dst b (mid2 f) ∧ dst a (mid2 f) + 14 < ↑(cEdge cK)) ∧ ↑(cEdge (cFrom τ k)) ≤ dst a (mid2 f)) ∧ (-14 ≤ ‖ξ‖ - dst a (mid2 f) ∧ ‖ξ‖ - dst a (mid2 f) ≤ 14) ∧ -14 ≤ ‖ξ - pos a b‖ - dst b (mid2 f) ∧ ‖ξ - pos a b‖ - dst b (mid2 f) ≤ 14
    have r : cEdge l' ≤ ‖ξ - pos a b‖ := le_of_sq_le_sq (by
      --> ⊢ ↑(cEdge l') ^ 2 ≤ ‖ξ - pos a b‖ ^ 2
      grw [← Nat.cast_pow, q, cAway, Nat.cast_max, max_le_iff, Nat.cast_pow, sub_le (r := ‖ξ - pos a b‖) (by push_cast; linarith) (by simp)]; use le_rfl; split; swap; /-> h✝ : ¬n ≤ cEdge k + cEdge (l + 1)  ⊢ ↑0 ≤ ‖ξ - pos a b‖ ^ 2 -/ simp
      --> h✝ : n ≤ cEdge k + cEdge (l + 1)
      --> ⊢ ↑(cEdge k ^ 2 + cEdge l ^ 2 + 2 * cEdge k * cEdge (l + 1) - 2 * cEdge k * n) ≤ ‖ξ - pos a b‖ ^ 2
      rename_i p; refine sub_le ?_ (sq_nonneg _); rify at p; push_cast; rw [norm_sub_sq_real, norm_pos, z, inner_smul_right, real_inner_comm]; grw [x.1]
      --> p : ↑n ≤ ↑(cEdge k) + ↑(cEdge (l + 1))
      --> ⊢ ↑(cEdge k) ^ 2 + ‖ξ‖ ^ 2 + 2 * ↑(cEdge k) * ↑(cEdge (l + 1)) ≤ ‖ξ‖ ^ 2 - 2 * (dst a b * ⟪u, ξ⟫) + dst a b ^ 2 + 2 * ↑(cEdge k) * ↑n
      nlinarith only [p, j, y, dst_nonneg a b, sq_nonneg (dst a b - cEdge k)]) (by simp)
    rw [if_pos (by rify; linarith)]; have α := v (s := 0) A c i.le x.1; have β := v A' d p r
    --> α : if (m + 0) % 2 = 0 then ∑ f ∈ T, half 0 m B a f ≤ cBlur 0 τ m l else ∀ f ∈ T, half 0 m B a f ≤ cBlur 0 τ m l
    --> β : if (m + 1) % 2 = 0 then ∑ f ∈ T, half 1 m B b f ≤ cBlur 1 τ m l' else ∀ f ∈ T, half 1 m B b f ≤ cBlur 1 τ m l'
    --> ⊢ ∑ f ∈ T, half 0 m B a f * half 1 m B b f ≤ cBlur 0 τ m l * cBlur 1 τ m l'
    obtain o | o := m.mod_two_eq_zero_or_one <;> simp [Nat.add_mod, o, -Prod.forall] at α β
    --> o : m % 2 = 0;  α : ∑ f ∈ T, half 0 m B a f ≤ cBlur 0 τ m l
    --> β : ∀ f ∈ T, half 1 m B b f ≤ cBlur 1 τ m l'
    · grw [← α, sum_mul]; /-> ⊢ ∑ f ∈ T, half 0 m B a f * half 1 m B b f ≤ ∑ i ∈ T, half 0 m B a i * cBlur 1 τ m l' -/ exacts [sum_le_sum fun f g => mul_le_mul_of_nonneg_left (β f g) (half_nonneg ..), w ..]
    --> o : m % 2 = 1;  α : ∀ f ∈ T, half 0 m B a f ≤ cBlur 0 τ m l
    --> β : ∑ f ∈ T, half 1 m B b f ≤ cBlur 1 τ m l'
    · grw [← β, mul_sum]; /-> ⊢ ∑ f ∈ T, half 0 m B a f * half 1 m B b f ≤ ∑ i ∈ T, cBlur 0 τ m l * half 1 m B b i -/ exacts [sum_le_sum fun f g => mul_le_mul_of_nonneg_right (α f g) (half_nonneg ..), w ..]
  --> ⊢ ∑ l ∈ range cK, ∑ n ∈ range 12, (if cEdge (cFrom τ k) < cEdge (l + 1) + 14 then cBlur 0 τ m l else 0) * cBlur 1 τ m (cBin (cAway (cEdge k) l (cSlice k l (n + 1)))) * cVol l * ↑(cSlice k l (n + 1) - cSlice k l n) = cFar k τ m
  · refine sum_congr rfl fun l _ => ?_; rw [← sum_subset (range_mono (not_lt.1 (N l).2)) fun n _ h => ?_]; /-> l : ℕ;  x✝ : l ∈ range cK  ⊢ ∑ x ∈ range (cCuts k l), … * cBlur 1 τ m (cBin (cAway (cEdge k) l (cSlice k l (x + 1)))) * cVol l * ↑(cSlice k l (x + 1) - cSlice k l x) = if cEdge (cFrom τ k) < cEdge (l + 1) + 14 then cBlur 0 τ m l * cVol l * ∑ n ∈ range (cCuts k l), cBlur 1 τ m (cHit k l n) * … else 0 -/ simp [mul_sum, cHit, mul_assoc, mul_left_comm]
    --> l : ℕ;  x✝¹ : l ∈ range cK;  n : ℕ;  x✝ : n ∈ range 12;  h : n ∉ range (cCuts k l)
    --> ⊢ (if cEdge (cFrom τ k) < cEdge (l + 1) + 14 then cBlur 0 τ m l else 0) * cBlur 1 τ m (cBin (cAway (cEdge k) l (cSlice k l (n + 1)))) * cVol l * ↑(cSlice k l (n + 1) - cSlice k l n) = 0
    rw [mem_range] at h; /-> h : ¬n < cCuts k l -/ simp [cSlice, h, mt Nat.lt_of_succ_lt h]
theorem rest_le (a : Bond) {r : ℕ} (h : ∀ f ∈ S, r ≤ dst a f) : ∑ f ∈ S, rho a f ^ 2 ≤ cRest r := by
  rw [← sum_filter_add_sum_filter_not S (dst a · + 14 < cEdge cK)]; apply add_le_add
  --> ⊢ ∑ x ∈ S with dst (mid2 a) (mid2 x) + 14 < ↑(cEdge cK), (rho a).fn x ^ 2 ≤ ∑ l ∈ range cK, (if r < cEdge (l + 1) + 14 then cEnv 6 2 l else 0) * cVol l * ↑(2 * cEdge (l + 1))
  · have ⟨u, e, _⟩ := exists_unit 0
    --> u : E3;  e : ‖u‖ = 1;  right✝ : 0 = ‖0‖ • u
    refine (smear a e cK 1 (fun l n => 2 * cEdge (l + 1) * n) (fun l _ => if r < cEdge (l + 1) + 14 then cEnv 6 2 l else 0) (by simp) (fun l i _ => ite_nonneg (lg_pos _).le le_rfl)
      (fun _ => sq_nonneg _) (by simp +contextual [two_mul]) fun ξ T s c f g l i _ x _ => ?_).trans (by simp)
    --> ξ : E3;  T : Finset Bond;  s : T ⊆ {x ∈ S | dst (mid2 a) (mid2 x) + 14 < ↑(cEdge cK)}
    --> c : ∀ f ∈ T, Cube ξ (mid2 a) f;  f : Bond;  g : f ∈ T;  l : ℕ;  i : l < cK
    --> x : ↑(cEdge l) ≤ ‖ξ‖ ∧ ‖ξ‖ < ↑(cEdge (l + 1))
    --> x✝ : ⟪u, ξ⟫ + ↑(cEdge (l + 1)) < ↑(2 * cEdge (l + 1) * (x✝¹ + 1))
    --> ⊢ ∑ f ∈ T, (rho a).fn f ^ 2 ≤ if r < cEdge (l + 1) + 14 then cEnv 6 2 l else 0
    rw [if_pos (by rify; linarith [(c f g).dst, h f (mem_filter.1 (s g)).1])]; /-> ⊢ ∑ f ∈ T, (rho a).fn f ^ 2 ≤ cEnv 6 2 l -/ simpa using summed a c (Nat.lt_succ_self 2) i.le x.1
  --> ⊢ ∑ x ∈ S with ¬dst (mid2 a) (mid2 x) + 14 < ↑(cEdge cK), (rho a).fn x ^ 2 ≤ 28.2 * lAmp 0 13 ^ 2 / (↑(cEdge cK) / 28 - 1) ^ 3
  have e : (392 : ℝ) ≤ cEdge cK := mod_cast le_trans (by simp) (U.1.1.2.2.trans (edge_mono U.1.1.2.1))
  generalize x : (cEdge cK / 28 - 1 : ℝ) = d; have p : 13 ≤ d := by linarith
  --> d : ℝ;  x : ↑(cEdge cK) / 28 - 1 = d
  --> ⊢ ∑ x ∈ S with ¬dst (mid2 a) (mid2 x) + 14 < ↑(cEdge cK), (rho a).fn x ^ 2 ≤ 28.2 * lAmp 0 13 ^ 2 / d ^ 3
  let φ (n : ℕ) := if d ≤ n then lAmp 0 13 ^ 2 / n ^ 6 else 0; have q n : 0 ≤ φ n := by positivity
  have k N : ∑ n ∈ range N, (24 * n * n + 2 : ℕ) * φ n ≤ 9.4 * lAmp 0 13 ^ 2 * (1 / d ^ 3 - 1 / max d N ^ 3) := by
    induction N with
    --> ⊢ ∑ n ∈ range 0, ↑(24 * n * n + 2) * φ n ≤ 9.4 * lAmp 0 13 ^ 2 * (1 / d ^ 3 - 1 / max d ↑0 ^ 3)
    | zero => grw [← le_max_left]; /-> ⊢ ∑ n ∈ range 0, ↑(24 * n * n + 2) * φ n ≤ 9.4 * lAmp 0 13 ^ 2 * (1 / d ^ 3 - 1 / d ^ 3) -/ simp
    | succ n ih =>
      --> n : ℕ
      --> ih : ∑ n ∈ range n, ↑(24 * n * n + 2) * φ n ≤ 9.4 * lAmp 0 13 ^ 2 * (1 / d ^ 3 - 1 / max d ↑n ^ 3)
      --> ⊢ ∑ n ∈ range (n + 1), ↑(24 * n * n + 2) * φ n ≤ 9.4 * lAmp 0 13 ^ 2 * (1 / d ^ 3 - 1 / max d ↑(n + 1) ^ 3)
      grw [sum_range_succ, ih]; push_cast [φ]; split; swap; grw [← (lt_add_one (n : ℝ)).le]; /-> h✝ : ¬d ≤ ↑n  ⊢ 9.4 * lAmp 0 13 ^ 2 * (1 / d ^ 3 - 1 / max d ↑n ^ 3) + (24 * ↑n * ↑n + 2) * 0 ≤ 9.4 * lAmp 0 13 ^ 2 * (1 / d ^ 3 - 1 / max d ↑n ^ 3) -/ simp
      --> h✝ : d ≤ ↑n
      --> ⊢ 9.4 * lAmp 0 13 ^ 2 * (1 / d ^ 3 - 1 / max d ↑n ^ 3) + (24 * ↑n * ↑n + 2) * (lAmp 0 13 ^ 2 / ↑n ^ 6) ≤ 9.4 * lAmp 0 13 ^ 2 * (1 / d ^ 3 - 1 / max d (↑n + 1) ^ 3)
      obtain ⟨t, o, e⟩ := exists_nonneg_add_of_le (p.trans ‹_›)
      --> t : ℝ;  o : 0 ≤ t;  e : 13 + t = ↑n
      rw [max_eq_right ‹_›, max_eq_right (by linarith), ← e]; field_simp; rw [← sub_nonneg]; ring_nf; /-> ⊢ 0 ≤ lAmp 0 13 ^ 2 * t * d ^ 3 * (906642 / 5) + lAmp 0 13 ^ 2 * t ^ 2 * d ^ 3 * (226557 / 5) + lAmp 0 13 ^ 2 * t ^ 3 * d ^ 3 * (23779 / 5) + lAmp 0 13 ^ 2 * t ^ 4 * d ^ 3 * (1146 / 5) + lAmp 0 13 ^ 2 * t ^ 5 * d ^ 3 * (21 / 5) + lAmp 0 13 ^ 2 * d ^ 3 * (806913 / 5) -/ positivity
  have k T := sum_len (m := 0) q (fun N _ => (k _).trans (by grw [sub_le_self _ (by positivity)])) T
  --> k : ∀ (T : Finset Site), ∑ x ∈ T, φ (len x) ≤ 9.4 * lAmp 0 13 ^ 2 * (1 / d ^ 3)
  rw [← sum_fiberwise _ Prod.snd]; refine (sum_le_sum fun j _ => le_trans ?_ (k (image (·.1 - a.1) {f ∈ {f ∈ S | ¬dst a (mid2 f) + 14 < cEdge cK} | f.2 = j}))).trans (by simp; field_simp; /-> ⊢ 3 * 9.4 * lAmp 0 13 ^ 2 ≤ lAmp 0 13 ^ 2 * 28.2 -/ linarith only [sq_nonneg (lAmp 0 13)])
  --> j : Fin 3;  x✝ : j ∈ univ
  --> ⊢ ∑ i ∈ {x ∈ S | …} with i.2 = j, (rho a).fn i ^ 2 ≤ ∑ x ∈ image (fun x => x.1 - a.1) ({f ∈ {f ∈ S | ¬dst (mid2 a) (mid2 f) + 14 < ↑(cEdge cK)} | f.2 = j}), φ (len x)
  rw [sum_image fun _ i _ j h => Prod.ext (by simpa using h) ((mem_filter.1 i).2.trans (mem_filter.1 j).2.symm)]; gcongr with f m; simp at m
  --> f : Site × Fin 3;  m : (f ∈ S ∧ ↑(cEdge cK) ≤ dst (mid2 a) (mid2 f) + 14) ∧ f.2 = j
  --> ⊢ (rho a).fn f ^ 2 ≤ φ (len (f.1 - a.1))
  have l : d ≤ len (f.1 - a.1) := by linarith [len_dst a f]
  have := fall_nonneg 1 (len (f.1 - a.1)); have m := kernel.amp_anti 0 four_pos (show 13 ≤ len _ from mod_cast p.trans l)
  --> this : 0 ≤ lFall 1 (len (f.1 - a.1));  m : lAmp 0 (len (f.1 - a.1)) ≤ lAmp 0 13
  grw [← sq_abs, show |rho a f| ≤ _ from (kernel.le_env 0 four_pos a f).trans (mul_le_mul_of_nonneg_right m (pow_nonneg this _)), fall_eq one_pos, max_eq_left (by push_cast; linarith)]; simp only [φ, l]; simp [lDec]; /-> ⊢ (lAmp 0 13 * (↑(len (f.1 - a.1)) ^ 3)⁻¹) ^ 2 ≤ lAmp 0 13 ^ 2 / ↑(len (f.1 - a.1)) ^ 6 -/ exact le_of_eq (by ring)
end Dec
end Mag
end
end

section -- Dec.Side
/-! The sums near one end. -/
noncomputable section
namespace Mag.Dec
open Numerics Finset Mag.Lat RealInnerProductSpace
variable (a b : Site) (f : Bond) (σ : Equiv.Perm (Fin 3)) {B : Bond} {m k l i s τ : ℕ} {S : Finset Bond}

theorem lg_whole : cLg k ≤ cLg l / 200000 * cWhole (k - l) := by
  grw [lg_mono (le_add_tsub (b := l))]; induction k - l with
  --> ⊢ cLg (l + 0) ≤ cLg l / 200000 * ↑(cWhole 0)
  | zero => simp [cWhole]
  | succ n ih =>
    --> n : ℕ;  ih : cLg (l + n) ≤ cLg l / 200000 * ↑(cWhole n)
    --> ⊢ cLg (l + (n + 1)) ≤ cLg l / 200000 * ↑(cWhole (n + 1))
    have := lg_pos l; have e := (cWhole n).lt_mul_div_succ (b := 500) (by simp); rw [cWhole, if_neg (by simp), n.add_sub_cancel]; generalize cWhole n / 500 = k at e; rify at e ⊢
    --> this : 0 < cLg l;  e : ↑(cWhole n) < 500 * (↑k + 1)
    --> ⊢ cLg (l + (n + 1)) ≤ cLg l / 200000 * (↑(cWhole n) + ↑k + 1)
    grw [cLg, ← add_assoc, pow_succ', mul_div_assoc, ← cLg, ih, mul_left_comm]; gcongr; /-> ⊢ 1.002 * ↑(cWhole n) ≤ ↑(cWhole n) + ↑k + 1 -/ linarith
theorem fac_le : fac 1 s m a f ≤ cLg (cFast s m f.2 (gap a f 0) (gap a f 1) (gap a f 2 % 2) (gap a f 2 / 2)) := by
  rw [cFast, Nat.div_add_mod]; /-> ⊢ fac 1 s m a f ≤ cLg ((cZero + ∑ t ∈ range 6, if cAll 1 s m t = 0 then 0 else cAll 1 s m t * cCode t (↑f.2) (gap a (mid2 f) 0) (gap a (mid2 f) 1) (gap a (mid2 f) 2)) - (∑ t ∈ range 6, cAll 1 s m t) * cZero) -/ exact lg_prod
theorem box_le (o) {lo hi} {P : Fin 3 → ℕ} (p : ∀ c, a (σ c) % 2 = P c) (h : ∀ f ∈ S, lo ≤ dd a f ∧ dd a f < hi ^ 2 ∧ (o = 0 ∨ dd a f + m % 2 ≤ dd b f)) :
    ∑ f ∈ S, fac 1 0 m a f * (if o = 0 then 1 else fac 1 1 m b f) ≤ ap (ap (cBox o m l lo hi) P) (gap a b ∘ σ) := by
  obtain ⟨g, -, q⟩ := canon a b σ; generalize gap a b ∘ σ = X at q; simp only [p, ← dd_iso a _ g, ← dd_iso b _ g] at q h
  --> g : Iso;  X : Fin 3 → ℕ;  q : ∀ (c : Fin 3), mv a g c = ↑(P c) ∧ mv b g c = ↑(P c) + ↑(X c)
  --> h : ∀ f ∈ S, lo ≤ dd (mv a g) (mid2 (g.bond f)) ∧ dd (mv a g) (mid2 (g.bond f)) < hi ^ 2 ∧ (o = 0 ∨ dd (mv a g) (mid2 (g.bond f)) + m % 2 ≤ dd (mv b g) (mid2 (g.bond f)))
  --> ⊢ (∑ f ∈ S, fac 1 0 m a f * if o = 0 then 1 else fac 1 1 m b f) ≤ ap (ap (cBox o m l lo hi) P) X
  simp only [ap, cBox, ← sum_product']; generalize e : (hi + 7) / 16 = n; let x f c := ((g.bond f).1 c + n).toNat; have := lg_pos l
  --> n : ℕ;  e : (hi + 7) / 16 = n;  this : 0 < cLg l  ⊢ (long)
  have k f (m : f ∈ S) c : x f c = (g.bond f).1 c + n ∧ x f c ≤ 2 * n := by have := p c; have := gap_lt (h f m).2.1 c; simp [gap, mid2_apply, q] at this; simp only [x]; /-> this✝ : a (σ c) % 2 = ↑(P c);  this : 8 * ((2 * (g.bond f).1 c + if c = (g.bond f).2 then 1 else 0) - ↑(P c)).natAbs < hi  ⊢ ↑((g.bond f).1 c + ↑n).toNat = (g.bond f).1 c + ↑n ∧ ((g.bond f).1 c + ↑n).toNat ≤ 2 * n -/ omega
  grw [← sum_le_sum_of_subset (M := ℕ) (s := S.image fun f => ((g.bond f).2.1, x f 0, x f 1, x f 2)) (t := _ ×ˢ _), sum_image fun e i f j h => g.bond.injective ?_, Nat.cast_sum, mul_sum]
  · gcongr 1 with f i; have z t a : fac 1 t m a f = fac 1 t m (mv a g) (g.bond f) := by simp only [fac, val_iso]
    --> f : Bond;  i : f ∈ S  ⊢ (long)
    have y (c : Fin 3) : lDist (2 * x f c + lIs c (g.bond f).2) (2 * n + P c) = gap (mv a g) (g.bond f) c ∧ lDist (2 * x f c + lIs c (g.bond f).2) (2 * n + P c + X c) = gap (mv b g) (g.bond f) c := by
      have := k f i c; simp only [gap, Pi.sub_apply, mid2_eq, q, lDist_eq]; /-> this : ↑(x f c) = (g.bond f).1 c + ↑n ∧ x f c ≤ 2 * n  ⊢ (↑(2 * x f c + lIs ↑c ↑(g.bond f).2) - ↑(2 * n + P c)).natAbs = (2 * (g.bond f).1 c + ↑(lIs ↑c ↑(g.bond f).2) - ↑(P c)).natAbs ∧ (↑(2 * x f c + lIs ↑c ↑(g.bond f).2) - ↑(2 * n + P c + X c)).natAbs = (2 * (g.bond f).1 c + ↑(lIs ↑c ↑(g.bond f).2) - (↑(P c) + ↑(X c))).natAbs -/ omega
    simp [Fin.forall_fin_succ] at y; grw [cTerm, ← sq]; simp only [y]; grw [if_pos (c := _ ∧ _) (by exact h f i), ← lg_whole]
    have w k l : cLg k * cLg l ≤ cLg (k + l - cZero) := by convert @lg_prod 2 (if · = 0 then k else l) 1 using 2 <;> simp [prod_range_succ, sum_range_succ]; /-> ⊢ k + l - cZero = cZero + (k + l) - 2 * cZero -/ omega
    grw [← w]; rw [z, z 1]; refine mul_le_mul (fac_le ..) ?_ (ite_nonneg zero_le_one (fac_nonneg ..)) (lg_pos _).le
    --> ⊢ (if o = 0 then 1 else fac 1 1 m (mv b g) (g.bond f)) ≤ cLg (if o = 0 then cZero else cFast 1 m (↑(g.bond f).2) (gap (mv b g) (mid2 (g.bond f)) 0) (gap (mv b g) (mid2 (g.bond f)) 1) (gap (mv b g) (mid2 (g.bond f)) 2 % 2) (gap (mv b g) (mid2 (g.bond f)) 2 / 2))
    split; /-> h✝ : o = 0  ⊢ 1 ≤ cLg cZero -/ exacts [by norm_num [cLg], fac_le ..]
  --> e : Bond;  i : e ∈ ↑S;  f : Bond;  j : f ∈ ↑S
  --> h : (↑(g.bond e).2, x e 0, x e 1, x e 2) = (↑(g.bond f).2, x f 0, x f 1, x f 2)
  --> ⊢ g.bond e = g.bond f
  · simp at h; zify at h; simp [k _ i, k _ j] at h; /-> h : ↑(g.bond e).2 = ↑(g.bond f).2 ∧ (g.bond e).1 0 = (g.bond f).1 0 ∧ (g.bond e).1 1 = (g.bond f).1 1 ∧ (g.bond e).1 2 = (g.bond f).1 2 -/ simp [Prod.ext_iff, funext_iff, Fin.forall_fin_succ, Fin.ext_iff, h, -EmbeddingLike.apply_eq_iff_eq]
  --> ⊢ image (fun f => (↑(g.bond f).2, x f 0, x f 1, x f 2)) S ⊆ range 3 ×ˢ range (2 * n + 1) ×ˢ range (2 * n + 1) ×ˢ range (2 * n + 1)
  · exact image_subset_iff.2 fun f m => by simp [(k f m _).2]
theorem dd_lt : dd a b < k ^ 2 ↔ dst a b < k := lt_iff_lt_of_le_iff_le (le_dd ..)
theorem hist_le (A : Ty a τ) (i : τ ≤ m % 2) (h : ∀ f ∈ S, dst a f < cEdge (l + 1) ∧ cEdge l ≤ dst a f) : ∑ f ∈ S, fac 1 0 m a f ≤ cHist l τ m := by
  have ⟨c, k⟩ := Finite.exists_max (a · % 2); have := A.perm (.addLeft c); rw [Ty] at this
  --> c : Fin 3;  k : ∀ (x : Fin 3), a x % 2 ≤ a c % 2
  --> this : (a ∘ ⇑(Equiv.addLeft c)) 0 % 2 + (a ∘ ⇑(Equiv.addLeft c)) 1 % 2 + (a ∘ ⇑(Equiv.addLeft c)) 2 % 2 + ↑τ = 1
  simpa [ap, gap, cHist, i] using box_le a a (.addLeft c) 0 (P := ![1 - τ, 0, 0]) (by simp [Fin.forall_fin_succ] at this ⊢; have := k (c + 1); have := k (c + 2); /-> this✝¹ : a c % 2 + a (c + 1) % 2 + a (c + 2) % 2 + ↑τ = 1;  this✝ : a (c + 1) % 2 ≤ a c % 2;  this : a (c + 2) % 2 ≤ a c % 2  ⊢ a c % 2 = ↑(1 - τ) ∧ 2 ∣ a (c + 1) ∧ 2 ∣ a (c + 2) -/ omega)
    fun f m => ⟨(le_dd ..).2 (h f m).2, (dd_lt ..).2 (h f m).1, .inl rfl⟩
theorem shells {F : Bond → ℝ} {G : ℕ → ℝ} (h : ∀ f ∈ S, dst a f < cEdge k)
    (g : ∀ l < k, ∀ T : Finset Bond, (∀ f ∈ T, f ∈ S ∧ dst a f < cEdge (l + 1) ∧ cEdge l ≤ dst a f) → ∑ f ∈ T, F f ≤ G l) : ∑ f ∈ S, F f ≤ ∑ l ∈ range k, G l := by
  induction k generalizing S with
  --> h : ∀ f ∈ S, dst a (mid2 f) < ↑(cEdge 0)
  --> g : ∀ l < 0, ∀ (T : Finset Bond), (∀ f ∈ T, f ∈ S ∧ dst a (mid2 f) < ↑(cEdge (l + 1)) ∧ ↑(cEdge l) ≤ dst a (mid2 f)) → ∑ f ∈ T, F f ≤ G l
  --> ⊢ ∑ f ∈ S, F f ≤ ∑ l ∈ range 0, G l
  | zero => exact sum_nonpos fun f m => absurd (h f m) (by simp [edge_zero, dst_nonneg])
  | succ l ih =>
    --> l : ℕ
    --> ih : ∀ {S : Finset Bond}, (∀ f ∈ S, dst a (mid2 f) < ↑(cEdge l)) → (∀ l_1 < l, ∀ (T : Finset Bond), (∀ f ∈ T, f ∈ S ∧ dst a (mid2 f) < ↑(cEdge (l_1 + 1)) ∧ ↑(cEdge l_1) ≤ dst a (mid2 f)) → ∑ f ∈ T, F f ≤ G l_1) → ∑ f ∈ S, F f ≤ ∑ l ∈ range l, G l
    --> h : ∀ f ∈ S, dst a (mid2 f) < ↑(cEdge (l + 1))
    --> g : ∀ l_1 < l + 1, ∀ (T : Finset Bond), (∀ f ∈ T, f ∈ S ∧ dst a (mid2 f) < ↑(cEdge (l_1 + 1)) ∧ ↑(cEdge l_1) ≤ dst a (mid2 f)) → ∑ f ∈ T, F f ≤ G l_1
    --> ⊢ ∑ f ∈ S, F f ≤ ∑ l ∈ range (l + 1), G l
    rw [sum_range_succ, ← sum_filter_add_sum_filter_not S (dst a · < cEdge l)]
    --> ⊢ ∑ x ∈ S with dst a (mid2 x) < ↑(cEdge l), F x + ∑ x ∈ S with ¬dst a (mid2 x) < ↑(cEdge l), F x ≤ ∑ x ∈ range l, G x + G l
    exact add_le_add (ih (by simp) fun l i T h => g l i.step T (by grind only [mem_filter])) (g l (by simp) _ (by simp +contextual [h]))

variable [U : Fact Dec.Sum.Facts] [Fact Lat.Num.Facts] [Fact Dec.Tail.Facts] {a b} (A : At m τ B a) (A' : At (m + 1) τ B b)
include A A'
theorem term_le : term m B a b f ≤ fac 1 0 m a f * fac 1 1 m b f := by
  have k {a} s (A : At (m + s) τ B a) : half s m B a f ≤ fac 1 s m a f := by
    rw [half]; split; grw [rho_le, ← A.2 ‹_›]; swap; /-> h✝ : (m + s) % 2 = 0  ⊢ 0 ≤ fac 0 s m a f -/ apply fac_nonneg
    --> h✝ : (m + s) % 2 = 0  ⊢ val 0 a f ^ cP m * fac 0 s m a f ≤ fac 1 s m a f
    all_goals simp [fac, cAll, prod_range_succ', pow_add, mul_comm, mul_left_comm, mul_assoc, *]
  exact mul_le_mul (k 0 A) (k 1 A') (half_nonneg ..) (fac_nonneg ..)
theorem ring_le (e : cEdge k ≤ dst a b) (h : ∀ f ∈ S, Own m a b f ∧ cEdge i ≤ dst a f ∧ dst a f < cEdge (cFrom τ k)) : ∑ f ∈ S, term m B a b f ≤ cRing i k τ m := by
  refine shells a (h · · |>.2.2) fun l _ T t => ?_; replace h f m := (t f m).imp_left (h f); split; swap
  --> l : ℕ;  x✝ : l < cFrom τ k;  T : Finset Bond
  --> t : ∀ f ∈ T, f ∈ S ∧ dst a (mid2 f) < ↑(cEdge (l + 1)) ∧ ↑(cEdge l) ≤ dst a (mid2 f)
  --> h : ∀ f ∈ T, (Own m a b f ∧ …) ∧ dst a (mid2 f) < ↑(cEdge (l + 1)) ∧ ↑(cEdge l) ≤ dst a (mid2 f)
  --> h✝ : ¬i ≤ l  ⊢ ∑ f ∈ T, term m B a b f ≤ 0
  · exact sum_nonpos fun f m => absurd (h f m).1.2.1 (by grw [← edge_mono (not_le.1 ‹_›)]; /-> A : At m✝ τ B a;  A' : At (m✝ + 1) τ B b;  h : ∀ f ∈ T, (Own m✝ a b f ∧ …) ∧ …;  f : Bond;  m : f ∈ T  ⊢ ¬↑(cEdge l.succ) ≤ dst a (mid2 f) -/ exact (h f m).2.1.not_ge)
  --> l : ℕ;  x✝ : l < cFrom τ k;  T : Finset Bond
  --> t : ∀ f ∈ T, f ∈ S ∧ dst a (mid2 f) < ↑(cEdge (l + 1)) ∧ ↑(cEdge l) ≤ dst a (mid2 f)
  --> h : ∀ f ∈ T, (Own m a b f ∧ …) ∧ dst a (mid2 f) < ↑(cEdge (l + 1)) ∧ ↑(cEdge l) ≤ dst a (mid2 f)
  --> h✝ : i ≤ l
  --> ⊢ ∑ f ∈ T, term m B a b f ≤ cHist l (min τ (m % 2)) m * ((cAt τ m (max (cEdge l) (cEdge k - cEdge (l + 1)) ^ 2) + cAt τ m (cEdge l ^ 2 + cEdge k ^ 2)) / 2)
  have p q : 0 ≤ cAt τ m q := (lg_pos _).le
  have q f q h : _ ≤ cAt τ m q := A'.le f 1 h
  --> q : ∀ (f : Bond), ∀ q ≤ dd b (mid2 f), fac 1 1 m b f ≤ cAt τ m q
  have x f m := q f (max (cEdge l) (cEdge k - cEdge (l + 1)) ^ 2) <| (le_dd ..).2 <| Nat.cast_max (α := ℝ) .. ▸
    max_le ((h f m).2.2.trans (h f m).1.1.le) (sub_le (by linarith [(h f m).2, dst_le a b f]) (dst_nonneg ..))
  --> x : ∀ f ∈ T, fac 1 1 m b f ≤ cAt τ m (max (cEdge l) (cEdge k - cEdge (l + 1)) ^ 2)
  have y (f : Bond) m (i : ⟪pos a f, pos a b⟫ ≤ 0) := q f (cEdge l ^ 2 + cEdge k ^ 2) (have := (h f m).2.2; by rify; grw [dd_eq, dst_sq a b, e, this]; linarith)
  --> y : ∀ f ∈ T, ⟪pos a (mid2 f), pos a b⟫ ≤ 0 → fac 1 1 m b f ≤ cAt τ m (cEdge l ^ 2 + cEdge k ^ 2)
  have p := And.intro (p (max (cEdge l) (cEdge k - cEdge (l + 1)) ^ 2)) (p (cEdge l ^ 2 + cEdge k ^ 2))
  --> p : 0 ≤ cAt τ m (max (cEdge l) (cEdge k - cEdge (l + 1)) ^ 2) ∧ 0 ≤ cAt τ m (cEdge l ^ 2 + cEdge k ^ 2)
  generalize cAt τ m (_ + _) = Y at y p ⊢; generalize cAt τ m _ = X at x p ⊢
  --> Y : ℝ;  y : ∀ f ∈ T, ⟪pos a (mid2 f), pos a b⟫ ≤ 0 → fac 1 1 m b f ≤ Y;  X : ℝ
  --> x : ∀ f ∈ T, fac 1 1 m b f ≤ X;  p : 0 ≤ X ∧ 0 ≤ Y
  --> ⊢ ∑ f ∈ T, term m B a b f ≤ cHist l (min τ (m % 2)) m * ((X + Y) / 2)
  let σ (f : Bond) := (a - tip f, f.2); have i f : σ (σ f) = f := by simp [σ, tip]; ext1 <;> simp; /-> ⊢ a - (a - (f.1 + unit f.2) + unit f.2) = f.1 -/ abel
  have j f : pos a (σ f) = -pos a f := by simp [pos, σ, mid2, tip]; /-> ⊢ 8 • (pt a - (pt f.1 + EuclideanSpace.single f.2 1) + (pt a - (pt f.1 + EuclideanSpace.single f.2 1) + EuclideanSpace.single f.2 1) - pt a) = -(8 • (pt f.1 + (pt f.1 + EuclideanSpace.single f.2 1) - pt a)) -/ module
  clear_value σ; let w (f : Bond) := Real.sign ⟪pos a f, pos a b⟫
  have z : ∑ f ∈ T ∪ T.image σ, fac 1 0 m a f * w f = 0 := by
    have z f : fac 1 0 m a f * w f + fac 1 0 m a (σ f) * w (σ f) = 0 := by
      have e c : (mid2 (σ f) - a) c = -(mid2 f - a) c := by have := congr($(j f) c); simp [pos] at this ⊢; rify; /-> this : 8 * (↑(mid2 (σ f) c) - ↑(a c)) = -(8 * (↑(mid2 f c) - ↑(a c)))  ⊢ ↑(mid2 (σ f) c) - ↑(a c) = ↑(a c) - ↑(mid2 f c) -/ linarith
      have : (σ f).2 = f.2 := by have := e f.2; simp [mid2_apply] at this; /-> this : (2 * (σ f).1 f.2 + if f.2 = (σ f).2 then 1 else 0) - a f.2 = a f.2 - (2 * f.1 f.2 + 1) -/ split_ifs at this <;> omega
      simp [fac, val, ap, gap, e, this, w, j, Real.sign_neg, -Pi.sub_apply]
    exact sum_involution (fun f _ => σ f) (fun f _ => z f) (fun f _ n e => n (by simpa only [e, add_self_eq_zero] using z f)) (by clear * - i; grind) fun f _ => i f
  grw [← hist_le a A.1 (min_le_right ..) (S := T ∪ T.image σ)]; rotate_left; /-> ⊢ 0 ≤ (X + Y) / 2 -/ linarith
  --> ⊢ ∀ f ∈ T ∪ image σ T, dst a (mid2 f) < ↑(cEdge (l + 1)) ∧ ↑(cEdge l) ≤ dst a (mid2 f)
  · simp only [forall_mem_union, forall_mem_image, ← norm_pos, j, norm_neg, and_self]; simp only [norm_pos]; /-> ⊢ ∀ a_1 ∈ T, dst a (mid2 a_1) < ↑(cEdge (l + 1)) ∧ ↑(cEdge l) ≤ dst a (mid2 a_1) -/ exact fun f m => (h f m).2
  --> ⊢ ∑ f ∈ T, term m B a b f ≤ (∑ f ∈ T ∪ image σ T, fac 1 0 m a f) * ((X + Y) / 2)
  refine le_of_le_of_eq (b := ∑ f ∈ T ∪ T.image σ, fac 1 0 m a f * ((X + Y) / 2 + w f * ((X - Y) / 2))) ?_ (by simp [mul_add, sum_add_distrib, ← mul_assoc, ← sum_mul, z])
  --> ⊢ ∑ f ∈ T, term m B a b f ≤ ∑ f ∈ T ∪ image σ T, fac 1 0 m a f * ((X + Y) / 2 + w f * ((X - Y) / 2))
  refine (sum_le_sum fun f m => (term_le f A A').trans (mul_le_mul_of_nonneg_left ?_ (fac_nonneg ..))).trans (sum_le_sum_of_subset_of_nonneg subset_union_left fun f _ _ => mul_nonneg (fac_nonneg ..) ?_) <;>
    simp only [w, Real.sign] <;> split_ifs <;> first | linarith | linarith [x f m] | linarith [x f m, y f m (by linarith)]
theorem side {x} (h : ∀ S : Finset Bond, (∀ f ∈ S, Own m a b f ∧ dst a f < cEdge (cInner τ (cBin (dd a b)) m)) → ∑ f ∈ S, fac 1 0 m a f * fac 1 1 m b f ≤ x)
    (k : ∀ f ∈ S, Own m a b f) : ∑ f ∈ S, term m B a b f ≤ x + cBeyond (cBin (dd a b)) τ m := by
  rw [← sum_filter_add_sum_filter_not S (dst a · < cEdge (cInner τ (cBin (dd a b)) m))]
  --> ⊢ ∑ x ∈ S with dst a (mid2 x) < ↑(cEdge (cInner τ (cBin (dd a b)) m)), term m B a b x + ∑ x ∈ S with ¬dst a (mid2 x) < ↑(cEdge (cInner τ (cBin (dd a b)) m)), term m B a b x ≤ x + cBeyond (cBin (dd a b)) τ m
  apply add_le_add ((sum_le_sum fun f _ => term_le f A A').trans (h _ (by simp +contextual [k]))); rw [← sum_filter_add_sum_filter_not (filter _ S) (dst a · < cEdge (cFrom τ (cBin (dd a b))))]
  --> ⊢ ∑ x ∈ {x ∈ S | …} with dst a (mid2 x) < ↑(cEdge (cFrom τ (cBin (dd a b)))), term m B a b x + ∑ x ∈ {x ∈ S | ¬dst a (mid2 x) < ↑(cEdge (cInner τ (cBin (dd a b)) m))} with ¬dst a (mid2 x) < ↑(cEdge (cFrom τ (cBin (dd a b)))), term m B a b x ≤ cBeyond (cBin (dd a b)) τ m
  refine add_le_add (ring_le A A' ((le_dd ..).1 (bin _).2.1) ?_) (far_le a b A A' ?_) <;> simp +contextual [k]
end Dec
end Mag
end
end

section -- Dec.One
/-! Inequalities for one label given its cavity value. -/
noncomputable section
namespace Mag.Dec
open Numerics Finset
variable {x y c e g g' z z' : ℝ} {F G : ℕ → ℝ}

structure Ball (x : ℝ) (F : ℕ → ℝ) : Prop where
  a : |F 0| ≤ F 1
  b : |x - F 0| ≤ F 2 - F 1
namespace Ball
theorem of (h : |x - c| ≤ e) : Ball (cBall 0 x y) (cBall · c e) := by constructor <;> simp [cBall, h]
theorem const : Ball (cBall 0 x 0) (cBall · x 0) := of (by simp)
theorem add (h : Ball x F) (k : Ball y G) : Ball (x + y) fun s => F s + G s :=
  ⟨by grw [abs_add_le, h.a, k.a], by grw [add_sub_add_comm, abs_add_le, h.b, k.b]; /-> ⊢ F 2 - F 1 + (G 2 - G 1) ≤ F 2 + G 2 - (F 1 + G 1) -/ linarith⟩
theorem mul (h : Ball x F) (k : Ball y G) : Ball (x * y) fun s => F s * G s := by
  have m {a b c d : ℝ} (h : |a| ≤ b) (k : |c| ≤ d) : |a * c| ≤ b * d := by rw [abs_mul]; gcongr; /-> ⊢ 0 ≤ b -/ exact (abs_nonneg _).trans h
  refine ⟨m h.a k.a, abs_le.2 ?_⟩; /-> ⊢ -(F 2 * G 2 - F 1 * G 1) ≤ x * y - F 0 * G 0 ∧ x * y - F 0 * G 0 ≤ F 2 * G 2 - F 1 * G 1 -/ constructor <;> linarith [abs_le.1 (m h.a k.b), abs_le.1 (m h.b k.a), abs_le.1 (m h.b k.b)]
theorem pow {n : ℕ} (h : Ball x F) : Ball (x ^ n) (F · ^ n) := by
  induction n with
  --> ⊢ Ball (x ^ 0) fun x => F x ^ 0
  | zero => constructor <;> simp
  --> k : Ball (x ^ n) fun x => F x ^ n  ⊢ Ball (x ^ (n + 1)) fun x => F x ^ (n + 1)
  | succ n k => exact k.mul h
theorem sum {n} {F : ℕ → ℕ → ℝ} (h : ∀ i < n, Ball (G i) (F i)) : Ball (∑ i ∈ range n, G i) (∑ i ∈ range n, F i ·) := by
  induction n with
  --> h : ∀ i < 0, Ball (G i) (F i)  ⊢ Ball (∑ i ∈ range 0, G i) fun x => ∑ i ∈ range 0, F i x
  | zero => constructor <;> simp
  --> k : (∀ i < n, Ball (G i) (F i)) → Ball (∑ i ∈ range n, G i) fun x => ∑ i ∈ range n, F i x
  --> h : ∀ i < n + 1, Ball (G i) (F i)
  --> ⊢ Ball (∑ i ∈ range (n + 1), G i) fun x => ∑ i ∈ range (n + 1), F i x
  | succ n k => simp only [sum_range_succ]; /-> ⊢ Ball (∑ i ∈ range n, G i + G n) fun x => ∑ i ∈ range n, F i x + F n x -/ exact (k fun i _ => h i (by omega)).add (h n (by omega))
theorem ite {p} [Decidable p] (h : Ball x F) (k : Ball y G) : Ball (if p then x else y) fun s => if p then F s else G s := by split <;> assumption
theorem up (h : Ball x F) : |x| ≤ |F 0| + F 2 - F 1 := by linarith [h.b, abs_sub_abs_le_abs_sub x (F 0)]
theorem lo (h : Ball x F) : F 0 - F 2 + F 1 ≤ x := by linarith [abs_le.1 h.b]
end Ball
local macro "ball" : tactic => `(tactic| with_reducible repeat' first | assumption | apply Ball.const | apply Ball.ite | apply Ball.add | apply Ball.mul | apply Ball.pow)

def av (g : ℝ) (F : Label → ℝ) := ∑ j, cpi g j * F j
def mo (g : ℝ) (u : ℕ) := av g (cWt 0 g u <| mX ·)
def gain (g : ℝ) (j : ℕ) := 1 / (1 - mX j * g)
def ln (g y z : ℝ) (j : ℕ) := y + mX j * gain g j * z
def tau (g) := mo g 6 / mo g 10
def poly (g y z u) := av g fun j => cMix 0 g u j * ∑ k ∈ range (cDeg u + 1), cNum u k * cWt 0 g 3 (mX j) ^ k * (z ^ k * y ^ (cDeg u - k))
theorem pi_eq (j : Label) : cPi g j = cpi g j := by rw [cPi, sum_range, cpi]
@[simp] theorem ball_zero : cBall 0 x y = x := rfl
@[simp] theorem rel_zero : cRel 0 g x = x := rfl
theorem mom_eq (u) : cMom 0 g u = mo g u := by simp [cMom, mo, av, sum_range, pi_eq]
theorem av_eq {F G : Label → ℝ} (h : ∀ y, F y = c * G y) : av g F = c * av g G := by simp [av, h, mul_sum, mul_left_comm]
theorem av_add {F G : Label → ℝ} : av g (fun j => F j + G j) = av g F + av g G := by simp [av, mul_add, sum_add_distrib]
theorem av_mul {F : Label → ℝ} : av g (c * F ·) = c * av g F := av_eq fun _ => rfl
theorem av_sub {F G : Label → ℝ} : av g (fun j => F j - G j) = av g F - av g G := by simp [av, mul_sub]
theorem poly_mul (u) : poly g (c * y) (c * z) u = c ^ cDeg u * poly g y z u := av_eq fun j => by
  --> ⊢ cMix 0 g u ↑j * ∑ k ∈ range (cDeg u + 1), cNum u k * cWt 0 g 3 (mX ↑j) ^ k * ((c * z) ^ k * (c * y) ^ (cDeg u - k)) = c ^ cDeg u * (cMix 0 g u ↑j * ∑ k ∈ range (cDeg u + 1), cNum u k * cWt 0 g 3 (mX ↑j) ^ k * (z ^ k * y ^ (cDeg u - k)))
  simp only [mul_sum]; congr! 1 with k h; rw [← pow_mul_pow_sub c (mem_range_succ_iff.1 h)]; /-> k : ℕ;  h : k ∈ range (cDeg u + 1)  ⊢ cMix 0 g u ↑j * (cNum u k * cWt 0 g 3 (mX ↑j) ^ k * …) = c ^ k * c ^ (cDeg u - k) * (cMix 0 g u ↑j * (cNum u k * cWt 0 g 3 (mX ↑j) ^ k * (z ^ k * y ^ (cDeg u - k)))) -/ ring
theorem grid (h : |z| ≤ 1) : ∃ n < cCells + 2, |z - (2 * cH * n - 1)| ≤ cH := by
  rw [abs_le] at h; let t := (z + 1) / 2 * (cCells + 1) + 1 / 2
  --> h : -1 ≤ z ∧ z ≤ 1
  have a := Nat.floor_le (a := t) (by simp only [t]; positivity [neg_le_iff_add_nonneg.1 h.1]); have b := Nat.lt_floor_add_one t; generalize ⌊t⌋₊ = n at a b; simp only [t] at a b
  --> n : ℕ;  a : ↑n ≤ (z + 1) / 2 * (↑cCells + 1) + 1 / 2
  --> b : (z + 1) / 2 * (↑cCells + 1) + 1 / 2 < ↑n + 1
  refine ⟨n, by rify; nlinarith, abs_le.2 ?_⟩; unfold cH; push_cast; field_simp; /-> ⊢ -1 ≤ (↑cCells + 1) * z - (2 * ↑n - (↑cCells + 1)) ∧ (↑cCells + 1) * z - (2 * ↑n - (↑cCells + 1)) ≤ 1 -/ constructor <;> linarith
theorem ends : gLo ∈ Set.Ioc (-1) 0 ∧ gHi ∈ Set.Ico 0 1.93 := by
  have := mHi_le; have := le_mLo; have := mHi_nonneg; have := mLo_nonpos; have : 0 < 1 - mLo := by linarith
  have : 0 < 1 - mHi := by linarith
  refine ⟨⟨?_, ?_⟩, ?_, ?_⟩ <;> simp only [gLo, gHi] <;> field_simp <;> linarith

variable [B : Fact Dec.Base.Facts]
theorem par (i) (h : i < 46 := by decide) : 0 < cPar i := B.1.1.1 i h
theorem cell (h : g ∈ Set.Icc gLo gHi) : ∃ g', g' ∈ Set.Icc gLo gHi ∧ |g - g'| ≤ cHg ∧ cOne g' = 0 ∧ cTwo g' = 0 := by
  have l := sub_nonneg.2 (h.1.trans h.2); obtain ⟨a, b, p, q, e, rfl⟩ := Icc_subset_segment h
  --> l : 0 ≤ gHi - gLo;  a b : ℝ;  p : 0 ≤ a;  q : 0 ≤ b;  e : a + b = 1
  --> h : a • gLo + b • gHi ∈ Set.Icc gLo gHi
  --> ⊢ ∃ g' ∈ Set.Icc gLo gHi, |a • gLo + b • gHi - g'| ≤ cHg ∧ cOne g' = 0 ∧ cTwo g' = 0
  obtain ⟨n, m, k⟩ := grid (z := 2 * b - 1) (by grind); refine ⟨gLo + 2 * cHg * n, ⟨?_, ?_⟩, ?_, B.1.2.1 n m⟩ <;> unfold cHg
  --> n : ℕ;  m : n < cCells + 2;  k : |2 * b - 1 - (2 * cH * ↑n - 1)| ≤ cH
  --> ⊢ gLo ≤ gLo + 2 * (cH * (gHi - gLo) / 2) * ↑n
  · rw [cH, le_add_iff_nonneg_right]; /-> ⊢ 0 ≤ 2 * (1 / ↑(cCells + 1) * (gHi - gLo) / 2) * ↑n -/ positivity
  --> n : ℕ;  m : n < cCells + 2;  k : |2 * b - 1 - (2 * cH * ↑n - 1)| ≤ cH
  --> ⊢ gLo + 2 * (cH * (gHi - gLo) / 2) * ↑n ≤ gHi
  · grw [Nat.lt_succ_iff.1 m] <;> unfold cH; field_simp; simp; /-> ⊢ 0 ≤ 2 * (1 / ↑(cCells + 1) * (gHi - gLo) / 2) -/ positivity
  --> n : ℕ;  m : n < cCells + 2;  k : |2 * b - 1 - (2 * cH * ↑n - 1)| ≤ cH
  --> ⊢ |a • gLo + b • gHi - (gLo + 2 * (cH * (gHi - gLo) / 2) * ↑n)| ≤ cH * (gHi - gLo) / 2
  · convert! mul_le_mul_of_nonneg_right k (abs_nonneg ((gHi - gLo) / 2)) using 1
    --> ⊢ … = |2 * b - 1 - (2 * cH * ↑n - 1)| * |(gHi - gLo) / 2|
    · rw [← abs_mul, eq_sub_of_add_eq e]; congr 1; simp; /-> ⊢ (1 - b) * gLo + b * gHi - (gLo + 2 * (cH * (gHi - gLo) / 2) * ↑n) = (2 * b - 2 * cH * ↑n) * ((gHi - gLo) / 2) -/ ring
    --> ⊢ cH * (gHi - gLo) / 2 = cH * |(gHi - gLo) / 2|
    · rw [abs_of_nonneg (by positivity)]; /-> ⊢ cH * (gHi - gLo) / 2 = cH * ((gHi - gLo) / 2) -/ ring
theorem rel (_ : 0 < cTol g') (hc : 0 ≤ c) (h : c * cTol g' ^ 2 ≤ x) (k : x * cTol g' ^ 2 ≤ c) : Ball (cRel 0 g x) (cRel · g' c) := .of <| by
  --> ⊢ |x - c| ≤ c / cTol g' ^ 2 - c
  rw [abs_le]; constructor
  --> ⊢ -(c / cTol g' ^ 2 - c) ≤ x - c
  · grw [← h]; field_simp; /-> ⊢ -(c * (1 - cTol g' ^ 2)) ≤ c * cTol g' ^ 2 * (cTol g' ^ 2 - 1) -/ linarith [mul_nonneg hc (sq_nonneg (1 - cTol g' ^ 2))]
  --> ⊢ x - c ≤ c / cTol g' ^ 2 - c
  · field_simp; /-> ⊢ (x - c) * cTol g' ^ 2 ≤ c * (1 - cTol g' ^ 2) -/ linarith
theorem ball_hat (h : |g - g'| ≤ cHg) (a : g ≤ gHi) (b : g' ≤ gHi) : Ball (cHat 0 g) (cHat · g') := .of <| by
  --> ⊢ |g / (1 - 0.49 * g) - g' / (1 - 0.49 * g')| ≤ cHg / ((1 - 0.49 * min gHi (g' + cHg)) * (1 - 0.49 * g'))
  have p {g} (_ : g ≤ gHi) : 0 < 1 - 0.49 * g := by linarith [ends.2.2]
  have := p a; have := p b; have := p (min_le_left _ (g' + cHg)); rw [div_sub_div, abs_div, abs_of_pos (a := _ * _)]; any_goals positivity
  --> this✝¹ : 0 < 1 - 0.49 * g;  this✝ : 0 < 1 - 0.49 * g';  this : 0 < 1 - 0.49 * min gHi (g' + cHg)
  --> ⊢ |g * (1 - 0.49 * g') - (1 - 0.49 * g) * g'| / ((1 - 0.49 * g) * (1 - 0.49 * g')) ≤ …
  gcongr; /-> ⊢ 0 ≤ cHg -/ exacts [(abs_nonneg _).trans h, h.trans_eq' (by ring_nf), le_min a (by linarith [le_of_abs_le h])]
section
variable (h : |g - g'| ≤ cHg) (k : cOne g' = 0)
include h k
omit h B in
theorem tol : 0 < cTol g' ∧ cTol g' < 1 := by simp [cOne] at k; /-> k : (∀ i < 14, 0 < cSlack 0 g' i - cSlack 2 g' i + cSlack 1 g' i) ∧ ∀ i < mN, 0 < cTol g' ∧ cTol g' < 1 ∧ |mX i| * cHg < (1 - cTol g' ^ 2) * (1 - mX i * g') -/ exact (k.2 0 mN_pos).imp_right (·.1)
theorem close (j) (hj : j < mN) : 0 < 1 - mX j * g ∧ 0 < 1 - mX j * g' ∧ cTol g' ^ 2 * (1 - mX j * g) ≤ 1 - mX j * g' ∧ cTol g' ^ 2 * (1 - mX j * g') ≤ 1 - mX j * g := by
  have t := tol k; simp [cOne] at k; have a := (k.2 j hj).2.2; grw [← h, ← abs_mul] at a; clear k; have : cTol g' ^ 2 < 1 := pow_lt_one₀ t.1.le t.2 (by simp)
  --> t : 0 < cTol g' ∧ cTol g' < 1;  a : |mX j * (g - g')| < (1 - cTol g' ^ 2) * (1 - mX j * g')
  have p := pos_of_mul_pos_right ((abs_nonneg _).trans_lt a) (by linarith); rw [abs_lt] at a
  --> a : -((1 - cTol g' ^ 2) * (1 - mX j * g')) < mX j * (g - g') ∧ mX j * (g - g') < (1 - cTol g' ^ 2) * (1 - mX j * g')
  --> p : 0 < 1 - mX j * g'
  have q : 0 < cTol g' ^ 2 := pow_pos t.1 2
  generalize cTol g' ^ 2 = s at *; /-> s : ℝ;  a : -((1 - s) * (1 - mX j * g')) < mX j * (g - g') ∧ mX j * (g - g') < (1 - s) * (1 - mX j * g');  this : s < 1;  q : 0 < s  ⊢ 0 < 1 - mX j * g ∧ 0 < 1 - mX j * g' ∧ s * (1 - mX j * g) ≤ 1 - mX j * g' ∧ s * (1 - mX j * g') ≤ 1 - mX j * g -/ refine ⟨?_, p, ?_, ?_⟩ <;> nlinarith [mul_nonneg p.le (sq_nonneg (1 - s))]
theorem ball_wt {u j} (hj : j < mN) : Ball (cWt 0 g u (mX j)) (cWt · g' u (mX j)) := by
  obtain ⟨p, q, a, b⟩ := close h k j hj; have := rel (g := g) (x := 1 / (1 - mX j * g)) (c := 1 / (1 - mX j * g')) (tol k).1 ?_ ?_ ?_
  --> p : 0 < 1 - mX j * g;  q : 0 < 1 - mX j * g';  a : cTol g' ^ 2 * (1 - mX j * g) ≤ 1 - mX j * g'
  --> b : cTol g' ^ 2 * (1 - mX j * g') ≤ 1 - mX j * g
  --> this : Ball (cRel 0 g (1 / (1 - mX j * g))) fun x => cRel x g' (1 / (1 - mX j * g'))
  · dsimp only [cWt]; have := Ball.of (y := cHg) h; /-> this : Ball (cBall 0 g cHg) fun x => cBall x g' cHg  ⊢ (long) -/ ball
  --> p : 0 < 1 - mX j * g;  q : 0 < 1 - mX j * g';  a : cTol g' ^ 2 * (1 - mX j * g) ≤ 1 - mX j * g'
  --> b : cTol g' ^ 2 * (1 - mX j * g') ≤ 1 - mX j * g  ⊢ 0 ≤ 1 / (1 - mX j * g')
  all_goals field_simp; linarith
theorem ball_pi {j} (hj : j < mN) : Ball (cRel 0 g (cPi g j)) (cRel · g' (cPi g' j)) ∧ Ball (cRel 0 g √√(1 / cPi g j)) (cRel · g' √√(1 / cPi g' j)) := by
  have c := close h k; have ⟨p, l⟩ := tol k; have r x c := @rel x c g g' _ p; generalize cTol g' = σ at *
  --> σ : ℝ
  --> c : ∀ j < mN, 0 < 1 - mX j * g ∧ 0 < 1 - mX j * g' ∧ σ ^ 2 * (1 - mX j * g) ≤ 1 - mX j * g' ∧ σ ^ 2 * (1 - mX j * g') ≤ 1 - mX j * g
  --> p : 0 < σ;  l : σ < 1
  --> r : ∀ (x c : ℝ), 0 ≤ c → c * σ ^ 2 ≤ x → x * σ ^ 2 ≤ c → Ball (cRel 0 g x) fun x => cRel x g' c
  have m {g g'} (c : ∀ j < mN, 0 < 1 - mX j * g ∧ 0 < 1 - mX j * g' ∧ σ ^ 2 * (1 - mX j * g) ≤ 1 - mX j * g' ∧ σ ^ 2 * (1 - mX j * g') ≤ 1 - mX j * g) :
      0 < cPi g j ∧ cPi g j * σ ^ 2 ≤ cPi g' j := by
    have s {x y} (j) (p : 0 < x) (h : σ ^ 2 * x ≤ y) : σ * (mNu j / √y) ≤ mNu j / √x := by
      have := mNu_pos j; grw [← h, Real.sqrt_mul (sq_nonneg _), Real.sqrt_sq (by positivity)]; field_simp; /-> this : 0 < mNu j  ⊢ 1 ≤ 1 -/ rfl
    have t {g} (h : ∀ j < mN, 0 < 1 - mX j * g) : 0 < ∑ j : Label, mNu j / √(1 - mX j * g) := sum_pos (fun i _ => by positivity [mNu_pos i, h i i.2]) univ_nonempty
    have := t fun j h => (c j h).1; have := t fun j h => (c j h).2.1; have := mNu_pos j; simp only [cPi, sum_range]; use by positivity [(c j hj).1]
    --> this✝¹ : 0 < ∑ j, mNu ↑j / √(1 - mX ↑j * g);  this✝ : 0 < ∑ j, mNu ↑j / √(1 - mX ↑j * g')
    --> this : 0 < mNu j
    --> ⊢ (mNu j / √(1 - mX j * g) / ∑ i, mNu ↑i / √(1 - mX ↑i * g)) * σ ^ 2 ≤ mNu j / √(1 - mX j * g') / ∑ i, mNu ↑i / √(1 - mX ↑i * g')
    grw [← s j (c j hj).2.1 (c j hj).2.2.2, ← sum_le_sum fun (i : Label) _ => s i (c i i.2).1 (c i i.2).2.2.1] <;> rw [← mul_sum]
    --> ⊢ mNu j / √(1 - mX j * g) / (σ * ∑ i, mNu ↑i / √(1 - mX ↑i * g')) * σ ^ 2 ≤ σ * (mNu j / √(1 - mX j * g)) / ∑ i, mNu ↑i / √(1 - mX ↑i * g')
    exacts [le_of_eq (by field), by positivity]
  have a := m c; have b := m (g := g') (g' := g) fun j h => by simp [c j h]
  --> a : 0 < cPi g j ∧ cPi g j * σ ^ 2 ≤ cPi g' j;  b : 0 < cPi g' j ∧ cPi g' j * σ ^ 2 ≤ cPi g j
  have s {x y} (_ : 0 < x) (h : x * σ ^ 2 ≤ y) : √√(1 / y) * σ ^ 2 ≤ √√(1 / x) := by
    iterate 2 apply Real.le_sqrt_of_sq_le
    --> ⊢ ((√√(1 / y) * σ ^ 2) ^ 2) ^ 2 ≤ 1 / x
    grw [← h]; simp (disch := positivity) only [mul_pow, Real.sq_sqrt]; field_simp; /-> ⊢ σ ^ 6 ≤ 1 -/ exact pow_le_one₀ p.le l.le
  exact ⟨r _ _ b.1.le b.2 a.2, r _ _ (by positivity) (s a.1 a.2) (s b.1 b.2)⟩
theorem ball_mom {u} : Ball (cMom 0 g u) (cMom · g' u) := .sum fun _ l => (ball_pi h k l).1.mul (ball_wt h k l)
end

structure One (g : ℝ) : Prop where
  pos (j) : 0 < cpi g j
  sum : ∑ j, cpi g j = 1
  q (j) : 0 < gain g j
  slack : ∀ u < 14, 0 < cSlack 0 g u
theorem cav_mem (ω e) : cav (env ω) e ∈ Set.Icc gLo gHi := ⟨(inRange_env ω).le_cav e, (inRange_env ω).cav_le e⟩
theorem one (ω e) : One (cav (env ω) e) := .mk (cpi_pos e · _) (sum_cpi ..) (fun _ => one_div_pos.2 (cav_pos' ..)) fun u l => by
  --> ⊢ 0 < cSlack 0 (cav (env ω) e) u
  obtain ⟨g, m, h, k, -⟩ := cell (cav_mem ω e); have b u := ball_mom (u := u) h k; have := ball_hat h (cav_mem ω e).2 m.2; have := Ball.of (y := cHg) h; simp [cOne] at k
  --> g : ℝ;  m : g ∈ Set.Icc gLo gHi;  h : |cav (env ω) e - g| ≤ cHg
  --> b : ∀ (u : ℕ), Ball (cMom 0 (cav (env ω) e) u) fun x => cMom x g u
  --> this✝ : Ball (cHat 0 (cav (env ω) e)) fun x => cHat x g
  --> this : Ball (cBall 0 (cav (env ω) e) cHg) fun x => cBall x g cHg
  --> k : (∀ i < 14, 0 < cSlack 0 g i - cSlack 2 g i + cSlack 1 g i) ∧ ∀ i < mN, 0 < cTol g ∧ cTol g < 1 ∧ |mX i| * cHg < (1 - cTol g ^ 2) * (1 - mX i * g)
  refine (k.1 u l).trans_le (Ball.lo (F := (cSlack · g u)) ?_); unfold cSlack cPsi; ball <;> with_reducible apply b
theorem One.rat (h : One g) : mo g 4 ≤ cR1 ^ 2 * mo g 7 ∧ mo g 8 ≤ cR2 ^ 4 * mo g 9 := by
  simpa [cSlack, mom_eq] using And.intro (h.4 11 (by simp)).le (h.4 12 (by simp)).le
theorem One.dev (h : One g) {z} (l : z < 2) : av g (cDev z <| mX ·) ≤ 0 := by
  have := (h.4 (z + 2) (by omega)).le; /-> this : 0 ≤ cSlack 0 g (z + 2) -/ interval_cases z <;> simpa [cSlack, mom_eq] using! this
def hat (z : ℕ) (g) := (if z = 0 then cHat 0 g else -g) - 2 * cMean z
theorem One.tau (h : One g) : 0 < mo g 10 ∧ tau g ≤ cT0 + cSlope 0 * hat 0 g ∧ -tau g ≤ cT0 + cSlope 1 * hat 1 g ∧ |tau g| ≤ cSup := by
  have k u (l : u < 14 := by simp) := h.4 u l; have p := k 0; have a := k 4; have b := k 5; have c := k 6; have d := k 7; simp [cSlack, mom_eq] at p a b c d
  --> k : ∀ (u : ℕ), autoParam (u < 14) tau._auto_1_1 → 0 < cSlack 0 g u;  p : 0 < mo g 10
  --> a : mo g 6 < (cT0 + cSlope 0 * (cHat 0 g + -(2 * cMean 0))) * mo g 10
  --> b : 0 < (cT0 + -(cSlope 1 * (g + 2 * cMean 1))) * mo g 10 + mo g 6;  c : 0 < cSup * mo g 10 + mo g 6
  --> d : mo g 6 < cSup * mo g 10
  simp [abs_le, Dec.tau, hat, p]; field_simp; /-> ⊢ mo g 6 ≤ mo g 10 * (cT0 + cSlope 0 * (cHat 0 g - 2 * cMean 0)) ∧ -mo g 6 ≤ mo g 10 * (cT0 + cSlope 1 * (-g - 2 * cMean 1)) ∧ -(mo g 10 * cSup) ≤ mo g 6 ∧ mo g 6 ≤ mo g 10 * cSup -/ refine ⟨?_, ?_, ?_, ?_⟩ <;> linarith
theorem One.av_le (h : One g) {F G : Label → ℝ} (k : ∀ j, F j ≤ G j) : av g F ≤ av g G := sum_le_sum fun j _ => mul_le_mul_of_nonneg_left (k j) (h.1 j).le

def rr (g) := √√(cPsi 0 g * mo g 4)
theorem polys (m : g ∈ Set.Icc gLo gHi) (y z) : let f := poly g y z; let d := rr g * √(f 1)
    (0 ≤ f 2 ∧ 0 ≤ f 7) ∧ (-f 3) ^ 3 ≤ 6.75 * cKap * (z ^ 4 * d ^ 4) ∧ |f 4| ≤ cLin * √√(f 0) * d ∧ |f 5| ≤ mo g 10 * (cCov * rr g * d) ∧ |f 6| ≤ cCub * d := by
  obtain ⟨c, z, l, rfl, rfl⟩ : ∃ c t, |t| ≤ 1 ∧ y = c * (1 - |t|) ∧ z = c * (5 * t) := by
    wlog h : 0 ≤ y
    --> this : ∀ {g : ℝ} [B : Fact Dec.Base.Facts], g ∈ Set.Icc gLo gHi → ∀ (y z : ℝ), 0 ≤ y → ∃ c t, |t| ≤ 1 ∧ y = c * (1 - |t|) ∧ z = c * (5 * t)
    --> h : ¬0 ≤ y
    · obtain ⟨c, t, _⟩ := this m (-y) (-z) (by linarith); /-> c t : ℝ;  h✝ : |t| ≤ 1 ∧ -y = c * (1 - |t|) ∧ -z = c * (5 * t) -/ exact ⟨-c, t, by grind only⟩
    --> h : 0 ≤ y
    obtain rfl | n := eq_or_ne z 0; /-> ⊢ ∃ c t, |t| ≤ 1 ∧ y = c * (1 - |t|) ∧ 0 = c * (5 * t) -/ exact ⟨y, 0, by simp⟩
    --> n : z ≠ 0
    have p : 0 < 5 * y + |z| := by positivity
    refine ⟨y + |z| / 5, z / (5 * y + |z|), ?_⟩; rw [abs_div, abs_of_pos p]; field_simp; /-> ⊢ |z| ≤ 5 * y + |z| ∧ 5 * y = 5 * y + |z| - |z| ∧ True -/ simpa [mul_comm]
  --> ⊢ let f := poly g (c * (1 - |z|)) (c * (5 * z)); let d := rr g * √(f 1); (0 ≤ f 2 ∧ 0 ≤ f 7) ∧ (-f 3) ^ 3 ≤ 6.75 * cKap * ((c * (5 * z)) ^ 4 * d ^ 4) ∧ …
  obtain ⟨g', m', h, k, t⟩ := cell m; obtain ⟨n, hn, l⟩ := grid l; have := ball_hat h m.2 m'.2
  --> g' : ℝ;  m' : g' ∈ Set.Icc gLo gHi;  h : |g - g'| ≤ cHg;  k : cOne g' = 0;  t : cTwo g' = 0;  n : ℕ
  --> hn : n < cCells + 2;  l : |z - (2 * cH * ↑n - 1)| ≤ cH;  this : Ball (cHat 0 g) fun x => cHat x g'
  have o u k : Ball ((cBall 0 5 0 * cBall 0 z cH) ^ k * cBall 0 (1 - |z|) cH ^ (cDeg u - k)) (cMon n u · k) := by
    unfold cMon; have := Ball.of (y := cH) l; ball; apply Ball.of; /-> this : Ball (cBall 0 z cH) fun x => cBall x (2 * cH * ↑n - 1) cH  ⊢ |1 - |z| - (1 - |2 * cH * ↑n - 1|)| ≤ cH -/ grw [sub_sub_sub_cancel_left, abs_sub_comm, abs_abs_sub_abs_le, l]
  have b u : Ball (poly g (1 - |z|) (5 * z) u) fun s => ∑ k ∈ range (cDeg u + 1), cCo s g' u k * cMon n u s k := by
    convert Ball.sum (n := cDeg u + 1) (G := fun k => cCo 0 g u k * ((cBall 0 5 0 * cBall 0 z cH) ^ k * cBall 0 (1 - |z|) cH ^ (cDeg u - k))) fun _ _ => .mul (.sum fun j i => ?_) ?_ using 1
    --> ⊢ poly g (1 - |z|) (5 * z) u = ∑ i ∈ range (cDeg u + 1), cCo 0 g u i * ((cBall 0 5 0 * cBall 0 z cH) ^ i * cBall 0 (1 - |z|) cH ^ (cDeg u - i))
    · simp only [poly, av, cCo, sum_mul, mul_sum]; rw [sum_comm]; /-> ⊢ ∑ y ∈ range (cDeg u + 1), ∑ x, cpi g x * (cMix 0 g u ↑x * (cNum u y * cWt 0 g 3 (mX ↑x) ^ y * ((5 * z) ^ y * (1 - |z|) ^ (cDeg u - y)))) = ∑ i ∈ range (cDeg u + 1), ∑ i_1 ∈ range mN, cRel 0 g (cPi g i_1) * (cMix 0 g u i_1 * (cBall 0 (cNum u i) 0 * cWt 0 g 3 (mX i_1) ^ i)) * … -/ simp [sum_range (n := mN), pi_eq, mul_assoc]
    --> ⊢ (fun s => …) = fun x => ∑ i ∈ range (cDeg u + 1), (∑ i_1 ∈ range mN, ?convert_2 i i_1 x) * ?convert_1 i x
    · rfl
    --> x✝ : x✝¹ < cDeg u + 1;  j : ℕ;  i : j < mN
    --> ⊢ Ball (cRel 0 g (cPi g j) * (cMix 0 g u j * (cBall 0 (cNum u x✝¹) 0 * cWt 0 g 3 (mX j) ^ x✝¹))) fun s => cRel s g' (cPi g' j) * (cMix s g' u j * (cBall s (cNum u x✝¹) 0 * cWt s g' 3 (mX j) ^ x✝¹))
    · have ⟨_, _⟩ := ball_pi h k i; unfold cMix; /-> left✝ : Ball (cRel 0 g (cPi g j)) fun x => cRel x g' (cPi g' j);  right✝ : Ball (cRel 0 g √√(1 / cPi g j)) fun x => cRel x g' √√(1 / cPi g' j)  ⊢ (long) -/ ball <;> with_reducible first | apply ball_mom h k | apply ball_wt h k i
    --> x✝ : x✝¹ < cDeg u + 1
    --> ⊢ Ball ((cBall 0 5 0 * cBall 0 z cH) ^ x✝¹ * cBall 0 (1 - |z|) cH ^ (cDeg u - x✝¹)) fun s => cMon n u s x✝¹
    · apply o
  have w : Ball (cPsi 0 g * cMom 0 g 4) (cSlack · g' 1) := .mul (F := (cPsi · g')) (by unfold cPsi; ball) (ball_mom h k)
  have v : Ball (cMom 0 g 10) (cSlack · g' 0) := ball_mom h k
  simp only [cTwo, sum_eq_zero_iff, ite_eq_left_iff, one_ne_zero, imp_false, not_not] at t; obtain ⟨⟨p, o⟩, q, r, s, t⟩ := t n (mem_range.2 hn)
  --> p : 0 ≤ ∑ x ∈ range (cDeg 2 + 1), cCo 0 g' 2 x * cMon n 2 0 x - ∑ x ∈ range (cDeg 2 + 1), cCo 2 g' 2 x * cMon n 2 2 x + ∑ x ∈ range (cDeg 2 + 1), cCo 1 g' 2 x * cMon n 2 1 x
  --> o : 0 ≤ ∑ x ∈ range (cDeg 7 + 1), cCo 0 g' 7 x * cMon n 7 0 x - ∑ x ∈ range (cDeg 7 + 1), cCo 2 g' 7 x * cMon n 7 2 x + ∑ x ∈ range (cDeg 7 + 1), cCo 1 g' 7 x * cMon n 7 1 x
  --> t : |∑ x ∈ range (cDeg 6 + 1), cCo 0 g' 6 x * cMon n 6 0 x| + ∑ x ∈ range (cDeg 6 + 1), cCo 2 g' 6 x * cMon n 6 2 x - ∑ x ∈ range (cDeg 6 + 1), cCo 1 g' 6 x * cMon n 6 1 x ≤ cCub * (√√(cSlack 0 g' 1 - cSlack 2 g' 1 + cSlack 1 g' 1) * √(∑ x ∈ range (cDeg 1 + 1), cCo 0 g' 1 x * cMon n 1 0 x - ∑ x ∈ range (cDeg 1 + 1), cCo 2 g' 1 x * cMon n 1 2 x + ∑ x ∈ range (cDeg 1 + 1), cCo 1 g' 1 x * cMon n 1 1 x))
  obtain ⟨_, _, _, _⟩ : 0 < cKap ∧ 0 < cLin ∧ 0 < cCov ∧ 0 < cCub := ⟨par _, par _, par _, par _⟩
  have : 0 < cMom 0 g 10 := v.lo.trans_lt' (by simp [cOne] at k; exact k.1 0 (by simp)); grw [v.lo, w.lo] at s; grw [← (b _).up] at r s t; grw [w.lo, (b 1).lo] at q r s t; grw [(b _).lo] at p o r
  --> p : 0 ≤ poly g (1 - |z|) (5 * z) 2;  o : 0 ≤ poly g (1 - |z|) (5 * z) 7
  --> q : (-(∑ x ∈ range (cDeg 3 + 1), cCo 0 g' 3 x * cMon n 3 0 x - ∑ x ∈ range (cDeg 3 + 1), cCo 2 g' 3 x * cMon n 3 2 x + ∑ x ∈ range (cDeg 3 + 1), cCo 1 g' 3 x * cMon n 3 1 x)) ^ 3 ≤ 6.75 * cKap * ((5 * max 0 (|2 * cH * ↑n - 1| - cH)) ^ 4 * (√√(cPsi 0 g * cMom 0 g 4) * √(poly g (1 - |z|) (5 * z) 1)) ^ 4)
  --> r : |poly g (1 - |z|) (5 * z) 4| ≤ cLin * √√(poly g (1 - |z|) (5 * z) 0) * (√√(cPsi 0 g * cMom 0 g 4) * √(poly g (1 - |z|) (5 * z) 1))
  --> s : |poly g (1 - |z|) (5 * z) 5| ≤ cMom 0 g 10 * (cCov * √√(cPsi 0 g * cMom 0 g 4) * (√√(cPsi 0 g * cMom 0 g 4) * √(poly g (1 - |z|) (5 * z) 1)))
  --> t : |poly g (1 - |z|) (5 * z) 6| ≤ cCub * (√√(cPsi 0 g * cMom 0 g 4) * √(poly g (1 - |z|) (5 * z) 1))
  grw [← (Odd.pow_le_pow (n := 3) (by decide)).2 (neg_le_neg (b 3).lo), show max 0 (|2 * cH * n - 1| - cH) ≤ |z| by clear * - l; grind, mul_pow 5, Even.pow_abs (by decide)] at q; simp only [mom_eq, ← rr.eq_1] at q r s t
  --> q : (-poly g (1 - |z|) (5 * z) 3) ^ 3 ≤ 6.75 * cKap * (5 ^ 4 * z ^ 4 * (rr g * √(poly g (1 - |z|) (5 * z) 1)) ^ 4)
  --> r : |poly g (1 - |z|) (5 * z) 4| ≤ cLin * √√(poly g (1 - |z|) (5 * z) 0) * (rr g * √(poly g (1 - |z|) (5 * z) 1))
  --> s : |poly g (1 - |z|) (5 * z) 5| ≤ mo g 10 * (cCov * rr g * (rr g * √(poly g (1 - |z|) (5 * z) 1)))
  --> t : |poly g (1 - |z|) (5 * z) 6| ≤ cCub * (rr g * √(poly g (1 - |z|) (5 * z) 1))
  have e x : √(c ^ 4 * x) = c ^ 2 * √x := by simp [pow_mul c 2 2, sq_nonneg]
  simp only [poly_mul, cDeg, Nat.reduceMod, Nat.reduceSub, Nat.max_def, Nat.reduceLeDiff, ↓reduceIte, e, Real.sqrt_mul (sq_nonneg _), Real.sqrt_sq_eq_abs, abs_mul, abs_pow]; use ⟨by positivity, by positivity⟩
  grw [r, s, t]; constructor; grw [← mul_neg, mul_pow _ (-_), q]; /-> ⊢ (c ^ 4) ^ 3 * (6.75 * cKap * (5 ^ 4 * z ^ 4 * (rr g * √(poly g (1 - |z|) (5 * z) 1)) ^ 4)) ≤ 6.75 * cKap * ((c * (5 * z)) ^ 4 * (rr g * (c ^ 2 * √(poly g (1 - |z|) (5 * z) 1))) ^ 4) -/ linarith only
  rw [← sq_abs c]; refine ⟨?_, ?_, ?_⟩ <;> linarith only

/-- The majorant of τ y that is linear in a neighbour x. -/
def kk (x y : ℝ) := cSlope 0 * (cDev 0 x * max y 0) + cSlope 1 * (cDev 1 x * max (-y) 0)
omit B in
theorem kk_le (x y z) : kk x y ≤ kk x z + cLip x * |y - z| := by
  have a : |_| ≤ cLip x := le_max_left ..
  --> a : |cSlope 0 * cDev 0 x| ≤ cLip x
  have b : |_| ≤ cLip x := le_max_right ..
  --> b : |cSlope 1 * cDev 1 x| ≤ cLip x
  rw [show |y - z| = |max y 0 - max z 0| + |max (-y) 0 - max (-z) 0| by clear a b; grind, mul_add]
  --> ⊢ kk x y ≤ kk x z + (cLip x * |max y 0 - max z 0| + cLip x * |max (-y) 0 - max (-z) 0|)
  nth_grw 1 [← a, ← b, ← abs_mul, ← abs_mul]; grw [← le_abs_self, ← le_abs_self, kk, kk]; /-> ⊢ cSlope 0 * (cDev 0 x * max y 0) + cSlope 1 * (cDev 1 x * max (-y) 0) ≤ cSlope 0 * (cDev 0 x * max z 0) + cSlope 1 * (cDev 1 x * max (-z) 0) + (cSlope 0 * cDev 0 x * (max y 0 - max z 0) + cSlope 1 * cDev 1 x * (max (-y) 0 - max (-z) 0)) -/ linarith only
section
variable (h : One g) (m : g ∈ Set.Icc gLo gHi) (y z : ℝ)
def n4 (g y z) := √√(av g (ln g y z · ^ 4))
def dn (g y z) := rr g * √(av g fun j => gA (mX j) * gain g j ^ 2 * ln g y z j ^ 4)
local macro "forms" : tactic => `(tactic| simp only [cMix, cWt, cNum, cDeg, sum_range_succ, sum_range_zero, mom_eq, ball_zero, rel_zero, gain, ln, Nat.choose,
  Nat.reduceMod, Nat.reduceSub, Nat.max_def, Nat.reduceLeDiff, Nat.reduceAdd, Nat.reduceLT, Nat.reduceEqDiff, ↓reduceIte])
omit B in
theorem norms : √√(poly g y z 0) = n4 g y z ∧ rr g * √(poly g y z 1) = dn g y z := by unfold poly n4 dn; /-> ⊢ √√(av g fun j => cMix 0 g 0 ↑j * ∑ k ∈ range (cDeg 0 + 1), cNum 0 k * cWt 0 g 3 (mX ↑j) ^ k * (z ^ k * y ^ (cDeg 0 - k))) = √√(av g fun x => ln g y z ↑x ^ 4) ∧ rr g * √(av g fun j => cMix 0 g 1 ↑j * ∑ k ∈ range (cDeg 1 + 1), cNum 1 k * cWt 0 g 3 (mX ↑j) ^ k * (z ^ k * y ^ (cDeg 1 - k))) = rr g * √(av g fun j => gA (mX ↑j) * gain g ↑j ^ 2 * ln g y z ↑j ^ 4) -/ constructor <;> congr 3 <;> ext <;> forms <;> ring
include m
theorem two_ward : av g (fun j => cWt 0 g 2 (mX j) * ln g y z j ^ 4) ≤ (cW0 1 + cW1 1 * cHat 0 g) * av g (ln g y z · ^ 4) := by
  rw [← sub_nonneg, ← av_mul, ← av_sub]; refine (polys m y z).1.1.trans_eq (congrArg (av g) ?_); ext; forms; /-> x✝ : Label  ⊢ (long) -/ ring
theorem two_off : av g (fun j => cWt 0 g 15 (mX j) * ln g y z j ^ 4) ≤ (cV0 1 + cV1 1 * cHat 0 g) * av g (ln g y z · ^ 4) := …  -- left out, as it's much like another proof
theorem two_dev : av g (fun j => cDev 0 (mX j) * ln g y z j ^ 4) ^ 3 ≤ 6.75 * cKap * (|z| * dn g y z) ^ 4 := by
  have k := (polys m y z).2.1; simp only [norms] at k; grw [mul_pow, Even.pow_abs (by decide), ← k, ← neg_one_mul, poly, ← av_mul]; apply le_of_eq; congr 2; ext; forms; ring
include h
theorem two_cov : |av g fun j => (mX j - cC - tau g * cLam (mX j)) * gain g j * ln g y z j ^ 3| ≤ |z| * (cCov * rr g * dn g y z) := by
  have k := (polys m y z).2.2.2.1; simp only [norms] at k; have p := h.tau.1; rw [← inv_mul_le_iff₀ p, ← abs_of_pos (inv_pos.2 p), ← abs_mul] at k
  --> k : |(mo g 10)⁻¹ * poly g y z 5| ≤ cCov * rr g * dn g y z;  p : 0 < mo g 10
  grw [← k, ← abs_mul, ← add_zero (z * _), ← mul_zero (y ^ 3), ← show av g _ - tau g * av g _ = 0 from sub_eq_zero.2 (div_mul_cancel₀ _ p.ne').symm]
  --> ⊢ … ≤ |z * ((mo g 10)⁻¹ * poly g y z 5) + y ^ 3 * ((av g fun x => cWt 0 g 6 (mX ↑x)) - tau g * av g fun x => cWt 0 g 10 (mX ↑x))|
  simp only [poly, ← av_mul, ← av_add, ← av_sub]; apply le_of_eq; congr 2; ext; unfold tau; forms; generalize 1 / (1 - _ * g) = q; /-> x✝ : Label;  q : ℝ  ⊢ (mX ↑x✝ - cC - mo g 6 / mo g 10 * cLam (mX ↑x✝)) * q * (y + mX ↑x✝ * q * z) ^ 3 = z * ((mo g 10)⁻¹ * ((mo g 10 * ((mX ↑x✝ - cC) * q) + -1 * mo g 6 * (cLam (mX ↑x✝) * q)) * (mX ↑x✝ * q) * (0 + ↑3 * (mX ↑x✝ * q) ^ 0 * (z ^ 0 * y ^ 2) + ↑3 * (mX ↑x✝ * q) ^ 1 * (z ^ 1 * y ^ 1) + ↑1 * (mX ↑x✝ * q) ^ 2 * (z ^ 2 * y ^ 0)))) + y ^ 3 * ((mX ↑x✝ - cC) * q - mo g 6 / mo g 10 * (cLam (mX ↑x✝) * q)) -/ field
theorem two_tad (y' z') : av g (fun j => kk (mX j) (ln g y' z' j * ln g y z j ^ 3)) ≤ |z'| * (cLin * n4 g y z * dn g y z) + |z| * n4 g y' z' * (cCub * dn g y z) := by
  obtain ⟨-, -, a, -, b⟩ := polys m y z; simp only [norms] at a b; have : 0 ≤ n4 g y' z' := Real.sqrt_nonneg _
  --> a : |poly g y z 4| ≤ cLin * n4 g y z * dn g y z;  b : |poly g y z 6| ≤ cCub * dn g y z
  have k : av g (fun j => kk (mX j) (y' * y ^ 3)) ≤ 0 := by
    have : 0 < cSlope 0 := par _; have : 0 < cSlope 1 := par _; simp only [kk, av_add, av_mul, mul_comm (cDev ..)]; grw [h.dev two_pos, h.dev one_lt_two]; /-> ⊢ cSlope 0 * (max (y' * y ^ 3) 0 * 0) + cSlope 1 * (max (-(y' * y ^ 3)) 0 * 0) ≤ 0 -/ simp
  obtain ⟨s, p, e⟩ : ∃ s : ℝ, |s| = 1 ∧ |y ^ 3| = s * y ^ 3 := by obtain h | h := abs_choice (y ^ 3) <;> [use 1; use -1] <;> rw [h] <;> simp
  grw [← one_mul |_|, ← p, ← abs_mul, ← le_abs_self] at a; grw [← a, ← b, ← le_abs_self (poly ..), ← add_zero (_ + _), ← k]
  --> a : s * poly g y z 4 ≤ cLin * n4 g y z * dn g y z
  --> ⊢ … ≤ |z'| * (s * poly g y z 4) + |z| * n4 g y' z' * poly g y z 6 + av g fun j => kk (mX ↑j) (y' * y ^ 3)
  simp only [poly, ← av_mul, ← av_add]; refine h.av_le fun j => ?_; have q := h.q j; have := h.1 j; have : 0 ≤ cLip (mX j) := by unfold cLip; /-> j : Label;  q : 0 < gain g ↑j;  this : 0 < cpi g j  ⊢ 0 ≤ max |cSlope 0 * cDev 0 (mX ↑j)| |cSlope 1 * cDev 1 (mX ↑j)| -/ positivity
  --> j : Label;  q : 0 < gain g ↑j
  --> ⊢ … ≤ |z'| * (s * (cMix 0 g 4 ↑j * ∑ k ∈ range (cDeg 4 + 1), cNum 4 k * cWt 0 g 3 (mX ↑j) ^ k * (z ^ k * y ^ (cDeg 4 - k)))) + |z| * n4 g y' z' * (cMix 0 g 6 ↑j * ∑ k ∈ range (cDeg 6 + 1), cNum 6 k * cWt 0 g 3 (mX ↑j) ^ k * (z ^ k * y ^ (cDeg 6 - k))) + kk (mX ↑j) (y' * y ^ 3)
  have l : |ln g y' z' j| ≤ √√(1 / cPi g j) * n4 g y' z' := by
    grw [n4, av, ← single_le_sum (fun j _ => by positivity [h.1 j]) (mem_univ j), pi_eq, ← Real.sqrt_mul (by positivity), ← Real.sqrt_mul (by positivity)]
    --> ⊢ |ln g y' z' ↑j| ≤ √√(1 / cpi g j * (cpi g j * ln g y' z' ↑j ^ 4))
    exact Real.abs_le_sqrt (Real.le_sqrt_of_sq_le (le_of_eq (by field)))
  let t := mX j * gain g j; grw [kk_le _ _ (y' * y ^ 3), show _ - y' * y ^ 3 = t * (z' * y ^ 3 + z * ln g y' z' j * |(t * z + 3 / 2 * y) ^ 2 + 3 / 4 * y ^ 2|) by
    rw [abs_of_nonneg (by positivity), ln, ln]; ring, abs_mul, abs_add_le]
  --> ⊢ kk (mX ↑j) (y' * y ^ 3) + cLip (mX ↑j) * (|t| * (|z' * y ^ 3| + |z * ln g y' z' ↑j * |(t * z + 3 / 2 * y) ^ 2 + 3 / 4 * y ^ 2||)) ≤ …
  simp only [t, abs_mul, abs_abs]; grw [l, e, abs_of_pos q, abs_of_nonneg (a := _ + _) (by positivity)]; forms; push_cast; linarith only
end
end Dec
end Mag
end
end

section -- Dec.Line
/-! Resampling one bond of a line. -/
noncomputable section
namespace Mag.Dec
open Numerics Finset MeasureTheory Function RealInnerProductSpace
variable (x : Env) (ω : Ω) (v : L2) (a b e : Bond) {s l : L2} {F G H L S L' S' : Env → ℝ} {c m n m' n' : ℝ}

theorem gA_pos (y : Val) : 0 < gA y := mul_pos (Val.sub_pos y) (Val.add_pos y)
def aOp (v : L2) := v - xOp x v - (2 : ℝ) • xOp x (xOp x v)
@[fun_prop] theorem c_gA : Continuous gA := by unfold gA; /-> ⊢ Continuous fun x => (1 - 2 * x) * (1 + x) -/ fun_prop
theorem aOp_apply (v) : aOp x v e = gA (x e) * v e := by simp [aOp, gA]; /-> ⊢ v.fn e - ↑(x e) * v.fn e - 2 * (↑(x e) * (↑(x e) * v.fn e)) = (1 - 2 * ↑(x e)) * (1 + ↑(x e)) * v.fn e -/ ring
theorem upd' (y : Val) : Gb (update x e y) a e = Gb (cut x e) a e * (1 / (1 - y * cav x e)) := by rw [Gb, fld_self]; /-> ⊢ ((fld (cut (update x e y) e)) (rho a)).fn e / (1 - ↑(update x e y e) * cav (update x e y) e) = … -/ simp [Gb, cut, div_eq_mul_inv]
theorem Gb_cut : Gb (cut x e) e e = cav x e := Gb_self ..
theorem hat_eq : cHat 0 (cav x e) = Zb (update x e ⟨0.49, by norm_num⟩) e e := by simp [Zb_self, cHat]
def ce (F : Env → ℝ) (x : Env) := av (cav x e) (F <| update x e <| xval ·)
def psi := cPsi 0 (cav x e)
def wd := ⟪fld x v, aOp x (fld x v)⟫
def wy (x) := psi x e * fld x v e ^ 4
def sy (L S : Env → ℝ) (x : Env) := gA (x e) * S x ^ 2 * L x ^ 4
@[fun_prop] theorem c_ce (h : Continuous F) : Continuous (ce e F) := by unfold ce av; /-> ⊢ Continuous fun x => ∑ j, cpi (cav x e) j * (fun x_1 => F (update x e (xval x_1))) j -/ fun_prop
@[fun_prop] theorem c_cHat : Continuous (cHat 0 <| cav · e) := by simp only [hat_eq]; /-> ⊢ Continuous fun x => Zb (update x e ⟨0.49, ⋯⟩) e e -/ fun_prop
@[fun_prop] theorem c_hat (z) : Continuous (hat z <| cav · e) := by unfold hat; /-> ⊢ Continuous fun x => (if z = 0 then cHat 0 (cav x e) else -cav x e) - 2 * cMean z -/ split <;> fun_prop
@[fun_prop] theorem c_psi : Continuous (psi · e) := by unfold psi cPsi; /-> ⊢ Continuous fun x => cBall 0 cP0 0 + cBall 0 cP1 0 * cHat 0 (cav x e) -/ fun_prop
@[fun_prop] theorem c_wd : Continuous (wd · v) := by unfold wd aOp; /-> ⊢ Continuous fun x => ⟪(fld x) v, (fld x) v - (xOp x) ((fld x) v) - 2 • (xOp x) ((xOp x) ((fld x) v))⟫ -/ fun_prop
@[fun_prop] theorem c_wy : Continuous (wy v e) := by unfold wy; /-> ⊢ Continuous fun x => psi x e * ((fld x) v).fn e ^ 4 -/ fun_prop
@[fun_prop] theorem c_sy (h : Continuous L) (k : Continuous S) : Continuous (sy e L S) := by unfold sy; /-> ⊢ Continuous fun x => gA ↑(x e) * S x ^ 2 * L x ^ 4 -/ fun_prop
@[fun_prop] theorem c_lam : Continuous cLam := by unfold cLam; /-> ⊢ Continuous fun x => min 1 (cL * √(gA x)) -/ fun_prop
@[fun_prop] theorem c_dev (z) : Continuous fun x : Env => cDev z (x e) := by
  unfold cDev; /-> ⊢ Continuous fun x => (if z = 0 then ↑(x e) / (1 - 2 * ↑(x e)) else -↑(x e) / (1 + ↑(x e))) - cMean z -/ split <;> fun_prop (disch := simp [(Val.sub_pos _).ne', (Val.add_pos _).ne'])
theorem sy_nonneg (x) : 0 ≤ sy e L S x := by unfold sy; /-> ⊢ 0 ≤ gA ↑(x e) * S x ^ 2 * L x ^ 4 -/ positivity [gA_pos (x e)]
theorem ce_nonneg (h : ∀ x, 0 ≤ F x) (x) : 0 ≤ ce e F x := by unfold ce av; /-> ⊢ 0 ≤ ∑ j, cpi (cav x e) j * (fun x_1 => F (update x e (xval x_1))) j -/ exact sum_nonneg fun _ _ => mul_nonneg (cpi_pos ..).le (h _)
theorem wd_sum : HasSum (fun e => gA (x e) * fld x v e ^ 2) (wd x v) := by convert! (fld x v).hasSum_inner (aOp x (fld x v)) using 1; ext; rw [aOp_apply]; /-> x✝ : Bond  ⊢ gA ↑(x x✝) * ((fld x) v).fn x✝ ^ 2 = ((fld x) v).fn x✝ * (gA ↑(x x✝) * ((fld x) v).fn x✝) -/ ring
theorem wd_rho : wd x (rho a) = 2 + (1 + 4 * x a) * Gb x a a := by
  rw [(wd_sum ..).unique (ward ..), ← inner_row, inner_rho_row, norm_rho_sq, ← Gb, Gb_self, Zb]; /-> ⊢ 2 + 2 * (Z x (rho a) (rho a) + 2 * (↑(x a) * Z x (rho a) (rho a))) - Z x (rho a) (rho a) = 2 + (1 + 4 * ↑(x a)) * Z x (rho a) (rho a) -/ ring
theorem fld_upd (j) : fld (update x e (xval j)) v e = fld (cut x e) v e * gain (cav x e) j := by rw [fld_self]; /-> ⊢ ((fld (cut (update x e (xval j)) e)) v).fn e / (1 - ↑(update x e (xval j) e) * cav (update x e (xval j)) e) = … -/ simp [gain, cut, div_eq_mul_inv]
theorem ce_wy : ce e (wy v e) x = fld (cut x e) v e ^ 4 * psi x e * mo (cav x e) 4 := av_eq fun _ => by simp [wy, psi, fld_upd, cWt, gain, -inv_pow]; /-> ⊢ cPsi 0 (cav x e) * (((fld (cut x e)) v).fn e * (1 - mX ↑x✝ * cav x e)⁻¹) ^ 4 = ((fld (cut x e)) v).fn e ^ 4 * cPsi 0 (cav x e) * (1 - mX ↑x✝ * cav x e)⁻¹ ^ 4 -/ ring
theorem ce_fld : ce e (fld · v e ^ 4) x = fld (cut x e) v e ^ 4 * mo (cav x e) 4 := av_eq fun _ => by simp [fld_upd, cWt, gain, mul_pow]
theorem rt_wy : √√(ce e (wy v e) x) = |fld (cut x e) v e| * rr (cav x e) := by simp [ce_wy, mul_assoc, pow_mul _ 2 2, sq_nonneg, Real.sqrt_sq_eq_abs, rr, psi]

/-- The bond e changes L by t S (fld l) e. -/
structure Line (L S : Env → ℝ) (l : L2) : Prop where
  c : Continuous L
  d : Continuous S
  hom (x j) : S (update x e (xval j)) = S (cut x e) * gain (cav x e) j
  upd (x j) : L (update x e (xval j)) = ln (cav x e) (L (cut x e)) (S (cut x e) * fld (cut x e) l e) j
theorem line (h : ∀ x, L x = c + Z x s l) : Line e L (fld · s e) l :=
  ⟨by rw [funext h]; fun_prop, by fun_prop, (fld_upd · s e), fun x j => by rw [h, h, Z_cut _ e]; simp [ln, gain, cut]; /-> ⊢ c + (Z (update x e 0) s l + mX ↑j / (1 - mX ↑j * cav x e) * ((fld (update x e 0)) s).fn e * ((fld (update x e 0)) l).fn e) = c + Z (update x e 0) s l + mX ↑j * (1 - mX ↑j * cav x e)⁻¹ * (((fld (update x e 0)) s).fn e * ((fld (update x e 0)) l).fn e) -/ ring⟩
theorem Line.mul {e} (h : Line e L S l) (k : a ≠ e) {u : ℝ → ℝ} (_ : Continuous u) : Line e (fun x => u (x a) * L x) (fun x => u (x a) * S x) l := by
  obtain ⟨_, _, p, q⟩ := h; /-> c✝ : Continuous L;  d✝ : Continuous S;  p : ∀ (x : Bond → ↑Val) (j : Label), S (update x e (xval j)) = S (cut x e) * gain (cav x e) ↑j;  q : ∀ (x : Bond → ↑Val) (j : Label), L (update x e (xval j)) = ln (cav x e) (L (cut x e)) (S (cut x e) * ((fld (cut x e)) l).fn e) ↑j -/ constructor <;> intros <;> first | fun_prop | simp [p, q, k, ln]; ring
theorem Line.rt {e} (h : Line e L S l) : √√(ce e (L · ^ 4) x) = n4 (cav x e) (L (cut x e)) (S (cut x e) * fld (cut x e) l e) := by simp only [ce, h.upd, n4]
theorem Line.infl {e v} (h : Line e L S l) (k : Line e L' S' v) :
    √√(ce e (wy v e) x) * √(ce e (sy e L S') x) = |S' (cut x e) * fld (cut x e) v e| * dn (cav x e) (L (cut x e)) (S (cut x e) * fld (cut x e) l e) := by
  rw [rt_wy, dn, mul_comm (S' _), abs_mul, mul_mul_mul_comm, ← Real.sqrt_sq_eq_abs (S' _), ← Real.sqrt_mul (sq_nonneg _)]; congr 2
  --> ⊢ ce e (sy e L S') x = S' (cut x e) ^ 2 * av (cav x e) fun j => gA (mX ↑j) * gain (cav x e) ↑j ^ 2 * ln (cav x e) (L (cut x e)) … ↑j ^ 4
  exact av_eq fun _ => by simp [sy, h.upd, k.hom]; /-> x✝ : Label  ⊢ gA (mX ↑x✝) * (S' (cut x e) * gain (cav x e) ↑x✝) ^ 2 * ln (cav x e) (L (cut x e)) … ↑x✝ ^ 4 = S' (cut x e) ^ 2 * (gA (mX ↑x✝) * gain (cav x e) ↑x✝ ^ 2 * ln (cav x e) (L (cut x e)) (S (cut x e) * ((fld (cut x e)) l).fn e) ↑x✝ ^ 4) -/ ring

variable [Law]
def Ex (F : Env → ℝ) := ∫ ω, F (env ω) ∂Pr
theorem intg (h : Continuous F) : Integrable (F <| env ·) Pr := (BM.of_env measurable_env F h).integrable
theorem ex_add (h : Continuous F := by fun_prop) (k : Continuous G := by fun_prop) : Ex (fun x => F x + G x) = Ex F + Ex G := integral_add (intg h) (intg k)
theorem ex_mul : Ex (c * F ·) = c * Ex F := integral_const_mul ..
theorem ex_sum {S} {F : Bond → Env → ℝ} (h : ∀ e, Continuous (F e) := by fun_prop) : Ex (∑ e ∈ S, F e ·) = ∑ e ∈ S, Ex (F e) := integral_finset_sum _ fun e _ => intg (h e)
theorem ex_mono (l : ∀ ω, F (env ω) ≤ G (env ω)) (h : Continuous F := by fun_prop) (k : Continuous G := by fun_prop) : Ex F ≤ Ex G := integral_mono (intg h) (intg k) l
theorem ex_nonneg (h : ∀ x, 0 ≤ F x := by intro; positivity) : 0 ≤ Ex F := integral_nonneg (h <| env ·)
theorem ex_abs : |Ex F| ≤ Ex (|F ·|) := abs_integral_le_integral_abs
theorem ex_cs (l : ∀ ω, F (env ω) ^ 2 ≤ G (env ω) * H (env ω)) (p : ∀ x, 0 ≤ G x := by intro; positivity) (q : ∀ x, 0 ≤ H x := by intro; positivity)
    (a : Continuous F := by fun_prop) (b : Continuous G := by fun_prop) (c : Continuous H := by fun_prop) : Ex F ^ 2 ≤ Ex G * Ex H := by
  have := discrim_le_zero (a := Ex G) (b := 2 * Ex F) (c := Ex H) fun t => by
    --> t : ℝ  ⊢ 0 ≤ Ex G * (t * t) + 2 * Ex F * t + Ex H
    simp only [mul_comm _ (t * t), mul_comm _ t, ← ex_mul]; rw [← ex_add, ← ex_add]; refine integral_nonneg fun ω => ?_
    --> ω : Ω  ⊢ 0 ω ≤ (fun x => t * t * G x + t * (2 * F x) + H x) (env ω)
    have := two_mul_le_add_of_sq_le_mul (r := -t * F (env ω)) (mul_nonneg (sq_nonneg t) (p (env ω))) (q (env ω)) (by grw [mul_pow, l]; linarith); dsimp; /-> this : 2 * (-t * F (env ω)) ≤ t ^ 2 * G (env ω) + H (env ω)  ⊢ 0 ≤ t * t * G (env ω) + t * (2 * F (env ω)) + H (env ω) -/ linarith
  --> this : discrim (Ex G) (2 * Ex F) (Ex H) ≤ 0
  rw [discrim] at this; /-> this : (2 * Ex F) ^ 2 - 4 * Ex G * Ex H ≤ 0 -/ linarith
theorem ex_inner {V W : Env → L2} (C : Env → ℝ) (a : Continuous V := by fun_prop) (b : Continuous W := by (try unfold aOp); fun_prop) (c : Continuous C := by fun_prop) :
    HasSum (fun e => Ex fun x => V x e * W x e * C x) (Ex fun x => ⟪V x, W x⟫ * C x) :=
  hasSum_integral_of_le (fun _ => (L2.hasSum_inner ..).mul_right _) (C <| env ·) (V <| env ·) (W <| env ·) (by simp [mul_comm]) (fun _ => Continuous.measurable (by fun_prop))
    (BM.of_continuous (by fun_prop)).integrable
theorem ex_sqrt (g : Ex G ≤ m ^ 2) (h : Ex H ≤ n ^ 2) (p : ∀ x, 0 ≤ G x) (q : ∀ x, 0 ≤ H x) (k : 0 ≤ m * n := by positivity)
    (_ : Continuous G := by fun_prop) (_ : Continuous H := by fun_prop) : Ex (fun x => √(G x) * √(H x)) ≤ m * n :=
  le_of_sq_le_sq (by have := ex_nonneg q; grw [ex_cs (F := fun x => √(G x) * √(H x)) (by simp [mul_pow, p, q]) p q, g, h, mul_pow]) k
def short (L S) := √(Ex (sy e L S))
theorem short_sq : short e L S ^ 2 = Ex (sy e L S) := Real.sq_sqrt (ex_nonneg (sy_nonneg _))
theorem ward_sum (h : Continuous L) : HasSum (fun e => short e L (fld · v e) ^ 2) (Ex fun x => wd x v * L x ^ 4) := by
  convert! ex_inner (V := (fld · v)) (W := fun x => aOp x (fld x v)) (L · ^ 4) using 2; rw [short_sq]; congr; ext; rw [aOp_apply, sy]; /-> x✝¹ : Bond;  x✝ : Env  ⊢ gA ↑(x✝ x✝¹) * ((fld x✝) v).fn x✝¹ ^ 2 * L x✝ ^ 4 = ((fld x✝) v).fn x✝¹ * (gA ↑(x✝ x✝¹) * ((fld x✝) v).fn x✝¹) * L x✝ ^ 4 -/ ring
/-- Hashin-Shtrikman. -/
theorem hs' {z} (g : ∀ (x : Env) t, HasSum (fun f => v f ^ 2 * (cDev z (x f) + cMean z)) t → G x ≤ t - ‖v‖ ^ 2 * cMean z) (p : ∀ x, 0 ≤ F x) (_ : Continuous G) (_ : Continuous F) :
    ∃ t, HasSum (fun f => v f ^ 2 * Ex fun x => cDev z (x f) * F x) t ∧ Ex (fun x => G x * F x) ≤ t := by
  obtain ⟨C, c⟩ := isCompact_univ.exists_bound_of_continuousOn (c_dev 0 z).continuousOn; have s := v.hasSum_sq.mul_right
  --> C : ℝ;  c : ∀ x ∈ Set.univ, ‖cDev z ↑(x 0)‖ ≤ C
  --> s : ∀ (a₂ : ℝ), HasSum (fun i => v.fn i ^ 2 * a₂) (‖v‖ ^ 2 * a₂)
  have b f (x : Env) : ‖v f ^ 2 * cDev z (x f)‖ ≤ v f ^ 2 * |C| := by grw [norm_mul, c (fun _ => x f) trivial, ← le_abs_self]; /-> ⊢ ‖v.fn f ^ 2‖ * C ≤ v.fn f ^ 2 * C -/ simp
  have k x := (Summable.of_norm_bounded (s _).summable (b · x)).hasSum; have := continuous_tsum (by fun_prop) (s _).summable b
  --> k : ∀ (x : Env), HasSum (fun x_1 => v.fn x_1 ^ 2 * cDev z ↑(x x_1)) (∑' (b : Bond), v.fn b ^ 2 * cDev z ↑(x b))
  --> this : Continuous fun x => ∑' (n : Bond), v.fn n ^ 2 * cDev z ↑(x n)
  refine ⟨Ex fun x => (∑' f, v f ^ 2 * cDev z (x f)) * F x, ?_, ex_mono fun ω => mul_le_mul_of_nonneg_right
    ((g _ _ (((k _).add (s (cMean z))).congr_fun fun _ => mul_add ..)).trans (add_sub_cancel_right ..).le) (p _)⟩
  --> ⊢ HasSum … (Ex fun x => (∑' (f : Bond), v.fn f ^ 2 * cDev z ↑(x f)) * F x)
  · simp only [← ex_mul, ← mul_assoc]; refine hasSum_integral_of_le (fun ω => (k (env ω)).mul_right _) (fun ω => C * F (env ω)) (fun _ => v) (fun _ => v)
      (fun ω f => ?_) (fun f => (((continuous_const.mul (c_dev f z)).mul ‹_›).comp continuous_env).measurable) (BM.of_continuous (by fun_prop)).integrable
    --> ω : Ω;  f : Bond
    --> ⊢ |(fun x => v.fn f ^ 2 * cDev z ↑(x f) * F x) (env ω)| ≤ |C * F (env ω) * (v.fn f * v.fn f)|
    grw [abs_mul, ← Real.norm_eq_abs, b, ← sq_abs]; simp only [abs_mul]; /-> ⊢ |v.fn f| ^ 2 * |C| * |F (env ω)| ≤ |C| * |F (env ω)| * (|v.fn f| * |v.fn f|) -/ linarith
theorem hs (z) (p : ∀ x, 0 ≤ F x := by intro; positivity) (c : Continuous F := by fun_prop) :
    ∃ t, HasSum (fun f => rho e f ^ 2 * Ex fun x => cDev z (x f) * F x) t ∧ Ex (fun x => hat z (cav x e) * F x) ≤ t := by
  refine hs' _ (fun x t h => ?_) p (c_hat ..) c; rw [hat, norm_rho_sq]; split
  --> x : Env;  t : ℝ;  h : HasSum (fun f => (rho e).fn f ^ 2 * (cDev z ↑(x f) + cMean z)) t;  h✝ : z = 0
  --> ⊢ cHat 0 (cav x e) - 2 * cMean z ≤ t - 2 * cMean z
  · rw [hat_eq, Zb]; grw [hs_upper (x' := 0) h fun f => ?_]; simp; /-> f : Bond  ⊢ ((fld 0) (rho e)).fn f ^ 2 * ((↑(update x e ⟨0.49, ⋯⟩ f) - ↑(0 f)) * (1 - 2 * ↑(0 f)) / (1 - 2 * ↑(update x e ⟨0.49, ⋯⟩ f))) ≤ (rho e).fn f ^ 2 * (cDev z ↑(x f) + cMean z) -/ by_cases f = e <;> simp [cDev, ‹z = 0›, ‹_›, mul_sub]
  --> x : Env;  t : ℝ;  h : HasSum (fun f => (rho e).fn f ^ 2 * (cDev z ↑(x f) + cMean z)) t;  h✝ : ¬z = 0
  --> ⊢ -cav x e - 2 * cMean z ≤ t - 2 * cMean z
  · have := hs_lower (x' := 0) (x := cut x e) (v := rho e) h.neg fun f => by by_cases n : f = e <;> simp [cDev, ‹¬z = 0›, n, neg_div, mul_sub]
    --> this : Z 0 (rho e) (rho e) + -t ≤ Z (cut x e) (rho e) (rho e)
    rw [Z_zero] at this; rw [cav, Zb]; /-> this : 0 + -t ≤ Z (cut x e) (rho e) (rho e)  ⊢ -Z (update x e 0) (rho e) (rho e) - 2 * cMean z ≤ t - 2 * cMean z -/ linarith

structure Good (n : ℝ) : Prop where
  pos : 0 < n
  y : Ex (fld · v e ^ 4) ≤ n ^ 4
  w : Ex (wy v e) ≤ n ^ 4
theorem Good.mono {v e} (h : Good v e c) (k : c ≤ n) : Good v e n := by obtain ⟨⟩ := h; /-> pos✝ : 0 < c;  y✝ : (Ex fun x => ((fld x) v).fn e ^ 4) ≤ c ^ 4;  w✝ : Ex (wy v e) ≤ c ^ 4 -/ constructor <;> grw [← k] <;> assumption

variable [Exact]
theorem ex_ce (h : Continuous F := by fun_prop) : Ex (ce e F) = Ex F := by simpa [Ex, ce, av, env_update] using (Exact.dlr e (.of_env measurable_env F h)).symm
theorem ex_le (l : ∀ ω, ce e F (env ω) ≤ m * ce e G (env ω) + n * ce e H (env ω)) (_ : Continuous F := by fun_prop) (_ : Continuous G := by fun_prop)
    (_ : Continuous H := by fun_prop) : Ex F ≤ m * Ex G + n * Ex H := by
  rw [← ex_ce e (F := F), ← ex_ce e (F := G), ← ex_ce e (F := H), ← ex_mul, ← ex_mul, ← ex_add]; /-> ⊢ Ex (ce e F) ≤ Ex fun x => m * ce e G x + n * ce e H x -/ exact ex_mono l

variable [B : Fact Dec.Base.Facts]
section
omit [Law] [Exact]
theorem par_all : 0 < cCov ∧ 0 < cKap ∧ 0 < cLin ∧ 0 < cCub ∧ 0 < cT0 ∧ 0 < cC ∧ 0 < cL ∧ 0 < cP1 ∧ 0 < cE0 ∧ 0 < cE1 ∧ 0 < cSup ∧ 0 < cSplit ∧ 0 < cUp ∧ 0 < cBl := by
  and_intros <;> exact par _
theorem par_more : 0 < cT ∧ 0 < cGeo ∧ 0 < cTh := by have := par_all; casesm* _ ∧ _; unfold cGeo cTh; /-> left✝¹² : 0 < cCov;  left✝¹¹ : 0 < cKap;  left✝¹⁰ : 0 < cLin;  left✝⁹ : 0 < cCub;  left✝⁸ : 0 < cT0;  left✝⁷ : 0 < cC;  left✝⁶ : 0 < cL;  left✝⁵ : 0 < cP1;  left✝⁴ : 0 < cE0;  left✝³ : 0 < cE1;  left✝² : 0 < cSup;  left✝¹ : 0 < cSplit;  left✝ : 0 < cUp;  right✝ : 0 < cBl  ⊢ 0 < cT ∧ 0 < 1 + cSplit * cBl ^ 2 ∧ 0 < cSup * cL -/ refine ⟨par _, ?_, ?_⟩ <;> positivity
scoped macro "pars" : tactic => `(tactic| obtain ⟨⟨_, _, _⟩, _, _, _, _, _, _, _, _, _, _, _, _, _, _⟩ := And.intro par_more par_all)
theorem wy_nonneg (x) : 0 ≤ wy v e x := by
  have a := cav_mono (x := fun _ => ⟨-0.49, by norm_num⟩) (x · |>.2.1) e; have b := cav_pos x e ⟨0.49, by norm_num⟩; norm_num [cav_const] at a; pars
  --> b : 0 < 1 - ↑⟨0.49, ⋯⟩ * cav x e;  a : -(98 / 149) ≤ cav x e;  left✝¹⁴ : 0 < cT;  left✝¹³ : 0 < cGeo
  --> right✝¹ : 0 < cTh;  left✝¹² : 0 < cCov;  left✝¹¹ : 0 < cKap;  left✝¹⁰ : 0 < cLin;  left✝⁹ : 0 < cCub
  --> left✝⁸ : 0 < cT0;  left✝⁷ : 0 < cC;  left✝⁶ : 0 < cL;  left✝⁵ : 0 < cP1;  left✝⁴ : 0 < cE0
  --> left✝³ : 0 < cE1;  left✝² : 0 < cSup;  left✝¹ : 0 < cSplit;  left✝ : 0 < cUp;  right✝ : 0 < cBl
  grw [wy, psi, cPsi, ball_zero, ball_zero, ← B.1.1.2.2.2.1, ← show -1 ≤ cHat 0 (cav x e) from (le_div_iff₀ b).2 (by linarith)]; /-> ⊢ 0 ≤ (cP1 + cP1 * -1) * ((fld x) v).fn e ^ 4 -/ simp
@[fun_prop] theorem c_tau : Continuous (tau <| cav · e) := by
  pars; simp [tau, mo, av, cWt]; refine .div ?_ ?_ fun x => ne_of_gt <| sum_pos (fun j _ => ?_) univ_nonempty
  --> left✝¹⁴ : 0 < cT;  left✝¹³ : 0 < cGeo;  right✝¹ : 0 < cTh;  left✝¹² : 0 < cCov;  left✝¹¹ : 0 < cKap
  --> left✝¹⁰ : 0 < cLin;  left✝⁹ : 0 < cCub;  left✝⁸ : 0 < cT0;  left✝⁷ : 0 < cC;  left✝⁶ : 0 < cL
  --> left✝⁵ : 0 < cP1;  left✝⁴ : 0 < cE0;  left✝³ : 0 < cE1;  left✝² : 0 < cSup;  left✝¹ : 0 < cSplit
  --> left✝ : 0 < cUp;  right✝ : 0 < cBl
  --> ⊢ Continuous fun x => ∑ x_1, cpi (cav x e) x_1 * ((mX ↑x_1 - cC) * (1 - mX ↑x_1 * cav x e)⁻¹)
  iterate 2 fun_prop (disch := simp [(cav_pos' ..).ne'])
  --> left✝¹⁴ : 0 < cT;  left✝¹³ : 0 < cGeo;  right✝¹ : 0 < cTh;  left✝¹² : 0 < cCov;  left✝¹¹ : 0 < cKap
  --> left✝¹⁰ : 0 < cLin;  left✝⁹ : 0 < cCub;  left✝⁸ : 0 < cT0;  left✝⁷ : 0 < cC;  left✝⁶ : 0 < cL
  --> left✝⁵ : 0 < cP1;  left✝⁴ : 0 < cE0;  left✝³ : 0 < cE1;  left✝² : 0 < cSup;  left✝¹ : 0 < cSplit
  --> left✝ : 0 < cUp;  right✝ : 0 < cBl;  x : Env;  j : Label;  x✝ : j ∈ univ
  --> ⊢ 0 < cpi (cav x e) j * (cLam (mX ↑j) * (1 - mX ↑j * cav x e)⁻¹)
  have : 0 < gA (mX j) := gA_pos (xval j); unfold cLam; /-> ⊢ 0 < cpi (cav x e) j * (min 1 (cL * √(gA (mX ↑j))) * (1 - mX ↑j * cav x e)⁻¹) -/ positivity [cpi_pos e j x, cav_pos' e x j]
end
theorem Good.of {v e} (p : 0 < n) (h : Ex (fld · v e ^ 4) ≤ n ^ 4) : Good v e (cR0 * n) := by
  have r := B.1.1.2.2.1; refine ⟨by positivity, by grw [h, ← r, one_mul], ?_⟩; grw [mul_pow, ← h, ← ex_mul]; refine ex_mono fun ω => ?_
  --> r : 1 ≤ cR0;  ω : Ω  ⊢ wy v e (env ω) ≤ cR0 ^ 4 * ((fld (env ω)) v).fn e ^ 4
  rw [wy]; gcongr; /-> ⊢ psi (env ω) e ≤ cR0 ^ 4 -/ simpa [cSlack] using! ((one ω e).4 10 (by simp)).le
theorem Good.up {v e} (h : Good v e c) : Ex (fun x => ((1 + x e) * fld x v e) ^ 4) ≤ (cUp * c) ^ 4 := by
  pars; grw [mul_pow, ← B.1.1.2.1, add_mul]; nth_grw 1 [← h.y, ← h.w]; refine ex_le e fun ω => ?_; have := ((one ω e).4 9 (by simp)).le; simp [cSlack, mom_eq] at this
  --> left✝¹⁴ : 0 < cT;  left✝¹³ : 0 < cGeo;  right✝¹ : 0 < cTh;  left✝¹² : 0 < cCov;  left✝¹¹ : 0 < cKap
  --> left✝¹⁰ : 0 < cLin;  left✝⁹ : 0 < cCub;  left✝⁸ : 0 < cT0;  left✝⁷ : 0 < cC;  left✝⁶ : 0 < cL
  --> left✝⁵ : 0 < cP1;  left✝⁴ : 0 < cE0;  left✝³ : 0 < cE1;  left✝² : 0 < cSup;  left✝¹ : 0 < cSplit
  --> left✝ : 0 < cUp;  right✝ : 0 < cBl;  ω : Ω
  --> this : mo (cav (env ω) e) 13 ≤ (cE0 + cE1 * cPsi 0 (cav (env ω) e)) * mo (cav (env ω) e) 4
  --> ⊢ ce e (fun x => …) (env ω) ≤ cE0 * ce e (fun x => ((fld x) v).fn e ^ 4) (env ω) + cE1 * ce e (wy v e) (env ω)
  grw [show ce e _ _ = fld (cut (env ω) e) v e ^ 4 * mo _ 13 from av_eq fun _ => by simp [fld_upd, cWt, gain]; ring, this, ce_wy, ce_fld, psi]; /-> ⊢ ((fld (cut (env ω) e)) v).fn e ^ 4 * ((cE0 + cE1 * cPsi 0 (cav (env ω) e)) * mo (cav (env ω) e) 4) ≤ cE0 * (((fld (cut (env ω) e)) v).fn e ^ 4 * mo (cav (env ω) e) 4) + cE1 * (((fld (cut (env ω) e)) v).fn e ^ 4 * cPsi 0 (cav (env ω) e) * mo (cav (env ω) e) 4) -/ linarith only
theorem Good.hold {v e} (h : Good v e n) (g : Ex G ≤ m ^ 4) (p : ∀ x, 0 ≤ G x) (_ : 0 < m) (_ : Continuous G) (_ : Continuous L) (_ : Continuous S) :
    Ex (fun x => √√(ce e G x) * (√√(ce e (wy v e) x) * √(ce e (sy e L S) x))) ≤ m * (n * short e L S) := by
  have := h.1; have a := ex_sqrt (m := m ^ 2) (n := n ^ 2) (by rwa [ex_ce e, ← pow_mul]) (by grw [ex_ce e, h.w, ← pow_mul]) (ce_nonneg e p) (ce_nonneg e (wy_nonneg v e))
  --> this : 0 < n;  a : (Ex fun x => √(ce e G x) * √(ce e (wy v e) x)) ≤ m ^ 2 * n ^ 2
  simp only [← mul_assoc, show ∀ x y, √√x * √√y = √(√x * √y) by simp]; /-> ⊢ (Ex fun x => √(√(ce e G x) * √(ce e (wy v e) x)) * √(ce e (sy e L S) x)) ≤ m * n * short e L S -/ exact ex_sqrt (n := short e L S) (mul_pow m n 2 ▸ a) (by rw [short_sq, ex_ce e]) (by intro; positivity) (ce_nonneg e (@sy_nonneg e L S)) (by unfold short; /-> ⊢ 0 ≤ m * n * √(Ex (sy e L S)) -/ positivity)

namespace Line
variable {e v} (h : Line e L S l) (k : Good l e n)
include h k
theorem cov (g : Good v e m) : |Ex fun x => (x e - cC - tau (cav x e) * cLam (x e)) * fld x v e * L x ^ 3| ≤ cCov * (m * (n * short e L S)) := by
  pars; have ⟨c, d, _, u⟩ := h; grw [← k.hold g.w (wy_nonneg v e) g.1 (c_wy ..) c d, ← ex_ce e, ex_abs, ← ex_mul]; refine ex_mono fun ω => ?_
  --> left✝¹⁴ : 0 < cT;  left✝¹³ : 0 < cGeo;  right✝¹ : 0 < cTh;  left✝¹² : 0 < cCov;  left✝¹¹ : 0 < cKap
  --> left✝¹⁰ : 0 < cLin;  left✝⁹ : 0 < cCub;  left✝⁸ : 0 < cT0;  left✝⁷ : 0 < cC;  left✝⁶ : 0 < cL
  --> left✝⁵ : 0 < cP1;  left✝⁴ : 0 < cE0;  left✝³ : 0 < cE1;  left✝² : 0 < cSup;  left✝¹ : 0 < cSplit
  --> left✝ : 0 < cUp;  right✝ : 0 < cBl;  c : Continuous L;  d : Continuous S
  --> hom✝ : ∀ (x : Bond → ↑Val) (j : Label), S (update x e (xval j)) = S (cut x e) * gain (cav x e) ↑j
  --> u : ∀ (x : Bond → ↑Val) (j : Label), L (update x e (xval j)) = ln (cav x e) (L (cut x e)) (S (cut x e) * ((fld (cut x e)) l).fn e) ↑j
  --> ω : Ω
  --> ⊢ |ce e (fun x => …) (env ω)| ≤ cCov * (√√(ce e (wy v e) (env ω)) * (√√(ce e (wy l e) (env ω)) * √(ce e (sy e L S) (env ω))))
  rw [h.infl _ h, rt_wy]; convert! mul_le_mul_of_nonneg_left (two_cov (one ω e) (cav_mem ..) (L (cut (env ω) e)) (S (cut (env ω) e) * fld (cut (env ω) e) l e)) (abs_nonneg (fld (cut (env ω) e) v e)) using 1
  --> ⊢ … = |((fld (cut (env ω) e)) v).fn e| * |av (cav (env ω) e) fun j => (mX ↑j - cC - tau (cav (env ω) e) * cLam (mX ↑j)) * gain (cav (env ω) e) ↑j * ln (cav (env ω) e) (L (cut (env ω) e)) (S (cut (env ω) e) * ((fld (cut (env ω) e)) l).fn e) ↑j ^ 3|
  · rw [← abs_mul]; congr 1; /-> ⊢ … = ((fld (cut (env ω) e)) v).fn e * … -/ exact av_eq fun _ => by simp [fld_upd, u]; /-> x✝ : Label  ⊢ (mX ↑x✝ - cC - tau (cav (env ω) e) * cLam (mX ↑x✝)) * (((fld (cut (env ω) e)) v).fn e * gain (cav (env ω) e) ↑x✝) * ln (cav (env ω) e) (L (cut (env ω) e)) … ↑x✝ ^ 3 = ((fld (cut (env ω) e)) v).fn e * ((mX ↑x✝ - cC - tau (cav (env ω) e) * cLam (mX ↑x✝)) * gain (cav (env ω) e) ↑x✝ * ln (cav (env ω) e) (L (cut (env ω) e)) (S (cut (env ω) e) * ((fld (cut (env ω) e)) l).fn e) ↑x✝ ^ 3) -/ ring
  ring
theorem dev (p : 0 < m) (c : ℝ) : c ^ 2 * Ex (fun x => cDev 0 (x e) * L x ^ 4) ≤ cKap / m ^ 2 * (c ^ 6 * n ^ 4) + m * short e L S ^ 2 := by
  pars; have ⟨_, d, _, u⟩ := h; grw [← k.w, short_sq, ← ex_mul, ← mul_assoc]; refine ex_le e fun ω => ?_; have q := cav_mem ω e; generalize env ω = x at q ⊢
  --> left✝¹⁴ : 0 < cT;  left✝¹³ : 0 < cGeo;  right✝¹ : 0 < cTh;  left✝¹² : 0 < cCov;  left✝¹¹ : 0 < cKap
  --> left✝¹⁰ : 0 < cLin;  left✝⁹ : 0 < cCub;  left✝⁸ : 0 < cT0;  left✝⁷ : 0 < cC;  left✝⁶ : 0 < cL
  --> left✝⁵ : 0 < cP1;  left✝⁴ : 0 < cE0;  left✝³ : 0 < cE1;  left✝² : 0 < cSup;  left✝¹ : 0 < cSplit
  --> left✝ : 0 < cUp;  right✝ : 0 < cBl;  c✝ : Continuous L;  d : Continuous S
  --> hom✝ : ∀ (x : Bond → ↑Val) (j : Label), S (update x e (xval j)) = S (cut x e) * gain (cav x e) ↑j
  --> u : ∀ (x : Bond → ↑Val) (j : Label), L (update x e (xval j)) = ln (cav x e) (L (cut x e)) (S (cut x e) * ((fld (cut x e)) l).fn e) ↑j
  --> ω : Ω;  x : Env;  q : cav x e ∈ Set.Icc gLo gHi
  --> ⊢ ce e (fun x => c ^ 2 * (cDev 0 ↑(x e) * L x ^ 4)) x ≤ cKap / m ^ 2 * c ^ 6 * ce e (wy l e) x + m * ce e (sy e L S) x
  have a := ce_nonneg e (wy_nonneg l e) x; have b := ce_nonneg e (@sy_nonneg e L S) x; have t := two_dev q (L (cut x e)) (S (cut x e) * fld (cut x e) l e)
  --> a : 0 ≤ ce e (wy l e) x;  b : 0 ≤ ce e (sy e L S) x
  --> t : (av (cav x e) fun j => cDev 0 (mX ↑j) * ln (cav x e) (L (cut x e)) (S (cut x e) * ((fld (cut x e)) l).fn e) ↑j ^ 4) ^ 3 ≤ 6.75 * cKap * (|S (cut x e) * ((fld (cut x e)) l).fn e| * dn (cav x e) (L (cut x e)) (S (cut x e) * ((fld (cut x e)) l).fn e)) ^ 4
  have z {a b : ℝ} (_ : 0 ≤ a) (_ : 0 ≤ b) : 6.75 * a * b ^ 2 ≤ (a + b) ^ 3 := by linarith [show 0 ≤ (2 * a - b) ^ 2 * (a + 4 * b) by positivity]
  rw [← h.infl _ h] at t; rw [ce, av_mul]; simp only [u, update_self, coe_xval]; apply le_of_pow_le_pow_left₀ three_ne_zero (by positivity)
  --> t : … ≤ 6.75 * cKap * (√√(ce e (wy l e) x) * √(ce e (sy e L S) x)) ^ 4
  --> ⊢ (c ^ 2 * av (cav x e) fun x_1 => cDev 0 (mX ↑x_1) * ln (cav x e) (L (cut x e)) (S (cut x e) * ((fld (cut x e)) l).fn e) ↑x_1 ^ 4) ^ 3 ≤ (… + m * ce e (sy e L S) x) ^ 3
  grw [mul_pow, t, ← z (by positivity) (by positivity)]; simp (disch := positivity) only [mul_pow, pow_mul _ 2 2, Real.sq_sqrt]; /-> ⊢ (c ^ 2) ^ 3 * (6.75 * cKap * (ce e (wy l e) x * ce e (sy e L S) x ^ 2)) ≤ 6.75 * (cKap / m ^ 2 * c ^ 6 * ce e (wy l e) x) * (m ^ 2 * ce e (sy e L S) x ^ 2) -/ exact le_of_eq (by field)
variable (p : 0 < m) (y : Ex (L · ^ 4) ≤ m ^ 4)
include p y
theorem tad (h' : Line e L' S' v) (k' : Good v e n') (p' : 0 < m') (y' : Ex (L' · ^ 4) ≤ m' ^ 4) :
    Ex (fun x => kk (x e) (L' x * L x ^ 3)) ≤ cLin * (m * (n' * short e L S')) + cCub * (m' * (n * short e L S)) := by
  pars; have ⟨c, d, _, u⟩ := h; have ⟨c', d', _, u'⟩ := h'; have : Continuous fun x => kk (x e) (L' x * L x ^ 3) := by unfold kk; fun_prop
  --> left✝¹⁴ : 0 < cT;  left✝¹³ : 0 < cGeo;  right✝¹ : 0 < cTh;  left✝¹² : 0 < cCov;  left✝¹¹ : 0 < cKap
  --> left✝¹⁰ : 0 < cLin;  left✝⁹ : 0 < cCub;  left✝⁸ : 0 < cT0;  left✝⁷ : 0 < cC;  left✝⁶ : 0 < cL
  --> left✝⁵ : 0 < cP1;  left✝⁴ : 0 < cE0;  left✝³ : 0 < cE1;  left✝² : 0 < cSup;  left✝¹ : 0 < cSplit
  --> left✝ : 0 < cUp;  right✝ : 0 < cBl;  c : Continuous L;  d : Continuous S
  --> hom✝¹ : ∀ (x : Bond → ↑Val) (j : Label), S (update x e (xval j)) = S (cut x e) * gain (cav x e) ↑j
  --> u : ∀ (x : Bond → ↑Val) (j : Label), L (update x e (xval j)) = ln (cav x e) (L (cut x e)) (S (cut x e) * ((fld (cut x e)) l).fn e) ↑j
  --> c' : Continuous L';  d' : Continuous S'
  --> hom✝ : ∀ (x : Bond → ↑Val) (j : Label), S' (update x e (xval j)) = S' (cut x e) * gain (cav x e) ↑j
  --> u' : ∀ (x : Bond → ↑Val) (j : Label), L' (update x e (xval j)) = ln (cav x e) (L' (cut x e)) (S' (cut x e) * ((fld (cut x e)) v).fn e) ↑j
  grw [← k'.hold y (by intro; positivity) p (by fun_prop) c d', ← k.hold y' (by intro; positivity) p' (by fun_prop) c d, ← ex_ce e, ← ex_mul, ← ex_mul, ← ex_add]; refine ex_mono fun ω => ?_
  --> ω : Ω
  --> ⊢ ce e (fun x => kk (↑(x e)) (L' x * L x ^ 3)) (env ω) ≤ cLin * (√√(ce e (fun x => L x ^ 4) (env ω)) * (√√(ce e (wy v e) (env ω)) * √(ce e (sy e L S') (env ω)))) + cCub * (√√(ce e (fun x => L' x ^ 4) (env ω)) * (√√(ce e (wy l e) (env ω)) * √(ce e (sy e L S) (env ω))))
  rw [h.infl _ h, h.infl _ h', h.rt, h'.rt]; simp only [ce, u, u', update_self, coe_xval]; grw [two_tad (one ..) (cav_mem ..)]; linarith only
end Line
end Dec
end Mag
end
end

section -- Dec.Step
/-! The Schwinger-Dyson inequality for the fourth moment of a line, with (z = 0) or without its bare part. -/
noncomputable section
namespace Mag.Dec
open Numerics Finset MeasureTheory Function RealInnerProductSpace
variable (a e : Bond) {θ : Bond → Bond → ℝ} {v s l : L2} {F L : Env → ℝ} {c m t : ℝ} {n N k K d : Bond → ℝ} {z i : ℕ} {S : Finset Bond}

variable (θ) in
structure Ker : Prop where
  pos (e f) : 0 < θ e f
  small (e f) : |rho e f| ≤ 0.41 * θ e f
  sum (f S) : ∑ e ∈ S, (rho e f / θ e f) ^ 2 ≤ cBl ^ 2
theorem Ker.le (h : Ker θ) (f) : (rho e f / θ e f) ^ 2 ≤ 0.41 ^ 2 := by grw [div_pow, ← sq_abs, h.small, ← div_pow, mul_div_cancel_right₀ _ (h.1 ..).ne']
theorem Ker.blur (h : Ker θ) (k : HasSum (d · ^ 2) t) : ∃ b : Bond → ℝ, (∀ e S, ∑ f ∈ S, (rho e f / θ e f) ^ 2 * d f ^ 2 ≤ √(b e) ^ 2) ∧ ∀ S, ∑ e ∈ S, √(b e) ^ 2 ≤ cBl ^ 2 * t := by
  have s e := (k.summable.mul_left _).of_nonneg_of_le (fun _ => by positivity) (fun f => mul_le_mul_of_nonneg_right (h.le e f) (sq_nonneg _)) |>.hasSum
  --> s : ∀ (e : Bond), HasSum (fun f => ((rho e).fn f / θ e f) ^ 2 * d f ^ 2) (∑' (b : Bond), ((rho e).fn b / θ e b) ^ 2 * d b ^ 2)
  use fun e => ∑' f, (rho e f / θ e f) ^ 2 * d f ^ 2; simp (disch := positivity) only [Real.sq_sqrt]
  --> ⊢ (∀ (e : Bond) (S : Finset Bond), … ≤ ∑' (f : Bond), ((rho e).fn f / θ e f) ^ 2 * d f ^ 2) ∧ ∀ (S : Finset Bond), ∑ x ∈ S, ∑' (f : Bond), ((rho x).fn f / θ x f) ^ 2 * d f ^ 2 ≤ cBl ^ 2 * t
  exact ⟨fun e S => sum_le_hasSum S (by intros; positivity) (s e), fun S => hasSum_le (fun f => by grw [← sum_mul, h.sum]) (hasSum_sum fun f _ => s f) (k.mul_left _)⟩
theorem Ker.cs (h : Ker θ) (u : ∑ f ∈ S, (θ e f * rho e f * n f) ^ 2 ≤ m) (p : 0 ≤ t) (k : ∑ f ∈ S, (rho e f / θ e f) ^ 2 * d f ^ 2 ≤ t ^ 2) : ∑ f ∈ S, rho e f ^ 2 * (n f * d f) ≤ √m * t := by
  grw [← Real.sqrt_sq p, ← u, ← k]; simp only [← mul_pow]; grw [← Real.sum_mul_le_sqrt_mul_sqrt]; gcongr 1 with f; /-> f : Bond;  a✝ : f ∈ S  ⊢ (rho e).fn f ^ 2 * (n f * d f) ≤ θ e f * (rho e).fn f * n f * ((rho e).fn f / θ e f * d f) -/ exact le_of_eq (by field [(h.1 e f).ne'])
theorem ward_off (x : Env) : gA (x e) * ∑ f ∈ S.erase e, gA (x f) * fld x (rho e) f ^ 2 ≤ 1.5 ^ 2 := by
  have := sum_le_hasSum (insert e (S.erase e)) (fun f _ => by positivity [gA_pos (x f)]) (wd_sum x (rho e)); rw [sum_insert (by simp), wd_rho, ← le_sub_iff_add_le', ← Gb] at this
  --> this : ∑ x_1 ∈ S.erase e, gA ↑(x x_1) * ((fld x) (rho e)).fn x_1 ^ 2 ≤ 2 + (1 + 4 * ↑(x e)) * Gb x e e - gA ↑(x e) * Gb x e e ^ 2
  have p := gA_pos (x e); grw [this, gA]; /-> p : 0 < gA ↑(x e)  ⊢ (1 - 2 * ↑(x e)) * (1 + ↑(x e)) * (2 + (1 + 4 * ↑(x e)) * Gb x e e - (1 - 2 * ↑(x e)) * (1 + ↑(x e)) * Gb x e e ^ 2) ≤ 1.5 ^ 2 -/ linarith only [sq_nonneg ((1 - 2 * x e) * (1 + x e) * Gb x e e - (1 + 4 * x e) / 2)]

variable [Law]
theorem lp4 (p : 0 < c) (h : Ex (F · ^ 4) ≤ c ^ 4) (k : Continuous F := by fun_prop) : LpLe Pr (F <| env ·) (1 / 4) c :=
  (LpLe.of_pow (.of_env measurable_env F k) four_pos p (by simpa only [Even.pow_abs (n := 4) (by decide)] using! h)).cast (by simp)
def Off (L s) (t : ℝ) := ∀ S : Finset _, ∑ f ∈ S with (s : L2) f ≠ 0, short f L (fld · s f) ^ 2 ≤ t
def Near (θ : Bond → Bond → ℝ) (n k : Bond → ℝ) (e) := ∃ u, (∀ S, ∑ f ∈ S, (θ e f * rho e f * n f) ^ 2 ≤ u) ∧ cT0 * n e + 0.615 * cLin * cL * √u ≤ cT * k e ∧ √((cCov * n e) ^ 2 + (cCub * √u) ^ 2 / cSplit) ≤ k e
variable (θ v n k) in
structure Tab : Prop where
  ker : Ker θ
  good : ∀ e, Good v e (n e)
  near : ∀ e, Near θ n k e

variable [B : Fact Dec.Base.Facts]
omit [Law] in
theorem wd_flow [K : Lat.Kernel] (ω o) : wd (env ω) (flow o) ≤ cSite ^ 2 := by
  have h := (inRange_env ω).Z_le (flow o); have : 0 < 1 - 2 * mHi := Val.sub_pos hiVal; have := mHi_nonneg; refine le_trans ?_ B.1.1.2.2.2.2.2.2.2.2
  --> h : Z (env ω) (flow o) (flow o) ≤ mHi / (1 - 2 * mHi) * ‖proj (flow o)‖ ^ 2 + mHi / (1 + mHi) * (‖flow o‖ ^ 2 - ‖proj (flow o)‖ ^ 2)
  --> this : 0 ≤ mHi  ⊢ wd (env ω) (flow o) ≤ (1 + 3 * (mHi / (1 - 2 * mHi))) * (lGreen 0 0 0 + lErr0)
  grw [← sub_le_iff_le_add'.1 (le_of_abs_le K.green_zero), (wd_sum ..).unique (ward ..), rhoOp_of_mem (flow_mem o), Z, real_inner_smul_left, ← Z, ← norm_flow_sq o]
  --> ⊢ ‖flow o‖ ^ 2 + 2 * (2 * Z (env ω) (flow o) (flow o)) - Z (env ω) (flow o) (flow o) ≤ (1 + 3 * (mHi / (1 - 2 * mHi))) * ‖flow o‖ ^ 2
  rw [proj_flow] at h; /-> h : Z (env ω) (flow o) (flow o) ≤ mHi / (1 - 2 * mHi) * ‖flow o‖ ^ 2 + mHi / (1 + mHi) * (‖flow o‖ ^ 2 - ‖flow o‖ ^ 2) -/ linarith
theorem energy_flow [Lat.Kernel] (o S) : LpLe Pr (fun ω => √(∑ f ∈ S, gA (env ω f) * fld (env ω) (flow o) f ^ 2)) (1 / 4) (cSite) := by
  have p : 0 ≤ cSite := (par 23).le; refine .mono_w (.of_abs_le p fun ω => ?_) (by simp)
  --> ω : Ω  ⊢ |√(∑ f ∈ S, gA ↑(env ω f) * ((fld (env ω)) (flow o)).fn f ^ 2)| ≤ cSite
  grw [abs_of_nonneg (by positivity), sum_le_hasSum S (fun f _ => by positivity [gA_pos (env ω f)]) (wd_sum ..), wd_flow ω o, Real.sqrt_sq p]

namespace Tab
variable [Exact] (h : Tab θ v n k)
include h
theorem feed {R} (l : i < 3) (u : ∀ x, L x = c + Z x s v) (y : Ex (L · ^ 4) ≤ m) (r : ∀ S, ∑ f ∈ S, s f ^ 6 * n f ^ 4 ≤ R) (_ : Continuous F)
    (g : ∃ t, HasSum (fun f => s f ^ 2 * Ex fun x => cDev 0 (x f) * L x ^ 4) t ∧ Ex (fun x => (F x - (if i < 2 then 2 else cW0 i) * cMean 0) * L x ^ 4) ≤ t)
    (w : Ex (fun x => wd x s * L x ^ 4) ≤ cW0 i * Ex (L · ^ 4) + cW1 i * Ex fun x => F x * L x ^ 4) (o : Off L s (cV0 i * Ex (L · ^ 4) + cV1 i * Ex fun x => F x * L x ^ 4)) :
    (Ex (fun x => wd x s * L x ^ 4) ≤ cWard i m R ∧ Off L s (cOff i m R)) ∧ Ex (fun x => F x * L x ^ 4) ≤ cHigh i m R := by
  pars; obtain ⟨_, _, _, _, _, p⟩ : 0 < cV0 i ∧ 0 < cV1 i ∧ 0 < cMean 0 ∧ 0 < cW0 i ∧ 0 < cW1 i ∧ 0 < cPay i := by and_intros <;> exact par _ (by omega)
  --> right✝¹ : 0 < cTh;  right✝ : 0 < cBl
  refine (and_iff_right_of_imp fun h => ⟨by grw [w, y, h, cWard], fun S => by grw [o S, y, h, cOff]⟩).2 ?_; obtain ⟨t, a, b⟩ := g; have c := (line 0 u).c
  --> u : ∀ (x : Env), L x = c✝ + Z x s v;  t : ℝ
  --> a : HasSum (fun f => s.fn f ^ 2 * Ex fun x => cDev 0 ↑(x f) * L x ^ 4) t
  --> b : (Ex fun x => (F x - (if i < 2 then 2 else cW0 i) * cMean 0) * L x ^ 4) ≤ t;  c : Continuous L
  --> ⊢ (Ex fun x => F x * L x ^ 4) ≤ cHigh i m R
  grw [hasSum_le_of_sum_le (c := cKap / cPay i ^ 2 * R + cPay i * _) a fun S => by
    --> S : Finset Bond
    --> ⊢ (∑ i ∈ S, s.fn i ^ 2 * Ex fun x => cDev 0 ↑(x i) * L x ^ 4) ≤ cKap / cPay i ^ 2 * R + cPay i * ?m.1005
    grw [← sum_filter_of_ne (p := (s · ≠ 0)) (by simp +contextual), sum_le_sum fun f _ => (line f u).dev (h.2 f) p _, sum_add_distrib, ← mul_sum, ← mul_sum, r, o S]] at b
  --> b : … ≤ cKap / cPay i ^ 2 * R + cPay i * ((cV0 i * Ex fun x => L x ^ 4) + cV1 i * Ex fun x => F x * L x ^ 4)
  simp only [sub_eq_add_neg, add_mul] at b; grw [ex_add, ex_mul, neg_mul, add_neg_le_iff_le_add, y] at b
  --> b : (Ex fun x => F x * L x ^ 4) ≤ cKap / cPay i ^ 2 * R + cPay i * (cV0 i * m + cV1 i * Ex fun x => F x * L x ^ 4) + … * m
  rw [cHigh, le_div_iff₀ (sub_pos.2 (B.1.1.2.2.2.2.2.2.2.1 i l))]; /-> ⊢ (Ex fun x => F x * L x ^ 4) * (1 - cPay i * cV1 i) ≤ ((if i < 2 then 2 else cW0 i) * cMean 0 + cPay i * cV0 i) * m + cKap / cPay i ^ 2 * R -/ linarith only [b]
theorem ward {R} (l : z < 2) (u : ∀ x, L x = fld x v a - z * v a) (y : Ex (L · ^ 4) ≤ m) (r : ∀ S, ∑ f ∈ S, rho a f ^ 6 * n f ^ 4 ≤ R) :
    (Ex (fun x => wd x (rho a) * L x ^ 4) ≤ cWard z m R ∧ Off L (rho a) (cOff z m R)) ∧ Ex (fun x => cHat 0 (cav x a) * L x ^ 4) ≤ cHigh z m R := by
  have e x : L x = v a - z * v a + Z x (rho a) v := by rw [u, fld_apply, Z_symm]; /-> ⊢ v.fn a + Z x (rho a) v - ↑z * v.fn a = v.fn a - ↑z * v.fn a + Z x (rho a) v -/ ring
  have k := line a e; have c := k.c
  --> h : Tab θ v n k✝;  k : Line a L (fun x => ((fld x) (rho a)).fn a) v;  c : Continuous L
  have w ω j : wd (update (env ω) a (xval j)) (rho a) = cWt 0 (cav (env ω) a) 2 (mX j) := by simp [wd_rho, Gb_self, Zb_self, cWt, div_eq_mul_inv]
  have o ω (j : Label) : cWt 0 (cav (env ω) a) 2 (mX j) + -1 * (gA (xval j) * fld (update (env ω) a (xval j)) (rho a) a ^ 2) = cWt 0 (cav (env ω) a) 15 (mX j) := by
    have := (cav_pos' a (env ω) j).ne'; rw [← Gb]; simp [Gb_self, Zb_self, cWt, gA]; generalize h : 1 - mX j * cav (env ω) a = d at this; field_simp; subst h; /-> this : 1 - mX ↑j * cav (env ω) a ≠ 0  ⊢ (1 - mX ↑j * cav (env ω) a) * (2 * (1 - mX ↑j * cav (env ω) a) + (1 + 4 * mX ↑j) * cav (env ω) a) + -(cav (env ω) a ^ 2 * (1 - 2 * mX ↑j) * (1 + mX ↑j)) = (1 + cav (env ω) a) * (2 + -cav (env ω) a) -/ ring
  refine h.feed l.step e y r (c_cHat a) (by rw [if_pos l]; exact hs (F := (L · ^ 4)) a 0) (ex_le a fun ω => ?_) fun S =>
    le_trans (b := Ex fun x => (wd x (rho a) + -1 * (gA (x a) * fld x (rho a) a ^ 2)) * L x ^ 4) ?sum (ex_le a fun ω => ?_)
  case sum =>
    --> S : Finset Bond
    --> ⊢ ∑ f ∈ S with (rho a).fn f ≠ 0, (short f L fun x => ((fld x) (rho a)).fn f) ^ 2 ≤ Ex fun x => (wd x (rho a) + -1 * (gA ↑(x a) * ((fld x) (rho a)).fn a ^ 2)) * L x ^ 4
    have := sum_le_hasSum (insert a {f ∈ S | rho a f ≠ 0}) (fun _ _ => sq_nonneg _) (ward_sum (rho a) c); rw [sum_insert (by simp), short_sq] at this; unfold sy at this
    --> this : (Ex fun x => gA ↑(x a) * (fun x => ((fld x) (rho a)).fn a) x ^ 2 * L x ^ 4) + ∑ x ∈ S with (rho a).fn x ≠ 0, (short x L fun x_1 => ((fld x_1) (rho a)).fn x) ^ 2 ≤ Ex fun x => wd x (rho a) * L x ^ 4
    simp only [add_mul, mul_assoc (-1 : ℝ)]; rw [ex_add, ex_mul]; /-> ⊢ … ≤ (Ex fun x => wd x (rho a) * L x ^ 4) + -1 * Ex fun x => gA ↑(x a) * ((fld x) (rho a)).fn a ^ 2 * L x ^ 4 -/ linarith only [this]
  --> ω : Ω
  --> ⊢ ce a (fun x => wd x (rho a) * L x ^ 4) (env ω) ≤ cW0 z * ce a (fun x => L x ^ 4) (env ω) + cW1 z * ce a (fun x => cHat 0 (cav x a) * L x ^ 4) (env ω)
  all_goals simp only [ce, cav_update, w, update_self, o]; simp only [av_mul, ← mul_assoc, ← add_mul]; interval_cases z; swap; simp only [k.upd]; first | apply two_ward (cav_mem ..) | apply two_off (cav_mem ..)
  --> l : 0 < 2;  u : ∀ (x : Env), L x = ((fld x) v).fn a - ↑0 * v.fn a
  --> e : ∀ (x : Env), L x = v.fn a - ↑0 * v.fn a + Z x (rho a) v
  --> ⊢ (av (cav (env ω) a) fun x => cWt 0 (cav (env ω) a) 2 (mX ↑x) * L (update (env ω) a (xval x)) ^ 4) ≤ (cW0 0 + cW1 0 * cHat 0 (cav (env ω) a)) * av (cav (env ω) a) fun x => L (update (env ω) a (xval x)) ^ 4
  map_tacs [have := ((one ω a).4 8 (by simp)).le; have := ((one ω a).4 13 (by simp)).le]
  --> this : 0 ≤ cSlack 0 (cav (env ω) a) 8
  all_goals simp [cSlack, mom_eq] at this; simp [u, fld_upd, mul_pow, mul_left_comm _ (_ ^ 4), av_mul]; gcongr; exact this
theorem site [K : Lat.Kernel] {R o} (u : ∀ x, L x = c + Z x (flow o) v) (y : Ex (L · ^ 4) ≤ m) (r : ∀ S, ∑ f ∈ S, flow o f ^ 6 * n f ^ 4 ≤ R) :
    Ex (fun x => wd x (flow o) * L x ^ 4) ≤ cWard 2 m R := by
  obtain ⟨⟨e, e', l⟩, g, -⟩ := B.1.1.2.2.2.2; grw [← sub_le_iff_le_add'.1 (le_of_abs_le K.green_zero), ← norm_flow_sq o] at g; have c := (line 0 u).c; have : 0 < cMean 0 := par _
  --> u : ∀ (x : Env), L x = c✝ + Z x (flow o) v;  e : cW1 2 = 3;  e' : cV1 2 = 3;  l : cW0 2 ≤ cV0 2
  --> g : ‖flow o‖ ^ 2 ≤ cW0 2;  c : Continuous L
  suffices w : _ by
    --> w : ?m.238
    refine (h.feed (F := (Z · (flow o) (flow o))) (by simp) u y r (by fun_prop) (hs' _ (fun x t h => ?_) (by intro; positivity) (by fun_prop) (by fun_prop)) w fun S => ?_).1.1
    --> w : (Ex fun x => wd x (flow o) * L x ^ 4) ≤ (cW0 2 * Ex fun x => L x ^ 4) + cW1 2 * Ex fun x => Z x (flow o) (flow o) * L x ^ 4
    --> x : Env;  t : ℝ;  h : HasSum (fun f => (flow o).fn f ^ 2 * (cDev 0 ↑(x f) + cMean 0)) t
    --> ⊢ Z x (flow o) (flow o) - (if 2 < 2 then 2 else cW0 2) * cMean 0 ≤ t - ‖flow o‖ ^ 2 * cMean 0
    · grw [g, hs_upper (x' := 0) h (by simp [cDev])]; /-> ⊢ Z 0 (flow o) (flow o) + t - (if 2 < 2 then 2 else cW0 2) * cMean 0 ≤ t - cW0 2 * cMean 0 -/ simp
    --> w : (Ex fun x => wd x (flow o) * L x ^ 4) ≤ (cW0 2 * Ex fun x => L x ^ 4) + cW1 2 * Ex fun x => Z x (flow o) (flow o) * L x ^ 4
    --> S : Finset Bond
    --> ⊢ ∑ f ∈ S with (flow o).fn f ≠ 0, (short f L fun x => ((fld x) (flow o)).fn f) ^ 2 ≤ (cV0 2 * Ex fun x => L x ^ 4) + cV1 2 * Ex fun x => Z x (flow o) (flow o) * L x ^ 4
    have : 0 ≤ Ex (L · ^ 4) := ex_nonneg fun _ => by positivity
    grw [sum_le_hasSum _ (fun _ _ => sq_nonneg _) (ward_sum _ c), w, e, e', l]
  --> ⊢ … ≤ (cW0 2 * Ex fun x => L x ^ 4) + cW1 2 * Ex fun x => Z x (flow o) (flow o) * L x ^ 4
  rw [← ex_mul, ← ex_mul, ← ex_add]; refine ex_mono fun ω => ?_
  --> ω : Ω
  --> ⊢ wd (env ω) (flow o) * L (env ω) ^ 4 ≤ cW0 2 * L (env ω) ^ 4 + cW1 2 * (Z (env ω) (flow o) (flow o) * L (env ω) ^ 4)
  grw [(wd_sum ..).unique (Mag.ward ..), rhoOp_of_mem (flow_mem o), Z, real_inner_smul_left, ← Z, g, e]; /-> ⊢ (cW0 2 + 2 * (2 * Z (env ω) (flow o) (flow o)) - Z (env ω) (flow o) (flow o)) * L (env ω) ^ 4 ≤ cW0 2 * L (env ω) ^ 4 + 3 * … -/ linarith only

section
variable (g : Tab θ l N K) (u : ∀ x, L x = c + Z x s l) (p : 0 < m) (y : Ex (L · ^ 4) ≤ m ^ 4)
include g u p y
theorem tad {σ : ℝ} (o : |σ| = 1) (b : ∀ S, ∑ f ∈ S, rho e f ^ 2 * (N f * short f L (fld · s f)) ≤ t) :
    Ex (fun x => tau (cav x e) * (σ * cLam (x e) * fld x v e * L x ^ 3)) ≤ cT * k e * m ^ 3 + n e * (cCub * t) := by
  obtain ⟨U, i, j, -⟩ := h.3 e; grw [← j]; pars; have c := (line e u).c; have ⟨q, w, _⟩ := h.2 e; let Y (x : Env) := σ * cLam (x e) * fld x v e * L x ^ 3; have : Continuous Y := by fun_prop
  --> u : ∀ (x : Env), L x = c✝ + Z x s l;  U : ℝ
  --> i : ∀ (S : Finset Bond), ∑ f ∈ S, (θ e f * (rho e).fn f * n f) ^ 2 ≤ U
  --> j : cT0 * n e + 0.615 * cLin * cL * √U ≤ cT * k e;  left✝¹⁴ : 0 < cT;  left✝¹³ : 0 < cGeo
  --> right✝¹ : 0 < cTh;  left✝¹² : 0 < cCov;  left✝¹¹ : 0 < cKap;  left✝¹⁰ : 0 < cLin;  left✝⁹ : 0 < cCub
  --> left✝⁸ : 0 < cT0;  left✝⁷ : 0 < cC;  left✝⁶ : 0 < cL;  left✝⁵ : 0 < cP1;  left✝⁴ : 0 < cE0
  --> left✝³ : 0 < cE1;  left✝² : 0 < cSup;  left✝¹ : 0 < cSplit;  left✝ : 0 < cUp;  right✝ : 0 < cBl
  --> c : Continuous L;  q : 0 < n e;  w : (Ex fun x => ((fld x) v).fn e ^ 4) ≤ n e ^ 4
  --> w✝ : Ex (wy v e) ≤ n e ^ 4  ⊢ … ≤ (cT0 * n e + 0.615 * cLin * cL * √U) * m ^ 3 + n e * (cCub * t)
  have lam x : |σ * cLam x| ≤ 1 ∧ _ := le_min_iff.1 (by rw [abs_mul, o, one_mul, cLam, abs_of_nonneg (by positivity)])
  --> lam : ∀ (x : ℝ), |σ * cLam x| ≤ 1 ∧ |σ * cLam x| ≤ cL * √(gA x)
  replace w : Ex (fun x => (σ * cLam (x e) * fld x v e) ^ 4) ≤ n e ^ 4 := le_trans (ex_mono fun _ => by grw [mul_pow, ← Even.pow_abs (by decide), (lam _).1]; simp) w
  obtain ⟨t0, a0, b0⟩ := hs e 0 (F := fun x => max (Y x) 0); obtain ⟨t1, a1, b1⟩ := hs e 1 (F := fun x => max (-Y x) 0)
  --> t0 : ℝ;  a0 : HasSum (fun f => (rho e).fn f ^ 2 * Ex fun x => cDev 0 ↑(x f) * max (Y x) 0) t0
  --> b0 : (Ex fun x => hat 0 (cav x e) * max (Y x) 0) ≤ t0;  t1 : ℝ
  --> a1 : HasSum (fun f => (rho e).fn f ^ 2 * Ex fun x => cDev 1 ↑(x f) * max (-Y x) 0) t1
  --> b1 : (Ex fun x => hat 1 (cav x e) * max (-Y x) 0) ≤ t1
  trans cT0 * (n e * m ^ 3) + (cSlope 0 * t0 + cSlope 1 * t1)
  --> ⊢ … ≤ cT0 * (n e * m ^ 3) + (cSlope 0 * t0 + cSlope 1 * t1)
  · have : 0 < cSlope 0 := par _; have : 0 < cSlope 1 := par _; have : Ex (|Y ·|) ≤ _ := ((lp4 q w).mul ((lp4 p y).pow 3)).integral_abs_le (by norm_num)
    --> this : (Ex fun x => |Y x|) ≤ n e * m ^ 3
    grw [← this, ← b0, ← b1]; simp only [← ex_mul]; rw [← ex_add, ← ex_add]; refine ex_mono fun ω => ?_; obtain ⟨-, a, b, -⟩ := (one ω e).tau; change _ * Y _ ≤ _; generalize Y _ = y
    --> ω : Ω;  a : tau (cav (env ω) e) ≤ cT0 + cSlope 0 * hat 0 (cav (env ω) e)
    --> b : -tau (cav (env ω) e) ≤ cT0 + cSlope 1 * hat 1 (cav (env ω) e);  y : ℝ
    --> ⊢ tau (cav (env ω) e) * y ≤ cT0 * |y| + (cSlope 0 * (hat 0 (cav (env ω) e) * max y 0) + cSlope 1 * (hat 1 (cav (env ω) e) * max (-y) 0))
    obtain h | h := le_total 0 y <;> simp [h, abs_of_nonneg, abs_of_nonpos] <;> nlinarith only [a, b, h]
  --> ⊢ cT0 * (n e * m ^ 3) + (cSlope 0 * t0 + cSlope 1 * t1) ≤ …
  grw [hasSum_le_of_sum_le (c := cLin * m * (√U * (0.41 * (1.5 * cL * m ^ 2))) + cCub * n e * t) ((a0.mul_left _).add (a1.mul_left _)) fun S => ?_]; /-> ⊢ cT0 * (n e * m ^ 3) + (cLin * m * (√U * (0.41 * (1.5 * cL * m ^ 2))) + cCub * n e * t) ≤ … -/ linarith only
  --> S : Finset Bond
  --> ⊢ ∑ i ∈ S, (cSlope 0 * ((rho e).fn i ^ 2 * Ex fun x => cDev 0 ↑(x i) * max (Y x) 0) + cSlope 1 * ((rho e).fn i ^ 2 * Ex fun x => cDev 1 ↑(x i) * max (-Y x) 0)) ≤ cLin * m * (√U * (0.41 * (1.5 * cL * m ^ 2))) + cCub * n e * t
  grw [← b S, ← h.1.cs e (i S) (t := 0.41 * _) (d := fun f => short f L fun x => σ * cLam (x e) * fld x (rho e) f) (by positivity) ?_, mul_sum, mul_sum, ← sum_add_distrib]
  --> ⊢ … ≤ ∑ x ∈ S, (cLin * m * ((rho e).fn x ^ 2 * (n x * short x L fun x_1 => σ * cLam ↑(x_1 e) * ((fld x_1) (rho e)).fn x)) + cCub * n e * ((rho e).fn x ^ 2 * (N x * short x L fun x_1 => ((fld x_1) s).fn x)))
  · gcongr 1 with f; obtain rfl | n := eq_or_ne e f; /-> a✝ : e ∈ S  ⊢ cSlope 0 * ((rho e).fn e ^ 2 * Ex fun x => cDev 0 ↑(x e) * max (Y x) 0) + cSlope 1 * ((rho e).fn e ^ 2 * Ex fun x => cDev 1 ↑(x e) * max (-Y x) 0) ≤ cLin * m * ((rho e).fn e ^ 2 * (n e * short e L fun x => σ * cLam ↑(x e) * ((fld x) (rho e)).fn e)) + cCub * n e * ((rho e).fn e ^ 2 * (N e * short e L fun x => ((fld x) s).fn e)) -/ simp
    --> h : Tab θ v n✝ k;  i : ∀ (S : Finset Bond), ∑ f ∈ S, (θ e f * (rho e).fn f * n✝ f) ^ 2 ≤ U
    --> j : cT0 * n✝ e + 0.615 * cLin * cL * √U ≤ cT * k e;  q : 0 < n✝ e;  w✝ : Ex (wy v e) ≤ n✝ e ^ 4
    --> w : (Ex fun x => (σ * cLam ↑(x e) * ((fld x) v).fn e) ^ 4) ≤ n✝ e ^ 4;  f : Bond;  a✝ : f ∈ S
    --> n : e ≠ f
    --> ⊢ cSlope 0 * ((rho e).fn f ^ 2 * Ex fun x => cDev 0 ↑(x f) * max (Y x) 0) + cSlope 1 * ((rho e).fn f ^ 2 * Ex fun x => cDev 1 ↑(x f) * max (-Y x) 0) ≤ cLin * m * ((rho e).fn f ^ 2 * (n✝ f * short f L fun x => σ * cLam ↑(x e) * ((fld x) (rho e)).fn f)) + cCub * n✝ e * ((rho e).fn f ^ 2 * (N f * short f L fun x => ((fld x) s).fn f))
    have := (line f u).tad (g.2 f) p y ((line f (L := (fld · v e)) fun x => (fld_apply ..).trans (by rw [Z_symm])).mul e n (u := (σ * cLam ·)) (by fun_prop)) (h.2 f) q w
    --> this : (Ex fun x => kk (↑(x f)) (σ * cLam ↑(x e) * ((fld x) v).fn e * L x ^ 3)) ≤ cLin * (m * (n✝ f * short f L fun x => σ * cLam ↑(x e) * ((fld x) (rho e)).fn f)) + cCub * (n✝ e * (N f * short f L fun x => ((fld x) s).fn f))
    unfold kk at this; rw [ex_add, ex_mul, ex_mul] at this; /-> this : ((cSlope 0 * Ex fun x => cDev 0 ↑(x f) * max … 0) + cSlope 1 * Ex fun x => cDev 1 ↑(x f) * max (-(σ * cLam ↑(x e) * ((fld x) v).fn e * L x ^ 3)) 0) ≤ … -/ linear_combination rho e f ^ 2 * this
  --> ⊢ ∑ f ∈ S, ((rho e).fn f / θ e f) ^ 2 * (short f L fun x => σ * cLam ↑(x e) * ((fld x) (rho e)).fn f) ^ 2 ≤ (0.41 * (1.5 * cL * m ^ 2)) ^ 2
  grw [← sum_erase (a := e) _ (by simp), sum_le_sum fun f _ => mul_le_mul_of_nonneg_right (h.1.le e f) (sq_nonneg _), ← mul_sum, mul_pow]; gcongr _ * ?_
  --> ⊢ ∑ i ∈ S.erase e, (short i L fun x => σ * cLam ↑(x e) * ((fld x) (rho e)).fn i) ^ 2 ≤ (1.5 * cL * m ^ 2) ^ 2
  simp only [short_sq, mul_pow, ← pow_mul]; grw [← y, ← ex_sum, ← ex_mul]; refine ex_mono fun ω => ?_
  --> ω : Ω
  --> ⊢ ∑ e_1 ∈ S.erase e, sy e_1 L (fun x => σ * cLam ↑(x e) * ((fld x) (rho e)).fn e_1) (env ω) ≤ 1.5 ^ 2 * cL ^ 2 * L (env ω) ^ 4
  grw [← ward_off e (S := S) (env ω)]; simp only [mul_sum, sum_mul]; gcongr 1 with f; have := gA_pos (env ω f)
  --> f : Bond;  a✝ : f ∈ S.erase e;  this : 0 < gA ↑(env ω f)
  --> ⊢ sy f L (fun x => σ * cLam ↑(x e) * ((fld x) (rho e)).fn f) (env ω) ≤ gA ↑(env ω e) * (gA ↑(env ω f) * ((fld (env ω)) (rho e)).fn f ^ 2) * cL ^ 2 * L (env ω) ^ 4
  grw [sy, mul_pow, ← sq_abs, (lam _).2, mul_pow, Real.sq_sqrt (gA_pos _).le]; /-> ⊢ gA ↑(env ω f) * (cL ^ 2 * gA ↑(env ω e) * ((fld (env ω)) (rho e)).fn f ^ 2) * L (env ω) ^ 4 ≤ … -/ linarith only
theorem side (w : Ex (fun x => wd x s * L x ^ 4) ≤ t) : ∃ d : Bond → ℝ, (∀ S (w : Bond → ℝ), ∑ f ∈ S, w f * d f ≤ √(∑ f ∈ S, w f ^ 2) * √(∑ f ∈ S, short f L (fld · s f) ^ 2 + cSplit * cBl ^ 2 * t)) ∧
    ∀ e, |Ex fun x => (x e - cC) * fld x v e * L x ^ 3| ≤ min (cT * m ^ 3 * k e) (cTh * Ex fun x => √(gA (x e)) * |fld x v e| * |L x| ^ 3) + n e * K e * d e := by
  pars; have c := (line 0 u).c; have r := ward_sum s c; obtain ⟨b, i, j⟩ := h.1.blur r
  --> u : ∀ (x : Env), L x = c✝ + Z x s l;  left✝¹⁴ : 0 < cT;  left✝¹³ : 0 < cGeo;  right✝¹ : 0 < cTh
  --> left✝¹² : 0 < cCov;  left✝¹¹ : 0 < cKap;  left✝¹⁰ : 0 < cLin;  left✝⁹ : 0 < cCub;  left✝⁸ : 0 < cT0
  --> left✝⁷ : 0 < cC;  left✝⁶ : 0 < cL;  left✝⁵ : 0 < cP1;  left✝⁴ : 0 < cE0;  left✝³ : 0 < cE1
  --> left✝² : 0 < cSup;  left✝¹ : 0 < cSplit;  left✝ : 0 < cUp;  right✝ : 0 < cBl;  c : Continuous L
  --> r : HasSum (fun e => (short e L fun x => ((fld x) s).fn e) ^ 2) (Ex fun x => wd x s * L x ^ 4)
  --> b : Bond → ℝ
  --> i : ∀ (e : Bond) (S : Finset Bond), ∑ f ∈ S, ((rho e).fn f / θ e f) ^ 2 * (short f L fun x => ((fld x) s).fn f) ^ 2 ≤ √(b e) ^ 2
  --> j : ∀ (S : Finset Bond), ∑ e ∈ S, √(b e) ^ 2 ≤ cBl ^ 2 * Ex fun x => wd x s * L x ^ 4
  refine ⟨fun f => √(short f L (fld · s f) ^ 2 + cSplit * √(b f) ^ 2), fun S v => ?_, fun e => ?_⟩
  --> h : Tab θ v✝ n k;  S : Finset Bond;  v : Bond → ℝ
  --> ⊢ ∑ f ∈ S, v f * (fun f => √(… + cSplit * √(b f) ^ 2)) f ≤ √(∑ f ∈ S, v f ^ 2) * √(∑ f ∈ S, (short f L fun x => ((fld x) s).fn f) ^ 2 + cSplit * cBl ^ 2 * t)
  · grw [Real.sum_mul_le_sqrt_mul_sqrt]; gcongr _ * √?_
    --> ⊢ ∑ i ∈ S, √((short i L fun x => ((fld x) s).fn i) ^ 2 + cSplit * √(b i) ^ 2) ^ 2 ≤ … + cSplit * cBl ^ 2 * t
    grw [sum_congr rfl fun _ _ => Real.sq_sqrt (by positivity), sum_add_distrib, ← mul_sum, j, ← w]; /-> ⊢ ∑ x ∈ S, (short x L fun x_1 => ((fld x_1) s).fn x) ^ 2 + cSplit * (cBl ^ 2 * Ex fun x => wd x s * L x ^ 4) ≤ … + cSplit * cBl ^ 2 * Ex fun x => wd x s * L x ^ 4 -/ linarith only
  --> e : Bond
  --> ⊢ … ≤ … + n e * K e * (fun f => √((short f L fun x => ((fld x) s).fn f) ^ 2 + cSplit * √(b f) ^ 2)) e
  obtain ⟨U, a, -, q⟩ := g.3 e; have z (x y : ℝ) : cCov * N e * x + cCub * √U * y ≤ K e * √(x ^ 2 + cSplit * y ^ 2) := by
    --> U : ℝ;  a : ∀ (S : Finset Bond), ∑ f ∈ S, (θ e f * (rho e).fn f * N f) ^ 2 ≤ U
    --> q : √((cCov * N e) ^ 2 + (cCub * √U) ^ 2 / cSplit) ≤ K e
    grw [← q, ← Real.sqrt_mul (by positivity)]; apply Real.le_sqrt_of_sq_le; field_simp; /-> ⊢ (cCov * N e * x + cCub * √U * y) ^ 2 * cSplit ≤ (cCov ^ 2 * N e ^ 2 * cSplit + cCub ^ 2 * √U ^ 2) * (x ^ 2 + y ^ 2 * cSplit) -/ linarith only [sq_nonneg (cSplit * cCov * N e * y - cCub * √U * x)]
  --> U : ℝ;  a : ∀ (S : Finset Bond), ∑ f ∈ S, (θ e f * (rho e).fn f * N f) ^ 2 ≤ U
  --> q : √((cCov * N e) ^ 2 + (cCub * √U) ^ 2 / cSplit) ≤ K e
  have := (h.2 e).1; grw [mul_assoc (n e), ← z]; have t σ o := h.tad e g u p y (σ := σ) o fun S => h.1.cs e (a S) (Real.sqrt_nonneg _) (i e S)
  --> w : (Ex fun x => wd x s * L x ^ 4) ≤ t✝;  this : 0 < n e
  --> t : ∀ (σ : ℝ), |σ| = 1 → (Ex fun x => tau (cav x e) * (σ * cLam ↑(x e) * ((fld x) v).fn e * L x ^ 3)) ≤ cT * k e * m ^ 3 + n e * (cCub * (√U * √(b e)))
  --> ⊢ … ≤ … + n e * ((cCov * N e * short e L fun x => ((fld x) s).fn e) + cCub * √U * √(b e))
  have g := (line e u).cov (g.2 e) (h.2 e); let T := Ex fun x => tau (cav x e) * cLam (x e) * fld x v e * L x ^ 3
  --> g : |Ex fun x => (↑(x e) - cC - tau (cav x e) * cLam ↑(x e)) * ((fld x) v).fn e * L x ^ 3| ≤ cCov * (n e * (N e * short e L fun x => ((fld x) s).fn e))
  have t σ o : σ * T ≤ _ := le_of_eq_of_le (by rw [← ex_mul]; congr; ext; ring) (t σ o)
  --> w : (Ex fun x => wd x s * L x ^ 4) ≤ t✝¹
  --> t : ∀ (σ : ℝ), |σ| = 1 → σ * T ≤ cT * k e * m ^ 3 + n e * (cCub * (√U * √(b e)))
  have f : |T| ≤ cTh * Ex fun x => √(gA (x e)) * |fld x v e| * |L x| ^ 3 := by
    grw [ex_abs, ← ex_mul]; refine ex_mono fun ω => ?_; simp only [abs_mul, abs_pow]; grw [(one ω e).tau.2.2.2, cLam, abs_of_nonneg (by positivity), min_le_right, cTh]; /-> ω : Ω  ⊢ cSup * (cL * √(gA ↑(env ω e))) * |((fld (env ω)) v).fn e| * |L (env ω)| ^ 3 ≤ cSup * cL * (√(gA ↑(env ω e)) * |((fld (env ω)) v).fn e| * |L (env ω)| ^ 3) -/ linarith only
  have : 0 ≤ n e * (cCub * √U * √(b e)) := by positivity
  rw [eq_sub_of_add_eq (a := Ex _) (c := T) (b := Ex fun x => (x e - cC) * fld x v e * L x ^ 3)] at g; swap; rw [← ex_add]; /-> ⊢ (Ex fun x => (↑(x e) - cC - tau (cav x e) * cLam ↑(x e)) * ((fld x) v).fn e * L x ^ 3 + tau (cav x e) * cLam ↑(x e) * ((fld x) v).fn e * L x ^ 3) = … -/ simp [← add_mul]
  --> g : |(Ex fun x => (↑(x e) - cC) * ((fld x) v).fn e * L x ^ 3) - T| ≤ …
  grw [← abs_sub_abs_le_abs_sub] at g; rw [← min_add_add_right]; refine le_min ?_ (by linarith only [g, f, this])
  --> g : |Ex …| - |T| ≤ …  ⊢ … ≤ cT * m ^ 3 * k e + …
  obtain h | h := abs_choice T <;> linarith only [h, g, t 1 (by simp), t (-1) (by simp)]
end
end Tab

/-- A are the bonds nearer to a than to the source. The tadpoles outside P are bounded through the energy E. -/
theorem step [Exact] (h : Tab θ v n k) (g : Tab θ (rho a) N K) (lz : z < 2) (p : 0 < m) {U V V'} (w : Ex (fun x => wd x (rho a) * L x ^ 4) ≤ V ∧ Off L (rho a) U) (w' : Ex (fun x => wd x v * L x ^ 4) ≤ V')
    (u : ∀ x, L x = fld x v a - z * v a) (y : Ex (L · ^ 4) ≤ m ^ 4) (A P : Bond → Prop) [DecidablePred A] [DecidablePred P] {T R E G G' : ℝ}
    (sums : ∀ S : Finset _, ∑ f ∈ S with P f, |rho a f| * k f ≤ T ∧ ∑ f ∈ S with ¬P f, rho a f ^ 2 ≤ R ∧
      ∑ f ∈ S with A f, (|rho a f| * n f * k f) ^ 2 ≤ G ∧ ∑ f ∈ S with ¬A f, (|rho a f| * n f * K f) ^ 2 ≤ G' ∧
      LpLe Pr (fun ω => √(∑ f ∈ S with ¬P f, gA (env ω f) * fld (env ω) v f ^ 2)) (1 / 4) E) :
    Ex (L · ^ 4) ≤ ((1 - z) * |v a| + cC * (|⟪rho a, v⟫ - v a| + 2 * n a) + cT * T + cTh * √R * E) * m ^ 3 + √G * √(U + cSplit * cBl ^ 2 * V) + √G' * √(cGeo * V') := by
  pars; have u' x : L x = (1 - z) * v a + Z x v (rho a) := by rw [u, fld_apply]; /-> left✝¹⁴ : 0 < cT;  left✝¹³ : 0 < cGeo;  right✝¹ : 0 < cTh;  left✝¹² : 0 < cCov;  left✝¹¹ : 0 < cKap;  left✝¹⁰ : 0 < cLin;  left✝⁹ : 0 < cCub;  left✝⁸ : 0 < cT0;  left✝⁷ : 0 < cC;  left✝⁶ : 0 < cL;  left✝⁵ : 0 < cP1;  left✝⁴ : 0 < cE0;  left✝³ : 0 < cE1;  left✝² : 0 < cSup;  left✝¹ : 0 < cSplit;  left✝ : 0 < cUp;  right✝ : 0 < cBl  ⊢ v.fn a + Z x v (rho a) - ↑z * v.fn a = (1 - ↑z) * v.fn a + Z x v (rho a) -/ ring
  --> left✝¹⁴ : 0 < cT;  left✝¹³ : 0 < cGeo;  right✝¹ : 0 < cTh;  left✝¹² : 0 < cCov;  left✝¹¹ : 0 < cKap
  --> left✝¹⁰ : 0 < cLin;  left✝⁹ : 0 < cCub;  left✝⁸ : 0 < cT0;  left✝⁷ : 0 < cC;  left✝⁶ : 0 < cL
  --> left✝⁵ : 0 < cP1;  left✝⁴ : 0 < cE0;  left✝³ : 0 < cE1;  left✝² : 0 < cSup;  left✝¹ : 0 < cSplit
  --> left✝ : 0 < cUp;  right✝ : 0 < cBl
  have c := (line a u').c; obtain ⟨d', s', t'⟩ := h.side g u' p y w'; obtain ⟨d, s, t⟩ := h.side h (fun x => Z_symm x v _ ▸ u' x) p y w.1
  --> c : Continuous L;  d' : Bond → ℝ
  --> s' : ∀ (S : Finset Bond) (w : Bond → ℝ), ∑ f ∈ S, w f * d' f ≤ √(∑ f ∈ S, w f ^ 2) * √(∑ f ∈ S, (short f L fun x => ((fld x) v).fn f) ^ 2 + cSplit * cBl ^ 2 * V')
  --> t' : ∀ (e : Bond), |Ex fun x => (↑(x e) - cC) * ((fld x) v).fn e * L x ^ 3| ≤ min (cT * m ^ 3 * k e) (cTh * Ex fun x => √(gA ↑(x e)) * |((fld x) v).fn e| * |L x| ^ 3) + n e * K e * d' e
  --> d : Bond → ℝ
  --> s : ∀ (S : Finset Bond) (w : Bond → ℝ), ∑ f ∈ S, w f * d f ≤ √(∑ f ∈ S, w f ^ 2) * √(∑ f ∈ S, (short f L fun x => ((fld x) (rho a)).fn f) ^ 2 + cSplit * cBl ^ 2 * V)
  --> t : ∀ (e : Bond), |Ex fun x => (↑(x e) - cC) * ((fld x) v).fn e * L x ^ 3| ≤ min (cT * m ^ 3 * k e) (cTh * Ex fun x => √(gA ↑(x e)) * |((fld x) v).fn e| * |L x| ^ 3) + n e * k e * d e
  replace y := (lp4 p y).abs.pow 3; let W x := tmat x v - cC • fld x v; have : (0 : ℝ) ≤ 1 - z := by simp; /-> y : NormLe (Dens.of Pr) (fun a => |L (env a)| ^ 3) (↑3 * (1 / 4)) (m ^ 3)  ⊢ z ≤ 1 -/ omega
  --> y : NormLe (Dens.of Pr) (fun a => |L (env a)| ^ 3) (↑3 * (1 / 4)) (m ^ 3)
  have b : Ex (fun x => (L x - ⟪rho a, W x⟫) * L x ^ 3) ≤ _ := (((LpLe.const ((1 - z) * v a) (by simp)).add (((LpLe.const (⟪rho a, v⟫ - v a) (by simp)).add
    ((lp4 (h.2 a).1 (h.2 a).y).const_mul' zero_le_two |>.mono (g := fun ω => (1 + 2 * env ω a) * fld (env ω) v a) fun ω => by simp only [abs_mul]; gcongr ?_ * _; grw [abs_add_le, abs_mul, Val.abs_le]; /-> ω : Ω  ⊢ |1| + |2| * 0.49 ≤ |2| -/ norm_num)
    (by norm_num)).const_mul' ‹0 < cC›.le) (by norm_num)).mul y |>.mono fun ω => by
      --> ω : Ω
      --> ⊢ |(fun x => (L x - ⟪rho a, W x⟫) * L x ^ 3) (env ω)| ≤ |((1 - ↑z) * v.fn a + cC * (⟪rho a, v⟫ - v.fn a + (1 + 2 * ↑(env ω a)) * ((fld (env ω)) v).fn a)) * |L (env ω)| ^ 3|
      simp only [abs_mul, abs_pow, abs_abs]; apply le_of_eq; congr 2; rw [u', Z_symm, inner_sub_right, real_inner_smul_right, fld_eq, inner_add_right, inner_rho_row, ← fld_eq, fld_apply, Z_symm _ v, Z]; ring).integral_le (by norm_num)
  --> b : (Ex fun x => (L x - ⟪rho a, W x⟫) * L x ^ 3) ≤ (|(1 - ↑z) * v.fn a| + cC * (|⟪rho a, v⟫ - v.fn a| + 2 * n a)) * m ^ 3
  suffices Ex (fun x => ⟪rho a, W x⟫ * L x ^ 3) ≤ √G * √(U + cSplit * cBl ^ 2 * V) + √G' * √(cGeo * V') + cT * m ^ 3 * T + cTh * (√R * (E * m ^ 3)) by
    --> this : (Ex fun x => ⟪rho a, W x⟫ * L x ^ 3) ≤ √G * √(U + cSplit * cBl ^ 2 * V) + √G' * √(cGeo * V') + cT * m ^ 3 * T + cTh * (√R * (E * m ^ 3))
    replace b := add_le_add b this; rw [← ex_add, abs_mul, abs_of_nonneg ‹_›] at b; simp only [← add_mul, sub_add_cancel, ← pow_succ'] at b; /-> b : (Ex fun x => L x ^ (3 + 1)) ≤ ((1 - ↑z) * |v.fn a| + …) * m ^ 3 + (√G * √(U + cSplit * cBl ^ 2 * V) + √G' * √(cGeo * V') + cT * m ^ 3 * T + cTh * (√R * (E * m ^ 3))) -/ linarith only [b]
  refine hasSum_le_of_sum_le (ex_inner (V := fun _ => rho a) (W := W) (L · ^ 3)) fun Q => ?_
  --> Q : Finset Bond  ⊢ (∑ i ∈ Q, Ex fun x => (rho a).fn i * (W x).fn i * L x ^ 3) ≤ …
  have o := w.2 Q; rw [← sum_filter_of_ne (p := (rho a · ≠ 0)) fun f _ => mt fun h => by simp [h, Ex]]; generalize {f ∈ Q | rho a f ≠ 0} = S at o ⊢; obtain ⟨j, r, g, g', k⟩ := sums S; have := k.2
  --> h : Tab θ v n k✝
  --> sums : ∀ (S : Finset Bond), ∑ f ∈ S with P f, |(rho a).fn f| * k✝ f ≤ T ∧ … ∧ ∑ f ∈ S with A f, (|(rho a).fn f| * n f * k✝ f) ^ 2 ≤ G ∧ …
  --> t' : ∀ (e : Bond), … ≤ min (cT * m ^ 3 * k✝ e) … + n e * K e * d' e
  --> t : ∀ (e : Bond), … ≤ min (cT * m ^ 3 * k✝ e) … + n e * k✝ e * d e;  S : Finset Bond
  --> o : ∑ f ∈ S, (short f L fun x => ((fld x) (rho a)).fn f) ^ 2 ≤ U
  --> j : ∑ f ∈ S with P f, |(rho a).fn f| * k✝ f ≤ T;  r : ∑ f ∈ S with ¬P f, (rho a).fn f ^ 2 ≤ R
  --> g : ∑ f ∈ S with A f, (|(rho a).fn f| * n f * k✝ f) ^ 2 ≤ G
  --> g' : ∑ f ∈ S with ¬A f, (|(rho a).fn f| * n f * K f) ^ 2 ≤ G'
  --> k : LpLe Pr (fun ω => √(∑ f ∈ S with ¬P f, gA ↑(env ω f) * ((fld (env ω)) v).fn f ^ 2)) (1 / 4) E
  --> this : 0 ≤ E  ⊢ (∑ x ∈ S, Ex fun x_1 => (rho a).fn x * (W x_1).fn x * L x_1 ^ 3) ≤ …
  have w : ∑ f ∈ S with ¬P f, |rho a f| * Ex (fun x => √(gA (x f)) * |fld x v f| * |L x| ^ 3) ≤ √R * (E * m ^ 3) := by
    grw [← show Ex (fun x => √(∑ f ∈ S with ¬P f, gA (x f) * fld x v f ^ 2) * |L x| ^ 3) ≤ _ from (k.mul y).integral_le (by norm_num)]
    --> ⊢ … ≤ √R * Ex fun x => √(∑ f ∈ S with ¬P f, gA ↑(x f) * ((fld x) v).fn f ^ 2) * |L x| ^ 3
    simp only [← ex_mul]; rw [← ex_sum]; refine ex_mono fun ω => ?_
    --> ω : Ω
    --> ⊢ ∑ e ∈ S with ¬P e, |(rho a).fn e| * (√(gA ↑(env ω e)) * |((fld (env ω)) v).fn e| * |L (env ω)| ^ 3) ≤ √R * (√(∑ f ∈ S with ¬P f, gA ↑(env ω f) * ((fld (env ω)) v).fn f ^ 2) * |L (env ω)| ^ 3)
    simp only [← mul_assoc _ _ (_ ^ 3)]; grw [← sum_mul, Real.sum_mul_le_sqrt_mul_sqrt, ← r]; /-> ⊢ √(∑ i ∈ S with ¬P i, |(rho a).fn i| ^ 2) * √(∑ i ∈ S with ¬P i, (√(gA ↑(env ω i)) * |((fld (env ω)) v).fn i|) ^ 2) * |L (env ω)| ^ 3 ≤ √(∑ f ∈ S with ¬P f, (rho a).fn f ^ 2) * … * |L (env ω)| ^ 3 -/ simp [mul_pow, (gA_pos _).le]
  have o' : ∑ f ∈ S with ¬A f, short f L (fld · v f) ^ 2 + cSplit * cBl ^ 2 * V' ≤ cGeo * V' := by grw [sum_le_hasSum _ (fun _ _ => sq_nonneg _) (ward_sum v c), w', cGeo, one_add_mul]
  grw [← w, ← j, ← g, ← g', ← o, ← o', ← sum_le_sum_of_subset_of_nonneg (f := fun f => short f L (fld · (rho a) f) ^ 2) (filter_subset A S) fun _ _ _ => sq_nonneg _, ← s, ← s']; simp only [sum_filter, mul_sum, ← sum_add_distrib]; refine sum_le_sum fun f _ => ?_
  --> f : Bond;  x✝ : f ∈ S
  --> ⊢ (Ex fun x => (rho a).fn f * (W x).fn f * L x ^ 3) ≤ (((if A f then |(rho a).fn f| * n f * k✝ f * d f else 0) + if ¬A f then |(rho a).fn f| * n f * K f * d' f else 0) + cT * m ^ 3 * if P f then |(rho a).fn f| * k✝ f else 0) + cTh * if ¬P f then |(rho a).fn f| * Ex fun x => √(gA ↑(x f)) * |((fld x) v).fn f| * |L x| ^ 3 else 0
  simp only [mul_assoc (rho a f), ex_mul, show ∀ x, W x f = (x f - cC) * fld x v f by simp [W, tmat_apply, sub_mul]]; grw [le_abs_self (rho a f * _), abs_mul]
  --> ⊢ |(rho a).fn f| * |Ex fun x => (↑(x f) - cC) * ((fld x) v).fn f * L x ^ 3| ≤ …
  by_cases q : A f <;> [grw [t]; grw [t']] <;> (by_cases o : P f <;> [grw [min_le_left]; grw [min_le_right]]) <;> simp only [q, o, not_true, not_false_iff, ↓reduceIte] <;> linarith only
end Dec
end Mag
end
end

section -- Root.Op
/-! Invariant operators and their traces. -/
noncomputable section
namespace Mag.Root
open RealInnerProductSpace Finset Filter
variable {A B : L2 →L[ℝ] L2} {k : Bond → Bond → ℝ}

def Comm (B : L2 →L[ℝ] L2) : Prop := ∀ (g : Aut) v, pull g.bond (B v) = B (pull g.bond v)
theorem inner_sum_del (B : L2 →L[ℝ] L2) (S) (v w : Bond → ℝ) :
    ⟪∑ a ∈ S, w a • del a, B (∑ a ∈ S, v a • del a)⟫ = ∑ a ∈ S, ∑ b ∈ S, v a * B (del a) b * w b := by
  rw [sum_comm]; /-> ⊢ ⟪∑ a ∈ S, w a • del a, B (∑ a ∈ S, v a • del a)⟫ = ∑ y ∈ S, ∑ x ∈ S, v x * (B (del x)).fn y * w y -/ simp [sum_inner, inner_smul_left, mul_comm (w _), sum_mul]

theorem le_inner_of_ker {σ} (h : ∀ S (v : Bond → ℝ), σ * ∑ a ∈ S, v a ^ 2 ≤ ∑ a ∈ S, ∑ b ∈ S, v a * B (del a) b * v b) (v) : σ * ‖v‖ ^ 2 ≤ ⟪v, B v⟫ :=
  le_of_tendsto_of_tendsto' (Tendsto.const_mul σ v.hasSum_sq) (Tendsto.inner (hasSum_del v) ((B.2.tendsto _).comp (hasSum_del v)))
    fun S => (h S v).trans (inner_sum_del ..).ge

namespace Comm
theorem one : Comm 1 := fun _ _ => rfl
theorem proj : Comm proj := pull_proj
theorem mul (h : Comm A) (k : Comm B) : Comm (A * B) := fun g v => by simp [h g, k g]
theorem add (h : Comm A) (k : Comm B) : Comm (A + B) := fun g v => by simp [h g, k g]
theorem smul (h : Comm A) (c : ℝ) : Comm (c • A) := fun g v => by simp [h g]
theorem sum {A : ℕ → _} (h : ∀ i, Comm (A i)) (S) : Comm (∑ i ∈ S, A i) := fun g v => by simp [h _ g]
theorem ker (h : Comm B) (g : Aut) (a b) : B (del (g.bond a)) (g.bond b) = B (del a) b := by simp [← pull_del a g.bond, ← h g]
theorem cyclic (h : Comm A) (k : Comm B) (a) : A (B (del a)) a = B (A (del a)) a := by
  have e (A : L2 →L[ℝ] L2) (v : L2) : A v a = ∑' f, v f * A (del f) a := by simpa using (hasSum_op A v (del a)).tsum_eq.symm
  rw [e A, e B, ← AutInv.tsum_col (k := fun a f => B (del a) f * A (del f) a) (by simp [AutInv, h.ker, k.ker])]; /-> ⊢ ∑' (f : Bond), (B (del f)).fn a * (A (del a)).fn f = ∑' (f : Bond), (A (del a)).fn f * (B (del f)).fn a -/ simp only [mul_comm]
theorem flow_dsite (h : Comm A) : ⟪flow 0, A (dsite 0)⟫ = 3 * ⟪Mag.proj (del 0), A (del 0)⟫ := by
  rw [inner_proj, inner_del_left]
  --> ⊢ ⟪flow 0, A (dsite 0)⟫ = 3 * (Mag.proj (A (del 0))).fn 0
  refine .trans ?_ (cell_const (f := fun e => (Mag.proj * A) (del e) e) (fun g e => (proj.mul h).ker g e e) 0)
  --> ⊢ ⟪flow 0, A (dsite 0)⟫ = ∑ i, ((Mag.proj * A) (del (0, i))).fn (0, i)
  simp only [dsite, map_sum, inner_sum]; congr! 1 with i
  --> i : Fin 3;  a✝ : i ∈ univ
  --> ⊢ ⟪flow 0, A (del (0 - unit i, i) - del (0, i))⟫ = ((Mag.proj * A) (del (0, i))).fn (0, i)
  rw [← inner_del_left, ContinuousLinearMap.mul_apply, ← inner_proj, proj_del, map_sub, inner_sub_left, inner_sub_right]
  --> ⊢ ⟪flow 0, A (del (0 - unit i, i))⟫ - ⟪flow 0, A (del (0, i))⟫ = ⟪flow (tip (0, i)), A (del (0, i))⟫ - ⟪flow (0, i).1, A (del (0, i))⟫
  congr 1; rw [← pull_flow (shift (unit i)), ← pull_del _ (shift (unit i)).bond, ← h, inner_pull]; /-> ⊢ ⟪flow ((shift (unit i)).site 0), A (del ((shift (unit i)).bond (0 - unit i, i)))⟫ = ⟪flow (tip (0, i)), A (del (0, i))⟫ -/ simp [tip]
theorem trC (h : Comm B) {μ} (hμ : 0 < μ) (h0 : ∀ v, 0 ≤ ⟪v, B v⟫) : 3 * ⟪kerC μ 0, B (del 0)⟫ ≤ ⟪flow 0, B (flow 0)⟫ := by
  have d i v : diffOp i (B v) = B (diffOp i v) := by simp [diffOp, h _]
  rw [kerC_eq _ hμ, resOp_symm _ _ hμ, resOp_comm _ hμ fun v => by simp [lapOp, d, h _]]
  --> ⊢ 3 * ⟪Mag.proj (del 0), B ((resOp μ) (del 0))⟫ ≤ ⟪flow 0, B (flow 0)⟫
  refine (h.mul fun g v => (resOp_comm v hμ (pull_lapOp g)).symm).flow_dsite.ge.trans ?_
  --> ⊢ ⟪flow 0, (B * resOp μ) (dsite 0)⟫ ≤ ⟪flow 0, B (flow 0)⟫
  rw [ContinuousLinearMap.mul_apply, ← lapOp_flow, resOp_comm _ hμ fun _ => rfl]
  --> ⊢ ⟪flow 0, B (lapOp ((resOp μ) (flow 0)))⟫ ≤ ⟪flow 0, B (flow 0)⟫
  have := lapOp_resOp (flow 0) hμ
  --> this : lapOp ((resOp μ) (flow 0)) + μ • (resOp μ) (flow 0) = flow 0
  generalize resOp μ (flow 0) = y at this
  --> y : L2;  this : lapOp y + μ • y = flow 0  ⊢ ⟪flow 0, B (lapOp y)⟫ ≤ ⟪flow 0, B (flow 0)⟫
  rw [← this, map_add, inner_add_right, le_add_iff_nonneg_right, map_smul, inner_smul_right, inner_add_left, inner_lapOp, real_inner_smul_left]
  --> ⊢ 0 ≤ μ * (∑ i, ⟪(diffOp i) y, (diffOp i) (B y)⟫ + μ * ⟪y, B y⟫)
  simp only [d]; /-> ⊢ 0 ≤ μ * (∑ x, ⟪(diffOp x) y, B ((diffOp x) y)⟫ + μ * ⟪y, B y⟫) -/ positivity [h0 y, sum_nonneg (s := univ) fun i _ => h0 (diffOp i y)]
end Comm
open MeasureTheory in
theorem integral_swap [Law] {U V U' V' : Ω → Bond → L2} (h : ∀ ω a b, U ω a b * V ω a b = U' ω b a * V' ω b a)
    (k : ∀ (g : Aut) ω a b, U (ω ∘ g.bond) a b * V (ω ∘ g.bond) a b = U ω (g.bond a) (g.bond b) * V ω (g.bond a) (g.bond b))
    (c : Continuous (U · 0) ∧ Continuous (V · 0) ∧ Continuous (U' · 0) ∧ Continuous (V' · 0) := by and_intros <;> fun_prop) :
    ∫ ω, ⟪U ω 0, V ω 0⟫ ∂Pr = ∫ ω, ⟪U' ω 0, V' ω 0⟫ ∂Pr := by
  have t {U V : Ω → L2} (a : Continuous U) (b : Continuous V) := hasSum_integral_of_le (μ := Pr) (fun ω => L2.hasSum_inner (U ω) (V ω)) (fun _ => 1) U V (by simp)
    (fun _ => Continuous.measurable (by fun_prop)) (BM.of_continuous (by fun_prop)).integrable
  --> t : ∀ {U V : Ω → L2}, Continuous U → Continuous V → HasSum (fun i => ∫ (a : Ω), (U a).fn i * (V a).fn i ∂Pr) (∫ (a : Ω), ⟪U a, V a⟫ ∂Pr)
  exact ((autInv_integral (F := fun ω a b => U ω a b * V ω a b) k).hasSum_col.2 (t c.1 c.2.1)).unique (by simpa only [h] using t c.2.2.1 c.2.2.2)
end Root
end Mag
end
end

section -- Dec.Soft
/-! Decay with a poor constant, from the finite speed of waves. -/
noncomputable section
namespace Mag.Dec
open Numerics Finset Function RealInnerProductSpace Mag.Lat
variable (x : Env) (ω : Ω) (a b f : Bond) (u v : L2) {d μ : ℝ}

open Polynomial in
/-- Fejér's polynomial G, from Chebyshev's T and U. -/
theorem fejer (C : Module.End ℝ L2) (sym : ∀ u v, ⟪C u, v⟫ = ⟪u, C v⟫) (le : ∀ v, ‖C v‖ ≤ ‖v‖) (L : ℕ → Submodule ℝ L2) (mono : ∀ n, L n ≤ L (n + 1))
    (step : ∀ n, ∀ v ∈ L n, C v ∈ L (n + 1)) (F) (h : ∀ n, C F - F ∈ L (n + 1)) (e : F = u - C u + v) (n : ℕ) :
    ∃ w ∈ L n, ‖F + w‖ ≤ 2 * ‖u‖ / (n + 1) ^ 2 + ‖v‖ := by
  let A (p : ℝ[X]) := aeval C p
  have s p : (A p).IsSymmetric := by
    induction p using Polynomial.induction_on' with
    --> q : ℝ[X];  h : LinearMap.IsSymmetric (A p);  k : LinearMap.IsSymmetric (A q)
    --> ⊢ LinearMap.IsSymmetric (A (p + q))
    | add p q h k => simpa [A] using h.add k
    --> c : ℝ  ⊢ LinearMap.IsSymmetric (A ((monomial n) c))
    | monomial n c => simpa [A, Algebra.smul_def] using (LinearMap.IsSymmetric.pow sym n).smul (c := c) rfl
  have t {T U} (h : T * T + U * U = 1 + X * U * (X * U)) v : ‖A T v‖ ≤ ‖v‖ := by
    have k p : ⟪v, A (p * p) v⟫ = ‖A p v‖ ^ 2 := by simpa [A] using (s p v (A p v)).symm
    have := congr(⟪v, A $h v⟫); simp only [A, map_add, LinearMap.add_apply, inner_add_right] at this k; simp only [k] at this; simp at this
    --> k : ∀ (p : ℝ[X]), ⟪v, ((aeval C) (p * p)) v⟫ = ‖((aeval C) p) v‖ ^ 2
    --> this : ‖((aeval C) T) v‖ ^ 2 + ‖((aeval C) U) v‖ ^ 2 = ‖v‖ ^ 2 + ‖C (((aeval C) U) v)‖ ^ 2
    exact le_of_sq_le_sq (by linarith [pow_le_pow_left₀ (norm_nonneg _) (le (aeval C U v)) 2]) (by simp)
  have c {n v} {c : ℝ} (k : v - c • F ∈ L n) : C v - c • F ∈ L (n + 1) := by simpa [smul_sub] using add_mem (step _ _ k) ((L _).smul_mem c (h n))
  obtain ⟨T, U, G, p, g, -, -, l, b⟩ : ∃ T U G, T * T + U * U = 1 + X * U * (X * U) ∧ G * (1 - X) = 1 - T ∧ A T F - (1 : ℝ) • F ∈ L (n + 1) ∧
      A U F - (n + 1 : ℝ) • F ∈ L n ∧ A G F - (n + 1 : ℝ) ^ 2 • F ∈ L n ∧ ∀ v, ‖A U v‖ ≤ (n + 1) * ‖v‖ ∧ ‖A G v‖ ≤ (n + 1) ^ 2 * ‖v‖ := by
    induction n with
    --> ⊢ ∃ T U G, T * T + U * U = 1 + X * U * (X * U) ∧ G * (1 - X) = 1 - T ∧ (A T) F - 1 • F ∈ L (0 + 1) ∧ (A U) F - (↑0 + 1) • F ∈ L 0 ∧ (A G) F - (↑0 + 1) ^ 2 • F ∈ L 0 ∧ ∀ (v : L2), ‖(A U) v‖ ≤ (↑0 + 1) * ‖v‖ ∧ ‖(A G) v‖ ≤ (↑0 + 1) ^ 2 * ‖v‖
    | zero => exact ⟨X, 1, 1, by ring, by simp [A, h 0]⟩
    | succ n ih =>
      --> ih : ∃ T U G, T * T + U * U = 1 + X * U * (X * U) ∧ G * (1 - X) = 1 - T ∧ (A T) F - 1 • F ∈ L (n + 1) ∧ (A U) F - (↑n + 1) • F ∈ L n ∧ (A G) F - (↑n + 1) ^ 2 • F ∈ L n ∧ ∀ (v : L2), ‖(A U) v‖ ≤ (↑n + 1) * ‖v‖ ∧ ‖(A G) v‖ ≤ (↑n + 1) ^ 2 * ‖v‖
      --> ⊢ ∃ T U G, T * T + U * U = 1 + X * U * (X * U) ∧ G * (1 - X) = 1 - T ∧ (A T) F - 1 • F ∈ L (n + 1 + 1) ∧ (A U) F - (↑(n + 1) + 1) • F ∈ L (n + 1) ∧ (A G) F - (↑(n + 1) + 1) ^ 2 • F ∈ L (n + 1) ∧ ∀ (v : L2), ‖(A U) v‖ ≤ (↑(n + 1) + 1) * ‖v‖ ∧ ‖(A G) v‖ ≤ (↑(n + 1) + 1) ^ 2 * ‖v‖
      obtain ⟨T, U, G, p, g, i, j, k, b⟩ := ih; have m := add_mem i (c j)
      --> T U G : ℝ[X];  p : T * T + U * U = 1 + X * U * (X * U);  g : G * (1 - X) = 1 - T
      --> i : (A T) F - 1 • F ∈ L (n + 1);  j : (A U) F - (↑n + 1) • F ∈ L n
      --> k : (A G) F - (↑n + 1) ^ 2 • F ∈ L n
      --> b : ∀ (v : L2), ‖(A U) v‖ ≤ (↑n + 1) * ‖v‖ ∧ ‖(A G) v‖ ≤ (↑n + 1) ^ 2 * ‖v‖
      --> m : (A T) F - 1 • F + (C ((A U) F) - (↑n + 1) • F) ∈ L (n + 1)
      refine ⟨X * T + X * (X * U) - U, T + X * U, G + U + (T + X * U), by linear_combination p, by linear_combination g, ?_, ?_, ?_, fun v => ?_⟩
      --> ⊢ (A (X * T + X * (X * U) - U)) F - 1 • F ∈ L (n + 1 + 1)
      · convert sub_mem (add_mem (c i) (c (c j))) (mono _ (mono _ j)) using 1; simp [A]; /-> ⊢ C (((aeval C) T) F) + C (C (((aeval C) U) F)) - ((aeval C) U) F - F = C (((aeval C) T) F) - F + (C (C (((aeval C) U) F)) - (↑n + 1) • F) - (((aeval C) U) F - (↑n + 1) • F) -/ module
      --> ⊢ (A (T + X * U)) F - (↑(n + 1) + 1) • F ∈ L (n + 1)
      · convert m using 1; simp [A]; /-> ⊢ ((aeval C) T) F + C (((aeval C) U) F) - (↑n + 1 + 1) • F = ((aeval C) T) F - F + (C (((aeval C) U) F) - (↑n + 1) • F) -/ module
      --> ⊢ (A (G + U + (T + X * U))) F - (↑(n + 1) + 1) ^ 2 • F ∈ L (n + 1)
      · convert add_mem (mono _ (add_mem k j)) m using 1; simp [A]; /-> ⊢ ((aeval C) G) F + ((aeval C) U) F + (((aeval C) T) F + C (((aeval C) U) F)) - (↑n + 1 + 1) ^ 2 • F = ((aeval C) G) F - (↑n + 1) ^ 2 • F + (((aeval C) U) F - (↑n + 1) • F) + (((aeval C) T) F - F + (C (((aeval C) U) F) - (↑n + 1) • F)) -/ module
      --> e : F = u - C u + v✝
      --> ⊢ ‖(A (T + X * U)) v‖ ≤ (↑(n + 1) + 1) * ‖v‖ ∧ ‖(A (G + U + (T + X * U))) v‖ ≤ (↑(n + 1) + 1) ^ 2 * ‖v‖
      have := t p v; have := le (A U v); have := b v; simp [A] at *; constructor <;> (repeat grw [norm_add_le]) <;> linarith
  refine ⟨_, (L n).smul_mem ((n + 1 : ℝ) ^ 2)⁻¹ l, ?_⟩; have := congr(A $g u); simp only [A, map_mul, Module.End.mul_apply] at this; simp at this
  --> this : ((aeval C) G) u - ((aeval C) G) (C u) = u - ((aeval C) T) u
  --> ⊢ ‖F + ((↑n + 1) ^ 2)⁻¹ • ((A G) F - (↑n + 1) ^ 2 • F)‖ ≤ 2 * ‖u‖ / (↑n + 1) ^ 2 + ‖v‖
  grw [smul_sub, inv_smul_smul₀ (by positivity), add_sub_cancel, norm_smul, e, map_add, map_sub, this, norm_add_le, norm_sub_le, t p, (b v).2, Real.norm_of_nonneg (by positivity)]
  --> ⊢ ((↑n + 1) ^ 2)⁻¹ * (‖u‖ + ‖u‖ + (↑n + 1) ^ 2 * ‖v‖) ≤ 2 * ‖u‖ / (↑n + 1) ^ 2 + ‖v‖
  exact le_of_eq (by field)

theorem lap_sq : ‖lapOp v‖ ^ 2 ≤ 12 * ⟪lapOp v, v⟫ := by
  have k v : ⟪lapOp v, v⟫ ∈ Set.Icc 0 (12 * ‖v‖ ^ 2) := by
    have h i : ‖diffOp i v‖ ≤ ‖v‖ + ‖v‖ := by simpa [diffOp] using norm_sub_le (pull (shift (unit i)).bond v) v
    simp [inner_lapOp, Fin.sum_univ_three]; use by positivity
    --> ⊢ ‖(diffOp 0) v‖ ^ 2 + ‖(diffOp 1) v‖ ^ 2 + ‖(diffOp 2) v‖ ^ 2 ≤ 12 * ‖v‖ ^ 2
    grw [h, h, h]; /-> ⊢ (‖v‖ + ‖v‖) ^ 2 + (‖v‖ + ‖v‖) ^ 2 + (‖v‖ + ‖v‖) ^ 2 ≤ 12 * ‖v‖ ^ 2 -/ linarith
  have a := (k ((12 : ℝ) • v - lapOp v)).1; simp [inner_sub_left, inner_sub_right, inner_smul_left, inner_smul_right, lapOp_symm (lapOp v) v] at a; /-> a : 12 * ‖lapOp v‖ ^ 2 ≤ 12 * (12 * ⟪lapOp v, v⟫ - ‖lapOp v‖ ^ 2) + ⟪lapOp (lapOp v), lapOp v⟫ -/ linarith [(k (lapOp v)).2]
theorem lap_proj : lapOp (proj v) f = dvg v (tip f) - dvg v f.1 := by
  rw [← proj_lapOp, ← grad_pot]; /-> ⊢ grad (fun s => ⟪flow s, lapOp v⟫) f = dvg v.fn (tip f) - dvg v.fn f.1 -/ simp [grad, ← lapOp_symm, lapOp_flow, inner_dsite]
theorem lap_loc {v : L2} (h : ∀ e : Bond, d < dst a e → v e = 0) (k : d + 16 < dst a f) : lapOp (proj v) f = 0 := by
  have n {e : Bond} {s} (h : s = tip e ∨ s = e.1) : dist (pt (mid2 e)) (pt (s + s)) = 1 := by rcases h with rfl | rfl <;> simp [mid2, tip]
  have z s (p : s = tip f ∨ s = f.1) : dvg v s = 0 := sum_eq_zero fun i _ => by
    --> s : Site;  p : s = tip f ∨ s = f.1;  i : Fin 3;  x✝ : i ∈ univ
    --> ⊢ v.fn (s - unit i, i) - v.fn (s, i) = 0
    have z e (q : s = tip e ∨ s = e.1) : v e = 0 := h e <| by
      --> e : Bond;  q : s = tip e ∨ s = e.1  ⊢ d < dst (mid2 a) (mid2 e)
      grw [dst_le a f e, dst.eq_1 f, map_sub, ← dist_eq_norm, dist_triangle_right _ _ (pt (s + s)), n p, n q] at k; /-> k : d + 16 < dst (mid2 a) (mid2 e) + 8 * (1 + 1) -/ linarith
    rw [z, z] <;> simp [tip]
  simp [lap_proj, z]
def sOp := mulOp fun e => √(kap (x e))
theorem bm_s : BM fun e => √(kap (x e)) := .sqrt (.kap .of_discrete)
theorem sOp_apply : sOp x v f = √(kap (x f)) * v f := mulOp_apply (bm_s x) ..
theorem sOp_symm : ⟪sOp x u, v⟫ = ⟪u, sOp x v⟫ := inner_mulOp (bm_s x) ..
theorem sOp_sOp : sOp x (sOp x v) = kOp x v := by ext; /-> e✝ : Bond  ⊢ ((sOp x) ((sOp x) v)).fn e✝ = ((kOp x) v).fn e✝ -/ simp [sOp_apply, ← mul_assoc, (kap_pos _).le]
def col := sOp x (gam x (del a))
theorem inner_col (h : proj v = v) : ⟪sOp x v, col x a⟫ = v a := by rw [col, sOp_symm, sOp_sOp, ← h, inner_proj, proj_kOp_gam, ← inner_proj, inner_del_right]
theorem wave (p : 0 < d) (q : 0 < μ) : ∃ v : L2, (∀ f : Bond, 16 * d ≤ dst a f → v f = 0 ∧ ⟪v, col (env ω) f⟫ = 0) ∧
    ‖col (env ω) a + v‖ ≤ (12 * mK mLast / √(mK 0) / d ^ 2 + μ * √(mK mLast)) * ‖resOp μ (gam (env ω) (del a))‖ := by
  have k e : mK 0 ≤ kap (env ω e) ∧ kap (env ω e) ≤ mK mLast := ⟨mK_mono (Nat.zero_le (ω e)), mK_mono (Nat.lt_succ_iff.1 (ω e).2)⟩
  generalize env ω = x at *; have := mK_pos 0; have := mK_pos mLast; set w := resOp μ (gam x (del a))
  --> x : Env;  k : ∀ (e : Bond), mK 0 ≤ kap ↑(x e) ∧ kap ↑(x e) ≤ mK mLast;  this✝ : 0 < mK 0
  --> this : 0 < mK mLast
  --> ⊢ ∃ v, (∀ (f : Bond), 16 * d ≤ dst (mid2 a) (mid2 f) → v.fn f = 0 ∧ ⟪v, col x f⟫ = 0) ∧ ‖col x a + v‖ ≤ … * ‖w‖
  have s v : ‖sOp x v‖ ≤ √(mK mLast) * ‖v‖ := norm_mulOp_le (fun e => by grw [abs_of_nonneg (by simp), (k e).2]) _
  have i e : |(√(kap (x e)))⁻¹| ≤ (√(mK 0))⁻¹ := by grw [abs_of_nonneg (by simp), ← (k e).1]
  let L (n : ℕ) : Submodule ℝ L2 := ⟨⟨⟨{v | ∀ f : Bond, 16 * n < dst a f → v f = 0 ∧ ⟪v, col x f⟫ = 0}, by simp +contextual [inner_add_left]⟩, by simp⟩, by simp +contextual [inner_smul_left]⟩
  have m n : L n ≤ L (n + 1) := fun v h f k => h f (by push_cast at k; /-> n : ℕ;  v : L2;  h : v ∈ L n;  f : Bond;  k : 16 * (↑n + 1) < dst (mid2 a) (mid2 f)  ⊢ 16 * ↑n < dst (mid2 a) (mid2 f) -/ linarith)
  have l (n : ℕ) (v : L2) (h : ∀ f : Bond, 16 * n < dst a f → v f = 0) : (6 * mK mLast)⁻¹ • sOp x (lapOp (proj v)) ∈ L (n + 1) :=
    (L _).smul_mem _ fun f k => by simp [sOp_apply, inner_col, proj_lapOp, lap_loc a f h (by push_cast at k; /-> n : ℕ;  v : L2;  h : ∀ (f : Bond), 16 * ↑n < dst (mid2 a) (mid2 f) → v.fn f = 0;  f : Bond;  k : 16 * (↑n + 1) < dst (mid2 a) (mid2 f)  ⊢ 16 * ↑n + 16 < dst (mid2 a) (mid2 f) -/ linarith)]
  have e : sOp x (mulOp (fun e => (√(kap (x e)))⁻¹) w) = w := by ext e; /-> e : Bond  ⊢ ((sOp x) ((mulOp fun e => (√(kap ↑(x e)))⁻¹) w)).fn e = w.fn e -/ simp [sOp_apply, mulOp_apply ⟨.of_discrete, _, i⟩, (Real.sqrt_pos.2 (kap_pos _)).ne']
  refine (fejer ((6 * mK mLast) • mulOp (fun e => (√(kap (x e)))⁻¹) w) (μ • sOp x w) (1 - (6 * mK mLast)⁻¹ • (sOp x * lapOp * proj * sOp x)).1 (fun u v => ?_) (fun v => ?_) L m
    (fun n v h => sub_mem (m n h) (l n (sOp x v) fun f k => by simp [sOp_apply, h f k])) (col x a) (fun n => ?_) ?_ (⌈d⌉₊ - 1)).imp fun v h => ?_
  --> u v : L2
  --> ⊢ ⟪↑(1 - (6 * mK mLast)⁻¹ • (sOp x * lapOp * proj * sOp x)) u, v⟫ = ⟪u, ↑(1 - (6 * mK mLast)⁻¹ • (sOp x * lapOp * proj * sOp x)) v⟫
  · simp [inner_sub_left, inner_sub_right, inner_smul_left, inner_smul_right, sOp_symm, lapOp_symm, inner_proj, proj_lapOp]
  --> v : L2  ⊢ ‖↑(1 - (6 * mK mLast)⁻¹ • (sOp x * lapOp * proj * sOp x)) v‖ ≤ ‖v‖
  · refine le_of_sq_le_sq ?_ (by simp); simp [norm_sub_sq_real, norm_smul, mul_pow, inner_smul_right]
    --> ⊢ ‖v‖ ^ 2 - 2 * ((mK mLast)⁻¹ * 6⁻¹ * ⟪v, (sOp x) (lapOp (proj ((sOp x) v)))⟫) + (mK mLast ^ 2)⁻¹ * (6 ^ 2)⁻¹ * ‖(sOp x) (lapOp (proj ((sOp x) v)))‖ ^ 2 ≤ ‖v‖ ^ 2
    grw [s, mul_pow, lap_sq, Real.sq_sqrt this.le, ← inner_proj, proj_lapOp, proj_proj, ← sOp_symm _ _ v, real_inner_comm v]; /-> ⊢ … + (mK mLast ^ 2)⁻¹ * (6 ^ 2)⁻¹ * (mK mLast * (12 * ⟪v, (sOp x) (lapOp (proj ((sOp x) v)))⟫)) ≤ ‖v‖ ^ 2 -/ exact le_of_eq (by field)
  --> n : ℕ  ⊢ ↑(1 - (6 * mK mLast)⁻¹ • (sOp x * lapOp * proj * sOp x)) (col x a) - col x a ∈ L (n + 1)
  · simpa [col, sOp_sOp, proj_kOp_gam] using l n (del a) fun f h => by simp; rintro rfl; simp [dst] at h; /-> f : Bond;  l : ∀ (n : ℕ) (v : L2), (∀ (f_1 : Bond), 16 * ↑n < dst (mid2 f) (mid2 f_1) → v.fn f_1 = 0) → …;  h : 16 * ↑n < 0  ⊢ False -/ linarith
  --> ⊢ col x a = (6 * mK mLast) • (mulOp fun e => (√(kap ↑(x e)))⁻¹) w - ↑(1 - (6 * mK mLast)⁻¹ • (sOp x * lapOp * proj * sOp x)) ((6 * mK mLast) • (mulOp fun e => (√(kap ↑(x e)))⁻¹) w) + μ • (sOp x) w
  · have z : proj w = w := by rw [← resOp_comm _ q proj_lapOp, proj_gam]
    simp only [map_smul]; simp [e, z, smul_sub, smul_smul, -mul_inv_rev, this.ne']; /-> ⊢ col x a = (sOp x) (lapOp w) + μ • (sOp x) w -/ rw [← map_smul, ← map_add, lapOp_resOp _ q, col]
  --> v : L2
  --> h : v ∈ L (⌈d⌉₊ - 1) ∧ ‖col x a + v‖ ≤ 2 * ‖(6 * mK mLast) • (mulOp fun e => (√(kap ↑(x e)))⁻¹) w‖ / (↑(⌈d⌉₊ - 1) + 1) ^ 2 + ‖μ • (sOp x) w‖
  have z : (⌈d⌉₊ - 1 : ℕ) = (⌈d⌉₊ - 1 : ℝ) := by simp [p]
  refine ⟨fun f k => h.1 f (by linarith [Nat.ceil_lt_add_one p.le]), ?_⟩
  --> ⊢ ‖col x a + v‖ ≤ (12 * mK mLast / √(mK 0) / d ^ 2 + μ * √(mK mLast)) * ‖w‖
  grw [h.2, z, sub_add_cancel, ← Nat.le_ceil, norm_smul, norm_smul, s, norm_mulOp_le i]; simp [abs_of_pos, q, this]; /-> ⊢ 2 * (6 * mK mLast * ((√(mK 0))⁻¹ * ‖w‖)) / d ^ 2 + μ * (√(mK mLast) * ‖w‖) ≤ … -/ exact le_of_eq (by field)

variable [B : Fact Dec.Base.Facts] [K : Lat.Kernel]
theorem amp_pos (t n) (h : t < 4 := by decide) : 0 ≤ lAmp t n := by
  have := (abs_nonneg _).trans (K.le_env t h 0 (n, 0)); /-> this : 0 ≤ lEnv t (len ((↑n, 0).1 - 0.1)) -/ simpa [len, lLen, lEnv, fall_eq] using this
theorem ker_le (t) {n} (k : n ≤ len (b.1 - a.1)) (h : t < 4 := by decide) : |ker t a b| ≤ lAmp t n / max (n : ℝ) 1 ^ lDec t := by
  have := amp_pos t n h; grw [K.le_env t h, lEnv, fall_eq one_pos, K.amp_anti t h k, ← k]; /-> this : 0 ≤ lAmp t n  ⊢ lAmp t n * (↑1 / max ↑n ↑1) ^ lDec t ≤ lAmp t n / max (↑n) 1 ^ lDec t -/ simp [div_eq_mul_inv]
theorem cGreen_nonneg (n) : 0 ≤ cGreen n := mul_nonneg (amp_pos ..) (by cases n <;> simp [div_nonneg_iff]; left; /-> ⊢ 1 ≤ 2 * (↑n✝ + 1) -/ linarith)
theorem green_le (s) : green s ≤ cGreen (len s) := ray_le s 0 tendsto_green _ cGreen_nonneg (fun m _ a h => by
  --> ⊢ |green (tip a) - green a.1| ≤ cGreen m - cGreen (m + 1)
  have := ker_le 0 a 1 (n := m) (by simpa [len_neg] using h); simp only [ker, Prod.fst_zero, ← grad_green, grad] at this
  --> this : |green (tip a) - green a.1| ≤ lAmp 1 m / max (↑m) 1 ^ lDec 1
  grw [this, cGreen, cGreen, K.amp_anti 1 (by simp) (m.le_add_right 1), ← mul_sub, div_eq_mul_inv]
  --> ⊢ lAmp 1 m * (max (↑m) 1 ^ lDec 1)⁻¹ ≤ lAmp 1 m * ((if m = 0 then 3 else 2 / (2 * ↑m - 1)) - if m + 1 = 0 then 3 else 2 / (2 * ↑(m + 1) - 1))
  · refine mul_le_mul_of_nonneg_left ?_ (amp_pos ..); clear * -
    --> ⊢ (max (↑m) 1 ^ lDec 1)⁻¹ ≤ … - …
    cases m <;> norm_num [lDec, mul_add, add_sub_assoc]; field_simp; /-> ⊢ (↑n✝ * 2 + 1) * ((↑n✝ + 1) * 2 + 1) ≤ (↑n✝ + 1) ^ 2 * 2 * ((↑n✝ + 1) * 2 + 1 - (↑n✝ * 2 + 1)) -/ linarith
  --> ⊢ 0 ≤ if m + 1 = 0 then 3 else 2 / (2 * ↑(m + 1) - 1)
  · norm_num [mul_add, add_sub_assoc]; positivity) (by simp [len_neg])
theorem sum_cut (p : 0 < d) (S) : ∑ s ∈ S, max (green s - d) 0 ^ 2 ≤ cIn + 8.1 * lAmp 1 100 ^ 3 / d := by
  refine le_trans (by gcongr; apply green_le) (sum_len (m := 99) (φ := fun n => max (cGreen n - d) 0 ^ 2) (fun _ => sq_nonneg _) (fun n h => ?_) S)
  --> n : ℕ;  h : n ≥ 99
  --> ⊢ ∑ n ∈ range (n + 1), ↑(24 * n * n + 2) * max (cGreen n - d) 0 ^ 2 ≤ cIn + 8.1 * lAmp 1 100 ^ 3 / d
  refine le_trans ?_ (sub_le_self _ (b := 8.1 * max (lAmp 1 100 - d * (n - 1 / 2)) 0 ^ 3 / d) (by positivity)); have := amp_pos 1 100
  --> this : 0 ≤ lAmp 1 100
  --> ⊢ … ≤ cIn + 8.1 * lAmp 1 100 ^ 3 / d - 8.1 * max (lAmp 1 100 - d * (↑n - 1 / 2)) 0 ^ 3 / d
  induction n, h using Nat.le_induction with
  --> ⊢ ∑ n ∈ range (99 + 1), … ≤ cIn + 8.1 * lAmp 1 100 ^ 3 / d - 8.1 * max (lAmp 1 100 - d * (↑99 - 1 / 2)) 0 ^ 3 / d
  | base => rw [le_sub_iff_add_le, cIn]; /-> ⊢ … + … ≤ ∑ n ∈ range 100, ↑(24 * n * n + 2) * cGreen n ^ 2 + 8.1 * lAmp 1 100 ^ 3 / d -/ gcongr <;> norm_num [p.le, this, cGreen_nonneg]
  | succ n h ih =>
    --> h : 99 ≤ n
    --> ih : ∑ n ∈ range (n + 1), ↑(24 * n * n + 2) * max (cGreen n - d) 0 ^ 2 ≤ cIn + 8.1 * lAmp 1 100 ^ 3 / d - 8.1 * max (lAmp 1 100 - d * (↑n - 1 / 2)) 0 ^ 3 / d
    --> ⊢ ∑ n ∈ range (n + 1 + 1), … ≤ cIn + 8.1 * lAmp 1 100 ^ 3 / d - 8.1 * max (lAmp 1 100 - d * (↑(n + 1) - 1 / 2)) 0 ^ 3 / d
    have l : (99 : ℝ) ≤ n := mod_cast h
    grw [sum_range_succ, ih]; push_cast; set x := max (_ - d * (n - 1 / 2)) 0; set y := max (_ - d * (n + 1 - 1 / 2)) 0
    --> ⊢ cIn + 8.1 * lAmp 1 100 ^ 3 / d - 8.1 * x ^ 3 / d + (24 * (↑n + 1) * (↑n + 1) + 2) * max (cGreen (n + 1) - d) 0 ^ 2 ≤ cIn + 8.1 * lAmp 1 100 ^ 3 / d - 8.1 * y ^ 3 / d
    have a : max (cGreen (n + 1) - d) 0 ≤ y * (2 / (2 * n + 1)) := max_le (by
      --> ⊢ cGreen (n + 1) - d ≤ y * (2 / (2 * ↑n + 1))
      grw [cGreen, K.amp_anti 1 (by simp) (Nat.succ_le_succ h), ← show _ ≤ y from le_max_left ..] <;> norm_num [mul_add, add_sub_assoc]; exact le_of_eq (by field); positivity) (by positivity)
    have b : y ^ 3 + 3 * d * y ^ 2 ≤ x ^ 3 := by
      obtain e | e : y = 0 ∨ x = y + d := by clear * - p; grind
      all_goals rw [e, ← sub_nonneg]; ring_nf; positivity
    grw [a, ← b, show 24 * (n + 1 : ℝ) * (n + 1) + 2 ≤ 6.075 * (2 * n + 1) ^ 2 by nlinarith only [l]]; /-> ⊢ cIn + 8.1 * lAmp 1 100 ^ 3 / d - 8.1 * (y ^ 3 + 3 * d * y ^ 2) / d + 6.075 * (2 * ↑n + 1) ^ 2 * (y * (2 / (2 * ↑n + 1))) ^ 2 ≤ … -/ exact le_of_eq (by field)
theorem trace_le (p : 0 < d) (q : 0 < μ) : ‖kerC μ 0‖ ^ 2 ≤ 3 / 8 * (cIn + 8.1 * lAmp 1 100 ^ 3 / d) + d / 8 / μ := by
  have c : Root.Comm (resOp μ) := fun g v => (resOp_comm _ q (pull_lapOp g)).symm
  set z := resOp μ (flow 0); have e : proj z = z := by rw [← resOp_comm _ q proj_lapOp, proj_flow]
  have t : ⟪lapOp z, z⟫ = 3 * ‖kerC μ 0‖ ^ 2 := by
    convert (c.mul c).flow_dsite using 1 <;> simp only [ContinuousLinearMap.mul_apply] <;> symm <;> rw [← resOp_symm _ _ q]
    --> ⊢ ⟪(resOp μ) (flow 0), (resOp μ) (dsite 0)⟫ = ⟪lapOp z, z⟫
    · rw [← lapOp_flow, resOp_comm _ q fun _ => rfl, lapOp_symm]
    --> ⊢ 3 * ⟪(resOp μ) (proj (del 0)), (resOp μ) (del 0)⟫ = 3 * ‖kerC μ 0‖ ^ 2
    · rw [kerC_eq _ q, resOp_comm _ q proj_lapOp, inner_proj, inner_proj_self]
  obtain ⟨S, m⟩ := (Filter.eventually_cofinite.1 (tendsto_green.eventually_le_const p)).exists_finset
  --> S : Finset Site;  m : ∀ (a : Site), a ∈ S ↔ a ∈ {x | ¬green x ≤ d}
  let F s := max (green s - d) 0; have f s : (if s ∈ S then F s else 0) = F s := by grind
  have a : ‖flow 0 - ∑ s ∈ S, F s • dsite s‖ ^ 2 ≤ d := by
    apply (hasSum_le (fun e => _) (L2.hasSum_sq _) (L2.hasSum_inner (flow 0) (flow 0 - ∑ s ∈ S, F s • dsite s))).trans
    --> ⊢ ⟪flow 0, flow 0 - ∑ s ∈ S, F s • dsite s⟫ ≤ d
    · simp [inner_sub_right, inner_sum, inner_smul_right, inner_flow_dsite, f, norm_flow_sq]; /-> ⊢ green 0 ≤ d + F 0 -/ grind
    --> ⊢ ∀ (e : Bond), (flow 0 - ∑ s ∈ S, F s • dsite s).fn e ^ 2 ≤ (flow 0).fn e * (flow 0 - ∑ s ∈ S, F s • dsite s).fn e
    · intro e; simp only [L2.sub_apply, sum_dsite_apply, f]; simp only [← grad_green, grad, F, max_def]; /-> e : Bond  ⊢ (green (tip e) - green e.1 - ((if green (tip e) - d ≤ 0 then 0 else green (tip e) - d) - if green e.1 - d ≤ 0 then 0 else green e.1 - d)) ^ 2 ≤ (green (tip e) - green e.1) * (green (tip e) - green e.1 - ((if green (tip e) - d ≤ 0 then 0 else green (tip e) - d) - if green e.1 - d ≤ 0 then 0 else green e.1 - d)) -/ split_ifs <;> rename_i a b <;> nlinarith only [a, b]
  generalize k : ∑ s ∈ S, F s • dsite s = h at a
  --> h : L2;  k : ∑ s ∈ S, F s • dsite s = h;  a : ‖flow 0 - h‖ ^ 2 ≤ d
  obtain ⟨y, rfl, l⟩ : ∃ y, lapOp y = h ∧ ⟪h, y⟫ = ∑ s ∈ S, F s ^ 2 := ⟨∑ s ∈ S, F s • flow s, by simp [← k, lapOp_flow, inner_sum, sum_inner, inner_smul_left, inner_smul_right, inner_dsite, sq]⟩
  have b := (sq_nonneg _).trans (lap_sq (z - (1.5 : ℝ) • y)); have c := sq_nonneg ‖flow 0 - lapOp y - (2 * μ) • z‖
  --> b : 0 ≤ 12 * ⟪lapOp (z - 1.5 • y), z - 1.5 • y⟫;  c : 0 ≤ ‖flow 0 - lapOp y - (2 * μ) • z‖ ^ 2
  have e : ⟪lapOp z + μ • z, z⟫ = ⟪flow 0, z⟫ := by rw [lapOp_resOp _ q]
  rw [norm_sub_sq_real] at c; simp [inner_sub_left, inner_sub_right, inner_add_left, inner_smul_left, inner_smul_right, norm_smul, mul_pow, lapOp_symm z y, real_inner_comm (lapOp y)] at b c e
  --> b : 1.5 * (⟪lapOp y, z⟫ - 1.5 * ⟪lapOp y, y⟫) ≤ ⟪lapOp z, z⟫ - 1.5 * ⟪lapOp y, z⟫
  --> c : 0 ≤ ‖flow 0 - lapOp y‖ ^ 2 - 2 * (2 * μ * (⟪flow 0, z⟫ - ⟪lapOp y, z⟫)) + 2 ^ 2 * μ ^ 2 * ‖z‖ ^ 2
  --> e : ⟪lapOp z, z⟫ + μ * ‖z‖ ^ 2 = ⟪flow 0, z⟫
  grw [← sum_cut p S, ← l]; rw [← e, t] at c; rw [t] at b; field_simp; /-> b : 1.5 * (⟪lapOp y, z⟫ - 1.5 * ⟪lapOp y, y⟫) ≤ 3 * ‖kerC μ 0‖ ^ 2 - 1.5 * ⟪lapOp y, z⟫;  c : 0 ≤ ‖flow 0 - lapOp y‖ ^ 2 - 2 * (2 * μ * (3 * ‖kerC μ 0‖ ^ 2 + μ * ‖z‖ ^ 2 - ⟪lapOp y, z⟫)) + 2 ^ 2 * μ ^ 2 * ‖z‖ ^ 2  ⊢ ‖kerC μ 0‖ ^ 2 * 8 * μ ≤ 3 * ⟪lapOp y, y⟫ * μ + d -/ linear_combination μ * b * 4 / 3 + c + a

def xx (μ a) (x : Env) := kap (x a) * ‖resOp μ (gam x (del a))‖ ^ 2
@[fun_prop] theorem c_xx : Continuous (xx μ a) := (continuous_kap.comp (continuous_apply a)).mul (by fun_prop)
omit B K in
theorem xx_upd (y) : xx μ a (update x a y) = xx μ a (cut x a) * (1 / (1 - y * cav x a)) ^ 2 * gA y := by
  have := cav_pos x a y; have := Val.add_pos y
  --> this✝ : 0 < 1 - ↑y * cav x a;  this : 0 < 1 + ↑y
  have : gam (update x a y) (del a) = ((1 + y) / (1 - y * cav x a)) • gam (cut x a) (del a) := by
    ext f; simp only [L2.smul_apply, gam_del, Gb_symm _ a, upd' _ _ _ y]; /-> f : Bond  ⊢ (1 + ↑(update x a y f)) * ((del a).fn f + (1 + ↑(update x a y a)) * (Gb (cut x a) f a * (1 / (1 - ↑y * cav x a)))) / (3 * mKb) = (1 + ↑y) / (1 - ↑y * cav x a) * ((1 + ↑(cut x a f)) * ((del a).fn f + (1 + ↑(cut x a a)) * Gb (cut x a) f a) / (3 * mKb)) -/ by_cases h : f = a <;> simp [h, Gb_cut] <;> field
  simp [xx, this, norm_smul, mul_pow, div_pow, kap, gA]; /-> ⊢ mKb * (1 - 2 * ↑y) / (1 + ↑y) * ((1 + ↑y) ^ 2 / (1 - ↑y * cav x a) ^ 2 * ‖(resOp μ) ((gam (cut x a)) (del a))‖ ^ 2) = mKb * ‖(resOp μ) ((gam (cut x a)) (del a))‖ ^ 2 * ((1 - ↑y * cav x a) ^ 2)⁻¹ * ((1 - 2 * ↑y) * (1 + ↑y)) -/ field
variable [Law] [Exact]
class Mom : Prop where
  le {μ : ℝ} (a) : 0 < μ → Ex (xx μ a · ^ 2) ≤ (cI1 * ‖kerC μ 0‖ ^ 2) ^ 2 ∧ Ex (xx μ a · ^ 4) ≤ (cI2 * ‖kerC μ 0‖ ^ 2) ^ 4
theorem par_rest : 0 < cR0 ∧ 0 < cR1 ∧ 0 < cR2 ∧ 0 < cI1 ∧ 0 < cI2 ∧ 0 < cMu ∧ 0 < cCut ∧ 0 ≤ cIn ∧ 0 ≤ lAmp 1 100 ∧ 0 < mK 0 ∧ 0 < mK mLast :=
  ⟨par _, par _, par _, par _, par _, par _, par _, by unfold cIn; positivity, amp_pos .., mK_pos _, mK_pos _⟩
scoped macro "pars'" : tactic => `(tactic| obtain ⟨_, _, _, _, _, _, _, _, _, _, _⟩ := par_rest)
theorem cTail_pos (p : 0 < d) : 0 < cTail d := by pars'; unfold cTail cTrace; /-> left✝⁹ : 0 < cR0;  left✝⁸ : 0 < cR1;  left✝⁷ : 0 < cR2;  left✝⁶ : 0 < cI1;  left✝⁵ : 0 < cI2;  left✝⁴ : 0 < cMu;  left✝³ : 0 < cCut;  left✝² : 0 ≤ cIn;  left✝¹ : 0 ≤ lAmp 1 100;  left✝ : 0 < mK 0;  right✝ : 0 < mK mLast  ⊢ 0 < (12 * mK mLast / √(mK 0) + cMu * √(mK mLast)) ^ 2 * (3 / 8 * (cIn / d + 8.1 * lAmp 1 100 ^ 3 / cCut) + cCut / 8 / cMu) / d ^ 3 -/ positivity
variable [M : Mom]
theorem soft (p : 0 < d) : ∃ V : Env → ℝ, Continuous V ∧ (∀ x, 0 ≤ V x) ∧ Ex (V · ^ 2) ≤ (cR1 * cI1 * cTail d) ^ 2 ∧ Ex (V · ^ 4) ≤ (cR2 * cI2 * cTail d) ^ 4 ∧
    ∀ ω, ∃ v : L2, (∀ f : Bond, 16 * d ≤ dst a f → v f = 0 ∧ ⟪v, col (env ω) f⟫ = 0) ∧ kap (env ω a) * ‖col (env ω) a + v‖ ^ 2 ≤ gA (env ω a) * V (env ω) := by
  pars'; let μ := cMu / d ^ 2; have q : 0 < μ := by positivity
  --> left✝⁹ : 0 < cR0;  left✝⁸ : 0 < cR1;  left✝⁷ : 0 < cR2;  left✝⁶ : 0 < cI1;  left✝⁵ : 0 < cI2
  --> left✝⁴ : 0 < cMu;  left✝³ : 0 < cCut;  left✝² : 0 ≤ cIn;  left✝¹ : 0 ≤ lAmp 1 100;  left✝ : 0 < mK 0
  --> right✝ : 0 < mK mLast
  let k := (12 * mK mLast / √(mK 0) / d ^ 2 + μ * √(mK mLast)) ^ 2
  have t : k * ‖kerC μ 0‖ ^ 2 ≤ cTail d := by grw [trace_le (d := cCut / d) (by positivity) q]; simp only [k, μ, cTail, cTrace]; /-> ⊢ (12 * mK mLast / √(mK 0) / d ^ 2 + cMu / d ^ 2 * √(mK mLast)) ^ 2 * (3 / 8 * (cIn + 8.1 * lAmp 1 100 ^ 3 / (cCut / d)) + cCut / d / 8 / (cMu / d ^ 2)) ≤ (12 * mK mLast / √(mK 0) + cMu * √(mK mLast)) ^ 2 * (3 / 8 * (cIn / d + 8.1 * lAmp 1 100 ^ 3 / cCut) + cCut / 8 / cMu) / d ^ 3 -/ exact le_of_eq (by field)
  have c : Continuous fun x => xx μ a x / gA (x a) := .div (by fun_prop) (by fun_prop) fun _ => (gA_pos _).ne'
  have m n (h : n = 2 ∨ n = 4) r (l : ∀ g, One g → mo g (2 * n) ≤ r * mo g (n + 5)) : Ex (fun x => (xx μ a x / gA (x a)) ^ n) ≤ r * Ex (xx μ a · ^ n) := by
    rw [← ex_ce a, ← ex_ce a (F := (xx μ a · ^ n)), ← ex_mul]; refine ex_mono fun ω => ?_
    --> ω : Ω
    --> ⊢ ce a (fun x => (xx μ a x / gA ↑(x a)) ^ n) (env ω) ≤ r * ce a (fun x => xx μ a x ^ n) (env ω)
    convert! mul_le_mul_of_nonneg_left (l _ (one ω a)) (Even.pow_nonneg (n := n) (by grind only [Nat.even_iff]) (xx μ a (cut (env ω) a))) using 1 <;>
      [skip; (rw [mul_left_comm]; congr 1)] <;> refine av_eq fun y => ?_ <;> rcases h with rfl | rfl <;> simp [xx_upd _ _ (xval y), show gA (mX y) ≠ 0 from (gA_pos (xval y)).ne', cWt, cRel, cBall, -one_div] <;> ring
  refine ⟨fun x => k * (xx μ a x / gA (x a)), by fun_prop, fun x => by unfold xx; positivity [kap_pos (x a), gA_pos (x a)], ?_, ?_, fun ω => (wave ω a p q).imp fun v h => ⟨h.1, ?_⟩⟩
  --> ⊢ (Ex fun x => (fun x => k * (xx μ a x / gA ↑(x a))) x ^ 2) ≤ (cR1 * cI1 * cTail d) ^ 2
  · simp only [mul_pow, ex_mul]; grw [m 2 (by simp) _ fun _ h => h.rat.1, (M.le a q).1, ← t]; /-> ⊢ k ^ 2 * (cR1 ^ 2 * (cI1 * ‖kerC μ 0‖ ^ 2) ^ 2) ≤ cR1 ^ 2 * cI1 ^ 2 * (k * ‖kerC μ 0‖ ^ 2) ^ 2 -/ linarith only
  --> ⊢ (Ex fun x => (fun x => k * (xx μ a x / gA ↑(x a))) x ^ 4) ≤ (cR2 * cI2 * cTail d) ^ 4
  · simp only [mul_pow, ex_mul]; grw [m 4 (by simp) _ fun _ h => h.rat.2, (M.le a q).2, ← t]; /-> ⊢ k ^ 4 * (cR2 ^ 4 * (cI2 * ‖kerC μ 0‖ ^ 2) ^ 4) ≤ cR2 ^ 4 * cI2 ^ 4 * (k * ‖kerC μ 0‖ ^ 2) ^ 4 -/ linarith only
  --> ω : Ω;  v : L2
  --> h : (∀ (f : Bond), 16 * d ≤ dst (mid2 a) (mid2 f) → v.fn f = 0 ∧ ⟪v, col (env ω) f⟫ = 0) ∧ ‖col (env ω) a + v‖ ≤ (12 * mK mLast / √(mK 0) / d ^ 2 + μ * √(mK mLast)) * ‖(resOp μ) ((gam (env ω)) (del a))‖
  --> ⊢ kap ↑(env ω a) * ‖col (env ω) a + v‖ ^ 2 ≤ gA ↑(env ω a) * (fun x => k * (xx μ a x / gA ↑(x a))) (env ω)
  · have := kap_pos (env ω a); grw [h.2]; /-> this : 0 < kap ↑(env ω a)  ⊢ kap ↑(env ω a) * ((12 * mK mLast / √(mK 0) / d ^ 2 + μ * √(mK mLast)) * ‖(resOp μ) ((gam (env ω)) (del a))‖) ^ 2 ≤ … -/ exact le_of_eq (by simp only [k, xx]; /-> ⊢ … = gA ↑(env ω a) * ((12 * mK mLast / √(mK 0) / d ^ 2 + μ * √(mK mLast)) ^ 2 * (kap ↑(env ω a) * ‖(resOp μ) ((gam (env ω)) (del a))‖ ^ 2 / gA ↑(env ω a))) -/ field [(gA_pos _).ne'])
omit B K M [Law] [Exact] in
theorem gam_sq (p : 0 < dst a b) : gA (x a) * (gA (x b) * Gb x a b ^ 2) = 9 * (kap (x a) * (kap (x b) * gam x (del a) b ^ 2)) := by
  rw [gam_del, del_apply, if_neg (by rintro rfl; simp [dst] at p)]; simp only [kap, gA]; /-> ⊢ (1 - 2 * ↑(x a)) * (1 + ↑(x a)) * ((1 - 2 * ↑(x b)) * (1 + ↑(x b)) * Gb x a b ^ 2) = 9 * (mKb * (1 - 2 * ↑(x a)) / (1 + ↑(x a)) * (mKb * (1 - 2 * ↑(x b)) / (1 + ↑(x b)) * ((1 + ↑(x b)) * (0 + (1 + ↑(x a)) * Gb x a b) / (3 * mKb)) ^ 2)) -/ field [(Val.add_pos _).ne', mKb_pos.ne']
theorem energy (p : 0 < d) {S : Finset Bond} (h : ∀ f ∈ S, d ≤ dst a f) : LpLe Pr (fun ω => √(∑ f ∈ S, gA (env ω f) * Gb (env ω) a f ^ 2)) (1 / 4) (cEnergy d) := by
  pars'; have q := div_pos p (b := 16) (by simp); have := cTail_pos q; obtain ⟨V, c, n, l, -, k⟩ := soft a q
  --> left✝⁹ : 0 < cR0;  left✝⁸ : 0 < cR1;  left✝⁷ : 0 < cR2;  left✝⁶ : 0 < cI1;  left✝⁵ : 0 < cI2
  --> left✝⁴ : 0 < cMu;  left✝³ : 0 < cCut;  left✝² : 0 ≤ cIn;  left✝¹ : 0 ≤ lAmp 1 100;  left✝ : 0 < mK 0
  --> right✝ : 0 < mK mLast;  q : 0 < d / 16;  this : 0 < cTail (d / 16);  V : Env → ℝ;  c : Continuous V
  --> n : ∀ (x : Env), 0 ≤ V x;  l : (Ex fun x => V x ^ 2) ≤ (cR1 * cI1 * cTail (d / 16)) ^ 2
  --> k : ∀ (ω : Ω), ∃ v, (∀ (f : Bond), 16 * (d / 16) ≤ dst (mid2 a) (mid2 f) → v.fn f = 0 ∧ ⟪v, col (env ω) f⟫ = 0) ∧ kap ↑(env ω a) * ‖col (env ω) a + v‖ ^ 2 ≤ gA ↑(env ω a) * V (env ω)
  refine (LpLe.of_pow (.of_continuous (by fun_prop)) four_pos (by unfold cEnergy; positivity) ?_).cast (by simp)
  --> ⊢ ∫ (a_1 : Ω), |√(∑ f ∈ S, gA ↑(env a_1 f) * Gb (env a_1) a f ^ 2)| ^ 4 ∂Pr ≤ cEnergy d ^ 4
  refine (ex_mono (F := fun x => |√(∑ f ∈ S, gA (x f) * Gb x a f ^ 2)| ^ 4) (G := (81 * V · ^ 2)) fun ω => ?_).trans ?_ <;> rw [show 4 = 2 * 2 from rfl, pow_mul]
  swap; /-> ⊢ (Ex fun x => 81 * V x ^ 2) ≤ (cEnergy d ^ 2) ^ 2 -/ · grw [ex_mul, l, cEnergy, Real.sq_sqrt (by positivity)]; /-> ⊢ 81 * (cR1 * cI1 * cTail (d / 16)) ^ 2 ≤ (9 * cR1 * cI1 * cTail (d / 16)) ^ 2 -/ linarith only
  --> ω : Ω  ⊢ (|√(∑ f ∈ S, gA ↑(env ω f) * Gb (env ω) a f ^ 2)| ^ 2) ^ 2 ≤ 81 * V (env ω) ^ 2
  obtain ⟨v, z, k⟩ := k ω; generalize env ω = x at *; have := kap_pos (x a)
  --> v : L2;  x : Env
  --> z : ∀ (f : Bond), 16 * (d / 16) ≤ dst (mid2 a) (mid2 f) → v.fn f = 0 ∧ ⟪v, col x f⟫ = 0
  --> k : kap ↑(x a) * ‖col x a + v‖ ^ 2 ≤ gA ↑(x a) * V x;  this : 0 < kap ↑(x a)
  --> ⊢ (|√(∑ f ∈ S, gA ↑(x f) * Gb x a f ^ 2)| ^ 2) ^ 2 ≤ 81 * V x ^ 2
  suffices ∑ f ∈ S, gA (x f) * Gb x a f ^ 2 ≤ 9 * V x by grw [sq_abs, this, Real.sq_sqrt (by positivity [n x])]; /-> this : ∑ f ∈ S, gA ↑(x f) * Gb x a f ^ 2 ≤ 9 * V x  ⊢ (9 * V x) ^ 2 ≤ 81 * V x ^ 2 -/ linarith only
  apply le_of_mul_le_mul_left _ (gA_pos (x a)); grw [mul_left_comm, ← k, ← sum_le_hasSum S (fun _ _ => sq_nonneg _) (L2.hasSum_sq _)]
  --> ⊢ gA ↑(x a) * ∑ f ∈ S, gA ↑(x f) * Gb x a f ^ 2 ≤ 9 * (kap ↑(x a) * ∑ i ∈ S, (col x a + v).fn i ^ 2)
  simp only [mul_sum]; refine sum_le_sum fun f m => ?_; have := h f m
  --> f : Bond;  m : f ∈ S;  this : d ≤ dst (mid2 a) (mid2 f)
  --> ⊢ gA ↑(x a) * (gA ↑(x f) * Gb x a f ^ 2) ≤ 9 * (kap ↑(x a) * (col x a + v).fn f ^ 2)
  rw [gam_sq _ _ _ (by linarith), L2.add_apply, (z f (by linarith)).1]; /-> ⊢ 9 * (kap ↑(x a) * (kap ↑(x f) * ((gam x) (del a)).fn f ^ 2)) ≤ 9 * (kap ↑(x a) * ((col x a).fn f + 0) ^ 2) -/ simp [col, sOp_apply, mul_pow, (kap_pos _).le]
theorem cSoft_pos (p : 0 < d) : 0 < cSoft d := by pars'; unfold cSoft; /-> left✝⁹ : 0 < cR0;  left✝⁸ : 0 < cR1;  left✝⁷ : 0 < cR2;  left✝⁶ : 0 < cI1;  left✝⁵ : 0 < cI2;  left✝⁴ : 0 < cMu;  left✝³ : 0 < cCut;  left✝² : 0 ≤ cIn;  left✝¹ : 0 ≤ lAmp 1 100;  left✝ : 0 < mK 0;  right✝ : 0 < mK mLast  ⊢ 0 < 3 * cR2 * cI2 * cTail (d / 32) -/ positivity [cTail_pos (div_pos p (b := 32) (by simp))]
theorem point (p : 0 < d) (h : d ≤ dst a b) : Ex (Gb · a b ^ 4) ≤ cSoft d ^ 4 := by
  have q := div_pos p (b := 32) (by simp); obtain ⟨V, c, n, -, l, k⟩ := soft a q; obtain ⟨W, c', -, -, l', k'⟩ := soft b q
  --> q : 0 < d / 32;  V : Env → ℝ;  c : Continuous V;  n : ∀ (x : Env), 0 ≤ V x
  --> l : (Ex fun x => V x ^ 4) ≤ (cR2 * cI2 * cTail (d / 32)) ^ 4
  --> k : ∀ (ω : Ω), ∃ v, (∀ (f : Bond), 16 * (d / 32) ≤ dst (mid2 a) (mid2 f) → v.fn f = 0 ∧ ⟪v, col (env ω) f⟫ = 0) ∧ kap ↑(env ω a) * ‖col (env ω) a + v‖ ^ 2 ≤ gA ↑(env ω a) * V (env ω)
  --> W : Env → ℝ;  c' : Continuous W;  l' : (Ex fun x => W x ^ 4) ≤ (cR2 * cI2 * cTail (d / 32)) ^ 4
  --> k' : ∀ (ω : Ω), ∃ v, (∀ (f : Bond), 16 * (d / 32) ≤ dst (mid2 b) (mid2 f) → v.fn f = 0 ∧ ⟪v, col (env ω) f⟫ = 0) ∧ kap ↑(env ω b) * ‖col (env ω) b + v‖ ^ 2 ≤ gA ↑(env ω b) * W (env ω)
  have : Ex (fun x => V x ^ 2 * W x ^ 2) ≤ (cR2 * cI2 * cTail (d / 32)) ^ 4 := le_of_sq_le_sq (by
    --> ⊢ (Ex fun x => V x ^ 2 * W x ^ 2) ^ 2 ≤ ((cR2 * cI2 * cTail (d / 32)) ^ 4) ^ 2
    grw [ex_cs (F := fun x => V x ^ 2 * W x ^ 2) (G := (V · ^ 4)) (H := (W · ^ 4)) fun _ => by linarith, l, l', sq]; exact ex_nonneg) (by positivity)
  grw [ex_mono (F := (Gb · a b ^ 4)) (G := fun x => 81 * (V x ^ 2 * W x ^ 2)) fun ω => ?_, ex_mul, this, cSoft]; /-> ⊢ 81 * (cR2 * cI2 * cTail (d / 32)) ^ 4 ≤ (3 * cR2 * cI2 * cTail (d / 32)) ^ 4 -/ linarith only
  --> ω : Ω  ⊢ Gb (env ω) a b ^ 4 ≤ 81 * (V (env ω) ^ 2 * W (env ω) ^ 2)
  obtain ⟨v, z, k⟩ := k ω; obtain ⟨w, z', k'⟩ := k' ω; generalize env ω = x at *
  --> v w : L2;  x : Env
  --> z : ∀ (f : Bond), 16 * (d / 32) ≤ dst (mid2 a) (mid2 f) → v.fn f = 0 ∧ ⟪v, col x f⟫ = 0
  --> k : kap ↑(x a) * ‖col x a + v‖ ^ 2 ≤ gA ↑(x a) * V x
  --> z' : ∀ (f : Bond), 16 * (d / 32) ≤ dst (mid2 b) (mid2 f) → w.fn f = 0 ∧ ⟪w, col x f⟫ = 0
  --> k' : kap ↑(x b) * ‖col x b + w‖ ^ 2 ≤ gA ↑(x b) * W x  ⊢ Gb x a b ^ 4 ≤ 81 * (V x ^ 2 * W x ^ 2)
  suffices Gb x a b ^ 2 ≤ 9 * V x * W x by grw [pow_mul _ 2 2, this]; /-> this : Gb x a b ^ 2 ≤ 9 * V x * W x  ⊢ (9 * V x * W x) ^ 2 ≤ 81 * (V x ^ 2 * W x ^ 2) -/ linarith only
  have e : ⟪v, w⟫ = 0 := by
    rw [L2.inner_eq, tsum_congr fun f => ?_, tsum_zero]; rcases le_total (dst a f) (dst b f) with o | o <;> have := dst_le a b f
    --> f : Bond;  o : dst (mid2 a) (mid2 f) ≤ dst (mid2 b) (mid2 f)
    --> this : dst (mid2 a) (mid2 b) ≤ dst (mid2 a) (mid2 f) + dst (mid2 b) (mid2 f)  ⊢ v.fn f * w.fn f = 0
    exacts [by simp [z' f (by linarith)], by simp [z f (by linarith)]]
  have i := abs_real_inner_le_norm (col x a + v) (col x b + w); have := kap_pos (x a); have := kap_pos (x b)
  --> i : |⟪col x a + v, col x b + w⟫| ≤ ‖col x a + v‖ * ‖col x b + w‖;  this✝ : 0 < kap ↑(x a)
  --> this : 0 < kap ↑(x b)
  simp [inner_add_left, inner_add_right, e, z b (by linarith), real_inner_comm w (col x a), z' a (by linarith [dst_symm a b])] at i; rw [col, inner_col _ _ _ (by simp), ← col] at i
  --> i : |((gam x) (del a)).fn b| ≤ ‖col x a + v‖ * ‖col x b + w‖
  apply le_of_mul_le_mul_left (le_of_mul_le_mul_left _ (gA_pos (x a))) (gA_pos (x b)); grw [gam_sq _ _ _ (by linarith), ← sq_abs, i]
  --> ⊢ 9 * (kap ↑(x a) * (kap ↑(x b) * (‖col x a + v‖ * ‖col x b + w‖) ^ 2)) ≤ gA ↑(x a) * (gA ↑(x b) * (9 * V x * W x))
  linear_combination 9 * mul_le_mul k k' (by positivity) (k.trans' (by positivity))
end Dec
end Mag
end
end

section -- Dec.Close
/-! The table bounds the dressed line, because any larger multiple of it that does can be reduced. -/
noncomputable section
namespace Mag.Dec
open Numerics Finset Mag.Lat
variable (a : Bond) (o : Site) {p : Site} {c : ℝ} {e i : ℕ} [Fact Lat.Num.Facts] [B : Fact Dec.Base.Facts] [Fact Dec.Tail.Facts] [U : Fact Dec.Sum.Facts] [N : Fact Dec.Num.Facts]

theorem ker_val : Ker fun a => val 2 a := by
  obtain ⟨-, -, ⟨k, h⟩, -, n, -⟩ := N.1; have e a f := (ty_bond a).eq f (t := 2) (by simp [cKT, edge_zero])
  --> k : cKH ≤ cK
  --> h : ∑ l ∈ range cKH, cHist l 0 4 / cEnv 2 0 l ^ 2 + cRest (cEdge cKH) / cEnv 2 0 cK ^ 2 ≤ cBl ^ 2
  --> n : ∀ k < cK + 1, cEnv 0 0 k ≤ 0.41 * cEnv 2 0 k
  --> e : ∀ (a f : Bond), val 2 (mid2 a) f = cEnv 2 0 (cBin (dd (mid2 a) (mid2 f)))
  refine ⟨fun _ _ => lg_pos _, fun a f => by grw [rho_le, (ty_bond a).le f le_rfl, e, n _ (Nat.lt_succ_of_le (bin _).1)], fun a S => le_trans ?_ h⟩
  --> a : Bond;  S : Finset Bond
  --> ⊢ ∑ e ∈ S, ((rho e).fn a / val 2 (mid2 e) a) ^ 2 ≤ ∑ l ∈ range cKH, cHist l 0 4 / cEnv 2 0 l ^ 2 + cRest (cEdge cKH) / cEnv 2 0 cK ^ 2
  have z (f : Bond) l (h : cBin (dd a f) ≤ l) (k : l ≤ cK) : (rho f a / val 2 f a) ^ 2 ≤ rho a f ^ 2 / cEnv 2 0 l ^ 2 := by
    have := env_pos 2 0 l; /-> this : 0 < cEnv 2 0 l -/ grw [rho_symm, val_symm, e, div_pow, ← env_anti three_pos h k]
  rw [← sum_filter_add_sum_filter_not S (dst a · < cEdge cKH)]; refine add_le_add (shells a (by simp) fun l i T h => ?_) ?_
  --> l : ℕ;  i : l < cKH;  T : Finset Bond
  --> h : ∀ f ∈ T, f ∈ {x ∈ S | dst (mid2 a) (mid2 x) < ↑(cEdge cKH)} ∧ dst (mid2 a) (mid2 f) < ↑(cEdge (l + 1)) ∧ ↑(cEdge l) ≤ dst (mid2 a) (mid2 f)
  --> ⊢ ∑ f ∈ T, ((rho f).fn a / val 2 (mid2 f) a) ^ 2 ≤ cHist l 0 4 / cEnv 2 0 l ^ 2
  · grw [← hist_le a (ty_bond a) (by simp) (h · · |>.2), sum_div]; gcongr 1 with f m
    --> f : Bond;  m : f ∈ T  ⊢ ((rho f).fn a / val 2 (mid2 f) a) ^ 2 ≤ fac 1 0 4 (mid2 a) f / cEnv 2 0 l ^ 2
    grw [z f l (not_lt.1 fun k => ((dd_lt ..).2 (h f m).2.1).not_ge (by grw [edge_mono k, (bin _).2.1])) (by omega), ← sq_abs, rho_le]; /-> ⊢ val 0 (mid2 a) f ^ 2 / cEnv 2 0 l ^ 2 ≤ fac 1 0 4 (mid2 a) f / cEnv 2 0 l ^ 2 -/ simp [fac, cAll, cPow, cP]
  --> ⊢ ∑ x ∈ S with ¬dst (mid2 a) (mid2 x) < ↑(cEdge cKH), ((rho x).fn a / val 2 (mid2 x) a) ^ 2 ≤ cRest (cEdge cKH) / cEnv 2 0 cK ^ 2
  · grw [sum_le_sum fun f _ => z f _ (bin _).1 le_rfl, ← sum_div, rest_le a (r := cEdge cKH) (by simp)]
def Ends (m : ℕ) (p q u v : Site) := m % 2 = 0 ∧ u = p ∧ v = q ∨ m % 2 = 1 ∧ u = q ∧ v = p
theorem ok (t : Ty p e) : ∃ o x y z, let k := cBin (dd p a); cOk o e k x y z = 0 ∧ val 0 p a ≤ cLine o e k x y z 0 ∧ (∀ t, t ≠ 0 ∧ t ≠ 2 → cLine o e k x y z t = val t p a) ∧
    ∀ m < 10, ∀ u v, Ends m a p u v → ∀ S : Finset _, (∀ f ∈ S, Own m u v f) → ∑ f ∈ S, term m a u v f ≤ cSide o e k x y z m := by
  have s {m u v} (h : Ends m a p u v) : At m e a u ∧ At (m + 1) e a v ∧ dd p a = dd u v := by
    have := Nat.le_of_lt_succ t.lt; /-> this : e ≤ 1 -/ obtain h | h := h <;> simp [At, Nat.add_mod, h, ty_bond, this, t, dd_symm]
  obtain ⟨k, f⟩ := N.1.2.1 e t.lt; obtain h | h := le_or_gt (cEdge (cKC e) ^ 2) (dd p a)
  --> k : cKC e ≤ cK;  f : ∀ k < cK + 1, k < cKC e ∨ (∀ m < 10, cInner e k m = 0) ∧ cOk 1 e k 0 0 0 = 0
  --> h : cEdge (cKC e) ^ 2 ≤ dd p (mid2 a)
  · obtain ⟨i, -, l⟩ := bin (dd p a); obtain ⟨z, f⟩ := (f _ (Nat.lt_succ_of_le i)).resolve_left (l _ k h).not_gt
    --> i : cBin (dd p (mid2 a)) ≤ cK;  l : ∀ l ≤ cK, cEdge l ^ 2 ≤ dd p (mid2 a) → l ≤ cBin (dd p (mid2 a))
    --> z : ∀ m < 10, cInner e (cBin (dd p (mid2 a))) m = 0;  f : cOk 1 e (cBin (dd p (mid2 a))) 0 0 0 = 0
    refine ⟨_, _, _, _, f, t.le a le_rfl, fun _ k => (t.eq a (by simpa [cKT, k])).symm, fun m l u v h S k => ?_⟩; obtain ⟨A, B, d⟩ := s h; rw [d] at z ⊢
    --> m : ℕ;  l : m < 10;  u v : Site;  z : ∀ m < 10, cInner e (cBin (dd u v)) m = 0
    --> h : Ends m (mid2 a) p u v;  S : Finset Bond;  k : ∀ f ∈ S, Own m u v f;  A : At m e a u
    --> B : At (m + 1) e a v;  d : dd p (mid2 a) = dd u v
    --> ⊢ ∑ f ∈ S, term m a u v f ≤ cSide 1 e (cBin (dd u v)) 0 0 0 m
    simpa [cSide] using side A B (fun S h => sum_nonpos fun f g => absurd (h f g).2 (by simp [z m l, edge_zero, dst_nonneg])) k
  --> k : cKC e ≤ cK;  f : ∀ k < cK + 1, k < cKC e ∨ (∀ m < 10, cInner e k m = 0) ∧ cOk 1 e k 0 0 0 = 0
  --> h : dd p (mid2 a) < cEdge (cKC e) ^ 2
  obtain ⟨σ, X, z, x, i, c, l, d, v⟩ := t.canon a (t := 1) h; simp only [v, d]
  --> σ : Equiv.Perm (Fin 3);  X : Fin 3 → ℕ;  z : σ 0 = a.2;  x : gap p (mid2 a) ∘ ⇑σ = X
  --> i : (X 0 + X 1 + X 2) % 2 = e;  c : ap (cClass 1) X = 0
  --> l : ∀ (c : Fin 3), X c < cEdge (cKT 1 e) / 8 + 1;  d : dd p (mid2 a) = ap cSq X
  --> v : ∀ (t : ℕ), val t p a = ap (cVal t 0) X
  --> ⊢ ∃ o x y z, cOk o e (cBin (ap cSq X)) x y z = 0 ∧ ap (cVal 0 0) X ≤ cLine o e (cBin (ap cSq X)) x y z 0 ∧ (∀ (t : ℕ), t ≠ 0 ∧ t ≠ 2 → cLine o e (cBin (ap cSq X)) x y z t = ap (cVal t 0) X) ∧ ∀ m < 10, ∀ (u v : Site), Ends m (mid2 a) p u v → ∀ (S : Finset Bond), (∀ f ∈ S, Own m u v f) → ∑ f ∈ S, term m a u v f ≤ cSide o e (cBin (ap cSq X)) x y z m
  refine ⟨_, _, _, _, ((N.1.1 e t.lt _ (l 0) _ (l 1) _ (l 2)).neg_resolve_left i).neg_resolve_left c, le_rfl, fun _ _ => rfl, fun m l u v h S k => ?_⟩
  --> m : ℕ;  l : m < 10;  u v : Site;  h : Ends m (mid2 a) p u v;  S : Finset Bond
  --> k : ∀ f ∈ S, Own m u v f  ⊢ ∑ f ∈ S, term m a u v f ≤ cSide 0 e (cBin (ap cSq X)) (X 0) (X 1) (X 2) m
  obtain ⟨A, B, q⟩ := s h; rw [cSide, if_pos rfl, ← d, q]; refine side A B (fun S k => ?_) k
  --> k✝ : ∀ f ∈ S✝, Own m u v f;  A : At m e a u;  B : At (m + 1) e a v;  q : dd p (mid2 a) = dd u v
  --> k : ∀ f ∈ S, Own m u v f ∧ dst u (mid2 f) < ↑(cEdge (cInner e (cBin (dd u v)) m))
  --> ⊢ ∑ f ∈ S, fac 1 0 m u f * fac 1 1 m v f ≤ cBox 1 m (cOut 1 1 e m (cBin (dd u v)) - 10000) 0 (cEdge (cInner e (cBin (dd u v)) m)) ((m % 2 * X 0 + lIs 0 0) % 2) ((m % 2 * X 1 + lIs 1 0) % 2) ((m % 2 * X 2 + lIs 2 0) % 2) (X 0) (X 1) (X 2)
  have : gap u v ∘ σ = X := by obtain h | h := h <;> simp [h, ← x, gap_symm]
  refine (box_le u v σ 1 (P := fun c => (m % 2 * X c + lIs c (0 : Fin 3)) % 2)
    (fun c => by obtain h | h := h <;> simp only [h, ← x, gap, Function.comp_apply, Pi.sub_apply, mid2_eq, lIs, Fin.val_inj, ← z, σ.apply_eq_iff_eq] <;> omega)
    fun f m => ⟨Nat.zero_le _, (dd_lt ..).2 (k f m).2, .inr (k f m).1.1⟩).trans_eq (congrArg (ap _) this)
theorem norm_vec : ‖vec o i‖ ^ 2 ≤ 2 := by
  obtain ⟨-, g, h, -⟩ := B.1.1.2.2.2.2; rw [vec]; split; rw [norm_flow_sq]; linarith [le_of_abs_le kernel.green_zero]; /-> g : lGreen 0 0 0 + lErr0 ≤ cW0 2;  h : cW0 2 ≤ 2;  h✝ : ¬i = 3  ⊢ ‖rho (o, Fin.ofNat 3 i)‖ ^ 2 ≤ 2 -/ rw [norm_rho_sq]
theorem last : 14 < cEdge cK := lt_of_lt_of_le (by simp) (U.1.1.2.2.trans (edge_mono U.1.1.2.1))
abbrev Inside (p) (f : Bond) := ¬(cLast ≤ dst a f ∧ cLast ≤ dst p f)
def summand (i m : ℕ) (f) := if m < 8 then |rho a f| ^ cP m * ∏ t ∈ range 6, val t a f ^ cPow (m % 2) m t * val t (src o i) f ^ cPow (1 - m % 2) m t else vec o i f ^ 6 * val 1 a f ^ 4
theorem whole {m x} {S : Finset Bond} (l : i < 4) (k : m < 10) (h : ∀ u v, Ends m a (src o i) u v → ∀ S : Finset _, (∀ f ∈ S, Own m u v f) → ∑ f ∈ S, term m a u v f ≤ x)
    (s : ∀ f ∈ S, (m < 2 → Inside a (src o i) f) ∧ (dd a f ≤ dd (src o i) f ↔ m % 2 = 0)) :
    ∑ f ∈ S, summand a o i m f ≤ x + (if m < 2 then 0 else if m < 8 then cLeft else 2 / cEnv 0 (i / 3) cKL ^ 2) * cAfter (i / 3) m := by
  have t := ty_src o l; have b f := bare_le o f l; unfold summand; generalize src o i = q at *
  --> q : Site;  h : ∀ (u v : Site), Ends m (mid2 a) q u v → …
  --> s : ∀ f ∈ S, (m < 2 → Inside a q f) ∧ (dd (mid2 a) (mid2 f) ≤ dd q (mid2 f) ↔ m % 2 = 0)
  --> t : Ty q (i / 3);  b : ∀ (f : Bond), |(vec o i).fn f| ≤ val 0 q f
  --> ⊢ (∑ f ∈ S, if m < 8 then |(rho a).fn f| ^ cP m * ∏ t ∈ range 6, val t (mid2 a) f ^ cPow (m % 2) m t * val t q f ^ cPow (1 - m % 2) m t else (vec o i).fn f ^ 6 * val 1 (mid2 a) f ^ 4) ≤ …
  rw [← sum_filter_add_sum_filter_not S (Inside a q)]; apply add_le_add
  --> ⊢ (∑ x ∈ S with Inside a q x, if m < 8 then |(rho a).fn x| ^ cP m * ∏ t ∈ range 6, val t (mid2 a) x ^ cPow (m % 2) m t * val t q x ^ cPow (1 - m % 2) m t else (vec o i).fn x ^ 6 * val 1 (mid2 a) x ^ 4) ≤ x
  · obtain ⟨u, v, e⟩ : ∃ u v, Ends m a q u v := by simp [Ends, exists_or, m.mod_two_eq_zero_or_one]
    refine le_trans (sum_le_sum fun f _ => ?_) (h u v e _ fun f g => ?_)
    --> f : Bond;  x✝ : f ∈ {x ∈ S | Inside a q x}
    --> ⊢ (if m < 8 then |(rho a).fn f| ^ cP m * ∏ t ∈ range 6, val t (mid2 a) f ^ cPow (m % 2) m t * val t q f ^ cPow (1 - m % 2) m t else (vec o i).fn f ^ 6 * val 1 (mid2 a) f ^ 4) ≤ term m a u v f
    · have b := pow_le_pow_left₀ (abs_nonneg _) (b f) 6; rw [Even.pow_abs (by decide)] at b; clear * - e k b
      --> b : (vec o i).fn f ^ 6 ≤ val 0 q f ^ 6
      split <;> [skip; (grw [b]; interval_cases m <;> try omega)] <;> obtain ⟨e, rfl, rfl⟩ | ⟨e, rfl, rfl⟩ := e <;> first | omega | simp [term, half, fac, cAll, prod_mul_distrib, Nat.add_mod, e]
      --> h✝ : m < 8;  e : m % 2 = 0;  b : (vec o i).fn f ^ 6 ≤ val 0 v f ^ 6
      --> ⊢ |(rho a).fn f| ^ cP m * ((∏ x ∈ range 6, val x (mid2 a) f ^ cPow 0 m x) * ∏ x ∈ range 6, val x v f ^ cPow 1 m x) ≤ (|(rho a).fn f| ^ cP m * ∏ x ∈ range 6, val x (mid2 a) f ^ cPow 0 m x) * ∏ x ∈ range 6, val x v f ^ cPow 1 m x
      all_goals (try simp [cPow.eq_1 _ 8, cPow.eq_1 _ 9, lIs, cP.eq_1 8, cP.eq_1 9]) <;> linarith only
    --> f : Bond;  g : f ∈ {x ∈ S | Inside a q x}  ⊢ Own m u v f
    have g := (mem_filter.1 g).imp_left (s f · |>.2); have := dd_le a q f; simp only [Inside, cLast, Nat.cast_sub last.le] at g; clear * - g e this; /-> this : dd (mid2 a) (mid2 f) ≤ dd q (mid2 f) ↔ dst (mid2 a) (mid2 f) ≤ dst q (mid2 f);  g : (dd (mid2 a) (mid2 f) ≤ dd q (mid2 f) ↔ m % 2 = 0) ∧ ¬(↑(cEdge cK) - ↑14 ≤ dst (mid2 a) (mid2 f) ∧ ↑(cEdge cK) - ↑14 ≤ dst q (mid2 f)) -/ grind [Own, Ends]
  --> ⊢ (∑ x ∈ S with ¬Inside a q x, if m < 8 then |(rho a).fn x| ^ cP m * ∏ t ∈ range 6, val t (mid2 a) x ^ cPow (m % 2) m t * val t q x ^ cPow (1 - m % 2) m t else (vec o i).fn x ^ 6 * val 1 (mid2 a) x ^ 4) ≤ …
  by_cases n : m < 2; /-> n : m < 2 -/ exact (sum_nonpos fun f g => by simp only [mem_filter] at g; cases g.2 ((s f g.1).1 n)).trans (by simp [n])
  --> n : ¬m < 2
  replace s f (g : f ∈ {f ∈ S | ¬Inside a q f}) := not_not.1 (mem_filter.1 g).2; generalize {f ∈ S | ¬Inside a q f} = T at s ⊢; rw [if_neg n]
  --> T : Finset Bond;  s : ∀ f ∈ T, ↑cLast ≤ dst (mid2 a) (mid2 f) ∧ ↑cLast ≤ dst q (mid2 f)
  --> ⊢ (∑ x ∈ T, …) ≤ (if m < 8 then cLeft else 2 / cEnv 0 (i / 3) cKL ^ 2) * cAfter (i / 3) m
  have w f g j (i : j < 7 := by simp) := (s f g).imp (fun h => (ty_bond a).le f ((le_dd ..).2 h) i) fun h => t.le f ((le_dd ..).2 h) i
  --> w : ∀ f ∈ T, ∀ (j : ℕ), autoParam (j < 7) whole._auto_1_14 → val j (mid2 a) f ≤ cEnv j 0 (cBin (cLast ^ 2)) ∧ val j q f ≤ cEnv j (i / 3) (cBin (cLast ^ 2))
  split
  --> h✝ : m < 8  ⊢ ∑ x ∈ T, … ≤ cLeft * cAfter (i / 3) m
  · grw [cLeft, ← rest_le a (s · · |>.1), sum_mul] <;> unfold cAfter; swap; /-> ⊢ 0 ≤ ∏ t ∈ range 6, cEnv t 0 cKL ^ cPow (m % 2) m t * cEnv t (i / 3) cKL ^ cPow (1 - m % 2) m t -/ exact prod_nonneg fun _ _ => by simp only [cEnv, cLg]; /-> x✝ : x✝¹ ∈ range 6  ⊢ 0 ≤ (1.002 ^ cTop x✝¹ 0 cKL / 1.002 ^ cZero) ^ cPow (m % 2) m x✝¹ * (1.002 ^ cTop x✝¹ (i / 3) cKL / 1.002 ^ cZero) ^ cPow (1 - m % 2) m x✝¹ -/ positivity
    --> ⊢ … ≤ ∑ i_1 ∈ T, (rho a).fn i_1 ^ 2 * ∏ t ∈ range 6, cEnv t 0 cKL ^ cPow (m % 2) m t * cEnv t (i / 3) cKL ^ cPow (1 - m % 2) m t
    simp only [cP, ‹¬m < 2›, ‹m < 8›, ↓reduceIte, sq_abs]; /-> ⊢ ∑ x ∈ T, (rho a).fn x ^ 2 * … ≤ … -/ gcongr with f g j i <;> first | simp [cKL, w f g j (mem_range.1 i).step]; done | simp only [val, ap, cVal, cEnv, cLg]; intros; positivity
  --> h✝ : ¬m < 8
  --> ⊢ ∑ x ∈ T, (vec o i).fn x ^ 6 * val 1 (mid2 a) x ^ 4 ≤ 2 / cEnv 0 (i / 3) cKL ^ 2 * cAfter (i / 3) m
  have := env_pos 0 (i / 3) cKL; rw [show 2 / _ * cAfter _ m = 2 * (cEnv 0 (i / 3) cKL * cEnv 1 0 cKL) ^ 4 by obtain rfl | rfl := (by omega : m = 8 ∨ m = 9) <;> simp [cAfter, cPow, lIs, prod_range_succ] <;> field]
  --> this : 0 < cEnv 0 (i / 3) cKL
  --> ⊢ ∑ x ∈ T, (vec o i).fn x ^ 6 * val 1 (mid2 a) x ^ 4 ≤ 2 * (cEnv 0 (i / 3) cKL * cEnv 1 0 cKL) ^ 4
  grw [← (sum_le_hasSum T (fun _ _ => sq_nonneg _) (vec o i).hasSum_sq).trans (norm_vec o), sum_mul]; gcongr 1 with f g
  --> f : Bond;  g : f ∈ T
  --> ⊢ (vec o i).fn f ^ 6 * val 1 (mid2 a) f ^ 4 ≤ (vec o i).fn f ^ 2 * (cEnv 0 (i / 3) cKL * cEnv 1 0 cKL) ^ 4
  have := val_pos 1 a f; have := val_pos 0 q f; unfold cKL at *; grw [← (w f g 1).1, ← (w f g 0).2, ← b, mul_pow, Even.pow_abs (by decide)]; /-> this✝¹ : 0 < cEnv 0 (i / 3) (cBin (cLast ^ 2));  this✝ : 0 < val 1 (mid2 a) f;  this : 0 < val 0 q f  ⊢ (vec o i).fn f ^ 6 * val 1 (mid2 a) f ^ 4 ≤ (vec o i).fn f ^ 2 * ((vec o i).fn f ^ 4 * val 1 (mid2 a) f ^ 4) -/ linarith only

variable [Law] [Exact] [Mom]
def Hyp (c : ℝ) (o i a) := Ex (wy (vec o i) a) ≤ c * val 1 (src o i) a ^ 4 ∧ ∀ z < 2, Ex (fun x => (fld x (vec o i) a - (z : ℕ) * vec o i a) ^ 4) ≤ c * val (4 - z) (src o i) a ^ 4
theorem sums (l : i < 4) (p : 1 ≤ c) : (val 4 (src o i) a ≤ val 1 (src o i) a ∧ Near (fun a => val 2 a) (c * val 1 (src o i) ·) (c * val 5 (src o i) ·) a) ∧
    ((∀ o, ∀ i < 4, Tab (fun a => val 2 a) (vec o i) (c * val 1 (src o i) ·) (c * val 5 (src o i) ·)) → Hyp (c ^ 4) o i a → Hyp (0.999 * c ^ 4) o i a) := by
  pars; obtain ⟨j, x, y, z, k, r, e, h⟩ := ok a (ty_src o l); replace r := (bare_le o a l).trans r; unfold cOk at k; extract_lets n s test at k
  --> left✝¹⁴ : 0 < cT;  left✝¹³ : 0 < cGeo;  right✝¹ : 0 < cTh;  left✝¹² : 0 < cCov;  left✝¹¹ : 0 < cKap
  --> left✝¹⁰ : 0 < cLin;  left✝⁹ : 0 < cCub;  left✝⁸ : 0 < cT0;  left✝⁷ : 0 < cC;  left✝⁶ : 0 < cL
  --> left✝⁵ : 0 < cP1;  left✝⁴ : 0 < cE0;  left✝³ : 0 < cE1;  left✝² : 0 < cSup;  left✝¹ : 0 < cSplit
  --> left✝ : 0 < cUp;  right✝ : 0 < cBl;  j x y z : ℕ
  --> e : ∀ (t : ℕ), t ≠ 0 ∧ t ≠ 2 → cLine j (i / 3) (cBin (dd (src o i) (mid2 a))) x y z t = val t (src o i) a
  --> h : ∀ m < 10, ∀ (u v : Site), Ends m (mid2 a) (src o i) u v → ∀ (S : Finset Bond), (∀ f ∈ S, Own m u v f) → ∑ f ∈ S, term m a u v f ≤ cSide j (i / 3) (cBin (dd (src o i) (mid2 a))) x y z m
  --> r : |(vec o i).fn a| ≤ cLine j (i / 3) (cBin (dd (src o i) (mid2 a))) x y z 0;  n s : ℕ → ℝ
  --> test : ℕ → ℕ;  k : test 0 + test 1 = 0
  replace k z (l : z < 2) : test z = 0 := by clear * - k l; interval_cases z <;> omega
  have key m n (Q : Bond → Prop) [DecidablePred Q] {F : Bond → ℝ} (S : Finset _) (q : ∀ f, Q f → (m < 2 → Inside a (src o i) f) ∧ (dd a f ≤ dd (src o i) f ↔ m % 2 = 0) := by simp +contextual [Inside])
      (k : m < 10 := by decide) (e : ∀ f, F f = c ^ n * summand a o i m f := by intro; simp [summand, cP, cPow, lIs, prod_range_succ, mul_pow] <;> ring) : ∑ f ∈ S with Q f, F f ≤ c ^ n * s m := by
    simp only [e, ← mul_sum]; gcongr; /-> ⊢ ∑ i_1 ∈ S with Q i_1, summand a o i m i_1 ≤ s m -/ exact whole a o l k (h m k) fun f g => q f (mem_filter.1 g).2
  have two {S : Finset Bond} {F : Bond → ℝ} {c x y : ℝ} h k : _ ≤ c * (x + y) := (sum_filter_add_sum_filter_not S (fun f => dd a f ≤ dd (src o i) f) F).ge.trans ((add_le_add h k).trans (mul_add ..).ge)
  --> two : ∀ {S : Finset Bond} {F : Bond → ℝ} {c x y : ℝ}, ∑ x ∈ S with dd (mid2 a) (mid2 x) ≤ dd (src o i) (mid2 x), F x ≤ c * x → ∑ x ∈ S with ¬dd (mid2 a) (mid2 x) ≤ dd (src o i) (mid2 x), F x ≤ c * y → ∑ x ∈ S, F x ≤ c * (x + y)
  simp only [test, ite_eq_left_iff, one_ne_zero, imp_false, not_not] at k; simp (disch := omega) only [n, e, test] at k; clear test n h; clear_value s
  have q n x : √(c ^ (n * 2) * x) = c ^ n * √x := by rw [pow_mul, Real.sqrt_mul, Real.sqrt_sq] <;> positivity
  obtain ⟨u, v, w, t, -⟩ := k 0 two_pos; refine ⟨⟨u, _, fun S => two (key 2 (1 * 2) _ S) (key 3 _ _ S), by rw [q]; linear_combination c * v, ?_⟩, fun H ⟨_, Y⟩ => ?_⟩
  --> u : val 4 (src o i) a ≤ val 1 (src o i) a
  --> v : cT0 * val 1 (src o i) a + 0.615 * cLin * cL * √(s 2 + s 3) ≤ cT * val 5 (src o i) a
  --> w : √((cCov * val 1 (src o i) a) ^ 2 + (cCub * √(s 2 + s 3)) ^ 2 / cSplit) ≤ val 5 (src o i) a
  --> t : cP0 * val 4 (src o i) a ^ 4 + cP1 * cHigh 0 (val 4 (src o i) a ^ 4) (s 6 + s 7) ≤ 0.999 * val 1 (src o i) a ^ 4
  --> ⊢ √((cCov * (fun x => c * val 1 (src o i) x) a) ^ 2 + (cCub * √(c ^ (1 * 2) * (s 2 + s 3))) ^ 2 / cSplit) ≤ (fun x => c * val 5 (src o i) x) a
  · dsimp only; grw [← w, q]; rw [← pow_one c, ← q 1 (_ ^ 2 + _)]; apply le_of_eq; congr 1; /-> ⊢ (cCov * (c ^ 1 * val 1 (src o i) a)) ^ 2 + (cCub * ((c ^ 1) ^ 1 * √(s 2 + s 3))) ^ 2 / cSplit = c ^ (1 * 2) * ((cCov * val 1 (src o i) a) ^ 2 + (cCub * √(s 2 + s 3)) ^ 2 / cSplit) -/ ring
  --> u : val 4 (src o i) a ≤ val 1 (src o i) a
  --> v : cT0 * val 1 (src o i) a + 0.615 * cLin * cL * √(s 2 + s 3) ≤ cT * val 5 (src o i) a
  --> w : √((cCov * val 1 (src o i) a) ^ 2 + (cCub * √(s 2 + s 3)) ^ 2 / cSplit) ≤ val 5 (src o i) a
  --> t : cP0 * val 4 (src o i) a ^ 4 + cP1 * cHigh 0 (val 4 (src o i) a ^ 4) (s 6 + s 7) ≤ 0.999 * val 1 (src o i) a ^ 4
  --> H : ∀ (o : Site), ∀ i < 4, Tab (fun a => val 2 (mid2 a)) (vec o i) (fun x => c * val 1 (src o i) x) fun x => c * val 5 (src o i) x
  --> x✝ : Hyp (c ^ 4) o i a;  left✝ : Ex (wy (vec o i) a) ≤ c ^ 4 * val 1 (src o i) a ^ 4
  --> Y : ∀ z < 2, (Ex fun x => (((fld x) (vec o i)).fn a - ↑z * (vec o i).fn a) ^ 4) ≤ c ^ 4 * val (4 - z) (src o i) a ^ 4
  --> ⊢ Hyp (0.999 * c ^ 4) o i a
  have B := H a.1 _ a.2.2.step; rw [(src_bond a).1, (src_bond a).2] at B; replace H := H o i l
  --> B : Tab (fun a => val 2 (mid2 a)) (rho a) (fun x => c * val 1 (mid2 a) x) fun x => c * val 5 (mid2 a) x
  --> H : Tab (fun a => val 2 (mid2 a)) (vec o i) (fun x => c * val 1 (src o i) x) fun x => c * val 5 (src o i) x
  have W z l := H.ward a (R := c ^ 4 * (s 6 + s 7)) l (fun _ => rfl) (Y z l) fun S => le_trans (sum_le_sum fun f _ => by grw [← rho_le, Even.pow_abs (by decide)]; /-> e : ∀ (t : ℕ), t ≠ 0 ∧ t ≠ 2 → cLine j (i / 3) (cBin (dd (src o i) (mid2 a))) x y z✝ t = val t (src o i) a;  r : |(vec o i).fn a| ≤ cLine j (i / 3) (cBin (dd (src o i) (mid2 a))) x y z✝ 0;  l : z < 2;  S : Finset Bond;  f : Bond;  x✝ : f ∈ S  ⊢ (rho a).fn f ^ 6 * (c * val 1 (src o i) f) ^ 4 ≤ (rho a).fn f ^ 2 * (rho a).fn f ^ 4 * (c * val 1 (src o i) f) ^ 4 -/ linarith only)
    (two (F := fun f => rho a f ^ 2 * val 0 a f ^ 4 * (c * val 1 (src o i) f) ^ 4) (key 6 4 _ S) (key 7 4 _ S))
  have hom i m r : cHigh i (c ^ 4 * m) (c ^ 4 * r) = c ^ 4 * cHigh i m r ∧ cGeo * cWard i (c ^ 4 * m) (c ^ 4 * r) = c ^ (2 * 2) * (cGeo * cWard i m r) ∧
    cOff i (c ^ 4 * m) (c ^ 4 * r) + cSplit * cBl ^ 2 * cWard i (c ^ 4 * m) (c ^ 4 * r) = c ^ (2 * 2) * (cOff i m r + cSplit * cBl ^ 2 * cWard i m r) := by unfold cOff cWard cHigh; and_intros <;> ring
  refine ⟨?_, fun z lz => ?_⟩
  --> ⊢ Ex (wy (vec o i) a) ≤ 0.999 * c ^ 4 * val 1 (src o i) a ^ 4
  · have : 0 < cP0 := par _
    grw [mul_right_comm, ← t, mul_comm, mul_add, mul_left_comm, mul_left_comm _ cP1, ← (hom ..).1, ← (W 0 two_pos).2, ← Y 0 two_pos, ← ex_mul, ← ex_mul, ← ex_add]
    --> ⊢ Ex (wy (vec o i) a) ≤ Ex fun x => cP0 * (((fld x) (vec o i)).fn a - ↑0 * (vec o i).fn a) ^ 4 + cP1 * (cHat 0 (cav x a) * (((fld x) (vec o i)).fn a - ↑0 * (vec o i).fn a) ^ 4)
    unfold wy; /-> ⊢ (Ex fun x => psi x a * ((fld x) (vec o i)).fn a ^ 4) ≤ … -/ simp [psi, cPsi, add_mul, mul_assoc]
  --> e : ∀ (t : ℕ), t ≠ 0 ∧ t ≠ 2 → cLine j (i / 3) (cBin (dd (src o i) (mid2 a))) x y z✝ t = val t (src o i) a
  --> r : |(vec o i).fn a| ≤ cLine j (i / 3) (cBin (dd (src o i) (mid2 a))) x y z✝ 0;  lz : z < 2
  --> ⊢ (Ex fun x => (((fld x) (vec o i)).fn a - ↑z * (vec o i).fn a) ^ 4) ≤ 0.999 * c ^ 4 * val (4 - z) (src o i) a ^ 4
  replace k := (k z lz).2.2.2.2; rw [e (4 - z) (by omega)] at k; clear u v w t e; generalize hE : ite (i / 3 = 1) cSite _ = E, hD : ite (α := ℝ) (i / 3 = 1) _ _ = D at k
  --> E D : ℝ;  hE : (if i / 3 = 1 then cSite else cEnergy ↑cLast) = E
  --> hD : (if i / 3 = 1 then cLine j (i / 3) (cBin (dd (src o i) (mid2 a))) x y z✝ 0 else ↑(2 * lIs (cEdge (cBin (dd (src o i) (mid2 a)))) 0)) = D
  obtain ⟨w, f, g⟩ : Ex (fun x => wd x (vec o i) * (fld x (vec o i) a - z * vec o i a) ^ 4) ≤ cWard (max z (2 * (i / 3))) (c ^ 4 * val (4 - z) (src o i) a ^ 4) (c ^ 4 * (s 8 + s 9)) ∧
      |inner ℝ (rho a) (vec o i) - vec o i a| ≤ D ∧ ∀ S : Finset _, LpLe Pr (fun ω => √(∑ f ∈ S with ¬Inside a (src o i) f, gA (env ω f) * fld (env ω) (vec o i) f ^ 2)) (1 / 4) E := by
    have R S := two (F := fun f => vec o i f ^ 6 * (c * val 1 a f) ^ 4) (key 8 4 _ S) (key 9 4 _ S); replace Y := Y z lz
    --> R : ∀ (S : Finset Bond), ∑ x ∈ S, (vec o i).fn x ^ 6 * (c * val 1 (mid2 a) x) ^ 4 ≤ c ^ 4 * (s 8 + s 9)
    --> Y : (Ex fun x => (((fld x) (vec o i)).fn a - ↑z * (vec o i).fn a) ^ 4) ≤ c ^ 4 * val (4 - z) (src o i) a ^ 4
    obtain ⟨rfl, x, y⟩ | ⟨j, rfl, x, y⟩ := src_eq o l <;> rw [y] at r R Y ⊢ <;> subst hE hD
    --> l : 3 < 4;  r : |(flow o).fn a| ≤ cLine j (3 / 3) (cBin (dd (src o 3) (mid2 a))) x✝¹ y✝ z✝ 0
    --> key : ∀ (m n : ℕ) (Q : Bond → Prop) [inst : DecidablePred Q] {F : Bond → ℝ} (S : Finset Bond), autoParam (∀ (f : Bond), Q f → (m < 2 → Inside a (src o 3) f) ∧ (dd (mid2 a) (mid2 f) ≤ dd (src o 3) (mid2 f) ↔ m % 2 = 0)) sums._auto_1_3 → autoParam (m < 10) sums._auto_1_5 → autoParam (∀ (f : Bond), F f = c ^ n * summand a o 3 m f) sums._auto_1_7 → ∑ f ∈ S with Q f, F f ≤ c ^ n * s m
    --> two : ∀ {S : Finset Bond} {F : Bond → ℝ} {c x y : ℝ}, ∑ x ∈ S with dd (mid2 a) (mid2 x) ≤ dd (src o 3) (mid2 x), F x ≤ c * x → ∑ x ∈ S with ¬dd (mid2 a) (mid2 x) ≤ dd (src o 3) (mid2 x), F x ≤ c * y → ∑ x ∈ S, F x ≤ c * (x + y)
    --> x✝ : Hyp (c ^ 4) o 3 a;  left✝ : Ex (wy (vec o 3) a) ≤ c ^ 4 * val 1 (src o 3) a ^ 4
    --> H : Tab (fun a => val 2 (mid2 a)) (vec o 3) (fun x => c * val 1 (src o 3) x) fun x => c * val 5 (src o 3) x
    --> R : ∀ (S : Finset Bond), ∑ x ∈ S, (flow o).fn x ^ 6 * (c * val 1 (mid2 a) x) ^ 4 ≤ c ^ 4 * (s 8 + s 9)
    --> Y : (Ex fun x => (((fld x) (flow o)).fn a - ↑z * (flow o).fn a) ^ 4) ≤ c ^ 4 * val (4 - z) (src o 3) a ^ 4
    --> x : src o 3 = o + o;  y : vec o 3 = flow o  ⊢ (long)
    · rw [max_eq_right lz.le]; exact ⟨B.site (c := flow o a - z * flow o a) (fun _ => by rw [fld_apply]; ring) Y R, by simpa [inner_rho, rhoOp_of_mem (flow_mem o), two_mul], fun _ => energy_flow ..⟩
    --> j : Fin 3;  l : ↑j < 4
    --> r : |(rho (o, j)).fn a| ≤ cLine j✝ (↑j / 3) (cBin (dd (src o ↑j) (mid2 a))) x✝¹ y✝ z✝ 0
    --> key : ∀ (m n : ℕ) (Q : Bond → Prop) [inst : DecidablePred Q] {F : Bond → ℝ} (S : Finset Bond), autoParam (∀ (f : Bond), Q f → (m < 2 → Inside a (src o ↑j) f) ∧ (dd (mid2 a) (mid2 f) ≤ dd (src o ↑j) (mid2 f) ↔ m % 2 = 0)) sums._auto_1_3 → autoParam (m < 10) sums._auto_1_5 → autoParam (∀ (f : Bond), F f = c ^ n * summand a o (↑j) m f) sums._auto_1_7 → ∑ f ∈ S with Q f, F f ≤ c ^ n * s m
    --> two : ∀ {S : Finset Bond} {F : Bond → ℝ} {c x y : ℝ}, ∑ x ∈ S with dd (mid2 a) (mid2 x) ≤ dd (src o ↑j) (mid2 x), F x ≤ c * x → ∑ x ∈ S with ¬dd (mid2 a) (mid2 x) ≤ dd (src o ↑j) (mid2 x), F x ≤ c * y → ∑ x ∈ S, F x ≤ c * (x + y)
    --> x✝ : Hyp (c ^ 4) o (↑j) a;  left✝ : Ex (wy (vec o ↑j) a) ≤ c ^ 4 * val 1 (src o ↑j) a ^ 4
    --> H : Tab (fun a => val 2 (mid2 a)) (vec o ↑j) (fun x => c * val 1 (src o ↑j) x) fun x => c * val 5 (src o ↑j) x
    --> R : ∀ (S : Finset Bond), ∑ x ∈ S, (rho (o, j)).fn x ^ 6 * (c * val 1 (mid2 a) x) ^ 4 ≤ c ^ 4 * (s 8 + s 9)
    --> Y : (Ex fun x => (((fld x) (rho (o, j))).fn a - ↑z * (rho (o, j)).fn a) ^ 4) ≤ c ^ 4 * val (4 - z) (src o ↑j) a ^ 4
    --> x : src o ↑j = mid2 (o, j);  y : vec o ↑j = rho (o, j)  ⊢ (long)
    rw [Nat.div_eq_of_lt j.2, Nat.max_zero]; refine ⟨(B.ward _ lz (fun _ => by rw [rho_symm a, ← Gb, Gb_symm, Gb]) Y R).1.1, ?_, fun _ => energy _ (Nat.cast_pos.2 (Nat.sub_pos_of_lt last)) fun f m => x ▸ (not_not.1 (mem_filter.1 m).2).2⟩
    --> ⊢ |inner ℝ (rho a) (rho (o, j)) - (rho (o, j)).fn a| ≤ if 0 = 1 then cLine j✝ 0 (cBin (dd (src o ↑j) (mid2 a))) x✝¹ y✝ z✝ 0 else ↑(2 * lIs (cEdge (cBin (dd (src o ↑j) (mid2 a)))) 0)
    rw [x]; have := (bin 0).2.1; clear * - this; /-> B : Fact Dec.Base.Facts;  x y : ℕ;  this : cEdge (cBin 0) ^ 2 ≤ 0  ⊢ … ≤ if 0 = 1 then cLine j✝ 0 (cBin (dd (mid2 (o, j)) (mid2 a))) x y z 0 else ↑(2 * lIs (cEdge (cBin (dd (mid2 (o, j)) (mid2 a)))) 0) -/ by_cases h : a = (o, j) <;> simp_all [inner_rho_rho, norm_rho, rho_symm a, dd, ap, gap, cSq, lIs]
  --> w : (Ex fun x => wd x (vec o i) * (((fld x) (vec o i)).fn a - ↑z * (vec o i).fn a) ^ 4) ≤ cWard (max z (2 * (i / 3))) (c ^ 4 * val (4 - z) (src o i) a ^ 4) (c ^ 4 * (s 8 + s 9))
  --> f : |inner ℝ (rho a) (vec o i) - (vec o i).fn a| ≤ D
  --> g : ∀ (S : Finset Bond), LpLe Pr (fun ω => √(∑ f ∈ S with ¬Inside a (src o i) f, gA ↑(env ω f) * ((fld (env ω)) (vec o i)).fn f ^ 2)) (1 / 4) E
  replace r' := r; generalize cLine _ _ _ _ _ _ 0 = R at r' k; have u : 0 ≤ (1 - z : ℝ) := by simp; omega
  --> R : ℝ;  r' : |(vec o i).fn a| ≤ R
  --> k : ((1 - ↑z) * R + cC * (D + 2 * val 1 (src o i) a) + cT * (s 0 + s 1) + cTh * √cLeft * E) * val (4 - z) (src o i) a ^ 3 + √(s 4) * √(cOff z (val (4 - z) (src o i) a ^ 4) (s 6 + s 7) + cSplit * cBl ^ 2 * cWard z (val (4 - z) (src o i) a ^ 4) (s 6 + s 7)) + √(s 5) * √(cGeo * cWard (max z (2 * (i / 3))) (val (4 - z) (src o i) a ^ 4) (s 8 + s 9)) ≤ 0.999 * val (4 - z) (src o i) a ^ 4
  have v := val_pos (4 - z) (src o i) a; have e := le_mul_of_one_le_left (b := (1 - z) * R + cC * D + cTh * √cLeft * E) (by positivity [(abs_nonneg _).trans r', (abs_nonneg _).trans f, (g ∅).2]) p
  --> v : 0 < val (4 - z) (src o i) a
  --> e : (1 - ↑z) * R + cC * D + cTh * √cLeft * E ≤ c * ((1 - ↑z) * R + cC * D + cTh * √cLeft * E)
  grw [step a H B lz (mul_pos (one_pos.trans_le p) v) (W z lz).1 w (fun _ => rfl) ((Y z lz).trans (mul_pow ..).ge) (fun f => dd a f ≤ dd (src o i) f) _ (T := c ^ 1 * (s 0 + s 1)) (R := cLeft) fun S =>
    ⟨by apply two <;> rw [filter_filter]; exacts [key 0 1 _ S, key 1 1 _ S], rest_le a fun f m => (not_not.1 (mem_filter.1 m).2).1, key 4 (2 * 2) _ S, key 5 (2 * 2) _ S, g S⟩, r', f]
  simp only [hom, q]; /-> ⊢ ((1 - ↑z) * R + cC * (D + 2 * (c * val 1 (src o i) a)) + cT * (c ^ 1 * (s 0 + s 1)) + cTh * √cLeft * E) * (c * val (4 - z) (src o i) a) ^ 3 + c ^ 2 * √(s 4) * (c ^ 2 * √(cOff z (val (4 - z) (src o i) a ^ 4) (s 6 + s 7) + cSplit * cBl ^ 2 * cWard z (val (4 - z) (src o i) a ^ 4) (s 6 + s 7))) + c ^ 2 * √(s 5) * (c ^ 2 * √(cGeo * cWard (max z (2 * (i / 3))) (val (4 - z) (src o i) a ^ 4) (s 8 + s 9))) ≤ … -/ linear_combination c ^ 4 * k + (c * val (4 - z) (src o i) a) ^ 3 * e

theorem good (l : i < 4) : Hyp 1 o i a := by
  have m {c d o i a} (h : Hyp c o i a) (k : c ≤ d) : Hyp d o i a := by unfold Hyp; grw [← k]; /-> ⊢ Ex (wy (vec o i) a) ≤ c * val 1 (src o i) a ^ 4 ∧ ∀ z < 2, (Ex fun x => (((fld x) (vec o i)).fn a - ↑z * (vec o i).fn a) ^ 4) ≤ c * val (4 - z) (src o i) a ^ 4 -/ exact h
  pars'; obtain ⟨C, h⟩ : ∃ C, ∀ o, ∀ i < 4, ∀ a, Hyp C o i a := by
    --> left✝⁹ : 0 < cR0;  left✝⁸ : 0 < cR1;  left✝⁷ : 0 < cR2;  left✝⁶ : 0 < cI1;  left✝⁵ : 0 < cI2
    --> left✝⁴ : 0 < cMu;  left✝³ : 0 < cCut;  left✝² : 0 ≤ cIn;  left✝¹ : 0 ≤ lAmp 1 100;  left✝ : 0 < mK 0
    --> right✝ : 0 < mK mLast
    refine ⟨(cR0 * (51 * √2) / cLg 0) ^ 4, fun o i _ a => ?_⟩
    --> l : i✝ < 4  ⊢ Hyp ((cR0 * (51 * √2) / cLg 0) ^ 4) o i a
    have k (z : ℕ) (l : z < 2) : Ex (fun x => (fld x (vec o i) a - z * vec o i a) ^ 4) ≤ (51 * √2) ^ 4 := ((NormLe.of_abs_le (by positivity) fun ω => by
      --> z : ℕ;  l : z < 2;  ω : Ω  ⊢ |((fld (env ω)) (vec o i)).fn a - ↑z * (vec o i).fn a| ≤ 51 * √2
      grw [abs_sub, abs_mul, L2.abs_apply_le, L2.abs_apply_le, norm_fld_le, Nat.abs_cast, Nat.le_of_lt_succ l, ← Real.le_sqrt_of_sq_le (norm_vec o (i := i))]; push_cast; linarith only).pow 4).integral_le (by simp)
    have e t : (cR0 * (51 * √2)) ^ 4 ≤ (cR0 * (51 * √2) / cLg 0) ^ 4 * val t (src o i) a ^ 4 := by have := lg_pos 0; grw [val, ap, cVal, ← lg_mono (cCode ..).zero_le]; field_simp; /-> this : 0 < cLg 0  ⊢ 1 ≤ 1 -/ rfl
    exact ⟨(Good.of (by positivity) (by simpa using k 0 two_pos)).w.trans (e 1), fun z l => by grw [k z l, ← e, ← B.1.1.2.2.1, one_mul]⟩
  --> left✝⁹ : 0 < cR0;  left✝⁸ : 0 < cR1;  left✝⁷ : 0 < cR2;  left✝⁶ : 0 < cI1;  left✝⁵ : 0 < cI2
  --> left✝⁴ : 0 < cMu;  left✝³ : 0 < cCut;  left✝² : 0 ≤ cIn;  left✝¹ : 0 ≤ lAmp 1 100;  left✝ : 0 < mK 0
  --> right✝ : 0 < mK mLast
  obtain ⟨n, e⟩ := pow_unbounded_of_one_lt (y := 1.0001 ^ 4) C (by norm_num); replace h o i l a := m (h o i l a) e.le
  --> n : ℕ;  e : C < (1.0001 ^ 4) ^ n
  --> h : ∀ (o : Site), ∀ i < 4, ∀ (a : Bond), Hyp ((1.0001 ^ 4) ^ n) o i a
  clear e; induction n with
  --> h : ∀ (o : Site), ∀ i < 4, ∀ (a : Bond), Hyp ((1.0001 ^ 4) ^ 0) o i a
  | zero => simpa using h o i l a
  | succ n ih =>
    --> ih : (∀ (o : Site), ∀ i < 4, ∀ (a : Bond), Hyp ((1.0001 ^ 4) ^ n) o i a) → Hyp 1 o i a
    --> h : ∀ (o : Site), ∀ i < 4, ∀ (a : Bond), Hyp ((1.0001 ^ 4) ^ (n + 1)) o i a
    rw [pow_right_comm] at h; have s o i l a := sums a o (i := i) l (one_le_pow₀ (a := 1.0001) (n := n + 1) (by norm_num))
    --> h : ∀ (o : Site), ∀ i < 4, ∀ (a : Bond), Hyp ((1.0001 ^ (n + 1)) ^ 4) o i a
    refine ih fun o i l a => m ((s o i l a).2 (fun o i l => ⟨ker_val, fun a => ?_, (s o i l · |>.1.2)⟩) (h o i l a)) (by rw [pow_right_comm, pow_succ' _ n, ← mul_assoc]; /-> l✝ : i✝ < 4;  ih : (∀ (o : Site), ∀ i < 4, ∀ (a : Bond), Hyp ((1.0001 ^ 4) ^ n) o i a) → Hyp 1 o✝ i✝ a✝  ⊢ 0.999 * 1.0001 ^ 4 * (1.0001 ^ 4) ^ n ≤ (1.0001 ^ 4) ^ n -/ exact mul_le_of_le_one_left (by positivity) (by norm_num))
    --> l✝¹ : i✝¹ < 4
    --> ih : (∀ (o : Site), ∀ i < 4, ∀ (a : Bond), Hyp ((1.0001 ^ 4) ^ n) o i a) → Hyp 1 o✝¹ i✝¹ a✝¹
    --> l✝ : i✝ < 4  ⊢ Good (vec o i) a (1.0001 ^ (n + 1) * val 1 (src o i) a)
    have := val_pos 4 (src o i) a; obtain ⟨w, y⟩ := h o i l a
    --> this : 0 < val 4 (src o i) a
    --> w : Ex (wy (vec o i) a) ≤ (1.0001 ^ (n + 1)) ^ 4 * val 1 (src o i) a ^ 4
    --> y : ∀ z < 2, (Ex fun x => (((fld x) (vec o i)).fn a - ↑z * (vec o i).fn a) ^ 4) ≤ (1.0001 ^ (n + 1)) ^ 4 * val (4 - z) (src o i) a ^ 4
    exact ⟨by positivity [val_pos 1 (src o i) a], by grw [← (s o i l a).1.1]; simpa [mul_pow] using y 0, by rwa [mul_pow]⟩
abbrev L4 (F : Env → ℝ) := LpLe Pr (F <| env ·) (1 / 4)
theorem z_le (l : i < 4) : L4 (Z · (vec o i) (rho a)) (val 3 (src o i) a) := lp4 (val_pos ..) (by simpa [fld_apply] using (good a o l).2 1)
end Dec
end Mag
end
end

section -- Dec.Ray
/-! A site is the sum of the bonds along a ray. -/
noncomputable section
namespace Mag.Dec
open Numerics Finset Mag.Lat Filter Topology MeasureTheory
variable (a b : Bond) (s : Site) (c : Fin 3) {n q m : ℕ} {v r : ℝ} [Law] [Exact] [Fact Dec.Base.Facts]

def du (x : Env) := Z x (flow s) (rho b)
theorem du_step (h : Good (rho b) a v) (k : |rho a b| ≤ r) : L4 (fun x => du b (tip a) x - du b a.1 x) ((cUp * v + r) / 3) := by
  pars; refine ((((lp4 (by positivity [h.1]) h.up).sub ((LpLe.const _ (by simp)).le k) (by norm_num)).const_mul' (c := 3⁻¹) (by simp)).le (inv_mul_eq_div ..).le).congr fun ω => ?_
  --> left✝¹⁴ : 0 < cT;  left✝¹³ : 0 < cGeo;  right✝¹ : 0 < cTh;  left✝¹² : 0 < cCov;  left✝¹¹ : 0 < cKap
  --> left✝¹⁰ : 0 < cLin;  left✝⁹ : 0 < cCub;  left✝⁸ : 0 < cT0;  left✝⁷ : 0 < cC;  left✝⁶ : 0 < cL
  --> left✝⁵ : 0 < cP1;  left✝⁴ : 0 < cE0;  left✝³ : 0 < cE1;  left✝² : 0 < cSup;  left✝¹ : 0 < cSplit
  --> left✝ : 0 < cUp;  right✝ : 0 < cBl;  ω : Ω
  --> ⊢ … (env ω) = 3⁻¹ * ((1 + ↑(env ω a)) * ((fld (env ω)) (rho b)).fn a - (rho a).fn b)
  have := Z_del (env ω) a (rho b); have e := Gb_eq (env ω) a b; rw [Gb_symm, Zb, Z, rho.eq_1 a, rhoOp_apply, proj_del] at e
  --> this : Z (env ω) (del a) (rho b) = ↑(env ω a) * ((fld (env ω)) (rho b)).fn a
  --> e : Gb (env ω) b a = (3 • (flow (tip a) - flow a.1) - del a).fn b + inner ℝ (3 • (flow (tip a) - flow a.1) - del a) ((tmat (env ω)) (rho b))
  simp only [rho.eq_1 a, rhoOp_apply, proj_del, du, Z, Gb, inner_sub_left, real_inner_smul_left] at e this ⊢; linarith

variable [Fact Lat.Num.Facts] [Fact Dec.Tail.Facts] [Fact Dec.Sum.Facts] [N : Fact Dec.Num.Facts] [Mom]
theorem good_far (h : 100000000 ≤ n) (k : n ≤ len (b.1 - a.1)) : let v := 1e24 * cSoft 1599000000 / n ^ 3
    L4 (Gb · a b) v ∧ Good (rho b) a (cR0 * v) ∧ |rho a b| ≤ lAmp 0 0 / n ^ 3 := by
  intro v; pars'; have l := k; rify at h l; have := cSoft_pos (d := 1599000000) (by simp); have : (0 : ℝ) < n := by linarith
  --> v : ℝ;  left✝⁹ : 0 < cR0;  left✝⁸ : 0 < cR1;  left✝⁷ : 0 < cR2;  left✝⁶ : 0 < cI1;  left✝⁵ : 0 < cI2
  --> left✝⁴ : 0 < cMu;  left✝³ : 0 < cCut;  left✝² : 0 ≤ cIn;  left✝¹ : 0 ≤ lAmp 1 100;  left✝ : 0 < mK 0
  --> right✝ : 0 < mK mLast;  h : 100000000 ≤ ↑n;  l : ↑n ≤ ↑(len (b.1 - a.1))
  --> ⊢ L4 (fun x => Gb x a b) v ∧ Good (rho b) a (cR0 * v) ∧ |(rho a).fn b| ≤ lAmp 0 0 / ↑n ^ 3
  have e : Ex (Gb · a b ^ 4) ≤ v ^ 4 := by
    grw [point a b (d := 15.99 * n) (by positivity) (by linarith [len_dst a b])]; gcongr; /-> ⊢ 0 ≤ cSoft (15.99 * ↑n) -/ exact (cSoft_pos (by positivity)).le
    --> ⊢ cSoft (15.99 * ↑n) ≤ v
    simp only [v, cSoft, cTail]; grw [show cTrace (15.99 * n / 32) ≤ cTrace (1599000000 / 32) by unfold cTrace; gcongr; linarith]; /-> ⊢ 3 * cR2 * cI2 * ((12 * mK mLast / √(mK 0) + cMu * √(mK mLast)) ^ 2 * cTrace (1599000000 / 32) / (15.99 * ↑n / 32) ^ 3) ≤ 1e24 * (3 * cR2 * cI2 * ((12 * mK mLast / √(mK 0) + cMu * √(mK mLast)) ^ 2 * cTrace (1599000000 / 32) / (1599000000 / 32) ^ 3)) / ↑n ^ 3 -/ exact le_of_eq (by field)
  refine ⟨lp4 (by positivity) e, .of (by positivity) (by simpa only [Gb_symm _ a] using! e), (ker_le a b 0 k).trans ?_⟩
  --> ⊢ lAmp 0 n / max (↑n) 1 ^ lDec 0 ≤ lAmp 0 0 / ↑n ^ 3
  grw [amp_anti four_pos n.zero_le, max_eq_left (by linarith)]; /-> ⊢ lAmp 0 0 / ↑n ^ lDec 0 ≤ lAmp 0 0 / ↑n ^ 3 -/ rfl
theorem du_far (h : 100000000 ≤ n) (k : n ≤ len (b.1 - s)) : L4 (du b s) (cAmp 1 / n ^ 2) := by
  pars; pars'; have e := N.1.2.2.2.1.2; have p := cSoft_pos (d := 1599000000) (by simp); have := amp_pos 0 0; set A := cUp * _ * _ * _ + _
  --> left✝²⁴ : 0 < cT;  left✝²³ : 0 < cGeo;  right✝² : 0 < cTh;  left✝²² : 0 < cCov;  left✝²¹ : 0 < cKap
  --> left✝²⁰ : 0 < cLin;  left✝¹⁹ : 0 < cCub;  left✝¹⁸ : 0 < cT0;  left✝¹⁷ : 0 < cC;  left✝¹⁶ : 0 < cL
  --> left✝¹⁵ : 0 < cP1;  left✝¹⁴ : 0 < cE0;  left✝¹³ : 0 < cE1;  left✝¹² : 0 < cSup;  left✝¹¹ : 0 < cSplit
  --> left✝¹⁰ : 0 < cUp;  right✝¹ : 0 < cBl;  left✝⁹ : 0 < cR0;  left✝⁸ : 0 < cR1;  left✝⁷ : 0 < cR2
  --> left✝⁶ : 0 < cI1;  left✝⁵ : 0 < cI2;  left✝⁴ : 0 < cMu;  left✝³ : 0 < cCut;  left✝² : 0 ≤ cIn
  --> left✝¹ : 0 ≤ lAmp 1 100;  left✝ : 0 < mK 0;  right✝ : 0 < mK mLast;  p : 0 < cSoft 1599000000
  --> this : 0 ≤ lAmp 0 0
  have C s x : |du b s x| ≤ √(green 0) * (0.49 * (50 * ‖rho b‖)) := by grw [du, Z, abs_real_inner_le_norm, norm_flow, tmat_eq, norm_xOp_le, norm_fld_le]
  have o s : {v | L4 (du b s) v}.Nonempty := ⟨_, (NormLe.of_abs_le (by positivity) fun _ => C s _).mono_w (by simp)⟩
  let F s := sInf {v | L4 (du b s) v}; have i {s v} (h : L4 (du b s) v) : F s ≤ v := csInf_le ⟨0, fun _ h => h.2⟩ h
  have j {s t v} (h : L4 (fun x => du b s x - du b t x) v) : F s - F t ≤ v :=
    sub_le_comm.1 (le_csInf (o t) fun _ k => sub_le_iff_le_add.2 (i ((k.add h (by norm_num)).congr (by simp))))
  suffices F s ≤ 0.167 * A / n ^ 2 from have ⟨_, k, l⟩ := exists_lt_of_csInf_lt (o s) (this.trans_lt (by grw [← e]; gcongr; norm_num)); k.le l.le
  --> ⊢ F s ≤ 0.167 * A / ↑n ^ 2
  refine ray_le s b.1 (F := F) ?_ (0.167 * A / · ^ 2) (fun _ => by positivity) (fun m l a k => ?_) k
  --> ⊢ Tendsto F cofinite (𝓝 0)
  · refine tendsto_order.2 ⟨fun _ h => .of_forall fun s => h.trans_le (le_csInf (o s) fun _ h => h.2), fun ε p => ?_⟩
    --> ε : ℝ;  p : ε > 0  ⊢ ∀ᶠ (b : Site) in cofinite, F b < ε
    have : (cofinite : Filter Site).IsCountablyGenerated := HasCountableBasis.isCountablyGenerated ⟨hasBasis_cofinite, Set.Countable.setOf_finite⟩
    have := tendsto_integral_filter_of_norm_le_const (μ := Pr) (F := fun s ω => du b s (env ω) ^ 4) (.of_forall fun _ => by unfold du; /-> ⊢ AEStronglyMeasurable (fun ω => Z (env ω) (flow x✝) (rho b) ^ 4) Pr -/ fun_prop)
      ⟨_, .of_forall fun _ => .of_forall fun _ => (norm_pow ..).trans_le (pow_le_pow_left₀ (by simp) (C ..) 4)⟩ (.of_forall fun _ => (tendsto_pot _).pow 4)
    --> this : Tendsto (fun n => ∫ (ω : Ω), du b n (env ω) ^ 4 ∂Pr) cofinite (𝓝 (∫ (ω : Ω), 0 ^ 4 ∂Pr))
    exact (this.eventually_le_const (by simp [p])).mono fun s h => (i (lp4 (half_pos p) h (by unfold du; fun_prop))).trans_lt (half_lt_self p)
  --> m : ℕ;  l : m ≥ n;  a : Bond;  k : m ≤ len (b.1 - a.1)
  --> ⊢ |F (tip a) - F a.1| ≤ 0.167 * A / ↑m ^ 2 - 0.167 * A / ↑(m + 1) ^ 2
  replace l := h.trans l; have ⟨_, g, r⟩ := good_far a b l k; have k := du_step a b g r; rify at l; have : (0 : ℝ) < m := by linarith
  --> left✝ : L4 (fun x => Gb x a b) (1e24 * cSoft 1599000000 / ↑m ^ 3)
  --> g : Good (rho b) a (cR0 * (1e24 * cSoft 1599000000 / ↑m ^ 3));  r : |(rho a).fn b| ≤ lAmp 0 0 / ↑m ^ 3
  --> k : L4 (fun x => du b (tip a) x - du b a.1 x) ((cUp * (cR0 * (1e24 * cSoft 1599000000 / ↑m ^ 3)) + lAmp 0 0 / ↑m ^ 3) / 3)
  --> l : 100000000 ≤ ↑m
  refine (abs_sub_le_iff.2 ⟨j k, j (k.neg.congr (by simp))⟩).trans (le_of_eq_of_le (b := A / 3 / m ^ 3) (by ring) ?_)
  --> ⊢ A / 3 / ↑m ^ 3 ≤ 0.167 * A / ↑m ^ 2 - 0.167 * A / ↑(m + 1) ^ 2
  have : 0 < A := by positivity
  clear_value A; push_cast; field_simp; /-> ⊢ (↑m + 1) ^ 2 ≤ 3 * ↑m * 0.167 * ((↑m + 1) ^ 2 - ↑m ^ 2) -/ nlinarith only [l]

theorem spec' : Spec where
  pair s i b p q r x y z l e := (z_le b s l).le <| le_of_eq <| by
    --> ⊢ val 3 (src s i) b = cZ p q r i x y z ↑b.2
    rw [cZ, val, ap]; /-> ⊢ cVal 3 (↑b.2) (gap (src s i) (mid2 b) 0) (gap (src s i) (mid2 b) 1) (gap (src s i) (mid2 b) 2) = cVal 3 (↑b.2) (cGap 0 p i x ↑b.2) (cGap 1 q i y ↑b.2) (cGap 2 r i z ↑b.2) -/ congr 1 <;> simp [gap, src, cGap, lDist_eq, mid2_eq, eq_add_of_sub_eq e, -Matrix.cons_add] <;> ring_nf
  fall s i b n l h := by
    --> ⊢ LpLe Pr (fun ω => Z (env ω) (vec s i) (rho b)) (1 / 4) (cFall (i / 3) n)
    rw [cFall]; split
    --> h✝ : n < 100000000
    --> ⊢ LpLe Pr (fun ω => Z (env ω) (vec s i) (rho b)) (1 / 4) (cEnv 3 (i / 3) (cBin ((16 * n - 8) ^ 2)))
    · refine (z_le b s l).le ((ty_src s l).le b (not_lt.1 fun k => h.not_gt (len_lt.2 fun c => ?_))); have := gap_lt k c; simp [gap, src, lIs, mid2_apply] at this ⊢; /-> k : dd (src s i) (mid2 b) < (16 * n - 8) ^ 2;  c : Fin 3;  this : 8 * ((2 * b.1 c + if c = b.2 then 1 else 0) - (2 * s c + if ↑c = i then 1 else 0)).natAbs < 16 * n - 8  ⊢ (b.1 c - s c).natAbs < n -/ omega
    --> h✝ : ¬n < 100000000
    --> ⊢ LpLe Pr (fun ω => Z (env ω) (vec s i) (rho b)) (1 / 4) (cAmp (i / 3) / ↑n ^ (3 - i / 3))
    obtain ⟨rfl, -, y⟩ | ⟨j, rfl, -, y⟩ := src_eq s l <;> rw [y]; /-> l : 3 < 4;  y : vec s 3 = flow s  ⊢ LpLe Pr (fun ω => Z (env ω) (flow s) (rho b)) (1 / 4) (cAmp (3 / 3) / ↑n ^ (3 - 3 / 3)) -/ exact du_far b s (by omega) h
    --> j : Fin 3;  l : ↑j < 4;  y : vec s ↑j = rho (s, j)
    --> ⊢ LpLe Pr (fun ω => Z (env ω) (rho (s, j)) (rho b)) (1 / 4) (cAmp (↑j / 3) / ↑n ^ (3 - ↑j / 3))
    have ⟨g, _, r⟩ := good_far (s, j) b (by omega) h
    --> g : L4 (fun x => Gb x (s, j) b) (1e24 * cSoft 1599000000 / ↑n ^ 3)
    --> left✝ : Good (rho b) (s, j) (cR0 * (1e24 * cSoft 1599000000 / ↑n ^ 3))
    --> r : |(rho (s, j)).fn b| ≤ lAmp 0 0 / ↑n ^ 3
    exact ((g.sub ((LpLe.const _ (by simp)).le r) (by norm_num)).congr (by simp [Gb_eq, Zb])).le (by grw [Nat.div_eq_of_lt j.2, ← N.1.2.2.2.1.1]; /-> ⊢ 1e24 * cSoft 1599000000 / ↑n ^ 3 + lAmp 0 0 / ↑n ^ 3 ≤ (1000000000000000000000000 * cSoft 1599000000 + lAmp 0 0) / ↑n ^ (3 - 0) -/ norm_num [add_div])
  ball s i b q l h := by
    --> ⊢ |(vec s i).fn b| ≤ cEnv 0 (i / 3) (cBin q) ∧ LpLe Pr (fun ω => Z (env ω) (vec s i) (rho b)) (1 / 4) (cEnv 3 (i / 3) (cBin q))
    have k : q ≤ dd (src s i) b := h.trans_eq (by zify; simp [dd, ap, cSq, gap, src, mid2_eq, Fin.sum_univ_three]; ring)
    exact ⟨(bare_le s b l).trans ((ty_src s l).le b k), (z_le b s l).le ((ty_src s l).le b k)⟩
end Dec
end Mag
end
end

section -- IR.Cell
/-! Inequalities for one bond. -/
noncomputable section
namespace Mag.IR
open Finset Numerics Real Mag.Gibbs
variable {x y a b c d g p q s ζ L : ℝ} {n k u : ℕ} {l φ : Label → ℝ}

def In (x a b : ℝ) := x ≤ a ∧ b ≤ x
theorem In.lin (h : In x a b) (c) : In (c * x) (max (c * a) (c * b)) (min (c * a) (c * b)) := by
  have ⟨_, _⟩ := h
  --> left✝ : x ≤ a;  right✝ : b ≤ x
  obtain k | k := le_total 0 c
  --> k : 0 ≤ c
  exacts [⟨le_max_of_le_left (by gcongr), min_le_of_right_le (by gcongr)⟩, ⟨le_max_of_le_right (by nlinarith), min_le_of_left_le (by nlinarith)⟩]
theorem In.mul (h : In x a b) (k : In y c d) : In (x * y) (iMul 0 a b c d) (iMul 1 a b c d) := by
  have := h.lin y; simp only [mul_comm y] at this
  --> this : In (x * y) (max (a * y) (b * y)) (min (a * y) (b * y))
  exact ⟨this.1.trans (max_le_max (k.lin a).1 (k.lin b).1), (min_le_min (k.lin a).2 (k.lin b).2).trans this.2⟩
theorem In.sub (h : In x a b) (k : In y c d) : In (x - y) (a - d) (b - c) := ⟨sub_le_sub h.1 k.2, sub_le_sub h.2 k.1⟩
theorem In.self (x) : In x x x := ⟨le_rfl, le_rfl⟩
theorem iPow_eq (h : 0 < p) (x) : iPow x p = max 0 x ^ p := by
  unfold iPow; split_ifs with k; rw [max_eq_right k.le, rpow_def_of_pos k]; /-> k : ¬0 < x  ⊢ 0 = max 0 x ^ p -/ simp [not_lt.1 k, h.ne']
theorem iPow_pos (h : 0 < x) (p) : iPow x p = x ^ p := by rw [iPow, if_pos h, rpow_def_of_pos h]
theorem iPow_nonneg (x p) : 0 ≤ iPow x p := by unfold iPow; /-> ⊢ 0 ≤ if 0 < x then rexp (log x * p) else 0 -/ positivity
theorem In.pow (h : In x a b) (k : 0 < q) : In ((x ^ 2) ^ q) (iPow (max a (-b)) (2 * q)) (iPow (max b (-a)) (2 * q)) := by
  rw [← sq_abs, ← rpow_two, ← rpow_mul (abs_nonneg _)]; simp only [iPow_eq (mul_pos two_pos k)]
  --> ⊢ In (|x| ^ (2 * q)) (max 0 (max a (-b)) ^ (2 * q)) (max 0 (max b (-a)) ^ (2 * q))
  constructor <;> gcongr 1 <;> grind [In]
theorem In.young (h : In x a b) (k : 0 ≤ b) (y l c) : (l + c) * x ≤ max (iPhi a (|y| + 1e-30) c) (iPhi b (|y| + 1e-30) c) + (|y| + 1e-30) * (exp l - 1) := by
  have p : 0 < |y| + 1e-30 := by positivity
  generalize |y| + 1e-30 = y at *
  --> p : 0 < y  ⊢ (l + c) * x ≤ max (iPhi a y c) (iPhi b y c) + y * (rexp l - 1)
  have t {x} (h : 0 ≤ x) : (l + c) * x ≤ iPhi x y c + y * (exp l - 1) := by
    have := add_one_le_exp (l - log (x / y + 1e-30))
    --> this : l - log (x / y + 1e-30) + 1 ≤ rexp (l - log (x / y + 1e-30))
    rw [exp_sub, exp_log (by positivity)] at this
    --> this : l - log (x / y + 1e-30) + 1 ≤ rexp l / (x / y + 1e-30)
    have z : x / (x / y + 1e-30) ≤ y := by field_simp; /-> ⊢ x ≤ x + y * 1e-30 -/ linarith
    unfold iPhi; /-> ⊢ (l + c) * x ≤ x * (log (x / y + 1e-30) - 1 + c) + y + y * (rexp l - 1) -/ linear_combination x * this + exp l * z
  grw [(h.lin _).1, t k, t (k.trans (h.2.trans h.1)), max_add_add_right]
theorem peak {e h f} (q1 : 1 < q) (c0 : 0 ≤ c) (s0 : 0 < s) (k : f = 0 ∧ s ≤ h ∨ f ≠ 0 ∧ 0 < c) : (e - s * c) * s ^ (q - 1) ≤ max 0 (iPeak q e c h f) := by
  obtain z | z := le_or_gt (e - s * c) 0; /-> z : e - s * c ≤ 0 -/ exact le_max_of_le_left (mul_nonpos_of_nonpos_of_nonneg z (by positivity))
  --> z : 0 < e - s * c
  have := sub_pos.2 q1; have : 0 < e := by nlinarith
  refine le_max_of_le_right ?_; unfold iPeak; extract_lets t
  --> t : ℝ  ⊢ (e - s * c) * s ^ (q - 1) ≤ (e - t * c) * iPow t (q - 1)
  obtain ⟨t0, a, b⟩ : 0 < t ∧ t * (q * c) ≤ (q - 1) * e ∧ 0 ≤ (t - s) * ((q - 1) * e - t * (q * c)) := by
    unfold t; split_ifs with i
    --> i : f = 0 ∧ h * (q * c) ≤ (q - 1) * e
    --> ⊢ 0 < h ∧ h * (q * c) ≤ (q - 1) * e ∧ 0 ≤ (h - s) * ((q - 1) * e - h * (q * c))
    · have : s ≤ h := by tauto
      exact ⟨s0.trans_le this, i.2, by have := i.2; /-> this : h * (q * c) ≤ (q - 1) * e  ⊢ 0 ≤ (h - s) * ((q - 1) * e - h * (q * c)) -/ bound⟩
    --> i : ¬(f = 0 ∧ h * (q * c) ≤ (q - 1) * e)
    --> ⊢ 0 < (q - 1) * e / (q * c) ∧ (q - 1) * e / (q * c) * (q * c) ≤ (q - 1) * e ∧ 0 ≤ ((q - 1) * e / (q * c) - s) * ((q - 1) * e - (q - 1) * e / (q * c) * (q * c))
    have : 0 < c := c0.lt_of_ne fun c => i ⟨by grind, by rw [← c, mul_zero, mul_zero]; /-> c0 : 0 ≤ c✝;  k : f = 0 ∧ s ≤ h ∨ f ≠ 0 ∧ 0 < c✝;  z : 0 < e - s * c✝;  i : ¬(f = 0 ∧ h * (q * c✝) ≤ (q - 1) * e);  c : 0 = c✝  ⊢ 0 ≤ (q - 1) * e -/ positivity⟩
    rw [div_mul_cancel₀ _ (by positivity)]; /-> ⊢ 0 < (q - 1) * e / (q * c) ∧ (q - 1) * e ≤ (q - 1) * e ∧ 0 ≤ ((q - 1) * e / (q * c) - s) * ((q - 1) * e - (q - 1) * e) -/ exact ⟨by positivity, by simp⟩
  clear_value t
  have v : 0 ≤ e - t * c := by nlinarith
  have w : e - s * c ≤ (e - t * c) * ((q - 1) * (1 - s / t) + 1) := by field_simp; /-> ⊢ (e - s * c) * t ≤ (e - c * t) * ((q - 1) * (t - s) + t) -/ linarith
  grw [w, add_one_le_exp, ← inv_div t, one_sub_inv_le_log_of_pos (by positivity), iPow, if_pos t0, rpow_def_of_pos s0, mul_assoc, ← exp_add, log_div t0.ne' s0.ne']
  --> ⊢ (e - t * c) * rexp ((q - 1) * (log t - log s) + log s * (q - 1)) ≤ (e - t * c) * rexp (log t * (q - 1))
  gcongr 2; /-> ⊢ (q - 1) * (log t - log s) + log s * (q - 1) ≤ log t * (q - 1) -/ linarith
theorem small (q1 : 1 < q) (h : q * |x| ≤ 0.005) : 0.98 ≤ ((1 + x) ^ 2) ^ q ∧ ∀ l, l * ((1 + x) ^ 2) ^ q ≤ 2.1 * (q * x) ^ 2 + (exp l - 1) := by
  have a : |x| ≤ 0.005 := (le_mul_of_one_le_left (abs_nonneg _) q1.le).trans h
  have p : 0.995 ≤ 1 + x := by linarith [neg_abs_le x]
  have p' : 0 < 1 + x := by linarith
  obtain ⟨t, e, b⟩ : ∃ t, ((1 + x) ^ 2) ^ q = exp t ∧ |t| ≤ 2 * (1.01 * |x|) * q := ⟨_, rpow_def_of_pos (by positivity) _, by
    --> ⊢ |log ((1 + x) ^ 2) * q| ≤ 2 * (1.01 * |x|) * q
    rw [log_pow, abs_mul, abs_mul, abs_of_pos (one_pos.trans q1)]; gcongr; /-> ⊢ |↑2| ≤ 2 -/ simp
    --> ⊢ |log (1 + x)| ≤ 1.01 * |x|
    refine abs_le.2 ⟨le_trans ?_ (one_sub_inv_le_log_of_pos p'), by linarith [log_le_sub_one_of_pos p', le_abs_self x, abs_nonneg x]⟩
    --> ⊢ -(1.01 * |x|) ≤ 1 - (1 + x)⁻¹
    field_simp; /-> ⊢ -(1.01 * |x| * (1 + x)) ≤ 1 + x - 1 -/ nlinarith [neg_abs_le x, abs_nonneg x]⟩
  have c : |t| ≤ 0.011 := by linarith
  have ⟨_, _⟩ := abs_le.1 c
  --> left✝ : -11e-3 ≤ t;  right✝ : t ≤ 11e-3
  rw [e]; refine ⟨by linarith [add_one_le_exp t], fun l => ?_⟩
  --> l : ℝ  ⊢ l * rexp t ≤ 2.1 * (q * x) ^ 2 + (rexp l - 1)
  have y := add_one_le_exp (l - t); rw [exp_sub, le_div_iff₀ (exp_pos _)] at y
  --> y : (l - t + 1) * rexp t ≤ rexp l
  have z := (abs_le.1 (exp_bound (c.trans (by norm_num)) (n := 3) (by simp))).1
  --> z : -(|t| ^ 3 * (↑(Nat.succ 3) / (↑(Nat.factorial 3) * ↑3))) ≤ rexp t - ∑ m ∈ range 3, t ^ m / ↑m.factorial
  rw [pow_three', ← sq, sq_abs] at z; grw [c] at z; norm_num [sum_range_succ, Nat.factorial] at z
  --> z : 1 + t + t ^ 2 / 2 ≤ rexp t + t ^ 2 * (11 / 1000) * (2 / 9)
  replace b := pow_le_pow_left₀ (abs_nonneg _) b 2; simp only [mul_pow, sq_abs] at b
  --> b : t ^ 2 ≤ 2 ^ 2 * (1.01 ^ 2 * x ^ 2) * q ^ 2
  have : 0 < 1 - t := by linarith
  linarith [mul_le_mul_of_nonneg_left z this.le, mul_le_mul_of_nonneg_left (le_of_abs_le c) (sq_nonneg t), sq_nonneg t]
theorem circle (h : 0 < q) : ∃ C > 0, ∀ z : ℂ, ∫ t in 0..2 * π, ((z.re * cos t - z.im * sin t) ^ 2) ^ q = z.normSq ^ q * C := by
  refine ⟨∫ t in 0..2 * π, (cos t ^ 2) ^ q, intervalIntegral.integral_pos two_pi_pos (by fun_prop (disch := simp [h.le])) (fun _ _ => by positivity) ⟨0, by simp [pi_nonneg]⟩, fun z => ?_⟩
  --> z : ℂ  ⊢ … = Complex.normSq z ^ q * ∫ (t : ℝ) in 0..2 * π, (cos t ^ 2) ^ q
  have p := (cos_periodic.comp fun x => (x ^ 2) ^ q).intervalIntegral_add_eq 0 z.arg
  --> p : ∫ (x : ℝ) in 0..0 + 2 * π, ((fun x => (x ^ 2) ^ q) ∘ cos) x = ∫ (x : ℝ) in z.arg..z.arg + 2 * π, ((fun x => (x ^ 2) ^ q) ∘ cos) x
  simp only [← Complex.norm_mul_cos_arg, ← Complex.norm_mul_sin_arg, mul_assoc, ← mul_sub, ← cos_add, mul_pow, mul_rpow (sq_nonneg _) (sq_nonneg _)]
  --> ⊢ ∫ (t : ℝ) in 0..2 * π, (‖z‖ ^ 2) ^ q * (cos (z.arg + t) ^ 2) ^ q = …
  simp_all [intervalIntegral.integral_comp_add_left fun t => (cos t ^ 2) ^ q, Complex.sq_norm]

def E (g : ℝ) (φ : Label → ℝ) := ∑ j, cpi g j * φ j
theorem E_mul (c φ) : E g φ * c = E g (φ · * c) := by simp [E, sum_mul, mul_assoc]
def Ok (g : ℝ) := -1 < g ∧ g < 2
namespace Ok
theorem of (h : g ∈ Set.Icc gLo gHi) : Ok g :=
  ⟨h.1.trans_lt' ((lt_div_iff₀ (by linarith [mLo_nonpos])).2 (by linarith [le_mLo])), h.2.trans_lt ((div_lt_iff₀ (by linarith [mHi_le])).2 (by linarith [mHi_le]))⟩
variable (h : Ok g)
include h
theorem val (y : Val) : 0 < 1 - y * g := by nlinarith [h.1, h.2, y.2.1, y.2.2]
theorem lab (j) : 0 < 1 - mX j * g := h.val ⟨_, mX_mem j⟩
theorem hi : 0 < 1 - mHi * g := h.val hiVal
theorem r (j) : 0 < iR j g := div_pos h.hi (h.lab j)
theorem w (j) : 0 < iW j g := mul_pos (gA_pos j) (pow_pos (h.r j) 2)
theorem nu (j) : 0 < mNu j * √(iR j g) := mul_pos (mNu_pos j) (sqrt_pos.2 (h.r j))
theorem den : 0 < ∑ j ∈ range mN, mNu j * √(iR j g) := sum_pos (fun j _ => h.nu j) (by simp [mN])
theorem cpi_eq (j) : cpi g j = mNu j * √(iR j g) / ∑ j ∈ range mN, mNu j * √(iR j g) := by
  simp only [iR, sqrt_div h.hi.le, mul_div_left_comm (mNu _), ← mul_sum, sum_range, mul_div_mul_left _ _ (sqrt_pos.2 h.hi).ne', cpi]
theorem pos (j) : 0 < cpi g j := h.cpi_eq j ▸ div_pos (h.nu j) h.den
theorem sum : ∑ j, cpi g j = 1 := by simp only [h.cpi_eq, ← sum_div]; /-> ⊢ (∑ i, mNu ↑i * √(iR (↑i) g)) / ∑ j ∈ range mN, mNu j * √(iR j g) = 1 -/ rw [div_eq_one_iff_eq h.den.ne', sum_range]
theorem mono {M} (e : E g (exp <| l ·) = 1) (k : ∀ j, φ j ≤ M j + y * (exp (l j) - 1)) : E g φ ≤ E g M := by
  refine (sum_le_sum fun j _ => mul_le_mul_of_nonneg_left (k j) (h.pos j).le).trans ?_
  --> ⊢ ∑ i, cpi g i * (M i + y * (rexp (l i) - 1)) ≤ E g M
  rw [E] at e; /-> e : ∑ j, cpi g j * rexp (l j) = 1 -/ simp [E, mul_add, mul_left_comm _ y, sum_add_distrib, ← mul_sum, mul_sub (cpi _ _), e, h.sum]
theorem deriv (j) : HasDerivAt (cpi · j) (cpi g j * (mX j * iR j g - E g fun i => mX i * iR i g) / (2 * (1 - mHi * g))) g := by
  have := h.hi
  --> this : 0 < 1 - mHi * g
  have a (j : Label) : HasDerivAt (fun g => mNu j / √(1 - mX j * g)) (mNu j / √(1 - mX j * g) * (mX j * iR j g) / (2 * (1 - mHi * g))) g := by
    have p := h.lab j
    --> p : 0 < 1 - mX ↑j * g
    exact ((hasDerivAt_const ..).div (((hasDerivAt_const_mul _).const_sub 1).sqrt p.ne') (by positivity)).congr_deriv (by rw [sq_sqrt p.le, iR]; generalize 1 - mHi * g = u at *; /-> u : ℝ;  this : 0 < u  ⊢ (0 * √(1 - mX ↑j * g) - mNu ↑j * (-mX ↑j / (2 * √(1 - mX ↑j * g)))) / (1 - mX ↑j * g) = mNu ↑j / √(1 - mX ↑j * g) * (mX ↑j * (u / (1 - mX ↑j * g))) / (2 * u) -/ field)
  have p : 0 < ∑ j : Label, mNu j / √(1 - mX j * g) := sum_pos (fun j _ => div_pos (mNu_pos j) (sqrt_pos.2 (h.lab j))) univ_nonempty
  refine ((a j).div (.fun_sum fun j _ => a j) p.ne').congr_deriv ?_
  --> ⊢ (mNu ↑j / √(1 - mX ↑j * g) * (mX ↑j * iR (↑j) g) / (2 * (1 - mHi * g)) * ∑ i, mNu ↑i / √(1 - mX ↑i * g) - mNu ↑j / √(1 - mX ↑j * g) * ∑ i, mNu ↑i / √(1 - mX ↑i * g) * (mX ↑i * iR (↑i) g) / (2 * (1 - mHi * g))) / (∑ i, mNu ↑i / √(1 - mX ↑i * g)) ^ 2 = … / (2 * (1 - mHi * g))
  simp only [E, cpi, div_mul_eq_mul_div _ (Finset.sum _ _), ← sum_div]; generalize ∑ j : Label, mNu j / √(1 - mX j * g) = Z at *; /-> Z : ℝ;  p : 0 < Z  ⊢ (… * Z - mNu ↑j / √(1 - mX ↑j * g) * ((∑ i, …) / (2 * (1 - mHi * g)))) / Z ^ 2 = mNu ↑j / √(1 - mX ↑j * g) * (mX ↑j * iR (↑j) g - (∑ i, mNu ↑i / √(1 - mX ↑i * g) * (mX ↑i * iR (↑i) g)) / Z) / Z / (2 * (1 - mHi * g)) -/ field
end Ok
theorem cav_mem (ω e) : cav (env ω) e ∈ Set.Icc gLo gHi := ⟨(inRange_env ω).le_cav e, (inRange_env ω).cav_le e⟩
theorem iG_mem (n) : iG n ∈ Set.Icc gLo gHi := ⟨le_max_left .., max_le ((cav_mem 0 0).elim le_trans) (min_le_left ..)⟩
theorem okG (n) : Ok (iG n) := .of (iG_mem n)
theorem iQ_ge (k) : 1 ≤ iQ k := le_add_of_nonneg_right (by positivity)
theorem iQ_lt (k) : iQ k < iQ (k + 1) := by simp [iQ, sum_range_succ, exp_pos]
theorem iQ_pos (k) : 0 < iQ k := one_pos.trans_le (iQ_ge k)
theorem iCol_pos (i) (h : 0 < a) (k : 0 ≤ b) : 0 < iCol i a b := by
  have := Gibbs.add_pos' i; have := sub_pos' i; have := sub_nonneg.2 (mX_le i); unfold iCol; /-> this✝¹ : 0 < 1 + mX i;  this✝ : 0 < 1 - 2 * mX i;  this : 0 ≤ mHi - mX i  ⊢ 0 < (1 + mX i) * (a * (1 - 2 * mX i) + b * (mHi - mX i)) -/ positivity
theorem iRoom_pos (k n i) : 0 < iRoom k n i := div_pos (iCol_pos i (exp_pos _) (exp_nonneg _)) (by rw [iPow, if_pos (gA_pos i)]; /-> ⊢ 0 < rexp (log (gA (mX i)) * iQ (k + 1)) -/ positivity)
theorem iD_pos (i j) : 0 < iD i j := by have := gFlip_pos i j; unfold iD; /-> this : 0 < gFlip (mX i) (mX j)  ⊢ 0 < |mX i - mX j| * gFlip (mX i) (mX j) + 1e-9 -/ positivity
theorem find (f : ℕ → ℝ) (h : f 0 < x) (k : x ≤ f n) : ∃ m < n, f m < x ∧ x ≤ f (m + 1) := by
  induction n with | zero => linarith | succ n i
  --> i : x ≤ f n → ∃ m < n, f m < x ∧ x ≤ f (m + 1);  k : x ≤ f (n + 1)
  --> ⊢ ∃ m < n + 1, f m < x ∧ x ≤ f (m + 1)
  exact (lt_or_ge (f n) x).elim (⟨n, by simp, ·, k⟩) fun z => (i z).imp fun _ => .imp_left .step

structure Cell (n : ℕ) (g : ℝ) : Prop where
  facts : IR.Num.Facts
  lt : n < iCells
  lo : iG n ≤ g
  hi : g ≤ iG (n + 1)
theorem exists_cell (F : IR.Num.Facts) (h : g ∈ Set.Icc gLo gHi) : ∃ n, Cell n g :=
  (find iRawG (F.1.1.trans_le h.1) (h.2.trans F.1.2)).imp fun _ ⟨a, b, c⟩ => ⟨F, a, max_le h.1 (min_le_of_right_le b.le), le_max_of_le_right (le_min h.2 c)⟩
namespace Cell
variable (h : Cell n g)
include h
theorem ok : Ok g := ⟨(okG _).1.trans_le h.lo, h.hi.trans_lt (okG _).2⟩
theorem r (j) : In (iR j g) (iR j (iG n)) (iR j (iG (n + 1))) := by
  have t {a b} (p : Ok a) (q : Ok b) (l : a ≤ b) : iR j b ≤ iR j a := (div_le_div_iff₀ (q.lab j) (p.lab j)).2 (by nlinarith [mX_le j])
  exact ⟨t (okG _) h.ok h.lo, t h.ok (okG _) h.hi⟩
theorem w (j) : In (iW j g) (iW j (iG n)) (iW j (iG (n + 1))) := by
  have := gA_pos j; have ⟨_, _⟩ := h.r j; have := h.ok.r j; have := (okG (n + 1)).r j
  --> this✝¹ : 0 < gA (mX j);  left✝ : iR j g ≤ iR j (iG n);  right✝ : iR j (iG (n + 1)) ≤ iR j g
  --> this✝ : 0 < iR j g;  this : 0 < iR j (iG (n + 1))
  unfold iW; /-> ⊢ In (gA (mX j) * iR j g ^ 2) (gA (mX j) * iR j (iG n) ^ 2) (gA (mX j) * iR j (iG (n + 1)) ^ 2) -/ constructor <;> gcongr
theorem prob (j) : In (cpi g j) (iPi n j 0) (iPi n j 1) := by
  have t j {a b} (l : a ≤ b) := mul_le_mul_of_nonneg_left (sqrt_le_sqrt l) (mNu_pos j).le
  --> t : ∀ (j : ℕ) {a b : ℝ}, a ≤ b → mNu j * √a ≤ mNu j * √b
  rw [h.ok.cpi_eq]
  --> ⊢ In (mNu ↑j * √(iR (↑j) g) / ∑ j ∈ range mN, mNu j * √(iR j g)) (iPi n (↑j) 0) (iPi n (↑j) 1)
  exact ⟨div_le_div₀ ((okG _).nu j).le (t j (h.r j).1) (okG _).den (sum_le_sum fun j _ => t j (h.r j).2), div_le_div₀ (h.ok.nu j).le (t j (h.r j).2) h.ok.den (sum_le_sum fun j _ => t j (h.r j).1)⟩
theorem th (u j) : In ((-1) ^ u * mX j * iR j g) (iTh n u j 0) (iTh n u j 1) := .mul (.self _) (h.r j)
theorem top (M : ℕ → ℝ) : E g (M ·) ≤ ∑ j ∈ range mN, iMean n j (M j) := by
  rw [sum_range]; /-> ⊢ (E g fun x => M ↑x) ≤ ∑ i, iMean n (↑i) (M ↑i) -/ exact sum_le_sum fun j _ => (mul_comm ..).trans_le ((h.prob j).lin _).1
theorem own (e : E g (exp <| l ·) = 1) (k) (c : ℕ → ℝ) : E g (fun j => (l j + c j) * iW j g ^ iQ k) ≤ ∑ j ∈ range mN, iOwn k n j (c j) := by
  refine le_trans ?_ (h.top _); apply h.ok.mono e fun j => In.young ?_ (iPow_nonneg ..) ..
  --> j : Label  ⊢ In (iW (↑j) g ^ iQ k) (iY k n (↑j) 0) (iPow (iW (↑j) (iG (n + 1))) (iQ k))
  have ⟨_, _⟩ := h.w j; have := iQ_pos k; have := h.ok.w j; have := (okG (n + 1)).w j
  --> left✝ : iW (↑j) g ≤ iW (↑j) (iG n);  right✝ : iW (↑j) (iG (n + 1)) ≤ iW (↑j) g;  this✝¹ : 0 < iQ k
  --> this✝ : 0 < iW (↑j) g;  this : 0 < iW (↑j) (iG (n + 1))
  simp only [iY, iPow_pos ((okG _).w j)]; constructor <;> gcongr; /-> ⊢ iW (↑j) g ≤ iW (↑j) (iG (n + 0)) -/ assumption
theorem budget (p : 0 ≤ a) (q : 0 ≤ b) : (1 + g) * (a * (2 - g) + b * (2 * mHi - (1 - mHi) * g)) ≤ iBudget n a b := by
  have ⟨_, _, _, _⟩ := h; have z : 0 < 1 - mHi := by linarith [mHi_le]
  --> facts✝ : IR.Num.Facts;  lt✝ : n < iCells;  lo✝ : iG n ≤ g;  hi✝ : g ≤ iG (n + 1)
  have := sub_pos.2 h.ok.2; have := sub_nonneg.2 ((le_div_iff₀' z).1 (h.hi.trans (iG_mem _).2))
  --> this✝ : 0 < 2 - g;  this : 0 ≤ 2 * mHi - (1 - mHi) * g
  unfold iBudget; gcongr; /-> ⊢ 0 ≤ 1 + iG (n + 1) -/ linarith [h.ok.1]
theorem row {Y : Label → ℝ} {Z : ℕ → ℝ} (p : 0 ≤ s) (z : 0 < ζ) (v : ∀ j, φ j = ζ * Y j) (e : E g (fun j => l j * (Y j ^ 2) ^ q) ≤ a) (b : ∀ j : Label, 0 ≤ Z j ∧ Z j ≤ (Y j ^ 2) ^ q) :
    E g (fun j => (l j - s * exp c * (iW j g / (1 - mHi * g) ^ 2)) * (φ j ^ 2) ^ q) ≤ (ζ ^ 2) ^ q * (a - s * (exp c * ∑ j ∈ range mN, iRow n j * Z j)) := by
  have t : ∑ j : Label, iRow n j * Z j ≤ ∑ j, cpi g j * (iW j g / (1 - mHi * g) ^ 2) * (Y j ^ 2) ^ q := sum_le_sum fun j _ => by
    --> j : Label;  x✝ : j ∈ univ
    --> ⊢ iRow n ↑j * Z ↑j ≤ cpi g j * (iW (↑j) g / (1 - mHi * g) ^ 2) * (Y j ^ 2) ^ q
    have := h.ok.pos j; have := h.ok.w j; have := (okG (n + 1)).w j; have := h.ok.hi; have := mHi_nonneg; have ⟨_, _⟩ := b j
    --> this✝³ : 0 < cpi g j;  this✝² : 0 < iW (↑j) g;  this✝¹ : 0 < iW (↑j) (iG (n + 1))
    --> this✝ : 0 < 1 - mHi * g;  this : 0 ≤ mHi;  left✝ : 0 ≤ Z ↑j;  right✝ : Z ↑j ≤ (Y j ^ 2) ^ q
    unfold iRow; gcongr; /-> ⊢ iPi n (↑j) 1 ≤ cpi g j -/ exacts [(h.prob j).2, (h.w j).2, h.lo]
  grw [← e, sum_range, t]; simp only [E, mul_sum, ← sum_sub_distrib, v, mul_pow, mul_rpow (sq_nonneg _) (sq_nonneg _)]; gcongr 1; /-> x : Label;  a✝ : x ∈ univ  ⊢ cpi g x * ((l x - s * rexp c * (iW (↑x) g / (1 - mHi * g) ^ 2)) * ((ζ ^ 2) ^ q * (Y x ^ 2) ^ q)) ≤ (ζ ^ 2) ^ q * (cpi g x * (l x * (Y x ^ 2) ^ q) - s * (rexp c * (cpi g x * (iW (↑x) g / (1 - mHi * g) ^ 2) * (Y x ^ 2) ^ q))) -/ linarith
theorem ray (hk : k < iSteps) (i : Label) (e : E g (exp <| l ·) = 1) (s0 : 0 < s) (s1 : s ≤ iH n i) (hu : u < 2) (z : 0 ≤ ζ) :
    E g (fun j => (l j - s * exp (iC k i) * (iW j g / (1 - mHi * g) ^ 2)) * ((ζ + (-1) ^ u * mX j * iR j g) ^ 2) ^ iQ (k + 1)) * s ^ (iQ (k + 1) - 1) ≤ iRoom k n i := by
  have ⟨A, B⟩ := h.1.2.2.2.1 k hk n h.lt
  --> A : ∀ u < 2, iCover k n u 0 (300 * iQ (k + 1)) 26 = 0;  B : ∀ i < mN, iNear k n i ≤ iRoom k n i
  have q := (iQ_ge k).trans_lt (iQ_lt k); have R := (iRoom_pos k n i).le
  --> q : 1 < iQ (k + 1);  R : 0 ≤ iRoom k n ↑i
  have r j : 0 < iRow n j := mul_pos (div_pos ((okG _).nu j) (okG _).den) (div_pos ((okG _).w j) (pow_pos (okG _).hi 2))
  obtain t | t := le_total (300 * iQ (k + 1)) ζ
  --> t : 300 * iQ (k + 1) ≤ ζ
  · have z : 0 < ζ := by linarith
    have S j := small (x := (-1) ^ u * mX j * iR j g / ζ) q (by
      --> j : ℕ  ⊢ iQ (k + 1) * |(-1) ^ u * mX j * iR j g / ζ| ≤ 5e-3
      have a : iR j g ≤ 3 := (div_le_iff₀ (h.ok.lab j)).2 (by nlinarith only [h.ok.1, h.ok.2, mX_le j, (mX_mem j).1, mHi_le])
      have := h.ok.r j
      --> this : 0 < iR j g
      simp only [abs_div, abs_mul, abs_neg_one_pow, abs_of_pos z, abs_of_pos this]; grw [a, abs_le.2 (mX_mem j), ← t]; field_simp; /-> ⊢ 0.49 * 3 ≤ 300 * 5e-3 -/ norm_num)
    --> S : ∀ (j : ℕ), 0.98 ≤ ((1 + (-1) ^ u * mX j * iR j g / ζ) ^ 2) ^ iQ (k + 1) ∧ ∀ (l : ℝ), l * ((1 + (-1) ^ u * mX j * iR j g / ζ) ^ 2) ^ iQ (k + 1) ≤ 2.1 * (iQ (k + 1) * ((-1) ^ u * mX j * iR j g / ζ)) ^ 2 + (rexp l - 1)
    grw [h.row (Z := fun _ => 0.98) s0.le z (fun j => by field) ((h.ok.mono (y := 1) (M := fun j => 2.1 * iQ (k + 1) ^ 2 *
      iMul 0 (iTh n 0 j 0) (iTh n 0 j 1) (iTh n 0 j 0) (iTh n 0 j 1) * (ζ ^ 2)⁻¹) e fun j => ?_).trans (E_mul ..).ge) fun j => ⟨by norm_num, (S j).1⟩]
    swap; grw [(S j).2, ← ((h.th 0 j).mul (h.th 0 j)).1]; apply le_of_eq; ring_nf; /-> j : Label  ⊢ -1 + iQ (1 + k) ^ 2 * mX ↑j ^ 2 * iR (↑j) g ^ 2 * ζ⁻¹ ^ 2 * (-1) ^ (u * 2) * (21 / 10) + rexp (l j) = -1 + iQ (1 + k) ^ 2 * mX ↑j ^ 2 * iR (↑j) g ^ 2 * ζ⁻¹ ^ 2 * (21 / 10) + rexp (l j) -/ simp
    --> ⊢ (ζ ^ 2) ^ iQ (k + 1) * ((E g fun j => 2.1 * iQ (k + 1) ^ 2 * iMul 0 (iTh n 0 (↑j) 0) (iTh n 0 (↑j) 1) (iTh n 0 (↑j) 0) (iTh n 0 (↑j) 1)) * (ζ ^ 2)⁻¹ - s * (rexp (iC k ↑i) * ∑ j ∈ range mN, iRow n j * 0.98)) * s ^ (iQ (k + 1) - 1) ≤ iRoom k n ↑i
    grw [h.top fun j => 2.1 * iQ (k + 1) ^ 2 * iMul 0 (iTh n 0 j 0) (iTh n 0 j 1) (iTh n 0 j 0) (iTh n 0 j 1)]
    --> ⊢ (ζ ^ 2) ^ iQ (k + 1) * ((∑ j ∈ range mN, iMean n j (2.1 * iQ (k + 1) ^ 2 * iMul 0 (iTh n 0 j 0) (iTh n 0 j 1) (iTh n 0 j 0) (iTh n 0 j 1))) * (ζ ^ 2)⁻¹ - …) * s ^ (iQ (k + 1) - 1) ≤ iRoom k n ↑i
    refine le_trans (le_of_eq ?_) ((peak (s := s * ζ ^ 2) q (le_of_lt ?z) (by positivity) (.inr ⟨one_ne_zero, ?z⟩)).trans (max_le R (B i i.2)))
    --> ⊢ … = (∑ j ∈ range mN, iMean n j (2.1 * iQ (k + 1) ^ 2 * iMul 0 (iTh n 0 j 0) (iTh n 0 j 1) (iTh n 0 j 0) (iTh n 0 j 1)) - s * ζ ^ 2 * (rexp (iC k ↑i) * ∑ j ∈ range mN, iRow n j * 0.98)) * (s * ζ ^ 2) ^ (iQ (k + 1) - 1)
    · rw [mul_rpow s0.le (sq_nonneg _), rpow_sub_one (x := ζ ^ 2) (by positivity)]; /-> ⊢ … = … * (s ^ (iQ (k + 1) - 1) * ((ζ ^ 2) ^ iQ (k + 1) / ζ ^ 2)) -/ field
    --> ⊢ 0 < rexp (iC k ↑i) * ∑ j ∈ range mN, iRow n j * 0.98
    exact mul_pos (exp_pos _) (sum_pos (fun j _ => by linarith [r j]) (by simp [mN]))
  --> t : ζ ≤ 300 * iQ (k + 1)
  suffices ∀ a b d, iCover k n u a b d = 0 → 0 ≤ a → In ζ b a → ∃ a b m, 0 < m ∧ 0 ≤ a ∧ In ζ b a ∧ iRay k n u a b m = 0 by
    --> this : ∀ (a b : ℝ) (d : ℕ), iCover k n u a b d = 0 → 0 ≤ a → In ζ b a → ∃ a b m, 0 < m ∧ 0 ≤ a ∧ In ζ b a ∧ iRay k n u a b m = 0
    obtain ⟨a, b, m, m0, a0, ⟨z1, z0⟩, A⟩ := this _ _ _ (A u hu) le_rfl ⟨t, z⟩
    --> a b m : ℝ;  m0 : 0 < m;  a0 : 0 ≤ a;  A : iRay k n u a b m = 0;  z1 : ζ ≤ b;  z0 : a ≤ ζ
    unfold iRay at A; extract_lets v Y y e' r' z' at A
    --> v Y : ℕ → ℕ → ℝ;  y e' r' z' : ℝ
    --> A : (∑ i ∈ range mN, if z' * iPeak (iQ (k + 1)) e' (rexp (iC k i) * r') (iH n i) 0 ≤ iRoom k n i then 0 else 1) = 0
    have V j := ((h.th u j).sub (.self m)).mul (show In (1 / (ζ + m)) (1 / (a + m)) (1 / (b + m)) by constructor <;> gcongr)
    --> V : ∀ (j : ℕ), In (((-1) ^ u * mX j * iR j g - m) * (1 / (ζ + m))) (iMul 0 (iTh n u j 0 - m) (iTh n u j 1 - m) (1 / (a + m)) (1 / (b + m))) (iMul 1 (iTh n u j 0 - m) (iTh n u j 1 - m) (1 / (a + m)) (1 / (b + m)))
    replace V j : In _ (Y j 0) (Y j 1) := In.pow ⟨add_le_add_right (V j).1 1, add_le_add_right (V j).2 1⟩ (iQ_pos _)
    --> V : ∀ (j : ℕ), In (((1 + ((-1) ^ u * mX j * iR j g - m) * (1 / (ζ + m))) ^ 2) ^ iQ (k + 1)) (Y j 0) (Y j 1)
    grw [h.row (Z := (Y · 1)) (a := e') s0.le (add_pos_of_nonneg_of_pos z m0) (fun j => by field) (le_trans (h.ok.mono (y := y) e fun j => ?_) (h.top _)) fun j => ⟨iPow_nonneg .., (V j).2⟩]
    swap; /-> j : Label  ⊢ l j * ((1 + ((-1) ^ u * mX ↑j * iR (↑j) g - m) * (1 / (ζ + m))) ^ 2) ^ iQ (k + 1) ≤ max (iPhi (Y (↑j) 0) y 0) (iPhi (Y (↑j) 1) y 0) + y * (rexp (l j) - 1) -/ simpa only [add_zero] using (V j).young (iPow_nonneg ..) _ (l j) 0
    --> ⊢ ((ζ + m) ^ 2) ^ iQ (k + 1) * (e' - s * (rexp (iC k ↑i) * ∑ j ∈ range mN, iRow n j * Y j 1)) * s ^ (iQ (k + 1) - 1) ≤ iRoom k n ↑i
    grw [mul_assoc, peak q (mul_nonneg (exp_nonneg _) (sum_nonneg fun j _ => mul_nonneg (r j).le (iPow_nonneg ..))) s0 (.inl ⟨rfl, s1⟩), z1, ← rpow_two, ← rpow_mul (by linarith), ← iPow_pos (by linarith), mul_max_of_nonneg _ _ (iPow_nonneg ..)]
    --> ⊢ max (iPow (b + m) (2 * iQ (k + 1)) * 0) (iPow (b + m) (2 * iQ (k + 1)) * iPeak (iQ (k + 1)) e' (rexp (iC k ↑i) * ∑ i ∈ range mN, iRow n i * iPow (max (v i 1) (-v i (1 - 1))) (2 * iQ (k + 1))) (iH n ↑i) 0) ≤ iRoom k n ↑i
    exact max_le (by simpa) (by simpa using! sum_eq_zero_iff.1 A i (by simp))
  intro a b d A p z; induction d generalizing a b with | zero => simp [iCover] at A | succ d x
  --> d : ℕ
  --> x : ∀ (a b : ℝ), iCover k n u a b d = 0 → 0 ≤ a → In ζ b a → ∃ a b m, 0 < m ∧ 0 ≤ a ∧ In ζ b a ∧ iRay k n u a b m = 0
  --> a b : ℝ;  A : iCover k n u a b (d + 1) = 0;  p : 0 ≤ a;  z : In ζ b a
  rw [iCover, if_neg d.succ_ne_zero] at A; split_ifs at A with c d
  --> c : iRay k n u a b (0.45 / (1 + (6 * a / (iQ (k + 1) - 0.7)) ^ 2)) = 0;  A : 0 = 0
  exacts [⟨_, _, _, by positivity, p, z, c⟩, (le_total ζ _).elim (x _ _ A p ⟨·, z.2⟩) (x _ _ d (by linarith [z.1, z.2]) ⟨z.1, ·⟩)]
theorem real (hk : k < iSteps) (i : Label) (e : E g (exp <| l ·) = 1) (s1 : s ^ 2 ≤ iH n i) (a b) :
    E g (fun j => (l j - s ^ 2 * exp (iC k i) * (iW j g / (1 - mHi * g) ^ 2)) * ((a + mX j * iR j g * s * b) ^ 2) ^ iQ (k + 1)) ≤ s ^ 2 * iRoom k n i * (b ^ 2) ^ iQ (k + 1) := by
  have R := iRoom_pos k n i
  --> R : 0 < iRoom k n ↑i
  simp only [mul_assoc _ s]; by_cases z : s * b = 0
  --> z : s * b = 0  ⊢ (E g fun j => … * ((a + mX ↑j * iR (↑j) g * (s * b)) ^ 2) ^ iQ (k + 1)) ≤ …
  · grw [h.ok.mono (M := 0) (y := (a ^ 2) ^ iQ (k + 1)) e fun j => ?_]; simp [E]; /-> ⊢ 0 ≤ s ^ 2 * iRoom k n ↑i * (b ^ 2) ^ iQ (k + 1) -/ positivity
    --> j : Label  ⊢ … ≤ 0 j + (a ^ 2) ^ iQ (k + 1) * (rexp (l j) - 1)
    have := h.ok.w j
    --> this : 0 < iW (↑j) g
    simp only [z, mul_zero, add_zero, Pi.zero_apply, zero_add]; rw [mul_comm]; gcongr 1; grw [sub_le_self _ (by positivity), ← add_one_le_exp]; /-> ⊢ l j ≤ l j + 1 - 1 -/ simp
  --> z : ¬s * b = 0  ⊢ (E g fun j => … * ((a + mX ↑j * iR (↑j) g * (s * b)) ^ 2) ^ iQ (k + 1)) ≤ …
  obtain ⟨u, hu, ζ, p, rfl⟩ : ∃ u < 2, ∃ ζ ≥ 0, a = (-1) ^ u * ζ * (s * b) :=
    (le_total 0 (a / (s * b))).elim (⟨0, two_pos, _, ·, by simp [z]⟩) (⟨1, one_lt_two, _, neg_nonneg.2 ·, by simp [z]⟩)
  --> ⊢ (E g fun j => … * (((-1) ^ u * ζ * (s * b) + mX ↑j * iR (↑j) g * (s * b)) ^ 2) ^ iQ (k + 1)) ≤ …
  have := left_ne_zero_of_mul z
  --> this : s ≠ 0
  grw [← h.ray hk i e (by positivity) s1 hu p, rpow_sub_one (by positivity)]
  --> ⊢ … ≤ s ^ 2 * ((E g fun j => (l j - s ^ 2 * rexp (iC k ↑i) * (iW (↑j) g / (1 - mHi * g) ^ 2)) * ((ζ + (-1) ^ u * mX ↑j * iR (↑j) g) ^ 2) ^ iQ (k + 1)) * ((s ^ 2) ^ iQ (k + 1) / s ^ 2)) * (b ^ 2) ^ iQ (k + 1)
  simp only [show ∀ x y, ((-1) ^ u * ζ * (s * b) + x * y * (s * b)) ^ 2 = (ζ + (-1) ^ u * x * y) ^ 2 * (s * b) ^ 2 by intros; interval_cases u <;> ring, mul_rpow (sq_nonneg _) (sq_nonneg _)]
  --> ⊢ (E g fun j => … * (… * ((s * b) ^ 2) ^ iQ (k + 1))) ≤ s ^ 2 * ((E g fun j => (l j - s ^ 2 * rexp (iC k ↑i) * (iW (↑j) g / (1 - mHi * g) ^ 2)) * ((ζ + (-1) ^ u * mX ↑j * iR (↑j) g) ^ 2) ^ iQ (k + 1)) * ((s ^ 2) ^ iQ (k + 1) / s ^ 2)) * (b ^ 2) ^ iQ (k + 1)
  simp only [mul_pow, mul_rpow (sq_nonneg _) (sq_nonneg _), ← mul_assoc, ← E_mul]; apply le_of_eq; /-> ⊢ (E g fun x => (l x - s ^ 2 * rexp (iC k ↑i) * (iW (↑x) g / (1 - mHi * g) ^ 2)) * ((ζ + (-1) ^ u * mX ↑x * iR (↑x) g) ^ 2) ^ iQ (k + 1)) * (s ^ 2) ^ iQ (k + 1) * (b ^ 2) ^ iQ (k + 1) = (s ^ 2 * E g …) * ((s ^ 2) ^ iQ (k + 1) / s ^ 2) * (b ^ 2) ^ iQ (k + 1) -/ field
theorem complex (hk : k < iSteps) (i : Label) (e : E g (exp <| l ·) = 1) (s1 : s ^ 2 ≤ iH n i) (a b : ℂ) :
    E g (fun j => (l j - s ^ 2 * exp (iC k i) * (iW j g / (1 - mHi * g) ^ 2)) * (a + (mX j * iR j g * s) • b).normSq ^ iQ (k + 1)) ≤ s ^ 2 * iRoom k n i * b.normSq ^ iQ (k + 1) := by
  obtain ⟨C, p, c⟩ := circle (iQ_pos (k + 1))
  --> C : ℝ;  p : C > 0
  --> c : ∀ (z : ℂ), ∫ (t : ℝ) in 0..2 * π, ((z.re * cos t - z.im * sin t) ^ 2) ^ iQ (k + 1) = Complex.normSq z ^ iQ (k + 1) * C
  have := continuous_rpow_const (iQ_pos (k + 1)).le
  --> this : Continuous fun x => x ^ iQ (k + 1)
  have t := intervalIntegral.integral_mono (μ := MeasureTheory.volume) two_pi_pos.le ?_ ?_ fun t => h.real hk i e s1 (a.re * cos t - a.im * sin t) (b.re * cos t - b.im * sin t)
  --> t : (∫ (u : ℝ) in 0..2 * π, E g fun j => (l j - s ^ 2 * rexp (iC k ↑i) * (iW (↑j) g / (1 - mHi * g) ^ 2)) * ((a.re * cos u - a.im * sin u + mX ↑j * iR (↑j) g * s * (b.re * cos u - b.im * sin u)) ^ 2) ^ iQ (k + 1)) ≤ ∫ (u : ℝ) in 0..2 * π, s ^ 2 * iRoom k n ↑i * ((b.re * cos u - b.im * sin u) ^ 2) ^ iQ (k + 1)
  unfold E at t; rw [intervalIntegral.integral_finset_sum fun _ _ => ?_] at t; swap
  rotate_left; rotate_left; /-> ⊢ IntervalIntegrable (fun t => E g fun j => … * ((a.re * cos t - a.im * sin t + mX ↑j * iR (↑j) g * s * (b.re * cos t - b.im * sin t)) ^ 2) ^ iQ (k + 1)) MeasureTheory.volume 0 (2 * π) -/ iterate 3 exact Continuous.intervalIntegrable (by (try unfold E); fun_prop (disch := simp [(iQ_pos _).le])) ..
  --> t : ∑ i_1, ∫ (x : ℝ) in 0..2 * π, cpi g i_1 * (fun j => … * ((a.re * cos x - a.im * sin x + mX ↑j * iR (↑j) g * s * (b.re * cos x - b.im * sin x)) ^ 2) ^ iQ (k + 1)) i_1 ≤ …
  rw [← mul_le_mul_iff_left₀ p, E_mul]; simp only [mul_assoc _ _ C, ← c, intervalIntegral.integral_const_mul] at t ⊢
  --> t : ∑ x, cpi g x * ((l x - s ^ 2 * rexp (iC k ↑i) * (iW (↑x) g / (1 - mHi * g) ^ 2)) * ∫ (x_1 : ℝ) in 0..2 * π, ((a.re * cos x_1 - a.im * sin x_1 + mX ↑x * iR (↑x) g * s * (b.re * cos x_1 - b.im * sin x_1)) ^ 2) ^ iQ (k + 1)) ≤ s ^ 2 * iRoom k n ↑i * ∫ (x : ℝ) in 0..2 * π, ((b.re * cos x - b.im * sin x) ^ 2) ^ iQ (k + 1)
  --> ⊢ (E g fun x => (l x - s ^ 2 * rexp (iC k ↑i) * (iW (↑x) g / (1 - mHi * g) ^ 2)) * ∫ (t : ℝ) in 0..2 * π, (((a + (mX ↑x * iR (↑x) g * s) • b).re * cos t - (a + (mX ↑x * iR (↑x) g * s) • b).im * sin t) ^ 2) ^ iQ (k + 1)) ≤ s ^ 2 * iRoom k n ↑i * ∫ (t : ℝ) in 0..2 * π, ((b.re * cos t - b.im * sin t) ^ 2) ^ iQ (k + 1)
  refine le_trans (le_of_eq ?_) t; unfold E; congr! 7; simp; /-> a✝ : x✝¹ ∈ univ  ⊢ (a.re + mX ↑x✝¹ * iR (↑x✝¹) g * s * b.re) * cos x✝ - (a.im + mX ↑x✝¹ * iR (↑x✝¹) g * s * b.im) * sin x✝ = a.re * cos x✝ - a.im * sin x✝ + mX ↑x✝¹ * iR (↑x✝¹) g * s * (b.re * cos x✝ - b.im * sin x✝) -/ ring

theorem tilt (p : 0 < L) (k : ∀ i j : Label, φ i ≤ φ j + L * iD i j) (hu : u < 2) :
    E g (fun j => exp (φ j) * ((-1) ^ u * mX j * iR j g - E g (fun i => (-1) ^ u * mX i * iR i g) - iSlope n * L)) ≤ 0 := by
  have ⟨b, s, t⟩ := h.1.2.2.1 n h.lt
  --> b : 0 < iSlope n;  s : iSteep n (iSlope n) = 0
  --> t : ∀ j < mN, iSlope n * (1 - mHi * iG n) ≤ 2 * iAlpha * iW j (iG (n + 1)) ∧ ∀ u < 2, iDev n u j 0 ≤ iSlope n * iL 600
  have D j : In ((-1) ^ u * mX j * iR j g - E g fun i => (-1) ^ u * mX i * iR i g) (iDev n u j 0) (iDev n u j 1) := (h.th u j).sub (by
    --> j : ℕ
    --> ⊢ In (E g …) (∑ i ∈ range mN, iMul (1 - 1) (iPi n i 0) (iPi n i 1) (iTh n u i 0) (iTh n u i 1)) (∑ i ∈ range mN, iMul (1 - 0) (iPi n i 0) (iPi n i 1) (iTh n u i 0) (iTh n u i 1))
    simp only [sum_range]; /-> ⊢ In … (∑ i, iMul (1 - 1) (iPi n (↑i) 0) (iPi n (↑i) 1) (iTh n u (↑i) 0) (iTh n u (↑i) 1)) (∑ i, iMul (1 - 0) (iPi n (↑i) 0) (iPi n (↑i) 1) (iTh n u (↑i) 0) (iTh n u (↑i) 1)) -/ exact ⟨sum_le_sum fun j _ => ((h.prob j).mul (h.th u j)).1, sum_le_sum fun j _ => ((h.prob j).mul (h.th u j)).2⟩)
  obtain z | z := le_total (iL 600) L
  --> z : iL 600 ≤ L
  · exact sum_nonpos fun j _ => mul_nonpos_of_nonneg_of_nonpos (h.ok.pos j).le (by beta_reduce; grw [(D j).1, (t j j.2).2 u hu, z]; /-> j : Label;  x✝ : j ∈ univ  ⊢ rexp (φ j) * (iSlope n * L - iSlope n * L) ≤ 0 -/ simp)
  --> z : L ≤ iL 600
  obtain ⟨m, hm, m0, m1⟩ := find iL p z
  --> m : ℕ;  hm : m < 600;  m0 : iL m < L;  m1 : L ≤ iL (m + 1)
  obtain ⟨i, hi, s⟩ := prod_eq_zero_iff.1 (sum_eq_zero_iff.1 (sum_eq_zero_iff.1 s u (mem_range.2 hu)) m (mem_range.2 hm))
  --> i : ℕ;  hi : i ∈ range mN;  s : (if iTilt n u m i (iSlope n) ≤ iSlope n then 0 else 1) = 0
  lift i to Label using mem_range.1 hi
  --> i : Fin mN;  hi : ↑i ∈ range mN;  s : (if iTilt n u m (↑i) (iSlope n) ≤ iSlope n then 0 else 1) = 0
  have X (j : Label) : In ((exp (φ j - φ i) - 1) / L) (iXi m j i 0) (iXi m j i 1) := by
    have a := iD_pos j i; have b := iD_pos i j
    --> a : 0 < iD ↑j ↑i;  b : 0 < iD ↑i ↑j
    suffices In ((exp (L * iD j i) - 1) / L) (iXi m j i 0) 0 ∧ iXi m j i 1 ≤ (exp (L * -iD i j) - 1) / L from
      ⟨le_trans (by gcongr; linarith [k j i]) this.1.1, this.2.trans (by gcongr; /-> this : In ((rexp (L * iD ↑j ↑i) - 1) / L) (iXi m (↑j) (↑i) 0) 0 ∧ iXi m (↑j) (↑i) 1 ≤ (rexp (L * -iD ↑i ↑j) - 1) / L  ⊢ L * -iD ↑i ↑j ≤ φ j - φ i -/ linarith [k i j])⟩
    have c : 0 ≤ exp (L * iD j i) - 1 := by simp; /-> ⊢ 0 ≤ L * iD ↑j ↑i -/ positivity
    obtain rfl | z := eq_or_ne m 0
    --> hm : 0 < 600;  m0 : iL 0 < L;  m1 : L ≤ iL (0 + 1)
    --> s : (if iTilt n u 0 (↑i) (iSlope n) ≤ iSlope n then 0 else 1) = 0
    --> ⊢ In ((rexp (L * iD ↑j ↑i) - 1) / L) (iXi 0 (↑j) (↑i) 0) 0 ∧ iXi 0 (↑j) (↑i) 1 ≤ (rexp (L * -iD ↑i ↑j) - 1) / L
    · have : L * iD j i ≤ 0.2 := by grw [m1, h.1.2.1.2 j j.2 i i.2]; norm_num [iL]; grw [exp_bound_div_one_sub_of_interval] <;> norm_num; norm_num [iL]; /-> ⊢ 0 ≤ rexp (1 / 80) / 20 -/ positivity
      have v := mul_pos p a
      --> v : 0 < L * iD ↑j ↑i
      have w := le_of_abs_le (abs_exp_sub_one_sub_id_le (x := L * iD j i) (by rw [abs_of_pos v]; /-> ⊢ L * iD ↑j ↑i ≤ 1 -/ linarith))
      --> w : rexp (L * iD ↑j ↑i) - 1 - L * iD ↑j ↑i ≤ (L * iD ↑j ↑i) ^ 2
      exact ⟨⟨(div_le_iff₀ p).2 (by simp only [iXi, if_true]; nlinarith only [v, w, this]), by positivity⟩, (le_div_iff₀ p).2 (by grw [← add_one_le_exp]; simp [iXi]; /-> ⊢ L * iD ↑i ↑j ≤ 1.2 * iD ↑i ↑j * L -/ linarith [mul_pos p b])⟩
    --> z : m ≠ 0
    have : 0 < iL m := by rw [iL, if_neg z]; /-> ⊢ 0 < rexp (↑m / 80) / 20 -/ positivity
    simp only [iXi, z, if_true, if_false, one_ne_zero, mul_neg, ← neg_sub 1 (exp (-_)), neg_div]
    --> ⊢ In ((rexp (L * iD ↑j ↑i) - 1) / L) ((rexp (iL (m + 1) * iD ↑j ↑i) - 1) / iL m) 0 ∧ -((1 - rexp (-(iL (m + 1) * iD ↑i ↑j))) / iL m) ≤ -((1 - rexp (-(L * iD ↑i ↑j))) / L)
    refine ⟨⟨by grw [← m1, m0], by positivity⟩, ?_⟩; grw [← m1, m0]; simp; /-> ⊢ 0 ≤ L * iD ↑i ↑j -/ positivity
  have v := (h.ok.mono (l := 0) (y := 0) (by simp [E, h.ok.sum]) fun j => ((X j).mul ((D j).sub ⟨mul_le_mul_of_nonneg_left m1 b.le, mul_le_mul_of_nonneg_left m0.le b.le⟩)).1.trans (by simp)).trans
    ((h.top _).trans (show iTilt n u m i (iSlope n) ≤ iSlope n by simpa using s))
  --> v : (E g fun j => (rexp (φ j - φ i) - 1) / L * (((-1) ^ u * mX ↑j * iR (↑j) g - E g fun i => (-1) ^ u * mX ↑i * iR (↑i) g) - iSlope n * L)) ≤ iSlope n
  simp only [div_eq_mul_inv, mul_right_comm _ L⁻¹, ← E_mul] at v; rw [mul_inv_le_iff₀ p, E] at v
  --> v : ∑ j, cpi g j * ((rexp (φ j - φ i) - 1) * …) ≤ iSlope n * L
  simp only [sub_one_mul, mul_sub (cpi _ _), sum_sub_distrib, ← sum_mul, h.ok.sum, exp_sub, div_mul_eq_mul_div, mul_div, ← sum_div, ← E.eq_1] at v
  --> v : (E g fun j => rexp (φ j) * …) / rexp (φ i) - (((E g fun i => (-1) ^ u * mX ↑i * iR (↑i) g) - 1 * E g fun i => (-1) ^ u * mX ↑i * iR (↑i) g) - 1 * (iSlope n * L)) ≤ iSlope n * L
  exact le_of_not_gt fun c => by linarith [div_pos c (exp_pos (φ i))]
end Cell

theorem lse_lip (F : IR.Num.Facts) (p : 0 < L) (k : ∀ i j : Label, φ i ≤ φ j + L * iD i j) (ha : a ∈ Set.Icc gLo gHi) (hb : b ∈ Set.Icc gLo gHi) (i : Label) :
    log (E a (exp <| φ ·)) ≤ log (E b (exp <| φ ·)) + L * iAlpha * |gA (mX i) * (a / (1 - mX i * a)) - gA (mX i) * (b / (1 - mX i * b))| := by
  have := F.2.1.1.1
  --> this : 0 < iAlpha
  have t u (hu : u < 2) : MonotoneOn (fun g => L * iAlpha * (gA (mX i) * (g / (1 - mX i * g))) - (-1) ^ u * log (E g (exp <| φ ·))) (.Icc gLo gHi) := by
    have P {g} (h : Ok g) : 0 < E g (exp <| φ ·) := sum_pos (fun j _ => mul_pos (h.pos j) (exp_pos _)) univ_nonempty
    have D g (h : g ∈ Set.Icc gLo gHi) := have h := Ok.of h
      ((((hasDerivAt_id' g).div ((hasDerivAt_const_mul _).const_sub 1) (h.lab i).ne').const_mul (gA (mX i))).const_mul (L * iAlpha)).sub
        (((HasDerivAt.fun_sum fun j _ => (h.deriv j).mul_const _).log (P h).ne').const_mul ((-1) ^ u))
    --> D : ∀ g ∈ Set.Icc gLo gHi, HasDerivAt ((fun y => L * iAlpha * (gA (mX ↑i) * ((fun x => x) / fun x => 1 - mX ↑i * x) y)) - fun y => (-1) ^ u * log (∑ i, cpi y i * rexp (φ i))) (L * iAlpha * (gA (mX ↑i) * ((1 * (1 - mX ↑i * g) - g * -mX ↑i) / (1 - mX ↑i * g) ^ 2)) - (-1) ^ u * ((∑ i, cpi g i * (mX ↑i * iR (↑i) g - E g fun i => mX ↑i * iR (↑i) g) / (2 * (1 - mHi * g)) * rexp (φ i)) / ∑ i, cpi g i * rexp (φ i))) g
    refine monotoneOn_of_deriv_nonneg (convex_Icc ..) (fun g h => (D g h).continuousAt.continuousWithinAt) (fun g h => (D g (interior_subset h)).differentiableAt.differentiableWithinAt) fun g h => ?_
    --> g : ℝ;  h : g ∈ interior (Set.Icc gLo gHi)  ⊢ 0 ≤ deriv … g
    refine le_trans ?_ (D g (interior_subset h)).deriv.ge
    --> ⊢ 0 ≤ L * iAlpha * (gA (mX ↑i) * ((1 * (1 - mX ↑i * g) - g * -mX ↑i) / (1 - mX ↑i * g) ^ 2)) - (-1) ^ u * ((∑ i, cpi g i * (mX ↑i * iR (↑i) g - E g fun i => mX ↑i * iR (↑i) g) / (2 * (1 - mHi * g)) * rexp (φ i)) / ∑ i, cpi g i * rexp (φ i))
    obtain ⟨n, h⟩ := exists_cell F (interior_subset h)
    --> n : ℕ;  h : Cell n g
    have ⟨b, _, t⟩ := F.2.2.1 n h.lt
    --> hb : b✝ ∈ Set.Icc gLo gHi;  b : 0 < iSlope n;  left✝ : iSteep n (iSlope n) = 0
    --> t : ∀ j < mN, iSlope n * (1 - mHi * iG n) ≤ 2 * iAlpha * iW j (iG (n + 1)) ∧ ∀ u < 2, iDev n u j 0 ≤ iSlope n * iL 600
    replace t := (t i i.2).1; have := mHi_nonneg; have := h.ok.hi; have := h.ok.lab i
    --> t : iSlope n * (1 - mHi * iG n) ≤ 2 * iAlpha * iW (↑i) (iG (n + 1));  this✝¹ : 0 ≤ mHi
    --> this✝ : 0 < 1 - mHi * g;  this : 0 < 1 - mX ↑i * g
    grw [h.lo, (h.w i).2, ← le_div_iff₀ h.ok.hi] at t
    --> t : iSlope n ≤ 2 * iAlpha * iW (↑i) g / (1 - mHi * g)
    refine sub_nonneg.2 (le_trans (b := iSlope n * L / (2 * (1 - mHi * g))) ?_ (by grw [t]; apply le_of_eq; rw [iW, iR]; /-> ⊢ 2 * iAlpha * (gA (mX ↑i) * ((1 - mHi * g) / (1 - mX ↑i * g)) ^ 2) / (1 - mHi * g) * L / (2 * (1 - mHi * g)) = … -/ field))
    --> ⊢ … ≤ iSlope n * L / (2 * (1 - mHi * g))
    rw [mul_div, div_le_div_iff₀ (by exact P h.ok) (by positivity), ← sub_nonpos]; refine le_trans ?_ (h.tilt p k hu)
    --> ⊢ ((-1) ^ u * ∑ i, …) * (2 * (1 - mHi * g)) - iSlope n * L * ∑ i, cpi g i * rexp (φ i) ≤ E g fun j => rexp (φ j) * (((-1) ^ u * mX ↑j * iR (↑j) g - E g fun i => (-1) ^ u * mX ↑i * iR (↑i) g) - iSlope n * L)
    simp only [mul_rotate ((-1 : ℝ) ^ u) (mX _), ← E_mul]; generalize E g (fun i => mX i * iR i g) = e, 1 - mHi * g = w at *
    --> e w : ℝ;  t : iSlope n ≤ 2 * iAlpha * iW (↑i) g / w;  this : 0 < w
    --> ⊢ ((-1) ^ u * ∑ i, cpi g i * (mX ↑i * iR (↑i) g - e) / (2 * w) * rexp (φ i)) * (2 * w) - … ≤ E g fun j => rexp (φ j) * (mX ↑j * iR (↑j) g * (-1) ^ u - e * (-1) ^ u - iSlope n * L)
    simp only [mul_sum, sum_mul, ← sum_sub_distrib, E]; gcongr 1; apply le_of_eq; /-> x : Label;  a✝ : x ∈ univ  ⊢ (-1) ^ u * (cpi g x * (mX ↑x * iR (↑x) g - e) / (2 * w) * rexp (φ x)) * (2 * w) - iSlope n * L * (cpi g x * rexp (φ x)) = cpi g x * (rexp (φ x) * (mX ↑x * iR (↑x) g * (-1) ^ u - e * (-1) ^ u - iSlope n * L)) -/ field
  nth_rw 1 [← abs_of_pos (mul_pos p this), ← abs_mul, ← sub_le_iff_le_add']
  --> ⊢ log (E a fun x => rexp (φ x)) - log (E b fun x => rexp (φ x)) ≤ |L * iAlpha * (gA (mX ↑i) * (a / (1 - mX ↑i * a)) - gA (mX ↑i) * (b / (1 - mX ↑i * b)))|
  obtain h | h := le_total a b
  --> h : a ≤ b
  exacts [le_trans (by linarith [t 1 one_lt_two ha hb h]) (neg_le_abs _), le_trans (by linarith [t 0 two_pos hb ha h]) (le_abs_self _)]
end IR
end Mag
end
end

section -- Gibbs.Exist
/-! The exact Gibbs law exists. -/
noncomputable section
namespace Mag.Gibbs
open MeasureTheory Filter Function Numerics

theorem exists_weight (Λ : Finset Bond) : ∃ W : Env → ℝ, Continuous W ∧ (∀ x, 0 < W x) ∧ ∀ e ∈ Λ, ∀ x, W x = W (cut x e) / √(1 - x e * cav x e) := by
  induction Λ using Finset.induction with
  --> ⊢ ∃ W, Continuous W ∧ (∀ (x : Env), 0 < W x) ∧ ∀ e ∈ ∅, ∀ (x : Env), W x = W (cut x e) / √(1 - ↑(x e) * cav x e)
  | empty => exact ⟨1, continuous_const, by simp⟩
  | insert f Λ hf h =>
  --> f : Bond;  hf : f ∉ Λ
  --> h : ∃ W, Continuous W ∧ (∀ (x : Env), 0 < W x) ∧ ∀ e ∈ Λ, ∀ (x : Env), W x = W (cut x e) / √(1 - ↑(x e) * cav x e)
  --> ⊢ ∃ W, Continuous W ∧ (∀ (x : Env), 0 < W x) ∧ ∀ e ∈ insert f Λ, …
  obtain ⟨W, h1, h2, h3⟩ := h
  --> W : Env → ℝ;  h1 : Continuous W;  h2 : ∀ (x : Env), 0 < W x
  --> h3 : ∀ e ∈ Λ, ∀ (x : Env), W x = W (cut x e) / √(1 - ↑(x e) * cav x e)
  have p x e := cav_pos x e (x e)
  --> p : ∀ (x : Env) (e : Bond), 0 < 1 - ↑(x e) * cav x e
  refine ⟨fun x => W (cut x f) / √(1 - x f * cav x f), .div (by fun_prop) (by fun_prop) fun x => by positivity [p x f],
    fun x => div_pos (h2 _) (by positivity [p x f]), Finset.forall_mem_insert _ _ _ |>.2 ⟨by simp [cut], fun e he x => ?_⟩⟩
  --> e : Bond;  he : e ∈ Λ;  x : Env
  --> ⊢ (fun x => W (cut x f) / √(1 - ↑(x f) * cav x f)) x = (fun x => W (cut x f) / √(1 - ↑(x f) * cav x f)) (cut x e) / √(1 - ↑(x e) * cav x e)
  have n := ne_of_mem_of_not_mem he hf
  --> n : e ≠ f
  have c : cut (cut x e) f = cut (cut x f) e := update_comm n ..
  have k {e f} (n : e ≠ f) : (1 - x e * cav (cut x f) e) * (1 - x f * cav x f) =
      (1 - x e * cav (cut x f) e) * (1 - x f * Zb (cut (cut x f) e) f f) - x e * x f * Gb (cut (cut x f) e) f e ^ 2 := by
    rw [cav.eq_1 x, Zb, Z_cut _ e, Gb, Zb, update_of_ne n]; /-> ⊢ (1 - ↑(x e) * cav (cut x f) e) * (1 - ↑(x f) * (Z (cut (update x f 0) e) (rho f) (rho f) + ↑(x e) / (1 - ↑(x e) * cav (update x f 0) e) * ((fld (cut (update x f 0) e)) (rho f)).fn e * ((fld (cut (update x f 0) e)) (rho f)).fn e)) = (1 - ↑(x e) * cav (cut x f) e) * (1 - ↑(x f) * Z (cut (cut x f) e) (rho f) (rho f)) - ↑(x e) * ↑(x f) * ((fld (cut (cut x f) e)) (rho f)).fn e ^ 2 -/ field [(cav_pos (cut x f) e (x e)).ne']
  simp only [h3 e he (cut x f), c, div_div, ← Real.sqrt_mul (p _ _).le]; congr 2
  --> ⊢ (1 - ↑(cut x f e) * cav (cut x f) e) * (1 - ↑(x f) * cav x f) = (1 - ↑(cut x e f) * cav (cut x e) f) * (1 - ↑(x e) * cav x e)
  simp only [update_of_ne n, update_of_ne n.symm, k n, k n.symm]; simp only [cav, c, Gb_symm _ f]; /-> ⊢ (1 - ↑(x e) * Zb (update (cut x f) e 0) e e) * (1 - ↑(x f) * Zb (cut (cut x f) e) f f) - ↑(x e) * ↑(x f) * Gb (cut (cut x f) e) e f ^ 2 = (1 - ↑(x f) * Zb (cut (cut x f) e) f f) * (1 - ↑(x e) * Zb (cut (cut x f) e) e e) - ↑(x f) * ↑(x e) * Gb (cut (cut x f) e) e f ^ 2 -/ ring

theorem exists_density (Λ : Finset Bond) : ∃ W : Ω → ℝ, Continuous W ∧ (∀ x, 0 < W x) ∧ ∀ e ∈ Λ, ∀ ω, ∃ c, ∀ j, W (update ω e j) = c * cpi (cav (env ω) e) j := by
  obtain ⟨W, h1, h2, h3⟩ := exists_weight Λ
  --> W : Env → ℝ;  h1 : Continuous W;  h2 : ∀ (x : Env), 0 < W x
  --> h3 : ∀ e ∈ Λ, ∀ (x : Env), W x = W (cut x e) / √(1 - ↑(x e) * cav x e)
  refine ⟨fun ω => W (env ω) * ∏ e ∈ Λ, ((mNu ∘ Fin.val) ∘ ω) e, by fun_prop, fun ω => mul_pos (h2 _) (Finset.prod_pos fun _ _ => mNu_pos _), fun e he ω =>
    ⟨W (cut (env ω) e) * (∏ e ∈ Λ \ {e}, mNu (ω e)) * ∑ i : Label, mNu i / √(1 - mX i * cav (env ω) e), fun j => ?_⟩⟩
  --> e : Bond;  he : e ∈ Λ;  ω : Bond → Label;  j : Label
  --> ⊢ (fun ω => W (env ω) * ∏ e ∈ Λ, ((mNu ∘ Fin.val) ∘ ω) e) (update ω e j) = ((W (cut (env ω) e) * ∏ e ∈ Λ \ {e}, mNu ↑(ω e)) * ∑ i, mNu ↑i / √(1 - mX ↑i * cav (env ω) e)) * cpi (cav (env ω) e) j
  simp only [comp_update, Finset.prod_update_of_mem he, h3 e he (env _), cpi, mul_assoc, mul_div_cancel₀ _ (cpi_denom_pos ..).ne']; simp [coe_env]; /-> ⊢ W (cut (env ω) e) / √(1 - mX ↑j * cav (env ω) e) * (mNu ↑j * ∏ x ∈ Λ \ {e}, mNu ↑(ω x)) = W (cut (env ω) e) * ((∏ x ∈ Λ \ {e}, mNu ↑(ω x)) * (mNu ↑j / √(1 - mX ↑j * cav (env ω) e))) -/ ring

theorem exists_mean (Λ : Finset Bond) : ∃ m, Mean m ∧ ∀ e ∈ Λ, ∀ F : Ω → ℝ, BM F → (∀ ω, ∑ j, cpi (cav (env ω) e) j * F (update ω e j) = 0) → m F = 0 := by
  obtain ⟨W, h1, h2, h3⟩ := exists_density Λ
  --> W : Ω → ℝ;  h1 : Continuous W;  h2 : ∀ (x : Ω), 0 < W x
  --> h3 : ∀ e ∈ Λ, ∀ (ω : Bond → Label), ∃ c, ∀ (j : Label), W (update ω e j) = c * cpi (cav (env ω) e) j
  have hW := BM.of_continuous h1
  --> hW : BM W
  have h0 : 0 < ∫ ω, W ω ∂.addHaar := integral_pos_of_integrable_nonneg_nonzero (x := 0) h1 hW.integrable (fun _ => (h2 _).le) (h2 _).ne'
  refine ⟨fun F => (∫ ω, W ω * F ω ∂.addHaar) / ∫ ω, W ω ∂.addHaar, ⟨fun a b => ?_, fun _ _ => ?_, fun a b => ?_⟩, fun e he F hF h => ?_⟩
  --> a : BM f✝;  b : BM g✝
  --> ⊢ (∫ (ω : Ω), W ω * (fun x => f✝ x + g✝ x) ω ∂Measure.addHaar) / ∫ (ω : Ω), W ω ∂Measure.addHaar = (∫ (ω : Ω), W ω * f✝ ω ∂Measure.addHaar) / ∫ (ω : Ω), W ω ∂Measure.addHaar + (∫ (ω : Ω), W ω * g✝ ω ∂Measure.addHaar) / ∫ (ω : Ω), W ω ∂Measure.addHaar
  · simp only [mul_add]; lin_int; /-> ⊢ (∫ (a : Ω), W a * f✝ a ∂Measure.addHaar + ∫ (a : Ω), W a * g✝ a ∂Measure.addHaar) / ∫ (ω : Ω), W ω ∂Measure.addHaar = (∫ (a : Ω), W a * f✝ a ∂Measure.addHaar) / ∫ (ω : Ω), W ω ∂Measure.addHaar + (∫ (a : Ω), W a * g✝ a ∂Measure.addHaar) / ∫ (ω : Ω), W ω ∂Measure.addHaar -/ ring
  --> x✝¹ : ℝ;  x✝ : BM f✝
  --> ⊢ (∫ (ω : Ω), W ω * (fun x => x✝¹ * f✝ x) ω ∂Measure.addHaar) / ∫ (ω : Ω), W ω ∂Measure.addHaar = x✝¹ * ((∫ (ω : Ω), W ω * f✝ ω ∂Measure.addHaar) / ∫ (ω : Ω), W ω ∂Measure.addHaar)
  · simp only [mul_left_comm (W _), integral_const_mul, mul_div]
  --> c✝ : ℝ;  a : BM f✝;  b : ∀ (x : Ω), f✝ x ≤ c✝
  --> ⊢ (∫ (ω : Ω), W ω * f✝ ω ∂Measure.addHaar) / ∫ (ω : Ω), W ω ∂Measure.addHaar ≤ c✝
  · rw [div_le_iff₀' h0, ← integral_mul_const]
    --> ⊢ ∫ (ω : Ω), W ω * f✝ ω ∂Measure.addHaar ≤ ∫ (a : Ω), W a * c✝ ∂Measure.addHaar
    exact integral_mono (by bm) (by bm) fun ω => mul_le_mul_of_nonneg_left (b ω) (h2 _).le
  --> e : Bond;  he : e ∈ Λ;  F : Ω → ℝ;  hF : BM F
  --> h : ∀ (ω : Ω), ∑ j, cpi (cav (env ω) e) j * F (update ω e j) = 0
  --> ⊢ (fun F => (∫ (ω : Ω), W ω * F ω ∂Measure.addHaar) / ∫ (ω : Ω), W ω ∂Measure.addHaar) F = 0
  have := integral_finset_sum .univ fun j _ => ((hW.mul hF).integrable (μ := .addHaar)).comp_add_right (Pi.single e j)
  --> this : ∫ (a : Ω), ∑ i, W (a + Pi.single e i) * F (a + Pi.single e i) ∂Measure.addHaar = ∑ i, ∫ (a : Ω), W (a + Pi.single e i) * F (a + Pi.single e i) ∂Measure.addHaar
  rw [integral_eq_zero_of_ae (.of_forall fun ω => ?_)] at this
  --> this : 0 = ∑ i, ∫ (a : Ω), W (a + Pi.single e i) * F (a + Pi.single e i) ∂Measure.addHaar
  · simpa [integral_add_right_eq_self fun ω => W ω * F ω, h0.ne', mN_pos.ne'] using this
  --> ω : Ω  ⊢ ∑ i, W (ω + Pi.single e i) * F (ω + Pi.single e i) = 0 ω
  obtain ⟨c, k⟩ := h3 e he ω
  --> c : ℝ;  k : ∀ (j : Label), W (update ω e j) = c * cpi (cav (env ω) e) j
  have u j : ω + Pi.single e j = update ω e (ω e + j) := by ext f : 1; /-> f : Bond  ⊢ (ω + Pi.single e j) f = update ω e (ω e + j) f -/ by_cases h : f = e <;> simp [h]
  simp only [u]; refine (Equiv.sum_comp (.addLeft (ω e)) fun j => W (update ω e j) * F (update ω e j)).trans ?_
  --> ⊢ ∑ i, W (update ω e i) * F (update ω e i) = 0 ω
  simp [k, mul_assoc, ← Finset.mul_sum, h]

theorem exists_gibbs : ∃ P : Measure Ω, IsProbabilityMeasure P ∧ (∀ g : Iso, MeasurePreserving (· ∘ g.bond) P P) ∧
    ∀ e (F : Ω → ℝ), Continuous F → (∀ ω, ∑ j, cpi (cav (env ω) e) j * F (update ω e j) = 0) → ∫ ω, F ω ∂P ≤ 0 := by
  choose K h k using exists_mean
  --> K : Finset Bond → (Ω → ℝ) → ℝ;  h : ∀ (Λ : Finset Bond), Mean (K Λ)
  --> k : ∀ (Λ : Finset Bond), ∀ e ∈ Λ, ∀ (F : Ω → ℝ), BM F → (∀ (ω : Ω), ∑ j, cpi (cav (env ω) e) j * F (update ω e j) = 0) → K Λ F = 0
  obtain ⟨m, h1, h2⟩ := Mean.lim (atTop (α := Finset Bond))
  --> m : (Finset Bond → ℝ) → ℝ;  h1 : Mean m
  --> h2 : ∀ {f : Finset Bond → ℝ} {c : ℝ}, Tendsto f atTop (nhds c) → m f = c
  obtain ⟨P, hP, a, b⟩ := (h1.bind h).inv (fun (r : _ × _) t => (· ∘ (Iso.mk r.1 r.2 t).bond)) (by fun_prop)
  --> P : Measure Ω;  hP : IsProbabilityMeasure P
  --> a : ∀ (T : Ω → Ω) (E : Equiv.Perm (Fin 3) × (Fin 3 → ℤˣ) ≃ Equiv.Perm (Fin 3) × (Fin 3 → ℤˣ)) (s : Equiv.Perm (Fin 3) × (Fin 3 → ℤˣ) → Site), Continuous T → (∀ (r : Equiv.Perm (Fin 3) × (Fin 3 → ℤˣ)) (t : Site) (x : Ω), T (x ∘ ⇑{ dir := r.1, neg := r.2, t := t }.bond) = x ∘ ⇑{ dir := (E r).1, neg := (E r).2, t := s r + t }.bond) → MeasurePreserving T P P
  --> b : ∀ (f : Ω → ℝ) (c : ℝ), Continuous f → (∀ (r : Equiv.Perm (Fin 3) × (Fin 3 → ℤˣ)) (t : Site), (m fun x => K x fun x => f (x ∘ ⇑{ dir := r.1, neg := r.2, t := t }.bond)) ≤ c) → ∫ (x : Ω), f x ∂P ≤ c
  refine ⟨P, hP, fun g => a _ (.prodShear (.mulRight g.dir) fun σ => .mulRight (g.neg ∘ σ.symm)) (fun r => (Iso.mk r.1 r.2 0).site g.t) (by fun_prop) fun r t ω => ?_,
    fun e F hF z => b F 0 hF fun r t => (h2 (tendsto_nhds_of_eventually_eq ?_)).le⟩
  --> g : Iso;  r : Equiv.Perm (Fin 3) × (Fin 3 → ℤˣ);  t : Site;  ω : Ω
  --> ⊢ (ω ∘ ⇑{ dir := r.1, neg := r.2, t := t }.bond) ∘ ⇑g.bond = ω ∘ ⇑{ dir := ((Equiv.prodShear (Equiv.mulRight g.dir) fun σ => Equiv.mulRight (g.neg ∘ ⇑(Equiv.symm σ))) r).1, neg := ((Equiv.prodShear (Equiv.mulRight g.dir) fun σ => Equiv.mulRight (g.neg ∘ ⇑(Equiv.symm σ))) r).2, t := { dir := r.1, neg := r.2, t := 0 }.site g.t + t }.bond
  · ext e : 1; simp only [comp_apply, ← Iso.comp_bond, Iso.comp]; congr 4; ext; /-> e : Bond;  x✝ : Fin 3  ⊢ { dir := r.1, neg := r.2, t := t }.site g.t x✝ = ({ dir := r.1, neg := r.2, t := 0 }.site g.t + t) x✝ -/ simp [Iso.site_apply]
  --> e : Bond;  F : Ω → ℝ;  hF : Continuous F
  --> z : ∀ (ω : Ω), ∑ j, cpi (cav (env ω) e) j * F (update ω e j) = 0
  --> r : Equiv.Perm (Fin 3) × (Fin 3 → ℤˣ);  t : Site
  --> ⊢ ∀ᶠ (x' : Finset Bond) in atTop, (K x' fun x => F (x ∘ ⇑{ dir := r.1, neg := r.2, t := t }.bond)) = 0
  generalize Iso.mk _ _ _ = g
  --> g : Iso  ⊢ ∀ᶠ (x' : Finset Bond) in atTop, (K x' fun x => F (x ∘ ⇑g.bond)) = 0
  filter_upwards [eventually_ge_atTop {g.bond e}] with Λ hΛ
  --> Λ : Finset Bond;  hΛ : {g.bond e} ⊆ Λ  ⊢ (K Λ fun x => F (x ∘ ⇑g.bond)) = 0
  exact k Λ (g.bond e) (by simpa using hΛ) _ (.of_continuous (by fun_prop)) fun ω => by simpa [Iso.cav_eq, update_comp_equiv, env_comp] using z (ω ∘ g.bond)

theorem exists_exact : ∃ _ : Law, Exact := by
  obtain ⟨P, hP, h, k⟩ := exists_gibbs
  --> P : Measure Ω;  hP : IsProbabilityMeasure P
  --> h : ∀ (g : Iso), MeasurePreserving (fun x => x ∘ ⇑g.bond) P P
  --> k : ∀ (e : Bond) (F : Ω → ℝ), Continuous F → (∀ (ω : Ω), ∑ j, cpi (cav (env ω) e) j * F (update ω e j) = 0) → ∫ (ω : Ω), F ω ∂P ≤ 0
  refine ⟨⟨P, hP, fun g => by simpa using h (.ofAut g), fun e ω => cpi (cav (env ω) e), by bm, fun _ _ _ => (cpi_pos ..).le, fun _ _ => sum_cpi .., by simp,
    by simp [env_comp, cav_aut], fun e F hF => ?_⟩, @Exact.mk (_) (fun _ _ => rfl) h⟩
  --> e : Bond;  F : Ω → ℝ;  hF : BM F
  --> ⊢ ∫ (ω : Ω), F ω ∂P = ∫ (ω : Ω), ∑ j, cpi (cav (env ω) e) j * F (update ω e j) ∂P
  let Q j := (P.withDensity fun ω => .ofReal (cpi (cav (env ω) e) j)).map (update · e j)
  have _ j := isFiniteMeasure_withDensity_ofReal (μ := P) (BM.cpi e j measurable_env).integrable.2
  --> x✝ : ∀ (j : Label), IsFiniteMeasure (P.withDensity fun x => ENNReal.ofReal (cpi (cav (env x) e) j))
  have q {F} (hF : BM F) : ∫ ω, F ω ∂∑ j, Q j = ∫ ω, ∑ j, cpi (cav (env ω) e) j * F (update ω e j) ∂P := by
    rw [integral_finset_sum_measure (by bm)]; lin_int; congr! 1
    --> x✝ : Label;  a✝ : x✝ ∈ Finset.univ
    --> ⊢ ∫ (a : Bond → Label), F a ∂Q x✝ = ∫ (a : Ω), cpi (cav (env a) e) x✝ * F (update a e x✝) ∂P
    rw [integral_map (by fun_prop) hF.1.aestronglyMeasurable, integral_withDensity_eq_integral_toReal_smul (.ennreal_ofReal (by bm)) (by simp)]
    --> ⊢ ∫ (x : Bond → Label), (ENNReal.ofReal (cpi (cav (env x) e) x✝)).toReal • F (update x e x✝) ∂P = …
    simp [(cpi_pos ..).le]
  suffices MeasurePreserving id P (∑ j, Q j) by rw [← q hF, ← this.2, Measure.map_id]
  refine Mean.mp measurable_id fun f hf => ?_
  --> f : Ω → ℝ;  hf : Continuous f  ⊢ ∫ (y : Ω), f (id y) ∂P ≤ ∫ (x : Ω), f x ∂∑ j, Q j
  have b := BM.of_continuous hf
  --> b : BM f
  have := k e (fun ω => f ω - ∑ j, cpi (cav (env ω) e) j * f (update ω e j)) (hf.sub (continuous_finset_sum _ fun j _ => ((continuous_cpi e j).comp continuous_env).mul (by fun_prop))) (by simp [mul_sub, ← Finset.sum_mul, sum_cpi])
  --> this : ∫ (ω : Ω), f ω - ∑ j, cpi (cav (env ω) e) j * f (update ω e j) ∂P ≤ 0
  rwa [integral_sub (by bm) (by bm), sub_nonpos, ← q b] at this
end Gibbs
end Mag
end
end

section -- IR.Tensor
/-! Approximate tensorisation of entropy. -/
noncomputable section
namespace Mag.IR
open MeasureTheory Function Finset Numerics Filter Topology Mag.Gibbs
open Real hiding pi
variable {d : Label → Label → ℝ} {α L b δ ε C c : ℝ} {S : Finset Bond} {φ F H : Ω → ℝ} (e : Bond) (ω : Ω)

def lin (φ : Label → ℝ) := ∑ j, pi e ω j * φ j
def lse (φ : Label → ℝ) := log (lin e ω (exp <| φ ·))
abbrev avg (F : Ω → ℝ) := lin e ω (F <| update ω e ·)
def ent (φ : Label → ℝ) := lin e ω (fun j => φ j * log (φ j)) - lin e ω φ * log (lin e ω φ)
@[simp] theorem lin_update (j) : lin e (update ω e j) = lin e ω := by ext; /-> x✝ : Label → ℝ  ⊢ lin e (update ω e j) x✝ = lin e ω x✝ -/ simp [lin, Gibbs.pi]
@[simp] theorem lin_const : lin e ω (fun _ => c) = c := by simp [lin, Gibbs.pi, ← sum_mul, sum_cpi]
theorem lin_mul (φ) : lin e ω (φ · * c) = lin e ω φ * c := by simp [lin, sum_mul, mul_assoc]
theorem lin_add (φ ψ) : lin e ω (fun j => φ j + ψ j) = lin e ω φ + lin e ω ψ := by simp [lin, mul_add, sum_add_distrib]
theorem lin_mono {φ ψ} (h : ∀ j, φ j ≤ ψ j) : lin e ω φ ≤ lin e ω ψ := sum_le_sum fun j _ => mul_le_mul_of_nonneg_left (h j) (cpi_pos ..).le
theorem lin_pos {φ} (h : ∀ j, 0 < φ j) : 0 < lin e ω φ := sum_pos (fun j _ => mul_pos (cpi_pos ..) (h j)) univ_nonempty
@[fun_prop] theorem cont_lin {φ : Ω → Label → ℝ} (h : Continuous φ) : Continuous fun ω => lin e ω (φ ω) := by unfold lin; /-> ⊢ Continuous fun ω => ∑ j, Gibbs.pi e ω j * φ ω j -/ fun_prop
@[fun_prop] theorem cont_ent {φ : Ω → Label → ℝ} (h : Continuous φ) : Continuous fun ω => ent e ω (φ ω) :=
  .sub (cont_lin e (continuous_pi fun _ => .mul_log (by fun_prop))) (.mul_log (by fun_prop))
def tied := gA (mX (ω e)) * Zb (env ω) e e

structure Tame (d : Label → Label → ℝ) (α : ℝ) (M : Bond → Ω → (Label → ℝ) → ℝ) : Prop where
  pos : ∀ i j, 0 < d i j
  cost : ∀ i j : Label, |mX i - mX j| * gFlip (mX i) (mX j) ≤ d i j
  rate : 0 < α ∧ α < 1
  upd : ∀ e ω j, M e (update ω e j) = M e ω
  mono : ∀ e ω {φ ψ c}, (∀ j, φ j ≤ ψ j + c) → M e ω φ ≤ M e ω ψ + c
  lip : ∀ {e τ ω φ L}, 0 < L → (∀ i j, φ i ≤ φ j + L * d i j) → τ e = ω e → M e τ φ ≤ M e ω φ + L * α * |tied e τ - tied e ω|
structure Reg (d : Label → Label → ℝ) (S : Finset Bond) (φ : Ω → ℝ) (L b : ℝ) : Prop where
  pos : 0 < L
  lip : ∀ f ∈ S, ∀ ω j, φ (update ω f j) ≤ φ ω + L * d j (ω f)
  out : ∀ τ ω, (∀ e ∈ S, τ e = ω e) → φ τ ≤ φ ω + b
def Fol (S : Finset Bond) (δ : ℝ) := (1 : ℝ) ≤ #S ∧ ∀ τ ω : Ω, (∀ e ∈ S, τ e = ω e) → ∑ e ∈ S, |tied e τ - tied e ω| ≤ δ
structure DLR (S : Finset Bond) (m : (Ω → ℝ) → ℝ) : Prop extends Mean m where
  eq : ∀ e ∈ S, ∀ {F}, Continuous F → m (avg e · F) = m F
scoped macro "cbm" : tactic => `(tactic| ((with_reducible (intros; try apply BM.integrable)); (with_reducible apply BM.of_continuous); fun_prop))

theorem Reg.le (h : Reg d S φ L b) (τ ω) : φ (S.piecewise τ ω) ≤ φ ω + L * (#S * ‖d‖) := by
  grw [tele φ (L * d · ·) h.2, ← mul_sum, ← nsmul_eq_mul]; gcongr; /-> ⊢ 0 ≤ L -/ exact h.1.le
  --> ⊢ ∑ i ∈ S, d (τ i) (ω i) ≤ #S • ‖d‖
  exact sum_le_card_nsmul _ _ _ fun f _ => le_of_abs_le ((norm_le_pi_norm (d _) _).trans (norm_le_pi_norm ..))
theorem iter (P : ℝ → Prop) {r x : ℝ} (a : 0 ≤ r) (b : r < 1) (h : P L) (k : ∀ L, P L → x ≤ L * C ∧ P (L * r)) : x ≤ 0 := by
  simpa using ge_of_tendsto' (((tendsto_pow_atTop_nhds_zero_of_lt_one a b).const_mul L).mul_const C) fun n =>
    (k _ (by induction n with | zero => simpa | succ n h => simpa [pow_succ, mul_assoc] using (k _ h).2)).1
theorem mean_sum {m ι} (h : Mean m) {F : ι → Ω → ℝ} (k : ∀ i, BM (F i)) (A) : m (∑ i ∈ A, F i ·) = ∑ i ∈ A, m (F i) := by
  induction A using cons_induction; simp [h.const]; simp only [sum_cons]; /-> a✝¹ : ι;  h✝ : a✝¹ ∉ s✝;  a✝ : (m fun x => ∑ i ∈ s✝, F i x) = ∑ i ∈ s✝, m (F i)  ⊢ (m fun x => F a✝¹ x + ∑ i ∈ s✝, F i x) = m (F a✝¹) + ∑ i ∈ s✝, m (F i) -/ rwa [h.add (k _) (by fun_prop), add_right_inj]

namespace Tame
theorem big {M} (T : Tame d α M) (C) : ∃ L > 0, ∀ i j, C ≤ L * d i j :=
  ((eventually_gt_atTop 0).and (eventually_all.2 fun i => eventually_all.2 fun j => (tendsto_id.atTop_mul_const (T.pos i j)).eventually_ge_atTop C)).exists
theorem reg {M} (T : Tame d α M) (h : Continuous φ) (S) : ∃ L b, Reg d S φ L b := by
  obtain ⟨C, h⟩ := (BM.of_continuous h).2
  --> C : ℝ;  h : ∀ (a : Ω), |φ a| ≤ C
  obtain ⟨L, a, b⟩ := T.big (C + C)
  --> L : ℝ;  a : L > 0;  b : ∀ (i j : Label), C + C ≤ L * d i j
  have k τ ω : φ τ ≤ φ ω + (C + C) := by linarith [abs_le.1 (h τ), abs_le.1 (h ω)]
  exact ⟨L, _, a, fun _ _ ω _ => by grw [← b, ← k], fun _ _ _ => k ..⟩
theorem step {M} (T : Tame d α M) (f : Fol S δ) (h : Reg d S φ L b) {K} (p : 0 < K) (c) :
    Reg d S (fun ω => (∑ e ∈ S, M e ω (φ <| update ω e ·)) / K - c) (L * ((#S - 1 + α) / K)) ((#S * b + L * δ) / K) := by
  have := h.1; have := T.rate.1; have := sub_nonneg.2 f.1
  --> this✝¹ : 0 < L;  this✝ : 0 < α;  this : 0 ≤ ↑(#S) - 1
  have k {A τ ω c} (s : A ⊆ S) (a : ∀ e ∈ A, τ e = ω e ∧ ∀ j, φ (update τ e j) ≤ φ (update ω e j) + c) :=
    sum_le_sum fun e he => (T.mono e τ (a e he).2).trans (add_le_add_left (T.lip (τ := τ) (ω := ω) h.1 (fun i j => by simpa using h.2 e (s he) (update ω e j) i) (a e he).1) _)
  --> k : ∀ {A : Finset Bond} {τ ω : Bond → Label} {c : ℝ}, A ⊆ S → (∀ e ∈ A, τ e = ω e ∧ ∀ (j : Label), φ (update τ e j) ≤ φ (update ω e j) + c) → (∑ i ∈ A, M i τ fun j => φ (update τ i j)) ≤ ∑ i ∈ A, ((M i ω fun j => φ (update ω i j)) + L * α * |tied i τ - tied i ω| + c)
  simp only [sum_add_distrib, ← mul_sum, sum_const, nsmul_eq_mul] at k
  --> k : ∀ {A : Finset Bond} {τ ω : Bond → Label} {c : ℝ}, A ⊆ S → … → … ≤ (∑ x ∈ A, M x ω fun j => φ (update ω x j)) + L * α * ∑ i ∈ A, |tied i τ - tied i ω| + ↑(#A) * c
  refine ⟨by positivity, fun f hf ω j => ?_, fun τ ω e => ?_⟩
  --> f : Bond;  hf : f ∈ S;  ω : Bond → Label;  j : Label
  --> ⊢ (∑ e ∈ S, M e (update ω f j) fun x => φ (update (update ω f j) e x)) / K - c ≤ … + L * ((↑(#S) - 1 + α) / K) * d j (ω f)
  · obtain ⟨w, a, b, s⟩ := flip ω f j
    --> h : Reg d S φ L b✝;  w : Bond → ℝ;  a : ∀ (e : Bond), 0 ≤ w e
    --> b : ∀ (e : Bond), Zb (env (update ω f j)) e e - Zb (env ω) e e = (mX ↑j - mX ↑(ω f)) * w e
    --> s : ∀ (S : Finset Bond), ∑ e ∈ S.erase f, gA (mX ↑(ω e)) * w e ≤ gFlip (mX ↑j) (mX ↑(ω f))
    have t : ∑ e ∈ S.erase f, |tied e (update ω f j) - tied e ω| ≤ d j (ω f) := by
      grw [← T.cost, ← s S, mul_sum]; gcongr 1 with e he
      --> e : Bond;  he : e ∈ S.erase f
      --> ⊢ |tied e (update ω f j) - tied e ω| ≤ |mX ↑j - mX ↑(ω f)| * (gA (mX ↑(ω e)) * w e)
      simp [tied, ne_of_mem_erase he, ← mul_sub, b, abs_of_nonneg (a e), abs_of_pos (gA_pos _), mul_left_comm]
    simp only [← sum_erase_add S _ hf, T.upd]
    --> ⊢ ((∑ e ∈ S.erase f, …) + M f ω fun x => φ (update (update ω f j) f x)) / K - c ≤ ((∑ e ∈ S.erase f, M e ω fun x => φ (update ω e x)) + M f ω fun x => φ (update ω f x)) / K - c + …
    grw [k (ω := ω) (c := L * d j (ω f)) (erase_subset ..) ?_, t, cast_card_erase_of_mem hf]; apply le_of_eq; simp only [update_idem]; /-> ⊢ ((∑ x ∈ S.erase f, M x ω fun j => φ (update ω x j)) + L * α * d j (ω f) + (↑(#S) - 1) * (L * d j (ω f)) + M f ω fun x => φ (update ω f x)) / K - c = ((∑ x ∈ S.erase f, M x ω fun j => φ (update ω x j)) + M f ω fun x => φ (update ω f x)) / K - c + … -/ ring1
    --> ⊢ ∀ e ∈ S.erase f, update ω f j e = ω e ∧ ∀ (j_1 : Label), φ (update (update ω f j) e j_1) ≤ φ (update ω e j_1) + L * d j (ω f)
    intro e he; have n := ne_of_mem_erase he
    --> e : Bond;  he : e ∈ S.erase f;  n : e ≠ f
    simpa [n, n.symm, update_comm n] using fun i => h.2 f hf (update ω e i) j
  --> τ ω : Ω;  e : ∀ e ∈ S, τ e = ω e
  --> ⊢ (∑ e ∈ S, M e τ fun x => φ (update τ e x)) / K - c ≤ … + (↑(#S) * b + L * δ) / K
  · grw [k subset_rfl fun g hg => ⟨e g hg, fun j => h.3 _ _ (by simp +contextual [update_apply, e])⟩, f.2 _ _ e, T.rate.2.le]; apply le_of_eq; /-> ⊢ ((∑ x ∈ S, M x ω fun j => φ (update ω x j)) + L * 1 * δ + ↑(#S) * b) / K - c = … -/ ring
    --> ⊢ 0 ≤ δ
    exact le_trans (by positivity) (f.2 _ _ e)
theorem linear (T : Tame d α lse) : Tame d α lin := by
  refine ⟨T.1, T.2, T.3, by simp, fun e ω _ _ _ h => (lin_mono e ω h).trans (by simp [lin_add]), fun {e τ ω φ L} p h k => ?_⟩
  --> e : Bond;  τ ω : Ω;  φ : Label → ℝ;  L : ℝ;  p : 0 < L;  h : ∀ (i j : Label), φ i ≤ φ j + L * d i j
  --> k : τ e = ω e  ⊢ lin e τ φ ≤ lin e ω φ + L * α * |tied e τ - tied e ω|
  have a ω : HasDerivAt (fun t => lse e ω (t * φ ·)) (lin e ω φ) 0 := by
    simpa [Gibbs.pi, sum_cpi, lse, lin] using (HasDerivAt.fun_sum (u := univ) fun j _ => (hasDerivAt_mul_const (x := 0) (φ j)).exp.const_mul (pi e ω j)).log
  refine le_of_tendsto_of_tendsto (a τ).tendsto_slope_zero_right ((a ω).tendsto_slope_zero_right.add_const _) (eventually_nhdsWithin_of_forall fun t (q : 0 < t) => ?_)
  --> t : ℝ;  q : 0 < t
  --> ⊢ (fun t => t⁻¹ • ((lse e τ fun x => (0 + t) * φ x) - lse e τ fun x => 0 * φ x)) t ≤ (fun x => x⁻¹ • ((lse e ω fun x_1 => (0 + x) * φ x_1) - lse e ω fun x => 0 * φ x) + L * α * |tied e τ - tied e ω|) t
  simp only [zero_add]; grw [T.lip (mul_pos q p) (fun i j => by linear_combination t * h i j) k]; apply le_of_eq; simp [lse]; /-> ⊢ t⁻¹ * (log (lin e ω fun x => rexp (t * φ x)) + t * L * α * |tied e τ - tied e ω|) = t⁻¹ * log (lin e ω fun x => rexp (t * φ x)) + L * α * |tied e τ - tied e ω| -/ field
theorem two (T : Tame d α lse) (f : Fol S δ) {m n} (hm : DLR S m) (hn : DLR S n) (c : ℝ)
    (h : ∀ φ L b, BM φ → Reg d S φ L b → m φ - n φ ≤ c * b + L * C) (k : Continuous φ) (r : Reg d S φ L b) : m φ - n φ - c * (b + L * δ / (1 - α)) ≤ 0 := by
  have := T.rate; have := f.1; have p : (0 : ℝ) < #S := by linarith
  --> this✝ : 0 < α ∧ α < 1;  this : 1 ≤ ↑(#S)
  have a {m} (h : DLR S m) {φ} (k : Continuous φ) : m (fun ω => (∑ e ∈ S, avg e ω φ) / #S - 0) = m φ := by
    simp only [sub_zero, div_eq_inv_mul]; rw [h.mul _ (by cbm), mean_sum h.1 (by cbm), sum_congr rfl (h.eq · · k)]; /-> ⊢ (↑(#S))⁻¹ * ∑ x1 ∈ S, m φ = m φ -/ simp [field]
  refine iter (fun L' => ∃ ψ b', Continuous ψ ∧ Reg d S ψ L' b' ∧ m φ - n φ - c * (b + L * δ / (1 - α)) = m ψ - n ψ - c * (b' + L' * δ / (1 - α))) (C := C - c * δ / (1 - α))
    (div_nonneg ?_ p.le) ((div_lt_one p).2 ?_) ⟨_, _, k, r, rfl⟩ fun L ⟨ψ, b, k, r, e⟩ => ⟨?_, _, _, ?_, T.linear.step f r p 0, ?_⟩
  --> ⊢ 0 ≤ ↑(#S) - 1 + α
  linarith; linarith; linear_combination e + h _ _ _ (by cbm) r; /-> r✝ : Reg d S φ L✝ b✝;  x✝ : ∃ ψ b', Continuous ψ ∧ Reg d S ψ L b' ∧ m φ - n φ - c * (b✝ + L✝ * δ / (1 - α)) = m ψ - n ψ - c * (b' + L * δ / (1 - α));  ψ : Ω → ℝ;  k : Continuous ψ;  r : Reg d S ψ L b;  e : m φ - n φ - c * (b✝ + L✝ * δ / (1 - α)) = m ψ - n ψ - c * (b + L * δ / (1 - α))  ⊢ Continuous fun ω => (∑ e ∈ S, lin e ω fun x => ψ (update ω e x)) / ↑(#S) - 0 -/ fun_prop
  --> r✝ : Reg d S φ L✝ b✝
  --> x✝ : ∃ ψ b', Continuous ψ ∧ Reg d S ψ L b' ∧ m φ - n φ - c * (b✝ + L✝ * δ / (1 - α)) = m ψ - n ψ - c * (b' + L * δ / (1 - α))
  --> ψ : Ω → ℝ;  k : Continuous ψ;  r : Reg d S ψ L b
  --> e : m φ - n φ - c * (b✝ + L✝ * δ / (1 - α)) = m ψ - n ψ - c * (b + L * δ / (1 - α))
  --> ⊢ m φ - n φ - c * (b✝ + L✝ * δ / (1 - α)) = ((m fun ω => (∑ e ∈ S, lin e ω fun x => ψ (update ω e x)) / ↑(#S) - 0) - n fun ω => (∑ e ∈ S, lin e ω fun x => ψ (update ω e x)) / ↑(#S) - 0) - c * ((↑(#S) * b + L * δ) / ↑(#S) + L * ((↑(#S) - 1 + α) / ↑(#S)) * δ / (1 - α))
  rw [e, a hm k, a hn k]; /-> ⊢ m ψ - n ψ - c * (b + L * δ / (1 - α)) = m ψ - n ψ - … -/ field [(sub_pos.2 T.rate.2).ne']
end Tame

structure Loc (S : Finset Bond) (ω : Ω) (m : (Ω → ℝ) → ℝ) : Prop where
  sub : ∀ F H, m (fun ω => F ω - H ω) = m F - m H
  mul : ∀ c F, m (c * F ·) = c * m F
  sum : ∀ (A : Finset Bond) (F : Bond → Ω → ℝ), m (∑ e ∈ A, F e ·) = ∑ e ∈ A, m (F e)
  le : ∀ {F c}, (∀ τ, F (S.piecewise τ ω) ≤ c) → m F ≤ c
  eq : ∀ e ∈ S, ∀ F, m (avg e · F) = m F
namespace Loc
variable {ω m} (h : Loc S ω m)
include h
theorem toDLR : DLR S m := ⟨⟨fun {F H} _ _ => by simp [← sub_eq_iff_eq_add, ← h.sub], fun _ _ => h.mul .., fun _ k => h.le fun _ => k _⟩, fun e he _ _ => h.eq e he _⟩
theorem free {e} (he : e ∈ S) (F) (k : ∀ ω j, H (update ω e j) = H ω) : m (fun ω => F ω * H ω) = m fun ω => avg e ω F * H ω := by
  rw [← h.eq e he]; /-> ⊢ (m fun x => avg e x fun ω => F ω * H ω) = m fun ω => avg e ω F * H ω -/ simp [avg, k, lin_mul]
theorem gibbs (φ ψ : Ω → ℝ) : m (fun ω => exp (φ ω) * ψ ω) ≤ m (fun ω => exp (φ ω) * exp (ψ ω)) - m (exp <| φ ·) := by
  rw [← sub_nonpos, ← h.sub, ← h.sub]; refine h.le fun _ => ?_; grw [← add_one_le_exp (ψ _)]; /-> x✝ : Bond → Label  ⊢ rexp (φ (S.piecewise x✝ ω)) * ψ (S.piecewise x✝ ω) - (rexp (φ (S.piecewise x✝ ω)) * (ψ (S.piecewise x✝ ω) + 1) - rexp (φ (S.piecewise x✝ ω))) ≤ 0 -/ linarith
theorem norm (k : Continuous φ) : ∃ c, m (exp <| φ · - c) = 1 := by
  obtain ⟨C, b⟩ := (BM.of_continuous k).2
  --> C : ℝ;  b : ∀ (a : Ω), |φ a| ≤ C
  have := (exp_pos _).trans_le (h.toDLR.ge (by cbm) fun ω => exp_le_exp.2 (abs_le.1 (b ω)).1)
  --> this : 0 < m fun ω => rexp (φ ω)
  exact ⟨log (m (exp <| φ ·)), by simp [exp_sub, exp_log this, div_eq_inv_mul, h.mul, this.ne']⟩
theorem main (T : Tame d α lse) (f : Fol S δ) (l : 0 ≤ c) (u : c < 1 - α) (k : Continuous φ) (n : m (exp <| φ ·) = 1) :
    ∑ e ∈ S, m (fun ω => exp (φ ω) * lse e ω (φ <| update ω e ·)) - (#S - c) * m (fun ω => exp (φ ω) * φ ω) ≤ 0 := by
  have := T.rate; have := f.1; have p : 0 < #S - c := by linarith
  --> this✝ : 0 < α ∧ α < 1;  this : 1 ≤ ↑(#S)
  obtain ⟨L, b, r⟩ := T.reg k S
  --> L b : ℝ;  r : Reg d S φ L b
  let Ψ (φ : Ω → ℝ) := ∑ e ∈ S, m (fun ω => exp (φ ω) * lse e ω (φ <| update ω e ·)) - (#S - c) * m (fun ω => exp (φ ω) * φ ω)
  refine iter (fun L => ∃ ψ b, Continuous ψ ∧ Reg d S ψ L b ∧ m (exp <| ψ ·) = 1 ∧ Ψ φ ≤ Ψ ψ) (C := (#S + c) * (#S * ‖d‖)) (r := (#S - 1 + α) / _)
    (div_nonneg (by linarith) p.le) ((div_lt_one p).2 (by linarith)) ⟨_, _, k, r, n, le_rfl⟩ fun L ⟨ψ, b, k, r, n, e⟩ => ⟨e.trans ?_, ?_⟩
  --> r✝ : Reg d S φ L✝ b✝
  --> x✝ : ∃ ψ b, Continuous ψ ∧ Reg d S ψ L b ∧ (m fun x => rexp (ψ x)) = 1 ∧ Ψ φ ≤ Ψ ψ;  ψ : Ω → ℝ
  --> k : Continuous ψ;  r : Reg d S ψ L b;  n : (m fun x => rexp (ψ x)) = 1;  e : Ψ φ ≤ Ψ ψ
  --> ⊢ Ψ ψ ≤ L * ((↑(#S) + c) * (↑(#S) * ‖d‖))
  · have a σ τ : ψ (S.piecewise σ ω) ≤ ψ (S.piecewise τ ω) + L * (#S * ‖d‖) := by simpa using r.le σ (S.piecewise τ ω)
    have b τ : ψ (S.piecewise τ ω) - L * (#S * ‖d‖) ≤ 0 := by
      have := h.le (F := fun ω => -1 * exp (ψ ω)) fun σ => mul_le_mul_of_nonpos_left (exp_le_exp.2 (sub_le_iff_le_add.2 (a τ σ))) (by simp)
      --> this : (m fun ω => -1 * rexp (ψ ω)) ≤ -1 * rexp (ψ (S.piecewise τ ω) - L * (↑(#S) * ‖d‖))
      rw [h.mul, n] at this; /-> this : -1 * 1 ≤ -1 * rexp (ψ (S.piecewise τ ω) - L * (↑(#S) * ‖d‖)) -/ simpa using this
    rw [← sub_nonpos, ← mul_one (L * _), ← n]; simp only [Ψ, ← h.mul, ← h.sum, ← h.sub, ← mul_sum]; refine h.le fun τ => ?_
    --> τ : Bond → Label
    --> ⊢ (rexp (ψ (S.piecewise τ ω)) * ∑ i ∈ S, lse i (S.piecewise τ ω) fun x => ψ (update (S.piecewise τ ω) i x)) - (↑(#S) - c) * (rexp (ψ (S.piecewise τ ω)) * ψ (S.piecewise τ ω)) - L * ((↑(#S) + c) * (↑(#S) * ‖d‖)) * rexp (ψ (S.piecewise τ ω)) ≤ 0
    grw [sum_le_sum fun e he => T.mono e _ fun j => update_piecewise_of_mem S τ ω he j ▸ a _ τ]
    --> ⊢ rexp (ψ (S.piecewise τ ω)) * ∑ i ∈ S, ((lse i (S.piecewise τ ω) fun j => ψ (S.piecewise τ ω)) + L * (↑(#S) * ‖d‖)) - … - … ≤ 0
    simp [lse]; /-> ⊢ rexp (ψ (S.piecewise τ ω)) * (↑(#S) * ψ (S.piecewise τ ω) + ↑(#S) * (L * (↑(#S) * ‖d‖))) ≤ … + (↑(#S) - c) * (rexp (ψ (S.piecewise τ ω)) * ψ (S.piecewise τ ω)) -/ linear_combination c * exp (ψ (S.piecewise τ ω)) * b τ
  --> r✝ : Reg d S φ L✝ b✝
  --> x✝ : ∃ ψ b, Continuous ψ ∧ Reg d S ψ L b ∧ (m fun x => rexp (ψ x)) = 1 ∧ Ψ φ ≤ Ψ ψ;  ψ : Ω → ℝ
  --> k : Continuous ψ;  r : Reg d S ψ L b;  n : (m fun x => rexp (ψ x)) = 1;  e : Ψ φ ≤ Ψ ψ
  --> ⊢ ∃ ψ b, Continuous ψ ∧ Reg d S ψ (L * ((↑(#S) - 1 + α) / (↑(#S) - c))) b ∧ (m fun x => rexp (ψ x)) = 1 ∧ Ψ φ ≤ Ψ ψ
  have q e ω (φ : Label → ℝ) := lin_pos e ω (exp_pos <| φ ·)
  --> q : ∀ (e : Bond) (ω : Ω) (φ : Label → ℝ), 0 < lin e ω fun x => rexp (φ x)
  have k' : Continuous fun ω => (∑ e ∈ S, lse e ω (ψ <| update ω e ·)) / (#S - c) := .div_const (continuous_finset_sum _ fun _ _ => .log (by fun_prop) fun _ => (q ..).ne') _
  obtain ⟨z, n'⟩ := h.norm k'
  --> z : ℝ
  --> n' : (m fun x => rexp ((∑ e ∈ S, lse e x fun x_1 => ψ (update x e x_1)) / (↑(#S) - c) - z)) = 1
  obtain ⟨χ, d⟩ : ∃ χ, χ = fun ω => (∑ e ∈ S, lse e ω (ψ <| update ω e ·)) / (#S - c) - z := ⟨_, rfl⟩
  --> ⊢ ∃ ψ b, Continuous ψ ∧ Reg d✝ S ψ … b ∧ …
  refine ⟨_, _, by fun_prop, T.step f r p z, n', e.trans (d ▸ ?_)⟩
  --> ⊢ Ψ ψ ≤ Ψ χ
  replace n' : m (exp <| χ ·) = 1 := d ▸ n'
  have s F : ∑ e ∈ S, m (fun ω => F ω * lse e ω (ψ <| update ω e ·)) = (#S - c) * (m (fun ω => F ω * χ ω) - -z * m F) := by
    simp only [← h.mul, ← h.sum, ← h.sub, ← mul_sum, d]; congr! 2; /-> ⊢ (F x✝ * ∑ i ∈ S, lse i x✝ fun x => ψ (update x✝ i x)) = (↑(#S) - c) * (F x✝ * ((∑ e ∈ S, lse e x✝ fun x => ψ (update x✝ e x)) / (↑(#S) - c) - z) - -z * F x✝) -/ field
  have a := h.gibbs ψ fun ω => χ ω - ψ ω
  --> a : (m fun ω => rexp (ψ ω) * (χ ω - ψ ω)) ≤ (m fun ω => rexp (ψ ω) * rexp (χ ω - ψ ω)) - m fun x => rexp (ψ x)
  simp only [mul_sub, h.sub, ← exp_add, add_sub_cancel, n, n'] at a
  --> a : ((m fun ω => rexp (ψ ω) * χ ω) - m fun ω => rexp (ψ ω) * ψ ω) ≤ 1 - 1
  have b e (he : e ∈ S) : m (fun ω => exp (χ ω) * (lse e ω (ψ <| update ω e ·) - lse e ω (χ <| update ω e ·))) ≤ 0 := by
    grw [h.gibbs, h.free he _ (by simp [lse]), n', ← n, ← h.eq e he (exp <| ψ ·)]; /-> ⊢ ((m fun ω => (avg e ω fun ω => rexp (χ ω)) * rexp …) - m fun x => avg e x fun x => rexp (ψ x)) ≤ 0 -/ simp [exp_sub, lse, exp_log (q ..), avg, mul_div_cancel₀ _ (q ..).ne']
  replace b := sum_nonpos b
  --> b : (∑ i ∈ S, m fun ω => rexp (χ ω) * ((lse i ω fun x => ψ (update ω i x)) - lse i ω fun x => χ (update ω i x))) ≤ 0
  simp only [mul_sub, h.sub, sum_sub_distrib, Ψ, s, n, n'] at b ⊢; /-> b : (((↑(#S) - c) * m fun ω => rexp (χ ω) * χ ω) - (↑(#S) - c) * (-z * 1) - ∑ x ∈ S, m fun ω => rexp (χ ω) * lse x ω fun x_1 => χ (update ω x x_1)) ≤ 0  ⊢ (((↑(#S) - c) * m fun ω => rexp (ψ ω) * χ ω) - (↑(#S) - c) * (-z * 1) - (↑(#S) - c) * m fun ω => rexp (ψ ω) * ψ ω) ≤ (∑ e ∈ S, m fun ω => rexp (χ ω) * lse e ω fun x => χ (update ω e x)) - (↑(#S) - c) * m fun ω => rexp (χ ω) * χ ω -/ linear_combination (#S - c) * a + b
theorem tensor (T : Tame d α lse) (f : Fol S δ) (l : 0 ≤ c) (u : c < 1 - α) (k : Continuous F) (p : ∀ ω, 0 < F ω) :
    0 < m F ∧ m (fun ω => c * (F ω * log (F ω)) - ∑ e ∈ S, ent e ω (F <| update ω e ·)) ≤ c * (m F * log (m F)) := by
  have k := k.log (p · |>.ne')
  --> k : Continuous fun x => log (F x)
  obtain ⟨z, n⟩ := h.norm k
  --> z : ℝ;  n : (m fun x => rexp (log (F x) - z)) = 1
  have a := h.main T f l u (by fun_prop) n
  --> a : ((∑ e ∈ S, m fun ω => rexp (log (F ω) - z) * lse e ω fun x => log (F (update ω e x)) - z) - (↑(#S) - c) * m fun ω => rexp (log (F ω) - z) * (log (F ω) - z)) ≤ 0
  have b e (he : e ∈ S) : m (fun ω => ent e ω (F <| update ω e ·)) = m (fun ω => F ω * log (F ω)) - m fun ω => F ω * log (avg e ω F) := by
    simp only [ent, h.sub]; /-> ⊢ ((m fun ω => lin e ω fun j => F (update ω e j) * log (F (update ω e j))) - m fun ω => (lin e ω fun x => F (update ω e x)) * log (lin e ω fun x => F (update ω e x))) = … -/ exact congrArg₂ _ (h.eq e he fun ω => F ω * log (F ω)) (h.free he _ (by simp [avg])).symm
  simp only [lse, exp_sub, exp_log (p _), div_eq_mul_inv, lin_mul, log_mul (lin_pos _ _ fun _ => p _).ne' (inv_ne_zero (exp_ne_zero z)), log_inv, log_exp, ← sub_eq_add_neg] at a n
  --> a : ((∑ x ∈ S, m fun ω => F ω * (rexp z)⁻¹ * (log (lin x ω fun x_1 => F (update ω x x_1)) - z)) - (↑(#S) - c) * m fun ω => F ω * (rexp z)⁻¹ * (log (F ω) - z)) ≤ 0
  --> n : (m fun x => F x * (rexp z)⁻¹) = 1
  simp only [mul_comm _ (exp z)⁻¹, mul_comm _ z, mul_assoc, mul_sub (F _), h.sub, h.mul, h.sum, sum_congr rfl b, ← mul_sum, sum_sub_distrib, sum_const, nsmul_eq_mul] at a n ⊢
  --> a : (rexp z)⁻¹ * ((∑ x ∈ S, m fun ω => F ω * …) - z * (↑(#S) * m F)) - (↑(#S) - c) * ((rexp z)⁻¹ * ((m fun ω => F ω * log (F ω)) - z * m F)) ≤ 0
  --> n : (rexp z)⁻¹ * m F = 1
  --> ⊢ 0 < m F ∧ (c * m fun x => F x * log (F x)) - ((↑(#S) * m fun x => F x * log (F x)) - ∑ x ∈ S, m fun ω => F ω * log (avg x ω F)) ≤ c * (m F * log (m F))
  field_simp at n a; rw [n] at a ⊢; /-> n : m F = rexp z;  a : … - rexp z * z * ↑(#S) - (↑(#S) - c) * ((m fun ω => F ω * log (F ω)) - rexp z * z) ≤ rexp z * 0  ⊢ 0 < rexp z ∧ … ≤ c * (rexp z * log (rexp z)) -/ exact ⟨exp_pos _, by rw [log_exp]; /-> ⊢ … ≤ c * (rexp z * z) -/ linarith⟩
end Loc

theorem exists_loc (S) : ∃ m : Ω → _, (∀ ω, Loc S ω (m ω)) ∧ ∀ F, BM F → Measurable (m · F) := by
  obtain ⟨W, a, p, k⟩ := exists_density S
  --> W : Ω → ℝ;  a : Continuous W;  p : ∀ (x : Ω), 0 < W x
  --> k : ∀ e ∈ S, ∀ (ω : Bond → Label), ∃ c, ∀ (j : Label), W (update ω e j) = c * cpi (cav (env ω) e) j
  refine ⟨fun ω F => (∑ τ, F (updateFinset ω S τ) * W (updateFinset ω S τ)) / ∑ τ, W (updateFinset ω S τ), fun ω => ⟨by simp [sub_mul, sub_div],
    by simp [mul_assoc, mul_sum, mul_div], fun A F => ?_, fun {F c} h => ?_, fun e he F => ?_⟩, fun F h => by have := h.1; have := a.measurable; /-> F : Ω → ℝ;  h : BM F;  this✝ : Measurable F;  this : Measurable W  ⊢ Measurable fun x => (fun ω F => (∑ τ, F (updateFinset ω S τ) * W (updateFinset ω S τ)) / ∑ τ, W (updateFinset ω S τ)) x F -/ fun_prop⟩
  --> ω : Ω;  A : Finset Bond;  F : Bond → Ω → ℝ
  --> ⊢ ((fun ω F => (∑ τ, F (updateFinset ω S τ) * W (updateFinset ω S τ)) / ∑ τ, W (updateFinset ω S τ)) ω fun x => ∑ e ∈ A, F e x) = ∑ e ∈ A, (fun ω F => (∑ τ, F (updateFinset ω S τ) * W (updateFinset ω S τ)) / ∑ τ, W (updateFinset ω S τ)) ω (F e)
  · simp only [sum_mul, ← sum_div]; /-> ⊢ (∑ x, ∑ i ∈ A, F i (updateFinset ω S x) * W (updateFinset ω S x)) / ∑ τ, W (updateFinset ω S τ) = (∑ i ∈ A, ∑ τ, F i (updateFinset ω S τ) * W (updateFinset ω S τ)) / ∑ τ, W (updateFinset ω S τ) -/ rw [sum_comm]
  --> ω : Ω;  F : Ω → ℝ;  c : ℝ;  h : ∀ (τ : Bond → Label), F (S.piecewise τ ω) ≤ c
  --> ⊢ (fun ω F => (∑ τ, F (updateFinset ω S τ) * W (updateFinset ω S τ)) / ∑ τ, W (updateFinset ω S τ)) ω F ≤ c
  · rw [div_le_iff₀ (sum_pos (fun _ _ => p _) univ_nonempty), mul_sum]; gcongr with τ; /-> τ : ↥S → Label;  a✝ : τ ∈ univ  ⊢ 0 ≤ W (updateFinset ω S τ) -/ exact (p _).le
    --> τ : ↥S → Label;  a✝ : τ ∈ univ  ⊢ F (updateFinset ω S τ) ≤ c
    refine (congrArg F (funext fun e => ?_)).trans_le (h (updateFinset ω S τ)); /-> e : Bond  ⊢ updateFinset ω S τ e = S.piecewise (updateFinset ω S τ) ω e -/ by_cases h : e ∈ S <;> simp [h, updateFinset]
  --> ω : Ω;  e : Bond;  he : e ∈ S;  F : Ω → ℝ
  --> ⊢ ((fun ω F => (∑ τ, F (updateFinset ω S τ) * W (updateFinset ω S τ)) / ∑ τ, W (updateFinset ω S τ)) ω fun x => avg e x F) = (fun ω F => (∑ τ, F (updateFinset ω S τ) * W (updateFinset ω S τ)) / ∑ τ, W (updateFinset ω S τ)) ω F
  have u τ j : update (updateFinset ω S τ) e j = updateFinset ω S (update τ ⟨e, he⟩ j) := by ext f : 1; /-> f : Bond  ⊢ update (updateFinset ω S τ) e j f = updateFinset ω S (update τ ⟨e, he⟩ j) f -/ by_cases h : f = e <;> simp [updateFinset, h, he]
  refine congrArg₂ (fun a b : ℝ => a / b) ?_ rfl; simp only [avg, lin, sum_mul, ← Fintype.sum_prod_type']
  --> ⊢ ∑ x, Gibbs.pi e (updateFinset ω S x.1) x.2 * F (update (updateFinset ω S x.1) e x.2) * W (updateFinset ω S x.1) = ∑ τ, …
  refine Fintype.sum_bijective (M := ℝ) (fun z : (S → Label) × Label => (update z.1 ⟨e, he⟩ z.2, z.1 ⟨e, he⟩)) (Involutive.bijective fun _ => by simp) _
    (fun z => pi e (updateFinset ω S z.1) z.2 * (F (updateFinset ω S z.1) * W (updateFinset ω S z.1))) (fun (τ, j) => ?_) |>.trans (by simp [Fintype.sum_prod_type, ← sum_mul, Gibbs.pi, sum_cpi])
  --> x✝ : (↥S → Label) × Label;  τ : ↥S → Label;  j : Label  ⊢ (long)
  obtain ⟨c, h⟩ := k e he (updateFinset ω S τ)
  --> c : ℝ
  --> h : ∀ (j : Label), W (update (updateFinset ω S τ) e j) = c * cpi (cav (env (updateFinset ω S τ)) e) j
  --> ⊢ (long)
  have v := u τ (τ ⟨e, he⟩); have w := h (τ ⟨e, he⟩); rw [update_eq_self] at v; rw [v] at w
  --> v : update (updateFinset ω S τ) e (τ ⟨e, he⟩) = updateFinset ω S τ
  --> w : W (updateFinset ω S τ) = c * cpi (cav (env (updateFinset ω S τ)) e) (τ ⟨e, he⟩)  ⊢ (long)
  simp [← u, v, w, h, Gibbs.pi]; /-> ⊢ cpi (cav (env (updateFinset ω S τ)) e) j * F (update (updateFinset ω S τ) e j) * (c * cpi (cav (env (updateFinset ω S τ)) e) (τ ⟨e, he⟩)) = cpi (cav (env (updateFinset ω S τ)) e) (τ ⟨e, he⟩) * (F (update (updateFinset ω S τ) e j) * (c * cpi (cav (env (updateFinset ω S τ)) e) j)) -/ ring

variable [Law] [Exact]
theorem int_avg (h : Continuous F) : ∫ ω, avg e ω F ∂Pr = ∫ ω, F ω ∂Pr := (Exact.dlr e (.of_continuous h)).symm
theorem dlr_int : DLR S (∫ ω, · ω ∂Pr) := ⟨.int _, fun e _ _ => int_avg e⟩
theorem Tame.mix (T : Tame d α lse) (k : Continuous F) (p : ∀ ω, F ω ∈ Set.Icc 0 C) (q : 0 < ε) : ∃ S δ A, A.Nonempty ∧ Fol S δ ∧ ∀ m, DLR S m →
    ∀ σ : Site → ℝ, (∀ t, σ t ∈ Set.Icc 0 1) → ∑ t ∈ A, σ t * (m (F <| · ∘ (shift t).bond) - ∫ ω, F ω ∂Pr) ≤ #A * (3 * ε) := by
  obtain ⟨r, u⟩ := unif k q
  --> r : ℕ;  u : ∀ (ω τ : Ω), (∀ e ∈ cube r, ω e = τ e) → |F ω - F τ| < ε
  obtain ⟨L, l, hL⟩ := T.big (#(cube r) * C)
  --> L : ℝ;  l : L > 0;  hL : ∀ (i j : Label), ↑(#(cube r)) * C ≤ L * d i j
  have := sub_pos.2 T.rate.2; have := (p 0).elim le_trans; have one n : (1 : ℝ) ≤ #(cube n) := Nat.one_le_cast.2 (Nat.succ_le_of_lt (by rw [card_cube]; /-> this✝ : 0 < 1 - α;  this : 0 ≤ C;  n : ℕ  ⊢ 0 < (2 * n + 1) ^ 3 * 3 -/ positivity))
  --> this✝ : 0 < 1 - α;  this : 0 ≤ C
  have := one r
  --> this : 1 ≤ ↑(#(cube r))
  obtain ⟨n, f⟩ := ((tendsto_add_atTop_nat r).eventually (folner (swap tied) (.mul ((continuous_of_discreteTopology (f := fun j : Label => gA (mX j))).comp (by fun_prop)) (by fun_prop))
    (by simp [swap, tied, env_comp, Zb_aut]) (ε := ε * (1 - α) / L / #(cube r)) (by positivity))).exists
  --> n : ℕ
  --> f : ∀ (ω τ : Ω), (∀ e ∈ cube (n + r), ω e = τ e) → ∑ e ∈ cube (n + r), |swap tied ω e - swap tied τ e| ≤ ε * (1 - α) / L / ↑(#(cube r)) * ↑(#(cube (n + r)))
  refine ⟨_, _, Problem.box n, ⟨0, by simp [Problem.box]⟩, ⟨one _, f⟩, fun m h σ s => ?_⟩
  --> m : (Ω → ℝ) → ℝ;  h : DLR (cube (n + r)) m;  σ : Site → ℝ;  s : ∀ (t : Site), σ t ∈ Set.Icc 0 1
  --> ⊢ ∑ t ∈ Problem.box n, … ≤ ↑(#(Problem.box n)) * (3 * ε)
  let H ω := F ((cube r).piecewise ω 0)
  have c : Continuous H := k.comp (continuous_pi fun e => by by_cases h : e ∈ cube r <;> simp [h] <;> fun_prop)
  have e ω : |F ω - H ω| ≤ ε := (u _ _ (by simp +contextual)).le
  have z {τ ω : Ω} (h : ∀ e ∈ cube r, τ e = ω e) : H τ = H ω := congrArg F (piecewise_congr _ h (by simp))
  have a := T.two ⟨one _, f⟩ h dlr_int 1 (φ := fun ω => ∑ t ∈ Problem.box n, σ t * H (ω ∘ (shift t).bond)) (b := 0) (C := #(cube (n + r)) * ‖d‖)
    (fun φ L b k R => ?_) (by fun_prop) ⟨l, fun f _ ω j => ?_, fun τ ω h => ?_⟩
  --> a : (m fun ω => ∑ t ∈ Problem.box n, σ t * H (ω ∘ ⇑(shift t).bond)) - ∫ (ω : Ω), (fun ω => ∑ t ∈ Problem.box n, σ t * H (ω ∘ ⇑(shift t).bond)) ω ∂Pr - 1 * (0 + L * (ε * (1 - α) / L / ↑(#(cube r)) * ↑(#(cube (n + r)))) / (1 - α)) ≤ 0
  · have b t : m (F <| · ∘ (shift t).bond) - ∫ ω, F ω ∂Pr ≤ m (H <| · ∘ (shift t).bond) - ∫ ω, H ω ∂Pr + 2 * ε := by
      have a := h.le (by cbm) fun ω => (abs_le.1 (e (ω ∘ (shift t).bond))).2; have b := (Mean.int Pr).ge (by cbm) fun ω => (abs_le.1 (e ω)).1
      --> a : (m fun ω => F (ω ∘ ⇑(shift t).bond) - H (ω ∘ ⇑(shift t).bond)) ≤ ε
      --> b : -ε ≤ ∫ (x : Ω), F x - H x ∂Pr
      rw [h.sub (by cbm) (by cbm)] at a; rw [integral_sub (by cbm) (by cbm)] at b; /-> a : ((m fun ω => F (ω ∘ ⇑(shift t).bond)) - m fun ω => H (ω ∘ ⇑(shift t).bond)) ≤ ε;  b : -ε ≤ ∫ (a : Ω), F a ∂Pr - ∫ (a : Ω), H a ∂Pr -/ linarith
    have v t := h.mul (f := (H <| · ∘ (shift t).bond)) (σ t) (by cbm)
    --> v : ∀ (t : Site), (m fun x => σ t * H (x ∘ ⇑(shift t).bond)) = σ t * m fun x => H (x ∘ ⇑(shift t).bond)
    rw [mean_sum h.1 (by cbm), integral_finset_sum _ (by cbm)] at a; simp only [v, integral_const_mul, integral_aut _ H] at a
    --> a : (∑ x ∈ Problem.box n, σ x * m fun x_1 => H (x_1 ∘ ⇑(shift x).bond)) - ∑ x ∈ Problem.box n, σ x * ∫ (ω : Ω), H ω ∂Pr - … ≤ 0
    grw [sum_le_sum fun t _ => mul_le_mul_of_nonneg_left (b t) (s t).1]; simp only [mul_add, mul_sub, sum_add_distrib, sum_sub_distrib]
    --> ⊢ (∑ x ∈ Problem.box n, σ x * m fun x_1 => H (x_1 ∘ ⇑(shift x).bond)) - ∑ x ∈ Problem.box n, σ x * ∫ (ω : Ω), H ω ∂Pr + ∑ x ∈ Problem.box n, σ x * (2 * ε) ≤ ↑(#(Problem.box n)) * (3 * ε)
    have w : (#(cube (n + r)) : ℝ) ≤ #(Problem.box n) * #(cube r) := by norm_cast; rw [card_cube, card_cube, card_box, ← mul_assoc, ← mul_pow]; gcongr; /-> ⊢ 2 * (n + r) + 1 ≤ (2 * n + 1) * (2 * r + 1) -/ linarith [(n * r).zero_le]
    grw [sub_nonpos.1 a, w, sum_le_sum fun t _ => mul_le_of_le_one_left (by positivity) (s t).2, sum_const, nsmul_eq_mul]; apply le_of_eq; /-> ⊢ 1 * (0 + L * (ε * (1 - α) / L / ↑(#(cube r)) * (↑(#(Problem.box n)) * ↑(#(cube r)))) / (1 - α)) + ↑(#(Problem.box n)) * (2 * ε) = ↑(#(Problem.box n)) * (3 * ε) -/ field
  --> l : L✝ > 0;  hL : ∀ (i j : Label), ↑(#(cube r)) * C ≤ L✝ * d i j
  --> f : ∀ (ω τ : Ω), (∀ e ∈ cube (n + r), ω e = τ e) → … ≤ ε * (1 - α) / L✝ / ↑(#(cube r)) * ↑(#(cube (n + r)))
  --> φ : Ω → ℝ;  b : ℝ;  k : BM φ;  R : Reg d (cube (n + r)) φ L b
  --> ⊢ m φ - ∫ (ω : Ω), φ ω ∂Pr ≤ 1 * b + L * (↑(#(cube (n + r))) * ‖d‖)
  · refine sub_le_iff_le_add'.2 (h.le k fun τ => sub_le_iff_le_add.1 ((Mean.int Pr).ge k fun ω => ?_))
    --> τ ω : Ω  ⊢ φ τ - (1 * b + L * (↑(#(cube (n + r))) * ‖d‖)) ≤ φ ω
    linarith [R.le τ ω, R.3 τ ((cube (n + r)).piecewise τ ω) (by simp +contextual)]
  --> f : Bond;  x✝ : f ∈ cube (n + r);  ω : Bond → Label;  j : Label
  --> ⊢ ∑ t ∈ Problem.box n, σ t * H (update ω f j ∘ ⇑(shift t).bond) ≤ ∑ t ∈ Problem.box n, σ t * H (ω ∘ ⇑(shift t).bond) + L * d j (ω f)
  · grw [← hL, ← sub_le_iff_le_add', ← sum_sub_distrib, ← sum_subset (inter_subset_left (s₂ := (cube r).image (f.1 - ·.1))) fun t a b => ?_,
      sum_le_card_nsmul _ _ C fun t _ => ?_, inter_subset_right, card_image_le, nsmul_eq_mul]
    --> t : Site;  x✝ : t ∈ Problem.box n ∩ image (fun x => f.1 - x.1) (cube r)
    --> ⊢ σ t * H (update ω f j ∘ ⇑(shift t).bond) - σ t * H (ω ∘ ⇑(shift t).bond) ≤ C
    · have := (s t).1; simp only [H]; grw [← (p (piecewise _ (ω ∘ _) _)).1, (p _).2, mul_zero, (s t).2]; /-> this : 0 ≤ σ t  ⊢ 1 * C - 0 ≤ C -/ simp
    --> t : Site;  a : t ∈ Problem.box n;  b : t ∉ Problem.box n ∩ image (fun x => f.1 - x.1) (cube r)
    --> ⊢ σ t * H (update ω f j ∘ ⇑(shift t).bond) - σ t * H (ω ∘ ⇑(shift t).bond) = 0
    · rw [sub_eq_zero]; congr 1; refine z fun e he => update_of_ne ?_ ..; rintro rfl; /-> f : ∀ (ω τ : Ω), (∀ e ∈ cube (n + r), ω e = τ e) → ∑ e ∈ cube (n + r), |swap tied ω e - swap tied τ e| ≤ ε * (1 - α) / L / ↑(#(cube r)) * ↑(#(cube (n + r)));  e : Bond;  he : e ∈ cube r;  x✝ : (shift t).bond e ∈ cube (n + r);  b : t ∉ Problem.box n ∩ image (fun x => ((shift t).bond e).1 - x.1) (cube r)  ⊢ False -/ exact b (mem_inter.2 ⟨a, mem_image.2 ⟨e, he, by simp⟩⟩)
  --> τ ω : Ω;  h : ∀ e ∈ cube (n + r), τ e = ω e
  --> ⊢ ∑ t ∈ Problem.box n, σ t * H (τ ∘ ⇑(shift t).bond) ≤ ∑ t ∈ Problem.box n, σ t * H (ω ∘ ⇑(shift t).bond) + 0
  · rw [add_zero]; /-> ⊢ ∑ t ∈ Problem.box n, σ t * H (τ ∘ ⇑(shift t).bond) ≤ ∑ t ∈ Problem.box n, σ t * H (ω ∘ ⇑(shift t).bond) -/ exact sum_le_sum fun t ht => (congrArg _ (z fun e he => h _ (shift_mem he ht))).le

theorem Tame.tensor (T : Tame d α lse) (l : 0 < c) (u : c < 1 - α) (k : Continuous F) (p : ∀ ω, 0 < F ω) (z : 0 < ∫ ω, F ω ∂Pr)
    (h : ∀ S, ∑ e ∈ S, ∫ ω, ent e ω (F <| update ω e ·) ∂Pr ≤ b) : c * (∫ ω, F ω * log (F ω) ∂Pr - (∫ ω, F ω ∂Pr) * log (∫ ω, F ω ∂Pr)) ≤ b := by
  refine le_of_forall_pos_le_add fun ε q => ?_
  --> ε : ℝ;  q : 0 < ε
  --> ⊢ c * (∫ (ω : Ω), F ω * log (F ω) ∂Pr - (∫ (ω : Ω), F ω ∂Pr) * log (∫ (ω : Ω), F ω ∂Pr)) ≤ b + ε
  obtain ⟨C, w⟩ : ∃ C, ∀ ω, F ω ∈ Set.Icc 0 C := (BM.of_continuous k).2.imp fun _ h ω => ⟨(p ω).le, le_of_abs_le (h ω)⟩
  have C0 := (p 0).trans_le (w 0).2
  --> C0 : 0 < C
  obtain ⟨S, δ, A, n, f, x⟩ := T.mix k w (ε := ε * (∫ ω, F ω ∂Pr) / C / c / 3) (by positivity)
  --> S : Finset Bond;  δ : ℝ;  A : Finset Site;  n : A.Nonempty;  f : Fol S δ
  --> x : ∀ (m : (Ω → ℝ) → ℝ), DLR S m → ∀ (σ : Site → ℝ), (∀ (t : Site), σ t ∈ Set.Icc 0 1) → ∑ t ∈ A, σ t * ((m fun x => F (x ∘ ⇑(shift t).bond)) - ∫ (ω : Ω), F ω ∂Pr) ≤ ↑(#A) * (3 * ((ε * ∫ (ω : Ω), F ω ∂Pr) / C / c / 3))
  obtain ⟨m, o, v⟩ := exists_loc S
  --> m : Ω → (Ω → ℝ) → ℝ;  o : ∀ (ω : Ω), Loc S ω (m ω)
  --> v : ∀ (F : Ω → ℝ), BM F → Measurable fun x => m x F
  generalize hy : ∫ ω, F ω ∂Pr = y at *
  --> y : ℝ;  hy : ∫ (ω : Ω), F ω ∂Pr = y;  z : 0 < y
  --> x : ∀ (m : (Ω → ℝ) → ℝ), DLR S m → ∀ (σ : Site → ℝ), (∀ (t : Site), σ t ∈ Set.Icc 0 1) → ∑ t ∈ A, σ t * (… - y) ≤ ↑(#A) * (3 * (ε * y / C / c / 3))
  --> ⊢ c * (∫ (ω : Ω), F ω * log (F ω) ∂Pr - y * log y) ≤ b + ε
  have B {F} (h : BM F) := Mean.isBM (o · |>.toDLR.1) h (v _ h)
  --> B : ∀ {F : Ω → ℝ}, BM F → BM fun x => m x F
  have M : DLR S (∫ ω, m ω · ∂Pr) := ⟨(Mean.int Pr).bind (o · |>.toDLR.1) v, fun e he F _ => by simp only [(o _).eq e he]⟩
  let G (F : Ω → ℝ) ω := c * (F ω * log (F ω)) - ∑ e ∈ S, ent e ω (F <| update ω e ·) - c * log y * F ω
  have g t : Continuous (G (F <| · ∘ (shift t).bond)) := .sub (.sub (.const_mul (.mul_log (by fun_prop)) _) (by fun_prop)) (by fun_prop)
  obtain ⟨L, _, r⟩ := T.reg (continuous_finset_sum A fun t _ => g t) S
  --> L : ℝ;  r : Reg d S (fun a => ∑ i ∈ A, G (fun x => F (x ∘ ⇑(shift i).bond)) a) L w✝
  have a := T.two f dlr_int M 0 (C := #S * ‖d‖) (fun φ L b k r => ?_) (by fun_prop) r
  swap
  --> h : ∀ (S : Finset Bond), ∑ e ∈ S, ∫ (ω : Ω), ent e ω fun x => F (update ω e x) ∂Pr ≤ b✝
  --> r✝ : Reg d S (fun a => ∑ i ∈ A, G (fun x => F (x ∘ ⇑(shift i).bond)) a) L✝ w✝;  φ : Ω → ℝ;  k : BM φ
  --> r : Reg d S φ L b  ⊢ ∫ (ω : Ω), φ ω ∂Pr - ∫ (ω : Ω), m ω φ ∂Pr ≤ 0 * b + L * (↑(#S) * ‖d‖)
  · rw [← integral_sub k.integrable (B k).integrable]; refine (Mean.int Pr).le (k.sub (B k)) fun ω => ?_
    --> ω : Ω  ⊢ φ ω - m ω φ ≤ 0 * b + L * (↑(#S) * ‖d‖)
    have := (o ω).le (F := (-1 * φ ·)) (c := L * (#S * ‖d‖) - φ ω) fun τ => by simpa [piecewise_same, add_comm] using r.le ω (S.piecewise τ ω)
    --> this : (m ω fun x => -1 * φ x) ≤ L * (↑(#S) * ‖d‖) - φ ω
    rw [(o ω).mul] at this; /-> this : -1 * m ω φ ≤ L * (↑(#S) * ‖d‖) - φ ω -/ linarith
  --> a : ∫ (ω : Ω), ∑ i ∈ A, G (fun x => F (x ∘ ⇑(shift i).bond)) ω ∂Pr - ∫ (ω : Ω), m ω fun a => ∑ i ∈ A, G (fun x => F (x ∘ ⇑(shift i).bond)) a ∂Pr - 0 * (w✝ + L * δ / (1 - α)) ≤ 0
  rw [zero_mul, sub_zero, sub_nonpos, integral_finset_sum _ (by cbm)] at a
  --> a : ∑ i ∈ A, ∫ (a : Ω), … ∂Pr ≤ ∫ (ω : Ω), m ω fun a => ∑ i ∈ A, G (fun x => F (x ∘ ⇑(shift i).bond)) a ∂Pr
  refine sub_le_iff_le_add'.1 (le_of_nsmul_le_nsmul_right n.card_ne_zero ((card_nsmul_le_sum _ _ _ fun t _ => ?_).trans (a.trans ((Mean.int Pr).le (B (by cbm)) fun ω => ?_))))
  --> t : Site;  x✝ : t ∈ A
  --> ⊢ c * (∫ (ω : Ω), F ω * log (F ω) ∂Pr - y * log y) - b ≤ ∫ (a : Ω), G (fun x => F (x ∘ ⇑(shift t).bond)) a ∂Pr
  · generalize shift t = g
    --> g : Aut
    --> ⊢ c * (∫ (ω : Ω), F ω * log (F ω) ∂Pr - y * log y) - b ≤ ∫ (a : Ω), G (fun x => F (x ∘ ⇑g.bond)) a ∂Pr
    have i : Continuous fun ω : Ω => F (ω ∘ g.bond) * log (F (ω ∘ g.bond)) := .mul_log (by fun_prop)
    replace i := (BM.of_continuous i).integrable (μ := Pr) |>.const_mul c
    --> i : Integrable (fun x => c * (F (x ∘ ⇑g.bond) * log (F (x ∘ ⇑g.bond)))) Pr
    rw [integral_sub (by exact i.sub (by cbm)) (by cbm), integral_sub i (by cbm), integral_finset_sum _ (by cbm), integral_const_mul, integral_const_mul, integral_aut g F, integral_aut g fun ω => F ω * log (F ω), hy]
    --> ⊢ … ≤ c * ∫ (ω : Ω), F ω * log (F ω) ∂Pr - ∑ i ∈ S, ∫ (a : Ω), ent i a fun x => (fun x => F (x ∘ ⇑g.bond)) (update a i x) ∂Pr - c * log y * y
    have := h (S.map g.bond.symm.toEmbedding)
    --> this : ∑ e ∈ Finset.map g.bond.symm.toEmbedding S, ∫ (ω : Ω), ent e ω fun x => F (update ω e x) ∂Pr ≤ b
    rw [sum_map, sum_congr rfl fun _ _ => (integral_aut g _).symm] at this; simp [ent, lin, Gibbs.pi, update_comp_equiv, env_comp, cav_aut] at this ⊢; linarith
  --> ω : Ω  ⊢ (m ω fun a => ∑ i ∈ A, G (fun x => F (x ∘ ⇑(shift i).bond)) a) ≤ #A • ε
  have s t := (o ω).tensor T f l.le u (F := (F <| · ∘ (shift t).bond)) (by fun_prop) fun _ => p _
  --> s : ∀ (t : Site), (0 < m ω fun x => F (x ∘ ⇑(shift t).bond)) ∧ (m ω fun ω => c * (F (ω ∘ ⇑(shift t).bond) * log (F (ω ∘ ⇑(shift t).bond))) - ∑ e ∈ S, ent e ω fun x => F (update ω e x ∘ ⇑(shift t).bond)) ≤ c * ((m ω fun x => F (x ∘ ⇑(shift t).bond)) * log (m ω fun x => F (x ∘ ⇑(shift t).bond)))
  have := x _ (o ω).toDLR _ fun t => ⟨(div_pos (s t).1 C0).le, (div_le_one C0).2 ((o ω).le fun _ => (w _).2)⟩
  --> this : ∑ t ∈ A, (m ω fun x => F (x ∘ ⇑(shift t).bond)) / C * ((m ω fun x => F (x ∘ ⇑(shift t).bond)) - y) ≤ ↑(#A) * (3 * (ε * y / C / c / 3))
  refine le_trans ?_ ((mul_le_mul_of_nonneg_left this (a := c * C / y) (by positivity)).trans_eq (by rw [nsmul_eq_mul]; /-> ⊢ c * C / y * (↑(#A) * (3 * (ε * y / C / c / 3))) = ↑(#A) * ε -/ field))
  --> ⊢ … ≤ c * C / y * ∑ t ∈ A, (m ω fun x => F (x ∘ ⇑(shift t).bond)) / C * ((m ω fun x => F (x ∘ ⇑(shift t).bond)) - y)
  rw [mean_sum (o ω).toDLR.1 (by cbm), mul_sum]; gcongr 1 with t
  --> t : Site;  a✝ : t ∈ A  ⊢ m ω (G fun x => F (x ∘ ⇑(shift t).bond)) ≤ c * C / y * (… * …)
  obtain ⟨a, b⟩ := s t
  --> h : ∀ (S : Finset Bond), ∑ e ∈ S, ∫ (ω : Ω), ent e ω fun x => F (update ω e x) ∂Pr ≤ b✝
  --> a : 0 < m ω fun x => F (x ∘ ⇑(shift t).bond)
  --> b : (m ω fun ω => c * (F (ω ∘ ⇑(shift t).bond) * log (F (ω ∘ ⇑(shift t).bond))) - ∑ e ∈ S, ent e ω fun x => F (update ω e x ∘ ⇑(shift t).bond)) ≤ c * ((m ω fun x => F (x ∘ ⇑(shift t).bond)) * log (m ω fun x => F (x ∘ ⇑(shift t).bond)))
  have i := log_le_sub_one_of_pos (div_pos a z)
  --> i : log ((m ω fun x => F (x ∘ ⇑(shift t).bond)) / y) ≤ (m ω fun x => F (x ∘ ⇑(shift t).bond)) / y - 1
  rw [log_div a.ne' z.ne', sub_le_iff_le_add] at i
  --> i : log (m ω fun x => F (x ∘ ⇑(shift t).bond)) ≤ (m ω fun x => F (x ∘ ⇑(shift t).bond)) / y - 1 + log y
  simp only [G]; grw [(o ω).sub, b, (o ω).mul, i]; apply le_of_eq; /-> ⊢ (c * (… * (… / y - 1 + log y)) - c * log y * m ω fun ω => F (ω ∘ ⇑(shift t).bond)) = c * C / y * ((m ω fun x => F (x ∘ ⇑(shift t).bond)) / C * ((m ω fun x => F (x ∘ ⇑(shift t).bond)) - y)) -/ field
end IR
end Mag
end
end

section -- IR.Moment
/-! Herbst's argument for κ(ΓBΓ)_ee. -/
noncomputable section
namespace Mag.IR
open MeasureTheory Function Finset Numerics Filter Topology Mag.Gibbs RealInnerProductSpace Mag.Root
open Real hiding pi
variable {B : L2 →L[ℝ] L2} {k : ℕ} {S : Finset Bond} (x : Env) (e f : Bond) (ω : Ω)

theorem tame (F : IR.Num.Facts) : Tame (iD · ·) iAlpha lse := by
  refine ⟨(iD_pos · ·), fun _ _ => by norm_num [iD], F.2.1.1, by simp [funext_iff, lse], fun e ω φ ψ c h => ?_, fun p h k => ?_⟩
  --> e : Bond;  ω : Ω;  φ ψ : Label → ℝ;  c : ℝ;  h : ∀ (j : Label), φ j ≤ ψ j + c
  --> ⊢ lse e ω φ ≤ lse e ω ψ + c
  · have q (φ : Label → ℝ) := lin_pos e ω (exp_pos <| φ ·)
    --> q : ∀ (φ : Label → ℝ), 0 < lin e ω fun x => rexp (φ x)
    rw [lse, lse, log_le_iff_le_exp (q _), exp_add, exp_log (q _), ← lin_mul]; /-> ⊢ (lin e ω fun x => rexp (φ x)) ≤ lin e ω fun x => rexp (ψ x) * rexp c -/ exact lin_mono _ _ (by simpa [← exp_add])
  --> e✝ : Bond;  τ✝ ω✝ : Ω;  φ✝ : Label → ℝ;  L✝ : ℝ;  p : 0 < L✝
  --> h : ∀ (i j : Label), φ✝ i ≤ φ✝ j + L✝ * iD ↑i ↑j;  k : τ✝ e✝ = ω✝ e✝
  --> ⊢ lse e✝ τ✝ φ✝ ≤ lse e✝ ω✝ φ✝ + L✝ * iAlpha * |tied e✝ τ✝ - tied e✝ ω✝|
  simp only [tied, Zb_self, coe_env, k]; /-> ⊢ lse e✝ τ✝ φ✝ ≤ lse e✝ ω✝ φ✝ + L✝ * iAlpha * |gA (mX ↑(ω✝ e✝)) * (cav (env τ✝) e✝ / (1 - mX ↑(ω✝ e✝) * cav (env τ✝) e✝)) - gA (mX ↑(ω✝ e✝)) * (cav (env ω✝) e✝ / (1 - mX ↑(ω✝ e✝) * cav (env ω✝) e✝))| -/ exact lse_lip F p h (cav_mem ..) (cav_mem ..) _
theorem lin_sub (φ ψ) : lin e ω (fun j => φ j - ψ j) = lin e ω φ - lin e ω ψ := by simp [lin, mul_sub]
theorem ent_eq {φ} (h : ∀ j, 0 < φ j) : ∃ l : Label → ℝ, lin e ω (exp <| l ·) = 1 ∧ ∀ c : Label → ℝ, ent e ω φ - lin e ω (fun j => c j * φ j) = E (cav (env ω) e) fun j => (l j - c j) * φ j := by
  have p := lin_pos e ω h
  --> p : 0 < lin e ω φ
  refine ⟨fun j => log (φ j) - log (lin e ω φ), by simp [exp_sub, exp_log, h, p, div_eq_mul_inv, lin_mul, p.ne'], fun c => ?_⟩
  --> c : Label → ℝ
  --> ⊢ … = E (cav (env ω) e) fun j => ((fun j => log (φ j) - log (lin e ω φ)) j - c j) * φ j
  rw [ent, ← lin_mul]; simp only [lin, E, Gibbs.pi, ← sum_sub_distrib]; congr! 1; /-> x✝ : Label;  a✝ : x✝ ∈ univ  ⊢ cpi (cav (env ω) e) x✝ * (φ x✝ * log (φ x✝)) - cpi (cav (env ω) e) x✝ * (φ x✝ * log (∑ j, cpi (cav (env ω) e) j * φ j)) - cpi (cav (env ω) e) x✝ * (c x✝ * φ x✝) = cpi (cav (env ω) e) x✝ * ((log (φ x✝) - log (∑ j, cpi (cav (env ω) e) j * φ j) - c x✝) * φ x✝) -/ ring

def psi := proj (del e + tmat x (rho e))
theorem gam_psi : gam x (del e) = ((1 + x e) / mKb) • psi x e := by
  have a : (3 : ℝ) • proj (del e) = rho e + del e := by simp [rho, rhoOp_apply]
  have b : tmat x (del e) = (x e : ℝ) • (del e + tmat x (rho e)) := by ext f; /-> f : Bond  ⊢ ((tmat x) (del e)).fn f = (↑(x e) • (del e + (tmat x) (rho e))).fn f -/ by_cases h : f = e <;> simp [tmat_apply, fld_del, h, mul_left_comm, mul_add]
  rw [gam_eq, ← map_smul, ← map_smul, a]; simp only [psi, map_add, b, map_smul]; /-> ⊢ mKb⁻¹ • (proj (del e) + (proj ((tmat x) (rho e)) + ↑(x e) • (proj (del e) + proj ((tmat x) (rho e))))) = ((1 + ↑(x e)) / mKb) • (proj (del e) + proj ((tmat x) (rho e))) -/ module
def hat := (1 - mHi * cav x f)⁻¹ • psi (cut x f) f
theorem psi_update (j) : psi (env (update ω f j)) e = psi (cut (env ω) f) e + (mX j * iR j (cav (env ω) f) * Gb (cut (env ω) f) e f) • hat (env ω) f := by
  have h := Ok.of (cav_mem ω f); have := h.hi; have := h.lab j; have := cav_ne' (env ω) f j
  --> h : Ok (cav (env ω) f);  this✝¹ : 0 < 1 - mHi * cav (env ω) f;  this✝ : 0 < 1 - mX ↑j * cav (env ω) f
  --> this : 1 - cav (env ω) f * mX ↑j ≠ 0
  simp only [hat, psi, ← map_smul, ← map_add, iR]; generalize 1 - mHi * _ = u at *; congr 1; ext a
  --> u : ℝ;  this : 0 < u;  a : Bond
  --> ⊢ (del e + (tmat (env (update ω f j))) (rho e)).fn a = (del e + (tmat (cut (env ω) f)) (rho e) + (mX ↑j * (u / (1 - mX ↑j * cav (env ω) f)) * Gb (cut (env ω) f) e f) • u⁻¹ • (del f + (tmat (cut (env ω) f)) (rho f))).fn a
  have c : fld (cut (env ω) f) (rho f) f = cav (env ω) f := Gb_self ..
  by_cases h : a = f <;> simp [tmat_apply, fld_cut (env _) f, h, coe_env, Gb, c] <;> field
def X (B : L2 →L[ℝ] L2) (e : Bond) (ω : Ω) := mK (ω e) * ⟪gam (env ω) (del e), B (gam (env ω) (del e))⟫
theorem X_eq : X B e ω = gA (mX (ω e)) * (⟪psi (env ω) e, B (psi (env ω) e)⟫ / mKb) := by
  simp [X, gam_psi, inner_smul_left, inner_smul_right, mK, gA, coe_env, field]
theorem X_own (j) : X B e (update ω e j) = iW j (cav (env ω) e) * (⟪hat (env ω) e, B (hat (env ω) e)⟫ / mKb) := by
  have : psi (env (update ω e j)) e = iR j (cav (env ω) e) • hat (env ω) e := by
    have h := Ok.of (cav_mem ω e); have := h.hi; have := h.lab j
    --> h : Ok (cav (env ω) e);  this✝ : 0 < 1 - mHi * cav (env ω) e;  this : 0 < 1 - mX ↑j * cav (env ω) e
    rw [psi_update, Gb_self, ← cav, hat, iR]; generalize 1 - mHi * _ = u at *; match_scalars; /-> u : ℝ;  this : 0 < u  ⊢ 1 + mX ↑j * (u / (1 - mX ↑j * cav (env ω) e)) * cav (env ω) e * (u⁻¹ * 1) = u / (1 - mX ↑j * cav (env ω) e) * (u⁻¹ * 1) -/ field
  simp [X_eq, this, inner_smul_left, inner_smul_right, iW]; /-> ⊢ gA (mX ↑j) * (iR (↑j) (cav (env ω) e) * (iR (↑j) (cav (env ω) e) * ⟪hat (env ω) e, B (hat (env ω) e)⟫) / mKb) = gA (mX ↑j) * iR (↑j) (cav (env ω) e) ^ 2 * … -/ ring
theorem Gb_update (j) : Gb (env (update ω f j)) e f = Gb (cut (env ω) f) e f * (iR j (cav (env ω) f) / (1 - mHi * cav (env ω) f)) := by
  have := (Ok.of (cav_mem ω f)).hi
  --> this : 0 < 1 - mHi * cav (env ω) f
  rw [Gb, fld_self]; simp [iR, coe_env, Gb]; generalize 1 - mHi * _ = u at *; /-> u : ℝ;  this : 0 < u  ⊢ ((fld (cut (env ω) f)) (rho e)).fn f / (1 - mX ↑j * cav (env ω) f) = ((fld (cut (env ω) f)) (rho e)).fn f * (u / (1 - mX ↑j * cav (env ω) f) / u) -/ field
@[fun_prop] theorem cont_lab : Continuous fun ω : Ω => (ω e : ℕ) := continuous_of_discreteTopology.comp (continuous_apply e)
@[fun_prop] theorem cont_gA : Continuous gA := by unfold gA; fun_prop
@[fun_prop] theorem cont_X : Continuous (X B e) := by unfold X; /-> ⊢ Continuous fun ω => mK ↑(ω e) * ⟪(gam (env ω)) (del e), B ((gam (env ω)) (del e))⟫ -/ fun_prop
@[fun_prop] theorem cont_Y {f : Ω → ℝ} (h : Continuous f) : Continuous (f · ^ iQ k) := h.rpow_const fun _ => .inr (iQ_pos k).le
@[fun_prop] theorem cont_up (j) : Continuous fun ω : Ω => update ω e j := by fun_prop
def wt (k) := if f = e then iV k - exp (iC k (ω e)) * ((1 + (1 + mX (ω e)) * Zb (env ω) e e) * (2 - (1 - 2 * mX (ω e)) * Zb (env ω) e e))
  else exp (iC k (ω e)) * (gA (mX (ω f)) * Gb (env ω) e f ^ 2)
@[fun_prop] theorem cont_wt : Continuous (wt e f · k) := by unfold wt; /-> ⊢ Continuous fun x => if f = e then iV k - rexp (iC k ↑(x e)) * ((1 + (1 + mX ↑(x e)) * Zb (env x) e e) * (2 - (1 - 2 * mX ↑(x e)) * Zb (env x) e e)) else rexp (iC k ↑(x e)) * (gA (mX ↑(x f)) * Gb (env x) e f ^ 2) -/ split_ifs <;> fun_prop
theorem wt_own (j) : letI g := cav (env ω) e; wt e e (update ω e j) k = iV k - exp (iC k j) * ((1 + g) * (2 - g) * (iR j g / (1 - mHi * g)) ^ 2) := by
  have h := Ok.of (cav_mem ω e); have := h.hi; have := h.lab j
  --> h : Ok (cav (env ω) e);  this✝ : 0 < 1 - mHi * cav (env ω) e;  this : 0 < 1 - mX ↑j * cav (env ω) e
  simp [wt, Zb_self (env _), coe_env, iR]; generalize 1 - mHi * _ = u at *; /-> u : ℝ;  this : 0 < u  ⊢ (1 + (1 + mX ↑j) * (cav (env ω) e / (1 - mX ↑j * cav (env ω) e))) * (2 - (1 - 2 * mX ↑j) * (cav (env ω) e / (1 - mX ↑j * cav (env ω) e))) = … * (u / (1 - mX ↑j * cav (env ω) e) / u) ^ 2 -/ field
theorem sum_wt (h : e ∉ S) : ∑ f ∈ insert e S, wt e f ω k ≤ iV k := by
  rw [sum_insert h, ← update_eq_self e ω]; grw [wt_own, ← ward_cut' ω h, sub_add, sub_le_self_iff, sub_nonneg, sum_mul, mul_sum]; gcongr 1 with f hf
  --> f : Bond;  hf : f ∈ S
  --> ⊢ wt e f (update ω e (ω e)) k ≤ rexp (iC k ↑(ω e)) * (gA (mX ↑(ω f)) * Gb (cut (env ω) e) e f ^ 2 * (iR (↑(ω e)) (cav (env ω) e) / (1 - mHi * cav (env ω) e)) ^ 2)
  rw [wt, if_neg (by grind), Gb_symm, Gb_update, Gb_symm]; /-> ⊢ rexp (iC k ↑(update ω e (ω e) e)) * (gA (mX ↑(update ω e (ω e) f)) * (Gb (cut (env ω) e) e f * …) ^ 2) ≤ rexp (iC k ↑(ω e)) * (gA (mX ↑(ω f)) * Gb (cut (env ω) e) e f ^ 2 * (iR (↑(ω e)) (cav (env ω) e) / (1 - mHi * cav (env ω) e)) ^ 2) -/ simp [mul_pow, mul_assoc]

theorem cont_cur (v) : Continuous fun ω => kOp (env ω) (gam (env ω) v) :=
  Continuous.congr (f := fun ω => fld (env ω) (proj v) - (2 : ℝ) • tmat (env ω) (proj v)) (by fun_prop) fun ω => by
    --> ⊢ (fld (env ω)) (proj v) - 2 • (tmat (env ω)) (proj v) = (kOp (env ω)) ((gam (env ω)) v)
    ext e; have := mKb_pos; have := Val.add_pos (env ω e); simp [gam_apply, tmat_apply, kap]; /-> e : Bond;  this✝ : 0 < mKb;  this : 0 < 1 + ↑(env ω e)  ⊢ ((fld (env ω)) (proj v)).fn e - 2 * (↑(env ω e) * ((fld (env ω)) (proj v)).fn e) = mKb * (1 - 2 * ↑(env ω e)) / (1 + ↑(env ω e)) * ((1 + ↑(env ω e)) * ((fld (env ω)) (proj v)).fn e / mKb) -/ field
structure Form (B : L2 →L[ℝ] L2) : Prop where
  comm : Comm B
  pos : ∀ v, 0 ≤ ⟪v, B v⟫
theorem Form.gram (h : Form B) (u v) : ∃ a b : ℂ, b.normSq = ⟪v, B v⟫ / mKb ∧ ∀ t : ℝ, ⟪u + t • v, B (u + t • v)⟫ / mKb = (a + t • b).normSq := by
  have p v := div_nonneg (h.2 v) mKb_pos.le
  --> p : ∀ (v : L2), 0 ≤ ⟪v, B v⟫ / mKb
  obtain ⟨b, c, e⟩ : ∃ b c, ∀ t : ℝ, ⟪u + t • v, B (u + t • v)⟫ / mKb = ⟪v, B v⟫ / mKb * (t * t) + b * t + c :=
    ⟨(⟪u, B v⟫ + ⟪v, B u⟫) / mKb, ⟪u, B u⟫ / mKb, fun t => by simp [inner_add_left, inner_add_right, inner_smul_left, inner_smul_right]; /-> t : ℝ  ⊢ (⟪u, B u⟫ + t * ⟪v, B u⟫ + t * (⟪u, B v⟫ + t * ⟪v, B v⟫)) / mKb = ⟪v, B v⟫ / mKb * (t * t) + (⟪u, B v⟫ + ⟪v, B u⟫) / mKb * t + ⟪u, B u⟫ / mKb -/ ring⟩
  have d := discrim_le_zero fun t => e t ▸ p _
  --> d : discrim (⟪v, B v⟫ / mKb) b c ≤ 0
  have z : 0 ≤ c := by simpa using (p _).trans_eq (e 0)
  simp only [e, discrim] at d ⊢; rw [← sq_sqrt (p v)] at d ⊢; generalize √_ = a at d ⊢
  --> a : ℝ;  d : b ^ 2 - 4 * a ^ 2 * c ≤ 0
  --> ⊢ ∃ a_1 b_1, Complex.normSq b_1 = a ^ 2 ∧ ∀ (t : ℝ), a ^ 2 * (t * t) + b * t + c = Complex.normSq (a_1 + t • b_1)
  obtain rfl | n := eq_or_ne a 0
  --> d : b ^ 2 - 4 * 0 ^ 2 * c ≤ 0
  --> ⊢ ∃ a b_1, Complex.normSq b_1 = 0 ^ 2 ∧ ∀ (t : ℝ), 0 ^ 2 * (t * t) + b * t + c = Complex.normSq (a + t • b_1)
  · exact ⟨√c, 0, by simp [z, show b = 0 by simpa using d]⟩
  --> n : a ≠ 0
  refine ⟨⟨b / 2 / a, √(4 * a ^ 2 * c - b ^ 2) / 2 / a⟩, a, by simp [sq], fun t => ?_⟩
  --> t : ℝ
  --> ⊢ a ^ 2 * (t * t) + b * t + c = Complex.normSq ({ re := b / 2 / a, im := √(4 * a ^ 2 * c - b ^ 2) / 2 / a } + t • ↑a)
  simp [Complex.normSq_apply]; field_simp; rw [sq_sqrt (by linarith)]; /-> ⊢ a ^ 2 * (t * (a ^ 2 * t + b) + c) * 2 ^ 2 = (b + a ^ 2 * t * 2) ^ 2 + (a ^ 2 * c * 4 - b ^ 2) -/ ring
theorem Form.nonneg (h : Form B) (e ω) : 0 ≤ X B e ω := mul_nonneg (mK_pos _).le (h.2 _)
theorem Form.aut (h : Form B) (g : Aut) (e ω) : X B e (ω ∘ g.bond) = X B (g.bond e) ω := by simp [X, env_comp, ← pull_del e g.bond, gam_pull, ← h.1 g]
def col (B k e f ω) := ent f ω (fun j => X B e (update ω f j) ^ iQ (k + 1)) - avg f ω fun ω => wt e f ω k * X B e ω ^ iQ (k + 1)
theorem Form.sum_col (h : Form B) (F : IR.Num.Facts) (p : ∀ e ω, 0 < X B e ω) (hk : k < iSteps) {f} (hf : f ∉ S) (ω) : ∑ e ∈ insert f S, col B k e f ω ≤ 0 := by
  obtain ⟨n, c⟩ := exists_cell F (cav_mem ω f)
  --> n : ℕ;  c : Cell n (cav (env ω) f)
  have V := div_nonneg (h.2 (hat (env ω) f)) mKb_pos.le
  --> V : 0 ≤ ⟪hat (env ω) f, B (hat (env ω) f)⟫ / mKb
  have W {S a b} (h : f ∉ S) (p : 0 ≤ a) (q : 0 ≤ b) : ∑ e ∈ S, Gb (cut (env ω) f) f e ^ 2 * iCol (ω e) a b ≤ _ := (ward_cut ω h p q).trans (c.budget p q)
  --> W : ∀ {S : Finset Bond} {a b : ℝ}, f ∉ S → 0 ≤ a → 0 ≤ b → ∑ e ∈ S, Gb (cut (env ω) f) f e ^ 2 * iCol (↑(ω e)) a b ≤ iBudget n a b
  refine le_trans ?_ (mul_nonpos_of_nonpos_of_nonneg (F.2.2.2.2.1 k hk n c.lt) (rpow_nonneg V (iQ (k + 1))))
  --> ⊢ ∑ e ∈ insert f S, col B k e f ω ≤ (∑ j ∈ range mN, iOwn (k + 1) n j (rexp (iC k j) * (iBudget n 1 0 * (iR j (iG n) / (1 - mHi * iG (n + 1))) ^ 2) - iV k) + iBudget n (rexp (iB k n 0)) (rexp (iB k n 1))) * (⟪hat (env ω) f, B (hat (env ω) f)⟫ / mKb) ^ iQ (k + 1)
  rw [sum_insert hf, add_mul]; gcongr
  --> ⊢ col B k f f ω ≤ (∑ j ∈ range mN, …) * …
  · obtain ⟨l, a, b⟩ := ent_eq f ω fun j => rpow_pos_of_pos (p f (update ω f j)) (iQ (k + 1))
    --> l : Label → ℝ;  a : (lin f ω fun x => rexp (l x)) = 1
    --> b : ∀ (c : Label → ℝ), ((ent f ω fun j => X B f (update ω f j) ^ iQ (k + 1)) - lin f ω fun j => c j * X B f (update ω f j) ^ iQ (k + 1)) = E (cav (env ω) f) fun j => (l j - c j) * X B f (update ω f j) ^ iQ (k + 1)
    grw [col, avg, b, ← c.own a, E_mul]; unfold E; gcongr 2 with j; /-> j : Label;  a✝ : j ∈ univ  ⊢ 0 ≤ cpi (cav (env ω) f) j -/ exact (c.ok.pos j).le
    --> j : Label;  a✝ : j ∈ univ
    --> ⊢ (fun j => (l j - wt f f (update ω f j) k) * X B f (update ω f j) ^ iQ (k + 1)) j ≤ (fun x => (l x + (rexp (iC k ↑x) * (iBudget n 1 0 * (iR (↑x) (iG n) / (1 - mHi * iG (n + 1))) ^ 2) - iV k)) * iW (↑x) (cav (env ω) f) ^ iQ (k + 1) * …) j
    have w := c.ok.w j; have t := c.budget zero_le_one le_rfl; have := c.ok.r j; have := c.ok.hi; have := (okG n).r j; have := (okG (n + 1)).hi; have := mHi_nonneg
    --> w : 0 < iW (↑j) (cav (env ω) f)
    --> t : (1 + cav (env ω) f) * (1 * (2 - cav (env ω) f) + 0 * (2 * mHi - (1 - mHi) * cav (env ω) f)) ≤ iBudget n 1 0
    --> this✝³ : 0 < iR (↑j) (cav (env ω) f);  this✝² : 0 < 1 - mHi * cav (env ω) f
    --> this✝¹ : 0 < iR (↑j) (iG n);  this✝ : 0 < 1 - mHi * iG (n + 1);  this : 0 ≤ mHi
    have : 0 ≤ (1 + cav (env ω) f) * (2 - cav (env ω) f) := by simpa using ward_cut' ω (notMem_empty f)
    simp only [X_own, wt_own, mul_rpow w.le V, ← mul_assoc (_ - _), one_mul, zero_mul, add_zero] at t ⊢
    --> t : (1 + cav (env ω) f) * (2 - cav (env ω) f) ≤ iBudget n 1 0
    --> ⊢ (l j - (iV k - rexp (iC k ↑j) * ((1 + cav (env ω) f) * (2 - cav (env ω) f) * (iR (↑j) (cav (env ω) f) / (1 - mHi * cav (env ω) f)) ^ 2))) * iW (↑j) (cav (env ω) f) ^ iQ (k + 1) * … ≤ (l j + (rexp (iC k ↑j) * (iBudget n 1 0 * (iR (↑j) (iG n) / (1 - mHi * iG (n + 1))) ^ 2) - iV k)) * iW (↑j) (cav (env ω) f) ^ iQ (k + 1) * (⟪hat (env ω) f, B (hat (env ω) f)⟫ / mKb) ^ iQ (k + 1)
    grw [← t, ← (c.r j).1, ← c.hi]; /-> ⊢ … ≤ (l j + (rexp (iC k ↑j) * ((1 + cav (env ω) f) * (2 - cav (env ω) f) * (iR (↑j) (cav (env ω) f) / (1 - mHi * cav (env ω) f)) ^ 2) - iV k)) * … * … -/ linarith
  --> ⊢ ∑ x ∈ S, col B k x f ω ≤ … * …
  grw [← W hf (exp_nonneg _) (exp_nonneg _), sum_mul]; gcongr with e he
  --> e : Bond;  he : e ∈ S
  --> ⊢ col B k e f ω ≤ Gb (cut (env ω) f) f e ^ 2 * iCol (↑(ω e)) (rexp (iB k n 0)) (rexp (iB k n 1)) * …
  have z : e ≠ f := by grind
  obtain ⟨l, a, b⟩ := ent_eq f ω fun j => rpow_pos_of_pos (p e (update ω f j)) (iQ (k + 1))
  --> l : Label → ℝ;  a : (lin f ω fun x => rexp (l x)) = 1
  --> b : ∀ (c : Label → ℝ), ((ent f ω fun j => X B e (update ω f j) ^ iQ (k + 1)) - lin f ω fun j => c j * X B e (update ω f j) ^ iQ (k + 1)) = E (cav (env ω) f) fun j => (l j - c j) * X B e (update ω f j) ^ iQ (k + 1)
  obtain ⟨u, v, x, y⟩ := h.gram (psi (cut (env ω) f) e) (hat (env ω) f)
  --> u v : ℂ;  x : Complex.normSq v = ⟪hat (env ω) f, B (hat (env ω) f)⟫ / mKb
  --> y : ∀ (t : ℝ), ⟪psi (cut (env ω) f) e + t • hat (env ω) f, B (psi (cut (env ω) f) e + t • hat (env ω) f)⟫ / mKb = Complex.normSq (u + t • v)
  have s {b} (h : 0 ≤ b) := (le_div_iff₀ (iCol_pos (ω e) (a := 0.0001) (by norm_num) h)).2 ((sum_singleton ..).ge.trans (W (notMem_singleton.2 z.symm) (by norm_num) h))
  --> s : ∀ {b : ℝ}, 0 ≤ b → Gb (cut (env ω) f) f e ^ 2 ≤ iBudget n 1e-4 b / iCol (↑(ω e)) 1e-4 b
  have := gA_pos (ω e)
  --> this : 0 < gA (mX ↑(ω e))
  convert mul_le_mul_of_nonneg_right (c.complex hk (ω e) a (le_min (s le_rfl) (s zero_le_one)) u v) (rpow_nonneg this.le (iQ (k + 1))) using 1
  --> ⊢ col B k e f ω = (E (cav (env ω) f) fun j => (l j - Gb (cut (env ω) f) f e ^ 2 * rexp (iC k ↑(ω e)) * (iW (↑j) (cav (env ω) f) / (1 - mHi * cav (env ω) f) ^ 2)) * Complex.normSq (u + (mX ↑j * iR (↑j) (cav (env ω) f) * Gb (cut (env ω) f) f e) • v) ^ iQ (k + 1)) * gA (mX ↑(ω e)) ^ iQ (k + 1)
  · rw [col, avg, b, E_mul]; congr! 2 with j
    --> j : Label
    --> ⊢ (l j - wt e f (update ω f j) k) * X B e (update ω f j) ^ iQ (k + 1) = … * gA (mX ↑(ω e)) ^ iQ (k + 1)
    rw [wt, if_neg z.symm, X_eq, psi_update, y, Gb_update, Gb_symm, update_of_ne z, update_self, mul_rpow this.le (Complex.normSq_nonneg _), iW, mul_pow, div_pow]; ring
  --> ⊢ … = Gb (cut (env ω) f) f e ^ 2 * iRoom k n ↑(ω e) * Complex.normSq v ^ iQ (k + 1) * gA (mX ↑(ω e)) ^ iQ (k + 1)
  rw [iRoom, iPow_pos this, x]; /-> ⊢ … = Gb (cut (env ω) f) f e ^ 2 * (iCol (↑(ω e)) (rexp (iB k n 0)) (rexp (iB k n 1)) / gA (mX ↑(ω e)) ^ iQ (k + 1)) * (⟪hat (env ω) f, B (hat (env ω) f)⟫ / mKb) ^ iQ (k + 1) * gA (mX ↑(ω e)) ^ iQ (k + 1) -/ field
theorem Form.shift (h : Form B) {ε : ℝ} (p : 0 < ε) : Form (B + ε • 1) ∧ ∀ e ω, 0 < X (B + ε • 1) e ω := by
  have a v : ε * ‖v‖ ^ 2 ≤ ⟪v, (B + ε • 1 : L2 →L[ℝ] L2) v⟫ := by simpa [inner_add_right, inner_smul_right] using h.2 v
  refine ⟨⟨h.1.add (Comm.one.smul _), fun v => le_trans (by positivity) (a v)⟩, fun e ω => mul_pos (mK_pos _) (lt_of_lt_of_le ?_ (a _))⟩
  --> e : Bond;  ω : Ω  ⊢ 0 < ε * ‖(gam (env ω)) (del e)‖ ^ 2
  have : gam (env ω) (del e) ≠ 0 := fun z => by simpa [z] using congr($(proj_kOp_gam (env ω) (del e)) e)
  positivity

variable [Law] [Exact]
theorem int_le {F G : Ω → ℝ} (h : ∀ ω, avg 0 ω F ≤ avg 0 ω G) (a : Continuous F := by fun_prop) (b : Continuous G := by fun_prop) : ∫ ω, F ω ∂Pr ≤ ∫ ω, G ω ∂Pr := by
  rw [← int_avg 0 a, ← int_avg 0 b]; /-> ⊢ ∫ (ω : Ω), avg 0 ω F ∂Pr ≤ ∫ (ω : Ω), avg 0 ω G ∂Pr -/ exact integral_mono (by cbm) (by cbm) h
namespace Form
variable (h : Form B) (F : IR.Num.Facts)
seal X wt
include h F
theorem one : ∫ ω, X B 0 ω ∂Pr ≤ exp iInv * B (del 0) 0 := by
  have g (g : Aut) ω a : gam (env (ω ∘ g.bond)) (del a) = pull g.bond (gam (env ω) (del (g.bond a))) := by rw [← gam_pull, pull_del]; /-> ⊢ (gam (env (ω ∘ ⇑g.bond))) (del a) = (gam (env ω ∘ ⇑g.bond)) (del a) -/ rfl
  have s x a b : gam x (del a) b = gam x (del b) a := by simpa using gam_symm x (del a) (del b)
  have t v b : B v b = ⟪B.adjoint (del b), v⟫ := by simp [B.adjoint_inner_left]
  have a := integral_swap (U := fun ω a => mK (ω a) • gam (env ω) (del a)) (V := fun ω a => B (gam (env ω) (del a))) (U' := fun ω b => kOp (env ω) (gam (env ω) (del b)))
    (V' := fun ω b => gam (env ω) (B.adjoint (del b))) (fun ω a b => by simp [t, ← gam_symm, s _ a b, coe_env, kap_mX]) (fun k => by simp [g, ← h.1 k]) ⟨by fun_prop, by fun_prop, cont_cur _, by fun_prop⟩
  --> a : ∫ (ω : Ω), ⟪mK ↑(ω 0) • (gam (env ω)) (del 0), B ((gam (env ω)) (del 0))⟫ ∂Pr = ∫ (ω : Ω), ⟪(kOp (env ω)) ((gam (env ω)) (del 0)), (gam (env ω)) ((ContinuousLinearMap.adjoint B) (del 0))⟫ ∂Pr
  have b := integral_swap (U := fun ω a => gam (env ω) (del a)) (V := fun _ a => B (del a)) (U' := fun ω b => gam (env ω) (del b)) (V' := fun _ b => B.adjoint (del b))
    (fun ω a b => by simp [t, s _ a b]) fun k => by simp [g, h.1.ker]
  --> b : ∫ (ω : Ω), ⟪(gam (env ω)) (del 0), B (del 0)⟫ ∂Pr = ∫ (ω : Ω), ⟪(gam (env ω)) (del 0), (ContinuousLinearMap.adjoint B) (del 0)⟫ ∂Pr
  have c x u v : ⟪kOp x (gam x u), gam x v⟫ = ⟪gam x u, v⟫ := by rw [← gam_symm, gam_kOp x (gam_mem x u)]
  simp only [c, real_inner_smul_left, ← X.eq_1] at a
  --> a : ∫ (ω : Ω), X B 0 ω ∂Pr = ∫ (ω : Ω), ⟪(gam (env ω)) (del 0), (ContinuousLinearMap.adjoint B) (del 0)⟫ ∂Pr
  have d : ∫ ω, ⟪gam (env ω) (del 0), B (del 0)⟫ + ⟪gam (env ω) (del 0), B.adjoint (del 0)⟫ - X B 0 ω ∂Pr ≤ ∫ _, exp iInv * B (del 0) 0 ∂Pr := int_le fun ω => by
    --> ω : Ω
    --> ⊢ (avg 0 ω fun ω => ⟪(gam (env ω)) (del 0), B (del 0)⟫ + ⟪(gam (env ω)) (del 0), (ContinuousLinearMap.adjoint B) (del 0)⟫ - X B 0 ω) ≤ avg 0 ω fun x => rexp iInv * (B (del 0)).fn 0
    obtain ⟨n, c⟩ := exists_cell F (cav_mem ω 0)
    --> n : ℕ;  c : Cell n (cav (env ω) 0)
    have : 0 ≤ B (del 0) 0 := by simpa using h.2 (del 0)
    grw [avg, avg, lin_const, ← F.2.2.2.2.2.2.1 n c.lt, ← c.top, E_mul]; refine lin_mono _ _ fun j => ?_
    --> j : Label
    --> ⊢ ⟪(gam (env (update ω 0 j))) (del 0), B (del 0)⟫ + ⟪(gam (env (update ω 0 j))) (del 0), …⟫ - X B 0 (update ω 0 j) ≤ 1 / mK ↑j * (B (del 0)).fn 0
    have := h.2 (mK j • gam (env (update ω 0 j)) (del 0) - del 0); have p := mK_pos j
    --> this : 0 ≤ ⟪mK ↑j • (gam (env (update ω 0 j))) (del 0) - del 0, B (mK ↑j • (gam (env (update ω 0 j))) (del 0) - del 0)⟫
    --> p : 0 < mK ↑j
    simp [X, inner_sub_left, inner_sub_right, inner_smul_left, inner_smul_right, B.adjoint_inner_right] at this ⊢; field_simp; /-> this : mK ↑j * ⟪(gam (env (update ω 0 j))) (del 0), B (del 0)⟫ ≤ mK ↑j * (mK ↑j * ⟪(gam (env (update ω 0 j))) (del 0), B ((gam (env (update ω 0 j))) (del 0))⟫ - (B ((gam (env (update ω 0 j))) (del 0))).fn 0) + (B (del 0)).fn 0  ⊢ (… + (B ((gam (env (update ω 0 j))) (del 0))).fn 0) * mK ↑j ≤ (B (del 0)).fn 0 + mK ↑j ^ 2 * ⟪(gam (env (update ω 0 j))) (del 0), B ((gam (env (update ω 0 j))) (del 0))⟫ -/ linarith
  --> d : ∫ (ω : Ω), ⟪(gam (env ω)) (del 0), B (del 0)⟫ + ⟪(gam (env ω)) (del 0), (ContinuousLinearMap.adjoint B) (del 0)⟫ - X B 0 ω ∂Pr ≤ ∫ (x : Ω), rexp iInv * (B (del 0)).fn 0 ∂Pr
  rw [integral_sub (by cbm) (by cbm), integral_add (by cbm) (by cbm)] at d; /-> d : ∫ (a : Ω), ⟪(gam (env a)) (del 0), B (del 0)⟫ ∂Pr + ∫ (a : Ω), ⟪(gam (env a)) (del 0), …⟫ ∂Pr - ∫ (a : Ω), X B 0 a ∂Pr ≤ … -/ simpa [a, b] using d
theorem entropy (p : ∀ e ω, 0 < X B e ω) (hk : k < iSteps) (S) : ∑ f ∈ S, ∫ ω, ent f ω (fun j => X B 0 (update ω f j) ^ iQ (k + 1)) ∂Pr ≤ iV k * ∫ ω, X B 0 ω ^ iQ (k + 1) ∂Pr := by
  have c e f : Continuous (col B k e f) := .sub (cont_ent f (continuous_pi fun j => (cont_Y (cont_X e)).comp (cont_up f j)))
    (cont_lin f (continuous_pi fun j => ((cont_wt e f).mul (cont_Y (cont_X e))).comp (cont_up f j)))
  have n := notMem_erase 0 S
  --> n : 0 ∉ S.erase 0
  refine (sum_le_sum_of_subset_of_nonneg (insert_erase_subset 0 S) fun f _ _ => integral_nonneg fun ω => ?_).trans ?_
  --> f : Bond;  x✝¹ : f ∈ insert 0 (S.erase 0);  x✝ : f ∉ S;  ω : Ω
  --> ⊢ 0 ω ≤ ent f ω fun j => X B 0 (update ω f j) ^ iQ (k + 1)
  · have a j := rpow_pos_of_pos (p 0 (update ω f j)) (iQ (k + 1)); have b := lin_pos f ω a
    --> a : ∀ (j : Label), 0 < X B 0 (update ω f j) ^ iQ (k + 1)
    --> b : 0 < lin f ω fun j => X B 0 (update ω f j) ^ iQ (k + 1)
    have := lin_mono f ω fun j => mul_le_mul_of_nonneg_left (log_le_sub_one_of_pos (div_pos b (a j))) (a j).le
    --> this : (lin f ω fun j => X B 0 (update ω f j) ^ iQ (k + 1) * log ((lin f ω fun j => X B 0 (update ω f j) ^ iQ (k + 1)) / X B 0 (update ω f j) ^ iQ (k + 1))) ≤ lin f ω fun j => X B 0 (update ω f j) ^ iQ (k + 1) * ((lin f ω fun j => X B 0 (update ω f j) ^ iQ (k + 1)) / X B 0 (update ω f j) ^ iQ (k + 1) - 1)
    simp only [log_div b.ne' (a _).ne', mul_sub, mul_div_cancel₀ _ (a _).ne', lin_sub, lin_mul] at this; /-> this : (… * log … - lin f ω fun j => X B 0 (update ω f j) ^ iQ (k + 1) * log (X B 0 (update ω f j) ^ iQ (k + 1))) ≤ (lin f ω fun j => lin f ω fun j => X B 0 (update ω f j) ^ iQ (k + 1)) - (lin f ω fun j => X B 0 (update ω f j) ^ iQ (k + 1)) * 1 -/ simpa [ent]
  --> ⊢ ∑ i ∈ insert 0 (S.erase 0), ∫ (ω : Ω), ent i ω fun j => X B 0 (update ω i j) ^ iQ (k + 1) ∂Pr ≤ …
  have a : ∑ f ∈ insert 0 (S.erase 0), ∫ ω, col B k 0 f ω ∂Pr ≤ 0 := by
    choose T g a b using exists_transport 0
    --> T : Bond ≃ Bond;  g : Bond → Aut;  a : ∀ (f : Bond), (g f).bond f = 0
    --> b : ∀ (f : Bond), (g f).bond 0 = T f
    have z : T 0 = 0 := by rw [← b, a]
    have := integral_nonpos (μ := Pr) (h.sum_col F p hk (mt (mem_map' T.toEmbedding).1 n))
    --> this : ∫ (x : Ω), ∑ e ∈ insert (T.toEmbedding 0) (Finset.map T.toEmbedding (S.erase 0)), col B k e (T.toEmbedding 0) x ∂Pr ≤ 0
    rw [integral_finset_sum _ (by cbm), ← map_insert, sum_map] at this; refine le_trans (sum_congr rfl fun f _ => ?_).le this
    --> this : ∑ x ∈ insert 0 (S.erase 0), ∫ (a : Ω), col B k (T.toEmbedding x) (T.toEmbedding 0) a ∂Pr ≤ 0
    --> f : Bond;  x✝ : f ∈ insert 0 (S.erase 0)
    --> ⊢ ∫ (ω : Ω), col B k 0 f ω ∂Pr = ∫ (a : Ω), col B k (T.toEmbedding f) (T.toEmbedding 0) a ∂Pr
    have u (ω : Ω) j : update (ω ∘ (g f).bond) f j = update ω 0 j ∘ (g f).bond := by rw [← a f, update_comp_eq_of_injective _ (g f).bond.injective]
    have v : 0 = T f ↔ f = 0 := by rw [← T.injective.eq_iff (a := f), z, eq_comm]
    rw [← integral_aut (g f)]; /-> ⊢ ∫ (ω : Ω), col B k 0 f (ω ∘ ⇑(g f).bond) ∂Pr = ∫ (a : Ω), col B k (T.toEmbedding f) (T.toEmbedding 0) a ∂Pr -/ simp only [col, ent, avg, lin, Gibbs.pi, u, h.aut, env_comp, cav_aut, wt, Zb_aut, Gb_aut, a, b, comp_apply, Equiv.coe_toEmbedding, z, v]
  simp (disch := cbm) only [col, integral_sub, sum_sub_distrib, sub_nonpos] at a
  --> a : ∑ x ∈ insert 0 (S.erase 0), ∫ (a : Ω), ent x a fun j => X B 0 (update a x j) ^ iQ (k + 1) ∂Pr ≤ ∑ x ∈ insert 0 (S.erase 0), ∫ (a : Ω), avg x a fun ω => wt 0 x ω k * X B 0 ω ^ iQ (k + 1) ∂Pr
  grw [a, sum_congr rfl fun f _ => int_avg f (by fun_prop), ← integral_finset_sum _ (by cbm), ← integral_const_mul]
  --> ⊢ ∫ (a : Ω), ∑ i ∈ insert 0 (S.erase 0), wt 0 i a k * X B 0 a ^ iQ (k + 1) ∂Pr ≤ ∫ (a : Ω), iV k * X B 0 a ^ iQ (k + 1) ∂Pr
  exact integral_mono (by cbm) (by cbm) fun ω => (sum_mul ..).ge.trans (mul_le_mul_of_nonneg_right (sum_wt 0 ω n) (rpow_nonneg (p ..).le _))
theorem strict (p : ∀ e ω, 0 < X B e ω) (hk : k ≤ iSteps) {I} (i : ∫ ω, X B 0 ω ∂Pr ≤ exp I) : ∫ ω, X B 0 ω ^ iQ k ∂Pr ≤ exp ((iLog k + I) * iQ k) := by
  induction k with | zero => simpa [iQ, iLog] | succ k i
  --> i : k ≤ iSteps → ∫ (ω : Ω), X B 0 ω ^ iQ k ∂Pr ≤ rexp ((iLog k + I) * iQ k);  hk : k + 1 ≤ iSteps
  --> ⊢ ∫ (ω : Ω), X B 0 ω ^ iQ (k + 1) ∂Pr ≤ rexp ((iLog (k + 1) + I) * iQ (k + 1))
  specialize i (by omega); have := sub_pos.2 F.2.1.1.2; have := iQ_pos k; have := iQ_pos (k + 1)
  --> i : ∫ (ω : Ω), X B 0 ω ^ iQ k ∂Pr ≤ rexp ((iLog k + I) * iQ k);  this✝¹ : 0 < 1 - iAlpha
  --> this✝ : 0 < iQ k;  this : 0 < iQ (k + 1)
  have z : 0 < ∫ ω, X B 0 ω ^ iQ (k + 1) ∂Pr := by simpa [rpow_def_of_pos, p] using integral_exp_pos (μ := Pr) (f := fun ω => log (X B 0 ω) * iQ (k + 1)) (by simp only [← rpow_def_of_pos, p]; /-> ⊢ Integrable (fun x => X B 0 x ^ iQ (k + 1)) Pr -/ cbm)
  have e := (tame F).tensor (c := 0.999 * (1 - iAlpha)) (by positivity) (by linarith) (cont_Y (cont_X 0)) (fun _ => rpow_pos_of_pos (p ..) _) z (h.entropy F p hk)
  --> e : 0.999 * (1 - iAlpha) * (∫ (ω : Ω), X B 0 ω ^ iQ (k + 1) * log (X B 0 ω ^ iQ (k + 1)) ∂Pr - (∫ (ω : Ω), X B 0 ω ^ iQ (k + 1) ∂Pr) * log (∫ (ω : Ω), X B 0 ω ^ iQ (k + 1) ∂Pr)) ≤ iV k * ∫ (ω : Ω), X B 0 ω ^ iQ (k + 1) ∂Pr
  obtain ⟨m, hm⟩ : ∃ m, _ = exp m := ⟨_, (exp_log z).symm⟩
  --> m : ℝ;  hm : ∫ (ω : Ω), X B 0 ω ^ iQ (k + 1) ∂Pr = rexp m
  obtain ⟨r, r0, hr⟩ : ∃ r > 0, r = 1 - iQ k / iQ (k + 1) := ⟨_, sub_pos.2 ((div_lt_one this).2 (iQ_lt k)), rfl⟩
  rw [← le_div_iff₀' (by positivity), sub_le_iff_le_add, hm, log_exp, mul_div_right_comm] at e
  --> e : … ≤ iV k / (0.999 * (1 - iAlpha)) * rexp m + rexp m * m
  rw [iLog, sum_range_succ, ← iLog, hm, exp_le_exp]; generalize iV k / _ = v at *
  --> v : ℝ;  e : ∫ (ω : Ω), X B 0 ω ^ iQ (k + 1) * log (X B 0 ω ^ iQ (k + 1)) ∂Pr ≤ v * rexp m + rexp m * m
  --> ⊢ m ≤ (iLog k + v * (1 / iQ k - 1 / iQ (k + 1)) + I) * iQ (k + 1)
  have w : Integrable _ Pr := (BM.of_continuous (cont_Y (k := k + 1) (cont_X (B := B) 0)).mul_log).integrable
  --> w : Integrable (fun a => X B 0 a ^ iQ (k + 1) * log (X B 0 a ^ iQ (k + 1))) Pr
  have a : ∫ ω, (1 + r * (m + v)) * X B 0 ω ^ iQ (k + 1) - r * (X B 0 ω ^ iQ (k + 1) * log (X B 0 ω ^ iQ (k + 1))) ∂Pr ≤ ∫ ω, exp (r * (m + v)) * X B 0 ω ^ iQ k ∂Pr :=
    integral_mono (.sub (by cbm) (w.const_mul _)) (by cbm) fun ω => by
      --> ω : Ω
      --> ⊢ (1 + r * (m + v)) * X B 0 ω ^ iQ (k + 1) - r * (X B 0 ω ^ iQ (k + 1) * log (X B 0 ω ^ iQ (k + 1))) ≤ rexp (r * (m + v)) * X B 0 ω ^ iQ k
      simp only [rpow_def_of_pos (p ..), log_exp]; generalize log (X B 0 ω) = l
      --> l : ℝ
      --> ⊢ (1 + r * (m + v)) * rexp (l * iQ (k + 1)) - r * (rexp (l * iQ (k + 1)) * (l * iQ (k + 1))) ≤ rexp (r * (m + v)) * rexp (l * iQ k)
      refine le_trans (by linarith) ((mul_le_mul_of_nonneg_right (add_one_le_exp (r * (m + v - l * iQ (k + 1)))) (exp_nonneg (l * iQ (k + 1)))).trans_eq ?_)
      --> ⊢ rexp (r * (m + v - l * iQ (k + 1))) * rexp (l * iQ (k + 1)) = rexp (r * (m + v)) * rexp (l * iQ k)
      simp only [← exp_add, hr]; congr 1; /-> ⊢ (1 - iQ k / iQ (k + 1)) * (m + v - l * iQ (k + 1)) + l * iQ (k + 1) = (1 - iQ k / iQ (k + 1)) * (m + v) + l * iQ k -/ field
  rw [integral_sub (by cbm) (w.const_mul _)] at a; simp only [integral_const_mul, hm] at a; grw [e, i] at a
  --> a : (1 + r * (m + v)) * rexp m - r * (v * rexp m + rexp m * m) ≤ rexp (r * (m + v)) * rexp ((iLog k + I) * iQ k)
  have b : exp m ≤ _ := le_trans (by linarith) a
  --> b : rexp m ≤ rexp (r * (m + v)) * rexp ((iLog k + I) * iQ k)
  rw [← exp_add, exp_le_exp, hr] at b; field_simp at b ⊢; /-> b : m * iQ (k + 1) ≤ (iQ (k + 1) - iQ k) * (m + v) + iQ k * iQ (k + 1) * (iLog k + I)  ⊢ m * iQ k ≤ iQ k * iQ (k + 1) * iLog k + (iQ (k + 1) - iQ k) * v + iQ k * iQ (k + 1) * I -/ linarith
theorem moment (hk : k ≤ iSteps) : ∫ ω, X B 0 ω ^ iQ k ∂Pr ≤ (exp (iLog k + iInv) * B (del 0) 0) ^ iQ k := by
  have : 0 ≤ B (del 0) 0 := by simpa using h.2 (del 0)
  have c : Continuous fun ε => (exp (iLog k + iInv) * (B (del 0) 0 + ε)) ^ iQ k := by fun_prop (disch := simp [(iQ_pos k).le])
  refine ge_of_tendsto (x := 𝓝[>] 0) ((c.tendsto' 0 _ (by simp)).mono_left nhdsWithin_le_nhds) (eventually_nhdsWithin_of_forall fun ε (p : 0 < ε) => ?_)
  --> ε : ℝ;  p : 0 < ε
  --> ⊢ ∫ (ω : Ω), X B 0 ω ^ iQ k ∂Pr ≤ (rexp (iLog k + iInv) * ((B (del 0)).fn 0 + ε)) ^ iQ k
  have ⟨a, b⟩ := h.shift p
  --> a : Form (B + ε • 1);  b : ∀ (e : Bond) (ω : Ω), 0 < X (B + ε • 1) e ω
  refine le_trans (integral_mono (by cbm) (by cbm) fun ω => rpow_le_rpow (h.nonneg ..) ?_ (iQ_pos k).le) ((a.strict F b hk ((a.one F).trans (le_exp_log _))).trans_eq ?_)
  --> ω : Ω  ⊢ X B 0 ω ≤ X (B + ε • 1) 0 ω
  · simp [X, mK_pos, inner_add_right, inner_smul_right, p]
  --> ⊢ rexp ((iLog k + log (rexp iInv * ((B + ε • 1) (del 0)).fn 0)) * iQ k) = …
  simp (disch := positivity) [exp_mul, exp_add, exp_log, mul_assoc]
theorem cap {b t} (l : B (del 0) 0 ≤ b) (b0 : 0 < b) (t0 : 0 < t) : ∫ ω, max 0 (⟪gam (env ω) (del 0), B (gam (env ω) (del 0))⟫ - b * iMult t (ω 0)) ∂Pr ≤ b * t := by
  have : 0 ≤ B (del 0) 0 := by simpa using h.2 (del 0)
  have := iQ_pos iSteps; have := sub_pos.2 ((iQ_ge 0).trans_lt (strictMono_nat_of_lt_succ iQ_lt F.2.2.2.2.2.2.2.1))
  --> this✝ : 0 < iQ iSteps;  this : 0 < iQ iSteps - 1
  have a : ∫ ω, exp (iZ (ω 0)) * X B 0 ω ^ iQ iSteps ∂Pr ≤ ∫ ω, X B 0 ω ^ iQ iSteps ∂Pr := int_le fun ω => by
    --> ω : Ω
    --> ⊢ (avg 0 ω fun ω => rexp (iZ ↑(ω 0)) * X B 0 ω ^ iQ iSteps) ≤ avg 0 ω fun ω => X B 0 ω ^ iQ iSteps
    obtain ⟨n, c⟩ := exists_cell F (cav_mem ω 0)
    --> n : ℕ;  c : Cell n (cav (env ω) 0)
    have V := div_nonneg (h.2 (hat (env ω) 0)) mKb_pos.le
    --> V : 0 ≤ ⟪hat (env ω) 0, B (hat (env ω) 0)⟫ / mKb
    simp only [avg, X_own, mul_rpow (c.ok.w _).le V, ← mul_assoc, lin_mul, update_self]; gcongr
    --> ⊢ (lin 0 ω fun x => rexp (iZ ↑x) * iW (↑x) (cav (env ω) 0) ^ iQ iSteps) ≤ lin 0 ω fun x => iW (↑x) (cav (env ω) 0) ^ iQ iSteps
    refine sub_nonpos.1 (le_trans ?_ (div_nonpos_of_nonpos_of_nonneg (b := 10000) ((c.own (l := 0) (by simp [E, sum_cpi]) ..).trans (F.2.2.2.2.2.1 n c.lt)) (by simp)))
    --> ⊢ (… - …) ≤ (E (cav (env ω) 0) fun j => (0 j + 10000 * (rexp (iZ ↑j) - 1)) * iW (↑j) (cav (env ω) 0) ^ iQ iSteps) / 10000
    simp only [E, lin, sum_div, ← sum_sub_distrib, Gibbs.pi, Pi.zero_apply]; gcongr 1; /-> x : Label;  a✝ : x ∈ univ  ⊢ cpi (cav (env ω) 0) x * (rexp (iZ ↑x) * iW (↑x) (cav (env ω) 0) ^ iQ iSteps) - cpi (cav (env ω) 0) x * iW (↑x) (cav (env ω) 0) ^ iQ iSteps ≤ cpi (cav (env ω) 0) x * ((0 + 10000 * (rexp (iZ ↑x) - 1)) * iW (↑x) (cav (env ω) 0) ^ iQ iSteps) / 10000 -/ linarith
  grw [h.moment F le_rfl, l, ← div_le_one (by positivity)] at a
  --> a : (∫ (ω : Ω), rexp (iZ ↑(ω 0)) * X B 0 ω ^ iQ iSteps ∂Pr) / (rexp (iLog iSteps + iInv) * b) ^ iQ iSteps ≤ 1
  refine le_trans ?_ (mul_le_of_le_one_right (by positivity) a)
  --> ⊢ … ≤ b * t * ((∫ (ω : Ω), rexp (iZ ↑(ω 0)) * X B 0 ω ^ iQ iSteps ∂Pr) / (rexp (iLog iSteps + iInv) * b) ^ iQ iSteps)
  rw [← integral_div, ← integral_const_mul]; refine integral_mono_of_nonneg (.of_forall fun _ => le_max_left ..) (by cbm) (.of_forall fun ω => ?_)
  --> ω : Ω  ⊢ (fun ω => …) ω ≤ (fun a => b * t * (rexp (iZ ↑(a 0)) * X B 0 a ^ iQ iSteps / …)) ω
  have := h.2 (gam (env ω) (del 0)); have k := mK_pos (ω 0)
  --> this : 0 ≤ ⟪(gam (env ω)) (del 0), B ((gam (env ω)) (del 0))⟫;  k : 0 < mK ↑(ω 0)
  simp only [X, iMult]; generalize ⟪gam (env ω) (del 0), _⟫ = v, iQ iSteps = q, iLog iSteps + iInv = M at *
  --> v q M : ℝ;  this✝¹ : 0 < q;  this✝ : 0 < q - 1
  --> a : (∫ (ω : Ω), rexp (iZ ↑(ω 0)) * X B 0 ω ^ q ∂Pr) / (rexp M * b) ^ q ≤ 1;  this : 0 ≤ v
  --> ⊢ max 0 (v - b * ((1 - 1 / q) * rexp ((q * (M - log (mK ↑(ω 0))) - log (q * t) - iZ ↑(ω 0)) / (q - 1)))) ≤ b * t * (rexp (iZ ↑(ω 0)) * (mK ↑(ω 0) * v) ^ q / (rexp M * b) ^ q)
  generalize e : (_ - iZ _) / (q - 1) = y
  --> y : ℝ;  e : (q * (M - log (mK ↑(ω 0))) - log (q * t) - iZ ↑(ω 0)) / (q - 1) = y
  --> ⊢ max 0 (v - b * ((1 - 1 / q) * rexp y)) ≤ b * t * (rexp (iZ ↑(ω 0)) * (mK ↑(ω 0) * v) ^ q / (rexp M * b) ^ q)
  have w := one_add_mul_self_le_rpow_one_add (s := v / (b * exp y) - 1) (p := q) (by simp; positivity) (by linarith)
  --> w : 1 + q * (v / (b * rexp y) - 1) ≤ (1 + (v / (b * rexp y) - 1)) ^ q
  have z : exp (iZ (ω 0)) = exp (M * q - log (mK (ω 0)) * q - log (q * t) + y - y * q) := by subst e; congr 1; /-> w : 1 + q * (v / (b * rexp ((q * (M - log (mK ↑(ω 0))) - log (q * t) - iZ ↑(ω 0)) / (q - 1))) - 1) ≤ (1 + (v / (b * rexp ((q * (M - log (mK ↑(ω 0))) - log (q * t) - iZ ↑(ω 0)) / (q - 1))) - 1)) ^ q  ⊢ iZ ↑(ω 0) = … + (q * (M - log (mK ↑(ω 0))) - log (q * t) - iZ ↑(ω 0)) / (q - 1) - (q * (M - log (mK ↑(ω 0))) - log (q * t) - iZ ↑(ω 0)) / (q - 1) * q -/ field
  simp (disch := positivity) only [add_sub_cancel, exp_sub, exp_add, exp_mul, exp_log, div_rpow, mul_rpow] at w z ⊢
  --> w : 1 + q * (v / (b * rexp y) - 1) ≤ v ^ q / (b ^ q * rexp y ^ q)
  --> z : rexp (iZ ↑(ω 0)) = rexp M ^ q / mK ↑(ω 0) ^ q / (q * t) * rexp y / rexp y ^ q
  --> ⊢ … ≤ b * t * (rexp (iZ ↑(ω 0)) * (mK ↑(ω 0) ^ q * v ^ q) / (rexp M ^ q * b ^ q))
  refine max_le (by positivity) ?_; rw [z]; field_simp at w ⊢; /-> w : (b * rexp y + q * (v - b * rexp y)) * b ^ q * rexp y ^ q ≤ b * rexp y * v ^ q  ⊢ b ^ q * rexp y ^ q * (q * v - b * rexp y * (q - 1)) ≤ b * rexp y * v ^ q -/ linarith
end Form
end IR
end Mag
end
end

section -- IR.Spec
/-! Caps on (ΓKΓ)_ee, under the exact law. -/
namespace Mag.IR
open Numerics
class Spec [Law] : Prop where
  cap (S : Finset Site) : ∫ ω, max 0 (∑ s ∈ S, gam (env ω) (flow s) 0 ^ 2 - iCap (ω 0)) ∂Pr ≤ iTail
end IR
end Mag
end

section -- IR.Main
/-! K is Cap's W plus a positive kernel with a small diagonal. -/
namespace Mag.IR
open Numerics Finset MeasureTheory RealInnerProductSpace Mag.Root Filter Topology
open Mag.Cap (W form)
variable {B : L2 →L[ℝ] L2} {μ : ℝ}

theorem Form.res (h : Form B) (p : 0 < μ) : Form (resOp μ * B) := by
  have d i v : diffOp i (B v) = B (diffOp i v) := by simp [diffOp, h.1 _]
  refine ⟨.mul (fun g v => (resOp_comm v p (pull_lapOp g)).symm) h.1, fun v => ?_⟩
  --> v : L2  ⊢ 0 ≤ ⟪v, (resOp μ * B) v⟫
  have := lapOp_resOp v p; rw [ContinuousLinearMap.mul_apply, ← resOp_symm _ _ p]; generalize resOp μ v = y at this
  --> y : L2;  this : lapOp y + μ • y = v  ⊢ 0 ≤ ⟪y, B v⟫
  simp only [← this, map_add, show B (lapOp y) = lapOp (B y) by simp [lapOp, d, h.1 _], inner_add_right, map_smul, inner_smul_right, ← lapOp_symm, inner_lapOp, d]
  --> ⊢ 0 ≤ ∑ x, ⟪(diffOp x) y, B ((diffOp x) y)⟫ + μ * ⟪y, B y⟫
  positivity [h.2 y, sum_nonneg (s := univ) fun i _ => h.2 (diffOp i y)]
theorem le_res (S v) (p : 0 < μ) : ∑ s ∈ S, ⟪flow s, v⟫ ^ 2 ≤ ⟪v, resOp μ v⟫ + μ * ‖∑ s ∈ S, ⟪flow s, v⟫ • flow s‖ ^ 2 := by
  set z := ∑ s ∈ S, ⟪flow s, v⟫ • flow s
  --> ⊢ ∑ s ∈ S, ⟪flow s, v⟫ ^ 2 ≤ ⟪v, (resOp μ) v⟫ + μ * ‖z‖ ^ 2
  have a : ⟪z, v⟫ = ∑ s ∈ S, ⟪flow s, v⟫ ^ 2 ∧ ⟪z, lapOp z⟫ = ⟪z, v⟫ := by
    simp +contextual [z, sum_inner, inner_smul_left, sq, lapOp_flow, inner_sum, inner_smul_right, inner_flow_dsite]
  have := lapOp_resOp v p; rw [← a.1]; clear_value z; generalize resOp μ v = y at this; subst this
  --> y : L2
  --> a : ⟪z, lapOp y + μ • y⟫ = ∑ s ∈ S, ⟪flow s, lapOp y + μ • y⟫ ^ 2 ∧ ⟪z, lapOp z⟫ = ⟪z, lapOp y + μ • y⟫
  --> ⊢ ⟪z, lapOp y + μ • y⟫ ≤ ⟪lapOp y + μ • y, y⟫ + μ * ‖z‖ ^ 2
  have : 0 ≤ ⟪lapOp (z - y), z - y⟫ + μ * ‖z - y‖ ^ 2 := by simp only [inner_lapOp, real_inner_self_eq_norm_sq]; /-> ⊢ 0 ≤ ∑ x, ‖(diffOp x) (z - y)‖ ^ 2 + μ * ‖z - y‖ ^ 2 -/ positivity
  simp [norm_sub_sq_real, inner_sub_left, inner_sub_right, inner_add_left, inner_add_right, inner_smul_left, inner_smul_right, real_inner_comm z, lapOp_symm z y] at this a ⊢
  --> this : 0 ≤ ⟪z, lapOp z⟫ - ⟪z, lapOp y⟫ - (⟪z, lapOp y⟫ - ⟪lapOp y, y⟫) + μ * (‖z‖ ^ 2 - 2 * ⟪z, y⟫ + ‖y‖ ^ 2)
  --> a : ⟪z, lapOp y⟫ + μ * ⟪z, y⟫ = ∑ x ∈ S, (⟪flow x, lapOp y⟫ + μ * ⟪flow x, y⟫) ^ 2 ∧ ⟪z, lapOp z⟫ = ⟪z, lapOp y⟫ + μ * ⟪z, y⟫
  --> ⊢ ⟪z, lapOp y⟫ + μ * ⟪z, y⟫ ≤ ⟪lapOp y, y⟫ + μ * ‖y‖ ^ 2 + μ * ‖z‖ ^ 2
  linarith [a.2]
noncomputable def conv := ∑ s ∈ Problem.box rSize, RP.w s • pull (shift s).bond
theorem conv_del (a b) : conv (del a) b = Cap.same RP.w a b := by simp [conv, Cap.same, Prod.ext_iff, ← eq_sub_iff_add_eq', ite_and]; /-> ⊢ (if a.1 - b.1 ∈ Problem.box rSize then if b.2 = a.2 then RP.w (a.1 - b.1) else 0 else 0) = if a.2 = b.2 then RP.w (a.1 - b.1) else 0 -/ grind [RP.w_box]
theorem conv_pull (t v) : pull (shift t).bond (conv v) = conv (pull (shift t).bond v) := by ext; /-> e✝ : Bond  ⊢ ((pull (shift t).bond) (conv v)).fn e✝ = (conv ((pull (shift t).bond) v)).fn e✝ -/ simp [conv, add_right_comm]
theorem W_eq (v) : W v = lapOp (conv (proj v)) := .trans (b := conv (lapOp (proj v))) (by simp [W, conv]) (by simp [lapOp, diffOp, conv_pull])
theorem lap_same {v : L2} {f a} (h : ∀ b, v b = Cap.same f a b) (b) : lapOp v b = Cap.same (lap f) a b := by
  simp only [lapOp_apply, lap_apply, h, Cap.same, Fin.sum_univ_three]; split <;> ring_nf

variable [Fact Cap.Wave.Facts] (F : IR.Top.Facts)
include F
theorem form_W : Form W := by
  have p := le_inner_of_ker (B := conv) (σ := 0) (by simpa [conv_del] using! Cap.pos_scal (c := 0) F.1.1.le)
  --> p : ∀ (v : L2), 0 * ‖v‖ ^ 2 ≤ ⟪v, conv v⟫
  refine ⟨Cap.W_pull, fun v => ?_⟩
  --> v : L2  ⊢ 0 ≤ ⟪v, W v⟫
  rw [← Cap.inner_proj_W, W_eq, ← lapOp_symm, inner_lapOp]
  --> ⊢ 0 ≤ ∑ i, ⟪(diffOp i) (proj v), (diffOp i) (conv (proj (proj v)))⟫
  exact sum_nonneg fun i _ => by simpa [diffOp, conv_pull] using p (diffOp i (proj v))
theorem form_rest : Form (proj - lapOp * W) := by
  refine ⟨fun g v => by simp [pull_proj, pull_lapOp, Cap.W_pull], fun v => ?_⟩
  --> v : L2  ⊢ 0 ≤ ⟪v, (proj - lapOp * W) v⟫
  have p := le_inner_of_ker (B := 1 - lapOp * lapOp * conv) (σ := 0) fun S v => (zero_mul _).trans_le <| (Cap.pos_scal F.1.1 S v).trans_eq <| by
    --> S : Finset Bond;  v : Bond → ℝ
    --> ⊢ ∑ a ∈ S, ∑ b ∈ S, v a * Cap.same (Cap.cubic (kFun (1 + 1))) a b * v b = ∑ a ∈ S, ∑ b ∈ S, v a * ((1 - lapOp * lapOp * conv) (del a)).fn b * v b
    congr! 4 with a; simp [lap_same (lap_same (conv_del a)), Cap.lap_w, show lap RP.scal = _ from Cap.lap_cubic rK, Cap.same, Cap.cubic, kFun, kIs, Prod.ext_iff, funext_iff, Fin.forall_fin_succ]; /-> a : Bond;  a✝¹ : a ∈ S;  x✝ : Bond;  a✝ : x✝ ∈ S  ⊢ (long) -/ grind
  --> p : ∀ (v : L2), 0 * ‖v‖ ^ 2 ≤ ⟪v, (1 - lapOp * lapOp * conv) v⟫
  simpa [inner_proj, proj_lapOp, ← W_eq, proj_eq_self.2 (Cap.W_mem v)] using p (proj v)

theorem spec [Law] [Exact] [Lat.Spec] [Fact Cap.Num.Facts] (G : IR.Num.Facts) (H : Cap.Mu.Facts) : Spec := by
  have : Cap.Ker := ⟨fun A c => Cap.form_sum A c id ▸ (form_W F).2 _⟩
  have k := (Cap.Spec.main (Cap.rare_exact H) Law.inv 0).1 1 (by simp); simp only [Pi.one_apply, one_mul] at k; have ⟨_, a, b, c, d⟩ := F.1; have Q := form_rest F
  --> k : ∫ (ω : Ω), max 0 (Cap.diag ω 0 - kCap ↑(ω 0)) ∂Pr ≤ ∑ x ∈ range mN, kTail x;  left✝ : 2 < kChecks
  --> a : 0 < iRest;  b : 0 < iEps;  c : ∑ j ∈ range mN, kTail j + iRest * iEps ≤ iTail
  --> d : ∀ j < mN, kCap j + iRest * iMult iEps j ≤ iCap j;  Q : Form (proj - lapOp * W)
  refine ⟨fun S => le_trans ?_ c⟩; let z ω := ‖∑ s ∈ S, ⟪flow s, Cap.col ω 0⟫ • flow s‖ ^ 2
  --> S : Finset Site
  --> ⊢ ∫ (ω : Ω), max 0 (∑ s ∈ S, ((gam (env ω)) (flow s)).fn 0 ^ 2 - iCap ↑(ω 0)) ∂Pr ≤ ∑ j ∈ range mN, kTail j + iRest * iEps
  refine ge_of_tendsto (x := 𝓝[>] 0) (f := fun μ => ∑ j ∈ range mN, kTail j + iRest * iEps + μ * ∫ ω, z ω ∂Pr)
    (tendsto_nhdsWithin_of_tendsto_nhds (Continuous.tendsto' (by fun_prop) _ _ (by simp))) (eventually_nhdsWithin_of_forall fun μ (p : 0 < μ) => ?_)
  --> μ : ℝ;  p : 0 < μ  ⊢ … ≤ … + μ * ∫ (ω : Ω), z ω ∂Pr
  beta_reduce; grw [← k, ← (Q.res p).cap G ?_ a b, ← integral_const_mul, ← integral_add, ← integral_add]
  --> ⊢ … ≤ ∫ (a : Ω), max 0 (Cap.diag a 0 - kCap ↑(a 0)) + max 0 (⟪(gam (env a)) (del 0), (resOp μ * (proj - lapOp * W)) ((gam (env a)) (del 0))⟫ - iRest * iMult iEps ↑(a 0)) + μ * z a ∂Pr
  refine integral_mono ?_ ?_ fun ω => max_le (by positivity) ?_
  --> ⊢ Integrable (fun ω => max 0 (∑ s ∈ S, ((gam (env ω)) (flow s)).fn 0 ^ 2 - iCap ↑(ω 0))) Pr
  any_goals exact (BM.of_continuous (by fun_prop)).integrable
  --> ω : Ω
  --> ⊢ … - iCap ↑(ω 0) ≤ max 0 (Cap.diag ω 0 - kCap ↑(ω 0)) + max 0 (⟪(gam (env ω)) (del 0), (resOp μ * (proj - lapOp * W)) ((gam (env ω)) (del 0))⟫ - iRest * iMult iEps ↑(ω 0)) + μ * z ω
  · have l := le_res S (Cap.col ω 0) p; have m := ((form_W F).res p).2 (Cap.col ω 0); have e := congr(⟪Cap.col ω 0, $(resOp_unique (w := W (Cap.col ω 0)) p rfl)⟫)
    --> l : ∑ s ∈ S, ⟪flow s, Cap.col ω 0⟫ ^ 2 ≤ ⟪Cap.col ω 0, (resOp μ) (Cap.col ω 0)⟫ + μ * ‖∑ s ∈ S, ⟪flow s, Cap.col ω 0⟫ • flow s‖ ^ 2
    --> m : 0 ≤ ⟪Cap.col ω 0, (resOp μ * W) (Cap.col ω 0)⟫
    --> e : ⟪Cap.col ω 0, (resOp μ) (lapOp (W (Cap.col ω 0)) + μ • W (Cap.col ω 0))⟫ = ⟪Cap.col ω 0, W (Cap.col ω 0)⟫
    beta_reduce; grw [← le_max_right, ← le_max_right, ← d _ (ω 0).2]
    --> ⊢ … - (kCap ↑(ω 0) + iRest * iMult iEps ↑(ω 0)) ≤ Cap.diag ω 0 - kCap ↑(ω 0) + … + μ * z ω
    simp [z, Cap.col, ← gam_symm _ (flow _), inner_add_right, inner_sub_right, inner_smul_right, Cap.diag, form] at l m e ⊢; linear_combination l + μ * m + e
  --> ⊢ ((resOp μ * (proj - lapOp * W)) (del 0)).fn 0 ≤ iRest
  have l := Q.1.trC p Q.2; rw [kerC_eq _ p, resOp_comm _ p proj_lapOp, inner_proj, resOp_symm _ _ p] at l
  --> l : 3 * ⟪del 0, (resOp μ) (proj ((proj - lapOp * W) (del 0)))⟫ ≤ ⟪flow 0, (proj - lapOp * W) (flow 0)⟫
  have e : ⟪flow 0, lapOp (W (flow 0))⟫ = rK 0 0 0 := by
    rw [← lapOp_symm, lapOp_flow, inner_dsite, Cap.W_apply]; /-> ⊢ dvg (grad fun x => ∑' (s : Site), RP.w s * dvg (flow 0).fn (x + s)) 0 = rK 0 0 0 -/ simpa [add_eq_zero_iff_eq_neg', RP.w_neg] using! congr($Cap.lap_w 0)
  simp [proj_lapOp, proj_eq_self.2 (Cap.W_mem _), inner_sub_right, e, norm_flow_sq, iRest] at l ⊢; /-> l : 3 * (((resOp μ) (proj (del 0))).fn 0 - ((resOp μ) (lapOp (W (del 0)))).fn 0) ≤ green 0 - rK 0 0 0  ⊢ ((resOp μ) (proj (del 0))).fn 0 ≤ (lGreen 0 0 0 + lErr0 - rK 0 0 0) / 3 + ((resOp μ) (lapOp (W (del 0)))).fn 0 -/ linarith [le_of_abs_le Lat.Spec.green_zero]
end IR
end Mag
end

section -- Dec.Main
/-! The input from IR. -/
noncomputable section
namespace Mag.Dec
open Numerics RealInnerProductSpace MeasureTheory
variable [Law] [L : Fact Dec.Link.Facts] [Exact] [Fact Lat.Num.Facts] [Fact Dec.Base.Facts] [I : Fact IR.Num.Facts]
instance mom : Mom := .mk fun {μ} a q => by
  --> ⊢ (Ex fun x => xx μ a x ^ 2) ≤ (cI1 * ‖kerC μ 0‖ ^ 2) ^ 2 ∧ (Ex fun x => xx μ a x ^ 4) ≤ (cI2 * ‖kerC μ 0‖ ^ 2) ^ 4
  have h := ((IR.Form.mk .proj (by simp [inner_proj_self])).res q).res q
  --> h : IR.Form (resOp μ * (resOp μ * proj))
  have e v : ⟪v, (resOp μ * (resOp μ * proj)) v⟫ = ‖resOp μ (proj v)‖ ^ 2 := by simp [← resOp_symm v _ q, resOp_comm v q proj_lapOp, inner_proj_self]
  have k p (i : p < 2) : Ex (xx μ a · ^ (2 * p + 2)) ≤ (cPar (17 + p) * ‖kerC μ 0‖ ^ 2) ^ (2 * p + 2) := by
    obtain ⟨i, j, k⟩ := L.1.1 p i; have m := h.moment I.1 i; rw [← inner_del_left, e, ← kerC_eq _ q] at m; have := j.trans_lt' (a := _) (c := 0) (by positivity)
    --> i : cExp p ≤ iSteps;  j : ↑(2 * p + 2) ≤ iQ (cExp p)
    --> k : Real.exp (iLog (cExp p) + iInv) ≤ cPar (17 + p)
    --> m : ∫ (ω : Ω), IR.X (resOp μ * (resOp μ * proj)) 0 ω ^ iQ (cExp p) ∂Pr ≤ (Real.exp (iLog (cExp p) + iInv) * ‖kerC μ 0‖ ^ 2) ^ iQ (cExp p)
    --> this : 0 < iQ (cExp p)
    have : kerC μ 0 ≠ 0 := fun h => by simpa [h, lap_apply] using lap_kerC 0 0 q
    obtain ⟨g, rfl⟩ := Aut.transitive 0 a
    --> g : Aut
    --> ⊢ (Ex fun x => xx μ (g.bond 0) x ^ (2 * p + 2)) ≤ (cPar (17 + p) * ‖kerC μ 0‖ ^ 2) ^ (2 * p + 2)
    refine ((((LpLe.of_moment (w := (iQ (cExp p))⁻¹) (f := IR.X (resOp μ * (resOp μ * proj)) 0) (.of_continuous (IR.cont_X 0)) (by positivity) ?_ (by simp only [abs_of_nonneg (h.nonneg ..), inv_inv]; exact m)).comp_mp
      (Law.inv g)).congr fun ω => ?_).pow _ |>.integral_le ?_).trans (by grw [k])
    --> ⊢ 0 < Real.exp (iLog (cExp p) + iInv) * ‖kerC μ 0‖ ^ 2
    exacts [by positivity, by rw [h.aut, IR.X, e, proj_gam]; rfl, mul_inv_le_one_of_le₀ j (by positivity)]
  exact ⟨k 0 two_pos, k 1 one_lt_two⟩
theorem spec [Fact Dec.Tail.Facts] [Fact Dec.Sum.Facts] [Fact Dec.Num.Facts] : Spec := spec'
end Dec
end Mag
end
end

section -- XY.Spec
/-! The infinite-volume XY state. Use `variable [XY.Spec]`; the measure is `XY.μ`. -/
noncomputable section
namespace Mag.XY
open MeasureTheory Real Filter Topology

instance twoPiPos : Fact (0 < 2 * π) := ⟨two_pi_pos⟩
instance angleCompact : CompactSpace Angle := inferInstanceAs (CompactSpace (AddCircle (2 * π)))
instance angleMeasurable : MeasurableSpace Angle := inferInstanceAs (MeasurableSpace (AddCircle (2 * π)))
instance angleBorel : BorelSpace Angle := inferInstanceAs (BorelSpace (AddCircle (2 * π)))
instance angleCountable : SecondCountableTopology Angle := inferInstance
@[fun_prop] theorem continuous_acos : Continuous Angle.cos := Angle.continuous_cos
@[fun_prop] theorem continuous_asin : Continuous Angle.sin := Angle.continuous_sin
@[fun_prop] theorem continuous_acoe : Continuous Angle.coe := Angle.continuous_coe
@[fun_prop] theorem measurable_acos : Measurable Angle.cos := continuous_acos.measurable
@[fun_prop] theorem measurable_asin : Measurable Angle.sin := continuous_asin.measurable
@[fun_prop] theorem measurable_acoe : Measurable Angle.coe := continuous_acoe.measurable
@[fun_prop] theorem measurable_toReal : Measurable Angle.toReal := by
  have : Angle.toReal = Subtype.val ∘ AddCircle.measurableEquivIoc (2 * π) (-π) :=
    funext fun θ => θ.induction_on fun _ => rfl
  exact this ▸ measurable_subtype_coe.comp (AddCircle.measurableEquivIoc (2 * π) (-π)).measurable
@[fun_prop] theorem bm_acos {α} [MeasurableSpace α] {f : α → Angle} (h : Measurable f) : BM fun a => (f a).cos :=
  (BM.of_continuous continuous_acos).comp h
@[fun_prop] theorem bm_asin {α} [MeasurableSpace α] {f : α → Angle} (h : Measurable f) : BM fun a => (f a).sin :=
  (BM.of_continuous continuous_asin).comp h
@[fun_prop] theorem bm_toReal {α} [MeasurableSpace α] {f : α → Angle} (h : Measurable f) : BM fun a => (f a).toReal :=
  ⟨measurable_toReal.comp h, π, fun _ => Angle.abs_toReal_le_pi _⟩

abbrev Cfg := Site → Angle
/-- The angle of a bond. -/
def eta (θ : Cfg) (e : Bond) : Angle := θ (tip e) - θ e.1
@[fun_prop] theorem continuous_eta (e : Bond) : Continuous fun θ => eta θ e := by unfold eta; /-> ⊢ Continuous fun θ => θ (tip e) - θ e.1 -/ fun_prop
@[fun_prop] theorem measurable_eta (e : Bond) : Measurable fun θ => eta θ e := (continuous_eta e).measurable
/-- The part of the log-weight that depends on `θ s`. -/
def loc (s : Site) (θ : Cfg) : ℝ := 3 * ∑ i, ((eta θ (s - unit i, i)).cos + (eta θ (s, i)).cos)
def Adj (x y : Site) : Prop := ∑ i, (x i - y i) ^ 2 = 1
/-- A reflection through sites or bonds, with its closed half space `0 ≤ ht`. -/
structure Mirror (r : Site → Site) (ht : Site → ℤ) : Prop where
  invol : Function.Involutive r
  adj : ∀ x y, Adj x y → Adj (r x) (r y)
  neg : ∀ x, ht (r x) = -ht x
  fix : ∀ x, ht x = 0 → r x = x
  cross : ∀ x y, Adj x y → 0 < ht x → ht y < 0 → y = r x

class Spec where
  μ : Measure Cfg
  prob : IsProbabilityMeasure μ
  value_eq : value = ∫ θ, (θ 0).cos ∂μ
  aut (g : Aut) : MeasurePreserving (fun (θ : Cfg) s => θ (g.site s)) μ μ
  iso (g : Site ≃ Site) : (∀ x y, Adj (g x) (g y) ↔ Adj x y) → MeasurePreserving (fun (θ : Cfg) s => θ (g s)) μ μ
  neg : MeasurePreserving (fun θ : Cfg => -θ) μ μ
  /-- DLR, as quasi-invariance under turning one spin. -/
  turn (s : Site) (t : Angle) (F : Cfg → ℝ) :
    ∫ θ, F (θ + Pi.single s t) * exp (loc s (θ + Pi.single s t) - loc s θ) ∂μ = ∫ θ, F θ ∂μ
  ibp (s : Site) {F F' : Cfg → ℝ} : BM F → BM F' →
    (∀ θ, HasDerivAt (fun t : ℝ => F (θ + Pi.single s (t : Angle))) (F' θ) 0) →
    ∫ θ, F' θ ∂μ = ∫ θ, F θ * dvg (fun e => 3 * (eta θ e).sin) s ∂μ
  rp {r : Site → Site} {ht : Site → ℤ} {f : Angle → ℝ} (A : Finset Site) (c : Site → ℝ) :
    Mirror r ht → Continuous f → (∀ x ∈ A, 0 ≤ ht x) → 0 ≤ ∑ x ∈ A, ∑ y ∈ A, c x * c y * ∫ θ, f (θ x) * f (θ (r y)) ∂μ
  mix {f g : Angle → ℝ} : Continuous f → Continuous g →
    Tendsto (fun s => ∫ θ, f (θ 0) * g (θ s) ∂μ) cofinite (𝓝 ((∫ θ, f (θ 0) ∂μ) * ∫ θ, g (θ 0) ∂μ))

export Spec (μ)
attribute [instance] Spec.prob
end XY
end Mag
end
end

section -- XY.Haar
/-! Haar measure on configurations, positive kernels, and density of the cosines. -/
noncomputable section
set_option maxHeartbeats 100000
namespace Mag.XY
open MeasureTheory Real Filter Topology

section
variable {X Y : Type*} [TopologicalSpace X] [CompactSpace X] [MeasurableSpace X] [OpensMeasurableSpace X]
  [TopologicalSpace Y] [CompactSpace Y] [MeasurableSpace Y] [OpensMeasurableSpace Y]
  {ν : Measure X} [IsFiniteMeasure ν] {ν' : Measure Y} [IsFiniteMeasure ν'] {f g : X → ℝ}
theorem cint (h : Continuous f) : Integrable f ν := (BM.of_continuous h).integrable
theorem cmono (h : ∀ x, f x ≤ g x) (hf : Continuous f := by fun_prop) (hg : Continuous g := by fun_prop) :
    ∫ x, f x ∂ν ≤ ∫ x, g x ∂ν := integral_mono (cint hf) (cint hg) h
theorem exp_int_pos [NeZero ν] (h : Continuous f := by fun_prop) : 0 < ∫ x, exp (f x) ∂ν := integral_exp_pos (cint h.rexp)
theorem continuous_int : Continuous fun f : C(X, ℝ) => ∫ x, f x ∂ν := by
  refine (LipschitzWith.of_dist_le' (K := ν.real .univ) fun f g => ?_).continuous
  --> f g : C(X, ℝ)  ⊢ dist (∫ (x : X), f x ∂ν) (∫ (x : X), g x ∂ν) ≤ ν.real Set.univ * dist f g
  rw [dist_eq_norm, ← integral_sub (cint f.continuous) (cint g.continuous), mul_comm]
  --> ⊢ ‖∫ (a : X), f a - g a ∂ν‖ ≤ dist f g * ν.real Set.univ
  exact norm_integral_le_of_norm_le_const (.of_forall (ContinuousMap.dist_apply_le_dist (f := f) (g := g)))
@[scoped fun_prop] theorem continuous_param {P} [TopologicalSpace P] {F : P → X → ℝ} (h : Continuous fun p : P × X => F p.1 p.2) :
    Continuous fun p => ∫ x, F p x ∂ν := continuous_int.comp (ContinuousMap.curry ⟨_, h⟩).continuous

scoped macro "ci" : tactic => `(tactic| ((with_reducible intros); (with_reducible apply cint); fun_prop))
scoped macro "lin_c" loc:(Lean.Parser.Tactic.location)? : tactic => `(tactic|
  simp (disch := ci) only [integral_add, integral_sub, integral_neg, integral_finset_sum, integral_const_mul, integral_mul_const,
    integral_div, integral_const, probReal_univ, one_smul] $[$loc]?)

theorem acos_sub (a b : Angle) : (a - b).cos = a.cos * b.cos + a.sin * b.sin := by simp [sub_eq_add_neg, Angle.cos_add]
theorem asin_sub (a b : Angle) : (a - b).sin = a.sin * b.cos - a.cos * b.sin := by simp [sub_eq_add_neg, Angle.sin_add]
theorem acos_comm (a b : Angle) : (a - b).cos = (b - a).cos := by rw [← Angle.cos_neg, neg_sub]
theorem abs_acos_le (a : Angle) : |a.cos| ≤ 1 := a.induction_on abs_cos_le_one
theorem abs_asin_le (a : Angle) : |a.sin| ≤ 1 := a.induction_on abs_sin_le_one
theorem acos_le (a : Angle) : a.cos ≤ 1 := le_of_abs_le (abs_acos_le a)
def half (a : Angle) : Angle := (a.toReal / 2 : ℝ)
theorem half_add (a : Angle) : half a + half a = a := by simp [half, ← Angle.coe_add]

abbrev Chr := Cfg →ₜ+ Angle
def chr (s : Site) : Chr := ⟨Pi.evalAddMonoidHom _ s, continuous_apply s⟩
@[simp] theorem chr_apply (s : Site) (θ : Cfg) : chr s θ = θ s := rfl

theorem ext_cos {p : X → Cfg} {q : Y → Cfg} {k : Y → ℝ} (hp : Continuous p) (hq : Continuous q) (hf : Continuous f) (hk : Continuous k)
    (h : ∀ (χ : Chr) φ, ∫ x, (χ (p x) + φ).cos * f x ∂ν = ∫ y, (χ (q y) + φ).cos * k y ∂ν') {F : Cfg → ℝ} (hF : Continuous F) :
    ∫ x, F (p x) * f x ∂ν = ∫ y, F (q y) * k y ∂ν' := by
  let c (i : Chr × Angle) : C(Cfg, ℝ) := ⟨fun θ => (i.1 θ + i.2).cos, by fun_prop⟩
  let V := Submodule.span ℝ (Set.range c)
  have hc (i) : c i ∈ V := Submodule.subset_span ⟨i, rfl⟩
  have hm : V * V ≤ V := by
    rw [Submodule.span_mul_span, Submodule.span_le]
    --> ⊢ Set.range c * Set.range c ⊆ ↑V
    rintro _ ⟨_, ⟨i, rfl⟩, _, ⟨j, rfl⟩, rfl⟩
    --> i j : Chr × Angle  ⊢ (fun x1 x2 => x1 * x2) (c i) (c j) ∈ ↑V
    convert V.smul_mem (1 / 2) (V.add_mem (hc (i + j)) (hc (i - j))) using 0
    --> ⊢ (fun x1 x2 => x1 * x2) (c i) (c j) ∈ ↑V ↔ (1 / 2) • (c (i + j) + c (i - j)) ∈ V
    refine iff_of_eq (congrArg (· ∈ V) (ContinuousMap.ext fun θ => ?_))
    --> θ : Cfg  ⊢ ((fun x1 x2 => x1 * x2) (c i) (c j)) θ = ((1 / 2) • (c (i + j) + c (i - j))) θ
    change (i.1 θ + i.2).cos * (j.1 θ + j.2).cos = 1 / 2 * ((i.1 θ + j.1 θ + (i.2 + j.2)).cos + (i.1 θ - j.1 θ + (i.2 - j.2)).cos)
    rw [add_add_add_comm, sub_add_sub_comm, acos_sub, Angle.cos_add (_ + _)]; /-> ⊢ … = 1 / 2 * ((i.1 θ + i.2).cos * (j.1 θ + j.2).cos - (i.1 θ + i.2).sin * (j.1 θ + j.2).sin + ((i.1 θ + i.2).cos * (j.1 θ + j.2).cos + (i.1 θ + i.2).sin * (j.1 θ + j.2).sin)) -/ ring
  let A := V.toSubalgebra (by convert hc 0; ext; simp [c]) fun _ _ a b => hm (Submodule.mul_mem_mul a b)
  have hA : A.SeparatesPoints := fun θ θ' hθ => by
    --> θ θ' : Cfg;  hθ : θ ≠ θ'  ⊢ ∃ f ∈ (fun f => ⇑f) '' ↑A, f θ ≠ f θ'
    obtain ⟨s, hs⟩ := Function.ne_iff.1 hθ
    --> s : Site;  hs : θ s ≠ θ' s
    refine ⟨_, ⟨_, hc (chr s, -θ' s), rfl⟩, fun e => hs ?_⟩
    --> e : (fun f => ⇑f) (c (chr s, -θ' s)) θ = (fun f => ⇑f) (c (chr s, -θ' s)) θ'  ⊢ θ s = θ' s
    simpa [add_neg_eq_zero] using Angle.cos_eq_iff_eq_or_eq_neg.1 e
  refine closure_minimal (s := V) (t := {F : C(Cfg, ℝ) | ∫ x, F (p x) * f x ∂ν = ∫ y, F (q y) * k y ∂ν'}) (fun F hF => ?_)
    (isClosed_eq (by fun_prop) (by fun_prop)) (ContinuousMap.continuousMap_mem_subalgebra_closure_of_separatesPoints A hA ⟨F, hF⟩)
  --> hF✝ : Continuous F✝;  F : C(Cfg, ℝ);  hF : F ∈ ↑V
  --> ⊢ F ∈ {F | ∫ (x : X), F (p x) * f x ∂ν = ∫ (y : Y), F (q y) * k y ∂ν'}
  induction hF using Submodule.span_induction with
  --> hF : Continuous F✝;  hi : x✝ ∈ Set.range c
  --> ⊢ x✝ ∈ {F | ∫ (x : X), F (p x) * f x ∂ν = ∫ (y : Y), F (q y) * k y ∂ν'}
  | mem _ hi => obtain ⟨i, rfl⟩ := hi; /-> i : Chr × Angle  ⊢ c i ∈ {F | ∫ (x : X), F (p x) * f x ∂ν = ∫ (y : Y), F (q y) * k y ∂ν'} -/ exact h _ _
  --> hF : Continuous F✝  ⊢ 0 ∈ {F | ∫ (x : X), F (p x) * f x ∂ν = ∫ (y : Y), F (q y) * k y ∂ν'}
  | zero => simp
  --> hF : Continuous F✝;  hx✝ : x✝ ∈ Submodule.span ℝ (Set.range c)
  --> hy✝ : y✝ ∈ Submodule.span ℝ (Set.range c)
  --> a : x✝ ∈ {F | ∫ (x : X), F (p x) * f x ∂ν = ∫ (y : Y), F (q y) * k y ∂ν'}
  --> b : y✝ ∈ {F | ∫ (x : X), F (p x) * f x ∂ν = ∫ (y : Y), F (q y) * k y ∂ν'}
  --> ⊢ x✝ + y✝ ∈ {F | ∫ (x : X), F (p x) * f x ∂ν = ∫ (y : Y), F (q y) * k y ∂ν'}
  | add _ _ _ _ a b => simp only [Set.mem_setOf, ContinuousMap.add_apply, add_mul]; lin_c; /-> ⊢ ∫ (a : X), x✝ (p a) * f a ∂ν + ∫ (a : X), y✝ (p a) * f a ∂ν = ∫ (a : Y), x✝ (q a) * k a ∂ν' + ∫ (a : Y), y✝ (q a) * k a ∂ν' -/ exact congr($a + $b)
  --> hF : Continuous F✝;  r : ℝ;  hx✝ : x✝ ∈ Submodule.span ℝ (Set.range c)
  --> a : x✝ ∈ {F | ∫ (x : X), F (p x) * f x ∂ν = ∫ (y : Y), F (q y) * k y ∂ν'}
  --> ⊢ r • x✝ ∈ {F | ∫ (x : X), F (p x) * f x ∂ν = ∫ (y : Y), F (q y) * k y ∂ν'}
  | smul r _ _ a => simp only [Set.mem_setOf, ContinuousMap.smul_apply, smul_eq_mul, mul_assoc]; lin_c; /-> ⊢ r * ∫ (a : X), x✝ (p a) * f a ∂ν = r * ∫ (a : Y), x✝ (q a) * k a ∂ν' -/ exact congr(r * $a)
end

@[irreducible] def haar : Measure Cfg := .addHaarMeasure ⊤
instance haar.isHaar : haar.IsAddHaarMeasure := by unfold haar; /-> ⊢ (Measure.addHaarMeasure ⊤).IsAddHaarMeasure -/ infer_instance
instance haar.prob : IsProbabilityMeasure haar := by unfold haar; /-> ⊢ IsProbabilityMeasure (Measure.addHaarMeasure ⊤) -/ exact ⟨Measure.addHaarMeasure_self⟩

theorem integral_hom {G H : Type*} [TopologicalSpace G] [AddGroup G] [IsTopologicalAddGroup G] [MeasurableSpace G] [BorelSpace G]
    [TopologicalSpace H] [AddGroup H] [IsTopologicalAddGroup H] [MeasurableSpace H] [BorelSpace H] [CompactSpace H]
    (ν : Measure G) {ν' : Measure H} [ν.IsAddHaarMeasure] [ν'.IsAddHaarMeasure] [IsProbabilityMeasure ν] [IsProbabilityMeasure ν']
    (f : G → H) (ha : ∀ x y, f (x + y) = f x + f y) (hs : f.Surjective) {F : H → ℝ} (hf : Continuous f) (hF : Continuous F) :
    ∫ y, F y ∂ν' = ∫ x, F (f x) ∂ν := by
  rw [← (AddMonoidHom.measurePreserving (μ := ν) (ν := ν') (f := .mk' f ha) hf hs (by simp)).map_eq]
  --> ⊢ ∫ (y : H), F y ∂Measure.map (⇑(AddMonoidHom.mk' f ha)) ν = ∫ (x : G), F (f x) ∂ν
  exact integral_map hf.aemeasurable hF.aestronglyMeasurable

variable {ι κ : Type*} {K L : ι → ι → Cfg × Cfg → ℝ}
inductive Pos : (ι → ι → Cfg × Cfg → ℝ) → Prop
  | sq (A : ι → Cfg → ℝ) : (∀ i, Continuous (A i)) → Pos fun i j p => A i p.1 * A j p.2
  | add {K L : _} : Pos K → Pos L → Pos fun i j p => K i j p + L i j p
  | mul {K L : _} : Pos K → Pos L → Pos fun i j p => K i j p * L i j p
  | expo {K : _} : Pos K → Pos fun i j p => exp (K i j p)

theorem Pos.congr (h : Pos K) (e : ∀ i j p, K i j p = L i j p) : Pos L := funext₃ e ▸ h
theorem Pos.const {c : ℝ} (h : 0 ≤ c) : Pos fun (_ _ : ι) _ => c :=
  (sq (fun _ _ => √c) (by fun_prop)).congr fun _ _ _ => mul_self_sqrt h
theorem Pos.sum {K : κ → ι → ι → Cfg × Cfg → ℝ} (S : Finset κ) (h : ∀ k, Pos (K k)) : Pos fun i j p => ∑ k ∈ S, K k i j p :=
  (S.sum_induction K Pos (fun _ _ => add) (const le_rfl) fun k _ => h k).congr (by simp)
theorem Pos.continuous (h : Pos K) (i j) : Continuous (K i j) := by induction h <;> fun_prop

theorem Pos.nonneg [Fintype ι] (h : Pos K) : 0 ≤ ∑ i, ∑ j, ∫ p, K i j p ∂haar.prod haar := by
  let G (L : ι → ι → Cfg × Cfg → ℝ) := ∀ A : ι → Cfg → ℝ, (∀ i, Continuous (A i)) →
    0 ≤ ∑ i, ∑ j, ∫ p, L i j p * (A i p.1 * A j p.2) ∂haar.prod haar
  suffices ∀ L, (∀ i j, Continuous (L i j)) → G L → G fun i j p => K i j p * L i j p by
    --> this : ∀ (L : ι → ι → Cfg × Cfg → ℝ), (∀ (i j : ι), Continuous (L i j)) → G L → G fun i j p => K i j p * L i j p
    simpa using this (fun _ _ _ => 1) (by fun_prop) (fun A _ => by
      --> A : ι → Cfg → ℝ;  x✝ : ∀ (i : ι), Continuous (A i)
      --> ⊢ 0 ≤ ∑ i, ∑ j, ∫ (p : Cfg × Cfg), (fun x x_1 x_2 => 1) i j p * (A i p.1 * A j p.2) ∂haar.prod haar
      simpa only [one_mul, integral_prod_mul, ← Finset.sum_mul_sum] using mul_self_nonneg _) (fun _ _ => 1) (by fun_prop)
  induction h with intro L hL hG A hA
  --> B : ι → Cfg → ℝ;  hB : ∀ (i : ι), Continuous (B i);  L : ι → ι → Cfg × Cfg → ℝ
  --> hL : ∀ (i j : ι), Continuous (L i j);  hG : G L;  A : ι → Cfg → ℝ;  hA : ∀ (i : ι), Continuous (A i)
  --> ⊢ 0 ≤ ∑ i, ∑ j, ∫ (p : Cfg × Cfg), (fun i j p => (fun i j p => B i p.1 * B j p.2) i j p * L i j p) i j p * (A i p.1 * A j p.2) ∂haar.prod haar
  | sq B hB => exact (hG (fun i θ => A i θ * B i θ) (by fun_prop)).trans_eq (by congr! 4; /-> x✝² : ι;  a✝¹ : x✝² ∈ Finset.univ;  x✝¹ : ι;  a✝ : x✝¹ ∈ Finset.univ;  x✝ : Cfg × Cfg  ⊢ L x✝² x✝¹ x✝ * (A x✝² x✝.1 * B x✝² x✝.1 * (A x✝¹ x✝.2 * B x✝¹ x✝.2)) = … x✝² x✝¹ x✝ * (A x✝² x✝.1 * A x✝¹ x✝.2) -/ ring)
  | add h k a b =>
    --> h : Pos K✝;  k : Pos L✝
    --> a : ∀ (L : ι → ι → Cfg × Cfg → ℝ), (∀ (i j : ι), Continuous (L i j)) → G L → G fun i j p => K✝ i j p * L i j p
    --> b : ∀ (L : ι → ι → Cfg × Cfg → ℝ), (∀ (i j : ι), Continuous (L i j)) → G L → G fun i j p => L✝ i j p * L i j p
    --> L : ι → ι → Cfg × Cfg → ℝ;  hL : ∀ (i j : ι), Continuous (L i j);  hG : G L;  A : ι → Cfg → ℝ
    --> hA : ∀ (i : ι), Continuous (A i)
    --> ⊢ 0 ≤ ∑ i, ∑ j, ∫ (p : Cfg × Cfg), (fun i j p => (fun i j p => K✝ i j p + L✝ i j p) i j p * L i j p) i j p * (A i p.1 * A j p.2) ∂haar.prod haar
    have := h.continuous; have := k.continuous
    --> this✝ : ∀ (i j : ι), Continuous (K✝ i j);  this : ∀ (i j : ι), Continuous (L✝ i j)
    simp only [add_mul]; lin_c; simp only [Finset.sum_add_distrib]
    --> ⊢ 0 ≤ ∑ x, ∑ x_1, ∫ (a : Cfg × Cfg), K✝ x x_1 a * L x x_1 a * (A x a.1 * A x_1 a.2) ∂haar.prod haar + ∑ x, ∑ x_1, ∫ (a : Cfg × Cfg), L✝ x x_1 a * L x x_1 a * (A x a.1 * A x_1 a.2) ∂haar.prod haar
    exact add_nonneg (a L hL hG A hA) (b L hL hG A hA)
  --> h : Pos K✝;  k : Pos L✝
  --> a : ∀ (L : ι → ι → Cfg × Cfg → ℝ), (∀ (i j : ι), Continuous (L i j)) → G L → G fun i j p => K✝ i j p * L i j p
  --> b : ∀ (L : ι → ι → Cfg × Cfg → ℝ), (∀ (i j : ι), Continuous (L i j)) → G L → G fun i j p => L✝ i j p * L i j p
  --> L : ι → ι → Cfg × Cfg → ℝ;  hL : ∀ (i j : ι), Continuous (L i j);  hG : G L;  A : ι → Cfg → ℝ
  --> hA : ∀ (i : ι), Continuous (A i)
  --> ⊢ 0 ≤ ∑ i, ∑ j, ∫ (p : Cfg × Cfg), (fun i j p => (fun i j p => K✝ i j p * L✝ i j p) i j p * L i j p) i j p * (A i p.1 * A j p.2) ∂haar.prod haar
  | mul h k a b => have := k.continuous; /-> this : ∀ (i j : ι), Continuous (L✝ i j) -/ simpa only [mul_assoc] using a _ (by fun_prop) (b L hL hG) A hA
  | @expo K h a =>
    --> a : ∀ (L : ι → ι → Cfg × Cfg → ℝ), (∀ (i j : ι), Continuous (L i j)) → G L → G fun i j p => K i j p * L i j p
    --> L : ι → ι → Cfg × Cfg → ℝ;  hL : ∀ (i j : ι), Continuous (L i j);  hG : G L;  A : ι → Cfg → ℝ
    --> hA : ∀ (i : ι), Continuous (A i)
    --> ⊢ 0 ≤ ∑ i, ∑ j, ∫ (p : Cfg × Cfg), (fun i j p => (fun i j p => rexp (K i j p)) i j p * L i j p) i j p * (A i p.1 * A j p.2) ∂haar.prod haar
    have := h.continuous
    --> this : ∀ (i j : ι), Continuous (K i j)
    have hn (n : ℕ) : G fun i j p => K i j p ^ n * L i j p := by
      induction n with
      --> ⊢ G fun i j p => K i j p ^ 0 * L i j p
      | zero => simpa
      --> h : G fun i j p => K i j p ^ n * L i j p  ⊢ G fun i j p => K i j p ^ (n + 1) * L i j p
      | succ n h => simpa only [pow_succ', mul_assoc] using a _ (by fun_prop) h
    have he (x y : ℝ) : HasSum (fun n => x ^ n * y / n.factorial) (exp x * y) := by
      simpa only [← exp_eq_exp_ℝ, div_mul_eq_mul_div] using (NormedSpace.expSeries_div_hasSum_exp x).mul_right y
    simp only [mul_assoc]
    --> ⊢ 0 ≤ ∑ x, ∑ x_1, ∫ (p : Cfg × Cfg), rexp (K x x_1 p) * (L x x_1 p * (A x p.1 * A x_1 p.2)) ∂haar.prod haar
    have hs {f g : Cfg × Cfg → ℝ} (hf : Continuous f) (hg : Continuous g) :
        HasSum (fun n => ∫ p, f p ^ n * g p / n.factorial ∂haar.prod haar) (∫ p, exp (f p) * g p ∂haar.prod haar) :=
      hasSum_integral_of_dominated_convergence (fun n p => |f p| ^ n * |g p| / n.factorial) (fun _ => Continuous.aestronglyMeasurable (by fun_prop))
        (by simp) (.of_forall fun p => (he |f p| |g p|).summable) (by simp only [(he _ _).tsum_eq]; ci) (.of_forall fun p => he (f p) (g p))
    refine (hasSum_sum fun i _ => hasSum_sum fun j _ => hs (this i j) (by fun_prop)).nonneg fun n => ?_
    --> n : ℕ
    --> ⊢ 0 ≤ ∑ i, ∑ i_1, ∫ (p : Cfg × Cfg), K i i_1 p ^ n * (L i i_1 p * (A i p.1 * A i_1 p.2)) / ↑n.factorial ∂haar.prod haar
    simpa only [integral_div, Finset.sum_div, mul_assoc] using div_nonneg (hn n A hA) n.factorial.cast_nonneg
end XY
end Mag
end
end

section -- XY.Box
/-! The Dirichlet states in finite volume, and the Ginibre inequality. -/
noncomputable section
set_option maxHeartbeats 100000
namespace Mag.XY
open MeasureTheory Real Filter Topology
variable {Λ Λ' : Finset Site} {F G : Cfg → ℝ}

def cut (Λ : Finset Site) (θ : Cfg) : Cfg := fun s => if s ∈ Λ then θ s else 0
@[fun_prop] theorem continuous_cut : Continuous (cut Λ) := continuous_pi fun s => by unfold cut; /-> ⊢ Continuous fun a => if s ∈ Λ then a s else 0 -/ split <;> fun_prop
theorem cut_add (θ τ : Cfg) : cut Λ (θ + τ) = cut Λ θ + cut Λ τ := by ext s; /-> s : Site  ⊢ cut Λ (θ + τ) s = (cut Λ θ + cut Λ τ) s -/ by_cases h : s ∈ Λ <;> simp [cut, h]
theorem cut_neg (θ : Cfg) : cut Λ (-θ) = -cut Λ θ := by ext s; /-> s : Site  ⊢ cut Λ (-θ) s = (-cut Λ θ) s -/ by_cases h : s ∈ Λ <;> simp [cut, h]
theorem cut_sub (θ τ : Cfg) : cut Λ (θ - τ) = cut Λ θ - cut Λ τ := by simp only [sub_eq_add_neg, cut_add, cut_neg]
theorem cut_eq {τ : Cfg} (h : Λ ⊆ Λ') (k : ∀ s ∉ Λ, τ s = 0) : cut Λ' τ = τ := by ext s; /-> s : Site  ⊢ cut Λ' τ s = τ s -/ grind [cut]

def bonds (Λ : Finset Site) : Finset Bond := Λ ×ˢ .univ ∪ (Λ ×ˢ .univ).image fun e : Bond => (e.1 - unit e.2, e.2)
theorem mem_bonds {e : Bond} : e ∈ bonds Λ ↔ e.1 ∈ Λ ∨ tip e ∈ Λ := by
  obtain ⟨s, i⟩ := e; /-> s : Site;  i : Fin 3  ⊢ (s, i) ∈ bonds Λ ↔ (s, i).1 ∈ Λ ∨ tip (s, i) ∈ Λ -/ simp [bonds, tip, sub_eq_iff_eq_add]
theorem bonds_mono (h : Λ ⊆ Λ') : bonds Λ ⊆ bonds Λ' := fun e => by grind [mem_bonds]
def ham (Λ : Finset Site) (θ : Cfg) : ℝ := ∑ e ∈ bonds Λ, 3 * (eta θ e).cos
@[fun_prop] theorem continuous_ham : Continuous (ham Λ) := by unfold ham; /-> ⊢ Continuous fun θ => ∑ e ∈ bonds Λ, 3 * (eta θ e).cos -/ fun_prop
theorem sum_eq_ham {E : Finset Bond} (h : bonds Λ ⊆ E) {θ τ : Cfg} (k : ∀ s ∉ Λ, θ s = τ s) :
    ∑ e ∈ E, 3 * (eta θ e).cos = ham Λ θ + (∑ e ∈ E, 3 * (eta τ e).cos - ham Λ τ) := by
  rw [← sub_eq_iff_eq_add', ham, ham, ← Finset.sum_sdiff_eq_sub h, ← Finset.sum_sdiff_eq_sub h]
  --> ⊢ ∑ x ∈ E \ bonds Λ, 3 * (eta θ x).cos = ∑ x ∈ E \ bonds Λ, 3 * (eta τ x).cos
  exact Finset.sum_congr rfl (by grind [mem_bonds, eta])
theorem ham_eq (h : Λ ⊆ Λ') {θ τ : Cfg} (k : ∀ s ∉ Λ, θ s = τ s) : ham Λ' θ = ham Λ θ + (ham Λ' τ - ham Λ τ) :=
  sum_eq_ham (bonds_mono h) k

def fin (Λ : Finset Site) : Measure Cfg := (haar.tilted fun θ => ham Λ (cut Λ θ)).map (cut Λ)
instance fin.prob : IsProbabilityMeasure (fin Λ) :=
  have := isProbabilityMeasure_tilted (μ := haar) (f := fun θ => ham Λ (cut Λ θ)) (by ci)
  Measure.isProbabilityMeasure_map continuous_cut.aemeasurable
def part (Λ : Finset Site) : ℝ := ∫ θ, exp (ham Λ (cut Λ θ)) ∂haar
theorem part_pos : 0 < part Λ := exp_int_pos
theorem integral_fin (h : Continuous F := by fun_prop) : ∫ θ, F θ ∂fin Λ = (∫ θ, F (cut Λ θ) * exp (ham Λ (cut Λ θ)) ∂haar) / part Λ := by
  rw [fin, integral_map continuous_cut.aemeasurable h.aestronglyMeasurable, integral_tilted, ← integral_div, part]
  --> ⊢ ∫ (x : Cfg), (rexp (ham Λ (cut Λ x)) / ∫ (x : Cfg), rexp (ham Λ (cut Λ x)) ∂haar) • F (cut Λ x) ∂haar = ∫ (a : Cfg), F (cut Λ a) * rexp (ham Λ (cut Λ a)) / ∫ (θ : Cfg), rexp (ham Λ (cut Λ θ)) ∂haar ∂haar
  congr! 2; rw [smul_eq_mul]; /-> x✝ : Cfg  ⊢ (rexp (ham Λ (cut Λ x✝)) / …) * F (cut Λ x✝) = F (cut Λ x✝) * rexp (ham Λ (cut Λ x✝)) / … -/ ring

theorem ginibre (χ : Chr) (φ : Angle) (ζ : Cfg) :
    0 ≤ ∫ τ, (∫ θ, (χ θ).cos ∂fin Λ - (χ (cut Λ τ + ζ) + φ).cos) * exp (ham Λ (cut Λ τ + ζ)) ∂haar := by
  have key (χ : Chr) (φ : Angle) (σ : ℝ) (h : 0 ≤ 1 + σ ∧ 0 ≤ 1 - σ) :
      Pos fun (_ _ : Unit) p => (χ (cut Λ (p.1 - p.2))).cos + σ * (χ (cut Λ (p.1 + p.2) + ζ) + φ).cos := by
    let a θ := χ (cut Λ θ) + half (χ ζ + φ)
    refine (((Pos.const h.1).mul (.sq (fun _ θ => (a θ).cos) (by fun_prop))).add
      ((Pos.const h.2).mul (.sq (fun _ θ => (a θ).sin) (by fun_prop)))).congr fun _ _ p => ?_
    --> x✝¹ x✝ : Unit;  p : Cfg × Cfg
    --> ⊢ (1 + σ) * ((a p.1).cos * (a p.2).cos) + (1 - σ) * ((a p.1).sin * (a p.2).sin) = …
    trans (a p.1 - a p.2).cos + σ * (a p.1 + a p.2).cos
    --> ⊢ … = (a p.1 - a p.2).cos + σ * (a p.1 + a p.2).cos
    · rw [acos_sub, Angle.cos_add (a _)]; /-> ⊢ … = (a p.1).cos * (a p.2).cos + (a p.1).sin * (a p.2).sin + σ * ((a p.1).cos * (a p.2).cos - (a p.1).sin * (a p.2).sin) -/ ring
    --> ⊢ (a p.1 - a p.2).cos + σ * (a p.1 + a p.2).cos = …
    · simp only [a]; rw [add_add_add_comm, half_add]; /-> ⊢ (χ (cut Λ p.1) + half (χ ζ + φ) - (χ (cut Λ p.2) + half (χ ζ + φ))).cos + σ * (χ (cut Λ p.1) + χ (cut Λ p.2) + (χ ζ + φ)).cos = … -/ simp [cut_add, cut_sub, add_assoc]
  --> key : ∀ (χ : Chr) (φ : Angle) (σ : ℝ), 0 ≤ 1 + σ ∧ 0 ≤ 1 - σ → Pos fun x x_1 p => (χ (cut Λ (p.1 - p.2))).cos + σ * (χ (cut Λ (p.1 + p.2) + ζ) + φ).cos
  have h : 0 ≤ ∫ p, ((χ (cut Λ p.2)).cos - (χ (cut Λ p.1 + ζ) + φ).cos) * exp (ham Λ (cut Λ p.2)) * exp (ham Λ (cut Λ p.1 + ζ)) ∂haar.prod haar := by
    rw [integral_hom (haar.prod haar) (fun p => (p.1 + p.2, p.1 - p.2)) (by simp; grind) (fun p => ?_) (by fun_prop) (by fun_prop)]
    --> ⊢ 0 ≤ ∫ (x : Cfg × Cfg), ((χ (cut Λ (x.1 + x.2, x.1 - x.2).2)).cos - (χ (cut Λ (x.1 + x.2, x.1 - x.2).1 + ζ) + φ).cos) * rexp (ham Λ (cut Λ (x.1 + x.2, x.1 - x.2).2)) * rexp (ham Λ (cut Λ (x.1 + x.2, x.1 - x.2).1 + ζ)) ∂haar.prod haar
    · simpa [ham, eta, mul_assoc, mul_add, Finset.sum_add_distrib, exp_add, ← sub_eq_add_neg, show ∀ (a b : Chr) θ, (a - b) θ = a θ - b θ from fun _ _ _ => rfl] using
        ((key χ φ (-1) (by simp)).mul (Pos.sum (bonds Λ) fun e => (Pos.const zero_le_three).mul (key (chr (tip e) - chr e.1) 0 1 (by simp))).expo).nonneg
    --> p : Cfg × Cfg  ⊢ ∃ a, (fun p => (p.1 + p.2, p.1 - p.2)) a = p
    · obtain ⟨a, ha⟩ : ∃ a, a + a = p.1 + p.2 := ⟨fun s => half _, funext fun s => half_add _⟩
      exact ⟨(a, p.1 - a), by simp [sub_sub_eq_add_sub, ha]⟩
  rw [integral_prod _ (by ci)] at h
  --> h : 0 ≤ ∫ (x : Cfg), ∫ (y : Cfg), ((χ (cut Λ (x, y).2)).cos - (χ (cut Λ (x, y).1 + ζ) + φ).cos) * rexp (ham Λ (cut Λ (x, y).2)) * rexp (ham Λ (cut Λ (x, y).1 + ζ)) ∂haar ∂haar
  refine (div_nonneg h (part_pos (Λ := Λ)).le).trans_eq ?_
  --> ⊢ (∫ (x : Cfg), ∫ (y : Cfg), ((χ (cut Λ (x, y).2)).cos - (χ (cut Λ (x, y).1 + ζ) + φ).cos) * rexp (ham Λ (cut Λ (x, y).2)) * rexp (ham Λ (cut Λ (x, y).1 + ζ)) ∂haar ∂haar) / part Λ = …
  rw [← integral_div]; congr 1; ext τ; dsimp only
  --> τ : Cfg
  --> ⊢ (∫ (y : Cfg), ((χ (cut Λ y)).cos - (χ (cut Λ τ + ζ) + φ).cos) * rexp (ham Λ (cut Λ y)) * rexp (ham Λ (cut Λ τ + ζ)) ∂haar) / part Λ = …
  rw [integral_mul_const, mul_div_right_comm, ← integral_fin (F := fun θ => (χ θ).cos - _)]; /-> ⊢ (∫ (θ : Cfg), (χ θ).cos - (χ (cut Λ τ + ζ) + φ).cos ∂fin Λ) * rexp (ham Λ (cut Λ τ + ζ)) = … -/ lin_c

theorem fin_dom (h : Λ ⊆ Λ') (χ : Chr) (φ : Angle) (hG : Continuous G) (h0 : ∀ θ, 0 ≤ G θ) (hΛ : ∀ τ ζ, G (cut Λ τ + ζ) = G ζ) :
    ∫ θ, (χ θ + φ).cos * G θ ∂fin Λ' ≤ (∫ θ, (χ θ).cos ∂fin Λ) * ∫ θ, G θ ∂fin Λ' := by
  suffices 0 ≤ ∫ τ, (∫ θ, (χ θ).cos ∂fin Λ - (χ τ + φ).cos) * G τ ∂fin Λ' by simp only [sub_mul] at this; lin_c at this; /-> this : 0 ≤ (∫ (θ : Cfg), (χ θ).cos ∂fin Λ) * ∫ (a : Cfg), G a ∂fin Λ' - ∫ (a : Cfg), (χ a + φ).cos * G a ∂fin Λ' -/ linarith
  rw [integral_fin, integral_hom (haar.prod haar) (fun p => cut Λ p.2 + p.1) (by simp [cut_add]; grind) (fun θ => ⟨(θ - cut Λ 0, 0), by simp⟩)
    (by fun_prop) (by fun_prop), integral_prod _ (by ci)]
  --> ⊢ 0 ≤ (∫ (x : Cfg), ∫ (y : Cfg), (∫ (θ : Cfg), (χ θ).cos ∂fin Λ - (χ (cut Λ' (cut Λ (x, y).2 + (x, y).1)) + φ).cos) * G (cut Λ' (cut Λ (x, y).2 + (x, y).1)) * rexp (ham Λ' (cut Λ' (cut Λ (x, y).2 + (x, y).1))) ∂haar ∂haar) / part Λ'
  refine div_nonneg (integral_nonneg fun ζ => (mul_nonneg (ginibre (Λ := Λ) χ φ (cut Λ' ζ))
    (mul_nonneg (h0 (cut Λ' ζ)) (exp_nonneg (ham Λ' (cut Λ' ζ) - ham Λ (cut Λ' ζ))))).trans_eq ?_) part_pos.le
  --> ζ : Cfg
  --> ⊢ (∫ (τ : Cfg), (∫ (θ : Cfg), (χ θ).cos ∂fin Λ - (χ (cut Λ τ + cut Λ' ζ) + φ).cos) * rexp (ham Λ (cut Λ τ + cut Λ' ζ)) ∂haar) * (G (cut Λ' ζ) * rexp (ham Λ' (cut Λ' ζ) - ham Λ (cut Λ' ζ))) = ∫ (y : Cfg), (∫ (θ : Cfg), (χ θ).cos ∂fin Λ - (χ (cut Λ' (cut Λ (ζ, y).2 + (ζ, y).1)) + φ).cos) * G (cut Λ' (cut Λ (ζ, y).2 + (ζ, y).1)) * rexp (ham Λ' (cut Λ' (cut Λ (ζ, y).2 + (ζ, y).1))) ∂haar
  rw [← integral_mul_const]; congr 1; ext τ; dsimp only
  --> τ : Cfg
  --> ⊢ … * … = (∫ (θ : Cfg), (χ θ).cos ∂fin Λ - (χ (cut Λ' (cut Λ τ + ζ)) + φ).cos) * G (cut Λ' (cut Λ τ + ζ)) * rexp (ham Λ' (cut Λ' (cut Λ τ + ζ)))
  rw [cut_add, cut_eq h (τ := cut Λ τ) fun _ h => if_neg h, hΛ, ham_eq h (θ := _ + _) (τ := cut Λ' ζ) fun _ h => by simp [cut, h], exp_add]
  --> ⊢ … = (∫ (θ : Cfg), (χ θ).cos ∂fin Λ - (χ (cut Λ τ + cut Λ' ζ) + φ).cos) * G (cut Λ' ζ) * (rexp (ham Λ (cut Λ τ + cut Λ' ζ)) * rexp (ham Λ' (cut Λ' ζ) - ham Λ (cut Λ' ζ)))
  ring

theorem fin_map (f : Cfg → Cfg) (ha : ∀ x y, f (x + y) = f x + f y) (hs : f.Surjective) (hf : Continuous f)
    (hc : ∀ θ, cut Λ (f θ) = f (cut Λ' θ)) (hh : ∀ θ, ham Λ (f θ) = ham Λ' θ) (hF : Continuous F) :
    ∫ θ, F (f θ) ∂fin Λ' = ∫ θ, F θ ∂fin Λ := by
  rw [integral_fin, integral_fin, part, part, eq_comm]
  --> ⊢ (∫ (θ : Cfg), F (cut Λ θ) * rexp (ham Λ (cut Λ θ)) ∂haar) / ∫ (θ : Cfg), rexp (ham Λ (cut Λ θ)) ∂haar = (∫ (θ : Cfg), F (f (cut Λ' θ)) * rexp (ham Λ' (cut Λ' θ)) ∂haar) / ∫ (θ : Cfg), rexp (ham Λ' (cut Λ' θ)) ∂haar
  congr 1 <;> rw [integral_hom haar f ha hs hf (by fun_prop)] <;> simp only [hc, hh]

theorem fin_neg (hF : Continuous F) : ∫ θ, F (-θ) ∂fin Λ = ∫ θ, F θ ∂fin Λ :=
  fin_map _ neg_add neg_surjective continuous_neg cut_neg (fun θ => by simp only [ham, eta, Pi.neg_apply, neg_sub_neg, acos_comm]) hF

theorem adj_iff {x y : Site} : Adj x y ↔ ∃ e, s(tip e, e.1) = s(x, y) := by
  constructor
  --> ⊢ Adj x y → ∃ e, s(tip e, e.1) = s(x, y)
  · intro h
    --> h : Adj x y
    have k : ∀ d ∈ Problem.box 1, ∑ i, d i ^ 2 = 1 → ∃ i, d + unit i = 0 ∨ unit i = d := by unfold Problem.box; /-> ⊢ ∀ d ∈ Fintype.piFinset fun x => Finset.Icc (-↑1) ↑1, ∑ i, d i ^ 2 = 1 → ∃ i, d + unit i = 0 ∨ unit i = d -/ decide +kernel
    obtain ⟨i, k | k⟩ := k (x - y) (Fintype.mem_piFinset.2 fun i => by
      --> i : Fin 3  ⊢ (x - y) i ∈ Finset.Icc (-↑1) ↑1
      simpa [abs_le] using (Finset.single_le_sum (fun i _ => sq_nonneg (x i - y i)) (Finset.mem_univ i)).trans_eq h) h
    --> i : Fin 3;  k : x - y + unit i = 0
    exacts [⟨(x, i), by simp [tip, eq_neg_of_add_eq_zero_right k]⟩, ⟨(y, i), by simp [tip, k]⟩]
  --> ⊢ (∃ e, s(tip e, e.1) = s(x, y)) → Adj x y
  · rintro ⟨e, h⟩
    --> e : Bond;  h : s(tip e, e.1) = s(x, y)
    obtain ⟨rfl, rfl⟩ | ⟨rfl, rfl⟩ := Sym2.eq_iff.1 h <;> simp [Adj, tip, unit, Pi.single_apply]
theorem adj_tip (e : Bond) : Adj (tip e) e.1 := adj_iff.2 ⟨e, rfl⟩
theorem Adj.symm {x y : Site} (h : Adj x y) : Adj y x := by rwa [adj_iff, Sym2.eq_swap, ← adj_iff]
theorem edge_inj : Function.Injective fun e : Bond => s(tip e, e.1) := by
  rintro ⟨x, i⟩ ⟨y, j⟩ h
  --> x : Site;  i : Fin 3;  y : Site;  j : Fin 3
  --> h : (fun e => s(tip e, e.1)) (x, i) = (fun e => s(tip e, e.1)) (y, j)  ⊢ (x, i) = (y, j)
  obtain ⟨a, b⟩ | ⟨a, b⟩ := Sym2.eq_iff.1 h <;> dsimp [tip] at a b <;> subst b <;> have := congrFun a i <;>
    simp [unit, Pi.single_apply] at this <;> grind

theorem sum_bonds_iso (g : Site ≃ Site) (hg : ∀ x y, Adj (g x) (g y) ↔ Adj x y) (h : ∀ x, g x ∈ Λ' ↔ x ∈ Λ)
    (f : Site → Site → ℝ) (hf : ∀ x y, f x y = f y x) : ∑ e ∈ bonds Λ, f (g (tip e)) (g e.1) = ∑ e ∈ bonds Λ', f (tip e) e.1 := by
  choose T hT using fun e => adj_iff.1 ((hg _ _).2 (adj_tip e))
  --> T : Bond → Bond;  hT : ∀ (e : Bond), s(tip (T e), (T e).1) = s(g (tip e), g e.1)
  choose S hS using fun e => adj_iff.1 ((hg (g.symm (tip e)) (g.symm e.1)).1 (by simpa using adj_tip e))
  --> S : Bond → Bond;  hS : ∀ (e : Bond), s(tip (S e), (S e).1) = s(g.symm (tip e), g.symm e.1)
  simp only [Sym2.eq_iff] at hT hS
  --> hT : ∀ (e : Bond), tip (T e) = g (tip e) ∧ (T e).1 = g e.1 ∨ tip (T e) = g e.1 ∧ (T e).1 = g (tip e)
  --> hS : ∀ (e : Bond), tip (S e) = g.symm (tip e) ∧ (S e).1 = g.symm e.1 ∨ tip (S e) = g.symm e.1 ∧ (S e).1 = g.symm (tip e)
  refine Finset.sum_equiv ⟨T, S, fun e => edge_inj ?_, fun e => edge_inj ?_⟩ (fun e => ?_) fun e _ => ?_ <;>
    simp only [Sym2.eq_iff, mem_bonds, Equiv.coe_fn_mk]
  --> e : Bond  ⊢ tip (S (T e)) = tip e ∧ (S (T e)).1 = e.1 ∨ tip (S (T e)) = e.1 ∧ (S (T e)).1 = tip e
  · obtain k | k := hT e <;> simpa [k, or_comm] using hS (T e)
  --> e : Bond  ⊢ tip (T (S e)) = tip e ∧ (T (S e)).1 = e.1 ∨ tip (T (S e)) = e.1 ∧ (T (S e)).1 = tip e
  · obtain k | k := hS e <;> simpa [k, or_comm] using hT (S e)
  --> e : Bond  ⊢ e.1 ∈ Λ ∨ tip e ∈ Λ ↔ (T e).1 ∈ Λ' ∨ tip (T e) ∈ Λ'
  · obtain k | k := hT e <;> simp [k, h, or_comm]
  --> e : Bond;  x✝ : e ∈ bonds Λ  ⊢ f (g (tip e)) (g e.1) = f (tip (T e)) (T e).1
  · obtain k | k := hT e <;> simp [k, hf]

theorem fin_iso (g : Site ≃ Site) (hg : ∀ x y, Adj (g x) (g y) ↔ Adj x y) (hF : Continuous F) :
    ∫ θ, F (fun s => θ (g s)) ∂fin (Λ.image g) = ∫ θ, F θ ∂fin Λ :=
  fin_map _ (fun _ _ => rfl) g.injective.surjective_comp_right (by fun_prop) (fun θ => by ext; /-> x✝ : Site  ⊢ cut Λ (fun s => θ (g s)) x✝ = cut (Finset.image (⇑g) Λ) θ (g x✝) -/ simp [cut])
    (fun θ => sum_bonds_iso g hg (by simp) (fun x y => 3 * (θ x - θ y).cos) fun _ _ => by rw [acos_comm]) hF

theorem fin_turn {τ : Cfg} (h : Λ ⊆ Λ') (k : ∀ s ∉ Λ, τ s = 0) (hF : Continuous F) :
    ∫ θ, F (θ + τ) * exp (ham Λ (θ + τ) - ham Λ θ) ∂fin Λ' = ∫ θ, F θ ∂fin Λ' := by
  rw [integral_fin, integral_fin, eq_comm, ← integral_add_right_eq_self _ τ]
  --> ⊢ (∫ (x : Cfg), F (cut Λ' (x + τ)) * rexp (ham Λ' (cut Λ' (x + τ))) ∂haar) / part Λ' = (∫ (θ : Cfg), F (cut Λ' θ + τ) * rexp (ham Λ (cut Λ' θ + τ) - ham Λ (cut Λ' θ)) * rexp (ham Λ' (cut Λ' θ)) ∂haar) / part Λ'
  congr! 3 with θ
  --> θ : Cfg  ⊢ F (cut Λ' (θ + τ)) * rexp (ham Λ' (cut Λ' (θ + τ))) = …
  rw [cut_add, cut_eq h k, ham_eq h (τ := cut Λ' θ) (by simpa), mul_assoc, ← exp_add]; congr 2; /-> ⊢ ham Λ (cut Λ' θ + τ) + (ham Λ' (cut Λ' θ) - ham Λ (cut Λ' θ)) = ham Λ (cut Λ' θ + τ) - ham Λ (cut Λ' θ) + ham Λ' (cut Λ' θ) -/ ring

def circ : Measure Angle := AddCircle.haarAddCircle
instance circ.isHaar : circ.IsAddHaarMeasure := inferInstanceAs (AddCircle.haarAddCircle (T := 2 * π)).IsAddHaarMeasure
instance circ.prob : IsProbabilityMeasure circ := inferInstanceAs (IsProbabilityMeasure (AddCircle.haarAddCircle (T := 2 * π)))
theorem coe_preserving (a : ℝ) : MeasurePreserving Angle.coe (volume.restrict (.Ioc a (a + 2 * π))) ((2 * π).toNNReal • circ) :=
  AddCircle.measurePreserving_mk (2 * π) a

open Problem in
theorem magnetisation_eq (n : ℕ) : magnetisation n = ∫ θ, (θ 0).cos ∂fin (box n) := by
  let L (θ : box n → Angle) : Cfg := fun s => if h : s ∈ box n then θ ⟨s, h⟩ else 0
  have hL : Continuous L := continuous_pi fun s => by unfold L; /-> s : Site  ⊢ Continuous fun a => if h : s ∈ box n then a ⟨s, h⟩ else 0 -/ split <;> fun_prop
  have hc := coe_preserving (-π)
  --> hc : MeasurePreserving Angle.coe (volume.restrict (Set.Ioc (-π) (-π + 2 * π))) ((2 * π).toNNReal • circ)
  rw [restrict_Ioc_eq_restrict_Icc, show -π + 2 * π = π by ring] at hc
  --> hc : MeasurePreserving Angle.coe (volume.restrict (Set.Icc (-π) π)) ((2 * π).toNNReal • circ)
  have key {F : Cfg → ℝ} (hF : Continuous F) : ∫ θ in angles n, F (L fun s => θ s) = (2 * π) ^ (box n).card * ∫ θ, F (cut (box n) θ) ∂haar := by
    have h := measurePreserving_pi _ _ fun _ : box n => hc
    --> h : MeasurePreserving (fun a i => ↑(a i)) (Measure.pi fun x => volume.restrict (Set.Icc (-π) π)) (Measure.pi fun x => (2 * π).toNNReal • circ)
    rw [angles, volume_pi, Measure.restrict_pi_pi, ← integral_map (f := fun θ => F (L θ)) h.aemeasurable (hF.comp hL).aestronglyMeasurable, h.map_eq,
      Measure.pi_eq (μ' := (2 * π).toNNReal ^ (box n).card • .pi fun _ => circ) (fun _ _ => by simp [Finset.prod_mul_distrib]; rfl), integral_smul_nnreal_measure,
      integral_hom haar (fun θ (s : box n) => θ s) (fun _ _ => rfl) Subtype.val_injective.surjective_comp_right (by fun_prop) (by fun_prop)]
    --> ⊢ (2 * π).toNNReal ^ (box n).card • ∫ (x : Cfg), F (L fun s => x ↑s) ∂haar = …
    simp [NNReal.smul_def, pi_pos.le]; /-> ⊢ ∫ (x : Cfg), F (L fun s => x ↑s) ∂haar = ∫ (θ : Cfg), F (cut (box n) θ) ∂haar -/ rfl
  have h1 (θ : box n → ℝ) (s) : L (fun s => θ s) s = angle θ s := by unfold L angle; /-> ⊢ (if h : s ∈ box n then (fun s => ↑(θ s)) ⟨s, h⟩ else 0) = ↑(if h : s ∈ box n then θ ⟨s, h⟩ else 0) -/ split <;> rfl
  have h2 : bonds (box n) ⊆ box (n + 1) ×ˢ .univ := fun e h => by
    --> e : Bond;  h : e ∈ bonds (box n)  ⊢ e ∈ box (n + 1) ×ˢ Finset.univ
    simp [mem_bonds, box, tip, unit, Pi.single_apply] at h ⊢; /-> h : (∀ (a : Fin 3), -↑n ≤ e.1 a ∧ e.1 a ≤ ↑n) ∨ ∀ (a : Fin 3), (-↑n ≤ e.1 a + if a = e.2 then 1 else 0) ∧ (e.1 a + if a = e.2 then 1 else 0) ≤ ↑n  ⊢ ∀ (a : Fin 3), -1 ≤ e.1 a + ↑n ∧ e.1 a ≤ ↑n + 1 -/ grind
  obtain ⟨c, h3⟩ : ∃ c, ∀ θ, weight n θ = exp (ham (box n) (L fun s => θ s) + c) := ⟨_, fun θ => by
    --> θ : ↥(box n) → ℝ  ⊢ weight n θ = rexp (ham (box n) (L fun s => ↑(θ s)) + ?m.387)
    refine Eq.trans ?_ congr(exp $(sum_eq_ham h2 (θ := L fun s => θ s) (τ := 0) fun s h => dif_neg h))
    --> ⊢ weight n θ = rexp (∑ e ∈ box (n + 1) ×ˢ Finset.univ, 3 * (eta (L fun s => ↑(θ s)) e).cos)
    simp only [weight, Finset.sum_product, Finset.mul_sum, eta, h1, tip, acos_comm (angle θ (_ + _))]; /-> ⊢ rexp (∑ x ∈ box (n + 1), ∑ i, 3 * cos (angle θ x - angle θ (x + Pi.single i 1))) = rexp (∑ x ∈ box (n + 1), ∑ x_1, 3 * (↑(angle θ x) - ↑(angle θ (x + unit x_1))).cos) -/ rfl⟩
  rw [integral_fin, part, ← mul_div_mul_left _ _ (pow_pos two_pi_pos (box n).card).ne', ← key (F := fun θ => exp (ham _ θ)) (by fun_prop),
    ← key (F := fun θ => (θ 0).cos * exp (ham _ θ)) (by fun_prop)]
  --> ⊢ magnetisation n = (∫ (θ : ↥(box n) → ℝ) in angles n, (L (fun s => ↑(θ s)) 0).cos * rexp (ham (box n) (L fun s => ↑(θ s)))) / ∫ (θ : ↥(box n) → ℝ) in angles n, rexp (ham (box n) (L fun s => ↑(θ s)))
  simp [magnetisation, h3, h1, exp_add, ← mul_assoc, integral_mul_const, mul_div_mul_right]
end XY
end Mag
end
end

section -- XY.State
/-! The infinite-volume state: its symmetries, DLR equation and mixing. -/
noncomputable section
set_option maxHeartbeats 100000
namespace Mag.XY
open MeasureTheory Real Filter Topology
variable {Λ : Finset Site} {F G : Cfg → ℝ} {g : Angle → ℝ}

theorem fin_anti (χ : Chr) : Antitone fun Λ => ∫ θ, (χ θ).cos ∂fin Λ := fun _ _ h => by
  --> ⊢ (fun Λ => ∫ (θ : Cfg), (χ θ).cos ∂fin Λ) x✝ ≤ (fun Λ => ∫ (θ : Cfg), (χ θ).cos ∂fin Λ) x✝¹
  simpa using fin_dom (G := fun _ => 1) h χ 0 (by fun_prop)
theorem fin_bdd {ι} (χ : Chr) (Λ : ι → Finset Site) : BddBelow (.range fun i => ∫ θ, (χ θ).cos ∂fin (Λ i)) :=
  ⟨-1, Set.forall_mem_range.2 fun i => by simpa using cmono (ν := fin (Λ i)) fun θ => neg_le_of_abs_le (abs_acos_le (χ θ))⟩
theorem fin_sin (χ : Chr) : ∫ θ, (χ θ).sin ∂fin Λ = 0 := by
  simpa [integral_neg, neg_eq_self] using fin_neg (Λ := Λ) (F := fun θ => (χ θ).sin) (by fun_prop)

theorem ultra_lim {ι X : Type} [TopologicalSpace X] [CompactSpace X] [T2Space X] [MeasurableSpace X] [BorelSpace X]
    (ν : ι → Measure Cfg) [∀ i, IsProbabilityMeasure (ν i)] (f : ι → Cfg → X) (hf : ∀ i, Continuous (f i)) (U : Ultrafilter ι) :
    ∃ ρ : Measure X, IsProbabilityMeasure ρ ∧ ∀ F : X → ℝ, Continuous F → Tendsto (fun i => ∫ θ, F (f i θ) ∂ν i) U (𝓝 (∫ x, F x ∂ρ)) := by
  let V := U.map fun i => ProbabilityMeasure.map ⟨ν i, inferInstance⟩ (hf i).aemeasurable
  exact ⟨V.lim, inferInstance, fun F hF => (((ProbabilityMeasure.continuous_integral_continuousMap (⟨F, hF⟩ : C(X, ℝ))).tendsto _).comp
    V.le_nhds_lim).congr fun i => integral_map (hf i).aemeasurable hF.aestronglyMeasurable⟩

theorem exists_state : ∃ ρ : Measure Cfg, IsProbabilityMeasure ρ ∧
    ∀ F : Cfg → ℝ, Continuous F → Tendsto (fun Λ => ∫ θ, F θ ∂fin Λ) atTop (𝓝 (∫ θ, F θ ∂ρ)) := by
  choose ρ hρ h using ultra_lim fin (fun _ θ => θ) (by fun_prop)
  --> ρ : Ultrafilter (Finset Site) → Measure Cfg
  --> hρ : ∀ (U : Ultrafilter (Finset Site)), IsProbabilityMeasure (ρ U)
  --> h : ∀ (U : Ultrafilter (Finset Site)) (F : Cfg → ℝ), Continuous F → Tendsto (fun i => ∫ (θ : Cfg), F θ ∂fin i) (↑U) (𝓝 (∫ (x : Cfg), F x ∂ρ U))
  have k (U) (χ : Chr) (φ : Angle) : ∫ θ, (χ θ + φ).cos ∂ρ U = (⨅ Λ, ∫ θ, (χ θ).cos ∂fin Λ) * φ.cos ∨ ¬U ≤ (atTop : Filter (Finset Site)) :=
    or_not_of_imp fun hU => tendsto_nhds_unique (h U _ (by fun_prop)) <| by
      --> U : Ultrafilter (Finset Site);  χ : Chr;  φ : Angle;  hU : ↑U ≤ atTop
      --> ⊢ Tendsto (fun i => ∫ (θ : Cfg), (χ θ + φ).cos ∂fin i) (↑U) (𝓝 ((⨅ Λ, ∫ (θ : Cfg), (χ θ).cos ∂fin Λ) * φ.cos))
      simp only [Angle.cos_add]; lin_c
      --> ⊢ Tendsto (fun i => (∫ (a : Cfg), (χ a).cos ∂fin i) * φ.cos - (∫ (a : Cfg), (χ a).sin ∂fin i) * φ.sin) (↑U) …
      simpa [fin_sin] using ((tendsto_atTop_ciInf (fin_anti χ) (fin_bdd χ id)).mul_const φ.cos).mono_left hU
  refine ⟨ρ (.of atTop), hρ _, fun F hF => (tendsto_iff_ultrafilter ..).2 fun U hU => (h U F hF).mono_right (nhds_le_nhds_iff.2 ?_)⟩
  --> F : Cfg → ℝ;  hF : Continuous F;  U : Ultrafilter (Finset Site);  hU : ↑U ≤ atTop
  --> ⊢ ∫ (x : Cfg), F x ∂ρ U = ∫ (θ : Cfg), F θ ∂ρ (Ultrafilter.of atTop)
  simpa using ext_cos (ν := ρ U) (ν' := ρ (.of atTop)) continuous_id continuous_id continuous_one continuous_one
    (fun χ φ => by simp [(k U χ φ).neg_resolve_right hU, (k _ χ φ).neg_resolve_right (Ultrafilter.of_le _)]) hF

@[irreducible] def state : Measure Cfg := exists_state.choose
instance state.prob : IsProbabilityMeasure state := by unfold state; /-> ⊢ IsProbabilityMeasure exists_state.choose -/ exact exists_state.choose_spec.1
theorem tendsto_state (h : Continuous F := by fun_prop) : Tendsto (fun Λ => ∫ θ, F θ ∂fin Λ) atTop (𝓝 (∫ θ, F θ ∂state)) := by
  unfold state; /-> ⊢ Tendsto (fun Λ => ∫ (θ : Cfg), F θ ∂fin Λ) atTop (𝓝 (∫ (θ : Cfg), F θ ∂exists_state.choose)) -/ exact exists_state.choose_spec.2 F h

theorem state_value : value = ∫ θ, (θ 0).cos ∂state := by
  have h : Monotone Problem.box := fun _ _ _ s => by simp [Problem.box]; /-> x✝² x✝¹ : ℕ;  x✝ : x✝² ≤ x✝¹;  s : Site  ⊢ (∀ (a : Fin 3), -↑x✝² ≤ s a ∧ s a ≤ ↑x✝²) → ∀ (a : Fin 3), -↑x✝¹ ≤ s a ∧ s a ≤ ↑x✝¹ -/ grind
  simp only [value, magnetisation_eq]
  --> ⊢ ⨅ n, ∫ (θ : Cfg), (θ 0).cos ∂fin (Problem.box n) = ∫ (θ : Cfg), (θ 0).cos ∂state
  refine tendsto_nhds_unique (tendsto_atTop_ciInf ((fin_anti (chr 0)).comp_monotone h) (fin_bdd (chr 0) _))
    ((tendsto_state (F := fun θ => (θ 0).cos)).comp (tendsto_atTop_finset_of_monotone h fun s => ?_))
  --> s : Site  ⊢ ∃ n, s ∈ Problem.box n
  exact (Finite.exists_le fun i => (s i).natAbs).imp fun n h => Fintype.mem_piFinset.2 fun i => by have := h i; simp; /-> n : ℕ;  h : ∀ (i : Fin 3), (s i).natAbs ≤ n;  i : Fin 3;  this : (s i).natAbs ≤ n  ⊢ -↑n ≤ s i ∧ s i ≤ ↑n -/ omega

theorem state_ext {ν : Measure Cfg} [IsFiniteMeasure ν] {f : Cfg → Cfg} (hf : Continuous f)
    (h : ∀ F : Cfg → ℝ, Continuous F → ∫ θ, F (f θ) ∂ν = ∫ θ, F θ ∂state) : MeasurePreserving f ν state :=
  ⟨hf.measurable, ext_of_forall_integral_eq_of_IsFiniteMeasure fun F =>
    (integral_map hf.aemeasurable F.continuous.aestronglyMeasurable).trans (h F F.continuous)⟩
theorem state_neg : MeasurePreserving (fun θ : Cfg => -θ) state state :=
  state_ext continuous_neg fun F hF => tendsto_nhds_unique ((tendsto_state (by fun_prop)).congr fun _ => fin_neg hF) tendsto_state
theorem state_iso (g : Site ≃ Site) (hg : ∀ x y, Adj (g x) (g y) ↔ Adj x y) : MeasurePreserving (fun (θ : Cfg) s => θ (g s)) state state :=
  state_ext (by fun_prop) fun F hF => tendsto_nhds_unique (((tendsto_state (F := fun θ => F fun s => θ (g s))).comp
    (tendsto_finset_image_atTop_atTop g.apply_symm_apply)).congr fun _ => fin_iso g hg hF) tendsto_state
theorem state_aut (g : Aut) : MeasurePreserving (fun (θ : Cfg) s => θ (g.site s)) state state :=
  state_iso _ fun x y => by simp [Adj, Aut.site_apply, g.dir.symm.sum_comp fun i => (x i - y i) ^ 2]
theorem integral_state_aut (g : Aut) (F : Cfg → ℝ) : ∫ θ, F (fun s => θ (g.site s)) ∂state = ∫ θ, F θ ∂state :=
  (state_aut g).integral_comp' (f := (MeasurableEquiv.piCongrLeft (fun _ => Angle) g.site).symm) F
theorem integral_site (g : Angle → ℝ) (s : Site) : ∫ θ, g (θ s) ∂state = ∫ θ, g (θ 0) ∂state := by
  simpa using integral_state_aut (shift s) fun θ => g (θ 0)
theorem state_sin (χ : Chr) : ∫ θ, (χ θ).sin ∂state = 0 := tendsto_nhds_unique tendsto_state (by simp [fin_sin])

theorem state_turn {τ : Cfg} (h : ∀ s ∉ Λ, τ s = 0) (F : Cfg → ℝ) :
    ∫ θ, F (θ + τ) * exp (ham Λ (θ + τ) - ham Λ θ) ∂state = ∫ θ, F θ ∂state := by
  have k (F : Cfg → ℝ) (hF : Continuous F) : ∫ θ, F (θ + τ) * exp (ham Λ (θ + τ) - ham Λ θ) ∂state = ∫ θ, F θ ∂state :=
    tendsto_nhds_unique_of_eventuallyEq tendsto_state tendsto_state ((eventually_ge_atTop Λ).mono fun _ k => fin_turn k h hF)
  have e (F : Cfg → ℝ) : ∫ θ, F θ * exp (ham Λ (θ + τ) - ham Λ θ) ∂state = ∫ θ, F θ ∂state.tilted fun θ => ham Λ (θ + τ) - ham Λ θ := by
    have := k 1 continuous_one; simp at this; /-> this : ∫ (θ : Cfg), rexp (ham Λ (θ + τ) - ham Λ θ) ∂state = 1 -/ simp [integral_tilted, this, mul_comm]
  simp only [e] at k ⊢
  --> k : ∀ (F : Cfg → ℝ), Continuous F → (∫ (θ : Cfg), F (θ + τ) ∂state.tilted fun θ => ham Λ (θ + τ) - ham Λ θ) = ∫ (θ : Cfg), F θ ∂state
  --> ⊢ (∫ (θ : Cfg), F (θ + τ) ∂state.tilted fun θ => ham Λ (θ + τ) - ham Λ θ) = ∫ (θ : Cfg), F θ ∂state
  exact (state_ext (continuous_add_const τ) k).integral_comp (measurableEmbedding_addRight τ) F

theorem sum_bonds_single (s : Site) (f : Bond → ℝ) : ∑ e ∈ bonds {s}, f e = ∑ i, (f (s - unit i, i) + f (s, i)) := by
  rw [bonds, Finset.sum_union (by simp [Finset.disjoint_left, unit]), Finset.sum_image (by simp +contextual [Set.InjOn]), Finset.sum_add_distrib, add_comm]
  --> ⊢ ∑ x ∈ {s} ×ˢ Finset.univ, f (x.1 - unit x.2, x.2) + ∑ x ∈ {s} ×ˢ Finset.univ, f x = ∑ x, f (s - unit x, x) + ∑ x, f (s, x)
  simp
theorem loc_eq (s : Site) : loc s = ham {s} := by ext; /-> x✝ : Cfg  ⊢ loc s x✝ = ham {s} x✝ -/ rw [loc, ham, ← Finset.mul_sum, sum_bonds_single]

theorem deriv_congr {f g : ℝ → ℝ} {a b x : ℝ} (h : HasDerivAt f a x) (e : ∀ t, g t = f t) (k : b = a) : HasDerivAt g b x := funext e ▸ k ▸ h
theorem state_ibp (s : Site) (hF : BM F) (hG : BM G) (h : ∀ θ, HasDerivAt (fun t : ℝ => F (θ + Pi.single s (t : Angle))) (G θ) 0) :
    ∫ θ, G θ ∂state = ∫ θ, F θ * dvg (fun e => 3 * (eta θ e).sin) s ∂state := by
  let D θ := dvg (fun e => 3 * (eta θ e).sin) s
  have hD : BM D := by unfold D dvg; /-> ⊢ BM fun θ => ∑ i, ((fun e => 3 * (eta θ e).sin) (s - unit i, i) - (fun e => 3 * (eta θ e).sin) (s, i)) -/ bm
  have hl : BM (loc s) := by unfold loc; /-> ⊢ BM fun θ => 3 * ∑ i, ((eta θ (s - unit i, i)).cos + (eta θ (s, i)).cos) -/ bm
  have h1 (θ) : HasDerivAt (fun t : ℝ => loc s (θ + Pi.single s (t : Angle))) (-D θ) 0 := by
    refine deriv_congr (((hasDerivAt_cos 0).mul_const (loc s θ)).fun_sub ((hasDerivAt_sin 0).mul_const (D θ))) (fun t => ?_) ?_
    --> t : ℝ  ⊢ loc s (θ + Pi.single s ↑t) = cos t * loc s θ - sin t * D θ
    · simp only [loc, D, dvg, Finset.mul_sum, ← Finset.sum_sub_distrib]; refine Finset.sum_congr rfl fun i _ => ?_
      --> i : Fin 3;  x✝ : i ∈ Finset.univ
      --> ⊢ 3 * ((eta (θ + Pi.single s ↑t) (s - unit i, i)).cos + (eta (θ + Pi.single s ↑t) (s, i)).cos) = cos t * (3 * ((eta θ (s - unit i, i)).cos + (eta θ (s, i)).cos)) - sin t * (3 * (eta θ (s - unit i, i)).sin - 3 * (eta θ (s, i)).sin)
      simp [eta, tip, unit, acos_sub, asin_sub, Angle.cos_add, Angle.sin_add]; ring
    --> ⊢ -D θ = -sin 0 * loc s θ - cos 0 * D θ
    · simp
  let K θ := (G θ - F θ * D θ) * exp (loc s θ)
  have h2 (θ) (t : ℝ) : HasDerivAt (fun t : ℝ => F (θ + Pi.single s (t : Angle)) * exp (loc s (θ + Pi.single s (t : Angle)) - loc s θ))
      (K (θ + Pi.single s (t : Angle)) * exp (-loc s θ)) t := by
    have := ((h (θ + Pi.single s (t : Angle))).mul (h1 (θ + Pi.single s (t : Angle))).exp).mul_const (exp (-loc s θ))
    --> this : HasDerivAt (fun y => ((fun t_1 => F (θ + Pi.single s ↑t + Pi.single s ↑t_1)) * fun x => rexp (loc s (θ + Pi.single s ↑t + Pi.single s ↑x))) y * rexp (-loc s θ)) ((G (θ + Pi.single s ↑t) * rexp (loc s (θ + Pi.single s ↑t + Pi.single s ↑0)) + F (θ + Pi.single s ↑t + Pi.single s ↑0) * (rexp (loc s (θ + Pi.single s ↑t + Pi.single s ↑0)) * -D (θ + Pi.single s ↑t))) * rexp (-loc s θ)) 0
    rw [← sub_self t] at this
    --> this : HasDerivAt … ((G (θ + Pi.single s ↑t) * rexp (loc s (θ + Pi.single s ↑t + Pi.single s ↑(t - t))) + F (θ + Pi.single s ↑t + Pi.single s ↑(t - t)) * (rexp (loc s (θ + Pi.single s ↑t + Pi.single s ↑(t - t))) * -D (θ + Pi.single s ↑t))) * rexp (-loc s θ)) (t - t)
    refine deriv_congr this.comp_sub_const (fun t => ?_) ?_
    --> this : HasDerivAt (fun y => ((fun t => F (θ + Pi.single s ↑t✝ + Pi.single s ↑t)) * fun x => rexp (loc s (θ + Pi.single s ↑t✝ + Pi.single s ↑x))) y * rexp (-loc s θ)) ((G (θ + Pi.single s ↑t✝) * rexp (loc s (θ + Pi.single s ↑t✝ + Pi.single s ↑(t✝ - t✝))) + F (θ + Pi.single s ↑t✝ + Pi.single s ↑(t✝ - t✝)) * (rexp (loc s (θ + Pi.single s ↑t✝ + Pi.single s ↑(t✝ - t✝))) * -D (θ + Pi.single s ↑t✝))) * rexp (-loc s θ)) (t✝ - t✝)
    --> ⊢ … = ((fun t => F (θ + Pi.single s ↑t✝ + Pi.single s ↑t)) * fun x => rexp (loc s (θ + Pi.single s ↑t✝ + Pi.single s ↑x))) (t - t✝) * rexp (-loc s θ)
    · simp [Pi.single_sub, mul_assoc, ← exp_add, ← sub_eq_add_neg]
    --> ⊢ K (θ + Pi.single s ↑t) * rexp (-loc s θ) = (G (θ + Pi.single s ↑t) * rexp (loc s (θ + Pi.single s ↑t + Pi.single s ↑(t - t))) + F (θ + Pi.single s ↑t + Pi.single s ↑(t - t)) * (rexp (loc s (θ + Pi.single s ↑t + Pi.single s ↑(t - t))) * -D (θ + Pi.single s ↑t))) * rexp (-loc s θ)
    · simp [K]; /-> ⊢ (G (θ + Pi.single s ↑t) - F (θ + Pi.single s ↑t) * D (θ + Pi.single s ↑t)) * rexp (loc s (θ + Pi.single s ↑t)) = G (θ + Pi.single s ↑t) * rexp (loc s (θ + Pi.single s ↑t)) + -(F (θ + Pi.single s ↑t) * (rexp (loc s (θ + Pi.single s ↑t)) * D (θ + Pi.single s ↑t))) -/ ring
  have hK : BM K := by bm
  obtain ⟨C, hC⟩ := BM.bdd (f := fun p : Cfg × Cfg => K p.1 * exp (-loc s p.2)) (by bm)
  --> C : ℝ;  hC : ∀ (a : Cfg × Cfg), |K a.1 * rexp (-loc s a.2)| ≤ C
  have h3 := (hasDerivAt_integral_of_dominated_loc_of_deriv_le (μ := state) (x₀ := 0) univ_mem
    (.of_forall fun _ => Integrable.aestronglyMeasurable (by bm)) (by bm) (Integrable.aestronglyMeasurable (by bm))
    (.of_forall fun θ t _ => by exact hC (_, θ)) (integrable_const C) (.of_forall fun θ t _ => h2 θ t)).2.deriv
  --> h3 : deriv (fun n => ∫ (a : Cfg), F (a + Pi.single s ↑n) * rexp (loc s (a + Pi.single s ↑n) - loc s a) ∂state) 0 = ∫ (a : Cfg), K (a + Pi.single s ↑0) * rexp (-loc s a) ∂state
  simp only [loc_eq, fun t => state_turn (Λ := {s}) (τ := Pi.single s t) (by simp +contextual)] at h3
  --> h3 : deriv (fun n => ∫ (θ : Cfg), F θ ∂state) 0 = ∫ (a : Cfg), K (a + Pi.single s ↑0) * rexp (-ham {s} a) ∂state
  rw [← sub_eq_zero, ← integral_sub hG.integrable (hF.mul hD).integrable]
  --> ⊢ ∫ (a : Cfg), G a - F a * D a ∂state = 0
  simpa [K, loc_eq, exp_neg] using h3.symm

theorem state_mix (hF : Continuous F) (hg : Continuous g) :
    Tendsto (fun s => ∫ θ, F θ * g (θ s) ∂state) cofinite (𝓝 ((∫ θ, F θ ∂state) * ∫ θ, g (θ 0) ∂state)) := by
  refine (tendsto_iff_ultrafilter ..).2 fun U hU => ?_
  --> U : Ultrafilter Site;  hU : ↑U ≤ cofinite  ⊢ Tendsto … (↑U) …
  obtain ⟨ν, _, h⟩ := ultra_lim (fun _ => state) (fun s θ => (θ, θ s)) (by fun_prop) U
  --> ν : Measure (Cfg × Angle);  left✝ : IsProbabilityMeasure ν
  --> h : ∀ (F : Cfg × Angle → ℝ), Continuous F → Tendsto (fun i => ∫ (θ : Cfg), F (θ, θ i) ∂state) (↑U) (𝓝 (∫ (x : Cfg × Angle), F x ∂ν))
  have h1 (χ : Chr) {g : Angle → ℝ} (hg : Continuous g) : ∃ C, ∀ t : ℝ,
      (∫ p, (χ p.1).cos * g p.2 ∂ν + C) * cos t - (∫ p, (χ p.1).sin * g p.2 ∂ν) * sin t ≤ (∫ θ, (χ θ).cos ∂state) * ∫ θ, g (θ 0) ∂state + C := by
    obtain ⟨C, hC⟩ := (BM.of_continuous hg).2
    --> C : ℝ;  hC : ∀ (a : Angle), |g a| ≤ C
    refine ⟨(∫ θ, (χ θ).cos ∂state) * C, fun t => ?_⟩
    --> t : ℝ
    --> ⊢ (… + (∫ (θ : Cfg), (χ θ).cos ∂state) * C) * cos t - … ≤ … + (∫ (θ : Cfg), (χ θ).cos ∂state) * C
    have : ∫ p, (χ p.1 + t).cos * (g p.2 + C) ∂ν ≤ (∫ θ, (χ θ).cos ∂state) * ∫ θ, g (θ 0) + C ∂state := by
      refine ge_of_tendsto' (.mul_const _ tendsto_state) fun Λ => le_of_tendsto (h _ (by fun_prop)) (hU (Λ.eventually_cofinite_notMem.mono fun s hs => ?_))
      --> Λ : Finset Site;  s : Site;  hs : s ∉ Λ
      --> ⊢ ∫ (θ : Cfg), (χ (θ, θ s).1 + ↑t).cos * (g (θ, θ s).2 + C) ∂state ≤ (∫ (θ : Cfg), (χ θ).cos ∂fin Λ) * ∫ (θ : Cfg), g (θ 0) + C ∂state
      rw [← integral_site (g · + C) s]
      --> ⊢ … ≤ (∫ (θ : Cfg), (χ θ).cos ∂fin Λ) * ∫ (θ : Cfg), g (θ s) + C ∂state
      exact le_of_tendsto_of_tendsto tendsto_state (.const_mul _ tendsto_state) ((eventually_ge_atTop Λ).mono fun _ k =>
        fin_dom k χ t (by fun_prop) (fun θ => neg_le_iff_add_nonneg.1 (neg_le_of_abs_le (hC _))) (by simp [cut, hs]))
    simp only [Angle.cos_add, mul_add, sub_mul, mul_right_comm _ _ (g _)] at this; lin_c at this
    --> this : (∫ (a : Cfg × Angle), (χ a.1).cos * g a.2 ∂ν) * (↑t).cos - (∫ (a : Cfg × Angle), (χ a.1).sin * g a.2 ∂ν) * (↑t).sin + ((∫ (a : Cfg × Angle), (χ a.1).cos ∂ν) * (↑t).cos * C - (∫ (a : Cfg × Angle), (χ a.1).sin ∂ν) * (↑t).sin * C) ≤ (∫ (θ : Cfg), (χ θ).cos ∂state) * (∫ (a : Cfg), g (a 0) ∂state + C)
    rw [tendsto_nhds_unique (h (fun p => (χ p.1).cos) (by fun_prop)) (by exact tendsto_const_nhds (x := ∫ θ, (χ θ).cos ∂state)),
      tendsto_nhds_unique (b := 0) (h (fun p => (χ p.1).sin) (by fun_prop)) (by simp [state_sin]), Angle.cos_coe, Angle.sin_coe] at this
    --> this : … * cos t - … * sin t + ((∫ (θ : Cfg), (χ θ).cos ∂state) * cos t * C - 0 * sin t * C) ≤ …
    linarith
  refine (h (fun p => F p.1 * g p.2) (by fun_prop)).mono_right (nhds_le_nhds_iff.2 ?_)
  --> ⊢ ∫ (x : Cfg × Angle), F x.1 * g x.2 ∂ν = (∫ (θ : Cfg), F θ ∂state) * ∫ (θ : Cfg), g (θ 0) ∂state
  rw [← integral_mul_const]
  --> ⊢ ∫ (x : Cfg × Angle), F x.1 * g x.2 ∂ν = ∫ (a : Cfg), F a * ∫ (θ : Cfg), g (θ 0) ∂state ∂state
  refine ext_cos continuous_fst continuous_id' (by fun_prop) continuous_const (fun χ φ => ?_) hF
  --> χ : Chr;  φ : Angle
  --> ⊢ ∫ (x : Cfg × Angle), (χ x.1 + φ).cos * g x.2 ∂ν = ∫ (y : Cfg), (χ y + φ).cos * ∫ (θ : Cfg), g (θ 0) ∂state ∂state
  obtain ⟨C, a⟩ := h1 χ hg
  --> C : ℝ
  --> a : ∀ (t : ℝ), (∫ (p : Cfg × Angle), (χ p.1).cos * g p.2 ∂ν + C) * cos t - (∫ (p : Cfg × Angle), (χ p.1).sin * g p.2 ∂ν) * sin t ≤ (∫ (θ : Cfg), (χ θ).cos ∂state) * ∫ (θ : Cfg), g (θ 0) ∂state + C
  obtain ⟨_, b⟩ := h1 χ hg.fun_neg
  --> b : ∀ (t : ℝ), (∫ (p : Cfg × Angle), (χ p.1).cos * -g p.2 ∂ν + w✝) * cos t - (∫ (p : Cfg × Angle), (χ p.1).sin * -g p.2 ∂ν) * sin t ≤ (∫ (θ : Cfg), (χ θ).cos ∂state) * ∫ (θ : Cfg), -g (θ 0) ∂state + w✝
  have c : (∫ θ, (χ θ).cos ∂state) * ∫ θ, g (θ 0) ∂state = ∫ p, (χ p.1).cos * g p.2 ∂ν :=
    le_antisymm (by have := b 0; simp [integral_neg] at this; linarith) (by simpa using a 0)
  have d := IsLocalMax.hasDerivAt_eq_zero (.of_forall fun t => (a t).trans (by simp [c]))
    (((hasDerivAt_cos 0).const_mul _).fun_sub ((hasDerivAt_sin 0).const_mul _))
  --> d : (∫ (p : Cfg × Angle), (χ p.1).cos * g p.2 ∂ν + C) * -sin 0 - (∫ (p : Cfg × Angle), (χ p.1).sin * g p.2 ∂ν) * cos 0 = 0
  simp only [Angle.cos_add, sub_mul, mul_right_comm _ _ (g _)]; lin_c
  --> ⊢ (∫ (a : Cfg × Angle), (χ a.1).cos * g a.2 ∂ν) * φ.cos - (∫ (a : Cfg × Angle), (χ a.1).sin * g a.2 ∂ν) * φ.sin = (∫ (a : Cfg), (χ a).cos ∂state) * φ.cos * ∫ (θ : Cfg), g (θ 0) ∂state - (∫ (a : Cfg), (χ a).sin ∂state) * φ.sin * ∫ (θ : Cfg), g (θ 0) ∂state
  simp at d; rw [← c, d, state_sin]; /-> d : ∫ (p : Cfg × Angle), (χ p.1).sin * g p.2 ∂ν = 0  ⊢ ((∫ (θ : Cfg), (χ θ).cos ∂state) * ∫ (θ : Cfg), g (θ 0) ∂state) * φ.cos - 0 * φ.sin = … - 0 * φ.sin * ∫ (θ : Cfg), g (θ 0) ∂state -/ ring
end XY
end Mag
end
end

section -- XY.Mirror
/-! Reflection positivity, and Gaussian domination for finitely supported fields. -/
noncomputable section
set_option maxHeartbeats 100000
namespace Mag.XY
open MeasureTheory Real Filter Topology Finset
variable {ι : Type} {o : ℤ} {Λ : Finset Site} {r : Site → Site} {ht : Site → ℤ} {D : Finset (Fin 3)}

def spin (c : ℕ) (a : Angle) : ℝ := if c = 0 then a.cos else a.sin
@[fun_prop] theorem continuous_spin (c : ℕ) : Continuous (spin c) := by unfold spin; /-> ⊢ Continuous fun a => if c = 0 then a.cos else a.sin -/ split <;> fun_prop
theorem abs_spin_le (c : ℕ) (a : Angle) : |spin c a| ≤ 1 := by unfold spin; split; /-> h✝ : c = 0  ⊢ |a.cos| ≤ 1 -/ exacts [abs_acos_le a, abs_asin_le a]
def act (D : Finset (Fin 3)) (h : Site → ℕ → ℝ) (θ : Cfg) (x y : Site) : ℝ :=
  ∑ c ∈ range 2, -(3 / 2 * (spin c (θ x) - h x c - (spin c (θ y) - h y c)) ^ 2 + 6 * (∑ i ∈ D, |x i - y i| : ℤ) * |h x c - h y c|)
@[fun_prop] theorem continuous_act (h x y) : Continuous fun θ => act D h θ x y := by unfold act; /-> ⊢ Continuous fun θ => ∑ c ∈ range 2, -(3 / 2 * (spin c (θ x) - h x c - (spin c (θ y) - h y c)) ^ 2 + 6 * ↑(∑ i ∈ D, |x i - y i|) * |h x c - h y c|) -/ fun_prop
theorem act_comm (h θ x y) : act D h θ x y = act D h θ y x := by
  simp only [act, abs_sub_comm (x _), abs_sub_comm (h x _), sub_sq_comm (_ - h x _)]
def tilt (D : Finset (Fin 3)) (h : Site → ℕ → ℝ) (θ : Cfg) : ℝ := ∑' e, (3 - 3 * (eta θ e).cos + act D h θ (tip e) e.1)
theorem act_bond (h θ e) : 3 - 3 * (eta θ e).cos + act D h θ (tip e) e.1 = ∑ c ∈ range 2,
    (3 * grad (h · c) e * grad (fun s => spin c (θ s)) e - 3 / 2 * grad (h · c) e ^ 2 - (if e.2 ∈ D then 6 else 0) * |grad (h · c) e|) := by
  have : 6 * (∑ i ∈ D, |tip e i - e.1 i| : ℤ) = if e.2 ∈ D then (6 : ℝ) else 0 := by simp [tip, unit, Pi.single_apply, apply_ite abs]
  simp only [act, this, sum_range_succ, sum_range_zero, grad, spin, eta, acos_sub, reduceIte, one_ne_zero]
  linear_combination -3 / 2 * ((θ e.1).cos_sq_add_sin_sq + (θ (tip e)).cos_sq_add_sin_sq)
theorem tilt_eq {h} (k : ∀ x ∉ Λ, h x = 0) (θ) : tilt D h θ = ∑ e ∈ bonds Λ, (3 - 3 * (eta θ e).cos + act D h θ (tip e) e.1) :=
  tsum_eq_sum (by simp +contextual [act_bond, mem_bonds, grad, k])
theorem continuous_tilt {h} (k : ∀ x ∉ Λ, h x = 0) (D) : Continuous (tilt D h) := by rw [funext (tilt_eq k)]; /-> ⊢ Continuous fun x => ∑ e ∈ bonds Λ, (3 - 3 * (eta x e).cos + act D h x (tip e) e.1) -/ fun_prop

theorem Mirror.pos (m : Mirror r ht) (hD : ∀ i ∈ D, ∀ x, r x i = x i) {h : ι → ι → Site → ℕ → ℝ} {k : ι → Site → ℕ → ℝ}
    (hk : ∀ x, 0 ≤ ht x → ∀ i j, h i j x = k i x ∧ h i j (r x) = k j x) {Θ : Cfg × Cfg → Cfg} {a : Cfg → Cfg} (ha : Continuous a)
    (hΘ : ∀ x, 0 ≤ ht x → ∀ p, Θ p x = a p.1 x ∧ Θ p (r x) = a p.2 x) {x y : Site} (e : Adj x y) :
    Pos fun i j p => exp (act D (h i j) (Θ p) x y / 2 + act D (h i j) (Θ p) (r x) (r y) / 2) := by
  wlog w : ht y ≤ ht x generalizing x y
  --> this : ∀ {x y : Site}, Adj x y → ht y ≤ ht x → Pos fun i j p => rexp (act D (h i j) (Θ p) x y / 2 + act D (h i j) (Θ p) (r x) (r y) / 2)
  --> w : ¬ht y ≤ ht x
  · simpa only [act_comm] using this e.symm (by omega)
  --> w : ht y ≤ ht x
  have e1 (x y) : ∑ i ∈ D, |r x i - r y i| = ∑ i ∈ D, |x i - y i| := by simp +contextual [hD]
  have same (x y) (hx : 0 ≤ ht x) (hy : 0 ≤ ht y) : Pos fun i j p => exp (act D (h i j) (Θ p) x y / 2 + act D (h i j) (Θ p) (r x) (r y) / 2) :=
    (Pos.sq (fun i θ => exp (act D (k i) (a θ) x y / 2)) (by fun_prop)).congr fun i j p => by
      --> e : Adj x✝ y✝;  w : ht y✝ ≤ ht x✝;  hx : 0 ≤ ht x;  hy : 0 ≤ ht y;  i j : ι;  p : Cfg × Cfg
      --> ⊢ rexp (act D (k i) (a p.1) x y / 2) * rexp (act D (k j) (a p.2) x y / 2) = …
      simp only [exp_add, act, hk x hx, hk y hy, hΘ x hx, hΘ y hy, e1]
  obtain hy | hy := le_or_gt 0 (ht y)
  --> hy : 0 ≤ ht y
  · exact same x y (hy.trans w) hy
  --> hy : ht y < 0
  obtain hx | hx := le_or_gt (ht x) 0
  --> hx : ht x ≤ 0
  · simpa only [m.invol _, add_comm] using same (r x) (r y) (by simpa [m.neg]) (by simp [m.neg, hy.le])
  --> hx : 0 < ht x
  obtain rfl := m.cross x y e hx hy
  --> e : Adj x (r x);  w : ht (r x) ≤ ht x;  hy : ht (r x) < 0
  --> ⊢ Pos fun i j p => rexp (act D (h i j) (Θ p) x (r x) / 2 + act D (h i j) (Θ p) (r x) (r (r x)) / 2)
  let f c i θ := spin c (a θ x) - k i x c
  refine ((Pos.sq (fun i θ => exp (∑ c ∈ range 2, -3 / 2 * f c i θ ^ 2)) (by fun_prop)).mul
    (Pos.sum (range 2) fun c => (Pos.const zero_le_three).mul (.sq (f c) (by fun_prop))).expo).congr fun i j p => ?_
  --> i j : ι;  p : Cfg × Cfg
  --> ⊢ rexp (∑ c ∈ range 2, -3 / 2 * f c i p.1 ^ 2) * rexp (∑ c ∈ range 2, -3 / 2 * f c j p.2 ^ 2) * rexp (∑ k ∈ range 2, 3 * (f k i p.1 * f k j p.2)) = …
  rw [m.invol, act_comm _ _ (r x), add_halves, act, sum_eq_zero (s := D) (by simp +contextual [hD])]
  --> ⊢ … = rexp (∑ c ∈ range 2, -(3 / 2 * (spin c (Θ p x) - h i j x c - (spin c (Θ p (r x)) - h i j (r x) c)) ^ 2 + 6 * ↑0 * |h i j x c - h i j (r x) c|))
  simp only [← exp_add, ← sum_add_distrib, hk x hx.le, hΘ x hx.le, f]; congr! 2; push_cast; /-> x✝ : ℕ;  a✝ : x✝ ∈ range 2  ⊢ -3 / 2 * (spin x✝ (a p.1 x) - k i x x✝) ^ 2 + -3 / 2 * (spin x✝ (a p.2 x) - k j x x✝) ^ 2 + 3 * ((spin x✝ (a p.1 x) - k i x x✝) * (spin x✝ (a p.2 x) - k j x x✝)) = -(3 / 2 * (spin x✝ (a p.1 x) - k i x x✝ - (spin x✝ (a p.2 x) - k j x x✝)) ^ 2 + 6 * 0 * |k i x x✝ - k j x x✝|) -/ ring

theorem Mirror.rp [Fintype ι] (m : Mirror r ht) (hD : ∀ i ∈ D, ∀ x, r x i = x i) {h : ι → ι → Site → ℕ → ℝ} (k : ι → Site → ℕ → ℝ)
    (hk : ∀ x, 0 ≤ ht x → ∀ i j, h i j x = k i x ∧ h i j (r x) = k j x) (hΛ : ∀ i j, ∀ x ∉ Λ, h i j x = 0)
    (A : ι → Cfg → ℝ) (hA : ∀ i, Continuous (A i)) (hd : ∀ i θ τ, (∀ x, 0 ≤ ht x → θ x = τ x) → A i θ = A i τ) :
    0 ≤ ∑ i, ∑ j, ∫ θ, A i θ * A j (fun x => θ (r x)) * exp (tilt D (h i j) θ) ∂state := by
  have hc i j := continuous_tilt (hΛ i j) D
  --> hc : ∀ (i j : ι), Continuous (tilt D (h i j))
  refine ge_of_tendsto_of_frequently (tendsto_finset_sum _ fun i _ => tendsto_finset_sum _ fun j _ => tendsto_state) (frequently_atTop.2 fun B => ?_)
  --> B : Finset Site
  --> ⊢ ∃ b, B ⊆ b ∧ 0 ≤ ∑ c, ∑ c_1, ∫ (θ : Cfg), (A c θ * A c_1 fun x => θ (r x)) * rexp (tilt D (h c c_1) θ) ∂fin b
  obtain ⟨S, hS, hr⟩ : ∃ S, B ∪ Λ ⊆ S ∧ ∀ x, r x ∈ S ↔ x ∈ S :=
    ⟨_ ∪ (B ∪ Λ).image r, subset_union_left, by simp [m.invol.eq_iff, m.invol _]; /-> ⊢ ∀ (x : Site), r x ∈ B ∨ r x ∈ Λ ∨ x ∈ B ∨ x ∈ Λ ↔ x ∈ B ∨ x ∈ Λ ∨ r x ∈ B ∨ r x ∈ Λ -/ tauto⟩
  let J (q : Cfg × Cfg × Cfg) : Cfg := fun x => if 0 < ht x then q.2.1 x else if ht x < 0 then q.2.2 (r x) else q.1 x
  have hJ : Continuous J := continuous_pi fun x => by unfold J; /-> x : Site  ⊢ Continuous fun a => if 0 < ht x then a.2.1 x else if ht x < 0 then a.2.2 (r x) else a.1 x -/ split_ifs <;> fun_prop
  have := Measure.prod.instIsAddHaarMeasure haar (haar.prod haar)
  --> this : (haar.prod (haar.prod haar)).IsAddHaarMeasure
  have e {F : Cfg → ℝ} (hF : Continuous F) : ∫ θ, F θ ∂fin S =
      (∫ ζ, ∫ p, F (cut S (J (ζ, p))) * exp (ham S (cut S (J (ζ, p)))) ∂haar.prod haar ∂haar) / part S := by
    rw [integral_fin, integral_hom (haar.prod (haar.prod haar)) J (fun _ _ => by ext; /-> x✝² x✝¹ : Cfg × Cfg × Cfg;  x✝ : Site  ⊢ J (x✝² + x✝¹) x✝ = (J x✝² + J x✝¹) x✝ -/ simp [J, ite_add_ite])
      (fun θ => ⟨(θ, θ, θ ∘ r), by simp [J, m.invol _]⟩) hJ (by fun_prop), integral_prod _ (by ci)]
  refine ⟨S, union_subset_left hS, ?_⟩
  --> ⊢ 0 ≤ ∑ c, ∑ c_1, ∫ (θ : Cfg), (A c θ * A c_1 fun x => θ (r x)) * rexp (tilt D (h c c_1) θ) ∂fin S
  simp (disch := fun_prop) only [e, ← sum_div]
  --> ⊢ 0 ≤ (∑ i, ∑ i_1, ∫ (ζ : Cfg), ∫ (p : Cfg × Cfg), (A i (cut S (J (ζ, p))) * A i_1 fun x => cut S (J (ζ, p)) (r x)) * rexp (tilt D (h i i_1) (cut S (J (ζ, p)))) * rexp (ham S (cut S (J (ζ, p)))) ∂haar.prod haar ∂haar) / part S
  simp (disch := ci) only [← integral_finset_sum (μ := haar)]
  --> ⊢ 0 ≤ (∫ (a : Cfg), ∑ i, ∑ i_1, ∫ (p : Cfg × Cfg), (A i (cut S (J (a, p))) * A i_1 fun x => cut S (J (a, p)) (r x)) * rexp (tilt D (h i i_1) (cut S (J (a, p)))) * rexp (ham S (cut S (J (a, p)))) ∂haar.prod haar ∂haar) / part S
  refine div_nonneg (integral_nonneg fun ζ => Pos.nonneg ?_) part_pos.le
  --> ζ : Cfg
  --> ⊢ Pos fun i i_1 p => (A i (cut S (J (ζ, p))) * A i_1 fun x => cut S (J (ζ, p)) (r x)) * rexp (tilt D (h i i_1) (cut S (J (ζ, p)))) * rexp (ham S (cut S (J (ζ, p))))
  let a θ := cut S (J (ζ, θ, θ))
  have hΘ (x) (hx : 0 ≤ ht x) (p) : cut S (J (ζ, p)) x = a p.1 x ∧ cut S (J (ζ, p)) (r x) = a p.2 x := by
    obtain e | e := hx.eq_or_lt
    --> e : 0 = ht x
    · simp [a, cut, J, m.fix x e.symm, ← e]
    --> e : 0 < ht x
    · simp [a, cut, J, hr, m.neg, m.invol _, e, e.not_gt]
  refine ((Pos.sq (fun i θ => A i (a θ)) (by fun_prop)).mul (prod_induction (s := bonds S) _ Pos (fun _ _ => .mul) (.const zero_le_one)
    fun e _ => (Pos.const zero_le_three).expo.mul (m.pos hD hk (by fun_prop) hΘ (adj_tip e)))).congr fun i j p => ?_
  --> i j : ι;  p : Cfg × Cfg
  --> ⊢ A i (a p.1) * A j (a p.2) * (∏ x ∈ bonds S, fun i j p => rexp 3 * rexp (act D (h i j) (cut S (J (ζ, p))) (tip x) x.1 / 2 + act D (h i j) (cut S (J (ζ, p))) (r (tip x)) (r x.1) / 2)) i j p = (A i (cut S (J (ζ, p))) * A j fun x => cut S (J (ζ, p)) (r x)) * rexp (tilt D (h i j) (cut S (J (ζ, p)))) * rexp (ham S (cut S (J (ζ, p))))
  rw [hd i _ _ fun x hx => (hΘ x hx p).1, hd j _ _ fun x hx => (hΘ x hx p).2, tilt_eq fun x hx => hΛ i j x (mt (union_subset_right hS ·) hx)]
  --> ⊢ … = A i (a p.1) * A j (a p.2) * rexp (∑ e ∈ bonds S, (3 - 3 * (eta (cut S (J (ζ, p))) e).cos + act D (h i j) (cut S (J (ζ, p))) (tip e) e.1)) * rexp (ham S (cut S (J (ζ, p))))
  have := sum_bonds_iso m.invol.toPerm (fun x y => ⟨fun h => by simpa [m.invol _] using m.adj _ _ h, m.adj x y⟩) hr _ (act_comm (D := D) (h i j) (cut S (J (ζ, p))))
  --> this : ∑ e ∈ bonds S, act D (h i j) (cut S (J (ζ, p))) ((Function.Involutive.toPerm r ⋯) (tip e)) ((Function.Involutive.toPerm r ⋯) e.1) = ∑ e ∈ bonds S, act D (h i j) (cut S (J (ζ, p))) (tip e) e.1
  simp only [Finset.prod_apply, ← exp_add, ← exp_sum, mul_assoc, sum_add_distrib, sum_sub_distrib, ← sum_div, ham]
  erw [this]; congr 3; /-> ⊢ ∑ x ∈ bonds S, 3 + ((∑ i_1 ∈ bonds S, act D (h i j) (cut S (J (ζ, p))) (tip i_1) i_1.1) / 2 + (∑ e ∈ bonds S, …) / 2) = ∑ x ∈ bonds S, 3 - ∑ x ∈ bonds S, 3 * (eta (cut S (J (ζ, p))) x).cos + ∑ i_1 ∈ bonds S, act D (h i j) (cut S (J (ζ, p))) (tip i_1) i_1.1 + ∑ e ∈ bonds S, 3 * (eta (cut S (J (ζ, p))) e).cos -/ ring

theorem mirror_axis (i : Fin 3) (q : ℤ) : Mirror (fun x => Function.update x i (q - x i)) fun x => 2 * x i - q where
  invol x := by simp
  adj x y := Eq.trans (sum_congr rfl fun j _ => by by_cases h : j = i <;> simp [h, sub_sq_comm])
  neg x := by simp; /-> ⊢ 2 * (q - x i) - q = q - 2 * x i -/ ring
  fix x h := by simp; /-> ⊢ q - x i = x i -/ omega
  cross x y h a b := by
    --> ⊢ y = Function.update x i (q - x i)
    obtain ⟨e, h⟩ := adj_iff.1 h
    --> e : Bond;  h : s(tip e, e.1) = s(x, y)
    obtain ⟨rfl, rfl⟩ | ⟨rfl, rfl⟩ := Sym2.eq_iff.1 h <;> ext j <;> simp [tip, unit, Pi.single_apply, Function.update] at a b ⊢ <;> grind

def fold (p : ℤ) (a b : Bool) (z : ℤ) : ℤ := if (if p < z then a else !b) then z else 2 * p + 1 - z
def Proper (o : ℤ) (σ : ℤ → ℤ) : Prop := ∃ K, ∀ z, K ≤ z.natAbs → σ z = o
theorem Proper.fold {σ : ℤ → ℤ} (h : Proper o σ) (p a b) : Proper o (σ ∘ fold p a b) :=
  h.elim fun K h => ⟨K + (2 * p + 1).natAbs, fun z _ => h _ (by unfold XY.fold; /-> ⊢ K ≤ (if (if p < z then a else !b) = true then z else 2 * p + 1 - z).natAbs -/ split_ifs <;> omega)⟩

theorem exists_median (P : Finset ℤ) (n : ℕ) : ∃ p, #{q ∈ P | q < p} ≤ n ∧ #{q ∈ P | p < q} ≤ #P - (n + 1) := by
  induction P using Finset.induction_on_max with
  --> ⊢ ∃ p, #({q ∈ ∅ | q < p}) ≤ n ∧ #({q ∈ ∅ | p < q}) ≤ #∅ - (n + 1)
  | empty => simp
  | insert a P h k =>
    --> a : ℤ;  h : ∀ x ∈ P, x < a;  k : ∃ p, #({q ∈ P | q < p}) ≤ n ∧ #({q ∈ P | p < q}) ≤ #P - (n + 1)
    --> ⊢ ∃ p, #({q ∈ insert a P | q < p}) ≤ n ∧ #({q ∈ insert a P | p < q}) ≤ #(insert a P) - (n + 1)
    obtain ⟨p, k⟩ := k
    --> p : ℤ;  k : #({q ∈ P | q < p}) ≤ n ∧ #({q ∈ P | p < q}) ≤ #P - (n + 1)
    rw [card_insert_of_notMem fun k => (h a k).false]
    --> ⊢ ∃ p, #({q ∈ insert a P | q < p}) ≤ n ∧ #({q ∈ insert a P | p < q}) ≤ #P + 1 - (n + 1)
    by_cases e : #P ≤ n
    --> e : #P ≤ n
    · exact ⟨a, by rwa [filter_insert, if_neg a.lt_irrefl, filter_true_of_mem h], by rw [filter_false_of_mem (by grind)]; /-> ⊢ #∅ ≤ #P + 1 - (n + 1) -/ simp⟩
    --> e : ¬#P ≤ n
    have : p < a := by by_contra; rw [filter_true_of_mem (by grind)] at k; /-> k : #P ≤ n ∧ #({q ∈ P | p < q}) ≤ #P - (n + 1);  this : ¬p < a  ⊢ False -/ omega
    exact ⟨p, by simp only [filter_insert, this, this.not_gt, reduceIte]; /-> ⊢ #({q ∈ P | q < p}) ≤ n ∧ #(insert a ({q ∈ P | p < q})) ≤ #P + 1 - (n + 1) -/ exact ⟨k.1, (card_insert_le ..).trans (by omega)⟩⟩

theorem words {Z : (ℤ → ℤ) → ℝ} {C : ℝ} (hr : ∀ σ, Proper o σ → ∀ p, 2 * Z σ ≤ Z (σ ∘ fold p true true) + Z (σ ∘ fold p false false))
    (hb : ∀ σ, Proper o σ → ∀ (P : Finset ℤ) n, #P ≤ n → (∀ z ∉ P, σ (z + 1) = σ z) → Z σ ≤ C ^ n) (n : ℕ) :
    ∀ σ, Proper o σ → ∀ P : Finset ℤ, #P ≤ 2 * n → (∀ z ∉ P, σ (z + 1) = σ z) → Z σ ≤ 1 := by
  induction n with
  --> ⊢ ∀ (σ : ℤ → ℤ), Proper o σ → ∀ (P : Finset ℤ), #P ≤ 2 * 0 → (∀ z ∉ P, σ (z + 1) = σ z) → Z σ ≤ 1
  | zero => exact fun σ h P a b => by simpa using hb σ h P 0 a b
  | succ n ih =>
    --> ih : ∀ (σ : ℤ → ℤ), Proper o σ → ∀ (P : Finset ℤ), #P ≤ 2 * n → (∀ z ∉ P, σ (z + 1) = σ z) → Z σ ≤ 1
    --> ⊢ ∀ (σ : ℤ → ℤ), Proper o σ → ∀ (P : Finset ℤ), #P ≤ 2 * (n + 1) → (∀ z ∉ P, σ (z + 1) = σ z) → Z σ ≤ 1
    suffices ∀ (k : ℕ) σ, Proper o σ → ∀ P : Finset ℤ, #P ≤ 2 * (n + 1) → (∀ z ∉ P, σ (z + 1) = σ z) → Z σ - 1 ≤ (1 / 2) ^ k * C ^ (2 * (n + 1)) from
      fun σ h P a b => by simpa using ge_of_tendsto' ((tendsto_pow_atTop_nhds_zero_of_lt_one (by simp) one_half_lt_one).mul_const _) (this · σ h P a b)
    intro k; induction k with intro σ h P a b
    --> σ : ℤ → ℤ;  h : Proper o σ;  P : Finset ℤ;  a : #P ≤ 2 * (n + 1);  b : ∀ z ∉ P, σ (z + 1) = σ z
    --> ⊢ Z σ - 1 ≤ (1 / 2) ^ 0 * C ^ (2 * (n + 1))
    | zero => linarith [hb σ h P _ a b]
    | succ k ik =>
      --> k : ℕ
      --> ik : ∀ (σ : ℤ → ℤ), Proper o σ → ∀ (P : Finset ℤ), #P ≤ 2 * (n + 1) → (∀ z ∉ P, σ (z + 1) = σ z) → Z σ - 1 ≤ (1 / 2) ^ k * C ^ (2 * (n + 1))
      --> σ : ℤ → ℤ;  h : Proper o σ;  P : Finset ℤ;  a : #P ≤ 2 * (n + 1);  b : ∀ z ∉ P, σ (z + 1) = σ z
      --> ⊢ Z σ - 1 ≤ (1 / 2) ^ (k + 1) * C ^ (2 * (n + 1))
      obtain ⟨p, hp⟩ := exists_median P n
      --> p : ℤ;  hp : #({q ∈ P | q < p}) ≤ n ∧ #({q ∈ P | p < q}) ≤ #P - (n + 1)
      have c (Q : Finset ℤ) : #(Q ∪ Q.image (2 * p - ·)) ≤ 2 * #Q := by grw [card_union_le, card_image_le, two_mul]
      have d (Q : Finset ℤ) (z) : z ∈ Q.image (2 * p - ·) ↔ 2 * p - z ∈ Q := by simp [sub_eq_iff_comm (a := 2 * p), eq_comm]
      refine le_of_mul_le_mul_left ?_ two_pos
      --> ⊢ 2 * (Z σ - 1) ≤ 2 * ((1 / 2) ^ (k + 1) * C ^ (2 * (n + 1)))
      grw [mul_sub, hr σ h p, ih _ (h.fold p false false) _ ((c {q ∈ P | q < p}).trans (by omega)) fun z hz => ?_,
        sub_le_iff_le_add.1 (ik _ (h.fold p true true) _ ((c {q ∈ P | p < q}).trans (by omega)) fun z hz => ?_)]
      --> ⊢ (1 / 2) ^ k * C ^ (2 * (n + 1)) + 1 + 1 - 2 * 1 ≤ 2 * ((1 / 2) ^ (k + 1) * C ^ (2 * (n + 1)))
      · exact le_of_eq (by ring)
      --> z : ℤ;  hz : z ∉ {q ∈ P | p < q} ∪ image (fun x => 2 * p - x) ({q ∈ P | p < q})
      --> ⊢ (σ ∘ fold p true true) (z + 1) = (σ ∘ fold p true true) z
      all_goals
        have := b z; have := b (2 * p - z); clear hr hb ih ik b c hp a
        simp only [mem_union, d, mem_filter] at hz; clear d
        simp only [Function.comp, fold]; grind

theorem tilt_le (D : Finset (Fin 3)) {h : Site → ℕ → ℝ} (hΛ : ∀ x ∉ Λ, h x = 0) : ∫ θ, exp (tilt D h θ) ∂state ≤ 1 := by
  induction D using WellFoundedGT.induction generalizing h Λ with | _ D ih
  --> ih : ∀ (y : Finset (Fin 3)), D ⊂ y → ∀ {Λ : Finset Site} {h : Site → ℕ → ℝ}, (∀ x ∉ Λ, h x = 0) → ∫ (θ : Cfg), rexp (tilt y h θ) ∂state ≤ 1
  by_cases! hD : ∀ i, i ∈ D
  --> hD : ∀ (i : Fin 3), i ∈ D
  · refine (cmono (fun θ => exp_le_one_iff.2 (tsum_nonpos fun e => ?_)) (continuous_tilt hΛ D).rexp).trans (by simp)
    --> θ : Cfg;  e : Bond  ⊢ 3 - 3 * (eta θ e).cos + act D h θ (tip e) e.1 ≤ 0
    rw [act_bond, if_pos (hD _)]
    --> ⊢ ∑ c ∈ range 2, (3 * grad (fun x => h x c) e * grad (fun s => spin c (θ s)) e - 3 / 2 * grad (fun x => h x c) e ^ 2 - 6 * |grad (fun x => h x c) e|) ≤ 0
    refine sum_nonpos fun c _ => ?_
    --> c : ℕ;  x✝ : c ∈ range 2  ⊢ … - 6 * |grad (fun x => h x c) e| ≤ 0
    have : |grad (fun s => spin c (θ s)) e| ≤ 1 + 1 := by grw [grad, abs_sub, abs_spin_le, abs_spin_le]
    have : grad (h · c) e * grad (fun s => spin c (θ s)) e ≤ |grad (h · c) e| * (1 + 1) := by grw [← this, ← abs_mul, ← le_abs_self]
    linarith [sq_nonneg (grad (h · c) e)]
  --> hD : ∃ i, i ∉ D
  obtain ⟨i, hi⟩ := hD
  --> i : Fin 3;  hi : i ∉ D
  obtain ⟨R, hR⟩ : ∃ R, ∀ x ∈ Λ, (x i).natAbs < R := ⟨_, fun x h => Nat.lt_succ_of_le (le_sup (f := fun x : Site => (x i).natAbs) h)⟩
  obtain ⟨M, hM⟩ : ∃ M, ∀ x, |h x 0| + |h x 1| ≤ M :=
    ⟨∑' x, (|h x 0| + |h x 1|), fun x => (summable_of_ne_finset_zero (s := Λ) (f := fun x => |h x 0| + |h x 1|) (by simp +contextual [hΛ])).le_tsum x fun _ _ => by positivity⟩
  let H (σ : ℤ → ℤ) (x : Site) := h (Function.update x i (σ (x i)))
  let S (P : Finset ℤ) := image₂ (Function.update · i ·) Λ P
  have hS {P x} (hx : x ∉ S P) (hP : x i ∈ P) (z) : h (Function.update x i z) = 0 := hΛ _ fun k => hx (mem_image₂.2 ⟨_, k, _, hP, by simp⟩)
  have hH {σ} (hσ : Proper R σ) : ∀ᶠ B : Finset Site in atTop, ∀ x ∉ B, H σ x = 0 := by
    obtain ⟨K, hK⟩ := hσ
    --> K : ℕ;  hK : ∀ (z : ℤ), K ≤ z.natAbs → σ z = ↑R
    filter_upwards [eventually_ge_atTop (S (Icc (-K) K))] with B hB x hx
    --> B : Finset Site;  hB : S (Icc (-↑K) ↑K) ⊆ B;  x : Site;  hx : x ∉ B
    by_cases k : K ≤ (x i).natAbs
    --> k : K ≤ (x i).natAbs
    · exact hΛ _ (mt (hR _) (by simp [hK _ k]))
    --> k : ¬K ≤ (x i).natAbs
    · exact hS (mt (hB ·) hx) (mem_Icc.2 (by omega)) _
  refine le_of_eq_of_le ?_ (words (o := R) (Z := fun σ => ∫ θ, exp (tilt D (H σ) θ) ∂state) (C := exp (#Λ * (12 * M))) (fun σ hσ p => ?_) (fun σ hσ P n hn hP => ?_)
    #(Icc (-R : ℤ) R) (fun z => if R ≤ z.natAbs then R else z) ⟨R, fun _ h => if_pos h⟩ (Icc (-R) R) (by omega) fun z => by rw [mem_Icc]; /-> z : ℤ  ⊢ ¬(-↑R ≤ z ∧ z ≤ ↑R) → (if R ≤ (z + 1).natAbs then ↑R else z + 1) = if R ≤ z.natAbs then ↑R else z -/ omega)
  --> ⊢ … = ∫ (θ : Cfg), rexp (tilt D (H fun z => if R ≤ z.natAbs then ↑R else z) θ) ∂state
  · refine congrArg (fun h => ∫ θ, exp (tilt D h θ) ∂state) (funext fun x => ?_)
    --> x : Site  ⊢ h x = H (fun z => if R ≤ z.natAbs then ↑R else z) x
    simp only [H]; split
    --> h✝ : R ≤ (x i).natAbs  ⊢ h x = h (Function.update x i ↑R)
    · rw [hΛ x (mt (hR _) (by omega)), hΛ _ (mt (hR _) (by simp))]
    --> h✝ : ¬R ≤ (x i).natAbs  ⊢ h x = h (Function.update x i (x i))
    · simp
  --> σ : ℤ → ℤ;  hσ : Proper (↑R) σ;  p : ℤ
  --> ⊢ 2 * ∫ (θ : Cfg), rexp (tilt D (H σ) θ) ∂state ≤ ∫ (θ : Cfg), rexp (tilt D (H (σ ∘ fold p true true)) θ) ∂state + ∫ (θ : Cfg), rexp (tilt D (H (σ ∘ fold p false false)) θ) ∂state
  · have m := mirror_axis i (2 * p + 1)
    --> m : Mirror (fun x => Function.update x i (2 * p + 1 - x i)) fun x => 2 * x i - (2 * p + 1)
    obtain ⟨B, hB, hB'⟩ := ((eventually_all.2 fun a => eventually_all.2 fun b => hH (hσ.fold p a b)).and (hH hσ)).exists
    --> B : Finset Site;  hB : ∀ (i i_1 : Bool), ∀ x ∉ B, H (σ ∘ fold p i i_1) x = 0
    --> hB' : ∀ x ∉ B, H σ x = 0
    have h1 := m.rp (D := D) (fun j hj x => Function.update_of_ne (ne_of_mem_of_not_mem hj hi) ..) (fun a => H (σ ∘ fold p a a)) (fun x hx a b => by
      --> x : Site;  hx : 0 ≤ 2 * x i - (2 * p + 1);  a b : Bool
      --> ⊢ H (σ ∘ fold p a b) x = H (σ ∘ fold p a a) x ∧ H (σ ∘ fold p a b) (Function.update x i (2 * p + 1 - x i)) = H (σ ∘ fold p b b) x
      cases b <;> simp [H, fold, show p < x i by omega, show ¬p < 2 * p + 1 - x i by omega]) hB (fun a _ => if a then 1 else -1) (by fun_prop) (by simp)
    --> h1 : 0 ≤ ∑ i, ∑ j, ∫ (θ : Cfg), ((if i = true then 1 else -1) * if j = true then 1 else -1) * rexp (tilt D (H (σ ∘ fold p i j)) θ) ∂state
    have g (x y) : Adj (m.invol.toPerm _ x) (m.invol.toPerm _ y) ↔ Adj x y := ⟨fun h => by simpa using m.adj _ _ h, m.adj x y⟩
    --> g : ∀ (x y : Site), Adj ((Function.Involutive.toPerm (fun x => Function.update x i (2 * p + 1 - x i)) ⋯) x) ((Function.Involutive.toPerm (fun x => Function.update x i (2 * p + 1 - x i)) ⋯) y) ↔ Adj x y
    have h2 : ∫ θ, exp (tilt D (H (σ ∘ fold p false true)) θ) ∂state = ∫ θ, exp (tilt D (H σ) θ) ∂state := by
      refine ((state_iso _ g).integral_comp' (f := (MeasurableEquiv.piCongrLeft (fun _ => Angle) m.invol.toPerm).symm) _).symm.trans ?_
      --> ⊢ ∫ (x : Site → Angle), rexp (tilt D (H (σ ∘ fold p false true)) ((MeasurableEquiv.piCongrLeft (fun x => Angle) (Function.Involutive.toPerm (fun x => Function.update x i (2 * p + 1 - x i)) ⋯)).symm x)) ∂state = …
      have e (x) : H (σ ∘ fold p false true) x = H σ (m.invol.toPerm _ x) := by simp [H, fold]
      --> e : ∀ (x : Site), H (σ ∘ fold p false true) x = H σ ((Function.Involutive.toPerm (fun x => Function.update x i (2 * p + 1 - x i)) ⋯) x)
      congr 1; ext θ
      --> θ : Site → Angle  ⊢ rexp (tilt D (H (σ ∘ fold p false true)) (… θ)) = rexp (tilt D (H σ) θ)
      rw [tilt_eq (hB _ _), tilt_eq (Λ := B.image m.invol.toPerm) (m.invol.surjective.forall.2 fun x hx => (e x).symm.trans (hB _ _ x (mt (mem_image_of_mem _) hx)))]
      --> ⊢ rexp (∑ e ∈ bonds B, (3 - 3 * (eta … e).cos + act D (H (σ ∘ fold p false true)) ((MeasurableEquiv.piCongrLeft (fun x => Angle) (Function.Involutive.toPerm (fun x => Function.update x i (2 * p + 1 - x i)) ⋯)).symm θ) (tip e) e.1)) = rexp (∑ e ∈ bonds (image (⇑(Function.Involutive.toPerm (fun x => Function.update x i (2 * p + 1 - x i)) ⋯)) B), (3 - 3 * (eta θ e).cos + act D (H σ) θ (tip e) e.1))
      simp only [eta]
      --> ⊢ rexp (∑ e ∈ bonds B, (3 - 3 * (… θ (tip e) - … θ e.1).cos + act D (H (σ ∘ fold p false true)) ((MeasurableEquiv.piCongrLeft (fun x => Angle) …).symm θ) (tip e) e.1)) = rexp (∑ e ∈ bonds (image (⇑(Function.Involutive.toPerm (fun x => Function.update x i (2 * p + 1 - x i)) ⋯)) B), (3 - 3 * (θ (tip e) - θ e.1).cos + act D (H σ) θ (tip e) e.1))
      rw [← sum_bonds_iso _ g (fun _ => (Equiv.injective _).mem_finset_image) (fun x y => 3 - 3 * (θ x - θ y).cos + act D (H σ) θ x y) fun _ _ => by rw [acos_comm, act_comm]]
      --> ⊢ … = rexp (∑ e ∈ bonds B, (3 - 3 * (θ (… (tip e)) - θ ((Function.Involutive.toPerm (fun x => Function.update x i (2 * p + 1 - x i)) ⋯) e.1)).cos + act D (H σ) θ ((Function.Involutive.toPerm (fun x => Function.update x i (2 * p + 1 - x i)) ⋯) (tip e)) ((Function.Involutive.toPerm (fun x => Function.update x i (2 * p + 1 - x i)) ⋯) e.1)))
      have k (x y) : ∑ j ∈ D, |m.invol.toPerm _ x j - m.invol.toPerm _ y j| = ∑ j ∈ D, |x j - y j| :=
        sum_congr rfl fun j hj => by simp [ne_of_mem_of_not_mem hj hi]
      --> k : ∀ (x y : Site), ∑ j ∈ D, |(Function.Involutive.toPerm (fun x => Function.update x i (2 * p + 1 - x i)) ⋯) x j - (Function.Involutive.toPerm (fun x => Function.update x i (2 * p + 1 - x i)) ⋯) y j| = ∑ j ∈ D, |x j - y j|
      simp only [act, e, k]; rfl
    simp [h2, show fold p true false = id from funext (by simp [fold]), integral_neg] at h1; /-> h1 : 0 ≤ ∫ (θ : Cfg), rexp (tilt D (H (σ ∘ fold p true true)) θ) ∂state + -∫ (a : Cfg), rexp (tilt D (H σ) a) ∂state + (-∫ (a : Cfg), rexp (tilt D (H σ) a) ∂state + ∫ (a : Cfg), rexp (tilt D (H (σ ∘ fold p false false)) a) ∂state) -/ linarith
  --> σ : ℤ → ℤ;  hσ : Proper (↑R) σ;  P : Finset ℤ;  n : ℕ;  hn : #P ≤ n;  hP : ∀ z ∉ P, σ (z + 1) = σ z
  --> ⊢ ∫ (θ : Cfg), rexp (tilt D (H σ) θ) ∂state ≤ rexp (↑(#Λ) * (12 * M)) ^ n
  · obtain ⟨B, hB⟩ := (hH hσ).exists
    --> B : Finset Site;  hB : ∀ x ∉ B, H σ x = 0
    have := continuous_tilt hB
    --> this : ∀ (D : Finset (Fin 3)), Continuous (tilt D (H σ))
    grw [← exp_nat_mul, ← one_mul (exp _), ← ih _ (ssubset_insert hi) hB, ← integral_mul_const]
    --> ⊢ … ≤ ∫ (a : Cfg), rexp (tilt (insert i D) (H σ) a) * rexp (↑n * (↑(#Λ) * (12 * M))) ∂state
    refine cmono fun θ => ?_
    --> θ : Cfg  ⊢ rexp (tilt D (H σ) θ) ≤ rexp (tilt (insert i D) (H σ) θ) * rexp (↑n * (↑(#Λ) * (12 * M)))
    have h0 : 0 ≤ M := le_trans (by positivity) (hM 0)
    have : ∑ e ∈ bonds B, (if e ∈ S P ×ˢ {i} then 12 * M else 0) ≤ n * (#Λ * (12 * M)) := by
      grw [sum_ite_mem, sum_const, nsmul_eq_mul, inter_subset_right, card_product, card_image₂_le, hn]; simp; /-> ⊢ ↑(#Λ) * ↑n * (12 * M) ≤ ↑n * (↑(#Λ) * (12 * M)) -/ linarith
    grw [← exp_add, exp_le_exp, ← this, tilt_eq hB, tilt_eq hB, ← sum_add_distrib]
    --> ⊢ ∑ e ∈ bonds B, (3 - 3 * (eta θ e).cos + act D (H σ) θ (tip e) e.1) ≤ ∑ x ∈ bonds B, (3 - 3 * (eta θ x).cos + act (insert i D) (H σ) θ (tip x) x.1 + if x ∈ S P ×ˢ {i} then 12 * M else 0)
    refine sum_le_sum fun ⟨x, j⟩ _ => ?_
    --> x✝¹ : Bond;  x : Site;  j : Fin 3;  x✝ : (x, j) ∈ bonds B
    --> ⊢ 3 - 3 * (eta θ (x, j)).cos + act D (H σ) θ (tip (x, j)) (x, j).1 ≤ 3 - 3 * (eta θ (x, j)).cos + act (insert i D) (H σ) θ (tip (x, j)) (x, j).1 + if (x, j) ∈ S P ×ˢ {i} then 12 * M else 0
    rw [act_bond, act_bond]
    obtain k | rfl := ne_or_eq j i
    --> k : j ≠ i  ⊢ (long)
    · simp [k, k.symm]
    --> hi : j ∉ D;  hR : ∀ x ∈ Λ, (x j).natAbs < R
    --> hS : ∀ {P : Finset ℤ} {x : Fin 3 → ℤ}, x ∉ S P → x j ∈ P → ∀ (z : ℤ), h (Function.update x j z) = 0
    --> this : (∑ e ∈ bonds B, if e ∈ S P ×ˢ {j} then 12 * M else 0) ≤ ↑n * (↑(#Λ) * (12 * M))  ⊢ (long)
    by_cases k : x ∈ S P
    --> k : x ∈ S P  ⊢ (long)
    · simp [k, hi, sum_range_succ, grad, H]
      linarith [abs_sub (H σ (tip (x, j)) 0) (H σ x 0), abs_sub (H σ (tip (x, j)) 1) (H σ x 1), hM (Function.update x j (σ (x j))),
        hM (Function.update (tip (x, j)) j (σ (tip (x, j) j)))]
    --> k : x ∉ S P  ⊢ (long)
    have e : tip (x, j) = Function.update x j (x j + 1) := by simp +contextual [Function.eq_update_iff, tip, unit]
    have : H σ (tip (x, j)) = H σ x := by by_cases l : x j ∈ P; simp [e, H, hS k l]; /-> l : x j ∉ P -/ simp [e, H, hP _ l]
    simp [k, grad, this]
end XY
end Mag
end
end

section -- XY.Gauss
/-! Gaussian domination. -/
noncomputable section
set_option maxHeartbeats 100000
namespace Mag.XY
open MeasureTheory Real Filter Topology Finset RealInnerProductSpace
variable {F G : Cfg → ℝ}

theorem tilted_prob (h : Continuous F) : IsProbabilityMeasure (state.tilted F) := isProbabilityMeasure_tilted (cint h.rexp)
theorem jensen {ν : Measure Cfg} [IsProbabilityMeasure ν] (h : Continuous F) : exp (∫ θ, F θ ∂ν) ≤ ∫ θ, exp (F θ) ∂ν :=
  convexOn_exp.map_integral_le (by fun_prop) isClosed_univ (by simp) (cint h) (cint h.rexp)
/-- The log-partition function. -/
def lz (F : Cfg → ℝ) : ℝ := log (∫ θ, exp (F θ) ∂state)
theorem exp_lz (h : Continuous F := by fun_prop) : exp (lz F) = ∫ θ, exp (F θ) ∂state := exp_log exp_int_pos
theorem lz_tangent (hF : Continuous F) (hG : Continuous G) : lz F + ∫ θ, G θ - F θ ∂state.tilted F ≤ lz G := by
  have := tilted_prob hF
  --> this : IsProbabilityMeasure (state.tilted F)
  grw [← exp_le_exp, exp_add, jensen (by fun_prop), integral_exp_tilted, exp_lz, exp_lz, mul_div_cancel₀ _ (exp_int_pos hF).ne']; /-> ⊢ ∫ (x : Cfg), rexp ((F + fun θ => G θ - F θ) x) ∂state ≤ ∫ (θ : Cfg), rexp (G θ) ∂state -/ simp

theorem flow_mem_closure {a : Site → ℝ} (ha : Tendsto a cofinite (𝓝 0)) {V : Submodule ℝ (L2 × ℝ)} (h : ∀ x, (dsite x, lap a x) ∈ V) (s : Site) :
    (flow s, a s) ∈ V.topologicalClosure := by
  have := V.isClosed_topologicalClosure
  --> this : IsClosed ↑V.topologicalClosure
  refine (Submodule.Quotient.mk_eq_zero _).1 (SeparatingDual.eq_zero_of_forall_dual_eq_zero (R := ℝ) fun g => ?_)
  --> g : StrongDual ℝ ((L2 × ℝ) ⧸ V.topologicalClosure)  ⊢ g (Submodule.Quotient.mk (flow s, a s)) = 0
  suffices ∀ f : L2 × ℝ →L[ℝ] ℝ, (∀ x, f (dsite x, lap a x) = 0) → f (flow s, a s) = 0 from
    this (g.comp (Submodule.mkQL _)) fun x => by simp [(Submodule.Quotient.mk_eq_zero _).2 (V.le_topologicalClosure (h x))]
  --> ⊢ ∀ (f : L2 × ℝ →L[ℝ] ℝ), (∀ (x : Site), f (dsite x, lap a x) = 0) → f (flow s, a s) = 0
  intro f hf
  --> f : L2 × ℝ →L[ℝ] ℝ;  hf : ∀ (x : Site), f (dsite x, lap a x) = 0
  obtain ⟨v, c, e⟩ : ∃ v c, ∀ w y, f (w, y) = ⟪w, v⟫ + y * c :=
    ⟨(InnerProductSpace.toDual ℝ L2).symm (f.comp (.inl ..)), f (0, 1), fun w y => by rw [real_inner_comm, ← smul_eq_mul, ← map_smul]; /-> w : L2;  y : ℝ  ⊢ f (w, y) = ⟪(InnerProductSpace.toDual ℝ L2).symm (f ∘SL ContinuousLinearMap.inl ℝ L2 ℝ), w⟫ + f (y • (0, 1)) -/ simp [← map_add]⟩
  refine eq_of_lap_eq (f := fun s => f (flow s, a s)) le_rfl (by simpa [e] using (tendsto_pot v).add (ha.mul_const c)) tendsto_const_nhds (fun x => ?_) s
  --> x : Site  ⊢ lap (fun s => f (flow s, a s)) x + 0 * f (flow x, a x) = lap (fun x => 0) x + 0 * 0
  have := hf x
  --> this : f (dsite x, lap a x) = 0
  rw [e, inner_dsite, ← dvg_proj, ← grad_pot] at this
  --> this : dvg (grad fun s => ⟪flow s, v⟫) x + lap a x * c = 0
  simp only [e, lap, dvg, grad, Fin.sum_univ_three] at this ⊢; linarith

theorem hasSum_sum_dsite (Λ : Finset Site) (f : Site → ℝ) (w : Bond → ℝ) : HasSum (fun e => (∑ s ∈ Λ, f s • dsite s) e * w e) (∑ s ∈ Λ, f s * dvg w s) := by
  have (a : Bond) : HasSum (fun e => del a e * w e) (w a) := by simpa using hasSum_single (f := fun e => del a e * w e) a (by simp +contextual)
  simp only [L2.sum_apply, L2.smul_apply, L2.sub_apply, sum_mul, mul_assoc, dsite, sub_mul]
  --> ⊢ HasSum (fun e => ∑ x ∈ Λ, f x * ∑ x_1, ((del (x - unit x_1, x_1)).fn e * w e - (del (x, x_1)).fn e * w e)) (∑ s ∈ Λ, f s * dvg w s)
  exact hasSum_sum fun s _ => (hasSum_sum fun i _ => (this _).sub (this _)).mul_left _

def mean (c : ℕ) : ℝ := if c = 0 then value else 0
theorem integral_spin (c : ℕ) (s : Site) : ∫ θ, spin c (θ s) ∂state = mean c := by
  rw [integral_site]; unfold spin mean; split; /-> h✝ : c = 0  ⊢ ∫ (θ : Cfg), (θ 0).cos ∂state = value -/ exacts [state_value.symm, state_sin (chr 0)]

theorem gauss_dom {ι : Type} (I : Finset ι) (z : ι → Site) (t : ℕ → ι → ℝ) :
    lz (fun θ => ∑ c ∈ range 2, ∑ i ∈ I, t c i * (spin c (θ (z i)) - mean c)) ≤ ∑ c ∈ range 2, ‖∑ i ∈ I, t c i • flow (z i)‖ ^ 2 / 6 := by
  set X := fun θ : Cfg => ∑ c ∈ range 2, ∑ i ∈ I, t c i * (spin c (θ (z i)) - mean c)
  --> ⊢ lz X ≤ ∑ c ∈ range 2, ‖∑ i ∈ I, t c i • flow (z i)‖ ^ 2 / 6
  have hX : Continuous X := by fun_prop
  have := tilted_prob hX
  --> this : IsProbabilityMeasure (state.tilted X)
  let a c x := ∫ θ, spin c (θ x) - mean c ∂state.tilted X
  have ha (c : ℕ) : Tendsto (a c) cofinite (𝓝 0) := by
    have := state_mix (hX.rexp.div_const (∫ θ, exp (X θ) ∂state)) ((continuous_spin c).fun_sub (continuous_const (y := mean c)))
    --> this : Tendsto (fun s => ∫ (θ : Cfg), (rexp (X θ) / ∫ (θ : Cfg), rexp (X θ) ∂state) * (spin c (θ s) - mean c) ∂state) cofinite (𝓝 ((∫ (θ : Cfg), rexp (X θ) / ∫ (θ : Cfg), rexp (X θ) ∂state ∂state) * ∫ (θ : Cfg), spin c (θ 0) - mean c ∂state))
    lin_c at this; /-> this : Tendsto … cofinite (𝓝 (((∫ (a : Cfg), rexp (X a) ∂state) / ∫ (a : Cfg), rexp (X a) ∂state) * (∫ (a : Cfg), spin c (a 0) ∂state - mean c))) -/ simpa [a, integral_tilted, integral_spin] using this
  have h := mem_closure_pi.2 fun c (_ : c ∈ Set.univ) => Submodule.sum_mem _ fun i (_ : i ∈ I) => Submodule.smul_mem _ (t c i)
    (flow_mem_closure (ha c) (V := .span ℝ (.range fun x => (dsite x, lap (a c) x))) (fun x => Submodule.subset_span ⟨x, rfl⟩) (z i))
  --> h : (fun c => ∑ i ∈ I, t c i • (flow (z i), a c (z i))) ∈ closure (Set.univ.pi fun c => ↑(Submodule.span ℝ (Set.range fun x => (dsite x, lap (a c) x))).toAddSubmonoid)
  have h := closure_minimal (t := {w : ℕ → L2 × ℝ | lz X - ∫ θ, X θ ∂state.tilted X ≤ ∑ c ∈ range 2, (‖(w c).1‖ ^ 2 / 6 - (w c).2)})
    (fun w hw => ?_) (isClosed_le continuous_const (by fun_prop)) h
  --> h : … ∈ {w | lz X - ∫ (θ : Cfg), X θ ∂state.tilted X ≤ ∑ c ∈ range 2, (‖(w c).1‖ ^ 2 / 6 - (w c).2)}
  · simp only [Set.mem_setOf, Prod.fst_sum, Prod.snd_sum, Prod.smul_mk, smul_eq_mul, sum_sub_distrib, a] at h
    --> h : … ≤ ∑ x ∈ range 2, ‖∑ x_1 ∈ I, t x x_1 • flow (z x_1)‖ ^ 2 / 6 - ∑ x ∈ range 2, ∑ x_1 ∈ I, t x x_1 * ∫ (θ : Cfg), spin x (θ (z x_1)) - mean x ∂state.tilted X
    generalize state.tilted X = ν at h this
    --> ν : Measure Cfg
    --> h : lz X - ∫ (θ : Cfg), X θ ∂ν ≤ … - ∑ x ∈ range 2, ∑ x_1 ∈ I, t x x_1 * ∫ (θ : Cfg), spin x (θ (z x_1)) - mean x ∂ν
    --> this : IsProbabilityMeasure ν
    simp only [X] at h ⊢; lin_c at h; /-> h : (lz fun θ => ∑ c ∈ range 2, ∑ i ∈ I, t c i * (spin c (θ (z i)) - mean c)) - ∑ x ∈ range 2, ∑ x_1 ∈ I, t x x_1 * (∫ (a : Cfg), spin x (a (z x_1)) ∂ν - mean x) ≤ … - ∑ x ∈ range 2, ∑ x_1 ∈ I, t x x_1 * (∫ (a : Cfg), spin x (a (z x_1)) ∂ν - mean x)  ⊢ (lz fun θ => ∑ c ∈ range 2, ∑ i ∈ I, t c i * (spin c (θ (z i)) - mean c)) ≤ … -/ linarith
  --> w : ℕ → L2 × ℝ
  --> hw : w ∈ Set.univ.pi fun c => ↑(Submodule.span ℝ (Set.range fun x => (dsite x, lap (a c) x))).toAddSubmonoid
  --> ⊢ w ∈ {w | lz X - ∫ (θ : Cfg), X θ ∂state.tilted X ≤ ∑ c ∈ range 2, (‖(w c).1‖ ^ 2 / 6 - (w c).2)}
  choose f hf using fun c => Finsupp.mem_span_range_iff_exists_finsupp.1 (hw c trivial)
  --> f : ℕ → Site →₀ ℝ;  hf : ∀ (c : ℕ), ((f c).sum fun i a_1 => a_1 • (dsite i, lap (a c) i)) = w c
  let k x c := if c < 2 then f c x / 3 else 0
  have hk : ∀ x ∉ (range 2).biUnion fun c => (f c).support, k x = 0 := fun x hx => funext fun c => ite_eq_right_iff.2 fun hc => by
    --> x : Site;  hx : x ∉ (range 2).biUnion fun c => (f c).support;  c : ℕ;  hc : c < 2  ⊢ (f c) x / 3 = 0
    simp [Finsupp.notMem_support_iff.1 fun h => hx (mem_biUnion.2 ⟨c, mem_range.2 hc, h⟩)]
  have e (θ : Cfg) : tilt ∅ k θ = ∑ c ∈ range 2, (∑ s ∈ (f c).support, f c s * lap (fun s => spin c (θ s)) s - ‖(w c).1‖ ^ 2 / 6) := by
    refine (tsum_congr fun e => (act_bond ..).trans (sum_congr rfl fun c hc => ?_)).trans
      (hasSum_sum fun c _ => (hasSum_sum_dsite ..).sub ((L2.hasSum_sq _).div_const 6)).tsum_eq
    --> e : Bond;  c : ℕ;  hc : c ∈ range 2
    --> ⊢ 3 * grad (fun x => k x c) e * grad (fun s => spin c (θ s)) e - 3 / 2 * grad (fun x => k x c) e ^ 2 - (if e.2 ∈ ∅ then 6 else 0) * |grad (fun x => k x c) e| = (∑ s ∈ (f c).support, (f c) s • dsite s).fn e * grad (fun s => spin c (θ s)) e - (w c).1.fn e ^ 2 / 6
    simp only [← hf, Finsupp.sum, Prod.fst_sum, Prod.smul_mk, sum_dsite_apply, Finsupp.if_mem_support, k, mem_range.1 hc, grad]
    simp; /-> ⊢ 3 * ((f c) (tip e) / 3 - (f c) e.1 / 3) * (spin c (θ (tip e)) - spin c (θ e.1)) - 3 / 2 * ((f c) (tip e) / 3 - (f c) e.1 / 3) ^ 2 = ((f c) (tip e) - (f c) e.1) * (spin c (θ (tip e)) - spin c (θ e.1)) - ((f c) (tip e) - (f c) e.1) ^ 2 / 6 -/ ring
  have e2 (c : ℕ) : (w c).2 = ∑ s ∈ (f c).support, f c s * lap (fun s => ∫ θ, spin c (θ s) ∂state.tilted X) s := by
    simp only [← hf, Finsupp.sum, Prod.snd_sum, a]; lin_c; /-> ⊢ ∑ x ∈ (f c).support, ((f c) x • (dsite x, lap (fun x => ∫ (a : Cfg), spin c (a x) ∂state.tilted X - mean c) x)).2 = … -/ simp [lap, dvg, grad]
  have h := (lz_tangent hX (continuous_tilt hk ∅)).trans (log_nonpos (by positivity) (tilt_le ∅ hk))
  --> h : lz X + ∫ (θ : Cfg), tilt ∅ k θ - X θ ∂state.tilted X ≤ 0
  simp only [Set.mem_setOf, e, e2, lap_apply] at h ⊢; lin_c at h
  --> h : lz X + (∑ x ∈ range 2, (∑ x_1 ∈ (f x).support, (f x) x_1 * ∑ x_2, (2 * ∫ (a : Cfg), spin x (a x_1) ∂state.tilted X - ∫ (a : Cfg), spin x (a (x_1 + unit x_2)) ∂state.tilted X - ∫ (a : Cfg), spin x (a (x_1 - unit x_2)) ∂state.tilted X) - ‖(w x).1‖ ^ 2 / 6) - ∫ (a : Cfg), X a ∂state.tilted X) ≤ 0
  --> ⊢ … ≤ ∑ x ∈ range 2, (‖(w x).1‖ ^ 2 / 6 - ∑ x_1 ∈ (f x).support, (f x) x_1 * ∑ i, (2 * ∫ (θ : Cfg), spin x (θ x_1) ∂state.tilted X - ∫ (θ : Cfg), spin x (θ (x_1 + unit i)) ∂state.tilted X - ∫ (θ : Cfg), spin x (θ (x_1 - unit i)) ∂state.tilted X))
  rw [sum_sub_distrib] at h ⊢; /-> h : lz X + (∑ x ∈ range 2, … - ∑ x ∈ range 2, ‖(w x).1‖ ^ 2 / 6 - ∫ (a : Cfg), X a ∂state.tilted X) ≤ 0  ⊢ … ≤ ∑ x ∈ range 2, ‖(w x).1‖ ^ 2 / 6 - ∑ x ∈ range 2, … -/ linarith
end XY
end Mag
end
end

section -- Tail.Wrap
/-! Jensen's inequality on the circle, with a wrapped Gaussian as trial law. -/
noncomputable section
set_option maxHeartbeats 100000
namespace Mag.Tail
open MeasureTheory ProbabilityTheory Real XY
local notation "γ" => gaussianReal 0 1

theorem integral_circ {g : Angle → ℝ} (h : Measurable g) (a : ℝ) : ∫ x in Set.Ioc a (a + 2 * π), g x = 2 * π * ∫ t, g t ∂circ := by
  rw [← integral_map (coe_preserving a).aemeasurable h.aestronglyMeasurable, (coe_preserving a).map_eq]; /-> ⊢ ∫ (y : Angle), g y ∂(2 * π).toNNReal • circ = 2 * π * ∫ (t : Angle), g t ∂circ -/ simp [NNReal.smul_def, pi_pos.le]
theorem gauss_cos (c : ℝ) : ∫ x, cos (x * c) ∂γ = exp (-(c ^ 2 / 2)) := by
  have := congrArg RCLike.re (charFun_gaussianReal (μ := 0) (v := 1) c)
  --> this : RCLike.re (charFun γ c) = RCLike.re (Complex.exp (↑c * ↑0 * Complex.I - ↑↑1 * ↑c ^ 2 / 2))
  rw [charFun_apply_real, ← integral_re (.of_bound (by fun_prop) 1 (by simp [Complex.norm_exp]))] at this
  --> this : ∫ (x : ℝ), RCLike.re (Complex.exp (↑c * ↑x * Complex.I)) ∂γ = …
  simpa [Complex.exp_re, sq, mul_comm] using this
theorem gauss_sq : ∫ x, x ^ 2 ∂γ = 1 := by simpa [variance_eq_integral aemeasurable_id] using variance_id_gaussianReal (μ := 0) (v := 1)
theorem gauss_sq_int : Integrable (fun x => x ^ 2) γ := (memLp_id_gaussianReal 2).integrable_sq

def ent (σ : ℝ) : ℝ := log (σ / (1.0001 * √(2 * π))) + 1 / 2 - 2 * log 100000 * exp (25 * σ ^ 2 / 2 - 15)
theorem wrap_jensen {g : Angle → ℝ} (hg : Continuous g) {σ : ℝ} (hσ : 0 < σ) :
    ent σ + ∫ x, g (x * σ : ℝ) ∂γ ≤ log (∫ t, exp (g t) ∂circ) := by
  set Z := ∫ t, exp (g t) ∂circ
  --> ⊢ ent σ + ∫ (x : ℝ), g ↑(x * σ) ∂γ ≤ log Z
  have hZ : 0 < Z := exp_int_pos
  let W (x : ℝ) := g x - log 100000 * ((exp (5 * x) + exp (-5 * x)) / exp 15)
  let I (k : ℤ) := Set.Ioc (-π + k • (2 * π)) (-π + (k + 1) • (2 * π))
  have h1 (k : ℤ) : ∫ x in I k, exp (W x) ≤ 2 * π * Z * (1 / 100000) ^ k.natAbs := by
    rw [← integral_circ (by fun_prop) (-π + k • (2 * π)), ← integral_mul_const, add_assoc, ← add_one_zsmul]
    --> ⊢ ∫ (x : ℝ) in I k, rexp (W x) ≤ ∫ (a : ℝ) in Set.Ioc (-π + k • (2 * π)) (-π + (k + 1) • (2 * π)), rexp (g ↑a) * (1 / 100000) ^ k.natAbs
    refine setIntegral_mono_on (Continuous.integrableOn_Ioc (by fun_prop)) (Continuous.integrableOn_Ioc (by fun_prop)) measurableSet_Ioc fun x hx => ?_
    --> x : ℝ;  hx : x ∈ I k  ⊢ rexp (W x) ≤ rexp (g ↑x) * (1 / 100000) ^ k.natAbs
    have : k.natAbs ≤ (exp (5 * x) + exp (-5 * x)) / exp 15 := by
      simp only [I, add_div, ← exp_sub, Set.mem_Ioc, zsmul_eq_mul] at hx ⊢
      --> hx : -π + ↑k * (2 * π) < x ∧ x ≤ -π + ↑(k + 1) * (2 * π)
      --> ⊢ ↑k.natAbs ≤ rexp (5 * x - 15) + rexp (-5 * x - 15)
      obtain ⟨_ | n, rfl | rfl⟩ := k.eq_nat_or_neg <;> simp only [Int.natAbs_neg, Int.natAbs_natCast] <;> push_cast at hx ⊢
      --> hx : -π + 0 * (2 * π) < x ∧ x ≤ -π + 1 * (2 * π)  ⊢ 0 ≤ rexp (5 * x - 15) + rexp (-5 * x - 15)
      any_goals positivity
      --> n : ℕ;  hx : -π + (↑n + 1) * (2 * π) < x ∧ x ≤ -π + (↑n + 1 + 1) * (2 * π)
      --> ⊢ ↑n + 1 ≤ rexp (5 * x - 15) + rexp (-5 * x - 15)
      all_goals linarith [add_one_le_exp (5 * x - 15), add_one_le_exp (-5 * x - 15), exp_pos (5 * x - 15), exp_pos (-5 * x - 15), pi_gt_three,
        mul_le_mul_of_nonneg_left pi_gt_three.le n.cast_nonneg, n.cast_nonneg (α := ℝ)]
    unfold W; grw [← this, exp_sub, mul_comm, exp_nat_mul, exp_log (by simp)]; /-> ⊢ rexp (g ↑x) / 100000 ^ k.natAbs ≤ rexp (g ↑x) * (1 / 100000) ^ k.natAbs -/ simp [div_eq_mul_inv]
  have hg1 := hasSum_geometric_of_lt_one (r := 1 / 100000) (by simp) (by norm_num)
  --> hg1 : HasSum (fun n => (1 / 100000) ^ n) (1 - 1 / 100000)⁻¹
  have h2 := (HasSum.of_nat_of_neg (f := fun k => (1 / 100000 : ℝ) ^ k.natAbs) hg1 (hg1.congr_fun (by simp))).mul_left (2 * π * Z)
  --> h2 : HasSum (fun i => 2 * π * Z * (1 / 100000) ^ i.natAbs) (2 * π * Z * ((1 - 1 / 100000)⁻¹ + (1 - 1 / 100000)⁻¹ - (1 / 100000) ^ Int.natAbs 0))
  have h3 : IntegrableOn (fun x => exp (W x)) (⋃ k, I k) := integrableOn_iUnion_of_summable_integral_norm
    (fun _ => Continuous.integrableOn_Ioc (by fun_prop)) (h2.summable.of_nonneg_of_le (fun _ => by positivity) (by simpa only [norm_eq_abs, abs_exp]))
  have h4 := hasSum_le h1 (hasSum_integral_iUnion (fun _ => measurableSet_Ioc) (Set.pairwise_disjoint_Ioc_add_zsmul _ _) h3) h2
  --> h4 : ∫ (x : ℝ) in ⋃ n, I n, rexp (W x) ≤ 2 * π * Z * ((1 - 1 / 100000)⁻¹ + (1 - 1 / 100000)⁻¹ - (1 / 100000) ^ Int.natAbs 0)
  rw [iUnion_Ioc_add_zsmul two_pi_pos] at h3 h4
  --> h3 : IntegrableOn (fun x => rexp (W x)) Set.univ ℙ;  h4 : ∫ (x : ℝ) in Set.univ, rexp (W x) ≤ …
  have hi (c : ℝ) := integrable_exp_mul_gaussianReal (μ := 0) (v := 1) c
  --> hi : ∀ (c : ℝ), Integrable (fun x => rexp (c * x)) γ
  have hq := gauss_sq_int
  --> hq : Integrable (fun x => x ^ 2) γ
  have hb : Integrable (fun x => g (σ * x : ℝ)) γ := by have := BM.of_continuous hg; /-> this : BM g -/ bm
  have hp := (((hi (5 * σ)).fun_add (hi (-5 * σ))).div_const (exp 15)).const_mul (log 100000)
  --> hp : Integrable (fun x => log 100000 * ((rexp (5 * σ * x) + rexp (-5 * σ * x)) / rexp 15)) γ
  have e (x : ℝ) : gaussianPDFReal 0 1 x * exp (W (x * σ) + x ^ 2 / 2) = (√(2 * π))⁻¹ * exp (W (x * σ)) := by
    simp [gaussianPDFReal, mul_assoc, ← exp_add, neg_div]
  have h5 := convexOn_exp.map_integral_le (μ := γ) (f := fun x => W (x * σ) + x ^ 2 / 2) (by fun_prop) isClosed_univ (by simp)
    (by simp only [W, mul_comm _ σ]; simp only [← mul_assoc]; exact (hb.sub hp).add (hq.div_const 2)) (by
      --> ⊢ Integrable (rexp ∘ fun x => W (x * σ) + x ^ 2 / 2) γ
      rw [gaussianReal_of_var_ne_zero _ one_ne_zero, integrable_withDensity_iff_integrable_smul' (by fun_prop) (by simp [gaussianPDF])]
      --> ⊢ Integrable (fun x => (gaussianPDF 0 1 x).toReal • (rexp ∘ fun x => W (x * σ) + x ^ 2 / 2) x) ℙ
      simpa only [toReal_gaussianPDF, smul_eq_mul, Function.comp, e] using ((integrableOn_univ.1 h3).comp_mul_right' hσ.ne').const_mul _)
  --> h5 : rexp (∫ (x : ℝ), W (x * σ) + x ^ 2 / 2 ∂γ) ≤ ∫ (x : ℝ), rexp (W (x * σ) + x ^ 2 / 2) ∂γ
  rw [integral_gaussianReal_eq_integral_smul (f := fun x => exp _) one_ne_zero] at h5
  --> h5 : rexp (∫ (x : ℝ), W (x * σ) + x ^ 2 / 2 ∂γ) ≤ ∫ (x : ℝ), gaussianPDFReal 0 1 x • rexp (W (x * σ) + x ^ 2 / 2)
  simp only [smul_eq_mul, e, integral_const_mul, Measure.integral_comp_mul_right fun x => exp (W x), Measure.restrict_univ] at h4 h5
  --> h4 : ∫ (x : ℝ), rexp (W x) ≤ 2 * π * Z * ((1 - 1 / 100000)⁻¹ + (1 - 1 / 100000)⁻¹ - (1 / 100000) ^ Int.natAbs 0)
  --> h5 : rexp (∫ (x : ℝ), W (x * σ) + x ^ 2 / 2 ∂γ) ≤ (√(2 * π))⁻¹ * (|σ⁻¹| * ∫ (y : ℝ), rexp (W y))
  replace h5 := (le_log_iff_exp_le (by positivity)).2 (h5.trans (c := Z / (σ / (1.0001 * √(2 * π)))) (by
    --> ⊢ (√(2 * π))⁻¹ * (|σ⁻¹| * ∫ (y : ℝ), rexp (W y)) ≤ Z / (σ / (1.0001 * √(2 * π)))
    grw [h4, abs_of_pos (inv_pos.2 hσ)]; field_simp; rw [sq_sqrt two_pi_pos.le]; norm_num; /-> ⊢ 2 * π * 100001 ≤ 2 * π * 99999 * (10001 / 10000) -/ linarith [pi_pos]))
  --> h5 : ∫ (x : ℝ), W (x * σ) + x ^ 2 / 2 ∂γ ≤ log (Z / (σ / (1.0001 * √(2 * π))))
  have hm (c : ℝ) : ∫ x, exp (c * x) ∂γ = _ := congrFun mgf_fun_id_gaussianReal c
  --> hm : ∀ (c : ℝ), ∫ (x : ℝ), rexp (c * x) ∂γ = rexp (0 * c + ↑1 * c ^ 2 / 2)
  simp only [W, mul_comm _ σ] at h5 ⊢; simp only [← mul_assoc] at h5
  --> h5 : ∫ (x : ℝ), g ↑(σ * x) - log 100000 * ((rexp (5 * σ * x) + rexp (-5 * σ * x)) / rexp 15) + x ^ 2 / 2 ∂γ ≤ log (Z / (σ / (1.0001 * √(2 * π))))
  --> ⊢ ent σ + ∫ (x : ℝ), g ↑(σ * x) ∂γ ≤ log Z
  rw [integral_add (by exact hb.sub hp) (hq.div_const 2), integral_sub hb hp] at h5
  --> h5 : ∫ (a : ℝ), g ↑(σ * a) ∂γ - ∫ (a : ℝ), log 100000 * ((rexp (5 * σ * a) + rexp (-5 * σ * a)) / rexp 15) ∂γ + ∫ (a : ℝ), a ^ 2 / 2 ∂γ ≤ log (Z / (σ / (1.0001 * √(2 * π))))
  simp only [integral_add (hi _) (hi _), integral_const_mul, integral_div, hm, gauss_sq] at h5
  --> h5 : ∫ (a : ℝ), g ↑(σ * a) ∂γ - log 100000 * ((rexp (0 * (5 * σ) + ↑1 * (5 * σ) ^ 2 / 2) + rexp (0 * (-5 * σ) + ↑1 * (-5 * σ) ^ 2 / 2)) / rexp 15) + 1 / 2 ≤ log (Z / (σ / (1.0001 * √(2 * π))))
  rw [log_div hZ.ne' (by positivity), le_sub_iff_add_le] at h5
  --> h5 : … + log (σ / (1.0001 * √(2 * π))) ≤ log Z
  refine le_of_eq_of_le ?_ h5; rw [ent, exp_sub, NNReal.coe_one]; /-> ⊢ log (σ / (1.0001 * √(2 * π))) + 1 / 2 - 2 * log 100000 * (rexp (25 * σ ^ 2 / 2) / rexp 15) + ∫ (x : ℝ), g ↑(σ * x) ∂γ = ∫ (a : ℝ), g ↑(σ * a) ∂γ - log 100000 * ((rexp (0 * (5 * σ) + 1 * (5 * σ) ^ 2 / 2) + rexp (0 * (-5 * σ) + 1 * (-5 * σ) ^ 2 / 2)) / rexp 15) + 1 / 2 + log (σ / (1.0001 * √(2 * π))) -/ ring_nf
end Tail
end Mag
end
end

section -- Tail.Smooth
/-! Densities. `cw A φ F` is the density of θ on A at φ, times the conditional mean of F. A Gaussian shift bounds it by an exponential moment. -/
noncomputable section
set_option maxHeartbeats 100000
namespace Mag.Tail
open MeasureTheory ProbabilityTheory Real XY Finset RealInnerProductSpace
local notation "γ" => gaussianReal 0 1
variable {A Λ : Finset Site} {φ τ : Cfg} {F X : Cfg → ℝ} {x : Site}

def splice (A : Finset Site) (φ θ : Cfg) : Cfg := fun s => if s ∈ A then φ s else θ s
@[fun_prop] theorem continuous_splice : Continuous fun p : Cfg × Cfg => splice A p.1 p.2 := continuous_pi fun s => by unfold splice; /-> ⊢ Continuous fun a => if s ∈ A then a.1 s else a.2 s -/ split <;> fun_prop
@[fun_prop] theorem measurable_splice : Measurable fun p : Cfg × Cfg => splice A p.1 p.2 := continuous_splice.measurable
@[fun_prop] theorem bm_ham : BM (ham A) := .of_continuous continuous_ham
def cw (A : Finset Site) (φ : Cfg) (F : Cfg → ℝ) : ℝ := ∫ θ, F (splice A φ θ) * exp (ham A (splice A φ θ) - ham A θ) ∂state
def lw (A : Finset Site) (φ : Cfg) (X : Cfg → ℝ) : ℝ := lz fun θ => X (splice A φ θ) + (ham A (splice A φ θ) - ham A θ)
theorem exp_lw (h : Continuous X := by fun_prop) : exp (lw A φ X) = cw A φ fun θ => exp (X θ) := by rw [lw, exp_lz]; /-> ⊢ ∫ (θ : Cfg), rexp (X (splice A φ θ) + (ham A (splice A φ θ) - ham A θ)) ∂state = cw A φ fun θ => rexp (X θ) -/ simp only [cw, exp_add]
@[fun_prop] theorem continuous_lw (h : Continuous X) : Continuous (lw A · X) := .log (by fun_prop) fun _ => ne_of_gt exp_int_pos
theorem splice_congr (h : ∀ s ∈ A, φ s = τ s) : splice A φ = splice A τ := by ext; /-> x✝ : Site  ⊢ splice A φ x✝¹ x✝ = splice A τ x✝¹ x✝ -/ simp +contextual [splice, h]
theorem lw_congr (h : ∀ s ∈ A, φ s = τ s) : lw A φ X = lw A τ X := by rw [lw, lw, splice_congr h]
@[simp] theorem splice_empty : splice ∅ φ τ = τ := rfl

theorem cw_turn (hA : A ⊆ Λ) (h : ∀ s ∉ Λ, τ s = 0) : cw A (φ + τ) F = cw A φ fun θ => F (θ + τ) * exp (ham Λ (θ + τ) - ham Λ θ) := by
  rw [cw, cw, ← state_turn h]; congr 1; ext θ
  --> θ : Cfg
  --> ⊢ F (splice A (φ + τ) (θ + τ)) * rexp (ham A (splice A (φ + τ) (θ + τ)) - ham A (θ + τ)) * rexp (ham Λ (θ + τ) - ham Λ θ) = F (splice A φ θ + τ) * rexp (ham Λ (splice A φ θ + τ) - ham Λ (splice A φ θ)) * rexp (ham A (splice A φ θ) - ham A θ)
  have : splice A (φ + τ) (θ + τ) = splice A φ θ + τ := by ext; /-> x✝ : Site  ⊢ splice A (φ + τ) (θ + τ) x✝ = (splice A φ θ + τ) x✝ -/ simp [splice, ite_add]
  simp only [this, mul_assoc, ← exp_add, ham_eq hA (θ := splice A φ θ + τ) (τ := θ + τ) (by simp +contextual [splice]),
    ham_eq hA (θ := splice A φ θ) fun _ h => if_neg h]
  --> ⊢ F (splice A φ θ + τ) * rexp (ham A (splice A φ θ + τ) - ham A (θ + τ) + (ham Λ (θ + τ) - ham Λ θ)) = F (splice A φ θ + τ) * rexp (ham A (splice A φ θ + τ) + (ham Λ (θ + τ) - ham A (θ + τ)) - (ham A (splice A φ θ) + (ham Λ θ - ham A θ)) + (ham A (splice A φ θ) - ham A θ))
  congr 2; /-> ⊢ … + (ham Λ (θ + τ) - ham Λ θ) = … + (ham A (splice A φ θ) - ham A θ) -/ ring

theorem cw_insert (hx : x ∉ A) (hF : BM F) : cw A φ F = ∫ a, cw (insert x A) (φ + Pi.single x a) F ∂circ := by
  let f (a : Angle) θ := F (splice A φ θ + Pi.single x a) * exp (ham (insert x A) (splice A φ θ + Pi.single x a) - ham (insert x A) θ)
  have h (a) : cw A φ F = ∫ θ, f a θ ∂state := by
    rw [cw, splice_congr (τ := φ + Pi.single x a) fun s h => by simp [ne_of_mem_of_not_mem h hx], ← cw, cw_turn (subset_insert x A) (by simp +contextual)]
    --> ⊢ (cw A φ fun θ => F (θ + Pi.single x a) * rexp (ham (insert x A) (θ + Pi.single x a) - ham (insert x A) θ)) = ∫ (θ : Cfg), f a θ ∂state
    simp only [cw, f, mul_assoc, ← exp_add, fun θ => ham_eq (subset_insert x A) (θ := splice A φ θ) (τ := θ) fun _ h => if_neg h]
    --> ⊢ ∫ (θ : Cfg), F (splice A φ θ + Pi.single x a) * rexp (ham (insert x A) (splice A φ θ + Pi.single x a) - (ham A (splice A φ θ) + (ham (insert x A) θ - ham A θ)) + (ham A (splice A φ θ) - ham A θ)) ∂state = ∫ (θ : Cfg), F (splice A φ θ + Pi.single x a) * rexp (ham (insert x A) (splice A φ θ + Pi.single x a) - ham (insert x A) θ) ∂state
    congr 1; ext; congr 2; /-> ⊢ ham (insert x A) (splice A φ x✝ + Pi.single x a) - (ham A (splice A φ x✝) + (ham (insert x A) x✝ - ham A x✝)) + (ham A (splice A φ x✝) - ham A x✝) = ham (insert x A) (splice A φ x✝ + Pi.single x a) - ham (insert x A) x✝ -/ ring
  have e (a θ) : splice (insert x A) (φ + Pi.single x a) θ = splice A φ θ + Pi.single x (a + (φ x - θ x)) := by
    ext s; by_cases h : s = x <;> simp [splice, h, hx]; /-> s : Site;  h : s = x  ⊢ φ x + a = θ x + (a + (φ x - θ x)) -/ abel
  have hs := (continuous_single (A := fun _ => Angle) x).measurable
  --> hs : Measurable fun x_1 => Pi.single x x_1
  trans ∫ a, ∫ θ, f a θ ∂state ∂circ
  --> ⊢ cw A φ F = ∫ (a : Angle), ∫ (θ : Cfg), f a θ ∂state ∂circ
  · simp [← h]
  --> ⊢ ∫ (a : Angle), ∫ (θ : Cfg), f a θ ∂state ∂circ = ∫ (a : Angle), cw (insert x A) (φ + Pi.single x a) F ∂circ
  simp only [cw, e]
  --> ⊢ … = ∫ (a : Angle), ∫ (θ : Cfg), F (splice A φ θ + Pi.single x (a + (φ x - θ x))) * rexp (ham (insert x A) (splice A φ θ + Pi.single x (a + (φ x - θ x))) - ham (insert x A) θ) ∂state ∂circ
  rw [integral_integral_swap (by unfold Function.uncurry; bm), integral_integral_swap (μ := circ) (by unfold Function.uncurry; /-> ⊢ Integrable (fun a => (fun a θ => …) a.1 a.2) (circ.prod state) -/ bm)]
  --> ⊢ ∫ (y : Cfg), ∫ (x : Angle), f x y ∂circ ∂state = ∫ (y : Cfg), ∫ (x_1 : Angle), F (splice A φ y + Pi.single x (x_1 + (φ x - y x))) * rexp (ham (insert x A) (splice A φ y + Pi.single x (x_1 + (φ x - y x))) - ham (insert x A) y) ∂circ ∂state
  congr 1; ext θ; /-> θ : Cfg  ⊢ ∫ (x : Angle), f x θ ∂circ = ∫ (x_1 : Angle), F (splice A φ θ + Pi.single x (x_1 + (φ x - θ x))) * rexp (ham (insert x A) (splice A φ θ + Pi.single x (x_1 + (φ x - θ x))) - ham (insert x A) θ) ∂circ -/ exact (integral_add_right_eq_self (f · θ) _).symm

theorem exists_tangent (A φ) (hX : Continuous X) : ∃ ν : Measure Cfg, IsProbabilityMeasure ν ∧
    ∀ Y, Continuous Y → lw A φ X + ∫ θ, Y θ - X θ ∂ν ≤ lw A φ Y := by
  have h : Continuous fun θ => X (splice A φ θ) + (ham A (splice A φ θ) - ham A θ) := by fun_prop
  refine ⟨_, @Measure.isProbabilityMeasure_map _ _ _ _ _ (tilted_prob h) (splice A φ) (by fun_prop), fun Y hY => le_of_eq_of_le ?_ (lz_tangent h (by fun_prop))⟩
  --> Y : Cfg → ℝ;  hY : Continuous Y
  --> ⊢ lw A φ X + ∫ (θ : Cfg), Y θ - X θ ∂Measure.map (splice A φ) (state.tilted fun θ => X (splice A φ θ) + (ham A (splice A φ θ) - ham A θ)) = (lz fun θ => X (splice A φ θ) + (ham A (splice A φ θ) - ham A θ)) + ∫ (θ : Cfg), Y (splice A φ θ) + (ham A (splice A φ θ) - ham A θ) - (X (splice A φ θ) + (ham A (splice A φ θ) - ham A θ)) ∂state.tilted fun θ => X (splice A φ θ) + (ham A (splice A φ θ) - ham A θ)
  rw [integral_map (by fun_prop) (by fun_prop)]; /-> ⊢ (lw A φ X + ∫ (x : Cfg), Y (splice A φ x) - X (splice A φ x) ∂…) = (lz fun θ => X (splice A φ θ) + (ham A (splice A φ θ) - ham A θ)) + ∫ (θ : Cfg), Y (splice A φ θ) + (ham A (splice A φ θ) - ham A θ) - (X (splice A φ θ) + (ham A (splice A φ θ) - ham A θ)) ∂state.tilted fun θ => X (splice A φ θ) + (ham A (splice A φ θ) - ham A θ) -/ simp [lw]

theorem lw_turn {v : L2} (hv : v ∈ Submodule.span ℝ (.range dsite)) (B : Finset Bond) (hX : Continuous X) : ∃ E, B ⊆ E ∧ ∀ ξ : ℝ,
    lw A (φ + fun s => Angle.coe (ξ * ⟪flow s, v⟫)) X =
      lw A φ fun θ => X (θ + fun s => Angle.coe (ξ * ⟪flow s, v⟫)) + ∑ e ∈ E, (3 * (eta θ e + Angle.coe (ξ * v e)).cos - 3 * (eta θ e).cos) := by
  have e := congrFun ((grad_pot v).trans (congrArg _ (proj_eq_self.2 (subset_closure hv))))
  --> e : ∀ (a : Bond), grad (fun s => ⟪flow s, v⟫) a = v.fn a
  obtain ⟨f, hf⟩ := Finsupp.mem_span_range_iff_exists_finsupp.1 hv
  --> f : Site →₀ ℝ;  hf : (f.sum fun i a => a • dsite i) = v
  refine ⟨bonds (A ∪ (B.image (·.1) ∪ f.support)), fun e => by grind [mem_bonds], fun ξ => exp_injective ?_⟩
  --> ξ : ℝ
  --> ⊢ rexp (lw A (φ + fun s => ↑(ξ * ⟪flow s, v⟫)) X) = rexp (lw A φ fun θ => X (θ + fun s => ↑(ξ * ⟪flow s, v⟫)) + ∑ e ∈ bonds (A ∪ (image (fun x => x.1) B ∪ f.support)), …)
  rw [exp_lw, exp_lw, cw_turn (subset_union_left (s₂ := B.image (·.1) ∪ f.support))
    (by simp +contextual [← hf, Finsupp.sum, inner_sum, inner_smul_right, inner_flow_dsite])]
  --> ⊢ (cw A φ fun θ => rexp (X (θ + fun s => ↑(ξ * ⟪flow s, v⟫))) * rexp (ham … (θ + fun s => ↑(ξ * ⟪flow s, v⟫)) - ham (A ∪ (image (fun x => x.1) B ∪ f.support)) θ)) = cw A φ fun θ => rexp (X (θ + fun s => ↑(ξ * ⟪flow s, v⟫)) + ∑ e ∈ bonds (A ∪ (image (fun x => x.1) B ∪ f.support)), …)
  simp [exp_add, ham, ← e, eta, grad, mul_sub, add_sub_add_comm]

theorem spin_pair (c : ℕ) (a : Angle) (t : ℝ) : spin c (a + t) = 2 * cos t * spin c a - spin c (a + -t) := by
  unfold spin; /-> ⊢ (if c = 0 then (a + ↑t).cos else (a + ↑t).sin) = (2 * cos t * if c = 0 then a.cos else a.sin) - if c = 0 then (a + -↑t).cos else (a + -↑t).sin -/ split <;> simp [Angle.cos_add, Angle.sin_add] <;> ring

variable {ι : Type} (I : Finset ι) (z : ι → Site) (t : ℕ → ι → ℝ) (B : Finset Bond)
def wave (a : ι → ℝ) (w : Bond → ℝ) (θ : Cfg) : ℝ :=
  ∑ c ∈ range 2, ∑ i ∈ I, a i * t c i * spin c (θ (z i)) + ∑ e ∈ B, 3 * (w e - 1) * (eta θ e).cos
@[fun_prop] theorem continuous_wave (a w) : Continuous (wave I z t B a w) := by unfold wave; /-> ⊢ Continuous fun θ => ∑ c ∈ range 2, ∑ i ∈ I, a i * t c i * spin c (θ (z i)) + ∑ e ∈ B, 3 * (w e - 1) * (eta θ e).cos -/ fun_prop

theorem lw_pair {ν : Measure Cfg} [IsProbabilityMeasure ν] {L : ℝ} (h : ∀ Y, Continuous Y → L + ∫ θ, Y θ ∂ν ≤ lw A φ Y) (a w) (v : L2) (hv : v ∈ Grads) :
    2 * (L + ∫ θ, wave I z t B (fun i => a i * cos ⟪flow (z i), v⟫) (fun e => w e * cos (v e)) θ ∂ν) - 3 * (‖v‖ ^ 2 - ∑ e ∈ B, v e ^ 2) ≤
      lw A (φ + fun s => Angle.coe (1 * ⟪flow s, v⟫)) (wave I z t B a w) + lw A (φ + fun s => Angle.coe (-1 * ⟪flow s, v⟫)) (wave I z t B a w) := by
  revert v
  --> ⊢ ∀ v ∈ Grads, …
  have cl {f g : L2 → ℝ} (hf : Continuous f) (hg : Continuous g) (h : ∀ v ∈ Submodule.span ℝ (.range dsite), f v ≤ g v) : ∀ v ∈ Grads, f v ≤ g v :=
    le_on_closure h hf.continuousOn hg.continuousOn
  refine cl (by unfold wave; fun_prop) (by fun_prop) fun v hv => ?_
  --> hv : v ∈ Submodule.span ℝ (Set.range dsite)
  obtain ⟨E, hE, e⟩ := lw_turn (A := A) (φ := φ) hv B (continuous_wave I z t B a w)
  --> E : Finset Bond;  hE : B ⊆ E
  --> e : ∀ (ξ : ℝ), lw A (φ + fun s => ↑(ξ * ⟪flow s, v⟫)) (wave I z t B a w) = lw A φ fun θ => wave I z t B a w (θ + fun s => ↑(ξ * ⟪flow s, v⟫)) + ∑ e ∈ E, (3 * (eta θ e + ↑(ξ * v.fn e)).cos - 3 * (eta θ e).cos)
  change _ ≤ _
  rw [e, e]; refine le_trans ?_ (add_le_add (h _ (by fun_prop)) (h _ (by fun_prop)))
  --> ⊢ … ≤ L + ∫ (θ : Cfg), wave I z t B a w (θ + fun s => ↑(1 * ⟪flow s, v⟫)) + ∑ e ∈ E, (3 * (eta θ e + ↑(1 * v.fn e)).cos - 3 * (eta θ e).cos) ∂ν + (L + ∫ (θ : Cfg), wave I z t B a w (θ + fun s => ↑(-1 * ⟪flow s, v⟫)) + ∑ e ∈ E, (3 * (eta θ e + ↑(-1 * v.fn e)).cos - 3 * (eta θ e).cos) ∂ν)
  rw [add_add_add_comm, ← integral_add (by ci) (by ci)]
  --> ⊢ … ≤ L + L + ∫ (a_1 : Cfg), wave I z t B a w (a_1 + fun s => ↑(1 * ⟪flow s, v⟫)) + ∑ e ∈ E, (3 * (eta a_1 e + ↑(1 * v.fn e)).cos - 3 * (eta a_1 e).cos) + (wave I z t B a w (a_1 + fun s => ↑(-1 * ⟪flow s, v⟫)) + ∑ e ∈ E, (3 * (eta a_1 e + ↑(-1 * v.fn e)).cos - 3 * (eta a_1 e).cos)) ∂ν
  grw [← cmono (g := fun _ => _ + _) (f := fun θ => 2 * wave I z t B (fun i => a i * cos ⟪flow (z i), v⟫) (fun e => w e * cos (v e)) θ
    - 3 * (‖v‖ ^ 2 - ∑ e ∈ B, v e ^ 2)) (fun θ => ?_) (by fun_prop) (by fun_prop)]
  --> ⊢ … ≤ L + L + ∫ (x : Cfg), 2 * wave I z t B (fun i => a i * cos ⟪flow (z i), v⟫) (fun e => w e * cos (v.fn e)) x - 3 * (‖v‖ ^ 2 - ∑ e ∈ B, v.fn e ^ 2) ∂ν
  · lin_c; /-> ⊢ … ≤ L + L + (2 * ∫ (θ : Cfg), wave I z t B … (fun e => w e * cos (v.fn e)) θ ∂ν - 3 * (‖v‖ ^ 2 - ∑ e ∈ B, v.fn e ^ 2)) -/ linarith
  --> θ : Cfg
  --> ⊢ 2 * … - 3 * (‖v‖ ^ 2 - ∑ e ∈ B, v.fn e ^ 2) ≤ wave I z t B a w (θ + fun s => ↑(1 * ⟪flow s, v⟫)) + ∑ e ∈ E, (3 * (eta θ e + ↑(1 * v.fn e)).cos - 3 * (eta θ e).cos) + (wave I z t B a w (θ + fun s => ↑(-1 * ⟪flow s, v⟫)) + ∑ e ∈ E, (3 * (eta θ e + ↑(-1 * v.fn e)).cos - 3 * (eta θ e).cos))
  have e (ξ : ℝ) (b) : eta (θ + fun s => Angle.coe (ξ * ⟪flow s, v⟫)) b = eta θ b + Angle.coe (ξ * v b) := by
    simp [← congrFun ((grad_pot v).trans (congrArg _ (proj_eq_self.2 (subset_closure hv)))), eta, grad, mul_sub, add_sub_add_comm]
  have k (a : Angle) (t : ℝ) : (a + t).cos = 2 * cos t * a.cos - (a + -t).cos := spin_pair 0 a t
  have h1 := sum_le_hasSum E (fun _ _ => sq_nonneg _) v.hasSum_sq
  --> h1 : ∑ i ∈ E, v.fn i ^ 2 ≤ ‖v‖ ^ 2
  have h2 := sum_le_sum_of_subset_of_nonneg (f := fun e => v e ^ 2 - 2 * (1 - cos (v e)) * (eta θ e).cos) hE fun e _ _ => by
    --> e : Bond;  x✝¹ : e ∈ E;  x✝ : e ∉ B  ⊢ 0 ≤ v.fn e ^ 2 - 2 * (1 - cos (v.fn e)) * (eta θ e).cos
    nlinarith only [acos_le (eta θ e), cos_le_one (v e), one_sub_sq_div_two_le_cos (x := v e)]
  --> h2 : ∑ i ∈ B, (v.fn i ^ 2 - 2 * (1 - cos (v.fn i)) * (eta θ i).cos) ≤ ∑ i ∈ E, (v.fn i ^ 2 - 2 * (1 - cos (v.fn i)) * (eta θ i).cos)
  simp only [wave, e]
  simp only [Pi.add_apply, one_mul, neg_mul, Angle.coe_neg, spin_pair, k]
  refine le_of_sub_nonneg ((mul_nonneg zero_le_three (sub_nonneg.2 (add_le_add h1 h2))).trans_eq ?_)
  simp only [mul_right_comm (a _) (cos _)]; ring_nf; simp only [sum_add_distrib, sum_sub_distrib, sum_neg_distrib, ← sum_mul]; ring_nf

theorem lw_insert (hx : x ∉ A) (a w) {v : L2} (hv : v ∈ Grads) (h0 : ∀ s ∈ A, ⟪flow s, v⟫ = 0) (h1 : 0 < ⟪flow x, v⟫) :
    lw (insert x A) φ (wave I z t B (fun i => a i * exp (-(⟪flow (z i), v⟫ ^ 2 / 2))) fun e => w e * exp (-(v e ^ 2 / 2))) ≤
      lw A φ (wave I z t B a w) + (3 / 2 * (‖v‖ ^ 2 - ∑ e ∈ B, v e ^ 2) - ent ⟪flow x, v⟫) := by
  set X := wave I z t B (fun i => _ * _) _
  --> ⊢ lw (insert x A) φ X ≤ lw A φ (wave I z t B a w) + (3 / 2 * (‖v‖ ^ 2 - ∑ e ∈ B, v.fn e ^ 2) - ent ⟪flow x, v⟫)
  obtain ⟨ν, _, h⟩ := exists_tangent (X := X) (insert x A) φ (by fun_prop)
  --> ν : Measure Cfg;  left✝ : IsProbabilityMeasure ν
  --> h : ∀ (Y : Cfg → ℝ), Continuous Y → lw (insert x A) φ X + ∫ (θ : Cfg), Y θ - X θ ∂ν ≤ lw (insert x A) φ Y
  let g (u : Angle) := lw (insert x A) (φ + Pi.single x u) (wave I z t B a w)
  have hg : Continuous g := by have := continuous_single (A := fun _ => Angle) x; /-> this : Continuous fun x_1 => Pi.single x x_1 -/ fun_prop
  have e : log (∫ u, exp (g u) ∂circ) = lw A φ (wave I z t B a w) := by
    rw [← log_exp (lw ..), exp_lw, cw_insert hx (.of_continuous (by fun_prop))]; /-> ⊢ … = log (∫ (a_1 : Angle), cw (insert x A) (φ + Pi.single x a_1) fun θ => rexp (wave I z t B a w θ) ∂circ) -/ simp only [g, exp_lw (continuous_wave ..)]
  have k (ξ η : ℝ) : lw (insert x A) (φ + fun s => Angle.coe (η * (ξ * ⟪flow s, v⟫))) (wave I z t B a w) = g (η * (ξ * ⟪flow x, v⟫) : ℝ) :=
    lw_congr (forall_mem_insert .. |>.2 ⟨by simp, fun s h => by simp [h0 s h, ne_of_mem_of_not_mem h hx]⟩)
  have h2 (ξ : ℝ) := lw_pair I z t B (ν := ν) (L := lw (insert x A) φ X - ∫ θ, X θ ∂ν) (fun Y hY => le_of_eq_of_le (by lin_c; ring) (h Y hY)) a w _ (Grads.smul_mem ξ hv)
  --> h2 : ∀ (ξ : ℝ), 2 * (lw (insert x A) φ X - ∫ (θ : Cfg), X θ ∂ν + ∫ (θ : Cfg), wave I z t B (fun i => a i * cos ⟪flow (z i), ξ • v⟫) (fun e => w e * cos ((ξ • v).fn e)) θ ∂ν) - 3 * (‖ξ • v‖ ^ 2 - ∑ e ∈ B, (ξ • v).fn e ^ 2) ≤ lw (insert x A) (φ + fun s => ↑(1 * ⟪flow s, ξ • v⟫)) (wave I z t B a w) + lw (insert x A) (φ + fun s => ↑(-1 * ⟪flow s, ξ • v⟫)) (wave I z t B a w)
  simp only [inner_smul_right, k] at h2; simp only [ L2.smul_apply, norm_smul, mul_pow, norm_eq_abs, sq_abs, one_mul, neg_mul, Angle.coe_neg, ← mul_sum, ← mul_sub] at h2
  --> h2 : ∀ (ξ : ℝ), 2 * (… + ∫ (θ : Cfg), wave I z t B (fun i => a i * cos (ξ * ⟪flow (z i), v⟫)) (fun e => w e * cos (ξ * v.fn e)) θ ∂ν) - 3 * (ξ ^ 2 * (‖v‖ ^ 2 - ∑ i ∈ B, v.fn i ^ 2)) ≤ g ↑(ξ * ⟪flow x, v⟫) + g (-↑(ξ * ⟪flow x, v⟫))
  have h3 := wrap_jensen hg h1
  --> h3 : ent ⟪flow x, v⟫ + ∫ (x_1 : ℝ), g ↑(x_1 * ⟪flow x, v⟫) ∂γ ≤ log (∫ (t : Angle), rexp (g t) ∂circ)
  have h4 := wrap_jensen (g := fun u => g (-u)) (by fun_prop) h1
  --> h4 : ent ⟪flow x, v⟫ + ∫ (x_1 : ℝ), g (-↑(x_1 * ⟪flow x, v⟫)) ∂γ ≤ log (∫ (t : Angle), rexp (g (-t)) ∂circ)
  rw [integral_neg_eq_self fun u => exp (g u)] at h4
  --> h4 : ent ⟪flow x, v⟫ + ∫ (x_1 : ℝ), g (-↑(x_1 * ⟪flow x, v⟫)) ∂γ ≤ log (∫ (x : Angle), rexp (g x) ∂circ)
  have hb := BM.of_continuous hg
  --> hb : BM g
  clear_value g
  generalize lw (insert x A) φ X = L at h2 ⊢
  --> L : ℝ;  h2 : ∀ (ξ : ℝ), 2 * (L - ∫ (θ : Cfg), X θ ∂ν + …) - … ≤ …
  --> ⊢ L ≤ lw A φ (wave I z t B a w) + (3 / 2 * (‖v‖ ^ 2 - ∑ e ∈ B, v.fn e ^ 2) - ent ⟪flow x, v⟫)
  simp only [X, wave] at h2; lin_c at h2
  --> h2 : ∀ (ξ : ℝ), 2 * (L - (∑ x ∈ range 2, ∑ x_1 ∈ I, a x_1 * rexp (-(⟪flow (z x_1), v⟫ ^ 2 / 2)) * t x x_1 * ∫ (a : Cfg), spin x (a (z x_1)) ∂ν + ∑ x ∈ B, 3 * (w x * rexp (-(v.fn x ^ 2 / 2)) - 1) * ∫ (a : Cfg), (eta a x).cos ∂ν) + (∑ x ∈ range 2, ∑ x_1 ∈ I, a x_1 * cos (ξ * ⟪flow (z x_1), v⟫) * t x x_1 * ∫ (a : Cfg), spin x (a (z x_1)) ∂ν + ∑ x ∈ B, 3 * (w x * cos (ξ * v.fn x) - 1) * ∫ (a : Cfg), (eta a x).cos ∂ν)) - … ≤ …
  have hq := (gauss_sq_int.mul_const (‖v‖ ^ 2 - ∑ e ∈ B, v e ^ 2)).const_mul 3
  --> hq : Integrable (fun x => 3 * (x ^ 2 * (‖v‖ ^ 2 - ∑ e ∈ B, v.fn e ^ 2))) γ
  have h5 := integral_mono (μ := γ) (Integrable.sub' (by bm) hq) (by bm) h2
  erw [integral_sub (by bm) hq] at h5
  lin_int at h5; simp only [gauss_cos, gauss_sq] at h5; linarith

/-- Conditional Gaussian domination. -/
theorem lw_le (x : ℕ → Site) (v : ℕ → L2) (k : ℕ) (h : ∀ j < k, v j ∈ Grads ∧ 0 < ⟪flow (x j), v j⟫ ∧ ∀ i < j, ⟪flow (x i), v j⟫ = 0) :
    lw ((range k).image x) φ (wave I z t B (fun i => exp (∑ j ∈ range k, -(⟪flow (z i), v j⟫ ^ 2 / 2))) fun e => exp (∑ j ∈ range k, -(v j e ^ 2 / 2))) ≤
      ∑ c ∈ range 2, (∑ i ∈ I, t c i * mean c + ‖∑ i ∈ I, t c i • flow (z i)‖ ^ 2 / 6) +
        ∑ j ∈ range k, (3 / 2 * (‖v j‖ ^ 2 - ∑ e ∈ B, v j e ^ 2) - ent ⟪flow (x j), v j⟫) := by
  induction k with
  | zero =>
    --> h : ∀ j < 0, v j ∈ Grads ∧ 0 < ⟪flow (x j), v j⟫ ∧ ∀ i < j, ⟪flow (x i), v j⟫ = 0
    --> ⊢ lw (image x (range 0)) φ (wave I z t B (fun i => rexp (∑ j ∈ range 0, -(⟪flow (z i), v j⟫ ^ 2 / 2))) fun e => rexp (∑ j ∈ range 0, -((v j).fn e ^ 2 / 2))) ≤ … + ∑ j ∈ range 0, …
    grw [sum_add_distrib, ← gauss_dom, ← exp_le_exp, exp_lw, exp_add, exp_add, exp_lz, ← integral_const_mul]
    --> ⊢ (cw (image x (range 0)) φ fun θ => rexp (wave I z t B … (fun e => …) θ)) ≤ (∫ (a : Cfg), rexp (∑ x ∈ range 2, ∑ i ∈ I, t x i * mean x) * rexp (∑ c ∈ range 2, ∑ i ∈ I, t c i * (spin c (a (z i)) - mean c)) ∂state) * rexp (∑ j ∈ range 0, …)
    simp [cw, wave, ← exp_add, mul_sub]
  | succ k ih =>
    --> ih : (∀ j < k, v j ∈ Grads ∧ 0 < ⟪flow (x j), v j⟫ ∧ ∀ i < j, ⟪flow (x i), v j⟫ = 0) → lw (image x (range k)) φ (wave I z t B (fun i => rexp (∑ j ∈ range k, -(⟪flow (z i), v j⟫ ^ 2 / 2))) fun e => rexp (∑ j ∈ range k, -((v j).fn e ^ 2 / 2))) ≤ ∑ c ∈ range 2, (∑ i ∈ I, t c i * mean c + ‖∑ i ∈ I, t c i • flow (z i)‖ ^ 2 / 6) + ∑ j ∈ range k, (3 / 2 * (‖v j‖ ^ 2 - ∑ e ∈ B, (v j).fn e ^ 2) - ent ⟪flow (x j), v j⟫)
    --> h : ∀ j < k + 1, v j ∈ Grads ∧ 0 < ⟪flow (x j), v j⟫ ∧ ∀ i < j, ⟪flow (x i), v j⟫ = 0
    --> ⊢ lw (image x (range (k + 1))) φ (wave I z t B (fun i => rexp (∑ j ∈ range (k + 1), -(⟪flow (z i), v j⟫ ^ 2 / 2))) fun e => rexp (∑ j ∈ range (k + 1), -((v j).fn e ^ 2 / 2))) ≤ … + ∑ j ∈ range (k + 1), …
    obtain ⟨h, hv, h1, h0⟩ := Nat.forall_lt_succ_right.1 h
    --> h : ∀ m < k, v m ∈ Grads ∧ 0 < ⟪flow (x m), v m⟫ ∧ ∀ i < m, ⟪flow (x i), v m⟫ = 0;  hv : v k ∈ Grads
    --> h1 : 0 < ⟪flow (x k), v k⟫;  h0 : ∀ i < k, ⟪flow (x i), v k⟫ = 0
    have h0 : ∀ s ∈ (range k).image x, ⟪flow s, v k⟫ = 0 := by simpa
    simp only [sum_range_succ _ k, exp_add]
    --> ⊢ lw (image x (range (k + 1))) φ (wave I z t B (fun i => rexp (∑ j ∈ range k, -(⟪flow (z i), v j⟫ ^ 2 / 2)) * rexp (-(⟪flow (z i), v k⟫ ^ 2 / 2))) fun e => rexp (∑ j ∈ range k, -((v j).fn e ^ 2 / 2)) * rexp (-((v k).fn e ^ 2 / 2))) ≤ … + (∑ j ∈ range k, … + (3 / 2 * (‖v k‖ ^ 2 - ∑ e ∈ B, (v k).fn e ^ 2) - ent ⟪flow (x k), v k⟫))
    grw [← add_assoc, ← ih h, range_add_one, image_insert]
    --> ⊢ lw (insert (x k) (image x (range k))) φ … ≤ lw (image x (range k)) φ (wave I z t B (fun i => rexp (∑ j ∈ range k, -(⟪flow (z i), v j⟫ ^ 2 / 2))) fun e => rexp (∑ j ∈ range k, -((v j).fn e ^ 2 / 2))) + …
    exact lw_insert I z t B (fun h => h1.ne' (h0 _ h)) _ _ hv h0 h1
end Tail
end Mag
end
end

section -- Tail.Mix
/-! The mixtures of exponentials, and a first lower bound on the magnetisation. -/
noncomputable section
set_option maxHeartbeats 100000
namespace Mag.Tail
open MeasureTheory Real XY Finset Numerics
variable {c l z n : ℕ} {x h : ℝ}

theorem sum_two (f : ℕ → ℝ) : ∑ i ∈ range 2, f i = f 0 + f 1 := by simp [sum_range_succ]
theorem sum_digits (a b) (f : ℕ → ℕ → ℝ) : ∑ i ∈ range a, ∑ j ∈ range b, f i j = ∑ n ∈ range (a * b), f (n / b) (n % b) := by
  simp only [sum_range, ← Fintype.sum_prod_type']; /-> ⊢ ∑ x, f ↑x.1 ↑x.2 = ∑ i, f (↑i / b) (↑i % b) -/ exact (finProdFinEquiv.symm.sum_comp _).symm
def Cell (n : ℕ) (h x : ℝ) (i : ℕ) : Prop := i < n ∧ i * h ≤ x ∧ x ≤ (i + 1) * h
theorem Cell.ex (hn : 0 < n) (h0 : 0 ≤ x) (h1 : x ≤ h) : ∃ i, Cell n (h / n) x i := by
  replace h1 : x ≤ n * (h / n) := by field_simp; /-> ⊢ x ≤ h -/ exact h1
  generalize h / n = h at *
  --> h1 : x ≤ ↑n * h  ⊢ ∃ i, Cell n h x i
  induction n, hn using Nat.le_induction with
  --> h1 : x ≤ ↑(Nat.succ 0) * h  ⊢ ∃ i, Cell (Nat.succ 0) h x i
  | base => exact ⟨0, by simp_all [Cell]⟩
  --> hmn✝ : Nat.succ 0 ≤ n;  ih : x ≤ ↑n * h → ∃ i, Cell n h x i;  h1 : x ≤ ↑(n + 1) * h
  --> ⊢ ∃ i, Cell (n + 1) h x i
  | succ n _ ih => exact (le_total x (n * h)).elim (fun h => (ih h).imp fun _ h => ⟨h.1.step, h.2⟩) fun h => ⟨n, by simp, h, by simpa using h1⟩
theorem exists_mid (hx : |x| ≤ h) : ∃ i < 1024, ∃ d, |d| ≤ h / 1024 ∧ x = xMid h i + d := by
  obtain ⟨_, _⟩ := abs_le.1 hx
  --> left✝ : -h ≤ x;  right✝ : x ≤ h
  obtain ⟨i, hi, _, _⟩ := @Cell.ex 1024 (x + h) (2 * h) (by simp) (by linarith) (by linarith)
  --> i : ℕ;  hi : i < 1024;  left✝ : ↑i * (2 * h / ↑1024) ≤ x + h
  --> right✝ : x + h ≤ (↑i + 1) * (2 * h / ↑1024)
  exact ⟨i, hi, x - xMid h i, by rw [abs_le, xMid]; push_cast at *; constructor <;> linarith, by simp⟩
theorem tangent {S : Finset ℕ} {e p y : ℕ → ℝ} {L} (H : 1 ≤ ∑ k ∈ S, exp (e k) - |∑ k ∈ S, exp (e k) * p k| * h) (hx : |x| ≤ h)
    (hy : ∀ k, L + (e k + p k * x) ≤ y k) : exp L ≤ ∑ k ∈ S, exp (y k) := by
  trans ∑ k ∈ S, exp L * (exp (e k) * (p k * x + 1))
  --> ⊢ rexp L ≤ ∑ k ∈ S, rexp L * (rexp (e k) * (p k * x + 1))
  · grw [← hx, ← abs_mul, ← neg_le_abs] at H
    --> H : 1 ≤ ∑ k ∈ S, rexp (e k) - -((∑ k ∈ S, rexp (e k) * p k) * x)
    rw [← mul_sum, le_mul_iff_one_le_right (exp_pos _)]; simp only [mul_add, ← mul_assoc, sum_add_distrib, ← sum_mul]; /-> ⊢ 1 ≤ (∑ i ∈ S, rexp (e i) * p i) * x + (∑ i ∈ S, rexp (e i)) * 1 -/ linarith
  --> ⊢ ∑ k ∈ S, rexp L * (rexp (e k) * (p k * x + 1)) ≤ ∑ k ∈ S, rexp (y k)
  · gcongr; /-> k : ℕ;  a✝ : k ∈ S  ⊢ rexp L * (rexp (e k) * (p k * x + 1)) ≤ rexp (y k) -/ grw [add_one_le_exp, ← exp_add, ← exp_add, hy]

def dot (v : ℕ → ℝ) (a : Angle) : ℝ := ∑ c ∈ range 2, v c * spin c a
def mix (l : ℕ) (a : Angle) : ℝ := ∑ k ∈ range xTerms, exp (xT l k 2 + dot (xT l k) a)
@[fun_prop] theorem continuous_dot (v) : Continuous (dot v) := by unfold dot; /-> ⊢ Continuous fun a => ∑ c ∈ range 2, v c * spin c a -/ fun_prop
@[fun_prop] theorem continuous_mix : Continuous (mix l) := by unfold mix; /-> ⊢ Continuous fun a => ∑ k ∈ range xTerms, rexp (xT l k 2 + dot (xT l k) a) -/ fun_prop
theorem spin_coe : spin c x = xSpin c x := rfl
theorem lz_add {F : Cfg → ℝ} (hF : Continuous F := by fun_prop) : lz F + x = lz (F · + x) := by
  rw [← exp_eq_exp, exp_add, exp_lz, exp_lz]; /-> ⊢ (∫ (θ : Cfg), rexp (F θ) ∂state) * rexp x = ∫ (θ : Cfg), rexp (F θ + x) ∂state -/ simp only [exp_add, integral_mul_const]

variable [Fact Tail.Base.Facts]
theorem base : Tail.Base.Facts := Fact.out
theorem le_mix (hl : l < xLib) (a) : exp (dot (xV l) a) ≤ mix l a := by
  obtain ⟨i, hi, d, hd, e⟩ := exists_mid a.abs_toReal_le_pi
  --> i : ℕ;  hi : i < 1024;  d : ℝ;  hd : |d| ≤ π / 1024;  e : a.toReal = xMid π i + d
  have k (p : ℝ) : p * (1 - cos d) ≤ |p| * ((π / 1024) ^ 2 / 2) :=
    mul_le_mul (le_abs_self p) (by grw [← hd, ← one_sub_sq_div_two_le_cos]; simp) (by simp [cos_le_one]) (abs_nonneg p)
  refine tangent (base.2.2.2.1 l hl i hi) (abs_sin_le_abs.trans hd) fun _ => ?_
  --> ⊢ dot (xV l) a + (xT l x✝ 2 + (fun k d => ∑ c ∈ range 2, (xT l k c - xV l c) * xTrig i d c) x✝ 0 - |(fun k d => ∑ c ∈ range 2, (xT l k c - xV l c) * xTrig i d c) x✝ 0| * ((π / 1024) ^ 2 / 2) + (fun k d => ∑ c ∈ range 2, (xT l k c - xV l c) * xTrig i d c) x✝ 1 * sin d) ≤ xT l x✝ 2 + dot (xT l x✝) a
  grw [← k, ← a.coe_toReal, e]; simp only [dot, spin_coe]; simp [sum_two, xTrig, xSpin, cos_add, sin_add]; linarith

theorem le_nodes (hc : c < 2) (hz : z < 2) (hx : |x| ≤ 10 * xRad c) :
    exp (xAll c z * x ^ 2) ≤ ∑ n ∈ range (xNodes c z), exp (xNode c z n 1 + xNode c z n 0 * x) := by
  obtain ⟨i, hi, d, hd, rfl⟩ := exists_mid hx
  --> i : ℕ;  hi : i < 1024;  d : ℝ;  hd : |d| ≤ 10 * xRad c / 1024
  --> hx : |xMid (10 * xRad c) i + d| ≤ 10 * xRad c
  --> ⊢ rexp (xAll c z * (xMid (10 * xRad c) i + d) ^ 2) ≤ ∑ n ∈ range (xNodes c z), rexp (xNode c z n 1 + xNode c z n 0 * (xMid (10 * xRad c) i + d))
  have : xAll c z * d ^ 2 ≤ |xAll c z| * (10 * xRad c / 1024) ^ 2 := by grw [← hd, sq_abs, ← le_abs_self]
  exact tangent (base.2.2.2.2.2.2.1 c hc z hz i hi) hd fun _ => by linarith
theorem le_xi (X : ℕ → ℕ → ℝ) (h : ∀ c < 2, ∀ z, |X c z| ≤ 10 * xRad c) : exp (∑ c ∈ range 2, ∑ z ∈ range 2, xAll c z * X c z ^ 2) ≤
    ∑ n ∈ range xCount, exp (∑ c ∈ range 2, ∑ z ∈ range 2, (xXi c z n 1 + xXi c z n 0 * X c z)) := by
  have k {a : ℕ → ℝ} {N : ℕ → ℕ} {f : ℕ → ℕ → ℝ} (h : ∀ z < 2, exp (a z) ≤ ∑ n ∈ range (N z), exp (f z n)) :
      exp (∑ z ∈ range 2, a z) ≤ ∑ n ∈ range (N 0 * N 1), exp (∑ z ∈ range 2, f z (xDigit z n (N 1))) := by
    grw [sum_two, exp_add, h 0 two_pos, h 1 one_lt_two, sum_mul_sum, sum_digits]; /-> ⊢ ∑ n ∈ range (N 0 * N 1), rexp (f 0 (n / N 1)) * rexp (f 1 (n % N 1)) ≤ … -/ simp [sum_two, exp_add, xDigit]
  exact (k fun c hc => k fun z hz => le_nodes hc hz (h c hc z) :)

variable [Lat.Spec]
theorem mag_test (hl : l < xLib) : 1 ≤ ∑ k ∈ range xTerms, exp (xTest l k value) := by
  have h (k) := gauss_dom {()} 0 fun c _ => xT l k c - xV l c
  --> h : ∀ (k : ℕ), (lz fun θ => ∑ c ∈ range 2, ∑ i ∈ {()}, (xT l k c - xV l c) * (spin c (θ (0 i)) - mean c)) ≤ ∑ c ∈ range 2, ‖∑ i ∈ {()}, (xT l k c - xV l c) • flow (0 i)‖ ^ 2 / 6
  simp only [sum_singleton, norm_smul, mul_pow, norm_flow_sq, norm_eq_abs, sq_abs] at h
  --> h : ∀ (k : ℕ), (lz fun θ => ∑ x ∈ range 2, (xT l k x - xV l x) * (spin x (θ (0 ())) - mean x)) ≤ ∑ x ∈ range 2, (xT l k x - xV l x) ^ 2 * green 0 / 6
  unfold xTest; grw [← sub_le_iff_le_add'.1 (le_of_abs_le Lat.Spec.green_zero), ← h]
  --> ⊢ 1 ≤ ∑ k ∈ range xTerms, rexp (xT l k 2 + (xT l k 0 - xV l 0) * value + lz fun θ => ∑ x ∈ range 2, (xT l k x - xV l x) * (spin x (θ (0 ())) - mean x))
  conv_rhs => enter [2, k]; rw [exp_add, exp_lz, ← integral_const_mul]
  --> ⊢ 1 ≤ ∑ k ∈ range xTerms, ∫ (a : Cfg), rexp (xT l k 2 + (xT l k 0 - xV l 0) * value) * rexp (∑ x ∈ range 2, (xT l k x - xV l x) * (spin x (a (0 ())) - mean x)) ∂state
  rw [← integral_finset_sum _ (by ci)]; refine le_trans (by simp) (cmono (f := fun _ => 1) fun θ => ?_)
  --> θ : Cfg
  --> ⊢ 1 ≤ ∑ i ∈ range xTerms, rexp (xT l i 2 + (xT l i 0 - xV l 0) * value) * rexp (∑ x ∈ range 2, (xT l i x - xV l x) * (spin x (θ (0 ())) - mean x))
  refine ((one_le_div (exp_pos _)).2 (le_mix hl (θ 0))).trans_eq ((sum_div ..).trans (sum_congr rfl fun k _ => ?_))
  --> k : ℕ;  x✝ : k ∈ range xTerms
  --> ⊢ rexp (xT l k 2 + dot (xT l k) (θ 0)) / rexp (dot (xV l) (θ 0)) = rexp (xT l k 2 + (xT l k 0 - xV l 0) * value) * rexp (∑ x ∈ range 2, (xT l k x - xV l x) * (spin x (θ (0 ())) - mean x))
  simp [← exp_add, ← exp_sub, dot, sum_two, mean]; /-> ⊢ xT l k 2 + (xT l k 0 * spin 0 (θ 0) + xT l k 1 * spin 1 (θ 0)) - (xV l 0 * spin 0 (θ 0) + xV l 1 * spin 1 (θ 0)) = xT l k 2 + (xT l k 0 - xV l 0) * value + ((xT l k 0 - xV l 0) * (spin 0 (θ 0) - value) + (xT l k 1 - xV l 1) * spin 1 (θ 0)) -/ ring
theorem mag_le : xMag ≤ value := by
  obtain ⟨h0, h⟩ := base.2.2.2.2.1
  --> h0 : xMags 0 = 0
  --> h : ∀ l < xSteps, l < xLib ∧ ∀ i < 2, ∑ k ∈ range xTerms, rexp (xTest l k (xMags (l + i))) < 1
  refine Nat.rec (motive := fun l => l ≤ xSteps → xMags l ≤ value) (fun _ => le_ciInf fun n => ?_) (fun l ih hl => le_of_not_ge fun hv => ?_) _ le_rfl
  --> x✝ : Nat.zero ≤ xSteps;  n : ℕ  ⊢ xMags Nat.zero ≤ Problem.magnetisation n
  · simpa [h0, magnetisation_eq, integral_neg] using fin_dom (G := 1) subset_rfl (chr 0) π continuous_const (by simp) (by simp)
  --> l : ℕ;  ih : l ≤ xSteps → xMags l ≤ value;  hl : l.succ ≤ xSteps;  hv : value ≤ xMags l.succ  ⊢ False
  obtain ⟨a, b, ha, hb, e, hv⟩ := Icc_subset_segment ⟨ih (by omega), hv⟩
  --> a b : ℝ;  ha : 0 ≤ a;  hb : 0 ≤ b;  e : a + b = 1;  hv : a • xMags l + b • xMags l.succ = value
  obtain ⟨hl, h⟩ := h l hl
  --> hl : l < xLib;  h : ∀ i < 2, ∑ k ∈ range xTerms, rexp (xTest l k (xMags (l + i))) < 1
  refine (mag_test hl).not_gt (lt_of_le_of_lt ?_ (convex_Iio (1 : ℝ) (h 0 two_pos) (h 1 one_lt_two) ha hb e))
  --> ⊢ ∑ k ∈ range xTerms, rexp (xTest l k value) ≤ a • ∑ k ∈ range xTerms, rexp (xTest l k (xMags (l + 0))) + b • ∑ k ∈ range xTerms, rexp (xTest l k (xMags (l + 1)))
  simp only [smul_sum, ← sum_add_distrib]; gcongr
  --> k : ℕ;  a✝ : k ∈ range xTerms
  --> ⊢ rexp (xTest l k value) ≤ a • rexp (xTest l k (xMags (l + 0))) + b • rexp (xTest l k (xMags (l + 1)))
  refine le_trans ?_ (convexOn_exp.2 trivial trivial ha hb e)
  --> ⊢ rexp (xTest l k value) ≤ rexp (a • xTest l k (xMags (l + 0)) + b • xTest l k (xMags (l + 1)))
  simp [← hv, xTest, eq_sub_of_add_eq e]; /-> ⊢ xT l k 2 + (xT l k 0 - xV l 0) * ((1 - b) * xMags l + b * xMags (l + 1)) + ∑ c ∈ range 2, (xT l k c - xV l c) ^ 2 * (lGreen 0 0 0 + lErr0) / 6 ≤ (1 - b) * (xT l k 2 + (xT l k 0 - xV l 0) * xMags l + ∑ c ∈ range 2, (xT l k c - xV l c) ^ 2 * (lGreen 0 0 0 + lErr0) / 6) + b * (xT l k 2 + (xT l k 0 - xV l 0) * xMags (l + 1) + ∑ c ∈ range 2, (xT l k c - xV l c) ^ 2 * (lGreen 0 0 0 + lErr0) / 6) -/ linarith
theorem value_le : value ≤ 1 := by simpa [state_value] using cmono (ν := state) fun θ => acos_le (θ 0)
end Tail
end Mag
end
end

section -- Tail.Star
/-! Gaussian domination for the ten neighbours of a bond, when its two ends are removed. -/
noncomputable section
set_option maxHeartbeats 100000
namespace Mag.Tail
open MeasureTheory Real XY Finset Numerics RealInnerProductSpace

theorem exists_dual {ι : Type} (I : Finset ι) (f : ι → Site) (s : ι → ℝ) {N : ℝ} (hN : 0 < N)
    (h : ∀ t : ι → ℝ, (∑ i ∈ I, s i * t i) ^ 2 / N ≤ ‖∑ i ∈ I, t i • flow (f i)‖ ^ 2) : ∃ v ∈ Grads, ‖v‖ ^ 2 ≤ N ∧ ∀ i ∈ I, ⟪flow (f i), v⟫ = s i := by
  classical
  simp only [div_le_iff₀ hN] at h
  --> h : ∀ (t : ι → ℝ), (∑ i ∈ I, s i * t i) ^ 2 ≤ ‖∑ i ∈ I, t i • flow (f i)‖ ^ 2 * N
  let K (s : ι → ℝ) : (ι → ℝ) →ₗ[ℝ] ℝ := ∑ i ∈ I, s i • .proj i
  obtain ⟨q, e⟩ : ∃ q : ι → ℝ, ∑ k ∈ I, q k • K (fun i => ⟪flow (f i), flow (f k)⟫) = K s := by
    rw [← Submodule.mem_span_image_finset_iff_exists_fun', Set.image_eq_range]
    --> ⊢ K s ∈ Submodule.span ℝ (Set.range fun x => K fun i => ⟪flow (f i), flow (f ↑x)⟫)
    refine mem_span_of_iInf_ker_le_ker fun t ht => ?_
    --> t : ι → ℝ;  ht : t ∈ ⨅ i, (K fun i_1 => ⟪flow (f i_1), flow (f ↑i)⟫).ker  ⊢ t ∈ (K s).ker
    specialize h t
    --> h : (∑ i ∈ I, s i * t i) ^ 2 ≤ ‖∑ i ∈ I, t i • flow (f i)‖ ^ 2 * N
    rw [← real_inner_self_eq_norm_sq, inner_sum, sum_eq_zero (f := fun _ => ⟪_, _⟫)] at h
    --> h : (∑ i ∈ I, s i * t i) ^ 2 ≤ 0 * N
    · simpa [K] using h
    --> h : (∑ i ∈ I, s i * t i) ^ 2 ≤ (∑ i ∈ I, ⟪∑ i ∈ I, t i • flow (f i), t i • flow (f i)⟫) * N
    --> ⊢ ∀ x ∈ I, ⟪∑ i ∈ I, t i • flow (f i), t x • flow (f x)⟫ = 0
    · simp [K] at ht; /-> ht : ∀ a ∈ I, ∑ x ∈ I, ⟪flow (f x), flow (f a)⟫ * t x = 0 -/ simp +contextual [inner_smul_right, sum_inner, inner_smul_left, mul_comm (t _), ht]
  have k (t : ι → ℝ) : ⟪∑ i ∈ I, t i • flow (f i), ∑ i ∈ I, q i • flow (f i)⟫ = ∑ i ∈ I, s i * t i := by
    simp only [inner_sum, inner_smul_right]; /-> ⊢ ∑ x ∈ I, q x * ⟪∑ i ∈ I, t i • flow (f i), flow (f x)⟫ = ∑ i ∈ I, s i * t i -/ simpa [K, sum_inner, inner_smul_left, mul_comm (t _)] using congrArg (· t) e
  refine ⟨∑ i ∈ I, q i • flow (f i), sum_mem fun _ _ => Grads.smul_mem _ (flow_mem _), ?_, fun i hi => by simpa [hi] using k (if · = i then 1 else 0)⟩
  --> ⊢ ‖∑ i ∈ I, q i • flow (f i)‖ ^ 2 ≤ N
  specialize h q; rw [← k, real_inner_self_eq_norm_sq] at h; /-> h : (‖∑ i ∈ I, q i • flow (f i)‖ ^ 2) ^ 2 ≤ ‖∑ i ∈ I, q i • flow (f i)‖ ^ 2 * N -/ nlinarith only [h, hN]

def site (u s : ℕ) : Site := fun i => xPos u s i
def ends : Finset Site := (range 2).image (site 5)
def star : Finset (ℕ × ℕ) := range 6 ×ˢ range 2
theorem site_mem : ∀ u < 6, ∀ s < 2, site u s ∈ ends ↔ u = 5 := by decide +kernel
theorem sum_ends (f : Site → Site → ℝ) (h : ∀ x y, f x y = f y x) :
    ∑ e ∈ bonds ends, f (tip e) e.1 = f (site 5 1) (site 5 0) + ∑ u ∈ range 5, ∑ s ∈ range 2, f (site 5 s) (site u s) := by
  have : ∑ e ∈ bonds ends, ({s(tip e, e.1)} : Multiset _) = {s(site 5 1, site 5 0)} + ∑ u ∈ range 5, ∑ s ∈ range 2, {s(site 5 s, site u s)} := by decide +kernel
  --> this : ∑ e ∈ bonds ends, {s(tip e, e.1)} = {s(site 5 1, site 5 0)} + ∑ u ∈ range 5, ∑ s ∈ range 2, {s(site 5 s, site u s)}
  have := congrArg (Multiset.sumAddMonoidHom.comp (Multiset.mapAddMonoidHom (Sym2.lift ⟨f, h⟩))) this
  --> this : (Multiset.sumAddMonoidHom.comp (Multiset.mapAddMonoidHom (Sym2.lift ⟨f, h⟩))) (∑ e ∈ bonds ends, {s(tip e, e.1)}) = (Multiset.sumAddMonoidHom.comp (Multiset.mapAddMonoidHom (Sym2.lift ⟨f, h⟩))) ({s(site 5 1, site 5 0)} + …)
  simp only [map_sum, map_add] at this; /-> this : ∑ x ∈ bonds ends, … {s(tip x, x.1)} = … {s(site 5 1, site 5 0)} + ∑ x ∈ range 5, ∑ x_1 ∈ range 2, (Multiset.sumAddMonoidHom.comp (Multiset.mapAddMonoidHom (Sym2.lift ⟨f, h⟩))) {s(site 5 x_1, site x x_1)} -/ simpa using this

def cavity (T : ℕ → ℕ → ℕ → ℝ) : ℝ := lz fun θ => ∑ u ∈ range 5, ∑ s ∈ range 2, dot (T u s) (θ (site u s)) - ham ends θ
theorem lw_wave (φ t a) (W : Site → Site → ℝ) (h : ∀ x y, W x y = W y x) :
    lw ends φ (wave star (fun i => site i.1 i.2) t (bonds ends) a fun e => W (tip e) e.1) =
      cavity (fun u s c => a (u, s) * t c (u, s) + 3 * W (site 5 s) (site u s) * spin c (φ (site 5 s))) +
      (∑ c ∈ range 2, ∑ s ∈ range 2, a (5, s) * t c (5, s) * spin c (φ (site 5 s)) + 3 * W (site 5 1) (site 5 0) * (φ (site 5 1) - φ (site 5 0)).cos) := by
  rw [cavity, lz_add]; refine congrArg lz (funext fun θ => ?_)
  --> θ : Cfg
  --> ⊢ wave star (fun i => site i.1 i.2) t (bonds ends) a (fun e => W (tip e) e.1) (splice ends φ θ) + (ham ends (splice ends φ θ) - ham ends θ) = ∑ u ∈ range 5, ∑ s ∈ range 2, dot (fun c => …) (θ (site u s)) - ham ends θ + …
  have := sum_ends (fun x y => 3 * W x y * (splice ends φ θ x - splice ends φ θ y).cos) fun x y => by rw [h, acos_comm]
  --> this : ∑ e ∈ bonds ends, 3 * W (tip e) e.1 * (splice ends φ θ (tip e) - splice ends φ θ e.1).cos = 3 * W (site 5 1) (site 5 0) * (splice ends φ θ (site 5 1) - splice ends φ θ (site 5 0)).cos + ∑ u ∈ range 5, ∑ s ∈ range 2, 3 * W (site 5 s) (site u s) * (splice ends φ θ (site 5 s) - splice ends φ θ (site u s)).cos
  rw [wave, ← add_sub_assoc, add_assoc, ham, ← sum_add_distrib]
  --> ⊢ ∑ c ∈ range 2, ∑ i ∈ star, a i * t c i * spin c (splice ends φ θ (site i.1 i.2)) + ∑ x ∈ bonds ends, (3 * (W (tip x) x.1 - 1) * (eta (splice ends φ θ) x).cos + 3 * (eta (splice ends φ θ) x).cos) - ham ends θ = …
  simp only [← add_mul, mul_sub_one, sub_add_cancel, eta, this, star, sum_product]
  --> ⊢ ∑ c ∈ range 2, ∑ x ∈ range 6, ∑ x_1 ∈ range 2, a (x, x_1) * t c (x, x_1) * spin c (splice ends φ θ (site x x_1)) + (3 * W (site 5 1) (site 5 0) * (splice ends φ θ (site 5 1) - splice ends φ θ (site 5 0)).cos + ∑ u ∈ range 5, ∑ s ∈ range 2, 3 * W (site 5 s) (site u s) * (splice ends φ θ (site 5 s) - splice ends φ θ (site u s)).cos) - ham ends θ = …
  simp [sum_range_succ, splice, site_mem, dot, spin, acos_sub]; ring

variable [Fact Tail.Base.Facts] [Lat.Spec]
theorem gram {e : ℝ} (M : ℕ × ℕ → ℕ × ℕ → ℝ) (h : psd 12 fun i k => xG e (i / 2) (i % 2) (k / 2) (k % 2) + M (i / 2, i % 2) (k / 2, k % 2))
    (he : |e| = 1) (t : ℕ × ℕ → ℝ) : 0 ≤ e * ‖∑ i ∈ star, t i • flow (site i.1 i.2)‖ ^ 2 + ∑ i ∈ star, ∑ k ∈ star, t i * M i k * t k := by
  trans ∑ i ∈ star, ∑ k ∈ star, t i * (xG e i.1 i.2 k.1 k.2 + M i k) * t k
  --> ⊢ 0 ≤ ∑ i ∈ star, ∑ k ∈ star, t i * (xG e i.1 i.2 k.1 k.2 + M i k) * t k
  · simp only [star, sum_product, sum_digits 6 2]; /-> ⊢ 0 ≤ ∑ n ∈ range (6 * 2), ∑ x ∈ range (6 * 2), t (n / 2, n % 2) * (xG e (n / 2) (n % 2) (x / 2) (x % 2) + M (n / 2, n % 2) (x / 2, x % 2)) * t (x / 2, x % 2) -/ exact h _
  --> ⊢ ∑ i ∈ star, ∑ k ∈ star, t i * (xG e i.1 i.2 k.1 k.2 + M i k) * t k ≤ …
  simp only [mul_add, add_mul, sum_add_distrib, add_le_add_iff_right, ← real_inner_self_eq_norm_sq]
  --> ⊢ ∑ x ∈ star, ∑ x_1 ∈ star, t x * xG e x.1 x.2 x_1.1 x_1.2 * t x_1 ≤ e * ⟪…, ∑ i ∈ star, t i • flow (site i.1 i.2)⟫
  trans ∑ i ∈ star, ∑ k ∈ star, (e * ⟪t i • flow (site i.1 i.2), t k • flow (site k.1 k.2)⟫ + lErr / 2 * (t i ^ 2 + t k ^ 2 - 24 * if i = k then t i ^ 2 else 0))
  --> ⊢ … ≤ ∑ i ∈ star, ∑ k ∈ star, (e * ⟪t i • flow (site i.1 i.2), t k • flow (site k.1 k.2)⟫ + lErr / 2 * (t i ^ 2 + t k ^ 2 - 24 * if i = k then t i ^ 2 else 0))
  · gcongr 2 with i hi k hk
    --> i : ℕ × ℕ;  hi : i ∈ star;  k : ℕ × ℕ;  hk : k ∈ star  ⊢ t i * xG e i.1 i.2 k.1 k.2 * t k ≤ … + …
    have h1 (j) : ((site i.1 i.2 - site k.1 k.2) j).natAbs = xDist i.1 i.2 k.1 k.2 j := by simp [site, xDist]; /-> ⊢ (↑(xPos i.1 i.2 ↑j) - ↑(xPos k.1 k.2 ↑j)).natAbs = xPos i.1 i.2 ↑j - xPos k.1 k.2 ↑j + (xPos k.1 k.2 ↑j - xPos i.1 i.2 ↑j) -/ omega
    have h2 : ∀ i ∈ star, ∀ j : Fin 3, xPos i.1 i.2 j < 4 := by decide +kernel
    have := Lat.Spec.green _ fun j => (h1 j).trans_lt (by have := base.1; have := h2 i hi j; have := h2 k hk j; unfold xDist; /-> j : Fin 3;  this✝¹ : 4 ≤ lNear;  this✝ : xPos i.1 i.2 ↑j < 4;  this : xPos k.1 k.2 ↑j < 4  ⊢ xPos i.1 i.2 ↑j - xPos k.1 k.2 ↑j + (xPos k.1 k.2 ↑j - xPos i.1 i.2 ↑j) < lNear -/ omega)
    --> this : |green (site i.1 i.2 - site k.1 k.2) - lGreen ((site i.1 i.2 - site k.1 k.2) 0).natAbs ((site i.1 i.2 - site k.1 k.2) 1).natAbs ((site i.1 i.2 - site k.1 k.2) 2).natAbs| ≤ lErr
    rw [← one_mul |_|, ← he, ← abs_mul, abs_le, ← inner_flow, h1, h1, h1] at this
    --> this : -lErr ≤ e * (⟪flow (site i.1 i.2), flow (site k.1 k.2)⟫ - lGreen (xDist i.1 i.2 k.1 k.2 ↑0) (xDist i.1 i.2 k.1 k.2 ↑1) (xDist i.1 i.2 k.1 k.2 ↑2)) ∧ e * (⟪flow (site i.1 i.2), flow (site k.1 k.2)⟫ - lGreen (xDist i.1 i.2 k.1 k.2 ↑0) (xDist i.1 i.2 k.1 k.2 ↑1) (xDist i.1 i.2 k.1 k.2 ↑2)) ≤ lErr
    have h3 := mul_le_mul_of_nonneg_left this.1 (sq_nonneg (t i + t k)); have h4 := mul_le_mul_of_nonneg_left this.2 (sq_nonneg (t i - t k))
    --> h3 : (t i + t k) ^ 2 * -lErr ≤ (t i + t k) ^ 2 * (e * (⟪flow (site i.1 i.2), flow (site k.1 k.2)⟫ - lGreen (xDist i.1 i.2 k.1 k.2 ↑0) (xDist i.1 i.2 k.1 k.2 ↑1) (xDist i.1 i.2 k.1 k.2 ↑2)))
    --> h4 : (t i - t k) ^ 2 * (e * (⟪flow (site i.1 i.2), flow (site k.1 k.2)⟫ - lGreen (xDist i.1 i.2 k.1 k.2 ↑0) (xDist i.1 i.2 k.1 k.2 ↑1) (xDist i.1 i.2 k.1 k.2 ↑2))) ≤ (t i - t k) ^ 2 * lErr
    simp only [xG, ← Prod.ext_iff, real_inner_smul_left, inner_smul_right, Fin.val_zero, Fin.val_one, Fin.val_two] at h3 h4 ⊢
    --> h3 : (t i + t k) ^ 2 * -lErr ≤ (t i + t k) ^ 2 * (e * (… - lGreen (xDist i.1 i.2 k.1 k.2 0) (xDist i.1 i.2 k.1 k.2 1) (xDist i.1 i.2 k.1 k.2 2)))
    --> h4 : (t i - t k) ^ 2 * (e * (… - lGreen (xDist i.1 i.2 k.1 k.2 0) (xDist i.1 i.2 k.1 k.2 1) (xDist i.1 i.2 k.1 k.2 2))) ≤ (t i - t k) ^ 2 * lErr
    --> ⊢ t i * (e * lGreen (xDist i.1 i.2 k.1 k.2 0) (xDist i.1 i.2 k.1 k.2 1) (xDist i.1 i.2 k.1 k.2 2) - if i = k then 12 * lErr else 0) * t k ≤ e * (t k * (t i * ⟪flow (site i.1 i.2), flow (site k.1 k.2)⟫)) + …
    split <;> subst_vars <;> linarith only [h3, h4]
  --> ⊢ ∑ i ∈ star, ∑ k ∈ star, (e * ⟪t i • flow (site i.1 i.2), t k • flow (site k.1 k.2)⟫ + lErr / 2 * (t i ^ 2 + t k ^ 2 - 24 * if i = k then t i ^ 2 else 0)) ≤ …
  · simp +contextual only [sum_add_distrib, sum_sub_distrib, ← mul_sum, ← inner_sum, ← sum_inner, sum_ite_eq, if_true, sum_const, nsmul_eq_mul, show #star = 12 from rfl]
    --> ⊢ … + lErr / 2 * (↑12 * ∑ i ∈ star, t i ^ 2 + ↑12 * ∑ i ∈ star, t i ^ 2 - 24 * ∑ i ∈ star, t i ^ 2) ≤ e * ⟪∑ i ∈ star, t i • flow (site i.1 i.2), ∑ i ∈ star, t i • flow (site i.1 i.2)⟫
    push_cast; /-> ⊢ … + lErr / 2 * (12 * ∑ i ∈ star, t i ^ 2 + 12 * ∑ i ∈ star, t i ^ 2 - 24 * ∑ i ∈ star, t i ^ 2) ≤ … -/ linarith

theorem exists_shift (j) (hj : j < 2) : ∃ v ∈ Grads, ‖v‖ ^ 2 ≤ xNorm j ∧ ∀ i ∈ star, ⟪flow (site i.1 i.2), v⟫ = xShift j i.2 (i.1 / 5) := by
  obtain ⟨-, h0, h⟩ := base.2.1.2 j hj
  --> h0 : 0 < xNorm j
  --> h : psd 12 fun i k => xG 1 (i / 2) (i % 2) (k / 2) (k % 2) + -(xShift j (i % 2) (i / 2 / 5) * xShift j (k % 2) (k / 2 / 5) / xNorm j)
  refine exists_dual _ _ _ h0 fun t => le_of_sub_nonneg ((gram (fun i k => -(xShift j i.2 (i.1 / 5) * xShift j k.2 (k.1 / 5) / xNorm j)) h abs_one t).trans_eq ?_)
  --> t : ℕ × ℕ → ℝ
  --> ⊢ 1 * ‖∑ i ∈ star, t i • flow (site i.1 i.2)‖ ^ 2 + ∑ i ∈ star, ∑ k ∈ star, t i * -(xShift j i.2 (i.1 / 5) * xShift j k.2 (k.1 / 5) / xNorm j) * t k = ‖∑ i ∈ star, t i • flow (site i.1 i.2)‖ ^ 2 - (∑ i ∈ star, xShift j i.2 (i.1 / 5) * t i) ^ 2 / xNorm j
  simp only [sq, sum_mul_sum, sum_div, sub_eq_add_neg, ← sum_neg_distrib, one_mul, add_right_inj]
  --> ⊢ … = ∑ x ∈ star, ∑ x_1 ∈ star, -(xShift j x.2 (x.1 / 5) * t x * (xShift j x_1.2 (x_1.1 / 5) * t x_1) / xNorm j)
  exact sum_congr rfl fun _ _ => sum_congr rfl fun _ _ => by ring

theorem cavity_gauss (t : ℕ → ℕ × ℕ → ℝ) (p : ℕ → ℝ) :
    cavity (fun u s c => xLam s 0 * t c (u, s) + 3 * xLamB s s 0 * xSpin c (p s)) ≤ xCost - 3 * xLamB 1 0 1 * cos (p 1 - p 0) +
      ∑ c ∈ range 2, (∑ i ∈ star, t c i * mean c + ‖∑ i ∈ star, t c i • flow (site i.1 i.2)‖ ^ 2 / 6 - ∑ s ∈ range 2, xLam s 1 * t c (5, s) * xSpin c (p s)) := by
  choose! v hv hN e using exists_shift
  --> v : ℕ → L2;  hv : ∀ j < 2, v j ∈ Grads;  hN : ∀ j < 2, ‖v j‖ ^ 2 ≤ xNorm j
  --> e : ∀ j < 2, ∀ i ∈ star, ⟪flow (site i.1 i.2), v j⟫ = xShift j i.2 (i.1 / 5)
  simp only [star, Prod.forall, mem_product, mem_range, and_imp] at e
  --> e : ∀ j < 2, ∀ (a b : ℕ), a < 6 → b < 2 → ⟪flow (site a b), v j⟫ = xShift j b (a / 5)
  have h := lw_le (φ := fun x => p (x 0 - 1).natAbs) star (fun i => site i.1 i.2) t (bonds ends) (site 5) v 2 fun j hj => ⟨hv j hj, by
    --> j : ℕ;  hj : j < 2  ⊢ 0 < ⟪flow (site 5 j), v j⟫ ∧ ∀ i < j, ⟪flow (site 5 i), v j⟫ = 0
    have := (base.2.1.2 j hj).1; /-> this : 0 < xShift j j 1 -/ interval_cases j <;> simpa [e, base.2.1.1]⟩
  have g (j) (hj : j < 2) (b) := (congrFun ((grad_pot _).trans (congrArg _ (proj_eq_self.2 (hv j hj)))) b).symm
  --> g : ∀ j < 2, ∀ (b : Bond), (v j).fn b = grad (fun s => ⟪flow s, v j⟫) b
  have k (j) := sum_ends (fun x y => (⟪flow x, v j⟫ - ⟪flow y, v j⟫) ^ 2) fun _ _ => sub_sq_comm ..
  --> k : ∀ (j : ℕ), ∑ e ∈ bonds ends, (⟪flow (tip e), v j⟫ - ⟪flow e.1, v j⟫) ^ 2 = (⟪flow (site 5 1), v j⟫ - ⟪flow (site 5 0), v j⟫) ^ 2 + ∑ u ∈ range 5, ∑ s ∈ range 2, (⟪flow (site 5 s), v j⟫ - ⟪flow (site u s), v j⟫) ^ 2
  have m (s) : (site 5 s 0 - 1).natAbs = s := by simp [site, xPos]
  simp (disch := simp) only [sum_two, g, grad, k] at h
  erw [lw_wave _ _ _ (fun x y => exp (-((⟪flow x, v 0⟫ - ⟪flow y, v 0⟫) ^ 2 / 2) + -((⟪flow x, v 1⟫ - ⟪flow y, v 1⟫) ^ 2 / 2))) fun _ _ => by congr 1; ring] at h
  simp (disch := simp) only [cavity, sum_range_succ, sum_range_zero, zero_add, e, m, spin_coe, ← Angle.coe_sub, Angle.cos_coe, Nat.reduceDiv, xLam, xLamB, xCost, show xEnt = ent from rfl] at h ⊢
  linarith only [h, hN 0 two_pos, hN 1 one_lt_two]

def form (c z : ℕ) (w : ℕ → ℝ) (W : ℝ) : ℝ :=
  xAll c z * (∑ u ∈ range 5, w u) ^ 2 + ∑ u ∈ range 5, xDiag c z (u / 4) * w u ^ 2 + xIn z * (W + ∑ u ∈ range 5, xPull z (u / 4) * w u) ^ 2
theorem le_form {c} (hc : c < 2) (t : ℕ × ℕ → ℝ) : ‖∑ i ∈ star, t i • flow (site i.1 i.2)‖ ^ 2 / 6 ≤
    ∑ z ∈ range 2, form c z (fun u => xPM z (t (u, 0)) (t (u, 1))) (xPM z (t (5, 0)) (t (5, 1))) := by
  have e (z) (w : ℕ → ℝ) : form c z w (w 5) = ∑ u ∈ range 6, ∑ v ∈ range 6, w u * xForm c z u v * w v := by simp [form, sum_range_succ, xForm]; ring
  have := gram (fun i k => 6 * xPM ((i.2 + k.2) % 2) (xForm c 0 i.1 k.1) (xForm c 1 i.1 k.1)) (base.2.2.1 c hc) (by simp) t
  --> this : 0 ≤ -1 * ‖∑ i ∈ star, t i • flow (site i.1 i.2)‖ ^ 2 + ∑ i ∈ star, ∑ k ∈ star, t i * (6 * xPM ((i.2 + k.2) % 2) (xForm c 0 i.1 k.1) (xForm c 1 i.1 k.1)) * t k
  rw [neg_one_mul, le_neg_add_iff_le] at this; grw [this, sum_two, e, e]
  --> this : ‖∑ i ∈ star, t i • flow (site i.1 i.2)‖ ^ 2 ≤ ∑ i ∈ star, ∑ k ∈ star, t i * (6 * xPM ((i.2 + k.2) % 2) (xForm c 0 i.1 k.1) (xForm c 1 i.1 k.1)) * t k
  --> ⊢ (∑ i ∈ star, ∑ k ∈ star, t i * (6 * xPM ((i.2 + k.2) % 2) (xForm c 0 i.1 k.1) (xForm c 1 i.1 k.1)) * t k) / 6 ≤ ∑ u ∈ range 6, ∑ v ∈ range 6, xPM 0 (t (u, 0)) (t (u, 1)) * xForm c 0 u v * xPM 0 (t (v, 0)) (t (v, 1)) + ∑ u ∈ range 6, ∑ v ∈ range 6, xPM 1 (t (u, 0)) (t (u, 1)) * xForm c 1 u v * xPM 1 (t (v, 0)) (t (v, 1))
  simp only [star, sum_product, sum_two, ← sum_add_distrib, sum_div]; gcongr; simp [xPM]; linarith
end Tail
end Mag
end
end

section -- Defect.Geo
/-! The twelve sites and fifteen bonds around a bond, and integration over their spins. -/
noncomputable section
set_option maxHeartbeats 100000
namespace Mag.Defect
open MeasureTheory Real XY Mag.Tail Finset Numerics Function

def pt (i : ℕ) : Site := site (i / 2) (i % 2)
def bd (e : ℕ) : Bond := (pt (dEnd e 0) ⊓ pt (dEnd e 1), .ofNat 3 (min e 8 / 4 + 1))
def pts : Finset Site := (range 12).image pt
theorem pt_inj : ∀ i < 12, ∀ k < 12, pt i = pt k ↔ i = k := by decide +kernel
theorem pt_mem : ∀ i < 12, pt i ∈ pts ∧ (pt i ∈ ends ↔ 10 ≤ i) := by decide +kernel
theorem bd_inj : ∀ e < 15, ∀ f < 15, bd e = bd f → e = f := by decide +kernel
theorem bonds_ends : bonds ends = (range 11).image bd := by decide +kernel
@[simp] theorem end_lt (e z) : dEnd e z < 12 := by grind [dEnd]
@[to_additive] theorem prod_bd {M} [CommMonoid M] {n} (f : Bond → Site → Site → M) (h : ∀ e x y, f e x y = f e y x) (hn : n ≤ 15 := by decide) :
    ∏ e ∈ (range n).image bd, f e (tip e) e.1 = ∏ e ∈ range n, f (bd e) (pt (dEnd e 0)) (pt (dEnd e 1)) := by
  have k : ∀ e < 15, s(tip (bd e), (bd e).1) = s(pt (dEnd e 0), pt (dEnd e 1)) := by decide +kernel
  have l {e} (h : e ∈ range n) := (mem_range.1 h).trans_le hn
  --> l : ∀ {e : ℕ}, e ∈ range n → e < 15
  rw [prod_image fun e he f hf => bd_inj e (l he) f (l hf)]
  --> ⊢ ∏ x ∈ range n, f (bd x) (tip (bd x)) (bd x).1 = ∏ e ∈ range n, f (bd e) (pt (dEnd e 0)) (pt (dEnd e 1))
  exact prod_congr rfl fun e he => congrArg (Sym2.lift ⟨f _, h _⟩) (k e (l he))
theorem ham_ends (θ) : ham ends θ = ∑ e ∈ range 11, 3 * (θ (pt (dEnd e 0)) - θ (pt (dEnd e 1))).cos := by
  rw [ham, bonds_ends]; /-> ⊢ ∑ e ∈ image bd (range 11), 3 * (eta θ e).cos = ∑ e ∈ range 11, 3 * (θ (pt (dEnd e 0)) - θ (pt (dEnd e 1))).cos -/ exact sum_bd (fun _ x y => 3 * (θ x - θ y).cos) fun _ _ _ => by rw [acos_comm]

variable {F : Cfg → ℝ}
@[fun_prop] theorem bm_integral {α β} [MeasurableSpace α] [MeasurableSpace β] (P : Measure β) [IsFiniteMeasure P] {f : α → β → ℝ}
    (h : BM fun p : α × β => f p.1 p.2) : BM (∫ b, f · b ∂P) :=
  ⟨h.1.stronglyMeasurable.integral_prod_right'.measurable, h.2.elim fun _ h => ⟨_, fun a => norm_integral_le_of_norm_le_const (f := f a) (.of_forall fun b => h (a, b))⟩⟩
theorem haar_update (x) (h : BM F) : ∫ φ, F φ ∂haar = ∫ φ, ∫ t, F (update φ x t) ∂circ ∂haar := by
  have : Measurable fun t : Angle => (Pi.single x t : Cfg) := measurable_update 0
  trans ∫ t, ∫ φ, F (φ + Pi.single x t) ∂haar ∂circ
  --> ⊢ ∫ (φ : Cfg), F φ ∂haar = ∫ (t : Angle), ∫ (φ : Cfg), F (φ + Pi.single x t) ∂haar ∂circ
  · simp [integral_add_right_eq_self]
  --> ⊢ ∫ (t : Angle), ∫ (φ : Cfg), F (φ + Pi.single x t) ∂haar ∂circ = …
  rw [integral_integral_swap (h.comp (measurable_snd.add (this.comp measurable_fst))).integrable]; congr 1; ext φ
  --> φ : Cfg  ⊢ ∫ (x_1 : Angle), F (φ + Pi.single x x_1) ∂circ = ∫ (t : Angle), F (update φ x t) ∂circ
  rw [eq_comm, ← integral_add_left_eq_self _ (φ x)]; congr! 3; ext s; /-> x✝ : Angle;  s : Site  ⊢ update φ x (φ x + x✝) s = (φ + Pi.single x x✝) s -/ by_cases h : s = x <;> simp [h]
theorem haar_one (x) {g : Angle → ℝ} (h : BM g) : ∫ φ, g (φ x) ∂haar = ∫ t, g t ∂circ := by rw [haar_update x (by bm)]; /-> ⊢ ∫ (φ : Cfg), ∫ (t : Angle), g (update φ x t x) ∂circ ∂haar = ∫ (t : Angle), g t ∂circ -/ simp
theorem haar_two {g : Angle × Angle → ℝ} (h : BM g) : ∫ φ, g (φ (pt 10), φ (pt 11)) ∂haar = ∫ b, ∫ a, g (a, b) ∂circ ∂circ := by
  rw [haar_update (pt 10) (by bm), ← haar_one (pt 11) (by bm)]; /-> ⊢ ∫ (φ : Cfg), ∫ (t : Angle), g (update φ (pt 10) t (pt 10), update φ (pt 10) t (pt 11)) ∂circ ∂haar = ∫ (φ : Cfg), ∫ (a : Angle), g (a, φ (pt 11)) ∂circ ∂haar -/ simp [pt_inj]
theorem haar_pairs (g : ℕ → Angle × Angle → ℝ) (h : ∀ u, BM (g u)) (n) (hn : n ≤ 5) :
    ∫ φ, ∏ u ∈ range n, g u (φ (pt (2 * u)), φ (pt (2 * u + 1))) ∂haar = ∏ u ∈ range n, ∫ b, ∫ a, g u (a, b) ∂circ ∂circ := by
  induction n with
  --> hn : 0 ≤ 5  ⊢ ∫ (φ : Cfg), ∏ u ∈ range 0, … ∂haar = ∏ u ∈ range 0, …
  | zero => simp
  | succ n ih =>
    --> ih : n ≤ 5 → ∫ (φ : Cfg), ∏ u ∈ range n, g u (φ (pt (2 * u)), φ (pt (2 * u + 1))) ∂haar = ∏ u ∈ range n, ∫ (b : Angle), ∫ (a : Angle), g u (a, b) ∂circ ∂circ
    --> hn : n + 1 ≤ 5  ⊢ ∫ (φ : Cfg), ∏ u ∈ range (n + 1), … ∂haar = ∏ u ∈ range (n + 1), …
    rw [haar_update (pt (2 * n)) (by bm), haar_update (pt (2 * n + 1)) (by bm), prod_range_succ, ← ih (by omega), ← integral_mul_const]
    --> ⊢ ∫ (φ : Cfg), ∫ (t : Angle), ∫ (t_1 : Angle), ∏ u ∈ range (n + 1), g u (update (update φ (pt (2 * n + 1)) t) (pt (2 * n)) t_1 (pt (2 * u)), update (update φ (pt (2 * n + 1)) t) (pt (2 * n)) t_1 (pt (2 * u + 1))) ∂circ ∂circ ∂haar = ∫ (a : Cfg), (∏ u ∈ range n, g u (a (pt (2 * u)), a (pt (2 * u + 1)))) * ∫ (b : Angle), ∫ (a : Angle), g n (a, b) ∂circ ∂circ ∂haar
    simp only [← integral_const_mul, prod_range_succ]
    --> ⊢ ∫ (φ : Cfg), ∫ (t : Angle), ∫ (t_1 : Angle), (∏ u ∈ range n, …) * g n (update (update φ (pt (2 * n + 1)) t) (pt (2 * n)) t_1 (pt (2 * n)), update (update φ (pt (2 * n + 1)) t) (pt (2 * n)) t_1 (pt (2 * n + 1))) ∂circ ∂circ ∂haar = ∫ (a : Cfg), ∫ (a_1 : Angle), ∫ (a_2 : Angle), … * g n (a_2, a_1) ∂circ ∂circ ∂haar
    have e (u) (hu : u ∈ range n) : pt (2 * u) ≠ pt (2 * n) ∧ pt (2 * u) ≠ pt (2 * n + 1) ∧ pt (2 * u + 1) ≠ pt (2 * n) ∧ pt (2 * u + 1) ≠ pt (2 * n + 1) := by
      rw [mem_range] at hu; simp (disch := omega) only [ne_eq, pt_inj]; /-> hu : u < n  ⊢ ¬2 * u = 2 * n ∧ ¬2 * u = 2 * n + 1 ∧ ¬2 * u + 1 = 2 * n ∧ ¬2 * u + 1 = 2 * n + 1 -/ omega
    simp +contextual [-mem_range, e, (pt_inj (2 * n + 1) (by omega) (2 * n) (by omega))]
theorem state_haar (h : BM F) (k : ∀ φ θ, F (splice pts φ θ) = F φ) : ∫ θ, F θ ∂state = ∫ φ, F φ * exp (lw pts φ 0) ∂haar := by
  have := (continuous_cut (Λ := pts)).measurable
  --> this : Measurable (cut pts)
  trans ∫ φ, ∫ θ, F (θ + XY.cut pts φ) * exp (ham pts (θ + XY.cut pts φ) - ham pts θ) ∂state ∂haar
  --> ⊢ ∫ (θ : Cfg), F θ ∂state = ∫ (φ : Cfg), ∫ (θ : Cfg), F (θ + cut pts φ) * rexp (ham pts (θ + cut pts φ) - ham pts θ) ∂state ∂haar
  · simp [fun φ => state_turn (τ := XY.cut pts φ) (fun _ h => if_neg h) F]
  --> ⊢ ∫ (φ : Cfg), ∫ (θ : Cfg), F (θ + cut pts φ) * rexp (ham pts (θ + cut pts φ) - ham pts θ) ∂state ∂haar = …
  trans ∫ φ, cw pts φ F ∂haar
  --> ⊢ … = ∫ (φ : Cfg), cw pts φ F ∂haar
  · unfold cw; rw [integral_integral_swap (by unfold uncurry; bm), eq_comm, integral_integral_swap (by unfold uncurry; bm)]; congr 1; ext θ
    --> θ : Cfg
    --> ⊢ ∫ (x : Cfg), F (splice pts x θ) * rexp (ham pts (splice pts x θ) - ham pts θ) ∂haar = ∫ (x : Cfg), F (θ + cut pts x) * rexp (ham pts (θ + cut pts x) - ham pts θ) ∂haar
    have e (φ) : splice pts (θ + φ) θ = θ + XY.cut pts φ := by ext; /-> x✝ : Site  ⊢ splice pts (θ + φ) θ x✝ = (θ + cut pts φ) x✝ -/ simp [splice, XY.cut, add_ite]
    rw [← integral_add_left_eq_self _ θ]; /-> ⊢ ∫ (x : Cfg), F (splice pts (θ + x) θ) * rexp (ham pts (splice pts (θ + x) θ) - ham pts θ) ∂haar = … -/ simp only [e]
  --> ⊢ ∫ (φ : Cfg), cw pts φ F ∂haar = ∫ (φ : Cfg), F φ * rexp (lw pts φ 0) ∂haar
  · congr 1; ext; rw [exp_lw]; /-> x✝ : Cfg  ⊢ cw pts x✝ F = F x✝ * cw pts x✝ fun θ => rexp (0 θ) -/ simp [cw, k, integral_const_mul]
end Defect
end Mag
end
end

section -- Tail.Pair
/-! A product of mixtures on the ten neighbours, and the density of the two ends. -/
noncomputable section
set_option maxHeartbeats 100000
namespace Mag.Tail
open MeasureTheory Real XY Finset Numerics

def two {α : Type} (a b : α) (s : ℕ) : α := if s = 0 then a else b
theorem expand (K : ℕ) : ∃ (ι : Type) (S : Finset ι) (k : ι → ℕ → ℕ → ℕ), (∀ x ∈ S, ∀ u s, k x u s < K) ∧ ∀ f : ℕ → ℕ → ℕ → ℝ,
    ∏ u ∈ range 5, ∑ i ∈ range K, ∑ j ∈ range K, f u i j = ∑ x ∈ S, ∏ u ∈ range 5, f u (k x u 0) (k x u 1) := by
  refine ⟨_, Fintype.piFinset fun _ : Fin 5 => range K ×ˢ range K, fun x u => (x (.ofNat 5 u)).casesOn two, fun x hx u s => ?_, fun f => ?_⟩
  --> x : Fin 5 → ℕ × ℕ;  hx : x ∈ Fintype.piFinset fun x => range K ×ˢ range K;  u s : ℕ
  --> ⊢ (fun x u => Prod.casesOn (motive := fun x => ℕ → ℕ) (x (Fin.ofNat 5 u)) two) x u s < K
  · cases s <;> simp_all [two]
  --> f : ℕ → ℕ → ℕ → ℝ
  --> ⊢ … = ∑ x ∈ Fintype.piFinset fun x => range K ×ˢ range K, ∏ u ∈ range 5, f u ((fun x u => Prod.casesOn (motive := fun x => ℕ → ℕ) (x (Fin.ofNat 5 u)) two) x u 0) ((fun x u => Prod.casesOn (motive := fun x => ℕ → ℕ) (x (Fin.ofNat 5 u)) two) x u 1)
  · simp [prod_range, ← sum_product', prod_univ_sum, two]

def quad (c z j : ℕ) (w d y : ℝ) : ℝ := xQuad c z j (xCoef c z j 0 w d) (xCoef c z j 1 w d) (xCoef c z j 2 w d) y
variable (b : ℕ → ℕ → ℝ) (p : ℕ → ℝ)
def expo (j : ℕ) (y0 y1 : ℕ → ℝ) : ℝ := ∑ c ∈ range 2, ∑ z ∈ range 2,
  quad c z j (xPM z (xBase 0 c (b 0 c) (p 0)) (xBase 1 c (b 1 c) (p 1))) (xPM z (xDev 0 c (p 0)) (xDev 1 c (p 1))) (xPM z (y0 c) (y1 c))
def pair (l : ℕ → ℕ) (n j : ℕ) : ℝ :=
  ∑ i ∈ range xTerms, xE (l 0) 0 n i * ∑ k ∈ range xTerms, xE (l 1) 1 n k * exp (expo b p j (xY (l 0) i 0) (xY (l 1) k 1))
/-- The log of the density. -/
def ld (a b : Angle) : ℝ := cavity (fun _ s c => 3 * spin c (two a b s)) + 3 * (b - a).cos
theorem lw_ends (φ) : lw ends φ 0 = ld (φ (site 5 0)) (φ (site 5 1)) := by
  have := lw_wave φ 0 0 1 fun _ _ => rfl
  --> this : lw ends φ (wave star (fun i => site i.1 i.2) 0 (bonds ends) 0 fun e => 1 (tip e) e.1) = (cavity fun u s c => 0 (u, s) * 0 c (u, s) + 3 * 1 (site 5 s) (site u s) * spin c (φ (site 5 s))) + (∑ c ∈ range 2, ∑ s ∈ range 2, 0 (5, s) * 0 c (5, s) * spin c (φ (site 5 s)) + 3 * 1 (site 5 1) (site 5 0) * (φ (site 5 1) - φ (site 5 0)).cos)
  simpa +unfoldPartialApp [wave, ld, cavity, sum_two, two, Pi.zero_def] using this

variable [Fact Tail.Base.Facts] [Lat.Spec]
theorem sector (c z w d) (y : ℕ → ℝ) : ∃ W, form c z (w + y ·) W + (if c + z = 0 then value * (∑ u ∈ range 5, (w + y u) + W) - xMag * W else 0) - W * d / 2 ≤
    xAll c z * (∑ u ∈ range 5, y u) ^ 2 + ∑ u ∈ range 5, quad c z (u / 4) w d (y u) := by
  use xPush z * d - ∑ u ∈ range 5, xPull z (u / 4) * (w + y u)
  --> ⊢ (form c z (fun x => w + y x) (xPush z * d - ∑ u ∈ range 5, xPull z (u / 4) * (w + y u)) + if c + z = 0 then value * (∑ u ∈ range 5, (w + y u) + (xPush z * d - ∑ u ∈ range 5, xPull z (u / 4) * (w + y u))) - xMag * (xPush z * d - ∑ u ∈ range 5, xPull z (u / 4) * (w + y u)) else 0) - (xPush z * d - ∑ u ∈ range 5, xPull z (u / 4) * (w + y u)) * d / 2 ≤ …
  have h (x) : (value - xMag) * x ≤ (1 - xMag) * max 0 x := by have := sub_nonneg.2 mag_le; /-> this : 0 ≤ value - xMag -/ grw [← value_le, ← le_max_right]
  split <;> rename_i e <;> simp only [quad, xQuad, xCoef, form, e, reduceIte, Nat.reduceEqDiff, sub_add_cancel]
  --> e : c + z = 0  ⊢ (long)
  grw [← h]
  all_goals simp only [sum_range_succ, sum_range_zero, Nat.reduceDiv]; apply le_of_eq; ring

theorem cavity_le (y : ℕ → ℕ → ℕ → ℝ) : cavity (fun u s c => b s c + y u s c * xLam s 0) ≤ xCost - 3 * xLamB 1 0 1 * cos (p 1 - p 0) +
    ∑ u ∈ range 5, expo b p (u / 4) (y u 0) (y u 1) + ∑ c ∈ range 2, ∑ z ∈ range 2, xAll c z * (∑ u ∈ range 5, xPM z (y u 0 c) (y u 1 c)) ^ 2 := by
  let w s c := xBase s c (b s c) (p s)
  choose W h using fun c z => sector c z (xPM z (w 0 c) (w 1 c)) (xPM z (xDev 0 c (p 0)) (xDev 1 c (p 1))) fun u => xPM z (y u 0 c) (y u 1 c)
  --> W : ℕ → ℕ → ℝ
  refine le_of_eq_of_le ?_ ((cavity_gauss (fun c i => if i.1 < 5 then w i.2 c + y i.1 i.2 c else xPM i.2 (W c 0) (W c 1) / 2) p).trans ?_)
  --> ⊢ … = cavity fun u s c => (xLam s 0 * if (u, s).1 < 5 then w (u, s).2 c + y (u, s).1 (u, s).2 c else xPM (u, s).2 (W c 0) (W c 1) / 2) + 3 * xLamB s s 0 * xSpin c (p s)
  · refine congrArg lz (funext fun θ => sub_left_inj.2 (sum_congr rfl fun u hu => sum_congr rfl fun s _ => congrArg (dot · _) (funext fun c => ?_)))
    --> θ : Cfg;  u : ℕ;  hu : u ∈ range 5;  s : ℕ;  x✝ : s ∈ range 2;  c : ℕ
    --> ⊢ (fun u s c => b s c + y u s c * xLam s 0) u s c = (fun u s c => …) u s c
    simp only [mem_range.1 hu, if_true, w, xBase, xLam]; field_simp; /-> ⊢ b s c + y u s c * rexp (∑ x ∈ range 2, -(xShift x s 0 ^ 2 / 2)) = b s c - 3 * xLamB s s 0 * xSpin c (p s) + y u s c * rexp (∑ x ∈ range 2, -(xShift x s 0 ^ 2 / 2)) + 3 * xLamB s s 0 * xSpin c (p s) -/ ring
  simp only [expo, add_assoc, sum_comm (s := range 5), ← sum_add_distrib (s := range 2), add_comm _ (xAll _ _ * _)]
  gcongr 2 with c hc; grw [le_form (mem_range.1 hc)]; refine le_of_eq_of_le ?_ (sum_le_sum fun z _ => h c z)
  --> c : ℕ;  hc : c ∈ range 2  ⊢ (long)
  by_cases h : c = 0 <;> simp [form, sum_range_succ, xPM, star, sum_product, mean, xDev, h] <;> ring

theorem mix_le (l : ℕ → ℕ → ℕ) (hl : ∀ u s, l u s < xLib) :
    ∫ θ, (∏ u ∈ range 5, mix (l u 0) (θ (site u 0)) * mix (l u 1) (θ (site u 1))) * exp (∑ u ∈ range 5, ∑ s ∈ range 2, dot (b s) (θ (site u s)) - ham ends θ) ∂state ≤
      (∑ n ∈ range xCount, ∏ u ∈ range 5, pair b p (l u) n (u / 4)) * exp (xCost - 3 * xLamB 1 0 1 * cos (p 1 - p 0)) := by
  obtain ⟨ι, S, k, hk, e⟩ := expand xTerms
  --> ι : Type;  S : Finset ι;  k : ι → ℕ → ℕ → ℕ;  hk : ∀ x ∈ S, ∀ (u s : ℕ), k x u s < xTerms
  --> e : ∀ (f : ℕ → ℕ → ℕ → ℝ), ∏ u ∈ range 5, ∑ i ∈ range xTerms, ∑ j ∈ range xTerms, f u i j = ∑ x ∈ S, ∏ u ∈ range 5, f u (k x u 0) (k x u 1)
  simp only [mix, sum_mul_sum]; simp only [pair, mul_sum, e, sum_mul, xE, ← exp_add, ← exp_sum]
  rw [integral_finset_sum _ (by ci), sum_comm]; gcongr with x hx
  --> x : ι;  hx : x ∈ S  ⊢ (long)
  let y u s := xY (l u s) (k x u s) s
  rw [← exp_lz]; trans exp (cavity (fun u s c => b s c + y u s c * xLam s 0) + ∑ u ∈ range 5, ∑ s ∈ range 2, xT (l u s) (k x u s) 2)
  --> ⊢ rexp (lz fun a => ∑ x_1 ∈ range 5, (xT (l x_1 0) (k x x_1 0) 2 + dot (xT (l x_1 0) (k x x_1 0)) (a (site x_1 0)) + (xT (l x_1 1) (k x x_1 1) 2 + dot (xT (l x_1 1) (k x x_1 1)) (a (site x_1 1)))) + (∑ u ∈ range 5, ∑ s ∈ range 2, dot (b s) (a (site u s)) - ham ends a)) ≤ rexp ((cavity fun u s c => b s c + y u s c * xLam s 0) + ∑ u ∈ range 5, ∑ s ∈ range 2, xT (l u s) (k x u s) 2)
  · rw [cavity, lz_add, exp_le_exp]; refine (congrArg lz (funext fun θ => ?_)).le
    --> θ : Cfg
    --> ⊢ ∑ x_1 ∈ range 5, (xT (l x_1 0) (k x x_1 0) 2 + dot (xT (l x_1 0) (k x x_1 0)) (θ (site x_1 0)) + (xT (l x_1 1) (k x x_1 1) 2 + dot (xT (l x_1 1) (k x x_1 1)) (θ (site x_1 1)))) + (∑ u ∈ range 5, ∑ s ∈ range 2, dot (b s) (θ (site u s)) - ham ends θ) = ∑ u ∈ range 5, ∑ s ∈ range 2, dot (fun c => b s c + y u s c * xLam s 0) (θ (site u s)) - ham ends θ + …
    simp [y, xY, xLam, dot, sum_range_succ]; ring
  grw [cavity_le b p, exp_add, exp_add, le_xi _ fun c hc z => ?_]
  · rw [mul_sum, sum_mul]; gcongr; simp only [← exp_add, exp_le_exp]; apply le_of_eq; simp [sum_range_succ, xPM, y]; /-> i : ℕ;  a✝ : i ∈ range xCount  ⊢ (long) -/ ring
  --> c : ℕ;  hc : c < 2;  z : ℕ  ⊢ |∑ u ∈ range 5, xPM z (y u 0 c) (y u 1 c)| ≤ 10 * xRad c
  have h (u s) (hs) : |y u s c| ≤ _ := base.2.2.2.2.2.1 _ (hl u s) _ (hk x hx u s) s hs c hc
  --> h : ∀ (u s : ℕ), s < 2 → |y u s c| ≤ xRad c
  have this (a b) : |xPM z a b| ≤ |a| + |b| := by unfold xPM; split; /-> h✝ : z = 0  ⊢ |a + b| ≤ |a| + |b| -/ exacts [abs_add_le .., abs_sub ..]
  grw [abs_sum_le_sum_abs, this, h _ 0 two_pos, h _ 1 one_lt_two]; simp; /-> ⊢ 5 * xRad c + 5 * xRad c ≤ 10 * xRad c -/ linarith

theorem cavity_mix (l : ℕ → ℕ) (h : ∀ s, l s < xLib) : letI f := pair (fun s c => b s c - xV (l s) c) p l
    exp (cavity fun _ => b) ≤ (∑ n ∈ range xCount, f n 0 ^ 4 * f n 1) * exp (xCost - 3 * xLamB 1 0 1 * cos (p 1 - p 0)) := by
  refine le_trans ?_ ((mix_le (fun s c => b s c - xV (l s) c) p _ fun _ => h).trans_eq (congrArg (· * _) (sum_congr rfl fun n _ => ?_)))
  --> ⊢ rexp (cavity fun x => b) ≤ ∫ (θ : Cfg), (∏ u ∈ range 5, mix (l 0) (θ (site u 0)) * mix (l 1) (θ (site u 1))) * rexp (∑ u ∈ range 5, ∑ s ∈ range 2, dot (fun c => b s c - xV (l s) c) (θ (site u s)) - ham ends θ) ∂state
  · rw [cavity, exp_lz]; refine cmono fun θ => ?_
    --> θ : Cfg  ⊢ rexp (∑ u ∈ range 5, ∑ s ∈ range 2, dot (b s) (θ (site u s)) - ham ends θ) ≤ …
    have k (l a) : 0 ≤ mix l a := by unfold mix; /-> ⊢ 0 ≤ ∑ k ∈ range xTerms, rexp (xT l k 2 + dot (xT l k) a) -/ positivity
    simp only [sum_two]
    --> ⊢ rexp (∑ x ∈ range 5, (dot (b 0) (θ (site x 0)) + dot (b 1) (θ (site x 1))) - ham ends θ) ≤ … * rexp (∑ x ∈ range 5, (dot (fun c => b 0 c - xV (l 0) c) (θ (site x 0)) + dot (fun c => b 1 c - xV (l 1) c) (θ (site x 1))) - ham ends θ)
    grw [← prod_le_prod (fun _ _ => by positivity) fun u _ => mul_le_mul (le_mix (h 0) (θ (site u 0))) (le_mix (h 1) (θ (site u 1))) (exp_nonneg _) (k ..)]
    --> ⊢ … ≤ (∏ i ∈ range 5, rexp (dot (xV (l 0)) (θ (site i 0))) * rexp (dot (xV (l 1)) (θ (site i 1)))) * …
    simp only [← exp_add, ← exp_sum, ← add_sub_assoc, ← sum_add_distrib]; gcongr 3
    --> x : ℕ;  a✝ : x ∈ range 5
    --> ⊢ dot (b 0) (θ (site x 0)) + dot (b 1) (θ (site x 1)) ≤ dot (xV (l 0)) (θ (site x 0)) + dot (xV (l 1)) (θ (site x 1)) + …
    simp only [dot, sum_two, spin_coe]; linarith
  --> n : ℕ;  x✝ : n ∈ range xCount
  --> ⊢ ∏ u ∈ range 5, pair (fun s c => b s c - xV (l s) c) p l n (u / 4) = …
  · rw [prod_range_succ, prod_eq_pow_card fun u hu => by rw [Nat.div_eq_of_lt (mem_range.1 hu)]]; /-> ⊢ … ^ #(range 4) * pair (fun s c => b s c - xV (l s) c) p l n (4 / 4) = pair (fun s c => b s c - xV (l s) c) p l n 0 ^ 4 * … -/ rfl
theorem ld_le {l0 l1} (h0 : l0 < xLib) (h1 : l1 < xLib) (a t p0 p1 : ℝ) : ld a (a + t : ℝ) ≤ xGauss l0 l1 a (a + t) p0 p1 + 3 * cos t := by
  have k {x y z : ℝ} (h : exp x ≤ y * exp z) : x ≤ log y + z := by
    rw [← div_le_iff₀ (exp_pos z), ← exp_sub] at h; /-> h : rexp (x - z) ≤ y -/ simpa using log_le_log (exp_pos _) h
  exact add_le_add (k (cavity_mix (fun s c => 3 * spin c (two (a : Angle) (a + t : ℝ) s)) (two p0 p1) (two l0 l1) fun s => by cases s <;> assumption)) (by simp)
end Tail
end Mag
end
end

section -- Tail.Semi
/-! The density is log-semiconvex, so a grid controls it. -/
noncomputable section
set_option maxHeartbeats 100000
namespace Mag.Tail
open MeasureTheory Real XY Finset Numerics
variable {c d x t h : ℝ} {f g : ℝ → ℝ} {n r i k : ℕ}

def Semi (c : ℝ) (f : ℝ → ℝ) : Prop := ∀ s ∈ Set.Icc 0 1, f s ≤ (1 - s) * f 0 + s * f 1 + s * (1 - s) * c
theorem Semi.cos (a : Angle) (h : ℝ) : Semi (3 * h ^ 2 / 2) fun s => 3 * (a + Angle.coe (s * h)).cos := fun s hs => by
  --> ⊢ (fun s => 3 * (a + ↑(s * h)).cos) s ≤ (1 - s) * (fun s => 3 * (a + ↑(s * h)).cos) 0 + s * (fun s => 3 * (a + ↑(s * h)).cos) 1 + s * (1 - s) * (3 * h ^ 2 / 2)
  induction a using Angle.induction_on with | _ a
  --> a : ℝ
  --> ⊢ (fun s => 3 * (↑a + ↑(s * h)).cos) s ≤ (1 - s) * (fun s => 3 * (↑a + ↑(s * h)).cos) 0 + s * (fun s => 3 * (↑a + ↑(s * h)).cos) 1 + s * (1 - s) * (3 * h ^ 2 / 2)
  have d (x) : deriv (fun x => x ^ 2 / 2 + Real.cos x) x = x - sin x := by rw [deriv_fun_add] <;> simp [sub_eq_add_neg]
  have := (Monotone.convexOn_univ_of_deriv (by fun_prop) fun x y h => (d x).trans_le ((d y).trans_ge (by grind [abs_sin_sub_sin_le x y]))).2
    (Set.mem_univ a) (Set.mem_univ (a + h)) (sub_nonneg.2 hs.2) hs.1 (by simp)
  --> this : (fun x => x ^ 2 / 2 + Real.cos x) ((1 - s) • a + s • (a + h)) ≤ (1 - s) • (fun x => x ^ 2 / 2 + Real.cos x) a + s • (fun x => x ^ 2 / 2 + Real.cos x) (a + h)
  simp only [← Angle.coe_add, Angle.cos_coe, smul_eq_mul] at this ⊢; ring_nf at this ⊢; /-> this : s * a * h + s ^ 2 * h ^ 2 * (1 / 2) + a ^ 2 * (1 / 2) + Real.cos (s * h + a) ≤ s * a * h + s * h ^ 2 * (1 / 2) - s * Real.cos a + s * Real.cos (a + h) + a ^ 2 * (1 / 2) + Real.cos a  ⊢ Real.cos (s * h + a) * 3 ≤ s * h ^ 2 * (3 / 2) - s * Real.cos a * 3 + s * Real.cos (a + h) * 3 + s ^ 2 * h ^ 2 * (-3 / 2) + Real.cos a * 3 -/ linarith
theorem Semi.lz {F : ℝ → Cfg → ℝ} (h : ∀ θ, Semi c (F · θ)) (hF : ∀ s, Continuous (F s)) : Semi c fun s => lz (F s) := fun s hs => by
  --> ⊢ (fun s => XY.lz (F s)) s ≤ (1 - s) * (fun s => XY.lz (F s)) 0 + s * (fun s => XY.lz (F s)) 1 + s * (1 - s) * c
  have := tilted_prob (hF s); have := hs.1; have := sub_nonneg.2 hs.2
  --> this✝¹ : IsProbabilityMeasure (state.tilted (F s));  this✝ : 0 ≤ s;  this : 0 ≤ 1 - s
  have k := cmono (ν := state.tilted (F s)) (h · s hs)
  --> k : ∫ (x : Cfg), (fun x_1 => F x_1 x) s ∂state.tilted (F s) ≤ ∫ (x : Cfg), (1 - s) * (fun x_1 => F x_1 x) 0 + s * (fun x_1 => F x_1 x) 1 + s * (1 - s) * c ∂state.tilted (F s)
  beta_reduce at k ⊢; grw [← lz_tangent (hF s) (hF 0), ← lz_tangent (hF s) (hF 1)]; lin_c at k ⊢; /-> k : ∫ (x : Cfg), F s x ∂state.tilted (F s) ≤ (1 - s) * ∫ (a : Cfg), F 0 a ∂state.tilted (F s) + s * ∫ (a : Cfg), F 1 a ∂state.tilted (F s) + s * (1 - s) * c  ⊢ XY.lz (F s) ≤ (1 - s) * (XY.lz (F s) + (∫ (a : Cfg), F 0 a ∂state.tilted (F s) - ∫ (a : Cfg), F s a ∂state.tilted (F s))) + s * (XY.lz (F s) + (∫ (a : Cfg), F 1 a ∂state.tilted (F s) - ∫ (a : Cfg), F s a ∂state.tilted (F s))) + s * (1 - s) * c -/ linarith
theorem Semi.ld (hf : ∀ s, f s = f 0 + s * h) (hg : ∀ s, g s = g 0 + s * d) (hc : c = (15 * h ^ 2 + 15 * d ^ 2 + 3 * (d - h) ^ 2) / 2) :
    Semi c fun s => ld (f s) (g s) := fun s hs => by
  --> ⊢ (fun s => Tail.ld ↑(f s) ↑(g s)) s ≤ (1 - s) * (fun s => Tail.ld ↑(f s) ↑(g s)) 0 + s * (fun s => Tail.ld ↑(f s) ↑(g s)) 1 + s * (1 - s) * c
  have e (a b) : dot (fun c => 3 * spin c a) b = 3 * (a - b).cos := by simp [dot, sum_two, spin, acos_sub]; /-> ⊢ 3 * a.cos * b.cos + 3 * a.sin * b.sin = 3 * (a.cos * b.cos + a.sin * b.sin) -/ ring
  have h1 : Semi (∑ u ∈ range 5, 3 * (h ^ 2 + d ^ 2) / 2) fun x => cavity fun _ s c => 3 * spin c (two (f x) (g x) s) := by
    refine Semi.lz (fun θ s hs => ?_) (by fun_prop)
    --> hs✝ : s✝ ∈ Set.Icc 0 1;  θ : Cfg  ⊢ (long)
    have := sum_le_sum (s := range 5) fun u _ => add_le_add (Semi.cos (f 0 - θ (site u 0)) h s hs) (Semi.cos (g 0 - θ (site u 1)) d s hs)
    simp [sum_range_succ, e, two, hf s, hg s, hf 1, hg 1, add_sub_right_comm (α := Angle)] at this ⊢; linarith only [this]
  --> h1 : Semi (∑ u ∈ range 5, 3 * (h ^ 2 + d ^ 2) / 2) fun x => cavity fun x_1 s c => 3 * spin c (two (↑(f x)) (↑(g x)) s)
  have := add_le_add (h1 s hs) (Semi.cos (g 0 - f 0) (d - h) s hs)
  have e (s) : (g 0 - f 0 + Angle.coe (s * (d - h)) : Angle) = g s - f s := by simp [hf s, hg s, mul_sub, add_sub_add_comm]
  simp only [e, sum_const, card_range, nsmul_eq_mul, Nat.cast_ofNat, Tail.ld] at this ⊢; rw [hc]; linarith only [this]

theorem Cell.split (H : Cell (n * r) (h / (n * r : ℕ)) x i) : ∃ e ∈ Set.Icc (0 : ℝ) 1,
    ((i % r : ℕ) + e) / r ∈ Set.Icc 0 1 ∧ x = (i / r : ℕ) * (h / n) + ((i % r : ℕ) + e) / r * (h / n) := by
  obtain ⟨hn, hr⟩ := CanonicallyOrderedAdd.mul_pos.1 H.1.pos
  --> hn : 0 < n;  hr : 0 < r
  obtain ⟨e, he, rfl⟩ := segment_eq_image' ℝ (E := ℝ) .. ▸ Icc_subset_segment H.2
  --> e : ℝ;  he : e ∈ Set.Icc 0 1
  --> H : Cell (n * r) (h / ↑(n * r)) ((fun θ => ↑i * (h / ↑(n * r)) + θ • ((↑i + 1) * (h / ↑(n * r)) - ↑i * (h / ↑(n * r)))) e) i
  --> ⊢ ∃ e_1 ∈ Set.Icc 0 1, (↑(i % r) + e_1) / ↑r ∈ Set.Icc 0 1 ∧ (fun θ => ↑i * (h / ↑(n * r)) + θ • ((↑i + 1) * (h / ↑(n * r)) - ↑i * (h / ↑(n * r)))) e = ↑(i / r) * (h / ↑n) + (↑(i % r) + e_1) / ↑r * (h / ↑n)
  refine ⟨e, he, ⟨by positivity [he.1], div_le_one_of_le₀ (by grw [he.2]; exact_mod_cast i.mod_lt hr) (by simp)⟩, ?_⟩
  --> ⊢ … = ↑(i / r) * (h / ↑n) + (↑(i % r) + e) / ↑r * (h / ↑n)
  nth_rw 1 2 3 [← i.div_add_mod r]; simp only [Nat.cast_add, Nat.cast_mul, smul_eq_mul]; field_simp; /-> ⊢ h * (↑r * ↑(i / r) + ↑(i % r) + e * (↑r * ↑(i / r) + ↑(i % r) + 1 - (↑r * ↑(i / r) + ↑(i % r)))) = h * (↑r * ↑(i / r) + (↑(i % r) + e)) -/ ring
theorem Cell.coarse (H : Cell (n * r) (h / (n * r : ℕ)) x i) (_ : 0 ≤ h := by positivity) : Cell n (h / n) x (i / r) := by
  obtain ⟨e, -, hs, rfl⟩ := H.split
  --> e : ℝ;  hs : (↑(i % r) + e) / ↑r ∈ Set.Icc 0 1
  --> H : Cell (n * r) (h / ↑(n * r)) (↑(i / r) * (h / ↑n) + (↑(i % r) + e) / ↑r * (h / ↑n)) i
  --> ⊢ Cell n (h / ↑n) (↑(i / r) * (h / ↑n) + (↑(i % r) + e) / ↑r * (h / ↑n)) (i / r)
  exact ⟨Nat.div_lt_of_lt_mul (mul_comm n r ▸ H.1), by grw [← hs.1]; simp, by grw [hs.2, add_mul]⟩
theorem Cell.between (H : Cell (n * r) (h / (n * r : ℕ)) x i) (F : ℕ → ℝ) (hc : 0 ≤ c) (hf : ∀ x, Semi c fun s => f (x + s * (h / n)))
    (hF : ∀ j : ℕ, f (j * (h / n)) ≤ F j) : f x ≤ xBetween (F (i / r)) (F (i / r + 1)) c (i % r) r := by
  obtain ⟨e, ⟨e0, e1⟩, hs, rfl⟩ := H.split
  --> e : ℝ;  e0 : 0 ≤ e;  e1 : e ≤ 1;  hs : (↑(i % r) + e) / ↑r ∈ Set.Icc 0 1
  --> H : Cell (n * r) (h / ↑(n * r)) (↑(i / r) * (h / ↑n) + (↑(i % r) + e) / ↑r * (h / ↑n)) i
  --> ⊢ f (↑(i / r) * (h / ↑n) + (↑(i % r) + e) / ↑r * (h / ↑n)) ≤ xBetween (F (i / r)) (F (i / r + 1)) c (i % r) r
  have k (y) : y * e ≤ max 0 y := by nth_grw 1 [le_max_right 0 y, e1, mul_one]
  have := hs.1; have := sub_nonneg.2 hs.2
  --> this✝ : 0 ≤ (↑(i % r) + e) / ↑r;  this : 0 ≤ 1 - (↑(i % r) + e) / ↑r
  refine (hf _ _ hs).trans ?_; simp only [← add_mul, add_zero, ← Nat.cast_add_one, xBetween]
  --> ⊢ (1 - (↑(i % r) + e) / ↑r) * f (↑(i / r) * (h / ↑n)) + (↑(i % r) + e) / ↑r * f (↑(i / r + 1) * (h / ↑n)) + (↑(i % r) + e) / ↑r * (1 - (↑(i % r) + e) / ↑r) * c ≤ F (i / r) + ↑(i % r) / ↑r * (F (i / r + 1) - F (i / r) + c * (1 - ↑(i % r) / ↑r)) + max 0 (F (i / r + 1) - F (i / r) + c * (1 - ↑(i % r) / ↑r) - c * (↑(i % r) / ↑r)) / ↑r
  grw [hF, hF, ← k]; /-> ⊢ (1 - (↑(i % r) + e) / ↑r) * F (i / r) + (↑(i % r) + e) / ↑r * F (i / r + 1) + … ≤ … + … * e / ↑r -/ linear_combination (e / r) ^ 2 * hc

theorem integral_ends {g : Angle → Angle → ℝ} (hg : BM g.uncurry) (e : Bond) :
    ∫ θ, g (θ e.1) (eta θ e) ∂state = ∫ a, ∫ b, g a b * exp (ld a (a + b)) ∂circ ∂circ := by
  obtain ⟨k, rfl⟩ := Aut.transitive (site 5 0, 0) e
  --> k : Aut  ⊢ ∫ (θ : Cfg), g (θ (k.bond (site 5 0, 0)).1) (eta θ (k.bond (site 5 0, 0))) ∂state = …
  obtain ⟨h1, h2, h3⟩ : tip (site 5 0, 0) = site 5 1 ∧ site 5 1 ≠ site 5 0 ∧ insert (site 5 1) (insert (site 5 0) ∅) = ends := by decide +kernel
  let F (θ : Cfg) := g.uncurry (θ (site 5 0), θ (site 5 1) - θ (site 5 0))
  have hF : BM F := hg.comp (by fun_prop)
  simp only [eta, Aut.tip_bond, h1]; refine (integral_state_aut k F).trans (.trans (b := cw ∅ 0 F) (by simp [cw]) ?_)
  --> ⊢ cw ∅ 0 F = ∫ (a : Angle), ∫ (b : Angle), g a b * rexp (ld a (a + b)) ∂circ ∂circ
  rw [cw_insert (notMem_empty (site 5 0)) hF]; congr 1; ext a
  --> a : Angle
  --> ⊢ cw (insert (site 5 0) ∅) (0 + Pi.single (site 5 0) a) F = ∫ (b : Angle), g a b * rexp (ld a (a + b)) ∂circ
  rw [cw_insert (x := site 5 1) (by simpa) hF, ← integral_add_left_eq_self _ a, h3]; congr 1; ext b
  --> b : Angle
  --> ⊢ cw ends (0 + Pi.single (site 5 0) a + Pi.single (site 5 1) (a + b)) F = g a b * rexp (ld a (a + b))
  have this (φ) : cw ends φ F = F φ * exp (lw ends φ 0) := by rw [exp_lw]; /-> ⊢ cw ends φ F = F φ * cw ends φ fun θ => rexp (0 θ) -/ simp [cw, F, splice, site_mem, integral_const_mul]
  rw [this]; /-> ⊢ F … * rexp (lw ends (0 + Pi.single (site 5 0) a + Pi.single (site 5 1) (a + b)) 0) = g a b * rexp (ld a (a + b)) -/ simp [lw_ends, F, h2]
theorem ae_ne_pi (e) : ∀ᵐ θ ∂state, eta θ e ≠ π := by
  classical
  have : Nontrivial Angle := ⟨_, _, Angle.pi_ne_zero⟩
  have : ConnectedSpace Angle := inferInstanceAs (ConnectedSpace (AddCircle (2 * π)))
  rw [ae_iff, ← measureReal_eq_zero_iff, ← integral_indicator_one (Measurable.setOf (by fun_prop))]
  --> ⊢ ∫ (x : Cfg), {a | ¬eta a e ≠ ↑π}.indicator 1 x ∂state = 0
  simp only [Set.indicator, Set.mem_setOf]
  --> ⊢ ∫ (x : Cfg), if ¬eta x e ≠ ↑π then 1 x else 0 ∂state = 0
  exact (integral_ends (g := fun _ b => if ¬b ≠ π then 1 else 0) (by unfold Function.uncurry; bm) e).trans
    (integral_eq_zero_of_ae (.of_forall fun _ => integral_eq_zero_of_ae ((circ.ae_ne π).mono (by simp +contextual))))

def ind (a h : ℝ) (t : Angle) : ℝ := if a ≤ t.toReal ∧ t.toReal ≤ a + h then 1 else 0
@[fun_prop] theorem bm_ind : BM (ind x h) := by unfold ind; /-> ⊢ BM fun t => if x ≤ t.toReal ∧ t.toReal ≤ x + h then 1 else 0 -/ bm
theorem ind_nonneg {a} : 0 ≤ ind x h a := by unfold ind; /-> ⊢ 0 ≤ if x ≤ a.toReal ∧ a.toReal ≤ x + h then 1 else 0 -/ positivity
theorem int_ind {f : Angle → ℝ} (hh : 0 ≤ h) (h0 : ∀ a, 0 ≤ f a) (h1 : ∀ t ∈ Set.Icc x (x + h), f t ≤ c) : ∫ a, ind x h a * f a ∂circ ≤ h / (2 * π) * c := by
  refine (integral_mono_of_nonneg (g := (ind x h · * c)) (.of_forall fun a => mul_nonneg ind_nonneg (h0 a)) (by bm) (.of_forall fun a => ?_)).trans ?_
  --> a : Angle  ⊢ (fun a => ind x h a * f a) a ≤ (fun x_1 => ind x h x_1 * c) a
  · simp only [ind]; split; /-> h✝ : x ≤ a.toReal ∧ a.toReal ≤ x + h  ⊢ 1 * f a ≤ 1 * c -/ exacts [by rw [one_mul, one_mul, ← a.coe_toReal]; exact h1 _ ‹_›, by simp]
  --> ⊢ ∫ (a : Angle), ind x h a * c ∂circ ≤ h / (2 * π) * c
  have := (h0 x).trans (h1 x (by simpa))
  --> this : 0 ≤ c
  rw [integral_mul_const]; gcongr
  --> ⊢ ∫ (a : Angle), ind x h a ∂circ ≤ h / (2 * π)
  rw [le_div_iff₀' two_pi_pos, ← integral_circ (by fun_prop) (-π), setIntegral_congr_fun (g := (Set.Icc x (x + h)).indicator 1) measurableSet_Ioc
    fun t ht => by simp [ind, Set.indicator, Angle.toReal_coe_eq_self_iff.2 ⟨ht.1, by linarith [ht.2]⟩], integral_indicator_one measurableSet_Icc]
  --> ⊢ (volume.restrict (Set.Ioc (-π) (-π + 2 * π))).real (Set.Icc x (x + h)) ≤ h
  exact ENNReal.toReal_le_of_le_ofReal hh ((Measure.restrict_apply_le ..).trans (by simp))

theorem cavity_neg (T : ℕ → ℕ → ℝ) : cavity (fun _ s c => xPM c 0 (T s c)) = cavity fun _ => T := by
  rw [cavity, lz, ← state_neg.integral_comp measurableEmbedding_neg]
  --> ⊢ log (∫ (x : Cfg), rexp (∑ u ∈ range 5, ∑ s ∈ range 2, dot (fun c => xPM c 0 (T s c)) ((-x) (site u s)) - ham ends (-x)) ∂state) = cavity fun x => T
  simp [-sub_neg_eq_add, cavity, lz, ham, eta, ← neg_sub', -neg_sub, dot, sum_two, xPM, spin]
theorem cavity_swap (T : ℕ → ℕ → ℝ) : cavity (fun _ s => T (1 - s)) = cavity fun _ => T := by
  let g : Site ≃ Site := .piCongrRight fun i => if i = 0 then .subLeft 3 else .refl _
  have e : ∀ u < 6, ∀ s < 2, g (site u s) = site u (1 - s) := by decide +kernel
  have h (θ : Cfg) : ham ends θ = _ := sum_ends (fun x y => 3 * (θ x - θ y).cos) fun _ _ => by rw [acos_comm]
  --> h : ∀ (θ : Cfg), ham ends θ = 3 * (θ (site 5 1) - θ (site 5 0)).cos + ∑ u ∈ range 5, ∑ s ∈ range 2, 3 * (θ (site 5 s) - θ (site u s)).cos
  refine congrArg log (((state_iso g fun x y => ?_).integral_comp' (f := .arrowCongr' g.symm (.refl _)) _).symm.trans (congrArg _ (funext fun θ => congrArg exp ?_)))
  --> x y : Site  ⊢ Adj (g x) (g y) ↔ Adj x y
  · simp [Adj, g, Fin.sum_univ_three, sub_sq_comm (y 0)]
  --> θ : Site → Angle
  --> ⊢ (fun θ => ∑ u ∈ range 5, ∑ s ∈ range 2, dot ((fun x s => T (1 - s)) u s) (θ (site u s)) - ham ends θ) ((MeasurableEquiv.arrowCongr' g.symm (MeasurableEquiv.refl Angle)) θ) = (fun θ => ∑ u ∈ range 5, ∑ s ∈ range 2, dot ((fun x => T) u s) (θ (site u s)) - ham ends θ) θ
  · rw [show MeasurableEquiv.arrowCongr' g.symm (.refl _) θ = θ ∘ g from rfl]; simp [h, sum_range_succ, e, acos_sub]; ring
theorem ld_neg (a b) : ld (-a) (-b) = ld a b := by
  rw [ld, ← cavity_neg]; /-> ⊢ (cavity fun x s c => xPM c 0 (3 * spin c (two (-a) (-b) s))) + 3 * (-b - -a).cos = ld a b -/ simp [-sub_neg_eq_add, ld, cavity, ← neg_sub', -neg_sub, dot, sum_two, two, xPM, spin]
theorem ld_comm (a b) : ld a b = ld b a := by rw [ld, ← cavity_swap, acos_comm]; /-> ⊢ (cavity fun x s c => 3 * spin c (two a b (1 - s))) + 3 * (a - b).cos = ld b a -/ simp [ld, cavity, sum_two, two]
theorem le_xLog [Fact Tail.Base.Facts] [Lat.Spec] (h : 0 < xLib) (n : 0 < xN) (i k : ℕ) : ld (i * (π / xN) - π : ℝ) (i * (π / xN) - π + k * (π / xN) : ℝ) ≤ xLog i k := by
  simp +contextual only [xLog, xHalf, if_true, ite_self]
  --> ⊢ … ≤ xRaw (if xKeep i k = 0 then i else (2 * xN - 1) * (i + k) % (2 * xN)) k
  refine le_of_eq_of_le ?_ (ld_le (Nat.mod_lt _ h) (Nat.mod_lt _ h) ..); split; /-> h✝ : xKeep i k = 0  ⊢ … = ld ↑(↑i * (π / ↑xN) - π) ↑(↑i * (π / ↑xN) - π + ↑k * (π / ↑xN)) -/ rfl
  --> h✝ : ¬xKeep i k = 0
  --> ⊢ … = ld ↑(↑((2 * xN - 1) * (i + k) % (2 * xN)) * (π / ↑xN) - π) ↑(↑((2 * xN - 1) * (i + k) % (2 * xN)) * (π / ↑xN) - π + ↑k * (π / ↑xN))
  have e : (2 * xN) • ((π / xN : ℝ) : Angle) = 0 := by rw [← Angle.coe_nsmul, ← Angle.coe_two_pi]; congr 1; simp; /-> ⊢ 2 * ↑xN * (π / ↑xN) = 2 * π -/ field_simp
  simp only [Angle.coe_add, Angle.coe_sub, Angle.natCast_mul_eq_nsmul]
  --> ⊢ ld (i • ↑(π / ↑xN) - ↑π) (i • ↑(π / ↑xN) - ↑π + k • ↑(π / ↑xN)) = ld (((2 * xN - 1) * (i + k) % (2 * xN)) • ↑(π / ↑xN) - ↑π) (((2 * xN - 1) * (i + k) % (2 * xN)) • ↑(π / ↑xN) - ↑π + k • ↑(π / ↑xN))
  rw [← nsmul_eq_mod_nsmul _ e, mul_nsmul, sub_nsmul _ (by omega), e, ← ld_neg, ld_comm]
  --> ⊢ ld (-…) (-(i • ↑(π / ↑xN) - ↑π)) = ld ((i + k) • (0 + -(1 • ↑(π / ↑xN))) - ↑π) ((i + k) • (0 + -(1 • ↑(π / ↑xN))) - ↑π + k • ↑(π / ↑xN))
  congr 1 <;> linear_combination (norm := module) Angle.two_nsmul_coe_pi
end Tail
end Mag
end
end

section -- Defect.Quad
/-! Quadrature for log-semiconvex functions. -/
noncomputable section
set_option maxHeartbeats 100000
namespace Mag.Defect
open MeasureTheory Real XY Mag.Tail Finset Numerics
variable {K L x y c : ℝ} {f R : ℝ → ℝ} {g : Angle → ℝ} {G : ℕ → ℝ} {n i k : ℕ}

def LC (K : ℝ) (f : ℝ → ℝ) : Prop := 0 ≤ K ∧ (∀ x, 0 < f x) ∧ ∀ x h, Semi (K * h ^ 2 / 2) fun s => log (f (x + s * h))
theorem LC.const (h : 0 < c) : LC 0 fun _ => c := ⟨le_rfl, fun _ => h, fun _ _ _ _ => by linarith⟩
theorem LC.mul (h : LC K f) (k : LC L R) : LC (K + L) fun x => f x * R x :=
  ⟨add_nonneg h.1 k.1, fun x => mul_pos (h.2.1 x) (k.2.1 x), fun x t s hs => by
    --> ⊢ (fun s => log ((fun x => f x * R x) (x + s * t))) s ≤ (1 - s) * (fun s => log ((fun x => f x * R x) (x + s * t))) 0 + s * (fun s => log ((fun x => f x * R x) (x + s * t))) 1 + s * (1 - s) * ((K + L) * t ^ 2 / 2)
    simp only [log_mul (h.2.1 _).ne' (k.2.1 _).ne']; /-> ⊢ log (f (x + s * t)) + log (R (x + s * t)) ≤ (1 - s) * (log (f (x + 0 * t)) + log (R (x + 0 * t))) + s * (log (f (x + 1 * t)) + log (R (x + 1 * t))) + s * (1 - s) * ((K + L) * t ^ 2 / 2) -/ linarith [h.2.2 x t s hs, k.2.2 x t s hs]⟩
theorem LC.pow (h : LC K f) (n : ℕ) : LC (n * K) (f · ^ n) :=
  n.rec (by simpa using .const one_pos) fun _ k => by simpa [pow_succ, add_mul] using k.mul h
theorem LC.sub (h : LC K f) (c) : LC K fun x => f (x - c) := ⟨h.1, fun _ => h.2.1 _, fun x t => by simpa only [add_sub_right_comm] using h.2.2 (x - c) t⟩
theorem LC.deriv {f' f'' : ℝ → ℝ} (h : ∀ x, HasDerivAt f (f' x) x) (h' : ∀ x, HasDerivAt f' (f'' x) x) (hK : 0 ≤ K) (k : ∀ x, 0 ≤ f'' x + K) : LC K fun x => exp (f x) := by
  refine ⟨hK, fun _ => exp_pos _, fun x t s hs => ?_⟩
  --> x t s : ℝ;  hs : s ∈ Set.Icc 0 1
  --> ⊢ (fun s => log ((fun x => rexp (f x)) (x + s * t))) s ≤ (1 - s) * (fun s => log ((fun x => rexp (f x)) (x + s * t))) 0 + s * (fun s => log ((fun x => rexp (f x)) (x + s * t))) 1 + s * (1 - s) * (K * t ^ 2 / 2)
  have := (convexOn_of_hasDerivWithinAt2_nonneg (f := fun x => f x + K / 2 * x ^ 2) (f' := fun x => f' x + K * x) convex_univ
    (fun x _ => (h x).continuousAt.continuousWithinAt.add (by fun_prop))
    (fun x _ => (((h x).add ((hasDerivAt_pow 2 x).const_mul _)).congr_deriv (by ring)).hasDerivWithinAt)
    (fun x _ => ((h' x).add (hasDerivAt_const_mul K)).hasDerivWithinAt) fun x _ => k x).2 (Set.mem_univ x) (Set.mem_univ (x + t)) (sub_nonneg.2 hs.2) hs.1 (by simp)
  --> this : (fun x => f x + K / 2 * x ^ 2) ((1 - s) • x + s • (x + t)) ≤ (1 - s) • (fun x => f x + K / 2 * x ^ 2) x + s • (fun x => f x + K / 2 * x ^ 2) (x + t)
  simp only [log_exp, smul_eq_mul] at this ⊢; ring_nf at this ⊢; /-> this : s * x * t * K + s ^ 2 * t ^ 2 * K * (1 / 2) + x ^ 2 * K * (1 / 2) + f (s * t + x) ≤ s * x * t * K + s * t ^ 2 * K * (1 / 2) - s * f x + s * f (x + t) + x ^ 2 * K * (1 / 2) + f x  ⊢ f (s * t + x) ≤ s * t ^ 2 * K * (1 / 2) - s * f x + s * f (x + t) + s ^ 2 * t ^ 2 * K * (-1 / 2) + f x -/ linarith
theorem LC.wave (v : ℕ → ℝ) (c) : LC (|v 0| + |v 1|) fun x => exp (c + (v 0 * cos x + v 1 * sin x)) :=
  .deriv (fun x => (((hasDerivAt_cos x).const_mul (v 0)).fun_add ((hasDerivAt_sin x).const_mul (v 1))).const_add c)
    (fun x => ((hasDerivAt_sin x).neg.const_mul _).add ((hasDerivAt_cos x).const_mul _)) (by positivity) fun x => by
      --> ⊢ 0 ≤ v 0 * -cos x + v 1 * -sin x + (|v 0| + |v 1|)
      rw [← neg_le_iff_add_nonneg']; refine (neg_le_abs _).trans ?_; grw [abs_add_le, abs_mul, abs_mul, abs_neg, abs_neg, abs_cos_le_one, abs_sin_le_one]; /-> ⊢ |v 0| * 1 + |v 1| * 1 ≤ |v 0| + |v 1| -/ simp
theorem LC.chord (h : LC K f) (c) {t} (ht : t ∈ Set.Icc x y) (l : x < y) :
    f t ≤ ((1 - |t - x| / (y - x)) * exp (c * (t - x)) * f x + (1 - |t - y| / (y - x)) * exp (c * (t - y)) * f y) * exp ((y - x) ^ 2 / 8 * K) := by
  rw [abs_of_nonneg (sub_nonneg.2 ht.1), abs_of_nonpos (sub_nonpos.2 ht.2)]
  --> ⊢ f t ≤ ((1 - (t - x) / (y - x)) * rexp (c * (t - x)) * f x + (1 - -(t - y) / (y - x)) * rexp (c * (t - y)) * f y) * rexp ((y - x) ^ 2 / 8 * K)
  obtain ⟨s, hs, rfl⟩ := segment_eq_image' ℝ (E := ℝ) .. ▸ Icc_subset_segment ht
  --> s : ℝ;  hs : s ∈ Set.Icc 0 1;  ht : (fun θ => x + θ • (y - x)) s ∈ Set.Icc x y
  --> ⊢ f ((fun θ => x + θ • (y - x)) s) ≤ ((1 - ((fun θ => x + θ • (y - x)) s - x) / (y - x)) * rexp (c * ((fun θ => x + θ • (y - x)) s - x)) * f x + (1 - -((fun θ => x + θ • (y - x)) s - y) / (y - x)) * rexp (c * ((fun θ => x + θ • (y - x)) s - y)) * f y) * rexp ((y - x) ^ 2 / 8 * K)
  obtain ⟨H, hH, rfl⟩ := exists_pos_add_of_lt' l
  --> H : ℝ;  hH : 0 < H;  l : x < x + H;  ht : (fun θ => x + θ • (x + H - x)) s ∈ Set.Icc x (x + H)
  --> ⊢ f ((fun θ => x + θ • (x + H - x)) s) ≤ ((1 - ((fun θ => x + θ • (x + H - x)) s - x) / (x + H - x)) * rexp (c * ((fun θ => x + θ • (x + H - x)) s - x)) * f x + (1 - -((fun θ => x + θ • (x + H - x)) s - (x + H)) / (x + H - x)) * rexp (c * ((fun θ => x + θ • (x + H - x)) s - (x + H))) * f (x + H)) * rexp ((x + H - x) ^ 2 / 8 * K)
  have := convexOn_exp.2 (Set.mem_univ (c * (s * H) + log (f x))) (Set.mem_univ (c * (s * H - H) + log (f (x + H)))) (sub_nonneg.2 hs.2) hs.1 (by simp)
  --> this : rexp ((1 - s) • (c * (s * H) + log (f x)) + s • (c * (s * H - H) + log (f (x + H)))) ≤ (1 - s) • rexp (c * (s * H) + log (f x)) + s • rexp (c * (s * H - H) + log (f (x + H)))
  have e : 1 - (H - s * H) / H = s := by field_simp; /-> ⊢ 1 - (1 - s) = s -/ ring
  simp only [smul_eq_mul, exp_add (c * _), exp_log (h.2.1 _)] at this; simp [e, hH.ne', mul_assoc]
  --> this : rexp ((1 - s) * (c * (s * H) + log (f x)) + s * (c * (s * H - H) + log (f (x + H)))) ≤ (1 - s) * (rexp (c * (s * H)) * f x) + s * (rexp (c * (s * H - H)) * f (x + H))
  --> ⊢ f (x + s * H) ≤ ((1 - s) * (rexp (c * (s * H)) * f x) + s * (rexp (c * (s * H - H)) * f (x + H))) * rexp (H ^ 2 / 8 * K)
  grw [← this, ← exp_add, ← log_le_iff_le_exp (h.2.1 _)]
  --> ⊢ log (f (x + s * H)) ≤ (1 - s) * (c * (s * H) + log (f x)) + s * (c * (s * H - H) + log (f (x + H))) + H ^ 2 / 8 * K
  refine (h.2.2 x H s hs).trans ?_; simp only [zero_mul, one_mul, add_zero]; /-> ⊢ (1 - s) * log (f x) + s * log (f (x + H)) + s * (1 - s) * (K * H ^ 2 / 2) ≤ … -/ linear_combination (H * (s - 1 / 2)) ^ 2 / 2 * h.1
theorem LC.jensen (h : LC K fun t => g t) (hg : Continuous g) (hx : 0 < x) (a) : g a ≤ exp (x ^ 2 / 2 * K - xEnt x) * ∫ t, g t ∂circ := by
  have p (t : Angle) : 0 < g t := t.induction_on h.2.1
  have l : Continuous fun t => log (g t) := hg.log fun _ => (p _).ne'
  let m (t) := (log (g (a + t)) + log (g (a - t))) / 2
  have hm : Continuous m := by exact ((l.comp (by fun_prop)).add (l.comp (by fun_prop))).div_const 2
  have h1 : ∫ t, exp (m t) ∂circ ≤ ∫ t, (g (a + t) + g (a - t)) / 2 ∂circ := cmono fun t => by
    --> t : Angle  ⊢ rexp (m t) ≤ (g (a + t) + g (a - t)) / 2
    simpa [m, div_eq_inv_mul, mul_add, exp_log, p] using convexOn_exp.2 (Set.mem_univ (log (g (a + t)))) (Set.mem_univ (log (g (a - t)))) one_half_pos.le one_half_pos.le (by ring)
  have i := gauss_sq_int.mul_const (x ^ 2 / 2 * K)
  --> i : Integrable (fun x_1 => x_1 ^ 2 * (x ^ 2 / 2 * K)) (ProbabilityTheory.gaussianReal 0 1)
  have h2 := integral_mono ((integrable_const (log (g a))).sub i) (((BM.of_continuous hm).comp (k := fun t => Angle.coe (t * x)) (by fun_prop)).integrable) fun t => by
    --> t : ℝ  ⊢ ((fun x => log (g a)) - fun x_1 => x_1 ^ 2 * (x ^ 2 / 2 * K)) t ≤ m ↑(t * x)
    have := h.2.2 (a.toReal + t * x) (-(t * x) * 2) 2⁻¹ (by norm_num)
    --> this : (fun s => log ((fun t => g ↑t) (a.toReal + t * x + s * (-(t * x) * 2)))) 2⁻¹ ≤ (1 - 2⁻¹) * (fun s => log ((fun t => g ↑t) (a.toReal + t * x + s * (-(t * x) * 2)))) 0 + 2⁻¹ * (fun s => log ((fun t => g ↑t) (a.toReal + t * x + s * (-(t * x) * 2)))) 1 + 2⁻¹ * (1 - 2⁻¹) * (K * (-(t * x) * 2) ^ 2 / 2)
    simp only [mul_comm (2⁻¹ : ℝ), mul_inv_cancel_right₀ (two_ne_zero' ℝ)] at this; simp [m, mul_two, sub_eq_add_neg] at this ⊢; /-> this : log (g a) ≤ (1 + -2⁻¹) * log (g (a + ↑(t * x))) + log (g (a + -↑(t * x))) * 2⁻¹ + (1 + -2⁻¹) * 2⁻¹ * (K * (-(t * x) + -(t * x)) ^ 2 / 2)  ⊢ log (g a) ≤ (log (g (a + ↑(t * x))) + log (g (a + -↑(t * x)))) / 2 + t ^ 2 * (x ^ 2 / 2 * K) -/ linarith
  --> h2 : ∫ (x_1 : ℝ), ((fun x => log (g a)) - fun x_2 => x_2 ^ 2 * (x ^ 2 / 2 * K)) x_1 ∂ProbabilityTheory.gaussianReal 0 1 ≤ ∫ (x_1 : ℝ), m ↑(x_1 * x) ∂ProbabilityTheory.gaussianReal 0 1
  lin_c at h1; simp only [integral_add_left_eq_self, integral_sub_left_eq_self, add_self_div_two] at h1
  --> h1 : ∫ (t : Angle), rexp (m t) ∂circ ≤ ∫ (x : Angle), g x ∂circ
  rw [integral_sub' (integrable_const _) i] at h2
  --> h2 : ∫ (a_1 : ℝ), log (g a) ∂ProbabilityTheory.gaussianReal 0 1 - ∫ (a : ℝ), a ^ 2 * (x ^ 2 / 2 * K) ∂ProbabilityTheory.gaussianReal 0 1 ≤ …
  grw [← h1, ← exp_log exp_int_pos, ← wrap_jensen hm hx, ← h2, ← exp_add, ← log_le_iff_le_exp (p a)]
  --> ⊢ log (g a) ≤ x ^ 2 / 2 * K - xEnt x + (ent x + (∫ (a_1 : ℝ), log (g a) ∂ProbabilityTheory.gaussianReal 0 1 - ∫ (a : ℝ), a ^ 2 * (x ^ 2 / 2 * K) ∂ProbabilityTheory.gaussianReal 0 1))
  simp [integral_mul_const, gauss_sq, show xEnt = ent from rfl]; /-> ⊢ log (g a) ≤ x ^ 2 / 2 * K - ent x + (ent x + (log (g a) - x ^ 2 / 2 * K)) -/ linarith

def In (n i : ℕ) (x : ℝ) : Prop := i < n ∧ dX n i < x ∧ x < dX n (i + 1)
@[gcongr] theorem dX_mono (h : i ≤ k) : dX n i ≤ dX n k := by unfold dX; /-> ⊢ ↑i * (2 * π / ↑n) - π ≤ ↑k * (2 * π / ↑n) - π -/ gcongr
theorem dX_succ : dX n (i + 1) = dX n i + 2 * π / n := by simp [dX]; /-> ⊢ (↑i + 1) * (2 * π / ↑n) - π = ↑i * (2 * π / ↑n) - π + 2 * π / ↑n -/ ring
theorem abs_dX (h : i ≤ n) : |dX n i| ≤ π := abs_le.2 ⟨by simp [dX]; positivity, by grw [h, dX, mul_div_left_comm, div_self_le_one]; /-> ⊢ 2 * π * 1 - π ≤ π -/ linarith⟩
theorem In.abs (h : In n i x) : |x| < π := by grind [abs_dX h.1, abs_dX h.1.le, h.2]
theorem In.toReal (h : In n i x) : (x : Angle).toReal = x := Angle.toReal_coe_eq_self_iff.2 (by grind [h.abs])
theorem circ_eq (g : Angle → ℝ) : ∫ t, g t ∂circ = (∫ x in -π..π, g x) / (2 * π) := by
  have := AddCircle.intervalIntegral_preimage (2 * π) (-π) g
  --> this : ∫ (a : ℝ) in -π..-π + 2 * π, g ↑a = ∫ (b : AddCircle (2 * π)), g b
  rw [show -π + 2 * π = π by ring] at this; rw [div_eq_inv_mul]; /-> this : ∫ (a : ℝ) in -π..π, g ↑a = ∫ (b : AddCircle (2 * π)), g b  ⊢ ∫ (t : Angle), g t ∂circ = (2 * π)⁻¹ * ∫ (x : ℝ) in -π..π, g ↑x -/ exact AddCircle.integral_haarAddCircle.trans congr(_ * $this.symm)
theorem LC.trap (h : LC K R) (hn : 0 < n) (h0 : ∀ i, 0 ≤ G i) (H : ∀ i x, In n i x → |g x| ≤ G i * R x) :
    |∫ t, g t ∂circ| ≤ ∑ i ∈ range n, G i / (2 * n) * ∑ y ∈ range 2, R (dX n (i + y)) * exp ((2 * π / n) ^ 2 / 8 * K) := by
  by_cases hg : IntervalIntegrable (fun x => g x) volume (-π) π; swap
  --> hg : ¬IntervalIntegrable (fun x => g ↑x) volume (-π) π
  · rw [circ_eq, intervalIntegral.integral_undef hg, zero_div, abs_zero]
    --> ⊢ 0 ≤ ∑ i ∈ range n, G i / (2 * ↑n) * ∑ y ∈ range 2, R (dX n (i + y)) * rexp ((2 * π / ↑n) ^ 2 / 8 * K)
    exact sum_nonneg fun i _ => mul_nonneg (by positivity [h0 i]) (sum_nonneg fun _ _ => (mul_pos (h.2.1 _) (exp_pos _)).le)
  --> hg : IntervalIntegrable (fun x => g ↑x) volume (-π) π
  have := intervalIntegral.sum_integral_adjacent_intervals (a := dX n) (n := n) fun i h =>
    hg.mono_set (Set.uIcc_subset_uIcc (Set.Icc_subset_uIcc (abs_le.1 (abs_dX h.le))) (Set.Icc_subset_uIcc (abs_le.1 (abs_dX h))))
  --> this : ∑ k ∈ range n, ∫ (x : ℝ) in dX n k..dX n (k + 1), g ↑x = ∫ (x : ℝ) in dX n 0..dX n n, g ↑x
  rw [show dX n 0 = -π by simp [dX], show dX n n = π by unfold dX; field_simp; ring] at this
  --> this : ∑ k ∈ range n, ∫ (x : ℝ) in dX n k..dX n (k + 1), g ↑x = ∫ (x : ℝ) in -π..π, g ↑x
  grw [circ_eq, ← this, sum_div, abs_sum_le_sum_abs]; gcongr with i hi
  --> i : ℕ;  hi : i ∈ range n  ⊢ |(∫ (x : ℝ) in dX n i..dX n (i + 1), g ↑x) / (2 * π)| ≤ …
  have l : dX n i < dX n (i + 1) := by simp [dX_succ]; /-> ⊢ 0 < 2 * π / ↑n -/ positivity
  have e : 2 * π / n = dX n (i + 1) - dX n i := by simp [dX_succ]
  replace H (x k) := (H i x ⟨mem_range.1 hi, k⟩).trans (mul_le_mul_of_nonneg_left (h.chord 0 ⟨k.1.le, k.2.le⟩ l) (h0 i))
  --> H : ∀ (x : ℝ), dX n i < x ∧ x < dX n (i + 1) → |g ↑x| ≤ G i * (((1 - |x - dX n i| / (dX n (i + 1) - dX n i)) * rexp (0 * (x - dX n i)) * R (dX n i) + (1 - |x - dX n (i + 1)| / (dX n (i + 1) - dX n i)) * rexp (0 * (x - dX n (i + 1))) * R (dX n (i + 1))) * rexp ((dX n (i + 1) - dX n i) ^ 2 / 8 * K))
  simp only [sum_two, add_zero, e]; generalize dX n i = a, dX n (i + 1) = b at l e H
  --> a b : ℝ;  l : a < b;  e : 2 * π / ↑n = b - a
  --> H : ∀ (x : ℝ), a < x ∧ x < b → |g ↑x| ≤ G i * (((1 - |x - a| / (b - a)) * rexp (0 * (x - a)) * R a + (1 - |x - b| / (b - a)) * rexp (0 * (x - b)) * R b) * rexp ((b - a) ^ 2 / 8 * K))
  --> ⊢ |(∫ (x : ℝ) in a..b, g ↑x) / (2 * π)| ≤ G i / (2 * ↑n) * (R a * rexp ((b - a) ^ 2 / 8 * K) + R b * rexp ((b - a) ^ 2 / 8 * K))
  grw [abs_div, ← norm_eq_abs, intervalIntegral.norm_integral_le_of_norm_le l.le
    (g := fun x => G i * (((1 - (x - a) / (b - a)) * R a + (1 - (b - x) / (b - a)) * R b) * exp ((b - a) ^ 2 / 8 * K)))
    ((volume.ae_ne b).mono fun x h k => by simpa [abs_of_nonneg, abs_of_nonpos, k.1.le, k.2] using H x ⟨k.1, k.2.lt_of_ne h⟩) (Continuous.intervalIntegrable (by fun_prop) ..)]
  --> ⊢ (∫ (t : ℝ) in a..b, G i * (((1 - (t - a) / (b - a)) * R a + (1 - (b - t) / (b - a)) * R b) * rexp ((b - a) ^ 2 / 8 * K))) / |2 * π| ≤ …
  simp (disch := (apply Continuous.intervalIntegrable; fun_prop)) [intervalIntegral.integral_sub, intervalIntegral.integral_comp_sub_left fun x : ℝ => x, abs_of_pos pi_pos]
  --> ⊢ G i * (((b - a - ((b ^ 2 - a ^ 2) / 2 - (b - a) * a) / (b - a)) * R a + (b - a - ((b - a) ^ 2 - 0 ^ 2) / 2 / (b - a)) * R b) * rexp ((b - a) ^ 2 / 8 * K)) / (2 * π) ≤ …
  rw [← eq_sub_iff_add_eq.1 e]; apply le_of_eq; simp only [add_sub_cancel_right]; field_simp; /-> ⊢ G i * ((2 ^ 3 * π ^ 2 - ((2 * π + ↑n * a) ^ 2 - ↑n ^ 2 * a ^ 2 - 2 ^ 2 * π * ↑n * a)) * R a + (2 ^ 3 * π ^ 2 - (2 ^ 2 * π ^ 2 - ↑n ^ 2 * 0 ^ 2)) * R ((2 * π + ↑n * a) / ↑n)) = G i * 2 ^ 2 * π ^ 2 * (R a + R ((2 * π + ↑n * a) / ↑n)) -/ ring
theorem LC.trap' (h : LC K R) (hn : 0 < n) (h0 : ∀ i, 0 ≤ G i) (H : ∀ i x, In n i x → |g x| ≤ G i * R x) :
    ∫ t, g t ∂circ ≤ ∑ i ∈ range (n + 1), (G (i - 1) + G i) / (2 * n) * (R (dX n i) * exp ((2 * π / n) ^ 2 / 8 * K)) := by
  grw [le_of_abs_le (h.trap hn h0 H)]; simp only [sum_two, add_div, add_mul, mul_add, sum_add_distrib]
  --> ⊢ ∑ x ∈ range n, G x / (2 * ↑n) * (R (dX n (x + 0)) * rexp ((2 * π / ↑n) ^ 2 / 8 * K)) + ∑ x ∈ range n, G x / (2 * ↑n) * (R (dX n (x + 1)) * rexp ((2 * π / ↑n) ^ 2 / 8 * K)) ≤ ∑ x ∈ range (n + 1), G (x - 1) / (2 * ↑n) * (R (dX n x) * rexp ((2 * π / ↑n) ^ 2 / 8 * K)) + ∑ x ∈ range (n + 1), G x / (2 * ↑n) * (R (dX n x) * rexp ((2 * π / ↑n) ^ 2 / 8 * K))
  rw [add_comm, sum_range_succ', sum_range_succ]
  --> ⊢ … + ∑ x ∈ range n, G x / (2 * ↑n) * (R (dX n (x + 0)) * rexp ((2 * π / ↑n) ^ 2 / 8 * K)) ≤ ∑ k ∈ range n, G (k + 1 - 1) / (2 * ↑n) * (R (dX n (k + 1)) * rexp ((2 * π / ↑n) ^ 2 / 8 * K)) + G (0 - 1) / (2 * ↑n) * (R (dX n 0) * rexp ((2 * π / ↑n) ^ 2 / 8 * K)) + (∑ x ∈ range n, … + G n / (2 * ↑n) * (R (dX n n) * rexp ((2 * π / ↑n) ^ 2 / 8 * K)))
  exact add_le_add (le_add_of_nonneg_right (by positivity [h0 0, h.2.1 (dX n 0)])) (le_add_of_nonneg_right (by positivity [h0 n, h.2.1 (dX n n)]))

def hat (a : ℕ) (G : ℕ → ℝ) : ℝ := ∑ r ∈ range (dLen a), dHat a (dFrom a + r) * G (dFrom a + r)
theorem dHat_nonneg (a i) : 0 ≤ dHat a i := by unfold dHat dTent; /-> ⊢ 0 ≤ (∑ y ∈ range 2, max 0 (1 - |dX dN (i + y) - dX dN (dPos a)| / dGap i) * rexp (dSlope i * (dX dN (i + y) - dX dN (dPos a)))) / (2 * ↑dN) -/ positivity
theorem hat_nonneg {a} (h : ∀ i, 0 ≤ G i) : 0 ≤ hat a G := sum_nonneg fun _ _ => mul_nonneg (dHat_nonneg ..) (h _)
variable [Fact Defect.Num.Facts]
theorem num : Defect.Num.Facts := Fact.out
theorem LC.quad (h : LC K R) (h0 : ∀ i, 0 ≤ G i) (H : ∀ i x, In dN i x → |g x| ≤ G i * R x) :
    |∫ t, g t ∂circ| ≤ ∑ a ∈ range dM, hat a G * (R (dX dN (dPos a)) * exp (dEps a * K)) := by
  let F (a i) := dHat a i * G i * (R (dX dN (dPos a)) * exp (dEps a * K))
  have p (a i) : 0 ≤ F a i := by unfold F; /-> ⊢ 0 ≤ dHat a i * G i * (R (dX dN (dPos a)) * rexp (dEps a * K)) -/ positivity [dHat_nonneg a i, h0 i, h.2.1 (dX dN (dPos a))]
  grw [h.trap num.1.1 h0 H]; trans ∑ i ∈ range dN, ∑ a ∈ range dM, if i ∈ Ico (dFrom a) (dFrom a + dLen a) then F a i else 0
  --> ⊢ ∑ i ∈ range dN, G i / (2 * ↑dN) * ∑ y ∈ range 2, R (dX dN (i + y)) * rexp ((2 * π / ↑dN) ^ 2 / 8 * K) ≤ ∑ i ∈ range dN, ∑ a ∈ range dM, if i ∈ Ico (dFrom a) (dFrom a + dLen a) then F a i else 0
  · gcongr with i hi
    --> i : ℕ;  hi : i ∈ range dN
    --> ⊢ G i / (2 * ↑dN) * ∑ y ∈ range 2, R (dX dN (i + y)) * rexp ((2 * π / ↑dN) ^ 2 / 8 * K) ≤ ∑ a ∈ range dM, if i ∈ Ico (dFrom a) (dFrom a + dLen a) then F a i else 0
    obtain ⟨h1, h2, h3⟩ := num.1.2 i (mem_range.1 hi)
    --> h1 : dPos (dSeg i) ≤ i;  h2 : i < dPos (dSeg i + 1)
    --> h3 : ∀ z < 2, dSeg i + z < dM ∧ dFrom (dSeg i + z) ≤ i ∧ i < dFrom (dSeg i + z) + dLen (dSeg i + z) ∧ (dGap i ^ 2 + (2 * π / ↑dN) ^ 2) / 8 ≤ dEps (dSeg i + z)
    have a := h3 0 two_pos; have b := h3 1 one_lt_two; rw [add_zero] at a
    --> a : dSeg i < dM ∧ dFrom (dSeg i) ≤ i ∧ i < dFrom (dSeg i) + dLen (dSeg i) ∧ (dGap i ^ 2 + (2 * π / ↑dN) ^ 2) / 8 ≤ dEps (dSeg i)
    --> b : dSeg i + 1 < dM ∧ dFrom (dSeg i + 1) ≤ i ∧ i < dFrom (dSeg i + 1) + dLen (dSeg i + 1) ∧ (dGap i ^ 2 + (2 * π / ↑dN) ^ 2) / 8 ≤ dEps (dSeg i + 1)
    refine le_trans ?_ (add_le_sum (fun a _ => by positivity [p a i]) (mem_range.2 a.1) (mem_range.2 b.1) (by simp))
    --> ⊢ … ≤ (if i ∈ Ico (dFrom (dSeg i)) (dFrom (dSeg i) + dLen (dSeg i)) then F (dSeg i) i else 0) + if i ∈ Ico (dFrom (dSeg i + 1)) (dFrom (dSeg i + 1) + dLen (dSeg i + 1)) then F (dSeg i + 1) i else 0
    trans G i / (2 * dN) * ∑ y ∈ range 2, ∑ z ∈ range 2, dTent i (dX dN (i + y) - dX dN (dPos (dSeg i + z))) * R (dX dN (dPos (dSeg i + z))) * exp (dEps (dSeg i + z) * K)
    --> ⊢ … ≤ G i / (2 * ↑dN) * ∑ y ∈ range 2, ∑ z ∈ range 2, dTent i (dX dN (i + y) - dX dN (dPos (dSeg i + z))) * R (dX dN (dPos (dSeg i + z))) * rexp (dEps (dSeg i + z) * K)
    · have := h0 i; have := h.1; have := h.2.1 (dX dN (dPos (dSeg i))); have := h.2.1 (dX dN (dPos (dSeg i + 1))); have := num.1.1
      --> this✝³ : 0 ≤ G i;  this✝² : 0 ≤ K;  this✝¹ : 0 < R (dX dN (dPos (dSeg i)))
      --> this✝ : 0 < R (dX dN (dPos (dSeg i + 1)));  this : 0 < dN
      gcongr with y hy; rw [mem_range] at hy
      --> y : ℕ;  hy : y < 2
      --> ⊢ R (dX dN (i + y)) * rexp ((2 * π / ↑dN) ^ 2 / 8 * K) ≤ ∑ z ∈ range 2, dTent i (dX dN (i + y) - dX dN (dPos (dSeg i + z))) * R (dX dN (dPos (dSeg i + z))) * rexp (dEps (dSeg i + z) * K)
      simp only [sum_two, dTent, add_zero]
      --> ⊢ … ≤ max 0 (1 - |dX dN (i + y) - dX dN (dPos (dSeg i))| / dGap i) * rexp (dSlope i * (dX dN (i + y) - dX dN (dPos (dSeg i)))) * R (dX dN (dPos (dSeg i))) * rexp (dEps (dSeg i) * K) + max 0 (1 - |dX dN (i + y) - dX dN (dPos (dSeg i + 1))| / dGap i) * rexp (dSlope i * (dX dN (i + y) - dX dN (dPos (dSeg i + 1)))) * R (dX dN (dPos (dSeg i + 1))) * rexp (dEps (dSeg i + 1) * K)
      grw [h.chord (x := dX dN (dPos (dSeg i))) (y := dX dN (dPos (dSeg i + 1))) (dSlope i) (t := dX dN (i + y)) ⟨dX_mono (by omega), dX_mono (by omega)⟩
        (by unfold dX; gcongr; omega), ← a.2.2.2, ← b.2.2.2, ← le_max_right, ← le_max_right, add_div, add_mul _ _ K, exp_add, dGap]; linarith only
    --> ⊢ G i / (2 * ↑dN) * ∑ y ∈ range 2, ∑ z ∈ range 2, dTent i (dX dN (i + y) - dX dN (dPos (dSeg i + z))) * R (dX dN (dPos (dSeg i + z))) * rexp (dEps (dSeg i + z) * K) ≤ …
    · simp [a, b, F, dHat, sum_two]; apply le_of_eq; ring
  --> ⊢ (∑ i ∈ range dN, ∑ a ∈ range dM, if i ∈ Ico (dFrom a) (dFrom a + dLen a) then F a i else 0) ≤ …
  · rw [sum_comm]; gcongr with a
    --> a : ℕ;  a✝ : a ∈ range dM
    --> ⊢ (∑ x ∈ range dN, if x ∈ Ico (dFrom a) (dFrom a + dLen a) then F a x else 0) ≤ …
    grw [sum_ite_mem, sum_le_sum_of_subset_of_nonneg inter_subset_right fun i _ _ => p a i]; /-> ⊢ ∑ i ∈ Ico (dFrom a) (dFrom a + dLen a), F a i ≤ hat a G * (R (dX dN (dPos a)) * rexp (dEps a * K)) -/ simp [sum_Ico_eq_sum_range, hat, sum_mul, F]
end Defect
end Mag
end
end

section -- Defect.Cav
/-! With the ends of a bond removed, the law of their ten neighbours is below a mixture of product laws. -/
noncomputable section
set_option maxHeartbeats 100000
namespace Mag.Defect
open MeasureTheory Real XY Mag.Tail Finset Numerics RealInnerProductSpace

def lin (z f : ℕ → ℝ) : ℝ := ∑ a ∈ range 12, f a * z a
def bil (z : ℕ → ℝ) (M : ℕ → ℕ → ℝ) : ℝ := ∑ a ∈ range 12, ∑ b ∈ range 12, z a * M a b * z b
section
variable (z f g : ℕ → ℝ) (M N : ℕ → ℕ → ℝ)
theorem bil_add : bil z (fun a b => M a b + N a b) = bil z M + bil z N := by simp [bil, mul_add, add_mul, sum_add_distrib]
theorem bil_sub : bil z (fun a b => M a b - N a b) = bil z M - bil z N := by simp [bil, mul_sub, sub_mul]
theorem bil_sum (S) (M : ℕ → ℕ → ℕ → ℝ) : bil z (∑ i ∈ S, M i · ·) = ∑ i ∈ S, bil z (M i) := by simp only [bil, mul_sum, sum_mul, sum_comm (s := S)]
theorem bil_mul (c) : bil z (fun a b => c * (f a * g b)) = c * (lin z f * lin z g) := by
  rw [bil, lin, lin, sum_mul_sum]; simp only [mul_sum]; /-> ⊢ ∑ a ∈ range 12, ∑ b ∈ range 12, z a * (c * (f a * g b)) * z b = ∑ x ∈ range 12, ∑ i ∈ range 12, c * (f x * z x * (g i * z i)) -/ ac_rfl
theorem lin_id {i} (h : i ∈ range 12) : lin z (dId i) = z i := by simp [lin, dId, mem_range.1 h]
end
def amp (φ : Cfg) (g c : ℕ) : ℝ := lin (fun a => spin c (φ (pt a))) (dMode g)
def field (g n k m : ℕ) (t : Angle) : ℝ := exp (dField g n k m 2 + dot (dField g n k m) t)
@[fun_prop] theorem bm_field (g n k m) : BM (field g n k m) := .of_continuous (by unfold field; /-> ⊢ Continuous fun t => rexp (dField g n k m 2 + dot (dField g n k m) t) -/ fun_prop)

variable [Fact Tail.Base.Facts] [Fact Defect.Base.Facts] [Lat.Spec]
theorem facts : Defect.Base.Facts := Fact.out
theorem gram {e : ℝ} (M : ℕ → ℕ → ℝ) (h : psd 12 fun i k => xG e (i / 2) (i % 2) (k / 2) (k % 2) + M i k) (he : |e| = 1) (t : ℕ → ℝ) :
    0 ≤ e * ‖∑ i ∈ range 12, t i • flow (pt i)‖ ^ 2 + bil t M := by
  have := Tail.gram (fun i k => M (2 * i.1 + i.2) (2 * k.1 + k.2)) (by simpa only [Nat.div_add_mod]) he fun i => t (2 * i.1 + i.2)
  --> this : 0 ≤ e * ‖∑ i ∈ Tail.star, t (2 * i.1 + i.2) • flow (site i.1 i.2)‖ ^ 2 + ∑ i ∈ Tail.star, ∑ k ∈ Tail.star, t (2 * i.1 + i.2) * M (2 * i.1 + i.2) (2 * k.1 + k.2) * t (2 * k.1 + k.2)
  have e (f : ℕ → ℕ → L2) : ∑ i ∈ range 6, ∑ k ∈ range 2, f i k = ∑ i ∈ range 12, f (i / 2) (i % 2) := by simp [sum_range_succ, add_assoc]
  --> ⊢ 0 ≤ e✝ * ‖∑ i ∈ range 12, t i • flow (pt i)‖ ^ 2 + bil t M
  simpa only [Tail.star, sum_product, sum_digits 6 2, e, Nat.div_add_mod] using! this

theorem lw_gauss (φ) (t : ℕ → ℕ → ℝ) : lw pts φ 0 + (∑ c ∈ range 2, ∑ i ∈ range 12, exp (∑ j ∈ range 12, -(dShift j i ^ 2 / 2)) * t c i * spin c (φ (pt i)) +
    ∑ e ∈ range 15, 3 * (exp (∑ j ∈ range 12, -(dVar j e / 2)) - 1) * (φ (pt (dEnd e 0)) - φ (pt (dEnd e 1))).cos) ≤
      ∑ c ∈ range 2, (∑ i ∈ range 12, t c i * mean c + ‖∑ i ∈ range 12, t c i • flow (pt i)‖ ^ 2 / 6) + (dConst - ∑ i ∈ range 13, dDiag i) := by
  choose! v hv hN e using fun j hj => exists_dual (range 12) pt (dShift j) (facts.1 j hj).2.1 fun t => by
    --> j : ℕ;  hj : j < 12;  t : ℕ → ℝ
    --> ⊢ (∑ i ∈ range 12, dShift j i * t i) ^ 2 / dNorm j ≤ ‖∑ i ∈ range 12, t i • flow (pt i)‖ ^ 2
    have := gram _ (facts.1 j hj).2.2 abs_one t
    --> this : 0 ≤ 1 * ‖∑ i ∈ range 12, t i • flow (pt i)‖ ^ 2 + bil t fun i k => -(dShift j i * dShift j k / dNorm j)
    simp only [div_eq_inv_mul, ← neg_mul, bil_mul, lin] at this ⊢; /-> this : 0 ≤ … + -(dNorm j)⁻¹ * ((∑ a ∈ range 12, dShift j a * t a) * ∑ a ∈ range 12, dShift j a * t a)  ⊢ (dNorm j)⁻¹ * (∑ i ∈ range 12, dShift j i * t i) ^ 2 ≤ ‖∑ i ∈ range 12, t i • flow (pt i)‖ ^ 2 -/ linarith
  --> v : ℕ → L2;  hv : ∀ j < 12, v j ∈ Grads;  hN : ∀ j < 12, ‖v j‖ ^ 2 ≤ dNorm j
  --> e : ∀ j < 12, ∀ i ∈ range 12, ⟪flow (pt i), v j⟫ = dShift j i
  simp only [mem_range] at e
  --> e : ∀ j < 12, ∀ i < 12, ⟪flow (pt i), v j⟫ = dShift j i
  have h := lw_le (φ := φ) (range 12) pt t ((range 15).image bd) pt v 12 fun j hj =>
    ⟨hv j hj, e j hj j hj ▸ (facts.1 j hj).1, fun i hi => (e j hj i (hi.trans hj)).trans (if_pos hi)⟩
  --> h : lw (image pt (range 12)) φ (wave (range 12) pt t (image bd (range 15)) (fun i => rexp (∑ j ∈ range 12, -(⟪flow (pt i), v j⟫ ^ 2 / 2))) fun e => rexp (∑ j ∈ range 12, -((v j).fn e ^ 2 / 2))) ≤ ∑ c ∈ range 2, (∑ i ∈ range 12, t c i * mean c + ‖∑ i ∈ range 12, t c i • flow (pt i)‖ ^ 2 / 6) + ∑ j ∈ range 12, (3 / 2 * (‖v j‖ ^ 2 - ∑ e ∈ image bd (range 15), (v j).fn e ^ 2) - ent ⟪flow (pt j), v j⟫)
  have g (j) (hj : j ∈ range 12) : v j = grad (⟪flow ·, v j⟫) := by simp only [grad_pot, proj_eq_self.2 (hv j (mem_range.1 hj))]
  replace e (j) (hj : j ∈ range 12) (i) (hi : i ∈ range 12) := e j (mem_range.1 hj) i (mem_range.1 hi)
  --> e : ∀ j ∈ range 12, ∀ i ∈ range 12, ⟪flow (pt i), v j⟫ = dShift j i
  refine le_of_eq_of_le ?_ (h.trans ?_) <;> clear h
  --> ⊢ … = lw (image pt (range 12)) φ (wave (range 12) pt t (image bd (range 15)) (fun i => rexp (∑ j ∈ range 12, -(⟪flow (pt i), v j⟫ ^ 2 / 2))) fun e => rexp (∑ j ∈ range 12, -((v j).fn e ^ 2 / 2)))
  · rw [lw, lz_add]; refine congrArg lz (funext fun θ => ?_)
    --> θ : Cfg
    --> ⊢ 0 (splice pts φ θ) + (ham pts (splice pts φ θ) - ham pts θ) + … = wave (range 12) pt t (image bd (range 15)) … (fun e => …) (splice (image pt (range 12)) φ θ) + (ham (image pt (range 12)) (splice (image pt (range 12)) φ θ) - ham (image pt (range 12)) θ)
    unfold wave; simp +contextual only [eta, g, grad, ← pts.eq_1]
    --> ⊢ … = ∑ x ∈ range 2, ∑ x_1 ∈ range 12, rexp (∑ j ∈ range 12, -(⟪flow (pt x_1), v j⟫ ^ 2 / 2)) * t x x_1 * spin x (splice pts φ θ (pt x_1)) + ∑ x ∈ image bd (range 15), 3 * (rexp (∑ x_1 ∈ range 12, -((⟪flow (tip x), v x_1⟫ - ⟪flow x.1, v x_1⟫) ^ 2 / 2)) - 1) * (splice pts φ θ (tip x) - splice pts φ θ x.1).cos + (ham pts (splice pts φ θ) - ham pts θ)
    rw [sum_bd (n := 15) (fun _ x y => 3 * (exp (∑ j ∈ range 12, -((⟪flow x, v j⟫ - ⟪flow y, v j⟫) ^ 2 / 2)) - 1) * (splice pts φ θ x - splice pts φ θ y).cos)
      fun _ x _ => by rw [acos_comm]; /-> x✝¹ : Bond;  x x✝ : Site  ⊢ 3 * (rexp (∑ j ∈ range 12, -((⟪flow x, v j⟫ - ⟪flow x✝, v j⟫) ^ 2 / 2)) - 1) * (splice pts φ θ x✝ - splice pts φ θ x).cos = 3 * (rexp (∑ j ∈ range 12, -((⟪flow x✝, v j⟫ - ⟪flow x, v j⟫) ^ 2 / 2)) - 1) * (splice pts φ θ x✝ - splice pts φ θ x).cos -/ simp only [sub_sq_comm ⟪flow x, _⟫]]
    --> ⊢ … = … + ∑ e ∈ range 15, 3 * (rexp (∑ j ∈ range 12, -((⟪flow (pt (dEnd e 0)), v j⟫ - ⟪flow (pt (dEnd e 1)), v j⟫) ^ 2 / 2)) - 1) * (splice pts φ θ (pt (dEnd e 0)) - splice pts φ θ (pt (dEnd e 1))).cos + …
    simp +contextual only [e, splice, fun i h => pt_mem i (mem_range.1 h), mem_range.2 (end_lt _ _), if_true, dVar, Pi.zero_apply, zero_add]; /-> ⊢ ham pts (splice pts φ θ) - ham pts θ + (… + ∑ e ∈ range 15, 3 * (rexp (∑ j ∈ range 12, -((dShift j (dEnd e 0) - dShift j (dEnd e 1)) ^ 2 / 2)) - 1) * …) = ∑ c ∈ range 2, ∑ i ∈ range 12, rexp (∑ j ∈ range 12, -(dShift j i ^ 2 / 2)) * t c i * spin c (φ (pt i)) + ∑ e ∈ range 15, 3 * (rexp (∑ j ∈ range 12, -((dShift j (dEnd e 0) - dShift j (dEnd e 1)) ^ 2 / 2)) - 1) * (φ (pt (dEnd e 0)) - φ (pt (dEnd e 1))).cos + … -/ apply add_comm
  --> ⊢ … + ∑ j ∈ range 12, (3 / 2 * (‖v j‖ ^ 2 - ∑ e ∈ image bd (range 15), (v j).fn e ^ 2) - ent ⟪flow (pt j), v j⟫) ≤ ∑ c ∈ range 2, (∑ i ∈ range 12, t c i * mean c + ‖∑ i ∈ range 12, t c i • flow (pt i)‖ ^ 2 / 6) + (dConst - ∑ i ∈ range 13, dDiag i)
  · rw [dConst, add_sub_cancel_right]; gcongr 2 with j hj
    --> j : ℕ;  hj : j ∈ range 12
    --> ⊢ … - ent ⟪flow (pt j), v j⟫ ≤ 3 / 2 * (dNorm j - ∑ e ∈ range 15, dVar j e) - xEnt (dShift j j)
    simp only [g j hj, grad]; rw [sum_bd (fun _ x y => (⟪flow x, v j⟫ - ⟪flow y, v j⟫) ^ 2) fun _ _ _ => sub_sq_comm ..]
    --> ⊢ 3 / 2 * (‖v j‖ ^ 2 - ∑ e ∈ range 15, (⟪flow (pt (dEnd e 0)), v j⟫ - ⟪flow (pt (dEnd e 1)), v j⟫) ^ 2) - ent ⟪flow (pt j), v j⟫ ≤ …
    simp [e, mem_range.1 hj, dVar, hN, show xEnt = ent from rfl]

theorem lw_form (φ) : lw pts φ 0 - ham ends φ ≤ dConst + ∑ g ∈ range 5, dLin (g - 3) * amp φ g 0 + ∑ g ∈ range 7, ∑ c ∈ range 2, dAll (g - 3) * amp φ g c ^ 2 := by
  wlog h : φ (pt 10) = 0 ∧ φ (pt 11) = 0 generalizing φ
  --> this : ∀ (φ : Cfg), φ (pt 10) = 0 ∧ φ (pt 11) = 0 → lw pts φ 0 - ham ends φ ≤ dConst + ∑ g ∈ range 5, dLin (g - 3) * amp φ g 0 + ∑ g ∈ range 7, ∑ c ∈ range 2, dAll (g - 3) * amp φ g c ^ 2
  --> h : ¬(φ (pt 10) = 0 ∧ φ (pt 11) = 0)
  · convert this (splice ends 0 φ) (by simp [splice, pt_mem]) using 1
    --> ⊢ lw pts φ 0 - ham ends φ = lw pts (splice ends 0 φ) 0 - ham ends (splice ends 0 φ)
    · have e (φ θ) : ham ends φ = ham ends (splice pts φ θ) := by simp [ham_ends, splice, pt_mem]
      rw [sub_eq_add_neg, sub_eq_add_neg, lw, lw, lz_add, lz_add]; refine congrArg lz (funext fun θ => ?_)
      --> θ : Cfg
      --> ⊢ 0 (splice pts φ θ) + (ham pts (splice pts φ θ) - ham pts θ) + -ham ends φ = 0 (splice pts (splice ends 0 φ) θ) + (ham pts (splice pts (splice ends 0 φ) θ) - ham pts θ) + -ham ends (splice ends 0 φ)
      rw [e φ θ, e (splice ends 0 φ) θ, @ham_eq ends pts (by decide +kernel) (splice pts φ θ) (splice pts (splice ends 0 φ) θ) (by simp +contextual [splice])]
      --> ⊢ 0 (splice pts φ θ) + (ham ends (splice pts φ θ) + (… - ham ends (splice pts (splice ends 0 φ) θ)) - ham pts θ) + -ham ends (splice pts φ θ) = 0 (splice pts (splice ends 0 φ) θ) + (ham pts (splice pts (splice ends 0 φ) θ) - ham pts θ) + -ham ends (splice pts (splice ends 0 φ) θ)
      simp; /-> ⊢ … - ham pts θ + -ham ends (splice pts φ θ) = … - ham pts θ + … -/ ring
    --> ⊢ … = dConst + ∑ g ∈ range 5, dLin (g - 3) * amp (splice ends 0 φ) g 0 + ∑ g ∈ range 7, ∑ c ∈ range 2, dAll (g - 3) * amp (splice ends 0 φ) g c ^ 2
    · simp [amp, lin, sum_range_succ, splice, pt_mem, dMode]
  --> h : φ (pt 10) = 0 ∧ φ (pt 11) = 0
  let z (c a) := spin c (φ (pt a))
  let t (c i) := lin (z c) (dTilt i)
  have h0 : ∑ i ∈ range 12, t 0 i ≤ 0 := by
    refine (sum_comm.trans_le (sum_le_sum fun a ha => ?_)).trans facts.2.2.1
    --> a : ℕ;  ha : a ∈ range 12
    --> ⊢ ∑ x ∈ range 12, dTilt x a * z 0 a ≤ if a < 10 then |dTotal a| else dTotal a
    rw [← sum_mul, ← dTotal]; split
    --> h✝ : a < 10  ⊢ dTotal a * z 0 a ≤ |dTotal a|
    · exact (le_abs_self _).trans (by simpa using! mul_le_of_le_one_right (abs_nonneg _) (abs_acos_le _))
    --> h✝ : ¬a < 10  ⊢ dTotal a * z 0 a ≤ dTotal a
    · obtain rfl | rfl : a = 10 ∨ a = 11 := by rw [mem_range] at ha; /-> ha : a < 12 -/ omega
      --> ⊢ dTotal 10 * z 0 10 ≤ dTotal 10
      all_goals simp [z, spin, h]
  have h1 (c) : 0 ≤ bil (z c) _ := facts.2.1 (z c)
  --> h1 : ∀ (c : ℕ), 0 ≤ bil (z c) fun a b => dForm a b
  have h2 (c) := gram (e := -1) (fun i k => -xG (-1) (i / 2) (i % 2) (k / 2) (k % 2)) (by simp [psd]) (by simp) (t c)
  --> h2 : ∀ (c : ℕ), 0 ≤ -1 * ‖∑ i ∈ range 12, t c i • flow (pt i)‖ ^ 2 + bil (t c) fun i k => -xG (-1) (i / 2) (i % 2) (k / 2) (k % 2)
  have e (a b c : ℝ) : a * -b * c = -6 * (b / 6 * (a * c)) := by ring
  simp only [dForm, bil_add, bil_sub, bil_sum, bil_mul] at h1
  simp +contextual only [lin_id, mem_range, end_lt, Nat.reduceLT] at h1
  simp only [bil, e, ← mul_sum] at h2
  --> h2 : ∀ (c : ℕ), 0 ≤ … + -6 * ∑ i ∈ range 12, ∑ i_1 ∈ range 12, xG (-1) (i / 2) (i % 2) (i_1 / 2) (i_1 % 2) / 6 * (t c i * t c i_1)
  have : _ ∧ _ ∧ _ ∧ _ ∧ _ ∧ _ := ⟨lw_gauss φ t, h1 0, h1 1, h2 0, h2 1, mul_le_mul_of_nonpos_left mag_le h0⟩
  simp only [t, z, sum_two, ham_ends, amp, mean, spin, h, acos_sub, reduceIte, one_ne_zero, Angle.cos_zero, Angle.sin_zero, mul_zero, mul_one, sum_const_zero, sum_range_succ _ 12, sq,
    show ∀ a : Angle, a.sin * a.sin = 1 - a.cos * a.cos from fun a => by linarith only [a.cos_sq_add_sin_sq], mul_one_sub,
    mul_add, mul_assoc, sum_add_distrib, sum_sub_distrib, ← mul_sum, ← sum_mul] at this ⊢
  clear h0 h1 h2; casesm* _ ∧ _; linarith

theorem le_vec (φ) (g) (hg : g < 7) : exp (∑ c ∈ range 2, dAll (g - 3) * amp φ g c ^ 2) ≤
    ∑ n ∈ range (dCount (g - 3)), exp (dVec (g - 3) n 2 + ∑ c ∈ range 2, dVec (g - 3) n c * amp φ g c) := by
  have h (c) (hc : c < 2) : exp (dAll (g - 3) * amp φ g c ^ 2) ≤ ∑ n ∈ range (dNodes (g - 3) c), exp (dNode (g - 3) c n 1 + dNode (g - 3) c n 0 * amp φ g c) := by
    obtain ⟨i, hi, d, hd, e⟩ := @exists_mid (amp φ g c) (if g - 3 < 2 then 2 else 10 : ℕ) (by
      --> ⊢ |amp φ g c| ≤ ↑(if g - 3 < 2 then 2 else 10)
      grw [amp, lin, abs_sum_le_sum_abs]; simp only [abs_mul]
      --> ⊢ ∑ x ∈ range 12, |dMode g x| * |spin c (φ (pt x))| ≤ ↑(if g - 3 < 2 then 2 else 10)
      grw [show ∀ a, |spin c a| ≤ 1 by grind [spin, abs_acos_le, abs_asin_le]]; /-> ⊢ ∑ x ∈ range 12, |dMode g x| * 1 ≤ ↑(if g - 3 < 2 then 2 else 10) -/ interval_cases g <;> norm_num [sum_range_succ, dMode])
    --> i : ℕ;  hi : i < 1024;  d : ℝ;  hd : |d| ≤ ↑(if g - 3 < 2 then 2 else 10) / 1024
    --> e : amp φ g c = xMid (↑(if g - 3 < 2 then 2 else 10)) i + d
    have := mul_le_mul (le_abs_self (dAll (g - 3))) (pow_le_pow_left₀ (abs_nonneg d) hd 2) (sq_nonneg _) (abs_nonneg _)
    --> this : dAll (g - 3) * |d| ^ 2 ≤ |dAll (g - 3)| * (↑(if g - 3 < 2 then 2 else 10) / 1024) ^ 2
    rw [e]; rw [sq_abs] at this; /-> this : dAll (g - 3) * d ^ 2 ≤ |dAll (g - 3)| * (↑(if g - 3 < 2 then 2 else 10) / 1024) ^ 2  ⊢ rexp (dAll (g - 3) * (xMid (↑(if g - 3 < 2 then 2 else 10)) i + d) ^ 2) ≤ ∑ n ∈ range (dNodes (g - 3) c), rexp (dNode (g - 3) c n 1 + dNode (g - 3) c n 0 * (xMid (↑(if g - 3 < 2 then 2 else 10)) i + d)) -/ exact tangent (facts.2.2.2.1 (g - 3) (by omega) c hc i hi) hd fun _ => by linarith
  grw [sum_two, exp_add, h 0 two_pos, h 1 one_lt_two, sum_mul_sum, sum_digits, dCount]
  --> ⊢ ∑ n ∈ range (dNodes (g - 3) 0 * dNodes (g - 3) 1), rexp (dNode (g - 3) 0 (n / dNodes (g - 3) 1) 1 + dNode (g - 3) 0 (n / dNodes (g - 3) 1) 0 * amp φ g 0) * rexp (dNode (g - 3) 1 (n % dNodes (g - 3) 1) 1 + dNode (g - 3) 1 (n % dNodes (g - 3) 1) 0 * amp φ g 1) ≤ ∑ n ∈ range (dNodes (g - 3) 0 * dNodes (g - 3) 1), …
  gcongr; simp [← exp_add, sum_two, dVec, xDigit]; /-> n : ℕ;  a✝ : n ∈ range (dNodes (g - 3) 0 * dNodes (g - 3) 1)  ⊢ … + … + … ≤ dNode (g - 3) 0 (n / dNodes (g - 3) 1) 1 + dNode (g - 3) 1 (n % dNodes (g - 3) 1) 1 + (dNode (g - 3) 0 (n / dNodes (g - 3) 1) 0 * amp φ g 0 + dNode (g - 3) 1 (n % dNodes (g - 3) 1) 0 * amp φ g 1) -/ linarith

theorem lw_mix (φ) : exp (lw pts φ 0 - ham ends φ) ≤ ∑ k ∈ range (dCount 3), ∑ n ∈ range (dCount 2), ∏ u ∈ range 5, ∑ m ∈ range (dCount (u - 3)),
    field (u - 3) n k m (φ (pt (2 * u))) * field (u - 3) n (dCount 3 - 1 - k) m (φ (pt (2 * u + 1))) := by
  grw [lw_form, exp_add, exp_sum, prod_le_prod (fun _ _ => exp_nonneg _) fun g h => le_vec φ g (mem_range.1 h), prod_range_succ, prod_range_succ,
    ← mul_assoc, ← mul_assoc, mul_sum]
  --> ⊢ ∑ i ∈ range (dCount (6 - 3)), ((rexp (dConst + ∑ g ∈ range 5, dLin (g - 3) * amp φ g 0) * ∏ x ∈ range 5, ∑ n ∈ range (dCount (x - 3)), rexp (dVec (x - 3) n 2 + ∑ c ∈ range 2, dVec (x - 3) n c * amp φ x c)) * ∑ n ∈ range (dCount (5 - 3)), rexp (dVec (5 - 3) n 2 + ∑ c ∈ range 2, dVec (5 - 3) n c * amp φ 5 c)) * rexp (dVec (6 - 3) i 2 + ∑ c ∈ range 2, dVec (6 - 3) i c * amp φ 6 c) ≤ …
  gcongr 1 with k hk; rw [mul_sum, sum_mul]; gcongr 1 with n
  --> k : ℕ;  hk : k ∈ range (dCount (6 - 3));  n : ℕ;  a✝ : n ∈ range (dCount (5 - 3))
  --> ⊢ … * … * rexp (dVec (6 - 3) k 2 + ∑ c ∈ range 2, dVec (6 - 3) k c * amp φ 6 c) ≤ …
  have e := facts.2.2.2.2.1 k (mem_range.1 hk)
  --> e : ∀ c < 3, dVec 3 (dCount 3 - 1 - k) c = if c = 2 then dVec 3 k c else -dVec 3 k c
  let A (u m) := field (u - 3) n k m (φ (pt (2 * u))) * field (u - 3) n (dCount 3 - 1 - k) m (φ (pt (2 * u + 1))) /
    exp (dVec (u - 3) m 2 + ∑ c ∈ range 2, dVec (u - 3) m c * amp φ u c)
  rw [mul_assoc, mul_right_comm, show exp _ * _ = ∏ u ∈ range 5, A u 0 from ?_, ← prod_mul_distrib]
  --> ⊢ ∏ x ∈ range 5, A x 0 * … ≤ …
  refine (prod_congr rfl fun u hu => (mul_sum ..).trans (sum_congr rfl fun m _ => ?_)).le
  --> u : ℕ;  hu : u ∈ range 5;  m : ℕ;  x✝ : m ∈ range (dCount (u - 3))
  --> ⊢ A u 0 * rexp (dVec (u - 3) m 2 + ∑ c ∈ range 2, dVec (u - 3) m c * amp φ u c) = …
  all_goals simp only [A, field, ← exp_add, ← exp_sub, ← exp_sum, exp_eq_exp, dot, sum_two, e, Nat.reduceLT]; clear A e
  rw [mem_range] at hu; interval_cases u
  --> hu : 0 < 5;  x✝ : m ∈ range (dCount (0 - 3))  ⊢ (long)
  all_goals simp [amp, lin, sum_range_succ, dMode, dField, dId, facts.2.2.2.2.1 k (mem_range.1 hk)]; ring1

def pairs (I J : ℕ → ℕ → ℕ → ℕ → ℝ) (g n k : ℕ) : ℝ := ∑ m ∈ range (dCount g), I g n k m * J g n (dCount 3 - 1 - k) m
theorem int_prod (v : ℕ → Angle → ℝ) (I : ℕ → ℕ → ℕ → ℕ → ℕ → ℝ) (hv : ∀ i, BM (v i)) (h0 : ∀ i t, 0 ≤ v i t)
    (h : ∀ i g n k, ∀ m ∈ range (dCount g), ∫ t, v i t * field g n k m t ∂circ ≤ I i g n k m) : ∫ θ, (∏ i ∈ range 10, v i (θ (pt i))) * exp (-ham ends θ) ∂state ≤
      ∑ k ∈ range (dCount 3), ∑ n ∈ range (dCount 2), ∏ u ∈ range 5, pairs (I (2 * u)) (I (2 * u + 1)) (u - 3) n k := by
  have := BM.of_continuous (continuous_lw (A := pts) continuous_zero)
  --> this : BM fun x => lw pts x 0
  let G (n k u) (p : Angle × Angle) := pairs (v (2 * u) p.1 * field · · · · p.1) (v (2 * u + 1) p.2 * field · · · · p.2) (u - 3) n k
  have hG (n k u) : BM (G n k u) := by unfold G pairs; /-> ⊢ BM fun p => ∑ m ∈ range (dCount (u - 3)), (fun x1 x2 x3 x4 => v (2 * u) p.1 * field x1 x2 x3 x4 p.1) (u - 3) n k m * (fun x1 x2 x3 x4 => v (2 * u + 1) p.2 * field x1 x2 x3 x4 p.2) (u - 3) n (dCount 3 - 1 - k) m -/ bm
  rw [state_haar (by bm) (by simp [prod_range_succ, ham_ends, splice, pt_mem])]
  --> ⊢ ∫ (φ : Cfg), (∏ i ∈ range 10, v i (φ (pt i))) * rexp (-ham ends φ) * rexp (lw pts φ 0) ∂haar ≤ …
  trans ∫ φ, ∑ k ∈ range (dCount 3), ∑ n ∈ range (dCount 2), ∏ u ∈ range 5, G n k u (φ (pt (2 * u)), φ (pt (2 * u + 1))) ∂haar
  --> ⊢ … ≤ ∫ (φ : Cfg), ∑ k ∈ range (dCount 3), ∑ n ∈ range (dCount 2), ∏ u ∈ range 5, G n k u (φ (pt (2 * u)), φ (pt (2 * u + 1))) ∂haar
  · refine integral_mono (by bm) (by clear_value G; bm) fun φ => ?_
    --> φ : Cfg
    --> ⊢ (∏ i ∈ range 10, v i (φ (pt i))) * rexp (-ham ends φ) * rexp (lw pts φ 0) ≤ ∑ k ∈ range (dCount 3), ∑ n ∈ range (dCount 2), ∏ u ∈ range 5, G n k u (φ (pt (2 * u)), φ (pt (2 * u + 1)))
    have := prod_nonneg (s := range 10) fun i _ => h0 i (φ (pt i))
    --> this : 0 ≤ ∏ i ∈ range 10, v i (φ (pt i))
    simp only [G, pairs, mul_mul_mul_comm (v _ _), ← mul_sum]; grw [mul_assoc, ← exp_add, neg_add_eq_sub, lw_mix]
    simp only [prod_mul_distrib, ← mul_sum]; refine (congrArg (· * _) ?_).le; simp only [prod_range_succ, prod_range_zero]; ring_nf
  --> ⊢ ∫ (φ : Cfg), ∑ k ∈ range (dCount 3), ∑ n ∈ range (dCount 2), ∏ u ∈ range 5, G n k u (φ (pt (2 * u)), φ (pt (2 * u + 1))) ∂haar ≤ …
  rw [integral_finset_sum _ (by clear_value G; bm)]; gcongr with k
  --> k : ℕ;  a✝ : k ∈ range (dCount 3)
  --> ⊢ ∫ (a : Cfg), ∑ n ∈ range (dCount 2), ∏ u ∈ range 5, G n k u (a (pt (2 * u)), a (pt (2 * u + 1))) ∂haar ≤ …
  rw [integral_finset_sum _ (by clear_value G; bm)]; gcongr with n
  --> n : ℕ;  a✝ : n ∈ range (dCount 2)  ⊢ ∫ (a : Cfg), … ∂haar ≤ …
  rw [haar_pairs _ (hG n k) 5 le_rfl]; simp only [G, pairs]; lin_int
  --> ⊢ ∏ x ∈ range 5, ∑ x_1 ∈ range (dCount (x - 3)), (∫ (a : Angle), v (2 * x) a * field (x - 3) n k x_1 a ∂circ) * ∫ (a : Angle), v (2 * x + 1) a * field (x - 3) n (dCount 3 - 1 - k) x_1 a ∂circ ≤ ∏ u ∈ range 5, ∑ m ∈ range (dCount (u - 3)), I (2 * u) (u - 3) n k m * I (2 * u + 1) (u - 3) n (dCount 3 - 1 - k) m
  have p (i g n k m) : 0 ≤ ∫ t, v i t * field g n k m t ∂circ := integral_nonneg fun _ => mul_nonneg (h0 ..) (exp_nonneg _)
  exact prod_le_prod (fun _ _ => sum_nonneg fun _ _ => mul_nonneg (p ..) (p ..)) fun _ _ => sum_le_sum fun _ k => mul_le_mul_of_nonneg (h _ _ _ _ _ k) (h _ _ _ _ _ k) (p ..) ((p ..).trans (h _ _ _ _ _ k))
end Defect
end Mag
end
end

section -- Defect.Up
/-! The twins in logarithmic integer arithmetic are upper bounds. -/
namespace Mag.Defect
open Real Finset Numerics
variable {x y : ℝ} {a b c d g i j k l m n o t : ℕ}

class Up (x : ℝ) (n : ℕ) : Prop where
  nonneg : 0 ≤ x
  le : n < 4294967296 → x ≤ dEx n
theorem cast_sub_le (a b : ℕ) : (a - b : ℝ) ≤ (a - b : ℕ) := sub_le_iff_le_add.2 (mod_cast le_tsub_add)
namespace Up
instance ofExp : Up (exp x) (dLL x) := ⟨exp_nonneg _, by simp only [dLL]; /-> ⊢ (if x ≤ ↑(dFind (1048576 * x + dBias) 0 1073741824) / 1048576 - 1024 then dFind (1048576 * x + dBias) 0 1073741824 else 4294967296) < 4294967296 → rexp x ≤ dEx (if x ≤ ↑(dFind (1048576 * x + dBias) 0 1073741824) / 1048576 - 1024 then dFind (1048576 * x + dBias) 0 1073741824 else 4294967296) -/ split <;> simp [*, dEx]⟩
theorem leaf (h : 0 ≤ x) : Up x (dL x) := ⟨h, fun l => (le_of_max_le_left (le_exp_log _)).trans (ofExp.2 l)⟩
instance zero : Up 0 n := ⟨le_rfl, fun _ => exp_nonneg _⟩
instance mul [h : Up x a] [k : Up y b] : Up (x * y) (dMult a b) := ⟨mul_nonneg h.1 k.1, fun l => by
  --> ⊢ x * y ≤ dEx (dMult a b)
  replace l : a + b < 4294967296 := by grind only [dMult]
  grw [mul_le_mul (h.2 (by omega)) (k.2 (by omega)) k.1 (exp_nonneg _)]; simp only [dEx, dMult, if_pos l, ← exp_add, exp_le_exp]; grw [← cast_sub_le]; push_cast; /-> ⊢ ↑a / 1048576 - 1024 + (↑b / 1048576 - 1024) ≤ (↑a + ↑b - 1073741824) / 1048576 - 1024 -/ linarith⟩
instance pow [h : Up x a] [z : NeZero n] : Up (x ^ n) (dPow a n) := ⟨pow_nonneg h.1 _, fun l => by
  --> ⊢ x ^ n ≤ dEx (dPow a n)
  replace l : a < 4294967296 := by have := Nat.le_mul_of_pos_left a z.pos; unfold dPow at l; /-> l : (n * a + 1073741824 - if a < 4294967296 then n * 1073741824 else 0) < 4294967296;  this : a ≤ n * a -/ split at l <;> omega
  grw [pow_le_pow_left₀ h.1 (h.2 l)]; simp only [dEx, dPow, if_pos l, ← exp_nat_mul, exp_le_exp]; grw [← cast_sub_le]; push_cast; /-> ⊢ ↑n * (↑a / 1048576 - 1024) ≤ (↑n * ↑a + 1073741824 - ↑n * 1073741824) / 1048576 - 1024 -/ linarith⟩
instance max [h : Up x a] [k : Up y b] : Up (x ⊔ y) (a ⊔ b) := ⟨le_max_of_le_left h.1, fun l => by
  --> ⊢ Max.max x y ≤ dEx (Max.max a b)
  grw [h.2 (by omega), k.2 (by omega)]; /-> ⊢ Max.max (dEx a) (dEx b) ≤ dEx (Max.max a b) -/ apply max_le <;> unfold dEx <;> gcongr <;> omega⟩
instance min [h : Up x a] [k : Up y b] : Up (x ⊓ y) (a ⊓ b) := ⟨le_min h.1 k.1, min_rec' (fun n => n < _ → _ ≤ dEx n) (min_le_of_left_le ∘ h.2) (min_le_of_right_le ∘ k.2)⟩

variable [F : Fact Defect.Log.Facts]
instance add [h : Up x a] [k : Up y b] : Up (x + y) (dAdd a b) := ⟨add_nonneg h.1 k.1, fun l => by
  --> ⊢ x + y ≤ dEx (dAdd a b)
  unfold dAdd at *; grw [h.2 (by omega), k.2 (by omega), ← fn_min_add_fn_max dEx]; have := @min_le_max _ _ a b; generalize a ⊓ b = c, a ⊔ b = d at this
  --> l : Max.max a b + dSoft (Min.min ((Max.max a b - Min.min a b) / 1024) 16384) < 4294967296
  --> this : c ≤ d  ⊢ dEx c + dEx d ≤ dEx (d + dSoft (Min.min ((d - c) / 1024) 16384))
  unfold dEx; grw [Nat.cast_add, add_div, add_sub_right_comm, exp_add, ← F.1.1 _ (by omega), mul_one_add, ← exp_add, min_le_left, Nat.cast_div_le]
  --> ⊢ rexp (↑c / 1048576 - 1024) + rexp (↑d / 1048576 - 1024) ≤ rexp (↑d / 1048576 - 1024) + rexp (↑d / 1048576 - 1024 + -(↑(d - c) / ↑1024 / 1024))
  push_cast [this]; ring_nf; /-> ⊢ rexp (-1024 + ↑c * (1 / 1048576)) + rexp (-1024 + ↑d * (1 / 1048576)) ≤ rexp (-1024 + ↑c * (1 / 1048576)) + rexp (-1024 + ↑d * (1 / 1048576)) -/ rfl⟩
instance ite {p} [Decidable p] [Up x a] [Up y b] : Up (if p then x else y) (if p then a else b) := by split <;> assumption
theorem sum {f : ℕ → ℝ} {g s : ℕ → ℕ} (e : ∀ u, s u = let h w := let i := w - 1; if w = 0 then 0 else g w; if u = 0 then 0 else dAdd5 (s (u - 4)) (h u) (h (u - 1)) (h (u - 2)) (h (u - 3)))
    (h : ∀ i, Up (f (i - 1)) (g i) := by infer_instance) : Up (∑ i ∈ range n, f i) (s n) := by
  have k (n) : ∑ i ∈ range n, f i = ∑ i ∈ range (n - 1), f i + if n = 0 then 0 else f (n - 1) := by cases n <;> simp [sum_range_succ]
  induction n using Nat.strong_induction_on with | _ n H
  --> H : ∀ m < n, Up (∑ i ∈ range m, f i) (s m)
  rw [e]; obtain rfl | a := n.eq_zero_or_pos; /-> H : ∀ m < 0, Up (∑ i ∈ range m, f i) (s m)  ⊢ Up (∑ i ∈ range 0, f i) (let h := fun w => let i := w - 1; if w = 0 then 0 else g w; if 0 = 0 then 0 else dAdd5 (s (0 - 4)) (h 0) (h (0 - 1)) (h (0 - 2)) (h (0 - 3))) -/ exact zero
  --> a : n > 0
  --> ⊢ Up (∑ i ∈ range n, f i) (let h := fun w => let i := w - 1; if w = 0 then 0 else g w; if n = 0 then 0 else dAdd5 (s (n - 4)) (h n) (h (n - 1)) (h (n - 2)) (h (n - 3)))
  have := H (n - 1 - 1 - 1 - 1) (by omega)
  --> this : Up (∑ i ∈ range (n - 1 - 1 - 1 - 1), f i) (s (n - 1 - 1 - 1 - 1))
  dsimp only; rw [if_neg a.ne', k, k, k, k, add_assoc, add_assoc (∑ _ ∈ _, _), add_assoc]; /-> ⊢ Up (∑ x ∈ range (n - 1 - 1 - 1 - 1), f x + (((if n - 1 - 1 - 1 = 0 then 0 else f (n - 1 - 1 - 1 - 1)) + if n - 1 - 1 = 0 then 0 else f (n - 1 - 1 - 1)) + ((if n - 1 = 0 then 0 else f (n - 1 - 1)) + if n = 0 then 0 else f (n - 1)))) (dAdd5 (s (n - 4)) (if n = 0 then 0 else g n) (if n - 1 = 0 then 0 else g (n - 1)) (if n - 2 = 0 then 0 else g (n - 2)) (if n - 3 = 0 then 0 else g (n - 3))) -/ exact add (h := this) (k := add (h := add (h := ite (y := f (n - 3 - 1))) (k := ite (y := f (n - 2 - 1)))))
theorem guard {p} [Decidable p] (e : p → b = a) (h : Up x a) : Up x (if p then b else 4294967296) := by split; /-> h✝ : p  ⊢ Up x b -/ exacts [e ‹_› ▸ h, ⟨h.1, by simp⟩]
theorem pack (h : b < c) : (a * c + b) / c = a ∧ (a * c + b) % c = b := (Nat.div_mod_unique h.pos).2 ⟨by ring, h⟩
end Up
scoped macro "flat% " f:ident h:term : term => `(by apply Up.guard; (· intro h; (unfold $f:ident; try simp (disch := simp only [h]) only [Up.pack]); exact if_pos (by simp only [h, and_self])); exact $h)
end Defect
end Mag
end

section -- Defect.Tilt
/-! The exponential moments of the neighbours are log-convex in the tilts. -/
noncomputable section
set_option maxHeartbeats 100000
namespace Mag.Defect
open MeasureTheory Real XY Mag.Tail Finset Numerics

def cav4 (x y u v : ℕ) : ℝ := cavity fun _ s c => dB c (two (two x y c) (two u v c) s)
theorem lerp_le {T : ℕ → ℕ → ℕ → ℝ} {K n a b : ℕ} (ha : K * (cavity (fun _ => T (32 * (n / 32))) + 1024) ≤ a) (hb : K * (cavity (fun _ => T (32 * (n / 32 + 1))) + 1024) ≤ b)
    (h : ∀ n s c, T n s c = T 0 s c + n * (T 1 s c - T 0 s c)) : (32 * K : ℕ) * (cavity (fun _ => T n) + 1024) ≤ dLerp a b n := by
  have m := (n.mod_lt (y := 32) (by simp)).le
  --> m : n % 32 ≤ 32
  have : Semi 0 fun x => cavity fun _ s c => T 0 s c + 32 * ((n / 32 : ℕ) + x) * (T 1 s c - T 0 s c) :=
    .lz (fun θ s _ => le_of_eq (by simp only [dot, sum_range_succ, sum_range_zero]; ring)) (by fun_prop)
  --> this : Semi 0 fun x => cavity fun x_1 s c => T 0 s c + 32 * (↑(n / 32) + x) * (T 1 s c - T 0 s c)
  specialize this ((n % 32 : ℕ) / 32) ⟨by positivity, by grw [m]; /-> ⊢ ↑32 / 32 ≤ 1 -/ simp⟩
  --> this : (fun x => …) (↑(n % 32) / 32) ≤ (1 - ↑(n % 32) / 32) * (fun x => cavity fun x_1 s c => T 0 s c + 32 * (↑(n / 32) + x) * (T 1 s c - T 0 s c)) 0 + ↑(n % 32) / 32 * (fun x => cavity fun x_1 s c => T 0 s c + 32 * (↑(n / 32) + x) * (T 1 s c - T 0 s c)) 1 + ↑(n % 32) / 32 * (1 - ↑(n % 32) / 32) * 0
  dsimp only at this; rw [show 32 * ((n / 32 : ℕ) + (n % 32 : ℕ) / 32 : ℝ) = n by field_simp; exact mod_cast n.div_add_mod 32] at this
  --> this : (cavity fun x s c => T 0 s c + ↑n * (T 1 s c - T 0 s c)) ≤ (((1 - ↑(n % 32) / 32) * cavity fun x s c => T 0 s c + 32 * (↑(n / 32) + 0) * (T 1 s c - T 0 s c)) + ↑(n % 32) / 32 * cavity fun x s c => T 0 s c + 32 * (↑(n / 32) + 1) * (T 1 s c - T 0 s c)) + …
  rw [funext₂ (h _)] at ha hb ⊢; simp only [add_zero] at this; push_cast [dLerp] at ha hb ⊢; grw [← ha, ← hb, this]; push_cast [m]; /-> this : … ≤ (((1 - ↑(n % 32) / 32) * cavity fun x s c => T 0 s c + 32 * ↑(n / 32) * (T 1 s c - T 0 s c)) + …) + …;  ha : ↑K * ((cavity fun x a b => T 0 a b + 32 * ↑(n / 32) * (T 1 a b - T 0 a b)) + 1024) ≤ ↑a;  hb : ↑K * ((cavity fun x a b => T 0 a b + 32 * (↑(n / 32) + 1) * (T 1 a b - T 0 a b)) + 1024) ≤ ↑b  ⊢ (long) -/ linarith only
theorem dAim_lt (l c) : dAim l c < 32 * dGrid c + 32 := by unfold dAim; /-> ⊢ min (dPar c l) (32 * dGrid c + 31) < 32 * dGrid c + 32 -/ omega
theorem dFull_comm (l o) : dFull l o = dFull o l := by
  refine congrArg (fun n : ℕ => dEx (n / 1048576 + 1)) ?_; simp only [dHalf, dLerp, fun x y u => show dCav x y u (dAim l 1 / 32) = dCav u _ x y from min_comm ..,
    fun x y u => show dCav x y u (dAim l 1 / 32 + 1) = dCav u _ x y from min_comm ..]; ring

variable [Fact Tail.Base.Facts] [Fact Defect.Log.Facts] [G : Fact Defect.Grid.Facts] [Lat.Spec]
instance {l s n k} : Up (dTerm l s n k) (dTermN l s n k) := flat% dTermT .leaf (exp_nonneg _)
instance {e j i k} : Up (dCross e j i k) (dCrossN e j i k) := flat% dCrossT .ofExp
instance {e n j} : Up (dDuo e n j) (dDuoN e n j) := .sum (fun _ => dDuoN1.eq_1 ..) fun _ => .mul (k := .sum fun _ => dDuoN0.eq_1 ..)
instance {e} : Up (dEntry e) (dEntryN e) := flat% dEntryT .mul (h := .sum fun _ => dEntryN0.eq_1 ..) (k := flat% dCostT .ofExp)
def Sure (x y u v n : ℕ) : Prop := n < 4294967296 → (1048576 : ℕ) * (cav4 (32 * x) (32 * y) (32 * u) (32 * v) + 1024) ≤ n
theorem le_dLook (x y u v) : Sure x y u v (dLook x y u v) := by
  rw [dLook]; generalize dIdx x y u v = e; split_ifs with h <;> intro k; swap; /-> e : ℕ;  h : ¬(dDig e 0 0 = x ∧ dDig e 0 1 = y ∧ dDig e 1 0 = u ∧ dDig e 1 1 = v);  k : 4294967296 < 4294967296  ⊢ ↑1048576 * (cav4 (32 * x) (32 * y) (32 * u) (32 * v) + 1024) ≤ ↑4294967296 -/ omega
  --> e : ℕ;  h : dDig e 0 0 = x ∧ dDig e 0 1 = y ∧ dDig e 1 0 = u ∧ dDig e 1 1 = v
  --> k : dEntryN e < 4294967296
  --> ⊢ ↑1048576 * (cav4 (32 * x) (32 * y) (32 * u) (32 * v) + 1024) ≤ ↑(dEntryN e)
  have := exp_le_exp.1 ((cavity_mix (fun s c => dB c (32 * dDig e s c)) (dAngle e) (dMix e) fun _ => min_lt_of_right_lt (by simp [G.1.1])).trans (Up.le (x := dEntry e) k))
  --> this : (cavity fun x s c => dB c (32 * dDig e s c)) ≤ ↑(dEntryN e) / 1048576 - 1024
  simp only [cav4, cavity, dot, sum_two, two, h, reduceIte, one_ne_zero] at this ⊢; push_cast; linarith only [this]
theorem le_dFlip {x y u v} (h : y ≤ dGrid 1 + 1 ∧ v ≤ dGrid 1 + 1) : Sure x y u v (dFlip x y u v) := min_rec' _ (le_dLook x y u v) fun k => by
  --> ⊢ ↑1048576 * (cav4 (32 * x) (32 * y) (32 * u) (32 * v) + 1024) ≤ ↑(dLook x (dGrid 1 + 1 - y) u (dGrid 1 + 1 - v))
  have e (y) (h : y ≤ dGrid 1 + 1) : dB 1 (32 * (dGrid 1 + 1 - y)) = -dB 1 (32 * y) := by have := G.1.2.1.1; push_cast [dB, h] at this ⊢; /-> this : 2 * dLine 1 0 + (↑(dGrid 1) + 1) * dLine 1 1 = 0  ⊢ dLine 1 0 + 32 * (↑(dGrid 1) + 1 - ↑y) / 32 * dLine 1 1 = -(dLine 1 0 + 32 * ↑y / 32 * dLine 1 1) -/ linarith only [this]
  rw [cav4, ← cavity_neg]; /-> ⊢ ↑1048576 * ((cavity fun x_1 s c => xPM c 0 (dB c (two (two (32 * x) (32 * y) c) (two (32 * u) (32 * v) c) s))) + 1024) ≤ … -/ simpa [cav4, cavity, dot, sum_two, two, xPM, e, h] using le_dLook _ _ _ _ k
theorem le_dCav {x y u v} (h : x < dGrid 0 + 2 ∧ y < dGrid 1 + 2 ∧ u < dGrid 0 + 2 ∧ v < dGrid 1 + 2) :
    (1048576 : ℕ) * (cav4 (32 * x) (32 * y) (32 * u) (32 * v) + 1024) ≤ dCav x y u v := by
  refine min_rec' (Sure x y u v) (le_dFlip (by omega)) (fun k => ?_) (G.1.2.1.2 x h.1 y h.2.1 u h.2.2.1 v h.2.2.2)
  --> k : dFlip u v x y < 4294967296
  --> ⊢ ↑1048576 * (cav4 (32 * x) (32 * y) (32 * u) (32 * v) + 1024) ≤ ↑(dFlip u v x y)
  rw [cav4, ← cavity_swap]; /-> ⊢ ↑1048576 * ((cavity fun x_1 s c => dB c (two (two (32 * x) (32 * y) c) (two (32 * u) (32 * v) c) (1 - s))) + 1024) ≤ ↑(dFlip u v x y) -/ simpa [cav4, cavity, sum_two, two] using le_dFlip (by omega) k
theorem le_dFull (l o) : exp (cav4 (dAim l 0) (dAim l 1) (dAim o 0) (dAim o 1)) ≤ dFull l o := by
  have H {x : ℝ} {n : ℕ} (h : (32 * (32 * (32 * (32 * 1048576))) : ℕ) * (x + 1024) ≤ n) : exp x ≤ dEx (n / 1048576 + 1) := by
    grw [show n ≤ 1048576 * (n / 1048576 + 1) by omega] at h; rw [dEx, exp_le_exp]; push_cast at *; /-> h : 1099511627776 * (x + 1024) ≤ 1048576 * (↑(n / 1048576) + 1)  ⊢ x ≤ (↑(n / 1048576) + 1) / 1048576 - 1024 -/ linarith
  apply H; apply lerp_le (T := fun x s c => dB c (two (two x _ c) (two _ _ c) s)); rotate_right
  all_goals try apply lerp_le (T := fun x s c => dB c (two (two _ x c) (two _ _ c) s))
  all_goals try apply lerp_le (T := fun x s c => dB c (two (two _ _ c) (two x _ c) s))
  all_goals try apply lerp_le (T := fun x s c => dB c (two (two _ _ c) (two _ x c) s))
  --> ⊢ ∀ (n s c : ℕ), dB c (two (two n (dAim l 1) c) (two (dAim o 0) (dAim o 1) c) s) = dB c (two (two 0 (dAim l 1) c) (two (dAim o 0) (dAim o 1) c) s) + ↑n * (dB c (two (two 1 (dAim l 1) c) (two (dAim o 0) (dAim o 1) c) s) - dB c (two (two 0 (dAim l 1) c) (two (dAim o 0) (dAim o 1) c) s))
  all_goals first | rintro n (_ | s) (_ | c) <;> simp [two, dB] <;> ring | exact le_dCav (by unfold dAim; omega)
end Defect
end Mag
end
end

section -- Stein.Defs
/-! Labels on top of the XY model, and the definitions that Part A shares. -/
noncomputable section
namespace Mag.Stein
open MeasureTheory Real Numerics
open XY (Cfg eta bonds haar)

/-- The law q of a label given its bond's angle, the score J = -w'/w of w = q exp(3 cos), and hh = h'' = κ - J'. -/
class Lab where
  (q J hh : Label → Angle → ℝ)
  q_pos : ∀ j t, 0 < q j t
  sum_q : ∀ t, ∑ j, q j t = 1
  continuous_hh : ∀ j, Continuous (hh j)
  deriv_q : ∀ j (t : ℝ), HasDerivAt (fun t : ℝ => q j t) (q j t * (3 * sin t - J j t)) t
  deriv_J : ∀ j (t : ℝ), HasDerivAt (fun t : ℝ => J j t) (mK j - hh j t) t
export Lab (q J hh q_pos sum_q)

abbrev Pt := Ω × Cfg
scoped instance opensCfg : OpensMeasurableSpace Cfg := inferInstance
scoped instance opensΩ : OpensMeasurableSpace Ω := inferInstance
scoped instance opensPt : OpensMeasurableSpace Pt := inferInstance
scoped macro "bmc" : tactic => `(tactic| first
  | ((with_reducible (intros; try apply BM.integrable)); (with_reducible apply BM.of_continuous); fun_prop)
  | bm)
theorem int_le {α} [MeasurableSpace α] (P : Measure α) [IsFiniteMeasure P] {f g : α → ℝ} (h : ∀ a, f a ≤ g a)
    (hf : BM f := by bm) (hg : BM g := by bm) : ∫ a, f a ∂P ≤ ∫ a, g a ∂P := integral_mono hf.integrable hg.integrable h

@[simps -fullyApplied] def act (g : Aut) (p : Pt) : Pt := (p.1 ∘ g.bond, p.2 ∘ g.site)
def lift (θ : Cfg) (s : Site) : ℝ := (θ s).toReal
/-- ξ ∈ (-2π, 2π), which is η modulo 2π. -/
def xi (e : Bond) (θ : Cfg) : ℝ := grad (lift θ) e
def tips (e : Bond) : Finset Site := {e.1, tip e}
def put (A : Finset Site) (τ : Cfg) (p : Pt) : Pt := (p.1, fun s => if s ∈ A then τ s else p.2 s)
/-- The cavity conductance c = 1/γ - κ. -/
def cnd (x : Env) (e : Bond) : ℝ := (gam x (del e) e)⁻¹ - kap (x e)

variable [Lab] (j : Label) (A : Finset Site)
def ww (t : Angle) : ℝ := q j t * exp (3 * t.cos)
def dd (ξ : ℝ) : ℝ := mK j * ξ - J j ξ
/-- The defect d of a bond. -/
def dft (e : Bond) (p : Pt) : ℝ := dd (p.1 e) (xi e p.2)
def big (s : ℝ) (e : Bond) (p : Pt) : ℝ := max 0 (|dft e p| - s)
def wgt (p : Pt) : ℝ := ∏ e ∈ bonds A, ww (p.1 e) (eta p.2 e)
def zz (p : Pt) : ℝ := ∫ τ, wgt A (put A τ p) ∂haar
/-- The mean given all the labels and the spins off A. -/
def T (F : Pt → ℝ) (p : Pt) : ℝ := (∫ τ, F (put A τ p) * wgt A (put A τ p) ∂haar) / zz A p
/-- The conditional Lebesgue density of θ s at π. -/
def wall (s : Site) (p : Pt) : ℝ := wgt {s} (put {s} (fun _ => π) p) / zz {s} p / (2 * π)

theorem continuous_of_deriv {f : Angle → ℝ} {f' : ℝ → ℝ} (h : ∀ t : ℝ, HasDerivAt (fun t : ℝ => f t) (f' t) t) : Continuous f :=
  continuous_coinduced_dom.2 (continuous_iff_continuousAt.2 fun t => (h t).continuousAt)
section
variable {X : Type*} [TopologicalSpace X] {j : X → Label} {t : X → Angle} (hj : Continuous j) (ht : Continuous t)
include hj ht
theorem continuous_lab {f : Label → Angle → ℝ} (h : ∀ j, Continuous (f j)) : Continuous fun a => f (j a) (t a) :=
  (continuous_prod_of_discrete_left (f := f.uncurry) |>.2 h).comp₂ hj ht
@[fun_prop] theorem continuous_hh : Continuous fun a => hh (j a) (t a) := continuous_lab hj ht Lab.continuous_hh
@[fun_prop] theorem continuous_J : Continuous fun a => J (j a) (t a) := continuous_lab hj ht fun j => continuous_of_deriv (Lab.deriv_J j)
@[fun_prop] theorem continuous_q : Continuous fun a => q (j a) (t a) := continuous_lab hj ht fun j => continuous_of_deriv (Lab.deriv_q j)
@[fun_prop] theorem continuous_ww : Continuous fun a => ww (j a) (t a) := by unfold ww; /-> ⊢ Continuous fun a => q (j a) (t a) * rexp (3 * (t a).cos) -/ fun_prop
end
theorem ww_pos (t) : 0 < ww j t := mul_pos (q_pos ..) (exp_pos _)
theorem deriv_ww (t : ℝ) : HasDerivAt (fun t : ℝ => ww j t) (-(ww j t * J j t)) t :=
  ((Lab.deriv_q j t).mul ((hasDerivAt_cos t).const_mul 3).exp).congr_deriv (by simp only [ww, Angle.cos_coe]; /-> ⊢ q j ↑t * (3 * sin t - J j ↑t) * rexp (3 * cos t) + q j ↑t * (rexp (3 * cos t) * (3 * -sin t)) = -(q j ↑t * rexp (3 * cos t) * J j ↑t) -/ ring)
end Stein
end Mag
end
end

section -- Stein.Joint
/-! The joint law of labels and angles, the quenched measures `qu ω`, and the instance of `Law`. -/
noncomputable section
namespace Mag.Stein
open MeasureTheory ProbabilityTheory Real Function Numerics RealInnerProductSpace
open XY (Cfg eta state)

theorem ae_of_test {α} [MeasurableSpace α] {P : Measure α} [IsFiniteMeasure P] {f g : α → ℝ} (hf : BM f) (hg : BM g)
    (h : ∀ T, BM T → (∀ a, f a - g a = T a) → ∫ a, T a * f a ∂P = ∫ a, T a * g a ∂P) : ∀ᵐ a ∂P, f a = g a := by
  have b := hf.sub hg
  --> b : BM fun a => f a - g a
  replace h := h _ b fun _ => rfl
  --> h : ∫ (a : α), (f a - g a) * f a ∂P = ∫ (a : α), (f a - g a) * g a ∂P
  rw [← sub_eq_zero, ← integral_sub (by bm) (by bm)] at h
  --> h : ∫ (a : α), (f a - g a) * f a - (f a - g a) * g a ∂P = 0
  simp only [← mul_sub] at h
  --> h : ∫ (a : α), (f a - g a) * (f a - g a) ∂P = 0
  exact ((integral_eq_zero_iff_of_nonneg (fun a => mul_self_nonneg (f a - g a)) (b.mul b).integrable).1 h).mono (by simp [sub_eq_zero])

section
instance autCountable : Countable Aut := Injective.countable (f := fun g : Aut => (g.dir, g.t)) fun ⟨_, _⟩ ⟨_, _⟩ => by simp
variable {Y : Type} {f : Bond → Ω → Y} {y : Y}
open Classical in
/-- An exactly covariant version. -/
def sym (f : Bond → Ω → Y) (y : Y) (e : Bond) (ω : Ω) : Y := if ∀ (g : Aut) a, g.bond a = e → f a (ω ∘ g.bond) = f e ω then f e ω else y
theorem sym_aut (h : Aut) (e ω) : sym f y e (ω ∘ h.bond) = sym f y (h.bond e) ω := by
  let m (g : Aut) : Aut := ⟨h.dir * g.dir, h.site g.t⟩
  have m1 : Surjective m := fun g => ⟨⟨h.dir⁻¹ * g.dir, h.site.symm g.t⟩, by simp [m]⟩
  have m2 g : (m g).bond = h.bond ∘ g.bond := by ext <;> simp [m, Aut.bond_apply, Aut.site_apply, add_assoc, Equiv.Perm.mul_def]
  let C e (ω : Ω) z := ∀ (g : Aut) a, g.bond a = e → f a (ω ∘ g.bond) = z
  have k z : C (h.bond e) ω z ↔ C e (ω ∘ h.bond) z := m1.forall.trans (by simp only [m2, comp_apply, Equiv.apply_eq_iff_eq]; /-> z : Y  ⊢ (∀ (x : Aut) (a : Bond), x.bond a = e → f a (ω ∘ ⇑h.bond ∘ ⇑x.bond) = z) ↔ C e (ω ∘ ⇑h.bond) z -/ rfl)
  have l {e ω z} (h : C e ω z) : f e ω = z := by simpa [comp_def] using h (shift 0) e
  unfold sym; split_ifs with a b b
  --> a : ∀ (g : Aut) (a : Bond), g.bond a = e → f a ((ω ∘ ⇑h.bond) ∘ ⇑g.bond) = f e (ω ∘ ⇑h.bond)
  --> b : ∀ (g : Aut) (a : Bond), g.bond a = h.bond e → f a (ω ∘ ⇑g.bond) = f (h.bond e) ω
  --> ⊢ f e (ω ∘ ⇑h.bond) = f (h.bond e) ω
  exacts [l ((k _).1 b), (b (l ((k _).2 a) ▸ (k _).2 a)).elim, (a (l ((k _).1 b) ▸ (k _).1 b)).elim, rfl]
theorem sym_ind (p : Y → Prop) {e ω} (h : p (f e ω)) (k : p y) : p (sym f y e ω) := by unfold sym; /-> ⊢ p (if ∀ (g : Aut) (a : Bond), g.bond a = e → f a (ω ∘ ⇑g.bond) = f e ω then f e ω else y) -/ split <;> assumption
theorem sym_meas [MeasurableSpace Y] [MeasurableEq Y] (h : ∀ e, Measurable (f e)) (e) : Measurable (sym f y e) :=
  .ite (Measurable.setOf (by simp only [comp_def]; fun_prop)) (h e) measurable_const
theorem sym_ae {P : Measure Ω} (h : ∀ (g : Aut) e, ∀ᵐ ω ∂P, f e (ω ∘ g.bond) = f (g.bond e) ω) : ∀ᵐ ω ∂P, ∀ e, sym f y e ω = f e ω := by
  simp only [← ae_all_iff] at h; /-> h : ∀ᵐ (a : Bond → Label) ∂P, ∀ (i : Aut) (i_1 : Bond), f i_1 (a ∘ ⇑i.bond) = f (i.bond i_1) a -/ exact h.mono fun ω h e => if_pos fun g a k => k ▸ h g a
end

section
variable (P : Measure Ω) [IsProbabilityMeasure P] (e : Bond) {F : Ω → ℝ}
def cp0 (ω : Ω) (j : Label) : ℝ := (condDistrib (· e) (update · e 0) P (update ω e 0)).real {j}
@[fun_prop] theorem bm_cp0 (j) : BM (cp0 P e · j) :=
  ⟨((Kernel.measurable_coe _ .of_discrete).comp (by fun_prop)).ennreal_toReal, 1, fun _ => (abs_of_nonneg measureReal_nonneg).trans_le measureReal_le_one⟩
@[simp] theorem cp0_update (ω j) : cp0 P e (update ω e j) = cp0 P e ω := by unfold cp0; /-> ⊢ (fun j_1 => ((condDistrib (fun x => x e) (fun x => update x e 0) P) (update (update ω e j) e 0)).real {j_1}) = fun j => ((condDistrib (fun x => x e) (fun x => update x e 0) P) (update ω e 0)).real {j} -/ simp
theorem cp0_dlr (h : BM F) : ∫ ω, F ω ∂P = ∫ ω, ∑ j, cp0 P e ω j * F (update ω e j) ∂P := by
  have k : BM fun p : Ω × Label => F (update p.1 e p.2) := by bm
  have := Measure.integral_compProd (μ := P.map (update · e 0)) (κ := condDistrib (· e) (update · e 0) P) k.integrable
  --> this : ∫ (x : (Bond → Label) × Label), F (update x.1 e x.2) ∂Measure.map (fun x => update x e 0) P ⊗ₘ condDistrib (fun x => x e) (fun x => update x e 0) P = ∫ (a : Bond → Label), ∫ (b : Label), F (update (a, b).1 e (a, b).2) ∂(condDistrib (fun x => x e) (fun x => update x e 0) P) a ∂Measure.map (fun x => update x e 0) P
  rw [compProd_map_condDistrib (measurable_pi_apply e).aemeasurable, integral_map (by fun_prop) k.1.aestronglyMeasurable,
    integral_map (by fun_prop) k.1.stronglyMeasurable.integral_kernel_prod_right'.aestronglyMeasurable] at this
  --> this : ∫ (x : Bond → Label), F (update (update x e 0, x e).1 e (update x e 0, x e).2) ∂P = ∫ (x : Bond → Label), ∫ (y : Label), F (update (update x e 0, y).1 e (update x e 0, y).2) ∂… (update x e 0) ∂P
  simpa [integral_fintype, cp0] using this
variable {P} (inv : ∀ g : Aut, MeasurePreserving (· ∘ g.bond) P P)
include inv in
theorem cp0_aut (g : Aut) (e) : ∀ᵐ ω ∂P, cp0 P e (ω ∘ g.bond) = cp0 P (g.bond e) ω := by
  simp only [funext_iff, ae_all_iff]; intro j
  --> j : Label  ⊢ ∀ᵐ (a : Bond → Label) ∂P, cp0 P e (a ∘ ⇑g.bond) j = cp0 P (g.bond e) a j
  have b := (bm_cp0 P e j).comp (inv g).1
  --> b : BM fun b => cp0 P e (b ∘ ⇑g.bond) j
  refine ae_of_test b (by bm) fun T hT k => ?_
  --> T : (Bond → Label) → ℝ;  hT : BM T
  --> k : ∀ (a : Bond → Label), cp0 P e (a ∘ ⇑g.bond) j - cp0 P (g.bond e) a j = T a
  --> ⊢ ∫ (a : Bond → Label), T a * cp0 P e (a ∘ ⇑g.bond) j ∂P = ∫ (a : Bond → Label), T a * cp0 P (g.bond e) a j ∂P
  have u ω i : T (update ω (g.bond e) i) = T ω := by simp [← k, update_comp_equiv]
  have i (F : Ω → ℝ) : ∫ ω, F (ω ∘ g.bond) ∂P = ∫ ω, F ω ∂P := MeasurePreserving.integral_comp' (f := .arrowCongr' g.bond.symm (.refl _)) (inv g) F
  have e1 := cp0_dlr P (g.bond e) (F := fun ω => if ω (g.bond e) = j then T ω else 0) (by bm)
  --> e1 : ∫ (ω : Ω), if ω (g.bond e) = j then T ω else 0 ∂P = ∫ (ω : Ω), ∑ j_1, cp0 P (g.bond e) ω j_1 * if update ω (g.bond e) j_1 (g.bond e) = j then T (update ω (g.bond e) j_1) else 0 ∂P
  have e2 := (i _).trans <| (cp0_dlr P e (F := fun ω => if ω e = j then T (ω ∘ g.bond.symm) else 0) (by simp only [comp_def]; bm)).trans (i _).symm
  --> e2 : ∫ (ω : Ω), if (ω ∘ ⇑g.bond) e = j then T ((ω ∘ ⇑g.bond) ∘ ⇑g.bond.symm) else 0 ∂P = ∫ (ω : Ω), ∑ j_1, cp0 P e (ω ∘ ⇑g.bond) j_1 * if update (ω ∘ ⇑g.bond) e j_1 e = j then T (update (ω ∘ ⇑g.bond) e j_1 ∘ ⇑g.bond.symm) else 0 ∂P
  simp [update_comp_equiv, u, comp_assoc] at e1 e2
  --> e1 : ∫ (ω : Ω), if ω (g.bond e) = j then T ω else 0 ∂P = ∫ (ω : Ω), cp0 P (g.bond e) ω j * T ω ∂P
  --> e2 : ∫ (ω : Ω), if ω (g.bond e) = j then T ω else 0 ∂P = ∫ (ω : Ω), cp0 P e (ω ∘ ⇑g.bond) j * T ω ∂P
  simp only [k, mul_comm (T _), ← e1, ← e2]

@[implicit_reducible] def lawOf : Law where
  Pr := P
  prob := inferInstance
  inv := inv
  cp := sym (cp0 P) (mNu ·)
  cp_meas e j := (sym_meas (fun e => measurable_pi_lambda _ fun j => (bm_cp0 P e j).1) e).eval
  cp_nonneg e ω j := sym_ind (fun c : Label → ℝ => 0 ≤ c j) measureReal_nonneg (mNu_pos j).le
  sum_cp e ω := sym_ind (fun c : Label → ℝ => ∑ j, c j = 1) (by simp [cp0]) sum_mNu
  cp_update e ω j := by
    --> ⊢ sym (cp0 P) (fun x => mNu ↑x) e (update ω e j) = sym (cp0 P) (fun x => mNu ↑x) e ω
    refine @ite_congr _ _ _ _ _ _ _ (_) (_) (forall_congr fun g => forall_congr fun a => implies_congr_ctx rfl ?_) (by simp) (by simp)
    --> g : Aut;  a : Bond
    --> ⊢ g.bond a = e → (cp0 P a (update ω e j ∘ ⇑g.bond) = cp0 P e (update ω e j)) = (cp0 P a (ω ∘ ⇑g.bond) = cp0 P e ω)
    rintro rfl; /-> ⊢ (cp0 P a (update ω (g.bond a) j ∘ ⇑g.bond) = cp0 P (g.bond a) (update ω (g.bond a) j)) = (cp0 P a (ω ∘ ⇑g.bond) = cp0 P (g.bond a) ω) -/ simp [update_comp_equiv]
  cp_aut := sym_aut
  dlr e F h := (cp0_dlr P e h).trans <| integral_congr_ae <| (sym_ae (cp0_aut inv)).mono fun ω h => by dsimp only; /-> ⊢ ∑ j, cp0 P e ω j * F (update ω e j) = ∑ j, sym (cp0 P) (fun x => mNu ↑x) e ω j * F (update ω e j) -/ rw [h]
end

variable [Lab]
def pm (t : Angle) : PMF Label := .ofFintype (fun j => .ofReal (q j t)) <| by
  --> ⊢ ∑ a, ENNReal.ofReal (q a t) = 1
  rw [← ENNReal.ofReal_sum_of_nonneg fun j _ => (q_pos j t).le, sum_q, ENNReal.ofReal_one]
abbrev lab (η : Bond → Angle) : Measure Ω := .infinitePi fun e => (pm (η e)).toMeasure

theorem lab_update (η : Bond → Angle) (e t) {F : Ω → ℝ} (h : BM F) :
    ∫ ω, F ω ∂lab (update η e t) = ∫ ω, ∑ j, q j t * F (update ω e j) ∂lab η := by
  rw [lab, ← Measure.eq_infinitePi _ (ν := ((lab η).prod (pm t).toMeasure).map fun p => update p.1 e p.2) fun S A hA => ?_,
    integral_map (by fun_prop) h.1.aestronglyMeasurable, integral_prod _ (by bm)]
  --> ⊢ ∫ (x : Ω), ∫ (y : Label), F (update (x, y).1 e (x, y).2) ∂(pm t).toMeasure ∂lab η = …
  · simp [PMF.integral_eq_sum, pm, (q_pos _ _).le]
  --> S : Finset Bond;  A : Bond → Set Label;  hA : ∀ (i : Bond), MeasurableSet (A i)
  --> ⊢ (Measure.map (fun p => update p.1 e p.2) ((lab η).prod (pm t).toMeasure)) ((↑S).pi A) = ∏ i ∈ S, (pm (update η e t i)).toMeasure (A i)
  rw [Measure.map_apply (by fun_prop) (.pi S.countable_toSet fun _ _ => hA _),
    show (fun p : Ω × Label => update p.1 e p.2) ⁻¹' .pi S A = Set.pi (S.erase e) A ×ˢ if e ∈ S then A e else .univ by ext; simp [-Prod.forall]; /-> x✝ : Ω × Label  ⊢ (∀ i ∈ S, update x✝.1 e x✝.2 i ∈ A i) ↔ (∀ i ∈ S, ¬i = e → x✝.1 i ∈ A i) ∧ (e ∈ S → x✝.2 ∈ A e) -/ grind,
    Measure.prod_prod, Measure.infinitePi_pi _ fun _ _ => hA _,
    Finset.prod_congr rfl (g := fun i => (pm (update η e t i)).toMeasure (A i)) (by grind)]
  --> ⊢ (∏ i ∈ S.erase e, …) * (pm t).toMeasure (if e ∈ S then A e else Set.univ) = ∏ i ∈ S, (pm (update η e t i)).toMeasure (A i)
  split
  --> h✝ : e ∈ S  ⊢ … * (pm t).toMeasure (A e) = …
  · rw [← S.prod_erase_mul _ ‹_›, update_self]
  --> h✝ : e ∉ S  ⊢ … * (pm t).toMeasure Set.univ = …
  · rw [measure_univ, mul_one, S.erase_eq_of_notMem ‹_›]

theorem lab_dens (S : Finset Bond) {η η' : Bond → Angle} (k : ∀ e ∉ S, η' e = η e) {F : Ω → ℝ} (h : BM F) :
    ∫ ω, F ω * ∏ e ∈ S, q (ω e) (η' e) / q (ω e) (η e) ∂lab η = ∫ ω, F ω ∂lab η' := by
  induction S using Finset.induction generalizing η' F with
  --> k : ∀ e ∉ ∅, η' e = η e
  --> ⊢ ∫ (ω : Ω), F ω * ∏ e ∈ ∅, q (ω e) (η' e) / q (ω e) (η e) ∂lab η = ∫ (ω : Ω), F ω ∂lab η'
  | empty => simp [show η' = η by grind]
  | insert a S ha ih =>
    --> a : Bond;  ha : a ∉ S
    --> ih : ∀ {η' : Bond → Angle}, (∀ e ∉ S, η' e = η e) → ∀ {F : Ω → ℝ}, BM F → ∫ (ω : Ω), F ω * ∏ e ∈ S, q (ω e) (η' e) / q (ω e) (η e) ∂lab η = ∫ (ω : Ω), F ω ∂lab η'
    --> k : ∀ e ∉ insert a S, η' e = η e
    --> ⊢ ∫ (ω : Ω), F ω * ∏ e ∈ insert a S, q (ω e) (η' e) / q (ω e) (η e) ∂lab η = ∫ (ω : Ω), F ω ∂lab η'
    have b := h.mul (.label (fun j => q j (η' a) / q j (η a)) (measurable_pi_apply a))
    --> b : BM fun a_1 => F a_1 * (q (a_1 a) (η' a) / q (a_1 a) (η a))
    convert (ih (η' := update η' a (η a)) (by grind) b).trans (lab_update _ _ _ b) using 1
    --> ⊢ … = ∫ (ω : Ω), F ω * (q (ω a) (η' a) / q (ω a) (η a)) * ∏ e ∈ S, q (ω e) (update η' a (η a) e) / q (ω e) (η e) ∂lab η
    · simp only [S.prod_insert ha, mul_assoc]; congr! 7; /-> x✝¹ : Ω;  a✝ : x✝ ∈ S  ⊢ η' x✝ = update η' a (η a) x✝ -/ grind
    --> ⊢ ∫ (ω : Ω), F ω ∂lab η' = ∫ (ω : Ω), ∑ j, q j (η a) * (F (update ω a j) * (q (update ω a j a) (η' a) / q (update ω a j a) (η a))) ∂lab η'
    · nth_rw 1 [← update_eq_self a η']; rw [lab_update _ _ _ h]; congr! 3 with ω j; have := q_pos j (η a); rw [update_self]; /-> ω : Ω;  j : Label;  a✝ : j ∈ Finset.univ;  this : 0 < q j (η a)  ⊢ q j (η' a) * F (update ω a j) = q j (η a) * (F (update ω a j) * (q j (η' a) / q j (η a))) -/ field_simp

def labK : Kernel Cfg Ω := ⟨fun θ => lab (eta θ), by
  --> ⊢ Measurable fun θ => lab (eta θ)
  refine .measure_of_isPiSystem_of_isProbabilityMeasure generateFrom_squareCylinders.symm
    (isPiSystem_squareCylinders (fun _ => MeasurableSpace.isPiSystem_measurableSet) fun _ => by simp) ?_
  --> ⊢ ∀ s ∈ squareCylinders fun i => {s | MeasurableSet s}, Measurable fun a => (lab (eta a)) s
  rintro _ ⟨S, A, -, rfl⟩
  --> S : Finset Bond;  A : (i : Bond) → Set ((fun a => Label) i)
  --> ⊢ Measurable fun a => (lab (eta a)) ((↑S).pi A)
  simp only [Measure.infinitePi_pi _ fun _ _ => .of_discrete, PMF.toMeasure_apply_fintype]
  --> ⊢ Measurable fun a => ∏ x ∈ S, ∑ x_1, (A x).indicator (⇑(pm (eta a x))) x_1
  refine S.measurable_prod fun e _ => Finset.measurable_sum _ fun j _ => ?_
  --> e : Bond;  x✝¹ : e ∈ S;  j : Label;  x✝ : j ∈ Finset.univ
  --> ⊢ Measurable fun a => (A e).indicator (⇑(pm (eta a e))) j
  by_cases h : j ∈ A e <;> simp [h, pm]; /-> h : j ∈ A e  ⊢ Measurable fun a => ENNReal.ofReal (q j (eta a e)) -/ fun_prop⟩
instance labK_markov : IsMarkovKernel labK := ⟨fun _ => inferInstanceAs (IsProbabilityMeasure (lab _))⟩

variable {F : Ω → Cfg → ℝ}
@[irreducible] def joint : Measure (Ω × Cfg) := (state ⊗ₘ labK).map .swap
instance joint_prob : IsProbabilityMeasure joint := by unfold joint; /-> ⊢ IsProbabilityMeasure (Measure.map Prod.swap (state ⊗ₘ labK)) -/ exact Measure.isProbabilityMeasure_map (by fun_prop)
def qu (ω : Ω) : Measure Cfg := joint.condKernel ω
instance qu_prob (ω) : IsProbabilityMeasure (qu ω) := by unfold qu; /-> ⊢ IsProbabilityMeasure (joint.condKernel ω) -/ infer_instance

theorem bm_qu (h : BM fun p : Ω × Cfg => F p.1 p.2 := by bmc) : BM fun ω => ∫ θ, F ω θ ∂qu ω :=
  ⟨h.1.stronglyMeasurable.integral_kernel_prod_right'.measurable, h.2.imp fun C h ω => by
    --> ⊢ |∫ (θ : Cfg), F ω θ ∂qu ω| ≤ C
    simpa using norm_integral_le_of_norm_le_const (μ := qu ω) (f := F ω) (.of_forall fun θ => h (ω, θ))⟩
theorem fub (F : Ω → Cfg → ℝ) (h : BM fun p : Ω × Cfg => F p.1 p.2) :
    ∫ ω, ∫ θ, F ω θ ∂qu ω ∂joint.fst = ∫ θ, ∫ ω, F ω θ ∂lab (eta θ) ∂state := by
  refine (Measure.integral_condKernel h.integrable).trans ?_
  --> ⊢ ∫ (x : Ω × Cfg), F x.1 x.2 ∂joint = ∫ (θ : Cfg), ∫ (ω : Ω), F ω θ ∂lab (eta θ) ∂state
  rw [joint, integral_map (by fun_prop) h.1.aestronglyMeasurable]
  --> ⊢ ∫ (x : Cfg × Ω), F x.swap.1 x.swap.2 ∂state ⊗ₘ labK = ∫ (θ : Cfg), ∫ (ω : Ω), F ω θ ∂lab (eta θ) ∂state
  exact Measure.integral_compProd (h.comp measurable_swap).integrable
theorem eta_aut (g : Aut) (θ : Cfg) : eta (θ ∘ g.site) = eta θ ∘ g.bond := by ext; simp only [eta, comp, g.tip_bond]; /-> x✝ : Bond  ⊢ θ (g.site (tip x✝)) - θ (g.site x✝.1) = θ (g.site (tip x✝)) - θ (g.bond x✝).1 -/ rfl

theorem joint_aut (g : Aut) (F : Ω → Cfg → ℝ) (h : BM fun p : Ω × Cfg => F p.1 p.2) :
    ∫ ω, ∫ θ, F (ω ∘ g.bond) (θ ∘ g.site) ∂qu ω ∂joint.fst = ∫ ω, ∫ θ, F ω θ ∂qu ω ∂joint.fst := by
  rw [fub F h, fub _ (h.comp (k := fun p : Ω × Cfg => (p.1 ∘ g.bond, p.2 ∘ g.site)) (by simp only [comp_def]; /-> ⊢ Measurable fun p => (fun x => p.1 (g.bond x), fun x => p.2 (g.site x)) -/ fun_prop))]
  --> ⊢ ∫ (θ : Cfg), ∫ (ω : Ω), F (ω ∘ ⇑g.bond) (θ ∘ ⇑g.site) ∂lab (eta θ) ∂state = ∫ (θ : Cfg), ∫ (ω : Ω), F ω θ ∂lab (eta θ) ∂state
  refine .trans ?_ (MeasurePreserving.integral_comp' (f := .arrowCongr' g.site.symm (.refl _)) (XY.state_aut g) _)
  --> ⊢ … = ∫ (x : Site → Angle), ∫ (ω : Ω), F ω ((MeasurableEquiv.arrowCongr' g.site.symm (MeasurableEquiv.refl Angle)) x) ∂lab (eta ((MeasurableEquiv.arrowCongr' g.site.symm (MeasurableEquiv.refl Angle)) x)) ∂state
  congr 1 with θ
  --> θ : Cfg  ⊢ … = ∫ (ω : Ω), F ω (… θ) ∂lab (eta (… θ))
  exact MeasurePreserving.integral_comp' (f := .arrowCongr' g.bond.symm (.refl _)) (ν := lab (eta (θ ∘ g.site)))
    ⟨by fun_prop, eta_aut g θ ▸ Measure.map_infinitePi_infinitePi_of_inj g.bond.injective⟩ (F · (θ ∘ g.site))

theorem joint_inv (g : Aut) : MeasurePreserving (· ∘ g.bond) joint.fst joint.fst :=
  have m : Measurable fun ω : Ω => ω ∘ g.bond := by simp only [comp_def]; /-> ⊢ Measurable fun ω x => ω (g.bond x) -/ fun_prop
  ⟨m, ext_of_forall_integral_eq_of_IsFiniteMeasure fun f => by
    --> ⊢ ∫ (x : Bond → Label), f x ∂Measure.map (fun x => x ∘ ⇑g.bond) joint.fst = ∫ (x : Bond → Label), f x ∂joint.fst
    rw [integral_map m.aemeasurable (by fun_prop)]; /-> ⊢ ∫ (x : Ω), f (x ∘ ⇑g.bond) ∂joint.fst = ∫ (x : Bond → Label), f x ∂joint.fst -/ simpa using joint_aut g (fun ω _ => f ω) (by bmc)⟩
/-- `open Mag.Stein` makes this an instance. -/
scoped instance law : Law := lawOf joint_inv

theorem qu_aut (g : Aut) (h : BM fun p : Ω × Cfg => F p.1 p.2) :
    ∀ᵐ ω ∂Pr, ∫ θ, F (ω ∘ g.bond) θ ∂qu (ω ∘ g.bond) = ∫ θ, F (ω ∘ g.bond) (θ ∘ g.site) ∂qu ω := by
  have b1 := (bm_qu h).comp (joint_inv g).1
  --> b1 : BM fun b => ∫ (θ : Cfg), F (b ∘ ⇑g.bond) θ ∂qu (b ∘ ⇑g.bond)
  have b2 := bm_qu (F := fun ω θ => F (ω ∘ g.bond) (θ ∘ g.site)) (by simp only [comp_def]; /-> ⊢ BM fun p => F (fun x => p.1 (g.bond x)) fun x => p.2 (g.site x) -/ bm)
  --> b2 : BM fun ω => ∫ (θ : Cfg), F (ω ∘ ⇑g.bond) (θ ∘ ⇑g.site) ∂qu ω
  refine ae_of_test b1 b2 fun T hT _ => ?_
  --> T : (Bond → Label) → ℝ;  hT : BM T
  --> x✝ : ∀ (a : Bond → Label), ∫ (θ : Cfg), F (a ∘ ⇑g.bond) θ ∂qu (a ∘ ⇑g.bond) - ∫ (θ : Cfg), F (a ∘ ⇑g.bond) (θ ∘ ⇑g.site) ∂qu a = T a
  --> ⊢ ∫ (a : Bond → Label), T a * ∫ (θ : Cfg), F (a ∘ ⇑g.bond) θ ∂qu (a ∘ ⇑g.bond) ∂Pr = ∫ (a : Bond → Label), T a * ∫ (θ : Cfg), F (a ∘ ⇑g.bond) (θ ∘ ⇑g.site) ∂qu a ∂Pr
  simpa [comp_assoc, show joint.fst = Pr from rfl, integral_const_mul] using
    ((joint_aut g (fun ω θ => T (ω ∘ g.bond.symm) * F ω θ) (.mul (by simp only [comp_def]; bm) h)).trans (integral_aut g _).symm).symm

attribute [irreducible] qu

variable {F : Pt → ℝ} (g : Aut) (e : Bond)
@[fun_prop] theorem measurable_act : Measurable (act g) := by unfold act comp; fun_prop
/-- The mean given the labels. -/
abbrev Q (F : Pt → ℝ) (ω : Ω) : ℝ := ∫ θ, F (ω, θ) ∂qu ω
theorem bm_Q (h : BM F) : BM (Q F) := bm_qu h
unseal qu in
theorem int_Q (h : BM F) : ∫ ω, Q F ω ∂Pr = ∫ p, F p ∂joint := Measure.integral_condKernel h.integrable
theorem int_joint (h : BM F) : ∫ p, F p ∂joint = ∫ θ, ∫ ω, F (ω, θ) ∂lab (eta θ) ∂state := (int_Q h).symm.trans (fub F.curry h)
theorem int_fst {f : Ω → ℝ} (h : BM f) : ∫ p, f p.1 ∂joint = ∫ ω, f ω ∂Pr := by rw [← int_Q (by bm)]; /-> ⊢ ∫ (ω : Ω), Q (fun p => f p.1) ω ∂Pr = ∫ (ω : Ω), f ω ∂Pr -/ simp [Q]
theorem int_snd {f : Cfg → ℝ} (h : BM f) : ∫ p, f p.2 ∂joint = ∫ θ, f θ ∂state := by rw [int_joint (by bm)]; /-> ⊢ ∫ (θ : Cfg), ∫ (ω : Ω), f (ω, θ).2 ∂lab (eta θ) ∂state = ∫ (θ : Cfg), f θ ∂state -/ simp
theorem int_act (h : BM F) : ∫ p, F (act g p) ∂joint = ∫ p, F p ∂joint := by
  rw [← int_Q h, ← int_Q (by bm)]; /-> ⊢ ∫ (ω : Ω), Q (fun p => F (act g p)) ω ∂Pr = ∫ (ω : Ω), Q F ω ∂Pr -/ exact joint_aut g F.curry h
theorem int_resample (h : BM F) : ∫ p, F p ∂joint = ∫ p, ∑ j, q j (eta p.2 e) * F (update p.1 e j, p.2) ∂joint := by
  rw [int_joint h, int_joint (.sum _ fun j _ => .mul (by bmc) (by bm))]; congr 1 with θ
  --> θ : Cfg
  --> ⊢ ∫ (ω : Ω), F (ω, θ) ∂lab (eta θ) = ∫ (ω : Ω), ∑ i, q i (eta (ω, θ).2 e) * F (update (ω, θ).1 e i, (ω, θ).2) ∂lab (eta θ)
  simpa using lab_update (eta θ) e (eta θ e) (F := fun ω => F (ω, θ)) (by bm)
end Stein
end Mag
end
end

section -- Stein.Cond
/-! Conditional means, and the DLR equations given the labels. -/
noncomputable section
namespace Mag.Stein
open MeasureTheory Real Function Finset Numerics
open XY (Cfg eta state haar bonds mem_bonds)
variable {A B : Finset Site} {F G : Pt → ℝ} (g : Aut) (e f : Bond) (s : Site) (τ θ : Cfg) (p : Pt)

theorem mem_tips {e s} : s ∈ tips e ↔ s = e.1 ∨ s = tip e := by simp [tips]
theorem sum_tip : ∑ i, tip e i = ∑ i, e.1 i + 1 := by simp [tip, unit, sum_add_distrib]
theorem tip_ne : e.1 ≠ tip e := fun h => by simpa [← h] using sum_tip e
theorem bond_ext {e f : Bond} (h : e.1 = f.1) (k : tip e = tip f) : e = f :=
  Prod.ext h (by simpa [tip, h, unit, Pi.single_apply] using congrFun k e.2)
@[simp] theorem card_tips : #(tips e) = 2 := card_pair (tip_ne e)
@[simp] theorem card_star : #(bonds {s}) = 6 := by have := XY.sum_bonds_single s 1; norm_num at this; /-> this : ↑(#(bonds {s})) = 6 -/ exact_mod_cast this
theorem bonds_union : bonds (A ∪ B) = bonds A ∪ bonds B := by ext; /-> a✝ : Bond  ⊢ a✝ ∈ bonds (A ∪ B) ↔ a✝ ∈ bonds A ∪ bonds B -/ grind [mem_bonds]
theorem bonds_eq : bonds A = A.biUnion (bonds {·}) := by ext; simp only [mem_biUnion, mem_bonds]; /-> a✝ : Bond  ⊢ a✝.1 ∈ A ∨ tip a✝ ∈ A ↔ ∃ a ∈ A, a✝.1 ∈ {a} ∨ tip a✝ ∈ {a} -/ grind
@[simp] theorem bond_fst : (g.bond e).1 = g.site e.1 := rfl
theorem tips_aut : tips (g.bond e) = (tips e).map g.site.toEmbedding := by simp [tips, g.tip_bond]
theorem bonds_aut : bonds (A.map g.site.toEmbedding) = (bonds A).map g.bond.toEmbedding :=
  ext <| g.bond.surjective.forall.2 <| by simp [mem_bonds, g.tip_bond]

@[simp] theorem put_fst : (put A τ p).1 = p.1 := rfl
theorem put_put (h : B ⊆ A) (σ τ p) : put A σ (put B τ p) = put A σ p := by unfold put; congr 1 with s; /-> s : Site  ⊢ (if s ∈ A then σ s else (p.1, fun s => if s ∈ B then τ s else p.2 s).2 s) = if s ∈ A then σ s else p.2 s -/ grind
theorem put_comm (h : Disjoint A B) (σ τ p) : put A σ (put B τ p) = put B τ (put A σ p) := by
  unfold put; congr 1 with s; /-> s : Site  ⊢ (if s ∈ A then σ s else (p.1, fun s => if s ∈ B then τ s else p.2 s).2 s) = if s ∈ B then τ s else (p.1, fun s => if s ∈ A then σ s else p.2 s).2 s -/ grind [disjoint_left]
theorem eta_put {e} (h : e ∉ bonds A) (τ p) : eta (put A τ p).2 e = eta p.2 e := by simp_all [mem_bonds, eta, put]
theorem xi_put {e} (h : e ∉ bonds A) (τ p) : xi e (put A τ p).2 = xi e p.2 := by simp_all [mem_bonds, xi, grad, lift, put]
@[simp] theorem coe_xi : (xi e θ : Angle) = eta θ e := by simp [xi, grad, lift, eta]
theorem abs_lift : |lift θ s| ≤ π := Angle.abs_toReal_le_pi _
theorem abs_xi : |xi e θ| ≤ 2 * π := by grw [xi, grad, abs_sub, abs_lift, abs_lift, two_mul]
@[simp] theorem xi_aut : xi e (θ ∘ g.site) = xi (g.bond e) θ := by simp [xi, grad, lift, g.tip_bond]
@[fun_prop] theorem bm_lift {α} [MeasurableSpace α] {θ : α → Cfg} (h : Measurable θ) : BM fun a => lift (θ a) s := by unfold lift; /-> ⊢ BM fun a => (θ a s).toReal -/ bm
@[fun_prop] theorem bm_xi : BM (xi e) := by unfold xi grad; /-> ⊢ BM fun θ => lift θ (tip e) - lift θ e.1 -/ bm
@[fun_prop] theorem continuous_put {X} [TopologicalSpace X] {τ : X → Cfg} {p : X → Pt} (h : Continuous τ) (k : Continuous p) :
    Continuous fun a => put A (τ a) (p a) := k.fst.prodMk (continuous_pi fun _ => by split <;> fun_prop)
@[fun_prop] theorem measurable_put {X} [MeasurableSpace X] {τ : X → Cfg} {p : X → Pt} (h : Measurable τ) (k : Measurable p) :
    Measurable fun a => put A (τ a) (p a) := k.fst.prodMk (measurable_pi_lambda _ fun _ => by split <;> fun_prop)
theorem bm_lab {α} [MeasurableSpace α] {j : α → Label} (f : Label → α → ℝ) (h : ∀ j, BM (f j)) (k : Measurable j) : BM fun a => f (j a) a := by
  simpa using (by bm : BM fun a => ∑ i, if j a = i then f i a else 0)
@[fun_prop] theorem bm_mK {α} [MeasurableSpace α] {X : α → Label} (h : Measurable X) : BM fun a => mK (X a) := .label (mK ·) h
@[fun_prop] theorem bm_div_mK {α} [MeasurableSpace α] {X : α → Label} {f} (k : BM f) (h : Measurable X) : BM fun a => f a / mK (X a) :=
  k.mul (.label (mK ·)⁻¹ h)
theorem bm_int {α β} [MeasurableSpace α] [MeasurableSpace β] (P : Measure β) [IsFiniteMeasure P] {f : α → β → ℝ}
    (h : BM fun p : α × β => f p.1 p.2) : BM (∫ b, f · b ∂P) :=
  ⟨h.1.stronglyMeasurable.integral_prod_right'.measurable, h.2.elim fun C h =>
    ⟨C * P.real .univ, fun a => norm_integral_le_of_norm_le_const (f := f a) (.of_forall fun b => h (a, b))⟩⟩
theorem int_put (A) (F : Pt → ℝ) (p) : ∫ τ, F (put A τ p) ∂haar = ∫ τ, F (p.1, p.2 + XY.cut A τ) ∂haar := by
  rw [← integral_add_left_eq_self _ p.2]; unfold put XY.cut; congr! 5; /-> x✝¹ : Cfg;  x✝ : Site  ⊢ (if x✝ ∈ A then (p.2 + x✝¹) x✝ else p.2 x✝) = (p.2 + fun s => if s ∈ A then x✝¹ s else 0) x✝ -/ simp [add_ite]

theorem ext_bm {α β : Type} [MeasurableSpace α] [MeasurableSpace β] {P : Measure α} {P' : Measure β} [IsFiniteMeasure P] [IsFiniteMeasure P']
    {X : α → Cfg} {Y : β → Cfg} {a b} (hX : Measurable X) (hY : Measurable Y) (ha : BM a) (hb : BM b) (a0 : ∀ x, 0 ≤ a x) (b0 : ∀ x, 0 ≤ b x)
    (h : ∀ F ∈ Set.range (TopologicalSpace.denseSeq C(Cfg, ℝ)), ∫ x, a x * F (X x) ∂P = ∫ x, b x * F (Y x) ∂P') {F} (hF : BM F) :
    ∫ x, a x * F (X x) ∂P = ∫ x, b x * F (Y x) ∂P' := by
  have k {α : Type} [MeasurableSpace α] (P : Measure α) [IsFiniteMeasure P] {X : α → Cfg} {a} (hX : Measurable X) (ha : BM a) (a0 : ∀ x, 0 ≤ a x) :
      ∃ ν, IsFiniteMeasure ν ∧ ∀ F, BM F → ∫ x, a x * F (X x) ∂P = ∫ θ, F θ ∂ν :=
    ⟨_, @Measure.isFiniteMeasure_map _ _ _ _ _ (isFiniteMeasure_withDensity_ofReal (μ := P) ha.integrable.2) X, fun F hF => by
      --> P✝ : Measure α✝;  X✝ : α✝ → Cfg;  a✝ : α✝ → ℝ;  hX✝ : Measurable X✝;  ha✝ : BM a✝
      --> a0✝ : ∀ (x : α✝), 0 ≤ a✝ x
      --> h : ∀ F ∈ …, ∫ (x : α✝), a✝ x * F (X✝ x) ∂P✝ = ∫ (x : β), b x * F (Y x) ∂P';  hF✝ : BM F✝
      --> ⊢ ∫ (x : α), a x * F (X x) ∂P = ∫ (θ : Cfg), F θ ∂Measure.map X (P.withDensity fun x => ENNReal.ofReal (a x))
      rw [integral_map hX.aemeasurable hF.1.aestronglyMeasurable, integral_withDensity_eq_integral_toReal_smul ha.1.ennreal_ofReal (by simp)]; /-> ⊢ ∫ (x : α), a x * F (X x) ∂P = ∫ (x : α), (ENNReal.ofReal (a x)).toReal • F (X x) ∂P -/ simp [a0]⟩
  obtain ⟨⟨ν, _, e⟩, ν', _, e'⟩ := k P hX ha a0, k P' hY hb b0
  --> ν : Measure Cfg;  left✝¹ : IsFiniteMeasure ν
  --> e : ∀ (F : Cfg → ℝ), BM F → ∫ (x : α), a x * F (X x) ∂P = ∫ (θ : Cfg), F θ ∂ν;  ν' : Measure Cfg
  --> left✝ : IsFiniteMeasure ν'
  --> e' : ∀ (F : Cfg → ℝ), BM F → ∫ (x : β), b x * F (Y x) ∂P' = ∫ (θ : Cfg), F θ ∂ν'
  have := (TopologicalSpace.denseRange_denseSeq _).equalizer (XY.continuous_int (ν := ν)) (XY.continuous_int (ν := ν')) <| funext fun n =>
    (e _ (by bmc)).symm.trans ((h _ ⟨n, rfl⟩).trans (e' _ (by bmc)))
  --> this : (fun f => ∫ (x : Cfg), f x ∂ν) = fun f => ∫ (x : Cfg), f x ∂ν'
  rw [e F hF, e' F hF, ext_of_forall_integral_eq_of_IsFiniteMeasure fun f => congrFun this f.1]

def Free (A : Finset Site) (F : Pt → ℝ) : Prop := ∀ τ p, F (put A τ p) = F p

variable [Lab] (g : Aut) (e : Bond) (s : Site) (p : Pt)
@[fun_prop] theorem bm_J {α} [MeasurableSpace α] {j : α → Label} {t : α → Angle} (h : Measurable j) (k : Measurable t) : BM fun a => J (j a) (t a) :=
  (by bmc : BM fun p : _ × _ => J p.1 p.2).comp (h.prodMk k)
@[fun_prop] theorem bm_hh {α} [MeasurableSpace α] {j : α → Label} {t : α → Angle} (h : Measurable j) (k : Measurable t) : BM fun a => hh (j a) (t a) :=
  (by bmc : BM fun p : _ × _ => hh p.1 p.2).comp (h.prodMk k)
@[fun_prop] theorem bm_q {α} [MeasurableSpace α] {j : α → Label} {t : α → Angle} (h : Measurable j) (k : Measurable t) : BM fun a => q (j a) (t a) :=
  (by bmc : BM fun p : _ × _ => q p.1 p.2).comp (h.prodMk k)
@[fun_prop] theorem bm_ww {α} [MeasurableSpace α] {j : α → Label} {t : α → Angle} (h : Measurable j) (k : Measurable t) : BM fun a => ww (j a) (t a) := by
  unfold ww; /-> ⊢ BM fun a => q (j a) (t a) * rexp (3 * (t a).cos) -/ bm
@[fun_prop] theorem bm_dft : BM (dft e) := by unfold dft dd; /-> ⊢ BM fun p => mK ↑(p.1 e) * xi e p.2 - J (p.1 e) ↑(xi e p.2) -/ bm
@[fun_prop] theorem bm_big (s) : BM (big s e) := by unfold big; /-> ⊢ BM fun p => max 0 (|dft e p| - s) -/ bm
@[simp] theorem dft_act : dft e (act g p) = dft (g.bond e) p := by simp [dft]
@[simp] theorem big_act (s) : big s e (act g p) = big s (g.bond e) p := by simp [big]
theorem dft_put {e} (h : e ∉ bonds A) (τ p) : dft e (put A τ p) = dft e p := by simp [dft, xi_put h]
@[fun_prop] theorem continuous_wgt : Continuous (wgt A) := by unfold wgt; /-> ⊢ Continuous fun p => ∏ e ∈ bonds A, ww (p.1 e) (eta p.2 e) -/ fun_prop
@[fun_prop] theorem bm_wgt : BM (wgt A) := by bmc
theorem wgt_pos (A p) : 0 < wgt A p := prod_pos fun _ _ => ww_pos ..
@[fun_prop] theorem continuous_zz : Continuous (zz A) := XY.continuous_param (by fun_prop)
theorem zz_pos (A p) : 0 < zz A p := by
  simpa only [exp_log (wgt_pos ..), zz] using XY.exp_int_pos (ν := haar) (.log (f := fun τ => wgt A (put A τ p)) (by fun_prop) fun _ => (wgt_pos ..).ne')
theorem bm_div_zz (h : BM F) : BM fun p => F p / zz A p := h.mul (.of_continuous (continuous_zz.inv₀ fun _ => (zz_pos ..).ne'))
@[fun_prop] theorem bm_T (h : BM F) : BM (T A F) := bm_div_zz (bm_int _ (by bm))
@[fun_prop] theorem bm_wall : BM (wall s) := (bm_div_zz (by bm)).div_const _
theorem wall_pos : 0 < wall s p := div_pos (div_pos (wgt_pos ..) (zz_pos ..)) two_pi_pos

@[simp] theorem T_const (c p) : T A (fun _ => c) p = c := by rw [T, integral_const_mul]; /-> ⊢ (c * ∫ (a : Cfg), wgt A (put A a p) ∂haar) / zz A p = c -/ exact mul_div_cancel_right₀ _ (zz_pos ..).ne'
theorem T_mono (h : ∀ p, F p ≤ G p) (p) (hF : BM F := by bm) (hG : BM G := by bm) : T A F p ≤ T A G p :=
  div_le_div_of_nonneg_right (int_le _ fun _ => mul_le_mul_of_nonneg_right (h _) (wgt_pos ..).le) (zz_pos ..).le
theorem abs_T_le {c p} (h : ∀ θ, |F (p.1, θ)| ≤ c) : |T A F p| ≤ c := by
  rw [T, abs_div, abs_of_pos (zz_pos ..), div_le_iff₀ (zz_pos ..), zz, ← integral_const_mul]
  --> ⊢ |∫ (τ : Cfg), F (put A τ p) * wgt A (put A τ p) ∂haar| ≤ ∫ (a : Cfg), c * wgt A (put A a p) ∂haar
  exact norm_integral_le_of_norm_le (G := ℝ) (by bm) (.of_forall fun τ => norm_mul_le_of_le (h _) (abs_of_pos (wgt_pos ..)).le)
theorem T_mul (h : Free A G) (p) : T A (fun p => G p * F p) p = G p * T A F p := by simp only [T, h _ _, mul_assoc, integral_const_mul, mul_div_assoc]
theorem T_empty : T ∅ F = F := by ext; /-> x✝ : Pt  ⊢ T ∅ F x✝ = F x✝ -/ simp [T, zz, put, wgt, bonds]
theorem T_put (h : B ⊆ A) : Free B (T A F) := fun _ _ => by simp only [T, zz, put_put h]
theorem T_far (h : Disjoint (bonds A) (bonds B)) (k : Free B F) : Free B (T A F) := fun τ p => by
  --> ⊢ T A F (put B τ p) = T A F p
  have d : Disjoint A B := disjoint_left.2 fun s a b => disjoint_left.1 h ((mem_bonds (e := (s, 0))).2 (.inl a)) (mem_bonds.2 (.inl b))
  have w p : wgt A (put B τ p) = wgt A p := prod_congr rfl fun e he => by simp [eta_put (disjoint_left.1 h he)]
  simp only [T, zz, put_comm d, k _ _, w]
theorem wgt_act : wgt A (act g p) = wgt (A.map g.site.toEmbedding) p := by simp [wgt, bonds_aut, eta_aut]
theorem put_act : put A (τ ∘ g.site) (act g p) = act g (put (A.map g.site.toEmbedding) τ p) := by simp [put, act, comp_def]
theorem int_put_act (F : Pt → ℝ) : ∫ τ, F (put A τ (act g p)) ∂haar = ∫ τ, F (act g (put (A.map g.site.toEmbedding) τ p)) ∂haar := by
  simp only [← put_act]
  --> ⊢ ∫ (τ : Cfg), F (put A τ (act g p)) ∂haar = ∫ (τ : Cfg), F (put A (τ ∘ ⇑g.site) (act g p)) ∂haar
  exact (MeasurePreserving.integral_comp' (f := .arrowCongr' g.site.symm (.refl _))
    ((AddMonoidHom.mk' (fun τ : Cfg => τ ∘ g.site) fun _ _ => rfl).measurePreserving (by simp; fun_prop) g.site.injective.surjective_comp_right (by simp)) _).symm
theorem zz_act : zz A (act g p) = zz (A.map g.site.toEmbedding) p := by simp only [zz, int_put_act g p (wgt A), wgt_act]
theorem T_act : T A F (act g p) = T (A.map g.site.toEmbedding) (fun p => F (act g p)) p := by
  simp only [T, zz_act, int_put_act g p fun p => F p * wgt A p, wgt_act]
@[simp] theorem wall_act : wall s (act g p) = wall (g.site s) p := by
  have := put_act (A := {s}) (fun _ => π) g p; simp [comp_def] at this; /-> this : put {s} (fun x => ↑π) (act g p) = act g (put {g.site s} (fun x => ↑π) p) -/ simp [wall, zz_act, this, wgt_act]

theorem joint_turn (A τ) (h : BM F) : ∫ p, F (p.1, p.2 + XY.cut A τ) * (wgt A (p.1, p.2 + XY.cut A τ) / wgt A p) ∂joint = ∫ p, F p ∂joint := by
  rw [int_joint h, int_joint (.mul (by bm) (.of_continuous (by fun_prop (disch := intros; /-> x✝ : Pt  ⊢ wgt A x✝ ≠ 0 -/ exact (wgt_pos ..).ne'))))]
  --> ⊢ ∫ (θ : Cfg), ∫ (ω : Ω), F ((ω, θ).1, (ω, θ).2 + XY.cut A τ) * (wgt A ((ω, θ).1, (ω, θ).2 + XY.cut A τ) / wgt A (ω, θ)) ∂lab (eta θ) ∂state = ∫ (θ : Cfg), ∫ (ω : Ω), F (ω, θ) ∂lab (eta θ) ∂state
  refine .trans ?_ (XY.state_turn (Λ := A) (τ := XY.cut A τ) (fun _ => (if_neg ·)) _)
  --> ⊢ … = ∫ (θ : Cfg), (∫ (ω : Ω), F (ω, θ + XY.cut A τ) ∂lab (eta (θ + XY.cut A τ))) * rexp (XY.ham A (θ + XY.cut A τ) - XY.ham A θ) ∂state
  congr 1 with θ
  --> θ : Cfg
  --> ⊢ ∫ (ω : Ω), F ((ω, θ).1, (ω, θ).2 + XY.cut A τ) * (wgt A ((ω, θ).1, (ω, θ).2 + XY.cut A τ) / wgt A (ω, θ)) ∂lab (eta θ) = (∫ (ω : Ω), F (ω, θ + XY.cut A τ) ∂lab (eta (θ + XY.cut A τ))) * rexp (XY.ham A (θ + XY.cut A τ) - XY.ham A θ)
  rw [← lab_dens (bonds A) (η := eta θ) (η' := eta (θ + _)) (by simp +contextual [mem_bonds, eta, XY.cut]) (by bm), ← integral_mul_const]
  --> ⊢ … = ∫ (a : Ω), (F (a, θ + XY.cut A τ) * ∏ e ∈ bonds A, q (a e) (eta (θ + XY.cut A τ) e) / q (a e) (eta θ e)) * … ∂lab (eta θ)
  simp only [wgt, ww, XY.ham, exp_sub, exp_sum, prod_div_distrib, prod_mul_distrib, mul_div_mul_comm, mul_assoc]
theorem int_T (A) (h : BM F) : ∫ p, T A F p ∂joint = ∫ p, F p ∂joint := by
  have b := bm_div_zz (A := A) (.const 1)
  --> b : BM fun p => 1 / zz A p
  have z p τ : zz A (p.1, p.2 + XY.cut A τ) = zz A p := by simp +contextual [zz, put, XY.cut]
  obtain ⟨Z, b, hZ⟩ : ∃ Z, BM Z ∧ ∀ p, Z p = 1 / zz A p := ⟨_, b, fun _ => rfl⟩
  calc
    _ = ∫ p, ∫ τ, F (p.1, p.2 + XY.cut A τ) * wgt A (p.1, p.2 + XY.cut A τ) * Z p ∂haar ∂joint := by
      simp only [T, int_put A fun p => F p * wgt A p, integral_mul_const, hZ, div_eq_mul_inv, one_mul]
    _ = ∫ τ, ∫ p, F p * Z p * wgt A (p.1, p.2 + XY.cut A (-τ)) ∂joint ∂haar := by
      rw [integral_integral_swap (by unfold uncurry; bm)]; congr 1 with τ
      --> τ : Cfg
      --> ⊢ ∫ (x : Ω × Cfg), F (x.1, x.2 + XY.cut A τ) * wgt A (x.1, x.2 + XY.cut A τ) * Z x ∂joint = …
      refine .trans (congrArg _ (funext fun p => ?_)) (joint_turn A τ (by bm))
      --> p : Ω × Cfg
      --> ⊢ F (p.1, p.2 + XY.cut A τ) * wgt A (p.1, p.2 + XY.cut A τ) * Z p = F (p.1, p.2 + XY.cut A τ) * Z (p.1, p.2 + XY.cut A τ) * wgt A ((p.1, p.2 + XY.cut A τ).1, (p.1, p.2 + XY.cut A τ).2 + XY.cut A (-τ)) * (wgt A (p.1, p.2 + XY.cut A τ) / wgt A p)
      have := wgt_pos A p
      --> this : 0 < wgt A p
      simp only [hZ, z, show p.2 + XY.cut A τ + XY.cut A (-τ) = p.2 by ext s; by_cases h : s ∈ A <;> simp [XY.cut, h]]; /-> ⊢ … * (1 / zz A p) = F (p.1, p.2 + XY.cut A τ) * (1 / zz A p) * wgt A (p.1, p.2) * … -/ field_simp
    _ = _ := by
      rw [integral_integral_swap (by unfold uncurry; bm)]; congr 1 with p
      --> p : Ω × Cfg  ⊢ ∫ (x : Cfg), F p * Z p * wgt A (p.1, p.2 + XY.cut A (-x)) ∂haar = F p
      rw [integral_const_mul, ← integral_neg_eq_self]; /-> ⊢ F p * Z p * ∫ (x : Cfg), wgt A (p.1, p.2 + XY.cut A (- -x)) ∂haar = F p -/ simp [← int_put, ← zz.eq_1, hZ, (zz_pos A p).ne']
theorem int_mul_T (h : Free A G) (hF : BM F := by bm) (hG : BM G := by bm) : ∫ p, G p * T A F p ∂joint = ∫ p, G p * F p ∂joint := by
  simpa only [T_mul h] using int_T A (hG.mul hF)

def Good (ω : Ω) : Prop := ∀ A F, BM F → ∫ θ, T A F (ω, θ) ∂qu ω = ∫ θ, F (ω, θ) ∂qu ω
theorem Good.mul {ω} (k : Good ω) (h : Free A G) (F) (hF : BM F := by bm) (hG : BM G := by bm) :
    ∫ θ, G (ω, θ) * T A F (ω, θ) ∂qu ω = ∫ θ, G (ω, θ) * F (ω, θ) ∂qu ω := by simpa only [T_mul h] using k A _ (hG.mul hF)
theorem int_mul_Q {t : Ω → ℝ} (ht : BM t) (h : BM F) : ∫ ω, t ω * Q F ω ∂Pr = ∫ p, t p.1 * F p ∂joint := by
  rw [← int_Q (by bm)]; /-> ⊢ ∫ (ω : Ω), t ω * Q F ω ∂Pr = ∫ (ω : Ω), Q (fun p => t p.1 * F p) ω ∂Pr -/ simp only [Q, integral_const_mul]
theorem good : ∀ᵐ ω ∂Pr, Good ω := ae_all_iff.2 fun A => by
  --> ⊢ ∀ᵐ (a : Ω) ∂Pr, ∀ (F : Pt → ℝ), BM F → ∫ (θ : Cfg), T A F (a, θ) ∂qu a = ∫ (θ : Cfg), F (a, θ) ∂qu a
  have k (f : C(Cfg, ℝ)) : ∀ᵐ ω ∂Pr, Q (T A (f ·.2)) ω = Q (f ·.2) ω := by
    have b : BM fun p : Pt => f p.2 := by bmc
    refine ae_of_test (bm_Q (bm_T b)) (bm_Q b) fun t ht _ => ?_
    --> t : Ω → ℝ;  ht : BM t;  x✝ : ∀ (a : Ω), Q (T A fun x => f x.2) a - Q (fun x => f x.2) a = t a
    --> ⊢ ∫ (a : Ω), t a * Q (T A fun x => f x.2) a ∂Pr = ∫ (a : Ω), t a * Q (fun x => f x.2) a ∂Pr
    rw [int_mul_Q ht b, int_mul_Q ht (bm_T b), int_mul_T (G := (t ·.1)) (fun _ _ => rfl) b]
  filter_upwards [ae_all_iff.2 fun n => k (TopologicalSpace.denseSeq _ n)] with ω h F hF
  --> ω : Ω
  --> h : ∀ (i : ℕ), Q (T A fun x => (TopologicalSpace.denseSeq C(Cfg, ℝ) i) x.2) ω = Q (fun x => (TopologicalSpace.denseSeq C(Cfg, ℝ) i) x.2) ω
  --> F : Pt → ℝ;  hF : BM F  ⊢ ∫ (θ : Cfg), T A F (ω, θ) ∂qu ω = ∫ (θ : Cfg), F (ω, θ) ∂qu ω
  have b : BM fun z : Cfg × Cfg => wgt A (put A z.2 (ω, z.1)) * (1 / zz A (ω, z.1)) := .mul (by bm) ((bm_div_zz (.const 1)).comp (by fun_prop))
  have m : Measurable fun z : Cfg × Cfg => (put A z.2 (ω, z.1)).2 := (measurable_put measurable_snd (by fun_prop)).snd
  have e {f : Cfg → ℝ} (h : BM f) := integral_prod (μ := qu ω) (ν := haar) _ (b.mul (h.comp m)).integrable
  --> e : ∀ {f : Cfg → ℝ}, BM f → ∫ (z : Cfg × Cfg), wgt A (put A z.2 (ω, z.1)) * (1 / zz A (ω, z.1)) * f (put A z.2 (ω, z.1)).2 ∂(qu ω).prod haar = ∫ (x : Cfg), ∫ (y : Cfg), wgt A (put A (x, y).2 (ω, (x, y).1)) * (1 / zz A (ω, (x, y).1)) * f (put A (x, y).2 (ω, (x, y).1)).2 ∂haar ∂qu ω
  simp only [mul_comm (wgt .. * _), ← mul_assoc, integral_mul_const] at e; simp only [mul_one_div (∫ _, _ ∂_)] at e
  --> e : ∀ {f : Cfg → ℝ}, BM f → ∫ (z : Cfg × Cfg), f (put A z.2 (ω, z.1)).2 * wgt A (put A z.2 (ω, z.1)) * (1 / zz A (ω, z.1)) ∂(qu ω).prod haar = ∫ (x : Cfg), (∫ (a : Cfg), f (put A a (ω, x)).2 * wgt A (put A a (ω, x)) ∂haar) / zz A (ω, x) ∂qu ω
  have hf : BM fun θ => F (ω, θ) := by bm
  refine (e hf).symm.trans ?_
  --> ⊢ ∫ (z : Cfg × Cfg), F (ω, (put A z.2 (ω, z.1)).2) * wgt A (put A z.2 (ω, z.1)) * (1 / zz A (ω, z.1)) ∂(qu ω).prod haar = ∫ (θ : Cfg), F (ω, θ) ∂qu ω
  simpa only [mul_comm (wgt .. * _), ← mul_assoc, one_mul, id] using ext_bm (P := (qu ω).prod haar) (P' := qu ω) m measurable_id b (.const 1)
    (fun _ => (mul_pos (wgt_pos ..) (one_div_pos.2 (zz_pos ..))).le) (by simp) (Set.forall_mem_range.2 fun n => by
      --> n : ℕ
      --> ⊢ ∫ (x : Cfg × Cfg), wgt A (put A x.2 (ω, x.1)) * (1 / zz A (ω, x.1)) * (TopologicalSpace.denseSeq C(Cfg, ℝ) n) (put A x.2 (ω, x.1)).2 ∂(qu ω).prod haar = ∫ (x : Cfg), 1 * (TopologicalSpace.denseSeq C(Cfg, ℝ) n) (id x) ∂qu ω
      simp only [mul_comm (wgt .. * _), ← mul_assoc, one_mul]; exact (e (by bmc)).trans (h n)) hf

theorem ae_update {P : Ω → Prop} (h : ∀ᵐ ω ∂Pr, P ω) : ∀ᵐ ω ∂Pr, ∀ j, P (update ω e j) := by
  obtain ⟨N, h1, h2, h3⟩ := exists_measurable_superset_of_null h
  --> N : Set Ω;  h1 : {x | (fun ω => P ω) x}ᶜ ⊆ N;  h2 : MeasurableSet N;  h3 : Pr N = 0
  have b : BM (N.indicator 1) := @BM.ite _ _ _ _ _ (_) h2 (.const 1) (.const 0)
  have n (p : Pt) j : 0 ≤ q j (eta p.2 e) * N.indicator 1 (update p.1 e j) := mul_nonneg (q_pos ..).le (Set.indicator_nonneg (by simp) _)
  have := int_resample e (b.comp measurable_fst)
  --> this : ∫ (p : Ω × Cfg), N.indicator 1 p.1 ∂joint = ∫ (p : Ω × Cfg), ∑ j, q j (eta p.2 e) * N.indicator 1 (update p.1 e j, p.2).1 ∂joint
  rw [int_fst b, integral_indicator_one h2, Measure.real, h3, eq_comm, ENNReal.toReal_zero,
    integral_eq_zero_iff_of_nonneg (fun p => sum_nonneg fun j _ => n p j) (BM.sum _ fun j _ => .mul (by bm) (b.comp (by fun_prop))).integrable] at this
  --> this : (fun p => ∑ i, q i (eta p.2 e) * N.indicator 1 (update p.1 e i)) =ᵐ[joint] 0
  refine ae_all_iff.2 fun j => ((ae_map_iff (μ := joint) (p := (update · e j ∉ N)) measurable_fst.aemeasurable (measurable_update_left h2.compl)).2
    (this.mono fun p h => ?_)).mono fun ω h => by_contra fun k => h (h1 k)
  --> j : Label;  p : Pt;  h : (fun p => ∑ i, q i (eta p.2 e) * N.indicator 1 (update p.1 e i)) p = 0 p
  --> ⊢ update p.1 e j ∉ N
  simpa [(q_pos j _).ne'] using (sum_eq_zero_iff_of_nonneg fun j _ => n p j).1 h j (mem_univ j)
theorem swap_label : ∀ᵐ ω ∂Pr, ∀ i j F, BM F →
    ∫ θ, cp e ω i * ww j (eta θ e) * F θ ∂qu (update ω e i) = ∫ θ, cp e ω j * ww i (eta θ e) * F θ ∂qu (update ω e j) := by
  refine ae_all_iff.2 fun i => ae_all_iff.2 fun j => ?_
  --> i j : Label
  --> ⊢ ∀ᵐ (a : Bond → Label) ∂Pr, ∀ (F : Cfg → ℝ), BM F → ∫ (θ : Cfg), cp e a i * ww j (eta θ e) * F θ ∂qu (update a e i) = ∫ (θ : Cfg), cp e a j * ww i (eta θ e) * F θ ∂qu (update a e j)
  refine (ae_all_iff.2 fun n => ?_).mono fun ω h F => ext_bm measurable_id measurable_id (by bm) (by bm) (fun _ => mul_nonneg (cp_nonneg ..) (ww_pos ..).le)
    (fun _ => mul_nonneg (cp_nonneg ..) (ww_pos ..).le) (Set.forall_mem_range.2 h)
  --> n : ℕ
  --> ⊢ ∀ᵐ (a : Bond → Label) ∂Pr, ∫ (x : Cfg), cp e a i * ww j (eta x e) * (TopologicalSpace.denseSeq C(Cfg, ℝ) n) (id x) ∂qu (update a e i) = ∫ (x : Cfg), cp e a j * ww i (eta x e) * (TopologicalSpace.denseSeq C(Cfg, ℝ) n) (id x) ∂qu (update a e j)
  generalize TopologicalSpace.denseSeq C(Cfg, ℝ) n = f
  --> f : C(Cfg, ℝ)
  --> ⊢ ∀ᵐ (a : Bond → Label) ∂Pr, ∫ (x : Cfg), cp e a i * ww j (eta x e) * f (id x) ∂qu (update a e i) = ∫ (x : Cfg), cp e a j * ww i (eta x e) * f (id x) ∂qu (update a e j)
  have b j : BM fun p : Pt => ww j (eta p.2 e) * f p.2 := by bmc
  have c i j := (BM.cp e i).mul ((bm_Q (b j)).comp (measurable_update_left (a := e) (x := i)))
  --> c : ∀ (i j : Label), BM fun a => cp e a i * Q (fun p => ww j (eta p.2 e) * f p.2) (update a e i)
  simp only [mul_assoc, integral_const_mul]
  --> ⊢ ∀ᵐ (a : Bond → Label) ∂Pr, cp e a i * ∫ (a : Cfg), ww j (eta a e) * f (id a) ∂qu (update a e i) = cp e a j * ∫ (a : Cfg), ww i (eta a e) * f (id a) ∂qu (update a e j)
  refine ae_of_test (c i j) (c j i) fun t ht k => ?_
  --> t : (Bond → Label) → ℝ;  ht : BM t
  --> k : ∀ (a : Bond → Label), cp e a i * ∫ (a : Cfg), ww j (eta a e) * f (id a) ∂qu (update a e i) - cp e a j * ∫ (a : Cfg), ww i (eta a e) * f (id a) ∂qu (update a e j) = t a
  --> ⊢ ∫ (a : Bond → Label), t a * (cp e a i * …) ∂Pr = ∫ (a : Bond → Label), t a * (cp e a j * …) ∂Pr
  have u ω i : t (update ω e i) = t ω := by simp [← k]
  have b1 i : BM fun ω : Ω => if ω e = i then t ω else 0 := by bm
  have l i j := (dlr e ((b1 i).mul (bm_Q (b j)))).symm.trans ((int_mul_Q (b1 i) (b j)).trans (int_resample e (((b1 i).comp measurable_fst).mul (b j))))
  --> l : ∀ (i j : Label), ∫ (ω : Ω), ∑ j_1, cp e ω j_1 * ((if update ω e j_1 e = i then t (update ω e j_1) else 0) * Q (fun p => ww j (eta p.2 e) * f p.2) (update ω e j_1)) ∂Pr = ∫ (p : Ω × Cfg), ∑ j_1, q j_1 (eta p.2 e) * ((if (update p.1 e j_1, p.2).1 e = i then t (update p.1 e j_1, p.2).1 else 0) * (ww j (eta (update p.1 e j_1, p.2).2 e) * f (update p.1 e j_1, p.2).2)) ∂joint
  simp [u] at l
  --> l : ∀ (i j : Label), ∫ (ω : Ω), cp e ω i * (t ω * Q (fun p => ww j (eta p.2 e) * f p.2) (update ω e i)) ∂Pr = ∫ (p : Ω × Cfg), q i (eta p.2 e) * (t p.1 * (ww j (eta p.2 e) * f p.2)) ∂joint
  simp only [mul_left_comm (t _), id, l]; unfold ww; congr! 2; /-> x✝ : Ω × Cfg  ⊢ q i (eta x✝.2 e) * (q j (eta x✝.2 e) * rexp (3 * (eta x✝.2 e).cos) * (t x✝.1 * f x✝.2)) = q j (eta x✝.2 e) * (q i (eta x✝.2 e) * rexp (3 * (eta x✝.2 e).cos) * (t x✝.1 * f x✝.2)) -/ ring
end Stein
end Mag
end
end

section -- Defect.Side
/-! The labels and spins of the five neighbours of each end, and bounds on the means of products. -/
noncomputable section
set_option maxHeartbeats 100000
namespace Mag.Defect
open MeasureTheory Real XY Mag.Tail Mag.Stein Finset Numerics

def Near (i k : ℕ) (ξ : ℝ) : Prop := i ≤ dN ∧ k ≤ dN ∧ |ξ| ≤ 2 * π ∧ |ξ - (dX dN k - dX dN i)| < 2 * π / dN
class Hull [Lab] : Prop where
  even (j a b) : ww j (a - b) = ww j (b - a)
  hh_le (j : Label) (t) : mK j - hh j t ≤ dS j ∧ hh j t - mK j ≤ dCurv
  gauss (j : Label) (ξ) : |ξ| ≤ 2 * π → 1 ≤ exp (dGauss j + mK j * ξ ^ 2 / 2) * ww j ξ
  point (j : Label) {i k} : i ≤ dN → k ≤ dN → ww j (dX dN k - dX dN i) ≤ dEnv 0 j (dDist i k) ∧ 1 ≤ dEnv 4 j (dDist i k) * ww j (dX dN k - dX dN i)
  near (j : Label) {i k ξ} : Near i k ξ → ww j ξ ≤ dEnv 1 j (dDist i k) ∧ 1 ≤ dEnv 2 j (dDist i k) * ww j ξ

abbrev Side := ℕ → Label × Angle
def side (s : ℕ) (p : Pt) : Side := fun u => (p.1 (bd (2 * (u % 5) + s % 2)), p.2 (pt (2 * (u % 5) + s % 2)))
@[fun_prop] theorem measurable_side (s) : Measurable (side s) := by unfold side; /-> ⊢ Measurable fun p u => (p.1 (bd (2 * (u % 5) + s % 2)), p.2 (pt (2 * (u % 5) + s % 2))) -/ fun_prop
abbrev node (a : ℕ) : Angle := dX dN (dPos a)
abbrev Tame (z : ℕ) (t : Angle) : Prop := dX dQ (dZ z) < t.toReal ∧ t.toReal < dX dQ (dQ - dZ z)
def ker (l o : ℕ → ℕ) : ℝ := ∑ k ∈ range (dCount 3), ∑ n ∈ range (dCount 2), ∏ u ∈ range 5, dPair (l u) (o u) (u - 3) n k
theorem ker_comm (l o) : ker l o = ker o l :=
  (sum_range_reflect ..).symm.trans (sum_congr rfl fun k h => by simp only [dPair, Nat.sub_sub_self (Nat.le_sub_one_of_lt (mem_range.1 h)), mul_comm (dI (l _) ..)])

variable [Lab]
theorem lab_prod {ι} [DecidableEq ι] (η) (S : Finset ι) (β : ι → Bond) (h : Set.InjOn β S) (g : ι → Label → ℝ) :
    ∫ ω, ∏ i ∈ S, g i (ω (β i)) ∂lab η = ∏ i ∈ S, ∑ j, q j (η (β i)) * g i j := by
  induction S using Finset.induction with
  --> h : Set.InjOn β ↑∅  ⊢ ∫ (ω : Ω), ∏ i ∈ ∅, g i (ω (β i)) ∂lab η = ∏ i ∈ ∅, ∑ j, q j (η (β i)) * g i j
  | empty => simp
  | insert a S ha ih =>
    --> a : ι;  ha : a ∉ S
    --> ih : Set.InjOn β ↑S → ∫ (ω : Ω), ∏ i ∈ S, g i (ω (β i)) ∂lab η = ∏ i ∈ S, ∑ j, q j (η (β i)) * g i j
    --> h : Set.InjOn β ↑(insert a S)
    --> ⊢ ∫ (ω : Ω), ∏ i ∈ insert a S, g i (ω (β i)) ∂lab η = ∏ i ∈ insert a S, ∑ j, q j (η (β i)) * g i j
    have e (i) (hi : i ∈ S) : β i ≠ β a := h.ne (by simp [hi]) (by simp) (by grind)
    nth_rw 1 [← Function.update_eq_self (β a) η]; rw [lab_update _ _ _ (by bm)]
    --> ⊢ ∫ (ω : Ω), ∑ j, q j (η (β a)) * ∏ i ∈ insert a S, g i (Function.update ω (β a) j (β i)) ∂lab η = …
    simp +contextual [prod_insert ha, e, ← mul_assoc, ← sum_mul, integral_const_mul, ih (h.mono (by simp))]

def pull (E : Side) (a : Angle) : ℝ := ∏ u ∈ range 5, ww (E u).1 (a - (E u).2)
theorem pull_pos (E a) : 0 < pull E a := prod_pos fun _ _ => ww_pos ..
@[fun_prop] theorem continuous_pull (E) : Continuous (pull E) := by unfold pull; /-> ⊢ Continuous fun a => ∏ u ∈ range 5, ww (E u).1 (a - (E u).2) -/ fun_prop
@[fun_prop] theorem bm_pull {α} [MeasurableSpace α] {f : α → Angle} (h : Measurable f) (E) : BM fun a => pull E (f a) := (BM.of_continuous (continuous_pull E)).comp h
def fn (l : ℕ) (x : Label × Angle) : ℝ := (if Tame (dLib l 2) x.2 then dLib l 3 else 1 - dLib l 3 : ℕ) *
  dFn l x.1 x.2.toReal (ww x.1 (node (dLib l 0) - x.2)) (ww x.1 (node (dLib l 1) - x.2))
@[fun_prop] theorem bm_fn (l) : BM (fn l) := by unfold fn dFn Tame; push_cast; have h (f : ℕ → ℝ) := BM.label (f ·) (@measurable_fst Label Angle _ _); have := h dS; have := h dGauss; fun_prop
theorem fn_nonneg (l x) : 0 ≤ fn l x := by unfold fn dFn; /-> ⊢ 0 ≤ ↑(if Tame (dLib l 2) x.2 then dLib l 3 else 1 - dLib l 3) * (ww x.1 (node (dLib l 0) - x.2) * rexp ((dEps (dLib l 0) + ↑(dTau 4) / 16384) * dS ↑x.1) * (ww x.1 (node (dLib l 1) - x.2) * rexp (dEps (dLib l 1) * dS ↑x.1) * rexp (dGauss ↑x.1 + mK ↑x.1 * (dX dN (dPos l) - x.2.toReal) ^ 2 / 2 + -dEps l * dS ↑x.1)) ^ dLib l 3) -/ positivity [ww_pos x.1 (node (dLib l 0) - x.2), ww_pos x.1 (node (dLib l 1) - x.2)]
def fns (l : ℕ → ℕ) (E : Side) : ℝ := ∏ u ∈ range 5, fn (l u) (E u)
theorem fns_nonneg (l E) : 0 ≤ fns l E := prod_nonneg fun _ _ => fn_nonneg ..

def Under (v : Label × Angle → ℝ) (A : ℝ) (l : ℕ) : Prop := BM v ∧ (∀ x, 0 ≤ v x) ∧ 0 ≤ A ∧ ∀ t, ∑ j, v (j, t) ≤ A * exp (dot (fun c => dB c (dAim l c)) t)
/-- The integral of F over the neighbours, with the two ends removed, is at most c. -/
inductive Le : (Side → Side → ℝ) → ℝ → Prop
  | prod (l o : _) : Le (fun E D => fns l E * fns o D) (ker l o)
  | tilt {v w A B l o : _} : Under v A l → Under w B o → Le (fun E D => (∏ u ∈ range 5, v (E u)) * ∏ u ∈ range 5, w (D u)) (A ^ 5 * B ^ 5 * dFull l o)
  | sum {F : ℕ → _} {c : ℕ → ℝ} {n : ℕ} : (∀ i < n, Le (F i) (c i)) → Le (∑ i ∈ range n, F i · ·) (∑ i ∈ range n, c i)
  | add {F G : _} {c d : _} : Le F c → Le G d → Le (fun E D => F E D + G E D) (c + d)
  | mul {F : _} {c d : ℝ} : 0 ≤ d → Le F c → Le (d * F · ·) (d * c)
  | mono {F G : Side → Side → ℝ} {c : _} : Le F c → (∀ E D, G E D ≤ F E D) → Le G c
variable {F G : Side → Side → ℝ} {c d : ℝ}
theorem Le.min (h : Le F c) (k : Le F d) : Le F (min c d) := min_rec' _ h k
theorem Le.min' (h : Le F c) (k : Le G d) : Le (fun E D => F E D ⊓ G E D) (c ⊓ d) := (h.mono (by simp)).min (k.mono (by simp))
theorem Le.cast (h : Le F c) (e : c = d) : Le F d := e ▸ h
theorem Le.swap (h : Le F c) : Le (fun E D => F D E) c :=
  h.rec (fun l o => ker_comm o l ▸ (prod o l).mono fun _ _ => (mul_comm ..).le)
    (fun h k => ((tilt k h).mono fun _ _ => (mul_comm ..).le).cast (by rw [dFull_comm]; ring)) (fun _ => sum) (fun _ _ => add) (fun h _ => mul h) fun _ k h => h.mono fun _ _ => k ..

variable [Hull]
theorem lc_ww (j : Label) (a : Angle) : LC (dS j) fun t => ww j (t - a) := by
  simpa [exp_log (ww_pos ..)] using (LC.deriv (K := dS j) (f' := fun t => -J j t) (fun t => ((deriv_ww j t).log (ww_pos ..).ne').congr_deriv (by have := ww_pos j t; /-> t : ℝ;  this : 0 < ww j ↑t  ⊢ -(ww j ↑t * J j ↑t) / ww j ↑t = -J j ↑t -/ field_simp))
    (fun t => (Lab.deriv_J j t).neg) (abs_nonneg _) fun t => by linarith [Hull.hh_le j t]).sub a.toReal
theorem wgt_ends (p : Pt) : wgt ends p = ww (p.1 (bd 10)) (p.2 (pt 11) - p.2 (pt 10)) * pull (side 0 p) (p.2 (pt 10)) * pull (side 1 p) (p.2 (pt 11)) := by
  rw [wgt, bonds_ends]; refine (prod_bd (fun e x y => ww (p.1 e) (p.2 x - p.2 y)) fun _ _ _ => Hull.even ..).trans ?_
  --> ⊢ ∏ e ∈ range 11, ww (p.1 (bd e)) (p.2 (pt (dEnd e 0)) - p.2 (pt (dEnd e 1))) = …
  simp [prod_range_succ, pull, side, dEnd]; ring

variable [Fact Defect.Num.Facts]
theorem int_fn (l g n k m) (hm : m ∈ range (dCount g)) : ∫ t, (∑ j, fn l (j, t)) * field g n k m t ∂circ ≤ dI l g n k m := by
  obtain ⟨h1, h2⟩ := CanonicallyOrderedAdd.mul_pos.1 num.1.1
  --> h1 : 0 < dQ;  h2 : 0 < dStep
  simp only [dI, mem_range.1 hm, if_true, dV, sum_mul]; rw [integral_finset_sum _ (by bm), sum_comm, sum_range]; gcongr 1 with j
  --> j : Label;  a✝ : j ∈ univ
  --> ⊢ ∫ (a : Angle), fn l (j, a) * field g n k m a ∂circ ≤ ∑ x ∈ range (dQ + 1), (↑(dOn l (x - 1)) + ↑(dOn l x)) / (2 * ↑dQ) * rexp ((2 * π / ↑dQ) ^ 2 / 8 * (dS ↑j + ↑(dLib l 3) * dS ↑j)) * dFn l (↑j) (dX dQ x) (dEnv 0 (↑j) (dDist (x * dStep) (dPos (dLib l 0)))) (dEnv 0 (↑j) (dDist (x * dStep) (dPos (dLib l 1)))) * dE g n k m x
  have a (i e) := (lc_ww j (node i)).mul (.const (exp_pos (e * dS j)))
  --> a : ∀ (i : ℕ) (e : ℝ), LC (dS ↑j + 0) fun x => ww j (↑x - node i) * rexp (e * dS ↑j)
  have b := (LC.deriv (K := 0) (f' := (mK j * ·)) (fun x => (((((hasDerivAt_pow 2 x).const_mul (mK j)).div_const 2).const_add (dGauss j)).add_const
    (-dEps l * dS j)).congr_deriv (by ring)) (fun _ => hasDerivAt_const_mul _) le_rfl (by simp [(mK_pos j).le])).sub (dX dN (dPos l))
  --> b : LC 0 fun x => rexp (dGauss ↑j + mK ↑j * (x - dX dN (dPos l)) ^ 2 / 2 + -dEps l * dS ↑j)
  refine ((((a (dLib l 0) (dEps (dLib l 0) + dTau 4 / 16384)).mul (((a (dLib l 1) (dEps (dLib l 1))).mul b).pow (dLib l 3))).mul (.wave (dField g n k m) (dField g n k m 2))).trap' (G := (dOn l ·)) h1 (by simp) fun i x h => ?_).trans
    (sum_le_sum fun i hi => ?_) <;> clear a b
  --> i : ℕ;  x : ℝ;  h : In dQ i x
  --> ⊢ |fn l (j, ↑x) * field g n k m ↑x| ≤ ↑(dOn l i) * (ww j (↑x - node (dLib l 0)) * rexp ((dEps (dLib l 0) + ↑(dTau 4) / 16384) * dS ↑j) * (ww j (↑x - node (dLib l 1)) * rexp (dEps (dLib l 1) * dS ↑j) * rexp (dGauss ↑j + mK ↑j * (x - dX dN (dPos l)) ^ 2 / 2 + -dEps l * dS ↑j)) ^ dLib l 3 * rexp (dField g n k m 2 + (dField g n k m 0 * cos x + dField g n k m 1 * sin x)))
  · have e (z) : Tame z x ↔ dZ z ≤ i ∧ i < dQ - dZ z := by
      have e (k) : (dX dQ k < x ↔ k ≤ i) ∧ (x < dX dQ k ↔ i < k) := by have := And.intro (@dX_mono dQ k i) (@dX_mono dQ (i + 1) k); /-> this : (k ≤ i → dX dQ k ≤ dX dQ i) ∧ (i + 1 ≤ k → dX dQ (i + 1) ≤ dX dQ k) -/ grind [h.2]
      simp only [Tame, h.toReal, e]
    rw [field, abs_of_nonneg (mul_nonneg (fn_nonneg ..) (exp_nonneg _))]; simp only [fn, e, h.toReal, Hull.even j x, sub_sq_comm x, dot, sum_two]; simp only [dOn, dFn, spin, reduceIte, one_ne_zero, Angle.cos_coe, Angle.sin_coe, mul_assoc, le_rfl]
  --> i : ℕ;  hi : i ∈ range (dQ + 1)  ⊢ (long)
  · have e (a) := And.left <| Hull.point j (Nat.mul_le_mul_right dStep (mem_range_succ_iff.1 hi)) (show dPos a ≤ dN from min_le_right ..)
    --> e : ∀ (a : ℕ), ww j (↑(dX dN (dPos a)) - ↑(dX dN (i * dStep))) ≤ dEnv 0 (↑j) (dDist (i * dStep) (dPos a))
    --> ⊢ (long)
    rw [show dX dN (i * dStep) = dX dQ i by simp [dX, dN]; field_simp] at e
    --> e : ∀ (a : ℕ), ww j (↑(dX dN (dPos a)) - ↑(dX dQ i)) ≤ dEnv 0 (↑j) (dDist (i * dStep) (dPos a))
    --> ⊢ (long)
    have p (a) := ww_pos j (node a - dX dQ i)
    --> p : ∀ (a : ℕ), 0 < ww j (node a - ↑(dX dQ i))  ⊢ (long)
    have := p (dLib l 0); have := p (dLib l 1)
    --> this✝ : 0 < ww j (node (dLib l 0) - ↑(dX dQ i));  this : 0 < ww j (node (dLib l 1) - ↑(dX dQ i))
    --> ⊢ (long)
    unfold dFn dE dEnv at *; grw [if_pos (mem_range.1 hm), ← e, ← e]; simp only [Hull.even j (dX dQ i), sub_sq_comm (dX dQ i), sum_two, dSpin, xSpin, add_zero, mul_add (_ / 8 : ℝ), exp_add, reduceIte, one_ne_zero]
    --> e : ∀ (a : ℕ), ww j (↑(dX dN (dPos a)) - ↑(dX dQ i)) ≤ rexp (dLog 0 (↑j) (dDist (i * dStep) (dPos a)))
    --> ⊢ (long)
    apply le_of_eq; ring

def dens (j : Label) (p : Pt) : ℝ := (if p.1 (bd 10) = j then 1 else 0) / wgt ends p
@[fun_prop] theorem bm_dens (j) : BM (dens j) := .mul (by bm) (.of_continuous (continuous_wgt.inv₀ fun _ => (wgt_pos ..).ne'))
variable [Fact Tail.Base.Facts] [Fact Defect.Base.Facts] [Fact Defect.Log.Facts] [Fact Defect.Grid.Facts] [Lat.Spec]
theorem int_dens (j) (v : ℕ → Label × Angle → ℝ) (hv : ∀ i, BM (v i)) :
    ∫ p, (∏ i ∈ range 10, v i (p.1 (bd i), p.2 (pt i))) * dens j p ∂joint = ∫ θ, (∏ i ∈ range 10, ∑ j, v i (j, θ (pt i))) * exp (-ham ends θ) ∂state := by
  rw [int_joint (by bm)]; congr 1; ext θ
  --> θ : Cfg
  --> ⊢ ∫ (ω : Ω), (∏ i ∈ range 10, v i ((ω, θ).1 (bd i), (ω, θ).2 (pt i))) * dens j (ω, θ) ∂lab (eta θ) = …
  have h : Set.InjOn bd (range 11) := fun a ha b hb => bd_inj a (by grind) b (by grind)
  refine .trans ?_ ((lab_prod (eta θ) _ _ h fun i k => (if i ∈ range 10 then v i (k, θ (pt i)) else if k = j then 1 else 0) / ww k (eta θ (bd i))).trans ?_)
  --> ⊢ … = ∫ (ω : Ω), ∏ i ∈ range 11, (if i ∈ range 10 then v i (ω (bd i), θ (pt i)) else if ω (bd i) = j then 1 else 0) / ww (ω (bd i)) (eta θ (bd i)) ∂lab (eta θ)
  · simp only [dens, wgt, bonds_ends, prod_image h, prod_div_distrib]; /-> ⊢ ∫ (ω : Ω), (∏ x ∈ range 10, v x (ω (bd x), θ (pt x))) * ((if ω (bd 10) = j then 1 else 0) / ∏ x ∈ range 11, ww (ω (bd x)) (eta θ (bd x))) ∂lab (eta θ) = ∫ (ω : Ω), (∏ x ∈ range 11, if x ∈ range 10 then v x (ω (bd x), θ (pt x)) else if ω (bd x) = j then 1 else 0) / ∏ x ∈ range 11, ww (ω (bd x)) (eta θ (bd x)) ∂lab (eta θ) -/ simp +contextual [-mem_range, notMem_range_self, prod_range_succ _ 10, mul_div]
  --> ⊢ ∏ i ∈ range 11, ∑ j_1, q j_1 (eta θ (bd i)) * ((if i ∈ range 10 then v i (j_1, θ (pt i)) else if j_1 = j then 1 else 0) / ww j_1 (eta θ (bd i))) = …
  · simp only [ww, mul_div, mul_div_mul_left _ _ (q_pos ..).ne', ← sum_div, prod_div_distrib, exp_neg, ham, bonds_ends, sum_image h, exp_sum]
    --> ⊢ (∏ x ∈ range 11, ∑ i, if x ∈ range 10 then v x (i, θ (pt x)) else if i = j then 1 else 0) / ∏ x ∈ range 11, rexp (3 * (eta θ (bd x)).cos) = … * (∏ x ∈ range 11, rexp (3 * (eta θ (bd x)).cos))⁻¹
    simp +contextual [-mem_range, notMem_range_self, prod_range_succ _ 10, div_eq_mul_inv]
theorem Le.sound (h : Le F c) (j) : ∃ G : Side × Side → ℝ, BM G ∧ (∀ p, F p.1 p.2 ≤ G p) ∧ ∫ p, G (side 0 p, side 1 p) * dens j p ∂joint ≤ c := by
  induction h with
  | prod l o =>
    --> l o : ℕ → ℕ
    --> ⊢ ∃ G, BM G ∧ (∀ (p : Side × Side), (fun E D => fns l E * fns o D) p.1 p.2 ≤ G p) ∧ … ≤ ker l o
    let m (i) := if i % 2 = 0 then l (i / 2) else o (i / 2)
    refine ⟨_, ?_, fun _ => le_rfl, le_of_eq_of_le ?_ <| (int_dens j _ fun i => bm_fn (m i)).trans_le ((int_prod (fun i t => ∑ j, fn (m i) (j, t)) _ (by bm)
      (fun _ _ => sum_nonneg fun _ _ => fn_nonneg ..) fun i => int_fn (m i)).trans_eq ?_)⟩
    --> ⊢ BM fun x => (fun E D => fns l E * fns o D) x.1 x.2
    · unfold fns; /-> ⊢ BM fun x => (fun E D => (∏ u ∈ range 5, fn (l u) (E u)) * ∏ u ∈ range 5, fn (o u) (D u)) x.1 x.2 -/ bm
    --> ⊢ ∫ (p : Ω × Cfg), (fun E D => fns l E * fns o D) (side 0 p, side 1 p).1 (side 0 p, side 1 p).2 * dens j p ∂joint = ∫ (p : Ω × Cfg), (∏ i ∈ range 10, fn (m i) (p.1 (bd i), p.2 (pt i))) * dens j p ∂joint
    · refine congrArg _ (funext fun p => congrArg (· * _) ?_); simp [fns, prod_range_succ, side, m]; /-> p : Ω × Cfg  ⊢ (long) -/ ring
    --> ⊢ ∑ k ∈ range (dCount 3), ∑ n ∈ range (dCount 2), ∏ u ∈ range 5, pairs (dI (m (2 * u))) (dI (m (2 * u + 1))) (u - 3) n k = ker l o
    · simp [m, Nat.mul_add_div]; /-> ⊢ ∑ x ∈ range (dCount 3), ∑ x_1 ∈ range (dCount 2), ∏ x_2 ∈ range 5, pairs (dI (l x_2)) (dI (o x_2)) (x_2 - 3) x_1 x = ker l o -/ rfl
  | @tilt v w A B l o h k =>
    --> v w : Label × Angle → ℝ;  A B : ℝ;  l o : ℕ;  h : Under v A l;  k : Under w B o
    --> ⊢ ∃ G, BM G ∧ (∀ (p : Side × Side), (fun E D => (∏ u ∈ range 5, v (E u)) * ∏ u ∈ range 5, w (D u)) p.1 p.2 ≤ G p) ∧ … ≤ A ^ 5 * B ^ 5 * dFull l o
    obtain ⟨a, b, _, h⟩ := h; obtain ⟨c, d, _, k⟩ := k
    --> a : BM v;  b : ∀ (x : Label × Angle), 0 ≤ v x;  left✝¹ : 0 ≤ A
    --> h : ∀ (t : Angle), ∑ j, v (j, t) ≤ A * rexp (dot (fun c => dB c (dAim l c)) t);  c : BM w
    --> d : ∀ (x : Label × Angle), 0 ≤ w x;  left✝ : 0 ≤ B
    --> k : ∀ (t : Angle), ∑ j, w (j, t) ≤ B * rexp (dot (fun c => dB c (dAim o c)) t)
    refine ⟨_, by bm, fun _ => le_rfl, le_of_eq_of_le ?_ <| (int_dens j (fun i => two v w (i % 2)) fun _ => iteInduction (fun _ => a) fun _ => c).trans_le ?_⟩
    --> ⊢ ∫ (p : Ω × Cfg), … (side 0 p, side 1 p).1 (side 0 p, side 1 p).2 * dens j p ∂joint = ∫ (p : Ω × Cfg), (∏ i ∈ range 10, two v w (i % 2) (p.1 (bd i), p.2 (pt i))) * dens j p ∂joint
    · refine congrArg _ (funext fun p => congrArg (· * _) ?_); simp [prod_range_succ, side, two]; ring
    --> ⊢ ∫ (θ : Cfg), (∏ i ∈ range 10, ∑ j, two v w (i % 2) (j, θ (pt i))) * rexp (-ham ends θ) ∂state ≤ A ^ 5 * B ^ 5 * dFull l o
    grw [← le_dFull, cav4, cavity, exp_lz, ← integral_const_mul]
    --> ⊢ … ≤ ∫ (a : Cfg), A ^ 5 * B ^ 5 * rexp (∑ u ∈ range 5, ∑ s ∈ range 2, dot (fun c => dB c (two (two (dAim l 0) (dAim l 1) c) (two (dAim o 0) (dAim o 1) c) s)) (a (site u s)) - ham ends a) ∂state
    refine integral_mono_of_nonneg (.of_forall fun _ => mul_nonneg (prod_nonneg fun _ _ => sum_nonneg fun _ _ => by unfold two; split <;> solve_by_elim) (exp_nonneg _)) (by ci) (.of_forall fun θ => ?_)
    --> θ : Cfg  ⊢ (fun θ => …) θ ≤ (fun a => …) θ
    have p (t) := sum_nonneg (s := univ) fun j _ => b (j, t); have q (t) := sum_nonneg (s := univ) fun j _ => d (j, t)
    --> p : ∀ (t : Angle), 0 ≤ ∑ i, v (i, t);  q : ∀ (t : Angle), 0 ≤ ∑ i, w (i, t)
    dsimp only; rw [sub_eq_add_neg, exp_add, ← mul_assoc]; gcongr
    --> ⊢ ∏ i ∈ range 10, ∑ j, two v w (i % 2) (j, θ (pt i)) ≤ A ^ 5 * B ^ 5 * rexp (∑ u ∈ range 5, ∑ s ∈ range 2, dot … (θ (site u s)))
    convert prod_le_prod (s := range 5) (fun _ _ => mul_nonneg (p _) (q _)) fun u _ => mul_le_mul (h (θ (site u 0))) (k (θ (site u 1))) (q _) (by positivity) using 1
    --> ⊢ … = ∏ i ∈ range 5, (∑ j, v (j, θ (site i 0))) * ∑ j, w (j, θ (site i 1))
    · simp [prod_range_succ, pt, two, mul_assoc]
    --> ⊢ … = ∏ i ∈ range 5, A * rexp (dot (fun c => dB c (dAim l c)) (θ (site i 0))) * (B * rexp (dot (fun c => dB c (dAim o c)) (θ (site i 1))))
    · simp only [exp_sum, prod_mul_distrib, prod_comm (s := range 5)]; simp [prod_range_succ _ 1, dot, sum_two, two]; ring
  | @sum _ _ n _ h =>
    --> F✝ : ℕ → Side → Side → ℝ;  c✝ : ℕ → ℝ;  n : ℕ;  a✝ : ∀ i < n, Le (F✝ i) (c✝ i)
    --> h : ∀ i < n, ∃ G, BM G ∧ (∀ (p : Side × Side), F✝ i p.1 p.2 ≤ G p) ∧ ∫ (p : Ω × Cfg), G (side 0 p, side 1 p) * dens j p ∂joint ≤ c✝ i
    --> ⊢ ∃ G, BM G ∧ (∀ (p : Side × Side), (fun x1 x2 => ∑ i ∈ range n, F✝ i x1 x2) p.1 p.2 ≤ G p) ∧ … ≤ ∑ i ∈ range n, c✝ i
    simp only [← mem_range] at h; choose! G b h k using h
    --> G : ℕ → Side × Side → ℝ;  b : ∀ i ∈ range n, BM (G i)
    --> h : ∀ i ∈ range n, ∀ (p : Side × Side), F✝ i p.1 p.2 ≤ G i p
    --> k : ∀ i ∈ range n, ∫ (p : Ω × Cfg), G i (side 0 p, side 1 p) * dens j p ∂joint ≤ c✝ i
    refine ⟨_, .sum _ b, fun p => sum_le_sum (h · · p), ?_⟩
    --> ⊢ ∫ (p : Ω × Cfg), (∑ i ∈ range n, G i (side 0 p, side 1 p)) * dens j p ∂joint ≤ ∑ i ∈ range n, c✝ i
    simp only [sum_mul]; rw [integral_finset_sum _ fun i h => by have := b i h; bm]; /-> ⊢ ∑ i ∈ range n, ∫ (a : Ω × Cfg), G i (side 0 a, side 1 a) * dens j a ∂joint ≤ ∑ i ∈ range n, c✝ i -/ exact sum_le_sum k
  | add _ _ h k =>
    --> a✝¹ : Le F✝ c✝;  a✝ : Le G✝ d✝
    --> h : ∃ G, BM G ∧ (∀ (p : Side × Side), F✝ p.1 p.2 ≤ G p) ∧ ∫ (p : Ω × Cfg), G (side 0 p, side 1 p) * dens j p ∂joint ≤ c✝
    --> k : ∃ G, BM G ∧ (∀ (p : Side × Side), G✝ p.1 p.2 ≤ G p) ∧ ∫ (p : Ω × Cfg), G (side 0 p, side 1 p) * dens j p ∂joint ≤ d✝
    --> ⊢ ∃ G, BM G ∧ (∀ (p : Side × Side), (fun E D => F✝ E D + G✝ E D) p.1 p.2 ≤ G p) ∧ … ≤ c✝ + d✝
    obtain ⟨G, a, b, c⟩ := h; obtain ⟨H, d, e, f⟩ := k
    --> G : Side × Side → ℝ;  a : BM G;  b : ∀ (p : Side × Side), F✝ p.1 p.2 ≤ G p
    --> c : ∫ (p : Ω × Cfg), G (side 0 p, side 1 p) * dens j p ∂joint ≤ c✝;  H : Side × Side → ℝ;  d : BM H
    --> e : ∀ (p : Side × Side), G✝ p.1 p.2 ≤ H p
    --> f : ∫ (p : Ω × Cfg), H (side 0 p, side 1 p) * dens j p ∂joint ≤ d✝
    exact ⟨_, a.add d, fun p => add_le_add (b p) (e p), by simp only [add_mul]; lin_int; /-> ⊢ ∫ (a : Ω × Cfg), G (side 0 a, side 1 a) * dens j a ∂joint + ∫ (a : Ω × Cfg), H (side 0 a, side 1 a) * dens j a ∂joint ≤ c✝ + d✝ -/ gcongr⟩
  | @mul _ _ d h _ k =>
    --> d : ℝ;  h : 0 ≤ d;  a✝ : Le F✝ c✝
    --> k : ∃ G, BM G ∧ (∀ (p : Side × Side), F✝ p.1 p.2 ≤ G p) ∧ ∫ (p : Ω × Cfg), G (side 0 p, side 1 p) * dens j p ∂joint ≤ c✝
    --> ⊢ ∃ G, BM G ∧ (∀ (p : Side × Side), (fun x1 x2 => d * F✝ x1 x2) p.1 p.2 ≤ G p) ∧ … ≤ d * c✝
    obtain ⟨G, a, b, c⟩ := k
    --> G : Side × Side → ℝ;  a : BM G;  b : ∀ (p : Side × Side), F✝ p.1 p.2 ≤ G p
    --> c : ∫ (p : Ω × Cfg), G (side 0 p, side 1 p) * dens j p ∂joint ≤ c✝
    exact ⟨(d * G ·), by bm, fun p => mul_le_mul_of_nonneg_left (b p) h, by grw [← c]; /-> ⊢ ∫ (p : Ω × Cfg), (fun x => d * G x) (side 0 p, side 1 p) * dens j p ∂joint ≤ d * … -/ simp [mul_assoc, integral_const_mul]⟩
  --> a✝ : Le F✝ c✝;  h : ∀ (E D : Side), G✝ E D ≤ F✝ E D
  --> k : ∃ G, BM G ∧ (∀ (p : Side × Side), F✝ p.1 p.2 ≤ G p) ∧ ∫ (p : Ω × Cfg), G (side 0 p, side 1 p) * dens j p ∂joint ≤ c✝
  --> ⊢ ∃ G, BM G ∧ (∀ (p : Side × Side), G✝ p.1 p.2 ≤ G p) ∧ … ≤ c✝
  | mono _ h k => exact k.imp fun _ k => ⟨k.1, fun p => (h ..).trans (k.2.1 p), k.2.2⟩
end Defect
end Mag
end
end

section -- Defect.Bound
/-! Conditional means as sums over nodes. Jensen's inequality removes the denominator. -/
noncomputable section
set_option maxHeartbeats 100000
namespace Mag.Defect
open MeasureTheory Real XY Mag.Tail Mag.Stein Finset Numerics
variable {a b c i k t z : ℕ} {x y C C' : ℝ} {j : Label} {E D : Side} {X Y : Side → ℝ} {F : Angle × Angle → ℝ}

theorem dDist_comm (i k) : dDist i k = dDist k i := add_comm ..
theorem dEnv_pos (t j d) : 0 < dEnv t j d := exp_pos _
theorem dF_nonneg (t j d) : 0 ≤ dF t j d := by unfold dF dEnv; /-> ⊢ 0 ≤ if t < 4 then rexp (dLog (t + 5) j d) else max 0 (rexp (dLog 3 j d) - dCut (t / 2 - 2)) -/ positivity
theorem dFW_nonneg (t j d) : 0 ≤ dFW t j d := mul_nonneg (dF_nonneg ..) (exp_nonneg _)
theorem dF1_nonneg (t j k a) : 0 ≤ dF1 t j k a := hat_nonneg fun i => dFW_nonneg t j (dDist i k)
theorem dF2_nonneg (t j b a) : 0 ≤ dF2 t j b a := hat_nonneg (dF1_nonneg t j · a)
theorem In.near (h : In dN i x) (l : In dN k y) : Near i k (y - x) := ⟨h.1.le, l.1.le, by grind [h.abs, l.abs, h.2, l.2, dX_succ]⟩
theorem In.near' (l : In dN k y) (h : i ≤ dN) : Near i k (y - dX dN i) := ⟨h, l.1.le, by grind [abs_dX h, l.abs, l.2, dX_succ]⟩
def Fits (t j : ℕ) (F : Angle × Angle → ℝ) : Prop := BM F ∧ ∀ i k x y, In dN i x → In dN k y → |F (x, y)| ≤ dF t j (dDist i k)
theorem Fits.swap {j} (h : Fits t j F) : Fits t j (F ·.swap) := ⟨h.1.comp measurable_swap, fun i k x y a b => dDist_comm k i ▸ h.2 k i y x b a⟩

variable [Lab]
def stiff (E : Side) : ℝ := ∑ u ∈ range 5, dS (E u).1
def up (i : ℕ) (ε : ℝ) (E : Side) : ℝ := pull E (dX dN i) * exp (ε * stiff E)
theorem up_pos (i ε E) : 0 < up i ε E := mul_pos (pull_pos ..) (exp_pos _)
theorem up_eq (i ε E) : up i ε E = ∏ u ∈ range 5, ww (E u).1 (dX dN i - (E u).2) * exp (ε * dS (E u).1) := by
  rw [up, pull, stiff, mul_sum, exp_sum, prod_mul_distrib]
abbrev nd (a : ℕ) : Side → ℝ := up (dPos a) (dEps a)
abbrev lifted (a : ℕ) : Side → ℝ := up (dPos a) (dEps a + dTau 4 / 16384)
abbrev sunk (a : ℕ) : Side → ℝ := up (dPos a) (dEps a - dTau 4 / 16384)
theorem nd_mul (a c E) : nd a E * nd c E = sunk c E * lifted a E := by simp only [up, add_mul, sub_mul, exp_add, exp_sub]; /-> ⊢ pull E ↑(dX dN (dPos a)) * rexp (dEps a * stiff E) * (pull E ↑(dX dN (dPos c)) * rexp (dEps c * stiff E)) = pull E ↑(dX dN (dPos c)) * (rexp (dEps c * stiff E) / rexp (↑(dTau 4) / 16384 * stiff E)) * (pull E ↑(dX dN (dPos a)) * (rexp (dEps a * stiff E) * rexp (↑(dTau 4) / 16384 * stiff E))) -/ field_simp
theorem nd_pos (a E) : 0 < nd a E := up_pos ..
def item (l : ℕ) (E : Side) : ℝ := if dBase l = l then fns (fun _ => l) E else ∑ v ∈ range 5, fns (fun u => if u = v then l else dBase l) E
theorem item_nonneg (l E) : 0 ≤ item l E := ite_nonneg (fns_nonneg ..) (sum_nonneg fun _ _ => fns_nonneg ..)
def in1 (j : Label) (F : Angle × Angle → ℝ) (E : Side) (b : Angle) : ℝ := ∫ a, F (a, b) * (ww j (b - a) * pull E a) ∂circ
def in2 (g : Angle → ℝ) (D : Side) : ℝ := ∫ b, g b * pull D b ∂circ
theorem circ_pos {g : Angle → ℝ} (h : ∀ t, 0 < g t) (hg : Continuous g := by fun_prop) : 0 < ∫ t, g t ∂circ := by
  simpa [exp_log, h] using exp_int_pos (ν := circ) (hg.log fun _ => (h _).ne')
@[fun_prop] theorem continuous_in1 : Continuous (in1 j 1 E) := by unfold in1; /-> ⊢ Continuous fun b => ∫ (a : Angle), 1 (a, b) * (ww j (b - a) * pull E a) ∂circ -/ fun_prop
theorem in1_pos (j E b) : 0 < in1 j 1 E b := circ_pos (by simp [ww_pos, pull_pos])
theorem in2_pos (j E D) : 0 < in2 (in1 j 1 E) D := circ_pos (by simp [in1_pos, pull_pos])
def Jen (j : Label) (i : ℕ) (ε C : ℝ) : Prop := i ≤ dN ∧ 0 < C ∧ ∀ E b, ww j (b - dX dN i) * up i ε E ≤ C * in1 j 1 E b

variable [Hull] [Fact Defect.Num.Facts]
theorem lc_pull (E) : LC (stiff E) fun t => pull E t := by
  unfold stiff pull; induction 5 with
  --> ⊢ LC (∑ u ∈ range 0, dS ↑(E u).1) fun t => ∏ u ∈ range 0, ww (E u).1 (↑t - (E u).2)
  | zero => exact .const one_pos
  --> n : ℕ;  h : LC (∑ u ∈ range n, dS ↑(E u).1) fun t => ∏ u ∈ range n, ww (E u).1 (↑t - (E u).2)
  --> ⊢ LC (∑ u ∈ range (n + 1), dS ↑(E u).1) fun t => ∏ u ∈ range (n + 1), ww (E u).1 (↑t - (E u).2)
  | succ n h => simpa only [sum_range_succ, prod_range_succ] using h.mul (lc_ww ..)
theorem stiff_le (E) : stiff E ≤ 5 * dS mLast := (sum_le_sum fun u _ => num.2.1.1 _ (E u).1.2).trans (by simp)
theorem jen' (j : Label) (y) (h : i ≤ dN) (hx : 0 < x) : Jen j i y (exp (x ^ 2 / 2 * dS j - xEnt x + max 0 (x ^ 2 / 2 + y) * (5 * dS mLast))) := by
  refine ⟨h, exp_pos _, fun E b => ?_⟩
  --> E : Side;  b : Angle  ⊢ ww j (b - ↑(dX dN i)) * up i y E ≤ rexp … * in1 j 1 E b
  have := LC.jensen (g := fun a => ww j (a - b) * pull E a) ((lc_ww j b).mul (lc_pull E)) (by fun_prop) hx (dX dN i)
  --> this : ww j (↑(dX dN i) - b) * pull E ↑(dX dN i) ≤ rexp (x ^ 2 / 2 * (dS ↑j + stiff E) - xEnt x) * ∫ (t : Angle), ww j (t - b) * pull E t ∂circ
  have _ := in1_pos j E b; rw [show ∫ a, _ ∂circ = in1 j 1 E b by simp [in1, Hull.even j b]] at this
  --> this : ww j (↑(dX dN i) - b) * pull E ↑(dX dN i) ≤ rexp (x ^ 2 / 2 * (dS ↑j + stiff E) - xEnt x) * in1 j 1 E b
  --> x✝ : 0 < in1 j 1 E b
  grw [Hull.even, up, ← mul_assoc, this, mul_right_comm, ← exp_add, ← stiff_le E]; gcongr 2
  --> ⊢ x ^ 2 / 2 * (dS ↑j + stiff E) - xEnt x + y * stiff E ≤ x ^ 2 / 2 * dS ↑j - xEnt x + max 0 (x ^ 2 / 2 + y) * stiff E
  linarith only [mul_le_mul_of_nonneg_right (le_max_right 0 (x ^ 2 / 2 + y)) (lc_pull E).1]
theorem jen (j : Label) (l) : Jen j (dPos l) (dEps l - dTau 4 / 16384) (dJen j l) := jen' j _ (min_le_right ..) (exp_pos _)
theorem Jen.one {ε} (h : Jen j i ε C) (l : In dN k y) (E) : up i ε E / in1 j 1 E y ≤ C * dEnv 2 j (dDist i k) := by
  have := dEnv_pos 2 j (dDist i k)
  --> this : 0 < dEnv 2 (↑j) (dDist i k)
  grw [div_le_iff₀ (in1_pos ..), mul_comm C, mul_assoc, ← h.2.2, ← mul_assoc]; /-> ⊢ up i ε E ≤ dEnv 2 (↑j) (dDist i k) * ww j (↑y - ↑(dX dN i)) * up i ε E -/ exact le_mul_of_one_le_left (up_pos ..).le (Hull.near j (l.near' h.1)).2
theorem Jen.two (h : Jen j i x C) (l : Jen j k y C') (E D) : up i x E * up k y D / in2 (in1 j 1 E) D ≤ C * C' * dEnv 2 j (dDist i k) := by
  have h1 := (Hull.near j (ξ := dX dN k - dX dN i) ⟨h.1, l.1, by grind [abs_dX h.1, abs_dX l.1], by simp [num.1.1, pi_pos]⟩).2
  --> h1 : 1 ≤ dEnv 2 (↑j) (dDist i k) * ww j ↑(dX dN k - dX dN i)
  have h2 : up i x E * in1 j 1 D (dX dN i) ≤ C * in2 (in1 j 1 E) D := by
    rw [in1, in2, ← integral_const_mul, ← integral_const_mul]
    --> ⊢ ∫ (a : Angle), up i x E * (1 (a, ↑(dX dN i)) * (ww j (↑(dX dN i) - a) * pull D a)) ∂circ ≤ ∫ (a : Angle), C * (in1 j 1 E a * pull D a) ∂circ
    exact cmono fun b => by rw [Hull.even, Pi.one_apply]; /-> b : Angle  ⊢ up i x E * (1 * (ww j (b - ↑(dX dN i)) * pull D b)) ≤ C * (in1 j 1 E b * pull D b) -/ linarith [mul_le_mul_of_nonneg_right (h.2.2 E b) (pull_pos D b).le]
  have := dEnv_pos 2 j (dDist i k); have := up_pos i x E; have := up_pos k y D; have := l.2.1
  --> this✝² : 0 < dEnv 2 (↑j) (dDist i k);  this✝¹ : 0 < up i x E;  this✝ : 0 < up k y D;  this : 0 < C'
  rw [Angle.coe_sub, Hull.even] at h1; rw [div_le_iff₀ (in2_pos ..)]
  --> h1 : 1 ≤ dEnv 2 (↑j) (dDist i k) * ww j (↑(dX dN i) - ↑(dX dN k))
  --> ⊢ up i x E * up k y D ≤ C * C' * dEnv 2 (↑j) (dDist i k) * in2 (in1 j 1 E) D
  linear_combination up i x E * up k y D * h1 + dEnv 2 j (dDist i k) * (up i x E * l.2.2 D (dX dN i) + C' * h2)

local macro "ker_sum" : tactic => `(tactic| (
  simp only [ker, sum_range_succ, sum_range_zero, zero_add, ← sum_add_distrib]; refine sum_congr rfl fun _ _ => sum_congr rfl fun _ _ => ?_
  simp [prod_range_succ, dSlots]; ring))
theorem le_ker (l o) : Le (fun E D => item l E * item o D) (dKer l o) := by
  have H (l o) (h : dBase l = l) : Le (fun E D => item l E * item o D) (∑ k ∈ range (dCount 3), ∑ n ∈ range (dCount 2), dSlot l o n k) := by
    by_cases k : dBase o = o <;> simp only [item, dSlot, h, k, reduceIte, mul_sum]
    --> k : dBase o = o
    --> ⊢ Le (fun E D => fns (fun x => l) E * fns (fun x => o) D) (∑ x ∈ range (dCount 3), ∑ n ∈ range (dCount 2), dPair l o 0 n x ^ 4 * dPair l o 1 n x)
    · exact (Le.prod ..).cast (by simp [ker, prod_range_succ, pow_succ])
    --> k : ¬dBase o = o
    --> ⊢ Le (fun E D => ∑ i ∈ range 5, fns (fun x => l) E * fns (fun u => if u = i then o else dBase o) D) (∑ x ∈ range (dCount 3), ∑ n ∈ range (dCount 2), dPair l (dBase o) 0 n x ^ 3 * (4 * dPair l o 0 n x * dPair l (dBase o) 1 n x + dPair l (dBase o) 0 n x * dPair l o 1 n x))
    · exact (Le.sum fun _ _ => .prod ..).cast (by ker_sum)
  by_cases h : dBase l = l; /-> h : dBase l = l -/ simpa [dKer, h] using H l o h
  --> h : ¬dBase l = l
  by_cases k : dBase o = o; /-> k : dBase o = o -/ simpa [dKer, h, k, mul_comm] using (H o l k).swap
  --> k : ¬dBase o = o
  simp only [item, dKer, h, k, reduceIte, sum_mul_sum]; /-> ⊢ Le (fun E D => ∑ i ∈ range 5, ∑ j ∈ range 5, fns (fun u => if u = i then l else dBase l) E * fns (fun u => if u = j then o else dBase o) D) (∑ x ∈ range (dCount 3), ∑ x_1 ∈ range (dCount 2), dSlots l o x_1 x) -/ exact (Le.sum fun _ _ => .sum fun _ _ => .prod ..).cast (by ker_sum)
theorem le_ker2 (l o) : Le (fun E D => item l E * item o D) (dKer2 (min l o) (max l o)) := by
  obtain h | h := le_total l o <;> simp [dKer2, h, le_ker]; /-> h : o ≤ l  ⊢ Le (fun E D => item l E * item o D) (dKer o l) -/ exact (le_ker o l).swap.mono fun _ _ => (mul_comm ..).le
theorem not_tame (t : Angle) : ¬Tame 0 t := fun h => t.neg_pi_lt_toReal.not_gt (by simpa [dX, dZ] using h.2)
theorem item_node (ha : a < dM) (E) : item a E = lifted a E := by simp [item, dBase, fns, fn, dFn, up_eq, num.2.1.2 a ha, not_tame]

def Opt (r l : ℕ) (X : Side → ℝ) : Prop := ∀ E, 0 ≤ X E ∧ X E ≤ sunk r E * item l E
theorem opt_node (ha : a < dM) (h : ∀ E, X E = nd a E * nd c E) : Opt c a X := by simp [Opt, h, item_node ha, nd_mul, up_pos, le_of_lt]
theorem le_wild (ha : a < dM) (hc : c < dM) (hk : k < dM) (h : ¬∀ u ∈ range 5, Tame (dLib (dPick a c k) 2) (E u).2) : lifted a E ≤ item (dWild (dPick a c k) a) E := by
  obtain ⟨v, hv, h⟩ := not_forall₂.1 h
  --> v : ℕ;  hv : v ∈ range 5;  h : ¬Tame (dLib (dPick a c k) 2) (E v).2
  have H := (num.2.2.1 a ha c hc k hk).2.2.2.2
  --> H : dLib (dWild (dPick a c k) a) 0 = a ∧ dLib (dWild (dPick a c k) a) 2 = dLib (dPick a c k) 2 ∧ dLib (dWild (dPick a c k) a) 3 = 0
  by_cases e : a = dWild (dPick a c k) a; /-> e : a = dWild (dPick a c k) a -/ rw [← e, item_node ha]
  --> e : ¬a = dWild (dPick a c k) a
  simp only [item, dBase, H, if_true, if_neg e]; grw [← single_le_sum (by simp [fns_nonneg]) hv]
  --> ⊢ lifted a E ≤ fns (fun u => if u = v then dWild (dPick a c k) a else a) E
  refine ((up_eq ..).trans (prod_congr rfl fun u _ => ?_)).le
  --> u : ℕ;  x✝ : u ∈ range 5
  --> ⊢ ww (E u).1 (↑(dX dN (dPos a)) - (E u).2) * rexp ((dEps a + ↑(dTau 4) / 16384) * dS ↑(E u).1) = fn (… u) (E u)
  by_cases e : u = v <;> simp [e, fn, dFn, H, h, num.2.1.2 a ha, not_tame]
theorem tame_or (ha : a < dM) (hc : c < dM) (hk : k < dM) : letI l := dPick a c k
    ∃ X Y, (∀ E, X E + Y E = nd a E * nd c E) ∧ Opt l l X ∧ Opt c (dWild l a) Y ∧ Opt a (dWild l c) Y := by
  obtain ⟨h1, h2, h3, e, -⟩ := num.2.2.1 a ha c hc k hk
  --> h1 : dLib (dPick a c k) 0 = min a c;  h2 : dLib (dPick a c k) 1 = max a c
  --> h3 : dLib (dPick a c k) 3 = 1;  e : dPick c a k = dPick a c k
  have w (E h) := And.intro (le_wild (E := E) ha hc hk h) (le_wild (E := E) hc ha hk (e ▸ h))
  --> w : ∀ (E : Side), (¬∀ u ∈ range 5, Tame (dLib (dPick a c k) 2) (E u).2) → lifted a E ≤ item (dWild (dPick a c k) a) E ∧ lifted c E ≤ item (dWild (dPick c a k) c) E
  rw [e] at w; generalize dPick a c k = l at *
  --> l : ℕ;  h1 : dLib l 0 = min a c;  h2 : dLib l 1 = max a c;  h3 : dLib l 3 = 1;  e : dPick c a k = l
  --> w : ∀ (E : Side), (¬∀ u ∈ range 5, Tame (dLib l 2) (E u).2) → lifted a E ≤ item (dWild l a) E ∧ lifted c E ≤ item (dWild l c) E
  --> ⊢ ∃ X Y, (∀ (E : Side), X E + Y E = nd a E * nd c E) ∧ Opt l l X ∧ Opt c (dWild l a) Y ∧ Opt a (dWild l c) Y
  let P (E : Side) := ∀ u ∈ range 5, Tame (dLib l 2) (E u).2
  use fun E => if P E then nd a E * nd c E else 0, fun E => if P E then 0 else nd a E * nd c E
  --> ⊢ (∀ (E : Side), (if P E then nd a E * nd c E else 0) + (fun E => if P E then 0 else nd a E * nd c E) E = nd a E * nd c E) ∧ (Opt l l fun E => if P E then nd a E * nd c E else 0) ∧ (Opt c (dWild l a) fun E => if P E then 0 else nd a E * nd c E) ∧ Opt a (dWild l c) fun E => if P E then 0 else nd a E * nd c E
  simp only [Opt, ← forall_and]; intro E; have p (a) : 0 < sunk a E := up_pos ..; have := p a; have := p c
  --> E : Side;  this✝ : 0 < sunk a E;  this : 0 < sunk c E
  --> ⊢ (… + if P E then 0 else nd a E * nd c E) = nd a E * nd c E ∧ ((0 ≤ if P E then nd a E * nd c E else 0) ∧ (if P E then nd a E * nd c E else 0) ≤ sunk l E * item l E) ∧ ((0 ≤ if P E then 0 else nd a E * nd c E) ∧ (if P E then 0 else nd a E * nd c E) ≤ sunk c E * item (dWild l a) E) ∧ (0 ≤ if P E then 0 else nd a E * nd c E) ∧ (if P E then 0 else nd a E * nd c E) ≤ sunk a E * item (dWild l c) E
  split_ifs with h <;> simp [nd_pos, p, le_of_lt, item_nonneg]; swap; /-> h : ¬P E  ⊢ nd a E * nd c E ≤ sunk c E * item (dWild l a) E ∧ nd a E * nd c E ≤ sunk a E * item (dWild l c) E -/ exact ⟨by grw [nd_mul, (w E h).1], by grw [mul_comm, nd_mul, (w E h).2]⟩
  --> h : P E  ⊢ nd a E * nd c E ≤ sunk l E * item l E
  rw [← fn_min_mul_fn_max (nd · E), item, if_pos (by simp [dBase, h3])]; simp only [up_eq, fns, ← prod_mul_distrib]
  --> ⊢ ∏ x ∈ range 5, ww (E x).1 (↑(dX dN (dPos (min a c))) - (E x).2) * rexp (dEps (min a c) * dS ↑(E x).1) * (ww (E x).1 (↑(dX dN (dPos (max a c))) - (E x).2) * rexp (dEps (max a c) * dS ↑(E x).1)) ≤ ∏ x ∈ range 5, ww (E x).1 (↑(dX dN (dPos l)) - (E x).2) * rexp ((dEps l - ↑(dTau 4) / 16384) * dS ↑(E x).1) * fn l (E x)
  refine prod_le_prod (fun _ _ => le_of_lt (by simp [ww_pos, exp_pos])) fun u hu => ?_
  --> u : ℕ;  hu : u ∈ range 5
  --> ⊢ ww (E u).1 (↑(dX dN (dPos (min a c))) - (E u).2) * rexp (dEps (min a c) * dS ↑(E u).1) * (ww (E u).1 (↑(dX dN (dPos (max a c))) - (E u).2) * rexp (dEps (max a c) * dS ↑(E u).1)) ≤ ww (E u).1 (↑(dX dN (dPos l)) - (E u).2) * rexp ((dEps l - ↑(dTau 4) / 16384) * dS ↑(E u).1) * fn l (E u)
  refine (le_mul_of_one_le_left (le_of_lt (by simp [ww_pos, exp_pos])) (Hull.gauss (E u).1 (dX dN (dPos l) - (E u).2.toReal)
    (by grw [abs_sub, Angle.abs_toReal_le_pi, abs_dX (jen 0 l).1, two_mul]))).trans_eq ?_
  --> ⊢ rexp (dGauss ↑(E u).1 + mK ↑(E u).1 * (dX dN (dPos l) - (E u).2.toReal) ^ 2 / 2) * ww (E u).1 ↑(dX dN (dPos l) - (E u).2.toReal) * (… * …) = …
  rw [fn, if_pos (h u hu)]; simp [dFn, h1, h2, h3, add_mul, sub_mul, exp_sub, exp_add, exp_neg]; field_simp
theorem Opt.two (h : Opt c a X) (k : Opt i b Y) :
    Le (fun E D => X E * Y D / in2 (in1 j 1 E) D) (dJen j c * dJen j i * dEnv 2 j (dDist (dPos c) (dPos i)) * dKer2 (min a b) (max a b)) := by
  refine ((le_ker2 a b).mul (by unfold dJen dEnv; positivity)).mono fun E D => ?_
  --> E D : Side  ⊢ X E * Y D / in2 (in1 j 1 E) D ≤ … * (item a E * item b D)
  have := in2_pos j E D; have := item_nonneg a E; have := item_nonneg b D
  --> this✝¹ : 0 < in2 (in1 j 1 E) D;  this✝ : 0 ≤ item a E;  this : 0 ≤ item b D
  grw [← (jen j c).two (jen j i) E D, mul_le_mul (h E).2 (k D).2 (k D).1 ((h E).elim le_trans)]; apply le_of_eq; /-> ⊢ sunk c E * item a E * (sunk i D * item b D) / in2 (in1 j 1 E) D = up (dPos c) (dEps c - ↑(dTau 4) / 16384) E * up (dPos i) (dEps i - ↑(dTau 4) / 16384) D / in2 (in1 j 1 E) D * (item a E * item b D) -/ ring
theorem Opt.one (h : Opt c a X) (l : In dN k y) (E) : X E / in1 j 1 E y ≤ dInv j c k * item a E := by
  have := in1_pos j E y; have := item_nonneg a E; /-> this✝ : 0 < in1 j 1 E ↑y;  this : 0 ≤ item a E -/ grw [dInv, ← (jen j c).one l E, (h E).2, mul_div_right_comm]

theorem Fits.le1 (h : Fits t j F) (l : In dN k y) (E) : |in1 j F E y| ≤ ∑ a ∈ range dM, dF1 t j k a * nd a E := by
  unfold in1; refine ((lc_pull E).quad (fun i => dFW_nonneg t j (dDist i k)) fun i x m => ?_).trans_eq (by simp only [hat, dF1, up])
  --> i : ℕ;  x : ℝ;  m : In dN i x
  --> ⊢ |F (↑x, ↑y) * (ww j (↑y - ↑x) * pull E ↑x)| ≤ dFW t (↑j) (dDist i k) * pull E ↑x
  have := mul_pos (ww_pos j (y - x)) (pull_pos E x); have := pull_pos E x; have := dF_nonneg t j (dDist i k)
  --> this✝¹ : 0 < ww j (↑y - ↑x) * pull E ↑x;  this✝ : 0 < pull E ↑x;  this : 0 ≤ dF t (↑j) (dDist i k)
  grw [abs_mul, h.2 _ _ _ _ m l, dFW, ← (Hull.near j (m.near l)).1, abs_of_pos ‹_›, mul_assoc, Angle.coe_sub]
theorem Fits.le2 (h : Fits t j F) (E D) : |in2 (in1 j F E) D| ≤ ∑ b ∈ range dM, ∑ a ∈ range dM, dF2 t j b a * (nd a E * nd b D) := by
  refine ((lc_pull D).quad (G := fun k => ∑ a ∈ range dM, dF1 t j k a * nd a E) (fun _ => sum_nonneg fun _ _ => mul_nonneg (dF1_nonneg ..) (up_pos ..).le) fun k y l => ?_).trans_eq ?_
  --> k : ℕ;  y : ℝ;  l : In dN k y
  --> ⊢ |in1 j F E ↑y * pull D ↑y| ≤ (∑ a ∈ range dM, dF1 t (↑j) k a * nd a E) * pull D ↑y
  · have := pull_pos D y; /-> this : 0 < pull D ↑y -/ grw [abs_mul, h.le1 l, abs_of_pos this]
  --> ⊢ ∑ a ∈ range dM, (hat a fun k => ∑ a ∈ range dM, dF1 t (↑j) k a * nd a E) * (pull D ↑(dX dN (dPos a)) * rexp (dEps a * stiff D)) = …
  · simp only [hat, dF2, mul_sum, sum_mul, mul_assoc, sum_comm (s := range (dLen _)), up]
theorem le_term2 (j) (ha : a < dM) (hb : b < dM) (hc : c < dM) (hd : i < dM) : Le (fun E D => nd a E * nd c E * (nd b D * nd i D) / in2 (in1 j 1 E) D) (dTerm2 j b a i c) := by
  obtain ⟨X, X', e, x, x1, x2⟩ := tame_or ha hc (Nat.mod_lt j.1 ha.pos)
  --> X X' : Side → ℝ;  e : ∀ (E : Side), X E + X' E = nd a E * nd c E
  --> x : Opt (dPick a c (↑j % dM)) (dPick a c (↑j % dM)) X;  x1 : Opt c (dWild (dPick a c (↑j % dM)) a) X'
  --> x2 : Opt a (dWild (dPick a c (↑j % dM)) c) X'
  obtain ⟨Y, Y', f, y, y1, y2⟩ := tame_or hb hd (Nat.mod_lt j.1 ha.pos)
  --> Y Y' : Side → ℝ;  f : ∀ (E : Side), Y E + Y' E = nd b E * nd i E
  --> y : Opt (dPick b i (↑j % dM)) (dPick b i (↑j % dM)) Y;  y1 : Opt i (dWild (dPick b i (↑j % dM)) b) Y'
  --> y2 : Opt b (dWild (dPick b i (↑j % dM)) i) Y'
  refine ((x.two y).add (G := fun E D => ((X E + X' E) * (Y D + Y' D) - X E * Y D) / in2 (in1 j 1 E) D) <| .min
    ((Le.min ((x1.two (opt_node hb f)).add ((opt_node ha e).two y1)) ((x2.two (opt_node hd fun _ => (f _).trans (mul_comm ..))).add
      ((opt_node hc fun _ => (e _).trans (mul_comm ..)).two y2))).mono fun E D => ?_)
    (((((x1.two y).min (x2.two y)).add ((x.two y1).min (x.two y2))).add ((x1.two y1).min (x2.two y2))).mono fun _ _ => le_of_eq (by ring))).mono fun _ _ => ?_
  --> E D : Side
  --> ⊢ ((X E + X' E) * (Y D + Y' D) - X E * Y D) / in2 (in1 j 1 E) D ≤ X' E * (Y D + Y' D) / in2 (in1 j 1 E) D + (X E + X' E) * Y' D / in2 (in1 j 1 E) D
  · have := in2_pos j E D; rw [← add_div]; gcongr ?_ / _; /-> this : 0 < in2 (in1 j 1 E) D  ⊢ (X E + X' E) * (Y D + Y' D) - X E * Y D ≤ X' E * (Y D + Y' D) + (X E + X' E) * Y' D -/ linarith only [mul_nonneg (x1 E).1 (y1 D).1]
  --> x✝¹ x✝ : Side
  --> ⊢ nd a x✝¹ * nd c x✝¹ * (nd b x✝ * nd i x✝) / in2 (in1 j 1 x✝¹) x✝ ≤ X x✝¹ * Y x✝ / in2 (in1 j 1 x✝¹) x✝ + ((X x✝¹ + X' x✝¹) * (Y x✝ + Y' x✝) - X x✝¹ * Y x✝) / in2 (in1 j 1 x✝¹) x✝
  · rw [← e, ← f, ← add_div, add_sub_cancel]
end Defect
end Mag
end
end

section -- Defect.Best
/-! For near nodes, a neighbour's weight is below a single exponential. Each term takes the better of the two bounds. -/
noncomputable section
set_option maxHeartbeats 100000
namespace Mag.Defect
open MeasureTheory Real XY Mag.Tail Mag.Stein Finset Numerics
variable {a b c i k t z : ℕ} {x y C C' : ℝ} {j : Label} {E D : Side} {X Y : Side → ℝ} {F : Angle × Angle → ℝ}

def ratio [Lab] (a c r e : ℕ) (x : Label × Angle) : ℝ := ww x.1 (dX dN a - x.2) * ww x.1 (dX dN c - x.2) * (ww x.1 (dX dN r - x.2))⁻¹ * exp (e / 16384 * dS x.1)
theorem dSway_eq (c x i) : dSway c x i = exp (-dB c x * xSpin c (dX dN i)) := by
  conv_rhs => rw [← x.div_add_mod 32]
  --> ⊢ dSway c x i = rexp (-dB c (32 * (x / 32) + x % 32) * xSpin c (dX dN i))
  simp only [dSway, dSwing, dB, ← exp_add, exp_eq_exp]; push_cast; /-> ⊢ (0 * dLine c 0 - (dLine c 0 + 1 * ↑(x % 32) / 32 * dLine c 1)) * xSpin c (dX dN i) + (1 * dLine c 0 - (dLine c 0 + 32 * ↑(x / 32) / 32 * dLine c 1)) * xSpin c (dX dN i) = -(dLine c 0 + (32 * ↑(x / 32) + ↑(x % 32)) / 32 * dLine c 1) * xSpin c (dX dN i) -/ ring
theorem le_dMax (l a c r e n) : 0 ≤ dMax l a c r e n ∧ ∀ i < n, dVal l a c r e i ≤ dMax l a c r e n := by
  induction n <;> rw [dMax] <;> simp +contextual [-Order.lt_add_one_iff, Nat.forall_lt_succ_right, *]
theorem dRef_le (l) : dRef l ≤ dN := min_le_right ..
theorem dPos_le (l) : dPos l ≤ dN := min_le_right ..
def boost (z : ℕ) (E : Side) : ℝ := exp (dTau z / 16384 * stiff E)

variable [Lab] [Hull] [Fact Defect.Num.Facts] [Fact Defect.Grid.Facts]
theorem lc_inv (j : Label) (a : Angle) : LC dCurv fun t => (ww j (t - a))⁻¹ := by
  simpa [exp_neg, exp_log (ww_pos ..)] using (LC.deriv (K := dCurv) (f' := fun t => J j t) (fun t => ((deriv_ww j t).log (ww_pos ..).ne').fun_neg.congr_deriv (by have := ww_pos j t; /-> t : ℝ;  this : 0 < ww j ↑t  ⊢ -(-(ww j ↑t * J j ↑t) / ww j ↑t) = J j ↑t -/ field_simp))
    (Lab.deriv_J j) (by simp) fun t => by linarith [Hull.hh_le j t]).sub a.toReal
theorem under (l e) (ha : a ≤ dN) (hc : c ≤ dN) (hk : k ≤ dN) : Under (ratio a c k e) (dMax l a c k e (dN + 1)) l := by
  refine ⟨.of_continuous (continuous_prod_of_discrete_left.2 fun _ => by simp only [ratio]; /-> x✝ : Label  ⊢ Continuous fun x => ww x✝ (↑(dX dN a) - x) * ww x✝ (↑(dX dN c) - x) * (ww x✝ (↑(dX dN k) - x))⁻¹ * rexp (↑e / 16384 * dS ↑x✝) -/ fun_prop (disch := exact fun _ => (ww_pos ..).ne')),
    fun _ => le_of_lt (by simp [ratio, ww_pos, exp_pos]), (le_dMax ..).1, fun t => ?_⟩
  --> t : Angle
  --> ⊢ ∑ j, ratio a c k e (j, t) ≤ dMax l a c k e (dN + 1) * rexp (dot (fun c => dB c (dAim l c)) t)
  let v (c) := -dB c (dAim l c)
  have b (c h) := Fact.out (p := Defect.Grid.Facts) |>.2.2.1 c h _ (dAim_lt l c)
  --> b : ∀ c < 2, |dB c (dAim l c)| ≤ 10
  have L (j : Label) := ((((lc_ww j (dX dN a)).mul (lc_ww j (dX dN c))).mul (lc_inv j (dX dN k))).mul (.const (exp_pos (e / 16384 * dS j)))).mul (LC.wave v 0)
  --> L : ∀ (j : Label), LC (dS ↑j + dS ↑j + ↑dCurv + 0 + (|v 0| + |v 1|)) fun x => ww j (↑x - ↑(dX dN a)) * ww j (↑x - ↑(dX dN c)) * (ww j (↑x - ↑(dX dN k)))⁻¹ * rexp (↑e / 16384 * dS ↑j) * rexp (0 + (v 0 * cos x + v 1 * sin x))
  obtain ⟨i, hi, h1, h2⟩ := @Cell.ex dN (t.toReal + π) (2 * π) num.1.1 (by linarith [t.neg_pi_lt_toReal]) (by linarith [t.toReal_le_pi])
  --> i : ℕ;  hi : i < dN;  h1 : ↑i * (2 * π / ↑dN) ≤ t.toReal + π
  --> h2 : t.toReal + π ≤ (↑i + 1) * (2 * π / ↑dN)
  have h : t.toReal ∈ Set.Icc (dX dN i) (dX dN (i + 1)) := by simp [dX, le_sub_iff_add_le, h1, h2]
  have n : 0 < 2 * π / dN := by positivity [num.1.1]
  have H := sum_le_sum (s := univ) fun j _ => (L j).chord 0 h (by simpa only [dX_succ, lt_add_iff_pos_right])
  have C {s u x y A : ℝ} (hx : x ≤ A) (hy : y ≤ A) (h : 0 ≤ s ∧ 0 ≤ u) (e : s + u = 1) : (1 - s) * x + (1 - u) * y ≤ A := by nlinarith only [hx, hy, h.1, h.2, e, congr($e * A)]
  simp only [zero_mul, exp_zero, mul_one, add_mul, mul_assoc (1 - _ : ℝ), sum_add_distrib, ← mul_sum] at H
  rw [← mul_inv_le_iff₀ (exp_pos _), sum_mul]; refine le_of_eq_of_le ?_ (H.trans (C (le_trans ?lo ((le_dMax ..).2 i hi.step)) (le_trans ?hi ((le_dMax ..).2 (i + 1) (by omega))) ?_ ?_)) <;> clear H L C
  case lo | hi =>
    rw [dVal, sum_range, sum_mul, dSway_eq, dSway_eq, show dX dN (i + 1) - dX dN i = 2 * π / dN by simp [dX_succ]]; gcongr 1 with j
    have p {i k} (a b) := (inv_le_iff_one_le_mul₀ (ww_pos ..)).2 (@Hull.point _ _ j i k a b).2
    simp only [Hull.even j (dX dN i), Hull.even j (dX dN (i + 1)), mul_assoc _ (exp _), dFac, ← exp_add]
    refine mul_le_mul (mul_le_mul (mul_le_mul (Hull.point j (by omega) ha).1 (Hull.point j (by omega) hc).1 ?_ ?_) (p (by omega) hk) ?_ ?_) ?main ?_ ?_
    case main => simp only [v, abs_neg]; grw [b 0 two_pos, b 1 one_lt_two]; simp [xSpin]; linarith only
    all_goals apply le_of_lt; simp [ww_pos, exp_pos, dEnv]
  --> ⊢ ∑ i, ratio a c k e (i, t) * (rexp (dot (fun c => dB c (dAim l c)) t))⁻¹ = ∑ i, ww i (↑t.toReal - ↑(dX dN a)) * ww i (↑t.toReal - ↑(dX dN c)) * (ww i (↑t.toReal - ↑(dX dN k)))⁻¹ * rexp (↑e / 16384 * dS ↑i) * rexp (0 + (v 0 * cos t.toReal + v 1 * sin t.toReal))
  · simp [ratio, fun j => Hull.even j t, ← exp_neg, dot, sum_two, spin, v, add_comm]
  --> ⊢ 0 ≤ |t.toReal - dX dN i| / (dX dN (i + 1) - dX dN i) ∧ 0 ≤ |t.toReal - dX dN (i + 1)| / (dX dN (i + 1) - dX dN i)
  · rw [dX_succ, add_sub_cancel_left]; /-> ⊢ 0 ≤ |t.toReal - dX dN i| / (2 * π / ↑dN) ∧ 0 ≤ |t.toReal - (dX dN i + 2 * π / ↑dN)| / (2 * π / ↑dN) -/ constructor <;> positivity
  --> ⊢ |t.toReal - dX dN i| / (dX dN (i + 1) - dX dN i) + |t.toReal - dX dN (i + 1)| / (dX dN (i + 1) - dX dN i) = 1
  · rw [abs_of_nonneg (sub_nonneg.2 h.1), abs_of_nonpos (sub_nonpos.2 h.2), dX_succ, ← add_div, div_eq_one_iff_eq] <;> linarith only [n]

def flat (z n a c : ℕ) (E : Side) : ℝ := letI l := dItem z n a c
  boost z E * (nd a E * nd c E) / up (dRef l) (-(((dPar 3 l + 1) / 32) ^ 2 / 2)) E
theorem flat_pos (z n a c E) : 0 < flat z n a c E := by simp [flat, boost, up_pos, exp_pos]
theorem jen_item (j : Label) (l) : Jen j (dRef l) (-(((dPar 3 l + 1) / 32) ^ 2 / 2)) (dWidth j (dPar 3 l)) := by
  convert jen' (x := (dPar 3 l + 1) / 32) j (-(((dPar 3 l + 1) / 32) ^ 2 / 2)) (dRef_le l) (by positivity); /-> ⊢ dWidth (↑j) (dPar 3 l) = rexp (((↑(dPar 3 l) + 1) / 32) ^ 2 / 2 * dS ↑j - xEnt ((↑(dPar 3 l) + 1) / 32) + max 0 (((↑(dPar 3 l) + 1) / 32) ^ 2 / 2 + -(((↑(dPar 3 l) + 1) / 32) ^ 2 / 2)) * (5 * dS mLast)) -/ simp [dWidth]
variable [N : Fact Defect.Near.Facts]
theorem flat_eq (ha : a < dM) (hc : c < dM) (n) : letI l := dItem z n a c
    flat z n a c E = ∏ u ∈ range 5, ratio (dPos a) (dPos c) (dRef l) (dTick a + dTick c + dTau z + 8 * (dPar 3 l + 1) ^ 2) (E u) := by
  simp only [flat, up_eq, boost, stiff, mul_sum, exp_sum, ← prod_mul_distrib, ← prod_div_distrib, ratio, N.1.1, ha, hc]; congr 1; ext; push_cast
  simp only [add_div _ _ (16384 : ℝ), add_mul, exp_add, neg_mul, exp_neg]; field_simp; ring_nf
theorem le_best2 (j) (ha : a < dM) (hb : b < dM) (hc : c < dM) (hd : i < dM) :
    Le (fun E D => boost z E * boost z D / in2 (in1 j 1 E) D * (nd a E * nd b D) * (nd c E * nd i D)) (dBest2 z j b a i c) := by
  refine (fun h : Le _ _ => iteInduction (motive := Le _) (fun e => h.min ((le_term2 j ha hb hc hd).mono fun _ _ => le_of_eq (by simp [boost, Nat.add_eq_zero.1 e]; ring))) fun _ => h) ?_
  --> ⊢ Le … (dNear3 z (↑j) b a i c)
  refine ((Le.tilt (under _ _ (dPos_le _) (dPos_le _) (dRef_le _)) (under _ _ (dPos_le _) (dPos_le _) (dRef_le _))).mul (by unfold dWidth dEnv; positivity)).mono fun E D => ?_
  --> E D : Side  ⊢ (long)
  rw [← flat_eq (by omega) (by omega), ← flat_eq (by omega) (by omega)]
  refine le_of_eq_of_le ?_ (mul_le_mul_of_nonneg_right ((jen_item j _).two (jen_item j _) E D) (mul_pos (flat_pos ..) (flat_pos ..)).le)
  simp only [flat, fn_min_mul_fn_max (nd · E), fn_min_mul_fn_max (nd · D), div_mul_div_comm (_ * _) (up ..)]; rw [div_mul_div_cancel₀' (mul_pos (up_pos ..) (up_pos ..)).ne']; /-> ⊢ … = boost z E * (nd a E * nd c E) * (boost z D * (nd b D * nd i D)) / in2 (in1 j 1 E) D -/ ring
theorem le_best1 (z j k a c) (ha : a < dM) (hc : c < dM) : ∃ X : Side → ℝ, (∀ E, 0 ≤ X E) ∧ (∀ E y, In dN k y → boost z E * (nd a E * nd c E) / in1 j 1 E y ≤ X E) ∧
    ∀ b < dM, Le (X · * nd b ·) (dBest1 z j k b a c) := by
  have J := jen_item j (dItem z (dBin z (dPick1 j k) a c) a c)
  --> J : Jen j (dRef (dItem z (dBin z (dPick1 (↑j) k) a c) a c)) (-(((↑(dPar 3 (dItem z (dBin z (dPick1 (↑j) k) a c) a c)) + 1) / 32) ^ 2 / 2)) (dWidth (↑j) (dPar 3 (dItem z (dBin z (dPick1 (↑j) k) a c) a c)))
  have p := (mul_pos J.2.1 (dEnv_pos 2 j (dDist (dRef (dItem z (dBin z (dPick1 j k) a c) a c)) k))).le
  --> p : 0 ≤ dWidth (↑j) (dPar 3 (dItem z (dBin z (dPick1 (↑j) k) a c) a c)) * dEnv 2 (↑j) (dDist (dRef (dItem z (dBin z (dPick1 (↑j) k) a c) a c)) k)
  have q (E) := (flat_pos z (dBin z (dPick1 j k) a c) a c E).le
  --> q : ∀ (E : Side), 0 ≤ flat z (dBin z (dPick1 (↑j) k) a c) a c E
  have h (E y) (l : In dN k y) := (div_mul_div_cancel₀' (up_pos ..).ne' ..).ge.trans (mul_le_mul_of_nonneg_right (J.one l E) (q E))
  --> h : ∀ (E : Side) (y : ℝ), In dN k y → boost z E * (nd a E * nd c E) / in1 j 1 E ↑y ≤ dWidth (↑j) (dPar 3 (dItem z (dBin z (dPick1 (↑j) k) a c) a c)) * dEnv 2 (↑j) (dDist (dRef (dItem z (dBin z (dPick1 (↑j) k) a c) a c)) k) * (boost z E * (nd a E * nd c E) / up (dRef (dItem z (dBin z (dPick1 (↑j) k) a c) a c)) (-(((↑(dPar 3 (dItem z (dBin z (dPick1 (↑j) k) a c) a c)) + 1) / 32) ^ 2 / 2)) E)
  have L (b) (hb : b < dM) : Le (_ * flat z (dBin z (dPick1 j k) a c) a c · * nd b ·) (dNear1 z j k b a c) :=
    ((Le.tilt (under _ _ (dPos_le a) (dPos_le c) (dRef_le _)) (under _ _ (dPos_le b) (dPos_le b) (dPos_le b))).mul p).mono fun E D => (mul_assoc ..).trans_le (congrArg _ (by
      --> b : ℕ;  hb : b < dM;  E D : Side
      --> ⊢ flat z (dBin z (dPick1 (↑j) k) a c) a c E * nd b D = (∏ u ∈ range 5, ratio (dPos a) (dPos c) (dRef (dItem z (dBin z (dPick1 (↑j) k) a c) a c)) (dTick a + dTick c + dTau z + 8 * (dPar 3 (dItem z (dBin z (dPick1 (↑j) k) a c) a c) + 1) ^ 2) (E u)) * ∏ u ∈ range 5, ratio (dPos b) (dPos b) (dPos b) (dTick b) (D u)
      rw [flat_eq ha hc, nd, up_eq]; congr 1; simp [ratio, N.1.1 b hb, (ww_pos ..).ne'])).le
  --> L : ∀ b < dM, Le (fun x1 x2 => dWidth (↑j) (dPar 3 (dItem z (dBin z (dPick1 (↑j) k) a c) a c)) * dEnv 2 (↑j) (dDist (dRef (dItem z (dBin z (dPick1 (↑j) k) a c) a c)) k) * flat z (dBin z (dPick1 (↑j) k) a c) a c x1 * nd b x2) (dNear1 z (↑j) k b a c)
  unfold dBest1; split_ifs with e; swap; /-> e : ¬dTau z = 0  ⊢ ∃ X, (∀ (E : Side), 0 ≤ X E) ∧ … ∧ ∀ b < dM, Le (fun x1 x2 => X x1 * nd b x2) (dNear1 z (↑j) k b a c) -/ exact ⟨_, fun E => mul_nonneg p (q E), h, L⟩
  --> e : dTau z = 0
  --> ⊢ ∃ X, (∀ (E : Side), 0 ≤ X E) ∧ … ∧ ∀ b < dM, Le (fun x1 x2 => X x1 * nd b x2) (min (dNear1 z (↑j) k b a c) (dTerm1 (↑j) k b a c))
  have r (r k) : 0 ≤ dInv j r k := mul_nonneg (exp_nonneg _) (exp_nonneg _)
  have K {l b i} := (le_ker l b).mul (r i k)
  --> K : ∀ {l b i : ℕ}, Le (fun x1 x2 => dInv (↑j) i k * (item l x1 * item b x2)) (dInv (↑j) i k * dKer l b)
  let l := dPick a c (j.1 % dM)
  refine ⟨fun E => _ ⊓ (dInv j l k * item l E + min (dInv j c k * item (dWild l a) E) (dInv j a k * item (dWild l c) E)),
    fun E => le_min (mul_nonneg p (q E)) (by apply add_nonneg <;> simp [mul_nonneg, r, item_nonneg]), fun E y l => le_min (h E y l) ?_, fun b hb => ((L b hb).min' (K.add (K.min' K))).mono fun E D => ?_⟩
  --> E : Side;  y : ℝ;  l : In dN k y
  --> ⊢ … ≤ dInv (↑j) l✝ k * item l✝ E + min (dInv (↑j) c k * item (dWild l✝ a) E) (dInv (↑j) a k * item (dWild l✝ c) E)
  · obtain ⟨_, _, e, x, x1, x2⟩ := tame_or ha hc (Nat.mod_lt j.1 ha.pos)
    --> w✝¹ w✝ : Side → ℝ;  e : ∀ (E : Side), w✝¹ E + w✝ E = nd a E * nd c E
    --> x : Opt (dPick a c (↑j % dM)) (dPick a c (↑j % dM)) w✝¹
    --> x1 : Opt c (dWild (dPick a c (↑j % dM)) a) w✝;  x2 : Opt a (dWild (dPick a c (↑j % dM)) c) w✝
    simpa [boost, ‹dTau z = 0›, ← e, add_div] using add_le_add (x.one l E) (le_min (x1.one l E) (x2.one l E))
  --> b : ℕ;  hb : b < dM;  E D : Side  ⊢ (long)
  · have : nd b D ≤ item b D := by rw [item_node hb]; have := pull_pos D (node b); have := (lc_pull D).1; simp only [up]; gcongr; simp; /-> this✝ : 0 < pull D (node b);  this : 0 ≤ stiff D  ⊢ 0 ≤ ↑(dTau 4) / 16384 -/ positivity
    simp only [l, add_mul, min_mul_of_nonneg _ _ (nd_pos ..).le, mul_assoc]; gcongr <;> simp only [r, item_nonneg]

theorem Fits.two (h : Fits t j F) (e : t % 2 = 1) : Le (fun E D => boost (dKind t) E * boost (dKind t) D / in2 (in1 j 1 E) D * in2 (in1 j F E) D ^ 2) (dTwo t j) := by
  rw [show dKind t = 2 * (dKind t / 2) + 1 by unfold dKind; /-> ⊢ min t (2 + t % 2) = 2 * (min t (2 + t % 2) / 2) + 1 -/ omega]
  --> ⊢ Le (fun E D => boost (2 * (dKind t / 2) + 1) E * boost (2 * (dKind t / 2) + 1) D / in2 (in1 j 1 E) D * in2 (in1 j F E) D ^ 2) (dTwo t ↑j)
  refine (Le.sum fun b hb => .sum fun a ha => .mul (dF2_nonneg t j b a) <| .sum fun d hd => .sum fun c hc => .mul (dF2_nonneg t j d c)
    (le_best2 j ha hb hc hd)).mono fun E D => ?_
  --> E D : Side
  --> ⊢ … ≤ ∑ i ∈ range dM, ∑ i_1 ∈ range dM, dF2 t (↑j) i i_1 * ∑ i_2 ∈ range dM, ∑ i_3 ∈ range dM, dF2 t (↑j) i_2 i_3 * (boost (2 * (dKind t / 2) + 1) E * boost (2 * (dKind t / 2) + 1) D / in2 (in1 j 1 E) D * (nd i_1 E * nd i D) * (nd i_3 E * nd i_2 D))
  have := in2_pos j E D
  --> this : 0 < in2 (in1 j 1 E) D
  unfold boost; grw [← sq_abs, h.le2, sq]; generalize (_ / in2 _ _) = x
  --> x : ℝ
  --> ⊢ x * ((∑ b ∈ range dM, ∑ a ∈ range dM, dF2 t (↑j) b a * (nd a E * nd b D)) * ∑ b ∈ range dM, ∑ a ∈ range dM, dF2 t (↑j) b a * (nd a E * nd b D)) ≤ ∑ i ∈ range dM, ∑ i_1 ∈ range dM, dF2 t (↑j) i i_1 * ∑ i_2 ∈ range dM, ∑ i_3 ∈ range dM, dF2 t (↑j) i_2 i_3 * (x * (nd i_1 E * nd i D) * (nd i_3 E * nd i_2 D))
  simp only [mul_left_comm _ (x * _), ← mul_sum]; simp only [mul_assoc x, mul_left_comm _ x, ← mul_sum]; simp only [sum_mul]; apply le_of_eq; /-> ⊢ x * ∑ x ∈ range dM, ∑ i ∈ range dM, dF2 t (↑j) x i * (nd i E * nd x D) * … = x * ∑ i ∈ range dM, ∑ i_1 ∈ range dM, nd i_1 E * nd i D * (dF2 t (↑j) i i_1 * ∑ i ∈ range dM, ∑ i_2 ∈ range dM, dF2 t (↑j) i i_2 * (nd i_2 E * nd i D)) -/ ac_rfl
theorem le_one {g : Side → Angle → ℝ} {G : ℕ → ℕ → ℝ} (z j) (h0 : ∀ k a, 0 ≤ G k a) (h : ∀ {k y}, In dN k y → ∀ E, |g E y| ≤ ∑ a ∈ range dM, G k a * nd a E) :
    Le (fun E => in2 fun b => boost (2 * z) E * g E b ^ 2 / in1 j 1 E b) (∑ b ∈ range dM, hat b fun k => ∑ a ∈ range dM, G k a * ∑ c ∈ range dM, G k c * dSort z j k b a c) := by
  choose! X p e L using fun k a c (ha : a < dM) (hc : c < dM) => le_best1 (2 * z) j k (a ⊓ c) (a ⊔ c) (by omega) (by omega)
  --> X : ℕ → ℕ → ℕ → Side → ℝ;  p : ∀ (k a c : ℕ), a < dM → c < dM → ∀ (E : Side), 0 ≤ X k a c E
  --> e : ∀ (k a c : ℕ), a < dM → c < dM → ∀ (E : Side) (y : ℝ), In dN k y → boost (2 * z) E * (nd (min a c) E * nd (max a c) E) / in1 j 1 E ↑y ≤ X k a c E
  --> L : ∀ (k a c : ℕ), a < dM → c < dM → ∀ b < dM, Le (fun x1 x2 => X k a c x1 * nd b x2) (dBest1 (2 * z) (↑j) k b (min a c) (max a c))
  simp +contextual only [dSort, dKeep1, Nat.add_sub_cancel', ite_self]
  --> ⊢ Le … (∑ x ∈ range dM, hat x fun k => ∑ x_1 ∈ range dM, G k x_1 * ∑ x_2 ∈ range dM, G k x_2 * dBest1 (2 * z) (↑j) k x (min x_1 x_2) (max x_1 x_2))
  refine (Le.sum fun b hb => .sum fun r _ => .mul (dHat_nonneg ..) <| .sum fun a ha => .mul (h0 ..) <| .sum fun c hc => (L _ a c ha hc b hb).mul (h0 ..)).mono
    fun E D => (le_of_abs_le ((lc_pull D).quad (G := fun k => ∑ a ∈ range dM, G k a * ∑ c ∈ range dM, G k c * X k a c E) (fun k => ?_) fun k y l => ?_)).trans_eq ?_
  --> E D : Side;  k : ℕ  ⊢ 0 ≤ ∑ a ∈ range dM, G k a * ∑ c ∈ range dM, G k c * X k a c E
  · exact sum_nonneg fun _ a => mul_nonneg (h0 ..) <| sum_nonneg fun _ c => mul_nonneg (h0 ..) (p _ _ _ (mem_range.1 a) (mem_range.1 c) E)
  --> E D : Side;  k : ℕ;  y : ℝ;  l : In dN k y
  --> ⊢ |(fun b => …) ↑y * pull D ↑y| ≤ (∑ a ∈ range dM, G k a * ∑ c ∈ range dM, G k c * X k a c E) * pull D ↑y
  · have := pull_pos D y; have := in1_pos j E y; have : 0 < boost (2 * z) E := exp_pos _; dsimp only
    --> ⊢ |boost (2 * z) E * g E ↑y ^ 2 / in1 j 1 E ↑y * pull D ↑y| ≤ …
    grw [abs_of_nonneg (by positivity), ← sq_abs, h l, sq, sum_mul_sum]; simp only [sum_div, mul_sum]; gcongr 3 with a ha c hc
    --> a : ℕ;  ha : a ∈ range dM;  c : ℕ;  hc : c ∈ range dM
    --> ⊢ boost (2 * z) E * (G k a * nd a E * (G k c * nd c E)) / in1 j 1 E ↑y ≤ G k a * (G k c * X k a c E)
    have := h0 k a; have := h0 k c; rw [mem_range] at ha hc
    --> ha : a < dM;  hc : c < dM;  this✝ : 0 ≤ G k a;  this : 0 ≤ G k c
    grw [← e k a c ha hc E y l, fn_min_mul_fn_max (nd · E)]; apply le_of_eq; /-> ⊢ … = G k a * (G k c * (boost (2 * z) E * (nd a E * nd c E) / in1 j 1 E ↑y)) -/ ring
  --> E D : Side
  --> ⊢ ∑ a ∈ range dM, (hat a fun k => ∑ a ∈ range dM, G k a * ∑ c ∈ range dM, G k c * X k a c E) * (pull D ↑(dX dN (dPos a)) * rexp (dEps a * stiff D)) = ∑ i ∈ range dM, ∑ i_1 ∈ range (dLen i), dHat i (dFrom i + i_1) * ∑ i_2 ∈ range dM, G (dFrom i + i_1) i_2 * ∑ i_3 ∈ range dM, G (dFrom i + i_1) i_3 * (X (dFrom i + i_1) i_2 i_3 E * nd i D)
  · simp only [hat, sum_mul, mul_assoc, up]
end Defect
end Mag
end
end

section -- Defect.Mean
/-! From the neighbours of one bond to the joint law. -/
noncomputable section
set_option maxHeartbeats 100000
namespace Mag.Defect
open MeasureTheory Real XY Mag.Tail Mag.Stein Finset Numerics
variable {s t : ℕ} {A B : Finset Site} {G : Pt → ℝ} {F : Label → Angle × Angle → ℝ} {Γ : Label → Side → Side → Angle × Angle → ℝ} {c : ℕ → ℝ} (e : Bond) (p : Pt)

def onBond (F : Label → Angle × Angle → ℝ) : ℝ := F (p.1 e) (p.2 e.1, p.2 (tip e))
theorem bm_onBond (h : ∀ j, BM (F j)) : BM (onBond e · F) := bm_lab (fun j (p : Pt) => F j (p.2 e.1, p.2 (tip e))) (by bm) (by fun_prop)
theorem bd_ten : (bd 10).1 = pt 10 ∧ tip (bd 10) = pt 11 ∧ tips (bd 10) = ends := by decide +kernel
theorem side_put (h : A ⊆ ends) (τ) : side s (put A τ p) = side s p :=
  funext fun u => Prod.ext rfl (if_neg fun k => absurd ((pt_mem _ (by omega)).2.1 (h k)) (by omega))
theorem put_pt (τ x) : (put A τ p).2 x = if x ∈ A then τ x else p.2 x := rfl

def stiffs (A : Finset Site) (p : Pt) : ℝ := ∑ s ∈ range 2, if pt (10 + s) ∈ A then stiff (side s p) else 0
@[fun_prop] theorem bm_stiff : BM fun p => stiff (side s p) := .sum _ fun _ _ => .label (dS ·) (by fun_prop)
@[fun_prop] theorem bm_stiffs : BM (stiffs A) := by unfold stiffs; /-> ⊢ BM fun p => ∑ s ∈ range 2, if pt (10 + s) ∈ A then stiff (side s p) else 0 -/ bm

variable [Lab]
theorem wgt_sub (h : A ⊆ B) : ∃ c > 0, ∀ τ, wgt B (put A τ p) = wgt A (put A τ p) * c :=
  ⟨∏ e ∈ bonds B \ bonds A, ww (p.1 e) (eta p.2 e), prod_pos fun _ _ => ww_pos .., fun τ => by
    --> ⊢ wgt B (put A τ p) = wgt A (put A τ p) * ∏ e ∈ bonds B \ bonds A, ww (p.1 e) (eta p.2 e)
    rw [wgt, ← prod_sdiff (bonds_mono h), mul_comm]; /-> ⊢ (∏ x ∈ bonds A, ww ((put A τ p).1 x) (eta (put A τ p).2 x)) * ∏ x ∈ bonds B \ bonds A, ww ((put A τ p).1 x) (eta (put A τ p).2 x) = … -/ exact congrArg _ (prod_congr rfl fun e h => congrArg _ (eta_put (mem_sdiff.1 h).2 ..))⟩
theorem T_sub (h : A ⊆ B) : T A G p = (∫ τ, G (put A τ p) * wgt B (put A τ p) ∂haar) / ∫ τ, wgt B (put A τ p) ∂haar := by
  obtain ⟨c, h, e⟩ := wgt_sub p h
  --> c : ℝ;  h : c > 0;  e : ∀ (τ : Cfg), wgt B (put A τ p) = wgt A (put A τ p) * c
  simp only [e, ← mul_assoc, integral_mul_const]; /-> ⊢ T A G p = (∫ (a : Cfg), G (put A a p) * wgt A (put A a p) ∂haar) * c / ((∫ (a : Cfg), wgt A (put A a p) ∂haar) * c) -/ exact (mul_div_mul_right _ _ h.ne').symm
theorem any_bond {c} (hF : ∀ j, BM (F j)) (hA : A ⊆ tips e) (n : ℕ) (w : Label → ℝ)
    (h : ∀ B ⊆ ends, #B = #A → ∫ p, w (p.1 (bd 10)) * T B (onBond (bd 10) · F) p ^ n ∂joint ≤ c) : ∫ p, w (p.1 e) * T A (onBond e · F) p ^ n ∂joint ≤ c := by
  obtain ⟨g, k⟩ := Aut.transitive e (bd 10)
  --> g : Aut;  k : g.bond e = bd 10
  have := bm_T (A := A) (bm_onBond e hF)
  --> this : BM (T A fun x => onBond e x F)
  rw [← int_act g (by bm)]; rw [← bd_ten.2.2, ← k, tips_aut] at h
  --> h : ∀ B ⊆ map g.site.toEmbedding (tips e), #B = #A → ∫ (p : Ω × Cfg), w (p.1 (g.bond e)) * T B (fun x => onBond (g.bond e) x F) p ^ n ∂joint ≤ c
  --> ⊢ ∫ (p : Ω × Cfg), w ((Stein.act g p).1 e) * T A (fun x => onBond e x F) (Stein.act g p) ^ n ∂joint ≤ c
  simpa [T_act, onBond, Aut.tip_bond] using h _ (map_subset_map.2 hA) (card_map _)

variable [Hull]
theorem wgt_side (hs : s < 2) : wgt ends p = ww (p.1 (bd 10)) (p.2 (pt (11 - s)) - p.2 (pt (10 + s))) * pull (side s p) (p.2 (pt (10 + s))) * pull (side (1 - s) p) (p.2 (pt (11 - s))) := by
  rw [wgt_ends]; interval_cases s; /-> hs : 0 < 2  ⊢ ww (p.1 (bd 10)) (p.2 (pt 11) - p.2 (pt 10)) * pull (side 0 p) (p.2 (pt 10)) * pull (side 1 p) (p.2 (pt 11)) = ww (p.1 (bd 10)) (p.2 (pt (11 - 0)) - p.2 (pt (10 + 0))) * pull (side 0 p) (p.2 (pt (10 + 0))) * pull (side (1 - 0) p) (p.2 (pt (11 - 0))) -/ exacts [rfl, by rw [Hull.even, mul_right_comm]]
theorem int_ends (hs : s < 2) {F} (h : BM F) :
    ∫ τ, F (τ (pt (10 + s)), τ (pt (11 - s))) * wgt ends (put ends τ p) ∂haar = in2 (in1 (p.1 (bd 10)) F (side s p)) (side (1 - s) p) := by
  have b : BM fun x => F x * (ww (p.1 (bd 10)) (x.2 - x.1) * (pull (side s p) x.1 * pull (side (1 - s) p) x.2)) := by bm
  simp (disch := omega) only [wgt_side _ hs, side_put _ subset_rfl, put_pt, put_fst, pt_mem, if_pos, in2, in1, ← integral_mul_const, mul_assoc]
  --> ⊢ ∫ (τ : Cfg), … * (ww (p.1 (bd 10)) (τ (pt (11 - s)) - τ (pt (10 + s))) * (pull (side s p) (τ (pt (10 + s))) * pull (side (1 - s) p) (τ (pt (11 - s))))) ∂haar = ∫ (b : Angle), ∫ (a : Angle), F (a, b) * (ww (p.1 (bd 10)) (b - a) * (pull (side s p) a * pull (side (1 - s) p) b)) ∂circ ∂circ
  interval_cases s; exacts [haar_two b, (haar_two (b.comp measurable_swap)).trans (integral_integral_swap b.integrable)]
theorem T_two (h : ∀ j, BM (F j)) : T ends (onBond (bd 10) · F) p =
    in2 (in1 (p.1 (bd 10)) (F (p.1 (bd 10))) (side 0 p)) (side 1 p) / in2 (in1 (p.1 (bd 10)) 1 (side 0 p)) (side 1 p) := by
  erw [← int_ends p two_pos (h _), ← int_ends p two_pos (F := 1) (.const 1)]; /-> ⊢ … = (∫ (τ : Cfg), F (p.1 (bd 10)) (τ (pt (10 + 0)), τ (pt (11 - 0))) * wgt ends (put ends τ p) ∂haar) / ∫ (τ : Cfg), 1 (τ (pt (10 + 0)), τ (pt (11 - 0))) * wgt ends (put ends τ p) ∂haar -/ simp [T, zz, onBond, bd_ten, put_pt, pt_mem]
theorem int_end (hs : s < 2) {F} (h : BM F) : ∫ τ, F (τ (pt (10 + s)), p.2 (pt (11 - s))) * wgt ends (put {pt (10 + s)} τ p) ∂haar =
    in1 (p.1 (bd 10)) F (side s p) (p.2 (pt (11 - s))) * pull (side (1 - s) p) (p.2 (pt (11 - s))) := by
  rw [in1, ← haar_one (pt (10 + s)) (by bm), ← integral_mul_const]; simp only [wgt_side _ hs]
  interval_cases s <;> simp [side_put, pt_mem, put_pt, pt_inj, mul_assoc]
theorem T_one (hs : s < 2) (h : ∀ j, BM (F j)) : T {pt (10 + s)} (fun p => F (p.1 (bd 10)) (p.2 (pt (10 + s)), p.2 (pt (11 - s)))) p =
    in1 (p.1 (bd 10)) (F (p.1 (bd 10))) (side s p) (p.2 (pt (11 - s))) / in1 (p.1 (bd 10)) 1 (side s p) (p.2 (pt (11 - s))) := by
  rw [← mul_div_mul_right _ _ (pull_pos (side (1 - s) p) (p.2 (pt (11 - s)))).ne', ← int_end p hs (h _), ← int_end p hs (F := 1) (.const 1), T_sub (B := ends)] <;>
    interval_cases s <;> simp [put_pt, pt_inj, pt_mem]

variable [Fact Defect.Num.Facts] [Fact Defect.Near.Facts] [Fact Tail.Base.Facts] [Fact Defect.Base.Facts] [Fact Defect.Log.Facts] [Fact Defect.Grid.Facts] [Lat.Spec]
theorem mean_le (hs : s < 2) (hG : BM G) (e : ∀ p, G p = Γ (p.1 (bd 10)) (side s p) (side (1 - s) p) (p.2 (pt (10 + s)), p.2 (pt (11 - s))))
    (w : ℕ → ℝ) (w0 : ∀ j, 0 ≤ w j) (h : ∀ j, Le (fun E D => in2 (in1 j (Γ j E D) E) D) (c j)) : ∫ p, w (p.1 (bd 10)) * G p ∂joint ≤ ∑ j ∈ range mN, w j * c j := by
  have h (j) := (h j).mul (w0 j)
  --> h : ∀ (j : Label), Le (fun x1 x2 => w ↑j * in2 (in1 j (Γ j x1 x2) x1) x2) (w ↑j * c ↑j)
  choose H b h k using fun j => (show Le (fun E D => if s = 0 then _ else _) _ by split_ifs; exacts [h j, (h j).swap]).sound j
  --> H : Label → Side × Side → ℝ;  b : ∀ (j : Label), BM (H j)
  --> h : ∀ (j : Label) (p : Side × Side), (if s = 0 then w ↑j * in2 (in1 j (Γ j p.1 p.2) p.1) p.2 else w ↑j * in2 (in1 j (Γ j p.2 p.1) p.2) p.1) ≤ H j p
  --> k : ∀ (j : Label), ∫ (p : Ω × Cfg), H j (side 0 p, side 1 p) * dens j p ∂joint ≤ w ↑j * c ↑j
  have b' := (BM.label (w ·) (X := fun p : Pt => p.1 (bd 10)) (by fun_prop)).mul hG
  --> b' : BM fun a => w ↑(a.1 (bd 10)) * G a
  grw [sum_range, ← k, ← integral_finset_sum _ (by bm), ← int_T ends b', ← int_T ends (F := fun _ => ∑ _, _) (by bm)]
  --> ⊢ ∫ (p : Ω × Cfg), T ends (fun a => w ↑(a.1 (bd 10)) * G a) p ∂joint ≤ ∫ (p : Ω × Cfg), T ends (fun x => ∑ x_1, H x_1 (side 0 x, side 1 x) * dens x_1 x) p ∂joint
  refine int_le _ (fun p => div_le_div_of_nonneg_right ?_ (zz_pos ..).le) (bm_T b')
  --> p : Ω × Cfg
  --> ⊢ ∫ (τ : Cfg), (fun a => w ↑(a.1 (bd 10)) * G a) (put ends τ p) * wgt ends (put ends τ p) ∂haar ≤ ∫ (τ : Cfg), … (put ends τ p) * wgt ends (put ends τ p) ∂haar
  have m : 10 + s < 12 ∧ 11 - s < 12 ∧ 10 ≤ 11 - s ∧ 11 - s ≠ 10 + s := by omega
  have := hG.comp (k := fun x : Angle × Angle => put ends (Function.update (fun _ => x.2) (pt (10 + s)) x.1) p) (by fun_prop)
  --> this : BM fun b => G (put ends (Function.update (fun x => b.2) (pt (10 + s)) b.1) p)
  simp [e, side_put, put_pt, pt_mem, pt_inj, m, dens, ← mul_div_assoc, ← sum_div, (wgt_pos ..).ne', mul_assoc, integral_const_mul] at this ⊢
  --> this : BM fun b => Γ (p.1 (bd 10)) (side s p) (side (1 - s) p) b
  --> ⊢ w ↑(p.1 (bd 10)) * ∫ (a : Cfg), Γ (p.1 (bd 10)) (side s p) (side (1 - s) p) (a (pt (10 + s)), a (pt (11 - s))) * wgt ends (put ends a p) ∂haar ≤ ∫ (τ : Cfg), ∑ i, H i (side 0 p, side 1 p) * if p.1 (bd 10) = i then 1 else 0 ∂haar
  rw [int_ends p hs this]; change _ ≤ ∫ _, ∑ i, H i _ * if p.1 (bd 10) = i then 1 else 0 ∂haar
  --> ⊢ w ↑(p.1 (bd 10)) * in2 (in1 (p.1 (bd 10)) (fun b => Γ (p.1 (bd 10)) (side s p) (side (1 - s) p) b) (side s p)) (side (1 - s) p) ≤ ∫ (x : Cfg), … ∂haar
  interval_cases s <;> simpa using h _ (_, _)

theorem mean_sq (hs : s < 2) (hG : BM G) (g : Label → Side → Angle → ℝ)
    (e : ∀ p, G p = g (p.1 (bd 10)) (side s p) (p.2 (pt (11 - s))) / in1 (p.1 (bd 10)) 1 (side s p) (p.2 (pt (11 - s)))) (w : ℕ → ℝ) {z} (w0 : ∀ j, 0 ≤ w j)
    (h : ∀ j, Le (fun E => in2 fun b => boost z E * g j E b ^ 2 / in1 j 1 E b) (c j)) : ∫ p, w (p.1 (bd 10)) * (boost z (side s p) * G p ^ 2) ∂joint ≤ ∑ j ∈ range mN, w j * c j := by
  refine mean_le (Γ := fun j E _ x => boost z E * (g j E x.2 / in1 j 1 E x.2) ^ 2) hs (by unfold boost; bm) (by simp [e]) w w0 fun j => (h j).mono fun E D => (congrArg (in2 · D) (funext fun b => ?_)).le
  --> j : Label;  E D : Side;  b : Angle
  --> ⊢ in1 j (fun x => boost z E * (g j E x.2 / in1 j 1 E x.2) ^ 2) E b = boost z E * g j E b ^ 2 / in1 j 1 E b
  have := in1_pos j E b
  --> this : 0 < in1 j 1 E b
  rw [in1]; dsimp only; rw [integral_const_mul, show ∫ a, _ ∂circ = in1 j 1 E b by simp [in1]]; /-> ⊢ boost z E * (g j E b / in1 j 1 E b) ^ 2 * in1 j 1 E b = boost z E * g j E b ^ 2 / in1 j 1 E b -/ field_simp
theorem mean_fits (h : ∀ j : Label, Fits t j (F j)) (hB : A ⊆ ends) (l : #A = t % 2 + 1) :
    ∫ p, (mK (p.1 (bd 10)))⁻¹ * (exp (dTau (dKind t) / 16384 * stiffs A p) * T A (onBond (bd 10) · F) p ^ 2) ∂joint ≤ ∑ j ∈ range mN, (mK j)⁻¹ * dMean t j := by
  obtain k | k := t.mod_two_eq_zero_or_one <;> simp only [dMean, k, reduceIte, one_ne_zero] at l ⊢
  --> k : t % 2 = 0;  l : #A = 0 + 1  ⊢ … ≤ ∑ x ∈ range mN, (mK x)⁻¹ * dOne t x
  obtain ⟨x, rfl⟩ := card_eq_one.1 l
  --> x : Site;  hB : {x} ⊆ ends;  l : #{x} = 0 + 1
  --> ⊢ ∫ (p : Ω × Cfg), (mK ↑(p.1 (bd 10)))⁻¹ * (rexp (↑(dTau (dKind t)) / 16384 * stiffs {x} p) * T {x} (fun x => onBond (bd 10) x F) p ^ 2) ∂joint ≤ ∑ x ∈ range mN, (mK x)⁻¹ * dOne t x
  obtain ⟨s, hs, rfl⟩ := (by decide +kernel : ∀ x ∈ ends, ∃ s < 2, pt (10 + s) = x) x (singleton_subset_iff.1 hB)
  --> s : ℕ;  hs : s < 2;  hB : {pt (10 + s)} ⊆ ends;  l : #{pt (10 + s)} = 0 + 1
  --> ⊢ ∫ (p : Ω × Cfg), (mK ↑(p.1 (bd 10)))⁻¹ * (rexp (↑(dTau (dKind t)) / 16384 * stiffs {pt (10 + s)} p) * T {pt (10 + s)} (fun x => onBond (bd 10) x F) p ^ 2) ∂joint ≤ ∑ x ∈ range mN, (mK x)⁻¹ * dOne t x
  obtain ⟨G, k, e⟩ : ∃ G : Label → _, (∀ j : Label, Fits t j (G j)) ∧ ∀ p, onBond (bd 10) p F = G (p.1 (bd 10)) (p.2 (pt (10 + s)), p.2 (pt (11 - s))) := by
    simp only [onBond, bd_ten]; interval_cases s; /-> hs : 0 < 2;  hB : {pt (10 + 0)} ⊆ ends;  l : #{pt (10 + 0)} = 0 + 1  ⊢ ∃ G, (∀ (j : Label), Fits t (↑j) (G j)) ∧ ∀ (p : Pt), F (p.1 (bd 10)) (p.2 (pt 10), p.2 (pt 11)) = G (p.1 (bd 10)) (p.2 (pt (10 + 0)), p.2 (pt (11 - 0))) -/ exacts [⟨F, h, fun _ => rfl⟩, ⟨_, (h · |>.swap), fun _ => rfl⟩]
  --> G : Label → Angle × Angle → ℝ;  k : ∀ (j : Label), Fits t (↑j) (G j)
  --> e : ∀ (p : Pt), onBond (bd 10) p F = G (p.1 (bd 10)) (p.2 (pt (10 + s)), p.2 (pt (11 - s)))
  simp only [show ∀ p, stiffs {pt (10 + s)} p = stiff (side s p) by interval_cases s <;> simp [stiffs, sum_two, pt_inj]]
  --> ⊢ ∫ (p : Ω × Cfg), (mK ↑(p.1 (bd 10)))⁻¹ * (rexp (↑(dTau (dKind t)) / 16384 * stiff (side s p)) * …) ∂joint ≤ ∑ x ∈ range mN, (mK x)⁻¹ * dOne t x
  rw [show dKind t = 2 * (dKind t / 2) by unfold dKind; /-> ⊢ min t (2 + t % 2) = 2 * (min t (2 + t % 2) / 2) -/ omega]
  --> ⊢ ∫ (p : Ω × Cfg), (mK ↑(p.1 (bd 10)))⁻¹ * (rexp (↑(dTau (2 * (dKind t / 2))) / 16384 * stiff (side s p)) * …) ∂joint ≤ ∑ x ∈ range mN, (mK x)⁻¹ * dOne t x
  exact mean_sq hs (bm_T (bm_onBond _ (h · |>.1))) (fun j => in1 j (G j)) (by simp [e, T_one _ hs (k · |>.1)]) (mK ·)⁻¹ (by simp [(mK_pos _).le])
    fun j => le_one _ j (dF1_nonneg t j) (k j).le1
  --> k : t % 2 = 1;  l : #A = 1 + 1  ⊢ … ≤ ∑ x ∈ range mN, (mK x)⁻¹ * dTwo t x
  rw [eq_of_subset_of_card_le hB (by simp [← bd_ten.2.2, l, k])]; simp only [stiffs, sum_two, pt_mem, Nat.reduceAdd, Nat.reduceLT, Nat.reduceLeDiff, if_true, mul_add, exp_add]
  --> ⊢ ∫ (p : Ω × Cfg), (mK ↑(p.1 (bd 10)))⁻¹ * (rexp (↑(dTau (dKind t)) / 16384 * stiff (side 0 p)) * rexp (↑(dTau (dKind t)) / 16384 * stiff (side 1 p)) * T ends (fun x => onBond (bd 10) x F) p ^ 2) ∂joint ≤ ∑ x ∈ range mN, (mK x)⁻¹ * dTwo t x
  refine mean_le (Γ := fun j E D _ => boost (dKind t) E * boost (dKind t) D * (in2 (in1 j (F j) E) D / in2 (in1 j 1 E) D) ^ 2) two_pos (.mul (by bm) ((bm_T (bm_onBond _ (h · |>.1))).pow 2))
    (by simp [boost, T_two _ (h · |>.1)]) (mK ·)⁻¹ (by simp [(mK_pos _).le]) fun j => ((h j).two k).mono fun E D => le_of_eq ?_
  --> j : Label;  E D : Side
  --> ⊢ in2 (in1 j (fun x => boost (dKind t) E * boost (dKind t) D * (in2 (in1 j (F j) E) D / in2 (in1 j 1 E) D) ^ 2) E) D = boost (dKind t) E * boost (dKind t) D / in2 (in1 j 1 E) D * in2 (in1 j (F j) E) D ^ 2
  have := in2_pos j E D
  --> this : 0 < in2 (in1 j 1 E) D
  rw [show ∀ c, in2 (in1 j (fun _ => c) E) D = c * in2 (in1 j 1 E) D by simp [in1, in2, integral_const_mul, mul_assoc]]; /-> ⊢ … * in2 (in1 j 1 E) D = … -/ field_simp
end Defect
end Mag
end
end

section -- Defect.Sign
/-! Second differences have a nonnegative conditional mean, by log-semiconvexity. -/
noncomputable section
set_option maxHeartbeats 100000
namespace Mag.Defect
open MeasureTheory Real XY Mag.Tail Mag.Stein Finset Numerics
variable {K : ℝ} {γ : Angle → ℝ} {A : Finset Site} {p : Pt}

def Cone (K : ℝ) (γ : Angle → ℝ) : Prop := ∃ (δ : ℝ) (U : ℕ → Angle → ℝ), (∀ c, BM (U c)) ∧ γ = (fun t => ∑ c ∈ range 3, U c (t + c • δ)) ∧
  ∀ t, 0 ≤ U 0 t ∧ 0 ≤ U 2 t ∧ U 1 t ^ 2 * exp (K * δ ^ 2) ≤ 4 * U 0 t * U 2 t
theorem Cone.neg : Cone K γ → Cone K fun t => γ (-t)
  | ⟨δ, U, b, e, h⟩ => ⟨-δ, fun c t => U c (-t), by bm, by simp [e, add_comm], by simp [h]⟩
theorem Cone.bm : Cone K γ → BM γ
  | ⟨_, _, b, e, _⟩ => by rw [e]; /-> ⊢ BM fun t => ∑ c ∈ range 3, w✝ c (t + c • ↑w✝¹) -/ bm

variable [Lab] [Hull] [Fact Defect.Num.Facts]
theorem pull_mid (E a) (δ : ℝ) : pull E (a - δ) ^ 2 ≤ exp (stiff E * δ ^ 2) * (pull E a * pull E (a - 2 • δ)) := by
  have := (lc_pull E).2.2 a.toReal (2 * -δ) 2⁻¹ (by norm_num)
  --> this : (fun s => log ((fun t => pull E ↑t) (a.toReal + s * (2 * -δ)))) 2⁻¹ ≤ (1 - 2⁻¹) * (fun s => log ((fun t => pull E ↑t) (a.toReal + s * (2 * -δ)))) 0 + 2⁻¹ * (fun s => log ((fun t => pull E ↑t) (a.toReal + s * (2 * -δ)))) 1 + 2⁻¹ * (1 - 2⁻¹) * (stiff E * (2 * -δ) ^ 2 / 2)
  rw [← log_le_log_iff] <;> simp [log_mul, pull_pos, exp_pos, (pull_pos ..).ne']
  --> ⊢ 2 * log (pull E (a - ↑δ)) ≤ stiff E * δ ^ 2 + (log (pull E a) + log (pull E (a - 2 • ↑δ)))
  simp only [inv_mul_cancel_left₀ (two_ne_zero' ℝ)] at this; simp [two_mul, two_smul, sub_eq_add_neg] at this ⊢
  --> this : log (pull E (a + -↑δ)) ≤ (1 + -2⁻¹) * log (pull E a) + 2⁻¹ * log (pull E (a + (-↑δ + -↑δ))) + 2⁻¹ * (1 + -2⁻¹) * (stiff E * (-δ + -δ) ^ 2 / 2)
  --> ⊢ log (pull E (a + -↑δ)) + log (pull E (a + -↑δ)) ≤ stiff E * δ ^ 2 + (log (pull E a) + log (pull E (a + (-↑δ + -↑δ))))
  linear_combination 2 * this
theorem Cone.int (h : Cone (stiffs A p / #A ^ 2) γ) (hA : A ⊆ ends) (h0 : A.Nonempty) : letI E := side 0 p; letI D := side 1 p
    0 ≤ ∫ τ, γ (eta (put A τ p).2 (bd 10)) * (pull E ((put A τ p).2 (pt 10)) * pull D ((put A τ p).2 (pt 11))) ∂haar := by
  obtain ⟨δ, U, b, rfl, h⟩ := h
  --> δ : ℝ;  U : ℕ → Angle → ℝ;  b : ∀ (c : ℕ), BM (U c)
  --> h : ∀ (t : Angle), 0 ≤ U 0 t ∧ 0 ≤ U 2 t ∧ U 1 t ^ 2 * rexp (stiffs A p / ↑(#A) ^ 2 * δ ^ 2) ≤ 4 * U 0 t * U 2 t
  --> ⊢ 0 ≤ ∫ (τ : Cfg), (fun t => ∑ c ∈ range 3, U c (t + c • ↑δ)) (eta (put A τ p).2 (bd 10)) * … ∂haar
  let v (x) := if x ∈ A then if x = pt 10 then -δ / #A else δ / #A else 0
  have e (τ x) (c : ℕ) : (put A (τ - c • (Angle.coe ∘ v)) p).2 x = (put A τ p).2 x - c • v x := by by_cases h : x ∈ A <;> simp [put_pt, v, h]
  obtain ⟨h1, h2⟩ : δ = v (pt 11) - v (pt 10) ∧ stiffs A p / #A ^ 2 * δ ^ 2 = stiff (side 0 p) * v (pt 10) ^ 2 + stiff (side 1 p) * v (pt 11) ^ 2 := by
    obtain h | h | h := (by decide +kernel : ∀ A ⊆ ends, A.Nonempty → A = {pt 10} ∨ A = {pt 11} ∨ A = {pt 10, pt 11}) A hA h0
    --> h : A = {pt 10}
    all_goals simp [v, h, pt_inj, stiffs, sum_two]
    --> h : A = {pt 10, pt 11}
    --> ⊢ δ = δ / 2 - -δ / 2 ∧ (stiff (side 0 p) + stiff (side 1 p)) / 2 ^ 2 * δ ^ 2 = stiff (side 0 p) * (-δ / 2) ^ 2 + stiff (side 1 p) * (δ / 2) ^ 2
    grind only
  clear_value v; have m (x) : Measurable fun τ => (put A τ p).2 x := (measurable_put measurable_id measurable_const).snd.eval
  simp only [sum_mul, eta]; rw [integral_finset_sum _ (by bm), sum_congr rfl fun c _ => (integral_sub_right_eq_self _ (c • (Angle.coe ∘ v))).symm]
  --> ⊢ 0 ≤ ∑ c ∈ range 3, ∫ (x : Site → Angle), U c ((put A (x - c • Angle.coe ∘ v) p).2 (tip (bd 10)) - (put A (x - c • Angle.coe ∘ v) p).2 (bd 10).1 + c • ↑δ) * (pull (side 0 p) ((put A (x - c • Angle.coe ∘ v) p).2 (pt 10)) * pull (side 1 p) ((put A (x - c • Angle.coe ∘ v) p).2 (pt 11))) ∂haar
  have k (a b : Angle) (c : ℕ) : b - c • v (pt 11) - (a - c • v (pt 10)) + c • δ = b - a := by rw [h1, Angle.coe_sub, smul_sub]; /-> ⊢ b - c • ↑(v (pt 11)) - (a - c • ↑(v (pt 10))) + (c • ↑(v (pt 11)) - c • ↑(v (pt 10))) = b - a -/ abel
  simp only [bd_ten, e, k]; rw [← integral_finset_sum _ (by bm)]
  --> ⊢ 0 ≤ ∫ (a : Site → Angle), ∑ i ∈ range 3, U i ((put A a p).2 (pt 11) - (put A a p).2 (pt 10)) * (pull (side 0 p) ((put A a p).2 (pt 10) - i • ↑(v (pt 10))) * pull (side 1 p) ((put A a p).2 (pt 11) - i • ↑(v (pt 11)))) ∂haar
  refine integral_nonneg fun τ => ?_
  --> τ : Site → Angle
  --> ⊢ 0 τ ≤ ∑ i ∈ range 3, U i ((put A τ p).2 (pt 11) - (put A τ p).2 (pt 10)) * (pull (side 0 p) ((put A τ p).2 (pt 10) - i • ↑(v (pt 10))) * pull (side 1 p) ((put A τ p).2 (pt 11) - i • ↑(v (pt 11))))
  generalize (put A τ p).2 (pt 10) = a, (put A τ p).2 (pt 11) = b, side 0 p = E, side 1 p = D at h2 ⊢
  --> a b : Angle;  E D : Side
  --> h2 : stiffs A p / ↑(#A) ^ 2 * δ ^ 2 = stiff E * v (pt 10) ^ 2 + stiff D * v (pt 11) ^ 2
  --> ⊢ 0 τ ≤ ∑ i ∈ range 3, U i (b - a) * (pull E (a - i • ↑(v (pt 10))) * pull D (b - i • ↑(v (pt 11))))
  obtain ⟨_, _, h⟩ := h (b - a)
  --> left✝¹ : 0 ≤ U 0 (b - a);  left✝ : 0 ≤ U 2 (b - a)
  --> h : U 1 (b - a) ^ 2 * rexp (stiffs A p / ↑(#A) ^ 2 * δ ^ 2) ≤ 4 * U 0 (b - a) * U 2 (b - a)
  have p (E a) := (pull_pos E a).le
  --> h✝ : ∀ (t : Angle), 0 ≤ U 0 t ∧ 0 ≤ U 2 t ∧ U 1 t ^ 2 * rexp (stiffs A p✝ / ↑(#A) ^ 2 * δ ^ 2) ≤ 4 * U 0 t * U 2 t
  --> e : ∀ (τ : Cfg) (x : Site) (c : ℕ), (put A (τ - c • Angle.coe ∘ v) p✝).2 x = (put A τ p✝).2 x - c • ↑(v x)
  --> m : ∀ (x : Site), Measurable fun τ => (put A τ p✝).2 x
  --> h2 : stiffs A p✝ / ↑(#A) ^ 2 * δ ^ 2 = stiff E * v (pt 10) ^ 2 + stiff D * v (pt 11) ^ 2
  --> h : U 1 (b - a) ^ 2 * rexp (stiffs A p✝ / ↑(#A) ^ 2 * δ ^ 2) ≤ 4 * U 0 (b - a) * U 2 (b - a)
  --> p : ∀ (E : Side) (a : Angle), 0 ≤ pull E a
  simp only [sum_range_succ, sum_range_zero, zero_add, zero_smul, one_smul, sub_zero, Pi.zero_apply]; rw [add_right_comm, ← neg_le_iff_add_nonneg']
  --> ⊢ -(U 0 (b - a) * (pull E a * pull D b) + U 2 (b - a) * (pull E (a - 2 • ↑(v (pt 10))) * pull D (b - 2 • ↑(v (pt 11))))) ≤ U 1 (b - a) * (pull E (a - ↑(v (pt 10))) * pull D (b - ↑(v (pt 11))))
  refine (abs_le_of_sq_le_sq' (le_trans ?_ (four_mul_le_sq_add ..)) (by apply add_nonneg <;> exact mul_nonneg ‹_› (mul_nonneg (p ..) (p ..)))).1
  --> ⊢ (U 1 (b - a) * …) ^ 2 ≤ 4 * (U 0 (b - a) * (pull E a * pull D b)) * (U 2 (b - a) * (pull E (a - 2 • ↑(v (pt 10))) * pull D (b - 2 • ↑(v (pt 11)))))
  rw [h2, exp_add] at h
  --> h : U 1 (b - a) ^ 2 * (rexp (stiff E * v (pt 10) ^ 2) * rexp (stiff D * v (pt 11) ^ 2)) ≤ 4 * U 0 (b - a) * U 2 (b - a)
  have q (E a b) := mul_nonneg (p E a) (p E b)
  --> q : ∀ (E : Side) (a b : Angle), 0 ≤ pull E a * pull E b
  grw [mul_pow, mul_pow, mul_le_mul (pull_mid ..) (pull_mid ..) (sq_nonneg _) (mul_nonneg (exp_nonneg _) (q ..))]
  --> ⊢ U 1 (b - a) ^ 2 * (rexp (stiff E * v (pt 10) ^ 2) * (pull E a * pull E (a - 2 • ↑(v (pt 10)))) * (rexp (stiff D * v (pt 11) ^ 2) * (pull D b * pull D (b - 2 • ↑(v (pt 11)))))) ≤ …
  linarith only [mul_le_mul_of_nonneg_right h (mul_nonneg (q E a (a - 2 • v (pt 10))) (q D b (b - 2 • v (pt 11))))]
theorem Cone.mean {γ : Label → Angle → ℝ} (h : ∀ j, Cone (stiffs A p / #A ^ 2) (γ j)) (hA : A ⊆ ends) (h0 : A.Nonempty) :
    0 ≤ T A (fun p => γ (p.1 (bd 10)) (eta p.2 (bd 10)) / ww (p.1 (bd 10)) (eta p.2 (bd 10))) p := by
  rw [T_sub _ hA]
  --> ⊢ 0 ≤ (∫ (τ : Cfg), γ ((put A τ p).1 (bd 10)) (eta (put A τ p).2 (bd 10)) / ww ((put A τ p).1 (bd 10)) (eta (put A τ p).2 (bd 10)) * wgt ends (put A τ p) ∂haar) / ∫ (τ : Cfg), wgt ends (put A τ p) ∂haar
  refine div_nonneg (((h (p.1 (bd 10))).int hA h0).trans_eq ?_) (integral_nonneg fun _ => (wgt_pos ..).le)
  --> ⊢ ∫ (τ : Cfg), γ (p.1 (bd 10)) (eta (put A τ p).2 (bd 10)) * (pull (side 0 p) ((put A τ p).2 (pt 10)) * pull (side 1 p) ((put A τ p).2 (pt 11))) ∂haar = ∫ (τ : Cfg), … ∂haar
  simp [wgt_ends, side_put _ hA, eta, bd_ten, ← mul_assoc, (ww_pos ..).ne']
end Defect
end Mag
end
end

section -- Fit.Jet
/-! Enclosures of smooth functions by Taylor's formula. -/
namespace Mag.Fit
open Numerics Set Nat

/-- For k < n, the k-th derivative of f is `T k 0` at a, and is bounded by `T k 1` on [a, a + d]. -/
def Jet (a d : ℝ) : ℕ → (ℝ → ℝ) → (ℕ → ℕ → ℝ) → Prop
  | 0, _, _ => True
  | n + 1, f, T => f a = T 0 0 ∧ (∀ x ∈ Icc a (a + d), |f x| ≤ T 0 1) ∧
    ∃ f' : ℝ → ℝ, (∀ x ∈ Icc a (a + d), HasDerivWithinAt f (f' x) (Icc a (a + d)) x) ∧ Jet a d n f' fun k => T (k + 1)

namespace Jet
variable {a d x : ℝ} {n : ℕ} {f g f' : ℝ → ℝ} {T U : ℕ → ℕ → ℝ}
theorem step (h0 : f a = T 0 0) (h1 : ∀ x ∈ Icc a (a + d), |f x| ≤ T 0 1) (h2 : ∀ x ∈ Icc a (a + d), HasDerivAt f (f' x) x)
    (h : Jet a d n f' fun k => T (k + 1)) : Jet a d (n + 1) f T := ⟨h0, h1, f', fun x hx => (h2 x hx).hasDerivWithinAt, h⟩
theorem cast (h : Jet a d n f T) (e : ∀ x, g x = f x := by intros; rfl) (e' : ∀ k b, U k b = T k b := by intros; rfl) : Jet a d n g U := by
  rwa [funext e, funext₂ e']
theorem congr (h : Jet a d n f T) (hd : 0 < d) (e : ∀ x ∈ Icc a (a + d), g x = f x) : Jet a d n g T :=
  match n, h with
  | 0, _ => trivial
  | _ + 1, ⟨h0, h1, f', h2, h⟩ =>
    ⟨(e a (by simp [hd.le])).trans h0, fun x hx => e x hx ▸ h1 x hx, f', fun x hx => (h2 x hx).congr_of_mem e hx, h⟩
theorem deriv (h : Jet a d (n + 1) f T) (hd : 0 < d) (e : ∀ x, HasDerivAt f (f' x) x) : Jet a d n f' fun k => T (k + 1) :=
  let ⟨_, _, _, k, h⟩ := h
  h.congr hd fun x hx => (uniqueDiffOn_Icc (by simpa) x hx).eq_deriv _ (e x).hasDerivWithinAt (k x hx)
theorem pred (h : Jet a d (n + 1) f T) : Jet a d n f T := by
  induction n generalizing f T with
  --> h : Jet a d (0 + 1) f T  ⊢ Jet a d 0 f T
  | zero => trivial
  --> ih : ∀ {f : ℝ → ℝ} {T : ℕ → ℕ → ℝ}, Jet a d (n + 1) f T → Jet a d n f T;  h : Jet a d (n + 1 + 1) f T
  --> ⊢ Jet a d (n + 1) f T
  | succ n ih => exact ⟨h.1, h.2.1, h.2.2.imp fun _ h => h.imp_right ih⟩
theorem zero : Jet a d n (fun _ => 0) fun _ _ => 0 := by
  induction n with
  --> ⊢ Jet a d 0 (fun x => 0) fun x x_1 => 0
  | zero => trivial
  --> ih : Jet a d n (fun x => 0) fun x x_1 => 0  ⊢ Jet a d (n + 1) (fun x => 0) fun x x_1 => 0
  | succ n ih => exact step rfl (by simp) (fun _ _ => hasDerivAt_const ..) ih
theorem add (h : Jet a d n f T) (k : Jet a d n g U) : Jet a d n (fun x => f x + g x) fun k b => T k b + U k b := by
  induction n generalizing f g T U with
  --> h : Jet a d 0 f T;  k : Jet a d 0 g U  ⊢ Jet a d 0 (fun x => f x + g x) fun k b => T k b + U k b
  | zero => trivial
  | succ n ih =>
  --> ih : ∀ {f g : ℝ → ℝ} {T U : ℕ → ℕ → ℝ}, Jet a d n f T → Jet a d n g U → Jet a d n (fun x => f x + g x) fun k b => T k b + U k b
  --> h : Jet a d (n + 1) f T;  k : Jet a d (n + 1) g U
  --> ⊢ Jet a d (n + 1) (fun x => f x + g x) fun k b => T k b + U k b
  obtain ⟨⟨h0, h1, _, h2, h⟩, k0, k1, _, k2, k⟩ := And.intro h k
  --> h0 : f a = T 0 0;  h1 : ∀ x ∈ Icc a (a + d), |f x| ≤ T 0 1
  --> h2 : ∀ x ∈ Icc a (a + d), HasDerivWithinAt f (w✝¹ x) (Icc a (a + d)) x
  --> h : Jet a d n w✝¹ fun k => T (k + 1);  k0 : g a = U 0 0;  k1 : ∀ x ∈ Icc a (a + d), |g x| ≤ U 0 1
  --> k2 : ∀ x ∈ Icc a (a + d), HasDerivWithinAt g (w✝ x) (Icc a (a + d)) x
  --> k : Jet a d n w✝ fun k => U (k + 1)
  exact ⟨by simp [h0, k0], fun x hx => norm_add_le_of_le (a₁ := f x) (h1 x hx) (k1 x hx), _, fun x hx => (h2 x hx).add (k2 x hx), ih h k⟩
theorem smul (h : Jet a d n f T) (c : ℝ) : Jet a d n (fun x => c * f x) fun k b => fSg b c * T k b := by
  induction n generalizing f T with
  --> h : Jet a d 0 f T  ⊢ Jet a d 0 (fun x => c * f x) fun k b => fSg b c * T k b
  | zero => trivial
  | succ n ih =>
  --> ih : ∀ {f : ℝ → ℝ} {T : ℕ → ℕ → ℝ}, Jet a d n f T → Jet a d n (fun x => c * f x) fun k b => fSg b c * T k b
  --> h : Jet a d (n + 1) f T  ⊢ Jet a d (n + 1) (fun x => c * f x) fun k b => fSg b c * T k b
  obtain ⟨h0, h1, _, h2, h⟩ := h
  --> h0 : f a = T 0 0;  h1 : ∀ x ∈ Icc a (a + d), |f x| ≤ T 0 1
  --> h2 : ∀ x ∈ Icc a (a + d), HasDerivWithinAt f (w✝ x) (Icc a (a + d)) x
  --> h : Jet a d n w✝ fun k => T (k + 1)
  exact ⟨congrArg _ h0, fun x hx => norm_mul_le_of_le (a₁ := c) le_rfl (h1 x hx), _, fun x hx => (h2 x hx).const_mul c, ih h⟩
theorem sub (h : Jet a d n f T) (k : Jet a d n g U) : Jet a d n (fun x => f x - g x) fun k b => T k b + fSg b (-1) * U k b :=
  (h.add (k.smul (-1))).cast fun _ => by ring
theorem sum {ι : Type} {s : Finset ι} {f : ι → ℝ → ℝ} {T : ι → ℕ → ℕ → ℝ} (h : ∀ i ∈ s, Jet a d n (f i) (T i)) :
    Jet a d n (fun x => ∑ i ∈ s, f i x) fun k b => ∑ i ∈ s, T i k b := by
  induction s using Finset.cons_induction with
  --> h : ∀ i ∈ ∅, Jet a d n (f i) (T i)  ⊢ Jet a d n (fun x => ∑ i ∈ ∅, f i x) fun k b => ∑ i ∈ ∅, T i k b
  | empty => exact zero
  --> i : ι;  h✝ : i ∉ s
  --> ih : (∀ i ∈ s, Jet a d n (f i) (T i)) → Jet a d n (fun x => ∑ i ∈ s, f i x) fun k b => ∑ i ∈ s, T i k b
  --> h : ∀ i_1 ∈ Finset.cons i s h✝, Jet a d n (f i_1) (T i_1)
  --> ⊢ Jet a d n (fun x => ∑ i ∈ Finset.cons i s h✝, f i x) fun k b => ∑ i ∈ Finset.cons i s h✝, T i k b
  | cons i s _ ih => simp only [Finset.sum_cons, Finset.forall_mem_cons] at *; /-> h : Jet a d n (f i) (T i) ∧ ∀ x ∈ s, Jet a d n (f x) (T x)  ⊢ Jet a d n (fun x => f i x + ∑ i ∈ s, f i x) fun k b => T i k b + ∑ i ∈ s, T i k b -/ exact h.1.add (ih h.2)
theorem mul (h : Jet a d n f T) (k : Jet a d n g U) :
    Jet a d n (fun x => f x * g x) fun k b => ∑ m ∈ .range (k + 1), fC k m * (T m b * U (k - m) b) := by
  induction n generalizing f g T U with
  --> h : Jet a d 0 f T;  k : Jet a d 0 g U
  --> ⊢ Jet a d 0 (fun x => f x * g x) fun k b => ∑ m ∈ Finset.range (k + 1), fC k m * (T m b * U (k - m) b)
  | zero => trivial
  | succ n ih =>
  --> ih : ∀ {f g : ℝ → ℝ} {T U : ℕ → ℕ → ℝ}, Jet a d n f T → Jet a d n g U → Jet a d n (fun x => f x * g x) fun k b => ∑ m ∈ Finset.range (k + 1), fC k m * (T m b * U (k - m) b)
  --> h : Jet a d (n + 1) f T;  k : Jet a d (n + 1) g U
  --> ⊢ Jet a d (n + 1) (fun x => f x * g x) fun k b => ∑ m ∈ Finset.range (k + 1), fC k m * (T m b * U (k - m) b)
  obtain ⟨⟨h0, h1, _, h2, h3⟩, k0, k1, _, k2, k3⟩ := And.intro h k
  --> h0 : f a = T 0 0;  h1 : ∀ x ∈ Icc a (a + d), |f x| ≤ T 0 1
  --> h2 : ∀ x ∈ Icc a (a + d), HasDerivWithinAt f (w✝¹ x) (Icc a (a + d)) x
  --> h3 : Jet a d n w✝¹ fun k => T (k + 1);  k0 : g a = U 0 0;  k1 : ∀ x ∈ Icc a (a + d), |g x| ≤ U 0 1
  --> k2 : ∀ x ∈ Icc a (a + d), HasDerivWithinAt g (w✝ x) (Icc a (a + d)) x
  --> k3 : Jet a d n w✝ fun k => U (k + 1)
  refine ⟨by simp [h0, k0, fC], fun x hx => (norm_mul_le_of_le (a₁ := f x) (h1 x hx) (k1 x hx)).trans (by simp [fC]), _,
    fun x hx => (h2 x hx).mul (k2 x hx), ((ih h.pred k3).add (ih h3 k.pred)).cast (fun _ => add_comm ..) fun k b => ?_⟩
  --> k b : ℕ
  --> ⊢ (fun k b => …) (k + 1) b = ∑ m ∈ Finset.range (k + 1), fC k m * (T m b * U (k - m + 1) b) + ∑ m ∈ Finset.range (k + 1), fC k m * (T (m + 1) b * U (k - m) b)
  refine (Finset.sum_choose_succ_mul (T · b * U · b) k).trans (congrArg (· + _) (Finset.sum_congr rfl fun i hi => ?_))
  --> i : ℕ;  hi : i ∈ Finset.range (k + 1)
  --> ⊢ ↑(k.choose i) * (T i b * U (k + 1 - i) b) = fC k i * (T i b * U (k - i + 1) b)
  rw [Nat.sub_add_comm (Finset.mem_range_succ_iff.1 hi), fC]
theorem ode (e : ∀ x, HasDerivAt f (f x * g x) x) (k : ∀ n, Jet a d n g U) (h0 : ∀ b, T 0 b = fSg b (f a) * (b * (U 0 1 * d)).exp)
    (h : ∀ k b, T (k + 1) b = ∑ m ∈ .range (k + 1), fC k m * (T m b * U (k - m) b)) : Jet a d n f T := by
  induction n with
  --> ⊢ Jet a d 0 f T
  | zero => trivial
  | succ n ih =>
  --> ih : Jet a d n f T  ⊢ Jet a d (n + 1) f T
  refine step (by simp [h0, fSg]) (fun x hx => ?_) (fun x _ => e x) ((ih.mul (k n)).cast (e' := h))
  --> x : ℝ;  hx : x ∈ Icc a (a + d)  ⊢ |f x| ≤ T 0 1
  have k := (k 1).2.1; have := (abs_nonneg _).trans (k x hx)
  --> k : ∀ x ∈ Icc a (a + d), |g x| ≤ U 0 1;  this : 0 ≤ U 0 1
  refine (norm_le_gronwallBound_of_norm_deriv_right_le (ε := 0) (K := U 0 1) (HasDerivAt.continuousOn fun x _ => e x) (fun x _ => (e x).hasDerivWithinAt) le_rfl
    (fun x hx => by grw [← k x ⟨hx.1, hx.2.le⟩]; simp [mul_comm]) x hx).trans ?_
  --> ⊢ gronwallBound ‖f a‖ (U 0 1) 0 (x - a) ≤ T 0 1
  grw [gronwallBound_ε0, hx.2]; /-> ⊢ ‖f a‖ * Real.exp (U 0 1 * (a + d - a)) ≤ T 0 1 -/ simp [h0, fSg]
theorem mon (c : ℝ) (p : ℕ) : Jet a d n (fun x => (x - c) ^ p) (fMon (a - c) d p) := by
  induction n generalizing p with
  --> ⊢ Jet a d 0 (fun x => (x - c) ^ p) (fMon (a - c) d p)
  | zero => trivial
  | succ n ih =>
  --> ih : ∀ (p : ℕ), Jet a d n (fun x => (x - c) ^ p) (fMon (a - c) d p)
  --> ⊢ Jet a d (n + 1) (fun x => (x - c) ^ p) (fMon (a - c) d p)
  refine step (by simp [fMon]) (fun x hx => ?_) (fun x _ => (hasDerivAt_pow p _).comp_sub_const x c)
    (((ih (p - 1)).smul p).cast (e' := fun k b => by rw [fMon]; /-> k b : ℕ  ⊢ (if k + 1 = 0 then (if b = 0 then a - c else |a - c| + d) ^ p else fSg b ↑p * fMon (a - c) d (p - 1) (k + 1 - 1) b) = fSg b ↑p * fMon (a - c) d (p - 1) k b -/ rfl))
  --> x : ℝ;  hx : x ∈ Icc a (a + d)  ⊢ |(x - c) ^ p| ≤ fMon (a - c) d p 0 1
  rw [fMon, abs_pow]; /-> ⊢ |x - c| ^ p ≤ if 0 = 0 then (if 1 = 0 then a - c else |a - c| + d) ^ p else fSg 1 ↑p * fMon (a - c) d (p - 1) (0 - 1) 1 -/ exact pow_le_pow_left₀ (abs_nonneg _) (by grind) p
theorem pow (p : ℕ) : Jet a d n (· ^ p) (fMon a d p) := by simpa using mon 0 p
theorem sin (c : ℝ) : Jet a d n (fun x => (x + c).sin) fun k b => if b = 0 then (a + c + k * (Real.pi / 2)).sin else 1 := by
  induction n generalizing c with
  --> ⊢ Jet a d 0 (fun x => Real.sin (x + c)) fun k b => if b = 0 then Real.sin (a + c + ↑k * (Real.pi / 2)) else 1
  | zero => trivial
  | succ n ih =>
  --> ih : ∀ (c : ℝ), Jet a d n (fun x => Real.sin (x + c)) fun k b => if b = 0 then Real.sin (a + c + ↑k * (Real.pi / 2)) else 1
  --> ⊢ Jet a d (n + 1) (fun x => Real.sin (x + c)) …
  exact step (by simp) (fun _ _ => Real.abs_sin_le_one _) (fun x _ => (Real.hasDerivAt_sin _).comp_add_const x c)
    ((ih (c + Real.pi / 2)).cast (by simp [← add_assoc, Real.sin_add_pi_div_two]) fun _ _ => by push_cast; /-> ⊢ (if x✝ = 0 then Real.sin (a + c + (↑x✝¹ + 1) * (Real.pi / 2)) else 1) = if x✝ = 0 then Real.sin (a + (c + Real.pi / 2) + ↑x✝¹ * (Real.pi / 2)) else 1 -/ ring_nf)

theorem rsq {y} (h : |y| * d < 1 - y * a) (p : ℕ) : Jet a d n (fun x => (1 / √(1 - y * x)) ^ p) (fRsq y a d p) := by
  have h0 := sub_pos.2 h
  --> h0 : 0 < 1 - y * a - |y| * d
  have h1 x (hx : x ∈ Icc a (a + d)) : 1 - y * a - |y| * d ≤ 1 - y * x := by
    have : y * (x - a) ≤ |y| * d := by gcongr <;> grind
    linarith
  induction n generalizing p with
  --> ⊢ Jet a d 0 (fun x => (1 / √(1 - y * x)) ^ p) (fRsq y a d p)
  | zero => trivial
  | succ n ih =>
  --> ih : ∀ (p : ℕ), Jet a d n (fun x => (1 / √(1 - y * x)) ^ p) (fRsq y a d p)
  --> ⊢ Jet a d (n + 1) (fun x => (1 / √(1 - y * x)) ^ p) (fRsq y a d p)
  refine step (by simp [fRsq]) (fun x hx => ?_) (fun x hx => ?_) (((ih (p + 2)).smul (p * y / 2)).cast (fun _ => rfl) fun _ _ => by rw [fRsq]; /-> ⊢ (if x✝¹ + 1 = 0 then (1 / √(1 - y * a - ↑x✝ * (|y| * d))) ^ p else fSg x✝ (↑p * y / 2) * fRsq y a d (p + 2) (x✝¹ + 1 - 1) x✝) = fSg x✝ (↑p * y / 2) * fRsq y a d (p + 2) x✝¹ x✝ -/ rfl)
  --> x : ℝ;  hx : x ∈ Icc a (a + d)  ⊢ |(1 / √(1 - y * x)) ^ p| ≤ fRsq y a d p 0 1
  · rw [fRsq, if_pos rfl, abs_of_nonneg (by positivity), cast_one, one_mul]; gcongr (1 / √?_) ^ p; /-> ⊢ 1 - y * a - |y| * d ≤ 1 - y * x -/ exact h1 x hx
  --> x : ℝ;  hx : x ∈ Icc a (a + d)
  --> ⊢ HasDerivAt (fun x => (1 / √(1 - y * x)) ^ p) (↑p * y / 2 * (1 / √(1 - y * x)) ^ (p + 2)) x
  have h2 := h0.trans_le (h1 x hx)
  --> h2 : 0 < 1 - y * x
  refine (((hasDerivAt_const x 1).div (((hasDerivAt_const_mul _).const_sub 1).sqrt h2.ne') (by positivity)).pow p).congr_deriv ?_
  --> ⊢ ↑p * ((fun x => 1) / fun y_1 => √(1 - y * y_1)) x ^ (p - 1) * ((0 * √(1 - y * x) - 1 * (-y / (2 * √(1 - y * x)))) / √(1 - y * x) ^ 2) = ↑p * y / 2 * (1 / √(1 - y * x)) ^ (p + 2)
  cases p <;> simp; /-> ⊢ (↑n✝ + 1) * (√(1 - y * x) ^ n✝)⁻¹ * (-(-y / (2 * √(1 - y * x))) / √(1 - y * x) ^ 2) = (↑n✝ + 1) * y / 2 * (√(1 - y * x) ^ (n✝ + 1 + 2))⁻¹ -/ ring

theorem taylor (h : Jet a d (n + 1) f T) (hx : x ∈ Icc a (a + d)) :
    f x ≤ ∑ k ∈ .range (n + 1), T k (if k = n then 1 else 0) * ((x - a) ^ k / k !) := by
  induction n generalizing f T x with
  --> h : Jet a d (0 + 1) f T
  --> ⊢ f x ≤ ∑ k ∈ Finset.range (0 + 1), T k (if k = 0 then 1 else 0) * ((x - a) ^ k / ↑k !)
  | zero => simpa using le_of_abs_le (h.2.1 x hx)
  | succ n ih =>
  --> ih : ∀ {x : ℝ} {f : ℝ → ℝ} {T : ℕ → ℕ → ℝ}, Jet a d (n + 1) f T → x ∈ Icc a (a + d) → f x ≤ ∑ k ∈ Finset.range (n + 1), T k (if k = n then 1 else 0) * ((x - a) ^ k / ↑k !)
  --> h : Jet a d (n + 1 + 1) f T
  --> ⊢ f x ≤ ∑ k ∈ Finset.range (n + 1 + 1), T k (if k = n + 1 then 1 else 0) * ((x - a) ^ k / ↑k !)
  obtain ⟨h0, -, _, h2, h⟩ := h
  --> h0 : f a = T 0 0;  h2 : ∀ x ∈ Icc a (a + d), HasDerivWithinAt f (w✝ x) (Icc a (a + d)) x
  --> h : Jet a d (n + 1) w✝ fun k => T (k + 1)
  rw [Finset.sum_range_succ']
  --> ⊢ f x ≤ ∑ k ∈ Finset.range (n + 1), T (k + 1) (if k + 1 = n + 1 then 1 else 0) * ((x - a) ^ (k + 1) / ↑(k + 1)!) + T 0 (if 0 = n + 1 then 1 else 0) * ((x - a) ^ 0 / ↑0!)
  refine image_le_of_deriv_right_le_deriv_boundary (fun x hx => (h2 x hx).continuousWithinAt)
    (fun x hx => (h2 x ⟨hx.1, hx.2.le⟩).mono_of_mem_nhdsWithin (Icc_mem_nhdsGE_of_mem hx)) (by simp [h0]) (by fun_prop)
    (fun x _ => ((HasDerivAt.fun_sum fun _ _ => (((hasDerivAt_pow _ _).comp_sub_const x a).div_const _).const_mul _).add_const _).hasDerivWithinAt)
    (fun x hx => (ih h ⟨hx.1, hx.2.le⟩).trans_eq (Finset.sum_congr rfl fun k _ => ?_)) hx
  --> hx✝ : x✝¹ ∈ Icc a (a + d);  hx : x ∈ Ico a (a + d);  k : ℕ;  x✝ : k ∈ Finset.range (n + 1)
  --> ⊢ T (k + 1) (if k = n then 1 else 0) * ((x - a) ^ k / ↑k !) = … * (↑(k + 1) * (x - a) ^ (k + 1 - 1) / ↑(k + 1)!)
  simp [factorial_succ, mul_div_mul_left _ _ (cast_add_one_ne_zero (R := ℝ) k)]
theorem le (h : Jet a d (n + 2) f T) (hx : x ∈ Icc a (a + d)) :
    f x ≤ T 0 0 + ∑ k ∈ .range n, max 0 (T (k + 1) 0) * (d ^ (k + 1) / (k + 1)!) + |T (n + 1) 1| * (d ^ (n + 1) / (n + 1)!) := by
  have := sub_nonneg.2 hx.1
  --> this : 0 ≤ x - a
  have := sub_le_iff_le_add'.2 hx.2
  --> this : x - a ≤ d
  refine (h.taylor hx).trans ?_
  --> ⊢ ∑ k ∈ Finset.range (n + 1 + 1), T k (if k = n + 1 then 1 else 0) * ((x - a) ^ k / ↑k !) ≤ …
  rw [Finset.sum_range_succ, Finset.sum_range_succ', add_comm (T 0 0)]
  --> ⊢ ∑ k ∈ Finset.range n, T (k + 1) (if k + 1 = n + 1 then 1 else 0) * ((x - a) ^ (k + 1) / ↑(k + 1)!) + T 0 (if 0 = n + 1 then 1 else 0) * ((x - a) ^ 0 / ↑0!) + T (n + 1) (if n + 1 = n + 1 then 1 else 0) * ((x - a) ^ (n + 1) / ↑(n + 1)!) ≤ … + T 0 0 + …
  gcongr with k hk
  --> k : ℕ;  hk : k ∈ Finset.range n  ⊢ T (k + 1) (if k + 1 = n + 1 then 1 else 0) ≤ max 0 (T (k + 1) 0)
  exacts [by simp [(Finset.mem_range.1 hk).ne], by simp, by simp [le_abs_self]]
theorem ball (h : Jet a d (n + 2) f T) (hx : x ∈ Icc a (a + d)) :
    |f x - T 0 0| ≤ ∑ k ∈ .range n, |T (k + 1) 0| * (d ^ (k + 1) / (k + 1)!) + |T (n + 1) 1| * (d ^ (n + 1) / (n + 1)!) := by
  have : 0 ≤ d := by grind
  have k (y : ℝ) : max 0 y ≤ |y| := max_le (abs_nonneg y) (le_abs_self y)
  have h1 := h.le hx
  --> h1 : f x ≤ T 0 0 + ∑ k ∈ Finset.range n, max 0 (T (k + 1) 0) * (d ^ (k + 1) / ↑(k + 1)!) + |T (n + 1) 1| * (d ^ (n + 1) / ↑(n + 1)!)
  have h2 := (h.smul (-1)).le hx
  --> h2 : -1 * f x ≤ fSg 0 (-1) * T 0 0 + ∑ k ∈ Finset.range n, max 0 (fSg 0 (-1) * T (k + 1) 0) * (d ^ (k + 1) / ↑(k + 1)!) + |fSg 1 (-1) * T (n + 1) 1| * (d ^ (n + 1) / ↑(n + 1)!)
  grw [k] at h1 h2
  --> h1 : f x ≤ T 0 0 + ∑ k ∈ Finset.range n, |T (k + 1) 0| * (d ^ (k + 1) / ↑(k + 1)!) + …
  --> h2 : -1 * f x ≤ fSg 0 (-1) * T 0 0 + ∑ k ∈ Finset.range n, |fSg 0 (-1) * T (k + 1) 0| * (d ^ (k + 1) / ↑(k + 1)!) + …
  simp [fSg] at h2
  --> h2 : -f x ≤ -T 0 0 + ∑ x ∈ Finset.range n, |T (x + 1) 0| * (d ^ (x + 1) / ↑(x + 1)!) + |T (n + 1) 1| * (d ^ (n + 1) / ↑(n + 1)!)
  exact abs_le.2 ⟨by linarith, by linarith⟩
theorem abel {c} (h : Jet a d (n + 1) f T) (hx : x ∈ Icc a (a + d))
    (k : ∀ m < n + 1, ∑ k ∈ .range (m + 1), T k (if k = n then 1 else 0) * (d ^ k / k !) ≤ c) : f x ≤ c := by
  refine (h.taylor hx).trans ?_
  --> ⊢ ∑ k ∈ Finset.range (n + 1), T k (if k = n then 1 else 0) * ((x - a) ^ k / ↑k !) ≤ c
  obtain ⟨t, ⟨h0, h1⟩, rfl⟩ := (segment_eq_image' ℝ _ _).le (Icc_subset_segment hx)
  --> t : ℝ;  h0 : 0 ≤ t;  h1 : t ≤ 1;  hx : (fun θ => a + θ • (a + d - a)) t ∈ Icc a (a + d)
  --> ⊢ ∑ k ∈ Finset.range (n + 1), T k (if k = n then 1 else 0) * (((fun θ => a + θ • (a + d - a)) t - a) ^ k / ↑k !) ≤ c
  let S (d : ℝ) m := ∑ k ∈ .range (m + 1), T k (if k = n then 1 else 0) * (d ^ k / k !) - c
  have (m) (hm : m < n + 1) : S (t * d) m ≤ t ^ m * S d m := by
    induction m with
    --> hm : 0 < n + 1  ⊢ S (t * d) 0 ≤ t ^ 0 * S d 0
    | zero => simp [S]
    | succ m ih =>
    --> ih : m < n + 1 → S (t * d) m ≤ t ^ m * S d m;  hm : m + 1 < n + 1
    --> ⊢ S (t * d) (m + 1) ≤ t ^ (m + 1) * S d (m + 1)
    have h2 := k m (by omega); have h3 := ih (by omega); have := sub_nonneg.2 h1
    --> h2 : ∑ k ∈ Finset.range (m + 1), T k (if k = n then 1 else 0) * (d ^ k / ↑k !) ≤ c
    --> h3 : S (t * d) m ≤ t ^ m * S d m;  this : 0 ≤ 1 - t
    simp only [S, Finset.sum_range_succ _ (m + 1)] at h3 ⊢
    --> h3 : ∑ k ∈ Finset.range (m + 1), T k (if k = n then 1 else 0) * ((t * d) ^ k / ↑k !) - c ≤ t ^ m * (∑ k ∈ Finset.range (m + 1), T k (if k = n then 1 else 0) * (d ^ k / ↑k !) - c)
    --> ⊢ ∑ x ∈ Finset.range (m + 1), T x (if x = n then 1 else 0) * ((t * d) ^ x / ↑x !) + T (m + 1) (if m + 1 = n then 1 else 0) * ((t * d) ^ (m + 1) / ↑(m + 1)!) - c ≤ t ^ (m + 1) * (∑ x ∈ Finset.range (m + 1), T x (if x = n then 1 else 0) * (d ^ x / ↑x !) + T (m + 1) (if m + 1 = n then 1 else 0) * (d ^ (m + 1) / ↑(m + 1)!) - c)
    linear_combination h3 + t ^ m * (1 - t) * h2
  simpa [S] using (this n n.lt_succ_self).trans (mul_nonpos_of_nonneg_of_nonpos (by positivity) (sub_nonpos.2 (k n n.lt_succ_self)))
theorem approx (h : Jet a d (n + 1) f T) (hx : x ∈ Icc a (a + d)) : |f x - ∑ k ∈ .range n, T k 0 * ((x - a) ^ k / k !)| ≤ T n 1 * (d ^ n / n !) := by
  have : 0 ≤ T n 1 := by
    induction n generalizing f T with
    --> h : Jet a d (0 + 1) f T  ⊢ 0 ≤ T 0 1
    | zero => exact (abs_nonneg _).trans (h.2.1 x hx)
    --> ih : ∀ {f : ℝ → ℝ} {T : ℕ → ℕ → ℝ}, Jet a d (n + 1) f T → 0 ≤ T n 1;  h : Jet a d (n + 1 + 1) f T
    --> ⊢ 0 ≤ T (n + 1) 1
    | succ n ih => exact ih h.2.2.choose_spec.2
  have h1 := h.taylor hx; have h2 := (h.smul (-1)).taylor hx; have := sub_nonneg.2 hx.1
  --> h1 : f x ≤ ∑ k ∈ Finset.range (n + 1), T k (if k = n then 1 else 0) * ((x - a) ^ k / ↑k !)
  --> h2 : -1 * f x ≤ ∑ k ∈ Finset.range (n + 1), fSg (if k = n then 1 else 0) (-1) * T k (if k = n then 1 else 0) * ((x - a) ^ k / ↑k !)
  --> this : 0 ≤ x - a
  rw [Finset.sum_range_succ, Finset.sum_congr rfl fun k h => by rw [if_neg (Finset.mem_range.1 h).ne]] at h1 h2; simp [fSg] at h1 h2
  --> h1 : f x ≤ ∑ k ∈ Finset.range n, T k 0 * ((x - a) ^ k / ↑k !) + T n 1 * ((x - a) ^ n / ↑n !)
  --> h2 : ∑ x_1 ∈ Finset.range n, T x_1 0 * ((x - a) ^ x_1 / ↑x_1 !) ≤ T n 1 * ((x - a) ^ n / ↑n !) + f x
  grw [← sub_le_iff_le_add'.2 hx.2]; /-> ⊢ |f x - ∑ k ∈ Finset.range n, T k 0 * ((x - a) ^ k / ↑k !)| ≤ T n 1 * ((x - a) ^ n / ↑n !) -/ exact abs_le.2 ⟨by linarith, by linarith⟩
end Jet

/-! Interval arithmetic. -/
variable {x y a b c d : ℝ}
theorem mem_add (h : x ∈ Icc a b) (k : y ∈ Icc c d) : x + y ∈ Icc (a + c) (b + d) := ⟨add_le_add h.1 k.1, add_le_add h.2 k.2⟩
theorem mem_self (x : ℝ) : x ∈ Icc x x := by simp
theorem mem_pm (h : |x| ≤ a) : x ∈ Icc (fPm a 0) (fPm a 1) := abs_le.1 h
theorem mem_err (k : |y - x| ≤ c) (h : x ∈ Icc a b) : y ∈ Icc (a + fPm c 0) (b + fPm c 1) := by simpa using mem_add h (mem_pm k)
theorem mem_sum {ι : Type} {s : Finset ι} {x a b : ι → ℝ} (h : ∀ i ∈ s, x i ∈ Icc (a i) (b i)) : ∑ i ∈ s, x i ∈ Icc (∑ i ∈ s, a i) (∑ i ∈ s, b i) :=
  ⟨Finset.sum_le_sum (h · · |>.1), Finset.sum_le_sum (h · · |>.2)⟩
theorem mem_scale (x) (h : y ∈ Icc a b) : x * y ∈ Icc (fScale x a b 0) (fScale x a b 1) := (image_const_mul_uIcc x a b).le ⟨y, Icc_subset_uIcc h, rfl⟩
theorem mem_mul (h : x ∈ Icc a b) (k : y ∈ Icc c d) : x * y ∈ Icc (fMul a b c d 0) (fMul a b c d 1) :=
  Icc_subset_Icc (min_le_min (mem_scale a k).1 (mem_scale b k).1) (max_le_max (mem_scale a k).2 (mem_scale b k).2)
    ((image_mul_const_uIcc y a b).le ⟨x, Icc_subset_uIcc h, rfl⟩)
theorem abs_le_of_mem (h : x ∈ Icc a b) : |x| ≤ max b (-a) := max_le_max h.2 (neg_le_neg h.1)

def cell (d : ℝ) (i : ℕ) : Set ℝ := Icc (i * d) ((i + 1) * d)
noncomputable def idx (d x : ℝ) := ⌈x / d⌉₊ - 1
theorem mem_idx (hd : 0 < d) (h : 0 ≤ x) : x ∈ cell d (idx d x) := by
  rw [cell, mem_Icc, ← le_div_iff₀ hd, ← div_le_iff₀ hd, ← cast_succ, ← ceil_le, idx]
  --> ⊢ ↑(⌈x / d⌉₊ - 1) ≤ x / d ∧ ⌈x / d⌉₊ ≤ (⌈x / d⌉₊ - 1).succ
  refine ⟨?_, by omega⟩
  --> ⊢ ↑(⌈x / d⌉₊ - 1) ≤ x / d
  obtain k | k := ⌈x / d⌉₊.eq_zero_or_pos
  --> k : ⌈x / d⌉₊ = 0
  exacts [by simp [k]; positivity, (lt_ceil.1 (by omega)).le]
theorem idx_lt {n : ℕ} (hd : 0 < d) (hn : 0 < n) : idx d x < n ↔ x ≤ n * d := by rw [← div_le_iff₀ hd, ← ceil_le, idx]; /-> ⊢ ⌈x / d⌉₊ - 1 < n ↔ ⌈x / d⌉₊ ≤ n -/ omega
theorem idx_eq {n : ℕ} (hd : 0 < d) (h : x ∈ Ioc (n * d) ((n + 1) * d)) : idx d x = n := by
  rw [idx, (ceil_eq_iff n.succ_ne_zero).2 (by simpa [lt_div_iff₀ hd, div_le_iff₀ hd] using h)]; /-> ⊢ n.succ - 1 = n -/ rfl
end Fit
end Mag
end

section -- Trial.Spec
/-! The one-dimensional certificates. Number i is 0 for d', 1 for d², 2 for the mass of a label, 3 for d' times the test function of cos.
Each may exceed 0 by `kk i`, and `kk 4` is where a tilt may be smaller than `fRat`. Stein/Out.py says what everything costs. -/
noncomputable section
namespace Mag.Trial
open Real Set Numerics Stein
variable (i k : ℕ) (j : Label) (c : ℝ)

def wt : ℝ := if i < 2 then (mK j + c) ^ 2 / c else 1 / fW i j
def ws : ℝ := if i < 2 then mK j else 1
def lw : ℝ := if i = 4 then fW 4 j else 1
theorem fW_pos (j : ℕ) : 0 < fW i j := exp_pos _
theorem fW_le (j : ℕ) : fW i j ≤ 1 := by simp [fW]
theorem lw_nonneg : 0 ≤ lw i j := ite_nonneg (fW_pos ..).le zero_le_one
def free : ℝ := wt i j c / √(c * mK j) / fL i k 3
def pen2 (d K : ℝ) : ℝ := (fL i k 2 * (mK j + c ^ 2 / mK j + 7 * c) / wt i j c + fL i k 1 * c / ws i j) * K ^ 2 +
  fL i k 0 * c / wt i j c * max 0 (K - free i k j c * max 0 (|d| - dCut k)) ^ 2
def pen (d K : ℝ) : ℝ := pen2 i k j c d K + (8.2 + c / (1.2 * mK 0)) * dCut k * K
def cs : Set ℝ := Icc (2 * mK 0) (2 * mK mLast)
def goal (ζ : ℝ) : ℝ := if fSide = 0 then -cos ζ else cos ζ + ζ ^ 2 / 2
def goalMean (G : ℝ) : ℝ := if fSide = 0 then -exp (-G / 2) else exp (-G / 2) + G / 2

variable [Lab]
def Cert (kk : ℕ → Label → ℝ → ℝ) (i : ℕ) (j : Label) (c α : ℝ) (V : ℝ → ℝ → ℝ) : Prop :=
  ∃ (Ψ : ℝ × ℝ → ℝ) (K : ℝ → ℝ) (k : ℝ → ℕ), ContDiff ℝ 1 Ψ ∧ Measurable K ∧ Measurable k ∧ ∀ ξ, |ξ| ≤ 2 * π → K ξ ≤ fSup i * ws i j ∧
    k ξ < dCuts ∧ pen i (k ξ) j c (dd j ξ) (K ξ) ≤ fBad i * ws i j ∧ ∀ ζ, |ζ| ≤ π → |Ψ (ζ, ξ)| ≤ K ξ ∧
      V ζ ξ + fderiv ℝ Ψ (ζ, ξ) (α, 1) - (J j ξ + c * ξ) * Ψ (ζ, ξ) + pen i (k ξ) j c (dd j ξ) (K ξ) ≤ wt i j c * kk i j ξ
def ratio (ξ : ℝ) : ℝ := fP j * exp (-(mK j * ξ ^ 2 / 2)) / ww j ξ

class Spec where
  (kk : ℕ → Label → ℝ → ℝ) (load : Label → ℝ → ℝ)
  bm_kk : ∀ i j, BM (kk i j)
  kk_nonneg : ∀ i j ξ, 0 ≤ kk i j ξ
  int_kk : ∀ i < 5, ∀ e, ∫ θ, ∑ j, q j (XY.eta θ e) * (lw i j * kk i j (xi e θ)) ∂XY.state ≤ fInt i
  pos : 0 < fSteps ∧ 0 < fAbs ∧ 0 ≤ fNorm ∧ fRmin ∈ Ioc 0 1 ∧ ∀ i < 4, 0 ≤ fSup i ∧ 0 ≤ fBad i ∧ ∀ k < dCuts, ∀ m < 4, 0 < fL i k m
  sup : ∀ j t, |J j t| ≤ fCur * mK j ∧ |hh j t| ≤ fCurv * (mK j + 2 * mK 0) ^ 2
  neg : 0 ≤ fNeg ∧ 0 ≤ fSlope ∧ ∀ j : Label, ∀ t, -hh j t ≤ fNeg
  meas_load : ∀ j, Measurable (load j)
  load_mem : ∀ (j : Label) ξ, load j ξ ∈ Icc 0 (fBad 4 * mK j)
  main : ∀ j, ∀ c ∈ cs, Cert kk 0 j c 0 fun _ ξ => fSign * hh j ξ + load j ξ / fRmin
  sq : ∀ j, ∀ c ∈ cs, Cert kk 1 j c 0 fun _ ξ => 9 / 8 * fY * dd j ξ ^ 2 - load j ξ
  mass (i j : Label) : j.1 = i + 1 → ∀ c ∈ cs, ∃ M ∈ Icc 0 fNorm,
    (Cert kk 2 i c 0 fun _ ξ => fSign * (1 - M * ratio i ξ)) ∧ Cert kk 2 j c 0 fun _ ξ => fSign * (M * ratio j ξ - 1)
  tilt (i j : Label) : j.1 = i + 1 → ∀ n < fSteps, fRmin ≤ fRat i n ∧ let a := |fMix i n i|; let b := |fMix i n j|
    ∀ ξ, |ξ| ≤ 2 * π → exp (-(fKap i n * ξ ^ 2 / 2)) ≤ a * ww i ξ + b * ww j ξ ∧
      ∀ l, l = i ∨ l = j → fRat i n * (1 - kk 4 l ξ) * (a * ww i ξ + b * ww j ξ) ≤ exp (-(fKap i (n + 1) * ξ ^ 2 / 2))
  /-- H is ∫₀¹ (1-s) exp(G(s²-1)/2) cos(sζ) ds, or 1/2 minus that, or a polynomial approximation. -/
  root : fSide < 2 → ∀ ω G, G = Gk (env ω) 0 0 → ∃ H H' H'' : ℝ → ℝ, (∀ t, HasDerivAt H (H' t) t) ∧ (∀ t, HasDerivAt H' (H'' t) t) ∧ Continuous H'' ∧
    H (-π) = H π ∧ |4 * π * H π - G * (H' π - H' (-π))| ≤ 8 ∧ (∃ l ≥ 0, ∀ ζ, |ζ| ≤ π → H ζ ≤ fSlope + l * (goal ζ - goalMean G)) ∧
    (∀ ζ, |ζ| ≤ π → H ζ ∈ Icc 0 (1 / 2) ∧ (ζ ^ 2 - G) * H ζ - 2 * G * ζ * H' ζ + G ^ 2 * H'' ζ ≤ goal ζ - goalMean G + 1e-16) ∧
    ∀ j, ∀ c ∈ cs, ∀ α, |α| ≤ 1 → Cert kk 3 j c α fun ζ ξ => -(H ζ * hh j ξ)
export Spec (kk load)
end Trial
end Mag
end
end

section -- Stein.Circle
/-! C¹ functions on the circle. -/
noncomputable section
namespace Mag.Stein
open MeasureTheory Real Set Filter Topology
variable {f f' g g' : ℝ → ℝ} {a b c : ℝ}

theorem continuous_lift (h : Continuous f) (e : f (-π) = f π) : Continuous fun t : Angle => f t.toReal := by
  refine (AddCircle.liftIoc_continuous (p := 2 * π) (a := -π) (e.trans (by ring_nf)) h.continuousOn).congr fun t => ?_
  --> t : AddCircle (2 * π)  ⊢ AddCircle.liftIoc (2 * π) (-π) f t = f (Angle.toReal t)
  exact Angle.induction_on t fun _ => rfl

structure Der (f f' : Angle → ℝ) : Prop where
  der : ∀ t : ℝ, HasDerivAt (fun t : ℝ => f t) (f' t) t
  cont' : Continuous f'
theorem cont_of_deriv (h : ∀ t, HasDerivAt f (f' t) t) : Continuous f := continuous_iff_continuousAt.2 fun t => (h t).continuousAt
theorem Der.cont {f f'} (h : Der f f') : Continuous f := continuous_coinduced_dom.2 (cont_of_deriv h.der)
theorem Der.const (c : ℝ) : Der (fun _ => c) fun _ => 0 := ⟨fun _ => hasDerivAt_const .., continuous_const⟩

theorem Der.lift (h : ∀ t, HasDerivAt f (f' t) t) (hc : Continuous f') (e : f (-π) = f π) (e' : f' (-π) = f' π) :
    Der (f ·.toReal) (f' ·.toReal) := by
  have c := (continuous_lift hc e').comp Angle.continuous_coe
  --> c : Continuous ((fun t => f' t.toReal) ∘ Angle.coe)
  refine ⟨fun t => ((c.integral_hasStrictDerivAt 0 t).hasDerivAt.add_const (f 0)).congr_of_eventuallyEq (.of_forall fun t => ?_),
    continuous_lift hc e'⟩
  --> t✝ t : ℝ
  --> ⊢ (fun t => f (↑t).toReal) t = (fun x => (∫ (x : ℝ) in 0..x, ((fun t => f' t.toReal) ∘ Angle.coe) x) + f 0) t
  dsimp only
  --> ⊢ f (↑t).toReal = (∫ (x : ℝ) in 0..t, ((fun t => f' t.toReal) ∘ Angle.coe) x) + f 0
  rw [integral_eq_of_hasDerivAt_off_countable _ _ (countable_range fun k : ℤ => π + 2 * π * k)
    ((continuous_lift (cont_of_deriv h) e).comp Angle.continuous_coe).continuousOn (fun x hx => ?_) (c.intervalIntegrable ..)]
  --> ⊢ f (↑t).toReal = ((fun t => f t.toReal) ∘ Angle.coe) t - ((fun t => f t.toReal) ∘ Angle.coe) 0 + f 0
  · simp
  --> x : ℝ;  hx : x ∈ Ioo (min 0 t) (max 0 t) \ range fun k => π + 2 * π * ↑k
  --> ⊢ HasDerivAt ((fun t => f t.toReal) ∘ Angle.coe) (((fun t => f' t.toReal) ∘ Angle.coe) x) x
  obtain ⟨k, hk⟩ := Angle.angle_eq_iff_two_pi_dvd_sub.1 (Angle.coe_toReal x).symm
  --> k : ℤ;  hk : x - (↑x).toReal = 2 * π * ↑k
  have h1 := (Angle.toReal_le_pi x).lt_of_ne fun h => hx.2 ⟨k, by linarith⟩
  --> h1 : (↑x).toReal < π
  have h2 := Angle.neg_pi_lt_toReal x
  --> h2 : -π < (↑x).toReal
  have h3 : (x : Angle).toReal = x - 2 * π * k := by linarith
  rw [Function.comp_apply, h3]
  --> ⊢ HasDerivAt ((fun t => f t.toReal) ∘ Angle.coe) (f' (x - 2 * π * ↑k)) x
  refine ((h _).comp_sub_const ..).congr_of_eventuallyEq ?_
  --> ⊢ (fun t => f t.toReal) ∘ Angle.coe =ᶠ[𝓝 x] fun x => f (x - 2 * π * ↑k)
  filter_upwards [Ioo_mem_nhds (a := 2 * π * k - π) (b := 2 * π * k + π) (by linarith) (by linarith)] with y hy
  --> y : ℝ;  hy : y ∈ Ioo (2 * π * ↑k - π) (2 * π * ↑k + π)
  --> ⊢ ((fun t => f t.toReal) ∘ Angle.coe) y = f (y - 2 * π * ↑k)
  exact congrArg f ((Angle.toReal_coe_eq_self_sub_two_mul_int_mul_pi_iff (k := k).2 (by grind)).trans (by ring))

theorem le_of_deriv (h : ∀ t, HasDerivAt f (f' t) t) (hab : a ≤ b) (k : ∀ t ∈ Icc a b, 0 ≤ f' t) : f a ≤ f b :=
  monotoneOn_of_hasDerivWithinAt_nonneg (convex_Icc a b) (cont_of_deriv h).continuousOn (fun t _ => (h t).hasDerivWithinAt)
    (fun t ht => k t (interior_subset ht)) ⟨le_rfl, hab⟩ ⟨hab, le_rfl⟩ hab
theorem exists_prim (h : Continuous f) (c : ℝ) (e : ∀ t, f (-t) = c * f t) :
    ∃ F : ℝ → ℝ, (∀ t, HasDerivAt F (f t) t) ∧ ∀ t, F (-t) = -c * F t :=
  ⟨_, fun t => (h.integral_hasStrictDerivAt 0 t).hasDerivAt, fun t => by
    --> ⊢ ∫ (x : ℝ) in 0..-t, f x = -c * ∫ (x : ℝ) in 0..t, f x
    simpa [e, intervalIntegral.integral_symm 0 t] using (intervalIntegral.integral_comp_neg (a := t) (b := 0) f).symm⟩
theorem even_abs (e : ∀ t, f (-t) = f t) (t : ℝ) : f |t| = f t := abs_by_cases (f · = f t) rfl (e t)

structure OddD (f f' : ℝ → ℝ) : Prop where
  der : ∀ t, HasDerivAt f (f' t) t
  cont' : Continuous f'
  odd : ∀ t, f (-t) = -f t
  even : ∀ t, f' (-t) = f' t
theorem OddD.lift (h : OddD f f') (e : f π = 0) : Der (f ·.toReal) (f' ·.toReal) := .lift h.1 h.2 (by simp [h.3, e]) (h.4 _)

def cell (d : ℝ) (i : ℕ) : Set ℝ := Icc (i * d) ((i + 1) * d)
theorem exists_cell {n : ℕ} (hn : 0 < n) {t : ℝ} (h : t ∈ Icc 0 π) : ∃ i < n, t ∈ cell (π / n) i := by
  have k (d : ℝ) (n : ℕ) (hn : 1 ≤ n) : t ≤ n * d → ∃ i < n, t ∈ cell d i := by
    induction n, hn using Nat.le_induction with
    --> hn : 0 < n✝  ⊢ t ≤ ↑1 * d → ∃ i < 1, t ∈ cell d i
    | base => simp [cell, h.1]
    --> hn : 0 < n✝¹;  ih : t ≤ ↑n * d → ∃ i < n, t ∈ cell d i
    --> ⊢ t ≤ ↑(n + 1) * d → ∃ i < n + 1, t ∈ cell d i
    | succ n _ ih => exact fun k => (le_total t (n * d)).elim (fun h => (ih h).imp (by grind)) fun h => ⟨n, by simp, h, by simpa using k⟩
  exact k _ n hn (h.2.trans_eq (by field_simp))
theorem abs_toReal_mem (t : Angle) : |t.toReal| ∈ Icc 0 π := ⟨abs_nonneg _, t.abs_toReal_le_pi⟩

theorem exists_ramp (ha : 0 ≤ a) (hb : 0 < b) (hc : b⁻¹ < c) : ∃ R r, OddD R r ∧ ∀ t, 0 ≤ t →
    R t ∈ Icc 0 1 ∧ r t ∈ Icc 0 c ∧ (t ≤ a → R t = 0 ∧ r t = 0) ∧ (a + b ≤ t → R t = 1 ∧ r t = 0) := by
  have c0 := (inv_pos.2 hb).trans hc
  --> c0 : 0 < c
  let B : ContDiffBump (a + b / 2) := ⟨c⁻¹ / 2, b / 2, by positivity, by linarith [inv_lt_of_inv_lt₀ hb hc]⟩
  have h1 : Function.support (B.normed volume) = Ioo a (a + b) := by rw [B.support_normed_eq, ball_eq_Ioo]; /-> ⊢ Ioo (a + b / 2 - B.rOut) (a + b / 2 + B.rOut) = Ioo a (a + b) -/ congr 1 <;> ring
  have h2 t : B.normed volume t ∈ Icc 0 c := ⟨B.nonneg_normed t, by
    --> t : ℝ  ⊢ B.normed volume t ≤ c
    have := B.measure_closedBall_le_integral volume
    --> this : volume.real (Metric.closedBall (a + b / 2) B.rIn) ≤ ∫ (x : ℝ), ↑B x
    rw [volume_real_closedBall B.rIn_pos.le] at this
    --> this : 2 * B.rIn ≤ ∫ (x : ℝ), ↑B x
    exact (div_le_div₀ zero_le_one B.le_one (by positivity) this).trans_eq (by simp only [B]; /-> ⊢ 1 / (2 * (c⁻¹ / 2)) = c -/ field_simp)⟩
  have h3 := B.continuous_normed (μ := volume)
  --> h3 : Continuous (B.normed volume)
  have h4 := B.integral_normed (μ := volume)
  --> h4 : ∫ (x : ℝ), B.normed volume x = 1
  generalize B.normed volume = r at *
  --> r : ℝ → ℝ;  h1 : Function.support r = Ioo a (a + b);  h2 : ∀ (t : ℝ), r t ∈ Icc 0 c
  --> h3 : Continuous r;  h4 : ∫ (x : ℝ), r x = 1
  obtain ⟨R, k1, k2⟩ := exists_prim (h3.comp continuous_abs) 1 (by simp)
  --> R : ℝ → ℝ;  k1 : ∀ (t : ℝ), HasDerivAt R ((r ∘ abs) t) t;  k2 : ∀ (t : ℝ), R (-t) = -1 * R t
  have k3 t (ht : 0 ≤ t) : R t = ∫ x in Ioc 0 t, r x := by
    rw [← intervalIntegral.integral_of_le ht, intervalIntegral.integral_eq_sub_of_hasDerivAt
      (fun x hx => (k1 x).congr_deriv (congrArg r (abs_of_nonneg (uIcc_of_le ht ▸ hx).1))) (h3.intervalIntegrable ..)]
    --> ⊢ R t = R t - R 0
    have := k2 0; /-> this : R (-0) = -1 * R 0 -/ grind
  rw [Function.support_eq_iff] at h1
  --> h1 : (∀ x ∈ Ioo a (a + b), r x ≠ 0) ∧ ∀ x ∉ Ioo a (a + b), r x = 0
  refine ⟨R, _, ⟨k1, by fun_prop, by simpa using k2, by simp⟩, fun t ht => ?_⟩
  --> t : ℝ;  ht : 0 ≤ t
  --> ⊢ R t ∈ Icc 0 1 ∧ (r ∘ abs) t ∈ Icc 0 c ∧ (t ≤ a → R t = 0 ∧ (r ∘ abs) t = 0) ∧ (a + b ≤ t → R t = 1 ∧ (r ∘ abs) t = 0)
  rw [k3 t ht, Function.comp, abs_of_nonneg ht]
  --> ⊢ ∫ (x : ℝ) in Ioc 0 t, r x ∈ Icc 0 1 ∧ r t ∈ Icc 0 c ∧ (t ≤ a → ∫ (x : ℝ) in Ioc 0 t, r x = 0 ∧ r t = 0) ∧ (a + b ≤ t → ∫ (x : ℝ) in Ioc 0 t, r x = 1 ∧ r t = 0)
  exact ⟨⟨integral_nonneg fun t => (h2 t).1, h4 ▸ setIntegral_le_integral (integrable_of_integral_eq_one h4) (.of_forall fun t => (h2 t).1)⟩,
    h2 t, fun h => ⟨setIntegral_eq_zero_of_forall_eq_zero fun x hx => h1.2 _ (by grind), h1.2 _ (by grind)⟩,
    fun h => ⟨h4 ▸ setIntegral_eq_integral_of_forall_compl_eq_zero fun x hx => h1.2 _ (by grind), h1.2 _ (by grind)⟩⟩

theorem exists_interp (hb : 0 < b) (hc : b⁻¹ < c) (y : ℕ → ℝ) (h0 : y 0 = 0) (n : ℕ) : ∃ F f, OddD F f ∧
    (∀ t, n * b ≤ t → F t = y n ∧ f t = 0) ∧ ∀ i < n, ∀ t ∈ cell b i, ∃ u ∈ Icc 0 1, ∃ v ∈ Icc 0 c,
      F t = y i + (y (i + 1) - y i) * u ∧ f t = (y (i + 1) - y i) * v := by
  induction n with
  --> ⊢ ∃ F f, OddD F f ∧ (∀ (t : ℝ), ↑0 * b ≤ t → F t = y 0 ∧ f t = 0) ∧ ∀ i < 0, …
  | zero => exact ⟨0, 0, ⟨fun _ => hasDerivAt_const .., continuous_const, by simp, by simp⟩, by simp [h0]⟩
  | succ n ih =>
  --> ih : ∃ F f, OddD F f ∧ (∀ (t : ℝ), ↑n * b ≤ t → F t = y n ∧ f t = 0) ∧ ∀ i < n, ∀ t ∈ cell b i, ∃ u ∈ Icc 0 1, ∃ v ∈ Icc 0 c, F t = y i + (y (i + 1) - y i) * u ∧ f t = (y (i + 1) - y i) * v
  --> ⊢ ∃ F f, OddD F f ∧ (∀ (t : ℝ), ↑(n + 1) * b ≤ t → F t = y (n + 1) ∧ f t = 0) ∧ ∀ i < n + 1, …
  obtain ⟨F, f, h, h1, h2⟩ := ih
  --> F f : ℝ → ℝ;  h : OddD F f;  h1 : ∀ (t : ℝ), ↑n * b ≤ t → F t = y n ∧ f t = 0
  --> h2 : ∀ i < n, ∀ t ∈ cell b i, ∃ u ∈ Icc 0 1, ∃ v ∈ Icc 0 c, F t = y i + (y (i + 1) - y i) * u ∧ f t = (y (i + 1) - y i) * v
  have n0 (n : ℕ) : 0 ≤ n * b := by positivity
  obtain ⟨R, r, k, k1⟩ := exists_ramp (n0 n) hb hc
  --> R r : ℝ → ℝ;  k : OddD R r
  --> k1 : ∀ (t : ℝ), 0 ≤ t → R t ∈ Icc 0 1 ∧ r t ∈ Icc 0 c ∧ (t ≤ ↑n * b → R t = 0 ∧ r t = 0) ∧ (↑n * b + b ≤ t → R t = 1 ∧ r t = 0)
  refine ⟨fun t => F t + (y (n + 1) - y n) * R t, fun t => f t + (y (n + 1) - y n) * r t,
    ⟨fun t => (h.1 t).add ((k.1 t).const_mul _), h.2.add (k.2.const_mul _), by simp [h.3, k.3, add_comm], by simp [h.4, k.4]⟩,
    fun t ht => ?_, fun i hi t ht => ?_⟩
  --> t : ℝ;  ht : ↑(n + 1) * b ≤ t
  --> ⊢ (fun t => F t + (y (n + 1) - y n) * R t) t = y (n + 1) ∧ (fun t => f t + (y (n + 1) - y n) * r t) t = 0
  · push_cast at ht; /-> ht : (↑n + 1) * b ≤ t -/ simp [h1 t (by linarith), (k1 t (by linarith [n0 n])).2.2.2 (by linarith)]
  --> i : ℕ;  hi : i < n + 1;  t : ℝ;  ht : t ∈ cell b i
  --> ⊢ ∃ u ∈ Icc 0 1, ∃ v ∈ Icc 0 c, (fun t => F t + (y (n + 1) - y n) * R t) t = y i + (y (i + 1) - y i) * u ∧ (fun t => f t + (y (n + 1) - y n) * r t) t = (y (i + 1) - y i) * v
  obtain ⟨k2, k3, k4, -⟩ := k1 t ((n0 i).trans ht.1)
  --> k2 : R t ∈ Icc 0 1;  k3 : r t ∈ Icc 0 c;  k4 : t ≤ ↑n * b → R t = 0 ∧ r t = 0
  obtain hi | rfl := Nat.lt_succ_iff_lt_or_eq.1 hi
  --> hi : i < n
  · simpa [k4 (ht.2.trans (by gcongr; exact_mod_cast hi))] using h2 i hi t ht
  --> h1 : ∀ (t : ℝ), ↑i * b ≤ t → F t = y i ∧ f t = 0
  --> h2 : ∀ i_1 < i, ∀ t ∈ cell b i_1, ∃ u ∈ Icc 0 1, ∃ v ∈ Icc 0 c, F t = y i_1 + (y (i_1 + 1) - y i_1) * u ∧ f t = (y (i_1 + 1) - y i_1) * v
  --> k1 : ∀ (t : ℝ), 0 ≤ t → R t ∈ Icc 0 1 ∧ r t ∈ Icc 0 c ∧ (t ≤ ↑i * b → R t = 0 ∧ r t = 0) ∧ (↑i * b + b ≤ t → R t = 1 ∧ r t = 0)
  --> hi : i < i + 1;  k4 : t ≤ ↑i * b → R t = 0 ∧ r t = 0
  --> ⊢ ∃ u ∈ Icc 0 1, ∃ v ∈ Icc 0 c, (fun t => F t + (y (i + 1) - y i) * R t) t = y i + (y (i + 1) - y i) * u ∧ (fun t => f t + (y (i + 1) - y i) * r t) t = (y (i + 1) - y i) * v
  · exact ⟨_, k2, _, k3, by simp [h1 t ht.1]⟩

theorem odd_lift (h : ∀ t, f (-t) = -f t) (e : f π = 0) (t : Angle) : f (-t).toReal = -f t.toReal := by
  by_cases k : t = π
  --> k : t = ↑π
  · simp [k, e]
  --> k : ¬t = ↑π
  · rw [Angle.toReal_neg_eq_neg_toReal_iff.2 k, h]

/-- A sawtooth with derivative 1 - d, which is the identity except on the last of n + 1 cells. -/
theorem exists_saw (n : ℕ) : ∃ σ d : Angle → ℝ, Der σ (1 - d ·) ∧ ∀ t, σ (-t) = -σ t ∧ |σ t| ≤ π ∧ d t ∈ Icc 0 (n + 2 : ℝ) ∧
    (|t.toReal| < n * π / (n + 1) → σ t = t.toReal ∧ d t = 0) := by
  have e : n * π / (n + 1) + π / (n + 1) = π := by field_simp
  obtain ⟨R, r, h, k⟩ := exists_ramp (a := n * π / (n + 1)) (b := π / (n + 1)) (c := (n + 2) / π) (by positivity) (by positivity)
    (by rw [inv_div]; gcongr; /-> ⊢ 1 < 2 -/ simp)
  --> R r : ℝ → ℝ;  h : OddD R r
  --> k : ∀ (t : ℝ), 0 ≤ t → R t ∈ Icc 0 1 ∧ r t ∈ Icc 0 ((↑n + 2) / π) ∧ (t ≤ ↑n * π / (↑n + 1) → R t = 0 ∧ r t = 0) ∧ (↑n * π / (↑n + 1) + π / (↑n + 1) ≤ t → R t = 1 ∧ r t = 0)
  have h1 : OddD (fun t => t - π * R t) fun t => 1 - π * r t :=
    ⟨fun t => (hasDerivAt_id t).sub ((h.1 t).const_mul _), by have := h.2; fun_prop, fun t => by rw [h.3]; ring, by simp [h.4]⟩
  have h2 : π - π * R π = 0 := by simp [(k π pi_pos.le).2.2.2 e.le]
  refine ⟨_, _, h1.lift h2, fun t => ⟨odd_lift (f := fun t => t - π * R t) h1.3 h2 t, ?_⟩⟩
  --> t : Angle
  --> ⊢ |t.toReal - π * R t.toReal| ≤ π ∧ π * r t.toReal ∈ Icc 0 (↑n + 2) ∧ (|t.toReal| < ↑n * π / (↑n + 1) → t.toReal - π * R t.toReal = t.toReal ∧ π * r t.toReal = 0)
  obtain ⟨⟨k1, k2⟩, ⟨k3, k4⟩, k5, -⟩ := k _ (abs_nonneg t.toReal)
  --> k1 : 0 ≤ R |t.toReal|;  k2 : R |t.toReal| ≤ 1;  k3 : 0 ≤ r |t.toReal|
  --> k4 : r |t.toReal| ≤ (↑n + 2) / π
  --> k5 : |t.toReal| ≤ ↑n * π / (↑n + 1) → R |t.toReal| = 0 ∧ r |t.toReal| = 0
  have := t.abs_toReal_le_pi
  --> this : |t.toReal| ≤ π
  have := mul_nonneg pi_pos.le k1; have := mul_nonneg pi_pos.le k3; have := mul_le_of_le_one_right pi_pos.le k2
  --> this✝¹ : 0 ≤ π * R |t.toReal|;  this✝ : 0 ≤ π * r |t.toReal|;  this : π * R |t.toReal| ≤ π
  have := (le_div_iff₀' pi_pos).1 k4
  --> this : π * r |t.toReal| ≤ ↑n + 2
  obtain e | e := abs_cases t.toReal <;> simp only [e.1, h.3, h.4, mul_neg] at * <;> clear k <;> grind
end Stein
end Mag
end
end

section -- Fit.Main
/-! The law of a label is the softmax of a cubic spline. -/
noncomputable section
namespace Mag.Fit
open Numerics Real Finset
variable (j c n : ℕ) (t : ℝ)

theorem hasDerivAt_ramp : HasDerivAt (fun t => max t 0 ^ (n + 2)) ((n + 2) * max t 0 ^ (n + 1)) t := by
  refine hasDerivAt_of_hasDerivAt_of_ne' (x := 0) (g := fun t => (n + 2) * max t 0 ^ (n + 1)) (fun t h => ?_) (by fun_prop) (by fun_prop) t
  --> h : t ≠ 0
  obtain h | h := h.lt_or_gt
  --> h : t < 0
  · exact ((hasDerivAt_const t 0).congr_of_eventuallyEq ((eventually_le_nhds h).mono fun _ h => by simp [h])).congr_deriv (by simp [h.le])
  --> h : 0 < t
  · exact ((hasDerivAt_pow (n + 2) t).congr_of_eventuallyEq ((eventually_ge_nhds h).mono fun _ h => by simp [h])).congr_deriv (by simp [h.le])
def spline := ∑ k ∈ range fKnots, fCubic j k * max (t - fKnot k * fStep) 0 ^ n
theorem hasDerivAt_spline : HasDerivAt (spline j (n + 2)) ((n + 2) * spline j (n + 1) t) t :=
  (HasDerivAt.fun_sum fun _ _ => ((hasDerivAt_ramp n _).comp_sub_const t _).const_mul _).congr_deriv (by simp only [spline, mul_sum, mul_left_comm])
theorem hasDerivAt_spline_neg : HasDerivAt (fun t => spline j (n + 2) (-t)) ((n + 2) * spline j (n + 1) (-t) * -1) t :=
  (hasDerivAt_spline ..).comp t (hasDerivAt_neg t)

def a0 := fConst j + fSq j * t ^ 2 + (spline j 3 t + spline j 3 (-t))
def a1 := 2 * fSq j * t + (3 * (spline j 2 t - spline j 2 (-t)))
def a2 := 2 * fSq j + (6 * (spline j 1 t + spline j 1 (-t)))
theorem hasDerivAt_a0 : HasDerivAt (a0 j) (a1 j t) t :=
  ((((hasDerivAt_pow 2 t).const_mul _).const_add _).add ((hasDerivAt_spline j 1 t).add (hasDerivAt_spline_neg j 1 t))).congr_deriv (by rw [a1]; /-> ⊢ fSq j * (↑2 * t ^ (2 - 1)) + ((↑1 + 2) * spline j (1 + 1) t + (↑1 + 2) * spline j (1 + 1) (-t) * -1) = 2 * fSq j * t + 3 * (spline j 2 t - spline j 2 (-t)) -/ ring)
theorem hasDerivAt_a1 : HasDerivAt (a1 j) (a2 j t) t :=
  ((hasDerivAt_const_mul _).add (((hasDerivAt_spline j 0 t).add (hasDerivAt_spline_neg j 0 t).neg).const_mul _)).congr_deriv (by rw [a2]; /-> ⊢ 2 * fSq j + 3 * ((↑0 + 2) * spline j (0 + 1) t + -((↑0 + 2) * spline j (0 + 1) (-t) * -1)) = 2 * fSq j + 6 * (spline j 1 t + spline j 1 (-t)) -/ ring)

def wg := fP j * exp (a0 j t)
def qq := wg j t / ∑ i ∈ range mN, wg i t
def mean := ∑ i ∈ range mN, qq i t * a1 i t
def score := 3 * sin t - (a1 j t - mean t)
def score' := 3 * cos t - (a2 j t - ∑ i ∈ range mN, (qq i t * (a1 i t - mean t) * a1 i t + qq i t * a2 i t))
theorem fP_pos : 0 < fP j := by unfold fP; /-> ⊢ 0 < mNu j / √(1 + mX j) -/ positivity [mNu_pos j, show 0 < 1 + mX j from Val.add_pos ⟨_, mX_mem j⟩]
theorem wg_pos : 0 < wg j t := mul_pos (fP_pos j) (exp_pos _)
theorem sum_wg_pos : 0 < ∑ i ∈ range mN, wg i t := sum_pos (fun _ _ => wg_pos ..) nonempty_range_add_one
theorem qq_pos : 0 < qq j t := div_pos (wg_pos ..) (sum_wg_pos ..)
theorem sum_qq : ∑ i ∈ range mN, qq i t = 1 := (sum_div ..).symm.trans (div_self (sum_wg_pos ..).ne')
theorem hasDerivAt_qq : HasDerivAt (qq j) (qq j t * (a1 j t - mean t)) t := by
  have h i : HasDerivAt (wg i) (wg i t * a1 i t) t := ((hasDerivAt_a0 ..).exp.const_mul _).congr_deriv (mul_assoc ..).symm
  have k := sum_wg_pos t
  --> k : 0 < ∑ i ∈ range mN, wg i t
  refine ((h j).div (.fun_sum fun i _ => h i) k.ne').congr_deriv ?_
  --> ⊢ (wg j t * a1 j t * ∑ i ∈ range mN, wg i t - wg j t * ∑ i ∈ range mN, wg i t * a1 i t) / (∑ i ∈ range mN, wg i t) ^ 2 = qq j t * (a1 j t - mean t)
  simp only [mean, qq, div_mul_eq_mul_div, ← sum_div]; /-> ⊢ … = wg j t * (a1 j t - (∑ i ∈ range mN, wg i t * a1 i t) / ∑ i ∈ range mN, wg i t) / ∑ i ∈ range mN, wg i t -/ field_simp
theorem qq_neg : qq j (-t) = qq j t := by simp only [qq, wg, a0, neg_sq, neg_neg, add_comm]
theorem a1_neg : a1 j (-t) = -a1 j t := by simp only [a1]; /-> ⊢ 2 * fSq j * -t + 3 * (spline j 2 (-t) - spline j 2 (- -t)) = -(2 * fSq j * t + 3 * (spline j 2 t - spline j 2 (-t))) -/ ring_nf
theorem mean_neg : mean (-t) = -mean t := by simp [mean, qq_neg, a1_neg]
theorem oddD_score : Stein.OddD (score j) (score' j) where
  der t := ((hasDerivAt_sin t).const_mul 3).sub ((hasDerivAt_a1 ..).sub (.fun_sum fun _ _ => (hasDerivAt_qq ..).mul (hasDerivAt_a1 ..)))
  cont' := by
    --> ⊢ Continuous (score' j)
    have h i := Stein.cont_of_deriv (hasDerivAt_qq i)
    --> h : ∀ (i : ℕ), Continuous (qq i)
    unfold score' mean a1 a2 spline; fun_prop
  odd t := by simp only [score, a1_neg, mean_neg, sin_neg]; /-> ⊢ 3 * -sin t - (-a1 j t - -mean t) = -(3 * sin t - (a1 j t - mean t)) -/ ring
  even t := by simp only [score', a1_neg, mean_neg, cos_neg, qq_neg, a2, neg_neg, add_comm (spline _ 1 t), neg_sub_neg, ← neg_sub (a1 ..) (mean ..), mul_neg, neg_mul]

theorem spline_neg {t} (h : 0 ≤ t) : spline j (n + 1) (-t) = 0 :=
  sum_eq_zero fun k _ => by rw [max_eq_right (by linarith [show 0 ≤ fKnot k * fStep by unfold fStep; positivity])]; /-> ⊢ fCubic j k * 0 ^ (n + 1) = 0 -/ simp
theorem score_pi : score j π = 0 := by
  have h i : a1 i π = -mK 0 * π := by
    rw [a1, spline_neg _ 1 pi_pos.le]; simp [fSq, spline, mul_assoc, ← mul_sum, mul_comm _ fStep]; field_simp; /-> ⊢ -(3 * ∑ x ∈ range fKnots, fCubic i x * max (π - fStep * ↑(fKnot x)) 0 ^ 2) + -(π * mK 0) + 3 * ∑ x ∈ range fKnots, fCubic i x * max (π - fStep * ↑(fKnot x)) 0 ^ 2 = -(π * mK 0) -/ ring
  simp only [score, mean, h, ← sum_mul, sum_qq, sin_pi]; /-> ⊢ 3 * 0 - (-mK 0 * π - 1 * (-mK 0 * π)) = 0 -/ ring

theorem cells_pos : 0 < fCells := Nat.succ_pos _
theorem step_pos : 0 < fStep := div_pos pi_pos (Nat.cast_pos.2 cells_pos)
theorem cells_mul : fCells * fStep = π := mul_div_cancel₀ _ (by positivity [cells_pos])
variable {c}
theorem jet_a1 : Jet (c * fStep) fStep n (a1 j) (fRate c j) := by
  have hd := step_pos
  --> hd : 0 < fStep
  have h p := Jet.mon (a := c * fStep) (d := fStep) (n := n) (c * fStep) p
  --> h : ∀ (p : ℕ), Jet (↑c * fStep) fStep n (fun x => (x - ↑c * fStep) ^ p) (fMon (↑c * fStep - ↑c * fStep) fStep p)
  simp only [sub_self] at h
  --> h : ∀ (p : ℕ), Jet (↑c * fStep) fStep n (fun x => (x - ↑c * fStep) ^ p) (fMon 0 fStep p)
  refine (Jet.sum fun p _ => (h p).smul _).congr hd fun t ht => ?_
  --> t : ℝ;  ht : t ∈ Set.Icc (↑c * fStep) (↑c * fStep + fStep)
  --> ⊢ a1 j t = ∑ i ∈ range 3, fCoef c j i * (t - ↑c * fStep) ^ i
  have e : 3 * spline j 2 t = ∑ p ∈ range 3, (∑ k ∈ range fKnots,
      if fKnot k ≤ c then 3 * fCubic j k * fC 2 p * (c * fStep - fKnot k * fStep) ^ (2 - p) else 0) * (t - c * fStep) ^ p := by
    simp only [sum_mul, spline, mul_sum]; rw [sum_comm]
    --> ⊢ ∑ i ∈ range fKnots, 3 * (fCubic j i * max (t - ↑(fKnot i) * fStep) 0 ^ 2) = ∑ y ∈ range fKnots, ∑ x ∈ range 3, (if fKnot y ≤ c then 3 * fCubic j y * fC 2 x * (↑c * fStep - ↑(fKnot y) * fStep) ^ (2 - x) else 0) * (t - ↑c * fStep) ^ x
    refine sum_congr rfl fun k _ => ?_
    --> k : ℕ;  x✝ : k ∈ range fKnots
    --> ⊢ 3 * (fCubic j k * max (t - ↑(fKnot k) * fStep) 0 ^ 2) = ∑ x ∈ range 3, (if fKnot k ≤ c then 3 * fCubic j k * fC 2 x * (↑c * fStep - ↑(fKnot k) * fStep) ^ (2 - x) else 0) * (t - ↑c * fStep) ^ x
    split_ifs with h
    --> h : fKnot k ≤ c  ⊢ … = ∑ x ∈ range 3, … * (t - ↑c * fStep) ^ x
    · rw [max_eq_left (sub_nonneg.2 (le_trans (by gcongr) ht.1))]; simp [sum_range_succ, fC]; /-> ⊢ 3 * (fCubic j k * (t - ↑(fKnot k) * fStep) ^ 2) = 3 * fCubic j k * (↑c * fStep - ↑(fKnot k) * fStep) ^ 2 + 3 * fCubic j k * 2 * (↑c * fStep - ↑(fKnot k) * fStep) * (t - ↑c * fStep) + 3 * fCubic j k * (t - ↑c * fStep) ^ 2 -/ ring
    --> h : ¬fKnot k ≤ c
    --> ⊢ 3 * (fCubic j k * max (t - ↑(fKnot k) * fStep) 0 ^ 2) = ∑ x ∈ range 3, 0 * (t - ↑c * fStep) ^ x
    · rw [max_eq_right (sub_nonpos.2 (ht.2.trans (by rw [← add_one_mul]; gcongr; exact_mod_cast not_le.1 h)))]; /-> ⊢ 3 * (fCubic j k * 0 ^ 2) = ∑ x ∈ range 3, 0 * (t - ↑c * fStep) ^ x -/ simp
  rw [a1, spline_neg _ 1 (le_trans (by positivity) ht.1), sub_zero, e]
  --> ⊢ 2 * fSq j * t + ∑ p ∈ range 3, (∑ k ∈ range fKnots, if fKnot k ≤ c then 3 * fCubic j k * fC 2 p * (↑c * fStep - ↑(fKnot k) * fStep) ^ (2 - p) else 0) * (t - ↑c * fStep) ^ p = …
  simp [fCoef, sum_range_succ, fC]; ring
theorem sum_chunk {f : ℕ → ℝ} {n} : ∑ u ∈ range (n / 4 + 1), ∑ v ∈ range (min 4 (n - 4 * u)), f (4 * u + v) = ∑ m ∈ range n, f m := by
  refine (sum_range_induction _ (fun u => ∑ m ∈ range (min n (4 * u)), f m) (by simp) _ fun u h => ?_).trans (by congr; /-> ⊢ min n (4 * (n / 4 + 1)) = n -/ omega)
  --> u : ℕ;  h : u < n / 4 + 1
  --> ⊢ ∑ m ∈ range (min n (4 * (u + 1))), f m = ∑ m ∈ range (min n (4 * u)), f m + …
  rw [min_eq_right (b := 4 * u) (by omega), ← sum_range_add]; congr 2; /-> ⊢ min n (4 * (u + 1)) = 4 * u + min 4 (n - 4 * u) -/ omega
theorem jet_mean {n} (h : ∀ j ∈ range mN, Jet (c * fStep) fStep n (qq j) fun k => fSoft c (2 * k) j) :
    Jet (c * fStep) fStep n (mean) fun k => fSoft c (2 * k + 1) 0 :=
  (Jet.sum fun j hj => (h j hj).mul (jet_a1 j n)).cast (e' := fun k b => by rw [fSoft]; simp [Nat.mul_add_div, ← sum_chunk (n := k + 1)])
theorem wg_left : wg j (c * fStep) = fExp c j := by rw [wg, a0, spline_neg _ 2 (by positivity [step_pos]), add_zero]; /-> ⊢ fP j * rexp (fConst j + fSq j * (↑c * fStep) ^ 2 + spline j 3 (↑c * fStep)) = fExp c j -/ rfl
theorem jet_qq : ∀ j ∈ range mN, Jet (c * fStep) fStep n (qq j) fun k => fSoft c (2 * k) j := by
  induction n with
  --> ⊢ ∀ j ∈ range mN, Jet (↑c * fStep) fStep 0 (qq j) fun k => fSoft c (2 * k) j
  | zero => exact fun _ _ => trivial
  | succ n ih =>
  --> ih : ∀ j ∈ range mN, Jet (↑c * fStep) fStep n (qq j) fun k => fSoft c (2 * k) j
  --> ⊢ ∀ j ∈ range mN, Jet (↑c * fStep) fStep (n + 1) (qq j) fun k => fSoft c (2 * k) j
  refine fun j hj => .step ?_ (fun t ht => ?_) (fun t _ => hasDerivAt_qq j t)
    (((ih j hj).mul ((jet_a1 j n).sub (jet_mean ih))).cast (e' := fun k b => by rw [fSoft]; /-> j : ℕ;  hj : j ∈ range mN;  k b : ℕ  ⊢ (long) -/ simp [← sum_chunk (n := k + 1)]))
  --> j : ℕ;  hj : j ∈ range mN  ⊢ qq j (↑c * fStep) = fSoft c (2 * 0) j 0
  · simp [fSoft, qq, wg_left]
  --> j : ℕ;  hj : j ∈ range mN;  t : ℝ;  ht : t ∈ Set.Icc (↑c * fStep) (↑c * fStep + fStep)
  --> ⊢ |qq j t| ≤ fSoft c (2 * 0) j 1
  have h i := norm_image_sub_le_of_norm_deriv_le_segment' (fun t _ => (hasDerivAt_a0 i t).hasDerivWithinAt)
    (fun t h => (jet_a1 i 1).2.1 t ⟨h.1, h.2.le⟩) t ‹_› |>.trans
    (mul_le_mul_of_nonneg_left (sub_le_iff_le_add'.2 ht.2) ((abs_nonneg _).trans ((jet_a1 i 1).2.1 t ‹_›)))
  --> h : ∀ (i : ℕ), ‖a0 i t - a0 i (↑c * fStep)‖ ≤ fRate c i 0 1 * fStep
  simp only [abs_of_pos (qq_pos ..), mul_zero]; rw [fSoft]; simp only [← wg_left, qq, wg, mul_assoc (fP _), ← exp_add, if_true, Nat.cast_one]
  --> ⊢ fP j * rexp (a0 j t) / ∑ i ∈ range mN, fP i * rexp (a0 i t) ≤ fP j * rexp (a0 j (↑c * fStep) + 1 * (fRate c j 0 1 * fStep)) / ∑ x ∈ range mN, fP x * rexp (a0 x (↑c * fStep) + -(1 * (fRate c x 0 1 * fStep)))
  have k := fP_pos
  --> k : ∀ (j : ℕ), 0 < fP j
  gcongr _ * exp ?_ / ∑ i ∈ _, _ * exp ?_ with i
  --> ⊢ 0 ≤ fP j * rexp (a0 j (↑c * fStep) + 1 * (fRate c j 0 1 * fStep))
  exacts [by positivity [k j], sum_pos (fun i _ => by positivity [k i]) ⟨j, hj⟩, (k j).le, by linarith [abs_le.1 (h j)], (k i).le, by linarith [abs_le.1 (h i)]]
theorem jet_def (y) : Jet (c * fStep) fStep n (fun t => y * t - score j t) (fDef c j y) :=
  .sub (.smul (by simpa using Jet.pow 1) _) (.sub (.smul (by simpa using Jet.sin 0) 3) ((jet_a1 j n).sub (jet_mean (jet_qq n))))

def atom' : ℕ → ℝ → ℝ
  | 0, t => fP j * exp (-(mK j * t ^ 2 / 2)) / (qq j t * exp (3 * cos t))
  | 1, t => qq j t * exp (3 * cos t)
  | 2, t => qq j t
  | 3, t => mK j * t - score j t
  | _ + 4, t => mK j - score' j t
theorem jet_atom (j : Label) (a) : Jet (c * fStep) fStep n (atom' j a) (fAtom c j a) :=
  have h t := (hasDerivAt_qq j t).fun_mul ((hasDerivAt_cos t).const_mul 3).exp
  have k n := jet_qq (c := c) n j (mem_range.2 j.2)
  have o a (h : ∀ t, HasDerivAt (atom' j a) (atom' j a t * if a = 0 then -1 * (mK j * t - score j t) else 0 * t - score j t) t) (ha : a < 2) :
      Jet (c * fStep) fStep n (atom' j a) (fOde c j a) :=
    .ode h (fun n => by cases a; exacts [(jet_def ..).smul _, jet_def ..]) (fun b => by rw [fOde]; simp only [← (k 1).1]; interval_cases a <;> rfl)
      (U := fLog c j a) fun _ _ => by rw [← sum_chunk, fOde]; rfl
  match a with
  | 0 => o 0 (fun t => have := qq_pos j t; (((((hasDerivAt_pow 2 t).const_mul _).div_const 2).fun_neg.exp.const_mul _).div (h t) (by positivity)).congr_deriv
    (by simp [atom', score]; field_simp; ring)) two_pos
  | 1 => o 1 (fun t => (h t).congr_deriv (by simp [atom', score]; ring)) one_lt_two
  | 2 => k n
  | 3 => jet_def ..
  | _ + 4 => (jet_def j _ (mK j)).deriv step_pos fun t => (hasDerivAt_const_mul _).sub ((oddD_score j).1 t)

theorem even_lift {f : ℝ → ℝ} (h : ∀ t, f (-t) = f t) (t : Angle) : f (-t).toReal = f t.toReal := by
  rw [← Stein.even_abs h, Angle.abs_toReal_neg, Stein.even_abs h]

open Stein in
scoped instance lab : Lab where
  q j t := qq j t.toReal
  J j t := score j t.toReal
  hh j t := mK j - score' j t.toReal
  q_pos _ _ := qq_pos ..
  sum_q t := by rw [← sum_qq t.toReal, sum_range]
  continuous_hh j := continuous_const.sub ((oddD_score j).lift (score_pi j)).2
  deriv_q j t := by
    --> ⊢ HasDerivAt (fun t => qq (↑j) (↑t).toReal) (qq (↑j) (↑t).toReal * (3 * sin t - score (↑j) (↑t).toReal)) t
    have h : Der (qq j ·.toReal) _ := .lift (f' := fun t => qq j t * (3 * sin t - score j t)) (by simp [score, hasDerivAt_qq])
      ((cont_of_deriv (hasDerivAt_qq j)).mul (.sub (by fun_prop) (cont_of_deriv (oddD_score j).1))) (qq_neg ..)
      (by simp [(oddD_score j).odd, score_pi])
    --> h : Der (fun x => qq (↑j) x.toReal) fun x => qq (↑j) x.toReal * (3 * sin x.toReal - score (↑j) x.toReal)
    simpa using h.1 t
  deriv_J j t := by simpa using ((oddD_score j).lift (score_pi j)).1 t

variable (a : ℕ) (j : Label) {t} {r k : ℕ}
theorem q_neg : ∀ t, Stein.q j (-t) = Stein.q j t := even_lift (qq_neg j)
theorem J_neg : ∀ t, Stein.J j (-t) = -Stein.J j t := Stein.odd_lift (oddD_score j).odd (score_pi j)
theorem hh_neg (t) : Stein.hh j (-t) = Stein.hh j t := congrArg (mK j - ·) (even_lift (oddD_score j).even t)
def atom (t : ℝ) : ℝ := match a with
  | 0 => Trial.ratio j t
  | 1 => Stein.ww j t
  | 2 => Stein.q j t
  | 3 => Stein.dd j t
  | _ + 4 => Stein.hh j t
theorem atom_eq (hc : c < fCells) (h : t ∈ cell fStep c) : atom a j t = atom' j a t := by
  have := step_pos; have hc : (c + 1 : ℝ) ≤ fCells := mod_cast hc
  --> this : 0 < fStep
  have := Angle.toReal_coe_eq_self_iff.2 ⟨(neg_neg_of_pos pi_pos).trans_le (le_trans (by positivity) h.1), by grw [h.2, hc, cells_mul]⟩
  --> this : (↑t).toReal = t
  rcases a with _ | _ | _ | _ | a <;> simp [atom, atom', Trial.ratio, Stein.ww, Stein.dd, Stein.Lab.q, Stein.Lab.J, Stein.Lab.hh, this]
theorem atom_flip : atom a j t = (if a = 3 then 2 * π * mK j else 0) + fFlip a j t * atom a j (2 * π - t) := by
  rcases a with _ | _ | _ | _ | a <;> simp [atom, fFlip, Trial.ratio, Stein.ww, Stein.dd, q_neg, J_neg, hh_neg]
  --> ⊢ fP ↑j * rexp (-(mK ↑j * t ^ 2 / 2)) / (Stein.q j ↑t * rexp (3 * cos t)) = rexp (2 * π * mK ↑j * (π - t)) * (fP ↑j * rexp (-(mK ↑j * (2 * π - t) ^ 2 / 2)) / (Stein.q j ↑t * rexp (3 * cos t)))
  · rw [← mul_div_assoc, mul_left_comm, ← exp_add]; /-> ⊢ … = fP ↑j * rexp (2 * π * mK ↑j * (π - t) + -(mK ↑j * (2 * π - t) ^ 2 / 2)) / (Stein.q j ↑t * rexp (3 * cos t)) -/ ring_nf
  --> ⊢ mK ↑j * t - Stein.J j ↑t = 2 * π * mK ↑j + (-Stein.J j ↑t + -(mK ↑j * (2 * π - t)))
  · ring
theorem half (hk : k < fCells * r) (h : t ∈ cell (fStep / r) k) : atom a j t ∈ Set.Icc (fHalf r a j k 0) (fHalf r a j k 1) := by
  have r0 := Nat.pos_of_lt_mul_left hk; have := step_pos
  --> r0 : 0 < r;  this : 0 < fStep
  have e : k * (fStep / r) = (k / r : ℕ) * fStep + (k % r : ℕ) * (fStep / r) := by nth_rw 1 [← k.div_add_mod r]; push_cast; /-> ⊢ (↑r * ↑(k / r) + ↑(k % r)) * (fStep / ↑r) = ↑(k / r) * fStep + ↑(k % r) * (fStep / ↑r) -/ field_simp
  have h1 : (k % r : ℕ) * (fStep / r) ≤ t - (k / r : ℕ) * fStep := by linarith [h.1]
  have h2 : t - (k / r : ℕ) * fStep ≤ (k % r + 1 : ℕ) * (fStep / r) := by push_cast; /-> ⊢ t - ↑(k / r) * fStep ≤ (↑(k % r) + 1) * (fStep / ↑r) -/ linarith [h.2]
  have h3 : (0 : ℝ) ≤ _ := le_trans (by positivity) h1
  --> h3 : 0 ≤ t - ↑(k / r) * fStep
  have h4 : t ∈ Set.Icc _ (_ + fStep) := ⟨sub_nonneg.1 h3, sub_le_iff_le_add'.1 (h2.trans (by grw [Nat.add_one_le_of_lt (k.mod_lt r0)]; field_simp; /-> ⊢ 1 ≤ 1 -/ rfl))⟩
  --> h4 : t ∈ Set.Icc (↑(k / r) * fStep) (↑(k / r) * fStep + fStep)
  rw [atom_eq a j ((Nat.div_lt_iff_lt_mul r0).2 hk) (by rwa [cell, add_one_mul])]
  --> ⊢ atom' (↑j) a t ∈ Set.Icc (fHalf r a (↑j) k 0) (fHalf r a (↑j) k 1)
  exact mem_err ((jet_atom _ j a).approx h4) (mem_sum fun n _ => mem_scale _ ⟨by gcongr, by gcongr⟩)
theorem enc (hk : k < 2 * (fCells * r)) (h : t ∈ Set.Icc (k * (fStep / r)) ((k + 1) * (fStep / r))) : atom a j t ∈ Set.Icc (fEnc r a j k 0) (fEnc r a j k 1) := by
  by_cases c : k < fCells * r <;> simp only [fEnc, c, ↓reduceIte]
  --> c : k < fCells * r  ⊢ atom a j t ∈ Set.Icc (fHalf r a (↑j) k 0) (fHalf r a (↑j) k 1)
  · exact half a j c h
  --> c : ¬k < fCells * r  ⊢ (long)
  have r0 : 0 < r := by grind
  have e : fCells * r * (fStep / r) = π := by rw [← cells_mul]; /-> ⊢ ↑fCells * ↑r * (fStep / ↑r) = ↑fCells * fStep -/ field_simp
  have m : Antitone (fFlip a j) := fun _ _ _ => by have := mK_pos j; unfold fFlip; /-> x✝ : x✝² ≤ x✝¹;  this : 0 < mK ↑j  ⊢ (if a = 0 then rexp (2 * π * mK ↑j * (π - x✝¹)) else if a = 3 then -1 else 1) ≤ if a = 0 then rexp (2 * π * mK ↑j * (π - x✝²)) else if a = 3 then -1 else 1 -/ split <;> gcongr
  rw [atom_flip]
  refine mem_add (mem_self _) (mem_mul ⟨m h.2, m h.1⟩ (half a j (by omega) ?_))
  --> ⊢ 2 * π - t ∈ cell (fStep / ↑r) (2 * (fCells * r) - (k + 1))
  push_cast [cell, Nat.cast_sub hk]; /-> ⊢ 2 * π - t ∈ Set.Icc ((2 * (↑fCells * ↑r) - (↑k + 1)) * (fStep / ↑r)) ((2 * (↑fCells * ↑r) - (↑k + 1) + 1) * (fStep / ↑r)) -/ constructor <;> linarith [h.1, h.2]
end Fit
end Mag
end
end

section -- Defect.Hull
/-! The envelopes hold for `Fit.lab`. -/
noncomputable section
set_option maxHeartbeats 100000
namespace Mag.Defect
open MeasureTheory Real XY Mag.Tail Mag.Stein Finset Numerics
open scoped Mag.Fit
variable {i k m t : ℕ} {ξ x y : ℝ} (j : Label)

theorem ww_neg (t) : ww j (-t) = ww j t := by simp [ww, Fit.q_neg]
theorem dd_neg (ξ) : dd j (-ξ) = -dd j ξ := by simp [dd, Fit.J_neg]; /-> ⊢ -(mK ↑j * ξ) + J j ↑ξ = J j ↑ξ - mK ↑j * ξ -/ ring
theorem ww_abs (ξ : ℝ) : ww j (|ξ| : ℝ) = ww j ξ := by obtain h | h := abs_choice ξ <;> simp [h, ww_neg]
theorem dH_eq : dH = 2 * π / dFine := by simp [dH, dFine, fStep]; /-> ⊢ π / ↑fCells / ↑dR = 2 * π / (2 * (↑fCells * ↑dR)) -/ ring
theorem enc (a) (h : Cell dFine dH x m) : dEnc a j m 0 ≤ Fit.atom a j x ∧ Fit.atom a j x ≤ dEnc a j m 1 := by
  unfold dEnc; split; /-> h✝ : a % 2 = 1 ∧ 5 * m < 3 * dFine  ⊢ fEnc dR a (↑j) m 0 ≤ Fit.atom a j x ∧ Fit.atom a j x ≤ fEnc dR a (↑j) m 1 -/ exact Fit.enc a j h.1 h.2
  --> h✝ : ¬(a % 2 = 1 ∧ 5 * m < 3 * dFine)
  --> ⊢ dBox a (↑j) (m / dR) 0 ≤ Fit.atom a j x ∧ Fit.atom a j x ≤ dBox a (↑j) (m / dR) 1
  rw [dH_eq, dFine, ← mul_assoc] at h; /-> h : Cell (2 * fCells * dR) (2 * π / ↑(2 * fCells * dR)) x m -/ exact Fit.enc a j (by simpa using h.coarse.1) (by simpa [fStep, mul_div_mul_left] using h.coarse.2)
theorem abs_dX_sub (i k) : |dX dN k - dX dN i| = dDist i k * (2 * π / dN) := by
  obtain h | h := le_total i k <;> simp [dDist, h, abs_of_nonneg, abs_of_nonpos, dX_mono h] <;> simp [dX, sub_mul]

variable [Fact Defect.Link.Facts]
theorem link : Defect.Link.Facts := Fact.out
theorem fine_pos : 0 < dFine ∧ 0 < dH ∧ 0 < dSub ∧ 2 * π / dN = dSub * dH := by
  have h : 0 < dFine := by unfold dFine fCells; /-> ⊢ 0 < 2 * ((fLastCell + 1) * dR) -/ positivity [link.1.1]
  have := Nat.pos_of_mul_pos_left (link.1.2.1 ▸ h)
  --> this : 0 < dSub
  exact ⟨h, by rw [dH_eq]; positivity, this, by simp [dH_eq, link.1.2.1]; /-> ⊢ 2 * π / ↑dN = ↑dSub * (2 * π / (↑dN * ↑dSub)) -/ field_simp⟩
theorem exists_fine (h : |x| ≤ 2 * π) : ∃ m, Cell dFine dH |x| m := dH_eq ▸ Cell.ex fine_pos.1 (abs_nonneg _) h
theorem Near.cell (h : Near i k ξ) (c : Cell dFine dH |ξ| m) : ∃ z < 2, m / dSub + z = dDist i k := by
  obtain ⟨-, a, b, e⟩ := fine_pos
  --> a : 0 < dH;  b : 0 < dSub;  e : 2 * π / ↑dN = ↑dSub * dH
  have := abs_lt.1 ((abs_abs_sub_abs_le_abs_sub ..).trans_lt h.2.2.2); rw [abs_dX_sub, e] at this
  --> this : -(↑dSub * dH) < |ξ| - ↑(dDist i k) * (↑dSub * dH) ∧ |ξ| - ↑(dDist i k) * (↑dSub * dH) < ↑dSub * dH
  have h1 : m < (dDist i k + 1) * dSub ∧ dDist i k * dSub < m + dSub + 1 := by
    rify; /-> ⊢ ↑m < (↑(dDist i k) + 1) * ↑dSub ∧ ↑(dDist i k) * ↑dSub < ↑m + ↑dSub + 1 -/ constructor <;> refine lt_of_mul_lt_mul_right ?_ a.le <;> linarith [c.2.1, c.2.2]
  rw [← Nat.div_lt_iff_lt_mul b, Nat.lt_succ_iff, Nat.lt_succ_iff, ← Nat.le_div_iff_mul_le b, Nat.add_div_right _ b] at h1
  --> h1 : m / dSub ≤ dDist i k ∧ dDist i k ≤ m / dSub + 1
  use dDist i k - m / dSub; /-> ⊢ dDist i k - m / dSub < 2 ∧ m / dSub + (dDist i k - m / dSub) = dDist i k -/ omega
instance hull : Hull where
  even j a b := by rw [← ww_neg, neg_sub]
  hh_le j t := by
    --> ⊢ mK ↑j - hh j t ≤ dS ↑j ∧ hh j t - mK ↑j ≤ ↑dCurv
    obtain ⟨m, h⟩ := exists_fine (t.abs_toReal_le_pi.trans (by linarith [pi_pos]))
    --> h : Cell dFine dH |t.toReal| m
    grw [← (link.2.2.2.1 j j.2 m h.1).1, ← (link.2.2.2.1 j j.2 m h.1).2.1, (enc j 4 h).1, ← (enc j 4 h).2]
    --> ⊢ mK ↑j - hh j t ≤ mK ↑j - Fit.atom 4 j |t.toReal| ∧ hh j t - mK ↑j ≤ Fit.atom 4 j |t.toReal| - mK ↑j
    obtain h | h := abs_choice t.toReal <;> simp [h, Fit.atom, Fit.hh_neg]
  gauss j ξ h := by
    --> ⊢ 1 ≤ rexp (dGauss ↑j + mK ↑j * ξ ^ 2 / 2) * ww j ↑ξ
    obtain ⟨m, h⟩ := exists_fine h
    --> h : Cell dFine dH |ξ| m
    have := (enc j 0 h).2.trans (link.2.2.2.1 j j.2 m h.1).2.2
    --> this : Fit.atom 0 j |ξ| ≤ fP ↑j * rexp (dGauss ↑j)
    simp only [Fit.atom, Trial.ratio, ww_abs, sq_abs, exp_add, exp_neg] at this ⊢
    --> this : fP ↑j * (rexp (mK ↑j * ξ ^ 2 / 2))⁻¹ / ww j ↑ξ ≤ fP ↑j * rexp (dGauss ↑j)
    --> ⊢ 1 ≤ rexp (dGauss ↑j) * rexp (mK ↑j * ξ ^ 2 / 2) * ww j ↑ξ
    have _ := Fit.fP_pos j; have _ := ww_pos j ξ; field_simp at this; /-> x✝¹ : 0 < fP ↑j;  x✝ : 0 < ww j ↑ξ;  this : 1 ≤ rexp (mK ↑j * ξ ^ 2 / 2) * ww j ↑ξ * rexp (dGauss ↑j) -/ linarith
  point j i k a b := by
    --> ⊢ ww j (↑(dX dN k) - ↑(dX dN i)) ≤ dEnv 0 (↑j) (dDist i k) ∧ 1 ≤ dEnv 4 (↑j) (dDist i k) * ww j (↑(dX dN k) - ↑(dX dN i))
    obtain ⟨h0, h1, -, e⟩ := fine_pos
    --> h0 : 0 < dFine;  h1 : 0 < dH;  e : 2 * π / ↑dN = ↑dSub * dH
    have h : dDist i k ≤ dN := by unfold dDist; /-> ⊢ i - k + (k - i) ≤ dN -/ omega
    have := link.1.2.1 ▸ Nat.mul_le_mul_right dSub h
    --> this : dDist i k * dSub ≤ dFine
    rw [← Angle.coe_sub, ← ww_abs, abs_dX_sub, e, ← mul_assoc]
    --> ⊢ ww j ↑(↑(dDist i k) * ↑dSub * dH) ≤ dEnv 0 (↑j) (dDist i k) ∧ 1 ≤ dEnv 4 (↑j) (dDist i k) * ww j ↑(↑(dDist i k) * ↑dSub * dH)
    suffices c : ∀ s, Cell dFine dH _ (dPoint (dDist i k) s) from
      (link.2.2.1 j j.2 _ (by omega)).imp (enc j 1 (c 1)).2.trans (le_mul_of_le_mul_of_nonneg_left · (enc j 1 (c 0)).1 (exp_nonneg _))
    --> ⊢ ∀ (s : ℕ), Cell dFine dH (↑(dDist i k) * ↑dSub * dH) (dPoint (dDist i k) s)
    simp only [Cell, dPoint, mul_le_mul_iff_of_pos_right h1]; norm_cast; /-> ⊢ ∀ (s : ℕ), min (dDist i k * dSub - (if dN < 2 * dDist i k then s else s + 1) % 2) (dFine - 1) < dFine ∧ min (dDist i k * dSub - (if dN < 2 * dDist i k then s else s + 1) % 2) (dFine - 1) ≤ dDist i k * dSub ∧ dDist i k * dSub ≤ min (dDist i k * dSub - (if dN < 2 * dDist i k then s else s + 1) % 2) (dFine - 1) + 1 -/ omega
  near j i k ξ h := by
    --> ⊢ ww j ↑ξ ≤ dEnv 1 (↑j) (dDist i k) ∧ 1 ≤ dEnv 2 (↑j) (dDist i k) * ww j ↑ξ
    obtain ⟨m, c⟩ := exists_fine h.2.2.1
    --> c : Cell dFine dH |ξ| m
    obtain ⟨z, hz, e⟩ := h.cell c
    --> z : ℕ;  hz : z < 2;  e : m / dSub + z = dDist i k
    have := link.2.2.2.2.1 j j.2 m c.1 z hz
    --> this : dEnc 1 (↑j) m 1 ≤ dOver 1 (↑j) m z ∧ 1 ≤ dOver 2 (↑j) m z * dEnc 1 (↑j) m 0 ∧ max (dEnc 3 (↑j) m 1) (-dEnc 3 (↑j) m 0) ≤ dOver 3 (↑j) m z ∧ ∀ t < 4, ∀ s < 2, dGamma t (↑j) m ≤ (dOver (t + 5) (↑j) m z - ↑(t / 2) * dEnc 3 (↑j) m 1) * dEnc 1 (↑j) m s ∧ dGamma t (↑j) (dFine - (m + 1)) ≤ (dOver (t + 5) (↑j) m z + ↑(t / 2) * dEnc 3 (↑j) m 0) * dEnc 1 (↑j) m s
    rw [← e, ← ww_abs]; /-> ⊢ ww j ↑|ξ| ≤ dEnv 1 (↑j) (m / dSub + z) ∧ 1 ≤ dEnv 2 (↑j) (m / dSub + z) * ww j ↑|ξ| -/ exact ⟨(enc j 1 c).2.trans this.1, le_mul_of_le_mul_of_nonneg_left this.2.1 (enc j 1 c).1 (exp_nonneg _)⟩

@[fun_prop] theorem bm_dd {α} [MeasurableSpace α] {f : α → ℝ} (h : BM f) : BM fun a => dd j (f a) := by have := h.1; unfold dd; /-> this : Measurable f  ⊢ BM fun a => mK ↑j * f a - J j ↑(f a) -/ bm
theorem fits_big (n) (h : t < 2) : Fits (t + 2 * (n + 2)) j fun p => max 0 (|dd j (p.2.toReal - p.1.toReal)| - dCut n) := by
  refine ⟨by bm, fun i k x y a b => ?_⟩
  --> i k : ℕ;  x y : ℝ;  a : In dN i x;  b : In dN k y
  --> ⊢ |(fun p => …) (↑x, ↑y)| ≤ dF (t + 2 * (n + 2)) (↑j) (dDist i k)
  obtain ⟨m, c⟩ := exists_fine (a.near b).2.2.1
  --> m : ℕ;  c : Cell dFine dH |y - x| m
  obtain ⟨z, hz, e⟩ := (a.near b).cell c
  --> z : ℕ;  hz : z < 2;  e : m / dSub + z = dDist i k
  grw [abs_of_nonneg (le_max_left ..), dF, if_neg (by omega), show (t + 2 * (n + 2)) / 2 - 2 = n by omega, ← e, ← dOver, ← (link.2.2.2.2.1 j j.2 m c.1 z hz).2.2.1, ← Fit.abs_le_of_mem (enc j 3 c)]
  --> ⊢ … ≤ max 0 (|Fit.atom 3 j |y - x|| - dCut n)
  obtain h | h := abs_choice (y - x) <;> simp [-neg_sub, h, Fit.atom, dd_neg, a.toReal, b.toReal]

def slot (a : Angle) : ℕ := (⌊a.toReal / dH⌋ : ZMod dFine).val
theorem slot_coe (x : ℝ) : slot x = (⌊x / dH⌋ : ZMod dFine).val := by
  obtain ⟨k, h⟩ := Angle.angle_eq_iff_two_pi_dvd_sub.1 (Angle.coe_toReal x)
  --> k : ℤ;  h : (↑x).toReal - x = 2 * π * ↑k
  rw [slot, eq_add_of_sub_eq' h, add_div, show 2 * π * k / dH = (k * dFine : ℤ) by simp [dH_eq]; field_simp, Int.floor_add_intCast]; /-> ⊢ (↑(⌊x / dH⌋ + k * ↑dFine)).val = (↑⌊x / dH⌋).val -/ simp
def cert (t j : ℕ) (a : Angle) : ℝ := ∑ c ∈ range 3, dUse t c (dU (t % 2) j c (slot (a + c • (dHop * dH : ℝ))))
theorem bm_slot (f : ℕ → ℝ) : BM fun a => f (slot a) := by
  have := NeZero.of_pos fine_pos.1
  --> this : NeZero dFine
  exact (BM.of_finite fun k : ZMod dFine => f k.val).comp (k := Int.cast) .of_discrete |>.comp
    (k := fun a : Angle => ⌊a.toReal / dH⌋) (by fun_prop)
@[fun_prop] theorem bm_cert {j} : BM (cert t j) := .sum _ fun c _ => (bm_slot fun m => dUse t c (dU _ j c m)).comp (by fun_prop)
theorem cone (h : t < 2) (K : ℝ) : ∃ γ, Cone (K / (t + 1 : ℕ) ^ 2) γ ∧ ∀ a, γ a ≤ cert (t + 2) j a + exp (dTau t / 32768 * K) * cert t j a := by
  have := NeZero.of_pos fine_pos.1; have := link.1.2.2 t h
  --> this✝ : NeZero dFine;  this : 0 < dTau t
  obtain ⟨x, h0, h1, e⟩ : ∃ x, 0 ≤ x ∧ (K - dStiff t) / 2 * (dHop * dH / (t + 1)) ^ 2 ≤ x ∧ exp (dTau t / 32768 * K) * dLeak t * (dHop * dH / (t + 1)) ^ 2 = x := by
    refine ⟨_, by unfold dLeak; positivity, ?_, rfl⟩
    --> ⊢ (K - dStiff t) / 2 * (↑dHop * dH / (↑t + 1)) ^ 2 ≤ rexp (↑(dTau t) / 32768 * K) * dLeak t * (↑dHop * dH / (↑t + 1)) ^ 2
    grw [dLeak, mul_div, ← mul_assoc, ← exp_add, ← add_one_le_exp]; apply le_of_eq; field_simp; /-> ⊢ (K - dStiff t) * ↑dHop ^ 2 * dH ^ 2 * ↑(dTau t) * 32768 = 2 * ↑dHop ^ 2 * dH ^ 2 * (K * ↑(dTau t) + (-(dStiff t * ↑(dTau t)) - 32768) + 32768) * 16384 -/ ring
  refine ⟨_, ⟨dHop * dH, fun c a => dU t j c (slot a) * if c = 1 then exp (-x) else 1, fun _ => (bm_slot _).mul (.const _), rfl, fun a => ?_⟩, fun a => ?_⟩
  --> a : Angle  ⊢ (long)
  · obtain ⟨a, b, c⟩ := link.2.1 t h j j.2 (slot a) (ZMod.val_lt _)
    --> a : 0 ≤ dU t (↑j) 0 (slot a✝);  b : 0 ≤ dU t (↑j) 2 (slot a✝)
    --> c : dU t (↑j) 1 (slot a✝) ^ 2 * rexp (dStiff t * (↑dHop * dH / ↑(t + 1)) ^ 2) ≤ 4 * dU t (↑j) 0 (slot a✝) * dU t (↑j) 2 (slot a✝)
    --> ⊢ (long)
    simp [a, b]; grw [← c, mul_pow, mul_assoc, ← exp_nat_mul, ← exp_add, ← h1]; push_cast [div_pow]; ring_nf; /-> ⊢ dU t (↑j) 1 (slot a✝) ^ 2 * rexp (dStiff t * ↑dHop ^ 2 * dH ^ 2 * (1 + ↑t * 2 + ↑t ^ 2)⁻¹) ≤ dU t (↑j) 1 (slot a✝) ^ 2 * rexp (dStiff t * ↑dHop ^ 2 * dH ^ 2 * (1 + ↑t * 2 + ↑t ^ 2)⁻¹) -/ rfl
  --> a : Angle
  --> ⊢ ∑ c ∈ range 3, (fun c a => dU t (↑j) c (slot a) * if c = 1 then rexp (-x) else 1) c (a + c • ↑(↑dHop * dH)) ≤ …
  · have H (u) : u * exp (-x) ≤ u + x * |u| := by
      nlinarith only [mul_le_mul_of_nonneg_left (add_one_le_exp (-x)) (abs_nonneg u), neg_le_abs u, exp_le_one_iff.2 (neg_nonpos.2 h0)]
    simp [cert, dUse, sum_range_succ, h.not_ge, Nat.mod_eq_of_lt h, ← mul_assoc, e]; grw [H]; /-> ⊢ dU t (↑j) 0 (slot a) + (dU t (↑j) 1 (slot (a + dHop • ↑dH)) + x * |dU t (↑j) 1 (slot (a + dHop • ↑dH))|) + dU t (↑j) 2 (slot (a + 2 • dHop • ↑dH)) ≤ dU t (↑j) 0 (slot a) + dU t (↑j) 1 (slot (a + dHop • ↑dH)) + dU t (↑j) 2 (slot (a + 2 • dHop • ↑dH)) + x * |dU t (↑j) 1 (slot (a + dHop • ↑dH))| -/ linarith only
def signed (t : ℕ) (j : Label) (ξ : ℝ) : ℝ := (t / 2 : ℕ) * dd j ξ + cert t j ξ / ww j ξ
theorem signed_le (ht : t < 4) (a : In dN i x) (b : In dN k y) : signed t j (y - x) ≤ dEnv (t + 5) j (dDist i k) := by
  have h := a.near b; have l : |y - x| < 2 * π := by grind [a.abs, b.abs]
  --> h : Near i k (y - x)
  generalize y - x = ξ at *
  --> ξ : ℝ;  h : Near i k ξ;  l : |ξ| < 2 * π  ⊢ signed t j ξ ≤ dEnv (t + 5) (↑j) (dDist i k)
  obtain ⟨h0, h1, -⟩ := fine_pos
  --> h0 : 0 < dFine;  h1 : 0 < dH
  have e (m : ℕ) (h : (⌊ξ / dH⌋ : ZMod dFine) = m) : cert t j ξ = dGamma t j m := sum_congr rfl fun c _ => by
    --> m : ℕ;  h : ↑⌊ξ / dH⌋ = ↑m;  c : ℕ;  x✝ : c ∈ range 3
    --> ⊢ dUse t c (dU (t % 2) (↑j) c (slot (↑ξ + c • ↑(↑dHop * dH)))) = dUse t c (dU (t % 2) (↑j) c ((m + c * dHop) % dFine))
    rw [← Angle.coe_nsmul, ← Angle.coe_add, slot_coe, add_div, show c • (dHop * dH) / dH = (c * dHop : ℕ) by simp; field_simp, Int.floor_add_natCast, ← ZMod.val_natCast dFine]
    --> ⊢ dUse t c (dU (t % 2) (↑j) c (↑(⌊ξ / dH⌋ + ↑(c * dHop))).val) = dUse t c (dU (t % 2) (↑j) c (↑(m + c * dHop)).val)
    push_cast [h]; /-> ⊢ dUse t c (dU (t % 2) (↑j) c (↑m + ↑c * ↑dHop).val) = dUse t c (dU (t % 2) (↑j) c (↑m + ↑c * ↑dHop).val) -/ rfl
  have C {m : ℕ} (h : m * dH ≤ |ξ| ∧ |ξ| ≤ (m + 1) * dH) : Cell dFine dH |ξ| m := ⟨by have := h.1.trans_lt l; rw [dH_eq] at this; field_simp at this; exact mod_cast this, h⟩
  have W {m u v w} (c : Cell dFine dH |ξ| m) (h : ∀ s < 2, u ≤ v * dEnc 1 j m s) (l : v ≤ w) : u / ww j ξ ≤ w :=
    le_trans ((div_le_iff₀ (ww_pos ..)).2 <| (le_min (h 0 two_pos) (h 1 one_lt_two)).trans (ww_abs j ξ ▸ (Fit.mem_scale v (enc j 1 c)).1)) l
  have f := Int.floor_eq_iff.1 (Eq.refl ⌊ξ / dH⌋); rw [le_div_iff₀ h1, div_lt_iff₀ h1] at f
  --> f : ↑⌊ξ / dH⌋ * dH ≤ ξ ∧ ξ < (↑⌊ξ / dH⌋ + 1) * dH
  apply add_le_of_le_sub_left
  --> ⊢ cert t ↑j ↑ξ / ww j ↑ξ ≤ dEnv (t + 5) (↑j) (dDist i k) - ↑(t / 2) * dd j ξ
  generalize ⌊ξ / dH⌋ = m at *; obtain m | m := m
  --> m : ℕ;  e : ∀ (m_1 : ℕ), ↑(Int.ofNat m) = ↑m_1 → cert t ↑j ↑ξ = dGamma t (↑j) m_1
  --> f : ↑(Int.ofNat m) * dH ≤ ξ ∧ ξ < (↑(Int.ofNat m) + 1) * dH
  all_goals
    have p : 0 ≤ m * dH := by positivity
    simp at f; have c := @C m (by grind only [abs, max_def])
    obtain ⟨z, hz, e'⟩ := h.cell c
    have H := (link.2.2.2.2.1 j j.2 m c.1 z hz).2.2.2 t ht; have d := enc j 3 c; simp only [dOver, e', Fit.atom] at H d
  --> p : 0 ≤ ↑m * dH;  f : ↑m * dH ≤ ξ ∧ ξ < (↑m + 1) * dH;  c : Cell dFine dH |ξ| m;  z : ℕ;  hz : z < 2
  --> e' : m / dSub + z = dDist i k;  d : dEnc 3 (↑j) m 0 ≤ dd j |ξ| ∧ dd j |ξ| ≤ dEnc 3 (↑j) m 1
  --> H : ∀ s < 2, dGamma t (↑j) m ≤ (dEnv (t + 5) (↑j) (dDist i k) - ↑(t / 2) * dEnc 3 (↑j) m 1) * dEnc 1 (↑j) m s ∧ dGamma t (↑j) (dFine - (m + 1)) ≤ (dEnv (t + 5) (↑j) (dDist i k) + ↑(t / 2) * dEnc 3 (↑j) m 0) * dEnc 1 (↑j) m s
  · rw [abs_of_nonneg (by linarith)] at d; rw [e m (by simp)]; /-> d : dEnc 3 (↑j) m 0 ≤ dd j ξ ∧ dd j ξ ≤ dEnc 3 (↑j) m 1  ⊢ dGamma t (↑j) m / ww j ↑ξ ≤ dEnv (t + 5) (↑j) (dDist i k) - ↑(t / 2) * dd j ξ -/ exact W c (H · · |>.1) (by grw [d.2])
  --> e : ∀ (m_1 : ℕ), ↑(Int.negSucc m) = ↑m_1 → cert t ↑j ↑ξ = dGamma t (↑j) m_1;  p : 0 ≤ ↑m * dH
  --> f : (-1 + -↑m) * dH ≤ ξ ∧ ξ < -(↑m * dH);  c : Cell dFine dH |ξ| m;  z : ℕ;  hz : z < 2
  --> e' : m / dSub + z = dDist i k;  d : dEnc 3 (↑j) m 0 ≤ dd j |ξ| ∧ dd j |ξ| ≤ dEnc 3 (↑j) m 1
  --> H : ∀ s < 2, dGamma t (↑j) m ≤ (dEnv (t + 5) (↑j) (dDist i k) - ↑(t / 2) * dEnc 3 (↑j) m 1) * dEnc 1 (↑j) m s ∧ dGamma t (↑j) (dFine - (m + 1)) ≤ (dEnv (t + 5) (↑j) (dDist i k) + ↑(t / 2) * dEnc 3 (↑j) m 0) * dEnc 1 (↑j) m s
  · rw [abs_of_nonpos (by linarith), dd_neg] at d; rw [e (dFine - (m + 1)) (by simp [c.1])]; /-> d : dEnc 3 (↑j) m 0 ≤ -dd j ξ ∧ -dd j ξ ≤ dEnc 3 (↑j) m 1  ⊢ dGamma t (↑j) (dFine - (m + 1)) / ww j ↑ξ ≤ dEnv (t + 5) (↑j) (dDist i k) - ↑(t / 2) * dd j ξ -/ exact W c (H · · |>.2) (by grw [d.1]; /-> ⊢ dEnv (t + 5) (↑j) (dDist i k) + ↑(t / 2) * -dd j ξ ≤ dEnv (t + 5) (↑j) (dDist i k) - ↑(t / 2) * dd j ξ -/ linarith only)
@[fun_prop] theorem bm_div_ww {α} [MeasurableSpace α] {j : α → Label} {t : α → Angle} {f} (b : BM f) (h : Measurable j) (k : Measurable t) : BM fun a => f a / ww (j a) (t a) :=
  b.mul (bm_lab (fun j a => (ww j (t a))⁻¹) (fun j => (BM.of_continuous (.inv₀ (by fun_prop) fun t => (ww_pos j t).ne')).comp k) h)
def both (t : ℕ) (j : Label) (p : Angle × Angle) : ℝ := max 0 (max (signed t j (p.2.toReal - p.1.toReal)) (signed t j (p.1.toReal - p.2.toReal)))
theorem fits_both (h : t < 4) : Fits t j (both t j) := by
  refine ⟨by unfold both signed; bm, fun i k x y a b => ?_⟩
  --> i k : ℕ;  x y : ℝ;  a : In dN i x;  b : In dN k y  ⊢ |both t j (↑x, ↑y)| ≤ dF t (↑j) (dDist i k)
  simp [both, abs_of_nonneg, dF, h, a.toReal, b.toReal, signed_le j h a b, dDist_comm k i ▸ signed_le j h b a, (dEnv_pos ..).le]

theorem abs_T_dft [Fact Defect.Num.Facts] {A} (h : t < 2) (hA : A ⊆ ends) (k : #A = t + 1) (p) :
    |T A (dft (bd 10)) p| ≤ T A (onBond (bd 10) · (both (t + 2))) p + exp (dTau t / 32768 * stiffs A p) * T A (onBond (bd 10) · (both t)) p := by
  choose γ c l using fun j => k ▸ cone j h (stiffs A p)
  --> γ : Label → Angle → ℝ;  c : ∀ (j : Label), Cone (stiffs A p / ↑(#A) ^ 2) (γ j)
  --> l : ∀ (j : Label) (a : Angle), γ j a ≤ cert (t + 2) (↑j) a + rexp (↑(dTau t) / 32768 * stiffs A p) * cert t (↑j) a
  have X0 := exp_nonneg (dTau t / 32768 * stiffs A p); generalize exp _ = X at l X0 ⊢
  --> X : ℝ;  l : ∀ (j : Label) (a : Angle), γ j a ≤ cert (t + 2) (↑j) a + X * cert t (↑j) a;  X0 : 0 ≤ X
  --> ⊢ |T A (dft (bd 10)) p| ≤ … + X * …
  have b (t h) := bm_onBond (bd 10) (fits_both (t := t) · h |>.1); have := b t (by omega); have := b (t + 2) (by omega); clear b
  --> this✝ : BM fun x => onBond (bd 10) x (both t);  this : BM fun x => onBond (bd 10) x (both (t + 2))
  have H {γ : Label → _} (c : ∀ j, Cone (stiffs A p / #A ^ 2) (γ j)) (s)
      (l : ∀ p, γ (p.1 (bd 10)) (eta p.2 (bd 10)) / ww (p.1 (bd 10)) (eta p.2 (bd 10)) ≤ onBond (bd 10) p (both (t + 2)) + X * onBond (bd 10) p (both t) + s * dft (bd 10) p) :
      0 ≤ T A (onBond (bd 10) · (both (t + 2))) p + X * T A (onBond (bd 10) · (both t)) p + s * T A (dft (bd 10)) p := by
    have := bm_lab (j := (·.1 (bd 10))) (fun j (p : Pt) => γ j (eta p.2 (bd 10))) (fun j => (c j).bm.comp (by fun_prop)) (by fun_prop)
    --> this : BM fun a => γ (a.1 (bd 10)) (eta a.2 (bd 10))
    grw [Cone.mean c hA (card_pos.1 (by omega)), T_mono l p (bm_div_ww this (by fun_prop) (by fun_prop))]
    --> ⊢ T A (fun p => onBond (bd 10) p (both (t + 2)) + X * onBond (bd 10) p (both t) + s * dft (bd 10) p) p ≤ …
    simp only [T, add_mul, mul_assoc]; lin_int; apply le_of_eq; ring
  have k := And.intro (H (c · |>.neg) 1 fun p => ?_) (H c (-1) fun p => ?_)
  --> k : 0 ≤ T A (fun x => onBond (bd 10) x (both (t + 2))) p + X * T A (fun x => onBond (bd 10) x (both t)) p + 1 * T A (dft (bd 10)) p ∧ 0 ≤ T A (fun x => onBond (bd 10) x (both (t + 2))) p + X * T A (fun x => onBond (bd 10) x (both t)) p + -1 * T A (dft (bd 10)) p
  · rw [abs_le]; /-> ⊢ -(… + …) ≤ T A (dft (bd 10)) p ∧ T A (dft (bd 10)) p ≤ T A (fun x => onBond (bd 10) x (both (t + 2))) p + X * T A (fun x => onBond (bd 10) x (both t)) p -/ constructor <;> linarith only [k.1, k.2]
  --> c : ∀ (j : Label), Cone (stiffs A p✝ / ↑(#A) ^ 2) (γ j)
  --> H : ∀ {γ : Label → Angle → ℝ}, (∀ (j : Label), Cone (stiffs A p✝ / ↑(#A) ^ 2) (γ j)) → ∀ (s : ℝ), … → 0 ≤ T A … p✝ + X * T A … p✝ + s * T A (dft (bd 10)) p✝
  --> ⊢ γ (p.1 (bd 10)) (-eta p.2 (bd 10)) / ww (p.1 (bd 10)) (eta p.2 (bd 10)) ≤ onBond (bd 10) p (both (t + 2)) + X * onBond (bd 10) p (both t) + 1 * dft (bd 10) p
  all_goals
    have := ww_pos (p.1 (bd 10)) (eta p.2 (bd 10))
    have e (t) : _ ∧ signed t _ (xi _ p.2) ≤ onBond (bd 10) p (both t) ∧ signed t _ (-xi _ p.2) ≤ onBond (bd 10) p (both t) := (max_le_iff.1 le_rfl).imp_right (by rw [xi, grad, neg_sub]; exact max_le_iff.1)
    first | rw [neg_one_mul]; grw [← (e _).2.1, ← (e _).2.1, l] | grw [← (e _).2.2, ← (e _).2.2, l]
    simp [signed, dd_neg, ww_neg, dft, Nat.div_eq_of_lt h]; ring_nf; rfl
end Defect
end Mag
end
end

section -- Defect.Twin
/-! The twins in logarithmic integer arithmetic are upper bounds. -/
namespace Mag.Defect
open Real Finset Numerics
variable {x y : ℝ} {a b c d g i j k l m n o t : ℕ}

namespace Up
variable [Fact Defect.Log.Facts]
instance : Up 3 (dNumN 3) := flat% dNumT leaf zero_le_three
instance : Up 4 (dNumN 4) := flat% dNumT leaf zero_le_four
instance : Up (dHat a i) (dHatN a i) := flat% dHatT leaf (dHat_nonneg ..)
instance : Up (dFW t j d) (dFWN t j d) := flat% dFWT leaf (dFW_nonneg ..)
instance : Up (dV l i) (dVN l i) := flat% dVT leaf (by unfold dV dFn dEnv; /-> ⊢ 0 ≤ ∑ j ∈ range mN, (↑(dOn l (i - 1)) + ↑(dOn l i)) / (2 * ↑dQ) * rexp ((2 * π / ↑dQ) ^ 2 / 8 * (dS j + ↑(dLib l 3) * dS j)) * (rexp (dLog 0 j (dDist (i * dStep) (dPos (dLib l 0)))) * rexp ((dEps (dLib l 0) + ↑(dTau 4) / 16384) * dS j) * (rexp (dLog 0 j (dDist (i * dStep) (dPos (dLib l 1)))) * rexp (dEps (dLib l 1) * dS j) * rexp (dGauss j + mK j * (dX dN (dPos l) - dX dQ i) ^ 2 / 2 + -dEps l * dS j)) ^ dLib l 3) -/ positivity)
instance : Up (dE g n k m i) (dEN g n k m i) := flat% dET ite
instance : Up (dJen j l) (dJenN j l) := flat% dJenT ofExp
instance : Up (dEnv t j d) (dEnvN t j d) := flat% dEnvT leaf (exp_nonneg _)
instance : Up (dPi j k) (dPiN j k) := flat% dPiT leaf (by unfold dPi dEnv; /-> ⊢ 0 ≤ rexp (dLog 1 j (dDist 0 k)) / (2 * π) -/ positivity)

instance : Up (dF1 t j k a) (dF1N t j k a) := flat% dF1T sum fun _ => dF1N0.eq_1 ..
instance : Up (dF2 t j b a) (dF2N t j b a) := flat% dF2T sum fun _ => dF2N0.eq_1 ..
instance : Up (dI l g n k m) (dIN l g n k m) := flat% dIT @ite _ _ _ _ _ _ (sum fun _ => dIN0.eq_1 ..) _
instance : Up (dPair l o g n k) (dPairN l o g n k) := sum fun _ => dPairN0.eq_1 ..
instance : Up (dSlot l o n k) (dSlotN l o n k) := ite
instance : Up (dSlots l o n k) (dSlotsN l o n k) := mul
instance : Up (dKer l o) (dKerN l o) := sum (fun _ => dKerN1.eq_1 ..) fun _ => sum fun _ => dKerN0.eq_1 ..
instance : Up (dKer2 l o) (dKer2N l o) := flat% dKer2T ite
instance : Up (dKer1 l o) (dKer1N l o) := flat% dKer1T inferInstanceAs (Up (dKer l o) (dKerN l o))
instance : Up (dInv j l k) (dInvN j l k) := flat% dInvT mul
instance : Up (dTerm1 j k b a c) (dTerm1N j k b a c) := add
instance : Up (dTerm2 j b a d c) (dTerm2N j b a d c) := add
instance : Up (dFull l o) (dFullN l o) := ⟨exp_nonneg _, fun _ => le_rfl⟩
instance : Up (dSwing c k l i) (dSwingN c k l i) := flat% dSwingT ofExp
instance : Up (dSway c l i) (dSwayN c l i) := flat% dSwayT mul
instance : Up (dVal l a c k n i) (dValN l a c k n i) := mul (h := sum (fun _ => dValN0.eq_1 ..) fun _ => mul (k := flat% dFacT ofExp))
instance : Up (dMax l a c k n i) (dMaxN l a c k n i) := by induction i <;> rw [dMax, dMaxN]; /-> ⊢ Up (if 0 = 0 then 0 else Max.max (dMax l a c k n (0 - 1)) (dVal l a c k n (0 - 1))) (if 0 = 0 then dNumN 0 else Max.max (dMaxN l a c k n (0 - 1)) (dValN l a c k n (0 - 1))) -/ exacts [zero, max (h := ‹_›)]
instance : Up (dTop t n a c) (dTopN t n a c) := flat% dTopT pow
instance : Up (dPeak b) (dPeakN b) := flat% dPeakT pow
instance : Up (dWidth j l) (dWidthN j l) := flat% dWidthT ofExp
instance : Up (dNear1 t j k b a c) (dNear1N t j k b a c) := mul
instance : Up (dNear2 t j k b a c) (dNear2N t j k b a c) := mul
instance : Up (dNear3 t j k b a c) (dNear3N t j k b a c) := mul
instance : Up (dBest1 t j k b a c) (dBest1N t j k b a c) := ite
instance : Up (dBest2 t j k b a c) (dBest2N t j k b a c) := ite
instance : Up (dKeep1 t j k b a c) (dKeep1N t j k b a c) := flat% dKeep1T ite
instance : Up (dKeep2 t j k b a c) (dKeep2N t j k b a c) := flat% dKeep2T ite
instance : Up (dSort t j k b a c) (dSortN t j k b a c) := ite
instance : Up (dOne t j) (dOneN t j) := sum (fun _ => dOneN3.eq_1 ..) fun _ => sum (fun _ => dOneN2.eq_1 ..) fun _ => mul (k := sum (fun _ => dOneN1.eq_1 ..) fun _ => mul (k := sum fun _ => dOneN0.eq_1 ..))
instance : Up (dTwo t j) (dTwoN t j) := sum (fun _ => dTwoN3.eq_1 ..) fun _ => sum (fun _ => dTwoN2.eq_1 ..) fun _ => mul (k := sum (fun _ => dTwoN1.eq_1 ..) fun _ => sum fun _ => dTwoN0.eq_1 ..)
instance : Up (dEdge j) (dEdgeN j) := sum (fun _ => dEdgeN1.eq_1 ..) fun _ => sum fun _ => dEdgeN0.eq_1 ..
instance : Up (dMean t j) (dMeanN t j) := flat% dMeanT ite
end Up
end Defect
end Mag
end

section -- Defect.Wall
/-! The conditional density of a spin at π. -/
noncomputable section
set_option maxHeartbeats 100000
namespace Mag.Defect
open MeasureTheory Real XY Mag.Tail Mag.Stein Finset Numerics

variable [Fact Tail.Base.Facts] [Lat.Spec]
theorem int_ld (F : Tail.Num.Facts) : (∫ b, exp (ld π b) ∂circ) / (2 * π) ≤ xWall := by
  have : LC 18 fun b => exp (ld π b) := ⟨by simp, fun _ => exp_pos _, fun x h => by
    --> x h : ℝ  ⊢ Semi (18 * h ^ 2 / 2) fun s => log ((fun b => rexp (ld ↑π ↑b)) (x + s * h))
    simp only [log_exp]; /-> ⊢ Semi (18 * h ^ 2 / 2) fun s => ld ↑π ↑(x + s * h) -/ exact .ld (h := 0) (d := h) (by simp) (by simp) (by ring)⟩
  have n := F.1.1
  --> n : 0 < xN
  grw [← F.2.2.1, le_of_abs_le (this.trap (G := fun _ => 1) (mul_pos two_pos n) (by simp) (g := fun b => exp (ld π b)) (by simp)), xEdge]
  --> ⊢ (∑ i ∈ range (2 * xN), 1 / (2 * ↑(2 * xN)) * ∑ y ∈ range 2, rexp (ld ↑π ↑(dX (2 * xN) (i + y))) * rexp ((2 * π / ↑(2 * xN)) ^ 2 / 8 * 18)) / (2 * π) ≤ (∑ i ∈ range (2 * xN), 1 / (2 * ↑(2 * xN)) * ∑ y ∈ range 2, rexp (xLog 0 (min (i + y) (2 * xN - (i + y)))) * rexp ((2 * π / ↑(2 * xN)) ^ 2 / 8 * 18)) / (2 * π)
  gcongr with i hi y hy
  --> i : ℕ;  hi : i ∈ range (2 * xN);  y : ℕ;  hy : y ∈ range 2
  --> ⊢ ld ↑π ↑(dX (2 * xN) (i + y)) ≤ xLog 0 (min (i + y) (2 * xN - (i + y)))
  have h (k) : ld π (dX (2 * xN) k) ≤ xLog 0 k := le_of_eq_of_le (by simp [dX, mul_div_mul_left, sub_eq_neg_add]) (le_xLog F.1.2.2.2.1 n ..)
  refine min_rec' (_ ≤ xLog 0 ·) (h _) (le_of_eq_of_le ?_ (h _))
  --> ⊢ ld ↑π ↑(dX (2 * xN) (i + y)) = ld ↑π ↑(dX (2 * xN) (2 * xN - (i + y)))
  rw [← ld_neg, Angle.neg_coe_pi, ← Angle.coe_neg, dX, dX, Nat.cast_sub (by grind only [mem_range])]; congr 2; push_cast; field_simp; /-> ⊢ -(↑i + ↑y - ↑xN) = 2 * ↑xN - (↑i + ↑y) - ↑xN -/ ring

variable [Lab]
theorem wall_site (f : ℝ → ℝ) (s) (h : BM fun p => f (wall (pt 10) p)) : ∫ p, f (wall s p) ∂joint = ∫ p, f (wall (pt 10) p) ∂joint := by
  simpa using int_act (shift (s - pt 10)) h
theorem int_wall (s) : ∫ p, wall s p ∂joint = cw {s} (fun _ => π) 1 / (2 * π) := by
  have b : BM fun p => (wgt {s} p)⁻¹ := .of_continuous (continuous_wgt.inv₀ fun _ => (wgt_pos ..).ne')
  have := int_mul_T (A := {s}) (G := fun p => wgt {s} (put {s} (fun _ => π) p)) (by simp [Free, put_put]) b
  --> this : ∫ (p : Ω × Cfg), wgt {s} (put {s} (fun x => ↑π) p) * T {s} (fun p => (wgt {s} p)⁻¹) p ∂joint = ∫ (p : Ω × Cfg), wgt {s} (put {s} (fun x => ↑π) p) * (wgt {s} p)⁻¹ ∂joint
  simp [T, (wgt_pos ..).ne'] at this; simp only [wall, div_eq_mul_inv, integral_mul_const, this]
  --> this : ∫ (p : Ω × Cfg), wgt {s} (put {s} (fun x => ↑π) p) * (zz {s} p)⁻¹ ∂joint = …
  --> ⊢ (∫ (p : Ω × Cfg), wgt {s} (put {s} (fun x => ↑π) p) * (wgt {s} p)⁻¹ ∂joint) * (2 * π)⁻¹ = cw {s} (fun x => ↑π) 1 * (2 * π)⁻¹
  rw [int_joint (by bm)]; congr 2; ext θ; simp only [wgt, put_fst, ← div_eq_mul_inv, ← prod_div_distrib]
  --> θ : Cfg
  --> ⊢ ∫ (ω : Ω), ∏ x ∈ bonds {s}, ww (ω x) (eta (put {s} (fun x => ↑π) (ω, θ)).2 x) / ww (ω x) (eta θ x) ∂lab (eta θ) = 1 (splice {s} (fun x => ↑π) θ) * rexp (ham {s} (splice {s} (fun x => ↑π) θ) - ham {s} θ)
  refine (lab_prod _ _ id (Set.injOn_id _) fun e j => ww j (eta (splice {s} (fun _ => π) θ) e) / ww j (eta θ e)).trans ?_
  --> ⊢ ∏ i ∈ bonds {s}, ∑ j, q j (eta θ (id i)) * (ww j (eta (splice {s} (fun x => ↑π) θ) i) / ww j (eta θ i)) = …
  simp [ww, mul_div, mul_div_mul_left _ _ (q_pos ..).ne', ← sum_div, ← sum_mul, sum_q, exp_sub, ham, exp_sum]
theorem wall_one (F : Tail.Num.Facts) (s) : ∫ p, wall s p ∂joint ≤ xWall := by
  refine (wall_site (·) s (by bm)).trans_le (le_of_eq_of_le ?_ (int_ld F))
  --> ⊢ ∫ (p : Ω × Cfg), wall (pt 10) p ∂joint = (∫ (b : Angle), rexp (ld (↑π) b) ∂circ) / (2 * π)
  have e (φ) : cw ends φ 1 = exp (ld (φ (pt 10)) (φ (pt 11))) := by erw [← lw_ends, exp_lw]; /-> ⊢ cw ends φ 1 = cw ends φ fun θ => rexp (0 θ) -/ simp [Pi.one_def]
  rw [int_wall, cw_insert (x := pt 11) (F := 1) (by simp [pt_inj]) (.const 1), show {pt 11, pt 10} = ends by decide +kernel]; /-> ⊢ (∫ (a : Angle), cw ends ((fun x => ↑π) + Pi.single (pt 11) a) 1 ∂circ) / (2 * π) = … -/ simp [e, pt_inj, integral_add_left_eq_self fun b => exp (ld π b)]
theorem wall_two [Hull] [Fact Defect.Num.Facts] [Fact Defect.Near.Facts] [Fact Defect.Base.Facts] [Fact Defect.Log.Facts] [Fact Defect.Grid.Facts] (s) : ∫ p, wall s p ^ 2 ∂joint ≤ ∑ j ∈ range mN, dEdge j := by
  obtain ⟨h0, -, h⟩ := num.1.2 0 num.1.1
  --> h0 : dPos (dSeg 0) ≤ 0
  --> h : ∀ z < 2, dSeg 0 + z < dM ∧ dFrom (dSeg 0 + z) ≤ 0 ∧ 0 < dFrom (dSeg 0 + z) + dLen (dSeg 0 + z) ∧ (dGap 0 ^ 2 + (2 * π / ↑dN) ^ 2) / 8 ≤ dEps (dSeg 0 + z)
  replace h := h 0 two_pos; rw [add_zero] at h
  --> h : dSeg 0 < dM ∧ dFrom (dSeg 0) ≤ 0 ∧ 0 < dFrom (dSeg 0) + dLen (dSeg 0) ∧ … ≤ dEps (dSeg 0)
  rw [wall_site (· ^ 2) s (by bm)]
  --> ⊢ ∫ (p : Ω × Cfg), wall (pt 10) p ^ 2 ∂joint ≤ ∑ j ∈ range mN, dEdge j
  refine (int_le _ (g := fun p => boost 2 (side 0 p) * wall (pt 10) p ^ 2) (fun _ => le_mul_of_one_le_left (sq_nonneg _) (one_le_exp (by unfold stiff dS; positivity))) (by bm) (by unfold boost; bm)).trans ?_
  --> ⊢ ∫ (a : Pt), boost 2 (side 0 a) * wall (pt 10) a ^ 2 ∂joint ≤ ∑ j ∈ range mN, dEdge j
  convert mean_sq (c := dEdge) two_pos (bm_wall (pt 10)) (fun j E b => ww j (b - π) / (2 * π) * pull E π) (fun p => ?_) 1 (by simp) fun j =>
    (le_one (G := fun k a => if a = dSeg 0 then dEnv 1 j (dDist 0 k) / (2 * π) else 0) 1 j (fun _ _ => by unfold dEnv; positivity) fun {k y} l E => ?_).cast (by simp [hat, dEdge, dPi, h.1]) using 1
  --> ⊢ instPreorder.toLE = instLE
  any_goals with_reducible_and_instances rfl
  --> ⊢ … = ∫ (p : Ω × Cfg), 1 ↑(p.1 (bd 10)) * (boost (2 * 1) (side 0 p) * wall (pt 10) p ^ 2) ∂joint
  · simp
  --> ⊢ ∑ j ∈ range mN, dEdge j = ∑ j ∈ range mN, 1 j * dEdge j
  · simp
  --> p : Pt
  --> ⊢ wall (pt 10) p = ww (p.1 (bd 10)) (p.2 (pt (11 - 0)) - ↑π) / (2 * π) * pull (side 0 p) ↑π / in1 (p.1 (bd 10)) 1 (side 0 p) (p.2 (pt (11 - 0)))
  · obtain ⟨c, _, e⟩ := wgt_sub (A := {pt 10}) (B := ends) p (by simp [pt_mem])
    --> c : ℝ;  left✝ : c > 0
    --> e : ∀ (τ : Cfg), wgt ends (put {pt 10} τ p) = wgt {pt 10} (put {pt 10} τ p) * c
    have a := int_end p two_pos (F := 1) (.const 1); have b := e fun _ => π
    --> a : ∫ (τ : Cfg), 1 (τ (pt (10 + 0)), p.2 (pt (11 - 0))) * wgt ends (put {pt (10 + 0)} τ p) ∂haar = in1 (p.1 (bd 10)) 1 (side 0 p) (p.2 (pt (11 - 0))) * pull (side (1 - 0) p) (p.2 (pt (11 - 0)))
    --> b : wgt ends (put {pt 10} (fun x => ↑π) p) = wgt {pt 10} (put {pt 10} (fun x => ↑π) p) * c
    simp [e, integral_mul_const, ← zz.eq_1] at a; simp [wgt_ends, side_put, pt_mem, put_pt, pt_inj] at b
    --> a : zz {pt 10} p * c = in1 (p.1 (bd 10)) 1 (side 0 p) (p.2 (pt 11)) * pull (side 1 p) (p.2 (pt 11))
    --> b : ww (p.1 (bd 10)) (p.2 (pt 11) - ↑π) * pull (side 0 p) ↑π * pull (side 1 p) (p.2 (pt 11)) = …
    simp [wall, div_right_comm _ _ (2 * π), div_eq_div_iff (zz_pos ..).ne' (in1_pos ..).ne']
    --> ⊢ wgt {pt 10} (put {pt 10} (fun x => ↑π) p) / (2 * π) * in1 (p.1 (bd 10)) 1 (side 0 p) (p.2 (pt 11)) = ww (p.1 (bd 10)) (p.2 (pt 11) - ↑π) / (2 * π) * pull (side 0 p) ↑π * zz {pt 10} p
    apply mul_right_cancel₀ (pull_pos (side 1 p) (p.2 (pt 11))).ne'; rw [mul_assoc, ← a]; /-> ⊢ … * (zz {pt 10} p * c) = … * pull (side 1 p) (p.2 (pt 11)) -/ linear_combination -zz {pt 10} p / (2 * π) * b
  --> j : Label;  k : ℕ;  y : ℝ;  l : In dN k y;  E : Side
  --> ⊢ |ww j (↑y - ↑π) / (2 * π) * pull E ↑π| ≤ ∑ a ∈ range dM, (if a = dSeg 0 then dEnv 1 (↑j) (dDist 0 k) / (2 * π) else 0) * nd a E
  · have := pull_pos E π; have := ww_pos j (y - π); have := (lc_pull E).1; have := le_trans (a := 0) (by positivity) h.2.2.2
    --> this✝² : 0 < pull E ↑π;  this✝¹ : 0 < ww j (↑y - ↑π);  this✝ : 0 ≤ stiff E;  this : 0 ≤ dEps (dSeg 0)
    simp only [ite_mul, zero_mul, sum_ite_eq', mem_range, h.1, if_true, up, Nat.le_zero.1 h0]
    --> ⊢ … ≤ dEnv 1 (↑j) (dDist 0 k) / (2 * π) * (pull E ↑(dX dN 0) * rexp (dEps (dSeg 0) * stiff E))
    have k := (Hull.near j (l.near' (Nat.zero_le _))).1; simp [dX, -sub_neg_eq_add] at k ⊢
    --> l : In dN k✝ y;  k : ww j (↑y - ↑π) ≤ dEnv 1 (↑j) (dDist 0 k✝)
    --> ⊢ |ww j (↑y - ↑π) / (2 * π)| * |pull E ↑π| ≤ dEnv 1 (↑j) (dDist 0 k✝) / (2 * π) * (pull E ↑π * rexp (dEps (dSeg 0) * stiff E))
    grw [← k, abs_of_pos (by positivity), abs_of_pos ‹_›, ← one_le_exp (by positivity), mul_one]
end Defect
end Mag
end
end

section -- Defect.Spec
/-! The a priori bounds that Stein needs. The API of `T` is in Stein.Cond. -/
namespace Mag.Defect
open Numerics Stein

class Spec [Lab] : Prop where
  cut_nonneg : ∀ k < dCuts, 0 ≤ dCut k
  sgn_pos : 0 < dSgn 2
  sgn (e : Bond) : ∀ A ⊆ tips e, A.Nonempty → ∫ p, T A (dft e) p ^ 2 / mK (p.1 e) ∂joint ≤ dSgn A.card
  big (e : Bond) : ∀ k < dCuts, ∀ A ⊆ tips e, A.Nonempty → ∫ p, T A (big (dCut k) e) p ^ 2 / mK (p.1 e) ∂joint ≤ dBig k A.card
  wall (s : Site) : ∫ p, wall s p ∂joint ≤ dWall 1 ∧ ∫ p, wall s p ^ 2 ∂joint ≤ dWall 2
end Defect
end Mag
end

section -- Defect.Main
/-! `Defect.Spec` for `Fit.lab`. -/
namespace Mag.Defect
open MeasureTheory Real Mag.Tail Mag.Stein Finset Numerics
open scoped Mag.Fit
variable [Lat.Spec] [Fact Tail.Base.Facts] [Fact Defect.Base.Facts] [Fact Defect.Num.Facts] [Fact Defect.Near.Facts] [Fact Defect.Link.Facts] [Fact Defect.Log.Facts] [Fact Defect.Grid.Facts]

theorem le_boost (z A p x) : x ^ 2 ≤ exp (dTau z / 16384 * stiffs A p) * x ^ 2 := le_mul_of_one_le_left (sq_nonneg _) (one_le_exp (by unfold stiffs stiff dS; /-> ⊢ 0 ≤ ↑(dTau z) / 16384 * ∑ s ∈ range 2, if pt (10 + s) ∈ A then ∑ u ∈ range 5, |dRawS ↑(side s p u).1| else 0 -/ positivity))
theorem le_dSum (X : Defect.Final.Facts) {A t} {F : Label → _} (h : ∀ j : Label, Fits t j (F j)) (hA : A ⊆ ends) (k : #A = t % 2 + 1 := by omega) (ht : t < 2 * dCuts + 4 := by omega) :
    ∫ p, (mK (p.1 (bd 10)))⁻¹ * (exp (dTau (dKind t) / 16384 * stiffs A p) * T A (onBond (bd 10) · F) p ^ 2) ∂joint ≤ dSum t := by
  grw [mean_fits h hA k, dSum]; gcongr 1 with j hj; have := mK_pos j
  --> j : ℕ;  hj : j ∈ range mN;  this : 0 < mK j  ⊢ (mK j)⁻¹ * dMean t j ≤ dEx (dMeanN t j) / mK j
  grw [← Up.le (x := dMean t j) ((X.2.2.1 j (mem_range.1 hj)).2 t ht), div_eq_inv_mul]
theorem spec (X : Tail.Num.Facts) (F : Defect.Final.Facts) : Spec := by
  have : BM fun p : Pt => (mK (p.1 (bd 10)))⁻¹ := .label (mK ·)⁻¹ (by fun_prop)
  have c {e A} (h : A ⊆ tips e) (k : A.Nonempty) : ∃ m < 2, #A = m + 1 := ⟨#A - 1, by have := card_tips e ▸ card_le_card h; have := k.card_pos; /-> e : Bond;  A : Finset Site;  h : A ⊆ tips e;  k : A.Nonempty;  this✝ : #A ≤ 2;  this : 0 < #A  ⊢ #A - 1 < 2 ∧ #A = #A - 1 + 1 -/ omega⟩
  refine ⟨F.2.1.1, F.2.1.2.1, fun e A h k => ?_, fun e n hn A h k => ?_, fun s => ⟨(wall_one X s).trans F.2.1.2.2.1, 
    (wall_two s).trans ((sum_le_sum fun j h => Up.le (F.2.2.1 j (mem_range.1 h)).1).trans F.2.1.2.2.2)⟩⟩
  --> e : Bond;  A : Finset Site;  h : A ⊆ tips e;  k : A.Nonempty
  --> ⊢ ∫ (p : Ω × XY.Cfg), T A (dft e) p ^ 2 / mK ↑(p.1 e) ∂joint ≤ dSgn #A
  all_goals obtain ⟨m, hm, k⟩ := c h k; simp only [div_eq_inv_mul, k]
  --> m : ℕ;  hm : m < 2;  k : #A = m + 1
  --> ⊢ ∫ (p : Ω × XY.Cfg), (mK ↑(p.1 e))⁻¹ * T A (dft e) p ^ 2 ∂joint ≤ dSgn (m + 1)
  · refine any_bond (F := fun j p => dd j (p.2.toReal - p.1.toReal)) e (by bm) h 2 (fun j => (mK j)⁻¹) fun B h l => ?_
    --> B : Finset Site;  h : B ⊆ ends;  l : #B = #A
    --> ⊢ ∫ (p : Ω × XY.Cfg), (mK ↑(p.1 (bd 10)))⁻¹ * T B (fun x => onBond (bd 10) x fun j p => dd j (p.2.toReal - p.1.toReal)) p ^ 2 ∂joint ≤ dSgn (m + 1)
    have b (t h) := bm_T (A := B) (bm_onBond (bd 10) (fits_both (t := t) · h |>.1)); have := b m (by omega); have := b (m + 2) (by omega); clear b
    --> this✝ : BM (T B fun x => onBond (bd 10) x (both m))
    --> this : BM (T B fun x => onBond (bd 10) x (both (m + 2)))
    have : 0 < dYoung m := exp_pos _; simp only [show (onBond (bd 10) · fun j p => dd j (p.2.toReal - p.1.toReal)) = dft (bd 10) from rfl]
    --> ⊢ ∫ (p : Ω × XY.Cfg), (mK ↑(p.1 (bd 10)))⁻¹ * T B (dft (bd 10)) p ^ 2 ∂joint ≤ dSgn (m + 1)
    grw [← (F.1 m hm).1, ← le_dSum F (fits_both · (by omega)) h, ← le_dSum F (fits_both · (by omega)) h, div_eq_inv_mul _ (dYoung m), ← integral_const_mul, ← integral_add (by bm) (by bm), ← integral_const_mul]
    --> ⊢ … ≤ ∫ (a : Ω × XY.Cfg), (1 + dYoung m) * ((mK ↑(a.1 (bd 10)))⁻¹ * (rexp (↑(dTau (dKind (m + 2))) / 16384 * stiffs B a) * T B (fun x => onBond (bd 10) x (both (m + 2))) a ^ 2) + (dYoung m)⁻¹ * ((mK ↑(a.1 (bd 10)))⁻¹ * (rexp (↑(dTau (dKind m)) / 16384 * stiffs B a) * T B (fun x => onBond (bd 10) x (both m)) a ^ 2))) ∂joint
    refine int_le _ fun p => ?_
    --> p : Ω × XY.Cfg
    --> ⊢ … ≤ (1 + dYoung m) * ((mK ↑(p.1 (bd 10)))⁻¹ * (rexp (↑(dTau (dKind (m + 2))) / 16384 * stiffs B p) * T B … p ^ 2) + (dYoung m)⁻¹ * ((mK ↑(p.1 (bd 10)))⁻¹ * (rexp (↑(dTau (dKind m)) / 16384 * stiffs B p) * T B … p ^ 2)))
    have := mK_pos (p.1 (bd 10))
    --> this : 0 < mK ↑(p.1 (bd 10))
    have Y (x y) : (x + y) ^ 2 ≤ (1 + dYoung m) * (x ^ 2 + (dYoung m)⁻¹ * y ^ 2) := by field_simp; /-> ⊢ (x + y) ^ 2 * dYoung m ≤ (1 + dYoung m) * (x ^ 2 * dYoung m + y ^ 2) -/ linarith only [sq_nonneg (dYoung m * x - y)]
    grw [← sq_abs, abs_T_dft hm h (l.trans k), Y, ← le_boost (dKind (m + 2)), mul_pow, ← exp_nat_mul, show dKind m = m by unfold dKind; omega]; ring_nf; rfl
  --> n : ℕ;  hn : n < dCuts;  m : ℕ;  hm : m < 2;  k : #A = m + 1
  --> ⊢ ∫ (p : Ω × XY.Cfg), (mK ↑(p.1 e))⁻¹ * T A (big (dCut n) e) p ^ 2 ∂joint ≤ dBig n (m + 1)
  · refine any_bond e (fits_big · n hm |>.1) h 2 (fun j => (mK j)⁻¹) fun B h l => ?_
    --> B : Finset Site;  h : B ⊆ ends;  l : #B = #A
    --> ⊢ ∫ (p : Ω × XY.Cfg), (mK ↑(p.1 (bd 10)))⁻¹ * T B (fun x => onBond (bd 10) x fun x p => max 0 (|dd x (p.2.toReal - p.1.toReal)| - dCut n)) p ^ 2 ∂joint ≤ dBig n (m + 1)
    have := bm_T (A := B) (bm_onBond (bd 10) (fits_big · n hm |>.1))
    --> this : BM (T B fun x => onBond (bd 10) x fun x p => max 0 (|dd x (p.2.toReal - p.1.toReal)| - dCut n))
    grw [← (F.1 m hm).2 n hn, ← le_dSum F (fits_big · n hm) h]; /-> ⊢ … ≤ ∫ (p : Ω × XY.Cfg), (mK ↑(p.1 (bd 10)))⁻¹ * (rexp (↑(dTau (dKind (m + 2 * (n + 2)))) / 16384 * stiffs B p) * T B (fun x => onBond (bd 10) x fun x p => max 0 (|dd x (p.2.toReal - p.1.toReal)| - dCut n)) p ^ 2) ∂joint -/ exact int_le _ fun p => by have := mK_pos (p.1 (bd 10)); /-> p : Ω × XY.Cfg;  this : 0 < mK ↑(p.1 (bd 10))  ⊢ (mK ↑(p.1 (bd 10)))⁻¹ * T B (fun x => onBond (bd 10) x fun x p => max 0 (|dd x (p.2.toReal - p.1.toReal)| - dCut n)) p ^ 2 ≤ (mK ↑(p.1 (bd 10)))⁻¹ * (rexp (↑(dTau (dKind (m + 2 * (n + 2)))) / 16384 * stiffs B p) * T B (fun x => onBond (bd 10) x fun x p => max 0 (|dd x (p.2.toReal - p.1.toReal)| - dCut n)) p ^ 2) -/ grw [← le_boost]
end Defect
end Mag
end

section -- XY.Four
/-! Fourier positivity and Ginibre's inequality. -/
noncomputable section
set_option maxHeartbeats 100000
namespace Mag.XY
open MeasureTheory Real Filter Finset Numerics

variable {F G H K : Cfg → ℝ} {x y s t : ℝ} {ι : Type} {A : Finset ι} {f : ι → Cfg → ℝ} (a χ : Chr)

def bolt (t : Angle) : ℝ := exp (3 * t.cos - 3)
@[fun_prop] theorem continuous_bolt : Continuous bolt := by unfold bolt; /-> ⊢ Continuous fun t => rexp (3 * t.cos - 3) -/ fun_prop
@[simp] theorem bolt_neg (t) : bolt (-t) = bolt t := by simp [bolt]
def fq (p : ℕ × ℕ) : ℤ := p.1 - p.2
theorem oDist_eq (a b) : oDist a b = (fq (a, b)).natAbs := by unfold oDist fq; /-> ⊢ a - b + (b - a) = (↑(a, b).1 - ↑(a, b).2).natAbs -/ omega
theorem oMode_pos (a b) : 0 < oMode a b := by unfold oMode; /-> ⊢ 0 < (3 / 2) ^ a / ↑a.factorial * ((3 / 2) ^ b / ↑b.factorial) / rexp 3 -/ positivity
theorem hasSum_mode (t φ : Angle) : HasSum (fun p => oMode p.1 p.2 * (φ + fq p • t).cos) (bolt t * φ.cos) := by
  induction t using Angle.induction_on with | _ t
  --> t : ℝ  ⊢ HasSum (fun p => oMode p.1 p.2 * (φ + fq p • ↑t).cos) (bolt ↑t * φ.cos)
  induction φ using Angle.induction_on with | _ φ
  --> φ : ℝ  ⊢ HasSum (fun p => oMode p.1 p.2 * (↑φ + fq p • ↑t).cos) (bolt ↑t * (↑φ).cos)
  let z (t : ℝ) : ℂ := (3 / 2 : ℝ) * .exp (t * .I)
  have h (t) := NormedSpace.expSeries_div_hasSum_exp (z t)
  --> h : ∀ (t : ℝ), HasSum (fun n => z t ^ n / ↑n.factorial) (NormedSpace.exp (z t))
  have k (t) := NormedSpace.norm_expSeries_div_summable (z t)
  --> k : ∀ (t : ℝ), Summable fun n => ‖z t ^ n / ↑n.factorial‖
  have k := summable_mul_of_summable_norm (k t) (k (-t))
  --> k : Summable fun x => z t ^ x.1 / ↑x.1.factorial * (z (-t) ^ x.2 / ↑x.2.factorial)
  convert (Complex.hasSum_re (((h t).mul (h (-t)) k).mul_right (.exp (φ * .I)))).div_const (exp 3) using 1; /-> ⊢ instAddCommMonoid = Field.toSemifield.toDivisionSemiring.toAddCommMonoid -/ rfl
  --> ⊢ … = fun i => (z t ^ i.1 / ↑i.1.factorial * (z (-t) ^ i.2 / ↑i.2.factorial) * Complex.exp (↑φ * Complex.I)).re / rexp 3
  · ext p; simp only [z, mul_pow, mul_div_right_comm, ← Complex.exp_nat_mul]
    --> p : ℕ × ℕ
    --> ⊢ … = (↑(3 / 2) ^ p.1 / ↑p.1.factorial * Complex.exp (↑p.1 * (↑t * Complex.I)) * (↑(3 / 2) ^ p.2 / ↑p.2.factorial * Complex.exp (↑p.2 * (↑(-t) * Complex.I))) * Complex.exp (↑φ * Complex.I)).re / rexp 3
    rw [mul_mul_mul_comm, mul_assoc _ _ (Complex.exp _), ← Complex.exp_add, ← Complex.exp_add]; norm_cast
    --> ⊢ oMode p.1 p.2 * (↑φ + ↑(↑(fq p) * t)).cos = (↑((3 / 2) ^ p.1 / ↑p.1.factorial * ((3 / 2) ^ p.2 / ↑p.2.factorial)) * Complex.exp (↑p.1 * (↑t * Complex.I) + ↑p.2 * (↑(-t) * Complex.I) + ↑φ * Complex.I)).re / rexp 3
    rw [Complex.re_ofReal_mul, oMode, ← Angle.coe_add, Angle.cos_coe]; simp [Complex.exp_re, fq]; /-> ⊢ (3 / 2) ^ p.1 / ↑p.1.factorial * ((3 / 2) ^ p.2 / ↑p.2.factorial) / rexp 3 * cos (φ + (↑p.1 - ↑p.2) * t) = (3 / 2) ^ p.1 / ↑p.1.factorial * ((3 / 2) ^ p.2 / ↑p.2.factorial) * cos (↑p.1 * t + -(↑p.2 * t) + φ) / rexp 3 -/ ring_nf
  --> ⊢ bolt ↑t * (↑φ).cos = (NormedSpace.exp (z t) * NormedSpace.exp (z (-t)) * Complex.exp (↑φ * Complex.I)).re / rexp 3
  · simp [← Complex.exp_eq_exp_ℂ, ← Complex.exp_add, z, Complex.exp_re, Complex.exp_im, bolt, exp_sub]; /-> ⊢ rexp (3 * cos t) / rexp 3 * cos φ = rexp (3 / 2 * cos t + 3 / 2 * cos t) * cos φ / rexp 3 -/ ring_nf
@[simp] theorem Chr.neg (θ) : (-a) θ = -a θ := rfl
@[simp] theorem Chr.sub (θ) : (a - χ) θ = a θ - χ θ := rfl
@[simp] theorem Chr.zsmul (n : ℤ) (θ) : (n • a) θ = n • a θ := map_zsmul (AddMonoidHom.mk' (fun a : Chr => a θ) fun _ _ => rfl) ..

def co (G : Cfg → ℝ) (χ : Chr) := ∫ θ, G θ * (χ θ).cos ∂haar
theorem hasSum_co (h : Continuous G := by fun_prop) : HasSum (fun p => oMode p.1 p.2 * co G (χ + fq p • a)) (co (fun θ => bolt (a θ) * G θ) χ) := by
  have k (t φ x) := (hasSum_mode t φ).mul_right x
  --> k : ∀ (t φ : Angle) (x : ℝ), HasSum (fun i => oMode i.1 i.2 * (φ + fq i • t).cos * x) (bolt t * φ.cos * x)
  simp only [co, ← integral_const_mul]
  --> ⊢ HasSum (fun p => ∫ (a_1 : Cfg), oMode p.1 p.2 * (G a_1 * ((χ + fq p • a) a_1).cos) ∂haar) (∫ (θ : Cfg), bolt (a θ) * G θ * (χ θ).cos ∂haar)
  refine hasSum_integral_of_dominated_convergence (fun p θ => _) (fun _ => Continuous.aestronglyMeasurable (by fun_prop)) (fun p => .of_forall fun θ => ?_)
    (.of_forall fun θ => (k 0 0 |G θ|).summable) (by simp only [(k _ _ _).tsum_eq]; ci) (.of_forall fun θ => by simpa [mul_assoc, mul_comm (G θ)] using k (a θ) (χ θ) (G θ))
  --> p : ℕ × ℕ;  θ : Cfg
  --> ⊢ ‖oMode p.1 p.2 * (G θ * ((χ + fq p • a) θ).cos)‖ ≤ oMode p.1 p.2 * (0 + fq p • 0).cos * |G θ|
  grw [norm_eq_abs, abs_mul, abs_mul, abs_acos_le, abs_of_pos (oMode_pos ..)]; /-> ⊢ oMode p.1 p.2 * (|G θ| * 1) ≤ oMode p.1 p.2 * (0 + fq p • 0).cos * |G θ| -/ simp
theorem co_cos (h : Continuous G := by fun_prop) : co (fun θ => (a θ).cos * G θ) χ = (co G (χ + a) + co G (χ + -a)) / 2 := by
  rw [co, co, co, ← integral_add (by ci) (by ci), ← integral_div]; congr! 2; simp [Angle.cos_add]; /-> x✝ : Cfg  ⊢ (a x✝).cos * G x✝ * (χ x✝).cos = (G x✝ * ((χ x✝).cos * (a x✝).cos - (χ x✝).sin * (a x✝).sin) + G x✝ * ((χ x✝).cos * (a x✝).cos + (χ x✝).sin * (a x✝).sin)) / 2 -/ ring
theorem co_zero {χ : Chr} (τ) (h : χ τ = π) (k : ∀ θ, G (θ + τ) = G θ) : co G χ = 0 := by
  simpa [h, k, integral_neg, neg_eq_self] using! integral_add_right_eq_self (μ := haar) (fun θ => G θ * (χ θ).cos) τ
theorem co_leaf {a χ : Chr} (h : ∀ u, ∃ τ, a τ = u ∧ χ τ = 0 ∧ ∀ θ, G (θ + τ) = G θ) (n : ℤ) : co G (χ + n • a) = (1 - n.natAbs : ℕ) * co G χ := by
  obtain rfl | z := eq_or_ne n 0; /-> ⊢ co G (χ + 0 • a) = ↑(1 - Int.natAbs 0) * co G χ -/ simp
  --> z : n ≠ 0
  obtain ⟨τ, h, l, k⟩ := h (π / n : ℝ)
  --> τ : Cfg;  h : a τ = ↑(π / ↑n);  l : χ τ = 0;  k : ∀ (θ : Cfg), G (θ + τ) = G θ
  rw [co_zero τ (by simp [h, l, ← Angle.intCast_mul_eq_zsmul, mul_div_cancel₀, z]) k, Nat.sub_eq_zero_of_le (by omega)]; /-> ⊢ 0 = ↑0 * co G χ -/ simp

def Pd (G : Cfg → ℝ) := Continuous G ∧ ∀ χ, 0 ≤ co G χ
def Mul (F : Cfg → ℝ) := ∀ ⦃G⦄, Pd G → Pd fun θ => F θ * G θ
theorem Pd.cast (h : Pd F) (k : ∀ θ, F θ = G θ := by intro; ring1) : Pd G := funext k ▸ h
theorem Mul.cast (h : Mul F) (k : ∀ θ, F θ = G θ := by intro; ring1) : Mul G := funext k ▸ h
theorem Pd.add (h : Pd F) (k : Pd G) : Pd fun θ => F θ + G θ :=
  ⟨h.1.add k.1, fun χ => by have := h.1; have := k.1; simp only [co, add_mul]; lin_c; /-> this✝ : Continuous F;  this : Continuous G  ⊢ 0 ≤ ∫ (a : Cfg), F a * (χ a).cos ∂haar + ∫ (a : Cfg), G a * (χ a).cos ∂haar -/ exact add_nonneg (h.2 χ) (k.2 χ)⟩
theorem Mul.pd (h : Mul F) : Pd F := (h (G := fun _ => 1) ⟨by fun_prop, fun χ => by
  --> ⊢ 0 ≤ co (fun x => 1) χ
  rw [co, integral_hom (haar.prod haar) (fun p => p.1 - p.2) (by simp; grind) (fun p => ⟨(p, 0), by simp⟩) (by fun_prop) (by fun_prop)]
  --> ⊢ 0 ≤ ∫ (x : Cfg × Cfg), 1 * (χ (x.1 - x.2)).cos ∂haar.prod haar
  simpa [acos_sub] using ((Pos.sq (fun (_ : Unit) θ => (χ θ).cos) (by fun_prop)).add (.sq (fun _ θ => (χ θ).sin) (by fun_prop))).nonneg⟩).cast
theorem Mul.const (h : 0 ≤ x) : Mul fun _ => x := fun _ k => ⟨k.1.const_mul x, fun χ => by simpa only [co, mul_assoc, integral_const_mul] using mul_nonneg h (k.2 χ)⟩
theorem Pd.sum (h : ∀ i ∈ A, Pd (f i)) : Pd (∑ i ∈ A, f i ·) := (A.sum_induction f Pd (fun _ _ => add) (Mul.const le_rfl).pd h).cast (by simp)
theorem Mul.add (h : Mul F) (k : Mul G) : Mul fun θ => F θ + G θ := fun _ p => ((h p).add (k p)).cast
theorem Mul.mul (h : Mul F) (k : Mul G) : Mul fun θ => F θ * G θ := fun _ p => (h (k p)).cast
theorem Mul.sum (h : ∀ i ∈ A, Mul (f i)) : Mul (∑ i ∈ A, f i ·) := (A.sum_induction f Mul (fun _ _ => add) (const le_rfl) h).cast (by simp)
theorem Mul.prod (h : ∀ i ∈ A, Mul (f i)) : Mul (∏ i ∈ A, f i ·) := (A.prod_induction f Mul (fun _ _ => mul) (const zero_le_one) h).cast (by simp)
theorem Mul.cos : Mul (a · |>.cos) := fun _ ⟨_, h⟩ => ⟨by fun_prop, fun χ => by grw [co_cos a χ, ← h, ← h]; /-> ⊢ 0 ≤ (0 + 0) / 2 -/ simp⟩

def dom (x : ℝ) (r : ℕ → ℝ) (t : Angle) := x * bolt t + ∑ p ∈ range 18 ×ˢ range 18, r (oDist p.1 p.2) * oMode p.1 p.2 * (fq p • t).cos
@[fun_prop] theorem continuous_dom (x r) : Continuous (dom x r) := by unfold dom; /-> ⊢ Continuous fun t => x * bolt t + ∑ p ∈ range 18 ×ˢ range 18, r (oDist p.1 p.2) * oMode p.1 p.2 * (fq p • t).cos -/ fun_prop
theorem Pd.dom {r σ : ℕ → ℝ} (h : Pd G) (p : 0 ≤ x) (q : ∀ n < 18, n = 0 ∧ σ 0 = 1 ∨ 0 ≤ x + r n) (k : ∀ n : ℤ, Pd fun θ => (((n • a) θ).cos - σ n.natAbs) * G θ)
    (s : 0 ≤ ∑ i ∈ range 18, ∑ j ∈ range 18, (x + r (oDist i j)) * oMode i j * σ (oDist i j)) : Pd fun θ => dom x r (a θ) * G θ := by
  have c := h.1; refine ⟨by fun_prop, fun χ => (mul_nonneg s (h.2 χ)).trans ?_⟩
  --> c : Continuous G;  χ : Chr
  --> ⊢ (∑ i ∈ range 18, ∑ j ∈ range 18, (x + r (oDist i j)) * oMode i j * σ (oDist i j)) * co G χ ≤ co (fun θ => XY.dom x r (a θ) * G θ) χ
  have u := sum_le_hasSum (range 18 ×ˢ range 18) (fun p _ => mul_nonneg (oMode_pos p.1 p.2).le ((Mul.cos (fq p • a) h).2 χ))
    ((((hasSum_co a χ c).add (hasSum_co (-a) χ c)).div_const 2).congr_fun fun p => by rw [co_cos _ χ, smul_neg]; /-> p : ℕ × ℕ  ⊢ oMode p.1 p.2 * ((co G (χ + fq p • a) + co G (χ + -(fq p • a))) / 2) = (oMode p.1 p.2 * co G (χ + fq p • a) + oMode p.1 p.2 * co G (χ + -(fq p • a))) / 2 -/ ring)
  --> u : ∑ i ∈ range 18 ×ˢ range 18, oMode i.1 i.2 * co (fun θ => (fun x => ((fq i • a) x).cos) θ * G θ) χ ≤ (co (fun θ => bolt (a θ) * G θ) χ + co (fun θ => bolt ((-a) θ) * G θ) χ) / 2
  simp only [co, Chr.neg, bolt_neg, add_self_div_two, Chr.zsmul, mul_assoc] at u
  --> u : ∑ x ∈ range 18 ×ˢ range 18, oMode x.1 x.2 * ∫ (θ : Cfg), (fq x • a θ).cos * (G θ * (χ θ).cos) ∂haar ≤ ∫ (θ : Cfg), bolt (a θ) * (G θ * (χ θ).cos) ∂haar
  simp only [← sum_product']; conv_rhs => simp only [co, XY.dom, add_mul, sum_mul, mul_assoc]
  --> ⊢ (∑ x_1 ∈ range 18 ×ˢ range 18, (x + r (oDist x_1.1 x_1.2)) * oMode x_1.1 x_1.2 * σ (oDist x_1.1 x_1.2)) * co G χ ≤ ∫ (θ : Cfg), x * (bolt (a θ) * (G θ * (χ θ).cos)) + ∑ x ∈ range 18 ×ˢ range 18, r (oDist x.1 x.2) * (oMode x.1 x.2 * ((fq x • a θ).cos * (G θ * (χ θ).cos))) ∂haar
  lin_c; grw [← u, sum_mul, mul_sum, ← sum_add_distrib]; gcongr with i m
  --> i : ℕ × ℕ;  m : i ∈ range 18 ×ˢ range 18
  --> ⊢ (x + r (oDist i.1 i.2)) * oMode i.1 i.2 * σ (oDist i.1 i.2) * co G χ ≤ x * (oMode i.1 i.2 * ∫ (θ : Cfg), (fq i • a θ).cos * (G θ * (χ θ).cos) ∂haar) + r (oDist i.1 i.2) * (oMode i.1 i.2 * ∫ (a_1 : Cfg), (fq i • a a_1).cos * (G a_1 * (χ a_1).cos) ∂haar)
  obtain q | q := q (oDist i.1 i.2) (by simp at m; unfold oDist; /-> m : i.1 < 18 ∧ i.2 < 18  ⊢ i.1 - i.2 + (i.2 - i.1) < 18 -/ omega)
  --> q : oDist i.1 i.2 = 0 ∧ σ 0 = 1
  · simp [q, show fq i = 0 by simpa [oDist_eq] using q.1, co]; /-> ⊢ (x + r 0) * oMode i.1 i.2 * ∫ (θ : Cfg), G θ * (χ θ).cos ∂haar ≤ x * (oMode i.1 i.2 * ∫ (θ : Cfg), G θ * (χ θ).cos ∂haar) + r 0 * (oMode i.1 i.2 * ∫ (θ : Cfg), G θ * (χ θ).cos ∂haar) -/ linarith
  --> q : 0 ≤ x + r (oDist i.1 i.2)
  have v := (k (fq i)).2 χ; simp only [co, sub_mul, mul_assoc, Chr.zsmul] at v; lin_c at v
  --> v : 0 ≤ ∫ (a_1 : Cfg), (fq i • a a_1).cos * (G a_1 * (χ a_1).cos) ∂haar - σ (fq i).natAbs * ∫ (a : Cfg), G a * (χ a).cos ∂haar
  rw [oDist_eq] at q ⊢; unfold co; /-> q : 0 ≤ x + r (fq (i.1, i.2)).natAbs  ⊢ (x + r (fq (i.1, i.2)).natAbs) * oMode i.1 i.2 * σ (fq (i.1, i.2)).natAbs * ∫ (θ : Cfg), G θ * (χ θ).cos ∂haar ≤ … + r (fq (i.1, i.2)).natAbs * … -/ linear_combination mul_nonneg (oMode_pos i.1 i.2).le (mul_nonneg q v)
theorem Mul.dom {r : ℕ → ℝ} (p : 0 ≤ x) (q : ∀ n < 18, 0 ≤ x + r n) : Mul fun θ => dom x r (a θ) := fun _ h =>
  h.dom (σ := 0) a p (.inr <| q · ·) (fun n => by simpa using cos (n • a) h) (by simp)
theorem Mul.bolt : Mul (bolt <| a ·) := (dom (r := 0) a zero_le_one (by simp)).cast (by simp [XY.dom])

def Gin (G : Cfg → ℝ) := Mul G ∧ (∀ θ, 0 < G θ) ∧ Pos fun (_ _ : Unit) p => G (p.1 + p.2) * G (p.1 - p.2)
theorem Gin.mul (h : Gin F) (k : Gin G) : Gin fun θ => F θ * G θ := ⟨h.1.mul k.1, fun θ => mul_pos (h.2.1 θ) (k.2.1 θ), (h.2.2.mul k.2.2).congr fun _ _ _ => by ring⟩
theorem Gin.bolt : Gin (bolt <| a ·) := ⟨.bolt a, fun _ => exp_pos _, ((Pos.const (exp_nonneg (-6))).mul
  ((Pos.const (c := 6) (by simp)).mul (.sq (fun _ θ => (a θ).cos) (by fun_prop))).expo).congr fun _ _ _ => by simp [XY.bolt, ← exp_add, acos_sub, Angle.cos_add]; /-> ⊢ -6 + 6 * ((a x✝.1).cos * (a x✝.2).cos) = 3 * ((a x✝.1).cos * (a x✝.2).cos - (a x✝.1).sin * (a x✝.2).sin) - 3 + (3 * ((a x✝.1).cos * (a x✝.2).cos + (a x✝.1).sin * (a x✝.2).sin) - 3) -/ ring⟩
theorem Gin.prod (h : ∀ i ∈ A, Gin (f i)) : Gin (∏ i ∈ A, f i ·) := prod_fn A f ▸ A.prod_induction f Gin (fun _ _ => mul) (by simpa [XY.bolt] using! bolt 0) h
theorem Gin.pd (h : Gin G) (k : x * co G 0 ≤ co G a) : Pd fun θ => ((a θ).cos - x) * G θ := by
  have ⟨c, p⟩ := h.1.pd; refine ⟨by fun_prop, fun χ => ?_⟩
  --> c : Continuous G;  p : ∀ (χ : Chr), 0 ≤ co G χ;  χ : Chr  ⊢ 0 ≤ co (fun θ => ((a θ).cos - x) * G θ) χ
  have s (a : Chr) : Pos fun (_ _ : Unit) p => (a (p.1 - p.2)).cos - (a (p.1 + p.2)).cos :=
    ((Pos.const zero_le_two).mul (.sq (fun _ θ => (a θ).sin) (by fun_prop))).congr fun _ _ _ => by simp [acos_sub, Angle.cos_add]; /-> k : x * co G 0 ≤ co G a✝;  x✝² x✝¹ : Unit;  x✝ : Cfg × Cfg  ⊢ 2 * ((a x✝.1).sin * (a x✝.2).sin) = (a x✝.1).sin * (a x✝.2).sin + (a x✝.1).sin * (a x✝.2).sin -/ ring
  --> s : ∀ (a : Chr), Pos fun x x_1 p => (a (p.1 - p.2)).cos - (a (p.1 + p.2)).cos
  have u : 0 ≤ ∫ p, G p.1 * ((a p.2).cos * G p.2 * (χ p.2).cos) + (a p.1).cos * G p.1 * (χ p.1).cos * G p.2 -
      G p.1 * (a p.1).cos * (G p.2 * (χ p.2).cos) - G p.1 * (χ p.1).cos * (G p.2 * (a p.2).cos) ∂haar.prod haar := by
    rw [integral_hom (haar.prod haar) (fun p => (p.1 + p.2, p.1 - p.2)) (by simp; grind) (fun p => ?_) (by fun_prop) (by fun_prop)]
    · refine (((s a).mul (s χ)).mul h.2.2).nonneg.trans_eq ?_; simp only [Fintype.sum_unique]; congr! 2; /-> x✝ : Cfg × Cfg  ⊢ (long) -/ ring
    --> p : Cfg × Cfg  ⊢ ∃ a, (fun p => (p.1 + p.2, p.1 - p.2)) a = p
    obtain ⟨a, ha⟩ : ∃ a, a + a = p.1 + p.2 := ⟨fun s => half _, funext fun s => half_add _⟩
    exact ⟨(a, p.1 - a), by simp [sub_sub_eq_add_sub, ha]⟩
  simp (disch := ci) only [integral_add, integral_sub] at u
  --> u : 0 ≤ ∫ (a_1 : Cfg × Cfg), G a_1.1 * ((a a_1.2).cos * G a_1.2 * (χ a_1.2).cos) ∂haar.prod haar + ∫ (a_1 : Cfg × Cfg), (a a_1.1).cos * G a_1.1 * (χ a_1.1).cos * G a_1.2 ∂haar.prod haar - ∫ (a_1 : Cfg × Cfg), G a_1.1 * (a a_1.1).cos * (G a_1.2 * (χ a_1.2).cos) ∂haar.prod haar - ∫ (a_1 : Cfg × Cfg), G a_1.1 * (χ a_1.1).cos * (G a_1.2 * (a a_1.2).cos) ∂haar.prod haar
  have m := @integral_prod_mul _ _ _ _ haar haar _ _ ℝ _
  --> m : ∀ (f g : Cfg → ℝ), ∫ (z : Cfg × Cfg), f z.1 * g z.2 ∂haar.prod haar = (∫ (x : Cfg), f x ∂haar) * ∫ (y : Cfg), g y ∂haar
  rw [m G fun θ => (a θ).cos * G θ * (χ θ).cos, m (fun θ => (a θ).cos * G θ * (χ θ).cos), m (fun θ => G θ * (a θ).cos) fun θ => G θ * (χ θ).cos, m (fun θ => G θ * (χ θ).cos) fun θ => G θ * (a θ).cos] at u
  --> u : 0 ≤ (∫ (x : Cfg), G x ∂haar) * ∫ (y : Cfg), (a y).cos * G y * (χ y).cos ∂haar + (∫ (x : Cfg), (a x).cos * G x * (χ x).cos ∂haar) * ∫ (y : Cfg), G y ∂haar - (∫ (x : Cfg), G x * (a x).cos ∂haar) * ∫ (y : Cfg), G y * (χ y).cos ∂haar - (∫ (x : Cfg), G x * (χ x).cos ∂haar) * ∫ (y : Cfg), G y * (a y).cos ∂haar
  have z := exp_int_pos (ν := haar) (c.log (h.2.1 · |>.ne')); specialize p χ
  --> p : 0 ≤ co G χ;  z : 0 < ∫ (x : Cfg), rexp (log (G x)) ∂haar
  simp [co, exp_log, h.2.1] at k z p; simp only [co, sub_mul, mul_assoc x]; lin_c
  --> p : 0 ≤ ∫ (θ : Cfg), G θ * (χ θ).cos ∂haar
  --> k : x * ∫ (θ : Cfg), G θ ∂haar ≤ ∫ (θ : Cfg), G θ * (a θ).cos ∂haar;  z : 0 < ∫ (x : Cfg), G x ∂haar
  --> ⊢ 0 ≤ ∫ (a_1 : Cfg), (a a_1).cos * G a_1 * (χ a_1).cos ∂haar - x * ∫ (a : Cfg), G a * (χ a).cos ∂haar
  exact le_of_mul_le_mul_left (by linear_combination u / 2 + mul_le_mul_of_nonneg_left k p) z

def Near (t : ℝ) (F G : Cfg → ℝ) := ∃ b ≥ 0, Mul G ∧ Mul (fun θ => F θ - b * G θ) ∧ Mul fun θ => t * b * G θ - F θ
theorem Near.pos : Near t F G → Mul F := fun ⟨_, p, q, r, _⟩ => (r.add (q.mul (.const p))).cast
theorem Near.mul (h : Near s F G) (k : Near t H K) : Near (s * t) (fun θ => F θ * H θ) fun θ => G θ * K θ :=
  have ⟨_, p, q, r, u⟩ := h; have ⟨_, p', q', r', u'⟩ := k
  ⟨_, mul_nonneg p p', q.mul q', ((r.mul k.pos).add (r'.mul (q.mul (.const p)))).cast, ((u.mul k.pos).add (u'.mul (u.add h.pos))).cast⟩

def Enc (x l : ℝ) (k : ℕ) := 0 ≤ l ∧ l ≤ x ∧ x ≤ 1 ∧ x ≤ l + k * oRest
theorem Enc.mul {k l} : Enc x s k → Enc y t l → Enc (x * y) (s * t) (l + k) := fun ⟨a, b, c, d⟩ ⟨p, q, r, u⟩ => by
  --> ⊢ Enc (x * y) (s * t) (l + k)
  refine ⟨by positivity, ?_, ?_, ?_⟩ <;> push_cast <;> nlinarith
theorem Enc.sum {f : ℕ × ℕ → ℝ} {l : ℕ → ℕ → ℝ} {k} (h : HasSum (fun p => oMode p.1 p.2 * f p) x) (e : ∀ p, Enc (f p) (l p.1 p.2) k) :
    Enc x (∑ a ∈ range 18, ∑ b ∈ range 18, oMode a b * l a b) (k + 1) := by
  have o := hasSum_mode 0 0; simp [bolt] at o
  --> o : HasSum (fun p => oMode p.1 p.2) 1
  have p (p : ℕ × ℕ) := (oMode_pos p.1 p.2).le; have q i := mul_le_of_le_one_right (p i) (e i).2.2.1
  --> p : ∀ (p : ℕ × ℕ), 0 ≤ oMode p.1 p.2;  q : ∀ (i : ℕ × ℕ), oMode i.1 i.2 * f i ≤ oMode i.1 i.2
  simp only [Enc, ← sum_product']
  --> ⊢ 0 ≤ ∑ x ∈ range 18 ×ˢ range 18, oMode x.1 x.2 * l x.1 x.2 ∧ ∑ x ∈ range 18 ×ˢ range 18, oMode x.1 x.2 * l x.1 x.2 ≤ x ∧ x ≤ 1 ∧ x ≤ ∑ x ∈ range 18 ×ˢ range 18, oMode x.1 x.2 * l x.1 x.2 + ↑(k + 1) * oRest
  refine ⟨sum_nonneg fun i _ => mul_nonneg (p i) (e i).1, (sum_le_sum fun i _ => mul_le_mul_of_nonneg_left (e i).2.1 (p i)).trans
    (sum_le_hasSum _ (fun i _ => mul_nonneg (p i) ((e i).1.trans (e i).2.1)) h), hasSum_le q h o, ?_⟩
  --> ⊢ x ≤ ∑ x ∈ range 18 ×ˢ range 18, oMode x.1 x.2 * l x.1 x.2 + ↑(k + 1) * oRest
  have a := sum_le_hasSum (range 18 ×ˢ range 18) (fun i _ => sub_nonneg.2 (q i)) (o.sub h)
  --> a : ∑ i ∈ range 18 ×ˢ range 18, (oMode i.1 i.2 - oMode i.1 i.2 * f i) ≤ 1 - x
  have b := sum_le_sum fun i (_ : i ∈ range 18 ×ˢ range 18) => mul_le_mul_of_nonneg_left (e i).2.2.2 (p i)
  --> b : ∑ i ∈ range 18 ×ˢ range 18, oMode i.1 i.2 * f i ≤ ∑ i ∈ range 18 ×ˢ range 18, oMode i.1 i.2 * (l i.1 i.2 + ↑k * oRest)
  have c : 0 ≤ k * oRest ^ 2 := by positivity
  simp only [sum_sub_distrib, mul_add, sum_add_distrib, ← sum_mul, oRest, ← sum_product', Nat.cast_succ] at a b c ⊢; /-> a : ∑ x ∈ range 18 ×ˢ range 18, oMode x.1 x.2 - ∑ x ∈ range 18 ×ˢ range 18, oMode x.1 x.2 * f x ≤ 1 - x;  b : … ≤ ∑ x ∈ range 18 ×ˢ range 18, oMode x.1 x.2 * l x.1 x.2 + (∑ x ∈ range 18 ×ˢ range 18, oMode x.1 x.2) * (↑k * (1 - ∑ x ∈ range 18 ×ˢ range 18, oMode x.1 x.2));  c : 0 ≤ ↑k * (1 - ∑ x ∈ range 18 ×ˢ range 18, oMode x.1 x.2) ^ 2  ⊢ x ≤ … + (↑k + 1) * (1 - ∑ x ∈ range 18 ×ˢ range 18, oMode x.1 x.2) -/ linarith
theorem Enc.one (n : ℕ) : Enc (1 - n : ℕ) (1 - n : ℕ) 0 := by simp [Enc]
theorem co_bolt {a χ : Chr} (h : ∀ u, ∃ τ, a τ = u ∧ χ τ = 0 ∧ ∀ θ, G (θ + τ) = G θ) (n : ℤ) {k} (e : Enc (co G χ) x k) (c : Continuous G := by fun_prop) :
    Enc (co (fun θ => bolt (a θ) * G θ) (χ + n • a)) (oBes n.natAbs * x) (k + 1) := by
  wlog p : 0 ≤ n generalizing a n
  --> this : ∀ {a : Chr}, (∀ (u : Angle), ∃ τ, a τ = u ∧ χ τ = 0 ∧ ∀ (θ : Cfg), G (θ + τ) = G θ) → ∀ (n : ℤ), 0 ≤ n → Enc (co (fun θ => bolt (a θ) * G θ) (χ + n • a)) (oBes n.natAbs * x) (k + 1)
  --> p : ¬0 ≤ n
  · simpa using this (a := -a) (fun u => by simpa [neg_eq_iff_eq_neg] using h (-u)) (-n) (by omega)
  --> p : 0 ≤ n
  simp only [← (hasSum_co a _ c).tsum_eq, add_assoc, ← add_smul, co_leaf h, ← mul_assoc, tsum_mul_right]
  --> ⊢ Enc ((∑' (x : ℕ × ℕ), oMode x.1 x.2 * ↑(1 - (n + fq x).natAbs)) * co G χ) (oBes n.natAbs * x) (k + 1)
  refine .mul (.sum (k := 0) (Summable.hasSum (.of_nonneg_of_le ?_ ?_ (hasSum_mode 0 0).summable)) fun i => ?_) e
  --> ⊢ ∀ (b : ℕ × ℕ), 0 ≤ oMode b.1 b.2 * ↑(1 - (n + fq b).natAbs)
  iterate 2 simp [oMode_pos]
  --> i : ℕ × ℕ  ⊢ Enc (↑(1 - (n + fq i).natAbs)) (↑(1 - oDist (n.natAbs + i.1) i.2)) 0
  convert Enc.one _ using 3; unfold oDist fq; /-> ⊢ n.natAbs + i.1 - i.2 + (i.2 - (n.natAbs + i.1)) = (n + (↑i.1 - ↑i.2)).natAbs -/ omega

section
variable [DecidableEq ι] {η : Chr} {a b : ι → Chr}
local notation "path" => fun i θ => bolt ((η - a i - b i) θ) * (bolt (b i θ) * bolt (a i θ))
variable (h : ∀ i u v, ∃ τ, η τ = 0 ∧ ∀ j, a j τ = (if j = i then u else 0) ∧ b j τ = if j = i then v else 0) (k : ∀ u, ∃ τ, η τ = u)
include h k
theorem co_ring (A) (n : ℤ) : Enc (co (∏ i ∈ A, path i ·) (n • η)) (oRing #A n.natAbs) (3 * #A) := by
  induction A using cons_induction generalizing n with
  --> ⊢ Enc (co (fun x => ∏ i ∈ ∅, …) (n • η)) (oRing (#∅) n.natAbs) (3 * #∅)
  | empty => rw [← zero_add (n • η), co_leaf (by simpa), oRing]; /-> ⊢ Enc (↑(1 - n.natAbs) * co … 0) (if #∅ = 0 then ↑(1 - n.natAbs) else if n.natAbs ≤ 17 * #∅ then ∑ a ∈ range 18, ∑ b ∈ range 18, oMode a b * (oBes (oDist b a) * (oBes (oDist b a) * oRing (#∅ - 1) (oDist (n.natAbs + a) b))) else 0) (3 * #∅) -/ simpa [co] using Enc.one _
  | cons i A m ih
  --> i : ι;  m : i ∉ A
  --> ih : ∀ (n : ℤ), Enc (co (fun x => ∏ i ∈ A, (fun i θ => bolt ((η - a i - b i) θ) * (bolt ((b i) θ) * bolt ((a i) θ))) i x) (n • η)) (oRing (#A) n.natAbs) (3 * #A)
  --> ⊢ Enc (co (fun x => ∏ i ∈ cons i A m, …) (n • η)) (oRing (#(cons i A m)) n.natAbs) (3 * #(cons i A m))
  wlog p : 0 ≤ n generalizing n
  --> this : ∀ (n : ℤ), 0 ≤ n → Enc (co (fun x => ∏ i ∈ cons i A m, (fun i θ => bolt ((η - a i - b i) θ) * (bolt ((b i) θ) * bolt ((a i) θ))) i x) (n • η)) (oRing (#(cons i A m)) n.natAbs) (3 * #(cons i A m))
  --> p : ¬0 ≤ n
  · simpa [co] using this (-n) (by omega)
  --> p : 0 ≤ n
  have e j (h : j ∈ A) : j ≠ i := by grind only
  rw [oRing, card_cons, if_neg (by simp), ite_eq_left_iff.2 fun z => .symm <| sum_eq_zero fun u _ => sum_eq_zero fun v _ => ?_]; swap
  --> z : ¬n.natAbs ≤ 17 * (#A + 1);  u : ℕ;  x✝¹ : u ∈ range 18;  v : ℕ;  x✝ : v ∈ range 18
  --> ⊢ oMode u v * (oBes (oDist v u) * (oBes (oDist v u) * oRing (#A + 1 - 1) (oDist (n.natAbs + u) v))) = 0
  · rw [mem_range] at *; rw [oRing]; /-> x✝¹ : u < 18;  x✝ : v < 18  ⊢ oMode u v * (oBes (oDist v u) * (oBes (oDist v u) * if #A + 1 - 1 = 0 then ↑(1 - oDist (n.natAbs + u) v) else if oDist (n.natAbs + u) v ≤ 17 * (#A + 1 - 1) then ∑ a ∈ range 18, ∑ b ∈ range 18, oMode a b * (oBes (oDist b a) * (oBes (oDist b a) * oRing (#A + 1 - 1 - 1) (oDist (oDist (n.natAbs + u) v + a) b))) else 0)) = 0 -/ simp (disch := (unfold oDist; omega)) [if_neg, Nat.sub_eq_zero_of_le]
  --> ⊢ Enc … (∑ x ∈ range 18, ∑ x_1 ∈ range 18, oMode x x_1 * (oBes (oDist x_1 x) * (oBes (oDist x_1 x) * oRing (#A + 1 - 1) (oDist (n.natAbs + x) x_1)))) (3 * (#A + 1))
  simp only [prod_cons, mul_assoc]; refine .sum (k := 3 * #A + 2) (hasSum_co _ _) fun q => ?_
  --> q : ℕ × ℕ
  --> ⊢ Enc (co (fun x => bolt ((b i) x) * (bolt ((a i) x) * ∏ x_1 ∈ A, bolt ((η - a x_1 - b x_1) x) * (bolt ((b x_1) x) * bolt ((a x_1) x)))) (n • η + fq q • (η - a i - b i))) (oBes (oDist q.2 q.1) * (oBes (oDist q.2 q.1) * oRing (#A + 1 - 1) (oDist (n.natAbs + q.1) q.2))) (3 * #A + 2)
  convert co_bolt (a := b i) (fun u => ?_) (-fq q) (co_bolt (a := a i) (fun u => ?_) (-fq q) (ih (n + fq q))) using 1
  --> ⊢ co … (n • η + fq q • (η - a i - b i)) = co (fun θ => bolt ((b i) θ) * (bolt ((a i) θ) * ∏ i ∈ A, (fun i θ => bolt ((η - a i - b i) θ) * (bolt ((b i) θ) * bolt ((a i) θ))) i θ)) ((n + fq q) • η + -fq q • a i + -fq q • b i)
  · congr 1; /-> ⊢ n • η + fq q • (η - a i - b i) = (n + fq q) • η + -fq q • a i + -fq q • b i -/ module
  --> ⊢ oBes (oDist q.2 q.1) * … = oBes (-fq q).natAbs * (oBes (-fq q).natAbs * oRing (#A) (n + fq q).natAbs)
  · congr 3 <;> [skip; skip; congr 1] <;> unfold oDist fq <;> omega
  --> u : Angle
  --> ⊢ ∃ τ, (b i) τ = u ∧ ((n + fq q) • η + -fq q • a i) τ = 0 ∧ ∀ (θ : Cfg), bolt ((a i) (θ + τ)) * ∏ i ∈ A, (fun i θ => bolt ((η - a i - b i) θ) * (bolt ((b i) θ) * bolt ((a i) θ))) i (θ + τ) = bolt ((a i) θ) * ∏ i ∈ A, (fun i θ => bolt ((η - a i - b i) θ) * (bolt ((b i) θ) * bolt ((a i) θ))) i θ
  exacts [(h i 0 u).imp (by simp +contextual [e]), (h i u 0).imp (by simp +contextual [e])]
theorem cavity (p : 0 ≤ t) (q : ∀ i, Near (1 + t) (f i) (path i)) (n : ℤ) (U) (d : Disjoint U A) :
    Pd fun θ => (((n • η) θ).cos - oCor t n.natAbs #A #U) * (∏ i ∈ A, path i θ) * ∏ i ∈ U, f i θ := by
  have g A : Gin (∏ i ∈ A, path i ·) := .prod fun _ _ => .mul (.bolt _) (.mul (.bolt _) (.bolt _))
  induction U using cons_induction generalizing A with
  | empty =>
    --> d : Disjoint ∅ A  ⊢ Pd fun θ => ((((n • η) θ).cos - oCor t n.natAbs (#A) #∅) * …) * ∏ i ∈ ∅, f i θ
    refine ((g A).pd _ ?_).cast fun _ => (mul_one _).symm
    --> ⊢ oCor t n.natAbs (#A) #∅ * co (fun x => ∏ i ∈ A, … i x) 0 ≤ co (fun x => ∏ i ∈ A, (fun i θ => bolt ((η - a i - b i) θ) * (bolt ((b i) θ) * bolt ((a i) θ))) i x) (n • η)
    have ⟨a, b, _⟩ := co_ring h k A n; have ⟨c, d, _, e⟩ := zero_smul ℤ η ▸ co_ring h k A 0
    --> h : ∀ (i : ι) (u v : Angle), ∃ τ, η τ = 0 ∧ ∀ (j : ι), ((a✝ j) τ = if j = i then u else 0) ∧ (b✝ j) τ = if j = i then v else 0
    --> q : ∀ (i : ι), Near (1 + t) (f i) ((fun i θ => bolt ((η - a✝ i - b✝ i) θ) * (bolt ((b✝ i) θ) * bolt ((a✝ i) θ))) i)
    --> g : ∀ (A : Finset ι), Gin fun x => ∏ i ∈ A, (fun i θ => bolt ((η - a✝ i - b✝ i) θ) * (bolt ((b✝ i) θ) * bolt ((a✝ i) θ))) i x
    --> a : 0 ≤ oRing (#A) n.natAbs
    --> b : oRing (#A) n.natAbs ≤ co (fun x => ∏ i ∈ A, (fun i θ => bolt ((η - a✝ i - b✝ i) θ) * (bolt ((b✝ i) θ) * bolt ((a✝ i) θ))) i x) (n • η)
    --> right✝ : co (fun x => ∏ i ∈ A, (fun i θ => bolt ((η - a✝ i - b✝ i) θ) * (bolt ((b✝ i) θ) * bolt ((a✝ i) θ))) i x) (n • η) ≤ 1 ∧ co (fun x => ∏ i ∈ A, (fun i θ => bolt ((η - a✝ i - b✝ i) θ) * (bolt ((b✝ i) θ) * bolt ((a✝ i) θ))) i x) (n • η) ≤ oRing (#A) n.natAbs + ↑(3 * #A) * oRest
    --> c : 0 ≤ oRing (#A) (Int.natAbs 0)
    --> d : oRing (#A) (Int.natAbs 0) ≤ co (fun x => ∏ i ∈ A, (fun i θ => bolt ((η - a✝ i - b✝ i) θ) * (bolt ((b✝ i) θ) * bolt ((a✝ i) θ))) i x) 0
    --> left✝ : co (fun x => ∏ i ∈ A, (fun i θ => bolt ((η - a✝ i - b✝ i) θ) * (bolt ((b✝ i) θ) * bolt ((a✝ i) θ))) i x) 0 ≤ 1
    --> e : co (fun x => ∏ i ∈ A, (fun i θ => bolt ((η - a✝ i - b✝ i) θ) * (bolt ((b✝ i) θ) * bolt ((a✝ i) θ))) i x) 0 ≤ oRing (#A) (Int.natAbs 0) + ↑(3 * #A) * oRest
    --> ⊢ oCor t n.natAbs (#A) #∅ * co (fun x => ∏ i ∈ A, (fun i θ => bolt ((η - a✝ i - b✝ i) θ) * (bolt ((b✝ i) θ) * bolt ((a✝ i) θ))) i x) 0 ≤ co (fun x => ∏ i ∈ A, (fun i θ => bolt ((η - a✝ i - b✝ i) θ) * (bolt ((b✝ i) θ) * bolt ((a✝ i) θ))) i x) (n • η)
    have := c.trans d; rw [oCor, if_pos card_empty]; rw [div_mul_comm]; /-> this : 0 ≤ co (fun x => ∏ i ∈ A, (fun i θ => bolt ((η - a✝ i - b✝ i) θ) * (bolt ((b✝ i) θ) * bolt ((a✝ i) θ))) i x) 0  ⊢ … / (oRing (#A) 0 + ↑(3 * #A) * oRest) * oRing (#A) n.natAbs ≤ … -/ exact (mul_le_of_le_one_left a (div_le_one_of_le₀ e (this.trans e))).trans b
  | cons i U m ih
  --> i : ι;  m : i ∉ U
  --> ih : ∀ {A : Finset ι}, Disjoint U A → Pd fun θ => ((((n • η) θ).cos - oCor t n.natAbs (#A) #U) * ∏ i ∈ A, (fun i θ => bolt ((η - a i - b i) θ) * (bolt ((b i) θ) * bolt ((a i) θ))) i θ) * ∏ i ∈ U, f i θ
  --> d : Disjoint (cons i U m) A
  --> ⊢ Pd fun θ => ((((n • η) θ).cos - oCor t n.natAbs (#A) #(cons i U m)) * …) * ∏ i ∈ cons i U m, f i θ
  simp at d; have u := @ih (insert i A) (by simp [d, m]); obtain ⟨c, c0, -, l, r⟩ := q i
  --> d : i ∉ A ∧ Disjoint U A
  --> u : Pd fun θ => ((((n • η) θ).cos - oCor t n.natAbs (#(insert i A)) #U) * ∏ i ∈ insert i A, (fun i θ => bolt ((η - a i - b i) θ) * (bolt ((b i) θ) * bolt ((a i) θ))) i θ) * ∏ i ∈ U, f i θ
  --> c : ℝ;  c0 : c ≥ 0
  --> l : Mul fun θ => f i θ - c * (fun i θ => bolt ((η - a i - b i) θ) * (bolt ((b i) θ) * bolt ((a i) θ))) i θ
  --> r : Mul fun θ => (1 + t) * c * (fun i θ => bolt ((η - a i - b i) θ) * (bolt ((b i) θ) * bolt ((a i) θ))) i θ - f i θ
  rw [oCor]; simp only [card_cons, card_insert_of_notMem d.1, prod_insert d.1, prod_cons, Nat.succ_ne_zero, if_false, Nat.add_sub_cancel] at u ⊢
  --> u : Pd fun θ => (((n • η) θ).cos - oCor t n.natAbs (#A + 1) #U) * (… * ∏ x ∈ A, bolt ((η - a x - b x) θ) * (bolt ((b x) θ) * bolt ((a x) θ))) * ∏ i ∈ U, f i θ
  --> ⊢ Pd fun θ => ((((n • η) θ).cos - (oCor t n.natAbs (#A + 1) #U + t * min (oCor t n.natAbs (#A + 1) #U) (oCor t n.natAbs (#A) #U)) / (1 + t)) * ∏ x ∈ A, bolt ((η - a x - b x) θ) * (bolt ((b x) θ) * bolt ((a x) θ))) * (f i θ * ∏ i ∈ U, f i θ)
  generalize oCor t _ (#A + 1) #U = x at u; specialize ih d.2; generalize oCor t _ #A #U = y at ih
  --> x : ℝ;  u : Pd fun θ => (((n • η) θ).cos - x) * … * ∏ i ∈ U, f i θ;  y : ℝ
  --> ih : Pd fun θ => ((((n • η) θ).cos - y) * …) * ∏ i ∈ U, f i θ
  --> ⊢ Pd fun θ => ((((n • η) θ).cos - (x + t * min x y) / (1 + t)) * …) * (f i θ * ∏ i ∈ U, f i θ)
  have z := ((g A).1.mul (.prod (A := U) fun i _ => (q i).pos)).pd
  --> z : Pd fun θ => (∏ i ∈ A, (fun i θ => bolt ((η - a i - b i) θ) * (bolt ((b i) θ) * bolt ((a i) θ))) i θ) * ∏ i ∈ U, f i θ
  exact (((Mul.const c0 u).add (l (ih.add (Mul.const (sub_nonneg.2 (min_le_right x y)) z)))).add
    (r (Mul.const (div_nonneg (sub_nonneg.2 (min_le_left x y)) (add_nonneg zero_le_one p)) z))).cast fun _ => by field
end

def aside (i : Fin 3) (q : Fin 2 × Bool) : Site := if q.2 then unit (i.succAbove q.1) else -unit (i.succAbove q.1)
def staple (i : Fin 3) (q : (Fin 2 × Bool) × Fin 3) : Bond :=
  let u := if q.1.2 then 0 else aside i q.1; ![(unit i + u, i.succAbove q.1.1), (aside i q.1, i), (u, i.succAbove q.1.1)] q.2
theorem staple_inj : ∀ i, (staple i).Injective ∧ ∀ q, staple i q ≠ (0, i) := by decide +kernel
theorem aside_ne : ∀ i p q, aside i p ≠ 0 ∧ aside i p ≠ unit i ∧ aside i p + unit i ≠ 0 ∧ aside i p + unit i ≠ aside i q ∧ (aside i p = aside i q ↔ p = q) := by decide +kernel
def around (e : Bond) : (Fin 2 × Bool) × Fin 3 ↪ Bond := .trans ⟨_, (staple_inj e.2).1⟩ (shift e.1).bond
def arc (Λ : Finset Site) (x y : Site) : Chr := (chr x - chr y).comp ⟨.mk' (cut Λ) cut_add, continuous_cut⟩
theorem arc_apply (Λ x y θ) : arc Λ x y θ = cut Λ θ x - cut Λ θ y := rfl
theorem remove (e : Bond) : ∀ᶠ Λ in atTop, e ∈ bonds Λ ∧ ∀ {s} {F : Bond → Cfg → ℝ}, 0 ≤ s → (∀ f, Near (1 + s) (F f) (bolt <| arc Λ (tip f) f.1 ·)) →
    ∀ n : ℤ, Pd fun θ => (((n • arc Λ (tip e) e.1) θ).cos - oLow s n.natAbs) * ∏ f ∈ (bonds Λ).erase e, F f θ := by
  have m (x : Site) : ∀ᶠ Λ : Finset _ in atTop, x ∈ Λ := (eventually_ge_atTop {x}).mono (by simp)
  --> m : ∀ (x : Site), ∀ᶠ (Λ : Finset Site) in atTop, x ∈ Λ
  filter_upwards [m e.1, eventually_all.2 fun q => m (around e q).1, eventually_all.2 fun q => (m (aside e.2 q + e.1)).and (m (aside e.2 q + unit e.2 + e.1))] with Λ a b c
  --> Λ : Finset Site;  a : e.1 ∈ Λ;  b : ∀ (i : (Fin 2 × Bool) × Fin 3), ((around e) i).1 ∈ Λ
  --> c : ∀ (i : Fin 2 × Bool), aside e.2 i + e.1 ∈ Λ ∧ aside e.2 i + unit e.2 + e.1 ∈ Λ
  refine ⟨mem_bonds.2 (.inl a), fun {s F} p h n => ?_⟩
  --> s : ℝ;  F : Bond → Cfg → ℝ;  p : 0 ≤ s
  --> h : ∀ (f : Bond), Near (1 + s) (F f) fun x => bolt ((arc Λ (tip f) f.1) x);  n : ℤ
  obtain rfl | z := eq_or_ne n 0; /-> ⊢ Pd fun θ => (((0 • arc Λ (tip e) e.1) θ).cos - oLow s (Int.natAbs 0)) * ∏ f ∈ (bonds Λ).erase e, F f θ -/ simpa [oLow] using (Mul.const le_rfl).pd
  --> z : n ≠ 0
  have u := cavity (η := arc Λ (unit e.2 + e.1) e.1) (a := fun q => arc Λ (aside e.2 q + e.1) e.1) (b := fun q => arc Λ (aside e.2 q + unit e.2 + e.1) (aside e.2 q + e.1))
    (f := fun q θ => ∏ i, F (around e (q, i)) θ) (t := (1 + s) ^ 3 - 1) (fun q u v => ?_) (fun u => ⟨Pi.single e.1 (-u), by simp [arc_apply, cut, a, unit]⟩) (by grw [← p]; simp) (fun q => ?_) n _ (disjoint_empty_right univ)
  --> u : Pd fun θ => ((((n • arc Λ (unit e.2 + e.1) e.1) θ).cos - oCor ((1 + s) ^ 3 - 1) n.natAbs (#∅) #univ) * ∏ i ∈ ∅, (fun i θ => bolt ((arc Λ (unit e.2 + e.1) e.1 - arc Λ (aside e.2 i + e.1) e.1 - arc Λ (aside e.2 i + unit e.2 + e.1) (aside e.2 i + e.1)) θ) * (bolt ((arc Λ (aside e.2 i + unit e.2 + e.1) (aside e.2 i + e.1)) θ) * bolt ((arc Λ (aside e.2 i + e.1) e.1) θ))) i θ) * ∏ i, ∏ i_1, F ((around e) (i, i_1)) θ
  · refine (Mul.prod (A := (bonds Λ).erase e \ univ.map (around e)) (fun f _ => (h f).pos) u).cast fun θ => ?_
    --> θ : Cfg  ⊢ (long)
    rw [← prod_sdiff (s₁ := univ.map (around e)) (s₂ := erase ..) (forall_mem_map.2 fun q _ => mem_erase.2 ⟨?_, mem_bonds.2 (.inl (b q))⟩), prod_map, Fintype.prod_prod_type (α₂ := Fin 3)]
    · simp [oLow, z, tip, add_comm e.1]; /-> ⊢ (∏ i ∈ (bonds Λ).erase e \ Finset.map (around e) univ, F i θ) * (((n • (arc Λ (unit e.2 + e.1) e.1) θ).cos - oCor ((1 + s) ^ 3 - 1) n.natAbs 0 4) * ∏ i, ∏ i_1, F ((around e) (i, i_1)) θ) = ((n • (arc Λ (unit e.2 + e.1) e.1) θ).cos - oCor ((1 + s) ^ 3 - 1) n.natAbs 0 4) * ((∏ i ∈ (bonds Λ).erase e \ Finset.map (around e) univ, F i θ) * ∏ i, ∏ i_1, F ((around e) (i, i_1)) θ) -/ ring
    --> q : (Fin 2 × Bool) × Fin 3;  x✝ : q ∈ univ  ⊢ (around e) q ≠ e
    simpa [around, Prod.ext_iff] using (staple_inj e.2).2 q
  --> q : Fin 2 × Bool;  u v : Angle
  --> ⊢ ∃ τ, (arc Λ (unit e.2 + e.1) e.1) τ = 0 ∧ ∀ (j : Fin 2 × Bool), ((arc Λ (aside e.2 j + e.1) e.1) τ = if j = q then u else 0) ∧ (arc Λ (aside e.2 j + unit e.2 + e.1) (aside e.2 j + e.1)) τ = if j = q then v else 0
  · use Pi.single (aside e.2 q + e.1) u + Pi.single (aside e.2 q + unit e.2 + e.1) (u + v)
    --> ⊢ (arc Λ (unit e.2 + e.1) e.1) (Pi.single (aside e.2 q + e.1) u + Pi.single (aside e.2 q + unit e.2 + e.1) (u + v)) = 0 ∧ ∀ (j : Fin 2 × Bool), ((arc Λ (aside e.2 j + e.1) e.1) (Pi.single (aside e.2 q + e.1) u + Pi.single (aside e.2 q + unit e.2 + e.1) (u + v)) = if j = q then u else 0) ∧ … (Pi.single (aside e.2 q + e.1) u + Pi.single (aside e.2 q + unit e.2 + e.1) (u + v)) = if j = q then v else 0
    have := aside_ne e.2; simp [arc_apply, cut, c, Pi.single_apply, this, (this _ q).2.1.symm, (this q q).1, (this q q).2.2.1, fun p q => (this p q).2.2.2.1.symm, -Prod.forall]; intro; /-> this : ∀ (p q : Fin 2 × Bool), aside e.2 p ≠ 0 ∧ aside e.2 p ≠ unit e.2 ∧ aside e.2 p + unit e.2 ≠ 0 ∧ aside e.2 p + unit e.2 ≠ aside e.2 q ∧ (aside e.2 p = aside e.2 q ↔ p = q)  ⊢ ((if j✝ = q then u + v else 0) - if j✝ = q then u else 0) = if j✝ = q then v else 0 -/ split <;> simp
  --> q : Fin 2 × Bool
  --> ⊢ Near (1 + ((1 + s) ^ 3 - 1)) (fun θ => ∏ i, F ((around e) (q, i)) θ) ((fun i θ => bolt ((arc Λ (unit e.2 + e.1) e.1 - arc Λ (aside e.2 i + e.1) e.1 - arc Λ (aside e.2 i + unit e.2 + e.1) (aside e.2 i + e.1)) θ) * (bolt ((arc Λ (aside e.2 i + unit e.2 + e.1) (aside e.2 i + e.1)) θ) * bolt ((arc Λ (aside e.2 i + e.1) e.1) θ))) q)
  convert (h (around e (q, 0))).mul ((h (around e (q, 1))).mul (h (around e (q, 2)))) using 2; ring; /-> x✝ : Cfg  ⊢ ∏ i, F ((around e) (q, i)) x✝ = F ((around e) (q, 0)) x✝ * (F ((around e) (q, 1)) x✝ * F ((around e) (q, 2)) x✝) -/ rw [Fin.prod_univ_three, mul_assoc]
  --> x✝ : Cfg
  --> ⊢ … q x✝ = bolt ((arc Λ (tip ((around e) (q, 0))) ((around e) (q, 0)).1) x✝) * (bolt ((arc Λ (tip ((around e) (q, 1))) ((around e) (q, 1)).1) x✝) * bolt ((arc Λ (tip ((around e) (q, 2))) ((around e) (q, 2)).1) x✝))
  obtain ⟨j, _ | _⟩ := q <;> simp [arc_apply, around, staple, aside, tip, bolt] <;> ring_nf <;> simp only [acos_comm] <;> ring

theorem replace {Λ S} {F G : Bond → Cfg → ℝ} (P : Bond → (Cfg → ℝ) → Prop) (c : ∀ e F, P e F → Continuous F) (p : ∀ e, P e (F e)) (q : ∀ e, P e (G e)) (s : S ⊆ Λ) (k : ∀ e ∉ S, F e = G e)
    (h : ∀ e ∈ S, ∀ H : Bond → _, (∀ f, P f (H f)) → Pd fun θ => (G e θ - F e θ) * ∏ f ∈ Λ.erase e, H f θ) : ∫ θ, ∏ e ∈ Λ, F e θ ∂haar ≤ ∫ θ, ∏ e ∈ Λ, G e θ ∂haar := by
  induction S using Finset.induction generalizing F with | empty => simp [k] | insert e S m ih
  --> e : Bond;  m : e ∉ S
  --> ih : ∀ {F : Bond → Cfg → ℝ}, (∀ (e : Bond), P e (F e)) → S ⊆ Λ → (∀ e ∉ S, F e = G e) → (∀ e ∈ S, ∀ (H : Bond → Cfg → ℝ), (∀ (f : Bond), P f (H f)) → Pd fun θ => (G e θ - F e θ) * ∏ f ∈ Λ.erase e, H f θ) → ∫ (θ : Cfg), ∏ e ∈ Λ, F e θ ∂haar ≤ ∫ (θ : Cfg), ∏ e ∈ Λ, G e θ ∂haar
  --> s : insert e S ⊆ Λ;  k : ∀ e_1 ∉ insert e S, F e_1 = G e_1
  --> h : ∀ e_1 ∈ insert e S, ∀ (H : Bond → Cfg → ℝ), (∀ (f : Bond), P f (H f)) → Pd fun θ => (G e_1 θ - F e_1 θ) * ∏ f ∈ Λ.erase e_1, H f θ
  refine le_trans ?_ (@ih (Function.update F e (G e)) (by grind) (by grind) (by grind) fun f n => by simpa only [Function.update_of_ne (ne_of_mem_of_not_mem n m)] using h f (by simp [n]))
  --> ⊢ ∫ (θ : Cfg), ∏ e ∈ Λ, F e θ ∂haar ≤ ∫ (θ : Cfg), ∏ e_1 ∈ Λ, Function.update F e (G e) e_1 θ ∂haar
  have := (h e (by simp) F p).2 0; have u e := c _ _ (p e); have v e := c _ _ (q e)
  --> this : 0 ≤ co (fun θ => (G e θ - F e θ) * ∏ f ∈ Λ.erase e, F f θ) 0
  --> u : ∀ (e : Bond), Continuous (F e);  v : ∀ (e : Bond), Continuous (G e)
  simp [co, sub_mul] at this; lin_c at this
  --> this : 0 ≤ ∫ (a : Cfg), G e a * ∏ f ∈ Λ.erase e, F f a ∂haar - ∫ (a : Cfg), F e a * ∏ f ∈ Λ.erase e, F f a ∂haar
  simp only [← mul_prod_erase Λ _ (s (mem_insert_self ..)), Function.update_self]
  --> ⊢ ∫ (θ : Cfg), F e θ * ∏ e ∈ Λ.erase e, F e θ ∂haar ≤ ∫ (θ : Cfg), G e θ * ∏ e_1 ∈ Λ.erase e, Function.update F e (G e) e_1 θ ∂haar
  refine (sub_nonneg.1 this).trans_eq ?_; congr! 4 with _ f m; /-> x✝ : Cfg;  f : Bond;  m : f ∈ Λ.erase e  ⊢ F f x✝ = Function.update F e (G e) f x✝ -/ rw [Function.update_of_ne (ne_of_mem_erase m)]

def Mild (s : ℝ) (F : Angle → ℝ) := ∀ a : Chr, Mul (F <| a ·) ∧ (0 ≤ s → Near (1 + s) (F <| a ·) (bolt <| a ·))
def tilted (S : Finset Bond) (F : Bond → Angle → ℝ) := ∫ θ, ∏ e ∈ S, F e (eta θ e) / bolt (eta θ e) ∂state
@[fun_prop] theorem continuous_tilted {S : Finset Bond} {F : Bond → Angle → ℝ} (c : ∀ e, Continuous (F e)) : Continuous fun θ => ∏ e ∈ S, F e (eta θ e) / bolt (eta θ e) :=
  continuous_finset_prod _ fun _ _ => .div (by fun_prop) (by fun_prop) fun _ => exp_ne_zero _
theorem state_le (S) {F G : Bond → Angle → ℝ} (p : ∀ e, Mild s (F e)) (q : ∀ e, Mild s (G e))
    (h : ∀ e (a : Chr) H, Pd H → (0 ≤ s → ∀ n : ℤ, Pd fun θ => (((n • a) θ).cos - oLow s n.natAbs) * H θ) → Pd fun θ => (G e (a θ) - F e (a θ)) * H θ) : tilted S F ≤ tilted S G := by
  have c {F} (h : Mild s F) : Continuous F := (h (chr 0)).1.pd.1.comp (f := fun t _ => t) (by fun_prop)
  have a := continuous_tilted (S := S) (c <| p ·); have b := continuous_tilted (S := S) (c <| q ·)
  --> a : Continuous fun θ => ∏ e ∈ S, F e (eta θ e) / bolt (eta θ e)
  --> b : Continuous fun θ => ∏ e ∈ S, G e (eta θ e) / bolt (eta θ e)
  refine le_of_tendsto_of_tendsto (tendsto_state a) (tendsto_state b) (((eventually_all_finset S).2 fun e _ => remove e).mono fun Λ k => ?_)
  --> Λ : Finset Site
  --> k : ∀ i ∈ S, i ∈ bonds Λ ∧ ∀ {s : ℝ} {F : Bond → Cfg → ℝ}, 0 ≤ s → (∀ (f : Bond), Near (1 + s) (F f) fun x => bolt ((arc Λ (tip f) f.1) x)) → ∀ (n : ℤ), Pd fun θ => (((n • arc Λ (tip i) i.1) θ).cos - oLow s n.natAbs) * ∏ f ∈ (bonds Λ).erase i, F f θ
  --> ⊢ (fun Λ => ∫ (θ : Cfg), ∏ e ∈ S, F e (eta θ e) / bolt (eta θ e) ∂fin Λ) Λ ≤ (fun Λ => ∫ (θ : Cfg), ∏ e ∈ S, G e (eta θ e) / bolt (eta θ e) ∂fin Λ) Λ
  have m : S ⊆ bonds Λ := fun e h => (k e h).1
  let x (e : Bond) := arc Λ (tip e) e.1; let f (F : Bond → Angle → ℝ) e := if e ∈ S then F e else bolt
  have o {F} (h : ∀ e, Mild s (F e)) e : Mild s (f F e) := by
    unfold f; split; exact h e; /-> h✝ : e ∉ S  ⊢ Mild s bolt -/ exact fun a => ⟨.bolt a, fun p => ⟨1, zero_le_one, .bolt a, (Mul.const le_rfl).cast, ((Mul.const p).mul (.bolt a)).cast⟩⟩
  have u (F : Bond → Angle → ℝ) θ : (∏ e ∈ S, F e (eta (cut Λ θ) e) / bolt (eta (cut Λ θ) e)) * exp (ham Λ (cut Λ θ)) = (∏ e ∈ bonds Λ, f F e (x e θ)) * exp 3 ^ #(bonds Λ) := by
    rw [← inter_eq_right.2 m, ← prod_ite_mem, ham, exp_sum, ← prod_const]; simp only [← prod_mul_distrib, f]
    --> ⊢ ∏ x ∈ bonds Λ, (if x ∈ S then F x (eta (cut Λ θ) x) / bolt (eta (cut Λ θ) x) else 1) * rexp (3 * (eta (cut Λ θ) x).cos) = ∏ x_1 ∈ bonds Λ, (if x_1 ∈ S then F x_1 else bolt) ((x x_1) θ) * rexp 3
    congr! 1; /-> x✝ : Bond;  a✝ : x✝ ∈ bonds Λ  ⊢ (if x✝ ∈ S then F x✝ (eta (cut Λ θ) x✝) / bolt (eta (cut Λ θ) x✝) else 1) * rexp (3 * (eta (cut Λ θ) x✝).cos) = (if x✝ ∈ S then F x✝ else bolt) ((x x✝) θ) * rexp 3 -/ split <;> simp [x, arc_apply, eta, bolt, exp_sub, field]
  beta_reduce; rw [integral_fin a, integral_fin b]; simp only [u, integral_mul_const]; gcongr ?_ * _ / _; /-> ⊢ 0 ≤ part Λ -/ exact part_pos.le
  --> ⊢ ∫ (a : Cfg), ∏ e ∈ bonds Λ, f F e ((x e) a) ∂haar ≤ ∫ (a : Cfg), ∏ e ∈ bonds Λ, f G e ((x e) a) ∂haar
  refine replace (fun e F => Mul F ∧ (0 ≤ s → Near (1 + s) F (bolt <| x e ·))) (fun _ _ h => h.1.pd.1) (o p · _) (o q · _) m (by simp +contextual [f]) fun e m H z => ?_
  --> e : Bond;  m : e ∈ S;  H : Bond → Cfg → ℝ
  --> z : ∀ (f : Bond), Mul (H f) ∧ (0 ≤ s → Near (1 + s) (H f) fun x_1 => bolt ((x f) x_1))
  --> ⊢ Pd fun θ => (f G e ((x e) θ) - f F e ((x e) θ)) * ∏ f ∈ (bonds Λ).erase e, H f θ
  simpa only [f, m, if_true] using h e _ _ (Mul.prod fun f _ => (z f).1).pd fun p => (k e m).2 p (z · |>.2 p)
end XY
end Mag
end
end

section -- Defect.Rare
/-! The product bound for the labels. -/
set_option maxHeartbeats 100000
namespace Mag.Defect
open MeasureTheory Real XY Mag.Stein Finset Numerics
open scoped Mag.Fit
variable [Fact Defect.Link.Facts]

noncomputable def maj (k t) := if k = mN / 2 then bolt t else dom (dFlat k) (-dWave k ·) t
variable (F : Defect.Prob.Facts)
include F
theorem le_maj {k} (hk : k < mN) (t) : ∑ j, q j t * kSide k j ≤ maj k t / bolt t := by
  rw [le_div_iff₀ (by apply exp_pos), maj]; split_ifs with h; /-> h : k = mN / 2  ⊢ (∑ j, q j t * kSide k ↑j) * bolt t ≤ bolt t -/ simp [kSide, h, sum_q]
  --> h : ¬k = mN / 2  ⊢ (∑ j, q j t * kSide k ↑j) * bolt t ≤ dom (dFlat k) (fun x => -dWave k x) t
  obtain ⟨m, c⟩ := exists_fine (t.abs_toReal_le_pi.trans (by linarith [pi_pos]))
  --> m : ℕ;  c : Tail.Cell dFine dH |t.toReal| m
  have l := c.2.1.trans t.abs_toReal_le_pi; rw [dH_eq] at l; have := fine_pos.1; field_simp at l; norm_cast at l
  --> this : 0 < dFine;  l : m * 2 ≤ dFine
  have H := (F.2.1 k hk m (by omega)).resolve_left h
  --> H : ∑ j ∈ range mN, fScale (kSide k j - dFlat k) (dEnc 1 j m 0) (dEnc 1 j m 1) 1 + (∑ a ∈ range 18, ∑ b ∈ range 18, dAmp k a b * dCos (oDist a b) m + dLip k) ≤ 0
  rw [sum_range, ← le_neg_iff_add_nonpos_left] at H
  --> H : … + dLip k ≤ -∑ i, fScale (kSide k ↑i - dFlat k) (dEnc 1 (↑i) m 0) (dEnc 1 (↑i) m 1) 1
  rw [← mul_le_mul_iff_left₀ (exp_pos 3), dom, add_mul, ← sub_le_iff_le_add', ← neg_le_neg_iff, sum_mul, ← sum_neg_distrib]
  --> ⊢ ∑ x ∈ range 18 ×ˢ range 18, -(-dWave k (oDist x.1 x.2) * oMode x.1 x.2 * (fq x • t).cos * rexp 3) ≤ -((∑ j, q j t * kSide k ↑j) * bolt t * rexp 3 - dFlat k * bolt t * rexp 3)
  simp only [mul_assoc _ (bolt t)]; rw [bolt, ← exp_add, sub_add_cancel]
  --> ⊢ … ≤ -((∑ j, q j t * kSide k ↑j) * rexp (3 * t.cos) - dFlat k * rexp (3 * t.cos))
  refine le_trans ?_ (H.trans ((neg_le_neg (sum_le_sum fun j _ => (Fit.mem_scale _ (enc j 1 c)).2)).trans_eq ?_)) <;> clear H
  --> ⊢ … ≤ ∑ a ∈ range 18, ∑ b ∈ range 18, dAmp k a b * dCos (oDist a b) m + dLip k
  · simp only [dLip, sum_product, ← sum_add_distrib]; gcongr with a ha b hb
    --> a : ℕ;  ha : a ∈ range 18;  b : ℕ;  hb : b ∈ range 18
    --> ⊢ -(-dWave k (oDist a b) * oMode a b * (fq (a, b) • t).cos * rexp 3) ≤ dAmp k a b * dCos (oDist a b) m + |dAmp k a b| * (↑(oDist a b) * (dH / 2))
    have e : (fq (a, b) • t).cos = cos (oDist a b * |t.toReal|) := by
      rw [show (oDist a b : ℝ) = |(a - b : ℝ)| by obtain h | h := le_total a b <;> simp [oDist, h, abs_of_nonneg, abs_of_nonpos], ← abs_mul, cos_abs]
      --> ⊢ (fq (a, b) • t).cos = cos ((↑a - ↑b) * t.toReal)
      simp [← Angle.cos_coe, sub_mul, fq, sub_smul]
    rw [neg_mul, neg_mul, neg_mul, neg_neg, mul_right_comm, mul_assoc (dWave ..), ← dAmp, e, ← sub_le_iff_le_add', ← mul_sub]
    --> ⊢ dAmp k a b * (cos (↑(oDist a b) * |t.toReal|) - dCos (oDist a b) m) ≤ |dAmp k a b| * (↑(oDist a b) * (dH / 2))
    refine le_of_abs_le ?_; grw [abs_mul, dCos, abs_cos_sub_cos_le, ← mul_sub, abs_mul, Nat.abs_cast]
    --> ⊢ |dAmp k a b| * (↑(oDist a b) * ||t.toReal| - (↑m + 1 / 2) * dH|) ≤ |dAmp k a b| * (↑(oDist a b) * (dH / 2))
    gcongr; rw [abs_le]; /-> ⊢ -(dH / 2) ≤ |t.toReal| - (↑m + 1 / 2) * dH ∧ |t.toReal| - (↑m + 1 / 2) * dH ≤ dH / 2 -/ constructor <;> linarith [c.2.1, c.2.2]
  --> ⊢ -∑ i, (kSide k ↑i - dFlat k) * Fit.atom 1 i |t.toReal| = …
  · simp only [Fit.atom, ww_abs]; /-> ⊢ -∑ x, (kSide k ↑x - dFlat k) * ww x ↑t.toReal = … -/ simp [ww, sub_mul, ← mul_assoc, ← sum_mul, ← mul_sum, sum_q, mul_comm (kSide ..)]
theorem maj_mul {k} (h : k < mN) (a : Chr) : XY.Mul (maj k <| a ·) ∧ XY.Mul fun θ => kProb k * bolt (a θ) - maj k (a θ) := by
  unfold maj; split; /-> h✝ : k = mN / 2  ⊢ (XY.Mul fun x => bolt (a x)) ∧ XY.Mul fun θ => kProb k * bolt (a θ) - bolt (a θ) -/ exact ⟨.bolt a, (Mul.const le_rfl).cast (by simp [kProb, *])⟩
  --> h✝ : ¬k = mN / 2
  --> ⊢ (XY.Mul fun x => dom (dFlat k) (fun x => -dWave k x) (a x)) ∧ XY.Mul fun θ => kProb k * bolt (a θ) - dom (dFlat k) (fun x => -dWave k x) (a θ)
  have ⟨p, q, r⟩ := F.1 k h
  --> p : 0 ≤ dFlat k;  q : dFlat k ≤ kProb k
  --> r : ∀ n < 18, dWave k n ≤ dFlat k ∧ dFlat k - dWave k n ≤ kProb k ∧ (n = 0 ∨ 0 ≤ dWave k n)
  exact ⟨.dom a p fun n h => sub_nonneg.2 (r n h).1, (Mul.dom (r := dWave k) a (sub_nonneg.2 q) fun n h => by linarith [r n h]).cast fun _ => by simp [dom]; /-> x✝ : Cfg  ⊢ (kProb k - dFlat k) * bolt (a x✝) + ∑ p ∈ range 18 ×ˢ range 18, dWave k (oDist p.1 p.2) * oMode p.1 p.2 * (fq p • a x✝).cos = kProb k * bolt (a x✝) - (dFlat k * bolt (a x✝) + -∑ x ∈ range 18 ×ˢ range 18, dWave k (oDist x.1 x.2) * oMode x.1 x.2 * (fq x • a x✝).cos) -/ ring⟩
theorem mild {b} {u l : ℕ → ℝ} (p : 0 ≤ b) (h : ∀ k, 0 ≤ u k ∧ u k ≤ l k * b) : Mild (∑ k ∈ range (mN / 2), l k * kProb k) fun t => b * bolt t + ∑ k ∈ range (mN / 2), u k * maj k t := by
  refine fun a => (fun h => ⟨Near.pos h, fun _ => h⟩) ?_
  --> a : Chr
  --> ⊢ XY.Near (1 + ∑ k ∈ range (mN / 2), l k * kProb k) (fun x => (fun t => …) (a x)) fun x => bolt (a x)
  have m k (h : k ∈ range (mN / 2)) := maj_mul F (k := k) (by simp at h; omega) a
  --> m : ∀ k ∈ range (mN / 2), (XY.Mul fun x => maj k (a x)) ∧ XY.Mul fun θ => kProb k * bolt (a θ) - maj k (a θ)
  refine ⟨b, p, .bolt a, (Mul.sum fun k z => .mul (.const (h k).1) (m k z).1).cast, (Mul.sum fun k z => .add (.mul (.const (h k).1) (m k z).2)
    (.mul (.const (mul_nonneg (sub_nonneg.2 (h k).2) (Cap.kProb_nonneg k))) (.bolt a))).cast fun _ => ?_⟩
  --> x✝ : Cfg
  --> ⊢ ∑ i ∈ range (mN / 2), (u i * (kProb i * bolt (a x✝) - maj i (a x✝)) + (l i * b - u i) * kProb i * bolt (a x✝)) = … * b * (fun x => bolt (a x)) x✝ - … x✝
  simp only [add_mul, one_mul, add_sub_add_left_eq_sub, sum_mul, ← sum_sub_distrib]; congr! 1; /-> x✝ : ℕ;  a✝ : x✝ ∈ range (mN / 2)  ⊢ u x✝ * (kProb x✝ * bolt (a x✝¹) - maj x✝ (a x✝¹)) + (l x✝ * b - u x✝) * kProb x✝ * bolt (a x✝¹) = l x✝ * kProb x✝ * b * bolt (a x✝¹) - u x✝ * maj x✝ (a x✝¹) -/ ring
theorem stage (S) {a : Bond → ℕ → ℝ} (p : ∀ e k, 0 ≤ a e k) {v} (h : v ≤ kStages) {b : Bond → ℝ} (q : ∀ e, a e (mN / 2) ≤ b e) :
    tilted S (fun e t => b e * bolt t + ∑ k ∈ range (mN / 2), min (a e k) (kLim v k * a e (mN / 2)) * maj k t) ≤
      ∏ e ∈ S, (b e + ∑ k ∈ range (mN / 2), min (a e k) (kLim v k * a e (mN / 2)) * kRate v k - Cap.save (a e) v) := by
  induction v generalizing b with | zero => simp [tilted, kLim, p, Cap.save, bolt, -prod_div_distrib] | succ v ih
  --> ih : v ≤ kStages → ∀ {b : Bond → ℝ}, (∀ (e : Bond), a e (mN / 2) ≤ b e) → (tilted S fun e t => b e * bolt t + ∑ k ∈ range (mN / 2), min (a e k) (kLim v k * a e (mN / 2)) * maj k t) ≤ ∏ e ∈ S, (b e + ∑ k ∈ range (mN / 2), min (a e k) (kLim v k * a e (mN / 2)) * kRate v k - Cap.save (a e) v)
  --> h : v + 1 ≤ kStages
  --> ⊢ (tilted S fun e t => b e * bolt t + ∑ k ∈ range (mN / 2), min (a e k) (kLim (v + 1) k * a e (mN / 2)) * maj k t) ≤ ∏ e ∈ S, (b e + ∑ k ∈ range (mN / 2), min (a e k) (kLim (v + 1) k * a e (mN / 2)) * kRate (v + 1) k - Cap.save (a e) (v + 1))
  let u v e k := min (a e k) (kLim v k * a e (mN / 2)); let c e := b e + ∑ k ∈ range (mN / 2), (u (v + 1) e k - u v e k) * kRate v k
  have l v k : 0 ≤ kLim v k := by unfold kLim; /-> ⊢ 0 ≤ ∑ u ∈ range v, |kStage 0 u k| -/ positivity
  have u0 v e k : 0 ≤ u v e k := le_min (p ..) (mul_nonneg (l ..) (p ..))
  have u1 e k : u v e k ≤ u (v + 1) e k := by unfold u kLim; gcongr; /-> ⊢ 0 ≤ a e (mN / 2) -/ exacts [p .., by simp]
  have u2 {e k x} (h : b e ≤ x) : u (v + 1) e k ≤ kLim (v + 1) k * x := min_le_of_right_le (mul_le_mul_of_nonneg_left ((q e).trans h) (l ..))
  have r e : b e ≤ c e := le_add_of_nonneg_right (sum_nonneg fun k _ => mul_nonneg (sub_nonneg.2 (u1 ..)) (by unfold kRate kProb; /-> e : Bond;  k : ℕ;  x✝ : k ∈ range (mN / 2)  ⊢ 0 ≤ if v < kStages then |kStage 1 v k| else if k = mN / 2 then 1 else |kRawProb k| -/ positivity))
  have f k (m : k ∈ range _) := F.2.2.1 v h k (mem_range.1 m)
  --> f : ∀ k ∈ range (mN / 2), dFlat k ≤ kRate v k ∧ kRate v k ≤ kRate (v + 1) k ∧ 0 ≤ ∑ a ∈ range 18, ∑ b ∈ range 18, (kRate v k - dFlat k + dWave k (oDist a b)) * oMode a b * oLow (∑ j ∈ range (mN / 2), kLim (v + 1) j * kProb j) (oDist a b)
  refine (state_le S (fun e => mild F (l := kLim (v + 1)) ((p ..).trans (q e)) fun _ => ⟨u0 (v + 1) e _, u2 le_rfl⟩) (fun e => mild F (l := kLim (v + 1)) (((p ..).trans (q e)).trans (r e)) fun _ => ⟨u0 v e _, (u1 ..).trans (u2 (r e))⟩) fun e x H y z => ?_).trans
    ((ih (b := c) (by omega) fun e => (q e).trans (r e)).trans_eq ?_)
  --> e : Bond;  x : Chr;  H : Cfg → ℝ;  y : Pd H
  --> z : 0 ≤ ∑ k ∈ range (mN / 2), kLim (v + 1) k * kProb k → ∀ (n : ℤ), Pd fun θ => (((n • x) θ).cos - oLow (∑ k ∈ range (mN / 2), kLim (v + 1) k * kProb k) n.natAbs) * H θ
  --> ⊢ Pd fun θ => (c e * bolt (x θ) + ∑ k ∈ range (mN / 2), u v e k * maj k (x θ) - (b e * bolt (x θ) + ∑ k ∈ range (mN / 2), u (v + 1) e k * maj k (x θ))) * H θ
  · refine (Pd.sum fun k m => Mul.const (sub_nonneg.2 (u1 e k)) <| y.dom (r := dWave k) (σ := oLow (∑ j ∈ range (mN / 2), kLim (v + 1) j * kProb j)) x (sub_nonneg.2 (f k m).1) (fun n i => ?_)
      (z (sum_nonneg fun k _ => mul_nonneg (l ..) (Cap.kProb_nonneg k))) (f k m).2.2).cast fun _ => ?_
    --> k : ℕ;  m : k ∈ range (mN / 2);  n : ℕ;  i : n < 18
    --> ⊢ n = 0 ∧ oLow (∑ j ∈ range (mN / 2), kLim (v + 1) j * kProb j) 0 = 1 ∨ 0 ≤ kRate v k - dFlat k + dWave k n
    · exact ((F.1 k (by simp at m; omega)).2.2 n i).2.2.imp (⟨·, by simp [oLow]⟩) (add_nonneg (sub_nonneg.2 (f k m).1))
    --> x✝ : Cfg
    --> ⊢ ∑ i ∈ range (mN / 2), (fun x => u (v + 1) e i - u v e i) x✝ * (dom (kRate v i - dFlat i) (dWave i) (x x✝) * H x✝) = (c e * bolt (x x✝) + ∑ k ∈ range (mN / 2), u v e k * maj k (x x✝) - (b e * bolt (x x✝) + ∑ k ∈ range (mN / 2), u (v + 1) e k * maj k (x x✝))) * H x✝
    simp only [c, add_mul, add_assoc, add_sub_add_left_eq_sub, sum_mul, ← sum_add_distrib, ← sum_sub_distrib]
    --> ⊢ ∑ x_1 ∈ range (mN / 2), (u (v + 1) e x_1 - u v e x_1) * (dom (kRate v x_1 - dFlat x_1) (dWave x_1) (x x✝) * H x✝) = ∑ i ∈ range (mN / 2), ((u (v + 1) e i - u v e i) * kRate v i * bolt (x x✝) + u v e i * maj i (x x✝) - u (v + 1) e i * maj i (x x✝)) * H x✝
    congr! 1 with k m; simp [maj, (mem_range.1 m).ne, dom]; /-> k : ℕ;  m : k ∈ range (mN / 2)  ⊢ (long) -/ ring
  --> ⊢ ∏ e ∈ S, (c e + ∑ k ∈ range (mN / 2), min (a e k) (kLim v k * a e (mN / 2)) * kRate v k - Cap.save (a e) v) = …
  simp only [c, u, Cap.save, sum_range_succ, add_sub_assoc, add_assoc, ← sum_add_distrib, ← sum_sub_distrib]
  congr! 3 with e _ k m; rw [kGain, abs_of_nonneg (sub_nonneg.2 (f k m).2.1)]; ring
theorem rare : Cap.Rare Pr where
  le S a p := by
    --> ⊢ ∫ (ω : Ω), ∏ e ∈ S, Cap.vee (a e) (ω e) ∂Pr ≤ ∏ e ∈ S, (∑ k ∈ range mN, kProb k * a e k - Cap.save (a e) kStages)
    let u e k := min (a e k) (kLim kStages k * a e (mN / 2)); let d e k := a e k - if k ∈ range (mN / 2) then u e k else 0
    have d0 e k : 0 ≤ d e k := by unfold d u; /-> ⊢ 0 ≤ a e k - if k ∈ range (mN / 2) then min (a e k) (kLim kStages k * a e (mN / 2)) else 0 -/ split <;> simp [p]
    have s e (f : ℕ → ℝ) : ∑ k ∈ range (mN / 2), u e k * f k = ∑ k ∈ range mN, (a e k - d e k) * f k := by simp [d, -mem_range, Nat.div_le_self]
    have q e : a e (mN / 2) ≤ ∑ k ∈ range mN, d e k * kProb k := .trans (by simp [d, kProb])
      (single_le_sum (fun k _ => mul_nonneg (d0 e k) (Cap.kProb_nonneg k)) (mem_range.2 (Nat.div_lt_self mN_pos one_lt_two)))
    have m e x := Mul.sum fun k h => .mul (.const (p e k)) (maj_mul F (mem_range.1 h) x).1
    --> m : ∀ (e : Bond) (x : Chr), XY.Mul fun x_1 => ∑ i ∈ range mN, a e i * maj i (x x_1)
    have n e (x : Chr) : XY.Mul fun θ => (∑ k ∈ range mN, d e k * kProb k) * bolt (x θ) + ∑ k ∈ range (mN / 2), u e k * maj k (x θ) - ∑ k ∈ range mN, a e k * maj k (x θ) :=
      (Mul.sum fun k h => .mul (.const (d0 e k)) (maj_mul F (mem_range.1 h) x).2).cast fun _ => by simp only [s, sum_mul, ← sum_add_distrib, ← sum_sub_distrib]; congr! 1; /-> e : Bond;  x : Chr;  x✝¹ : Cfg;  x✝ : ℕ;  a✝ : x✝ ∈ range mN  ⊢ d e x✝ * (kProb x✝ * bolt (x x✝¹) - maj x✝ (x x✝¹)) = d e x✝ * kProb x✝ * bolt (x x✝¹) + (a e x✝ - d e x✝) * maj x✝ (x x✝¹) - a e x✝ * maj x✝ (x x✝¹) -/ ring
    refine le_trans (le_trans ?_ (state_le (s := -1) (F := fun e t => ∑ k ∈ range mN, a e k * maj k t) S (⟨m · ·, by norm_num⟩)
      (fun e x => ⟨((m e x).add (n e x)).cast, by norm_num⟩) fun e x _ h _ => n e x h)) ((stage F S p le_rfl q).trans_eq ?_)
    swap; congr! 2 with e; rw [s, ← sum_add_distrib]; simp [kRate]; /-> e : Bond;  a✝ : e ∈ S  ⊢ ∑ x ∈ range mN, (d e x * kProb x + (a e x - d e x) * kProb x) = ∑ k ∈ range mN, kProb k * a e k -/ ring_nf
    --> ⊢ ∫ (ω : Ω), ∏ e ∈ S, Cap.vee (a e) (ω e) ∂Pr ≤ tilted S fun e t => ∑ k ∈ range mN, a e k * maj k t
    have b : BM fun ω : Ω => ∏ e ∈ S, Cap.vee (a e) (ω e) := .prod _ (by bm)
    rw [← int_fst b, int_joint (b.comp measurable_fst)]
    --> ⊢ ∫ (θ : Cfg), ∫ (ω : Ω), ∏ e ∈ S, Cap.vee (a e) ((ω, θ).1 e) ∂lab (eta θ) ∂state ≤ …
    simp only [show ∀ η, ∫ ω, ∏ e ∈ S, Cap.vee (a e) (ω e) ∂lab η = _ from (lab_prod · S id (Set.injOn_id _) fun e => Cap.vee (a e))]
    --> ⊢ ∫ (θ : Cfg), ∏ i ∈ S, ∑ j, Stein.q j (eta θ (id i)) * Cap.vee (a i) j ∂state ≤ …
    refine cmono (hg := continuous_tilted (F := fun e t => ∑ k ∈ range mN, a e k * maj k t) fun e => (m e (chr 0)).pd.1.comp (f := fun t _ => t) (by fun_prop)) fun θ =>
      prod_le_prod (fun _ _ => sum_nonneg fun _ _ => mul_nonneg (q_pos ..).le (Cap.vee_nonneg (p _) _)) fun e _ => ?_
    --> θ : Cfg;  e : Bond;  x✝ : e ∈ S
    --> ⊢ ∑ j, Stein.q j (eta θ (id e)) * Cap.vee (a e) j ≤ (fun e t => ∑ k ∈ range mN, a e k * maj k t) e (eta θ e) / bolt (eta θ e)
    simp only [Cap.vee, mul_sum, ← mul_assoc]; rw [sum_comm, sum_div]; gcongr 1 with k m
    --> k : ℕ;  m : k ∈ range mN
    --> ⊢ ∑ x, Stein.q x (eta θ (id e)) * kSide k ↑x * a e k ≤ a e k * maj k (eta θ e) / bolt (eta θ e)
    have := p e k; grw [← sum_mul, le_maj F (mem_range.1 m), mul_comm, mul_div]; /-> this : 0 ≤ a e k  ⊢ a e k * maj k (eta θ (id e)) / bolt (eta θ (id e)) ≤ a e k * maj k (eta θ e) / bolt (eta θ e) -/ rfl
end Defect
end Mag
end

section -- RP.Green
/-! The biharmonic Green function as a sum of heat kernels. Its recurrences give G near 0 to high accuracy. -/
noncomputable section
namespace Mag.RP
open Numerics Finset Function Filter Topology

def delta {G : Type} [Zero G] [DecidableEq G] (x : G) : ℝ := if x = 0 then 1 else 0
theorem rDist_eq (a b : ℕ) : rDist a b = (a - b : ℤ).natAbs := by unfold rDist; /-> ⊢ a - b + (b - a) = (↑a - ↑b).natAbs -/ omega
theorem lap_vec (f : Site → ℝ) (x y z : ℤ) : lap f ![x, y, z] = 6 * f ![x, y, z] - f ![x + 1, y, z] - f ![x - 1, y, z]
    - f ![x, y + 1, z] - f ![x, y - 1, z] - f ![x, y, z + 1] - f ![x, y, z - 1] := by
  simp [lap_apply, Fin.sum_univ_three, show unit = ![![1, 0, 0], ![0, 1, 0], ![0, 0, 1]] by decide]; /-> ⊢ 3 * (2 * f ![x, y, z]) - (f ![x + 1, y, z] + f ![x, y + 1, z] + f ![x, y, z + 1]) - (f ![x - 1, y, z] + f ![x, y - 1, z] + f ![x, y, z - 1]) = … -/ ring
theorem eta (s : Site) : ∃ x y z, s = ![x, y, z] := ⟨_, _, _, (FinVec.etaExpand_eq s).symm⟩
theorem bm_of_tendsto {f : Site → ℝ} (h : Tendsto f cofinite (𝓝 0)) : BM f :=
  ⟨.of_discrete, by simpa [bddAbove_def] using h.abs.bddAbove_range_of_cofinite⟩
theorem bm_lap {f : Site → ℝ} (h : BM f) : BM (lap f) := by rw [funext (lap_apply · f)]; /-> ⊢ BM fun x => ∑ i, (2 * f x - f (x + unit i) - f (x - unit i)) -/ fun_prop

structure Cubic (g : Site → ℝ) : Prop where
  sign (x y z : ℤ) : g ![-x, y, z] = g ![x, y, z]
  swap (x y z : ℤ) : g ![y, x, z] = g ![x, y, z]
  swap' (x y z : ℤ) : g ![x, z, y] = g ![x, y, z]
abbrev Arr := ℕ → ℕ → ℕ → ℝ
def arr (g : Site → ℝ) : Arr := fun x y z => g ![x, y, z]
variable {f g : Site → ℝ}
theorem Cubic.lap (H : Cubic g) : Cubic (lap g) := by
  constructor <;> intro x y z <;> simp only [lap_vec]
  --> x y z : ℤ
  --> ⊢ 6 * g ![-x, y, z] - g ![-x + 1, y, z] - g ![-x - 1, y, z] - g ![-x, y + 1, z] - g ![-x, y - 1, z] - g ![-x, y, z + 1] - g ![-x, y, z - 1] = 6 * g ![x, y, z] - g ![x + 1, y, z] - g ![x - 1, y, z] - g ![x, y + 1, z] - g ![x, y - 1, z] - g ![x, y, z + 1] - g ![x, y, z - 1]
  · simp only [← H.sign (x + 1), ← H.sign (x - 1), H.sign x]; /-> ⊢ 6 * g ![x, y, z] - g ![-x + 1, y, z] - g ![-x - 1, y, z] - g ![x, y + 1, z] - g ![x, y - 1, z] - g ![x, y, z + 1] - g ![x, y, z - 1] = 6 * g ![x, y, z] - g ![-(x + 1), y, z] - g ![-(x - 1), y, z] - g ![x, y + 1, z] - g ![x, y - 1, z] - g ![x, y, z + 1] - g ![x, y, z - 1] -/ ring_nf
  --> x y z : ℤ
  --> ⊢ 6 * g ![y, x, z] - g ![y + 1, x, z] - g ![y - 1, x, z] - g ![y, x + 1, z] - g ![y, x - 1, z] - g ![y, x, z + 1] - g ![y, x, z - 1] = 6 * g ![x, y, z] - g ![x + 1, y, z] - g ![x - 1, y, z] - g ![x, y + 1, z] - g ![x, y - 1, z] - g ![x, y, z + 1] - g ![x, y, z - 1]
  · simp only [H.swap y, H.swap (y + 1), H.swap (y - 1)]; /-> ⊢ … = 6 * g ![y, x, z] - g ![y, x + 1, z] - g ![y, x - 1, z] - g ![y + 1, x, z] - g ![y - 1, x, z] - g ![y, x, z + 1] - g ![y, x, z - 1] -/ ring
  --> x y z : ℤ
  --> ⊢ 6 * g ![x, z, y] - g ![x + 1, z, y] - g ![x - 1, z, y] - g ![x, z + 1, y] - g ![x, z - 1, y] - g ![x, z, y + 1] - g ![x, z, y - 1] = 6 * g ![x, y, z] - g ![x + 1, y, z] - g ![x - 1, y, z] - g ![x, y + 1, z] - g ![x, y - 1, z] - g ![x, y, z + 1] - g ![x, y, z - 1]
  · simp only [H.swap' _ y, H.swap' _ (y + 1), H.swap' _ (y - 1)]; /-> ⊢ … - g ![x, y, z + 1] - g ![x, y, z - 1] - g ![x, y + 1, z] - g ![x, y - 1, z] = 6 * g ![x, y, z] - g ![x + 1, y, z] - g ![x - 1, y, z] - g ![x, y + 1, z] - g ![x, y - 1, z] - g ![x, y, z + 1] - g ![x, y, z - 1] -/ ring
theorem Cubic.abs (H : Cubic g) (x y z : ℤ) : arr g x.natAbs y.natAbs z.natAbs = g ![x, y, z] := by
  have e (x y z : ℤ) : g ![x.natAbs, y, z] = g ![y, z, x] := by
    rw [H.swap' y, H.swap x]; /-> ⊢ g ![↑x.natAbs, y, z] = g ![x, y, z] -/ rcases abs_choice x with h | h <;> simp [h, H.sign]
  rw [arr, e, e, e]

def lapE : Module.End ℝ (Site → ℝ) :=
  ⟨⟨lap, fun _ _ => by ext; simp [lap_apply, Fin.sum_univ_three]; ring⟩, fun _ _ => by ext; simp [lap_apply, Fin.sum_univ_three]; /-> x✝ : Site  ⊢ 3 * (2 * (x✝² * x✝¹ x✝)) - (x✝² * x✝¹ (x✝ + unit 0) + x✝² * x✝¹ (x✝ + unit 1) + x✝² * x✝¹ (x✝ + unit 2)) - (x✝² * x✝¹ (x✝ - unit 0) + x✝² * x✝¹ (x✝ - unit 1) + x✝² * x✝¹ (x✝ - unit 2)) = x✝² * (3 * (2 * x✝¹ x✝) - (x✝¹ (x✝ + unit 0) + x✝¹ (x✝ + unit 1) + x✝¹ (x✝ + unit 2)) - (x✝¹ (x✝ - unit 0) + x✝¹ (x✝ - unit 1) + x✝¹ (x✝ - unit 2))) -/ ring⟩
/-- n steps of the lazy walk. -/
def walk (n : ℕ) : Module.End ℝ (Site → ℝ) := (1 - (1 / 12 : ℝ) • lapE) ^ n
theorem walk_zero (f) : walk 0 f = f := rfl
theorem walk_succ (n f s) : walk (n + 1) f s = walk n f s - 1 / 12 * lap (walk n f) s := by rw [walk, pow_succ']; /-> ⊢ ((1 - (1 / 12) • lapE) * (1 - (1 / 12) • lapE) ^ n) f s = (walk n) f s - 1 / 12 * lap ((walk n) f) s -/ rfl
theorem walk_lap (n f s) : walk n (lap f) s = 12 * (walk n f s - walk (n + 1) f s) := by simp [walk, pow_succ, lapE]
def ces (K : ℕ) (f : Site → ℝ) : Site → ℝ := (K : ℝ)⁻¹ • ∑ N ∈ range K, ∑ n ∈ range N, ((n + 1) / 144 : ℝ) • walk n f

theorem walk_mono (h : f ≤ g) (n) : walk n f ≤ walk n g := by
  induction n with | zero => exact h | succ n ih
  --> ih : (walk n) f ≤ (walk n) g  ⊢ (walk (n + 1)) f ≤ (walk (n + 1)) g
  have e f s : walk (n + 1) f s = walk n f s / 2 + (∑ i, (walk n f (s + unit i) + walk n f (s - unit i))) / 12 := by
    simp [walk_succ, lap_apply, sum_add_distrib]; /-> ⊢ (walk n) f s - 12⁻¹ * (3 * (2 * (walk n) f s) - ∑ x, (walk n) f (s + unit x) - ∑ x, (walk n) f (s - unit x)) = (walk n) f s / 2 + (∑ x, (walk n) f (s + unit x) + ∑ x, (walk n) f (s - unit x)) / 12 -/ ring
  intro s; rw [e, e]; /-> s : Site  ⊢ (walk n) f s / 2 + (∑ i, ((walk n) f (s + unit i) + (walk n) f (s - unit i))) / 12 ≤ (walk n) g s / 2 + (∑ i, ((walk n) g (s + unit i) + (walk n) g (s - unit i))) / 12 -/ gcongr <;> apply ih
theorem walk_const (n c) : walk n (fun _ => c) = fun _ => c := by
  induction n with | zero => rfl | succ n ih => ext; /-> ih : ((walk n) fun x => c) = fun x => c;  x✝ : Site  ⊢ (walk (n + 1)) (fun x => c) x✝ = c -/ simp [walk_succ, ih, lap_apply, two_mul]
theorem lap_green' : lap green = delta := funext lap_green
theorem sum_walk (N s) : ∑ n ∈ range N, walk n delta s = 12 * (green s - walk N green s) := by
  simp only [← lap_green', walk_lap, ← mul_sum, sum_range_sub' (walk · green s), walk_zero]
theorem tendsto_walk (h : Tendsto f cofinite (𝓝 0)) (s) : Tendsto (walk · f s) atTop (𝓝 0) := by
  have l {f g : Site → ℝ} (h : ∀ s, |f s| ≤ g s) n : |walk n f s| ≤ walk n g s :=
    abs_le'.2 ⟨walk_mono (fun s => le_of_abs_le (h s)) n s, by simpa using walk_mono (f := -f) (fun s => (abs_le'.1 (h s)).2) n s⟩
  have a t : Tendsto (walk · (Pi.single t 1) s) atTop (𝓝 0) := by
    have ⟨_, C, hC⟩ := bm_of_tendsto tendsto_green
    --> meas✝ : Measurable green;  C : ℝ;  hC : ∀ (a : Site), |green a| ≤ C
    refine (summable_of_sum_range_le (c := 24 * C) (fun n => (abs_nonneg _).trans (l (f := 0) (by simp [Pi.single_apply, ite_nonneg]) n)) fun N => ?_).tendsto_atTop_zero
    --> N : ℕ  ⊢ ∑ i ∈ range N, (walk i) (Pi.single t 1) s ≤ 24 * C
    have e : Pi.single t 1 = lap fun s => green (s - t) := by ext; /-> ⊢ Pi.single t 1 x✝ = lap (fun s => green (s - t)) x✝ -/ simp [lap, ← flow_eq_grad, Pi.single_apply]
    have k := l fun s => hC (s - t); simp only [walk_const] at k
    --> k : ∀ (n : ℕ), |(walk n) (fun s => green (s - t)) s| ≤ C
    simp only [e, walk_lap, ← mul_sum, sum_range_sub' (walk · _ s)]; /-> ⊢ 12 * ((walk 0) (fun s => green (s - t)) s - (walk N) (fun s => green (s - t)) s) ≤ 24 * C -/ linarith [(abs_le.1 (k 0)).2, (abs_le.1 (k N)).1]
  have ⟨_, C, hC⟩ := bm_of_tendsto h
  --> meas✝ : Measurable f;  C : ℝ;  hC : ∀ (a : Site), |f a| ≤ C
  rw [NormedAddGroup.tendsto_nhds_zero] at h ⊢; intro ε e
  --> h : ∀ ε > 0, ∀ᶠ (x : Site) in cofinite, ‖f x‖ < ε;  ε : ℝ;  e : ε > 0
  --> ⊢ ∀ᶠ (x : ℕ) in atTop, ‖(walk x) f s‖ < ε
  have ⟨A, hA⟩ := (eventually_cofinite.1 (h _ (half_pos e))).exists_finset
  --> A : Finset Site;  hA : ∀ (a : Site), a ∈ A ↔ a ∈ {x | ¬‖f x‖ < ε / 2}
  filter_upwards [(tendsto_finsetSum A fun t _ => (a t).const_mul C).eventually_lt_const (u := ε / 2) (by simpa)] with n hn
  --> n : ℕ;  hn : ∑ c ∈ A, C * (walk n) (Pi.single c 1) s < ε / 2  ⊢ ‖(walk n) f s‖ < ε
  refine (l (g := (fun _ => ε / 2) + ∑ t ∈ A, C • Pi.single t 1) (fun t => ?_) n).trans_lt (by simp [walk_const]; /-> ⊢ ε / 2 + ∑ x ∈ A, C * (walk n) (Pi.single x 1) s < ε -/ linarith)
  --> t : Site  ⊢ |f t| ≤ ((fun x => ε / 2) + ∑ t ∈ A, C • Pi.single t 1) t
  simp [Pi.single_apply, hA]; /-> ⊢ |f t| ≤ ε / 2 + if ε / 2 ≤ |f t| then C else 0 -/ split_ifs <;> linarith [hC t]
theorem tendsto_ces (h : Tendsto f cofinite (𝓝 0)) (s) : Tendsto (ces · (lap (lap f)) s) atTop (𝓝 (f s)) := by
  have a N : ∑ n ∈ range N, (n + 1) / 144 * walk n (lap (lap f)) s = f s - walk N f s - N * (walk N f s - walk (N + 1) f s) := by
    induction N with | zero => simp [walk_zero] | succ N ih => rw [sum_range_succ, ih]; simp [walk_lap]; /-> ih : ∑ n ∈ range N, (↑n + 1) / 144 * (walk n) (lap (lap f)) s = f s - (walk N) f s - ↑N * ((walk N) f s - (walk (N + 1)) f s)  ⊢ … + (↑N + 1) / 144 * (12 * (12 * ((walk N) f s - (walk (N + 1)) f s) - 12 * ((walk (N + 1)) f s - (walk (N + 1 + 1)) f s))) = f s - (walk (N + 1)) f s - (↑N + 1) * ((walk (N + 1)) f s - (walk (N + 1 + 1)) f s) -/ ring
  have b K : ∑ N ∈ range K, N * (walk N f s - walk (N + 1) f s) = ∑ N ∈ range K, walk (N + 1) f s - K * walk K f s := by
    induction K with | zero => simp | succ N ih => simp [sum_range_succ, ih]; /-> N : ℕ;  ih : ∑ N ∈ range N, ↑N * ((walk N) f s - (walk (N + 1)) f s) = ∑ N ∈ range N, (walk (N + 1)) f s - ↑N * (walk N) f s  ⊢ ∑ N ∈ range N, (walk (N + 1)) f s - ↑N * (walk N) f s + … = ∑ N ∈ range N, (walk (N + 1)) f s + (walk (N + 1)) f s - (↑N + 1) * (walk (N + 1)) f s -/ ring
  have t := tendsto_walk h s
  --> t : Tendsto (fun x => (walk x) f s) atTop (𝓝 0)
  have := (t.const_sub (f s)).cesaro.sub ((t.comp (tendsto_add_atTop_nat 1)).cesaro.sub t)
  --> this : Tendsto (fun x => (↑x)⁻¹ * ∑ i ∈ range x, (f s - (walk i) f s) - ((↑x)⁻¹ * ∑ i ∈ range x, ((fun x => (walk x) f s) ∘ fun a => a + 1) i - (walk x) f s)) atTop (𝓝 (f s - 0 - (0 - 0)))
  simp only [sub_zero] at this; refine this.congr' ((eventually_ne_atTop 0).mono fun K hK => ?_)
  --> this : Tendsto … atTop (𝓝 (f s));  K : ℕ;  hK : K ≠ 0
  --> ⊢ (↑K)⁻¹ * ∑ i ∈ range K, (f s - (walk i) f s) - ((↑K)⁻¹ * ∑ i ∈ range K, ((fun x => (walk x) f s) ∘ fun a => a + 1) i - (walk K) f s) = (fun x => ces x (lap (lap f)) s) K
  simp [ces, a, b]; /-> ⊢ (↑K)⁻¹ * (↑K * f s - ∑ x ∈ range K, (walk x) f s) - ((↑K)⁻¹ * ∑ x ∈ range K, (walk (x + 1)) f s - (walk K) f s) = (↑K)⁻¹ * (↑K * f s - ∑ x ∈ range K, (walk x) f s - (∑ x ∈ range K, (walk (x + 1)) f s - ↑K * (walk K) f s)) -/ field_simp
theorem tendsto_lap (s) : Tendsto (fun K => lap (ces K delta) s) atTop (𝓝 (green s)) := (tendsto_ces tendsto_green s).congr fun K => by
  --> ⊢ ces K (lap (lap green)) s = lap (ces K delta) s
  change _ = lapE _ s; simp only [ces, map_smul, map_sum, lap_green']; /-> ⊢ ((↑K)⁻¹ • ∑ x ∈ range K, ∑ x ∈ range x, ((↑x + 1) / 144) • (walk x) (lap delta)) s = ((↑K)⁻¹ • ∑ x ∈ range K, ∑ x ∈ range x, ((↑x + 1) / 144) • lapE ((walk x) delta)) s -/ simp [walk_lap, walk_succ, lapE]
theorem cubic_ces (K) : Cubic (ces K delta) := by
  have h n : Cubic (walk n delta) := by
    induction n with
    --> ⊢ Cubic ((walk 0) delta)
    | zero => constructor <;> simp [walk_zero, delta] <;> grind
    --> h : Cubic ((walk n) delta)  ⊢ Cubic ((walk (n + 1)) delta)
    | succ n h => constructor <;> intro x y z <;> simp only [walk_succ] <;> [rw [h.1, h.lap.1]; rw [h.2, h.lap.2]; rw [h.3, h.lap.3]]
  constructor <;> intro x y z <;> [simp [ces, (h _).1]; simp [ces, (h _).2 x]; simp [ces, (h _).3 x y]]
theorem tendsto_diff (x y z : ℤ) : Tendsto (fun K => ces K delta ![x - 1, y, z] - ces K delta ![x + 1, y, z]) atTop (𝓝 (x * green ![x, y, z])) := by
  have d (x y z : ℤ) : x * delta ![x, y, z] = 0 := by simp +contextual [delta]
  have a (n : ℕ) : (n + 1) / 12 * (walk n delta ![x - 1, y, z] - walk n delta ![x + 1, y, z]) = x * walk (n + 1) delta ![x, y, z] := by
    have s (f g : Site → ℝ) (c : ℝ) (h : ∀ x y z : ℤ, c * (f ![x - 1, y, z] - f ![x + 1, y, z]) = x * g ![x, y, z]) (x y z) :=
      congr(6 * $(h x y z) + $(h (x + 1) y z) + $(h (x - 1) y z) + $(h x (y + 1) z) + $(h x (y - 1) z) + $(h x y (z + 1)) + $(h x y (z - 1)))
    induction n generalizing x y z with
    --> ⊢ (↑0 + 1) / 12 * ((walk 0) delta ![x - 1, y, z] - (walk 0) delta ![x + 1, y, z]) = ↑x * (walk (0 + 1)) delta ![x, y, z]
    | zero => linear_combination (norm := (simp [walk_succ, walk_zero, lap_vec]; ring_nf)) s 0 delta 0 (by simp [d]) x y z / 12
    | succ n ih =>
      --> ih : ∀ (x y z : ℤ), (↑n + 1) / 12 * ((walk n) delta ![x - 1, y, z] - (walk n) delta ![x + 1, y, z]) = ↑x * (walk (n + 1)) delta ![x, y, z]
      --> ⊢ (↑(n + 1) + 1) / 12 * ((walk (n + 1)) delta ![x - 1, y, z] - (walk (n + 1)) delta ![x + 1, y, z]) = ↑x * (walk (n + 1 + 1)) delta ![x, y, z]
      rw [walk_succ (n + 1)]; have e x := walk_succ n delta ![x, y, z]
      --> e : ∀ (x : ℤ), (walk (n + 1)) delta ![x, y, z] = (walk n) delta ![x, y, z] - 1 / 12 * lap ((walk n) delta) ![x, y, z]
      --> ⊢ … = ↑x * ((walk (n + 1)) delta ![x, y, z] - 1 / 12 * lap ((walk (n + 1)) delta) ![x, y, z])
      linear_combination (norm := (simp [lap_vec]; ring_nf)) (s _ _ _ ih x y z + (n + 1) * (e (x - 1) - e (x + 1))) / 12
  have b N : ∑ n ∈ range N, (n + 1) / 144 * (walk n delta ![x - 1, y, z] - walk n delta ![x + 1, y, z]) = x / 12 * ∑ n ∈ range (N + 1), walk n delta ![x, y, z] := by
    rw [sum_range_succ', mul_add, mul_sum, walk_zero, div_mul_eq_mul_div, d, zero_div, add_zero]; congr! 1 with n; /-> n : ℕ;  a✝ : n ∈ range N  ⊢ … = ↑x / 12 * (walk (n + 1)) delta ![x, y, z] -/ linarith [a n]
  convert! (((((tendsto_walk tendsto_green ![x, y, z]).comp (tendsto_add_atTop_nat 1)).const_sub (green ![x, y, z])).const_mul 12).const_mul (x / 12 : ℝ)).cesaro using 2
  --> x✝ : ℕ
  --> ⊢ ces x✝ delta ![x - 1, y, z] - ces x✝ delta ![x + 1, y, z] = (↑x✝)⁻¹ * ∑ i ∈ range x✝, ↑x / 12 * (12 * (green ![x, y, z] - ((fun x_1 => (walk x_1) green ![x, y, z]) ∘ fun a => a + 1) i))
  · simp only [comp, ← sum_walk, ← b]; /-> ⊢ … = (↑x✝)⁻¹ * ∑ x_1 ∈ range x✝, ∑ n ∈ range x_1, (↑n + 1) / 144 * ((walk n) delta ![x - 1, y, z] - (walk n) delta ![x + 1, y, z]) -/ simp [ces, mul_sub]
  --> ⊢ ↑x * green ![x, y, z] = ↑x / 12 * (12 * (green ![x, y, z] - 0))
  · ring

theorem cubic_green : Cubic green := by
  constructor <;> refine fun x y z => tendsto_nhds_unique (tendsto_lap _) ((tendsto_lap _).congr fun K => .symm ?_) <;> have h := (cubic_ces K).lap
  --> x y z : ℤ;  K : ℕ;  h : Cubic (lap (ces K delta))
  --> ⊢ lap (ces K delta) ![-x, y, z] = lap (ces K delta) ![x, y, z]
  exacts [h.1 x y z, h.2 x y z, h.3 x y z]
theorem Cubic.lap_arr (h : Cubic f) (x y z : ℕ) : Mag.lap f ![x, y, z] = 6 * arr f x y z - arr f (x + 1) y z - arr f (rDist x 1) y z
    - arr f x (y + 1) z - arr f x (rDist y 1) z - arr f x y (z + 1) - arr f x y (rDist z 1) := by
  simp only [lap_vec, rDist_eq, ← h.abs]; rfl
theorem Cubic.sort (h : Cubic f) (x) : arr f 0 1 x = arr f 1 0 x ∧ arr f 1 2 x = arr f 2 1 x ∧ arr f x 0 1 = arr f x 1 0 ∧ arr f x 1 2 = arr f x 2 1 :=
  ⟨h.2 _ _ _, h.2 _ _ _, h.3 _ _ _, h.3 _ _ _⟩
theorem tendsto_step (x y z : ℕ) : Tendsto (fun K => arr (ces K delta) (x + 2) y z - arr (ces K delta) x y z) atTop (𝓝 (-(x + 1 : ℕ) * arr green (x + 1) y z)) := by
  simpa [arr, add_assoc, ← neg_mul] using (tendsto_diff (x + 1) y z).neg
theorem tendsto_base {x y z : ℕ} (hx : x < 2) (hy : y < 2) (hz : z < 2) (k : ℝ) : Tendsto (fun K => arr (ces K delta) x y z - arr (ces K delta) 0 0 0) atTop
    (𝓝 ((if x + y + z = 0 then 0 else if x + y + z = 1 then -1 / 6 else -1 / 4) * arr green 0 0 0 + (if x + y + z = 3 then -1 / 3 else 0) * arr green 1 1 1
      + k * (arr green 0 0 0 - 3 * arr green 1 1 0 - 2 * arr green 1 1 1))) := by
  have t (x y z : ℕ) (a : ℝ) := ((tendsto_lap ![x, y, z]).add ((tendsto_step 0 y z).const_mul (x + y + z : ℝ))).const_mul a
  --> t : ∀ (x y z : ℕ) (a : ℝ), Tendsto (fun x_1 => a * (lap (ces x_1 delta) ![↑x, ↑y, ↑z] + (↑x + ↑y + ↑z) * (arr (ces x_1 delta) (0 + 2) y z - arr (ces x_1 delta) 0 y z))) atTop (𝓝 (a * (green ![↑x, ↑y, ↑z] + (↑x + ↑y + ↑z) * (-↑(0 + 1) * arr green (0 + 1) y z))))
  convert! (((t 0 0 0 (k + if x + y + z = 0 then 0 else if x + y + z = 1 then -1 / 6 else -1 / 4)).add (t 1 0 0 (3 * k - if x + y + z < 2 then 0 else 1 / 4))).add
    (t 1 1 0 (3 * k))).add (t 1 1 1 (k + if x + y + z = 3 then 1 / 6 else 0)) using 2 with K <;> clear t
  --> K : ℕ  ⊢ (long)
  · simp only [(cubic_ces K).lap_arr]; have a := (cubic_ces K).sort; generalize arr _ = F at *
    --> F : Arr;  a : ∀ (x : ℕ), F 0 1 x = F 1 0 x ∧ F 1 2 x = F 2 1 x ∧ F x 0 1 = F x 1 0 ∧ F x 1 2 = F x 2 1
    --> ⊢ (long)
    simp [rDist, a]; interval_cases x <;> interval_cases y <;> interval_cases z <;> simp [a] <;> ring
  · unfold arr; push_cast; split_ifs <;> ring
theorem green_rec (k x y z : ℕ) (h : 2 * x - 1 + (2 * y - 1) + (2 * z - 1) < k) :
    arr green x y z = rRec k 0 x y z + rRec k 1 x y z * arr green 0 0 0 + rRec k 2 x y z * arr green 1 1 0 := by
  have H := cubic_green; have s x y z : arr green x y z = arr green y x z := H.2 _ _ _; have t x y z : arr green x y z = arr green x z y := H.3 _ _ _
  --> H : Cubic green
  induction k generalizing x y z with | zero => omega | succ k ih
  --> ih : ∀ (x y z : ℕ), 2 * x - 1 + (2 * y - 1) + (2 * z - 1) < k → arr green x y z = rRec k 0 x y z + rRec k 1 x y z * arr green 0 0 0 + rRec k 2 x y z * arr green 1 1 0
  --> h : 2 * x - 1 + (2 * y - 1) + (2 * z - 1) < k + 1
  --> ⊢ arr green x y z = rRec (k + 1) 0 x y z + rRec (k + 1) 1 x y z * arr green 0 0 0 + rRec (k + 1) 2 x y z * arr green 1 1 0
  unfold rRec; simp only [k.succ_ne_zero, if_false, Nat.add_sub_cancel]
  rw [show arr green x y z = arr green (max x (max y z)) (min x (max y z)) (min y z) by
    trans arr green x (max y z) (min y z) <;> [have := t x y z; have := s x (max y z) (min y z)] <;> clear * - this <;> grind]
  generalize ha : max x (max y z) = a, hb : min x (max y z) = b, hc : min y z = c
  --> a b c : ℕ;  ha : max x (max y z) = a;  hb : min x (max y z) = b;  hc : min y z = c  ⊢ (long)
  replace ⟨h, hb, hc⟩ : 2 * a - 1 + (2 * b - 1) + (2 * c - 1) ≤ k ∧ b ≤ a ∧ c ≤ a := by omega
  clear * - h hb hc H s t ih; split_ifs with l
  --> l : a < 2
  --> ⊢ arr green a b c = rSeed 0 (a + b + c) + rSeed 1 (a + b + c) * arr green 0 0 0 + rSeed 2 (a + b + c) * arr green 1 1 0
  · have e := tendsto_nhds_unique (tendsto_base two_pos two_pos two_pos 0) (tendsto_base two_pos two_pos two_pos 1)
    have e' := H.lap_arr 0 0 0; simp [lap_green, rDist, H.sort] at e'
    --> e' : 1 = 6 * arr green 0 0 0 - arr green 1 0 0 - arr green 1 0 0 - arr green 1 0 0 - arr green 1 0 0 - arr green 1 0 0 - arr green 1 0 0
    interval_cases a <;> interval_cases b <;> interval_cases c <;> simp [rSeed, H.sort] <;> linarith
  --> l : ¬a < 2  ⊢ (long)
  obtain ⟨a, rfl⟩ := Nat.exists_eq_add_of_le' (not_lt.1 l)
  --> h : 2 * (a + 2) - 1 + (2 * b - 1) + (2 * c - 1) ≤ k;  hb : b ≤ a + 2;  hc : c ≤ a + 2;  l : ¬a + 2 < 2
  --> ⊢ (long)
  have d (x y z : ℤ) : x * green ![x, y - 1, z] - x * green ![x, y + 1, z] = y * green ![x - 1, y, z] - y * green ![x + 1, y, z] := by
    rw [H.2 y, H.2 y]
    --> ⊢ ↑x * green ![x, y - 1, z] - ↑x * green ![x, y + 1, z] = ↑y * green ![y, x - 1, z] - ↑y * green ![y, x + 1, z]
    refine tendsto_nhds_unique ((tendsto_diff ..).sub (tendsto_diff ..)) (((tendsto_diff ..).sub (tendsto_diff ..)).congr fun K => ?_)
    --> K : ℕ
    --> ⊢ ces K delta ![y - 1, x - 1, z] - ces K delta ![y + 1, x - 1, z] - (ces K delta ![y - 1, x + 1, z] - ces K delta ![y + 1, x + 1, z]) = ces K delta ![x - 1, y - 1, z] - ces K delta ![x + 1, y - 1, z] - (ces K delta ![x - 1, y + 1, z] - ces K delta ![x + 1, y + 1, z])
    simp only [(cubic_ces K).2 (x - 1), (cubic_ces K).2 (x + 1)]; /-> ⊢ ces K delta ![x - 1, y - 1, z] - ces K delta ![x - 1, y + 1, z] - (ces K delta ![x + 1, y - 1, z] - ces K delta ![x + 1, y + 1, z]) = … -/ ring
  have e := congr($(d (a + 1) b c) + $(d (a + 1) c b) + (a + 1) * $(H.lap_arr (a + 1) b c))
  rw [lap_green, if_neg (by simp; omega)] at e; simp only [H.3 _ b] at e; simp only [← H.abs] at e
  simp only [add_sub_cancel_right, ← Nat.cast_add_one, Int.natAbs_natCast, show ∀ n : ℕ, (n - 1 : ℤ).natAbs = _ from fun n => (rDist_eq n 1).symm] at e
  rw [show rDist (a + 1) 1 = a by simp [rDist], ih a b c, ih (a + 1) b c, ih _ (rDist _ _) _, ih _ _ (rDist _ _)] at e
  · simp; field_simp; push_cast at e; linarith only [e]
  --> ⊢ 2 * (a + 1) - 1 + (2 * b - 1) + (2 * rDist c 1 - 1) < k
  all_goals simp only [rDist] at * <;> omega

def Ball (v : ℝ) (t : ℕ → ℝ) : Prop := |v - t 0| ≤ t 1
variable {u v : ℝ} {s t : ℕ → ℝ}
theorem Ball.add (h : Ball u s) (k : Ball v t) : Ball (u + v) fun c => s c + t c := by
  unfold Ball at *; /-> h : |u - s 0| ≤ s 1;  k : |v - t 0| ≤ t 1  ⊢ |u + v - (fun c => s c + t c) 0| ≤ (fun c => s c + t c) 1 -/ grw [add_sub_add_comm, abs_add_le, h, k]
theorem Ball.sc {k} (h : Ball u s) : Ball (k * u) fun c => rSc c k * s c := by
  simp [Ball, rSc, ← mul_sub]; gcongr; /-> ⊢ |u - s 0| ≤ s 1 -/ exact h
theorem Ball.sum {u : ℕ → ℝ} {t : ℕ → ℕ → ℝ} {A} (h : ∀ i, Ball (u i) (t · i)) : Ball (∑ i ∈ A, u i) fun c => ∑ i ∈ A, t c i := by
  grw [Ball, ← sum_sub_distrib, abs_sum_le_sum_abs]; gcongr; /-> i : ℕ;  a✝ : i ∈ A  ⊢ |u i - t 0 i| ≤ t 1 i -/ apply h
theorem Ball.const : Ball u fun c => if c = 0 then u else 0 := by simp [Ball]
theorem Ball.eq (h : Ball u s) (e : v = u) : Ball v s := e ▸ h
variable [L : Lat.Spec]
theorem ball_far (x y z) : Ball (arr green x y z) (rFar · x y z) := by
  simp only [Ball, rFar, one_ne_zero, if_true, if_false]; split_ifs with h
  --> h : x < lNear ∧ y < lNear ∧ z < lNear
  --> ⊢ |arr green x y z - lGreen x y z| ≤ lErr0 + ↑(x + y + z) * lSlope
  · exact L.green_slope ![x, y, z] (by simpa [Fin.forall_fin_succ])
  --> h : ¬(x < lNear ∧ y < lNear ∧ z < lNear)
  --> ⊢ |arr green x y z - lGreen x y z| ≤ lErr0 + (lGreen 0 0 0 + |lGreen x y z|)
  have := abs_real_inner_le_norm (flow ![x, y, z]) (flow 0)
  --> this : |inner ℝ (flow ![↑x, ↑y, ↑z]) (flow 0)| ≤ ‖flow ![↑x, ↑y, ↑z]‖ * ‖flow 0‖
  rw [inner_flow, sub_zero, norm_flow, ← norm_flow 0, ← sq, norm_flow_sq] at this
  --> this : |green ![↑x, ↑y, ↑z]| ≤ green 0
  grw [abs_sub, arr, this]; /-> ⊢ green 0 + |lGreen x y z| ≤ lErr0 + (lGreen 0 0 0 + |lGreen x y z|) -/ linarith [le_of_abs_le L.green_zero]
theorem ball_green (x y z : ℕ) : |green ![x, y, z] - rG 0 x y z| ≤ rG 1 x y z := by
  change Ball (arr green x y z) (rG · x y z); simp only [rG]; split_ifs with h; swap; /-> h : ¬(x + y + z < 10 ∧ 0 < |rDet 19 20 0 0|)  ⊢ Ball (arr green x y z) fun x_1 => rFar x_1 x y z -/ apply ball_far
  --> h : x + y + z < 10 ∧ 0 < |rDet 19 20 0 0|
  --> ⊢ Ball (arr green x y z) fun x_1 => (if x_1 = 0 then rRec 41 0 x y z else 0) + rSc x_1 (rDet 19 x y z / rDet 19 20 0 0) * (rFar x_1 20 0 0 + if x_1 = 0 then -rRec 41 0 20 0 0 else 0) + rSc x_1 (rDet 20 x y z / rDet 20 19 0 0) * (rFar x_1 19 0 0 + if x_1 = 0 then -rRec 41 0 19 0 0 else 0)
  refine ((Ball.const.add ((ball_far ..).add .const).sc).add ((ball_far ..).add .const).sc).eq ?_
  --> ⊢ arr green x y z = rRec 41 0 x y z + rDet 19 x y z / rDet 19 20 0 0 * (arr green 20 0 0 + -rRec 41 0 20 0 0) + rDet 20 x y z / rDet 20 19 0 0 * (arr green 19 0 0 + -rRec 41 0 19 0 0)
  have := abs_pos.1 h.2
  --> this : rDet 19 20 0 0 ≠ 0
  rw [green_rec 41 x y z (by omega), green_rec 41 19 0 0 (by omega), green_rec 41 20 0 0 (by omega), show rDet 20 19 0 0 = -rDet 19 20 0 0 by grind only [rDet]]
  --> ⊢ rRec 41 0 x y z + rRec 41 1 x y z * arr green 0 0 0 + rRec 41 2 x y z * arr green 1 1 0 = rRec 41 0 x y z + rDet 19 x y z / rDet 19 20 0 0 * (rRec 41 0 20 0 0 + rRec 41 1 20 0 0 * arr green 0 0 0 + rRec 41 2 20 0 0 * arr green 1 1 0 + -rRec 41 0 20 0 0) + rDet 20 x y z / -rDet 19 20 0 0 * (rRec 41 0 19 0 0 + rRec 41 1 19 0 0 * arr green 0 0 0 + rRec 41 2 19 0 0 * arr green 1 1 0 + -rRec 41 0 19 0 0)
  field_simp; unfold rDet; generalize rRec 41 = r; /-> r : ℕ → ℕ → ℕ → ℕ → ℝ  ⊢ (long) -/ ring
end RP
end Mag
end
end

section -- RP.Pos
/-! Positive kernels, positive definite test functions, and moment sequences. -/
noncomputable section
namespace Mag.RP
open Numerics Finset Function
variable {α β ι G : Type} {K K' : α → α → ℝ} {L : β → β → ℝ}

def KPos (K : α → α → ℝ) : Prop := ∀ (ι : Type) (s : Finset ι) (a : ι → ℝ) (p : ι → α), 0 ≤ ∑ i ∈ s, ∑ j ∈ s, a i * a j * K (p i) (p j)

theorem KPos.of_finset {D : α → Prop} (h : ∀ (A : Finset α) (c : α → ℝ), (∀ x ∈ A, D x) → 0 ≤ ∑ x ∈ A, ∑ y ∈ A, c x * c y * K x y)
    (T : β → α) (hT : ∀ b, D (T b)) : KPos fun a b => K (T a) (T b) := fun ι s a p => by
  --> ⊢ 0 ≤ ∑ i ∈ s, ∑ j ∈ s, a i * a j * (fun a b => K (T a) (T b)) (p i) (p j)
  classical
  have e (f : α → ℝ) : ∑ x ∈ s.image (T ∘ p), (∑ i ∈ s with T (p i) = x, a i) * f x = ∑ i ∈ s, a i * f (T (p i)) :=
    sum_image' _ fun i _ => by rw [sum_mul]; /-> f : α → ℝ;  i : ι;  x✝ : i ∈ s  ⊢ ∑ i_1 ∈ s with T (p i_1) = (T ∘ p) i, a i_1 * f ((T ∘ p) i) = ∑ j ∈ s with (T ∘ p) j = (T ∘ p) i, a j * f (T (p j)) -/ exact sum_congr rfl (by simp +contextual)
  simpa only [mul_assoc, ← mul_sum, e] using h (s.image (T ∘ p)) (fun x => ∑ i ∈ s with T (p i) = x, a i) (by simp [hT])
theorem KPos.comp (h : KPos K) (T : β → α) (e : ∀ a b, L a b = K (T a) (T b)) : KPos L := fun ι s a p => by
  --> ⊢ 0 ≤ ∑ i ∈ s, ∑ j ∈ s, a i * a j * L (p i) (p j)
  simpa [e] using h ι s a (T ∘ p)
theorem KPos.smear (h : KPos K) (t : Finset ι) (c : β → ι → ℝ) (T : β → ι → α)
    (e : ∀ a b, L a b = ∑ i ∈ t, ∑ j ∈ t, c a i * c b j * K (T a i) (T b j)) : KPos L := fun _ s a p => by
  --> ⊢ 0 ≤ ∑ i ∈ s, ∑ j ∈ s, a i * a j * L (p i) (p j)
  refine (h _ (s ×ˢ t) (fun i => a i.1 * c (p i.1) i.2) fun i => T (p i.1) i.2).trans_eq ?_
  --> ⊢ ∑ i ∈ s ×ˢ t, ∑ j ∈ s ×ˢ t, a i.1 * c (p i.1) i.2 * (a j.1 * c (p j.1) j.2) * K (T (p i.1) i.2) (T (p j.1) j.2) = …
  simp only [e, sum_product, mul_sum]; congr! 1; rw [sum_comm]; congr! 3; /-> s : Finset x✝⁴;  a : x✝⁴ → ℝ;  p : x✝⁴ → β;  x✝³ : x✝⁴;  a✝³ : x✝³ ∈ s;  x✝² : x✝⁴;  a✝² : x✝² ∈ s;  x✝¹ : ι;  a✝¹ : x✝¹ ∈ t;  x✝ : ι;  a✝ : x✝ ∈ t  ⊢ a x✝³ * c (p x✝³) x✝¹ * (a x✝² * c (p x✝²) x✝) * K (T (p x✝³) x✝¹) (T (p x✝²) x✝) = a x✝³ * a x✝² * (c (p x✝³) x✝¹ * c (p x✝²) x✝ * K (T (p x✝³) x✝¹) (T (p x✝²) x✝)) -/ ring
theorem KPos.add (h : KPos K) (k : KPos K') : KPos fun a b => K a b + K' a b := fun ι s a p => by
  --> ⊢ 0 ≤ ∑ i ∈ s, ∑ j ∈ s, a i * a j * (fun a b => K a b + K' a b) (p i) (p j)
  simpa only [mul_add, sum_add_distrib] using add_nonneg (h ι s a p) (k ι s a p)
theorem KPos.mul (h : KPos K) {c : ℝ} (hc : 0 ≤ c) : KPos fun a b => c * K a b := fun ι s a p => by
  --> ⊢ 0 ≤ ∑ i ∈ s, ∑ j ∈ s, a i * a j * (fun a b => c * K a b) (p i) (p j)
  simpa only [mul_sum, mul_left_comm c] using mul_nonneg hc (h ι s a p)
theorem KPos.sum {K : ι → α → α → ℝ} (t : Finset ι) (h : ∀ i ∈ t, KPos (K i)) : KPos fun a b => ∑ i ∈ t, K i a b := fun _ s a p => by
  --> ⊢ 0 ≤ ∑ i ∈ s, ∑ j ∈ s, a i * a j * (fun a b => ∑ i ∈ t, K i a b) (p i) (p j)
  simpa only [mul_sum, sum_comm (t := t)] using sum_nonneg fun i hi => h i hi _ s a p
theorem KPos.ite [DecidableEq β] (h : KPos K) (u : α → β) : KPos fun a b => if u a = u b then K a b else 0 := fun _ s a p => by
  --> ⊢ 0 ≤ ∑ i ∈ s, ∑ j ∈ s, a i * a j * (fun a b => if u a = u b then K a b else 0) (p i) (p j)
  rw [← sum_fiberwise_of_maps_to fun i => mem_image_of_mem (u ∘ p)]
  --> ⊢ 0 ≤ ∑ j ∈ image (u ∘ p) s, ∑ i ∈ s with (u ∘ p) i = j, …
  refine sum_nonneg fun x _ => (h _ _ a p).trans_eq (sum_congr rfl ?_)
  --> s : Finset x✝¹;  a : x✝¹ → ℝ;  p : x✝¹ → α;  x : β;  x✝ : x ∈ image (u ∘ p) s
  --> ⊢ ∀ x_1 ∈ {i ∈ s | (u ∘ p) i = x}, ∑ j ∈ s with (u ∘ p) j = x, a x_1 * a j * K (p x_1) (p j) = ∑ j ∈ s, a x_1 * a j * … (p x_1) (p j)
  simp +contextual [sum_filter, eq_comm (a := x)]
theorem KPos.one : KPos fun _ _ : α => 1 := fun _ s a p => by simp [← sum_mul_sum, mul_self_nonneg]
theorem KPos.self (h : KPos K) (x : α) : 0 ≤ K x x := by simpa using h _ {x} 1 id
theorem KPos.two (h : KPos K) (x y : α) : |K x y + K y x| ≤ K x x + K y y := by
  have := h _ univ ![1, 1] ![x, y]; have := h _ univ ![1, -1] ![x, y]
  --> this✝ : 0 ≤ ∑ i, ∑ j, ![1, 1] i * ![1, 1] j * K (![x, y] i) (![x, y] j)
  --> this : 0 ≤ ∑ i, ∑ j, ![1, -1] i * ![1, -1] j * K (![x, y] i) (![x, y] j)
  simp_all; /-> this✝ : 0 ≤ K x x + K x y + (K y x + K y y);  this : 0 ≤ K x x + -K x y + (-K y x + K y y) -/ grind

def dot (p c : G → ℝ) : ℝ := ∑' x, p x * c x
variable {p q r : G → ℝ}
theorem summ (h : HasFiniteSupport p) (c : G → ℝ) : Summable fun x => p x * c x := summable_of_hasFiniteSupport (h.mul_left c)
theorem dot_add (h : HasFiniteSupport p) (k : HasFiniteSupport q) (c) : dot (fun x => p x + q x) c = dot p c + dot q c := by
  simp only [dot, add_mul, (summ h c).tsum_add (summ k c)]
theorem dot_sum {p : ι → G → ℝ} {s : Finset ι} (h : ∀ i, HasFiniteSupport (p i)) (c) : dot (fun x => ∑ i ∈ s, p i x) c = ∑ i ∈ s, dot (p i) c := by
  simp only [dot, sum_mul]; /-> ⊢ ∑' (x : G), ∑ i ∈ s, p i x * c x = ∑ i ∈ s, ∑' (x : G), p i x * c x -/ exact Summable.tsum_finsetSum fun i _ => summ (h i) c
theorem dot_mul (a : ℝ) (p c : G → ℝ) : dot (fun x => a * p x) c = a * dot p c := by simp only [dot, mul_assoc, tsum_mul_left]
theorem tsum_site {f : Site → ℝ} (h : Summable f) : ∑' s, f s = ∑' (x) (y) (z), f ![x, y, z] := by
  let e : (ℤ × ℤ) × ℤ ≃ Site := ⟨fun p => ![p.1.1, p.1.2, p.2], fun s => ((s 0, s 1), s 2), fun _ => rfl, FinVec.etaExpand_eq⟩
  have := e.summable_iff.2 h
  --> this : Summable (f ∘ ⇑e)
  exact (e.tsum_eq f).symm.trans (this.tsum_prod.trans this.prod.tsum_prod)
def ten (p q r : ℤ → ℝ) (s : Site) : ℝ := p (s 0) * q (s 1) * r (s 2)
theorem fin_ten {p q r} (h : HasFiniteSupport p) (k : HasFiniteSupport q) (l : HasFiniteSupport r) : HasFiniteSupport (ten p q r) :=
  (Set.Finite.pi' fun _ => (h.union k).union l).subset fun s => by simp +contextual [ten, Fin.forall_fin_succ]
theorem dot_ten {p q r} (h : HasFiniteSupport (ten p q r)) (c) : dot (ten p q r) c = dot p fun x => dot q fun y => dot r fun z => c ![x, y, z] := by
  rw [dot, tsum_site (summ h c)]; /-> ⊢ ∑' (x : ℤ) (y : ℤ) (z : ℤ), ten p q r ![x, y, z] * c ![x, y, z] = … -/ simp [dot, ten, mul_assoc, tsum_mul_left]

variable [AddCommGroup G] [DecidableEq G]
@[simp] theorem dot_delta (c : G → ℝ) : dot delta c = c 0 := by simp [dot, delta]
def conv (s : Finset ι) (a : ι → ℝ) (T : ι → G) (p : G → ℝ) (x : G) : ℝ := ∑ i ∈ s, ∑ j ∈ s, a i * a j * p (x + (T i - T j))
theorem fin_shift (h : HasFiniteSupport p) (a : ℝ) (v : G) : HasFiniteSupport fun x => a * p (x + v) :=
  (h.comp_of_injective (add_left_injective v)).mul_right _
theorem fin_conv (h : HasFiniteSupport p) (s : Finset ι) (a T) : HasFiniteSupport (conv s a T p) :=
  .sum (fun _ => .sum (fun _ => fin_shift h ..) _) _
theorem dot_conv (h : HasFiniteSupport p) (s : Finset ι) (a T c) : dot (conv s a T p) c = dot p (conv s a T c) := by
  simp only [dot, conv, mul_sum, sum_mul]
  --> ⊢ ∑' (x : G), ∑ x_1 ∈ s, ∑ i ∈ s, a x_1 * a i * p (x + (T x_1 - T i)) * c x = ∑' (x : G), ∑ x_1 ∈ s, ∑ i ∈ s, p x * (a x_1 * a i * c (x + (T x_1 - T i)))
  conv_rhs => enter [1, x]; rw [sum_comm]
  --> ⊢ … = ∑' (x : G), ∑ y ∈ s, ∑ x_1 ∈ s, p x * (a x_1 * a y * c (x + (T x_1 - T y)))
  simp only [← sum_product']
  --> ⊢ ∑' (x : G), ∑ x_1 ∈ s ×ˢ s, a x_1.1 * a x_1.2 * p (x + (T x_1.1 - T x_1.2)) * c x = ∑' (x : G), ∑ x_1 ∈ s ×ˢ s, p x * (a x_1.2 * a x_1.1 * c (x + (T x_1.2 - T x_1.1)))
  rw [Summable.tsum_finsetSum fun _ _ => summ (fin_shift h ..) _, Summable.tsum_finsetSum fun _ _ => summ h _]
  --> ⊢ ∑ i ∈ s ×ˢ s, ∑' (b : G), a i.1 * a i.2 * p (b + (T i.1 - T i.2)) * c b = ∑ i ∈ s ×ˢ s, ∑' (b : G), p b * (a i.2 * a i.1 * c (b + (T i.2 - T i.1)))
  congr! 1 with i; rw [← (Equiv.addRight (T i.2 - T i.1)).tsum_eq]; congr! 2; simp [add_assoc]; /-> i : ι × ι;  a✝ : i ∈ s ×ˢ s;  x✝ : G  ⊢ a i.1 * a i.2 * p x✝ * c (x✝ + (T i.2 - T i.1)) = p x✝ * (a i.2 * a i.1 * c (x✝ + (T i.2 - T i.1))) -/ ring

/-- A finitely supported sum of autocorrelations. -/
structure Pos (p : G → ℝ) : Prop where
  fin : HasFiniteSupport p
  pos {α : Type} (K : α → α → G → ℝ) : KPos (fun a b : α × G => K a.1 b.1 (a.2 - b.2)) → KPos fun a b => dot p (K a b)
theorem pos_delta : Pos (delta (G := G)) :=
  ⟨(Set.finite_singleton 0).subset (by simp [delta]), fun K h => h.comp (·, 0) (by simp)⟩
theorem Pos.conv (h : Pos p) (s : Finset ι) (a T) : Pos (conv s a T p) := ⟨fin_conv h.fin .., fun K k => by
  --> ⊢ KPos fun a_1 b => dot (RP.conv s a T p) (K a_1 b)
  simp only [dot_conv h.fin]
  --> ⊢ KPos fun a_1 b => dot p (RP.conv s a T (K a_1 b))
  exact h.pos _ (k.smear s (fun _ => a) (fun x i => (x.1, x.2 + T i)) (by simp [RP.conv, add_sub_add_comm]))⟩
theorem Pos.sum {p : ι → G → ℝ} {s : Finset ι} (h : ∀ i ∈ s, Pos (p i)) : Pos fun x => ∑ i ∈ s, p i x := by
  simp only [← sum_coe_sort s]; have h (i : s) := h i i.2
  --> h : ∀ (i : ↥s), Pos (p ↑i)  ⊢ Pos fun x => ∑ i, p (↑i) x
  exact ⟨.sum (fun i => (h i).fin) _, fun K k => by simp only [dot_sum fun i => (h i).fin]; /-> K : α✝ → α✝ → G → ℝ;  k : KPos fun a b => K a.1 b.1 (a.2 - b.2)  ⊢ KPos fun a b => ∑ i, dot (p ↑i) (K a b) -/ exact .sum _ fun i _ => (h i).pos K k⟩
theorem Pos.mul (h : Pos p) {a : ℝ} (ha : 0 ≤ a) : Pos fun x => a * p x :=
  ⟨h.fin.mul_right _, fun K k => by simpa only [dot_mul] using (h.pos K k).mul ha⟩
theorem Pos.ten {p q r} (h : Pos p) (k : Pos q) (l : Pos r) : Pos (ten p q r) := ⟨fin_ten h.fin k.fin l.fin, fun K H => by
  --> ⊢ KPos fun a b => dot (RP.ten p q r) (K a b)
  simp only [dot_ten (fin_ten h.fin k.fin l.fin)]
  --> ⊢ KPos fun a b => dot p fun x => dot q fun y => dot r fun z => K a b ![x, y, z]
  exact h.pos _ (k.pos _ (l.pos _ (H.comp (fun a => (a.1.1.1, ![a.1.1.2, a.1.2, a.2])) (by simp))))⟩
theorem Pos.kpos (h : Pos p) : KPos fun x y => p (x - y) :=
  (h.pos (fun x y s => if s = x - y then 1 else 0) ((KPos.one.ite id).comp (fun a => a.2 - a.1) fun a b =>
    if_congr sub_eq_sub_iff_sub_eq_sub rfl rfl)).comp id (by simp [dot])

theorem rAuto_zero {r y : ℕ} (h : r ≤ y) : rAuto r y = 0 := sum_eq_zero fun i hi => sum_eq_zero fun j _ => if_neg (by grind)
def win (r : ℕ) (q : ℝ) (y : ℤ) : ℝ := Real.cos (q * y.natAbs) * rAuto r y.natAbs
theorem pos_win (r q) : Pos (win r q) := by
  convert Pos.sum (s := univ) fun k _ => pos_delta.conv (range r) (fun i => rSin r i * ![Real.cos, Real.sin] k (q * i)) (fun i => (i : ℤ)) with y
  --> y : ℤ
  --> ⊢ win r q y = ∑ i, conv (range r) (fun i_1 => rSin r i_1 * ![Real.cos, Real.sin] i (q * ↑i_1)) (fun i => ↑i) delta y
  simp only [Fin.sum_univ_two, conv, ← sum_add_distrib, win, rAuto, mul_sum, delta]
  --> ⊢ (∑ x ∈ range r, ∑ i ∈ range r, Real.cos (q * ↑y.natAbs) * if x = i + y.natAbs then rSin r x * rSin r i else 0) = ∑ x ∈ range r, ∑ x_1 ∈ range r, ((rSin r x * ![Real.cos, Real.sin] 0 (q * ↑x) * (rSin r x_1 * ![Real.cos, Real.sin] 0 (q * ↑x_1)) * if y + (↑x - ↑x_1) = 0 then 1 else 0) + rSin r x * ![Real.cos, Real.sin] 1 (q * ↑x) * (rSin r x_1 * ![Real.cos, Real.sin] 1 (q * ↑x_1)) * if y + (↑x - ↑x_1) = 0 then 1 else 0)
  rcases y.natAbs_eq with h | h; rw [sum_comm]
  --> h : y = ↑y.natAbs
  --> ⊢ (∑ y_1 ∈ range r, ∑ x ∈ range r, Real.cos (q * ↑y.natAbs) * if x = y_1 + y.natAbs then rSin r x * rSin r y_1 else 0) = …
  all_goals congr! 2 with i _ j; split_ifs with e <;> first | omega | simp
  --> i : ℕ;  a✝¹ : i ∈ range r;  j : ℕ;  a✝ : j ∈ range r;  e : j = i + y.natAbs;  h✝ : y + (↑i - ↑j) = 0
  --> ⊢ Real.cos (q * |↑y|) * (rSin r j * rSin r i) = rSin r i * Real.cos (q * ↑i) * (rSin r j * Real.cos (q * ↑j)) + rSin r i * Real.sin (q * ↑i) * (rSin r j * Real.sin (q * ↑j))
  · rw [show |(y : ℝ)| = j - i by simp [e], mul_sub, Real.cos_sub]; /-> ⊢ (Real.cos (q * ↑j) * Real.cos (q * ↑i) + Real.sin (q * ↑j) * Real.sin (q * ↑i)) * (rSin r j * rSin r i) = … -/ ring
  --> h : y = -↑y.natAbs;  i : ℕ;  a✝¹ : i ∈ range r;  j : ℕ;  a✝ : j ∈ range r;  e : i = j + y.natAbs
  --> h✝ : y + (↑i - ↑j) = 0
  --> ⊢ Real.cos (q * |↑y|) * (rSin r i * rSin r j) = rSin r i * Real.cos (q * ↑i) * (rSin r j * Real.cos (q * ↑j)) + rSin r i * Real.sin (q * ↑i) * (rSin r j * Real.sin (q * ↑j))
  · rw [show |(y : ℝ)| = i - j by simp [e], mul_sub, Real.cos_sub]; /-> ⊢ (Real.cos (q * ↑i) * Real.cos (q * ↑j) + Real.sin (q * ↑i) * Real.sin (q * ↑j)) * (rSin r i * rSin r j) = … -/ ring

/-- The moments of a measure on [-1, 1]. -/
def Hank (c : ℕ → ℝ) : Prop := KPos (fun i j => c (i + j)) ∧ BM c
variable {c d e : ℕ → ℝ}
theorem Hank.lin (h : Hank c) (k : Hank d) (a b : ℝ) (H : ∀ n, e n = a * c n + b * d n) (ha : 0 ≤ a := by positivity)
    (hb : 0 ≤ b := by positivity) : Hank e := by
  have := h.2; have := k.2; rw [funext H]; /-> this✝ : BM c;  this : BM d  ⊢ Hank fun x => a * c x + b * d x -/ exact ⟨(h.1.mul ha).add (k.1.mul hb), by fun_prop⟩
def sqr (a b : ℝ) (e : ℕ) (c : ℕ → ℝ) (n : ℕ) : ℝ := a ^ 2 * c n + 2 * a * b * c (n + e) + b ^ 2 * c (n + 2 * e)
theorem Hank.sq (h : Hank c) (a b e) : Hank (sqr a b e c) :=
  ⟨h.1.smear univ (fun _ => ![a, b]) (fun n => ![n, n + e]) fun _ _ => by simp [sqr]; ring_nf, by have := h.2; unfold sqr; /-> this : BM c  ⊢ BM fun n => a ^ 2 * c n + 2 * a * b * c (n + e) + b ^ 2 * c (n + 2 * e) -/ fun_prop⟩
theorem Hank.sub2 (h : Hank c) : Hank fun n => c n - c (n + 2) := by
  have := h.2; refine ⟨fun ι s a p => ?_, by fun_prop⟩
  --> this : BM c;  ι : Type;  s : Finset ι;  a : ι → ℝ;  p : ι → ℕ
  --> ⊢ 0 ≤ ∑ i ∈ s, ∑ j ∈ s, a i * a j * (fun i j => (fun n => c n - c (n + 2)) (i + j)) (p i) (p j)
  let u k := ∑ i ∈ s, ∑ j ∈ s, a i * a j * c (p i + p j + 2 * k)
  have ⟨_, C, hC⟩ : BM u := by fun_prop
  have h1 k : 0 ≤ u k - u (k + 1) - (u (k + 1) - u (k + 1 + 1)) := by
    convert (h.sq 1 (-1) 2).1 ι s a (p · + k) using 1; simp only [u, ← sum_sub_distrib, sqr]; congr! 2; /-> x✝¹ : ι;  a✝¹ : x✝¹ ∈ s;  x✝ : ι;  a✝ : x✝ ∈ s  ⊢ a x✝¹ * a x✝ * c (p x✝¹ + p x✝ + 2 * k) - a x✝¹ * a x✝ * c (p x✝¹ + p x✝ + 2 * (k + 1)) - (a x✝¹ * a x✝ * c (p x✝¹ + p x✝ + 2 * (k + 1)) - a x✝¹ * a x✝ * c (p x✝¹ + p x✝ + 2 * (k + 1 + 1))) = a x✝¹ * a x✝ * (1 ^ 2 * c (p x✝¹ + k + (p x✝ + k)) + 2 * 1 * -1 * c (p x✝¹ + k + (p x✝ + k) + 2) + (-1) ^ 2 * c (p x✝¹ + k + (p x✝ + k) + 2 * 2)) -/ ring_nf
  have h2 (k : ℕ) : u 1 - u 0 ≤ u (k + 1) - u k ∧ k * (u 1 - u 0) ≤ u k - u 0 := by
    induction k with | zero => simp | succ k h => push_cast; /-> h : u 1 - u 0 ≤ u (k + 1) - u k ∧ ↑k * (u 1 - u 0) ≤ u k - u 0  ⊢ u 1 - u 0 ≤ u (k + 1 + 1) - u (k + 1) ∧ (↑k + 1) * (u 1 - u 0) ≤ u (k + 1) - u 0 -/ constructor <;> linarith [h1 k, h.1, h.2]
  suffices u 1 - u 0 ≤ 0 by simpa [u, mul_sub]
  by_contra! h3; have ⟨k, hk⟩ := exists_lt_nsmul h3 (C - u 0)
  --> h3 : 0 < u 1 - u 0;  k : ℕ;  hk : C - u 0 < k • (u 1 - u 0)  ⊢ False
  rw [nsmul_eq_mul] at hk; /-> hk : C - u 0 < ↑k * (u 1 - u 0) -/ linarith [(h2 k).2, le_of_abs_le (hC k)]
theorem Hank.sub (h : Hank c) : Hank fun n => c n - c (n + 1) := (h.sq 1 (-1) 1).lin h.sub2 (1 / 2) (1 / 2) fun n => by rw [sqr]; /-> ⊢ c n - c (n + 1) = 1 / 2 * (1 ^ 2 * c n + 2 * 1 * -1 * c (n + 1) + (-1) ^ 2 * c (n + 2 * 1)) + 1 / 2 * (c n - c (n + 2)) -/ ring
theorem Hank.add (h : Hank c) : Hank fun n => c n + c (n + 1) := (h.sq 1 1 1).lin h.sub2 (1 / 2) (1 / 2) fun n => by rw [sqr]; /-> ⊢ c n + c (n + 1) = 1 / 2 * (1 ^ 2 * c n + 2 * 1 * 1 * c (n + 1) + 1 ^ 2 * c (n + 2 * 1)) + 1 / 2 * (c n - c (n + 2)) -/ ring
theorem Hank.le (h : Hank c) {k n : ℕ} (hk : 2 * k ≤ n) : |c n| ≤ c (2 * k) := by
  have m : Antitone fun k => c (k + k) := antitone_nat_of_succ_le fun k => by have := h.sub2.1.self k; /-> hk : 2 * k✝ ≤ n;  this : 0 ≤ (fun n => c n - c (n + 2)) (k + k)  ⊢ c (k + 1 + (k + 1)) ≤ c (k + k) -/ grind
  have H := h.1.two (n / 2) (n - n / 2); rw [Nat.add_sub_cancel' (n.div_le_self 2), Nat.sub_add_cancel (n.div_le_self 2)] at H
  --> H : |c n + c n| ≤ c (n / 2 + n / 2) + c (n - n / 2 + (n - n / 2))
  have := @m k (n / 2) (by omega); have := @m k (n - n / 2) (by omega)
  --> this✝ : (fun k => c (k + k)) (n / 2) ≤ (fun k => c (k + k)) k
  --> this : (fun k => c (k + k)) (n - n / 2) ≤ (fun k => c (k + k)) k
  rw [two_mul]; simp only [abs_le] at *; /-> this✝ : c (n / 2 + n / 2) ≤ c (k + k);  this : c (n - n / 2 + (n - n / 2)) ≤ c (k + k);  H : -(c (n / 2 + n / 2) + c (n - n / 2 + (n - n / 2))) ≤ c n + c n ∧ c n + c n ≤ …  ⊢ -c (k + k) ≤ c n ∧ c n ≤ c (k + k) -/ constructor <;> linarith [H.1, H.2]
/-- If the measure is on [-f, 1], then the polynomials have nonnegative integrals. -/
theorem Hank.poly {f : ℕ} (h : Hank c) (h' : Hank fun n => f * c n + c (n + 1)) (u k : ℕ) : 0 ≤ ∑ n ∈ range (2 * k + 1), rPoly f u k n * c n := by
  induction k generalizing c with
  --> ⊢ 0 ≤ ∑ n ∈ range (2 * 0 + 1), rPoly f u 0 n * c n
  | zero => unfold rPoly; /-> ⊢ 0 ≤ ∑ x ∈ range (2 * 0 + 1), (if 0 = 0 then 1 else ∑ j ∈ range 3, if j ≤ x ∧ x < j + (2 * 0 - 1) then rTerm f u (0 - 1) j * rPoly f u (0 - 1) (x - j) else 0) * c x -/ simpa using h.1.self 0
  | succ k ih =>
    --> ih : ∀ {c : ℕ → ℝ}, Hank c → (Hank fun n => ↑f * c n + c (n + 1)) → 0 ≤ ∑ n ∈ range (2 * k + 1), rPoly f u k n * c n
    --> ⊢ 0 ≤ ∑ n ∈ range (2 * (k + 1) + 1), rPoly f u (k + 1) n * c n
    unfold rPoly; simp only [Nat.add_sub_cancel, k.succ_ne_zero, if_false, sum_mul, rTerm]
    --> ⊢ 0 ≤ ∑ x ∈ range (2 * (k + 1) + 1), ∑ i ∈ range 3, (if i ≤ x ∧ x < i + (2 * (k + 1) - 1) then rQuad f (rQ 0 f u k) (rQ 1 f u k) (rQ 2 f u k) i * rPoly f u k (x - i) else 0) * c x
    generalize rQ 0 f u k = a, rQ 1 f u k = b, rQ 2 f u k = e
    --> a b e : ℝ
    --> ⊢ 0 ≤ ∑ x ∈ range (2 * (k + 1) + 1), ∑ i ∈ range 3, (if i ≤ x ∧ x < i + (2 * (k + 1) - 1) then rQuad f a b e i * rPoly f u k (x - i) else 0) * c x
    refine (@ih (fun n => ∑ j ∈ range 3, rQuad f a b e j * c (n + j)) ((h.sq a b 1).lin h'.sub 1 (e ^ 2) ?_)
      ((h'.sq a b 1).lin (h.sq f 1 1).sub 1 (e ^ 2) ?_)).trans_eq ?_
    --> ⊢ ∀ (n : ℕ), ∑ j ∈ range 3, rQuad f a b e j * c (n + j) = 1 * sqr a b 1 c n + e ^ 2 * (↑f * c n + c (n + 1) - (↑f * c (n + 1) + c (n + 1 + 1)))
    iterate 2 intro n; simp [sum_range_succ, rQuad, sqr]; ring_nf
    --> ⊢ ∑ n ∈ range (2 * k + 1), rPoly f u k n * ∑ j ∈ range 3, rQuad f a b e j * c (n + j) = …
    simp only [mul_sum, sum_comm (t := range 3), ite_mul, zero_mul]; simp only [← sum_filter]; congr! 1 with j hj
    --> j : ℕ;  hj : j ∈ range 3
    --> ⊢ ∑ x ∈ range (2 * k + 1), rPoly f u k x * (rQuad f a b e j * c (x + j)) = ∑ a_1 ∈ range (2 * (k + 1) + 1) with j ≤ a_1 ∧ a_1 < j + (2 * (k + 1) - 1), rQuad f a b e j * rPoly f u k (a_1 - j) * c a_1
    apply sum_nbij' (· + j) (· - j) <;> grind
end RP
end Mag
end
end

section -- RP.Mirror
/-! h = lap² g is reflection positive at separations of at least 2. -/
noncomputable section
namespace Mag.RP
open Numerics Finset Function Filter Topology

@[simp] theorem rMult_zero : rMult 0 = 1 := by simp [rMult]
@[simp] theorem rMult_pos {n : ℕ} (h : n ≠ 0) : rMult n = 2 := by simp [rMult, h]
theorem rMult_nonneg (n) : 0 ≤ rMult n := Nat.cast_nonneg _
theorem tsum_natAbs (c : ℕ → ℝ) {N : ℕ} (h : ∀ n, N ≤ n → c n = 0) : ∑' x : ℤ, c x.natAbs = ∑ n ∈ range N, rMult n * c n := by
  have s : HasSum c _ := hasSum_sum_of_ne_finset_zero (s := range N) (by simpa)
  --> s : HasSum c (∑ b ∈ range N, c b)
  rw [(HasSum.of_nat_of_neg (f := fun x => c x.natAbs) s (by simpa using s)).tsum_eq]
  --> ⊢ ∑ b ∈ range N, c b + ∑ b ∈ range N, c b - c (Int.natAbs 0) = ∑ n ∈ range N, rMult n * c n
  cases N <;> simp [h, sum_range_succ', ← mul_sum]; /-> h : ∀ (n : ℕ), n✝ + 1 ≤ n → c n = 0;  s : HasSum c (∑ b ∈ range (n✝ + 1), c b)  ⊢ ∑ k ∈ range n✝, c (k + 1) + c 0 + (∑ k ∈ range n✝, c (k + 1) + c 0) - c 0 = 2 * ∑ k ∈ range n✝, c (k + 1) + c 0 -/ ring
variable {g : Site → ℝ} {h φ : Arr}

/-- Reflection positivity in the first coordinate. -/
def Mir (φ : Arr) : Prop :=
  KPos (fun a b : (ℕ × ℤ) × ℤ => φ (a.1.1 + b.1.1) (a.1.2 - b.1.2).natAbs (a.2 - b.2).natAbs) ∧ ∃ C, ∀ x y z, |φ x y z| ≤ C
theorem Mir.bm (H : Mir φ) (y z) : BM fun n => φ n y z := ⟨.of_discrete, H.2.imp fun _ h _ => h _ _ _⟩
theorem Mir.le (H : Mir φ) (a b e y z) {k n : ℕ} (hk : 2 * k ≤ n) : |sqr a b e (φ · y z) n| ≤ sqr a b e (φ · 0 0) (2 * k) := by
  have h (s : ℝ) : Hank fun n => (1 + s ^ 2) * φ n 0 0 + 2 * s * φ n y z :=
    ⟨H.1.smear univ (fun _ => ![1, s]) (fun n => ![((n, 0), 0), ((n, y), z)]) fun _ _ => by simp; ring, by have := H.bm; /-> s : ℝ;  this : ∀ (y z : ℕ), BM fun n => φ n y z  ⊢ BM fun n => (1 + s ^ 2) * φ n 0 0 + 2 * s * φ n y z -/ fun_prop⟩
  have h1 := ((h 1).sq a b e).le hk; have h2 := ((h (-1)).sq a b e).le hk
  --> h1 : |sqr a b e (fun n => (1 + 1 ^ 2) * φ n 0 0 + 2 * 1 * φ n y z) n| ≤ sqr a b e (fun n => (1 + 1 ^ 2) * φ n 0 0 + 2 * 1 * φ n y z) (2 * k)
  --> h2 : |sqr a b e (fun n => (1 + (-1) ^ 2) * φ n 0 0 + 2 * -1 * φ n y z) n| ≤ sqr a b e (fun n => (1 + (-1) ^ 2) * φ n 0 0 + 2 * -1 * φ n y z) (2 * k)
  simp only [sqr, abs_le] at *; /-> ⊢ -(a ^ 2 * φ (2 * k) 0 0 + 2 * a * b * φ (2 * k + e) 0 0 + b ^ 2 * φ (2 * k + 2 * e) 0 0) ≤ a ^ 2 * φ n y z + 2 * a * b * φ (n + e) y z + b ^ 2 * φ (n + 2 * e) y z ∧ a ^ 2 * φ n y z + 2 * a * b * φ (n + e) y z + b ^ 2 * φ (n + 2 * e) y z ≤ a ^ 2 * φ (2 * k) 0 0 + 2 * a * b * φ (2 * k + e) 0 0 + b ^ 2 * φ (2 * k + 2 * e) 0 0 -/ constructor <;> linarith [h1.1, h1.2, h2.1, h2.2]
theorem dot_win (a : ℕ) (c : ℕ → ℝ) : ∑ y ∈ range rSize, rWin a y * c y = dot (win (min (rRad a) rSize) (rFreq a)) fun y => c y.natAbs := by
  refine Eq.trans ?_ (tsum_natAbs (fun y => Real.cos (rFreq a * y) * rAuto _ y * c y) (N := rSize) fun n h => ?_).symm
  --> ⊢ ∑ y ∈ range rSize, rWin a y * c y = ∑ n ∈ range rSize, rMult n * (Real.cos (rFreq a * ↑n) * rAuto (min (rRad a) rSize) n * c n)
  · simp only [rWin, mul_assoc]
  --> n : ℕ;  h : rSize ≤ n  ⊢ Real.cos (rFreq a * ↑n) * rAuto (min (rRad a) rSize) n * c n = 0
  · simp [rAuto_zero, h]
theorem Mir.kpos (H : Mir φ) {p q : ℤ → ℝ} (hp : Pos p) (hq : Pos q) : KPos fun i j => dot p fun y => dot q fun z => φ (i + j) y.natAbs z.natAbs :=
  hp.pos _ (hq.pos _ H.1)
theorem Mir.hank (H : Mir φ) (a b : ℕ) : Hank fun n => ∑ y ∈ range rSize, rWin a y * ∑ z ∈ range rSize, rWin b z * φ n y z :=
  ⟨by simp only [dot_win]; exact H.kpos (pos_win ..) (pos_win ..), .sum _ fun _ _ => .mul (.const _) (.sum _ fun _ _ => .mul (.const _) (H.bm ..))⟩

def diag (h : Arr) : Arr := fun n m z => if (n + m) % 2 = 0 then h ((n + 2 + m) / 2) (rDist (n + 2) m / 2) z else 0
theorem diag_eq (H : ∀ x y z, h y x z = h x y z) (n z : ℕ) {x y m : ℤ} (hn : x + y = n + 2) (hm : x - y = m) :
    diag h n m.natAbs z = h x.natAbs y.natAbs z := by
  rw [diag, if_pos (by omega), rDist_eq]; cases le_total x y; rw [H]
  --> h✝ : x ≤ y
  --> ⊢ h ((↑(n + 2) - ↑m.natAbs).natAbs / 2) ((n + 2 + m.natAbs) / 2) z = h x.natAbs y.natAbs z
  all_goals congr 1 <;> omega
/-- All that is used about h, apart from its being lap² of a function that tends to 0. -/
structure Refl (h : Arr) : Prop where
  swap (x y z) : h y x z = h x y z
  swap' (x y z) : h x z y = h x y z
  one : |h 1 0 0| ≤ h 0 0 0
  axis : ∀ t < 2, Mir fun n => h (n + (t + 2))
  diag : Mir (diag h)

def curry3 (g : Site → ℝ) (x y z : ℤ) : ℝ := g ![x, y, z]
theorem eq_curry (g : Site → ℝ) : g = fun s => curry3 g (s 0) (s 1) (s 2) := funext fun s => congrArg g (FinVec.etaExpand_eq s).symm
theorem kpos_lap {α : Type} {D : Site → Prop} {θ : Site → Site → Site}
    (H : ∀ (A : Finset Site) (c : Site → ℝ), (∀ x ∈ A, D x) → 0 ≤ ∑ x ∈ A, ∑ y ∈ A, c x * c y * g (θ x y)) (T : α → Site)
    (hT : ∀ a v, (v 0).natAbs + (v 1).natAbs ≤ 1 → D (T a + v))
    (e : ∀ x y z u v w, lap (fun s => lap (fun t => g (θ s t)) ![u, v, w]) ![x, y, z] = lap (lap g) (θ ![x, y, z] ![u, v, w]) := by
      intros; rw [eq_curry g]; generalize curry3 g = f; simp only [lap_vec, Matrix.cons_val, Matrix.cons_sub_cons, Matrix.empty_sub_empty]; ring_nf) : KPos fun a b => lap (lap g) (θ (T a) (T b)) := by
  let S : Fin 7 → Site := ![0, unit 0, -unit 0, unit 1, -unit 1, unit 2, -unit 2]
  have hS : ∀ i, (S i 0).natAbs + (S i 1).natAbs ≤ 1 := by decide
  have l f s : ∑ i, (if i = 0 then 6 else -1) * f (s + S i) = lap f s := by simp [lap_apply, Fin.sum_univ_succ, S, sub_eq_add_neg]; /-> ⊢ 6 * f s + (-f (s + -unit 2) + -f (s + unit 2) + -f (s + -unit 1) + -f (s + unit 1) + -f (s + -unit 0) + -f (s + unit 0)) = 2 * f s + -f (s + unit 0) + -f (s + -unit 0) + (2 * f s + -f (s + unit 1) + -f (s + -unit 1) + (2 * f s + -f (s + unit 2) + -f (s + -unit 2))) -/ ring
  refine (KPos.of_finset H (fun a : α × _ => T a.1 + S a.2) fun _ => hT _ _ (hS _)).smear univ (fun _ i => if i = 0 then 6 else -1) Prod.mk fun a b => ?_
  --> a b : α
  --> ⊢ lap (lap g) (θ (T a) (T b)) = ∑ i, ∑ j, ((if i = 0 then 6 else -1) * if j = 0 then 6 else -1) * g (θ (T (a, i).1 + S (a, i).2) (T (b, j).1 + S (b, j).2))
  have ⟨_, _, _, ha⟩ := eta (T a); have ⟨_, _, _, hb⟩ := eta (T b)
  --> w✝⁵ w✝⁴ w✝³ : ℤ;  ha : T a = ![w✝⁵, w✝⁴, w✝³];  w✝² w✝¹ w✝ : ℤ;  hb : T b = ![w✝², w✝¹, w✝]
  simp only [ha, hb, ← e]; /-> ⊢ lap (fun s => lap (fun t => g (θ s t)) ![w✝², w✝¹, w✝]) ![w✝⁵, w✝⁴, w✝³] = ∑ x, ∑ x_1, ((if x = 0 then 6 else -1) * if x_1 = 0 then 6 else -1) * g (θ (![w✝⁵, w✝⁴, w✝³] + S x) (![w✝², w✝¹, w✝] + S x_1)) -/ simp only [← l, mul_sum, mul_assoc]
theorem Good.cubic (H : Good g) : Cubic (lap (lap g)) := .lap (.lap ⟨H.1, H.2, H.3⟩)
theorem Good.refl (H : Good g) : Refl (arr (lap (lap g))) := by
  have c := H.cubic; have ⟨_, C, hC⟩ := bm_lap (bm_lap (bm_of_tendsto H.tendsto))
  --> c : Cubic (lap (lap g));  meas✝ : Measurable (lap (lap g));  C : ℝ
  --> hC : ∀ (a : Site), |lap (lap g) a| ≤ C
  refine ⟨fun _ _ _ => c.swap .., fun _ _ _ => c.swap' .., ?_, fun t ht => ⟨?_, C, fun _ _ _ => hC _⟩, ?_, C, fun _ _ _ => ?_⟩
  --> ⊢ |arr (lap (lap g)) 1 0 0| ≤ arr (lap (lap g)) 0 0 0
  · simpa [c.sign, ← two_mul, arr, -sub_self] using (kpos_lap (D := ⊤) (fun A c _ => H.pos A c) id (by simp)).two ![1, 0, 0] ![0, 0, 0]
  --> t : ℕ;  ht : t < 2
  --> ⊢ KPos fun a b => (fun n => arr (lap (lap g)) (n + (t + 2))) (a.1.1 + b.1.1) (a.1.2 - b.1.2).natAbs (a.2 - b.2).natAbs
  · let T (a : (ℕ × ℤ) × ℤ) : Site := ![a.1.1 + 1, a.1.2, a.2]
    interval_cases t <;> [have := H.site; have := H.bond] <;>
      refine (kpos_lap this T (by simp [T, Matrix.vecHead]; omega)).comp id fun a b => (c.abs (_ : ℕ) _ _).trans ?_ <;> simp [T] <;> ring_nf
  --> ⊢ KPos fun a b => RP.diag (arr (lap (lap g))) (a.1.1 + b.1.1) (a.1.2 - b.1.2).natAbs (a.2 - b.2).natAbs
  · refine ((kpos_lap H.diag (fun a : (ℕ × ℤ) × ℤ => ![(a.1.1 + a.1.2) / 2 + 1, a.1.1 - (a.1.1 + a.1.2) / 2, a.2])
      (by simp [Matrix.vecHead, Matrix.vecTail]; omega)).ite fun a => (a.1.1 + a.1.2) % 2).comp id fun ((n, m), z) ((n', m'), z') => ?_
    --> x✝¹ x✝ : (ℕ × ℤ) × ℤ;  n : ℕ;  m z : ℤ;  n' : ℕ;  m' z' : ℤ  ⊢ (long)
    dsimp; split_ifs
    --> h✝ : (↑n + m) % 2 = (↑n' + m') % 2
    --> ⊢ RP.diag (arr (lap (lap g))) (n + n') (m - m').natAbs (z - z').natAbs = lap (lap g) ![(↑n + m) / 2 + 1 + (↑n' - (↑n' + m') / 2), ↑n - (↑n + m) / 2 + ((↑n' + m') / 2 + 1), z - z']
    · simp only [← c.abs]; /-> ⊢ … = arr (lap (lap g)) ((↑n + m) / 2 + 1 + (↑n' - (↑n' + m') / 2)).natAbs (↑n - (↑n + m) / 2 + ((↑n' + m') / 2 + 1)).natAbs (z - z').natAbs -/ exact diag_eq (h := arr _) (fun x y z => c.swap x y z) _ _ (by omega) (by omega)
    --> h✝ : ¬(↑n + m) % 2 = (↑n' + m') % 2
    --> ⊢ RP.diag (arr (lap (lap g))) (n + n') (m - m').natAbs (z - z').natAbs = 0
    · exact if_neg (by omega)
  --> x✝² x✝¹ x✝ : ℕ  ⊢ |RP.diag (arr (lap (lap g))) x✝² x✝¹ x✝| ≤ C
  · unfold RP.diag; split_ifs; /-> h✝ : (x✝² + x✝¹) % 2 = 0  ⊢ |arr (lap (lap g)) ((x✝² + 2 + x✝¹) / 2) (rDist (x✝² + 2) x✝¹ / 2) x✝| ≤ C -/ exacts [hC _, by grw [← hC 0]; /-> h✝ : ¬(x✝² + x✝¹) % 2 = 0  ⊢ |0| ≤ |lap (lap g) 0| -/ simp]

variable (H : Refl h)
include H
theorem Refl.axis_le (a b y z) {t n : ℕ} (ht : 2 ≤ t) (hn : t ≤ n) : |sqr a b 1 (h · y z) n| ≤ sqr a b 1 (h · 0 0) t := by
  obtain ⟨k, r, m, hr, rfl, rfl⟩ : ∃ k r m, r < 2 ∧ t = 2 * k + (r + 2) ∧ n = m + (r + 2) := ⟨t / 2 - 1, t % 2, n - t % 2 - 2, by omega⟩
  --> ⊢ |sqr a b 1 (fun x => h x y z) (m + (r + 2))| ≤ sqr a b 1 (fun x => h x 0 0) (2 * k + (r + 2))
  simpa only [sqr, add_right_comm _ (r + 2)] using (H.axis r hr).le a b 1 y z (Nat.le_of_add_le_add_right hn)
def onDiag (h : Arr) (j : ℕ) : ℝ := h (j / 2) (j / 2) 0
theorem Refl.diag_le (a b z) (x y : ℤ) {j : ℕ} (hj : 2 ≤ j) (hn : j ≤ x + y) :
    |sqr a b 1 (fun i => h (x + i).natAbs (y + i).natAbs z) 0| ≤ sqr a b 2 (onDiag h) j := by
  convert H.diag.le a b 2 (x - y).natAbs z (k := j / 2 - 1) (n := (x + y - 2).natAbs) (by omega) using 1
  --> ⊢ … = |sqr a b 2 (fun x_1 => RP.diag h x_1 (x - y).natAbs z) (x + y - 2).natAbs|
  · simp only [sqr]; /-> ⊢ |a ^ 2 * h (x + ↑0).natAbs (y + ↑0).natAbs z + 2 * a * b * h (x + ↑(0 + 1)).natAbs (y + ↑(0 + 1)).natAbs z + b ^ 2 * h (x + ↑(0 + 2 * 1)).natAbs (y + ↑(0 + 2 * 1)).natAbs z| = |a ^ 2 * RP.diag h (x + y - 2).natAbs (x - y).natAbs z + 2 * a * b * RP.diag h ((x + y - 2).natAbs + 2) (x - y).natAbs z + b ^ 2 * RP.diag h ((x + y - 2).natAbs + 2 * 2) (x - y).natAbs z| -/ congr <;> symm <;> apply diag_eq H.swap <;> omega
  --> ⊢ sqr a b 2 (onDiag h) j = sqr a b 2 (fun x => RP.diag h x 0 0) (2 * (j / 2 - 1))
  · simp [sqr, onDiag, RP.diag, rDist]; /-> ⊢ a ^ 2 * h (j / 2) (j / 2) 0 + 2 * a * b * h (j / 2 + 1) (j / 2 + 1) 0 + b ^ 2 * h ((j + 4) / 2) ((j + 4) / 2) 0 = a ^ 2 * h (j / 2 - 1 + 1) (j / 2 - 1 + 1) 0 + 2 * a * b * h (j / 2 - 1 + 1 + 1) (j / 2 - 1 + 1 + 1) 0 + b ^ 2 * h ((2 * (j / 2 - 1) + 4) / 2 + 1) ((2 * (j / 2 - 1) + 4) / 2 + 1) 0 -/ congr <;> omega
theorem Refl.class_le (x y z) : |h x y z| ≤ h (rClass x y z) (rRep (rClass x y z)) 0 := by
  wlog a : z ≤ y ∧ y ≤ x
  --> this : ∀ {h : Arr}, Refl h → ∀ (x y z : ℕ), z ≤ y ∧ y ≤ x → |h x y z| ≤ h (rClass x y z) (rRep (rClass x y z)) 0
  --> a : ¬(z ≤ y ∧ y ≤ x)
  · have s x y z : rClass y x z = rClass x y z := by simp only [rClass]; /-> ⊢ (if y + x + z < 2 then 0 else max y (max x z)) = if x + y + z < 2 then 0 else max x (max y z) -/ ac_rfl
    have t x y z : rClass x z y = rClass x y z := by simp only [rClass]; /-> ⊢ (if x + z + y < 2 then 0 else max x (max z y)) = if x + y + z < 2 then 0 else max x (max y z) -/ ac_rfl
    have (x y z) (a : y ≤ x ∧ z ≤ x) := (le_total z y).elim (fun b => this H x y z ⟨b, a.1⟩) fun b => by rw [t, H.swap']; /-> a✝ : ¬(z✝ ≤ y✝ ∧ y✝ ≤ x✝);  a : y ≤ x ∧ z ≤ x;  b : y ≤ z  ⊢ |h x z y| ≤ h (rClass x z y) (rRep (rClass x z y)) 0 -/ exact this H _ _ _ ⟨b, a.2⟩
    --> this : ∀ (x y z : ℕ), y ≤ x ∧ z ≤ x → |h x y z| ≤ h (rClass x y z) (rRep (rClass x y z)) 0
    obtain a | a | a : y ≤ x ∧ z ≤ x ∨ x ≤ y ∧ z ≤ y ∨ x ≤ z ∧ y ≤ z := by omega
    exacts [this _ _ _ a, by rw [s, H.swap]; exact this _ _ _ a, by rw [t, s, H.swap', H.swap]; /-> a : x ≤ z ∧ y ≤ z  ⊢ |h z x y| ≤ h (rClass z x y) (rRep (rClass z x y)) 0 -/ exact this _ _ _ a]
  --> a : z ≤ y ∧ y ≤ x
  by_cases b : 2 ≤ x
  --> b : 2 ≤ x
  · simpa [sqr, show rClass x y z = x by grind [rClass], show rRep x = 0 by grind [rRep]] using H.axis_le 1 0 y z b le_rfl
  --> b : ¬2 ≤ x
  have h1 := H.one; have h0 := (abs_nonneg _).trans h1; have h2 := H.diag_le 1 0 z 1 1 le_rfl le_rfl
  --> h1 : |h 1 0 0| ≤ h 0 0 0;  h0 : 0 ≤ h 0 0 0
  --> h2 : |sqr 1 0 1 (fun i => h (1 + ↑i).natAbs (1 + ↑i).natAbs z) 0| ≤ sqr 1 0 2 (onDiag h) 2
  simp [sqr, onDiag] at h2; obtain ⟨a, _⟩ := a; interval_cases x <;> interval_cases y <;> interval_cases z
  --> b : ¬2 ≤ 0;  right✝ : 0 ≤ 0;  h2 : |h 1 1 0| ≤ h 1 1 0;  a : 0 ≤ 0
  --> ⊢ |h 0 0 0| ≤ h (rClass 0 0 0) (rRep (rClass 0 0 0)) 0
  exacts [(abs_of_nonneg h0).le, h1, h2, h2]

/-- The sum of all second differences in direction 1 at x₁ = m, in the shells from t on. -/
def psi (h : Arr) (m t : ℕ) : ℝ :=
  let d j := t * (onDiag h j - onDiag h (j + 2)) + (t + 1) * (onDiag h (j + 1) - onDiag h (j + 3)) + 2 * (onDiag h (j + 2) + onDiag h (j + 3))
  4 * (d (t + m - 2) + d (t - m - 2)) + 8 * (t * (h (t - 2) 0 0 - h (t - 1) 0 0) + h (t - 1) 0 0)
theorem Refl.psi_nonneg {m t : ℕ} (ht : m + 4 ≤ t) : 0 ≤ psi h m t := by
  have a (j n : ℕ) (hj : 2 ≤ j) (hn : j ≤ n) : |onDiag h n| ≤ onDiag h j := by
    have := H.diag_le 1 0 0 (n / 2 : ℕ) (n / 2 : ℕ) (j := j / 2 * 2) (by omega) (by omega)
    --> this : |sqr 1 0 1 (fun i => h (↑(n / 2) + ↑i).natAbs (↑(n / 2) + ↑i).natAbs 0) 0| ≤ sqr 1 0 2 (onDiag h) (j / 2 * 2)
    simpa [sqr, onDiag, -Int.natCast_ediv] using this
  have b (j n : ℕ) (hj : 2 ≤ j) (hn : j ≤ n) : |h n 0 0| ≤ h j 0 0 := by simpa [sqr] using H.axis_le 1 0 0 0 hj hn
  have c (x y : ℝ) (h : |y| ≤ x) : 0 ≤ x - y := sub_nonneg.2 (le_of_abs_le h)
  have d (x : ℝ) : |x| ≤ x → 0 ≤ x := (abs_nonneg x).trans
  simp only [psi]
  repeat' with_reducible first | apply add_nonneg | refine mul_nonneg (by positivity) ?_
  --> ⊢ 0 ≤ onDiag h (t + m - 2) - onDiag h (t + m - 2 + 2)
  all_goals with_reducible first | apply c | apply d
  --> ⊢ |onDiag h (t + m - 2 + 2)| ≤ onDiag h (t + m - 2)
  all_goals with_reducible first | apply a | apply b
  --> ⊢ 2 ≤ t + m - 2
  all_goals omega
def dd (c : ℕ → ℝ) (m : ℕ) : ℝ := 2 * c m - c (m + 1) - c (rDist m 1)
theorem Refl.dd_le {m t : ℕ} (ht : m + 4 ≤ t) (z) : 8 * t * |dd (h · t z) m| ≤ psi h m t - psi h m (t + 1) := by
  obtain ⟨k, rfl⟩ : ∃ k, t = k + m + 4 := ⟨t - m - 4, by omega⟩
  --> ⊢ 8 * ↑(k + m + 4) * |dd (fun x => h x (k + m + 4) z) m| ≤ psi h m (k + m + 4) - psi h m (k + m + 4 + 1)
  have a x := H.axis_le 1 (-1) x z (t := k + m + 2) (n := k + m + 3) (by omega) (by omega)
  --> a : ∀ (x : ℕ), |sqr 1 (-1) 1 (fun x_1 => h x_1 x z) (k + m + 3)| ≤ sqr 1 (-1) 1 (fun x => h x 0 0) (k + m + 2)
  have b := H.diag_le 1 (-1) z (k + m + 3 : ℕ) (m - 1) (j := k + 2 * m + 2) (by omega) (by omega)
  --> b : |sqr 1 (-1) 1 (fun i => h (↑(k + m + 3) + ↑i).natAbs (↑m - 1 + ↑i).natAbs z) 0| ≤ sqr 1 (-1) 2 (onDiag h) (k + 2 * m + 2)
  have c := H.diag_le 1 (-1) z (k + m + 3 : ℕ) (-m - 1) (j := k + 2) (by omega) (by omega)
  --> c : |sqr 1 (-1) 1 (fun i => h (↑(k + m + 3) + ↑i).natAbs (-↑m - 1 + ↑i).natAbs z) 0| ≤ sqr 1 (-1) 2 (onDiag h) (k + 2)
  have e : (m - 1 + 2 : ℤ).natAbs = m + 1 ∧ (-m - 1 : ℤ).natAbs = m + 1 ∧ (-m - 1 + 2 : ℤ).natAbs = (m - 1 : ℤ).natAbs := by omega
  have e' : k + m + 4 + m - 2 = k + 2 * m + 2 ∧ k + m + 4 - m - 2 = k + 2 ∧ k + m + 4 + 1 + m - 2 = k + 2 * m + 3 ∧ k + m + 4 + 1 - m - 2 = k + 3 := by omega
  have d := (abs_sub ..).trans (add_le_add ((abs_add_le ..).trans (add_le_add (a (m + 1)) (a (m - 1 : ℤ).natAbs))) ((abs_add_le ..).trans (add_le_add b c)))
  simp only [sqr, ← Nat.cast_add, Int.natAbs_natCast] at d; norm_num [e] at d
  convert! mul_le_mul_of_nonneg_left d (show (0 : ℝ) ≤ 4 * (k + m + 4 : ℕ) by positivity) using 1
  · trans 4 * (k + m + 4 : ℕ) * |2 * dd (h · (k + m + 4) z) m|
    --> ⊢ … = 4 * ↑(k + m + 4) * |2 * dd (fun x => h x (k + m + 4) z) m|
    · simp; /-> ⊢ 8 * (↑k + ↑m + 4) * |dd (fun x => h x (k + m + 4) z) m| = 4 * (↑k + ↑m + 4) * (2 * |dd (fun x => h x (k + m + 4) z) m|) -/ ring
    · congr 2; simp [dd, rDist_eq, H.swap (k + m + 4)]; ring_nf
  --> ⊢ … = 4 * ↑(k + m + 4) * (h (k + m + 2) 0 0 + -(2 * h (k + m + 2 + 1) 0 0) + h (k + m + 2 + 2) 0 0 + (h (k + m + 2) 0 0 + -(2 * h (k + m + 2 + 1) 0 0) + h (k + m + 2 + 2) 0 0) + (onDiag h (k + 2 * m + 2) + -(2 * onDiag h (k + 2 * m + 2 + 2)) + onDiag h (k + 2 * m + 2 + 4) + (onDiag h (k + 2) + -(2 * onDiag h (k + 2 + 2)) + onDiag h (k + 2 + 4))))
  · simp [psi, e']; ring_nf

def square (N : ℕ) (u v : ℕ → ℝ) (f : ℕ → ℕ → ℝ) : ℝ := ∑ y ∈ range N, ∑ z ∈ range N, rMult y * u y * (rMult z * v z) * f y z
def edge (u v : ℕ → ℝ) : ℝ := ∑ i ∈ range rSize, 1 / 2 / rSize * (u (rSize - 1) * v i + u i * v (rSize - 1))
theorem Refl.far_le {u v : ℕ → ℝ} (hu : Antitone u) (hv : Antitone v) (u0 : ∀ i, 0 ≤ u i) (v0 : ∀ i, 0 ≤ v i) {m L : ℕ}
    (hm : m + 4 ≤ rSize) (hL : rSize ≤ L) : |dd (fun x => square L u v (h x) - square rSize u v (h x)) m| ≤ edge u v * psi h m rSize := by
  let f i := u (rSize - 1) * v i + u i * v (rSize - 1)
  have e0 : 0 ≤ edge u v := sum_nonneg fun i _ => by positivity [u0 i, v0 i, u0 (rSize - 1), v0 (rSize - 1)]
  have e1 : ∑ i ∈ range rSize, f i = 2 * rSize * edge u v := by
    rw [edge, ← mul_sum]; have : rSize ≠ 0 := by omega
    --> ⊢ ∑ i ∈ range rSize, f i = 2 * ↑rSize * (1 / 2 / ↑rSize * ∑ i ∈ range rSize, (u (rSize - 1) * v i + u i * v (rSize - 1)))
    field_simp; /-> ⊢ ∑ i ∈ range rSize, f i = ∑ x ∈ range rSize, (u (rSize - 1) * v x + u x * v (rSize - 1)) -/ rfl
  have e2 t (ht : rSize ≤ t) : ∑ i ∈ range t, f i ≤ 2 * t * edge u v := by
    induction t, ht using Nat.le_induction with | base => exact e1.le | succ t ht ih
    --> ih : ∑ i ∈ range t, f i ≤ 2 * ↑t * edge u v  ⊢ ∑ i ∈ range (t + 1), f i ≤ 2 * ↑(t + 1) * edge u v
    have : ∑ _ ∈ range rSize, f t ≤ ∑ i ∈ range rSize, f i := sum_le_sum fun i hi => by
      --> i : ℕ;  hi : i ∈ range rSize  ⊢ f t ≤ f i
      have : i ≤ t := by grind
      simp only [f]; grw [hu this, hv this]; /-> ⊢ 0 ≤ u (rSize - 1) -/ exacts [u0 _, v0 _]
    --> this : ∑ x ∈ range rSize, f t ≤ ∑ i ∈ range rSize, f i
    simp [e1] at this; rw [sum_range_succ]; push_cast; /-> this : ↑rSize * f t ≤ 2 * ↑rSize * edge u v  ⊢ ∑ x ∈ range t, f x + f t ≤ 2 * (↑t + 1) * edge u v -/ nlinarith [show (0 : ℝ) < rSize by simp; /-> ⊢ 0 < rSize -/ omega]
  refine le_trans (b := edge u v * (psi h m rSize - psi h m L)) ?_ (by grw [← H.psi_nonneg (hm.trans hL), sub_zero])
  --> ⊢ |dd (fun x => square L u v (h x) - square rSize u v (h x)) m| ≤ edge u v * (psi h m rSize - psi h m L)
  induction L, hL using Nat.le_induction with | base => simp [dd] | succ t ht ih
  --> t : ℕ;  ht : rSize ≤ t
  --> ih : |dd (fun x => square t u v (h x) - square rSize u v (h x)) m| ≤ edge u v * (psi h m rSize - psi h m t)
  --> ⊢ |dd (fun x => square (t + 1) u v (h x) - square rSize u v (h x)) m| ≤ edge u v * (psi h m rSize - psi h m (t + 1))
  obtain ⟨B, hB⟩ : ∃ B, psi h m t - psi h m (t + 1) = 8 * t * B := ⟨_, (mul_div_cancel₀ _ (by simp; omega)).symm⟩
  have b z : |dd (h · t z) m| ≤ B := le_of_mul_le_mul_left (hB ▸ H.dd_le (hm.trans ht) z) (by simp; /-> z : ℕ  ⊢ 0 < t -/ omega)
  have B0 := (abs_nonneg _).trans (b 0)
  --> B0 : 0 ≤ B
  have c i j (h1 : j ≤ i) : |(u t * v i + u i * v t) * dd (h · t i) m| ≤ f j * B := by
    have := u0 i; have := v0 i; have := u0 j; have := v0 j; have := u0 t; have := v0 t; have h2 : rSize - 1 ≤ t := by omega
    --> this✝⁴ : 0 ≤ u i;  this✝³ : 0 ≤ v i;  this✝² : 0 ≤ u j;  this✝¹ : 0 ≤ v j;  this✝ : 0 ≤ u t
    --> this : 0 ≤ v t
    grw [abs_mul, b, abs_of_nonneg (by positivity), hu h1, hv h1, hu h2, hv h2]
  have t0 : t ≠ 0 := by omega
  have e x : square (t + 1) u v (h x) = square t u v (h x) + 2 * (∑ i ∈ range t, rMult i * ((u t * v i + u i * v t) * h x t i) + (u t * v t + u t * v t) * h x t t) := by
    simp only [square, sum_range_succ, mul_add, add_mul, sum_add_distrib, mul_sum, rMult_pos t0, H.swap' x t]
    simp only [mul_comm, mul_left_comm, mul_assoc]; ring
  have e' (c : ℕ → ℝ) : ∑ i ∈ range t, rMult i * c i + c t = ∑ i ∈ range t, (c i + c (i + 1)) := by
    obtain ⟨t, rfl⟩ := Nat.exists_eq_add_one_of_ne_zero t0
    --> ht : rSize ≤ t + 1
    --> ih : |dd (fun x => square (t + 1) u v (h x) - square rSize u v (h x)) m| ≤ edge u v * (psi h m rSize - psi h m (t + 1))
    --> hB : psi h m (t + 1) - psi h m (t + 1 + 1) = 8 * ↑(t + 1) * B
    --> b : ∀ (z : ℕ), |dd (fun x => h x (t + 1) z) m| ≤ B
    --> c : ∀ (i j : ℕ), j ≤ i → |(u (t + 1) * v i + u i * v (t + 1)) * dd (fun x => h x (t + 1) i) m| ≤ f j * B
    --> t0 : t + 1 ≠ 0
    --> e : ∀ (x : ℕ), square (t + 1 + 1) u v (h x) = square (t + 1) u v (h x) + 2 * (∑ i ∈ range (t + 1), rMult i * ((u (t + 1) * v i + u i * v (t + 1)) * h x (t + 1) i) + (u (t + 1) * v (t + 1) + u (t + 1) * v (t + 1)) * h x (t + 1) (t + 1))
    --> ⊢ ∑ i ∈ range (t + 1), rMult i * c✝ i + c✝ (t + 1) = ∑ i ∈ range (t + 1), (c✝ i + c✝ (i + 1))
    rw [sum_add_distrib, sum_range_succ', sum_range_succ', sum_range_succ]; simp [← mul_sum]; /-> ⊢ 2 * ∑ i ∈ range t, c✝ (i + 1) + c✝ 0 + c✝ (t + 1) = ∑ i ∈ range t, c✝ (i + 1) + c✝ 0 + (∑ i ∈ range t, c✝ (i + 1) + c✝ (t + 1)) -/ ring
  calc _ = |dd (fun x => square t u v (h x) - square rSize u v (h x)) m + 2 * ∑ i ∈ range t,
        ((u t * v i + u i * v t) * dd (h · t i) m + (u t * v (i + 1) + u (i + 1) * v t) * dd (h · t (i + 1)) m)| := by
        simp only [dd, e, e', mul_sub, sum_add_distrib, sum_sub_distrib, mul_left_comm _ (2 : ℝ), ← mul_sum]; congr 1; ring
    _ ≤ _ := by
      grw [abs_add_le, ih, abs_mul, abs_sum_le_sum_abs, sum_le_sum fun i _ => (abs_add_le ..).trans (add_le_add (c i i le_rfl) (c _ i i.le_succ)), sum_add_distrib, ← sum_mul, e2 t ht]
      --> ⊢ edge u v * (psi h m rSize - psi h m t) + |2| * (2 * ↑t * edge u v * B + 2 * ↑t * edge u v * B) ≤ …
      rw [abs_two]; /-> ⊢ edge u v * (psi h m rSize - psi h m t) + 2 * (2 * ↑t * edge u v * B + 2 * ↑t * edge u v * B) ≤ edge u v * (psi h m rSize - psi h m (t + 1)) -/ linear_combination -edge u v * hB
end RP
end Mag
end
end

section -- RP.Heat
/-! Unimodal positive definite functions, a cutoff, and the values of the biharmonic Green function. -/
noncomputable section
namespace Mag.RP
open Numerics Finset Function Filter Topology
variable {p q r : ℤ → ℝ} {f g : Site → ℝ} {ι κ : Type}

structure Nice (p : ℤ → ℝ) : Prop where
  pos : Pos p
  anti (x y : ℤ) : x.natAbs ≤ y.natAbs → p y ≤ p x
  lt : p 1 < p 0
theorem Nice.abs (h : Nice p) (x : ℤ) : p x.natAbs = p x := (h.anti _ _ (by omega)).antisymm (h.anti _ _ (by omega))
theorem Nice.antitone (h : Nice p) : Antitone fun n : ℕ => p n := fun x y => h.anti x y
theorem Nice.zero (h : Nice p) : ∀ᶠ n : ℕ in atTop, p n = 0 :=
  Nat.cofinite_eq_atTop ▸ Nat.cast_injective.tendsto_cofinite.eventually (p := (p · = 0)) h.pos.fin
theorem Nice.nonneg (h : Nice p) (n : ℕ) : 0 ≤ p n := h.antitone.le_of_tendsto (EventuallyEq.tendsto h.zero) n
theorem nice_delta : Nice delta := ⟨pos_delta, by grind [delta], by simp [delta]⟩

def fej (L : ℕ) : (ℤ → ℝ) → ℤ → ℝ := conv (range L) 1 Nat.cast
def sec (L : ℤ) : (ℤ → ℝ) → ℤ → ℝ := conv univ ![1, -1] ![0, L]
theorem sec_apply (L p x) : sec L p x = 2 * p x - p (x + L) - p (x - L) := by simp [sec, conv]; /-> ⊢ p x + -p (x + -L) + (-p (x + L) + p x) = 2 * p x - p (x + L) - p (x - L) -/ ring_nf
theorem sec_comm (K L p) : sec K (fej L p) = fej L (sec K p) := by
  ext x; /-> x : ℤ  ⊢ sec K (fej L p) x = fej L (sec K p) x -/ simp [sec_apply, fej, conv, mul_sum, add_right_comm x K, sub_add_eq_add_sub]
theorem fej_sub (L p x) : fej L p x - fej L p (x + 1) = ∑ j ∈ range L, (p (x - j) - p (x + 1 + j)) := by
  simp only [fej, conv, ← sum_sub_distrib]
  --> ⊢ ∑ x_1 ∈ range L, ∑ x_2 ∈ range L, (1 x_1 * 1 x_2 * p (x + (↑x_1 - ↑x_2)) - 1 x_1 * 1 x_2 * p (x + 1 + (↑x_1 - ↑x_2))) = …
  rw [sum_comm, sum_sub_distrib, ← sum_range_reflect (fun j => p (x + 1 + j)), ← sum_sub_distrib]; congr! 1 with j hj
  --> j : ℕ;  hj : j ∈ range L
  --> ⊢ ∑ x_1 ∈ range L, (1 x_1 * 1 j * p (x + (↑x_1 - ↑j)) - 1 x_1 * 1 j * p (x + 1 + (↑x_1 - ↑j))) = p (x - ↑j) - p (x + 1 + ↑(L - 1 - j))
  rw [mem_range] at hj; /-> hj : j < L -/ convert! sum_range_sub' (fun i => p (x + i - j)) L using 1 <;> [(congr! 1; simp; ring_nf); (congr 2 <;> omega)]
theorem sec_fej (L p) : sec 1 (fej L p) = sec L p := by
  ext x; have a := sum_range_sub (fun j => p (x - j) + p (x + j)) L; have b := fej_sub L p x; have c := fej_sub L p (x - 1)
  --> x : ℤ
  --> a : ∑ i ∈ range L, (p (x - ↑(i + 1)) + p (x + ↑(i + 1)) - (p (x - ↑i) + p (x + ↑i))) = p (x - ↑L) + p (x + ↑L) - (p (x - ↑0) + p (x + ↑0))
  --> b : fej L p x - fej L p (x + 1) = ∑ j ∈ range L, (p (x - ↑j) - p (x + 1 + ↑j))
  --> c : fej L p (x - 1) - fej L p (x - 1 + 1) = ∑ j ∈ range L, (p (x - 1 - ↑j) - p (x - 1 + 1 + ↑j))
  --> ⊢ sec 1 (fej L p) x = sec (↑L) p x
  simp [sec_apply, sum_add_distrib] at *; ring_nf at *; linarith
theorem Nice.fej (h : Nice p) (L : ℕ) : Nice (fej (L + 1) p) := by
  have e (x : ℤ) : RP.fej (L + 1) p x.natAbs = RP.fej (L + 1) p x := by
    obtain e | e := abs_choice x <;> rw [Int.natCast_natAbs, e]
    --> e : |x| = -x  ⊢ RP.fej (L + 1) p (-x) = RP.fej (L + 1) p x
    simp only [RP.fej, conv, ← h.abs (_ + _), Pi.one_apply]; rw [sum_comm]; congr! 5; /-> a✝¹ : x✝¹ ∈ range (L + 1);  a✝ : x✝ ∈ range (L + 1)  ⊢ (-x + (↑x✝ - ↑x✝¹)).natAbs = (x + (↑x✝¹ - ↑x✝)).natAbs -/ omega
  refine ⟨h.pos.conv .., fun x y l => ?_, ?_⟩
  --> x y : ℤ;  l : x.natAbs ≤ y.natAbs  ⊢ RP.fej (L + 1) p y ≤ RP.fej (L + 1) p x
  · rw [← e, ← e x]; refine antitone_nat_of_succ_le (f := fun n => RP.fej _ p n) (fun n => sub_nonneg.1 ?_) l
    --> n : ℕ  ⊢ 0 ≤ RP.fej (L + 1) p ↑n - RP.fej (L + 1) p ↑(n + 1)
    exact (sum_nonneg fun j _ => sub_nonneg.2 (h.anti _ _ (by omega))).trans_eq (fej_sub ..).symm
  --> ⊢ RP.fej (L + 1) p 1 < RP.fej (L + 1) p 0
  · exact sub_pos.1 ((sum_pos' (fun j _ => sub_nonneg.2 (h.anti _ _ (by omega))) ⟨0, by simp [h.lt]⟩).trans_eq (fej_sub _ p 0).symm)

theorem lap_conv (f) : lap f = fun s => ∑ i, conv univ ![1, -1] ![0, unit i] f s := by
  ext s; rw [lap_apply]; congr! 1; simp [conv, sub_eq_add_neg]; /-> s : Site;  x✝ : Fin 3;  a✝ : x✝ ∈ univ  ⊢ 2 * f s + -f (s + unit x✝) + -f (s + -unit x✝) = f s + -f (s + -unit x✝) + (-f (s + unit x✝) + f s) -/ ring
theorem dot_lap (h : HasFiniteSupport f) (g) : dot (lap f) g = dot f (lap g) := by
  simp only [lap_conv, dot_sum fun _ => fin_conv h .., dot_conv h]
  --> ⊢ ∑ x, dot f (conv univ ![1, -1] ![0, unit x] g) = dot f fun s => ∑ i, conv univ ![1, -1] ![0, unit i] g s
  simp only [dot, mul_sum, Summable.tsum_finsetSum fun _ _ => summ h _]
theorem dot_ten_lap (hp : Pos p) (hq : Pos q) (hr : Pos r) (g) :
    dot (ten p q r) (lap g) = dot (ten (sec 1 p) q r) g + dot (ten p (sec 1 q) r) g + dot (ten p q (sec 1 r)) g := by
  have a := (Pos.ten (p := sec 1 p) (hp.conv ..) hq hr).1; have b := (hp.ten (q := sec 1 q) (hq.conv ..) hr).1
  --> a : HasFiniteSupport (ten (sec 1 p) q r);  b : HasFiniteSupport (ten p (sec 1 q) r)
  rw [← dot_lap (hp.ten hq hr).1, ← dot_add a b, ← dot_add (a.fun_add b) (hp.ten (r := sec 1 r) hq (hr.conv ..)).1]
  --> ⊢ dot (lap (ten p q r)) g = dot (fun x => ten (sec 1 p) q r x + ten p (sec 1 q) r x + ten p q (sec 1 r) x) g
  congr; ext s; obtain ⟨x, y, z, rfl⟩ := eta s; simp [lap_vec, ten, sec_apply]; /-> x y z : ℤ  ⊢ 6 * (p x * q y * r z) - p (x + 1) * q y * r z - p (x - 1) * q y * r z - p x * q (y + 1) * r z - p x * q (y - 1) * r z - p x * q y * r (z + 1) - p x * q y * r (z - 1) = (2 * p x - p (x + 1) - p (x - 1)) * q y * r z + p x * (2 * q y - q (y + 1) - q (y - 1)) * r z + p x * q y * (2 * r z - r (z + 1) - r (z - 1)) -/ ring
/-- The ℓ¹ norm of p is at most a. -/
def Nrm (p : ℤ → ℝ) (a : ℝ) : Prop := Pos p ∧ ∀ C c, (∀ x, |c x| ≤ C) → |dot p c| ≤ a * C
theorem Nrm.conv {b} (h : Nrm p b) (s : Finset ι) (a T) : Nrm (conv s a T p) (b * (∑ i ∈ s, |a i|) ^ 2) := ⟨h.1.conv .., fun C c hc => by
  --> ⊢ |dot (RP.conv s a T p) c| ≤ b * (∑ i ∈ s, |a i|) ^ 2 * C
  rw [dot_conv h.1.1, mul_assoc, sq, sum_mul_sum]; refine h.2 _ _ fun x => ?_; simp only [RP.conv, sum_mul]
  --> x : ℤ  ⊢ |∑ i ∈ s, ∑ j ∈ s, a i * a j * c (x + (T i - T j))| ≤ ∑ x ∈ s, ∑ i ∈ s, |a x| * |a i| * C
  grw [abs_sum_le_sum_abs]; gcongr; grw [abs_sum_le_sum_abs]; gcongr; /-> i✝ : ι;  a✝¹ : i✝ ∈ s;  i : ι;  a✝ : i ∈ s  ⊢ |a i✝ * a i * c (x + (T i✝ - T i))| ≤ |a i✝| * |a i| * C -/ grw [abs_mul, abs_mul, hc]⟩

theorem exists_cutoff (hg : BM g) : ∃ χ : ℕ → ℤ → ℝ, (∀ L, Nice (χ L)) ∧ Tendsto (fun L (n : ℕ) => χ L n) atTop (𝓝 1) ∧
    Tendsto (fun L => dot (ten (χ L) (χ L) (χ L)) (lap (lap g))) atTop (𝓝 0) := by
  have ⟨_, C, hC⟩ := hg; have C0 := (abs_nonneg _).trans (hC 0)
  --> meas✝ : Measurable g;  C : ℝ;  hC : ∀ (a : Site), |g a| ≤ C;  C0 : 0 ≤ C
  suffices ∀ L : ℕ, ∃ χ, Nice χ ∧ χ 0 = 1 ∧ (∀ x, |sec 1 χ x| ≤ 16 / (L + 1 : ℕ)) ∧ |dot (ten χ χ χ) (lap (lap g))| ≤ 9216 * C / (L + 1 : ℕ) by
    --> this : ∀ (L : ℕ), ∃ χ, Nice χ ∧ χ 0 = 1 ∧ (∀ (x : ℤ), |sec 1 χ x| ≤ 16 / ↑(L + 1)) ∧ |dot (ten χ χ χ) (lap (lap g))| ≤ 9216 * C / ↑(L + 1)
    choose χ a b c d using this
    --> χ : ℕ → ℤ → ℝ;  a : ∀ (L : ℕ), Nice (χ L);  b : ∀ (L : ℕ), χ L 0 = 1
    --> c : ∀ (L : ℕ) (x : ℤ), |sec 1 (χ L) x| ≤ 16 / ↑(L + 1)
    --> d : ∀ (L : ℕ), |dot (ten (χ L) (χ L) (χ L)) (lap (lap g))| ≤ 9216 * C / ↑(L + 1)
    have z {u : ℕ → ℝ} {C} (h : ∀ L, |u L| ≤ C / (L + 1 : ℕ)) : Tendsto u atTop (𝓝 0) :=
      squeeze_zero_norm h ((tendsto_const_div_atTop_nhds_zero_nat C).comp (tendsto_add_atTop_nat 1))
    refine ⟨χ, a, tendsto_pi_nhds.2 (Nat.twoStepInduction (by simp [b]) ?_ fun n h k => ?_), z d⟩
    --> ⊢ Tendsto (fun i => χ i ↑1) atTop (𝓝 (1 1))
    · convert! ((z (c · 0)).div_const 2).const_sub 1 using 2 <;> simp [sec_apply, b, ← (a _).abs (-1)]; /-> x✝ : ℕ  ⊢ χ x✝ 1 = 1 - (2 - χ x✝ 1 - χ x✝ 1) / 2 -/ ring
    --> n : ℕ;  h : Tendsto (fun i => χ i ↑n) atTop (𝓝 (1 n))
    --> k : Tendsto (fun i => χ i ↑(n + 1)) atTop (𝓝 (1 (n + 1)))
    --> ⊢ Tendsto (fun i => χ i ↑(n + 2)) atTop (𝓝 (1 (n + 2)))
    · convert! ((k.add k).sub h).sub (z (c · (n + 1))) using 2 <;> simp [sec_apply]; /-> ⊢ χ x✝ (↑n + 2) = χ x✝ (↑n + 1) + χ x✝ (↑n + 1) - (2 * χ x✝ (↑n + 1) - χ x✝ (↑n + 1 + 1)) -/ ring_nf
  intro K; have n := (nice_delta.fej K).fej K; have L0 := K.add_one_pos; generalize K + 1 = L at *
  --> K L : ℕ;  n : Nice (fej L (fej L delta));  L0 : 0 < L
  --> ⊢ ∃ χ, Nice χ ∧ χ 0 = 1 ∧ (∀ (x : ℤ), |sec 1 χ x| ≤ 16 / ↑L) ∧ |dot (ten χ χ χ) (lap (lap g))| ≤ 9216 * C / ↑L
  have a {p b} (h : Nrm p b) : Nrm (fej L p) (b * L ^ 2) := by simpa [fej] using h.conv (range L) 1 Nat.cast
  have b {p b K} (h : Nrm p b) : Nrm (sec K p) (b * 4) := by convert! h.conv univ ![1, -1] ![0, K]; /-> ⊢ 4 = (∑ i, |![1, -1] i|) ^ 2 -/ norm_num
  have c : Nrm delta 1 := ⟨pos_delta, by simp +contextual⟩
  have d {p q r a b c} (hp : Nrm p a) (hq : Nrm q b) (hr : Nrm r c) : |dot (ten p q r) g| ≤ a * (b * (c * C)) :=
    dot_ten (hp.1.ten hq.1 hr.1).1 g ▸ hp.2 _ _ fun _ => hq.2 _ _ fun _ => hr.2 _ _ fun _ => hC _
  have e1 : Nrm (sec 1 (fej L (fej L delta))) (1 * L ^ 2 * 4) := by rw [sec_fej]; /-> ⊢ Nrm (sec (↑L) (fej L delta)) (1 * ↑L ^ 2 * 4) -/ exact b (a c)
  have e2 : Nrm (sec 1 (sec 1 (fej L (fej L delta)))) (1 * 4 * 4) := by rw [sec_fej, sec_comm, sec_fej]; /-> ⊢ Nrm (sec (↑L) (sec (↑L) delta)) (1 * 4 * 4) -/ exact b (b c)
  have e0 := a (a c); set p := fej L (fej L delta) with hp
  have l : L ^ 3 / 4 ≤ p 0 := by
    have e : dot p 1 = L ^ 4 := by rw [hp, fej, dot_conv (pos_delta.conv ..).1, dot_conv c.1.1]; simp [conv]; /-> ⊢ ↑L * (↑L * (↑L * ↑L)) = ↑L ^ 4 -/ ring
    rw [dot, tsum_eq_sum (s := Ico (-(2 * L : ℕ) : ℤ) (2 * L : ℕ))] at e
    --> e : ∑ b ∈ Ico (-↑(2 * L)) ↑(2 * L), p b * 1 b = ↑L ^ 4
    · have := e.ge.trans (sum_le_card_nsmul _ _ (p 0) fun x _ => by simpa using n.2 0 x)
      --> this : ↑L ^ 4 ≤ #(Ico (-↑(2 * L)) ↑(2 * L)) • p 0
      rw [Int.card_Ico, sub_neg_eq_add, ← Nat.cast_add, Int.toNat_natCast] at this; simp at this; /-> this : ↑L ^ 4 ≤ (2 * ↑L + 2 * ↑L) * p 0 -/ nlinarith [show (0 : ℝ) < L by simpa]
    --> e : ∑' (x : ℤ), p x * 1 x = ↑L ^ 4  ⊢ ∀ b ∉ Ico (-↑(2 * L)) ↑(2 * L), p b * 1 b = 0
    intro x hx; simp only [p, fej, conv, Pi.one_apply, one_mul, mul_one]
    --> x : ℤ;  hx : x ∉ Ico (-↑(2 * L)) ↑(2 * L)
    --> ⊢ ∑ x_1 ∈ range L, ∑ x_2 ∈ range L, ∑ x_3 ∈ range L, ∑ x_4 ∈ range L, delta (x + (↑x_1 - ↑x_2) + (↑x_3 - ↑x_4)) = 0
    iterate 4 refine sum_eq_zero fun _ _ => ?_
    --> x✝⁶ : x✝⁷ ∈ range L;  x✝⁴ : x✝⁵ ∈ range L;  x✝² : x✝³ ∈ range L;  x✝ : x✝¹ ∈ range L
    --> ⊢ delta (x + (↑x✝⁷ - ↑x✝⁵) + (↑x✝³ - ↑x✝¹)) = 0
    exact if_neg (by grind)
  have p0 : 0 < p 0 := l.trans_lt' (by positivity)
  refine ⟨fun x => (p 0)⁻¹ * p x, ⟨n.1.mul (by positivity), fun x y h => by grw [n.2 x y h], by gcongr; exact n.3⟩, by field_simp, fun x => ?_, ?_⟩
  --> x : ℤ  ⊢ |sec 1 (fun x => (p 0)⁻¹ * p x) x| ≤ 16 / ↑L
  · have := e1.2 1 (fun y => if y = x then 1 else 0) (fun _ => by split_ifs <;> simp)
    --> this : |dot (sec 1 p) fun y => if y = x then 1 else 0| ≤ 1 * ↑L ^ 2 * 4 * 1
    simp [dot, sec_apply] at this; simp only [sec_apply, mul_left_comm (2 : ℝ), ← mul_sub]
    --> this : |2 * p x - p (x + 1) - p (x - 1)| ≤ ↑L ^ 2 * 4
    --> ⊢ |(p 0)⁻¹ * (2 * p x - p (x + 1) - p (x - 1))| ≤ 16 / ↑L
    grw [abs_mul, this, abs_inv, abs_of_pos p0, ← l]; field_simp; /-> ⊢ 4 ^ 2 ≤ 16 -/ norm_num
  --> ⊢ |dot (ten (fun x => (p 0)⁻¹ * p x) (fun x => (p 0)⁻¹ * p x) fun x => (p 0)⁻¹ * p x) (lap (lap g))| ≤ 9216 * C / ↑L
  · rw [show ten _ _ _ = fun s => (p 0)⁻¹ ^ 3 * ten p p p s by ext; simp only [ten]; ring, dot_mul, abs_mul, abs_of_pos (by positivity)]
    --> ⊢ (p 0)⁻¹ ^ 3 * |dot (ten p p p) (lap (lap g))| ≤ 9216 * C / ↑L
    simp only [dot_ten_lap, e0.1, e1.1, e2.1]
    --> ⊢ (p 0)⁻¹ ^ 3 * |dot (ten (sec 1 (sec 1 p)) p p) g + dot (ten (sec 1 p) (sec 1 p) p) g + dot (ten (sec 1 p) p (sec 1 p)) g + (dot (ten (sec 1 p) (sec 1 p) p) g + dot (ten p (sec 1 (sec 1 p)) p) g + dot (ten p (sec 1 p) (sec 1 p)) g) + (dot (ten (sec 1 p) p (sec 1 p)) g + dot (ten p (sec 1 p) (sec 1 p)) g + dot (ten p p (sec 1 (sec 1 p))) g)| ≤ 9216 * C / ↑L
    grw [abs_add_three, abs_add_three, abs_add_three, abs_add_three, d e2 e0 e0, d e0 e2 e0, d e0 e0 e2, d e1 e1 e0, d e1 e0 e1, d e0 e1 e1, ← l]
    apply le_of_eq; field_simp; /-> ⊢ 4 ^ 5 * C * (1 + 1 + 1) ^ 2 = C * 9216 -/ ring

theorem ces_le (Λ : (Site → ℝ) →ₗ[ℝ] ℝ) (h : ∀ p q r, Nice p → Nice q → Nice r → dot (ten p q r) f ≤ Λ (ten p q r)) (K) :
    ces K f 0 ≤ Λ (ces K delta) := by
  simp only [ces, map_smul, map_sum, Pi.smul_apply, Finset.sum_apply, smul_eq_mul]; gcongr with N - n -
  --> N n : ℕ  ⊢ (walk n) f 0 ≤ Λ ((walk n) delta)
  suffices ∀ p q r, Nice p → Nice q → Nice r → dot (ten p q r) (walk n f) ≤ Λ (walk n (ten p q r)) by
    --> this : ∀ (p q r : ℤ → ℝ), Nice p → Nice q → Nice r → dot (ten p q r) ((walk n) f) ≤ Λ ((walk n) (ten p q r))
    have e : ten delta delta delta = delta := by ext s; obtain ⟨x, y, z, rfl⟩ := eta s; simp [ten, delta]; /-> x y z : ℤ  ⊢ (((if x = 0 then 1 else 0) * if y = 0 then 1 else 0) * if z = 0 then 1 else 0) = if x = 0 ∧ y = 0 ∧ z = 0 then 1 else 0 -/ grind
    simpa [e] using this _ _ _ nice_delta nice_delta nice_delta
  induction n with | zero => exact h | succ n ih
  --> ih : ∀ (p q r : ℤ → ℝ), Nice p → Nice q → Nice r → dot (ten p q r) ((walk n) f) ≤ Λ ((walk n) (ten p q r))
  --> ⊢ ∀ (p q r : ℤ → ℝ), Nice p → Nice q → Nice r → dot (ten p q r) ((walk (n + 1)) f) ≤ Λ ((walk (n + 1)) (ten p q r))
  intro p q r hp hq hr
  --> p q r : ℤ → ℝ;  hp : Nice p;  hq : Nice q;  hr : Nice r
  have e : ten p q r - (1 / 12 : ℝ) • lap (ten p q r) = (1 / 12 : ℝ) • (ten (fej 2 p) q r + ten p (fej 2 q) r + ten p q (fej 2 r)) := by
    ext s; obtain ⟨x, y, z, rfl⟩ := eta s; simp [ten, lap_vec, fej, conv, sum_range_succ]; /-> x y z : ℤ  ⊢ p x * q y * r z - 12⁻¹ * (6 * (p x * q y * r z) - p (x + 1) * q y * r z - p (x - 1) * q y * r z - p x * q (y + 1) * r z - p x * q (y - 1) * r z - p x * q y * r (z + 1) - p x * q y * r (z - 1)) = 12⁻¹ * ((p x + p (x + -1) + (p (x + 1) + p x)) * q y * r z + p x * (q y + q (y + -1) + (q (y + 1) + q y)) * r z + p x * q y * (r z + r (z + -1) + (r (z + 1) + r z))) -/ ring_nf
  have s {p q r} (hp : Nice p) (hq : Nice q) (hr : Nice r) : HasSum _ (dot (ten p q r) (walk n f)) := (summ (hp.1.ten hq.1 hr.1).1 _).hasSum
  --> s : ∀ {p q r : ℤ → ℝ}, Nice p → Nice q → Nice r → HasSum (fun x => ten p q r x * (walk n) f x) (dot (ten p q r) ((walk n) f))
  have := (((s hp hq hr).mul_left 12).sub (((s (hp.fej 1) hq hr).add (s hp (hq.fej 1) hr)).add (s hp hq (hr.fej 1)))).tsum_eq
  --> this : ∑' (b : Site), (12 * (ten p q r b * (walk n) f b) - (ten (fej (1 + 1) p) q r b * (walk n) f b + ten p (fej (1 + 1) q) r b * (walk n) f b + ten p q (fej (1 + 1) r) b * (walk n) f b)) = 12 * dot (ten p q r) ((walk n) f) - (dot (ten (fej (1 + 1) p) q r) ((walk n) f) + dot (ten p (fej (1 + 1) q) r) ((walk n) f) + dot (ten p q (fej (1 + 1) r)) ((walk n) f))
  have a := (hp.1.ten hq.1 hr.1).1
  --> a : HasFiniteSupport (ten p q r)
  have b : dot (ten p q r) (lap (walk n f)) = _ := (dot_lap a _).symm.trans <| .trans (tsum_congr fun s => by
    --> s : Site
    --> ⊢ lap (ten p q r) s * (walk n) f s = 12 * (ten p q r s * (walk n) f s) - (ten (fej (1 + 1) p) q r s * (walk n) f s + ten p (fej (1 + 1) q) r s * (walk n) f s + ten p q (fej (1 + 1) r) s * (walk n) f s)
    have := congr($e s); dsimp at this; linear_combination -12 * walk n f s * this) this
  --> b : dot (ten p q r) (lap ((walk n) f)) = 12 * dot (ten p q r) ((walk n) f) - (dot (ten (fej (1 + 1) p) q r) ((walk n) f) + dot (ten p (fej (1 + 1) q) r) ((walk n) f) + dot (ten p q (fej (1 + 1) r)) ((walk n) f))
  have c : dot (ten p q r) (walk (n + 1) f) = dot (ten p q r) (walk n f) - 1 / 12 * dot (ten p q r) (lap (walk n f)) := by
    simp only [dot, walk_succ, mul_sub, (summ a _).tsum_sub (summ a _)]; /-> ⊢ ∑' (b : Site), ten p q r b * (walk n) f b - ∑' (b : Site), ten p q r b * (1 / 12 * lap ((walk n) f) b) = ∑' (b : Site), ten p q r b * (walk n) f b - 1 / 12 * ∑' (x : Site), ten p q r x * lap ((walk n) f) x -/ simp only [mul_left_comm _ (1 / 12 : ℝ), tsum_mul_left]
  rw [c, b, show walk (n + 1) (ten p q r) = _ from congrArg (walk n) e]; simp only [map_smul, map_add, smul_eq_mul]
  --> ⊢ dot (ten p q r) ((walk n) f) - 1 / 12 * (12 * dot (ten p q r) ((walk n) f) - (dot (ten (fej (1 + 1) p) q r) ((walk n) f) + dot (ten p (fej (1 + 1) q) r) ((walk n) f) + dot (ten p q (fej (1 + 1) r)) ((walk n) f))) ≤ 1 / 12 * (Λ ((walk n) (ten (fej 2 p) q r)) + Λ ((walk n) (ten p (fej 2 q) r)) + Λ ((walk n) (ten p q (fej 2 r))))
  linarith [ih _ _ _ (hp.fej 1) hq hr, ih _ _ _ hp (hq.fej 1) hr, ih _ _ _ hp hq (hr.fej 1)]

theorem tendsto_pot [Lat.Spec] (x y z) : ∃ v, Ball v (rF · x y z) ∧ Tendsto (fun K => arr (ces K delta) x y z - arr (ces K delta) 0 0 0) atTop (𝓝 v) := by
  have g x y z : Ball (arr green x y z) (rG · x y z) := ball_green x y z
  have l x y z : ∃ v, Ball v (rLine · x y z) ∧ Tendsto (fun K => arr (ces K delta) x y z - arr (ces K delta) y z (x % 2)) atTop (𝓝 v) := by
    refine ⟨_, .sum fun _ => (g ..).sc, (tendsto_finsetSum _ fun _ _ => tendsto_step ..).congr fun K => ?_⟩
    --> K : ℕ
    --> ⊢ ∑ c ∈ range (x / 2), (arr (ces K delta) (x % 2 + 2 * c + 2) y z - arr (ces K delta) (x % 2 + 2 * c) y z) = …
    refine (sum_range_sub (fun i => arr _ (x % 2 + 2 * i) y z) _).trans ?_
    --> ⊢ arr (ces K delta) (x % 2 + 2 * (x / 2)) y z - arr (ces K delta) (x % 2 + 2 * 0) y z = …
    simp only [Nat.mod_add_div, arr, (cubic_ces K).3 y _ z, (cubic_ces K).2 _ y]; /-> ⊢ ces K delta ![↑x, ↑y, ↑z] - ces K delta ![↑(x % 2 + 2 * 0), ↑y, ↑z] = ces K delta ![↑x, ↑y, ↑z] - ces K delta ![↑(x % 2), ↑y, ↑z] -/ rfl
  have ⟨_, a, a'⟩ := l x y z; have ⟨_, b, b'⟩ := l y z (x % 2); have ⟨_, c, c'⟩ := l z (x % 2) (y % 2); have m (x : ℕ) := x.mod_lt two_pos
  --> w✝² : ℝ;  a : Ball w✝² fun x_1 => rLine x_1 x y z
  --> a' : Tendsto (fun K => arr (ces K delta) x y z - arr (ces K delta) y z (x % 2)) atTop (𝓝 w✝²)
  --> w✝¹ : ℝ;  b : Ball w✝¹ fun x_1 => rLine x_1 y z (x % 2)
  --> b' : Tendsto (fun K => arr (ces K delta) y z (x % 2) - arr (ces K delta) z (x % 2) (y % 2)) atTop (𝓝 w✝¹)
  --> w✝ : ℝ;  c : Ball w✝ fun x_1 => rLine x_1 z (x % 2) (y % 2)
  --> c' : Tendsto (fun K => arr (ces K delta) z (x % 2) (y % 2) - arr (ces K delta) (x % 2) (y % 2) (z % 2)) atTop (𝓝 w✝)
  --> m : ∀ (x : ℕ), x % 2 < 2
  exact ⟨_, ((a.add b).add c).add ((g ..).sc.add (g ..).sc), (((a'.add b').add c').add (by simpa only [zero_mul, add_zero] using tendsto_base (m x) (m y) (m z) 0)).congr (by simp)⟩
end RP
end Mag
end
end

section -- RP.Clip
/-! The pairing of h with a product of nice functions is at most a local linear functional of the product. -/
noncomputable section
namespace Mag.RP
open Numerics Finset Function Filter Topology
variable {h : Arr} (c d : Arr) (k : ℝ) (u v w : ℕ → ℝ)

def pair (h c : Arr) : ℝ := ∑ x ∈ range rSize, ∑ y ∈ range rSize, ∑ z ∈ range rSize, c x y z * h x y z
@[simp] theorem pair_add : pair h (fun x y z => c x y z + d x y z) = pair h c + pair h d := by simp [pair, add_mul, sum_add_distrib]
@[simp] theorem pair_sub : pair h (fun x y z => c x y z - d x y z) = pair h c - pair h d := by simp [pair, sub_mul]
@[simp] theorem pair_mul : pair h (fun x y z => k * c x y z) = k * pair h c := by simp [pair, mul_assoc, mul_sum]
@[simp] theorem pair_sum (s) (c : ℕ → Arr) : pair h (fun x y z => ∑ i ∈ s, c i x y z) = ∑ i ∈ s, pair h (c i) := by
  simp only [pair, sum_mul, sum_comm (t := s)]
theorem pair_del {x y z} (a : x < rSize ∧ y < rSize ∧ z < rSize) : pair h (rDel x y z) = h x y z := by simp [pair, rDel, ite_and, a]
theorem Refl.pair_swap (H : Refl h) : pair h (fun x y z => c y x z) = pair h c := by
  rw [pair, pair, sum_comm]; congr! 4; /-> x✝² : ℕ;  a✝² : x✝² ∈ range rSize;  x✝¹ : ℕ;  a✝¹ : x✝¹ ∈ range rSize;  x✝ : ℕ;  a✝ : x✝ ∈ range rSize  ⊢ h x✝¹ x✝² x✝ = h x✝² x✝¹ x✝ -/ apply H.swap
theorem Refl.pair_swap' (H : Refl h) : pair h (fun x y z => c x z y) = pair h c := by
  rw [pair, pair]; congr! 1; rw [sum_comm]; congr! 3; /-> x✝² : ℕ;  a✝² : x✝² ∈ range rSize;  x✝¹ : ℕ;  a✝¹ : x✝¹ ∈ range rSize;  x✝ : ℕ;  a✝ : x✝ ∈ range rSize  ⊢ h x✝² x✝ x✝¹ = h x✝² x✝¹ x✝ -/ apply H.swap'
theorem Refl.pair_rot (H : Refl h) : pair h (fun x y z => c y z x) = pair h c := (H.pair_swap _).trans (H.pair_swap' c)
theorem Refl.pair_rot' (H : Refl h) : pair h (fun x y z => c z x y) = pair h c := (H.pair_swap' _).trans (H.pair_swap c)

def avg : ℝ := ∑ x ∈ range rCut, rMult x / rLen * u x
def cov : ℝ := ∑ x ∈ range rCut, rMult x * (u x - avg u) * v x
def ee (m : ℕ) : ℝ := ∑ k ∈ range m, ∑ j ∈ range (k + 1), rMult j / 2 * u j
def near : Arr := fun x y z => rIn x * (rMult x * (u x - avg u) * (rMult y * v y * (rMult z * w z)))
def slab : Arr := fun x y z => near u v w x y z - k * edge v w * cov u (rE · x y z)
def av1 (y z : ℕ) : ℝ := avg (c · y z)
def av2 (z : ℕ) : ℝ := avg (av1 c · z)
def vee (m : ℕ) : ℝ := ∑ i ∈ range rSize, 1 / 2 / rSize * (c m (rSize - 1) i + c m i (rSize - 1) + av1 c m (rSize - 1) + av1 c m i) + av2 c m
def coef : Arr := fun x y z => rMult x * rMult y * rMult z * (rIn x * c x y z + (rIn y - rIn x) * av1 c y z + (rIn z - rIn y) * av2 c z - rIn z * avg (av2 c ·))
  + ∑ m ∈ range rCut, rMult m * rE m x y z * (avg (vee c ·) + -1 * vee c m)

variable [F : Fact RP.Num.Facts]
theorem rLen_pos : 0 < rLen := sum_pos' (fun _ _ => rMult_nonneg _) ⟨0, mem_range.2 (by linarith [F.out.1.1]), by simp⟩
@[simp] theorem avg_const : avg (fun _ => k) = k := by rw [avg, ← sum_mul, ← sum_div, ← rLen, div_self rLen_pos.ne', one_mul]
@[simp] theorem avg_add : avg (fun x => u x + v x) = avg u + avg v := by simp [avg, mul_add, sum_add_distrib]
@[simp] theorem avg_mul : avg (fun x => k * u x) = k * avg u := by simp [avg, mul_sum, mul_left_comm k]
@[simp] theorem avg_mul' : avg (fun x => u x * k) = avg u * k := by simp [mul_comm _ k]
theorem sub_avg : k - avg u = ∑ x ∈ range rCut, rMult x / rLen * (k - u x) := by
  simp only [mul_sub, sum_sub_distrib]; congr; /-> ⊢ k = ∑ x ∈ range rCut, rMult x / rLen * k -/ exact (avg_const k).symm
theorem cov_nonneg {u v : ℕ → ℝ} (hu : Antitone u) (hv : ∀ m, m + 1 < rCut → v (m + 1) ≤ v m) : 0 ≤ cov u v := by
  have m x y (l : x ≤ y) : y < rCut → v y ≤ v x := by induction y, l using Nat.le_induction <;> grind
  suffices 0 ≤ cov u v + cov u v by linarith
  simp only [cov, sub_avg, mul_sum, sum_mul]; nth_rw 1 [sum_comm]; simp only [← sum_add_distrib]
  --> ⊢ 0 ≤ ∑ x ∈ range rCut, ∑ x_1 ∈ range rCut, (rMult x_1 * (rMult x / rLen * (u x_1 - u x)) * v x_1 + rMult x * (rMult x_1 / rLen * (u x - u x_1)) * v x)
  refine sum_nonneg fun x hx => sum_nonneg fun y hy => ?_
  --> x : ℕ;  hx : x ∈ range rCut;  y : ℕ;  hy : y ∈ range rCut
  --> ⊢ 0 ≤ rMult y * (rMult x / rLen * (u y - u x)) * v y + rMult x * (rMult y / rLen * (u x - u y)) * v x
  have : 0 ≤ (u x - u y) * (v x - v y) := by obtain l | l := le_total x y <;> nlinarith [hu l, m _ _ l (mem_range.1 ‹_›)]
  have a := rMult_nonneg x; have b := rMult_nonneg y; have c := rLen_pos
  --> a : 0 ≤ rMult x;  b : 0 ≤ rMult y;  c : 0 < rLen
  linear_combination rMult x * rMult y / rLen * this
theorem cov_le {u v w : ℕ → ℝ} {e : ℝ} (hu : Antitone u) (hk : |k| = 1) (h : ∀ m, m + 1 < rCut → |dd v m| ≤ e * w m) :
    e * cov u (ee w) ≤ k * cov u v := by
  have d m : v m - v (m + 1) = ∑ j ∈ range (m + 1), rMult j / 2 * dd v j := by
    induction m with | zero => simp [dd, rDist]; ring | succ m ih => rw [sum_range_succ, ← ih]; simp [dd, rDist]; /-> ih : v m - v (m + 1) = ∑ j ∈ range (m + 1), rMult j / 2 * dd v j  ⊢ v (m + 1) - v (m + 1 + 1) = 2 * v (m + 1) - v (m + 1 + 1) - v (m + 1) -/ ring
  refine sub_nonneg.1 ((cov_nonneg (v := fun m => k * v m - e * ee w m) hu fun m hm => ?_).trans_eq ?_)
  --> m : ℕ;  hm : m + 1 < rCut  ⊢ k * v (m + 1) - e * ee w (m + 1) ≤ k * v m - e * ee w m
  · suffices -k * (v m - v (m + 1)) ≤ e * ∑ j ∈ range (m + 1), rMult j / 2 * w j by rw [ee, ee, sum_range_succ]; /-> this : -k * (v m - v (m + 1)) ≤ e * ∑ j ∈ range (m + 1), rMult j / 2 * w j  ⊢ k * v (m + 1) - e * (∑ x ∈ range m, ∑ j ∈ range (x + 1), rMult j / 2 * w j + ∑ j ∈ range (m + 1), rMult j / 2 * w j) ≤ k * v m - e * ∑ k ∈ range m, ∑ j ∈ range (k + 1), rMult j / 2 * w j -/ linarith
    rw [d, mul_sum, mul_sum]; refine sum_le_sum fun j hj => ?_; have := rMult_nonneg j
    --> j : ℕ;  hj : j ∈ range (m + 1);  this : 0 ≤ rMult j
    --> ⊢ -k * (rMult j / 2 * dd v j) ≤ e * (rMult j / 2 * w j)
    grw [mul_left_comm, mul_left_comm e, ← h j (by grind), le_abs_self (-k * _)]; /-> ⊢ rMult j / 2 * |-k * dd v j| ≤ rMult j / 2 * |dd v j| -/ simp [hk]
  --> ⊢ (cov u fun m => k * v m - e * ee w m) = k * cov u v - e * cov u (ee w)
  · simp only [cov, mul_sum, ← sum_sub_distrib]; congr! 1; /-> x✝ : ℕ;  a✝ : x✝ ∈ range rCut  ⊢ rMult x✝ * (u x✝ - avg u) * (k * v x✝ - e * ee w x✝) = k * (rMult x✝ * (u x✝ - avg u) * v x✝) - e * (rMult x✝ * (u x✝ - avg u) * ee w x✝) -/ ring
theorem pair_slab : pair h (slab k u v w) = cov u (fun x => square rSize v w (h x)) - k * edge v w * cov u (ee (psi h · rSize)) := by
  have e m : rE m = fun x y z => ee (rPsi · x y z) m := by ext x y z; cases z; rfl; /-> x y : ℕ  ⊢ rE m x y (n✝ + 1) = ee (fun x_1 => rPsi x_1 x y (n✝ + 1)) m -/ simp [rE, ee, rPsi, rDel]
  have ⟨_, _⟩ := F.out.1; unfold slab cov; simp only [e, ee, pair_sub, pair_mul, pair_sum]; congr 1
  --> left✝ : 2 ≤ rCut;  right✝ : rCut + 2 ≤ rSize
  --> ⊢ pair h (near u v w) = ∑ x ∈ range rCut, rMult x * (u x - avg u) * square rSize v w (h x)
  · simp [pair, near, rIn, square, mul_sum, mul_assoc, ← sum_filter]; congr 1; /-> ⊢ {a ∈ range rSize | a < rCut} = range rCut -/ grind
  --> left✝ : 2 ≤ rCut;  right✝ : rCut + 2 ≤ rSize
  --> ⊢ k * edge v w * ∑ x ∈ range rCut, rMult x * (u x - avg u) * ∑ x ∈ range x, ∑ x ∈ range (x + 1), rMult x / 2 * pair h (rPsi x) = k * edge v w * ∑ x ∈ range rCut, rMult x * (u x - avg u) * ∑ x ∈ range x, ∑ x ∈ range (x + 1), rMult x / 2 * psi h x rSize
  · congr! 3 with m a; refine sum_congr rfl fun k b => sum_congr rfl fun j c => ?_; simp only [mem_range] at a b c; unfold rPsi psi
    --> m k j : ℕ;  a : m < rCut;  b : k < m;  c : j < k + 1  ⊢ (long)
    simp (disch := omega) only [pair_add, pair_sub, pair_mul, pair_del, onDiag]

variable {p q r χ : ℤ → ℝ} (H : Refl h)
def pairing (h : Arr) (p q r : ℤ → ℝ) : ℝ := dot p fun x => dot q fun y => dot r fun z => h x.natAbs y.natAbs z.natAbs
theorem Nice.ev (h : Nice p) : ∀ᶠ L in atTop, ∀ c : ℕ → ℝ, dot p (c ·.natAbs) = ∑ n ∈ range L, rMult n * p n * c n :=
  (eventually_forall_ge_atTop.2 h.zero).mono fun L z c => by
    --> ⊢ (dot p fun x => c x.natAbs) = ∑ n ∈ range L, rMult n * p ↑n * c n
    simpa only [h.abs, mul_assoc, dot] using tsum_natAbs (fun n => p n * c n) fun n l => by rw [z n l, zero_mul]
theorem Nice.lt_avg (h : Nice p) {x : ℕ} (hx : rCut ≤ x) : p x < avg (p ·) := by
  have := F.out.1.1; rw [← sub_neg, sub_avg]
  --> this : 2 ≤ rCut  ⊢ ∑ x_1 ∈ range rCut, rMult x_1 / rLen * (p ↑x - p ↑x_1) < 0
  refine sum_neg' (fun i _ => mul_nonpos_of_nonneg_of_nonpos (div_nonneg (rMult_nonneg _) rLen_pos.le) (sub_nonpos.2 (h.antitone (by grind)))) ⟨0, by grind, ?_⟩
  --> ⊢ rMult 0 / rLen * (p ↑x - p ↑0) < 0
  exact mul_neg_of_pos_of_neg (by simp [rLen_pos]) (sub_neg.2 ((h.anti _ _ (by omega)).trans_lt h.lt))
include H
theorem Refl.step (hp : Nice p) (hq : Nice q) (hr : Nice r) (hχ : Nice χ) (e : k * avg (χ ·) = avg (p ·)) (l : ∀ x : ℕ, rCut ≤ x → p x ≤ k * χ x) :
    pairing h p q r ≤ pair h (slab 1 (p ·) (q ·) (r ·)) + k * (pairing h q r χ - pair h (slab (-1) (χ ·) (q ·) (r ·))) := by
  have ⟨_, _⟩ := F.out.1
  --> left✝ : 2 ≤ rCut;  right✝ : rCut + 2 ≤ rSize
  have ⟨L, hL, ep, eq, er, eχ⟩ := ((eventually_ge_atTop rSize).and (hp.ev.and (hq.ev.and (hr.ev.and hχ.ev)))).exists
  --> L : ℕ;  hL : rSize ≤ L
  --> ep : ∀ (c : ℕ → ℝ), (dot p fun x => c x.natAbs) = ∑ n ∈ range L, rMult n * p ↑n * c n
  --> eq : ∀ (c : ℕ → ℝ), (dot q fun x => c x.natAbs) = ∑ n ∈ range L, rMult n * q ↑n * c n
  --> er : ∀ (c : ℕ → ℝ), (dot r fun x => c x.natAbs) = ∑ n ∈ range L, rMult n * r ↑n * c n
  --> eχ : ∀ (c : ℕ → ℝ), (dot χ fun x => c x.natAbs) = ∑ n ∈ range L, rMult n * χ ↑n * c n
  let c L x := square L (q ·) (r ·) (h x)
  have e1 x : dot q (fun y => dot r fun z => h x y.natAbs z.natAbs) = c L x := by
    rw [eq fun y => dot r fun z => h x y z.natAbs]; /-> ⊢ (∑ n ∈ range L, rMult n * q ↑n * dot r fun z => h x n z.natAbs) = c L x -/ simp only [er, c, square, mul_sum, mul_assoc]
  have e2 : pairing h q r χ = ∑ x ∈ range L, rMult x * χ x * c L x := by
    rw [pairing, eq fun x => dot r fun y => dot χ fun z => h x y.natAbs z.natAbs]
    --> ⊢ (∑ n ∈ range L, rMult n * q ↑n * dot r fun y => dot χ fun z => h n y.natAbs z.natAbs) = …
    simp only [fun x => er fun y => dot χ fun z => h x y z.natAbs]; simp only [eχ, c, square, mul_sum]
    --> ⊢ ∑ x ∈ range L, ∑ x_1 ∈ range L, ∑ i ∈ range L, rMult x * q ↑x * (rMult x_1 * r ↑x_1 * (rMult i * χ ↑i * h x x_1 i)) = ∑ x ∈ range L, ∑ x_1 ∈ range L, ∑ i ∈ range L, rMult x * χ ↑x * (rMult x_1 * q ↑x_1 * (rMult i * r ↑i) * h x x_1 i)
    rw [sum_comm_cycle]; congr! 3; rw [H.swap', H.swap]; /-> a✝² : x✝² ∈ range L;  a✝¹ : x✝¹ ∈ range L;  a✝ : x✝ ∈ range L  ⊢ rMult x✝¹ * q ↑x✝¹ * (rMult x✝ * r ↑x✝ * (rMult x✝² * χ ↑x✝² * h x✝² x✝¹ x✝)) = rMult x✝² * χ ↑x✝² * (rMult x✝¹ * q ↑x✝¹ * (rMult x✝ * r ↑x✝) * h x✝² x✝¹ x✝) -/ ring
  have c0 x (hx : 2 ≤ x) : 0 ≤ c L x := by
    rw [← e1, show x = x / 2 - 1 + (x / 2 - 1) + (x % 2 + 2) by omega]
    --> ⊢ 0 ≤ dot q fun y => dot r fun z => h (x / 2 - 1 + (x / 2 - 1) + (x % 2 + 2)) y.natAbs z.natAbs
    exact (((H.axis (x % 2) (by omega)).kpos hq.1 hr.1).self (x / 2 - 1) :)
  have a {p} k (hp : Nice p) hk := cov_le k hp.antitone hk fun m _ => H.far_le (m := m) hq.antitone hr.antitone hq.nonneg hr.nonneg (by omega) hL
  --> a : ∀ {p : ℤ → ℝ} (k : ℝ), Nice p → |k| = 1 → (edge (fun n => q ↑n) fun n => r ↑n) * cov (fun n => p ↑n) (ee fun m => psi h m rSize) ≤ k * cov (fun n => p ↑n) fun x => square L (fun n => q ↑n) (fun n => r ↑n) (h x) - square rSize (fun n => q ↑n) (fun n => r ↑n) (h x)
  have a1 := a (-1) hp (by simp); have a2 := a 1 hχ abs_one
  --> a1 : (edge (fun n => q ↑n) fun n => r ↑n) * cov (fun n => p ↑n) (ee fun m => psi h m rSize) ≤ -1 * cov (fun n => p ↑n) fun x => square L (fun n => q ↑n) (fun n => r ↑n) (h x) - square rSize (fun n => q ↑n) (fun n => r ↑n) (h x)
  --> a2 : (edge (fun n => q ↑n) fun n => r ↑n) * cov (fun n => χ ↑n) (ee fun m => psi h m rSize) ≤ 1 * cov (fun n => χ ↑n) fun x => square L (fun n => q ↑n) (fun n => r ↑n) (h x) - square rSize (fun n => q ↑n) (fun n => r ↑n) (h x)
  have k0 : 0 ≤ k := by nlinarith [hp.lt_avg le_rfl, hχ.lt_avg le_rfl, hp.nonneg rCut, hχ.nonneg rCut]
  have b : k * cov (χ ·) (c L) - cov (p ·) (c L) ≤ ∑ x ∈ range L, rMult x * (k * χ x - p x) * c L x := by
    refine le_of_eq_of_le ?_ (sum_le_sum_of_subset_of_nonneg (s := range rCut) (by simp; omega) fun x _ hx => ?_)
    --> ⊢ … = ∑ i ∈ range rCut, rMult i * (k * χ ↑i - p ↑i) * c L i
    · simp only [cov, mul_sum, ← sum_sub_distrib, ← e]; congr! 1; /-> a✝ : x✝ ∈ range rCut  ⊢ k * (rMult x✝ * (χ ↑x✝ - avg fun x => χ ↑x) * c L x✝) - rMult x✝ * (p ↑x✝ - k * avg fun x => χ ↑x) * c L x✝ = rMult x✝ * (k * χ ↑x✝ - p ↑x✝) * c L x✝ -/ ring
    --> x : ℕ;  x✝ : x ∈ range L;  hx : x ∉ range rCut  ⊢ 0 ≤ rMult x * (k * χ ↑x - p ↑x) * c L x
    · simp at hx; /-> hx : rCut ≤ x -/ exact mul_nonneg (mul_nonneg (rMult_nonneg _) (sub_nonneg.2 (l x hx))) (c0 x (by omega))
  have s u v w : cov u (fun x => v x - w x) = cov u v - cov u w := by simp only [cov, ← sum_sub_distrib, ← mul_sub]
  rw [e2, pair_slab, pair_slab]; simp only [pairing, e1, ep]; rw [s] at a1 a2
  --> a1 : … ≤ -1 * ((cov (fun n => p ↑n) fun x => …) - cov (fun n => p ↑n) fun x => …)
  --> a2 : … ≤ 1 * ((cov (fun n => χ ↑n) fun x => …) - cov (fun n => χ ↑n) fun x => …)  ⊢ (long)
  simp only [mul_sub, sub_mul, sum_sub_distrib, mul_left_comm _ k, mul_assoc k, ← mul_sum] at b
  --> b : … ≤ k * ∑ i ∈ range L, rMult i * χ ↑i * c L i - ∑ x ∈ range L, rMult x * p ↑x * c L x  ⊢ (long)
  linear_combination b + a1 + k * a2

theorem Refl.clip (hp : Nice p) (hq : Nice q) (hr : Nice r) {χ : ℕ → ℤ → ℝ} (hχ : ∀ L, Nice (χ L)) (t : Tendsto (fun L (n : ℕ) => χ L n) atTop (𝓝 1))
    (z : Tendsto (fun L => pairing h (χ L) (χ L) (χ L)) atTop (𝓝 0)) : pairing h p q r ≤ pair h (coef fun x y z => p x * q y * r z) := by
  have c k : Continuous fun u : _ × _ × _ => pair h (slab k u.1 u.2.1 u.2.2) := by unfold pair slab near cov avg edge; fun_prop
  --> c : ∀ (k : ℝ), Continuous fun u => pair h (slab k u.1 u.2.1 u.2.2)
  have a : Tendsto (fun L => avg (χ L ·)) atTop (𝓝 1) := (Continuous.tendsto' (f := avg) (by unfold avg; fun_prop) _ _ (avg_const 1)).comp t
  let Ev (u : ℕ → ℝ) b := ∃ v, Tendsto v atTop (𝓝 b) ∧ u ≤ᶠ[atTop] v
  have s {p} {q r : ℕ → _} {v w b} (hp : Nice p) (hq : ∀ L, Nice (q L)) (hr : ∀ L, Nice (r L)) (tq : Tendsto (fun L (n : ℕ) => q L n) atTop (𝓝 v))
      (tr : Tendsto (fun L (n : ℕ) => r L n) atTop (𝓝 w)) (e : Ev (fun L => pairing h (q L) (r L) (χ L)) b) :
      Ev (fun L => pairing h p (q L) (r L)) (pair h (slab 1 (p ·) v w) + avg (p ·) * b) := by
    have ⟨u, tu, e⟩ := e; have k := (a.inv₀ one_ne_zero).const_mul (avg (p ·)); have n := tq.prodMk_nhds tr
    --> u : ℕ → ℝ;  tu : Tendsto u atTop (𝓝 b);  e : (fun L => pairing h (q L) (r L) (χ L)) ≤ᶠ[atTop] u
    --> k : Tendsto (fun x => (avg fun x => p ↑x) * (avg fun x_1 => χ x ↑x_1)⁻¹) atTop (𝓝 ((avg fun x => p ↑x) * 1⁻¹))
    --> n : Tendsto (fun c => (fun n => q c ↑n, fun n => r c ↑n)) atTop (𝓝 (v, w))
    have := (((c 1).tendsto ((p ·), _)).comp (tendsto_const_nhds.prodMk_nhds n)).add (k.mul (tu.sub (((c (-1)).tendsto _).comp (t.prodMk_nhds n))))
    simp only [show pair h (slab (-1) 1 v w) = 0 by simp [pair_slab, cov, Pi.one_def], inv_one, mul_one, sub_zero] at this k
    --> this : Tendsto (fun x => ((fun u => pair h (slab 1 u.1 u.2.1 u.2.2)) ∘ fun c => (fun x => p ↑x, fun n => q c ↑n, fun n => r c ↑n)) x + (avg fun x => p ↑x) * (avg fun x_1 => χ x ↑x_1)⁻¹ * (u x - ((fun u => pair h (slab (-1) u.1 u.2.1 u.2.2)) ∘ fun c => (fun n => χ c ↑n, fun n => q c ↑n, fun n => r c ↑n)) x)) atTop (𝓝 (pair h (slab 1 (fun x => p ↑x) v w) + (avg fun x => p ↑x) * b))
    --> k : Tendsto (fun x => (avg fun x => p ↑x) * (avg fun x_1 => χ x ↑x_1)⁻¹) atTop (𝓝 (avg fun x => p ↑x))
    refine ⟨_, this, ?_⟩; have ⟨N, hN⟩ := eventually_atTop.1 hp.zero
    --> N : ℕ;  hN : ∀ (b : ℕ), N ≤ b → p ↑b = 0
    --> ⊢ (fun L => pairing h p (q L) (r L)) ≤ᶠ[atTop] fun x => ((fun u => pair h (slab 1 u.1 u.2.1 u.2.2)) ∘ fun c => (fun x => p ↑x, fun n => q c ↑n, fun n => r c ↑n)) x + (avg fun x => p ↑x) * (avg fun x_1 => χ x ↑x_1)⁻¹ * (u x - ((fun u => pair h (slab (-1) u.1 u.2.1 u.2.2)) ∘ fun c => (fun n => χ c ↑n, fun n => q c ↑n, fun n => r c ↑n)) x)
    filter_upwards [e, a.eventually_ne one_ne_zero, k.eventually_const_le ((hp.nonneg _).trans_lt (hp.lt_avg le_rfl)),
      (Ico rCut N).eventually_all.2 fun x hx => (k.mul (t.apply_nhds x)).eventually_const_le (u := p x) (by simpa using hp.lt_avg (mem_Ico.1 hx).1)] with L e a k l
    --> L : ℕ;  e : pairing h (q L) (r L) (χ L) ≤ u L;  a : (avg fun x => χ L ↑x) ≠ 0
    --> k : 0 ≤ (avg fun x => p ↑x) * (avg fun x => χ L ↑x)⁻¹
    --> l : ∀ i ∈ Ico rCut N, p ↑i ≤ (avg fun x => p ↑x) * (avg fun x => χ L ↑x)⁻¹ * χ L ↑i
    --> ⊢ pairing h p (q L) (r L) ≤ … L + (avg fun x => p ↑x) * (avg fun x => χ L ↑x)⁻¹ * (u L - … L)
    grw [H.step _ hp (hq L) (hr L) (hχ L) (inv_mul_cancel_right₀ a _) fun x hx => ?_, e]; /-> ⊢ pair h (slab 1 (fun x => p ↑x) (fun x => q L ↑x) fun x => r L ↑x) + … * (u L - pair h (slab (-1) (fun x => χ L ↑x) (fun x => q L ↑x) fun x => r L ↑x)) ≤ ((fun u => pair h (slab 1 u.1 u.2.1 u.2.2)) ∘ fun c => (fun x => p ↑x, fun n => q c ↑n, fun n => r c ↑n)) L + (avg fun x => p ↑x) * (avg fun x => χ L ↑x)⁻¹ * … -/ rfl
    --> x : ℕ;  hx : rCut ≤ x  ⊢ p ↑x ≤ (avg fun x => p ↑x) * (avg fun x => χ L ↑x)⁻¹ * χ L ↑x
    obtain b | b := lt_or_ge x N; /-> e✝¹ : Ev (fun L => pairing h (q L) (r L) (χ L)) b✝;  tu : Tendsto u atTop (𝓝 b✝);  this : Tendsto … atTop (𝓝 (pair h (slab 1 (fun x => p ↑x) v w) + (avg fun x => p ↑x) * b✝));  b : x < N -/ exacts [l x (mem_Ico.2 ⟨hx, b⟩), (hN x b).trans_le (mul_nonneg k ((hχ L).nonneg x))]
  have ⟨v, t, l⟩ := s hp (fun _ => hq) (fun _ => hr) tendsto_const_nhds tendsto_const_nhds (s hq (fun _ => hr) hχ tendsto_const_nhds t (s hr hχ hχ t t ⟨_, z, .rfl⟩))
  --> v : ℕ → ℝ
  --> t : Tendsto v atTop (𝓝 (pair h (slab 1 (fun x => p ↑x) (fun n => q ↑n) fun n => r ↑n) + (avg fun x => p ↑x) * (pair h (slab 1 (fun x => q ↑x) (fun n => r ↑n) 1) + (avg fun x => q ↑x) * (pair h (slab 1 (fun x => r ↑x) 1 1) + (avg fun x => r ↑x) * 0))))
  --> l : (fun L => pairing h p q r) ≤ᶠ[atTop] v
  refine (ge_of_tendsto t l).trans_eq ?_; clear * - H
  --> ⊢ pair h (slab 1 (fun x => p ↑x) (fun n => q ↑n) fun n => r ↑n) + (avg fun x => p ↑x) * (pair h (slab 1 (fun x => q ↑x) (fun n => r ↑n) 1) + (avg fun x => q ↑x) * (pair h (slab 1 (fun x => r ↑x) 1 1) + (avg fun x => r ↑x) * 0)) = …
  unfold slab; simp only [pair_sub]; rw [← H.pair_rot (near (q ·) _ _), ← H.pair_rot' (near _ 1 1)]; simp only [← pair_sub, mul_zero, add_zero, ← pair_mul, ← pair_add]; congr; ext x y z
  --> x y z : ℕ  ⊢ (long)
  have e : vee (fun x y z => p x * q y * r z) = fun m : ℕ => edge (q ·) (r ·) * p m + avg (p ·) * edge (r ·) 1 * q m + avg (p ·) * avg (q ·) * r m := by
    ext; simp only [vee, av2, av1, avg_mul, avg_mul', edge, sum_mul, mul_sum, ← sum_add_distrib]; congr! 2; dsimp; /-> a✝ : x✝ ∈ range rSize  ⊢ 1 / 2 / ↑rSize * (p ↑x✝¹ * q ↑(rSize - 1) * r ↑x✝ + p ↑x✝¹ * q ↑x✝ * r ↑(rSize - 1) + (avg fun x => p ↑x) * q ↑x✝¹ * r ↑(rSize - 1) + (avg fun x => p ↑x) * q ↑x✝¹ * r ↑x✝) = 1 / 2 / ↑rSize * (q ↑(rSize - 1) * r ↑x✝ + q ↑x✝ * r ↑(rSize - 1)) * p ↑x✝¹ + (avg fun x => p ↑x) * (1 / 2 / ↑rSize * (r ↑(rSize - 1) * 1 + r ↑x✝ * 1)) * q ↑x✝¹ -/ ring
  have : rSize ≠ 0 := by linarith [F.out.1.2]
  rw [coef, show ∑ m ∈ range rCut, rMult m * rE m x y z * _ = -(edge (q ·) (r ·) * cov (p ·) (rE · x y z) + avg (p ·) * edge (r ·) 1 * cov (q ·) (rE · x y z)
    + avg (p ·) * avg (q ·) * cov (r ·) (rE · x y z)) by simp only [e, avg_add, avg_mul, cov, mul_sum, ← sum_add_distrib, ← sum_neg_distrib]; congr! 1; /-> a✝ : x✝ ∈ range rCut  ⊢ (long) -/ ring]
  simp [near, av2, av1, show edge 1 1 = 1 by simp [edge]; field_simp; ring]; ring

omit H
theorem Good.clip {g} (H : Good g) (hp : Nice p) (hq : Nice q) (hr : Nice r) :
    dot (ten p q r) (lap (lap g)) ≤ pair (arr (lap (lap g))) (coef fun x y z => p x * q y * r z) := by
  have e {p q r} (hp : Nice p) (hq : Nice q) (hr : Nice r) : dot (ten p q r) (lap (lap g)) = pairing (arr (lap (lap g))) p q r := by
    simp only [pairing, H.cubic.abs, dot_ten (hp.1.ten hq.1 hr.1).1]
  have ⟨χ, a, b, c⟩ := exists_cutoff (bm_of_tendsto H.tendsto)
  --> χ : ℕ → ℤ → ℝ;  a : ∀ (L : ℕ), Nice (χ L);  b : Tendsto (fun L n => χ L ↑n) atTop (𝓝 1)
  --> c : Tendsto (fun L => dot (ten (χ L) (χ L) (χ L)) (lap (lap g))) atTop (𝓝 0)
  exact (e hp hq hr).trans_le (H.refl.clip hp hq hr a b (c.congr fun L => e (a L) (a L) (a L)))
theorem coef_lin (a b : ℝ) : coef (fun x y z => a * c x y z + b * d x y z + k) = fun x y z => a * coef c x y z + b * coef d x y z := by
  have e m : vee (fun x y z => a * c x y z + b * d x y z + k) m = a * vee c m + b * vee d m + k * vee 1 m := by
    simp [vee, av2, av1, ← mul_sum, sum_add_distrib]; ring
  ext x y z; simp only [coef]; rw [mul_add a, mul_add b, add_add_add_comm]; congr 1
  --> x y z : ℕ  ⊢ (long)
  · simp [av2, av1]; ring
  --> x y z : ℕ
  --> ⊢ ∑ m ∈ range rCut, rMult m * rE m x y z * ((avg fun x => vee (fun x y z => a * c x y z + b * d x y z + k) x) + -1 * vee (fun x y z => a * c x y z + b * d x y z + k) m) = a * ∑ m ∈ range rCut, rMult m * rE m x y z * ((avg fun x => vee c x) + -1 * vee c m) + b * ∑ m ∈ range rCut, rMult m * rE m x y z * ((avg fun x => vee d x) + -1 * vee d m)
  · simp only [e, avg_add, avg_mul, mul_sum, ← sum_add_distrib, show ∀ m, vee 1 m = vee (fun _ _ _ => 1) 0 from fun _ => rfl, avg_const]; congr! 1; /-> a✝ : x✝ ∈ range rCut  ⊢ rMult x✝ * rE x✝ x y z * (a * avg (vee c) + b * avg (vee d) + k * vee (fun x x_1 x_2 => 1) 0 + -1 * (a * vee c x✝ + b * vee d x✝ + k * vee (fun x x_1 x_2 => 1) 0)) = a * (rMult x✝ * rE x✝ x y z * ((avg fun x => vee c x) + -1 * vee c x✝)) + b * (rMult x✝ * rE x✝ x y z * ((avg fun x => vee d x) + -1 * vee d x✝)) -/ ring
theorem Good.le_coef [Lat.Spec] {g} (H : Good g) : ∃ F : Arr, (∀ x y z, Ball (F x y z) (rF · x y z)) ∧ g 0 ≤ pair (arr (lap (lap g))) (coef F) := by
  choose F a t using tendsto_pot
  --> F : ℕ → ℕ → ℕ → ℝ;  a : ∀ (x y z : ℕ), Ball (F x y z) fun x_1 => rF x_1 x y z
  --> t : ∀ (x y z : ℕ), Tendsto (fun K => arr (ces K delta) x y z - arr (ces K delta) 0 0 0) atTop (𝓝 (F x y z))
  let Λ F := pair (arr (lap (lap g))) (coef F)
  have c : Continuous Λ := by unfold Λ pair coef vee av2 av1 avg; fun_prop
  have e c d k a b : Λ (fun x y z => a * c x y z + b * d x y z + k) = a * Λ c + b * Λ d := by simp [Λ, coef_lin]
  simp only [← tendsto_pi_nhds] at t
  --> t : Tendsto (fun i x x_1 x_2 => arr (ces i delta) x x_1 x_2 - arr (ces i delta) 0 0 0) atTop (𝓝 F)
  refine ⟨F, a, le_of_tendsto_of_tendsto' (tendsto_ces H.tendsto 0) ((c.tendsto F).comp t) fun K => ?_⟩
  --> K : ℕ
  --> ⊢ ces K (lap (lap g)) 0 ≤ (Λ ∘ fun i x x_1 x_2 => arr (ces i delta) x x_1 x_2 - arr (ces i delta) 0 0 0) K
  refine (ces_le ⟨⟨fun F => Λ (arr F), fun c d => ?_⟩, fun k c => ?_⟩ (fun _ _ _ => H.clip) K).trans_eq (.symm ?_)
  --> c d : Site → ℝ  ⊢ Λ (arr (c + d)) = Λ (arr c) + Λ (arr d)
  · simpa using! e (arr c) (arr d) 0 1 1
  --> k : ℝ;  c : Site → ℝ
  --> ⊢ { toFun := fun F => Λ (arr F), map_add' := ⋯ }.toFun (k • c) = (RingHom.id ℝ) k • { toFun := fun F => Λ (arr F), map_add' := ⋯ }.toFun c
  · simpa using! e (arr c) 0 0 k 0
  --> ⊢ … = { toFun := fun F => Λ (arr F), map_add' := ⋯, map_smul' := ⋯ } (ces K delta)
  · simpa using! e (arr _) 0 (-_) 1 0
end RP
end Mag
end
end

section -- RP.Four
/-! The bounds on the operator W. -/
noncomputable section
namespace Mag.RP
open Numerics Finset Function Filter Topology Real RealInnerProductSpace
variable {f : Site → ℝ}

def PD (f : Site → ℝ) : Prop := KPos fun x y => f (x - y)
theorem PD.conv (h : PD f) (a) : PD fun s => ∑ i, conv univ a ![0, unit i] f s :=
  .sum _ fun i _ => h.smear univ (fun _ => a) (fun x j => x + ![0, unit i] j) fun _ _ => by simp only [RP.conv, add_sub_add_comm]
theorem PD.of_lap (h : PD (lap f)) (t : Tendsto f cofinite (𝓝 0)) : PD f := fun ι s a p => by
  --> ⊢ 0 ≤ ∑ i ∈ s, ∑ j ∈ s, a i * a j * (fun x y => f (x - y)) (p i) (p j)
  have b n : PD (walk n (lap f)) := by
    induction n with | zero => exact h | succ n h
    --> h : PD ((walk n) (lap f))  ⊢ PD ((walk (n + 1)) (lap f))
    exact ((h.conv 1).mul (c := 1 / 12) (by simp)).comp id fun x y => by simp [walk_succ, lap_apply, RP.conv, sum_add_distrib, sub_eq_add_neg]; /-> x y : Site  ⊢ (walk n) (lap f) (x + -y) + -(12⁻¹ * (3 * (2 * (walk n) (lap f) (x + -y)) + -∑ x_1, (walk n) (lap f) (x + -y + unit x_1) + -∑ x_1, (walk n) (lap f) (x + -y + -unit x_1))) = 12⁻¹ * (3 * (walk n) (lap f) (x + -y) + ∑ x_1, (walk n) (lap f) (x + -y + unit x_1) + (∑ x_1, (walk n) (lap f) (x + -y + -unit x_1) + 3 * (walk n) (lap f) (x + -y))) -/ ring
  have c s : Tendsto (fun N => 12⁻¹ * ∑ n ∈ range N, walk n (lap f) s) atTop (𝓝 (f s)) := by
    simp only [walk_lap, ← mul_sum, sum_range_sub' (walk · f s)]; /-> ⊢ Tendsto (fun N => 12⁻¹ * (12 * ((walk 0) f s - (walk N) f s))) atTop (𝓝 (f s)) -/ simpa using! (tendsto_walk t s).const_sub (f s)
  exact ge_of_tendsto' (tendsto_finsetSum _ fun _ _ => tendsto_finsetSum _ fun _ _ => (c _).const_mul _)
    fun N => (KPos.sum _ fun n _ => b n).mul (by simp) ι s a p
protected theorem PD.kerW (h : PD f) : KPos (kerW f) := h.smear univ (fun _ => ![1, -1]) (fun e => ![tip e, e.1]) fun _ _ => by simp [kerW, grad]; /-> ⊢ f (tip x✝¹ - tip x✝) - f (tip x✝¹ - x✝.1) - (f (x✝¹.1 - tip x✝) - f (x✝¹.1 - x✝.1)) = f (tip x✝¹ - tip x✝) + -f (tip x✝¹ - x✝.1) + (-f (x✝¹.1 - tip x✝) + f (x✝¹.1 - x✝.1)) -/ ring
theorem form_of_pos {A k : ℝ} (hA : 0 ≤ A) (h : Pos fun s => A * delta s + k * lap w s) (S : Finset Bond) (c : Bond → ℝ) :
    0 ≤ A * ∑ a ∈ S, c a ^ 2 + k * ∑ a ∈ S, ∑ b ∈ S, c a * c b * kerW w a b := by
  have a : PD fun s => A * green s + k * w s := .of_lap (h.kpos.comp id fun _ _ => by simp [← lap_green', lap_apply, Fin.sum_univ_three]; /-> x✝¹ x✝ : Site  ⊢ (long) -/ ring)
    (by simpa using (tendsto_green.const_mul A).add ((EventuallyEq.tendsto (f := w) (x := 0) (l := cofinite) w_finite).const_mul k))
  have g : KPos fun u v : L2 => ⟪u, v⟫ := fun _ s a p => (real_inner_self_nonneg (x := ∑ i ∈ s, a i • p i)).trans_eq (by
    --> x✝ : Type;  s : Finset x✝;  a : x✝ → ℝ;  p : x✝ → L2
    --> ⊢ ⟪∑ i ∈ s, a i • p i, ∑ i ∈ s, a i • p i⟫ = ∑ i ∈ s, ∑ j ∈ s, a i * a j * (fun u v => ⟪u, v⟫) (p i) (p j)
    simp only [sum_inner, real_inner_smul_left]; /-> ⊢ ∑ x ∈ s, a x * ⟪p x, ∑ i ∈ s, a i • p i⟫ = ∑ x ∈ s, ∑ x_1 ∈ s, a x * a x_1 * ⟪p x, p x_1⟫ -/ simp only [inner_sum, inner_smul_right, mul_sum, mul_assoc])
  have b : KPos (kerW fun s => A * green s + k * w s) := a.kerW
  have : KPos fun a b => A * del a b + k * kerW w a b := (b.add ((g.comp (fun a => del a - proj (del a)) fun _ _ => rfl).mul hA)).comp id fun a b => by
    --> a b : Bond
    --> ⊢ A * (del a).fn b + k * kerW w a b = kerW (fun s => A * green s + k * w s) (id a) (id b) + A * ⟪del (id a) - proj (del (id a)), del (id b) - proj (del (id b))⟫
    have : proj (del a) b = ⟪proj (del a), proj (del b)⟫ := by simp [← inner_proj]
    simp only [id, inner_sub_left, inner_sub_right, ← inner_proj, proj_proj, inner_del_right]
    --> ⊢ A * (del a).fn b + k * kerW w a b = kerW (fun s => A * green s + k * w s) a b + A * ((del a).fn b - (proj (del a)).fn b - ((proj (del a)).fn b - (proj (del a)).fn b))
    rw [this]; simp only [proj_del, inner_sub_left, inner_sub_right, inner_flow, kerW, grad]; ring
  simpa [mul_add, sum_add_distrib, mul_sum, sum_mul, mul_left_comm k, sq, mul_comm A] using this _ S c id

theorem sum_cos {M : ℕ} {n : ℤ} (h : n.natAbs < 2 * M) : ∑ j ∈ range M, cos ((j + 1 / 2) * π / M * n) = if n = 0 then (M : ℝ) else 0 := …  -- left out, as it's proved elsewhere
variable [F : Fact RP.Num.Facts]
theorem invert (f : ℕ → ℝ) (y : ℤ) : ∑ j ∈ range rM, win (2 * rM - rSize) ((j + 1 / 2) * π / rM) y * ∑ x ∈ range (rSize + 1), rCos j x * f x
    = if y.natAbs ∈ range (rSize + 1) then f y.natAbs else 0 := by
  simp only [mul_sum, win, rCos]; generalize y.natAbs = y; rw [sum_comm, ← sum_ite_eq]; congr! 1 with x hx
  --> y x : ℕ;  hx : x ∈ range (rSize + 1)
  --> ⊢ ∑ x_1 ∈ range rM, cos ((↑x_1 + 1 / 2) * π / ↑rM * ↑y) * rAuto (2 * rM - rSize) y * (rMult x * cos ((↑x_1 + 1 / 2) * π / ↑rM * ↑x) / rChi x * f x) = if y = x then f x else 0
  have c := (F.out.2.2.2.2.1 x (mem_range.1 hx)).ne'
  --> c : rChi x ≠ 0
  obtain h | h := le_or_gt (2 * rM - rSize) y
  --> h : 2 * rM - rSize ≤ y
  · rw [if_neg (by rintro rfl; simp [rChi, rAuto_zero h] at c)]; /-> ⊢ ∑ x_1 ∈ range rM, cos ((↑x_1 + 1 / 2) * π / ↑rM * ↑y) * rAuto (2 * rM - rSize) y * (rMult x * cos ((↑x_1 + 1 / 2) * π / ↑rM * ↑x) / rChi x * f x) = 0 -/ simp [rAuto_zero h]
  --> h : y < 2 * rM - rSize
  rw [mem_range] at hx
  --> hx : x < rSize + 1
  convert! congr(($(@sum_cos rM (y + x) (by omega)) + $(@sum_cos rM (y - x) (by omega))) * (rAuto (2 * rM - rSize) y * rMult x / rChi x * f x / 2)) using 1
  --> ⊢ … = (∑ j ∈ range rM, cos ((↑j + 1 / 2) * π / ↑rM * ↑(↑y + ↑x)) + ∑ j ∈ range rM, cos ((↑j + 1 / 2) * π / ↑rM * ↑(↑y - ↑x))) * (rAuto (2 * rM - rSize) y * rMult x / rChi x * f x / 2)
  · rw [← sum_add_distrib, sum_mul]; congr! 1; push_cast; rw [mul_add, mul_sub, cos_add, cos_sub]; /-> a✝ : x✝ ∈ range rM  ⊢ (long) -/ ring
  --> ⊢ (if y = x then f x else 0) = ((if ↑y + ↑x = 0 then ↑rM else 0) + if ↑y - ↑x = 0 then ↑rM else 0) * (rAuto (2 * rM - rSize) y * rMult x / rChi x * f x / 2)
  · field_simp; /-> ⊢ (if y = x then f x else 0) * rChi x * 2 = … * rAuto (2 * rM - rSize) y * rMult x * f x -/ split_ifs <;> first | omega | simp_all [rChi] <;> ring
theorem cubic_w : Cubic w := ⟨by simp [w], fun _ _ _ => rW_swap .., fun _ _ _ => rW_swap' ..⟩
theorem pos_of_fun (c) (hc : c < 2) (H : Cubic f) (e : ∀ x y z, arr f x y z = rFun c x y z) : Pos f := by
  have a := F.out.2.2.2.2.2.1.2 c hc; simp only [← mem_range] at a
  --> a : ∀ i ∈ range rM, ∀ j ∈ range rM, ∀ k ∈ range rM, 0 ≤ rFun3 c i j k
  have p (j : ℕ) := pos_win (2 * rM - rSize) ((j + 1 / 2) * π / rM)
  --> p : ∀ (j : ℕ), Pos (win (2 * rM - rSize) ((↑j + 1 / 2) * π / ↑rM))
  convert! Pos.sum fun i hi => .sum fun j hj => .sum fun l hl => ((p i).ten (p j) (p l)).mul (a i hi j hj l hl) with s
  --> s : Site
  --> ⊢ f s = ∑ i ∈ range rM, ∑ i_1 ∈ range rM, ∑ i_2 ∈ range rM, rFun3 c i i_1 i_2 * ten (win (2 * rM - rSize) ((↑i + 1 / 2) * π / ↑rM)) (win (2 * rM - rSize) ((↑i_1 + 1 / 2) * π / ↑rM)) (win (2 * rM - rSize) ((↑i_2 + 1 / 2) * π / ↑rM)) s
  obtain ⟨x, y, z, rfl⟩ := eta s
  --> x y z : ℤ
  --> ⊢ f ![x, y, z] = ∑ i ∈ range rM, ∑ i_1 ∈ range rM, ∑ i_2 ∈ range rM, rFun3 c i i_1 i_2 * ten … … … ![x, y, z]
  simp only [mul_comm (rFun3 ..), ten, mul_assoc, ← mul_sum]; simp only [rFun3, rFun2, rFun1, invert, mul_ite, mul_zero, sum_ite_irrel, sum_const_zero, ← ite_and]
  --> ⊢ f ![x, y, z] = if ((![x, y, z] 2).natAbs ∈ range (rSize + 1) ∧ (![x, y, z] 1).natAbs ∈ range (rSize + 1)) ∧ (![x, y, z] 0).natAbs ∈ range (rSize + 1) then rFun c (![x, y, z] 0).natAbs (![x, y, z] 1).natAbs (![x, y, z] 2).natAbs else 0
  rw [← H.abs, e]; refine (ite_eq_left_iff.2 fun e => ?_).symm
  --> e : ¬(((![x, y, z] 2).natAbs ∈ range (rSize + 1) ∧ (![x, y, z] 1).natAbs ∈ range (rSize + 1)) ∧ (![x, y, z] 0).natAbs ∈ range (rSize + 1))
  --> ⊢ 0 = rFun c x.natAbs y.natAbs z.natAbs
  simp at e; simp (disch := first | omega | simp only [rDist]; omega) [rFun, rW_eq_zero, rDel]; /-> e : z.natAbs ≤ rSize → y.natAbs ≤ rSize → rSize < x.natAbs  ⊢ ¬c = 0 → 0 = z.natAbs → 0 = y.natAbs → 0 = x.natAbs → 0 = rA -/ omega
theorem pos_hi : Pos fun s => rA * delta s + -1 * lap w s := by
  have a := cubic_w.lap; have b := lap_green' ▸ cubic_green.lap
  --> a : Cubic (lap w);  b : Cubic delta
  refine pos_of_fun 1 one_lt_two ⟨by simp [a.1, b.1], fun x => by simp [a.2 x, b.2 x], fun x y => by simp [a.3 x y, b.3 x y]⟩ fun x y z => ?_
  --> x y z : ℕ  ⊢ arr (fun s => rA * delta s + -1 * lap w s) x y z = rFun 1 x y z
  rw [arr, cubic_w.lap_arr, show arr w = rW from rfl, neg_one_mul, ← sub_eq_add_neg]; /-> ⊢ rA * delta ![↑x, ↑y, ↑z] - (6 * rW x y z - rW (x + 1) y z - rW (rDist x 1) y z - rW x (y + 1) z - rW x (rDist y 1) z - rW x y (z + 1) - rW x y (rDist z 1)) = rFun 1 x y z -/ simp [rFun, delta, rDel, eq_comm (a := 0), and_comm, and_assoc]
theorem pos_w : Pos w := pos_of_fun 0 two_pos cubic_w fun _ _ _ => rfl
theorem trace_le (h : PosDef f) : dot w (lap (lap f)) ≤ rA * lap f 0 := by
  have a := lap_conv f ▸ PD.conv (KPos.of_finset (D := ⊤) (fun A c _ => h A c) id (by simp)) ![1, -1]
  --> a : PD (lap f)
  have b := (pos_hi.pos (fun _ _ : Unit => lap f) (a.comp Prod.snd fun _ _ => rfl)).self ()
  --> b : 0 ≤ dot (fun s => rA * delta s + -1 * lap w s) (lap f)
  have c : HasFiniteSupport (lap w) := lap_conv w ▸ .sum (fun _ => fin_conv w_finite ..) _
  rw [dot_add (pos_delta.1.fun_mul_right _) (c.fun_mul_right _), dot_mul, dot_mul, dot_delta, dot_lap w_finite] at b; /-> b : 0 ≤ rA * lap f 0 + -1 * dot w (lap (lap f)) -/ linarith
theorem scal_eq : scal = lap w := by ext s; obtain ⟨x, y, z, rfl⟩ := eta s; rw [← cubic_w.lap.abs, arr, cubic_w.lap_arr]; /-> x y z : ℤ  ⊢ scal ![x, y, z] = 6 * arr w x.natAbs y.natAbs z.natAbs - arr w (x.natAbs + 1) y.natAbs z.natAbs - arr w (rDist x.natAbs 1) y.natAbs z.natAbs - arr w x.natAbs (y.natAbs + 1) z.natAbs - arr w x.natAbs (rDist y.natAbs 1) z.natAbs - arr w x.natAbs y.natAbs (z.natAbs + 1) - arr w x.natAbs y.natAbs (rDist z.natAbs 1) -/ rfl
/-- The difference is curl* w curl. -/
theorem PD.curl (h : PD f) : KPos fun a b : Bond => (if a.2 = b.2 then lap f (a.1 - b.1) else 0) - kerW f a b :=
  (KPos.sum univ fun (i : Fin 3) _ => h.smear univ (fun (a : Bond) (j : Fin 2 × Fin 2) => if a.2 = ![i, i + 1] j.1 then if j.1 = j.2 then 1 else -1 else 0)
    (fun a j => a.1 - ![0, unit (![i + 1, i] j.1)] j.2) fun _ _ => rfl).comp id fun (x, i) (y, j) => by
    --> ⊢ (if (x, i).2 = (y, j).2 then lap f ((x, i).1 - (y, j).1) else 0) - kerW f (x, i) (y, j) = ∑ i_1, ∑ i_2, ∑ j_1, ((if (id (x, i)).2 = ![i_1, i_1 + 1] i_2.1 then if i_2.1 = i_2.2 then 1 else -1 else 0) * if (id (y, j)).2 = ![i_1, i_1 + 1] j_1.1 then if j_1.1 = j_1.2 then 1 else -1 else 0) * f ((id (x, i)).1 - ![0, unit (![i_1 + 1, i_1] i_2.1)] i_2.2 - ((id (y, j)).1 - ![0, unit (![i_1 + 1, i_1] j_1.1)] j_1.2))
    revert i j; simp [Fin.forall_fin_succ, Fin.sum_univ_three, Fintype.sum_prod_type, kerW, grad, tip, lap_apply]; and_intros <;> ring_nf
end RP
end Mag
end
end

section -- RP.Main
/-! The certificate. -/
noncomputable section
namespace Mag.RP
open Numerics Finset
section
variable [F : Fact RP.Num.Facts] {h : Arr}

theorem Refl.gen_nonneg (H : Refl h) : 0 ≤ pair h rGen := by
  have a {φ} {f : ℕ} (M : Mir φ) (k : ∀ a b, let c n := ∑ y ∈ range rSize, rWin a y * ∑ z ∈ range rSize, rWin b z * φ n y z; Hank fun n => f * c n + c (n + 1)) : 0 ≤ ∑ m ∈ range rSize, ∑ n ∈ range (2 * rDeg + 1), ∑ z ∈ range rSize, rGen2 f n m z * φ n m z := by
    simp only [rGen2, rGen1, mul_sum, sum_mul, sum_comm (t := range rDic) (s := range rSize), sum_comm (t := range rDic) (s := range (_ + 1))]
    --> ⊢ 0 ≤ ∑ x ∈ range rDic, ∑ y ∈ range rDic, ∑ x_1 ∈ range rSize, ∑ x_2 ∈ range (2 * rDeg + 1), ∑ x_3 ∈ range rSize, rWin x x_1 * (rWin y x_3 * rPoly f (rIdx f x y) rDeg x_2) * φ x_2 x_1 x_3
    refine sum_nonneg fun a _ => sum_nonneg fun b _ => ((M.hank a b).poly (f := f) (k a b) (rIdx f a b) rDeg).trans_eq ?_
    --> a : ℕ;  x✝¹ : a ∈ range rDic;  b : ℕ;  x✝ : b ∈ range rDic
    --> ⊢ ∑ n ∈ range (2 * rDeg + 1), rPoly f (rIdx f a b) rDeg n * ∑ y ∈ range rSize, rWin a y * ∑ z ∈ range rSize, rWin b z * φ n y z = ∑ x ∈ range rSize, ∑ x_1 ∈ range (2 * rDeg + 1), ∑ x_2 ∈ range rSize, rWin a x * (rWin b x_2 * rPoly f (rIdx f a b) rDeg x_1) * φ x_1 x x_2
    rw [sum_comm]; simp only [mul_sum]; congr! 3; /-> a✝² : x✝² ∈ range (2 * rDeg + 1);  a✝¹ : x✝¹ ∈ range rSize;  a✝ : x✝ ∈ range rSize  ⊢ rPoly f (rIdx f a b) rDeg x✝² * (rWin a x✝¹ * (rWin b x✝ * φ x✝² x✝¹ x✝)) = rWin a x✝¹ * (rWin b x✝ * rPoly f (rIdx f a b) rDeg x✝²) * φ x✝² x✝¹ x✝ -/ ring
  have ⟨_, _⟩ := F.out.1
  --> left✝ : 2 ≤ rCut;  right✝ : rCut + 2 ≤ rSize
  have e : rGen = fun x y z => ∑ f ∈ range 2, ∑ m ∈ range rSize, ∑ n ∈ range (2 * rDeg + 1), if (if f = 0 then m else rDist (n + 2) m / 2) = y ∧
      (if f = 0 then n + 2 else (n + 2 + m) / 2) = x ∧ f * (n + m) % 2 = 0 then rGen2 f n m z else 0 := by
    unfold rGen; congr! 5 with x y z f hf; rw [mem_range] at hf; exact ite_eq_left_iff.2 fun _ => (sum_eq_zero fun _ _ => if_neg (by interval_cases f <;> simp [rDist] <;> omega)).symm
  simp only [e, pair_sum]; rw [sum_range_succ, sum_range_one]
  convert! add_nonneg (a (f := 0) (H.axis 0 two_pos) fun a b => by simpa using (H.axis 1 one_lt_two).hank a b)
    (a (f := 1) H.diag fun a b => by simpa using (H.diag.hank a b).add) using 4 with m hm n hn m hm n hn
  --> m : ℕ;  hm : m ∈ range rSize;  n : ℕ;  hn : n ∈ range (2 * rDeg + 1)
  --> ⊢ (pair h fun x y z => if (if 0 = 0 then m else rDist (n + 2) m / 2) = y ∧ (if 0 = 0 then n + 2 else (n + 2 + m) / 2) = x ∧ 0 * (n + m) % 2 = 0 then rGen2 0 n m z else 0) = ∑ z ∈ range rSize, rGen2 0 n m z * h (n + (0 + 2)) m z
  all_goals
    simp only [mem_range, rDeg] at hm hn
    simp [pair, ite_and, hm, RP.diag, show n + 2 < rSize ∧ (n + 2 + m) / 2 < rSize ∧ rDist (n + 2) m / 2 < rSize by unfold rDist; omega]
theorem dot_cubic (c h : Arr) (e : ∀ x y z, rSize ≤ x ∨ rSize ≤ y ∨ rSize ≤ z → c x y z = 0) {f g : Site → ℝ} (hf : f.HasFiniteSupport)
    (a : ∀ x y z, f ![x, y, z] * g ![x, y, z] = c x.natAbs y.natAbs z.natAbs * h x.natAbs y.natAbs z.natAbs) :
    dot f g = pair h fun x y z => rMult x * rMult y * rMult z * c x y z := by
  rw [dot, tsum_site (summ hf g)]; simp only [a, pair, mul_assoc, ← mul_sum]
  --> ⊢ ∑' (x : ℤ) (y : ℤ) (z : ℤ), c x.natAbs y.natAbs z.natAbs * h x.natAbs y.natAbs z.natAbs = ∑ x ∈ range rSize, rMult x * ∑ i ∈ range rSize, rMult i * ∑ i_1 ∈ range rSize, rMult i_1 * (c x i i_1 * h x i i_1)
  rw [tsum_natAbs (N := rSize) fun x => ∑' (y : ℤ) (z : ℤ), c x y.natAbs z.natAbs * h x y.natAbs z.natAbs]; congr! 2 with x
  --> x : ℕ;  a✝ : x ∈ range rSize  ⊢ ∑' (y : ℤ) (z : ℤ), c x y.natAbs z.natAbs * h x y.natAbs z.natAbs = …
  rw [tsum_natAbs (N := rSize) fun y => ∑' z : ℤ, c x y z.natAbs * h x y z.natAbs]; congr! 2 with y
  --> y : ℕ;  a✝ : y ∈ range rSize
  --> ⊢ ∑' (z : ℤ), c x y z.natAbs * h x y z.natAbs = ∑ i ∈ range rSize, rMult i * (c x y i * h x y i)
  apply tsum_natAbs fun z => c x y z * h x y z
  --> ⊢ ∀ (n : ℕ), rSize ≤ n → c x y n * h x y n = 0
  all_goals simp +contextual [e]
theorem nice_P : Nice fun x => rP x.natAbs :=
  have m : Antitone rP := antitone_nat_of_succ_le fun n => (lt_or_ge n rSize).elim (F.out.2.1 n · |>.le) fun h => by simp [rP, rAuto_zero, h, h.trans]
  ⟨by convert! pos_win rSize 0; simp [win, rP], fun _ _ h => m h, F.out.2.1 0 (by linarith [F.out.1.2])⟩
theorem Good.flux {g} (H : Good g) : pair (arr (lap (lap g))) (fun x y z => rMult x * rMult y * rMult z * (rP x * rP y * rP z))
    ≤ pair (arr (lap (lap g))) (coef fun x y z => rP x * rP y * rP z) := by
  have n := nice_P
  --> n : Nice fun x => rP x.natAbs
  refine (dot_cubic _ _ ?_ (n.1.ten n.1 n.1).1 fun x y z => by rw [H.cubic.abs]; rfl).ge.trans (H.clip n n n)
  --> ⊢ ∀ (x y z : ℕ), rSize ≤ x ∨ rSize ≤ y ∨ rSize ≤ z → rP x * rP y * rP z = 0
  rintro x y z (h | h | h) <;> simp [rP, rAuto_zero h]
theorem Refl.le_w (H : Refl h) {c : Arr} (b : ∀ x y z, Ball (c x y z) (rCoef · x y z)) :
    pair h c ≤ pair h fun x y z => rMult x * rMult y * rMult z * rW x y z := by
  let S x y z := rRes x y z + rRes y x z + rRes x z y + rRes y z x + rRes z x y + rRes z y x
  have s : pair h S = 6 * pair h rRes := by
    simp only [S, pair_add]; rw [H.pair_swap rRes, H.pair_swap' rRes, H.pair_swap fun x y z => rRes z x y, H.pair_rot rRes, H.pair_rot' rRes]; /-> ⊢ pair h rRes + pair h rRes + pair h rRes + pair h rRes + pair h rRes + pair h rRes = 6 * pair h rRes -/ ring
  have r : pair h rRes = _ := congrArg (pair h) rRes.eq_unfold; simp only [pair_add, pair_sub, pair_sum, pair_mul] at r
  --> r : pair h rRes = pair h (rCoef 0) + pair h rGen + ∑ x ∈ range rSize, rMargin x * pair h (rDel x (rRep x) 0) - pair h fun x y z => rMult x * rMult y * rMult z * rW x y z
  suffices pair h (fun x y z => 1 / 6 * S x y z + (c x y z - rCoef 0 x y z)) ≤ ∑ t ∈ range rSize, rMargin t * pair h (rDel t (rRep t) 0) by
    --> this : (pair h fun x y z => 1 / 6 * S x y z + (c x y z - rCoef 0 x y z)) ≤ ∑ t ∈ range rSize, rMargin t * pair h (rDel t (rRep t) 0)
    simp only [pair_add, pair_sub, pair_mul] at this; /-> this : 1 / 6 * pair h S + (pair h c - pair h (rCoef 0)) ≤ ∑ t ∈ range rSize, rMargin t * pair h (rDel t (rRep t) 0) -/ linarith [H.gen_nonneg]
  have p t : 0 ≤ h t (rRep t) 0 := by
    simpa only [show rClass t (rRep t) 0 = t by grind only [rClass, rRep, max_def]] using (abs_nonneg _).trans (H.class_le t (rRep t) 0)
  refine le_trans ?_ (sum_le_sum fun t ht => (mul_le_mul_of_nonneg_right (F.out.2.2.2.1 t (mem_range.1 ht)) (p t)).trans_eq ?_)
  swap; rw [mem_range] at ht; /-> t : ℕ;  ht : t < rSize  ⊢ rMargin t * h t (rRep t) 0 = rMargin t * pair h (rDel t (rRep t) 0) -/ rw [pair_del (by unfold rRep; /-> ⊢ t < rSize ∧ (if t = 1 then 1 else 0) < rSize ∧ 0 < rSize -/ split_ifs <;> omega)]
  --> ⊢ … ≤ ∑ i ∈ range rSize, (∑ x ∈ range rSize, ∑ y ∈ range rSize, ∑ z ∈ range rSize, if rClass x y z = i then rErr x y z else 0) * h i (rRep i) 0
  simp only [pair, sum_mul]; iterate 3 (conv_rhs => rw [sum_comm]); refine sum_le_sum fun _ _ => ?_
  --> x✝⁵ : ℕ;  x✝⁴ : x✝⁵ ∈ range rSize;  x✝³ : ℕ;  x✝² : x✝³ ∈ range rSize;  x✝¹ : ℕ
  --> x✝ : x✝¹ ∈ range rSize
  --> ⊢ (1 / 6 * S x✝⁵ x✝³ x✝¹ + (c x✝⁵ x✝³ x✝¹ - rCoef 0 x✝⁵ x✝³ x✝¹)) * h x✝⁵ x✝³ x✝¹ ≤ ∑ x ∈ range rSize, (if rClass x✝⁵ x✝³ x✝¹ = x then rErr x✝⁵ x✝³ x✝¹ else 0) * h x (rRep x) 0
  simp only [ite_mul, zero_mul, sum_ite_eq, mem_range] at *; rw [if_pos (by unfold rClass; /-> x✝² : x✝⁵ < rSize;  x✝¹ : x✝⁴ < rSize;  x✝ : x✝³ < rSize  ⊢ (if x✝⁵ + x✝⁴ + x✝³ < 2 then 0 else max x✝⁵ (max x✝⁴ x✝³)) < rSize -/ split_ifs <;> omega)]
  --> x✝² : x✝⁵ < rSize;  x✝¹ : x✝⁴ < rSize;  x✝ : x✝³ < rSize
  --> ⊢ (1 / 6 * S x✝⁵ x✝⁴ x✝³ + (c x✝⁵ x✝⁴ x✝³ - rCoef 0 x✝⁵ x✝⁴ x✝³)) * h x✝⁵ x✝⁴ x✝³ ≤ rErr x✝⁵ x✝⁴ x✝³ * h (rClass x✝⁵ x✝⁴ x✝³) (rRep (rClass x✝⁵ x✝⁴ x✝³)) 0
  unfold Ball at b; grw [le_abs_self (_ * _), abs_mul, H.class_le, abs_add_le, b]; /-> b : ∀ (x y z : ℕ), |c x y z - (fun x_1 => rCoef x_1 x y z) 0| ≤ (fun x_1 => rCoef x_1 x y z) 1  ⊢ (|1 / 6 * S x✝⁵ x✝⁴ x✝³| + (fun x => rCoef x x✝⁵ x✝⁴ x✝³) 1) * … ≤ rErr x✝⁵ x✝⁴ x✝³ * h (rClass x✝⁵ x✝⁴ x✝³) (rRep (rClass x✝⁵ x✝⁴ x✝³)) 0 -/ exacts [le_rfl, p _, p _]
theorem Good.main [Lat.Spec] {g} (H : Good g) : g 0 ≤ dot w (lap (lap g)) := by
  have ⟨f, b, l⟩ := H.le_coef
  --> f : Arr;  b : ∀ (x y z : ℕ), Ball (f x y z) fun x_1 => rF x_1 x y z
  --> l : g 0 ≤ pair (arr (lap (lap g))) (coef f)
  have av {u : ℕ → ℝ} {t : ℕ → ℕ → ℝ} (h : ∀ i, Ball (u i) (t · i)) : Ball (avg u) fun c => ∑ i ∈ range rCut, rAv c i * t c i := .sum fun i => (h i).sc
  obtain ⟨k, e, bk⟩ : ∃ k, k = -1 / avg rP ^ 3 * (rC + avg (av2 f)) ∧ Ball k rFlux := ⟨_, rfl, (Ball.const.add (av fun _ => av fun _ => av fun _ => b ..)).sc⟩
  have k0 : 0 ≤ k := by linarith [F.out.2.2.1, (abs_le.1 bk).1]
  have a : 0 < avg rP := (nice_P.nonneg _).trans_lt (nice_P.lt_avg le_rfl)
  let G x y z := 1 * f x y z + k * (rP x * rP y * rP z) + 0
  have b0 x y z : Ball (G x y z) (rF0 · x y z) := ((b ..).add bk.sc).eq (by ring)
  have b1 y z : Ball (av1 G y z) (rF1 · y z) := av fun _ => b0 ..
  have b2 z : Ball (av2 G z) (rF2 · z) := av fun _ => b1 ..
  have b3 : rC = -avg (av2 G) := by unfold av2 av1 at e ⊢; simp [G]; field_simp at e; /-> e : k * avg rP ^ 3 = -(rC + avg fun z => avg fun x => avg fun x_1 => f x_1 x z)  ⊢ rC = -(k * (avg rP * avg rP * avg rP)) + -avg fun x => avg fun x_1 => avg fun x_2 => f x_2 x_1 x -/ linarith
  have bv m : Ball (vee G m) (rV · m) := .add (.sum fun _ => ((((b0 ..).add (b0 ..)).add (b1 ..)).add (b1 ..)).sc) (b2 _)
  have := H.refl.le_w (c := fun x y z => coef G x y z - k * (rMult x * rMult y * rMult z * (rP x * rP y * rP z))) fun x y z =>
    ((((((b ..).sc.add bk.sc).add (b1 ..).sc).add (b2 _).sc).add .const).sc.add (.sum fun _ => ((av bv).add (bv _).sc).sc)).eq (by rw [coef, b3]; /-> x y z : ℕ  ⊢ (long) -/ ring)
  --> this : (pair (arr (lap (lap g))) fun x y z => coef G x y z - k * (rMult x * rMult y * rMult z * (rP x * rP y * rP z))) ≤ pair (arr (lap (lap g))) fun x y z => rMult x * rMult y * rMult z * rW x y z
  rw [dot_cubic rW (arr (lap (lap g))) @rW_eq_zero w_finite fun _ _ _ => by rw [H.cubic.abs]; /-> x✝² x✝¹ x✝ : ℤ  ⊢ w ![x✝², x✝¹, x✝] * lap (lap g) ![x✝², x✝¹, x✝] = rW x✝².natAbs x✝¹.natAbs x✝.natAbs * lap (lap g) ![x✝², x✝¹, x✝] -/ rfl]
  --> ⊢ g 0 ≤ pair (arr (lap (lap g))) fun x y z => rMult x * rMult y * rMult z * rW x y z
  simp only [G, pair_sub, pair_mul, coef_lin, pair_add] at this
  --> this : (1 * pair (arr (lap (lap g))) (coef f) + k * pair (arr (lap (lap g))) (coef fun x y z => rP x * rP y * rP z) - k * pair (arr (lap (lap g))) fun x y z => rMult x * rMult y * rMult z * (rP x * rP y * rP z)) ≤ …
  linear_combination l + this + k * H.flux
end

theorem spec (F : RP.Num.Facts) [Lat.Spec] : Spec :=
  have := Fact.mk F; have a := F.2.2.2.2.2.1.1
  ⟨Good.main, a, fun _ => trace_le, fun S c => by linarith [form_of_pos a pos_hi S c], fun S c => PD.kerW pos_w.kpos _ S c id,
    fun S c => by simpa only [scal_eq, id, mul_sub, sum_sub_distrib, sub_nonneg] using PD.curl pos_w.kpos _ S c id⟩
end RP
end Mag
end
end

section -- Walk.Spec
/-! What Walk estimates. Root supplies the sources. -/
noncomputable section
namespace Mag.Walk
open MeasureTheory Numerics Finset
variable [Law]

def srcAt (s : ℕ) (f : Bond) : ℝ :=
  let v := if tSrc s 0 = 1 then flow 0 else rho 0
  let F ω := tCoef s * Lat.ker (tSrc s 0) 0 f * v f ^ tSrc s 1 * (Z (env ω) v v ^ tSrc s 2 * Z (env ω) v (rho f) ^ tSrc s 3 * Zb (env ω) f f ^ tSrc s 4)
  if tSrc s 5 = 0 then ∫ ω, F ω ∂Pr else ∫ ω, |F ω| ∂Pr
def src (s : ℕ) : ℝ := ∑ x ∈ range wTop, ∑ y ∈ range wTop, ∑ z ∈ range wTop, ∑ j : Fin 3, tMult (tSrc s 0) x y z j * srcAt s (![x, y, z], j)
def out := ∑ s ∈ range tSrcs, src s
end Walk
end Mag
end
end

section -- Root.Fold
/-! Folding and truncating lattice sums. -/
noncomputable section
namespace Mag.Root
open Finset Numerics Mag.Lat Filter
variable {h : Bond → ℝ} {φ : Site → ℝ} {C S : ℝ} {t d R : ℕ}

def Fall (d : ℕ) (φ : Site → ℝ) := ∃ C, ∀ s, |φ s| ≤ |C| / (‖s‖ + 1) ^ d
theorem Fall.of (h : ∀ s, R < len s → |φ s| ≤ C / len s ^ d) : Fall d φ := by
  obtain ⟨D, k⟩ := IsBoundedUnder.bddAbove_range_of_cofinite (f := fun s => |φ s| * (‖s‖ + 1) ^ d) ⟨C * 2 ^ d, (Problem.box R).eventually_cofinite_notMem.mono fun s k => by
    --> s : Site;  k : s ∉ Problem.box R
    --> ⊢ (fun s => |φ s| * (‖s‖ + 1) ^ d) s ∈ {x | (fun x => (fun x1 x2 => x1 ≤ x2) x (C * 2 ^ d)) x}
    rw [Lat.mem_box, not_le] at k
    --> k : R < len s
    have a : ‖s‖ ≤ len s := (pi_norm_le_iff_of_nonempty _).2 fun i => by grw [← le_len s i]; /-> i : Fin 3  ⊢ ‖s i‖ ≤ ↑(s i).natAbs -/ simp [Int.norm_eq_abs]
    have b : (1 : ℝ) ≤ len s := Nat.one_le_cast.2 (by omega)
    show |φ s| * _ ≤ _; grw [← (le_div_iff₀ (by positivity)).1 (h s k), mul_assoc, ← mul_pow]; gcongr; /-> ⊢ ‖s‖ + 1 ≤ ↑(len s) * 2 -/ linarith⟩
  --> D : ℝ;  k : D ∈ upperBounds (Set.range fun s => |φ s| * (‖s‖ + 1) ^ d)
  exact ⟨D, fun s => (le_div_iff₀ (by positivity)).2 ((k ⟨s, rfl⟩).trans (le_abs_self _))⟩
theorem Fall.conv {a b c} (ha : Fall 2 a) (hb : Fall 2 b) (hc : Fall 3 c) : Summable fun p : Site × Site => a (0 - p.2) * b (p.1 - p.2) * c p.1 := by
  obtain ⟨A, ha⟩ := ha; obtain ⟨B, hb⟩ := hb; obtain ⟨C, hc⟩ := hc
  --> A : ℝ;  ha : ∀ (s : Site), |a s| ≤ |A| / (‖s‖ + 1) ^ 2;  B : ℝ
  --> hb : ∀ (s : Site), |b s| ≤ |B| / (‖s‖ + 1) ^ 2;  C : ℝ
  --> hc : ∀ (s : Site), |c s| ≤ |C| / (‖s‖ + 1) ^ 3
  have s : Summable fun s : Site => (√(‖s‖ + 1) ^ 7)⁻¹ := (summable_site (p := 7 / 2) (by norm_num)).congr fun s => by rw [Real.rpow_div_two_eq_sqrt _ (by positivity)]; /-> s : Site  ⊢ (√(‖s‖ + 1) ^ 7)⁻¹ = (√(‖s‖ + 1) ^ 7)⁻¹ -/ simp
  have t (f : Site → Site) := (s.mul_of_nonneg s (fun _ => by positivity) fun _ => by positivity).comp_injective (Equiv.prodCongrRight (.subLeft <| f ·)).injective
  --> t : ∀ (f : Site → Site), Summable ((fun x => (√(‖x.1‖ + 1) ^ 7)⁻¹ * (√(‖x.2‖ + 1) ^ 7)⁻¹) ∘ ⇑(Equiv.prodCongrRight fun x => Equiv.subLeft (f x)))
  refine .of_norm_bounded (((t 0).add (t id)).mul_left (2 * (|A| * |B| * |C|))) fun (x, y) => ?_
  --> x✝ : Site × Site;  x y : Site
  --> ⊢ ‖a (0 - (x, y).2) * b ((x, y).1 - (x, y).2) * c (x, y).1‖ ≤ 2 * (|A| * |B| * |C|) * (((fun x => (√(‖x.1‖ + 1) ^ 7)⁻¹ * (√(‖x.2‖ + 1) ^ 7)⁻¹) ∘ ⇑(Equiv.prodCongrRight fun x => Equiv.subLeft (0 x))) (x, y) + ((fun x => (√(‖x.1‖ + 1) ^ 7)⁻¹ * (√(‖x.2‖ + 1) ^ 7)⁻¹) ∘ ⇑(Equiv.prodCongrRight fun x => Equiv.subLeft (id x))) (x, y))
  simp only [Real.norm_eq_abs, abs_mul]; grw [ha, hb, hc]; dsimp
  --> ⊢ |A| / (‖0 - y‖ + 1) ^ 2 * (|B| / (‖x - y‖ + 1) ^ 2) * (|C| / (‖x‖ + 1) ^ 3) ≤ 2 * (|A| * |B| * |C|) * ((√(‖x‖ + 1) ^ 7)⁻¹ * (√(‖(Equiv.subLeft 0) y‖ + 1) ^ 7)⁻¹ + (√(‖x‖ + 1) ^ 7)⁻¹ * (√(‖(Equiv.subLeft x) y‖ + 1) ^ 7)⁻¹)
  have n := norm_sub_le (x - y) (0 - y); rw [sub_sub_sub_cancel_right, sub_zero] at n
  --> n : ‖x‖ ≤ ‖x - y‖ + ‖0 - y‖
  have e (s : Site) : ∃ r > 0, ‖s‖ + 1 = r ^ 2 := ⟨_, by positivity, (Real.sq_sqrt (by positivity)).symm⟩
  obtain ⟨a, a0, u⟩ := e (0 - y); obtain ⟨b, b0, v⟩ := e (x - y); obtain ⟨c, c0, w⟩ := e x
  --> ha : ∀ (s : Site), |a✝ s| ≤ |A| / (‖s‖ + 1) ^ 2;  hb : ∀ (s : Site), |b✝ s| ≤ |B| / (‖s‖ + 1) ^ 2
  --> hc : ∀ (s : Site), |c✝ s| ≤ |C| / (‖s‖ + 1) ^ 3;  a : ℝ;  a0 : a > 0;  u : ‖0 - y‖ + 1 = a ^ 2;  b : ℝ
  --> b0 : b > 0;  v : ‖x - y‖ + 1 = b ^ 2;  c : ℝ;  c0 : c > 0;  w : ‖x‖ + 1 = c ^ 2
  simp (disch := positivity) only [Equiv.subLeft_apply, u, v, w, Real.sqrt_sq]
  --> ⊢ |A| / (a ^ 2) ^ 2 * (|B| / (b ^ 2) ^ 2) * (|C| / (c ^ 2) ^ 3) ≤ 2 * (|A| * |B| * |C|) * ((c ^ 7)⁻¹ * (a ^ 7)⁻¹ + (c ^ 7)⁻¹ * (b ^ 7)⁻¹)
  have l : c ≤ a + b := le_of_sq_le_sq (by linarith [mul_pos a0 b0]) (by positivity)
  suffices c * (a * b) ^ 3 ≤ 2 * (a ^ 7 + b ^ 7) by field_simp; /-> this : c * (a * b) ^ 3 ≤ 2 * (a ^ 7 + b ^ 7)  ⊢ |A| * a ^ 3 * |B| * b ^ 3 * |C| * c ≤ |A| * |B| * |C| * 2 * (b ^ 7 + a ^ 7) -/ linear_combination |A| * |B| * |C| * this
  grw [l]; /-> ⊢ (a + b) * (a * b) ^ 3 ≤ 2 * (a ^ 7 + b ^ 7) -/ obtain h | h := le_total a b <;> nth_grw 1 2 [h] <;> linarith [pow_pos a0 7, pow_pos b0 7]
theorem trK {M : Bond → ℝ} (u : ∀ j, Fall 2 (flow 0 ⟨·, j⟩)) (m : ∀ j, Fall 3 (M ⟨·, j⟩)) (k : ∀ s, HasSum (fun f => flow s f * M f) (φ s)) :
    ∃ S, HasSum (fun f => kerK 0 f * M f) S ∧ HasSum (fun s => flow s 0 * φ s) S := by
  obtain ⟨S, h⟩ : Summable fun p : Bond × Site => flow p.2 0 * flow p.2 p.1 * M p.1 := by
    refine (((Equiv.prodComm ..).prodCongr (.refl _)).trans (.prodAssoc ..)).symm.summable_iff.1 (.of_abs ((summable_prod_of_nonneg fun _ => abs_nonneg _).2 ⟨fun j => ?_, .of_finite⟩))
    --> j : Fin 3
    --> ⊢ Summable fun y => |((fun p => …) ∘ ⇑(((Equiv.prodComm Site (Fin 3)).prodCongr (Equiv.refl Site)).trans (Equiv.prodAssoc (Fin 3) Site Site)).symm) (j, y)|
    exact .abs (((u 0).conv (u j) (m j)).congr fun p => show _ = flow p.2 0 * flow p.2 (p.1, j) * M (p.1, j) by rw [flow_eq_zero p.2, flow_eq_zero p.2]; /-> ⊢ … = (flow 0).fn (0.1 - p.2, 0.2) * (flow 0).fn ((p.1, j).1 - p.2, (p.1, j).2) * M (p.1, j) -/ rfl)
  exact ⟨S, h.prod_fiberwise fun f => (hasSum_kerK 0 f).mul_right (M f), ((Equiv.prodComm ..).hasSum_iff.2 h).prod_fiberwise fun s => ((k s).mul_left _).congr_fun fun _ => mul_assoc ..⟩
theorem tail (p : 2 ≤ R) (s : HasSum h S) (k : ∀ f, h f ≤ if R < len f.1 then |C| / len f.1 ^ 4 else 0) : S ≤ |C| * (78 / R) := by
  refine hasSum_le_of_sum_le (s.prod_fiberwise fun _ => hasSum_fintype _) fun A => le_trans (by grw [k]; /-> A : Finset Site  ⊢ (∑ i ∈ A, ∑ b, if R < len (i, b).1 then |C| / ↑(len (i, b).1) ^ 4 else 0) ≤ ∑ x ∈ A, 3 * if R < len x then |C| / ↑(len x) ^ 4 else 0 -/ simp)
    (sum_len (φ := fun n => 3 * if R < n then |C| / n ^ 4 else 0) (m := R) (fun _ => by positivity) (fun N h => ?_) A)
  --> s : HasSum h✝ S;  k : ∀ (f : Bond), h✝ f ≤ if R < len f.1 then |C| / ↑(len f.1) ^ 4 else 0
  --> A : Finset Site;  N : ℕ;  h : N ≥ R
  --> ⊢ ∑ n ∈ range (N + 1), ↑(24 * n * n + 2) * (3 * if R < n then |C| / ↑n ^ 4 else 0) ≤ |C| * (78 / ↑R)
  grw [div_eq_mul_inv 78, ← (sum_Ioc_inv_sq_le_sub (by omega) h).trans (sub_le_self (α := ℝ) _ (by simp)), mul_sum, mul_sum]
  --> ⊢ … ≤ ∑ i ∈ Ioc R N, |C| * (78 * (↑i ^ 2)⁻¹)
  simp only [mul_ite, mul_zero, ← sum_filter, show {n ∈ range (N + 1) | R < n} = Ioc R N by ext; simp; omega]; gcongr 1 with n h
  --> s : HasSum h✝¹ S;  k : ∀ (f : Bond), h✝¹ f ≤ if R < len f.1 then |C| / ↑(len f.1) ^ 4 else 0;  n : ℕ
  --> h : n ∈ Ioc R N  ⊢ ↑(24 * n * n + 2) * (3 * (|C| / ↑n ^ 4)) ≤ |C| * (78 * (↑n ^ 2)⁻¹)
  have : (1 : ℝ) ≤ n := by simp at h ⊢; /-> h : R < n ∧ n ≤ N  ⊢ 1 ≤ n -/ omega
  push_cast; field_simp; rw [mul_right_comm, mul_assoc]; /-> ⊢ (24 * ↑n ^ 2 + 2) * (|C| * 3) ≤ ↑n ^ 2 * |C| * 78 -/ nlinarith [mul_le_mul_of_nonneg_left (one_le_pow₀ (n := 2) this) (abs_nonneg C)]

def Fix (t : ℕ) (g : Iso) := if t = 1 then g.site 0 = 0 else g.bond 0 = 0
def rel (t : ℕ) (f : Bond) : Site := mid2 f - ![if t = 1 then 0 else 1, 0, 0]
theorem fold_step (k : ∀ g, Fix t g → ∀ f, h (g.bond f) = h f) (σ : Equiv.Perm (Fin 3)) (n : Fin 3 → ℤˣ) (d : Site → ℤ) {w : Site → ℝ}
    (s : HasSum (w ∘ rel t * h) S) (z : σ 0 = 0) (e : ∀ m m' : Site, m' = (fun i => n i * m (σ i)) → d m' = -d m ∧ w m' = w m) :
    HasSum ((fun m => (1 + (d m).sign) * w m) ∘ rel t * h) S := by
  let g : Iso := ⟨σ.symm, n, ![if t = 1 ∨ n 0 = 1 then 0 else 1, 0, 0]⟩
  have v (a : ℤ) i : ![a, 0, 0] i = if i = 0 then a else 0 := by fin_cases i <;> rfl
  have y i : σ i = 0 ↔ i = 0 := σ.injective.eq_iff' z
  have a f : rel t (g.bond f) = fun i => n i * rel t f (σ i) := by
    ext i; simp only [rel, g.mid2_bond, Pi.sub_apply, Pi.add_apply, g.site_apply]; simp only [g, v, y, σ.symm_symm]
    --> i : Fin 3
    --> ⊢ (((↑(n i) * mid2 f (σ i) + if i = 0 then if t = 1 ∨ n 0 = 1 then 0 else 1 else 0) + if i = 0 then if t = 1 ∨ n 0 = 1 then 0 else 1 else 0) - if i = 0 then if t = 1 then 0 else 1 else 0) = ↑(n i) * (mid2 f (σ i) - if i = 0 then if t = 1 then 0 else 1 else 0)
    obtain h | h := Int.units_eq_one_or (n 0) <;> by_cases i = 0 <;> by_cases t = 1 <;> simp [*] <;> ring
  have b : Fix t g := by
    unfold Fix; split_ifs with c; /-> c : t = 1  ⊢ g.site 0 = 0 -/ simp [g, c]
    --> c : ¬t = 1  ⊢ g.bond 0 = 0
    have : rel t 0 = 0 := by ext; /-> x✝ : Fin 3  ⊢ rel t 0 x✝ = 0 x✝ -/ simp [-Matrix.sub_cons, rel, c, v, mid2_apply]
    exact mid2_inj (sub_left_injective (show rel t _ = rel t _ by simp [a, this, funext_iff]))
  obtain ⟨T, u⟩ : Summable fun f => (d (rel t f)).sign * (w (rel t f) * h f) := .of_norm_bounded s.summable.norm fun f => by rcases d (rel t f) with (_ | _) | _ <;> simp [Int.sign, mul_nonneg]
  obtain rfl : T = 0 := self_eq_neg.1 (u.unique ((g.bond.hasSum_iff.2 u).neg.congr_fun fun f => by simp [k g b, e _ _ (a f)]))
  exact add_zero S ▸ (s.add u).congr_fun fun _ => by dsimp; /-> x✝ : Bond  ⊢ (1 + ↑(d (rel t x✝)).sign) * w (rel t x✝) * h x✝ = w (rel t x✝) * h x✝ + ↑(d (rel t x✝)).sign * (w (rel t x✝) * h x✝) -/ ring
theorem fold (p : 2 ≤ R) (k : ∀ g, Fix t g → ∀ f, h (g.bond f) = h f) (s : HasSum h S) (l : ∀ f, R < len f.1 → h f ≤ |C| / len f.1 ^ 4) :
    S ≤ ∑ x ∈ range (R + 2), ∑ y ∈ range (R + 2), ∑ z ∈ range (R + 2), ∑ j : Fin 3, tMult t x y z j * h (![x, y, z], j) + |C| * (78 / R) := by
  let w (m : Site) : ℝ := if (m 0).natAbs + (if t = 1 then 0 else 1) < 2 * R + 4 ∧ max (m 1).natAbs (m 2).natAbs < 2 * R + 4 then 1 else 0
  obtain ⟨T, u⟩ : Summable (w ∘ rel t * h) := .of_norm_bounded s.summable.norm fun f => by dsimp [w]; /-> f : Bond  ⊢ |(if ((rel t f 0).natAbs + if t = 1 then 0 else 1) < 2 * R + 4 ∧ max (rel t f 1).natAbs (rel t f 2).natAbs < 2 * R + 4 then 1 else 0) * h f| ≤ |h f| -/ split_ifs <;> simp
  have m f : rel t f 0 = 2 * f.1 0 + lIs f.2 0 - (1 - lIs t 1 : ℕ) ∧ rel t f 1 = 2 * f.1 1 + lIs f.2 1 ∧ rel t f 2 = 2 * f.1 2 + lIs f.2 2 := by
    simp only [rel, Pi.sub_apply, mid2_apply, lIs]; simp; /-> ⊢ ((2 * f.1 0 + if 0 = f.2 then 1 else 0) - if t = 1 then 0 else 1) = (2 * f.1 0 + if f.2 = 0 then 1 else 0) - ↑(1 - if t = 1 then 1 else 0) ∧ ((if 1 = f.2 then 1 else 0) = if ↑f.2 = 1 then 1 else 0) ∧ (if 2 = f.2 then 1 else 0) = if ↑f.2 = 2 then 1 else 0 -/ grind
  have i : (if t = 1 then 0 else 1) = 1 - lIs t 1 := by unfold lIs; /-> ⊢ (if t = 1 then 0 else 1) = 1 - if t = 1 then 1 else 0 -/ split_ifs <;> rfl
  have o a b : lIs a b < 2 := by unfold lIs; /-> ⊢ (if a = b then 1 else 0) < 2 -/ split_ifs <;> simp
  grw [← tail p (s.sub u) fun f => by
    --> f : Bond  ⊢ h f - (w ∘ rel t * h) f ≤ if R < len f.1 then |C| / ↑(len f.1) ^ 4 else 0
    have := o f.2 0; have := o f.2 1; have := o f.2 2
    --> this✝¹ : lIs (↑f.2) 0 < 2;  this✝ : lIs (↑f.2) 1 < 2;  this : lIs (↑f.2) 2 < 2
    simp only [Pi.mul_apply, Function.comp, w, m, i]; split; simp; /-> h✝ : (2 * f.1 0 + ↑(lIs (↑f.2) 0) - ↑(1 - lIs t 1)).natAbs + (1 - lIs t 1) < 2 * R + 4 ∧ max (2 * f.1 1 + ↑(lIs (↑f.2) 1)).natAbs (2 * f.1 2 + ↑(lIs (↑f.2) 2)).natAbs < 2 * R + 4  ⊢ 0 ≤ if R < len f.1 then |C| / ↑(len f.1) ^ 4 else 0 -/ positivity
    --> h✝ : ¬((2 * f.1 0 + ↑(lIs (↑f.2) 0) - ↑(1 - lIs t 1)).natAbs + (1 - lIs t 1) < 2 * R + 4 ∧ max (2 * f.1 1 + ↑(lIs (↑f.2) 1)).natAbs (2 * f.1 2 + ↑(lIs (↑f.2) 2)).natAbs < 2 * R + 4)
    --> ⊢ h f - 0 * h f ≤ if R < len f.1 then |C| / ↑(len f.1) ^ 4 else 0
    suffices R < len f.1 by simpa [this] using l f this
    unfold len lLen; /-> ⊢ R < max (f.1 0).natAbs (max (f.1 1).natAbs (f.1 2).natAbs) -/ omega]
  --> ⊢ S ≤ … + (S - T)
  replace u := fold_step k (.swap 1 2) 1 (fun m => |m 1| - |m 2|) u rfl (by rintro m _ rfl; /-> m : Site  ⊢ |(fun i => ↑(1 i) * m ((Equiv.swap 1 2) i)) 1| - |(fun i => ↑(1 i) * m ((Equiv.swap 1 2) i)) 2| = -(|m 1| - |m 2|) ∧ (w fun i => ↑(1 i) * m ((Equiv.swap 1 2) i)) = w m -/ simp [w, Equiv.swap_apply_def, and_comm])
  --> u : HasSum ((fun m => (1 + ↑(|m 1| - |m 2|).sign) * w m) ∘ rel t * h) T
  replace u := fold_step k 1 ![1, 1, -1] (· 2) u rfl (by rintro m _ rfl; /-> m : Site  ⊢ (fun i => ↑(![1, 1, -1] i) * m (1 i)) 2 = -m 2 ∧ ((1 + ↑(|(fun i => ↑(![1, 1, -1] i) * m (1 i)) 1| - |(fun i => ↑(![1, 1, -1] i) * m (1 i)) 2|).sign) * w fun i => ↑(![1, 1, -1] i) * m (1 i)) = (1 + ↑(|m 1| - |m 2|).sign) * w m -/ simp [w])
  --> u : HasSum ((fun m => (1 + ↑(m 2).sign) * ((1 + ↑(|m 1| - |m 2|).sign) * w m)) ∘ rel t * h) T
  replace u := fold_step k 1 ![1, -1, 1] (· 1) u rfl (by rintro m _ rfl; /-> m : Site  ⊢ (fun i => ↑(![1, -1, 1] i) * m (1 i)) 1 = -m 1 ∧ (1 + ↑((fun i => ↑(![1, -1, 1] i) * m (1 i)) 2).sign) * ((1 + ↑(|(fun i => ↑(![1, -1, 1] i) * m (1 i)) 1| - |(fun i => ↑(![1, -1, 1] i) * m (1 i)) 2|).sign) * w fun i => ↑(![1, -1, 1] i) * m (1 i)) = (1 + ↑(m 2).sign) * ((1 + ↑(|m 1| - |m 2|).sign) * w m) -/ simp [w])
  --> u : HasSum ((fun m => (1 + ↑(m 1).sign) * ((1 + ↑(m 2).sign) * ((1 + ↑(|m 1| - |m 2|).sign) * w m))) ∘ rel t * h) T
  replace u := fold_step k 1 ![-1, 1, 1] (· 0) u rfl (by rintro m _ rfl; /-> m : Site  ⊢ (fun i => ↑(![-1, 1, 1] i) * m (1 i)) 0 = -m 0 ∧ (1 + ↑((fun i => ↑(![-1, 1, 1] i) * m (1 i)) 1).sign) * ((1 + ↑((fun i => ↑(![-1, 1, 1] i) * m (1 i)) 2).sign) * ((1 + ↑(|(fun i => ↑(![-1, 1, 1] i) * m (1 i)) 1| - |(fun i => ↑(![-1, 1, 1] i) * m (1 i)) 2|).sign) * w fun i => ↑(![-1, 1, 1] i) * m (1 i))) = (1 + ↑(m 1).sign) * ((1 + ↑(m 2).sign) * ((1 + ↑(|m 1| - |m 2|).sign) * w m)) -/ simp [w])
  --> u : HasSum ((fun m => (1 + ↑(m 0).sign) * ((1 + ↑(m 1).sign) * …)) ∘ rel t * h) T
  simp only [← sum_product']; refine le_of_eq (eq_add_of_sub_eq ((sub_sub_cancel ..).trans (HasSum.unique ?_ (hasSum_subtype_iff_indicator.1 (Finset.hasSum ..)))))
  --> ⊢ HasSum ((↑(range (R + 2) ×ˢ range (R + 2) ×ˢ range (R + 2) ×ˢ univ)).indicator fun x => ↑(tMult t x.1 x.2.1 x.2.2.1 ↑x.2.2.2) * h (![↑x.1, ↑x.2.1, ↑x.2.2.1], x.2.2.2)) T
  refine ((Function.Injective.hasSum_iff (g := fun p : ℕ × ℕ × ℕ × Fin 3 => (![(p.1 : ℤ), p.2.1, p.2.2.1], p.2.2.2)) (fun _ _ => by simp [Prod.ext_iff, and_assoc]) fun f z => ?_).2 u).congr_fun fun (x, y, z, j) => ?_
  --> f : (Fin (Nat.succ 0).succ.succ → ℤ) × Fin 3
  --> z : f ∉ Set.range fun p => (![↑p.1, ↑p.2.1, ↑p.2.2.1], p.2.2.2)
  --> ⊢ ((fun m => (1 + ↑(m 0).sign) * ((1 + ↑(m 1).sign) * ((1 + ↑(m 2).sign) * ((1 + ↑(|m 1| - |m 2|).sign) * w m)))) ∘ rel t * h) f = 0
  · have := o f.2 0; have := o f.2 1; have := o f.2 2
    --> this✝¹ : lIs (↑f.2) 0 < 2;  this✝ : lIs (↑f.2) 1 < 2;  this : lIs (↑f.2) 2 < 2
    obtain h | h | h : rel t f 0 < 0 ∨ rel t f 1 < 0 ∨ rel t f 2 < 0 := by
      simp only [m]; contrapose! z; /-> z : 0 ≤ 2 * f.1 0 + ↑(lIs (↑f.2) 0) - ↑(1 - lIs t 1) ∧ 0 ≤ 2 * f.1 1 + ↑(lIs (↑f.2) 1) ∧ 0 ≤ 2 * f.1 2 + ↑(lIs (↑f.2) 2)  ⊢ f ∈ Set.range fun p => (![↑p.1, ↑p.2.1, ↑p.2.2.1], p.2.2.2) -/ exact ⟨((f.1 0).toNat, (f.1 1).toNat, (f.1 2).toNat, f.2), by simp [Prod.ext_iff, funext_iff, Fin.forall_fin_succ]; /-> ⊢ 0 ≤ f.1 0 ∧ 0 ≤ f.1 1 ∧ 0 ≤ f.1 2 -/ omega⟩
    --> ⊢ (… * h✝) f = 0
    all_goals simp [Int.sign_eq_neg_one_of_neg h]
  --> x✝ : ℕ × ℕ × ℕ × Fin 3;  x y z : ℕ;  j : Fin 3
  --> ⊢ … (fun x => …) (x, y, z, j) = (((fun m => (1 + ↑(m 0).sign) * ((1 + ↑(m 1).sign) * ((1 + ↑(m 2).sign) * ((1 + ↑(|m 1| - |m 2|).sign) * w m)))) ∘ rel t * h) ∘ fun p => (![↑p.1, ↑p.2.1, ↑p.2.2.1], p.2.2.2)) (x, y, z, j)
  have c a b : (tFold a b : ℝ) = 1 + (a - b : ℤ).sign := by norm_cast; /-> ⊢ ↑(tFold a b) = 1 + (Int.subNatNat a b).sign -/ grind [tFold, Int.sign_eq_one_of_pos, Int.sign_eq_neg_one_of_neg, Int.sign_zero]
  have := o j 0; have := o j 1; have := o j 2
  --> this✝¹ : lIs (↑j) 0 < 2;  this✝ : lIs (↑j) 1 < 2;  this : lIs (↑j) 2 < 2
  simp only [Pi.mul_apply, Function.comp, w, m, i, Set.indicator, tMult]; push_cast [c]; simp (disch := positivity) [abs_of_nonneg]
  refine if_congr (by omega) (by ring) rfl
end Root
end Mag
end
end

section -- Root.Row
/-! One Schwinger-Dyson step turns a row into sources. -/
noncomputable section
namespace Mag.Root
open Finset Numerics Mag.Lat MeasureTheory Mag.Rule
variable {t i j n : ℕ} {S : ℝ} (v : L2) (e f : Bond)

def vv (t : ℕ) : L2 := if t = 1 then flow 0 else rho 0
def rem (i j e ω) := tRem i j 0 * |Zb (env ω) e e| ^ tDeg i j + tRem i j 1
@[fun_prop] theorem bm_rem : BM (rem i j e) := by unfold rem; /-> ⊢ BM fun ω => tRem i j 0 * |Zb (env ω) e e| ^ tDeg i j + tRem i j 1 -/ bm
def term (t m i n k a : ℕ) (f ω) :=
  letI F := ker t 0 f * vv t f ^ m * (Z (env ω) (vv t) (vv t) ^ i * Z (env ω) (vv t) (rho f) ^ n * Zb (env ω) f f ^ k)
  if a = 0 then F else |F|
@[fun_prop] theorem bm_term (m k a) : BM (term t m i n k a f) := by unfold term; /-> ⊢ BM fun ω => if a = 0 then ker t 0 f * (vv t).fn f ^ m * (Z (env ω) (vv t) (vv t) ^ i * Z (env ω) (vv t) (rho f) ^ n * Zb (env ω) f f ^ k) else |ker t 0 f * (vv t).fn f ^ m * (Z (env ω) (vv t) (vv t) ^ i * Z (env ω) (vv t) (rho f) ^ n * Zb (env ω) f f ^ k)| -/ split_ifs <;> bm
def block (t i j f ω) := ∑ n ∈ range (2 * j + 2), ∑ k ∈ range (tDeg i j + 2),
  tEntry t i j n k * term t (2 * j + 1 - n) (i - j) n (if k ≤ tDeg i j then k else 0) (k + 1 - tDeg i j) f ω
@[fun_prop] theorem bm_block : BM (block t i j f) := by unfold block; /-> ⊢ BM fun ω => ∑ n ∈ range (2 * j + 2), ∑ k ∈ range (tDeg i j + 2), tEntry t i j n k * term t (2 * j + 1 - n) (i - j) n (if k ≤ tDeg i j then k else 0) (k + 1 - tDeg i j) f ω -/ bm
theorem tExtra_nonneg (t) : 0 ≤ tExtra t := by unfold tExtra; /-> ⊢ 0 ≤ |tLin| * if t = 1 then 1.1 else if t = 3 ∧ tSide = 2 then 1.5 else 0 -/ positivity
theorem Fix.eq {g} (h : Fix t g) : ∃ c : ℝ, c ^ 2 = 1 ∧ g.pull (vv t) = c • vv t ∧ ∀ f, ker t 0 (g.bond f) = c * g.sgn f * ker t 0 f := by
  unfold Fix vv at *; split_ifs at * with k
  --> k : t = 1;  h : g.site 0 = 0
  --> ⊢ ∃ c, c ^ 2 = 1 ∧ g.pull (flow 0) = c • flow 0 ∧ ∀ (f : Bond), ker t 0 (g.bond f) = c * g.sgn f * ker t 0 f
  · exact ⟨1, by simp, by simpa only [h, one_smul] using g.pull_flow 0, fun f => by simpa [k, ker, -Iso.site_zero, h] using g.flow_eq 0 f⟩
  --> k : ¬t = 1;  h : g.bond 0 = 0
  --> ⊢ ∃ c, c ^ 2 = 1 ∧ g.pull (rho 0) = c • rho 0 ∧ ∀ (f : Bond), ker t 0 (g.bond f) = c * g.sgn f * ker t 0 f
  refine ⟨g.sgn 0, by simp, by rw [← g.pull_rho, h], fun f => ?_⟩
  --> f : Bond  ⊢ ker t 0 (g.bond f) = g.sgn 0 * g.sgn f * ker t 0 f
  nth_rw 1 [← h]; rcases t with _ | _ | _ | t
  --> k : ¬0 = 1  ⊢ ker 0 (g.bond 0) (g.bond f) = g.sgn 0 * g.sgn f * ker 0 0 f
  exacts [g.rho_eq .., (k rfl).elim, g.kerK_eq .., g.kerW_eq _ _ RP.w_perm fun _ => by simp [RP.w, Int.natAbs_abs]]

variable [Law]
def M (i : ℕ) := ∫ ω, Z (env ω) v v ^ i * tmat (env ω) v f ∂Pr
def Y := ∫ ω, rem 0 0 e ω * (|v f| + |Z (env ω) v (rho f)|) ∂Pr
def line (t f) := ∑ i ∈ range tN, tMain t i * (ker t 0 f * M (vv t) f i) + tExtra t * (|ker t 0 f| * Y (vv t) f f)
variable [Exact]
theorem line_fix (g) (h : Fix t g) (f) : line t (g.bond f) = line t f := by
  obtain ⟨c, a, b, k⟩ := h.eq
  --> c : ℝ;  a : c ^ 2 = 1;  b : g.pull (vv t) = c • vv t
  --> k : ∀ (f : Bond), ker t 0 (g.bond f) = c * g.sgn f * ker t 0 f
  have x ω : Z (env ω) (vv t) (vv t) = Z (env ω ∘ g.bond) (vv t) (vv t) := by rw [← g.Z_pull, b]; /-> ⊢ Z (env ω ∘ ⇑g.bond) (c • vv t) (c • vv t) = Z (env ω ∘ ⇑g.bond) (vv t) (vv t) -/ simp [Z, inner_smul_left, inner_smul_right, ← mul_assoc, ← sq, a]
  have y ω : tmat (env ω) (vv t) (g.bond f) = g.sgn f * c * tmat (env ω ∘ g.bond) (vv t) f := by rw [g.apply_bond, g.pull_tmat, b]; /-> ⊢ g.sgn f * ((tmat (env ω ∘ ⇑g.bond)) (c • vv t)).fn f = g.sgn f * c * ((tmat (env ω ∘ ⇑g.bond)) (vv t)).fn f -/ simp [mul_assoc]
  have z ω : Z (env ω) (vv t) (rho (g.bond f)) = g.sgn f * (c * Z (env ω ∘ g.bond) (vv t) (rho f)) := by rw [← g.Z_pull, b, g.pull_rho]; /-> ⊢ Z (env ω ∘ ⇑g.bond) (c • vv t) (g.sgn f • rho f) = g.sgn f * (c * Z (env ω ∘ ⇑g.bond) (vv t) (rho f)) -/ simp [Z, inner_smul_left, inner_smul_right]
  have w : |c| = 1 := by simpa using (sq_eq_sq_iff_abs_eq_abs c 1).1 (by rwa [one_pow])
  unfold line; congr! 3 with i
  --> i : ℕ;  a✝ : i ∈ range tN  ⊢ ker t 0 (g.bond f) * M (vv t) (g.bond f) i = ker t 0 f * M (vv t) f i
  · rw [M, M, k]; nth_rw 2 [← integral_iso g]; simp only [x, y, env_comp, mul_left_comm (_ ^ _), integral_const_mul]; ring_nf; /-> ⊢ c ^ 2 * g.sgn f ^ 2 * ker t 0 f * ∫ (a : Ω), Z (env a ∘ ⇑g.bond) (vv t) (vv t) ^ i * ((tmat (env a ∘ ⇑g.bond)) (vv t)).fn f ∂Pr = ker t 0 f * ∫ (a : Ω), Z (env a ∘ ⇑g.bond) (vv t) (vv t) ^ i * ((tmat (env a ∘ ⇑g.bond)) (vv t)).fn f ∂Pr -/ simp [a]
  --> ⊢ |ker t 0 (g.bond f)| = |ker t 0 f|
  · simp [k, w]
  --> ⊢ Y (vv t) (g.bond f) (g.bond f) = Y (vv t) f f
  rw [Y, Y]; nth_rw 2 [← integral_iso g]; simp only [z, g.apply_bond _ (vv t), b]; /-> ⊢ ∫ (ω : Ω), rem 0 0 (g.bond f) ω * (|g.sgn f * (c • vv t).fn f| + |g.sgn f * (c * Z (env ω ∘ ⇑g.bond) (vv t) (rho f))|) ∂Pr = ∫ (ω : Ω), rem 0 0 f (ω ∘ ⇑g.bond) * (|(vv t).fn f| + |Z (env (ω ∘ ⇑g.bond)) (vv t) (rho f)|) ∂Pr -/ simp [w, rem, g.Zb_eq, env_comp]

class Hyp : Prop extends Walk.Norms where
  dec : Dec.Spec
  lat : Lat.Kernel
  src : Walk.Src.Facts
  num : Root.Num.Facts
variable [H : Hyp]
theorem pow_le (t f) (h : n ≤ tN) : LpLe Pr (fun ω => Z (env ω) (vv t) (vv t) ^ n) (3 / 4) (tGam n) ∧ LpLe Pr (fun ω => Zb (env ω) f f ^ n) (3 / 4) (tGam n) := by
  obtain rfl | p := n.eq_zero_or_pos; /-> h : 0 ≤ tN  ⊢ LpLe Pr (fun ω => Z (env ω) (vv t) (vv t) ^ 0) (3 / 4) (tGam 0) ∧ LpLe Pr (fun ω => Zb (env ω) f f ^ 0) (3 / 4) (tGam 0) -/ simpa [tGam] using LpLe.const (μ := Pr) 1 (by norm_num)
  --> p : n > 0
  have k a := ((H.gam a n (h.trans_lt H.src.2.2.1.2.1)).pow n).cast (v := 3 / 4) (by field)
  --> k : ∀ (a : Walk.Pt), NormLe (Dens.of Pr) (fun a_1 => Walk.ZZ a a a_1 ^ n) (3 / 4) (wLg (wGam n) ^ n)
  refine ⟨?_, by simpa [Walk.ZZ, Walk.vec, Dec.vec, Nat.mod_eq_of_lt f.2.2.step, f.2.2.ne] using! k (f.1, f.2)⟩
  --> ⊢ LpLe Pr (fun ω => Z (env ω) (vv t) (vv t) ^ n) (3 / 4) (tGam n)
  unfold vv; split; /-> h✝ : t = 1  ⊢ LpLe Pr (fun ω => Z (env ω) (flow 0) (flow 0) ^ n) (3 / 4) (tGam n) -/ exacts [k (0, 3), k (0, 0)]
theorem env_le {f : Bond} (h : wTop - 2 < len f.1) (k : t < 4) : |ker t 0 f| ≤ lAmp t lNear / len f.1 ^ lDec t := by
  have := H.num.1.1
  --> this : max lNear 1000000000000 < wTop - 2
  grw [H.lat.le_env t k, Prod.fst_zero, sub_zero, lEnv, lFall, if_neg (by omega), lAmp, min_eq_right (by omega)]; /-> ⊢ lAmps t lNear * (↑1 / ↑(len f.1)) ^ lDec t ≤ lAmp t lNear / ↑(len f.1) ^ lDec t -/ simp [lAmp, div_eq_mul_inv]
theorem fld_le (t) {f : Bond} (h : wTop - 2 < len f.1) :
    LpLe Pr (fun ω => |vv t f| + |Z (env ω) (vv t) (rho f)|) (1 / 4) ((lAmp (lIs t 1) lNear + cAmp (lIs t 1)) / len f.1 ^ (3 - lIs t 1)) := by
  have := H.num.1.1; have a i l := H.dec.fall 0 i f _ l le_rfl
  --> this : max lNear 1000000000000 < wTop - 2
  --> a : ∀ i < 4, LpLe Pr (fun ω => Z (env ω) (Dec.vec 0 i) (rho f)) (1 / 4) (cFall (i / 3) (len (f.1 - 0)))
  simp only [sub_zero, cFall, show ¬len f.1 < 100000000 by omega, if_false] at a
  --> a : ∀ i < 4, LpLe Pr (fun ω => Z (env ω) (Dec.vec 0 i) (rho f)) (1 / 4) (cAmp (i / 3) / ↑(len f.1) ^ (3 - i / 3))
  rw [add_div]; refine .add (.abs ((LpLe.const _ (by simp)).le ?_)) (.abs ?_) (by norm_num) <;> unfold vv lIs <;> split
  --> h✝ : t = 1  ⊢ |(flow 0).fn f| ≤ lAmp 1 lNear / ↑(len f.1) ^ (3 - 1)
  exacts [env_le (t := 1) h (by simp), env_le (t := 0) h (by simp), a 3 (by simp), a 0 (by simp)]
theorem M_le (t) {f : Bond} (h : wTop - 2 < len f.1) (k : i ≤ tN) : |M (vv t) f i| ≤ tGam i * (0.49 * ((lAmp (lIs t 1) lNear + cAmp (lIs t 1)) / len f.1 ^ (3 - lIs t 1))) := by
  simp only [M, tmat_apply, fld_apply]
  --> ⊢ |∫ (ω : Ω), Z (env ω) (vv t) (vv t) ^ i * (↑(env ω f) * ((vv t).fn f + Z (env ω) (vv t) (rho f))) ∂Pr| ≤ …
  exact ((pow_le t 0 k).1.mul (.mul (.of_abs_le (by norm_num) fun _ => Val.abs_le _) ((fld_le t h).mono' fun _ => abs_add_le ..))).abs_integral_le (by norm_num)
theorem Y_le (t) {f : Bond} (h : wTop - 2 < len f.1) :
    |Y (vv t) f f| ≤ (|tRem 0 0 0| * tGam tN + |tRem 0 0 1|) * ((lAmp (lIs t 1) lNear + cAmp (lIs t 1)) / len f.1 ^ (3 - lIs t 1)) := by
  simp only [Y, rem, H.src.2.2.1.1, ← abs_pow]
  --> ⊢ |∫ (ω : Ω), (tRem 0 0 0 * |Zb (env ω) f f ^ tN| + tRem 0 0 1) * (|(vv t).fn f| + |Z (env ω) (vv t) (rho f)|) ∂Pr| ≤ …
  exact ((((pow_le t f le_rfl).2.abs.const_mul _).add (LpLe.const _ (by norm_num)) (by norm_num)).mul (fld_le t h)).abs_integral_le (by norm_num)
theorem line_far (k : t < 4) (s : HasSum (line t) S) :
    S ≤ ∑ x ∈ range wTop, ∑ y ∈ range wTop, ∑ z ∈ range wTop, ∑ j : Fin 3, tMult t x y z j * line t (![x, y, z], j) + tTail t := by
  have := H.num.1.1; have p : 0 ≤ tSize t := by unfold tSize tGam wLg; /-> this : max lNear 1000000000000 < wTop - 2  ⊢ 0 ≤ ∑ i ∈ range tN, |tMain t i| * (0.49 * Real.exp (Real.log 2 * ((↑(wGam i) - 32768) / 64)) ^ i) + |tExtra t| * (|tRem 0 0 0| * Real.exp (Real.log 2 * ((↑(wGam tN) - 32768) / 64)) ^ tN + |tRem 0 0 1|) -/ positivity
  --> this : max lNear 1000000000000 < wTop - 2
  rw [tTail, ← abs_of_nonneg p, ← abs_mul]; convert fold (R := wTop - 2) (by omega) line_fix s fun f h => ?_; /-> ⊢ wTop = wTop - 2 + 2 -/ iterate 3 omega
  --> f : Bond;  h : wTop - 2 < len f.1
  --> ⊢ line t f ≤ |tSize t * (lAmp t lNear * (lAmp (lIs t 1) lNear + cAmp (lIs t 1)))| / ↑(len f.1) ^ 4
  have q := (fld_le t h).nonneg
  --> q : 0 ≤ (lAmp (lIs t 1) lNear + cAmp (lIs t 1)) / ↑(len f.1) ^ (3 - lIs t 1)
  calc _ ≤ tSize t * (|ker t 0 f| * ((lAmp (lIs t 1) lNear + cAmp (lIs t 1)) / len f.1 ^ (3 - lIs t 1))) := by
        rw [line, tSize, add_mul, sum_mul]; gcongr ∑ _ ∈ _, ?_ + ?_ with i hi
        --> i : ℕ;  hi : i ∈ range tN
        --> ⊢ tMain t i * (ker t 0 f * M (vv t) f i) ≤ |tMain t i| * (0.49 * tGam i) * …
        · grw [le_abs_self (_ * _), abs_mul, abs_mul, M_le t h (mem_range_le hi)]; /-> ⊢ |tMain t i| * (|ker t 0 f| * (tGam i * (0.49 * …))) ≤ |tMain t i| * (0.49 * tGam i) * (|ker t 0 f| * ((lAmp (lIs t 1) lNear + cAmp (lIs t 1)) / ↑(len f.1) ^ (3 - lIs t 1))) -/ linarith
        --> ⊢ tExtra t * (|ker t 0 f| * Y (vv t) f f) ≤ |tExtra t| * (|tRem 0 0 0| * tGam tN + |tRem 0 0 1|) * …
        have := tExtra_nonneg t
        --> this : 0 ≤ tExtra t
        grw [le_of_abs_le (Y_le t h), abs_of_nonneg this]; /-> ⊢ tExtra t * (|ker t 0 f| * (… * …)) ≤ tExtra t * (|tRem 0 0 0| * tGam tN + |tRem 0 0 1|) * (|ker t 0 f| * ((lAmp (lIs t 1) lNear + cAmp (lIs t 1)) / ↑(len f.1) ^ (3 - lIs t 1))) -/ linarith
    _ ≤ _ := by
      grw [env_le h k, div_mul_div_comm, ← pow_add, mul_div]; gcongr
      --> ⊢ 0 < ↑(len f.1) ^ 4
      exacts [pow_pos (Nat.cast_pos.2 h.pos) _, le_abs_self _, Nat.one_le_cast.2 h.pos, by interval_cases t <;> simp [lDec, lIs]]

variable [Rule.Spec]
theorem rem_le (h : i < tN) (k : j < i + 1) (e ω) : |vert (tRule i) j e ω - ∑ k ∈ range (tDeg i j), vPhi j k * Zb (env ω) e e ^ k| ≤ rem i j e ω := by
  obtain ⟨a, b, c, d, p, x, y⟩ := H.src.2.1 i h j k _ (ω e).2
  --> a : tRule i < vR;  b : j < vJ;  c : tDeg i j < vM;  d : 99 ≤ vD (tDeg i j)
  --> p : vP (tRule i) j (tDeg i j) = tDeg i j;  x : vB (tRule i) j (tDeg i j) ↑(ω e) ≤ tRem i j 0
  --> y : vA (tRule i) j (tDeg i j) ↑(ω e) ≤ tRem i j 1
  refine (Rule.Spec.rem e ω _ a j b _ c ?_).trans (by grw [p, x, y, rem, add_comm])
  --> ⊢ |Zb (env ω) e e| ≤ vD (tDeg i j)
  grw [← d, ← Gb_self, Gb, L2.abs_apply_le, norm_fld_le, norm_rho, Real.sqrt_two_lt_three_halves]; /-> ⊢ 50 * (3 / 2) ≤ 99 -/ norm_num
theorem le_block (h : i < tN) (k : j < i + 1) (f ω) : i.choose j * (tMain t i * (ker t 0 f * (vert (tRule i) j f ω * fld (env ω) (vv t) f ^ (2 * j + 1) * Z (env ω) (vv t) (vv t) ^ (i - j))) +
    (if i = 0 then tExtra t else 0) * (|ker t 0 f| * (rem i j f ω * (|vv t f| + |Z (env ω) (vv t) (rho f)|) ^ (2 * j + 1) * |Z (env ω) (vv t) (vv t)| ^ (i - j)))) ≤ block t i j f ω := by
  rw [fld_apply, add_comm (vv t f), add_comm |_|]; simp only [add_pow, mul_sum, sum_mul, ← sum_add_distrib]; refine sum_le_sum fun n _ => ?_
  --> n : ℕ;  x✝ : n ∈ range (2 * j + 1 + 1)  ⊢ (long)
  set y := ker t 0 f * vv t f ^ (2 * j + 1 - n) * Z (env ω) (vv t) (vv t) ^ (i - j) * Z (env ω) (vv t) (rho f) ^ n * i.choose j * (2 * j + 1).choose n * tMain t i
  have a := (le_abs_self _).trans ((abs_mul y _).trans_le (mul_le_mul_of_nonneg_left (rem_le h k f ω) (abs_nonneg _)))
  --> a : y * (vert (tRule i) j f ω - ∑ k ∈ range (tDeg i j), vPhi j k * Zb (env ω) f f ^ k) ≤ |y| * rem i j f ω
  --> ⊢ (long)
  rw [sum_range_succ, sum_range_succ, sum_congr rfl (g := fun k => y * (vPhi j k * Zb (env ω) f f ^ k)) fun k h => by
    --> k : ℕ;  h : k ∈ range (tDeg i j)
    --> ⊢ tEntry t i j n k * term t (2 * j + 1 - n) (i - j) n (if k ≤ tDeg i j then k else 0) (k + 1 - tDeg i j) f ω = y * (vPhi j k * Zb (env ω) f f ^ k)
    rw [mem_range] at h; simp [tEntry, term, h, h.le, y, Nat.sub_eq_zero_iff_le]; ring, ← mul_sum]
  simp [-ite_mul, -mul_ite, tEntry, term, y, rem, add_assoc] at a ⊢; /-> a : ker t 0 f * (vv t).fn f ^ (2 * j + 1 - n) * Z (env ω) (vv t) (vv t) ^ (i - j) * Z (env ω) (vv t) (rho f) ^ n * ↑(i.choose j) * ↑((2 * j + 1).choose n) * tMain t i * … ≤ |ker t 0 f| * |(vv t).fn f| ^ (2 * j + 1 - n) * |Z (env ω) (vv t) (vv t)| ^ (i - j) * |Z (env ω) (vv t) (rho f)| ^ n * ↑(i.choose j) * ↑((2 * j + 1).choose n) * |tMain t i| * (tRem i j 0 * |Zb (env ω) f f| ^ tDeg i j + tRem i j 1)  ⊢ (long) -/ linarith
theorem M_eq (r i) : M v f i = ∑ j ∈ range (i + 1), i.choose j * ∫ ω, vert r j f ω * fld (env ω) v f ^ (2 * j + 1) * Z (env ω) v v ^ (i - j) ∂Pr := by
  refine .trans (by simp [M, tmat_apply, mul_comm]) ((Rule.Spec.sd r f v (range i) 0 (fun _ => v) fun _ => v).trans ?_)
  --> ⊢ ∑ S ∈ (range i).powerset, ∫ (ω : Ω), (vert r (#S) f ω * ((fld (env ω)) v).fn f * ∏ i ∈ S, ((fld (env ω)) v).fn f * ((fld (env ω)) v).fn f) * ∏ i ∈ range i \ S, (0 i + Z (env ω) v v) ∂Pr = …
  simp only [← nsmul_eq_mul]; refine (sum_congr rfl fun S h => ?_).trans ((sum_powerset_apply_card _).trans (by rw [card_range]))
  --> S : Finset ℕ;  h : S ∈ (range i).powerset
  --> ⊢ … = ∫ (ω : Ω), vert r (#S) f ω * ((fld (env ω)) v).fn f ^ (2 * #S + 1) * Z (env ω) v v ^ (i - #S) ∂Pr
  simp [card_sdiff_of_subset (mem_powerset.1 h)]; congr! 2; /-> x✝ : Ω  ⊢ vert r (#S) f x✝ * ((fld (env x✝)) v).fn f * (((fld (env x✝)) v).fn f * ((fld (env x✝)) v).fn f) ^ #S * Z (env x✝) v v ^ (i - #S) = vert r (#S) f x✝ * ((fld (env x✝)) v).fn f ^ (2 * #S + 1) * Z (env x✝) v v ^ (i - #S) -/ ring
theorem line_le (t f) : line t f ≤ ∑ i ∈ range tN, ∑ j ∈ range (i + 1), ∫ ω, block t i j f ω ∂Pr := by
  refine le_trans (le_of_eq ?_) (sum_le_sum fun i h => sum_le_sum fun j k => integral_mono (by bm) (by bm) (le_block (mem_range.1 h) (mem_range.1 k) f))
  --> ⊢ line t f = ∑ i ∈ range tN, ∑ i_1 ∈ range (i + 1), ∫ (x : Ω), ↑(i.choose i_1) * (tMain t i * (ker t 0 f * (vert (tRule i) i_1 f x * ((fld (env x)) (vv t)).fn f ^ (2 * i_1 + 1) * Z (env x) (vv t) (vv t) ^ (i - i_1))) + (if i = 0 then tExtra t else 0) * (|ker t 0 f| * (rem i i_1 f x * (|(vv t).fn f| + |Z (env x) (vv t) (rho f)|) ^ (2 * i_1 + 1) * |Z (env x) (vv t) (vv t)| ^ (i - i_1)))) ∂Pr
  lin_int; simp only [mul_add (Nat.cast _), sum_add_distrib, line]; congr 1
  --> ⊢ ∑ i ∈ range tN, tMain t i * (ker t 0 f * M (vv t) f i) = ∑ x ∈ range tN, ∑ x_1 ∈ range (x + 1), ↑(x.choose x_1) * (tMain t x * (ker t 0 f * ∫ (a : Ω), vert (tRule x) x_1 f a * ((fld (env a)) (vv t)).fn f ^ (2 * x_1 + 1) * Z (env a) (vv t) (vv t) ^ (x - x_1) ∂Pr))
  · congr! 1 with i; /-> i : ℕ;  a✝ : i ∈ range tN  ⊢ … = ∑ x ∈ range (i + 1), ↑(i.choose x) * (tMain t i * (ker t 0 f * ∫ (a : Ω), vert (tRule i) x f a * ((fld (env a)) (vv t)).fn f ^ (2 * x + 1) * Z (env a) (vv t) (vv t) ^ (i - x) ∂Pr)) -/ simp only [M_eq _ _ (tRule i), mul_sum, mul_left_comm]
  --> ⊢ tExtra t * (|ker t 0 f| * Y (vv t) f f) = ∑ x ∈ range tN, ∑ x_1 ∈ range (x + 1), ↑(x.choose x_1) * ((if x = 0 then tExtra t else 0) * (|ker t 0 f| * ∫ (a : Ω), rem x x_1 f a * (|(vv t).fn f| + |Z (env a) (vv t) (rho f)|) ^ (2 * x_1 + 1) * |Z (env a) (vv t) (vv t)| ^ (x - x_1) ∂Pr))
  simp [Y, tN]
theorem src_le (w : ℕ → ℕ) (f) : ∑ t ∈ range 4, w t * line t f ≤ ∑ s ∈ range tSrcs, w (tSrc s 0) * Walk.srcAt s f := by
  have a s : tCoef s * ∫ ω, term (tSrc s 0) (tSrc s 1) (tSrc s 2) (tSrc s 3) (tSrc s 4) (tSrc s 5) f ω ∂Pr ≤ Walk.srcAt s f := by
    simp only [Walk.srcAt, term, ← vv.eq_1, mul_assoc (tCoef s), mul_assoc (tCoef s * _), abs_mul (tCoef s), integral_const_mul (tCoef s), integral_const_mul |_|]
    split_ifs; rfl; gcongr; /-> h✝ : ¬tSrc s 5 = 0  ⊢ tCoef s ≤ |tCoef s| -/ apply le_abs_self
  grw [← a, line_le]; simp only [block, tCoef]; lin_int; simp only [mul_sum, sum_mul, sum_comm (s := range tSrcs)]
  gcongr ∑ t ∈ _, ∑ i ∈ _, ∑ j ∈ _, ∑ n ∈ _, ∑ k ∈ _, ?_ with t a i b j c n d k e
  --> t : ℕ;  a : t ∈ range 4;  i : ℕ;  b : i ∈ range tN;  j : ℕ;  c : j ∈ range (i + 1);  n : ℕ
  --> d : n ∈ range (2 * j + 2);  k : ℕ;  e : k ∈ range (tDeg i j + 2)
  --> ⊢ ↑(w t) * (tEntry t i j n k * ∫ (a : Ω), term t (2 * j + 1 - n) (i - j) n (if k ≤ tDeg i j then k else 0) (k + 1 - tDeg i j) f a ∂Pr) ≤ ∑ x ∈ range tSrcs, ↑(w (tSrc x 0)) * ((if tMatch x t i j n k = 0 then 0 else tEntry t i j n k) * ∫ (ω : Ω), term (tSrc x 0) (tSrc x 1) (tSrc x 2) (tSrc x 3) (tSrc x 4) (tSrc x 5) f ω ∂Pr)
  rw [mem_range] at *
  --> a : t < 4;  b : i < tN;  c : j < i + 1;  d : n < 2 * j + 2;  e : k < tDeg i j + 2
  obtain h | h := H.src.1 t a i b j c n d k e; /-> h : tEntry t i j n k = 0 -/ simp [h]
  --> h : ∑ s ∈ range tSrcs, tMatch s t i j n k = 1
  rw [← one_mul (_ * _), ← Nat.cast_eq_one.2 h, Nat.cast_sum, sum_mul]; gcongr 1 with s
  --> s : ℕ;  a✝ : s ∈ range tSrcs
  --> ⊢ ↑(tMatch s t i j n k) * (↑(w t) * …) ≤ ↑(w (tSrc s 0)) * ((if tMatch s t i j n k = 0 then 0 else tEntry t i j n k) * ∫ (ω : Ω), term (tSrc s 0) (tSrc s 1) (tSrc s 2) (tSrc s 3) (tSrc s 4) (tSrc s 5) f ω ∂Pr)
  unfold tMatch; generalize (if k ≤ _ then k else 0) = l; /-> l : ℕ  ⊢ (long) -/ split <;> simp [*]
theorem total {S : ℕ → ℝ} (h : ∀ t < 4, HasSum (line t) (S t)) : ∑ t ∈ range 4, S t ≤ Walk.out + ∑ t ∈ range 4, tTail t := by
  grw [sum_le_sum fun t k => line_far (mem_range.1 k) (h t (mem_range.1 k)), sum_add_distrib, Walk.out]
  --> ⊢ ∑ x ∈ range 4, ∑ x_1 ∈ range wTop, ∑ y ∈ range wTop, ∑ z ∈ range wTop, ∑ j, ↑(tMult x x_1 y z ↑j) * line x (![↑x_1, ↑y, ↑z], j) + ∑ x ∈ range 4, tTail x ≤ ∑ s ∈ range tSrcs, Walk.src s + ∑ t ∈ range 4, tTail t
  simp only [Walk.src, sum_comm (s := range 4), sum_comm (s := range tSrcs)]; /-> ⊢ ∑ x ∈ range wTop, ∑ x_1 ∈ range wTop, ∑ x_2 ∈ range wTop, ∑ y, ∑ x_3 ∈ range 4, ↑(tMult x_3 x x_1 x_2 ↑y) * line x_3 (![↑x, ↑x_1, ↑x_2], y) + ∑ x ∈ range 4, tTail x ≤ ∑ x ∈ range wTop, ∑ x_1 ∈ range wTop, ∑ x_2 ∈ range wTop, ∑ y, ∑ x_3 ∈ range tSrcs, ↑(tMult (tSrc x_3 0) x x_1 x_2 ↑y) * Walk.srcAt x_3 (![↑x, ↑x_1, ↑x_2], y) + ∑ x ∈ range 4, tTail x -/ grw [src_le]
end Root
end Mag
end
end

section -- Root.Main
/-! The three goals in terms of rows. -/
noncomputable section
namespace Mag.Root
open Finset Numerics Mag.Lat MeasureTheory Mag.Rule Real RealInnerProductSpace
open Mag.Cap (W)
variable {t i d : ℕ} (u v : L2) (f : Bond)

theorem Fall.summable {g h : Bond → ℝ} (a : ∀ j, Fall d (g ⟨·, j⟩)) (b : ∀ j, Fall t (h ⟨·, j⟩)) (k : 3 < d + t) : Summable fun f => |g f| * |h f| := by
  refine (summable_prod_of_nonneg fun _ => by dsimp; positivity).2 ⟨fun _ => .of_finite, ?_⟩
  --> ⊢ Summable fun x => ∑' (y : Fin 3), |g (x, y)| * |h (x, y)|
  simp only [tsum_fintype]; refine summable_sum fun j _ => ?_
  --> j : Fin 3;  x✝ : j ∈ univ  ⊢ Summable fun x => |g (x, j)| * |h (x, j)|
  obtain ⟨A, a⟩ := a j; obtain ⟨B, b⟩ := b j
  --> A : ℝ;  a : ∀ (s : Site), |(fun x => g (x, j)) s| ≤ |A| / (‖s‖ + 1) ^ d;  B : ℝ
  --> b : ∀ (s : Site), |(fun x => h (x, j)) s| ≤ |B| / (‖s‖ + 1) ^ t
  refine ((summable_site (Nat.ofNat_lt_cast.2 k)).mul_left (|A| * |B|)).of_nonneg_of_le (fun _ => by positivity) fun s => ?_
  --> s : Site  ⊢ |g (s, j)| * |h (s, j)| ≤ |A| * |B| * ((‖s‖ + 1) ^ ↑(d + t))⁻¹
  grw [a s, b s, rpow_natCast, pow_add, div_mul_div_comm, div_eq_mul_inv]
theorem exp_taylor (a y : ℝ) (n : ℕ) : ∃ z ≤ max a (a + y),
    exp (a + y) = ∑ k ∈ range (n + 1), exp a * y ^ k / k.factorial + exp z * (y ^ (n + 1) / (n + 1).factorial) := by
  obtain rfl | h := eq_or_ne y 0; /-> ⊢ ∃ z ≤ max a (a + 0), rexp (a + 0) = ∑ k ∈ range (n + 1), rexp a * 0 ^ k / ↑k.factorial + rexp z * (0 ^ (n + 1) / ↑(n + 1).factorial) -/ exact ⟨a, by simp [sum_range_succ']⟩
  --> h : y ≠ 0
  have h : a ≠ a + y := by simpa
  obtain ⟨z, hz, e⟩ := taylor_mean_remainder_lagrange_iteratedDeriv (n := n) h contDiff_exp.contDiffOn
  --> z : ℝ;  hz : z ∈ Set.uIoo a (a + y)
  --> e : rexp (a + y) - taylorWithinEval rexp n (Set.uIcc a (a + y)) a (a + y) = iteratedDeriv (n + 1) rexp z * (a + y - a) ^ (n + 1) / ↑(n + 1).factorial
  simp only [taylor_within_apply, iteratedDerivWithin_eq_iteratedDeriv (uniqueDiffOn_uIcc h) contDiff_exp.contDiffAt Set.left_mem_uIcc,
    iteratedDeriv_eq_iterate, iter_deriv_exp, add_sub_cancel_left, smul_eq_mul] at e
  --> e : rexp (a + y) - ∑ x ∈ range (n + 1), (↑x.factorial)⁻¹ * y ^ x * rexp a = rexp z * y ^ (n + 1) / ↑(n + 1).factorial
  exact ⟨z, hz.2.le, (eq_add_of_sub_eq' e).trans (by rw [mul_div]; congr! 2; /-> a✝ : x✝ ∈ range (n + 1)  ⊢ (↑x✝.factorial)⁻¹ * y ^ x✝ * rexp a = rexp a * y ^ x✝ / ↑x✝.factorial -/ ring)⟩

variable [Law] [Exact]
theorem hasSum_M (F : Ω → ℝ) (h : BM F := by bm) : HasSum (fun f => u f * ∫ ω, F ω * tmat (env ω) v f ∂Pr) (∫ ω, F ω * Z (env ω) u v ∂Pr) := by
  simp only [← integral_const_mul, mul_left_comm (u _)]
  --> ⊢ HasSum (fun f => ∫ (a : Ω), F a * (u.fn f * ((tmat (env a)) v).fn f) ∂Pr) (∫ (ω : Ω), F ω * Z (env ω) u v ∂Pr)
  exact hasSum_integral_of_le (fun ω => (L2.hasSum_inner ..).mul_left _) F (fun _ => u) (fun ω => tmat (env ω) v) fun _ _ => le_rfl
def X (t i) := ∑' f, ker t 0 f * M (vv t) f i
def YY (t) := ∑' f, |ker t 0 f| * Y (vv t) f f
theorem X_eq (t i) (h : ker t 0 = u) : X t i = ∫ ω, Z (env ω) (vv t) (vv t) ^ i * Z (env ω) u (vv t) ∂Pr := by rw [X, h]; /-> ⊢ ∑' (f : Bond), u.fn f * M (vv t) f i = ∫ (ω : Ω), Z (env ω) (vv t) (vv t) ^ i * Z (env ω) u (vv t) ∂Pr -/ exact (hasSum_M u _ _).tsum_eq
variable [H : Hyp]
theorem fall_ker (k : t < 4) (j) : Fall (lDec t) (ker t 0 ⟨·, j⟩) := .of fun s h => env_le (f := (s, j)) h k
theorem fall_M (t) (k : i ∈ range tN) (j) : Fall (3 - lIs t 1) (M (vv t) ⟨·, j⟩ i) := by
  have h s h := M_le t (f := (s, j)) h (mem_range_le k); simp only [mul_div] at h; /-> h : ∀ (s : Site), wTop - 2 < len s → |M (vv t) (s, j) i| ≤ tGam i * (0.49 * (lAmp (lIs t 1) lNear + cAmp (lIs t 1))) / ↑(len s) ^ (3 - lIs t 1) -/ exact .of h
theorem hasSum_X (k : t < 4) : (∀ i ∈ range tN, HasSum (fun f => ker t 0 f * M (vv t) f i) (X t i)) ∧ HasSum (fun f => |ker t 0 f| * Y (vv t) f f) (YY t) := by
  have a {h} b := Fall.summable (h := h) (t := 3 - lIs t 1) (fall_ker k) b (by interval_cases t <;> simp [lDec, lIs])
  --> a : ∀ {h : Bond → ℝ}, (∀ (j : Fin 3), Fall (3 - lIs t 1) fun x => h (x, j)) → Summable fun f => |ker t 0 f| * |h f|
  have h j s := Y_le t (f := (s, j)); simp only [mul_div] at h
  --> h : ∀ (j : Fin 3) (s : Site), wTop - 2 < len s → |Y (vv t) (s, j) (s, j)| ≤ (|tRem 0 0 0| * tGam tN + |tRem 0 0 1|) * (lAmp (lIs t 1) lNear + cAmp (lIs t 1)) / ↑(len s) ^ (3 - lIs t 1)
  refine ⟨fun i h => (Summable.of_abs ?_).hasSum, (Summable.of_abs ?_).hasSum⟩ <;> simp only [abs_mul, abs_abs]
  --> i : ℕ;  h : i ∈ range tN  ⊢ Summable fun x => |ker t 0 x| * |M (vv t) x i|
  exacts [a (fall_M t h), a fun j => .of (h j)]

variable [Rule.Spec]
def err (ω : Ω) := vert (tRule 0) 0 f ω - ∑ k ∈ range tN, vPhi 0 k * Zb (env ω) f f ^ k
@[fun_prop] theorem bm_err : BM (err f) := by unfold err; /-> ⊢ BM fun ω => vert (tRule 0) 0 f ω - ∑ k ∈ range tN, vPhi 0 k * Zb (env ω) f f ^ k -/ bm
theorem err_le (ω) : |err f ω| ≤ rem 0 0 f ω := by rw [err, ← H.src.2.2.1.1]; /-> ⊢ |vert (tRule 0) 0 f ω - ∑ k ∈ range (tDeg 0 0), vPhi 0 k * Zb (env ω) f f ^ k| ≤ rem 0 0 f ω -/ apply rem_le <;> simp [tN]
def N := ∑ k ∈ range tN, vPhi 0 k * (v f * ∫ ω, Zb (env ω) f f ^ k ∂Pr + ∫ ω, Zb (env ω) f f ^ k * Z (env ω) v (rho f) ∂Pr)
theorem M_zero : M v f 0 - N v f = ∫ ω, err f ω * (v f + Z (env ω) v (rho f)) ∂Pr := by
  simp only [err, sub_mul, sum_mul, mul_assoc, mul_add (_ ^ _)]; lin_int; /-> ⊢ M v f 0 - N v f = ∫ (a : Ω), vert (tRule 0) 0 f a * (v.fn f + Z (env a) v (rho f)) ∂Pr - ∑ x ∈ range tN, vPhi 0 x * ((∫ (a : Ω), Zb (env a) f f ^ x ∂Pr) * v.fn f + ∫ (a : Ω), Zb (env a) f f ^ x * Z (env a) v (rho f) ∂Pr) -/ simp [M_eq _ _ (tRule 0), fld_apply, N, mul_comm (v f)]
theorem int_err {F G : Ω → ℝ} (h : ∀ ω, |F ω| ≤ G ω) (b : BM G := by bm) : |∫ ω, err f ω * F ω ∂Pr| ≤ ∫ ω, rem 0 0 f ω * G ω ∂Pr :=
  norm_integral_le_of_norm_le (G := ℝ) (by bm) (.of_forall fun ω => norm_mul_le_of_le (err_le f ω) (h ω))
def lin (t) := ∑ k ∈ range tN, vPhi 0 k * (ker t 0 0 * ∫ ω, Zb (env ω) 0 0 ^ k ∂Pr + X t k)

theorem lin_K : |X 1 0 - 3 * lin 2| ≤ YY 1 := by
  have s : HasSum (fun s => flow s 0 * N (flow s) 0) (lin 2) := by
    simp only [N, mul_sum, mul_left_comm (flow _ 0) (vPhi ..), mul_add (flow _ 0), ← mul_assoc (flow _ 0) (flow _ 0)]
    --> ⊢ HasSum (fun s => ∑ x ∈ range tN, vPhi 0 x * ((flow s).fn 0 * (flow s).fn 0 * ∫ (ω : Ω), Zb (env ω) 0 0 ^ x ∂Pr + (flow s).fn 0 * ∫ (ω : Ω), Zb (env ω) 0 0 ^ x * Z (env ω) (flow s) (rho 0) ∂Pr)) (lin 2)
    refine hasSum_sum fun k h => (((hasSum_kerK 0 0).mul_right _).add ?_).mul_left _
    --> k : ℕ;  h : k ∈ range tN
    --> ⊢ HasSum (fun s => (flow s).fn 0 * ∫ (ω : Ω), Zb (env ω) 0 0 ^ k * Z (env ω) (flow s) (rho 0) ∂Pr) (X 2 k)
    obtain ⟨S, a, b⟩ := trK (by simpa [lDec] using! fall_ker (t := 1)) (by simpa [lIs] using! fall_M 2 h) fun s => hasSum_M (flow s) (rho 0) fun ω => Zb (env ω) 0 0 ^ k
    --> S : ℝ
    --> a : HasSum (fun f => kerK 0 f * ∫ (ω : Ω), Zb (env ω) 0 0 ^ k * ((tmat (env ω)) (rho 0)).fn f ∂Pr) S
    --> b : HasSum (fun s => (flow s).fn 0 * ∫ (ω : Ω), Zb (env ω) 0 0 ^ k * Z (env ω) (flow s) (rho 0) ∂Pr) S
    rwa [← a.tsum_eq] at b
  have i : AutInv fun a b => flow a.1 b * N (flow a.1) b := fun g a b => by
    --> g : Aut;  a b : Bond
    --> ⊢ (fun a b => (flow a.1).fn b * N (flow a.1) b) (g.bond a) (g.bond b) = (fun a b => (flow a.1).fn b * N (flow a.1) b) a b
    dsimp only [N]; rw [show (g.bond a).1 = g.site a.1 from rfl, flow_aut]; congr! 4 <;> nth_rw 2 [← integral_aut g] <;> simp only [env_comp, Zb_aut]
    --> x✝ : ℕ;  a✝ : x✝ ∈ range tN
    --> ⊢ ∫ (ω : Ω), Zb (env ω) (g.bond b) (g.bond b) ^ x✝ * Z (env ω) (flow (g.site a.1)) (rho (g.bond b)) ∂Pr = ∫ (ω : Ω), Zb (env ω) (g.bond b) (g.bond b) ^ x✝ * Z (env ω ∘ ⇑g.bond) (flow a.1) (rho b) ∂Pr
    simp only [← pull_flow g a.1, ← pull_rho g b, Z_pull]
  have a := s.mul (hasSum_fintype fun _ : Fin 3 => (1 : ℝ)) (summable_mul_of_summable_norm (g := fun _ : Fin 3 => (1 : ℝ)) s.summable.norm .of_finite)
  --> a : HasSum (fun x => (flow x.1).fn 0 * N (flow x.1) 0 * 1) (lin 2 * ∑ b, 1)
  simp [mul_comm (lin 2)] at a; have x := hasSum_X (t := 1) (by simp)
  --> a : HasSum (fun x => (flow x.1).fn 0 * N (flow x.1) 0) (3 * lin 2)
  --> x : (∀ i ∈ range tN, HasSum (fun f => ker 1 0 f * M (vv 1) f i) (X 1 i)) ∧ HasSum (fun f => |ker 1 0 f| * Y (vv 1) f f) (YY 1)
  refine ((x.1 0 (by simp [tN])).sub (i.hasSum_col.1 a)).norm_le_of_bounded x.2 fun f => ?_
  --> f : Bond
  --> ⊢ ‖ker 1 0 f * M (vv 1) f 0 - (flow 0.1).fn f * N (flow 0.1) f‖ ≤ |ker 1 0 f| * Y (vv 1) f f
  refine (congrArg norm (mul_sub _ (M (flow 0) f 0) _)).ge.trans (norm_mul_le_of_le le_rfl ?_)
  --> ⊢ ‖M (flow 0) f 0 - N (flow 0.1) f‖ ≤ Y (vv 1) f f
  exact (congrArg norm (M_zero ..)).trans_le (int_err f fun _ => abs_add_le ..)
theorem rem_YY : green 0 * ∫ ω, rem 0 0 0 ω ∂Pr ≤ YY 1 := by
  refine norm_flow_sq 0 ▸ hasSum_le (fun f => ?_) ((flow 0).hasSum_sq.mul_right _) (hasSum_X (t := 1) (by simp)).2
  --> f : Bond  ⊢ (flow 0).fn f ^ 2 * ∫ (ω : Ω), rem 0 0 0 ω ∂Pr ≤ |ker 1 0 f| * Y (vv 1) f f
  rw [integral_bond (F := fun ω f => rem 0 0 f ω) (by simp [rem, env_comp, Zb_aut]) 0 f, ← sq_abs, sq, mul_assoc, ← integral_const_mul]
  --> ⊢ |(flow 0).fn f| * ∫ (a : Ω), |(flow 0).fn f| * rem 0 0 f a ∂Pr ≤ |ker 1 0 f| * Y (vv 1) f f
  refine mul_le_mul_of_nonneg_left (integral_mono (by bm) (by bm) fun ω => (mul_comm ..).trans_le ?_) (abs_nonneg _)
  --> ω : Ω  ⊢ rem 0 0 f ω * |(flow 0).fn f| ≤ rem 0 0 f ω * (|(vv 1).fn f| + |Z (env ω) (vv 1) (rho f)|)
  exact mul_le_mul_of_nonneg_left (le_add_of_nonneg_right (abs_nonneg _)) ((abs_nonneg _).trans (err_le ..))
theorem ker_self : |ker tKer 0 0 - lKer tKer 0 0 0 0 0 0 0 0| ≤ lKerErr tKer 0 := by
  simpa [len_eq_zero.2] using H.lat.approx tKer (by unfold tKer; split <;> simp) 0 0 0 0 0 0 0 0 (by decide)
theorem lin_W (h : tKer = 3) : |3 * ∫ ω, Z (env ω) (W (del 0)) (proj (del 0)) ∂Pr - 3 * lin 3| ≤ 1.1 * YY 1 + 1.5 * YY 3 := by
  have e := integral_swap (U := fun ω a => tmat (env ω) (W (del a))) (V := fun _ a => proj (del a)) (U' := fun ω a => W (tmat (env ω) (del a))) (V' := fun _ a => proj (del a))
    (fun ω a b => by rw [← inner_del_right, inner_tmat, Z, Cap.W_symm, inner_del_left, ← inner_del_right b, inner_proj, inner_del_left])
    fun g ω a b => by rw [proj_aut, env_comp]; congr 1; rw [← pull_del a g.bond, ← Cap.W_pull, tmat_pull, pull_apply]; /-> g : Aut;  ω : Bond → Label;  a b : Bond  ⊢ (((tmat (env ω)) (W (del (g.bond a)))).fn ∘ ⇑g.bond) b = ((tmat (env ω)) (W (del (g.bond a)))).fn (g.bond b) -/ rfl
  --> e : ∫ (ω : Ω), ⟪(tmat (env ω)) (W (del 0)), proj (del 0)⟫ ∂Pr = ∫ (ω : Ω), ⟪W ((tmat (env ω)) (del 0)), proj (del 0)⟫ ∂Pr
  simp only [inner_tmat, Cap.W_symm, Cap.W_proj, Z_del, ← tmat_apply] at e
  --> e : ∫ (ω : Ω), Z (env ω) (W (del 0)) (proj (del 0)) ∂Pr = ∫ (ω : Ω), ((tmat (env ω)) (W (del 0))).fn 0 ∂Pr
  have w : ker 3 0 = W (del 0) := funext fun f => (Cap.W_del ..).symm
  have m := M_zero (W (del 0)) 0; simp only [M, pow_zero, one_mul, mul_add] at m; rw [integral_add (by bm) (by bm)] at m
  --> m : ∫ (ω : Ω), ((tmat (env ω)) (W (del 0))).fn 0 ∂Pr - N (W (del 0)) 0 = ∫ (a : Ω), err 0 a * (W (del 0)).fn 0 ∂Pr + ∫ (a : Ω), err 0 a * Z (env a) (W (del 0)) (rho 0) ∂Pr
  have i : AutInv fun a b => |kerW RP.w a b| * Y (rho a) b b := fun g a b => by
    --> g : Aut;  a b : Bond
    --> ⊢ (fun a b => |kerW RP.w a b| * Y (rho a) b b) (g.bond a) (g.bond b) = (fun a b => |kerW RP.w a b| * Y (rho a) b b) a b
    dsimp only [Y]; nth_rw 2 [← integral_aut g]; /-> ⊢ |kerW RP.w (g.bond a) (g.bond b)| * ∫ (ω : Ω), rem 0 0 (g.bond b) ω * (|(rho (g.bond a)).fn (g.bond b)| + |Z (env ω) (rho (g.bond a)) (rho (g.bond b))|) ∂Pr = |kerW RP.w a b| * ∫ (ω : Ω), rem 0 0 b (ω ∘ ⇑g.bond) * (|(rho a).fn b| + |Z (env (ω ∘ ⇑g.bond)) (rho a) (rho b)|) ∂Pr -/ simp only [kerW_aut _ _ _ RP.w_perm, rho_aut, rem, ← Zb.eq_1, env_comp, Zb_aut]
  have b := (hasSum_M (W (del 0)) (rho 0) (err 0)).norm_le_of_bounded ((i.hasSum_col.2 (hasSum_X (t := 3) (by simp)).2).mul_right 0.5) fun f => by
    --> f : Bond
    --> ⊢ ‖(W (del 0)).fn f * ∫ (ω : Ω), err 0 ω * ((tmat (env ω)) (rho 0)).fn f ∂Pr‖ ≤ |kerW RP.w f 0| * Y (rho f) 0 0 * 0.5
    rw [Cap.W_del, kerW_symm _ _ RP.w_neg, mul_assoc, Y, ← integral_mul_const]; simp only [mul_assoc]
    --> ⊢ ‖kerW RP.w f 0 * …‖ ≤ |kerW RP.w f 0| * ∫ (a : Ω), rem 0 0 0 a * ((|(rho f).fn 0| + |Z (env a) (rho f) (rho 0)|) * 0.5) ∂Pr
    refine norm_mul_le_of_le le_rfl (int_err 0 fun ω => ?_)
    --> ω : Ω  ⊢ |((tmat (env ω)) (rho 0)).fn f| ≤ (|(rho f).fn 0| + |Z (env ω) (rho f) (rho 0)|) * 0.5
    grw [tmat_apply, abs_mul, Val.abs_le, fld_apply, abs_add_le, rho_symm, Z_symm, mul_comm]; gcongr; /-> ⊢ 0.49 ≤ 0.5 -/ norm_num
  --> b : ‖∫ (ω : Ω), err 0 ω * Z (env ω) (W (del 0)) (rho 0) ∂Pr‖ ≤ YY 3 * 0.5
  have c := int_err 0 (F := fun _ => W (del 0) 0) fun _ => le_rfl; rw [integral_mul_const |_|] at c
  --> c : |∫ (ω : Ω), err 0 ω * (W (del 0)).fn 0 ∂Pr| ≤ (∫ (a : Ω), rem 0 0 0 a ∂Pr) * |(W (del 0)).fn 0|
  have p : 0 ≤ ∫ ω, rem 0 0 0 ω ∂Pr := integral_nonneg fun _ => (abs_nonneg _).trans (err_le ..)
  have g : 3 * |W (del 0) 0| ≤ 1.1 * green 0 := by
    rw [← w, ← congrArg ker h]; /-> ⊢ 3 * |ker tKer 0 0| ≤ 1.1 * green 0 -/ linarith only [H.num.1.2, (abs_le.1 H.lat.green_zero).1, (abs_sub_abs_le_abs_sub ..).trans ker_self]
  grw [e, ← mul_sub, show lin 3 = N (W (del 0)) 0 by simp only [lin, X_eq _ 3 _ w, w]; rfl, m, abs_mul, abs_add_le, c, ← rem_YY, Nat.abs_ofNat]
  --> ⊢ 3 * ((∫ (a : Ω), rem 0 0 0 a ∂Pr) * |(W (del 0)).fn 0| + |∫ (a : Ω), err 0 a * Z (env a) (W (del 0)) (rho 0) ∂Pr|) ≤ 1.1 * (green 0 * ∫ (ω : Ω), rem 0 0 0 ω ∂Pr) + 1.5 * YY 3
  rw [Real.norm_eq_abs] at b; /-> b : |∫ (ω : Ω), err 0 ω * Z (env ω) (W (del 0)) (rho 0) ∂Pr| ≤ YY 3 * 0.5 -/ linarith only [b, mul_le_mul_of_nonneg_right g p]

theorem taylor (h : tSide < 2) (x) : -(tConst + tLin * Z x (flow 0) (flow 0) + ∑ i ∈ range tN, tMain 1 i * (Z x (flow 0) (flow 0) ^ i * Z x (flow 0) (flow 0))) ≤
    if tSide = 0 then -exp (-Gk x 0 0 / 2) else exp (-Gk x 0 0 / 2) + Gk x 0 0 / 2 := by
  obtain ⟨ε, a, e⟩ : ∃ ε, |ε| ≤ lErr0 / 2 ∧ ∀ x, -tG + -tC * Z x (flow 0) (flow 0) = -Gk x 0 0 / 2 + ε := by
    refine ⟨(green 0 - lGreen 0 0 0) / 2 / mKb, ?_, fun x => by rw [Gk_eq, sub_self, tG, tC]; /-> ⊢ -(lGreen 0 0 0 / (2 * mKb)) + -(3 / (2 * mKb)) * Z x (flow 0) (flow 0) = -((green 0 + 3 * Z x (flow 0) (flow 0)) / mKb) / 2 + (green 0 - lGreen 0 0 0) / 2 / mKb -/ ring⟩
    --> ⊢ |(green 0 - lGreen 0 0 0) / 2 / mKb| ≤ lErr0 / 2
    grw [abs_div, div_le_self (abs_nonneg _) (le_abs.2 (by simp [mKb])), abs_div, H.lat.green_zero, abs_two]
  have p x : -Gk x 0 0 / 2 ≤ 0 := by linarith [show 0 ≤ Gk x 0 0 from gam_nonneg ..]
  have l : |ε| ≤ 1 := by linarith [H.src.2.2.1.2.2.2]
  have m x := (e x).trans_le (add_le_of_nonpos_of_le (p x) (le_of_abs_le l))
  --> m : ∀ (x : Env), -tG + -tC * Z x (flow 0) (flow 0) ≤ 1
  obtain ⟨y, b, c⟩ := exp_taylor (-tG) (-tC * Z x (flow 0) (flow 0)) (2 * tHalf + 1)
  --> y : ℝ;  b : y ≤ max (-tG) (-tG + -tC * Z x (flow 0) (flow 0))
  --> c : rexp (-tG + -tC * Z x (flow 0) (flow 0)) = ∑ k ∈ range (2 * tHalf + 1 + 1), rexp (-tG) * (-tC * Z x (flow 0) (flow 0)) ^ k / ↑k.factorial + rexp y * ((-tC * Z x (flow 0) (flow 0)) ^ (2 * tHalf + 1 + 1) / ↑(2 * tHalf + 1 + 1).factorial)
  have z : exp y ≤ 3 := by grw [b, max_le (by simpa using m 0) (m x), exp_one_lt_three]
  have d := abs_le.1 (norm_mul_le_of_le (a₂ := exp ε - 1) ((abs_exp _).trans_le (exp_le_one_iff.2 (p x))) (abs_exp_sub_one_le l))
  --> d : -(1 * (2 * |ε|)) ≤ rexp (-Gk x 0 0 / 2) * (rexp ε - 1) ∧ rexp (-Gk x 0 0 / 2) * (rexp ε - 1) ≤ 1 * (2 * |ε|)
  specialize e x; generalize Z x (flow 0) (flow 0) = Q at *
  --> Q : ℝ;  e : -tG + -tC * Q = -Gk x 0 0 / 2 + ε;  b : y ≤ max (-tG) (-tG + -tC * Q)
  --> c : rexp (-tG + -tC * Q) = ∑ k ∈ range (2 * tHalf + 1 + 1), rexp (-tG) * (-tC * Q) ^ k / ↑k.factorial + rexp y * ((-tC * Q) ^ (2 * tHalf + 1 + 1) / ↑(2 * tHalf + 1 + 1).factorial)
  --> ⊢ -(tConst + tLin * Q + ∑ i ∈ range tN, tMain 1 i * (Q ^ i * Q)) ≤ …
  have v : Even tN := by simp [tN, parity_simps]
  have q : 0 ≤ (-tC * Q) ^ tN / tN.factorial := div_nonneg (v.pow_nonneg _) (by simp)
  have s : ∑ k ∈ range (tN + 1), tTaylor k * Q ^ k = tTaylor 0 + tTaylor 1 * Q + ∑ i ∈ range tN, tMain 1 i * (Q ^ i * Q) := by
    simp [tN, sum_range_succ', tMain, ← pow_succ]; /-> ⊢ ∑ k ∈ range (2 * tHalf), tTaylor (k + 1 + 1 + 1) * Q ^ (k + 1 + 1 + 1) + tTaylor 2 * Q ^ 2 + tTaylor 1 * Q + tTaylor 0 = tTaylor 0 + tTaylor 1 * Q + (∑ k ∈ range (2 * tHalf), tTaylor (k + 1 + 1 + 1) * Q ^ (k + 1 + 1 + 1) + tTaylor 2 * Q ^ 2) -/ ring
  rw [sum_range_succ, sum_congr rfl (g := fun k => (-1) ^ tSide * (exp (-tG) * (-tC * Q) ^ k / k.factorial)) fun k b => by
    --> s : ∑ x ∈ range tN, tTaylor x * Q ^ x + tTaylor tN * Q ^ tN = …;  k : ℕ;  b : k ∈ range tN
    --> ⊢ tTaylor k * Q ^ k = (-1) ^ tSide * (rexp (-tG) * (-tC * Q) ^ k / ↑k.factorial)
    rw [tTaylor, if_neg h.ne, if_pos (mem_range.1 b), mul_pow]; ring, ← mul_sum, show tTaylor tN * Q ^ tN = 3 * ((-tC * Q) ^ tN / tN.factorial) by
    simp [tTaylor, h.ne, v.neg_pow]; ring] at s
  --> s : (-1) ^ tSide * ∑ i ∈ range tN, rexp (-tG) * (-tC * Q) ^ i / ↑i.factorial + 3 * ((-tC * Q) ^ tN / ↑tN.factorial) = …
  rw [e, exp_add, show 2 * tHalf + 1 + 1 = tN by rw [tN]] at c
  --> c : rexp (-Gk x 0 0 / 2) * rexp ε = ∑ k ∈ range tN, … + rexp y * ((-tC * Q) ^ tN / ↑tN.factorial)
  have := mul_le_mul_of_nonneg_right z q; have := mul_nonneg (exp_nonneg y) q
  --> this✝ : rexp y * ((-tC * Q) ^ tN / ↑tN.factorial) ≤ 3 * ((-tC * Q) ^ tN / ↑tN.factorial)
  --> this : 0 ≤ rexp y * ((-tC * Q) ^ tN / ↑tN.factorial)
  rw [tConst, tLin]; clear p m b; interval_cases tSide <;> simp only [Nat.reduceEqDiff, if_true, if_false, Nat.cast_zero, Nat.cast_one, one_ne_zero] <;>
    linarith [d.1, d.2, abs_nonneg ε, neg_abs_le ε]

theorem le_out {L} (h : |L - 3 * lin tKer| ≤ 1.1 * YY 1 + (if tSide = 2 then 1.5 else 0) * YY 3) : tConst + tLin * L + ∑ i ∈ range tN, tMain 1 i * X 1 i ≤ tOut + Walk.out := by
  have s := total fun t k => (hasSum_sum fun i h => ((hasSum_X k).1 i h).mul_left (tMain t i)).add ((hasSum_X k).2.mul_left (tExtra t))
  --> s : ∑ t ∈ range 4, (∑ i ∈ range tN, tMain t i * X t i + tExtra t * YY t) ≤ Walk.out + ∑ t ∈ range 4, tTail t
  have a := le_of_abs_le (norm_mul_le_of_le (a₁ := tLin) le_rfl h)
  --> a : tLin * (L - 3 * lin tKer) ≤ ‖tLin‖ * (1.1 * YY 1 + (if tSide = 2 then 1.5 else 0) * YY 3)
  have b := le_of_abs_le (norm_mul_le_of_le (a₁ := 3 * tLin) le_rfl (norm_mul_le_of_le ker_self (norm_sum_le_of_le (range tN) fun i h =>
    norm_mul_le_of_le (a₁ := vPhi 0 i) le_rfl ((pow_le 0 0 (mem_range_le h)).2.abs_integral_le (by norm_num)))))
  --> b : 3 * tLin * ((ker tKer 0 0 - lKer tKer 0 0 0 0 0 0 0 0) * ∑ b ∈ range tN, vPhi 0 b * ∫ (a : Ω), Zb (env a) 0 0 ^ b ∂Pr) ≤ ‖3 * tLin‖ * (lKerErr tKer 0 * ∑ b ∈ range tN, ‖vPhi 0 b‖ * tGam b)
  have c : ∑ i ∈ range tN, tMain 0 i * X 0 i = 3 * tLin * lKer tKer 0 0 0 0 0 0 0 0 * (∑ i ∈ range tN, vPhi 0 i * ∫ ω, Zb (env ω) 0 0 ^ i ∂Pr - vPhi 0 0) := by
    simp only [tMain, tN]; rw [sum_range_succ, sum_range_succ' _ (_ + 1)]; simp [mul_sum]; congr! 1 with i h
    --> i : ℕ;  h : i ∈ range (2 * tHalf + 1)
    --> ⊢ (if i ≤ 2 * tHalf then … * vPhi 0 (i + 1) * X 0 i else 0) = 3 * tLin * lKer tKer 0 0 0 0 0 0 0 0 * (vPhi 0 (i + 1) * ∫ (ω : Ω), Zb (env ω) 0 0 ^ (i + 1) ∂Pr)
    simp [mem_range_succ_iff.1 h, X_eq (rho 0) 0 i rfl, mul_assoc, vv, Zb, pow_succ]
  have d : ∑ i ∈ range tN, tMain 2 i * X 2 i + ∑ i ∈ range tN, tMain 3 i * X 3 i = 3 * tLin * ∑ i ∈ range tN, vPhi 0 i * X tKer i := by
    by_cases h : tSide = 2 <;> simp [tMain, tKer, h, mul_sum, mul_assoc]
  simp only [lin, mul_add (vPhi ..), sum_add_distrib, mul_left_comm (vPhi ..), ← mul_sum, Real.norm_eq_abs] at a b
  --> a : tLin * (L - 3 * (ker tKer 0 0 * ∑ i ∈ range tN, vPhi 0 i * ∫ (ω : Ω), Zb (env ω) 0 0 ^ i ∂Pr + ∑ x ∈ range tN, vPhi 0 x * X tKer x)) ≤ |tLin| * …
  --> b : … ≤ |3 * tLin| * (lKerErr tKer 0 * ∑ x ∈ range tN, |vPhi 0 x| * tGam x)
  rw [tOut, tErr]; simp [-mul_ite, -ite_mul, sum_range_succ, tExtra] at s b ⊢; linarith
theorem sideK (h : tSide < 2) : -(tOut + Walk.out) ≤ ∫ ω, if tSide = 0 then -exp (-Gk (env ω) 0 0 / 2) else exp (-Gk (env ω) 0 0 / 2) + Gk (env ω) 0 0 / 2 ∂Pr := by
  refine le_trans ?_ (integral_mono (by bm) (by split <;> bm) fun ω => taylor h (env ω)); lin_int
  --> ⊢ -(tOut + Walk.out) ≤ -(tConst + tLin * ∫ (a : Ω), Z (env a) (flow 0) (flow 0) ∂Pr + ∑ x ∈ range tN, tMain 1 x * ∫ (a : Ω), Z (env a) (flow 0) (flow 0) ^ x * Z (env a) (flow 0) (flow 0) ∂Pr)
  simpa [X_eq (flow 0) 1 _ rfl, vv, -neg_add_rev] using le_out (L := X 1 0) (by simp [tKer, h.ne]; /-> ⊢ |X 1 0 - 3 * lin 2| ≤ 1.1 * YY 1 -/ linarith [lin_K, (abs_nonneg _).trans lin_K])
theorem sideW (h : tSide = 2) : 3 / 2 * ∫ ω, ⟪W (del 0), gam (env ω) (del 0)⟫ ∂Pr ≤ tOut + Walk.out := by
  have k : tKer = 3 := by simp [tKer, h]
  grw [← le_out (by rw [if_pos h, k]; /-> ⊢ |?m.52 - 3 * lin 3| ≤ 1.1 * YY 1 + 1.5 * YY 3 -/ exact lin_W k)]
  --> ⊢ … ≤ tConst + tLin * (3 * ∫ (ω : Ω), Z (env ω) (W (del 0)) (proj (del 0)) ∂Pr) + ∑ i ∈ range tN, tMain 1 i * X 1 i
  simp only [inner_gam, ← inner_proj, proj_eq_self.2 (Cap.W_mem _), inner_del_right, Cap.W_del]; lin_int
  --> ⊢ 3 / 2 * ((kerW RP.w 0 0 + 3 * ∫ (a : Ω), Z (env a) (W (del 0)) (proj (del 0)) ∂Pr) / mKb) ≤ tConst + tLin * (3 * ∫ (a : Ω), Z (env a) (W (del 0)) (proj (del 0)) ∂Pr) + ∑ i ∈ range tN, tMain 1 i * X 1 i
  have := mKb_pos; grw [show kerW RP.w 0 0 = ker tKer 0 0 by rw [k]; rfl, le_add_of_sub_left_le (le_of_abs_le ker_self)]
  --> this : 0 < mKb  ⊢ 3 / 2 * ((lKer tKer 0 0 0 0 0 0 0 0 + lKerErr tKer 0 + …) / mKb) ≤ …
  apply le_of_eq; simp [tConst, tLin, tMain, tTaylor, h, k, tC]; /-> ⊢ 3 / 2 * ((lKer 3 0 0 0 0 0 0 0 0 + lKerErr 3 0 + …) / mKb) = 3 / (2 * mKb) * (lKer 3 0 0 0 0 0 0 0 0 + lKerErr 3 0) + 3 / (2 * mKb) * … -/ ring
end Root
end Mag
end
end

section -- Rule.SD
/-! The vertices and the Schwinger-Dyson identity. -/
noncomputable section
namespace Mag.Rule
open Numerics Finset Function MeasureTheory
variable {ι : Type} [DecidableEq ι]

theorem taylor_prod (s : Finset ι) (a b : ι → ℝ) (t : ℝ) (V : ℕ → ℝ) :
    ∑ S ∈ s.powerset, V #S * ((∏ i ∈ S, b i) * ∏ i ∈ s \ S, (a i + t * b i)) =
    ∑ S ∈ s.powerset, (∑ l ∈ range (#S + 1), (#S).choose l * (t ^ (#S - l) * V l)) * ((∏ i ∈ S, b i) * ∏ i ∈ s \ S, a i) := by
  induction s using Finset.induction generalizing V with
  --> ⊢ ∑ S ∈ ∅.powerset, V #S * ((∏ i ∈ S, b i) * ∏ i ∈ ∅ \ S, (a i + t * b i)) = ∑ S ∈ ∅.powerset, … * ((∏ i ∈ S, b i) * ∏ i ∈ ∅ \ S, a i)
  | empty => simp
  | insert j s hj ih =>
  --> j : ι;  hj : j ∉ s
  --> ih : ∀ (V : ℕ → ℝ), ∑ S ∈ s.powerset, V #S * ((∏ i ∈ S, b i) * ∏ i ∈ s \ S, (a i + t * b i)) = ∑ S ∈ s.powerset, (∑ l ∈ range (#S + 1), ↑((#S).choose l) * (t ^ (#S - l) * V l)) * ((∏ i ∈ S, b i) * ∏ i ∈ s \ S, a i)
  --> ⊢ ∑ S ∈ (insert j s).powerset, V #S * ((∏ i ∈ S, b i) * ∏ i ∈ insert j s \ S, (a i + t * b i)) = ∑ S ∈ (insert j s).powerset, … * ((∏ i ∈ S, b i) * ∏ i ∈ insert j s \ S, a i)
  have h (a : ι → ℝ) (V : ℕ → ℝ) : ∑ S ∈ (insert j s).powerset, V #S * ((∏ i ∈ S, b i) * ∏ i ∈ insert j s \ S, a i) =
      ∑ S ∈ s.powerset, (a j * V #S + b j * V (#S + 1)) * ((∏ i ∈ S, b i) * ∏ i ∈ s \ S, a i) := by
    rw [sum_powerset_insert hj, ← sum_add_distrib]
    --> ⊢ ∑ x ∈ s.powerset, (V #x * ((∏ i ∈ x, b i) * ∏ i ∈ insert j s \ x, a i) + V #(insert j x) * ((∏ i ∈ insert j x, b i) * ∏ i ∈ insert j s \ insert j x, a i)) = …
    refine sum_congr rfl fun S hS => ?_
    --> S : Finset ι;  hS : S ∈ s.powerset
    --> ⊢ V #S * ((∏ i ∈ S, b i) * ∏ i ∈ insert j s \ S, a i) + V #(insert j S) * ((∏ i ∈ insert j S, b i) * ∏ i ∈ insert j s \ insert j S, a i) = …
    have := notMem_of_mem_powerset_of_notMem hS hj
    --> this : j ∉ S
    simp [insert_sdiff_of_notMem _ this, this, hj, sdiff_insert_of_notMem hj]; /-> ⊢ V #S * ((∏ i ∈ S, b i) * (a j * ∏ x ∈ s \ S, a x)) + V (#S + 1) * ((b j * ∏ i ∈ S, b i) * ∏ x ∈ s \ S, a x) = (a j * V #S + b j * V (#S + 1)) * ((∏ i ∈ S, b i) * ∏ x ∈ s \ S, a x) -/ ring
  rw [h, h a fun n => ∑ l ∈ range (n + 1), n.choose l * (t ^ (n - l) * V l), ih fun n => (a j + t * b j) * V n + b j * V (n + 1)]
  --> ⊢ ∑ S ∈ s.powerset, (∑ l ∈ range (#S + 1), ↑((#S).choose l) * (t ^ (#S - l) * ((a j + t * b j) * V l + b j * V (l + 1)))) * ((∏ i ∈ S, b i) * ∏ i ∈ s \ S, a i) = ∑ S ∈ s.powerset, (a j * ∑ l ∈ range (#S + 1), … + b j * ∑ l ∈ range (#S + 1 + 1), ↑((#S + 1).choose l) * (t ^ (#S + 1 - l) * V l)) * ((∏ i ∈ S, b i) * ∏ i ∈ s \ S, a i)
  congr! 2 with S
  --> S : Finset ι;  a✝ : S ∈ s.powerset  ⊢ ∑ l ∈ range (#S + 1), … = … + …
  simp only [sum_choose_succ_mul fun l m => t ^ m * V l, ← sum_add_distrib, mul_sum]
  --> ⊢ … = ∑ x ∈ range (#S + 1), (a j * (↑((#S).choose x) * (t ^ (#S - x) * V x)) + b j * (↑((#S).choose x) * (t ^ (#S + 1 - x) * V x) + ↑((#S).choose x) * (t ^ (#S - x) * V (x + 1))))
  exact sum_congr rfl fun l hl => by rw [Nat.sub_add_comm (mem_range_succ_iff.1 hl)]; /-> l : ℕ;  hl : l ∈ range (#S + 1)  ⊢ … = a j * (↑((#S).choose l) * (t ^ (#S - l) * V l)) + b j * (↑((#S).choose l) * (t ^ (#S - l + 1) * V l) + ↑((#S).choose l) * (t ^ (#S - l) * V (l + 1))) -/ ring

variable (ω : Ω) (e : Bond) (j : Label) (r n : ℕ) (D : ℝ) (v : L2) (s : Finset ι) (k : ι → ℝ) (c d : ι → L2) (V : ℕ → ℝ)
def pinch (x : Env) := ∑ S ∈ s.powerset, V #S * fld x v e * (∏ i ∈ S, fld x (c i) e * fld x (d i) e) * ∏ i ∈ s \ S, (k i + Z x (c i) (d i))
def rsq (i j : ℕ) (D : ℝ) := 1 / √(1 - (mX j - mX i) * D)
def triv (j n : ℕ) (D : ℝ) := (if n = 0 then mX j else 0) - ∑ q ∈ range (vK r - n), vPhi n q * D ^ q
def carry (i j : ℕ) (D : ℝ) (n : ℕ) := ∑ l ∈ range (n + 1), n.choose l * (mX j - mX i) ^ (n - l) * (rsq i j D ^ 2) ^ (n + l + 1) * V l
def move (i : ℕ) (D : ℝ) (n : ℕ) := ∑ j ∈ range mN, mNu j / mNu i * rsq i j D * carry (triv r j · (rsq i j D ^ 2 * D)) i j D n
def cell (g : ℝ) := ⌊g / vStep + vNeg⌋₊
def hub : Label := ⟨vHub, Nat.div_lt_self mN_pos one_lt_two⟩
def vertex (e ω) := letI D := Zb (env ω) e e; ∑ q ∈ range (vK r - n), vPhi n q * D ^ q +
  mNu hub / mNu (ω e) * rsq (ω e) hub D * carry (fun l => vW (cell (cav (env ω) e)) r l (ω e) * move r hub (rsq (ω e) hub D ^ 2 * D) l) (ω e) hub D n

theorem rsq_eq : rsq (ω e) j (Zb (env ω) e e) = √(1 - mX (ω e) * cav (env ω) e) / √(1 - mX j * cav (env ω) e) := by
  have := cav_pos' e (env ω) (ω e)
  --> this : 0 < 1 - mX ↑(ω e) * cav (env ω) e
  rw [rsq, one_div, ← inv_div, ← Real.sqrt_div' _ this.le, Zb_self, coe_env]; congr 2; /-> ⊢ 1 - (mX ↑j - mX ↑(ω e)) * (cav (env ω) e / (1 - mX ↑(ω e) * cav (env ω) e)) = (1 - mX ↑j * cav (env ω) e) / (1 - mX ↑(ω e) * cav (env ω) e) -/ grind
theorem rsq_sq : rsq (ω e) j (Zb (env ω) e e) ^ 2 = (1 - mX (ω e) * cav (env ω) e) / (1 - mX j * cav (env ω) e) := by
  simp only [rsq_eq, div_pow, Real.sq_sqrt (cav_pos' ..).le]
theorem fld_move : fld (env (update ω e j)) v e = rsq (ω e) j (Zb (env ω) e e) ^ 2 * fld (env ω) v e := by
  rw [rsq_sq, fld_self, cut_env_update, fld_cut_self]; simp [coe_env]; /-> ⊢ (1 - mX ↑(ω e) * cav (env ω) e) * ((fld (env ω)) v).fn e / (1 - mX ↑j * cav (env ω) e) = (1 - mX ↑(ω e) * cav (env ω) e) / (1 - mX ↑j * cav (env ω) e) * ((fld (env ω)) v).fn e -/ ring
theorem pinch_move : pinch e v s k c d V (env (update ω e j)) = pinch e v s k c d (carry V (ω e) j (Zb (env ω) e e)) (env ω) := by
  have h v w : Z (env (update ω e j)) v w = Z (env ω) v w + (mX j - mX (ω e)) * fld (env (update ω e j)) v e * fld (env ω) w e := by
    rw [Z_update (x := env ω) (e := e) (y := xval j), env_update]; simp [coe_env]; /-> ⊢ Z (update (env ω) e (xval j)) v w = Z (update (env ω) e (xval j)) v w + (mX ↑(ω e) - mX ↑j) * ((fld (update (env ω) e (xval j))) v).fn e * ((fld (env ω)) w).fn e + (mX ↑j - mX ↑(ω e)) * ((fld (update (env ω) e (xval j))) v).fn e * ((fld (env ω)) w).fn e -/ ring
  simp only [pinch, h, fld_move, carry]
  generalize rsq _ _ _ ^ 2 = u; generalize env ω = x, mX j - _ = y
  --> u : ℝ;  x : Env;  y : ℝ  ⊢ (long)
  convert congrArg (fld x v e * ·) (taylor_prod s (fun i => k i + Z x (c i) (d i)) (fun i => fld x (c i) e * fld x (d i) e)
    (y * u) fun l => u ^ (1 + 2 * l) * V l) using 1
  · simp only [mul_sum, prod_mul_distrib, prod_const, add_assoc, mul_assoc]; congr! 1; /-> a✝ : x✝ ∈ s.powerset  ⊢ (long) -/ ring
  simp only [mul_sum, sum_mul]
  congr! 2 with S _ l hl
  --> S : Finset ι;  a✝ : S ∈ s.powerset;  l : ℕ;  hl : l ∈ range (#S + 1)
  --> ⊢ (↑((#S).choose l) * y ^ (#S - l) * u ^ (#S + l + 1) * V l * ((fld x) v).fn e * ∏ i ∈ S, ((fld x) (c i)).fn e * ((fld x) (d i)).fn e) * ∏ i ∈ s \ S, (k i + Z x (c i) (d i)) = ((fld x) v).fn e * (↑((#S).choose l) * ((y * u) ^ (#S - l) * (u ^ (1 + 2 * l) * V l)) * ((∏ i ∈ S, ((fld x) (c i)).fn e * ((fld x) (d i)).fn e) * ∏ i ∈ s \ S, (k i + Z x (c i) (d i))))
  obtain ⟨m, h⟩ := exists_add_of_le (mem_range_succ_iff.1 hl)
  --> m : ℕ;  h : #S = l + m
  rw [h, Nat.add_sub_cancel_left]; /-> ⊢ (↑((l + m).choose l) * y ^ m * u ^ (l + m + l + 1) * V l * ((fld x) v).fn e * …) * … = ((fld x) v).fn e * (↑((l + m).choose l) * ((y * u) ^ m * (u ^ (1 + 2 * l) * V l)) * …) -/ ring
theorem cpi_move : cpi (cav (env ω) e) j = cpi (cav (env ω) e) (ω e) * (mNu j / mNu (ω e) * rsq (ω e) j (Zb (env ω) e e)) := by
  have := Real.sqrt_pos.2 (cav_pos' e (env ω) (ω e)); have := mNu_pos (ω e)
  --> this✝ : 0 < √(1 - mX ↑(ω e) * cav (env ω) e);  this : 0 < mNu ↑(ω e)
  simp only [rsq_eq, cpi]; generalize ∑ _ : Label, (_ : ℝ) = S, √(1 - mX (ω e) * _) = r at *; /-> S r : ℝ;  this : 0 < r  ⊢ mNu ↑j / √(1 - mX ↑j * cav (env ω) e) / S = mNu ↑(ω e) / r / S * (mNu ↑j / mNu ↑(ω e) * (r / √(1 - mX ↑j * cav (env ω) e))) -/ field_simp
theorem Zb_move : rsq (ω e) j (Zb (env ω) e e) ^ 2 * Zb (env ω) e e = Zb (env (update ω e j)) e e := by
  simpa [← Gb.eq_1, Gb_eq] using (fld_move ω e j (rho e)).symm
def mass (ω : Ω) := cpi (cav (env ω) e) (ω e) * pinch e v s k c d V (env ω)
theorem mass_move : mass e v s k c d V (update ω e j) = mass e v s k c d (fun n => mNu j / mNu (ω e) * rsq (ω e) j (Zb (env ω) e e) * carry V (ω e) j (Zb (env ω) e e) n) ω := by
  rw [mass, mass, update_self, cav_env_update, pinch_move, cpi_move]; /-> ⊢ cpi (cav (env ω) e) (ω e) * (mNu ↑j / mNu ↑(ω e) * rsq (↑(ω e)) (↑j) (Zb (env ω) e e)) * pinch e v s k c d (carry V (↑(ω e)) (↑j) (Zb (env ω) e e)) (env ω) = cpi (cav (env ω) e) (ω e) * pinch e v s k c d … (env ω) -/ simp only [pinch, mul_assoc, mul_sum s.powerset]
theorem sum_mass (V : Label → ℕ → ℝ) : ∑ j, mass e v s k c d (V j) ω = mass e v s k c d (∑ j, V j ·) ω := by
  simp only [mass, pinch, ← mul_sum, sum_mul, sum_comm (s := univ)]
theorem pinch_vertex : cpi (cav (env ω) e) (ω e) * (pinch e v s k c d (vertex r · e ω) (env ω) - env ω e * fld (env ω) v e * ∏ i ∈ s, (k i + Z (env ω) (c i) (d i))) =
    mass e v s k c d (fun l => vW (cell (cav (env ω) e)) r l (ω e) * move r hub (Zb (env (update ω e hub)) e e) l) (update ω e hub) - mass e v s k c d (triv r (ω e) · (Zb (env ω) e e)) ω := by
  have h0 : env ω e * fld (env ω) v e * ∏ i ∈ s, (k i + Z (env ω) (c i) (d i)) = pinch e v s k c d (if · = 0 then mX (ω e) else 0) (env ω) := by
    simp [coe_env, pinch]
  rw [h0, mass_move, ← Zb_move]; simp only [mass, pinch, ← mul_sub, ← sum_sub_distrib, ← sub_mul, vertex, triv]; congr! 5; ring

theorem sum_vW (l) : ∑ j : Label, vW n r l j = 1 := by simp [vW, sum_range, sum_add_distrib, mul_div_cancel₀, mN_pos.ne']
theorem bm_vertex : BM (vertex r n e) := by
  have h0 (l) : BM fun ω : Ω => vW (cell (cav (env ω) e)) r l (ω e) := by
    convert ((BM.of_finite fun p : Fin (vCells + 1) × Label => vW p.1 r l p.2).comp (k := fun p : ℕ × Label => (⟨min p.1 vCells, by omega⟩, p.2)) .of_discrete).comp
      (k := fun ω : Ω => (cell (cav (env ω) e), ω e)) (by unfold cell; fun_prop) using 2; /-> x✝ : Ω  ⊢ vW (cell (cav (env x✝) e)) r l ↑(x✝ e) = vW (↑(⟨min (cell (cav (env x✝) e), x✝ e).1 vCells, ⋯⟩, (cell (cav (env x✝) e), x✝ e).2).1) r l ↑(⟨min (cell (cav (env x✝) e), x✝ e).1 vCells, ⋯⟩, (cell (cav (env x✝) e), x✝ e).2).2 -/ simp [vW]
  have h1 (j : Label) : BM fun ω => (√(1 - mX j * cav (env ω) e))⁻¹ :=
    .of_continuous (.inv₀ (by fun_prop) fun ω => by positivity [cav_pos' e (env ω) j])
  have R (ω) := rsq_eq (update ω e hub) e; simp only [update_self, cav_env_update] at R
  --> R : ∀ (ω : Bond → Label) (j : Label), rsq (↑hub) (↑j) (Zb (env (update ω e hub)) e e) = √(1 - mX ↑hub * cav (env ω) e) / √(1 - mX ↑j * cav (env ω) e)
  unfold vertex; simp only [Zb_move]
  --> ⊢ BM fun ω => ∑ q ∈ range (vK r - n), vPhi n q * Zb (env ω) e e ^ q + mNu ↑hub / mNu ↑(ω e) * rsq (↑(ω e)) (↑hub) (Zb (env ω) e e) * carry (fun l => vW (cell (cav (env ω) e)) r l ↑(ω e) * move r (↑hub) (Zb (env (update ω e hub)) e e) l) (↑(ω e)) (↑hub) (Zb (env ω) e e) n
  simp only [R, move, sum_range (n := mN), carry, triv, rsq_eq, div_eq_mul_inv (√_)]
  have := BM.label (fun i => (mNu i)⁻¹) (measurable_pi_apply (X := fun _ => Label) e)
  --> this : BM fun a => (mNu ↑(a e))⁻¹  ⊢ (long)
  simp only [div_eq_mul_inv]; bm

theorem vertex_sd [Law] [Exact] :
    ∫ ω, env ω e * fld (env ω) v e * ∏ i ∈ s, (k i + Z (env ω) (c i) (d i)) ∂Pr = ∑ S ∈ s.powerset,
      ∫ ω, vertex r #S e ω * fld (env ω) v e * (∏ i ∈ S, fld (env ω) (c i) e * fld (env ω) (d i) e) * ∏ i ∈ s \ S, (k i + Z (env ω) (c i) (d i)) ∂Pr := by
  have := bm_vertex e
  --> this : ∀ (r n : ℕ), BM (vertex r n e)
  rw [← integral_finset_sum _ (by bm), eq_comm, ← sub_eq_zero, ← integral_sub (by bm) (by bm), Exact.dlr e (by bm)]
  --> ⊢ ∫ (ω : Ω), ∑ j, cpi (cav (env ω) e) j * (∑ i ∈ s.powerset, (vertex r (#i) e (update ω e j) * ((fld (env (update ω e j))) v).fn e * ∏ i ∈ i, ((fld (env (update ω e j))) (c i)).fn e * ((fld (env (update ω e j))) (d i)).fn e) * ∏ i ∈ s \ i, (k i + Z (env (update ω e j)) (c i) (d i)) - ↑(env (update ω e j) e) * ((fld (env (update ω e j))) v).fn e * ∏ i ∈ s, (k i + Z (env (update ω e j)) (c i) (d i))) ∂Pr = 0
  refine integral_eq_zero_of_ae (.of_forall fun ω => ?_)
  --> ω : Ω  ⊢ (fun ω => …) ω = 0 ω
  have := Fintype.sum_congr _ _ fun j => pinch_vertex (update ω e j) e r v s k c d
  have M := Fintype.sum_congr _ _ fun j => mass_move (update ω e hub) e j v s k c d (triv r j · (Zb (env (update ω e j)) e e))
  --> M : ∑ a, mass e v s k c d (fun x => triv r (↑a) x (Zb (env (update ω e a)) e e)) (update (update ω e hub) e a) = ∑ a, mass e v s k c d (fun n => mNu ↑a / mNu ↑(update ω e hub e) * rsq (↑(update ω e hub e)) (↑a) (Zb (env (update ω e hub)) e e) * carry (fun x => triv r (↑a) x (Zb (env (update ω e a)) e e)) (↑(update ω e hub e)) (↑a) (Zb (env (update ω e hub)) e e) n) (update ω e hub)
  have Z := Zb_move (update ω e hub) e
  --> Z : ∀ (j : Label), rsq (↑(update ω e hub e)) (↑j) (Zb (env (update ω e hub)) e e) ^ 2 * Zb (env (update ω e hub)) e e = Zb (env (update (update ω e hub) e j)) e e
  simp only [update_self, update_idem, cav_env_update, sum_sub_distrib, sum_mass, ← sum_mul, sum_vW, one_mul] at this M Z
  --> M : ∑ x, mass e v s k c d (fun x_1 => triv r (↑x) x_1 (Zb (env (update ω e x)) e e)) (update ω e x) = mass e v s k c d (fun x => ∑ j, mNu ↑j / mNu ↑hub * rsq (↑hub) (↑j) (Zb (env (update ω e hub)) e e) * carry (fun x => triv r (↑j) x (Zb (env (update ω e j)) e e)) (↑hub) (↑j) (Zb (env (update ω e hub)) e e) x) (update ω e hub)
  --> Z : ∀ (j : Label), rsq (↑hub) (↑j) (Zb (env (update ω e hub)) e e) ^ 2 * Zb (env (update ω e hub)) e e = Zb (env (update ω e j)) e e
  simp only [M, move, sum_range (n := mN), Z, sub_self] at this; /-> this : ∑ x, cpi (cav (env ω) e) x * (pinch e v s k c d (fun x_1 => vertex r x_1 e (update ω e x)) (env (update ω e x)) - ↑(env (update ω e x) e) * ((fld (env (update ω e x))) v).fn e * ∏ i ∈ s, (k i + Mag.Z (env (update ω e x)) (c i) (d i))) = 0 -/ simpa only [pinch, Pi.zero_apply] using this
end Rule
end Mag
end
end

section -- Rule.Main
/-! The bound on the remainder. -/
noncomputable section
namespace Mag.Rule
open Numerics Finset Mag.Fit

theorem move_eq {r} (h : 0 < vK r) (k D) : move r hub D k =
    ∑ q ∈ range (vK r), D ^ q * ∑ l ∈ range (vK r - q), ∑ j ∈ range mN, vCoef k q j l * rsq hub j D ^ (2 * (k + l + q + 1) + 1) := by
  have h1 j l D : triv r j l D = ∑ q ∈ range (vK r - l), ((if q = 0 ∧ l = 0 then mX j else 0) - vPhi l q) * D ^ q := by
    cases l <;> simp [triv, sub_mul, h]
  simp only [move, carry, h1, mul_sum, sum_comm (t := range mN)]
  --> ⊢ ∑ x ∈ range mN, ∑ x_1 ∈ range (k + 1), ∑ i ∈ range (vK r - x_1), mNu x / mNu ↑hub * rsq (↑hub) x D * (↑(k.choose x_1) * (mX x - mX ↑hub) ^ (k - x_1) * (rsq (↑hub) x D ^ 2) ^ (k + x_1 + 1) * (((if i = 0 ∧ x_1 = 0 then mX x else 0) - vPhi x_1 i) * (rsq (↑hub) x D ^ 2 * D) ^ i)) = ∑ y ∈ range mN, ∑ x ∈ range (vK r), ∑ i ∈ range (vK r - x), D ^ x * (vCoef k x y i * rsq (↑hub) y D ^ (2 * (k + i + x + 1) + 1))
  congr! 1 with j
  --> j : ℕ;  a✝ : j ∈ range mN
  --> ⊢ ∑ x ∈ range (k + 1), ∑ i ∈ range (vK r - x), mNu j / mNu ↑hub * rsq (↑hub) j D * (↑(k.choose x) * (mX j - mX ↑hub) ^ (k - x) * (rsq (↑hub) j D ^ 2) ^ (k + x + 1) * (((if i = 0 ∧ x = 0 then mX j else 0) - vPhi x i) * (rsq (↑hub) j D ^ 2 * D) ^ i)) = ∑ x ∈ range (vK r), ∑ i ∈ range (vK r - x), D ^ x * (vCoef k x j i * rsq (↑hub) j D ^ (2 * (k + i + x + 1) + 1))
  rw [sum_comm' (t' := range (vK r)) (s' := fun q => (range (vK r - q)).filter (· ≤ k)) (by simp; /-> ⊢ ∀ (x y : ℕ), x ≤ k ∧ y < vK r - x ↔ (x < vK r - y ∧ x ≤ k) ∧ y < vK r -/ omega)]
  --> ⊢ ∑ y ∈ range (vK r), ∑ x ∈ range (vK r - y) with x ≤ k, mNu j / mNu ↑hub * rsq (↑hub) j D * (… * (((if y = 0 ∧ x = 0 then mX j else 0) - vPhi x y) * (rsq (↑hub) j D ^ 2 * D) ^ y)) = …
  simp only [sum_filter]
  --> ⊢ (∑ x ∈ range (vK r), ∑ a ∈ range (vK r - x), if a ≤ k then mNu j / mNu ↑hub * rsq (↑hub) j D * (↑(k.choose a) * (mX j - mX ↑hub) ^ (k - a) * (rsq (↑hub) j D ^ 2) ^ (k + a + 1) * (((if x = 0 ∧ a = 0 then mX j else 0) - vPhi a x) * (rsq (↑hub) j D ^ 2 * D) ^ x)) else 0) = …
  congr! 2 with q _ l
  --> q : ℕ;  a✝¹ : q ∈ range (vK r);  l : ℕ;  a✝ : l ∈ range (vK r - q)
  --> ⊢ (if l ≤ k then mNu j / mNu ↑hub * rsq (↑hub) j D * (↑(k.choose l) * (mX j - mX ↑hub) ^ (k - l) * (rsq (↑hub) j D ^ 2) ^ (k + l + 1) * (((if q = 0 ∧ l = 0 then mX j else 0) - vPhi l q) * (rsq (↑hub) j D ^ 2 * D) ^ q)) else 0) = D ^ q * (vCoef k q j l * rsq (↑hub) j D ^ (2 * (k + l + q + 1) + 1))
  simp only [vCoef, hub]
  --> ⊢ (if l ≤ k then mNu j / mNu vHub * rsq vHub j D * (↑(k.choose l) * (mX j - mX vHub) ^ (k - l) * (rsq vHub j D ^ 2) ^ (k + l + 1) * (… * (rsq vHub j D ^ 2 * D) ^ q)) else 0) = D ^ q * (mNu j / mNu vHub * ↑(k.choose l) * (mX j - mX vHub) ^ (k - l) * ((if q = 0 ∧ l = 0 then mX j else 0) - vPhi l q) * rsq vHub j D ^ (2 * (k + l + q + 1) + 1))
  by_cases h : l ≤ k
  --> h : l ≤ k
  · rw [if_pos h]; /-> ⊢ mNu j / mNu vHub * rsq vHub j D * (↑(k.choose l) * (mX j - mX vHub) ^ (k - l) * (rsq vHub j D ^ 2) ^ (k + l + 1) * (((if q = 0 ∧ l = 0 then mX j else 0) - vPhi l q) * (rsq vHub j D ^ 2 * D) ^ q)) = D ^ q * (mNu j / mNu vHub * ↑(k.choose l) * (mX j - mX vHub) ^ (k - l) * ((if q = 0 ∧ l = 0 then mX j else 0) - vPhi l q) * rsq vHub j D ^ (2 * (k + l + q + 1) + 1)) -/ ring
  --> h : ¬l ≤ k
  · simp [h, Nat.choose_eq_zero_of_lt (not_le.1 h)]

variable (F : Rule.Num.Facts) (ω : Ω) (e : Bond)
include F
theorem mem_cell : let c := cell (cav (env ω) e); c < vCells ∧ Zb (env (Function.update ω e hub)) e e ∈ Set.Icc (vEnd c) (vEnd (c + 1)) := by
  intro c
  --> c : ℕ  ⊢ c < vCells ∧ Zb (env (Function.update ω e hub)) e e ∈ Set.Icc (vEnd c) (vEnd (c + 1))
  obtain ⟨h, h0, h1⟩ := F.1
  --> h : 0 < vStep;  h0 : 0 ≤ 2 * mLo / (1 - mLo) / vStep + ↑vNeg
  --> h1 : 2 * mHi / (1 - mHi) / vStep + ↑vNeg < ↑vCells
  grw [(inRange_env ω).le_cav e] at h0
  --> h0 : 0 ≤ cav (env ω) e / vStep + ↑vNeg
  grw [← (inRange_env ω).cav_le e] at h1
  --> h1 : cav (env ω) e / vStep + ↑vNeg < ↑vCells
  have hc : c < vCells := (Nat.floor_lt h0).2 h1
  have k c hc := F.2.2.2.2.1 c hc
  --> k : ∀ c < vCells + 1, 0 < 1 - mX vHub * ((↑c - ↑vNeg) * vStep)
  have k0 : 0 < 1 - mX vHub * _ := cav_pos' e (env ω) hub
  --> k0 : 0 < 1 - mX vHub * cav (env ω) e
  have k1 : (c - vNeg) * vStep ≤ _ := (le_div_iff₀ h).1 (sub_le_iff_le_add.2 (Nat.floor_le h0))
  --> k1 : (↑c - ↑vNeg) * vStep ≤ cav (env ω) e
  have k2 : _ ≤ (c + 1 - vNeg) * vStep := (div_le_iff₀ h).1 (le_sub_iff_add_le.2 (Nat.lt_floor_add_one _).le)
  --> k2 : cav (env ω) e ≤ (↑c + 1 - ↑vNeg) * vStep
  rw [Zb_self, cav_env_update, coe_env, Function.update_self]
  --> ⊢ c < vCells ∧ cav (env ω) e / (1 - mX ↑hub * cav (env ω) e) ∈ Set.Icc (vEnd c) (vEnd (c + 1))
  exact ⟨hc, (div_le_div_iff₀ (k _ (by omega)) k0).2 (by linarith), (div_le_div_iff₀ k0 (k _ (by omega))).2 (by push_cast; /-> ⊢ cav (env ω) e * (1 - mX vHub * ((↑c + 1 - ↑vNeg) * vStep)) ≤ (↑c + 1 - ↑vNeg) * vStep * (1 - mX vHub * cav (env ω) e) -/ linarith)⟩
theorem move_le {r k s} (hr : r < vR) (hk : k < vJ) (hn : 0 < vM) (hs : s < 2) :
    (-1) ^ s * (vertex r k e ω - ∑ q ∈ range (vK r - k), vPhi k q * Zb (env ω) e e ^ q) ≤ vA r k 0 (ω e) + vB r k 0 (ω e) * |Zb (env ω) e e| ^ vP r k 0 := by
  obtain ⟨hc, h⟩ := mem_cell F ω e
  --> hc : cell (cav (env ω) e) < vCells
  --> h : Zb (env (Function.update ω e hub)) e e ∈ Set.Icc (vEnd (cell (cav (env ω) e))) (vEnd (cell (cav (env ω) e) + 1))
  have Z := Zb_move (Function.update ω e hub) e (ω e); have U := rsq_eq (Function.update ω e hub) e (ω e)
  --> Z : rsq (↑(Function.update ω e hub e)) (↑(ω e)) (Zb (env (Function.update ω e hub)) e e) ^ 2 * Zb (env (Function.update ω e hub)) e e = Zb (env (Function.update (Function.update ω e hub) e (ω e))) e e
  --> U : rsq (↑(Function.update ω e hub e)) (↑(ω e)) (Zb (env (Function.update ω e hub)) e e) = √(1 - mX ↑(Function.update ω e hub e) * cav (env (Function.update ω e hub)) e) / √(1 - mX ↑(ω e) * cav (env (Function.update ω e hub)) e)
  simp only [Function.update_self, Function.update_idem, Function.update_eq_self, cav_env_update] at Z U
  --> Z : rsq (↑hub) (↑(ω e)) … ^ 2 * … = Zb (env ω) e e
  --> U : rsq (↑hub) (↑(ω e)) … = √(1 - mX ↑hub * cav (env ω) e) / √(1 - mX ↑(ω e) * cav (env ω) e)
  have p := (div_pos (Real.sqrt_pos.2 (cav_pos' ..)) (Real.sqrt_pos.2 (cav_pos' ..))).trans_eq U.symm
  --> p : 0 < rsq (↑hub) (↑(ω e)) (Zb (env (Function.update ω e hub)) e e)
  rw [vertex, add_sub_cancel_left, Zb_move, carry, rsq_eq, ← inv_div (√_), ← U, ← Z]; clear Z U
  generalize cell _ = c, Zb _ _ _ = D, ω e = i at *
  --> c : ℕ;  D : ℝ;  i : Label;  hc : c < vCells;  h : D ∈ Set.Icc (vEnd c) (vEnd (c + 1))
  --> p : 0 < rsq (↑hub) (↑i) D
  --> ⊢ (-1) ^ s * (mNu ↑hub / mNu ↑i * (rsq (↑hub) (↑i) D)⁻¹ * ∑ l ∈ range (k + 1), ↑(k.choose l) * (mX ↑hub - mX ↑i) ^ (k - l) * ((rsq (↑hub) (↑i) D)⁻¹ ^ 2) ^ (k + l + 1) * (vW c r l ↑i * move r (↑hub) D l)) ≤ vA r k 0 ↑i + vB r k 0 ↑i * |rsq (↑hub) (↑i) D ^ 2 * D| ^ vP r k 0
  have hσ : |vSgn c| = 1 := by unfold vSgn; /-> ⊢ |if c < vNeg then -1 else 1| = 1 -/ split <;> simp
  have h1 : vSgn c * (vSgn c * D) = D := by unfold vSgn; /-> ⊢ (if c < vNeg then -1 else 1) * ((if c < vNeg then -1 else 1) * D) = D -/ split <;> simp
  have h2 (p : ℕ) : (vSgn c * D) ^ p ≤ |D| ^ p := (le_abs_self _).trans (by simp [hσ])
  have h3 := (F.2.1 r hr k hk 0 hn i i.2).2
  --> h3 : 0 ≤ vB r k 0 ↑i
  have h4 : vSgn c * D ∈ Set.Icc (vLeft c) (vLeft c + vLen c) := by
    by_cases k : c < vNeg <;> simp [vSgn, vLeft, vLen, k, h.1, h.2, ← add_sub_assoc]
  obtain ⟨h0, -, h⟩ := F.2.2.2.1 k hk i i.2 r hr
  --> h0 : 0 < vK r
  --> h : ∀ c < vCells, ∀ s < 2, ∀ m < vOrd + 1, ∑ n ∈ range (m + 1), vJet c r (↑i) k s n ≤ 0
  have P {j} (h p) : Jet _ _ (vOrd + 1) _ (vPow c j p) := .rsq (F.2.2.1 c hc j h) p
  --> P : ∀ {j : ℕ}, j < mN → ∀ (p : ℕ), Jet (vLeft c) (vLen c) (vOrd + 1) (fun x => (1 / √(1 - vY c j * x)) ^ p) (vPow c j p)
  have J l : Jet _ _ _ _ (vMove c r l) := .sum fun q _ => .smul ((Jet.pow q).mul (.sum fun l _ => .sum fun j hj => .smul (P (mem_range.1 hj) _) _)) _
  --> J : ∀ (l : ℕ), Jet (vLeft c) (vLen c) (vOrd + 1) (fun x => ∑ i ∈ range (vK r), vSgn c ^ i * (x ^ i * ∑ i_1 ∈ range (vK r - i), ∑ i_2 ∈ range mN, vCoef l i i_2 i_1 * (1 / √(1 - vY c i_2 * x)) ^ (2 * (l + i_1 + i + 1) + 1))) (vMove c r l)
  have := (((Jet.sum (s := range (k + 1)) fun l _ => ((P i.2 (2 * (k - l))).mul (J l)).smul ((-1) ^ s * vGain i k l * vW c r l i)).add ((P i.2 (4 * k + 3)).smul (-vA r k 0 i))).add
    (((Jet.pow (vP r k 0)).mul (P i.2 (4 * k + 3 + 2 * vP r k 0))).smul (-vB r k 0 i))).abel h4 fun m hm => (h c hc s hs m hm).trans_eq' <| by
    --> m : ℕ;  hm : m < vOrd + 1  ⊢ (long)
    dsimp only [vJet]; congr! 6 with _ _ l h; /-> a✝ : x✝ ∈ range (m + 1);  l : ℕ;  h : l ∈ range (k + 1)  ⊢ vTerm c r (↑i) k l x✝ = ∑ m ∈ range (x✝ + 1), fC x✝ m * (vPow c (↑i) (2 * (k - l)) m (if x✝ = vOrd then 1 else 0) * vMove c r l (x✝ - m) (if x✝ = vOrd then 1 else 0)) -/ exact if_neg (mem_range_succ_iff.1 h).not_gt
  simp only [vY, mul_assoc _ (vSgn c), ← mul_assoc (vSgn c ^ _), ← mul_pow, h1, show vHub = hub from rfl, ← rsq.eq_1, ← move_eq h0, neg_mul, add_neg_le_iff_le_add] at this
  --> this : ∑ x ∈ range (k + 1), (-1) ^ s * vGain (↑i) k x * vW c r x ↑i * (rsq (↑hub) (↑i) D ^ (2 * (k - x)) * move r (↑hub) D x) ≤ 0 + vB r k 0 ↑i * ((vSgn c * D) ^ vP r k 0 * rsq (↑hub) (↑i) D ^ (4 * k + 3 + 2 * vP r k 0)) + vA r k 0 ↑i * rsq (↑hub) (↑i) D ^ (4 * k + 3)
  generalize rsq _ _ _ = u at *; grw [h2] at this
  --> u : ℝ;  p : 0 < u
  --> this : ∑ x ∈ range (k + 1), … * (u ^ (2 * (k - x)) * move r (↑hub) D x) ≤ 0 + vB r k 0 ↑i * (|D| ^ vP r k 0 * u ^ (4 * k + 3 + 2 * vP r k 0)) + vA r k 0 ↑i * u ^ (4 * k + 3)
  --> ⊢ (-1) ^ s * (mNu ↑hub / mNu ↑i * u⁻¹ * ∑ l ∈ range (k + 1), … * (u⁻¹ ^ 2) ^ (k + l + 1) * (vW c r l ↑i * move r (↑hub) D l)) ≤ vA r k 0 ↑i + vB r k 0 ↑i * |u ^ 2 * D| ^ vP r k 0
  refine le_of_mul_le_mul_left (le_of_eq_of_le ?_ (this.trans_eq (by rw [abs_mul, abs_sq]; ring))) (pow_pos p (4 * k + 3))
  --> ⊢ u ^ (4 * k + 3) * ((-1) ^ s * …) = ∑ x ∈ range (k + 1), (-1) ^ s * vGain (↑i) k x * vW c r x ↑i * (u ^ (2 * (k - x)) * move r (↑hub) D x)
  simp only [mul_sum, vGain, hub]; congr! 1 with l h
  --> l : ℕ;  h : l ∈ range (k + 1)
  --> ⊢ u ^ (4 * k + 3) * ((-1) ^ s * (mNu vHub / mNu ↑i * u⁻¹ * (↑(k.choose l) * (mX vHub - mX ↑i) ^ (k - l) * (u⁻¹ ^ 2) ^ (k + l + 1) * (vW c r l ↑i * move r vHub D l)))) = (-1) ^ s * (mNu vHub / mNu ↑i * ↑(k.choose l) * (mX vHub - mX ↑i) ^ (k - l)) * vW c r l ↑i * (u ^ (2 * (k - l)) * move r vHub D l)
  obtain ⟨m, rfl⟩ := exists_add_of_le (mem_range_succ_iff.1 h); simp only [Nat.add_sub_cancel_left, inv_pow]; have := mNu_pos i; field

@[reducible] def spec [Law] [Exact] : Spec where
  vert := vertex
  vert_bm _ _ _ := bm_vertex ..
  vert_iso r j g e ω := by simp [vertex, env_comp, g.cav_eq, g.Zb_eq]
  sd r e v _ _ s k c d := vertex_sd ..
  nonneg := F.2.1
  rem e ω r hr j h n hn k := by
    --> ⊢ |vertex r j e ω - ∑ i ∈ range (vK r - j), vPhi j i * Zb (env ω) e e ^ i| ≤ vA r j n ↑(ω e) + vB r j n ↑(ω e) * |Zb (env ω) e e| ^ vP r j n
    have this s := move_le (s := s) F ω e hr h hn.pos
    --> this : ∀ s < 2, (-1) ^ s * (vertex r j e ω - ∑ q ∈ range (vK r - j), vPhi j q * Zb (env ω) e e ^ q) ≤ vA r j 0 ↑(ω e) + vB r j 0 ↑(ω e) * |Zb (env ω) e e| ^ vP r j 0
    simp only [(F.2.2.2.1 j h _ (ω e).2 r hr).2.1 n hn, abs_le]; /-> ⊢ -(vA r j 0 ↑(ω e) + vB r j 0 ↑(ω e) * |Zb (env ω) e e| ^ vP r j 0) ≤ … ∧ vertex r j e ω - ∑ i ∈ range (vK r - j), vPhi j i * Zb (env ω) e e ^ i ≤ vA r j 0 ↑(ω e) + vB r j 0 ↑(ω e) * |Zb (env ω) e e| ^ vP r j 0 -/ constructor <;> linarith [this 0 two_pos, this 1 one_lt_two]
end Rule
end Mag
end
end

section -- Stein.Max
/-! The cavity conductance, and the maximum principle for the field of a dipole. -/
noncomputable section
namespace Mag.Stein
open Numerics RealInnerProductSpace Filter Topology
variable (x : Env) (f g : Bond) (s : Site)

theorem cav_mem : 0 < 1 + cav x f ∧ 0 < 2 - cav x f := by
  have a := cav_mono (x := fun _ => ⟨-0.49, by norm_num⟩) (fun e => (x e).2.1) f
  --> a : cav (fun x => ⟨-0.49, ⋯⟩) f ≤ cav x f
  have b := cav_mono (x' := fun _ => ⟨0.49, by norm_num⟩) (fun e => (x e).2.2) f
  --> b : cav x f ≤ cav (fun x => ⟨0.49, ⋯⟩) f
  norm_num [cav_const] at a b; /-> a : -(98 / 149) ≤ cav x f;  b : cav x f ≤ 98 / 51 -/ constructor <;> linarith
theorem gam_self : gam x (del f) f = (1 + x f) * (1 + cav x f) / (3 * mKb * (1 - x f * cav x f)) := by
  rw [gam_del, Gb_self, Zb_self, del_apply, if_pos rfl]; /-> ⊢ (1 + ↑(x f)) * (1 + (1 + ↑(x f)) * (cav x f / (1 - ↑(x f) * cav x f))) / (3 * mKb) = … -/ field [(cav_pos x f _).ne']
theorem gam_pos : 0 < gam x (del f) f := by rw [gam_self]; /-> ⊢ 0 < (1 + ↑(x f)) * (1 + cav x f) / (3 * mKb * (1 - ↑(x f) * cav x f)) -/ positivity [Val.add_pos (x f), (cav_mem x f).1, mKb_pos, cav_pos x f (x f)]
theorem cnd_eq : cnd x f = mKb * (2 - cav x f) / (1 + cav x f) := by rw [cnd, gam_self, kap]; /-> ⊢ ((1 + ↑(x f)) * (1 + cav x f) / (3 * mKb * (1 - ↑(x f) * cav x f)))⁻¹ - mKb * (1 - 2 * ↑(x f)) / (1 + ↑(x f)) = mKb * (2 - cav x f) / (1 + cav x f) -/ field [(Val.add_pos _).ne', (cav_mem x f).1.ne']
theorem cnd_pos : 0 < cnd x f := by rw [cnd_eq]; /-> ⊢ 0 < mKb * (2 - cav x f) / (1 + cav x f) -/ positivity [(cav_mem x f).1, (cav_mem x f).2, mKb_pos]
theorem gam_cnd : gam x (del f) f = (kap (x f) + cnd x f)⁻¹ := by simp [cnd]
@[simp] theorem cnd_update (y) : cnd (Function.update x f y) f = cnd x f := by simp [cnd_eq]
theorem cnd_aut (g : Aut) : cnd (x ∘ g.bond) f = cnd x (g.bond f) := by simp [cnd_eq, cav_aut]
@[fun_prop] theorem continuous_cnd : Continuous (cnd · f) := by simp only [cnd_eq]; /-> ⊢ Continuous fun x => mKb * (2 - cav x f) / (1 + cav x f) -/ exact .div (by fun_prop) (by fun_prop) (cav_mem · f |>.1.ne')
@[fun_prop] theorem bm_cnd {α} [MeasurableSpace α] {X : α → Env} (h : Measurable X) : BM fun a => cnd (X a) f := .of_env h (cnd · f)
theorem cnd_anti {x y : Env} (h : ∀ e, kap (x e) ≤ kap (y e)) : cnd x f ≤ cnd y f := by
  have := cav_mono (x := y) (x' := x) (fun e => show (y e : ℝ) ≤ x e by nlinarith [(div_le_div_iff₀ (Val.add_pos _) (Val.add_pos _)).1 (h e), mKb_pos]) f
  --> this : cav y f ≤ cav x f
  rw [cnd_eq, cnd_eq, div_le_div_iff₀ (cav_mem ..).1 (cav_mem ..).1]; /-> ⊢ mKb * (2 - cav x f) * (1 + cav y f) ≤ mKb * (2 - cav y f) * (1 + cav x f) -/ nlinarith [mKb_pos]
theorem cnd_mem (h : ∀ e, kap (x e) ∈ Set.Icc (mK 0) (mK mLast)) : cnd x f ∈ Set.Icc (2 * mK 0) (2 * mK mLast) := by
  have k j : 2 * kap (mX j) = cnd (fun _ => ⟨_, mX_mem j⟩) f := by
    rw [cnd_eq, eq_div_iff (cav_mem ..).1.ne', cav_const, kap]; /-> ⊢ 2 * (mKb * (1 - 2 * mX j) / (1 + mX j)) * (1 + 2 * ↑⟨mX j, ⋯⟩ / (1 - ↑⟨mX j, ⋯⟩)) = mKb * (2 - 2 * ↑⟨mX j, ⋯⟩ / (1 - ↑⟨mX j, ⋯⟩)) -/ field [(Val.add_pos ⟨_, mX_mem j⟩).ne', show 1 - mX j ≠ 0 by linarith [(mX_mem j).2]]
  --> k : ∀ (j : ℕ), 2 * kap (mX j) = cnd (fun x => ⟨mX j, ⋯⟩) f
  simp only [← kap_mX, k] at h ⊢; /-> h : ∀ (e : Bond), kap ↑(x e) ∈ Set.Icc (kap (mX 0)) (kap (mX mLast))  ⊢ cnd x f ∈ Set.Icc (cnd (fun x => ⟨mX 0, ⋯⟩) f) (cnd (fun x => ⟨mX mLast, ⋯⟩) f) -/ exact ⟨cnd_anti f (h · |>.1), cnd_anti f (h · |>.2)⟩
theorem cnd_env (ω : Ω) : cnd (env ω) f ∈ Set.Icc (2 * mK 0) (2 * mK mLast) :=
  cnd_mem _ _ fun e => by rw [coe_env, kap_mX]; /-> ⊢ mK ↑(ω e) ∈ Set.Icc (mK 0) (mK mLast) -/ exact ⟨mK_mono (by simp), mK_mono (Nat.le_of_lt_succ (ω e).2)⟩
theorem cpi_cnd (j) : cpi (cav x f) j = fP j / √(mK j + cnd x f) / ∑ b : Label, fP b / √(mK b + cnd x f) := by
  have p := (cav_mem x f).1
  --> p : 0 < 1 + cav x f
  have h j : fP j / √(mK j + cnd x f) = mNu j / √(1 - mX j * cav x f) / √(3 * mKb / (1 + cav x f)) := by
    have a := Val.add_pos ⟨_, mX_mem j⟩
    --> a : 0 < 1 + ↑⟨mX j, ⋯⟩
    simp only [fP, div_div, ← Real.sqrt_mul a.le, ← Real.sqrt_mul (cav_pos' ..).le, cnd_eq, mK]; congr 2; /-> ⊢ (1 + mX j) * (mKb * (1 - 2 * mX j) / (1 + mX j) + mKb * (2 - cav x f) / (1 + cav x f)) = (1 - mX j * cav x f) * (3 * mKb / (1 + cav x f)) -/ field
  simp only [h, ← Finset.sum_div]; /-> ⊢ cpi (cav x f) j = mNu ↑j / √(1 - mX ↑j * cav x f) / √(3 * mKb / (1 + cav x f)) / ((∑ i, mNu ↑i / √(1 - mX ↑i * cav x f)) / √(3 * mKb / (1 + cav x f))) -/ rw [div_div_div_cancel_right₀ (by positivity [mKb_pos]), cpi]

theorem gam_pot (v) : gam x v g = ⟪flow (tip g), gam x v⟫ - ⟪flow g.1, gam x v⟫ := by simpa [grad] using (congrFun (grad_pot (gam x v)) g).symm
theorem sum_lip {φ : ℝ → ℝ} (m : Monotone φ) (h : ∀ a b, |φ a - φ b| ≤ |a - b|) : ∃ u, (∀ s, u s = φ ⟪flow s, gam x (del f)⟫ - φ 0) ∧
    Tendsto u cofinite (𝓝 0) ∧ ∀ S, ∑ e ∈ S, kap (x e) * |gam x (del f) e| * |grad u e| ≤ grad u f := by
  let u s := φ ⟪flow s, gam x (del f)⟫ - φ 0
  have a : Tendsto u _ _ := tendsto_sub_nhds_zero_iff.2 (((LipschitzWith.mk_one h).continuous.tendsto _).comp (tendsto_pot _))
  --> a : Tendsto u cofinite (𝓝 0)
  have b := L2.of_apply (f := grad u) ((L2.hasSum_sq (gam x (del f))).summable.of_nonneg_of_le (fun _ => sq_nonneg _) fun e => by simp [sq_le_sq, gam_pot, grad, u, h])
  --> b : (L2.of (grad u)).fn = grad u
  have c e : 0 ≤ gam x (del f) e * grad u e := by simpa [gam_pot, grad, u] using (monotone_id.monovary m).sub_mul_sub_nonneg _ _
  refine ⟨u, fun _ => rfl, a, fun S => ?_⟩
  --> S : Finset Bond
  simpa [b, mul_assoc, ← abs_mul, abs_of_nonneg (c _)] using sum_le_hasSum S (by simp [b, mul_assoc, kap_pos, c]) (hasSum_kap_gam x (del f) (mem_Grads a (congrFun b)))
theorem pot_mem : ⟪flow s, gam x (del f)⟫ ∈ Set.Icc ⟪flow f.1, gam x (del f)⟫ ⟪flow (tip f), gam x (del f)⟫ := by
  have p := gam_pot x f _ ▸ gam_pos x f
  --> p : 0 < ⟪flow (tip f), (gam x) (del f)⟫ - ⟪flow f.1, (gam x) (del f)⟫
  obtain ⟨u, h, a, b⟩ := sum_lip x f (φ := fun t => t - max ⟪flow f.1, gam x (del f)⟫ (min ⟪flow (tip f), gam x (del f)⟫ t)) (by intro; grind only [min_def, max_def]) (by grind only [min_def, max_def, abs])
  --> u : Site → ℝ
  --> h : ∀ (s : Site), u s = ⟪flow s, (gam x) (del f)⟫ - max ⟪flow f.1, (gam x) (del f)⟫ (min ⟪flow (tip f), (gam x) (del f)⟫ ⟪flow s, (gam x) (del f)⟫) - (0 - max ⟪flow f.1, (gam x) (del f)⟫ (min ⟪flow (tip f), (gam x) (del f)⟫ 0))
  --> a : Tendsto u cofinite (𝓝 0)
  --> b : ∀ (S : Finset Bond), ∑ e ∈ S, kap ↑(x e) * |((gam x) (del f)).fn e| * |grad u e| ≤ grad u f
  have k : grad u f = 0 := by simp [grad, h, (sub_pos.1 p).le]
  have c e : grad u e = 0 := by
    by_cases z : gam x (del f) e = 0
    --> z : ((gam x) (del f)).fn e = 0
    · rw [gam_pot, sub_eq_zero] at z; /-> z : ⟪flow (tip e), (gam x) (del f)⟫ = ⟪flow e.1, (gam x) (del f)⟫ -/ simp [grad, h, z]
    --> z : ¬((gam x) (del f)).fn e = 0
    · simpa [k, mul_nonpos_iff_pos_imp_nonpos, kap_pos, z] using b {e}
  have := eq_of_lap_eq le_rfl a tendsto_const_nhds (by simp only [lap, c, dvg]; /-> ⊢ ∀ (s : Site), ∑ x, (0 - 0) + 0 * u s = ∑ i, (grad (fun x => 0) (s - unit i, i) - grad (fun x => 0) (s, i)) + 0 * 0 -/ simp [grad])
  --> this : ∀ (s : Site), u s = 0
  have a := this s; have b := this f.1; rw [h] at a b; clear * - a b p; grind
theorem abs_pot_sub (t) : |⟪flow s, gam x (del f)⟫ - ⟪flow t, gam x (del f)⟫| ≤ gam x (del f) f := by rw [gam_pot]; /-> ⊢ … ≤ ⟪flow (tip f), (gam x) (del f)⟫ - ⟪flow f.1, (gam x) (del f)⟫ -/ grind [pot_mem x f s, pot_mem x f t]
theorem abs_pot_le : |⟪flow s, gam x (del f)⟫| ≤ gam x (del f) f := by simpa using le_of_tendsto' ((tendsto_pot _).const_sub _).abs (abs_pot_sub x f s)
theorem abs_gam_le : |gam x (del f) g| ≤ gam x (del f) f := by rw [gam_pot]; /-> ⊢ |⟪flow (tip g), (gam x) (del f)⟫ - ⟪flow g.1, (gam x) (del f)⟫| ≤ ((gam x) (del f)).fn f -/ apply abs_pot_sub
theorem sum_cur_le : ∑ g ∈ XY.bonds {s}, kap (x g) * |gam x (del f) g| ≤ 2 := by
  obtain ⟨ε, p, h⟩ := Eventually.exists_gt (a := 0) <| (eventually_all_finset (XY.bonds {s})).2 fun g _ => eventually_imp_distrib_left.2 (eventually_le_nhds (b := |gam x (del f) g|))
  --> ε : ℝ;  p : 0 < ε
  --> h : ∀ i ∈ XY.bonds {s}, 0 < |((gam x) (del f)).fn i| → ε ≤ |((gam x) (del f)).fn i|
  obtain ⟨u, a, -, b⟩ := sum_lip x f (φ := fun t => max (-ε) (min ε (t - ⟪flow s, gam x (del f)⟫))) (fun _ _ _ => by dsimp; /-> x✝ : x✝² ≤ x✝¹  ⊢ max (-ε) (min ε (x✝² - ⟪flow s, (gam x) (del f)⟫)) ≤ max (-ε) (min ε (x✝¹ - ⟪flow s, (gam x) (del f)⟫)) -/ gcongr)
    fun _ _ => (Set.abs_projIcc_sub_projIcc (neg_le_self p.le)).trans (by simp)
  --> u : Site → ℝ
  --> a : ∀ (s_1 : Site), u s_1 = max (-ε) (min ε (⟪flow s_1, (gam x) (del f)⟫ - ⟪flow s, (gam x) (del f)⟫)) - max (-ε) (min ε (0 - ⟪flow s, (gam x) (del f)⟫))
  --> b : ∀ (S : Finset Bond), ∑ e ∈ S, kap ↑(x e) * |((gam x) (del f)).fn e| * |grad u e| ≤ grad u f
  refine le_of_mul_le_mul_right (.trans (.trans ?_ (b (XY.bonds {s}))) (by rw [grad, a, a]; clear * - p; grind)) p
  --> ⊢ (∑ g ∈ XY.bonds {s}, …) * ε ≤ ∑ e ∈ XY.bonds {s}, kap ↑(x e) * |((gam x) (del f)).fn e| * |grad u e|
  rw [Finset.sum_mul]; refine Finset.sum_le_sum fun g hg => ?_
  --> g : Bond;  hg : g ∈ XY.bonds {s}
  --> ⊢ kap ↑(x g) * |((gam x) (del f)).fn g| * ε ≤ kap ↑(x g) * |((gam x) (del f)).fn g| * |grad u g|
  obtain k | k := (abs_nonneg (gam x (del f) g)).eq_or_lt'; /-> k : |((gam x) (del f)).fn g| = 0 -/ simp [k]
  --> k : 0 < |((gam x) (del f)).fn g|
  gcongr; /-> ⊢ 0 ≤ kap ↑(x g) * |((gam x) (del f)).fn g| -/ positivity [kap_pos (x g)]
  --> ⊢ ε ≤ |grad u g|
  replace h := h g hg k; rw [gam_pot] at h; rw [grad, a, a]
  --> h : ε ≤ |⟪flow (tip g), (gam x) (del f)⟫ - ⟪flow g.1, (gam x) (del f)⟫|
  --> ⊢ ε ≤ |max (-ε) (min ε (⟪flow (tip g), (gam x) (del f)⟫ - ⟪flow s, (gam x) (del f)⟫)) - max (-ε) (min ε (0 - ⟪flow s, (gam x) (del f)⟫)) - (max (-ε) (min ε (⟪flow g.1, (gam x) (del f)⟫ - ⟪flow s, (gam x) (del f)⟫)) - max (-ε) (min ε (0 - ⟪flow s, (gam x) (del f)⟫)))|
  obtain rfl | rfl : g.1 = s ∨ tip g = s := by simpa [XY.mem_bonds] using hg
  --> ⊢ ε ≤ |max (-ε) (min ε (⟪flow (tip g), (gam x) (del f)⟫ - ⟪flow g.1, (gam x) (del f)⟫)) - max (-ε) (min ε (0 - ⟪flow g.1, (gam x) (del f)⟫)) - (max (-ε) (min ε (⟪flow g.1, (gam x) (del f)⟫ - ⟪flow g.1, (gam x) (del f)⟫)) - max (-ε) (min ε (0 - ⟪flow g.1, (gam x) (del f)⟫)))|
  all_goals clear * - h p; grind
end Stein
end Mag
end
end

section -- Stein.Cav
/-! Changing one conductance. -/
noncomputable section
namespace Mag.Stein
open Numerics RealInnerProductSpace
variable {x y : Env} {e f : Bond} {m : ℝ}

theorem gam_comm (x a b) : gam x (del a) b = gam x (del b) a := by simpa using gam_symm x (del a) (del b)
@[simp] theorem gam_aut (x : Env) (g : Aut) (a b) : gam (x ∘ g.bond) (del a) b = gam x (del (g.bond a)) (g.bond b) := by
  rw [← pull_del a g.bond, gam_pull, pull_apply]; /-> ⊢ (((gam x) (del (g.bond a))).fn ∘ ⇑g.bond) b = ((gam x) (del (g.bond a))).fn (g.bond b) -/ rfl
theorem gam_change {E : Finset Bond} (h : ∀ g ∉ E, x g = y g) (u) : gam x u = gam y (u + ∑ g ∈ E, ((kap (y g) - kap (x g)) * gam x u g) • del g) := by
  rw [map_add, ← gam_proj y, ← proj_kOp_gam x, gam_proj, ← map_add]
  --> ⊢ (gam x) u = (gam y) ((kOp x) ((gam x) u) + ∑ g ∈ E, ((kap ↑(y g) - kap ↑(x g)) * ((gam x) u).fn g) • del g)
  refine (gam_kOp y (gam_mem x u)).symm.trans (congrArg _ (L2.ext fun g => ?_)); simp; /-> g : Bond  ⊢ kap ↑(y g) * ((gam x) u).fn g = kap ↑(x g) * ((gam x) u).fn g + if g ∈ E then (kap ↑(y g) - kap ↑(x g)) * ((gam x) u).fn g else 0 -/ grind
theorem sum_pos (x : Env) (f) : 0 < kap (x f) + cnd x f := add_pos (kap_pos _) (cnd_pos ..)
theorem hasSum_off (x : Env) (f) : HasSum (fun g => if g = f then 0 else kap (x g) * gam x (del f) g ^ 2) (cnd x f / (kap (x f) + cnd x f) ^ 2) := by
  have := hasSum_ite_sub_hasSum (hasSum_kap_gam_sq x (del f)) f
  --> this : HasSum (fun n => if n = f then 0 else kap ↑(x n) * ((gam x) (del f)).fn n ^ 2) (⟪del f, (gam x) (del f)⟫ - kap ↑(x f) * ((gam x) (del f)).fn f ^ 2)
  rwa [inner_del_left, gam_cnd, show _ - _ = cnd x f / (kap (x f) + cnd x f) ^ 2 by field [(sum_pos x f).ne']] at this
def tau (x : Env) (f : Bond) : L2 := gam x ((kap (x f) + cnd x f) • del f)
theorem tau_self (x f) : tau x f f = 1 := by simp [tau, gam_cnd, (sum_pos x f).ne']
theorem tau_le (x f g) : |tau x f g| ≤ 1 := by
  simpa [tau, gam_cnd, abs_of_pos (sum_pos x f), ← le_div_iff₀' (sum_pos x f)] using abs_gam_le x f g
theorem pot_tau (x f s) : |⟪flow s, tau x f⟫| ≤ 1 := by
  simpa [tau, inner_smul_right, gam_cnd, abs_of_pos (sum_pos x f), ← le_div_iff₀' (sum_pos x f)] using abs_pot_le x f s
theorem sum_tau (x : Env) {S : Finset Bond} (h : f ∉ S) : ∑ g ∈ S, kap (x g) * tau x f g ^ 2 ≤ cnd x f := by
  have := sum_le_hasSum S (fun g _ => by positivity [kap_pos (x g)]) (hasSum_off x f)
  --> this : (∑ i ∈ S, if i = f then 0 else kap ↑(x i) * ((gam x) (del f)).fn i ^ 2) ≤ cnd x f / (kap ↑(x f) + cnd x f) ^ 2
  rw [le_div_iff₀ (pow_pos (sum_pos ..) 2), Finset.sum_mul] at this
  --> this : ∑ i ∈ S, (if i = f then 0 else kap ↑(x i) * ((gam x) (del f)).fn i ^ 2) * (kap ↑(x f) + cnd x f) ^ 2 ≤ cnd x f
  exact this.trans' (Finset.sum_le_sum fun g k => by simp [tau, ne_of_mem_of_not_mem k h]; /-> g : Bond;  k : g ∈ S  ⊢ kap ↑(x g) * ((kap ↑(x f) + cnd x f) * ((gam x) (del f)).fn g) ^ 2 ≤ kap ↑(x g) * ((gam x) (del f)).fn g ^ 2 * (kap ↑(x f) + cnd x f) ^ 2 -/ linarith)

variable (h : ∀ g ≠ e, x g = y g)
include h
theorem cnd_congr : cnd x e = cnd y e := by rw [← cnd_update y e (x e)]; congr; /-> ⊢ x = Function.update y e (x e) -/ exact Function.eq_update_iff.2 ⟨rfl, h⟩
theorem gam_one (u) : gam x u = gam y u + ((kap (y e) - kap (x e)) * gam x u e) • gam y (del e) := by simpa using gam_change (E := {e}) (by simpa using h) u
theorem gam_scale : gam x (del e) = ((kap (y e) + cnd y e) / (kap (x e) + cnd x e)) • gam y (del e) := by
  rw [gam_one h, gam_cnd, ← cnd_congr h]; match_scalars; /-> ⊢ 1 + (kap ↑(y e) - kap ↑(x e)) * (kap ↑(x e) + cnd x e)⁻¹ * 1 = (kap ↑(y e) + cnd x e) / (kap ↑(x e) + cnd x e) * 1 -/ field [(sum_pos x e).ne']
theorem scale_le (k : m * ((kap (y e) + cnd y e) / (kap (x e) + cnd x e)) ≤ min (kap (x e)) (kap (y e))) : m * ((kap (y e) + cnd y e) / (kap (x e) + cnd x e)) ^ 2 ≤ kap (y e) := by
  have := kap_pos (x e); have p := kap_pos (y e); have := cnd_pos y e
  --> this✝ : 0 < kap ↑(x e);  p : 0 < kap ↑(y e);  this : 0 < cnd y e
  have := cnd_pos x e; grw [sq, ← mul_assoc, k, cnd_congr h]
  --> this : 0 < cnd x e
  --> ⊢ min (kap ↑(x e)) (kap ↑(y e)) * ((kap ↑(y e) + cnd y e) / (kap ↑(x e) + cnd y e)) ≤ kap ↑(y e)
  field_simp; /-> ⊢ min (kap ↑(x e)) (kap ↑(y e)) * (kap ↑(y e) + cnd y e) ≤ kap ↑(y e) * (kap ↑(x e) + cnd y e) -/ nlinarith [min_le_left (kap (x e)) (kap (y e)), min_le_right (kap (x e)) (kap (y e))]
theorem compare (k : m * ((kap (y e) + cnd y e) / (kap (x e) + cnd x e)) ≤ min (kap (x e)) (kap (y e))) (n : f ≠ e) :
    m * gam x (del e) f ^ 2 * ((kap (x f) + cnd x f) ^ 2 / cnd x f) ≤ kap (y e) * gam y (del e) f ^ 2 * ((kap (y f) + cnd y f) ^ 2 / cnd y f) := by
  have w (x : Env) f : 1 - kap (x f) * gam x (del f) f = cnd x f * gam x (del f) f := by rw [gam_cnd]; /-> ⊢ 1 - kap ↑(x f) * (kap ↑(x f) + cnd x f)⁻¹ = cnd x f * (kap ↑(x f) + cnd x f)⁻¹ -/ field [(sum_pos x f).ne']
  have p x f := w x f ▸ mul_pos (cnd_pos x f) (gam_pos x f)
  --> p : ∀ (x : Env) (f : Bond), 0 < 1 - kap ↑(x f) * ((gam x) (del f)).fn f
  have u (x : Env) : (kap (x f) + cnd x f) ^ 2 / cnd x f = 1 / (gam x (del f) f * (1 - kap (x f) * gam x (del f) f)) := by rw [w, gam_cnd]; /-> ⊢ (kap ↑(x f) + cnd x f) ^ 2 / cnd x f = 1 / ((kap ↑(x f) + cnd x f)⁻¹ * (cnd x f * (kap ↑(x f) + cnd x f)⁻¹)) -/ field_simp
  have q (t : ℝ) : ⟪t • del e + del f, gam y (t • del e + del f)⟫ = gam y (del e) e * (t * t) + 2 * gam y (del e) f * t + gam y (del f) f := by
    simp [inner_add_left, inner_smul_left, gam_comm y f e]; /-> ⊢ t * (t * ((gam y) (del e)).fn e + ((gam y) (del e)).fn f) + (t * ((gam y) (del e)).fn f + ((gam y) (del f)).fn f) = … -/ ring
  have c := discrim_le_zero fun t => q t ▸ gam_nonneg ..
  --> c : discrim (((gam y) (del e)).fn e) (2 * ((gam y) (del e)).fn f) (((gam y) (del f)).fn f) ≤ 0
  have d : discrim (1 / kap (y e) - gam y (del e) e) (-2 * gam y (del e) f) (1 / kap (y f) - gam y (del f) f) ≤ 0 := discrim_le_zero fun t => by
    --> t : ℝ
    --> ⊢ 0 ≤ (1 / kap ↑(y e) - ((gam y) (del e)).fn e) * (t * t) + -2 * ((gam y) (del e)).fn f * t + (1 / kap ↑(y f) - ((gam y) (del f)).fn f)
    linear_combination (q t).ge.trans <| gam_le ((hasSum_ite_eq e (t ^ 2 / kap (y e))).add (hasSum_ite_eq f (1 / kap (y f)))) fun g => by
      --> g : Bond
      --> ⊢ (t • del e + del f).fn g ^ 2 / kap ↑(y g) ≤ (if g = e then t ^ 2 / kap ↑(y e) else 0) + if g = f then 1 / kap ↑(y f) else 0
      clear * - n; simp; /-> ⊢ ((if g = e then t else 0) + if g = f then 1 else 0) ^ 2 / kap ↑(y g) ≤ … + if g = f then (kap ↑(y f))⁻¹ else 0 -/ split_ifs <;> simp_all
  have s := gam_scale h
  --> s : (gam x) (del e) = ((kap ↑(y e) + cnd y e) / (kap ↑(x e) + cnd x e)) • (gam y) (del e)
  have r := congr($(gam_one h (del f)) f)
  --> r : ((gam x) (del f)).fn f = ((gam y) (del f) + ((kap ↑(y e) - kap ↑(x e)) * ((gam x) (del f)).fn e) • (gam y) (del e)).fn f
  have z := div_pos (sum_pos y e) (sum_pos x e)
  --> z : 0 < (kap ↑(y e) + cnd y e) / (kap ↑(x e) + cnd x e)
  have b : (kap (y e) + cnd y e) / (kap (x e) + cnd x e) * (1 + (kap (x e) - kap (y e)) * gam y (del e) e) = 1 := by
    rw [gam_cnd]; field_simp [(sum_pos x e).ne', (sum_pos y e).ne']; rw [cnd_congr h]; /-> ⊢ kap ↑(y e) + cnd y e + (kap ↑(x e) - kap ↑(y e)) = kap ↑(x e) + cnd y e -/ ring
  generalize (kap (y e) + cnd y e) / _ = β at *
  --> β : ℝ;  k : m * β ≤ min (kap ↑(x e)) (kap ↑(y e));  s : (gam x) (del e) = β • (gam y) (del e)
  --> z : 0 < β;  b : β * (1 + (kap ↑(x e) - kap ↑(y e)) * ((gam y) (del e)).fn e) = 1
  simp only [L2.add_apply, gam_comm x f e, s, L2.smul_apply] at r
  --> r : ((gam x) (del f)).fn f = ((gam y) (del f)).fn f + (kap ↑(y e) - kap ↑(x e)) * (β * ((gam y) (del e)).fn f) * ((gam y) (del e)).fn f
  have k1 := kap_pos (x e); have k2 := kap_pos (y e); have k3 := kap_pos (y f)
  --> k1 : 0 < kap ↑(x e);  k2 : 0 < kap ↑(y e);  k3 : 0 < kap ↑(y f)
  have m1 := min_le_left (kap (x e)) (kap (y e)); have m2 := min_le_right (kap (x e)) (kap (y e)); have m0 := lt_min k1 k2
  --> m1 : min (kap ↑(x e)) (kap ↑(y e)) ≤ kap ↑(x e);  m2 : min (kap ↑(x e)) (kap ↑(y e)) ≤ kap ↑(y e)
  --> m0 : 0 < min (kap ↑(x e)) (kap ↑(y e))
  generalize min (kap (x e)) _ = M at *
  --> M : ℝ;  k : m * β ≤ M;  m1 : M ≤ kap ↑(x e);  m2 : M ≤ kap ↑(y e);  m0 : 0 < M
  have := gam_pos y e; have := gam_pos y f; have := gam_pos x f; have := p y e; have := p y f; have := p x f
  --> this✝⁴ : 0 < ((gam y) (del e)).fn e;  this✝³ : 0 < ((gam y) (del f)).fn f
  --> this✝² : 0 < ((gam x) (del f)).fn f;  this✝¹ : 0 < 1 - kap ↑(y e) * ((gam y) (del e)).fn e
  --> this✝ : 0 < 1 - kap ↑(y f) * ((gam y) (del f)).fn f
  --> this : 0 < 1 - kap ↑(x f) * ((gam x) (del f)).fn f
  unfold discrim at c d; field_simp at d
  --> c : (2 * ((gam y) (del e)).fn f) ^ 2 - 4 * ((gam y) (del e)).fn e * ((gam y) (del f)).fn f ≤ 0
  --> d : 2 ^ 2 * ((gam y) (del e)).fn f ^ 2 * kap ↑(y e) * kap ↑(y f) - 4 * (1 - kap ↑(y e) * ((gam y) (del e)).fn e) * (1 - kap ↑(y f) * ((gam y) (del f)).fn f) ≤ kap ↑(y e) * kap ↑(y f) * 0
  have A : M * β * gam y (del f) f ≤ kap (y e) * gam x (del f) f := by
    linear_combination -kap (y e) * (r - gam y (del f) f * b) + β * (kap (y e) / 4 * mul_le_mul_of_nonpos_left m1 c +
      (gam y (del f) f * (1 - kap (y e) * gam y (del e) e) + kap (y e) * gam y (del e) f ^ 2) * m2)
  have B : M * β * (1 - kap (y f) * gam y (del f) f) ≤ kap (y e) * (1 - kap (x f) * gam x (del f) f) := by
    rw [h f n]
    --> ⊢ M * β * (1 - kap ↑(y f) * ((gam y) (del f)).fn f) ≤ kap ↑(y e) * (1 - kap ↑(y f) * ((gam x) (del f)).fn f)
    linear_combination kap (y e) * (kap (y f) * r + (1 - kap (y f) * gam y (del f) f) * b) + β * (mul_le_mul_of_nonpos_left m2 (d.trans (mul_zero _).le) / 4 +
      kap (y e) * (gam y (del e) e * (1 - kap (y f) * gam y (del f) f) + kap (y f) * gam y (del e) f ^ 2) * m1)
  have C : M * β * (gam y (del f) f * (1 - kap (y f) * gam y (del f) f)) ≤ kap (y e) * (gam x (del f) f * (1 - kap (x f) * gam x (del f) f)) := by
    rw [h f n] at B ⊢; obtain l | l := le_total (gam x (del f) f) (gam y (del f) f)
    --> B : M * β * (1 - kap ↑(y f) * ((gam y) (del f)).fn f) ≤ kap ↑(y e) * (1 - kap ↑(y f) * ((gam x) (del f)).fn f)
    --> l : ((gam x) (del f)).fn f ≤ ((gam y) (del f)).fn f
    --> ⊢ … ≤ kap ↑(y e) * (((gam x) (del f)).fn f * (1 - kap ↑(y f) * ((gam x) (del f)).fn f))
    · grw [← mul_assoc, A, mul_assoc]; /-> ⊢ kap ↑(y e) * (((gam x) (del f)).fn f * …) ≤ … -/ gcongr
    --> B : M * β * (1 - kap ↑(y f) * ((gam y) (del f)).fn f) ≤ kap ↑(y e) * (1 - kap ↑(y f) * ((gam x) (del f)).fn f)
    --> l : ((gam y) (del f)).fn f ≤ ((gam x) (del f)).fn f
    --> ⊢ … ≤ kap ↑(y e) * (((gam x) (del f)).fn f * (1 - kap ↑(y f) * ((gam x) (del f)).fn f))
    · grw [mul_left_comm, B, mul_left_comm]; gcongr; /-> ⊢ 0 ≤ 1 - kap ↑(y f) * ((gam x) (del f)).fn f -/ exact h f n ▸ this.le
  rw [u, u, mul_one_div, mul_one_div, div_le_div_iff₀ (by positivity) (by positivity), s, L2.smul_apply]
  --> ⊢ m * (β * ((gam y) (del e)).fn f) ^ 2 * (((gam y) (del f)).fn f * (1 - kap ↑(y f) * ((gam y) (del f)).fn f)) ≤ … * (((gam x) (del f)).fn f * (1 - kap ↑(x f) * ((gam x) (del f)).fn f))
  linear_combination gam y (del e) f ^ 2 * (C + β * gam y (del f) f * (1 - kap (y f) * gam y (del f) f) * k)
end Stein
end Mag
end
end

section -- Stein.Part
/-! Integration by parts, for functions of the real lift. -/
noncomputable section
namespace Mag.Stein
open MeasureTheory Real Function Finset Numerics RealInnerProductSpace
open XY (Cfg eta haar bonds mem_bonds)
seal XY.bonds
variable {α ι : Type} [MeasurableSpace α] {P : Measure α} [IsProbabilityMeasure P] {f g : α → ℝ} {a b : ℝ} {v w : L2} {A : Finset Site} {ω : Ω}

structure HasInt (P : Measure α) (f : α → ℝ) (a : ℝ) : Prop where
  bm : BM f
  eq : ∫ x, f x ∂P = a
namespace HasInt
theorem of (P) (f : α → ℝ) (h : BM f := by bm) : HasInt P f (∫ x, f x ∂P) := ⟨h, rfl⟩
theorem const (a) : HasInt P (fun _ => a) a := ⟨.const a, by simp⟩
theorem add (h : HasInt P f a) (k : HasInt P g b) : HasInt P (fun x => f x + g x) (a + b) :=
  ⟨h.1.add k.1, by rw [integral_add h.1.integrable k.1.integrable, h.2, k.2]⟩
theorem mul (h : HasInt P f a) (c) : HasInt P (c * f ·) (c * a) := ⟨.mul (.const c) h.1, h.2 ▸ integral_const_mul ..⟩
theorem sub (h : HasInt P f a) (k : HasInt P g b) : HasInt P (fun x => f x - g x) (a - b) := by simpa [sub_eq_add_neg] using h.add (k.mul (-1))
theorem sum (S : Finset ι) {f : ι → α → ℝ} {a : ι → ℝ} (h : ∀ i ∈ S, HasInt P (f i) (a i)) : HasInt P (∑ i ∈ S, f i ·) (∑ i ∈ S, a i) :=
  ⟨.sum S (h · · |>.1), (integral_finsetSum S (h · · |>.1.integrable)).trans (sum_congr rfl (h · · |>.2))⟩
theorem le (h : HasInt P f a) (k : HasInt P g b) (l : ∀ x, f x ≤ g x) : a ≤ b := h.2 ▸ k.2 ▸ int_le P l h.1 k.1
theorem congr (h : HasInt P f a) (k : ∀ x, g x = f x) (l : b = a) : HasInt P g b := funext k ▸ l ▸ h
end HasInt

abbrev Sp := Submodule.span ℝ (Set.range dsite)
theorem sp_le (h : v ∈ Sp) : v ∈ Grads := Submodule.le_topologicalClosure _ h
def trunc (A : Finset Site) (v : L2) : L2 := ∑ s ∈ A, ⟪flow s, v⟫ • dsite s
def dot (v : L2) (w : Bond → ℝ) : ℝ := ∑' g, v g * w g
def qf (m : Bond → ℝ) (v : L2) : ℝ := dot v fun g => m g * v g
theorem trunc_mem (A v) : trunc A v ∈ Sp := sum_mem fun s _ => Sp.smul_mem _ (Submodule.subset_span ⟨s, rfl⟩)
theorem pot_trunc (s) : ⟪flow s, trunc A v⟫ = if s ∈ A then ⟪flow s, v⟫ else 0 := by simp [trunc, inner_sum, inner_smul_right, inner_flow_dsite]
theorem eq_pot (h : v ∈ Grads) (e) : v e = ⟪flow (tip e), v⟫ - ⟪flow e.1, v⟫ := by nth_rw 1 [← proj_eq_self.2 h, ← grad_pot, grad]
theorem eq_of_pot {e} (h : v ∈ Grads) (k : w ∈ Grads) (l : ∀ s ∈ tips e, ⟪flow s, v⟫ = ⟪flow s, w⟫) : v e = w e := by
  rw [eq_pot h, eq_pot k, l, l] <;> simp [tips]
theorem trunc_eq {e} (h : v ∈ Grads) (k : tips e ⊆ A) : trunc A v e = v e := eq_of_pot (sp_le (trunc_mem _ _)) h fun s h => by rw [pot_trunc, if_pos (k h)]
theorem exists_trunc (h : v ∈ Sp) (B) : ∃ A, B ⊆ A ∧ trunc A v = v := by
  obtain ⟨c, rfl⟩ := Finsupp.mem_span_range_iff_exists_finsupp.1 h
  --> c : Site →₀ ℝ;  h : (c.sum fun i a => a • dsite i) ∈ Sp
  --> ⊢ ∃ A, B ⊆ A ∧ trunc A (c.sum fun i a => a • dsite i) = c.sum fun i a => a • dsite i
  refine ⟨B ∪ c.support, subset_union_left, ?_⟩
  --> ⊢ trunc (B ∪ c.support) (c.sum fun i a => a • dsite i) = c.sum fun i a => a • dsite i
  rw [c.sum_of_support_subset (subset_union_right (s₁ := B)) _ (by simp)]
  --> ⊢ trunc (B ∪ c.support) (∑ x ∈ B ∪ c.support, c x • dsite x) = ∑ x ∈ B ∪ c.support, c x • dsite x
  exact sum_congr rfl fun s h => by simp [-mem_union, inner_sum, inner_smul_right, inner_flow_dsite, h]
theorem hasSum_dsite (s) (w : Bond → ℝ) : HasSum (fun g => dsite s g * w g) (dvg w s) := by
  have k e : HasSum (fun g => del e g * w g) (w e) := (hasSum_ite_eq e _).congr_fun (by simp +contextual)
  simpa only [dsite, dvg, L2.sum_apply, L2.sub_apply, sum_mul, sub_mul] using hasSum_sum fun i _ => (k _).sub (k _)
theorem dot_trunc (w) : dot (trunc A v) w = ∑ s ∈ A, ⟪flow s, v⟫ * dvg w s := HasSum.tsum_eq <| by
  --> ⊢ HasSum (fun g => (trunc A v).fn g * w g) (∑ s ∈ A, ⟪flow s, v⟫ * dvg w s)
  simpa [trunc, sum_mul, mul_assoc] using hasSum_sum fun s _ => (hasSum_dsite s w).mul_left _
theorem exists_fin (h : v ∈ Sp) : ∃ E : Finset Bond, ∀ g ∉ E, v g = 0 := by
  obtain ⟨A, -, h⟩ := exists_trunc h ∅
  --> A : Finset Site;  h : trunc A v = v
  use bonds A; intro; rw [← h, trunc, sum_dsite_apply]; /-> g✝ : Bond  ⊢ g✝ ∉ bonds A → grad (fun s => if s ∈ A then ⟪flow s, v⟫ else 0) g✝ = 0 -/ simp +contextual [mem_bonds, grad]
theorem hasSum_fin {E : Finset Bond} (h : ∀ g ∉ E, v g = 0) (w : Bond → ℝ) : HasSum (fun g => v g * w g) (∑ g ∈ E, v g * w g) :=
  hasSum_sum_of_ne_finset_zero fun g k => by rw [h g k, zero_mul]
theorem hasSum_dot (h : v ∈ Sp) (w) : HasSum (fun g => v g * w g) (dot v w) := (exists_fin h).elim fun _ h => (hasSum_fin h w).summable.hasSum
theorem exists_dot (h : v ∈ Sp) : ∃ E, ∀ w, dot v w = ∑ g ∈ E, v g * w g := (exists_fin h).imp fun _ h w => (hasSum_fin h w).tsum_eq
theorem HasInt.dot {c : Bond → α → ℝ} {a} (h : v ∈ Sp) (k : ∀ g, HasInt P (fun x => f x * c g x) (a g)) :
    HasInt P (fun x => f x * dot v (c · x)) (dot v a) := by
  obtain ⟨E, h⟩ := exists_dot h
  --> E : Finset Bond;  h : ∀ (w : Bond → ℝ), Stein.dot v w = ∑ g ∈ E, v.fn g * w g
  simp only [h, mul_sum, mul_left_comm (f _)]; /-> ⊢ HasInt P (fun x => ∑ x_1 ∈ E, v.fn x_1 * (f x * c x_1 x)) (∑ g ∈ E, v.fn g * a g) -/ exact .sum E fun g _ => (k g).mul _
theorem HasInt.qf {c : Bond → α → ℝ} {a} (h : v ∈ Sp) (k : ∀ g, HasInt P (fun x => f x * c g x) (a g)) :
    HasInt P (fun x => f x * qf (c · x) v) (qf a v) := .dot h fun g => ((k g).mul (v g)).congr (fun _ => by ring) (mul_comm ..)
theorem qf_eq {m} (h : BM m) : qf m = fun v => ⟪v, mulOp m v⟫ := by simp only [L2.inner_eq, mulOp_apply h]; /-> ⊢ qf m = fun v => ∑' (e : Bond), v.fn e * (m e * v.fn e) -/ rfl
theorem continuous_qf {m} (h : BM m) : Continuous (qf m) := by rw [qf_eq h]; /-> ⊢ Continuous fun v => ⟪v, (mulOp m) v⟫ -/ fun_prop
theorem hasSum_qf {m} (h : BM m) (v : L2) : HasSum (fun g => m g * v g ^ 2) (qf m v) := by
  rw [qf_eq h]; /-> ⊢ HasSum (fun g => m g * v.fn g ^ 2) ((fun v => ⟪v, (mulOp m) v⟫) v) -/ exact (L2.hasSum_inner ..).congr_fun fun _ => by rw [mulOp_apply h]; /-> x✝ : Bond  ⊢ m x✝ * v.fn x✝ ^ 2 = v.fn x✝ * (m x✝ * v.fn x✝) -/ ring
theorem le_of_apx (h : v ∈ Grads) (B : Finset Site) (f : L2 → ℝ) (hf : Continuous f)
    (k : ∀ w ∈ Sp, (∀ s ∈ B, ⟪flow s, w⟫ = ⟪flow s, v⟫) → a ≤ f w) : a ≤ f v := by
  simpa [trunc] using le_on_closure (g := fun w => f (w + trunc B (v - w))) (fun w h => k _ (Sp.add_mem h (trunc_mem _ _))
    (by simp +contextual [inner_add_right, inner_sub_right, pot_trunc])) continuousOn_const (by unfold trunc; fun_prop) h

abbrev Fld := Site → ℝ
def ang (φ : Fld) : Cfg := (φ ·)
@[fun_prop] theorem continuous_ang : Continuous ang := by unfold ang; /-> ⊢ Continuous fun φ x => ↑(φ x) -/ fun_prop
@[simp] theorem ang_lift (θ) : ang (lift θ) = θ := funext fun _ => Angle.coe_toReal _
@[simp] theorem ang_update (φ s t) : ang (update φ s t) = update (ang φ) s t := comp_update ..
theorem eta_ang (φ e) : eta (ang φ) e = grad φ e := rfl
theorem bm_of_lift {F : Fld → ℝ} (h : Continuous F) {θ : α → Cfg} (k : Measurable θ := by fun_prop) : BM fun a => F (lift (θ a)) := ⟨by unfold lift; /-> ⊢ Measurable fun a => F fun s => (θ a s).toReal -/ fun_prop,
  ((isCompact_univ_pi fun _ => isCompact_Icc).exists_bound_of_continuousOn h.continuousOn).imp fun _ h _ => h _ fun _ _ => abs_le.1 (abs_lift ..)⟩
/-- F is C¹, and its derivative along the potential of v is F'. -/
def Der' (v : L2) (F F' : Fld → ℝ) : Prop := Continuous F ∧ ∃ D : Fld → L2, Continuous D ∧ F' = (⟪D ·, v⟫) ∧
  ∀ s φ t, HasDerivAt (fun t => F (update φ s t)) ⟪D (update φ s t), dsite s⟫ t
variable {F F' G G' : Fld → ℝ}
namespace Der'
attribute [local simp] inner_add_left inner_smul_left
theorem const (c) : Der' v (fun _ => c) fun _ => 0 := ⟨by fun_prop, fun _ => 0, by simp [hasDerivAt_const, continuous_const]⟩
theorem site (x) : Der' v (· x) fun _ => ⟪flow x, v⟫ := ⟨by fun_prop, _, continuous_const, rfl, fun s φ t =>
  (hasDerivAt_pi.1 (hasDerivAt_update φ s t) x).congr_deriv (by simp [inner_flow_dsite, Pi.single_apply, eq_comm])⟩
theorem add : Der' v F F' → Der' v G G' → Der' v (fun φ => F φ + G φ) fun φ => F' φ + G' φ
  | ⟨a, _, b, c, d⟩, ⟨a', _, b', c', d'⟩ => ⟨a.add a', _, b.add b', by simp [c, c'], fun s φ t => ((d ..).add (d' ..)).congr_deriv (by simp)⟩
theorem mul : Der' v F F' → Der' v G G' → Der' v (fun φ => F φ * G φ) fun φ => G φ * F' φ + F φ * G' φ
  | ⟨a, _, b, c, d⟩, ⟨a', _, b', c', d'⟩ =>
    ⟨a.mul a', _, (a'.smul b).add (a.smul b'), by simp [c, c'], fun s φ t => ((d ..).mul (d' ..)).congr_deriv (by simp [mul_comm])⟩
theorem comp {f f' : ℝ → ℝ} (h : ∀ t, HasDerivAt f (f' t) t) (k : Continuous f') : Der' v F F' → Der' v (fun φ => f (F φ)) fun φ => f' (F φ) * F' φ
  | ⟨a, _, b, c, d⟩ => ⟨.comp (continuous_iff_continuousAt.2 (h · |>.continuousAt)) a, _, (k.comp a).smul b, by simp [c], fun s φ t =>
    ((h _).comp _ (d ..)).congr_deriv (by simp)⟩
theorem comp₂ {Ψ : ℝ × ℝ → ℝ} (h : ContDiff ℝ 1 Ψ) : Der' v F F' → Der' v G G' → Der' v (fun φ => Ψ (F φ, G φ)) fun φ => fderiv ℝ Ψ (F φ, G φ) (F' φ, G' φ)
  | ⟨a, _, b, c, d⟩, ⟨a', _, b', c', d'⟩ =>
    have k z := ((h.continuous_fderiv one_ne_zero).comp₂ a a').clm_apply (continuous_const (y := z))
    have l (L : ℝ × ℝ →L[ℝ] ℝ) x y : L (x, y) = x • L (1, 0) + y • L (0, 1) := by simp only [← map_smul, ← map_add]; /-> ⊢ L (x, y) = L (x • (1, 0) + y • (0, 1)) -/ simp
    ⟨h.continuous.comp₂ a a', _, ((k (1, 0)).smul b).add ((k (0, 1)).smul b'), by ext; rw [l]; simp [c, c', mul_comm], fun s φ t =>
      ((h.differentiable_one _).hasFDerivAt.comp_hasDerivAt _ ((d ..).prodMk (d' ..))).congr_deriv (by rw [l]; /-> ⊢ ⟪w✝¹ (update φ s t), dsite s⟫ • (fderiv ℝ Ψ (F (update φ s t), G (update φ s t))) (1, 0) + ⟪w✝ (update φ s t), dsite s⟫ • (fderiv ℝ Ψ (F (update φ s t), G (update φ s t))) (0, 1) = ⟪((fun x => (fderiv ℝ Ψ (F x, G x)) (1, 0)) • w✝¹ + (fun x => (fderiv ℝ Ψ (F x, G x)) (0, 1)) • w✝) (update φ s t), dsite s⟫ -/ simp [mul_comm])⟩
theorem smul (h : Der' v F F') (c) : Der' v (c * F ·) (c * F' ·) := by simpa using (const c).mul h
theorem sub (h : Der' v F F') (k : Der' v G G') : Der' v (fun φ => F φ - G φ) fun φ => F' φ - G' φ := by simpa [sub_eq_add_neg] using h.add (k.smul (-1))
theorem sum (S : Finset ι) {F F' : ι → Fld → ℝ} (h : ∀ i, Der' v (F i) (F' i)) : Der' v (∑ i ∈ S, F i ·) (∑ i ∈ S, F' i ·) :=
  S.cons_induction (const 0) fun i _ _ k => by simpa only [sum_cons] using (h i).add k
theorem grad (h : v ∈ Sp) (e) : Der' v (grad · e) fun _ => v e := eq_pot (sp_le h) e ▸ (site _).sub (site _)
end Der'

structure Cov (c : Bond → Pt → ℝ) : Prop where
  bm : ∀ e, BM (c e)
  aut : ∀ g e p, c e (act g p) = c (g.bond e) p
theorem Cov.bdd {c} (h : Cov c) : ∃ C, ∀ e p, |c e p| ≤ C := (h.1 0).2.imp fun _ k e _ => (Aut.transitive 0 e).elim fun g l => l ▸ h.2 g _ _ ▸ k _
theorem Cov.bm2 {c} (h : Cov c) (ω) : BM fun z : Bond × Cfg => c z.1 (ω, z.2) :=
  ⟨measurable_from_prod_countable_right fun e => (h.1 e).1.comp measurable_prodMk_left, h.bdd.imp fun _ h _ => h _ _⟩

variable [Lab]
def JJ (e : Bond) (p : Pt) : ℝ := J (p.1 e) (eta p.2 e)
def Jp (e : Bond) (p : Pt) : ℝ := mK (p.1 e) - hh (p.1 e) (eta p.2 e)
@[fun_prop] theorem bm_JJ (e) : BM (JJ e) := by unfold JJ; /-> ⊢ BM fun p => J (p.1 e) (eta p.2 e) -/ bm
@[fun_prop] theorem bm_Jp (e) : BM (Jp e) := by unfold Jp; /-> ⊢ BM fun p => mK ↑(p.1 e) - hh (p.1 e) (eta p.2 e) -/ bm
@[fun_prop] theorem bm_dvg {c : Bond → α → ℝ} (h : ∀ e, BM (c e)) (s) : BM fun a => dvg (c · a) s := by unfold dvg; /-> ⊢ BM fun a => ∑ i, ((fun x => c x a) (s - unit i, i) - (fun x => c x a) (s, i)) -/ bm
theorem cov_Jp : Cov Jp := ⟨bm_Jp, by simp [Jp, eta_aut]⟩
theorem dft_eq (e p) : dft e p = mK (p.1 e) * xi e p.2 - JJ e p := by simp [dft, dd, JJ]
def cur (v : L2) (p : Pt) : ℝ := dot v (JJ · p)
def jump (s : Site) (F : Fld → ℝ) (θ : Cfg) : ℝ := F (update (lift θ) s π) - F (update (lift θ) s (-π))
theorem Der'.cur (h : v ∈ Sp) (ω) : Der' v (fun φ => cur v (ω, ang φ)) fun φ => qf (Jp · (ω, ang φ)) v := by
  obtain ⟨E, k⟩ := exists_dot h
  --> E : Finset Bond;  k : ∀ (w : Bond → ℝ), dot v w = ∑ g ∈ E, v.fn g * w g
  simp only [Stein.cur, qf, k]; /-> ⊢ Der' v (fun φ => ∑ g ∈ E, v.fn g * JJ g (ω, ang φ)) fun φ => ∑ g ∈ E, v.fn g * (Jp g (ω, ang φ) * v.fn g) -/ exact sum E fun e => ((grad h e).comp (Lab.deriv_J (ω e)) (by fun_prop)).smul _
@[fun_prop] theorem bm_cur (h : v ∈ Sp) : BM (cur v) := (exists_dot h).elim fun _ h => by unfold cur; simp only [h]; /-> ⊢ BM fun p => ∑ g ∈ x✝, v.fn g * JJ g p -/ bm

theorem T_single {F} (h : BM F) (s p) : T {s} F p = (∫ t in -π..π, F (p.1, update p.2 s t) * wgt {s} (p.1, update p.2 s t)) / (2 * π) / zz {s} p := by
  have m : Measurable fun t => F (p.1, update p.2 s t) * wgt {s} (p.1, update p.2 s t) := BM.measurable (by bm)
  have a := XY.coe_preserving (-π)
  --> a : MeasurePreserving Angle.coe (volume.restrict (Set.Ioc (-π) (-π + 2 * π))) ((2 * π).toNNReal • XY.circ)
  have b := (Pi.evalAddMonoidHom _ s).measurePreserving (μ := haar) (ν := XY.circ) (continuous_apply s) (surjective_eval s) (by simp)
  --> b : MeasurePreserving (⇑(Pi.evalAddMonoidHom (fun i => Angle) s)) haar XY.circ
  rw [show -π + 2 * π = π by ring] at a
  --> a : MeasurePreserving Angle.coe (volume.restrict (Set.Ioc (-π) π)) ((2 * π).toNNReal • XY.circ)
  rw [T, intervalIntegral.integral_of_le (neg_le_self pi_nonneg), ← integral_map a.aemeasurable m.aestronglyMeasurable, a.2,
    integral_smul_nnreal_measure, ← b.2, integral_map b.aemeasurable m.aestronglyMeasurable]
  --> ⊢ (∫ (τ : Cfg), F (put {s} τ p) * wgt {s} (put {s} τ p) ∂haar) / zz {s} p = ((2 * π).toNNReal • ∫ (x : Cfg), F (p.1, update p.2 s ((Pi.evalAddMonoidHom (fun i => Angle) s) x)) * wgt {s} (p.1, update p.2 s ((Pi.evalAddMonoidHom (fun i => Angle) s) x)) ∂haar) / (2 * π) / zz {s} p
  simp [NNReal.smul_def, pi_nonneg, show ∀ τ, put {s} τ p = (p.1, update p.2 s (τ s)) by intro; unfold put; congr 1 with x; /-> τ✝ : Cfg;  x : Site  ⊢ (if x ∈ {s} then τ✝ x else p.2 x) = update p.2 s (τ✝ s) x -/ grind]
theorem T_ibp {D : Fld → ℝ} (s p) (a : Continuous F) (b : Continuous D) (h : ∀ φ t, HasDerivAt (fun t => F (update φ s t)) (D (update φ s t)) t) :
    T {s} (fun p => D (lift p.2) - F (lift p.2) * dvg (JJ · p) s) p = wall s p * jump s F p.2 := by
  have d (t : ℝ) : HasDerivAt (fun t : ℝ => wgt {s} (p.1, update p.2 s t)) (-wgt {s} (p.1, update p.2 s t) * dvg (JJ · (p.1, update p.2 s t)) s) t := by
    rw [← ang_lift p.2]; simp only [← ang_update]
    --> ⊢ HasDerivAt (fun t => wgt {s} (p.1, ang (update (lift p.2) s t))) (-wgt {s} (p.1, ang (update (lift p.2) s t)) * dvg (fun x => JJ x (p.1, ang (update (lift p.2) s t))) s) t
    have k := hasDerivAt_pi.1 (hasDerivAt_update (lift p.2) s t)
    --> k : ∀ (i : Site), HasDerivAt (fun x => update (lift p.2) s x i) (Pi.single s 1 i) t
    refine (HasDerivAt.fun_finsetProd fun e _ => (deriv_ww (p.1 e) _).comp t ((k (tip e)).sub (k e.1))).congr_deriv ?_
    --> ⊢ ∑ i ∈ bonds {s}, (∏ j ∈ (bonds {s}).erase i, ((fun t => ww (p.1 j) ↑t) ∘ ((fun x => update (lift p.2) s x (tip j)) - fun x => update (lift p.2) s x j.1)) t) • (-(ww (p.1 i) ↑(((fun x => update (lift p.2) s x (tip i)) - fun x => update (lift p.2) s x i.1) t) * J (p.1 i) ↑(((fun x => update (lift p.2) s x (tip i)) - fun x => update (lift p.2) s x i.1) t)) * (Pi.single s 1 (tip i) - Pi.single s 1 i.1)) = … * …
    rw [(hasSum_dsite s _).unique (hasSum_sum_of_ne_finset_zero (s := bonds {s}) (by simp +contextual [mem_bonds, dsite_apply, grad])), mul_sum]
    --> ⊢ … = ∑ i ∈ bonds {s}, … * ((dsite s).fn i * JJ i (p.1, ang (update (lift p.2) s t)))
    refine sum_congr rfl fun e h => ?_
    --> e : Bond;  h : e ∈ bonds {s}
    --> ⊢ (∏ j ∈ (bonds {s}).erase e, …) • (-(ww (p.1 e) ↑(((fun x => update (lift p.2) s x (tip e)) - fun x => update (lift p.2) s x e.1) t) * J (p.1 e) ↑(((fun x => update (lift p.2) s x (tip e)) - fun x => update (lift p.2) s x e.1) t)) * (Pi.single s 1 (tip e) - Pi.single s 1 e.1)) = … * ((dsite s).fn e * JJ e (p.1, ang (update (lift p.2) s t)))
    simp [wgt, ← prod_erase_mul _ _ h, -ang_update, JJ, eta_ang, dsite_apply, grad, Pi.single_apply]; ring
  have i := intervalIntegral.integral_eq_sub_of_hasDerivAt (a := -π) (b := π) (fun t _ => (h (lift p.2) t).mul (d t))
    (Continuous.intervalIntegrable (by unfold dvg JJ; fun_prop) ..)
  --> i : ∫ (y : ℝ) in -π..π, D (update (lift p.2) s y) * wgt {s} (p.1, update p.2 s ↑y) + F (update (lift p.2) s y) * (-wgt {s} (p.1, update p.2 s ↑y) * dvg (fun x => JJ x (p.1, update p.2 s ↑y)) s) = ((fun t => F (update (lift p.2) s t)) * fun t => wgt {s} (p.1, update p.2 s ↑t)) π - ((fun t => F (update (lift p.2) s t)) * fun t => wgt {s} (p.1, update p.2 s ↑t)) (-π)
  rw [T_single ((bm_of_lift b).sub ((bm_of_lift a).mul (by bm))), (intervalIntegral.integral_congr_ae (.of_forall fun t h => ?_)).trans i]
  --> ⊢ (((fun t => F (update (lift p.2) s t)) * fun t => wgt {s} (p.1, update p.2 s ↑t)) π - ((fun t => F (update (lift p.2) s t)) * fun t => wgt {s} (p.1, update p.2 s ↑t)) (-π)) / (2 * π) / zz {s} p = wall s p * jump s F p.2
  · simp [wall, jump, put, ← update_apply]; /-> ⊢ (F (update (lift p.2) s π) * wgt {s} (p.1, update p.2 s ↑π) - F (update (lift p.2) s (-π)) * wgt {s} (p.1, update p.2 s ↑π)) / (2 * π) / zz {s} p = wgt {s} (p.1, fun s_1 => update p.2 s (↑π) s_1) / zz {s} p / (2 * π) * (F (update (lift p.2) s π) - F (update (lift p.2) s (-π))) -/ ring
  --> t : ℝ;  h : t ∈ Set.uIoc (-π) π
  --> ⊢ (D (lift (p.1, update p.2 s ↑t).2) - F (lift (p.1, update p.2 s ↑t).2) * dvg (fun x => JJ x (p.1, update p.2 s ↑t)) s) * wgt {s} (p.1, update p.2 s ↑t) = D (update (lift p.2) s t) * wgt {s} (p.1, update p.2 s ↑t) + F (update (lift p.2) s t) * (-wgt {s} (p.1, update p.2 s ↑t) * dvg (fun x => JJ x (p.1, update p.2 s ↑t)) s)
  rw [Set.uIoc_of_le (neg_le_self pi_nonneg), ← Angle.toReal_coe_eq_self_iff_mem_Ioc] at h
  --> h : (↑t).toReal = t
  rw [show lift (update p.2 s t) = update (lift p.2) s _ from comp_update .., h]; /-> ⊢ (D (update (lift p.2) s t) - F (update (lift p.2) s t) * …) * wgt {s} (p.1, update p.2 s ↑t) = … -/ ring
theorem T_dvg (s p) : T {s} (fun p => dvg (JJ · p) s) p = 0 := by
  simpa [jump] using T_ibp s p continuous_const continuous_const fun _ t => hasDerivAt_const t (-1)
theorem ibp (hω : Good ω) (hv : v ∈ Sp) (h : Der' v F F') (B) (k : ∀ s ∉ B, ∀ θ, ⟪flow s, v⟫ * jump s F θ = 0) :
    HasInt (qu ω) (fun θ => F' (lift θ) - F (lift θ) * cur v (ω, θ) - ∑ s ∈ B, ⟪flow s, v⟫ * jump s F θ * wall s (ω, θ)) 0 := by
  obtain ⟨⟨a, D, b, rfl, d⟩, A, hA, e⟩ := h, exists_trunc hv B
  --> a : Continuous F;  D : Fld → L2;  b : Continuous D
  --> d : ∀ (s : Site) (φ : Site → ℝ) (t : ℝ), HasDerivAt (fun t => F (update φ s t)) ⟪D (update φ s t), dsite s⟫ t
  --> A : Finset Site;  hA : B ⊆ A;  e : trunc A v = v
  --> ⊢ HasInt (qu ω) (fun θ => (fun x => ⟪D x, v⟫) (lift θ) - F (lift θ) * cur v (ω, θ) - …) 0
  have i s : HasInt (qu ω) (fun θ => ⟪D (lift θ), dsite s⟫ - F (lift θ) * dvg (JJ · (ω, θ)) s - wall s (ω, θ) * jump s F θ) 0 := by
    have c : Continuous (⟪D ·, dsite s⟫) := by fun_prop
    have m : BM fun p : Pt => _ - _ * dvg (JJ · p) s := (bm_of_lift c measurable_snd).sub ((bm_of_lift a measurable_snd).mul (by bm))
    --> m : BM fun p => ⟪D (lift p.2), dsite s⟫ - F (lift p.2) * dvg (fun x => JJ x p) s
    have := hω {s} _ m
    --> this : ∫ (θ : Cfg), T {s} (fun p => ⟪D (lift p.2), dsite s⟫ - F (lift p.2) * dvg (fun x => JJ x p) s) (ω, θ) ∂qu ω = ∫ (θ : Cfg), ⟪D (lift (ω, θ).2), dsite s⟫ - F (lift (ω, θ).2) * dvg (fun x => JJ x (ω, θ)) s ∂qu ω
    simp only [T_ibp s _ a c (d s)] at this
    --> this : ∫ (θ : Cfg), wall s (ω, θ) * jump s F θ ∂qu ω = ∫ (θ : Cfg), ⟪D (lift θ), dsite s⟫ - F (lift θ) * dvg (fun x => JJ x (ω, θ)) s ∂qu ω
    exact (HasInt.sub ⟨m.comp measurable_prodMk_left, rfl⟩ ⟨.mul (by bm) (bm_of_lift (F := fun φ => F (update φ s π) - F (update φ s (-π))) (by fun_prop)), this⟩).congr
      (fun _ => rfl) (sub_self _).symm
  refine (HasInt.sum A fun s _ => (i s).mul ⟪flow s, v⟫).congr (fun θ => ?_) (by simp)
  --> θ : Cfg
  --> ⊢ … = ∑ i ∈ A, ⟪flow i, v⟫ * (⟪D (lift θ), dsite i⟫ - F (lift θ) * dvg (fun x => JJ x (ω, θ)) i - wall i (ω, θ) * jump i F θ)
  rw [sum_subset hA fun s _ h => by rw [k s h, zero_mul]]; nth_rw 1 2 [← e]
  --> ⊢ (fun x => ⟪D x, trunc A v⟫) (lift θ) - F (lift θ) * cur (trunc A v) (ω, θ) - ∑ x ∈ A, ⟪flow x, v⟫ * jump x F θ * wall x (ω, θ) = …
  rw [cur, dot_trunc]; simp only [trunc, inner_sum, inner_smul_right, mul_sum, ← sum_sub_distrib]; congr! 1; /-> x✝ : Site;  a✝ : x✝ ∈ A  ⊢ ⟪flow x✝, v⟫ * ⟪D (lift θ), dsite x✝⟫ - F (lift θ) * (⟪flow x✝, v⟫ * dvg (fun x => JJ x (ω, θ)) x✝) - ⟪flow x✝, v⟫ * jump x✝ F θ * wall x✝ (ω, θ) = ⟪flow x✝, v⟫ * (⟪D (lift θ), dsite x✝⟫ - F (lift θ) * dvg (fun x => JJ x (ω, θ)) x✝ - wall x✝ (ω, θ) * jump x✝ F θ) -/ ring
theorem cur_sq : ∃ C, ∀ ω, Good ω → ∀ v ∈ Sp, ∫ θ, cur v (ω, θ) ^ 2 ∂qu ω ≤ C * ‖v‖ ^ 2 := cov_Jp.bdd.imp fun C h ω hω v hv => by
  --> ⊢ ∫ (θ : Cfg), cur v (ω, θ) ^ 2 ∂qu ω ≤ C * ‖v‖ ^ 2
  rw [← add_zero (∫ _, _ ∂_)]
  --> ⊢ ∫ (x : Cfg), cur v (ω, x) ^ 2 ∂qu ω + 0 ≤ C * ‖v‖ ^ 2
  refine ((HasInt.of _ _).add (ibp hω hv (.cur hv ω) ∅ (by simp [jump]))).le (.const _) fun θ => ?_
  --> θ : Cfg
  --> ⊢ cur v (ω, θ) ^ 2 + (qf (fun x => Jp x (ω, ang (lift θ))) v - cur v (ω, ang (lift θ)) * cur v (ω, θ) - ∑ s ∈ ∅, ⟪flow s, v⟫ * jump s (fun φ => cur v (ω, ang φ)) θ * wall s (ω, θ)) ≤ C * ‖v‖ ^ 2
  have := hasSum_le (fun g => mul_le_mul_of_nonneg_right (le_of_abs_le (h g (ω, θ))) (sq_nonneg _))
    (hasSum_qf ⟨.of_discrete, C, (h · _)⟩ v) (v.hasSum_sq.mul_left C)
  --> this : qf (fun x => Jp x (ω, θ)) v ≤ C * ‖v‖ ^ 2
  simpa [sq] using this
end Stein
end Mag
end
end

section -- Stein.Split
/-! ξ = Γ(J + d⁰) + z up to a small W, where z has at most the energy of d¹. -/
noncomputable section
namespace Mag.Stein
open MeasureTheory Real Function Finset Numerics RealInnerProductSpace
open XY (Cfg eta bonds mem_bonds)
variable {H : Type} [NormedAddCommGroup H] [InnerProductSpace ℝ H] {f g : Pt → H} {U : Aut → H →L[ℝ] H} {D : Bond → Pt → H} {Y : Site → Pt → H}

theorem Cov.int {c} (h : Cov c) [Lab] (a b) : HasInt joint (c a) (∫ p, c b p ∂joint) :=
  ⟨h.1 a, by obtain ⟨g, rfl⟩ := Aut.transitive b a; /-> g : Aut  ⊢ ∫ (x : Ω × Cfg), c (g.bond b) x ∂joint = ∫ (p : Ω × Cfg), c b p ∂joint -/ simp only [← h.2, int_act g (h.1 b)]⟩
theorem mK_mem (j : Label) : mK j ∈ Set.Icc (mK 0) (mK mLast) := ⟨mK_mono (by simp), mK_mono (Nat.le_of_lt_succ j.2)⟩
def BV (f : Pt → H) : Prop := StronglyMeasurable f ∧ ∃ C, ∀ p, ‖f p‖ ≤ C
theorem BM_bv {f : Pt → ℝ} (h : BM f) : BV f := ⟨h.1.stronglyMeasurable, h.2⟩
namespace BV
theorem add : BV f → BV g → BV fun p => f p + g p | ⟨a, _, b⟩, ⟨c, _, d⟩ => ⟨a.add c, _, fun p => norm_add_le_of_le (b p) (d p)⟩
theorem smul {c} : BV f → BM c → BV fun p => c p • f p
  | ⟨a, _, b⟩, ⟨c, _, d⟩ => ⟨c.stronglyMeasurable.smul a, _, fun p => (norm_smul ..).trans_le (mul_le_mul_of_nonneg (d p) (b p) (by simp) ((norm_nonneg _).trans (b p)))⟩
theorem sub (h : BV f) (k : BV g) : BV fun p => f p - g p := by simpa [sub_eq_add_neg] using h.add (k.smul (.const (-1)))
theorem cont (h : Continuous f := by fun_prop) : BV f := ⟨h.stronglyMeasurable, by simpa only [abs_norm] using (BM.of_continuous h.norm).2⟩
theorem norm (h : BV f) : BM (‖f ·‖) := ⟨h.1.norm.measurable, by simpa only [abs_norm] using h.2⟩
end BV

def gr (Y : Site → Pt → H) (e : Bond) (p : Pt) : H := Y (tip e) p - Y e.1 p
def push (D : Bond → Pt → H) (Y : Site → Pt → H) (e : Bond) (p : Pt) : H := (200 * mK mLast)⁻¹ • (D e p - mK (p.1 e) • gr Y e p)
def relax (D : Bond → Pt → H) (Y : Site → Pt → H) (s : Site) (p : Pt) : H :=
  (6⁻¹ : ℝ) • ∑ i, (Y s p + push D Y (s - unit i, i) p + (Y s p - push D Y (s, i) p))
def Fine {ι} (U : Aut → H →L[ℝ] H) (m : Aut → ι ≃ ι) (Y : ι → Pt → H) : Prop := (∀ s, BV (Y s)) ∧ ∀ g s p, Y s (act g p) = U g (Y (m g s) p)
theorem Fine.gr (h : Fine U Aut.site Y) : Fine U Aut.bond (gr Y) := ⟨fun _ => (h.1 _).sub (h.1 _), by simp [Stein.gr, h.2, Aut.tip_bond]⟩
theorem Fine.push (d : Fine U Aut.bond D) (h : Fine U Aut.site Y) : Fine U Aut.bond (push D Y) :=
  ⟨fun _ => ((d.1 _).sub ((h.gr.1 _).smul (by bm))).smul (.const _), by simp [Stein.push, h.gr.2, d.2]⟩
theorem Fine.relax (d : Fine U Aut.bond D) (h : Fine U Aut.site Y) (n) : Fine U Aut.site ((relax D)^[n] Y) := by
  refine Iterate.rec _ h (fun Y h => ⟨fun s => .smul ?_ (.const _), fun g s p => ?_⟩) n
  --> h✝ : Fine U Aut.site Y✝;  s : Site
  --> ⊢ BV fun p => ∑ i, (Y s p + Stein.push D Y (s - unit i, i) p + (Y s p - Stein.push D Y (s, i) p))
  · have k a b := ((h.1 s).add ((d.push h).1 a)).add ((h.1 s).sub ((d.push h).1 b))
    --> k : ∀ (a b : Bond), BV fun p => Y s p + Stein.push D Y a p + (Y s p - Stein.push D Y b p)
    simp only [Fin.sum_univ_three]; /-> ⊢ BV fun p => Y s p + Stein.push D Y (s - unit 0, 0) p + (Y s p - Stein.push D Y (s, 0) p) + (Y s p + Stein.push D Y (s - unit 1, 1) p + (Y s p - Stein.push D Y (s, 1) p)) + (Y s p + Stein.push D Y (s - unit 2, 2) p + (Y s p - Stein.push D Y (s, 2) p)) -/ exact ((k ..).add (k ..)).add (k ..)
  --> h✝ : Fine U Aut.site Y✝;  g : Aut;  s : Site;  p : Pt
  --> ⊢ Stein.relax D Y s (act g p) = (U g) (Stein.relax D Y (g.site s) p)
  · unfold Stein.relax; nth_rw 2 [← Equiv.sum_comp g.dir]; /-> ⊢ 6⁻¹ • ∑ i, (Y s (act g p) + Stein.push D Y (s - unit i, i) (act g p) + (Y s (act g p) - Stein.push D Y (s, i) (act g p))) = (U g) (6⁻¹ • ∑ i, (Y (g.site s) p + Stein.push D Y (g.site s - unit (g.dir i), g.dir i) p + (Y (g.site s) p - Stein.push D Y (g.site s, g.dir i) p))) -/ simp [h.2, (d.push h).2, g.bond_apply, g.site_sub_unit]

def en (D Z : Bond → Pt → H) (e : Bond) (p : Pt) : ℝ := mK (p.1 e) * ‖Z e p‖ ^ 2 + 0.99 * ‖D e p - mK (p.1 e) • Z e p‖ ^ 2 / mK (p.1 e)
theorem bm_en {Z e} (d : BV (D e)) (h : BV (Z e)) : BM (en D Z e) :=
  .add (.mul (by bm) (h.norm.pow 2)) (bm_div_mK (.mul (.const _) ((d.sub (h.smul (by bm))).norm.pow 2)) (by fun_prop))
variable [Lab]
theorem relax_le (u : ∀ g x, ‖U g x‖ = ‖x‖) (d : Fine U Aut.bond D) (h : Fine U Aut.site Y) (e) :
    400 * mK mLast * ∫ p, ‖relax D Y 0 p‖ ^ 2 ∂joint + ∫ p, en D (gr Y) e p ∂joint ≤
      400 * mK mLast * ∫ p, ‖Y 0 p‖ ^ 2 ∂joint + ∫ p, ‖D e p‖ ^ 2 / mK (p.1 e) ∂joint := by
  have c {D} (h : Fine U Aut.bond D) a := Cov.int (c := (‖D · ·‖ ^ 2)) ⟨fun e => (h.1 e).norm.pow 2, by simp [h.2, u]⟩ a e
  --> c : ∀ {D : Bond → Pt → H}, Fine U Aut.bond D → ∀ (a : Bond), HasInt joint (fun x2 => ‖D a x2‖ ^ 2) (∫ (p : Ω × Cfg), ‖D e p‖ ^ 2 ∂joint)
  have k := d.push h
  --> k : Fine U Aut.bond (push D Y)
  have a := @c (fun e p => Y (tip e) p + push D Y e p) ⟨fun _ => (h.1 _).add (k.1 _), by simp [h.2, k.2, Aut.tip_bond]⟩
  --> a : ∀ (a : Bond), HasInt joint (fun x2 => ‖Y (tip a) x2 + push D Y a x2‖ ^ 2) (∫ (p : Ω × Cfg), ‖Y (tip e) p + push D Y e p‖ ^ 2 ∂joint)
  have b := @c (fun e p => Y e.1 p - push D Y e p) ⟨fun _ => (h.1 _).sub (k.1 _), by simp [h.2, k.2]⟩
  --> b : ∀ (a : Bond), HasInt joint (fun x2 => ‖Y a.1 x2 - push D Y a x2‖ ^ 2) (∫ (p : Ω × Cfg), ‖Y e.1 p - push D Y e p‖ ^ 2 ∂joint)
  have y s : HasInt joint (‖Y s ·‖ ^ 2) (∫ p, ‖Y 0 p‖ ^ 2 ∂joint) := ⟨(h.1 s).norm.pow 2, by simpa [h.2, u] using int_act (shift s) ((h.1 0).norm.pow 2)⟩
  have K := mK_pos mLast
  --> K : 0 < mK mLast
  grw [HasInt.le (f := (‖relax D Y 0 ·‖ ^ 2)) ⟨((d.relax h 1).1 0).norm.pow 2, rfl⟩ ((HasInt.sum univ fun i _ => (a (0 - unit i, i)).add (b (0, i))).mul 6⁻¹) fun p => ?_]
  --> ⊢ 400 * mK mLast * (6⁻¹ * ∑ i, (∫ (p : Ω × Cfg), ‖Y (tip e) p + push D Y e p‖ ^ 2 ∂joint + ∫ (p : Ω × Cfg), ‖Y e.1 p - push D Y e p‖ ^ 2 ∂joint)) + … ≤ …
  · have := ((((a e).add (b e)).mul (200 * mK mLast)).add ⟨bm_en (d.1 e) (h.gr.1 e), rfl⟩).le
      ((((y (tip e)).add (y e.1)).mul (200 * mK mLast)).add ⟨bm_div_mK (X := (·.1 e)) ((d.1 e).norm.pow 2) (by fun_prop), rfl⟩) fun p => ?_
    --> this : 200 * mK mLast * (∫ (p : Ω × Cfg), ‖Y (tip e) p + push D Y e p‖ ^ 2 ∂joint + ∫ (p : Ω × Cfg), ‖Y e.1 p - push D Y e p‖ ^ 2 ∂joint) + ∫ (x : Ω × Cfg), en D (gr Y) e x ∂joint ≤ 200 * mK mLast * (∫ (p : Ω × Cfg), ‖Y 0 p‖ ^ 2 ∂joint + ∫ (p : Ω × Cfg), ‖Y 0 p‖ ^ 2 ∂joint) + ∫ (x : Ω × Cfg), ‖D e x‖ ^ 2 / mK ↑(x.1 e) ∂joint
    · simp only [Fin.sum_univ_three]; /-> ⊢ 400 * mK mLast * (6⁻¹ * (… + … + (∫ (p : Ω × Cfg), ‖Y (tip e) p + push D Y e p‖ ^ 2 ∂joint + ∫ (p : Ω × Cfg), ‖Y e.1 p - push D Y e p‖ ^ 2 ∂joint) + (∫ (p : Ω × Cfg), ‖Y (tip e) p + push D Y e p‖ ^ 2 ∂joint + ∫ (p : Ω × Cfg), ‖Y e.1 p - push D Y e p‖ ^ 2 ∂joint))) + … ≤ … -/ linarith
    --> p : Ω × Cfg
    --> ⊢ 200 * mK mLast * (‖Y (tip e) p + push D Y e p‖ ^ 2 + ‖Y e.1 p - push D Y e p‖ ^ 2) + en D (gr Y) e p ≤ 200 * mK mLast * (‖Y (tip e) p‖ ^ 2 + ‖Y e.1 p‖ ^ 2) + ‖D e p‖ ^ 2 / mK ↑(p.1 e)
    have : D e p = mK (p.1 e) • gr Y e p + (200 * mK mLast) • push D Y e p := by rw [push, smul_inv_smul₀ (by positivity)]; /-> ⊢ D e p = mK ↑(p.1 e) • gr Y e p + (D e p - mK ↑(p.1 e) • gr Y e p) -/ simp
    have m := mK_pos (p.1 e)
    --> m : 0 < mK ↑(p.1 e)
    rw [en, ← add_assoc, ← le_sub_iff_add_le, add_sub_assoc, ← sub_div, this, add_sub_cancel_left, ← sub_le_iff_le_add', le_div_iff₀ m]
    --> ⊢ (… + mK ↑(p.1 e) * ‖gr Y e p‖ ^ 2 - …) * mK ↑(p.1 e) ≤ ‖mK ↑(p.1 e) • gr Y e p + (200 * mK mLast) • push D Y e p‖ ^ 2 - 0.99 * ‖(200 * mK mLast) • push D Y e p‖ ^ 2
    simp only [norm_add_sq_real, norm_sub_sq_real, norm_smul, mul_pow, norm_eq_abs, sq_abs, real_inner_smul_left, real_inner_smul_right]
    --> ⊢ (200 * mK mLast * (‖Y (tip e) p‖ ^ 2 + 2 * ⟪Y (tip e) p, push D Y e p⟫ + ‖push D Y e p‖ ^ 2 + (‖Y e.1 p‖ ^ 2 - 2 * ⟪Y e.1 p, push D Y e p⟫ + ‖push D Y e p‖ ^ 2)) + mK ↑(p.1 e) * ‖gr Y e p‖ ^ 2 - …) * mK ↑(p.1 e) ≤ mK ↑(p.1 e) ^ 2 * ‖gr Y e p‖ ^ 2 + 2 * (200 * mK mLast * (mK ↑(p.1 e) * ⟪gr Y e p, push D Y e p⟫)) + 200 ^ 2 * mK mLast ^ 2 * ‖push D Y e p‖ ^ 2 - 0.99 * (200 ^ 2 * mK mLast ^ 2 * ‖push D Y e p‖ ^ 2)
    rw [gr, inner_sub_left]; /-> ⊢ (… + mK ↑(p.1 e) * ‖Y (tip e) p - Y e.1 p‖ ^ 2 - …) * mK ↑(p.1 e) ≤ mK ↑(p.1 e) ^ 2 * ‖Y (tip e) p - Y e.1 p‖ ^ 2 + 2 * (200 * mK mLast * (mK ↑(p.1 e) * (⟪Y (tip e) p, push D Y e p⟫ - ⟪Y e.1 p, push D Y e p⟫))) + … - … -/ linear_combination 400 * mK mLast * ‖push D Y e p‖ ^ 2 * (mK_mem (p.1 e)).2
  --> p : Pt
  --> ⊢ ‖relax D Y 0 p‖ ^ 2 ≤ 6⁻¹ * ∑ i, (‖Y (tip (0 - unit i, i)) p + push D Y (0 - unit i, i) p‖ ^ 2 + ‖Y (0, i).1 p - push D Y (0, i) p‖ ^ 2)
  · grw [relax, norm_smul, norm_sum_le, mul_pow, sq_sum_le_card_mul_sum_sq]; simp only [mul_sum, tip, sub_add_cancel]
    --> ⊢ ∑ i, ‖6⁻¹‖ ^ 2 * (↑(#univ) * ‖Y 0 p + push D Y (0 - unit i, i) p + (Y 0 p - push D Y (0, i) p)‖ ^ 2) ≤ ∑ i, 6⁻¹ * (‖Y 0 p + push D Y (0 - unit i, i) p‖ ^ 2 + ‖Y 0 p - push D Y (0, i) p‖ ^ 2)
    refine sum_le_sum fun i _ => ?_; grw [norm_add_le, add_sq_le]; norm_num; /-> i : Fin 3;  x✝ : i ∈ univ  ⊢ 1 / 36 * (3 * (2 * (‖Y 0 p + push D Y (-unit i, i) p‖ ^ 2 + ‖Y 0 p - push D Y (0, i) p‖ ^ 2))) ≤ 1 / 6 * (‖Y 0 p + push D Y (-unit i, i) p‖ ^ 2 + ‖Y 0 p - push D Y (0, i) p‖ ^ 2) -/ linarith
theorem relax_sum (u : ∀ g x, ‖U g x‖ = ‖x‖) (d : Fine U Aut.bond D) (h : Fine U Aut.site Y) : ∃ K, ∀ N,
    ∑ n ∈ range N, ∫ p, en D (gr ((relax D)^[n] Y)) 0 p ∂joint ≤ K + N * ∫ p, ‖D 0 p‖ ^ 2 / mK (p.1 0) ∂joint := by
  refine ⟨400 * mK mLast * ∫ p, ‖Y 0 p‖ ^ 2 ∂joint, fun N => ?_⟩
  --> N : ℕ  ⊢ … ≤ 400 * mK mLast * ∫ (p : Ω × Cfg), ‖Y 0 p‖ ^ 2 ∂joint + …
  induction N generalizing Y with
  --> ⊢ ∑ n ∈ range 0, … ≤ … + ↑0 * …
  | zero => rw [sum_range_zero, Nat.cast_zero, zero_mul]; /-> ⊢ 0 ≤ 400 * mK mLast * ∫ (p : Ω × Cfg), ‖Y 0 p‖ ^ 2 ∂joint + 0 -/ positivity [mK_pos mLast]
  --> ih : ∀ {Y : Site → Pt → H}, Fine U Aut.site Y → ∑ n ∈ range N, ∫ (p : Ω × Cfg), en D (gr ((relax D)^[n] Y)) 0 p ∂joint ≤ 400 * mK mLast * ∫ (p : Ω × Cfg), ‖Y 0 p‖ ^ 2 ∂joint + ↑N * ∫ (p : Ω × Cfg), ‖D 0 p‖ ^ 2 / mK ↑(p.1 0) ∂joint
  --> ⊢ ∑ n ∈ range (N + 1), … ≤ … + ↑(N + 1) * …
  | succ N ih => rw [sum_range_succ']; push_cast [iterate_succ_apply, iterate_zero_apply]; /-> ⊢ ∑ k ∈ range N, ∫ (p : Ω × Cfg), en D (gr ((relax D)^[k] (relax D Y))) 0 p ∂joint + ∫ (p : Ω × Cfg), en D (gr Y) 0 p ∂joint ≤ … + (↑N + 1) * … -/ linarith [@ih (relax D Y) (d.relax h 1), relax_le u d h 0]

def d1 (e : Bond) : Pt → ℝ := T (tips e) (dft e)
def d0 (e : Bond) (p : Pt) : ℝ := dft e p - d1 e p
@[fun_prop] theorem bm_d1 (e) : BM (d1 e) := bm_T (bm_dft e)
@[fun_prop] theorem bm_d0 (e) : BM (d0 e) := (bm_dft e).sub (bm_d1 e)
@[simp] theorem d1_act (g e p) : d1 e (act g p) = d1 (g.bond e) p := by simp [d1, T_act, tips_aut]
theorem cov_d0 : Cov d0 := ⟨bm_d0, by simp [d0]⟩
def Rep (ω : Ω) : Submodule ℝ (L2 × (Cfg → ℝ)) where
  carrier := {z | z.1 ∈ Sp ∧ ∀ θ, HasSum (fun g => z.1 g * (JJ g (ω, θ) + d0 g (ω, θ))) (z.2 θ)}
  zero_mem' := by simp
  add_mem' h k := ⟨add_mem h.1 k.1, fun θ => ((h.2 θ).add (k.2 θ)).congr_fun fun _ => add_mul ..⟩
  smul_mem' c _ h := ⟨Sp.smul_mem c h.1, fun θ => ((h.2 θ).mul_left c).congr_fun fun _ => mul_assoc ..⟩

structure Apx (C : ℝ) where
  z : Bond → Pt → ℝ
  W : Bond → Ω → L2
  cov : Cov z
  fine : Fine (pull ·.bond) Aut.bond (W · ·.1)
  mem : ∀ e ω, (gam (env ω) (del e) - W e ω, fun θ => xi e θ - z e (ω, θ)) ∈ Rep ω
  le : ∫ p, en d1 z 0 p ∂joint + C ^ 2 * ∫ p, en 0 (W · ·.1) 0 p ∂joint < 1.01 * dSgn 2
theorem exists_apx [Defect.Spec] (C) : Nonempty (Apx C) := by
  have a : Fine (fun _ => 1) Aut.bond d1 := ⟨fun e => BM_bv (bm_d1 e), d1_act⟩
  --> a : Fine (fun x => 1) Aut.bond d1
  have b : Fine (fun _ => 1) Aut.site fun s p => lift p.2 s := ⟨fun s => BM_bv (by bm), fun _ _ _ => rfl⟩
  --> b : Fine (fun x => 1) Aut.site fun s p => lift p.2 s
  have c : Fine (pull ·.bond) Aut.bond fun _ _ => 0 := ⟨fun _ => .cont, by simp⟩
  --> c : Fine (fun x => pull x.bond) Aut.bond fun x x_1 => 0
  have d : Fine (pull ·.bond) Aut.site fun s p => gam (env p.1) (flow s) := ⟨fun _ => .cont, by simp [← gam_pull, pull_flow, env_comp]⟩
  obtain ⟨⟨K, h⟩, L, k⟩ := relax_sum (fun _ _ => rfl) a b, relax_sum (by simp) c d
  --> K : ℝ
  --> h : ∀ (N : ℕ), ∑ n ∈ range N, ∫ (p : Ω × Cfg), en d1 (gr ((relax d1)^[n] fun s p => lift p.2 s)) 0 p ∂joint ≤ K + ↑N * ∫ (p : Ω × Cfg), ‖d1 0 p‖ ^ 2 / mK ↑(p.1 0) ∂joint
  --> L : ℝ
  --> k : ∀ (N : ℕ), ∑ n ∈ range N, ∫ (p : Ω × Cfg), en (fun x x_1 => 0) (gr ((relax fun x x_1 => 0)^[n] fun s p => (gam (env p.1)) (flow s))) 0 p ∂joint ≤ L + ↑N * ∫ (p : Ω × Cfg), ‖0‖ ^ 2 / mK ↑(p.1 0) ∂joint
  obtain ⟨N, l⟩ := exists_lt_nsmul Defect.Spec.sgn_pos (100 * (K + C ^ 2 * L))
  --> N : ℕ;  l : 100 * (K + C ^ 2 * L) < N • dSgn 2
  replace h := add_le_add (h N) (mul_le_mul_of_nonneg_left (k N) (sq_nonneg C))
  --> h : … + C ^ 2 * ∑ n ∈ range N, ∫ (p : Ω × Cfg), en (fun x x_1 => 0) (gr ((relax fun x x_1 => 0)^[n] fun s p => (gam (env p.1)) (flow s))) 0 p ∂joint ≤ … + C ^ 2 * (L + ↑N * ∫ (p : Ω × Cfg), ‖0‖ ^ 2 / mK ↑(p.1 0) ∂joint)
  rw [mul_sum, ← sum_add_distrib] at h
  --> h : ∑ x ∈ range N, (∫ (p : Ω × Cfg), en d1 (gr ((relax d1)^[x] fun s p => lift p.2 s)) 0 p ∂joint + C ^ 2 * ∫ (p : Ω × Cfg), en (fun x x_1 => 0) (gr ((relax fun x x_1 => 0)^[x] fun s p => (gam (env p.1)) (flow s))) 0 p ∂joint) ≤ …
  obtain ⟨n, -, h⟩ := exists_lt_of_sum_lt (g := fun _ => 1.01 * dSgn 2) <| h.trans_lt <| by
    --> ⊢ K + ↑N * ∫ (p : Ω × Cfg), ‖d1 0 p‖ ^ 2 / mK ↑(p.1 0) ∂joint + C ^ 2 * (L + ↑N * ∫ (p : Ω × Cfg), ‖0‖ ^ 2 / mK ↑(p.1 0) ∂joint) < ∑ i ∈ range N, 1.01 * dSgn 2
    simp [d1] at l ⊢; grw [Defect.Spec.sgn 0 _ subset_rfl (by simp [tips]), card_tips]; /-> l : 100 * (K + C ^ 2 * L) < ↑N * dSgn 2  ⊢ K + ↑N * dSgn 2 + C ^ 2 * L < ↑N * (1.01 * dSgn 2) -/ linarith
  --> n : ℕ
  --> h : ∫ (p : Ω × Cfg), en d1 (gr ((relax d1)^[n] fun s p => lift p.2 s)) 0 p ∂joint + C ^ 2 * ∫ (p : Ω × Cfg), en (fun x x_1 => 0) (gr ((relax fun x x_1 => 0)^[n] fun s p => (gam (env p.1)) (flow s))) 0 p ∂joint < 1.01 * dSgn 2
  let I (Y : Site → Pt → ℝ) (W : Site → Pt → L2) := ∃ V : Site → Ω → L2, W = (V · ·.1) ∧ ∀ ω s, (gam (env ω) (flow s) - V s ω, fun θ => lift θ s - Y s (ω, θ)) ∈ Rep ω
  suffices I ((relax d1)^[n] _) ((relax fun _ _ => 0)^[n] _) by
    --> this : I ((relax d1)^[n] ?m.472) ((relax fun x x_1 => 0)^[n] ?m.483)
    obtain ⟨V, e, m⟩ := this
    --> V : Site → Ω → L2;  e : (relax fun x x_1 => 0)^[n] ?m.483 = fun x1 x2 => V x1 x2.1
    --> m : ∀ (ω : Ω) (s : Site), ((gam (env ω)) (flow s) - V s ω, fun θ => lift θ s - (relax d1)^[n] ?m.472 s (ω, θ)) ∈ Rep ω
    have y := (a.relax b n).gr; have w := (c.relax d n).gr
    --> y : Fine (fun x => 1) Aut.bond (gr ((relax d1)^[n] fun s p => lift p.2 s))
    --> w : Fine (fun x => pull x.bond) Aut.bond (gr ((relax fun x x_1 => 0)^[n] fun s p => (gam (env p.1)) (flow s)))
    rw [e] at h w
    --> h : … + C ^ 2 * ∫ (p : Ω × Cfg), en (fun x x_1 => 0) (gr fun x1 x2 => V x1 x2.1) 0 p ∂joint < 1.01 * dSgn 2
    --> e : ((relax fun x x_1 => 0)^[n] fun s p => (gam (env p.1)) (flow s)) = fun x1 x2 => V x1 x2.1
    --> w : Fine (fun x => pull x.bond) Aut.bond (gr fun x1 x2 => V x1 x2.1)
    refine ⟨_, fun e ω => V (tip e) ω - V e.1 ω, ⟨fun e => ⟨(y.1 e).1.measurable, (y.1 e).2⟩, y.2⟩, w, fun e ω => ?_, h⟩
    --> e : Bond;  ω : Ω
    --> ⊢ ((gam (env ω)) (del e) - (V (tip e) ω - V e.1 ω), fun θ => xi e θ - gr ((relax d1)^[n] fun s p => lift p.2 s) e (ω, θ)) ∈ Rep ω
    convert sub_mem (m ω (tip e)) (m ω e.1) using 1
    --> ⊢ … = ((gam (env ω)) (flow (tip e)) - V (tip e) ω, fun θ => lift θ (tip e) - (relax d1)^[n] ?m.472 (tip e) (ω, θ)) - ((gam (env ω)) (flow e.1) - V e.1 ω, fun θ => lift θ e.1 - (relax d1)^[n] ?m.472 e.1 (ω, θ))
    rw [← gam_proj, proj_del, map_sub]; /-> ⊢ ((gam (env ω)) (flow (tip e)) - (gam (env ω)) (flow e.1) - (V (tip e) ω - V e.1 ω), …) = … -/ exact Prod.ext (sub_sub_sub_comm ..) (funext fun _ => sub_sub_sub_comm ..)
  --> ⊢ I ((relax d1)^[n] fun s p => lift p.2 s) ((relax fun x x_1 => 0)^[n] fun s p => (gam (env p.1)) (flow s))
  clear * -
  induction n with
  --> ⊢ I ((relax d1)^[0] fun s p => lift p.2 s) ((relax fun x x_1 => 0)^[0] fun s p => (gam (env p.1)) (flow s))
  | zero => exact ⟨fun s ω => gam (env ω) (flow s), rfl, by simp [Rep]⟩
  | succ n h =>
    --> h : I ((relax d1)^[n] fun s p => lift p.2 s) ((relax fun x x_1 => 0)^[n] fun s p => (gam (env p.1)) (flow s))
    --> ⊢ I ((relax d1)^[n + 1] fun s p => lift p.2 s) ((relax fun x x_1 => 0)^[n + 1] fun s p => (gam (env p.1)) (flow s))
    obtain ⟨V, e, m⟩ := h
    --> V : Site → Ω → L2
    --> e : ((relax fun x x_1 => 0)^[n] fun s p => (gam (env p.1)) (flow s)) = fun x1 x2 => V x1 x2.1
    --> m : ∀ (ω : Ω) (s : Site), ((gam (env ω)) (flow s) - V s ω, fun θ => lift θ s - (relax d1)^[n] (fun s p => lift p.2 s) s (ω, θ)) ∈ Rep ω
    simp only [iterate_succ_apply', e]; generalize (relax d1)^[n] _ = Y at m ⊢
    --> Y : Site → Pt → ℝ
    --> m : ∀ (ω : Ω) (s : Site), ((gam (env ω)) (flow s) - V s ω, fun θ => lift θ s - Y s (ω, θ)) ∈ Rep ω
    --> ⊢ I (relax d1 Y) (relax (fun x x_1 => 0) fun x1 x2 => V x1 x2.1)
    refine ⟨fun s ω => relax (fun _ _ => 0) (V · ·.1) s (ω, 0), rfl, fun ω s => ?_⟩
    --> ω : Ω;  s : Site
    --> ⊢ ((gam (env ω)) (flow s) - (fun s ω => relax (fun x x_1 => 0) (fun x1 x2 => V x1 x2.1) s (ω, 0)) s ω, fun θ => lift θ s - relax d1 Y s (ω, θ)) ∈ Rep ω
    have k e := (Rep ω).smul_mem (mK (ω e)) (sub_mem (m ω (tip e)) (m ω e.1))
    --> k : ∀ (e : Bond), mK ↑(ω e) • (((gam (env ω)) (flow (tip e)) - V (tip e) ω, fun θ => lift θ (tip e) - Y (tip e) (ω, θ)) - ((gam (env ω)) (flow e.1) - V e.1 ω, fun θ => lift θ e.1 - Y e.1 (ω, θ))) ∈ Rep ω
    have g : (dsite s, _) ∈ Rep ω := ⟨Submodule.subset_span ⟨s, rfl⟩, fun θ => hasSum_dsite s _⟩
    --> g : (dsite s, fun θ => (fun i => (fun g => JJ g (ω, θ) + d0 g (ω, θ)) (s - unit i, i) - (fun g => JJ g (ω, θ) + d0 g (ω, θ)) (s, i)) ((fun i => i) ⟨0, ⋯⟩) + List.foldr (fun x1 x2 => x1 + x2) 0 (List.map (fun i => (fun g => JJ g (ω, θ) + d0 g (ω, θ)) (s - unit i, i) - (fun g => JJ g (ω, θ) + d0 g (ω, θ)) (s, i)) ((fun x1 x2 => (fun i => i) x1 :: x2) ⟨1, ⋯⟩ ((fun x1 x2 => (fun i => i) x1 :: x2) ⟨2, ⋯⟩ [])))) ∈ Rep ω
    rw [← gam_kOp (env ω) (dsite_mem s)] at g
    --> g : ((gam (env ω)) ((kOp (env ω)) (dsite s)), …) ∈ Rep ω
    have l e : gam (env ω) (kOp (env ω) (del e)) = mK (ω e) • gam (env ω) (proj (del e)) := by
      rw [gam_proj, ← map_smul]; congr 1 with f; /-> f : Bond  ⊢ ((kOp (env ω)) (del e)).fn f = (mK ↑(ω e) • del e).fn f -/ simp +contextual [coe_env, kap_mX]
    convert add_mem (m ω s) ((Rep ω).smul_mem (1200 * mK mLast)⁻¹ (sub_mem g (sum_mem (t := univ) fun i _ => sub_mem (k (s - unit i, i)) (k (s, i))))) using 1
    ext <;> simp [relax, push, gr, dsite, dvg, Fin.sum_univ_three, l, proj_del, d0, dft_eq, xi, grad] <;> ring
end Stein
end Mag
end
end

section -- Stein.Two
/-! J and d⁰ are orthogonal to what is not adjacent. The second moment of the remainder. -/
noncomputable section
namespace Mag.Stein
open MeasureTheory Real Function Finset Numerics RealInnerProductSpace
open XY (Cfg eta bonds mem_bonds)
seal XY.bonds
variable {ω : Ω} {A : Finset Site} {f g : Bond} {v : L2}

abbrev nb (g : Bond) := bonds (tips g)
theorem nb_comm : f ∈ nb g ↔ g ∈ nb f := by simp only [mem_bonds, mem_tips]; /-> ⊢ (f.1 = g.1 ∨ f.1 = tip g) ∨ tip f = g.1 ∨ tip f = tip g ↔ (g.1 = f.1 ∨ g.1 = tip f) ∨ tip g = f.1 ∨ tip g = tip f -/ grind
theorem self_nb (f) : f ∈ nb f := by simp [mem_bonds, tips]
theorem card_bonds (A) : #(bonds A) ≤ #A * 6 := by rw [bonds_eq]; /-> ⊢ #(A.biUnion fun x => bonds {x}) ≤ #A * 6 -/ exact card_biUnion_le_card_mul _ _ _ (by simp)
theorem card_nb (f) : #((nb f).erase f) ≤ 10 := by grw [nb, tips, insert_eq, bonds_union, erase_union_distrib, card_union_le]; /-> ⊢ #((bonds {f.1}).erase f) + #((bonds {tip f}).erase f) ≤ 10 -/ simp [mem_bonds]
theorem card_meet (h : g ∈ (nb f).erase f) : #(tips f ∩ tips g) = 1 := by
  have := @bond_ext g f; have := tip_ne f; have := tip_ne g
  --> this✝¹ : g.1 = f.1 → tip g = tip f → g = f;  this✝ : f.1 ≠ tip f;  this : g.1 ≠ tip g
  simp only [mem_erase, mem_bonds, mem_tips] at h
  --> h : g ≠ f ∧ ((g.1 = f.1 ∨ g.1 = tip f) ∨ tip g = f.1 ∨ tip g = tip f)
  refine card_eq_one.2 ⟨if f.1 ∈ tips g then f.1 else tip f, ?_⟩; ext; simp only [mem_inter, mem_tips]
  --> a✝ : Site
  --> ⊢ (a✝ = f.1 ∨ a✝ = tip f) ∧ (a✝ = g.1 ∨ a✝ = tip g) ↔ a✝ ∈ {if f.1 = g.1 ∨ f.1 = tip g then f.1 else tip f}
  have : f.1 = tip g → g.1 ≠ tip f := fun a b => by linarith [a ▸ sum_tip g, b ▸ sum_tip f]
  grind
theorem not_bonds : g ∉ bonds (A \ tips g) := by simp [mem_bonds, tips]
theorem disj_nb (h : g ∈ nb f) : Disjoint (bonds (tips f \ tips g)) (bonds (tips g \ tips f)) := disjoint_left.2 fun e => by
  --> ⊢ e ∈ bonds (tips f \ tips g) → e ∉ bonds (tips g \ tips f)
  obtain ⟨H, k⟩ : ∃ H : Site → ℤ, ∀ e, H (tip e) = H e.1 + 1 := ⟨(∑ i, · i), sum_tip⟩
  simp only [mem_bonds, mem_sdiff, mem_tips] at h ⊢; /-> h : (g.1 = f.1 ∨ g.1 = tip f) ∨ tip g = f.1 ∨ tip g = tip f  ⊢ (e.1 = f.1 ∨ e.1 = tip f) ∧ ¬(e.1 = g.1 ∨ e.1 = tip g) ∨ (tip e = f.1 ∨ tip e = tip f) ∧ ¬(tip e = g.1 ∨ tip e = tip g) → ¬((e.1 = g.1 ∨ e.1 = tip g) ∧ ¬(e.1 = f.1 ∨ e.1 = tip f) ∨ (tip e = g.1 ∨ tip e = tip g) ∧ ¬(tip e = f.1 ∨ tip e = tip f)) -/ grind

variable [Lab] (hω : Good ω)
def locv (A : Finset Site) (p : Pt) : L2 := ∑ s ∈ A, dvg (JJ · p) s • flow s + ∑ g ∈ bonds A, d0 g p • del g
theorem inner_locv (p) : ⟪locv A p, v⟫ = cur (trunc A v) p + ∑ g ∈ bonds A, v g * d0 g p := by
  simp [locv, cur, dot_trunc, inner_add_left, sum_inner, inner_smul_left, mul_comm]
theorem locv_bdd : ∃ C, ∀ A p, #A ≤ 4 → ‖locv A p‖ ≤ C := by
  obtain ⟨⟨C, h⟩, D, k⟩ := cov_d0.bdd, Cov.bdd ⟨bm_JJ, by simp [JJ, eta_aut]⟩
  --> C : ℝ;  h : ∀ (e : Bond) (p : Pt), |d0 e p| ≤ C;  D : ℝ;  k : ∀ (e : Bond) (p : Pt), |JJ e p| ≤ D
  refine ⟨4 * (6 * |D| * √(green 0)) + 24 * |C|, fun A p a => ?_⟩
  --> A : Finset Site;  p : Pt;  a : #A ≤ 4  ⊢ ‖locv A p‖ ≤ 4 * (6 * |D| * √(green 0)) + 24 * |C|
  grw [locv, norm_add_le, norm_sum_le, norm_sum_le]; simp only [norm_smul, norm_eq_abs, norm_flow, dvg]
  --> ⊢ ∑ x ∈ A, |∑ x_1, (JJ (x - unit x_1, x_1) p - JJ (x, x_1) p)| * √(green 0) + ∑ x ∈ bonds A, |d0 x p| * ‖del x‖ ≤ …
  grw [h, abs_sum_le_sum_abs, abs_sub, k, k, le_abs_self C, le_abs_self D]; simp; grw [card_bonds, a]; norm_num; /-> ⊢ (3 * |D| + 3 * |D|) * √(green 0) ≤ 6 * |D| * √(green 0) -/ linarith
def nn (a b : ℝ) (f g : Bond) (p : Pt) : ℝ := T (tips f \ tips g) (dft f) p ^ 2 / 2 + a * T (tips f ∩ tips g) (dft f) p ^ 2 + b * d1 f p ^ 2
def ns (a b : ℝ) (f : Bond) (p : Pt) : ℝ := ∑ g ∈ nb f, nn a b f g p
@[fun_prop] theorem bm_nn (a b f g) : BM (nn a b f g) := by unfold nn; /-> ⊢ BM fun p => T (tips f \ tips g) (dft f) p ^ 2 / 2 + a * T (tips f ∩ tips g) (dft f) p ^ 2 + b * d1 f p ^ 2 -/ bm
@[fun_prop] theorem bm_ns (a b f) : BM (ns a b f) := by unfold ns; /-> ⊢ BM fun p => ∑ g ∈ nb f, nn a b f g p -/ bm
theorem cov_ns (a b) : Cov (ns a b) := ⟨bm_ns a b, by simp [ns, nn, T_act, tips_aut, nb, bonds_aut, Finset.map_sdiff, map_inter]⟩
theorem Cov.Q {c} (h : Cov c) (g ω) : HasInt (qu ω) (fun θ => c g (ω, θ)) (Q (c g) ω) := ⟨(h.1 g).comp measurable_prodMk_left, rfl⟩
theorem Cov.hasSum {c} (h : Cov c) (ω) (v : L2) : HasSum (fun g => Stein.Q (c g) ω * v g ^ 2) (qf (fun g => Stein.Q (c g) ω) v) :=
  hasSum_qf (bm_int _ (h.bm2 ω)) v

include hω
theorem Good.null (A G F) (h : Free A G) (hG : BM G := by bm) (hF : BM F := by bm) :
    HasInt (qu ω) (fun θ => G (ω, θ) * (F (ω, θ) - T A F (ω, θ))) 0 :=
  (HasInt.sub ⟨(hG.mul hF).comp measurable_prodMk_left, rfl⟩ ⟨(hG.mul (bm_T hF)).comp measurable_prodMk_left, hω.mul h F hF hG⟩).congr
    (fun _ => mul_sub ..) (sub_self _).symm
theorem int_loc {F X} (hF : BM F) (d : DependsOn F A) (h : (v, X) ∈ Rep ω) : HasInt (qu ω) (fun θ => F θ * (X θ - ⟪locv A (ω, θ), v⟫)) 0 := by
  have k B G (h : Disjoint A B) b := hω.null B (F ·.2) G (fun _ _ => d fun s k => if_neg (disjoint_left.1 h k)) (hF.comp measurable_snd) b
  --> k : ∀ (B : Finset Site) (G : Ω × Cfg → ℝ), Disjoint A B → BM G → HasInt (qu ω) (fun θ => F (ω, θ).2 * (G (ω, θ) - T B G (ω, θ))) 0
  obtain ⟨B, l, e⟩ := exists_trunc (v := v) h.1 A
  --> B : Finset Site;  l : A ⊆ B;  e : trunc B v = v
  have a := HasInt.sum (B \ A) fun s h => (k {s} _ (by simp_all) (bm_dvg bm_JJ s)).mul ⟪flow s, v⟫
  --> a : HasInt (qu ω) (fun x => ∑ i ∈ B \ A, ⟪flow i, v⟫ * (F (ω, x).2 * (dvg (fun x_1 => JJ x_1 (ω, x)) i - T {i} (fun a => dvg (fun x => JJ x a) i) (ω, x)))) (∑ i ∈ B \ A, ⟪flow i, v⟫ * 0)
  have b := HasInt.dot (P := qu ω) (f := F) (c := fun g θ => if g ∈ bonds A then 0 else d0 g (ω, θ)) (a := 0) h.1 fun g => by
    --> g : Bond  ⊢ HasInt (qu ω) (fun x => F x * if g ∈ bonds A then 0 else d0 g (ω, x)) (0 g)
    split_ifs with h
    --> h : g ∈ bonds A  ⊢ HasInt (qu ω) (fun x => F x * 0) (0 g)
    exacts [by simpa using .const 0, k _ _ (by simpa [mem_bonds, tips] using h) (bm_dft g)]
  --> b : HasInt (qu ω) (fun x => F x * dot (v, X).1 fun x_1 => if x_1 ∈ bonds A then 0 else d0 x_1 (ω, x)) (dot (v, X).1 0)
  refine (a.add b).congr (fun θ => ?_) (by simp [dot])
  --> θ : Cfg
  --> ⊢ F θ * (X θ - ⟪locv A (ω, θ), v⟫) = ∑ i ∈ B \ A, ⟪flow i, v⟫ * (F (ω, θ).2 * (dvg (fun x => JJ x (ω, θ)) i - T {i} (fun a => dvg (fun x => JJ x a) i) (ω, θ))) + F θ * dot (v, X).1 fun x => if x ∈ bonds A then 0 else d0 x (ω, θ)
  rw [show X θ = _ from (h.2 θ).unique <| (((hasSum_dot h.1 (JJ · (ω, θ))).add (hasSum_dot h.1 fun g => if g ∈ bonds A then 0 else d0 g (ω, θ))).add
    (hasSum_sum (s := bonds A) fun g _ => hasSum_ite_eq g (v g * d0 g (ω, θ)))).congr_fun fun g => by simp; /-> g : Bond  ⊢ v.fn g * (JJ g (ω, θ) + d0 g (ω, θ)) = (v.fn g * JJ g (ω, θ) + if g ∈ bonds A then 0 else v.fn g * d0 g (ω, θ)) + if g ∈ bonds A then v.fn g * d0 g (ω, θ) else 0 -/ split <;> ring]
  --> ⊢ F θ * (((dot (v, X).1 fun x => JJ x (ω, θ)) + dot (v, X).1 fun g => if g ∈ bonds A then 0 else d0 g (ω, θ)) + ∑ i ∈ bonds A, v.fn i * d0 i (ω, θ) - ⟪locv A (ω, θ), v⟫) = …
  dsimp only; nth_rw 1 [← e]
  --> ⊢ F θ * (((dot (trunc B v) fun x => JJ x (ω, θ)) + dot v …) + ∑ i ∈ bonds A, v.fn i * d0 i (ω, θ) - ⟪locv A (ω, θ), v⟫) = ∑ i ∈ B \ A, ⟪flow i, v⟫ * (F θ * …) + F θ * dot v …
  simp only [inner_locv, cur, dot_trunc, T_dvg, sub_zero, mul_left_comm _ (F θ), ← mul_sum, ← sum_sdiff l]; /-> ⊢ F θ * ((∑ s ∈ B \ A, ⟪flow s, v⟫ * dvg (fun x => JJ x (ω, θ)) s + ∑ s ∈ A, ⟪flow s, v⟫ * dvg (fun x => JJ x (ω, θ)) s + …) + ∑ i ∈ bonds A, v.fn i * d0 i (ω, θ) - (∑ s ∈ A, ⟪flow s, v⟫ * dvg (fun x => JJ x (ω, θ)) s + ∑ i ∈ bonds A, v.fn i * d0 i (ω, θ))) = F θ * ∑ i ∈ B \ A, ⟪flow i, v⟫ * dvg (fun x => JJ x (ω, θ)) i + F θ * dot v fun g => if g ∈ bonds A then 0 else d0 g (ω, θ) -/ ring

theorem pair_le (h : g ∈ nb f) (a b) : a * (b * ∫ θ, d0 f (ω, θ) * dft g (ω, θ) ∂qu ω) ≤ a ^ 2 * Q (nn 0 2.5 f g) ω + b ^ 2 * Q (nn 0.1 0 g f) ω := by
  have k := ((hω.null (tips f \ tips g) _ (dft f) (dft_put not_bonds)).add (hω.null _ _ (dft g) (T_far (disj_nb h) (dft_put not_bonds)))).sub
    (hω.null (tips g ∩ tips f) (d1 f) (dft g) (T_put inter_subset_right))
  --> k : HasInt (qu ω) (fun x => dft g (ω, x) * (dft f (ω, x) - T (tips f \ tips g) (dft f) (ω, x)) + T (tips f \ tips g) (dft f) (ω, x) * (dft g (ω, x) - T (tips g \ tips f) (dft g) (ω, x)) - d1 f (ω, x) * (dft g (ω, x) - T (tips g ∩ tips f) (dft g) (ω, x))) (0 + 0 - 0)
  refine ((((HasInt.of _ _).mul b).mul a).le ((((HasInt.of _ fun θ => nn 0 2.5 f g (ω, θ)).mul (a ^ 2)).add
    ((HasInt.of _ fun θ => nn 0.1 0 g f (ω, θ)).mul (b ^ 2))).add (k.mul (a * b))) fun θ => ?_).trans (by simp)
  --> θ : Cfg
  --> ⊢ a * (b * (d0 f (ω, θ) * dft g (ω, θ))) ≤ a ^ 2 * nn 0 2.5 f g (ω, θ) + b ^ 2 * nn 0.1 0 g f (ω, θ) + a * b * (dft g (ω, θ) * (dft f (ω, θ) - T (tips f \ tips g) (dft f) (ω, θ)) + T (tips f \ tips g) (dft f) (ω, θ) * (dft g (ω, θ) - T (tips g \ tips f) (dft g) (ω, θ)) - d1 f (ω, θ) * (dft g (ω, θ) - T (tips g ∩ tips f) (dft g) (ω, θ)))
  unfold nn d0
  --> ⊢ a * (b * ((dft f (ω, θ) - d1 f (ω, θ)) * dft g (ω, θ))) ≤ a ^ 2 * (T (tips f \ tips g) (dft f) (ω, θ) ^ 2 / 2 + 0 * T (tips f ∩ tips g) (dft f) (ω, θ) ^ 2 + 2.5 * d1 f (ω, θ) ^ 2) + b ^ 2 * (T (tips g \ tips f) (dft g) (ω, θ) ^ 2 / 2 + 0.1 * T (tips g ∩ tips f) (dft g) (ω, θ) ^ 2 + 0 * d1 g (ω, θ) ^ 2) + …
  linear_combination sq_nonneg (a * T (tips f \ tips g) (dft f) (ω, θ) - b * T (tips g \ tips f) (dft g) (ω, θ)) / 2 +
    sq_nonneg (5 * a * d1 f (ω, θ) + b * T (tips g ∩ tips f) (dft g) (ω, θ)) / 10
theorem pairs_le (E) (a b : L2) : ∑ f ∈ E, a f * ∑ g ∈ nb f, b g * ∫ θ, d0 f (ω, θ) * dft g (ω, θ) ∂qu ω ≤
    qf (fun g => Q (ns 0 2.5 g) ω) a + qf (fun g => Q (ns 0.1 0 g) ω) b := by
  grw [← sum_le_hasSum E (fun _ _ => by unfold Q ns nn; positivity) ((cov_ns ..).hasSum ω a),
    ← sum_le_hasSum (E.biUnion nb) (fun _ _ => by unfold Q ns nn; positivity) ((cov_ns ..).hasSum ω b)]
  --> ⊢ … ≤ ∑ i ∈ E, Q (ns 0 2.5 i) ω * a.fn i ^ 2 + ∑ i ∈ E.biUnion nb, Q (ns 0.1 0 i) ω * b.fn i ^ 2
  have k a b f : Q (ns a b f) ω = ∑ g ∈ nb f, Q (nn a b f g) ω := integral_finsetSum _ (by bm)
  simp only [mul_comm _ (_ ^ 2), k, mul_sum]
  --> ⊢ ∑ x ∈ E, ∑ i ∈ nb x, a.fn x * (b.fn i * ∫ (θ : Cfg), d0 x (ω, θ) * dft i (ω, θ) ∂qu ω) ≤ ∑ x ∈ E, ∑ i ∈ nb x, a.fn x ^ 2 * Q (nn 0 2.5 x i) ω + ∑ x ∈ E.biUnion nb, ∑ i ∈ nb x, b.fn x ^ 2 * Q (nn 0.1 0 x i) ω
  refine (sum_le_sum fun f _ => sum_le_sum fun g h => pair_le hω h ..).trans ?_
  --> ⊢ ∑ i ∈ E, ∑ i_1 ∈ nb i, (a.fn i ^ 2 * Q (nn 0 2.5 i i_1) ω + b.fn i_1 ^ 2 * Q (nn 0.1 0 i_1 i) ω) ≤ …
  simp only [sum_add_distrib, add_le_add_iff_left]
  --> ⊢ ∑ x ∈ E, ∑ x_1 ∈ nb x, b.fn x_1 ^ 2 * Q (nn 0.1 0 x_1 x) ω ≤ …
  rw [sum_comm' (t' := E.biUnion nb) (s' := (E ∩ nb ·)) fun f g => by grind [@nb_comm f g]]
  --> ⊢ ∑ y ∈ E.biUnion nb, ∑ x ∈ E ∩ nb y, b.fn y ^ 2 * Q (nn 0.1 0 y x) ω ≤ …
  gcongr; /-> y : Bond;  a✝ : y ∈ E.biUnion nb  ⊢ ∀ i ∈ nb y, i ∉ E ∩ nb y → 0 ≤ b.fn y ^ 2 * Q (nn 0.1 0 y i) ω -/ exacts [by unfold Q nn; intros; positivity, inter_subset_right]

variable {S : Finset Bond} {c : Bond → ℝ} {w : L2}
theorem int_d0 (hv : v = gam (env ω) (∑ a ∈ S, c a • del a)) (hw : w ∈ Sp) (t e f) :
    HasInt (qu ω) (fun θ => d0 f (ω, θ) * (∑ a ∈ S, c a * xi a θ - cur w (ω, θ) - t * dft e (ω, θ)))
      (∑ g ∈ nb f, ((v - t • del e) g * ∫ θ, d0 f (ω, θ) * dft g (ω, θ) ∂qu ω + (v g - w g) * ∫ θ, d0 f (ω, θ) * JJ g (ω, θ) ∂qu ω)) := by
  let L (G : Pt → ℝ) := ∫ θ, d0 f (ω, θ) * G (ω, θ) ∂qu ω
  have i {G} (h : BM G) : HasInt (qu ω) (fun θ => d0 f (ω, θ) * G (ω, θ)) (L G) := ⟨((bm_d0 f).mul h).comp measurable_prodMk_left, rfl⟩
  have z {G} (h : BM G) (k : Free (tips f) G) : L G = 0 := ((hω.null _ G (dft f) k h).congr (fun _ => mul_comm ..) rfl).2
  have m s := bm_lift s (measurable_snd (α := Ω))
  --> m : ∀ (s : Site), BM fun a => lift a.2 s
  obtain ⟨β, h, k⟩ : ∃ β ∈ Grads, ∀ g, HasInt (qu ω) (fun θ => d0 f (ω, θ) * xi g θ) (β g) := by
    refine ⟨∑ s ∈ tips f, L (lift ·.2 s) • dsite s, sum_mem fun s _ => Grads.smul_mem _ (dsite_mem s), fun g => ((i (m _)).sub (i (m _))).congr (fun _ => mul_sub ..) ?_⟩
    --> g : Bond
    --> ⊢ (∑ s ∈ tips f, (L fun x => lift x.2 s) • dsite s).fn g = (L fun a => lift a.2 (tip g)) - L fun a => lift a.2 g.1
    rw [sum_dsite_apply, grad]; /-> ⊢ ((if tip g ∈ tips f then L fun x => lift x.2 (tip g) else 0) - if g.1 ∈ tips f then L fun x => lift x.2 g.1 else 0) = … -/ congr 1 <;> exact ite_eq_left_iff.2 fun h => (z (m _) fun _ _ => by simp [lift, put, h]).symm
  refine (((HasInt.sum S fun a _ => (k a).mul (c a)).sub (.dot hw (i <| bm_JJ ·))).sub ((i (bm_dft e)).mul t)).congr
    (fun _ => by simp only [mul_sub, mul_sum, mul_left_comm, cur]) ?_
  --> ⊢ ∑ g ∈ nb f, … = (∑ i ∈ S, c i * β.fn i - dot w fun x => L (JJ x)) - t * L (dft e)
  refine (hasSum_sum_of_ne_finset_zero (L := .unconditional _) (f := fun g => _ * L _ + _ * L _) fun g h => by
    --> g : Bond;  h : g ∉ nb f  ⊢ (v - t • del e).fn g * L (dft g) + (v.fn g - w.fn g) * L (JJ g) = 0
    simp [z (bm_dft g) (dft_put h), z (bm_JJ g) (by simp [Free, JJ, eta_put h])]).unique ?_
  --> ⊢ HasSum (fun g => (v - t • del e).fn g * L (dft g) + (v.fn g - w.fn g) * L (JJ g)) (… - t * L (dft e))
  rw [show ∑ a ∈ S, c a * β a = ⟪∑ a ∈ S, c a • del a, β⟫ by simp only [sum_inner, real_inner_smul_left, inner_del_left]]
  --> ⊢ HasSum … ((⟪∑ a ∈ S, c a • del a, β⟫ - dot w fun x => L (JJ x)) - t * L (dft e))
  refine (((hasSum_kap_gam (env ω) _ h).sub (hasSum_dot hw _)).sub (hasSum_ite_eq e _)).congr_fun fun g => ?_
  --> g : Bond
  --> ⊢ … = kap ↑(env ω g) * ((gam (env ω)) (∑ a ∈ S, c a • del a)).fn g * β.fn g - w.fn g * L (JJ g) - if g = e then t * L (dft e) else 0
  have : L (dft g) = _ := ((((k g).mul (mK (ω g))).sub (i (bm_JJ g))).congr (fun _ => by rw [dft_eq]; ring) rfl).2
  --> this : L (dft g) = mK ↑(ω g) * β.fn g - L (JJ g)
  rw [← hv]; simp [coe_env, kap_mX]; clear * - this; /-> ⊢ (v.fn g - if g = e then t else 0) * L (dft g) + (v.fn g - w.fn g) * L (JJ g) = mK ↑(ω g) * v.fn g * β.fn g - w.fn g * L (JJ g) - if g = e then t * L (dft e) else 0 -/ grind

omit hω
theorem ns_le {C} (h : ∀ e p, |ns 0 2.5 e p| ≤ C) (ω g a b c) :
    Q (ns 0 2.5 g) ω * (a - b - c) ^ 2 + Q (ns 0.1 0 g) ω * (a - c) ^ 2 ≤ 2.025 * (Q (ns 0.05 1.25 g) ω * (a - c) ^ 2) + 81 * C * b ^ 2 := by
  have i a b := (cov_ns a b).Q g ω
  --> i : ∀ (a b : ℝ), HasInt (qu ω) (fun θ => ns a b g (ω, θ)) (Q (ns a b g) ω)
  have k := ((i 0 2.5).add (i 0.1 0)).le ((i 0.05 1.25).mul 2) fun _ => by simp only [ns, nn, mul_sum, ← sum_add_distrib]; gcongr 1; /-> x✝ : Cfg;  x : Bond;  a✝ : x ∈ nb g  ⊢ T (tips g \ tips x) (dft g) (ω, x✝) ^ 2 / 2 + 0 * T (tips g ∩ tips x) (dft g) (ω, x✝) ^ 2 + 2.5 * d1 g (ω, x✝) ^ 2 + (T (tips g \ tips x) (dft g) (ω, x✝) ^ 2 / 2 + 0.1 * T (tips g ∩ tips x) (dft g) (ω, x✝) ^ 2 + 0 * d1 g (ω, x✝) ^ 2) ≤ 2 * (T (tips g \ tips x) (dft g) (ω, x✝) ^ 2 / 2 + 5e-2 * T (tips g ∩ tips x) (dft g) (ω, x✝) ^ 2 + 1.25 * d1 g (ω, x✝) ^ 2) -/ linarith
  --> k : Q (ns 0 2.5 g) ω + Q (ns 0.1 0 g) ω ≤ 2 * Q (ns 5e-2 1.25 g) ω
  have l : 0 ≤ Q (ns 0 2.5 g) ω := by unfold Q ns nn; /-> ⊢ 0 ≤ ∫ (θ : Cfg), ∑ g_1 ∈ nb g, (T (tips g \ tips g_1) (dft g) (ω, θ) ^ 2 / 2 + 0 * T (tips g ∩ tips g_1) (dft g) (ω, θ) ^ 2 + 2.5 * d1 g (ω, θ) ^ 2) ∂qu ω -/ positivity
  have m : 0 ≤ Q (ns 0.1 0 g) ω := by unfold Q ns nn; /-> ⊢ 0 ≤ ∫ (θ : Cfg), ∑ g_1 ∈ nb g, (T (tips g \ tips g_1) (dft g) (ω, θ) ^ 2 / 2 + 0.1 * T (tips g ∩ tips g_1) (dft g) (ω, θ) ^ 2 + 0 * d1 g (ω, θ) ^ 2) ∂qu ω -/ positivity
  linear_combination (a - c) ^ 2 / 80 * (81 * k + m) + (a - c + 80 * b) ^ 2 / 80 * l + 81 * b ^ 2 * (i 0 2.5).le (.const C) fun _ => le_of_abs_le (h _ _)
theorem two : ∃ C, ∀ ω, Good ω → ∀ (S) (c : Bond → ℝ) (v W : L2) (Z t e), v = gam (env ω) (∑ a ∈ S, c a • del a) → BM Z →
    (v - W, fun θ => ∑ a ∈ S, c a * xi a θ - Z θ) ∈ Rep ω → ∃ f : L2 → ℝ, Continuous f ∧
      f v ≤ 9 / 4 * qf (fun g => Q (ns 0.05 1.25 g) ω) (v - t • del e) + 3 * ∫ θ, (Z θ - t * d1 e (ω, θ)) ^ 2 ∂qu ω + C * ‖W‖ ^ 2 ∧
      ∀ w ∈ Sp, ∫ θ, (∑ a ∈ S, c a * xi a θ - cur w (ω, θ) - t * dft e (ω, θ)) ^ 2 ∂qu ω ≤ f w := by
  obtain ⟨⟨C, hC⟩, D, hD⟩ := (cov_ns 0 2.5).bdd, cur_sq
  --> C : ℝ;  hC : ∀ (e : Bond) (p : Pt), |ns 0 2.5 e p| ≤ C;  D : ℝ
  --> hD : ∀ (ω : Ω), Good ω → ∀ v ∈ Sp, ∫ (θ : Cfg), cur v (ω, θ) ^ 2 ∂qu ω ≤ D * ‖v‖ ^ 2
  refine ⟨90 * C + 37.5 * D, fun ω hω S c v W Z t e hv hZ ⟨(h : v - W ∈ Sp), k⟩ => ?_⟩
  --> ω : Ω;  hω : Good ω;  S : Finset Bond;  c : Bond → ℝ;  v W : L2;  Z : Cfg → ℝ;  t : ℝ;  e : Bond
  --> hv : v = (gam (env ω)) (∑ a ∈ S, c a • del a);  hZ : BM Z
  --> x✝ : (v - W, fun θ => ∑ a ∈ S, c a * xi a θ - Z θ) ∈ Rep ω;  h : v - W ∈ Sp
  --> k : ∀ (θ : Cfg), HasSum (fun g => (v - W, fun θ => ∑ a ∈ S, c a * xi a θ - Z θ).1.fn g * (JJ g (ω, θ) + d0 g (ω, θ))) ((v - W, fun θ => ∑ a ∈ S, c a * xi a θ - Z θ).2 θ)
  --> ⊢ ∃ f, Continuous f ∧ f v ≤ … + (90 * C + 37.5 * D) * ‖W‖ ^ 2 ∧ …
  obtain ⟨E, hE⟩ : ∃ E : Finset Bond, ∀ g ∉ E, (v - W - t • del e) g = 0 := (exists_fin h).elim fun E h => ⟨insert e E, fun g k => by
    --> E : Finset Bond;  h : ∀ g ∉ E, (v - W).fn g = 0;  g : Bond;  k : g ∉ insert e E
    --> ⊢ (v - W - t • del e).fn g = 0
    rw [mem_insert, not_or] at k; rw [L2.sub_apply, h g k.2]; /-> k : ¬g = e ∧ g ∉ E  ⊢ 0 - (t • del e).fn g = 0 -/ simp [k.1]⟩
  have l w (hw : w ∈ Sp) := (HasInt.of (qu ω) fun θ => (∑ a ∈ S, c a * xi a θ - cur w (ω, θ) - t * dft e (ω, θ)) ^ 2).le
    ((((HasInt.sum E fun f _ => (int_d0 hω hv hw t e f).mul ((v - W - t • del e) f)).mul (10 / 9)).add ((HasInt.of _ fun θ => (Z θ - t * d1 e (ω, θ)) ^ 2).mul 3)).add
      (.mul ⟨((bm_cur (sub_mem h hw)).comp (measurable_prodMk_left (x := ω))).pow 2, rfl⟩ 37.5)) fun θ => by
    --> w : L2;  hw : w ∈ Sp;  θ : Cfg
    --> ⊢ … ≤ 10 / 9 * ∑ i ∈ E, (v - W - t • del e).fn i * (d0 i (ω, θ) * (∑ a ∈ S, c a * xi a θ - cur w (ω, θ) - t * dft e (ω, θ))) + 3 * (Z θ - t * d1 e (ω, θ)) ^ 2 + 37.5 * cur (v - W - w) (ω, θ) ^ 2
    simp only [← mul_assoc, ← sum_mul]
    --> ⊢ … ≤ (10 / 9 * ∑ i ∈ E, (v - W - t • del e).fn i * d0 i (ω, θ)) * … + 3 * (Z θ - t * d1 e (ω, θ)) ^ 2 + 37.5 * cur (v - W - w) (ω, θ) ^ 2
    rw [(hasSum_fin hE _).unique <| ((((k θ).sub (hasSum_dot hw (JJ · (ω, θ)))).sub (hasSum_dot (sub_mem h hw) (JJ · (ω, θ)))).sub
      (hasSum_ite_eq e (t * d0 e (ω, θ)))).congr_fun fun g => by simp; clear * -; /-> g : Bond  ⊢ (v.fn g - W.fn g - if g = e then t else 0) * d0 g (ω, θ) = (v.fn g - W.fn g) * (JJ g (ω, θ) + d0 g (ω, θ)) - w.fn g * JJ g (ω, θ) - (v.fn g - W.fn g - w.fn g) * JJ g (ω, θ) - if g = e then t * d0 e (ω, θ) else 0 -/ grind]
    --> ⊢ … ≤ 10 / 9 * ((((v - W, fun θ => ∑ a ∈ S, c a * xi a θ - Z θ).2 θ - dot w fun x => JJ x (ω, θ)) - dot (v - W - w) fun x => JJ x (ω, θ)) - t * d0 e (ω, θ)) * … + 3 * (Z θ - t * d1 e (ω, θ)) ^ 2 + 37.5 * cur (v - W - w) (ω, θ) ^ 2
    have (a b c : ℝ) : a ^ 2 ≤ 10 / 9 * (a - b - c) * a + 3 * b ^ 2 + 37.5 * c ^ 2 := by linarith [sq_nonneg (a - 5 * (b + c)), sq_nonneg (2 * b - 25 * c)]
    exact (this _ (Z θ - t * d1 e (ω, θ)) (cur (v - W - w) (ω, θ))).trans_eq (by unfold cur d0; ring)
  --> l : ∀ w ∈ Sp, ∫ (x : Cfg), (∑ a ∈ S, c a * xi a x - cur w (ω, x) - t * dft e (ω, x)) ^ 2 ∂qu ω ≤ 10 / 9 * ∑ i ∈ E, (v - W - t • del e).fn i * ∑ g ∈ nb i, ((v - t • del e).fn g * ∫ (θ : Cfg), d0 i (ω, θ) * dft g (ω, θ) ∂qu ω + (v.fn g - w.fn g) * ∫ (θ : Cfg), d0 i (ω, θ) * JJ g (ω, θ) ∂qu ω) + 3 * ∫ (x : Cfg), (Z x - t * d1 e (ω, x)) ^ 2 ∂qu ω + 37.5 * ∫ (x : Cfg), cur (v - W - w) (ω, x) ^ 2 ∂qu ω
  refine ⟨_, ?_, ?_, fun w hw => (l w hw).trans (add_le_add le_rfl (mul_le_mul_of_nonneg_left (hD ω hω _ (sub_mem h hw)) (by norm_num)))⟩
  --> ⊢ Continuous fun w => 10 / 9 * ∑ i ∈ E, (v - W - t • del e).fn i * ∑ g ∈ nb i, ((v - t • del e).fn g * ∫ (θ : Cfg), d0 i (ω, θ) * dft g (ω, θ) ∂qu ω + (v.fn g - w.fn g) * ∫ (θ : Cfg), d0 i (ω, θ) * JJ g (ω, θ) ∂qu ω) + 3 * ∫ (x : Cfg), (Z x - t * d1 e (ω, x)) ^ 2 ∂qu ω + 37.5 * (D * ‖v - W - w‖ ^ 2)
  · fun_prop
  --> ⊢ 10 / 9 * ∑ i ∈ E, (v - W - t • del e).fn i * ∑ g ∈ nb i, ((v - t • del e).fn g * ∫ (θ : Cfg), d0 i (ω, θ) * dft g (ω, θ) ∂qu ω + (v.fn g - v.fn g) * ∫ (θ : Cfg), d0 i (ω, θ) * JJ g (ω, θ) ∂qu ω) + 3 * ∫ (x : Cfg), (Z x - t * d1 e (ω, x)) ^ 2 ∂qu ω + 37.5 * (D * ‖v - W - v‖ ^ 2) ≤ …
  simp only [sub_self, zero_mul, add_zero, sub_sub_cancel_left, norm_neg]
  --> ⊢ 10 / 9 * ∑ x ∈ E, (v - W - t • del e).fn x * ∑ x_1 ∈ nb x, (v - t • del e).fn x_1 * ∫ (θ : Cfg), d0 x (ω, θ) * dft x_1 (ω, θ) ∂qu ω + … + 37.5 * (D * ‖W‖ ^ 2) ≤ … + 3 * ∫ (x : Cfg), (Z x - t * d1 e (ω, x)) ^ 2 ∂qu ω + (90 * C + 37.5 * D) * ‖W‖ ^ 2
  grw [pairs_le hω]
  --> ⊢ 10 / 9 * (qf (fun g => Q (ns 0 2.5 g) ω) (v - W - t • del e) + qf (fun g => Q (ns 0.1 0 g) ω) (v - t • del e)) + … + 37.5 * (D * ‖W‖ ^ 2) ≤ …
  linear_combination 10 / 9 * hasSum_le (fun g => ns_le hC ω g _ _ _) (((cov_ns 0 2.5).hasSum ω (v - W - t • del e)).add ((cov_ns 0.1 0).hasSum ω (v - t • del e))) ((((cov_ns 0.05 1.25).hasSum ω (v - t • del e)).mul_left 2.025).add (W.hasSum_sq.mul_left (81 * C)))
end Stein
end Mag
end
end

section -- Stein.Spec
/-! What Part A proves, for the law `Stein.law`. -/
namespace Mag.Stein
open Real Set Numerics RealInnerProductSpace

/-- A covariant error density. -/
structure Dens (a : Bond → Ω → ℝ) : Prop where
  bm : ∀ e, BM (a e)
  nonneg : ∀ e ω, 0 ≤ a e ω
  aut : ∀ (g : Aut) e ω, a e (ω ∘ g.bond) = a (g.bond e) ω

class Spec [Lab] : Prop where
  dlr : ∃ err : ℕ → ℕ → ℝ, (∀ i j, 0 ≤ err i j) ∧ ∑ i : Label, ∑ j : Label, gFull i j * (err i j + err j i) ≤ sDlr ∧
    ∀ i j : Label, i < j → ∫ ω, max 0 (fSign * (cp 0 ω i * cpi (cav (env ω) 0) j - cp 0 ω j * cpi (cav (env ω) 0) i)) ∂Pr ≤ err i j
  root : fSide < 2 → ∀ G, (∀ ω, Gk (env ω) 0 0 ≤ G) → ∃ adv R, Dens adv ∧ (∀ e ω, adv e ω ≤ sAdvMax) ∧ (∀ e, ∫ ω, fW 3 (ω e) * adv e ω ∂Pr ≤ sAdv) ∧
    BM R ∧ ∫ ω, R ω ∂Pr ≤ ∫ θ, Trial.goal (θ 0).toReal ∂XY.state + sRoot G ∧ ∀ᵐ ω ∂Pr, ∀ ω',
      Trial.goalMean (Gk (env ω') 0 0) ≤ R ω + ∑' f, (adv f ω + fSlope * max 0 (mK (ω f) - mK (ω' f))) * gam (env ω') (flow 0) f ^ 2
  quad : fSide = 2 → ∃ err C, Dens err ∧ (∀ e ω, err e ω ≤ mK (ω e) ^ 2 * sVarMax) ∧
    (∀ e, ∫ ω, cnd (env ω) e * (gam (env ω) (del e) e ^ 2 * err e ω) ∂Pr ≤ sVar 1) ∧ AutInv C ∧ PosKer C ∧ (∀ e, C e e ≤ sKer) ∧
    ∀ (S : Finset Bond) (c : Bond → ℝ) (u : L2), u = ∑ a ∈ S, c a • del a → ∫ θ, (∑ a ∈ S, c a * xi a θ) ^ 2 ∂XY.state ≤
      ∫ ω, ⟪u, gam (env ω) u⟫ + ∑' f, err f ω * gam (env ω) u f ^ 2 ∂Pr + ∑ a ∈ S, ∑ b ∈ S, c a * C a b * c b -
        4 * π * ∫ p, ∑ a ∈ S, c a * grad (fun s => wall s p * ⟪flow s, gam (env p.1) u⟫) a ∂joint
end Stein
end Mag
end

section -- Stein.Cost
/-! The local costs and their means. -/
noncomputable section
namespace Mag.Stein
open MeasureTheory Real Function Finset Numerics RealInnerProductSpace Mag.Trial
open XY (Cfg eta bonds mem_bonds)
seal XY.bonds

structure Mean {α} [MeasurableSpace α] (P : Measure α) (f : α → ℝ) (a : ℝ) : Prop where
  bm : BM f
  nonneg : ∀ x, 0 ≤ f x
  le : ∫ x, f x ∂P ≤ a
namespace Mean
variable {α ι : Type} [MeasurableSpace α] {P : Measure α} [IsProbabilityMeasure P] {f g : α → ℝ} {a b : ℝ} {S : Finset ι} {F : ι → α → ℝ}
theorem pos (h : Mean P f a) : 0 ≤ a := (integral_nonneg h.2).trans h.3
theorem add (h : Mean P f a) (k : Mean P g b) : Mean P (fun x => f x + g x) (a + b) :=
  ⟨h.1.add k.1, fun x => add_nonneg (h.2 x) (k.2 x), by grw [integral_add h.1.integrable k.1.integrable, h.3, k.3]⟩
theorem mul (h : Mean P f a) (k : 0 ≤ b := by positivity) : Mean P (b * f ·) (b * a) :=
  ⟨.mul (.const b) h.1, fun x => mul_nonneg k (h.2 x), by grw [integral_const_mul, h.3]⟩
theorem div (h : Mean P f a) (k : 0 ≤ b := by positivity) : Mean P (f · / b) (a / b) := by simpa only [inv_mul_eq_div] using h.mul (inv_nonneg.2 k)
theorem sum {a : ι → ℝ} (h : ∀ i ∈ S, Mean P (F i) (a i)) : Mean P (∑ i ∈ S, F i ·) (∑ i ∈ S, a i) :=
  ⟨.sum S (h · · |>.1), fun x => sum_nonneg (h · · |>.2 x), (integral_finsetSum S (h · · |>.1.integrable)).trans_le (sum_le_sum (h · · |>.3))⟩
theorem trans (h : Mean P f a) (k : a ≤ b) : Mean P f b := ⟨h.1, h.2, h.3.trans k⟩
theorem mono (h : Mean P f a) (k : ∀ x, g x ≤ f x) (l : ∀ x, 0 ≤ g x) (m : BM g := by bm) : Mean P g a := ⟨m, l, (int_le P k m h.1).trans h.3⟩
theorem add_sq {w : α → Label} (h : Mean P (fun x => f x ^ 2 / mK (w x)) a) (k : Mean P (fun x => g x ^ 2 / mK (w x)) b)
    (m : BM fun x => f x * g x / mK (w x)) : Mean P (fun x => (f x + g x) ^ 2 / mK (w x)) ((√a + √b) ^ 2) := by
  have i t := ((((HasInt.of P _ h.1).mul (t * t)).add ((HasInt.of P _ m).mul (2 * t))).add (.of P _ k.1)).congr
    (g := fun x => (t * f x + g x) ^ 2 / mK (w x)) (fun _ => by ring) rfl
  --> i : ∀ (t : ℝ), HasInt P (fun x => (t * f x + g x) ^ 2 / mK ↑(w x)) (t * t * ∫ (x : α), f x ^ 2 / mK ↑(w x) ∂P + 2 * t * ∫ (x : α), f x * g x / mK ↑(w x) ∂P + ∫ (x : α), g x ^ 2 / mK ↑(w x) ∂P)
  have p (y : ℝ) x := div_nonneg (sq_nonneg y) (mK_pos (w x)).le
  --> p : ∀ (y : ℝ) (x : α), 0 ≤ y ^ 2 / mK ↑(w x)
  have d : discrim a (2 * ∫ x, f x * g x / mK (w x) ∂P) b ≤ 0 := discrim_le_zero fun t => by
    --> t : ℝ  ⊢ 0 ≤ a * (t * t) + (2 * ∫ (x : α), f x * g x / mK ↑(w x) ∂P) * t + b
    linear_combination (HasInt.const 0).le (i t) (fun _ => p ..) + t ^ 2 * h.3 + k.3
  specialize i 1; simp only [one_mul] at i
  --> i : HasInt P (fun x => (f x + g x) ^ 2 / mK ↑(w x)) (∫ (x : α), f x ^ 2 / mK ↑(w x) ∂P + 2 * 1 * ∫ (x : α), f x * g x / mK ↑(w x) ∂P + ∫ (x : α), g x ^ 2 / mK ↑(w x) ∂P)
  refine ⟨i.1, fun _ => p .., ?_⟩
  --> ⊢ ∫ (x : α), (f x + g x) ^ 2 / mK ↑(w x) ∂P ≤ (√a + √b) ^ 2
  grw [i.2, h.3, k.3, _root_.add_sq, sq_sqrt h.pos, sq_sqrt k.pos, mul_one, mul_assoc, ← sqrt_mul h.pos]
  --> ⊢ a + 2 * ∫ (x : α), f x * g x / mK ↑(w x) ∂P + b ≤ a + 2 * √(a * b) + b
  gcongr; /-> ⊢ ∫ (x : α), f x * g x / mK ↑(w x) ∂P ≤ √(a * b) -/ exact le_sqrt_of_sq_le (by unfold discrim at d; /-> d : (2 * ∫ (x : α), f x * g x / mK ↑(w x) ∂P) ^ 2 - 4 * a * b ≤ 0  ⊢ (∫ (x : α), f x * g x / mK ↑(w x) ∂P) ^ 2 ≤ a * b -/ linarith)
end Mean

variable [Lab] [Defect.Spec] (i k : ℕ) (r ρ : ℝ) (e : Bond) (s : Site) (A : Finset Site) (p : Pt)
@[irreducible] def c0 : ℝ := max locv_bdd.choose √two.choose
theorem c0_nonneg : 0 ≤ c0 := by unfold c0; /-> ⊢ 0 ≤ max ⋯.choose √⋯.choose -/ positivity
@[irreducible] def apx : Apx (11 * c0) := (exists_apx _).some
def far : ℝ := 1.03 * (en d1 apx.z e p + (11 * c0) ^ 2 * en 0 (apx.W · ·.1) e p)
def half : ℝ := T A (big (dCut k) e) p ^ 2 / mK (p.1 e)
def halo : ℝ := ∑ g ∈ (nb e).erase e, half k g (tips g \ tips e) p
def duo : ℝ := 1.125 * ∑ s ∈ tips e, half k e {s} p + halo k e p / 4.5
def near : ℝ := (T (tips e) (big (dCut k) e) p + |d1 e p|) ^ 2 / mK (p.1 e)
def pair : ℝ := (2 * ns 0.05 1.25 e p - dft e p ^ 2) / mK (p.1 e)
@[fun_prop] theorem bm_z : BM (apx.z e) := apx.cov.1 e
theorem bm_W : BM fun p : Pt => ‖apx.W e p.1‖ := (apx.fine.1 e).norm
def two2 (z : ℝ) : ℝ := mK (p.1 e) * z ^ 2 + (d1 e p - mK (p.1 e) * z) ^ 2 / mK (p.1 e)
theorem le_two2 (u v z) : (u * z - v * d1 e p) ^ 2 ≤ (mK (p.1 e) * v ^ 2 + (u - mK (p.1 e) * v) ^ 2 / mK (p.1 e)) * two2 e p z :=
  (le_add_of_nonneg_right (sq_nonneg (mK (p.1 e) * v * z + (u / mK (p.1 e) - v) * (d1 e p - mK (p.1 e) * z)))).trans_eq (by unfold two2; /-> ⊢ (u * z - v * d1 e p) ^ 2 + (mK ↑(p.1 e) * v * z + (u / mK ↑(p.1 e) - v) * (d1 e p - mK ↑(p.1 e) * z)) ^ 2 = (mK ↑(p.1 e) * v ^ 2 + (u - mK ↑(p.1 e) * v) ^ 2 / mK ↑(p.1 e)) * (mK ↑(p.1 e) * z ^ 2 + (d1 e p - mK ↑(p.1 e) * z) ^ 2 / mK ↑(p.1 e)) -/ field [(mK_pos _).ne'])
theorem le_far (l) (h : |l| ≤ c0 * ‖apx.W e p.1‖) : two2 e p (apx.z e p - l) ≤ far e p ∧ two2 e p (apx.z e p) + mK (p.1 e) * (11 * c0 * ‖apx.W e p.1‖) ^ 2 ≤ far e p := by
  have k := mK_pos (p.1 e); replace h := sq_abs l ▸ pow_le_pow_left₀ (abs_nonneg _) h 2
  --> k : 0 < mK ↑(p.1 e);  h : l ^ 2 ≤ (c0 * ‖apx.W e p.1‖) ^ 2
  simp [two2, far, en, norm_smul, mul_pow]; generalize mK _ = κ, apx.z e p = z, d1 e p = d, ‖apx.W e p.1‖ = w at *
  --> κ z d w : ℝ;  k : 0 < κ;  h : l ^ 2 ≤ (c0 * w) ^ 2
  --> ⊢ κ * (z - l) ^ 2 + (d - κ * (z - l)) ^ 2 / κ ≤ 1.03 * (κ * z ^ 2 + 0.99 * (d - κ * z) ^ 2 / κ + 11 ^ 2 * c0 ^ 2 * (κ * w ^ 2 + 0.99 * (κ ^ 2 * w ^ 2) / κ)) ∧ κ * z ^ 2 + (d - κ * z) ^ 2 / κ + κ * (11 ^ 2 * c0 ^ 2 * w ^ 2) ≤ 1.03 * (κ * z ^ 2 + 0.99 * (d - κ * z) ^ 2 / κ + 11 ^ 2 * c0 ^ 2 * (κ * w ^ 2 + 0.99 * (κ ^ 2 * w ^ 2) / κ))
  field_simp; constructor
  --> ⊢ κ ^ 2 * (z - l) ^ 2 + (d - κ * (z - l)) ^ 2 ≤ 1.03 * (κ ^ 2 * z ^ 2 + 0.99 * (d - κ * z) ^ 2 + κ ^ 2 * 11 ^ 2 * c0 ^ 2 * w ^ 2 * (1 + 0.99))
  · linear_combination 87 * κ ^ 2 * h + sq_nonneg (κ * (z + 34 * l)) / 34 + sq_nonneg (d - κ * z - 51 * κ * l) / 51 + 100 * sq_nonneg (κ * c0 * w) + sq_nonneg (κ * z) / 1700 +
      47 / 510000 * sq_nonneg (d - κ * z) + 61.0137 * sq_nonneg (κ * c0 * w)
  --> ⊢ κ ^ 2 * z ^ 2 + (d - κ * z) ^ 2 + κ ^ 2 * 11 ^ 2 * c0 ^ 2 * w ^ 2 ≤ 1.03 * (κ ^ 2 * z ^ 2 + 0.99 * (d - κ * z) ^ 2 + κ ^ 2 * 11 ^ 2 * c0 ^ 2 * w ^ 2 * (1 + 0.99))
  linarith [sq_nonneg (κ * c0 * w), sq_nonneg (κ * z), sq_nonneg (d - κ * z)]
@[simp] theorem W_aut (g : Aut) (ω) : apx.W e (ω ∘ g.bond) = pull g.bond (apx.W (g.bond e) ω) := apx.fine.2 g e (ω, 0)
theorem cov_z : Cov (en d1 apx.z) := ⟨fun e => bm_en (BM_bv (bm_d1 e)) (BM_bv (bm_z e)), by simp [en, apx.cov.2]⟩
theorem cov_W : Cov (en 0 (apx.W · ·.1)) := ⟨fun e => bm_en (.cont continuous_const) (apx.fine.1 e), by simp [en, norm_smul]⟩
theorem mean_far : Mean joint (far e) sFar := by
  have i := ((cov_z.int e 0).add ((cov_W.int e 0).mul ((11 * c0) ^ 2))).mul 1.03
  --> i : HasInt joint (fun x => 1.03 * (en d1 apx.z e x + (11 * c0) ^ 2 * en 0 (fun x1 x2 => apx.W x1 x2.1) e x)) (1.03 * (∫ (p : Ω × Cfg), en d1 apx.z 0 p ∂joint + (11 * c0) ^ 2 * ∫ (p : Ω × Cfg), en 0 (fun x1 x2 => apx.W x1 x2.1) 0 p ∂joint))
  exact ⟨i.1, fun p => by unfold far en; positivity [mK_pos (p.1 e)], i.2.trans_le (by unfold sFar; /-> ⊢ 1.03 * (∫ (p : Ω × Cfg), en d1 apx.z 0 p ∂joint + (11 * c0) ^ 2 * ∫ (p : Ω × Cfg), en 0 (fun x1 x2 => apx.W x1 x2.1) 0 p ∂joint) ≤ 1.05 * dSgn 2 -/ linarith [apx.le, Defect.Spec.sgn_pos])⟩
@[fun_prop] theorem bm_far : BM (far e) := (mean_far e).1
theorem far_ge : two2 e p (apx.z e p) + mK (p.1 e) * (11 * c0 * ‖apx.W e p.1‖) ^ 2 ≤ far e p := (le_far e p 0 (by rw [abs_zero]; positivity [c0_nonneg])).2
def Rec (r t : ℝ) : Prop := 0 ≤ r ∧ r⁻¹ = t
omit [Lab] [Defect.Spec] in theorem rec1 : Rec 1 1 := by simp [Rec]
variable {e A k i r ρ} {t : ℝ}
theorem Mean.recip {F a} (h : Rec r t) (m : Mean joint F a) : Mean joint (F · / (4 * r)) (a / 4 * t) := (m.div (by positivity [h.1])).trans (by rw [← h.2]; /-> ⊢ a / (4 * r) ≤ a / 4 * r⁻¹ -/ linear_combination)
theorem mean_T {n} (h : A ⊆ tips e) (c : #A = n + 1) : Mean joint (fun p => T A (dft e) p ^ 2 / mK (p.1 e)) (dSgn (n + 1)) :=
  ⟨by bm, fun p => by positivity [mK_pos (p.1 e)], c ▸ Defect.Spec.sgn e A h (card_pos.1 (by omega))⟩
theorem mean_d1 (e) : Mean joint (fun p => |d1 e p| ^ 2 / mK (p.1 e)) (dSgn 2) := by simpa only [sq_abs, d1] using mean_T subset_rfl (card_tips e)
theorem mean_half {n} (h : k ∈ range dCuts) (l : A ⊆ tips e) (c : #A = n + 1) : Mean joint (half k e A) (dBig k (n + 1)) :=
  ⟨by unfold half; bm, fun p => div_nonneg (sq_nonneg _) (mK_pos _).le, c ▸ Defect.Spec.big e k (mem_range.1 h) _ l (card_pos.1 (by omega))⟩
theorem mean_near (h : k ∈ range dCuts) (e) : Mean joint (near k e) (sNear k) := (mean_half h subset_rfl (card_tips e)).add_sq (mean_d1 e) (by bm)
theorem Mean.nb {F : Bond → Pt → ℝ} {a} (h : ∀ g ∈ (nb e).erase e, Mean joint (F g) a) (k : 0 ≤ a) : Mean joint (∑ g ∈ (nb e).erase e, F g ·) (10 * a) :=
  .trans (.sum h) (by grw [sum_const, nsmul_eq_mul, card_nb]; /-> ⊢ ↑10 * a ≤ 10 * a -/ rfl)
theorem mean_halo (h : k ∈ range dCuts) (e) : Mean joint (halo k e) (10 * dBig k 1) :=
  .nb (fun g l => mean_half h sdiff_subset (by simp [card_sdiff, card_meet l])) (mean_half (e := e) h (by simp [tips]) (card_singleton e.1)).pos
theorem mean_duo (h : k ∈ range dCuts) (e) : Mean joint (duo k e) (1.125 * (2 * dBig k 1) + 10 * dBig k 1 / 4.5) :=
  .add (.mul (.trans (.sum fun s l => mean_half h (by simpa) (card_singleton s)) (by simp))) (mean_halo h e).div
theorem mean_wall : Mean joint (wall s) (dWall 1) := ⟨by bm, fun _ => (wall_pos ..).le, (Defect.Spec.wall s).1⟩
theorem mean_pair (e) : Mean joint (pair e) sPair := by
  have k g (h : g ∈ (nb e).erase e) := ((mean_T (e := e) (A := tips e \ tips g) (n := 0) sdiff_subset (by simp [card_sdiff, inter_comm, card_meet h])).add
    ((mean_T inter_subset_left (card_meet h)).mul (b := 0.1))).add ((mean_d1 e).mul (b := 2.5))
  --> k : ∀ g ∈ (nb e).erase e, Mean joint (fun x => T (tips e \ tips g) (dft e) x ^ 2 / mK ↑(x.1 e) + 0.1 * (T (tips e ∩ tips g) (dft e) x ^ 2 / mK ↑(x.1 e)) + 2.5 * (|d1 e x| ^ 2 / mK ↑(x.1 e))) (dSgn (0 + 1) + 0.1 * dSgn (0 + 1) + 2.5 * dSgn 2)
  convert ((Mean.sum k).add ((mean_d1 e).mul (b := 2.6))).trans ?_ with p
  --> p : Pt
  --> ⊢ pair e p = ∑ i ∈ (nb e).erase e, (T (tips e \ tips i) (dft e) p ^ 2 / mK ↑(p.1 e) + 0.1 * (T (tips e ∩ tips i) (dft e) p ^ 2 / mK ↑(p.1 e)) + 2.5 * (|d1 e p| ^ 2 / mK ↑(p.1 e))) + 2.6 * (|d1 e p| ^ 2 / mK ↑(p.1 e))
  · rw [pair, ns, ← sum_erase_add _ _ (self_nb e), mul_add, add_sub_assoc, add_div, mul_sum, sum_div]
    --> ⊢ ∑ i ∈ (nb e).erase e, 2 * nn 5e-2 1.25 e i p / mK ↑(p.1 e) + (2 * nn 5e-2 1.25 e e p - dft e p ^ 2) / mK ↑(p.1 e) = …
    refine congrArg₂ _ (sum_congr rfl fun _ _ => ?_) ?_ <;> simp [nn, T_empty, d1] <;> ring
  --> ⊢ ∑ i ∈ (nb e).erase e, (dSgn (0 + 1) + 0.1 * dSgn (0 + 1) + 2.5 * dSgn 2) + 2.6 * dSgn 2 ≤ sPair
  · have := (mean_T (e := e) (by simp [tips]) (card_singleton e.1)).pos; have := Defect.Spec.sgn_pos
    --> this✝ : 0 ≤ dSgn (0 + 1);  this : 0 < dSgn 2
    grw [sum_const, nsmul_eq_mul, card_nb, sPair]; norm_num; /-> ⊢ 10 * (dSgn 1 + 1 / 10 * dSgn 1 + 5 / 2 * dSgn 2) + 13 / 5 * dSgn 2 ≤ 11 * dSgn 1 + 28 * dSgn 2 -/ linarith

variable [Trial.Spec]
def own (i : ℕ) (r : ℝ) (e : Bond) (p : Pt) : ℝ := kk i (p.1 e) (xi e p.2) +
  ((∑ k ∈ range dCuts, (halo k e p / fL i k 0 + (far e p + (∑ g ∈ (nb e).erase e, |d1 g p| ^ 2 / mK (p.1 g)) / 7) / fL i k 2)) / (4 * r) +
    ((if i < 2 then 0.5 else 2) * fSup i * ∑ s ∈ tips e, wall s p + ∑ k ∈ range dCuts, duo k e p / fL i k 3))
def src (i : ℕ) (r : ℝ) (s : Site) (p : Pt) : ℝ := (∑ k ∈ range dCuts, (∑ g ∈ bonds {s}, near k g p) / fL i k 1) / (4 * r) + 2 * fSup i * wall s p
def bad (i : ℕ) (r ρ : ℝ) (e : Bond) (p : Pt) : ℝ := ρ * (∑ k ∈ range dCuts, 1 / fL i k 1) / (4 * r) * far e p + r * fBad i * kk 4 (p.1 e) (xi e p.2)
def var (r : ℝ) (e : Bond) (p : Pt) : ℝ := own 0 r e p + own 1 1 e p + 9 / 32 * fY * pair e p
theorem fL_pos (hi : i < 4) (h : k ∈ range dCuts) (m) (l : m < 4 := by decide) : 0 < fL i k m := (Trial.Spec.pos.2.2.2.2 i hi).2.2 k (mem_range.1 h) m l
theorem fSup_nonneg (hi : i < 4) : 0 ≤ fSup i := (Trial.Spec.pos.2.2.2.2 i hi).1
theorem fBad_nonneg (hi : i < 4) : 0 ≤ fBad i := (Trial.Spec.pos.2.2.2.2 i hi).2.1
theorem fY_pos : 0 < fY := by unfold fY; /-> ⊢ 0 < fAbs + ↑(if fSide = 2 then 1 else 0) -/ positivity [Trial.Spec.pos.2.1]
@[fun_prop] theorem bm_kk {α} [MeasurableSpace α] {j : α → Label} {t : α → ℝ} (h : Measurable j) (k : BM t) : BM fun a => kk i (j a) (t a) :=
  bm_lab (fun j a => kk i j (t a)) (fun j => (Trial.Spec.bm_kk i j).comp k.1) h
theorem mean_kk (hi : i < 5) (e) : Mean joint (fun p => lw i (p.1 e) * kk i (p.1 e) (xi e p.2)) (fInt i) :=
  ⟨by bm, fun _ => mul_nonneg (lw_nonneg ..) (Trial.Spec.kk_nonneg ..), by grw [← Trial.Spec.int_kk i hi e, int_resample e (by bm), ← int_snd (by bm)]; /-> ⊢ ∫ (p : Ω × Cfg), ∑ j, q j (eta p.2 e) * (lw i ((update p.1 e j, p.2).1 e) * kk i ((update p.1 e j, p.2).1 e) (xi e (update p.1 e j, p.2).2)) ∂joint ≤ ∫ (p : Ω × Cfg), ∑ j, q j (eta p.2 e) * (lw i j * kk i j (xi e p.2)) ∂joint -/ simp⟩
theorem mean_rest (hi : i < 4) (hr : Rec r t) (e) : Mean joint (fun p => own i r e p - own i 0 e p) (sOwn i t - sOwn i 0) := by
  simp only [own, sOwn, mul_zero, div_zero, zero_add, add_zero, add_sub_add_left_eq_sub, add_sub_add_right_eq_sub, add_sub_cancel_left, add_sub_cancel_right]
  --> ⊢ Mean joint (fun p => (∑ k ∈ range dCuts, (halo k e p / fL i k 0 + (far e p + (∑ g ∈ (nb e).erase e, |d1 g p| ^ 2 / mK ↑(p.1 g)) / 7) / fL i k 2)) / (4 * r)) ((∑ k ∈ range dCuts, (10 * dBig k 1 / fL i k 0 + (sFar + 10 * dSgn 2 / 7) / fL i k 2)) / 4 * t)
  exact .recip hr (.sum fun k h => .add ((mean_halo h e).div (fL_pos hi h 0).le) (((mean_far e).add (.div (.nb (fun g _ => mean_d1 g) (mean_d1 e).pos))).div (fL_pos hi h 2).le))
theorem mean_own (i) (hr : Rec r t) (e) (hi : i < 4 := by decide) : Mean joint (own i r e) (sOwn i t) := by
  convert ((mean_kk (hi.trans (by decide)) e).add (mean_rest hi hr e)).add (.add (.mul (b := (if i < 2 then 0.5 else 2) * fSup i) (.sum (S := tips e) fun s _ => mean_wall s)
    (by positivity [fSup_nonneg hi])) (.sum fun k h => (mean_duo h e).div (fL_pos hi h 3).le)) using 2 <;> simp [own, sOwn, lw, hi.ne, add_assoc]
theorem own_nonneg (hi : i < 4) (hr : Rec r t) (e p) : 0 ≤ own i r e p := (mean_own i hr e hi).2 p
@[fun_prop] theorem bm_own : BM (own i r e) := by unfold own duo halo half; bm
theorem cov_own (i r) : Cov (own i r) := ⟨by bm, fun g e p => by
  --> ⊢ own i r e (act g p) = own i r (g.bond e) p
  have (S : Finset Bond) : (S.map g.bond.toEmbedding).erase (g.bond e) = _ := (map_erase ..).symm
  --> this : ∀ (S : Finset Bond), (map g.bond.toEmbedding S).erase (g.bond e) = map g.bond.toEmbedding (S.erase e)
  simp [-sum_erase_eq_sub, own, duo, halo, half, far, cov_z.2, cov_W.2, T_act, tips_aut, nb, bonds_aut, Finset.map_sdiff, this, -map_erase]⟩
theorem mean_src' (hi : i < 4) (hr : Rec r t) (s) : Mean joint (fun p => src i r s p - src i 0 s p) (sSrc i t - sSrc i 0) := by
  simp only [src, sSrc, mul_zero, div_zero, zero_add, add_sub_cancel_right]
  --> ⊢ Mean joint (fun p => (∑ k ∈ range dCuts, (∑ g ∈ bonds {s}, near k g p) / fL i k 1) / (4 * r)) ((∑ k ∈ range dCuts, 6 * sNear k / fL i k 1) / 4 * t)
  exact .recip hr (.sum fun k h => .div (.trans (.sum fun g _ => mean_near h g) (by simp)) (fL_pos hi h 1).le)
theorem mean_src (hi : i < 4) (hr : Rec r t) (s) : Mean joint (src i r s) (sSrc i t) := by
  convert (mean_src' hi hr s).add ((mean_wall s).mul (b := 2 * fSup i) (by positivity [fSup_nonneg hi])) <;> simp [src, sSrc]
theorem mean_var (hr : Rec r t) (e) : Mean joint (var r e) (sVar t) := ((mean_own 0 hr e).add (mean_own 1 rec1 e)).add ((mean_pair e).mul (by positivity [fY_pos]))
theorem cov_var (r) : Cov (var r) := ⟨by unfold var pair; bm, by simp [var, pair, (cov_own _ _).2, (cov_ns _ _).2]⟩

theorem Mean.int {F a} (h : Mean joint F a) (ω) : HasInt (qu ω) (fun θ => F (ω, θ)) (Q F ω) := ⟨h.1.comp measurable_prodMk_left, rfl⟩
theorem Mean.Q {F a} (h : Mean joint F a) : Mean Pr (Q F) a := ⟨bm_Q h.1, fun _ => integral_nonneg fun _ => h.2 _, (int_Q h.1).trans_le h.3⟩
theorem Cov.dens {c} (h : Cov c) (k : ∀ e p, 0 ≤ c e p) : ∃ a, Dens a ∧ ∀ᵐ ω ∂Pr, ∀ e, a e ω = Stein.Q (c e) ω :=
  ⟨sym (fun e => Stein.Q (c e)) 0, ⟨fun e => ⟨sym_meas (fun e => (bm_Q (h.1 e)).1) e, (bm_Q (h.1 e)).2.imp fun C h ω =>
    sym_ind (|·| ≤ C) (h ω) (.trans (by simp) (h ω))⟩, fun e ω => sym_ind (0 ≤ ·) (integral_nonneg fun _ => k ..) le_rfl, sym_aut⟩,
    sym_ae fun g e => (qu_aut g (F := (c e).curry) (h.1 e)).mono fun ω k => k.trans (congrArg _ (funext fun θ => h.2 g e (ω, θ)))⟩
end Stein
end Mag
end
end

section -- Stein.One
/-! A one-dimensional certificate bounds a quenched mean. -/
noncomputable section
namespace Mag.Stein
open MeasureTheory Real Function Finset Numerics RealInnerProductSpace Mag.Trial
open XY (Cfg eta bonds mem_bonds)
seal XY.bonds
variable {ω : Ω} {x : Env} {A B : Finset Site} {E : Finset Bond} {f : Bond} {i k : ℕ} {j : Label} {r ρ K L w α : ℝ} {R R' ζ : Fld → ℝ} {V : ℝ → ℝ → ℝ}

def Box (φ : Fld) : Prop := ∀ s, |φ s| ≤ π
theorem box_update (θ s t) (h : |t| ≤ π := by simp [abs_of_pos pi_pos]) : Box (update (lift θ) s t) := fun a => by grind [abs_lift a θ]
theorem Box.grad {φ} (h : Box φ) (e) : |grad φ e| ≤ 2 * π := by grw [Mag.grad, abs_sub, h _, h _, two_mul]
theorem dep_grad (f) : DependsOn (grad · f) (tips f) := fun _ _ h => congrArg₂ (· - ·) (h _ (by simp [tips])) (h _ (by simp [tips]))
theorem amgm {κ : ℝ} (hκ : 0 < κ) (hL : 0 < L) (hw : 0 < w) (a n : ℝ) : a * n ≤ L / w * (κ * a ^ 2) + w / (4 * L) * (n ^ 2 / κ) := by
  field_simp; /-> ⊢ a * n * L * w * κ * 4 ≤ a ^ 2 * L ^ 2 * κ ^ 2 * 4 + n ^ 2 * w ^ 2 -/ linarith [sq_nonneg (2 * L * κ * a - w * n)]
theorem hasSum_mem (S) (y : Bond → ℝ) : HasSum (fun g => if g ∈ S then y g else 0) (∑ g ∈ S, y g) := by simpa using hasSum_sum (s := S) fun g _ => hasSum_ite_eq g (y g)
theorem young {m y : Bond → ℝ} {Y} (hf : f ∉ E) (hL : 0 < L) (hw : 0 < w) (hK : 0 ≤ K) (hy : HasSum y Y) (y0 : ∀ g, 0 ≤ y g)
    (h : ∀ g ∈ E, ∃ n, m g ≤ |tau x f g| * n ∧ n ^ 2 / kap (x g) ≤ y g) :
    K * ∑ g ∈ E, m g ≤ L / w * K ^ 2 * cnd x f + w / (4 * L) * Y := by
  grw [← sum_tau x hf, ← sum_le_hasSum E (fun g _ => y0 g) hy]
  --> ⊢ K * ∑ g ∈ E, m g ≤ L / w * K ^ 2 * ∑ g ∈ E, kap ↑(x g) * (tau x f).fn g ^ 2 + w / (4 * L) * ∑ i ∈ E, y i
  simp only [mul_sum, ← sum_add_distrib]
  --> ⊢ ∑ i ∈ E, K * m i ≤ ∑ x_1 ∈ E, (L / w * K ^ 2 * (kap ↑(x x_1) * (tau x f).fn x_1 ^ 2) + w / (4 * L) * y x_1)
  refine sum_le_sum fun g l => (h g l).elim fun n h => ?_
  --> g : Bond;  l : g ∈ E;  n : ℝ;  h : m g ≤ |(tau x f).fn g| * n ∧ n ^ 2 / kap ↑(x g) ≤ y g
  --> ⊢ K * m g ≤ L / w * K ^ 2 * (kap ↑(x g) * (tau x f).fn g ^ 2) + w / (4 * L) * y g
  linear_combination K * h.1 + w / (4 * L) * h.2 + amgm (kap_pos (x g)) hL hw (K * |tau x f g|) n + L / w * K ^ 2 * kap (x g) * sq_abs (tau x f g)
theorem ws_pos (i j) : 0 < ws i j := by unfold ws; /-> ⊢ 0 < if i < 2 then mK ↑j else 1 -/ positivity [mK_pos j]
theorem wt_pos (i j x f) : 0 < wt i j (cnd x f) := by unfold wt; /-> ⊢ 0 < if i < 2 then (mK ↑j + cnd x f) ^ 2 / cnd x f else 1 / fW i ↑j -/ positivity [mK_pos j, cnd_pos x f, fW_pos i j]
theorem ws_le (i j x f) : 2 * ws i j ≤ (if i < 2 then 0.5 else 2) * wt i j (cnd x f) := by
  unfold ws wt; have := cnd_pos x f; split; field_simp; linarith [sq_nonneg (mK j - cnd x f)]; have := fW_pos i j; grw [fW_le]; /-> this✝ : 0 < cnd x f;  h✝ : ¬i < 2;  this : 0 < fW i ↑j  ⊢ 2 * 1 ≤ 2 * (1 / 1) -/ simp
@[simp] theorem kap_env (ω e) : kap (env ω e) = mK (ω e) := kap_mX _

variable [Lab] [Defect.Spec]
omit [Defect.Spec] in theorem T_big (A s f p) : 0 ≤ T A (big s f) p := (T_const 0 p).ge.trans (T_mono (G := big s f) (fun _ => le_max_left ..) p)
def err (s : ℝ) (A : Finset Site) (E : Finset Bond) (u : Bond → ℝ) (v : L2) (p : Pt) (g : Bond) : ℝ :=
  if g ∈ E then √((mK (p.1 g) * v g ^ 2 + (u g - mK (p.1 g) * v g) ^ 2 / mK (p.1 g)) * far g p) else |v g| * (T (tips g \ A) (big s g) p + |d1 g p|)
theorem fisher {F F' K M v c} {u : Bond → ℝ} (hω : Good ω) (hA : #A ≤ 4) (hE : E ⊆ bonds A) (hv : v = gam (env ω) (∑ g ∈ E, u g • del g))
    (hp : ∀ s, |⟪flow s, v⟫| ≤ 1) (d : Der' (trunc A v) F F') (l : DependsOn F A) (b : BM K) (k : DependsOn K B) (c0 : ∀ θ, 0 ≤ c θ) (c1 : BM c) (c2 : DependsOn c B)
    (hK : ∀ θ, |F (lift θ)| ≤ K θ) (hM : ∀ φ, Box φ → |F φ| ≤ M) : ∃ N, HasInt (qu ω) N 0 ∧ ∀ θ,
      F (lift θ) * ∑ g ∈ E, (u g * xi g θ - v g * dft g (ω, θ)) - F' (lift θ) ≤
        N θ + |F (lift θ)| * c θ * ∑ g ∈ bonds A, |v g| + (K θ * ∑ g ∈ bonds A, err (c θ) B E u v (ω, θ) g + 2 * M * ∑ s ∈ A, wall s (ω, θ)) := by
  have n1 := HasInt.sum E fun g _ => (int_loc (A := A) hω (bm_of_lift d.1 measurable_id') (fun _ _ h => l (congrArg _ <| h · ·)) (apx.mem g ω)).mul (u g)
  --> n1 : HasInt (qu ω) (fun x => ∑ i ∈ E, u i * (F (lift x) * (xi i x - apx.z i (ω, x) - ⟪locv A (ω, x), (gam (env ω)) (del i) - apx.W i ω⟫))) (∑ i ∈ E, u i * 0)
  have fr {K : Cfg → ℝ} (k : DependsOn K B) g τ p : K (put (tips g \ B) τ p).2 = K p.2 := k fun s h => if_neg fun l => (mem_sdiff.1 l).2 h
  have n2 := HasInt.sum (bonds A) fun g _ => (hω.null _ (K ·.2) (fun p => big (c p.2) g p) (fr k g) (hF := by unfold big; bm)).mul (if g ∈ E then 0 else |v g|)
  --> n2 : HasInt (qu ω) (fun x => ∑ i ∈ bonds A, (if i ∈ E then 0 else |v.fn i|) * (K (ω, x).2 * (big (c (ω, x).2) i (ω, x) - T (tips i \ B) (fun p => big (c p.2) i p) (ω, x)))) (∑ i ∈ bonds A, (if i ∈ E then 0 else |v.fn i|) * 0)
  simp only [T, fr c2] at n2; simp only [← T.eq_1] at n2
  --> n2 : HasInt (qu ω) (fun x => ∑ x_1 ∈ bonds A, (if x_1 ∈ E then 0 else |v.fn x_1|) * (K x * (big (c x) x_1 (ω, x) - T (tips x_1 \ B) (big (c x) x_1) (ω, x)))) …
  refine ⟨_, ((n1.add n2).sub (ibp hω (trunc_mem _ _) d A (by simp +contextual [pot_trunc]))).congr (fun _ => rfl) (by simp), fun θ => ?_⟩
  --> θ : Cfg
  --> ⊢ … ≤ ∑ i ∈ E, u i * (F (lift θ) * (xi i θ - apx.z i (ω, θ) - ⟪locv A (ω, θ), (gam (env ω)) (del i) - apx.W i ω⟫)) + ∑ x ∈ bonds A, (if x ∈ E then 0 else |v.fn x|) * (K θ * (big (c θ) x (ω, θ) - T (tips x \ B) (big (c θ) x) (ω, θ))) - (F' (lift θ) - F (lift θ) * cur (trunc A v) (ω, θ) - ∑ s ∈ A, ⟪flow s, trunc A v⟫ * jump s F θ * wall s (ω, θ)) + … + …
  clear n1 n2
  have e : ∑ g ∈ E, u g * ⟪locv A (ω, θ), gam (env ω) (del g)⟫ = _ := .trans (by simp [hv, inner_sum, inner_smul_right]) (inner_locv (A := A) (v := v) (ω, θ))
  --> e : ∑ g ∈ E, u g * ⟪locv A (ω, θ), (gam (env ω)) (del g)⟫ = cur (trunc A v) (ω, θ) + ∑ g ∈ bonds A, v.fn g * d0 g (ω, θ)
  have w : ∑ s ∈ A, -(⟪flow s, trunc A v⟫ * jump s F θ) * wall s (ω, θ) ≤ ∑ s ∈ A, 2 * M * wall s (ω, θ) := by
    gcongr 2; /-> s : Site;  a✝ : s ∈ A  ⊢ 0 ≤ wall s (ω, θ) -/ exact (wall_pos ..).le
    --> s : Site;  a✝ : s ∈ A  ⊢ -(⟪flow s, trunc A v⟫ * jump s F θ) ≤ 2 * M
    grw [neg_le_abs, abs_mul, pot_trunc, if_pos ‹_›, hp, jump, abs_sub, hM _ (box_update θ _ _), hM _ (box_update θ _ _)]; /-> ⊢ 1 * (M + M) ≤ 2 * M -/ linarith
  suffices ∑ g ∈ bonds A, (F (lift θ) * (v g * d0 g (ω, θ)) + if g ∈ E then F (lift θ) * (u g * xi g θ - v g * dft g (ω, θ) - u g * ⟪locv A (ω, θ), gam (env ω) (del g)⟫) -
      u g * (F (lift θ) * (xi g θ - apx.z g (ω, θ) - ⟪locv A (ω, θ), gam (env ω) (del g) - apx.W g ω⟫)) else 0) ≤
      ∑ g ∈ bonds A, ((if g ∈ E then 0 else |v g|) * (K θ * (big (c θ) g (ω, θ) - T (tips g \ B) (big (c θ) g) (ω, θ))) + |F (lift θ)| * c θ * |v g| + K θ * err (c θ) B E u v (ω, θ) g) by
    simp only [sum_add_distrib, sum_ite_mem, inter_eq_right.2 hE, sum_sub_distrib, ← mul_sum, neg_mul, sum_neg_distrib] at this w ⊢
    --> w : -∑ x ∈ A, ⟪flow x, trunc A v⟫ * jump x F θ * wall x (ω, θ) ≤ 2 * M * ∑ i ∈ A, wall i (ω, θ)
    --> ⊢ F (lift θ) * (∑ x ∈ E, u x * xi x θ - ∑ x ∈ E, v.fn x * dft x (ω, θ)) - F' (lift θ) ≤ …
    linear_combination this + w + F (lift θ) * e
  refine sum_le_sum fun g _ => ?_
  --> g : Bond;  x✝ : g ∈ bonds A  ⊢ … ≤ … + K θ * err (c θ) B E u v (ω, θ) g
  have m {b c} (h : |b| ≤ c) : F (lift θ) * b ≤ K θ * c := le_of_abs_le (norm_mul_le_of_le (α := ℝ) (hK θ) h)
  unfold err d0; split
  --> h✝ : g ∈ E
  --> ⊢ F (lift θ) * (v.fn g * (dft g (ω, θ) - d1 g (ω, θ))) + (… - …) ≤ 0 * … + |F (lift θ)| * c θ * |v.fn g| + K θ * √((mK ↑((ω, θ).1 g) * v.fn g ^ 2 + (u g - mK ↑((ω, θ).1 g) * v.fn g) ^ 2 / mK ↑((ω, θ).1 g)) * far g (ω, θ))
  · rw [inner_sub_right]
    --> ⊢ … + (… - u g * (F (lift θ) * (xi g θ - apx.z g (ω, θ) - (⟪locv A (ω, θ), (gam (env ω)) (del g)⟫ - ⟪locv A (ω, θ), apx.W g ω⟫)))) ≤ …
    linear_combination |F (lift θ)| * |v g| * c0 θ + m (abs_le_sqrt ((le_two2 g (ω, θ) (u g) (v g) _).trans (mul_le_mul_of_nonneg_left (le_far _ _ ⟪locv A (ω, θ), apx.W g ω⟫ (by
      --> ⊢ |⟪locv A (ω, θ), apx.W g ω⟫| ≤ Stein.c0 * ‖apx.W g (ω, θ).1‖
      grw [abs_real_inner_le_norm, locv_bdd.choose_spec _ _ hA]; gcongr; unfold Stein.c0; apply le_max_left)).1 (by positivity [mK_pos (ω g)]))))
  --> h✝ : g ∉ E
  --> ⊢ F (lift θ) * (v.fn g * (dft g (ω, θ) - d1 g (ω, θ))) + 0 ≤ |v.fn g| * … + |F (lift θ)| * c θ * |v.fn g| + K θ * (|v.fn g| * (T (tips g \ B) (big (c θ) g) (ω, θ) + |d1 g (ω, θ)|))
  · have b : _ ≤ big (c θ) g (ω, θ) := le_max_right ..; have : 0 ≤ big (c θ) g (ω, θ) := le_max_left ..
    --> b : |dft g (ω, θ)| - c θ ≤ big (c θ) g (ω, θ)
    have a := le_abs_self (F (lift θ) * v g * dft g (ω, θ)); simp only [abs_mul] at a
    --> a : F (lift θ) * v.fn g * dft g (ω, θ) ≤ |F (lift θ)| * |v.fn g| * |dft g (ω, θ)|
    linear_combination m ((abs_neg _).trans (abs_mul (v g) (d1 g (ω, θ)))).le + a + |v g| * (|F (lift θ)| * b + big (c θ) g (ω, θ) * hK θ)

structure Tilt (x : Env) (ω : Ω) (E : Finset Bond) (ρ : ℝ) : Prop where
  off : ∀ g ∉ E, x g = env ω g
  le : ∀ g ∈ E, kap (x g) / mK (ω g) + mK (ω g) / kap (x g) ≤ ρ
  low : ∀ g, mK 0 ≤ kap (x g)
theorem Tilt.sum (t : Tilt x ω E ρ) (f) (hB : #B ≤ 2) : ∑ g ∈ bonds (tips f ∪ B), |tau x f g| ≤ 8.2 + cnd x f / (1.2 * mK 0) := by
  have := mK_pos 0
  --> this : 0 < mK 0
  grw [← add_sum_erase _ _ (XY.bonds_mono subset_union_left (self_nb f)), sum_le_sum (g := fun g => 0.3 + kap (x g) * tau x f g ^ 2 / (1.2 * mK 0)) fun g _ => by
    --> g : Bond;  x✝ : g ∈ (bonds (tips f ∪ B)).erase f
    --> ⊢ |(tau x f).fn g| ≤ 0.3 + kap ↑(x g) * (tau x f).fn g ^ 2 / (1.2 * mK 0)
    grw [← t.3 g, ← sq_abs]; field_simp; linarith [sq_nonneg (|tau x f g| - 0.6)], tau_le, sum_add_distrib, ← sum_div, sum_tau x (by simp), sum_const, nsmul_eq_mul,
    card_erase_le, card_bonds, card_union_le, hB, card_tips]; push_cast; /-> ⊢ 1 + (24 * 0.3 + cnd x f / (1.2 * mK 0)) ≤ 8.2 + cnd x f / (1.2 * mK 0) -/ linarith
theorem Tilt.pos (t : Tilt x ω E ρ) (g) (h : g ∈ E) : 0 ≤ ρ := (t.2 g h).trans' (by positivity [kap_pos (x g), mK_pos (ω g)])
def sour (x : Env) (ω : Ω) (f g : Bond) : ℝ := if g = f then kap (x f) + cnd x f else (mK (ω g) - kap (x g)) * tau x f g
theorem Tilt.near {p g y} (t : Tilt x p.1 E ρ) (h : g ≠ f) (l : g ∉ E) (d : Disjoint (tips g) A) (m : near k g p ≤ y) :
    ∃ n, err (dCut k) A (insert f E) (sour x p.1 f) (tau x f) p g ≤ |tau x f g| * n ∧ n ^ 2 / kap (x g) ≤ y := by
  rw [t.1 g l, kap_env, err, if_neg (by grind), d.sdiff_eq_left]; /-> ⊢ ∃ n, |(tau x f).fn g| * (T (tips g) (big (dCut k) g) p + |d1 g p|) ≤ |(tau x f).fn g| * n ∧ n ^ 2 / mK ↑(p.1 g) ≤ y -/ exact ⟨_, le_rfl, m⟩
theorem Tilt.young (t : Tilt x ω E ρ) (f) (n : Bond → ℝ) (hL : 0 < L) (hw : 0 < w) (hK : 0 ≤ K) :
    K * ∑ g ∈ (nb f).erase f \ E, |tau x f g| * n g ≤ L / w * K ^ 2 * cnd x f + w / (4 * L) * ∑ g ∈ (nb f).erase f, n g ^ 2 / mK (ω g) :=
  Stein.young (by simp) hL hw hK (hasSum_mem ..) (fun g => by positivity [mK_pos (ω g)]) fun g h => ⟨_, le_rfl, by rw [mem_sdiff] at h; /-> h : g ∈ (nb f).erase f ∧ g ∉ E  ⊢ n g ^ 2 / kap ↑(x g) ≤ if g ∈ (nb f).erase f then n g ^ 2 / mK ↑(ω g) else 0 -/ rw [t.1 g h.2, kap_env, if_pos h.1]⟩
theorem Tilt.far {p g y} (t : Tilt x p.1 E ρ) (h : g ≠ f) (l : g ∈ E) (m : ρ * far g p ≤ y) :
    ∃ n, err K A (insert f E) (sour x p.1 f) (tau x f) p g ≤ |tau x f g| * n ∧ n ^ 2 / kap (x g) ≤ y := by
  have a := kap_pos (x g); have b := mK_pos (p.1 g); have := (mean_far g).2 p
  --> a : 0 < kap ↑(x g);  b : 0 < mK ↑(p.1 g);  this : 0 ≤ Stein.far g p
  refine ⟨√((mK (p.1 g) + kap (x g) ^ 2 / mK (p.1 g)) * Stein.far g p), ?_, m.trans' ?_⟩
  --> ⊢ … ≤ |(tau x f).fn g| * √((mK ↑(p.1 g) + kap ↑(x g) ^ 2 / mK ↑(p.1 g)) * Stein.far g p)
  · grw [err, if_pos (by grind), sour, if_neg h, ← sqrt_sq_eq_abs, ← sqrt_mul (sq_nonneg _)]; /-> ⊢ √((mK ↑(p.1 g) * (tau x f).fn g ^ 2 + ((mK ↑(p.1 g) - kap ↑(x g)) * (tau x f).fn g - mK ↑(p.1 g) * (tau x f).fn g) ^ 2 / mK ↑(p.1 g)) * Stein.far g p) ≤ √((tau x f).fn g ^ 2 * …) -/ exact sqrt_le_sqrt (by linear_combination)
  --> ⊢ √((mK ↑(p.1 g) + kap ↑(x g) ^ 2 / mK ↑(p.1 g)) * Stein.far g p) ^ 2 / kap ↑(x g) ≤ ρ * Stein.far g p
  · grw [sq_sqrt (by positivity), ← t.2 g l]; /-> ⊢ … * Stein.far g p / kap ↑(x g) ≤ (kap ↑(x g) / mK ↑(p.1 g) + mK ↑(p.1 g) / kap ↑(x g)) * Stein.far g p -/ exact le_of_eq (by field)

def nul (x : Env) (E : Finset Bond) (k : ℕ) (f : Bond) (p : Pt) : ℝ :=
  ∑ g ∈ (nb f).erase f \ E, |tau x f g| * (T (tips g \ tips f) (big (dCut k) g) p * (big (dCut k) f p - T (tips f \ tips g) (big (dCut k) f) p))
theorem Good.nul (h : Good ω) (x E k f) : HasInt (qu ω) (fun θ => nul x E k f (ω, θ)) 0 := by
  have a g : Free (tips f \ tips g) (big (dCut k) g) := fun _ _ => by rw [big, dft_put not_bonds, big]
  simpa only [mul_zero, sum_const_zero, Stein.nul] using
    HasInt.sum ((nb f).erase f \ E) fun g l => (h.null _ _ (big (dCut k) f) (T_far (disj_nb (mem_of_mem_erase (mem_sdiff.1 l).1)).symm (a g))).mul |tau x f g|
theorem Tilt.duo {p} (t : Tilt x p.1 E ρ) (f k) : (big (dCut k) f p * ∑ g ∈ (nb f).erase f \ E, |tau x f g| * T (tips g \ tips f) (big (dCut k) g) p - nul x E k f p) /
    √(cnd x f * mK (p.1 f)) ≤ duo k f p := by
  have c := cnd_pos x f; have m := mK_pos (p.1 f); have : 0 ≤ ∑ s ∈ tips f, half k f {s} p := by unfold half; /-> c : 0 < cnd x f;  m : 0 < mK ↑(p.1 f)  ⊢ 0 ≤ ∑ s ∈ tips f, T {s} (big (dCut k) f) p ^ 2 / mK ↑(p.1 f) -/ positivity
  --> c : 0 < cnd x f;  m : 0 < mK ↑(p.1 f)
  refine le_trans ?_ ((t.young (K := √((∑ s ∈ tips f, half k f {s} p) / cnd x f)) (L := 1.125) f (fun g => T (tips g \ tips f) (big (dCut k) g) p) (by norm_num) one_pos (sqrt_nonneg _)).trans_eq ?_)
  swap; rw [sq_sqrt (by positivity)]; unfold Stein.duo halo half; /-> ⊢ 1.125 / 1 * ((∑ s ∈ tips f, T {s} (big (dCut k) f) p ^ 2 / mK ↑(p.1 f)) / cnd x f) * cnd x f + 1 / (4 * 1.125) * ∑ g ∈ (nb f).erase f, … ^ 2 / mK ↑(p.1 g) = 1.125 * ∑ s ∈ tips f, T {s} (big (dCut k) f) p ^ 2 / mK ↑(p.1 f) + (∑ g ∈ (nb f).erase f, T (tips g \ tips f) (big (dCut k) g) p ^ 2 / mK ↑(p.1 g)) / 4.5 -/ field
  --> ⊢ … ≤ √((∑ s ∈ tips f, half k f {s} p) / cnd x f) * ∑ g ∈ (nb f).erase f \ E, |(tau x f).fn g| * T (tips g \ tips f) (big (dCut k) g) p
  simp only [nul, mul_sum, ← sum_sub_distrib]; rw [sum_div]; gcongr 1 with g h
  --> g : Bond;  h : g ∈ (nb f).erase f \ E
  --> ⊢ (big (dCut k) f p * (|(tau x f).fn g| * …) - |(tau x f).fn g| * (… * (big (dCut k) f p - T (tips f \ tips g) (big (dCut k) f) p))) / √(cnd x f * mK ↑(p.1 f)) ≤ √((∑ s ∈ tips f, half k f {s} p) / cnd x f) * (|(tau x f).fn g| * T (tips g \ tips f) (big (dCut k) g) p)
  obtain ⟨s, e⟩ := card_eq_one.1 (show #(tips f \ tips g) = 1 by simp [card_sdiff, inter_comm, card_meet (mem_sdiff.1 h).1])
  --> s : Site;  e : tips f \ tips g = {s}
  have := le_sqrt_of_sq_le (single_le_sum (fun s _ => sq_nonneg (T {s} (big (dCut k) f) p)) (sdiff_subset (e ▸ mem_singleton_self s)))
  --> this : T {s} (big (dCut k) f) p ≤ √(∑ x ∈ tips f, T {x} (big (dCut k) f) p ^ 2)
  have b := T_big (tips g \ tips f) (dCut k) g p
  --> b : 0 ≤ T (tips g \ tips f) (big (dCut k) g) p
  grw [div_le_iff₀' (by positivity), ← mul_assoc √_, ← sqrt_mul (by positivity), e, show _ * (_ / cnd x f) = ∑ s ∈ tips f, T {s} (big (dCut k) f) p ^ 2 by
    simp only [half, ← sum_div]; field, ← this]; /-> ⊢ … - |(tau x f).fn g| * (… * (big (dCut k) f p - T {s} (big (dCut k) f) p)) ≤ T {s} (big (dCut k) f) p * … -/ linear_combination

variable [Trial.Spec] (hi : i < 4) (hr : (if i = 0 then fRmin else 1) ≤ r) (hB : #B ≤ 2) (hf : f ∉ E)
include hi hr hB hf
theorem err_le {p} (t : Tilt x p.1 E ρ) (hk : k ∈ range dCuts) (hK : 0 ≤ K) :
    K * ∑ g ∈ bonds (tips f ∪ B), err (dCut k) (tips f) (insert f E) (sour x p.1 f) (tau x f) p g + 2 * (fSup i * ws i (p.1 f)) * ∑ s ∈ tips f ∪ B, wall s p ≤
      ∑ k ∈ range dCuts, free i k (p.1 f) (cnd x f) * nul x E k f p + r * pen2 i k (p.1 f) (cnd x f) (dft f p) K + wt i (p.1 f) (cnd x f) * (own i r f p - kk i (p.1 f) (xi f p.2)) +
        ws i (p.1 f) * (∑ s ∈ B, src i r s p + ∑ e ∈ E, (bad i r ρ e p - r * fBad i * kk 4 (p.1 e) (xi e p.2))) := by
  have r1 : 0 < if i = 0 then fRmin else 1 := by positivity [Trial.Spec.pos.2.2.2.1.1]
  have r0 := r1.trans_le hr; have w1 := wt_pos i (p.1 f) x f; have w2 := ws_pos i (p.1 f); have := fSup_nonneg hi
  --> r0 : 0 < r;  w1 : 0 < wt i (p.1 f) (cnd x f);  w2 : 0 < ws i (p.1 f);  this : 0 ≤ fSup i
  have n k g : 0 ≤ near k g p := div_nonneg (sq_nonneg _) (mK_pos _).le
  have z g := (mean_far g).2 p
  --> z : ∀ (g : Bond), 0 ≤ far g p
  have ρ0 := t.pos
  --> ρ0 : ∀ g ∈ E, 0 ≤ ρ
  have p1 g : 0 ≤ if g ∈ E then ρ * far g p else 0 := by split; /-> h✝ : g ∈ E  ⊢ 0 ≤ ρ * far g p -/ exacts [mul_nonneg (ρ0 g ‹_›) (z g), le_rfl]
  have p2 g (S : Finset Bond) : 0 ≤ if g ∈ S then near k g p else 0 := ite_nonneg (n ..) le_rfl
  rw [← add_sum_erase _ _ (XY.bonds_mono subset_union_left (self_nb f)), ← sum_sdiff ((sdiff_subset (t := E)).trans (erase_subset_erase f (XY.bonds_mono subset_union_left)))]
  --> ⊢ K * (err (dCut k) (tips f) (insert f E) (sour x p.1 f) (tau x f) p f + (∑ x_1 ∈ (bonds (tips f ∪ B)).erase f \ ((bonds (tips f)).erase f \ E), err (dCut k) (tips f) (insert f E) (sour x p.1 f) (tau x f) p x_1 + ∑ x_1 ∈ (bonds (tips f)).erase f \ E, err (dCut k) (tips f) (insert f E) (sour x p.1 f) (tau x f) p x_1)) + … ≤ …
  set S := (bonds (tips f ∪ B)).erase f
  --> ⊢ K * (… + (∑ x_1 ∈ S \ ((bonds (tips f)).erase f \ E), … + …)) + … ≤ …
  have y1 := t.young f (fun g => T (tips g \ tips f) (big (dCut k) g) p) (mul_pos r0 (fL_pos hi hk 0)) w1 (le_max_left 0 (K - free i k (p.1 f) (cnd x f) * big (dCut k) f p))
  --> y1 : max 0 (K - free i k (p.1 f) (cnd x f) * big (dCut k) f p) * ∑ g ∈ (nb f).erase f \ E, |(tau x f).fn g| * T (tips g \ tips f) (big (dCut k) g) p ≤ r * fL i k 0 / wt i (p.1 f) (cnd x f) * max 0 (K - free i k (p.1 f) (cnd x f) * big (dCut k) f p) ^ 2 * cnd x f + wt i (p.1 f) (cnd x f) / (4 * (r * fL i k 0)) * ∑ g ∈ (nb f).erase f, T (tips g \ tips f) (big (dCut k) g) p ^ 2 / mK ↑(p.1 g)
  have D k := sum_nonneg (s := (nb f).erase f \ E) fun g _ => mul_nonneg (abs_nonneg (tau x f g)) (T_big (tips g \ tips f) (dCut k) g p)
  --> D : ∀ (k : ℕ), 0 ≤ ∑ i ∈ (nb f).erase f \ E, |(tau x f).fn i| * T (tips i \ tips f) (big (dCut k) i) p
  replace y1 := (mul_le_mul_of_nonneg_right (le_max_right ..) (D k)).trans y1
  --> y1 : … * ∑ i ∈ (nb f).erase f \ E, |(tau x f).fn i| * T (tips i \ tips f) (big (dCut k) i) p ≤ …
  have y4 := t.young f (|d1 · p|) (mul_pos (mul_pos r0 (fL_pos hi hk 2)) (b := 7) (by simp)) w1 hK
  --> y4 : K * ∑ g ∈ (nb f).erase f \ E, |(tau x f).fn g| * |d1 g p| ≤ r * fL i k 2 * 7 / wt i (p.1 f) (cnd x f) * K ^ 2 * cnd x f + wt i (p.1 f) (cnd x f) / (4 * (r * fL i k 2 * 7)) * ∑ g ∈ (nb f).erase f, |d1 g p| ^ 2 / mK ↑(p.1 g)
  have y5 := (single_le_sum (fun k h => mul_nonneg (a := free i k (p.1 f) (cnd x f) * big (dCut k) f p) (by unfold free big; positivity [fL_pos hi h 3]) (D k)) hk).trans
    (sum_le_sum (g := fun k => free i k (p.1 f) (cnd x f) * nul x E k f p + wt i (p.1 f) (cnd x f) * (duo k f p / fL i k 3)) fun k h => by
      --> hk : k✝ ∈ range dCuts;  p2 : ∀ (g : Bond) (S : Finset Bond), 0 ≤ if g ∈ S then near k✝ g p else 0
      --> y1 : (K - free i k✝ (p.1 f) (cnd x f) * big (dCut k✝) f p) * ∑ i ∈ (nb f).erase f \ E, |(tau x f).fn i| * T (tips i \ tips f) (big (dCut k✝) i) p ≤ r * fL i k✝ 0 / wt i (p.1 f) (cnd x f) * max 0 (K - free i k✝ (p.1 f) (cnd x f) * big (dCut k✝) f p) ^ 2 * cnd x f + wt i (p.1 f) (cnd x f) / (4 * (r * fL i k✝ 0)) * ∑ g ∈ (nb f).erase f, T (tips g \ tips f) (big (dCut k✝) g) p ^ 2 / mK ↑(p.1 g)
      --> y4 : … ≤ r * fL i k✝ 2 * 7 / wt i (p.1 f) (cnd x f) * K ^ 2 * cnd x f + wt i (p.1 f) (cnd x f) / (4 * (r * fL i k✝ 2 * 7)) * …
      --> h : k ∈ range dCuts
      --> ⊢ free i k (p.1 f) (cnd x f) * big (dCut k) f p * ∑ i ∈ (nb f).erase f \ E, |(tau x f).fn i| * T (tips i \ tips f) (big (dCut k) i) p ≤ … + wt i (p.1 f) (cnd x f) * (duo k f p / fL i k 3)
      unfold free; /-> ⊢ wt i (p.1 f) (cnd x f) / √(cnd x f * mK ↑(p.1 f)) / fL i k 3 * big (dCut k) f p * … ≤ wt i (p.1 f) (cnd x f) / √(cnd x f * mK ↑(p.1 f)) / fL i k 3 * nul x E k f p + … -/ linear_combination mul_le_mul_of_nonneg_left (t.duo f k) (div_pos w1 (fL_pos hi h 3)).le)
  --> y5 : free i k (p.1 f) (cnd x f) * big (dCut k) f p * ∑ i ∈ (nb f).erase f \ E, |(tau x f).fn i| * T (tips i \ tips f) (big (dCut k) i) p ≤ ∑ i_1 ∈ range dCuts, (free i i_1 (p.1 f) (cnd x f) * nul x E i_1 f p + wt i (p.1 f) (cnd x f) * (duo i_1 f p / fL i i_1 3))
  rw [sum_congr (s₁ := _ \ E) (f := err _ _ _ _ _ p) rfl fun g h => (if_neg (by clear * - h; grind)).trans (mul_add ..)]
  --> ⊢ K * (… + (… + ∑ g ∈ (bonds (tips f)).erase f \ E, (|(tau x f).fn g| * T (tips g \ tips f) (big (dCut k) g) p + |(tau x f).fn g| * |d1 g p|))) + … ≤ …
  have y2 := young (x := x) (f := f) (E := S \ ((nb f).erase f \ E)) (m := err (dCut k) (tips f) (insert f E) (sour x p.1 f) (tau x f) p) (by simp [S]) (mul_pos r0 (fL_pos hi hk 1)) w2 hK
      ((hasSum_mem E _).add (hasSum_sum (s := B) fun s _ => hasSum_mem (bonds {s}) _)) (fun g => add_nonneg (p1 g) (sum_nonneg fun _ _ => p2 g _)) fun g h => by
    --> g : Bond;  h : g ∈ S \ ((nb f).erase f \ E)
    --> ⊢ ∃ n, err (dCut k) (tips f) (insert f E) (sour x p.1 f) (tau x f) p g ≤ |(tau x f).fn g| * n ∧ n ^ 2 / kap ↑(x g) ≤ (if g ∈ E then ρ * far g p else 0) + ∑ i ∈ B, if g ∈ bonds {i} then near k g p else 0
    have a : g ≠ f := by clear * - h; grind
    by_cases l : g ∈ E
    --> l : g ∈ E
    · exact t.far a l (le_add_of_le_of_nonneg (if_pos l).ge (sum_nonneg fun _ _ => p2 ..))
    --> l : g ∉ E
    obtain ⟨d, s, m, o⟩ : Disjoint (tips g) (tips f) ∧ ∃ s ∈ B, g ∈ bonds {s} := by clear * - h l a; simp [S, mem_bonds, tips, l, a] at h ⊢; /-> h : ((g.1 = f.1 ∨ g.1 = tip f ∨ g.1 ∈ B) ∨ tip g = f.1 ∨ tip g = tip f ∨ tip g ∈ B) ∧ (¬g.1 = f.1 ∧ ¬g.1 = tip f) ∧ ¬tip g = f.1 ∧ ¬tip g = tip f  ⊢ ((¬f.1 = g.1 ∧ ¬f.1 = tip g) ∧ ¬tip f = g.1 ∧ ¬tip f = tip g) ∧ ∃ s ∈ B, g.1 = s ∨ tip g = s -/ grind
    exact t.near (k := k) a l d (le_add_of_nonneg_of_le (p1 g) (.trans (by simp [o]) (single_le_sum (fun _ _ => p2 ..) m)))
  --> y2 : K * ∑ g ∈ S \ ((nb f).erase f \ E), err (dCut k) (tips f) (insert f E) (sour x p.1 f) (tau x f) p g ≤ r * fL i k 1 / ws i (p.1 f) * K ^ 2 * cnd x f + ws i (p.1 f) / (4 * (r * fL i k 1)) * (∑ g ∈ E, ρ * far g p + ∑ i ∈ B, ∑ g ∈ bonds {i}, near k g p)
  have y3 : K * err (dCut k) (tips f) (insert f E) (sour x p.1 f) (tau x f) p f = K * √(mK (p.1 f) + cnd x f ^ 2 / mK (p.1 f)) * √(far f p) := by
    simp [err, sour, tau_self, t.1 f hf, z, mul_assoc]
  replace y3 := y3.trans_le (amgm one_pos (mul_pos r0 (fL_pos hi hk 2)) w1 ..)
  --> y3 : … ≤ r * fL i k 2 / wt i (p.1 f) (cnd x f) * (1 * (K * …) ^ 2) + wt i (p.1 f) (cnd x f) / (4 * (r * fL i k 2)) * (√(far f p) ^ 2 / 1)
  rw [mul_pow, sq_sqrt (z f), sq_sqrt (by positivity [mK_pos (p.1 f)])] at y3
  --> y3 : … ≤ … * (1 * (K ^ 2 * …)) + … * (far f p / 1)
  have W S : 0 ≤ ∑ s ∈ S, wall s p := sum_nonneg fun _ _ => (wall_pos ..).le
  have s1 := single_le_sum (fun k h => add_nonneg (div_nonneg ((mean_halo h f).2 p) (fL_pos hi h 0).le)
    (div_nonneg (add_nonneg (z f) (((Mean.sum (S := (nb f).erase f) fun g _ => mean_d1 g).div (b := 7)).2 p)) (fL_pos hi h 2).le)) hk
  --> s1 : halo k f p / fL i k 0 + (far f p + (∑ i ∈ (nb f).erase f, |d1 i p| ^ 2 / mK ↑(p.1 i)) / 7) / fL i k 2 ≤ ∑ x ∈ range dCuts, (halo x f p / fL i x 0 + (far f p + (∑ i ∈ (nb f).erase f, |d1 i p| ^ 2 / mK ↑(p.1 i)) / 7) / fL i x 2)
  have s2 := sum_le_sum (s := B) fun s _ => single_le_sum (fun k h => div_nonneg (sum_nonneg (s := bonds {s}) fun g _ => n k g) (fL_pos hi h 1).le) hk
  --> s2 : ∑ i_1 ∈ B, (∑ i ∈ bonds {i_1}, near k i p) / fL i k 1 ≤ ∑ i_1 ∈ B, ∑ x ∈ range dCuts, (∑ i ∈ bonds {i_1}, near x i p) / fL i x 1
  have s3 := mul_le_mul_of_nonneg_right (single_le_sum (fun k h => one_div_nonneg.2 (fL_pos hi h 1).le) hk) (sum_nonneg fun g h => mul_nonneg (ρ0 g h) (z g))
  --> s3 : 1 / fL i k 1 * ∑ i ∈ E, ρ * far i p ≤ (∑ x ∈ range dCuts, 1 / fL i x 1) * ∑ i ∈ E, ρ * far i p
  simp only [own, src, bad, pen2, ← big.eq_1, ← half.eq_1, ← halo.eq_1, add_sub_cancel_right, sum_add_distrib, ← sum_div, ← mul_sum] at y1 y5 y2 s1 s2 s3 ⊢
  --> y1 : … ≤ … + … * halo k f p
  --> y5 : … ≤ ∑ x_1 ∈ range dCuts, free i x_1 (p.1 f) (cnd x f) * nul x E x_1 f p + wt i (p.1 f) (cnd x f) * ∑ i_1 ∈ range dCuts, duo i_1 f p / fL i i_1 3
  --> y2 : … ≤ … + ws i (p.1 f) / (4 * (r * fL i k 1)) * (ρ * ∑ i ∈ E, far i p + …)
  --> s1 : … ≤ ∑ x ∈ range dCuts, halo x f p / fL i x 0 + ∑ x ∈ range dCuts, …
  --> s2 : (∑ i ∈ B, ∑ i ∈ bonds {i}, near k i p) / fL i k 1 ≤ …
  --> s3 : 1 / fL i k 1 * (ρ * ∑ i ∈ E, far i p) ≤ (∑ x ∈ range dCuts, 1 / fL i x 1) * (ρ * ∑ i ∈ E, far i p)
  --> ⊢ (long)
  have := W (tips f)
  --> this : 0 ≤ ∑ s ∈ tips f, wall s p  ⊢ (long)
  linear_combination y1 + y2 + y3 + y4 + y5 + (wt i (p.1 f) (cnd x f) * s1 + ws i (p.1 f) * (s2 + s3)) / (4 * r) +
    fSup i * ((∑ s ∈ tips f, wall s p) * ws_le i (p.1 f) x f + 2 * ws i (p.1 f) * (W (tips f ∩ B) + @sum_union_inter _ _ (tips f) B _ (wall · p) _))

theorem one (hE : E ⊆ bonds B) (c : Cert kk i j (cnd x f) α V) (dR : Der' (trunc (tips f ∪ B) (tau x f)) R R') (dζ : Der' (trunc (tips f ∪ B) (tau x f)) ζ fun _ => α)
    (lR : DependsOn R B) (lζ : DependsOn ζ B) (box : ∀ φ, Box φ → R φ ∈ Set.Icc 0 1 ∧ |ζ φ| ≤ π) :
    ∃ G, BM G ∧ ∀ ω ρ, Good ω → ω f = j → Tilt x ω E ρ → (∀ θ, r * (1 - ∑ e ∈ E, kk 4 (ω e) (xi e θ)) ≤ R (lift θ)) → ∃ N, HasInt (qu ω) N 0 ∧ ∀ θ,
      R (lift θ) * V (ζ (lift θ)) (xi f θ) + G θ * (R' (lift θ) + R (lift θ) * ∑ e ∈ E, tau x f e * (kap (x e) * xi e θ - JJ e (ω, θ))) ≤
        N θ + wt i j (cnd x f) * own i r f (ω, θ) + ws i j * (∑ s ∈ B, src i r s (ω, θ) + ∑ e ∈ E, bad i r ρ e (ω, θ)) := by
  obtain ⟨Ψ, K, k, d, m, mk, c⟩ := c
  --> Ψ : ℝ × ℝ → ℝ;  K : ℝ → ℝ;  k : ℝ → ℕ;  d : ContDiff ℝ 1 Ψ;  m : Measurable K;  mk : Measurable k
  --> c : ∀ (ξ : ℝ), |ξ| ≤ 2 * π → K ξ ≤ fSup i * ws i j ∧ k ξ < dCuts ∧ pen i (k ξ) j (cnd x f) (dd j ξ) (K ξ) ≤ fBad i * ws i j ∧ ∀ (ζ : ℝ), |ζ| ≤ π → |Ψ (ζ, ξ)| ≤ K ξ ∧ V ζ ξ + (fderiv ℝ Ψ (ζ, ξ)) (α, 1) - (J j ↑ξ + cnd x f * ξ) * Ψ (ζ, ξ) + pen i (k ξ) j (cnd x f) (dd j ξ) (K ξ) ≤ wt i j (cnd x f) * kk i j ξ
  replace d := Der'.comp₂ d dζ (.grad (trunc_mem _ _) f)
  --> d : Der' (trunc (tips f ∪ B) (tau x f)) (fun φ => Ψ (ζ φ, grad φ f)) fun φ => (fderiv ℝ Ψ (ζ φ, grad φ f)) (α, (trunc (tips f ∪ B) (tau x f)).fn f)
  rw [trunc_eq (v := tau x f) (gam_mem _ _) subset_union_left, tau_self] at d
  --> d : Der' (trunc (tips f ∪ B) (tau x f)) (fun φ => Ψ (ζ φ, grad φ f)) fun φ => (fderiv ℝ Ψ (ζ φ, grad φ f)) (α, 1)
  choose c1 c2 c3 c4 c5 using c
  --> c1 : ∀ (ξ : ℝ), |ξ| ≤ 2 * π → K ξ ≤ fSup i * ws i j;  c2 : ∀ (ξ : ℝ), |ξ| ≤ 2 * π → k ξ < dCuts
  --> c3 : ∀ (ξ : ℝ), |ξ| ≤ 2 * π → pen i (k ξ) j (cnd x f) (dd j ξ) (K ξ) ≤ fBad i * ws i j
  --> c4 : ∀ (ξ : ℝ), |ξ| ≤ 2 * π → ∀ (ζ : ℝ), |ζ| ≤ π → |Ψ (ζ, ξ)| ≤ K ξ
  --> c5 : ∀ (ξ : ℝ), |ξ| ≤ 2 * π → ∀ (ζ : ℝ), |ζ| ≤ π → V ζ ξ + (fderiv ℝ Ψ (ζ, ξ)) (α, 1) - (J j ↑ξ + cnd x f * ξ) * Ψ (ζ, ξ) + pen i (k ξ) j (cnd x f) (dd j ξ) (K ξ) ≤ wt i j (cnd x f) * kk i j ξ
  have a φ (h : Box φ) : |R φ * Ψ (ζ φ, grad φ f)| ≤ K (grad φ f) := by
    grw [abs_mul, abs_of_nonneg (box φ h).1.1, (box φ h).1.2, one_mul, c4 _ (h.grad f) _ (box φ h).2]
  have b θ : Box (lift θ) := (abs_lift · θ)
  have K0 θ : 0 ≤ K (xi f θ) := (abs_nonneg _).trans (a _ (b θ))
  refine ⟨_, (bm_of_lift d.1 measurable_id').neg, ?_⟩
  --> ⊢ ∀ (ω : Ω) (ρ : ℝ), Good ω → ω f = j → Tilt x ω E ρ → … → ∃ N, HasInt (qu ω) N 0 ∧ ∀ (θ : Cfg), … + -Ψ (ζ (lift θ), grad (lift θ) f) * … ≤ …
  rintro ω ρ hω rfl t lo
  --> ω : Ω;  ρ : ℝ;  hω : Good ω;  c1 : ∀ (ξ : ℝ), |ξ| ≤ 2 * π → K ξ ≤ fSup i * ws i (ω f)
  --> c3 : ∀ (ξ : ℝ), |ξ| ≤ 2 * π → pen i (k ξ) (ω f) (cnd x f) (dd (ω f) ξ) (K ξ) ≤ fBad i * ws i (ω f)
  --> c5 : ∀ (ξ : ℝ), |ξ| ≤ 2 * π → ∀ (ζ : ℝ), |ζ| ≤ π → V ζ ξ + (fderiv ℝ Ψ (ζ, ξ)) (α, 1) - (J (ω f) ↑ξ + cnd x f * ξ) * Ψ (ζ, ξ) + pen i (k ξ) (ω f) (cnd x f) (dd (ω f) ξ) (K ξ) ≤ wt i (ω f) (cnd x f) * kk i (ω f) ξ
  --> t : Tilt x ω E ρ;  lo : ∀ (θ : Cfg), r * (1 - ∑ e ∈ E, kk 4 (ω e) (xi e θ)) ≤ R (lift θ)
  --> ⊢ ∃ N, HasInt (qu ω) N 0 ∧ ∀ (θ : Cfg), … ≤ N θ + wt i (ω f) (cnd x f) * own i r f (ω, θ) + ws i (ω f) * …
  have hk θ := mem_range.2 (c2 _ (abs_xi f θ))
  --> hk : ∀ (θ : Cfg), k (xi f θ) ∈ range dCuts
  have s0 k h := Defect.Spec.cut_nonneg k (mem_range.1 h)
  --> s0 : ∀ k ∈ range dCuts, 0 ≤ dCut k
  have dep (K : ℝ → ℝ) : DependsOn (K <| xi f ·) (tips f) := fun _ _ h => congrArg K (dep_grad f (congrArg _ <| h · ·))
  obtain ⟨N, n, h⟩ := fisher (v := tau x f) (E := insert f E) (u := sour x ω f) (B := tips f) (K := fun θ => K (xi f θ)) hω (by grw [card_union_le, hB, card_tips])
    (by rw [bonds_union]; clear * - hE; grind [self_nb f]) ((gam_change t.1 _).trans (by rw [sum_insert hf]; unfold sour; rw [if_pos rfl]; congr! 4 with g h; /-> g : Bond;  h : g ∈ E  ⊢ (kap ↑(env ω g) - kap ↑(x g)) * ((gam x) ((kap ↑(x f) + cnd x f) • del f)).fn g = if g = f then kap ↑(x f) + cnd x f else (mK ↑(ω g) - kap ↑(x g)) * (tau x f).fn g -/ simp [ne_of_mem_of_not_mem h hf, tau]))
    (pot_tau x f) (dR.mul d) (fun φ ψ h => by
      --> φ ψ : (i : Site) → (fun i => ℝ) i;  h : ∀ i ∈ ↑(tips f ∪ B), φ i = ψ i
      --> ⊢ R φ * Ψ (ζ φ, grad φ f) = R ψ * Ψ (ζ ψ, grad ψ f)
      simp only [coe_union, Set.mem_union, or_imp, forall_and] at h; /-> h : (∀ x ∈ ↑(tips f), φ x = ψ x) ∧ ∀ x ∈ ↑B, φ x = ψ x -/ simp only [lR h.2, lζ h.2, dep_grad f h.1])
    ⟨m.comp (bm_xi f).1, _, fun θ => (abs_of_nonneg (K0 θ)).trans_le (c1 _ (abs_xi ..))⟩ (dep K) (s0 _ <| hk ·)
    ⟨Measurable.of_discrete.comp (mk.comp (bm_xi f).1), _, fun θ => (abs_of_nonneg (s0 _ (hk θ))).trans_le (single_le_sum s0 (hk θ))⟩ (dep (dCut ∘ k)) (a _ <| b ·) fun φ h => (a φ h).trans (c1 _ (h.grad f))
  --> N : Cfg → ℝ;  n : HasInt (qu ω) N 0
  refine ⟨_, (n.add (.sum (range dCuts) fun k _ => (hω.nul x E k f).mul (free i k (ω f) (cnd x f)))).congr (fun _ => rfl) (by simp), fun θ => ?_⟩
  --> θ : Cfg  ⊢ … ≤ N θ + ∑ i_1 ∈ range dCuts, free i i_1 (ω f) (cnd x f) * nul x E i_1 f (ω, θ) + … + …
  have ξ := abs_xi f θ
  --> ξ : |xi f θ| ≤ 2 * π
  specialize hk θ; specialize h θ; specialize s0 _ hk; specialize K0 θ; have := cnd_pos x f; have := mK_pos 0
  --> K0 : 0 ≤ K (xi f θ);  s0 : 0 ≤ dCut (k (xi f θ));  hk : k (xi f θ) ∈ range dCuts;  this✝ : 0 < cnd x f
  --> this : 0 < mK 0
  obtain ⟨⟨R0, R1⟩, z⟩ := box _ (b θ)
  --> z : |ζ (lift θ)| ≤ π;  R0 : 0 ≤ R (lift θ);  R1 : R (lift θ) ≤ 1
  grw [t.sum f hB, abs_mul, abs_of_nonneg R0, ← xi, c4 _ ξ _ z,
    err_le hi hr hB hf (p := (ω, θ)) t hk K0, sum_insert hf, sum_congr rfl (g := fun e => tau x f e * (kap (x e) * xi e θ - JJ e (ω, θ)) * -1) fun e h => by
    --> e : Bond;  h : e ∈ E  ⊢ sour x ω f e * xi e θ - (tau x f).fn e * dft e (ω, θ) = … * -1
    rw [sour, if_neg (ne_of_mem_of_not_mem h hf), dft_eq]; ring] at h
  have r1 := Trial.Spec.pos.2.2.2.1.1
  --> r1 : 0 < fRmin
  have : 0 ≤ r := hr.trans' (by positivity)
  have : 0 ≤ ∑ e ∈ E, kk 4 (ω e) (xi e θ) := sum_nonneg fun _ _ => Trial.Spec.kk_nonneg ..
  have p : 0 ≤ pen2 i (k (xi f θ)) (ω f) (cnd x f) (dft f (ω, θ)) (K (xi f θ)) := by
    unfold pen2; /-> ⊢ 0 ≤ (fL i (k (xi f θ)) 2 * (mK ↑(ω f) + cnd x f ^ 2 / mK ↑(ω f) + 7 * cnd x f) / wt i (ω f) (cnd x f) + fL i (k (xi f θ)) 1 * cnd x f / ws i (ω f)) * K (xi f θ) ^ 2 + fL i (k (xi f θ)) 0 * cnd x f / wt i (ω f) (cnd x f) * max 0 (K (xi f θ) - free i (k (xi f θ)) (ω f) (cnd x f) * max 0 (|dft f (ω, θ)| - dCut (k (xi f θ)))) ^ 2 -/ positivity [fL_pos hi hk 0, fL_pos hi hk 1, fL_pos hi hk 2, cnd_pos x f, mK_pos (ω f), wt_pos i (ω f) x f, ws_pos i (ω f)]
  specialize c5 _ ξ _ z; replace c3 := le_of_add_le_of_nonneg_left (c3 _ ξ) (by positivity)
  --> c5 : V (ζ (lift θ)) (xi f θ) + (fderiv ℝ Ψ (ζ (lift θ), xi f θ)) (α, 1) - (J (ω f) ↑(xi f θ) + cnd x f * xi f θ) * Ψ (ζ (lift θ), xi f θ) + pen i (k (xi f θ)) (ω f) (cnd x f) (dd (ω f) (xi f θ)) (K (xi f θ)) ≤ wt i (ω f) (cnd x f) * kk i (ω f) (xi f θ)
  --> c3 : pen2 i (k (xi f θ)) (ω f) (cnd x f) (dd (ω f) (xi f θ)) (K (xi f θ)) ≤ fBad i * ws i (ω f)
  simp only [pen, show dd _ _ = _ from dft_eq f (ω, θ), ← xi.eq_1, sour, if_true, tau_self, dft_eq, sum_sub_distrib, ← mul_sum, ← sum_mul, t.1 f hf, kap_env, JJ, coe_xi] at h c5 c3 p ⊢
  --> c5 : … - (J (ω f) (eta θ f) + cnd x f * xi f θ) * Ψ (ζ (lift θ), xi f θ) + (pen2 i (k (xi f θ)) (ω f) (cnd x f) (mK ↑(ω f) * xi f θ - J (ω f) (eta θ f)) (K (xi f θ)) + (8.2 + cnd x f / (1.2 * mK 0)) * dCut (k (xi f θ)) * K (xi f θ)) ≤ …
  --> c3 : pen2 i (k (xi f θ)) (ω f) (cnd x f) (mK ↑(ω f) * xi f θ - J (ω f) (eta θ f)) (K (xi f θ)) ≤ fBad i * ws i (ω f)
  --> p : 0 ≤ pen2 i (k (xi f θ)) (ω f) (cnd x f) (mK ↑(ω f) * xi f θ - J (ω f) (eta θ f)) (K (xi f θ))
  --> ⊢ … + -Ψ (ζ (lift θ), xi f θ) * (R' (lift θ) + R (lift θ) * ∑ e ∈ E, (tau x f).fn e * (kap ↑(x e) * xi e θ - J (ω e) (eta θ e))) ≤ …
  linear_combination h + R (lift θ) * c5 + mul_le_mul_of_nonneg_right (lo θ) p + r * (∑ e ∈ E, kk 4 (ω e) (xi e θ)) * c3 +
    mul_le_mul_of_nonneg_right R1 (mul_nonneg (wt_pos i (ω f) x f).le (Trial.Spec.kk_nonneg i (ω f) (xi f θ)))

omit hr hf in
theorem one' (hω : Good ω) (c : Cert kk i (ω f) (cnd (env ω) f) α V) (d : Der' (trunc (tips f ∪ B) (tau (env ω) f)) ζ fun _ => α)
    (l : DependsOn ζ B) (b : ∀ φ, Box φ → |ζ φ| ≤ π) (m : HasInt (qu ω) (fun θ => V (ζ (lift θ)) (xi f θ)) K) :
    K ≤ wt i (ω f) (cnd (env ω) f) * Q (own i 1 f) ω + ws i (ω f) * ∑ s ∈ B, Q (src i 1 s) ω := by
  obtain ⟨G, -, h⟩ := one (r := 1) hi (by simp [apply_ite (· ≤ (1 : ℝ)), Trial.Spec.pos.2.2.2.1.2]) hB (notMem_empty f) (by simp) c (.const 1) d (fun _ _ _ => rfl) l (by simpa)
  --> G : Cfg → ℝ
  obtain ⟨N, n, h⟩ := h ω 0 hω rfl ⟨by simp, by simp, fun g => kap_env ω g ▸ (mK_mem _).1⟩ (by simp)
  --> N : Cfg → ℝ;  n : HasInt (qu ω) N 0
  --> h : ∀ (θ : Cfg), 1 * V (ζ (lift θ)) (xi f θ) + G θ * (0 + 1 * ∑ e ∈ ∅, (tau (env ω) f).fn e * (kap ↑(env ω e) * xi e θ - JJ e (ω, θ))) ≤ N θ + wt i (ω f) (cnd (env ω) f) * own i 1 f (ω, θ) + ws i (ω f) * (∑ s ∈ B, src i 1 s (ω, θ) + ∑ e ∈ ∅, bad i 1 0 e (ω, θ))
  simpa using m.le ((n.add (((cov_own i 1).Q f ω).mul _)).add (.mul (.sum B fun s _ => (mean_src hi rec1 s).int ω) _)) (by simpa using h)
end Stein
end Mag
end
end

section -- Stein.Root
/-! The two observables: a function of one angle, and the square of a linear function of ξ. -/
noncomputable section
namespace Mag.Stein
open MeasureTheory Real Function Finset Numerics RealInnerProductSpace Mag.Trial
open XY (Cfg eta bonds mem_bonds)
seal XY.bonds
variable {ω : Ω} {a : Bond → Ω → ℝ} {V : Ω → L2}

theorem HasInt.map {X : Ω × Ω → Ω} {Q P f} (h : MeasurePreserving X Q P) (b : BM f) : HasInt Q (f <| X ·) (∫ ω, f ω ∂P) :=
  ⟨b.comp h.1, h.2 ▸ (integral_map h.aemeasurable b.1.aestronglyMeasurable).symm⟩
theorem Dens.cov (h : Dens a) : Cov (a · ·.1) := ⟨fun e => (h.1 e).comp measurable_fst, fun _ _ _ => h.3 ..⟩
theorem Dens.lq (h : Dens a) (k : Continuous V) : ∃ C, ∀ ω, LqLe (fun f => a f ω * V ω f ^ 2) 1 C := by
  obtain ⟨⟨C, h⟩, D, k⟩ := h.cov.bdd, (BM.of_continuous k.norm).2
  --> C : ℝ;  h : ∀ (e : Bond) (p : Pt), |a e p.1| ≤ C;  D : ℝ;  k : ∀ (a : Ω), |‖V a‖| ≤ D
  exact ⟨_, fun ω => ((NormLe.of_abs_le ((abs_nonneg _).trans (h 0 0)) (h · (ω, 0))).mul (((V ω).lqLe.le (le_of_abs_le (k ω))).pow 2)).cast (by norm_num)⟩
theorem Dens.hasSum (h : Dens a) (ω) (v : L2) : HasSum (fun f => a f ω * v f ^ 2) (∑' f, a f ω * v f ^ 2) :=
  (h.lq continuous_const).elim fun _ h => ((h ω).summable le_rfl).hasSum
theorem Dens.bm_tsum (h : Dens a) (k : Continuous V := by fun_prop) : BM fun ω => ∑' f, a f ω * V ω f ^ 2 :=
  ⟨.tsum fun f => (h.1 f).1.mul (Continuous.measurable (by fun_prop)), (h.lq k).imp fun _ h ω => (h ω).abs_tsum_le le_rfl⟩

variable [Lab] [Defect.Spec] [Trial.Spec]
theorem root_qu (hs : fSide < 2) (hω : Good ω) (ω') : goalMean (Gk (env ω') 0 0) ≤
    ∫ θ, goal (lift θ 0) ∂qu ω + (1e-16 + Gk (env ω') 0 0 * (8 * Q (wall 0) ω + Q (src 3 1 0) ω / mK 0)) +
      ∑' f, (min ((fW 3 (ω f))⁻¹ * Q (own 3 1 f) ω) sAdvMax + fSlope * max 0 (mK (ω f) - mK (ω' f))) * gam (env ω') (flow 0) f ^ 2 := by
  have G0 : 0 ≤ Gk (env ω') 0 0 := gam_nonneg ..
  generalize hG : Gk (env ω') 0 0 = G at G0
  --> G : ℝ;  hG : Gk (env ω') 0 0 = G;  G0 : 0 ≤ G
  --> ⊢ goalMean G ≤ ∫ (θ : Cfg), goal (lift θ 0) ∂qu ω + (1e-16 + G * …) + …
  obtain ⟨H, H', H'', d, d', c, h1, h2, ⟨l, l0, h3⟩, h4, h5⟩ := Trial.Spec.root hs ω' G hG.symm
  --> H H' H'' : ℝ → ℝ;  d : ∀ (t : ℝ), HasDerivAt H (H' t) t;  d' : ∀ (t : ℝ), HasDerivAt H' (H'' t) t
  --> c : Continuous H'';  h1 : H (-π) = H π;  h2 : |4 * π * H π - G * (H' π - H' (-π))| ≤ 8;  l : ℝ
  --> l0 : l ≥ 0;  h3 : ∀ (ζ : ℝ), |ζ| ≤ π → H ζ ≤ fSlope + l * (goal ζ - goalMean G)
  --> h4 : ∀ (ζ : ℝ), |ζ| ≤ π → H ζ ∈ Set.Icc 0 (1 / 2) ∧ (ζ ^ 2 - G) * H ζ - 2 * G * ζ * H' ζ + G ^ 2 * H'' ζ ≤ goal ζ - goalMean G + 1e-16
  --> h5 : ∀ (j : Label), ∀ c ∈ cs, ∀ (α : ℝ), |α| ≤ 1 → Cert kk 3 j c α fun ζ ξ => -(H ζ * hh j ↑ξ)
  obtain ⟨n1, n2, n3⟩ := Trial.Spec.neg
  --> n1 : 0 ≤ fNeg;  n2 : 0 ≤ fSlope;  n3 : ∀ (j : Label) (t : Angle), -hh j t ≤ fNeg
  have s0 := (mean_src (i := 3) (by decide) rec1 0).Q.2 ω; have k0 := mK_pos 0
  --> s0 : 0 ≤ Q (src 3 1 0) ω;  k0 : 0 < mK 0
  refine (le_total _ _).elim (fun h => le_add_of_le_of_nonneg (le_add_of_le_of_nonneg h (by positivity [(mean_wall 0).Q.2 ω])) (tsum_nonneg fun f => by
    --> h : goalMean G ≤ ∫ (θ : Cfg), goal (lift θ 0) ∂qu ω;  f : Bond
    --> ⊢ 0 ≤ (min ((fW 3 ↑(ω f))⁻¹ * Q (own 3 1 f) ω) sAdvMax + fSlope * max 0 (mK ↑(ω f) - mK ↑(ω' f))) * ((gam (env ω')) (flow 0)).fn f ^ 2
    unfold sAdvMax; positivity [(mean_own 3 rec1 f).Q.2 ω, fW_pos 3 (ω f)])) fun le => ?_
  --> le : ∫ (θ : Cfg), goal (lift θ 0) ∂qu ω ≤ goalMean G
  have c' := continuous_iff_continuousAt.2 (d' · |>.continuousAt)
  --> c' : Continuous H'
  have D {v} := (Der'.site (v := v) 0).comp d c'
  --> D : ∀ {v : L2}, Der' v (fun φ => H (φ 0)) fun φ => H' (φ 0) * ⟪flow 0, v⟫
  have iH := HasInt.of (qu ω) _ (bm_of_lift (@D 0).1 measurable_id')
  --> iH : HasInt (qu ω) (fun a => H (lift a 0)) (∫ (x : Cfg), H (lift x 0) ∂qu ω)
  have iG := HasInt.of (qu ω) (fun θ => goal (lift θ 0)) (by unfold goal; /-> ⊢ BM fun θ => if fSide = 0 then -cos (lift θ 0) else cos (lift θ 0) + lift θ 0 ^ 2 / 2 -/ bm)
  --> iG : HasInt (qu ω) (fun θ => goal (lift θ 0)) (∫ (x : Cfg), goal (lift x 0) ∂qu ω)
  have iJ g := HasInt.of (qu ω) _ (iH.1.mul (cov_Jp.Q g ω).1)
  --> iJ : ∀ (g : Bond), HasInt (qu ω) (fun a => H (lift a 0) * Jp g (ω, a)) (∫ (x : Cfg), H (lift x 0) * Jp g (ω, x) ∂qu ω)
  have b : BM fun g => ∫ θ, H (lift θ 0) * Jp g (ω, θ) ∂qu ω := bm_int _ ((iH.1.comp measurable_snd).mul (cov_Jp.bm2 ω))
  replace h4 θ := h4 _ (abs_lift 0 θ)
  --> h4 : ∀ (θ : Cfg), H (lift θ 0) ∈ Set.Icc 0 (1 / 2) ∧ (lift θ 0 ^ 2 - G) * H (lift θ 0) - 2 * G * lift θ 0 * H' (lift θ 0) + G ^ 2 * H'' (lift θ 0) ≤ goal (lift θ 0) - goalMean G + 1e-16
  have A := le_of_apx (gam_mem (env ω') (flow 0)) {0} _ (continuous_qf b) fun w hw e =>
    (((((HasInt.const (goalMean G - 1e-16)).sub iG).add (iH.mul G)).sub (((mean_wall 0).int ω).mul (8 * G))).sub
      (ibp hω hw ((D.mul (((Der'.site 0).smul 2).sub (.cur hw ω))).sub (((Der'.site 0).comp d' c).smul G)) {0} (by simp +contextual [jump, Ne.symm]))).le (.qf hw iJ) fun θ => by
    --> w : L2;  hw : w ∈ Sp;  e : ∀ s ∈ {0}, ⟪flow s, w⟫ = ⟪flow s, (gam (env ω')) (flow 0)⟫;  θ : Cfg
    --> ⊢ (long)
    simp [jump, (e 0 (by simp)).trans hG, h1]
    linear_combination (h4 θ).2 + (lift θ 0 - cur w (ω, θ)) ^ 2 * (h4 θ).1.1 + G * mul_le_mul_of_nonneg_left (le_of_abs_le h2) (wall_pos 0 (ω, θ)).le
  --> A : goalMean G - 1e-16 - ∫ (x : Cfg), goal (lift x 0) ∂qu ω + G * ∫ (x : Cfg), H (lift x 0) ∂qu ω - 8 * G * Q (wall 0) ω - 0 ≤ qf (fun g => ∫ (θ : Cfg), H (lift θ 0) * Jp g (ω, θ) ∂qu ω) ((gam (env ω')) (flow 0))
  have sl : ∫ θ, H (lift θ 0) ∂qu ω ≤ fSlope := by linear_combination l * le + iH.le (.add (.const _) ((iG.sub (.const _)).mul l)) fun θ => h3 _ (abs_lift ..)
  grw [hasSum_le ?_ (hasSum_qf b _) (((hasSum_kap_gam_sq (env ω') (flow 0)).mul_left (∫ θ, H (lift θ 0) ∂qu ω + Q (src 3 1 0) ω / mK 0)).add
    (hasSum_qf ((((BM.label (X := ω) (fun j => (fW 3 j)⁻¹) .of_discrete).mul (bm_int (qu ω) (f := fun g θ => own 3 1 g (ω, θ)) ((cov_own 3 1).bm2 ω))).min (.const sAdvMax)).add
      (g := fun f => fSlope * max 0 (mK (ω f) - mK (ω' f))) (.mul (.const _) (.max (.const _) ((bm_mK .of_discrete).sub (bm_mK .of_discrete))))) (gam (env ω') (flow 0))).summable.hasSum), ← Gk, hG] at A
  --> A : … ≤ (∫ (θ : Cfg), H (lift θ 0) ∂qu ω + Q (src 3 1 0) ω / mK 0) * G + ∑' (b : Bond), (min ((fW 3 ↑(ω b))⁻¹ * ∫ (b_1 : Cfg), own 3 1 b (ω, b_1) ∂qu ω) sAdvMax + fSlope * max 0 (mK ↑(ω b) - mK ↑(ω' b))) * ((gam (env ω')) (flow 0)).fn b ^ 2
  · linear_combination A
  --> ⊢ ∀ (i : Bond), (∫ (θ : Cfg), H (lift θ 0) * Jp i (ω, θ) ∂qu ω) * ((gam (env ω')) (flow 0)).fn i ^ 2 ≤ (∫ (θ : Cfg), H (lift θ 0) ∂qu ω + Q (src 3 1 0) ω / mK 0) * (kap ↑(env ω' i) * ((gam (env ω')) (flow 0)).fn i ^ 2) + (min ((fW 3 ↑(ω i))⁻¹ * ∫ (b : Cfg), own 3 1 i (ω, b) ∂qu ω) sAdvMax + fSlope * max 0 (mK ↑(ω i) - mK ↑(ω' i))) * ((gam (env ω')) (flow 0)).fn i ^ 2
  intro f; rw [← mul_assoc, ← add_mul, kap_env]; gcongr
  --> f : Bond
  --> ⊢ ∫ (θ : Cfg), H (lift θ 0) * Jp f (ω, θ) ∂qu ω ≤ … * mK ↑(ω' f) + (min ((fW 3 ↑(ω f))⁻¹ * ∫ (b : Cfg), own 3 1 f (ω, b) ∂qu ω) sAdvMax + fSlope * max 0 (mK ↑(ω f) - mK ↑(ω' f)))
  have i := ((iJ f).sub (iH.mul (mK (ω f)))).congr (g := fun θ => -(H (lift θ 0) * hh (ω f) (xi f θ))) (fun _ => by rw [coe_xi, Jp]; ring) rfl
  --> i : HasInt (qu ω) (fun θ => -(H (lift θ 0) * hh (ω f) ↑(xi f θ))) (∫ (x : Cfg), H (lift x 0) * Jp f (ω, x) ∂qu ω - mK ↑(ω f) * ∫ (x : Cfg), H (lift x 0) ∂qu ω)
  have u := one' (B := {0}) (by decide) (by simp) hω (h5 _ _ (cnd_env ..) _ (pot_tau (env ω) f 0)) (ζ := (· 0)) (by convert Der'.site 0 using 2; /-> x✝ : Fld  ⊢ ⟪flow 0, tau (env ω) f⟫ = ⟪flow 0, trunc (tips f ∪ {0}) (tau (env ω) f)⟫ -/ simp [pot_trunc])
    (fun _ _ h => h 0 (by simp)) (fun _ h => h 0) i
  --> u : ∫ (x : Cfg), H (lift x 0) * Jp f (ω, x) ∂qu ω - mK ↑(ω f) * ∫ (x : Cfg), H (lift x 0) ∂qu ω ≤ wt 3 (ω f) (cnd (env ω) f) * Q (own 3 1 f) ω + ws 3 (ω f) * ∑ s ∈ {0}, Q (src 3 1 s) ω
  simp [wt, ws, -tsub_le_iff_right] at u
  --> u : … ≤ (fW 3 ↑(ω f))⁻¹ * Q (own 3 1 f) ω + Q (src 3 1 0) ω
  linear_combination le_min (sub_le_iff_le_add.2 u) ((sub_le_self _ s0).trans (i.le (.const sAdvMax) fun θ => by
    --> θ : Cfg  ⊢ -(H (lift θ 0) * hh (ω f) ↑(xi f θ)) ≤ sAdvMax
    unfold sAdvMax; nlinarith only [n1, n3 (ω f) (xi f θ), (h4 θ).1.1, (h4 θ).1.2])) + Q (src 3 1 0) ω * (one_le_div k0).2 (mK_mem (ω' f)).1 +
    mul_le_mul (le_max_right 0 (mK (ω f) - mK (ω' f))) sl (integral_nonneg (h4 · |>.1.1)) (by simp)

theorem root (hs : fSide < 2) (G) (hG : ∀ ω, Gk (env ω) 0 0 ≤ G) : ∃ adv R, Dens adv ∧ (∀ e ω, adv e ω ≤ sAdvMax) ∧ (∀ e, ∫ ω, fW 3 (ω e) * adv e ω ∂Pr ≤ sAdv) ∧
    BM R ∧ ∫ ω, R ω ∂Pr ≤ ∫ θ, Trial.goal (θ 0).toReal ∂XY.state + sRoot G ∧ ∀ᵐ ω ∂Pr, ∀ ω',
      Trial.goalMean (Gk (env ω') 0 0) ≤ R ω + ∑' f, (adv f ω + fSlope * max 0 (mK (ω f) - mK (ω' f))) * gam (env ω') (flow 0) f ^ 2 := by
  have p := own_nonneg (i := 3) (by decide) rec1
  --> p : ∀ (e : Bond) (p : Pt), 0 ≤ own 3 1 e p
  obtain ⟨a, d, h⟩ := (cov_own 3 1).dens p
  --> a : Bond → Ω → ℝ;  d : Dens a;  h : ∀ᵐ (ω : Ω) ∂Pr, ∀ (e : Bond), a e ω = Q (own 3 1 e) ω
  have m := (((mean_wall 0).Q.mul (b := 8)).add ((mean_src (i := 3) (by decide) rec1 0).Q.div (mK_pos 0).le))
  --> m : Mean Pr (fun x => 8 * Q (wall 0) x + Q (src 3 1 0) x / mK 0) (8 * dWall 1 + sSrc 3 1 / mK 0)
  have b : BM fun θ : Cfg => goal (lift θ 0) := by unfold goal; bm
  have b' := b.comp (measurable_snd (α := Ω))
  --> b' : BM fun b => goal (lift b.2 0)
  have i := HasInt.add ⟨bm_Q b', (int_Q b').trans (int_snd b)⟩ (.add (.const 1e-16) (.mul ⟨m.1, rfl⟩ G))
  --> i : HasInt Pr (fun x => Q (fun b => goal (lift b.2 0)) x + (1e-16 + G * (8 * Q (wall 0) x + Q (src 3 1 0) x / mK 0))) (∫ (θ : Cfg), goal (lift θ 0) ∂XY.state + (1e-16 + G * ∫ (x : Ω), 8 * Q (wall 0) x + Q (src 3 1 0) x / mK 0 ∂Pr))
  have G0 := (gam_nonneg ..).trans (hG 0)
  --> G0 : 0 ≤ G
  have k e := ((BM.label (fun j => (fW 3 j)⁻¹) (measurable_pi_apply e)).mul (d.1 e)).min (.const sAdvMax)
  --> k : ∀ (e : Bond), BM fun a_1 => min ((fW 3 ↑(a_1 e))⁻¹ * a e a_1) sAdvMax
  refine ⟨_, _, ⟨k, fun e ω => le_min (by positivity [d.2 e ω, fW_pos 3 (ω e)]) (div_nonneg Trial.Spec.neg.1 zero_le_two), by simp [d.3]⟩,
    by simp, fun e => ?_, i.1, by grw [i.2, m.3]; rfl, ?_⟩
  --> e : Bond  ⊢ ∫ (ω : Ω), fW 3 ↑(ω e) * min ((fW 3 ↑(ω e))⁻¹ * a e ω) sAdvMax ∂Pr ≤ sAdv
  · have m := (mean_own 3 rec1 e).Q
    --> m : Mean Pr (Q (own 3 1 e)) (sOwn 3 1)
    refine (integral_mono_ae ((BM.label (fW 3 ·) (measurable_pi_apply e)).mul (k e)).integrable m.1.integrable (h.mono fun ω h => ?_)).trans m.3
    --> ω : Ω;  h : ∀ (e : Bond), a e ω = Q (own 3 1 e) ω
    --> ⊢ (fun a_1 => fW 3 ↑(a_1 e) * min ((fW 3 ↑(a_1 e))⁻¹ * a e a_1) sAdvMax) ω ≤ Q (own 3 1 e) ω
    exact (le_inv_mul_iff₀ (fW_pos ..)).1 (by simp [h])
  --> ⊢ ∀ᵐ (ω : Ω) ∂Pr, ∀ (ω' : Ω), goalMean (Gk (env ω') 0 0) ≤ Q (fun b => goal (lift b.2 0)) ω + (1e-16 + G * (8 * Q (wall 0) ω + Q (src 3 1 0) ω / mK 0)) + ∑' (f : Bond), (min ((fW 3 ↑(ω f))⁻¹ * a f ω) sAdvMax + …) * ((gam (env ω')) (flow 0)).fn f ^ 2
  · filter_upwards [h, good] with ω h hω ω'
    --> ω : Ω;  h : ∀ (e : Bond), a e ω = Q (own 3 1 e) ω;  hω : Good ω;  ω' : Ω
    have := m.2 ω
    --> this : 0 ≤ 8 * Q (wall 0) ω + Q (src 3 1 0) ω / mK 0
    simp only [h]; /-> ⊢ goalMean (Gk (env ω') 0 0) ≤ … + ∑' (f : Bond), (min ((fW 3 ↑(ω f))⁻¹ * Q (own 3 1 f) ω) sAdvMax + …) * ((gam (env ω')) (flow 0)).fn f ^ 2 -/ grw [root_qu hs hω, hG]

def ld (e : Bond) (p : Pt) : ℝ := load (p.1 e) (xi e p.2)
@[fun_prop] theorem bm_ld (e) : BM (ld e) := bm_lab (fun j (p : Pt) => load j (xi e p.2)) (fun j =>
  ⟨(Trial.Spec.meas_load j).comp (by bm), _, fun _ => (abs_of_nonneg (Trial.Spec.load_mem _ _).1).trans_le (Trial.Spec.load_mem _ _).2⟩) (by fun_prop)
theorem one0 {i f K} {V : ℝ → ℝ} (hω : Good ω) (c : Cert kk i (ω f) (cnd (env ω) f) 0 fun _ => V) (m : HasInt (qu ω) (fun θ => V (xi f θ)) K) (hi : i < 4 := by decide) :
    K ≤ wt i (ω f) (cnd (env ω) f) * Q (own i 1 f) ω := by simpa using one' (B := ∅) hi (by simp) hω c (.const 0) (fun _ _ _ => rfl) (by simp [pi_nonneg]) m
theorem own_le_var {r} (hr : 0 < r) (f ω) : Q (own 0 r f) ω ≤ Q (var r f) ω := ((cov_own 0 r).Q f ω).le ((cov_var r).Q f ω) fun θ => by
  --> ⊢ own 0 r f (ω, θ) ≤ var r f (ω, θ)
  unfold var; /-> ⊢ own 0 r f (ω, θ) ≤ own 0 r f (ω, θ) + own 1 1 f (ω, θ) + 9 / 32 * fY * pair f (ω, θ) -/ nlinarith [(mean_own 1 rec1 f).2 (ω, θ), (mean_pair f).2 (ω, θ), fY_pos]
theorem sq_le (hω : Good ω) (r f) : 9 / 4 * fY * Q (ns 0.05 1.25 f) ω - Q (ld f) ω ≤ wt 0 (ω f) (cnd (env ω) f) * (Q (var r f) ω - Q (own 0 r f) ω) := by
  have p := (mean_pair f).int ω
  --> p : HasInt (qu ω) (fun θ => pair f (ω, θ)) (Q (pair f) ω)
  have h := one0 hω (Trial.Spec.sq _ _ (cnd_env f ω)) (((((cov_ns 0.05 1.25).Q f ω).mul (9 / 4 * fY)).sub ((p.mul (9 / 8 * fY * mK (ω f))).add (.of _ fun θ => ld f (ω, θ)))).congr
    (fun _ => by unfold pair ld dft; field [(mK_pos _).ne']) rfl)
  --> h : 9 / 4 * fY * Q (ns 5e-2 1.25 f) ω - (9 / 8 * fY * mK ↑(ω f) * Q (pair f) ω + ∫ (x : Cfg), ld f (ω, x) ∂qu ω) ≤ wt 1 (ω f) (cnd (env ω) f) * Q (own 1 1 f) ω
  rw [show Q (var r f) ω = _ from ((((cov_own 0 r).Q f ω).add ((cov_own 1 1).Q f ω)).add (p.mul _)).2]
  --> ⊢ … ≤ wt 0 (ω f) (cnd (env ω) f) * (Q (own 0 r f) ω + Q (own 1 1 f) ω + 9 / 32 * fY * Q (pair f) ω - Q (own 0 r f) ω)
  have k := ws_le 0 (ω f) (env ω) f; have := fY_pos; have := (mean_pair f).Q.2 ω
  --> k : 2 * ws 0 (ω f) ≤ (if 0 < 2 then 0.5 else 2) * wt 0 (ω f) (cnd (env ω) f);  this✝ : 0 < fY
  --> this : 0 ≤ Q (pair f) ω
  simp [wt, ws] at h k ⊢; /-> h : 9 / 4 * fY * Q (ns 5e-2 1.25 f) ω ≤ (mK ↑(ω f) + cnd (env ω) f) ^ 2 / cnd (env ω) f * Q (own 1 1 f) ω + …;  k : 2 * mK ↑(ω f) ≤ 0.5 * ((mK ↑(ω f) + cnd (env ω) f) ^ 2 / cnd (env ω) f)  ⊢ 9 / 4 * fY * Q (ns 5e-2 1.25 f) ω ≤ (mK ↑(ω f) + cnd (env ω) f) ^ 2 / cnd (env ω) f * … + Q (ld f) ω -/ linear_combination h + 9 / 16 * fY * Q (pair f) ω * k
theorem var_le (hs : fSide = 2) (hω : Good ω) (f) : 9 / 4 * Q (ns 0.05 1.25 f) ω + (mK (ω f) - Q (Jp f) ω) ≤
    min ((mK (ω f) + cnd (env ω) f) ^ 2 * (Q (var 1 f) ω / cnd (env ω) f)) (mK (ω f) ^ 2 * sVarMax) := by
  have i := (HasInt.const (mK (ω f))).sub (cov_Jp.Q f ω)
  --> i : HasInt (qu ω) (fun x => mK ↑(ω f) - Jp f (ω, x)) (mK ↑(ω f) - Q (Jp f) ω)
  obtain ⟨-, a, -, ⟨r0, r1⟩, -⟩ := Trial.Spec.pos
  --> a : 0 < fAbs;  r0 : 0 < fRmin;  r1 : fRmin ≤ 1
  refine le_min ?_ (((((cov_ns _ _).Q f ω).mul _).add i).le (.const _) fun θ => ?_)
  --> ⊢ … ≤ (mK ↑(ω f) + cnd (env ω) f) ^ 2 * (Q (var 1 f) ω / cnd (env ω) f)
  · have h := one0 hω (Trial.Spec.main _ _ (cnd_env f ω)) ((i.add ((HasInt.of _ fun θ => ld f (ω, θ)).mul fRmin⁻¹)).congr (by simp [fSign, hs, Jp, ld, inv_mul_eq_div]) rfl)
    --> h : mK ↑(ω f) - Q (Jp f) ω + fRmin⁻¹ * ∫ (x : Cfg), ld f (ω, x) ∂qu ω ≤ wt 0 (ω f) (cnd (env ω) f) * Q (own 0 1 f) ω
    have k := sq_le hω 1 f
    --> k : 9 / 4 * fY * Q (ns 5e-2 1.25 f) ω - Q (ld f) ω ≤ wt 0 (ω f) (cnd (env ω) f) * (Q (var 1 f) ω - Q (own 0 1 f) ω)
    have : 0 ≤ Q (ld f) ω := integral_nonneg fun _ => (Trial.Spec.load_mem _ _).1
    have n : 0 ≤ Q (ns 0.05 1.25 f) ω := by unfold Q ns nn; /-> ⊢ 0 ≤ ∫ (θ : Cfg), ∑ g ∈ nb f, (T (tips f \ tips g) (dft f) (ω, θ) ^ 2 / 2 + 5e-2 * T (tips f ∩ tips g) (dft f) (ω, θ) ^ 2 + 1.25 * d1 f (ω, θ) ^ 2) ∂qu ω -/ positivity
    simp [wt, fY, hs] at h k; /-> h : … ≤ (mK ↑(ω f) + cnd (env ω) f) ^ 2 / cnd (env ω) f * Q (own 0 1 f) ω;  k : 9 / 4 * (fAbs + 1) * Q (ns 5e-2 1.25 f) ω ≤ (mK ↑(ω f) + cnd (env ω) f) ^ 2 / cnd (env ω) f * (Q (var 1 f) ω - Q (own 0 1 f) ω) + Q (ld f) ω -/ linear_combination h + k + 9 / 4 * fAbs * n + Q (ld f) ω * (one_le_inv₀ r0).2 r1
  --> θ : Cfg  ⊢ 9 / 4 * ns 5e-2 1.25 f (ω, θ) + (mK ↑(ω f) - Jp f (ω, θ)) ≤ mK ↑(ω f) ^ 2 * sVarMax
  have k := mK_pos (ω f); have k0 := mK_pos 0; have s := Trial.Spec.sup (ω f); have c := (mK_mem (ω f)).1
  --> k : 0 < mK ↑(ω f);  k0 : 0 < mK 0
  --> s : ∀ (t : Angle), |J (ω f) t| ≤ fCur * mK ↑(ω f) ∧ |hh (ω f) t| ≤ fCurv * (mK ↑(ω f) + 2 * mK 0) ^ 2
  --> c : mK 0 ≤ mK ↑(ω f)
  have t A : T A (dft f) (ω, θ) ^ 2 ≤ (mK (ω f) * (2 * π + fCur)) ^ 2 := by
    grw [← sq_abs, abs_T_le (c := mK (ω f) * (2 * π + fCur)) fun θ => by grw [dft, dd, abs_sub, (s _).1, abs_mul, abs_xi, abs_of_pos k]; /-> ⊢ mK ↑(ω f) * (2 * π) + fCur * mK ↑(ω f) ≤ mK ↑(ω f) * (2 * π + fCur) -/ linarith]
  have : 0 ≤ fCurv := nonneg_of_mul_nonneg_left ((abs_nonneg _).trans (s 0).2) (by positivity)
  unfold ns nn d1 sVarMax
  --> ⊢ 9 / 4 * ∑ g ∈ nb f, (T (tips f \ tips g) (dft f) (ω, θ) ^ 2 / 2 + 5e-2 * T (tips f ∩ tips g) (dft f) (ω, θ) ^ 2 + 1.25 * T (tips f) (dft f) (ω, θ) ^ 2) + (mK ↑(ω f) - Jp f (ω, θ)) ≤ mK ↑(ω f) ^ 2 * (9 * fCurv + 45 * (2 * π + fCur) ^ 2)
  grw [t, t, t, sum_const, nsmul_eq_mul, ← card_erase_add_one (self_nb f), card_nb, Jp, sub_sub_cancel, le_of_abs_le (s _).2, c]
  --> ⊢ 9 / 4 * (↑(10 + 1) * ((mK ↑(ω f) * (2 * π + fCur)) ^ 2 / 2 + 5e-2 * (mK ↑(ω f) * (2 * π + fCur)) ^ 2 + 1.25 * (mK ↑(ω f) * (2 * π + fCur)) ^ 2)) + fCurv * (mK ↑(ω f) + 2 * mK ↑(ω f)) ^ 2 ≤ …
  linear_combination sq_nonneg ((2 * π + fCur) * mK (ω f)) * 0.45

variable (S : Finset Bond) (c : Bond → ℝ)
theorem bm_WW (a b) : BM fun p : Pt => ⟪apx.W a p.1, apx.W b p.1⟫ := ⟨((apx.fine.1 a).1.inner (apx.fine.1 b).1).measurable,
    ((bm_W a).mul (bm_W b)).2.imp fun _ h p => (abs_real_inner_le_norm ..).trans (le_of_abs_le (h p))⟩
def kerZ (a b : Bond) : ℝ := 3 * ∫ p, apx.z a p * apx.z b p + (11 * c0) ^ 2 * ⟪apx.W a p.1, apx.W b p.1⟫ ∂joint
theorem int_kerZ : HasInt joint (fun p => 3 * ((∑ a ∈ S, c a * apx.z a p) ^ 2 + (11 * c0) ^ 2 * ‖∑ a ∈ S, c a • apx.W a p.1‖ ^ 2))
    (∑ a ∈ S, ∑ b ∈ S, c a * kerZ a b * c b) := by
  simp only [mul_right_comm (c _) (kerZ ..)]
  --> ⊢ HasInt joint … (∑ x ∈ S, ∑ x_1 ∈ S, c x * c x_1 * kerZ x x_1)
  refine .congr (.sum S fun a _ => .sum S fun b _ => .mul (.mul ⟨.add (by bm) (.mul (.const _) (bm_WW a b)), rfl⟩ _) _) (fun p => ?_) rfl
  --> p : Ω × Cfg
  --> ⊢ … = ∑ i ∈ S, ∑ i_1 ∈ S, c i * c i_1 * (3 * (apx.z i p * apx.z i_1 p + (11 * c0) ^ 2 * ⟪apx.W i p.1, apx.W i_1 p.1⟫))
  rw [sq, sum_mul_sum, ← real_inner_self_eq_norm_sq, sum_inner]
  --> ⊢ 3 * (∑ i ∈ S, ∑ j ∈ S, c i * apx.z i p * (c j * apx.z j p) + (11 * c0) ^ 2 * ∑ i ∈ S, ⟪c i • apx.W i p.1, ∑ a ∈ S, c a • apx.W a p.1⟫) = …
  simp only [inner_sum, real_inner_smul_left, inner_smul_right, mul_sum, ← sum_add_distrib]; congr! 2; /-> x✝¹ : Bond;  a✝¹ : x✝¹ ∈ S;  x✝ : Bond;  a✝ : x✝ ∈ S  ⊢ 3 * (c x✝¹ * apx.z x✝¹ p * (c x✝ * apx.z x✝ p) + (11 * c0) ^ 2 * (c x✝ * (c x✝¹ * ⟪apx.W x✝¹ p.1, apx.W x✝ p.1⟫))) = c x✝¹ * c x✝ * (3 * (apx.z x✝¹ p * apx.z x✝ p + (11 * c0) ^ 2 * ⟪apx.W x✝¹ p.1, apx.W x✝ p.1⟫)) -/ ring
theorem two_le : two.choose ≤ c0 ^ 2 := (sqrt_le_left c0_nonneg).1 (by unfold c0; /-> ⊢ √⋯.choose ≤ max ⋯.choose √⋯.choose -/ apply le_max_right)
theorem quad_qu (hω : Good ω) {u v} (hu : u = ∑ a ∈ S, c a • del a) (hv : v = gam (env ω) u) :
    ∫ θ, (∑ a ∈ S, c a * xi a θ) ^ 2 + 4 * π * ∑ a ∈ S, c a * grad (fun s => wall s (ω, θ) * ⟪flow s, v⟫) a -
      3 * ((∑ a ∈ S, c a * apx.z a (ω, θ)) ^ 2 + (11 * c0) ^ 2 * ‖∑ a ∈ S, c a • apx.W a ω‖ ^ 2) ∂qu ω ≤
      2 * ⟪u, v⟫ + 9 / 4 * qf (fun g => Q (ns 0.05 1.25 g) ω) v - qf (fun g => Q (Jp g) ω) v := by
  obtain ⟨f, f1, f2, f3⟩ := two.choose_spec ω hω S c v (∑ a ∈ S, c a • apx.W a ω) (fun θ => ∑ a ∈ S, c a * apx.z a (ω, θ)) 0 0 (hu ▸ hv) (by bm) (by
    --> ⊢ (v - ∑ a ∈ S, c a • apx.W a ω, fun θ => ∑ a ∈ S, c a * xi a θ - ∑ a ∈ S, c a * apx.z a (ω, θ)) ∈ Rep ω
    convert sum_mem (t := S) fun a _ => (Rep ω).smul_mem (c a) (apx.mem a ω) using 1; /-> ⊢ … = ∑ c_1 ∈ S, c c_1 • ((gam (env ω)) (del c_1) - apx.W c_1 ω, fun θ => xi c_1 θ - apx.z c_1 (ω, θ)) -/ ext <;> simp [hv, hu, Prod.fst_sum, Prod.snd_sum, mul_sub])
  --> f : L2 → ℝ;  f1 : Continuous f
  --> f2 : f v ≤ 9 / 4 * qf (fun g => Q (ns 5e-2 1.25 g) ω) (v - 0 • del 0) + 3 * ∫ (θ : Cfg), (∑ a ∈ S, c a * apx.z a (ω, θ) - 0 * d1 0 (ω, θ)) ^ 2 ∂qu ω + ⋯.choose * ‖∑ a ∈ S, c a • apx.W a ω‖ ^ 2
  --> f3 : ∀ w ∈ Sp, ∫ (θ : Cfg), (∑ a ∈ S, c a * xi a θ - cur w (ω, θ) - 0 * dft 0 (ω, θ)) ^ 2 ∂qu ω ≤ f w
  have i := HasInt.of (qu ω) (fun θ => (∑ a ∈ S, c a * xi a θ) ^ 2 + 4 * π * ∑ a ∈ S, c a * grad (fun s => wall s (ω, θ) * ⟪flow s, v⟫) a) (by unfold grad; /-> ⊢ BM fun θ => (∑ a ∈ S, c a * xi a θ) ^ 2 + 4 * π * ∑ a ∈ S, c a * (… (tip a) - (fun s => wall s (ω, θ) * ⟪flow s, v⟫) a.1) -/ bm)
  --> i : HasInt (qu ω) (fun θ => (∑ a ∈ S, c a * xi a θ) ^ 2 + 4 * π * ∑ a ∈ S, c a * grad (fun s => wall s (ω, θ) * ⟪flow s, v⟫) a) (∫ (x : Cfg), (∑ a ∈ S, c a * xi a x) ^ 2 + 4 * π * ∑ a ∈ S, c a * grad (fun s => wall s (ω, x) * ⟪flow s, v⟫) a ∂qu ω)
  have A := le_of_apx (v := v) (hv ▸ gam_mem _ _) (S.biUnion tips) (fun w => f w - qf (fun g => Q (Jp g) ω) w) (f1.sub (continuous_qf (bm_int _ (cov_Jp.bm2 ω))))
      (a := (fun {a} (_ : HasInt _ _ a) => a) i - 2 * ⟪u, v⟫) fun w hw e => by
    --> w : L2;  hw : w ∈ Sp;  e : ∀ s ∈ S.biUnion tips, ⟪flow s, w⟫ = ⟪flow s, v⟫
    --> ⊢ (fun {a} x => a) i - 2 * ⟪u, v⟫ ≤ f w - qf (fun g => Q (Jp g) ω) w
    have j s θ : jump s (fun φ => 2 * ∑ a ∈ S, c a * grad φ a - cur w (ω, ang φ)) θ = ∑ a ∈ S, 4 * π * c a * dsite s a := by
      simp [jump, mul_sum, ← sum_sub_distrib, dsite_apply, grad, update_apply]; congr! 1; /-> x✝ : Bond;  a✝ : x✝ ∈ S  ⊢ 2 * (c x✝ * ((if tip x✝ = s then π else lift θ (tip x✝)) - if x✝.1 = s then π else lift θ x✝.1)) - 2 * (c x✝ * ((if tip x✝ = s then -π else lift θ (tip x✝)) - if x✝.1 = s then -π else lift θ x✝.1)) = 4 * π * c x✝ * ((if tip x✝ = s then 1 else 0) - if x✝.1 = s then 1 else 0) -/ split_ifs <;> ring
    have t a (h : a ∈ S) : a.1 ∈ S.biUnion tips ∧ tip a ∈ S.biUnion tips := by constructor <;> exact mem_biUnion.2 ⟨a, h, by simp [tips]⟩
    generalize S.biUnion tips = B at e t
    --> B : Finset Site;  e : ∀ s ∈ B, ⟪flow s, w⟫ = ⟪flow s, v⟫;  t : ∀ a ∈ S, a.1 ∈ B ∧ tip a ∈ B
    grw [← f3 w hw, ← add_zero (_ - 2 * _)]
    --> ⊢ (fun {a} x => a) i - 2 * ⟪u, v⟫ + 0 ≤ ∫ (θ : Cfg), (∑ a ∈ S, c a * xi a θ - cur w (ω, θ) - 0 * dft 0 (ω, θ)) ^ 2 ∂qu ω - qf (fun g => Q (Jp g) ω) w
    refine ((i.sub (.const _)).add (ibp hω hw (((Der'.sum S fun a => (Der'.grad hw a).smul (c a)).smul 2).sub (.cur hw ω)) B fun s h θ => ?_)).le
      ((HasInt.of _ _).sub (.qf (f := 1) hw fun g => (cov_Jp.Q g ω).congr (fun _ => one_mul _) rfl)) fun θ => ?_
    --> s : Site;  h : s ∉ B;  θ : Cfg
    --> ⊢ ⟪flow s, w⟫ * jump s (fun φ => 2 * ∑ i ∈ S, c i * grad φ i - cur w (ω, ang φ)) θ = 0
    · rw [j, sum_eq_zero fun a k => ?_, mul_zero]; rw [dsite_apply, grad]; clear * - h k t; /-> a : Bond;  k : a ∈ S  ⊢ 4 * π * c a * ((if tip a = s then 1 else 0) - if a.1 = s then 1 else 0) = 0 -/ grind
    --> θ : Cfg
    --> ⊢ (∑ a ∈ S, c a * xi a θ) ^ 2 + 4 * π * ∑ a ∈ S, c a * grad (fun s => wall s (ω, θ) * ⟪flow s, v⟫) a - 2 * ⟪u, v⟫ + (2 * ∑ i ∈ S, c i * w.fn i - qf (fun x => Jp x (ω, ang (lift θ))) w - (2 * ∑ i ∈ S, c i * grad (lift θ) i - cur w (ω, ang (lift θ))) * cur w (ω, θ) - ∑ s ∈ B, ⟪flow s, w⟫ * jump s (fun φ => 2 * ∑ i ∈ S, c i * grad φ i - cur w (ω, ang φ)) θ * wall s (ω, θ)) ≤ … - 1 θ * qf (fun x => Jp x (ω, θ)) w
    have a : ⟪u, v⟫ = ∑ a ∈ S, c a * w a := by
      rw [hu, sum_inner]; congr! 1 with a h; rw [eq_of_pot (sp_le hw) (w := v) (hv ▸ gam_mem _ _) (by simp [tips, e, t a h])]; /-> a : Bond;  h : a ∈ S  ⊢ ⟪c a • del a, v⟫ = c a * v.fn a -/ simp [inner_smul_left]
    have b : ∑ s ∈ B, ⟪flow s, w⟫ * (∑ a ∈ S, 4 * π * c a * dsite s a) * wall s (ω, θ) = 4 * π * ∑ a ∈ S, c a * grad (fun s => wall s (ω, θ) * ⟪flow s, v⟫) a := by
      simp only [mul_sum, sum_mul]; rw [sum_comm]; congr! 1 with a h; simp [dsite_apply, grad, mul_sub, sub_mul, t a h, e]; /-> a : Bond;  h : a ∈ S  ⊢ ⟪flow (tip a), v⟫ * (4 * π * c a) * wall (tip a) (ω, θ) - ⟪flow a.1, v⟫ * (4 * π * c a) * wall a.1 (ω, θ) = 4 * π * (c a * (wall (tip a) (ω, θ) * ⟪flow (tip a), v⟫)) - 4 * π * (c a * (wall a.1 (ω, θ) * ⟪flow a.1, v⟫)) -/ ring
    simp only [j, a, b, ang_lift, xi, Pi.one_apply]; /-> ⊢ (∑ a ∈ S, c a * grad (lift θ) a) ^ 2 + … - 2 * ∑ a ∈ S, c a * w.fn a + (2 * ∑ a ∈ S, c a * w.fn a - qf (fun x => Jp x (ω, θ)) w - (2 * ∑ a ∈ S, c a * grad (lift θ) a - cur w (ω, θ)) * cur w (ω, θ) - 4 * π * ∑ a ∈ S, c a * grad (fun s => wall s (ω, θ) * ⟪flow s, v⟫) a) ≤ (∑ a ∈ S, c a * grad (lift θ) a - cur w (ω, θ) - 0 * dft 0 (ω, θ)) ^ 2 - 1 * qf (fun x => Jp x (ω, θ)) w -/ linear_combination
  --> A : (fun {a} x => a) i - 2 * ⟪u, v⟫ ≤ f v - qf (fun g => Q (Jp g) ω) v
  rw [(i.sub (((HasInt.of _ _).add (.const _)).mul 3)).2]
  --> ⊢ ∫ (x : Cfg), (∑ a ∈ S, c a * xi a x) ^ 2 + 4 * π * ∑ a ∈ S, c a * grad (fun s => wall s (ω, x) * ⟪flow s, v⟫) a ∂qu ω - 3 * (∫ (x : Cfg), (∑ a ∈ S, c a * apx.z a (ω, x)) ^ 2 ∂qu ω + …) ≤ …
  grw [two_le] at f2; simp only [zero_mul, zero_smul, sub_zero] at f2
  --> f2 : f v ≤ 9 / 4 * qf (fun g => Q (ns 5e-2 1.25 g) ω) v + 3 * ∫ (θ : Cfg), (∑ a ∈ S, c a * apx.z a (ω, θ)) ^ 2 ∂qu ω + c0 ^ 2 * ‖∑ a ∈ S, c a • apx.W a ω‖ ^ 2
  linear_combination A + f2 + 362 * sq_nonneg (c0 * ‖∑ a ∈ S, c a • apx.W a ω‖)

theorem bm_div_cnd {f : Ω → ℝ} (h : BM f) (e) : BM fun ω => f ω / cnd (env ω) e := h.mul (.of_continuous (.inv₀ (by fun_prop) fun _ => (cnd_pos ..).ne'))
theorem quad (hs : fSide = 2) : ∃ err C, Dens err ∧ (∀ e ω, err e ω ≤ mK (ω e) ^ 2 * sVarMax) ∧
    (∀ e, ∫ ω, cnd (env ω) e * (gam (env ω) (del e) e ^ 2 * err e ω) ∂Pr ≤ sVar 1) ∧ AutInv C ∧ PosKer C ∧ (∀ e, C e e ≤ sKer) ∧
    ∀ (S : Finset Bond) (c : Bond → ℝ) (u : L2), u = ∑ a ∈ S, c a • del a → ∫ θ, (∑ a ∈ S, c a * xi a θ) ^ 2 ∂XY.state ≤
      ∫ ω, ⟪u, gam (env ω) u⟫ + ∑' f, err f ω * gam (env ω) u f ^ 2 ∂Pr + ∑ a ∈ S, ∑ b ∈ S, c a * C a b * c b -
        4 * π * ∫ p, ∑ a ∈ S, c a * grad (fun s => wall s p * ⟪flow s, gam (env p.1) u⟫) a ∂joint := by
  have m := mean_var rec1
  --> m : ∀ (e : Bond), Mean joint (var 1 e) (sVar 1)
  obtain ⟨a, d, h⟩ := (cov_var 1).dens (m · |>.2)
  --> a : Bond → Ω → ℝ;  d : Dens a;  h : ∀ᵐ (ω : Ω) ∂Pr, ∀ (e : Bond), a e ω = Q (var 1 e) ω
  have k0 := mK_pos 0
  --> k0 : 0 < mK 0
  have : 0 ≤ fCurv := nonneg_of_mul_nonneg_left ((abs_nonneg _).trans (Trial.Spec.sup 0 0).2) (by positivity)
  have b e := (BM.mul (f := fun ω => (mK (ω e) + cnd (env ω) e) ^ 2) (by bm) (bm_div_cnd (d.1 e) e)).min (g := fun ω => mK (ω e) ^ 2 * sVarMax) (by bm)
  --> b : ∀ (e : Bond), BM fun a_1 => min ((mK ↑(a_1 e) + cnd (env a_1) e) ^ 2 * (a e a_1 / cnd (env a_1) e)) (mK ↑(a_1 e) ^ 2 * sVarMax)
  have D : Dens fun e ω => min ((mK (ω e) + cnd (env ω) e) ^ 2 * (a e ω / cnd (env ω) e)) (mK (ω e) ^ 2 * sVarMax) :=
    ⟨b, fun e ω => by unfold sVarMax; positivity [d.2 e ω, cnd_pos (env ω) e], by simp [d.3, env_comp, cnd_aut]⟩
  have g ω e x : gam (env ω) (del e) e ^ 2 * ((mK (ω e) + cnd (env ω) e) ^ 2 * x) = x := by rw [gam_cnd, ← kap_env, inv_pow, inv_mul_cancel_left₀ (pow_pos (Stein.sum_pos ..) 2).ne']
  refine ⟨_, kerZ, D, by simp, fun e => ?_, fun g a b => ?_, fun S c => (int_kerZ S c).2 ▸ by positivity, fun e => ?_, fun S c u hu => ?_⟩
  --> e : Bond
  --> ⊢ ∫ (ω : Ω), cnd (env ω) e * (((gam (env ω)) (del e)).fn e ^ 2 * min ((mK ↑(ω e) + cnd (env ω) e) ^ 2 * (a e ω / cnd (env ω) e)) (mK ↑(ω e) ^ 2 * sVarMax)) ∂Pr ≤ sVar 1
  · exact (integral_mono_ae (BM.mul (by bm) (.mul (by bmc) (b e))).integrable (m e).Q.1.integrable (h.mono fun ω h => (le_div_iff₀' (cnd_pos ..)).1 (by grw [min_le_left, g, h]))).trans (m e).Q.3
  --> d : Dens a✝;  h : ∀ᵐ (ω : Ω) ∂Pr, ∀ (e : Bond), a✝ e ω = Q (var 1 e) ω
  --> b✝ : ∀ (e : Bond), BM fun a => min ((mK ↑(a e) + cnd (env a) e) ^ 2 * (a✝ e a / cnd (env a) e)) (mK ↑(a e) ^ 2 * sVarMax)
  --> D : Dens fun e ω => min ((mK ↑(ω e) + cnd (env ω) e) ^ 2 * (a✝ e ω / cnd (env ω) e)) (mK ↑(ω e) ^ 2 * sVarMax)
  --> g : Aut;  a b : Bond  ⊢ kerZ (g.bond a) (g.bond b) = kerZ a b
  · have m : BM fun p : Pt => ⟪apx.W a p.1, apx.W b p.1⟫ := bm_WW a b
    unfold kerZ; rw [← int_act g (((bm_z a).mul (bm_z b)).add (.mul (.const _) m))]; /-> ⊢ 3 * ∫ (p : Ω × Cfg), apx.z (g.bond a) p * apx.z (g.bond b) p + (11 * c0) ^ 2 * ⟪apx.W (g.bond a) p.1, apx.W (g.bond b) p.1⟫ ∂joint = 3 * ∫ (p : Ω × Cfg), apx.z a (act g p) * apx.z b (act g p) + (11 * c0) ^ 2 * ⟪apx.W a (act g p).1, apx.W b (act g p).1⟫ ∂joint -/ simp [apx.cov.2]
  --> e : Bond  ⊢ kerZ e e ≤ sKer
  · have := (int_kerZ {e} 1).le (.mul ⟨bm_far e, rfl⟩ (3 / mK 0)) fun p => by
      --> p : Ω × Cfg
      --> ⊢ 3 * ((∑ a ∈ {e}, 1 a * apx.z a p) ^ 2 + (11 * c0) ^ 2 * ‖∑ a ∈ {e}, 1 a • apx.W a p.1‖ ^ 2) ≤ 3 / mK 0 * far e p
      have := mK_pos (p.1 e); grw [← far_ge, two2, ← sq_nonneg (_ - _), zero_div, ← (mK_mem _).1]; simp; field_simp; /-> this : 0 < mK ↑(p.1 e)  ⊢ apx.z e p ^ 2 + 11 ^ 2 * c0 ^ 2 * ‖apx.W e p.1‖ ^ 2 ≤ apx.z e p ^ 2 + 11 ^ 2 * c0 ^ 2 * ‖apx.W e p.1‖ ^ 2 -/ rfl
    --> this : ∑ a ∈ {e}, ∑ b ∈ {e}, 1 a * kerZ a b * 1 b ≤ 3 / mK 0 * ∫ (x : Pt), far e x ∂joint
    grw [(mean_far e).3] at this; simp at this; unfold sKer; /-> this : kerZ e e ≤ 3 / mK 0 * sFar  ⊢ kerZ e e ≤ 3 * sFar / mK 0 -/ linear_combination this
  --> S : Finset Bond;  c : Bond → ℝ;  u : L2;  hu : u = ∑ a ∈ S, c a • del a
  --> ⊢ … ≤ ∫ (ω : Ω), ⟪u, (gam (env ω)) u⟫ + ∑' (f : Bond), min ((mK ↑(ω f) + cnd (env ω) f) ^ 2 * (a f ω / cnd (env ω) f)) (mK ↑(ω f) ^ 2 * sVarMax) * ((gam (env ω)) u).fn f ^ 2 ∂Pr + ∑ a ∈ S, ∑ b ∈ S, c a * kerZ a b * c b - …
  have w : BM fun p : Pt => ∑ a ∈ S, c a * grad (fun s => wall s p * ⟪flow s, gam (env p.1) u⟫) a := by unfold grad; /-> ⊢ BM fun p => ∑ a ∈ S, c a * (… (tip a) - (fun s => wall s p * ⟪flow s, (gam (env p.1)) u⟫) a.1) -/ bm
  have z : BM fun θ => (∑ a ∈ S, c a * xi a θ) ^ 2 := by bm
  have i := (HasInt.add ⟨z.comp measurable_snd, int_snd z⟩ (.mul ⟨w, rfl⟩ (4 * π))).sub (int_kerZ S c)
  --> i : HasInt joint (fun x => (∑ a ∈ S, c a * xi a x.2) ^ 2 + 4 * π * ∑ a ∈ S, c a * grad (fun s => wall s x * ⟪flow s, (gam (env x.1)) u⟫) a - 3 * ((∑ a ∈ S, c a * apx.z a x) ^ 2 + (11 * c0) ^ 2 * ‖∑ a ∈ S, c a • apx.W a x.1‖ ^ 2)) (∫ (θ : Cfg), (∑ a ∈ S, c a * xi a θ) ^ 2 ∂XY.state + 4 * π * ∫ (x : Pt), ∑ a ∈ S, c a * grad (fun s => wall s x * ⟪flow s, (gam (env x.1)) u⟫) a ∂joint - ∑ a ∈ S, ∑ b ∈ S, c a * kerZ a b * c b)
  linear_combination -(int_Q i.1).trans i.2 + integral_mono_ae (μ := Pr) (bm_Q i.1).integrable ((BM.inner_gam u u measurable_env).add (D.bm_tsum (V := fun ω => gam (env ω) u))).integrable (by
    --> ⊢ (Q fun x => (∑ a ∈ S, c a * xi a x.2) ^ 2 + 4 * π * ∑ a ∈ S, c a * grad (fun s => wall s x * ⟪flow s, (gam (env x.1)) u⟫) a - 3 * ((∑ a ∈ S, c a * apx.z a x) ^ 2 + (11 * c0) ^ 2 * ‖∑ a ∈ S, c a • apx.W a x.1‖ ^ 2)) ≤ᵐ[Pr] fun a_1 => ⟪u, (gam (env a_1)) u⟫ + ∑' (f : Bond), min ((mK ↑(a_1 f) + cnd (env a_1) f) ^ 2 * (a f a_1 / cnd (env a_1) f)) (mK ↑(a_1 f) ^ 2 * sVarMax) * ((gam (env a_1)) u).fn f ^ 2
    filter_upwards [h, good] with ω h hω
    --> ω : Ω;  h : ∀ (e : Bond), a e ω = Q (var 1 e) ω;  hω : Good ω
    --> ⊢ Q (fun x => …) ω ≤ ⟪u, (gam (env ω)) u⟫ + ∑' (f : Bond), min ((mK ↑(ω f) + cnd (env ω) f) ^ 2 * (a f ω / cnd (env ω) f)) (mK ↑(ω f) ^ 2 * sVarMax) * ((gam (env ω)) u).fn f ^ 2
    linear_combination quad_qu S c hω hu rfl + hasSum_le (fun f => by rw [h, kap_env]; /-> f : Bond  ⊢ 9 / 4 * (Q (ns 5e-2 1.25 f) ω * ((gam (env ω)) u).fn f ^ 2) + (mK ↑(ω f) * ((gam (env ω)) u).fn f ^ 2 - Q (Jp f) ω * ((gam (env ω)) u).fn f ^ 2) ≤ min ((mK ↑(ω f) + cnd (env ω) f) ^ 2 * (Q (var 1 f) ω / cnd (env ω) f)) (mK ↑(ω f) ^ 2 * sVarMax) * ((gam (env ω)) u).fn f ^ 2 -/ linear_combination gam (env ω) u f ^ 2 * var_le hs hω f)
      ((((cov_ns 0.05 1.25).hasSum ω (gam (env ω) u)).mul_left (9 / 4)).add ((hasSum_kap_gam_sq (env ω) u).sub (cov_Jp.hasSum ω (gam (env ω) u)))) (D.hasSum ω (gam (env ω) u)))
end Stein
end Mag
end
end

section -- Stein.Tilt
/-! The variance of a bond whose weight is changed to a Gaussian by a factor R ≤ 1. -/
noncomputable section
namespace Mag.Stein
open MeasureTheory Real Function Finset Numerics RealInnerProductSpace Mag.Trial
open XY (Cfg eta bonds mem_bonds)
seal XY.bonds

def HasInt.val {P : Measure Cfg} {f a} (_ : HasInt P f a) : ℝ := a
def off (x : Env) (e : Bond) : L2 := gam x (del e) - gam x (del e) e • del e
theorem off_sq (x e f) : off x e f ^ 2 = if f = e then 0 else gam x (del e) f ^ 2 := by split <;> simp [off, *]
theorem hasSum_off' (x : Env) (e) : HasSum (fun f => kap (x f) * off x e f ^ 2) (cnd x e / (kap (x e) + cnd x e) ^ 2) := by simpa [off_sq] using hasSum_off x e
theorem abs_sign : |fSign| = 1 := by unfold fSign; /-> ⊢ |if fSide = 2 then 1 else -1| = 1 -/ split <;> simp
theorem mix_abs {a b p q M : ℝ} (h : p ∈ Set.Icc 0 1) (k : q ∈ Set.Icc 0 1) : |a| ≤ M → |b| ≤ M → |a - b| ≤ M → |p * a - q * b| ≤ M := by
  simp only [abs_le, Set.mem_Icc, and_imp] at *; intros; /-> h : 0 ≤ p ∧ p ≤ 1;  k : 0 ≤ q ∧ q ≤ 1;  a✝⁵ : -M ≤ a;  a✝⁴ : a ≤ M;  a✝³ : -M ≤ b;  a✝² : b ≤ M;  a✝¹ : -M ≤ a - b;  a✝ : a - b ≤ M  ⊢ -M ≤ p * a - q * b ∧ p * a - q * b ≤ M -/ cases le_total p q <;> constructor <;> nlinarith

variable [Lab] [Defect.Spec] [Trial.Spec]
def side (r ρ : ℝ) (e : Bond) (p : Pt) : ℝ := ∑ s ∈ tips e, src 0 r s p + bad 0 r ρ e p + fBad 4 * kk 4 (p.1 e) (xi e p.2)
def rem (k : ℝ) (e : Bond) (p : Pt) : ℝ :=
  3 * fY * far e p + ∑ s ∈ tips e, ((4 * (π + fCur)) * (sMm k (p.1 e) / (mK (p.1 e) + 2 * mK 0)) * wall s p + wall s p ^ 2 / (16 * mK 0 * fAbs))
@[fun_prop] theorem bm_side (r ρ e) : BM (side r ρ e) := by unfold side src bad near; /-> ⊢ BM fun p => ∑ s ∈ tips e, ((∑ k ∈ range dCuts, (∑ g ∈ bonds {s}, (T (tips g) (big (dCut k) g) p + |d1 g p|) ^ 2 / mK ↑(p.1 g)) / fL 0 k 1) / (4 * r) + 2 * fSup 0 * wall s p) + ((ρ * ∑ k ∈ range dCuts, 1 / fL 0 k 1) / (4 * r) * far e p + r * fBad 0 * kk 4 (p.1 e) (xi e p.2)) + fBad 4 * kk 4 (p.1 e) (xi e p.2) -/ bm
@[fun_prop] theorem bm_rem (k e) : BM (rem k e) := .add (by bm) (.sum _ fun _ _ => .add (.mul (.label (fun j => 4 * (π + fCur) * (sMm k j / (mK j + 2 * mK 0))) (X := fun p : Pt => p.1 e) (by fun_prop)) (by bm)) (by bm))
theorem fCur_nonneg : 0 ≤ fCur := nonneg_of_mul_nonneg_left ((abs_nonneg _).trans (Trial.Spec.sup 0 0).1) (mK_pos _)
theorem fBad_four : 0 ≤ fBad 4 := nonneg_of_mul_nonneg_left ((Trial.Spec.load_mem 0 0).elim le_trans) (mK_pos _)
theorem mean_side {r ρ} (hr : 0 < r) (h : 0 ≤ ρ) (e) : ∃ a, Mean joint (side r ρ e) a := by
  have k := Mean.mk (P := joint) (f := fun p => kk 4 (p.1 e) (xi e p.2)) (by bm) (fun _ => Trial.Spec.kk_nonneg ..) le_rfl
  --> k : Mean joint (fun p => kk 4 (p.1 e) (xi e p.2)) (∫ (x : Ω × Cfg), kk 4 (x.1 e) (xi e x.2) ∂joint)
  have := fBad_nonneg four_pos; have := sum_nonneg fun k h => one_div_nonneg.2 (fL_pos (k := k) four_pos h 1).le
  --> this✝ : 0 ≤ fBad 0;  this : 0 ≤ ∑ i ∈ range dCuts, 1 / fL 0 i 1
  exact ⟨_, ((Mean.sum fun s _ => mean_src four_pos ⟨hr.le, rfl⟩ s).add (.add (.mul (mean_far e)) (.mul k))).add (k.mul fBad_four)⟩
def wtd (a : Bond → Ω → ℝ) (f : Bond) (ω : Ω) : ℝ := (mK (ω f) + cnd (env ω) f) ^ 2 / cnd (env ω) f * a f ω
theorem Dens.wtd {a} (h : Dens a) : Dens (wtd a) := ⟨fun e => (bm_div_cnd (by bm) e).mul (h.1 e),
  fun e ω => mul_nonneg (wt_pos 0 ..).le (h.2 ..), by simp [Stein.wtd, h.3, env_comp, cnd_aut]⟩
def step (a : Bond → Ω → ℝ) (k r ρ : ℝ) (e : Bond) (ω : Ω) : ℝ := mK (ω e) * ∑' f, wtd a f ω * off (env ω) e f ^ 2 + Q (side r ρ e) ω / 4 + Q (rem k e) ω

structure Bend (e : Bond) (k r : ℝ) where
  x : Env
  (R R' : ℝ → ℝ)
  der : ∀ t, HasDerivAt R (R' t) t
  cont : Continuous R'
  mem : ∀ t, |t| ≤ 2 * π → R t ∈ Set.Icc 0 1
  rmin : fRmin ≤ r
  range : ∀ g, kap (x g) ∈ Set.Icc (mK 0) (mK mLast)
  low : k ∈ Set.Ioc 0 (kap (x e))
namespace Bend
variable {e f : Bond} {k r ρ : ℝ} (b : Bend e k r) {ω : Ω} {w : L2}
structure Fit (ρ : ℝ) (ω : Ω) : Prop where
  good : Good ω
  tilt : Tilt b.x ω {e} ρ
  lo : ∀ θ, r * (1 - kk 4 (ω e) (xi e θ)) ≤ b.R (xi e θ)
local notation "γ" => gam (x b) (del e) e
local notation "κ" => kap (x b e)
def slip (p : Pt) : ℝ := b.R' (xi e p.2) + b.R (xi e p.2) * (κ * xi e p.2 - JJ e p)
def term (f : Bond) (ω : Ω) : ℝ := fSign * (kap (b.x f) * ∫ θ, b.R (xi e θ) ∂qu ω - ∫ θ, b.R (xi e θ) * Jp f (ω, θ) ∂qu ω) + 9 / 4 * fY * Q (ns 0.05 1.25 f) ω
def Y (w : L2) (ω : Ω) (φ : Fld) : ℝ := (1 - γ * κ) * grad φ e - dot w fun g => if g = e then 0 else JJ g (ω, ang φ)
@[fun_prop] theorem bm_R {α} [MeasurableSpace α] {f : α → ℝ} (h : BM f) : BM fun a => b.R (f a) := h.cont (continuous_iff_continuousAt.2 (b.der · |>.continuousAt))
@[fun_prop] theorem bm_slip : BM b.slip := .add (.cont (by bm) b.cont) (by bm)
def mm (j : ℕ) : ℝ := sMm k j * (κ + cnd b.x e) / (mK j + cnd b.x e)
theorem mm_pos (j) : 0 < b.mm j := by unfold mm sMm; /-> ⊢ 0 < min k (mK j) * (kap ↑(b.x e) + cnd b.x e) / (mK j + cnd b.x e) -/ positivity [mK_pos j, b.low.1, kap_pos (b.x e), cnd_pos b.x e]
theorem mm_le (j) : b.mm j ≤ κ := by
  have c := cnd_pos b.x e; have := kap_pos (b.x e); rw [mm, sMm, div_le_iff₀ (add_pos (mK_pos j) c)]
  --> c : 0 < cnd b.x e;  this : 0 < kap ↑(b.x e)
  --> ⊢ min k (mK j) * (kap ↑(b.x e) + cnd b.x e) ≤ kap ↑(b.x e) * (mK j + cnd b.x e)
  linear_combination κ * min_le_right k (mK j) + cnd b.x e * (min_le_left k (mK j) + b.low.2)
variable {b} in theorem Fit.off (h : b.Fit ρ ω) : ∀ g ≠ e, b.x g = env ω g := by simpa using h.2.1

variable {b} in theorem Fit.le (h : b.Fit ρ ω) : b.mm (ω e) * ((kap (env ω e) + cnd (env ω) e) / (κ + cnd b.x e)) ≤ min κ (kap (env ω e)) := by
  rw [← cnd_congr h.off, kap_env, mm, div_mul_div_cancel₀ (add_pos (mK_pos _) (cnd_pos ..)).ne', mul_div_cancel_right₀ _ (Stein.sum_pos ..).ne']; /-> ⊢ sMm k ↑(ω e) ≤ min (kap ↑(b.x e)) (mK ↑(ω e)) -/ exact min_le_min_right _ b.low.2
theorem term_le (n : f ≠ e) (j) : ∃ G, BM G ∧ ∀ ω ρ, b.Fit ρ ω → ω f = j → b.mm (ω e) * ((b.term f ω + ∫ θ, G θ * b.slip (ω, θ) ∂qu ω) * off b.x e f ^ 2) ≤
    mK (ω e) * (wtd (fun f => Q (var r f)) f ω * off (env ω) e f ^ 2) + b.mm (ω e) * Q (side r ρ e) ω * (kap (b.x f) * off b.x e f ^ 2) := by
  obtain ⟨G, m, h⟩ := one (i := 0) (by decide) b.rmin (card_tips e).le (notMem_singleton.2 n) (singleton_subset_iff.2 (self_nb e))
    (Trial.Spec.main j _ (cnd_mem _ f b.range)) ((Der'.grad (trunc_mem _ _) e).comp b.der b.cont) (.const 0) (fun _ _ h => congrArg _ (dep_grad e h))
    (fun _ _ _ => rfl) fun φ h => ⟨b.mem _ (h.grad e), by simp [pi_nonneg]⟩
  --> G : Cfg → ℝ;  m : BM G
  refine ⟨(tau b.x f e * G ·), by bm, fun ω ρ F l => ?_⟩
  --> ω : Ω;  ρ : ℝ;  F : b.Fit ρ ω;  l : ω f = j
  --> ⊢ b.mm ↑(ω e) * ((b.term f ω + ∫ (θ : Cfg), (fun x => (tau b.x f).fn e * G x) θ * b.slip (ω, θ) ∂qu ω) * (off b.x e).fn f ^ 2) ≤ …
  obtain ⟨N, i, h⟩ := h ω ρ F.1 l F.2 (by simpa [xi] using F.3)
  --> N : Cfg → ℝ;  i : HasInt (qu ω) N 0
  --> h : ∀ (θ : Cfg), b.R (grad (lift θ) e) * (fSign * hh j ↑(xi f θ) + load j (xi f θ) / fRmin) + G θ * (b.R' (grad (lift θ) e) * (trunc (tips f ∪ tips e) (tau b.x f)).fn e + b.R (grad (lift θ) e) * ∑ e_1 ∈ {e}, (tau b.x f).fn e_1 * (kap ↑(b.x e_1) * xi e_1 θ - JJ e_1 (ω, θ))) ≤ N θ + wt 0 j (cnd b.x f) * own 0 r f (ω, θ) + ws 0 j * (∑ s ∈ tips e, src 0 r s (ω, θ) + ∑ e ∈ {e}, bad 0 r ρ e (ω, θ))
  subst l
  --> h : ∀ (θ : Cfg), b.R (grad (lift θ) e) * (fSign * hh (ω f) ↑(xi f θ) + load (ω f) (xi f θ) / fRmin) + … ≤ N θ + wt 0 (ω f) (cnd b.x f) * own 0 r f (ω, θ) + ws 0 (ω f) * …
  have r1 := Trial.Spec.pos.2.2.2.1.1; have r0 := r1.trans_le b.rmin
  --> r1 : 0 < fRmin;  r0 : 0 < r
  replace h := ((((((HasInt.of (qu ω) fun θ => b.R (xi e θ)).mul (mK (ω f))).sub (.of _ fun θ => b.R (xi e θ) * Jp f (ω, θ))).mul fSign).add (.of _ fun θ => ld f (ω, θ))).add
      (.of _ fun θ => tau b.x f e * G θ * b.slip (ω, θ))).le ((i.add (((cov_own 0 r).Q f ω).mul (wt 0 (ω f) (cnd b.x f)))).add (.mul (.of _ fun θ => side r ρ e (ω, θ)) (mK (ω f)))) fun θ => by
    --> θ : Cfg
    --> ⊢ fSign * (mK ↑(ω f) * b.R (xi e θ) - b.R (xi e θ) * Jp f (ω, θ)) + ld f (ω, θ) + (tau b.x f).fn e * G θ * b.slip (ω, θ) ≤ N θ + wt 0 (ω f) (cnd b.x f) * own 0 r f (ω, θ) + mK ↑(ω f) * side r ρ e (ω, θ)
    specialize h θ
    --> h : b.R (grad (lift θ) e) * (fSign * hh (ω f) ↑(xi f θ) + load (ω f) (xi f θ) / fRmin) + G θ * (b.R' (grad (lift θ) e) * (trunc (tips f ∪ tips e) (tau b.x f)).fn e + b.R (grad (lift θ) e) * ∑ e_1 ∈ {e}, (tau b.x f).fn e_1 * (kap ↑(b.x e_1) * xi e_1 θ - JJ e_1 (ω, θ))) ≤ N θ + wt 0 (ω f) (cnd b.x f) * own 0 r f (ω, θ) + ws 0 (ω f) * (∑ s ∈ tips e, src 0 r s (ω, θ) + ∑ e ∈ {e}, bad 0 r ρ e (ω, θ))
    simp only [sum_singleton, trunc_eq (v := tau b.x f) (gam_mem _ _) subset_union_right, ← xi.eq_1, coe_xi, ws, two_pos, if_true] at h
    --> h : b.R (xi e θ) * (fSign * hh (ω f) (eta θ f) + load (ω f) (xi f θ) / fRmin) + G θ * (b.R' (xi e θ) * (tau b.x f).fn e + b.R (xi e θ) * ((tau b.x f).fn e * (kap ↑(b.x e) * xi e θ - JJ e (ω, θ)))) ≤ … + mK ↑(ω f) * (∑ s ∈ tips e, src 0 r s (ω, θ) + bad 0 r ρ e (ω, θ))
    have a : 1 - kk 4 (ω e) (xi e θ) ≤ b.R (xi e θ) / fRmin := by have := (b.mem _ (abs_xi e θ)).1; /-> this : 0 ≤ b.R (xi e θ) -/ grw [b.rmin, le_div_iff₀' r0, F.3]
    obtain ⟨l0, l1⟩ := Trial.Spec.load_mem (ω f) (xi f θ)
    --> l0 : 0 ≤ load (ω f) (xi f θ);  l1 : load (ω f) (xi f θ) ≤ fBad 4 * mK ↑(ω f)
    have := Trial.Spec.kk_nonneg 4 (ω e) (xi e θ)
    --> this : 0 ≤ kk 4 (ω e) (xi e θ)
    simp only [Jp, ld, slip, side]; /-> ⊢ fSign * (mK ↑(ω f) * b.R (xi e θ) - b.R (xi e θ) * (mK ↑(ω f) - hh (ω f) (eta θ f))) + load (ω f) (xi f θ) + (tau b.x f).fn e * G θ * (b.R' (xi e θ) + b.R (xi e θ) * (kap ↑(b.x e) * xi e θ - JJ e (ω, θ))) ≤ … + mK ↑(ω f) * (∑ s ∈ tips e, src 0 r s (ω, θ) + bad 0 r ρ e (ω, θ) + fBad 4 * kk 4 (ω e) (xi e θ)) -/ linear_combination h + load (ω f) (xi f θ) * a + kk 4 (ω e) (xi e θ) * l1
  --> h : fSign * (mK ↑(ω f) * ∫ (x : Cfg), b.R (xi e x) ∂qu ω - ∫ (x : Cfg), b.R (xi e x) * Jp f (ω, x) ∂qu ω) + ∫ (x : Cfg), ld f (ω, x) ∂qu ω + ∫ (x : Cfg), (tau b.x f).fn e * G x * b.slip (ω, x) ∂qu ω ≤ 0 + wt 0 (ω f) (cnd b.x f) * Q (own 0 r f) ω + mK ↑(ω f) * ∫ (x : Cfg), side r ρ e (ω, x) ∂qu ω
  have c := compare F.off F.le n
  --> c : b.mm ↑(ω e) * ((gam b.x) (del e)).fn f ^ 2 * ((kap ↑(b.x f) + cnd b.x f) ^ 2 / cnd b.x f) ≤ kap ↑(env ω e) * ((gam (env ω)) (del e)).fn f ^ 2 * ((kap ↑(env ω f) + cnd (env ω) f) ^ 2 / cnd (env ω) f)
  have s : b.mm (ω e) * gam b.x (del e) f ^ 2 ≤ kap (env ω e) * gam (env ω) (del e) f ^ 2 := by
    grw [gam_scale F.off, L2.smul_apply, mul_pow, ← mul_assoc, scale_le F.off F.le]
  replace s := mul_le_mul_of_nonneg s (sq_le F.1 r f) (by positivity [b.mm_pos (ω e)]) (mul_nonneg (wt_pos ..).le (sub_nonneg.2 (own_le_var r0 f ω)))
  --> s : … * (9 / 4 * fY * Q (ns 5e-2 1.25 f) ω - Q (ld f) ω) ≤ … * (wt 0 (ω f) (cnd (env ω) f) * (Q (var r f) ω - Q (own 0 r f) ω))
  have := b.mm_pos (ω e); have := (mean_own 0 ⟨r0.le, rfl⟩ f).Q.2 ω
  --> this✝ : 0 < b.mm ↑(ω e);  this : 0 ≤ Q (own 0 r f) ω
  simp only [term, wtd, off_sq, if_neg n, F.off f n, kap_env, wt, two_pos, if_true] at h c s ⊢
  --> h : … ≤ 0 + (mK ↑(ω f) + cnd b.x f) ^ 2 / cnd b.x f * Q (own 0 r f) ω + …
  --> c : … * ((mK ↑(ω f) + cnd b.x f) ^ 2 / cnd b.x f) ≤ mK ↑(ω e) * ((gam (env ω)) (del e)).fn f ^ 2 * ((mK ↑(ω f) + cnd (env ω) f) ^ 2 / cnd (env ω) f)
  --> s : … ≤ mK ↑(ω e) * ((gam (env ω)) (del e)).fn f ^ 2 * ((mK ↑(ω f) + cnd (env ω) f) ^ 2 / cnd (env ω) f * (Q (var r f) ω - Q (own 0 r f) ω))
  --> ⊢ (long)
  linear_combination b.mm (ω e) * gam b.x (del e) f ^ 2 * h + Q (own 0 r f) ω * c + s

theorem jump_le (hw : w ∈ Sp) (o : ∀ g ≠ e, b.x g = env ω g) (s θ) (h : ∀ g ∈ bonds {s}, w g = gam b.x (del e) g) :
    |jump s (fun φ => b.R (grad φ e) * (b.Y w ω φ + grad φ e)) θ| ≤ |b.Y w ω (lift θ)| + (4 * (π + fCur)) := by
  have p := box_update θ s π; have m := box_update θ s (-π); have c := fCur_nonneg
  --> p : Box (update (lift θ) s π);  m : Box (update (lift θ) s (-π));  c : 0 ≤ fCur
  have g : |1 - γ * κ| ≤ 1 := abs_sub_le_of_nonneg_of_le zero_le_one le_rfl (mul_pos (gam_pos ..) (kap_pos _)).le <| by
    --> ⊢ ((gam b.x) (del e)).fn e * kap ↑(b.x e) ≤ 1
    rw [gam_cnd, inv_mul_le_one₀ (Stein.sum_pos ..)]; /-> ⊢ kap ↑(b.x e) ≤ kap ↑(b.x e) + cnd b.x e -/ simp [(cnd_pos ..).le]
  have v t u (h : |t| ≤ π) (k : |u| ≤ π) : |grad (update (lift θ) s t) e - grad (update (lift θ) s u) e| ≤ 2 * π := by clear * - h k; grind [grad]
  have k {t} (p : Box (update (lift θ) s t)) : |b.Y w ω (update (lift θ) s t) + grad (update (lift θ) s t) e| ≤ |b.Y w ω (lift θ)| + (4 * (π + fCur)) := by
    have d φ := hasSum_dot hw fun g => if g = e then 0 else JJ g (ω, ang φ)
    --> d : ∀ (φ : Fld), HasSum (fun g => w.fn g * if g = e then 0 else JJ g (ω, ang φ)) (dot w fun g => if g = e then 0 else JJ g (ω, ang φ))
    have j θ g : |if g = e then 0 else JJ g (ω, θ)| ≤ fCur * kap (b.x g) := by
      split; simp; positivity [kap_pos (b.x g)]; rw [o g ‹_›, kap_env]; /-> h✝ : ¬g = e  ⊢ |JJ g (ω, θ)| ≤ fCur * mK ↑(ω g) -/ exact (Trial.Spec.sup ..).1
    have a := (congrArg abs (((d (lift θ)).sub (d (update (lift θ) s t))).unique (hasSum_sum_of_ne_finset_zero (s := bonds {s}) (by simp +contextual [mem_bonds, JJ, eta])))).le
    --> a : |(dot w fun g => if g = e then 0 else JJ g (ω, ang (lift θ))) - dot w fun g => if g = e then 0 else JJ g (ω, ang (update (lift θ) s t))| ≤ |∑ b ∈ bonds {s}, ((w.fn b * if b = e then 0 else JJ b (ω, ang (lift θ))) - w.fn b * if b = e then 0 else JJ b (ω, ang (update (lift θ) s t)))|
    simp only [← mul_sub] at a
    --> a : … ≤ |∑ x ∈ bonds {s}, w.fn x * ((if x = e then 0 else JJ x (ω, ang (lift θ))) - if x = e then 0 else JJ x (ω, ang (update (lift θ) s t)))|
    grw [abs_sum_le_sum_abs, sum_le_sum (g := fun g => 2 * fCur * (kap (b.x g) * |gam b.x (del e) g|)) fun g l => by grw [abs_mul, abs_sub, j, j, h g l]; /-> a : … ≤ ∑ i ∈ bonds {s}, |w.fn i * ((if i = e then 0 else JJ i (ω, ang (lift θ))) - if i = e then 0 else JJ i (ω, ang (update (lift θ) s t)))|;  g : Bond;  l : g ∈ bonds {s}  ⊢ |((gam b.x) (del e)).fn g| * (fCur * kap ↑(b.x g) + fCur * kap ↑(b.x g)) ≤ 2 * fCur * (kap ↑(b.x g) * |((gam b.x) (del e)).fn g|) -/ linarith,
      ← mul_sum, sum_cur_le] at a
    --> a : … ≤ 2 * fCur * 2
    have l {φ} (h : Box φ) := abs_le.1 (h.grad e)
    --> l : ∀ {φ : Fld}, Box φ → -(2 * π) ≤ grad φ e ∧ grad φ e ≤ 2 * π
    have u := abs_le.1 (norm_mul_le_of_le (α := ℝ) g (v t (lift θ s) (by simpa using p s) (abs_lift ..)))
    --> u : -(1 * (2 * π)) ≤ (1 - ((gam b.x) (del e)).fn e * kap ↑(b.x e)) * (grad (update (lift θ) s t) e - grad (update (lift θ) s (lift θ s)) e) ∧ (1 - ((gam b.x) (del e)).fn e * kap ↑(b.x e)) * (grad (update (lift θ) s t) e - grad (update (lift θ) s (lift θ s)) e) ≤ 1 * (2 * π)
    have := le_abs_self (b.Y w ω (lift θ)); have := neg_abs_le (b.Y w ω (lift θ))
    --> this✝ : b.Y w ω (lift θ) ≤ |b.Y w ω (lift θ)|;  this : -|b.Y w ω (lift θ)| ≤ b.Y w ω (lift θ)
    rw [update_eq_self] at u; rw [abs_le] at a ⊢; unfold Y at *; constructor <;> linarith [l p]
  refine mix_abs (b.mem _ (p.grad e)) (b.mem _ (m.grad e)) (k p) (k m) ?_
  --> ⊢ |b.Y w ω (update (lift θ) s π) + grad (update (lift θ) s π) e - (b.Y w ω (update (lift θ) s (-π)) + grad (update (lift θ) s (-π)) e)| ≤ |b.Y w ω (lift θ)| + 4 * (π + fCur)
  grw [← abs_nonneg (b.Y w ω _), add_sub_add_comm, abs_add_le]; simp [Y]
  --> ⊢ |(1 - ((gam b.x) (del e)).fn e * kap ↑(b.x e)) * grad (update (lift θ) s π) e - (1 - ((gam b.x) (del e)).fn e * kap ↑(b.x e)) * grad (update (lift θ) s (-π)) e| + |grad (update (lift θ) s π) e - grad (update (lift θ) s (-π)) e| ≤ 4 * (π + fCur)
  grw [← mul_sub, abs_mul, g, v _ _ (by simpa using p s) (by simpa using m s)]; /-> ⊢ 1 * (2 * π) + 2 * π ≤ 4 * (π + fCur) -/ linarith

theorem var_tilt (F : b.Fit ρ ω) : ∃ (f : L2 → ℝ) (t : ℝ), Continuous f ∧ HasSum (fun g => b.term g ω * off b.x e g ^ 2) t ∧
    b.mm (ω e) * (f (gam b.x (del e)) - t) ≤ Q (rem k e) ω ∧ ∀ w ∈ Sp, (∀ s ∈ (nb e).biUnion tips, ⟪flow s, w⟫ = ⟪flow s, gam b.x (del e)⟫) →
      BM (fun θ => b.Y w ω (lift θ) + xi e θ) ∧ fSign * (∫ θ, b.R (xi e θ) * (xi e θ ^ 2 - γ) ∂qu ω - γ * ∫ θ, (b.Y w ω (lift θ) + xi e θ) * b.slip (ω, θ) ∂qu ω) ≤ f w := by
  have hv := gam_scale F.off; have s := scale_le F.off F.le
  --> hv : (gam b.x) (del e) = ((kap ↑(env ω e) + cnd (env ω) e) / (kap ↑(b.x e) + cnd b.x e)) • (gam (env ω)) (del e)
  --> s : b.mm ↑(ω e) * ((kap ↑(env ω e) + cnd (env ω) e) / (kap ↑(b.x e) + cnd b.x e)) ^ 2 ≤ kap ↑(env ω e)
  have p1 := kap_pos (b.x e); have p2 := cnd_pos b.x e; have p3 := mK_pos (ω e); have p4 := gam_pos b.x e; have p5 := fY_pos; have p6 := Trial.Spec.pos.2.1
  --> p1 : 0 < kap ↑(b.x e);  p2 : 0 < cnd b.x e;  p3 : 0 < mK ↑(ω e);  p4 : 0 < ((gam b.x) (del e)).fn e
  --> p5 : 0 < fY;  p6 : 0 < fAbs
  rw [← cnd_congr F.off, kap_env, div_eq_mul_inv, ← gam_cnd] at hv s
  --> hv : (gam b.x) (del e) = ((mK ↑(ω e) + cnd b.x e) * ((gam b.x) (del e)).fn e) • (gam (env ω)) (del e)
  --> s : b.mm ↑(ω e) * ((mK ↑(ω e) + cnd b.x e) * ((gam b.x) (del e)).fn e) ^ 2 ≤ mK ↑(ω e)
  have e1 : (κ + cnd b.x e) * γ = 1 := by rw [gam_cnd]; /-> ⊢ (kap ↑(b.x e) + cnd b.x e) * (kap ↑(b.x e) + cnd b.x e)⁻¹ = 1 -/ field_simp
  generalize hβ : (mK (ω e) + cnd b.x e) * γ = β at hv s
  --> β : ℝ;  hβ : (mK ↑(ω e) + cnd b.x e) * ((gam b.x) (del e)).fn e = β
  --> hv : (gam b.x) (del e) = β • (gam (env ω)) (del e);  s : b.mm ↑(ω e) * β ^ 2 ≤ mK ↑(ω e)
  obtain ⟨f, f1, f2, f3⟩ := two.choose_spec ω F.1 {e} (fun _ => β) (gam b.x (del e)) (β • apx.W e ω) (fun θ => β * apx.z e (ω, θ)) γ e (by simp [hv]) (by bm) (by
    --> ⊢ ((gam b.x) (del e) - β • apx.W e ω, fun θ => ∑ a ∈ {e}, β * xi a θ - β * apx.z e (ω, θ)) ∈ Rep ω
    convert (Rep ω).smul_mem β (apx.mem e ω) using 1; /-> ⊢ … = β • ((gam (env ω)) (del e) - apx.W e ω, fun θ => xi e θ - apx.z e (ω, θ)) -/ ext <;> simp [hv, mul_sub])
  --> f : L2 → ℝ;  f1 : Continuous f
  --> f2 : f ((gam b.x) (del e)) ≤ 9 / 4 * qf (fun g => Q (ns 5e-2 1.25 g) ω) ((gam b.x) (del e) - ((gam b.x) (del e)).fn e • del e) + 3 * ∫ (θ : Cfg), (β * apx.z e (ω, θ) - ((gam b.x) (del e)).fn e * d1 e (ω, θ)) ^ 2 ∂qu ω + ⋯.choose * ‖β • apx.W e ω‖ ^ 2
  --> f3 : ∀ w ∈ Sp, ∫ (θ : Cfg), (∑ a ∈ {e}, β * xi a θ - cur w (ω, θ) - ((gam b.x) (del e)).fn e * dft e (ω, θ)) ^ 2 ∂qu ω ≤ f w
  grw [two_le] at f2
  --> f2 : f ((gam b.x) (del e)) ≤ … + c0 ^ 2 * ‖β • apx.W e ω‖ ^ 2
  have iR := HasInt.of (qu ω) fun θ => b.R (xi e θ)
  --> iR : HasInt (qu ω) (fun θ => b.R (xi e θ)) (∫ (x : Cfg), b.R (xi e x) ∂qu ω)
  have iJ g := HasInt.of (qu ω) fun θ => b.R (xi e θ) * Jp g (ω, θ)
  --> iJ : ∀ (g : Bond), HasInt (qu ω) (fun θ => b.R (xi e θ) * Jp g (ω, θ)) (∫ (x : Cfg), b.R (xi e x) * Jp g (ω, x) ∂qu ω)
  have iW := HasInt.of (qu ω) fun θ => ∑ s ∈ tips e, ((4 * (π + fCur)) * γ * wall s (ω, θ) + (γ * wall s (ω, θ)) ^ 2 / (2 * fAbs))
  --> iW : HasInt (qu ω) (fun θ => ∑ s ∈ tips e, (4 * (π + fCur) * ((gam b.x) (del e)).fn e * wall s (ω, θ) + (((gam b.x) (del e)).fn e * wall s (ω, θ)) ^ 2 / (2 * fAbs))) (∫ (x : Cfg), ∑ s ∈ tips e, (4 * (π + fCur) * ((gam b.x) (del e)).fn e * wall s (ω, x) + (((gam b.x) (del e)).fn e * wall s (ω, x)) ^ 2 / (2 * fAbs)) ∂qu ω)
  have m : BM fun g => ∫ θ, b.R (xi e θ) * Jp g (ω, θ) ∂qu ω := bm_int _ (.mul (by bm) (cov_Jp.bm2 ω))
  refine ⟨fun w => fY * f w + fSign * ((γ - γ ^ 2 * κ) * iR.val + γ ^ 2 * (iJ e).val - qf (iJ · |>.val) w) + iW.val, _, ?_,
    (((hasSum_ite_sub_hasSum (((hasSum_kap_gam_sq b.x (del e)).mul_left iR.val).sub (hasSum_qf m (gam b.x (del e)))) e).mul_left fSign).add
      (((cov_ns 0.05 1.25).hasSum ω (off b.x e)).mul_left (9 / 4 * fY))).congr_fun fun g => by simp only [term, off_sq, HasInt.val]; split <;> ring, ?_, fun w hw h => ?_⟩
  --> ⊢ Continuous fun w => fY * f w + fSign * ((((gam b.x) (del e)).fn e - ((gam b.x) (del e)).fn e ^ 2 * kap ↑(b.x e)) * iR.val + ((gam b.x) (del e)).fn e ^ 2 * ⋯.val - qf (fun x => ⋯.val) w) + iW.val
  · have := continuous_qf m; unfold HasInt.val; fun_prop
  · have p7 := b.mm_pos (ω e); obtain ⟨p8, l⟩ := b.low; have := mK_pos 0; have := fCur_nonneg; have c := (cnd_mem _ e b.range).1
    --> p7 : 0 < b.mm ↑(ω e);  p8 : 0 < k;  l : k ≤ kap ↑(b.x e);  this✝ : 0 < mK 0;  this : 0 ≤ fCur
    --> c : 2 * mK 0 ≤ cnd b.x e  ⊢ (long)
    simp only [HasInt.val, inner_del_left, off]
    linear_combination b.mm (ω e) * fY * f2 + ((((((HasInt.of _ fun θ => (β * apx.z e (ω, θ) - γ * d1 e (ω, θ)) ^ 2).mul 3).add (.const (c0 ^ 2 * ‖β • apx.W e ω‖ ^ 2))).mul fY).add iW).mul
        (b.mm (ω e))).le (.of _ fun θ => rem k e (ω, θ)) fun θ => by
      --> θ : Cfg
      --> ⊢ b.mm ↑(ω e) * (fY * (3 * (β * apx.z e (ω, θ) - ((gam b.x) (del e)).fn e * d1 e (ω, θ)) ^ 2 + c0 ^ 2 * ‖β • apx.W e ω‖ ^ 2) + ∑ s ∈ tips e, (4 * (π + fCur) * ((gam b.x) (del e)).fn e * wall s (ω, θ) + (((gam b.x) (del e)).fn e * wall s (ω, θ)) ^ 2 / (2 * fAbs))) ≤ rem k e (ω, θ)
      rw [mul_add, mul_sum]; refine add_le_add ?_ (sum_le_sum fun s _ => ?_)
      --> ⊢ b.mm ↑(ω e) * (fY * …) ≤ 3 * fY * far e (ω, θ)
      · have t : 0 ≤ two2 e (ω, θ) (apx.z e (ω, θ)) := by unfold two2; /-> ⊢ 0 ≤ mK ↑((ω, θ).1 e) * apx.z e (ω, θ) ^ 2 + (d1 e (ω, θ) - mK ↑((ω, θ).1 e) * apx.z e (ω, θ)) ^ 2 / mK ↑((ω, θ).1 e) -/ positivity
        grw [← far_ge, le_two2, show _ * γ ^ 2 + _ ≤ β ^ 2 / mK (ω e) by rw [← hβ]; field_simp; nlinarith only [p2, p3], norm_smul, mul_pow, norm_eq_abs, sq_abs,
          (le_div_iff₀' p7).2 s]
        --> ⊢ b.mm ↑(ω e) * (fY * (3 * (mK ↑(ω e) / b.mm ↑(ω e) / mK ↑(ω e) * two2 e (ω, θ) (apx.z e (ω, θ))) + c0 ^ 2 * (mK ↑(ω e) / b.mm ↑(ω e) * ‖apx.W e ω‖ ^ 2))) ≤ 3 * fY * (two2 e (ω, θ) (apx.z e (ω, θ)) + mK ↑((ω, θ).1 e) * (11 * c0 * ‖apx.W e (ω, θ).1‖) ^ 2)
        field_simp; /-> ⊢ 3 * two2 e (ω, θ) (apx.z e (ω, θ)) + mK ↑(ω e) * c0 ^ 2 * ‖apx.W e ω‖ ^ 2 ≤ 3 * (two2 e (ω, θ) (apx.z e (ω, θ)) + mK ↑(ω e) * c0 ^ 2 * ‖apx.W e ω‖ ^ 2 * 11 ^ 2) -/ nlinarith only [mul_nonneg p3.le (sq_nonneg (c0 * ‖apx.W e ω‖))]
      --> s : Site;  x✝ : s ∈ tips e
      --> ⊢ b.mm ↑(ω e) * … ≤ 4 * (π + fCur) * (sMm k ↑((ω, θ).1 e) / (mK ↑((ω, θ).1 e) + 2 * mK 0)) * wall s (ω, θ) + wall s (ω, θ) ^ 2 / (16 * mK 0 * fAbs)
      have := mK_pos (ω e)
      --> this : 0 < mK ↑(ω e)
      have u : b.mm (ω e) * γ ≤ sMm k (ω e) / (mK (ω e) + 2 * mK 0) := by grw [gam_cnd, mm, sMm, c]; field_simp; rfl
      have v : b.mm (ω e) * γ ^ 2 ≤ 1 / (4 * (2 * mK 0)) := by grw [b.mm_le, gam_cnd, c]; field_simp; /-> ⊢ kap ↑(b.x e) * cnd b.x e * 4 ≤ (kap ↑(b.x e) + cnd b.x e) ^ 2 -/ linarith only [sq_nonneg (κ - cnd b.x e)]
      have := wall_pos s (ω, θ)
      --> this : 0 < wall s (ω, θ)
      linear_combination (4 * (π + fCur)) * wall s (ω, θ) * u + wall s (ω, θ) ^ 2 / (2 * fAbs) * v
  --> w : L2;  hw : w ∈ Sp;  h : ∀ s ∈ (nb e).biUnion tips, ⟪flow s, w⟫ = ⟪flow s, (gam b.x) (del e)⟫
  --> ⊢ … ∧ … ≤ (fun w => fY * f w + fSign * ((((gam b.x) (del e)).fn e - ((gam b.x) (del e)).fn e ^ 2 * kap ↑(b.x e)) * iR.val + ((gam b.x) (del e)).fn e ^ 2 * ⋯.val - qf (fun x => ⋯.val) w) + iW.val) w
  replace h g l s m := h s (mem_biUnion.2 ⟨g, l, m⟩)
  --> h : ∀ g ∈ nb e, ∀ s ∈ tips g, ⟪flow s, w⟫ = ⟪flow s, (gam b.x) (del e)⟫
  have e2 g l := eq_of_pot (sp_le hw) (gam_mem _ _) (h g l)
  --> e2 : ∀ g ∈ nb e, w.fn g = ((gam b.x) (del e)).fn g
  have y φ : b.Y w ω φ = (1 - γ * κ) * grad φ e - (cur w (ω, ang φ) - w e * J (ω e) (grad φ e)) :=
    congrArg _ ((hasSum_ite_sub_hasSum (hasSum_dot hw (JJ · (ω, ang φ))) e).congr_fun (by simp)).tsum_eq
  have d := Der'.grad hw e
  --> d : Der' w (fun x => grad x e) fun x => w.fn e
  have D := (d.smul (1 - γ * κ)).sub (.sub (.cur hw ω) ((d.comp (Lab.deriv_J (ω e)) (by fun_prop)).smul (w e)))
  --> D : Der' w (fun φ => (1 - ((gam b.x) (del e)).fn e * kap ↑(b.x e)) * grad φ e - (cur w (ω, ang φ) - w.fn e * J (ω e) ↑(grad φ e))) fun φ => (1 - ((gam b.x) (del e)).fn e * kap ↑(b.x e)) * w.fn e - (qf (fun x => Jp x (ω, ang φ)) w - w.fn e * ((mK ↑(ω e) - hh (ω e) ↑(grad φ e)) * w.fn e))
  simp only [← y] at D
  --> D : Der' w (fun φ => b.Y w ω φ) …
  have mY := bm_of_lift D.1 measurable_id'
  --> mY : BM fun a => b.Y w ω (lift a)
  have i := ibp F.1 hw ((d.comp b.der b.cont).mul (D.add d)) (tips e) (by simp +contextual [jump, Y, tips, grad, Ne.symm])
  have := ((((HasInt.of _ fun θ => b.R (xi e θ) * (xi e θ ^ 2 - γ)).sub (.mul ⟨(mY.add (bm_xi e)).mul (b.bm_slip.comp (measurable_prodMk_left (x := ω))), rfl⟩ γ)).add i).mul fSign).le
      (((HasInt.mul ⟨mY.pow 2, rfl⟩ fY).add ((((iR.mul (γ - γ ^ 2 * κ)).add ((iJ e).mul (γ ^ 2))).sub (.qf hw iJ)).mul fSign)).add iW) fun θ => ?_
  · refine ⟨mY.add (bm_xi e), ?_⟩
    --> ⊢ fSign * (∫ (θ : Cfg), b.R (xi e θ) * (xi e θ ^ 2 - ((gam b.x) (del e)).fn e) ∂qu ω - ((gam b.x) (del e)).fn e * ∫ (θ : Cfg), (b.Y w ω (lift θ) + xi e θ) * b.slip (ω, θ) ∂qu ω) ≤ (fun w => fY * f w + fSign * ((((gam b.x) (del e)).fn e - ((gam b.x) (del e)).fn e ^ 2 * kap ↑(b.x e)) * iR.val + ((gam b.x) (del e)).fn e ^ 2 * ⋯.val - qf (fun x => ⋯.val) w) + iW.val) w
    dsimp only; grw [← f3 w hw, ← add_zero (_ - γ * _), this]; unfold HasInt.val; apply le_of_eq; congr! 6 with θ
    --> θ : Cfg
    --> ⊢ b.Y w ω (lift θ) = ∑ a ∈ {e}, β * xi a θ - cur w (ω, θ) - ((gam b.x) (del e)).fn e * dft e (ω, θ)
    simp [y, ← xi.eq_1, dft_eq, JJ, e2 e (self_nb e)]; /-> ⊢ (1 - ((gam b.x) (del e)).fn e * kap ↑(b.x e)) * xi e θ - (cur w (ω, θ) - ((gam b.x) (del e)).fn e * J (ω e) (eta θ e)) = β * xi e θ - cur w (ω, θ) - ((gam b.x) (del e)).fn e * (mK ↑(ω e) * xi e θ - J (ω e) (eta θ e)) -/ linear_combination xi e θ * (hβ - e1)
  --> θ : Cfg  ⊢ (long)
  clear i D
  have W := sum_le_sum (s := tips e) fun s l => show -fSign * (⟪flow s, w⟫ * jump s (fun φ => b.R (grad φ e) * (b.Y w ω φ + grad φ e)) θ * wall s (ω, θ)) ≤
      (4 * (π + fCur)) * γ * wall s (ω, θ) + (γ * wall s (ω, θ)) ^ 2 / (2 * fAbs) + fAbs / 2 * b.Y w ω (lift θ) ^ 2 from le_of_abs_le <| by
    --> s : Site;  l : s ∈ tips e
    --> ⊢ |-fSign * (⟪flow s, w⟫ * jump s (fun φ => b.R (grad φ e) * (b.Y w ω φ + grad φ e)) θ * wall s (ω, θ))| ≤ 4 * (π + fCur) * ((gam b.x) (del e)).fn e * wall s (ω, θ) + (((gam b.x) (del e)).fn e * wall s (ω, θ)) ^ 2 / (2 * fAbs) + fAbs / 2 * b.Y w ω (lift θ) ^ 2
    have p := wall_pos s (ω, θ)
    --> p : 0 < wall s (ω, θ)
    grw [abs_mul, abs_mul, abs_mul, abs_neg, abs_sign, abs_of_pos p, h e (self_nb e) s l, abs_pot_le,
      b.jump_le hw F.off s θ fun g m => e2 g (XY.bonds_mono (by simpa) m), ← sq_abs (b.Y ..)]
    --> ⊢ 1 * (((gam b.x) (del e)).fn e * (|b.Y w ω (lift θ)| + 4 * (π + fCur)) * wall s (ω, θ)) ≤ … + fAbs / 2 * |b.Y w ω (lift θ)| ^ 2
    field_simp; /-> ⊢ … * wall s (ω, θ) * 2 * fAbs ≤ ((gam b.x) (del e)).fn e * wall s (ω, θ) * (4 * (π + fCur) * 2 * fAbs + ((gam b.x) (del e)).fn e * wall s (ω, θ)) + |b.Y w ω (lift θ)| ^ 2 * fAbs ^ 2 -/ linarith only [sq_nonneg (γ * wall s (ω, θ) - fAbs * |b.Y w ω (lift θ)|)]
  --> W : ∑ i ∈ tips e, -fSign * (⟪flow i, w⟫ * jump i (fun φ => b.R (grad φ e) * (b.Y w ω φ + grad φ e)) θ * wall i (ω, θ)) ≤ ∑ i ∈ tips e, (4 * (π + fCur) * ((gam b.x) (del e)).fn e * wall i (ω, θ) + (((gam b.x) (del e)).fn e * wall i (ω, θ)) ^ 2 / (2 * fAbs) + fAbs / 2 * b.Y w ω (lift θ) ^ 2)
  --> ⊢ (long)
  rw [← mul_sum, sum_add_distrib, sum_const, card_tips] at W
  --> W : -fSign * ∑ i ∈ tips e, … * wall i (ω, θ) ≤ ∑ x ∈ tips e, (… * wall x (ω, θ) + (((gam b.x) (del e)).fn e * wall x (ω, θ)) ^ 2 / (2 * fAbs)) + 2 • (fAbs / 2 * b.Y w ω (lift θ) ^ 2)
  --> ⊢ (long)
  have a : fSign * b.R (xi e θ) + fAbs ≤ fY := by unfold fSign fY; push_cast; /-> ⊢ (if fSide = 2 then 1 else -1) * b.R (xi e θ) + fAbs ≤ fAbs + if fSide = 2 then 1 else 0 -/ split <;> linarith only [Set.mem_Icc.1 (b.mem _ (abs_xi e θ))]
  specialize y (lift θ)
  --> y : b.Y w ω (lift θ) = … * grad (lift θ) e - (cur w (ω, ang (lift θ)) - w.fn e * J (ω e) ↑(grad (lift θ) e))
  --> ⊢ (long)
  simp only [← xi.eq_1, ang_lift, coe_xi, e2 e (self_nb e), slip, JJ, Jp.eq_1 e] at y ⊢
  --> y : b.Y w ω (lift θ) = … * xi e θ - (cur w (ω, θ) - ((gam b.x) (del e)).fn e * J (ω e) (eta θ e))
  --> ⊢ (long)
  linear_combination W + b.Y w ω (lift θ) ^ 2 * a - fSign * b.R (xi e θ) * (b.Y w ω (lift θ) + xi e θ) * y

theorem mix_le {a} {ρ : Label → ℝ} (d : Dens a) (L : Finset Label) (l : Label → ℝ) (l0 : ∀ j, 0 ≤ l j) (F : ∀ j ∈ L, b.Fit (ρ j) (update ω e j))
    (ha : ∀ j f, a f (update ω e j) = Q (var r f) (update ω e j)) (z : ∀ G, BM G → ∑ j ∈ L, l j * ∫ θ, G θ * b.slip (update ω e j, θ) ∂qu (update ω e j) = 0) :
    fSign * ∑ j ∈ L, l j * ∫ θ, b.R (xi e θ) * (xi e θ ^ 2 - γ) ∂qu (update ω e j) ≤ ∑ j ∈ L, l j * (step a k r (ρ j) e (update ω e j) / b.mm j) := by
  choose! f t f1 f2 f3 f4 using fun j h => b.var_tilt (F j h)
  --> f : Label → L2 → ℝ;  t : Label → ℝ;  f1 : ∀ j ∈ L, Continuous (f j)
  --> f2 : ∀ j ∈ L, HasSum (fun g => b.term g (update ω e j) * (off b.x e).fn g ^ 2) (t j)
  --> f3 : ∀ j ∈ L, b.mm ↑(update ω e j e) * (f j ((gam b.x) (del e)) - t j) ≤ Q (rem k e) (update ω e j)
  --> f4 : ∀ j ∈ L, ∀ w ∈ Sp, (∀ s ∈ (nb e).biUnion tips, ⟪flow s, w⟫ = ⟪flow s, (gam b.x) (del e)⟫) → (BM fun θ => b.Y w (update ω e j) (lift θ) + xi e θ) ∧ fSign * (∫ (θ : Cfg), b.R (xi e θ) * (xi e θ ^ 2 - ((gam b.x) (del e)).fn e) ∂qu (update ω e j) - ((gam b.x) (del e)).fn e * ∫ (θ : Cfg), (b.Y w (update ω e j) (lift θ) + xi e θ) * b.slip (update ω e j, θ) ∂qu (update ω e j)) ≤ f j w
  obtain rfl | ⟨i, hi⟩ := L.eq_empty_or_nonempty; simp
  --> i : Label;  hi : i ∈ L
  refine (le_of_apx (gam_mem b.x (del e)) ((nb e).biUnion tips) _ (continuous_finsetSum L fun j h => (f1 j h).const_mul (l j)) fun w hw h => ?_).trans ?_
  --> w : L2;  hw : w ∈ Sp;  h : ∀ s ∈ (nb e).biUnion tips, ⟪flow s, w⟫ = ⟪flow s, (gam b.x) (del e)⟫
  --> ⊢ … ≤ ∑ i ∈ L, l i * f i w
  · have s := sum_le_sum fun j k => mul_le_mul_of_nonneg_left (f4 j k w hw h).2 (l0 j)
    --> s : ∑ i ∈ L, l i * (fSign * (∫ (θ : Cfg), b.R (xi e θ) * (xi e θ ^ 2 - ((gam b.x) (del e)).fn e) ∂qu (update ω e i) - ((gam b.x) (del e)).fn e * ∫ (θ : Cfg), (b.Y w (update ω e i) (lift θ) + xi e θ) * b.slip (update ω e i, θ) ∂qu (update ω e i))) ≤ ∑ i ∈ L, l i * f i w
    specialize z _ (f4 i hi w hw h).1
    --> z : ∑ j ∈ L, l j * ∫ (θ : Cfg), (b.Y w (update ω e i) (lift θ) + xi e θ) * b.slip (update ω e j, θ) ∂qu (update ω e j) = 0
    have y j : b.Y w (update ω e j) = b.Y w ω := by unfold Y; /-> ⊢ (fun φ => (1 - ((gam b.x) (del e)).fn e * kap ↑(b.x e)) * grad φ e - dot w fun g => if g = e then 0 else JJ g (update ω e j, ang φ)) = fun φ => (1 - ((gam b.x) (del e)).fn e * kap ↑(b.x e)) * grad φ e - dot w fun g => if g = e then 0 else JJ g (ω, ang φ) -/ simp +contextual [JJ]
    simp only [y, mul_sub, mul_left_comm (l _), sum_sub_distrib, ← mul_sum] at s z ⊢
    --> s : fSign * ∑ i ∈ L, l i * ∫ (θ : Cfg), b.R (xi e θ) * xi e θ ^ 2 - b.R (xi e θ) * ((gam b.x) (del e)).fn e ∂qu (update ω e i) - fSign * (((gam b.x) (del e)).fn e * ∑ i ∈ L, l i * ∫ (θ : Cfg), (b.Y w ω (lift θ) + xi e θ) * b.slip (update ω e i, θ) ∂qu (update ω e i)) ≤ ∑ i ∈ L, l i * f i w
    --> z : ∑ x ∈ L, l x * ∫ (θ : Cfg), (b.Y w ω (lift θ) + xi e θ) * b.slip (update ω e x, θ) ∂qu (update ω e x) = 0
    --> ⊢ fSign * ∑ x ∈ L, l x * ∫ (θ : Cfg), b.R (xi e θ) * xi e θ ^ 2 - b.R (xi e θ) * ((gam b.x) (del e)).fn e ∂qu (update ω e x) ≤ ∑ i ∈ L, l i * f i w
    linear_combination s + fSign * γ * z
  --> ⊢ ∑ i ∈ L, l i * f i ((gam b.x) (del e)) ≤ ∑ j ∈ L, l j * (step a k r (ρ j) e (update ω e j) / b.mm ↑j)
  have s := hasSum_le (fun g => ?_) (hasSum_sum fun j h => (f2 j h).mul_left (l j)) (hasSum_sum (s := L) fun j _ => ((((d.wtd.hasSum (update ω e j) (off (env (update ω e j)) e)).mul_left (mK j)).add
    ((hasSum_off' b.x e).mul_left (b.mm j * Q (side r (ρ j) e) (update ω e j)))).div_const (b.mm j)).mul_left (l j))
  --> s : ∑ i ∈ L, l i * t i ≤ ∑ i ∈ L, l i * ((mK ↑i * ∑' (f : Bond), wtd a f (update ω e i) * (off (env (update ω e i)) e).fn f ^ 2 + b.mm ↑i * Q (side r (ρ i) e) (update ω e i) * (cnd b.x e / (kap ↑(b.x e) + cnd b.x e) ^ 2)) / b.mm ↑i)
  · refine (le_add_of_nonneg_right (sub_nonneg.2 s)).trans ?_
    --> ⊢ … + (∑ i ∈ L, l i * ((mK ↑i * ∑' (f : Bond), wtd a f (update ω e i) * (off (env (update ω e i)) e).fn f ^ 2 + b.mm ↑i * Q (side r (ρ i) e) (update ω e i) * (cnd b.x e / (kap ↑(b.x e) + cnd b.x e) ^ 2)) / b.mm ↑i) - ∑ i ∈ L, l i * t i) ≤ …
    simp only [← sum_sub_distrib, ← sum_add_distrib, ← mul_sub, ← mul_add]; gcongr 2 with j h; /-> j : Label;  h : j ∈ L  ⊢ 0 ≤ l j -/ exact l0 j
    --> j : Label;  h : j ∈ L
    --> ⊢ f j ((gam b.x) (del e)) + ((mK ↑j * ∑' (f : Bond), wtd a f (update ω e j) * (off (env (update ω e j)) e).fn f ^ 2 + b.mm ↑j * Q (side r (ρ j) e) (update ω e j) * …) / b.mm ↑j - t j) ≤ step a k r (ρ j) e (update ω e j) / b.mm ↑j
    have p := b.mm_pos j; have := b.low.1; have := mK_pos j; have := kap_pos (b.x e); have := cnd_pos b.x e
    --> p : 0 < b.mm ↑j;  this✝² : 0 < k;  this✝¹ : 0 < mK ↑j;  this✝ : 0 < kap ↑(b.x e)
    --> this : 0 < cnd b.x e
    have u : b.mm j * (cnd b.x e / (κ + cnd b.x e) ^ 2) ≤ 1 / 4 := by
      grw [b.mm_le]; field_simp; linarith only [sq_nonneg (κ - cnd b.x e)]
    have := (mean_side (Trial.Spec.pos.2.2.2.1.1.trans_le b.rmin) ((F j h).2.pos e (by simp)) e).choose_spec.Q.2 (update ω e j)
    --> this : 0 ≤ Q (side r (ρ j) e) (update ω e j)
    specialize f3 j h; rw [update_self] at f3
    --> f3 : b.mm ↑j * (f j ((gam b.x) (del e)) - t j) ≤ Q (rem k e) (update ω e j)
    rw [le_div_iff₀ p, add_mul, sub_mul, div_mul_cancel₀ _ p.ne', step, update_self]; /-> ⊢ f j ((gam b.x) (del e)) * b.mm ↑j + (… + … - t j * b.mm ↑j) ≤ mK ↑j * ∑' (f : Bond), wtd a f (update ω e j) * (off (env (update ω e j)) e).fn f ^ 2 + Q (side r (ρ j) e) (update ω e j) / 4 + Q (rem k e) (update ω e j) -/ linear_combination f3 + Q (side r (ρ j) e) (update ω e j) * u
  --> g : Bond
  --> ⊢ ∑ i ∈ L, l i * (b.term g (update ω e i) * (off b.x e).fn g ^ 2) ≤ ∑ i ∈ L, l i * ((mK ↑i * (wtd a g (update ω e i) * (off (env (update ω e i)) e).fn g ^ 2) + b.mm ↑i * Q (side r (ρ i) e) (update ω e i) * (kap ↑(b.x g) * (off b.x e).fn g ^ 2)) / b.mm ↑i)
  by_cases n : g = e; /-> n : g = e -/ simp [off_sq, n]
  --> n : ¬g = e
  obtain ⟨G, m, h⟩ := b.term_le n (ω g)
  --> G : Cfg → ℝ;  m : BM G
  --> h : ∀ (ω_1 : Ω) (ρ : ℝ), b.Fit ρ ω_1 → ω_1 g = ω g → b.mm ↑(ω_1 e) * ((b.term g ω_1 + ∫ (θ : Cfg), G θ * b.slip (ω_1, θ) ∂qu ω_1) * (off b.x e).fn g ^ 2) ≤ mK ↑(ω_1 e) * (wtd (fun f => Q (var r f)) g ω_1 * (off (env ω_1) e).fn g ^ 2) + b.mm ↑(ω_1 e) * Q (side r ρ e) ω_1 * (kap ↑(b.x g) * (off b.x e).fn g ^ 2)
  refine .trans ?_ (sum_le_sum fun j k => mul_le_mul_of_nonneg_left ((le_div_iff₀' (b.mm_pos j)).2 (by simpa only [update_self, wtd, ha] using h _ _ (F j k) (update_of_ne n ..) :
    _ * ((b.term g (update ω e j) + ∫ θ, G θ * b.slip (update ω e j, θ) ∂qu (update ω e j)) * off b.x e g ^ 2) ≤ _)) (l0 j))
  --> ⊢ … ≤ ∑ i ∈ L, l i * ((b.term g (update ω e i) + ∫ (θ : Cfg), G θ * b.slip (update ω e i, θ) ∂qu (update ω e i)) * (off b.x e).fn g ^ 2)
  simp only [← mul_assoc, ← sum_mul, mul_add, sum_add_distrib, z G m, add_zero, le_refl]
end Bend
end Stein
end Mag
end
end

section -- Stein.Main
/-! √(κ+c) Z(κ) is nearly monotone, so the conditional law of a label is nearly ordered against cpi. -/
noncomputable section
namespace Mag.Stein
open MeasureTheory Real Function Finset Numerics RealInnerProductSpace Mag.Trial
open XY (Cfg eta)
seal XY.bonds
variable {a : Bond → Ω → ℝ} {ω : Ω} {i j : Label} {n : ℕ} {P : Measure Cfg} [IsProbabilityMeasure P] {D : Cfg → ℝ} (e : Bond)

theorem deriv_param {g g' : ℝ → ℝ → ℝ} (d : BM D) (h : ∀ k t, HasDerivAt (g · t) (g' k t) k) (k) (c : ∀ k, Continuous (g k) := by fun_prop)
    (c' : Continuous fun z : ℝ × ℝ => g' z.1 z.2 := by fun_prop) : HasDerivAt (fun k => ∫ θ, g k (xi e θ) * D θ ∂P) (∫ θ, g' k (xi e θ) * D θ ∂P) k := by
  obtain ⟨⟨C, u⟩, B, v⟩ := ((isCompact_closedBall k 1).prod isCompact_Icc).exists_bound_of_continuousOn c'.continuousOn, d.2
  --> C : ℝ;  u : ∀ x ∈ Metric.closedBall k 1 ×ˢ Set.Icc ?m.75 ?m.76, ‖g' x.1 x.2‖ ≤ C;  B : ℝ
  --> v : ∀ (a : Cfg), |D a| ≤ B
  have m k := ((bm_xi e).cont (c k)).mul d
  --> m : ∀ (k : ℝ), BM fun a => g k (xi e a) * D a
  exact (hasDerivAt_integral_of_dominated_loc_of_deriv_le (F' := fun k θ => g' k (xi e θ) * D θ) (Metric.closedBall_mem_nhds k one_pos)
    (.of_forall fun k => (m k).integrable.1) (m k).integrable (((bm_xi e).cont (c'.comp (.prodMk_right k))).mul d).integrable.1
    (.of_forall fun θ x h => norm_mul_le_of_le (u (x, _) ⟨h, abs_le.1 (abs_xi e θ)⟩) (v θ)) (integrable_const _) (.of_forall fun _ _ _ => (h ..).mul_const _)).2
theorem fKap_succ (i n) : fKap i (n + 1) - fKap i n = (mK (i + 1) - mK i) / fSteps := by simp [fKap, add_mul]
theorem fKap_mono (i) : Monotone (fKap i) := fun _ _ _ => by unfold fKap; have := sub_nonneg.2 (mK_mono i.le_succ); /-> this : 0 ≤ mK i.succ - mK i  ⊢ mK i + ↑x✝² * ((mK (i + 1) - mK i) / ↑fSteps) ≤ mK i + ↑x✝¹ * ((mK (i + 1) - mK i) / ↑fSteps) -/ gcongr
@[simp] theorem fKap_zero (i) : fKap i 0 = mK i := by simp [fKap]
theorem fKap_pos (i n) : 0 < fKap i n := lt_of_lt_of_le (by simp [mK_pos]) (fKap_mono i n.zero_le)
theorem fP_pos (j) : 0 < fP j := div_pos (mNu_pos j) (sqrt_pos.2 (Val.add_pos ⟨_, mX_mem j⟩))
theorem sMin_pos {a b} (h : 0 < a) (k : 0 < b) : 0 < sMin a b := by unfold sMin; /-> ⊢ 0 < √(min 1 ((a + 2 * mK 0) / (b + 2 * mK 0))) -/ positivity [mK_pos 0]
theorem sMin_le {a b c} (h : 0 < a) (k : 0 < b) (l : 2 * mK 0 ≤ c) : sMin a b ≤ √(a + c) / √(b + c) := by
  have := mK_pos 0; have : 0 < c := by linarith
  rw [sMin, ← sqrt_div (by positivity)]; gcongr; rw [min_le_iff]; field_simp
  --> ⊢ b + c ≤ a + c ∨ (b + c) * (a + 2 * mK 0) ≤ (a + c) * (b + 2 * mK 0)
  exact (le_total b a).imp (by simp) fun _ => by nlinarith
theorem sDen_pos (j) : 0 < ∑ b ∈ range mN, fP b * sMin (mK j) (mK b) :=
  Finset.sum_pos (fun b _ => mul_pos (fP_pos b) (sMin_pos (mK_pos _) (mK_pos _))) (by simp [mN_pos.ne'])
theorem sCoef_pos (i j) {a} (h : 0 < a) : 0 < sCoef i j a := div_pos (mul_pos (fP_pos i) (fP_pos j)) (mul_pos (sMin_pos (mK_pos i) h) (sDen_pos j))

variable [Lab] [Defect.Spec] [Trial.Spec]
theorem fKap_last (i) : fKap i fSteps = mK (i + 1) := by rw [fKap]; /-> ⊢ mK i + ↑fSteps * ((mK (i + 1) - mK i) / ↑fSteps) = mK (i + 1) -/ field [Trial.Spec.pos.1.ne']
theorem transport (d : Dens a) : Mean Pr (fun ω => mK (ω e) * ∑' f, wtd a f ω * off (env ω) e f ^ 2) (∫ ω, a e ω ∂Pr) := by
  have p ω e f : 0 ≤ mK (ω e) * (wtd a f ω * off (env ω) e f ^ 2) := by positivity [d.wtd.2 f ω, mK_pos (ω e)]
  have m e f : BM fun ω => mK (ω e) * (wtd a f ω * off (env ω) e f ^ 2) := .mul (by bm) ((d.wtd.1 f).mul (by simp only [off_sq]; /-> f : Bond  ⊢ BM fun ω => if f = e then 0 else ((gam (env ω)) (del e)).fn f ^ 2 -/ bm))
  have I {f : Bond → Ω → ℝ} {F} (h : ∀ ω, HasSum (f · ω) (F ω)) (p : ∀ ω g, 0 ≤ f g ω) (m : ∀ g, BM (f g)) (b : BM F) : HasSum (∫ ω, f · ω ∂Pr) (∫ ω, F ω ∂Pr) :=
    hasSum_integral_of_lqLe (μ := Pr) h (fun ω => LqLe.of_sum_abs fun S => by simpa only [abs_of_nonneg (p ..)] using sum_le_hasSum S (fun _ _ => p ..) (h ω)) (m · |>.1) b.integrable
  have b := (bm_mK (measurable_pi_apply e)).mul (d.wtd.bm_tsum (V := fun ω => off (env ω) e) (by unfold off; /-> ⊢ Continuous fun ω => (gam (env ω)) (del e) - ((gam (env ω)) (del e)).fn e • del e -/ fun_prop))
  --> b : BM fun a_1 => mK ↑(a_1 e) * ∑' (f : Bond), wtd a f a_1 * (off (env a_1) e).fn f ^ 2
  have r ω := (d.wtd.hasSum ω (off (env ω) e)).mul_left (mK (ω e))
  --> r : ∀ (ω : Ω), HasSum (fun i => mK ↑(ω e) * (wtd a i ω * (off (env ω) e).fn i ^ 2)) (mK ↑(ω e) * ∑' (f : Bond), wtd a f ω * (off (env ω) e).fn f ^ 2)
  refine ⟨b, fun ω => (r ω).nonneg (p ω e), ((I r (p · e) (m e) b).unique <| (autInv_integral (F := fun ω e f => mK (ω e) * (wtd a f ω * off (env ω) e f ^ 2))
    (by simp [off_sq, d.wtd.3, env_comp])).hasSum_col.1 (I (fun ω => ?_) (p · · e) (m · e) (d.1 e))).le⟩
  --> ω : Ω  ⊢ HasSum (fun x => mK ↑(ω x) * (wtd a e ω * (off (env ω) x).fn e ^ 2)) (a e ω)
  have := (hasSum_off' (env ω) e).mul_left (wtd a e ω)
  --> this : HasSum (fun i => wtd a e ω * (kap ↑(env ω i) * (off (env ω) e).fn i ^ 2)) (wtd a e ω * (cnd (env ω) e / (kap ↑(env ω e) + cnd (env ω) e) ^ 2))
  rw [show wtd a e ω * _ = a e ω by have := cnd_pos (env ω) e; have := mK_pos (ω e); rw [wtd, kap_env]; field_simp] at this
  --> this : HasSum (fun i => wtd a e ω * (kap ↑(env ω i) * (off (env ω) e).fn i ^ 2)) (a e ω)
  exact this.congr_fun fun f => by simp [off_sq, gam_comm _ f, eq_comm, mul_left_comm]
def loc (s : ℕ) (p : Pt) : ℝ := if s = 0 then ∑ x ∈ tips e, (src 0 0 x p / 4 + wall x p ^ 2 / (16 * mK 0 * fAbs)) else if s = 1 then ∑ x ∈ tips e, (src 0 1 x p - src 0 0 x p) / 4
  else if s = 2 then far e p else if s = 3 then lw 4 (p.1 e) * kk 4 (p.1 e) (xi e p.2) else if s = 4 then ∑ x ∈ tips e, wall x p else own 2 1 e p
def Parts (X : ℕ → Ω → ℝ) (ω : Ω) : Prop := X 5 = Q (own 2 1 e) ∧ ∀ r > 0, ∃ a, Dens a ∧
  (∀ j f, a f (update ω e j) = Q (var r f) (update ω e j)) ∧ ∀ k ρ ω, step a k r ρ e ω = ∑ s ∈ range 6, sCo s k r ρ (ω e) * X s ω
theorem exists_parts : ∃ X : ℕ → Ω → ℝ, (∀ s, Mean Pr (X s) (sMass s)) ∧ ∀ᵐ ω ∂Pr, Parts e X ω := by
  have z : Rec 0 0 := by simp [Rec]
  have u := mean_var z; have v := mean_rest four_pos rec1; have := mK_pos 0; have := Trial.Spec.pos.2.1
  --> u : ∀ (e : Bond), Mean joint (var 0 e) (sVar 0)
  --> v : ∀ (e : Bond), Mean joint (fun p => own 0 1 e p - own 0 0 e p) (sOwn 0 1 - sOwn 0 0)
  --> this✝ : 0 < mK 0;  this : 0 < fAbs
  obtain ⟨a, d, h⟩ := (cov_var 0).dens (u · |>.2)
  --> a : Bond → Ω → ℝ;  d : Dens a;  h : ∀ᵐ (ω : Ω) ∂Pr, ∀ (e : Bond), a e ω = Q (var 0 e) ω
  obtain ⟨b, c, k⟩ := Cov.dens ⟨(v · |>.1), by simp [(cov_own _ _).2]⟩ (v · |>.2)
  --> b : Bond → Ω → ℝ;  c : Dens b
  --> k : ∀ᵐ (ω : Ω) ∂Pr, ∀ (e : Bond), b e ω = Q (fun p => own 0 1 e p - own 0 0 e p) ω
  have m0 : Mean joint (loc e 0) (∑ _ ∈ tips e, (sSrc 0 0 / 4 + dWall 2 / (16 * mK 0 * fAbs))) := by
    unfold loc; simp only [if_true]; /-> ⊢ Mean joint (fun p => ∑ x ∈ tips e, (src 0 0 x p / 4 + wall x p ^ 2 / (16 * mK 0 * fAbs))) … -/ exact .sum fun s _ => .add (mean_src four_pos z s).div (.div ⟨by bm, fun _ => sq_nonneg _, (Defect.Spec.wall s).2⟩)
  --> m0 : Mean joint (loc e 0) (∑ x ∈ tips e, (sSrc 0 0 / 4 + dWall 2 / (16 * mK 0 * fAbs)))
  have m1 : Mean joint (loc e 1) (∑ _ ∈ tips e, (sSrc 0 1 - sSrc 0 0) / 4) := by unfold loc; simp only [one_ne_zero, reduceIte]; /-> ⊢ Mean joint (fun p => ∑ x ∈ tips e, (src 0 1 x p - src 0 0 x p) / 4) (∑ x ∈ tips e, (sSrc 0 1 - sSrc 0 0) / 4) -/ exact .sum fun s _ => (mean_src' four_pos rec1 s).div
  --> m1 : Mean joint (loc e 1) (∑ x ∈ tips e, (sSrc 0 1 - sSrc 0 0) / 4)
  have m3 : Mean joint (loc e 3) _ := mean_kk (by decide) e
  --> m3 : Mean joint (loc e 3) (fInt 4)
  have m4 : Mean joint (loc e 4) _ := .sum (S := tips e) fun s _ => mean_wall s
  --> m4 : Mean joint (loc e 4) (∑ i ∈ tips e, dWall 1)
  refine ⟨fun s ω => if s < 2 then mK (ω e) * ∑' f, wtd (if s = 0 then a else b) f ω * off (env ω) e f ^ 2 + Q (loc e s) ω else Q (loc e s) ω, ?_, ?_⟩
  --> ⊢ ∀ (s : ℕ), Mean Pr ((fun s ω => if s < 2 then mK ↑(ω e) * ∑' (f : Bond), wtd (if s = 0 then a else b) f ω * (off (env ω) e).fn f ^ 2 + Q (loc e s) ω else Q (loc e s) ω) s) (sMass s)
  · rintro (_ | _ | _ | _ | _ | s)
    --> ⊢ Mean Pr (… 0) (sMass 0)
    exacts [(((transport e d).trans ((integral_congr_ae (h.mono fun _ h => h e)).trans_le (u e).Q.3)).add m0.Q).trans (by simp [sMass, mul_add]),
      (((transport e c).trans ((integral_congr_ae (k.mono fun _ h => h e)).trans_le (v e).Q.3)).add m1.Q).trans (by simp [sMass, sVar]),
      (mean_far e).Q, m3.Q, m4.Q.trans (by simp [sMass]), (mean_own 2 rec1 e).Q]
  --> ⊢ ∀ᵐ (ω : Ω) ∂Pr, Parts e (fun s ω => if s < 2 then mK ↑(ω e) * ∑' (f : Bond), wtd (if s = 0 then a else b) f ω * (off (env ω) e).fn f ^ 2 + Q (loc e s) ω else Q (loc e s) ω) ω
  filter_upwards [ae_update e h, ae_update e k] with ω h k
  --> ω : Ω;  h : ∀ (j : Label) (e_1 : Bond), a e_1 (update ω e j) = Q (var 0 e_1) (update ω e j)
  --> k : ∀ (j : Label) (e_1 : Bond), b e_1 (update ω e j) = Q (fun p => own 0 1 e_1 p - own 0 0 e_1 p) (update ω e j)
  refine ⟨rfl, fun r p => ⟨fun f ω => a f ω + r⁻¹ * b f ω, ⟨fun f => (d.1 f).add (.mul (.const _) (c.1 f)), fun f ω => by positivity [d.2 f ω, c.2 f ω], by simp [d.3, c.3]⟩,
    fun j f => ?_, fun k ρ ω => ?_⟩⟩
  --> r : ℝ;  p : r > 0;  j : Label;  f : Bond
  --> ⊢ (fun f ω => a f ω + r⁻¹ * b f ω) f (update ω e j) = Q (var r f) (update ω e j)
  · simp only [h, k]; /-> ⊢ Q (var 0 f) (update ω e j) + r⁻¹ * Q (fun p => own 0 1 f p - own 0 0 f p) (update ω e j) = Q (var r f) (update ω e j) -/ exact ((((u f).int _).add (((v f).int _).mul _)).congr (fun _ => by unfold var own; ring) rfl).2.symm
  --> h : ∀ (j : Label) (e_1 : Bond), a e_1 (update ω✝ e j) = Q (var 0 e_1) (update ω✝ e j)
  --> k✝ : ∀ (j : Label) (e_1 : Bond), b e_1 (update ω✝ e j) = Q (fun p => own 0 1 e_1 p - own 0 0 e_1 p) (update ω✝ e j)
  --> r : ℝ;  p : r > 0;  k ρ : ℝ
  --> ⊢ step (fun f ω => a f ω + r⁻¹ * b f ω) k r ρ e ω = ∑ s ∈ range 6, sCo s k r ρ ↑(ω e) * … s ω
  have i := (((((m0.int ω).add ((m1.int ω).mul r⁻¹)).add (((mean_far e).int ω).mul (sCo 2 k r ρ 0))).add ((m3.int ω).mul (sCo 3 k r ρ (ω e)))).add
    ((m4.int ω).mul (sCo 4 k r ρ (ω e)))).2.symm.trans ((((HasInt.of _ fun θ => side r ρ e (ω, θ)).mul 4⁻¹).add (.of _ fun θ => rem k e (ω, θ))).congr (fun θ => by
      --> θ : Cfg
      --> ⊢ loc e 0 (ω, θ) + r⁻¹ * loc e 1 (ω, θ) + sCo 2 k r ρ 0 * far e (ω, θ) + sCo 3 k r ρ ↑(ω e) * loc e 3 (ω, θ) + sCo 4 k r ρ ↑(ω e) * loc e 4 (ω, θ) = 4⁻¹ * side r ρ e (ω, θ) + rem k e (ω, θ)
      simp [loc, sCo, side, rem, bad, src, lw, show ∀ f : Site → ℝ, ∑ s ∈ tips e, f s = _ from fun _ => sum_pair (tip_ne e)]; field [(fW_pos ..).ne']) rfl).2
  --> i : Q (loc e 0) ω + r⁻¹ * Q (loc e 1) ω + sCo 2 k r ρ 0 * Q (far e) ω + sCo 3 k r ρ ↑(ω e) * Q (loc e 3) ω + sCo 4 k r ρ ↑(ω e) * Q (loc e 4) ω = 4⁻¹ * ∫ (x : Cfg), side r ρ e (ω, x) ∂qu ω + ∫ (x : Cfg), rem k e (ω, x) ∂qu ω
  rw [step, (((d.wtd.hasSum ω (off (env ω) e)).add ((c.wtd.hasSum ω (off (env ω) e)).mul_left r⁻¹)).congr_fun fun _ => ?_).tsum_eq]
  --> ⊢ mK ↑(ω e) * (∑' (f : Bond), wtd a f ω * (off (env ω) e).fn f ^ 2 + r⁻¹ * ∑' (f : Bond), wtd b f ω * (off (env ω) e).fn f ^ 2) + Q (side r ρ e) ω / 4 + Q (rem k e) ω = …
  · simp [sum_range_succ, sCo, Q, show loc e 2 = far e from rfl] at i ⊢; /-> i : ∫ (θ : Cfg), loc e 0 (ω, θ) ∂qu ω + r⁻¹ * ∫ (θ : Cfg), loc e 1 (ω, θ) ∂qu ω + ((ρ * ∑ x ∈ range dCuts, (fL 0 x 1)⁻¹) / (16 * r) + 3 * fY) * ∫ (θ : Cfg), far e (ω, θ) ∂qu ω + (r * fBad 0 + fBad 4) / 4 / fW 4 ↑(ω e) * ∫ (θ : Cfg), loc e 3 (ω, θ) ∂qu ω + 4 * (π + fCur) * (sMm k ↑(ω e) / (mK ↑(ω e) + 2 * mK 0)) * ∫ (θ : Cfg), loc e 4 (ω, θ) ∂qu ω = …  ⊢ (long) -/ linear_combination -i
  --> ⊢ wtd (fun f ω => a f ω + r⁻¹ * b f ω) x✝ ω * (off (env ω) e).fn x✝ ^ 2 = wtd a x✝ ω * (off (env ω) e).fn x✝ ^ 2 + r⁻¹ * (wtd b x✝ ω * (off (env ω) e).fn x✝ ^ 2)
  · unfold wtd; /-> ⊢ (mK ↑(ω x✝) + cnd (env ω) x✝) ^ 2 / cnd (env ω) x✝ * (fun f ω => a f ω + r⁻¹ * b f ω) x✝ ω * (off (env ω) e).fn x✝ ^ 2 = (mK ↑(ω x✝) + cnd (env ω) x✝) ^ 2 / cnd (env ω) x✝ * a x✝ ω * (off (env ω) e).fn x✝ ^ 2 + r⁻¹ * ((mK ↑(ω x✝) + cnd (env ω) x✝) ^ 2 / cnd (env ω) x✝ * b x✝ ω * (off (env ω) e).fn x✝ ^ 2) -/ ring

def share (f : Ω → ℝ) (j : Label) (ω : Ω) : ℝ := cp e ω j * f (update ω e j)
structure Base (ω : Ω) (P : Measure Cfg) (D : Cfg → ℝ) : Prop where
  good : ∀ j, Good (update ω e j)
  bm : BM D
  int : ∀ j F, BM F → HasInt P (fun θ => ww j (xi e θ) * F θ * D θ) (cp e ω j * ∫ θ, F θ ∂qu (update ω e j))
theorem base : ∀ᵐ ω ∂Pr, ∃ D, Base e ω (qu (update ω e 0)) D := by
  filter_upwards [ae_update e good, swap_label e] with ω g h
  --> ω : Ω;  g : ∀ (j : Label), Good (update ω e j)
  --> h : ∀ (i j : Label) (F : Cfg → ℝ), BM F → ∫ (θ : Cfg), cp e ω i * ww j (eta θ e) * F θ ∂qu (update ω e i) = ∫ (θ : Cfg), cp e ω j * ww i (eta θ e) * F θ ∂qu (update ω e j)
  have m : BM fun θ => (ww 0 (eta θ e))⁻¹ := .of_continuous (.inv₀ (by fun_prop) fun _ => (ww_pos ..).ne')
  refine ⟨_, g, m.mul (.const (cp e ω 0)), fun j F b => .congr ⟨.mul (by bm) (m.mul b), h 0 j _ (m.mul b)⟩ (fun _ => by rw [coe_xi]; ring) ?_⟩
  --> j : Label;  F : Cfg → ℝ;  b : BM F
  --> ⊢ cp e ω j * ∫ (θ : Cfg), F θ ∂qu (update ω e j) = ∫ (θ : Cfg), cp e ω j * ww 0 (eta θ e) * ((ww 0 (eta θ e))⁻¹ * F θ) ∂qu (update ω e j)
  simp [mul_assoc, (ww_pos ..).ne', integral_const_mul]

variable {e} (B : Base e ω P D) (h : j.1 = i.1 + 1)
include B h
theorem tilt_cell {X} (hn : n < fSteps) (p : Parts e X ω) (m : ∀ s ω, 0 ≤ X s ω) {k} (k1 : fKap i n ≤ k) (k2 : k ≤ fKap i (n + 1)) :
    fSign * ∫ θ, exp (-(k * xi e θ ^ 2 / 2)) * (xi e θ ^ 2 - (k + cnd (env ω) e)⁻¹) * D θ ∂P ≤ ∑ l ∈ ({i, j} : Finset Label), (mK l + cnd (env ω) e) / (k + cnd (env ω) e) * ∑ s ∈ range 6, sCell s i n l * share e (X s) l ω := by
  obtain ⟨r, t⟩ := Trial.Spec.tilt i j h n hn
  --> r : fRmin ≤ fRat (↑i) n
  --> t : let a := |fMix (↑i) n ↑i|; let b := |fMix (↑i) n ↑j|; ∀ (ξ : ℝ), |ξ| ≤ 2 * π → rexp (-(fKap (↑i) n * ξ ^ 2 / 2)) ≤ a * ww i ↑ξ + b * ww j ↑ξ ∧ ∀ (l : Label), l = i ∨ l = j → fRat (↑i) n * (1 - kk 4 l ξ) * (a * ww i ↑ξ + b * ww j ↑ξ) ≤ rexp (-(fKap (↑i) (n + 1) * ξ ^ 2 / 2))
  have k0 := fKap_zero i ▸ fKap_mono i n.zero_le; have k3 := h ▸ fKap_last i ▸ fKap_mono i hn
  --> k0 : mK ↑i ≤ fKap (↑i) n;  k3 : fKap (↑i) n.succ ≤ mK ↑j
  have p1 := mK_pos i; have p2 := mK_pos j; have p3 := fKap_pos i n
  --> p1 : 0 < mK ↑i;  p2 : 0 < mK ↑j;  p3 : 0 < fKap (↑i) n
  obtain ⟨a, d, ha, st⟩ := p.2 _ (Trial.Spec.pos.2.2.2.1.1.trans_le r)
  --> a : Bond → Ω → ℝ;  d : Dens a
  --> ha : ∀ (j : Label) (f : Bond), a f (update ω e j) = Q (var (fRat (↑i) n) f) (update ω e j)
  --> st : ∀ (k ρ : ℝ) (ω : Ω), step a k (fRat (↑i) n) ρ e ω = ∑ s ∈ range 6, sCo s k (fRat (↑i) n) ρ ↑(ω e) * X s ω
  have u0 := abs_nonneg (fMix i n i); have v0 := abs_nonneg (fMix i n j)
  --> u0 : 0 ≤ |fMix (↑i) n ↑i|;  v0 : 0 ≤ |fMix (↑i) n ↑j|
  dsimp only at t; generalize u1 : |fMix i n i| = u, v1 : |fMix i n j| = v at t u0 v0
  --> u v : ℝ;  u1 : |fMix (↑i) n ↑i| = u;  v1 : |fMix (↑i) n ↑j| = v
  --> t : ∀ (ξ : ℝ), |ξ| ≤ 2 * π → rexp (-(fKap (↑i) n * ξ ^ 2 / 2)) ≤ u * ww i ↑ξ + v * ww j ↑ξ ∧ ∀ (l : Label), l = i ∨ l = j → fRat (↑i) n * (1 - kk 4 l ξ) * (u * ww i ↑ξ + v * ww j ↑ξ) ≤ …
  --> u0 : 0 ≤ u;  v0 : 0 ≤ v
  obtain ⟨y, rfl⟩ : ∃ y : Val, kap y = k := @intermediate_value_univ _ _ _ _ _ _ (Subtype.preconnectedSpace isPreconnected_Icc) (xval i) (xval j) _ continuous_kap _
    ⟨(kap_mX i).trans_le (k0.trans k1), (k2.trans k3).trans (kap_mX j).ge⟩
  --> ⊢ fSign * ∫ (θ : Cfg), rexp (-(kap ↑y * xi e θ ^ 2 / 2)) * (xi e θ ^ 2 - (kap ↑y + cnd (env ω) e)⁻¹) * D θ ∂P ≤ ∑ l ∈ {i, j}, (mK ↑l + cnd (env ω) e) / (kap ↑y + cnd (env ω) e) * …
  have w s : 0 < u * ww i s + v * ww j s := by
    have := (exp_pos _).trans_le (t 0 (by simp [pi_nonneg])).1; have := ww_pos i s; have := ww_pos j s
    --> this✝¹ : 0 < u * ww i ↑0 + v * ww j ↑0;  this✝ : 0 < ww i s;  this : 0 < ww j s
    obtain rfl | _ := u0.eq_or_lt <;> obtain rfl | _ := v0.eq_or_lt <;> first | positivity | linarith
  let R (t : ℝ) := exp (-(kap y * t ^ 2 / 2)) / (u * ww i t + v * ww j t)
  let b : Bend e (fKap i n) (fRat i n) := ⟨update (env ω) e y, R, fun t => R t * ((u * ww i t * J i t + v * ww j t * J j t) / (u * ww i t + v * ww j t) - kap y * t),
    fun t => ((((hasDerivAt_pow 2 t).const_mul _).div_const 2).fun_neg.exp.fun_div (((deriv_ww i t).const_mul u).fun_add ((deriv_ww j t).const_mul v)) (w t).ne').congr_deriv
      (by unfold R; field [(w t).ne']), by fun_prop (disch := exact fun _ => (w _).ne'),
    fun s k => ⟨by positivity [w s], div_le_one_of_le₀ (by grw [← k1, (t s k).1]) (w s).le⟩, r,
    (forall_update_iff _ fun _ (y : Val) => kap y ∈ _).2 ⟨⟨by linarith [(mK_mem i).1], by linarith [(mK_mem j).2]⟩, fun g _ => kap_env ω g ▸ mK_mem _⟩, p3, by simpa⟩
  have ne : i ≠ j := fun k => by simp [k] at h
  have I F G f g := ((B.3 i F f).mul u).add ((B.3 j G g).mul v)
  --> I : ∀ (F G : Cfg → ℝ), BM F → BM G → HasInt P (fun x => u * (ww i ↑(xi e x) * F x * D x) + v * (ww j ↑(xi e x) * G x * D x)) (u * (cp e ω i * ∫ (θ : Cfg), F θ ∂qu (update ω e i)) + v * (cp e ω j * ∫ (θ : Cfg), G θ ∂qu (update ω e j)))
  have S (f : Label → ℝ) : ∑ l ∈ {i, j}, (if l = j then v else u) * cp e ω l * f l = u * (cp e ω i * f i) + v * (cp e ω j * f j) := by simp [ne, mul_assoc]
  refine le_trans (le_of_eq ?_) ((b.mix_le (ρ := (sRho i n ·)) d {i, j} (fun l => (if l = j then v else u) * cp e ω l) (fun l => by positivity [cp_nonneg e ω l])
    (fun l o => ⟨B.1 l, ⟨by simp +contextual [b, env_update], ?_, (b.range · |>.1)⟩, fun θ => ?_⟩) ha fun G g => ?_).trans ?_)
  --> ⊢ … = fSign * ∑ j_1 ∈ {i, j}, (if j_1 = j then v else u) * cp e ω j_1 * ∫ (θ : Cfg), b.R (xi e θ) * (xi e θ ^ 2 - ((gam b.x) (del e)).fn e) ∂qu (update ω e j_1)
  · rw [S]; refine congrArg _ (.trans ?_ (I _ _ (by bm) (by bm)).2)
    --> ⊢ … = ∫ (x : Cfg), u * (ww i ↑(xi e x) * (b.R (xi e x) * (xi e x ^ 2 - ((gam b.x) (del e)).fn e)) * D x) + v * (ww j ↑(xi e x) * (b.R (xi e x) * (xi e x ^ 2 - ((gam b.x) (del e)).fn e)) * D x) ∂P
    congr 1 with θ; simp only [gam_cnd, b, R, update_self, cnd_update]; specialize w (xi e θ); /-> θ : Cfg;  w : 0 < u * ww i ↑(xi e θ) + v * ww j ↑(xi e θ)  ⊢ … = u * (ww i ↑(xi e θ) * (rexp (-(kap ↑y * xi e θ ^ 2 / 2)) / (u * ww i ↑(xi e θ) + v * ww j ↑(xi e θ)) * (xi e θ ^ 2 - (kap ↑y + cnd (env ω) e)⁻¹)) * D θ) + v * (ww j ↑(xi e θ) * (rexp (-(kap ↑y * xi e θ ^ 2 / 2)) / (u * ww i ↑(xi e θ) + v * ww j ↑(xi e θ)) * (xi e θ ^ 2 - (kap ↑y + cnd (env ω) e)⁻¹)) * D θ) -/ grind only
  --> l : Label;  o : l ∈ {i, j}
  --> ⊢ ∀ g ∈ {e}, kap ↑(b.x g) / mK ↑(update ω e l g) + mK ↑(update ω e l g) / kap ↑(b.x g) ≤ sRho (↑i) n ↑l
  · have := mK_pos l; simp only [mem_singleton, forall_eq, b, update_self, sRho]; /-> this : 0 < mK ↑l  ⊢ kap ↑y / mK ↑l + mK ↑l / kap ↑y ≤ fKap (↑i) (n + 1) / mK ↑l + mK ↑l / fKap (↑i) n -/ gcongr
  --> l : Label;  o : l ∈ {i, j};  θ : Cfg
  --> ⊢ fRat (↑i) n * (1 - kk 4 (update ω e l e) (xi e θ)) ≤ b.R (xi e θ)
  · grw [le_div_iff₀ (w _), (t _ (abs_xi e θ)).2 _ (by simpa using o), k2]
  --> G : Cfg → ℝ;  g : BM G
  --> ⊢ ∑ j_1 ∈ {i, j}, (if j_1 = j then v else u) * cp e ω j_1 * ∫ (θ : Cfg), G θ * b.slip (update ω e j_1, θ) ∂qu (update ω e j_1) = 0
  · rw [S, ← (I _ _ (by bm) (by bm)).2]; refine integral_eq_zero_of_ae (.of_forall fun θ => ?_)
    --> θ : Cfg
    --> ⊢ (fun x => u * (ww i ↑(xi e x) * (G x * b.slip (update ω e i, x)) * D x) + v * (ww j ↑(xi e x) * (G x * b.slip (update ω e j, x)) * D x)) θ = 0 θ
    simp only [Bend.slip, b, JJ, update_self, coe_xi, Pi.zero_apply]; field [(w (eta θ e)).ne']
  --> ⊢ ∑ j_1 ∈ {i, j}, (if j_1 = j then v else u) * cp e ω j_1 * (step a (fKap (↑i) n) (fRat (↑i) n) (sRho (↑i) n ↑j_1) e (update ω e j_1) / b.mm ↑j_1) ≤ …
  refine sum_le_sum fun l o => ?_
  --> l : Label;  o : l ∈ {i, j}
  --> ⊢ (if l = j then v else u) * cp e ω l * (step a (fKap (↑i) n) (fRat (↑i) n) (sRho (↑i) n ↑l) e (update ω e l) / b.mm ↑l) ≤ …
  rw [show ite _ v u = |fMix i n l| by clear * - o u1 v1; grind, st, sum_div, mul_sum, mul_sum, update_self]; gcongr 1 with s
  --> s : ℕ;  a✝ : s ∈ range 6
  --> ⊢ |fMix (↑i) n ↑l| * cp e ω l * (sCo s (fKap (↑i) n) (fRat (↑i) n) (sRho (↑i) n ↑l) ↑l * X s (update ω e l) / b.mm ↑l) ≤ … * (sCell s (↑i) n ↑l * share e (X s) l ω)
  have : 0 < sMm (fKap i n) l := lt_min p3 (mK_pos l); have := mK_pos l; have := kap_pos y; have := cnd_pos (env ω) e; have := cp_nonneg e ω l; have := m s (update ω e l)
  --> this✝³ : 0 < mK ↑l;  this✝² : 0 < kap ↑y;  this✝¹ : 0 < cnd (env ω) e;  this✝ : 0 ≤ cp e ω l
  --> this : 0 ≤ X s (update ω e l)
  grw [sCell, share, ← le_abs_self (sCo ..)]; simp only [Bend.mm, b, update_self, cnd_update]; field_simp; /-> ⊢ |fMix (↑i) n ↑l| * cp e ω l * … * X s (update ω e l) ≤ |fMix (↑i) n ↑l| * cp e ω l * sCo s (fKap (↑i) n) (fRat (↑i) n) (sRho (↑i) n ↑l) ↑l * X s (update ω e l) -/ rfl

def odds (e : Bond) (ω : Ω) (j : Label) : ℝ := cp e ω j * (√(mK j + cnd (env ω) e) / fP j)
theorem gap {X : ℕ → Label → ℝ} (x0 : ∀ n l, 0 ≤ X n l) (x : ∀ n < fSteps, ∀ k, fKap i n ≤ k → k ≤ fKap i (n + 1) →
    fSign * ∫ θ, exp (-(k * xi e θ ^ 2 / 2)) * (xi e θ ^ 2 - (k + cnd (env ω) e)⁻¹) * D θ ∂P ≤ ∑ l ∈ ({i, j} : Finset Label), (mK l + cnd (env ω) e) / (k + cnd (env ω) e) * X n l) :
    fSign * (odds e ω i - odds e ω j) ≤ ∑ l ∈ ({i, j} : Finset Label), √(mK l.1 + cnd (env ω) e) *
      (fNorm * ((mK (i + 1) - mK i) / fSteps) / 2 * ∑ n ∈ range fSteps, X n l / sMin (fKap i n) (mK l) + 1 / (fP l * fW 2 l) * share e (Q (own 2 1 e)) l ω) := by
  simp only [sum_pair (show i ≠ j from fun k => by simp [k] at h)] at x ⊢
  --> x : ∀ n < fSteps, ∀ (k : ℝ), fKap (↑i) n ≤ k → k ≤ fKap (↑i) (n + 1) → … ≤ (mK ↑i + cnd (env ω) e) / (k + cnd (env ω) e) * X n i + (mK ↑j + cnd (env ω) e) / (k + cnd (env ω) e) * X n j
  --> ⊢ fSign * (odds e ω i - odds e ω j) ≤ √(mK ↑i + cnd (env ω) e) * (… * ∑ n ∈ range fSteps, X n i / sMin (fKap (↑i) n) (mK ↑i) + 1 / (fP ↑i * fW 2 ↑i) * share e (Q (own 2 1 e)) i ω) + √(mK ↑j + cnd (env ω) e) * (fNorm * ((mK (↑i + 1) - mK ↑i) / ↑fSteps) / 2 * ∑ n ∈ range fSteps, X n j / sMin (fKap (↑i) n) (mK ↑j) + 1 / (fP ↑j * fW 2 ↑j) * share e (Q (own 2 1 e)) j ω)
  obtain ⟨M, ⟨M0, M1⟩, c1, c2⟩ := Trial.Spec.mass i j h _ (cnd_env e ω)
  --> M : ℝ;  M0 : 0 ≤ M;  M1 : M ≤ fNorm
  --> c1 : Cert kk 2 i (cnd (env ω) e) 0 fun x ξ => fSign * (1 - M * ratio i ξ)
  --> c2 : Cert kk 2 j (cnd (env ω) e) 0 fun x ξ => fSign * (M * ratio j ξ - 1)
  have c0 := cnd_pos (env ω) e; have d := B.2
  --> c0 : 0 < cnd (env ω) e;  d : BM D
  unfold odds; generalize hc : cnd (env ω) e = c at *
  --> c : ℝ;  hc : cnd (env ω) e = c
  --> x : ∀ n < fSteps, ∀ (k : ℝ), fKap (↑i) n ≤ k → k ≤ fKap (↑i) (n + 1) → fSign * ∫ (θ : Cfg), rexp (-(k * xi e θ ^ 2 / 2)) * (xi e θ ^ 2 - (k + c)⁻¹) * D θ ∂P ≤ (mK ↑i + c) / (k + c) * X n i + (mK ↑j + c) / (k + c) * X n j
  --> c1 : Cert kk 2 i c 0 fun x ξ => fSign * (1 - M * ratio i ξ)
  --> c2 : Cert kk 2 j c 0 fun x ξ => fSign * (M * ratio j ξ - 1);  c0 : 0 < c
  --> ⊢ fSign * (cp e ω i * (√(mK ↑i + c) / fP ↑i) - cp e ω j * (√(mK ↑j + c) / fP ↑j)) ≤ √(mK ↑i + c) * … + √(mK ↑j + c) * …
  let Z k := -fSign * (√(k + c) * ∫ θ, exp (-(k * xi e θ ^ 2 / 2)) * D θ ∂P)
  have A l s V (C : Cert kk 2 l c 0 fun _ => V) (v : ∀ t, V t = s * (1 - M * ratio l t)) :
      s * (cp e ω l - M * fP l * ∫ θ, exp (-(mK l * xi e θ ^ 2 / 2)) * D θ ∂P) ≤ share e (Q (own 2 1 e)) l ω / fW 2 l := by
    have m := (bm_xi e).cont (k := ratio l) (.div (by fun_prop) (by fun_prop) fun _ => (ww_pos ..).ne')
    --> m : BM fun a => ratio l (xi e a)
    have o := one0 (i := 2) (B.1 l) (by simpa [env_update, hc] using C) ((((HasInt.const 1).sub (.mul ⟨m, rfl⟩ M)).mul s).congr (fun _ => v _) rfl)
    --> o : s * (1 - M * ∫ (x : Cfg), ratio l (xi e x) ∂qu (update ω e l)) ≤ wt 2 (update ω e l e) (cnd (env (update ω e l)) e) * Q (own 2 1 e) (update ω e l)
    have i := ((B.3 l _ m).congr (g := fun θ => fP l * (exp (-(mK l * xi e θ ^ 2 / 2)) * D θ)) (fun _ => by unfold ratio; field [(ww_pos ..).ne']) rfl).2
    --> h : ↑j = ↑i✝ + 1
    --> x : ∀ n < fSteps, ∀ (k : ℝ), fKap (↑i✝) n ≤ k → k ≤ fKap (↑i✝) (n + 1) → … ≤ (mK ↑i✝ + c) / (k + c) * X n i✝ + (mK ↑j + c) / (k + c) * X n j
    --> c1 : Cert kk 2 i✝ c 0 fun x ξ => fSign * (1 - M * ratio i✝ ξ)
    --> i : ∫ (x : Cfg), fP ↑l * (rexp (-(mK ↑l * xi e x ^ 2 / 2)) * D x) ∂P = cp e ω l * ∫ (θ : Cfg), ratio l (xi e θ) ∂qu (update ω e l)
    have := cp_nonneg e ω l
    --> this : 0 ≤ cp e ω l
    simp only [wt, lt_irrefl, if_false, share, update_self, integral_const_mul] at o i ⊢
    --> o : s * (1 - M * ∫ (x : Cfg), ratio l (xi e x) ∂qu (update ω e l)) ≤ 1 / fW 2 ↑l * Q (own 2 1 e) (update ω e l)
    --> i : fP ↑l * ∫ (a : Cfg), rexp (-(mK ↑l * xi e a ^ 2 / 2)) * D a ∂P = …
    --> ⊢ … ≤ cp e ω l * Q (own 2 1 e) (update ω e l) / fW 2 ↑l
    linear_combination cp e ω l * o - s * M * i
  have dZ k (p : 0 < k) : HasDerivAt Z (√(k + c) / 2 * (fSign * ∫ θ, exp (-(k * xi e θ ^ 2 / 2)) * (xi e θ ^ 2 - (k + c)⁻¹) * D θ ∂P)) k := by
    refine (((((hasDerivAt_id' k).add_const c).sqrt (by positivity)).mul (deriv_param (P := P) e d (fun k t => ((hasDerivAt_mul_const (t ^ 2)).div_const 2).fun_neg.exp) k)).const_mul _).congr_deriv ?_
    --> ⊢ -fSign * (1 / (2 * √(k + c)) * ∫ (θ : Cfg), rexp (-(k * xi e θ ^ 2 / 2)) * D θ ∂P + √(k + c) * ∫ (θ : Cfg), rexp (-(k * xi e θ ^ 2 / 2)) * -(xi e θ ^ 2 / 2) * D θ ∂P) = √(k + c) / 2 * …
    symm; rw [((((HasInt.of P fun θ => exp (-(k * xi e θ ^ 2 / 2)) * -(xi e θ ^ 2 / 2) * D θ).mul (-2)).sub
      ((HasInt.of P fun θ => exp (-(k * xi e θ ^ 2 / 2)) * D θ).mul (k + c)⁻¹)).congr (fun _ => ?_) rfl).2]
    --> ⊢ √(k + c) / 2 * (fSign * (-2 * ∫ (x : Cfg), rexp (-(k * xi e x ^ 2 / 2)) * -(xi e x ^ 2 / 2) * D x ∂P - (k + c)⁻¹ * ∫ (x : Cfg), rexp (-(k * xi e x ^ 2 / 2)) * D x ∂P)) = …
    · linear_combination -fSign / 2 * (∫ θ, exp (-(k * xi e θ ^ 2 / 2)) * D θ ∂P) * @sqrt_div_self (k + c)
    --> x✝ : Cfg
    --> ⊢ rexp (-(k * xi e x✝ ^ 2 / 2)) * (xi e x✝ ^ 2 - (k + c)⁻¹) * D x✝ = -2 * (rexp (-(k * xi e x✝ ^ 2 / 2)) * -(xi e x✝ ^ 2 / 2) * D x✝) - (k + c)⁻¹ * (rexp (-(k * xi e x✝ ^ 2 / 2)) * D x✝)
    · ring
  have δ := fKap_succ i 0 ▸ sub_nonneg.2 (fKap_mono i zero_le_one)
  --> δ : 0 ≤ (mK (↑i + 1) - mK ↑i) / ↑fSteps
  have S := sum_le_sum (s := range fSteps) fun n l =>
    have dZ k (h : k ∈ Set.Icc (fKap i n) (fKap i (n + 1))) := dZ k ((fKap_pos ..).trans_le h.1)
    have o := fKap_mono i n.le_succ
    (convex_Icc ..).image_sub_le_mul_sub_of_deriv_le (C := (√(mK i + c) * (X n i / sMin (fKap i n) (mK i)) + √(mK j + c) * (X n j / sMin (fKap i n) (mK j))) / 2) (HasDerivAt.continuousOn dZ)
      (fun k h => (dZ k (interior_subset h)).differentiableAt.differentiableWithinAt) (fun k h => by
        --> n : ℕ;  l : n ∈ range fSteps;  dZ : ∀ k ∈ Set.Icc (fKap (↑i) n) (fKap (↑i) (n + 1)), …
        --> o : fKap (↑i) n ≤ fKap (↑i) n.succ;  k : ℝ
        --> h : k ∈ interior (Set.Icc (fKap (↑i) n) (fKap (↑i) (n + 1)))
        --> ⊢ deriv Z k ≤ (√(mK ↑i + c) * (X n i / sMin (fKap (↑i) n) (mK ↑i)) + √(mK ↑j + c) * (X n j / sMin (fKap (↑i) n) (mK ↑j))) / 2
        replace h := interior_subset h; rw [mem_range] at l; have p := fKap_pos i n; have := p.trans_le h.1; have := x0 n i; have := x0 n j
        --> l : n < fSteps;  h : k ∈ Set.Icc (fKap (↑i) n) (fKap (↑i) (n + 1));  p : 0 < fKap (↑i) n
        --> this✝¹ : 0 < k;  this✝ : 0 ≤ X n i;  this : 0 ≤ X n j
        have b (l : Label) : √(k + c) * ((mK l + c) / (k + c) * X n l) ≤ √(mK l + c) * (X n l / sMin (fKap i n) (mK l)) := by
          have := x0 n l; have q := mK_pos l; have := sMin_pos p q; grw [sMin_le p q (hc ▸ (cnd_env e ω).1), h.1]; field_simp; rw [sq_sqrt (by positivity), sq_sqrt (by positivity)]; /-> this✝ : 0 ≤ X n l;  q : 0 < mK ↑l;  this : 0 < sMin (fKap (↑i) n) (mK ↑l)  ⊢ (k + c) * (mK ↑l + c) * X n l ≤ (k + c) * X n l * (mK ↑l + c) -/ linarith
        grw [(dZ k h).deriv, x n l k h.1 h.2, div_mul_eq_mul_div, mul_add, b, b]) _ ⟨le_rfl, o⟩ _ ⟨o, le_rfl⟩ o
  --> S : ∑ i_1 ∈ range fSteps, (Z (fKap (↑i) i_1.succ) - Z (fKap (↑i) i_1)) ≤ ∑ i_1 ∈ range fSteps, (√(mK ↑i + c) * (X i_1 i / sMin (fKap (↑i) i_1) (mK ↑i)) + √(mK ↑j + c) * (X i_1 j / sMin (fKap (↑i) i_1) (mK ↑j))) / 2 * (fKap (↑i) i_1.succ - fKap (↑i) i_1)
  rw [sum_range_sub (Z <| fKap i ·)] at S
  --> S : Z (fKap (↑i) fSteps) - Z (fKap (↑i) 0) ≤ …
  simp only [fKap_succ, fKap_last, fKap_zero, ← sum_mul, ← sum_div, sum_add_distrib, ← mul_sum, Z] at S
  --> S : -fSign * (√(mK (↑i + 1) + c) * ∫ (θ : Cfg), rexp (-(mK (↑i + 1) * xi e θ ^ 2 / 2)) * D θ ∂P) - -fSign * (√(mK ↑i + c) * ∫ (θ : Cfg), rexp (-(mK ↑i * xi e θ ^ 2 / 2)) * D θ ∂P) ≤ (√(mK ↑i + c) * ∑ i_1 ∈ range fSteps, X i_1 i / sMin (fKap (↑i) i_1) (mK ↑i) + √(mK ↑j + c) * ∑ i_1 ∈ range fSteps, X i_1 j / sMin (fKap (↑i) i_1) (mK ↑j)) / 2 * ((mK (↑i + 1) - mK ↑i) / ↑fSteps)
  have p l := sum_nonneg (s := range fSteps) fun n _ => div_nonneg (x0 n l) (sMin_pos (fKap_pos i n) (mK_pos l)).le
  --> p : ∀ (l : Label), 0 ≤ ∑ i_1 ∈ range fSteps, X i_1 l / sMin (fKap (↑i) i_1) (mK ↑l)
  have := p i; have := p j
  --> this✝ : 0 ≤ ∑ i_1 ∈ range fSteps, X i_1 i / sMin (fKap (↑i) i_1) (mK ↑i)
  --> this : 0 ≤ ∑ i_1 ∈ range fSteps, X i_1 j / sMin (fKap (↑i) i_1) (mK ↑j)
  grw [← M1]; rw [← h] at S ⊢
  --> S : -fSign * (√(mK ↑j + c) * ∫ (θ : Cfg), rexp (-(mK ↑j * xi e θ ^ 2 / 2)) * D θ ∂P) - … ≤ … * ((mK ↑j - mK ↑i) / ↑fSteps)
  --> ⊢ … ≤ √(mK ↑i + c) * (M * ((mK ↑j - mK ↑i) / ↑fSteps) / 2 * … + …) + √(mK ↑j + c) * (M * ((mK ↑j - mK ↑i) / ↑fSteps) / 2 * … + …)
  linear_combination (norm := exact le_of_eq (by field [(fP_pos _).ne'])) M * S + mul_le_mul_of_nonneg_left (A i _ _ c1 fun _ => rfl) (div_nonneg (sqrt_nonneg (mK i + c)) (fP_pos i).le) +
    mul_le_mul_of_nonneg_left (A j (-fSign) _ c2 fun _ => by ring) (div_nonneg (sqrt_nonneg (mK j + c)) (fP_pos j).le)

theorem gap' {X} (p : Parts e X ω) (m : ∀ s ω, 0 ≤ X s ω) : fSign * (odds e ω i - odds e ω j) ≤
    ∑ l : Label, ∑ s ∈ range 6, √(mK l + cnd (env ω) e) * (if l.1 = i ∨ l.1 = i + 1 then |sTerm s i l| else 0) * share e (X s) l ω := by
  have y s l : 0 ≤ share e (X s) l ω := mul_nonneg (cp_nonneg ..) (m ..)
  grw [gap B h (fun n l => sum_nonneg fun s _ => mul_nonneg (by unfold sCell sMm; positivity [mK_pos l, fKap_pos i n]) (y ..)) fun n l _ => tilt_cell B h l p m, ← Fintype.sum_extend_by_zero]
  --> ⊢ (∑ i_1, if i_1 ∈ {i, j} then √(mK ↑i_1 + cnd (env ω) e) * (fNorm * ((mK (↑i + 1) - mK ↑i) / ↑fSteps) / 2 * ∑ n ∈ range fSteps, (∑ i_2 ∈ range 6, sCell i_2 (↑i) n ↑i_1 * share e (X i_2) i_1 ω) / sMin (fKap (↑i) n) (mK ↑i_1) + 1 / (fP ↑i_1 * fW 2 ↑i_1) * share e (Q (own 2 1 e)) i_1 ω) else 0) ≤ …
  gcongr 1 with l; simp only [mem_insert, mem_singleton, Fin.ext_iff, h]; split; swap; /-> l : Label;  a✝ : l ∈ univ;  h✝ : ¬(↑l = ↑i ∨ ↑l = ↑i + 1)  ⊢ 0 ≤ ∑ x ∈ range 6, √(mK ↑l + cnd (env ω) e) * 0 * share e (X x) l ω -/ simp
  --> l : Label;  a✝ : l ∈ univ;  h✝ : ↑l = ↑i ∨ ↑l = ↑i + 1
  --> ⊢ √(mK ↑l + cnd (env ω) e) * (… * ∑ n ∈ range fSteps, (∑ i_1 ∈ range 6, sCell i_1 (↑i) n ↑l * share e (X i_1) l ω) / sMin (fKap (↑i) n) (mK ↑l) + 1 / (fP ↑l * fW 2 ↑l) * share e (Q (own 2 1 e)) l ω) ≤ ∑ x ∈ range 6, √(mK ↑l + cnd (env ω) e) * |sTerm x ↑i ↑l| * share e (X x) l ω
  grw [← le_abs_self]; swap; /-> x : ℕ;  a✝ : x ∈ range 6  ⊢ 0 ≤ share e (X x) l ω -/ apply y
  --> ⊢ … ≤ ∑ x ∈ range 6, √(mK ↑l + cnd (env ω) e) * sTerm x ↑i ↑l * share e (X x) l ω
  simp only [sTerm, mul_assoc √_, ← mul_sum, add_mul, sum_add_distrib, mul_assoc (_ / 2), sum_mul, sum_div]
  --> ⊢ √(mK ↑l + cnd (env ω) e) * (… * ∑ x ∈ range fSteps, ∑ i_1 ∈ range 6, sCell i_1 (↑i) x ↑l * share e (X i_1) l ω / sMin (fKap (↑i) x) (mK ↑l) + …) ≤ √(mK ↑l + cnd (env ω) e) * (∑ x ∈ range 6, (fNorm * ((mK (↑i + 1) - mK ↑i) / ↑fSteps) / 2 * ∑ n ∈ range fSteps, sCell x (↑i) n ↑l / sMin (fKap (↑i) n) (mK ↑l)) * share e (X x) l ω + ∑ x ∈ range 6, (if x = 5 then 1 / (fP ↑l * fW 2 ↑l) else 0) * share e (X x) l ω)
  rw [sum_comm]; simp [p.1, div_mul_eq_mul_div, mul_assoc, sum_mul]; simp only [← sum_div, ← mul_sum, le_rfl]

omit B h
theorem cross (e ω i j) : ∃ w ≥ 0, cp e ω i * cpi (cav (env ω) e) j - cp e ω j * cpi (cav (env ω) e) i = w * (odds e ω i - odds e ω j) ∧
    ∀ a > 0, w * √(a + cnd (env ω) e) ≤ sCoef i j a := by
  have c0 := cnd_pos (env ω) e; have l := (cnd_env e ω).1
  --> c0 : 0 < cnd (env ω) e;  l : 2 * mK 0 ≤ cnd (env ω) e
  simp only [cpi_cnd, odds]; generalize cnd (env ω) e = c at *
  --> c : ℝ;  c0 : 0 < c;  l : 2 * mK 0 ≤ c
  --> ⊢ ∃ w ≥ 0, cp e ω i * (fP ↑j / √(mK ↑j + c) / ∑ b, fP ↑b / √(mK ↑b + c)) - cp e ω j * (fP ↑i / √(mK ↑i + c) / ∑ b, fP ↑b / √(mK ↑b + c)) = w * (cp e ω i * (√(mK ↑i + c) / fP ↑i) - cp e ω j * (√(mK ↑j + c) / fP ↑j)) ∧ ∀ a > 0, w * √(a + c) ≤ sCoef (↑i) (↑j) a
  have := fP_pos i; have := fP_pos j; have p := mK_pos i; have q := mK_pos j; have r := sDen_pos j
  --> this✝ : 0 < fP ↑i;  this : 0 < fP ↑j;  p : 0 < mK ↑i;  q : 0 < mK ↑j
  --> r : 0 < ∑ b ∈ range mN, fP b * sMin (mK ↑j) (mK b)
  have d : ∑ b ∈ range mN, fP b * sMin (mK j) (mK b) ≤ √(mK j + c) * ∑ b : Label, fP b / √(mK b + c) := by
    rw [sum_range, mul_sum]; /-> ⊢ ∑ i, fP ↑i * sMin (mK ↑j) (mK ↑i) ≤ ∑ i, √(mK ↑j + c) * (fP ↑i / √(mK ↑i + c)) -/ exact sum_le_sum fun b _ => by linear_combination mul_le_mul_of_nonneg_left (sMin_le q (mK_pos b) l) (fP_pos b).le
  generalize ∑ b : Label, fP b / _ = D at *
  --> D : ℝ;  d : ∑ b ∈ range mN, fP b * sMin (mK ↑j) (mK b) ≤ √(mK ↑j + c) * D
  --> ⊢ ∃ w ≥ 0, cp e ω i * (fP ↑j / √(mK ↑j + c) / D) - cp e ω j * (fP ↑i / √(mK ↑i + c) / D) = … ∧ …
  have := pos_of_mul_pos_right (r.trans_le d) (sqrt_nonneg _)
  --> this : 0 < D
  refine ⟨fP i * fP j / (√(mK i + c) * (√(mK j + c) * D)), by positivity, by field_simp, fun a h => ?_⟩
  --> a : ℝ;  h : a > 0
  --> ⊢ fP ↑i * fP ↑j / (√(mK ↑i + c) * (√(mK ↑j + c) * D)) * √(a + c) ≤ sCoef (↑i) (↑j) a
  have := sMin_pos p h
  --> this : 0 < sMin (mK ↑i) a
  grw [sCoef, d, sMin_le p h l]; field_simp; rfl
theorem sMax_mono (s) : Monotone (sMax s) := monotone_nat_of_le_succ fun n => by rw [sMax.eq_1 s (n + 1)]; /-> ⊢ sMax s n ≤ if n + 1 = 0 then 0 else max (sMax s (n + 1 - 1)) (∑ i ∈ range mN, ∑ j ∈ range mN, gFull i j * (sErr s (n + 1 - 1) i j + sErr s (n + 1 - 1) j i)) -/ simp
theorem le_sMax (s) (l : Label) : ∑ i : Label, ∑ j : Label, gFull i j * (sErr s l i j + sErr s l j i) ≤ sMax s mN :=
  .trans (by rw [sMax]; simp [sum_range]) (sMax_mono s (Nat.succ_le_of_lt l.2))
theorem spec : Spec := by
  obtain ⟨X, m, p⟩ := exists_parts 0
  --> X : ℕ → Ω → ℝ;  m : ∀ (s : ℕ), Mean Pr (X s) (sMass s);  p : ∀ᵐ (ω : Ω) ∂Pr, Parts 0 X ω
  have y s l : Mean Pr (share 0 (X s) l) _ := ⟨.mul (by bm) ((m s).1.comp (by fun_prop)), fun _ => mul_nonneg (cp_nonneg ..) ((m s).2 _), le_rfl⟩
  --> y : ∀ (s : ℕ) (l : Label), Mean Pr (share 0 (X s) l) (∫ (x : Ω), share 0 (X s) l x ∂Pr)
  have M i j := Mean.sum (S := univ) fun l _ => .sum (S := range 6) fun s _ => (y s l).mul (b := sErr s l i j) (by unfold sErr; /-> i j : ℕ;  l : Label;  x✝¹ : l ∈ univ;  s : ℕ;  x✝ : s ∈ range 6  ⊢ 0 ≤ sCoef i j (mK ↑l) * ∑ k ∈ range (j - i), if ↑l = i + k ∨ ↑l = i + k + 1 then |sTerm s (i + k) ↑l| else 0 -/ positivity [sCoef_pos i j (mK_pos l)])
  --> M : ∀ (i j : ℕ), Mean Pr (fun x => ∑ i_1, ∑ i_2 ∈ range 6, sErr i_2 (↑i_1) i j * share 0 (X i_2) i_1 x) (∑ i_1, ∑ i_2 ∈ range 6, sErr i_2 (↑i_1) i j * ∫ (x : Ω), share 0 (X i_2) i_1 x ∂Pr)
  refine ⟨⟨_, (M · · |>.pos), ?_, fun i j h => (integral_mono_ae (by bm) (M i j).1.integrable ?_).trans (M i j).3⟩, root, quad⟩
  --> ⊢ ∑ i, ∑ j, gFull ↑i ↑j * (∑ i_1, ∑ i_2 ∈ range 6, sErr i_2 ↑i_1 ↑i ↑j * ∫ (x : Ω), share 0 (X i_2) i_1 x ∂Pr + ∑ i_1, ∑ i_2 ∈ range 6, sErr i_2 ↑i_1 ↑j ↑i * ∫ (x : Ω), share 0 (X i_2) i_1 x ∂Pr) ≤ sDlr
  · simp only [← sum_add_distrib, ← add_mul, mul_sum, ← mul_assoc, sum_comm (t := range 6), sDlr]; gcongr 1 with s
    --> s : ℕ;  a✝ : s ∈ range 6
    --> ⊢ ∑ x, ∑ x_1, ∑ x_2, gFull ↑x ↑x_1 * (sErr s ↑x_2 ↑x ↑x_1 + sErr s ↑x_2 ↑x_1 ↑x) * ∫ (x : Ω), share 0 (X s) x_2 x ∂Pr ≤ sMax s mN * sMass s
    have : 0 ≤ sMax s mN := .trans (by simp [sMax]) (sMax_mono s mN.zero_le)
    grw [sum_comm_cycle, ← (m s).3, (dlr 0 (m s).1).trans (integral_finsetSum _ fun l _ => (y s l).1.integrable), mul_sum]; simp only [← sum_mul]
    --> ⊢ ∑ x, (∑ i, ∑ i_1, gFull ↑i ↑i_1 * (sErr s ↑x ↑i ↑i_1 + sErr s ↑x ↑i_1 ↑i)) * ∫ (x_1 : Ω), share 0 (X s) x x_1 ∂Pr ≤ ∑ i, sMax s mN * ∫ (a : Ω), cp 0 a i * X s (update a 0 i) ∂Pr
    gcongr ∑ l, ?_ * ?_ with l; /-> l : Label;  a✝ : l ∈ univ  ⊢ 0 ≤ ∫ (x : Ω), share 0 (X s) l x ∂Pr -/ exacts [(y s l).pos, le_sMax s l, le_rfl]
  --> i j : Label;  h : i < j
  --> ⊢ (fun ω => max 0 (fSign * (cp 0 ω i * cpi (cav (env ω) 0) j - cp 0 ω j * cpi (cav (env ω) 0) i))) ≤ᵐ[Pr] fun x => ∑ i_1, ∑ i_2 ∈ range 6, sErr i_2 ↑i_1 ↑i ↑j * share 0 (X i_2) i_1 x
  filter_upwards [base 0, p] with ω ⟨D, B⟩ p
  --> ω : Ω;  D : Cfg → ℝ;  B : Base 0 ω (qu (update ω 0 0)) D;  p : Parts 0 X ω
  --> ⊢ … ≤ ∑ i_1, ∑ i_2 ∈ range 6, sErr i_2 ↑i_1 ↑i ↑j * share 0 (X i_2) i_1 ω
  have v k (l : k ≤ j.1) : (Fin.ofNat mN k).1 = k := Nat.mod_eq_of_lt (by omega)
  obtain ⟨w, a, b, c⟩ := cross 0 ω i j
  --> w : ℝ;  a : w ≥ 0
  --> b : cp 0 ω i * cpi (cav (env ω) 0) j - cp 0 ω j * cpi (cav (env ω) 0) i = w * (odds 0 ω i - odds 0 ω j)
  --> c : ∀ a > 0, w * √(a + cnd (env ω) 0) ≤ sCoef (↑i) (↑j) a
  have := sum_le_sum fun k (l : k ∈ range (j - i)) => gap' (i := .ofNat _ (i + k)) (j := .ofNat _ (i + (k + 1))) B (by rw [v, v] <;> clear * - l <;> grind) p (m · |>.2)
  --> this : ∑ i_1 ∈ range (↑j - ↑i), fSign * (odds 0 ω (Fin.ofNat mN (↑i + i_1)) - odds 0 ω (Fin.ofNat mN (↑i + (i_1 + 1)))) ≤ ∑ i_1 ∈ range (↑j - ↑i), ∑ l, ∑ s ∈ range 6, (√(mK ↑l + cnd (env ω) 0) * if ↑l = ↑(Fin.ofNat mN (↑i + i_1)) ∨ ↑l = ↑(Fin.ofNat mN (↑i + i_1)) + 1 then |sTerm s ↑(Fin.ofNat mN (↑i + i_1)) ↑l| else 0) * share 0 (X s) l ω
  rw [← mul_sum, sum_range_sub' fun k => odds 0 ω (.ofNat _ (i + k)), Nat.add_sub_cancel' h.le, add_zero, Fin.ofNat_val_eq_self, Fin.ofNat_val_eq_self, ← sum_comm_cycle] at this
  --> this : fSign * (odds 0 ω i - odds 0 ω j) ≤ ∑ x, ∑ y ∈ range 6, ∑ z ∈ range (↑j - ↑i), (√(mK ↑x + cnd (env ω) 0) * if ↑x = ↑(Fin.ofNat mN (↑i + z)) ∨ ↑x = ↑(Fin.ofNat mN (↑i + z)) + 1 then |sTerm y ↑(Fin.ofNat mN (↑i + z)) ↑x| else 0) * share 0 (X y) x ω
  refine max_le ((M ..).2 ω) ?_
  --> ⊢ fSign * … ≤ …
  grw [b, mul_left_comm, this, mul_sum]; gcongr 1 with l; rw [mul_sum]; gcongr 1 with s
  --> l : Label;  a✝¹ : l ∈ univ;  s : ℕ;  a✝ : s ∈ range 6
  --> ⊢ w * ∑ z ∈ range (↑j - ↑i), (√(mK ↑l + cnd (env ω) 0) * if ↑l = ↑(Fin.ofNat mN (↑i + z)) ∨ ↑l = ↑(Fin.ofNat mN (↑i + z)) + 1 then |sTerm s ↑(Fin.ofNat mN (↑i + z)) ↑l| else 0) * share 0 (X s) l ω ≤ sErr s ↑l ↑i ↑j * share 0 (X s) l ω
  have := (y s l).2 ω
  --> this : 0 ≤ share 0 (X s) l ω
  grw [← sum_mul, ← mul_sum, sErr, ← c _ (mK_pos l), ← mul_assoc, ← mul_assoc]; gcongr 3 with k o; rw [v]; clear * - o; /-> k : ℕ;  o : k ∈ range (↑j - ↑i)  ⊢ ↑i + k ≤ ↑j -/ grind
end Stein
end Mag
end
end

section -- Stein.SideK
/-! Part A for the soft fits. -/
noncomputable section
namespace Mag.Stein
open MeasureTheory Real Finset Numerics RealInnerProductSpace Mag.Trial
variable [Lab] [Trial.Spec] [Spec]

theorem sideK (M : Law) [@Exact M] [@IR.Spec M] (P : Gibbs.Pair.Facts) (F : Stein.OutK.Facts) (hG : ∀ ω, Gk (env ω) 0 0 ≤ 0.253 / mK 0) :
    ∫ ω, goalMean (Gk (env ω) 0 0) ∂M.Pr ≤ ∫ θ, goal (θ 0).toReal ∂XY.state + sOutK := by
  obtain ⟨_, e0, e1, e2⟩ := Spec.dlr
  --> w✝ : ℕ → ℕ → ℝ;  e0 : ∀ (i j : ℕ), 0 ≤ w✝ i j
  --> e1 : ∑ i, ∑ j, gFull ↑i ↑j * (w✝ ↑i ↑j + w✝ ↑j ↑i) ≤ sDlr
  --> e2 : ∀ (i j : Label), i < j → ∫ (ω : Ω), max 0 (fSign * (cp 0 ω i * cpi (cav (env ω) 0) j - cp 0 ω j * cpi (cav (env ω) 0) i)) ∂Pr ≤ w✝ ↑i ↑j
  obtain ⟨Q, c, k⟩ := Gibbs.exists_near law M P e0 e2
  --> Q : Measure (Ω × Ω);  c : Gibbs.Coup law M Q
  --> k : ∫ (z : Ω × Ω), gPhi 0 ↑(z.1 0) ↑(z.2 0) ∂Q ≤ ∑ i, ∑ j, gFull ↑i ↑j * (w✝ ↑i ↑j + w✝ ↑j ↑i)
  obtain ⟨a, R, d, a1, a2, r1, r2, h⟩ := Spec.root F.1.1 _ hG
  --> a : Bond → Ω → ℝ;  R : Ω → ℝ;  d : Dens a;  a1 : ∀ (e : Bond) (ω : Ω), a e ω ≤ sAdvMax
  --> a2 : ∀ (e : Bond), ∫ (ω : Ω), fW 3 ↑(ω e) * a e ω ∂Pr ≤ sAdv;  r1 : BM R
  --> r2 : ∫ (ω : Ω), R ω ∂Pr ≤ ∫ (θ : XY.Cfg), goal (θ 0).toReal ∂XY.state + sRoot (0.253 / mK 0)
  --> h : ∀ᵐ (ω : Ω) ∂Pr, ∀ (ω' : Ω), goalMean (Gk (env ω') 0 0) ≤ R ω + ∑' (f : Bond), (a f ω + fSlope * max 0 (mK ↑(ω f) - mK ↑(ω' f))) * ((gam (env ω')) (flow 0)).fn f ^ 2
  have := c.prob; have s := Trial.Spec.neg.2.1; have b := d.1
  --> this : IsProbabilityMeasure Q;  s : 0 ≤ fSlope;  b : ∀ (e : Bond), BM (a e)
  let m f (z : Ω × Ω) := a f z.1 + fSlope * max 0 (mK (z.1 f) - mK (z.2 f))
  have m0 f z : 0 ≤ m f z := by positivity [d.2 f z.1]
  have m1 f z : m f z ≤ sAdvMax + fSlope * mK mLast := by unfold m; grw [a1, (mK_mem (z.1 f)).2, ← mK_pos (z.2 f)]; /-> ⊢ sAdvMax + fSlope * max 0 (mK mLast - 0) ≤ sAdvMax + fSlope * mK mLast -/ simp [(mK_pos _).le]
  have m2 f : BM (m f) := by bm
  obtain ⟨T, t1, t2, t3⟩ := c.transport (fun z _ f => m f z) (fun z e => gam (env z.2) (flow e.1)) (fun z e => gam (env z.2) (flow e.1)) (m2 · |>.1)
    ⟨_, fun z f => (abs_of_nonneg (m0 ..)).trans_le (m1 ..)⟩ (by fun_prop) (by fun_prop) fun g z e f => by simp [m, d.3, ← pull_flow g e.1, env_comp, gam_pull]
  --> T : Ω × Ω → ℝ;  t1 : BM T
  --> t2 : ∀ (z : Ω × Ω), HasSum ((fun z a b => m b z * (((gam (env z.2)) (flow a.1)).fn b * ((gam (env z.2)) (flow a.1)).fn b)) z 0) (T z)
  --> t3 : HasSum (fun a => ∫ (z : Ω × Ω), (fun z a b => m b z * (((gam (env z.2)) (flow a.1)).fn b * ((gam (env z.2)) (flow a.1)).fn b)) z a 0 ∂Q) (∫ (z : Ω × Ω), T z ∂Q)
  have i := HasInt.map (f := fun ω => goalMean (Gk (env ω) 0 0)) c.snd (by unfold goalMean; bm); have j := (HasInt.map c.fst r1).add ⟨t1, rfl⟩
  --> i : HasInt Q (fun x => goalMean (Gk (env x.2) 0 0)) (∫ (ω : Ω), goalMean (Gk (env ω) 0 0) ∂Pr)
  --> j : HasInt Q (fun x => R x.1 + T x) (∫ (ω : Ω), R ω ∂Pr + ∫ (x : Ω × Ω), T x ∂Q)
  grw [← i.2, integral_mono_ae i.1.integrable j.1.integrable ((c.fst.quasiMeasurePreserving.ae h).mono fun z h => by simpa [← (t2 z).tsum_eq, sq] using h z.2),
    j.2, r2, sOutK, add_right_comm, add_assoc]; gcongr
  --> ⊢ ∫ (x : Ω × Ω), T x ∂Q ≤ 3 * (gPrice * sAdv + sDlr + (sAdvMax + fSlope * mK mLast) * iTail)
  refine hasSum_le_of_sum_le (t3.prod_fiberwise fun _ => hasSum_fintype _) fun S => ?_
  --> S : Finset Site
  --> ⊢ ∑ i ∈ S, ∑ b, ∫ (z : Ω × Ω), (fun z a b => m b z * (((gam (env z.2)) (flow a.1)).fn b * ((gam (env z.2)) (flow a.1)).fn b)) z (i, b) 0 ∂Q ≤ …
  have : 0 ≤ gPrice := abs_nonneg _; have := (m0 0 0).trans (m1 ..)
  --> this : 0 ≤ sAdvMax + fSlope * mK mLast
  grw [← a2 0, ← e1, ← k, ← IR.Spec.cap S]; simp [← mul_sum]
  --> ⊢ ∑ i ∈ S, ∫ (z : Ω × Ω), m 0 z * (((gam (env z.2)) (flow i)).fn 0 * ((gam (env z.2)) (flow i)).fn 0) ∂Q ≤ gPrice * ∫ (ω : Ω), fW 3 ↑(ω 0) * a 0 ω ∂Pr + ∫ (z : Ω × Ω), gPhi 0 ↑(z.1 0) ↑(z.2 0) ∂Q + (sAdvMax + fSlope * mK mLast) * ∫ (ω : Ω), max 0 (∑ s ∈ S, ((gam (env ω)) (flow s)).fn 0 ^ 2 - iCap ↑(ω 0)) ∂Pr
  have l (f : ℕ → ℝ) : BM fun ω : Ω => f (ω 0) := .label (f ·) (by fun_prop)
  refine (HasInt.sum S fun _ _ => .of _ _).le ((((HasInt.map c.fst ((l _).mul (b 0))).mul _).add ⟨Gibbs.bm_pair (gPhi 0 · ·) 0, rfl⟩).add
    ((HasInt.map c.snd (.max (by bm) (.sub (by bm) (l _)))).mul _)) fun z => ?_
  --> z : Ω × Ω
  --> ⊢ ∑ i ∈ S, … ≤ gPrice * (fW 3 ↑(z.1 0) * a 0 z.1) + gPhi 0 ↑(z.1 0) ↑(z.2 0) + (sAdvMax + fSlope * mK mLast) * max 0 (∑ s ∈ S, ((gam (env z.2)) (flow s)).fn 0 ^ 2 - iCap ↑(z.2 0))
  obtain ⟨u, v⟩ := F.1.2 _ (z.1 0).2 _ (z.2 0).2
  --> u : iCap ↑(z.2 0) ≤ gPrice * fW 3 ↑(z.2 0)
  --> v : ↑(z.1 0) = ↑(z.2 0) ∨ fSlope * max 0 (mK ↑(z.1 0) - mK ↑(z.2 0)) * iCap ↑(z.2 0) + sAdvMax * max 0 (iCap ↑(z.2 0) - gPrice * fW 3 ↑(z.1 0)) ≤ gPhi 0 ↑(z.1 0) ↑(z.2 0)
  simp only [← mul_sum, ← sq]; generalize S.sum (M := ℝ) _ = V; specialize m0 0 z; have := d.2 0 z.1
  --> m0 : 0 ≤ m 0 z;  V : ℝ;  this : 0 ≤ a 0 z.1
  --> ⊢ m 0 z * V ≤ … + (sAdvMax + fSlope * mK mLast) * max 0 (V - iCap ↑(z.2 0))
  linear_combination v.elim (by simp +contextual [gPhi, gGap, u]) id + m 0 z * le_max_right 0 (V - iCap (z.2 0)) + max 0 (V - iCap (z.2 0)) * m1 0 z +
    a 0 z.1 * le_max_right 0 (iCap (z.2 0) - gPrice * fW 3 (z.1 0)) + max 0 (iCap (z.2 0) - gPrice * fW 3 (z.1 0)) * a1 0 z.1
end Stein
end Mag
end
end

section -- XY.Good
/-! The two-point function of an odd observable is reflection positive. -/
set_option maxHeartbeats 100000
namespace Mag.XY
open MeasureTheory Real Finset
variable [Spec] {σ : Angle → ℝ}

theorem two_iso (σ : Angle → ℝ) (g : Site ≃ Site) (h : ∀ x y, Adj (g x) (g y) ↔ Adj x y) (x y : Site) :
    ∫ θ, σ (θ (g x)) * σ (θ (g y)) ∂μ = ∫ θ, σ (θ x) * σ (θ y) ∂μ :=
  (Spec.iso g h).integral_comp' (f := (MeasurableEquiv.piCongrLeft (fun _ => Angle) g).symm) fun θ => σ (θ x) * σ (θ y)
theorem two_sub (σ : Angle → ℝ) (x y : Site) : ∫ θ, σ (θ x) * σ (θ y) ∂μ = ∫ θ, σ (θ 0) * σ (θ (x - y)) ∂μ := by
  simpa [mul_comm] using (two_iso σ (.subRight y) (by simp [Adj]) x y).symm

theorem mirror_diag : Mirror (fun x => ![-x 1, -x 0, x 2]) fun x => x 0 + x 1 where
  invol x := by simp [funext_iff, Fin.forall_fin_succ]
  adj x y := Eq.trans (by simp [Fin.sum_univ_three]; /-> ⊢ (-x 1 + y 1) ^ 2 + (-x 0 + y 0) ^ 2 = (x 0 - y 0) ^ 2 + (x 1 - y 1) ^ 2 -/ ring)
  neg x := by simp
  fix x h := by simp [funext_iff, Fin.forall_fin_succ]; /-> ⊢ -x 1 = x 0 ∧ -x 0 = x 1 -/ omega
  cross x y h a b := by
    --> ⊢ y = ![-x 1, -x 0, x 2]
    obtain ⟨e, h⟩ := adj_iff.1 h
    --> e : Bond;  h : s(tip e, e.1) = s(x, y)
    exfalso; /-> ⊢ False -/ obtain ⟨rfl, rfl⟩ | ⟨rfl, rfl⟩ := Sym2.eq_iff.1 h <;> simp [tip, unit, Pi.single_apply] at a b <;> omega

theorem good (hσ : Continuous σ) (odd : ∀ a, σ (-a) = -σ a) : RP.Good fun x => ∫ θ, σ (θ 0) * σ (θ x) ∂μ := by
  have sym (r : Site → Site) (h : r 0 = 0 ∧ (∀ x, r (r x) = x) ∧ ∀ x y, ∑ i, (r x i - r y i) ^ 2 = ∑ i, (x i - y i) ^ 2) (x) :
      ∫ θ, σ (θ 0) * σ (θ (r x)) ∂μ = ∫ θ, σ (θ 0) * σ (θ x) ∂μ := by
    simpa [h.1] using two_iso σ ⟨r, r, h.2.1, h.2.1⟩ (by simp [Adj, h.2.2]) 0 x
  have rp {r ht} (m : Mirror r ht) {k : Site → Site → Site} {A : Finset Site} (c : Site → ℝ) (hA : ∀ x ∈ A, 0 ≤ ht x) (h : ∀ x y, x - r y = k x y) :
      0 ≤ ∑ x ∈ A, ∑ y ∈ A, c x * c y * ∫ θ, σ (θ 0) * σ (θ (k x y)) ∂μ := by simpa only [← h, ← two_sub] using Spec.rp A c m hσ hA
  refine ⟨fun x y z => sym (fun x => ![-x 0, x 1, x 2]) ?_ ![x, y, z], fun x y z => sym (fun x => ![x 1, x 0, x 2]) ?_ ![x, y, z],
    fun x y z => sym (fun x => ![x 0, x 2, x 1]) ?_ ![x, y, z], ?a, fun A c => ?b, fun A c h => rp (mirror_axis 0 0) c (by simpa) ?_,
    fun A c h => rp (mirror_axis 0 (-1)) c (fun x hx => by linarith [h x hx]) ?_, fun A c h => rp mirror_diag c h ?_⟩
  case a =>
    --> ⊢ Filter.Tendsto (fun x => ∫ (θ : Cfg), σ (θ 0) * σ (θ x) ∂μ) Filter.cofinite (nhds 0)
    have : ∫ θ, σ (θ 0) ∂μ = 0 := by simpa [odd, integral_neg, neg_eq_self] using Spec.neg.integral_comp measurableEmbedding_neg fun θ => σ (θ 0)
    simpa [this] using Spec.mix hσ hσ
  case b =>
    --> A : Finset Site;  c : Site → ℝ
    --> ⊢ 0 ≤ ∑ x ∈ A, ∑ y ∈ A, c x * c y * ∫ (θ : Cfg), σ (θ 0) * σ (θ (x - y)) ∂μ
    refine (integral_nonneg (μ := μ) fun θ => mul_self_nonneg (∑ x ∈ A, c x * σ (θ x))).trans_eq ?_
    --> ⊢ ∫ (x : Cfg), (∑ x_1 ∈ A, c x_1 * σ (x x_1)) * ∑ x_1 ∈ A, c x_1 * σ (x x_1) ∂μ = …
    simp only [← two_sub, sum_mul_sum, mul_mul_mul_comm _ (σ _)]; /-> ⊢ ∫ (x : Cfg), ∑ x_1 ∈ A, ∑ x_2 ∈ A, c x_1 * c x_2 * (σ (x x_1) * σ (x x_2)) ∂μ = ∑ x ∈ A, ∑ x_1 ∈ A, c x * c x_1 * ∫ (θ : Cfg), σ (θ x) * σ (θ x_1) ∂μ -/ lin_c
  --> x y z : ℤ
  --> ⊢ ![-0 0, 0 1, 0 2] = 0 ∧ (∀ (x : Site), ![-![-x 0, x 1, x 2] 0, ![-x 0, x 1, x 2] 1, ![-x 0, x 1, x 2] 2] = x) ∧ ∀ (x y : Site), ∑ i, (![-x 0, x 1, x 2] i - ![-y 0, y 1, y 2] i) ^ 2 = ∑ i, (x i - y i) ^ 2
  all_goals simp [funext_iff, Fin.forall_fin_succ, Fin.sum_univ_three, Matrix.vecHead, Matrix.vecTail] <;> intros <;> ring
end XY
end Mag
end

section -- XY.Main
/-! The instance of `XY.Spec`. Use `attribute [local instance] XY.spec`. -/
noncomputable section
namespace Mag.XY
open MeasureTheory Finset

@[reducible] def spec : Spec where
  μ := state
  prob := state.prob
  value_eq := state_value
  aut := state_aut
  iso := state_iso
  neg := state_neg
  turn s t := loc_eq s ▸ state_turn (by simp +contextual)
  ibp s := state_ibp s
  rp {r ht f} A c m hf hA := by
    --> ⊢ 0 ≤ ∑ x ∈ A, ∑ y ∈ A, c x * c y * ∫ (θ : Cfg), f (θ x) * f (θ (r y)) ∂state
    have e (θ) : tilt ∅ 0 θ = 0 := tilt_eq (Λ := ∅) (by simp) θ
    refine (m.rp (ι := Unit) (D := ∅) (Λ := ∅) (h := 0) (by simp) 0 (by simp) (by simp)
      (fun _ θ => ∑ x ∈ A, c x * f (θ x)) (by fun_prop) fun _ _ _ h => by simp +contextual [h, hA]).trans_eq ?_
    --> ⊢ ∑ i, ∑ j, ∫ (θ : Cfg), ((∑ x ∈ A, c x * f (θ x)) * ∑ x ∈ A, c x * f ((fun x => θ (r x)) x)) * Real.exp (tilt ∅ (0 i j) θ) ∂state = …
    simp [e, sum_mul_sum, mul_mul_mul_comm _ (f _)]; /-> ⊢ ∫ (θ : Cfg), ∑ x ∈ A, ∑ x_1 ∈ A, c x * c x_1 * (f (θ x) * f (θ (r x_1))) ∂state = … -/ lin_c
  mix hf := state_mix (by fun_prop)
end XY
end Mag
end
end

section -- Stein.Trace
/-! The infrared bound for the real lift, as a trace. -/
noncomputable section
namespace Mag.Stein
open MeasureTheory Real Finset Numerics RealInnerProductSpace Topology
open XY (state)
open Mag.Cap (W)
seal XY.bonds
attribute [local instance] XY.spec

def Wf (f : Bond → ℝ) := grad fun x => ∑ s ∈ Problem.box rSize, RP.w s * dvg f (x + s)
theorem W_eq (v) : W v = Wf v := by simp only [Cap.W_apply, Cap.tsum_w, Wf]
theorem W_comm (a b) : W (del a) b = W (del b) a := by simpa using Cap.W_symm (del a) (del b)
theorem W_inv : AutInv (W <| del ·) := fun _ _ _ => by simp [Cap.W_del, kerW_aut _ _ _ RP.w_perm]
theorem hasSum_W (a f) : HasSum (fun b => W (del a) b * f b) (Wf f a) :=
  have h x := hasSum_sum fun s _ => (hasSum_dsite (x + s) f).mul_left (RP.w s)
  ((h _).sub (h _)).congr_fun fun b => by rw [W_comm, W_eq]; /-> ⊢ Wf (del b).fn a * f b = ∑ i ∈ Problem.box rSize, RP.w i * ((dsite (tip a + i)).fn b * f b) - ∑ i ∈ Problem.box rSize, RP.w i * ((dsite (a.1 + i)).fn b * f b) -/ simp [Wf, grad, ← inner_dsite, sub_mul, sum_mul, mul_assoc]
theorem int_Wf {α : Type} [MeasurableSpace α] {P : Measure α} [IsProbabilityMeasure P] {F : α → Bond → ℝ} (h : ∀ b, BM (F · b)) (a) : Wf (fun b => ∫ p, F p b ∂P) a = ∫ p, Wf (F p) a ∂P := by
  have k x : HasInt P (fun p : α => dvg (F p) x) (dvg (fun b => ∫ p, F p b ∂P) x) := .sum _ fun _ _ => .sub ⟨h _, rfl⟩ ⟨h _, rfl⟩
  exact (HasInt.eq (.sub (.sum _ fun _ _ => (k _).mul _) (.sum _ fun _ _ => (k _).mul _))).symm
theorem dvg_inv {m : Site → Bond → ℝ} (h : ∀ (g : Aut) s e, m (g.site s) (g.bond e) = m s e) (e) : dvg (m 0) 0 = 3 * grad (m · e) e := by
  have k f : m (tip f) f = m (tip e) e ∧ m f.1 f = m e.1 e := by
    obtain ⟨g, rfl⟩ := Aut.transitive e f; /-> g : Aut  ⊢ m (tip (g.bond e)) (g.bond e) = m (tip e) e ∧ m (g.bond e).1 (g.bond e) = m e.1 e -/ exact ⟨g.tip_bond e ▸ h .., h ..⟩
  exact (sum_congr rfl fun i _ => congrArg₂ _ (.trans (by simp [tip]) (k (-unit i, i)).1) (k (0, i)).2).trans (by simp [grad, mul_sub])

def saw (ε : ℝ) (a : Angle) := arccos a.cos * (a.sin / (|a.sin| + |ε|))
theorem abs_saw (ε a) : |saw ε a| ≤ π * 1 := norm_mul_le_of_le (α := ℝ) (by simp [abs_of_nonneg, arccos_nonneg, arccos_le_pi]) <|
  (abs_div ..).trans_le (div_le_one_of_le₀ (le_abs.2 (by simp)) (by simp))
theorem saw_zero {a : Angle} (h : a ≠ π) : saw 0 a = a.toReal := by
  have l := a.neg_pi_lt_toReal; have u := a.toReal_le_pi.lt_of_ne (by simpa)
  --> l : -π < a.toReal;  u : a.toReal < π
  rw [saw, ← a.cos_toReal, ← a.sin_toReal, ← cos_abs, arccos_cos (by simp) a.abs_toReal_le_pi]
  --> ⊢ |a.toReal| * (sin a.toReal / (|sin a.toReal| + |0|)) = a.toReal
  have := (sin_pos_of_pos_of_lt_pi · u); have := (sin_neg_of_neg_of_neg_pi_lt · l); /-> this✝ : 0 < a.toReal → 0 < sin a.toReal;  this : a.toReal < 0 → sin a.toReal < 0 -/ grind
variable [Lab] [RP.Spec]
theorem ne_pi (s : Site) : ∀ᵐ θ ∂state, θ s ≠ (π : Angle) := by
  classical
  have m : BM fun θ : XY.Cfg => if θ s = π then 1 else 0 := by bm
  refine ((integral_eq_zero_iff_of_nonneg (fun _ => by positivity) m.integrable).1 ?_).mono (by simp)
  --> ⊢ ∫ (x : XY.Cfg), if x s = ↑π then 1 else 0 ∂state = 0
  rw [← int_snd m, ← int_T {s} (by bm)]; refine integral_eq_zero_of_ae (.of_forall fun p => ?_)
  --> p : Ω × XY.Cfg  ⊢ T {s} (fun p => if p.2 s = ↑π then 1 else 0) p = 0 p
  rw [T_single (by bm), intervalIntegral.integral_zero_ae ((volume.ae_ne π).mono fun t h k => ?_)]; /-> ⊢ 0 / (2 * π) / zz {s} p = 0 p -/ simp
  --> t : ℝ;  h : t ≠ π;  k : t ∈ Set.uIoc (-π) π
  --> ⊢ (if (p.1, Function.update p.2 s ↑t).2 s = ↑π then 1 else 0) * wgt {s} (p.1, Function.update p.2 s ↑t) = 0
  simp [h, ← Angle.toReal_eq_pi_iff, -Angle.toReal_inj, Angle.toReal_coe_eq_self_iff_mem_Ioc.2 (Set.uIoc_of_le (neg_le_self pi_nonneg) ▸ k)]
def corr (s : Site) := ∫ θ, lift θ 0 * lift θ s ∂state
theorem corr_le : corr 0 ≤ dvg (Wf (grad corr)) 0 := by
  let g ε s := ∫ θ, saw ε (θ 0) * saw ε (θ s) ∂state
  have a t : ContinuousAt (saw · t) 0 := by unfold saw; by_cases h : t.sin = 0; simp [h, continuousAt_const]; /-> h : ¬t.sin = 0  ⊢ ContinuousAt (fun x => arccos t.cos * (t.sin / (|t.sin| + |x|))) 0 -/ fun_prop (disch := simpa)
  have c s : ContinuousAt (g · s) 0 := continuousAt_of_dominated (.of_forall fun _ => Measurable.aestronglyMeasurable (by unfold saw; /-> s : Site;  x✝ : ℝ  ⊢ Measurable fun θ => arccos (θ 0).cos * ((θ 0).sin / (|(θ 0).sin| + |x✝|)) * (arccos (θ s).cos * ((θ s).sin / (|(θ s).sin| + |x✝|))) -/ fun_prop))
    (.of_forall fun _ => .of_forall fun _ => norm_mul_le_of_le (abs_saw ..) (abs_saw ..)) (integrable_const _) (.of_forall fun _ => (a _).mul (a _))
  have k ε (h : 0 < ε) : RP.Good (g ε) := XY.good (by unfold saw; fun_prop (disch := intro; positivity)) (by simp [saw, neg_div])
  rw [show corr = g 0 from funext fun s => integral_congr_ae ((ae_all_iff.2 ne_pi).mono (by simp +contextual [saw_zero, lift]))]
  --> ⊢ g 0 0 ≤ dvg (Wf (grad (g 0))) 0
  clear_value g; by_contra! h
  --> h : dvg (Wf (grad (g 0))) 0 < g 0 0  ⊢ False
  obtain ⟨ε, p, h⟩ := (ContinuousAt.eventually_lt (f := fun ε => dvg (Wf (grad (g ε))) 0) (by simp only [Wf, grad, dvg]; fun_prop) (c 0) h).exists_gt
  --> ε : ℝ;  p : 0 < ε;  h : dvg (Wf (grad (g ε))) 0 < g ε 0
  refine h.not_ge ((RP.Spec.main (k ε p)).trans_eq ?_)
  --> ⊢ ∑' (s : Site), RP.w s * lap (lap (g ε)) s = dvg (Wf (grad (g ε))) 0
  rw [Wf, ← lap, ← lap, Cap.tsum_w]; generalize lap (g ε) = f
  --> f : Site → ℝ
  --> ⊢ ∑ s ∈ Problem.box rSize, RP.w s * lap f s = lap (fun x => ∑ s ∈ Problem.box rSize, RP.w s * f (x + s)) 0
  simp only [lap_apply, mul_sum, ← sum_sub_distrib]; rw [sum_comm]; /-> ⊢ ∑ y, ∑ x ∈ Problem.box rSize, RP.w x * (2 * f x - f (x + unit y) - f (x - unit y)) = ∑ x, ∑ x_1 ∈ Problem.box rSize, (2 * (RP.w x_1 * f (0 + x_1)) - RP.w x_1 * f (0 + unit x + x_1) - RP.w x_1 * f (0 - unit x + x_1)) -/ ring_nf

def mixed (s : Site) (b : Bond) := ∫ p, lift p.2 s * xi b p.2 + 4 * π * (wall s p * gam (env p.1) (flow s) b) ∂joint
theorem int_mixed (s b) : HasInt joint (fun p => lift p.2 s * xi b p.2 + 4 * π * (wall s p * gam (env p.1) (flow s) b)) (mixed s b) := .of _ _
theorem mixed_aut (g : Aut) (s b) : mixed (g.site s) (g.bond b) = mixed s b := by
  rw [mixed, mixed, eq_comm, ← int_act g (by bm), ← pull_flow g]; /-> ⊢ ∫ (p : Ω × XY.Cfg), lift (act g p).2 s * xi b (act g p).2 + 4 * π * (wall s (act g p) * ((gam (env (act g p).1)) ((pull g.bond) (flow (g.site s)))).fn b) ∂joint = ∫ (p : Ω × XY.Cfg), lift p.2 (g.site s) * xi (g.bond b) p.2 + 4 * π * (wall (g.site s) p * ((gam (env p.1)) (flow (g.site s))).fn (g.bond b)) ∂joint -/ simp [env_comp, gam_pull, lift]
theorem corr_tr {a b} (h : ‖W (dsite 0)‖ ≤ a) (k : ∀ ω, ‖gam (env ω) (flow 0)‖ ≤ b) :
    corr 0 ≤ 3 * Wf (fun e => grad (mixed · e) 0) 0 + 4 * π * (a * b) * ∫ p, wall 0 p ∂joint := by
  have s f : HasSum (fun b => W (dsite 0) b * f b) (dvg (Wf f) 0) := (hasSum_sum fun _ _ => (hasSum_W ..).sub (hasSum_W ..)).congr_fun (by simp [dsite, sub_mul, sum_mul])
  have d := dvg_inv (m := (Wf <| mixed ·)) (fun g s e => (g.bond.hasSum_iff.2 (hasSum_W ..)).unique <| (hasSum_W ..).congr_fun fun f =>
    congrArg₂ _ (W_inv ..) (mixed_aut ..)) 0
  --> d : dvg (Wf (mixed 0)) 0 = 3 * grad (fun x => Wf (mixed x) 0) 0
  rw [(hasSum_W 0 fun e => grad (mixed · e) 0).unique (((hasSum_W ..).sub (hasSum_W ..)).congr_fun fun _ => mul_sub ..), ← sub_le_iff_le_add']
  --> ⊢ corr 0 - 3 * (Wf (fun x => (fun x_1 => mixed x_1 x) (tip 0)) 0 - Wf (fun x => (fun x_1 => mixed x_1 x) 0.1) 0) ≤ …
  refine hasSum_le_of_sum_le ((s _).sub (d ▸ s _ : HasSum _ (3 * grad (fun s => Wf (mixed s) 0) 0))) (fun S => ?_) |> (sub_le_sub_right corr_le _).trans
  --> S : Finset Bond  ⊢ ∑ i ∈ S, ((W (dsite 0)).fn i * grad corr i - (W (dsite 0)).fn i * mixed 0 i) ≤ …
  have i s : HasInt joint (fun p => lift p.2 0 * lift p.2 s) (corr s) := ⟨by bm, int_snd (f := fun θ => lift θ 0 * lift θ s) (by bm)⟩
  refine (HasInt.sum S fun e _ => (((i _).sub (i _)).mul _).sub (.mul (.of _ _) _)).le (.mul (.of _ _) _) fun p => ?_
  --> p : Ω × XY.Cfg
  --> ⊢ ∑ i ∈ S, ((W (dsite 0)).fn i * (lift p.2 0 * lift p.2 (tip i) - lift p.2 0 * lift p.2 i.1) - (W (dsite 0)).fn i * (lift p.2 0 * xi i p.2 + 4 * π * (wall 0 p * ((gam (env p.1)) (flow 0)).fn i))) ≤ 4 * π * (a * b) * wall 0 p
  have := (((W (dsite 0)).lqLe.le h).mul ((L2.lqLe _).le (k p.1))).sum_abs_le (by norm_num) S
  --> this : ∑ a ∈ S, |(W (dsite 0)).fn a * ((gam (env p.1)) (flow 0)).fn a| ≤ a * b
  have := wall_pos 0 p
  --> this : 0 < wall 0 p
  grw [← ‹_ ≤ a * b›, ← neg_le_abs, mul_sum, sum_mul]; gcongr 1; unfold xi grad; /-> i : Bond;  a✝ : i ∈ S  ⊢ … - (W (dsite 0)).fn i * (lift p.2 0 * (lift p.2 (tip i) - lift p.2 i.1) + …) ≤ 4 * π * -((W (dsite 0)).fn i * ((gam (env p.1)) (flow 0)).fn i) * wall 0 p -/ linarith

theorem tr_mem {C} (h : AutInv C) (k : PosKer C) : Wf (C 0) 0 ∈ Set.Icc 0 (rA * C 0 0) := by
  refine ⟨(PosKer.mul (A := (W <| del ·)) (fun S c => ?_) W_comm k).hasSum_nonneg (fun _ => ?_) (hasSum_W ..), sub_nonneg.1 <|
    (PosKer.mul (A := fun a b => rA * del a b - W (del a) b) (fun S c => ?_) (by simp [W_comm, eq_comm]) k).hasSum_nonneg (a := 0) (fun _ => ?_)
      (((hasSum_ite_eq 0 _).sub (hasSum_W ..)).congr_fun (by simp +contextual [sub_mul]))⟩
  --> S : Finset Bond;  c : Bond → ℝ  ⊢ 0 ≤ ∑ a ∈ S, ∑ b ∈ S, c a * (fun x => (W (del x)).fn) a b * c b
  · simpa [Cap.W_del, mul_right_comm] using RP.Spec.form_nonneg S c
  --> x✝ : Aut
  --> ⊢ ∀ (a b : Bond), (fun a b => (W (del a)).fn b * C a b) (x✝.bond a) (x✝.bond b) = (fun a b => (W (del a)).fn b * C a b) a b
  · simp [h _, W_inv _]
  --> S : Finset Bond;  c : Bond → ℝ
  --> ⊢ 0 ≤ ∑ a ∈ S, ∑ b ∈ S, c a * (fun a b => rA * (del a).fn b - (W (del a)).fn b) a b * c b
  · simpa +contextual [Cap.W_del, mul_sub, sq, mul_sum, mul_comm, mul_left_comm, mul_assoc] using RP.Spec.form_le S c
  --> x✝ : Aut
  --> ⊢ ∀ (a b : Bond), (fun a b => (rA * (del a).fn b - (W (del a)).fn b) * C a b) (x✝.bond a) (x✝.bond b) = (fun a b => (rA * (del a).fn b - (W (del a)).fn b) * C a b) a b
  · simp [h _, W_inv _]
end Stein
end Mag
end
end

section -- Stein.SideW
/-! Part A for the stiff fit. -/
noncomputable section
namespace Mag.Stein
open MeasureTheory Real Finset Numerics RealInnerProductSpace
open Mag.Cap (W)
seal XY.bonds

def blend (σ : Label → Label → Label) (z : Ω × Ω) : Ω := fun f => σ (z.1 f) (z.2 f)
@[fun_prop] theorem cont_blend (σ) : Continuous (blend σ) := continuous_pi fun f => (continuous_of_discreteTopology (f := σ.uncurry)).comp₂ (by fun_prop) (by fun_prop)
@[simp] theorem blend_comp (σ) (z : Ω × Ω) (T) : blend σ (z.1 ∘ T, z.2 ∘ T) = blend σ z ∘ T := rfl
def mid (i j : Label) : Label := ⟨sMid i j, by unfold sMid; /-> ⊢ max (↑i) (min (↑j) (mN / 2)) < mN -/ omega⟩
theorem gam_cmp {ω ω' : Ω} {v a b} {α β : Bond → ℝ} (p : HasSum (fun f => α f * (gam (env ω) v f * gam (env ω) v f)) a) (q : HasSum (fun f => β f * (gam (env ω') v f * gam (env ω') v f)) b)
    (ω'') (h : ∀ f, ∃ t > 0, α f = |mK (ω' f) - mK (ω f)| / 2 * t ∧ β f = |mK (ω' f) - mK (ω f)| / 2 / t + max 0 (mK (ω'' f : Label) - mK (ω' f))) :
    ⟪v, gam (env ω) v⟫ ≤ ⟪v, gam (env ω'') v⟫ + (a + b) := by
  have k x y := hasSum_kap_gam (env x) v (gam_mem (env y) v)
  --> k : ∀ (x y : Ω), HasSum (fun e => kap ↑(env x e) * ((gam (env x)) v).fn e * ((gam (env y)) v).fn e) ⟪v, (gam (env y)) v⟫
  linear_combination hasSum_le (fun f => by
    --> f : Bond  ⊢ (long)
    obtain ⟨t, t0, a, b⟩ := h f; have := mK_pos (ω'' f)
    --> p : HasSum (fun f => α f * (((gam (env ω)) v).fn f * ((gam (env ω)) v).fn f)) a✝
    --> q : HasSum (fun f => β f * (((gam (env ω')) v).fn f * ((gam (env ω')) v).fn f)) b✝;  t : ℝ
    --> t0 : t > 0;  a : α f = |mK ↑(ω' f) - mK ↑(ω f)| / 2 * t
    --> b : β f = |mK ↑(ω' f) - mK ↑(ω f)| / 2 / t + max 0 (mK ↑(ω'' f) - mK ↑(ω' f));  this : 0 < mK ↑(ω'' f)
    --> ⊢ (long)
    simp only [kap_env, a, b]; generalize gam (env ω) v f = x, gam (env ω') v f = y, gam (env ω'') v f = z
    --> x y z : ℝ
    --> ⊢ mK ↑(ω' f) * y * x - mK ↑(ω f) * x * y + 2 * (mK ↑(ω'' f) * z * y) ≤ |mK ↑(ω' f) - mK ↑(ω f)| / 2 * t * (x * x) + (|mK ↑(ω' f) - mK ↑(ω f)| / 2 / t + max 0 (mK ↑(ω'' f) - mK ↑(ω' f))) * (y * y) + (mK ↑(ω' f) * y * y + mK ↑(ω'' f) * z * z)
    have l : |x * y| ≤ (t * x ^ 2 + y ^ 2 / t) / 2 := by rw [abs_mul, ← sq_abs x, ← sq_abs y]; field_simp; /-> ⊢ |x| * |y| * t * 2 ≤ |x| ^ 2 * t ^ 2 + |y| ^ 2 -/ linarith [sq_nonneg (t * |x| - |y|)]
    linear_combination le_of_abs_le ((abs_mul (mK (ω' f) - mK (ω f)) (x * y)).le) + |mK (ω' f) - mK (ω f)| * l +
      y ^ 2 * le_max_right 0 (mK (ω'' f) - mK (ω' f)) + mK (ω'' f) * sq_nonneg (z - y))
    (((k ω' ω).sub (k ω ω')).add ((k ω'' ω').mul_left 2)) ((p.add q).add ((k ω' ω').add (k ω'' ω'')))
theorem cap_mid [Cap.Spec] {L M Q} (c : Gibbs.Coup L M Q) (r : Cap.Rare L.Pr) (s) : ∫ ω, sUse s (ω 0) * max 0 (Cap.diag ω 0 - kCap (ω 0)) ∂Q.map (blend mid) ≤ sTail s := by
  have := c.prob; have m := (cont_blend mid).measurable
  --> this : IsProbabilityMeasure Q;  m : Measurable (blend mid)
  refine (Cap.Spec.main ⟨Measure.isProbabilityMeasure_map m.aemeasurable, fun S a k => .trans ?_ (r.le S k)⟩ (fun g => ?_) 0).1 (sUse s) fun _ => abs_nonneg _
  --> S : Finset Bond;  a : Bond → ℕ → ℝ;  k : ∀ (e : Bond) (k : ℕ), 0 ≤ a e k
  --> ⊢ ∫ (ω : Ω), ∏ e ∈ S, Cap.vee (a e) (ω e) ∂Measure.map (blend mid) Q ≤ ∫ (ω : Ω), ∏ e ∈ S, Cap.vee (a e) (ω e) ∂Pr
  · exact (HasInt.map ⟨m, rfl⟩ (by bmc)).le (.map c.fst (by bmc)) fun z => prod_le_prod (fun _ _ => Cap.vee_nonneg (k _) _) fun _ _ => by
      --> z : Ω × Ω;  x✝¹ : Bond;  x✝ : x✝¹ ∈ S
      --> ⊢ Cap.vee (a x✝¹) (blend mid z x✝¹) ≤ Cap.vee (a x✝¹) (z.1 x✝¹)
      unfold Cap.vee; gcongr; exact ‹∀ e k, 0 ≤ a e k› _ _; simp only [kSide, blend, mid, sMid]; norm_cast; /-> k : ℕ;  a✝ : k ∈ range mN  ⊢ (if (mN / 2 ≤ k ∨ max (↑(z.1 x✝¹)) (min (↑(z.2 x✝¹)) (mN / 2)) ≤ k) ∧ (k ≤ mN / 2 ∨ k ≤ max (↑(z.1 x✝¹)) (min (↑(z.2 x✝¹)) (mN / 2))) then 1 else 0) ≤ if (mN / 2 ≤ k ∨ ↑(z.1 x✝¹) ≤ k) ∧ (k ≤ mN / 2 ∨ k ≤ ↑(z.1 x✝¹)) then 1 else 0 -/ grind
  --> g : Aut
  --> ⊢ MeasurePreserving (fun x => x ∘ ⇑g.bond) (Measure.map (blend mid) Q) (Measure.map (blend mid) Q)
  have n := (L.inv g).1
  --> n : Measurable fun x => x ∘ ⇑g.bond
  refine ⟨n, ext_of_forall_integral_eq_of_IsFiniteMeasure fun f => ?_⟩
  --> f : BoundedContinuousFunction (Bond → Label) ℝ
  --> ⊢ ∫ (x : Bond → Label), f x ∂Measure.map (fun x => x ∘ ⇑g.bond) (Measure.map (blend mid) Q) = ∫ (x : Bond → Label), f x ∂Measure.map (blend mid) Q
  simp (disch := fun_prop) only [integral_map]; /-> ⊢ ∫ (x : Ω × Ω), f (blend mid x ∘ ⇑g.bond) ∂Q = ∫ (x : Ω × Ω), f (blend mid x) ∂Q -/ exact c.aut g (f <| blend mid ·)

theorem cyclic {Q} (c : Gibbs.Inv Q) (σ) {m : Ω × Ω → Bond → ℝ} {C} (m1 : ∀ z f, |m z f| ≤ C) (m2 : ∀ f, BM (m · f))
    (m3 : ∀ (g : Aut) z f, m (z.1 ∘ g.bond, z.2 ∘ g.bond) f = m z (g.bond f)) : ∃ A : Ω × Ω → L2 →L[ℝ] L2,
    (∀ z v w, HasSum (fun f => m z f * (gam (env (blend σ z)) v f * gam (env (blend σ z)) w f)) ⟪v, A z w⟫) ∧ (∀ v w, BM (⟪v, A · w⟫)) ∧
    (∀ (g : Aut) z e f, A (z.1 ∘ g.bond, z.2 ∘ g.bond) (del e) f = A z (del (g.bond e)) (g.bond f)) ∧
    ∫ z, W (A z (del 0)) 0 ∂Q = ∫ z, m z 0 * Cap.diag (blend σ z) 0 ∂Q := by
  obtain ⟨A, h⟩ : ∃ A : Ω × Ω → L2 →L[ℝ] L2, ∀ z v w, HasSum (fun f => m z f * (gam (env (blend σ z)) v f * gam (env (blend σ z)) w f)) ⟪v, A z w⟫ :=
    ⟨fun z => gam (env (blend σ z)) * mulOp (m z) * gam (env (blend σ z)), fun z v w =>
      gam_symm .. ▸ (L2.hasSum_inner (gam _ v) (mulOp (m z) (gam _ w))).congr_fun (by simp [mulOp_apply ⟨.of_discrete, C, m1 z⟩, mul_left_comm])⟩
  refine ⟨A, h, fun v w => ⟨?_, ?_⟩, fun g z e f => by simpa using ((h (z.1 ∘ g.bond, z.2 ∘ g.bond) (del f) (del e)).congr_fun (by simp [m3, env_comp])).unique (g.bond.hasSum_iff.2 (h z (del (g.bond f)) (del (g.bond e)))), ?_⟩
  --> v w : L2  ⊢ Measurable fun x => ⟪v, (A x) w⟫
  · simp only [← (h ..).tsum_eq]; /-> ⊢ Measurable fun x => ∑' (b : Bond), m x b * (((gam (env (blend σ x))) v).fn b * ((gam (env (blend σ x))) w).fn b) -/ exact .tsum (by bm)
  --> v w : L2  ⊢ ∃ C, ∀ (a : Ω × Ω), |⟪v, (A a) w⟫| ≤ C
  · refine (BM.bdd (f := fun z : Ω × Ω => C * (‖gam (env (blend σ z)) v‖ * ‖gam (env (blend σ z)) w‖)) (by bm)).imp fun _ k z => (le_of_abs_le (k z)).trans' ?_
    --> k : ∀ (a : Ω × Ω), |C * (‖(gam (env (blend σ a))) v‖ * ‖(gam (env (blend σ a))) w‖)| ≤ x✝;  z : Ω × Ω
    --> ⊢ |⟪v, (A z) w⟫| ≤ C * (‖(gam (env (blend σ z))) v‖ * ‖(gam (env (blend σ z))) w‖)
    exact (h ..).tsum_eq ▸ ((NormLe.of_abs_le ((abs_nonneg _).trans (m1 z 0)) (m1 z)).mul ((L2.lqLe _).mul (L2.lqLe _))).abs_tsum_le (by norm_num)
  --> ⊢ ∫ (z : Ω × Ω), (W ((A z) (del 0))).fn 0 ∂Q = ∫ (z : Ω × Ω), m z 0 * Cap.diag (blend σ z) 0 ∂Q
  have := c.1
  --> this : IsProbabilityMeasure Q
  obtain ⟨T, -, a, b⟩ := c.transport (fun z _ => m z) (fun z a => gam (env (blend σ z)) (W (del a))) (fun z a => gam (env (blend σ z)) (del a)) (m2 · |>.1) ⟨C, m1⟩
    (by fun_prop) (by fun_prop) fun g z a b => by simp [m3, ← pull_del a g.bond, ← Cap.W_pull, env_comp, gam_pull]
  --> T : Ω × Ω → ℝ
  --> a : ∀ (z : Ω × Ω), HasSum ((fun z a b => m z b * (((gam (env (blend σ z))) (W (del a))).fn b * ((gam (env (blend σ z))) (del a)).fn b)) z 0) (T z)
  --> b : HasSum (fun a => ∫ (z : Ω × Ω), (fun z a b => m z b * (((gam (env (blend σ z))) (W (del a))).fn b * ((gam (env (blend σ z))) (del a)).fn b)) z a 0 ∂Q) (∫ (z : Ω × Ω), T z ∂Q)
  simp only [← inner_del_left 0 (W _), ← Cap.W_symm, (h ..).unique (a _)]
  --> ⊢ ∫ (z : Ω × Ω), T z ∂Q = ∫ (z : Ω × Ω), m z 0 * Cap.diag (blend σ z) 0 ∂Q
  simp only [gam_comm _ _ 0, ← inner_del_left 0 (gam _ (W _)), ← gam_symm, ← Cap.W_symm, inner_del_right, mul_comm (W _ _)] at b
  --> b : HasSum (fun a => ∫ (z : Ω × Ω), m z 0 * (((gam (env (blend σ z))) (del 0)).fn a * (W ((gam (env (blend σ z))) (del 0))).fn a) ∂Q) (∫ (z : Ω × Ω), T z ∂Q)
  exact b.unique (hasSum_integral_of_le (fun z => (L2.hasSum_inner ..).mul_left _) _ _ _ (fun _ _ => le_rfl) (fun _ => (m2 0).1.mul (Continuous.measurable (by fun_prop)))
    ((m2 0).abs.mul (by bmc)).integrable)

variable [Lab] [Spec] [RP.Spec] [Cap.Spec] [Defect.Spec]
theorem sideW (M : Law) [@Exact M] (P : Gibbs.Pair.Facts) (F : Stein.OutW.Facts) (hG : ∀ ω, Gk (env ω) 0 0 ≤ 0.253 / mK 0) (r : Cap.Rare law.Pr) (hW : ‖W (dsite 0)‖ ≤ 1) :
    ∫ θ, (θ 0).toReal ^ 2 ∂XY.state ≤ 3 * ∫ ω, ⟪W (del 0), gam (env ω) (del 0)⟫ ∂M.Pr + sOutW := by
  obtain ⟨_, e0, e1, e2⟩ := Spec.dlr
  --> w✝ : ℕ → ℕ → ℝ;  e0 : ∀ (i j : ℕ), 0 ≤ w✝ i j
  --> e1 : ∑ i, ∑ j, gFull ↑i ↑j * (w✝ ↑i ↑j + w✝ ↑j ↑i) ≤ sDlr
  --> e2 : ∀ (i j : Label), i < j → ∫ (ω : Ω), max 0 (fSign * (cp 0 ω i * cpi (cav (env ω) 0) j - cp 0 ω j * cpi (cav (env ω) 0) i)) ∂Pr ≤ w✝ ↑i ↑j
  obtain ⟨Q, c, k⟩ := Gibbs.exists_near law M P e0 e2
  --> Q : Measure (Ω × Ω);  c : Gibbs.Coup law M Q
  --> k : ∫ (z : Ω × Ω), gPhi 0 ↑(z.1 0) ↑(z.2 0) ∂Q ≤ ∑ i, ∑ j, gFull ↑i ↑j * (w✝ ↑i ↑j + w✝ ↑j ↑i)
  obtain ⟨a, C, d, a1, a2, c1, c2, c3, h⟩ := Spec.quad F.1.1
  --> a : Bond → Ω → ℝ;  C : Bond → Bond → ℝ;  d : Dens a
  --> a1 : ∀ (e : Bond) (ω : Ω), a e ω ≤ mK ↑(ω e) ^ 2 * sVarMax
  --> a2 : ∀ (e : Bond), ∫ (ω : Ω), cnd (env ω) e * (((gam (env ω)) (del e)).fn e ^ 2 * a e ω) ∂Pr ≤ sVar 1
  --> c1 : AutInv C;  c2 : PosKer C;  c3 : ∀ (e : Bond), C e e ≤ sKer
  --> h : ∀ (S : Finset Bond) (c : Bond → ℝ) (u : L2), u = ∑ a ∈ S, c a • del a → ∫ (θ : XY.Cfg), (∑ a ∈ S, c a * xi a θ) ^ 2 ∂XY.state ≤ ∫ (ω : Ω), ⟪u, (gam (env ω)) u⟫ + ∑' (f : Bond), a f ω * ((gam (env ω)) u).fn f ^ 2 ∂Pr + ∑ a ∈ S, ∑ b ∈ S, c a * C a b * c b - 4 * π * ∫ (p : Ω × XY.Cfg), ∑ a ∈ S, c a * grad (fun s => wall s p * ⟪flow s, (gam (env p.1)) u⟫) a ∂joint
  have := c.prob; have b := d.1; have := mK_pos 0; have := mK_pos mLast
  --> this✝¹ : IsProbabilityMeasure Q;  b : ∀ (e : Bond), BM (a e);  this✝ : 0 < mK 0;  this : 0 < mK mLast
  have l (i j : Label) := F.1.2.2.2 i i.2 j j.2
  --> l : ∀ (i j : Label), sLeg 0 ↑i ↑j ≤ sUse 0 ↑i ∧ sLeg 1 ↑i ↑j ≤ sUse 1 (sMid ↑i ↑j) ∧ (↑j ≤ ↑i ∨ sLeg 0 ↑i ↑j * kCap ↑i + sLeg 1 ↑i ↑j * kCap (sMid ↑i ↑j) ≤ gPhi 0 ↑i ↑j)
  have l0 s i j : 0 ≤ sLeg s i j := by unfold sLeg sAmp; /-> ⊢ 0 ≤ if s = 0 then |mK (sMid i j) - mK i| / 2 * max 0.2 √(kCap (sMid i j) / kCap i) else |mK (sMid i j) - mK i| / 2 / max 0.2 √(kCap (sMid i j) / kCap i) + max 0 (mK j - mK (sMid i j)) -/ positivity
  have ⟨B, lb⟩ := Finite.exists_le fun x : Fin 2 × Label × Label => |sLeg x.1 x.2.1 x.2.2|
  --> B : ℝ;  lb : ∀ (i : Fin 2 × Label × Label), |sLeg ↑i.1 ↑i.2.1 ↑i.2.2| ≤ B
  have l1 s := Gibbs.bm_pair (sLeg s · ·)
  --> l1 : ∀ (s : ℕ) (e : Bond), BM fun z => sLeg s ↑(z.1 e) ↑(z.2 e)
  obtain ⟨A1, s1, m1, i1, t1⟩ := cyclic c.1 (fun i _ => i) (m := fun z f => a f z.1 + sLeg 0 (z.1 f) (z.2 f))
    (fun z f => norm_add_le_of_le (E := ℝ) (d.cov.bdd.choose_spec f (z.1, 0)) (lb (0, _, _))) (fun f => .add (by bm) (l1 0 f)) (by simp [d.3])
  --> A1 : Ω × Ω → L2 →L[ℝ] L2
  --> s1 : ∀ (z : Ω × Ω) (v w : L2), HasSum (fun f => (a f z.1 + sLeg 0 ↑(z.1 f) ↑(z.2 f)) * (((gam (env (blend (fun i x => i) z))) v).fn f * ((gam (env (blend (fun i x => i) z))) w).fn f)) ⟪v, (A1 z) w⟫
  --> m1 : ∀ (v w : L2), BM fun x => ⟪v, (A1 x) w⟫
  --> i1 : ∀ (g : Aut) (z : Ω × Ω) (e f : Bond), ((A1 (z.1 ∘ ⇑g.bond, z.2 ∘ ⇑g.bond)) (del e)).fn f = ((A1 z) (del (g.bond e))).fn (g.bond f)
  --> t1 : ∫ (z : Ω × Ω), (W ((A1 z) (del 0))).fn 0 ∂Q = ∫ (z : Ω × Ω), (a 0 z.1 + sLeg 0 ↑(z.1 0) ↑(z.2 0)) * Cap.diag (blend (fun i x => i) z) 0 ∂Q
  obtain ⟨A2, s2, m2, i2, t2⟩ := cyclic c.1 mid (m := fun z f => sLeg 1 (z.1 f) (z.2 f)) (fun z f => lb (1, z.1 f, z.2 f)) (l1 1) (by simp)
  --> A2 : Ω × Ω → L2 →L[ℝ] L2
  --> s2 : ∀ (z : Ω × Ω) (v w : L2), HasSum (fun f => sLeg 1 ↑(z.1 f) ↑(z.2 f) * (((gam (env (blend mid z))) v).fn f * ((gam (env (blend mid z))) w).fn f)) ⟪v, (A2 z) w⟫
  --> m2 : ∀ (v w : L2), BM fun x => ⟪v, (A2 x) w⟫
  --> i2 : ∀ (g : Aut) (z : Ω × Ω) (e f : Bond), ((A2 (z.1 ∘ ⇑g.bond, z.2 ∘ ⇑g.bond)) (del e)).fn f = ((A2 z) (del (g.bond e))).fn (g.bond f)
  --> t2 : ∫ (z : Ω × Ω), (W ((A2 z) (del 0))).fn 0 ∂Q = ∫ (z : Ω × Ω), sLeg 1 ↑(z.1 0) ↑(z.2 0) * Cap.diag (blend mid z) 0 ∂Q
  obtain ⟨A, s⟩ : ∃ A, A = A1 + A2 := ⟨_, rfl⟩
  have m v w : BM (⟪v, A · w⟫) := by simpa [s, inner_add_right] using (m1 v w).add (m2 v w)
  have t := ((HasInt.add ⟨by simpa [Cap.W_symm] using m1 (W (del 0)) (del 0), t1⟩ ⟨by simpa [Cap.W_symm] using m2 (W (del 0)) (del 0), t2⟩).congr
    (g := fun z => W (A z (del 0)) 0) (by simp [s]) rfl).2
  --> t : ∫ (x : Ω × Ω), (W ((A x) (del 0))).fn 0 ∂Q = ∫ (z : Ω × Ω), (a 0 z.1 + sLeg 0 ↑(z.1 0) ↑(z.2 0)) * Cap.diag (blend (fun i x => i) z) 0 ∂Q + ∫ (z : Ω × Ω), sLeg 1 ↑(z.1 0) ↑(z.2 0) * Cap.diag (blend mid z) 0 ∂Q
  have n v e : BM (A · v e) := by simpa using m (del e) v
  have I v w := (HasInt.map c.snd (.inner_gam v w measurable_env)).add ⟨m v w, rfl⟩
  --> I : ∀ (v w : L2), HasInt Q (fun x => ⟪v, (gam (env x.2)) w⟫ + ⟪v, (A x) w⟫) (∫ (ω : Ω), ⟪v, (gam (env ω)) w⟫ ∂Pr + ∫ (x : Ω × Ω), ⟪v, (A x) w⟫ ∂Q)
  have T := (tr_mem (C := fun e f => ∫ ω, gam (env ω) (del e) f ∂M.Pr + ∫ z, A z (del e) f ∂Q + C e f - grad (mixed · f) e) (fun g e f => ?_) fun S u => ?_).1
  rotate_left
  --> g : Aut;  e f : Bond
  --> ⊢ (fun e f => ∫ (ω : Ω), ((gam (env ω)) (del e)).fn f ∂Pr + ∫ (z : Ω × Ω), ((A z) (del e)).fn f ∂Q + C e f - grad (fun x => mixed x f) e) (g.bond e) (g.bond f) = (fun e f => ∫ (ω : Ω), ((gam (env ω)) (del e)).fn f ∂Pr + ∫ (z : Ω × Ω), ((A z) (del e)).fn f ∂Q + C e f - grad (fun x => mixed x f) e) e f
  · dsimp only; rw [c1, grad, g.tip_bond, bond_fst, mixed_aut, mixed_aut, ← c.aut g (A · (del e) f), ← integral_aut g fun ω => gam (env ω) (del e) f]
    --> ⊢ ∫ (ω : Ω), ((gam (env ω)) (del (g.bond e))).fn (g.bond f) ∂Pr + ∫ (z : Ω × Ω), ((A z) (del (g.bond e))).fn (g.bond f) ∂Q + C e f - (mixed (tip e) f - mixed e.1 f) = ∫ (ω : Ω), ((gam (env (ω ∘ ⇑g.bond))) (del e)).fn f ∂Pr + ∫ (z : Ω × Ω), ((A (z.1 ∘ ⇑g.bond, z.2 ∘ ⇑g.bond)) (del e)).fn f ∂Q + C e f - grad (fun x => mixed x f) e
    congr! 5 <;> simp [env_comp, s, i1, i2]
  --> S : Finset Bond;  u : Bond → ℝ
  --> ⊢ 0 ≤ ∑ a ∈ S, ∑ b ∈ S, u a * (fun e f => ∫ (ω : Ω), ((gam (env ω)) (del e)).fn f ∂Pr + ∫ (z : Ω × Ω), ((A z) (del e)).fn f ∂Q + C e f - grad (fun x => mixed x f) e) a b * u b
  · have i := HasInt.sum S fun e _ => .sum S fun f _ => (I (del f) (del e)).mul (u e * u f)
    --> i : HasInt Q (fun x => ∑ i ∈ S, ∑ i_1 ∈ S, u i * u i_1 * (⟪del i_1, (gam (env x.2)) (del i)⟫ + ⟪del i_1, (A x) (del i)⟫)) (∑ i ∈ S, ∑ i_1 ∈ S, u i * u i_1 * (∫ (ω : Ω), ⟪del i_1, (gam (env ω)) (del i)⟫ ∂Pr + ∫ (x : Ω × Ω), ⟪del i_1, (A x) (del i)⟫ ∂Q))
    have j := (HasInt.map c.fst (.add (.inner_gam _ _ measurable_env) (d.bm_tsum (V := fun ω => gam (env ω) _)))).le (i.congr (g := fun z => let v := ∑ e ∈ S, u e • del e;
        ⟪v, gam (env z.2) v⟫ + ⟪v, A z v⟫) (by simp [sum_inner, inner_sum, inner_smul_left, inner_smul_right, mul_add, sum_add_distrib, mul_sum, mul_assoc]) rfl)
        (a := ∫ ω, let v := ∑ e ∈ S, u e • del e; ⟪v, gam (env ω) v⟫ + ∑' f, a f ω * gam (env ω) v f ^ 2 ∂law.Pr) fun z => by
      --> z : Ω × Ω
      --> ⊢ ⟪∑ e ∈ S, u e • del e, (gam (env z.1)) (∑ e ∈ S, u e • del e)⟫ + ∑' (f : Bond), a f z.1 * ((gam (env z.1)) (∑ e ∈ S, u e • del e)).fn f ^ 2 ≤ let v := ∑ e ∈ S, u e • del e; ⟪v, (gam (env z.2)) v⟫ + ⟪v, (A z) v⟫
      dsimp only; generalize S.sum (M := L2) _ = v; simp only [s, Pi.add_apply, ContinuousLinearMap.add_apply, inner_add_right]
      --> v : L2
      --> ⊢ ⟪v, (gam (env z.1)) v⟫ + ∑' (f : Bond), a f z.1 * ((gam (env z.1)) v).fn f ^ 2 ≤ ⟪v, (gam (env z.2)) v⟫ + (⟪v, (A1 z) v⟫ + ⟪v, (A2 z) v⟫)
      linear_combination gam_cmp (ω := z.1) (α := fun f => sLeg 0 (z.1 f) (z.2 f)) (((s1 z v v).sub (d.hasSum z.1 (gam (env z.1) v))).congr_fun fun _ => by unfold blend; /-> x✝ : Bond  ⊢ sLeg 0 ↑(z.1 x✝) ↑(z.2 x✝) * (((gam (env z.1)) v).fn x✝ * ((gam (env z.1)) v).fn x✝) = (a x✝ z.1 + sLeg 0 ↑(z.1 x✝) ↑(z.2 x✝)) * (((gam (env fun f => (fun i x => i) (z.1 f) (z.2 f))) v).fn x✝ * ((gam (env fun f => (fun i x => i) (z.1 f) (z.2 f))) v).fn x✝) - a x✝ z.1 * ((gam (env z.1)) v).fn x✝ ^ 2 -/ ring)
        (s2 z v v) z.2 fun f => ⟨_, lt_max_of_lt_left (by norm_num), rfl, rfl⟩
    --> j : ∫ (ω : Ω), let v := ∑ e ∈ S, u e • del e; ⟪v, (gam (env ω)) v⟫ + ∑' (f : Bond), a f ω * ((gam (env ω)) v).fn f ^ 2 ∂Pr ≤ ∑ i ∈ S, ∑ i_1 ∈ S, u i * u i_1 * (∫ (ω : Ω), ⟪del i_1, (gam (env ω)) (del i)⟫ ∂Pr + ∫ (x : Ω × Ω), ⟪del i_1, (A x) (del i)⟫ ∂Q)
    have x : BM fun θ => (∑ e ∈ S, u e * xi e θ) ^ 2 := by bm
    have y := (HasInt.sum S fun e _ => .sum S fun f _ => ((int_mixed (tip e) f).sub (int_mixed e.1 f)).mul (u e * u f)).le (.add ⟨x.comp measurable_snd, int_snd x⟩
        (.mul (.of _ (fun p => ∑ e ∈ S, u e * grad (fun s => wall s p * ⟪flow s, gam (env p.1) (∑ e ∈ S, u e • del e)⟫) e) (by unfold grad; bm)) (4 * π))) fun p => by
      --> p : Ω × XY.Cfg
      --> ⊢ ∑ i ∈ S, ∑ i_1 ∈ S, u i * u i_1 * (lift p.2 (tip i) * xi i_1 p.2 + 4 * π * (wall (tip i) p * ((gam (env p.1)) (flow (tip i))).fn i_1) - (lift p.2 i.1 * xi i_1 p.2 + 4 * π * (wall i.1 p * ((gam (env p.1)) (flow i.1)).fn i_1))) ≤ (∑ e ∈ S, u e * xi e p.2) ^ 2 + 4 * π * ∑ e ∈ S, u e * grad (fun s => wall s p * ⟪flow s, (gam (env p.1)) (∑ e ∈ S, u e • del e)⟫) e
      simp only [sq, sum_mul_sum]; simp only [grad, xi, ← gam_symm, inner_sum, mul_sum, ← sum_sub_distrib, ← sum_add_distrib]; gcongr 2; simp [inner_smul_right]; /-> i✝ : Bond;  a✝¹ : i✝ ∈ S;  i : Bond;  a✝ : i ∈ S  ⊢ (long) -/ linarith
    --> y : ∑ i ∈ S, ∑ i_1 ∈ S, u i * u i_1 * (mixed (tip i) i_1 - mixed i.1 i_1) ≤ ∫ (θ : XY.Cfg), (∑ e ∈ S, u e * xi e θ) ^ 2 ∂XY.state + 4 * π * ∫ (x : Pt), ∑ e ∈ S, u e * grad (fun s => wall s x * ⟪flow s, (gam (env x.1)) (∑ e ∈ S, u e • del e)⟫) e ∂joint
    have z e f (x : ℝ) := mul_right_comm (u e) x (u f)
    --> z : ∀ (e f : Bond) (x : ℝ), u e * x * u f = u e * u f * x
    specialize h S u _ rfl; simp only [z] at h ⊢
    --> h : ∫ (θ : XY.Cfg), (∑ a ∈ S, u a * xi a θ) ^ 2 ∂XY.state ≤ ∫ (ω : Ω), ⟪∑ a ∈ S, u a • del a, (gam (env ω)) (∑ a ∈ S, u a • del a)⟫ + ∑' (f : Bond), a f ω * ((gam (env ω)) (∑ a ∈ S, u a • del a)).fn f ^ 2 ∂Pr + ∑ x ∈ S, ∑ x_1 ∈ S, u x * u x_1 * C x x_1 - 4 * π * ∫ (p : Ω × XY.Cfg), ∑ a ∈ S, u a * grad (fun s => wall s p * ⟪flow s, (gam (env p.1)) (∑ a ∈ S, u a • del a)⟫) a ∂joint
    --> ⊢ 0 ≤ ∑ x ∈ S, ∑ x_1 ∈ S, u x * u x_1 * (∫ (ω : Ω), ((gam (env ω)) (del x)).fn x_1 ∂Pr + ∫ (z : Ω × Ω), ((A z) (del x)).fn x_1 ∂Q + C x x_1 - grad (fun x => mixed x x_1) x)
    simp only [inner_del_left, mul_sub, mul_add, sum_add_distrib, sum_sub_distrib, grad.eq_1 (mixed · _)] at j y ⊢
    --> j : ∫ (ω : Ω), ⟪∑ e ∈ S, u e • del e, (gam (env ω)) (∑ e ∈ S, u e • del e)⟫ + ∑' (f : Bond), a f ω * ((gam (env ω)) (∑ e ∈ S, u e • del e)).fn f ^ 2 ∂Pr ≤ ∑ x ∈ S, ∑ x_1 ∈ S, u x * u x_1 * ∫ (ω : Ω), ((gam (env ω)) (del x)).fn x_1 ∂Pr + ∑ x ∈ S, ∑ x_1 ∈ S, u x * u x_1 * ∫ (x_2 : Ω × Ω), ((A x_2) (del x)).fn x_1 ∂Q
    --> y : ∑ x ∈ S, ∑ x_1 ∈ S, u x * u x_1 * mixed (tip x) x_1 - ∑ x ∈ S, ∑ x_1 ∈ S, u x * u x_1 * mixed x.1 x_1 ≤ …
    --> ⊢ 0 ≤ ∑ x ∈ S, ∑ x_1 ∈ S, u x * u x_1 * … + ∑ x ∈ S, ∑ x_1 ∈ S, u x * u x_1 * … + ∑ x ∈ S, ∑ x_1 ∈ S, u x * u x_1 * C x x_1 - (∑ x ∈ S, ∑ x_1 ∈ S, u x * u x_1 * mixed (tip x) x_1 - ∑ x ∈ S, ∑ x_1 ∈ S, u x * u x_1 * mixed x.1 x_1)
    linear_combination h + j + y
  --> T : 0 ≤ Wf (fun f => ∫ (ω : Ω), ((gam (env ω)) (del 0)).fn f ∂Pr + ∫ (z : Ω × Ω), ((A z) (del 0)).fn f ∂Q + C 0 f - grad (fun x => mixed x f) 0) 0
  have L f g h k := (hasSum_W 0 fun b => f b + g b + h b - k b).unique
    (((((hasSum_W 0 f).add (hasSum_W 0 g)).add (hasSum_W 0 h)).sub (hasSum_W 0 k)).congr_fun fun _ => by ring)
  --> L : ∀ (f g h k : Bond → ℝ), Wf (fun b => f b + g b + h b - k b) 0 = Wf f 0 + Wf g 0 + Wf h 0 - Wf k 0
  rw [L, int_Wf (by bm), int_Wf (n _)] at T
  --> T : 0 ≤ ∫ (p : Ω), Wf ((gam (env p)) (del 0)).fn 0 ∂Pr + ∫ (p : Ω × Ω), Wf ((A p) (del 0)).fn 0 ∂Q + Wf (C 0) 0 - Wf (fun f => grad (fun x => mixed x f) 0) 0
  simp only [← W_eq, t] at T
  --> T : 0 ≤ ∫ (p : Ω), (W ((gam (env p)) (del 0))).fn 0 ∂Pr + (∫ (z : Ω × Ω), (a 0 z.1 + sLeg 0 ↑(z.1 0) ↑(z.2 0)) * Cap.diag (blend (fun i x => i) z) 0 ∂Q + ∫ (z : Ω × Ω), sLeg 1 ↑(z.1 0) ↑(z.2 0) * Cap.diag (blend mid z) 0 ∂Q) + Wf (C 0) 0 - …
  have u := corr_tr hW (b := 0.503 / mK 0) fun ω => le_of_sq_le_sq (le_of_mul_le_mul_left
    (((norm_gam_sq_le (fun e => (mK_mem (ω e)).1) _).trans (hG ω)).trans (by field_simp; norm_num)) (mK_pos 0)) (by positivity)
  --> u : corr 0 ≤ 3 * Wf (fun e => grad (fun x => mixed x e) 0) 0 + 4 * π * (1 * (0.503 / mK 0)) * ∫ (p : Ω × XY.Cfg), wall 0 p ∂joint
  have := RP.Spec.nonneg
  --> this : 0 ≤ rA
  grw [(tr_mem c1 c2).2, c3] at T; grw [(Defect.Spec.wall 0).1] at u
  --> T : 0 ≤ … + rA * sKer - …
  --> u : corr 0 ≤ 3 * Wf (fun e => grad (fun x => mixed x e) 0) 0 + 4 * π * (1 * (0.503 / mK 0)) * dWall 1
  suffices ∫ z, (a 0 z.1 + sLeg 0 (z.1 0) (z.2 0)) * Cap.diag (blend (fun i _ => i) z) 0 ∂Q + ∫ z, sLeg 1 (z.1 0) (z.2 0) * Cap.diag (blend mid z) 0 ∂Q ≤
      gPrice * sVar 1 + sVarMax * kTail mN + sDlr + sTail 0 + sTail 1 by
    --> this : ∫ (z : Ω × Ω), (a 0 z.1 + sLeg 0 ↑(z.1 0) ↑(z.2 0)) * Cap.diag (blend (fun i x => i) z) 0 ∂Q + ∫ (z : Ω × Ω), sLeg 1 ↑(z.1 0) ↑(z.2 0) * Cap.diag (blend mid z) 0 ∂Q ≤ gPrice * sVar 1 + sVarMax * kTail mN + sDlr + sTail 0 + sTail 1
    simp only [Cap.W_symm, inner_del_left, sOutW, corr, ← sq, lift] at u ⊢; /-> u : ∫ (θ : XY.Cfg), (θ 0).toReal ^ 2 ∂XY.state ≤ …  ⊢ … ≤ 3 * ∫ (ω : Ω), (W ((gam (env ω)) (del 0))).fn 0 ∂Pr + (3 * (gPrice * sVar 1 + sVarMax * kTail mN + sDlr + sTail 0 + sTail 1 + rA * sKer) + 4 * π * (1 * (0.503 / mK 0)) * dWall 1) -/ linear_combination u + 3 * (T + this)
  --> ⊢ ∫ (z : Ω × Ω), (a 0 z.1 + sLeg 0 ↑(z.1 0) ↑(z.2 0)) * Cap.diag (blend (fun i x => i) z) 0 ∂Q + ∫ (z : Ω × Ω), sLeg 1 ↑(z.1 0) ↑(z.2 0) * Cap.diag (blend mid z) 0 ∂Q ≤ gPrice * sVar 1 + sVarMax * kTail mN + sDlr + sTail 0 + sTail 1
  obtain ⟨k1, k2⟩ := Cap.Spec.main r law.inv 0
  --> k1 : ∀ (p : ℕ → ℝ), (∀ (j : ℕ), 0 ≤ p j) → ∫ (ω : Ω), p ↑(ω 0) * max 0 (Cap.diag ω 0 - kCap ↑(ω 0)) ∂Pr ≤ ∑ j ∈ range mN, p j * kTail j
  --> k2 : ∫ (ω : Ω), Cap.excess ω 0 ∂Pr ≤ kTail mN
  have : 0 ≤ gPrice := abs_nonneg _; have := nonneg_of_mul_nonneg_right ((d.2 0 0).trans (a1 0 0)) (pow_pos (mK_pos _) 2)
  --> this : 0 ≤ sVarMax
  have e : BM (Cap.diag · 0) := by unfold Cap.diag; /-> ⊢ BM fun x => Cap.form ((gam (env x)) (del 0)) -/ bmc
  have x s : BM fun ω => sUse s (ω 0 : Label) * max 0 (Cap.diag ω 0 - kCap (ω 0)) := .mul (.label (sUse s ·) (by fun_prop)) <| .max (by bm) (e.sub (.label (kCap ·) (by fun_prop)))
  replace e σ := e.comp (cont_blend σ).measurable
  --> e : ∀ (σ : Label → Label → Label), BM fun b => Cap.diag (blend σ b) 0
  grw [sTail, ← k1 (sUse 0) fun _ => abs_nonneg _, ← e1, ← k, ← cap_mid c r, ← k2, ← a2 0]
  --> ⊢ … ≤ gPrice * ∫ (ω : Ω), cnd (env ω) 0 * (((gam (env ω)) (del 0)).fn 0 ^ 2 * a 0 ω) ∂Pr + sVarMax * ∫ (ω : Ω), Cap.excess ω 0 ∂Pr + ∫ (z : Ω × Ω), gPhi 0 ↑(z.1 0) ↑(z.2 0) ∂Q + ∫ (ω : Ω), sUse 0 ↑(ω 0) * max 0 (Cap.diag ω 0 - kCap ↑(ω 0)) ∂Pr + ∫ (ω : Ω), sUse 1 ↑(ω 0) * max 0 (Cap.diag ω 0 - kCap ↑(ω 0)) ∂Measure.map (blend mid) Q
  refine (HasInt.add ⟨.mul (.add (by bm) (l1 0 0)) (e _), rfl⟩ ⟨(l1 1 0).mul (e _), rfl⟩).le ((((((HasInt.map c.fst (by bm)).mul _).add ((HasInt.map c.fst (Cap.Spec.bm 0)).mul _)).add ⟨Gibbs.bm_pair (gPhi 0 · ·) 0, rfl⟩).add
    (.map c.fst (x _))).add (.map ⟨(cont_blend _).measurable, rfl⟩ (x _))) fun z => ?_
  --> z : Ω × Ω
  --> ⊢ … + … ≤ gPrice * (cnd (env z.1) 0 * (((gam (env z.1)) (del 0)).fn 0 ^ 2 * a 0 z.1)) + sVarMax * Cap.excess z.1 0 + gPhi 0 ↑(z.1 0) ↑(z.2 0) + sUse 0 ↑(z.1 0) * max 0 (Cap.diag z.1 0 - kCap ↑(z.1 0)) + sUse 1 ↑(blend mid z 0) * max 0 (Cap.diag (blend mid z) 0 - kCap ↑(blend mid z 0))
  have p : kCoef 0 + kCoef 1 * cnd (env z.1) 0 + kCoef 2 * cnd (env z.1) 0 ^ 2 ≤ gPrice * cnd (env z.1) 0 := by
    obtain ⟨-, q, r, -⟩ := F.1; obtain ⟨x, y⟩ := cnd_env 0 z.1
    --> q : 0 ≤ kCoef 2
    --> r : ∀ j < 2, ∑ i ∈ range 3, kCoef i * (2 * mK (j * mLast)) ^ i ≤ gPrice * (2 * mK (j * mLast))
    --> x : 2 * mK 0 ≤ cnd (env z.1) 0;  y : cnd (env z.1) 0 ≤ 2 * mK mLast
    have r0 := r 0 two_pos; have r1 := r 1 one_lt_two; simp [sum_range_succ] at r0 r1
    --> r0 : kCoef 0 + kCoef 1 * (2 * mK 0) + kCoef 2 * (2 * mK 0) ^ 2 ≤ gPrice * (2 * mK 0)
    --> r1 : kCoef 0 + kCoef 1 * (2 * mK mLast) + kCoef 2 * (2 * mK mLast) ^ 2 ≤ gPrice * (2 * mK mLast)
    obtain x | x := x.eq_or_lt; /-> x : 2 * mK 0 = cnd (env z.1) 0 -/ rwa [← x]
    --> x : 2 * mK 0 < cnd (env z.1) 0
    rw [← sub_pos] at x; rw [← sub_nonneg] at y
    --> y : 0 ≤ 2 * mK mLast - cnd (env z.1) 0;  x : 0 < cnd (env z.1) 0 - 2 * mK 0
    refine le_of_mul_le_mul_left ?_ (add_pos_of_pos_of_nonneg x y)
    --> ⊢ (cnd (env z.1) 0 - 2 * mK 0 + (2 * mK mLast - cnd (env z.1) 0)) * (kCoef 0 + kCoef 1 * cnd (env z.1) 0 + kCoef 2 * cnd (env z.1) 0 ^ 2) ≤ (cnd (env z.1) 0 - 2 * mK 0 + (2 * mK mLast - cnd (env z.1) 0)) * (gPrice * cnd (env z.1) 0)
    linear_combination (2 * mK mLast - cnd (env z.1) 0) * r0 + (cnd (env z.1) 0 - 2 * mK 0) * r1 + mul_nonneg (mul_nonneg (mul_nonneg x.le y) q) (add_nonneg x.le y)
  have q : _ * (_ - _) ≤ Cap.excess z.1 0 := le_max_right ..
  --> q : mK ↑(z.1 0) ^ 2 * (Cap.diag z.1 0 - ((gam (env z.1)) (del 0)).fn 0 ^ 2 * (kCoef 0 + kCoef 1 * ((((gam (env z.1)) (del 0)).fn 0)⁻¹ - mK ↑(z.1 0)) + kCoef 2 * ((((gam (env z.1)) (del 0)).fn 0)⁻¹ - mK ↑(z.1 0)) ^ 2)) ≤ Cap.excess z.1 0
  have g := gam_pos (env z.1) 0; have := d.2 0 z.1; have : 0 ≤ Cap.excess z.1 0 := le_max_left ..
  --> g : 0 < ((gam (env z.1)) (del 0)).fn 0
  grw [← kap_env, ← cnd, p, kap_env, ← le_div_iff₀' (pow_pos (mK_pos _) 2)] at q; replace a1 := (div_le_iff₀' (pow_pos (mK_pos _) 2)).2 (a1 0 z.1)
  --> q : Cap.diag z.1 0 - ((gam (env z.1)) (del 0)).fn 0 ^ 2 * (gPrice * cnd (env z.1) 0) ≤ Cap.excess z.1 0 / mK ↑(z.1 0) ^ 2
  --> a1 : a 0 z.1 / mK ↑(z.1 0) ^ 2 ≤ sVarMax
  obtain ⟨l1, l2, l3⟩ := l (z.1 0) (z.2 0); have := l0 0 (z.1 0) (z.2 0); have := l0 1 (z.1 0) (z.2 0)
  --> l1 : sLeg 0 ↑(z.1 0) ↑(z.2 0) ≤ sUse 0 ↑(z.1 0)
  --> l2 : sLeg 1 ↑(z.1 0) ↑(z.2 0) ≤ sUse 1 (sMid ↑(z.1 0) ↑(z.2 0))
  --> l3 : ↑(z.2 0) ≤ ↑(z.1 0) ∨ sLeg 0 ↑(z.1 0) ↑(z.2 0) * kCap ↑(z.1 0) + sLeg 1 ↑(z.1 0) ↑(z.2 0) * kCap (sMid ↑(z.1 0) ↑(z.2 0)) ≤ gPhi 0 ↑(z.1 0) ↑(z.2 0)
  --> this✝ : 0 ≤ sLeg 0 ↑(z.1 0) ↑(z.2 0);  this : 0 ≤ sLeg 1 ↑(z.1 0) ↑(z.2 0)
  generalize Cap.diag (blend mid z) 0 = V; unfold blend mid
  --> V : ℝ
  --> ⊢ … * Cap.diag (fun f => (fun i x => i) (z.1 f) (z.2 f)) 0 + sLeg 1 ↑(z.1 0) ↑(z.2 0) * V ≤ … + sUse 1 ↑⟨sMid ↑(z.1 0) ↑(z.2 0), ⋯⟩ * max 0 (V - kCap ↑⟨sMid ↑(z.1 0) ↑(z.2 0), ⋯⟩)
  linear_combination a 0 z.1 * q + Cap.excess z.1 0 * a1 + l3.elim (fun h => by simpa [sLeg, sMid, h, mK_mono h, gPhi, Gibbs.gGap_eq] using by positivity) id +
    sLeg 0 (z.1 0) (z.2 0) * le_max_right 0 (Cap.diag z.1 0 - kCap (z.1 0)) + max 0 (Cap.diag z.1 0 - kCap (z.1 0)) * l1 +
    sLeg 1 (z.1 0) (z.2 0) * le_max_right 0 (V - kCap (sMid (z.1 0) (z.2 0))) + max 0 (V - kCap (sMid (z.1 0) (z.2 0))) * l2
end Stein
end Mag
end
end

section -- Tail.Spec
/-! Majorants of the law of a bond's angle, when it is not wrapped and when it is. -/
namespace Mag.Tail
open MeasureTheory Real Numerics XY

class Spec [XY.Spec] : Prop where
  cells_pos : 0 < xCells
  /-- Any grid that refines mine `r` times will do. -/
  bond (e : Bond) {f : ℝ → ℝ} {r : ℕ} {B : ℕ → ℝ} : 0 < r → (∀ t, 0 ≤ f t) →
    (∀ k < xCells * r, ∀ t ∈ Set.Icc (k * (π / (xCells * r))) ((k + 1) * (π / (xCells * r))), f t ≤ B k) →
    ∫ θ, (if π ≤ |grad (fun s => (θ s).toReal) e| then 0 else 1) * f |(eta θ e).toReal| ∂μ ≤
      π / (xCells * r) * ∑ k ∈ Finset.range (xCells * r), xDen (k / r) * B k
  wrap (e : Bond) {f : ℝ → ℝ} {r : ℕ} {B : ℕ → ℝ} : 0 < r → (∀ t, 0 ≤ f t) →
    (∀ k < xCells * r, ∀ t ∈ Set.Icc (k * (π / (xCells * r))) ((k + 1) * (π / (xCells * r))), f t ≤ B k) →
    ∫ θ, (if π ≤ |grad (fun s => (θ s).toReal) e| then 1 else 0) * f |(eta θ e).toReal| ∂μ ≤
      π / (xCells * r) * ∑ k ∈ Finset.range (xCells * r), xWrapDen (k / r) * B k
end Tail
end Mag
end

section -- Tail.Main
/-! Summing the cells. -/
noncomputable section
set_option maxHeartbeats 100000
namespace Mag.Tail
open MeasureTheory Real XY Finset Numerics
variable {x t : ℝ} {n q r i k : ℕ} [Fact Tail.Base.Facts] [Lat.Spec] (F : Tail.Num.Facts) (e : Bond)
include F

theorem ld_cell (hx : Cell xRows (2 * π / xRows) (x + π) i) (ht : Cell (xN * r) (π / (xN * r : ℕ)) t k) : exp (ld x (x + t)) ≤ xCell r i k := by
  have h0 : 0 ≤ xCurv := by unfold xCurv; /-> ⊢ 0 ≤ (π / ↑xN) ^ 2 / 2 -/ positivity
  refine exp_le_exp.2 (ht.between (f := fun t => ld x (x + t : ℝ)) (xRow · i) (by positivity)
    (fun t => .ld (h := 0) (d := π / xN) (by simp) (by simp [add_assoc]) (by unfold xCurv; ring)) fun j => ?_)
  --> j : ℕ  ⊢ ld ↑x ↑(x + ↑j * (π / ↑xN)) ≤ xRow j i
  have := Cell.between hx (c := 30 * xCurv) (f := fun x => ld (x - π : ℝ) (x - π + j * (π / xN) : ℝ)) (xLog · j) (by positivity)
  --> this : (∀ (x : ℝ), Semi (30 * xCurv) fun s => ld ↑(x + s * (2 * π / ↑(2 * xN)) - π) ↑(x + s * (2 * π / ↑(2 * xN)) - π + ↑j * (π / ↑xN))) → (∀ (j_1 : ℕ), ld ↑(↑j_1 * (2 * π / ↑(2 * xN)) - π) ↑(↑j_1 * (2 * π / ↑(2 * xN)) - π + ↑j * (π / ↑xN)) ≤ xLog j_1 j) → ld ↑(x + π - π) ↑(x + π - π + ↑j * (π / ↑xN)) ≤ xBetween (xLog (i / xSub) j) (xLog (i / xSub + 1) j) (30 * xCurv) (i % xSub) xSub
  simp only [Nat.cast_mul, Nat.cast_ofNat, mul_div_mul_left π _ two_ne_zero, add_sub_cancel_right] at this
  --> this : (∀ (x : ℝ), Semi (30 * xCurv) fun s => ld ↑(x + s * (π / ↑xN) - π) ↑(x + s * (π / ↑xN) - π + ↑j * (π / ↑xN))) → (∀ (j_1 : ℕ), ld ↑(↑j_1 * (π / ↑xN) - π) ↑(↑j_1 * (π / ↑xN) - π + ↑j * (π / ↑xN)) ≤ xLog j_1 j) → ld ↑x ↑(x + ↑j * (π / ↑xN)) ≤ …
  exact this (fun x => .ld (h := π / xN) (d := π / xN) (fun _ => by ring) (fun _ => by ring) (by unfold xCurv; ring)) fun _ => le_xLog F.1.2.2.2.1 F.1.1 ..

theorem rows_pos : 0 < xRows := by unfold xRows; /-> ⊢ 0 < 2 * xN * xSub -/ positivity [F.1.1, F.1.2.1]
theorem integral_le {g : Cfg → ℝ} (B : ℕ → ℕ → ℝ) (hn : n = xN * r * q) (n0 : 0 < n) (g0 : ∀ θ, 0 ≤ g θ) (B0 : ∀ i, ∀ k < n, 0 ≤ B i k)
    (h : ∀ θ i k, eta θ e ≠ π → Cell xRows (2 * π / xRows) ((θ e.1).toReal + π) i → Cell n (π / n) (eta θ e).toReal k → g θ ≤ B i k ∧ g (-θ) ≤ B i k) :
    ∫ θ, g θ ∂state ≤ ∑ i ∈ range xRows, ∑ k ∈ range n, B i k * (xCell r i (k / q) / (xRows * n)) := by
  let I (i k : ℕ) a b := ind (i * (2 * π / xRows) - π) (2 * π / xRows) a * ind (k * (π / n)) (π / n) b
  let S (θ : Cfg) := ∑ p ∈ range xRows ×ˢ range n, B p.1 p.2 * I p.1 p.2 (θ e.1) (eta θ e)
  have h0 (θ : Cfg) (p) (h : p ∈ range xRows ×ˢ range n) : 0 ≤ B p.1 p.2 * I p.1 p.2 (θ e.1) (eta θ e) :=
    mul_nonneg (B0 _ _ (mem_range.1 (mem_product.1 h).2)) (mul_nonneg ind_nonneg ind_nonneg)
  have h1 (θ) (h1 : eta θ e ≠ π) (h2 : 0 ≤ (eta θ e).toReal) : max (g θ) (g (-θ)) ≤ S θ + S (-θ) := by
    obtain ⟨_, _⟩ := (θ e.1).toReal_mem_Ioc
    --> left✝ : -π < (θ e.1).toReal;  right✝ : (θ e.1).toReal ≤ π
    obtain ⟨i, hi⟩ := @Cell.ex _ ((θ e.1).toReal + π) (2 * π) (rows_pos F) (by linarith) (by linarith)
    --> i : ℕ;  hi : Cell xRows (2 * π / ↑xRows) ((θ e.1).toReal + π) i
    obtain ⟨k, hk⟩ := Cell.ex n0 h2 (Angle.toReal_le_pi _)
    --> k : ℕ;  hk : Cell n (π / ↑n) (eta θ e).toReal k
    refine le_add_of_le_of_nonneg (le_trans ?_ (single_le_sum (h0 θ) (a := (i, k)) (by simp [hi.1, hk.1]))) (sum_nonneg (h0 _))
    --> ⊢ max (g θ) (g (-θ)) ≤ B (i, k).1 (i, k).2 * I (i, k).1 (i, k).2 (θ e.1) (eta θ e)
    simp only [I, ind]; rw [if_pos (by constructor <;> linarith [hi.2.1, hi.2.2]), if_pos (by simpa [add_mul] using hk.2)]; /-> ⊢ max (g θ) (g (-θ)) ≤ B i k * (1 * 1) -/ simpa using h θ i k h1 hi hk
  have hS : BM S := by bm
  refine (integral_mono_of_nonneg (g := fun θ => S θ + S (-θ)) (.of_forall g0) (by bm) ((ae_ne_pi e).mono fun θ h => ?_)).trans ?_
  --> θ : Cfg;  h : eta θ e ≠ ↑π  ⊢ g θ ≤ (fun θ => S θ + S (-θ)) θ
  · have k : eta (-θ) e = -eta θ e := neg_sub' .. |>.symm
    obtain h2 | h2 := le_total 0 (eta θ e).toReal
    --> h2 : 0 ≤ (eta θ e).toReal
    · exact le_of_max_le_left (h1 θ h h2)
    --> h2 : (eta θ e).toReal ≤ 0
    · simpa [add_comm] using le_of_max_le_right (h1 (-θ) (by simpa [k, neg_eq_iff_eq_neg]) (by simpa [k, Angle.toReal_neg_eq_neg_toReal_iff.2 h]))
  --> ⊢ ∫ (a : Cfg), S a + S (-a) ∂state ≤ …
  rw [integral_add (by bm) (by bm), state_neg.integral_comp measurableEmbedding_neg, integral_finset_sum _ fun _ _ => by bm, ← sum_add_distrib, sum_product]
  --> ⊢ ∑ x ∈ range xRows, ∑ y ∈ range n, (∫ (a : Cfg), B (x, y).1 (x, y).2 * I (x, y).1 (x, y).2 (a e.1) (eta a e) ∂state + ∫ (a : Cfg), B (x, y).1 (x, y).2 * I (x, y).1 (x, y).2 (a e.1) (eta a e) ∂state) ≤ …
  gcongr 2 with i hi k hk; rw [mem_range] at hi hk
  --> i : ℕ;  hi : i < xRows;  k : ℕ;  hk : k < n
  --> ⊢ ∫ (a : Cfg), B (i, k).1 (i, k).2 * I (i, k).1 (i, k).2 (a e.1) (eta a e) ∂state + ∫ (a : Cfg), B (i, k).1 (i, k).2 * I (i, k).1 (i, k).2 (a e.1) (eta a e) ∂state ≤ …
  have := B0 i k hk
  --> this : 0 ≤ B i k
  simp only [integral_const_mul, integral_ends (g := I i k) (by unfold Function.uncurry; bm)]; simp only [I, mul_assoc, integral_const_mul]
  --> ⊢ B i k * ∫ (a : Angle), ind (↑i * (2 * π / ↑xRows) - π) (2 * π / ↑xRows) a * ∫ (a_1 : Angle), ind (↑k * (π / ↑n)) (π / ↑n) a_1 * rexp (ld a (a + a_1)) ∂circ ∂circ + B i k * ∫ (a : Angle), ind (↑i * (2 * π / ↑xRows) - π) (2 * π / ↑xRows) a * ∫ (a_1 : Angle), ind (↑k * (π / ↑n)) (π / ↑n) a_1 * rexp (ld a (a + a_1)) ∂circ ∂circ ≤ …
  grw [int_ind (c := π / n / (2 * π) * xCell r i (k / q)) (by positivity) (fun _ => integral_nonneg fun _ => mul_nonneg ind_nonneg (exp_nonneg _)) fun x hx => ?_]
  --> ⊢ B i k * (2 * π / ↑xRows / (2 * π) * (π / ↑n / (2 * π) * xCell r i (k / q))) + B i k * (2 * π / ↑xRows / (2 * π) * (π / ↑n / (2 * π) * xCell r i (k / q))) ≤ …
  · apply le_of_eq; field_simp; /-> ⊢ B i k * xCell r i (k / q) * (1 + 1) / ↑xRows = B i k * 2 * xCell r i (k / q) / ↑xRows -/ ring
  --> x : ℝ;  hx : x ∈ Set.Icc (↑i * (2 * π / ↑xRows) - π) (↑i * (2 * π / ↑xRows) - π + 2 * π / ↑xRows)
  --> ⊢ ∫ (x_1 : Angle), ind (↑k * (π / ↑n)) (π / ↑n) x_1 * rexp (ld (↑x) (↑x + x_1)) ∂circ ≤ π / ↑n / (2 * π) * xCell r i (k / q)
  exact int_ind (by positivity) (fun _ => exp_nonneg _) fun t ht =>
    ld_cell F ⟨hi, by linarith [hx.1], by linarith [hx.2]⟩ (Cell.coarse (hn ▸ ⟨hk, by simpa [add_mul] using ht⟩))

omit F in
theorem wraps {a b : Angle} (h : b - a ≠ π) (h0 : 0 ≤ (b - a).toReal) (d) (hd : d = b.toReal - a.toReal ∨ d = (-b).toReal - (-a).toReal) :
    (a.toReal + (b - a).toReal < π → |d| < π) ∧ (a.toReal < π → π < a.toReal + (b - a).toReal → π ≤ |d|) := by
  have l := @Angle.toReal_coe_eq_self_sub_two_pi_iff (a.toReal + (b - a).toReal)
  --> l : (↑(a.toReal + (b - a).toReal)).toReal = a.toReal + (b - a).toReal - 2 * π ↔ a.toReal + (b - a).toReal ∈ Set.Ioc π (3 * π)
  have k := @Angle.toReal_coe_eq_self_iff (a.toReal + (b - a).toReal)
  --> k : (↑(a.toReal + (b - a).toReal)).toReal = a.toReal + (b - a).toReal ↔ -π < a.toReal + (b - a).toReal ∧ a.toReal + (b - a).toReal ≤ π
  simp at k l
  --> k : b.toReal = a.toReal + (b - a).toReal ↔ -π < a.toReal + (b - a).toReal ∧ a.toReal + (b - a).toReal ≤ π
  --> l : b.toReal = a.toReal + (b - a).toReal - 2 * π ↔ π < a.toReal + (b - a).toReal ∧ a.toReal + (b - a).toReal ≤ 3 * π
  grind [a.toReal_mem_Ioc, (b - a).toReal_le_pi, @Angle.toReal_neg_eq_neg_toReal_iff a, @Angle.toReal_neg_eq_neg_toReal_iff b, Angle.toReal_eq_pi_iff]

theorem cells_pos : 0 < xCells := F.1.2.2.2.2 ▸ mul_pos F.1.1 F.1.2.2.1
theorem col_le (w) {D : ℕ → ℝ} (hD : ∀ k < xCells, xCol w k ≤ D k) {f : ℝ → ℝ} {B : ℕ → ℝ} (hr : 0 < r) (h0 : ∀ t, 0 ≤ f t)
    (h : ∀ k < xCells * r, ∀ t ∈ Set.Icc (k * (π / (xCells * r))) ((k + 1) * (π / (xCells * r))), f t ≤ B k) :
    ∫ θ, (if w = 0 ↔ π ≤ |grad (fun s => (θ s).toReal) e| then 0 else 1) * f |(eta θ e).toReal| ∂state ≤
      π / (xCells * r) * ∑ k ∈ range (xCells * r), D (k / r) * B k := by
  have B0 (k hk) : 0 ≤ B k := (h0 _).trans (h k hk _ ⟨le_rfl, by gcongr; /-> k : ℕ;  hk : k < xCells * r  ⊢ ↑k ≤ ↑k + 1 -/ simp⟩)
  refine (integral_le F e (fun i k => (if w = 0 ∧ (i + 1 = xRows ∨ 2 * i * xCells + k / r * xRows ≤ 2 * xRows * xCells) ∨ w ≠ 0 ∧ 2 * xRows * xCells ≤ 2 * (i + 1) * xCells + (k / r + 1) * xRows then 1 else 0) * B k)
    (congrArg (· * r) F.1.2.2.2.2) (mul_pos (cells_pos F) hr) (fun _ => mul_nonneg (by positivity) (h0 _)) (fun _ k h => by positivity [B0 k h]) fun θ i k h1 hi hk => ?_).trans ?_
  --> θ : Cfg;  i k : ℕ;  h1 : eta θ e ≠ ↑π;  hi : Cell xRows (2 * π / ↑xRows) ((θ e.1).toReal + π) i
  --> hk : Cell (xCells * r) (π / ↑(xCells * r)) (eta θ e).toReal k  ⊢ (long)
  · have e0 := hk.2.1.trans' (a := _) (c := 0) (by positivity)
    --> e0 : 0 ≤ (eta θ e).toReal  ⊢ (long)
    have := h k hk.1 _ (mod_cast hk.2); have := h0 (eta θ e).toReal
    --> this✝ : f (eta θ e).toReal ≤ B k;  this : 0 ≤ f (eta θ e).toReal  ⊢ (long)
    rw [show eta (-θ) e = -eta θ e from neg_sub' .. |>.symm, Angle.abs_toReal_neg, abs_of_nonneg e0]
    have := cells_pos F; have := rows_pos F
    --> this✝ : 0 < xCells;  this : 0 < xRows  ⊢ (long)
    have l (d h) (l : i + 1 ≠ xRows) (m : 2 * xRows * xCells < 2 * i * xCells + k / r * xRows) := (wraps h1 e0 d h).2
      (by replace l := lt_of_le_of_ne hi.1 l; grw [le_sub_iff_add_le.2 hi.2.2]; rify at l; field_simp; linarith) (by
      --> d : ℝ;  h : d = (θ (tip e)).toReal - (θ e.1).toReal ∨ d = (-θ (tip e)).toReal - (-θ e.1).toReal
      --> l : i + 1 ≠ xRows;  m : 2 * xRows * xCells < 2 * i * xCells + k / r * xRows
      --> ⊢ π < (θ e.1).toReal + (θ (tip e) - θ e.1).toReal
      rw [← eta]; grw [← hk.coarse.2.1, ← sub_le_iff_le_add.2 hi.2.1]; generalize k / r = k at m ⊢; rify at m; field_simp; /-> hk : Cell (xCells * r) (π / ↑(xCells * r)) (eta θ e).toReal k✝;  this✝² : f (eta θ e).toReal ≤ B k✝;  m : 2 * ↑xRows * ↑xCells < 2 * ↑i * ↑xCells + ↑k * ↑xRows  ⊢ ↑xRows * ↑xCells < (↑i * 2 - ↑xRows) * ↑xCells + ↑xRows * ↑k -/ linarith)
    --> l : ∀ (d : ℝ), d = (θ (tip e)).toReal - (θ e.1).toReal ∨ d = (-θ (tip e)).toReal - (-θ e.1).toReal → i + 1 ≠ xRows → 2 * xRows * xCells < 2 * i * xCells + k / r * xRows → π ≤ |d|
    --> ⊢ (long)
    have m (d h) (m : 2 * (i + 1) * xCells + (k / r + 1) * xRows < 2 * xRows * xCells) := (wraps h1 e0 d h).1 (by
      --> d : ℝ;  h : d = (θ (tip e)).toReal - (θ e.1).toReal ∨ d = (-θ (tip e)).toReal - (-θ e.1).toReal
      --> m : 2 * (i + 1) * xCells + (k / r + 1) * xRows < 2 * xRows * xCells
      --> ⊢ (θ e.1).toReal + (θ (tip e) - θ e.1).toReal < π
      rw [← eta]; grw [hk.coarse.2.2, le_sub_iff_add_le.2 hi.2.2]; generalize k / r = k at m ⊢; rify at m; field_simp; /-> hk : Cell (xCells * r) (π / ↑(xCells * r)) (eta θ e).toReal k✝;  this✝² : f (eta θ e).toReal ≤ B k✝;  l : ∀ (d : ℝ), … → i + 1 ≠ xRows → 2 * xRows * xCells < 2 * i * xCells + k✝ / r * xRows → π ≤ |d|;  m : 2 * (↑i + 1) * ↑xCells + (↑k + 1) * ↑xRows < 2 * ↑xRows * ↑xCells  ⊢ ((↑i + 1) * 2 - ↑xRows) * ↑xCells + ↑xRows * (↑k + 1) < ↑xRows * ↑xCells -/ linarith)
    --> m : ∀ (d : ℝ), d = (θ (tip e)).toReal - (θ e.1).toReal ∨ d = (-θ (tip e)).toReal - (-θ e.1).toReal → 2 * (i + 1) * xCells + (k / r + 1) * xRows < 2 * xRows * xCells → |d| < π
    --> ⊢ (long)
    constructor <;> gcongr <;> simp only [grad, Pi.neg_apply] <;> clear * - m l <;> grind only [m _ (.inl rfl), m _ (.inr rfl), l _ (.inl rfl), l _ (.inr rfl)]
  --> ⊢ ∑ i ∈ range xRows, ∑ k ∈ range (xCells * r), (if w = 0 ∧ (i + 1 = xRows ∨ 2 * i * xCells + k / r * xRows ≤ 2 * xRows * xCells) ∨ w ≠ 0 ∧ 2 * xRows * xCells ≤ 2 * (i + 1) * xCells + (k / r + 1) * xRows then 1 else 0) * B k * (xCell xFine i (k / r) / (↑xRows * ↑(xCells * r))) ≤ …
  rw [sum_comm, mul_sum]; gcongr 1 with k hk; rw [mem_range] at hk
  --> k : ℕ;  hk : k < xCells * r
  --> ⊢ ∑ x ∈ range xRows, (if w = 0 ∧ (x + 1 = xRows ∨ 2 * x * xCells + k / r * xRows ≤ 2 * xRows * xCells) ∨ w ≠ 0 ∧ 2 * xRows * xCells ≤ 2 * (x + 1) * xCells + (k / r + 1) * xRows then 1 else 0) * B k * (xCell xFine x (k / r) / (↑xRows * ↑(xCells * r))) ≤ π / (↑xCells * ↑r) * (D (k / r) * B k)
  have := B0 k hk
  --> this : 0 ≤ B k
  grw [← hD _ (Nat.div_lt_of_lt_mul (mul_comm _ r ▸ hk)), xCol, sum_div, sum_mul, mul_sum]; gcongr 1
  --> x : ℕ;  a✝ : x ∈ range xRows
  --> ⊢ … ≤ π / (↑xCells * ↑r) * ((if w = 0 ∧ (x + 1 = xRows ∨ 2 * x * xCells + k / r * xRows ≤ 2 * xRows * xCells) ∨ w ≠ 0 ∧ 2 * xRows * xCells ≤ 2 * (x + 1) * xCells + (k / r + 1) * xRows then xCell xFine x (k / r) else 0) / (π * ↑xRows) * B k)
  split <;> simp; apply le_of_eq; /-> h✝ : w = 0 ∧ (x + 1 = xRows ∨ 2 * x * xCells + k / r * xRows ≤ 2 * xRows * xCells) ∨ w ≠ 0 ∧ 2 * xRows * xCells ≤ 2 * (x + 1) * xCells + (k / r + 1) * xRows  ⊢ B k * (xCell xFine x (k / r) / (↑xRows * (↑xCells * ↑r))) = π / (↑xCells * ↑r) * (xCell xFine x (k / r) / (π * ↑xRows) * B k) -/ field_simp

theorem spec : @Spec XY.spec := by
  let _ := XY.spec
  refine ⟨cells_pos F, fun e _ _ _ a b c => ?_, fun e _ _ _ a b c => ?_⟩
  --> e : Bond;  x✝² : ℝ → ℝ;  x✝¹ : ℕ;  x✝ : ℕ → ℝ;  a : 0 < x✝¹;  b : ∀ (t : ℝ), 0 ≤ x✝² t
  --> c : ∀ k < xCells * x✝¹, ∀ t ∈ Set.Icc (↑k * (π / (↑xCells * ↑x✝¹))) ((↑k + 1) * (π / (↑xCells * ↑x✝¹))), x✝² t ≤ x✝ k
  --> ⊢ ∫ (θ : Cfg), (if π ≤ |grad (fun s => (θ s).toReal) e| then 0 else 1) * x✝² |(eta θ e).toReal| ∂μ ≤ π / (↑xCells * ↑x✝¹) * ∑ k ∈ range (xCells * x✝¹), xDen (k / x✝¹) * x✝ k
  · simpa using! col_le F e 0 (F.2.1 · · |>.1) a b c
  --> e : Bond;  x✝² : ℝ → ℝ;  x✝¹ : ℕ;  x✝ : ℕ → ℝ;  a : 0 < x✝¹;  b : ∀ (t : ℝ), 0 ≤ x✝² t
  --> c : ∀ k < xCells * x✝¹, ∀ t ∈ Set.Icc (↑k * (π / (↑xCells * ↑x✝¹))) ((↑k + 1) * (π / (↑xCells * ↑x✝¹))), x✝² t ≤ x✝ k
  --> ⊢ ∫ (θ : Cfg), (if π ≤ |grad (fun s => (θ s).toReal) e| then 1 else 0) * x✝² |(eta θ e).toReal| ∂μ ≤ π / (↑xCells * ↑x✝¹) * ∑ k ∈ range (xCells * x✝¹), xWrapDen (k / x✝¹) * x✝ k
  · simpa [-not_le] using! col_le F e 1 (F.2.1 · · |>.2) a b c
end Tail
end Mag
end
end

section -- Top.Cheap
/-! gen/Pack.lean uses these in place of their namesakes, whose proofs would make the checker replay much more of Mathlib. -/
namespace Cheap
open Finset Mag
theorem free : Module.IsTorsionFree ℝ ℝ := ⟨fun _ h => h.1⟩
theorem HasDerivAt.sqrt {f : ℝ → ℝ} {f' x : ℝ} (hf : HasDerivAt f f' x) (hx : f x ≠ 0) : HasDerivAt (fun y => √(f y)) (f' / (2 * √(f x))) x := …  -- left out, as it's proved elsewhere
theorem Mag.PosKer.mul {ι : Type*} {A B : ι → ι → ℝ} (h : PosKer A) (hs : ∀ a b, A a b = A b a) (k : PosKer B) : PosKer fun a b => A a b * B a b := fun S c => by
  --> ⊢ 0 ≤ ∑ a ∈ S, ∑ b ∈ S, c a * (fun a b => A a b * B a b) a b * c b
  classical
  induction S using Finset.induction generalizing A with | empty => simp | insert i S n ih => ?_
  --> i : ι;  n : i ∉ S
  --> ih : ∀ {A : ι → ι → ℝ}, PosKer A → (∀ (a b : ι), A a b = A b a) → 0 ≤ ∑ a ∈ S, ∑ b ∈ S, c a * (fun a b => A a b * B a b) a b * c b
  --> ⊢ 0 ≤ ∑ a ∈ insert i S, ∑ b ∈ insert i S, c a * (fun a b => A a b * B a b) a b * c b
  have d (T : Finset ι) (c : ι → ℝ) : (∑ a ∈ T, c a * A i a) ^ 2 ≤ (∑ a ∈ T, ∑ b ∈ T, c a * A a b * c b) * A i i := by
    linarith [discrim.eq_1 (A i i) .. ▸ discrim_le_zero (a := A i i) (b := 2 * ∑ a ∈ T, c a * A i a) (c := ∑ a ∈ T, ∑ b ∈ T, c a * A a b * c b) fun t => by
      --> t : ℝ  ⊢ 0 ≤ A i i * (t * t) + (2 * ∑ a ∈ T, c a * A i a) * t + ∑ a ∈ T, ∑ b ∈ T, c a * A a b * c b
      have := h (insert i T) fun a => (if a ∈ T then c a else 0) + if a = i then t else 0
      --> this : 0 ≤ ∑ a ∈ insert i T, ∑ b ∈ insert i T, ((if a ∈ T then c a else 0) + if a = i then t else 0) * A a b * ((if b ∈ T then c b else 0) + if b = i then t else 0)
      simp [inter_eq_right.2 (subset_insert i T), mul_add, add_mul, sum_add_distrib, hs _ i, mul_assoc t, mul_comm (A i _) (c _), ← mul_sum, ← sum_mul] at this; /-> this : 0 ≤ ∑ x ∈ T, ∑ x_1 ∈ T, c x * A x x_1 * c x_1 + t * ∑ x ∈ T, c x * A i x + ((∑ i_1 ∈ T, c i_1 * A i i_1) * t + t * (A i i * t)) -/ linarith]
  have p : 0 ≤ A i i := by simpa using h {i} 1
  have z b : A i b - A i i * A i b / A i i = 0 := by
    by_cases z : A i i = 0; simpa [z] using d {b} 1; /-> z : ¬A i i = 0 -/ simp [z]
  have e (B : ι → ι → ℝ) (c : ι → ℝ) a b : c a * ((A a b - A i a * A i b / A i i) * B a b) * c b = c a * (A a b * B a b) * c b - c a * A i a * B a b * (c b * A i b) / A i i := by ring
  replace ih := ih (A := fun a b => A a b - A i a * A i b / A i i) (fun T c => by
    --> ih : ∀ {A : ι → ι → ℝ}, PosKer A → (∀ (a b : ι), A a b = A b a) → 0 ≤ ∑ a ∈ S, ∑ b ∈ S, c✝ a * (fun a b => A a b * B a b) a b * c✝ b
    --> T : Finset ι  ⊢ 0 ≤ ∑ a ∈ T, ∑ b ∈ T, c a * (fun a b => A a b - A i a * A i b / A i i) a b * c b
    specialize e 1; simp only [Pi.one_apply, mul_one] at e
    --> e : ∀ (c : ι → ℝ) (a b : ι), c a * (A a b - A i a * A i b / A i i) * c b = c a * A a b * c b - c a * A i a * (c b * A i b) / A i i
    simpa [e, ← sum_div, ← sum_mul_sum, sq] using div_le_of_le_mul₀ p (h T c) (d T c)) fun a b => by rw [hs a, mul_comm]
  --> ih : 0 ≤ ∑ a ∈ S, ∑ b ∈ S, c a * (fun a b => (A a b - A i a * A i b / A i i) * B a b) a b * c b
  have : 0 ≤ ∑ a ∈ insert i S, ∑ b ∈ insert i S, c a * ((A a b - A i a * A i b / A i i) * B a b) * c b := by simpa [n, hs _ i, mul_comm _ (A i i), z] using ih
  simp only [e, sum_sub_distrib, ← sum_div, sub_nonneg] at this
  --> this : (∑ i_1 ∈ insert i S, ∑ i_2 ∈ insert i S, c i_1 * A i i_1 * B i_1 i_2 * (c i_2 * A i i_2)) / A i i ≤ ∑ x ∈ insert i S, ∑ x_1 ∈ insert i S, c x * (A x x_1 * B x x_1) * c x_1
  exact (div_nonneg (k ..) p).trans this

/-! Pack replaces whatever has the shape of one of these proofs by the theorem, trying them in alphabetical order. -/
namespace Fuse
open Lean.Omega LinearCombo
variable (l m : LinearCombo) (v : Coeffs) (x y : ℤ) (i j : ℕ)
theorem a (h : x = l.eval v) (k : y = m.eval v) (p : y ≤ x) : 0 ≤ (l - m).eval v := le_of_le_of_eq (Int.sub_nonneg_of_le p) ((Int.sub_congr h k).trans (sub_eval l m v).symm)
theorem b (h : x = l.eval v) (k : y = m.eval v) : x - y = (l - m).eval v := (Int.sub_congr h k).trans (sub_eval l m v).symm
theorem c (h : x = l.eval v) (k : y = m.eval v) : x + y = (l + m).eval v := (Int.add_congr h k).trans (add_eval l m v).symm
theorem d (h : i = l.eval v) (k : j = m.eval v) : (i + j : ℕ) = (l + m).eval v := (Int.natCast_add i j).trans ((Int.add_congr h k).trans (add_eval l m v).symm)
theorem e {α β γ : Type} (f : α → β → γ) {a b c d} (h : a = b) (k : c = d) : f a c = f b d := congr (congrArg f h) k
theorem f {α β γ : Type} (f : α → β → γ) {a b} (h : a = b) (c) : f a c = f b c := congrFun' (congrArg f h) c
theorem g {α : Type} {a b : α} (h : a = b) (f : α → Prop) (k : f b) : f a := (congrArg f h).mpr k
theorem h {α : Type} {a b : α} (h : a = b) (f : α → Prop) (k : f a) : f b := (congrArg f h).mp k
open Mathlib.Tactic.Ring Common
variable {R : Type} [CommSemiring R] {p q r s t u z : R}
theorem k (h : p * q = r) : p * (q + 0) = r + 0 := Common.mul_add h (Common.mul_zero p) (add_pf_add_zero _)
theorem n (h : p * q = r) (k : p * s = t) : p * (q + s) = r + t := Common.mul_add h k (add_pf_add_lt r (add_pf_zero_add t))
theorem o (h : p * q = r) : (p + 0) * (q + 0) = r + 0 := Common.add_mul (Common.mul_add h (Common.mul_zero p) (add_pf_add_zero _)) (Common.zero_mul _) (add_pf_add_zero _)
theorem o1 (h : p * q = r) : (p + 0) * q = r := Common.add_mul h (Common.zero_mul q) (add_pf_add_zero r)
theorem o2 (h : p + q = r) (k : s + t = u) : z ^ i * p + s + (z ^ i * q + t) = z ^ i * r + u := add_pf_add_overlap (add_overlap_pf z i h) k
theorem o3 (h : Mathlib.Meta.NormNum.IsNat (p + q) (nat_lit 0)) (k : s + t = u) : z ^ i * p + s + (z ^ i * q + t) = u := add_pf_add_overlap_zero (add_overlap_pf_zero z i h) k
theorem o4 : p + 0 + q = p + q := add_pf_add_lt p (add_pf_zero_add q)
theorem o5 : q + (p + 0) = p + q := add_pf_add_gt p (add_pf_add_zero q)
theorem o6 (h : r + s = t) : p + (q + r) + s = p + (q + t) := add_pf_add_lt p (add_pf_add_lt q h)
theorem o7 (h : r + s = t) : r + (p + (q + s)) = p + (q + t) := add_pf_add_gt p (add_pf_add_gt q h)
end Fuse
end Cheap
end

section -- Trial.Test
/-! The test function H, its derivatives and its Stein equation. -/
noncomputable section
namespace Mag.Trial
open Real Set Numerics Mag.Fit intervalIntegral
abbrev In (x : ℝ) (f : ℕ → ℝ) := x ∈ Icc (f 0) (f 1)
theorem mem_pos {x y a b c d : ℝ} (h : x ∈ Icc a b) (k : y ∈ Icc c d) (p : 0 ≤ a := by positivity) : x * y ∈ Icc (fScale c a b 0) (fScale d a b 1) := by
  have := p.trans h.1; rw [mul_comm]
  --> this : 0 ≤ x  ⊢ y * x ∈ Icc (fScale c a b 0) (fScale d a b 1)
  exact ⟨(mem_scale c h).1.trans (by grw [k.1]), (mem_scale d h).2.trans' (by grw [k.2])⟩
theorem int_cells {d : ℝ} {f : ℝ → ℝ} {n : ℕ} (hf : Continuous f := by fun_prop) : ∫ t in 0..n * d, f t = ∑ k ∈ .range n, ∫ t in k * d..(k + 1) * d, f t := by
  simpa using (sum_integral_adjacent_intervals (a := fun k => k * d) (n := n) (μ := MeasureTheory.volume) fun _ _ => hf.intervalIntegrable ..).symm
theorem cell_sub {d x : ℝ} {k n : ℕ} (hd : 0 < d) (hk : k < n) (h : x ∈ cell d k) : x ∈ Icc 0 (n * d) :=
  ⟨h.1.trans' (by positivity), h.2.trans (by gcongr; /-> ⊢ ↑k + 1 ≤ ↑n -/ exact_mod_cast hk)⟩

variable (t : ℕ) (G : ℝ) (n : ℕ) (z : ℝ)
abbrev damp (s : ℝ) := exp (-(G * (1 - s ^ 2) / 2))
abbrev osc (s : ℝ) := damp G s * (fOsc t * cos (s * z + n * (π / 2))) * s ^ n
def test := ∫ s in 0..1, (1 - s) * (0 ^ n * fOne t + osc t G n z s)
variable {G} (G0 : 0 ≤ G)
section
include G0
theorem abs_osc {s} (h : s ∈ Ioc 0 1) : ‖(1 - s) * (0 ^ (n + 1) * fOne t + osc t G (n + 1) z s)‖ ≤ |fOsc t| * (s - s ^ 2) := by
  obtain ⟨h0, h1⟩ := h; have := sub_nonneg.2 h1
  --> h0 : 0 < s;  h1 : s ≤ 1;  this : 0 ≤ 1 - s
  have k : damp G s ≤ 1 := by grw [damp, h1]; /-> ⊢ rexp (-(G * (1 - 1 ^ 2) / 2)) ≤ 1 -/ simp
  simp [abs_of_pos h0, abs_of_nonneg this, pow_succ s n]
  --> ⊢ (1 - s) * (rexp (-(G * (1 - s ^ 2) / 2)) * (|fOsc t| * |cos (s * z + (↑n + 1) * (π / 2))|) * (s ^ n * s)) ≤ |fOsc t| * (s - s ^ 2)
  grw [show exp _ ≤ 1 from k, abs_cos_le_one, pow_le_one₀ (n := n) h0.le h1]; /-> ⊢ (1 - s) * (1 * (|fOsc t| * 1) * (1 * s)) ≤ |fOsc t| * (s - s ^ 2) -/ linarith
theorem deriv_test : HasDerivAt (test t G n) (test t G (n + 1) z) z := by
  refine (hasDerivAt_integral_of_dominated_loc_of_deriv_le (F := fun z s => (1 - s) * (0 ^ n * fOne t + osc t G n z s)) Filter.univ_mem (.of_forall (by fun_prop))
    (Continuous.intervalIntegrable (by fun_prop) ..) (by fun_prop) (.of_forall fun s h z _ => abs_osc t n z G0 (s := s) (by simpa using h))
    (Continuous.intervalIntegrable (by fun_prop) ..) (.of_forall fun s _ z _ => ?_)).2
  --> s : ℝ;  x✝¹ : s ∈ uIoc 0 1;  x✝ : z ∈ univ
  --> ⊢ HasDerivAt (fun x => (1 - s) * (0 ^ n * fOne t + osc t G n x s)) ((1 - s) * (0 ^ (n + 1) * fOne t + osc t G (n + 1) z s)) z
  refine ((((hasDerivAt_const_mul s).add_const _).cos.const_mul _).const_mul _).mul_const _ |>.const_add _ |>.const_mul _ |>.congr_deriv ?_
  --> ⊢ (1 - s) * (damp G s * (fOsc t * (-sin (s * z + ↑n * (π / 2)) * s)) * s ^ n) = (1 - s) * …
  simp only [osc, Nat.cast_succ, add_one_mul, ← add_assoc, cos_add_pi_div_two]; /-> ⊢ … = (1 - s) * (0 ^ (n + 1) * fOne t + damp G s * (fOsc t * -sin (s * z + ↑n * (π / 2))) * s ^ (n + 1)) -/ ring
theorem lip_test : |test t G 1 z| ≤ |fOsc t| / 6 :=
  (norm_integral_le_of_norm_le zero_le_one (.of_forall fun _ => abs_osc t 0 z G0) (Continuous.intervalIntegrable (by fun_prop) ..)).trans_eq (by simp; /-> ⊢ |fOsc t| * (2⁻¹ - (2 + 1)⁻¹) = |fOsc t| / 6 -/ ring)
end
theorem test_neg : test t G 0 (-z) = test t G 0 z := by simp [test, osc]
theorem test_stein : (z ^ 2 - G) * test t G 0 z - 2 * G * z * test t G 1 z + G ^ 2 * test t G 2 z = fOne t * (z ^ 2 - G) / 2 + fOsc t * (exp (-G / 2) - cos z) := by
  simp only [test, ← integral_const_mul]
  --> ⊢ ((∫ (x : ℝ) in 0..1, (z ^ 2 - G) * ((1 - x) * (0 ^ 0 * fOne t + osc t G 0 z x))) - ∫ (x : ℝ) in 0..1, 2 * G * z * ((1 - x) * (0 ^ 1 * fOne t + osc t G 1 z x))) + ∫ (x : ℝ) in 0..1, G ^ 2 * ((1 - x) * (0 ^ 2 * fOne t + osc t G 2 z x)) = …
  have a s : HasDerivAt (damp G) _ s := ((((hasDerivAt_pow 2 s).const_sub 1).const_mul G).div_const 2).fun_neg.exp
  --> a : ∀ (s : ℝ), HasDerivAt (damp G) (rexp (-(G * (1 - s ^ 2) / 2)) * -(G * -(↑2 * s ^ (2 - 1)) / 2)) s
  have b s := hasDerivAt_mul_const z (x := s)
  --> b : ∀ (s : ℝ), HasDerivAt (fun x => x * z) z s
  have c (s : ℝ) := (hasDerivAt_id' s).const_sub 1
  --> c : ∀ (s : ℝ), HasDerivAt (fun x => 1 - x) (-1) s
  rw [← integral_sub, ← integral_add, integral_eq_sub_of_hasDerivAt fun s _ => ((((c s).fun_pow 2).const_mul (fOne t * (G - z ^ 2) / 2)).sub
    (((a s).mul ((b s).cos.add ((c s).mul (((hasDerivAt_const_mul G).mul (b s).cos).sub ((b s).sin.const_mul z))))).const_mul (fOsc t))).congr_deriv
    (by simp [osc, damp, cos_add, mul_div_cancel₀]; /-> s : ℝ;  x✝ : s ∈ uIcc 0 1  ⊢ (long) -/ ring)]
  --> ⊢ ((fun y => fOne t * (G - z ^ 2) / 2 * (1 - y) ^ 2) - fun y => fOsc t * (damp G * ((fun x => cos (x * z)) + (fun x => 1 - x) * (((fun y => G * y) * fun x => cos (x * z)) - fun y => z * sin (y * z)))) y) 1 - ((fun y => fOne t * (G - z ^ 2) / 2 * (1 - y) ^ 2) - fun y => fOsc t * (damp G * ((fun x => cos (x * z)) + (fun x => 1 - x) * (((fun y => G * y) * fun x => cos (x * z)) - fun y => z * sin (y * z)))) y) 0 = …
  · simp [damp]; /-> ⊢ -(fOsc t * cos z) - (fOne t * (G - z ^ 2) / 2 - fOsc t * rexp (-(G / 2))) = … -/ ring_nf
  --> ⊢ IntervalIntegrable (fun x => … - … + …) MeasureTheory.volume 0 1
  all_goals apply Continuous.intervalIntegrable; fun_prop

variable [F : Fact Trial.Num.Facts] {z t} {g i : ℕ}
theorem ds_pos : 0 < fDs := by unfold fDs; /-> ⊢ 0 < 1 / ↑(fLen 3) -/ positivity [F.1.2.2.2.1.2.2.2.1]
theorem ds_mul : fLen 3 * fDs = 1 := mul_one_div_cancel (one_div_pos.1 ds_pos).ne'
theorem int_slice {f : ℝ → ℝ} {B : ℕ → ℝ} (h : ∀ i < fLen 3, ∀ s ∈ cell fDs i, f s ≤ B i) (hf : Continuous f := by fun_prop) :
    ∫ s in 0..1, (1 - s) * f s ≤ ∑ i ∈ .range (fLen 3), fSlice i * B i := by
  conv_lhs => arg 3; rw [← ds_mul]
  --> ⊢ ∫ (s : ℝ) in 0..↑(fLen 3) * fDs, (1 - s) * f s ≤ ∑ i ∈ Finset.range (fLen 3), fSlice i * B i
  rw [int_cells]; gcongr with i hi; rw [Finset.mem_range] at hi
  --> i : ℕ;  hi : i < fLen 3  ⊢ ∫ (t : ℝ) in ↑i * fDs..(↑i + 1) * fDs, (1 - t) * f t ≤ fSlice i * B i
  refine (integral_mono_on (by linarith [ds_pos]) (Continuous.intervalIntegrable (by fun_prop) ..) (Continuous.intervalIntegrable (by fun_prop) ..) fun s hs =>
    mul_le_mul_of_nonneg_left (h i hi s hs) (sub_nonneg.2 ((cell_sub ds_pos hi hs).2.trans_eq ds_mul))).trans_eq ?_
  --> ⊢ ∫ (u : ℝ) in ↑i * fDs..(↑i + 1) * fDs, (1 - u) * B i = fSlice i * B i
  rw [integral_mul_const, integral_sub, integral_id, integral_one, fSlice] <;> [ring; simp; simp]
omit F in
theorem zs_pos : 0 < fZs t := by grind [fZs]
omit F in
theorem z_cell (t) (h : |z| ≤ π) : ∃ l < fZs t, |z| ∈ cell (π / fZs t) l :=
  have p : 0 < π / fZs t := by positivity [@zs_pos t]
  ⟨_, (idx_lt p zs_pos).2 (by simpa [mul_div_cancel₀, zs_pos.ne']), mem_idx p (abs_nonneg z)⟩
variable (hG : G - fBot ∈ cell fDg g) (hz : |z| ≤ π)
include G0 hG hz
omit hz in
theorem osc_mem {s l} (hl : l < fZs t) (hz : |z| ∈ cell (π / fZs t) l) (hi : i < fLen 3) (hs : s ∈ cell fDs i) : In (osc t G 0 z s) (fE t g l i) := by
  have := ds_pos
  --> this : 0 < fDs
  obtain ⟨s0, s1⟩ := ds_mul ▸ cell_sub ds_pos hi hs
  --> s0 : 0 ≤ s;  s1 : s ≤ 1
  obtain ⟨x0, x1⟩ := ds_mul ▸ cell_sub ds_pos hi ⟨hs.1.trans hs.2, le_rfl⟩
  --> x0 : 0 ≤ (↑i + 1) * fDs;  x1 : (↑i + 1) * fDs ≤ 1
  have := sub_nonneg.2 (pow_le_one₀ (n := 2) s0 s1)
  --> this : 0 ≤ 1 - s ^ 2
  simp only [osc, pow_zero, mul_one, Nat.cast_zero, zero_mul, add_zero]
  --> ⊢ In (damp G s * (fOsc t * cos (s * z))) (fE t g l i)
  refine mem_pos ⟨?_, ?_⟩ (mem_scale _ ?_)
  --> ⊢ rexp (-(((↑g + 1) * fDg + fBot) * (1 - (↑i * fDs) ^ 2) / 2)) ≤ damp G s
  · have h := sub_le_iff_le_add.1 hG.2; have := G0.trans h; /-> h : G ≤ (↑g + 1) * fDg + fBot;  this : 0 ≤ (↑g + 1) * fDg + fBot -/ grw [hs.1, ← h]
  --> ⊢ damp G s ≤ rexp (-((↑g * fDg + fBot) * (1 - ((↑i + 1) * fDs) ^ 2) / 2))
  · have : 0 ≤ g * fDg + fBot := by unfold fDg fTop fBot; /-> ⊢ 0 ≤ ↑g * (0.253 / mK 0 / ↑(fLen 4)) + 0.25 / mK mLast -/ positivity [mK_pos 0, mK_pos mLast]
    grw [← hs.2, le_sub_iff_add_le.1 hG.1]
  --> ⊢ cos (s * z) ∈ Icc (cos ((↑i + 1) * fDs * ((↑l + 1) * (π / ↑(fZs t))))) (cos (↑i * fDs * (↑l * (π / ↑(fZs t)))))
  have p : 0 < π / fZs t := by positivity [@zs_pos t]
  have q := (cell_sub p hl ⟨hz.1.trans hz.2, le_rfl⟩).2
  --> q : (↑l + 1) * (π / ↑(fZs t)) ≤ ↑(fZs t) * (π / ↑(fZs t))
  rw [mul_div_cancel₀ _ (mod_cast zs_pos.ne')] at q
  --> q : (↑l + 1) * (π / ↑(fZs t)) ≤ π
  rw [← cos_abs (s * z), abs_mul, abs_of_nonneg s0]
  --> ⊢ cos (s * |z|) ∈ …
  constructor <;> apply cos_le_cos_of_nonneg_of_le_pi (by positivity)
  --> ⊢ (↑i + 1) * fDs * ((↑l + 1) * (π / ↑(fZs t))) ≤ π
  exacts [by grw [q, x1, one_mul], by grw [hz.2, hs.2], by grw [hz.2, q, s1, one_mul], by grw [hs.1, hz.1]]
theorem test_mem (ht : t < 5) (hg : g < fLen 4) : In (test t G 0 z) (fH t) := by
  obtain ⟨l, hl, hz⟩ := z_cell t hz
  --> l : ℕ;  hl : l < fZs t;  hz : |z| ∈ cell (π / ↑(fZs t)) l
  have h := F.1.2.2.2.2.2.2.1 t ht g hg l hl
  --> h : fH t 0 ≤ fTest t g l 0 ∧ fTest t g l 1 ≤ fH t 1
  have k i hi s hs := mem_add (mem_self (fOne t)) (osc_mem (t := t) (i := i) (s := s) G0 hG hl hz hi hs)
  --> k : ∀ i < fLen 3, ∀ s ∈ cell fDs i, fOne t + osc t G 0 z s ∈ Icc (fOne t + fE t g l i 0) (fOne t + fE t g l i 1)
  refine ⟨h.1.trans ?_, h.2.trans' ?_⟩ <;> simp only [test, pow_zero, one_mul, fTest]
  --> ⊢ ∑ i ∈ Finset.range (fLen 3), fSlice i * (fOne t + fE t g l i 0) ≤ ∫ (s : ℝ) in 0..1, (1 - s) * (fOne t + osc t G 0 z s)
  · simpa [-neg_add_rev] using int_slice fun i hi s hs => neg_le_neg (k i hi s hs).1
  --> ⊢ ∫ (s : ℝ) in 0..1, (1 - s) * (fOne t + osc t G 0 z s) ≤ ∑ i ∈ Finset.range (fLen 3), fSlice i * (fOne t + fE t g l i 1)
  · exact int_slice fun i hi s hs => (k i hi s hs).2
end Trial
end Mag
end
end

section -- Trial.Moment
/-! The Gaussian integral of the exact part, uniformly in c, α, z and G. -/
noncomputable section
namespace Mag.Trial
open Real Set Numerics Mag.Fit intervalIntegral
variable {x X : ℝ} (t : ℕ) (j : Label) (m : ℕ)

theorem exp_series {c c'} (n : ℕ) (hc : c ∈ Icc 0 c') (h : x ∈ Icc 0 X) : |exp (-(c * x ^ 2 / 2))| ≤ 1 ∧
    |exp (-(c * x ^ 2 / 2)) - ∑ i ∈ .range n, (-1 / 2) ^ i / i.factorial * c ^ i * x ^ (2 * i)| ≤ (c' * X ^ 2 / 2) ^ n / n.factorial := by
  have k d n : Jet 0 d n (fun x => exp (-x)) fun k b => fSg b (-1) ^ k := by
    induction n with
    --> ⊢ Jet 0 d 0 (fun x => rexp (-x)) fun k b => fSg b (-1) ^ k
    | zero => trivial
    --> ih : Jet 0 d n (fun x => rexp (-x)) fun k b => fSg b (-1) ^ k
    --> ⊢ Jet 0 d (n + 1) (fun x => rexp (-x)) fun k b => fSg b (-1) ^ k
    | succ n ih => exact .step (by simp) (by simp +contextual) (fun x _ => (hasDerivAt_neg x).exp) ((ih.smul (-1)).cast (by simp) (by simp [pow_succ']))
  have := hc.1; have := h.1
  --> this✝ : 0 ≤ c;  this : 0 ≤ x
  refine ⟨by simp; positivity, ?_⟩
  --> ⊢ |rexp (-(c * x ^ 2 / 2)) - ∑ i ∈ Finset.range n, (-1 / 2) ^ i / ↑i.factorial * c ^ i * x ^ (2 * i)| ≤ (c' * X ^ 2 / 2) ^ n / ↑n.factorial
  convert (k (c' * X ^ 2 / 2) (n + 1)).approx (x := c * x ^ 2 / 2) ⟨by positivity, by grw [h.2, hc.2, zero_add]⟩ using 4 <;> simp [fSg]
  --> a✝ : x✝ ∈ Finset.range n
  --> ⊢ (-1 / 2) ^ x✝ / ↑x✝.factorial * c ^ x✝ * x ^ (2 * x✝) = (-1) ^ x✝ * ((c * x ^ 2 / 2) ^ x✝ / ↑x✝.factorial)
  simp only [div_pow, mul_pow, pow_mul]; /-> ⊢ (-1) ^ x✝ / 2 ^ x✝ / ↑x✝.factorial * c ^ x✝ * (x ^ 2) ^ x✝ = (-1) ^ x✝ * (c ^ x✝ * (x ^ 2) ^ x✝ / 2 ^ x✝ / ↑x✝.factorial) -/ field_simp
theorem cos_series {w} (n : ℕ) (hw : |w| ≤ 1) (h : x ∈ Icc 0 X) :
    |cos (w * x) - ∑ i ∈ .range n, (w ^ 2) ^ i * ((-1) ^ i / (2 * i).factorial) * x ^ (2 * i)| ≤ X ^ (2 * n) / (2 * n).factorial := by
  have := h.1
  --> this : 0 ≤ x
  convert (Jet.sin (a := 0) (d := X) (n := 2 * n + 1) (π / 2)).approx (x := |w * x|) ⟨by positivity, by grw [abs_mul, hw, abs_of_nonneg this, h.2]; simp⟩ using 3
  --> ⊢ cos (w * x) = sin (|w * x| + π / 2)
  any_goals simp [sin_add, -abs_mul]
  --> ⊢ ∑ i ∈ Finset.range n, (w ^ 2) ^ i * ((-1) ^ i / ↑(2 * i).factorial) * x ^ (2 * i) = ∑ x_1 ∈ Finset.range (2 * n), cos (↑x_1 * (π / 2)) * (|w * x| ^ x_1 / ↑x_1.factorial)
  induction n with
  --> ⊢ ∑ i ∈ Finset.range 0, … = ∑ x_1 ∈ Finset.range (2 * 0), …
  | zero => rfl
  --> ih : ∑ i ∈ Finset.range n, (w ^ 2) ^ i * ((-1) ^ i / ↑(2 * i).factorial) * x ^ (2 * i) = ∑ x_1 ∈ Finset.range (2 * n), cos (↑x_1 * (π / 2)) * (|w * x| ^ x_1 / ↑x_1.factorial)
  --> ⊢ ∑ i ∈ Finset.range (n + 1), … = ∑ x_1 ∈ Finset.range (2 * (n + 1)), …
  | succ n ih => simp [Finset.sum_range_succ, mul_add, ih, add_mul, show 2 * n * (π / 2) = n * π by ring, cos_add, cos_nat_mul_pi]; simp [pow_mul, mul_pow]; /-> ⊢ (w ^ 2) ^ n * ((-1) ^ n / ↑(2 * n).factorial) * (x ^ 2) ^ n = (-1) ^ n * ((w ^ 2) ^ n * (x ^ 2) ^ n / ↑(2 * n).factorial) -/ ring
theorem near_mul {a b c d e f : ℝ} (h : |a| ≤ 1 ∧ |a - b| ≤ e) (k : |c| ≤ 1 ∧ |c - d| ≤ f) : |a * c| ≤ 1 ∧ |a * c - b * d| ≤ e + f + e * f := by
  have := (abs_nonneg _).trans h.2
  --> this : 0 ≤ e
  grw [show a * c - b * d = (a - b) * c + a * (c - d) - (a - b) * (c - d) by ring, abs_sub, abs_add_le]
  --> ⊢ |a * c| ≤ 1 ∧ |(a - b) * c| + |a * (c - d)| + |(a - b) * (c - d)| ≤ e + f + e * f
  simp only [abs_mul]; grw [h.1, k.1, h.2, k.2]; /-> ⊢ 1 * 1 ≤ 1 ∧ e * 1 + 1 * f + e * f ≤ e + f + e * f -/ simp

theorem int_piece (k n p : ℕ) : ∫ x in k * fStep..(k + 1) * fStep, (x - k * fStep) ^ n * x ^ p = fPiece k n p := by
  have h (p : ℕ) : ∫ x in k * fStep..(k + 1) * fStep, ((n + p + 1) * ((x - k * fStep) ^ n * x ^ p) - p * (k * fStep) * ((x - k * fStep) ^ n * x ^ (p - 1))) = _ :=
    integral_eq_sub_of_hasDerivAt (fun x _ => (((hasDerivAt_pow (n + 1) _).comp_sub_const x (k * fStep)).mul (hasDerivAt_pow p x)).congr_deriv (by cases p <;> simp; /-> x : ℝ;  x✝ : x ∈ uIcc (↑k * fStep) ((↑k + 1) * fStep)  ⊢ (↑n + 1) * (x - ↑k * fStep) ^ n * x ^ (n✝ + 1) + (x - ↑k * fStep) ^ (n + 1) * ((↑n✝ + 1) * x ^ n✝) = (↑n + (↑n✝ + 1) + 1) * ((x - ↑k * fStep) ^ n * x ^ (n✝ + 1)) - (↑n✝ + 1) * (↑k * fStep) * ((x - ↑k * fStep) ^ n * x ^ n✝) -/ ring))
      (Continuous.intervalIntegrable (by fun_prop) ..)
  --> h : ∀ (p : ℕ), ∫ (x : ℝ) in ↑k * fStep..(↑k + 1) * fStep, (↑n + ↑p + 1) * ((x - ↑k * fStep) ^ n * x ^ p) - ↑p * (↑k * fStep) * ((x - ↑k * fStep) ^ n * x ^ (p - 1)) = ((fun x => (x - ↑k * fStep) ^ (n + 1)) * fun x => x ^ p) ((↑k + 1) * fStep) - ((fun x => (x - ↑k * fStep) ^ (n + 1)) * fun x => x ^ p) (↑k * fStep)
  simp (disch := apply Continuous.intervalIntegrable; fun_prop) only [integral_sub, integral_const_mul, Pi.mul_apply] at h
  --> h : ∀ (p : ℕ), ((↑n + ↑p + 1) * ∫ (x : ℝ) in ↑k * fStep..(↑k + 1) * fStep, (x - ↑k * fStep) ^ n * x ^ p) - ↑p * (↑k * fStep) * ∫ (x : ℝ) in ↑k * fStep..(↑k + 1) * fStep, (x - ↑k * fStep) ^ n * x ^ (p - 1) = ((↑k + 1) * fStep - ↑k * fStep) ^ (n + 1) * ((↑k + 1) * fStep) ^ p - (↑k * fStep - ↑k * fStep) ^ (n + 1) * (↑k * fStep) ^ p
  induction p with (rw [fPiece, eq_div_iff (by positivity)])
  --> ⊢ (∫ (x : ℝ) in ↑k * fStep..(↑k + 1) * fStep, (x - ↑k * fStep) ^ n * x ^ 0) * ↑(n + 0 + 1) = fStep ^ (n + 1) * ((↑k + 1) * fStep) ^ 0 + if 0 = 0 then 0 else ↑0 * (↑k * fStep) * fPiece k n (0 - 1)
  | zero => have := h 0; simp only [if_true]; push_cast at *; /-> this : ((↑n + 0 + 1) * ∫ (x : ℝ) in ↑k * fStep..(↑k + 1) * fStep, (x - ↑k * fStep) ^ n * x ^ 0) - 0 * (↑k * fStep) * ∫ (x : ℝ) in ↑k * fStep..(↑k + 1) * fStep, (x - ↑k * fStep) ^ n * x ^ 0 = ((↑k + 1) * fStep - ↑k * fStep) ^ (n + 1) * ((↑k + 1) * fStep) ^ 0 - (↑k * fStep - ↑k * fStep) ^ (n + 1) * (↑k * fStep) ^ 0  ⊢ … * (↑n + 0 + 1) = … + 0 -/ linear_combination this
  --> ih : ∫ (x : ℝ) in ↑k * fStep..(↑k + 1) * fStep, (x - ↑k * fStep) ^ n * x ^ p = fPiece k n p
  --> ⊢ (∫ (x : ℝ) in ↑k * fStep..(↑k + 1) * fStep, (x - ↑k * fStep) ^ n * x ^ (p + 1)) * ↑(n + (p + 1) + 1) = fStep ^ (n + 1) * ((↑k + 1) * fStep) ^ (p + 1) + if p + 1 = 0 then 0 else ↑(p + 1) * (↑k * fStep) * fPiece k n (p + 1 - 1)
  | succ p ih => have := h (p + 1); simp only [p.add_one_ne_zero, if_false, Nat.add_sub_cancel, ← ih]; push_cast at *; linear_combination this

@[fun_prop] theorem continuous_atom (a) : Continuous (atom a j) := by
  unfold atom ratio Stein.dd; /-> ⊢ Continuous fun t => match a with | 0 => fP ↑j * rexp (-(mK ↑j * t ^ 2 / 2)) / Stein.ww j ↑t | 1 => Stein.ww j ↑t | 2 => Stein.q j ↑t | 3 => mK ↑j * t - Stein.J j ↑t | n.succ.succ.succ.succ => Stein.hh j ↑t -/ split <;> fun_prop (disch := exact fun _ => (Stein.ww_pos ..).ne')
abbrev base (f : ℕ) (x) := atom (2 * f) j x ^ (if f = 1 then 0 else 1) * atom 1 j x
theorem jet_base (f n) {k} (hk : k < fCells) : Jet (k * fStep) fStep n (base j f) (fJet j f k) := by
  have h a := (jet_atom n j a).congr step_pos fun x h => atom_eq a j hk (by rwa [cell, add_one_mul])
  --> h : ∀ (a : ℕ), Jet (↑k * fStep) fStep n (fun x => atom a j x) (fAtom k (↑j) a)
  by_cases e : f = 1 <;> [refine (h 1).cast ?_ ?_; refine ((h (2 * f)).mul (h 1)).cast ?_ ?_] <;> simp [base, fJet, e]
theorem mom_eq (f b p) : fMom j f b p = ∑ k ∈ .range (4 * b), ∑ n ∈ .range fOrd, fPoly j f k n * fPiece k n (2 * p) := by
  induction b <;> rw [fMom] <;> simp [*, mul_add, Finset.sum_range_add, fPart]
theorem int_base {ι} {s : Finset ι} {a : ι → ℝ} {e : ι → ℕ} {φ : ℝ → ℝ} (f)
    (h : ∀ x ∈ Icc 0 (fCut t j m * fStep), |φ x| ≤ 1 ∧ |φ x - ∑ i ∈ s, a i * x ^ (2 * e i)| ≤ 4e-20) (c : Continuous φ := by fun_prop) :
    |(∫ x in 0..fCut t j m * fStep, φ x * base j f x) - ∑ i ∈ s, a i * fMom j f (fBlocks t j m) (e i)| ≤ fRem j f (fBlocks t j m) := by
  simp only [mom_eq, fRem, ← fCut.eq_1, Finset.mul_sum]
  --> ⊢ |… - ∑ x ∈ s, ∑ x_1 ∈ Finset.range (fCut t (↑j) m), ∑ i ∈ Finset.range fOrd, a x * (fPoly (↑j) f x_1 i * fPiece x_1 i (2 * e x))| ≤ ∑ x ∈ Finset.range (fCut t (↑j) m), (4e-20 * fJet (↑j) f x 0 1 + 2 * (fJet (↑j) f x fOrd 1 * (fStep ^ fOrd / ↑fOrd.factorial))) * fStep
  grw [int_cells, Finset.sum_comm, ← Finset.sum_sub_distrib, Finset.abs_sum_le_sum_abs]
  --> ⊢ ∑ i ∈ Finset.range (fCut t (↑j) m), |(∫ (t : ℝ) in ↑i * fStep..(↑i + 1) * fStep, φ t * base j f t) - ∑ x ∈ s, ∑ i_1 ∈ Finset.range fOrd, a x * (fPoly (↑j) f i i_1 * fPiece i i_1 (2 * e x))| ≤ …
  gcongr with k hk; rw [Finset.mem_range] at hk
  --> k : ℕ;  hk : k < fCut t (↑j) m
  --> ⊢ |(∫ (t : ℝ) in ↑k * fStep..(↑k + 1) * fStep, φ t * base j f t) - ∑ x ∈ s, ∑ i ∈ Finset.range fOrd, a x * (fPoly (↑j) f k i * fPiece k i (2 * e x))| ≤ (4e-20 * fJet (↑j) f k 0 1 + 2 * (fJet (↑j) f k fOrd 1 * (fStep ^ fOrd / ↑fOrd.factorial))) * fStep
  simp (disch := intros; apply Continuous.intervalIntegrable; fun_prop) only [← int_piece, ← integral_const_mul, ← integral_finset_sum, ← integral_sub]
  --> ⊢ |∫ (x : ℝ) in ↑k * fStep..(↑k + 1) * fStep, φ x * base j f x - ∑ i ∈ s, ∑ i_1 ∈ Finset.range fOrd, a i * (fPoly (↑j) f k i_1 * ((x - ↑k * fStep) ^ i_1 * x ^ (2 * e i)))| ≤ …
  refine (norm_integral_le_of_norm_le_const (E := ℝ) fun x hx => ?_).trans_eq (congrArg _ (by simp [add_mul, step_pos.le]))
  --> x : ℝ;  hx : x ∈ uIoc (↑k * fStep) ((↑k + 1) * fStep)  ⊢ ‖…‖ ≤ 4e-20 * fJet (↑j) f k 0 1 + …
  replace hx := (uIcc_of_le (by linarith [step_pos])).le (uIoc_subset_uIcc hx)
  --> hx : x ∈ Icc (↑k * fStep) ((↑k + 1) * fStep)
  obtain ⟨h1, h2⟩ := h x (cell_sub step_pos hk hx)
  --> h1 : |φ x| ≤ 1;  h2 : |φ x - ∑ i ∈ s, a i * x ^ (2 * e i)| ≤ 4e-20
  rw [add_one_mul] at hx
  --> hx : x ∈ Icc (↑k * fStep) (↑k * fStep + fStep)
  have J := jet_base j f (fOrd + 1) (k := k) (by grind [fCut, fBlocks])
  --> J : Jet (↑k * fStep) fStep (fOrd + 1) (base j f) (fJet (↑j) f k)
  grw [← J.approx hx, ← J.2.1 x hx, ← h2, ← show |∑ i ∈ s, a i * x ^ (2 * e i)| ≤ 2 by grind, ← abs_mul, ← abs_mul, ← abs_add_le,
    sub_mul, mul_sub, sub_add_sub_cancel, Finset.sum_mul_sum]
  --> ⊢ … ≤ |φ x * base j f x - ∑ i ∈ s, ∑ j_1 ∈ Finset.range fOrd, a i * x ^ (2 * e i) * (fJet (↑j) f k j_1 0 * ((x - ↑k * fStep) ^ j_1 / ↑j_1.factorial))|
  apply le_of_eq; congr! 4; rw [fPoly]; /-> x✝¹ : ι;  a✝¹ : x✝¹ ∈ s;  a✝ : x✝ ∈ Finset.range fOrd  ⊢ a x✝¹ * (fJet (↑j) f k x✝ 0 / ↑x✝.factorial * ((x - ↑k * fStep) ^ x✝ * x ^ (2 * e x✝¹))) = a x✝¹ * x ^ (2 * e x✝¹) * (fJet (↑j) f k x✝ 0 * ((x - ↑k * fStep) ^ x✝ / ↑x✝.factorial)) -/ ring

abbrev val (x) := fLin t j m 0 * atom (fWhich t) j x + fLin t j m 1
abbrev src (c x : ℝ) := exp (-(c * x ^ 2 / 2)) * (atom 1 j x * val t j m x)
def wave (c w : ℝ) := ∫ x in 0..fCut t j m * fStep, cos (w * x) * src t j m c x
variable {t j m} {c : ℝ} (hc : c ∈ Icc (fCond t j m) (fCond t j (m + 1))) (c0 : 0 ≤ fCond t j m) (hT : fTrunc t j m (fCut t j m * fStep) ≤ 1e-20)
include hc c0 hT
theorem wave_series : ∃ a : ℕ → ℝ, (∀ n, In (a n) (fCos t j m n)) ∧ ∀ w, |w| ≤ 1 → |wave t j m c w - ∑ n ∈ .range (fTerms t j m 2 + 1), (w ^ 2) ^ n * a n| ≤ fErr t j m := by
  have d0 := sub_nonneg.2 hc.1; have d1 := sub_le_sub_right hc.2 (fCond t j m)
  --> d0 : 0 ≤ c - fCond t (↑j) m;  d1 : c - fCond t (↑j) m ≤ fCond t (↑j) (m + 1) - fCond t (↑j) m
  refine ⟨_, fun n => mem_sum fun i _ => mem_scale _ ⟨pow_le_pow_left₀ le_rfl d0 i, pow_le_pow_left₀ d0 d1 i⟩, fun w hw => ?_⟩
  --> w : ℝ;  hw : |w| ≤ 1
  --> ⊢ |wave t j m c w - ∑ n ∈ …, (w ^ 2) ^ n * ∑ i ∈ Finset.range (fTerms t (↑j) m 1), (-1) ^ n / ↑(2 * n).factorial * ((-1 / 2) ^ i / ↑i.factorial) * fMu t (↑j) m (n + i) * (c - fCond t (↑j) m) ^ i| ≤ fErr t (↑j) m
  simp only [fTrunc, max_le_iff] at hT
  --> hT : (fCond t (↑j) m * (↑(fCut t (↑j) m) * fStep) ^ 2 / 2) ^ fTerms t (↑j) m 0 / ↑(fTerms t (↑j) m 0).factorial ≤ 1e-20 ∧ ((fCond t (↑j) (m + 1) - fCond t (↑j) m) * (↑(fCut t (↑j) m) * fStep) ^ 2 / 2) ^ fTerms t (↑j) m 1 / ↑(fTerms t (↑j) m 1).factorial ≤ 1e-20 ∧ (↑(fCut t (↑j) m) * fStep) ^ (2 * (fTerms t (↑j) m 2 + 1)) / ↑(2 * (fTerms t (↑j) m 2 + 1)).factorial ≤ 1e-20
  have k x hx := near_mul ⟨abs_cos_le_one _, (cos_series (x := x) _ hw hx).trans hT.2.2⟩ (near_mul ((exp_series _ ⟨d0, d1⟩ hx).imp_right hT.2.1.trans')
    ((exp_series _ ⟨c0, le_rfl⟩ hx).imp_right hT.1.trans')) |>.imp_right (le_trans' (a := 4e-20) (by norm_num))
  simp only [Finset.sum_mul_sum, ← Finset.sum_product', mul_mul_mul_comm _ (_ ^ (2 * _) : ℝ), ← pow_add, ← Nat.mul_add] at k
  grw [fErr, ← Finset.sum_le_sum fun f _ => (abs_mul ..).trans_le (mul_le_mul_of_nonneg_left (int_base t j m (fSource t f) k) (abs_nonneg (fLin t j m f))), ← Finset.abs_sum_le_sum_abs]
  simp only [mul_sub, Finset.sum_sub_distrib]
  apply le_of_eq; congr 2
  --> ⊢ wave t j m c w = ∑ x ∈ Finset.range 2, fLin t (↑j) m x * ∫ (x_1 : ℝ) in 0..↑(fCut t (↑j) m) * fStep, cos (w * x_1) * (rexp (-((c - fCond t (↑j) m) * x_1 ^ 2 / 2)) * rexp (-(fCond t (↑j) m * x_1 ^ 2 / 2))) * base j (fSource t x) x_1
  · simp (disch := intros; apply Continuous.intervalIntegrable; fun_prop) only [← integral_const_mul, ← integral_finset_sum, wave, ← exp_add]
    --> ⊢ ∫ (x : ℝ) in 0..↑(fCut t (↑j) m) * fStep, cos (w * x) * src t j m c x = ∫ (x : ℝ) in 0..↑(fCut t (↑j) m) * fStep, ∑ i ∈ Finset.range 2, fLin t (↑j) m i * (cos (w * x) * rexp (-((c - fCond t (↑j) m) * x ^ 2 / 2) + -(fCond t (↑j) m * x ^ 2 / 2)) * base j (fSource t i) x)
    congr! 2; simp [Finset.sum_range_succ, base, src, val, fWhich, show fSource t 0 ≠ 1 ∧ fSource t 1 = 1 by grind [fSource]]; /-> ⊢ cos (w * x✝) * (rexp (-(c * x✝ ^ 2 / 2)) * (atom 1 j x✝ * (fLin t (↑j) m 0 * atom (2 * fSource t 0) j x✝ + fLin t (↑j) m 1))) = fLin t (↑j) m 0 * (cos (w * x✝) * rexp (-((c - fCond t (↑j) m) * x✝ ^ 2 / 2) + -(fCond t (↑j) m * x✝ ^ 2 / 2)) * (atom (2 * fSource t 0) j x✝ * atom 1 j x✝)) + fLin t (↑j) m 1 * (cos (w * x✝) * rexp (-((c - fCond t (↑j) m) * x✝ ^ 2 / 2) + -(fCond t (↑j) m * x✝ ^ 2 / 2)) * atom 1 j x✝) -/ ring_nf
  --> ⊢ … = ∑ x ∈ Finset.range 2, fLin t (↑j) m x * ∑ i ∈ Finset.range (fTerms t (↑j) m 2 + 1) ×ˢ Finset.range (fTerms t (↑j) m 1) ×ˢ Finset.range (fTerms t (↑j) m 0), (w ^ 2) ^ i.1 * ((-1) ^ i.1 / ↑(2 * i.1).factorial) * ((-1 / 2) ^ i.2.1 / ↑i.2.1.factorial * (c - fCond t (↑j) m) ^ i.2.1 * ((-1 / 2) ^ i.2.2 / ↑i.2.2.factorial * fCond t (↑j) m ^ i.2.2)) * fMom (↑j) (fSource t x) (fBlocks t (↑j) m) (i.1 + (i.2.1 + i.2.2))
  · simp only [fMu, fPow, Finset.mul_sum, Finset.sum_mul, Finset.sum_product, Finset.sum_comm (s := .range 2)]
    congr! 4; /-> a✝³ : x✝³ ∈ Finset.range (fTerms t (↑j) m 2 + 1);  a✝² : x✝² ∈ Finset.range (fTerms t (↑j) m 1);  a✝¹ : x✝¹ ∈ Finset.range (fTerms t (↑j) m 0);  a✝ : x✝ ∈ Finset.range 2  ⊢ (long) -/ ring_nf
theorem wave_mem [Fact Trial.Num.Facts] : In (wave t j m c 0) (fun s => fCos t j m 0 s + fPm (fErr t j m) s) ∧
    ∀ w (i : ℕ), |w| ≤ 1 → |w| ≤ (i + 1) * fDs → In (wave t j m c w - wave t j m c 0) (fWave t j m i) := by
  obtain ⟨a, ha, h⟩ := wave_series hc c0 hT
  --> a : ℕ → ℝ;  ha : ∀ (n : ℕ), In (a n) (fCos t (↑j) m n)
  --> h : ∀ (w : ℝ), |w| ≤ 1 → |wave t j m c w - ∑ n ∈ Finset.range (fTerms t (↑j) m 2 + 1), (w ^ 2) ^ n * a n| ≤ fErr t (↑j) m
  have h0 := h 0 (by simp); simp [Finset.sum_range_succ'] at h0
  --> h0 : |wave t j m c 0 - a 0| ≤ fErr t (↑j) m
  refine ⟨mem_err h0 (ha 0), fun w i hw hi => ?_⟩
  --> w : ℝ;  i : ℕ;  hw : |w| ≤ 1;  hi : |w| ≤ (↑i + 1) * fDs
  have k {i} (hi : |w| ∈ cell fDs i) n r (e : r + n = fTerms t j m 2) : In (∑ k ∈ .range n, (w ^ 2) ^ (k + 1) * a (r + k + 1)) (fHorner t j m ((i * fDs) ^ 2) (((i + 1) * fDs) ^ 2) n) := by
    induction n generalizing r with unfold In fHorner
    --> e : r + 0 = fTerms t (↑j) m 2  ⊢ (long)
    | zero => simp
    | succ n ih =>
    --> ih : ∀ (r : ℕ), r + n = fTerms t (↑j) m 2 → In (∑ k ∈ Finset.range n, (w ^ 2) ^ (k + 1) * a (r + k + 1)) (fHorner t (↑j) m ((↑i * fDs) ^ 2) (((↑i + 1) * fDs) ^ 2) n)
    --> e : r + (n + 1) = fTerms t (↑j) m 2  ⊢ (long)
    rw [show fTerms t j m 2 - (n + 1) = r by omega]
    --> ⊢ ∑ k ∈ Finset.range (n + 1), (w ^ 2) ^ (k + 1) * a (r + k + 1) ∈ Icc (if n + 1 = 0 then 0 else fScale (fCos t (↑j) m (r + 1) 0 + fHorner t (↑j) m ((↑i * fDs) ^ 2) (((↑i + 1) * fDs) ^ 2) (n + 1 - 1) 0) ((↑i * fDs) ^ 2) (((↑i + 1) * fDs) ^ 2) 0) (if n + 1 = 0 then 0 else fScale (fCos t (↑j) m (r + 1) 1 + fHorner t (↑j) m ((↑i * fDs) ^ 2) (((↑i + 1) * fDs) ^ 2) (n + 1 - 1) 1) ((↑i * fDs) ^ 2) (((↑i + 1) * fDs) ^ 2) 1)
    refine mem_of_eq_of_mem ?_ (mem_pos ⟨by have := ds_pos; grw [hi.1, sq_abs], by grw [← hi.2, sq_abs]⟩ (mem_add (ha _) (ih (r + 1) (by omega))))
    --> ⊢ … = w ^ 2 * (a (r + 1) + ∑ k ∈ Finset.range n, (w ^ 2) ^ (k + 1) * a (r + 1 + k + 1))
    rw [Finset.sum_range_succ', mul_add, Finset.mul_sum]; simp only [add_right_comm r 1, add_assoc, pow_succ' (w ^ 2), mul_assoc]; /-> ⊢ ∑ x ∈ Finset.range n, (w ^ 2) ^ (x + (1 + 1)) * a (r + (x + (1 + 1))) + w ^ 2 * ((w ^ 2) ^ 0 * a (r + (0 + 1))) = w ^ 2 * a (r + 1) + ∑ x ∈ Finset.range n, w ^ 2 * (w ^ 2 * ((w ^ 2) ^ x * a (r + (x + (1 + 1))))) -/ grind
  replace k {i} hi := mem_err (show |wave t j m c w - wave t j m c 0 - _| ≤ _ from (norm_sub_le_of_le (E := ℝ) (h w hw) h0).trans_eq' (by simp [Finset.sum_range_succ']; ring_nf)) (@k i hi _ 0 (zero_add _))
  --> k : ∀ {i : ℕ}, |w| ∈ cell fDs i → wave t j m c w - wave t j m c 0 ∈ Icc (fHorner t (↑j) m ((↑i * fDs) ^ 2) (((↑i + 1) * fDs) ^ 2) (fTerms t (↑j) m 2) 0 + fPm (fErr t (↑j) m + fErr t (↑j) m) 0) (fHorner t (↑j) m ((↑i * fDs) ^ 2) (((↑i + 1) * fDs) ^ 2) (fTerms t (↑j) m 2) 1 + fPm (fErr t (↑j) m + fErr t (↑j) m) 1)
  induction i with rw [In, fWave.eq_def, fWave.eq_def _ _ _ _ 1]
  --> hi : |w| ≤ (↑0 + 1) * fDs
  --> ⊢ wave t j m c w - wave t j m c 0 ∈ Icc (fHull (fHorner t (↑j) m ((↑0 * fDs) ^ 2) (((↑0 + 1) * fDs) ^ 2) (fTerms t (↑j) m 2) 0 + fPm (fErr t (↑j) m + fErr t (↑j) m) 0) (if 0 = 0 then 0 else fWave t (↑j) m (0 - 1) 0) 0) (fHull (fHorner t (↑j) m ((↑0 * fDs) ^ 2) (((↑0 + 1) * fDs) ^ 2) (fTerms t (↑j) m 2) 1 + fPm (fErr t (↑j) m + fErr t (↑j) m) 1) (if 0 = 0 then 0 else fWave t (↑j) m (0 - 1) 1) 1)
  | zero => exact (k ⟨by simp, hi⟩).imp min_le_of_left_le le_max_of_le_left
  | succ i ih =>
  --> ih : |w| ≤ (↑i + 1) * fDs → In (wave t j m c w - wave t j m c 0) (fWave t (↑j) m i)
  --> hi : |w| ≤ (↑(i + 1) + 1) * fDs  ⊢ (long)
  obtain h | h := le_total |w| ((i + 1) * fDs)
  --> h : |w| ≤ (↑i + 1) * fDs  ⊢ (long)
  exacts [(ih h).imp min_le_of_right_le le_max_of_le_right, (k ⟨mod_cast h, hi⟩).imp min_le_of_left_le le_max_of_le_left]
theorem jump_le [Fact Trial.Num.Facts] {G z α g l} (G0 : 0 ≤ G) (hG : G - fBot ∈ cell fDg g) (hl : l < fZs t) (hz : |z| ∈ cell (π / fZs t) l) (hα : |α| ≤ 1) :
    ∫ x in 0..fCut t j m * fStep, (test t G 0 (z + α * x) * src t j m c x + test t G 0 (z + -α * x) * src t j m c x) ≤ 2 * fJump t j m g l := by
  obtain ⟨h0, h⟩ := wave_mem hc c0 hT
  --> h0 : In (wave t j m c 0) fun s => fCos t (↑j) m 0 s + fPm (fErr t (↑j) m) s
  --> h : ∀ (w : ℝ) (i : ℕ), |w| ≤ 1 → |w| ≤ (↑i + 1) * fDs → In (wave t j m c w - wave t j m c 0) (fWave t (↑j) m i)
  grw [fJump, ← int_slice (f := fun s => fOne t * wave t j m c 0 + osc t G 0 z s * wave t j m c (s * α)) (fun i hi s hs => ?_) (by unfold wave; /-> ⊢ Continuous fun s => (fOne t * ∫ (x : ℝ) in 0..↑(fCut t (↑j) m) * fStep, cos (0 * x) * src t j m c x) + osc t G 0 z s * ∫ (x : ℝ) in 0..↑(fCut t (↑j) m) * fStep, cos (s * α * x) * src t j m c x -/ fun_prop)]
  --> ⊢ … ≤ 2 * ∫ (s : ℝ) in 0..1, (1 - s) * (fOne t * wave t j m c 0 + osc t G 0 z s * wave t j m c (s * α))
  · simp (disch := apply Continuous.intervalIntegrable; fun_prop) only [wave, test, ← integral_const_mul, ← integral_mul_const, ← integral_add]
    --> ⊢ ∫ (x : ℝ) in 0..↑(fCut t (↑j) m) * fStep, ∫ (x_1 : ℝ) in 0..1, (1 - x_1) * (0 ^ 0 * fOne t + osc t G 0 (z + α * x) x_1) * src t j m c x + (1 - x_1) * (0 ^ 0 * fOne t + osc t G 0 (z + -α * x) x_1) * src t j m c x ≤ ∫ (x : ℝ) in 0..1, ∫ (x_1 : ℝ) in 0..↑(fCut t (↑j) m) * fStep, 2 * ((1 - x) * (fOne t * (cos (0 * x_1) * src t j m c x_1) + osc t G 0 z x * (cos (x * α * x_1) * src t j m c x_1)))
    rw [MeasureTheory.intervalIntegral_intervalIntegral_swap]
    --> ⊢ ∫ (y : ℝ) in 0..1, ∫ (x : ℝ) in 0..↑(fCut t (↑j) m) * fStep, (1 - y) * (0 ^ 0 * fOne t + osc t G 0 (z + α * x) y) * src t j m c x + (1 - y) * (0 ^ 0 * fOne t + osc t G 0 (z + -α * x) y) * src t j m c x ≤ …
    · apply le_of_eq; congr! 4; simp [osc, mul_add, cos_add]; ring_nf
    --> ⊢ MeasureTheory.IntegrableOn (Function.uncurry fun x x_1 => …) (uIoc 0 (↑(fCut t (↑j) m) * fStep) ×ˢ uIoc 0 1) MeasureTheory.volume
    exact (ContinuousOn.integrableOn_compact (isCompact_uIcc.prod isCompact_uIcc) (by fun_prop)).mono_set (prod_mono uIoc_subset_uIcc uIoc_subset_uIcc)
  --> i : ℕ;  hi : i < fLen 3;  s : ℝ;  hs : s ∈ cell fDs i
  --> ⊢ fOne t * wave t j m c 0 + osc t G 0 z s * wave t j m c (s * α) ≤ max (fEnd t (↑j) m i (fE t g l i 0)) (fEnd t (↑j) m i (fE t g l i 1))
  obtain ⟨s0, s1⟩ := ds_mul ▸ cell_sub ds_pos hi hs
  --> s0 : 0 ≤ s;  s1 : s ≤ 1
  have : |s * α| ≤ s := by grw [abs_mul, hα, mul_one, abs_of_nonneg s0]
  have k e : _ ≤ fEnd t j m i e := (mem_add (mem_scale _ h0) (mem_scale _ (h _ i (this.trans s1) (this.trans hs.2)))).2
  --> k : ∀ (e : ℝ), (fOne t + e) * wave t j m c 0 + e * (wave t j m c (s * α) - wave t j m c 0) ≤ fEnd t (↑j) m i e
  obtain ⟨e0, e1⟩ := osc_mem (t := t) G0 hG hl hz hi hs
  --> e0 : fE t g l i 0 ≤ osc t G 0 z s;  e1 : osc t G 0 z s ≤ fE t g l i 1
  refine le_max_iff.2 ((le_total (wave t j m c (s * α)) 0).imp ?_ ?_) <;> exact fun h => (k _).trans' (by nlinarith only [h, e0, e1])
end Trial
end Mag
end
end

section -- Trial.Smooth
/-! From a piecewise continuous source to a C¹ trial function. -/
noncomputable section
namespace Mag.Trial
open Real Set Filter Topology MeasureTheory Mag.Fit
variable {d ε α : ℝ}

theorem idx_mono (hd : 0 < d) : Monotone (idx d) := fun _ _ _ => by unfold idx; /-> ⊢ ⌈x✝² / d⌉₊ - 1 ≤ ⌈x✝¹ / d⌉₊ - 1 -/ gcongr
@[fun_prop] theorem measurable_idx : Measurable (idx d) := by unfold idx; /-> ⊢ Measurable fun x => ⌈x / d⌉₊ - 1 -/ fun_prop
theorem int_idx (hd : 0 < d) (f : ℕ → ℝ → ℝ) {a b} (h : ∀ k, Continuous (f k) := by fun_prop) : IntervalIntegrable (fun t => f (idx d t) t) volume a b :=
  (Continuous.intervalIntegrable (u := fun t => ∑ k ∈ .Iic (idx d (max a b)), |f k t|) (by fun_prop) a b).mono_fun'
    ((measurable_from_prod_countable_right (f := f.uncurry) (h · |>.measurable)).comp (measurable_idx.prodMk measurable_id)).aestronglyMeasurable <|
    ae_restrict_of_forall_mem measurableSet_uIoc fun t h => Finset.single_le_sum (fun k _ => abs_nonneg (f k t)) (Finset.mem_Iic.2 (idx_mono hd h.2))

def prim (f : ℝ × ℝ → ℝ) (p : ℝ × ℝ) := ∫ t in p.2..2 * π, f (p.1, t)
def Prim (f : ℝ × ℝ → ℝ) := Continuous f ∧ ∀ g : ℝ → ℝ, Continuous g → ContDiff ℝ 1 (prim fun p => f p * g p.2)
theorem deriv_int {g : ℝ → ℝ} (h : Continuous g) (t) : HasDerivAt (fun t => ∫ t in t..2 * π, g t) (-g t) t := by
  simpa only [← intervalIntegral.integral_symm] using (h.integral_hasStrictDerivAt (2 * π) t).hasDerivAt.fun_neg
theorem Prim.left {f} (h : Prim f) {a : ℝ → ℝ} (k : ContDiff ℝ 1 a) : Prim fun p => a p.1 * f p :=
  ⟨k.continuous.fst'.mul h.1, fun g hg => by unfold prim; /-> ⊢ ContDiff ℝ 1 fun p => ∫ (t : ℝ) in p.2..2 * π, (fun p => (fun p => a p.1 * f p) p * g p.2) (p.1, t) -/ simpa [prim, mul_assoc] using k.fst'.mul (h.2 g hg)⟩
theorem exists_poly {u : ℝ × ℝ → ℝ} (h : Continuous u) {K} (hK : IsCompact K) (hε : 0 < ε) : ∃ f, Continuous f ∧ ContDiff ℝ 1 (prim f) ∧ ∀ p ∈ K, |f p - u p| < ε := by
  let A : Subalgebra ℝ C(ℝ × ℝ, ℝ) := {
    carrier := {a | ∀ f, Prim f → Prim fun p => a p * f p}
    mul_mem' h k f hf := by simpa [mul_assoc] using h _ (k f hf)
    add_mem' h k f hf := ⟨.mul (by fun_prop) hf.1, fun g hg => by
      --> a✝ b✝ : C(ℝ × ℝ, ℝ);  h : a✝ ∈ {a | ∀ (f : ℝ × ℝ → ℝ), Prim f → Prim fun p => a p * f p}
      --> k : b✝ ∈ {a | ∀ (f : ℝ × ℝ → ℝ), Prim f → Prim fun p => a p * f p};  f : ℝ × ℝ → ℝ;  hf : Prim f
      --> g : ℝ → ℝ;  hg : Continuous g  ⊢ ContDiff ℝ 1 (prim fun p => (fun p => (a✝ + b✝) p * f p) p * g p.2)
      have := hf.1
      --> this : Continuous f
      convert ((h f hf).2 g hg).add ((k f hf).2 g hg)
      --> x✝ : ℝ × ℝ
      --> ⊢ prim (fun p => …) x✝ = prim (fun p => (fun p => a✝ p * f p) p * g p.2) x✝ + prim (fun p => (fun p => b✝ p * f p) p * g p.2) x✝
      simp only [ContinuousMap.add_apply, add_mul]
      --> ⊢ prim (fun p => a✝ p * f p * g p.2 + b✝ p * f p * g p.2) x✝ = prim (fun p => a✝ p * f p * g p.2) x✝ + prim (fun p => b✝ p * f p * g p.2) x✝
      apply intervalIntegral.integral_add <;> apply Continuous.intervalIntegrable <;> fun_prop⟩
    algebraMap_mem' _ _ h := h.left contDiff_const }
  refine (ContinuousMap.exists_mem_subalgebra_near_continuous_of_isCompact_of_separatesPoints (A := A) (fun p q h => ?_) ⟨u, h⟩ hK hε).elim fun f ⟨h, k⟩ => ⟨f, f.2, ?_, k⟩
  --> p q : ℝ × ℝ;  h : p ≠ q  ⊢ ∃ f ∈ (fun f => ⇑f) '' ↑A, f p ≠ f q
  · obtain h | h := not_and_or.1 (Prod.ext_iff.not.1 h)
    --> h : ¬p.1 = q.1
    · exact ⟨_, ⟨.fst, fun _ h => h.left contDiff_id, rfl⟩, h⟩
    --> h : ¬p.2 = q.2
    · exact ⟨_, ⟨.snd, fun f h => ⟨continuous_snd.mul h.1, fun g hg => by convert h.2 (fun t => t * g t) (by fun_prop) using 3; simp; ring⟩, rfl⟩, h⟩
  --> f : C(ℝ × ℝ, ℝ);  x✝ : f ∈ A ∧ ∀ x ∈ K, ‖f x - { toFun := u, continuous_toFun := h✝ } x‖ < ε
  --> h : f ∈ A;  k : ∀ x ∈ K, ‖f x - { toFun := u, continuous_toFun := h✝ } x‖ < ε
  --> ⊢ ContDiff ℝ 1 (prim ⇑f)
  simpa using (h 1 ⟨continuous_const, fun g hg => by
    --> g : ℝ → ℝ;  hg : Continuous g  ⊢ ContDiff ℝ 1 (prim fun p => 1 p * g p.2)
    simp only [Pi.one_apply, one_mul]
    --> ⊢ ContDiff ℝ 1 (prim fun p => g p.2)
    exact (contDiff_one_iff_deriv.2 ⟨(deriv_int hg · |>.differentiableAt), deriv_eq (deriv_int hg) ▸ hg.neg⟩).snd'⟩).2 1 continuous_const

theorem exists_smooth (hd : 0 < d) {U : ℕ → ℝ × ℝ → ℝ} (hU : ∀ k, Continuous (U k)) (hε : 0 < ε) : ∃ f, Continuous f ∧ ContDiff ℝ 1 (prim f) ∧
    ∀ z t, |z| ≤ 3 * π → |t| ≤ 2 * π → U (idx d |t|) (z, t) ≤ f (z, t) ∧ (0 ≤ t → |prim f (z, t) - prim (fun p => U (idx d p.2) p) (z, t)| < ε) := by
  let S := Finset.Iic (idx d (2 * π))
  let χ (N k : ℕ) (t : ℝ) := exp (-Metric.infDist |t| (cell d k)) ^ N
  have c N k : Continuous (χ N k) := by fun_prop
  have p := pi_pos
  --> p : 0 < π
  have m {t} (h : |t| ≤ 2 * π) : idx d |t| ∈ S := Finset.mem_Iic.2 (idx_mono hd h)
  have e {t} (h : |t| ≤ 2 * π) N (y : ℕ → ℝ) : ∑ k ∈ S, χ N k t * y k - y (idx d |t|) = ∑ k ∈ S.erase (idx d |t|), χ N k t * y k := by
    simp [m h, χ, Metric.infDist_zero_of_mem (mem_idx hd (abs_nonneg t))]
  have hK := (isCompact_Icc (a := -(3 * π)) (b := 3 * π)).prod (isCompact_Icc (a := -(2 * π)) (b := 2 * π))
  --> hK : IsCompact (Icc (-(3 * π)) (3 * π) ×ˢ Icc (-(2 * π)) (2 * π))
  obtain ⟨C, hC⟩ := (S.finite_toSet.isCompact.prod hK).exists_bound_of_continuousOn (continuous_prod_of_discrete_left (f := U.uncurry) |>.2 hU).continuousOn
  --> C : ℝ;  hC : ∀ x ∈ ↑S ×ˢ Icc (-(3 * π)) (3 * π) ×ˢ Icc (-(2 * π)) (2 * π), ‖Function.uncurry U x‖ ≤ C
  have a {t} (h : t ∈ Icc 0 (2 * π)) : |t| ≤ 2 * π := (abs_of_nonneg h.1).trans_le h.2
  have L : Tendsto (fun N => ∫ t in 0..2 * π, (∑ k ∈ S, χ N k t * 1 - 1)) atTop (𝓝 (∫ _ in 0..2 * π, 0)) := by
    replace a {t} (h : t ∈ uIoc 0 (2 * π)) := a (t := t) (uIcc_of_le two_pi_pos.le ▸ uIoc_subset_uIcc h)
    --> a : ∀ {t : ℝ}, t ∈ uIoc 0 (2 * π) → |t| ≤ 2 * π
    refine intervalIntegral.tendsto_integral_filter_of_dominated_convergence (fun t => ∑ k ∈ S, χ 0 k t * 1 - 1) (.of_forall (by fun_prop))
      (.of_forall fun N => .of_forall fun t h => ?_) (Continuous.intervalIntegrable (by fun_prop) ..) (((countable_range fun k : ℕ => k * d).ae_notMem _).mono fun t ht h => ?_) <;>
      simp only [e (a h) _ fun _ => 1]
    --> N : ℕ;  t : ℝ;  h : t ∈ uIoc 0 (2 * π)
    --> ⊢ ‖∑ k ∈ S.erase (idx d |t|), χ N k t * 1‖ ≤ ∑ k ∈ S.erase (idx d |t|), χ 0 k t * 1
    · rw [norm_of_nonneg (by positivity)]; gcongr ∑ _ ∈ _, ?_ * 1; /-> a✝ : x✝ ∈ S.erase (idx d |t|)  ⊢ rexp (-Metric.infDist |t| (cell d x✝)) ^ N ≤ χ 0 x✝ t -/ exact pow_le_one₀ (exp_nonneg _) (by simp [Metric.infDist_nonneg])
    --> t : ℝ;  ht : t ∉ range fun k => ↑k * d;  h : t ∈ uIoc 0 (2 * π)
    --> ⊢ Tendsto (fun n => ∑ k ∈ S.erase (idx d |t|), χ n k t * 1) atTop (𝓝 0)
    refine Finset.sum_const_zero (M := ℝ) ▸ tendsto_finset_sum _ fun k hk => ?_
    --> k : ℕ;  hk : k ∈ S.erase (idx d |t|)  ⊢ Tendsto (fun n => χ n k t * 1) atTop (𝓝 0)
    simp [χ]
    --> ⊢ 0 < Metric.infDist |t| (cell d k)
    refine (isClosed_Icc.notMem_iff_infDist_pos (by simp [hd])).1 fun hm => Finset.ne_of_mem_erase hk (idx_eq hd ⟨hm.1.lt_of_ne fun e => ht ⟨k, e.trans ?_⟩, hm.2⟩).symm
    --> hm : |t| ∈ Icc (↑k * d) ((↑k + 1) * d);  e : ↑k * d = |t|  ⊢ |t| = t
    exact abs_of_pos (uIoc_of_le two_pi_pos.le ▸ h).1
  --> L : Tendsto (fun N => ∫ (t : ℝ) in 0..2 * π, ∑ k ∈ S, χ N k t * 1 - 1) atTop (𝓝 (∫ (x : ℝ) in 0..2 * π, 0))
  obtain ⟨N, hN⟩ := ((L.mul_const (2 * C)).eventually_lt_const (u := ε / 2) (by simpa)).exists
  --> N : ℕ;  hN : (∫ (t : ℝ) in 0..2 * π, ∑ k ∈ S, χ N k t * 1 - 1) * (2 * C) < ε / 2
  obtain ⟨f, f0, f1, hf⟩ := exists_poly (u := fun p => ∑ k ∈ S, χ N k p.2 * (U k p + C) - C + ε / 32) (by fun_prop) hK (ε := ε / 32) (by positivity)
  --> f : ℝ × ℝ → ℝ;  f0 : Continuous f;  f1 : ContDiff ℝ 1 (prim f)
  --> hf : ∀ p ∈ Icc (-(3 * π)) (3 * π) ×ˢ Icc (-(2 * π)) (2 * π), |f p - (∑ k ∈ S, χ N k p.2 * (U k p + C) - C + ε / 32)| < ε / 32
  refine ⟨f, f0, f1, fun z t hz ht => ?_⟩
  --> z t : ℝ;  hz : |z| ≤ 3 * π;  ht : |t| ≤ 2 * π
  have k t (ht : |t| ≤ 2 * π) : f (z, t) - U (idx d |t|) (z, t) ∈ Icc 0 ((∑ k ∈ S, χ N k t * 1 - 1) * (2 * C) + ε / 16) := by
    have h := mem_sum (s := S.erase (idx d |t|)) (x := fun k => χ N k t * (U k (z, t) + C)) (a := fun _ => 0) (b := fun k => χ N k t * 1 * (2 * C)) fun k hk => by
      --> k : ℕ;  hk : k ∈ S.erase (idx d |t|)  ⊢ χ N k t * (U k (z, t) + C) ∈ Icc 0 (χ N k t * 1 * (2 * C))
      have := abs_le (a := U k (z, t)) |>.1 (hC (k, z, t) ⟨S.mem_of_mem_erase hk, abs_le.1 hz, abs_le.1 ht⟩)
      --> this : -C ≤ U k (z, t) ∧ U k (z, t) ≤ C
      exact ⟨mul_nonneg (by positivity) (by linarith), by rw [mul_one]; gcongr; /-> ⊢ U k (z, t) + C ≤ 2 * C -/ linarith⟩
    --> h : ∑ i ∈ S.erase (idx d |t|), χ N i t * (U i (z, t) + C) ∈ Icc (∑ i ∈ S.erase (idx d |t|), 0) (∑ i ∈ S.erase (idx d |t|), χ N i t * 1 * (2 * C))
    rw [← Finset.sum_mul, ← e ht, ← e ht, Finset.sum_const_zero] at h
    --> h : ∑ k ∈ S, χ N k t * (U k (z, t) + C) - (U (idx d |t|) (z, t) + C) ∈ Icc 0 ((∑ k ∈ S, χ N k t * 1 - 1) * (2 * C))
    have := abs_lt.1 (hf (z, t) ⟨abs_le.1 hz, abs_le.1 ht⟩)
    --> this : -(ε / 32) < f (z, t) - (∑ k ∈ S, χ N k (z, t).2 * (U k (z, t) + C) - C + ε / 32) ∧ f (z, t) - (∑ k ∈ S, χ N k (z, t).2 * (U k (z, t) + C) - C + ε / 32) < ε / 32
    constructor <;> linarith [h.1, h.2]
  refine ⟨sub_nonneg.1 (k t ht).1, fun t0 => ?_⟩
  --> t0 : 0 ≤ t  ⊢ |prim f (z, t) - prim (fun p => U (idx d p.2) p) (z, t)| < ε
  replace k t (h : t ∈ Icc 0 (2 * π)) := (abs_of_nonneg (k t (a h)).1).trans_le (k t (a h)).2
  --> k : ∀ t ∈ Icc 0 (2 * π), |f (z, t) - U (idx d |t|) (z, t)| ≤ (∑ k ∈ S, χ N k t * 1 - 1) * (2 * C) + ε / 16
  rw [prim, prim, ← intervalIntegral.integral_sub (Continuous.intervalIntegrable (by fun_prop) ..) (int_idx hd fun k t => U k (z, t))]
  --> ⊢ |∫ (x : ℝ) in (z, t).2..2 * π, f ((z, t).1, x) - U (idx d x) (z, x)| < ε
  refine (intervalIntegral.norm_integral_le_of_norm_le (E := ℝ) (le_of_abs_le ht) (.of_forall fun s h => (k s ⟨t0.trans h.1.le, h.2⟩).trans_eq' ?_)
    (Continuous.intervalIntegrable (by fun_prop) ..)).trans_lt ?_
  --> s : ℝ;  h : s ∈ Ioc t (2 * π)
  --> ⊢ |f (z, s) - U (idx d |s|) (z, s)| = ‖f ((z, t).1, s) - U (idx d s) (z, s)‖
  · rw [abs_of_pos (t0.trans_lt h.1)]; /-> ⊢ |f (z, s) - U (idx d s) (z, s)| = ‖f ((z, t).1, s) - U (idx d s) (z, s)‖ -/ rfl
  --> ⊢ ∫ (t : ℝ) in t..2 * π, (∑ k ∈ S, χ N k t * 1 - 1) * (2 * C) + ε / 16 < ε
  refine (intervalIntegral.integral_mono_interval t0 (le_of_abs_le ht) le_rfl (ae_restrict_of_forall_mem measurableSet_Ioc fun t h =>
    (abs_nonneg _).trans (k t ⟨h.1.le, h.2⟩)) (Continuous.intervalIntegrable (by fun_prop) ..)).trans_lt ?_
  --> ⊢ ∫ (x : ℝ) in 0..2 * π, (∑ k ∈ S, χ N k x * 1 - 1) * (2 * C) + ε / 16 < ε
  rw [intervalIntegral.integral_add (Continuous.intervalIntegrable (by fun_prop) ..) (by simp), intervalIntegral.integral_mul_const, intervalIntegral.integral_const, smul_eq_mul]
  --> ⊢ (∫ (x : ℝ) in 0..2 * π, ∑ k ∈ S, χ N k x * 1 - 1) * (2 * C) + (2 * π - 0) * (ε / 16) < ε
  linear_combination hN + ε / 8 * pi_le_four

/-- A downward jump at 0 can be smoothed. -/
theorem glue {F G f g : ℝ × ℝ → ℝ} {B : ℝ → ℝ} (hF : ContDiff ℝ 1 F) (hG : ContDiff ℝ 1 G) (hB : ContinuousAt B 0)
    (hf : ∀ z t, HasDerivAt (fun t => F (z, t)) (f (z, t)) t) (hg : ∀ z t, HasDerivAt (fun t => G (z, t)) (g (z, t)) t)
    (h0 : ∀ z, |z| ≤ π → F (z, 0) < G (z, 0)) (h : ∀ z t, |z| ≤ π → |t| ≤ 2 * π → (0 ≤ t → |F (z - α * t, t)| < B t) ∧ (t ≤ 0 → |G (z - α * t, t)| < B t)) :
    ∃ Y : ℝ × ℝ → ℝ, ContDiff ℝ 1 Y ∧ ∀ z t, |z| ≤ π → |t| ≤ 2 * π → |Y (z - α * t, t)| ≤ B t ∧
      ∃ y ≤ max (f (z - α * t, t)) (g (z - α * t, t)), HasDerivAt (fun s => Y (z - α * t, s)) y t := by
  have c := hF.continuous; have c := hG.continuous
  --> c✝ : Continuous F;  c : Continuous G
  have : ∀ᶠ t in 𝓝 0, ∀ z ∈ Icc (-π) π, F (z - α * t, t) < G (z - α * t, t) ∧ |F (z - α * t, t)| < B t ∧ |G (z - α * t, t)| < B t :=
    isCompact_Icc.eventually_forall_of_forall_eventually fun z hz => by
      --> z : ℝ;  hz : z ∈ Icc (-π) π
      --> ⊢ ∀ᶠ (z : ℝ × ℝ) in 𝓝 (0, z), F (z.2 - α * z.1, z.1) < G (z.2 - α * z.1, z.1) ∧ |F (z.2 - α * z.1, z.1)| < B z.1 ∧ |G (z.2 - α * z.1, z.1)| < B z.1
      have h0 := h0 z (abs_le.2 hz); have h := h z 0 (abs_le.2 hz) (by simp [pi_nonneg]); simp at h
      --> h0 : F (z, 0) < G (z, 0);  h : |F (z, 0)| < B 0 ∧ |G (z, 0)| < B 0
      refine .and ?_ (.and ?_ ?_) <;> exact ContinuousAt.eventually_lt (by fun_prop) (by fun_prop) (by simp [h, h0])
  obtain ⟨η, η0, k⟩ := Metric.eventually_nhds_iff.1 this
  --> η : ℝ;  η0 : η > 0
  --> k : ∀ ⦃y : ℝ⦄, dist y 0 < η → ∀ z ∈ Icc (-π) π, F (z - α * y, y) < G (z - α * y, y) ∧ |F (z - α * y, y)| < B y ∧ |G (z - α * y, y)| < B y
  let σ (t : ℝ) := smoothTransition (t / η)
  have s : ContDiff ℝ 1 σ := smoothTransition.contDiff.comp (by fun_prop)
  have s0 t : 0 ≤ σ t := smoothTransition.nonneg _
  have s1 t : σ t ≤ 1 := smoothTransition.le_one _
  refine ⟨fun p => G p + σ p.2 * (F p - G p), by fun_prop, fun z t hz ht => ?_⟩
  --> z t : ℝ;  hz : |z| ≤ π;  ht : |t| ≤ 2 * π
  --> ⊢ |(fun p => G p + σ p.2 * (F p - G p)) (z - α * t, t)| ≤ B t ∧ ∃ y ≤ …, HasDerivAt (fun s => (fun p => G p + σ p.2 * (F p - G p)) (z - α * t, s)) y t
  refine And.imp_right (fun h => ⟨_, h, (hg ..).add ((s.differentiable_one t).hasDerivAt.mul ((hf ..).fun_sub (hg ..)))⟩) ?_
  --> ⊢ … ∧ g (z - α * t, t) + (deriv σ t * (F (z - α * t, t) - G (z - α * t, t)) + σ t * (f (z - α * t, t) - g (z - α * t, t))) ≤ …
  obtain l | l := lt_or_ge |t| η
  --> l : |t| < η
  · obtain ⟨k0, k1, k2⟩ := k (y := t) (by simpa) z (abs_le.1 hz)
    --> k0 : F (z - α * t, t) < G (z - α * t, t);  k1 : |F (z - α * t, t)| < B t
    --> k2 : |G (z - α * t, t)| < B t
    refine ⟨abs_le.2 ((convex_Icc ..).add_smul_sub_mem (abs_le.1 k2.le) (abs_le.1 k1.le) ⟨s0 t, s1 t⟩), ?_⟩
    --> ⊢ g (z - α * t, t) + (deriv σ t * (F (z - α * t, t) - G (z - α * t, t)) + σ t * (f (z - α * t, t) - g (z - α * t, t))) ≤ max (f (z - α * t, t)) (g (z - α * t, t))
    have : 0 ≤ deriv σ t := Monotone.deriv_nonneg fun _ _ _ => smoothTransition.monotone (by gcongr)
    grw [k0, sub_self, mul_zero, zero_add]
    --> ⊢ g (z - α * t, t) + σ t * (f (z - α * t, t) - g (z - α * t, t)) ≤ max (f (z - α * t, t)) (g (z - α * t, t))
    exact (convex_Iic (𝕜 := ℝ) (_ : ℝ)).add_smul_sub_mem (mem_Iic.2 le_sup_right) (mem_Iic.2 le_sup_left) ⟨s0 t, s1 t⟩
  --> l : η ≤ |t|
  obtain l | l := le_abs.1 l
  --> l : η ≤ t
  · have e : σ t = 1 := smoothTransition.one_of_one_le ((one_le_div η0).2 l)
    simp [e, IsLocalMax.deriv_eq_zero (.of_forall (e ▸ s1)), ((h z t hz ht).1 (by linarith)).le]
  --> l : η ≤ -t
  · have e : σ t = 0 := smoothTransition.zero_of_nonpos ((div_le_iff₀ η0).2 (by linarith))
    simp [e, IsLocalMin.deriv_eq_zero (.of_forall (e ▸ s0)), ((h z t hz ht).2 (by linarith)).le]

open Stein in
theorem exists_trial [Lab] (j : Label) (c : ℝ) (hd : 0 < d) (hε : 0 < ε) (hα : |α| ≤ 1) {U : ℕ → ℝ × ℝ → ℝ} (hU : ∀ k, Continuous (U k)) {B : ℕ → ℝ} {X : ℝ → ℝ → ℝ → ℝ}
    (hX : ∀ a z ξ, X a z ξ = ∫ t in ξ..2 * π, exp (c * ((ξ ^ 2 - t ^ 2) / 2)) * U (idx d t) (z + a * t, t))
    (h0 : ∀ z, |z| ≤ π → X α z 0 + X (-α) z 0 + 2 * ε ≤ 0) (h : ∀ a z ξ, |a| ≤ 1 → |z + a * ξ| ≤ π → ξ ∈ Icc 0 (2 * π) → |X a z ξ| + ε ≤ B (idx d ξ)) :
    ∃ Ψ : ℝ × ℝ → ℝ, ContDiff ℝ 1 Ψ ∧ ∀ ζ ξ : ℝ, |ζ| ≤ π → |ξ| ≤ 2 * π → |Ψ (ζ, ξ)| ≤ B (idx d |ξ|) / ww j ξ ∧
      fderiv ℝ Ψ (ζ, ξ) (α, 1) - (J j ξ + c * ξ) * Ψ (ζ, ξ) ≤ -U (idx d |ξ|) (ζ, |ξ|) / ww j ξ := by
  let g (t : ℝ) := exp (-c / 2 * t ^ 2)
  have e0 : 0 < exp (-|c| / 2 * (2 * π) ^ 2) * ε := by positivity
  choose f f0 f1 hf using fun a => exists_smooth hd (U := fun k p => g p.2 * U k (p.1 + a * p.2, |p.2|)) (by fun_prop) e0
  --> f : ℝ → ℝ × ℝ → ℝ;  f0 : ∀ (a : ℝ), Continuous (f a);  f1 : ∀ (a : ℝ), ContDiff ℝ 1 (prim (f a))
  --> hf : ∀ (a z t : ℝ), |z| ≤ 3 * π → |t| ≤ 2 * π → g (z, t).2 * U (idx d |t|) ((z, t).1 + a * (z, t).2, |(z, t).2|) ≤ f a (z, t) ∧ (0 ≤ t → |prim (f a) (z, t) - prim (fun p => g p.2 * U (idx d p.2) (p.1 + a * p.2, |p.2|)) (z, t)| < rexp (-|c| / 2 * (2 * π) ^ 2) * ε)
  have z3 {a z t} (ha : |a| ≤ 1) (hz : |z + a * t| ≤ π) (ht : |t| ≤ 2 * π) : |z| ≤ 3 * π := by
    grw [← add_sub_cancel_right z (a * t), abs_sub, abs_mul, ha, hz, ht]; /-> ⊢ π + 1 * (2 * π) ≤ 3 * π -/ linarith
  have k {a z t} (ha : |a| ≤ 1) (hz : |z + a * t| ≤ π) (ht : |t| ≤ 2 * π) (t0 : 0 ≤ t) : |prim (f a) (z, t) - g t * X a z t| < g t * ε := by
    refine (((hf a z t (z3 ha hz ht) ht).2 t0).trans_le (by simp only [g, neg_div, neg_mul]; grw [← ht, sq_abs, ← le_abs_self c])).trans_eq' ?_
    --> ⊢ |prim (f a) (z, t) - prim (fun p => g p.2 * U (idx d p.2) (p.1 + a * p.2, |p.2|)) (z, t)| = |prim (f a) (z, t) - g t * X a z t|
    rw [hX, ← intervalIntegral.integral_const_mul]; congr 2
    --> ⊢ … = ∫ (x : ℝ) in t..2 * π, g t * (rexp (c * ((t ^ 2 - x ^ 2) / 2)) * U (idx d x) (z + a * x, x))
    refine intervalIntegral.integral_congr_Ioo_of_le (le_of_abs_le ht) fun s h => ?_
    --> s : ℝ;  h : s ∈ Ioo (z, t).2 (2 * π)
    --> ⊢ … ((z, t).1, s) = g t * (rexp (c * ((t ^ 2 - s ^ 2) / 2)) * U (idx d s) (z + a * s, s))
    simp only [g, abs_of_pos (t0.trans_lt h.1), ← mul_assoc, ← exp_add]; /-> ⊢ rexp (-c / 2 * s ^ 2) * U (idx d s) (z + a * s, s) = rexp (-c / 2 * t ^ 2 + c * ((t ^ 2 - s ^ 2) / 2)) * U (idx d s) (z + a * s, s) -/ ring_nf
  have k1 {a z t} (ha : |a| ≤ 1) (hz : |z + a * t| ≤ π) (ht : |t| ≤ 2 * π) (t0 : 0 ≤ t) : |prim (f a) (z, t)| < g t * B (idx d |t|) := by
    grw [abs_of_nonneg t0, ← h a z t ha hz ⟨t0, le_of_abs_le ht⟩]
    --> ⊢ |prim (f a) (z, t)| < g t * (|X a z t| + ε)
    have := (abs_sub_abs_le_abs_sub ..).trans_lt (k ha hz ht t0)
    --> this : |prim (f a) (z, t)| - |g t * X a z t| < g t * ε
    rw [abs_mul, abs_exp] at this; /-> this : |prim (f a) (z, t)| - rexp (-c / 2 * t ^ 2) * |X a z t| < g t * ε -/ linarith
  have D a z t := deriv_int (g := fun t => f a (z, t)) (by fun_prop) t
  --> D : ∀ (a z t : ℝ), HasDerivAt (fun t => ∫ (t : ℝ) in t..2 * π, f a (z, t)) (-f a (z, t)) t
  have hβ := (abs_neg α).trans_le hα
  --> hβ : |(-α)| ≤ 1
  obtain ⟨Y, Y1, hY⟩ := glue (α := α) (B := fun t => g t * B (idx d |t|)) (G := fun p => -prim (f (-α)) (p.1, -p.2)) (f := -f α) (g := fun p => -f (-α) (p.1, -p.2))
    (f1 α) (by fun_prop) (.mul (by fun_prop) (EventuallyEq.continuousAt (y := B 0) <| (eventually_abs_sub_lt 0 hd).mono fun t h =>
      congrArg B (Nat.lt_one_iff.1 ((idx_lt hd one_pos).2 (by simpa using h.le)))))
    (D α) (fun z t => ((D (-α) z _).comp t (hasDerivAt_neg t)).neg.congr_deriv (by simp))
    (fun z hz => by
      --> z : ℝ;  hz : |z| ≤ π  ⊢ prim (f α) (z, 0) < -prim (f (-α)) ((z, 0).1, -(z, 0).2)
      have k a ha := lt_of_abs_lt (@k a z 0 ha (by simpa) (by simp [pi_nonneg]) le_rfl)
      --> k : ∀ (a : ℝ), |a| ≤ 1 → prim (f a) (z, 0) - g 0 * X a z 0 < g 0 * ε
      simp [g] at k ⊢; /-> k : ∀ (a : ℝ), |a| ≤ 1 → prim (f a) (z, 0) - X a z 0 < ε  ⊢ prim (f α) (z, 0) < -prim (f (-α)) (z, 0) -/ linarith [h0 z hz, k _ hα, k _ hβ])
    fun z t hz ht => ⟨k1 hα (by simpa) ht, fun h => by simpa [g] using @k1 _ (z - α * t) (-t) hβ (by simpa) (by simpa) (by simpa)⟩
  --> Y : ℝ × ℝ → ℝ;  Y1 : ContDiff ℝ 1 Y
  --> hY : ∀ (z t : ℝ), |z| ≤ π → |t| ≤ 2 * π → |Y (z - α * t, t)| ≤ g t * B (idx d |t|) ∧ ∃ y ≤ max ((-f α) (z - α * t, t)) (-f (-α) ((z - α * t, t).1, -(z - α * t, t).2)), HasDerivAt (fun s => Y (z - α * t, s)) y t
  have w : ContDiff ℝ 1 fun t : ℝ => ww j t := contDiff_one_iff_deriv.2 ⟨(deriv_ww j · |>.differentiableAt), by rw [deriv_eq (deriv_ww j)]; /-> ⊢ Continuous fun x => -(ww j ↑x * J j ↑x) -/ fun_prop⟩
  have r (t : ℝ) : 0 < ww j t * g t := mul_pos (ww_pos ..) (exp_pos _)
  have s : ContDiff ℝ 1 fun p : ℝ × ℝ => Y (p.1 - α * p.2, p.2) / (ww j p.2 * g p.2) := .div (by fun_prop) (w.snd'.mul (by fun_prop)) fun p => (r _).ne'
  refine ⟨_, s, fun z t hz ht => ?_⟩
  --> z t : ℝ;  hz : |z| ≤ π;  ht : |t| ≤ 2 * π
  --> ⊢ |Y ((z, t).1 - α * (z, t).2, (z, t).2) / (ww j ↑(z, t).2 * g (z, t).2)| ≤ B (idx d |t|) / ww j ↑t ∧ (fderiv ℝ (fun p => Y (p.1 - α * p.2, p.2) / (ww j ↑p.2 * g p.2)) (z, t)) (α, 1) - (J j ↑t + c * t) * (Y ((z, t).1 - α * (z, t).2, (z, t).2) / (ww j ↑(z, t).2 * g (z, t).2)) ≤ -U (idx d |t|) (z, |t|) / ww j ↑t
  obtain ⟨h1, y, h2, h3⟩ := hY z t hz ht
  --> h1 : |Y (z - α * t, t)| ≤ g t * B (idx d |t|);  y : ℝ
  --> h2 : y ≤ max ((-f α) (z - α * t, t)) (-f (-α) ((z - α * t, t).1, -(z - α * t, t).2))
  --> h3 : HasDerivAt (fun s => Y (z - α * t, s)) y t
  have := ww_pos j t; have : 0 < g t := exp_pos _
  refine ⟨by grw [abs_div, h1, abs_of_pos (r t)]; field_simp; rfl, ?_⟩
  --> ⊢ (fderiv ℝ (fun p => Y (p.1 - α * p.2, p.2) / (ww j ↑p.2 * g p.2)) (z, t)) (α, 1) - (J j ↑t + c * t) * (Y ((z, t).1 - α * (z, t).2, (z, t).2) / (ww j ↑(z, t).2 * g (z, t).2)) ≤ -U (idx d |t|) (z, |t|) / ww j ↑t
  have h4 := (s.differentiable_one (z, t)).hasFDerivAt.comp_hasDerivAt_of_eq t (((hasDerivAt_const_mul α).const_add (z - α * t)).prodMk (hasDerivAt_id' t)) (by simp)
  --> h4 : HasDerivAt ((fun p => Y (p.1 - α * p.2, p.2) / (ww j ↑p.2 * g p.2)) ∘ fun x => (z - α * t + α * x, x)) ((fderiv ℝ (fun p => Y (p.1 - α * p.2, p.2) / (ww j ↑p.2 * g p.2)) (z, t)) (α, 1)) t
  simp only [Function.comp_def, add_sub_cancel_right] at h4
  --> h4 : HasDerivAt (fun x => Y (z - α * t, x) / (ww j ↑x * g x)) … t
  have h5 : y ≤ -(g t * U (idx d |t|) (z, |t|)) := h2.trans <| by
    --> ⊢ max ((-f α) (z - α * t, t)) (-f (-α) ((z - α * t, t).1, -(z - α * t, t).2)) ≤ -(g t * U (idx d |t|) (z, |t|))
    have := @z3 α (z - α * t) t hα (by simpa) ht
    --> this : |z - α * t| ≤ 3 * π
    simpa [g] using And.intro (hf α _ t this ht).1 (hf (-α) _ (-t) this (by simpa)).1
  rw [h4.unique (h3.div ((deriv_ww j t).fun_mul (show HasDerivAt g (g t * _) t from ((hasDerivAt_pow 2 t).const_mul _).exp)) (r t).ne')]
  --> ⊢ (y * (ww j ↑t * g t) - Y (z - α * t, t) * (-(ww j ↑t * J j ↑t) * g t + ww j ↑t * (g t * (-c / 2 * (↑2 * t ^ (2 - 1)))))) / (ww j ↑t * g t) ^ 2 - … ≤ -U (idx d |t|) (z, |t|) / ww j ↑t
  grw [h5]; apply le_of_eq; field_simp; /-> ⊢ -(g t * U (idx d |t|) (z, |t|) * 2) - Y (z - α * t, t) * (-(J j ↑t * 2) + -(c * ↑2 * t ^ (2 - 1))) - Y (z - α * t, t) * 2 * (J j ↑t + t * c) = -(g t * U (idx d |t|) (z, |t|) * 2) -/ ring
end Trial
end Mag
end
end

section -- Trial.Run
/-! Each job gives a certificate. -/
noncomputable section
namespace Mag.Trial
open Real Set Numerics Mag.Fit intervalIntegral
variable {c a b x : ℝ} {X φ : ℝ → ℝ} {t m k n : ℕ} (j : Label)

def Ode (c : ℝ) (φ X : ℝ → ℝ) := ∀ x, HasDerivAt X (c * x * X x - φ x) x
theorem Ode.der (h : Ode c φ X) (a x) : HasDerivAt (fun x => -(exp (-(c * (x ^ 2 - a ^ 2) / 2)) * X x)) (exp (-(c * (x ^ 2 - a ^ 2) / 2)) * φ x) x :=
  (((((hasDerivAt_pow 2 x).sub_const _).const_mul c).div_const 2).fun_neg.exp.mul (h x)).neg.congr_deriv (by ring)
theorem Ode.step (h : Ode c φ X) (l : a ≤ b) : ∃ y ∈ Icc a b, X a = exp (-(c * (b ^ 2 - a ^ 2) / 2)) * X b + (b - a) * exp (-(c * (y ^ 2 - a ^ 2) / 2)) * φ y := by
  obtain rfl | l := l.eq_or_lt
  --> l : a ≤ a
  --> ⊢ ∃ y ∈ Icc a a, X a = rexp (-(c * (a ^ 2 - a ^ 2) / 2)) * X a + (a - a) * rexp (-(c * (y ^ 2 - a ^ 2) / 2)) * φ y
  · simp
  --> l : a < b
  obtain ⟨y, hy, e⟩ := exists_hasDerivAt_eq_slope _ _ l (HasDerivAt.continuousOn fun x _ => h.der a x) fun x _ => h.der a x
  --> y : ℝ;  hy : y ∈ Ioo a b
  --> e : rexp (-(c * (y ^ 2 - a ^ 2) / 2)) * φ y = (-(rexp (-(c * (b ^ 2 - a ^ 2) / 2)) * X b) - -(rexp (-(c * (a ^ 2 - a ^ 2) / 2)) * X a)) / (b - a)
  rw [eq_div_iff (by linarith)] at e; simp at e
  --> e : rexp (-(c * (y ^ 2 - a ^ 2) / 2)) * φ y * (b - a) = -(rexp (-(c * (b ^ 2 - a ^ 2) / 2)) * X b) + X a
  exact ⟨y, Ioo_subset_Icc_self hy, by linarith⟩
def sol (c b : ℝ) (φ : ℝ → ℝ) (x : ℝ) := (∫ y in x..b, exp (-(c * y ^ 2 / 2)) * φ y) / exp (-(c * x ^ 2 / 2))
theorem ode_sol (h : Continuous φ := by fun_prop) : Ode c φ (sol c b φ) := fun x =>
  ((integral_hasDerivAt_left (Continuous.intervalIntegrable (by fun_prop) ..) (Continuous.stronglyMeasurableAtFilter (by fun_prop) ..) (by fun_prop)).div
    (((hasDerivAt_pow 2 x).const_mul c).div_const 2).fun_neg.exp (exp_ne_zero _)).congr_deriv (by rw [sol]; field_simp; /-> ⊢ -(2 * rexp (-(c * x ^ 2 / 2)) * φ x) - -((c * ∫ (y : ℝ) in x..b, rexp (-(c * y ^ 2 / 2)) * φ y) * ↑2 * x ^ (2 - 1)) = 2 * ((c * x * ∫ (y : ℝ) in x..b, rexp (-(c * y ^ 2 / 2)) * φ y) - rexp (-(c * x ^ 2 / 2)) * φ x) -/ ring)
theorem all_mul : fAll * fStep = 2 * π := by simp [fAll, mul_assoc, cells_mul]
theorem ode_glue {U X : ℕ → ℝ → ℝ} (h : ∀ k, Ode c (U k) (X k)) (e : ∀ k, X k ((k + 1) * fStep) = X (k + 1) ((k + 1) * fStep)) (e0 : X fAll (fAll * fStep) = 0)
    (hk : k < fAll) (hx : x ∈ cell fStep k) (hU : ∀ k, Continuous (U k) := by fun_prop) : ∫ y in x..2 * π, exp (c * ((x ^ 2 - y ^ 2) / 2)) * U (idx fStep y) y = X k x := by
  let f k y := exp (-(c * (y ^ 2 - x ^ 2) / 2)) * U k y
  have s k a (ha : a ∈ cell fStep k) : ∫ y in a..(k + 1) * fStep, f (idx fStep y) y = _ :=
    (integral_congr_Ioo_of_le ha.2 fun y h => congrArg (f · y) (idx_eq step_pos ⟨ha.1.trans_lt h.1, h.2.le⟩)).trans
      (integral_eq_sub_of_hasDerivAt (fun y _ => (h k).der x y) (Continuous.intervalIntegrable (by fun_prop) ..))
  --> s : ∀ (k : ℕ), ∀ a ∈ cell fStep k, ∫ (y : ℝ) in a..(↑k + 1) * fStep, f (idx fStep y) y = -(rexp (-(c * (((↑k + 1) * fStep) ^ 2 - x ^ 2) / 2)) * X k ((↑k + 1) * fStep)) - -(rexp (-(c * (a ^ 2 - x ^ 2) / 2)) * X k a)
  have (n) (hn : k < n) : ∫ y in x..n * fStep, f (idx fStep y) y = X k x - exp (-(c * ((n * fStep) ^ 2 - x ^ 2) / 2)) * X n (n * fStep) := by
    induction n, hn using Nat.le_induction with push_cast
    --> ⊢ ∫ (y : ℝ) in x..(↑k + 1) * fStep, f (idx fStep y) y = X k x - rexp (-(c * (((↑k + 1) * fStep) ^ 2 - x ^ 2) / 2)) * X k.succ ((↑k + 1) * fStep)
    | base => simp [s k x hx, e]; /-> ⊢ -(… * X (k + 1) ((↑k + 1) * fStep)) + X k x = X k x - rexp (-(c * (((↑k + 1) * fStep) ^ 2 - x ^ 2) / 2)) * X (k + 1) ((↑k + 1) * fStep) -/ ring
    --> hmn✝ : k.succ ≤ n
    --> ih : ∫ (y : ℝ) in x..↑n * fStep, f (idx fStep y) y = X k x - rexp (-(c * ((↑n * fStep) ^ 2 - x ^ 2) / 2)) * X n (↑n * fStep)
    --> ⊢ ∫ (y : ℝ) in x..(↑n + 1) * fStep, f (idx fStep y) y = X k x - rexp (-(c * (((↑n + 1) * fStep) ^ 2 - x ^ 2) / 2)) * X (n + 1) ((↑n + 1) * fStep)
    | succ n _ ih => rw [← integral_add_adjacent_intervals (int_idx step_pos f) (int_idx step_pos f), ih, s n _ ⟨le_rfl, by linarith [step_pos]⟩, e]; /-> ⊢ X k x - rexp (-(c * ((↑n * fStep) ^ 2 - x ^ 2) / 2)) * X n (↑n * fStep) + (-(… * X (n + 1) ((↑n + 1) * fStep)) - -(rexp (-(c * ((↑n * fStep) ^ 2 - x ^ 2) / 2)) * X n (↑n * fStep))) = X k x - rexp (-(c * (((↑n + 1) * fStep) ^ 2 - x ^ 2) / 2)) * X (n + 1) ((↑n + 1) * fStep) -/ ring
  have := this _ hk
  --> this : ∫ (y : ℝ) in x..↑fAll * fStep, f (idx fStep y) y = X k x - rexp (-(c * ((↑fAll * fStep) ^ 2 - x ^ 2) / 2)) * X fAll (↑fAll * fStep)
  rw [e0, all_mul, mul_zero, sub_zero] at this
  --> this : ∫ (y : ℝ) in x..2 * π, f (idx fStep y) y = X k x
  rw [← this]; simp only [f]; /-> ⊢ … = ∫ (y : ℝ) in x..2 * π, rexp (-(c * (y ^ 2 - x ^ 2) / 2)) * U (idx fStep y) y -/ ring_nf
theorem exists_pen (t j m l x n) : ∃ k ≤ n, fPen t j m l x n = fPenAt t j m l x k := by
  fun_induction fPen <;> grind
theorem box (a) (hk : k < fAll) (h : x ∈ cell fStep k) : In (atom a j x) (fBox a j k) := enc a j (by simpa) (by simpa [cell] using h)
theorem idx_all (h : x ≤ 2 * π) : idx fStep x < fAll := (idx_lt step_pos (Nat.mul_pos two_pos cells_pos)).2 (h.trans all_mul.ge)
theorem box_abs (a) (h : |x| ≤ 2 * π) : In (atom a j |x|) (fBox a j (idx fStep |x|)) := box j a (idx_all h) (mem_idx step_pos (abs_nonneg x))
theorem atom_abs (a) (h : a ≠ 3 := by decide) : atom a j |x| = atom a j x := by
  obtain e | e := abs_choice x <;> rw [e]
  --> e : |x| = -x  ⊢ atom a j (-x) = atom a j x
  rcases a with _ | _ | _ | _ | a <;> simp [atom, ratio, Stein.ww, q_neg, hh_neg] at h ⊢
theorem abs_dd : |Stein.dd j x| = |atom 3 j (|x|)| := by obtain h | h := abs_choice x <;> simp [h, atom, Stein.dd, J_neg, neg_add_eq_sub, abs_sub_comm]
def stepKK (i : ℕ) (j : Label) (x : ℝ) := fKK i j (idx fStep |x|)

variable [F : Fact Trial.Num.Facts]
omit F in
theorem bot_pos : 0 < fBot := div_pos (by norm_num) (mK_pos _)
theorem top_cell {G} (h : G ∈ Icc fBot fTop) : ∃ g < fLen 4, G - fBot ∈ cell fDg g := by
  have p := F.1.2.2.2.1.2.2.2.2.1
  --> p : 0 < fLen 4
  have : 0 < fDg := by unfold fDg fTop; /-> ⊢ 0 < 0.253 / mK 0 / ↑(fLen 4) -/ positivity [mK_pos 0]
  exact ⟨_, (idx_lt this p).2 (by rw [fDg]; field_simp; linarith [h.2, bot_pos]), mem_idx this (sub_nonneg.2 h.1)⟩
variable (hc : c ∈ Icc (fCond t j m) (fCond t j (m + 1))) (c0 : 0 < fCond t j m)
include hc c0
theorem Ode.box (h : Ode c φ X) (h0 : X (n * fStep) = 0) {u y : ℕ → ℕ → ℝ} (hu : ∀ k < n, ∀ x ∈ cell fStep k, In (φ x) (u k))
    (hy : ∀ p s, y p s = if p = 0 then 0 else fNext (fRho t j m (n - p) 0) (fRho t j m (n - p) 1) (y (p - 1) s) (u (n - p) s) s) :
    ∀ k < n, ∀ x ∈ cell fStep k, In (X x) fun s => fIn (fRho t j m k 0) (y (n - (k + 1)) s) (u k s) s := by
  have := step_pos; have := c0.trans_le hc.1; have := this.trans_le hc.2
  --> this✝¹ : 0 < fStep;  this✝ : 0 < c;  this : 0 < fCond t (↑j) (m + 1)
  have r {k : ℕ} {a b} (ha : k * fStep ≤ a) (hb : b ∈ Icc a ((k + 1) * fStep)) : exp (-(c * (b ^ 2 - a ^ 2) / 2)) ∈ Icc (fRho t j m k 0) 1 := by
    have a0 : 0 ≤ a := ha.trans' (by positivity)
    have := a0.trans hb.1; have := sub_nonneg.2 (pow_le_pow_left₀ a0 hb.1 2)
    --> this✝ : 0 ≤ b;  this : 0 ≤ b ^ 2 - a ^ 2
    exact ⟨by grw [hc.2, hb.2, ← ha]; rfl, by simp; /-> ⊢ 0 ≤ c * (b ^ 2 - a ^ 2) / 2 -/ positivity⟩
  have r0 k : 0 < fRho t j m k 0 := exp_pos _
  have H p k (e : k + p = n) : In (X (k * fStep)) (y p) := by
    induction p generalizing k with rw [In, hy, hy _ 1]
    --> e : k + 0 = n
    --> ⊢ X (↑k * fStep) ∈ Icc (if 0 = 0 then 0 else fNext (fRho t (↑j) m (n - 0) 0) (fRho t (↑j) m (n - 0) 1) (y (0 - 1) 0) (u (n - 0) 0) 0) (if 0 = 0 then 0 else fNext (fRho t (↑j) m (n - 0) 0) (fRho t (↑j) m (n - 0) 1) (y (0 - 1) 1) (u (n - 0) 1) 1)
    | zero => simp [← h0, ← e]
    | succ p ih =>
    --> ih : ∀ (k : ℕ), k + p = n → In (X (↑k * fStep)) (y p);  e : k + (p + 1) = n
    --> ⊢ X (↑k * fStep) ∈ Icc (if p + 1 = 0 then 0 else fNext (fRho t (↑j) m (n - (p + 1)) 0) (fRho t (↑j) m (n - (p + 1)) 1) (y (p + 1 - 1) 0) (u (n - (p + 1)) 0) 0) (if p + 1 = 0 then 0 else fNext (fRho t (↑j) m (n - (p + 1)) 0) (fRho t (↑j) m (n - (p + 1)) 1) (y (p + 1 - 1) 1) (u (n - (p + 1)) 1) 1)
    have l : k * fStep ≤ (k + 1) * fStep := by linarith
    obtain ⟨x, hx, e'⟩ := h.step l
    --> x : ℝ;  hx : x ∈ Icc (↑k * fStep) ((↑k + 1) * fStep)
    --> e' : X (↑k * fStep) = rexp (-(c * (((↑k + 1) * fStep) ^ 2 - (↑k * fStep) ^ 2) / 2)) * X ((↑k + 1) * fStep) + ((↑k + 1) * fStep - ↑k * fStep) * rexp (-(c * (x ^ 2 - (↑k * fStep) ^ 2) / 2)) * φ x
    rw [e', show n - (p + 1) = k by omega, show (k + 1) * fStep - k * fStep = fStep by ring]
    --> ⊢ rexp (-(c * (((↑k + 1) * fStep) ^ 2 - (↑k * fStep) ^ 2) / 2)) * X ((↑k + 1) * fStep) + fStep * rexp (-(c * (x ^ 2 - (↑k * fStep) ^ 2) / 2)) * φ x ∈ Icc (if p + 1 = 0 then 0 else fNext (fRho t (↑j) m k 0) (fRho t (↑j) m k 1) (y (p + 1 - 1) 0) (u k 0) 0) (if p + 1 = 0 then 0 else fNext (fRho t (↑j) m k 0) (fRho t (↑j) m k 1) (y (p + 1 - 1) 1) (u k 1) 1)
    have := r0 k; have := sub_nonneg.2 (pow_le_pow_left₀ (by positivity) l 2)
    --> this✝ : 0 < fRho t (↑j) m k 0;  this : 0 ≤ ((↑k + 1) * fStep) ^ 2 - (↑k * fStep) ^ 2
    exact mem_add (mem_pos ⟨(r le_rfl ⟨l, le_rfl⟩).1, by grw [← hc.1]; rfl⟩ (by simpa using ih (k + 1) (by omega)))
      (mem_pos ⟨by grw [(r le_rfl hx).1], by grw [(r le_rfl hx).2, mul_one]⟩ (hu k (by omega) x hx))
  intro k hk x hx
  --> k : ℕ;  hk : k < n;  x : ℝ;  hx : x ∈ cell fStep k
  obtain ⟨z, hz, e⟩ := h.step hx.2
  --> z : ℝ;  hz : z ∈ Icc x ((↑k + 1) * fStep)
  --> e : X x = rexp (-(c * (((↑k + 1) * fStep) ^ 2 - x ^ 2) / 2)) * X ((↑k + 1) * fStep) + ((↑k + 1) * fStep - x) * rexp (-(c * (z ^ 2 - x ^ 2) / 2)) * φ z
  have := r0 k; have := sub_nonneg.2 hx.2
  --> this✝ : 0 < fRho t (↑j) m k 0;  this : 0 ≤ (↑k + 1) * fStep - x
  rw [e]
  --> ⊢ In (rexp (-(c * (((↑k + 1) * fStep) ^ 2 - x ^ 2) / 2)) * X ((↑k + 1) * fStep) + ((↑k + 1) * fStep - x) * rexp (-(c * (z ^ 2 - x ^ 2) / 2)) * φ z) …
  exact mem_add (mem_pos (r hx.1 ⟨hx.2, le_rfl⟩) (by simpa using H _ (k + 1) (by omega)))
    (mem_pos ⟨by positivity, by grw [(r hx.1 hz).2]; linarith [hx.1]⟩ (hu k hk z ⟨hx.1.trans hz.1, hz.2⟩))
theorem wt_mem : fWt t j m ∈ Ioc 0 (wt (fKind t) j c) := by
  have := c0.trans_le hc.1; have := this.trans_le hc.2; have := mK_pos j
  --> this✝¹ : 0 < c;  this✝ : 0 < fCond t (↑j) (m + 1);  this : 0 < mK ↑j
  unfold fWt wt; split
  --> h✝ : fKind t < 2  ⊢ (mK ↑j + fCond t (↑j) m) ^ 2 / fCond t (↑j) (m + 1) ∈ Ioc 0 ((mK ↑j + c) ^ 2 / c)
  exacts [⟨by positivity, by grw [hc.1, ← hc.2]⟩, by simp [fW_pos]]
theorem pen_le (ht : t < 5) (n x) : ∃ k < dCuts, ∀ a, 0 ≤ x → In (atom 3 j |a|) (fBox 3 j n) → pen (fKind t) k j c (Stein.dd j a) x ≤ fPen t j m n x (dCuts - 1) := by
  obtain ⟨k, hk, e⟩ := exists_pen t j m n x (dCuts - 1)
  --> k : ℕ;  hk : k ≤ dCuts - 1;  e : fPen t (↑j) m n x (dCuts - 1) = fPenAt t (↑j) m n x k
  replace hk := Nat.lt_of_le_sub_one F.1.2.2.2.1.2.2.1 hk
  --> hk : k < dCuts
  have h := (F.1.1.2.2.2.2 (fKind t) (by grind [fKind])).2.2 k hk
  --> h : ∀ m < 4, 0 < fL (fKind t) k m
  obtain ⟨⟨⟨⟨-, _⟩, _⟩, _⟩, _⟩ := by simpa only [Nat.forall_lt_succ_right] using h
  --> right✝³ : 0 < fL (fKind t) k 3;  right✝² : 0 < fL (fKind t) k 2;  right✝¹ : 0 < fL (fKind t) k 1
  --> right✝ : 0 < fL (fKind t) k 0
  obtain ⟨w0, w1⟩ := wt_mem j hc c0
  --> w0 : 0 < fWt t (↑j) m;  w1 : fWt t (↑j) m ≤ wt (fKind t) j c
  have := c0.trans_le hc.1; have := mK_pos j; have : 0 < ws (fKind t) j := by unfold ws; /-> this✝ : 0 < c;  this : 0 < mK ↑j  ⊢ 0 < if fKind t < 2 then mK ↑j else 1 -/ positivity
  have := (c0.trans_le hc.1).trans_le hc.2; have := w0.trans_le w1
  --> this✝ : 0 < fCond t (↑j) (m + 1);  this : 0 < wt (fKind t) j c
  have f : fWt t j m / √(fCond t j (m + 1) * mK j) / fL (fKind t) k 3 ≤ free (fKind t) k j c := by unfold free; gcongr; /-> ⊢ c ≤ fCond t (↑j) (m + 1) -/ exact hc.2
  have := mK_pos 0
  --> this : 0 < mK 0
  refine ⟨k, hk, fun a hx ha => ?_⟩
  --> a : ℝ;  hx : 0 ≤ x;  ha : In (atom 3 j |a|) (fBox 3 (↑j) n)
  grw [e, pen, le_abs_self (dCut k), pen2, ← f, abs_dd, abs, ← max_le_max ha.1 (neg_le_neg ha.2), ← w1, hc.2]; simp [fPenAt, fQuad, fOver, fWs, ws]; linear_combination

theorem run {G α V} (ht : t < 5) (hm : m < fJobs t j) (hG : G ∈ Icc fBot fTop) (hα : |α| ≤ 1)
    (hV : ∀ z x, |x| ≤ 2 * π → V z x ≤ test t G 0 z * val t j m x + fRest t j (idx fStep |x|)) : Cert stepKK (fKind t) j c α V := by
  obtain ⟨hT, hJ⟩ := F.1.2.2.2.2.2.2.2.1 t ht j j.2 m hm
  --> hT : fTrunc t (↑j) m (↑(fCut t (↑j) m) * fStep) ≤ 1e-20
  --> hJ : ∀ g < fLen 4, ∀ h < fZs t, fJob t (↑j) m + fJump t (↑j) m g h ≤ 0
  obtain ⟨g, hg, Gg⟩ := top_cell hG
  --> g : ℕ;  hg : g < fLen 4;  Gg : G - fBot ∈ cell fDg g
  have G0 := bot_pos.le.trans hG.1; have d0 := step_pos; have e0 : 0 < fEps := by norm_num [fEps]
  --> G0 : 0 ≤ G;  d0 : 0 < fStep
  have w0 {k} hk := (F.1.2.1 j j.2 k hk).1
  --> w0 : ∀ {k : ℕ}, k < fAll → 0 < fBox 1 (↑j) k 0
  have H0 := F.1.2.2.2.1.2.2.2.2.2.2.2.2.1 t ht
  --> H0 : 0 ≤ fH t 0
  have H1 z := deriv_test t 0 z G0
  --> H1 : ∀ (z : ℝ), HasDerivAt (test t G 0) (test t G (0 + 1) z) z
  have H2 := Stein.cont_of_deriv H1
  --> H2 : Continuous (test t G 0)
  have H {z} hz := test_mem (z := z) G0 Gg hz ht hg
  --> H : ∀ {z : ℝ}, |z| ≤ π → In (test t G 0 z) (fH t)
  rw [fJob, if_pos hm] at hJ; unfold fRun at hJ
  extract_lets n ρ u v lip dv f r size _ _ _ _ node miss at hJ
  --> n : ℕ;  ρ u v : ℕ → ℕ → ℝ;  lip : ℝ;  dv f : ℕ → ℕ → ℝ;  r : ℕ → ℝ;  size : ℕ → ℝ → ℝ → ℝ
  --> low✝ : ℕ → ℝ;  guess✝ : ℕ → ℝ → ℝ;  node : ℕ → ℝ;  miss : ℝ
  --> hJ : ∀ g < fLen 4, ∀ h < fZs t, (if miss ≤ 0 then node 0 + fEps else miss - fJump t (↑j) m 0 0) + fJump t (↑j) m g h ≤ 0
  have hn : n < fAll := by grind [fCut, fBlocks, fAll, cells_pos]
  have m0 : miss ≤ 0 := by have := hJ 0 (by omega) 0 zs_pos; /-> this : (if miss ≤ 0 then node 0 + fEps else miss - fJump t (↑j) m 0 0) + fJump t (↑j) m 0 0 ≤ 0 -/ split at this <;> linarith
  replace hJ := if_pos (α := ℝ) m0 ▸ hJ g hg
  --> hJ : ∀ h < fZs t, node 0 + fEps + fJump t (↑j) m g h ≤ 0
  let φ z x := test t G 0 z * (atom 1 j x * val t j m x)
  let S a z := sol c (n * fStep) fun x => φ (z + a * x) x
  have o : Ode c (fun x => atom 1 j x * val t j m x) (sol c (n * fStep) _) := ode_sol
  --> o : Ode c (fun x => atom 1 j x * val t j m x) (sol c (↑n * fStep) fun x => atom 1 j x * val t j m x)
  have oS a z : Ode c _ (S a z) := ode_sol
  --> oS : ∀ (a z : ℝ), Ode c (fun x => φ (z + a * x) x) (S a z)
  have hv {k x} hk hx : In (val t j m x) (fVal t j m k) := mem_add (mem_scale _ (box j _ hk hx)) (mem_self _)
  have b0 : ∀ k < n, ∀ x ∈ cell fStep k, In _ (v k) :=
    o.box j hc c0 (by simp [sol]) (fun k hk x hx => have hk := hk.trans hn; mem_pos (box j 1 hk hx) (hv hk hx) (w0 hk).le) (fRun.x.eq_def n ρ u)
  --> b0 : ∀ k < n, ∀ x ∈ cell fStep k, In (sol c (↑n * fStep) (fun x => atom 1 j x * val t j m x) x) (v k)
  let χ k : ℝ := if k < n then 1 else 0
  have b1 {a z x k} (ha : |a| ≤ 1) (hz : |z + a * x| ≤ π) (hx : x ∈ cell fStep k) : In (χ k * S a z x) (f k) := by
    by_cases hk : k < n <;> simp only [χ, f, hk, ↓reduceIte, one_mul, zero_mul]; swap; /-> hk : ¬k < n  ⊢ In 0 fun s => 0 -/ exact mem_self _
    --> hk : k < n
    --> ⊢ In (S a z x) fun s => fScale (v k s) (fH t 0) (fH t 1) s + if t = 3 then fIn (ρ k 0) (fRun.e n ρ dv (n - (k + 1)) s) (dv k s) s else 0
    refine mem_of_eq_of_mem (add_sub_cancel ..).symm (mem_add (mem_pos (H hz) (b0 k hk x hx)) ?_)
    --> ⊢ S a z x - test t G 0 (z + a * x) * sol c (↑n * fStep) (fun x => atom 1 j x * val t j m x) x ∈ Icc (if t = 3 then fIn (ρ k 0) (fRun.e n ρ dv (n - (k + 1)) 0) (dv k 0) 0 else 0) (if t = 3 then fIn (ρ k 0) (fRun.e n ρ dv (n - (k + 1)) 1) (dv k 1) 1 else 0)
    split_ifs with h; swap; /-> h : ¬t = 3  ⊢ S a z x - test t G 0 (z + a * x) * sol c (↑n * fStep) (fun x => atom 1 j x * val t j m x) x ∈ Icc 0 0 -/ simp [S, sol, φ, test, osc, fOsc, fOne, h, mul_left_comm _ (_ * (2 : ℝ)), mul_div_assoc]
    --> h : t = 3
    --> ⊢ … ∈ Icc (fIn (ρ k 0) (fRun.e n ρ dv (n - (k + 1)) 0) (dv k 0) 0) (fIn (ρ k 0) (fRun.e n ρ dv (n - (k + 1)) 1) (dv k 1) 1)
    refine Ode.box (φ := fun x => a * test t G 1 (z + a * x) * _) j hc c0 (fun x => ((oS a z x).sub
      (((H1 _).comp x ((hasDerivAt_const_mul a).const_add z)).mul (o x))).congr_deriv ?_) (by simp [S, sol])
      (fun k hk x hx => mem_pm (norm_mul_le_of_le (α := ℝ) ?_ (abs_le_of_mem (b0 k hk x hx)))) (fRun.e.eq_def n ρ dv) k hk x hx
    --> hz : |z + a * x✝| ≤ π;  hx : x✝ ∈ cell fStep k  ⊢ (long)
    · simp only [φ, Pi.sub_apply, Pi.mul_apply, Function.comp]; ring
    --> hz : |z + a * x✝| ≤ π;  hx✝ : x✝ ∈ cell fStep k✝;  hk✝ : k✝ < n  ⊢ ‖a * test t G 1 (z + a * x)‖ ≤ lip
    · grw [norm_eq_abs, abs_mul, ha, one_mul, lip_test t _ G0]
  let Y (k : ℕ) x := node k + (x / fStep - k) * (node (k + 1) - node k)
  have b2 {k x} (hx : x ∈ cell fStep k) : Y k x ∈ uIcc (node k) (node (k + 1)) :=
    (convex_uIcc ..).add_smul_sub_mem left_mem_uIcc right_mem_uIcc ⟨sub_nonneg.2 ((le_div_iff₀ d0).2 hx.1), sub_le_iff_le_add'.2 ((div_le_iff₀ d0).2 hx.2)⟩
  let U k (p : ℝ × ℝ) := χ k * φ p.1 p.2 + ((node k - node (k + 1)) / fStep + c * p.2 * Y k p.2)
  have e {k x} hk hx a z := ode_glue (c := c) (k := k) (x := x) (U := fun k x => U k (z + a * x, x)) (X := fun k x => χ k * S a z x + Y k x)
    (fun k x => (((oS a z x).const_mul _).add (((((hasDerivAt_id' x).div_const _).sub_const _).mul_const _).const_add _)).congr_deriv (by simp only [U]; /-> hk : k✝ < fAll;  hx : x✝ ∈ cell fStep k✝;  a z : ℝ;  k : ℕ;  x : ℝ  ⊢ χ k * (c * x * S a z x - φ (z + a * x) x) + 1 / fStep * (node (k + 1) - node k) = c * x * (χ k * S a z x + Y k x) - (χ k * φ (z + a * x) x + ((node k - node (k + 1)) / fStep + c * x * Y k x)) -/ ring))
    (fun k => by
      --> x : ℝ;  hk : k✝ < fAll;  hx : x ∈ cell fStep k✝;  a z : ℝ;  k : ℕ
      --> ⊢ χ k * S a z ((↑k + 1) * fStep) + Y k ((↑k + 1) * fStep) = χ (k + 1) * S a z ((↑k + 1) * fStep) + Y (k + 1) ((↑k + 1) * fStep)
      obtain h | h := eq_or_ne n (k + 1)
      --> h : n = k + 1
      · simp [S, sol, h, Y, d0.ne']
      --> h : n ≠ k + 1
      · simp [χ, show k + 1 < n ↔ k < n by omega, Y, d0.ne']) (by simp [χ, hn.not_gt, Y, node]) hk hx
  --> e : ∀ {k : ℕ} {x : ℝ}, k < fAll → x ∈ cell fStep k → ∀ (a z : ℝ), ∫ (y : ℝ) in x..2 * π, rexp (c * ((x ^ 2 - y ^ 2) / 2)) * U (idx fStep y) (z + a * y, y) = χ k * S a z x + Y k x
  obtain ⟨Ψ, h1, h⟩ := exists_trial j c d0 e0 hα (U := U) (B := fun k => max (f k 1 + max (node k) (node (k + 1))) (-(f k 0 + min (node k) (node (k + 1)))) + fEps)
    (by fun_prop) (fun _ _ _ => rfl) (fun z hz => by
      --> z : ℝ;  hz : |z| ≤ π
      --> ⊢ ((∫ (t : ℝ) in 0..2 * π, rexp (c * ((0 ^ 2 - t ^ 2) / 2)) * U (idx fStep t) (z + α * t, t)) + ∫ (t : ℝ) in 0..2 * π, rexp (c * ((0 ^ 2 - t ^ 2) / 2)) * U (idx fStep t) (z + -α * t, t)) + 2 * fEps ≤ 0
      obtain ⟨l, hl, hz⟩ := z_cell t hz
      --> l : ℕ;  hl : l < fZs t;  hz : |z| ∈ cell (π / ↑(fZs t)) l
      have := jump_le hc c0.le hT G0 Gg hl hz hα
      --> this : ∫ (x : ℝ) in 0..↑(fCut t (↑j) m) * fStep, test t G 0 (z + α * x) * src t j m c x + test t G 0 (z + -α * x) * src t j m c x ≤ 2 * fJump t (↑j) m g l
      rw [integral_add (Continuous.intervalIntegrable (by fun_prop) ..) (Continuous.intervalIntegrable (by fun_prop) ..)] at this
      --> this : (∫ (x : ℝ) in 0..↑(fCut t (↑j) m) * fStep, …) + ∫ (x : ℝ) in 0..↑(fCut t (↑j) m) * fStep, … ≤ 2 * fJump t (↑j) m g l
      have k a : ∫ x in 0..n * fStep, test t G 0 (z + a * x) * src t j m c x = χ 0 * S a z 0 := by
        obtain h | h := n.eq_zero_or_pos <;> simp [χ, h, S, sol, φ, mul_left_comm _ (test ..)]
      simp only [@e 0 0 (by omega) (by simp [cell, d0.le])]
      --> ⊢ χ 0 * S α z 0 + Y 0 0 + (χ 0 * S (-α) z 0 + Y 0 0) + 2 * fEps ≤ 0
      linarith [hJ l hl, k α, k (-α), show Y 0 0 = node 0 by simp [Y]])
    fun a z x ha hz hx => by have k := mem_idx d0 hx.1; /-> a z x : ℝ;  ha : |a| ≤ 1;  hz : |z + a * x| ≤ π;  hx : x ∈ Icc 0 (2 * π);  k : x ∈ cell fStep (idx fStep x)  ⊢ |∫ (t : ℝ) in x..2 * π, rexp (c * ((x ^ 2 - t ^ 2) / 2)) * U (idx fStep t) (z + a * t, t)| + fEps ≤ max (f (idx fStep x) 1 + max (node (idx fStep x)) (node (idx fStep x + 1))) (-(f (idx fStep x) 0 + min (node (idx fStep x)) (node (idx fStep x + 1)))) + fEps -/ grw [e (idx_all hx.2) k, abs_le_of_mem (mem_add (b1 ha hz k) (b2 k))]
  --> Ψ : ℝ × ℝ → ℝ;  h1 : ContDiff ℝ 1 Ψ
  --> h : ∀ (ζ ξ : ℝ), |ζ| ≤ π → |ξ| ≤ 2 * π → |Ψ (ζ, ξ)| ≤ (max (f (idx fStep |ξ|) 1 + max (node (idx fStep |ξ|)) (node (idx fStep |ξ| + 1))) (-(f (idx fStep |ξ|) 0 + min (node (idx fStep |ξ|)) (node (idx fStep |ξ| + 1)))) + fEps) / Stein.ww j ↑ξ ∧ (fderiv ℝ Ψ (ζ, ξ)) (α, 1) - (Stein.J j ↑ξ + c * ξ) * Ψ (ζ, ξ) ≤ -U (idx fStep |ξ|) (ζ, |ξ|) / Stein.ww j ↑ξ
  choose i hi hp using fun k => pen_le j hc c0 ht k (size k (node k) (node (k + 1)))
  --> i : ℕ → ℕ;  hi : ∀ (k : ℕ), i k < dCuts
  --> hp : ∀ (k : ℕ) (a : ℝ), 0 ≤ size k (node k) (node (k + 1)) → In (atom 3 j |a|) (fBox 3 (↑j) k) → pen (fKind t) (i k) j c (Stein.dd j a) (size k (node k) (node (k + 1))) ≤ fPen t (↑j) m k (size k (node k) (node (k + 1))) (dCuts - 1)
  refine ⟨Ψ, (fun k => size k (node k) (node (k + 1))) ∘ (idx fStep |·|), i ∘ (idx fStep |·|), h1, .comp .of_discrete (by fun_prop), .comp .of_discrete (by fun_prop), fun x hx => ?_⟩
  --> x : ℝ;  hx : |x| ≤ 2 * π  ⊢ (long)
  replace h z hz := h z x hz hx; replace hV z := hV z x hx
  --> h : ∀ (z : ℝ), |z| ≤ π → |Ψ (z, x)| ≤ (max (f (idx fStep |x|) 1 + max (node (idx fStep |x|)) (node (idx fStep |x| + 1))) (-(f (idx fStep |x|) 0 + min (node (idx fStep |x|)) (node (idx fStep |x| + 1)))) + fEps) / Stein.ww j ↑x ∧ (fderiv ℝ Ψ (z, x)) (α, 1) - (Stein.J j ↑x + c * x) * Ψ (z, x) ≤ -U (idx fStep |x|) (z, |x|) / Stein.ww j ↑x
  --> hV : ∀ (z : ℝ), V z x ≤ test t G 0 z * val t j m x + fRest t (↑j) (idx fStep |x|)  ⊢ (long)
  have hk := idx_all hx; have xk := mem_idx d0 (abs_nonneg x)
  --> hk : idx fStep |x| < fAll;  xk : |x| ∈ cell fStep (idx fStep |x|)  ⊢ (long)
  simp only [Function.comp, stepKK]
  generalize idx fStep |x| = k at h hV hk xk
  --> k : ℕ
  --> h : ∀ (z : ℝ), |z| ≤ π → |Ψ (z, x)| ≤ (max (f k 1 + max (node k) (node (k + 1))) (-(f k 0 + min (node k) (node (k + 1)))) + fEps) / Stein.ww j ↑x ∧ … ≤ -U k (z, |x|) / Stein.ww j ↑x
  --> hV : ∀ (z : ℝ), V z x ≤ test t G 0 z * val t j m x + fRest t (↑j) k;  hk : k < fAll
  --> xk : |x| ∈ cell fStep k  ⊢ (long)
  replace m0 := (le_max_right ..).trans ((Finset.single_le_sum (fun _ _ => le_max_left ..) (Finset.mem_range.2 hk)).trans m0)
  --> m0 : fMiss t (↑j) m k (node k) (node (k + 1)) (r k) (size k (node k) (node (k + 1))) ≤ 0  ⊢ (long)
  simp only [fMiss, max_le_iff, sub_nonpos] at m0
  --> m0 : size k (node k) (node (k + 1)) ≤ fSup (fKind t) * fWs t ↑j ∧ fPen t (↑j) m k (size k (node k) (node (k + 1))) (dCuts - 1) ≤ fBad (fKind t) * fWs t ↑j ∧ fScale (r k + fPen t (↑j) m k (size k (node k) (node (k + 1))) (dCuts - 1)) (fBox 1 (↑j) k 0) (fBox 1 (↑j) k 1) 1 ≤ (node k - node (k + 1)) / fStep + fScale (min (node k) (node (k + 1))) (fDrift t (↑j) m k 0) (fDrift t (↑j) m k 1) 0
  --> ⊢ (long)
  have ev : val t j m |x| = val t j m x := by rw [val, atom_abs _ _ (by unfold fWhich; /-> ⊢ 2 * fSource t 0 ≠ 3 -/ omega)]
  have ew : atom 1 j |x| = Stein.ww j x := atom_abs j 1
  have hw := ew ▸ box j 1 hk xk; replace hv := ev ▸ hv hk xk; replace w0 := w0 hk; have w1 := Stein.ww_pos j x
  --> hw : In (Stein.ww j ↑x) (fBox 1 (↑j) k);  hv : In (val t j m x) (fVal t (↑j) m k)
  --> w0 : 0 < fBox 1 (↑j) k 0;  w1 : 0 < Stein.ww j ↑x  ⊢ (long)
  have K z hz : |Ψ (z, x)| ≤ size k (node k) (node (k + 1)) := (le_div_iff₀ w0).2 (by grw [hw.1, (le_div_iff₀ w1).1 (h z hz).1])
  replace hp := hp k x ((abs_nonneg _).trans (K 0 (by simp [pi_nonneg]))) (box j 3 hk xk)
  --> hp : pen (fKind t) (i k) j c (Stein.dd j x) (size k (node k) (node (k + 1))) ≤ …  ⊢ (long)
  refine ⟨m0.1, hi k, hp.trans m0.2.1, fun z hz => ⟨K z hz, ?_⟩⟩
  --> z : ℝ;  hz : |z| ≤ π
  --> ⊢ V z x + (fderiv ℝ Ψ (z, x)) (α, 1) - (Stein.J j ↑x + c * x) * Ψ (z, x) + pen (fKind t) (i k) j c (Stein.dd j x) (size k (node k) (node (k + 1))) ≤ wt (fKind t) j c * fKK (fKind t) (↑j) k
  have h2 := (mem_scale _ hw).2.trans m0.2.2
  --> h2 : (r k + fPen t (↑j) m k (size k (node k) (node (k + 1))) (dCuts - 1)) * Stein.ww j ↑x ≤ (node k - node (k + 1)) / fStep + fScale (min (node k) (node (k + 1))) (fDrift t (↑j) m k 0) (fDrift t (↑j) m k 1) 0
  have := (c0.trans_le hc.1).le
  --> this : 0 ≤ c
  have h3 := (mem_pos (x := c * |x|) (a := fDrift t j m k 0) (b := fDrift t j m k 1) ⟨by grw [← xk.1, ← hc.1]; rfl, by grw [xk.2, hc.2]; rfl⟩ (b2 xk) (mul_nonneg c0.le (by positivity))).1
  --> h3 : fScale (min (node k) (node (k + 1))) (fDrift t (↑j) m k 0) (fDrift t (↑j) m k 1) 0 ≤ c * |x| * Y k |x|
  have h4 : V z x - fWt t j m * fKK (fKind t) j k ≤ χ k * (test t G 0 z * val t j m x) + r k := by
    simp only [χ, r]; /-> ⊢ … ≤ (if k < n then 1 else 0) * (test t G 0 z * val t j m x) + ((if k < n then 0 else fScale (fVal t (↑j) m k 1) (fH t 0) (fH t 1) 1) + fRest t (↑j) k - fWt t (↑j) m * fKK (fKind t) (↑j) k) -/ split <;> linarith only [hV z, (mem_pos (H hz) hv).2]
  have : 0 ≤ fKK (fKind t) j k := abs_nonneg _
  have h5 := (le_div_iff₀ w1).1 (h z hz).2
  --> h5 : ((fderiv ℝ Ψ (z, x)) (α, 1) - (Stein.J j ↑x + c * x) * Ψ (z, x)) * Stein.ww j ↑x ≤ -U k (z, |x|)
  simp only [U, φ, ev, ew] at h5
  --> h5 : … ≤ -(χ k * (test t G 0 z * (Stein.ww j ↑x * val t j m x)) + ((node k - node (k + 1)) / fStep + c * |x| * Y k |x|))
  grw [hp, ← (wt_mem j hc c0).2]
  --> ⊢ … + fPen t (↑j) m k (size k (node k) (node (k + 1))) (dCuts - 1) ≤ fWt t (↑j) m * fKK (fKind t) (↑j) k
  exact le_of_mul_le_mul_right (by linear_combination h2 + h3 + h5 + h4 * Stein.ww j x) w1
end Trial
end Mag
end
end

section -- Trial.Main
/-! The instance of `Trial.Spec`, for `Fit.lab`. -/
noncomputable section
namespace Mag.Trial
open Real Set Numerics Mag.Fit MeasureTheory
open Stein hiding cell lab
attribute [local instance] XY.spec
variable {x c : ℝ} {k : ℕ} (i : ℕ) (j : Label)

@[fun_prop] theorem bm_stepKK : BM (stepKK i j) :=
  (BM.of_finite fun k : Fin (fAll + 1) => |fRaw i j k|).comp (k := (Fin.clamp · _)) .of_discrete |>.comp (k := (idx fStep |·|)) (by fun_prop)
theorem stepKK_nonneg (x) : 0 ≤ stepKK i j x := abs_nonneg _
variable [F : Fact Trial.Num.Facts]
theorem int_stepKK [T : Tail.Spec] (e) : ∫ θ, ∑ j, q j (XY.eta θ e) * (lw i j * stepKK i j (xi e θ)) ∂XY.state ≤ fMean i := by
  have E := F.1.2.2.2.2.1.1; have n0 := T.cells_pos; have r0 := Nat.pos_of_mul_pos_left (E ▸ n0); have d0 := step_pos
  --> E : xCells = fCells * fRef;  n0 : 0 < xCells;  r0 : 0 < fRef;  d0 : 0 < fStep
  have E1 : xCells * (π / xCells) = π := by field_simp
  have E2 : fStep = fRef * (π / xCells) := by simp [E, fStep]; /-> ⊢ π / ↑fCells = ↑fRef * (π / (↑fCells * ↑fRef)) -/ field_simp
  have l0 := lw_nonneg i
  --> l0 : ∀ (j : Label), 0 ≤ lw i j
  let f x := ∑ j, atom 2 j x * (lw i j * stepKK i j x)
  have f0 x : 0 ≤ f x := Finset.sum_nonneg fun j _ => mul_nonneg (q_pos ..).le (mul_nonneg (l0 j) (abs_nonneg _))
  have B {k x} (hk : k < 2 * xCells) (h : x ∈ cell (π / xCells) k) : f x ≤ fMass i k := Finset.sum_range (M := ℝ) _ |>.ge.trans' <| Finset.sum_le_sum fun j _ => by
    --> k : ℕ;  x : ℝ;  hk : k < 2 * xCells;  h : x ∈ cell (π / ↑xCells) k;  j : Label;  x✝ : j ∈ Finset.univ
    --> ⊢ atom 2 j x * (lw i j * stepKK i j x) ≤ fBox 2 (↑j) (k / fRef) 1 * ((if i = 4 then fW 4 ↑j else 1) * max (fKK i (↑j) ((k - 1) / fRef)) (fKK i (↑j) (k / fRef)))
    have h1 : x ∈ cell fStep (k / fRef) := by
      simp only [E2, cell, ← mul_assoc]; refine Icc_subset_Icc ?_ ?_ h <;> gcongr <;> norm_cast
      --> ⊢ k / fRef * fRef ≤ k
      exacts [Nat.div_mul_le_self .., (Nat.div_lt_iff_lt_mul r0).1 (lt_add_one _)]
    have h2 := (box j 2 ((Nat.div_lt_iff_lt_mul r0).2 (by rwa [fAll, mul_assoc, ← E])) h1).2
    --> h2 : atom 2 j x ≤ fBox 2 (↑j) (k / fRef) 1
    refine mul_le_mul_of_nonneg h2 (mul_le_mul_of_nonneg_left ?_ (l0 j)) (q_pos ..).le (mul_nonneg (l0 j) (le_max_of_le_left (abs_nonneg _)))
    --> ⊢ stepKK i j x ≤ max (fKK i (↑j) ((k - 1) / fRef)) (fKK i (↑j) (k / fRef))
    have h3 := (idx_lt d0 (k / fRef).succ_pos).2 (mod_cast h1.2)
    --> h3 : idx fStep x < (k / fRef).succ
    have h4 : (k - 1) / fRef < idx fStep x + 1 := by
      have := h.1.trans (mem_idx d0 (cell_sub d0 (lt_add_one _) h1).1).2
      --> this : ↑k * (π / ↑xCells) ≤ (↑(idx fStep x) + 1) * fStep
      generalize idx fStep x = n at this
      --> n : ℕ;  this : ↑k * (π / ↑xCells) ≤ (↑n + 1) * fStep  ⊢ (k - 1) / fRef < n + 1
      rw [E2, ← mul_assoc, mul_le_mul_iff_of_pos_right (by positivity)] at this; norm_cast at this
      --> this : k ≤ (n + 1) * fRef
      rw [Nat.div_lt_iff_lt_mul r0]; /-> ⊢ k - 1 < (n + 1) * fRef -/ grind
    have h5 : k / fRef ≤ (k - 1) / fRef + 1 := by rw [← Nat.add_div_right _ r0]; gcongr; /-> ⊢ k ≤ k - 1 + fRef -/ omega
    rw [stepKK, abs_of_nonneg (h.1.trans' (by positivity))]
    --> ⊢ fKK i (↑j) (idx fStep x) ≤ max (fKK i (↑j) ((k - 1) / fRef)) (fKK i (↑j) (k / fRef))
    obtain h | h := (by omega : idx fStep x = (k - 1) / fRef ∨ idx fStep x = k / fRef) <;> simp [h]
  have h0 := T.bond e (B := fMass i) one_pos f0 fun k hk x h => B (by omega) (by simpa [cell] using h)
  --> h0 : ∫ (θ : XY.Cfg), (if π ≤ |grad (fun s => (θ s).toReal) e| then 0 else 1) * f |(XY.eta θ e).toReal| ∂XY.μ ≤ π / (↑xCells * ↑1) * ∑ k ∈ Finset.range (xCells * 1), xDen (k / 1) * fMass i k
  have h1 := T.wrap e (B := fun k => fMass i (2 * xCells - (k + 1))) one_pos (fun x => f0 (2 * π - x)) fun k hk x h => B (by omega) (by
    --> k : ℕ;  hk : k < xCells * 1;  x : ℝ
    --> h : x ∈ Icc (↑k * (π / (↑xCells * ↑1))) ((↑k + 1) * (π / (↑xCells * ↑1)))
    --> ⊢ 2 * π - x ∈ cell (π / ↑xCells) (2 * xCells - (k + 1))
    push_cast [cell, mul_one, Nat.cast_sub (show k + 1 ≤ 2 * xCells by omega)] at h ⊢; /-> h : x ∈ Icc (↑k * (π / ↑xCells)) ((↑k + 1) * (π / ↑xCells))  ⊢ 2 * π - x ∈ Icc ((2 * ↑xCells - (↑k + 1)) * (π / ↑xCells)) ((2 * ↑xCells - (↑k + 1) + 1) * (π / ↑xCells)) -/ constructor <;> linarith [h.1, h.2])
  --> h1 : ∫ (θ : XY.Cfg), (if π ≤ |grad (fun s => (θ s).toReal) e| then 1 else 0) * f (2 * π - |(XY.eta θ e).toReal|) ∂XY.μ ≤ π / (↑xCells * ↑1) * ∑ k ∈ Finset.range (xCells * 1), xWrapDen (k / 1) * fMass i (2 * xCells - (k + 1))
  simp only [Nat.cast_one, mul_one, Nat.div_one] at h0 h1
  --> h0 : … ≤ π / ↑xCells * ∑ x ∈ Finset.range xCells, xDen x * fMass i x
  --> h1 : … ≤ π / ↑xCells * ∑ x ∈ Finset.range xCells, xWrapDen x * fMass i (2 * xCells - (x + 1))
  have : ∀ j, BM (q j) := fun j => .of_continuous (by fun_prop)
  have : BM f := by simp only [f, atom]; /-> ⊢ BM fun x => ∑ j, q j ↑x * (lw i j * stepKK i j x) -/ bm
  grw [fMean, Finset.sum_add_distrib, mul_add, ← h0, ← h1, ← integral_add (by unfold grad; bm) (by unfold grad; /-> ⊢ Integrable (fun θ => (if π ≤ |(fun s => (θ s).toReal) (tip e) - (fun s => (θ s).toReal) e.1| then 1 else 0) * f (2 * π - |(XY.eta θ e).toReal|)) XY.μ -/ bm)]
  --> ⊢ … ≤ ∫ (a : XY.Cfg), (if π ≤ |grad (fun s => (a s).toReal) e| then 0 else 1) * f |(XY.eta a e).toReal| + (if π ≤ |grad (fun s => (a s).toReal) e| then 1 else 0) * f (2 * π - |(XY.eta a e).toReal|) ∂XY.μ
  refine int_le _ (fun θ => ?_) (by bm) (by unfold grad; /-> ⊢ BM fun a => (if π ≤ |(fun s => (a s).toReal) (tip e) - (fun s => (a s).toReal) e.1| then 0 else 1) * f |(XY.eta a e).toReal| + (if π ≤ |(fun s => (a s).toReal) (tip e) - (fun s => (a s).toReal) e.1| then 1 else 0) * f (2 * π - |(XY.eta a e).toReal|) -/ bm)
  --> θ : XY.Cfg
  --> ⊢ … ≤ (if π ≤ |grad (fun s => (θ s).toReal) e| then 0 else 1) * f |(XY.eta θ e).toReal| + (if π ≤ |grad (fun s => (θ s).toReal) e| then 1 else 0) * f (2 * π - |(XY.eta θ e).toReal|)
  have hx := abs_xi e θ
  --> hx : |xi e θ| ≤ 2 * π
  rw [← coe_xi]; change f _ ≤ (if π ≤ |xi e θ| then _ else _) * _ + (if π ≤ |xi e θ| then _ else _) * _
  --> ⊢ f (xi e θ) ≤ (if π ≤ |xi e θ| then 0 else 1) * f |(↑(xi e θ)).toReal| + (if π ≤ |xi e θ| then 1 else 0) * f (2 * π - |(↑(xi e θ)).toReal|)
  generalize xi e θ = x at hx
  --> x : ℝ;  hx : |x| ≤ 2 * π
  --> ⊢ f x ≤ (if π ≤ |x| then 0 else 1) * f |(↑x).toReal| + (if π ≤ |x| then 1 else 0) * f (2 * π - |(↑x).toReal|)
  have a : |(x : Angle).toReal| = |(|x| : ℝ) |> Angle.coe |>.toReal| := by obtain h | h := abs_choice x <;> simp [h]
  rw [a, show f x = f |x| by simp only [f, stepKK, abs_abs, atom_abs _ 2]]
  --> ⊢ f |x| ≤ (if π ≤ |x| then 0 else 1) * f |(↑|x|).toReal| + (if π ≤ |x| then 1 else 0) * f (2 * π - |(↑|x|).toReal|)
  split
  --> h✝ : π ≤ |x|  ⊢ f |x| ≤ 0 * f |(↑|x|).toReal| + 1 * f (2 * π - |(↑|x|).toReal|)
  · rw [show (|x| : ℝ) = -((2 * π - |x| : ℝ) : Angle) by simp, Angle.abs_toReal_neg_coe_eq_self_iff.2 ⟨by linarith, by linarith⟩]; /-> ⊢ f |x| ≤ 0 * f (2 * π - |x|) + 1 * f (2 * π - (2 * π - |x|)) -/ simp [f0]
  --> h✝ : ¬π ≤ |x|  ⊢ f |x| ≤ 1 * f |(↑|x|).toReal| + 0 * f (2 * π - |(↑|x|).toReal|)
  · simp [Angle.abs_toReal_coe_eq_self_iff.2 ⟨abs_nonneg x, le_of_not_ge ‹_›⟩]

def Job (i j m : ℕ) (c : ℝ) := m < fNum i j ∧ c ∈ Icc (fGrid i j m) (fGrid i j (m + 1)) ∧ 0 < fGrid i j m
theorem cond_cell (h : c ∈ cs) (hi : i < 4 := by decide) : ∃ m, Job i j m c ∧ fM j m ∈ Icc 0 fNorm :=
  have k := F.1.2.2.1 i hi j j.2
  (mem_iUnion₂.1 (Ico_subset_biUnion_Ico _ (fGrid i j) ⟨k.1.trans h.1, h.2.trans_lt k.2.1⟩)).imp fun _ h => by grind [Job]
theorem run_one (t) {j : Label} {m V} (h : Job (fKind t) (fLow t j) m c) (hV : ∀ z x, |x| ≤ 2 * π → V z x ≤ val t j m x + fRest t j (idx fStep |x|))
    (ht : t < 2 ∨ t = 2 ∧ j < mLast ∨ t = 4 ∧ 0 < j.1 := by omega) : Cert stepKK (fKind t) j c 0 V :=
  run j h.2.1 h.2.2 (by omega) (h.1.trans_eq (if_neg (by omega)).symm) ⟨le_rfl, div_le_div₀ (by norm_num) (by norm_num) (mK_pos 0) (mK_mono mLast.zero_le)⟩ (by simp) fun z => by
    --> ⊢ ∀ (x : ℝ), |x| ≤ 2 * π → V z x ≤ test t fBot 0 z * val t j m x + fRest t (↑j) (idx fStep |x|)
    norm_num [intervalIntegral.integral_comp_sub_left (·), test, osc, fOsc, fOne, show t ≠ 3 by omega]; /-> ⊢ ∀ (x : ℝ), |x| ≤ 2 * π → V z x ≤ val t j m x + fRest t (↑j) (idx fStep |x|) -/ exact hV z
omit F in
theorem Gk_mem (h : green 0 ≤ 0.253) (ω) : Gk (env ω) 0 0 ∈ Icc 0 fTop :=
  have := mK_pos 0
  ⟨gam_nonneg .., (gam_le ((L2.hasSum_sq _).div_const (mK 0)) fun e => by gcongr; exact mK_mono (Nat.zero_le (ω e))).trans (by grw [norm_flow_sq, h]; /-> ⊢ 0.253 / mK 0 ≤ fTop -/ rfl)⟩

omit F in
theorem le_Gk (h : 0.25 ≤ green 0) (ω) : fBot ≤ Gk (env ω) 0 0 := by
  have p := mK_pos mLast
  --> p : 0 < mK mLast
  have := hasSum_le (fun e => ?_) (((hasSum_kap_gam (env ω) (flow 0) (flow_mem 0)).mul_left 2).sub (L2.hasSum_sq (flow 0))) ((hasSum_kap_gam_sq (env ω) (flow 0)).mul_left (mK mLast))
  --> this : 2 * inner ℝ (flow 0) (flow 0) - ‖flow 0‖ ^ 2 ≤ mK mLast * inner ℝ (flow 0) ((gam (env ω)) (flow 0))
  · rw [fBot, div_le_iff₀ p, Gk]; /-> ⊢ 0.25 ≤ inner ℝ (flow 0) ((gam (env ω)) (flow 0)) * mK mLast -/ linarith [norm_flow_sq 0, real_inner_self_eq_norm_sq (flow 0)]
  --> e : Bond
  --> ⊢ 2 * (kap ↑(env ω e) * ((gam (env ω)) (flow 0)).fn e * (flow 0).fn e) - (flow 0).fn e ^ 2 ≤ mK mLast * (kap ↑(env ω e) * ((gam (env ω)) (flow 0)).fn e ^ 2)
  rw [show kap (env ω e) = mK (ω e) from kap_mX _]
  --> ⊢ 2 * (mK ↑(ω e) * ((gam (env ω)) (flow 0)).fn e * (flow 0).fn e) - (flow 0).fn e ^ 2 ≤ mK mLast * (mK ↑(ω e) * ((gam (env ω)) (flow 0)).fn e ^ 2)
  exact le_of_mul_le_mul_left (by linear_combination (mK mLast * gam (env ω) (flow 0) e - flow 0 e) ^ 2 * (mK_pos (ω e)).le + flow 0 e ^ 2 * mK_mono (ω e).is_le) p

@[implicit_reducible] def spec [Tail.Spec] (hg : green 0 ≤ 0.253) (hl : 0.25 ≤ green 0) : Spec :=
  have ⟨F0, F1, F2, ⟨n0, b0, _, _, _, top, half, slope, H0, W⟩, F4, F5, _⟩ := F.1
  have S (j : Label) (t : Angle) : -hh j t ≤ fNeg ∧ |J j t| ≤ fCur * mK j ∧ |hh j t| ≤ fCurv * (mK j + 2 * mK 0) ^ 2 := by
    obtain ⟨x, hx, rfl⟩ : ∃ x, |x| ≤ 2 * π ∧ (x : Angle) = t := ⟨_, by linarith [t.abs_toReal_le_pi, pi_pos], t.coe_toReal⟩
    --> ⊢ -hh j ↑x ≤ fNeg ∧ |J j ↑x| ≤ fCur * mK ↑j ∧ |hh j ↑x| ≤ fCurv * (mK ↑j + 2 * mK 0) ^ 2
    obtain ⟨-, h1, h2, h3⟩ := F1 j j.2 _ (idx_all hx)
    --> h1 : -fBox 4 (↑j) (idx fStep |x|) 0 ≤ fNeg
    --> h2 : fSize 4 (↑j) (idx fStep |x|) ≤ fCurv * (mK ↑j + 2 * mK 0) ^ 2
    --> h3 : max (mK ↑j * ((↑(idx fStep |x|) + 1) * fStep) - fBox 3 (↑j) (idx fStep |x|) 0) (fBox 3 (↑j) (idx fStep |x|) 1 - mK ↑j * (↑(idx fStep |x|) * fStep)) ≤ fCur * mK ↑j
    have h := atom_abs j 4 ▸ box_abs j 4 hx
    --> h : In (atom 4 j x) (fBox 4 (↑j) (idx fStep |x|))
    refine ⟨(neg_le_neg h.1).trans h1, ?_, (abs_le_of_mem h).trans h2⟩
    --> ⊢ |J j ↑x| ≤ fCur * mK ↑j
    obtain ⟨⟨k0, k1⟩, k2, k3⟩ := And.intro (box_abs j 3 hx) (mem_idx step_pos (abs_nonneg x))
    --> k0 : fBox 3 (↑j) (idx fStep |x|) 0 ≤ atom 3 j |x|;  k1 : atom 3 j |x| ≤ fBox 3 (↑j) (idx fStep |x|) 1
    --> k2 : ↑(idx fStep |x|) * fStep ≤ |x|;  k3 : |x| ≤ (↑(idx fStep |x|) + 1) * fStep
    have p := mK_pos j; simp only [atom, dd, max_le_iff] at k0 k1 h3
    --> k0 : fBox 3 (↑j) (idx fStep |x|) 0 ≤ mK ↑j * |x| - J j ↑|x|
    --> k1 : mK ↑j * |x| - J j ↑|x| ≤ fBox 3 (↑j) (idx fStep |x|) 1;  p : 0 < mK ↑j
    --> h3 : … - fBox 3 (↑j) (idx fStep |x|) 0 ≤ fCur * mK ↑j ∧ fBox 3 (↑j) (idx fStep |x|) 1 - mK ↑j * (↑(idx fStep |x|) * fStep) ≤ fCur * mK ↑j
    rw [show |J j x| = |J j (|x| : ℝ)| by obtain h | h := abs_choice x <;> simp [h, J_neg]]
    --> ⊢ |J j ↑|x|| ≤ fCur * mK ↑j
    exact abs_le.2 ⟨by linear_combination k1 + h3.2 + mK j * k2, by linear_combination k0 + h3.1 + mK j * k3⟩
  { kk := stepKK
    load j x := min (stepKK 5 j x) (fBad 4 * mK j)
    bm_kk := bm_stepKK
    kk_nonneg _ _ _ := abs_nonneg _
    int_kk i hi e := (int_stepKK i e).trans (F4.2 i hi)
    pos := F0
    sup j t := (S j t).2
    neg := ⟨n0, W, fun j t => (S j t).1⟩
    meas_load := by bm
    load_mem j _ := ⟨le_min (abs_nonneg _) (by positivity [mK_pos j]), min_le_right ..⟩
    main j c h := (cond_cell 0 j h).elim fun m h => run_one 0 h.1 fun _ _ _ => by simp [val, fLin, fIv]; /-> ⊢ fSign * hh j ↑x✝¹ + min (stepKK 5 j x✝¹) (fBad 4 * mK ↑j) / fRmin ≤ fSign * atom (fWhich 0) j x✝¹ + fRest 0 (↑j) (idx fStep |x✝¹|) -/ rfl
    sq j c h := (cond_cell 1 j h).elim fun m h => run_one 1 h.1 fun _ x hx => by
      --> ⊢ 9 / 8 * fY * dd j x ^ 2 - min (stepKK 5 j x) (fBad 4 * mK ↑j) ≤ val 1 j m x + fRest 1 (↑j) (idx fStep |x|)
      have : 0 < fY := by unfold fY; positivity [F0.2.1]
      grw [← sq_abs, abs_dd, abs_le_of_mem (box_abs j 3 hx)]; /-> ⊢ 9 / 8 * fY * max (fBox 3 (↑j) (idx fStep |x|) 1) (-fBox 3 (↑j) (idx fStep |x|) 0) ^ 2 - min (stepKK 5 j x) (fBad 4 * mK ↑j) ≤ … -/ simp [val, fLin, fRest, fLoad, stepKK, fSize]
    mass i j e c h := (cond_cell 2 i h).elim fun m h => have : j < mLast + 1 := j.2
      ⟨_, h.2, by constructor <;> [refine run_one 2 h.1 fun _ _ _ => ?_; refine run_one 4 (by rw [e]; exact h.1) fun _ _ _ => ?_] <;>
        simp [val, fLin, fIv, fRest, fWhich, fSource, fKind, atom, e] <;> linarith⟩
    tilt i j e n hn := by
      --> ⊢ fRmin ≤ fRat (↑i) n ∧ let a := |fMix (↑i) n ↑i|; let b := |fMix (↑i) n ↑j|; ∀ (ξ : ℝ), |ξ| ≤ 2 * π → rexp (-(fKap (↑i) n * ξ ^ 2 / 2)) ≤ a * ww i ↑ξ + b * ww j ↑ξ ∧ ∀ (l : Label), l = i ∨ l = j → fRat (↑i) n * (1 - stepKK 4 l ξ) * (a * ww i ↑ξ + b * ww j ↑ξ) ≤ rexp (-(fKap (↑i) (n + 1) * ξ ^ 2 / 2))
      obtain ⟨h0, h⟩ := F5 i (Nat.succ_lt_succ_iff.1 (e ▸ j.2 :)) n hn
      --> h0 : fRmin ≤ fRat (↑i) n
      --> h : ∀ k < fAll, rexp (-(fKap (↑i) n * (↑k * fStep) ^ 2 / 2)) ≤ fBoth (↑i) n k 0 ∧ fRat (↑i) n * max 0 (1 - min (fKK 4 (↑i) k) (fKK 4 (↑i + 1) k)) * fBoth (↑i) n k 1 ≤ rexp (-(fKap (↑i) (n + 1) * ((↑k + 1) * fStep) ^ 2 / 2))
      have r0 := F0.2.2.2.1.1.trans_le h0
      --> r0 : 0 < fRat (↑i) n
      refine ⟨h0, fun x hx => ?_⟩
      --> hx : |x| ≤ 2 * π
      --> ⊢ rexp (-(fKap (↑i) n * x ^ 2 / 2)) ≤ |fMix (↑i) n ↑i| * ww i ↑x + |fMix (↑i) n ↑j| * ww j ↑x ∧ ∀ (l : Label), l = i ∨ l = j → fRat (↑i) n * (1 - stepKK 4 l x) * (|fMix (↑i) n ↑i| * ww i ↑x + |fMix (↑i) n ↑j| * ww j ↑x) ≤ rexp (-(fKap (↑i) (n + 1) * x ^ 2 / 2))
      replace h := h _ (idx_all hx); simp only [fBoth, ← e] at h
      have w j : In (ww j x) _ := atom_abs j 1 ▸ box_abs j 1 hx
      --> w : ∀ (j : Label), In (ww j ↑x) (fBox 1 (↑j) (idx fStep |x|))
      have k n : 0 < fKap i n := by unfold fKap; /-> ⊢ 0 < mK ↑i + ↑n * ((mK (↑i + 1) - mK ↑i) / ↑fSteps) -/ positivity [mK_pos i, sub_nonneg.2 (mK_mono (Nat.le_add_right i 1))]
      have := step_pos; have := k n; have := k (n + 1); have k := mem_idx step_pos (abs_nonneg x)
      --> this✝¹ : 0 < fStep;  this✝ : 0 < fKap (↑i) n;  this : 0 < fKap (↑i) (n + 1)
      --> k : |x| ∈ cell fStep (idx fStep |x|)
      refine ⟨by grw [← (w i).1, ← (w j).1, ← h.1, k.1, sq_abs], fun l hl => ?_⟩
      --> l : Label;  hl : l = i ∨ l = j
      have := ww_pos i x; have := ww_pos j x
      --> this✝ : 0 < ww i ↑x;  this : 0 < ww j ↑x
      grw [← sq_abs, k.2, ← h.2, ← (w i).2, ← (w j).2, ← le_max_right]; gcongr
      --> ⊢ min (fKK 4 (↑i) (idx fStep |x|)) (fKK 4 (↑j) (idx fStep |x|)) ≤ stepKK 4 l x
      obtain rfl | rfl := hl <;> simp [stepKK]
    root hs ω G e := by
      have h := e ▸ Gk_mem hg ω; have l := And.intro (e ▸ le_Gk hl ω) h.2
      --> h : G ∈ Icc 0 fTop;  l : fBot ≤ G ∧ G ≤ fTop  ⊢ (long)
      obtain ⟨g, g1, g2⟩ := top_cell l
      --> g : ℕ;  g1 : g < fLen 4;  g2 : G - fBot ∈ cell fDg g  ⊢ (long)
      have D n z := deriv_test 3 n z h.1
      --> D : ∀ (n : ℕ) (z : ℝ), HasDerivAt (test 3 G n) (test 3 G (n + 1) z) z  ⊢ (long)
      have H z hz : test 3 G 0 z ∈ Icc 0 (1 / 2) := Icc_subset_Icc (H0 3 (by simp)) (by linarith) (test_mem h.1 g2 hz (by simp) g1)
      refine ⟨_, _, _, D 0, D 1, cont_of_deriv (D 2), test_neg .., ?_, ⟨0, le_rfl, fun z hz => by linarith [(test_mem (t := 3) h.1 g2 hz (by simp) g1).2]⟩, fun z hz => ⟨H z hz, ?_⟩,
        fun j c hc α hα => (cond_cell 3 j hc).elim fun m k => run (t := 3) j k.1.2.1 k.1.2.2 (by simp) (k.1.1.trans_eq (if_neg (by omega)).symm) l hα
          (by simp [val, fLin, fIv, fRest, fWhich, fSource, fKind, atom, fSign, hs.ne])⟩
      --> ⊢ |4 * π * test 3 G 0 π - G * (test 3 G (0 + 1) π - test 3 G (0 + 1) (-π))| ≤ 8
      · obtain ⟨h0, h1⟩ := H π (abs_of_pos pi_pos).le
        --> h0 : 0 ≤ test 3 G 0 π;  h1 : test 3 G 0 π ≤ 1 / 2
        have : |fOsc 3| = 1 := by simp [fOsc, fIv, apply_ite]
        grw [abs_sub, abs_of_nonneg (by positivity), abs_mul, abs_sub, lip_test _ _ h.1, lip_test _ _ h.1, abs_of_nonneg h.1, h.2, this, h1]; /-> ⊢ 4 * π * (1 / 2) + fTop * (1 / 6 + 1 / 6) ≤ 8 -/ linarith [pi_lt_d2]
      --> z : ℝ;  hz : |z| ≤ π
      --> ⊢ (z ^ 2 - G) * test 3 G 0 z - 2 * G * z * test 3 G (0 + 1) z + G ^ 2 * test 3 G (1 + 1) z ≤ goal z - goalMean G + 1e-16
      rw [test_stein]; by_cases h : fSide = 0 <;> simp [fOne, fOsc, fIv, goal, goalMean, h] <;> linarith }
end Trial
end Mag
end
end

section -- Walk.Bound
/-! A priori bounds on a step. -/
noncomputable section
namespace Mag.Walk
open MeasureTheory Numerics Finset
variable {X X' : Slots} {a b p i j k m n o : ℕ} {G : Ω → ℝ} {w : ℝ} {x y z : ℤ}

scoped notation:max X:max "⦃" f "⦄" => f  (Slots.x X 1) (Slots.x X 2) (Slots.x X 3) (Slots.x X 4) (Slots.x X 5) (Slots.x X 6) (Slots.x X 7) (Slots.x X 8)
  (Slots.y X 1) (Slots.y X 2) (Slots.y X 3) (Slots.y X 4) (Slots.y X 5) (Slots.y X 6) (Slots.y X 7) (Slots.y X 8)
  (Slots.z X 1) (Slots.z X 2) (Slots.z X 3) (Slots.z X 4) (Slots.z X 5) (Slots.z X 6) (Slots.z X 7) (Slots.z X 8)
 
def Slots.v (X : Slots) (i : ℕ) : V := ⟨get X.x i, get X.y i, get X.z i⟩
variable {v : ℕ}
def Slots.put (X : Slots) (v : ℕ) (e : V) : Slots := ⟨fun i => wPut i v e.x (X.x i), fun i => wPut i v e.y (X.y i), fun i => wPut i v e.z (X.z i)⟩
theorem v_put (X : Slots) (e) (h : 0 < v) (k : v ≤ 8) (i) : (X.put v e).v i = if i = v then e else X.v i := by
  have a (x X) : get (fun i => wPut i v x (X i)) i = if i = v then x else get X i := by
    unfold get wGet wPut; by_cases e : i = v
    --> e : i = v  ⊢ (long)
    · subst e; /-> e : V;  h : 0 < i;  k : i ≤ 8  ⊢ (long) -/ interval_cases i <;> rfl
    --> e : ¬i = v  ⊢ (long)
    · rw [if_neg e]; repeat refine ite_congr rfl (fun h => if_neg (h ▸ e)) fun _ => ?_
      --> x✝⁷ : ¬i = 1;  x✝⁶ : ¬i = 2;  x✝⁵ : ¬i = 3;  x✝⁴ : ¬i = 4;  x✝³ : ¬i = 5;  x✝² : ¬i = 6;  x✝¹ : ¬i = 7
      --> x✝ : ¬i = 8  ⊢ 0 = 0
      rfl
  simp only [Slots.v, Slots.put, a]; /-> ⊢ { x := if i = v then e.x else get X.x i, y := if i = v then e.y else get X.y i, z := if i = v then e.z else get X.z i } = if i = v then e else { x := get X.x i, y := get X.y i, z := get X.z i } -/ split <;> rfl
theorem Two.agree (h : Two p a b) (k : wHas a b v = 0) (E : ∀ i ≠ v, X'.v i = X.v i) (e : V) : X'⦃wPack a b⦄ = X⦃wPack a b⦄ ∧
    ∀ c, c = a ∨ c = b → X'⦃wEnds p c e.x e.y e.z⦄ = X⦃wEnds p c e.x e.y e.z⦄ ∧ ∀ n, X'⦃wBares p c n e.x e.y e.z⦄ = X⦃wBares p c n e.x e.y e.z⦄ := by
  simp only [Slots.v, V.mk.injEq, get] at E
  induction h <;> unfold wPack wEnds wBares; /-> k : wHas 0 b✝ v = 0  ⊢ (long) -/ simp
  --> a✝² : a✝³ % 16 ≠ 0;  a✝¹ : b✝ % 16 ≠ 0;  a✝ : Two p✝ (a✝³ / 16) (b✝ / 16);  k : wHas a✝³ b✝ v = 0
  --> ⊢ (long)
  rename_i ih; rw [wHas, if_neg (by omega)] at k; split_ifs at k with l
  --> l : ¬(a✝³ % 16 = v ∨ b✝ % 16 = v);  k : wHas (a✝³ / 16) (b✝ / 16) v = 0  ⊢ (long)
  have := ih k; simp at this l; /-> l : ¬a✝³ % 16 = v ∧ ¬b✝ % 16 = v  ⊢ (long) -/ simp [this, wCls, E _ l.1, E _ l.2]
theorem push_eq (m) (hi : 0 < i ∧ i < 16 ∧ j < 16) : wCount (wPush m i a) = wCount a + m ∧ X⦃wSum k (wPush m i a) (wPush m j b)⦄ = X⦃wSum k a b⦄ + m * wQ k X⦃wCls i j⦄ := by
  induction m <;> unfold wPush; /-> ⊢ wCount (if 0 = 0 then a else 16 * wPush (0 - 1) i a + i) = wCount a + 0 ∧ wSum k (if 0 = 0 then a else 16 * wPush (0 - 1) i a + i) (if 0 = 0 then b else 16 * wPush (0 - 1) j b + j) (X.x 1) (X.x 2) (X.x 3) (X.x 4) (X.x 5) (X.x 6) (X.x 7) (X.x 8) (X.y 1) (X.y 2) (X.y 3) (X.y 4) (X.y 5) (X.y 6) (X.y 7) (X.y 8) (X.z 1) (X.z 2) (X.z 3) (X.z 4) (X.z 5) (X.z 6) (X.z 7) (X.z 8) = … + 0 * … -/ simp
  rw [wCount, wSum]; simp [*, hi.1.ne', Nat.mul_add_div, Nat.div_eq_of_lt, Nat.mod_eq_of_lt]; grind

def ex (z : ℤ) := Real.exp (Real.log 2 * (z / 64))
theorem ex_add (x y) : ex (x + y) = ex x * ex y := by simp [ex, add_div, mul_add, Real.exp_add]
theorem lg_ex (n) : wLg n = ex (n - 32768) := by simp [ex, wLg]
scoped macro_rules | `(tactic| gcongr_discharger) => `(tactic| (unfold ex; first | positivity | pos))
@[gcongr] theorem ex_le : ex x ≤ ex y ↔ x ≤ y := by simp [ex, Real.log_pos, div_le_div_iff_of_pos_right]
theorem log_defs : (∀ a b, wMul a b = a + b - 32768) ∧ (∀ a b, wDiv a b = 32768 + a - b) ∧ (∀ a n, wPw a n = 32768 + n * a - 32768 * n) ∧
    ∀ m p v, wNorm m p v = 32768 + v / 16 - (32768 * p + m * wLam (v % 16)) := by unfold wMul wDiv wPw wNorm; /-> ⊢ (∀ (a b : ℕ), a + b - 32768 = a + b - 32768) ∧ (∀ (a b : ℕ), 32768 + a - b = 32768 + a - b) ∧ (∀ (a n : ℕ), 32768 + n * a - 32768 * n = 32768 + n * a - 32768 * n) ∧ ∀ (m p v : ℕ), … = 32768 + v / 16 - (32768 * p + m * wLam (v % 16)) -/ simp
scoped macro "logs" : tactic => `(tactic| (simp -failIfUnchanged only [lg_ex, ← ex_add, ex_le, log_defs] <;> omega))
seal ex wLg wMul wAdd
theorem ex_sum (h : w + wLg m ≤ wLg n) (k : x + n ≤ z + 32768 ∧ y + n ≤ z + m) (p : 0 ≤ w := by pos) : ex y + w * ex x ≤ ex z := by
  have : wLg n * ex (z + 32768 - n) ≤ ex z := by logs
  grw [← this, ← h, add_mul, add_comm]; /-> ⊢ w * ex x + ex y ≤ w * ex (z + 32768 - ↑n) + wLg m * ex (z + 32768 - ↑n) -/ with_reducible gcongr <;> logs
variable [Fact Walk.Base.Facts] [F : Fact Walk.Step.Facts]
theorem ex_two (e : wAdd m n = a) (k : x + a ≤ z + m ∧ y + a ≤ z + n) : ex x + ex y ≤ ex z := by
  grw [← ex_sum (x := y + 32768 - n) (y := x) (z := z) ((add_comm ..).trans_le (lg_add m n)) (by omega)]; /-> ⊢ ex x + ex y ≤ ex x + wLg n * ex (y + 32768 - ↑n) -/ with_reducible gcongr; /-> ⊢ ex y ≤ wLg n * ex (y + 32768 - ↑n) -/ logs
@[gcongr] theorem add_mono (h : a ≤ m) (k : b ≤ n) : wAdd a b ≤ wAdd m n := by
  have c (a b) : wAdd a b = wAdd b a := by simp only [wAdd, lDist, max_comm, min_comm]
  have this (a) : Monotone (wAdd a) := monotone_nat_of_le_succ fun b => by
    --> h : a✝ ≤ m;  k : b✝ ≤ n  ⊢ wAdd a b ≤ wAdd a (b + 1)
    have x := F.1.2.2.1 (b - a); have y := F.1.2.2.1 (a - b - 1); unfold wAdd lDist; clear c; /-> x : b - a < 1023 → wLse (b - a + 1) ≤ wLse (b - a) ∧ wLse (b - a) ≤ wLse (b - a + 1) + 1;  y : a - b - 1 < 1023 → wLse (a - b - 1 + 1) ≤ wLse (a - b - 1) ∧ wLse (a - b - 1) ≤ wLse (a - b - 1 + 1) + 1  ⊢ max a b + wLse (min (max a b - min a b) 1023) ≤ max a (b + 1) + wLse (min (max a (b + 1) - min a (b + 1)) 1023) -/ grind
  exact (this a k).trans (by rw [c, c m]; /-> ⊢ wAdd n a ≤ wAdd n m -/ exact this n h)

variable [Law] [N : Norms]
theorem level_spec (X m a b) : let v := X⦃wLevel m a b⦄; (2 ≤ v % 16 ∧ v % 16 < 15 ∧ v / 16 = X⦃wSum (v % 16) a b⦄) ∧
    LpLe Pr (mono X.pos a b) (m / 4) (ex ((v / 16 : ℕ) - 32768 * wCount a - (m * wLam (v % 16) : ℕ))) := by
  let S k := X⦃wSum k a b⦄
  obtain ⟨L, P, s, e, q⟩ : ∃ L : List (ℕ × (Ω → ℝ)), (∀ x ∈ L, Prof x.1 x.2) ∧ (∀ j, X⦃wSum j a b⦄ = (L.map (wQ j ·.1)).sum) ∧ (∀ ω, mono X.pos a b ω = (L.map (·.2 ω)).prod) ∧
      ∀ k, (L.map fun x => wLg (wQ k x.1)).prod = ex (X⦃wSum k a b⦄ - 32768 * wCount a) := by
    clear S; induction a, b using mono.induct <;> unfold mono wSum wCount; exact ⟨[], by simp [ex]⟩
    --> h✝ : ¬a✝ = 0  ⊢ (long)
    rename_i a b h ih; have ⟨L, P, s, e, q⟩ := ih
    --> h : ¬a = 0;  L : List (ℕ × (Ω → ℝ));  P : ∀ x ∈ L, Prof x.1 x.2
    --> s : ∀ (j : ℕ), wSum j (a / 16) (b / 16) (X.x 1) (X.x 2) (X.x 3) (X.x 4) (X.x 5) (X.x 6) (X.x 7) (X.x 8) (X.y 1) (X.y 2) (X.y 3) (X.y 4) (X.y 5) (X.y 6) (X.y 7) (X.y 8) (X.z 1) (X.z 2) (X.z 3) (X.z 4) (X.z 5) (X.z 6) (X.z 7) (X.z 8) = (List.map (fun x => wQ j x.1) L).sum
    --> e : ∀ (ω : Ω), mono X.pos (a / 16) (b / 16) ω = (List.map (fun x => x.2 ω) L).prod
    --> q : ∀ (k : ℕ), (List.map (fun x => wLg (wQ k x.1)) L).prod = ex (↑(wSum k (a / 16) (b / 16) (X.x 1) (X.x 2) (X.x 3) (X.x 4) (X.x 5) (X.x 6) (X.x 7) (X.x 8) (X.y 1) (X.y 2) (X.y 3) (X.y 4) (X.y 5) (X.y 6) (X.y 7) (X.y 8) (X.z 1) (X.z 2) (X.z 3) (X.z 4) (X.z 5) (X.z 6) (X.z 7) (X.z 8)) - 32768 * ↑(wCount (a / 16)))
    --> ⊢ (long)
    refine ⟨(X⦃wCls (a % 16) (b % 16)⦄, _) :: L, List.forall_mem_cons.2 ⟨N.prof (X.v (b % 16)) (X.v (a % 16)), P⟩, by simp [h, s], fun ω => ?_, fun k => ?_⟩
    --> ω : Ω  ⊢ (long)
    · rw [if_neg h, e, ZZ, Z_symm]; rfl
    --> k : ℕ  ⊢ (long)
    · rw [List.map_cons, List.prod_cons, q, lg_ex, ← ex_add]; simp [h]; ring_nf
  suffices ∀ f k, k + f = 14 ∧ 2 ≤ k ∧ (k = 2 ∨ S (k - 1) + m * wLam k ≤ S k + m * wLam (k - 1)) →
      ∃ j, X⦃wPeak m f (S k) a b⦄ = 16 * S j + j ∧ 2 ≤ j ∧ j < 15 ∧ LpLe Pr (mono X.pos a b) (m / 4) (ex (S j - 32768 * wCount a - (m * wLam j : ℕ))) by
    obtain ⟨j, (e : X⦃wLevel m a b⦄ = _), x, y, z⟩ := this 12 2 (by omega)
    --> j : ℕ
    --> e : wLevel m a b (X.x 1) (X.x 2) (X.x 3) (X.x 4) (X.x 5) (X.x 6) (X.x 7) (X.x 8) (X.y 1) (X.y 2) (X.y 3) (X.y 4) (X.y 5) (X.y 6) (X.y 7) (X.y 8) (X.z 1) (X.z 2) (X.z 3) (X.z 4) (X.z 5) (X.z 6) (X.z 7) (X.z 8) = 16 * S j + j
    --> x : 2 ≤ j;  y : j < 15
    --> z : LpLe Pr (mono X.pos a b) (↑m / 4) (ex (↑(S j) - 32768 * ↑(wCount a) - ↑(m * wLam j)))
    intro v; rw [show v % 16 = j by omega, show v / 16 = S j by omega]; /-> v : ℕ  ⊢ (2 ≤ j ∧ j < 15 ∧ S j = wSum j a b (X.x 1) (X.x 2) (X.x 3) (X.x 4) (X.x 5) (X.x 6) (X.x 7) (X.x 8) (X.y 1) (X.y 2) (X.y 3) (X.y 4) (X.y 5) (X.y 6) (X.y 7) (X.y 8) (X.z 1) (X.z 2) (X.z 3) (X.z 4) (X.z 5) (X.z 6) (X.z 7) (X.z 8)) ∧ LpLe Pr (mono X.pos a b) (↑m / 4) (ex (↑(S j) - 32768 * ↑(wCount a) - ↑(m * wLam j))) -/ exact ⟨⟨x, y, rfl⟩, z⟩
  intro f; induction f using Nat.strong_induction_on with | _ f ih =>
  --> f : ℕ  ⊢ (long)
  intro k h; rw [wPeak, show 15 - f = k + 1 by omega, show 14 - f = k by omega]; simp only [S] at *; split; swap; /-> k : ℕ  ⊢ (long) -/ refine ih (f - 1) (by omega) (k + 1) (by simp; omega)
  --> k : ℕ  ⊢ (long)
  refine ⟨k, rfl, h.2.1, by omega, ((N.holder L _ k m P s h.2.1 (by omega) h.2.2 (by omega)).congr e).le ?_⟩
  --> ⊢ (List.map (fun x => wLg (wQ k x.1)) L).prod / wLg (32768 + m * wLam k) ≤ ex (↑(wSum k a b (X.x 1) (X.x 2) (X.x 3) (X.x 4) (X.x 5) (X.x 6) (X.x 7) (X.x 8) (X.y 1) (X.y 2) (X.y 3) (X.y 4) (X.y 5) (X.y 6) (X.y 7) (X.y 8) (X.z 1) (X.z 2) (X.z 3) (X.z 4) (X.z 5) (X.z 6) (X.z 7) (X.z 8)) - 32768 * ↑(wCount a) - ↑(m * wLam k))
  rw [q, div_le_iff₀ (lg_pos _)];  /-> ⊢ ex (… - 32768 * ↑(wCount a)) ≤ ex (↑(wSum k a b (X.x 1) (X.x 2) (X.x 3) (X.x 4) (X.x 5) (X.x 6) (X.x 7) (X.x 8) (X.y 1) (X.y 2) (X.y 3) (X.y 4) (X.y 5) (X.y 6) (X.y 7) (X.y 8) (X.z 1) (X.z 2) (X.z 3) (X.z 4) (X.z 5) (X.z 6) (X.z 7) (X.z 8)) - 32768 * ↑(wCount a) - ↑(m * wLam k)) * wLg (32768 + m * wLam k) -/ logs
theorem pack_eq (X) (h : a ≠ 0) : X⦃wPack a b⦄ % 512 = X⦃wCls (a % 16) (b % 16)⦄ ∧ X⦃wPack a b⦄ / 512 = X⦃wPack (a / 16) (b / 16)⦄ := by
  have : X⦃wCls (a % 16) (b % 16)⦄ < 512 := N.pair_lt (X.v _) (X.v _)
  rw [wPack, if_neg h]; omega
theorem ends_eq (X) (e : V) : X⦃wEnds (p + 1) a e.x e.y e.z⦄ % 512 = (X.v (a % 16)).pair e ∧ X⦃wEnds (p + 1) a e.x e.y e.z⦄ / 512 = X⦃wEnds p (a / 16) e.x e.y e.z⦄ := by
  have := N.pair_lt (X.v (a % 16)) e
  --> this : (X.v (a % 16)).pair e < 512
  rw [wEnds, if_neg nofun]; simp only [V.pair, Slots.v, get, Nat.add_sub_cancel] at *; /-> this : wPair (wGet (a % 16) (X.x 1) (X.x 2) (X.x 3) (X.x 4) (X.x 5) (X.x 6) (X.x 7) (X.x 8)) (wGet (a % 16) (X.y 1) (X.y 2) (X.y 3) (X.y 4) (X.y 5) (X.y 6) (X.y 7) (X.y 8)) (wGet (a % 16) (X.z 1) (X.z 2) (X.z 3) (X.z 4) (X.z 5) (X.z 6) (X.z 7) (X.z 8)) e.x e.y e.z < 512  ⊢ (long) -/ omega
theorem Two.sup (T : Two p a b) (X) {e : V} (he : e.x % 4 < 3) (hk : k < 15) (k1 : k ≠ 1) (j s) (f : ℕ → ℕ → ℕ)
    (H : ∀ p a, f (p + 1) a / 512 = f p (a / 16) ∧ (s = 0 ∨ wG k ((X.v (a % 16)).pair e) ≤ wG k (f (p + 1) a % 512))) :
    wRest p 0 k j X⦃wPack a b⦄ X⦃wEnds p a e.x e.y e.z⦄ X⦃wEnds p b e.x e.y e.z⦄ ≤ wRest p (s + 1) k j X⦃wPack a b⦄ (f p a) (f p b) := by
  induction T generalizing j <;> unfold wRest; simp
  --> a✝² : a✝³ % 16 ≠ 0;  a✝¹ : b✝ % 16 ≠ 0;  a✝ : Two p✝ (a✝³ / 16) (b✝ / 16)  ⊢ (long)
  rename_i p a b h _ _ ih; have : _ ≤ _ + wS k X⦃wCls (a % 16) (b % 16)⦄ := N.sup (X.v _) (X.v _) e he k hk k1; have x := (H p a).2; have y := (H p b).2
  --> h : a % 16 ≠ 0;  a✝¹ : b % 16 ≠ 0;  a✝ : Two p (a / 16) (b / 16)
  --> this : wG k ((X.v (b % 16)).pair e) + wG k ((X.v (a % 16)).pair e) ≤ 32768 + wS k (wCls (a % 16) (b % 16) (X.x 1) (X.x 2) (X.x 3) (X.x 4) (X.x 5) (X.x 6) (X.x 7) (X.x 8) (X.y 1) (X.y 2) (X.y 3) (X.y 4) (X.y 5) (X.y 6) (X.y 7) (X.y 8) (X.z 1) (X.z 2) (X.z 3) (X.z 4) (X.z 5) (X.z 6) (X.z 7) (X.z 8))
  --> x : s = 0 ∨ wG k ((X.v (a % 16)).pair e) ≤ wG k (f (p + 1) a % 512)
  --> y : s = 0 ∨ wG k ((X.v (b % 16)).pair e) ≤ wG k (f (p + 1) b % 512)  ⊢ (long)
  simp [ends_eq, pack_eq X (a := a) (by omega), wSplit, log_defs, H]; gcongr; apply ih; (split <;> omega); apply ih

variable [R : Rule.Spec]
def worth (o : ℕ) (w : ℝ) (G : Ω → ℝ) := if o = 0 then w * ∫ ω, G ω ∂Pr else |w| * ∫ ω, |G ω| ∂Pr
theorem worth_le : worth o w G ≤ |w| * ∫ ω, |G ω| ∂Pr := by unfold worth; split; grw [← abs_integral_le_integral_abs, ← abs_mul, ← le_abs_self]; /-> h✝ : ¬o = 0  ⊢ |w| * ∫ (ω : Ω), |G ω| ∂Pr ≤ |w| * ∫ (ω : Ω), |G ω| ∂Pr -/ rfl
theorem mul_worth {σ} (h : 0 ≤ σ) : σ * worth o w G = worth o (σ * w) G := by simp [worth, abs_of_nonneg h, mul_assoc]
theorem vert_le {e : Pt} (hj : j < 7) (h : BM G) (he : e.2 % 4 < 3) :
    w * ∫ ω, G ω * Rule.vert wRule j (bond e) ω ∂Pr ≤ ∑ i ∈ range (wDeg j + 2), worth (if i < wDeg j then 0 else 1) (w * wPhi j i) fun ω => ZZ e e ω ^ wLoops j i * G ω := by
  rw [sum_range_add, sum_congr rfl fun i h => by simp only [wPhi, wLoops, mem_range.1 h, mem_range_le h]; /-> i : ℕ;  h : i ∈ range (wDeg j)  ⊢ (worth (if True then 0 else 1) (w * if True then vPhi j i else wRem j (min 1 (i - wDeg j))) fun ω => (ZZ e e ω ^ if True then i else 0) * G ω) = ?m.87 i -/ rfl]
  --> ⊢ … ≤ (∑ i ∈ range (wDeg j), worth (if True then 0 else 1) (w * if True then vPhi j i else wRem j (min 1 (i - wDeg j))) fun ω => (ZZ e e ω ^ if True then i else 0) * G ω) + ∑ x ∈ range 2, worth (if wDeg j + x < wDeg j then 0 else 1) (w * wPhi j (wDeg j + x)) fun ω => ZZ e e ω ^ wLoops j (wDeg j + x) * G ω
  simp [sum_range_succ, worth, wPhi, wLoops]; simp only [← integral_const_mul]
  --> ⊢ ∫ (a : Ω), w * (G a * Rule.vert wRule j (bond e) a) ∂Pr ≤ ∑ x ∈ range (wDeg j), ∫ (a : Ω), w * vPhi j x * (ZZ e e a ^ x * G a) ∂Pr + (∫ (a : Ω), |w| * |wRem j 0| * (|ZZ e e a| ^ wDeg j * |G a|) ∂Pr + ∫ (a : Ω), |w| * |wRem j 1| * |G a| ∂Pr)
  rw [← integral_finset_sum _ (by bm), ← integral_add (by bm) (by bm), ← integral_add (by bm) (by bm)]; refine integral_mono (by bm) (by bm) fun ω => ?_
  --> ω : Ω
  --> ⊢ w * (G ω * Rule.vert wRule j (bond e) ω) ≤ ∑ i ∈ range (wDeg j), w * vPhi j i * (ZZ e e ω ^ i * G ω) + (|w| * |wRem j 0| * (|ZZ e e ω| ^ wDeg j * |G ω|) + |w| * |wRem j 1| * |G ω|)
  have ⟨a, b, c, _, d, p, B, A⟩ := F.1.1 j hj _ (ω (bond e)).2
  --> a : wRule < vR;  b : j < vJ;  c : wDeg j < vM;  left✝ : 0 < wDeg j ∧ wDeg j < 9;  d : 99 ≤ vD (wDeg j)
  --> p : vP wRule j (wDeg j) = wDeg j;  B : vB wRule j (wDeg j) ↑(ω (bond e)) ≤ wRem j 0
  --> A : vA wRule j (wDeg j) ↑(ω (bond e)) ≤ wRem j 1
  have r := R.rem (bond e) ω _ a j b _ c (le_trans (abs_le.2 ⟨le_trans ?_ ((inRange_env ω).le_Zb _), ((inRange_env ω).Zb_le _).trans ?_⟩) d)
  --> r : |Rule.vert wRule j (bond e) ω - ∑ i ∈ range (vK wRule - j), vPhi j i * Zb (env ω) (bond e) (bond e) ^ i| ≤ vA wRule j (wDeg j) ↑(ω (bond e)) + vB wRule j (wDeg j) ↑(ω (bond e)) * |Zb (env ω) (bond e) (bond e)| ^ vP wRule j (wDeg j)
  · grw [p, A, B, Zb, ← vec_bond he, ← ZZ, le_abs_self (wRem j 0), le_abs_self (wRem j 1)] at r
    --> r : |Rule.vert wRule j (bond e) ω - ∑ i ∈ range (vK wRule - j), vPhi j i * ZZ e e ω ^ i| ≤ |wRem j 1| + |wRem j 0| * |ZZ e e ω| ^ wDeg j
    have := le_of_abs_le ((abs_mul ..).trans_le (mul_le_mul_of_nonneg_right r (abs_nonneg (w * G ω))))
    --> this : (Rule.vert wRule j (bond e) ω - ∑ i ∈ range (vK wRule - j), vPhi j i * ZZ e e ω ^ i) * (w * G ω) ≤ (|wRem j 1| + |wRem j 0| * |ZZ e e ω| ^ wDeg j) * |w * G ω|
    simp only [sub_mul, sum_mul, mul_assoc, mul_left_comm _ w, abs_mul] at this ⊢; rw [← wDeg] at this; rw [← mul_sum]; /-> this : w * (Rule.vert wRule j (bond e) ω * G ω - ∑ x ∈ range (wDeg j), vPhi j x * (ZZ e e ω ^ x * G ω)) ≤ … * (|w| * |G ω|)  ⊢ … ≤ w * ∑ i ∈ range (wDeg j), vPhi j i * (ZZ e e ω ^ i * G ω) + (|w| * (|wRem j 0| * (|ZZ e e ω| ^ wDeg j * |G ω|)) + |w| * (|wRem j 1| * |G ω|)) -/ linarith
  --> ⊢ -99 ≤ 2 * mLo / ((1 - 2 * mLo) * (1 + mLo))
  · have := mLo_nonpos; have := le_mLo; /-> this✝ : mLo ≤ 0;  this : -0.49 ≤ mLo -/ rw [le_div_iff₀] <;> nlinarith
  --> ⊢ 2 * mHi / ((1 - 2 * mHi) * (1 + mHi)) ≤ 99
  · have := mHi_nonneg; have := mHi_le; /-> this✝ : 0 ≤ mHi;  this : mHi ≤ 0.49 -/ rw [div_le_iff₀] <;> nlinarith
theorem deg_mem (hj : j < 7) : 0 < wDeg j ∧ wDeg j < 9 := (F.1.1 j hj 0 mN_pos).2.2.2.1
theorem Wt.coef (hj : j < 7) (hi : i < 10) : Wt (wCoef j i) (wPhi j i) := .exact ((F.1.2.1 j hj i hi).trans (by norm_num))
end Walk
end Mag
end
end

section -- Walk.Same
/-! The functions of Fast.py equal their models. -/
namespace Mag.Walk.Fast
open Numerics
set_option maxHeartbeats 300000
theorem dist (x y) : x + y - 2 * min x y = lDist x y := by unfold lDist; /-> ⊢ x + y - 2 * min x y = max x y - min x y -/ omega
theorem add : wAddF = wAdd := by ext x y; /-> x y : ℕ  ⊢ wAddF x y = wAdd x y -/ simp only [wAddF, wAdd, wLse, show (1023 + x + y - 2 * max x y) % 1024 = 1023 - min (lDist x y) 1023 by unfold lDist; omega, pow_succ, pow_zero, one_mul, mul_assoc]
theorem len : wLenF = wLen := by unfold wLenF wLen lLen; /-> ⊢ (fun p q r x y z => max (x / 4 + p / 4 - 2 * min (x / 4) (p / 4)) (max (y + q - 2 * min y q) (z + r - 2 * min z r))) = fun p q r x y z => max (lDist (x / 4) (p / 4)) (max (lDist y q) (lDist z r)) -/ simp only [dist]
theorem near (T : ℕ → ℕ → ℕ → ℕ) (p q r x y z s) : (if max ((x + 96 + p % 4 - p) / 4) (max (y + 24 - q) (z + 24 - r)) < 48 ∧ 0 < min ((x + 96 + p % 4 - p) / 4) (min (y + 24 - q) (z + 24 - r))
    then T (z + 24 - r - 1) (y + 24 - q - 1) (x + 96 + p % 4 - p - 4) else s) = if wLen p q r x y z < 24 then T (z + 23 - r) (y + 23 - q) (x + 92 + p % 4 - p) else s := by
  have h (x y) : lDist x y < 24 ↔ x + 24 - y < 48 ∧ 0 < x + 24 - y := by unfold lDist; /-> ⊢ max x y - min x y < 24 ↔ x + 24 - y < 48 ∧ 0 < x + 24 - y -/ omega
  refine if_congr ?_ (by congr 1 <;> omega) rfl
  --> ⊢ … ↔ wLen p q r x y z < 24
  simp only [wLen, lLen, max_lt_iff, lt_min_iff, h, show (x + 96 + p % 4 - p) / 4 = x / 4 + 24 - p / 4 by omega]; /-> ⊢ (x / 4 + 24 - p / 4 < 48 ∧ y + 24 - q < 48 ∧ z + 24 - r < 48) ∧ 0 < x / 4 + 24 - p / 4 ∧ 0 < y + 24 - q ∧ 0 < z + 24 - r ↔ (x / 4 + 24 - p / 4 < 48 ∧ 0 < x / 4 + 24 - p / 4) ∧ (y + 24 - q < 48 ∧ 0 < y + 24 - q) ∧ z + 24 - r < 48 ∧ 0 < z + 24 - r -/ tauto
theorem pair : wPairF = wPair := by
  ext; simp only [wPairF, near, wPair]; refine ite_congr rfl (fun _ => rfl) fun h => ?_
  --> x✝⁵ x✝⁴ x✝³ x✝² x✝¹ x✝ : ℕ;  h : ¬wLen x✝⁵ x✝⁴ x✝³ x✝² x✝¹ x✝ < 24
  --> ⊢ wRemote x✝⁵ x✝⁴ x✝³ x✝² x✝¹ x✝ = if wLen x✝⁵ x✝⁴ x✝³ x✝² x✝¹ x✝ < 1048576 then wRing (x✝⁵ % 4 / 3 + x✝² % 4 / 3) (wRingKey (wSquare x✝⁵ x✝⁴ x✝³ x✝² x✝¹ x✝)) else wFar (x✝⁵ % 4 / 3 + x✝² % 4 / 3) (wBand (wLen x✝⁵ x✝⁴ x✝³ x✝² x✝¹ x✝))
  simp only [wRemote, dist]; rfl
theorem bare : wBareF = wBare := by ext; /-> x✝⁵ x✝⁴ x✝³ x✝² x✝¹ x✝ : ℕ  ⊢ wBareF x✝⁵ x✝⁴ x✝³ x✝² x✝¹ x✝ = wBare x✝⁵ x✝⁴ x✝³ x✝² x✝¹ x✝ -/ exact near ..
theorem cell : wCellOfF = wCellOf := by ext; simp only [wCellOfF, dist]; /-> x✝⁸ x✝⁷ x✝⁶ x✝⁵ x✝⁴ x✝³ x✝² x✝¹ x✝ : ℕ  ⊢ (if max (lDist (x✝² / 4) (x✝⁸ / 4)) (max (lDist x✝¹ x✝⁷) (lDist x✝ x✝⁶)) < 7 then wRank (x✝⁸ % 4) ((((x✝ + 6 - x✝⁶) * 13 + (x✝¹ + 6 - x✝⁷)) * 13 + (x✝² / 4 + 6 - x✝⁸ / 4)) * 3 + x✝² % 4) else wCellOf x✝⁸ x✝⁷ x✝⁶ x✝⁵ x✝⁴ x✝³ x✝² x✝¹ x✝) = wCellOf x✝⁸ x✝⁷ x✝⁶ x✝⁵ x✝⁴ x✝³ x✝² x✝¹ x✝ -/ exact ite_eq_right_iff.2 fun h => (if_pos h).symm
theorem both (r g) : wBoth r g / 4096 = wCum r g ∧ wBoth r g % 4096 = min (wSize r g) 4095 := by rw [wBoth]; /-> ⊢ (4096 * wCum r g + min (wSize r g) 4095) / 4096 = wCum r g ∧ (4096 * wCum r g + min (wSize r g) 4095) % 4096 = min (wSize r g) 4095 -/ omega
theorem cum : wCumF = wCum := by ext r g; rw [wCumF]; split_ifs with h h; rw [wCum, if_pos h]; rw [h, wWhole]; /-> r g : ℕ;  h✝ : ¬g = 0;  h : ¬g = wN  ⊢ wBoth r g / 4096 = wCum r g -/ exact (both ..).1
theorem size : wSizeF = wSize := by ext; simp only [wSizeF, both]; /-> x✝¹ x✝ : ℕ  ⊢ (if min (wSize x✝¹ x✝) 4095 < 4095 then min (wSize x✝¹ x✝) 4095 else wSize x✝¹ x✝) = wSize x✝¹ x✝ -/ split <;> omega
theorem seek : wSeekF = wSeek := by ext; /-> x✝³ x✝² x✝¹ x✝ : ℕ  ⊢ wSeekF x✝³ x✝² x✝¹ x✝ = wSeek x✝³ x✝² x✝¹ x✝ -/ fun_induction wSeek <;> rw [wSeekF] <;> simp only [both, *, ↓reduceIte]
theorem cls : wClsF = wCls := by unfold wClsF; rw [pair]; rfl
theorem pack : wPackF = wPack := by ext a b; rw [wPack, wPack.eq_def (a / 16), wPack.eq_def (a / 16 / 16), wPack.eq_def (a / 16 / 16 / 16), wPackF, pair]; /-> a b x✝²³ x✝²² x✝²¹ x✝²⁰ x✝¹⁹ x✝¹⁸ x✝¹⁷ x✝¹⁶ x✝¹⁵ x✝¹⁴ x✝¹³ x✝¹² x✝¹¹ x✝¹⁰ x✝⁹ x✝⁸ x✝⁷ x✝⁶ x✝⁵ x✝⁴ x✝³ x✝² x✝¹ x✝ : ℕ  ⊢ (long) -/ rfl
theorem ends : wEndsF = wEnds := by ext p; rw [wEnds, wEnds.eq_def (p - 1), wEnds.eq_def (p - 1 - 1), wEnds.eq_def (p - 1 - 1 - 1), wEndsF, pair]; /-> p x✝²⁷ x✝²⁶ x✝²⁵ x✝²⁴ x✝²³ x✝²² x✝²¹ x✝²⁰ x✝¹⁹ x✝¹⁸ x✝¹⁷ x✝¹⁶ x✝¹⁵ x✝¹⁴ x✝¹³ x✝¹² x✝¹¹ x✝¹⁰ x✝⁹ x✝⁸ x✝⁷ x✝⁶ x✝⁵ x✝⁴ x✝³ x✝² x✝¹ x✝ : ℕ  ⊢ (long) -/ rfl
theorem away : wAwayF = wAway := by ext p; rw [wAway, wAway.eq_def (p - 1), wAway.eq_def (p - 1 - 1), wAway.eq_def (p - 1 - 1 - 1), wAwayF]; simp -zeta only [dist, wBeyond, ite_self]; /-> p x✝²⁹ x✝²⁸ x✝²⁷ x✝²⁶ x✝²⁵ x✝²⁴ x✝²³ x✝²² x✝²¹ x✝²⁰ x✝¹⁹ x✝¹⁸ x✝¹⁷ x✝¹⁶ x✝¹⁵ x✝¹⁴ x✝¹³ x✝¹² x✝¹¹ x✝¹⁰ x✝⁹ x✝⁸ x✝⁷ x✝⁶ x✝⁵ x✝⁴ x✝³ x✝² x✝¹ x✝ : ℕ  ⊢ (long) -/ rfl
theorem slots {f g : SlotFn} (h : ∀ X, X⦃f⦄ = X⦃g⦄) : f = g := by
  ext a b c d e i j k l m n o p q r s t u v w x y z A; /-> a b c d e i j k l m n o p q r s t u v w x y z A : ℕ  ⊢ f a b c d e i j k l m n o p q r s t u v w x y z A = g a b c d e i j k l m n o p q r s t u v w x y z A -/ exact h ⟨([0, a, b, c, d, e, i, j, k].getD · 0), ([0, l, m, n, o, p, q, r, s].getD · 0), ([0, t, u, v, w, x, y, z, A].getD · 0)⟩
theorem get_eq (x : ℕ → ℕ) (i) : (if i = 1 then x 1 else if i = 2 then x 2 else if i = 3 then x 3 else if i = 4 then x 4 else if i = 5 then x 5 else if i = 6 then x 6 else
  if i = 7 then x 7 else if i = 8 then x 8 else 0) = get x i := by rw [get, wGet]
theorem bares : wBaresF = wBares := by
  ext p a n x y z : 6; refine slots fun X => ?_
  --> p a n x y z : ℕ;  X : Slots  ⊢ (long)
  induction p generalizing a n <;> rw [wBaresF, wBares]; simp
  rename_i p h; rcases p with _ | p <;> simp [bare, get_eq, get, h, wBares.eq_def 0, show ∀ p, ¬p + 1 + 1 < 2 by omega]
theorem rest : wRestF = wRest := by
  ext p : 1; induction p <;> ext s k j cs ca cb <;> rw [wRestF, wRest]; /-> s k j cs ca cb : ℕ  ⊢ (long) -/ simp only [↓reduceIte]
  --> n✝ : ℕ;  a✝ : wRestF n✝ = wRest n✝;  s k j cs ca cb : ℕ  ⊢ (long)
  rename_i p h; simp only [Nat.add_one_ne_zero, if_false, Nat.add_sub_cancel]; rw [h, add]
  --> p : ℕ;  h : wRestF p = wRest p  ⊢ (long)
  have S (cs ca cb) : wSplit s k cs ca cb = let g := if s = 1 then wS k (cs % 512) else wMul (wG k (ca % 512)) (wG k (cb % 512)); if s = 0 then g else min (wS k (cs % 512)) g := by
    rcases s with _ | _ | s <;> simp [wSplit]
  have R (p) := wRest.eq_def (p + 1); have W (c) := And.intro (wQ.eq_1 k c) (And.intro (wG.eq_1 k c) (wS.eq_1 k c))
  --> R : ∀ (p s k j cs ca cb : ℕ), wRest (p + 1) s k j cs ca cb = if p + 1 = 0 then wVertex (7 * k + j) else wAdd (wMul (wQ k (cs % 512)) (wRest (p + 1 - 1) s k j (cs / 512) (ca / 512) (cb / 512))) (wMul (wSplit s k cs ca cb) (wRest (p + 1 - 1) s k (j + 1) (cs / 512) (ca / 512) (cb / 512)))
  --> W : ∀ (c : ℕ), wQ k c = wWord (16 * c + k) % 65536 ∧ wG k c = wWord (16 * c + k) / 65536 % 65536 ∧ wS k c = wWord (16 * c + k) / 4294967296
  --> ⊢ (long)
  split_ifs with e e e <;> (try with_reducible rfl) <;> cases e
  --> h : wRestF 0 = wRest 0
  --> ⊢ wRest1 s k j cs ca cb = wAdd (wMul (wQ k (cs % 512)) (wRest 0 s k j (cs / 512) (ca / 512) (cb / 512))) (wMul (wSplit s k cs ca cb) (wRest 0 s k (j + 1) (cs / 512) (ca / 512) (cb / 512)))
  all_goals simp only [↓R, wRest.eq_def 0, Nat.add_one_ne_zero, ↓reduceIte, ↓Nat.add_sub_cancel, S, wRest1, wRest2, wRest3, add, W, log_defs]
theorem sup : wSupF = wSup := by unfold wSupF wSup; /-> ⊢ (fun p k cs => if p = 1 ∧ cs < 512 then wSups cs k else if p = 2 then wSups (512 + cs) k else wRestF p 1 k 0 cs 0 0) = fun p k cs => if p = 1 ∧ cs < 512 then wSups cs k else if p = 2 then wSups (512 + cs) k else wRest p 1 k 0 cs 0 0 -/ rw [rest]
theorem level [Law] [Norms] [Fact Walk.Base.Facts] [Fact Walk.Step.Facts] : wLevelF = wLevel := by
  ext m a b : 3; refine slots fun X => ite_eq_right_iff.2 fun h => ?_
  --> m a b : ℕ;  X : Slots;  h : a < 268435456  ⊢ (long)
  have S (k) : wSumOf k a X⦃wPack a b⦄ = X⦃wSum k a b⦄ := by
    have this {a b c r} (e : c = X⦃wPack a b⦄) (h : c / 512 = X⦃wPack (a / 16) (b / 16)⦄ → r = X⦃wSum k (a / 16) (b / 16)⦄) : (if a = 0 then 0 else wQ k (c % 512) + r) = X⦃wSum k a b⦄ := by
      subst e; rw [wSum]; split; rfl; /-> h : wPack a b (X.x 1) (X.x 2) (X.x 3) (X.x 4) (X.x 5) (X.x 6) (X.x 7) (X.x 8) (X.y 1) (X.y 2) (X.y 3) (X.y 4) (X.y 5) (X.y 6) (X.y 7) (X.y 8) (X.z 1) (X.z 2) (X.z 3) (X.z 4) (X.z 5) (X.z 6) (X.z 7) (X.z 8) / 512 = … → …;  h✝ : ¬a = 0  ⊢ (long) -/ rw [h (pack_eq X ‹_›).2, (pack_eq X ‹_›).1]
    unfold wQ at this; rw [wSumOf]; refine this rfl ?_; iterate 6 refine fun e => this e ?_
    --> this : ∀ {a b c r : ℕ}, … → … → (if a = 0 then 0 else wWord (16 * (c % 512) + k) % 65536 + r) = …
    --> ⊢ (long)
    rw [wSum, if_pos (by omega)]; exact fun _ => rfl
  rw [pack, wLevelOf, wLevel, S]; generalize 12 = f, X⦃wSum 2 a b⦄ = s
  --> f s : ℕ  ⊢ (long)
  induction f generalizing s <;> rw [wPeakOf, wPeak] <;> simp only [*, true_or, ↓reduceIte, Nat.add_sub_cancel]

theorem times (n) {f} (h : f ≤ 9223372036854775808) : wTimes n f / 4194304 = n / 4194304 - (2199023255552 - f / 4194304) ∧
    wTimes n f % 4194304 = if n / 4194304 < 2199023255552 - f / 4194304 then 4194303 else min (n % 4194304 + f % 4194304) 4194303 := by
  simp only [wTimes]; split_ifs <;> omega
/-- v is n times s of the factors in M, up to slot k. -/
def Part (f : ℕ → ℕ) (M : List ℕ) (n v k s : ℕ) := ∃ L : List ℕ, L.length = s ∧ (∀ i, L.count i ≤ if i ≤ k then M.count i else 0) ∧
  (4194304 ≤ v → v = L.foldl (wTimes · <| f ·) n ∧ ∀ i ∈ L, f i ≤ 9223372036854775808)
theorem Part.next {f M n v k s m p q r x y z} (h : Part f M n v k s) (e : wBare p q r x y z = f (k + 1)) (l : m ≤ M.count (k + 1)) :
    Part f M n (if m = 0 then v else wRaise v m p q r x y z) (k + 1) (s + m) := by
  obtain ⟨L, rfl, c, h⟩ := h; refine ⟨L ++ .replicate m (k + 1), by simp, fun i => by have := c i; clear * - this l; grind, ?_⟩
  --> L : List ℕ;  c : ∀ (i : ℕ), List.count i L ≤ if i ≤ k then List.count i M else 0
  --> h : 4194304 ≤ v → v = List.foldl (fun x1 x2 => wTimes x1 (f x2)) n L ∧ ∀ i ∈ L, f i ≤ 9223372036854775808
  --> ⊢ (4194304 ≤ if m = 0 then v else wRaise v m p q r x y z) → … = List.foldl (fun x1 x2 => wTimes x1 (f x2)) n (L ++ List.replicate m (k + 1)) ∧ ∀ i ∈ L ++ List.replicate m (k + 1), f i ≤ 9223372036854775808
  split; /-> h✝ : m = 0  ⊢ 4194304 ≤ v → v = … ∧ … -/ simpa [*] using h
  --> h✝ : ¬m = 0  ⊢ 4194304 ≤ wRaise v m p q r x y z → wRaise v m p q r x y z = … ∧ …
  simp only [wRaise, near, ← wBare.eq_1, e]; split <;> rename_i z; /-> e : wBare p q r x y z✝ = f (k + 1);  z : v / 4194304 - m * (2199023255552 - f (k + 1) / 4194304) = 0 ∨ 9223372036854775808 < f (k + 1)  ⊢ 4194304 ≤ 0 → 0 = … ∧ … -/ nofun
  --> e : wBare p q r x y z✝ = f (k + 1)
  --> z : ¬(v / 4194304 - m * (2199023255552 - f (k + 1) / 4194304) = 0 ∨ 9223372036854775808 < f (k + 1))
  --> ⊢ 4194304 ≤ 4194304 * (v / 4194304 - m * (2199023255552 - f (k + 1) / 4194304)) + min (v % 4194304 + m * (f (k + 1) % 4194304)) 4194303 → 4194304 * (v / 4194304 - m * (2199023255552 - f (k + 1) / 4194304)) + min (v % 4194304 + m * (f (k + 1) % 4194304)) 4194303 = … ∧ …
  obtain ⟨e, h⟩ := h (by omega); have u : f (k + 1) ≤ 9223372036854775808 := by omega
  --> e : v = List.foldl (fun x1 x2 => wTimes x1 (f x2)) n L;  h : ∀ i ∈ L, f i ≤ 9223372036854775808
  refine fun _ => ⟨?_, by simpa [u, or_imp, forall_and] using h⟩; rw [List.foldl_append, ← e]; replace z := (not_or.1 z).1; clear * - u z
  --> z : ¬v / 4194304 - m * (2199023255552 - f (k + 1) / 4194304) = 0
  --> ⊢ … = List.foldl (fun x1 x2 => wTimes x1 (f x2)) v (List.replicate m (k + 1))
  induction m with | zero => simp only [List.replicate_zero, List.foldl_nil]; omega | succ m ih =>
  --> ih : ¬v / 4194304 - m * (2199023255552 - f (k + 1) / 4194304) = 0 → 4194304 * (v / 4194304 - m * (2199023255552 - f (k + 1) / 4194304)) + min (v % 4194304 + m * (f (k + 1) % 4194304)) 4194303 = List.foldl (fun x1 x2 => wTimes x1 (f x2)) v (List.replicate m (k + 1))
  --> z : ¬v / 4194304 - (m + 1) * (2199023255552 - f (k + 1) / 4194304) = 0
  --> ⊢ 4194304 * (v / 4194304 - (m + 1) * …) + min (v % 4194304 + (m + 1) * (f (k + 1) % 4194304)) 4194303 = List.foldl (fun x1 x2 => wTimes x1 (f x2)) v (List.replicate (m + 1) (k + 1))
  rw [List.replicate_succ', List.foldl_concat]; generalize List.foldl _ v _ = w at *; have := times w u
  --> w : ℕ
  --> ih : ¬v / 4194304 - m * (2199023255552 - f (k + 1) / 4194304) = 0 → 4194304 * (v / 4194304 - m * (2199023255552 - f (k + 1) / 4194304)) + min (v % 4194304 + m * (f (k + 1) % 4194304)) 4194303 = w
  --> this : wTimes w (f (k + 1)) / 4194304 = w / 4194304 - (2199023255552 - f (k + 1) / 4194304) ∧ wTimes w (f (k + 1)) % 4194304 = if w / 4194304 < 2199023255552 - f (k + 1) / 4194304 then 4194303 else min (w % 4194304 + f (k + 1) % 4194304) 4194303
  --> ⊢ … = wTimes w (f (k + 1))
  simp only [add_one_mul] at z ⊢; specialize ih (by omega); split at this <;> omega
theorem Part.all {f M n v k s} (h : Part f M n v k s) (l : M.length ≤ s) (e : 4194304 ≤ v) : v = M.foldl (wTimes · <| f ·) n := by
  obtain ⟨L, rfl, c, h⟩ := h; replace h := h e; obtain ⟨rfl, h⟩ := h
  --> L : List ℕ;  l : M.length ≤ L.length
  --> c : ∀ (i : ℕ), List.count i L ≤ if i ≤ k then List.count i M else 0
  --> h : ∀ i ∈ L, f i ≤ 9223372036854775808;  e : 4194304 ≤ List.foldl (fun x1 x2 => wTimes x1 (f x2)) n L
  --> ⊢ List.foldl (fun x1 x2 => wTimes x1 (f x2)) n L = List.foldl (fun x1 x2 => wTimes x1 (f x2)) n M
  refine ((List.subperm_ext_iff.2 fun i _ => (c i).trans (by split <;> simp)).perm_of_length_le l).foldl_eq' (fun x a y b n => ?_) n
  --> e : 4194304 ≤ List.foldl (fun x1 x2 => wTimes x1 (f x2)) n✝ L;  x : ℕ;  a : x ∈ L;  y : ℕ;  b : y ∈ L
  --> ⊢ wTimes (wTimes n (f x)) (f y) = wTimes (wTimes n (f y)) (f x)
  replace a := (times · (h x a)); replace b := (times · (h y b)); clear * - a b
  --> a : ∀ (x_1 : ℕ), wTimes x_1 (f x) / 4194304 = x_1 / 4194304 - (2199023255552 - f x / 4194304) ∧ wTimes x_1 (f x) % 4194304 = if x_1 / 4194304 < 2199023255552 - f x / 4194304 then 4194303 else min (x_1 % 4194304 + f x % 4194304) 4194303
  --> b : ∀ (x : ℕ), wTimes x (f y) / 4194304 = x / 4194304 - (2199023255552 - f y / 4194304) ∧ wTimes x (f y) % 4194304 = if x / 4194304 < 2199023255552 - f y / 4194304 then 4194303 else min (x % 4194304 + f y % 4194304) 4194303
  apply Nat.ext_div_mod (n := 4194304) <;> simp only [a, b]; /-> ⊢ n / 4194304 - (2199023255552 - f x / 4194304) - (2199023255552 - f y / 4194304) = n / 4194304 - (2199023255552 - f y / 4194304) - (2199023255552 - f x / 4194304) -/ apply Nat.sub_right_comm
  generalize _ - f x / _ = u, _ - f y / _ = v, n / _ = w, n % _ = i, f x % _ = j, f y % _ = k; /-> u w i j : ℕ  ⊢ (if w - u < v then 4194303 else min ((if w < u then 4194303 else min (i + j) 4194303) + k) 4194303) = if w - v < u then 4194303 else min ((if w < v then 4194303 else min (i + k) 4194303) + j) 4194303 -/ split_ifs <;> omega
theorem every : wEveryF = wEvery := by
  ext g m p n a b : 6; refine slots fun X => ?_
  --> g m p n a b : ℕ;  X : Slots  ⊢ (long)
  unfold wEveryF; extract_lets ax ay az used off m1 m2 m3 m4 m5 m6 m7 m8 v0 one cell; refine ite_eq_right_iff.2 fun h => ?_
  --> ax ay az used off m1 m2 m3 m4 m5 m6 m7 m8 v0 : ℕ;  one : ℕ → ℕ → ℕ → ℕ;  cell : ℕ → ℕ
  --> h : 2 * p ≤ m1 + m2 + m3 + m4 + m5 + m6 + m7 + m8 ∧ g + m ≤ 6591
  --> ⊢ 288230376151711744 + ∑ s ∈ Finset.range m, (cell (wOrder (ax % 4) (g + s)) + off - 288230376151711744) - m * off = wEvery g m p n a b (X.x 1) (X.x 2) (X.x 3) (X.x 4) (X.x 5) (X.x 6) (X.x 7) (X.x 8) (X.y 1) (X.y 2) (X.y 3) (X.y 4) (X.y 5) (X.y 6) (X.y 7) (X.y 8) (X.z 1) (X.z 2) (X.z 3) (X.z 4) (X.z 5) (X.z 6) (X.z 7) (X.z 8)
  have O (x y z) : one x y z = wUp X⦃wBares p b X⦃wBares p a n x y z⦄ x y z⦄ := by
    let f k := wBare (get X.x k) (get X.y k) (get X.z k) x y z
    have N (p a) : ∃ L : List ℕ, L.length = p ∧ (∀ k, wOften p a k = L.count k) ∧ ∀ n, X⦃wBares p a n x y z⦄ = L.foldl (wTimes · <| f ·) n := by
      clear * -; induction p generalizing a <;> unfold wOften wBares; exact ⟨[], by simp⟩
      --> a✝ : ∀ (a : ℕ), ∃ L, L.length = n✝ ∧ (∀ (k : ℕ), wOften n✝ a k = List.count k L) ∧ ∀ (n : ℕ), wBares n✝ a n x y z (X.x 1) (X.x 2) (X.x 3) (X.x 4) (X.x 5) (X.x 6) (X.x 7) (X.x 8) (X.y 1) (X.y 2) (X.y 3) (X.y 4) (X.y 5) (X.y 6) (X.y 7) (X.y 8) (X.z 1) (X.z 2) (X.z 3) (X.z 4) (X.z 5) (X.z 6) (X.z 7) (X.z 8) = List.foldl (fun x1 x2 => wTimes x1 (f x2)) n L
      --> ⊢ (long)
      rename_i h; have ⟨L, h⟩ := h (a / 16); /-> L : List ℕ;  h : L.length = n✝ ∧ (∀ (k : ℕ), wOften n✝ (a / 16) k = List.count k L) ∧ ∀ (n : ℕ), wBares n✝ (a / 16) n x y z (X.x 1) (X.x 2) (X.x 3) (X.x 4) (X.x 5) (X.x 6) (X.x 7) (X.x 8) (X.y 1) (X.y 2) (X.y 3) (X.y 4) (X.y 5) (X.y 6) (X.y 7) (X.y 8) (X.z 1) (X.z 2) (X.z 3) (X.z 4) (X.z 5) (X.z 6) (X.z 7) (X.z 8) = List.foldl (fun x1 x2 => wTimes x1 (f x2)) n L  ⊢ (long) -/ exact ⟨a % 16 :: L, by simp [h, List.count_cons, f, get]⟩
    have ⟨A, u⟩ := N p a; have ⟨B, v⟩ := N p b
    --> A : List ℕ
    --> u : A.length = p ∧ (∀ (k : ℕ), wOften p a k = List.count k A) ∧ ∀ (n : ℕ), wBares p a n x y z (X.x 1) (X.x 2) (X.x 3) (X.x 4) (X.x 5) (X.x 6) (X.x 7) (X.x 8) (X.y 1) (X.y 2) (X.y 3) (X.y 4) (X.y 5) (X.y 6) (X.y 7) (X.y 8) (X.z 1) (X.z 2) (X.z 3) (X.z 4) (X.z 5) (X.z 6) (X.z 7) (X.z 8) = List.foldl (fun x1 x2 => wTimes x1 (f x2)) n A
    --> B : List ℕ
    --> v : B.length = p ∧ (∀ (k : ℕ), wOften p b k = List.count k B) ∧ ∀ (n : ℕ), wBares p b n x y z (X.x 1) (X.x 2) (X.x 3) (X.x 4) (X.x 5) (X.x 6) (X.x 7) (X.x 8) (X.y 1) (X.y 2) (X.y 3) (X.y 4) (X.y 5) (X.y 6) (X.y 7) (X.y 8) (X.z 1) (X.z 2) (X.z 3) (X.z 4) (X.z 5) (X.z 6) (X.z 7) (X.z 8) = List.foldl (fun x1 x2 => wTimes x1 (f x2)) n B
    unfold one; extract_lets v1 v2 v3 v4 v5 v6 v7 v8; refine congrArg wUp (ite_eq_right_iff.2 ?_); rw [u.2.2, v.2.2, ← List.foldl_append]
    --> v1 v2 v3 v4 v5 v6 v7 v8 : ℕ
    --> ⊢ 4194304 ≤ v8 → v8 = List.foldl (fun x1 x2 => wTimes x1 (f x2)) n (A ++ B)
    refine Part.all (k := 0 + 1 + 1 + 1 + 1 + 1 + 1 + 1 + 1) (s := 0 + m1 + m2 + m3 + m4 + m5 + m6 + m7 + m8) ?_ (by rw [List.length_append]; /-> ⊢ A.length + B.length ≤ 0 + m1 + m2 + m3 + m4 + m5 + m6 + m7 + m8 -/ omega)
    --> ⊢ Part f (A ++ B) n v8 (0 + 1 + 1 + 1 + 1 + 1 + 1 + 1 + 1) (0 + m1 + m2 + m3 + m4 + m5 + m6 + m7 + m8)
    iterate 8 refine Part.next ?_ rfl (ite_le_sup .. |>.trans (by simp [u, v]))
    --> ⊢ Part f (A ++ B) n v0 0 0
    exact ⟨[], by simp [v0]⟩
  clear_value one; rw [wEvery]; dsimp only; congrm _ + ?_ - _; refine Finset.sum_congr rfl fun s k => ?_
  --> s : ℕ;  k : s ∈ Finset.range m  ⊢ (long)
  simp only [cell, O, wSpotX, wSpot, wOff, show g + s < 6591 by have := Finset.mem_range.1 k; omega, ↓reduceIte, Nat.reduceEqDiff, ax, ay, az, off, get_eq, get]
/-- The equation of wGo, in terms of the models. -/
def go [Law] [Norms] [Fact Walk.Base.Facts] [Fact Walk.Step.Facts] := by_elab
  [``sup, ``add, ``len, ``pair, ``bare, ``cell, ``cum, ``size, ``seek, ``cls, ``pack, ``ends, ``away, ``bares, ``rest, ``level, ``every].foldlM (init := .const ``wGo.eq_def []) fun p n => do
    Lean.Meta.mkEqMP (← (← Lean.Meta.mkFreshExprMVar none).mvarId!.rewrite (← Lean.Meta.inferType p) (.const n [])).eqProof p
end Fast
end Walk
end Mag
end

section -- Walk.Fork
/-! Expanding a step at one bond. -/
noncomputable section
namespace Mag.Walk
open MeasureTheory Numerics Finset Chance
variable [Fact Walk.Base.Facts] [Dues] {X : Slots} {K L : Draw → ℕ → ℕ → ℕ → ℕ} {T t c l n n' u u' m m' v v' k f o g a b j p a2 b2 q r z : ℕ} {w x y σ β γ : ℝ} {G H I : Ω → ℝ} {R ρ : ℤ}
set_option maxHeartbeats 400000

/-- K takes a draw, a cap, a mode and a weight. With the weight n it estimates y. -/
structure Run (c : ℕ) (K : Draw → ℕ → ℕ → ℕ → ℕ) (n u : ℕ) (y : ℝ) : Prop where
  le : y ≤ wLg u
  est (l c' t m) : c ≤ c' + 256 → 0 < m → t ≤ 2048 ∨ m = t → Est l c' (K · c' l (wRatio n t m)) (t / m * y)
theorem Run.fork (A : Run c K n u x) (B : Run c L n' u' y) (hc : 300 ≤ c) : let m := wMass c u v; let m' := wMass c u' v'; let t := 1024; let b := wBound l (wAdd u u')
    Est l c (fun d => if m + m' ≤ 1024 - z then
      if randint d 2 t < m then K (part d 0) c 1 (wRatio n t m) else if randint d 2 t < m + m' then L (part d 1) c 1 (wRatio n' t m') else 288230376151711744
      else wFin c b (K (part d 0) (c - wLess c b) (wKid l 2 0) (wRatio n m m) + L (part d 1) (c - wLess c b) (wKid l 2 1) (wRatio n' m' m') - 288230376151711744)) (x + y) := by
  intro m m' t b; have p : 0 < m := lin_pos _; have q : 0 < m' := lin_pos _; have := less_le c b
  --> m m' t b : ℕ;  this : wLess c b ≤ 256
  --> ⊢ Est l c (fun d => if m + m' ≤ 1024 - z then if randint d 2 t < m then K (part d 0) c 1 (wRatio n t m) else if randint d 2 t < m + m' then L (part d 1) c 1 (wRatio n' t m') else 288230376151711744 else wFin c b (K (part d 0) (c - wLess c b) (wKid l 2 0) (wRatio n m m) + L (part d 1) (c - wLess c b) (wKid l 2 1) (wRatio n' m' m') - 288230376151711744)) (x + y)
  refine .ite (fun h => ?_) fun _ => ?_
  --> h : m + m' ≤ 1024 - z  ⊢ Est l c (fun d => …) (x + y)
  · have T : m + m' ≤ t ∧ t ≤ 1024 := by omega
    exact (Est.one (l := l) (j := 2) (n := v) (m := v') (A.2 1 c t m (by omega) p (by omega)) (B.2 1 c t m' (by omega) q (by omega)) A.1 B.1 rfl rfl T :)
  --> x✝ : ¬m + m' ≤ 1024 - z  ⊢ Est l c (fun d => …) (x + y)
  exact .fin (((A.2 _ (c - wLess c b) m m (by omega) p (.inr rfl)).both (l := l) (B.2 _ _ m' m' (by omega) q (.inr rfl))).mono (by simp [p.ne', q.ne'])) (le_add A.1 B.1)
theorem Run.gate (A : Run c K n u x) (h : t ≠ 0) : let m := wOdds c u v
    Est l c (fun d => if t ≠ 0 ∧ wCoin d m < m then K (part d 0) c (wMode l m) (wRatio n 1024 m) else 288230376151711744) x := by
  simp only [and_iff_right h]; /-> ⊢ Est l c (fun d => if wCoin d (wOdds c u v) < wOdds c u v then K (part d 0) c (wMode l (wOdds c u v)) (wRatio n 1024 (wOdds c u v)) else 288230376151711744) x -/ exact Est.gate (V := (K · c _ _)) (fun h => A.2 _ c 1024 _ le_self_add h (by simp)) A.1 rfl

variable [Fact Walk.Step.Facts] [Law] [N : Norms] [Rule.Spec]
seal ex wLg wMul wAdd wPw wDiv wNorm wLog wTimes wMass wOdds wRatio wFin wLess wBound wLevel wCoef wQ wG wPair wBare
def Sound (T : ℕ) := Moves wMove ∧ ∀ {X : Slots} {t c l n w a b G o}, Rep X.pos a b G → Wt n w → t < T ∧ 11 ≤ o → l ≠ 1 → Est l c (fun d => X⦃wGo t d c l n 0 (o + 2) 0 a b 0 0 0 0 0⦄) (worth (o - 11) w G)
def Slots.owner (X : Slots) (o a b : ℕ) := wOwner (wCount a) (o - 11) X⦃wLevel 4 a b⦄
def Slots.load (X : Slots) (k a b : ℕ) : ℤ := 32768 + X⦃wSum k a b⦄ - 32768 * wCount a - wLev k
theorem Rep.le (h : Rep X.pos a b G) (k : let v := X⦃wLevel 4 a b⦄; (v / 16 : ℕ) - 32768 * wCount a - 4 * wLam (v % 16) ≤ R) : worth o w G ≤ |w| * ex R := by
  grw [worth_le, ← funext h.eq, (level_spec X 4 a b).2.integral_abs_le (by simp)]; gcongr; exact k
theorem Sound.done (S : Sound T) (R : Rep X.pos a2 b2 G) (W : Wt n w) (h : t ≠ 0 ∧ t ≤ T ∧ 300 ≤ c ∧ o ≠ 0 ∧ ¬o < 11 ∧ o < 13) :
    Est l c (fun d => X⦃wGo t d c l n z o g a b j a2 b2 q r⦄) (if z / 16 % 16 = 15 ∨ z / 16 % 16 = X.owner o a2 b2 then worth (o - 11) w G else 0) := by
  simp only [Fast.go t, h, ↓reduceIte, Slots.owner]; refine .ite (fun k => ?_) fun k => .zero (if_neg k).le
  --> k : z / 16 % 16 = 15 ∨ z / 16 % 16 = wOwner (wCount a2) (o - 11) (wLevel 4 a2 b2 (X.x 1) (X.x 2) (X.x 3) (X.x 4) (X.x 5) (X.x 6) (X.x 7) (X.x 8) (X.y 1) (X.y 2) (X.y 3) (X.y 4) (X.y 5) (X.y 6) (X.y 7) (X.y 8) (X.z 1) (X.z 2) (X.z 3) (X.z 4) (X.z 5) (X.z 6) (X.z 7) (X.z 8))
  --> ⊢ (long)
  refine .mono (.ite (fun e => ?_) fun _ => ?_) (if_pos k).le (x := worth (o - 11) w G)
  --> e : (if 1 < l ∧ o = 11 then wMove l n a2 b2 (X.x 1) (X.x 2) (X.x 3) (X.x 4) (X.x 5) (X.x 6) (X.x 7) (X.x 8) (X.y 1) (X.y 2) (X.y 3) (X.y 4) (X.y 5) (X.y 6) (X.y 7) (X.y 8) (X.z 1) (X.z 2) (X.z 3) (X.z 4) (X.z 5) (X.z 6) (X.z 7) (X.z 8) else 0) ≠ 0
  --> ⊢ Est l c (fun d => if 1 < l ∧ o = 11 then wMove l n a2 b2 (X.x 1) (X.x 2) (X.x 3) (X.x 4) (X.x 5) (X.x 6) (X.x 7) (X.x 8) (X.y 1) (X.y 2) (X.y 3) (X.y 4) (X.y 5) (X.y 6) (X.y 7) (X.y 8) (X.z 1) (X.z 2) (X.z 3) (X.z 4) (X.z 5) (X.z 6) (X.z 7) (X.z 8) else 0) (worth (o - 11) w G)
  · have ⟨x, e⟩ := ite_ne_right_iff.1 e
    --> x : 1 < l ∧ o = 11
    --> e : wMove l n a2 b2 (X.x 1) (X.x 2) (X.x 3) (X.x 4) (X.x 5) (X.x 6) (X.x 7) (X.x 8) (X.y 1) (X.y 2) (X.y 3) (X.y 4) (X.y 5) (X.y 6) (X.y 7) (X.y 8) (X.z 1) (X.z 2) (X.z 3) (X.z 4) (X.z 5) (X.z 6) (X.z 7) (X.z 8) ≠ 0
    rw [if_pos x, x.2, ← funext R.eq]; /-> ⊢ Est l c (fun d => …) (worth (11 - 11) w (mono X.pos a2 b2)) -/ exact (Good.const (S.1 X l n a2 b2 w W x.1 e) nofun).exp x.1.ne'
  --> x✝ : ¬(if 1 < l ∧ o = 11 then wMove l n a2 b2 (X.x 1) (X.x 2) (X.x 3) (X.x 4) (X.x 5) (X.x 6) (X.x 7) (X.x 8) (X.y 1) (X.y 2) (X.y 3) (X.y 4) (X.y 5) (X.y 6) (X.y 7) (X.y 8) (X.z 1) (X.z 2) (X.z 3) (X.z 4) (X.z 5) (X.z 6) (X.z 7) (X.z 8) else 0) ≠ 0
  --> ⊢ (long)
  have B {n w} (W : Wt n w) : worth (o - 11) w G ≤ wLg (wMul (wLog n) (wNorm 4 (wCount a2) X⦃wLevel 4 a2 b2⦄)) := by grw [R.le le_rfl, W.log]; clear * -; logs
  generalize e : wOdds _ _ _ = m; generalize X⦃wChoose _ _ a2 b2⦄ % 16 = i
  --> m i : ℕ  ⊢ (long)
  have V := W.ratio (u := 1024) (m := m) (by unfold wOdds at e; exact e ▸ lt_min (by decide) (by unfold wMass; apply lin_pos)) (by simp)
  --> V : Wt (wRatio n 1024 m) (↑1024 / ↑m * w)  ⊢ (long)
  exact (Est.gate (l := l) (c := c) (fun _ => Est.fin ((S.2 (R.front i) V (t := t - 1) (by omega) (@kid_ne (wMode l m) _ 1 0)).exp.mono
    (sub_le_sub_left (by simpa using Dues.kid (wMode l m) 0) _)) (B V) |>.mono (mul_worth (by positivity)).le) (B W) e.symm :)

structure Ctx (X : Slots) (T v : ℕ) : Prop where
  sound : Sound T
  slot : 0 < v ∧ v < 16
  bond : (X.v v).x % 4 < 3
theorem Ctx.self (C : Ctx X T v) : X⦃wCls v v⦄ = 0 := N.self _ C.bond
/-- Lane k's part of the state is worth y, and needs the fuel f. What is left to do is at most ex R. -/
structure Ok (X : Slots) (T v k f o g a b j a2 b2 : ℕ) (R : ℤ) (w y : ℝ) : Prop where
  le : y ≤ |w| * ex (X.load k a2 b2 + R)
  est {t c l n z q r : ℕ} {σ} : 0 ≤ σ → Wt n (σ * w) → t ≠ 0 ∧ z / 16 % 16 = k ∧ z % 16 = v → f < t ∧ t ≤ T ∧ 256 * f + 300 ≤ c ∧ 32768 + X.load k a2 b2 ≤ q ∧ 32768 + R ≤ r →
    Est l c (fun d => X⦃wGo t d c l n z o g a b j a2 b2 q r⦄) (σ * y)
theorem Ok.run (A : Ok X T v k f o g a b j a2 b2 R w y) (p : 0 ≤ σ) (W : Wt n (σ * w)) (B : |σ * w| ≤ wLg m)
    (h : (z / 16 % 16 = k ∧ z % 16 = v) ∧ f < t ∧ t ≤ T ∧ 256 * f + 556 ≤ c ∧ 32768 + X.load k a2 b2 ≤ q ∧ 32768 + R ≤ r ∧ m + X.load k a2 b2 + R ≤ u) :
    Run c (fun d c l n => X⦃wGo t d c l n z o g a b j a2 b2 q r⦄) n u (σ * y) := by
  refine ⟨?_, fun l c _ m a b e => mul_assoc _ σ y ▸ A.2 (t := t) (c := c) (z := z) (q := q) (r := r) (by positivity) (mul_assoc _ σ w ▸ W.ratio b e) (by omega) (by omega)⟩
  --> ⊢ σ * y ≤ wLg u
  grw [A.1, le_abs_self σ, ← mul_assoc, ← abs_mul, B]; /-> ⊢ wLg m * ex (X.load k a2 b2 + R) ≤ wLg u -/ logs
theorem load_push (X : Slots) (k a b m u v) (h : 0 < u ∧ u < 16 ∧ v < 16 := by omega) :
    X.load k (wPush m u a) (wPush m v b) = X.load k a b + ((m * wQ k X⦃wCls u v⦄ : ℕ) - 32768 * m) := by
  have := @push_eq X a b u v k m h; unfold Slots.load; omega
theorem owner_spec (X : Slots) (o a b) : X.owner o a b < 15 ∧ ∀ k < 2, (k = X.owner o a b ↔ k = 0 ∧ wCount a = 0 ∧ o < 12) := by
  have := (level_spec X 4 a b).1; unfold Slots.owner wOwner; split_ifs <;> grind only
theorem Sound.leaf (S : Sound T) (R : Rep X.pos a2 b2 G) (h : 11 ≤ o ∧ o < 13 ∧ k ≠ 15) :
    Ok X T v k f o 0 0 b j a2 b2 0 w (if k = X.owner o a2 b2 then worth (o - 11) w G else 0) := by
  refine ⟨?_, fun p W E _ => by apply (S.done R W _).mono; simp [E, h, mul_worth p]; /-> p : 0 ≤ σ✝;  W : Wt n✝ (σ✝ * w);  E : t✝ ≠ 0 ∧ z✝ / 16 % 16 = k ∧ z✝ % 16 = v;  x✝ : f < t✝ ∧ t✝ ≤ T ∧ 256 * f + 300 ≤ c✝ ∧ 32768 + X.load k a2 b2 ≤ ↑q✝ ∧ 32768 + 0 ≤ ↑r✝  ⊢ t✝ ≠ 0 ∧ t✝ ≤ T ∧ 300 ≤ c✝ ∧ o ≠ 0 ∧ ¬o < 11 ∧ o < 13 -/ omega⟩
  --> ⊢ (if k = X.owner o a2 b2 then worth (o - 11) w G else 0) ≤ |w| * ex (X.load k a2 b2 + 0)
  split; swap; /-> h✝ : ¬k = X.owner o a2 b2  ⊢ 0 ≤ |w| * ex (X.load k a2 b2 + 0) -/ gcongr_discharger
  --> h✝ : k = X.owner o a2 b2  ⊢ worth (o - 11) w G ≤ |w| * ex (X.load k a2 b2 + 0)
  subst k; have ⟨x, _, y⟩ := (level_spec X 4 a2 b2).1; unfold Slots.owner wOwner; split
  --> h : 11 ≤ o ∧ o < 13 ∧ X.owner o a2 b2 ≠ 15
  --> x : 2 ≤ wLevel 4 a2 b2 (X.x 1) (X.x 2) (X.x 3) (X.x 4) (X.x 5) (X.x 6) (X.x 7) (X.x 8) (X.y 1) (X.y 2) (X.y 3) (X.y 4) (X.y 5) (X.y 6) (X.y 7) (X.y 8) (X.z 1) (X.z 2) (X.z 3) (X.z 4) (X.z 5) (X.z 6) (X.z 7) (X.z 8) % 16
  --> left✝ : wLevel 4 a2 b2 (X.x 1) (X.x 2) (X.x 3) (X.x 4) (X.x 5) (X.x 6) (X.x 7) (X.x 8) (X.y 1) (X.y 2) (X.y 3) (X.y 4) (X.y 5) (X.y 6) (X.y 7) (X.y 8) (X.z 1) (X.z 2) (X.z 3) (X.z 4) (X.z 5) (X.z 6) (X.z 7) (X.z 8) % 16 < 15
  --> h✝ : wCount a2 + (o - 11) = 0  ⊢ worth (o - 11) w G ≤ |w| * ex (X.load 0 a2 b2 + 0)
  · obtain ⟨⟨_, t⟩, e⟩ := R; have := t.count; cases t; swap; /-> e : ∀ (ω : Ω), mono X.pos a2 b2 ω = G ω;  this : wCount a2 = p✝ + 1;  a✝² : a2 % 16 ≠ 0;  a✝¹ : b2 % 16 ≠ 0;  a✝ : Two p✝ (a2 / 16) (b2 / 16) -/ omega
    --> h : 11 ≤ o ∧ o < 13 ∧ X.owner o 0 b2 ≠ 15
    --> x : 2 ≤ wLevel 4 0 b2 (X.x 1) (X.x 2) (X.x 3) (X.x 4) (X.x 5) (X.x 6) (X.x 7) (X.x 8) (X.y 1) (X.y 2) (X.y 3) (X.y 4) (X.y 5) (X.y 6) (X.y 7) (X.y 8) (X.z 1) (X.z 2) (X.z 3) (X.z 4) (X.z 5) (X.z 6) (X.z 7) (X.z 8) % 16
    --> left✝ : wLevel 4 0 b2 (X.x 1) (X.x 2) (X.x 3) (X.x 4) (X.x 5) (X.x 6) (X.x 7) (X.x 8) (X.y 1) (X.y 2) (X.y 3) (X.y 4) (X.y 5) (X.y 6) (X.y 7) (X.y 8) (X.z 1) (X.z 2) (X.z 3) (X.z 4) (X.z 5) (X.z 6) (X.z 7) (X.z 8) % 16 < 15
    --> h✝ : wCount 0 + (o - 11) = 0;  e : ∀ (ω : Ω), mono X.pos 0 b2 ω = G ω;  this : wCount 0 = 0
    --> ⊢ worth (o - 11) w G ≤ |w| * ex (X.load 0 0 b2 + 0)
    simp [show o = 11 by omega, worth, ← e, Slots.load, wSum, this, wLev, ex, le_abs_self]
  --> h : 11 ≤ o ∧ o < 13 ∧ X.owner o a2 b2 ≠ 15
  --> x : 2 ≤ wLevel 4 a2 b2 (X.x 1) (X.x 2) (X.x 3) (X.x 4) (X.x 5) (X.x 6) (X.x 7) (X.x 8) (X.y 1) (X.y 2) (X.y 3) (X.y 4) (X.y 5) (X.y 6) (X.y 7) (X.y 8) (X.z 1) (X.z 2) (X.z 3) (X.z 4) (X.z 5) (X.z 6) (X.z 7) (X.z 8) % 16
  --> left✝ : wLevel 4 a2 b2 (X.x 1) (X.x 2) (X.x 3) (X.x 4) (X.x 5) (X.x 6) (X.x 7) (X.x 8) (X.y 1) (X.y 2) (X.y 3) (X.y 4) (X.y 5) (X.y 6) (X.y 7) (X.y 8) (X.z 1) (X.z 2) (X.z 3) (X.z 4) (X.z 5) (X.z 6) (X.z 7) (X.z 8) % 16 < 15
  --> h✝ : ¬wCount a2 + (o - 11) = 0
  --> ⊢ worth (o - 11) w G ≤ |w| * ex (X.load (wLevel 4 a2 b2 (X.x 1) (X.x 2) (X.x 3) (X.x 4) (X.x 5) (X.x 6) (X.x 7) (X.x 8) (X.y 1) (X.y 2) (X.y 3) (X.y 4) (X.y 5) (X.y 6) (X.y 7) (X.y 8) (X.z 1) (X.z 2) (X.z 3) (X.z 4) (X.z 5) (X.z 6) (X.z 7) (X.z 8) % 16) a2 b2 + 0)
  refine R.le ?_; generalize X⦃wLevel 4 a2 b2⦄ = v at *
  --> x : 2 ≤ v % 16;  left✝ : v % 16 < 15
  --> y : v / 16 = wSum (v % 16) a2 b2 (X.x 1) (X.x 2) (X.x 3) (X.x 4) (X.x 5) (X.x 6) (X.x 7) (X.x 8) (X.y 1) (X.y 2) (X.y 3) (X.y 4) (X.y 5) (X.y 6) (X.y 7) (X.y 8) (X.z 1) (X.z 2) (X.z 3) (X.z 4) (X.z 5) (X.z 6) (X.z 7) (X.z 8)
  --> ⊢ have v_1 := v; ↑(v_1 / 16) - 32768 * ↑(wCount a2) - 4 * ↑(wLam (v_1 % 16)) ≤ X.load (v % 16) a2 b2 + 0
  have : wLev (v % 16) = 32768 + 4 * wLam (v % 16) := if_neg (by omega)
  unfold Slots.load; /-> ⊢ have v_1 := v; … ≤ 32768 + ↑(wSum (v % 16) a2 b2 (X.x 1) (X.x 2) (X.x 3) (X.x 4) (X.x 5) (X.x 6) (X.x 7) (X.x 8) (X.y 1) (X.y 2) (X.y 3) (X.y 4) (X.y 5) (X.y 6) (X.y 7) (X.y 8) (X.z 1) (X.z 2) (X.z 3) (X.z 4) (X.z 5) (X.z 6) (X.z 7) (X.z 8)) - 32768 * ↑(wCount a2) - ↑(wLev (v % 16)) + 0 -/ omega

def Node (X : Slots) (T v f g a b j : ℕ) (R : ℕ → ℤ) (β : ℝ) (H : Ω → ℝ) := BM H ∧ ∀ {a2 b2 G} w, Rep X.pos a2 b2 G → ∃ Y : ℕ → ℝ,
  w * ∫ ω, G ω * H ω ∂Pr ≤ ∑ k ∈ range 15, Y k ∧ (∀ k < 2, Y k = if k = 0 ∧ wCount a2 = 0 then w * β else 0) ∧ ∀ k < 15, Ok X T v k f (wDeg j + 2) g a b j a2 b2 (R k) w (Y k)
theorem count_push (h : 0 < u ∧ u < 16 := by omega) (m a) : wCount (wPush m u a) = wCount a + m := (@push_eq ⟨0, 0, 0⟩ a 0 u 0 0 m (by omega)).1
local macro "step" t:term "," h:term : tactic => `(tactic| (have := $h; simp only [Fast.go $t, this, wCase, ↓reduceIte, ne_eq, not_true, not_false_iff, Nat.zero_div, add_zero, zero_add,
  Nat.add_eq_zero, false_and, one_ne_zero, and_false, wSplit, Nat.add_sub_cancel, Nat.zero_min, wBares.eq_def 0, mul_add]))
theorem Ctx.terms (C : Ctx X T v) (hj : j < 7) (hf : 10 ≤ f) : Node X T v f 0 0 b j (fun k => wTerms k j (wDeg j + 2) - 32768) (wPhi j 0) (Rule.vert wRule j (Walk.bond (X.pos v))) := by
  refine ⟨by bm, @fun a2 b2 G w R => ?_⟩; have d := deg_mem hj; have s := C.slot
  --> a2 b2 : ℕ;  G : Ω → ℝ;  w : ℝ;  R : Rep X.pos a2 b2 G;  d : 0 < wDeg j ∧ wDeg j < 9
  --> s : 0 < v ∧ v < 16
  --> ⊢ ∃ Y, w * ∫ (ω : Ω), G ω * Rule.vert wRule j (Walk.bond (X.pos v)) ω ∂Pr ≤ ∑ k ∈ range 15, Y k ∧ (∀ k < 2, Y k = if k = 0 ∧ wCount a2 = 0 then w * wPhi j 0 else 0) ∧ ∀ k < 15, Ok X T v k f (wDeg j + 2) 0 0 b j a2 b2 (… k) w (Y k)
  let Y k m := let i := wDeg j + 2 - (m + 1); let n := wLoops j i; let o := if 2 < m + 1 then 11 else 12
    if k = X.owner o (wPush n v a2) (wPush n v b2) then worth (o - 11) (w * wPhi j i) fun ω => ZZ (X.pos v) (X.pos v) ω ^ n * G ω else 0
  refine ⟨fun k => ∑ m ∈ range (wDeg j + 2), Y k m, ?_, fun k hk => ?_, fun k hk => ?_⟩
  --> ⊢ … ≤ ∑ k ∈ range 15, (fun k => ∑ m ∈ range (wDeg j + 2), Y k m) k
  · grw [vert_le (e := X.pos v) hj (funext R.eq ▸ mono_bm) C.bond, sum_comm, ← sum_range_reflect]; refine sum_le_sum fun i h => le_of_eq ?_
    --> i : ℕ;  h : i ∈ range (wDeg j + 2)
    --> ⊢ (worth (if wDeg j + 2 - 1 - i < wDeg j then 0 else 1) (w * wPhi j (wDeg j + 2 - 1 - i)) fun ω => ZZ (X.pos v) (X.pos v) ω ^ wLoops j (wDeg j + 2 - 1 - i) * G ω) = ∑ x ∈ range 15, Y x i
    simp [(owner_spec ..).1, Y] at h ⊢; congr 1; /-> h : i < wDeg j + 2  ⊢ (if wDeg j + 1 - i < wDeg j then 0 else 1) = (if 2 ≤ i then 11 else 12) - 11 -/ split_ifs <;> omega
  --> k : ℕ;  hk : k < 2
  --> ⊢ (fun k => ∑ m ∈ range (wDeg j + 2), Y k m) k = if k = 0 ∧ wCount a2 = 0 then w * wPhi j 0 else 0
  · simp only [Y, (owner_spec ..).2 k hk, count_push s]; rw [sum_range_succ, sum_eq_zero fun i h => if_neg (by rw [mem_range] at h; unfold wLoops; /-> i : ℕ;  h : i < wDeg j + 1  ⊢ ¬(k = 0 ∧ (wCount a2 + if wDeg j + 2 - (i + 1) ≤ wDeg j then wDeg j + 2 - (i + 1) else 0) = 0 ∧ (if 2 < i + 1 then 11 else 12) < 12) -/ split_ifs <;> omega)]
    --> ⊢ (0 + if k = 0 ∧ wCount a2 + wLoops j (wDeg j + 2 - (wDeg j + 1 + 1)) = 0 ∧ (if 2 < wDeg j + 1 + 1 then 11 else 12) < 12 then worth ((if 2 < wDeg j + 1 + 1 then 11 else 12) - 11) (w * wPhi j (wDeg j + 2 - (wDeg j + 1 + 1))) fun ω => ZZ (X.pos v) (X.pos v) ω ^ wLoops j (wDeg j + 2 - (wDeg j + 1 + 1)) * G ω else 0) = …
    obtain ⟨⟨_, t⟩, e⟩ := R; rw [t.count]; /-> e : ∀ (ω : Ω), mono X.pos a2 b2 ω = G ω;  t : Two w✝ a2 b2  ⊢ (0 + if k = 0 ∧ w✝ + … = 0 ∧ … then … else 0) = if k = 0 ∧ w✝ = 0 then w * wPhi j 0 else 0 -/ cases t <;> simp [wLoops, d, worth, ← e]
  --> k : ℕ;  hk : k < 15
  --> ⊢ Ok X T v k f (wDeg j + 2) 0 0 b j a2 b2 … w ((fun k => ∑ m ∈ range (wDeg j + 2), Y k m) k)
  suffices ∀ m f b, m ≤ wDeg j + 2 ∧ m ≤ f → Ok X T v k f m 0 0 b j a2 b2 (wTerms k j m - 32768) w (∑ i ∈ range m, Y k i) from this _ _ _ (by omega)
  --> ⊢ ∀ (m f b : ℕ), m ≤ wDeg j + 2 ∧ m ≤ f → Ok X T v k f m 0 0 b j a2 b2 (↑(wTerms k j m) - 32768) w (∑ i ∈ range m, Y k i)
  intro m; induction m with | zero => exact fun _ _ _ => ⟨by rw [sum_range_zero]; gcongr_discharger, @fun t _ _ _ _ _ _ _ _ _ _ _ => by step t, trivial; exact .zero (by simp)⟩ | succ m ih =>
  --> m : ℕ
  --> ih : ∀ (f b : ℕ), m ≤ wDeg j + 2 ∧ m ≤ f → Ok X T v k f m 0 0 b j a2 b2 (↑(wTerms k j m) - 32768) w (∑ i ∈ range m, Y k i)
  --> ⊢ ∀ (f b : ℕ), m + 1 ≤ wDeg j + 2 ∧ m + 1 ≤ f → Ok X T v k f (m + 1) 0 0 b j a2 b2 (↑(wTerms k j (m + 1)) - 32768) w (∑ i ∈ range (m + 1), Y k i)
  intro f b h; have B := ih (f - 1) (b / 16) (by omega)
  --> hf : 10 ≤ f✝;  h : m + 1 ≤ wDeg j + 2 ∧ m + 1 ≤ f
  --> B : Ok X T v k (f - 1) m 0 0 (b / 16) j a2 b2 (↑(wTerms k j m) - 32768) w (∑ i ∈ range m, Y k i)
  have A : Ok X T v k 0 _ 0 0 (b / 16) j _ _ 0 _ (Y k m) := Sound.leaf C.sound (R.push _ v v) (by split <;> omega)
  --> A : Ok X T v k 0 (if 2 < m + 1 then 11 else 12) 0 0 (b / 16) j (wPush (wLoops j (wDeg j + 2 - (m + 1))) v a2) (wPush (wLoops j (wDeg j + 2 - (m + 1))) v b2) 0 (w * wPhi j (wDeg j + 2 - (m + 1))) (Y k m)
  rw [sum_range_succ_comm, wTerms, if_neg nofun, Nat.add_sub_cancel]; have V := Wt.coef hj (i := wDeg j + 2 - (m + 1)) (by omega); clear_value Y
  --> V : Wt (wCoef j (wDeg j + 2 - (m + 1))) (wPhi j (wDeg j + 2 - (m + 1)))
  --> ⊢ Ok X T v k f (m + 1) 0 0 b j a2 b2 (↑(wAdd (wMul (wLog (wCoef j (wDeg j + 2 - (m + 1)))) (wPw (wQ k 0) (wLoops j (wDeg j + 2 - (m + 1))))) (wTerms k j m)) - 32768) w (Y k m + ∑ x ∈ range m, Y k x)
  have L := load_push X k a2 b2 (wLoops j (wDeg j + 2 - (m + 1))) v v
  --> L : X.load k (wPush (wLoops j (wDeg j + 2 - (m + 1))) v a2) (wPush (wLoops j (wDeg j + 2 - (m + 1))) v b2) = X.load k a2 b2 + (↑(wLoops j (wDeg j + 2 - (m + 1)) * wQ k (wCls v v (X.x 1) (X.x 2) (X.x 3) (X.x 4) (X.x 5) (X.x 6) (X.x 7) (X.x 8) (X.y 1) (X.y 2) (X.y 3) (X.y 4) (X.y 5) (X.y 6) (X.y 7) (X.y 8) (X.z 1) (X.z 2) (X.z 3) (X.z 4) (X.z 5) (X.z 6) (X.z 7) (X.z 8))) - 32768 * ↑(wLoops j (wDeg j + 2 - (m + 1))))
  refine ⟨?_, @fun t c l n z q r σ p W E H => ?_⟩
  --> ⊢ Y k m + ∑ x ∈ range m, Y k x ≤ |w| * ex (X.load k a2 b2 + …)
  · grw [A.1, B.1, abs_mul, V.log, mul_assoc, ← mul_add, lg_ex, ← ex_add]; gcongr; generalize e : wAdd _ _ = s; /-> s : ℕ;  e : wAdd (wMul (wLog (wCoef j (wDeg j + 2 - (m + 1)))) (wPw (wQ k 0) (wLoops j (wDeg j + 2 - (m + 1))))) (wTerms k j m) = s  ⊢ ex (↑… - 32768 + (X.load k (wPush (wLoops j (wDeg j + 2 - (m + 1))) v a2) (wPush (wLoops j (wDeg j + 2 - (m + 1))) v b2) + 0)) + ex (X.load k a2 b2 + (↑(wTerms k j m) - 32768)) ≤ ex (X.load k a2 b2 + (↑s - 32768)) -/ exact ex_two e (by rw [C.self] at L; /-> L : … = X.load k a2 b2 + (↑(wLoops j (wDeg j + 2 - (m + 1)) * wQ k 0) - …)  ⊢ … + … + ↑s ≤ X.load k a2 b2 + (↑s - 32768) + ↑(wMul (wLog (wCoef j (wDeg j + 2 - (m + 1)))) (wPw (wQ k 0) (wLoops j (wDeg j + 2 - (m + 1))))) ∧ X.load k a2 b2 + (↑(wTerms k j m) - 32768) + ↑s ≤ X.load k a2 b2 + (↑s - 32768) + ↑(wTerms k j m) -/ logs)
  --> t c l n z q r : ℕ;  σ : ℝ;  p : 0 ≤ σ;  W : Wt n (σ * w);  E : t ≠ 0 ∧ z / 16 % 16 = k ∧ z % 16 = v
  --> H : f < t ∧ t ≤ T ∧ 256 * f + 300 ≤ c ∧ 32768 + X.load k a2 b2 ≤ ↑q ∧ 32768 + (↑(wAdd (wMul (wLog (wCoef j (wDeg j + 2 - (m + 1)))) (wPw (wQ k 0) (wLoops j (wDeg j + 2 - (m + 1))))) (wTerms k j m)) - 32768) ≤ ↑r
  --> ⊢ Est l c (fun d => wGo t d c l n z (m + 1) 0 0 b j a2 b2 q r (X.x 1) (X.x 2) (X.x 3) (X.x 4) (X.x 5) (X.x 6) (X.x 7) (X.x 8) (X.y 1) (X.y 2) (X.y 3) (X.y 4) (X.y 5) (X.y 6) (X.y 7) (X.y 8) (X.z 1) (X.z 2) (X.z 3) (X.z 4) (X.z 5) (X.z 6) (X.z 7) (X.z 8)) (σ * (Y k m + ∑ x ∈ range m, Y k x))
  step t, And.intro E (show m + 1 ≠ 0 ∧ m + 1 < 11 by omega); replace V := mul_assoc σ .. ▸ W.mul V
  --> this✝ : (t ≠ 0 ∧ z / 16 % 16 = k ∧ z % 16 = v) ∧ m + 1 ≠ 0 ∧ m + 1 < 11
  --> V : Wt (wTimes n (wCoef j (wDeg j + 2 - (m + 1)))) (σ * (w * wPhi j (wDeg j + 2 - (m + 1))))
  --> ⊢ (long)
  apply Run.fork (A.run p V V.log ?_) (B.run p W W.log ?_) ?_ <;> logs
theorem Ctx.half {R} (C : Ctx X T v) (hj : j < 7) (hg : g % 16 = u ∧ u ≠ 0 ∧ g / 16 = m) (A : Node X T v f m a b j R β H) : Node X T v (f + 1) g a b j
    (fun k => wG k X⦃wCls v u⦄ - 32768 + R k) (vec (X.pos u) (Walk.bond (X.pos v)) * β) fun ω => field (X.pos u) (X.pos v) ω * H ω := by
  obtain ⟨rfl, hg, rfl⟩ := hg; have h := A.1; refine ⟨by bm, @fun a2 b2 G w P => ?_⟩; have d := deg_mem hj; have s := C.slot; have : BM G := funext P.eq ▸ mono_bm
  --> hg : g % 16 ≠ 0;  A : Node X T v f (g / 16) a b j R β H;  h : BM H;  a2 b2 : ℕ;  G : Ω → ℝ;  w : ℝ
  --> P : Rep X.pos a2 b2 G;  d : 0 < wDeg j ∧ wDeg j < 9;  s : 0 < v ∧ v < 16  ⊢ (long)
  have ⟨Z, z1, z2, B⟩ := A.2 (w * vec (X.pos (g % 16)) (Walk.bond (X.pos v))) P; have ⟨Y, y1, y2, A⟩ := A.2 w (P.push 1 v (g % 16))
  --> Z : ℕ → ℝ
  --> z1 : w * (vec (X.pos (g % 16))).fn (Walk.bond (X.pos v)) * ∫ (ω : Ω), G ω * H ω ∂Pr ≤ ∑ k ∈ range 15, Z k
  --> z2 : ∀ k < 2, Z k = if k = 0 ∧ wCount a2 = 0 then w * (vec (X.pos (g % 16))).fn (Walk.bond (X.pos v)) * β else 0
  --> B : ∀ k < 15, Ok X T v k f (wDeg j + 2) (g / 16) a b j a2 b2 (R k) (w * (vec (X.pos (g % 16))).fn (Walk.bond (X.pos v))) (Z k)
  --> Y : ℕ → ℝ
  --> y1 : w * ∫ (ω : Ω), ZZ (X.pos v) (X.pos (g % 16)) ω ^ 1 * G ω * H ω ∂Pr ≤ ∑ k ∈ range 15, Y k
  --> y2 : ∀ k < 2, Y k = if k = 0 ∧ wCount (wPush 1 v a2) = 0 then w * β else 0
  --> A : ∀ k < 15, Ok X T v k f (wDeg j + 2) (g / 16) a b j (wPush 1 v a2) (wPush 1 (g % 16) b2) (R k) w (Y k)
  --> ⊢ (long)
  refine ⟨fun k => Y k + Z k, ?_, fun k h => by simp [y2 k h, z2 k h, count_push s, mul_assoc], fun k hk => ?_⟩
  --> ⊢ w * ∫ (ω : Ω), G ω * (fun ω => field (X.pos (g % 16)) (X.pos v) ω * H ω) ω ∂Pr ≤ ∑ k ∈ range 15, (fun k => Y k + Z k) k
  · grw [sum_add_distrib, ← y1, ← z1]; simp only [← integral_const_mul]; rw [← integral_add (by bm) (by bm)]; apply le_of_eq; congr! 2; simp [field, Walk.half, ZZ, Z_symm _ (vec (X.pos v))]; /-> x✝ : Ω  ⊢ w * (G x✝ * (((vec (X.pos (g % 16))).fn (Walk.bond (X.pos v)) + Mag.Z (env x✝) (vec (X.pos (g % 16))) (vec (X.pos v))) * H x✝)) = w * (Mag.Z (env x✝) (vec (X.pos (g % 16))) (vec (X.pos v)) * G x✝ * H x✝) + w * (vec (X.pos (g % 16))).fn (Walk.bond (X.pos v)) * (G x✝ * H x✝) -/ ring
  --> k : ℕ;  hk : k < 15
  --> ⊢ Ok X T v k (f + 1) (wDeg j + 2) g a b j a2 b2 ((fun k => ↑(wG k (wCls v (g % 16) (X.x 1) (X.x 2) (X.x 3) (X.x 4) (X.x 5) (X.x 6) (X.x 7) (X.x 8) (X.y 1) (X.y 2) (X.y 3) (X.y 4) (X.y 5) (X.y 6) (X.y 7) (X.y 8) (X.z 1) (X.z 2) (X.z 3) (X.z 4) (X.z 5) (X.z 6) (X.z 7) (X.z 8))) - 32768 + R k) k) w ((fun k => Y k + Z k) k)
  specialize A k hk; specialize B k hk; have L := load_push X k a2 b2 1 v (g % 16); beta_reduce
  --> B : Ok X T v k f (wDeg j + 2) (g / 16) a b j a2 b2 (R k) (w * (vec (X.pos (g % 16))).fn (Walk.bond (X.pos v))) (Z k)
  --> A : Ok X T v k f (wDeg j + 2) (g / 16) a b j (wPush 1 v a2) (wPush 1 (g % 16) b2) (R k) w (Y k)
  --> L : X.load k (wPush 1 v a2) (wPush 1 (g % 16) b2) = X.load k a2 b2 + (↑(1 * wQ k (wCls v (g % 16) (X.x 1) (X.x 2) (X.x 3) (X.x 4) (X.x 5) (X.x 6) (X.x 7) (X.x 8) (X.y 1) (X.y 2) (X.y 3) (X.y 4) (X.y 5) (X.y 6) (X.y 7) (X.y 8) (X.z 1) (X.z 2) (X.z 3) (X.z 4) (X.z 5) (X.z 6) (X.z 7) (X.z 8))) - 32768 * ↑1)
  --> ⊢ Ok X T v k (f + 1) (wDeg j + 2) g a b j a2 b2 (… + R k) w (Y k + Z k)
  have F : ∀ k < 15, |vec (X.pos (g % 16)) (Walk.bond (X.pos v))| + wLg (wQ k X⦃wCls v (g % 16)⦄) ≤ wLg (wG k X⦃wCls v (g % 16)⦄) := N.fld (X.v _) _ C.bond
  refine ⟨?_, @fun t c l n z q r σ p W E H => ?_⟩
  --> ⊢ Y k + Z k ≤ |w| * ex (X.load k a2 b2 + …)
  · grw [A.1, B.1, abs_mul, mul_assoc, ← mul_add]; gcongr; /-> ⊢ ex (X.load k (wPush 1 v a2) (wPush 1 (g % 16) b2) + R k) + |(vec (X.pos (g % 16))).fn (Walk.bond (X.pos v))| * ex (X.load k a2 b2 + R k) ≤ … -/ exact ex_sum (F k hk) (by logs) (abs_nonneg _)
  --> A✝ : Node X T v f (g / 16) a b j R β H✝;  h : BM H✝
  --> z1 : w * (vec (X.pos (g % 16))).fn (Walk.bond (X.pos v)) * ∫ (ω : Ω), G ω * H✝ ω ∂Pr ≤ ∑ k ∈ range 15, Z k
  --> y1 : w * ∫ (ω : Ω), ZZ (X.pos v) (X.pos (g % 16)) ω ^ 1 * G ω * H✝ ω ∂Pr ≤ ∑ k ∈ range 15, Y k
  --> t c l n z q r : ℕ;  σ : ℝ;  p : 0 ≤ σ;  W : Wt n (σ * w);  E : t ≠ 0 ∧ z / 16 % 16 = k ∧ z % 16 = v
  --> H : f + 1 < t ∧ t ≤ T ∧ 256 * (f + 1) + 300 ≤ c ∧ 32768 + X.load k a2 b2 ≤ ↑q ∧ 32768 + (↑(wG k (wCls v (g % 16) (X.x 1) (X.x 2) (X.x 3) (X.x 4) (X.x 5) (X.x 6) (X.x 7) (X.x 8) (X.y 1) (X.y 2) (X.y 3) (X.y 4) (X.y 5) (X.y 6) (X.y 7) (X.y 8) (X.z 1) (X.z 2) (X.z 3) (X.z 4) (X.z 5) (X.z 6) (X.z 7) (X.z 8))) - 32768 + R k) ≤ ↑r
  --> ⊢ Est l c (fun d => wGo t d c l n z (wDeg j + 2) g a b j a2 b2 q r (X.x 1) (X.x 2) (X.x 3) (X.x 4) (X.x 5) (X.x 6) (X.x 7) (X.x 8) (X.y 1) (X.y 2) (X.y 3) (X.y 4) (X.y 5) (X.y 6) (X.y 7) (X.y 8) (X.z 1) (X.z 2) (X.z 3) (X.z 4) (X.z 5) (X.z 6) (X.z 7) (X.z 8)) (σ * (Y k + Z k))
  step t, And.intro E (show wDeg j + 2 ≠ 0 ∧ wDeg j + 2 < 11 ∧ g ≠ 0 ∧ min g 1 = 1 by omega)
  --> this✝ : (t ≠ 0 ∧ z / 16 % 16 = k ∧ z % 16 = v) ∧ wDeg j + 2 ≠ 0 ∧ wDeg j + 2 < 11 ∧ g ≠ 0 ∧ min g 1 = 1
  --> ⊢ (long)
  apply Run.fork (A.run p W W.log ?_) (B.run (m := wMul (wLog n) (wG 0 X⦃wCls v (g % 16)⦄)) p ?_ ?_ ?_) ?_; logs
  · rw [wBares, wBares, ← mul_assoc]; exact W.mul (N.bare _ _ _ _ _ _ C.bond)
  --> ⊢ |σ * (w * (vec (X.pos (g % 16))).fn (Walk.bond (X.pos v)))| ≤ wLg (wMul (wLog n) (wG 0 (wCls v (g % 16) (X.x 1) (X.x 2) (X.x 3) (X.x 4) (X.x 5) (X.x 6) (X.x 7) (X.x 8) (X.y 1) (X.y 2) (X.y 3) (X.y 4) (X.y 5) (X.y 6) (X.y 7) (X.y 8) (X.z 1) (X.z 2) (X.z 3) (X.z 4) (X.z 5) (X.z 6) (X.z 7) (X.z 8))))
  · grw [← mul_assoc, abs_mul, W.log, le_of_add_le_of_nonneg_left (F 0 (by omega)) lg_nonneg, lg_mul]; /-> ⊢ 0 ≤ wLg (wLog n) -/ exact lg_nonneg
  all_goals logs
theorem Ctx.lines {e : V} (C : Ctx X T v) (he : X.v v = e) (t : Two p a b) (j) (hj : j + p < 7) :
    ∃ β γ, (∀ {n w}, Wt n w → Wt X⦃wBares p a n e.x e.y e.z⦄ (w * β) ∧ Wt X⦃wBares p b n e.x e.y e.z⦄ (w * γ)) ∧ Node X T v (3 * p + 10) 0 a b j
      (fun k => wRest p 0 k j X⦃wPack a b⦄ X⦃wEnds p a e.x e.y e.z⦄ X⦃wEnds p b e.x e.y e.z⦄ - 32768) (wPhi (j + p) 0 * β * γ) (rest X.pos (X.pos v) p j a b) := by
  induction t generalizing j with
  --> hj : j + 0 < 7  ⊢ (long)
  | nil => refine ⟨1, 1, by simp [wBares], ?_⟩; simpa [wRest, wVertex, rest, Nat.mul_add_div, @Nat.div_eq_of_lt j 7 hj, @Nat.mod_eq_of_lt j 7 hj] using C.terms (j := j) hj le_rfl
  | @cons p a b ha hb _ ih =>
  --> ha : a % 16 ≠ 0;  hb : b % 16 ≠ 0;  a✝ : Two p (a / 16) (b / 16);  hj : j + (p + 1) < 7  ⊢ (long)
  have ⟨_, _, _, h, A⟩ := ih j (by omega); have ⟨β, γ, V, B⟩ := ih (j + 1) (by omega); clear ih
  --> w✝¹ w✝ : ℝ;  h : BM (rest X.pos (X.pos v) p j (a / 16) (b / 16));  β γ : ℝ  ⊢ (long)
  obtain ⟨h', B⟩ := C.half (g := 16 * (b % 16) + a % 16) (u := a % 16) (by omega) (by omega) (C.half (g := b % 16) (u := b % 16) (by omega) (by omega) B)
  --> h' : BM fun ω => field (X.pos (a % 16)) (X.pos v) ω * (field (X.pos (b % 16)) (X.pos v) ω * rest X.pos (X.pos v) p (j + 1) (a / 16) (b / 16) ω)
  --> ⊢ (long)
  refine ⟨vec (X.pos (a % 16)) (Walk.bond (X.pos v)) * β, vec (X.pos (b % 16)) (Walk.bond (X.pos v)) * γ, fun W => ?_, by bm, @fun a2 b2 G w P => ?_⟩ <;> subst he
  --> W : Wt n✝ w✝  ⊢ (long)
  · simp only [wBares.eq_def (p + 1), ← mul_assoc]; exact ⟨(V (W.mul (N.bare _ _ _ _ _ _ C.bond))).1, (V (W.mul (N.bare _ _ _ _ _ _ C.bond))).2⟩
  --> a2 b2 : ℕ;  G : Ω → ℝ;  w : ℝ;  P : Rep X.pos a2 b2 G  ⊢ (long)
  have : BM G := funext P.eq ▸ mono_bm; have ⟨Z, z1, z2, B⟩ := B w P; have ⟨Y, y1, y2, A⟩ := A w (P.push 1 (a % 16) (b % 16))
  --> Z : ℕ → ℝ
  --> z1 : w * ∫ (ω : Ω), G ω * (fun ω => field (X.pos (a % 16)) (X.pos v) ω * (field (X.pos (b % 16)) (X.pos v) ω * rest X.pos (X.pos v) p (j + 1) (a / 16) (b / 16) ω)) ω ∂Pr ≤ ∑ k ∈ range 15, Z k
  --> z2 : ∀ k < 2, Z k = if k = 0 ∧ wCount a2 = 0 then w * ((vec (X.pos (a % 16))).fn (Walk.bond (X.pos v)) * ((vec (X.pos (b % 16))).fn (Walk.bond (X.pos v)) * (wPhi (j + 1 + p) 0 * β * γ))) else 0
  --> Y : ℕ → ℝ
  --> y1 : w * ∫ (ω : Ω), ZZ (X.pos (a % 16)) (X.pos (b % 16)) ω ^ 1 * G ω * rest X.pos (X.pos v) p j (a / 16) (b / 16) ω ∂Pr ≤ ∑ k ∈ range 15, Y k
  --> y2 : ∀ k < 2, Y k = if k = 0 ∧ wCount (wPush 1 (a % 16) a2) = 0 then w * (wPhi (j + p) 0 * w✝¹ * w✝) else 0
  --> ⊢ (long)
  refine ⟨fun k => Y k + Z k, ?_, fun k h => by simp only [y2 k h, z2 k h, count_push (u := a % 16) (by omega)]; simp; ring_nf, fun k hk => ?_⟩
  --> ⊢ w * ∫ (ω : Ω), G ω * rest X.pos (X.pos v) (p + 1) j a b ω ∂Pr ≤ ∑ k ∈ range 15, (fun k => Y k + Z k) k
  · grw [sum_add_distrib, ← y1, ← z1, ← mul_add, ← integral_add (by bm) (by bm)]; apply le_of_eq; congr! 3; simp only [rest]; /-> x✝ : Ω  ⊢ (long) -/ ring
  --> k : ℕ;  hk : k < 15  ⊢ (long)
  specialize A k hk; specialize B k hk; have L := load_push X k a2 b2 1 (a % 16) (b % 16); have d := deg_mem (j := j) (by omega)
  --> L : X.load k (wPush 1 (a % 16) a2) (wPush 1 (b % 16) b2) = X.load k a2 b2 + (↑(1 * wQ k (wCls (a % 16) (b % 16) (X.x 1) (X.x 2) (X.x 3) (X.x 4) (X.x 5) (X.x 6) (X.x 7) (X.x 8) (X.y 1) (X.y 2) (X.y 3) (X.y 4) (X.y 5) (X.y 6) (X.y 7) (X.y 8) (X.z 1) (X.z 2) (X.z 3) (X.z 4) (X.z 5) (X.z 6) (X.z 7) (X.z 8))) - 32768 * ↑1)
  --> d : 0 < wDeg j ∧ wDeg j < 9  ⊢ (long)
  have Q := And.intro (pack_eq X (a := a) (b := b) (by omega)) fun a => @id (X⦃wEnds (p + 1) a _ _ _⦄ % 512 = X⦃wCls v (a % 16)⦄ ∧ _) (ends_eq X (X.v v))
  simp only [Slots.v, get] at Q A B ⊢; rw [wRest]; simp only [Q, wSplit, ↓reduceIte, Nat.add_one_ne_zero, Nat.add_sub_cancel]
  refine ⟨?_, @fun t c l n z q r σ s W E H => ?_⟩
  · grw [A.1, B.1, ← mul_add]; gcongr; generalize e : wAdd _ _ = s; /-> s : ℕ  ⊢ (long) -/ exact ex_two e (by logs)
  --> t c l n z q r : ℕ;  σ : ℝ;  s : 0 ≤ σ;  W : Wt n (σ * w);  E : t ≠ 0 ∧ z / 16 % 16 = k ∧ z % 16 = v
  --> ⊢ Est l c (fun d => wGo t d c l n z (wDeg j + 2) 0 a b j a2 b2 q r (X.x 1) (X.x 2) (X.x 3) (X.x 4) (X.x 5) (X.x 6) (X.x 7) (X.x 8) (X.y 1) (X.y 2) (X.y 3) (X.y 4) (X.y 5) (X.y 6) (X.y 7) (X.y 8) (X.z 1) (X.z 2) (X.z 3) (X.z 4) (X.z 5) (X.z 6) (X.z 7) (X.z 8)) (σ * (Y k + Z k))
  have K : (if 1 < p + 1 then X⦃wPack (a / 16) (b / 16)⦄ else 0) = X⦃wPack (a / 16) (b / 16)⦄ := ite_eq_left_iff.2 fun h => by
    --> h : ¬1 < p + 1
    --> ⊢ 0 = wPack (a / 16) (b / 16) (X.x 1) (X.x 2) (X.x 3) (X.x 4) (X.x 5) (X.x 6) (X.x 7) (X.x 8) (X.y 1) (X.y 2) (X.y 3) (X.y 4) (X.y 5) (X.y 6) (X.y 7) (X.y 8) (X.z 1) (X.z 2) (X.z 3) (X.z 4) (X.z 5) (X.z 6) (X.z 7) (X.z 8)
    have := ‹Two p _ _›.count; rw [wCount] at this; /-> this : (if a / 16 = 0 then 0 else wCount (a / 16 / 16) + 1) = p -/ rw [wPack, if_pos (by split at this <;> omega)]
  step t, And.intro (And.intro E K) (And.intro Q (show wDeg j + 2 ≠ 0 ∧ wDeg j + 2 < 11 ∧ a ≠ 0 ∧ wCount a = p + 1 by have := (Two.cons ha hb ‹_›).count; /-> this : wCount a = p + 1 -/ omega))
  apply Run.fork (A.run s W W.log ?_) (B.run s W W.log ?_) ?_ <;> logs
end Walk
end Mag
end
end

section -- Walk.Strata
/-! Stratified sampling of the cells. -/
noncomputable section
namespace Mag.Walk
open Chance Finset Numerics
variable {r g h x n c k u m : ℕ} {Y : ℕ → ℝ} {w : ℝ}

theorem sum_blocks (f : ℕ → ℝ) (m n) : ∑ i ∈ range m, ∑ j ∈ range n, f (i * n + j) = ∑ x ∈ range (m * n), f x := by
  induction m <;> simp [add_mul, sum_range_add, *]
def sz (r g : ℕ) := wLin (32704 + wSize r g)
def found (r x h : ℕ) := wLo h + (x - wCum r h) / sz r h
def strata (K : Draw → ℕ → ℕ → ℕ) (k r u n g h : ℕ) (d : Draw) :=
  let w := wLin (32704 + u); let num := (wCum r h - wCum r g) / w + 1
  288230376151711744 + ∑ s ∈ range num, ((let x := wCum r g + (s * w + randint d (256 * s + k) w); let t := wSeek r x g (h - g)
    if x < wCum r h then K (part d (256 * s + k)) (wTimes (wTimes (wShare 0 u) (wShare 1 (wSize r t))) n) (found r x t) else 288230376151711744)
    + wZero num - 288230376151711744) - num * wZero num
theorem cum_succ (r g) : wCum r (g + 1) = wCum r g + (wLo (g + 1) - wLo g) * sz r g := by rw [wCum]; /-> ⊢ (if g + 1 = 0 then 0 else wCum r (g + 1 - 1) + (wLo (g + 1) - wLo (g + 1 - 1)) * wLin (32704 + wSize r (g + 1 - 1))) = … -/ rfl
theorem cum_mono (r) : Monotone (wCum r) := monotone_nat_of_le_succ (by simp [cum_succ])
theorem seek_spec (h : wCum r g ≤ x ∧ x < wCum r (g + n)) : wSeek r x g n < g + n ∧ wCum r (wSeek r x g n) ≤ x ∧ x < wCum r (wSeek r x g n + 1) := by
  fun_induction wSeek <;> grind

variable [B : Fact Walk.Base.Facts] [F : Fact Walk.Row.Facts]
theorem lo_mono (a : g ≤ h) (b : h ≤ wN) : wLo g ≤ wLo h := by
  induction a with | refl => rfl | step _ ih => exact (ih (by omega)).trans (F.1.2.1 _ b).1.le
theorem lo_le (b : h ≤ wN) : wLo h ≤ 6591 + 6 * wB := F.1.1.2.1 ▸ lo_mono b le_rfl
theorem found_spec (l : g ≤ h) (L : h ≤ wN) (a : wCum r g ≤ x ∧ x < wCum r h) (e : k = wSeek r x g (h - g)) : found r x k ∈ Ico (wLo g) (wLo h) ∧ wGroup (found r x k) = k := by
  have ⟨p, q, s⟩ := e ▸ seek_spec ((Nat.add_sub_cancel' l).symm ▸ a); have z := @cum_mono r (k + 1) g
  --> p : k < g + (h - g);  q : wCum r k ≤ x;  s : x < wCum r (k + 1)
  --> z : k + 1 ≤ g → wCum r (k + 1) ≤ wCum r g
  have y := @lo_mono g k _ _ (by omega) (by omega); rw [cum_succ] at s
  --> s : x < wCum r k + (wLo (k + 1) - wLo k) * sz r k;  y : wLo g ≤ wLo k
  have := (Nat.div_lt_iff_lt_mul (k := sz r k) (lin_pos _)).2 (Nat.sub_lt_left_of_lt_add q s)
  --> this : (x - wCum r k) / sz r k < wLo (k + 1) - wLo k
  exact ⟨mem_Ico.2 ⟨le_add_right y, (Nat.add_lt_of_lt_sub' this).trans_le (lo_mono (by omega) L)⟩, (F.1.2.1 _ (by omega)).2 _ this⟩
theorem sum_found (r) (l : g ≤ h) (L : h ≤ wN) : ∑ i ∈ Ico (wLo g) (wLo h), Y i = ∑ x ∈ Ico (wCum r g) (wCum r h), Y (found r x (wSeek r x g (h - g))) / sz r (wSeek r x g (h - g)) := by
  have e := (Nat.add_sub_cancel' l).ge; generalize h - g = n at *
  --> n : ℕ;  e : h ≤ g + n
  --> ⊢ ∑ i ∈ Ico (wLo g) (wLo h), Y i = ∑ x ∈ Ico (wCum r g) (wCum r h), Y (found r x (wSeek r x g n)) / ↑(sz r (wSeek r x g n))
  induction h, l using Nat.le_induction with | base => simp | succ h l ih =>
  --> ih : h ≤ wN → h ≤ g + n → ∑ i ∈ Ico (wLo g) (wLo h), Y i = ∑ x ∈ Ico (wCum r g) (wCum r h), Y (found r x (wSeek r x g n)) / ↑(sz r (wSeek r x g n))
  --> L : h + 1 ≤ wN;  e : h + 1 ≤ g + n
  --> ⊢ ∑ i ∈ Ico (wLo g) (wLo (h + 1)), Y i = ∑ x ∈ Ico (wCum r g) (wCum r (h + 1)), …
  rw [← sum_Ico_consecutive _ (cum_mono r l) (cum_mono r h.le_succ), ← ih (by omega) (by omega), ← sum_Ico_consecutive _ (lo_mono l (by omega)) (lo_mono h.le_succ L)]
  --> ⊢ ∑ i ∈ Ico (wLo g) (wLo h), Y i + ∑ i ∈ Ico (wLo h) (wLo h.succ), Y i = ∑ i ∈ Ico (wLo g) (wLo h), Y i + ∑ i ∈ Ico (wCum r h) (wCum r h.succ), Y (found r i (wSeek r i g n)) / ↑(sz r (wSeek r i g n))
  simp only [sum_Ico_eq_sum_range, cum_succ, Nat.add_sub_cancel_left, ← sum_blocks]; congr! 2 with i hi
  --> i : ℕ;  hi : i ∈ range (wLo (h + 1) - wLo h)
  --> ⊢ Y (wLo h + i) = ∑ j ∈ range (sz r h), Y (found r (wCum r h + (i * sz r h + j)) (wSeek r (wCum r h + (i * sz r h + j)) g n)) / ↑(sz r (wSeek r (wCum r h + (i * sz r h + j)) g n))
  have p : 0 < sz r h := lin_pos _
  rw [sum_eq_card_nsmul (b := Y (wLo h + i) / sz r h) fun j hj => ?_]; /-> ⊢ Y (wLo h + i) = #(range (sz r h)) • (Y (wLo h + i) / ↑(sz r h)) -/ simp [field]
  --> j : ℕ;  hj : j ∈ range (sz r h)  ⊢ … = Y (wLo h + i) / ↑(sz r h)
  rw [mem_range] at hi hj; have s := cum_succ r h; have m := Nat.succ_mul .. ▸ Nat.mul_le_mul_right (sz r h) hi; have z := cum_mono r e
  --> hi : i < wLo (h + 1) - wLo h;  hj : j < sz r h
  --> s : wCum r (h + 1) = wCum r h + (wLo (h + 1) - wLo h) * sz r h
  --> m : i * sz r h + sz r h ≤ (wLo (h + 1) - wLo h) * sz r h;  z : wCum r (h + 1) ≤ wCum r (g + n)
  have S := @seek_spec r g (wCum r h + (i * sz r h + j)) n (by have := cum_mono r l; omega); generalize wSeek _ _ _ _ = k at *
  --> k : ℕ
  --> S : k < g + n ∧ wCum r k ≤ wCum r h + (i * sz r h + j) ∧ wCum r h + (i * sz r h + j) < wCum r (k + 1)
  --> ⊢ Y (found r (wCum r h + (i * sz r h + j)) k) / ↑(sz r k) = Y (wLo h + i) / ↑(sz r h)
  obtain rfl : k = h := by have a := @cum_mono r (k + 1) h; have := @cum_mono r (h + 1) k; /-> a : k + 1 ≤ h → wCum r (k + 1) ≤ wCum r h;  this : h + 1 ≤ k → wCum r (h + 1) ≤ wCum r k -/ omega
  --> ⊢ Y (found r (wCum r k + (i * sz r k + j)) k) / ↑(sz r k) = Y (wLo k + i) / ↑(sz r k)
  rw [found, Nat.add_sub_cancel_left, Nat.div_eq_of_lt_le (k := i) (by omega) (by linarith)]

theorem zone_le (hr : r < 32000 + 128 * wB) (l : g ≤ h) (L : h ≤ wN) (a : ∀ i ∈ Ico (wLo g) (wLo h), Y i ≤ sz r (wGroup i) * (wLg m / 2 ^ 39)) : ∑ i ∈ Ico (wLo g) (wLo h), Y i ≤ wLg (64 + m) := by
  have p (h) : (0 : ℝ) < sz r h := mod_cast lin_pos _
  have this (x) (h : x ∈ Ico (wCum r g) (wCum r h)) := let s := found_spec l L (mem_Ico.1 h) rfl; (div_le_iff₀' (p _)).2 (s.2 ▸ a _ s.1)
  --> this : ∀ x ∈ Ico (wCum r g) (wCum r h), Y (found r x (wSeek r x g (h - g))) / ↑(sz r (wSeek r x g (h - g))) ≤ wLg m / 2 ^ 39
  grw [sum_found r l L, sum_le_card_nsmul _ _ (wLg m / 2 ^ 39) this, Nat.card_Ico, nsmul_eq_mul, Nat.sub_le, cum_mono r L, F.1.2.2.2.1 r hr,
    add_comm 64, lg_shift, lg_two 1]; push_cast; linarith; /-> ⊢ 0 ≤ wLg m / 2 ^ 39 -/ all_goals pos
theorem strata_good {K} (W : Wt n w) (l : g ≤ h) (L : h ≤ wN) (hu : 448 ≤ u ∧ u ≤ 2548 + c - m ∧ u ≤ 3968)
    (e : ∀ i ∈ Ico (wLo g) (wLo h), ∀ n σ, 0 ≤ σ → Wt n (σ * w) → σ * (sz r (wGroup i) * (wLg m / 2 ^ 39)) ≤ wLg (c - 8) → Good 1 c (fun d => res (K d n i)) (σ * Y i)) :
    Exp c (strata K k r u n g h) (∑ i ∈ Ico (wLo g) (wLo h), Y i) := by
  have p (h) : (0 : ℝ) < sz r h := mod_cast lin_pos _
  unfold strata; extract_lets v num; have v0 : 0 < v := lin_pos _
  --> v num : ℕ
  --> ⊢ Exp c (fun d => 288230376151711744 + ∑ s ∈ range num, ((have x := wCum r g + (s * v + randint d (256 * s + k) v); have t := wSeek r x g (h - g); if x < wCum r h then K (part d (256 * s + k)) (wTimes (wTimes (wShare 0 u) (wShare 1 (wSize r t))) n) (found r x t) else 288230376151711744) + wZero num - 288230376151711744) - num * wZero num) (∑ i ∈ Ico (wLo g) (wLo h), Y i)
  have V : v * (wLg m / 2 ^ 39) ≤ wLg (c - 8) := by
    have x : (v : ℝ) ≤ _ := (B.1.1 (32704 + u) (by omega)).2; have y := lg_two 6 ▸ lg_mono (m := 32704 + u) (by omega)
    --> x : ↑v ≤ wLg (32704 + u) + 2;  y : 2 ^ 6 ≤ wLg (32704 + u)
    have z := lg_two 39 ▸ lg_mul_le (n := 32704 + u + 4) (m := m) (u := c - 8) (v := 32768 + 64 * 39) (by omega)
    --> z : wLg (32704 + u + 4) * wLg m ≤ wLg (c - 8) * 2 ^ 39
    have : 33 / 32 ≤ wLg (32768 + 4) := by grw [wLg, ← Real.add_one_le_exp]; push_cast; /-> ⊢ 33 / 32 ≤ Real.log 2 * ((32772 - 32768) / 64) + 1 -/ linarith only [Real.log_two_gt_d9]
    have _ := lg_pos m; have _ := lg_pos (32704 + u); grw [lg_shift, ← this] at z; /-> z : wLg (32704 + u) * (33 / 32) * wLg m ≤ wLg (c - 8) * 2 ^ 39;  x✝¹ : 0 < wLg m;  x✝ : 0 < wLg (32704 + u) -/ nlinarith only [x, y, z, lg_pos m]
  refine (Good.total (Y := fun s => ∑ j ∈ range v, let x := wCum r g + (s * v + j); let t := wSeek r x g (h - g)
    if x < wCum r h then Y (found r x t) / sz r t else 0) _ (fun i => (i - k) / 256) (fun s _ => ?_) fun s _ _ h _ => by simp only [h (256 * s + k) (by omega)]).mono ?_
  --> s : ℕ;  x✝ : s < num
  --> ⊢ Exp c (fun d => have x := …; …) (∑ j ∈ range v, let x := wCum r g + (s * v + j); let t := wSeek r x g (h - g); if x < wCum r h then Y (found r x t) / ↑(sz r t) else 0)
  · rw [← mul_div_cancel_left₀ (Finset.sum ..) (Nat.cast_ne_zero.2 v0.ne'), mul_sum]
    --> ⊢ Exp c … ((∑ i ∈ range v, ↑v * let x := wCum r g + (s * v + i); …) / ↑v)
    refine Good.weak <| Good.bind (F := fun j d => let x := wCum r g + (s * v + j); let t := wSeek r x g (h - g)
      res (if x < _ then K d (wTimes (wTimes _ (wShare 1 (wSize r t))) n) (found r x t) else _)) _ _ v0 fun j _ => ?_
    --> j : ℕ;  x✝ : j < v
    --> ⊢ Good 1 c (fun d => let x := wCum r g + (s * v + j); let t := wSeek r x g (h - g); res (if x < wCum r h then K d … (found r x t) else 288230376151711744)) (↑v * let x := wCum r g + (s * v + j); …)
    dsimp only; split; swap; /-> h✝ : ¬wCum r g + (s * v + j) < wCum r h  ⊢ Good 1 c (fun d => res 288230376151711744) (↑v * 0) -/ exact .zero (by simp)
    --> h✝ : wCum r g + (s * v + j) < wCum r h
    --> ⊢ Good 1 c (fun d => res (K d (wTimes (wTimes (wShare 0 u) (wShare 1 (wSize r (wSeek r (wCum r g + (s * v + j)) g (h - g))))) n) (found r (wCum r g + (s * v + j)) (wSeek r (wCum r g + (s * v + j)) g (h - g))))) (↑v * (Y (found r (wCum r g + (s * v + j)) (wSeek r (wCum r g + (s * v + j)) g (h - g))) / ↑(sz r (wSeek r (wCum r g + (s * v + j)) g (h - g)))))
    rename_i z; have ⟨x, y⟩ := found_spec l L ⟨le_self_add, z⟩ rfl; generalize wSeek _ _ _ _ = t at *; have := p t
    --> z : wCum r g + (s * v + j) < wCum r h;  t : ℕ
    --> x : found r (wCum r g + (s * v + j)) t ∈ Ico (wLo g) (wLo h)
    --> y : wGroup (found r (wCum r g + (s * v + j)) t) = t;  this : 0 < ↑(sz r t)
    --> ⊢ Good 1 c (fun d => res (K d (wTimes (wTimes (wShare 0 u) (wShare 1 (wSize r t))) n) (found r (wCum r g + (s * v + j)) t))) (↑v * (Y (found r (wCum r g + (s * v + j)) t) / ↑(sz r t)))
    exact (e _ x _ (v * (1 / sz r t)) (by positivity) (.mul (.mul (.share (by omega)) .unshare) W) (V.trans_eq' (by rw [y]; field))).mono (le_of_eq (by ring))
  --> ⊢ ∑ i ∈ Ico (wLo g) (wLo h), Y i ≤ ∑ s ∈ range num, ∑ j ∈ range v, let x := wCum r g + (s * v + j); let t := wSeek r x g (h - g); if x < wCum r h then Y (found r x t) / ↑(sz r t) else 0
  rw [sum_found r l L, sum_blocks fun x => let x := _ + x; let h := wSeek r x g _; if x < _ then Y (found r x h) / sz r h else 0, sum_Ico_eq_sum_range, ← sum_filter]
  --> ⊢ ∑ k ∈ range (wCum r h - wCum r g), Y (found r (wCum r g + k) (wSeek r (wCum r g + k) g (h - g))) / ↑(sz r (wSeek r (wCum r g + k) g (h - g))) ≤ ∑ a ∈ range (num * v) with wCum r g + a < wCum r h, Y (found r (wCum r g + a) (wSeek r (wCum r g + a) g (h - g))) / ↑(sz r (wSeek r (wCum r g + a) g (h - g)))
  apply le_of_eq; congr 1; ext; have := Nat.lt_mul_div_succ (wCum r h - wCum r g) v0; simp [num, mul_comm _ v]; /-> this : wCum r h - wCum r g < v * ((wCum r h - wCum r g) / v + 1)  ⊢ a✝ < wCum r h - wCum r g ↔ a✝ < v * ((wCum r h - wCum r g) / v + 1) ∧ wCum r g + a✝ < wCum r h -/ omega
end Walk
end Mag
end
end

section -- Walk.Cells
/-! The partition of the bonds into cells. -/
noncomputable section
namespace Mag.Walk
open Numerics Finset
variable {n k i h t p q r : ℕ}

namespace V
variable (a b e : V)
def co (h : ℕ) := if h = 0 then a.x / 4 else if h = 1 then a.y else a.z
def kind := wKind a.x a.y a.z b.x b.y b.z
def cell := wCellOf a.x a.y a.z b.x b.y b.z e.x e.y e.z
def spot (i p q r : ℕ) : V := ⟨wSpotX i a.x b.x p, wSpot a.x i 1 a.y b.y q, wSpot a.x i 2 a.z b.z r⟩
def dist (s : Site) := Lat.len (s - a.pt.1)
def Ready := a.len b < wTop ∧ wTop ≤ min (wLow a.x a.y a.z) (wLow b.x b.y b.z)
def In (i : ℕ) (s : Site) := if i < 6591 then wMin (a.x % 4) i = a.dist s ∧ a.dist s < 7
  else 7 ≤ a.dist s ∧ (i % 6 < 3 ↔ 2 * b.dist s < a.len b) ∧ (i - 6591) / 6 = wBand (if i % 6 < 3 then b.dist s else a.dist s)
def sum (F : V → ℝ) (i : ℕ) := ∑ p ∈ range (wSide i 0), ∑ q ∈ range (wSide i 1), ∑ r ∈ range (wSide i 2),
  if a.cell b (a.spot b i p q r) = i then F (a.spot b i p q r) else 0
theorem len_eq : a.len b = a.dist b.pt.1 := by simp only [len, wLen, Lat.lDist_eq]; /-> ⊢ lLen (↑(b.x / 4) - ↑(a.x / 4)).natAbs (↑b.y - ↑a.y).natAbs (↑b.z - ↑a.z).natAbs = a.dist b.pt.1 -/ rfl
theorem tri (s) : a.dist s ≤ b.dist s + a.len b ∧ b.dist s ≤ a.dist s + a.len b ∧ a.len b ≤ a.dist s + b.dist s := by
  simp only [len_eq, dist]
  --> ⊢ Lat.len (s - a.pt.1) ≤ Lat.len (s - b.pt.1) + Lat.len (b.pt.1 - a.pt.1) ∧ Lat.len (s - b.pt.1) ≤ Lat.len (s - a.pt.1) + Lat.len (b.pt.1 - a.pt.1) ∧ Lat.len (b.pt.1 - a.pt.1) ≤ Lat.len (s - a.pt.1) + Lat.len (s - b.pt.1)
  refine ⟨?_, Lat.len_neg (b.pt.1 - _) ▸ ?_, Lat.len_neg (s - b.pt.1) ▸ ?_⟩ <;> refine (congrArg _ ?_).trans_le (Lat.len_add ..) <;> abel
theorem co_le (h) : e.co h ≤ a.co h + a.len e ∧ a.co h ≤ e.co h + a.len e := by
  have : lDist (e.co h) (a.co h) ≤ a.len e := by unfold co len wLen lLen; /-> ⊢ lDist (if h = 0 then e.x / 4 else if h = 1 then e.y else e.z) (if h = 0 then a.x / 4 else if h = 1 then a.y else a.z) ≤ max (lDist (e.x / 4) (a.x / 4)) (max (lDist e.y a.y) (lDist e.z a.z)) -/ split_ifs <;> simp
  unfold lDist at this; /-> this : max (e.co h) (a.co h) - min (e.co h) (a.co h) ≤ a.len e -/ omega
theorem shell : ∃ h < 3, wShell a.x a.y a.z e.x e.y e.z = 6591 + 6 * wBand (a.len e) + h ∧ lDist (e.co h) (a.co h) = a.len e := by
  refine ⟨_, ?_, rfl, ?_⟩ <;> split_ifs <;> try first | decide | assumption
  --> h✝¹ : ¬lDist e.z a.z = wLen a.x a.y a.z e.x e.y e.z
  --> h✝ : ¬lDist e.y a.y = wLen a.x a.y a.z e.x e.y e.z  ⊢ lDist (e.co 0) (a.co 0) = a.len e
  simp only [co, len, wLen, lLen, if_true] at *; /-> h✝¹ : ¬lDist e.z a.z = max (lDist (e.x / 4) (a.x / 4)) (max (lDist e.y a.y) (lDist e.z a.z));  h✝ : ¬lDist e.y a.y = max (lDist (e.x / 4) (a.x / 4)) (max (lDist e.y a.y) (lDist e.z a.z))  ⊢ lDist (e.x / 4) (a.x / 4) = max (lDist (e.x / 4) (a.x / 4)) (max (lDist e.y a.y) (lDist e.z a.z)) -/ omega
theorem spot_dir : (a.spot b i p q r).x % 4 < 3 := by simp only [spot, wSpotX]; /-> ⊢ (4 * wSpot a.x i 0 (a.x / 4) (b.x / 4) (p / 3) + (if i < 6591 then wOrder (a.x % 4) i else p) % 3) % 4 < 3 -/ omega
variable {a b e}
theorem bond_inj (ha : a.x % 4 < 3) (hb : b.x % 4 < 3) (h : bond a.pt = bond b.pt) : a = b := by
  cases a; cases b; simp [bond, pt, Walk.pt, Fin.ext_iff] at *; /-> x✝¹ y✝¹ z✝¹ : ℕ;  ha : x✝¹ % 4 < 3;  x✝ y✝ z✝ : ℕ;  hb : x✝ % 4 < 3;  h : (↑x✝¹ / 4 = ↑x✝ / 4 ∧ y✝¹ = y✝ ∧ z✝¹ = z✝) ∧ x✝¹ % 4 % 3 = x✝ % 4 % 3  ⊢ x✝¹ = x✝ ∧ y✝¹ = y✝ ∧ z✝¹ = z✝ -/ omega
theorem spot_inj {a b} (hi : ¬i < 6591) (e : wSpot t i h a b p = wSpot t i h a b q) : p = q := by
  simp only [wSpot, hi, if_false, add_right_inj] at e; /-> e : (if p + wMin 0 i ≤ wMax 0 i then p else p + wGap i h) = if q + wMin 0 i ≤ wMax 0 i then q else q + wGap i h -/ split_ifs at e <;> omega
end V
theorem side_pos (i h) : 0 < wSide i h := by unfold wSide; /-> ⊢ 0 < if i < 6591 then 1 else (if h = 0 then 3 else 1) * (2 * wMax 0 i - wGap i h + 1) -/ split_ifs <;> omega

variable [Q : Fact Walk.Pair.Facts]
theorem rad_mono (h : i ≤ k) (l : k ≤ wB + 1) : wRad i ≤ wRad k := by
  obtain rfl | h := h.eq_or_lt; rfl; /-> h : i < k -/ exact (Q.1.1.2.2 k (by omega) i h).le
theorem band_spec (n) : wBand n ≤ wB ∧ wRad (wBand n) ≤ n ∧ (wBand n < wB ↔ n < wTop) ∧ (wBand n < wB → n < wRad (wBand n + 1) ∧ wRad (wBand n + 1) ≤ wTop) := by
  have (a m) (h : wRad a ≤ n ∧ 0 < m ∧ a + m ≤ wB + 1 ∧ (a + m ≤ wB → n < wRad (a + m))) :
      wBandFind n a m ≤ wB ∧ wRad (wBandFind n a m) ≤ n ∧ (wBandFind n a m < wB → n < wRad (wBandFind n a m + 1)) := by fun_induction wBandFind <;> grind
  have := this 0 (wB + 1) (by have := Q.1.1.1; /-> this : wRad 0 = 0  ⊢ wRad 0 ≤ n ∧ 0 < wB + 1 ∧ 0 + (wB + 1) ≤ wB + 1 ∧ (0 + (wB + 1) ≤ wB → n < wRad (0 + (wB + 1))) -/ omega)
  --> this : wBandFind n 0 (wB + 1) ≤ wB ∧ wRad (wBandFind n 0 (wB + 1)) ≤ n ∧ (wBandFind n 0 (wB + 1) < wB → n < wRad (wBandFind n 0 (wB + 1) + 1))
  rw [← show wBand n = wBandFind n 0 _ from ite_self _] at this
  --> this : wBand n ≤ wB ∧ wRad (wBand n) ≤ n ∧ (wBand n < wB → n < wRad (wBand n + 1))
  have a := @rad_mono wB (wBand n + 1) _; have b := @rad_mono (wBand n) wB _; unfold wTop; /-> a : wBand n + 1 ≤ wB → wB ≤ wB + 1 → wRad (wBand n + 1) ≤ wRad wB;  b : wB ≤ wBand n → wBand n ≤ wB + 1 → wRad wB ≤ wRad (wBand n)  ⊢ wBand n ≤ wB ∧ wRad (wBand n) ≤ n ∧ (wBand n < wB ↔ n < wRad wB) ∧ (wBand n < wB → n < wRad (wBand n + 1) ∧ wRad (wBand n + 1) ≤ wRad wB) -/ omega
theorem far_band [Law] [N : Norms] (a : V) {e : V} (he : e.x % 4 < 3) (h : n ≤ a.len e) (hk : k < 15 ∧ k ≠ 1 := by omega) : wG k (a.pair e) ≤ wG k (wFar (a.x % 4 / 3) (wBand n)) :=
  N.far a e he _ (band_spec n).1 ((band_spec n).2.1.trans h) k hk.1 hk.2

namespace V
variable [F : Fact Walk.Cell.Facts] {a b e : V}
theorem near (he : e.x % 4 < 3) (l : a.len e < 7) (E : a.cell b e = i) :
    i < 6591 ∧ wOrder (a.x % 4) i % 3 = e.x % 4 ∧ ∀ t, t % 4 = a.x % 4 → wOff t i 0 + a.x / 4 = e.x / 4 + 6 ∧ wOff t i 1 + a.y = e.y + 6 ∧ wOff t i 2 + a.z = e.z + 6 := by
  have c (h) : ∃ x < 13, x + a.co h = e.co h + 6 := ⟨e.co h + 6 - a.co h, by have := a.co_le e h; /-> h : ℕ;  this : e.co h ≤ a.co h + a.len e ∧ a.co h ≤ e.co h + a.len e  ⊢ e.co h + 6 - a.co h < 13 ∧ e.co h + 6 - a.co h + a.co h = e.co h + 6 -/ omega⟩
  obtain ⟨⟨x, _, X⟩, ⟨y, _, Y⟩, z, _, Z⟩ := And.intro (c 0) (And.intro (c 1) (c 2)); simp [co] at X Y Z
  --> x : ℕ;  left✝² : x < 13;  y : ℕ;  left✝¹ : y < 13;  z : ℕ;  left✝ : z < 13
  --> X : x + a.x / 4 = e.x / 4 + 6;  Y : y + a.y = e.y + 6;  Z : z + a.z = e.z + 6
  rw [cell, wCellOf, ← len, if_pos l] at E; simp only [← X, ← Y, ← Z, Nat.add_sub_cancel, add_left_inj] at E ⊢
  --> E : wRank (a.x % 4) (((z * 13 + y) * 13 + x) * 3 + e.x % 4) = i
  --> ⊢ i < 6591 ∧ wOrder (a.x % 4) i % 3 = e.x % 4 ∧ ∀ (t : ℕ), t % 4 = a.x % 4 → wOff t i 0 = x ∧ wOff t i 1 = y ∧ wOff t i 2 = z
  clear X Y Z; generalize e.x % 4 = d at *
  --> d : ℕ;  he : d < 3;  E : wRank (a.x % 4) (((z * 13 + y) * 13 + x) * 3 + d) = i
  --> ⊢ i < 6591 ∧ wOrder (a.x % 4) i % 3 = d ∧ …
  have ⟨p, q, _⟩ := E ▸ F.1.1 (a.x % 4) (by omega) _ (by omega)
  --> p : i < 6591;  q : wOrder (a.x % 4) i = ((z * 13 + y) * 13 + x) * 3 + d
  --> right✝ : wOrder (a.x % 4) (((z * 13 + y) * 13 + x) * 3 + d) < 6591 ∧ wRank (a.x % 4) (wOrder (a.x % 4) (((z * 13 + y) * 13 + x) * 3 + d)) = ((z * 13 + y) * 13 + x) * 3 + d
  exact ⟨p, by omega, fun t h => by simp [wOff, h]; /-> t : ℕ;  h : t % 4 = a.x % 4  ⊢ wOrder (a.x % 4) i / 3 % 13 = x ∧ wOrder (a.x % 4) i / 39 % 13 = y ∧ wOrder (a.x % 4) i / 507 % 13 = z -/ omega⟩
theorem far (l : ¬a.len e < 7) (E : a.cell b e = i) : ¬i < 6591 ∧ (i % 6 < 3 ↔ 2 * b.len e < a.len b) ∧
    ∀ c, c = (if i % 6 < 3 then b else a) → (i - 6591) / 6 = wBand (c.len e) ∧ lDist (e.co (i % 3)) (c.co (i % 3)) = c.len e := by
  have ⟨h, _, x, X⟩ := a.shell e; have ⟨k, _, y, Y⟩ := b.shell e
  --> h : ℕ;  left✝¹ : h < 3;  x : wShell a.x a.y a.z e.x e.y e.z = 6591 + 6 * wBand (a.len e) + h
  --> X : lDist (e.co h) (a.co h) = a.len e;  k : ℕ;  left✝ : k < 3
  --> y : wShell b.x b.y b.z e.x e.y e.z = 6591 + 6 * wBand (b.len e) + k
  --> Y : lDist (e.co k) (b.co k) = b.len e
  rw [cell, wCellOf, ← len, if_neg l, x, y, ← len, ← len] at E; split at E <;> refine ⟨by omega, by omega, forall_eq.2 ?_⟩
  --> h✝ : 2 * b.len e < a.len b;  E : 6591 + 6 * wBand (b.len e) + k + 3 = i
  --> ⊢ (i - 6591) / 6 = wBand ((if i % 6 < 3 then b else a).len e) ∧ lDist (e.co (i % 3)) ((if i % 6 < 3 then b else a).co (i % 3)) = (if i % 6 < 3 then b else a).len e
  · rw [if_pos, show i % 3 = k by omega] <;> omega
  --> h✝ : ¬2 * b.len e < a.len b;  E : 6591 + 6 * wBand (a.len e) + h = i
  --> ⊢ (i - 6591) / 6 = wBand ((if i % 6 < 3 then b else a).len e) ∧ lDist (e.co (i % 3)) ((if i % 6 < 3 then b else a).co (i % 3)) = (if i % 6 < 3 then b else a).len e
  · rw [if_neg, show i % 3 = h by omega] <;> omega
theorem near_len {x y z} (h : x + a.x / 4 = e.x / 4 + 6 ∧ y + a.y = e.y + 6 ∧ z + a.z = e.z + 6) : lLen (lDist x 6) (lDist y 6) (lDist z 6) = a.len e := by
  unfold len wLen; /-> ⊢ lLen (lDist x 6) (lDist y 6) (lDist z 6) = lLen (lDist (e.x / 4) (a.x / 4)) (lDist e.y a.y) (lDist e.z a.z) -/ congr 1 <;> simp only [Lat.lDist_eq] <;> congr 1 <;> omega
theorem cell_in (he : e.x % 4 < 3) (E : a.cell b e = i) : a.In b i e.pt.1 := by
  simp only [In, ← len_eq]; by_cases l : a.len e < 7
  --> l : a.len e < 7
  --> ⊢ if i < 6591 then wMin (a.x % 4) i = a.len e ∧ a.len e < 7 else 7 ≤ a.len e ∧ (i % 6 < 3 ↔ 2 * b.len e < a.len b) ∧ (i - 6591) / 6 = wBand (if i % 6 < 3 then b.len e else a.len e)
  · have ⟨p, _, q⟩ := near he l E; simp only [wMin, p, if_true]; /-> p : i < 6591;  left✝ : wOrder (a.x % 4) i % 3 = e.x % 4;  q : ∀ (t : ℕ), t % 4 = a.x % 4 → wOff t i 0 + a.x / 4 = e.x / 4 + 6 ∧ wOff t i 1 + a.y = e.y + 6 ∧ wOff t i 2 + a.z = e.z + 6  ⊢ lLen (lDist (wOff (a.x % 4) i 0) 6) (lDist (wOff (a.x % 4) i 1) 6) (lDist (wOff (a.x % 4) i 2) 6) = a.len e ∧ a.len e < 7 -/ exact ⟨near_len (q _ (by omega)), l⟩
  --> l : ¬a.len e < 7
  --> ⊢ if i < 6591 then wMin (a.x % 4) i = a.len e ∧ a.len e < 7 else 7 ≤ a.len e ∧ (i % 6 < 3 ↔ 2 * b.len e < a.len b) ∧ (i - 6591) / 6 = wBand (if i % 6 < 3 then b.len e else a.len e)
  · have ⟨p, q, r⟩ := far l E; rw [if_neg p, (r _ rfl).1]; /-> p : ¬i < 6591;  q : i % 6 < 3 ↔ 2 * b.len e < a.len b;  r : ∀ (c : V), (c = if i % 6 < 3 then b else a) → (i - 6591) / 6 = wBand (c.len e) ∧ lDist (e.co (i % 3)) (c.co (i % 3)) = c.len e  ⊢ 7 ≤ a.len e ∧ (i % 6 < 3 ↔ 2 * b.len e < a.len b) ∧ wBand ((if i % 6 < 3 then b else a).len e) = … -/ exact ⟨by omega, q, by split <;> rfl⟩
theorem cell_spot (R : a.Ready b) (he : e.x % 4 < 3) (E : a.cell b e = i) (hi : i < 6591 + 6 * wB) :
    ∃ p < wSide i 0, ∃ q < wSide i 1, ∃ r < wSide i 2, a.spot b i p q r = e := by
  simp only [spot, fun x y z => mk.injEq x y z e.x e.y e.z]; by_cases l : a.len e < 7
  --> l : a.len e < 7
  --> ⊢ ∃ p < wSide i 0, ∃ q < wSide i 1, ∃ r < wSide i 2, wSpotX i a.x b.x p = e.x ∧ wSpot a.x i 1 a.y b.y q = e.y ∧ wSpot a.x i 2 a.z b.z r = e.z
  · have ⟨p, _, q⟩ := near he l E; have := q _ rfl; simp [wSide, wSpotX, wSpot, p]; /-> p : i < 6591;  left✝ : wOrder (a.x % 4) i % 3 = e.x % 4;  q : ∀ (t : ℕ), t % 4 = a.x % 4 → wOff t i 0 + a.x / 4 = e.x / 4 + 6 ∧ wOff t i 1 + a.y = e.y + 6 ∧ wOff t i 2 + a.z = e.z + 6;  this : wOff a.x i 0 + a.x / 4 = e.x / 4 + 6 ∧ wOff a.x i 1 + a.y = e.y + 6 ∧ wOff a.x i 2 + a.z = e.z + 6  ⊢ 4 * (a.x / 4 + wOff a.x i 0 - 6) + wOrder (a.x % 4) i % 3 = e.x ∧ a.y + wOff a.x i 1 - 6 = e.y ∧ a.z + wOff a.x i 2 - 6 = e.z -/ omega
  --> l : ¬a.len e < 7
  --> ⊢ ∃ p < wSide i 0, ∃ q < wSide i 1, ∃ r < wSide i 2, wSpotX i a.x b.x p = e.x ∧ wSpot a.x i 1 a.y b.y q = e.y ∧ wSpot a.x i 2 a.z b.z r = e.z
  have ⟨p, _, r⟩ := far l E
  --> p : ¬i < 6591;  left✝ : i % 6 < 3 ↔ 2 * b.len e < a.len b
  --> r : ∀ (c : V), (c = if i % 6 < 3 then b else a) → (i - 6591) / 6 = wBand (c.len e) ∧ lDist (e.co (i % 3)) (c.co (i % 3)) = c.len e
  have c (h) : ∃ r ≤ 2 * wMax 0 i - wGap i h, wSpot a.x i h (a.co h) (b.co h) r = e.co h := by
    have T : wTop ≤ (if i % 6 < 3 then b else a).co h := by have := R.2; simp only [wLow, le_min_iff] at this; unfold co; /-> this : (wTop ≤ a.x / 4 ∧ wTop ≤ a.y ∧ wTop ≤ a.z) ∧ wTop ≤ b.x / 4 ∧ wTop ≤ b.y ∧ wTop ≤ b.z  ⊢ wTop ≤ if h = 0 then (if i % 6 < 3 then b else a).x / 4 else if h = 1 then (if i % 6 < 3 then b else a).y else (if i % 6 < 3 then b else a).z -/ split_ifs <;> omega
    simp only [wSpot, wMax, wMin, wGap, p, if_false, ← apply_ite (co · h)]; generalize (if i % 6 < 3 then b else a) = c at *
    --> c : V
    --> r : ∀ (c_1 : V), c_1 = c → (i - 6591) / 6 = wBand (c_1.len e) ∧ lDist (e.co (i % 3)) (c_1.co (i % 3)) = c_1.len e
    --> T : wTop ≤ c.co h
    --> ⊢ ∃ r ≤ 2 * (wRad ((i - 6591) / 6 + 1) - 1) - if i % 3 = h then 2 * wRad ((i - 6591) / 6) - 1 else 0, (c.co h - (wRad ((i - 6591) / 6 + 1) - 1) + if r + wRad ((i - 6591) / 6) ≤ wRad ((i - 6591) / 6 + 1) - 1 then r else r + if i % 3 = h then 2 * wRad ((i - 6591) / 6) - 1 else 0) = e.co h
    have ⟨x, y⟩ := r c rfl; have ⟨_, lo, _, hi⟩ := band_spec (c.len e); specialize hi (by omega); rw [x]
    --> x : (i - 6591) / 6 = wBand (c.len e);  y : lDist (e.co (i % 3)) (c.co (i % 3)) = c.len e
    --> left✝¹ : wBand (c.len e) ≤ wB;  lo : wRad (wBand (c.len e)) ≤ c.len e
    --> left✝ : wBand (c.len e) < wB ↔ c.len e < wTop
    --> hi : c.len e < wRad (wBand (c.len e) + 1) ∧ wRad (wBand (c.len e) + 1) ≤ wTop
    --> ⊢ ∃ r ≤ 2 * (wRad (wBand (c.len e) + 1) - 1) - if i % 3 = h then 2 * wRad (wBand (c.len e)) - 1 else 0, (c.co h - (wRad (wBand (c.len e) + 1) - 1) + if r + wRad (wBand (c.len e)) ≤ wRad (wBand (c.len e) + 1) - 1 then r else r + if i % 3 = h then 2 * wRad (wBand (c.len e)) - 1 else 0) = e.co h
    have z := c.co_le e h; generalize wRad (wBand _) = L, wRad (_ + 1) = H at *
    --> z : e.co h ≤ c.co h + c.len e ∧ c.co h ≤ e.co h + c.len e;  L H : ℕ;  lo : L ≤ c.len e
    --> hi : c.len e < H ∧ H ≤ wTop
    --> ⊢ ∃ r ≤ 2 * (H - 1) - if i % 3 = h then 2 * L - 1 else 0, (c.co h - (H - 1) + if r + L ≤ H - 1 then r else r + if i % 3 = h then 2 * L - 1 else 0) = e.co h
    clear * - y z lo hi T; by_cases k : i % 3 = h <;> simp only [k, if_true, if_false, lDist] at y ⊢
    --> k : i % 3 = h;  y : max (e.co h) (c.co h) - min (e.co h) (c.co h) = c.len e
    --> ⊢ ∃ r ≤ 2 * (H - 1) - (2 * L - 1), (c.co h - (H - 1) + if r + L ≤ H - 1 then r else r + (2 * L - 1)) = e.co h
    · by_cases c.co h < e.co h; use e.co h + H - c.co h - 1 - (2 * L - 1); swap; use e.co h + H - c.co h - 1
      --> h✝ : ¬c.co h < e.co h
      --> ⊢ e.co h + H - c.co h - 1 ≤ 2 * (H - 1) - (2 * L - 1) ∧ (c.co h - (H - 1) + if e.co h + H - c.co h - 1 + L ≤ H - 1 then e.co h + H - c.co h - 1 else e.co h + H - c.co h - 1 + (2 * L - 1)) = e.co h
      all_goals split <;> omega
    --> y : max (e.co (i % 3)) (c.co (i % 3)) - min (e.co (i % 3)) (c.co (i % 3)) = c.len e;  k : ¬i % 3 = h
    --> ⊢ ∃ r ≤ 2 * (H - 1) - 0, (c.co h - (H - 1) + if r + L ≤ H - 1 then r else r + 0) = e.co h
    · use e.co h + H - c.co h - 1; clear y; /-> ⊢ e.co h + H - c.co h - 1 ≤ 2 * (H - 1) - 0 ∧ (c.co h - (H - 1) + if e.co h + H - c.co h - 1 + L ≤ H - 1 then e.co h + H - c.co h - 1 else e.co h + H - c.co h - 1 + 0) = e.co h -/ split <;> omega
  obtain ⟨⟨x, _, X⟩, ⟨y, _, Y⟩, z, _, Z⟩ := And.intro (c 0) (And.intro (c 1) (c 2))
  --> x : ℕ;  left✝² : x ≤ 2 * wMax 0 i - wGap i 0;  X : wSpot a.x i 0 (a.co 0) (b.co 0) x = e.co 0;  y : ℕ
  --> left✝¹ : y ≤ 2 * wMax 0 i - wGap i 1;  Y : wSpot a.x i 1 (a.co 1) (b.co 1) y = e.co 1;  z : ℕ
  --> left✝ : z ≤ 2 * wMax 0 i - wGap i 2;  Z : wSpot a.x i 2 (a.co 2) (b.co 2) z = e.co 2
  refine ⟨3 * x + e.x % 4, ?_, y, ?_, z, ?_, ?_, Y, Z⟩ <;> simp [wSide, wSpotX, p, co, show (3 * x + e.x % 4) / 3 = x by omega] at X ⊢ <;> omega

theorem cells (R : a.Ready b) : ∃ U : Finset Bond, (∀ F : Bond → ℝ, ∑ i ∈ range (6591 + 6 * wB), a.sum b (fun e => F (bond e.pt)) i = ∑ e ∈ U, F e) ∧
    ∀ e ∉ U, wTop ≤ a.dist e.1 ∧ a.len b ≤ 2 * b.dist e.1 := by
  let f (x : Σ _ : ℕ, ℕ × ℕ × ℕ) := a.spot b x.1 x.2.1 x.2.2.1 x.2.2.2
  refine ⟨{x ∈ (range (6591 + 6 * wB)).sigma fun i => range (wSide i 0) ×ˢ range (wSide i 1) ×ˢ range (wSide i 2) | a.cell b (f x) = x.1}.image fun x => bond (f x).pt, fun F => ?_, fun e h => ?_⟩
  --> F : Bond → ℝ
  --> ⊢ … = ∑ e ∈ image (fun x => bond (f x).pt) ({x ∈ (range (6591 + 6 * wB)).sigma fun i => range (wSide i 0) ×ˢ range (wSide i 1) ×ˢ range (wSide i 2) | a.cell b (f x) = x.fst}), F e
  · rw [sum_image]; /-> ⊢ … = ∑ x ∈ … with a.cell b (f x) = x.fst, F (bond (f x).pt) -/ simp only [sum_filter, sum_sigma, sum_product, sum, f]
    --> ⊢ Set.InjOn (fun x => bond (f x).pt) ↑…
    rintro ⟨i, p, q, r⟩ h ⟨j, p', q', r'⟩ k e
    --> i p q r : ℕ
    --> h : ⟨i, (p, q, r)⟩ ∈ ↑({x ∈ (range (6591 + 6 * wB)).sigma fun i => range (wSide i 0) ×ˢ range (wSide i 1) ×ˢ range (wSide i 2) | a.cell b (f x) = x.fst})
    --> j p' q' r' : ℕ
    --> k : ⟨j, (p', q', r')⟩ ∈ ↑({x ∈ (range (6591 + 6 * wB)).sigma fun i => range (wSide i 0) ×ˢ range (wSide i 1) ×ˢ range (wSide i 2) | a.cell b (f x) = x.fst})
    --> e : (fun x => bond (f x).pt) ⟨i, (p, q, r)⟩ = (fun x => bond (f x).pt) ⟨j, (p', q', r')⟩
    --> ⊢ ⟨i, (p, q, r)⟩ = ⟨j, (p', q', r')⟩
    replace e := bond_inj (spot_dir ..) (spot_dir ..) e; simp [f] at h k e
    --> e : a.spot b i p q r = a.spot b j p' q' r'
    --> h : (i < 6591 + 6 * wB ∧ p < wSide i 0 ∧ q < wSide i 1 ∧ r < wSide i 2) ∧ a.cell b (a.spot b i p q r) = i
    --> k : (j < 6591 + 6 * wB ∧ p' < wSide j 0 ∧ q' < wSide j 1 ∧ r' < wSide j 2) ∧ a.cell b (a.spot b j p' q' r') = j
    obtain rfl : i = j := by rw [← h.2, e, k.2]
    --> ⊢ ⟨i, (p, q, r)⟩ = ⟨i, (p', q', r')⟩
    by_cases l : i < 6591; simp [wSide, l] at h k ⊢; /-> l : i < 6591;  h : (i < 6591 + 6 * wB ∧ p = 0 ∧ q = 0 ∧ r = 0) ∧ a.cell b (a.spot b i p q r) = i;  k : (i < 6591 + 6 * wB ∧ p' = 0 ∧ q' = 0 ∧ r' = 0) ∧ a.cell b (a.spot b i p' q' r') = i  ⊢ p = p' ∧ q = q' ∧ r = r' -/ omega
    --> l : ¬i < 6591
    simp only [spot, mk.injEq, wSpotX, l, if_false] at e
    --> e : 4 * wSpot a.x i 0 (a.x / 4) (b.x / 4) (p / 3) + p % 3 = 4 * wSpot a.x i 0 (a.x / 4) (b.x / 4) (p' / 3) + p' % 3 ∧ wSpot a.x i 1 a.y b.y q = wSpot a.x i 1 a.y b.y q' ∧ wSpot a.x i 2 a.z b.z r = wSpot a.x i 2 a.z b.z r'
    have := @spot_inj i 0 a.x (p / 3) (p' / 3) (a.x / 4) (b.x / 4) l (by omega)
    --> this : p / 3 = p' / 3
    rw [spot_inj l e.2.1, spot_inj l e.2.2, show p = p' by omega]
  --> e : Bond
  --> h : e ∉ image (fun x => bond (f x).pt) ({x ∈ (range (6591 + 6 * wB)).sigma fun i => range (wSide i 0) ×ˢ range (wSide i 1) ×ˢ range (wSide i 2) | a.cell b (f x) = x.fst})
  by_contra l; refine h ?_; clear h
  --> l : ¬(wTop ≤ a.dist e.1 ∧ a.len b ≤ 2 * b.dist e.1)
  --> ⊢ e ∈ image (fun x => bond (f x).pt) ({x ∈ (range (6591 + 6 * wB)).sigma fun i => range (wSide i 0) ×ˢ range (wSide i 1) ×ˢ range (wSide i 2) | a.cell b (f x) = x.fst})
  obtain ⟨v, hv, rfl⟩ : ∃ v : V, v.x % 4 < 3 ∧ bond v.pt = e := by
    have (c : V) (h : c.dist e.1 < wLow c.x c.y c.z) : 0 ≤ e.1 0 ∧ 0 ≤ e.1 1 ∧ 0 ≤ e.1 2 := by
      simp [dist, wLow, Lat.len, lLen, pt, Walk.pt] at h; /-> h : ((e.1 0 - ↑c.x / 4).natAbs < c.x / 4 ∧ (e.1 1 - ↑c.y).natAbs < c.x / 4 ∧ (e.1 2 - ↑c.z).natAbs < c.x / 4) ∧ ((e.1 0 - ↑c.x / 4).natAbs < c.y ∧ (e.1 1 - ↑c.y).natAbs < c.y ∧ (e.1 2 - ↑c.z).natAbs < c.y) ∧ (e.1 0 - ↑c.x / 4).natAbs < c.z ∧ (e.1 1 - ↑c.y).natAbs < c.z ∧ (e.1 2 - ↑c.z).natAbs < c.z -/ omega
    have := And.intro (this a) (this b); have := e.2.2; unfold Ready at R
    --> R : a.len b < wTop ∧ wTop ≤ min (wLow a.x a.y a.z) (wLow b.x b.y b.z)
    --> this✝ : (a.dist e.1 < wLow a.x a.y a.z → 0 ≤ e.1 0 ∧ 0 ≤ e.1 1 ∧ 0 ≤ e.1 2) ∧ (b.dist e.1 < wLow b.x b.y b.z → 0 ≤ e.1 0 ∧ 0 ≤ e.1 1 ∧ 0 ≤ e.1 2)
    --> this : ↑e.2 < 3
    refine ⟨⟨4 * (e.1 0).toNat + e.2, (e.1 1).toNat, (e.1 2).toNat⟩, by simp only; omega, Prod.ext (funext fun i => ?_) (Fin.ext ?_)⟩
    --> i : Fin 3
    --> ⊢ (bond { x := 4 * (e.1 0).toNat + ↑e.2, y := (e.1 1).toNat, z := (e.1 2).toNat }.pt).1 i = e.1 i
    fin_cases i; /-> ⊢ … ((fun i => i) ⟨0, ⋯⟩) = e.1 ((fun i => i) ⟨0, ⋯⟩) -/ all_goals simp [bond, pt, Walk.pt]; omega
  --> ⊢ bond v.pt ∈ …
  simp only [bond, ← len_eq] at l
  --> l : ¬(wTop ≤ a.len v ∧ a.len b ≤ 2 * b.len v)
  have hi : a.cell b v < 6591 + 6 * wB := by
    have := cell_in (a := a) (b := b) hv rfl; simp only [In, ← len_eq] at this
    --> this : if a.cell b v < 6591 then wMin (a.x % 4) (a.cell b v) = a.len v ∧ a.len v < 7 else 7 ≤ a.len v ∧ (a.cell b v % 6 < 3 ↔ 2 * b.len v < a.len b) ∧ (a.cell b v - 6591) / 6 = wBand (if a.cell b v % 6 < 3 then b.len v else a.len v)
    have x := (band_spec (a.len v)).2.2.1; have y := (band_spec (b.len v)).2.2.1; have z := R.1; /-> x : wBand (a.len v) < wB ↔ a.len v < wTop;  y : wBand (b.len v) < wB ↔ b.len v < wTop;  z : a.len b < wTop -/ split_ifs at this <;> omega
  have ⟨p, hp, q, hq, r, hr, E⟩ := cell_spot R hv rfl hi
  --> p : ℕ;  hp : p < wSide (a.cell b v) 0;  q : ℕ;  hq : q < wSide (a.cell b v) 1;  r : ℕ
  --> hr : r < wSide (a.cell b v) 2;  E : a.spot b (a.cell b v) p q r = v
  exact mem_image.2 ⟨⟨a.cell b v, p, q, r⟩, by simp [f, E, hi, hp, hq, hr], by simp only [f, E]⟩

theorem In.far {s} (h : a.In b i s) (l : ¬i < 6591) : ∃ d, 7 ≤ a.dist s ∧ wMin t i ≤ d ∧ (d ≤ wMax t i ∨ 6591 + 6 * wB ≤ i ∧ wTop ≤ wMax t i) ∧
    (i % 6 < 3 ∧ 2 * d < a.len b ∧ d = b.dist s ∨ 3 ≤ i % 6 ∧ a.len b ≤ 2 * b.dist s ∧ d = a.dist s) := by
  simp only [In, wMin, wMax, l, if_false] at h ⊢
  --> h : 7 ≤ a.dist s ∧ (i % 6 < 3 ↔ 2 * b.dist s < a.len b) ∧ (i - 6591) / 6 = wBand (if i % 6 < 3 then b.dist s else a.dist s)
  --> ⊢ ∃ d, 7 ≤ a.dist s ∧ wRad ((i - 6591) / 6) ≤ d ∧ (d ≤ wRad ((i - 6591) / 6 + 1) - 1 ∨ 6591 + 6 * wB ≤ i ∧ wTop ≤ wRad ((i - 6591) / 6 + 1) - 1) ∧ …
  generalize hd : ite (i % 6 < 3) (b.dist s) _ = d at h; have := band_spec d; have := Q.1.1.2.2 (wBand d + 1) (by omega) wB
  --> d : ℕ;  hd : (if i % 6 < 3 then b.dist s else a.dist s) = d
  --> h : 7 ≤ a.dist s ∧ (i % 6 < 3 ↔ 2 * b.dist s < a.len b) ∧ (i - 6591) / 6 = wBand d
  --> this✝ : wBand d ≤ wB ∧ wRad (wBand d) ≤ d ∧ (wBand d < wB ↔ d < wTop) ∧ (wBand d < wB → d < wRad (wBand d + 1) ∧ wRad (wBand d + 1) ≤ wTop)
  --> this : wB < wBand d + 1 → wRad wB < wRad (wBand d + 1)
  rw [h.2.2, wTop]; /-> ⊢ ∃ d_1, 7 ≤ a.dist s ∧ wRad (wBand d) ≤ d_1 ∧ (d_1 ≤ wRad (wBand d + 1) - 1 ∨ 6591 + 6 * wB ≤ i ∧ wRad wB ≤ wRad (wBand d + 1) - 1) ∧ (i % 6 < 3 ∧ 2 * d_1 < a.len b ∧ d_1 = b.dist s ∨ 3 ≤ i % 6 ∧ a.len b ≤ 2 * b.dist s ∧ d_1 = a.dist s) -/ exact ⟨d, by split at hd <;> omega⟩

def Rel (a b c : V) := c.x + 4 * (a.x / 4) = b.x + 24 ∧ c.y + a.y = b.y + 6 ∧ c.z + a.z = b.z + 6
theorem rel_self (a : V) : a.Rel a ⟨24 + a.x % 4, 6, 6⟩ := by simp only [Rel]; /-> ⊢ 24 + a.x % 4 + 4 * (a.x / 4) = a.x + 24 ∧ 6 + a.y = a.y + 6 ∧ 6 + a.z = a.z + 6 -/ omega
theorem Rel.pair {c f} (h : a.Rel b c) (k : a.Rel e f) : c.len f = b.len e ∧ (b.len e < 24 → c.pair f = b.pair e) := by
  unfold Rel at h k
  --> h : c.x + 4 * (a.x / 4) = b.x + 24 ∧ c.y + a.y = b.y + 6 ∧ c.z + a.z = b.z + 6
  --> k : f.x + 4 * (a.x / 4) = e.x + 24 ∧ f.y + a.y = e.y + 6 ∧ f.z + a.z = e.z + 6
  have : c.len f = b.len e := by unfold len wLen; /-> ⊢ lLen (lDist (f.x / 4) (c.x / 4)) (lDist f.y c.y) (lDist f.z c.z) = lLen (lDist (e.x / 4) (b.x / 4)) (lDist e.y b.y) (lDist e.z b.z) -/ congr 1 <;> simp only [Lat.lDist_eq] <;> congr 1 <;> omega
  refine ⟨this, fun l => ?_⟩; unfold len at this l; simp only [V.pair, wPair, this, l, if_true]; /-> this : wLen c.x c.y c.z f.x f.y f.z = wLen b.x b.y b.z e.x e.y e.z;  l : wLen b.x b.y b.z e.x e.y e.z < 24  ⊢ wNear (c.x % 4) (f.z + 23 - c.z) (f.y + 23 - c.y) (f.x + 92 + c.x % 4 - c.x) = wNear (b.x % 4) (e.z + 23 - b.z) (e.y + 23 - b.y) (e.x + 92 + b.x % 4 - b.x) -/ congr 1 <;> omega
theorem near_rel (he : e.x % 4 < 3) (l : a.len e < 7) (E : a.cell b e = i) : let j := 4 * i + a.x % 4
    a.Rel e ⟨wSpotX i (24 + a.x % 4) 0 0, wOff j i 1, wOff j i 2⟩ ∧ wNearBy j = a.pair e := by
  have ⟨p, d, q⟩ := near he l E; have x := (q (24 + a.x % 4) (by omega)).1; intro j
  --> p : i < 6591;  d : wOrder (a.x % 4) i % 3 = e.x % 4
  --> q : ∀ (t : ℕ), t % 4 = a.x % 4 → wOff t i 0 + a.x / 4 = e.x / 4 + 6 ∧ wOff t i 1 + a.y = e.y + 6 ∧ wOff t i 2 + a.z = e.z + 6
  --> x : wOff (24 + a.x % 4) i 0 + a.x / 4 = e.x / 4 + 6;  j : ℕ
  --> ⊢ a.Rel e { x := wSpotX i (24 + a.x % 4) 0 0, y := wOff j i 1, z := wOff j i 2 } ∧ wNearBy j = a.pair e
  refine (and_iff_left_of_imp fun h => ?_).2 ⟨by simp [wSpotX, wSpot, p, Nat.add_mod 24]; omega, (q j (by omega)).2⟩
  --> h : a.Rel e { x := wSpotX i (24 + a.x % 4) 0 0, y := wOff j i 1, z := wOff j i 2 }
  --> ⊢ wNearBy j = a.pair e
  rw [wNearBy, show j / 4 = i by omega, show j % 4 = a.x % 4 by omega]; /-> ⊢ wPair (24 + a.x % 4) 6 6 (wSpotX i (24 + a.x % 4) 0 0) (wOff j i 1) (wOff j i 2) = a.pair e -/ exact (a.rel_self.pair h).2 (by omega)
theorem spot_cell (R : a.Ready b) (h : i < 6591) : a.cell b (a.spot b i 0 0 0) = i := by
  obtain ⟨-, -, x, y⟩ := F.1.1 (a.x % 4) (by omega) i h; have := Q.1.1.2.1.trans R.2
  --> x : wOrder (a.x % 4) i < 6591;  y : wRank (a.x % 4) (wOrder (a.x % 4) i) = i
  --> this : 24 ≤ min (wLow a.x a.y a.z) (wLow b.x b.y b.z)
  simp only [wLow, le_min_iff, cell, wCellOf, wLen, lLen, max_lt_iff, Lat.lDist_eq, spot, wSpotX, wSpot, wOff, h, ↓reduceIte, Nat.reduceEqDiff] at this ⊢
  --> this : (24 ≤ a.x / 4 ∧ 24 ≤ a.y ∧ 24 ≤ a.z) ∧ 24 ≤ b.x / 4 ∧ 24 ≤ b.y ∧ 24 ≤ b.z  ⊢ (long)
  rw [if_pos (by and_intros <;> omega)]; refine .trans (congrArg _ ?_) y; /-> ⊢ (((a.z + wOrder (a.x % 4) i / 507 % 13 - 6 + 6 - a.z) * 13 + (a.y + wOrder (a.x % 4) i / 39 % 13 - 6 + 6 - a.y)) * 13 + ((4 * (a.x / 4 + wOrder (a.x % 4) i / 3 % 13 - 6) + wOrder (a.x % 4) i % 3) / 4 + 6 - a.x / 4)) * 3 + (4 * (a.x / 4 + wOrder (a.x % 4) i / 3 % 13 - 6) + wOrder (a.x % 4) i % 3) % 4 = wOrder (a.x % 4) i -/ omega
theorem words [Law] [N : Norms] (R : a.Ready b) (he : e.x % 4 < 3) (E : a.cell b e = i) (hi : i < 6591 + 6 * wB) (hk : k < 15 ∧ k ≠ 1) :
    wMul (wMul (wLog (wVol i)) (wG 0 (a.pair e))) (wG k (b.pair e)) ≤ wCRef k (a.kind b) i := by
  have ⟨t0, t1, t2⟩ : a.kind b % 4 = a.x % 4 ∧ a.kind b / 4 % 2 = b.x % 4 / 3 ∧ a.kind b / 8 = wBand (a.len b) := by unfold kind wKind len; /-> ⊢ (a.x % 4 + b.x % 4 / 3 * 4 + 8 * wBand (wLen a.x a.y a.z b.x b.y b.z)) % 4 = a.x % 4 ∧ (a.x % 4 + b.x % 4 / 3 * 4 + 8 * wBand (wLen a.x a.y a.z b.x b.y b.z)) / 4 % 2 = b.x % 4 / 3 ∧ (a.x % 4 + b.x % 4 / 3 * 4 + 8 * wBand (wLen a.x a.y a.z b.x b.y b.z)) / 8 = wBand (wLen a.x a.y a.z b.x b.y b.z) -/ omega
  have M {w u v u' v'} (h : u ≤ u') (k : v ≤ v') : wMul (wMul w u) v ≤ wMul (wMul w u') v' := by unfold wMul; /-> ⊢ w + u - 32768 + v - 32768 ≤ w + u' - 32768 + v' - 32768 -/ gcongr
  have ⟨_, lo, x, up⟩ := band_spec (a.len b); replace up := (up (x.2 R.1)).1
  --> left✝ : wBand (a.len b) ≤ wB;  lo : wRad (wBand (a.len b)) ≤ a.len b
  --> x : wBand (a.len b) < wB ↔ a.len b < wTop;  up : a.len b < wRad (wBand (a.len b) + 1)
  have T := a.tri b e.pt.1; have I := cell_in he E; generalize a.kind b = t at *; have := a.len_eq e; have := b.len_eq e
  --> T : a.dist e.pt.1 ≤ b.dist e.pt.1 + a.len b ∧ b.dist e.pt.1 ≤ a.dist e.pt.1 + a.len b ∧ a.len b ≤ a.dist e.pt.1 + b.dist e.pt.1
  --> I : a.In b i e.pt.1;  t : ℕ;  t0 : t % 4 = a.x % 4;  t1 : t / 4 % 2 = b.x % 4 / 3
  --> t2 : t / 8 = wBand (a.len b);  this✝ : a.len e = a.dist e.pt.1;  this : b.len e = b.dist e.pt.1
  --> ⊢ wMul (wMul (wLog (wVol i)) (wG 0 (a.pair e))) (wG k (b.pair e)) ≤ wCRef k t i
  simp only [wCRef, t0, t1, t2]; clear t0 t1 t2 x; by_cases l : a.len e < 7
  --> l : a.len e < 7  ⊢ (long)
  · have ⟨p, d, q⟩ := near he l E; simp only [In, wMax, p, if_true] at I ⊢
    --> p : i < 6591;  d : wOrder (a.x % 4) i % 3 = e.x % 4
    --> q : ∀ (t : ℕ), t % 4 = a.x % 4 → wOff t i 0 + a.x / 4 = e.x / 4 + 6 ∧ wOff t i 1 + a.y = e.y + 6 ∧ wOff t i 2 + a.z = e.z + 6
    --> I : wMin (a.x % 4) i = a.dist e.pt.1 ∧ a.dist e.pt.1 < 7
    --> ⊢ … ≤ wMul (wMul (wLog (wVol i)) (wG 0 (wNearBy (4 * i + a.x % 4)))) (wG k (wFar (b.x % 4 / 3) (wBand (max (wRad (wBand (a.len b)) - wMin (a.x % 4) i) (wMin (a.x % 4) i + 1 - wRad (wBand (a.len b) + 1))))))
    exact M ((near_rel he l E).2 ▸ le_rfl) (far_band b he (by omega))
  --> l : ¬a.len e < 7  ⊢ (long)
  have p := (far l E).1; have ⟨d, h⟩ := I.far (t := a.x % 4) p
  --> p : ¬i < 6591;  d : ℕ
  --> h : 7 ≤ a.dist e.pt.1 ∧ wMin (a.x % 4) i ≤ d ∧ (d ≤ wMax (a.x % 4) i ∨ 6591 + 6 * wB ≤ i ∧ wTop ≤ wMax (a.x % 4) i) ∧ (i % 6 < 3 ∧ 2 * d < a.len b ∧ d = b.dist e.pt.1 ∨ 3 ≤ i % 6 ∧ a.len b ≤ 2 * b.dist e.pt.1 ∧ d = a.dist e.pt.1)
  --> ⊢ (long)
  rw [if_neg p, if_neg]; refine M (far_band a he ?_) (far_band b he ?_); /-> ⊢ (if i % 6 < 3 then max (max (max (wRad (wBand (a.len b)) - wMax (a.x % 4) i) (wMin (a.x % 4) i + 1 - wRad (wBand (a.len b) + 1))) (wRad (wBand (a.len b)) / 2)) 7 else wMin (a.x % 4) i) ≤ a.len e -/ all_goals split <;> omega
def shape (a b : V) := wShape a.x a.y a.z b.x b.y b.z
theorem shape_spec (R : a.Ready b) (h : q = a.shape b) : q < 2000 + 8 * wB ∧ wKindOf q = a.kind b ∧
    (¬q < 8 * wB → a.len b < 3 ∧ q % 4 = a.x % 4 ∧ a.Rel b ⟨wTip q 0, wTip q 1, wTip q 2⟩) := by
  rw [shape, wShape, ← len] at h; split at h; swap
  --> h✝ : ¬a.len b < 3;  h : q = wKind a.x a.y a.z b.x b.y b.z
  · have : q < 8 * wB := by have := (band_spec _).2.2.1.2 R.1; rw [h, wKind, ← len]; /-> this : wBand (a.len b) < wB  ⊢ a.x % 4 + b.x % 4 / 3 * 4 + 8 * wBand (a.len b) < 8 * wB -/ omega
    exact ⟨by omega, (if_pos this).trans h, absurd this⟩
  --> h✝ : a.len b < 3
  --> h : q = 4 * (2 * wB + (b.x + 8 + a.x % 4 - a.x + 20 * (b.y + 2 - a.y) + 100 * (b.z + 2 - a.z))) + a.x % 4
  obtain ⟨x, y, z, l, X, Y, Z⟩ : ∃ x y z, (x < 20 ∧ y < 5 ∧ z < 5) ∧ b.x + 8 + a.x % 4 = x + a.x ∧ b.y + 2 = y + a.y ∧ b.z + 2 = z + a.z := by
    have x := a.co_le b 0; have y := a.co_le b 1; have z := a.co_le b 2; simp [co] at x y z; clear h
    --> x : b.x / 4 ≤ a.x / 4 + a.len b ∧ a.x / 4 ≤ b.x / 4 + a.len b
    --> y : b.y ≤ a.y + a.len b ∧ a.y ≤ b.y + a.len b;  z : b.z ≤ a.z + a.len b ∧ a.z ≤ b.z + a.len b
    exact ⟨b.x + 8 + a.x % 4 - a.x, b.y + 2 - a.y, b.z + 2 - a.z, by omega⟩
  simp only [X, Y, Z, Nat.add_sub_cancel] at h
  --> h : q = 4 * (2 * wB + (x + 20 * y + 100 * z)) + a.x % 4
  have r : a.Rel b ⟨wTip q 0, wTip q 1, wTip q 2⟩ := by simp only [Rel, wTip, show q / 4 - 2 * wB = x + 20 * y + 100 * z by omega, ↓reduceIte, Nat.reduceEqDiff]; /-> ⊢ 16 + (x + 20 * y + 100 * z) % 20 + 4 * (a.x / 4) = b.x + 24 ∧ 4 + (x + 20 * y + 100 * z) / 20 % 5 + a.y = b.y + 6 ∧ 4 + (x + 20 * y + 100 * z) / 100 + a.z = b.z + 6 -/ omega
  have t : q % 4 = a.x % 4 := by omega
  refine ⟨by omega, ?_, fun _ => ⟨‹_›, t, r⟩⟩; have e := (a.rel_self.pair r).1; have := r.1; simp only [len] at e this
  --> e : wLen (24 + a.x % 4) 6 6 (wTip q 0) (wTip q 1) (wTip q 2) = wLen a.x a.y a.z b.x b.y b.z
  --> this : wTip q 0 + 4 * (a.x / 4) = b.x + 24  ⊢ wKindOf q = a.kind b
  rw [wKindOf, if_neg (by omega), kind, wKind, wKind, t, e]; /-> ⊢ (24 + a.x % 4) % 4 + wTip q 0 % 4 / 3 * 4 + 8 * wBand (wLen a.x a.y a.z b.x b.y b.z) = a.x % 4 + b.x % 4 / 3 * 4 + 8 * wBand (wLen a.x a.y a.z b.x b.y b.z) -/ omega
end V
end Walk
end Mag
end
end

section -- Walk.Zone
/-! Bounds on cells, and on what lies beyond them. -/
noncomputable section
namespace Mag.Walk
open MeasureTheory Numerics Finset Chance
scoped macro_rules | `(tactic| gcongr_discharger) => `(tactic| with_reducible exact lg_nonneg)
variable {X : Slots} {A B e : V} {a b p i k g h n m l c : ℕ} {w σ : ℝ} {Y : V → ℝ} {L : V → ℕ → ℝ}
def vol (i : ℕ) : ℝ := wSide i 0 * wSide i 1 * wSide i 2
theorem vol_pos (i) : 0 < vol i := by unfold vol; /-> ⊢ 0 < ↑(wSide i 0) * ↑(wSide i 1) * ↑(wSide i 2) -/ positivity [side_pos i 0, side_pos i 1, side_pos i 2]
theorem V.pair_mk : V.pair ⟨a, b, p⟩ ⟨i, k, g⟩ = wPair a b p i k g := rfl
theorem sup_eq : wSup p k n = wRest p 1 k 0 n 0 0 := by unfold wSup wSups; /-> ⊢ (if p = 1 ∧ n < 512 then if n < 512 then wRest 1 1 k 0 n 0 0 else wRest 2 1 k 0 (n - 512) 0 0 else if p = 2 then if 512 + n < 512 then wRest 1 1 k 0 (512 + n) 0 0 else wRest 2 1 k 0 (512 + n - 512) 0 0 else wRest p 1 k 0 n 0 0) = wRest p 1 k 0 n 0 0 -/ split_ifs <;> first | omega | simp [*]
variable [Fact Walk.Base.Facts] [Q : Fact Walk.Pair.Facts] [Fact Walk.Cell.Facts] [F : Fact Walk.Row.Facts]
theorem Wt.vol (h : i < 6591 + 6 * wB) : Wt (wVol i) (vol i) := by
  unfold wVol; split <;> rename_i l; /-> l : i < 6591  ⊢ Wt 9223372036854775808 (Walk.vol i) -/ simpa [Walk.vol, wSide, l] using Wt.one
  --> l : ¬i < 6591  ⊢ Wt (wCode (↑(wSide i 0) * ↑(wSide i 1) * ↑(wSide i 2)) 0) (Walk.vol i)
  have this (h) : (wSide i h : ℝ) ≤ 2 ^ 60 := mod_cast by
    --> h : ℕ  ⊢ wSide i h ≤ 2 ^ 60
    have := (@rad_mono wB ((i - 6591) / 6 + 1) _ (by omega) (by omega)).trans F.1.1.2.2
    --> this : wRad ((i - 6591) / 6 + 1) ≤ 72057594037927936
    simp only [wSide, wMax, l, if_false]; /-> ⊢ (if h = 0 then 3 else 1) * (2 * (wRad ((i - 6591) / 6 + 1) - 1) - wGap i h + 1) ≤ 2 ^ 60 -/ split <;> omega
  refine .exact ?_; grw [abs_of_nonneg (by positivity), this, this, this]; /-> ⊢ 2 ^ 60 * 2 ^ 60 * 2 ^ 60 ≤ 2 ^ 250 -/ norm_num
theorem V.sum_near (R : A.Ready B) (h : i < 6591) : A.sum B Y i = Y (A.spot B i 0 0 0) := by simp [V.sum, wSide, h, V.spot_cell R h]
theorem V.sum_le (h : ∀ e, e.x % 4 < 3 → A.cell B e = i → vol i * Y e ≤ w) (p : 0 ≤ w) : A.sum B Y i ≤ w := by
  have v := vol_pos i
  --> v : 0 < vol i
  refine (sum_le_sum fun _ _ => sum_le_sum fun _ _ => sum_le_card_nsmul _ _ (w / vol i) fun _ _ => (le_div_iff₀' v).2 ?_).trans_eq ?_
  --> x✝⁴ : x✝⁵ ∈ range (wSide i 0);  x✝² : x✝³ ∈ range (wSide i 1);  x✝ : x✝¹ ∈ range (wSide i 2)
  --> ⊢ (vol i * if A.cell B (A.spot B i x✝⁵ x✝³ x✝¹) = i then Y (A.spot B i x✝⁵ x✝³ x✝¹) else 0) ≤ w
  · split; /-> h✝ : A.cell B (A.spot B i x✝⁵ x✝³ x✝¹) = i  ⊢ vol i * Y (A.spot B i x✝⁵ x✝³ x✝¹) ≤ w -/ exacts [h _ (V.spot_dir ..) ‹_›, by simpa]
  --> ⊢ ∑ i_1 ∈ range (wSide i 0), ∑ i_2 ∈ range (wSide i 1), #(range (wSide i 2)) • (w / vol i) = w
  simp only [sum_const, card_range, nsmul_eq_mul, ← mul_assoc]; /-> ⊢ ↑(wSide i 0) * ↑(wSide i 1) * ↑(wSide i 2) * (w / vol i) = w -/ exact mul_div_cancel₀ _ v.ne'
theorem V.zone (he : e.x % 4 < 3) (E : A.cell B e = i) (hi : i ∈ Ico (wLo g) (wLo h)) (l : g ≤ h) (L : h ≤ wN) :
    wRin g ≤ A.len e ∧ A.len e ≤ wRout h + if wLo h ≤ 6591 then 0 else A.len B := by
  rw [mem_Ico] at hi; have z := hi.2.trans_le (lo_le L); have f := (F.1.2.2.1 i z).2.2 (A.x % 4) (by omega)
  --> hi : wLo g ≤ i ∧ i < wLo h;  z : i < 6591 + 6 * wB
  --> f : ∀ g < wN + 1, if i < wLo g then wMax (A.x % 4) i ≤ wRout g else wRin g ≤ wMin (A.x % 4) i ∨ wRin g ≤ 7 ∧ 6591 ≤ i
  have x := (if_neg (by omega)).mp (f g (by omega)); have y := (if_pos hi.2).mp (f h (by omega))
  --> x : wRin g ≤ wMin (A.x % 4) i ∨ wRin g ≤ 7 ∧ 6591 ≤ i;  y : wMax (A.x % 4) i ≤ wRout h
  have T := A.tri B e.pt.1; have I := V.cell_in he E; rw [A.len_eq e]; by_cases p : i < 6591
  --> T : A.dist e.pt.1 ≤ B.dist e.pt.1 + A.len B ∧ B.dist e.pt.1 ≤ A.dist e.pt.1 + A.len B ∧ A.len B ≤ A.dist e.pt.1 + B.dist e.pt.1
  --> I : A.In B i e.pt.1;  p : i < 6591
  --> ⊢ wRin g ≤ A.dist e.pt.1 ∧ A.dist e.pt.1 ≤ wRout h + if wLo h ≤ 6591 then 0 else A.len B
  · rw [V.In, if_pos p] at I; rw [wMax, if_pos p] at y; /-> y : wMin (A.x % 4) i ≤ wRout h;  I : wMin (A.x % 4) i = A.dist e.pt.1 ∧ A.dist e.pt.1 < 7 -/ omega
  --> T : A.dist e.pt.1 ≤ B.dist e.pt.1 + A.len B ∧ B.dist e.pt.1 ≤ A.dist e.pt.1 + A.len B ∧ A.len B ≤ A.dist e.pt.1 + B.dist e.pt.1
  --> I : A.In B i e.pt.1;  p : ¬i < 6591
  --> ⊢ wRin g ≤ A.dist e.pt.1 ∧ A.dist e.pt.1 ≤ wRout h + if wLo h ≤ 6591 then 0 else A.len B
  · have ⟨d, _⟩ := I.far (t := A.x % 4) p; /-> d : ℕ;  h✝ : 7 ≤ A.dist e.pt.1 ∧ wMin (A.x % 4) i ≤ d ∧ (d ≤ wMax (A.x % 4) i ∨ 6591 + 6 * wB ≤ i ∧ wTop ≤ wMax (A.x % 4) i) ∧ (i % 6 < 3 ∧ 2 * d < A.len B ∧ d = B.dist e.pt.1 ∨ 3 ≤ i % 6 ∧ A.len B ≤ 2 * B.dist e.pt.1 ∧ d = A.dist e.pt.1) -/ rw [if_neg] <;> omega

variable [Law] [N : Norms]
seal wMul wCRef wG wPair wLg wNorm wLevel
theorem V.want (R : A.Ready B) (he : e.x % 4 < 3) (E : A.cell B e = i) (hi : i < 6591 + 6 * wB) (hk : k < 15 ∧ k ≠ 1) :
    wMul (wMul (wLog (wVol i)) (wG 0 (A.pair e))) (wG k (B.pair e)) ≤ wWant (16 * A.shape B + k) (wGroup i) := by
  have ⟨_, x, y⟩ := V.shape_spec R rfl; generalize A.shape B = q at *; have ⟨lo, up, _⟩ := F.1.2.2.1 i hi
  --> q : ℕ;  left✝ : q < 2000 + 8 * wB;  x : wKindOf q = A.kind B
  --> y : ¬q < 8 * wB → A.len B < 3 ∧ q % 4 = A.x % 4 ∧ A.Rel B { x := wTip q 0, y := wTip q 1, z := wTip q 2 }
  --> lo : wLo (wGroup i) ≤ i;  up : i < wLo (wGroup i + 1)
  --> right✝ : ∀ t < 4, ∀ g < wN + 1, if i < wLo g then wMax t i ≤ wRout g else wRin g ≤ wMin t i ∨ wRin g ≤ 7 ∧ 6591 ≤ i
  --> ⊢ wMul (wMul (wLog (wVol i)) (wG 0 (A.pair e))) (wG k (B.pair e)) ≤ wWant (16 * q + k) (wGroup i)
  have M (q j n) (h : j ≤ i ∧ i < j + n) : (if q < 8 * wB then wCRef k q i else wExact k q i) ≤ wMost k q j n := by
    induction n; omega; rename_i n ih; rw [wMost, if_neg n.add_one_ne_zero, Nat.add_sub_cancel]; obtain rfl | _ := eq_or_ne i (j + n); exacts [le_max_left .., le_max_of_le_right (ih (by omega))]
  have W := V.words R he E hi hk
  --> W : wMul (wMul (wLog (wVol i)) (wG 0 (A.pair e))) (wG k (B.pair e)) ≤ wCRef k (A.kind B) i
  rw [wWant, show (16 * q + k) % 16 = k by omega, show (16 * q + k) / 16 = q by omega, x, wRef]; split <;> grw [← M _ _ _ (by omega)]; swap
  --> h✝ : ¬wLo (wGroup i + 1) ≤ min (wTry 6 k) 6591
  --> ⊢ … ≤ if A.kind B < 8 * wB then wCRef k (A.kind B) i else wExact k (A.kind B) i
  · rwa [if_pos]; have := (band_spec _).2.2.1.2 R.1; rw [kind, wKind, ← len]; /-> this : wBand (A.len B) < wB  ⊢ A.x % 4 + B.x % 4 / 3 * 4 + 8 * wBand (A.len B) < 8 * wB -/ omega
  --> h✝ : wLo (wGroup i + 1) ≤ min (wTry 6 k) 6591  ⊢ … ≤ if q < 8 * wB then wCRef k q i else wExact k q i
  split <;> rename_i l; /-> l : q < 8 * wB  ⊢ wMul (wMul (wLog (wVol i)) (wG 0 (A.pair e))) (wG k (B.pair e)) ≤ wCRef k q i -/ rwa [← x, show wKindOf q = q from if_pos l] at W
  --> l : ¬q < 8 * wB  ⊢ wMul (wMul (wLog (wVol i)) (wG 0 (A.pair e))) (wG k (B.pair e)) ≤ wExact k q i
  have ⟨s, t, r⟩ := y l; have n : A.len e < 7 := by_contra fun h => (far h E).1 (by omega)
  --> s : A.len B < 3;  t : q % 4 = A.x % 4;  r : A.Rel B { x := wTip q 0, y := wTip q 1, z := wTip q 2 }
  have ⟨u, v⟩ := near_rel he n E; have T := A.tri B e.pt.1; simp only [← len_eq] at T
  --> u : A.Rel e { x := wSpotX i (24 + A.x % 4) 0 0, y := wOff (4 * i + A.x % 4) i 1, z := wOff (4 * i + A.x % 4) i 2 }
  --> v : wNearBy (4 * i + A.x % 4) = A.pair e
  --> T : A.len e ≤ B.len e + A.len B ∧ B.len e ≤ A.len e + A.len B ∧ A.len B ≤ A.len e + B.len e
  rw [wExact, t, v, ← (r.pair u).2 (by omega), V.pair_mk]; exact le_rfl

variable [Fact Walk.Step.Facts]
theorem Two.away (T : Two p a b) (X) (he : e.x % 4 < 3) (hk : k < 15 ∧ k ≠ 1) (l : g ≤ A.len e ∧ A.len e ≤ h) :
    wRest p 0 k 0 X⦃wPack a b⦄ X⦃wEnds p a e.x e.y e.z⦄ X⦃wEnds p b e.x e.y e.z⦄ ≤ wRest p 2 k 0 X⦃wPack a b⦄ X⦃wAway p a g h A.x A.y A.z⦄ X⦃wAway p b g h A.x A.y A.z⦄ := by
  refine T.sup X he hk.1 hk.2 0 1 (fun p a => X⦃wAway p a g h A.x A.y A.z⦄) fun p a => ?_
  --> T : Two p✝ a✝ b  ⊢ (long)
  have T := A.tri (X.v (a % 16)) e.pt.1; simp only [← V.len_eq] at T
  --> T : A.len e ≤ (X.v (a % 16)).len e + A.len (X.v (a % 16)) ∧ (X.v (a % 16)).len e ≤ A.len e + A.len (X.v (a % 16)) ∧ A.len (X.v (a % 16)) ≤ A.len e + (X.v (a % 16)).len e
  --> ⊢ (long)
  have f := far_band (k := k) (n := max (g - A.len (X.v (a % 16))) (A.len (X.v (a % 16)) - h)) (X.v (a % 16)) he (by omega)
  --> f : wG k ((X.v (a % 16)).pair e) ≤ wG k (wFar ((X.v (a % 16)).x % 4 / 3) (wBand (max (g - A.len (X.v (a % 16))) (A.len (X.v (a % 16)) - h))))
  --> ⊢ (long)
  rw [wAway, if_neg nofun, Nat.mul_add_div (by decide), Nat.mul_add_mod, Nat.div_eq_of_lt (b := 512), Nat.mod_eq_of_lt (b := 512)]
  exact ⟨rfl, .inr f⟩; /-> ⊢ (fun cx cy cz => have n := wLen A.x A.y A.z cx cy cz; wFar (cx % 4 / 3) (wBand (max (g - n) (n - h)))) (wGet (a % 16) (X.x 1) (X.x 2) (X.x 3) (X.x 4) (X.x 5) (X.x 6) (X.x 7) (X.x 8)) (wGet (a % 16) (X.y 1) (X.y 2) (X.y 3) (X.y 4) (X.y 5) (X.y 6) (X.y 7) (X.y 8)) (wGet (a % 16) (X.z 1) (X.z 2) (X.z 3) (X.z 4) (X.z 5) (X.z 6) (X.z 7) (X.z 8)) < 512 -/ all_goals exact N.far_lt _ (by omega) _ (band_spec _).1
theorem every_spec (R : (X.v (a % 16)).Ready B) (l : g + m ≤ 6591) (W : ∀ e : V, e.x % 4 < 3 → Wt X⦃wBares p b X⦃wBares p a n e.x e.y e.z⦄ e.x e.y e.z⦄ (Y e)) :
    ∑ s ∈ range m, (X.v (a % 16)).sum B Y (g + s) ≤ res X⦃wEvery g m p n a b⦄ := by
  refine le_trans (sum_le_sum fun s h => ?_) (le_total' ..); replace h : g + s < 6591 := by grind
  --> s : ℕ  ⊢ (long)
  rw [V.sum_near R h]; simpa only [V.spot, wSpotX, wSpot, h, if_true, Slots.v, get] using (W _ (V.spot_dir (X.v (a % 16)) B (i := g + s) (p := 0) (q := 0) (r := 0))).up
theorem tail_le (R : A.Ready B) (W : Wt n w) (X : Slots) (a b) : w * ∫ ω, ZZ A.pt B.pt ω * mono X.pos a b ω ∂Pr ≤
    ∑ i ∈ range (6591 + 6 * wB), A.sum B (fun e => w * piece A.pt B.pt (mono X.pos a b) (bond e.pt)) i + wLg (wMul (wLog n) (wMul (wTail (A.x % 4 / 3) (B.x % 4 / 3)) (wNorm 3 (wCount a) X⦃wLevel 3 a b⦄))) := by
  have ⟨U, u, F⟩ := V.cells R; have ⟨Z, z, T⟩ := N.tail A.pt B.pt; have := R.1; rw [u (w * piece _ _ _ ·)]
  --> U : Finset Bond
  --> u : ∀ (F : Bond → ℝ), ∑ i ∈ range (6591 + 6 * wB), A.sum B (fun e => F (bond e.pt)) i = ∑ e ∈ U, F e
  --> F : ∀ e ∉ U, wTop ≤ A.dist e.1 ∧ A.len B ≤ 2 * B.dist e.1;  Z : Bond → ℝ
  --> z : ∀ (e : Bond), LpLe Pr (fun ω => Mag.Z (env ω) (vec B.pt) (rho e)) (1 / 4) (Z e)
  --> T : ∀ (S : Finset Bond), (∀ e ∈ S, wTop ≤ 3 * Lat.len (e.1 - A.pt.1) ∧ wTop ≤ 3 * Lat.len (e.1 - B.pt.1)) → ∑ e ∈ S, |(vec A.pt).fn e| * (|(vec B.pt).fn e| + Z e) ≤ wLg (wTail (A.pt.2 % 4 / 3) (B.pt.2 % 4 / 3))
  --> this : A.len B < wTop  ⊢ … ≤ ∑ e ∈ U, w * piece A.pt B.pt (mono X.pos a b) e + …
  have L := (level_spec X 3 a b).2.le (c := wLg (wNorm 3 (wCount a) X⦃wLevel 3 a b⦄)) (by logs)
  --> L : NormLe (Dens.of Pr) (mono X.pos a b) (↑3 / 4) (wLg (wNorm 3 (wCount a) (wLevel 3 a b (X.x 1) (X.x 2) (X.x 3) (X.x 4) (X.x 5) (X.x 6) (X.x 7) (X.x 8) (X.y 1) (X.y 2) (X.y 3) (X.y 4) (X.y 5) (X.y 6) (X.y 7) (X.y 8) (X.z 1) (X.z 2) (X.z 3) (X.z 4) (X.z 5) (X.z 6) (X.z 7) (X.z 8))))
  refine le_of_tendsto ((hasSum_piece mono_bm ..).mul_left w) (Filter.eventually_atTop.2 ⟨U, fun S h => ?_⟩)
  --> S : Finset Bond;  h : U ⊆ S  ⊢ ∑ b_1 ∈ S, (fun i => w * piece A.pt B.pt (mono X.pos a b) i) b_1 ≤ …
  replace T : _ ≤ wLg (wTail (A.x % 4 / 3) (B.x % 4 / 3)) := T (S \ U) fun e h => by have := F e (mem_sdiff.1 h).2; have t := A.tri B e.1; unfold V.dist at this t; /-> e : Bond;  h : e ∈ S \ U;  this : wTop ≤ Lat.len (e.1 - A.pt.1) ∧ A.len B ≤ 2 * Lat.len (e.1 - B.pt.1);  t : Lat.len (e.1 - A.pt.1) ≤ Lat.len (e.1 - B.pt.1) + A.len B ∧ Lat.len (e.1 - B.pt.1) ≤ Lat.len (e.1 - A.pt.1) + A.len B ∧ A.len B ≤ Lat.len (e.1 - A.pt.1) + Lat.len (e.1 - B.pt.1)  ⊢ wTop ≤ 3 * Lat.len (e.1 - A.pt.1) ∧ wTop ≤ 3 * Lat.len (e.1 - B.pt.1) -/ omega
  --> T : ∑ e ∈ S \ U, |(vec A.pt).fn e| * (|(vec B.pt).fn e| + Z e) ≤ wLg (wTail (A.x % 4 / 3) (B.x % 4 / 3))
  grw [← sum_sdiff h, add_comm, ← lg_mul, ← lg_mul, ← T, sum_mul, mul_sum]; gcongr _ + ∑ _ ∈ _, ?_ with e
  --> e : Bond;  a✝ : e ∈ S \ U
  --> ⊢ … ≤ wLg (wLog n) * (|(vec A.pt).fn e| * (|(vec B.pt).fn e| + Z e) * wLg …)
  grw [le_abs_self (w * _), abs_mul, W.log, piece, abs_mul, abs_integral_le_integral_abs, mul_assoc]; gcongr
  --> ⊢ ∫ (a_1 : Ω), |↑(env a_1 e) * ((fld (env a_1)) (vec B.pt)).fn e * mono X.pos a b a_1| ∂Pr ≤ (|(vec B.pt).fn e| + Z e) * …
  refine NormLe.integral_abs_le ((((LpLe.const (vec B.pt e) (by simp)).add (z e) (by norm_num)).mul L).mono fun ω => ?_) (by norm_num)
  --> ω : Ω
  --> ⊢ |↑(env ω e) * ((fld (env ω)) (vec B.pt)).fn e * mono X.pos a b ω| ≤ |((vec B.pt).fn e + Mag.Z (env ω) (vec B.pt) (rho e)) * mono X.pos a b ω|
  have x : |(env ω e).1| ≤ 1 := abs_le.2 ⟨by linarith [(env ω e).2.1], by linarith [(env ω e).2.2]⟩
  grw [mul_assoc, abs_mul, x, one_mul, fld_apply]
theorem Wt.cast (W : Wt n w) (e : w = σ := by ring) : Wt n σ := e ▸ W
theorem V.bare (A : V) {e : V} (he : e.x % 4 < 3) : Wt (wBare A.x A.y A.z e.x e.y e.z) (vec A.pt (bond e.pt)) := N.bare _ _ _ _ _ _ he
theorem Wt.geo (W : Wt n (σ * w)) (A : V) (hi : i < 6591 + 6 * wB) (he : e.x % 4 < 3) :
    |σ * Walk.vol i * (w * vec A.pt (bond e.pt))| ≤ wLg (wLog n) * (wLg (wLog (wVol i)) * wLg (wG 0 (A.pair e))) := by
  grw [ ← le_of_add_le_of_nonneg_left (N.fld A e he 0 (by omega)) lg_nonneg, ← (Wt.vol hi).log, ← W.log]; simp only [abs_mul]; /-> ⊢ |σ| * |Walk.vol i| * (|w| * |(vec A.pt).fn (bond e.pt)|) ≤ |σ| * |w| * (|Walk.vol i| * |(vec A.pt).fn (bond e.pt)|) -/ linarith
/-- The groups from g up to h have at most the mass m. -/
def V.Le (A B : V) (Y : V → ℝ) (k g h m : ℕ) := g ≤ h ∧ h ≤ wN ∧
  ∀ i ∈ Ico (wLo g) (wLo h), ∀ e, e.x % 4 < 3 → A.cell B e = i → vol i * Y e ≤ sz (16 * A.shape B + k) (wGroup i) * (wLg m / 2 ^ 39)
theorem V.Le.sum (Q : A.Le B Y k g h m) (R : A.Ready B) (hk : k < 15) : ∑ i ∈ Ico (wLo g) (wLo h), A.sum B Y i ≤ wLg (64 + m) :=
  zone_le (by have := (V.shape_spec R rfl).1; omega) Q.1 Q.2.1 fun i h => V.sum_le (Q.2.2 i h) (by pos)
theorem V.box (R : A.Ready B) (K : Draw → V → ℕ) (h : ∀ e, e.x % 4 < 3 → A.cell B e = i → Good 1 c (fun d => res (K d e)) (σ * vol i * Y e))
    (k : ∀ d d', part d = part d' → randint d 3 = randint d' 3 → K d = K d') : let F p q r d := res (if i < 6591 ∨ A.cell B (A.spot B i p q r) = i then K d (A.spot B i p q r) else 288230376151711744)
    Good 1 c (fun d => F (wRand d 0 (wSide i 0)) (wRand d 1 (wSide i 1)) (wRand d 2 (wSide i 2)) d) (σ * A.sum B Y i) := by
  intro F; simp only [V.sum, mul_sum]
  --> F : ℕ → ℕ → ℕ → Draw → ℝ
  --> ⊢ Good 1 c … (∑ x ∈ range (wSide i 0), ∑ x_1 ∈ range (wSide i 1), ∑ i_1 ∈ range (wSide i 2), σ * if A.cell B (A.spot B i x x_1 i_1) = i then Y (A.spot B i x x_1 i_1) else 0)
  refine Good.box (side_pos ..) (side_pos ..) (side_pos ..) (fun p x q y r z => ?_) fun _ _ _ _ _ a b => by simp only [F, k _ _ a b]
  --> p : ℕ;  x : p < wSide i 0;  q : ℕ;  y : q < wSide i 1;  r : ℕ;  z : r < wSide i 2
  --> ⊢ Good 1 c (F p q r) (↑(wSide i 0) * ↑(wSide i 1) * ↑(wSide i 2) * (σ * if A.cell B (A.spot B i p q r) = i then Y (A.spot B i p q r) else 0))
  have this (l : i < 6591) : A.cell B (A.spot B i p q r) = i := by simp [wSide, l] at x y z; subst p q r; /-> ⊢ A.cell B (A.spot B i 0 0 0) = i -/ exact V.spot_cell R l
  simp only [F, or_iff_right_of_imp this]; split; /-> h✝ : A.cell B (A.spot B i p q r) = i  ⊢ Good 1 c (fun d => res (K d (A.spot B i p q r))) (… * (σ * Y (A.spot B i p q r))) -/ exacts [(h _ (V.spot_dir ..) ‹_›).mono (by rw [vol]; linarith), .zero (by simp)]
theorem sum_cut (l : h < 64) (f : ℕ → ℝ) : ∑ i ∈ Ico (wLo 0) (wLo wN), f i = ∑ s ∈ range (wZones h), ∑ i ∈ Ico (wLo (wCut h s)) (wLo (wCut h (s + 1))), f i := by
  have ⟨a, b, c⟩ := F.1.2.2.2.2.1 h l
  --> a : wZones h ≤ 16;  b : wCut h (wZones h) = wN
  --> c : ∀ i < 16, wCut h i ≤ wCut h (i + 1) ∧ wCut h (i + 1) ≤ wN
  rw [sum_congr rfl fun s k => sum_Ico_eq_sub f ((c s ((mem_range.1 k).trans_le a)).elim lo_mono), sum_range_sub fun s => ∑ i ∈ range (wLo (wCut h s)), f i, b]
  --> ⊢ ∑ i ∈ Ico (wLo 0) (wLo wN), f i = ∑ i ∈ range (wLo wN), f i - ∑ i ∈ range (wLo (wCut h 0)), f i
  exact sum_Ico_eq_sub _ (lo_mono (by simp) le_rfl)
variable [D : Dues]
def V.net (A B : V) (L : V → ℕ → ℝ) (l k i : ℕ) := A.sum B (L · k) i - if i < 8192 then due (wKid (wKid l 16 k) 8192 i) else 0
theorem net_le : A.net B L l k i ≤ A.sum B (L · k) i := sub_le_self _ (by split <;> simp [D.nonneg])
theorem net_sum (A B : V) (l) (h : ∀ e, e.x % 4 < 3 → Y e ≤ ∑ k ∈ range 15, L e k) :
    ∑ i ∈ range (6591 + 6 * wB), A.sum B Y i - due l ≤ ∑ k ∈ range 15, ∑ i ∈ Ico (wLo 0) (wLo wN), A.net B L l k i := by
  simp only [V.net, sum_sub_distrib, F.1.1, ← range_eq_Ico]; apply sub_le_sub
  --> ⊢ … ≤ ∑ x ∈ range 15, ∑ x_1 ∈ range (6591 + 6 * wB), A.sum B (fun x_2 => L x_2 x) x_1
  · simp only [V.sum, sum_comm (s := range 15)]; gcongr; split; /-> i : ℕ;  a✝³ : i ∈ range (6591 + 6 * wB);  p : ℕ;  a✝² : p ∈ range (wSide i 0);  q : ℕ;  a✝¹ : q ∈ range (wSide i 1);  r : ℕ;  a✝ : r ∈ range (wSide i 2);  h✝ : A.cell B (A.spot B i p q r) = i  ⊢ Y (A.spot B i p q r) ≤ ∑ x ∈ range 15, L (A.spot B i p q r) x -/ exacts [h _ (V.spot_dir ..), by simp]
  --> ⊢ (∑ x ∈ range 15, ∑ x_1 ∈ range (6591 + 6 * wB), if x_1 < 8192 then due (wKid (wKid l 16 x) 8192 x_1) else 0) ≤ due l
  have this (l j S) (h : S ⊆ range (2 ^ j)) := (sum_le_sum_of_subset_of_nonneg h fun _ _ _ => D.nonneg _).trans (D.kid l j)
  --> this : ∀ (l j : ℕ), ∀ S ⊆ range (2 ^ j), ∑ i ∈ S, due (wKid l (2 ^ j) i) ≤ due l
  refine (sum_le_sum fun k _ => ?_).trans (this l 4 _ (by decide)); rw [← sum_filter]; /-> k : ℕ;  x✝ : k ∈ range 15  ⊢ ∑ a ∈ range (6591 + 6 * wB) with a < 8192, due (wKid (wKid l 16 k) 8192 a) ≤ due (wKid l (2 ^ 4) k) -/ exact this _ 13 _ fun _ h => mem_range.2 (mem_filter.1 h).2
end Walk
end Mag
end
end

section -- Walk.Run
/-! wGo is sound. -/
noncomputable section
namespace Mag.Walk
open MeasureTheory Numerics Finset Chance
variable [Fact Walk.Base.Facts] [Fact Walk.Pair.Facts] [Fact Walk.Cell.Facts] [F : Fact Walk.Row.Facts] [Fact Walk.Step.Facts] [Law] [N : Norms] [Rule.Spec] [D : Dues]
  {X : Slots} {T t c l n o a b p : ℕ} {w : ℝ} {G : Ω → ℝ}
set_option maxHeartbeats 2000000
seal ex wLg wMul wAdd wPw wDiv wNorm wLog wTimes wMass wOdds wRatio wFin wLess wBound wLevel wCoef wQ wG wPair wBare wLin wZero wUp wShare wVol wWant wTotal

def Slots.rest (X : Slots) (p k a b : ℕ) (e : V) := wRest p 0 k 0 X⦃wPack a b⦄ X⦃wEnds p a e.x e.y e.z⦄ X⦃wEnds p b e.x e.y e.z⦄
theorem load_nil (X : Slots) (k) : X.load k 0 0 = 32768 - wLev k := by simp [Slots.load, wSum, wCount]
theorem place (S : Sound T) (X : Slots) (t : Two p (a / 16) (b / 16)) (h : b % 16 ≠ 0 ∧ p < 7 ∧ wSpare a b ≠ 0) (w) (e : V) (he : e.x % 4 < 3) : ∃ Y : ℕ → ℝ,
    w * piece (X.v (a % 16)).pt (X.v (b % 16)).pt (mono X.pos (a / 16) (b / 16)) (bond e.pt) ≤ ∑ k ∈ range 15, Y k ∧ Y 1 = 0 ∧
    (∀ n σ, Wt n (σ * w) → Wt X⦃wBares (p + 1) b X⦃wBares (p + 1) a (wTimes n (wCoef p 0)) e.x e.y e.z⦄ e.x e.y e.z⦄ (σ * Y 0)) ∧
    ∀ k < 15, Ok (X.put (wSpare a b) e) T (wSpare a b) k (3 * p + 11) (wDeg 0 + 2) (b % 16) (a / 16) (b / 16) 0 0 0
      (wG k ((X.v (b % 16)).pair e) - 32768 + (X.rest p k (a / 16) (b / 16) e - 32768)) (w * vec (X.v (a % 16)).pt (bond e.pt)) (Y k) := by
  obtain ⟨x, y⟩ := free_spec (16 * (a / 16) + b % 16) b 8; rw [← wSpare] at x y; generalize wSpare a b = v at *
  --> v : ℕ;  h : b % 16 ≠ 0 ∧ p < 7 ∧ v ≠ 0;  x : v ≤ 8;  y : v ≠ 0 → wHas (16 * (a / 16) + b % 16) b v = 0
  --> ⊢ ∃ Y, … ∧ Y 1 = 0 ∧ … ∧ ∀ k < 15, Ok (X.put v e) T v k (3 * p + 11) (wDeg 0 + 2) (b % 16) (a / 16) (b / 16) 0 0 0 … … (Y k)
  specialize y h.2.2; rw [wHas, if_neg (by omega), show (16 * (a / 16) + b % 16) / 16 = a / 16 by omega] at y; split_ifs at y
  --> h✝ : ¬((16 * (a / 16) + b % 16) % 16 = v ∨ b % 16 = v);  y : wHas (a / 16) (b / 16) v = 0
  have E := v_put X e (by omega) x; generalize X.put v e = X' at *; have e1 := (E v).trans (if_pos rfl); have e2 (i) (h : i ≠ v) := (E i).trans (if_neg h)
  --> X' : Slots;  E : ∀ (i : ℕ), X'.v i = if i = v then e else X.v i;  e1 : X'.v v = e
  --> e2 : ∀ (i : ℕ), i ≠ v → X'.v i = X.v i
  --> ⊢ ∃ Y, … ∧ Y 1 = 0 ∧ … ∧ ∀ k < 15, Ok X' T v k (3 * p + 11) (wDeg 0 + 2) (b % 16) (a / 16) (b / 16) 0 0 0 … … (Y k)
  have C : Ctx X' T v := ⟨S, by omega, e1 ▸ he⟩; obtain ⟨β, γ, W, A⟩ := C.lines e1 t 0 (by omega); have g := t.agree y e2 e
  --> β γ : ℝ
  obtain ⟨Y, y1, y2, y3⟩ := (C.half (g := b % 16) (u := b % 16) (by omega) (by omega) A).2 (w * vec (X.v (a % 16)).pt (bond e.pt)) (.nil (b := 0))
  --> Y : ℕ → ℝ
  --> y1 : w * (vec (X.v (a % 16)).pt).fn (bond e.pt) * ∫ (ω : Ω), 1 * (fun ω => field (X'.pos (b % 16)) (X'.pos v) ω * rest X'.pos (X'.pos v) p 0 (a / 16) (b / 16) ω) ω ∂Pr ≤ ∑ k ∈ range 15, Y k
  --> y2 : ∀ k < 2, Y k = if k = 0 ∧ wCount 0 = 0 then w * (vec (X.v (a % 16)).pt).fn (bond e.pt) * ((vec (X'.pos (b % 16))).fn (bond (X'.pos v)) * (wPhi (0 + p) 0 * β * γ)) else 0
  have P (i) : X'.pos i = (X'.v i).pt ∧ ∀ j, X'⦃wCls i j⦄ = (X'.v j).pair (X'.v i) := ⟨rfl, fun _ => rfl⟩
  simp only [P, e1, e2 (b % 16) (by omega), g.1, g.2 _ (.inl rfl), g.2 _ (.inr rfl)] at W y1 y2 y3
  --> y1 : … * ∫ (ω : Ω), 1 * (field (X.v (b % 16)).pt e.pt ω * rest X'.pos e.pt p 0 (a / 16) (b / 16) ω) ∂Pr ≤ ∑ k ∈ range 15, Y k
  --> y2 : ∀ k < 2, Y k = if k = 0 ∧ wCount 0 = 0 then … * ((vec (X.v (b % 16)).pt).fn (bond e.pt) * (wPhi (0 + p) 0 * β * γ)) else 0
  refine ⟨Y, ?_, by simp [y2], fun n σ V => ?_, y3⟩
  --> ⊢ w * piece (X.v (a % 16)).pt (X.v (b % 16)).pt (mono X.pos (a / 16) (b / 16)) (bond e.pt) ≤ ∑ k ∈ range 15, Y k
  · rw [← funext (t.mono_eq (P := X'.pos) (Q := X.pos) y fun i h => congrArg V.pt (e2 i h)), t.expand he]; /-> ⊢ w * ((vec (X.v (a % 16)).pt).fn (bond e.pt) * ∫ (ω : Ω), field (X.v (b % 16)).pt e.pt ω * rest X'.pos e.pt p 0 (a / 16) (b / 16) ω ∂Pr) ≤ ∑ k ∈ range 15, Y k -/ simpa [mul_assoc] using y1
  --> n : ℕ;  σ : ℝ;  V : Wt n (σ * w)  ⊢ (long)
  simp only [wBares.eq_def (p + 1)]
  exact (W ((W ((V.mul (.coef h.2.1 (i := 0) (by omega))).mul ((X.v (a % 16)).bare he))).1.mul ((X.v (b % 16)).bare he))).2.cast (by simp [y2, wCount]; /-> ⊢ σ * w * wPhi p 0 * … * β * (vec (X.v (b % 16)).pt).fn (bond e.pt) * γ = σ * (w * (vec (X.v (a % 16)).pt).fn (bond e.pt) * ((vec (X.v (b % 16)).pt).fn (bond e.pt) * (wPhi p 0 * β * γ))) -/ ring)
theorem sound (stop : Stops wStop) (move : Moves wMove) (T) : Sound T := by
  induction T with | zero => exact ⟨move, by omega⟩ | succ T S =>
  --> S : Sound T  ⊢ Sound (T + 1)
  refine ⟨move, @fun X t c l n w a b G o R W h L => Good.exp ?_ L⟩; obtain rfl := funext R.eq
  --> X : Slots;  t c l n : ℕ;  w : ℝ;  a b o : ℕ;  W : Wt n w;  h : t < T + 1 ∧ 11 ≤ o;  L : l ≠ 1
  --> R : Rep X.pos a b (mono X.pos a b)
  --> ⊢ Exp c (fun d => wGo t d c l n 0 (o + 2) 0 a b 0 0 0 0 0 (X.x 1) (X.x 2) (X.x 3) (X.x 4) (X.x 5) (X.x 6) (X.x 7) (X.x 8) (X.y 1) (X.y 2) (X.y 3) (X.y 4) (X.y 5) (X.y 6) (X.y 7) (X.y 8) (X.z 1) (X.z 2) (X.z 3) (X.z 4) (X.z 5) (X.z 6) (X.z 7) (X.z 8)) (worth (o - 11) w (mono X.pos a b) - due l)
  conv => enter [2, d]; rw [Fast.go]
  extract_lets cs step
  --> cs : ℕ;  step : Draw → ℕ → ℕ → ℕ → ℕ → ℕ → ℕ → ℕ → ℕ → ℕ → ℕ  ⊢ (long)
  refine Good.ite (by omega) fun _ => Good.ite (by omega) fun _ => Good.ite (by omega) fun _ => Good.ite (fun e => Est.const (W.up.trans_eq' ?_)) fun e =>
    Good.ite (fun H => ?_) fun _ => (stop X c (wLog n) a b).mono (by grw [← D.nonneg, sub_zero, worth_le, W.log])
  --> x✝² : ¬o + 2 = 0;  x✝¹ : ¬o + 2 < 11;  x✝ : ¬o + 2 < 13;  e : a = 0 ∧ o + 2 = 13
  --> ⊢ w = worth (o - 11) w (mono X.pos a b)
  · simp [worth, e.1, show o = 11 by omega]
  --> x✝² : ¬o + 2 = 0;  x✝¹ : ¬o + 2 < 11;  x✝ : ¬o + 2 < 13;  e : ¬(a = 0 ∧ o + 2 = 13)
  --> H : o + 2 = 13 ∧ 40 < t ∧ 20000 < c ∧ wReady (wCount (a / 16)) (wSpare a b) ax✝ ay✝ az✝ bx✝ by✝ bz✝ ≠ 0 ∧ wQuit t c l n (wCount (a / 16)) a b (X.x 1) (X.x 2) (X.x 3) (X.x 4) (X.x 5) (X.x 6) (X.x 7) (X.x 8) (X.y 1) (X.y 2) (X.y 3) (X.y 4) (X.y 5) (X.y 6) (X.y 7) (X.y 8) (X.z 1) (X.z 2) (X.z 3) (X.z 4) (X.z 5) (X.z 6) (X.z 7) (X.z 8) = 0
  --> ⊢ Exp c (fun d => step d (wCount (a / 16)) (wSpare a b) (wShape ax✝ ay✝ az✝ bx✝ by✝ bz✝) ax✝ ay✝ az✝ bx✝ by✝ bz✝) …
  obtain ⟨o1, t1, c1, H, -⟩ := H; obtain rfl : o = 11 := by omega
  --> t1 : 40 < t;  c1 : 20000 < c;  H : wReady (wCount (a / 16)) (wSpare a b) ax✝ ay✝ az✝ bx✝ by✝ bz✝ ≠ 0
  --> ⊢ Exp c … (worth (11 - 11) w (mono X.pos a b) - due l)
  obtain ⟨_, _ | @⟨p, _, _, ha, hb, τ⟩⟩ := R.1; /-> R : Rep X.pos 0 b (mono X.pos 0 b);  H : wReady (wCount (0 / 16)) (wSpare 0 b) ax✝ ay✝ az✝ bx✝ by✝ bz✝ ≠ 0;  e : ¬(0 = 0 ∧ 11 + 2 = 13)  ⊢ Exp c (fun d => step d (wCount (0 / 16)) (wSpare 0 b) (wShape ax✝ ay✝ az✝ bx✝ by✝ bz✝) ax✝ ay✝ az✝ bx✝ by✝ bz✝) (worth (11 - 11) w (mono X.pos 0 b) - due l) -/ omega
  --> p : ℕ;  ha : a % 16 ≠ 0;  hb : b % 16 ≠ 0;  τ : Two p (a / 16) (b / 16)
  let A := X.v (a % 16); let B := X.v (b % 16); obtain ⟨p7, v0, (R : A.Ready B)⟩ := (ite_ne_right_iff.1 H).1; have U := tail_le R W X (a / 16) (b / 16)
  --> p7 : wCount (a / 16) < 7;  v0 : wSpare a b ≠ 0;  R : A.Ready B
  change Exp c (step · (wCount (a / 16)) (wSpare a b) (A.shape B) A.x A.y A.z B.x B.y B.z) _; rw [τ.count] at p7 U ⊢
  --> p7 : p < 7  ⊢ Exp c (fun x => step x p (wSpare a b) (A.shape B) A.x A.y A.z B.x B.y B.z) …
  choose! Y y1 y2 y3 y4 using place S X τ ⟨hb, p7, v0⟩ w
  --> Y : V → ℕ → ℝ
  --> y1 : ∀ (e : V), e.x % 4 < 3 → w * piece (X.v (a % 16)).pt (X.v (b % 16)).pt (mono X.pos (a / 16) (b / 16)) (bond e.pt) ≤ ∑ k ∈ range 15, Y e k
  --> y2 : ∀ (e : V), e.x % 4 < 3 → Y e 1 = 0
  --> y4 : ∀ (e : V), e.x % 4 < 3 → ∀ k < 15, Ok (X.put (wSpare a b) e) T (wSpare a b) k (3 * p + 11) (wDeg 0 + 2) (b % 16) (a / 16) (b / 16) 0 0 0 (↑(wG k ((X.v (b % 16)).pair e)) - 32768 + (↑(X.rest p k (a / 16) (b / 16) e) - 32768)) (w * (vec (X.v (a % 16)).pt).fn (bond e.pt)) (Y e k)
  unfold step; clear step H e; extract_lets heat style sup1 here bare cell zone lane tail
  --> heat style sup1 : ℕ;  here : Draw → ℕ → ℕ → ℕ → ℕ → ℕ → ℕ → ℕ → ℕ;  bare : ℕ → ℕ → ℕ → ℕ → ℕ → ℕ
  --> cell : Draw → ℕ → ℕ → ℕ → ℕ → ℕ;  zone : Draw → ℕ → ℕ → ℕ → ℕ → ℕ → ℕ → ℕ;  lane : Draw → ℕ → ℕ
  --> tail : ℕ
  --> ⊢ Exp c (fun x => 288230376151711744 + ∑ k ∈ range 15, ((if k = 1 then 288230376151711744 else lane x k) + wZero 15 - 288230376151711744) - 15 * wZero 15 + wLin tail) …
  have dep (d d' k key) (h : ∀ s, part d (256 * s + key) = part d' (256 * s + key) ∧ randint d (256 * s + key) = randint d' (256 * s + key)) :
    zone d k key = zone d' k key := by simp only [zone, h]
  suffices ∀ k, k < 15 ∧ k ≠ 1 → Exp c (lane · k) (∑ i ∈ Ico (wLo 0) (wLo wN), A.net B Y l k i) by
    --> this : ∀ (k : ℕ), k < 15 ∧ k ≠ 1 → Exp c (fun x => lane x k) (∑ i ∈ Ico (wLo 0) (wLo wN), A.net B Y l k i)
    refine ((Good.total _ (· % 16) (fun k h => Good.ite (fun e => .zero ?_) fun e => this k ⟨h, e⟩) fun k d d' h _ => ?_).plus (wLin tail)).mono ?_
    --> k : ℕ;  h : k < 15;  e : k = 1  ⊢ ∑ i ∈ Ico (wLo 0) (wLo wN), A.net B Y l k i ≤ 0
    · exact sum_nonpos fun i _ => net_le.trans (V.sum_le (by simp +contextual [e, y2]) le_rfl)
    --> k : ℕ;  d d' : Draw;  h : ∀ (i : ℕ), i % 16 = k → part d i = part d' i ∧ randint d i = randint d' i
    --> x✝ : k < 15
    --> ⊢ (if k = 1 then 288230376151711744 else lane d k) = if k = 1 then 288230376151711744 else lane d' k
    · simp only [lane, dep d d' k k fun _ => h _ (by omega), fun s => dep d d' k (16 * s + k) fun _ => h _ (by omega)]
    --> ⊢ worth (11 - 11) w (mono X.pos a b) - due l ≤ ∑ s ∈ range 15, ∑ i ∈ Ico (wLo 0) (wLo wN), A.net B Y l s i + ↑(wLin tail)
    grw [← net_sum A B l y1, ← le_lin, sub_add_eq_add_sub]; gcongr; simp only [worth, mono_cons ha]; /-> ⊢ (if True then w * ∫ (ω : Ω), ZZ (X.pos (a % 16)) (X.pos (b % 16)) ω * mono X.pos (a / 16) (b / 16) ω ∂Pr else |w| * ∫ (ω : Ω), |ZZ (X.pos (a % 16)) (X.pos (b % 16)) ω * mono X.pos (a / 16) (b / 16) ω| ∂Pr) ≤ ∑ i ∈ range (6591 + 6 * wB), A.sum B (fun e => w * piece (X.v (a % 16)).pt (X.v (b % 16)).pt (mono X.pos (a / 16) (b / 16)) (bond e.pt)) i + wLg tail -/ exact U
  intro k hk; have W1 : Wt n (1 * w) := W.cast
  --> k : ℕ;  hk : k < 15 ∧ k ≠ 1
  have M {g h} (u) (l : g ≤ h) (L : h ≤ wN) (H : ∀ e, e.x % 4 < 3 → A.cell B e ∈ Ico (wLo g) (wLo h) → X.rest p k (a / 16) (b / 16) e ≤ u) :
      A.Le B (Y · k) k g h (wMul (wMul (wLog n) (wDiv (wTotal (16 * A.shape B + k)) (wLev k))) u) := by
    refine ⟨l, L, fun i hi e he E => ?_⟩; specialize H e he (E ▸ hi); replace hi := (mem_Ico.1 hi).2.trans_le (lo_le L); have x := V.want R he E hi hk; have := vol_pos i
    --> i : ℕ;  e : V;  H : X.rest p k (a / 16) (b / 16) e ≤ u;  he : e.x % 4 < 3;  E : A.cell B e = i
    --> hi : i < 6591 + 6 * wB
    --> x : wMul (wMul (wLog (wVol i)) (wG 0 (A.pair e))) (wG k (B.pair e)) ≤ wWant (16 * A.shape B + k) (wGroup i)
    --> this : 0 < vol i
    --> ⊢ vol i * (fun x => Y x k) e ≤ ↑(sz (16 * A.shape B + k) (wGroup i)) * (wLg … / 2 ^ 39)
    beta_reduce; grw [(y4 e he k hk.1).1, ← abs_of_pos this, ← mul_assoc, ← abs_mul, ← one_mul (vol i), W1.geo (X.v _) hi he, load_nil, ← mul_div_assoc, sz, ← le_lin, ← lg_two, le_div_iff₀ (lg_pos _), wSize]
    --> ⊢ wLg (wLog n) * (wLg (wLog (wVol i)) * wLg (wG 0 ((X.v (a % 16)).pair e))) * ex (32768 - ↑(wLev k) + (↑(wG k ((X.v (b % 16)).pair e)) - 32768 + (↑(X.rest p k (a / 16) (b / 16) e) - 32768))) * wLg (32768 + 64 * 39) ≤ wLg (32704 + (2560 + wWant (16 * A.shape B + k) (wGroup i) - wTotal (16 * A.shape B + k))) * …
    clear * - x H; simp only [log_defs, A, B] at x ⊢; logs
  have Q := M (wSup p k cs) wN.zero_le le_rfl fun e he _ => sup_eq ▸ τ.sup X he hk.1 hk.2 0 0 0 (by simp)
  --> Q : A.Le B (fun x => Y x k) k 0 wN (wMul (wMul (wLog n) (wDiv (wTotal (16 * A.shape B + k)) (wLev k))) (wSup p k cs))
  suffices Z : ∀ {g h m} key x, A.Le B (Y · k) k g h m → Exp c (zone · k key g h m x) (∑ i ∈ Ico (wLo g) (wLo h), A.net B Y l k i) by
    --> Z : ∀ {g h m : ℕ} (key x : ℕ), A.Le B (fun x => Y x k) k g h m → Exp c (fun x_1 => zone x_1 k key g h m x) (∑ i ∈ Ico (wLo g) (wLo h), A.net B Y l k i)
    unfold lane; clear lane; clear_value zone; dsimp only; generalize e : wPlan _ _ = q; replace e : q < 64 := by rw [wPlan] at e; /-> q : ℕ;  e : 2 * min 31 ((wRate c (wMul (wMul (wLog n) (wDiv (wTotal (16 * A.shape B + k)) (wLev k))) (wSup p k cs)) heat (if k = 0 then wSup p k cs else if k < 4 then sup1 else 0) (8192 * min k 7 + 1024 * p + 32 * 1) style (min 31 ((32768 - if k = 0 then wSup p k cs else if k < 4 then sup1 else 0) / 128)) - 33152) / 64) + min k 1 = q -/ omega
    --> q : ℕ  ⊢ (long)
    obtain ⟨x, -, y⟩ := F.1.2.2.2.2.1 q e
    --> x : wZones q ≤ 16;  y : ∀ i < 16, wCut q i ≤ wCut q (i + 1) ∧ wCut q (i + 1) ≤ wN  ⊢ (long)
    refine Good.ite (fun h => .const ?_ nofun) fun _ => Good.ite (fun _ => Z _ _ Q) fun _ => ?_
    --> h : wMul (wLog n) (wDiv (wTotal (16 * A.shape B + k)) (wLev k)) + wSup p k cs < 65536
    --> ⊢ ∑ i ∈ Ico (wLo 0) (wLo wN), A.net B Y l k i ≤ res 288230376151711746
    · grw [net_le, Q.sum R hk.1, lg_mono (m := 32768 + 64 * 1) (by simp only [log_defs] at h ⊢; omega), lg_two]; /-> ⊢ 2 ^ 1 ≤ res 288230376151711746 -/ norm_num [res]
    --> x✝¹ : ¬wMul (wLog n) (wDiv (wTotal (16 * A.shape B + k)) (wLev k)) + wSup p k cs < 65536
    --> x✝ : ¬wZones q = 1  ⊢ (long)
    rw [sum_cut e]; refine Good.total _ (· / 16 % 16) (fun s _ => ?_) fun s d d' h _ => by rw [dep d d' _ _ fun _ => h _ (by omega)]
    --> s : ℕ;  x✝ : s < wZones q  ⊢ (long)
    obtain ⟨l, L⟩ := y s (by omega); /-> L✝ : l✝ ≠ 1;  Z : ∀ {g h m : ℕ} (key x : ℕ), A.Le B (fun x => Y x k) k g h m → Exp c (fun x_1 => zone x_1 k key g h m x) (∑ i ∈ Ico (wLo g) (wLo h), A.net B Y l✝ k i);  l : wCut q s ≤ wCut q (s + 1);  L : wCut q (s + 1) ≤ wN  ⊢ (long) -/ exact Z _ _ (M _ l L fun e he h => τ.away X he hk (V.zone he rfl h l L))
  clear M Q dep U lane; intro g h m key x Q; have N := lo_le Q.2.1
  --> g h m key x : ℕ;  Q : A.Le B (fun x => Y x k) k g h m;  N : wLo h ≤ 6591 + 6 * wB
  let K l n i d (e : V) := if k = 0 then bare l (wTimes n (wVol i)) e.x e.y e.z else here d k l n i e.x e.y e.z
  have P {n σ} (l i) (hi : i < 6591 + 6 * wB) (s : 0 ≤ σ) (W : Wt n (σ * w)) (e : V) (he : e.x % 4 < 3) : Est l c (K l n i · e) (σ * vol i * Y e k) := by
    refine .ite (fun h => ?_) fun _ => ?_
    --> Q : A.Le B (fun x => Y x k) k g h✝ m;  N : wLo h✝ ≤ 6591 + 6 * wB;  h : k = 0
    --> ⊢ Est l c (fun x => bare l (wTimes n (wVol i)) e.x e.y e.z) (σ * vol i * Y e k)
    · have := y3 e he _ (σ * vol i) (W.mul (.vol hi)).cast; rw [h]; /-> ⊢ Est l c (fun x => bare l (wTimes n (wVol i)) e.x e.y e.z) (σ * vol i * Y e 0) -/ exact .fin (Est.const this.up) (le_of_abs_le this.log)
    --> x✝ : ¬k = 0  ⊢ Est l c (fun x => here x k l n i e.x e.y e.z) (σ * vol i * Y e k)
    have : wSpare a b ≤ 8 := (free_spec ..).1
    dsimp only [here]; apply Run.gate ((y4 e he k hk.1).run (by positivity [vol_pos i]) ((W.mul (.vol hi)).mul ((X.v (a % 16)).bare he)).cast ((W.geo A hi he).trans (le_mul' le_rfl (lg_mul ..) lg_nonneg)) ?_) ?_
    all_goals simp -failIfUnchanged only [load_nil, Slots.rest, V.pair, cs, B]; logs
  dsimp only [zone]; refine Good.ite (fun _ => .const (by grw [net_le, Q.sum R hk.1, res_add, le_lin]) nofun) fun u => Good.ite (fun u => ?_) fun _ =>
    (strata_good (K := (cell · k 1)) (m := m) W Q.1 Q.2.1 (by omega) fun i hi n σ s W b => ?_).mono (sum_le_sum fun _ _ => net_le)
  --> u✝ : ¬(min (2548 + c - m) (min 3968 (448 + (35520 - x))) < 448 ∨ m < 32768)
  --> u : wLo h ≤ 6591 ∧ (wLo h - wLo g) * wLin (wTry 1 (min k 1)) ≤ 1024 * (wCum (16 * A.shape B + k) h - wCum (16 * A.shape B + k) g) / wLin (32704 + min (2548 + c - m) (min 3968 (448 + (35520 - x))))
  --> ⊢ (long)
  · replace u := u.1; rw [sum_Ico_eq_sum_range]; have := lo_mono Q.1 Q.2.1
    --> u : wLo h ≤ 6591;  this : wLo g ≤ wLo h  ⊢ (long)
    refine Good.ite (fun z => .const ?_ nofun) fun _ => Good.total _ (fun i => (i - key) / 256) (fun s _ => ?_) fun s _ _ h _ => by rw [(h _ (by omega)).1]
    --> z : k = 0
    --> ⊢ ∑ k_1 ∈ range (wLo h - wLo g), A.net B Y l k (wLo g + k_1) ≤ res (wEvery (wLo g) (wLo h - wLo g) (p + 1) (wTimes n (wCoef p 0)) a b (X.x 1) (X.x 2) (X.x 3) (X.x 4) (X.x 5) (X.x 6) (X.x 7) (X.x 8) (X.y 1) (X.y 2) (X.y 3) (X.y 4) (X.y 5) (X.y 6) (X.y 7) (X.y 8) (X.z 1) (X.z 2) (X.z 3) (X.z 4) (X.z 5) (X.z 6) (X.z 7) (X.z 8))
    · grw [net_le, z]; /-> ⊢ ∑ k ∈ range (wLo h - wLo g), A.sum B (fun x => Y x 0) (wLo g + k) ≤ … -/ exact every_spec R (by omega) fun e he => (y3 e he _ _ W1).cast
    --> x✝¹ : ¬k = 0;  s : ℕ;  x✝ : s < wLo h - wLo g
    --> ⊢ Exp c (fun x => cell (part x (256 * s + key)) k (wKid (wKid l 16 k) 8192 (wLo g + s)) n (wLo g + s)) (A.net B Y l k (wLo g + s))
    have x : wLo g + s < 6591 := by omega
    rw [V.net, V.sum_near R x, if_pos (by omega)]
    --> ⊢ Exp c … (Y (A.spot B (wLo g + s) 0 0 0) k - due (wKid (wKid l 16 k) 8192 (wLo g + s)))
    simpa only [cell, K, V.spot, x, wSide, wRand, true_or, if_true, one_mul, vol, Nat.cast_one] using (P (wKid (wKid l 16 k) 8192 (wLo g + s)) (wLo g + s) (by omega) zero_le_one W1 (A.spot B (wLo g + s) 0 0 0) (V.spot_dir ..)).exp.part (256 * s + key)
  --> W✝ : Wt n✝ w;  R✝ : Rep X.pos a b✝ (mono X.pos a b✝);  hb : b✝ % 16 ≠ 0;  τ : Two p (a / 16) (b✝ / 16)
  --> v0 : wSpare a b✝ ≠ 0
  --> y1 : ∀ (e : V), e.x % 4 < 3 → w * piece (X.v (a % 16)).pt (X.v (b✝ % 16)).pt (mono X.pos (a / 16) (b✝ / 16)) (bond e.pt) ≤ ∑ k ∈ range 15, Y e k
  --> y4 : ∀ (e : V), e.x % 4 < 3 → ∀ k < 15, Ok (X.put (wSpare a b✝) e) T (wSpare a b✝) k (3 * p + 11) (wDeg 0 + 2) (b✝ % 16) (a / 16) (b✝ / 16) 0 0 0 (↑(wG k ((X.v (b✝ % 16)).pair e)) - 32768 + (↑(X.rest p k (a / 16) (b✝ / 16) e) - 32768)) … (Y e k)
  --> W1 : Wt n✝ (1 * w);  u : ¬(min (2548 + c - m) (min 3968 (448 + (35520 - x))) < 448 ∨ m < 32768)
  --> x✝ : ¬(wLo h ≤ 6591 ∧ (wLo h - wLo g) * wLin (wTry 1 (min k 1)) ≤ 1024 * (wCum (16 * A.shape B + k) h - wCum (16 * A.shape B + k) g) / wLin (32704 + min (2548 + c - m) (min 3968 (448 + (35520 - x)))))
  --> i : ℕ;  hi : i ∈ Ico (wLo g) (wLo h);  σ : ℝ;  s : 0 ≤ σ;  W : Wt n (σ * w)
  --> b : σ * (↑(sz (16 * A.shape B + k) (wGroup i)) * (wLg m / 2 ^ 39)) ≤ wLg (c - 8)
  --> ⊢ Good 1 c (fun d => res (cell d k 1 n i)) (σ * A.sum B (fun x => Y x k) i)
  exact V.box R (K 1 n i) (fun e he E => (P 1 i ((mem_Ico.1 hi).2.trans_le N) s W e he).good (by grw [← b, ← Q.2.2 i hi e he E, mul_assoc])) fun d d' x y => by
    --> u : ¬(min (2548 + c - m) (min 3968 (448 + (35520 - x✝¹))) < 448 ∨ m < 32768)
    --> x✝ : ¬(wLo h ≤ 6591 ∧ … ≤ … / wLin (32704 + min (2548 + c - m) (min 3968 (448 + (35520 - x✝¹)))))
    --> d d' : Draw;  x : part d = part d';  y : randint d 3 = randint d' 3  ⊢ K 1 n i d = K 1 n i d'
    simp only [K, here, x, show wCoin d = wCoin d' by unfold wCoin; /-> ⊢ (fun m => if m = 1024 then 0 else randint d 3 1024) = fun m => if m = 1024 then 0 else randint d' 3 1024 -/ rw [y]]
theorem start_good (stop : Stops wStop) (move : Moves wMove) (W : Wt n w) (R : Rep X.pos a b G) (ho : o < 2) (hc : 300 ≤ c) :
    Est l c (fun d => X.app (wGo 1000 d c l n 240 (11 + o) 0 0 0 0 a b 0 0)) (worth o w G) :=
  ((sound stop move 1000).done (t := 1000) (c := c) (z := 240) (o := 11 + o) R W (by omega)).mono (by simp)
end Walk
end Mag
end
end

section -- Walk.Twin
/-! The test that a monomial is the image of a node. -/
noncomputable section
namespace Mag.Walk
open MeasureTheory Numerics Finset
variable {X : Slots} {m g a b p : ℕ}

def V.mid (e : V) (c : ℕ) := yMid c e.x e.y e.z
theorem iso_spec (g) (t : ℕ → ℕ) : ∃ I : Iso, ∀ e f : V,
    (∀ c : Fin 3, 288230376151711744 + f.mid c + (if yFlip g c = 1 then e.mid (yAxis g c) else 0) = 2 * t c + if yFlip g c = 0 then e.mid (yAxis g c) else 0) →
    I.pull (vec f.pt) = (-1 : ℝ) ^ (∑ c : Fin 3, lIs (e.x % 4) (yAxis g c) * yFlip g c) • vec e.pt := by
  obtain ⟨P, hP⟩ : ∃ P : Equiv.Perm (Fin 3), ∀ i : Fin 3, yAxis g i = P i := by
    have : ∀ x < (3 : ℕ), ∀ y < (2 : ℕ), ∃ P : Equiv.Perm (Fin 3), ∀ i : Fin 3, (x + (1 + y) * i) % 3 = P i := by decide
    simpa [yAxis] using this (g / 8 % 3) (by omega) (g / 24 % 2) (by omega)
  let I : Iso := ⟨P.symm, fun i => if yFlip g i = 0 then 1 else -1, fun i => t i - 2 ^ 57⟩
  refine ⟨I, fun e f h => ?_⟩; simp only [hP] at h ⊢
  --> e f : V
  --> h : ∀ (c : Fin 3), (288230376151711744 + f.mid ↑c + if yFlip g ↑c = 1 then e.mid ↑(P c) else 0) = 2 * t ↑c + if yFlip g ↑c = 0 then e.mid ↑(P c) else 0
  --> ⊢ I.pull (vec f.pt) = ((-1) ^ ∑ x, lIs (e.x % 4) ↑(P x) * yFlip g ↑x) • vec e.pt
  have M (e : V) (c : Fin 3) : e.mid c = 2 * e.pt.1 c + if e.x % 4 = c then 1 else 0 := by fin_cases c <;> simp [V.mid, yMid, V.pt, pt, lIs]
  have S (i : Fin 3) : (f.x % 4 = i ↔ e.x % 4 = P i) ∧ f.pt.1 i = I.site e.pt.1 i - if yFlip g i ≠ 0 ∧ e.x % 4 = P i then 1 else 0 := by
    have := h i; have := M f i; have := M e (P i); have : yFlip g i < 2 := Nat.mod_lt _ two_pos
    rw [show I.site e.pt.1 i = (if yFlip g i = 0 then e.pt.1 (P i) else -e.pt.1 (P i)) + (t i - 2 ^ 57) by split <;> simp [Iso.site_apply, I, *]]; /-> ⊢ (f.x % 4 = ↑i ↔ e.x % 4 = ↑(P i)) ∧ f.pt.1 i = (if yFlip g ↑i = 0 then e.pt.1 (P i) else -e.pt.1 (P i)) + (↑(t ↑i) - 2 ^ 57) - … -/ split_ifs at * <;> omega
  change I.pull (Dec.vec _ (f.x % 4)) = _ • Dec.vec _ (e.x % 4); unfold Dec.vec
  --> ⊢ I.pull (if f.x % 4 = 3 then flow f.pt.1 else rho (f.pt.1, Fin.ofNat 3 (f.x % 4))) = … • if e.x % 4 = 3 then flow e.pt.1 else rho (e.pt.1, Fin.ofNat 3 (e.x % 4))
  obtain ⟨p, q⟩ | ⟨i, p, q⟩ : e.x % 4 = 3 ∧ f.x % 4 = 3 ∨ ∃ i, e.x % 4 = P i ∧ f.x % 4 = i := by
    have a := (S (.ofNat 3 (f.x % 4))).1; have b := (S (P.symm (.ofNat 3 (e.x % 4)))).1; simp only [Equiv.apply_symm_apply, Fin.val_ofNat] at a b
    --> a : f.x % 4 = f.x % 4 % 3 ↔ e.x % 4 = ↑(P (Fin.ofNat 3 (f.x % 4)))
    --> b : f.x % 4 = ↑((Equiv.symm P) (Fin.ofNat 3 (e.x % 4))) ↔ e.x % 4 = e.x % 4 % 3
    exact (em (f.x % 4 = 3)).imp (by omega) fun _ => ⟨.ofNat 3 (f.x % 4), by rw [Fin.val_ofNat]; /-> x✝ : ¬f.x % 4 = 3  ⊢ e.x % 4 = ↑(P (Fin.ofNat 3 (f.x % 4))) ∧ f.x % 4 = f.x % 4 % 3 -/ omega⟩
  · rw [if_pos p, if_pos q, show f.pt.1 = I.site e.pt.1 from funext fun i => by simp [S, p, (P i).2.ne'], I.pull_flow]; /-> ⊢ flow e.pt.1 = ((-1) ^ ∑ x, lIs (e.x % 4) ↑(P x) * yFlip g ↑x) • flow e.pt.1 -/ simp [lIs, p, (P _).2.ne']
  rw [if_neg (by omega), if_neg (by omega), show (f.pt.1, _) = I.bond (e.pt.1, P i) from ?_, I.pull_rho]
  --> ⊢ I.sgn (e.pt.1, P i) • rho (e.pt.1, P i) = … • rho (e.pt.1, Fin.ofNat 3 (e.x % 4))
  · obtain h | h : yFlip g i = 0 ∨ yFlip g i = 1 := Nat.mod_two_eq_zero_or_one _
    all_goals simp [p, lIs, Fin.val_inj, Iso.sgn, I, h]
  --> ⊢ (f.pt.1, Fin.ofNat 3 (f.x % 4)) = I.bond (e.pt.1, P i)
  ext j <;> simp [Iso.bond_apply, S, p, q, I, Fin.val_inj, unit, ite_apply, Pi.single_apply]; clear * -; /-> j : Fin 3  ⊢ (if ¬yFlip g ↑j = 0 ∧ i = j then 1 else 0) = if yFlip g ↑i = 0 then 0 else if j = i then 1 else 0 -/ grind

theorem prod_of_counts {f g : ℕ → ℕ} (F : ℕ → ℝ) (h : ∀ j ∈ range p, ∑ i ∈ range p, lIs (f j) (f i) ≤ ∑ i ∈ range p, lIs (f j) (g i)) :
    ∏ j ∈ range p, F (f j) = ∏ j ∈ range p, F (g j) := by
  suffices (range p).1.map f = (range p).1.map g by simpa [Finset.prod] using congr(($this |>.map F).prod)
  refine Multiset.eq_of_le_of_card_le (Multiset.le_iff_count.2 fun x => ?_) (by simp)
  --> x : ℕ
  --> ⊢ Multiset.count x (Multiset.map f (range p).val) ≤ Multiset.count x (Multiset.map g (range p).val)
  by_cases k : x ∈ (range p).1.map f; swap; /-> k : x ∉ Multiset.map f (range p).val -/ exact (Multiset.count_eq_zero.2 k).trans_le zero_le
  --> k : x ∈ Multiset.map f (range p).val
  obtain ⟨j, l, rfl⟩ := Multiset.mem_map.1 k; have := h j l
  --> j : ℕ;  l : j ∈ (range p).val;  k : f j ∈ Multiset.map f (range p).val
  --> this : ∑ i ∈ range p, lIs (f j) (f i) ≤ ∑ i ∈ range p, lIs (f j) (g i)
  --> ⊢ Multiset.count (f j) (Multiset.map f (range p).val) ≤ Multiset.count (f j) (Multiset.map g (range p).val)
  simp only [lIs, ← card_filter] at this; /-> this : #({i ∈ range p | f j = f i}) ≤ #({i ∈ range p | f j = g i}) -/ rwa [Multiset.count_map, Multiset.count_map]
theorem mono_nibs (P a b ω) : mono P a b ω = ∏ j ∈ range (wCount a), ZZ (P (wNib a j)) (P (wNib b j)) ω := …  -- left out, as it's much like another proof
theorem nib_lt (a j) : wNib a j < 16 := by fun_induction wNib <;> omega

def node (m : ℕ) : Slots := ⟨yAt m 0, yAt m 1, yAt m 2⟩
variable [Law] [Exact]
def mean (m : ℕ) := ∫ ω, mono (node m).pos (yLine m 0) (yLine m 1) ω ∂Pr
seal yAt yLine yMid yFlip yAxis wGet
theorem same_spec (h : X⦃yDiffer m g a b⦄ = 0) : mean m = (-1) ^ X⦃yFlips g a b⦄ * ∫ ω, mono X.pos a b ω ∂Pr := by
  unfold yDiffer at h; unfold yFlips; extract_lets p mid lhs shift t0 t1 t2 fits slot line want at h; extract_lets s
  --> p : ℕ;  mid lhs : ℕ → ℕ → ℕ → ℕ;  shift : ℕ → ℕ;  t0 t1 t2 : ℕ;  fits : ℕ → ℕ → ℕ
  --> slot line want : ℕ → ℕ
  --> h : lDist p (wCount (yLine m 0)) + ∑ j ∈ range p, (1 - line j % 16 + (∑ i ∈ range p, lIs (line j) (line i) - ∑ i ∈ range p, lIs (line j) (want i))) = 0
  --> s : ℕ → ℕ
  --> ⊢ mean m = ((-1) ^ ∑ j ∈ range (wCount a), (s (wNib a j) + s (wNib b j))) * ∫ (ω : Ω), mono X.pos a b ω ∂Pr
  have ⟨I, k⟩ := iso_spec g shift
  --> I : Iso
  --> k : ∀ (e f : V), (∀ (c : Fin 3), (288230376151711744 + f.mid ↑c + if yFlip g ↑c = 1 then e.mid (yAxis g ↑c) else 0) = 2 * shift ↑c + if yFlip g ↑c = 0 then e.mid (yAxis g ↑c) else 0) → I.pull (vec f.pt) = ((-1) ^ ∑ c, lIs (e.x % 4) (yAxis g ↑c) * yFlip g ↑c) • vec e.pt
  have S (j) : (slot j < 16 ∧ slot j < 9) ∧ (slot j ≠ 0 → fits (slot j) j ≠ 0) := by unfold slot; clear * -; clear_value fits; grind
  have V (j) (h : slot j ≠ 0) : I.pull (vec ((node m).pos (slot j))) = (-1 : ℝ) ^ s j • vec (X.pos j) := by
    have ⟨x, y, z⟩ := (ite_ne_right_iff.1 ((S j).2 h)).1
    --> x : lhs 0 (slot j) j = 2 * t0 + mid 0 0 j;  y : lhs 1 (slot j) j = 2 * t1 + mid 0 1 j
    --> z : lhs 2 (slot j) j = 2 * t2 + mid 0 2 j
    have this (x) : get x (slot j) = x (slot j) := by have := (S j).1.2; generalize slot j = i at h this; /-> i : ℕ;  h : i ≠ 0;  this : i < 9  ⊢ get x i = x i -/ interval_cases i <;> simp [get, wGet] at h ⊢
    refine (k (X.v j) ((node m).v _) fun c => ?_).trans (by rw [Fin.sum_univ_three]; /-> ⊢ (-1) ^ (lIs ((X.v j).x % 4) (yAxis g ↑0) * yFlip g ↑0 + lIs ((X.v j).x % 4) (yAxis g ↑1) * yFlip g ↑1 + lIs ((X.v j).x % 4) (yAxis g ↑2) * yFlip g ↑2) • vec (X.v j).pt = (-1) ^ s j • vec (X.pos j) -/ rfl)
    --> c : Fin 3
    --> ⊢ (288230376151711744 + ((node m).v (slot j)).mid ↑c + if yFlip g ↑c = 1 then (X.v j).mid (yAxis g ↑c) else 0) = 2 * shift ↑c + if yFlip g ↑c = 0 then (X.v j).mid (yAxis g ↑c) else 0
    simp only [Slots.v, this]; fin_cases c; exacts [x, y, z]
  obtain ⟨e, h⟩ := Nat.add_eq_zero_iff.1 h; rw [sum_eq_zero_iff] at h
  --> e : lDist p (wCount (yLine m 0)) = 0
  --> h : ∀ i ∈ range p, 1 - line i % 16 + (∑ i_1 ∈ range p, lIs (line i) (line i_1) - ∑ i_1 ∈ range p, lIs (line i) (want i_1)) = 0
  rw [mean, ← integral_iso I (mono X.pos a b), ← integral_const_mul]; congr 1 with ω
  --> ω : Ω  ⊢ mono (node m).pos (yLine m 0) (yLine m 1) ω = … * mono X.pos a b (ω ∘ ⇑I.bond)
  let F k := ZZ ((node m).pos (k / 16)) ((node m).pos (k % 16)) ω
  have L {i j} (x : i < 16) (y : j < 16) : ZZ ((node m).pos i) ((node m).pos j) ω = F (yLink i j) := by
    rcases le_total i j with l | l <;> simp [F, yLink, l, Nat.mul_add_div, Nat.div_eq_of_lt, Nat.mod_eq_of_lt, x, y]; /-> l : i ≤ j  ⊢ ZZ ((node m).pos i) ((node m).pos j) ω = ZZ ((node m).pos j) ((node m).pos i) ω -/ apply Z_symm
  rw [mono_nibs, mono_nibs, show wCount _ = p by unfold lDist at e; omega]; simp only [L, nib_lt]
  --> ⊢ ∏ x ∈ range p, F (yLink (wNib (yLine m 0) x) (wNib (yLine m 1) x)) = … * ∏ j ∈ range (wCount a), ZZ (X.pos (wNib a j)) (X.pos (wNib b j)) (ω ∘ ⇑I.bond)
  rw [← prod_of_counts (f := line) (g := want) F fun j l => by have := h j l; omega, ← prod_pow_eq_pow_sum, ← prod_mul_distrib]
  --> ⊢ ∏ j ∈ range p, F (line j) = ∏ x ∈ range (wCount a), (-1) ^ (s (wNib a x) + s (wNib b x)) * ZZ (X.pos (wNib a x)) (X.pos (wNib b x)) (ω ∘ ⇑I.bond)
  refine prod_congr rfl fun j l => (L (S _).1.1 (S _).1.1).symm.trans ?_
  --> j : ℕ;  l : j ∈ range (wCount a)
  --> ⊢ ZZ ((node m).pos (slot (wNib a j))) ((node m).pos (slot (wNib b j))) ω = (-1) ^ (s (wNib a j) + s (wNib b j)) * ZZ (X.pos (wNib a j)) (X.pos (wNib b j)) (ω ∘ ⇑I.bond)
  have : 1 - yLink _ _ % 16 = 0 := Nat.eq_zero_of_add_eq_zero_right (h j l); unfold yLink at this
  --> this : 1 - (16 * max (slot (wNib a j)) (slot (wNib b j)) + min (slot (wNib a j)) (slot (wNib b j))) % 16 = 0
  rw [ZZ, ← I.Z_pull, V _ (by omega), V _ (by omega)]; simp [ZZ, Z, env_comp, inner_smul_left, inner_smul_right]; /-> ⊢ (-1) ^ s (wNib b j) * ((-1) ^ s (wNib a j) * inner ℝ (vec (X.pos (wNib a j))) ((tmat (env ω ∘ ⇑I.bond)) (vec (X.pos (wNib b j))))) = … * inner ℝ (vec (X.pos (wNib a j))) ((tmat (env ω ∘ ⇑I.bond)) (vec (X.pos (wNib b j)))) -/ ring
end Walk
end Mag
end
end

section -- Walk.Dues
/-! Each edge has a nonnegative credit, which only its own path can use, and which the nodes repay. -/
noncomputable section
namespace Mag.Walk
open MeasureTheory Numerics Finset Classical
variable {l m n : ℕ}

def Pre (l x : ℕ) := ∃ k, x / 2 ^ k = l
theorem sum_pre {c : ℝ} (p : 0 ≤ c) (h : 0 < l) (j x) : ∑ i ∈ range (2 ^ j), (if Pre (2 ^ j * l + i) x then c else 0) ≤ if Pre l x then c else 0 := by
  split_ifs with e
  --> e : Pre l x  ⊢ (∑ i ∈ range (2 ^ j), if Pre (2 ^ j * l + i) x then c else 0) ≤ c
  · grw [← sum_filter, sum_const, card_le_one.2, one_smul]; simp only [mem_filter, mem_range]
    --> ⊢ ∀ (a : ℕ), a < 2 ^ j ∧ Pre (2 ^ j * l + a) x → ∀ (b : ℕ), b < 2 ^ j ∧ Pre (2 ^ j * l + b) x → a = b
    rintro a ⟨_, u, A⟩ b ⟨_, v, B⟩
    --> a : ℕ;  left✝¹ : a < 2 ^ j;  u : ℕ;  A : x / 2 ^ u = 2 ^ j * l + a;  b : ℕ;  left✝ : b < 2 ^ j;  v : ℕ
    --> B : x / 2 ^ v = 2 ^ j * l + b
    have D {u v} (h : u < v) : x / 2 ^ v ≤ x / 2 ^ u / 2 := by rw [Nat.div_div_eq_div_mul, ← pow_succ]; /-> ⊢ x / 2 ^ v ≤ x / 2 ^ (u + 1) -/ gcongr <;> omega
    have := Nat.le_mul_of_pos_right (2 ^ j) h; obtain rfl | _ := eq_or_ne u v; /-> this : 2 ^ j ≤ 2 ^ j * l;  B : x / 2 ^ u = 2 ^ j * l + b -/ omega
    --> this : 2 ^ j ≤ 2 ^ j * l;  h✝ : u ≠ v
    have := @D u v; have := @D v u; /-> this✝ : u < v → x / 2 ^ v ≤ x / 2 ^ u / 2;  this : v < u → x / 2 ^ u ≤ x / 2 ^ v / 2 -/ omega
  --> e : ¬Pre l x  ⊢ (∑ i ∈ range (2 ^ j), if Pre (2 ^ j * l + i) x then c else 0) ≤ 0
  refine (sum_eq_zero fun i h => if_neg fun ⟨k, A⟩ => e ⟨k + j, ?_⟩).le
  --> i : ℕ;  h : i ∈ range (2 ^ j);  x✝ : Pre (2 ^ j * l + i) x;  k : ℕ;  A : x / 2 ^ k = 2 ^ j * l + i
  --> ⊢ x / 2 ^ (k + j) = l
  simpa [pow_add, ← Nat.div_div_eq_div_mul, A, Nat.mul_add_div] using h
theorem Wt.lg (u) : Wt (281474976710656 * u) (wLg u) := by
  have : wVal (67108864 * u) = wLg u := by rw [wVal, wLg, show _ % 2 = 0 by omega]; push_cast; /-> ⊢ (-1) ^ 0 * Real.exp (Real.log 2 * (67108864 * ↑u / 4294967296 - 512)) = Real.exp (Real.log 2 * ((↑u - 32768) / 64)) -/ ring_nf
  convert Wt.mk (n := 67108864 * u) (x := wLg u) (m := 0) zero_le (by rw [this]) (by simp [this, (lg_pos u).ne']) using 1; /-> ⊢ 281474976710656 * u = 4194304 * (67108864 * u) + 0 -/ omega
theorem rep_half (P k u v) : Rep P (yHalf k u) (yHalf k v) (mono P (yHalf k u) (yHalf k v)) := by
  refine ⟨?_, fun _ => rfl⟩; induction k using yHalf.induct <;> unfold yHalf <;> simp only [*, if_true, if_false]
  --> h✝ : x✝ < 2  ⊢ ∃ p, Two p 0 0
  exacts [⟨0, .nil 0⟩, (Rep.push (P := P) ⟨‹_›, fun _ => rfl⟩ 1 _ _).1]

variable [Law] [Exact] [Norms] [Fact Walk.Base.Facts] [Fact Walk.Step.Facts]
seal yAt yLine yEdge yMany wLevel wTimes wUp wRange wCode
theorem mean_le (m v) : |(-1) ^ v * (mean m / wLg (yTop m))| ≤ 1 := by
  have := lg_pos (yTop m)
  --> this : 0 < wLg (yTop m)
  grw [abs_mul, abs_neg_one_pow, one_mul, abs_div, abs_of_pos this, div_le_one this, mean, abs_integral_le_integral_abs, (level_spec _ 4 _ _).2.integral_abs_le (by simp), yTop]
  simp only [node]; logs
def credit (m v : ℕ) := (yUnit * (v / 2) : ℕ) * (1 + (-1) ^ v * (mean m / wLg (yTop m)))
theorem credit_nonneg : 0 ≤ credit m n := mul_nonneg (by positivity) (by linarith [neg_le_of_abs_le (mean_le m n)])
def owed (l : ℕ) := ∑ m ∈ range yNodes, ∑ i ∈ range (yMany m), if Pre l (yId (yEdge m i)) then credit m (yVal (yEdge m i)) else 0
theorem sum_owed (h : 0 < l) (j) : ∑ i ∈ range (2 ^ j), owed (2 ^ j * l + i) ≤ owed l := by
  simp only [owed, sum_comm (s := range (2 ^ j))]; gcongr; /-> x : ℕ;  a✝¹ : x ∈ range yNodes;  y : ℕ;  a✝ : y ∈ range (yMany x)  ⊢ (∑ x_1 ∈ range (2 ^ j), if Pre (2 ^ j * l + x_1) (yId (yEdge x y)) then credit x (yVal (yEdge x y)) else 0) ≤ if Pre l (yId (yEdge x y)) then credit x (yVal (yEdge x y)) else 0 -/ exact sum_pre credit_nonneg h ..
theorem owed_nonneg : 0 ≤ owed l := sum_nonneg fun _ _ => sum_nonneg fun _ _ => ite_nonneg credit_nonneg le_rfl
instance dues : Dues where
  due l := if 1 < l then owed l else 0
  nonneg _ := ite_nonneg owed_nonneg le_rfl
  one := rfl
  kid l j := by
    --> ⊢ (∑ i ∈ range (2 ^ j), if 1 < wKid l (2 ^ j) i then owed (wKid l (2 ^ j) i) else 0) ≤ if 1 < l then owed l else 0
    split_ifs with h; swap; /-> h : ¬1 < l  ⊢ (∑ i ∈ range (2 ^ j), if 1 < wKid l (2 ^ j) i then owed (wKid l (2 ^ j) i) else 0) ≤ 0 -/ simp [wKid, h]
    --> h : 1 < l
    --> ⊢ (∑ i ∈ range (2 ^ j), if 1 < wKid l (2 ^ j) i then owed (wKid l (2 ^ j) i) else 0) ≤ owed l
    grw [← sum_owed h.le j]; gcongr; unfold wKid; /-> i : ℕ;  a✝ : i ∈ range (2 ^ j)  ⊢ (if 1 < if 1 < l ∧ l < 9223372036854775808 / 2 ^ j then 2 ^ j * l + i else 0 then owed (if 1 < l ∧ l < 9223372036854775808 / 2 ^ j then 2 ^ j * l + i else 0) else 0) ≤ owed (2 ^ j * l + i) -/ split_ifs <;> first | omega | simp [owed_nonneg]
theorem sum_kid (l j n) : ∑ i ∈ range n, due (yKid l j i) ≤ due l := by
  have := sum_le_sum_of_subset_of_nonneg (s := {i ∈ range n | i < 2 ^ j}) (t := range (2 ^ j)) (by grind) fun i _ _ => dues.nonneg (wKid l (2 ^ j) i)
  --> this : ∑ i ∈ range n with i < 2 ^ j, due (wKid l (2 ^ j) i) ≤ ∑ i ∈ range (2 ^ j), due (wKid l (2 ^ j) i)
  grw [← dues.kid l j, ← this, sum_filter]; /-> ⊢ ∑ i ∈ range n, due (yKid l j i) ≤ ∑ a ∈ range n, if a < 2 ^ j then due (wKid l (2 ^ j) a) else 0 -/ exact sum_le_sum fun _ _ => (apply_ite due ..).le

seal yDiffer yFlips yTop
theorem moves : Moves wMove := fun X l n a b w W L => by
  --> ⊢ X.app (wMove l n a b) ≠ 0 → w * ∫ (ω : Ω), mono X.pos a b ω ∂Pr - due l ≤ res (X.app (wMove l n a b))
  unfold Slots.app wMove; extract_lets take e; split; swap; /-> take : ℕ → ℕ → ℕ → ℕ;  e : ℕ;  h✝ : ¬yId e = l  ⊢ 0 ≠ 0 → w * ∫ (ω : Ω), mono X.pos a b ω ∂Pr - due l ≤ res 0 -/ nofun
  --> take : ℕ → ℕ → ℕ → ℕ;  e : ℕ;  h✝ : yId e = l
  --> ⊢ take (yPlace e % 4294967296) (yPlace e / 4294967296) (yArc 18 e) ≠ 0 → … ≤ res (take (yPlace e % 4294967296) (yPlace e / 4294967296) (yArc 18 e))
  generalize yPlace e % _ = m, yPlace e / _ = i, yArc _ e = g; simp -zeta only [take]; extract_lets v s up; split; swap; /-> m i g v s : ℕ;  up : ℕ → ℕ;  h✝ : ¬(m < yNodes ∧ i < yMany m ∧ yId (yEdge m i) = l ∧ yDiffer m g a b (X.x 1) (X.x 2) (X.x 3) (X.x 4) (X.x 5) (X.x 6) (X.x 7) (X.x 8) (X.y 1) (X.y 2) (X.y 3) (X.y 4) (X.y 5) (X.y 6) (X.y 7) (X.y 8) (X.z 1) (X.z 2) (X.z 3) (X.z 4) (X.z 5) (X.z 6) (X.z 7) (X.z 8) = 0)  ⊢ 0 ≠ 0 → w * ∫ (ω : Ω), mono X.pos a b ω ∂Pr - due l ≤ res 0 -/ nofun
  --> m i g v s : ℕ;  up : ℕ → ℕ
  --> h✝ : m < yNodes ∧ i < yMany m ∧ yId (yEdge m i) = l ∧ yDiffer m g a b (X.x 1) (X.x 2) (X.x 3) (X.x 4) (X.x 5) (X.x 6) (X.x 7) (X.x 8) (X.y 1) (X.y 2) (X.y 3) (X.y 4) (X.y 5) (X.y 6) (X.y 7) (X.y 8) (X.z 1) (X.z 2) (X.z 3) (X.z 4) (X.z 5) (X.z 6) (X.z 7) (X.z 8) = 0
  --> ⊢ max (up s - 2 * (yUnit * (v / 2))) (up (s + 1)) ≠ 0 → … ≤ res (max (up s - 2 * (yUnit * (v / 2))) (up (s + 1)))
  obtain ⟨hm, hi, id, S⟩ := ‹_ ∧ _›; rintro -
  --> hm : m < yNodes;  hi : i < yMany m;  id : yId (yEdge m i) = l
  --> S : yDiffer m g a b (X.x 1) (X.x 2) (X.x 3) (X.x 4) (X.x 5) (X.x 6) (X.x 7) (X.x 8) (X.y 1) (X.y 2) (X.y 3) (X.y 4) (X.y 5) (X.y 6) (X.y 7) (X.y 8) (X.z 1) (X.z 2) (X.z 3) (X.z 4) (X.z 5) (X.z 6) (X.z 7) (X.z 8) = 0
  --> ⊢ w * ∫ (ω : Ω), mono X.pos a b ω ∂Pr - due l ≤ res (max (up s - 2 * (yUnit * (v / 2))) (up (s + 1)))
  have D : credit m v ≤ due l := by
    have N {p} [Decidable p] {m v} : 0 ≤ if p then credit m v else 0 := ite_nonneg credit_nonneg le_rfl
    grw [show due l = _ from if_pos L, owed, ← single_le_sum (fun _ _ => sum_nonneg fun _ _ => N) (mem_range.2 hm), ← single_le_sum (fun _ _ => N) (mem_range.2 hi), if_pos ⟨0, by simpa⟩]
  have U (k) : w * wLg (yTop m) * (-1) ^ k ≤ res (up k) := by rw [neg_one_pow_eq_pow_mod_two]; /-> ⊢ w * wLg (yTop m) * (-1) ^ (k % 2) ≤ res (up k) -/ exact ((W.mul (.lg _)).mul (.exact (by norm_num))).up
  have E : w * ∫ ω, mono X.pos a b ω ∂Pr = w * wLg (yTop m) * (-1) ^ s * ((-1) ^ v * (mean m / wLg (yTop m))) := by
    have := lg_pos (yTop m); rw [same_spec S, pow_add]; field_simp; /-> this : 0 < wLg (yTop m)  ⊢ w * ∫ (ω : Ω), mono X.pos a b ω ∂Pr = (w * ∫ (ω : Ω), mono X.pos a b ω ∂Pr) * ((-1) ^ v) ^ 2 * ((-1) ^ yFlips g a b (X.x 1) (X.x 2) (X.x 3) (X.x 4) (X.x 5) (X.x 6) (X.x 7) (X.x 8) (X.y 1) (X.y 2) (X.y 3) (X.y 4) (X.y 5) (X.y 6) (X.y 7) (X.y 8) (X.z 1) (X.z 2) (X.z 3) (X.z 4) (X.z 5) (X.z 6) (X.z 7) (X.z 8)) ^ 2 -/ simp [pow_right_comm _ _ 2]
  have x := U s; have y := U (s + 1); have ⟨p, q⟩ := abs_le.1 (mean_le m v); rw [pow_succ, ← mul_assoc] at y
  --> x : w * wLg (yTop m) * (-1) ^ s ≤ res (up s);  y : w * wLg (yTop m) * (-1) ^ s * -1 ≤ res (up (s + 1))
  --> p : -1 ≤ (-1) ^ v * (mean m / wLg (yTop m));  q : (-1) ^ v * (mean m / wLg (yTop m)) ≤ 1
  grw [E, ← D, credit]; generalize w * _ * _ = t, _ * (mean m / _) = μ, yUnit * _ = k at x y p q ⊢
  --> t μ : ℝ;  k : ℕ;  x : t ≤ res (up s);  y : t * -1 ≤ res (up (s + 1));  p : -1 ≤ μ;  q : μ ≤ 1
  --> ⊢ t * μ - ↑k * (1 + μ) ≤ res (max (up s - 2 * k) (up (s + 1)))
  generalize e : max _ (up _) = r; have : up s ≤ r + 2 * k ∧ up (s + 1) ≤ r := by omega
  --> h✝¹ : yId e✝ = l;  r : ℕ;  e : max (up s - 2 * k) (up (s + 1)) = r  ⊢ t * μ - ↑k * (1 + μ) ≤ res r
  generalize up s = A, up (s + 1) = B at x y this; rify at this; unfold res at x y ⊢; /-> A B : ℕ;  x : t ≤ ↑A - 2 ^ 58;  y : t * -1 ≤ ↑B - 2 ^ 58;  this : ↑A ≤ ↑r + 2 * ↑k ∧ ↑B ≤ ↑r  ⊢ t * μ - ↑k * (1 + μ) ≤ ↑r - 2 ^ 58 -/ rcases le_total t k with h | h <;> nlinarith only [h, p, q, x, y, this]

def load (m : ℕ) := yUnit * (yPart m 1 - yPart m 0) / wLg (yTop m)
theorem Wt.load [F : Fact Walk.Move.Facts] (h : m < yNodes) : Wt (yCode (yTop m) (yPart m 0) (yPart m 1)) (load m) := by
  have : (wLg (yTop m))⁻¹ = wLg (65536 - yTop m) := by simp only [wLg, ← Real.exp_neg, Nat.cast_sub (F.1.1 m h).le]; push_cast; /-> ⊢ Real.exp (-(Real.log 2 * ((↑(yTop m) - 32768) / 64))) = Real.exp (Real.log 2 * ((65536 - ↑(yTop m) - 32768) / 64)) -/ ring_nf
  rw [Walk.load, div_eq_mul_inv, this]; refine .mul ?_ (.lg _); generalize yPart m 0 = a, yPart m 1 = b
  --> a b : ℕ  ⊢ Wt (wRange (if b < a then 1 else 0) (yUnit * lDist b a) 0) (↑yUnit * (↑b - ↑a))
  convert Wt.range (s := if b < a then 1 else 0) (y := (yUnit * lDist b a : ℕ)) (n := yUnit * lDist b a) (u := 0) (by split <;> decide) (by simp) using 1
  --> ⊢ ↑yUnit * (↑b - ↑a) = ((-1) ^ if b < a then 1 else 0) * ↑(yUnit * lDist b a)
  split_ifs with h; simp [lDist, h.le]; ring; /-> h : ¬b < a  ⊢ ↑yUnit * (↑b - ↑a) = (-1) ^ 0 * ↑(yUnit * lDist b a) -/ simp [lDist, not_lt.1 h]
theorem due_le : due 2 + due 3 ≤ ∑ m ∈ range yNodes, load m * mean m + yCredit := by
  refine le_of_eq_of_le (b := ∑ i ∈ range (2 ^ 1), owed (2 ^ 1 * 1 + i)) (by simp [sum_range_succ, due]) ((sum_owed one_pos 1).trans ?_)
  --> ⊢ owed 1 ≤ ∑ m ∈ range yNodes, load m * mean m + yCredit
  rw [yCredit, Nat.cast_sum, mul_sum, ← sum_add_distrib]; refine sum_le_sum fun m _ => ?_
  --> m : ℕ;  x✝ : m ∈ range yNodes
  --> ⊢ (∑ i ∈ range (yMany m), if Pre 1 (yId (yEdge m i)) then credit m (yVal (yEdge m i)) else 0) ≤ load m * mean m + ↑yUnit * ↑(yPart m 0 + yPart m 1)
  simp only [load, yPart, Nat.cast_sum, ← sum_add_distrib, ← sum_sub_distrib, mul_sum, sum_mul, sum_div]
  --> ⊢ … ≤ ∑ x ∈ range (yMany m), (↑yUnit * (↑((yVal (yEdge m x) + 1) % 2 * (yVal (yEdge m x) / 2)) - ↑((yVal (yEdge m x) + 0) % 2 * (yVal (yEdge m x) / 2))) / wLg (yTop m) * mean m + ↑yUnit * ↑((yVal (yEdge m x) + 0) % 2 * (yVal (yEdge m x) / 2) + (yVal (yEdge m x) + 1) % 2 * (yVal (yEdge m x) / 2)))
  refine sum_le_sum fun i _ => (ite_le_sup ..).trans ?_; rw [max_eq_left credit_nonneg, credit, neg_one_pow_eq_pow_mod_two]; apply le_of_eq
  --> i : ℕ;  x✝ : i ∈ range (yMany m)
  --> ⊢ ↑(yUnit * (yVal (yEdge m i) / 2)) * (1 + (-1) ^ (yVal (yEdge m i) % 2) * (mean m / wLg (yTop m))) = ↑yUnit * (↑((yVal (yEdge m i) + 1) % 2 * (yVal (yEdge m i) / 2)) - ↑((yVal (yEdge m i) + 0) % 2 * (yVal (yEdge m i) / 2))) / wLg (yTop m) * mean m + ↑yUnit * ↑((yVal (yEdge m i) + 0) % 2 * (yVal (yEdge m i) / 2) + (yVal (yEdge m i) + 1) % 2 * (yVal (yEdge m i) / 2))
  rcases Nat.mod_two_eq_zero_or_one (yVal (yEdge m i)) with h | h <;> simp [Nat.add_mod, h] <;> ring
end Walk
end Mag
end
end

section -- Walk.Source
/-! The weight and the bound of a source at a bond. -/
noncomputable section
namespace Mag.Walk
open MeasureTheory Numerics Finset Chance
variable {s h n w l : ℕ} {e : V} {σ : ℝ}

def homeAt (s : ℕ) : V := ⟨wHome s, 72057594037927936, 72057594037927936⟩
def V.off (e : V) : V := ⟨288230376151711744 + e.x, 72057594037927936 + e.y, 72057594037927936 + e.z⟩
def srcMono (s : ℕ) (a b : Pt) (ω : Ω) := ZZ b b ω ^ tSrc s 4 * (ZZ a b ω ^ tSrc s 3 * ZZ a a ω ^ tSrc s 2)
def V.mult (e : V) (s : ℕ) := tMult (tSrc s 0) (e.x / 4) e.y e.z (e.x % 4)
def srcKer (s : ℕ) (e : V) := e.mult s * Lat.ker (tSrc s 0) 0 (bond e.pt)
def srcWt (s : ℕ) (e : V) := srcKer s e * vec (homeAt s).pt (bond e.off.pt) ^ tSrc s 1
def Job (s h : ℕ) (e : V) := s < tSrcs ∧ h < 2 * wB ∧ e.x % 4 < 3 ∧ wRad (h / 2) ≤ lLen (e.x / 4) e.y e.z
theorem mult_le : e.mult s ≤ 16 := by
  have this (a b) : tFold a b ≤ 2 := by unfold tFold; /-> ⊢ (if a < b then 0 else if a = b then 1 else 2) ≤ 2 -/ split_ifs <;> decide
  grw [V.mult, tMult, this, this, this, this]
theorem off_eq (s) (e : V) : (homeAt s).pt.2 % 4 = 3 * lIs (tSrc s 0) 1 ∧ e.off.pt.2 % 4 = e.x % 4 ∧ e.off.pt.1 = e.pt.1 + (homeAt s).pt.1 := by
  have : lIs (tSrc s 0) 1 ≤ 1 := by unfold lIs; /-> ⊢ (if tSrc s 0 = 1 then 1 else 0) ≤ 1 -/ split <;> decide
  simp [homeAt, V.pt, V.off, pt, wHome, -Nat.add_mod_mod]; /-> ⊢ (288230376151711744 + 3 * lIs (tSrc s 0) 1) % 4 = 3 * lIs (tSrc s 0) 1 ∧ (288230376151711744 + e.x) % 4 = e.x % 4 ∧ (288230376151711744 + ↑e.x) / 4 = ↑e.x / 4 + (288230376151711744 + 3 * ↑(lIs (tSrc s 0) 1)) / 4 ∧ 72057594037927936 + ↑e.y = ↑e.y + 72057594037927936 ∧ 72057594037927936 + ↑e.z = ↑e.z + 72057594037927936 -/ omega
theorem len_pt (e : V) : Lat.len e.pt.1 = lLen (e.x / 4) e.y e.z := rfl
theorem Wt.pow {x} (h : Wt n x) (k) : Wt (wPower n k) (x ^ k) := by
  induction k <;> rw [wPower]; /-> ⊢ Wt (if 0 = 0 then 9223372036854775808 else wTimes (wPower n (0 - 1)) n) (x ^ 0) -/ exacts [.one, .mul ‹_› h]

variable [Law]
def atom (s : ℕ) (e : V) := wOne * (e.mult s * srcAt s (bond e.pt))
theorem atom_eq (he : e.x % 4 < 3) (p : 0 ≤ σ) : σ * atom s e = let w := σ * (wOne * tCoef s) * srcWt s e; let G := srcMono s (homeAt s).pt e.off.pt
    if tSrc s 5 = 0 then w * ∫ ω, G ω ∂Pr else |w| * ∫ ω, |G ω| ∂Pr := by
  have ⟨a, b, c⟩ := off_eq s e; simp only [atom, srcAt, srcWt, srcKer]; generalize (homeAt s).pt = A, e.off.pt = B at *
  --> A B : Pt;  a : A.2 % 4 = 3 * lIs (tSrc s 0) 1;  b : B.2 % 4 = e.x % 4;  c : B.1 = e.pt.1 + A.1
  --> ⊢ (long)
  have f : bond B = (shift A.1).bond (bond e.pt) := by rw [bond, b, c]; /-> ⊢ (e.pt.1 + A.1, Fin.ofNat 3 (e.x % 4)) = (shift A.1).bond (bond e.pt) -/ rfl
  have v : (if tSrc s 0 = 1 then flow 0 else rho 0) = pull (shift A.1).bond (vec A) := by
    rw [← pull_flow (shift A.1), ← pull_rho (shift A.1), vec, a, lIs]; /-> ⊢ (if tSrc s 0 = 1 then (pull (shift A.1).bond) (flow ((shift A.1).site 0)) else (pull (shift A.1).bond) (rho ((shift A.1).bond 0))) = (pull (shift A.1).bond) (Dec.vec A.1 (3 * if tSrc s 0 = 1 then 1 else 0)) -/ split <;> simp [Dec.vec]
  have o : 0 ≤ wOne := lg_nonneg
  have I (F) := (integral_aut (shift A.1) F).symm
  --> I : ∀ (F : Ω → ℝ), ∫ (ω : Ω), F ω ∂Pr = ∫ (ω : Ω), F (ω ∘ ⇑(shift A.1).bond) ∂Pr  ⊢ (long)
  split_ifs at v ⊢ <;> rw [I] <;> simp only [v, Zb, ← pull_rho (shift A.1) (bond e.pt), env_comp, Z_pull, pull_apply, Function.comp_apply, srcMono, ZZ, vec_bond (b ▸ he), f,
    ← integral_const_mul, abs_mul, abs_of_nonneg p, abs_of_nonneg o, Nat.abs_cast] <;> congr! 2 <;> ring

variable [Exact] [Fact Walk.Move.Facts] [Rule.Spec] [Fact Walk.Base.Facts] [Fact Walk.Ker.Facts] [Fact Walk.Pair.Facts] [Fact Walk.Cell.Facts] [Fact Walk.Row.Facts] [Fact Walk.Step.Facts] [N : Norms] [Lat.Kernel] [F : Fact Walk.Job.Facts]
scoped macro_rules | `(tactic| gcongr_discharger) => `(tactic| pos)
seal ex wLg wMul wLog wTimes wCode wRough wPair wBare wEnv wKer wQ wG
theorem Job.ker (J : Job s h e) : |srcKer s e| ≤ wLg (wEnv (tSrc s 0) (h / 2)) ∧ Wt (wKernel s h e.x e.y e.z) (srcKer s e) := by
  have ⟨hs, hh, he, l⟩ := J; have t := (F.1.2.1.2 s hs).1
  --> hs : s < tSrcs;  hh : h < 2 * wB;  he : e.x % 4 < 3;  l : wRad (h / 2) ≤ lLen (e.x / 4) e.y e.z
  --> t : tSrc s 0 < 4
  have A : |srcKer s e| ≤ wLg (wEnv (tSrc s 0) (h / 2)) := by
    grw [← F.1.1 _ t _ (by omega), srcKer, abs_mul, Nat.abs_cast, mult_le, ker_le t ((len_pt e ▸ l).trans_eq (congrArg _ (sub_zero _).symm))]; /-> ⊢ ↑16 * lEnv (tSrc s 0) (wRad (h / 2)) ≤ 16 * lEnv (tSrc s 0) (wRad (h / 2)) -/ rfl
  have B := (Wt.int ((@mult_le s e).trans (by decide))).mul (@Wt.ker _ 0 0 0 _ _ 0 (bond e.pt) (e.x / 4) e.y e.z t (by simp [bond, V.pt, pt]))
  --> B : Wt (wTimes (wInt 0 (e.mult s)) (wKer (tSrc s 0) 0 0 0 (↑0.2) (e.x / 4) e.y e.z ↑(bond e.pt).2)) (↑(e.mult s) * Lat.ker (tSrc s 0) 0 (bond e.pt))
  rw [show ((bond e.pt).2 : ℕ) = _ from Nat.mod_eq_of_lt he] at B
  --> B : Wt (wTimes (wInt 0 (e.mult s)) (wKer (tSrc s 0) 0 0 0 (↑0.2) (e.x / 4) e.y e.z (e.pt.2 % 4))) …
  refine ⟨A, ?_⟩; simp only [wKernel, wKerFast]; /-> ⊢ Wt (if (if lLen (e.x / 4) e.y e.z < 48 then if e.x % 4 < 3 ∧ e.z ≤ e.y ∧ wUsed (tSrc s 0) ≠ 0 then wKerSlow (tSrc s 0) e.x e.y e.z else 0 else 0) ≠ 0 then if lLen (e.x / 4) e.y e.z < 48 then if e.x % 4 < 3 ∧ e.z ≤ e.y ∧ wUsed (tSrc s 0) ≠ 0 then wKerSlow (tSrc s 0) e.x e.y e.z else 0 else 0 else if wSharp s h ≠ 0 then wKerSlow (tSrc s 0) e.x e.y e.z else wRough (wEnv (tSrc s 0) (h / 2))) (srcKer s e) -/ split_ifs <;> first | omega | exact B | exact .rough A

theorem Job.launch (stop : Stops wStop) (J : Job s h e) (p : 0 ≤ σ) (W : Wt n (σ * (wOne * tCoef s))) : Est l wCap (wLaunch · l n s h e.x e.y e.z) (σ * atom s e) := by
  have he := (off_eq s e).2.1.trans_lt J.2.2.1
  --> he : e.off.pt.2 % 4 < 3
  let X (a b : V) : Slots := ⟨([0, a.x, b.x].getD · 0), ([0, a.y, b.y].getD · 0), ([0, a.z, b.z].getD · 0)⟩
  have R (a b) := (((Rep.nil (P := (X a b).pos) (b := 0)).push (tSrc s 2) 1 1).push (tSrc s 3) 2 1).push (tSrc s 4) 2 2 |>.congr (H := srcMono s a.pt b.pt)
    fun ω => by rw [mul_one, ZZ.eq_1 ((X a b).pos 2) ((X a b).pos 1), Z_symm]; /-> a b : V;  ω : Ω  ⊢ ZZ ((X a b).pos 2) ((X a b).pos 2) ω ^ tSrc s 4 * (Z (env ω) (vec ((X a b).pos 1)) (vec ((X a b).pos 2)) ^ tSrc s 3 * ZZ ((X a b).pos 1) ((X a b).pos 1) ω ^ tSrc s 2) = srcMono s a.pt b.pt ω -/ rfl
  --> R : ∀ (a b : V), Rep (X a b).pos (wPush (tSrc s 4) 2 (wPush (tSrc s 3) 2 (wPush (tSrc s 2) 1 0))) (wPush (tSrc s 4) 2 (wPush (tSrc s 3) 1 (wPush (tSrc s 2) 1 0))) (srcMono s a.pt b.pt)
  have B : Wt (wRootWt s h e.x e.y e.z) (srcWt s e) := J.ker.2.mul (.pow (by
    --> ⊢ Wt (if tSrc s 1 ≠ 0 ∧ wSharp s h ≠ 0 then wBare (wHome s) 72057594037927936 72057594037927936 (288230376151711744 + e.x) (72057594037927936 + e.y) (72057594037927936 + e.z) else wRough (wG 0 (wPair (wHome s) 72057594037927936 72057594037927936 (288230376151711744 + e.x) (72057594037927936 + e.y) (72057594037927936 + e.z)))) ((vec (homeAt s).pt).fn (bond e.off.pt))
    split; exacts [N.bare _ _ _ _ _ _ he, .rough (le_of_add_le_of_nonneg_left (N.fld (homeAt s) e.off he 0 (by decide)) lg_nonneg)]) _)
  have this (f a b) : (X a b).app f = f a.x b.x 0 0 0 0 0 0 a.y b.y 0 0 0 0 0 0 a.z b.z 0 0 0 0 0 0 := rfl
  have G := start_good (l := l) (o := min (tSrc s 5) 1) stop moves (W.mul B) (R (homeAt s) e.off) (by omega) (le_trans (by decide) F.1.2.1.1.1.le)
  --> G : Est l wCap (fun d => (X (homeAt s) e.off).app (wGo 1000 d wCap l (wTimes n (wRootWt s h e.x e.y e.z)) 240 (11 + min (tSrc s 5) 1) 0 0 0 0 (wPush (tSrc s 4) 2 (wPush (tSrc s 3) 2 (wPush (tSrc s 2) 1 0))) (wPush (tSrc s 4) 2 (wPush (tSrc s 3) 1 (wPush (tSrc s 2) 1 0))) 0 0)) (worth (min (tSrc s 5) 1) (σ * (wOne * tCoef s) * srcWt s e) (srcMono s (homeAt s).pt e.off.pt))
  simp only [this] at G; /-> G : Est l wCap (fun d => wGo 1000 d wCap l … 240 (11 + min (tSrc s 5) 1) 0 0 0 0 … … 0 0 (homeAt s).x e.off.x 0 0 0 0 0 0 (homeAt s).y e.off.y 0 0 0 0 0 0 (homeAt s).z e.off.z 0 0 0 0 0 0) … -/ exact G.mono ((atom_eq J.2.2.1 p).trans (if_congr (by omega) rfl rfl)).le

theorem node_good (stop : Stops wStop) (h : n < yNodes) : Est (yKid 3 20 n) wCap (yTrial · n) (load n * mean n) :=
  start_good (X := node n) (o := 0) stop moves (.load h) (rep_half ..) two_pos (le_trans (by decide) F.1.2.1.1.1.le)

theorem holder {a b} (A : Prof (wSelf (lIs (tSrc s 0) 1)) (ZZ a a)) (B : Prof w (ZZ a b)) (C : Prof 0 (ZZ b b)) (f k)
    (h : k + f = 14 ∧ 2 ≤ k ∧ (k = 2 ∨ wRootSum (k - 1) s w + 4 * wLam k ≤ wRootSum k s w + 4 * wLam (k - 1))) :
    ∫ ω, |srcMono s a b ω| ∂Pr ≤ wLg (wNorm 4 (wLines s) (wRootPeak f (wRootSum k s w) s w)) := by
  induction f using Nat.strong_induction_on generalizing k with | _ f ih =>
  --> ih : ∀ m < f, ∀ (k : ℕ), k + m = 14 ∧ 2 ≤ k ∧ (k = 2 ∨ wRootSum (k - 1) s w + 4 * wLam k ≤ wRootSum k s w + 4 * wLam (k - 1)) → ∫ (ω : Ω), |srcMono s a b ω| ∂Pr ≤ wLg (wNorm 4 (wLines s) (wRootPeak m (wRootSum k s w) s w))
  rw [wRootPeak, show 15 - f = k + 1 by omega, show 14 - f = k by omega]; split; swap; /-> h✝ : ¬(f = 0 ∨ wRootSum (k + 1) s w + 4 * wLam k ≤ wRootSum k s w + 4 * wLam (k + 1))  ⊢ ∫ (ω : Ω), |srcMono s a b ω| ∂Pr ≤ wLg (wNorm 4 (wLines s) (wRootPeak (f - 1) (wRootSum (k + 1) s w) s w)) -/ exact ih (f - 1) (by omega) (k + 1) (by simp; /-> ⊢ k + 1 + (f - 1) = 14 ∧ 1 ≤ k ∧ (k = 1 ∨ wRootSum k s w + 4 * wLam (k + 1) ≤ wRootSum (k + 1) s w + 4 * wLam k) -/ omega)
  --> h✝ : f = 0 ∨ wRootSum (k + 1) s w + 4 * wLam k ≤ wRootSum k s w + 4 * wLam (k + 1)
  --> ⊢ ∫ (ω : Ω), |srcMono s a b ω| ∂Pr ≤ wLg (wNorm 4 (wLines s) (16 * wRootSum k s w + k))
  have := (N.holder (.replicate (tSrc s 4) (0, ZZ b b) ++ (.replicate (tSrc s 3) (w, ZZ a b) ++ .replicate (tSrc s 2) (wSelf (lIs (tSrc s 0) 1), ZZ a a))) (wRootSum · s w) k 4
    (by simp only [List.forall_mem_append, List.forall_mem_replicate, A, B, C, or_true, and_true]) (by simp [wRootSum]) h.2.1 (by omega) h.2.2 (by omega)).integral_abs_le (by simp)
  --> this : ∫ (a_1 : Ω), |(List.map (fun x => x.2 a_1) (List.replicate (tSrc s 4) (0, ZZ b b) ++ (List.replicate (tSrc s 3) (w, ZZ a b) ++ List.replicate (tSrc s 2) (wSelf (lIs (tSrc s 0) 1), ZZ a a)))).prod| ∂Pr ≤ (List.map (fun x => wLg (wQ k x.1)) (List.replicate (tSrc s 4) (0, ZZ b b) ++ (List.replicate (tSrc s 3) (w, ZZ a b) ++ List.replicate (tSrc s 2) (wSelf (lIs (tSrc s 0) 1), ZZ a a)))).prod / wLg (32768 + 4 * wLam k)
  have P (n m : ℕ) : wLg n ^ m = ex ((m * n : ℕ) - 32768 * m) := by simp only [wLg, ex, ← Real.exp_nat_mul]; push_cast; /-> ⊢ Real.exp (↑m * (Real.log 2 * ((↑n - 32768) / 64))) = Real.exp (Real.log 2 * ((↑m * ↑n - 32768 * ↑m) / 64)) -/ ring_nf
  simp only [List.map_append, List.map_replicate, List.prod_append, List.prod_replicate, P] at this
  --> this : ∫ (a_1 : Ω), |ZZ b b a_1 ^ tSrc s 4 * (ZZ a b a_1 ^ tSrc s 3 * ZZ a a a_1 ^ tSrc s 2)| ∂Pr ≤ ex (↑(tSrc s 4 * wQ k 0) - 32768 * ↑(tSrc s 4)) * (ex (↑(tSrc s 3 * wQ k w) - 32768 * ↑(tSrc s 3)) * ex (↑(tSrc s 2 * wQ k (wSelf (lIs (tSrc s 0) 1))) - 32768 * ↑(tSrc s 2))) / wLg (32768 + 4 * wLam k)
  refine this.trans ((div_le_iff₀ (lg_pos _)).2 ?_); have l : k < 16 := by omega
  --> ⊢ ex (↑(tSrc s 4 * wQ k 0) - 32768 * ↑(tSrc s 4)) * (ex (↑(tSrc s 3 * wQ k w) - 32768 * ↑(tSrc s 3)) * ex (↑(tSrc s 2 * wQ k (wSelf (lIs (tSrc s 0) 1))) - 32768 * ↑(tSrc s 2))) ≤ … * wLg (32768 + 4 * wLam k)
  clear * - l; rw [wNorm, Nat.mul_add_mod, Nat.mod_eq_of_lt l, wRootSum, wLines]; /-> ⊢ … ≤ wLg (32768 + (16 * (tSrc s 4 * wQ k 0 + (tSrc s 3 * wQ k w + tSrc s 2 * wQ k (wSelf (lIs (tSrc s 0) 1)))) + k) / 16 - (32768 * (tSrc s 4 + (tSrc s 3 + tSrc s 2)) + 4 * wLam k)) * wLg (32768 + 4 * wLam k) -/ logs
theorem Job.bound (J : Job s h e) (p : 0 ≤ σ) (W : Wt (wWeight s h) (σ * (wOne * tCoef s))) :
    σ * atom s e ≤ wLg (wJobTop s h) ∧ σ * atom s e ≤ wLg (wMul (wJobWt s h) (wRoot s ((homeAt s).pair e.off))) := by
  have ⟨a, b, c⟩ := off_eq s e; have he := b.trans_lt J.2.2.1
  --> a : (homeAt s).pt.2 % 4 = 3 * lIs (tSrc s 0) 1;  b : e.off.pt.2 % 4 = e.x % 4
  --> c : e.off.pt.1 = e.pt.1 + (homeAt s).pt.1;  he : e.off.pt.2 % 4 < 3
  have A {w} (B : Prof w (ZZ (homeAt s).pt e.off.pt)) (G : wG 0 ((homeAt s).pair e.off) ≤ wG 0 w) : σ * atom s e ≤ wLg (wMul (wJobWt s h) (wRoot s w)) := by
    refine (atom_eq J.2.2.1 p).trans_le (worth_le.trans ?_)
    --> ⊢ |σ * (wOne * tCoef s) * srcWt s e| * ∫ (ω : Ω), |srcMono s (homeAt s).pt e.off.pt ω| ∂Pr ≤ wLg (wMul (wJobWt s h) (wRoot s w))
    grw [holder (s := s) (N.prof (homeAt s) (homeAt s)) B (N.self e.off he ▸ N.prof _ _) 12 2 (by omega), abs_mul, W.log, srcWt, abs_mul, abs_pow, J.ker.1,
      le_of_add_le_of_nonneg_left (N.fld _ e.off he 0 (by decide)) lg_nonneg, G, lg_pow, wRoot, wJobWt, ← lg_mul, ← lg_mul, ← lg_mul, wPw]
    --> ⊢ wLg (wLog (wWeight s h)) * (wLg (wEnv (tSrc s 0) (h / 2)) * wLg (32768 + tSrc s 1 * wG 0 w - 32768 * tSrc s 1)) * wLg (wNorm 4 (wLines s) (wRootPeak 12 (wRootSum 2 s w) s w)) ≤ wLg (wLog (wWeight s h)) * wLg (wEnv (tSrc s 0) (h / 2)) * (wLg (32768 + tSrc s 1 * wG 0 w - 32768 * tSrc s 1) * wLg (wNorm 4 (wLines s) (wRootPeak 12 (wRootSum 2 s w) s w)))
    simp only [mul_assoc, le_rfl]
  have k : h / 2 ≤ wB := by have := J.2.1; /-> this : h < 2 * wB -/ omega
  have l : wRad (h / 2) ≤ (homeAt s).len e.off := by rw [V.len_eq, V.dist, c, add_sub_cancel_right]; /-> ⊢ wRad (h / 2) ≤ Lat.len e.pt.1 -/ exact J.2.2.2
  have := A (N.prof_far _ _ he _ k l) (N.far _ _ he _ k l 0 (by decide) (by decide))
  --> this : σ * atom s e ≤ wLg (wMul (wJobWt s h) (wRoot s (wFar ((homeAt s).x % 4 / 3) (h / 2))))
  rw [show (homeAt s).x % 4 = _ from a, Nat.mul_div_cancel_left _ three_pos] at this; /-> this : σ * atom s e ≤ wLg (wMul (wJobWt s h) (wRoot s (wFar (lIs (tSrc s 0) 1) (h / 2)))) -/ exact ⟨this, A (N.prof _ _) le_rfl⟩
end Walk
end Mag
end
end

section -- Walk.Main
/-! The root sampler. -/
noncomputable section
namespace Mag.Walk
open MeasureTheory Numerics Finset Chance
set_option maxHeartbeats 300000
variable {s h : ℕ} {e : V} {σ : ℝ}

theorem sum_slices (Y : ℕ → ℝ) (n t) : ∑ j ∈ range 64, ∑ i ∈ range ((n + 63 - (j + t) % 64) / 64), Y (64 * i + (j + t) % 64) = ∑ r ∈ range n, Y r := by
  trans ∑ j ∈ range 64, ∑ i ∈ range ((n + 63 - j) / 64), Y (64 * i + j)
  --> ⊢ … = ∑ j ∈ range 64, ∑ i ∈ range ((n + 63 - j) / 64), Y (64 * i + j)
  · apply sum_nbij' (fun j => (j + t) % 64) fun j => (j + 64 - t % 64) % 64 <;> simp only [mem_range, implies_true] <;> omega
  --> ⊢ ∑ j ∈ range 64, ∑ i ∈ range ((n + 63 - j) / 64), Y (64 * i + j) = ∑ r ∈ range n, Y r
  rw [sum_sigma']; /-> ⊢ ∑ x ∈ (range 64).sigma fun j => range ((n + 63 - j) / 64), Y (64 * x.snd + x.fst) = ∑ r ∈ range n, Y r -/ apply sum_nbij' (fun x => 64 * x.2 + x.1) fun r => ⟨r % 64, r / 64⟩ <;> simp [Sigma.ext_iff] <;> omega
theorem sum_spans [Q : Fact Walk.Pair.Facts] (φ : ℕ → ℕ → ℕ → ℝ) (z : ∀ x y z, y < z → φ x y z = 0) {k} (l : k ≤ wB) :
    ∑ h ∈ range (2 * k), ∑ x ∈ range (wSpan h 0), ∑ y ∈ range (wSpan h 1), ∑ z ∈ range (wSpan h 2), φ (wFrom h 0 + x) (wFrom h 1 + y) z =
    ∑ x ∈ range (wRad k), ∑ y ∈ range (wRad k), ∑ z ∈ range (wRad k), φ x y z := by
  induction k with | zero => simp [Q.1.1.1] | succ k ih =>
  --> ih : k ≤ wB → ∑ h ∈ range (2 * k), ∑ x ∈ range (wSpan h 0), ∑ y ∈ range (wSpan h 1), ∑ z ∈ range (wSpan h 2), φ (wFrom h 0 + x) (wFrom h 1 + y) z = ∑ x ∈ range (wRad k), ∑ y ∈ range (wRad k), ∑ z ∈ range (wRad k), φ x y z
  --> l : k + 1 ≤ wB
  --> ⊢ ∑ h ∈ range (2 * (k + 1)), … = ∑ x ∈ range (wRad (k + 1)), ∑ y ∈ range (wRad (k + 1)), ∑ z ∈ range (wRad (k + 1)), φ x y z
  have ⟨d, e⟩ := Nat.exists_eq_add_of_le (rad_mono (k.le_add_right 1) (by omega))
  --> d : ℕ;  e : wRad (k + 1) = wRad k + d
  have : ∑ x ∈ range (wRad k), ∑ y ∈ range (wRad k), ∑ z ∈ range d, φ x y (wRad k + z) = 0 :=
    sum_eq_zero fun _ _ => sum_eq_zero fun _ h => sum_eq_zero fun _ _ => z _ _ _ (Nat.lt_add_right _ (mem_range.1 h))
  rw [Nat.mul_succ, sum_range_succ, sum_range_succ, ih (by omega)]
  --> ⊢ ∑ x ∈ range (wRad k), ∑ y ∈ range (wRad k), ∑ z ∈ range (wRad k), φ x y z + ∑ x ∈ range (wSpan (2 * k) 0), ∑ y ∈ range (wSpan (2 * k) 1), ∑ z ∈ range (wSpan (2 * k) 2), φ (wFrom (2 * k) 0 + x) (wFrom (2 * k) 1 + y) z + ∑ x ∈ range (wSpan (2 * k + 1) 0), ∑ y ∈ range (wSpan (2 * k + 1) 1), ∑ z ∈ range (wSpan (2 * k + 1) 2), φ (wFrom (2 * k + 1) 0 + x) (wFrom (2 * k + 1) 1 + y) z = …
  simp [wSpan, wFrom, Nat.mul_add_div, e, sum_range_add, sum_add_distrib, this]; ring
theorem Good.pair {c F G x y} (h : Good 0 c F x) (k : Good 0 c G y) : Good 0 c (fun d => F (Chance.part d 0) + G (Chance.part d 1)) (x + y) := by
  simpa [sum_range_succ] using sum (c := c) (n := 2) (F := (if · = 0 then F else G)) (Y := (if · = 0 then x else y)) fun _ _ => by split <;> assumption
theorem Good.slice {c n} {V : ℕ → Draw → ℕ} {Y : ℕ → ℝ} (h : ∀ i < n, Exp c (V i) (Y i)) :
    Good 0 c (fun d => ∑ i ∈ range n, (V i (Chance.part d i) : ℝ) - n * 288230376151711744) (∑ i ∈ range n, Y i) := by
  convert sum h; simp [res]; /-> x✝ : Draw  ⊢ 288230376151711744 = 2 ^ 58 ∨ n = 0 -/ norm_num
theorem Est.kid [Dues] [Fact Walk.Base.Facts] {l j i c V x} (h : Est (yKid l j i) c V x) : Exp c V (x - due (yKid l j i)) := (if_neg (show yKid l j i ≠ 1 by unfold yKid; split; exacts [kid_ne, nofun])).mp h

variable [Law]
def jobAt (h i j k : ℕ) : V := ⟨4 * (wFrom h 0 + i / 3) + i % 3, wFrom h 1 + j, k⟩
def job (s h : ℕ) := ∑ i ∈ range (3 * wSpan h 0), ∑ j ∈ range (wSpan h 1), ∑ k ∈ range (wSpan h 2), atom s (jobAt h i j k)
theorem sum_job [Fact Walk.Pair.Facts] (s) : ∑ h ∈ range (2 * wB), job s h = wOne * src s := by
  rw [src, wTop, ← sum_spans _ _ le_rfl, mul_sum]
  --> ⊢ ∑ h ∈ range (2 * wB), job s h = ∑ i ∈ range (2 * wB), wOne * ∑ x ∈ range (wSpan i 0), ∑ y ∈ range (wSpan i 1), ∑ z ∈ range (wSpan i 2), ∑ j, ↑(tMult (tSrc s 0) (wFrom i 0 + x) (wFrom i 1 + y) z ↑j) * srcAt s (![↑(wFrom i 0 + x), ↑(wFrom i 1 + y), ↑z], j)
  · congr! with h; rw [job, mul_comm 3, ← sum_blocks, mul_sum]; congr! with x
    --> h : ℕ;  a✝¹ : h ∈ range (2 * wB);  x : ℕ;  a✝ : x ∈ range (wSpan h 0)
    --> ⊢ ∑ j ∈ range 3, ∑ j_1 ∈ range (wSpan h 1), ∑ k ∈ range (wSpan h 2), atom s (jobAt h (x * 3 + j) j_1 k) = wOne * ∑ y ∈ range (wSpan h 1), ∑ z ∈ range (wSpan h 2), ∑ j, ↑(tMult (tSrc s 0) (wFrom h 0 + x) (wFrom h 1 + y) z ↑j) * srcAt s (![↑(wFrom h 0 + x), ↑(wFrom h 1 + y), ↑z], j)
    simp only [sum_comm (s := range 3), mul_sum]; congr! 2 with y _ z; rw [sum_range]; congr! with j
    --> y : ℕ;  a✝² : y ∈ range (wSpan h 1);  z : ℕ;  a✝¹ : z ∈ range (wSpan h 2);  j : Fin 3;  a✝ : j ∈ univ
    --> ⊢ atom s (jobAt h (x * 3 + ↑j) y z) = wOne * (… * …)
    simp [atom, jobAt, V.mult, bond, V.pt, pt, show (x * 3 + j) / 3 = x by omega, Nat.mul_add_div, Nat.mod_eq_of_lt j.2, Nat.mod_eq_of_lt j.2.step, Nat.div_eq_of_lt j.2.step]
  --> ⊢ ∀ (x y z : ℕ), y < z → ∑ j, ↑(tMult (tSrc s 0) x y z ↑j) * srcAt s (![↑x, ↑y, ↑z], j) = 0
  refine fun x y z l => sum_eq_zero fun j _ => ?_
  --> x y z : ℕ;  l : y < z;  j : Fin 3;  x✝ : j ∈ univ
  simp [tMult, show tFold (2 * y + lIs j 1) (2 * z + lIs j 2) = 0 from if_pos (by unfold lIs; /-> ⊢ (2 * y + if ↑j = 1 then 1 else 0) < 2 * z + if ↑j = 2 then 1 else 0 -/ split_ifs <;> omega)]

variable [Exact] [Fact Walk.Move.Facts] [Rule.Spec] [Fact Walk.Base.Facts] [Fact Walk.Pair.Facts] [Fact Walk.Ker.Facts] [Fact Walk.Cell.Facts] [Fact Walk.Row.Facts] [Fact Walk.Step.Facts] [Norms] [Lat.Kernel] [F : Fact Walk.Job.Facts]
seal wMul wLog wTimes wLaunch wLin wInt Finset.sum Finset.range
theorem Job.gamble {l r} (stop : Stops wStop) (J : Job s h e) (p : 0 ≤ σ) (W : Wt (wWeight s h) (σ * (wOne * tCoef s))) (t : (if wTrials s h = 0 then yRoot s h r else 1) = l) : Est l wCap (wGamble · s h r e.x e.y e.z) (σ * atom s e) := by
  simp only [wGamble, t]; generalize E : wChance _ _ _ = m
  --> m : ℕ
  --> E : wChance s h (wPair (wHome s) 72057594037927936 72057594037927936 (288230376151711744 + e.x) (72057594037927936 + e.y) (72057594037927936 + e.z)) = m
  --> ⊢ Est l wCap (fun x => if wCoin x m < m then wLaunch (part x 0) (wMode l m) (wRatio (wWeight s h) 1024 m) s h e.x e.y e.z else 288230376151711744) (σ * atom s e)
  exact .gate (V := (wLaunch · _ _ s h _ _ _)) (fun k => mul_assoc _ σ _ ▸ J.launch stop (by positivity) (mul_assoc _ σ _ ▸ W.ratio k (by simp))) (J.bound p W).2 E.symm

seal wGamble
theorem trial_good (stop : Stops wStop) (hs : s < tSrcs) (hh : h < 2 * wB) :
    ∃ Y : ℕ → ℝ, (∀ r, Exp wCap (wTrial · s h r) (Y r - due (yRoot s h r))) ∧ ∑ r ∈ range (wVisits s h), Y r = job s h := by
  have ⟨_, w, T⟩ := F.1.2.1.2 s hs; specialize T h hh
  have W : Wt (wSrcWt s) _ := .exact (w.trans (by norm_num))
  have J (i j k) : Job s h (jobAt h i j k) := ⟨hs, hh, by simp only [jobAt, wFrom, lLen]; split_ifs <;> omega⟩
  have Z {e : V} (h : e.mult s = 0) : atom s e = 0 := by simp [atom, h]
  have M (i j k) : tMult (tSrc s 0) (wFrom h 0 + i / 3) (wFrom h 1 + j) k (i % 3) = (jobAt h i j k).mult s := by simp only [V.mult, jobAt]; congr 1 <;> omega
  by_cases t : wTrials s h = 0 <;> simp only [wTrial, wAtom, wVisits, t, if_true, if_false, M]
  · refine ⟨fun r => 1 * atom s (jobAt h (r / wSpan h 2 / wSpan h 1) (r / wSpan h 2 % wSpan h 1) (r % wSpan h 2)), fun r => Est.kid <| .ite (fun h => .zero (by simp [Z h]))
      fun _ => (J _ _ _).gamble stop zero_le_one (by simpa [wWeight, t] using W.mul .one) (if_pos t), ?_⟩
    rw [← sum_blocks, ← sum_blocks, job]; congr! 3 with i _ j a k b; rw [mem_range] at a b
    have D {i j n} (h : j < n) : (i * n + j) / n = i := Nat.div_eq_of_lt_le (by omega) (by linarith)
    simp [D a, D b, Nat.mod_eq_of_lt, a, b]
  have ⟨l, p⟩ := T.resolve_left t; have n : (1 : ℝ) ≤ wLin (32704 + wTrials s h) := mod_cast lin_pos _
  replace W : Wt (wWeight s h) (wAtoms h / wLin (32704 + wTrials s h) * (wOne * tCoef s)) := by
    rw [wWeight, if_neg t, mul_comm, div_eq_mul_one_div]
    exact W.mul (.mul (.exact ((F.1.2.2.1 h hh).trans (by norm_num))) .unshare)
  have z : 0 ≤ wAtoms h / wLin (32704 + wTrials s h) := by unfold wAtoms; positivity
  refine ⟨_, fun r => Est.kid <| Good.est (.box (F := fun i j k d => let e := jobAt h i j k; res (if e.mult s = 0 then _ else wGamble d s h r e.x e.y e.z))
    (Y := fun i j k => atom s (jobAt h i j k) / wLin (32704 + wTrials s h)) (by simp [p]) (by simp [p]) (by simp [p]) (fun i _ j _ k _ => ?_) fun _ _ _ d d' a b => by unfold wGamble; rw [a, show wCoin d = wCoin d' by unfold wCoin; rw [b]]), ?_⟩
  · dsimp only; split; exact .zero (by simp [Z ‹_›])
    exact (((J ..).gamble stop z W (if_neg t)).good (((J ..).bound z W).1.trans (lg_mono (by omega)))).mono (le_of_eq (by rw [wAtoms]; ring))
  simp only [← sum_div, sum_const, card_range, nsmul_eq_mul, job]; field_simp

theorem spec (stop : Stops wStop) : Good 0 wRisk wWalk out := by
  choose! Y G S using fun s h => trial_good (s := s) (h := h) stop
  --> Y : ℕ → ℕ → ℕ → ℝ
  --> G : ∀ (s h : ℕ), s < tSrcs → h < 2 * wB → ∀ (r : ℕ), Exp wCap (fun x => wTrial x s h r) (Y s h r - due (yRoot s h r))
  --> S : ∀ (s h : ℕ), s < tSrcs → h < 2 * wB → ∑ r ∈ range (wVisits s h), Y s h r = job s h
  have A (j s h) (hs : s < tSrcs) (hh : h < 2 * wB) : Good 0 wCap (fun d => if wVisits s h ≤ j then 0 else wSlice d s h j ((wVisits s h + 63 - j) / 64))
      (∑ i ∈ range ((wVisits s h + 63 - j) / 64), (@Y s h (64 * i + j) - due (yRoot s h (64 * i + j)))) := by
    split; rw [Nat.div_eq_of_lt (by omega), sum_range_zero]; /-> h✝ : wVisits s h ≤ j  ⊢ Good 0 wCap (fun d => 0) 0 -/ exacts [.const le_rfl nofun, .slice fun i _ => G s h hs hh (64 * i + j)]
  have B := Good.sum (n := 64) fun j _ => .pair (.sum fun s hs => .sum fun h => A ((j + wTurn s h) % 64) s h hs)
    (.slice (n := (yNodes + 63 - j) / 64) fun i _ => (node_good (n := 64 * i + j) stop (by omega)).kid)
  have := (B.add (S := .univ) (.const (le_refl yCredit) nofun) (dependsOn_univ _) fun _ _ _ => rfl).mono (y := wOne * out) (by
    --> ⊢ wOne * out ≤ ∑ s ∈ range 64, (∑ s_1 ∈ range tSrcs, ∑ s_2 ∈ range (2 * wB), ∑ i ∈ range ((wVisits s_1 s_2 + 63 - (s + wTurn s_1 s_2) % 64) / 64), (Y s_1 s_2 (64 * i + (s + wTurn s_1 s_2) % 64) - due (yRoot s_1 s_2 (64 * i + (s + wTurn s_1 s_2) % 64))) + ∑ i ∈ range ((yNodes + 63 - s) / 64), (load (64 * i + s) * mean (64 * i + s) - due (yKid 3 20 (64 * i + s)))) + yCredit
    have R : ∑ s ∈ range tSrcs, ∑ h ∈ range (2 * wB), ∑ r ∈ range (wVisits s h), due (yRoot s h r) ≤ due 2 := by unfold yRoot; /-> ⊢ ∑ s ∈ range tSrcs, ∑ h ∈ range (2 * wB), ∑ r ∈ range (wVisits s h), due (yKid (yKid (yKid 2 12 s) 9 h) 32 r) ≤ due 2 -/ grw [sum_kid, sum_kid, sum_kid]
    have O : wOne * out ≤ ∑ s ∈ range tSrcs, ∑ h ∈ range (2 * wB), ∑ r ∈ range (wVisits s h), @Y s h r := by
      simp only [out, mul_sum, ← sum_job]; gcongr with s hs h hh; /-> s : ℕ;  hs : s ∈ range tSrcs;  h : ℕ;  hh : h ∈ range (2 * wB)  ⊢ job s h ≤ ∑ r ∈ range (wVisits s h), Y s h r -/ exact (S s h (mem_range.1 hs) (mem_range.1 hh)).ge
    have N := sum_slices (fun m => load m * mean m - due (yKid 3 20 m)) yNodes 0
    --> N : ∑ j ∈ range 64, ∑ i ∈ range ((yNodes + 63 - (j + 0) % 64) / 64), (load (64 * i + (j + 0) % 64) * mean (64 * i + (j + 0) % 64) - due (yKid 3 20 (64 * i + (j + 0) % 64))) = ∑ r ∈ range yNodes, (load r * mean r - due (yKid 3 20 r))
    rw [sum_congr rfl fun j h => by rw [add_zero, Nat.mod_eq_of_lt (mem_range.1 h)]] at N
    --> N : ∑ j ∈ range 64, ∑ i ∈ range ((yNodes + 63 - j) / 64), (load (64 * i + j) * mean (64 * i + j) - due (yKid 3 20 (64 * i + j))) = …
    rw [sum_add_distrib, N]; simp only [sum_comm (s := range 64), fun s h => sum_slices fun r => @Y s h r - due (yRoot s h r)]
    --> ⊢ wOne * out ≤ ∑ x ∈ range tSrcs, ∑ x_1 ∈ range (2 * wB), ∑ r ∈ range (wVisits x x_1), (Y x x_1 r - due (yRoot x x_1 r)) + ∑ r ∈ range yNodes, (load r * mean r - due (yKid 3 20 r)) + yCredit
    simp only [sum_sub_distrib]; /-> ⊢ wOne * out ≤ ∑ x ∈ range tSrcs, ∑ x_1 ∈ range (2 * wB), ∑ x_2 ∈ range (wVisits x x_1), Y x x_1 x_2 - ∑ x ∈ range tSrcs, ∑ x_1 ∈ range (2 * wB), ∑ x_2 ∈ range (wVisits x x_1), due (yRoot x x_1 x_2) + (∑ x ∈ range yNodes, load x * mean x - ∑ x ∈ range yNodes, due (yKid 3 20 x)) + yCredit -/ linarith only [R, O, due_le, sum_kid 3 20 yNodes])
  have T (x) : tgt 0 wCap x = tgt 0 wRisk (x / wOne) := by
    have := F.1.2.1.1.2; simp only [tgt_zero, div_div, wOne, lg_ex, ← ex_add, wRisk] at this ⊢; congr 4; /-> this : 0 < 32768 + wCap - wKnob 13  ⊢ ↑wCap - 32768 = ↑(wKnob 13) - 32768 + (↑(32768 + wCap - wKnob 13) - 32768) -/ omega
  have ⟨a, b, c⟩ := this; simp only [T, mul_div_cancel_left₀ _ (show wOne ≠ 0 from (lg_pos _).ne')] at b c
  --> b : 0 ≤ tgt 0 wRisk out
  exact ⟨a.div_const _, b, c⟩
end Walk
end Mag
end
end

section -- Top.Main
/-! The three theorems. bundle.py joins them. -/
namespace Mag.Top
open Numerics MeasureTheory Real RealInnerProductSpace Mag.Fit
attribute [local instance] XY.spec

section
variable [F : Fact Top.Num.All]
local macro "facts" ns:ident* : command => return ⟨Lean.mkNullNode (← ns.mapM fun n => `(instance : Fact $(Lean.mkIdent (n.getId ++ `Facts)) :=
  ⟨by cases (Fact.out : Top.Num.All); with_reducible assumption⟩))⟩
facts Lat.Num Tail.Base Trial.Num Defect.Base Defect.Num Defect.Link Defect.Log Defect.Grid Defect.Near Cap.Wave Cap.Num Apr.Atom Apr.Box Apr.Tree Apr.Num Apr.Norm Apr.Boot Walk.Base Walk.Pair
facts Walk.Ker Walk.Cell Walk.Row Walk.Step Walk.Move Walk.Job IR.Num Dec.Base Dec.Tail Dec.Sum Dec.Num Dec.Link
theorem green_le : green 0 ≤ 0.253 := by linarith [F.1.Top_Num.1.2, le_of_abs_le Lat.spec.green_zero]
instance tail : Tail.Spec := Tail.spec F.1.Tail_Num
noncomputable instance trial : Trial.Spec := Trial.spec green_le (by linarith [F.1.Top_Num.2.1, neg_le_of_abs_le Lat.spec.green_zero])
instance defect : Defect.Spec := Defect.spec F.1.Tail_Num F.1.Defect_Final
instance stein : Stein.Spec := Stein.spec
theorem Gk_le (ω) : Gk (env ω) 0 0 ≤ 0.253 / mK 0 := (Trial.Gk_mem green_le ω).2.trans (by rw [fTop])
variable [Law] [Exact]
noncomputable instance rule : Rule.Spec := Rule.spec F.1.Rule_Num
instance apr : Apr.Spec := Apr.spec
instance dec : Dec.Spec := Dec.spec
theorem walk : Walk.Good 0 wRisk wWalk Walk.out := Walk.spec Apr.stops
instance root : Root.Hyp := ⟨dec, Lat.kernel, F.1.Walk_Src, F.1.Root_Num⟩
end

section
open Chance Mag.Walk
variable {c : ℕ} {F X : Draw → ℝ} {x : ℝ}
theorem coin_le (m : Measurable F) : law {d | uniform d 0 ≤ F (Chance.part d 0)} ≤ ∫⁻ d, .ofReal (F d) ∂law := by
  have a := law_part 0; have b := law_uniform 0
  --> a : MeasurePreserving (fun x => part x 0) law law
  --> b : MeasurePreserving (fun x => uniform x 0) law (volume.restrict (Set.Icc 0 1))
  have i : ProbabilityTheory.IndepFun (Chance.part · 0) (uniform · 0) law := ProbabilityTheory.indepFun_iff_measure_inter_preimage_eq_mul.2 fun s t h k => by
    --> s : Set Draw;  t : Set ℝ;  h : MeasurableSet s;  k : MeasurableSet t
    --> ⊢ law ((fun x => part x 0) ⁻¹' s ∩ (fun x => uniform x 0) ⁻¹' t) = law ((fun x => part x 0) ⁻¹' s) * law ((fun x => uniform x 0) ⁻¹' t)
    rw [← lintegral_indicator_one (a.1 h), ← lintegral_indicator_one (b.1 k), ← lintegral_indicator_one ((a.1 h).inter (b.1 k)), Set.inter_indicator_one]
    --> ⊢ ∫⁻ (a : Draw), (((fun x => part x 0) ⁻¹' s).indicator 1 * ((fun x => uniform x 0) ⁻¹' t).indicator 1) a ∂law = (∫⁻ (a : Draw), ((fun x => part x 0) ⁻¹' s).indicator 1 a ∂law) * ∫⁻ (a : Draw), ((fun x => uniform x 0) ⁻¹' t).indicator 1 a ∂law
    refine Walk.indep (S := {k | k.1 ≠ []}) (measurable_one.indicator (a.1 h)) (measurable_one.indicator (b.1 k)) (fun d e h => ?_) fun d e h => ?_
    --> d e : (i : List ℕ × ℕ) → (fun i => ↑unitInterval) i;  h : ∀ i ∈ {k | k.1 ≠ []}, d i = e i
    --> ⊢ ((fun x => part x 0) ⁻¹' s).indicator 1 d = ((fun x => part x 0) ⁻¹' s).indicator 1 e
    · exact congrArg (s.indicator 1) (show Chance.part d 0 = Chance.part e 0 from funext fun _ => h _ (List.cons_ne_nil _ _))
    --> d e : (i : List ℕ × ℕ) → (fun i => ↑unitInterval) i;  h : ∀ i ∈ {k | k.1 ≠ []}ᶜ, d i = e i
    --> ⊢ ((fun x => uniform x 0) ⁻¹' t).indicator 1 d = ((fun x => uniform x 0) ⁻¹' t).indicator 1 e
    exact congrArg (t.indicator 1) (show uniform d 0 = uniform e 0 from congrArg _ (h _ fun h => h rfl))
  have s : MeasurableSet {p : Draw × ℝ | p.2 ≤ F p.1} := measurableSet_le measurable_snd (m.comp measurable_fst)
  refine (Measure.map_apply (a.1.prodMk b.1) s).ge.trans ?_
  --> ⊢ (Measure.map (fun a => (part a 0, uniform a 0)) law) {p | p.2 ≤ F p.1} ≤ …
  rw [(ProbabilityTheory.indepFun_iff_map_prod_eq_prod_map_map a.aemeasurable b.aemeasurable).1 i, a.2, b.2, Measure.prod_apply s]
  --> ⊢ ∫⁻ (x : Draw), (volume.restrict (Set.Icc 0 1)) (Prod.mk x ⁻¹' {p | p.2 ≤ F p.1}) ∂law ≤ …
  refine lintegral_mono fun d => ?_
  --> d : Draw  ⊢ (volume.restrict (Set.Icc 0 1)) (Prod.mk d ⁻¹' {p | p.2 ≤ F p.1}) ≤ ENNReal.ofReal (F d)
  rw [Measure.restrict_apply' measurableSet_Icc, ← sub_zero (F d), ← volume_Icc]; /-> ⊢ volume (Prod.mk d ⁻¹' {p | p.2 ≤ F p.1} ∩ Set.Icc 0 1) ≤ volume (Set.Icc 0 (F d)) -/ exact measure_mono fun _ h => ⟨h.2.1, h.1⟩
/-- The randomised Markov inequality. -/
theorem tail_le (h : Good 0 c F x) (n : ℕ) : law.real {d | uniform d 0 ≤ exp ((x - F (Chance.part d 0)) / wLg c - n * 2.6)} ≤ 0.0743 ^ n := by
  have m := h.1
  --> m : Measurable F
  have q : exp (-2.6) ≤ 0.0743 := le_of_pow_le_pow_left₀ (n := 5) nofun (by norm_num) <| by
    --> ⊢ rexp (-2.6) ^ 5 ≤ 743e-4 ^ 5
    grw [show exp (-2.6) ^ 5 = exp (-1) ^ 13 by norm_num [← exp_nat_mul], exp_neg_one_lt_d9]; /-> ⊢ 0.3678794412 ^ 13 ≤ 743e-4 ^ 5 -/ norm_num
  refine ENNReal.toReal_le_of_le_ofReal (by positivity) ((coin_le (F := fun d => exp ((x - F d) / wLg c - n * 2.6)) (by fun_prop)).trans ?_)
  --> ⊢ ∫⁻ (d : Draw), ENNReal.ofReal (rexp ((x - F d) / wLg c - ↑n * 2.6)) ∂law ≤ ENNReal.ofReal (743e-4 ^ n)
  have e d : exp ((x - F d) / wLg c - n * 2.6) = exp (x / wLg c - n * 2.6) * tgt 0 c (F d) := by rw [tgt_zero, ← exp_add]; congr 1; /-> ⊢ (x - F d) / wLg c - ↑n * 2.6 = x / wLg c - ↑n * 2.6 + -(F d / wLg c) -/ ring
  simp only [e, ENNReal.ofReal_mul (exp_pos _).le]
  --> ⊢ ∫⁻ (d : Draw), ENNReal.ofReal (rexp (x / wLg c - ↑n * 2.6)) * ENNReal.ofReal (tgt 0 c (F d)) ∂law ≤ ENNReal.ofReal (743e-4 ^ n)
  grw [lintegral_const_mul' _ _ ENNReal.ofReal_ne_top, h.3, ← ENNReal.ofReal_mul (exp_pos _).le, ← q, ← exp_nat_mul, tgt_zero, ← exp_add]
  --> ⊢ ENNReal.ofReal (rexp (x / wLg c - ↑n * 2.6 + -(x / wLg c))) ≤ ENNReal.ofReal (rexp (↑n * -2.6))
  exact ENNReal.ofReal_le_ofReal (exp_le_exp.2 (by linarith only))
local notation "Test" => fun (c : ℕ) (X : Draw → ℝ) (d : Draw) => uniform d 0 ≤ exp (X (Chance.part (Chance.part d 0) 0) / wLg c) ∨
  uniform d 0 ≤ exp ((X (Chance.part (Chance.part d 0) 0) + X (Chance.part (Chance.part d 0) 1)) / wLg c + 18.2)
/-- If the first run is unlucky, it is pooled with a second. The two levels add up to less than 10⁻⁹. -/
theorem retry (h : Good 0 c F x) {P : Draw → Prop} (k : 1 / 10 ^ 9 < law.real {d | P d}) (X) (p : ∀ d, P d → Test c X d) (y) (e : ∀ d, X d = y - F d - 20.8 * wLg c) : x ≤ y := by
  by_contra! l
  --> l : y < x  ⊢ False
  have c0 := lg_pos c
  --> c0 : 0 < wLg c
  replace e d : X d / wLg c ≤ (x - F d) / wLg c - 20.8 := by grw [e, sub_div, mul_div_cancel_right₀ _ c0.ne', l]
  refine k.not_ge ((measureReal_mono fun d h => ?_).trans ((measureReal_union_le _ _).trans ((add_le_add (tail_le (h.part 0) 8) (tail_le (h.pair h) 9)).trans (by norm_num))))
  --> d : Draw;  h : d ∈ {d | P d}
  --> ⊢ d ∈ {d | uniform d 0 ≤ rexp ((x - F (part (part d 0) 0)) / wLg c - ↑8 * 2.6)} ∪ {d | uniform d 0 ≤ rexp ((x + x - (F (part (part d 0) 0) + F (part (part d 0) 1))) / wLg c - ↑9 * 2.6)}
  refine (p d h).imp ?_ ?_ <;> refine fun h => h.trans (exp_le_exp.2 ?_) <;> push_cast
  --> h : uniform d 0 ≤ rexp (X (part (part d 0) 0) / wLg c)
  --> ⊢ X (part (part d 0) 0) / wLg c ≤ (x - F (part (part d 0) 0)) / wLg c - 8 * 2.6
  · grw [e]; /-> ⊢ (x - F (part (part d 0) 0)) / wLg c - 20.8 ≤ (x - F (part (part d 0) 0)) / wLg c - 8 * 2.6 -/ linarith only
  --> h : uniform d 0 ≤ rexp ((X (part (part d 0) 0) + X (part (part d 0) 1)) / wLg c + 18.2)
  --> ⊢ (X (part (part d 0) 0) + X (part (part d 0) 1)) / wLg c + 18.2 ≤ … - 9 * 2.6
  grw [add_div, e, e]; /-> ⊢ (x - F (part (part d 0) 0)) / wLg c - 20.8 + ((x - F (part (part d 0) 1)) / wLg c - 20.8) + 18.2 ≤ … -/ exact le_of_eq (by ring)

noncomputable def square := (∫ θ, (θ 0).toReal ^ 2 ∂XY.state) / 2
theorem sideK (F : Top.K.All) (P : Draw → Prop) (b) (k : 1 / 10 ^ 9 < law.real {d | P d}) : (fSide = 0 → (∀ d, P d → Test wRisk (b - tBound - wWalk ·) d) → Upper b) ∧
    ∀ c G y, fSide = 1 ∧ wRisk = c → Good 0 c G (square - y) → (∀ d, P d → Test wRisk (fun d => -tBound - y - b - wWalk (Chance.part d 0) - G (Chance.part d 1)) d) → Lower b := by
  have : Fact Top.Num.All := ⟨by cases F; constructor <;> with_reducible assumption⟩
  obtain ⟨M, _⟩ := Gibbs.exists_exact
  --> M : Law;  h✝ : Exact
  have := IR.spec F.IR_Top F.IR_Num F.Cap_Mu
  --> this : IR.Spec
  have a := Stein.sideK M F.Gibbs_Pair F.Stein_OutK Gk_le
  --> a : ∫ (ω : Ω), Trial.goalMean (Gk (env ω) 0 0) ∂Pr ≤ ∫ (θ : XY.Cfg), Trial.goal (θ 0).toReal ∂XY.state + sOutK
  have r := Root.sideK (F.Top_Num.1.1 ▸ F.Stein_OutK.1.1)
  --> r : -(tOut + out) ≤ ∫ (ω : Ω), if tSide = 0 then -rexp (-Gk (env ω) 0 0 / 2) else rexp (-Gk (env ω) 0 0 / 2) + Gk (env ω) 0 0 / 2 ∂Pr
  rw [Upper, Lower, tBound, XY.state_value, square]
  refine ⟨fun h p => ?_, fun c G y ⟨h, e⟩ g p => ?_⟩ <;> simp only [Trial.goal, Trial.goalMean, ← F.Top_Num.1.1, h, if_true, if_false, one_ne_zero, Angle.cos_toReal] at a r
  --> h : fSide = 0
  --> p : ∀ (d : Draw), P d → (fun c X d => uniform d 0 ≤ rexp (X (part (part d 0) 0) / wLg c) ∨ uniform d 0 ≤ rexp ((X (part (part d 0) 0) + X (part (part d 0) 1)) / wLg c + 18.2)) wRisk (fun x => b - (tOut + sOutK + 20.8 * wLg wRisk) - wWalk x) d
  --> a : ∫ (ω : Ω), -rexp (-Gk (env ω) 0 0 / 2) ∂Pr ≤ ∫ (θ : XY.Cfg), -(θ 0).cos ∂XY.state + sOutK
  --> r : -(tOut + out) ≤ ∫ (ω : Ω), -rexp (-Gk (env ω) 0 0 / 2) ∂Pr
  --> ⊢ ∫ (θ : XY.Cfg), (θ 0).cos ∂XY.state ≤ b
  · rw [integral_neg (μ := XY.state)] at a; /-> a : ∫ (ω : Ω), -rexp (-Gk (env ω) 0 0 / 2) ∂Pr ≤ -∫ (a : XY.Cfg), (a 0).cos ∂XY.state + sOutK -/ linarith [retry walk k (b - (tOut + sOutK + 20.8 * wLg wRisk) - wWalk ·) p (b - tOut - sOutK) fun d => by ring]
  --> c : ℕ;  G : Draw → ℝ;  y : ℝ;  x✝ : fSide = 1 ∧ wRisk = c
  --> g : Good 0 c G ((∫ (θ : XY.Cfg), (θ 0).toReal ^ 2 ∂XY.state) / 2 - y)
  --> p : ∀ (d : Draw), P d → (fun c X d => uniform d 0 ≤ rexp (X (part (part d 0) 0) / wLg c) ∨ uniform d 0 ≤ rexp ((X (part (part d 0) 0) + X (part (part d 0) 1)) / wLg c + 18.2)) wRisk (fun d => -(tOut + sOutK + 20.8 * wLg wRisk) - y - b - wWalk (part d 0) - G (part d 1)) d
  --> h : fSide = 1;  e : wRisk = c
  --> a : ∫ (ω : Ω), rexp (-Gk (env ω) 0 0 / 2) + Gk (env ω) 0 0 / 2 ∂Pr ≤ ∫ (θ : XY.Cfg), (θ 0).cos + (θ 0).toReal ^ 2 / 2 ∂XY.state + sOutK
  --> r : -(tOut + out) ≤ ∫ (ω : Ω), rexp (-Gk (env ω) 0 0 / 2) + Gk (env ω) 0 0 / 2 ∂Pr
  --> ⊢ b ≤ ∫ (θ : XY.Cfg), (θ 0).cos ∂XY.state
  rw [integral_add (μ := XY.state) (by bm) (by bm), integral_div] at a
  --> a : … ≤ ∫ (a : XY.Cfg), (a 0).cos ∂XY.state + (∫ (a : XY.Cfg), (a 0).toReal ^ 2 ∂XY.state) / 2 + sOutK
  linarith [retry (walk.pair (e ▸ g)) k (fun d => -(tOut + sOutK + 20.8 * wLg wRisk) - y - b - wWalk (Chance.part d 0) - G (Chance.part d 1)) p (-b - y - tOut - sOutK) fun d => by ring]
theorem sideW (F : Top.W.All) : Walk.Good 0 wRisk wWalk (square - tSquare) := by
  have : Fact Top.Num.All := ⟨by cases F; constructor <;> with_reducible assumption⟩
  have := RP.spec F.RP_Num
  --> this : RP.Spec
  have : Cap.Ker := ⟨this.form_nonneg⟩
  have r := Defect.rare F.Defect_Prob
  --> r : Cap.Rare Pr
  obtain ⟨M, _⟩ := Gibbs.exists_exact
  --> M : Law;  h✝ : Exact
  refine walk.mono ?_; rw [tSquare, square]; /-> ⊢ (∫ (θ : XY.Cfg), (θ 0).toReal ^ 2 ∂XY.state) / 2 - (tOut + sOutW / 2) ≤ out -/ linarith [Stein.sideW M F.Gibbs_Pair F.Stein_OutW Gk_le r Cap.spec.norm, Root.sideW (F.Top_Num.1.1.symm.trans F.Stein_OutW.1.1)]
end
end Top
end Mag
end
```
